# Cost of the shortest tour through one city of each pair, with random costs: bounds proved in Lean

## Problem

There are n countries with two cities each. Every two cities are joined by a road whose cost is the same in both directions, uniform on [0,1] and independent of the other roads. A tour is a cycle through exactly one city of each country (the generalised travelling salesman problem). The number is the limit superior, as n goes to infinity, of the expected least cost of a tour. The definition takes a minimum with 3 only so that a lower bound needn't first prove that the sequence is bounded above.

## Result

The exact value is between 0.7550689 and 0.7569313. The gap is 0.25% of its size. The upper bound is probabilistic: some of the numerical facts use random numbers, and the proof shows that the chance of a false bound passing is at most 10⁻⁹.

## The claim in Lean 4

```lean
import Mathlib

namespace Problem

noncomputable section

abbrev City (n : ℕ) := Fin n × Bool

abbrev Costs (n : ℕ) := Sym2 (City n) → unitInterval

/-- Stop `t` is the city `(order t, pick t)`, and `finRotate n t` is `t + 1` modulo `n`. -/
def cost {n : ℕ} (w : Costs n) (order : Equiv.Perm (Fin n)) (pick : Fin n → Bool) : ℝ :=
  ∑ t, (w s((order t, pick t), (order (finRotate n t), pick (finRotate n t))) : ℝ)

def meanLeast (n : ℕ) : ℝ := ∫ w : Costs n, ⨅ order, ⨅ pick, cost w order pick

end

end Problem

noncomputable def value : ℝ :=
  Filter.limsup (fun n : ℕ => min 3 (Problem.meanLeast n)) Filter.atTop

def Lower (b : ℝ) : Prop := b ≤ value

def Upper (b : ℝ) : Prop := value ≤ b
```

## Numerical facts for the lower bound

These assertions were checked in ball arithmetic. The proof assumes them, as the proposition `Facts` about exact real numbers, with their definitions in the namespace `Numerics`. A body of `...` stands for an array in the certificate.

```python
# Certifies a nearly fixed point of the replica-symmetric cavity equation. See notes/helper2.md.

# ---- Lagrange interpolation and quadrature on the nodes qq^l, for points in [gg(nH), gg(nH+2)].
def nH() -> Nat: ...
def qq() -> Real: ...
def omg() -> Real: ...
def leb() -> Real: ...
def nS() -> Nat: ...
nK = 2 * nH() + 3

@table(nK)
def gg(l: Nat) -> Real:
    return qq() ** l

def lag(l: Nat, t: Real) -> Real:
    return prod(1 if i == l else (t - gg(i)) / (gg(l) - gg(i)) for i in range(nK))

@table(nK, nK + 1, nK + 1)
def mom(l: Nat, n: Nat, k: Nat) -> Real:
    return (0 if nK < n + k
            else ((gg(nH() + 2) - gg(nH())) ** (k + 1) / (k + 1)) if n == 0
            else mom(l, n - 1, k) if n - 1 == l
            else (mom(l, n - 1, k + 1) + (gg(nH()) - gg(n - 1)) * mom(l, n - 1, k)) / (gg(l) - gg(n - 1)))

def sp(s: Nat) -> Real:
    return gg(nH()) + (gg(nH() + 2) - gg(nH())) * (s / (nS() + 1))

def far(s: Nat, i: Nat) -> Real:
    return max(abs(sp(s) - gg(i)), abs(sp(s + 1) - gg(i)))

assert 1 < qq() and 0 < leb() and all(
    prod(far(s, i) for i in range(nK)) <= omg()
    and sum(prod(1 if i == l else far(s, i) / abs(gg(l) - gg(i)) for i in range(nK)) for l in range(nK)) <= leb()
    for s in range(nS() + 1))

# ---- The trial laws: Poisson fields yy(j) with intensities rho(j), and city weights mu(i).
def nJ() -> Nat: ...
def yy(j: Nat) -> Real: ...
def rho(j: Nat) -> Real: ...
def nM() -> Nat: ...
def mu(i: Nat) -> Real: ...
def pw(i: Nat) -> Real: ...
def rate() -> Real: ...
mass = sum(rho(j) for j in range(nJ()))
mean = 1 + sum(rho(j) * yy(j) for j in range(nJ()))
total = sum(pw(i) for i in range(nM()))

# ---- The grid of points c, and the Laplace parameters.
def nC() -> Nat: ...
def c0() -> Real: ...
def nT() -> Nat: ...
def tau(k: Nat) -> Real: ...
def hs() -> Real: ...

assert (all(0 < yy(j) and 0 < rho(j) for j in range(nJ())) and all(1 <= mu(i) and 0 < pw(i) for i in range(nM()))
        and all(0 < tau(k) for k in range(nT())) and 0 < nJ() and mass <= rate() and 0 < total and 0 < c0() and 0 < hs()
        and 0 < omg())

@table(nC())
def cg(i: Nat) -> Real:
    return c0() * qq() ** i

# ---- u = E exp(-tau(k) (e2 + cg(i) e1)) is within uR(i, k) of uV(i, k).
def uV(i: Nat, k: Nat) -> Real: ...
def uR(i: Nat, k: Nat) -> Real: ...
def nW() -> Nat: ...
def idx(i: Nat, j: Nat) -> Nat: ...
def top(k: Nat) -> Nat: ...

def xg(i: Nat) -> Real:
    return cg(nH() + 1 + i)

def at1(i: Nat, j: Nat) -> Real:
    return (xg(i) + yy(j)) / cg(idx(i, j))

assert all(idx(i, j) + nK <= nC() and gg(nH()) <= at1(i, j) and at1(i, j) <= gg(nH() + 2)
           for i in range(nW()) for j in range(nJ()))

@table(nW(), nJ(), nK)
def lw(i: Nat, j: Nat, l: Nat) -> Real:
    return lag(l, at1(i, j))

@table(nT(), nC())
def uv(k: Nat, i: Nat) -> Real:
    return uV(i, k)

@table(nT(), nC())
def ur(k: Nat, i: Nat) -> Real:
    return uR(i, k)

# The same for E e1 exp(-tau(k) (e2 + xg(i) e1)), by Mecke's formula without its negligible terms.
@table(nJ())
def lost(j: Nat) -> Real:
    return rho(j) * (yy(j) * exp(-200)) * (omg() + 1)

@table(nW(), nT())
def wv(i: Nat, k: Nat) -> Real:
    return sum(0 if 200 < tau(k) * xg(i) * yy(j) else rho(j) * (yy(j) * exp(-(tau(k) * xg(i) * yy(j))))
               * sum(lw(i, j, l) * uv(k, idx(i, j) + l) for l in range(nK))
               for j in range(nJ())) if i < top(k) + nK else 0

@table(nW(), nT())
def wr(i: Nat, k: Nat) -> Real:
    return sum(lost(j) if 200 < tau(k) * xg(i) * yy(j) else rho(j) * (yy(j) * exp(-(tau(k) * xg(i) * yy(j))))
               * (omg() + (omg() + sum(abs(lw(i, j, l)) * ur(k, idx(i, j) + l) for l in range(nK))))
               for j in range(nJ())) if i < top(k) + nK else 0

@table(nT())
def tail(k: Nat) -> Real:
    return omg() + sum(rho(j) * exp(-(tau(k) * xg(top(k) + nH()) * yy(j))) for j in range(nJ()))

assert nW() <= nC() and all(
    top(k) + nK <= nW()
    and all(0 < ur(k, i) for i in range(nC()))
    and all(1 + abs(uv(k, i)) < ur(k, i) for i in range(2 * nH() + 1))
    and all(i <= top(k) + 2 * nH() or tail(k) + abs(exp(-mass) - uv(k, i)) < ur(k, i) for i in range(nC()))
    and all(ur(k, nH() + 1 + (i + (nH() + 2))) + (nK + 1) * omg() * (gg(nH() + 2) - gg(nH()))
            + tau(k) * xg(i) * sum(abs(mom(l, nK, 0)) * wr(i + l, k) for l in range(nK))
            + abs(uv(k, nH() + 1 + (i + (nH() + 2))) + tau(k) * xg(i) * sum(mom(l, nK, 0) * wv(i + l, k) for l in range(nK))
                  - uv(k, nH() + 1 + (i + nH())))
            < ur(k, nH() + 1 + (i + nH())) for i in range(top(k)))
    for k in range(nT()))

# ---- es(z) is within er / z + ez of 1 / z.
def er() -> Real: ...
def ez() -> Real: ...
def nZ() -> Nat: ...

def es(z: Real) -> Real:
    return sum(hs() * (tau(k) * exp(-(tau(k) * z))) for k in range(nT()))

@table(nZ() + nK)
def esg(i: Nat) -> Real:
    return es(cg(i))

assert (0 < er() and er() < 1 and cg(nH()) <= 1 and esg(nZ() + 1 + nH()) <= ez() and 1 / cg(nZ() + 1 + nH()) <= ez()
        and all(leb() * abs(cg(i) * esg(i + l) - 1 / gg(l)) + (nT() * (hs() * ((nK + 1) * omg())) + omg())
                <= er() / gg(nH() + 2) + ez() * cg(i) for i in range(nZ() + 1) for l in range(nK)))

# ---- E B / (A + (xg(i) - 1) B).
def nP() -> Nat: ...

@table(nT())
def lap(k: Nat) -> Real:
    return sum(pw(i) / total * exp(-(tau(k) * (mu(i) - 1))) for i in range(nM()))

def cf(k: Nat, x: Real) -> Real:
    return hs() * lap(k) * exp(-(tau(k) * x))

@table(nP())
def pv(i: Nat) -> Real:
    return sum(cf(k, xg(i)) * tau(k) * (uv(k, nH() + 1 + i) + wv(i, k)) for k in range(nT()))

@table(nP())
def pe(i: Nat) -> Real:
    return (sum(abs(cf(k, xg(i)) * tau(k)) * (ur(k, nH() + 1 + i) + wr(i, k)) for k in range(nT()))
            + ez() * mean + er() * pv(i)) / (1 - er())

# ---- E B / (A + eg(i) B), and its integrals over cells.
def e0() -> Real: ...
def nE() -> Nat: ...
def nL() -> Nat: ...
def jdx(i: Nat) -> Nat: ...
nF = nE() + 2 * nL() + 2 * nK
ell = 2 * nL() * log(qq())

@table(nF)
def eg(i: Nat) -> Real:
    return e0() * qq() ** i

def at2(i: Nat) -> Real:
    return (1 + eg(i)) / xg(jdx(i))

assert (0 < e0() and 0 < ell and all(nP() <= top(k) for k in range(nT()))
        and all(jdx(i) + nK <= nP() and gg(nH()) <= at2(i) and at2(i) <= gg(nH() + 2) for i in range(nF)))

@table(nF)
def fv(i: Nat) -> Real:
    return sum(lag(l, at2(i)) * pv(jdx(i) + l) for l in range(nK))

@table(nF)
def fr(i: Nat) -> Real:
    return omg() * (pv(jdx(i)) + pe(jdx(i))) + sum(abs(lag(l, at2(i))) * pe(jdx(i) + l) for l in range(nK))

@table(nF - nK)
def cv(i: Nat) -> Real:
    return eg(i) * sum(mom(l, nK, 0) * fv(i + l) for l in range(nK))

@table(nF - nK)
def cr(i: Nat) -> Real:
    return (eg(i) * (omg() * (fv(i) + fr(i))) * (gg(nH() + 2) - gg(nH()))
            + eg(i) * sum(abs(mom(l, nK, 0)) * fr(i + l) for l in range(nK)))

# ---- The residual of the cavity equation.
def res() -> Real: ...

def st(c: Real) -> Real:
    return sum(rho(j) * (yy(j) / (1 + c * yy(j))) for j in range(nJ())) / rate()

def sv(c: Real) -> Real:
    return sum(rho(j) * (yy(j) / (1 + c * yy(j)) ** 2) for j in range(nJ())) / rate()

def dc(i: Nat) -> Real:
    return eg(nH() + i)

@table(nE() + nK)
def dv(i: Nat) -> Real:
    return (sum(cr(i + 2 * s) for s in range(nL())) / (ell * dc(i))
            + abs(sum(cv(i + 2 * s) for s in range(nL())) / (ell * dc(i)) - st(dc(i))))

assert (0 < res() and 2 <= dc(nE() + 1 + nH()) and all(yy(j) <= 2 * exp(ell) for j in range(nJ()))
        and dv(nH()) + 2 * exp(ell) * dc(nH()) * (2 * st(dc(nH())) + dv(nH())) <= res() * sv(dc(nH()))
        and all(leb() * dv(i + l) + omg() * (2 * st(dc(i)) + dv(i)) <= res() * sv(dc(i) * gg(nH() + 2))
                for i in range(nE() + 1) for l in range(nK)))

# ---- E log (A + (x - 1) B), and the Bethe functional.
def k0() -> Nat: ...
def kdx(j: Nat) -> Nat: ...
def rr() -> Real: ...

def lv(x: Real, b: Nat) -> Real:
    return sum(hs() * exp(-tau(k)) for k in range(nT())) - sum(
        cf(k, x) * sum(lag(l, x / cg(b)) * uv(k, b + l) for l in range(nK)) for k in range(nT()))

def lr(x: Real, b: Nat) -> Real:
    return (sum(abs(cf(k, x)) * (omg() + sum(abs(lag(l, x / cg(b))) * ur(k, b + l) for l in range(nK))) for k in range(nT()))
            + ez() * (sum(pw(i) / total * mu(i) for i in range(nM())) + mean ** 2 + mean * x)
            + er() * lv(x, b)) / (1 - er())

site = lv(1, k0()) + lr(1, k0())
edge = sum(rho(j) * (lv(1 + yy(j), kdx(j)) - lr(1 + yy(j), kdx(j)) - site) for j in range(nJ())) / rate()
share = 1 - 2 * rr() + 3 * rr() * (log(rr()) - log(1 - rr()))
pair = sum(pw(i) / total * sum(pw(j) / total * log(mu(i) + mu(j) - 1) for j in range(nM())) for i in range(nM()))

assert ((k0() + nK <= nC() and gg(nH()) <= 1 / cg(k0()) and 1 / cg(k0()) <= gg(nH() + 2))
        and all(kdx(j) + nK <= nC() and gg(nH()) <= (1 + yy(j)) / cg(kdx(j)) and (1 + yy(j)) / cg(kdx(j)) <= gg(nH() + 2)
                for j in range(nJ()))
        and res() < rr() and 0 < 1 - 2 * rr() and 0 <= share and 0 < sv(2))

bound = (ell - (2 * site - rate() * (share * edge) - pair)) * (rate() * (1 - 2 * rr())) / (2 * ell)
assert 0.7550689 < show(bound)
```

The certificate's arrays, by value or by size: nH = 11; qq = 1.020413775479337; omg = 1.6389960701262057e-23; leb = 2.10802721641278; nS = 999; nJ = 75; yy: 75; rho: 75; nM = 67; mu: 67; pw: 67; rate = 23.72580782557218; nC = 5895; c0 = 0.16223025033191804; nT = 374; tau: 374; hs = 0.3031231090821737; uV: 5895 × 374; uR: 5895 × 374; nW = 5845; idx: 5845 × 75; top: 374; er = 1e-12; ez = 3.6407609419360523e-47; nZ = 5371; nP = 2624; e0 = 1.0437971189654085e-33; nE = 3770; nL = 1236; jdx: 6292; res = 2.997e-09; k0 = 78; kdx: 75; rr = 3e-09.

The calls to `show` printed:

```text
[0.7550689373683918326097566 +/- 1.66e-26]
```

## Proof for the lower bound

Comments that start with `-->` or `/->` are Lean's own output: what is new in the first goal and its hypotheses before the next tactic, apart from very long entries. In them, … is a subterm that hasn't changed since that goal or hypothesis was last shown.

```lean
section -- Base.Defs


/-! The relaxed ("penalised packing") problem. Scaled length of a road: `ξ = 2 n w`, so that each
city sees a rate-one Poisson process of lengths and `value = (mean scaled length of a tour edge) / 2`. -/

namespace GT
open Problem

noncomputable section

/-- Number of roads of `M` at the city `c`. -/
def deg {n : ℕ} (M : Finset (Sym2 (City n))) (c : City n) : ℕ := (M.filter (c ∈ ·)).card

/-- A partial solution: each country uses at most one of its cities, at most twice. -/
structure Feasible {n : ℕ} (M : Finset (Sym2 (City n))) : Prop where
  noLoop : ∀ a b, s(a, b) ∈ M → a.1 ≠ b.1
  deg_le : ∀ c, deg M c ≤ 2
  one : ∀ i, deg M (i, false) = 0 ∨ deg M (i, true) = 0

/-- Cost of a partial solution when each of the `n - |M|` missing roads has scaled length `lam`. -/
def penCost {n : ℕ} (lam : ℝ) (w : Costs n) (M : Finset (Sym2 (City n))) : ℝ :=
  ∑ e ∈ M, (w e : ℝ) + lam / (2 * n) * (n - M.card)

def penLeast {n : ℕ} (lam : ℝ) (w : Costs n) : ℝ :=
  ⨅ M : {M : Finset (Sym2 (City n)) // Feasible M}, penCost lam w M.1

def meanPen (lam : ℝ) (n : ℕ) : ℝ := ∫ w : Costs n, penLeast lam w

def penValue (lam : ℝ) : ℝ := Filter.limsup (meanPen lam) Filter.atTop

end

end GT

end

section -- Base.Basic


/-! Basic facts about the relaxed problem, and the reduction of `Lower` to it. -/

namespace GT
open Problem MeasureTheory Filter Finset

noncomputable section

variable {n : ℕ} {M N : Finset (Sym2 (City n))} {lam : ℝ} {w : Costs n}

theorem deg_mono (h : N ⊆ M) (c : City n) : deg N c ≤ deg M c :=
  card_le_card (filter_subset_filter _ h)

theorem deg_eq_zero_iff {c : City n} : deg M c = 0 ↔ ∀ e ∈ M, c ∉ e := by
  simp only [deg, card_eq_zero, filter_eq_empty_iff]

theorem Feasible.subset (hM : Feasible M) (h : N ⊆ M) : Feasible N where
  noLoop a b hab := hM.noLoop a b (h hab)
  deg_le c := (deg_mono h c).trans (hM.deg_le c)
  one i := by
    --> ⊢ deg N (i, false) = 0 ∨ deg N (i, true) = 0
    have := hM.one i
    --> this : deg M (i, false) = 0 ∨ deg M (i, true) = 0
    have := deg_mono h (i, false)
    --> this : deg N (i, false) ≤ deg M (i, false)
    have := deg_mono h (i, true)
    --> this : deg N (i, true) ≤ deg M (i, true)
    omega

theorem feasible_empty : Feasible (∅ : Finset (Sym2 (City n))) :=
  ⟨by simp, by simp [deg], by simp [deg]⟩

instance instNonemptyFeasible : Nonempty {M : Finset (Sym2 (City n)) // Feasible M} :=
  ⟨⟨∅, feasible_empty⟩⟩

theorem Feasible.not_isDiag (hM : Feasible M) : ∀ e ∈ M, ¬ e.IsDiag := by
  refine Sym2.ind fun a b h hd => hM.noLoop a b h ?_
  --> a b : City n;  h : s(a, b) ∈ M;  hd : s(a, b).IsDiag  ⊢ a.1 = b.1
  rw [Sym2.mk_isDiag_iff.1 hd]

theorem Feasible.exists_pick (hM : Feasible M) :
    ∃ p : Fin n → Bool, ∀ e ∈ M, ∀ c ∈ e, c.2 = p c.1 := by
  have : ∀ i, ∃ b, deg M (i, !b) = 0 := fun i => (hM.one i).elim (⟨true, ·⟩) (⟨false, ·⟩)
  choose p hp using this
  --> p : Fin n → Bool;  hp : ∀ (i : Fin n), deg M (i, !p i) = 0
  refine ⟨p, fun e he c hc => ?_⟩
  --> e : Sym2 (City n);  he : e ∈ M;  c : City n;  hc : c ∈ e
  by_contra h
  --> h : ¬c.2 = p c.1  ⊢ False
  refine deg_eq_zero_iff.1 (hp c.1) e he ?_
  --> ⊢ (c.1, !p c.1) ∈ e
  rwa [← Bool.eq_not_iff.2 h]

theorem feasible_of_pick (p : Fin n → Bool) (hp : ∀ e ∈ M, ∀ c ∈ e, c.2 = p c.1)
    (hd : ∀ e ∈ M, ¬ e.IsDiag) (h2 : ∀ c, deg M c ≤ 2) : Feasible M where
  noLoop a b h hab := hd _ h <| Sym2.mk_isDiag_iff.2 <| Prod.ext hab <| by
    --> ⊢ a.2 = b.2
    rw [hp _ h a (by simp), hp _ h b (by simp), hab]
  deg_le := h2
  one i := by
    --> ⊢ deg M (i, false) = 0 ∨ deg M (i, true) = 0
    cases h : p i
    --> h : p i = false
    · exact .inr (deg_eq_zero_iff.2 fun e he hc => by simpa [h] using hp e he _ hc)
    --> h : p i = true
    · exact .inl (deg_eq_zero_iff.2 fun e he hc => by simpa [h] using hp e he _ hc)

theorem sum_deg (h : ∀ e ∈ M, ¬ e.IsDiag) : ∑ c, deg M c = 2 * M.card := by
  simp only [deg, card_filter]
  --> ⊢ (∑ c, ∑ i ∈ M, if c ∈ i then 1 else 0) = 2 * #M
  rw [sum_comm, mul_comm, ← smul_eq_mul, ← sum_const]
  --> ⊢ (∑ y ∈ M, ∑ x, if x ∈ y then 1 else 0) = ∑ _x ∈ M, 2
  refine sum_congr rfl fun e he => ?_
  --> e : Sym2 (City n);  he : e ∈ M  ⊢ (∑ x, if x ∈ e then 1 else 0) = 2
  rw [← card_filter, ← Sym2.card_toFinset_of_not_isDiag e (h e he)]
  --> ⊢ #{i | i ∈ e} = #e.toFinset
  congr 1
  --> ⊢ {i | i ∈ e} = e.toFinset
  ext c
  --> c : City n  ⊢ c ∈ {i | i ∈ e} ↔ c ∈ e.toFinset
  simp

theorem Feasible.deg_add_le (hM : Feasible M) (i : Fin n) :
    deg M (i, true) + deg M (i, false) ≤ 2 := by
  have := hM.one i
  --> this : deg M (i, false) = 0 ∨ deg M (i, true) = 0
  have := hM.deg_le (i, true)
  --> this : deg M (i, true) ≤ 2
  have := hM.deg_le (i, false)
  --> this : deg M (i, false) ≤ 2
  omega

theorem Feasible.card_le (hM : Feasible M) : M.card ≤ n := by
  have h := sum_deg hM.not_isDiag
  --> h : ∑ c, deg M c = 2 * #M
  have h2 := sum_le_sum fun i (_ : i ∈ univ) => hM.deg_add_le i
  --> h2 : ∑ i, (deg M (i, true) + deg M (i, false)) ≤ ∑ i, 2
  simp only [Fintype.sum_prod_type, Fintype.sum_bool] at h
  --> h : ∑ x, (deg M (x, true) + deg M (x, false)) = 2 * #M
  simp only [sum_const, card_univ, Fintype.card_fin, smul_eq_mul] at h2
  --> h2 : ∑ i, (deg M (i, true) + deg M (i, false)) ≤ n * 2
  omega

theorem penLeast_le (hM : Feasible M) : penLeast lam w ≤ penCost lam w M :=
  ciInf_le (f := fun M : {M // Feasible M} => penCost lam w M.1) (Set.finite_range _).bddBelow
    ⟨M, hM⟩

theorem le_penLeast {b : ℝ} (h : ∀ M, Feasible M → b ≤ penCost lam w M) : b ≤ penLeast lam w :=
  le_ciInf fun M => h M.1 M.2

theorem penCost_eq (lam : ℝ) (w : Costs n) (M : Finset (Sym2 (City n))) :
    penCost lam w M = lam / (2 * n) * n - ∑ e ∈ M, (lam / (2 * n) - (w e : ℝ)) := by
  simp only [penCost, sum_sub_distrib, sum_const, nsmul_eq_mul]
  --> ⊢ ∑ e ∈ M, ↑(w e) + lam / (2 * ↑n) * (↑n - ↑(#M)) = lam / (2 * ↑n) * ↑n - (↑(#M) * (lam / (2 * ↑n)) - ∑ e ∈ M, ↑(w e))
  ring

theorem exists_penLeast (lam : ℝ) (w : Costs n) :
    ∃ M, Feasible M ∧ penLeast lam w = penCost lam w M ∧ ∀ e ∈ M, (w e : ℝ) < lam / (2 * n) := by
  obtain ⟨⟨M, hM⟩, h⟩ :=
    exists_eq_ciInf_of_finite (f := fun M : {M // Feasible M} => penCost lam w M.1)
  --> M : Finset (Sym2 (City n));  hM : Feasible M;  h : penCost lam w ↑⟨M, hM⟩ = ⨅ i, penCost lam w ↑i
  have hN := hM.subset (filter_subset (fun e => (w e : ℝ) < lam / (2 * n)) M)
  --> hN : Feasible ({e ∈ M | ↑(w e) < lam / (2 * ↑n)})
  refine ⟨_, hN, le_antisymm (penLeast_le hN) (le_trans ?_ h.le), fun e he => (mem_filter.1 he).2⟩
  --> ⊢ penCost lam w ({e ∈ M | ↑(w e) < lam / (2 * ↑n)}) ≤ penCost lam w ↑⟨M, hM⟩
  simp only [penCost_eq, sum_filter]
  --> ⊢ (lam / (2 * ↑n) * ↑n - ∑ a ∈ M, if ↑(w a) < lam / (2 * ↑n) then lam / (2 * ↑n) - ↑(w a) else 0) ≤ lam / (2 * ↑n) * ↑n - ∑ e ∈ M, (lam / (2 * ↑n) - ↑(w e))
  refine sub_le_sub_left (sum_le_sum fun e _ => ?_) _
  --> e : Sym2 (City n);  x✝ : e ∈ M
  --> ⊢ lam / (2 * ↑n) - ↑(w e) ≤ if ↑(w e) < lam / (2 * ↑n) then lam / (2 * ↑n) - ↑(w e) else 0
  split_ifs <;> linarith

theorem continuous_ciInf_finite {ι X : Type*} [Finite ι] [Nonempty ι] [TopologicalSpace X]
    {f : ι → X → ℝ} (h : ∀ i, Continuous (f i)) : Continuous fun x => ⨅ i, f i x := by
  have := Fintype.ofFinite ι
  --> this : Fintype ι
  simp only [← inf'_univ_eq_ciInf]
  --> ⊢ Continuous fun x => univ.inf' ⋯ fun i => f i x
  exact Continuous.finset_inf'_apply _ fun i _ => h i

theorem integrable_of_continuous {X : Type*} [TopologicalSpace X] [CompactSpace X]
    [MeasurableSpace X] [OpensMeasurableSpace X] {μ : Measure X} [IsFiniteMeasure μ] {f : X → ℝ}
    (h : Continuous f) : Integrable f μ :=
  h.integrable_of_hasCompactSupport (.of_compactSpace f)

theorem continuous_penLeast : Continuous (penLeast lam : Costs n → ℝ) :=
  continuous_ciInf_finite fun M => by unfold penCost; /-> ⊢ Continuous fun x => ∑ e ∈ ↑M, ↑(x e) + lam / (2 * ↑n) * (↑n - ↑(#↑M)) -/ fun_prop

theorem integrable_penLeast : Integrable (penLeast lam : Costs n → ℝ) :=
  integrable_of_continuous continuous_penLeast

theorem abs_penLeast_le (lam : ℝ) (w : Costs n) : |penLeast lam w| ≤ |lam| := by
  have key : ∀ M : Finset (Sym2 (City n)), Feasible M → |lam / (2 * n) * (n - M.card)| ≤ |lam| := by
    intro M hM
    --> M : Finset (Sym2 (City n));  hM : Feasible M
    have h1 : (M.card : ℝ) ≤ n := by exact_mod_cast hM.card_le
    have h2 : (0 : ℝ) ≤ M.card := by positivity
    rw [div_mul_eq_mul_div, mul_div_assoc, abs_mul]
    --> ⊢ |lam| * |(↑n - ↑(#M)) / (2 * ↑n)| ≤ |lam|
    refine mul_le_of_le_one_right (abs_nonneg _) ?_
    --> ⊢ |(↑n - ↑(#M)) / (2 * ↑n)| ≤ 1
    rw [abs_of_nonneg (div_nonneg (by linarith) (by positivity))]
    --> ⊢ (↑n - ↑(#M)) / (2 * ↑n) ≤ 1
    exact div_le_one_of_le₀ (by linarith) (by positivity)
  refine abs_le.2 ⟨le_penLeast fun M hM => ?_, (penLeast_le feasible_empty).trans ?_⟩
  --> M : Finset (Sym2 (City n));  hM : Feasible M  ⊢ -|lam| ≤ penCost lam w M
  · exact (abs_le.1 (key M hM)).1.trans (le_add_of_nonneg_left (sum_nonneg fun e _ => (w e).2.1))
  --> ⊢ penCost lam w ∅ ≤ |lam|
  · rw [penCost, sum_empty, zero_add]
    --> ⊢ lam / (2 * ↑n) * (↑n - ↑(#∅)) ≤ |lam|
    exact (abs_le.1 (key _ feasible_empty)).2

theorem abs_meanPen_le (lam : ℝ) (n : ℕ) : |meanPen lam n| ≤ |lam| := by
  simpa [meanPen] using norm_integral_le_of_norm_le_const (μ := volume)
    (f := (penLeast lam : Costs n → ℝ)) (ae_of_all _ (abs_penLeast_le lam))

/-! ### Tours -/

/-- The least cost of a tour. -/
def least (w : Costs n) : ℝ := ⨅ order, ⨅ pick, cost w order pick

theorem meanLeast_eq (n : ℕ) : meanLeast n = ∫ w : Costs n, least w := rfl

theorem least_le (w : Costs n) (order pick) : least w ≤ cost w order pick :=
  (ciInf_le (Set.finite_range _).bddBelow order).trans (ciInf_le (Set.finite_range _).bddBelow pick)

theorem le_least {b : ℝ} (h : ∀ order pick, b ≤ cost w order pick) : b ≤ least w :=
  le_ciInf fun o => le_ciInf (h o)

theorem least_nonneg (w : Costs n) : 0 ≤ least w :=
  le_least fun _ _ => sum_nonneg fun _ _ => (w _).2.1

theorem continuous_least : Continuous (least : Costs n → ℝ) :=
  continuous_ciInf_finite fun _ => continuous_ciInf_finite fun _ => by unfold cost; /-> ⊢ Continuous fun x => ∑ t, ↑(x s((x✝¹ t, x✝ t), (x✝¹ ((finRotate n) t), x✝ ((finRotate n) t)))) -/ fun_prop

theorem meanLeast_nonneg (n : ℕ) : 0 ≤ meanLeast n := integral_nonneg least_nonneg

/-- The road from stop `t` to the next one. -/
def tourEdge (order : Equiv.Perm (Fin n)) (pick : Fin n → Bool) (t : Fin n) : Sym2 (City n) :=
  s((order t, pick t), (order (finRotate n t), pick (finRotate n t)))

theorem val_finRotate (t : Fin n) :
    (finRotate n t).1 = t.1 + 1 ∨ (finRotate n t).1 = 0 ∧ t.1 + 1 = n := by
  cases n with
  | zero => exact t.elim0
  | succ n =>
    rw [coe_finRotate]
    split_ifs with h <;> simp [h]

theorem tourEdge_injective (hn : 3 ≤ n) (order : Equiv.Perm (Fin n)) (pick : Fin n → Bool) :
    Function.Injective (tourEdge order pick) := by
  intro s t h
  --> s t : Fin n;  h : tourEdge order pick s = tourEdge order pick t  ⊢ s = t
  simp only [tourEdge, Sym2.eq_iff, Prod.mk.injEq, order.apply_eq_iff_eq] at h
  --> h : (s = t ∧ pick s = pick t) ∧ (finRotate n) s = (finRotate n) t ∧ pick ((finRotate n) s) = pick ((finRotate n) t) ∨ (s = (finRotate n) t ∧ pick s = pick ((finRotate n) t)) ∧ (finRotate n) s = t ∧ pick ((finRotate n) s) = pick t
  rcases h with h | ⟨⟨h1, -⟩, h2, -⟩
  --> h : (s = t ∧ pick s = pick t) ∧ (finRotate n) s = (finRotate n) t ∧ pick ((finRotate n) s) = pick ((finRotate n) t)
  · exact h.1.1
  --> h1 : s = (finRotate n) t;  h2 : (finRotate n) s = t
  have hs := val_finRotate s
  --> hs : ↑((finRotate n) s) = ↑s + 1 ∨ ↑((finRotate n) s) = 0 ∧ ↑s + 1 = n
  have ht := val_finRotate t
  --> ht : ↑((finRotate n) t) = ↑t + 1 ∨ ↑((finRotate n) t) = 0 ∧ ↑t + 1 = n
  rw [h2] at hs
  --> hs : ↑t = ↑s + 1 ∨ ↑t = 0 ∧ ↑s + 1 = n
  rw [← h1] at ht
  --> ht : ↑s = ↑t + 1 ∨ ↑s = 0 ∧ ↑t + 1 = n
  omega

theorem feasible_tour (hn : 3 ≤ n) (order : Equiv.Perm (Fin n)) (pick : Fin n → Bool) :
    Feasible (univ.image (tourEdge order pick)) := by
  refine feasible_of_pick (fun i => pick (order.symm i)) ?_ ?_ fun c => ?_
  --> ⊢ ∀ e ∈ image (tourEdge order pick) univ, ∀ c ∈ e, c.2 = pick ((Equiv.symm order) c.1)
  · refine forall_mem_image.2 fun t _ c hc => ?_
    --> t : Fin n;  x✝ : t ∈ univ;  c : City n;  hc : c ∈ tourEdge order pick t
    rcases Sym2.mem_iff.1 hc with rfl | rfl <;> simp only [Equiv.symm_apply_apply]
  --> ⊢ ∀ e ∈ image (tourEdge order pick) univ, ¬e.IsDiag
  · refine forall_mem_image.2 fun t _ h => ?_
    --> t : Fin n;  x✝ : t ∈ univ;  h : (tourEdge order pick t).IsDiag  ⊢ False
    have ht := val_finRotate t
    --> ht : ↑((finRotate n) t) = ↑t + 1 ∨ ↑((finRotate n) t) = 0 ∧ ↑t + 1 = n
    rw [← order.injective (congrArg Prod.fst (Sym2.mk_isDiag_iff.1 h))] at ht
    --> ht : ↑t = ↑t + 1 ∨ ↑t = 0 ∧ ↑t + 1 = n
    omega
  --> c : City n  ⊢ deg (image (tourEdge order pick) univ) c ≤ 2
  · rw [deg, filter_image]
    --> ⊢ #(image (tourEdge order pick) {a | c ∈ tourEdge order pick a}) ≤ 2
    refine card_image_le.trans ((card_le_card fun t ht => ?_).trans
      (card_le_two (a := order.symm c.1) (b := (finRotate n).symm (order.symm c.1))))
    --> t : Fin n;  ht : t ∈ {a | c ∈ tourEdge order pick a}
    --> ⊢ t ∈ {(Equiv.symm order) c.1, (Equiv.symm (finRotate n)) ((Equiv.symm order) c.1)}
    rcases Sym2.mem_iff.1 (mem_filter.1 ht).2 with rfl | rfl <;>
      simp only [Equiv.symm_apply_apply, mem_insert, mem_singleton, true_or, or_true]

theorem penLeast_le_least (hn : 3 ≤ n) (lam : ℝ) (w : Costs n) : penLeast lam w ≤ least w := by
  refine le_least fun order pick => (penLeast_le (feasible_tour hn order pick)).trans_eq ?_
  --> order : Equiv.Perm (Fin n);  pick : Fin n → Bool
  --> ⊢ penCost lam w (image (tourEdge order pick) univ) = cost w order pick
  have h := tourEdge_injective hn order pick
  --> h : Function.Injective (tourEdge order pick)
  rw [penCost, card_image_of_injective _ h, sum_image h.injOn, card_univ, Fintype.card_fin,
    sub_self, mul_zero, add_zero]
  --> ⊢ ∑ x, ↑(w (tourEdge order pick x)) = cost w order pick
  rfl

theorem meanPen_le_meanLeast (hn : 3 ≤ n) (lam : ℝ) : meanPen lam n ≤ meanLeast n :=
  integral_mono integrable_penLeast (integrable_of_continuous continuous_least)
    (penLeast_le_least hn lam)

/-! ### Limits -/

theorem lower_of_meanLeast {b : ℝ} (hb : b ≤ 3)
    (h : ∀ ε > 0, ∃ᶠ n in atTop, b - ε ≤ meanLeast n) : Lower b := by
  refine le_of_forall_sub_le fun ε hε => le_limsup_of_frequently_le ?_
    (isBoundedUnder_of ⟨3, fun n => min_le_left _ _⟩)
  --> ε : ℝ;  hε : ε > 0  ⊢ ∃ᶠ (i : ℕ) in atTop, b - ε ≤ min 3 (meanLeast i)
  exact (h ε hε).mono fun n hn => le_min (by linarith) hn

theorem upper_of_min_meanLeast {b : ℝ}
    (h : ∀ ε > 0, ∀ᶠ n in atTop, min 3 (meanLeast n) ≤ b + ε) : Upper b :=
  le_of_forall_pos_le_add fun ε hε => limsup_le_of_le
    (isCoboundedUnder_le_of_le _ fun n => le_min (by norm_num) (meanLeast_nonneg n)) (h ε hε)

theorem upper_of_meanLeast {b : ℝ} (h : ∀ ε > 0, ∀ᶠ n in atTop, meanLeast n ≤ b + ε) : Upper b :=
  upper_of_min_meanLeast fun ε hε => (h ε hε).mono fun _ => (min_le_right _ _).trans

theorem frequently_lt_meanPen {b : ℝ} (h : b < penValue lam) : ∃ᶠ n in atTop, b < meanPen lam n :=
  frequently_lt_of_lt_limsup
    (isCoboundedUnder_le_of_le _ fun n => (abs_le.1 (abs_meanPen_le lam n)).1) h

theorem eventually_meanPen_lt {b : ℝ} (h : penValue lam < b) : ∀ᶠ n in atTop, meanPen lam n < b :=
  eventually_lt_of_limsup_lt h (isBoundedUnder_of ⟨_, fun n => (abs_le.1 (abs_meanPen_le lam n)).2⟩)

theorem lower_of_meanPen {b : ℝ} (lam : ℝ) (hb : b ≤ 3)
    (h : ∀ ε > 0, ∃ᶠ n in atTop, b - ε ≤ meanPen lam n) : Lower b :=
  lower_of_meanLeast hb fun ε hε => ((h ε hε).and_eventually (eventually_ge_atTop 3)).mono
    fun _ hn => hn.1.trans (meanPen_le_meanLeast hn.2 lam)

theorem min_penValue_le_value (lam : ℝ) : min 3 (penValue lam) ≤ value :=
  lower_of_meanPen lam (min_le_left _ _) fun ε hε =>
    (frequently_lt_meanPen (by linarith [min_le_right 3 (penValue lam)])).mono fun _ => le_of_lt

end

end GT

end

section -- Low.FD


/-! Finitely supported signed distributions of mass one, as functionals. No measurability or
integrability is ever needed. `μ.On p` says that `μ` is positive and that `p` holds surely. -/

namespace GT
open Finset Function Filter Topology

noncomputable section

structure FD (α : Type) where
  E : (α → ℝ) → ℝ
  one : E (fun _ => 1) = 1
  rep : ∃ (ι : Type) (_ : Fintype ι) (w : ι → ℝ) (x : ι → α), ∀ f, E f = ∑ i, w i * f (x i)

namespace FD
variable {α β γ ι : Type}

attribute [coe] FD.E
instance instCoeFunFD : CoeFun (FD α) fun _ => (α → ℝ) → ℝ := ⟨FD.E⟩

@[ext] theorem ext {μ ν : FD α} (h : ∀ f, μ f = ν f) : μ = ν := by
  cases μ; cases ν; congr; /-> E✝¹ : (α → ℝ) → ℝ;  one✝¹ : (E✝¹ fun x => 1) = 1;  rep✝¹ : ∃ ι x w x_1, ∀ (f : α → ℝ), E✝¹ f = ∑ i, w i * f (x_1 i);  E✝ : (α → ℝ) → ℝ;  one✝ : (E✝ fun x => 1) = 1;  rep✝ : ∃ ι x w x_1, ∀ (f : α → ℝ), E✝ f = ∑ i, w i * f (x_1 i);  h : ∀ (f : α → ℝ), ↑{ E := E✝¹, one := one✝¹, rep := rep✝¹ } f = ↑{ E := E✝, one := one✝, rep := rep✝ } f  ⊢ E✝¹ = E✝ -/ exact funext h

section linear
variable (μ : FD α)

theorem add (f g : α → ℝ) : μ (fun a => f a + g a) = μ f + μ g := by
  obtain ⟨ι, _, w, x, h⟩ := μ.rep
  --> ι : Type;  w✝ : Fintype ι;  w : ι → ℝ;  x : ι → α;  h : ∀ (f : α → ℝ), ↑μ f = ∑ i, w i * f (x i)
  simp only [h, mul_add, sum_add_distrib]

theorem const_mul (c : ℝ) (f : α → ℝ) : μ (fun a => c * f a) = c * μ f := by
  obtain ⟨ι, _, w, x, h⟩ := μ.rep
  --> ι : Type;  w✝ : Fintype ι;  w : ι → ℝ;  x : ι → α;  h : ∀ (f : α → ℝ), ↑μ f = ∑ i, w i * f (x i)
  simp only [h, mul_sum, mul_left_comm]

theorem mul_const (c : ℝ) (f : α → ℝ) : μ (fun a => f a * c) = μ f * c := by
  simp only [mul_comm _ c, const_mul]

theorem div_const (c : ℝ) (f : α → ℝ) : μ (fun a => f a / c) = μ f / c := μ.mul_const _ _

@[simp] theorem const (c : ℝ) : μ (fun _ => c) = c := by
  simpa [μ.one] using μ.const_mul c fun _ => 1

theorem neg (f : α → ℝ) : μ (fun a => -f a) = -μ f := by
  simpa using μ.const_mul (-1) f

theorem sub (f g : α → ℝ) : μ (fun a => f a - g a) = μ f - μ g := by
  simp only [sub_eq_add_neg, add, neg]

theorem sum (s : Finset ι) (f : ι → α → ℝ) : μ (fun a => ∑ i ∈ s, f i a) = ∑ i ∈ s, μ (f i) := by
  obtain ⟨_, _, w, x, h⟩ := μ.rep
  --> w✝ : Fintype w✝¹;  w : w✝¹ → ℝ;  x : w✝¹ → α;  h : ∀ (f : α → ℝ), ↑μ f = ∑ i, w i * f (x i)
  simp only [h, mul_sum]
  --> ⊢ ∑ x_1, ∑ i ∈ s, w x_1 * f i (x x_1) = ∑ x_1 ∈ s, ∑ i, w i * f x_1 (x i)
  exact sum_comm

theorem comm (ν : FD β) (f : α → β → ℝ) :
    μ (fun a => ν fun b => f a b) = ν fun b => μ fun a => f a b := by
  obtain ⟨_, _, w, x, h⟩ := μ.rep
  --> w✝ : Fintype w✝¹;  w : w✝¹ → ℝ;  x : w✝¹ → α;  h : ∀ (f : α → ℝ), ↑μ f = ∑ i, w i * f (x i)
  simp only [h, ν.sum, ν.const_mul]

theorem congr {f g : α → ℝ} (h : ∀ a, f a = g a) : μ f = μ g := congrArg _ (funext h)

theorem tendsto {l : Filter ι} {f : ι → α → ℝ} {g : α → ℝ}
    (hf : ∀ a, Tendsto (f · a) l (𝓝 (g a))) : Tendsto (fun i => μ (f i)) l (𝓝 (μ g)) := by
  obtain ⟨_, _, w, x, h⟩ := μ.rep
  --> w✝ : Fintype w✝¹;  w : w✝¹ → ℝ;  x : w✝¹ → α;  h : ∀ (f : α → ℝ), ↑μ f = ∑ i, w i * f (x i)
  simp only [h]
  --> ⊢ Tendsto (fun i => ∑ i_1, w i_1 * f i (x i_1)) l (𝓝 (∑ i, w i * g (x i)))
  exact tendsto_finsetSum _ fun i _ => (hf _).const_mul _

theorem hasDerivAt {f : ℝ → α → ℝ} {g : α → ℝ} {t : ℝ}
    (hf : ∀ a, HasDerivAt (f · a) (g a) t) : HasDerivAt (fun s => μ (f s)) (μ g) t := by
  obtain ⟨_, _, w, x, h⟩ := μ.rep
  --> w✝ : Fintype w✝¹;  w : w✝¹ → ℝ;  x : w✝¹ → α;  h : ∀ (f : α → ℝ), ↑μ f = ∑ i, w i * f (x i)
  simp only [h]
  --> ⊢ HasDerivAt (fun s => ∑ i, w i * f s (x i)) (∑ i, w i * g (x i)) t
  exact HasDerivAt.fun_sum fun i _ => (hf _).const_mul _

end linear

def fin (s : Finset ι) (w : ι → ℝ) (h : ∑ i ∈ s, w i = 1) : FD ι :=
  ⟨fun f => ∑ i ∈ s, w i * f i, by simpa, s, inferInstance, (w ·), (·), fun _ =>
    (sum_coe_sort _ _).symm⟩

def pure (a : α) : FD α := ⟨fun f => f a, rfl, Unit, inferInstance, 1, fun _ => a, by simp⟩

def bind (μ : FD α) (k : α → FD β) : FD β where
  E f := μ fun a => k a f
  one := by simp
  rep := by
    --> ⊢ ∃ ι x w x_1, ∀ (f : β → ℝ), (↑μ fun a => ↑(k a) f) = ∑ i, w i * f (x_1 i)
    obtain ⟨ι, _, w, x, h⟩ := μ.rep
    --> w✝ : Fintype ι;  w : ι → ℝ;  x : ι → α;  h : ∀ (f : α → ℝ), ↑μ f = ∑ i, w i * f (x i)
    choose κ _ v y g using fun a => (k a).rep
    --> κ : α → Type;  x✝ : (a : α) → Fintype (κ a);  v : (a : α) → κ a → ℝ;  y : (a : α) → κ a → β
    --> g : ∀ (a : α) (f : β → ℝ), ↑(k a) f = ∑ i, v a i * f (y a i)
    exact ⟨Σ i, κ (x i), inferInstance, fun p => w p.1 * v _ p.2, fun p => y _ p.2, fun f => by
      --> f : β → ℝ
      --> ⊢ (↑μ fun a => ↑(k a) f) = ∑ i, (fun p => w p.fst * v (x p.fst) p.snd) i * f ((fun p => y (x p.fst) p.snd) i)
      simp only [h, g, mul_sum, Fintype.sum_sigma, mul_assoc]⟩

def map (μ : FD α) (g : α → β) : FD β := μ.bind fun a => pure (g a)

/-- `(1 - t) μ + t ν`. -/
def mix (t : ℝ) (μ ν : FD α) : FD α :=
  (fin univ (fun b : Bool => bif b then t else 1 - t) (by simp)).bind fun b => bif b then ν else μ

def unif (s : Finset ι) (h : s.Nonempty) : FD ι :=
  fin s (fun _ => (#s : ℝ)⁻¹) (by simp [h.ne_empty])

@[simp] theorem fin_apply (s : Finset ι) (w h f) : fin s w h f = ∑ i ∈ s, w i * f i := rfl
@[simp] theorem pure_apply (a : α) (f) : pure a f = f a := rfl
@[simp] theorem bind_apply (μ : FD α) (k : α → FD β) (f) : μ.bind k f = μ fun a => k a f := rfl
@[simp] theorem map_apply (μ : FD α) (g : α → β) (f) : μ.map g f = μ fun a => f (g a) := rfl
@[simp] theorem mix_apply (t : ℝ) (μ ν : FD α) (f) : mix t μ ν f = (1 - t) * μ f + t * ν f := by
  simp [mix, add_comm]
theorem unif_apply (s : Finset ι) (h f) : unif s h f = (∑ i ∈ s, f i) / #s := by
  simp [unif, ← mul_sum, div_eq_inv_mul]

/-- `μ` is positive, and `p` holds surely. -/
def On (μ : FD α) (p : α → Prop) : Prop := ∀ f : α → ℝ, (∀ a, p a → 0 ≤ f a) → 0 ≤ μ f

abbrev Pos (μ : FD α) : Prop := μ.On fun _ => True

namespace On
variable {μ ν : FD α} {p p' : α → Prop} {q : β → Prop} {f g : α → ℝ} {c : ℝ}

theorem imp (h : μ.On p) (hp : ∀ a, p a → p' a) : μ.On p' := fun f hf => h f fun a ha => hf a (hp a ha)

theorem pos (h : μ.On p) : μ.Pos := h.imp fun _ _ => trivial

theorem mono (h : μ.On p) (hf : ∀ a, p a → f a ≤ g a) : μ f ≤ μ g := by
  rw [← sub_nonneg, ← μ.sub]
  --> ⊢ 0 ≤ ↑μ fun a => g a - f a
  exact h _ fun a ha => sub_nonneg.2 (hf a ha)

theorem congr (h : μ.On p) (hf : ∀ a, p a → f a = g a) : μ f = μ g :=
  (h.mono fun a ha => (hf a ha).le).antisymm (h.mono fun a ha => (hf a ha).ge)

theorem le (h : μ.On p) (hf : ∀ a, p a → f a ≤ c) : μ f ≤ c := (h.mono hf).trans (μ.const c).le

theorem ge (h : μ.On p) (hf : ∀ a, p a → c ≤ f a) : c ≤ μ f := (μ.const c).ge.trans (h.mono hf)

theorem eq (h : μ.On p) (hf : ∀ a, p a → f a = c) : μ f = c := (h.congr hf).trans (μ.const c)

theorem abs_mono (h : μ.On p) (hf : ∀ a, p a → |f a| ≤ g a) : |μ f| ≤ μ g :=
  abs_le.2 ⟨μ.neg g ▸ h.mono fun a ha => (abs_le.1 (hf a ha)).1,
    h.mono fun a ha => (abs_le.1 (hf a ha)).2⟩

theorem abs_le (h : μ.On p) (hf : ∀ a, p a → |f a| ≤ c) : |μ f| ≤ c :=
  (h.abs_mono hf).trans (μ.const c).le

open Classical in
theorem restrict (h : μ.On p) (f : α → ℝ) : μ (fun a => if p a then f a else 0) = μ f :=
  h.congr fun _ ha => if_pos ha

theorem and (h : μ.On p) (h' : μ.On p') : μ.On fun a => p a ∧ p' a := fun f hf => by
  --> ⊢ 0 ≤ ↑μ f
  rw [← h.restrict]
  --> ⊢ 0 ≤ ↑μ fun a => if p a then f a else 0
  refine h' _ fun a ha => ?_
  --> a : α;  ha : p' a  ⊢ 0 ≤ if p a then f a else 0
  split_ifs with hp
  --> hp : p a  ⊢ 0 ≤ f a
  exacts [hf a ⟨hp, ha⟩, le_rfl]

theorem nonempty (h : μ.On p) : ∃ a, p a := by
  by_contra! hp
  --> hp : ∀ (a : α), ¬p a  ⊢ False
  have := h (fun _ => -1) fun a ha => (hp a ha).elim
  --> this : 0 ≤ ↑μ fun x => -1
  norm_num at this

theorem tendsto (h : μ.On p) {l : Filter ι} {f : ι → α → ℝ}
    (hf : ∀ a, p a → Tendsto (f · a) l (𝓝 (g a))) : Tendsto (fun i => μ (f i)) l (𝓝 (μ g)) := by
  simp +singlePass only [← h.restrict]
  --> ⊢ Tendsto (fun i => ↑μ fun a => if p a then f i a else 0) l (𝓝 (↑μ fun a => if p a then g a else 0))
  refine μ.tendsto fun a => ?_
  --> a : α  ⊢ Tendsto (fun x => if p a then f x a else 0) l (𝓝 (if p a then g a else 0))
  split_ifs with ha
  --> ha : p a  ⊢ Tendsto (fun x => f x a) l (𝓝 (g a))
  exacts [hf a ha, tendsto_const_nhds]

theorem hasSum (h : μ.On p) {f : ι → α → ℝ} (hf : ∀ a, p a → HasSum (f · a) (g a)) :
    HasSum (fun i => μ (f i)) (μ g) := by
  simpa only [HasSum, μ.sum] using h.tendsto hf

theorem hasDerivAt (h : μ.On p) {f : ℝ → α → ℝ} {t : ℝ}
    (hf : ∀ a, p a → HasDerivAt (f · a) (g a) t) : HasDerivAt (fun s => μ (f s)) (μ g) t := by
  simp +singlePass only [← h.restrict]
  --> ⊢ HasDerivAt (fun s => ↑μ fun a => if p a then f s a else 0) (↑μ fun a => if p a then g a else 0) t
  refine μ.hasDerivAt fun a => ?_
  --> a : α  ⊢ HasDerivAt (fun x => if p a then f x a else 0) (if p a then g a else 0) t
  split_ifs with ha
  --> ha : p a  ⊢ HasDerivAt (fun x => f x a) (g a) t
  exacts [hf a ha, hasDerivAt_const _ _]

theorem pure {a : α} (h : p a) : (pure a).On p := fun _ hf => hf a h

theorem bind {k : α → FD β} (h : μ.On p) (hk : ∀ a, p a → (k a).On q) : (μ.bind k).On q :=
  fun f hf => h _ fun a ha => hk a ha f hf

theorem map {k : α → β} (h : μ.On p) (hk : ∀ a, p a → q (k a)) : (μ.map k).On q :=
  h.bind fun a ha => pure (hk a ha)

theorem mix {t : ℝ} (h : μ.On p) (h' : ν.On p) (h0 : 0 ≤ t) (h1 : t ≤ 1) : (mix t μ ν).On p :=
  fun f hf => by
    --> ⊢ 0 ≤ ↑(FD.mix t μ ν) f
    rw [mix_apply]
    --> ⊢ 0 ≤ (1 - t) * ↑μ f + t * ↑ν f
    exact add_nonneg (mul_nonneg (sub_nonneg.2 h1) (h f hf)) (mul_nonneg h0 (h' f hf))

theorem fin {s : Finset ι} {w h} (hw : ∀ i ∈ s, 0 ≤ w i) : (fin s w h).On (· ∈ s) :=
  fun _ hf => sum_nonneg fun i hi => mul_nonneg (hw i hi) (hf i hi)

theorem unif (s : Finset ι) (h) : (unif s h).On (· ∈ s) := fin fun _ _ => by positivity

end On

/-! ### Products -/

section pi
variable [Fintype ι] [DecidableEq ι]

theorem exists_pi (μ : ι → FD α) :
    ∃ P : FD (ι → α), ∀ f : ι → α → ℝ, P (fun ω => ∏ i, f i (ω i)) = ∏ i, μ i (f i) := by
  choose κ _ w x h using fun i => (μ i).rep
  --> κ : ι → Type;  x✝ : (i : ι) → Fintype (κ i);  w : (i : ι) → κ i → ℝ;  x : (i : ι) → κ i → α
  --> h : ∀ (i : ι) (f : α → ℝ), ↑(μ i) f = ∑ i_1, w i i_1 * f (x i i_1)
  have key (f : ι → α → ℝ) :
      ∑ j : ∀ i, κ i, (∏ i, w i (j i)) * ∏ i, f i (x i (j i)) = ∏ i, μ i (f i) := by
    simp only [h, Fintype.prod_sum, prod_mul_distrib]
  exact ⟨(fin univ (fun j : ∀ i, κ i => ∏ i, w i (j i)) (by simpa using key fun _ _ => 1)).map
    fun j i => x i (j i), key⟩

def pi (μ : ι → FD α) : FD (ι → α) := (exists_pi μ).choose

theorem pi_prod (μ : ι → FD α) (f : ι → α → ℝ) :
    pi μ (fun ω => ∏ i, f i (ω i)) = ∏ i, μ i (f i) := (exists_pi μ).choose_spec f

omit [DecidableEq ι] in
theorem expand [DecidableEq α] (f : (ι → α) → ℝ) {T : Finset (ι → α)} {ω : ι → α} (h : ω ∈ T) :
    f ω = ∑ x ∈ T, f x * ∏ i, if ω i = x i then 1 else 0 := by
  simp [prod_boole, ← funext_iff, h]

omit [DecidableEq ι] in
theorem ext_prod {P Q : FD (ι → α)}
    (h : ∀ f : ι → α → ℝ, P (fun ω => ∏ i, f i (ω i)) = Q fun ω => ∏ i, f i (ω i)) : P = Q := by
  classical
  obtain ⟨_, _, w, x, hP⟩ := P.rep
  --> w✝ : Fintype w✝¹;  w : w✝¹ → ℝ;  x : w✝¹ → ι → α;  hP : ∀ (f : (ι → α) → ℝ), ↑P f = ∑ i, w i * f (x i)
  obtain ⟨_, _, v, y, hQ⟩ := Q.rep
  --> w✝² : Fintype w✝³;  w : w✝³ → ℝ;  x : w✝³ → ι → α;  v : w✝¹ → ℝ;  y : w✝¹ → ι → α
  --> hQ : ∀ (f : (ι → α) → ℝ), ↑Q f = ∑ i, v i * f (y i)
  ext f
  --> f : (ι → α) → ℝ  ⊢ ↑P f = ↑Q f
  let g (ω : ι → α) := ∑ z ∈ univ.image x ∪ univ.image y, f z * ∏ i, if ω i = z i then 1 else 0
  have h1 : P f = P g := by
    rw [hP, hP]
    --> ⊢ ∑ i, w i * f (x i) = ∑ i, w i * g (x i)
    exact sum_congr rfl fun i _ => congrArg _ (expand f (by simp))
  have h2 : Q f = Q g := by
    rw [hQ, hQ]
    --> ⊢ ∑ i, v i * f (y i) = ∑ i, v i * g (y i)
    exact sum_congr rfl fun i _ => congrArg _ (expand f (by simp))
  simp only [h1, h2, g, sum, const_mul]
  --> ⊢ (∑ x ∈ image x univ ∪ image y univ, f x * ↑P fun a => ∏ i, if a i = x i then 1 else 0) = ∑ x ∈ image x univ ∪ image y univ, f x * ↑Q fun a => ∏ i, if a i = x i then 1 else 0
  exact sum_congr rfl fun z _ => congrArg _ (h fun i a => if a = z i then 1 else 0)

theorem pi_pure (x : ι → α) : pi (fun i => pure (x i)) = pure x :=
  ext_prod fun f => by simp [pi_prod]

theorem pi_bind (μ : ι → FD α) (k : ι → α → FD β) :
    pi (fun i => (μ i).bind (k i)) = (pi μ).bind fun ω => pi fun i => k i (ω i) :=
  ext_prod fun f => by simp only [pi_prod, bind_apply, pi_prod μ fun i a => k i a (f i)]

theorem pi_perm (μ : FD α) (σ : Equiv.Perm ι) (f : (ι → α) → ℝ) :
    pi (fun _ => μ) (fun ω => f (ω ∘ σ)) = pi (fun _ => μ) f := by
  have : (pi fun _ => μ).map (· ∘ σ) = pi fun _ => μ := ext_prod fun f => by
    --> f : ι → α → ℝ
    --> ⊢ (↑((pi fun x => μ).map fun x => x ∘ ⇑σ) fun ω => ∏ i, f i (ω i)) = ↑(pi fun x => μ) fun ω => ∏ i, f i (ω i)
    rw [pi_prod, ← σ.symm.prod_comp, ← pi_prod, map_apply]
    --> ⊢ (↑(pi fun x => μ) fun a => ∏ i, f i ((a ∘ ⇑σ) i)) = ↑(pi fun i => μ) fun ω => ∏ i, f ((Equiv.symm σ) i) (ω i)
    exact congr _ fun ω => by rw [← σ.symm.prod_comp]; /-> ω : ι → α  ⊢ ∏ i, f ((Equiv.symm σ) i) ((ω ∘ ⇑σ) ((Equiv.symm σ) i)) = ∏ i, f ((Equiv.symm σ) i) (ω i) -/ simp
  --> this : ((pi fun x => μ).map fun x => x ∘ ⇑σ) = pi fun x => μ
  exact congrArg (·.E f) this

theorem pi_update {μ ν : ι → FD α} (i : ι) (h : ∀ j ≠ i, ν j = μ j) :
    pi ν = (pi μ).bind fun ω => (ν i).map (update ω i) := ext_prod fun f => by
  --> ⊢ (↑(pi ν) fun ω => ∏ i, f i (ω i)) = ↑((pi μ).bind fun ω => (ν i).map (update ω i)) fun ω => ∏ i, f i (ω i)
  have (ω : ι → α) : ν i (fun a => ∏ j, f j (update ω i a j))
      = ∏ j, update f i (fun _ => ν i (f i)) j (ω j) := by
    simp only [← mul_prod_erase _ _ (mem_univ i), update_self, ← mul_const]
    --> ⊢ (↑(ν i) fun a => f i a * ∏ j ∈ univ.erase i, f j (update ω i a j)) = ↑(ν i) fun a => f i a * ∏ j ∈ univ.erase i, …
    exact congr _ fun a => congrArg _ (prod_congr rfl fun j hj => by simp [ne_of_mem_erase hj])
  --> this : ∀ (ω : ι → α), (↑(ν i) fun a => ∏ j, f j (update ω i a j)) = ∏ j, update f i (fun x => ↑(ν i) (f i)) j (ω j)
  simp only [bind_apply, map_apply, this, pi_prod]
  --> ⊢ ∏ i, ↑(ν i) (f i) = ∏ i_1, ↑(μ i_1) (update f i (fun x => ↑(ν i) (f i)) i_1)
  refine prod_congr rfl fun j _ => ?_
  --> j : ι;  x✝ : j ∈ univ  ⊢ ↑(ν j) (f j) = ↑(μ j) (update f i (fun x => ↑(ν i) (f i)) j)
  by_cases hj : j = i <;> simp [hj, h]

theorem pi_split {μ ν : ι → FD α} (i : ι) (h : ∀ j ≠ i, ν j = μ j) (f : (ι → α) → ℝ) :
    pi ν f = pi μ fun ω => ν i fun a => f (update ω i a) := congrArg (·.E f) (pi_update i h)

theorem pi_eval (μ : ι → FD α) (i : ι) (f : α → ℝ) : pi μ (fun ω => f (ω i)) = μ i f := by
  rw [pi_split i fun _ _ => rfl]
  --> ⊢ (↑(pi μ) fun ω => ↑(μ i) fun a => f (update ω i a i)) = ↑(μ i) f
  simp

theorem pi_insert (μ : ι → FD α) (x : ι → α) (s : Finset ι) (i : ι) :
    pi (fun j => if j ∈ insert i s then μ j else pure (x j))
      = (pi fun j => if j ∈ s then μ j else pure (x j)).bind fun ω => (μ i).map (update ω i) := by
  rw [pi_update (μ := fun j => if j ∈ s then μ j else pure (x j)) i fun j hj => by simp [hj]]
  --> ⊢ (… fun ω => (if i ∈ insert i s then μ i else pure (x i)).map (update ω i)) = (pi fun j => if j ∈ s then μ j else pure (x j)).bind fun ω => (μ i).map (update ω i)
  simp

theorem On.pi {μ : ι → FD α} {p : ι → α → Prop} (h : ∀ i, (μ i).On (p i)) :
    (pi μ).On fun ω => ∀ i, p i (ω i) := by
  choose x hx using fun i => (h i).nonempty
  --> x : ι → α;  hx : ∀ (i : ι), p i (x i)
  suffices ∀ s : Finset ι, (FD.pi fun j => if j ∈ s then μ j else .pure (x j)).On
    fun ω => ∀ i, p i (ω i) by simpa using this univ
  refine Finset.induction ?_ fun i s _ ih => ?_
  --> ⊢ (FD.pi fun j => if j ∈ ∅ then μ j else FD.pure (x j)).On fun ω => ∀ (i : ι), p i (ω i)
  · simpa [pi_pure] using On.pure (p := fun ω : ι → α => ∀ i, p i (ω i)) hx
  --> i : ι;  s : Finset ι;  x✝ : i ∉ s
  --> ih : (FD.pi fun j => if j ∈ s then μ j else FD.pure (x j)).On fun ω => ∀ (i : ι), p i (ω i)
  --> ⊢ (FD.pi fun j => if j ∈ insert i s then μ j else FD.pure (x j)).On fun ω => ∀ (i : ι), p i (ω i)
  · rw [pi_insert]
    --> ⊢ ((FD.pi fun j => if j ∈ s then μ j else FD.pure (x j)).bind fun ω => (μ i).map (update ω i)).On fun ω => ∀ (i : ι), p i (ω i)
    exact ih.bind fun ω hω => (h i).map fun a ha => (forall_update_iff _ _).2 ⟨ha, fun j _ => hω j⟩

end pi

/-! ### Couplings -/

/-- The dual form of "`μ` and `ν` can be coupled so that `r` fails with probability `≤ e`". -/
def Cpl (μ : FD α) (ν : FD β) (r : α → β → Prop) (e : ℝ) : Prop :=
  ∀ (f : α → ℝ) (g : β → ℝ) (B : ℝ), 0 ≤ B → (∀ a b, f a ≤ g b + B) →
    (∀ a b, r a b → f a ≤ g b) → μ f ≤ ν g + e * B

namespace Cpl
variable {α' β' : Type} {μ μ' : FD α} {ν ν' : FD β} {r r' : α → β → Prop} {s : α' → β' → Prop}
  {e e' : ℝ}

theorem nonneg (h : Cpl μ ν r e) : 0 ≤ e := by
  simpa using h (fun _ => 0) (fun _ => 0) 1

theorem imp (h : Cpl μ ν r e) (hr : ∀ a b, r a b → r' a b) : Cpl μ ν r' e :=
  fun f g B hB h1 h2 => h f g B hB h1 fun a b hab => h2 a b (hr a b hab)

theorem le (h : Cpl μ ν r e) (he : e ≤ e') : Cpl μ ν r e' :=
  fun f g B hB h1 h2 => (h f g B hB h1 h2).trans (by gcongr)

theorem of_on {p q} (h : μ.On p) (h' : ν.On q) (hr : ∀ a b, p a → q b → r a b) : Cpl μ ν r 0 :=
  fun f g B _ _ h2 => by
    --> ⊢ ↑μ f ≤ ↑ν g + 0 * B
    simpa using h.le fun a ha => h'.ge fun b hb => h2 a b (hr a b ha hb)

theorem crude (h : μ.Pos) (h' : ν.Pos) {f : α → ℝ} {g : β → ℝ} {B : ℝ}
    (h1 : ∀ a b, f a ≤ g b + B) : μ f ≤ ν g + B := by
  simpa [add] using h.le fun a _ => h'.ge fun b _ => h1 a b

theorem one (h : μ.Pos) (h' : ν.Pos) : Cpl μ ν r 1 := fun f g B _ h1 _ => by
  --> ⊢ ↑μ f ≤ ↑ν g + 1 * B
  simpa using crude h h' h1

theorem sample {ρ : FD γ} {p} {k : γ → FD α} {k' : γ → FD β} (h : ρ.On p)
    (hk : ∀ x, p x → Cpl (k x) (k' x) r e) : Cpl (ρ.bind k) (ρ.bind k') r e :=
  fun f g B hB h1 h2 => by simpa [add] using h.mono fun x hx => hk x hx f g B hB h1 h2

theorem mix {t : ℝ} (h : Cpl μ ν r e) (h' : Cpl μ' ν' r e') (h0 : 0 ≤ t) (ht : t ≤ 1) :
    Cpl (mix t μ μ') (mix t ν ν') r (e + t * e') := fun f g B hB h1 h2 => by
  --> ⊢ ↑(FD.mix t μ μ') f ≤ ↑(FD.mix t ν ν') g + (e + t * e') * B
  have a := mul_le_mul_of_nonneg_left (h f g B hB h1 h2) (sub_nonneg.2 ht)
  --> a : (1 - t) * ↑μ f ≤ (1 - t) * (↑ν g + e * B)
  have b := mul_le_mul_of_nonneg_left (h' f g B hB h1 h2) h0
  --> b : t * ↑μ' f ≤ t * (↑ν' g + e' * B)
  have c := mul_nonneg (mul_nonneg h0 h.nonneg) hB
  --> c : 0 ≤ t * e * B
  simp only [mix_apply]
  --> ⊢ (1 - t) * ↑μ f + t * ↑μ' f ≤ (1 - t) * ↑ν g + t * ↑ν' g + (e + t * e') * B
  linarith

theorem bind {k : α → FD α'} {k' : β → FD β'} (h : Cpl μ ν r e) (he : 0 ≤ e')
    (hk : ∀ a, (k a).Pos) (hk' : ∀ b, (k' b).Pos) (hr : ∀ a b, r a b → Cpl (k a) (k' b) s e') :
    Cpl (μ.bind k) (ν.bind k') s (e + e') := fun f g B hB h1 h2 => by
  --> ⊢ ↑(μ.bind k) f ≤ ↑(ν.bind k') g + (e + e') * B
  have := h (fun a => k a f) (fun b => k' b g + e' * B) B hB
    (fun a b => by linarith [crude (hk a) (hk' b) h1, mul_nonneg he hB])
    fun a b hab => hr a b hab f g B hB h1 h2
  --> this : (↑μ fun a => ↑(k a) f) ≤ (↑ν fun b => ↑(k' b) g + e' * B) + e * B
  simp only [add, const, bind_apply] at this ⊢
  --> this : (↑μ fun a => ↑(k a) f) ≤ (↑ν fun a => ↑(k' a) g) + e' * B + e * B
  --> ⊢ (↑μ fun a => ↑(k a) f) ≤ (↑ν fun a => ↑(k' a) g) + (e + e') * B
  linarith

theorem map {k : α → α'} {k' : β → β'} (h : Cpl μ ν r e) (hr : ∀ a b, r a b → s (k a) (k' b)) :
    Cpl (μ.map k) (ν.map k') s e := fun _ _ B hB h1 h2 =>
  h _ _ B hB (fun _ _ => h1 _ _) fun a b hab => h2 _ _ (hr a b hab)

theorem pi [Fintype ι] [DecidableEq ι] {μ : ι → FD α} {ν : ι → FD β} {r : ι → α → β → Prop}
    {e : ι → ℝ} (h : ∀ i, Cpl (μ i) (ν i) (r i) (e i)) (hμ : ∀ i, (μ i).Pos)
    (hν : ∀ i, (ν i).Pos) (hr : ∀ i, ∃ a b, r i a b) :
    Cpl (pi μ) (pi ν) (fun a b => ∀ i, r i (a i) (b i)) (∑ i, e i) := by
  choose x y hx using hr
  --> x : ι → α;  y : ι → β;  hx : ∀ (i : ι), r i (x i) (y i)
  suffices ∀ s : Finset ι, Cpl (.pi fun j => if j ∈ s then μ j else .pure (x j))
    (.pi fun j => if j ∈ s then ν j else .pure (y j)) (fun a b => ∀ i, r i (a i) (b i))
    (∑ i ∈ s, e i) by simpa using this univ
  refine Finset.induction ?_ fun i s hi ih => ?_
  --> ⊢ (FD.pi fun j => if j ∈ ∅ then μ j else pure (x j)).Cpl (FD.pi fun j => if j ∈ ∅ then ν j else pure (y j)) … (∑ i ∈ ∅, e i)
  · intro f g B _ _ h2
    --> f : (ι → α) → ℝ;  g : (ι → β) → ℝ;  B : ℝ;  a✝¹ : 0 ≤ B
    --> a✝ : ∀ (a : ι → α) (b : ι → β), f a ≤ g b + B
    --> h2 : ∀ (a : ι → α) (b : ι → β), (fun a b => ∀ (i : ι), r i (a i) (b i)) a b → f a ≤ g b
    --> ⊢ ↑… f ≤ ↑… g + (∑ i ∈ ∅, e i) * B
    simpa [pi_pure] using h2 x y hx
  --> i : ι;  s : Finset ι;  hi : i ∉ s
  --> ih : (FD.pi fun j => if j ∈ s then μ j else pure (x j)).Cpl (FD.pi fun j => if j ∈ s then ν j else pure (y j)) (fun a b => ∀ (i : ι), r i (a i) (b i)) (∑ i ∈ s, e i)
  --> ⊢ (FD.pi fun j => if j ∈ insert i s then μ j else pure (x j)).Cpl (FD.pi fun j => if j ∈ insert i s then ν j else pure (y j)) … (∑ i ∈ insert i s, e i)
  · rw [pi_insert, pi_insert, sum_insert hi, add_comm]
    --> ⊢ ((FD.pi fun j => if j ∈ s then μ j else pure (x j)).bind fun ω => (μ i).map (update ω i)).Cpl ((FD.pi fun j => if j ∈ s then ν j else pure (y j)).bind fun ω => (ν i).map (update ω i)) … (∑ x ∈ s, e x + e i)
    refine ih.bind (h i).nonneg (fun _ => (hμ i).map fun _ h => h)
      (fun _ => (hν i).map fun _ h => h) fun a b hab => (h i).map fun c d hcd j => ?_
    --> a : ι → α;  b : ι → β;  hab : ∀ (i : ι), r i (a i) (b i);  c : α;  d : β;  hcd : r i c d;  j : ι
    --> ⊢ r j (update a i c j) (update b i d j)
    by_cases hj : j = i <;> simp [hj, hab, hcd]

/-- The use of a coupling, for functions that are bounded only on the supports. -/
theorem abs_sub_le {p q} (h : Cpl μ ν r e) (hp : μ.On p) (hq : ν.On q) {f : α → ℝ} {g : β → ℝ}
    {B d : ℝ} (hB : 0 ≤ B) (hd : 0 ≤ d) (hf : ∀ a, p a → f a ∈ Set.Icc 0 B)
    (hg : ∀ b, q b → g b ∈ Set.Icc 0 B) (hr : ∀ a b, p a → q b → r a b → |f a - g b| ≤ d) :
    |μ f - ν g| ≤ d + e * B := by
  classical
  simp only [Set.mem_Icc, abs_le] at hf hg hr ⊢
  --> hf : ∀ (a : α), p a → 0 ≤ f a ∧ f a ≤ B;  hg : ∀ (b : β), q b → 0 ≤ g b ∧ g b ≤ B
  --> hr : ∀ (a : α) (b : β), p a → q b → r a b → -d ≤ f a - g b ∧ f a - g b ≤ d
  --> ⊢ -(d + e * B) ≤ ↑μ f - ↑ν g ∧ ↑μ f - ↑ν g ≤ d + e * B
  have h1 := h (fun a => if p a then f a else 0) (fun b => (if q b then g b else B) + d) B hB
    (fun a b => by grind) (fun a b _ => by grind)
  --> h1 : (↑μ fun a => if p a then f a else 0) ≤ (↑ν fun b => (if q b then g b else B) + d) + e * B
  have h2 := h (fun a => -if p a then f a else B) (fun b => d - if q b then g b else 0) B hB
    (fun a b => by grind) (fun a b _ => by grind)
  --> h2 : (↑μ fun a => -if p a then f a else B) ≤ (↑ν fun b => d - if q b then g b else 0) + e * B
  rw [add, hp.restrict, hq.congr fun _ h => if_pos h, const] at h1
  --> h1 : ↑μ f ≤ ↑ν g + d + e * B
  rw [sub, neg, hq.restrict, hp.congr fun _ h => if_pos h, const] at h2
  --> h2 : -↑μ f ≤ d - ↑ν g + e * B
  constructor <;> linarith

end Cpl

/-! ### Smooth families -/

/-- The weights of `m t` are differentiable in `t`, and its points do not move. -/
def Smooth (m : ℝ → FD α) : Prop := ∀ (t : ℝ) (f : ℝ → α → ℝ) (g : α → ℝ),
  (∀ a, HasDerivAt (f · a) (g a) t) → HasDerivAt (fun s => m s (f s)) (deriv (m · (f t)) t + m t g) t

namespace Smooth
variable {m m' : ℝ → FD α} {k : ℝ → α → FD β}

theorem has (h : Smooth m) (f : α → ℝ) (t : ℝ) : HasDerivAt (m · f) (deriv (m · f) t) t := by
  simpa only [const, add_zero] using h t (fun _ => f) _ fun _ => hasDerivAt_const _ _

theorem const (μ : FD α) : Smooth fun _ => μ := fun t f g h => by
  --> ⊢ HasDerivAt (fun s => ↑((fun x => μ) s) (f s)) (deriv (fun x => ↑((fun x => μ) x) (f t)) t + ↑((fun x => μ) t) g) t
  simpa using μ.hasDerivAt h

theorem deriv_bind (h : Smooth m) (hk : ∀ a, Smooth (k · a)) (f : β → ℝ) (t : ℝ) :
    deriv (fun s => m s fun a => k s a f) t
      = deriv (m · fun a => k t a f) t + m t fun a => deriv (k · a f) t :=
  (h t _ _ fun a => (hk a).has f t).deriv

theorem bind (h : Smooth m) (hk : ∀ a, Smooth (k · a)) : Smooth fun s => (m s).bind (k s) :=
  fun t f g hf => by
    --> ⊢ HasDerivAt (fun s => ↑((fun s => (m s).bind (k s)) s) (f s)) (deriv (fun x => ↑((fun s => (m s).bind (k s)) x) (f t)) t + ↑((fun s => (m s).bind (k s)) t) g) t
    simpa only [bind_apply, h.deriv_bind hk, add, add_assoc] using h t _ _ fun a => hk a t f g hf

theorem map (h : Smooth m) (g : α → β) : Smooth fun s => (m s).map g := h.bind fun _ => const _

theorem line (μ ν : FD α) : Smooth fun s => mix s μ ν := fun t f g hf => by
  --> ⊢ HasDerivAt (fun s => ↑((fun s => mix s μ ν) s) (f s)) (deriv (fun x => ↑((fun s => mix s μ ν) x) (f t)) t + ↑((fun s => mix s μ ν) t) g) t
  have key (f : ℝ → α → ℝ) (g : α → ℝ) (hf : ∀ a, HasDerivAt (f · a) (g a) t) :=
    (((hasDerivAt_id' t).const_sub 1).fun_mul (μ.hasDerivAt hf)).fun_add
      ((hasDerivAt_id' t).fun_mul (ν.hasDerivAt hf))
  --> key : ∀ (f : ℝ → α → ℝ) (g : α → ℝ), (∀ (a : α), HasDerivAt (fun x => f x a) (g a) t) → HasDerivAt (fun i => (1 - i) * ↑μ (f i) + i * ↑ν (f i)) (-1 * ↑μ (f t) + (1 - t) * ↑μ g + (1 * ↑ν (f t) + t * ↑ν g)) t
  simp only [mix_apply, (key (fun _ => f t) _ fun _ => hasDerivAt_const _ _).deriv, FD.const]
  --> ⊢ HasDerivAt (fun s => (1 - s) * ↑μ (f s) + s * ↑ν (f s)) (-1 * ↑μ (f t) + (1 - t) * 0 + (1 * ↑ν (f t) + t * 0) + ((1 - t) * ↑μ g + t * ↑ν g)) t
  exact (key f g hf).congr_deriv (by ring)

theorem mix (c : ℝ) (h : Smooth m) (h' : Smooth m') : Smooth fun s => mix c (m s) (m' s) :=
  (const _).bind (Bool.rec h h')

end Smooth
end FD
end
end GT

end

section -- Low.Pairing


/-! The interpolation that replaces the pairing of exchangeable sites by independent fields. -/

namespace GT.Low
open Finset Function FD

noncomputable section

/-- Salez's random walk. `F j m` has `j` pairs, and fields on the sites `m, …, 2n - 1`. -/
theorem walk (F : ℕ → ℕ → ℝ) {n r : ℕ} {C c : ℝ} (hr : 0 < r) (hrn : r ≤ n) (hc : c ≤ 0)
    (hc' : -C ≤ c)
    (H1 : ∀ j m : ℕ, 2 * j < m → m < 2 * n →
      F (j + 1) (m + 1) + F j (m + 1) + c ≤ 2 * F j m + C / (m + 1 - 2 * j : ℕ))
    (H2 : ∀ j m k : ℕ, j ≤ n → m + k = 2 * n → F n (2 * n) ≤ F j m + C * k)
    (H3 : F 0 (2 * r) ≤ F 0 0 + C * (2 * r)) :
    F n (2 * n) + n * c ≤ F 0 0 + C * (3 * r + 5 * (n / r) ^ 2) := by
  have hC : 0 ≤ C := by linarith
  have r0 : (0 : ℝ) < r := by exact_mod_cast hr
  have rn : (r : ℝ) ≤ n := by exact_mod_cast hrn
  set γ : ℝ := 2 * n * C / r ^ 2 with hγ
  have γ0 : 0 ≤ γ := by positivity
  have b0 : 0 ≤ γ + C / r / 2 := by positivity
  have key (k : ℕ) : ∀ j m : ℕ, m + k = 2 * n → 2 * j ≤ m →
      F n (2 * n) + k * c / 2 ≤ F j m + k * (γ + C / r / 2) + γ * (2 * j + 2 * r - m) ^ 2 := by
    induction k with
    | zero =>
      --> ⊢ ∀ (j m : ℕ), m + 0 = 2 * n → 2 * j ≤ m → F n (2 * n) + ↑0 * c / 2 ≤ F j m + ↑0 * (γ + C / ↑r / 2) + γ * (2 * ↑j + 2 * ↑r - ↑m) ^ 2
      intro j m hm hj
      --> j m : ℕ;  hm : m + 0 = 2 * n;  hj : 2 * j ≤ m
      have := H2 j m 0 (by omega) hm
      --> this : F n (2 * n) ≤ F j m + C * ↑0
      have := mul_nonneg γ0 (sq_nonneg (2 * j + 2 * r - m : ℝ))
      --> this : 0 ≤ γ * (2 * ↑j + 2 * ↑r - ↑m) ^ 2
      push_cast at *
      --> this : F n (2 * n) ≤ F j m + C * 0
      --> ⊢ F n (2 * n) + 0 * c / 2 ≤ F j m + 0 * (γ + C / ↑r / 2) + γ * (2 * ↑j + 2 * ↑r - ↑m) ^ 2
      linarith
    | succ k ih =>
      --> ih : ∀ (j m : ℕ), m + k = 2 * n → 2 * j ≤ m → F n (2 * n) + ↑k * c / 2 ≤ F j m + ↑k * (γ + C / ↑r / 2) + γ * (2 * ↑j + 2 * ↑r - ↑m) ^ 2
      --> ⊢ ∀ (j m : ℕ), m + (k + 1) = 2 * n → 2 * j ≤ m → F n (2 * n) + ↑(k + 1) * c / 2 ≤ F j m + ↑(k + 1) * (γ + C / ↑r / 2) + γ * (2 * ↑j + 2 * ↑r - ↑m) ^ 2
      intro j m hm hj
      --> j m : ℕ;  hm : m + (k + 1) = 2 * n;  hj : 2 * j ≤ m
      rcases le_or_gt m (2 * j + r) with h | h
      --> h : m ≤ 2 * j + r
      · have h1 := H2 j m _ (by omega) hm
        --> h1 : F n (2 * n) ≤ F j m + C * ↑(k + 1)
        have h2 : (m : ℝ) ≤ 2 * j + r := by exact_mod_cast h
        have h3 : γ * r ^ 2 ≤ γ * (2 * j + 2 * r - m) ^ 2 := by gcongr; /-> ⊢ ↑r ≤ 2 * ↑j + 2 * ↑r - ↑m -/ linarith
        have h4 : γ * r ^ 2 = C * (2 * n) := by rw [hγ]; /-> ⊢ 2 * ↑n * C / ↑r ^ 2 * ↑r ^ 2 = C * (2 * ↑n) -/ field_simp
        have h5 : C * (k + 1 : ℕ) ≤ C * (2 * n) := by gcongr; norm_cast; /-> ⊢ k + 1 ≤ 2 * n -/ omega
        have k0 := (k + 1).cast_nonneg (α := ℝ)
        --> k0 : 0 ≤ ↑(k + 1)
        linarith [mul_nonneg k0 b0, mul_nonpos_of_nonneg_of_nonpos k0 hc]
      --> h : 2 * j + r < m
      · have h1 := H1 j m (by omega) (by omega)
        --> h1 : F (j + 1) (m + 1) + F j (m + 1) + c ≤ 2 * F j m + C / ↑(m + 1 - 2 * j)
        have h2 := ih j (m + 1) (by omega) (by omega)
        --> h2 : F n (2 * n) + ↑k * c / 2 ≤ F j (m + 1) + ↑k * (γ + C / ↑r / 2) + γ * (2 * ↑j + 2 * ↑r - ↑(m + 1)) ^ 2
        have h3 := ih (j + 1) (m + 1) (by omega) (by omega)
        --> h3 : F n (2 * n) + ↑k * c / 2 ≤ F (j + 1) (m + 1) + ↑k * (γ + C / ↑r / 2) + γ * (2 * ↑(j + 1) + 2 * ↑r - ↑(m + 1)) ^ 2
        have h4 : C / (m + 1 - 2 * j : ℕ) ≤ C / r := by gcongr; /-> ⊢ r ≤ m + 1 - 2 * j -/ omega
        push_cast at h2 h3 ⊢
        --> h2 : F n (2 * n) + ↑k * c / 2 ≤ F j (m + 1) + ↑k * (γ + C / ↑r / 2) + γ * (2 * ↑j + 2 * ↑r - (↑m + 1)) ^ 2
        --> h3 : F n (2 * n) + ↑k * c / 2 ≤ … + γ * (2 * (↑j + 1) + 2 * ↑r - (↑m + 1)) ^ 2
        --> ⊢ F n (2 * n) + (↑k + 1) * c / 2 ≤ F j m + (↑k + 1) * (γ + C / ↑r / 2) + γ * (2 * ↑j + 2 * ↑r - ↑m) ^ 2
        linarith
  have h := key (2 * (n - r)) 0 (2 * r) (by omega) (by omega)
  --> h : F n (2 * n) + ↑(2 * (n - r)) * c / 2 ≤ F 0 (2 * r) + ↑(2 * (n - r)) * (γ + C / ↑r / 2) + γ * (2 * ↑0 + 2 * ↑r - ↑(2 * r)) ^ 2
  push_cast [hrn] at h
  --> h : F n (2 * n) + 2 * (↑n - ↑r) * c / 2 ≤ F 0 (2 * r) + 2 * (↑n - ↑r) * (γ + C / ↑r / 2) + γ * (2 * 0 + 2 * ↑r - 2 * ↑r) ^ 2
  have h1 : 2 * n * (γ + C / r / 2) = C * (4 * (n / r) ^ 2 + n / r) := by rw [hγ]; field_simp; /-> ⊢ ↑n * C * (2 ^ 2 * ↑n + ↑r) = ↑n * C * (↑n * 4 + ↑r) -/ ring
  have h2 : C * (n / r) ≤ C * (n / r) ^ 2 := by
    gcongr; /-> ⊢ ↑n / ↑r ≤ (↑n / ↑r) ^ 2 -/ exact le_self_pow₀ ((one_le_div r0).2 rn) two_ne_zero
  linarith [mul_nonneg r0.le b0, mul_nonpos_of_nonneg_of_nonpos r0.le hc, mul_nonneg r0.le hC]

variable {V : Type} [DecidableEq V]

/-- `Ψ P S` is a mean free energy with pair constraints `P` and trial fields on `S`. The free energy
of a pair of trial fields is `c`. -/
structure Interp (Ψ : List (V × V) → Finset V → ℝ) (C c : ℝ) : Prop where
  sym : ∀ (σ : Equiv.Perm V) P S, Ψ (P.map (Prod.map σ σ)) (S.image σ) = Ψ P S
  pair : ∀ p P S, Ψ (p :: P) S - Ψ P S ∈ Set.Icc (-C) 0
  field : ∀ u P S, u ∉ S → -C ≤ Ψ P (insert u S) - Ψ P S
  trial : c ∈ Set.Icc (-C) 0
  nd : ∀ P S (U : FD V), U.On (· ∉ S) →
    U (fun u => U fun v => Ψ ((u, v) :: P) S - Ψ P S) + c ≤ 2 * U fun u => Ψ P (insert u S) - Ψ P S

variable {Ψ : List (V × V) → Finset V → ℝ} {C c : ℝ}

theorem Interp.step (h : Interp Ψ C c) {P S} {R : Finset V} (hS : ∀ u ∈ R, u ∉ S)
    (hP : ∀ p ∈ P, p.1 ∉ R ∧ p.2 ∉ R) {a b z} (ha : a ∈ R) (hb : b ∈ R) (hz : z ∈ R) (hab : a ≠ b) :
    Ψ ((a, b) :: P) S + Ψ P S + c ≤ 2 * Ψ P (insert z S) + C / #R := by
  have fP {x y} (hx : x ∈ R) (hy : y ∈ R) :
      P.map (Prod.map (Equiv.swap x y) (Equiv.swap x y)) = P := by
    refine (List.map_congr_left fun p hp => ?_).trans P.map_id
    --> p : V × V;  hp : p ∈ P  ⊢ Prod.map (⇑(Equiv.swap x y)) (⇑(Equiv.swap x y)) p = id p
    have := hP p hp
    --> this : p.1 ∉ R ∧ p.2 ∉ R
    ext <;> apply Equiv.swap_apply_of_ne_of_ne <;> grind
  have fS {x y} (hx : x ∈ R) (hy : y ∈ R) : S.image (Equiv.swap x y) = S := by
    refine (image_congr fun p hp => ?_).trans S.image_id
    --> p : V;  hp : p ∈ ↑S  ⊢ (Equiv.swap x y) p = id p
    apply Equiv.swap_apply_of_ne_of_ne <;> grind
  have e1 (u) (hu : u ∈ R) : Ψ P (insert z S) = Ψ P (insert u S) := by
    simpa [fP hu hz, fS hu hz] using h.sym (.swap u z) P (insert u S)
  have e2 (u v) (hu : u ∈ R) (hv : v ∈ R) (huv : u ≠ v) :
      Ψ ((a, b) :: P) S = Ψ ((u, v) :: P) S := by
    have h1 : Equiv.swap u a v ∈ R := by rw [Equiv.swap_apply_def]; /-> ⊢ (if v = u then a else if v = a then u else v) ∈ R -/ split_ifs <;> assumption
    have h2 : a ≠ Equiv.swap u a v := by simpa using (Equiv.swap u a).injective.ne huv
    have h3 := h.sym (.swap u a) ((u, v) :: P) S
    --> h3 : Ψ (List.map (Prod.map ⇑(Equiv.swap u a) ⇑(Equiv.swap u a)) ((u, v) :: P)) (image (⇑(Equiv.swap u a)) S) = Ψ ((u, v) :: P) S
    have h4 := h.sym (.swap (Equiv.swap u a v) b) ((a, Equiv.swap u a v) :: P) S
    --> h4 : Ψ (List.map (Prod.map ⇑(Equiv.swap ((Equiv.swap u a) v) b) ⇑(Equiv.swap ((Equiv.swap u a) v) b)) ((a, (Equiv.swap u a) v) :: P)) (image (⇑(Equiv.swap ((Equiv.swap u a) v) b)) S) = Ψ ((a, (Equiv.swap u a) v) :: P) S
    simp only [List.map_cons, Prod.map_apply, Equiv.swap_apply_left, fP hu ha, fS hu ha, fP h1 hb,
      fS h1 hb, Equiv.swap_apply_of_ne_of_ne h2 hab] at h3 h4
    --> h3 : Ψ ((a, (Equiv.swap u a) v) :: P) S = Ψ ((u, v) :: P) S
    --> h4 : Ψ ((a, b) :: P) S = Ψ ((a, (Equiv.swap u a) v) :: P) S
    exact h4.trans h3
  have hR : R.Nonempty := ⟨a, ha⟩
  have hU := On.unif R hR
  --> hU : (unif R hR).On fun x => x ∈ R
  have h1 := h.nd P S _ (hU.imp hS)
  --> h1 : (↑(unif R hR) fun u => ↑(unif R hR) fun v => Ψ ((u, v) :: P) S - Ψ P S) + c ≤ 2 * ↑(unif R hR) fun u => Ψ P (insert u S) - Ψ P S
  rw [hU.eq fun u hu => congrArg (· - Ψ P S) (e1 u hu).symm] at h1
  --> h1 : (↑(unif R hR) fun u => ↑(unif R hR) fun v => Ψ ((u, v) :: P) S - Ψ P S) + c ≤ 2 * (Ψ P (insert z S) - Ψ P S)
  suffices Ψ ((a, b) :: P) S - Ψ P S - C / #R + c ≤ 2 * (Ψ P (insert z S) - Ψ P S) by linarith
  refine le_trans (add_le_add (hU.ge fun u hu => ?_) le_rfl) h1
  --> u : V;  hu : u ∈ R
  --> ⊢ Ψ ((a, b) :: P) S - Ψ P S - C / ↑(#R) ≤ ↑(unif R hR) fun v => Ψ ((u, v) :: P) S - Ψ P S
  refine le_trans ?_ (hU.mono (f := fun v => Ψ ((a, b) :: P) S - Ψ P S - if u = v then C else 0)
    fun v hv => ?_)
  --> ⊢ … ≤ ↑(unif R hR) fun v => Ψ ((a, b) :: P) S - Ψ P S - if u = v then C else 0
  · rw [FD.sub, FD.const, unif_apply]
    --> ⊢ Ψ ((a, b) :: P) S - Ψ P S - C / ↑(#R) ≤ Ψ ((a, b) :: P) S - Ψ P S - (∑ i ∈ R, if u = i then C else 0) / ↑(#R)
    simp [hu]
  --> v : V;  hv : v ∈ R
  --> ⊢ (Ψ ((a, b) :: P) S - Ψ P S - if u = v then C else 0) ≤ Ψ ((u, v) :: P) S - Ψ P S
  · split_ifs with huv
    --> huv : u = v  ⊢ Ψ ((a, b) :: P) S - Ψ P S - C ≤ Ψ ((u, v) :: P) S - Ψ P S
    · linarith [(h.pair (a, b) P S).2, (h.pair (u, v) P S).1]
    --> huv : ¬u = v  ⊢ Ψ ((a, b) :: P) S - Ψ P S - 0 ≤ Ψ ((u, v) :: P) S - Ψ P S
    · simp [e2 u v hu hv huv]

def pairs (lab : ℕ → V) : ℕ → List (V × V)
  | 0 => []
  | j + 1 => (lab (2 * j), lab (2 * j + 1)) :: pairs lab j

omit [DecidableEq V] in
theorem mem_pairs {lab : ℕ → V} {j p} (h : p ∈ pairs lab j) :
    ∃ i < j, p = (lab (2 * i), lab (2 * i + 1)) := by
  induction j with
  --> h : p ∈ pairs lab 0  ⊢ ∃ i < 0, p = (lab (2 * i), lab (2 * i + 1))
  | zero => cases h
  | succ j ih =>
    --> ih : p ∈ pairs lab j → ∃ i < j, p = (lab (2 * i), lab (2 * i + 1));  h : p ∈ pairs lab (j + 1)
    --> ⊢ ∃ i < j + 1, p = (lab (2 * i), lab (2 * i + 1))
    rcases List.mem_cons.1 h with h | h
    --> h : p = (lab (2 * j), lab (2 * j + 1))
    exacts [⟨j, by omega, h⟩, (ih h).imp fun i hi => ⟨by omega, hi.2⟩]

theorem Interp.bound (h : Interp Ψ C c) {lab : ℕ → V} {n r : ℕ} (hr : 0 < r) (hrn : r ≤ n)
    (inj : ∀ i < 2 * n, ∀ j < 2 * n, lab i = lab j → i = j) :
    Ψ (pairs lab n) ∅ + n * c ≤ Ψ [] ((range (2 * n)).image lab) + C * (3 * r + 5 * (n / r) ^ 2) := by
  have mem (i a b) (hi : i < 2 * n) (hb : b ≤ 2 * n) :
      lab i ∈ (Ico a b).image lab ↔ a ≤ i ∧ i < b := by
    simp only [mem_image, mem_Ico]
    --> ⊢ (∃ a_1, (a ≤ a_1 ∧ a_1 < b) ∧ lab a_1 = lab i) ↔ a ≤ i ∧ i < b
    exact ⟨fun ⟨j, hj, e⟩ => inj j (by omega) i hi e ▸ hj, fun h => ⟨i, h, rfl⟩⟩
  have ins (m) (hm : m < 2 * n) :
      (Ico m (2 * n)).image lab = insert (lab m) ((Ico (m + 1) (2 * n)).image lab) := by
    rw [← image_insert, insert_Ico_add_one_left_eq_Ico hm]
  let F (j m : ℕ) := Ψ (pairs lab j) ((Ico m (2 * n)).image lab)
  have hm (j m k : ℕ) (hk : m + k ≤ 2 * n) : F j (m + k) ≤ F j m + C * k := by
    induction k with
    --> hk : m + 0 ≤ 2 * n  ⊢ F j (m + 0) ≤ F j m + C * ↑0
    | zero => simp
    | succ k ih =>
      --> ih : m + k ≤ 2 * n → F j (m + k) ≤ F j m + C * ↑k;  hk : m + (k + 1) ≤ 2 * n
      --> ⊢ F j (m + (k + 1)) ≤ F j m + C * ↑(k + 1)
      have := h.field (lab (m + k)) (pairs lab j) ((Ico (m + k + 1) (2 * n)).image lab)
        (by rw [mem] <;> omega)
      --> this : -C ≤ Ψ (pairs lab j) (insert (lab (m + k)) (image lab (Ico (m + k + 1) (2 * n)))) - Ψ (pairs lab j) (image lab (Ico (m + k + 1) (2 * n)))
      rw [← ins (m + k) hk] at this
      --> this : -C ≤ Ψ (pairs lab j) (image lab (Ico (m + k) (2 * n))) - Ψ (pairs lab j) (image lab (Ico (m + k + 1) (2 * n)))
      push_cast [← add_assoc]
      --> ⊢ F j (m + k + 1) ≤ F j m + C * (↑k + 1)
      linarith [ih (by omega)]
  have hj (m) : Antitone (F · m) := antitone_nat_of_succ_le fun j => sub_nonpos.1 (h.pair _ _ _).2
  refine le_trans (by simp [F]) ((walk F hr hrn h.trial.2 h.trial.1 (fun j m h1 h2 => ?_)
    (fun j m k h1 h2 => (hj _ h1).trans (h2 ▸ hm j m k h2.le))
    (by simpa using hm 0 0 (2 * r) (by omega))).trans (by simp [F, pairs]))
  --> j m : ℕ;  h1 : 2 * j < m;  h2 : m < 2 * n
  --> ⊢ F (j + 1) (m + 1) + F j (m + 1) + c ≤ 2 * F j m + C / ↑(m + 1 - 2 * j)
  have hc : #((Ico (2 * j) (m + 1)).image lab) = m + 1 - 2 * j := by
    rw [card_image_of_injOn, Nat.card_Ico]
    --> ⊢ Set.InjOn lab ↑(Ico (2 * j) (m + 1))
    intro a ha b hb
    --> a : ℕ;  ha : a ∈ ↑(Ico (2 * j) (m + 1));  b : ℕ;  hb : b ∈ ↑(Ico (2 * j) (m + 1))
    --> ⊢ lab a = lab b → a = b
    simp only [coe_Ico, Set.mem_Ico] at ha hb
    --> ha : 2 * j ≤ a ∧ a < m + 1;  hb : 2 * j ≤ b ∧ b < m + 1
    exact inj a (by omega) b (by omega)
  simp only [F, ins m h2, ← hc]
  --> ⊢ Ψ (pairs lab (j + 1)) (image lab (Ico (m + 1) (2 * n))) + Ψ (pairs lab j) (image lab (Ico (m + 1) (2 * n))) + c ≤ 2 * Ψ (pairs lab j) (insert (lab m) (image lab (Ico (m + 1) (2 * n)))) + C / ↑(#(image lab (Ico (2 * j) (m + 1))))
  refine h.step (forall_mem_image.2 fun i hi => ?_) (fun p hp => ?_) ?_ ?_ ?_ fun e => ?_
  --> i : ℕ;  hi : i ∈ Ico (2 * j) (m + 1)  ⊢ lab i ∉ image lab (Ico (m + 1) (2 * n))
  · rw [mem_Ico] at hi
    --> hi : 2 * j ≤ i ∧ i < m + 1
    rw [mem] <;> omega
  --> p : V × V;  hp : p ∈ pairs lab j
  --> ⊢ p.1 ∉ image lab (Ico (2 * j) (m + 1)) ∧ p.2 ∉ image lab (Ico (2 * j) (m + 1))
  · obtain ⟨i, hi, rfl⟩ := mem_pairs hp
    --> i : ℕ;  hi : i < j;  hp : (lab (2 * i), lab (2 * i + 1)) ∈ pairs lab j
    --> ⊢ (lab (2 * i), lab (2 * i + 1)).1 ∉ image lab (Ico (2 * j) (m + 1)) ∧ (lab (2 * i), lab (2 * i + 1)).2 ∉ image lab (Ico (2 * j) (m + 1))
    rw [mem, mem] <;> omega
  --> ⊢ lab (2 * j) ∈ image lab (Ico (2 * j) (m + 1))
  iterate 3 rw [mem] <;> omega
  --> e : lab (2 * j) = lab (2 * j + 1)  ⊢ False
  have := inj _ (by omega) _ (by omega) e
  --> this : 2 * j = 2 * j + 1
  omega

/-! ### The replica-symmetric instance -/

variable {Ω : Type} [Fintype Ω] {θ : ℝ}

def IsWt (w : Ω → ℝ) : Prop := (∀ M, 0 ≤ w M) ∧ ∃ M, 0 < w M

theorem IsWt.pos {w : Ω → ℝ} (h : IsWt w) : 0 < ∑ M, w M :=
  sum_pos' (fun M _ => h.1 M) (by simpa using h.2)

omit [Fintype Ω] in
theorem IsWt.mul {w f : Ω → ℝ} (h : IsWt w) (hf : ∀ M, 0 < f M) : IsWt fun M => w M * f M :=
  ⟨fun M => mul_nonneg (h.1 M) (hf M).le, h.2.imp fun M hM => mul_pos hM (hf M)⟩

def pairKer (w a b : Ω → ℝ) : ℝ := Real.log (∑ M, w M * (1 - a M * b M)) - Real.log (∑ M, w M)

theorem mul_mem_Icc (hθ : θ < 1) {a b : ℝ} (ha : a ∈ Set.Icc 0 θ) (hb : b ∈ Set.Icc 0 θ) :
    a * b ∈ Set.Icc 0 θ :=
  ⟨mul_nonneg ha.1 hb.1, (mul_le_of_le_one_right ha.1 (hb.2.trans hθ.le)).trans ha.2⟩

theorem pairKer_eq (hθ : θ < 1) {w a b : Ω → ℝ} (hw : IsWt w) (ha : ∀ M, a M ∈ Set.Icc 0 θ)
    (hb : ∀ M, b M ∈ Set.Icc 0 θ) :
    (∑ M, w M * (a M * b M)) / ∑ M, w M ∈ Set.Icc 0 θ ∧
      pairKer w a b = Real.log (1 - (∑ M, w M * (a M * b M)) / ∑ M, w M) := by
  have hab (M) := mul_mem_Icc hθ (ha M) (hb M)
  --> hab : ∀ (M : Ω), a M * b M ∈ Set.Icc 0 θ
  have h : (∑ M, w M * (a M * b M)) / ∑ M, w M ≤ θ := by
    rw [div_le_iff₀' hw.pos, sum_mul]
    --> ⊢ ∑ M, w M * (a M * b M) ≤ ∑ i, w i * θ
    exact sum_le_sum fun M _ => mul_le_mul_of_nonneg_left (hab M).2 (hw.1 M)
  refine ⟨⟨div_nonneg (sum_nonneg fun M _ => mul_nonneg (hw.1 M) (hab M).1) hw.pos.le, h⟩, ?_⟩
  --> ⊢ pairKer w a b = Real.log (1 - (∑ M, w M * (a M * b M)) / ∑ M, w M)
  rw [pairKer, sub_eq_iff_eq_add, ← Real.log_mul (by linarith) hw.pos.ne', sub_mul,
    div_mul_cancel₀ _ hw.pos.ne']
  --> ⊢ Real.log (∑ M, w M * (1 - a M * b M)) = Real.log (1 * ∑ M, w M - ∑ M, w M * (a M * b M))
  simp [mul_sub]

theorem pairKer_mem (hθ : θ < 1) {w a b : Ω → ℝ} (hw : IsWt w) (ha : ∀ M, a M ∈ Set.Icc 0 θ)
    (hb : ∀ M, b M ∈ Set.Icc 0 θ) : pairKer w a b ∈ Set.Icc (Real.log (1 - θ)) 0 := by
  obtain ⟨⟨h0, h1⟩, e⟩ := pairKer_eq hθ hw ha hb
  --> e : pairKer w a b = Real.log (1 - (∑ M, w M * (a M * b M)) / ∑ M, w M)
  --> h0 : 0 ≤ (∑ M, w M * (a M * b M)) / ∑ M, w M;  h1 : (∑ M, w M * (a M * b M)) / ∑ M, w M ≤ θ
  rw [e]
  --> ⊢ Real.log (1 - (∑ M, w M * (a M * b M)) / ∑ M, w M) ∈ Set.Icc (Real.log (1 - θ)) 0
  exact ⟨Real.log_le_log (by linarith) (by linarith), Real.log_nonpos (by linarith) (by linarith)⟩

theorem pow_psd {w : Ω → ℝ} (hw : ∀ M, 0 ≤ w M) (α β : FD (Ω → ℝ)) (r : ℕ) :
    2 * α (fun a => β fun b => (∑ M, w M * (a M * b M)) ^ r) ≤
      α (fun a => α fun b => (∑ M, w M * (a M * b M)) ^ r) +
      β fun a => β fun b => (∑ M, w M * (a M * b M)) ^ r := by
  simp only [Fintype.sum_pow, prod_mul_distrib, FD.sum, FD.const_mul, FD.mul_const, mul_sum,
    ← sum_add_distrib]
  --> ⊢ ∑ i, 2 * ((∏ x, w (i x)) * ((↑α fun a => ∏ x, a (i x)) * ↑β fun a => ∏ x, a (i x))) ≤ ∑ x, ((∏ x_1, w (x x_1)) * ((↑α fun a => ∏ x_1, a (x x_1)) * ↑α fun a => ∏ x_1, a (x x_1)) + (∏ x_1, w (x x_1)) * ((↑β fun a => ∏ x_1, a (x x_1)) * ↑β fun a => ∏ x_1, a (x x_1)))
  refine sum_le_sum fun p _ => ?_
  --> p : Fin r → Ω;  x✝ : p ∈ univ
  --> ⊢ 2 * ((∏ x, w (p x)) * ((↑α fun a => ∏ x, a (p x)) * ↑β fun a => ∏ x, a (p x))) ≤ (∏ x, w (p x)) * ((↑α fun a => ∏ x, a (p x)) * ↑α fun a => ∏ x, a (p x)) + (∏ x, w (p x)) * ((↑β fun a => ∏ x, a (p x)) * ↑β fun a => ∏ x, a (p x))
  linarith [mul_nonneg (prod_nonneg fun i (_ : i ∈ univ) => hw (p i))
    (sq_nonneg (α (fun a => ∏ i, a (p i)) - β fun a => ∏ i, a (p i)))]

theorem pairKer_nd (hθ : θ < 1) {w : Ω → ℝ} (hw : IsWt w) {α β : FD (Ω → ℝ)}
    (hα : α.On fun a => ∀ M, a M ∈ Set.Icc 0 θ) (hβ : β.On fun a => ∀ M, a M ∈ Set.Icc 0 θ) :
    α (fun a => α (pairKer w a)) + β (fun a => β (pairKer w a)) ≤ 2 * α fun a => β (pairKer w a) := by
  have key {α β : FD (Ω → ℝ)} (hα : α.On fun a => ∀ M, a M ∈ Set.Icc 0 θ)
      (hβ : β.On fun a => ∀ M, a M ∈ Set.Icc 0 θ) :
      HasSum (fun r : ℕ => α (fun a => β fun b => (∑ M, w M * (a M * b M)) ^ (r + 1)) /
        (∑ M, w M) ^ (r + 1) / (r + 1)) (-α fun a => β (pairKer w a)) := by
    simp only [← FD.neg, ← FD.div_const, ← div_pow]
    --> ⊢ HasSum (fun r => ↑α fun a => ↑β fun a_1 => ((∑ M, w M * (a M * a_1 M)) / ∑ M, w M) ^ (r + 1) / (↑r + 1)) (↑α fun a => ↑β fun a_1 => -pairKer w a a_1)
    refine hα.hasSum fun a ha => hβ.hasSum fun b hb => ?_
    --> a : Ω → ℝ;  ha : ∀ (M : Ω), a M ∈ Set.Icc 0 θ;  b : Ω → ℝ;  hb : ∀ (M : Ω), b M ∈ Set.Icc 0 θ
    --> ⊢ HasSum (fun x => ((∑ M, w M * (a M * b M)) / ∑ M, w M) ^ (x + 1) / (↑x + 1)) (-pairKer w a b)
    obtain ⟨⟨h0, h1⟩, e⟩ := pairKer_eq hθ hw ha hb
    --> e : pairKer w a b = Real.log (1 - (∑ M, w M * (a M * b M)) / ∑ M, w M)
    --> h0 : 0 ≤ (∑ M, w M * (a M * b M)) / ∑ M, w M;  h1 : (∑ M, w M * (a M * b M)) / ∑ M, w M ≤ θ
    rw [e]
    --> ⊢ HasSum … (-Real.log (1 - (∑ M, w M * (a M * b M)) / ∑ M, w M))
    exact Real.hasSum_pow_div_log_of_abs_lt_one (by rw [abs_of_nonneg h0]; /-> ⊢ (∑ M, w M * (a M * b M)) / ∑ M, w M < 1 -/ linarith)
  have := hasSum_le (fun r => ?_) ((key hα hβ).mul_left 2) ((key hα hα).add (key hβ hβ))
  --> this : (2 * -↑α fun a => ↑β (pairKer w a)) ≤ (-↑α fun a => ↑α (pairKer w a)) + -↑β fun a => ↑β (pairKer w a)
  · linarith
  --> r : ℕ
  --> ⊢ 2 * ((↑α fun a => ↑β fun b => (∑ M, w M * (a M * b M)) ^ (r + 1)) / (∑ M, w M) ^ (r + 1) / (↑r + 1)) ≤ (↑α fun a => ↑α fun b => (∑ M, w M * (a M * b M)) ^ (r + 1)) / (∑ M, w M) ^ (r + 1) / (↑r + 1) + (↑β fun a => ↑β fun b => (∑ M, w M * (a M * b M)) ^ (r + 1)) / (∑ M, w M) ^ (r + 1) / (↑r + 1)
  have := hw.pos
  --> this : 0 < ∑ M, w M
  simp only [← add_div, ← mul_div_assoc]
  --> ⊢ (2 * ↑α …) / (∑ M, w M) ^ (r + 1) / (↑r + 1) ≤ (… + ↑β …) / (∑ M, w M) ^ (r + 1) / (↑r + 1)
  gcongr ?_ / _ / _
  --> ⊢ (2 * ↑α fun a => ↑β fun b => (∑ M, w M * (a M * b M)) ^ (r + 1)) ≤ (↑α fun a => ↑α fun b => (∑ M, w M * (a M * b M)) ^ (r + 1)) + ↑β fun a => ↑β fun b => (∑ M, w M * (a M * b M)) ^ (r + 1)
  exact pow_psd hw.1 α β _

theorem _root_.GT.FD.On.mem_Icc {α} {μ : FD α} {p} (h : μ.On p) {f : α → ℝ} {a b : ℝ}
    (hf : ∀ x, p x → f x ∈ Set.Icc a b) : μ f ∈ Set.Icc a b :=
  ⟨h.ge fun x hx => (hf x hx).1, h.le fun x hx => (hf x hx).2⟩

def fac (P : List (V × V)) (S : Finset V) (h s : V → ℝ) : ℝ :=
  (P.map fun p => 1 - s p.1 * s p.2).prod * ∏ u ∈ S, (1 - s u * h u)

omit [DecidableEq V] in
theorem fac_pos (hθ : θ < 1) (P S) {h s : V → ℝ} (hh : ∀ u, h u ∈ Set.Icc 0 θ)
    (hs : ∀ u, s u ∈ Set.Icc 0 θ) : 0 < fac P S h s :=
  mul_pos (List.prod_pos <| List.forall_mem_map.2 fun _ _ =>
    sub_pos.2 ((mul_mem_Icc hθ (hs _) (hs _)).2.trans_lt hθ))
    (prod_pos fun _ _ => sub_pos.2 ((mul_mem_Icc hθ (hs _) (hh _)).2.trans_lt hθ))

theorem interp_rs [Fintype V] (hθ : θ < 1) {D : FD (Ω → ℝ)} {H : FD ℝ} {s : Ω → V → ℝ}
    (hD : D.On IsWt) (hH : H.On (· ∈ Set.Icc 0 θ)) (hs : ∀ M u, s M u ∈ Set.Icc 0 θ)
    (ex : ∀ (σ : Equiv.Perm V) (φ : (V → ℝ) → ℝ),
      D (fun w => Real.log (∑ M, w M * φ (s M ∘ σ))) = D fun w => Real.log (∑ M, w M * φ (s M))) :
    Interp (fun P S => FD.pi (fun _ => H) fun h => D fun w => Real.log (∑ M, w M * fac P S h (s M)))
      (-Real.log (1 - θ)) (H fun a => H fun b => Real.log (1 - a * b)) := by
  have hh := On.pi fun _ : V => hH
  --> hh : (FD.pi fun x => H).On fun ω => ∀ (i : V), ω i ∈ Set.Icc 0 θ
  have e1 (p P S) : FD.pi (fun _ => H) (fun h => D fun w => Real.log (∑ M, w M * fac (p :: P) S h (s M)))
      - FD.pi (fun _ => H) (fun h => D fun w => Real.log (∑ M, w M * fac P S h (s M)))
      = FD.pi (fun _ => H) fun h => D fun w =>
        pairKer (fun M => w M * fac P S h (s M)) (s · p.1) (s · p.2) := by
    simp only [pairKer, FD.sub]
    --> ⊢ … = (↑(FD.pi fun x => H) fun a => ↑D fun a_1 => Real.log (∑ x, a_1 x * fac P S a (s x) * (1 - s x p.1 * s x p.2))) - ↑(FD.pi fun x => H) fun h => ↑D fun w => Real.log (∑ M, w M * fac P S h (s M))
    congr! 7
    --> x✝² : V → ℝ;  x✝¹ : Ω → ℝ;  x✝ : Ω;  a✝ : x✝ ∈ univ
    --> ⊢ x✝¹ x✝ * fac (p :: P) S x✝² (s x✝) = x✝¹ x✝ * fac P S x✝² (s x✝) * (1 - s x✝ p.1 * s x✝ p.2)
    simp only [fac, List.map_cons, List.prod_cons]
    --> ⊢ x✝¹ x✝ * ((1 - s x✝ p.1 * s x✝ p.2) * (List.map (fun p => 1 - s x✝ p.1 * s x✝ p.2) P).prod * ∏ u ∈ S, (1 - s x✝ u * x✝² u)) = x✝¹ x✝ * ((List.map (fun p => 1 - s x✝ p.1 * s x✝ p.2) P).prod * ∏ u ∈ S, (1 - s x✝ u * x✝² u)) * (1 - s x✝ p.1 * s x✝ p.2)
    ring
  --> e1 : ∀ (p : V × V) (P : List (V × V)) (S : Finset V), ((↑(FD.pi fun x => H) fun h => ↑D fun w => Real.log (∑ M, w M * fac (p :: P) S h (s M))) - ↑(FD.pi fun x => H) fun h => ↑D fun w => Real.log (∑ M, w M * fac P S h (s M))) = ↑(FD.pi fun x => H) fun h => ↑D fun w => pairKer (fun M => w M * fac P S h (s M)) (fun x => s x p.1) fun x => s x p.2
  have e2 (u P S) (hu : u ∉ S) :
      FD.pi (fun _ => H) (fun h => D fun w => Real.log (∑ M, w M * fac P (insert u S) h (s M)))
      - FD.pi (fun _ => H) (fun h => D fun w => Real.log (∑ M, w M * fac P S h (s M)))
      = FD.pi (fun _ => H) fun h => D fun w => H fun b =>
        pairKer (fun M => w M * fac P S h (s M)) (s · u) fun _ => b := by
    rw [pi_split u fun _ _ => rfl]
    --> ⊢ ((↑(FD.pi fun x => H) fun ω => ↑H fun a => ↑D fun w => Real.log (∑ M, w M * fac P (insert u S) (update ω u a) (s M))) - …) = …
    simp only [pairKer, FD.sub, FD.const, H.comm D]
    --> ⊢ ((↑(FD.pi fun x => H) fun ω => ↑D fun b => ↑H fun a => Real.log (∑ M, b M * …)) - …) = (↑(FD.pi fun x => H) fun a => ↑D fun a_1 => ↑H fun a_2 => Real.log (∑ x, a_1 x * fac P S a (s x) * (1 - s x u * a_2))) - ↑(FD.pi fun x => H) fun h => ↑D fun w => Real.log (∑ M, w M * fac P S h (s M))
    congr! 9 with h w b M
    --> h : V → ℝ;  w : Ω → ℝ;  b : ℝ;  M : Ω;  a✝ : M ∈ univ
    --> ⊢ w M * fac P (insert u S) (update h u b) (s M) = w M * fac P S h (s M) * (1 - s M u * b)
    rw [fac, fac, prod_insert hu, update_self,
      prod_congr rfl fun v hv => by rw [update_of_ne (ne_of_mem_of_not_mem hv hu)]]
    --> ⊢ w M * ((List.map (fun p => 1 - s M p.1 * s M p.2) P).prod * ((1 - s M u * b) * ∏ v ∈ S, (1 - s M v * h v))) = w M * ((List.map (fun p => 1 - s M p.1 * s M p.2) P).prod * ∏ u ∈ S, (1 - s M u * h u)) * (1 - s M u * b)
    ring
  --> e2 : ∀ (u : V) (P : List (V × V)) (S : Finset V), u ∉ S → ((↑(FD.pi fun x => H) fun h => ↑D fun w => Real.log (∑ M, w M * fac P (insert u S) h (s M))) - ↑(FD.pi fun x => H) fun h => ↑D fun w => Real.log (∑ M, w M * fac P S h (s M))) = ↑(FD.pi fun x => H) fun h => ↑D fun w => ↑H fun b => pairKer (fun M => w M * fac P S h (s M)) (fun x => s x u) fun x => b
  have wt (P S) {h : V → ℝ} (hh : ∀ u, h u ∈ Set.Icc 0 θ) {w} (hw : IsWt w) :=
    hw.mul fun M => fac_pos hθ P S hh (hs M)
  --> wt : ∀ (P : List (V × V)) (S : Finset V) {h : V → ℝ}, (∀ (u : V), h u ∈ Set.Icc 0 θ) → ∀ {w : Ω → ℝ}, IsWt w → IsWt fun M => w M * fac P S h (s M)
  refine ⟨fun σ P S => ?_, fun p P S => ?_, fun u P S hu => ?_, ?_, fun P S U hU => ?_⟩
  --> σ : Equiv.Perm V;  P : List (V × V);  S : Finset V
  --> ⊢ (↑(FD.pi fun x => H) fun h => ↑D fun w => Real.log (∑ M, w M * fac (List.map (Prod.map ⇑σ ⇑σ) P) (image (⇑σ) S) h (s M))) = …
  · refine Eq.trans (FD.congr _ fun h => ?_) (pi_perm H σ _)
    --> h : V → ℝ  ⊢ (↑D …) = ↑D fun w => Real.log (∑ M, w M * fac P S (h ∘ ⇑σ) (s M))
    rw [← ex σ (fac P S _)]
    --> ⊢ … = ↑D fun w => Real.log (∑ M, w M * fac P S (h ∘ ⇑σ) (s M ∘ ⇑σ))
    simp [fac, prod_image σ.injective.injOn, comp_def]
  --> p : V × V;  P : List (V × V);  S : Finset V
  --> ⊢ ((↑(FD.pi fun x => H) fun h => ↑D fun w => Real.log (∑ M, w M * fac (p :: P) S h (s M))) - …) ∈ Set.Icc (- -Real.log (1 - θ)) 0
  · rw [e1, neg_neg]
    --> ⊢ (↑(FD.pi fun x => H) fun h => ↑D fun w => pairKer (fun M => w M * fac P S h (s M)) (fun x => s x p.1) fun x => s x p.2) ∈ Set.Icc (Real.log (1 - θ)) 0
    exact hh.mem_Icc fun h hh => hD.mem_Icc fun w hw => pairKer_mem hθ (wt P S hh hw) (hs · _) (hs · _)
  --> u : V;  P : List (V × V);  S : Finset V;  hu : u ∉ S
  --> ⊢ - -Real.log (1 - θ) ≤ (↑(FD.pi fun x => H) fun h => ↑D fun w => Real.log (∑ M, w M * fac P (insert u S) h (s M))) - …
  · rw [e2 u P S hu, neg_neg]
    --> ⊢ Real.log (1 - θ) ≤ ↑(FD.pi fun x => H) fun h => ↑D fun w => ↑H fun b => pairKer (fun M => w M * fac P S h (s M)) (fun x => s x u) fun x => b
    exact hh.ge fun h hh => hD.ge fun w hw => hH.ge fun b hb =>
      (pairKer_mem hθ (wt P S hh hw) (hs · _) fun _ => hb).1
  --> ⊢ (↑H fun a => ↑H fun b => Real.log (1 - a * b)) ∈ Set.Icc (- -Real.log (1 - θ)) 0
  · refine hH.mem_Icc fun a ha => hH.mem_Icc fun b hb => ?_
    --> a : ℝ;  ha : a ∈ Set.Icc 0 θ;  b : ℝ;  hb : b ∈ Set.Icc 0 θ
    --> ⊢ Real.log (1 - a * b) ∈ Set.Icc (- -Real.log (1 - θ)) 0
    obtain ⟨h0, h1⟩ := mul_mem_Icc hθ ha hb
    --> h0 : 0 ≤ a * b;  h1 : a * b ≤ θ
    rw [neg_neg]
    --> ⊢ Real.log (1 - a * b) ∈ Set.Icc (Real.log (1 - θ)) 0
    exact ⟨Real.log_le_log (by linarith) (by linarith), Real.log_nonpos (by linarith) (by linarith)⟩
  --> P : List (V × V);  S : Finset V;  U : FD V;  hU : U.On fun x => x ∉ S
  --> ⊢ ((↑U fun u => ↑U fun v => (↑(FD.pi fun x => H) fun h => ↑D fun w => Real.log (∑ M, w M * fac ((u, v) :: P) S h (s M))) - …) + ↑H …) ≤ 2 * ↑U fun u => (↑(FD.pi fun x => H) fun h => ↑D fun w => Real.log (∑ M, w M * fac P (insert u S) h (s M))) - ↑(FD.pi fun x => H) fun h => ↑D fun w => Real.log (∑ M, w M * fac P S h (s M))
  · rw [hU.congr fun u hu => e2 u P S hu, ← le_sub_iff_add_le']
    --> ⊢ (↑H …) ≤ (2 * ↑U fun u => ↑(FD.pi fun x => H) fun h => ↑D fun w => ↑H fun b => pairKer (fun M => w M * fac P S h (s M)) (fun x => s x u) fun x => b) - ↑U fun u => ↑U fun v => (↑(FD.pi fun x => H) fun h => ↑D fun w => Real.log (∑ M, w M * fac ((u, v) :: P) S h (s M))) - …
    simp only [e1, U.comm (FD.pi _), U.comm D]
    --> ⊢ … ≤ (2 * ↑(FD.pi fun x => H) fun b => ↑D fun b_1 => ↑U fun a => ↑H fun b_2 => pairKer (fun M => b_1 M * fac P S b (s M)) (fun x => s x a) fun x => b_2) - ↑(FD.pi fun x => H) fun b => ↑D fun b_1 => ↑U fun a => ↑U fun a_1 => pairKer (fun M => b_1 M * fac P S b (s M)) (fun x => s x a) fun x => s x a_1
    rw [← FD.const_mul, ← FD.sub]
    --> ⊢ … ≤ ↑(FD.pi fun x => H) fun a => (2 * ↑D fun b => ↑U fun a_1 => ↑H fun b_1 => pairKer (fun M => b M * fac P S a (s M)) (fun x => s x a_1) fun x => b_1) - ↑D fun b => ↑U fun a_1 => ↑U fun a_2 => pairKer (fun M => b M * fac P S a (s M)) (fun x => s x a_1) fun x => s x a_2
    refine hh.ge fun h hh => ?_
    --> h : V → ℝ;  hh : ∀ (i : V), h i ∈ Set.Icc 0 θ
    --> ⊢ … ≤ (2 * ↑D fun b => ↑U fun a => ↑H fun b_1 => pairKer (fun M => b M * fac P S h (s M)) (fun x => s x a) fun x => b_1) - ↑D fun b => ↑U fun a => ↑U fun a_1 => pairKer (fun M => b M * fac P S h (s M)) (fun x => s x a) fun x => s x a_1
    rw [← FD.const_mul, ← FD.sub]
    --> ⊢ … ≤ ↑D fun a => (2 * ↑U fun a_1 => ↑H fun b => pairKer (fun M => a M * fac P S h (s M)) (fun x => s x a_1) fun x => b) - ↑U fun a_1 => ↑U fun a_2 => pairKer (fun M => a M * fac P S h (s M)) (fun x => s x a_1) fun x => s x a_2
    refine hD.ge fun w hw => le_sub_iff_add_le'.2 ?_
    --> w : Ω → ℝ;  hw : IsWt w
    --> ⊢ ((↑U fun a => ↑U fun a_1 => pairKer (fun M => w M * fac P S h (s M)) (fun x => s x a) fun x => s x a_1) + ↑H …) ≤ 2 * ↑U fun a => ↑H fun b => pairKer (fun M => w M * fac P S h (s M)) (fun x => s x a) fun x => b
    have W := wt P S hh hw
    --> W : IsWt fun M => w M * fac P S h (s M)
    refine le_trans (add_le_add le_rfl (hH.mono fun a ha => hH.mono fun b hb => ?_))
      (pairKer_nd hθ W (hU.map (k := fun u M => s M u) fun u _ M => hs M u)
        (hH.map (k := fun b _ => b) fun b hb _ => hb))
    --> a : ℝ;  ha : a ∈ Set.Icc 0 θ;  b : ℝ;  hb : b ∈ Set.Icc 0 θ
    --> ⊢ Real.log (1 - a * b) ≤ ↑((fun a => FD.pure ((fun b x => b) a)) b) (pairKer (fun M => w M * fac P S h (s M)) ((fun b x => b) a))
    simp only [FD.pure_apply]
    --> ⊢ Real.log (1 - a * b) ≤ pairKer (fun M => w M * fac P S h (s M)) (fun x => a) fun x => b
    rw [(pairKer_eq hθ W (fun _ => ha) fun _ => hb).2, ← sum_mul, mul_div_cancel_left₀ _ W.pos.ne']

end
end GT.Low

end

section -- Low.Star


/-! A city with independent incoming fields `y`. Its state `(A, B)` holds its partition functions
with no and with one further road in use: `A = μ + e₁ y + e₂ y` and `B = 1 + e₁ y`. -/

namespace GT.Low
open Finset Function FD

noncomputable section

abbrev St := ℝ × ℝ

def step (y : ℝ) (p : St) : St := (p.1 + y * p.2, p.2 + y)

def Good (p : St) : Prop := 1 ≤ p.2 ∧ p.2 ≤ p.1

def msg (p : St) : ℝ := p.2 / p.1

def run (σ : FD ℝ) (p₀ : St) : ℕ → FD St
  | 0 => .pure p₀
  | n + 1 => (run σ p₀ n).bind fun p => σ.map (step · p)

/-- The state of a city whose weight for not being visited has law `φ`. -/
def node (φ σ : FD ℝ) (n : ℕ) : FD St := φ.bind fun μ => run σ (μ, 1) n

def thin {α : Type} [Zero α] (ε : ℝ) (μ : FD α) : FD α := mix ε (.pure 0) μ

def pr (c y : ℝ) : ℝ := y / (1 + c * y)

def vr (c y : ℝ) : ℝ := y / (1 + c * y) ^ 2

variable {σ φ : FD ℝ} {p p₀ : St} {μ y ε : ℝ}

theorem step_comm (y z : ℝ) (p : St) : step y (step z p) = step z (step y p) := by
  ext <;> simp only [step] <;> ring

theorem Good.step (h : Good p) (hy : 0 ≤ y) : Good (step y p) := by
  constructor <;> simp only [Low.step] <;> nlinarith [h.1, h.2]

theorem Good.pos2 (h : Good p) : 0 < p.2 := one_pos.trans_le h.1

theorem Good.pos1 (h : Good p) : 0 < p.1 := h.pos2.trans_le h.2

theorem Good.msg (h : Good p) : msg p ∈ Set.Icc 0 1 :=
  ⟨(div_pos h.pos2 h.pos1).le, (div_le_one h.pos1).2 h.2⟩

theorem on_thin {α : Type} [Zero α] {μ : FD α} {p} (h : μ.On p) (h0 : p 0) (hε : ε ∈ Set.Icc 0 1) :
    (thin ε μ).On p := (On.pure h0).mix h hε.1 hε.2

theorem on_run {q} {I : St → Prop} (hσ : σ.On q) (h0 : I p₀) (h : ∀ p y, I p → q y → I (step y p)) :
    ∀ n, (run σ p₀ n).On I
  | 0 => .pure h0
  | n + 1 => (on_run hσ h0 h n).bind fun p hp => hσ.map fun y => h p y hp

theorem good_run (hσ : σ.On (0 ≤ ·)) (hμ : 1 ≤ μ) (n) : (run σ (μ, 1) n).On Good :=
  on_run hσ ⟨le_rfl, hμ⟩ (fun _ _ => Good.step) n

theorem good_node (hφ : φ.On (1 ≤ ·)) (hσ : σ.On (0 ≤ ·)) (n) : (node φ σ n).On Good :=
  hφ.bind fun _ hμ => good_run hσ hμ n

theorem run_succ (n f) : run σ p₀ (n + 1) f = run σ p₀ n fun p => σ fun y => f (step y p) := rfl

theorem run_succ' (n f) : run σ p₀ (n + 1) f = σ fun y => run σ (step y p₀) n f := by
  induction n generalizing f with
  --> ⊢ ↑(run σ p₀ (0 + 1)) f = ↑σ fun y => ↑(run σ (step y p₀) 0) f
  | zero => rfl
  --> ih : ∀ (f : St → ℝ), ↑(run σ p₀ (n + 1)) f = ↑σ fun y => ↑(run σ (step y p₀) n) f
  --> ⊢ ↑(run σ p₀ (n + 1 + 1)) f = ↑σ fun y => ↑(run σ (step y p₀) (n + 1)) f
  | succ n ih => exact ih _

theorem run_map {g : St → St} (h : ∀ y p, g (step y p) = step y (g p)) (n f) :
    run σ (g p₀) n f = run σ p₀ n fun p => f (g p) := by
  induction n generalizing f with
  --> ⊢ ↑(run σ (g p₀) 0) f = ↑(run σ p₀ 0) fun p => f (g p)
  | zero => rfl
  --> ih : ∀ (f : St → ℝ), ↑(run σ (g p₀) n) f = ↑(run σ p₀ n) fun p => f (g p)
  --> ⊢ ↑(run σ (g p₀) (n + 1)) f = ↑(run σ p₀ (n + 1)) fun p => f (g p)
  | succ n ih => simp only [run_succ, ih, h]

theorem mecke {T : St → ℝ} {t : ℝ → ℝ} (h0 : T p₀ = 0) (h : ∀ y p, T (step y p) = T p + t y)
    (n : ℕ) (f : St → ℝ) : run σ p₀ (n + 1) (fun p => T p * f p)
      = (n + 1) * run σ p₀ n fun p => σ fun y => t y * f (step y p) := by
  induction n generalizing f with
  --> ⊢ (↑(run σ p₀ (0 + 1)) fun p => T p * f p) = (↑0 + 1) * ↑(run σ p₀ 0) fun p => ↑σ fun y => t y * f (step y p)
  | zero => simp [run, h, h0]
  | succ n ih =>
    --> ih : ∀ (f : St → ℝ), (↑(run σ p₀ (n + 1)) fun p => T p * f p) = (↑n + 1) * ↑(run σ p₀ n) fun p => ↑σ fun y => t y * f (step y p)
    --> ⊢ (↑(run σ p₀ (n + 1 + 1)) fun p => T p * f p) = (↑(n + 1) + 1) * ↑(run σ p₀ (n + 1)) …
    have (p : St) : σ (fun y => t y * σ fun z => f (step z (step y p)))
        = σ fun z => σ fun y => t y * f (step y (step z p)) := by
      rw [σ.comm]
      --> ⊢ (↑σ fun y => t y * ↑σ fun z => f (step z (step y p))) = ↑σ fun b => ↑σ fun a => t b * f (step b (step a p))
      exact σ.congr fun y => by simp only [FD.const_mul, step_comm y]
    rw [run_succ]
    --> ⊢ (↑(run σ p₀ (n + 1)) fun p => ↑σ fun y => T (step y p) * f (step y p)) = …
    simp only [h, add_mul (T _), FD.add, FD.const_mul, ih, this]
    --> ⊢ (((↑n + 1) * ↑(run σ p₀ n) fun p => ↑σ fun z => ↑σ fun y => t y * f (step y (step z p))) + ↑(run σ p₀ (n + 1)) fun a => ↑σ fun a_1 => t a_1 * f (step a_1 a)) = (↑(n + 1) + 1) * ↑(run σ p₀ (n + 1)) fun a => ↑σ fun a_1 => t a_1 * f (step a_1 a)
    simp only [run_succ]
    --> ⊢ (… + ↑(run σ p₀ n) fun p => ↑σ fun z => ↑σ fun y => t y * f (step y (step z p))) = (↑(n + 1) + 1) * ↑(run σ p₀ n) fun p => ↑σ fun z => ↑σ fun y => t y * f (step y (step z p))
    push_cast
    --> ⊢ … = (↑n + 1 + 1) * …
    ring

/-- A road is a kernel `(a, l)`: weight `a` if one end uses it, and `l` if both do. -/
abbrev Ker := ℝ × ℝ

def tr (K : Ker) (x : ℝ) : ℝ := (K.1 + K.2 * x) / (1 + K.1 * x)

def kv (K : Ker) (x x' : ℝ) : ℝ := 1 + K.1 * (x + x') + K.2 * (x * x')

def field (y : ℝ) : Ker := (y, y ^ 2)

def slot (κ : FD Ker) (ν : FD St) : FD ℝ := κ.bind fun K => (ν.map msg).map (tr K)

def edgeMean (ν : FD St) (K : Ker) : ℝ := ν fun p => ν fun q => Real.log (kv K (msg p) (msg q))

/-- The mean gain in free energy when a city with law `ν` gets a field with law `ρ`. -/
def gain (ν : FD St) (ρ : FD ℝ) : ℝ := ν fun p => ρ fun y => Real.log (1 + msg p * y)

theorem tr_nonneg {K : Ker} (hK : 0 ≤ K) {x : ℝ} (hx : 0 ≤ x) : 0 ≤ tr K x := by
  obtain ⟨(_ : 0 ≤ K.1), (_ : 0 ≤ K.2)⟩ := hK
  --> left✝ : 0 ≤ K.1;  right✝ : 0 ≤ K.2
  unfold tr
  --> ⊢ 0 ≤ (K.1 + K.2 * x) / (1 + K.1 * x)
  positivity

theorem field_nonneg (hy : 0 ≤ y) : 0 ≤ field y := ⟨hy, sq_nonneg y⟩

theorem tr_field (hy : 0 ≤ y) {x : ℝ} (hx : 0 ≤ x) : tr (field y) x = y := by
  simp only [tr, field]
  --> ⊢ (y + y ^ 2 * x) / (1 + y * x) = y
  field_simp

theorem on_slot {κ : FD Ker} {ν : FD St} (hκ : κ.On (0 ≤ ·)) (hν : ν.On Good) :
    (slot κ ν).On (0 ≤ ·) :=
  hκ.bind fun _ hK => hν.map fun _ hp => tr_nonneg hK hp.msg.1

/-- Iterates of the cavity map when a share `t` of the slots are roads and the rest are fields. -/
def rde (φ ρ : FD ℝ) (κ : FD Ker) (ε : ℝ) (M : ℕ) (t : ℝ) : ℕ → FD St
  | 0 => node φ (thin ε ρ) M
  | k + 1 => node φ (thin ε (mix t ρ (slot κ (rde φ ρ κ ε M t k)))) M

theorem good_rde {ρ κ t} (hφ : φ.On (1 ≤ ·)) (hρ : FD.On ρ (0 ≤ ·)) (hκ : FD.On κ (0 ≤ ·))
    (hε : ε ∈ Set.Icc 0 1) (M) (ht : t ∈ Set.Icc 0 1) : ∀ k, (rde φ ρ κ ε M t k).On Good
  | 0 => good_node hφ (on_thin hρ le_rfl hε) M
  | k + 1 => good_node hφ
    (on_thin (hρ.mix (on_slot hκ (good_rde hφ hρ hκ hε M ht k)) ht.1 ht.2) le_rfl hε) M

theorem le_of_deriv {f f' : ℝ → ℝ} {a b : ℝ} (hab : a ≤ b)
    (hf : ∀ x ∈ Set.Icc a b, HasDerivAt f (f' x) x) (h : ∀ x ∈ Set.Ioo a b, 0 ≤ f' x) : f a ≤ f b := by
  rcases hab.eq_or_lt with rfl | hab
  --> hab : a ≤ a;  hf : ∀ x ∈ Set.Icc a a, HasDerivAt f (f' x) x;  h : ∀ x ∈ Set.Ioo a a, 0 ≤ f' x
  --> ⊢ f a ≤ f a
  · rfl
  --> hab : a < b
  obtain ⟨c, hc, e⟩ := exists_hasDerivAt_eq_slope f f' hab
    (fun x hx => (hf x hx).continuousAt.continuousWithinAt) fun x hx => hf x ⟨hx.1.le, hx.2.le⟩
  --> c : ℝ;  hc : c ∈ Set.Ioo a b;  e : f' c = (f b - f a) / (b - a)
  simpa [e, le_div_iff₀ (sub_pos.2 hab)] using h c hc

theorem abs_le_of_deriv {f f' g g' : ℝ → ℝ} {a b : ℝ} (hab : a ≤ b)
    (hf : ∀ x ∈ Set.Icc a b, HasDerivAt f (f' x) x) (hg : ∀ x ∈ Set.Icc a b, HasDerivAt g (g' x) x)
    (h : ∀ x ∈ Set.Icc a b, |f' x| ≤ g' x) : |f b - f a| ≤ g b - g a := by
  have h1 := le_of_deriv hab (fun x hx => (hg x hx).fun_add (hf x hx)) fun x hx => by
    --> x : ℝ;  hx : x ∈ Set.Ioo a b  ⊢ 0 ≤ g' x + f' x
    linarith [(abs_le.1 (h x ⟨hx.1.le, hx.2.le⟩)).1]
  --> h1 : g a + f a ≤ g b + f b
  have h2 := le_of_deriv hab (fun x hx => (hg x hx).fun_sub (hf x hx)) fun x hx => by
    --> x : ℝ;  hx : x ∈ Set.Ioo a b  ⊢ 0 ≤ g' x - f' x
    linarith [(abs_le.1 (h x ⟨hx.1.le, hx.2.le⟩)).2]
  --> h2 : g a - f a ≤ g b - f b
  exact abs_le.2 ⟨by linarith, by linarith⟩

theorem hasDerivAt_log_pr {ρ : FD ℝ} (hρ : ρ.On (0 ≤ ·)) {c : ℝ} (hc : 0 ≤ c) :
    HasDerivAt (fun c => ρ fun y => Real.log (1 + c * y)) (ρ (pr c)) c :=
  hρ.hasDerivAt fun y hy => ((hasDerivAt_mul_const y).const_add 1).log (by positivity)

end
end GT.Low

end

section -- Low.Contract


/-! Contraction of the cavity recursion in the Hilbert metric. A signature `g` gives the weight
`g i` of a vertex when `i` further roads are in use. -/

namespace GT.Low

noncomputable section

abbrev Sig := ℕ → ℝ

def Tame (g : Sig) : Prop := ∀ i, 0 ≤ g i ∧ g (i + 1) ≤ g i

def sig (p : St) : Sig
  | 0 => p.1
  | 1 => p.2
  | 2 => 1
  | _ + 3 => 0

def act (y : ℝ) (g : Sig) : Sig := fun i => g i + y * g (i + 1)

def out (g : Sig) : ℝ := g 1 / g 0

variable {g g' : Sig} {p q : St} {y z : ℝ}

theorem act_sig (y : ℝ) (p : St) : act y (sig p) = sig (step y p) := by
  ext (_ | _ | _ | i) <;> simp [act, sig, step]

theorem Good.tame (h : Good p) : Tame (sig p) := by
  rintro (_ | _ | _ | i) <;> simp [sig, h.1, h.2, h.pos1.le, h.pos2.le]

theorem Tame.act (h : Tame g) (hy : 0 ≤ y) : Tame (act y g) := fun i =>
  ⟨add_nonneg (h _).1 (mul_nonneg hy (h _).1),
    add_le_add (h _).2 (mul_le_mul_of_nonneg_left (h _).2 hy)⟩

theorem Tame.mem (h : Tame g) : out g ∈ Set.Icc 0 1 :=
  ⟨div_nonneg (h _).1 (h _).1, div_le_one_of_le₀ (h _).2 (h _).1⟩

theorem Tame.eq (h : Tame g) : g 1 = out g * g 0 :=
  (div_mul_cancel_of_imp fun e => le_antisymm (e ▸ (h 0).2) (h 1).1).symm

def Cl (r : ℝ) (p q : St) : Prop :=
  p.2 ≤ r * q.2 ∧ p.1 ≤ r ^ 2 * q.1 ∧ r * (p.1 - q.1) ≤ (r ^ 2 - 1) * (p.2 * q.2) ∧
    q.2 * p.1 ≤ r * (p.2 * q.1)

theorem Cl.refl {r : ℝ} (hr : 1 < r) (h : Good p) : Cl r p p := by
  have h2 : 1 ≤ r ^ 2 := one_le_pow₀ hr.le
  refine ⟨le_mul_of_one_le_left h.pos2.le hr.le, le_mul_of_one_le_left h.pos1.le h2, ?_,
    le_mul_of_one_le_left (mul_pos h.pos2 h.pos1).le hr.le⟩
  --> ⊢ r * (p.1 - p.1) ≤ (r ^ 2 - 1) * (p.2 * p.2)
  simpa using mul_nonneg (sub_nonneg.2 h2) (mul_self_nonneg p.2)

theorem Cl.step {r : ℝ} (h : Cl r p q) (hr : 1 < r) (hp : Good p) (hy : 0 ≤ y) (hz : 0 ≤ z)
    (a : y ≤ r * z) (b : z ≤ r * y) : Cl r (step y p) (step z q) := by
  obtain ⟨h1, h2, h3, h4⟩ := h
  --> h1 : p.2 ≤ r * q.2;  h2 : p.1 ≤ r ^ 2 * q.1;  h3 : r * (p.1 - q.1) ≤ (r ^ 2 - 1) * (p.2 * q.2)
  --> h4 : q.2 * p.1 ≤ r * (p.2 * q.1)
  have r0 : 0 ≤ r := by linarith
  have c := mul_le_mul_of_nonneg_right a hp.pos2.le
  --> c : y * p.2 ≤ r * z * p.2
  have d := mul_le_mul_of_nonneg_left h1 hz
  --> d : z * p.2 ≤ z * (r * q.2)
  have c' := mul_le_mul_of_nonneg_left c r0
  --> c' : r * (y * p.2) ≤ r * (r * z * p.2)
  have r2 : 0 < r ^ 2 - 1 := by nlinarith
  have q0 : 0 ≤ q.2 := by nlinarith [hp.pos2]
  have : y * p.2 * q.2 + z * p.1 ≤ r * z * p.2 * q.2 + r * y * q.1 := by
    refine le_of_mul_le_mul_left ?_ r2
    --> ⊢ (r ^ 2 - 1) * (y * p.2 * q.2 + z * p.1) ≤ (r ^ 2 - 1) * (r * z * p.2 * q.2 + r * y * q.1)
    rw [← sub_nonneg] at a b h2 h3
    --> a : 0 ≤ r * z - y;  b : 0 ≤ r * y - z;  h2 : 0 ≤ r ^ 2 * q.1 - p.1
    --> h3 : 0 ≤ (r ^ 2 - 1) * (p.2 * q.2) - r * (p.1 - q.1)
    linarith [mul_nonneg b h2, mul_nonneg a h3]
  refine ⟨?_, ?_, ?_, ?_⟩ <;> simp only [Low.step]
  --> ⊢ p.2 + y ≤ r * (q.2 + z)
  · linarith
  --> ⊢ p.1 + y * p.2 ≤ r ^ 2 * (q.1 + z * q.2)
  · linarith [mul_le_mul_of_nonneg_left d r0]
  --> ⊢ r * (p.1 + y * p.2 - (q.1 + z * q.2)) ≤ (r ^ 2 - 1) * ((p.2 + y) * (q.2 + z))
  · linarith [mul_nonneg r2.le (mul_nonneg hy (add_nonneg q0 hz))]
  --> ⊢ (q.2 + z) * (p.1 + y * p.2) ≤ r * ((p.2 + y) * (q.1 + z * q.2))
  · linarith [mul_le_mul_of_nonneg_left d hy]

theorem Cl.msg {r : ℝ} (h : Cl r p q) (hp : Good p) (hq : Good q) : msg q ≤ r * msg p := by
  rw [Low.msg, Low.msg, ← mul_div_assoc, div_le_div_iff₀ hq.pos1 hp.pos1]
  --> ⊢ q.2 * p.1 ≤ r * p.2 * q.1
  linarith [h.2.2.2]

/-- After `k + 1` roads like `K`, any two messages are within a factor `r k`. -/
def Ok (r : ℕ → ℝ) (K : Ker) : Prop := 0 ≤ K ∧ ∀ x ∈ Set.Icc 0 1, ∀ x' ∈ Set.Icc 0 1,
  tr K x ≤ r 0 * tr K x' ∧ ∀ k, x ≤ r k * x' → tr K x ≤ r (k + 1) * tr K x'

/-- A true signature and an ideal state that come from the same tree down to a given depth. -/
def Alike (r : ℕ → ℝ) : ℕ → Sig → St → Prop
  | 0, g, p => Tame g ∧ Good p
  | k + 1, g, p => ∃ q, g = sig q ∧ Good q ∧ Good p ∧ Cl (r k) q p ∧ Cl (r k) p q

variable {r : ℕ → ℝ} {k : ℕ} {K : Ker}

theorem Alike.tame (h : Alike r k g p) : Tame g ∧ Good p := by
  rcases k with _ | k
  --> h : Alike r 0 g p
  · exact h
  --> h : Alike r (k + 1) g p
  · obtain ⟨q, rfl, hq, hp, _⟩ := h
    --> q : St;  hq : Good q;  hp : Good p;  right✝ : Cl (r k) q p ∧ Cl (r k) p q  ⊢ Tame (sig q) ∧ Good p
    exact ⟨hq.tame, hp⟩

theorem Alike.refl (hr : ∀ k, 1 < r k) (h : Good p) : ∀ k, Alike r k (sig p) p
  | 0 => ⟨h.tame, h⟩
  | k + 1 => ⟨p, rfl, h, h, .refl (hr k) h, .refl (hr k) h⟩

theorem Alike.out (h : Alike r (k + 1) g p) : out g ≤ r k * msg p ∧ msg p ≤ r k * out g := by
  obtain ⟨q, rfl, hq, hp, a, b⟩ := h
  --> q : St;  hq : Good q;  hp : Good p;  a : Cl (r k) q p;  b : Cl (r k) p q
  --> ⊢ Low.out (sig q) ≤ r k * msg p ∧ msg p ≤ r k * Low.out (sig q)
  exact ⟨b.msg hp hq, a.msg hq hp⟩

theorem Alike.graft (hr : ∀ k, 1 < r k) (h : Alike r (k + 1) g p) (h' : Alike r k g' q) (hK : Ok r K) :
    Alike r (k + 1) (act (tr K (Low.out g')) g) (step (tr K (msg q)) p) := by
  have m1 := h'.tame.1.mem
  --> m1 : Low.out g' ∈ Set.Icc 0 1
  have m2 := h'.tame.2.msg
  --> m2 : msg q ∈ Set.Icc 0 1
  have y1 := tr_nonneg hK.1 m1.1
  --> y1 : 0 ≤ tr K (Low.out g')
  have y2 := tr_nonneg hK.1 m2.1
  --> y2 : 0 ≤ tr K (msg q)
  have k1 := hK.2 _ m1 _ m2
  --> k1 : tr K (Low.out g') ≤ r 0 * tr K (msg q) ∧ ∀ (k : ℕ), Low.out g' ≤ r k * msg q → tr K (Low.out g') ≤ r (k + 1) * tr K (msg q)
  have k2 := hK.2 _ m2 _ m1
  --> k2 : tr K (msg q) ≤ r 0 * tr K (Low.out g') ∧ ∀ (k : ℕ), msg q ≤ r k * Low.out g' → tr K (msg q) ≤ r (k + 1) * tr K (Low.out g')
  have : tr K (Low.out g') ≤ r k * tr K (msg q) ∧ tr K (msg q) ≤ r k * tr K (Low.out g') := by
    rcases k with _ | k
    --> h : Alike r (0 + 1) g p;  h' : Alike r 0 g' q
    --> ⊢ tr K (Low.out g') ≤ r 0 * tr K (msg q) ∧ tr K (msg q) ≤ r 0 * tr K (Low.out g')
    exacts [⟨k1.1, k2.1⟩, ⟨k1.2 k h'.out.1, k2.2 k h'.out.2⟩]
  obtain ⟨p', rfl, hq, hp, a, b⟩ := h
  --> p' : St;  hq : Good p';  hp : Good p;  a : Cl (r k) p' p;  b : Cl (r k) p p'
  --> ⊢ Alike r (k + 1) (act (tr K (Low.out g')) (sig p')) (step (tr K (msg q)) p)
  exact ⟨_, act_sig _ _, hq.step y1, hp.step y2, a.step (hr k) hq y1 y2 this.1 this.2,
    b.step (hr k) hp y2 y1 this.2 this.1⟩

theorem ok_field (hr : ∀ k, 1 < r k) (hy : 0 ≤ y) : Ok r (field y) :=
  ⟨field_nonneg hy, fun x hx x' hx' => by
    --> ⊢ tr (field y) x ≤ r 0 * tr (field y) x' ∧ ∀ (k : ℕ), x ≤ r k * x' → tr (field y) x ≤ r (k + 1) * tr (field y) x'
    simp [tr_field hy hx.1, tr_field hy hx'.1, le_mul_of_one_le_left hy (hr _).le]⟩

def decay (δ L : ℝ) (k : ℕ) : ℝ := 1 + L / δ * (L / (L + δ)) ^ k

theorem ok_road {δ l L : ℝ} (h0 : 0 < δ) (h1 : δ ^ 2 ≤ l) (h2 : l ≤ L) : Ok (decay δ L) (δ, l) := by
  have l0 : 0 ≤ l := (sq_nonneg δ).trans h1
  have L0 : 0 ≤ L := l0.trans h2
  refine ⟨⟨h0.le, l0⟩, fun x ⟨x0, x1⟩ x' ⟨y0, y1⟩ => ?_⟩
  --> x : ℝ;  x✝¹ : x ∈ Set.Icc 0 1;  x' : ℝ;  x✝ : x' ∈ Set.Icc 0 1;  x0 : 0 ≤ x;  x1 : x ≤ 1;  y0 : 0 ≤ x'
  --> y1 : x' ≤ 1
  --> ⊢ tr (δ, l) x ≤ decay δ L 0 * tr (δ, l) x' ∧ ∀ (k : ℕ), x ≤ decay δ L k * x' → tr (δ, l) x ≤ decay δ L (k + 1) * tr (δ, l) x'
  have key {s : ℝ} (s0 : 0 ≤ s) (h : l * (x - x') ≤ s * (δ + l * x')) :
      tr (δ, l) x ≤ (1 + s) * tr (δ, l) x' := by
    simp only [tr]
    --> ⊢ (δ + l * x) / (1 + δ * x) ≤ (1 + s) * ((δ + l * x') / (1 + δ * x'))
    rcases le_total x x' with hx | hx
    --> hx : x ≤ x'
    · refine le_trans ?_ (le_mul_of_one_le_left (by positivity) (by linarith))
      --> ⊢ (δ + l * x) / (1 + δ * x) ≤ (δ + l * x') / (1 + δ * x')
      rw [div_le_div_iff₀ (by positivity) (by positivity)]
      --> ⊢ (δ + l * x) * (1 + δ * x') ≤ (δ + l * x') * (1 + δ * x)
      nlinarith
    --> hx : x' ≤ x
    · rw [← mul_div_assoc]
      --> ⊢ (δ + l * x) / (1 + δ * x) ≤ (1 + s) * (δ + l * x') / (1 + δ * x')
      gcongr
      --> ⊢ δ + l * x ≤ (1 + s) * (δ + l * x')
      linarith
  refine ⟨key (by positivity) ?_, fun k hk => key (by positivity) ?_⟩
  --> ⊢ l * (x - x') ≤ L / δ * (L / (L + δ)) ^ 0 * (δ + l * x')
  · calc _ ≤ L / δ * δ := by rw [div_mul_cancel₀ _ h0.ne']; /-> ⊢ l * (x - x') ≤ L -/ nlinarith
      _ ≤ _ := by rw [pow_zero, mul_one]; gcongr; /-> ⊢ δ ≤ δ + l * x' -/ nlinarith
  --> k : ℕ;  hk : x ≤ decay δ L k * x'  ⊢ l * (x - x') ≤ L / δ * (L / (L + δ)) ^ (k + 1) * (δ + l * x')
  · have : l * x' ≤ L / (L + δ) * (δ + l * x') := by
      have : l * x' ≤ L := by nlinarith
      field_simp
      --> ⊢ l * x' * (L + δ) ≤ L * (δ + l * x')
      nlinarith
    rw [decay] at hk
    --> hk : x ≤ (1 + L / δ * (L / (L + δ)) ^ k) * x'
    rw [pow_succ]
    --> ⊢ l * (x - x') ≤ L / δ * ((L / (L + δ)) ^ k * (L / (L + δ))) * (δ + l * x')
    linarith [mul_le_mul_of_nonneg_left hk l0,
      mul_le_mul_of_nonneg_left this (by positivity : 0 ≤ L / δ * (L / (L + δ)) ^ k)]

end
end GT.Low

end

section -- Low.Explore


/-! The base model on a sparse random graph, and its local limit. The graph is explored one pair at
a time, so that neither balls nor trees have to be defined. -/

namespace GT.Low
open Finset Function FD

noncomputable section

/-- `W d` is a partition function when `d v` further roads are in use at each vertex `v`. -/
abbrev Arr (V : Type) := (V → ℕ) → ℝ

variable {V : Type} [DecidableEq V] {u v : V} {K : Ker} {W : Arr V}

def op (e : Sym2 V) (K : Ker) (W : Arr V) : Arr V :=
  Sym2.lift ⟨fun u v d => W d + K.1 * (W (d + Pi.single u 1) + W (d + Pi.single v 1))
    + K.2 * W (d + Pi.single u 1 + Pi.single v 1), fun u v => by
      --> ⊢ (fun u v d => W d + K.1 * (W (d + Pi.single u 1) + W (d + Pi.single v 1)) + K.2 * W (d + Pi.single u 1 + Pi.single v 1)) u v = (fun u v d => W d + K.1 * (W (d + Pi.single u 1) + W (d + Pi.single v 1)) + K.2 * W (d + Pi.single u 1 + Pi.single v 1)) v u
      ext d; simp only [add_right_comm d (Pi.single u 1)]; ring⟩ e

theorem op_mk (d) : op s(u, v) K W d = W d + K.1 * (W (d + Pi.single u 1) + W (d + Pi.single v 1))
    + K.2 * W (d + Pi.single u 1 + Pi.single v 1) := rfl

theorem op_zero (e : Sym2 V) : op e 0 W = W := by
  induction e
  --> x✝ y✝ : V  ⊢ op s(x✝, y✝) 0 W = W
  ext
  --> x✝ : V → ℕ  ⊢ op s(x✝¹, y✝) 0 W x✝ = W x✝
  simp [op_mk]

theorem op_comm (e e' : Sym2 V) (K K' W) : op e K (op e' K' W) = op e' K' (op e K W) := by
  induction e with | _ a b =>
  --> a b : V  ⊢ op s(a, b) K (op e' K' W) = op e' K' (op s(a, b) K W)
  induction e' with | _ u v =>
  --> u v : V  ⊢ op s(a, b) K (op s(u, v) K' W) = op s(u, v) K' (op s(a, b) K W)
  ext d
  --> d : V → ℕ  ⊢ op s(a, b) K (op s(u, v) K' W) d = op s(u, v) K' (op s(a, b) K W) d
  simp only [op_mk]
  ring_nf

def ops (E : Finset (Sym2 V)) (ω : Sym2 V → Ker) (W : Arr V) : Arr V :=
  @Multiset.foldr _ _ (fun e => op e (ω e)) ⟨fun _ _ _ => op_comm ..⟩ W E.1

variable {E : Finset (Sym2 V)} {e : Sym2 V} {ω : Sym2 V → Ker}

theorem ops_empty : ops ∅ ω W = W := rfl

theorem ops_insert (h : e ∉ E) : ops (insert e E) ω W = op e (ω e) (ops E ω W) := by
  simp only [ops, insert_val_of_notMem h, Multiset.foldr_cons]

theorem ops_op : ops E ω (op e K W) = op e K (ops E ω W) := by
  induction E using Finset.induction with
  --> ⊢ ops ∅ ω (op e K W) = op e K (ops ∅ ω W)
  | empty => rfl
  --> a : Sym2 V;  h : a ∉ E;  ih : ops E ω (op e K W) = op e K (ops E ω W)
  --> ⊢ ops (insert a E) ω (op e K W) = op e K (ops (insert a E) ω W)
  | insert a E h ih => rw [ops_insert h, ops_insert h, ih, op_comm]

theorem ops_update (he : e ∉ E) : ops E (update ω e K) W = ops E ω W := by
  induction E using Finset.induction with
  --> he : e ∉ ∅  ⊢ ops ∅ (update ω e K) W = ops ∅ ω W
  | empty => rfl
  --> a : Sym2 V;  h : a ∉ E;  ih : e ∉ E → ops E (update ω e K) W = ops E ω W;  he : e ∉ insert a E
  --> ⊢ ops (insert a E) (update ω e K) W = ops (insert a E) ω W
  | insert a E h ih => rw [ops_insert h, ops_insert h, ih (by grind), update_of_ne (by grind)]

def TameArr (W : Arr V) : Prop := 0 < W 0 ∧ ∀ d, 0 ≤ W d ∧ ∀ u, W (Pi.single u 1 + d) ≤ W d

theorem TameArr.op_mem (h : TameArr W) (hK : 0 ≤ K) (e d) :
    W d ≤ op e K W d ∧ op e K W d ≤ kv K 1 1 * W d := by
  obtain ⟨(ha : 0 ≤ K.1), (hl : 0 ≤ K.2)⟩ := hK
  --> ha : 0 ≤ K.1;  hl : 0 ≤ K.2
  have h0 (d) := (h.2 d).1
  --> h0 : ∀ (d : V → ℕ), 0 ≤ W d
  have h1 (d u) : W (d + Pi.single u 1) ≤ W d := add_comm d _ ▸ (h.2 d).2 u
  induction e with | _ u v =>
  --> u v : V  ⊢ W d ≤ op s(u, v) K W d ∧ op s(u, v) K W d ≤ kv K 1 1 * W d
  rw [op_mk]
  --> ⊢ W d ≤ W d + K.1 * (W (d + Pi.single u 1) + W (d + Pi.single v 1)) + K.2 * W (d + Pi.single u 1 + Pi.single v 1) ∧ W d + K.1 * (W (d + Pi.single u 1) + W (d + Pi.single v 1)) + K.2 * W (d + Pi.single u 1 + Pi.single v 1) ≤ kv K 1 1 * W d
  constructor
  --> ⊢ W d ≤ W d + K.1 * (W (d + Pi.single u 1) + W (d + Pi.single v 1)) + K.2 * W (d + Pi.single u 1 + Pi.single v 1)
  · grw [← h0 (d + _), ← h0 (d + _), ← h0 (d + _ + _)]
    --> ⊢ W d ≤ W d + K.1 * (0 + 0) + K.2 * 0
    simp
  --> ⊢ W d + K.1 * (W (d + Pi.single u 1) + W (d + Pi.single v 1)) + K.2 * W (d + Pi.single u 1 + Pi.single v 1) ≤ kv K 1 1 * W d
  · grw [h1, h1, h1, h1, kv]
    --> ⊢ W d + K.1 * (W d + W d) + K.2 * W d ≤ (1 + K.1 * (1 + 1) + K.2 * (1 * 1)) * W d
    linarith

theorem TameArr.op (h : TameArr W) (hK : 0 ≤ K) (e) : TameArr (op e K W) := by
  refine ⟨h.1.trans_le (h.op_mem hK e 0).1, fun d => ⟨(h.2 d).1.trans (h.op_mem hK e d).1, fun w => ?_⟩⟩
  --> d : V → ℕ;  w : V  ⊢ Low.op e K W (Pi.single w 1 + d) ≤ Low.op e K W d
  obtain ⟨(ha : 0 ≤ K.1), (hl : 0 ≤ K.2)⟩ := hK
  --> ha : 0 ≤ K.1;  hl : 0 ≤ K.2
  induction e with | _ u v =>
  --> u v : V  ⊢ Low.op s(u, v) K W (Pi.single w 1 + d) ≤ Low.op s(u, v) K W d
  simp only [op_mk, add_assoc]
  --> ⊢ W (Pi.single w 1 + d) + (K.1 * (W (Pi.single w 1 + (d + Pi.single u 1)) + W (Pi.single w 1 + (d + Pi.single v 1))) + K.2 * W (Pi.single w 1 + (d + (Pi.single u 1 + Pi.single v 1)))) ≤ W d + (K.1 * (W (d + Pi.single u 1) + W (d + Pi.single v 1)) + K.2 * W (d + (Pi.single u 1 + Pi.single v 1)))
  gcongr ?_ + (_ * (?_ + ?_) + _ * ?_) <;> exact (h.2 _).2 w

variable [Fintype V] {κ : FD Ker} {P : FD (Arr V)}

def sys (κ : FD Ker) (P : FD (Arr V)) (E : Finset (Sym2 V)) : FD (Arr V) :=
  P.bind fun W => (FD.pi fun _ => κ).map (ops E · W)

theorem sys_empty : sys κ P ∅ = P := by ext; /-> f✝ : Arr V → ℝ  ⊢ ↑(sys κ P ∅) f✝ = ↑P f✝ -/ simp [sys, ops_empty]

theorem sys_insert (h : e ∉ E) : sys κ P (insert e E) = κ.bind fun K => (sys κ P E).map (op e K) := by
  ext f
  --> f : Arr V → ℝ  ⊢ ↑(sys κ P (insert e E)) f = ↑(κ.bind fun K => (sys κ P E).map (op e K)) f
  simp only [sys, FD.bind_apply, FD.map_apply, κ.comm P, κ.comm (FD.pi _)]
  --> ⊢ (↑P fun a => ↑(FD.pi fun x => κ) fun a_1 => f (ops (insert e E) a_1 a)) = ↑P fun b => ↑(FD.pi fun x => κ) fun b_1 => ↑κ fun a => f (op e a (ops E b_1 b))
  refine P.congr fun W => (pi_split e (fun _ _ => rfl) _).trans ?_
  --> W : Arr V
  --> ⊢ (↑(FD.pi fun x => κ) fun ω => ↑κ fun a => f (ops (insert e E) (update ω e a) W)) = ↑(FD.pi fun x => κ) fun b => ↑κ fun a => f (op e a (ops E b W))
  simp only [ops_insert h, ops_update h, update_self]

theorem sys_insert' (h : e ∉ E) : sys κ P (insert e E) = κ.bind fun K => sys κ (P.map (op e K)) E := by
  rw [sys_insert h]
  --> ⊢ (κ.bind fun K => (sys κ P E).map (op e K)) = κ.bind fun K => sys κ (P.map (op e K)) E
  ext f
  --> f : Arr V → ℝ
  --> ⊢ ↑(κ.bind fun K => (sys κ P E).map (op e K)) f = ↑(κ.bind fun K => sys κ (P.map (op e K)) E) f
  simp only [sys, FD.bind_apply, FD.map_apply, ops_op]

theorem sys_thin {ε} (h : e ∉ E) : sys (thin ε κ) P (insert e E) =
    mix ε (sys (thin ε κ) P E) (κ.bind fun K => (sys (thin ε κ) P E).map (op e K)) := by
  rw [sys_insert h]
  --> ⊢ ((thin ε κ).bind …) = mix ε (sys (thin ε κ) P E) (κ.bind fun K => (sys (thin ε κ) P E).map (op e K))
  ext f
  --> f : Arr V → ℝ  ⊢ ↑… f = ↑(mix ε (sys (thin ε κ) P E) …) f
  simp [thin, op_zero]

theorem on_sys (hκ : κ.On (0 ≤ ·)) (hP : P.On TameArr) (E) : (sys κ P E).On TameArr := by
  induction E using Finset.induction with
  --> ⊢ (sys κ P ∅).On TameArr
  | empty => rwa [sys_empty]
  --> e : Sym2 V;  h : e ∉ E;  ih : (sys κ P E).On TameArr  ⊢ (sys κ P (insert e E)).On TameArr
  | insert e E h ih => exact sys_insert h ▸ hκ.bind fun K hK => ih.map fun W hW => hW.op hK e

def ten (g : V → Sig) : Arr V := fun d => ∏ v, g v (d v)

def rest (u v : V) (g : V → Sig) : Arr V := fun d => ∏ w ∈ {u, v}ᶜ, g w (d w)

theorem ten_eq (h : u ≠ v) (g d) {g' : V → Sig} {d'} (hg : ∀ w ≠ u, w ≠ v → g' w (d' w) = g w (d w)) :
    ten g' d' = g' u (d' u) * g' v (d' v) * rest u v g d := by
  rw [ten, ← prod_mul_prod_compl {u, v}, prod_pair h]
  --> ⊢ g' u (d' u) * g' v (d' v) * ∏ i ∈ {u, v}ᶜ, g' i (d' i) = g' u (d' u) * g' v (d' v) * rest u v g d
  exact congrArg _ (prod_congr rfl fun w hw => by simp_all)

theorem ten_update (h : u ≠ v) (g a b d) :
    ten (update (update g u a) v b) d = a (d u) * b (d v) * rest u v g d := by
  rw [ten_eq h g d] <;> simp_all

theorem op_ten (h : u ≠ v) (g d) : op s(u, v) K (ten g) d = (g u (d u) * act K.1 (g v) (d v)
    + g u (d u + 1) * (K.1 * g v (d v) + K.2 * g v (d v + 1))) * rest u v g d := by
  rw [op_mk]
  --> ⊢ ten g d + K.1 * (ten g (d + Pi.single u 1) + ten g (d + Pi.single v 1)) + K.2 * ten g (d + Pi.single u 1 + Pi.single v 1) = …
  iterate 4 rw [ten_eq h g d (by simp_all)]
  --> ⊢ g u (d u) * g v (d v) * rest u v g d + K.1 * (g u ((d + Pi.single u 1) u) * g v ((d + Pi.single u 1) v) * rest u v g d + g u ((d + Pi.single v 1) u) * g v ((d + Pi.single v 1) v) * rest u v g d) + K.2 * (g u ((d + Pi.single u 1 + Pi.single v 1) u) * g v ((d + Pi.single u 1 + Pi.single v 1) v) * rest u v g d) = …
  simp only [Pi.add_apply, Pi.single_eq_same, Pi.single_eq_of_ne h, Pi.single_eq_of_ne' h, act, add_zero]
  --> ⊢ … + K.1 * (g u (d u + 1) * g v (d v) * rest u v g d + g u (d u) * g v (d v + 1) * rest u v g d) + K.2 * (g u (d u + 1) * g v (d v + 1) * rest u v g d) = (g u (d u) * (g v (d v) + K.1 * g v (d v + 1)) + …) * rest u v g d
  ring

theorem tameArr_ten {p : V → St} (h : ∀ v, Good (p v)) : TameArr (ten fun v => sig (p v)) :=
  ⟨prod_pos fun v _ => (h v).pos1, fun _ => ⟨prod_nonneg fun v _ => ((h v).tame _).1, fun _ =>
    prod_le_prod (fun v _ => ((h v).tame _).1) fun v _ =>
      antitone_nat_of_succ_le (fun i => ((h v).tame i).2) (Nat.le_add_left _ _)⟩⟩

variable (V) in
def start (φ : FD ℝ) : FD (Arr V) := (FD.pi fun _ => φ).map fun μ => ten fun v => sig (μ v, 1)

theorem on_start {φ : FD ℝ} (hφ : φ.On (1 ≤ ·)) : (start V φ).On TameArr :=
  (On.pi fun _ => hφ).map fun _ h => tameArr_ten fun v => ⟨le_rfl, h v⟩

/-- Seen from `R`, `W` is a mixture of products whose factors satisfy `I`. -/
inductive Cone (R : Finset V) (I : V → Sig → Prop) : Arr V → Prop
  | ten (g) : (∀ v, I v (g v)) → Cone R I (ten g)
  | comb {W W₁ W₂ : Arr V} (a b : ℝ) : Cone R I W₁ → Cone R I W₂ → 0 ≤ a → 0 ≤ b →
    (∀ d, (∀ v ∉ R, d v = 0) → W d = a * W₁ d + b * W₂ d) → Cone R I W

variable {R R' : Finset V} {I I' : V → Sig → Prop}

omit [DecidableEq V] in
theorem Cone.mono (h : Cone univ I W) : Cone R I W := by
  induction h with
  --> g : V → Sig;  h : ∀ (v : V), I v (g v)  ⊢ Cone R I (Low.ten g)
  | ten g h => exact .ten g h
  --> a b : ℝ;  a✝¹ : Cone univ I W₁✝;  a✝ : Cone univ I W₂✝;  ha : 0 ≤ a;  hb : 0 ≤ b
  --> h : ∀ (d : V → ℕ), (∀ v ∉ univ, d v = 0) → W✝ d = a * W₁✝ d + b * W₂✝ d;  h1 : Cone R I W₁✝
  --> h2 : Cone R I W₂✝  ⊢ Cone R I W✝
  | comb a b _ _ ha hb h h1 h2 => exact .comb a b h1 h2 ha hb fun d _ => h d (by simp)

theorem Cone.op (h : Cone R' I' W) (hR : R ⊆ R') (hu : u ∈ R') (hv : v ∈ R')
    (gen : ∀ g, (∀ v, I' v (g v)) → Cone R I (op s(u, v) K (Low.ten g))) :
    Cone R I (op s(u, v) K W) := by
  induction h with
  --> g : V → Sig;  h : ∀ (v : V), I' v (g v)  ⊢ Cone R I (Low.op s(u, v) K (Low.ten g))
  | ten g h => exact gen g h
  | comb a b _ _ ha hb h h1 h2 =>
    --> a b : ℝ;  a✝¹ : Cone R' I' W₁✝;  a✝ : Cone R' I' W₂✝;  ha : 0 ≤ a;  hb : 0 ≤ b
    --> h : ∀ (d : V → ℕ), (∀ v ∉ R', d v = 0) → W✝ d = a * W₁✝ d + b * W₂✝ d
    --> h1 : Cone R I (Low.op s(u, v) K W₁✝);  h2 : Cone R I (Low.op s(u, v) K W₂✝)
    --> ⊢ Cone R I (Low.op s(u, v) K W✝)
    refine .comb a b h1 h2 ha hb fun d hd => ?_
    --> d : V → ℕ;  hd : ∀ v ∉ R, d v = 0
    --> ⊢ Low.op s(u, v) K W✝ d = a * Low.op s(u, v) K W₁✝ d + b * Low.op s(u, v) K W₂✝ d
    have d0 (w) (hw : w ∉ R') := hd w (mt (@hR w) hw)
    --> d0 : ∀ w ∉ R', d w = 0
    have up {d : V → ℕ} {u} (hu : u ∈ R') (hd : ∀ w ∉ R', d w = 0) (w) (hw : w ∉ R') :
        (d + Pi.single u 1 : V → ℕ) w = 0 := by
      simp [hd w hw, ne_of_mem_of_not_mem hu hw]
    simp only [op_mk, h _ d0, h _ (up hu d0), h _ (up hv d0), h _ (up hv (up hu d0))]
    ring

variable {r : ℕ → ℝ} {ℓ n : V → ℕ} {p : V → St} {k M : ℕ}

def Fits (r : ℕ → ℝ) (R : Finset V) (ℓ : V → ℕ) (W : Arr V) (p : V → St) : Prop :=
  Cone R (fun v g => Alike r (ℓ v) g (p v)) W

theorem Fits.outside (h : Fits r univ ℓ W p) (huv : u ≠ v) (hu : ℓ u = 0) (hv : ℓ v = 0) (hK : 0 ≤ K) :
    Fits r univ ℓ (op s(u, v) K W) p := by
  obtain ⟨(ha : 0 ≤ K.1), (hl : 0 ≤ K.2)⟩ := hK
  --> ha : 0 ≤ K.1;  hl : 0 ≤ K.2
  refine Cone.op h subset_rfl (mem_univ _) (mem_univ _) fun g hg => ?_
  --> g : V → Sig;  hg : ∀ (v : V), Alike r (ℓ v) (g v) (p v)
  --> ⊢ Cone univ (fun v g => Alike r (ℓ v) g (p v)) (op s(u, v) K (ten g))
  have t (w) := (hg w).tame.1
  --> t : ∀ (w : V), Tame (g w)
  have gen {a b} (ta : Tame a) (tb : Tame b) : Fits r univ ℓ (ten (update (update g u a) v b)) p :=
    .ten _ fun w => by
      --> a b : Sig;  ta : Tame a;  tb : Tame b;  w : V  ⊢ Alike r (ℓ w) (update (update g u a) v b w) (p w)
      have := (hg w).tame.2
      --> this : Good (p w)
      simp only [update_apply]
      --> ⊢ Alike r (ℓ w) (if w = v then b else if w = u then a else g w) (p w)
      split_ifs with h1 h2
      --> h1 : w = v  ⊢ Alike r (ℓ w) b (p w)
      exacts [by subst h1; rw [hv]; exact ⟨tb, this⟩, by subst h2; rw [hu]; exact ⟨ta, this⟩, hg w]
  refine .comb 1 1 (gen (t u) ((t v).act ha)) (gen (a := fun i => g u (i + 1))
    (b := fun i => K.1 * g v i + K.2 * g v (i + 1)) (fun i => t u _) fun i => ⟨?_, ?_⟩)
    zero_le_one zero_le_one fun d _ => ?_
  --> i : ℕ  ⊢ 0 ≤ (fun i => K.1 * g v i + K.2 * g v (i + 1)) i
  · exact add_nonneg (mul_nonneg ha (t v _).1) (mul_nonneg hl (t v _).1)
  --> i : ℕ
  --> ⊢ (fun i => K.1 * g v i + K.2 * g v (i + 1)) (i + 1) ≤ (fun i => K.1 * g v i + K.2 * g v (i + 1)) i
  · exact add_le_add (mul_le_mul_of_nonneg_left (t v _).2 ha) (mul_le_mul_of_nonneg_left (t v _).2 hl)
  --> d : V → ℕ;  x✝ : ∀ v ∉ univ, d v = 0
  --> ⊢ op s(u, v) K (ten g) d = 1 * ten (update (update g u (g u)) v (act K.1 (g v))) d + 1 * ten (update (update g u fun i => g u (i + 1)) v fun i => K.1 * g v i + K.2 * g v (i + 1)) d
  · simp only [op_ten huv, ten_update huv]
    --> ⊢ (g u (d u) * act K.1 (g v) (d v) + g u (d u + 1) * (K.1 * g v (d v) + K.2 * g v (d v + 1))) * rest u v g d = 1 * (g u (d u) * act K.1 (g v) (d v) * rest u v g d) + 1 * (g u (d u + 1) * (K.1 * g v (d v) + K.2 * g v (d v + 1)) * rest u v g d)
    ring

theorem Fits.graft (hr : ∀ k, 1 < r k) (h : Fits r (insert v R) (update ℓ v k) W p) (uR : u ∈ R)
    (vR : v ∉ R) (hu : ℓ u = k + 1) (hv : ℓ v = 0) (hK : Ok r K) {z} (hz : Good z) :
    Fits r R ℓ (op s(u, v) K W) (update (update p u (step (tr K (msg (p v))) (p u))) v z) := by
  have huv := ne_of_mem_of_not_mem uR vR
  --> huv : u ≠ v
  refine Cone.op h (subset_insert _ _) (by simp [uR]) (by simp) fun g hg => ?_
  --> g : V → Sig;  hg : ∀ (v_1 : V), Alike r (update ℓ v k v_1) (g v_1) (p v_1)
  --> ⊢ Cone R (fun v_1 g => Alike r (ℓ v_1) g (update … v z v_1)) (op s(u, v) K (ten g))
  have gu : Alike r (k + 1) (g u) (p u) := by simpa [huv, hu] using hg u
  have gv : Alike r k (g v) (p v) := by simpa using hg v
  have t := gv.tame.1
  --> t : Tame (g v)
  have gen : Fits r R ℓ (ten (update (update g u (act (tr K (out (g v))) (g u))) v (g v)))
      (update (update p u (step (tr K (msg (p v))) (p u))) v z) := .ten _ fun w => by
    --> w : V
    --> ⊢ Alike r (ℓ w) (update (update g u (act (tr K (out (g v))) (g u))) v (g v) w) (update … v z w)
    simp only [update_apply]
    --> ⊢ Alike r (ℓ w) (if w = v then g v else if w = u then act (tr K (out (g v))) (g u) else g w) (if w = v then z else if w = u then step (tr K (msg (p v))) (p u) else p w)
    split_ifs with h1 h2
    --> h1 : w = v  ⊢ Alike r (ℓ w) (g v) z
    exacts [by rw [h1, hv]; exact ⟨t, hz⟩, by rw [h2, hu]; /-> h1 : ¬w = v;  h2 : w = u  ⊢ Alike r (k + 1) (act (tr K (out (g v))) (g u)) (step (tr K (msg (p v))) (p u)) -/ exact gu.graft hr gv hK,
      by simpa [h1] using hg w]
  have ha : 0 ≤ K.1 := hK.1.1
  have := t.mem.1
  --> this : 0 ≤ out (g v)
  refine .comb (1 + K.1 * out (g v)) 0 gen gen (by positivity) le_rfl fun d hd => ?_
  --> d : V → ℕ;  hd : ∀ v ∉ R, d v = 0
  --> ⊢ op s(u, v) K (ten g) d = (1 + K.1 * out (g v)) * ten (update (update g u (act (tr K (out (g v))) (g u))) v (g v)) d + 0 * ten (update (update g u (act (tr K (out (g v))) (g u))) v (g v)) d
  simp only [op_ten huv, ten_update huv, hd v vR, act, zero_add, t.eq, tr]
  --> ⊢ (g u (d u) * (g v 0 + K.1 * (out (g v) * g v 0)) + g u (d u + 1) * (K.1 * g v 0 + K.2 * (out (g v) * g v 0))) * rest u v g d = (1 + K.1 * out (g v)) * ((g u (d u) + (K.1 + K.2 * out (g v)) / (1 + K.1 * out (g v)) * g u (d u + 1)) * g v 0 * rest u v g d) + 0 * ((g u (d u) + (K.1 + K.2 * out (g v)) / (1 + K.1 * out (g v)) * g u (d u + 1)) * g v 0 * rest u v g d)
  field_simp
  --> ⊢ g v 0 * (1 + K.1 * out (g v)) * (g u (d u) * (1 + K.1 * out (g v)) + g u (d u + 1) * (K.1 + out (g v) * K.2)) * rest u v g d = g v 0 * (g u (d u) * (1 + K.1 * out (g v)) + g u (d u + 1) * (K.1 + out (g v) * K.2)) * rest u v g d * (1 + K.1 * out (g v) + 0)
  ring

/-- `ν k` is the law of the ideal state at depth `k`, on a graph with `M + 1` vertices. -/
structure Setup (r : ℕ → ℝ) (φ : FD ℝ) (κ : FD Ker) (ε : ℝ) (M : ℕ) (ν : ℕ → FD St) : Prop where
  hr : ∀ k, 1 < r k
  hφ : φ.On (1 ≤ ·)
  hκ : κ.On (Ok r)
  hε : ε ∈ Set.Icc 0 1
  good : ∀ k, (ν k).On Good
  succ : ∀ k, ν (k + 1) = node φ (thin ε (slot κ (ν k))) M

def ideal (φ : FD ℝ) (κ : FD Ker) (ε : ℝ) (ν : ℕ → FD St) : ℕ → ℕ → FD St
  | 0, _ => ν 0
  | k + 1, n => node φ (thin ε (slot κ (ν k))) n

variable {φ : FD ℝ} {ε m : ℝ} {ν : ℕ → FD St}

theorem mix_self {α} (t) (μ : FD α) : mix t μ μ = μ := by ext; simp only [mix_apply]; /-> f✝ : α → ℝ  ⊢ (1 - t) * ↑μ f✝ + t * ↑μ f✝ = ↑μ f✝ -/ ring

theorem node_thin (σ : FD ℝ) (j : ℕ) : node φ (thin ε σ) (j + 1) =
    mix ε (node φ (thin ε σ) j) ((node φ (thin ε σ) j).bind fun p => σ.map (step · p)) := by
  ext f
  --> f : St → ℝ  ⊢ ↑(node φ (thin ε σ) (j + 1)) f = ↑(mix ε (node φ (thin ε σ) j) …) f
  simp [node, run, thin, FD.add, FD.const_mul, step]

theorem Setup.tame (S : Setup r φ κ ε M ν) (E) : (sys (thin ε κ) (start V φ) E).On TameArr :=
  on_sys (on_thin (S.hκ.imp fun _ h => h.1) le_rfl S.hε) (on_start S.hφ) E

theorem Setup.on_ideal (S : Setup r φ κ ε M ν) : ∀ k j, (ideal φ κ ε ν k j).On Good
  | 0, _ => S.good 0
  | k + 1, _ => good_node S.hφ (on_thin (on_slot (S.hκ.imp fun _ h => h.1) (S.good k)) le_rfl S.hε) _

theorem Setup.leaf (S : Setup r φ κ ε M ν) (k j : ℕ) : Cpl φ (ideal φ κ ε ν k j)
    (fun μ p => Alike r k (sig (μ, 1)) p) (if k = 0 then 0 else ε * j) := by
  rcases k with _ | k
  --> ⊢ φ.Cpl (ideal φ κ ε ν 0 j) (fun μ p => Alike r 0 (sig (μ, 1)) p) (if 0 = 0 then 0 else ε * ↑j)
  · exact .of_on S.hφ (S.good 0) fun μ p hμ hp => ⟨Good.tame ⟨le_rfl, hμ⟩, hp⟩
  --> ⊢ φ.Cpl (ideal φ κ ε ν (k + 1) j) (fun μ p => Alike r (k + 1) (sig (μ, 1)) p) (if k + 1 = 0 then 0 else ε * ↑j)
  rw [if_neg k.succ_ne_zero]
  --> ⊢ φ.Cpl (ideal φ κ ε ν (k + 1) j) (fun μ p => Alike r (k + 1) (sig (μ, 1)) p) (ε * ↑j)
  induction j with
  | zero =>
    --> ⊢ φ.Cpl (ideal φ κ ε ν (k + 1) 0) (fun μ p => Alike r (k + 1) (sig (μ, 1)) p) (ε * ↑0)
    exact (Cpl.sample (k := .pure) S.hφ fun μ hμ => .of_on (p := (μ = ·)) (q := ((μ, 1) = ·))
      (.pure rfl) (.pure rfl) (by rintro _ _ rfl rfl; exact .refl S.hr ⟨le_rfl, hμ⟩ _)).le (by simp)
  | succ j ih =>
    --> ih : φ.Cpl (ideal φ κ ε ν (k + 1) j) (fun μ p => Alike r (k + 1) (sig (μ, 1)) p) (ε * ↑j)
    --> ⊢ φ.Cpl (ideal φ κ ε ν (k + 1) (j + 1)) (fun μ p => Alike r (k + 1) (sig (μ, 1)) p) (ε * ↑(j + 1))
    have := ih.mix (.one S.hφ.pos ((S.on_ideal (k + 1) j).bind fun p _ =>
      (on_slot (S.hκ.imp fun _ h => h.1) (S.good k)).map (k := (step · p)) fun _ _ => trivial))
      S.hε.1 S.hε.2
    --> this : (mix ε φ φ).Cpl (mix ε (ideal φ κ ε ν (k + 1) j) ((ideal φ κ ε ν (k + 1) j).bind fun p => (slot κ (ν k)).map fun x => step x p)) (fun μ p => Alike r (k + 1) (sig (μ, 1)) p) (ε * ↑j + ε * 1)
    simpa only [mix_self, ideal, node_thin, Nat.cast_succ, mul_add] using this

theorem Setup.base (S : Setup r φ κ ε M ν) (B E : Finset (Sym2 V))
    (h : ∀ u v, s(u, v) ∈ E → s(u, v) ∉ B → u ≠ v ∧ ℓ u = 0) :
    Cpl (sys (thin ε κ) (start V φ) E) (.pi fun v => ideal φ κ ε ν (ℓ v) (n v)) (Fits r univ ℓ)
      ((∑ v, if ℓ v = 0 then 0 else ε * n v) + ε * #(E ∩ B)) := by
  induction E using Finset.induction with
  | empty =>
    --> h : ∀ (u v : V), s(u, v) ∈ ∅ → s(u, v) ∉ B → u ≠ v ∧ ℓ u = 0
    --> ⊢ (sys (thin ε κ) (start V φ) ∅).Cpl … (Fits r univ ℓ) (… + ε * ↑(#(∅ ∩ B)))
    rw [sys_empty]
    --> ⊢ (start V φ).Cpl … (Fits r univ ℓ) …
    exact ((Cpl.pi (fun v => S.leaf (ℓ v) (n v)) (fun _ => S.hφ.pos) (fun _ => (S.on_ideal _ _).pos)
      fun v => ⟨1, _, .refl S.hr ⟨le_rfl, le_rfl⟩ _⟩).map (k' := id) fun μ p h => Cone.ten _ h).le (by simp)
  | insert e E he ih =>
    --> e : Sym2 V;  he : e ∉ E
    --> ih : (∀ (u v : V), s(u, v) ∈ E → s(u, v) ∉ B → u ≠ v ∧ ℓ u = 0) → (sys (thin ε κ) (start V φ) E).Cpl (FD.pi fun v => ideal φ κ ε ν (ℓ v) (n v)) (Fits r univ ℓ) ((∑ v, if ℓ v = 0 then 0 else ε * ↑(n v)) + ε * ↑(#(E ∩ B)))
    --> h : ∀ (u v : V), s(u, v) ∈ insert e E → s(u, v) ∉ B → u ≠ v ∧ ℓ u = 0
    --> ⊢ (sys (thin ε κ) (start V φ) (insert e E)).Cpl … (Fits r univ ℓ) (… + ε * ↑(#(insert e E ∩ B)))
    replace ih := ih fun u v huv => h u v (mem_insert_of_mem huv)
    --> ih : (sys (thin ε κ) (start V φ) E).Cpl (FD.pi fun v => ideal φ κ ε ν (ℓ v) (n v)) (Fits r univ ℓ) ((∑ v, if ℓ v = 0 then 0 else ε * ↑(n v)) + ε * ↑(#(E ∩ B)))
    rw [sys_thin he, ← mix_self ε (FD.pi _)]
    --> ⊢ (mix ε (sys (thin ε κ) (start V φ) E) (κ.bind fun K => (sys (thin ε κ) (start V φ) E).map (op e K))).Cpl (mix ε … (FD.pi fun v => ideal φ κ ε ν (ℓ v) (n v))) (Fits r univ ℓ) …
    by_cases hB : e ∈ B
    --> hB : e ∈ B
    · refine (ih.mix (.one (S.hκ.bind fun _ _ => (S.tame E).map fun _ _ => trivial)
        (On.pi fun _ => S.on_ideal _ _).pos) S.hε.1 S.hε.2).le ?_
      --> ⊢ … + ε * ↑(#(E ∩ B)) + ε * 1 ≤ (∑ v, if ℓ v = 0 then 0 else ε * ↑(n v)) + ε * ↑(#(insert e E ∩ B))
      simp [hB, he, mul_add, add_assoc]
    --> hB : e ∉ B
    induction e with | _ u v =>
    --> u v : V;  he : s(u, v) ∉ E
    --> h : ∀ (u_1 v_1 : V), s(u_1, v_1) ∈ insert s(u, v) E → s(u_1, v_1) ∉ B → u_1 ≠ v_1 ∧ ℓ u_1 = 0
    --> hB : s(u, v) ∉ B
    --> ⊢ (mix ε (sys (thin ε κ) (start V φ) E) (κ.bind fun K => (sys (thin ε κ) (start V φ) E).map (op s(u, v) K))).Cpl … (Fits r univ ℓ) (… + ε * ↑(#(insert s(u, v) E ∩ B)))
    have h1 := h u v (by simp) hB
    --> h1 : u ≠ v ∧ ℓ u = 0
    have h2 := h v u (by simp) (by rwa [Sym2.eq_swap])
    --> h2 : v ≠ u ∧ ℓ v = 0
    rw [insert_inter_of_notMem hB, mix_self, ← sys_thin he, sys_insert he]
    --> ⊢ ((thin ε κ).bind …).Cpl … (Fits r univ ℓ) (… + ε * ↑(#(E ∩ B)))
    intro f g C hC a b
    --> f : Arr V → ℝ;  g : (V → St) → ℝ;  C : ℝ;  hC : 0 ≤ C;  a : ∀ (a : Arr V) (b : V → St), f a ≤ g b + C
    --> b : ∀ (a : Arr V) (b : V → St), Fits r univ ℓ a b → f a ≤ g b  ⊢ ↑… f ≤ ↑… g + … * C
    exact (on_thin (S.hκ.imp fun _ h => h.1) le_rfl S.hε).le fun K hK =>
      ih _ g C hC (fun _ _ => a _ _) fun W p hW => b _ _ (hW.outside h1.1 h1.2 h2.2 hK)

theorem pi_two {α} {μ μ' : V → FD α} (huv : u ≠ v) (h : ∀ w ≠ u, w ≠ v → μ' w = μ w) (f) :
    FD.pi μ' f = FD.pi μ fun ω => μ' u fun a => μ' v fun b => f (update (update ω u a) v b) := by
  rw [pi_split (μ := update μ u (μ' u)) v (by grind), pi_split (μ := μ) u (by grind), update_self]

theorem Setup.pi_step (S : Setup r φ κ ε M ν) {j} (huv : u ≠ v) (hu : ℓ u = k + 1) (hv : ℓ v = 0)
    (nu : n u = j + 1) (nv : n v = M) : (FD.pi fun w => ideal φ κ ε ν (ℓ w) (n w)) =
    mix ε (.pi fun w => ideal φ κ ε ν (ℓ w) (update n u j w)) (κ.bind fun K => (ν 0).bind fun z =>
      (FD.pi fun w => ideal φ κ ε ν (update ℓ v k w) (update n u j w)).map fun p =>
        update (update p u (step (tr K (msg (p v))) (p u))) v z) := by
  ext f
  --> f : (V → St) → ℝ  ⊢ ↑… f = ↑(mix ε … …) f
  have e1 := pi_two (μ := fun w => ideal φ κ ε ν (ℓ w) (n w))
    (μ' := fun w => ideal φ κ ε ν (ℓ w) (update n u j w)) huv (by grind)
  --> e1 : ∀ (f : (V → St) → ℝ), ↑(FD.pi fun w => ideal φ κ ε ν (ℓ w) (update n u j w)) f = ↑(FD.pi fun w => ideal φ κ ε ν (ℓ w) (n w)) fun ω => ↑(ideal φ κ ε ν (ℓ u) (update n u j u)) fun a => ↑(ideal φ κ ε ν (ℓ v) (update n u j v)) fun b => f (update (update ω u a) v b)
  have e2 := pi_two (μ := fun w => ideal φ κ ε ν (ℓ w) (n w))
    (μ' := fun w => ideal φ κ ε ν (update ℓ v k w) (update n u j w)) huv (by grind)
  --> e2 : ∀ (f : (V → St) → ℝ), ↑(FD.pi fun w => ideal φ κ ε ν (update ℓ v k w) (update n u j w)) f = ↑(FD.pi fun w => ideal φ κ ε ν (ℓ w) (n w)) fun ω => ↑(ideal φ κ ε ν (update ℓ v k u) (update n u j u)) fun a => ↑(ideal φ κ ε ν (update ℓ v k v) (update n u j v)) fun b => f (update (update ω u a) v b)
  have e3 (ω : V → St) (a b c d) :
      update (update (update (update ω u a) v b) u c) v d = update (update ω u c) v d := by
    ext1; /-> ⊢ update (update (update (update ω u a) v b) u c) v d x✝ = update (update ω u c) v d x✝ -/ grind
  have e4 : ideal φ κ ε ν k M = ν k := by cases k <;> simp only [ideal, S.succ]
  rw [pi_two huv fun _ _ _ => rfl]
  --> ⊢ (… fun ω => ↑(ideal φ κ ε ν (ℓ u) (n u)) fun a => ↑(ideal φ κ ε ν (ℓ v) (n v)) fun b => f (update (update ω u a) v b)) = …
  simp only [mix_apply, FD.bind_apply, FD.map_apply, e1, e2, e3, update_self, update_of_ne huv,
    update_of_ne huv.symm, hu, hv, nu, nv, e4]
  generalize (FD.pi fun w => ideal φ κ ε ν (ℓ w) (n w)) = Q
  --> Q : FD (V → St)
  --> ⊢ (↑Q fun ω => ↑(ideal φ κ ε ν (k + 1) (j + 1)) fun a => ↑(ideal φ κ ε ν 0 M) …) = ((1 - ε) * ↑Q fun ω => ↑(ideal φ κ ε ν (k + 1) j) fun a => ↑(ideal φ κ ε ν 0 M) fun b => f (update (update ω u a) v b)) + ε * ↑κ fun a => ↑(ν 0) fun a_1 => ↑Q fun ω => ↑(ideal φ κ ε ν (k + 1) j) fun a_2 => ↑(ν k) fun b => f (update (update ω u (step (tr a (msg b)) a_2)) v a_1)
  simp only [ideal, node_thin, mix_apply, FD.add, FD.const_mul]
  generalize node φ _ j = N
  --> N : FD St
  --> ⊢ (((1 - ε) * ↑Q fun a => ↑N fun a_1 => ↑(ν 0) fun b => f (update (update a u a_1) v b)) + ε * ↑Q fun a => ↑(N.bind fun p => (slot κ (ν k)).map fun x => step x p) fun a_1 => ↑(ν 0) fun b => f (update (update a u a_1) v b)) = ((1 - ε) * ↑Q fun a => ↑N fun a_1 => ↑(ν 0) fun b => f (update (update a u a_1) v b)) + ε * ↑κ fun a => ↑(ν 0) fun a_1 => ↑Q fun ω => ↑N …
  simp only [slot, FD.bind_apply, FD.map_apply, (ν 0).comm Q, κ.comm Q, (ν 0).comm N, κ.comm N,
    (ν 0).comm (ν k)]

def growth (m : ℝ) : ℕ → ℝ
  | 0 => 1
  | k + 1 => 4 * Real.exp (m * growth m k)

theorem growth_pos (m k) : 0 < growth m k := by cases k <;> unfold growth <;> positivity

theorem le_growth (hε : 0 ≤ ε) (hm : M * ε ≤ m) (k) : 4 * (ε * growth m k + 1) ^ M ≤ growth m (k + 1) := by
  have := growth_pos m k
  --> this : 0 < growth m k
  grw [Real.add_one_le_exp, ← Real.exp_nat_mul, ← mul_assoc, hm, growth]

def nbrs (E : Finset (Sym2 V)) (R : Finset V) (u : V) : Finset V := {w | w ∉ R ∧ s(u, w) ∈ E}

theorem Setup.explore (S : Setup r φ κ ε M ν) (hM : Fintype.card V = M + 1) (hm : M * ε ≤ m)
    (E : Finset (Sym2 V)) (R : Finset V) (ℓ n : V → ℕ) (hE : ∀ a, s(a, a) ∉ E)
    (h0 : ∀ a ∉ R, ℓ a = 0 ∧ n a = M ∧ ∀ b ∉ R, a ≠ b → s(a, b) ∈ E)
    (h1 : ∀ a ∈ R, #(nbrs E R a) ≤ n a ∧ n a ≤ #(nbrs E R a) + #R) :
    Cpl (sys (thin ε κ) (start V φ) E) (.pi fun v => ideal φ κ ε ν (ℓ v) (n v)) (Fits r R ℓ)
      (ε * ∏ a ∈ R, 4 * (ε * growth m (ℓ a) + 1) ^ n a) := by
  have ε0 := S.hε.1
  --> ε0 : 0 ≤ ε
  have b1 (k) : 1 ≤ ε * growth m k + 1 := by nlinarith [growth_pos m k]
  induction E using Finset.strongInduction generalizing R ℓ n with | _ E ih =>
  --> ih : ∀ t ⊂ E, ∀ (R : Finset V) (ℓ n : V → ℕ), (∀ (a : V), s(a, a) ∉ t) → (∀ a ∉ R, ℓ a = 0 ∧ n a = M ∧ ∀ b ∉ R, a ≠ b → s(a, b) ∈ t) → (∀ a ∈ R, #(nbrs t R a) ≤ n a ∧ n a ≤ #(nbrs t R a) + #R) → (sys (thin ε κ) (start V φ) t).Cpl (FD.pi fun v => ideal φ κ ε ν (ℓ v) (n v)) (Fits r R ℓ) (ε * ∏ a ∈ R, 4 * (ε * growth m (ℓ a) + 1) ^ n a)
  by_cases! H : ∀ u, ℓ u ≠ 0 → nbrs E R u = ∅
  --> H : ∀ (u : V), ℓ u ≠ 0 → nbrs E R u = ∅
  · refine ((S.base ((R ×ˢ R).image fun p => s(p.1, p.2)) E fun u v a b => ⟨by grind, ?_⟩).imp
      fun _ _ => Cone.mono).le ?_
    --> u v : V;  a : s(u, v) ∈ E;  b : s(u, v) ∉ image (fun p => s(p.1, p.2)) (R ×ˢ R)  ⊢ ℓ u = 0
    · by_contra hu
      --> hu : ¬ℓ u = 0  ⊢ False
      have : v ∉ nbrs E R u := by simp [H u hu]
      exact b (mem_image.2 ⟨(u, v), mem_product.2 ⟨by grind, by simpa [nbrs, a] using this⟩, rfl⟩)
    --> ⊢ (∑ v, if ℓ v = 0 then 0 else ε * ↑(n v)) + ε * ↑(#(E ∩ image (fun p => s(p.1, p.2)) (R ×ˢ R))) ≤ ε * …
    have c1 : (∑ v, if ℓ v = 0 then 0 else ε * n v) ≤ ∑ v, if v ∈ R then ε * #R else 0 :=
      sum_le_sum fun v _ => by
        --> v : V;  x✝ : v ∈ univ  ⊢ (if ℓ v = 0 then 0 else ε * ↑(n v)) ≤ if v ∈ R then ε * ↑(#R) else 0
        split_ifs with a b b
        --> a : ℓ v = 0;  b : v ∈ R  ⊢ 0 ≤ ε * ↑(#R)
        exacts [by positivity, le_rfl, by gcongr; simpa [H v a] using h1 v b, (a (h0 v b).1).elim]
    have c2 (j : ℕ) : 2 * (j * j) ≤ 4 ^ j := by
      rcases j with _ | j
      --> ⊢ 2 * (0 * 0) ≤ 4 ^ 0
      · simp
      --> ⊢ 2 * ((j + 1) * (j + 1)) ≤ 4 ^ (j + 1)
      have : j + 1 ≤ 2 ^ j := j.lt_two_pow_self
      rw [pow_succ, show 4 ^ j = 2 ^ j * 2 ^ j from mul_pow 2 2 j]
      --> ⊢ 2 * ((j + 1) * (j + 1)) ≤ 2 ^ j * 2 ^ j * 4
      nlinarith
    have c3 : (2 * (#R * #R) : ℝ) ≤ ∏ a ∈ R, 4 * (ε * growth m (ℓ a) + 1) ^ n a :=
      le_trans (by rw [prod_const]; exact_mod_cast c2 _) (prod_le_prod (f := fun _ => 4) (by simp)
        fun a _ => le_mul_of_one_le_right (by simp) (one_le_pow₀ (b1 _)))
    grw [c1, ← c3, inter_subset_right, card_image_le]
    --> ⊢ (∑ v, if v ∈ R then ε * ↑(#R) else 0) + ε * ↑(#(R ×ˢ R)) ≤ ε * (2 * (↑(#R) * ↑(#R)))
    simp only [sum_ite_mem, univ_inter, sum_const, nsmul_eq_mul, card_product, Nat.cast_mul]
    --> ⊢ ↑(#R) * (ε * ↑(#R)) + ε * (↑(#R) * ↑(#R)) ≤ ε * (2 * (↑(#R) * ↑(#R)))
    linarith
  --> H : ∃ u, ℓ u ≠ 0 ∧ (nbrs E R u).Nonempty
  obtain ⟨u, hu, v, hv⟩ := H
  --> u : V;  hu : ℓ u ≠ 0;  v : V;  hv : v ∈ nbrs E R u
  obtain ⟨vR, vE⟩ : v ∉ R ∧ s(u, v) ∈ E := by simpa [nbrs] using hv
  have uR : u ∈ R := by by_contra h; /-> h : u ∉ R  ⊢ False -/ exact hu (h0 u h).1
  have huv := ne_of_mem_of_not_mem uR vR
  --> huv : u ≠ v
  have cu := card_erase_add_one hv
  --> cu : #((nbrs E R u).erase v) + 1 = #(nbrs E R u)
  have nu := h1 u uR
  --> nu : #(nbrs E R u) ≤ n u ∧ n u ≤ #(nbrs E R u) + #R
  obtain ⟨k, hk⟩ := Nat.exists_eq_add_one_of_ne_zero hu
  --> k : ℕ;  hk : ℓ u = k + 1
  obtain ⟨j, hj⟩ := Nat.exists_eq_add_one_of_ne_zero (by omega : n u ≠ 0)
  --> j : ℕ;  hj : n u = j + 1
  obtain ⟨lv, nv, Ev⟩ := h0 v vR
  --> lv : ℓ v = 0;  nv : n v = M;  Ev : ∀ b ∉ R, v ≠ b → s(v, b) ∈ E
  specialize ih _ (erase_ssubset vE)
  --> ih : ∀ (R : Finset V) (ℓ n : V → ℕ), (∀ (a : V), s(a, a) ∉ E.erase s(u, v)) → (∀ a ∉ R, ℓ a = 0 ∧ n a = M ∧ ∀ b ∉ R, a ≠ b → s(a, b) ∈ E.erase s(u, v)) → (∀ a ∈ R, #(nbrs (E.erase s(u, v)) R a) ≤ n a ∧ n a ≤ #(nbrs (E.erase s(u, v)) R a) + #R) → (sys (thin ε κ) (start V φ) (E.erase s(u, v))).Cpl … (Fits r R ℓ) …
  have hE' (a) : s(a, a) ∉ E.erase s(u, v) := mt mem_of_mem_erase (hE a)
  have h0' (a) (ha : a ∉ R) :
      ℓ a = 0 ∧ update n u j a = M ∧ ∀ b ∉ R, a ≠ b → s(a, b) ∈ E.erase s(u, v) := by
    have au := (ne_of_mem_of_not_mem uR ha).symm
    --> au : a ≠ u
    obtain ⟨x, y, z⟩ := h0 a ha
    --> x : ℓ a = 0;  y : n a = M;  z : ∀ b ∉ R, a ≠ b → s(a, b) ∈ E
    exact ⟨x, by simp [au, y], fun b hb hab => by
      --> b : V;  hb : b ∉ R;  hab : a ≠ b
      simp [z b hb hab, au, (ne_of_mem_of_not_mem uR hb).symm]⟩
  have h1' (a) (ha : a ∈ R) : #(nbrs (E.erase s(u, v)) R a) ≤ update n u j a ∧
      update n u j a ≤ #(nbrs (E.erase s(u, v)) R a) + #R := by
    have av := ne_of_mem_of_not_mem ha vR
    --> av : a ≠ v
    by_cases au : a = u
    --> au : a = u
    · have : nbrs (E.erase s(u, v)) R u = (nbrs E R u).erase v := by
        ext w; /-> w : V  ⊢ w ∈ nbrs (E.erase s(u, v)) R u ↔ w ∈ (nbrs E R u).erase v -/ simp [nbrs, huv, and_left_comm]
      rw [au, this, update_self]
      --> ⊢ #((nbrs E R u).erase v) ≤ j ∧ j ≤ #((nbrs E R u).erase v) + #R
      omega
    --> au : ¬a = u
    · simpa [nbrs, au, av] using h1 a ha
  have i1 := ih R ℓ _ hE' h0' h1'
  --> i1 : (sys (thin ε κ) (start V φ) (E.erase s(u, v))).Cpl (FD.pi fun v => ideal φ κ ε ν (ℓ v) (update n u j v)) (Fits r R ℓ) (ε * ∏ a ∈ R, 4 * (ε * growth m (ℓ a) + 1) ^ update n u j a)
  have i2 := ih (insert v R) (update ℓ v k) (update n u j) hE' (fun a ha => by
    --> a : V;  ha : a ∉ insert v R
    --> ⊢ update ℓ v k a = 0 ∧ update n u j a = M ∧ ∀ b ∉ insert v R, a ≠ b → s(a, b) ∈ E.erase s(u, v)
    rw [mem_insert, not_or] at ha
    --> ha : ¬a = v ∧ a ∉ R
    obtain ⟨x, y, z⟩ := h0' a ha.2
    --> x : ℓ a = 0;  y : update n u j a = M;  z : ∀ b ∉ R, a ≠ b → s(a, b) ∈ E.erase s(u, v)
    exact ⟨by simp [ha.1, x], y, fun b hb => z b (mt mem_insert_of_mem hb)⟩) (fun a ha => by
    --> a : V;  ha : a ∈ insert v R
    --> ⊢ #(nbrs (E.erase s(u, v)) (insert v R) a) ≤ update n u j a ∧ update n u j a ≤ #(nbrs (E.erase s(u, v)) (insert v R) a) + #(insert v R)
    have e : nbrs (E.erase s(u, v)) (insert v R) a = (nbrs (E.erase s(u, v)) R a).erase v := by
      ext w; /-> w : V  ⊢ w ∈ nbrs (E.erase s(u, v)) (insert v R) a ↔ w ∈ (nbrs (E.erase s(u, v)) R a).erase v -/ simp only [nbrs, mem_erase, mem_filter_univ, mem_insert, not_or, and_assoc, ne_eq]
    have cR := card_insert_of_notMem vR
    --> cR : #(insert v R) = #R + 1
    rcases mem_insert.1 ha with rfl | ha
    --> ih : ∀ (R : Finset V) (ℓ n : V → ℕ), (∀ (a_1 : V), s(a_1, a_1) ∉ E.erase s(u, a)) → (∀ a_1 ∉ R, ℓ a_1 = 0 ∧ n a_1 = M ∧ ∀ b ∉ R, a_1 ≠ b → s(a_1, b) ∈ E.erase s(u, a)) → (∀ a_1 ∈ R, #(nbrs (E.erase s(u, a)) R a_1) ≤ n a_1 ∧ n a_1 ≤ #(nbrs (E.erase s(u, a)) R a_1) + #R) → (sys (thin ε κ) (start V φ) (E.erase s(u, a))).Cpl … (Fits r R ℓ) …
    --> hv : a ∈ nbrs E R u;  vR : a ∉ R;  vE : s(u, a) ∈ E;  huv : u ≠ a
    --> cu : #((nbrs E R u).erase a) + 1 = #(nbrs E R u);  lv : ℓ a = 0;  nv : n a = M
    --> Ev : ∀ b ∉ R, a ≠ b → s(a, b) ∈ E;  hE' : ∀ (a_1 : V), s(a_1, a_1) ∉ E.erase s(u, a)
    --> h0' : ∀ a_1 ∉ R, ℓ a_1 = 0 ∧ update n u j a_1 = M ∧ ∀ b ∉ R, a_1 ≠ b → s(a_1, b) ∈ E.erase s(u, a)
    --> h1' : ∀ a_1 ∈ R, #(nbrs (E.erase s(u, a)) R a_1) ≤ update n u j a_1 ∧ update n u j a_1 ≤ #(nbrs (E.erase s(u, a)) R a_1) + #R
    --> i1 : (sys (thin ε κ) (start V φ) (E.erase s(u, a))).Cpl … (Fits r R ℓ) …;  ha : a ∈ insert a R
    --> e : nbrs (E.erase s(u, a)) (insert a R) a = (nbrs (E.erase s(u, a)) R a).erase a
    --> cR : #(insert a R) = #R + 1
    --> ⊢ #(nbrs (E.erase s(u, a)) (insert a R) a) ≤ update n u j a ∧ update n u j a ≤ #(nbrs (E.erase s(u, a)) (insert a R) a) + #(insert a R)
    · have : nbrs (E.erase s(u, a)) (insert a R) a = (insert a R)ᶜ := by
        ext w
        --> w : V  ⊢ w ∈ nbrs (E.erase s(u, a)) (insert a R) a ↔ w ∈ (insert a R)ᶜ
        simp only [nbrs, mem_filter_univ, mem_compl, mem_insert, not_or, and_iff_left_iff_imp]
        --> ⊢ ¬w = a ∧ w ∉ R → s(a, w) ∈ E.erase s(u, a)
        exact fun h => (h0' a vR).2.2 w h.2 (Ne.symm h.1)
      have c := card_add_card_compl (insert a R)
      --> c : #(insert a R) + #(insert a R)ᶜ = Fintype.card V
      rw [this, (h0' a vR).2.1]
      --> ⊢ #(insert a R)ᶜ ≤ M ∧ M ≤ #(insert a R)ᶜ + #(insert a R)
      omega
    --> ha : a ∈ R
    · have := h1' a ha
      --> this : #(nbrs (E.erase s(u, v)) R a) ≤ update n u j a ∧ update n u j a ≤ #(nbrs (E.erase s(u, v)) R a) + #R
      rw [e, card_erase_eq_ite]
      --> ⊢ (if v ∈ nbrs (E.erase s(u, v)) R a then #(nbrs (E.erase s(u, v)) R a) - 1 else #(nbrs (E.erase s(u, v)) R a)) ≤ update n u j a ∧ update n u j a ≤ (if v ∈ nbrs (E.erase s(u, v)) R a then #(nbrs (E.erase s(u, v)) R a) - 1 else #(nbrs (E.erase s(u, v)) R a)) + #(insert v R)
      split_ifs <;> omega)
  --> i2 : (sys (thin ε κ) (start V φ) (E.erase s(u, v))).Cpl (FD.pi fun v_1 => ideal φ κ ε ν (update ℓ v k v_1) (update n u j v_1)) (Fits r (insert v R) (update ℓ v k)) (ε * ∏ a ∈ insert v R, 4 * (ε * growth m (update ℓ v k a) + 1) ^ update n u j a)
  rw [← insert_erase vE, sys_thin (notMem_erase _ _), S.pi_step huv hk lv hj nv]
  --> ⊢ (mix ε (sys (thin ε κ) (start V φ) (E.erase s(u, v))) (κ.bind fun K => (sys (thin ε κ) (start V φ) (E.erase s(u, v))).map (op s(u, v) K))).Cpl (mix ε (FD.pi fun w => ideal φ κ ε ν (ℓ w) (update n u j w)) (κ.bind fun K => (ν 0).bind fun z => (FD.pi fun w => ideal φ κ ε ν (update ℓ v k w) (update n u j w)).map fun p => update (update p u (step (tr K (msg (p v))) (p u))) v z)) (Fits r R ℓ) …
  refine (i1.mix (.sample S.hκ fun K hK => ?_) ε0 S.hε.2 (e' := ε * ∏ a ∈ insert v R,
    4 * (ε * growth m (update ℓ v k a) + 1) ^ update n u j a)).le ?_
  --> K : Ker;  hK : Ok r K
  --> ⊢ (… (op s(u, v) K)).Cpl ((ν 0).bind …) (Fits r R ℓ) (ε * ∏ a ∈ insert v R, 4 * (ε * growth m (update ℓ v k a) + 1) ^ update n u j a)
  · have e (Q : FD (Arr V)) : Q = (ν 0).bind fun _ => Q := by ext; /-> f✝ : Arr V → ℝ  ⊢ ↑Q f✝ = ↑((ν 0).bind fun x => Q) f✝ -/ simp
    --> e : ∀ (Q : FD (Arr V)), Q = (ν 0).bind fun x => Q
    rw [e (FD.map _ _)]
    --> ⊢ ((ν 0).bind fun x => … (op s(u, v) K)).Cpl … (Fits r R ℓ) …
    exact .sample (S.good 0) fun z hz => i2.map fun W p h => h.graft S.hr uR vR hk lv hK hz
  --> ⊢ ε * ∏ a ∈ R, 4 * (ε * growth m (ℓ a) + 1) ^ update n u j a + ε * (ε * ∏ a ∈ insert v R, 4 * (ε * growth m (update ℓ v k a) + 1) ^ update n u j a) ≤ ε * …
  have := i1.nonneg
  --> this : 0 ≤ ε * ∏ a ∈ R, 4 * (ε * growth m (ℓ a) + 1) ^ update n u j a
  have p1 : ∏ a ∈ R, 4 * (ε * growth m (update ℓ v k a) + 1) ^ update n u j a
      = ∏ a ∈ R, 4 * (ε * growth m (ℓ a) + 1) ^ update n u j a :=
    prod_congr rfl fun a ha => by rw [update_of_ne (ne_of_mem_of_not_mem ha vR)]
  have p2 : ∏ a ∈ R, 4 * (ε * growth m (ℓ a) + 1) ^ n a
      = (ε * growth m (k + 1) + 1) * ∏ a ∈ R, 4 * (ε * growth m (ℓ a) + 1) ^ update n u j a := by
    rw [← mul_prod_erase _ _ uR, ← mul_prod_erase _ _ uR, update_self, hj, hk, ← mul_assoc]
    --> ⊢ 4 * (ε * growth m (k + 1) + 1) ^ (j + 1) * ∏ x ∈ R.erase u, 4 * (ε * growth m (ℓ x) + 1) ^ n x = (ε * growth m (k + 1) + 1) * (4 * (ε * growth m (k + 1) + 1) ^ j) * ∏ x ∈ R.erase u, 4 * (ε * growth m (ℓ x) + 1) ^ update n u j x
    exact congrArg₂ _ (by ring) (prod_congr rfl fun a ha => by rw [update_of_ne (ne_of_mem_erase ha)])
  rw [prod_insert vR, p1, p2, update_self, update_of_ne huv.symm, nv]
  --> ⊢ … + ε * (ε * (4 * (ε * growth m k + 1) ^ M * ∏ a ∈ R, 4 * (ε * growth m (ℓ a) + 1) ^ update n u j a)) ≤ ε * ((ε * growth m (k + 1) + 1) * ∏ a ∈ R, 4 * (ε * growth m (ℓ a) + 1) ^ update n u j a)
  linarith [mul_le_mul_of_nonneg_left (le_growth ε0 hm k) (mul_nonneg ε0 this)]

end
end GT.Low

end

section -- Low.Path


/-! The cavity map does not expand a relative norm on Stieltjes transforms. So a nearly fixed point
stays nearly fixed along the interpolation. -/

namespace GT.Low
open Finset Function FD Filter Topology

noncomputable section

def Slow (m : ℝ → FD ℝ) (t e c : ℝ) : Prop := |deriv (m · (pr c)) t| ≤ e * m t (vr c)

variable {m σ : ℝ → FD ℝ} {φ ρ : FD ℝ} {t e c r ε : ℝ}

theorem smooth_run (h : Smooth σ) (p₀) : ∀ n, Smooth fun s => run (σ s) p₀ n
  | 0 => .const _
  | n + 1 => (smooth_run h p₀ n).bind fun _ => h.map _

theorem deriv_run (h : Smooth σ) (p₀) (n : ℕ) (f) : deriv (fun s => run (σ s) p₀ (n + 1) f) t
    = (n + 1) * run (σ t) p₀ n fun p => deriv (σ · fun y => f (step y p)) t := by
  induction n generalizing f with
  --> ⊢ deriv (fun s => ↑(run (σ s) p₀ (0 + 1)) f) t = (↑0 + 1) * ↑(run (σ t) p₀ 0) …
  | zero => simp [run]
  | succ n ih =>
    --> ih : ∀ (f : St → ℝ), deriv (fun s => ↑(run (σ s) p₀ (n + 1)) f) t = (↑n + 1) * ↑(run (σ t) p₀ n) fun p => deriv (fun x => ↑(σ x) fun y => f (step y p)) t
    --> ⊢ deriv (fun s => ↑(run (σ s) p₀ (n + 1 + 1)) f) t = (↑(n + 1) + 1) * ↑(run (σ t) p₀ (n + 1)) …
    have (p : St) : deriv (σ · fun y => σ t fun z => f (step z (step y p))) t
        = σ t fun z => deriv (σ · fun y => f (step y (step z p))) t := by
      rw [← ((σ t).hasDerivAt fun z => h.has _ t).deriv]
      --> ⊢ … = deriv (fun s => ↑(σ t) fun z => ↑(σ s) fun y => f (step y (step z p))) t
      congr! 2 with s
      --> ⊢ (↑(σ x✝) …) = ↑(σ t) fun z => ↑(σ x✝) fun y => f (step y (step z p))
      rw [(σ t).comm]
      --> ⊢ … = ↑(σ x✝) fun b => ↑(σ t) fun a => f (step b (step a p))
      exact FD.congr _ fun y => by simp only [step_comm y]
    refine ((smooth_run h p₀ (n + 1)).deriv_bind (fun p => h.map (step · p)) f t).trans ?_
    --> ⊢ (deriv (fun x => ↑(run (σ x) p₀ (n + 1)) fun a => ↑((σ t).map fun x => step x a) f) t + ↑(run (σ t) p₀ (n + 1)) fun a => deriv (fun x => ↑((σ x).map fun x => step x a) f) t) = …
    simp only [ih, FD.map_apply, this]
    --> ⊢ (((↑n + 1) * ↑(run (σ t) p₀ n) fun p => ↑(σ t) fun z => deriv (fun x => ↑(σ x) fun y => f (step y (step z p))) t) + ↑(run (σ t) p₀ (n + 1)) fun a => deriv (fun x => ↑(σ x) fun a_1 => f (step a_1 a)) t) = (↑(n + 1) + 1) * ↑(run (σ t) p₀ (n + 1)) fun a => deriv (fun x => ↑(σ x) fun a_1 => f (step a_1 a)) t
    rw [run_succ]
    --> ⊢ (… + ↑(run (σ t) p₀ n) fun p => ↑(σ t) fun y => deriv (fun x => ↑(σ x) fun a => f (step a (step y p))) t) = (↑(n + 1) + 1) * ↑(run (σ t) p₀ n) fun p => ↑(σ t) fun y => deriv (fun x => ↑(σ x) fun a => f (step a (step y p))) t
    push_cast
    --> ⊢ (… + ↑(run (σ t) p₀ n) fun p => ↑(σ t) fun z => deriv (fun x => ↑(σ x) fun y => f (step y (step z p))) t) = (↑n + 1 + 1) * ↑(run (σ t) p₀ n) fun p => ↑(σ t) fun z => deriv (fun x => ↑(σ x) fun y => f (step y (step z p))) t
    ring

theorem Slow.affine (h : Slow m t e c) (hm : Smooth m) (hp : ∀ᶠ s in 𝓝 t, (m s).On (0 ≤ ·))
    (he : 0 ≤ e) {f g : ℝ → ℝ} (a b : ℝ) (hf : ∀ y, 0 ≤ y → f y = a + b * pr c y)
    (hg : ∀ y, 0 ≤ y → |b| * vr c y ≤ g y) : |deriv (m · f) t| ≤ e * m t g := by
  have : (m · f) =ᶠ[𝓝 t] fun s => a + b * m s (pr c) := hp.mono fun s hs => by
    --> s : ℝ;  hs : (m s).On fun x => 0 ≤ x  ⊢ (fun x => ↑(m x) f) s = (fun s => a + b * ↑(m s) (pr c)) s
    simp only [hs.congr hf, FD.add, FD.const, FD.const_mul]
  rw [this.deriv_eq, (((hm.has _ t).const_mul b).const_add a).deriv, abs_mul]
  --> ⊢ |b| * |deriv (fun x => ↑(m x) (pr c)) t| ≤ e * ↑(m t) g
  grw [show _ ≤ _ from h, ← hp.self_of_nhds.mono hg, FD.const_mul, mul_left_comm]

theorem Slow.bind {α} {μ : FD α} {p} {k : ℝ → α → FD ℝ} (hμ : μ.On p) (hk : ∀ a, Smooth (k · a))
    (h : ∀ a, p a → Slow (k · a) t e c) : Slow (fun s => μ.bind (k s)) t e c := by
  simp only [Slow, FD.bind_apply]
  --> ⊢ |deriv (fun x => ↑μ fun a => ↑(k x a) (pr c)) t| ≤ e * ↑μ fun a => ↑(k t a) (vr c)
  rw [(μ.hasDerivAt fun a => (hk a).has _ t).deriv, ← FD.const_mul]
  --> ⊢ |↑μ fun a => deriv (fun x => ↑(k x a) (pr c)) t| ≤ ↑μ fun a => e * ↑(k t a) (vr c)
  exact hμ.abs_mono h

theorem slow_tr (hm : Smooth m) (hp : ∀ᶠ s in 𝓝 t, (m s).On (0 ≤ ·)) (he : 0 ≤ e)
    (h : ∀ c, 0 ≤ c → Slow m t e c) {K : Ker} (hK : 0 ≤ K) (hc : 0 ≤ c) :
    Slow (fun s => (m s).map (tr K)) t e c := by
  obtain ⟨a, l⟩ := K
  --> a l : ℝ;  hK : 0 ≤ (a, l)  ⊢ Slow (fun s => (m s).map (tr (a, l))) t e c
  obtain ⟨(ha : 0 ≤ a), (hl : 0 ≤ l)⟩ := hK
  --> ha : 0 ≤ a;  hl : 0 ≤ l
  refine (h ((a + l * c) / (1 + a * c)) (by positivity)).affine hm hp he (a / (1 + a * c))
    ((l - a ^ 2) / (1 + a * c) ^ 2) (fun y hy => ?_) fun y hy => ?_
  --> y : ℝ;  hy : 0 ≤ y
  --> ⊢ ↑((fun a_1 => FD.pure (tr (a, l) a_1)) y) (pr c) = a / (1 + a * c) + (l - a ^ 2) / (1 + a * c) ^ 2 * pr ((a + l * c) / (1 + a * c)) y
  · simp only [FD.pure_apply, pr, tr]
    --> ⊢ (a + l * y) / (1 + a * y) / (1 + c * ((a + l * y) / (1 + a * y))) = a / (1 + a * c) + (l - a ^ 2) / (1 + a * c) ^ 2 * (y / (1 + (a + l * c) / (1 + a * c) * y))
    field_simp
    --> ⊢ (a + l * y) * (1 + a * c) * (1 + a * c + y * (a + l * c)) = (1 + a * y + (a + l * y) * c) * (a * (1 + a * c + y * (a + l * c)) + y * (l - a ^ 2))
    ring
  --> y : ℝ;  hy : 0 ≤ y
  --> ⊢ |(l - a ^ 2) / (1 + a * c) ^ 2| * vr ((a + l * c) / (1 + a * c)) y ≤ ↑((fun a_1 => FD.pure (tr (a, l) a_1)) y) (vr c)
  · simp only [FD.pure_apply, vr, tr, abs_div, abs_sq]
    --> ⊢ |l - a ^ 2| / (1 + a * c) ^ 2 * (y / (1 + (a + l * c) / (1 + a * c) * y) ^ 2) ≤ (a + l * y) / (1 + a * y) / (1 + c * ((a + l * y) / (1 + a * y))) ^ 2
    grw [abs_sub, abs_sq, abs_of_nonneg hl]
    --> ⊢ (l + a ^ 2) / (1 + a * c) ^ 2 * … ≤ …
    refine le_of_le_of_eq (le_add_of_nonneg_right
      (by positivity : 0 ≤ (a + a * l * y ^ 2) / (1 + a * y + c * (a + l * y)) ^ 2)) ?_
    --> ⊢ … + (a + a * l * y ^ 2) / (1 + a * y + c * (a + l * y)) ^ 2 = …
    field_simp
    --> ⊢ (l + a ^ 2) * y * (1 + a * y + c * (a + l * y)) ^ 2 + a * (1 + a * c + y * (a + l * c)) ^ 2 * (1 + l * y ^ 2) = (1 + a * c + y * (a + l * c)) ^ 2 * (1 + a * y) * (a + l * y)
    ring

theorem slow_run (hm : Smooth σ) (hp : ∀ᶠ s in 𝓝 t, (σ s).On (0 ≤ ·)) (he : 0 ≤ e)
    (h : ∀ c ∈ Set.Icc 0 1, Slow σ t e c) {μ : ℝ} (hμ : 1 ≤ μ) (hc : 0 ≤ c) (n : ℕ) :
    Slow (fun s => (run (σ s) (μ, 1) n).map msg) t e c := by
  simp only [Slow, FD.map_apply]
  --> ⊢ |deriv (fun x => ↑(run (σ x) (μ, 1) n) fun a => pr c (msg a)) t| ≤ e * ↑(run (σ t) (μ, 1) n) fun a => vr c (msg a)
  rcases n with _ | n
  --> ⊢ |deriv (fun x => ↑(run (σ x) (μ, 1) 0) fun a => pr c (msg a)) t| ≤ e * ↑(run (σ t) (μ, 1) 0) fun a => vr c (msg a)
  · simp only [run, deriv_const', abs_zero, FD.pure_apply, vr, msg]
    --> ⊢ 0 ≤ e * (1 / μ / (1 + c * (1 / μ)) ^ 2)
    positivity
  --> ⊢ |deriv (fun x => ↑(run (σ x) (μ, 1) (n + 1)) fun a => pr c (msg a)) t| ≤ e * ↑(run (σ t) (μ, 1) (n + 1)) fun a => vr c (msg a)
  have inv := on_run (I := fun p => Good p ∧ μ ≤ p.1 ∧ p.1 ≤ μ + p.2 * (p.2 - 1)) (p₀ := (μ, 1))
    hp.self_of_nhds (by simp [Good, hμ]) fun p y ⟨h1, h2, h3⟩ hy =>
      ⟨h1.step hy, by constructor <;> simp only [step] <;> nlinarith [h1.1]⟩
  --> inv : ∀ (n : ℕ), (run (σ t) (μ, 1) n).On fun p => Good p ∧ μ ≤ p.1 ∧ p.1 ≤ μ + p.2 * (p.2 - 1)
  let F (p : St) := (2 * μ - p.1 + p.2 ^ 2) / (p.1 + c * p.2) ^ 2
  let G (p : St) := p.2 / (p.1 + c * p.2) ^ 2
  have m1 := mecke (σ := σ t) (p₀ := (μ, 1)) (T := fun p => p.2 - 1) (t := fun y => y) (by simp)
    (fun y p => by simp only [step]; ring) n F
  --> m1 : (↑(run (σ t) (μ, 1) (n + 1)) fun p => (p.2 - 1) * F p) = (↑n + 1) * ↑(run (σ t) (μ, 1) n) fun p => ↑(σ t) fun y => y * F (step y p)
  have m2 := mecke (σ := σ t) (p₀ := (μ, 1)) (T := fun p => p.2 ^ 2 - 1 - 2 * (p.1 - μ))
    (t := fun y => y ^ 2) (by simp) (fun y p => by simp only [step]; ring) n G
  --> m2 : (↑(run (σ t) (μ, 1) (n + 1)) fun p => (p.2 ^ 2 - 1 - 2 * (p.1 - μ)) * G p) = (↑n + 1) * ↑(run (σ t) (μ, 1) n) fun p => ↑(σ t) fun y => y ^ 2 * G (step y p)
  rw [deriv_run hm, abs_mul, abs_of_pos n.cast_add_one_pos]
  --> ⊢ (↑n + 1) * |↑(run (σ t) (μ, 1) n) fun p => deriv (fun x => ↑(σ x) fun y => pr c (msg (step y p))) t| ≤ …
  calc _ ≤ (n + 1) * run (σ t) (μ, 1) n fun p =>
          e * σ t fun y => y * F (step y p) - y ^ 2 * G (step y p) := by
        gcongr
        --> ⊢ |↑(run (σ t) (μ, 1) n) fun p => deriv (fun x => ↑(σ x) fun y => pr c (msg (step y p))) t| ≤ ↑(run (σ t) (μ, 1) n) fun p => e * ↑(σ t) fun y => y * F (step y p) - y ^ 2 * G (step y p)
        refine (inv n).abs_mono fun ⟨A, B⟩ ⟨h1, h2, h3⟩ => ?_
        --> x✝¹ : St;  A B : ℝ;  x✝ : Good (A, B) ∧ μ ≤ (A, B).1 ∧ (A, B).1 ≤ μ + (A, B).2 * ((A, B).2 - 1)
        --> h1 : Good (A, B);  h2 : μ ≤ (A, B).1;  h3 : (A, B).1 ≤ μ + (A, B).2 * ((A, B).2 - 1)
        --> ⊢ |deriv (fun x => ↑(σ x) fun y => pr c (msg (step y (A, B)))) t| ≤ e * ↑(σ t) fun y => y * F (step y (A, B)) - y ^ 2 * G (step y (A, B))
        have hA : 0 < A := h1.pos1
        obtain ⟨hB, hAB⟩ := h1
        --> hB : 1 ≤ (A, B).2;  hAB : (A, B).2 ≤ (A, B).1
        simp only at h2 h3 hB hAB
        --> h2 : μ ≤ A;  h3 : A ≤ μ + B * (B - 1);  hB : 1 ≤ B;  hAB : B ≤ A
        refine (h ((B + c) / (A + c * B)) ⟨by positivity,
          div_le_one_of_le₀ (by nlinarith) (by positivity)⟩).affine hm hp he (B / (A + c * B))
          ((A - B ^ 2) / (A + c * B) ^ 2) (fun y hy => ?_) fun y hy => ?_
        --> y : ℝ;  hy : 0 ≤ y
        --> ⊢ pr c (msg (step y (A, B))) = B / (A + c * B) + (A - B ^ 2) / (A + c * B) ^ 2 * pr ((B + c) / (A + c * B)) y
        · simp only [pr, msg, step]
          --> ⊢ (B + y) / (A + y * B) / (1 + c * ((B + y) / (A + y * B))) = B / (A + c * B) + (A - B ^ 2) / (A + c * B) ^ 2 * (y / (1 + (B + c) / (A + c * B) * y))
          field_simp
          --> ⊢ (B + y) * (A + B * c) * (A + B * c + y * (B + c)) = (A + B * y + (B + y) * c) * (B * (A + B * c + y * (B + c)) + y * (A - B ^ 2))
          ring
        --> y : ℝ;  hy : 0 ≤ y  ⊢ |(A - B ^ 2) / (A + c * B) ^ 2| * vr ((B + c) / (A + c * B)) y ≤ …
        · simp only [vr, F, G, step, abs_div, abs_sq]
          --> ⊢ |A - B ^ 2| / (A + c * B) ^ 2 * (y / (1 + (B + c) / (A + c * B) * y) ^ 2) ≤ y * ((2 * μ - (A + y * B) + (B + y) ^ 2) / (A + y * B + c * (B + y)) ^ 2) - y ^ 2 * ((B + y) / (A + y * B + c * (B + y)) ^ 2)
          grw [show |A - B ^ 2| ≤ 2 * μ - A + B ^ 2 from abs_le.2 ⟨by linarith, by linarith⟩]
          --> ⊢ (2 * μ - A + B ^ 2) / (A + c * B) ^ 2 * … ≤ …
          refine le_of_eq ?_
          --> ⊢ (2 * μ - A + B ^ 2) / (A + c * B) ^ 2 * (y / (1 + (B + c) / (A + c * B) * y) ^ 2) = y * ((2 * μ - (A + y * B) + (B + y) ^ 2) / (A + y * B + c * (B + y)) ^ 2) - y ^ 2 * ((B + y) / (A + y * B + c * (B + y)) ^ 2)
          field_simp
          --> ⊢ (2 * μ - A + B ^ 2) * y * (A + B * y + c * (B + y)) ^ 2 = y * (A + B * c + y * (B + c)) ^ 2 * (2 * μ - (A + B * y) + (B + y) ^ 2 - y * (B + y))
          ring
    _ = e * run (σ t) (μ, 1) (n + 1) fun p =>
          (p.2 - 1) * F p - (p.2 ^ 2 - 1 - 2 * (p.1 - μ)) * G p := by
        simp only [FD.const_mul, FD.sub, m1, m2]
        --> ⊢ (↑n + 1) * (e * ((↑(run (σ t) (μ, 1) n) fun a => ↑(σ t) fun a_1 => a_1 * F (step a_1 a)) - ↑(run (σ t) (μ, 1) n) fun a => ↑(σ t) fun a_1 => a_1 ^ 2 * G (step a_1 a))) = e * (((↑n + 1) * ↑(run (σ t) (μ, 1) n) fun a => ↑(σ t) fun a_1 => a_1 * F (step a_1 a)) - (↑n + 1) * ↑(run (σ t) (μ, 1) n) fun a => ↑(σ t) fun a_1 => a_1 ^ 2 * G (step a_1 a))
        ring
    _ ≤ _ := by
        gcongr
        --> ⊢ (↑(run (σ t) (μ, 1) (n + 1)) …) ≤ …
        refine (inv _).mono fun ⟨A, B⟩ ⟨h1, h2, h3⟩ => ?_
        --> x✝¹ : St;  A B : ℝ;  x✝ : Good (A, B) ∧ μ ≤ (A, B).1 ∧ (A, B).1 ≤ μ + (A, B).2 * ((A, B).2 - 1)
        --> h1 : Good (A, B);  h2 : μ ≤ (A, B).1;  h3 : (A, B).1 ≤ μ + (A, B).2 * ((A, B).2 - 1)
        --> ⊢ ((A, B).2 - 1) * F (A, B) - ((A, B).2 ^ 2 - 1 - 2 * ((A, B).1 - μ)) * G (A, B) ≤ vr c (msg (A, B))
        have hA : 0 < A := h1.pos1
        have hB : 0 < B := h1.pos2
        have : vr c (msg (A, B)) = A * B / (A + c * B) ^ 2 := by simp only [vr, msg]; /-> ⊢ B / A / (1 + c * (B / A)) ^ 2 = A * B / (A + c * B) ^ 2 -/ field_simp
        simp only [this, F, G, ← mul_div_assoc, ← sub_div] at h3 ⊢
        --> h3 : A ≤ μ + B * (B - 1)
        --> ⊢ ((B - 1) * (2 * μ - A + B ^ 2) - (B ^ 2 - 1 - 2 * (A - μ)) * B) / (A + c * B) ^ 2 ≤ A * B / (A + c * B) ^ 2
        gcongr
        --> ⊢ (B - 1) * (2 * μ - A + B ^ 2) - (B ^ 2 - 1 - 2 * (A - μ)) * B ≤ A * B
        linarith

theorem pr_mul (c s y : ℝ) : pr c (s * y) = s * pr (c * s) y := by
  simp only [pr, mul_assoc, mul_div_assoc]

theorem vr_mul (c s y : ℝ) : vr c (s * y) = s * vr (c * s) y := by
  simp only [vr, mul_assoc, mul_div_assoc]

theorem pr_mul_le {s y : ℝ} (hc : 0 ≤ c) (hs : 0 < s) (hy : 0 ≤ y) :
    pr c (s * y) ≤ pr c y + (s - 1) * vr c y ∧ pr c y + (1 - s⁻¹) * vr c y ≤ pr c (s * y) := by
  have : 0 ≤ c * y ^ 2 * (s - 1) ^ 2 / (1 + c * y) ^ 2 / (1 + c * (s * y)) := by positivity
  refine ⟨(le_add_of_nonneg_right this).trans_eq ?_,
    (le_add_of_nonneg_right
      (by positivity : 0 ≤ y * (s - 1) ^ 2 / s / (1 + c * y) ^ 2 / (1 + c * (s * y)))).trans_eq ?_⟩ <;>
  · unfold pr vr
    field_simp
    ring

theorem characteristic (hm : Smooth m) (hp : ∀ s ∈ Set.Icc 0 1, (m s).On (0 ≤ ·))
    (ht : t ∈ Set.Icc 0 1) {θ e : ℝ → ℝ} {sg : ℝ} (hsg : sg = 1 ∨ sg = -1)
    (hθ : ∀ s ∈ Set.Icc 0 t, 0 ≤ θ s ∧ HasDerivAt θ (sg * e s * θ s) s)
    (h : ∀ s ∈ Set.Ioo 0 t, ∀ c, 0 ≤ c → Slow m s (e s) c) (hc : 0 ≤ c) :
    sg * m 0 (fun y => pr c (θ 0 * y)) ≤ sg * m t fun y => pr c (θ t * y) := by
  have ab {s} (hs : s ∈ Set.Icc 0 1) (f : ℝ → ℝ) : m s (fun y => f |y|) = m s f :=
    (hp s hs).congr fun y hy => by rw [abs_of_nonneg hy]
  rw [← ab ht, ← ab (s := 0) (by simp)]
  --> ⊢ (sg * ↑(m 0) fun y => pr c (θ 0 * |y|)) ≤ sg * ↑(m t) fun y => pr c (θ t * |y|)
  refine le_of_deriv (f := fun s => sg * m s fun y => pr c (θ s * |y|)) ht.1
    (fun s hs => (hm s (fun s y => pr c (θ s * |y|))
    (fun y => sg * e s * θ s * vr (c * θ s) |y|) fun y => ?_).const_mul sg) fun s hs => ?_
  --> s : ℝ;  hs : s ∈ Set.Icc 0 t;  y : ℝ
  --> ⊢ HasDerivAt (fun x => pr c (θ x * |y|)) (sg * e s * θ s * vr (c * θ s) |y|) s
  · obtain ⟨h0, h1⟩ := hθ s hs
    --> h0 : 0 ≤ θ s;  h1 : HasDerivAt θ (sg * e s * θ s) s
    have := h1.mul_const |y|
    --> this : HasDerivAt (fun y_1 => θ y_1 * |y|) (sg * e s * θ s * |y|) s
    refine (this.fun_div ((this.const_mul c).const_add 1) (by positivity)).congr_deriv ?_
    --> ⊢ (sg * e s * θ s * |y| * (1 + c * (θ s * |y|)) - θ s * |y| * (c * (sg * e s * θ s * |y|))) / (1 + c * (θ s * |y|)) ^ 2 = sg * e s * θ s * vr (c * θ s) |y|
    unfold vr
    --> ⊢ … = sg * e s * θ s * (|y| / (1 + c * θ s * |y|) ^ 2)
    ring
  --> s : ℝ;  hs : s ∈ Set.Ioo 0 t
  --> ⊢ 0 ≤ sg * (deriv (fun x => ↑(m x) fun y => pr c (θ s * |y|)) s + ↑(m s) fun y => sg * e s * θ s * vr (c * θ s) |y|)
  · have h0 := (hθ s ⟨hs.1.le, hs.2.le⟩).1
    --> h0 : 0 ≤ θ s
    have hn := Icc_mem_nhds hs.1 (hs.2.trans_le ht.2)
    --> hn : Set.Icc 0 1 ∈ 𝓝 s
    have : (m · fun y => pr c (θ s * |y|)) =ᶠ[𝓝 s] fun x => θ s * m x (pr (c * θ s)) :=
      mem_of_superset hn fun x hx => by simp only [Set.mem_ofPred, pr_mul, FD.const_mul, ab hx]
    rw [this.deriv_eq, ((hm.has _ s).const_mul _).deriv, FD.const_mul, ab (mem_of_mem_nhds hn)]
    --> ⊢ 0 ≤ sg * (θ s * deriv (fun x => ↑(m x) (pr (c * θ s))) s + sg * e s * θ s * ↑(m s) (vr (c * θ s)))
    obtain ⟨h1, h2⟩ := abs_le.1 (h s hs _ (mul_nonneg hc h0))
    --> h1 : -(e s * ↑(m s) (vr (c * θ s))) ≤ deriv (fun x => ↑(m x) (pr (c * θ s))) s
    --> h2 : deriv (fun x => ↑(m x) (pr (c * θ s))) s ≤ e s * ↑(m s) (vr (c * θ s))
    rcases hsg with rfl | rfl <;>
      linarith [mul_le_mul_of_nonneg_left h1 h0, mul_le_mul_of_nonneg_left h2 h0]

/-- `σ` is within `r` of `ρ`, for messages up to `b`. -/
def Near (σ ρ : FD ℝ) (r b : ℝ) : Prop := ∀ c ∈ Set.Icc 0 b, |σ (pr c) - ρ (pr c)| ≤ r * ρ (vr c)

theorem drift (hm : Smooth m) (hp : ∀ s ∈ Set.Icc 0 1, (m s).On (0 ≤ ·)) (hρ : ρ.On (0 ≤ ·))
    (hr : 0 < r) (ht : t ∈ Set.Icc 0 (1 - 2 * r)) (h0 : Near (m 0) ρ r 2)
    (h : ∀ s ∈ Set.Ioo 0 t, ∀ c, 0 ≤ c → Slow m s (r / (1 - s - r) / (1 - s)) c) :
    Near (m t) ρ (r / (1 - t - r)) 1 := by
  intro c ⟨hc, hc1⟩
  --> c : ℝ;  hc : 0 ≤ c;  hc1 : c ≤ 1  ⊢ |↑(m t) (pr c) - ↑ρ (pr c)| ≤ r / (1 - t - r) * ↑ρ (vr c)
  obtain ⟨t0, t1⟩ := ht
  --> t0 : 0 ≤ t;  t1 : t ≤ 1 - 2 * r
  have a1 : 0 < 1 - t := by linarith
  have a2 : 0 < 1 - t - r := by linarith
  have a3 : 0 < 1 - r := by linarith
  let θ (s : ℝ) := (1 - s - r) / (1 - s) * ((1 - t) / (1 - t - r))
  have θt : θ t = 1 := by simp only [θ]; /-> ⊢ (1 - t - r) / (1 - t) * ((1 - t) / (1 - t - r)) = 1 -/ field_simp
  have hθ (s) (hs : s ∈ Set.Icc 0 t) :
      0 < θ s ∧ HasDerivAt θ (-1 * (r / (1 - s - r) / (1 - s)) * θ s) s := by
    have b1 : 0 < 1 - s := by linarith [hs.2]
    have b2 : 0 < 1 - s - r := by linarith [hs.2]
    have := (hasDerivAt_id' s).const_sub 1
    --> this : HasDerivAt (fun x => 1 - x) (-1) s
    refine ⟨by positivity, (((this.sub_const r).fun_div this b1.ne').mul_const _).congr_deriv ?_⟩
    --> ⊢ (-1 * (1 - s) - (1 - s - r) * -1) / (1 - s) ^ 2 * ((1 - t) / (1 - t - r)) = -1 * (r / (1 - s - r) / (1 - s)) * θ s
    simp only [θ]
    --> ⊢ … = -1 * (r / (1 - s - r) / (1 - s)) * ((1 - s - r) / (1 - s) * ((1 - t) / (1 - t - r)))
    field_simp
    --> ⊢ -(1 - s) - -(1 - s - r) = -r
    ring
  have up := characteristic hm hp ⟨t0, by linarith⟩ (.inr rfl)
    (fun s hs => (hθ s hs).imp_left le_of_lt) h hc
  --> up : (-1 * ↑(m 0) fun y => pr c (θ 0 * y)) ≤ -1 * ↑(m t) fun y => pr c (θ t * y)
  have lo := characteristic (θ := fun s => (θ s)⁻¹) hm hp ⟨t0, by linarith⟩ (.inl rfl)
    (fun s hs => by
      --> s : ℝ;  hs : s ∈ Set.Icc 0 t
      --> ⊢ 0 ≤ (θ s)⁻¹ ∧ HasDerivAt (fun s => (θ s)⁻¹) (1 * (r / (1 - s - r) / (1 - s)) * (θ s)⁻¹) s
      obtain ⟨h1, h2⟩ := hθ s hs
      --> h1 : 0 < θ s;  h2 : HasDerivAt θ (-1 * (r / (1 - s - r) / (1 - s)) * θ s) s
      exact ⟨by positivity, (h2.fun_inv h1.ne').congr_deriv (by field_simp)⟩) h hc
  --> lo : (1 * ↑(m 0) fun y => pr c ((θ 0)⁻¹ * y)) ≤ 1 * ↑(m t) fun y => pr c ((θ t)⁻¹ * y)
  have θ1 : 1 ≤ θ 0 := by simp only [θ, sub_zero]; field_simp; /-> ⊢ 1 - t - r ≤ (1 - r) * (1 - t) -/ nlinarith
  have θ2 : θ 0 ≤ 2 := by simp only [θ, sub_zero]; field_simp; /-> ⊢ (1 - r) * (1 - t) ≤ (1 - t - r) * 2 -/ nlinarith
  have res {s : ℝ} (s0 : 0 ≤ s) (s2 : s ≤ 2) : |m 0 (fun y => pr c (s * y)) -
      ρ (fun y => pr c (s * y))| ≤ r * ρ fun y => vr c (s * y) := by
    simp only [pr_mul, vr_mul, FD.const_mul, ← mul_sub, abs_mul, abs_of_nonneg s0]
    --> ⊢ s * |↑(m 0) (pr (c * s)) - ↑ρ (pr (c * s))| ≤ r * (s * ↑ρ (vr (c * s)))
    grw [h0 _ ⟨mul_nonneg hc s0, by nlinarith⟩, mul_left_comm]
  have e1 : r / (1 - t - r) = (1 - r)⁻¹ * θ 0 - 1 := by simp only [θ]; field_simp; /-> ⊢ r * (1 - r) * (1 - 0) = (1 - t) * (1 - 0 - r) - (1 - t - r) * (1 - r) * (1 - 0) -/ ring
  have r1 := (abs_le.1 (res (by linarith) θ2)).2
  --> r1 : ((↑(m 0) fun y => pr c (θ 0 * y)) - ↑ρ fun y => pr c (θ 0 * y)) ≤ r * ↑ρ fun y => vr c (θ 0 * y)
  have r2 := (abs_le.1 (res (by positivity) ((inv_le_one_of_one_le₀ θ1).trans one_le_two))).1
  --> r2 : -(r * ↑ρ fun y => vr c ((θ 0)⁻¹ * y)) ≤ (↑(m 0) fun y => pr c ((θ 0)⁻¹ * y)) - ↑ρ fun y => pr c ((θ 0)⁻¹ * y)
  simp only [θt, inv_one, one_mul] at up lo
  --> up : (-1 * ↑(m 0) fun y => pr c (θ 0 * y)) ≤ -1 * ↑(m t) fun y => pr c y
  --> lo : (↑(m 0) fun y => pr c ((θ 0)⁻¹ * y)) ≤ ↑(m t) fun y => pr c y
  generalize θ 0 = s at *
  --> s : ℝ;  θ1 : 1 ≤ s;  θ2 : s ≤ 2;  e1 : r / (1 - t - r) = (1 - r)⁻¹ * s - 1
  --> r1 : ((↑(m 0) fun y => pr c (s * y)) - ↑ρ fun y => pr c (s * y)) ≤ r * ↑ρ fun y => vr c (s * y)
  --> r2 : -(r * ↑ρ fun y => vr c (s⁻¹ * y)) ≤ (↑(m 0) fun y => pr c (s⁻¹ * y)) - ↑ρ fun y => pr c (s⁻¹ * y)
  --> up : (-1 * ↑(m 0) fun y => pr c (s * y)) ≤ -1 * ↑(m t) fun y => pr c y
  --> lo : (↑(m 0) fun y => pr c (s⁻¹ * y)) ≤ ↑(m t) fun y => pr c y
  have p1 := hρ.mono fun y hy => ((pr_mul_le (y := s * y) hc (inv_pos.2 a3) (by positivity)).2.trans_eq
    (by rw [← mul_assoc])).trans (pr_mul_le (s := (1 - r)⁻¹ * s) hc (by positivity) hy).1
  --> p1 : (↑ρ fun y => pr c (s * y) + (1 - (1 - r)⁻¹⁻¹) * vr c (s * y)) ≤ ↑ρ fun y => pr c y + ((1 - r)⁻¹ * s - 1) * vr c y
  have p2 := hρ.mono fun y hy => ((pr_mul_le (s := (1 - r) * s⁻¹) hc (by positivity) hy).2.trans_eq
    (by rw [mul_assoc])).trans (pr_mul_le (y := s⁻¹ * y) hc a3 (by positivity)).1
  --> p2 : (↑ρ fun y => pr c y + (1 - ((1 - r) * s⁻¹)⁻¹) * vr c y) ≤ ↑ρ fun y => pr c (s⁻¹ * y) + (1 - r - 1) * vr c (s⁻¹ * y)
  simp only [FD.add, FD.const_mul, mul_inv, inv_inv] at p1 p2
  --> p1 : ((↑ρ fun a => pr c (s * a)) + (1 - (1 - r)) * ↑ρ fun a => vr c (s * a)) ≤ ↑ρ (pr c) + ((1 - r)⁻¹ * s - 1) * ↑ρ (vr c)
  --> p2 : ↑ρ (pr c) + (1 - (1 - r)⁻¹ * s) * ↑ρ (vr c) ≤ (↑ρ fun a => pr c (s⁻¹ * a)) + (1 - r - 1) * ↑ρ fun a => vr c (s⁻¹ * a)
  rw [e1, abs_le]
  --> ⊢ -(((1 - r)⁻¹ * s - 1) * ↑ρ (vr c)) ≤ ↑(m t) (pr c) - ↑ρ (pr c) ∧ ↑(m t) (pr c) - ↑ρ (pr c) ≤ ((1 - r)⁻¹ * s - 1) * ↑ρ (vr c)
  constructor <;> linarith

theorem smooth_mix (hm : Smooth m) : Smooth fun s => thin ε (mix s ρ (m s)) := by
  refine (Smooth.const _).mix ε ?_
  --> ⊢ Smooth fun s => mix s ρ (m s)
  convert (Smooth.line (.pure false) (.pure true)).bind (k := fun s b => bif b then m s else ρ)
    (Bool.rec (.const ρ) hm) using 2
  --> ⊢ mix x✝ ρ (m x✝) = (mix x✝ (FD.pure false) (FD.pure true)).bind fun b => bif b then m x✝ else ρ
  ext f
  --> f : ℝ → ℝ
  --> ⊢ ↑(mix x✝ ρ (m x✝)) f = ↑((mix x✝ (FD.pure false) (FD.pure true)).bind fun b => bif b then m x✝ else ρ) f
  simp

theorem slow_mix (hm : Smooth m) (hε : 0 ≤ ε) (t0 : 0 ≤ t) (h : Slow m t e c)
    (h1 : |m t (pr c) - ρ (pr c)| ≤ e * (1 - t) * ρ (vr c)) :
    Slow (fun s => thin ε (mix s ρ (m s))) t e c := by
  have := ((((hasDerivAt_id' t).const_sub 1).mul_const (ρ (pr c))).fun_add
    ((hasDerivAt_id' t).fun_mul (hm.has (pr c) t))).const_mul ε
  --> this : HasDerivAt (fun y => ε * ((1 - y) * ↑ρ (pr c) + y * ↑(m y) (pr c))) (ε * (-1 * ↑ρ (pr c) + (1 * ↑(m t) (pr c) + t * deriv (fun x => ↑(m x) (pr c)) t))) t
  simp only [Slow, thin, mix_apply, FD.pure_apply, show pr c 0 = 0 from zero_div _,
    show vr c 0 = 0 from zero_div _, mul_zero, zero_add, this.deriv]
  --> ⊢ |ε * (-1 * ↑ρ (pr c) + (1 * ↑(m t) (pr c) + t * deriv (fun x => ↑(m x) (pr c)) t))| ≤ e * (ε * ((1 - t) * ↑ρ (vr c) + t * ↑(m t) (vr c)))
  rw [abs_mul, abs_of_nonneg hε, mul_left_comm]
  --> ⊢ ε * |-1 * ↑ρ (pr c) + …| ≤ ε * (e * …)
  gcongr
  --> ⊢ |-1 * ↑ρ (pr c) + (1 * ↑(m t) (pr c) + t * deriv (fun x => ↑(m x) (pr c)) t)| ≤ e * ((1 - t) * ↑ρ (vr c) + t * ↑(m t) (vr c))
  rw [Slow, abs_le] at h
  --> h : -(e * ↑(m t) (vr c)) ≤ deriv (fun x => ↑(m x) (pr c)) t ∧ deriv (fun x => ↑(m x) (pr c)) t ≤ e * ↑(m t) (vr c)
  rw [abs_le] at h1 ⊢
  --> h1 : -(e * (1 - t) * ↑ρ (vr c)) ≤ ↑(m t) (pr c) - ↑ρ (pr c) ∧ ↑(m t) (pr c) - ↑ρ (pr c) ≤ e * (1 - t) * ↑ρ (vr c)
  --> ⊢ -(e * …) ≤ -1 * ↑ρ (pr c) + (1 * ↑(m t) (pr c) + t * deriv (fun x => ↑(m x) (pr c)) t) ∧ -1 * ↑ρ (pr c) + (1 * ↑(m t) (pr c) + t * deriv (fun x => ↑(m x) (pr c)) t) ≤ e * ((1 - t) * ↑ρ (vr c) + t * ↑(m t) (vr c))
  constructor <;> linarith [mul_le_mul_of_nonneg_left h.1 t0, mul_le_mul_of_nonneg_left h.2 t0]

variable {κ : FD Ker} {M : ℕ}

theorem smooth_slot {ν : ℝ → FD St} (h : Smooth ν) : Smooth fun s => slot κ (ν s) :=
  (Smooth.const κ).bind fun _ => (h.map _).map _

theorem smooth_rde : ∀ k, Smooth (rde φ ρ κ ε M · k)
  | 0 => .const _
  | k + 1 => (Smooth.const φ).bind fun _ => smooth_run (smooth_mix (smooth_slot (smooth_rde k))) _ _

theorem rde_zero (k) : rde φ ρ κ ε M 0 k = node φ (thin ε ρ) M := by
  have (σ : FD ℝ) : mix 0 ρ σ = ρ := by ext; /-> f✝ : ℝ → ℝ  ⊢ ↑(mix 0 ρ σ) f✝ = ↑ρ f✝ -/ simp
  cases k <;> simp only [rde, this]

theorem near_rde (hφ : φ.On (1 ≤ ·)) (hρ : ρ.On (0 ≤ ·)) (hκ : κ.On (0 ≤ ·)) (hε : ε ∈ Set.Icc 0 1)
    (hr : 0 < r) (h0 : Near (slot κ (node φ (thin ε ρ) M)) ρ r 2) (k : ℕ) :
    ∀ t ∈ Set.Icc 0 (1 - 2 * r), Near (slot κ (rde φ ρ κ ε M t k)) ρ (r / (1 - t - r)) 1 := by
  have good {t} := good_rde (t := t) hφ hρ hκ hε M
  --> good : ∀ {t : ℝ}, t ∈ Set.Icc 0 1 → ∀ (k : ℕ), (rde φ ρ κ ε M t k).On Good
  let P (k) := ∀ s ∈ Set.Ioo 0 (1 - 2 * r), ∀ c, 0 ≤ c →
    Slow (fun s => slot κ (rde φ ρ κ ε M s k)) s (r / (1 - s - r) / (1 - s)) c
  have key (k) (h : P k) (t) (ht : t ∈ Set.Icc 0 (1 - 2 * r)) :=
    drift (smooth_slot (smooth_rde k)) (fun s hs => on_slot hκ (good hs k)) hρ hr ht
      (by rwa [rde_zero]) fun s hs => h s ⟨hs.1, hs.2.trans_le ht.2⟩
  --> key : ∀ (k : ℕ), P k → ∀ t ∈ Set.Icc 0 (1 - 2 * r), Near (slot κ (rde φ ρ κ ε M t k)) ρ (r / (1 - t - r)) 1
  refine key k ?_
  --> ⊢ P k
  induction k using Nat.strong_induction_on with | _ k ih =>
  --> ih : ∀ m < k, P m
  intro s ⟨s0, s1⟩ c hc
  --> s : ℝ;  s0 : 0 < s;  s1 : s < 1 - 2 * r;  c : ℝ;  hc : 0 ≤ c
  --> ⊢ Slow (fun s => slot κ (rde φ ρ κ ε M s k)) s (r / (1 - s - r) / (1 - s)) c
  have b1 : 0 < 1 - s := by linarith
  have b2 : 0 < 1 - s - r := by linarith
  have hn : ∀ᶠ x in 𝓝 s, x ∈ Set.Icc 0 1 := Icc_mem_nhds s0 (by linarith)
  refine .bind hκ (fun _ => ((smooth_rde k).map _).map _) fun K hK => slow_tr ((smooth_rde k).map _)
    (hn.mono fun x hx => (good hx k).map fun _ h => h.msg.1) (by positivity) (fun c hc => ?_) hK hc
  --> hc✝ : 0 ≤ c✝;  K : Ker;  hK : 0 ≤ K
  --> ⊢ Slow (fun s => (rde φ ρ κ ε M s k).map msg) s (r / (1 - s - r) / (1 - s)) c
  rcases k with _ | k
  --> ih : ∀ m < 0, P m  ⊢ Slow (fun s => (rde φ ρ κ ε M s 0).map msg) s (r / (1 - s - r) / (1 - s)) c
  · refine le_trans (by simp [rde]) (mul_nonneg (by positivity) (good hn.self_of_nhds 0 _ ?_))
    --> ⊢ ∀ (a : St), Good a → 0 ≤ ↑((fun a => FD.pure (msg a)) a) (vr c)
    exact fun p hp => div_nonneg hp.msg.1 (sq_nonneg _)
  --> ih : ∀ m < k + 1, P m
  --> ⊢ Slow (fun s => (rde φ ρ κ ε M s (k + 1)).map msg) s (r / (1 - s - r) / (1 - s)) c
  have sm : Smooth fun s => slot κ (rde φ ρ κ ε M s k) := smooth_slot (smooth_rde k)
  refine Slow.bind hφ (fun μ => (smooth_run (smooth_mix sm) (μ, 1) M).map msg) fun μ hμ =>
    slow_run (smooth_mix sm)
      (hn.mono fun x hx => on_thin (hρ.mix (on_slot hκ (good hx k)) hx.1 hx.2) le_rfl hε)
      (by positivity) (fun c hc => slow_mix sm hε.1 s0.le (ih k k.lt_succ_self s ⟨s0, s1⟩ c hc.1) ?_)
      hμ hc M
  --> hc✝¹ : 0 ≤ c✝¹;  μ : ℝ;  hμ : 1 ≤ μ;  hc : c ∈ Set.Icc 0 1
  --> ⊢ |↑(slot κ (rde φ ρ κ ε M s k)) (pr c) - ↑ρ (pr c)| ≤ r / (1 - s - r) / (1 - s) * (1 - s) * ↑ρ (vr c)
  rw [div_mul_cancel₀ _ b1.ne']
  --> ⊢ |↑(slot κ (rde φ ρ κ ε M s k)) (pr c) - ↑ρ (pr c)| ≤ r / (1 - s - r) * ↑ρ (vr c)
  exact key k (ih k k.lt_succ_self) s ⟨s0.le, s1.le⟩ c hc

theorem Near.gain {σ : FD ℝ} {b : ℝ} (h : Near σ ρ r b) (hb : 1 ≤ b) (hr : 0 ≤ r) (hσ : σ.On (0 ≤ ·))
    (hρ : ρ.On (0 ≤ ·)) {ν : FD St} (hν : ν.On Good) : |gain ν σ - gain ν ρ| ≤ r * gain ν ρ := by
  rw [Low.gain, Low.gain, ← FD.sub, ← FD.const_mul]
  --> ⊢ |↑ν fun a => (↑σ fun y => Real.log (1 + msg a * y)) - ↑ρ fun y => Real.log (1 + msg a * y)| ≤ ↑ν fun a => r * ↑ρ fun y => Real.log (1 + msg a * y)
  refine hν.abs_mono fun p hp => ?_
  --> p : St;  hp : Good p
  --> ⊢ |(↑σ fun y => Real.log (1 + msg p * y)) - ↑ρ fun y => Real.log (1 + msg p * y)| ≤ r * ↑ρ fun y => Real.log (1 + msg p * y)
  have := abs_le_of_deriv hp.msg.1
    (fun c hc => (hasDerivAt_log_pr hσ hc.1).fun_sub (hasDerivAt_log_pr hρ hc.1))
    (fun c hc => (hasDerivAt_log_pr hρ hc.1).const_mul r) fun c ⟨c0, c1⟩ =>
      (h c ⟨c0, by linarith [hp.msg.2]⟩).trans <| mul_le_mul_of_nonneg_left (hρ.mono fun y hy =>
        div_le_div_of_nonneg_left hy (by positivity) (le_self_pow₀ (by nlinarith) two_ne_zero)) hr
  --> this : |((↑σ fun y => Real.log (1 + msg p * y)) - ↑ρ fun y => Real.log (1 + msg p * y)) - ((↑σ fun y => Real.log (1 + 0 * y)) - ↑ρ fun y => Real.log (1 + 0 * y))| ≤ (r * ↑ρ fun y => Real.log (1 + msg p * y)) - r * ↑ρ fun y => Real.log (1 + 0 * y)
  simpa using this

theorem gain_slot {δ : ℝ} (hκ : κ.On fun K => 0 ≤ K ∧ K.1 ≤ δ) {ν ν' : FD St} (hν : ν.On Good)
    (hν' : ν'.On Good) : |κ (fun K => ν fun p => ν' fun q => Real.log (kv K (msg p) (msg q)))
      - gain ν (slot κ ν')| ≤ δ := by
  simp only [gain, slot, FD.bind_apply, FD.map_apply, ν.comm κ, ← FD.sub]
  --> ⊢ |↑κ fun a => ↑ν fun a_1 => ↑ν' fun a_2 => Real.log (kv a (msg a_1) (msg a_2)) - Real.log (1 + msg a_1 * tr a (msg a_2))| ≤ δ
  refine hκ.abs_le fun K ⟨hK, h⟩ => hν.abs_le fun p hp => hν'.abs_le fun q hq => ?_
  --> K : Ker;  x✝ : 0 ≤ K ∧ K.1 ≤ δ;  hK : 0 ≤ K;  h : K.1 ≤ δ;  p : St;  hp : Good p;  q : St
  --> hq : Good q  ⊢ |Real.log (kv K (msg p) (msg q)) - Real.log (1 + msg p * tr K (msg q))| ≤ δ
  obtain ⟨q0, q1⟩ := hq.msg
  --> q0 : 0 ≤ msg q;  q1 : msg q ≤ 1
  have p0 := hp.msg.1
  --> p0 : 0 ≤ msg p
  have := tr_nonneg hK q0
  --> this : 0 ≤ tr K (msg q)
  obtain ⟨(ha : 0 ≤ K.1), (hl : 0 ≤ K.2)⟩ := hK
  --> ha : 0 ≤ K.1;  hl : 0 ≤ K.2
  have e : kv K (msg p) (msg q) = (1 + K.1 * msg q) * (1 + msg p * tr K (msg q)) := by
    unfold kv tr
    --> ⊢ 1 + K.1 * (msg p + msg q) + K.2 * (msg p * msg q) = (1 + K.1 * msg q) * (1 + msg p * ((K.1 + K.2 * msg q) / (1 + K.1 * msg q)))
    field_simp
    --> ⊢ 1 + K.1 * (msg p + msg q) + msg p * msg q * K.2 = 1 + K.1 * msg q + msg p * (K.1 + msg q * K.2)
    ring
  rw [e, Real.log_mul (by positivity) (by positivity), add_sub_cancel_right,
    abs_of_nonneg (Real.log_nonneg (by nlinarith))]
  --> ⊢ Real.log (1 + K.1 * msg q) ≤ δ
  exact (Real.log_le_sub_one_of_pos (by positivity)).trans (by nlinarith)

/-- The gain in free energy when a pair of fields is replaced by a road. -/
theorem swap_le {δ : ℝ} (hφ : φ.On (1 ≤ ·)) (hρ : ρ.On (0 ≤ ·)) (hκ : κ.On fun K => 0 ≤ K ∧ K.1 ≤ δ)
    (hε : ε ∈ Set.Icc 0 1) (hr : 0 < r) (h0 : Near (slot κ (node φ (thin ε ρ) M)) ρ r 2) (k : ℕ)
    (ht : t ∈ Set.Icc 0 (1 - 2 * r)) :
    κ (edgeMean (rde φ ρ κ ε M t k)) - ρ.map field (edgeMean (rde φ ρ κ ε M t k))
      ≤ 3 * δ - (1 - 3 * (r / (1 - t - r))) * gain (node φ (thin ε ρ) M) ρ := by
  have hκ0 := hκ.imp fun _ h => h.1
  --> hκ0 : κ.On (LE.le 0)
  have good := good_rde hφ hρ hκ0 hε M ⟨ht.1, by linarith [ht.2]⟩
  --> good : ∀ (k : ℕ), (rde φ ρ κ ε M t k).On Good
  have hπ : (node φ (thin ε ρ) M).On Good := good 0
  have hν := good k
  --> hν : (rde φ ρ κ ε M t k).On Good
  have a2 : r ≤ 1 - t - r := by linarith [ht.2]
  have e0 : r ≤ r / (1 - t - r) := le_div_self hr.le (by linarith) (by linarith [ht.1])
  have e1 : r / (1 - t - r) ≤ 1 := div_le_one_of_le₀ a2 (by linarith)
  have h1 {ν} := (near_rde hφ hρ hκ0 hε hr h0 k t ht).gain (ν := ν) le_rfl (by linarith)
    (on_slot hκ0 hν) hρ
  --> h1 : ∀ {ν : FD St}, ν.On Good → |gain ν (slot κ (rde φ ρ κ ε M t k)) - gain ν ρ| ≤ r / (1 - t - r) * gain ν ρ
  have h2 := abs_le.1 (h0.gain one_le_two hr.le (on_slot hκ0 hπ) hρ hν)
  --> h2 : -(r * gain (rde φ ρ κ ε M t k) ρ) ≤ gain (rde φ ρ κ ε M t k) (slot κ (node φ (thin ε ρ) M)) - gain (rde φ ρ κ ε M t k) ρ ∧ gain (rde φ ρ κ ε M t k) (slot κ (node φ (thin ε ρ) M)) - gain (rde φ ρ κ ε M t k) ρ ≤ r * gain (rde φ ρ κ ε M t k) ρ
  generalize rde φ ρ κ ε M t k = ν at *
  --> ν : FD St;  hν : ν.On Good
  --> h1 : ∀ {ν_1 : FD St}, ν_1.On Good → |gain ν_1 (slot κ ν) - gain ν_1 ρ| ≤ r / (1 - t - r) * gain ν_1 ρ
  --> h2 : -(r * gain ν ρ) ≤ gain ν (slot κ (node φ (thin ε ρ) M)) - gain ν ρ ∧ gain ν (slot κ (node φ (thin ε ρ) M)) - gain ν ρ ≤ r * gain ν ρ
  --> ⊢ ↑κ (edgeMean ν) - ↑(ρ.map field) (edgeMean ν) ≤ …
  generalize node φ (thin ε ρ) M = π at *
  --> π : FD St;  h0 : Near (slot κ π) ρ r 2;  hπ : π.On Good
  --> h2 : -(r * gain ν ρ) ≤ gain ν (slot κ π) - gain ν ρ ∧ gain ν (slot κ π) - gain ν ρ ≤ r * gain ν ρ
  --> ⊢ ↑κ (edgeMean ν) - ↑(ρ.map field) (edgeMean ν) ≤ 3 * δ - (1 - 3 * (r / (1 - t - r))) * gain π ρ
  generalize r / (1 - t - r) = e at *
  --> e : ℝ;  e0 : r ≤ e;  e1 : e ≤ 1
  --> h1 : ∀ {ν_1 : FD St}, ν_1.On Good → |gain ν_1 (slot κ ν) - gain ν_1 ρ| ≤ e * gain ν_1 ρ
  --> ⊢ ↑κ (edgeMean ν) - ↑(ρ.map field) (edgeMean ν) ≤ 3 * δ - (1 - 3 * e) * gain π ρ
  have pos {ν : FD St} (hν : ν.On Good) : 0 ≤ gain ν ρ :=
    hν _ fun p hp => hρ _ fun y hy => Real.log_nonneg (by nlinarith [hp.msg.1])
  have h3 : ρ.map field (edgeMean ν) = 2 * gain ν ρ := by
    rw [gain, ν.comm, ← FD.const_mul]
    --> ⊢ ↑(ρ.map field) (edgeMean ν) = ↑ρ fun a => 2 * ↑ν fun a_1 => Real.log (1 + msg a_1 * a)
    refine hρ.congr fun y hy => (hν.congr fun p hp => hν.congr (g := fun q =>
      Real.log (1 + msg p * y) + Real.log (1 + msg q * y)) fun q hq => ?_).trans
      (by simp only [FD.add, FD.const, two_mul])
    --> y : ℝ;  hy : 0 ≤ y;  p : St;  hp : Good p;  q : St;  hq : Good q
    --> ⊢ Real.log (kv (field y) (msg p) (msg q)) = Real.log (1 + msg p * y) + Real.log (1 + msg q * y)
    have := hp.msg.1
    --> this : 0 ≤ msg p
    have := hq.msg.1
    --> this : 0 ≤ msg q
    rw [← Real.log_mul (by positivity) (by positivity), kv, field]
    --> ⊢ Real.log (1 + (y, y ^ 2).1 * (msg p + msg q) + (y, y ^ 2).2 * (msg p * msg q)) = Real.log ((1 + msg p * y) * (1 + msg q * y))
    ring_nf
  have h4 := abs_le.1 (gain_slot hκ hν hν)
  --> h4 : -δ ≤ (↑κ fun K => ↑ν fun p => ↑ν fun q => Real.log (kv K (msg p) (msg q))) - gain ν (slot κ ν) ∧ (↑κ fun K => ↑ν fun p => ↑ν fun q => Real.log (kv K (msg p) (msg q))) - gain ν (slot κ ν) ≤ δ
  have h5 := abs_le.1 (gain_slot hκ hν hπ)
  --> h5 : -δ ≤ (↑κ fun K => ↑ν fun p => ↑π fun q => Real.log (kv K (msg p) (msg q))) - gain ν (slot κ π) ∧ (↑κ fun K => ↑ν fun p => ↑π fun q => Real.log (kv K (msg p) (msg q))) - gain ν (slot κ π) ≤ δ
  have h6 := abs_le.1 (gain_slot hκ hπ hν)
  --> h6 : -δ ≤ (↑κ fun K => ↑π fun p => ↑ν fun q => Real.log (kv K (msg p) (msg q))) - gain π (slot κ ν) ∧ (↑κ fun K => ↑π fun p => ↑ν fun q => Real.log (kv K (msg p) (msg q))) - gain π (slot κ ν) ≤ δ
  have (K : Ker) : π (fun p => ν fun q => Real.log (kv K (msg p) (msg q)))
      = ν fun p => π fun q => Real.log (kv K (msg p) (msg q)) := by
    rw [π.comm]
    --> ⊢ (↑ν fun b => ↑π fun a => Real.log (kv K (msg a) (msg b))) = …
    exact ν.congr fun p => by simp only [kv, add_comm (msg p), mul_comm (msg p)]
  simp only [this] at h6
  --> h6 : -δ ≤ (↑κ fun K => ↑ν fun p => ↑π …) - gain π (slot κ ν) ∧ (↑κ fun K => ↑ν fun p => ↑π …) - gain π (slot κ ν) ≤ δ
  have h7 := abs_le.1 (h1 hν)
  --> h7 : -(e * gain ν ρ) ≤ gain ν (slot κ ν) - gain ν ρ ∧ gain ν (slot κ ν) - gain ν ρ ≤ e * gain ν ρ
  have h8 := abs_le.1 (h1 hπ)
  --> h8 : -(e * gain π ρ) ≤ gain π (slot κ ν) - gain π ρ ∧ gain π (slot κ ν) - gain π ρ ≤ e * gain π ρ
  have δ0 : 0 ≤ δ := by linarith
  have ν0 := pos hν
  --> ν0 : 0 ≤ gain ν ρ
  have π0 := pos hπ
  --> π0 : 0 ≤ gain π ρ
  have e2 : 0 ≤ e := by linarith
  have h9 : (1 - e) * gain π ρ - 2 * δ ≤ (1 + e) * gain ν ρ := by
    linarith [mul_le_mul_of_nonneg_right e0 ν0]
  have : (1 - 3 * e) * gain π ρ - 2 * δ ≤ (1 - e) * gain ν ρ := by
    refine le_of_mul_le_mul_left ?_ (by linarith : 0 < 1 + e)
    --> ⊢ (1 + e) * ((1 - 3 * e) * gain π ρ - 2 * δ) ≤ (1 + e) * ((1 - e) * gain ν ρ)
    linarith [mul_le_mul_of_nonneg_left h9 (sub_nonneg.2 e1), mul_nonneg e2 δ0,
      mul_nonneg (sq_nonneg e) π0]
  rw [h3]
  --> ⊢ ↑κ (edgeMean ν) - 2 * gain ν ρ ≤ 3 * δ - (1 - 3 * e) * gain π ρ
  unfold edgeMean
  --> ⊢ (↑κ fun K => ↑ν fun p => ↑ν fun q => Real.log (kv K (msg p) (msg q))) - 2 * gain ν ρ ≤ 3 * δ - (1 - 3 * e) * gain π ρ
  linarith

end
end GT.Low

end

section -- Low.Roads



/-! The interpolation that replaces the roads of the base model by independent fields. -/

namespace GT.Low
open Finset Function FD

noncomputable section

variable {V : Type} [DecidableEq V] [Fintype V] {u v : V} {K : Ker} {W : Arr V} {M k : ℕ}

variable (V) in
def allE : Finset (Sym2 V) := (⊤ : SimpleGraph V).edgeFinset

@[simp] theorem mem_allE : s(u, v) ∈ allE V ↔ u ≠ v := by simp [allE]

theorem deg_allE (hM : Fintype.card V = M + 1) (v : V) : #{e ∈ allE V | v ∈ e} = M := by
  rw [allE, ← SimpleGraph.incidenceFinset_eq_filter, SimpleGraph.card_incidenceFinset_eq_degree]
  --> ⊢ ⊤.degree v = M
  simp [hM]

theorem card_allE (hM : Fintype.card V = M + 1) : (#(allE V) : ℝ) = (M + 1) * M / 2 := by
  rw [allE, SimpleGraph.card_edgeFinset_top_eq_card_choose_two, Nat.cast_choose_two]
  --> ⊢ ↑(Fintype.card V) * (↑(Fintype.card V) - 1) / 2 = (↑M + 1) * ↑M / 2
  simp [hM]

theorem Fits.two {r ℓ p} (h : Fits r {u, v} ℓ W p) (hr : 1 ≤ r k) (huv : u ≠ v) (hu : ℓ u = k + 1)
    (hv : ℓ v = k + 1) (hK : 0 ≤ K) :
    op s(u, v) K W 0 ≤ r k ^ 2 * (kv K (msg (p u)) (msg (p v)) * W 0) ∧
      kv K (msg (p u)) (msg (p v)) * W 0 ≤ r k ^ 2 * op s(u, v) K W 0 := by
  obtain ⟨(ha : 0 ≤ K.1), (hl : 0 ≤ K.2)⟩ := hK
  --> ha : 0 ≤ K.1;  hl : 0 ≤ K.2
  induction h with
  | ten g h =>
    --> g : V → Sig;  h : ∀ (v : V), Alike r (ℓ v) (g v) (p v)
    --> ⊢ op s(u, v) K (ten g) 0 ≤ r k ^ 2 * (kv K (msg (p u)) (msg (p v)) * ten g 0) ∧ kv K (msg (p u)) (msg (p v)) * ten g 0 ≤ r k ^ 2 * op s(u, v) K (ten g) 0
    have gu : Alike r (k + 1) (g u) (p u) := hu ▸ h u
    have gv : Alike r (k + 1) (g v) (p v) := hv ▸ h v
    have e : op s(u, v) K (ten g) 0 = kv K (out (g u)) (out (g v)) * ten g 0 := by
      rw [op_ten huv, ten_eq huv g 0 fun _ _ _ => rfl]
      --> ⊢ (g u (0 u) * act K.1 (g v) (0 v) + g u (0 u + 1) * (K.1 * g v (0 v) + K.2 * g v (0 v + 1))) * rest u v g 0 = kv K (out (g u)) (out (g v)) * (g u (0 u) * g v (0 v) * rest u v g 0)
      simp only [Pi.zero_apply, act, zero_add, gu.tame.1.eq, gv.tame.1.eq, kv]
      --> ⊢ (g u 0 * (g v 0 + K.1 * (out (g v) * g v 0)) + out (g u) * g u 0 * (K.1 * g v 0 + K.2 * (out (g v) * g v 0))) * rest u v g 0 = (1 + K.1 * (out (g u) + out (g v)) + K.2 * (out (g u) * out (g v))) * (g u 0 * g v 0 * rest u v g 0)
      ring
    have t0 : 0 ≤ ten g 0 := prod_nonneg fun w _ => ((h w).tame.1 _).1
    have key {x y x' y' : ℝ} (a : x ≤ r k * x') (b : y ≤ r k * y') (y0 : 0 ≤ y) (x1 : 0 ≤ x')
        (y1 : 0 ≤ y') : kv K x y * ten g 0 ≤ r k ^ 2 * (kv K x' y' * ten g 0) := by
      rw [← mul_assoc]
      --> ⊢ kv K x y * ten g 0 ≤ r k ^ 2 * kv K x' y' * ten g 0
      gcongr
      --> ⊢ kv K x y ≤ r k ^ 2 * kv K x' y'
      have c := mul_le_mul a b y0 (by positivity)
      --> c : x * y ≤ r k * x' * (r k * y')
      have r2 := le_self_pow₀ hr two_ne_zero
      --> r2 : r k ≤ r k ^ 2
      grw [kv, kv, c, a, b]
      --> ⊢ 1 + K.1 * (r k * x' + r k * y') + K.2 * (r k * x' * (r k * y')) ≤ r k ^ 2 * (1 + K.1 * (x' + y') + K.2 * (x' * y'))
      linarith [mul_le_mul_of_nonneg_left r2 (mul_nonneg ha (add_nonneg x1 y1))]
    rw [e]
    --> ⊢ kv K (out (g u)) (out (g v)) * ten g 0 ≤ … ∧ … ≤ r k ^ 2 * (kv K (out (g u)) (out (g v)) * ten g 0)
    exact ⟨key gu.out.1 gv.out.1 gv.tame.1.mem.1 gu.tame.2.msg.1 gv.tame.2.msg.1,
      key gu.out.2 gv.out.2 gv.tame.2.msg.1 gu.tame.1.mem.1 gv.tame.1.mem.1⟩
  | @comb W W₁ W₂ a b _ _ a0 b0 h h1 h2 =>
    --> W₁ W₂ : Arr V;  a b : ℝ;  a✝¹ : Cone {u, v} (fun v g => Alike r (ℓ v) g (p v)) W₁
    --> a✝ : Cone {u, v} (fun v g => Alike r (ℓ v) g (p v)) W₂;  a0 : 0 ≤ a;  b0 : 0 ≤ b
    --> h : ∀ (d : V → ℕ), (∀ v_1 ∉ {u, v}, d v_1 = 0) → W d = a * W₁ d + b * W₂ d
    --> h1 : op s(u, v) K W₁ 0 ≤ r k ^ 2 * (kv K (msg (p u)) (msg (p v)) * W₁ 0) ∧ kv K (msg (p u)) (msg (p v)) * W₁ 0 ≤ r k ^ 2 * op s(u, v) K W₁ 0
    --> h2 : op s(u, v) K W₂ 0 ≤ r k ^ 2 * (kv K (msg (p u)) (msg (p v)) * W₂ 0) ∧ kv K (msg (p u)) (msg (p v)) * W₂ 0 ≤ r k ^ 2 * op s(u, v) K W₂ 0
    have e : op s(u, v) K W 0 = a * op s(u, v) K W₁ 0 + b * op s(u, v) K W₂ 0 := by
      simp only [op_mk]
      --> ⊢ W 0 + K.1 * (W (0 + Pi.single u 1) + W (0 + Pi.single v 1)) + K.2 * W (0 + Pi.single u 1 + Pi.single v 1) = a * (W₁ 0 + K.1 * (W₁ (0 + Pi.single u 1) + W₁ (0 + Pi.single v 1)) + K.2 * W₁ (0 + Pi.single u 1 + Pi.single v 1)) + b * (W₂ 0 + K.1 * (W₂ (0 + Pi.single u 1) + W₂ (0 + Pi.single v 1)) + K.2 * W₂ (0 + Pi.single u 1 + Pi.single v 1))
      iterate 4 rw [h _ (by simp +contextual)]
      --> ⊢ a * W₁ 0 + b * W₂ 0 + K.1 * (a * W₁ (0 + Pi.single u 1) + b * W₂ (0 + Pi.single u 1) + (a * W₁ (0 + Pi.single v 1) + b * W₂ (0 + Pi.single v 1))) + K.2 * (a * … + b * …) = a * (W₁ 0 + K.1 * (W₁ (0 + Pi.single u 1) + W₁ (0 + Pi.single v 1)) + K.2 * W₁ (0 + Pi.single u 1 + Pi.single v 1)) + b * (W₂ 0 + K.1 * (W₂ (0 + Pi.single u 1) + W₂ (0 + Pi.single v 1)) + K.2 * W₂ (0 + Pi.single u 1 + Pi.single v 1))
      ring
    rw [e, h 0 fun _ _ => rfl]
    --> ⊢ a * op s(u, v) K W₁ 0 + b * op s(u, v) K W₂ 0 ≤ r k ^ 2 * (kv K (msg (p u)) (msg (p v)) * (a * W₁ 0 + b * W₂ 0)) ∧ kv K (msg (p u)) (msg (p v)) * (a * W₁ 0 + b * W₂ 0) ≤ r k ^ 2 * (a * op s(u, v) K W₁ 0 + b * op s(u, v) K W₂ 0)
    exact ⟨by grw [h1.1, h2.1]; linarith, by
      --> ⊢ kv K (msg (p u)) (msg (p v)) * (a * W₁ 0 + b * W₂ 0) ≤ r k ^ 2 * (a * op s(u, v) K W₁ 0 + b * op s(u, v) K W₂ 0)
      linarith [mul_le_mul_of_nonneg_left h1.2 a0, mul_le_mul_of_nonneg_left h2.2 b0]⟩

variable {d : ℕ → ℝ} {φ ρ : FD ℝ} {κ κ' : FD Ker} {ε m B : ℝ}

/-- The gain from one more road is what the cavity method says. -/
theorem Setup.edge {ν} (S : Setup d φ κ ε M ν) (hM : Fintype.card V = M + 1) (hm : M * ε ≤ m)
    (k) {e} (he : e ∈ allE V) (hK : 0 ≤ K) (hB : kv K 1 1 ≤ B) :
    |sys (thin ε κ) (start V φ) ((allE V).erase e) (fun W => Real.log (op e K W 0) - Real.log (W 0))
      - edgeMean (ν (k + 1)) K| ≤ 2 * Real.log (d k) + ε * growth m (k + 2) ^ 2 * B := by
  induction e with | _ u v =>
  --> u v : V;  he : s(u, v) ∈ allE V
  --> ⊢ |(↑(sys (thin ε κ) (start V φ) ((allE V).erase s(u, v))) fun W => Real.log (op s(u, v) K W 0) - Real.log (W 0)) - edgeMean (ν (k + 1)) K| ≤ …
  rw [mem_allE] at he
  --> he : u ≠ v
  have ε0 := S.hε.1
  --> ε0 : 0 ≤ ε
  let ℓ (w : V) := if w ∈ ({u, v} : Finset V) then k + 1 else 0
  have hu : ℓ u = k + 1 := if_pos (by simp)
  have hv : ℓ v = k + 1 := if_pos (by simp)
  have c1 := (S.explore hM hm ((allE V).erase s(u, v)) {u, v} ℓ (fun _ => M) (by simp)
    (fun a ha => ⟨if_neg ha, rfl, by simp_all⟩) fun a ha => by
      --> a : V;  ha : a ∈ {u, v}
      --> ⊢ #(nbrs ((allE V).erase s(u, v)) {u, v} a) ≤ M ∧ M ≤ #(nbrs ((allE V).erase s(u, v)) {u, v} a) + #{u, v}
      have : nbrs ((allE V).erase s(u, v)) {u, v} a = {u, v}ᶜ := by
        ext w
        --> w : V  ⊢ w ∈ nbrs ((allE V).erase s(u, v)) {u, v} a ↔ w ∈ {u, v}ᶜ
        simp only [nbrs, mem_filter_univ, mem_compl, and_iff_left_iff_imp]
        --> ⊢ w ∉ {u, v} → s(a, w) ∈ (allE V).erase s(u, v)
        exact fun h => mem_erase.2 ⟨by simp_all, mem_allE.2 (ne_of_mem_of_not_mem ha h)⟩
      have c := card_add_card_compl {u, v}
      --> c : #{u, v} + #{u, v}ᶜ = Fintype.card V
      rw [this]
      --> ⊢ #{u, v}ᶜ ≤ M ∧ M ≤ #{u, v}ᶜ + #{u, v}
      rw [card_pair he] at c ⊢
      --> c : 2 + #{u, v}ᶜ = Fintype.card V  ⊢ #{u, v}ᶜ ≤ M ∧ M ≤ #{u, v}ᶜ + 2
      omega).le (e' := ε * growth m (k + 2) ^ 2) (by
    --> ⊢ ε * ∏ a ∈ {u, v}, 4 * (ε * growth m (ℓ a) + 1) ^ M ≤ ε * growth m (k + 2) ^ 2
    have := growth_pos m (k + 1)
    --> this : 0 < growth m (k + 1)
    grw [prod_pair he, hu, hv, ← sq, le_growth ε0 hm])
  --> c1 : (sys (thin ε κ) (start V φ) ((allE V).erase s(u, v))).Cpl (FD.pi fun v => ideal φ κ ε ν (ℓ v) M) (Fits d {u, v} ℓ) (ε * growth m (k + 2) ^ 2)
  have bd {x} (h1 : 1 ≤ x) (h2 : x ≤ kv K 1 1) : Real.log x ∈ Set.Icc 0 B :=
    ⟨Real.log_nonneg h1, by linarith [Real.log_le_self (zero_le_one.trans h1)]⟩
  have kb {x y : ℝ} (hx : x ∈ Set.Icc 0 1) (hy : y ∈ Set.Icc 0 1) :
      1 ≤ kv K x y ∧ kv K x y ≤ kv K 1 1 := by
    obtain ⟨(ha : 0 ≤ K.1), (hl : 0 ≤ K.2)⟩ := hK
    --> ha : 0 ≤ K.1;  hl : 0 ≤ K.2
    obtain ⟨x0, x1⟩ := hx
    --> x0 : 0 ≤ x;  x1 : x ≤ 1
    obtain ⟨y0, y1⟩ := hy
    --> y0 : 0 ≤ y;  y1 : y ≤ 1
    exact ⟨by rw [kv, add_assoc, le_add_iff_nonneg_right]; positivity, by unfold kv; /-> ⊢ 1 + K.1 * (x + y) + K.2 * (x * y) ≤ 1 + K.1 * (1 + 1) + K.2 * (1 * 1) -/ gcongr⟩
  have d1 := (S.hr k).le
  --> d1 : 1 ≤ d k
  have := c1.abs_sub_le (S.tame _) (On.pi fun _ => S.on_ideal _ _)
    (f := fun W => Real.log (op s(u, v) K W 0) - Real.log (W 0))
    (g := fun p => Real.log (kv K (msg (p u)) (msg (p v)))) (B := B) (d := 2 * Real.log (d k))
    (by linarith [(@kb 1 1 (by simp) (by simp)).1]) (by linarith [Real.log_nonneg d1])
    (fun W hW => ?_) (fun p hp => (kb (hp u).msg (hp v).msg).elim bd) fun W p hW hp h => ?_
  --> this : |(↑(sys (thin ε κ) (start V φ) ((allE V).erase s(u, v))) fun W => Real.log (op s(u, v) K W 0) - Real.log (W 0)) - ↑(FD.pi fun v => ideal φ κ ε ν (ℓ v) M) fun p => Real.log (kv K (msg (p u)) (msg (p v)))| ≤ 2 * Real.log (d k) + ε * growth m (k + 2) ^ 2 * B
  · rw [pi_two he fun _ _ _ => rfl] at this
    --> this : |… - … fun ω => ↑(ideal φ κ ε ν (ℓ u) M) fun a => ↑(ideal φ κ ε ν (ℓ v) M) fun b => Real.log (kv K (msg (update (update ω u a) v b u)) (msg (update (update ω u a) v b v)))| ≤ …
    simpa only [update_self, update_of_ne he, hu, hv, FD.const, ideal, ← S.succ, edgeMean] using this
  --> W : Arr V;  hW : TameArr W  ⊢ Real.log (op s(u, v) K W 0) - Real.log (W 0) ∈ Set.Icc 0 B
  · obtain ⟨a, b⟩ := hW.op_mem hK s(u, v) 0
    --> a : W 0 ≤ op s(u, v) K W 0;  b : op s(u, v) K W 0 ≤ kv K 1 1 * W 0
    rw [← Real.log_div (hW.1.trans_le a).ne' hW.1.ne']
    --> ⊢ Real.log (op s(u, v) K W 0 / W 0) ∈ Set.Icc 0 B
    exact bd ((one_le_div hW.1).2 a) ((div_le_iff₀ hW.1).2 b)
  --> W : Arr V;  p : V → St;  hW : TameArr W;  hp : ∀ (i : V), Good (p i);  h : Fits d {u, v} ℓ W p
  --> ⊢ |Real.log (op s(u, v) K W 0) - Real.log (W 0) - Real.log (kv K (msg (p u)) (msg (p v)))| ≤ 2 * Real.log (d k)
  · obtain ⟨a, b⟩ := h.two d1 he hu hv hK
    --> a : op s(u, v) K W 0 ≤ d k ^ 2 * (kv K (msg (p u)) (msg (p v)) * W 0)
    --> b : kv K (msg (p u)) (msg (p v)) * W 0 ≤ d k ^ 2 * op s(u, v) K W 0
    have w0 := hW.1
    --> w0 : 0 < W 0
    have w1 := w0.trans_le (hW.op_mem hK s(u, v) 0).1
    --> w1 : 0 < op s(u, v) K W 0
    have k0 := (kb (hp u).msg (hp v).msg).1
    --> k0 : 1 ≤ kv K (msg (p u)) (msg (p v))
    replace a := Real.log_le_log w1 a
    --> a : Real.log (op s(u, v) K W 0) ≤ Real.log (d k ^ 2 * (kv K (msg (p u)) (msg (p v)) * W 0))
    replace b := Real.log_le_log (by positivity) b
    --> b : Real.log (kv K (msg (p u)) (msg (p v)) * W 0) ≤ Real.log (d k ^ 2 * op s(u, v) K W 0)
    simp (disch := positivity) only [Real.log_mul, Real.log_pow, Nat.cast_ofNat] at a b
    --> a : Real.log (op s(u, v) K W 0) ≤ 2 * Real.log (d k) + (Real.log (kv K (msg (p u)) (msg (p v))) + Real.log (W 0))
    --> b : Real.log (kv K (msg (p u)) (msg (p v))) + Real.log (W 0) ≤ 2 * Real.log (d k) + Real.log (op s(u, v) K W 0)
    exact abs_le.2 ⟨by linarith, by linarith⟩

theorem hasDerivAt_sys (P : FD (Arr V)) (t : ℝ) (E f) :
    HasDerivAt (fun s => sys (thin ε (mix s κ κ')) P E f) (∑ e ∈ E, ε *
      (κ' (fun K => sys (thin ε (mix t κ κ')) P (E.erase e) fun W => f (op e K W)) -
        κ fun K => sys (thin ε (mix t κ κ')) P (E.erase e) fun W => f (op e K W))) t := by
  induction E using Finset.induction generalizing f with
  --> ⊢ HasDerivAt (fun s => ↑(sys (thin ε (mix s κ κ')) P ∅) f) (∑ e ∈ ∅, ε * ((↑κ' fun K => ↑(sys (thin ε (mix t κ κ')) P (∅.erase e)) fun W => f (op e K W)) - ↑κ fun K => ↑(sys (thin ε (mix t κ κ')) P (∅.erase e)) fun W => f (op e K W))) t
  | empty => simpa [sys_empty] using hasDerivAt_const _ _
  | insert e E he ih =>
    --> e : Sym2 V;  he : e ∉ E
    --> ih : ∀ (f : Arr V → ℝ), HasDerivAt (fun s => ↑(sys (thin ε (mix s κ κ')) P E) f) (∑ e ∈ E, ε * ((↑κ' fun K => ↑(sys (thin ε (mix t κ κ')) P (E.erase e)) fun W => f (op e K W)) - ↑κ fun K => ↑(sys (thin ε (mix t κ κ')) P (E.erase e)) fun W => f (op e K W))) t
    --> ⊢ HasDerivAt (fun s => ↑(sys (thin ε (mix s κ κ')) P (insert e E)) f) (∑ e_1 ∈ insert e E, ε * ((↑κ' fun K => ↑(sys (thin ε (mix t κ κ')) P ((insert e E).erase e_1)) fun W => f (op e_1 K W)) - ↑κ fun K => ↑(sys (thin ε (mix t κ κ')) P ((insert e E).erase e_1)) fun W => f (op e_1 K W))) t
    simp only [sys_insert he, FD.bind_apply, FD.map_apply]
    --> ⊢ HasDerivAt (fun s => ↑(thin ε (mix s κ κ')) fun a => ↑(sys (thin ε (mix s κ κ')) P E) fun a_1 => f (op e a a_1)) … t
    refine ((Smooth.const (.pure 0)).mix ε (.line κ κ') t _ _
      fun K => ih fun W => f (op e K W)).congr_deriv ?_
    rw [sum_insert he, erase_insert he, FD.sum]
    congr 1
    --> ⊢ deriv (fun x => ↑((fun s => mix ε (FD.pure 0) (mix s κ κ')) x) fun K => ↑(sys (thin ε (mix t κ κ')) P E) fun W => f (op e K W)) t = ε * ((↑κ' fun K => ↑(sys (thin ε (mix t κ κ')) P E) fun W => f (op e K W)) - ↑κ fun K => ↑(sys (thin ε (mix t κ κ')) P E) fun W => f (op e K W))
    · simp only [mix_apply]
      --> ⊢ deriv (fun x => ((1 - ε) * ↑(FD.pure 0) …) + ε * (((1 - x) * …) + x * ↑κ' fun K => ↑(sys (thin ε (mix t κ κ')) P E) fun W => f (op e K W))) t = ε * ((↑κ' fun K => ↑(sys (thin ε (mix t κ κ')) P E) fun W => f (op e K W)) - ↑κ fun K => ↑(sys (thin ε (mix t κ κ')) P E) fun W => f (op e K W))
      rw [((((((hasDerivAt_id' t).const_sub 1).mul_const _).fun_add
        (hasDerivAt_mul_const _)).const_mul ε).const_add _).deriv]
      --> ⊢ ε * ((-1 * …) + …) = …
      ring
    · refine sum_congr rfl fun a ha => ?_
      --> a : Sym2 V;  ha : a ∈ E  ⊢ (long)
      rw [erase_insert_of_ne (ne_of_mem_of_not_mem ha he).symm, sys_insert (mt mem_of_mem_erase he)]
      simp only [FD.const_mul, FD.sub, FD.bind_apply, FD.map_apply, thin, κ.comm (mix _ _ _),
        κ'.comm (mix _ _ _), op_comm e a]

theorem sys_field (hρ : ρ.On (0 ≤ ·)) (E : Finset (Sym2 V)) (hE : E ⊆ allE V) (p : V → St)
    (hp : ∀ v, Good (p v)) :
    sys (ρ.map field) (.pure (ten fun v => sig (p v))) E (fun W => Real.log (W 0))
      = ∑ v, run ρ (p v) #{e ∈ E | v ∈ e} fun q => Real.log q.1 := by
  induction E using Finset.induction generalizing p with
  --> hE : ∅ ⊆ allE V
  --> ⊢ (↑(sys (ρ.map field) (FD.pure (ten fun v => sig (p v))) ∅) fun W => Real.log (W 0)) = ∑ v, ↑(run ρ (p v) #({e ∈ ∅ | v ∈ e})) fun q => Real.log q.1
  | empty => rw [sys_empty]; /-> ⊢ (↑(FD.pure (ten fun v => sig (p v))) fun W => Real.log (W 0)) = … -/ exact Real.log_prod fun v _ => (hp v).pos1.ne'
  | insert e E he ih =>
    --> e : Sym2 V;  he : e ∉ E
    --> ih : E ⊆ allE V → ∀ (p : V → St), (∀ (v : V), Good (p v)) → (↑(sys (ρ.map field) (FD.pure (ten fun v => sig (p v))) E) fun W => Real.log (W 0)) = ∑ v, ↑(run ρ (p v) #({e ∈ E | v ∈ e})) fun q => Real.log q.1
    --> hE : insert e E ⊆ allE V
    --> ⊢ (↑(sys (ρ.map field) (FD.pure (ten fun v => sig (p v))) (insert e E)) fun W => Real.log (W 0)) = ∑ v, ↑(run ρ (p v) #({e ∈ insert e E | v ∈ e})) fun q => Real.log q.1
    have key (y : ℝ) : op e (field y) (ten fun v => sig (p v))
        = ten fun v => sig (if v ∈ e then step y (p v) else p v) := by
      induction e with | _ u v =>
      --> u v : V;  he : s(u, v) ∉ E;  hE : insert s(u, v) E ⊆ allE V
      --> ⊢ op s(u, v) (field y) (ten fun v => sig (p v)) = ten fun v_1 => sig (if v_1 ∈ s(u, v) then step y (p v_1) else p v_1)
      have huv := mem_allE.1 (hE (mem_insert_self _ _))
      --> huv : u ≠ v
      ext d
      --> d : V → ℕ  ⊢ op s(u, v) (field y) (ten fun v => sig (p v)) d = ten (fun v_1 => …) d
      rw [op_ten huv, ten_eq huv (fun v => sig (p v)) d (by simp +contextual)]
      --> ⊢ (sig (p u) (d u) * act (field y).1 (sig (p v)) (d v) + sig (p u) (d u + 1) * ((field y).1 * sig (p v) (d v) + (field y).2 * sig (p v) (d v + 1))) * rest u v (fun v => sig (p v)) d = sig (if u ∈ s(u, v) then step y (p u) else p u) (d u) * sig (if v ∈ s(u, v) then step y (p v) else p v) (d v) * rest u v (fun v => sig (p v)) d
      simp only [Sym2.mem_mk_left, Sym2.mem_mk_right, if_true, ← act_sig, act, field]
      --> ⊢ (sig (p u) (d u) * (sig (p v) (d v) + y * sig (p v) (d v + 1)) + sig (p u) (d u + 1) * (y * sig (p v) (d v) + y ^ 2 * sig (p v) (d v + 1))) * rest u v (fun v => sig (p v)) d = (sig (p u) (d u) + y * sig (p u) (d u + 1)) * (sig (p v) (d v) + y * sig (p v) (d v + 1)) * rest u v (fun v => sig (p v)) d
      ring
    have e1 (g : Arr V → Arr V) (W) : (FD.pure W).map g = .pure (g W) := rfl
    simp only [sys_insert' he, FD.bind_apply, FD.map_apply, e1, key]
    --> ⊢ (↑ρ fun a => ↑(sys (ρ.map field) (FD.pure (ten fun v => sig (if v ∈ e then step a (p v) else p v))) E) fun W => Real.log (W 0)) = …
    rw [hρ.congr fun y hy => ih ((subset_insert _ _).trans hE) _ fun v => by
      --> y : ℝ;  hy : 0 ≤ y;  v : V  ⊢ Good (if v ∈ e then step y (p v) else p v)
      split_ifs; exacts [(hp v).step hy, hp v], FD.sum]
    --> ⊢ (∑ i, ↑ρ fun y => ↑(run ρ (if i ∈ e then step y (p i) else p i) #({e ∈ E | i ∈ e})) fun q => Real.log q.1) = …
    refine sum_congr rfl fun v _ => ?_
    --> v : V;  x✝ : v ∈ univ
    --> ⊢ (↑ρ fun y => ↑(run ρ (if v ∈ e then step y (p v) else p v) #({e ∈ E | v ∈ e})) fun q => Real.log q.1) = …
    by_cases h : v ∈ e <;> simp [filter_insert, h, he, run_succ']

def eff (r : ℝ) : ℝ := 1 - 2 * r + 3 * r * (Real.log r - Real.log (1 - r))

/-- The free energy of the base model is at most the Bethe functional of a nearly fixed point. -/
theorem base_bound {δ r : ℝ} (hM : Fintype.card V = M + 1) (hm : M * ε ≤ m) (hd : ∀ k, 1 < d k)
    (hφ : φ.On (1 ≤ ·)) (hρ : ρ.On fun y => 0 ≤ y ∧ kv (field y) 1 1 ≤ B)
    (hκ : κ.On fun K => Ok d K ∧ K.1 ≤ δ ∧ kv K 1 1 ≤ B) (hε : ε ∈ Set.Icc 0 1) (hr : 0 < r)
    (hr' : 0 ≤ 1 - 2 * r) (h0 : Near (slot κ (node φ (thin ε ρ) M)) ρ r 2) (k : ℕ) :
    sys (thin ε (mix (1 - 2 * r) (ρ.map field) κ)) (start V φ) (allE V) (fun W => Real.log (W 0))
      ≤ (M + 1) * (node φ (thin ε ρ) M (fun p => Real.log p.1) + M * ε / 2 *
        ((1 - 2 * r) * (3 * δ + 2 * (2 * Real.log (d k) + ε * growth m (k + 2) ^ 2 * B))
          - eff r * gain (node φ (thin ε ρ) M) ρ)) := by
  have ρ0 := hρ.imp fun _ h => h.1
  --> ρ0 : ρ.On (LE.le 0)
  set η := 2 * Real.log (d k) + ε * growth m (k + 2) ^ 2 * B
  --> ⊢ … ≤ (↑M + 1) * (… + ↑M * ε / 2 * ((1 - 2 * r) * (3 * δ + 2 * η) - …))
  set G := gain (node φ (thin ε ρ) M) ρ
  --> ⊢ … ≤ (↑M + 1) * (… + ↑M * ε / 2 * ((1 - 2 * r) * (3 * δ + 2 * η) - eff r * G))
  have z : sys (thin ε (mix 0 (ρ.map field) κ)) (start V φ) (allE V) (fun W => Real.log (W 0))
      = (M + 1) * node φ (thin ε ρ) M fun p => Real.log p.1 := by
    rw [show thin ε (mix 0 (ρ.map field) κ) = (thin ε ρ).map field by
      ext; /-> f✝ : Ker → ℝ  ⊢ ↑(thin ε (mix 0 (ρ.map field) κ)) f✝ = ↑((thin ε ρ).map field) f✝ -/ simp [thin, field, Prod.mk_zero_zero]]
    --> ⊢ (↑(sys ((thin ε ρ).map field) (start V φ) (allE V)) fun W => Real.log (W 0)) = …
    refine ((On.pi fun _ => hφ).congr fun μ hμ => sys_field (on_thin ρ0 le_rfl hε) _ subset_rfl
      (fun v => (μ v, 1)) fun v => ⟨le_rfl, hμ v⟩).trans ?_
    --> ⊢ (↑(FD.pi fun x => φ) fun μ => ∑ v, ↑(run (thin ε ρ) (μ v, 1) #({e ∈ allE V | v ∈ e})) fun q => Real.log q.1) = …
    simp [FD.sum, deg_allE hM, pi_eval _ _ fun μ => run (thin ε ρ) (μ, 1) M fun p => Real.log p.1,
      hM, node]
  have := le_of_deriv hr' (fun t ht =>
    (((hasDerivAt_mul_const (3 * δ + 2 * η)).fun_sub (((hasDerivAt_id' t).fun_add
      (((((hasDerivAt_id' t).const_sub 1).sub_const r).log (by linarith [ht.2])).const_mul
      (3 * r))).mul_const G)).const_mul (#(allE V) * ε)).fun_sub
    (hasDerivAt_sys (ε := ε) (κ := ρ.map field) (κ' := κ) (start V φ) t (allE V)
      fun W => Real.log (W 0))) fun t ⟨t0, t1⟩ => ?_
  --> this : (↑(#(allE V)) * ε * (0 * (3 * δ + 2 * η) - (0 + 3 * r * Real.log (1 - 0 - r)) * G) - ↑(sys (thin ε (mix 0 (ρ.map field) κ)) (start V φ) (allE V)) fun W => Real.log (W 0)) ≤ ↑(#(allE V)) * ε * ((1 - 2 * r) * (3 * δ + 2 * η) - (1 - 2 * r + 3 * r * Real.log (1 - (1 - 2 * r) - r)) * G) - ↑(sys (thin ε (mix (1 - 2 * r) (ρ.map field) κ)) (start V φ) (allE V)) fun W => Real.log (W 0)
  · rw [z, card_allE hM, show 1 - (1 - 2 * r) - r = r by ring, sub_zero] at this
    --> this : ((↑M + 1) * ↑M / 2 * ε * (0 * (3 * δ + 2 * η) - (0 + 3 * r * Real.log (1 - r)) * G) - (↑M + 1) * ↑(node φ (thin ε ρ) M) fun p => Real.log p.1) ≤ (↑M + 1) * ↑M / 2 * ε * ((1 - 2 * r) * (3 * δ + 2 * η) - (1 - 2 * r + 3 * r * Real.log r) * G) - …
    rw [eff]
    --> ⊢ … ≤ (↑M + 1) * (… + ↑M * ε / 2 * ((1 - 2 * r) * (3 * δ + 2 * η) - (1 - 2 * r + 3 * r * (Real.log r - Real.log (1 - r))) * G))
    linarith
  --> t : ℝ;  x✝ : t ∈ Set.Ioo 0 (1 - 2 * r);  t0 : 0 < t;  t1 : t < 1 - 2 * r
  --> ⊢ 0 ≤ ↑(#(allE V)) * ε * (3 * δ + 2 * η - (1 + 3 * r * (-1 / (1 - t - r))) * G) - ∑ e ∈ allE V, ε * ((↑κ fun K => ↑(sys (thin ε (mix t (ρ.map field) κ)) (start V φ) ((allE V).erase e)) fun W => Real.log (op e K W 0)) - ↑(ρ.map field) fun K => ↑(sys (thin ε (mix t (ρ.map field) κ)) (start V φ) ((allE V).erase e)) fun W => Real.log (op e K W 0))
  have t2 : t ≤ 1 := by linarith
  have good := good_rde hφ ρ0 (hκ.imp fun _ h => h.1.1) hε M ⟨t0.le, t2⟩
  --> good : ∀ (k : ℕ), (rde φ ρ κ ε M t k).On Good
  have S : Setup d φ (mix t (ρ.map field) κ) ε M (rde φ ρ κ ε M t) :=
    ⟨hd, hφ, (ρ0.map fun _ => ok_field hd).mix (hκ.imp fun _ h => h.1) t0.le t2, hε, good, fun k => by
      --> ⊢ rde φ ρ κ ε M t (k + 1) = node φ (thin ε (slot (mix t (ρ.map field) κ) (rde φ ρ κ ε M t k))) M
      rw [rde]
      --> ⊢ node φ (thin ε (mix t ρ (slot κ (rde φ ρ κ ε M t k)))) M = …
      congr 2
      --> ⊢ mix t ρ (slot κ (rde φ ρ κ ε M t k)) = slot (mix t (ρ.map field) κ) (rde φ ρ κ ε M t k)
      ext f
      --> f : ℝ → ℝ
      --> ⊢ ↑(mix t ρ (slot κ (rde φ ρ κ ε M t k))) f = ↑(slot (mix t (ρ.map field) κ) (rde φ ρ κ ε M t k)) f
      simp only [slot, mix_apply, FD.bind_apply, FD.map_apply]
      --> ⊢ ((1 - t) * ↑ρ f + t * ↑κ fun a => ↑(rde φ ρ κ ε M t k) fun a_1 => f (tr a (msg a_1))) = ((1 - t) * ↑ρ fun a => ↑(rde φ ρ κ ε M t k) fun a_1 => f (tr (field a) (msg a_1))) + t * ↑κ fun a => ↑(rde φ ρ κ ε M t k) fun a_1 => f (tr a (msg a_1))
      rw [ρ0.congr fun y hy => (good k).eq fun p hp => congrArg f (tr_field hy hp.msg.1)]⟩
  rw [sub_nonneg, mul_assoc, ← nsmul_eq_mul]
  --> ⊢ … ≤ #(allE V) • (ε * (3 * δ + 2 * η - (1 + 3 * r * (-1 / (1 - t - r))) * G))
  refine sum_le_card_nsmul _ _ _ fun e he => mul_le_mul_of_nonneg_left ?_ hε.1
  --> e : Sym2 V;  he : e ∈ allE V  ⊢ … ≤ 3 * δ + 2 * η - …
  have a := hκ.abs_le fun K hK => S.edge hM hm k he hK.1.1 hK.2.2
  --> a : |↑κ fun K => (↑(sys (thin ε (mix t (ρ.map field) κ)) (start V φ) ((allE V).erase e)) fun W => Real.log (op e K W 0) - Real.log (W 0)) - edgeMean (rde φ ρ κ ε M t (k + 1)) K| ≤ 2 * Real.log (d k) + ε * growth m (k + 2) ^ 2 * B
  have b := hρ.abs_le fun y hy => S.edge hM hm k he (field_nonneg hy.1) hy.2
  --> b : |↑ρ fun y => (↑(sys (thin ε (mix t (ρ.map field) κ)) (start V φ) ((allE V).erase e)) fun W => Real.log (op e (field y) W 0) - Real.log (W 0)) - edgeMean (rde φ ρ κ ε M t (k + 1)) (field y)| ≤ 2 * Real.log (d k) + ε * growth m (k + 2) ^ 2 * B
  have c := swap_le hφ ρ0 (hκ.imp fun _ h => ⟨h.1.1, h.2.1⟩) hε hr h0 (k + 1) ⟨t0.le, t1.le⟩
  --> c : ↑κ (edgeMean (rde φ ρ κ ε M t (k + 1))) - ↑(ρ.map field) (edgeMean (rde φ ρ κ ε M t (k + 1))) ≤ 3 * δ - (1 - 3 * (r / (1 - t - r))) * gain (node φ (thin ε ρ) M) ρ
  simp only [FD.sub, FD.const, FD.map_apply, abs_le] at a b c ⊢
  --> c : (… - ↑ρ fun a => edgeMean (rde φ ρ κ ε M t (k + 1)) (field a)) ≤ …
  --> ⊢ (… - ↑ρ fun a => … fun W => Real.log (op e (field a) W 0)) ≤ …
  linear_combination a.2 + b.1 + c

end
end GT.Low

end

section -- Low.Model




/-! From the penalised problem to the free energy of the base model. -/

namespace GT.Low
open Finset Function FD Problem MeasureTheory

noncomputable section

section
variable {V : Type} [DecidableEq V] [Fintype V] {ω : Sym2 V → Ker} {θ : ℝ} {κ : FD Ker} {φ : FD ℝ}

def dg (M : Finset (Sym2 V)) (v : V) : ℕ := #{e ∈ M | v ∈ e}

def wt (ω : Sym2 V → Ker) (M : Finset (Sym2 V)) : ℝ :=
  if M ⊆ allE V ∧ ∀ v, dg M v ≤ 2 then ∏ e ∈ M, (ω e).2 else 0

def spin (θ : ℝ) (M : Finset (Sym2 V)) (v : V) : ℝ := if dg M v = 0 then 0 else θ

theorem isWt_wt (h : ∀ e, 0 ≤ ω e) : IsWt (wt ω) :=
  ⟨fun _ => ite_nonneg (prod_nonneg fun e _ => (h e).2) le_rfl, ∅, by simp [wt, dg]⟩

theorem exchangeable (σ : Equiv.Perm V) (f : (V → ℝ) → ℝ) :
    (FD.pi fun _ => κ) (fun ω => Real.log (∑ M, wt ω M * f (spin θ M ∘ σ)))
      = (FD.pi fun _ => κ) fun ω => Real.log (∑ M, wt ω M * f (spin θ M)) := by
  let τ : Equiv.Perm (Sym2 V) :=
    ⟨Sym2.map σ, Sym2.map σ.symm, Sym2.ind (by simp), Sym2.ind (by simp)⟩
  have h1 (v) : ∀ e, σ v ∈ τ e ↔ v ∈ e := Sym2.ind (by simp [τ])
  have h2 : ∀ e, τ e ∈ allE V ↔ e ∈ allE V := Sym2.ind (by simp [τ])
  have h3 (M : Finset (Sym2 V)) (v) : dg (M.map τ.toEmbedding) (σ v) = dg M v := by
    simp [dg, filter_map, h1]
  refine Eq.trans ?_ (pi_perm κ τ _)
  --> ⊢ … = ↑(FD.pi fun x => κ) fun ω => Real.log (∑ M, wt (ω ∘ ⇑τ) M * f (spin θ M))
  refine FD.congr _ fun ω => congrArg _ ?_
  --> ω : Sym2 V → Ker  ⊢ ∑ M, wt ω M * f (spin θ M ∘ ⇑σ) = ∑ M, wt (ω ∘ ⇑τ) M * f (spin θ M)
  rw [← τ.finsetCongr.sum_comp]
  --> ⊢ ∑ i, wt ω ((Equiv.finsetCongr τ) i) * f (spin θ ((Equiv.finsetCongr τ) i) ∘ ⇑σ) = ∑ M, wt (ω ∘ ⇑τ) M * f (spin θ M)
  refine sum_congr rfl fun M _ => congrArg₂ _ (if_congr (and_congr ?_ ?_) (by simp) rfl) ?_
  --> M : Finset (Sym2 V);  x✝ : M ∈ univ  ⊢ (Equiv.finsetCongr τ) M ⊆ allE V ↔ M ⊆ allE V
  · simp only [Equiv.finsetCongr_apply, subset_iff, forall_mem_map, Equiv.coe_toEmbedding, h2]
  --> M : Finset (Sym2 V);  x✝ : M ∈ univ
  --> ⊢ (∀ (v : V), dg ((Equiv.finsetCongr τ) M) v ≤ 2) ↔ ∀ (v : V), dg M v ≤ 2
  · rw [← σ.forall_congr_right]
    --> ⊢ (∀ (a : V), dg ((Equiv.finsetCongr τ) M) (σ a) ≤ 2) ↔ ∀ (v : V), dg M v ≤ 2
    simp [h3]
  --> M : Finset (Sym2 V);  x✝ : M ∈ univ  ⊢ f (spin θ ((Equiv.finsetCongr τ) M) ∘ ⇑σ) = f (spin θ M)
  · simp only [comp_def, spin, Equiv.finsetCongr_apply, h3]
    --> ⊢ (f fun x => if dg M x = 0 then 0 else θ) = f (spin θ M)
    rfl

theorem sum_le_ops (h : ∀ e, 0 ≤ ω e) {W : Arr V} (hW : ∀ d, 0 ≤ W d) (E) (hE : E ⊆ allE V) (d) :
    ∑ M ∈ E.powerset, (∏ e ∈ M, (ω e).2) * W (d + dg M) ≤ ops E ω W d := by
  induction E using Finset.induction generalizing d with
  --> hE : ∅ ⊆ allE V  ⊢ ∑ M ∈ ∅.powerset, (∏ e ∈ M, (ω e).2) * W (d + dg M) ≤ ops ∅ ω W d
  | empty => simp [ops_empty, show dg (V := V) ∅ = 0 from rfl]
  | insert e E he ih =>
    --> e : Sym2 V;  he : e ∉ E
    --> ih : E ⊆ allE V → ∀ (d : V → ℕ), ∑ M ∈ E.powerset, (∏ e ∈ M, (ω e).2) * W (d + dg M) ≤ ops E ω W d
    --> hE : insert e E ⊆ allE V
    --> ⊢ ∑ M ∈ (insert e E).powerset, (∏ e ∈ M, (ω e).2) * W (d + dg M) ≤ ops (insert e E) ω W d
    specialize ih ((subset_insert _ _).trans hE)
    --> ih : ∀ (d : V → ℕ), ∑ M ∈ E.powerset, (∏ e ∈ M, (ω e).2) * W (d + dg M) ≤ ops E ω W d
    have h0 (d) : 0 ≤ ops E ω W d :=
      (sum_nonneg fun M _ => mul_nonneg (prod_nonneg fun e _ => (h e).2) (hW _)).trans (ih d)
    obtain ⟨(ha : 0 ≤ (ω e).1), (hl : 0 ≤ (ω e).2)⟩ := h e
    --> ha : 0 ≤ (ω e).1;  hl : 0 ≤ (ω e).2
    induction e with | _ u v =>
    --> u v : V;  he : s(u, v) ∉ E;  hE : insert s(u, v) E ⊆ allE V;  ha : 0 ≤ (ω s(u, v)).1
    --> hl : 0 ≤ (ω s(u, v)).2
    --> ⊢ ∑ M ∈ (insert s(u, v) E).powerset, (∏ e ∈ M, (ω e).2) * W (d + dg M) ≤ ops (insert s(u, v) E) ω W d
    have huv := mem_allE.1 (hE (mem_insert_self _ _))
    --> huv : u ≠ v
    grw [sum_powerset_insert he, ops_insert he, op_mk, ← ih, ← ih (_ + _ + _), ← h0, ← h0]
    --> ⊢ ∑ t ∈ E.powerset, (∏ e ∈ t, (ω e).2) * W (d + dg t) + ∑ t ∈ E.powerset, (∏ e ∈ insert s(u, v) t, (ω e).2) * W (d + dg (insert s(u, v) t)) ≤ ∑ M ∈ E.powerset, (∏ e ∈ M, (ω e).2) * W (d + dg M) + (ω s(u, v)).1 * (0 + 0) + (ω s(u, v)).2 * ∑ M ∈ E.powerset, (∏ e ∈ M, (ω e).2) * W (d + Pi.single u 1 + Pi.single v 1 + dg M)
    simp only [add_zero, mul_zero, mul_sum]
    --> ⊢ … ≤ ∑ t ∈ E.powerset, (∏ e ∈ t, (ω e).2) * W (d + dg t) + ∑ i ∈ E.powerset, (ω s(u, v)).2 * ((∏ e ∈ i, (ω e).2) * W (d + Pi.single u 1 + Pi.single v 1 + dg i))
    refine add_le_add le_rfl (sum_le_sum fun M hM => ?_)
    --> M : Finset (Sym2 V);  hM : M ∈ E.powerset
    --> ⊢ (∏ e ∈ insert s(u, v) M, (ω e).2) * W (d + dg (insert s(u, v) M)) ≤ (ω s(u, v)).2 * ((∏ e ∈ M, (ω e).2) * W (d + Pi.single u 1 + Pi.single v 1 + dg M))
    have hM := mt (mem_powerset.1 hM ·) he
    --> hM : s(u, v) ∉ M
    rw [prod_insert hM, mul_assoc]
    --> ⊢ (ω s(u, v)).2 * ((∏ x ∈ M, (ω x).2) * W (d + dg (insert s(u, v) M))) ≤ …
    refine le_of_eq (congrArg _ (congrArg _ (congrArg _ (funext fun w => ?_))))
    --> w : V  ⊢ (d + dg (insert s(u, v) M)) w = (d + Pi.single u 1 + Pi.single v 1 + dg M) w
    simp only [Pi.add_apply, dg, card_filter, sum_insert hM, Sym2.mem_iff, Pi.single_apply]
    --> ⊢ d w + ((if w = u ∨ w = v then 1 else 0) + ∑ i ∈ M, if w ∈ i then 1 else 0) = ((d w + if w = u then 1 else 0) + if w = v then 1 else 0) + ∑ i ∈ M, if w ∈ i then 1 else 0
    grind

def free (κ : FD Ker) (φ : FD ℝ) (θ : ℝ) (P : List (V × V)) (S : Finset V) : ℝ :=
  FD.pi (fun _ => φ.map fun μ => (1 - μ⁻¹) / θ) fun h => (FD.pi fun _ => κ).map wt fun w =>
    Real.log (∑ M, w M * fac P S h (spin θ M))

def pairTerm (φ : FD ℝ) (θ : ℝ) : ℝ :=
  φ fun a => φ fun b => Real.log (1 - (1 - a⁻¹) / θ * ((1 - b⁻¹) / θ))

theorem interp_free (hθ : θ ∈ Set.Ioo 0 1) (hκ : κ.On (0 ≤ ·))
    (hφ : φ.On fun μ => (1 - μ⁻¹) / θ ∈ Set.Icc 0 θ) :
    Interp (free (V := V) κ φ θ) (-Real.log (1 - θ)) (pairTerm φ θ) :=
  interp_rs hθ.2 ((On.pi fun _ => hκ).map fun _ => isWt_wt) (hφ.map fun _ h => h)
    (fun M v => by unfold spin; split_ifs <;> simp [hθ.1.le]) exchangeable

theorem free_univ (hθ : θ ≠ 0) (hκ : κ.On (0 ≤ ·)) (hφ : φ.On (1 ≤ ·)) :
    free (V := V) κ φ θ [] univ + Fintype.card V * φ Real.log
      ≤ sys κ (start V φ) (allE V) fun W => Real.log (W 0) := by
  refine le_trans (le_of_eq ?_) ((On.pi fun _ : V => hφ).mono fun μ hμ => (On.pi fun _ => hκ).mono
    (f := fun ω => Real.log (∑ M, wt ω M * fac [] univ (fun v => (1 - (μ v)⁻¹) / θ) (spin θ M))
      + ∑ v, Real.log (μ v)) fun ω hω => ?_)
  --> ⊢ … = ↑(FD.pi fun x => φ) fun μ => ↑(FD.pi fun x => κ) fun ω => Real.log (∑ M, wt ω M * fac [] univ (fun v => (1 - (μ v)⁻¹) / θ) (spin θ M)) + ∑ v, Real.log (μ v)
  · simp [free, FD.map, pi_bind, pi_pure, FD.add, FD.sum, pi_eval]
  --> μ : V → ℝ;  hμ : ∀ (i : V), 1 ≤ μ i;  ω : Sym2 V → Ker;  hω : ∀ (i : Sym2 V), 0 ≤ ω i
  --> ⊢ Real.log (∑ M, wt ω M * fac [] univ (fun v => (1 - (μ v)⁻¹) / θ) (spin θ M)) + ∑ v, Real.log (μ v) ≤ ↑((fun a => FD.pure ((fun x => ops (allE V) x ((fun μ => ten fun v => sig (μ v, 1)) μ)) a)) ω) fun W => Real.log (W 0)
  have μ0 (v) := one_pos.trans_le (hμ v)
  --> μ0 : ∀ (v : V), 0 < μ v
  have e (M) : fac [] univ (fun v => (1 - (μ v)⁻¹) / θ) (spin θ M)
      = ∏ v, if dg M v = 0 then 1 else (μ v)⁻¹ := by
    refine (one_mul _).trans (prod_congr rfl fun v _ => ?_)
    --> v : V;  x✝ : v ∈ univ
    --> ⊢ 1 - spin θ M v * (fun v => (1 - (μ v)⁻¹) / θ) v = if dg M v = 0 then 1 else (μ v)⁻¹
    unfold spin
    --> ⊢ 1 - (if dg M v = 0 then 0 else θ) * (fun v => (1 - (μ v)⁻¹) / θ) v = if dg M v = 0 then 1 else (μ v)⁻¹
    split_ifs <;> simp [mul_div_cancel₀ _ hθ]
  have p1 := ((isWt_wt hω).mul (f := fun M => ∏ v, if dg M v = 0 then 1 else (μ v)⁻¹) fun M =>
    prod_pos fun v _ => ite_pos one_pos (inv_pos.2 (μ0 v))).pos
  --> p1 : 0 < ∑ M, wt ω M * ∏ v, if dg M v = 0 then 1 else (μ v)⁻¹
  have p2 : 0 < ∏ v, μ v := prod_pos fun v _ => μ0 v
  simp only [e, FD.pure_apply]
  --> ⊢ Real.log (∑ x, wt ω x * ∏ v, if dg x v = 0 then 1 else (μ v)⁻¹) + ∑ v, Real.log (μ v) ≤ Real.log (ops (allE V) ω (ten fun v => sig (μ v, 1)) 0)
  rw [← Real.log_prod fun v _ => (μ0 v).ne', ← Real.log_mul p1.ne' p2.ne']
  --> ⊢ Real.log ((∑ M, wt ω M * ∏ v, if dg M v = 0 then 1 else (μ v)⁻¹) * ∏ v, μ v) ≤ …
  have t (d) := ((tameArr_ten (p := fun v => (μ v, 1)) fun v => ⟨le_rfl, hμ v⟩).2 d).1
  --> t : ∀ (d : V → ℕ), 0 ≤ ten (fun v => sig (μ v, 1)) d
  refine Real.log_le_log (mul_pos p1 p2) (le_trans ?_ (sum_le_ops hω t _ subset_rfl 0))
  --> ⊢ … * ∏ v, μ v ≤ ∑ M ∈ (allE V).powerset, (∏ e ∈ M, (ω e).2) * ten (fun v => sig (μ v, 1)) (0 + dg M)
  rw [sum_mul, ← univ_inter (powerset _), ← sum_ite_mem]
  --> ⊢ ∑ i, (wt ω i * ∏ v, if dg i v = 0 then 1 else (μ v)⁻¹) * ∏ v, μ v ≤ ∑ i, if i ∈ (allE V).powerset then (∏ e ∈ i, (ω e).2) * ten (fun v => sig (μ v, 1)) (0 + dg i) else 0
  refine sum_le_sum fun M _ => ?_
  --> M : Finset (Sym2 V);  x✝ : M ∈ univ
  --> ⊢ (wt ω M * ∏ v, if dg M v = 0 then 1 else (μ v)⁻¹) * ∏ v, μ v ≤ if M ∈ (allE V).powerset then (∏ e ∈ M, (ω e).2) * ten (fun v => sig (μ v, 1)) (0 + dg M) else 0
  by_cases h : M ⊆ allE V ∧ ∀ v, dg M v ≤ 2
  --> h : M ⊆ allE V ∧ ∀ (v : V), dg M v ≤ 2
  · rw [wt, if_pos h, if_pos (mem_powerset.2 h.1), mul_assoc, ← prod_mul_distrib, zero_add]
    --> ⊢ (∏ e ∈ M, (ω e).2) * ∏ x, (if dg M x = 0 then 1 else (μ x)⁻¹) * μ x ≤ (∏ e ∈ M, (ω e).2) * ten (fun v => sig (μ v, 1)) (dg M)
    refine le_of_eq (congrArg _ (prod_congr rfl fun v _ => ?_))
    --> v : V;  x✝ : v ∈ univ
    --> ⊢ (if dg M v = 0 then 1 else (μ v)⁻¹) * μ v = (fun v => sig (μ v, 1)) v (dg M v)
    have := h.2 v
    --> this : dg M v ≤ 2
    interval_cases dg M v <;> simp [sig, (μ0 v).ne']
  --> h : ¬(M ⊆ allE V ∧ ∀ (v : V), dg M v ≤ 2)
  · rw [wt, if_neg h, zero_mul, zero_mul]
    --> ⊢ 0 ≤ if M ∈ (allE V).powerset then (∏ e ∈ M, (ω e).2) * ten (fun v => sig (μ v, 1)) (0 + dg M) else 0
    exact ite_nonneg (mul_nonneg (prod_nonneg fun e _ => (hω e).2) (t _)) le_rfl

end

/-- Rounding independent uniform variables, by a partition of unity `χ`. -/
theorem integral_le_pi {ι α : Type} [Fintype ι] [DecidableEq ι] [Fintype α] {μ : FD α}
    (χ : α → unitInterval → ℝ) (hχ : ∀ a, Integrable (χ a)) (h0 : ∀ a w, 0 ≤ χ a w)
    (h1 : ∀ w, ∑ a, χ a w = 1) (hμ : ∀ f, μ f = ∑ a, (∫ w, χ a w) * f a)
    {G : (ι → unitInterval) → ℝ} (hG : Integrable G) {f}
    (h : ∀ w j, (∀ e, χ (j e) (w e) ≠ 0) → G w ≤ f j) : ∫ w, G w ≤ FD.pi (fun _ => μ) f := by
  have key (f : ι → α → ℝ) :
      ∑ j : ι → α, (∏ i, ∫ w, χ (j i) w) * ∏ i, f i (j i) = ∏ i, μ (f i) := by
    simp only [hμ, Fintype.prod_sum, prod_mul_distrib]
  have e : FD.pi (fun _ => μ) = fin univ (fun j : ι → α => ∏ i, ∫ w, χ (j i) w)
      (by simpa using key fun _ _ => 1) := ext_prod fun f => by rw [pi_prod, ← key, fin_apply]
  --> e : (FD.pi fun x => μ) = fin univ (fun j => ∏ i, ∫ (w : ↑unitInterval), χ (j i) w) ⋯
  have int (j : ι → α) (_ : j ∈ univ) :
      Integrable fun w : ι → unitInterval => (∏ i, χ (j i) (w i)) * f j :=
    (Integrable.fintype_prod fun i => hχ (j i)).mul_const _
  simp only [e, fin_apply, ← integral_fintype_prod_volume_eq_prod, ← integral_mul_const]
  --> ⊢ ∫ (w : ι → ↑unitInterval), G w ≤ ∑ x, ∫ (a : ι → ↑unitInterval), (∏ i, χ (x i) (a i)) * f x
  rw [← integral_finsetSum _ int]
  --> ⊢ ∫ (w : ι → ↑unitInterval), G w ≤ ∫ (a : ι → ↑unitInterval), ∑ i, (∏ i_1, χ (i i_1) (a i_1)) * f i
  refine integral_mono hG (integrable_finsetSum _ int) fun w => ?_
  --> w : ι → ↑unitInterval  ⊢ G w ≤ ∑ i, (∏ i_1, χ (i i_1) (w i_1)) * f i
  calc G w = ∑ j : ι → α, (∏ i, χ (j i) (w i)) * G w := by
        simp [← sum_mul, ← Fintype.prod_sum fun i a => χ a (w i), h1]
    _ ≤ _ := sum_le_sum fun j _ => by
      --> j : ι → α;  x✝ : j ∈ univ  ⊢ (∏ i, χ (j i) (w i)) * G w ≤ (∏ i, χ (j i) (w i)) * f j
      by_cases z : ∏ i, χ (j i) (w i) = 0
      --> z : ∏ i, χ (j i) (w i) = 0
      · simp [z]
      --> z : ¬∏ i, χ (j i) (w i) = 0
      exact mul_le_mul_of_nonneg_left (h w j fun e => prod_ne_zero_iff.1 z e (mem_univ e))
        (prod_nonneg fun _ _ => h0 _ _)

def roads (ℓ : ℝ) (q : ℕ) : FD Ker := (unif (range (q + 1)) nonempty_range_add_one).map fun i =>
  (ℓ / (q + 1), Real.exp (ℓ - i * (ℓ / (q + 1))))

/-- A road of cost `w < ε t` has weight at least `exp (ℓ - ℓ w / (ε t))`. -/
theorem integral_le_roads {ι : Type} [Fintype ι] [DecidableEq ι] {κ : FD Ker} {ε t ℓ : ℝ}
    (hκ : κ.On (0 ≤ ·)) (hε : ε ∈ Set.Ioo 0 1) (ht : t ∈ Set.Ioo 0 1) (hℓ : 0 ≤ ℓ) (q : ℕ)
    {G : (ι → unitInterval) → ℝ} (hG : Integrable G) {f}
    (h : ∀ w (ω : ι → Ker), (∀ e, 0 ≤ ω e ∧
      ((w e : unitInterval) < ε * t → Real.exp (ℓ - ℓ * w e / (ε * t)) ≤ (ω e).2)) → G w ≤ f ω) :
    ∫ w, G w ≤ FD.pi (fun _ => thin ε (mix t κ (roads ℓ q))) f := by
  obtain ⟨ε0, ε1⟩ := hε
  --> ε0 : 0 < ε;  ε1 : ε < 1
  obtain ⟨t0, t1⟩ := ht
  --> t0 : 0 < t;  t1 : t < 1
  have a0 : 0 < 1 - ε * t := by nlinarith
  let s (i : ℕ) (w : unitInterval) : ℝ := if (w : ℝ) < i * (ε * t / (q + 1)) then 1 else 0
  have ms (i : ℕ) : MeasurableSet {w : unitInterval | (w : ℝ) < i * (ε * t / (q + 1))} :=
    measurable_subtype_coe measurableSet_Iio
  have si (i) : Integrable (s i) := (integrable_const 1).indicator (ms i)
  have sq : ((q + 1 : ℕ) : ℝ) * (ε * t / (q + 1)) = ε * t := by push_cast; /-> ⊢ (↑q + 1) * (ε * t / (↑q + 1)) = ε * t -/ field_simp
  have sv (i) (hi : i ≤ q + 1) : ∫ w, s i w = i * (ε * t / (q + 1)) := by
    have m : i * (ε * t / (q + 1)) ∈ unitInterval := ⟨by positivity, by grw [hi]; /-> ⊢ ↑(q + 1) * (ε * t / (↑q + 1)) ≤ 1 -/ linarith⟩
    exact (integral_indicator_one (ms i)).trans
      ((congrArg ENNReal.toReal (unitInterval.volume_Iio ⟨_, m⟩)).trans (ENNReal.toReal_ofReal m.1))
  let k (a : Option (Fin (q + 1))) : FD Ker := a.elim (thin (ε * (1 - t) / (1 - ε * t)) κ)
    fun i => .pure (ℓ / (q + 1), Real.exp (ℓ - i * (ℓ / (q + 1))))
  have e : thin ε (mix t κ (roads ℓ q))
      = (mix (ε * t) (.pure none) ((unif univ univ_nonempty).map some)).bind k := by
    ext f
    --> h : ∀ (w : ι → ↑unitInterval) (ω : ι → Ker), … → G w ≤ f✝ ω;  f : Ker → ℝ
    --> ⊢ ↑(thin ε (mix t κ (roads ℓ q))) f = ↑((mix (ε * t) (FD.pure none) ((unif univ ⋯).map some)).bind k) f
    simp only [thin, roads, mix_apply, FD.bind_apply, FD.map_apply, FD.pure_apply, k, Option.elim,
      unif_apply, card_range, card_fin, sum_range]
    --> ⊢ (1 - ε) * f 0 + ε * ((1 - t) * ↑κ f + t * ((∑ i, f (ℓ / (↑q + 1), Real.exp (ℓ - ↑↑i * (ℓ / (↑q + 1))))) / ↑(q + 1))) = (1 - ε * t) * ((1 - ε * (1 - t) / (1 - ε * t)) * f 0 + ε * (1 - t) / (1 - ε * t) * ↑κ f) + ε * t * ((∑ i, f (ℓ / (↑q + 1), Real.exp (ℓ - ↑↑i * (ℓ / (↑q + 1))))) / ↑(q + 1))
    field_simp
    --> ⊢ (1 - ε) * f 0 * ↑(q + 1) + ε * ((1 - t) * ↑κ f * ↑(q + 1) + t * ∑ x, f (ℓ / (↑q + 1), Real.exp (ℓ * (↑q + 1 - ↑↑x) / (↑q + 1)))) = ↑(q + 1) * (f 0 * (1 - ε * t - ε * (1 - t)) + ε * (1 - t) * ↑κ f) + ε * t * ∑ x, f (ℓ / (↑q + 1), Real.exp (ℓ * (↑q + 1 - ↑↑x) / (↑q + 1)))
    ring
  rw [e, pi_bind]
  --> ⊢ ∫ (w : ι → ↑unitInterval), G w ≤ ↑((FD.pi fun x => mix (ε * t) (FD.pure none) ((unif univ ⋯).map some)).bind fun ω => FD.pi fun i => k (ω i)) f
  refine integral_le_pi (fun a => a.elim (fun w => 1 - s (q + 1) w) fun i w => s (i + 1) w - s i w)
    (Option.rec ((integrable_const 1).sub (si _)) fun _ => (si _).sub (si _)) ?_ (fun w => ?_)
    (fun f => ?_) hG fun w j hj => On.ge (On.pi (p := fun e K => 0 ≤ K ∧
      (w e < ε * t → Real.exp (ℓ - ℓ * w e / (ε * t)) ≤ K.2)) fun e => ?_) (h w)
  --> ⊢ ∀ (a : Option (Fin (q + 1))) (w : ↑unitInterval), 0 ≤ a.elim (fun w => 1 - s (q + 1) w) (fun i w => s (↑i + 1) w - s (↑i) w) w
  · have : 0 ≤ ε * t / (q + 1) := by positivity
    rintro (_ | i) w <;> simp only [Option.elim, s, Nat.cast_succ] <;> split_ifs <;> linarith
  --> w : ↑unitInterval
  --> ⊢ ∑ a, a.elim (fun w => 1 - s (q + 1) w) (fun i w => s (↑i + 1) w - s (↑i) w) w = 1
  · simp only [Fintype.sum_option, Option.elim, ← sum_range fun i => s (i + 1) w - s i w,
      sum_range_sub (s · w), show s 0 w = 0 from if_neg (by simpa using w.2.1)]
    --> ⊢ 1 - s (q + 1) w + (s (q + 1) w - 0) = 1
    ring
  --> h : ∀ (w : ι → ↑unitInterval) (ω : ι → Ker), … → G w ≤ f✝ ω;  f : Option (Fin (q + 1)) → ℝ
  --> ⊢ ↑(mix (ε * t) (FD.pure none) ((unif univ ⋯).map some)) f = ∑ a, (∫ (w : ↑unitInterval), a.elim (fun w => 1 - s (q + 1) w) (fun i w => s (↑i + 1) w - s (↑i) w) w) * f a
  · simp only [Fintype.sum_option, Option.elim, integral_sub (si _) (si _),
      integral_sub (integrable_const _) (si _), sv _ le_rfl, sv _ (Fin.is_le'),
      fun i : Fin (q + 1) => sv (i + 1) i.2, sq]
    --> ⊢ … = ((∫ (a : ↑unitInterval), 1) - ε * t) * f none + ∑ x, (↑(↑x + 1) * (ε * t / (↑q + 1)) - ↑↑x * (ε * t / (↑q + 1))) * f (some x)
    simp only [Nat.cast_succ, ← sub_mul, add_sub_cancel_left, ← mul_sum]
    --> ⊢ … = … + 1 * (ε * t / (↑q + 1)) * ∑ i, f (some i)
    simp [unif_apply]
    --> ⊢ ε * t * ((∑ a, f (some a)) / (↑q + 1)) = ε * t / (↑q + 1) * ∑ a, f (some a)
    ring
  --> w : ι → ↑unitInterval;  j : ι → Option (Fin (q + 1))
  --> hj : ∀ (e : ι), (j e).elim (fun w => 1 - s (q + 1) w) (fun i w => s (↑i + 1) w - s (↑i) w) (w e) ≠ 0
  --> e : ι  ⊢ (k (j e)).On fun K => 0 ≤ K ∧ (↑(w e) < ε * t → Real.exp (ℓ - ℓ * ↑(w e) / (ε * t)) ≤ K.2)
  specialize hj e
  --> hj : (j e).elim (fun w => 1 - s (q + 1) w) (fun i w => s (↑i + 1) w - s (↑i) w) (w e) ≠ 0
  rcases hje : j e with _ | i <;> simp only [hje, Option.elim, s, sq] at hj
  --> hje : j e = none;  hj : (1 - if ↑(w e) < ε * t then 1 else 0) ≠ 0
  --> ⊢ (k none).On fun K => 0 ≤ K ∧ (↑(w e) < ε * t → Real.exp (ℓ - ℓ * ↑(w e) / (ε * t)) ≤ K.2)
  · exact (on_thin hκ le_rfl ⟨div_nonneg (by nlinarith) a0.le, (div_le_one a0).2 (by linarith)⟩).imp
      fun K hK => ⟨hK, fun h => by simp [h] at hj⟩
  --> i : Fin (q + 1);  hje : j e = some i
  --> hj : ((if ↑(w e) < ↑(↑i + 1) * (ε * t / (↑q + 1)) then 1 else 0) - if ↑(w e) < ↑↑i * (ε * t / (↑q + 1)) then 1 else 0) ≠ 0
  --> ⊢ (k (some i)).On fun K => 0 ≤ K ∧ (↑(w e) < ε * t → Real.exp (ℓ - ℓ * ↑(w e) / (ε * t)) ≤ K.2)
  refine .pure ⟨⟨by dsimp; positivity, (Real.exp_pos _).le⟩, fun _ => Real.exp_le_exp.2 ?_⟩
  --> x✝ : ↑(w e) < ε * t  ⊢ ℓ - ℓ * ↑(w e) / (ε * t) ≤ ℓ - ↑↑i * (ℓ / (↑q + 1))
  have : i * (ε * t / (q + 1)) ≤ (w e : ℝ) := not_lt.1 fun h => hj <| by
    --> h : ↑(w e) < ↑↑i * (ε * t / (↑q + 1))
    --> ⊢ ((if ↑(w e) < ↑(↑i + 1) * (ε * t / (↑q + 1)) then 1 else 0) - if ↑(w e) < ↑↑i * (ε * t / (↑q + 1)) then 1 else 0) = 0
    rw [if_pos h, if_pos (h.trans_le (by gcongr; simp)), sub_self]
  grw [← this]
  --> ⊢ ℓ - ℓ * (↑↑i * (ε * t / (↑q + 1))) / (ε * t) ≤ ℓ - ↑↑i * (ℓ / (↑q + 1))
  exact le_of_eq (by field_simp)

theorem meanPen_ge {n j : ℕ} {κ : FD Ker} {φ : FD ℝ} {ε t ℓ θ lam : ℝ} (hj : 0 < j) (hn : j ≤ n)
    (hκ : κ.On (0 ≤ ·)) (hφ : φ.On (1 ≤ ·)) (hφ' : φ.On fun μ => (1 - μ⁻¹) / θ ∈ Set.Icc 0 θ)
    (hε : ε ∈ Set.Ioo 0 1) (ht : t ∈ Set.Ioo 0 1) (hθ : θ ∈ Set.Ioo 0 1) (hℓ : 0 ≤ ℓ)
    (hlam : lam / (2 * n) = ε * t) (q) :
    ℓ * n - ℓ * meanPen lam n / (ε * t) + n * (pairTerm φ θ + 2 * φ Real.log) ≤
      sys (thin ε (mix t κ (roads ℓ q))) (start (City n) φ) (allE _) (fun W => Real.log (W 0))
        - Real.log (1 - θ) * (3 * j + 5 * (n / j) ^ 2) := by
  have κ0 : (thin ε (mix t κ (roads ℓ q))).On (0 ≤ ·) := on_thin (hκ.mix ((On.unif _ _).map fun i _ =>
    ⟨by dsimp; positivity, (Real.exp_pos _).le⟩) ht.1.le ht.2.le) le_rfl ⟨hε.1.le, hε.2.le⟩
  let lab (i : ℕ) : City n := (⟨min (i / 2) (n - 1), by omega⟩, decide (i % 2 = 1))
  have inj : ∀ i < 2 * n, ∀ j < 2 * n, lab i = lab j → i = j := by
    simp only [lab, Prod.mk.injEq, Fin.mk.injEq, decide_eq_decide]
    --> ⊢ ∀ i < 2 * n, ∀ j < 2 * n, min (i / 2) (n - 1) = min (j / 2) (n - 1) ∧ (i % 2 = 1 ↔ j % 2 = 1) → i = j
    omega
  have h1 := (interp_free hθ κ0 hφ').bound hj hn inj
  --> h1 : free (thin ε (mix t κ (roads ℓ q))) φ θ (pairs lab n) ∅ + ↑n * pairTerm φ θ ≤ free (thin ε (mix t κ (roads ℓ q))) φ θ [] (image lab (range (2 * n))) + -Real.log (1 - θ) * (3 * ↑j + 5 * (↑n / ↑j) ^ 2)
  rw [eq_univ_of_card (image lab _) (by
    --> ⊢ #(image lab (range (2 * n))) = Fintype.card (City n)
    rw [card_image_of_injOn (by simpa [Set.InjOn] using inj)]; simp [mul_comm])] at h1
  --> h1 : … ≤ free (thin ε (mix t κ (roads ℓ q))) φ θ [] univ + …
  have h2 := free_univ (V := City n) hθ.1.ne' κ0 hφ
  --> h2 : free (thin ε (mix t κ (roads ℓ q))) φ θ [] univ + ↑(Fintype.card (City n)) * ↑φ Real.log ≤ ↑(sys (thin ε (mix t κ (roads ℓ q))) (start (City n) φ) (allE (City n))) fun W => Real.log (W 0)
  simp only [Fintype.card_prod, Fintype.card_fin, Fintype.card_bool, Nat.cast_mul, Nat.cast_ofNat] at h2
  --> h2 : … + ↑n * 2 * ↑φ Real.log ≤ …
  suffices ℓ * n - ℓ * meanPen lam n / (ε * t) ≤ free (thin ε (mix t κ (roads ℓ q))) φ θ (pairs lab n) ∅ by
    --> this : ℓ * ↑n - ℓ * meanPen lam n / (ε * t) ≤ free (thin ε (mix t κ (roads ℓ q))) φ θ (pairs lab n) ∅
    linarith
  have int := ((integrable_penLeast (n := n) (lam := lam)).const_mul ℓ).div_const (ε * t)
  --> int : Integrable (fun x => ℓ * penLeast lam x / (ε * t)) volume
  refine (On.pi fun _ => hφ'.map (q := fun _ => True) fun _ _ => trivial).ge fun h _ => le_trans ?_
    (integral_le_roads hκ hε ht hℓ q ((integrable_const (ℓ * n)).sub int) fun w ω hω => ?_)
  --> h : City n → ℝ;  x✝ : ∀ (i : City n), True
  --> ⊢ … ≤ ∫ (w : Sym2 (City n) → ↑unitInterval), ((fun x => ℓ * ↑n) - fun x => ℓ * penLeast lam x / (ε * t)) w
  · rw [integral_sub' (integrable_const _) int]
    --> ⊢ … ≤ (∫ (a : Costs n), ℓ * ↑n) - ∫ (a : Costs n), ℓ * penLeast lam a / (ε * t)
    simp [meanPen, integral_div, integral_const_mul]
  --> h : City n → ℝ;  x✝ : ∀ (i : City n), True;  w : Sym2 (City n) → ↑unitInterval
  --> ω : Sym2 (City n) → Ker
  --> hω : ∀ (e : Sym2 (City n)), 0 ≤ ω e ∧ (↑(w e) < ε * t → Real.exp (ℓ - ℓ * ↑(w e) / (ε * t)) ≤ (ω e).2)
  --> ⊢ ((fun x => ℓ * ↑n) - fun x => ℓ * penLeast lam x / (ε * t)) w ≤ ↑((fun a => FD.pure (wt a)) ω) fun w => Real.log (∑ M, w M * fac (pairs lab n) ∅ h (spin θ M))
  obtain ⟨M, hM, e, hw⟩ := exists_penLeast lam w
  --> M : Finset (Sym2 (City n));  hM : Feasible M;  e : penLeast lam w = penCost lam w M
  --> hw : ∀ e ∈ M, ↑(w e) < lam / (2 * ↑n)
  rw [penCost_eq] at e
  --> e : penLeast lam w = lam / (2 * ↑n) * ↑n - ∑ e ∈ M, (lam / (2 * ↑n) - ↑(w e))
  rw [hlam] at e hw
  --> e : penLeast lam w = ε * t * ↑n - ∑ e ∈ M, (ε * t - ↑(w e));  hw : ∀ e ∈ M, ↑(w e) < ε * t
  have s0 (M : Finset (Sym2 (City n))) (v) : spin θ M v ∈ Set.Icc 0 θ := by
    unfold spin; /-> ⊢ (if dg M v = 0 then 0 else θ) ∈ Set.Icc 0 θ -/ split_ifs <;> simp [hθ.1.le]
  have a := single_le_sum (fun M _ => mul_nonneg ((isWt_wt fun e => (hω e).1).1 M)
    (fac_pos hθ.2 (pairs lab n) ∅ (s0 M) (s0 M)).le) (mem_univ M)
  --> a : wt ω M * fac (pairs lab n) ∅ (spin θ M) (spin θ M) ≤ ∑ x, wt ω x * fac (pairs lab n) ∅ (spin θ x) (spin θ x)
  have b : fac (pairs lab n) ∅ (spin θ M) (spin θ M) = 1 := by
    refine (mul_one _).trans (List.prod_eq_one (List.forall_mem_map.2 fun p hp => ?_))
    --> p : City n × City n;  hp : p ∈ pairs lab n  ⊢ 1 - spin θ M p.1 * spin θ M p.2 = 1
    obtain ⟨i, _, rfl⟩ := mem_pairs hp
    --> i : ℕ;  left✝ : i < n;  hp : (lab (2 * i), lab (2 * i + 1)) ∈ pairs lab n
    --> ⊢ 1 - spin θ M (lab (2 * i), lab (2 * i + 1)).1 * spin θ M (lab (2 * i), lab (2 * i + 1)).2 = 1
    have x : lab (2 * i) = ((lab (2 * i)).1, false) := by simp [lab]
    have y : lab (2 * i + 1) = ((lab (2 * i)).1, true) := by simp [lab]; /-> ⊢ min ((2 * i + 1) / 2) (n - 1) = min i (n - 1) -/ omega
    rw [x, y]
    --> ⊢ 1 - spin θ M (((lab (2 * i)).1, false), (lab (2 * i)).1, true).1 * spin θ M (((lab (2 * i)).1, false), (lab (2 * i)).1, true).2 = 1
    rcases hM.one (lab (2 * i)).1 with (h : dg M _ = 0) | (h : dg M _ = 0) <;> simp [spin, h]
  rw [b, mul_one, wt, if_pos ⟨fun e he => by simpa [allE] using hM.not_isDiag e he, hM.deg_le⟩] at a
  --> a : ∏ e ∈ M, (ω e).2 ≤ ∑ x, wt ω x * fac (pairs lab n) ∅ (spin θ x) (spin θ x)
  replace a := (prod_le_prod (fun _ _ => (Real.exp_pos _).le) fun e he => (hω e).2 (hw e he)).trans a
  --> a : ∏ i ∈ M, Real.exp (ℓ - ℓ * ↑(w i) / (ε * t)) ≤ ∑ x, wt ω x * fac (pairs lab n) ∅ (spin θ x) (spin θ x)
  rw [← Real.exp_sum] at a
  --> a : Real.exp (∑ x ∈ M, (ℓ - ℓ * ↑(w x) / (ε * t))) ≤ ∑ x, wt ω x * fac (pairs lab n) ∅ (spin θ x) (spin θ x)
  refine le_trans (le_of_eq ?_) (Real.log_le_log (Real.exp_pos _) a)
  --> ⊢ … = Real.log (Real.exp (∑ x ∈ M, (ℓ - ℓ * ↑(w x) / (ε * t))))
  have := hε.1
  --> this : 0 < ε
  have := ht.1
  --> this : 0 < t
  simp only [Real.log_exp, Pi.sub_apply, e, sum_sub_distrib, ← sum_div, ← mul_sum, sum_const,
    nsmul_eq_mul]
  --> ⊢ ℓ * ↑n - ℓ * (ε * t * ↑n - (ε * (↑(#M) * t) - ∑ x ∈ M, ↑(w x))) / (ε * t) = ↑(#M) * ℓ - (ℓ * ∑ x ∈ M, ↑(w x)) / (ε * t)
  field_simp
  --> ⊢ ℓ * (↑n * ε * t - (↑n * ε * t - (ε * t * ↑(#M) - ∑ x ∈ M, ↑(w x)))) = ℓ * (ε * t * ↑(#M) - ∑ x ∈ M, ↑(w x))
  ring

end
end GT.Low

end

section -- Low.Theory


/-! The replica-symmetric lower bound, from a nearly fixed point of the cavity equation. -/

namespace GT.Low
open Finset Function FD Problem Filter Topology

noncomputable section

theorem _root_.GT.FD.On.eventually {α ι : Type} {μ : FD α} {p} {q : ι → α → Prop} {l : Filter ι}
    (h : μ.On p) (hq : ∀ a, p a → ∀ᶠ i in l, q i a) : ∀ᶠ i in l, μ.On (q i) := by
  obtain ⟨_, _, w, x, e⟩ := μ.rep
  --> w✝ : Fintype w✝¹;  w : w✝¹ → ℝ;  x : w✝¹ → α;  e : ∀ (f : α → ℝ), ↑μ f = ∑ i, w i * f (x i)
  filter_upwards [eventually_all.2 fun j => eventually_imp_distrib_left.2 (hq (x j))] with i hi f hf
  --> i : ι;  hi : ∀ (i_1 : w✝¹), p (x i_1) → q i (x i_1);  f : α → ℝ;  hf : ∀ (a : α), q i a → 0 ≤ f a
  --> ⊢ 0 ≤ ↑μ f
  refine (h (|f ·|) fun _ _ => abs_nonneg _).trans_eq ?_
  --> ⊢ (↑μ fun x => |f x|) = ↑μ f
  rw [← h.restrict, ← h.restrict f, e, e]
  --> ⊢ (∑ i, w i * if p (x i) then |f (x i)| else 0) = ∑ i, w i * if p (x i) then f (x i) else 0
  refine sum_congr rfl fun j _ => congrArg _ ?_
  --> j : w✝¹;  x✝ : j ∈ univ  ⊢ (if p (x j) then |f (x j)| else 0) = if p (x j) then f (x j) else 0
  split_ifs with hp
  --> hp : p (x j)  ⊢ |f (x j)| = f (x j)
  exacts [abs_of_nonneg (hf _ (hi j hp)), rfl]

def lg (ν : FD St) (c : ℝ) : ℝ := ν fun p => Real.log (1 + c * msg p)

theorem road_cell {h l L c x : ℝ} (h0 : 0 < h) (h1 : h ≤ 1) (l0 : 0 ≤ l) (l1 : l ≤ L) (L1 : 1 ≤ L)
    (c0 : 0 < c) (hx : x ∈ Set.Icc 0 1) : |pr c (tr (h, l) x) -
      (Real.log (1 + l * c * x) - Real.log (1 + l * Real.exp (-h) * c * x)) / (h * c)| ≤ 2 * h * L := by
  obtain ⟨x0, x1⟩ := hx
  --> x0 : 0 ≤ x;  x1 : x ≤ 1
  have lx : l * x ≤ L := by nlinarith
  have p0 : 0 ≤ pr c (l * x) := by unfold pr; /-> ⊢ 0 ≤ l * x / (1 + c * (l * x)) -/ positivity
  have p1 : pr c (l * x) ≤ L := (div_le_self (by positivity) (le_add_of_nonneg_right (by positivity))).trans lx
  have a : |pr c (tr (h, l) x) - pr c (l * x)| ≤ h * L := by
    have : pr c (tr (h, l) x) - pr c (l * x)
        = h / (1 + c * (l * x)) / (1 + (h * x + c * (h + l * x))) * (1 - l * x * x) := by
      simp only [pr, tr]
      --> ⊢ (h + l * x) / (1 + h * x) / (1 + c * ((h + l * x) / (1 + h * x))) - l * x / (1 + c * (l * x)) = …
      field_simp
      --> ⊢ ((h + l * x) * (1 + l * x * c) - l * x * (1 + h * x + (h + l * x) * c)) * (1 + (h * x + (h + l * x) * c)) = h * (1 + h * x + (h + l * x) * c) * (1 - l * x ^ 2)
      ring
    grw [this, abs_mul, abs_of_nonneg (by positivity),
      div_le_self (by positivity) (le_add_of_nonneg_right (by positivity)),
      div_le_self (by positivity) (le_add_of_nonneg_right (by positivity))]
    --> ⊢ h * |1 - l * x * x| ≤ h * L
    gcongr
    --> ⊢ |1 - l * x * x| ≤ L
    exact abs_sub_le_of_nonneg_of_le zero_le_one L1 (by positivity) (by nlinarith)
  have u := Real.log_le_sub_one_of_pos (x := (1 + l * c * x) / (1 + l * Real.exp (-h) * c * x))
    (by positivity)
  --> u : Real.log ((1 + l * c * x) / (1 + l * Real.exp (-h) * c * x)) ≤ (1 + l * c * x) / (1 + l * Real.exp (-h) * c * x) - 1
  have d := Real.one_sub_inv_le_log_of_pos (x := (1 + l * c * x) / (1 + l * Real.exp (-h) * c * x))
    (by positivity)
  --> d : 1 - ((1 + l * c * x) / (1 + l * Real.exp (-h) * c * x))⁻¹ ≤ Real.log ((1 + l * c * x) / (1 + l * Real.exp (-h) * c * x))
  rw [← Real.log_div (by positivity) (by positivity)]
  --> ⊢ |pr c (tr (h, l) x) - Real.log ((1 + l * c * x) / (1 + l * Real.exp (-h) * c * x)) / (h * c)| ≤ 2 * h * L
  generalize Real.log _ = D at *
  --> D : ℝ;  u : D ≤ (1 + l * c * x) / (1 + l * Real.exp (-h) * c * x) - 1
  --> d : 1 - ((1 + l * c * x) / (1 + l * Real.exp (-h) * c * x))⁻¹ ≤ D
  --> ⊢ |pr c (tr (h, l) x) - D / (h * c)| ≤ 2 * h * L
  have e1 := (abs_le.1 (Real.abs_exp_sub_one_sub_id_le ((abs_of_pos h0).trans_le h1))).2
  --> e1 : Real.exp h - 1 - h ≤ h ^ 2
  have e2 := (abs_le.1 (Real.abs_exp_sub_one_sub_id_le (x := -h) (by rwa [abs_neg, abs_of_pos h0]))).2
  --> e2 : Real.exp (-h) - 1 - -h ≤ (-h) ^ 2
  have u' : D / (h * c) ≤ (1 + h) * pr c (l * x) := by
    have := Real.one_le_exp h0.le
    --> this : 1 ≤ Real.exp h
    rw [div_le_iff₀ (by positivity)]
    --> ⊢ D ≤ (1 + h) * pr c (l * x) * (h * c)
    calc D ≤ (Real.exp h - 1) * c * (l * x / (Real.exp h + c * (l * x))) :=
          u.trans_eq (by rw [Real.exp_neg]; field_simp; /-> ⊢ (1 + l * c * x) * Real.exp h - (Real.exp h + l * c * x) = l * c * x * (Real.exp h - 1) -/ ring)
      _ ≤ (h + h ^ 2) * c * pr c (l * x) := by unfold pr; gcongr; /-> ⊢ Real.exp h - 1 ≤ h + h ^ 2 -/ linarith
      _ = _ := by ring
  have d' : (1 - h) * pr c (l * x) ≤ D / (h * c) := by
    rw [le_div_iff₀ (by positivity)]
    --> ⊢ (1 - h) * pr c (l * x) * (h * c) ≤ D
    calc _ = (h - h ^ 2) * c * pr c (l * x) := by ring
      _ ≤ (1 - Real.exp (-h)) * c * pr c (l * x) := by gcongr ?_ * _ * _; /-> ⊢ h - h ^ 2 ≤ 1 - Real.exp (-h) -/ linarith
      _ ≤ D := le_of_eq_of_le (by unfold pr; field_simp; ring) d
  have := mul_le_mul_of_nonneg_left p1 h0.le
  --> this : h * pr c (l * x) ≤ h * L
  rw [abs_le] at a ⊢
  --> a : -(h * L) ≤ pr c (tr (h, l) x) - pr c (l * x) ∧ pr c (tr (h, l) x) - pr c (l * x) ≤ h * L
  --> ⊢ -(2 * h * L) ≤ pr c (tr (h, l) x) - D / (h * c) ∧ pr c (tr (h, l) x) - D / (h * c) ≤ 2 * h * L
  constructor <;> linarith

theorem slot_roads {ℓ c : ℝ} {q : ℕ} {ν : FD St} (hν : ν.On Good) (hℓ : 0 < ℓ) (h1 : ℓ / (q + 1) ≤ 1)
    (c0 : 0 < c) : |slot (roads ℓ q) ν (pr c) - (lg ν (Real.exp ℓ * c) - lg ν c) / (ℓ * c)|
      ≤ 2 * (ℓ / (q + 1)) * Real.exp ℓ := by
  have := (On.unif (range (q + 1)) nonempty_range_add_one).abs_le fun i _ => hν.abs_le fun p hp =>
    road_cell (l := Real.exp (ℓ - i * (ℓ / (q + 1)))) (by positivity) h1 (Real.exp_pos _).le
      (Real.exp_le_exp.2 (sub_le_self _ (by positivity))) (Real.one_le_exp hℓ.le) c0 hp.msg
  --> this : |↑(unif (range (q + 1)) ⋯) fun i => ↑ν fun p => pr c (tr (ℓ / (↑q + 1), Real.exp (ℓ - ↑i * (ℓ / (↑q + 1)))) (msg p)) - (Real.log (1 + Real.exp (ℓ - ↑i * (ℓ / (↑q + 1))) * c * msg p) - Real.log (1 + Real.exp (ℓ - ↑i * (ℓ / (↑q + 1))) * Real.exp (-(ℓ / (↑q + 1))) * c * msg p)) / (ℓ / (↑q + 1) * c)| ≤ 2 * (ℓ / (↑q + 1)) * Real.exp ℓ
  simp only [FD.sub _ fun _ => pr _ _, FD.sub (unif _ _), FD.div_const] at this
  --> this : |(↑(unif (range (q + 1)) ⋯) fun a => ↑ν fun x => pr c (tr (ℓ / (↑q + 1), Real.exp (ℓ - ↑a * (ℓ / (↑q + 1)))) (msg x))) - (↑(unif (range (q + 1)) ⋯) fun a => ↑ν fun a_1 => Real.log (1 + Real.exp (ℓ - ↑a * (ℓ / (↑q + 1))) * c * msg a_1) - Real.log (1 + Real.exp (ℓ - ↑a * (ℓ / (↑q + 1))) * Real.exp (-(ℓ / (↑q + 1))) * c * msg a_1)) / (ℓ / (↑q + 1) * c)| ≤ 2 * (ℓ / (↑q + 1)) * Real.exp ℓ
  refine le_of_eq_of_le (congrArg _ (congrArg₂ _ rfl ?_)) this
  --> ⊢ … = (↑(unif (range (q + 1)) ⋯) fun a => ↑ν fun a_1 => Real.log (1 + Real.exp (ℓ - ↑a * (ℓ / (↑q + 1))) * c * msg a_1) - Real.log (1 + Real.exp (ℓ - ↑a * (ℓ / (↑q + 1))) * Real.exp (-(ℓ / (↑q + 1))) * c * msg a_1)) / (ℓ / (↑q + 1) * c)
  have t := sum_range_sub' (fun i => lg ν (Real.exp (ℓ - i * (ℓ / (q + 1))) * c)) (q + 1)
  --> t : ∑ i ∈ range (q + 1), (lg ν (Real.exp (ℓ - ↑i * (ℓ / (↑q + 1))) * c) - lg ν (Real.exp (ℓ - ↑(i + 1) * (ℓ / (↑q + 1))) * c)) = lg ν (Real.exp (ℓ - ↑0 * (ℓ / (↑q + 1))) * c) - lg ν (Real.exp (ℓ - ↑(q + 1) * (ℓ / (↑q + 1))) * c)
  simp only [lg, Nat.cast_succ, mul_div_cancel₀ ℓ q.cast_add_one_ne_zero] at t
  --> t : ∑ i ∈ range (q + 1), ((↑ν fun p => Real.log (1 + Real.exp (ℓ - ↑i * (ℓ / (↑q + 1))) * c * msg p)) - ↑ν fun p => Real.log (1 + Real.exp (ℓ - (↑i + 1) * (ℓ / (↑q + 1))) * c * msg p)) = (↑ν fun p => Real.log (1 + Real.exp (ℓ - ↑0 * (ℓ / (↑q + 1))) * c * msg p)) - ↑ν fun p => Real.log (1 + Real.exp (ℓ - ℓ) * c * msg p)
  simp only [unif_apply, FD.sub, ← Real.exp_add, ← sub_eq_add_neg, sub_sub, ← add_one_mul, t, lg]
  --> ⊢ ((↑ν fun p => Real.log (1 + Real.exp ℓ * c * msg p)) - ↑ν fun p => Real.log (1 + c * msg p)) / (ℓ * c) = ((↑ν fun p => Real.log (1 + Real.exp (ℓ - ↑0 * (ℓ / (↑q + 1))) * c * msg p)) - ↑ν fun p => Real.log (1 + Real.exp (ℓ - ℓ) * c * msg p)) / ↑(#(range (q + 1))) / (ℓ / (↑q + 1) * c)
  simp
  --> ⊢ … = ((↑ν fun p => Real.log (1 + Real.exp ℓ * c * msg p)) - ↑ν fun p => Real.log (1 + c * msg p)) / (↑q + 1) / (ℓ / (↑q + 1) * c)
  field_simp

theorem near_roads {ℓ r r' : ℝ} {q : ℕ} {ν : FD St} {ρ : FD ℝ} (hν : ν.On Good) (hρ : ρ.On (0 ≤ ·))
    (hℓ : 0 < ℓ) (h1 : ℓ / (q + 1) ≤ 1) (hr : r' ≤ r)
    (h2 : 2 * (ℓ / (q + 1)) * Real.exp ℓ ≤ (r - r') * ρ (vr 2))
    (h : ∀ c ∈ Set.Ioc 0 2, |(lg ν (Real.exp ℓ * c) - lg ν c) / (ℓ * c) - ρ (pr c)| ≤ r' * ρ (vr c)) :
    Near (slot (roads ℓ q) ν) ρ r 2 := by
  have key (c) (hc : c ∈ Set.Ioc 0 2) : |slot (roads ℓ q) ν (pr c) - ρ (pr c)| ≤ r * ρ (vr c) := by
    grw [abs_sub_le _ ((lg ν (Real.exp ℓ * c) - lg ν c) / (ℓ * c)), h c hc, slot_roads hν hℓ h1 hc.1]
    --> ⊢ 2 * (ℓ / (↑q + 1)) * Real.exp ℓ + r' * ↑ρ (vr c) ≤ r * ↑ρ (vr c)
    obtain ⟨c0, c2⟩ := hc
    --> c0 : 0 < c;  c2 : c ≤ 2
    have : ρ (vr 2) ≤ ρ (vr c) := hρ.mono fun y hy => by unfold vr; /-> y : ℝ;  hy : 0 ≤ y  ⊢ y / (1 + 2 * y) ^ 2 ≤ y / (1 + c * y) ^ 2 -/ gcongr
    nlinarith
  intro c ⟨c0, c2⟩
  --> c : ℝ;  c0 : 0 ≤ c;  c2 : c ≤ 2  ⊢ |↑(slot (roads ℓ q) ν) (pr c) - ↑ρ (pr c)| ≤ r * ↑ρ (vr c)
  rcases c0.eq_or_lt with rfl | c0
  swap
  --> c0 : 0 < c
  · exact key c ⟨c0, c2⟩
  --> c0 : 0 ≤ 0;  c2 : 0 ≤ 2  ⊢ |↑(slot (roads ℓ q) ν) (pr 0) - ↑ρ (pr 0)| ≤ r * ↑ρ (vr 0)
  have t {σ : FD ℝ} (hσ : σ.On (0 ≤ ·)) : Tendsto (fun c => σ (pr c)) (𝓝[>] 0) (𝓝 (σ (pr 0))) ∧
      Tendsto (fun c => σ (vr c)) (𝓝[>] 0) (𝓝 (σ (vr 0))) := by
    constructor <;> exact σ.tendsto fun y => tendsto_nhdsWithin_of_tendsto_nhds
      (ContinuousAt.div₀ continuousAt_const (by fun_prop) (by simp))
  exact le_of_tendsto_of_tendsto ((t (on_slot ((On.unif _ _).map fun i _ =>
    ⟨by dsimp; positivity, (Real.exp_pos _).le⟩) hν)).1.sub (t hρ).1).abs ((t hρ).2.const_mul r)
    (mem_of_superset (Ioc_mem_nhdsGT two_pos) key)

theorem tendsto_pairTerm {φ : FD ℝ} (hφ : φ.On (1 ≤ ·)) :
    Tendsto (pairTerm φ · + 2 * φ Real.log) (𝓝 1) (𝓝 (φ fun a => φ fun b => Real.log (a + b - 1))) := by
  have := (hφ.tendsto (l := 𝓝 1) fun a ha => hφ.tendsto
    (f := fun θ b => Real.log (1 - (1 - a⁻¹) / θ * ((1 - b⁻¹) / θ)))
    (g := fun b => Real.log (a + b - 1) - (Real.log a + Real.log b)) fun b hb => ?_).add_const
    (2 * φ Real.log)
  --> this : Tendsto (fun x => (↑φ fun a => ↑φ fun b => Real.log (1 - (1 - a⁻¹) / x * ((1 - b⁻¹) / x))) + 2 * ↑φ Real.log) (𝓝 1) (𝓝 ((↑φ fun a => ↑φ fun b => Real.log (a + b - 1) - (Real.log a + Real.log b)) + 2 * ↑φ Real.log))
  · simpa [FD.sub, FD.add, two_mul, pairTerm] using this
  --> a : ℝ;  ha : 1 ≤ a;  b : ℝ;  hb : 1 ≤ b
  --> ⊢ Tendsto (fun x => Real.log (1 - (1 - a⁻¹) / x * ((1 - b⁻¹) / x))) (𝓝 1) (𝓝 (Real.log (a + b - 1) - (Real.log a + Real.log b)))
  have p : 0 < a + b - 1 := by linarith
  rw [← Real.log_mul (by positivity) (by positivity), ← Real.log_div p.ne' (by positivity)]
  --> ⊢ Tendsto (fun x => Real.log (1 - (1 - a⁻¹) / x * ((1 - b⁻¹) / x))) (𝓝 1) (𝓝 (Real.log ((a + b - 1) / (a * b))))
  refine .log ?_ (by positivity)
  --> ⊢ Tendsto (fun x => 1 - (1 - a⁻¹) / x * ((1 - b⁻¹) / x)) (𝓝 1) (𝓝 ((a + b - 1) / (a * b)))
  rw [show (a + b - 1) / (a * b) = 1 - (1 - a⁻¹) / 1 * ((1 - b⁻¹) / 1) by field_simp; /-> ⊢ a + b - 1 = a * b - (a - 1) * (b - 1) -/ ring]
  --> ⊢ Tendsto (fun x => 1 - (1 - a⁻¹) / x * ((1 - b⁻¹) / x)) (𝓝 1) (𝓝 (1 - (1 - a⁻¹) / 1 * ((1 - b⁻¹) / 1)))
  exact .const_sub _ (.mul (tendsto_const_nhds.div tendsto_id one_ne_zero)
    (tendsto_const_nhds.div tendsto_id one_ne_zero))

/-- What the numerics must show about the law `ν` of a city with Poisson(`m`) fields of law `ρ`. -/
structure Cert (ρ : FD ℝ) (ℓ r U G : ℝ) (ν : FD St) : Prop where
  near : ∀ c ∈ Set.Ioc 0 2, |(lg ν (Real.exp ℓ * c) - lg ν c) / (ℓ * c) - ρ (pr c)| ≤ r * ρ (vr c)
  site : ν (fun p => Real.log p.1) ≤ U
  edge : G ≤ gain ν ρ

/-- The penalty is `lam = m (1 - 2 r)`, and the inverse temperature is `ℓ / lam`. -/
theorem lower_of_cert {φ ρ : FD ℝ} {m ℓ r r' U G b : ℝ} (hφ : φ.On (1 ≤ ·)) (hρ : ρ.On (0 ≤ ·))
    (ρ0 : 0 < ρ (vr 2)) (hm : 0 < m) (hℓ : 0 < ℓ) (hr : 0 < r) (ht : 0 < 1 - 2 * r) (hr' : r' < r)
    (he : 0 ≤ eff r) (H : ∀ᶠ M : ℕ in atTop, Cert ρ ℓ r' U G (node φ (thin (m / (M + 1)) ρ) M))
    (b3 : b ≤ 3) (hb : 2 * U - m * (eff r * G) - φ (fun a => φ fun b => Real.log (a + b - 1))
      < ℓ - 2 * ℓ * b / (m * (1 - 2 * r))) : Lower b := by
  have ev {ι : Type} {l : Filter ι} {x : ι → ℝ} {a T : ℝ} (hx : Tendsto x l (𝓝 a)) (f : ℝ → ℝ)
      (hf : Continuous f) (h : f a < T) : ∀ᶠ i in l, f (x i) < T :=
    ((hf.tendsto a).comp hx).eventually_lt_const h
  set T := ℓ - 2 * ℓ * b / (m * (1 - 2 * r)) with hT
  have θ1 := ev (tendsto_pairTerm hφ) (2 * U - m * (eff r * G) - ·) (by fun_prop) hb
  --> θ1 : ∀ᶠ (i : ℝ) in 𝓝 1, 2 * U - m * (eff r * G) - (pairTerm φ i + 2 * ↑φ Real.log) < T
  have θ2 : ∀ᶠ θ in 𝓝 1, φ.On fun μ => (1 - μ⁻¹) / θ ∈ Set.Icc 0 θ := hφ.eventually fun μ hμ => by
    --> μ : ℝ;  hμ : 1 ≤ μ  ⊢ ∀ᶠ (i : ℝ) in 𝓝 1, (1 - μ⁻¹) / i ∈ Set.Icc 0 i
    filter_upwards [lt_mem_nhds one_pos, ev (a := 1) (T := μ⁻¹) tendsto_id (fun θ => 1 - θ * θ)
      (by fun_prop) (by simp; positivity)] with θ a b
    --> b3 : b✝ ≤ 3;  hT : T = ℓ - 2 * ℓ * b✝ / (m * (1 - 2 * r));  θ : ℝ;  a : 0 < θ
    --> b : 1 - id θ * id θ < μ⁻¹  ⊢ (1 - μ⁻¹) / θ ∈ Set.Icc 0 θ
    exact ⟨div_nonneg (sub_nonneg.2 (inv_le_one_of_one_le₀ hμ)) a.le, (div_le_iff₀ a).2 (sub_le_comm.1 b.le)⟩
  obtain ⟨θ, ⟨θ1, θ2⟩, θ3⟩ := (((θ1.and θ2).filter_mono nhdsWithin_le_nhds).and
    (Ioo_mem_nhdsLT one_pos)).exists
  --> θ : ℝ;  θ3 : 0 < θ ∧ θ < 1;  θ1 : 2 * U - m * (eff r * G) - (pairTerm φ θ + 2 * ↑φ Real.log) < T
  --> θ2 : φ.On fun μ => (1 - μ⁻¹) / θ ∈ Set.Icc 0 θ
  set P := pairTerm φ θ + 2 * φ Real.log
  have lim (c : ℝ) : Tendsto (fun q : ℕ => c / (q + 1)) atTop (𝓝 0) := by
    simpa [div_eq_mul_inv] using tendsto_one_div_add_atTop_nhds_zero_nat.const_mul c
  let F (s e z : ℝ) := 2 * U + (m - s) * ((1 - 2 * r) * e - eff r * G) - P - Real.log (1 - θ) * z
  obtain ⟨q, q1, q2, q3⟩ := (((lim ℓ).eventually_le_const one_pos).and <|
    (ev (T := (r - r') * ρ (vr 2)) (lim ℓ) (2 * · * Real.exp ℓ) (by fun_prop) (by nlinarith)).and <|
    ev (T := T) (lim ℓ) (fun h => F 0 (3 * h) 0) (by fun_prop) (by linear_combination θ1)).exists
  --> q : ℕ;  q1 : ℓ / (↑q + 1) ≤ 1;  q2 : 2 * (ℓ / (↑q + 1)) * Real.exp ℓ < (r - r') * ↑ρ (vr 2)
  --> q3 : F 0 (3 * (ℓ / (↑q + 1))) 0 < T
  have h0 : 0 < ℓ / (q + 1) := by positivity
  have B1 : ∀ᶠ B in atTop, ρ.On fun y => 0 ≤ y ∧ kv (field y) 1 1 ≤ B :=
    hρ.eventually fun y hy => (eventually_ge_atTop _).mono fun _ h => ⟨hy, h⟩
  have B2 : ∀ᶠ B in atTop, (roads ℓ q).On fun K =>
      Ok (decay (ℓ / (q + 1)) (Real.exp ℓ)) K ∧ K.1 ≤ ℓ / (q + 1) ∧ kv K 1 1 ≤ B := by
    refine On.eventually ((On.unif _ _).map fun i hi => ?_) fun _ h => h
    --> i : ℕ;  hi : i ∈ range (q + 1)
    --> ⊢ ∀ᶠ (i_1 : ℝ) in atTop, Ok (decay (ℓ / (↑q + 1)) (Real.exp ℓ)) (ℓ / (↑q + 1), Real.exp (ℓ - ↑i * (ℓ / (↑q + 1)))) ∧ (ℓ / (↑q + 1), Real.exp (ℓ - ↑i * (ℓ / (↑q + 1)))).1 ≤ ℓ / (↑q + 1) ∧ kv (ℓ / (↑q + 1), Real.exp (ℓ - ↑i * (ℓ / (↑q + 1)))) 1 1 ≤ i_1
    refine (eventually_ge_atTop _).mono fun _ h => ⟨ok_road h0 ((pow_le_one₀ h0.le q1).trans
      (Real.one_le_exp ?_)) (Real.exp_le_exp.2 (sub_le_self _ (by positivity))), le_rfl, h⟩
    --> h : kv (ℓ / (↑q + 1), Real.exp (ℓ - ↑i * (ℓ / (↑q + 1)))) 1 1 ≤ x✝  ⊢ 0 ≤ ℓ - ↑i * (ℓ / (↑q + 1))
    grw [(mem_range.1 hi).le, Nat.cast_succ, mul_div_cancel₀ ℓ q.cast_add_one_ne_zero, sub_self]
  obtain ⟨B, B1, B2⟩ := (B1.and B2).exists
  --> B : ℝ;  B1 : ρ.On fun y => 0 ≤ y ∧ kv (field y) 1 1 ≤ B
  --> B2 : (roads ℓ q).On fun K => Ok (decay (ℓ / (↑q + 1)) (Real.exp ℓ)) K ∧ K.1 ≤ ℓ / (↑q + 1) ∧ kv K 1 1 ≤ B
  have d0 : Tendsto (fun k => Real.log (decay (ℓ / (q + 1)) (Real.exp ℓ) k)) atTop (𝓝 0) := by
    simpa [decay] using (((tendsto_pow_atTop_nhds_zero_of_lt_one (by positivity)
      ((div_lt_one (by positivity)).2 (lt_add_of_pos_right (Real.exp ℓ) h0))).const_mul
      (Real.exp ℓ / (ℓ / (q + 1)))).const_add 1).log (by simp)
  obtain ⟨k, k1⟩ := (ev (T := T) d0 (fun D => F 0 (3 * (ℓ / (q + 1)) + 4 * D) 0) (by fun_prop)
    (by simpa using q3)).exists
  --> k : ℕ;  k1 : F 0 (3 * (ℓ / (↑q + 1)) + 4 * Real.log (decay (ℓ / (↑q + 1)) (Real.exp ℓ) k)) 0 < T
  set e := 3 * (ℓ / (q + 1)) + 4 * Real.log (decay (ℓ / (q + 1)) (Real.exp ℓ) k)
  obtain ⟨a, a1⟩ := (ev (lim 3) (F 0 e) (by fun_prop) k1).exists
  --> a : ℕ;  a1 : F 0 e (3 / (↑a + 1)) < T
  obtain ⟨j₀, M1⟩ := eventually_atTop.1 <| H.and <| ((lim m).eventually_lt_const one_pos).and <|
    ev (T := T) (lim m) (fun ε => F ε (e + 2 * (ε * growth m (k + 2) ^ 2 * B))
      (3 / (a + 1) + 10 * (a + 1) ^ 2 * ε / m)) (by fun_prop) (by simpa using a1)
  --> j₀ : ℕ
  --> M1 : ∀ (b : ℕ), j₀ ≤ b → Cert ρ ℓ r' U G (node φ (thin (m / (↑b + 1)) ρ) b) ∧ m / (↑b + 1) < 1 ∧ F (m / (↑b + 1)) (e + 2 * (m / (↑b + 1) * growth m (k + 2) ^ 2 * B)) (3 / (↑a + 1) + 10 * (↑a + 1) ^ 2 * (m / (↑b + 1)) / m) < T
  refine lower_of_meanPen (m * (1 - 2 * r)) b3 fun η hη => frequently_atTop.2 fun j₁ => ?_
  --> η : ℝ;  hη : η > 0;  j₁ : ℕ  ⊢ ∃ b_1, j₁ ≤ b_1 ∧ b - η ≤ meanPen (m * (1 - 2 * r)) b_1
  obtain ⟨j, hj⟩ := exists_gt (j₀ + j₁)
  --> j : ℕ;  hj : j₀ + j₁ < j
  have jn : j ≤ (a + 1) * j := Nat.le_mul_of_pos_left _ a.succ_pos
  refine ⟨(a + 1) * j, by omega, (sub_le_self _ hη.le).trans ?_⟩
  --> ⊢ b ≤ meanPen (m * (1 - 2 * r)) ((a + 1) * j)
  obtain ⟨M, hM⟩ := Nat.exists_eq_add_one_of_ne_zero (by omega : (a + 1) * j * 2 ≠ 0)
  --> M : ℕ;  hM : (a + 1) * j * 2 = M + 1
  obtain ⟨C, ε1, M2⟩ := M1 M (by omega)
  --> C : Cert ρ ℓ r' U G (node φ (thin (m / (↑M + 1)) ρ) M);  ε1 : m / (↑M + 1) < 1
  --> M2 : F (m / (↑M + 1)) (e + 2 * (m / (↑M + 1) * growth m (k + 2) ^ 2 * B)) (3 / (↑a + 1) + 10 * (↑a + 1) ^ 2 * (m / (↑M + 1)) / m) < T
  have hM' : (M + 1 : ℝ) = (a + 1) * j * 2 := by exact_mod_cast hM.symm
  have j0 : 0 < j := by omega
  have ε0 : 0 < m / (M + 1) := by positivity
  have h1 := meanPen_ge (lam := m * (1 - 2 * r)) j0 jn (hρ.map fun _ => field_nonneg) hφ θ2 ⟨ε0, ε1⟩
    ⟨ht, by linarith⟩ θ3 hℓ.le (by push_cast [hM']; field_simp) q
  --> h1 : ℓ * ↑((a + 1) * j) - ℓ * meanPen (m * (1 - 2 * r)) ((a + 1) * j) / (m / (↑M + 1) * (1 - 2 * r)) + ↑((a + 1) * j) * (pairTerm φ θ + 2 * ↑φ Real.log) ≤ (↑(sys (thin (m / (↑M + 1)) (mix (1 - 2 * r) (ρ.map field) (roads ℓ q))) (start (City ((a + 1) * j)) φ) (allE (City ((a + 1) * j)))) fun W => Real.log (W 0)) - Real.log (1 - θ) * (3 * ↑j + 5 * (↑((a + 1) * j) / ↑j) ^ 2)
  have εM : M * (m / (M + 1)) = m - m / (M + 1) := by field_simp; /-> ⊢ ↑M = ↑M + 1 - 1 -/ ring
  grw [base_bound (m := m) (M := M) (by simpa using hM) (by linarith)
    (fun k => lt_add_of_pos_right _ (by positivity)) hφ B1 B2 ⟨ε0.le, ε1.le⟩ hr ht.le
    (near_roads (good_node hφ (on_thin hρ le_rfl ⟨ε0.le, ε1.le⟩) M) hρ hℓ q1 hr'.le q2.le C.near) k,
    C.site, ← C.edge] at h1
  --> h1 : … ≤ (↑M + 1) * (U + ↑M * (m / (↑M + 1)) / 2 * ((1 - 2 * r) * (3 * (ℓ / (↑q + 1)) + 2 * (2 * Real.log (1 + Real.exp ℓ / (ℓ / (↑q + 1)) * (Real.exp ℓ / (Real.exp ℓ + ℓ / (↑q + 1))) ^ k) + m / (↑M + 1) * growth m (k + 2) ^ 2 * B)) - eff r * G)) - …
  by_contra! hlt
  --> hlt : meanPen (m * (1 - 2 * r)) ((a + 1) * j) < b  ⊢ False
  grw [hlt] at h1
  --> h1 : ℓ * ↑((a + 1) * j) - ℓ * b / (m / (↑M + 1) * (1 - 2 * r)) + … < …
  replace M2 := mul_lt_mul_of_pos_left M2 (by positivity : (0 : ℝ) < (a + 1) * j)
  --> M2 : (↑a + 1) * ↑j * … < (↑a + 1) * ↑j * T
  refine (sub_pos.2 h1).not_gt (lt_of_eq_of_lt ?_ (sub_neg.2 M2))
  rw [εM]
  simp only [F, T, e, P, hM', decay]
  push_cast
  generalize ℓ / (q + 1) = δ
  --> δ : ℝ  ⊢ (long)
  generalize 1 - 2 * r = t at ht
  --> t : ℝ;  ht : 0 < t  ⊢ (long)
  field_simp
  ring

end
end GT.Low

end

section -- Low.Laplace


/-! The Laplace transform of a city's state satisfies a Volterra equation. -/

namespace GT.Low
open Finset Function FD Filter Topology

noncomputable section

def lt (τ c : ℝ) (p : St) : ℝ := Real.exp (-(τ * (p.1 - p.2))) * Real.exp (-(τ * c * (p.2 - 1)))

def uu (R : FD St) (τ c : ℝ) : ℝ := R (lt τ c)

def ww (R : FD St) (τ c : ℝ) : ℝ := R fun p => (p.2 - 1) * lt τ c p

variable {σ : FD ℝ} {R : FD St} {τ c : ℝ}

theorem lt_step (y p) : lt τ c (step y p) = Real.exp (-(τ * c * y)) * lt τ (c + y) p := by
  simp only [lt, step, ← Real.exp_add]
  --> ⊢ Real.exp (-(τ * (p.1 + y * p.2 - (p.2 + y))) + -(τ * c * (p.2 + y - 1))) = Real.exp (-(τ * c * y) + (-(τ * (p.1 - p.2)) + -(τ * (c + y) * (p.2 - 1))))
  ring_nf

theorem uu_mem (hR : R.On Good) (hτ : 0 ≤ τ) (hc : 0 ≤ c) : uu R τ c ∈ Set.Icc 0 1 :=
  hR.mem_Icc fun p ⟨a, b⟩ => by
    --> ⊢ lt τ c p ∈ Set.Icc 0 1
    rw [← sub_nonneg] at a b
    --> a : 0 ≤ p.2 - 1;  b : 0 ≤ p.1 - p.2
    rw [lt, ← Real.exp_add, ← neg_add]
    --> ⊢ Real.exp (-(τ * (p.1 - p.2) + τ * c * (p.2 - 1))) ∈ Set.Icc 0 1
    exact ⟨by positivity, Real.exp_le_one_iff.2 (neg_nonpos.2 (by positivity))⟩

theorem hasDerivAt_uu : HasDerivAt (uu R τ) (-τ * ww R τ c) c := by
  rw [ww, ← FD.const_mul]
  --> ⊢ HasDerivAt (uu R τ) (↑R fun a => -τ * ((a.2 - 1) * lt τ c a)) c
  exact R.hasDerivAt fun p => (((hasDerivAt_const_mul τ).mul_const _).fun_neg.exp.const_mul _).congr_deriv
    (by rw [lt]; /-> p : St  ⊢ Real.exp (-(τ * (p.1 - p.2))) * (Real.exp (-(τ * c * (p.2 - 1))) * -(τ * (p.2 - 1))) = -τ * ((p.2 - 1) * (Real.exp (-(τ * (p.1 - p.2))) * Real.exp (-(τ * c * (p.2 - 1))))) -/ ring)

def atom (y : ℝ) : ℝ := if y = 0 then 1 else 0

theorem uu_succ (hσ : σ.On (0 ≤ ·)) (hτ : 0 ≤ τ) (hc : 0 ≤ c) (n) :
    uu (run σ (1, 1) (n + 1)) τ c - σ atom * uu (run σ (1, 1) n) τ c
      ∈ Set.Icc 0 (σ fun y => (1 - atom y) * Real.exp (-(τ * c * y))) := by
  have e : uu (run σ (1, 1) (n + 1)) τ c - σ atom * uu (run σ (1, 1) n) τ c
      = σ fun y => (1 - atom y) * Real.exp (-(τ * c * y)) * uu (run σ (1, 1) n) τ (c + y) := by
    rw [uu, run_succ, FD.comm, ← FD.mul_const, ← FD.sub]
    --> ⊢ (↑σ fun a => (↑(run σ (1, 1) n) fun a_1 => lt τ c (step a a_1)) - atom a * uu (run σ (1, 1) n) τ c) = …
    exact σ.congr fun y => by by_cases h : y = 0 <;> simp [lt_step, FD.const_mul, atom, h, uu]
  have p (y : ℝ) : 0 ≤ (1 - atom y) * Real.exp (-(τ * c * y)) := by
    unfold atom; /-> ⊢ 0 ≤ (1 - if y = 0 then 1 else 0) * Real.exp (-(τ * c * y)) -/ split_ifs <;> simp [Real.exp_nonneg]
  have u {y} (hy : 0 ≤ y) := uu_mem (good_run hσ le_rfl n) hτ (add_nonneg hc hy)
  --> u : ∀ {y : ℝ}, 0 ≤ y → uu (run σ (1, 1) n) τ (c + y) ∈ Set.Icc 0 1
  rw [e]
  --> ⊢ (↑σ fun y => … * uu (run σ (1, 1) n) τ (c + y)) ∈ Set.Icc 0 (↑σ fun y => (1 - atom y) * Real.exp (-(τ * c * y)))
  exact ⟨hσ _ fun y hy => mul_nonneg (p y) (u hy).1,
    hσ.mono fun y hy => mul_le_of_le_one_right (p y) (u hy).2⟩

theorem atom_mem (hσ : σ.On (0 ≤ ·)) : σ atom ∈ Set.Icc 0 1 :=
  hσ.mem_Icc fun y _ => by unfold atom; /-> ⊢ (if y = 0 then 1 else 0) ∈ Set.Icc 0 1 -/ split_ifs <;> simp

theorem uu_far (hσ : σ.On (0 ≤ ·)) (hτ : 0 ≤ τ) (hc : 0 ≤ c) (n : ℕ) :
    |uu (run σ (1, 1) n) τ c - σ atom ^ n| ≤ n * σ fun y => (1 - atom y) * Real.exp (-(τ * c * y)) := by
  induction n with
  --> ⊢ |uu (run σ (1, 1) 0) τ c - ↑σ atom ^ 0| ≤ ↑0 * ↑σ fun y => (1 - atom y) * Real.exp (-(τ * c * y))
  | zero => simp [uu, run, lt]
  | succ n ih =>
    --> ih : |uu (run σ (1, 1) n) τ c - ↑σ atom ^ n| ≤ ↑n * ↑σ fun y => (1 - atom y) * Real.exp (-(τ * c * y))
    --> ⊢ |uu (run σ (1, 1) (n + 1)) τ c - ↑σ atom ^ (n + 1)| ≤ ↑(n + 1) * …
    obtain ⟨a, b⟩ := uu_succ hσ hτ hc n
    --> a : 0 ≤ uu (run σ (1, 1) (n + 1)) τ c - ↑σ atom * uu (run σ (1, 1) n) τ c
    --> b : uu (run σ (1, 1) (n + 1)) τ c - ↑σ atom * uu (run σ (1, 1) n) τ c ≤ ↑σ fun y => (1 - atom y) * Real.exp (-(τ * c * y))
    obtain ⟨a0, a1⟩ := atom_mem hσ
    --> a0 : 0 ≤ ↑σ atom;  a1 : ↑σ atom ≤ 1
    grw [abs_sub_le _ (σ atom * uu (run σ (1, 1) n) τ c), abs_of_nonneg a, b, pow_succ', ← mul_sub,
      abs_mul, abs_of_nonneg a0, mul_le_of_le_one_left (abs_nonneg _) a1, ih]
    --> ⊢ ((↑σ …) + ↑n * ↑σ fun y => (1 - atom y) * Real.exp (-(τ * c * y))) ≤ ↑(n + 1) * ↑σ fun y => (1 - atom y) * Real.exp (-(τ * c * y))
    push_cast
    --> ⊢ … ≤ (↑n + 1) * …
    linarith

theorem uu_near (hσ : σ.On (0 ≤ ·)) (hτ : 0 ≤ τ) (hc : 0 ≤ c) (n : ℕ) :
    |uu (run σ (1, 1) n) τ c - uu (run σ (1, 1) (n + 1)) τ c| ≤ 1 - σ atom := by
  obtain ⟨a, b⟩ := uu_succ hσ hτ hc n
  --> a : 0 ≤ uu (run σ (1, 1) (n + 1)) τ c - ↑σ atom * uu (run σ (1, 1) n) τ c
  --> b : uu (run σ (1, 1) (n + 1)) τ c - ↑σ atom * uu (run σ (1, 1) n) τ c ≤ ↑σ fun y => (1 - atom y) * Real.exp (-(τ * c * y))
  grw [hσ.mono (g := (1 - atom ·)) fun y hy => mul_le_of_le_one_right (by unfold atom; /-> y : ℝ;  hy : 0 ≤ y  ⊢ 0 ≤ 1 - if y = 0 then 1 else 0 -/ split_ifs <;> simp)
    (Real.exp_le_one_iff.2 (neg_nonpos.2 (by positivity : 0 ≤ τ * c * y))), FD.sub, FD.const] at b
  --> b : uu (run σ (1, 1) (n + 1)) τ c - ↑σ atom * uu (run σ (1, 1) n) τ c ≤ 1 - ↑σ atom
  obtain ⟨a0, a1⟩ := atom_mem hσ
  --> a0 : 0 ≤ ↑σ atom;  a1 : ↑σ atom ≤ 1
  obtain ⟨u0, u1⟩ := uu_mem (good_run hσ le_rfl n) hτ hc
  --> u0 : 0 ≤ uu (run σ (1, 1) n) τ c;  u1 : uu (run σ (1, 1) n) τ c ≤ 1
  exact abs_le.2 ⟨by nlinarith, by nlinarith⟩

theorem ww_succ (n : ℕ) : ww (run σ (1, 1) (n + 1)) τ c
    = (n + 1) * σ fun y => y * Real.exp (-(τ * c * y)) * uu (run σ (1, 1) n) τ (c + y) := by
  rw [ww, mecke (t := fun y => y) (by simp) fun y p => by simp only [step]; ring, FD.comm]
  --> ⊢ ((↑n + 1) * ↑σ fun b => ↑(run σ (1, 1) n) fun a => b * lt τ c (step b a)) = …
  simp only [lt_step, FD.const_mul, mul_assoc, uu]

theorem run_moments (hσ : σ.On (0 ≤ ·)) (n : ℕ) : run σ (1, 1) n (·.2) = 1 + n * σ (·) ∧
    run σ (1, 1) n (·.1) ≤ (1 + n * σ (·)) ^ 2 := by
  induction n with
  --> ⊢ ((↑(run σ (1, 1) 0) fun x => x.2) = 1 + ↑0 * ↑σ fun x => x) ∧ (↑(run σ (1, 1) 0) fun x => x.1) ≤ (1 + ↑0 * ↑σ fun x => x) ^ 2
  | zero => simp [run]
  | succ n ih =>
    --> ih : ((↑(run σ (1, 1) n) fun x => x.2) = 1 + ↑n * ↑σ fun x => x) ∧ (↑(run σ (1, 1) n) fun x => x.1) ≤ (1 + ↑n * ↑σ fun x => x) ^ 2
    --> ⊢ ((↑(run σ (1, 1) (n + 1)) fun x => x.2) = 1 + ↑(n + 1) * ↑σ fun x => x) ∧ (↑(run σ (1, 1) (n + 1)) fun x => x.1) ≤ (1 + ↑(n + 1) * ↑σ fun x => x) ^ 2
    have := hσ (·) fun _ h => h
    --> this : 0 ≤ ↑σ fun x => x
    have e (a : ℝ) : σ (fun y => a + y) = a + σ (·) := by rw [FD.add, FD.const]
    simp only [run_succ, step, e, FD.add, FD.const, FD.mul_const, FD.const_mul, ih.1, Nat.cast_succ]
    --> ⊢ (((1 + ↑n * ↑σ fun x => x) + ↑σ fun x => x) = 1 + (↑n + 1) * ↑σ fun x => x) ∧ ↑(run σ (1, 1) n) Prod.fst + (↑σ fun x => x) * (1 + ↑n * ↑σ fun x => x) ≤ (1 + (↑n + 1) * ↑σ fun x => x) ^ 2
    exact ⟨by ring, by nlinarith [ih.2, mul_nonneg n.cast_nonneg (sq_nonneg (σ (·)))]⟩

theorem node_eq (φ : FD ℝ) (n f) :
    node φ σ n f = φ fun μ => run σ (1, 1) n fun p => f (p.1 + (μ - 1), p.2) :=
  φ.congr fun μ => by
    --> ⊢ ↑((fun μ => run σ (μ, 1) n) μ) f = ↑(run σ (1, 1) n) fun p => f (p.1 + (μ - 1), p.2)
    rw [← run_map (g := fun p => (p.1 + (μ - 1), p.2)) fun y p => by simp only [step, add_right_comm]]
    --> ⊢ ↑((fun μ => run σ (μ, 1) n) μ) f = ↑(run σ ((1, 1).1 + (μ - 1), (1, 1).2) n) f
    simp

/-- `R` behaves, up to `η`, as if it had Poisson(`w j`) fields of size `y j` for each `j < J`. -/
structure Pois (J : ℕ) (w y : ℕ → ℝ) (η : ℝ) (R : FD St) : Prop where
  good : R.On Good
  mecke : ∀ τ c, 0 ≤ τ → 0 ≤ c → ∃ u : ℕ → ℝ, (∀ j < J, |u j - uu R τ (c + y j)| ≤ η) ∧
    ww R τ c = ∑ j ∈ range J, w j * (y j * Real.exp (-(τ * c * y j))) * u j
  far : ∀ τ c, 0 ≤ τ → 0 ≤ c → |uu R τ c - Real.exp (-∑ j ∈ range J, w j)|
    ≤ η + ∑ j ∈ range J, w j * Real.exp (-(τ * c * y j))
  mom1 : R (·.2) ≤ 1 + ∑ j ∈ range J, w j * y j
  mom2 : R (·.1) ≤ (1 + ∑ j ∈ range J, w j * y j) ^ 2

theorem exists_pois {J : ℕ} {w y : ℕ → ℝ} {m η : ℝ} (h : ∀ j < J, 0 < y j ∧ 0 < w j) (m0 : 0 < m)
    (hm : ∑ j ∈ range J, w j ≤ m) (hη : 0 < η) : ∃ ρ : FD ℝ, ρ.On (0 ≤ ·) ∧
    (∀ f : ℝ → ℝ, f 0 = 0 → ρ f = (∑ j ∈ range J, w j * f (y j)) / m) ∧
    ∀ᶠ M : ℕ in atTop, Pois J w y η (run (thin (m / (M + 1)) ρ) (1, 1) M) := by
  set Λ := ∑ j ∈ range J, w j with hΛ
  obtain ⟨ρ, hρ, e⟩ : ∃ ρ : FD ℝ, ρ.On (0 ≤ ·) ∧
      ∀ f : ℝ → ℝ, f 0 = 0 → ρ f = (∑ j ∈ range J, w j * f (y j)) / m := by
    refine ⟨(fin (range J).insertNone (·.elim (1 - Λ / m) (w · / m))
      (by simp [← sum_div, hΛ])).map (·.elim 0 y), (On.fin ?_).map ?_, fun f hf => ?_⟩
    --> ⊢ ∀ i ∈ insertNone (range J), 0 ≤ i.elim (1 - Λ / m) fun x => w x / m
    · rintro (_ | j) hj
      --> hj : none ∈ insertNone (range J)  ⊢ 0 ≤ none.elim (1 - Λ / m) fun x => w x / m
      exacts [sub_nonneg.2 ((div_le_one m0).2 hm), (div_pos (h j (by simpa using hj)).2 m0).le]
    --> ⊢ ∀ a ∈ insertNone (range J), 0 ≤ a.elim 0 y
    · rintro (_ | j) hj
      --> hj : none ∈ insertNone (range J)  ⊢ 0 ≤ none.elim 0 y
      exacts [le_rfl, (h j (by simpa using hj)).1.le]
    --> f : ℝ → ℝ;  hf : f 0 = 0
    --> ⊢ ↑((fin (insertNone (range J)) (fun x => x.elim (1 - Λ / m) fun x => w x / m) ⋯).map fun x => x.elim 0 y) f = (∑ j ∈ range J, w j * f (y j)) / m
    · simp [hf, sum_div, div_mul_eq_mul_div]
  refine ⟨ρ, hρ, e, ?_⟩
  --> ⊢ ∀ᶠ (M : ℕ) in atTop, Pois J w y η (run (thin (m / (↑M + 1)) ρ) (1, 1) M)
  have lim (c : ℝ) : Tendsto (fun q : ℕ => c / (q + 1)) atTop (𝓝 0) := by
    simpa [div_eq_mul_inv] using tendsto_one_div_add_atTop_nhds_zero_nat.const_mul c
  have l2 : Tendsto (fun M : ℕ => (1 + -Λ / (M + 1)) ^ M) atTop (𝓝 (Real.exp (-Λ))) :=
    Real.tendsto_one_add_pow_exp_of_tendsto <| by
      --> ⊢ Tendsto (fun n => ↑n * (-Λ / (↑n + 1))) atTop (𝓝 (-Λ))
      simpa only [mul_one, mul_div_left_comm] using (tendsto_natCast_div_add_atTop (1 : ℝ)).const_mul (-Λ)
  filter_upwards [(lim m).eventually_le_const one_pos, (lim (1 + Λ)).eventually_le_const hη,
    l2.eventually (eventually_abs_sub_lt _ hη), eventually_ne_atTop 0] with M m1 m2 m3 m4
  --> M : ℕ;  m1 : m / (↑M + 1) ≤ 1;  m2 : (1 + Λ) / (↑M + 1) ≤ η
  --> m3 : |(1 + -Λ / (↑M + 1)) ^ M - Real.exp (-Λ)| < η;  m4 : M ≠ 0
  have hσ := on_thin hρ le_rfl ⟨by positivity, m1⟩
  --> hσ : (thin (m / (↑M + 1)) ρ).On fun x => 0 ≤ x
  have e1 (f : ℝ → ℝ) (hf : f 0 = 0) :
      thin (m / (M + 1)) ρ f = (∑ j ∈ range J, w j * f (y j)) / (M + 1) := by
    simp only [thin, mix_apply, FD.pure_apply, hf, e f hf]
    --> ⊢ (1 - m / (↑M + 1)) * 0 + m / (↑M + 1) * ((∑ j ∈ range J, w j * f (y j)) / m) = …
    field_simp
    --> ⊢ (↑M + 1 - m) * 0 + ∑ x ∈ range J, w x * f (y x) = ∑ x ∈ range J, w x * f (y x)
    ring
  generalize thin (m / (M + 1)) ρ = σ at *
  --> σ : FD ℝ;  hσ : σ.On fun x => 0 ≤ x
  --> e1 : ∀ (f : ℝ → ℝ), f 0 = 0 → ↑σ f = (∑ j ∈ range J, w j * f (y j)) / (↑M + 1)
  --> ⊢ Pois J w y η (run σ (1, 1) M)
  have e2 (f : ℝ → ℝ) : σ (fun y => (1 - atom y) * f y) = (∑ j ∈ range J, w j * f (y j)) / (M + 1) := by
    rw [e1 _ (by simp [atom])]
    --> ⊢ (∑ j ∈ range J, w j * ((1 - atom (y j)) * f (y j))) / (↑M + 1) = (∑ j ∈ range J, w j * f (y j)) / (↑M + 1)
    exact congrArg (· / _) (sum_congr rfl fun j hj => by simp [atom, (h j (mem_range.1 hj)).1.ne'])
  have e3 : 1 - σ atom = Λ / (M + 1) := by simpa [FD.sub] using e2 1
  have le {f : ℕ → ℝ} (hf : ∀ j < J, 0 < f j) :
      M * ((∑ j ∈ range J, w j * f j) / (M + 1)) ∈ Set.Icc 0 (∑ j ∈ range J, w j * f j) := by
    have : 0 ≤ ∑ j ∈ range J, w j * f j :=
      sum_nonneg fun j hj => (mul_pos (h j (mem_range.1 hj)).2 (hf j (mem_range.1 hj))).le
    exact ⟨by positivity, by field_simp; /-> ⊢ ↑M * ∑ x ∈ range J, w x * f x ≤ (∑ x ∈ range J, w x * f x) * (↑M + 1) -/ linarith⟩
  obtain ⟨r1, r2⟩ := run_moments hσ M
  --> r1 : (↑(run σ (1, 1) M) fun x => x.2) = 1 + ↑M * ↑σ fun x => x
  --> r2 : (↑(run σ (1, 1) M) fun x => x.1) ≤ (1 + ↑M * ↑σ fun x => x) ^ 2
  rw [e1 _ rfl] at r1 r2
  --> r1 : (↑(run σ (1, 1) M) fun x => x.2) = 1 + ↑M * ((∑ j ∈ range J, w j * y j) / (↑M + 1))
  --> r2 : (↑(run σ (1, 1) M) fun x => x.1) ≤ (1 + ↑M * ((∑ j ∈ range J, w j * y j) / (↑M + 1))) ^ 2
  obtain ⟨y0, y1⟩ := le fun j hj => (h j hj).1
  --> y0 : 0 ≤ ↑M * ((∑ j ∈ range J, w j * y j) / (↑M + 1))
  --> y1 : ↑M * ((∑ j ∈ range J, w j * y j) / (↑M + 1)) ≤ ∑ j ∈ range J, w j * y j
  refine ⟨good_run hσ le_rfl M, fun τ c hτ hc => ?_, fun τ c hτ hc => ?_, by linarith, by grw [r2, y1]⟩
  --> τ c : ℝ;  hτ : 0 ≤ τ;  hc : 0 ≤ c
  --> ⊢ ∃ u, (∀ j < J, |u j - uu (run σ (1, 1) M) τ (c + y j)| ≤ η) ∧ ww (run σ (1, 1) M) τ c = ∑ j ∈ range J, w j * (y j * Real.exp (-(τ * c * y j))) * u j
  · obtain ⟨n, rfl⟩ := Nat.exists_eq_add_one_of_ne_zero m4
    --> n : ℕ;  m1 : m / (↑(n + 1) + 1) ≤ 1;  m2 : (1 + Λ) / (↑(n + 1) + 1) ≤ η
    --> m3 : |(1 + -Λ / (↑(n + 1) + 1)) ^ (n + 1) - Real.exp (-Λ)| < η;  m4 : n + 1 ≠ 0
    --> e1 : ∀ (f : ℝ → ℝ), f 0 = 0 → ↑σ f = (∑ j ∈ range J, w j * f (y j)) / (↑(n + 1) + 1)
    --> e2 : ∀ (f : ℝ → ℝ), (↑σ fun y => (1 - atom y) * f y) = (∑ j ∈ range J, w j * f (y j)) / (↑(n + 1) + 1)
    --> e3 : 1 - ↑σ atom = Λ / (↑(n + 1) + 1)
    --> le : ∀ {f : ℕ → ℝ}, (∀ j < J, 0 < f j) → ↑(n + 1) * ((∑ j ∈ range J, w j * f j) / (↑(n + 1) + 1)) ∈ …
    --> r1 : (↑(run σ (1, 1) (n + 1)) fun x => x.2) = 1 + ↑(n + 1) * ((∑ j ∈ range J, w j * y j) / (↑(n + 1) + 1))
    --> r2 : (↑(run σ (1, 1) (n + 1)) fun x => x.1) ≤ (1 + ↑(n + 1) * ((∑ j ∈ range J, w j * y j) / (↑(n + 1) + 1))) ^ 2
    --> y0 : 0 ≤ ↑(n + 1) * ((∑ j ∈ range J, w j * y j) / (↑(n + 1) + 1))
    --> y1 : ↑(n + 1) * ((∑ j ∈ range J, w j * y j) / (↑(n + 1) + 1)) ≤ ∑ j ∈ range J, w j * y j
    --> ⊢ ∃ u, (∀ j < J, |u j - uu (run σ (1, 1) (n + 1)) τ (c + y j)| ≤ η) ∧ ww (run σ (1, 1) (n + 1)) τ c = …
    refine ⟨fun j => (1 - 1 / ((n + 1 : ℕ) + 1)) * uu (run σ (1, 1) n) τ (c + y j), fun j hj => ?_, ?_⟩
    --> j : ℕ;  hj : j < J
    --> ⊢ |(fun j => (1 - 1 / (↑(n + 1) + 1)) * uu (run σ (1, 1) n) τ (c + y j)) j - …| ≤ η
    · have c0 := add_nonneg hc (h j hj).1.le
      --> c0 : 0 ≤ c + y j
      obtain ⟨u0, u1⟩ := uu_mem (good_run hσ le_rfl n) hτ c0
      --> u0 : 0 ≤ uu (run σ (1, 1) n) τ (c + y j);  u1 : uu (run σ (1, 1) n) τ (c + y j) ≤ 1
      dsimp only
      --> ⊢ |(1 - 1 / (↑(n + 1) + 1)) * uu (run σ (1, 1) n) τ (c + y j) - uu (run σ (1, 1) (n + 1)) τ (c + y j)| ≤ η
      grw [sub_mul, one_mul, sub_right_comm, abs_sub, uu_near hσ hτ c0, abs_of_nonneg (by positivity),
        u1, e3, ← m2, add_div]
      --> ⊢ Λ / (↑(n + 1) + 1) + 1 / (↑(n + 1) + 1) * 1 ≤ 1 / (↑(n + 1) + 1) + Λ / (↑(n + 1) + 1)
      linarith
    --> ⊢ ww (run σ (1, 1) (n + 1)) τ c = ∑ j ∈ range J, … * (fun j => (1 - 1 / (↑(n + 1) + 1)) * uu (run σ (1, 1) n) τ (c + y j)) j
    · rw [ww_succ, e1 _ (by simp), sum_div, mul_sum]
      --> ⊢ ∑ i ∈ range J, (↑n + 1) * (w i * (y i * Real.exp (-(τ * c * y i)) * uu (run σ (1, 1) n) τ (c + y i)) / (↑(n + 1) + 1)) = …
      refine sum_congr rfl fun j _ => ?_
      --> j : ℕ;  x✝ : j ∈ range J
      --> ⊢ (↑n + 1) * (w j * (y j * Real.exp (-(τ * c * y j)) * uu (run σ (1, 1) n) τ (c + y j)) / (↑(n + 1) + 1)) = …
      push_cast
      --> ⊢ (↑n + 1) * (… / (↑n + 1 + 1)) = … * ((1 - 1 / (↑n + 1 + 1)) * uu (run σ (1, 1) n) τ (c + y j))
      field_simp
      --> ⊢ (↑n + 1) * w j * y j * uu (run σ (1, 1) n) τ (c + y j) = w j * y j * uu (run σ (1, 1) n) τ (c + y j) * (↑n + 1 + 1 - 1)
      ring
  --> τ c : ℝ;  hτ : 0 ≤ τ;  hc : 0 ≤ c
  --> ⊢ |uu (run σ (1, 1) M) τ c - Real.exp (-∑ j ∈ range J, w j)| ≤ η + ∑ j ∈ range J, w j * Real.exp (-(τ * c * y j))
  · grw [abs_sub_le _ (σ atom ^ M), uu_far hσ hτ hc, e2, (le fun _ _ => Real.exp_pos _).2,
      show σ atom = 1 + -Λ / (M + 1) by linear_combination -e3, m3, add_comm]

/-! ### Linear inequalities pass from `pr` to its mixtures. -/

def sh (ν : FD St) (ℓ c : ℝ) : ℝ := (lg ν (Real.exp ℓ * c) - lg ν c) / (ℓ * c)

theorem hasDerivAt_lg {ν : FD St} (hν : ν.On Good) (hc : 0 ≤ c) :
    HasDerivAt (lg ν) (ν.map msg (pr c)) c :=
  hasDerivAt_log_pr (hν.map fun _ h => h.msg.1) hc

theorem mix_comb {p} (hσ : σ.On p) {n : ℕ} {w x : ℕ → ℝ} {c c' e : ℝ}
    (h : ∀ y, p y → |pr c y - ∑ l ∈ range n, w l * pr (x l) y| ≤ e * pr c' y) :
    |σ (pr c) - ∑ l ∈ range n, w l * σ (pr (x l))| ≤ e * σ (pr c') := by
  simpa only [FD.sub, FD.sum, FD.const_mul] using hσ.abs_mono h

theorem sh_comb {ν : FD St} (hν : ν.On Good) {n : ℕ} {w x : ℕ → ℝ} {ℓ c c' e : ℝ} (hℓ : 0 < ℓ)
    (hc : 0 < c) (hc' : 0 < c') (hx : ∀ l, 0 < x l)
    (h : ∀ y ∈ Set.Icc 0 (Real.exp ℓ), |pr c y - ∑ l ∈ range n, w l * pr (x l) y| ≤ e * pr c' y) :
    |sh ν ℓ c - ∑ l ∈ range n, w l * sh ν ℓ (x l)| ≤ e * sh ν ℓ c' := by
  have d {c s : ℝ} (hc : 0 < c) (hs : 1 ≤ s) : HasDerivAt (fun s => (lg ν (s * c) - lg ν c) / (ℓ * c))
      (ν.map (s * msg ·) (pr c) / (s * ℓ)) s := by
    refine ((((hasDerivAt_lg (c := s * c) hν (by positivity)).comp s (hasDerivAt_mul_const c)).sub_const
      _).div_const _).congr_deriv ?_
    --> ⊢ ↑(ν.map msg) (pr (s * c)) * c / (ℓ * c) = ↑(ν.map fun x => s * msg x) (pr c) / (s * ℓ)
    simp only [FD.map_apply, pr_mul, FD.const_mul, mul_comm c]
    --> ⊢ (↑ν fun a => pr (s * c) (msg a)) * c / (ℓ * c) = (s * ↑ν fun a => pr (s * c) (msg a)) / (s * ℓ)
    generalize ν.E _ = z
    --> z : ℝ  ⊢ z * c / (ℓ * c) = s * z / (s * ℓ)
    field_simp
  have := abs_le_of_deriv (Real.one_le_exp hℓ.le) (fun s hs => (d hc hs.1).fun_sub
    (.fun_sum (u := range n) fun l _ => (d (hx l) hs.1).const_mul (w l)))
    (fun s hs => (d hc' hs.1).const_mul e) fun s ⟨s1, s2⟩ => ?_
  --> this : |(lg ν (Real.exp ℓ * c) - lg ν c) / (ℓ * c) - ∑ i ∈ range n, w i * ((lg ν (Real.exp ℓ * x i) - lg ν (x i)) / (ℓ * x i)) - ((lg ν (1 * c) - lg ν c) / (ℓ * c) - ∑ i ∈ range n, w i * ((lg ν (1 * x i) - lg ν (x i)) / (ℓ * x i)))| ≤ e * ((lg ν (Real.exp ℓ * c') - lg ν c') / (ℓ * c')) - e * ((lg ν (1 * c') - lg ν c') / (ℓ * c'))
  · simpa [sh] using this
  --> s : ℝ;  x✝ : s ∈ Set.Icc 1 (Real.exp ℓ);  s1 : 1 ≤ s;  s2 : s ≤ Real.exp ℓ
  --> ⊢ |↑(ν.map fun x => s * msg x) (pr c) / (s * ℓ) - ∑ i ∈ range n, w i * (↑(ν.map fun x => s * msg x) (pr (x i)) / (s * ℓ))| ≤ e * (↑(ν.map fun x => s * msg x) (pr c') / (s * ℓ))
  simp only [← mul_div_assoc, ← sum_div, ← sub_div, abs_div, abs_of_pos (by positivity : 0 < s * ℓ)]
  --> ⊢ |↑(ν.map fun x => s * msg x) (pr c) - ∑ i ∈ range n, w i * …| / (s * ℓ) ≤ e * ↑(ν.map fun x => s * msg x) (pr c') / (s * ℓ)
  gcongr
  --> ⊢ |↑(ν.map fun x => s * msg x) (pr c) - ∑ i ∈ range n, w i * ↑(ν.map fun x => s * msg x) (pr (x i))| ≤ e * ↑(ν.map fun x => s * msg x) (pr c')
  exact mix_comb (hν.map fun p hp => ⟨by nlinarith [hp.msg.1], by nlinarith [hp.msg.2]⟩) h

end
end GT.Low

end

section -- Low.Lagrange


/-! The error of Lagrange interpolation. -/

namespace GT.Low
open Finset Polynomial

theorem rolle {F : ℕ → ℝ → ℝ} (hF : ∀ k x, 1 ≤ x → HasDerivAt (F k) (F (k + 1) x) x) (n : ℕ)
    (x : Fin (n + 1) → ℝ) (hx : StrictMono x) (h : ∀ i, 1 ≤ x i ∧ F 0 (x i) = 0) :
    ∃ y, 1 ≤ y ∧ F n y = 0 := by
  induction n generalizing F with
  --> x : Fin (0 + 1) → ℝ;  h : ∀ (i : Fin (0 + 1)), 1 ≤ x i ∧ F 0 (x i) = 0  ⊢ ∃ y, 1 ≤ y ∧ F 0 y = 0
  | zero => exact ⟨_, h 0⟩
  | succ n ih =>
    --> ih : ∀ {F : ℕ → ℝ → ℝ}, (∀ (k : ℕ) (x : ℝ), 1 ≤ x → HasDerivAt (F k) (F (k + 1) x) x) → ∀ (x : Fin (n + 1) → ℝ), StrictMono x → (∀ (i : Fin (n + 1)), 1 ≤ x i ∧ F 0 (x i) = 0) → ∃ y, 1 ≤ y ∧ F n y = 0
    --> x : Fin (n + 1 + 1) → ℝ;  h : ∀ (i : Fin (n + 1 + 1)), 1 ≤ x i ∧ F 0 (x i) = 0
    --> ⊢ ∃ y, 1 ≤ y ∧ F (n + 1) y = 0
    choose y hy e using fun i : Fin (n + 1) => exists_hasDerivAt_eq_zero (hx i.castSucc_lt_succ)
      (fun z hz => (hF 0 z ((h _).1.trans hz.1)).continuousAt.continuousWithinAt)
      ((h _).2.trans (h _).2.symm) fun z hz => hF 0 z ((h _).1.trans hz.1.le)
    --> y : Fin (n + 1) → ℝ;  hy : ∀ (i : Fin (n + 1)), y i ∈ Set.Ioo (x i.castSucc) (x i.succ)
    --> e : ∀ (i : Fin (n + 1)), F (0 + 1) (y i) = 0
    exact ih (fun k => hF (k + 1)) y (Fin.strictMono_iff_lt_succ.2 fun i =>
      (hy i.castSucc).2.trans (hy i.succ).1) fun i => ⟨(h _).1.trans (hy i).1.le, e i⟩

theorem lagrange_err {F : ℕ → ℝ → ℝ} (hF : ∀ k x, 1 ≤ x → HasDerivAt (F k) (F (k + 1) x) x) {K : ℕ}
    {B t : ℝ} (hB : ∀ x, 1 ≤ x → |F K x| ≤ K.factorial * B) {g : ℕ → ℝ} (hg : g.Injective)
    (g1 : ∀ l, 1 ≤ g l) (ht : 1 ≤ t) :
    |F 0 t - ∑ l ∈ range K, (∏ i ∈ range K, if i = l then 1 else (t - g i) / (g l - g i)) * F 0 (g l)|
      ≤ (∏ i ∈ range K, |t - g i|) * B := by
  have d := Lagrange.degree_interpolate_lt (s := range K) (fun l => F 0 (g l)) hg.injOn
  --> d : ((Lagrange.interpolate (range K) g) fun l => F 0 (g l)).degree < ↑(#(range K))
  have v {l} := Lagrange.eval_interpolate_at_node (s := range K) (i := l) (fun l => F 0 (g l)) hg.injOn
  --> v : ∀ {l : ℕ}, l ∈ range K → eval (g l) ((Lagrange.interpolate (range K) g) fun l => F 0 (g l)) = F 0 (g l)
  have e : ∑ l ∈ range K, (∏ i ∈ range K, if i = l then 1 else (t - g i) / (g l - g i)) * F 0 (g l)
      = (Lagrange.interpolate (range K) g fun l => F 0 (g l)).eval t := by
    rw [Lagrange.interpolate_apply, eval_finsetSum]
    --> ⊢ … = ∑ i ∈ range K, eval t (C (F 0 (g i)) * Lagrange.basis (range K) g i)
    refine sum_congr rfl fun l _ => ?_
    --> l : ℕ;  x✝ : l ∈ range K  ⊢ … = eval t (C (F 0 (g l)) * Lagrange.basis (range K) g l)
    rw [eval_mul, eval_C, mul_comm, Lagrange.basis, eval_prod, ← filter_ne', prod_filter]
    --> ⊢ (F 0 (g l) * ∏ i ∈ range K, …) = F 0 (g l) * ∏ a ∈ range K, if a ≠ l then eval t (Lagrange.basisDivisor (g l) (g a)) else 1
    simp [Lagrange.basisDivisor, div_eq_inv_mul]
  rw [e, ← abs_prod, ← Lagrange.eval_nodal]
  --> ⊢ |F 0 t - eval t ((Lagrange.interpolate (range K) g) fun l => F 0 (g l))| ≤ |eval t (Lagrange.nodal (range K) g)| * B
  generalize (Lagrange.interpolate (range K) g fun l => F 0 (g l)) = P at d v
  --> P : ℝ[X];  d : P.degree < ↑(#(range K));  v : ∀ {l : ℕ}, l ∈ range K → eval (g l) P = F 0 (g l)
  --> ⊢ |F 0 t - eval t P| ≤ |eval t (Lagrange.nodal (range K) g)| * B
  have z {l} := Lagrange.eval_nodal_at_node (s := range K) (v := g) (i := l)
  --> z : ∀ {l : ℕ}, l ∈ range K → eval (g l) (Lagrange.nodal (range K) g) = 0
  by_cases! h : ∃ l ∈ range K, t = g l
  --> h : ∃ l ∈ range K, t = g l
  · obtain ⟨l, hl, rfl⟩ := h
    --> l : ℕ;  hl : l ∈ range K;  ht : 1 ≤ g l
    --> e : ∑ l_1 ∈ range K, (∏ i ∈ range K, if i = l_1 then 1 else (g l - g i) / (g l_1 - g i)) * F 0 (g l_1) = eval (g l) …
    --> ⊢ |F 0 (g l) - eval (g l) P| ≤ |eval (g l) (Lagrange.nodal (range K) g)| * B
    simp [v hl, z hl]
  --> h : ∀ l ∈ range K, t ≠ g l
  have n0 := Lagrange.eval_nodal_not_at_node h
  --> n0 : eval t (Lagrange.nodal (range K) g) ≠ 0
  have n1 : derivative^[K] (Lagrange.nodal (range K) g) = K.factorial := by
    have := iterate_derivative_prod_X_sub_C (S := (range K).map ⟨g, hg⟩) (k := K) (by simp)
    --> this : (⇑derivative)^[K] (∏ a ∈ Finset.map { toFun := g, inj' := hg } (range K), (X - C a)) = ↑K.factorial * ∑ T ∈ powersetCard (#(Finset.map { toFun := g, inj' := hg } (range K)) - K) (Finset.map { toFun := g, inj' := hg } (range K)), ∏ a ∈ T, (X - C a)
    simpa [Lagrange.nodal] using this
  generalize Lagrange.nodal (range K) g = N at *
  --> N : ℝ[X];  z : ∀ {l : ℕ}, l ∈ range K → eval (g l) N = 0;  n0 : eval t N ≠ 0
  --> n1 : (⇑derivative)^[K] N = ↑K.factorial  ⊢ |F 0 t - eval t P| ≤ |eval t N| * B
  obtain ⟨c, hc⟩ : ∃ c, F 0 t - P.eval t = N.eval t * c := ⟨_, (mul_div_cancel₀ _ n0).symm⟩
  have card : #(insert t ((range K).image g)) = K + 1 := by
    rw [card_insert_of_notMem (by grind), card_image_of_injective _ hg, card_range]
  obtain ⟨y, y1, y2⟩ := rolle
    (F := fun k x => F k x - (derivative^[k] P).eval x - (derivative^[k] N).eval x * c)
    (fun k x hx => by
      --> k : ℕ;  x : ℝ;  hx : 1 ≤ x
      --> ⊢ HasDerivAt (fun x => F k x - eval x ((⇑derivative)^[k] P) - eval x ((⇑derivative)^[k] N) * c) (F (k + 1) x - eval x ((⇑derivative)^[k + 1] P) - eval x ((⇑derivative)^[k + 1] N) * c) x
      simp only [Function.iterate_succ_apply']
      --> ⊢ HasDerivAt … (F (k + 1) x - eval x (derivative ((⇑derivative)^[k] P)) - eval x (derivative ((⇑derivative)^[k] N)) * c) x
      exact ((hF k x hx).fun_sub (Polynomial.hasDerivAt _ x)).fun_sub
        ((Polynomial.hasDerivAt _ x).mul_const c))
    K _ (orderEmbOfFin _ card).strictMono fun i => by
      --> i : Fin (K + 1)
      --> ⊢ 1 ≤ ((insert t (image g (range K))).orderEmbOfFin card) i ∧ F 0 (((insert t (image g (range K))).orderEmbOfFin card) i) - eval (((insert t (image g (range K))).orderEmbOfFin card) i) ((⇑derivative)^[0] P) - eval (((insert t (image g (range K))).orderEmbOfFin card) i) ((⇑derivative)^[0] N) * c = 0
      rcases mem_insert.1 (orderEmbOfFin_mem _ card i) with e | e
      --> e : ((insert t (image g (range K))).orderEmbOfFin card) i = t
      · simp [e, hc, ht]
      --> e : ((insert t (image g (range K))).orderEmbOfFin card) i ∈ image g (range K)
      · obtain ⟨l, hl, e⟩ := mem_image.1 e
        --> l : ℕ;  hl : l ∈ range K;  e : g l = ((insert t (image g (range K))).orderEmbOfFin card) i
        simp [← e, g1, v hl, z hl]
  --> y : ℝ;  y1 : 1 ≤ y;  y2 : F K y - eval y ((⇑derivative)^[K] P) - eval y ((⇑derivative)^[K] N) * c = 0
  rw [n1, iterate_derivative_eq_zero_of_degree_lt (by simpa using d), eval_zero, sub_zero, sub_eq_zero,
    eval_natCast] at y2
  --> y2 : F K y = ↑K.factorial * c
  rw [hc, abs_mul]
  --> ⊢ |eval t N| * |c| ≤ |eval t N| * B
  gcongr
  --> ⊢ |c| ≤ B
  simpa [y2, K.factorial_pos] using hB y y1

theorem exists_cell (c : ℕ → ℝ) {x : ℝ} (n : ℕ) (h0 : c 0 ≤ x) (h1 : x ≤ c (n + 1)) :
    ∃ i < n + 1, c i ≤ x ∧ x ≤ c (i + 1) := by
  induction n with
  --> h1 : x ≤ c (0 + 1)  ⊢ ∃ i < 0 + 1, c i ≤ x ∧ x ≤ c (i + 1)
  | zero => exact ⟨0, one_pos, h0, h1⟩
  | succ n ih =>
    --> ih : x ≤ c (n + 1) → ∃ i < n + 1, c i ≤ x ∧ x ≤ c (i + 1);  h1 : x ≤ c (n + 1 + 1)
    --> ⊢ ∃ i < n + 1 + 1, c i ≤ x ∧ x ≤ c (i + 1)
    rcases le_total x (c (n + 1)) with h | h
    --> h : x ≤ c (n + 1)
    exacts [(ih h).imp fun i hi => ⟨by omega, hi.2⟩, ⟨n + 1, by omega, h, h1⟩]

theorem enc_sum {n : ℕ} {x v r : ℕ → ℝ} (w : ℕ → ℝ) (h : ∀ l < n, |x l - v l| ≤ r l) :
    |∑ l ∈ range n, w l * x l - ∑ l ∈ range n, w l * v l| ≤ ∑ l ∈ range n, |w l| * r l := by
  grw [← sum_sub_distrib, abs_sum_le_sum_abs]
  --> ⊢ ∑ i ∈ range n, |w i * x i - w i * v i| ≤ ∑ l ∈ range n, |w l| * r l
  exact sum_le_sum fun l hl => by grw [← mul_sub, abs_mul, h l (mem_range.1 hl)]

theorem enc_trans {x y z r s : ℝ} (h : |x - y| ≤ r) (h' : |y - z| ≤ s) : |x - z| ≤ r + s :=
  (abs_sub_le x y z).trans (add_le_add h h')

theorem enc_rel {x v r e : ℝ} (e0 : 0 < e) (e1 : e < 1) (h : |x - v| ≤ r + e * x) :
    |x - v| ≤ (r + e * v) / (1 - e) := by
  rw [le_div_iff₀ (sub_pos.2 e1)]
  --> ⊢ |x - v| * (1 - e) ≤ r + e * v
  nlinarith [le_abs_self (x - v)]

/-- Enclosures that reproduce themselves strictly, however much they are inflated, are true. -/
theorem enc_fix {n : ℕ} {e r : ℕ → ℝ} (hr : ∀ i < n, 0 < r i)
    (h : ∀ θ, 1 ≤ θ → (∀ i < n, e i ≤ θ * r i) → ∀ i < n, e i < θ * r i) : ∀ i < n, e i ≤ r i := by
  intro i hi
  --> i : ℕ;  hi : i < n
  by_contra! hlt
  --> hlt : r i < e i  ⊢ False
  obtain ⟨j, hj, m⟩ := exists_max_image (range n) (fun i => e i / r i) ⟨i, mem_range.2 hi⟩
  --> j : ℕ;  hj : j ∈ range n;  m : ∀ x' ∈ range n, e x' / r x' ≤ e j / r j
  simp only [mem_range] at hj m
  --> hj : j < n;  m : ∀ x' < n, e x' / r x' ≤ e j / r j
  exact (h _ (((one_le_div (hr i hi)).2 hlt.le).trans (m i hi))
    (fun k hk => (div_le_iff₀ (hr k hk)).1 (m k hk)) j hj).ne' (div_mul_cancel₀ _ (hr j hj).ne')

end GT.Low

end

section -- Low.Grid




/-! The interpolation and quadrature rules of the program, and its enclosures of `uu` and `ww`. -/

namespace GT.Low
open Finset FD Numerics

noncomputable section

def Cell (t : ℝ) : Prop := gg nH ≤ t ∧ t ≤ gg (nH + 2)

/-- Interpolating `f` at the nodes `c * gg l` has error at most `B`. -/
def Sm (f : ℝ → ℝ) (c B : ℝ) : Prop :=
  ∀ t, Cell t → |f (c * t) - ∑ l ∈ range nK, lag l t * f (c * gg l)| ≤ B

variable {f g : ℝ → ℝ} {c B B' t τ θ : ℝ} {R : FD St} {i k b : ℕ}

theorem Sm.le (h : Sm f c B) (hB : B ≤ B') : Sm f c B' := fun t ht => (h t ht).trans hB

theorem Sm.const_mul (h : Sm f c B) {a : ℝ} (ha : 0 ≤ a) : Sm (a * f ·) c (a * B) := fun t ht => by
  --> ⊢ |(fun x => a * f x) (c * t) - ∑ l ∈ range nK, lag l t * (fun x => a * f x) (c * gg l)| ≤ a * B
  simp only [mul_left_comm _ a, ← mul_sum, ← mul_sub, abs_mul, abs_of_nonneg ha]
  --> ⊢ a * |f (c * t) - ∑ i ∈ range nK, lag i t * f (c * gg i)| ≤ a * B
  grw [h t ht]

theorem Sm.sub (h : Sm f c B) (h' : Sm g c B') : Sm (fun x => f x - g x) c (B + B') := fun t ht => by
  --> ⊢ |(fun x => f x - g x) (c * t) - ∑ l ∈ range nK, lag l t * (fun x => f x - g x) (c * gg l)| ≤ B + B'
  simp only [mul_sub, sum_sub_distrib]
  --> ⊢ |f (c * t) - g (c * t) - (∑ x ∈ range nK, lag x t * f (c * gg x) - ∑ x ∈ range nK, lag x t * g (c * gg x))| ≤ B + B'
  grw [sub_sub_sub_comm, abs_sub, h t ht, h' t ht]

theorem Sm.sum {n : ℕ} {f : ℕ → ℝ → ℝ} (h : ∀ k < n, Sm (f k) c B) :
    Sm (∑ k ∈ range n, f k ·) c (n * B) := fun t ht => by
  --> ⊢ |(fun x => ∑ k ∈ range n, f k x) (c * t) - ∑ l ∈ range nK, lag l t * (fun x => ∑ k ∈ range n, f k x) (c * gg l)| ≤ ↑n * B
  simp only [mul_sum]
  --> ⊢ |∑ k ∈ range n, f k (c * t) - ∑ x ∈ range nK, ∑ i ∈ range n, lag x t * f i (c * gg x)| ≤ ↑n * B
  rw [sum_comm]
  --> ⊢ |∑ k ∈ range n, f k (c * t) - ∑ y ∈ range n, ∑ x ∈ range nK, lag x t * f y (c * gg x)| ≤ ↑n * B
  simpa using enc_sum 1 fun k hk => h k hk t ht

theorem Sm.mean {α} {μ : FD α} {p} {f : ℝ → α → ℝ} {B : α → ℝ} (hμ : μ.On p)
    (h : ∀ a, p a → Sm (f · a) c (B a)) : Sm (fun x => μ (f x)) c (μ B) := fun t ht => by
  --> ⊢ |(fun x => ↑μ (f x)) (c * t) - ∑ l ∈ range nK, lag l t * (fun x => ↑μ (f x)) (c * gg l)| ≤ ↑μ B
  simpa only [FD.sub, FD.sum, FD.const_mul] using hμ.abs_mono fun a ha => h a ha t ht

theorem Sm.enc (h : Sm f c B) (hc : 0 < c) {x} (ht : Cell (x / c)) {v r : ℕ → ℝ}
    (e : ∀ l < nK, |f (c * gg l) - v l| ≤ r l) :
    |f x - ∑ l ∈ range nK, lag l (x / c) * v l| ≤ B + ∑ l ∈ range nK, |lag l (x / c)| * r l := by
  simpa only [mul_div_cancel₀ x hc.ne'] using enc_trans (h _ ht) (enc_sum _ e)

theorem mom_spec (l n k) (h : n + k ≤ nK) : ∃ P : ℝ → ℝ, P (gg (nH + 2)) - P (gg nH) = mom l n k ∧
    ∀ t, HasDerivAt P ((t - gg nH) ^ k * ∏ i ∈ range n,
      if i = l then 1 else (t - gg i) / (gg l - gg i)) t := by
  induction n generalizing k with
  | zero =>
    --> h : 0 + k ≤ nK
    --> ⊢ ∃ P, P (gg (nH + 2)) - P (gg nH) = mom l 0 k ∧ ∀ (t : ℝ), HasDerivAt P ((t - gg nH) ^ k * ∏ i ∈ range 0, …) t
    rw [mom, if_neg h.not_gt]
    --> ⊢ ∃ P, (P (gg (nH + 2)) - P (gg nH) = if 0 = 0 then (gg (nH + 2) - gg nH) ^ (k + 1) / ↑(k + 1) else if 0 - 1 = l then mom l (0 - 1) k else (mom l (0 - 1) (k + 1) + (gg nH - gg (0 - 1)) * mom l (0 - 1) k) / (gg l - gg (0 - 1))) ∧ …
    refine ⟨fun t => (t - gg nH) ^ (k + 1) / (k + 1), by simp, fun t =>
      ((((hasDerivAt_id' t).sub_const _).fun_pow _).div_const _).congr_deriv ?_⟩
    --> t : ℝ  ⊢ ↑(k + 1) * (t - gg nH) ^ (k + 1 - 1) * 1 / (↑k + 1) = (t - gg nH) ^ k * …
    simp [k.cast_add_one_ne_zero]
  | succ n ih =>
    --> ih : ∀ (k : ℕ), n + k ≤ nK → ∃ P, P (gg (nH + 2)) - P (gg nH) = mom l n k ∧ ∀ (t : ℝ), HasDerivAt P ((t - gg nH) ^ k * ∏ i ∈ range n, if i = l then 1 else (t - gg i) / (gg l - gg i)) t
    --> h : n + 1 + k ≤ nK
    --> ⊢ ∃ P, P (gg (nH + 2)) - P (gg nH) = mom l (n + 1) k ∧ ∀ (t : ℝ), HasDerivAt P ((t - gg nH) ^ k * ∏ i ∈ range (n + 1), …) t
    rw [mom, if_neg h.not_gt, if_neg n.succ_ne_zero, n.add_sub_cancel]
    --> ⊢ ∃ P, (P (gg (nH + 2)) - P (gg nH) = if n = l then mom l n k else (mom l n (k + 1) + (gg nH - gg n) * mom l n k) / (gg l - gg n)) ∧ …
    simp only [prod_range_succ]
    --> ⊢ ∃ P, … ∧ ∀ (t : ℝ), HasDerivAt P ((t - gg nH) ^ k * ((∏ i ∈ range n, …) * if n = l then 1 else (t - gg n) / (gg l - gg n))) t
    split_ifs
    --> h✝ : n = l
    --> ⊢ ∃ P, P (gg (nH + 2)) - P (gg nH) = mom l n k ∧ ∀ (t : ℝ), HasDerivAt P ((t - gg nH) ^ k * (… * 1)) t
    · simpa only [mul_one] using ih k (by omega)
    --> h✝ : ¬n = l
    --> ⊢ ∃ P, P (gg (nH + 2)) - P (gg nH) = … ∧ ∀ (t : ℝ), HasDerivAt P ((t - gg nH) ^ k * (… * ((t - gg n) / (gg l - gg n)))) t
    obtain ⟨P, p1, p2⟩ := ih (k + 1) (by omega)
    --> P : ℝ → ℝ;  p1 : P (gg (nH + 2)) - P (gg nH) = mom l n (k + 1)
    --> p2 : ∀ (t : ℝ), HasDerivAt P ((t - gg nH) ^ (k + 1) * ∏ i ∈ range n, if i = l then 1 else (t - gg i) / (gg l - gg i)) t
    obtain ⟨Q, q1, q2⟩ := ih k (by omega)
    --> Q : ℝ → ℝ;  q1 : Q (gg (nH + 2)) - Q (gg nH) = mom l n k
    --> q2 : ∀ (t : ℝ), HasDerivAt Q ((t - gg nH) ^ k * ∏ i ∈ range n, if i = l then 1 else (t - gg i) / (gg l - gg i)) t
    exact ⟨fun t => (P t + (gg nH - gg n) * Q t) / (gg l - gg n), by rw [← p1, ← q1]; ring, fun t =>
      (((p2 t).fun_add ((q2 t).const_mul _)).div_const _).congr_deriv (by ring)⟩

theorem gg_add (a : ℝ) (i l : ℕ) : a * qq ^ i * gg l = a * qq ^ (i + l) := by rw [gg]; /-> ⊢ a * qq ^ i * qq ^ l = a * qq ^ (i + l) -/ ring

theorem cg_mul (i l) : cg i * gg l = cg (i + l) := gg_add ..
theorem eg_mul (i l) : eg i * gg l = eg (i + l) := gg_add ..
theorem xg_mul (i l) : xg i * gg l = xg (i + l) := by simp only [xg, cg_mul, add_assoc]
theorem dc_mul (i l) : dc i * gg l = dc (i + l) := by simp only [dc, eg_mul, add_assoc]

theorem nK_eq : nK = 2 * nH + 3 := rfl
theorem nK_pos : 0 < nK := Nat.succ_pos _

variable (F : Facts)
include F

theorem gg_mono : StrictMono gg := pow_right_strictMono₀ F.1.1
theorem gg_one (l) : 1 ≤ gg l := one_le_pow₀ F.1.1.le
theorem gg_pos (l) : 0 < gg l := one_pos.trans_le (gg_one F l)
theorem Cell.one (h : Cell t) : 1 ≤ t := (gg_one F _).trans h.1
theorem cg_pos (i) : 0 < cg i := mul_pos F.2.1.2.2.2.2.2.2.1 (gg_pos F i)
theorem xg_pos (i) : 0 < xg i := cg_pos F _
theorem cg_mono : Monotone cg := (gg_mono F).monotone.const_mul F.2.1.2.2.2.2.2.2.1.le
theorem hs_pos : 0 < hs := F.2.1.2.2.2.2.2.2.2.1
theorem omg_pos : 0 < omg := F.2.1.2.2.2.2.2.2.2.2
theorem tau_pos (h : k < nT) : 0 < tau k := F.2.1.2.2.1 k h

theorem find_cell {c : ℕ → ℝ} (c0 : ∀ i, 0 < c i) (hc : ∀ i l, c i * gg l = c (i + l)) {x n}
    (h0 : c nH ≤ x) (h1 : x ≤ c (n + 1 + nH)) : ∃ i < n + 1, ∃ t, Cell t ∧ c i * t = x := by
  obtain ⟨i, hi, a, b⟩ := exists_cell (fun i => c (i + nH)) n (by simpa using h0) h1
  --> i : ℕ;  hi : i < n + 1;  a : c (i + nH) ≤ x;  b : x ≤ c (i + 1 + nH)
  refine ⟨i, hi, x / c i, ⟨?_, le_trans ?_ (gg_mono F (nH + 1).lt_succ_self).le⟩,
    mul_div_cancel₀ _ (c0 i).ne'⟩
  --> ⊢ gg nH ≤ x / c i
  · rwa [le_div_iff₀' (c0 i), hc]
  --> ⊢ x / c i ≤ gg (nH + 1)
  · rwa [div_le_iff₀' (c0 i), hc, ← add_assoc, add_right_comm]

theorem Cell.bounds (h : Cell t) : ∏ i ∈ range nK, |t - gg i| ≤ omg ∧ ∑ l ∈ range nK, |lag l t| ≤ leb := by
  obtain ⟨s, hs, a, b⟩ := exists_cell sp (x := t) nS (by simpa [sp] using h.1)
    (by simpa [sp, Nat.cast_add_one_ne_zero] using h.2)
  --> s : ℕ;  hs : s < nS + 1;  a : sp s ≤ t;  b : t ≤ sp (s + 1)
  have e (i : ℕ) : |t - gg i| ≤ far s i := abs_le_max_abs_abs (by gcongr) (by gcongr)
  refine (F.1.2.2 s hs).imp (le_trans (by gcongr with i; exact e i)) (le_trans (sum_le_sum fun l _ => ?_))
  --> l : ℕ;  x✝ : l ∈ range nK  ⊢ |lag l t| ≤ ∏ i ∈ range nK, if i = l then 1 else far s i / |gg l - gg i|
  rw [lag, abs_prod]
  --> ⊢ ∏ x ∈ range nK, |if x = l then 1 else (t - gg x) / (gg l - gg x)| ≤ …
  gcongr with i
  --> i : ℕ;  a✝ : i ∈ range nK
  --> ⊢ |if i = l then 1 else (t - gg i) / (gg l - gg i)| ≤ if i = l then 1 else far s i / |gg l - gg i|
  split_ifs
  --> h✝ : i = l  ⊢ |1| ≤ 1
  · simp
  --> h✝ : ¬i = l  ⊢ |(t - gg i) / (gg l - gg i)| ≤ far s i / |gg l - gg i|
  · grw [abs_div, e]

theorem Sm.abs_le (h : Sm f c B) (e : ∀ l < nK, leb * |f (c * gg l)| + B ≤ B') (ht : Cell t) :
    |f (c * t)| ≤ B' := by
  have l0 := F.1.2.1
  --> l0 : 0 < leb
  have a (l) (hl : l < nK) : |f (c * gg l) - 0| ≤ (B' - B) / leb := by
    rw [sub_zero, le_div_iff₀ l0]; /-> ⊢ |f (c * gg l)| * leb ≤ B' - B -/ linarith [e l hl]
  have := (abs_nonneg _).trans (a 0 nK_pos)
  --> this : 0 ≤ (B' - B) / leb
  have b := enc_trans (h t ht) (enc_sum _ a)
  --> b : |f (c * t) - ∑ l ∈ range nK, lag l t * 0| ≤ B + ∑ l ∈ range nK, |lag l t| * ((B' - B) / leb)
  grw [← sum_mul, ← sum_mul, (ht.bounds F).2, mul_div_cancel₀ _ l0.ne'] at b
  --> b : |f (c * t) - (∑ i ∈ range nK, lag i t) * 0| ≤ B + (B' - B)
  simpa using b

theorem Sm.quad (h : Sm f c B) (hc : 0 < c) (hg : ∀ x, 0 ≤ x → HasDerivAt g (f x) x) {v r : ℕ → ℝ}
    (e : ∀ l < nK, |f (c * gg l) - v l| ≤ r l) :
    |g (c * gg (nH + 2)) - g (c * gg nH) - c * ∑ l ∈ range nK, mom l nK 0 * v l|
      ≤ c * B * (gg (nH + 2) - gg nH) + c * ∑ l ∈ range nK, |mom l nK 0| * r l := by
  choose P p1 p2 using fun l => mom_spec l nK 0 le_rfl
  --> P : ℕ → ℝ → ℝ;  p1 : ∀ (l : ℕ), P l (gg (nH + 2)) - P l (gg nH) = mom l nK 0
  --> p2 : ∀ (l : ℕ) (t : ℝ), HasDerivAt (P l) ((t - gg nH) ^ 0 * ∏ i ∈ range nK, if i = l then 1 else (t - gg i) / (gg l - gg i)) t
  simp only [pow_zero, one_mul] at p2
  --> p2 : ∀ (l : ℕ) (t : ℝ), HasDerivAt (P l) (∏ i ∈ range nK, if i = l then 1 else (t - gg i) / (gg l - gg i)) t
  have := abs_le_of_deriv (gg_mono F (by omega : nH < nH + 2)).le (fun t ht =>
    ((hg (c * t) (by have := Cell.one F ht; positivity)).comp t (hasDerivAt_const_mul c)).fun_sub
    ((HasDerivAt.fun_sum (u := range nK) fun l _ => (p2 l t).mul_const (f (c * gg l))).mul_const c))
    (fun t _ => hasDerivAt_const_mul (c * B)) fun t ht => by
      --> t : ℝ;  ht : t ∈ Set.Icc (gg nH) (gg (nH + 2))
      --> ⊢ |f (c * t) * c - (∑ i ∈ range nK, (∏ i_1 ∈ range nK, if i_1 = i then 1 else (t - gg i_1) / (gg i - gg i_1)) * f (c * gg i)) * c| ≤ c * B
      rw [← sub_mul, abs_mul, abs_of_pos hc, mul_comm]
      --> ⊢ c * |f (c * t) - ∑ i ∈ range nK, …| ≤ c * B
      exact mul_le_mul_of_nonneg_left (h t ht) hc.le
  --> this : |(g ∘ HMul.hMul c) (gg (nH + 2)) - (∑ i ∈ range nK, P i (gg (nH + 2)) * f (c * gg i)) * c - ((g ∘ HMul.hMul c) (gg nH) - (∑ i ∈ range nK, P i (gg nH) * f (c * gg i)) * c)| ≤ c * B * gg (nH + 2) - c * B * gg nH
  refine enc_trans (y := c * ∑ l ∈ range nK, mom l nK 0 * f (c * gg l)) ?_ ?_
  --> ⊢ |g (c * gg (nH + 2)) - g (c * gg nH) - c * ∑ l ∈ range nK, mom l nK 0 * f (c * gg l)| ≤ c * B * (gg (nH + 2) - gg nH)
  · rw [mul_sub]
    --> ⊢ … ≤ c * B * gg (nH + 2) - c * B * gg nH
    refine le_of_eq_of_le (congrArg _ ?_) this
    --> ⊢ … = (g ∘ HMul.hMul c) (gg (nH + 2)) - (∑ i ∈ range nK, P i (gg (nH + 2)) * f (c * gg i)) * c - ((g ∘ HMul.hMul c) (gg nH) - (∑ i ∈ range nK, P i (gg nH) * f (c * gg i)) * c)
    simp only [← p1, sub_mul, sum_sub_distrib, Function.comp]
    --> ⊢ g (c * gg (nH + 2)) - g (c * gg nH) - c * (∑ x ∈ range nK, P x (gg (nH + 2)) * f (c * gg x) - ∑ x ∈ range nK, P x (gg nH) * f (c * gg x)) = g (c * gg (nH + 2)) - … - (g (c * gg nH) - …)
    ring
  --> ⊢ |c * ∑ l ∈ range nK, mom l nK 0 * f (c * gg l) - …| ≤ …
  · grw [← mul_sub, abs_mul, abs_of_pos hc, enc_sum _ e]

theorem sm_of {D : ℕ → ℝ → ℝ} (hD : ∀ k x, 1 ≤ x → HasDerivAt (D k) (D (k + 1) x) x)
    (hB : ∀ x, 1 ≤ x → |D nK x| ≤ nK.factorial * B) (h : ∀ t, f (c * t) = D 0 t) :
    Sm f c (omg * B) := fun t ht => by
  --> ⊢ |f (c * t) - ∑ l ∈ range nK, lag l t * f (c * gg l)| ≤ omg * B
  simp only [h]
  --> ⊢ |D 0 t - ∑ x ∈ range nK, lag x t * D 0 (gg x)| ≤ omg * B
  exact (lagrange_err hD hB (gg_mono F).injective (gg_one F) (ht.one F)).trans
    (mul_le_mul_of_nonneg_right (ht.bounds F).1
      (nonneg_of_mul_nonneg_right ((abs_nonneg _).trans (hB 1 le_rfl)) (by positivity)))

theorem sm_exp {a z : ℝ} (ha : 0 ≤ a) (hz : 0 ≤ z) (h : ∀ t, f (c * t) = a * Real.exp (-z * t)) :
    Sm f c (omg * (a * (z ^ nK / nK.factorial / Real.exp z))) := by
  refine sm_of F (D := fun k t => a * (-z) ^ k * Real.exp (-z * t)) (fun k x _ =>
    ((hasDerivAt_const_mul _).exp.const_mul _).congr_deriv (by ring)) (fun x hx => ?_) (by simpa using h)
  --> x : ℝ;  hx : 1 ≤ x
  --> ⊢ |a * (-z) ^ nK * Real.exp (-z * x)| ≤ ↑nK.factorial * (a * (z ^ nK / ↑nK.factorial / Real.exp z))
  simp only [abs_mul, abs_pow, abs_neg, abs_of_nonneg ha, abs_of_nonneg hz, Real.abs_exp, neg_mul]
  --> ⊢ a * z ^ nK * Real.exp (-(z * x)) ≤ ↑nK.factorial * (a * (z ^ nK / ↑nK.factorial / Real.exp z))
  grw [← hx, mul_one, Real.exp_neg]
  --> ⊢ a * z ^ nK * (Real.exp z)⁻¹ ≤ ↑nK.factorial * (a * (z ^ nK / ↑nK.factorial / Real.exp z))
  exact le_of_eq (by field_simp)

theorem sm_inv {u v : ℝ} (hu : 0 ≤ u) (hv : 0 ≤ v) (hc : 0 < c) (huv : 0 < u + c * v) :
    Sm (fun x => v / (u + x * v)) c (omg * (v / (u + c * v))) := by
  have w0 : 0 ≤ c * v := by positivity
  have p {x} (hx : 1 ≤ x) : u + c * v ≤ u + c * v * x := by nlinarith
  refine sm_of F (D := fun k t => k.factorial * v * (-(c * v)) ^ k * (u + c * v * t)⁻¹ ^ (k + 1))
    (fun k x hx => (((((hasDerivAt_const_mul _).const_add u).fun_inv (huv.trans_le (p hx)).ne').fun_pow
      _).const_mul _).congr_deriv ?_) (fun x hx => ?_) (by simp [div_eq_mul_inv, mul_right_comm c v])
  --> k : ℕ;  x : ℝ;  hx : 1 ≤ x
  --> ⊢ ↑k.factorial * v * (-(c * v)) ^ k * (↑(k + 1) * (u + c * v * x)⁻¹ ^ (k + 1 - 1) * (-(c * v) / (u + c * v * x) ^ 2)) = ↑(k + 1).factorial * v * (-(c * v)) ^ (k + 1) * (u + c * v * x)⁻¹ ^ (k + 1 + 1)
  · generalize u + c * v * x = z
    --> z : ℝ
    --> ⊢ ↑k.factorial * v * (-(c * v)) ^ k * (↑(k + 1) * z⁻¹ ^ (k + 1 - 1) * (-(c * v) / z ^ 2)) = … * z⁻¹ ^ (k + 1 + 1)
    push_cast [Nat.factorial_succ]
    --> ⊢ ↑k.factorial * v * (-(c * v)) ^ k * ((↑k + 1) * z⁻¹ ^ k * (-(c * v) / z ^ 2)) = (↑k + 1) * ↑k.factorial * v * (-(c * v)) ^ (k + 1) * z⁻¹ ^ (k + 1 + 1)
    ring
  --> x : ℝ;  hx : 1 ≤ x
  --> ⊢ |↑nK.factorial * v * (-(c * v)) ^ nK * (u + c * v * x)⁻¹ ^ (nK + 1)| ≤ ↑nK.factorial * (v / (u + c * v))
  have z1 := p hx
  --> z1 : u + c * v ≤ u + c * v * x
  have z0 := huv.trans_le z1
  --> z0 : 0 < u + c * v * x
  generalize u + c * v * x = z at *
  --> z : ℝ;  z1 : u + c * v ≤ z;  z0 : 0 < z
  --> ⊢ |↑nK.factorial * v * (-(c * v)) ^ nK * z⁻¹ ^ (nK + 1)| ≤ ↑nK.factorial * (v / (u + c * v))
  generalize c * v = w at *
  --> w : ℝ;  huv : 0 < u + w;  w0 : 0 ≤ w;  p : ∀ {x : ℝ}, 1 ≤ x → u + w ≤ u + w * x;  z1 : u + w ≤ z
  --> ⊢ |↑nK.factorial * v * (-w) ^ nK * z⁻¹ ^ (nK + 1)| ≤ ↑nK.factorial * (v / (u + w))
  simp only [abs_mul, abs_pow, abs_neg, abs_inv, abs_of_nonneg hv, abs_of_nonneg w0, abs_of_pos z0,
    Nat.abs_cast]
  --> ⊢ ↑nK.factorial * v * w ^ nK * z⁻¹ ^ (nK + 1) ≤ ↑nK.factorial * (v / (u + w))
  calc _ = nK.factorial * (v / z) * (w / z) ^ nK := by ring
    _ ≤ _ := by grw [(div_le_one z0).2 (by linarith : w ≤ z), one_pow, mul_one, z1]

theorem sm_uu (hR : R.On Good) (hτ : 0 < τ) (hc : 0 < c) :
    Sm (uu R τ) c omg ∧ Sm (ww R τ) c ((nK + 1) * omg / (τ * c)) := by
  have := omg_pos F
  --> this : 0 < omg
  constructor <;> refine .le (.mean hR fun p ⟨a, b⟩ => ?_) (R.const _).le <;>
    rw [← sub_nonneg] at a b <;>
    have e := Real.exp_le_one_iff.2 (neg_nonpos.2 (mul_nonneg hτ.le b))
  --> p : St;  x✝ : Good p;  a : 0 ≤ p.2 - 1;  b : 0 ≤ p.1 - p.2;  e : Real.exp (-(τ * (p.1 - p.2))) ≤ 1
  --> ⊢ Sm (fun x => lt τ x p) c omg
  · refine (sm_exp F (a := Real.exp (-(τ * (p.1 - p.2)))) (z := τ * c * (p.2 - 1)) (by positivity)
      (by positivity) fun t => by rw [lt]; ring_nf).le ?_
    --> ⊢ omg * (Real.exp (-(τ * (p.1 - p.2))) * ((τ * c * (p.2 - 1)) ^ nK / ↑nK.factorial / Real.exp (τ * c * (p.2 - 1)))) ≤ omg
    grw [e, Real.pow_div_factorial_le_exp _ (by positivity)]
    --> ⊢ omg * (1 * (Real.exp (τ * c * (p.2 - 1)) / Real.exp (τ * c * (p.2 - 1)))) ≤ omg
    simp
  --> p : St;  x✝ : Good p;  a : 0 ≤ p.2 - 1;  b : 0 ≤ p.1 - p.2;  e : Real.exp (-(τ * (p.1 - p.2))) ≤ 1
  --> ⊢ Sm (fun x => (p.2 - 1) * lt τ x p) c ((↑nK + 1) * omg / (τ * c))
  · refine (sm_exp F (a := (p.2 - 1) * Real.exp (-(τ * (p.1 - p.2)))) (z := τ * c * (p.2 - 1))
      (by positivity) (by positivity) fun t => by rw [lt]; ring_nf).le ?_
    --> ⊢ omg * ((p.2 - 1) * Real.exp (-(τ * (p.1 - p.2))) * ((τ * c * (p.2 - 1)) ^ nK / ↑nK.factorial / Real.exp (τ * c * (p.2 - 1)))) ≤ (↑nK + 1) * omg / (τ * c)
    grw [e]
    --> ⊢ omg * ((p.2 - 1) * 1 * …) ≤ (↑nK + 1) * omg / (τ * c)
    refine le_of_eq_of_le ?_ (mul_le_of_le_one_right (by positivity) ((div_le_one (Real.exp_pos _)).2
      (Real.pow_div_factorial_le_exp (τ * c * (p.2 - 1)) (by positivity) (nK + 1))))
    --> ⊢ … = (↑nK + 1) * omg / (τ * c) * ((τ * c * (p.2 - 1)) ^ (nK + 1) / ↑(nK + 1).factorial / Real.exp (τ * c * (p.2 - 1)))
    push_cast [Nat.factorial_succ, pow_succ]
    --> ⊢ … = (↑nK + 1) * omg / (τ * c) * ((τ * c * (p.2 - 1)) ^ nK * (τ * c * (p.2 - 1)) / ((↑nK + 1) * ↑nK.factorial) / Real.exp (τ * c * (p.2 - 1)))
    field_simp

variable (P : Pois nJ rho yy omg R)
include P

theorem uu_enc' (hk : k < nT) (hθ : 1 ≤ θ) (h : ∀ i < nC, |uu R (tau k) (cg i) - uv k i| ≤ θ * ur k i)
    {x} (hb : b + nK ≤ nC ∧ Cell (x / cg b)) :
    |uu R (tau k) x - ∑ l ∈ range nK, lag l (x / cg b) * uv k (b + l)|
      ≤ θ * (omg + ∑ l ∈ range nK, |lag l (x / cg b)| * ur k (b + l)) := by
  refine ((sm_uu F P.good (tau_pos F hk) (cg_pos F b)).1.enc (cg_pos F b) hb.2
    (r := fun l => θ * ur k (b + l)) fun l hl => cg_mul b l ▸ h (b + l) (by omega)).trans ?_
  --> ⊢ omg + ∑ l ∈ range nK, |lag l (x / cg b)| * (θ * ur k (b + l)) ≤ …
  simp only [mul_left_comm _ θ, ← mul_sum]
  --> ⊢ omg + θ * ∑ i ∈ range nK, |lag i (x / cg b)| * ur k (b + i) ≤ …
  nlinarith [omg_pos F]

theorem ww_enc' (hk : k < nT) (hθ : 1 ≤ θ) (h : ∀ i < nC, |uu R (tau k) (cg i) - uv k i| ≤ θ * ur k i)
    (hi : i < top k + nK) : |ww R (tau k) (xg i) - wv i k| ≤ θ * wr i k := by
  obtain ⟨u, hu, e⟩ := P.mecke _ _ (tau_pos F hk).le (xg_pos F i).le
  --> u : ℕ → ℝ;  hu : ∀ j < nJ, |u j - uu R (tau k) (xg i + yy j)| ≤ omg
  --> e : ww R (tau k) (xg i) = ∑ j ∈ range nJ, rho j * (yy j * Real.exp (-(tau k * xg i * yy j))) * u j
  rw [e, wv, wr, if_pos hi, if_pos hi, mul_sum, ← sum_sub_distrib]
  --> ⊢ |∑ x ∈ range nJ, (rho x * (yy x * Real.exp (-(tau k * xg i * yy x))) * u x - if 200 < tau k * xg i * yy x then 0 else rho x * (yy x * Real.exp (-(tau k * xg i * yy x))) * ∑ l ∈ range nK, lw i x l * uv k (idx i x + l))| ≤ ∑ i_1 ∈ range nJ, θ * if 200 < tau k * xg i * yy i_1 then lost i_1 else rho i_1 * (yy i_1 * Real.exp (-(tau k * xg i * yy i_1))) * (omg + (omg + ∑ l ∈ range nK, |lw i i_1 l| * ur k (idx i i_1 + l)))
  refine (abs_sum_le_sum_abs _ _).trans (sum_le_sum fun j hj => ?_)
  --> j : ℕ;  hj : j ∈ range nJ
  --> ⊢ |rho j * (yy j * Real.exp (-(tau k * xg i * yy j))) * u j - if 200 < tau k * xg i * yy j then 0 else rho j * (yy j * Real.exp (-(tau k * xg i * yy j))) * ∑ l ∈ range nK, lw i j l * uv k (idx i j + l)| ≤ θ * if 200 < tau k * xg i * yy j then lost j else rho j * (yy j * Real.exp (-(tau k * xg i * yy j))) * (omg + (omg + ∑ l ∈ range nK, |lw i j l| * ur k (idx i j + l)))
  rw [mem_range] at hj
  --> hj : j < nJ
  obtain ⟨y0, w0⟩ := F.2.1.1 j hj
  --> y0 : 0 < yy j;  w0 : 0 < rho j
  have o0 := omg_pos F
  --> o0 : 0 < omg
  split_ifs with big
  --> big : 200 < tau k * xg i * yy j
  --> ⊢ |rho j * (yy j * Real.exp (-(tau k * xg i * yy j))) * u j - 0| ≤ θ * lost j
  · obtain ⟨u0, u1⟩ := uu_mem P.good (tau_pos F hk).le (add_pos (xg_pos F i) y0).le
    --> u0 : 0 ≤ uu R (tau k) (xg i + yy j);  u1 : uu R (tau k) (xg i + yy j) ≤ 1
    have : |u j| ≤ omg + 1 := by have := abs_le.1 (hu j hj); /-> this : -omg ≤ u j - uu R (tau k) (xg i + yy j) ∧ u j - uu R (tau k) (xg i + yy j) ≤ omg -/ exact abs_le.2 ⟨by linarith, by linarith⟩
    grw [sub_zero, abs_mul, abs_of_pos (by positivity), this, lost, ← hθ, ← big, one_mul]
  --> big : ¬200 < tau k * xg i * yy j  ⊢ |… - …| ≤ θ * (… * …)
  rw [← mul_sub, abs_mul, abs_of_pos (by positivity), mul_left_comm θ, mul_add θ _ (_ + _)]
  --> ⊢ … * |u j - …| ≤ … * (θ * omg + θ * …)
  gcongr
  --> ⊢ … ≤ θ * omg + …
  exact enc_trans ((hu j hj).trans (le_mul_of_one_le_left o0.le hθ))
    (uu_enc' F P hk hθ h (F.2.2.1 i (hi.trans_le (F.2.2.2.1.2 k hk).1) j hj))

theorem uu_grid (hk : k < nT) : ∀ i < nC, |uu R (tau k) (cg i) - uv k i| ≤ ur k i := by
  obtain ⟨h0, h1, h2, h3, h4⟩ := F.2.2.2.1.2 k hk
  --> h0 : top k + nK ≤ nW;  h1 : ∀ i < nC, 0 < ur k i;  h2 : ∀ i < 2 * nH + 1, 1 + |uv k i| < ur k i
  --> h3 : ∀ i < nC, i ≤ top k + 2 * nH ∨ tail k + |Real.exp (-mass) - uv k i| < ur k i
  --> h4 : ∀ i < top k, ur k (nH + 1 + (i + (nH + 2))) + ↑(nK + 1) * omg * (gg (nH + 2) - gg nH) + tau k * xg i * ∑ l ∈ range nK, |mom l nK 0| * wr (i + l) k + |uv k (nH + 1 + (i + (nH + 2))) + tau k * xg i * ∑ l ∈ range nK, mom l nK 0 * wv (i + l) k - uv k (nH + 1 + (i + nH))| < ur k (nH + 1 + (i + nH))
  have τ0 := tau_pos F hk
  --> τ0 : 0 < tau k
  refine enc_fix h1 fun θ hθ h i hi => ?_
  --> θ : ℝ;  hθ : 1 ≤ θ;  h : ∀ i < nC, |uu R (tau k) (cg i) - uv k i| ≤ θ * ur k i;  i : ℕ;  hi : i < nC
  --> ⊢ |uu R (tau k) (cg i) - uv k i| < θ * ur k i
  have up := le_mul_of_one_le_left (h1 i hi).le hθ
  --> up : ur k i ≤ θ * ur k i
  rcases lt_or_ge i (2 * nH + 1) with i0 | i0
  --> i0 : i < 2 * nH + 1
  · obtain ⟨a, b⟩ := uu_mem P.good τ0.le (cg_pos F i).le
    --> a : 0 ≤ uu R (tau k) (cg i);  b : uu R (tau k) (cg i) ≤ 1
    grw [abs_sub, abs_of_nonneg a]
    --> ⊢ uu R (tau k) (cg i) + |uv k i| < θ * ur k i
    linarith [h2 i i0]
  --> i0 : 2 * nH + 1 ≤ i
  by_cases i1 : i ≤ top k + 2 * nH
  --> i1 : i ≤ top k + 2 * nH
  · obtain ⟨j, rfl⟩ : ∃ j, i = nH + 1 + (j + nH) := ⟨i - (2 * nH + 1), by omega⟩
    --> ⊢ |uu R (tau k) (cg (nH + 1 + (j + nH))) - uv k (nH + 1 + (j + nH))| < θ * ur k (nH + 1 + (j + nH))
    have c0 := xg_pos F j
    --> c0 : 0 < xg j
    have q := (sm_uu F P.good τ0 c0).2.quad F c0 (g := (uu R (tau k) · / -tau k))
      (v := fun l => wv (j + l) k) (r := fun l => θ * wr (j + l) k)
      (fun x _ => (hasDerivAt_uu.div_const _).congr_deriv (by field_simp))
      fun l hl => xg_mul j l ▸ ww_enc' F P hk hθ h (by omega)
    --> q : |uu R (tau k) (xg j * gg (nH + 2)) / -tau k - uu R (tau k) (xg j * gg nH) / -tau k - xg j * ∑ l ∈ range nK, mom l nK 0 * wv (j + l) k| ≤ xg j * ((↑nK + 1) * omg / (tau k * xg j)) * (gg (nH + 2) - gg nH) + xg j * ∑ l ∈ range nK, |mom l nK 0| * (θ * wr (j + l) k)
    have a := h (nH + 1 + (j + (nH + 2))) (by have := F.2.2.2.1.1; have := nK_eq; /-> this✝ : nW ≤ nC;  this : nK = 2 * nH + 3  ⊢ nH + 1 + (j + (nH + 2)) < nC -/ omega)
    --> a : |uu R (tau k) (cg (nH + 1 + (j + (nH + 2)))) - uv k (nH + 1 + (j + (nH + 2)))| ≤ θ * ur k (nH + 1 + (j + (nH + 2)))
    have b := mul_lt_mul_of_pos_left (h4 j (by omega)) (one_pos.trans_le hθ)
    --> b : θ * (ur k (nH + 1 + (j + (nH + 2))) + ↑(nK + 1) * omg * (gg (nH + 2) - gg nH) + tau k * xg j * ∑ l ∈ range nK, |mom l nK 0| * wr (j + l) k + |uv k (nH + 1 + (j + (nH + 2))) + tau k * xg j * ∑ l ∈ range nK, mom l nK 0 * wv (j + l) k - uv k (nH + 1 + (j + nH))|) < θ * ur k (nH + 1 + (j + nH))
    have d := le_mul_of_one_le_left (mul_nonneg (mul_pos nK.cast_add_one_pos (omg_pos F)).le
      (sub_pos.2 (gg_mono F (by omega : nH < nH + 2))).le) hθ
    --> d : (↑nK + 1) * omg * (gg (nH + 2) - gg nH) ≤ θ * ((↑nK + 1) * omg * (gg (nH + 2) - gg nH))
    simp only [xg_mul, mul_left_comm _ θ, ← mul_sum] at q
    --> q : |uu R (tau k) (xg (j + (nH + 2))) / -tau k - uu R (tau k) (xg (j + nH)) / -tau k - …| ≤ … + θ * (xg j * ∑ i ∈ range nK, |mom i nK 0| * wr (j + i) k)
    rw [← xg] at a ⊢
    --> a : |uu R (tau k) (xg (j + (nH + 2))) - uv k (nH + 1 + (j + (nH + 2)))| ≤ θ * ur k (nH + 1 + (j + (nH + 2)))
    --> ⊢ |uu R (tau k) (xg (j + nH)) - uv k (nH + 1 + (j + nH))| < θ * ur k (nH + 1 + (j + nH))
    generalize ∑ l ∈ range nK, mom l nK 0 * wv (j + l) k = S at *
    --> S : ℝ
    --> b : θ * (… + |uv k (nH + 1 + (j + (nH + 2))) + tau k * xg j * S - uv k (nH + 1 + (j + nH))|) < θ * ur k (nH + 1 + (j + nH))
    --> q : |… - xg j * S| ≤ …
    generalize ∑ l ∈ range nK, |mom l nK 0| * wr (j + l) k = T at *
    --> T : ℝ;  b : θ * (… + tau k * xg j * T + …) < θ * ur k (nH + 1 + (j + nH));  q : … ≤ … + θ * (xg j * T)
    generalize uu R (tau k) (xg (j + nH)) = u at *
    --> u : ℝ;  q : |… - u / -tau k - xg j * S| ≤ …
    --> ⊢ |u - uv k (nH + 1 + (j + nH))| < θ * ur k (nH + 1 + (j + nH))
    generalize uu R (tau k) (xg (j + (nH + 2))) = u' at *
    --> u' : ℝ;  a : |u' - uv k (nH + 1 + (j + (nH + 2)))| ≤ θ * ur k (nH + 1 + (j + (nH + 2)))
    --> q : |u' / -tau k - u / -tau k - xg j * S| ≤ …
    generalize uv k (nH + 1 + (j + nH)) = v at *
    --> v : ℝ;  b : θ * (… + |… - v|) < θ * ur k (nH + 1 + (j + nH))
    --> ⊢ |u - v| < θ * ur k (nH + 1 + (j + nH))
    generalize uv k (nH + 1 + (j + (nH + 2))) = v' at *
    --> v' : ℝ;  a : |u' - v'| ≤ θ * ur k (nH + 1 + (j + (nH + 2)))
    --> b : θ * (… + |v' + tau k * xg j * S - v|) < θ * ur k (nH + 1 + (j + nH))
    have e := le_mul_of_one_le_left (abs_nonneg (v' + tau k * xg j * S - v)) hθ
    --> e : |v' + tau k * xg j * S - v| ≤ θ * |v' + tau k * xg j * S - v|
    grw [show u - v = tau k * (u' / -tau k - u / -tau k - xg j * S) + (u' - v')
      + (v' + tau k * xg j * S - v) by field_simp; ring, abs_add_three, abs_mul, q, a, abs_of_pos τ0,
      mul_add, ← mul_assoc, ← mul_assoc, mul_div_cancel₀ _ (by positivity)]
    --> ⊢ (↑nK + 1) * omg * (gg (nH + 2) - gg nH) + tau k * (θ * (xg j * T)) + θ * ur k (nH + 1 + (j + (nH + 2))) + |v' + tau k * xg j * S - v| < θ * ur k (nH + 1 + (j + nH))
    push_cast at b
    --> b : θ * (ur k (nH + 1 + (j + (nH + 2))) + (↑nK + 1) * omg * (gg (nH + 2) - gg nH) + tau k * xg j * T + |v' + tau k * xg j * S - v|) < θ * ur k (nH + 1 + (j + nH))
    linarith
  --> i1 : ¬i ≤ top k + 2 * nH
  refine lt_of_le_of_lt (enc_trans ((P.far _ _ τ0.le (cg_pos F i).le).trans ?_) le_rfl)
    (((h3 i hi).resolve_left i1).trans_le up)
  --> ⊢ omg + ∑ j ∈ range nJ, rho j * Real.exp (-(tau k * cg i * yy j)) ≤ tail k
  refine add_le_add le_rfl (sum_le_sum fun j hj => ?_)
  --> j : ℕ;  hj : j ∈ range nJ
  --> ⊢ rho j * Real.exp (-(tau k * cg i * yy j)) ≤ rho j * Real.exp (-(tau k * xg (top k + nH) * yy j))
  obtain ⟨y0, w0⟩ := F.2.1.1 j (mem_range.1 hj)
  --> y0 : 0 < yy j;  w0 : 0 < rho j
  gcongr
  --> ⊢ xg (top k + nH) ≤ cg i
  exact cg_mono F (by omega)

theorem uu_enc (hk : k < nT) {x} (hb : b + nK ≤ nC ∧ Cell (x / cg b)) :
    |uu R (tau k) x - ∑ l ∈ range nK, lag l (x / cg b) * uv k (b + l)|
      ≤ omg + ∑ l ∈ range nK, |lag l (x / cg b)| * ur k (b + l) := by
  simpa using uu_enc' F P hk le_rfl (by simpa using uu_grid F P hk) hb

theorem ww_enc (hk : k < nT) (hi : i < top k + nK) : |ww R (tau k) (xg i) - wv i k| ≤ wr i k := by
  simpa using ww_enc' F P hk le_rfl (by simpa using uu_grid F P hk) hi

end
end GT.Low

end

section -- Low.Cert


/-! From the enclosures of the Laplace transform to the lower bound. -/

namespace GT.Low
open Finset FD Numerics

noncomputable section

def zz (x : ℝ) (p : St) : ℝ := p.1 - p.2 + x * p.2

def psi (ν : FD St) (x : ℝ) : ℝ := ν fun p => p.2 / zz x p

/-- `ν` is the law of a city with the trial weight and the trial fields. -/
structure Trial (φ : FD ℝ) (R ν : FD St) : Prop where
  pois : Pois nJ rho yy omg R
  good : ν.On Good
  hφ : ∀ f, φ f = ∑ i ∈ range nM, pw i / total * f (mu i)
  hν : ∀ f, ν f = φ fun μ => R fun p => f (p.1 + (μ - 1), p.2)

variable {φ ρ : FD ℝ} {R ν : FD St} {x z c : ℝ} {i b : ℕ}

theorem le_zz {p} (hp : Good p) (hx : 0 ≤ x) : x ≤ zz x p := by
  rw [zz]; /-> ⊢ x ≤ p.1 - p.2 + x * p.2 -/ nlinarith [hp.1, hp.2]

theorem Trial.lap (T : Trial φ R ν) (k x) (g : ℝ → ℝ) :
    hs * ν (fun p => g p.2 * Real.exp (-(tau k * zz x p))) = cf k x * R fun p => g p.2 * lt (tau k) x p := by
  rw [cf, Numerics.lap, ← T.hφ fun μ => Real.exp (-(tau k * (μ - 1))), T.hν, mul_assoc, mul_assoc,
    ← φ.mul_const]
  --> ⊢ (hs * ↑φ fun μ => ↑R fun p => g (p.1 + (μ - 1), p.2).2 * Real.exp (-(tau k * zz x (p.1 + (μ - 1), p.2)))) = hs * ↑φ fun a => Real.exp (-(tau k * (a - 1))) * (Real.exp (-(tau k * x)) * ↑R fun p => g p.2 * lt (tau k) x p)
  refine congrArg _ (φ.congr fun μ => ?_)
  --> μ : ℝ  ⊢ (↑R …) = Real.exp (-(tau k * (μ - 1))) * …
  simp only [← R.const_mul, mul_left_comm _ (g _), lt, ← Real.exp_add, zz]
  --> ⊢ (↑R fun p => g p.2 * Real.exp (-(tau k * (p.1 + (μ - 1) - p.2 + x * p.2)))) = ↑R fun a => g a.2 * Real.exp (-(tau k * (μ - 1)) + (-(tau k * x) + (-(tau k * (a.1 - a.2)) + -(tau k * x * (a.2 - 1)))))
  exact R.congr fun p => congrArg _ (congrArg _ (by ring))

variable (F : Facts)
include F

theorem es_spec (hz : cg nH ≤ z) : |es z - 1 / z| ≤ er / z + ez := by
  obtain ⟨e0, -, -, h1, h2, h3⟩ := F.2.2.2.2.1
  --> e0 : 0 < er;  h1 : esg (nZ + 1 + nH) ≤ ez;  h2 : 1 / cg (nZ + 1 + nH) ≤ ez
  --> h3 : ∀ i < nZ + 1, ∀ l < nK, leb * |cg i * esg (i + l) - 1 / gg l| + (↑nT * (hs * (↑(nK + 1) * omg)) + omg) ≤ er / gg (nH + 2) + ez * cg i
  have z0 := (cg_pos F _).trans_le hz
  --> z0 : 0 < z
  have s0 := hs_pos F
  --> s0 : 0 < hs
  rcases le_total (cg (nZ + 1 + nH)) z with h | h
  --> h : cg (nZ + 1 + nH) ≤ z
  · refine (abs_sub_le_of_nonneg_of_le (sum_nonneg fun k hk => ?_) ((sum_le_sum fun k hk => ?_).trans h1)
      (by positivity) ((one_div_le_one_div_of_le (cg_pos F _) h).trans h2)).trans
      (le_add_of_nonneg_left (by positivity)) <;> have := tau_pos F (mem_range.1 hk)
    --> k : ℕ;  hk : k ∈ range nT;  this : 0 < tau k  ⊢ 0 ≤ hs * (tau k * Real.exp (-(tau k * z)))
    · positivity
    --> k : ℕ;  hk : k ∈ range nT;  this : 0 < tau k
    --> ⊢ hs * (tau k * Real.exp (-(tau k * z))) ≤ hs * (tau k * Real.exp (-(tau k * cg (nZ + 1 + nH))))
    · gcongr
  --> h : z ≤ cg (nZ + 1 + nH)
  obtain ⟨i, hi, t, ht, rfl⟩ := find_cell F (cg_pos F) cg_mul hz h
  --> i : ℕ;  hi : i < nZ + 1;  t : ℝ;  ht : Cell t;  hz : cg nH ≤ cg i * t;  z0 : 0 < cg i * t
  --> h : cg i * t ≤ cg (nZ + 1 + nH)  ⊢ |es (cg i * t) - 1 / (cg i * t)| ≤ er / (cg i * t) + ez
  have c0 := cg_pos F i
  --> c0 : 0 < cg i
  have t1 := ht.one F
  --> t1 : 1 ≤ t
  have := omg_pos F
  --> this : 0 < omg
  have s1 : Sm es (cg i) (nT * (hs * ((nK + 1) * omg) / cg i)) := .sum fun k hk => by
    --> k : ℕ;  hk : k < nT
    --> ⊢ Sm (fun x => hs * (tau k * Real.exp (-(tau k * x)))) (cg i) (hs * ((↑nK + 1) * omg) / cg i)
    have := tau_pos F hk
    --> this : 0 < tau k
    refine (sm_exp F (a := hs * tau k) (z := tau k * cg i) (by positivity) (by positivity)
      fun t => by ring_nf).le (le_of_eq_of_le ?_ (mul_le_of_le_one_right (by positivity)
      ((div_le_one (Real.exp_pos _)).2 (Real.pow_div_factorial_le_exp (tau k * cg i) (by positivity) (nK + 1)))))
    --> ⊢ omg * (hs * tau k * ((tau k * cg i) ^ nK / ↑nK.factorial / Real.exp (tau k * cg i))) = hs * ((↑nK + 1) * omg) / cg i * ((tau k * cg i) ^ (nK + 1) / ↑(nK + 1).factorial / Real.exp (tau k * cg i))
    push_cast [Nat.factorial_succ, pow_succ]
    --> ⊢ … = hs * ((↑nK + 1) * omg) / cg i * ((tau k * cg i) ^ nK * (tau k * cg i) / ((↑nK + 1) * ↑nK.factorial) / Real.exp (tau k * cg i))
    field_simp
  have := ((s1.sub (sm_inv F le_rfl zero_le_one c0 (by simpa))).const_mul c0.le).abs_le F
    (fun l hl => le_of_eq_of_le (congrArg₂ _ (congrArg _ (congrArg _ ?_)) ?_) (h3 i hi l hl)) ht
  --> this : |cg i * (es (cg i * t) - 1 / (0 + cg i * t * 1))| ≤ er / gg (nH + 2) + ez * cg i
  · grw [abs_mul, abs_of_pos c0, zero_add, mul_one, ← ht.2, ← le_div_iff₀' c0] at this
    --> this : |es (cg i * t) - 1 / (cg i * t)| ≤ (er / t + ez * cg i) / cg i
    exact this.trans_eq (by field_simp)
  --> l : ℕ;  hl : l < nK
  --> ⊢ cg i * (es (cg i * gg l) - 1 / (0 + cg i * gg l * 1)) = cg i * esg (i + l) - 1 / gg l
  · rw [esg, ← cg_mul, zero_add, mul_one, mul_sub, mul_one_div, div_mul_cancel_left₀ c0.ne', one_div]
  --> l : ℕ;  hl : l < nK
  --> ⊢ cg i * (↑nT * (hs * ((↑nK + 1) * omg) / cg i) + omg * (1 / (0 + cg i * 1))) = ↑nT * (hs * (↑(nK + 1) * omg)) + omg
  · push_cast [zero_add]
    --> ⊢ cg i * (↑nT * (hs * ((↑nK + 1) * omg) / cg i) + omg * (1 / (cg i * 1))) = ↑nT * (hs * ((↑nK + 1) * omg)) + omg
    field_simp

theorem log_spec (hz : 1 ≤ z) : |Real.log z - (∑ k ∈ range nT, hs * Real.exp (-tau k)
    - ∑ k ∈ range nT, hs * Real.exp (-(tau k * z)))| ≤ ez * z + er * Real.log z := by
  obtain ⟨-, -, h0, -, h2, -⟩ := F.2.2.2.2.1
  --> h0 : cg nH ≤ 1;  h2 : 1 / cg (nZ + 1 + nH) ≤ ez
  have d {x} (hx : x ∈ Set.Icc 1 z) := Real.hasDerivAt_log (one_pos.trans_le hx.1).ne'
  --> d : ∀ {x : ℝ}, x ∈ Set.Icc 1 z → HasDerivAt Real.log x⁻¹ x
  have := abs_le_of_deriv hz (fun x hx => (d hx).fun_add (.fun_sum (u := range nT) fun k _ =>
    (hasDerivAt_const_mul (tau k)).fun_neg.exp.const_mul hs))
    (fun x hx => ((d hx).const_mul er).fun_add (hasDerivAt_const_mul ez)) fun x hx => by
      --> x : ℝ;  hx : x ∈ Set.Icc 1 z
      --> ⊢ |x⁻¹ + ∑ i ∈ range nT, hs * (Real.exp (-(tau i * x)) * -tau i)| ≤ er * x⁻¹ + ez
      refine le_of_eq_of_le ?_ (es_spec F (h0.trans hx.1))
      --> ⊢ |x⁻¹ + ∑ i ∈ range nT, hs * (Real.exp (-(tau i * x)) * -tau i)| = |es x - 1 / x|
      rw [abs_sub_comm]
      --> ⊢ |x⁻¹ + ∑ i ∈ range nT, hs * (Real.exp (-(tau i * x)) * -tau i)| = |1 / x - es x|
      simp [es, mul_comm (Real.exp _), sub_eq_add_neg]
  --> this : |Real.log z + ∑ i ∈ range nT, hs * Real.exp (-(tau i * z)) - (Real.log 1 + ∑ i ∈ range nT, hs * Real.exp (-(tau i * 1)))| ≤ er * Real.log z + ez * z - (er * Real.log 1 + ez * 1)
  simp only [Real.log_one, mul_one] at this
  --> this : |… - (0 + ∑ x ∈ range nT, hs * Real.exp (-tau x))| ≤ er * Real.log z + ez * z - (er * 0 + ez)
  exact le_of_eq_of_le (congrArg _ (by ring)) (this.trans (by linarith [one_div_pos.2 (cg_pos F (nZ + 1 + nH))]))

theorem eg_pos (i) : 0 < eg i := mul_pos F.2.2.2.2.2.1.1 (gg_pos F i)
theorem dc_pos (i) : 0 < dc i := eg_pos F _
theorem ell_pos : 0 < ell := F.2.2.2.2.2.1.2.1

theorem sm_pr {y} (hc : 0 < c) (hy : 0 ≤ y) : Sm (pr · y) c (omg * pr c y) :=
  sm_inv F zero_le_one hy hc (by positivity)

theorem sm_mix (hρ : ρ.On (0 ≤ ·)) (hc : 0 < c) : Sm (fun x => ρ (pr x)) c (omg * ρ (pr c)) :=
  fun t ht => mix_comb hρ fun _ hy => sm_pr F hc hy t ht

section
variable (T : Trial φ R ν)
include T

theorem psi_enc (hi : i < nP) : |psi ν (xg i) - pv i| ≤ pe i := by
  obtain ⟨e0, e1, -, -, h2, -⟩ := F.2.2.2.2.1
  --> e0 : 0 < er;  e1 : er < 1;  h2 : 1 / cg (nZ + 1 + nH) ≤ ez
  have z0 := (one_div_pos.2 (cg_pos F _)).trans_le h2
  --> z0 : 0 < ez
  refine enc_rel e0 e1 ?_
  --> ⊢ |psi ν (xg i) - pv i| ≤ ∑ k ∈ range nT, |cf k (xg i) * tau k| * (ur k (nH + 1 + i) + wr i k) + ez * mean + er * psi ν (xg i)
  rw [add_assoc, add_comm]
  --> ⊢ |psi ν (xg i) - pv i| ≤ ez * mean + er * psi ν (xg i) + …
  refine enc_trans ?_ (enc_sum (x := fun k => uu R (tau k) (xg i) + ww R (tau k) (xg i)) _ fun k hk => ?_)
  --> ⊢ |psi ν (xg i) - ∑ l ∈ range nT, cf l (xg i) * tau l * (uu R (tau l) (xg i) + ww R (tau l) (xg i))| ≤ ez * mean + er * psi ν (xg i)
  · have e : ∑ k ∈ range nT, cf k (xg i) * tau k * (uu R (tau k) (xg i) + ww R (tau k) (xg i))
        = ν fun p => p.2 * es (zz (xg i) p) := by
      simp only [es, mul_sum, FD.sum, mul_left_comm (Prod.snd _), FD.const_mul]
      --> ⊢ … = ∑ x ∈ range nT, hs * (tau x * ↑ν fun a => a.2 * Real.exp (-(tau x * zz (xg i) a)))
      refine sum_congr rfl fun k _ => ?_
      --> k : ℕ;  x✝ : k ∈ range nT  ⊢ … = hs * (tau k * ↑ν fun a => a.2 * Real.exp (-(tau k * zz (xg i) a)))
      rw [mul_left_comm, T.lap k _ (·)]
      --> ⊢ … = tau k * (cf k (xg i) * ↑R fun p => p.2 * lt (tau k) (xg i) p)
      simp only [uu, ww, sub_mul, FD.sub, one_mul]
      --> ⊢ cf k (xg i) * tau k * (↑R (lt (tau k) (xg i)) + ((↑R fun a => a.2 * lt (tau k) (xg i) a) - ↑R (lt (tau k) (xg i)))) = …
      ring
    grw [← show ν (·.2) ≤ mean by simpa [T.hν, mean] using T.pois.mom1, e]
    --> ⊢ |psi ν (xg i) - ↑ν fun p => p.2 * es (zz (xg i) p)| ≤ (ez * ↑ν fun x => x.2) + er * psi ν (xg i)
    simp only [psi, ← FD.const_mul, ← FD.add, ← FD.sub]
    --> ⊢ |↑ν fun a => a.2 / zz (xg i) a - a.2 * es (zz (xg i) a)| ≤ ↑ν fun a => ez * a.2 + er * (a.2 / zz (xg i) a)
    refine T.good.abs_mono fun p hp => ?_
    --> p : St;  hp : Good p
    --> ⊢ |p.2 / zz (xg i) p - p.2 * es (zz (xg i) p)| ≤ ez * p.2 + er * (p.2 / zz (xg i) p)
    grw [div_eq_mul_one_div, ← mul_sub, abs_mul, abs_sub_comm,
      es_spec (z := zz (xg i) p) F ((cg_mono F (by omega)).trans (le_zz hp (xg_pos F i).le)), abs_of_pos hp.pos2]
    --> ⊢ p.2 * (er / zz (xg i) p + ez) ≤ ez * p.2 + er * (p.2 * (1 / zz (xg i) p))
    exact le_of_eq (by ring)
  --> k : ℕ;  hk : k < nT
  --> ⊢ |uu R (tau k) (xg i) + ww R (tau k) (xg i) - (uv k (nH + 1 + i) + wv i k)| ≤ ur k (nH + 1 + i) + wr i k
  · have := F.2.2.2.2.2.1.2.2.1 k hk
    --> this : nP ≤ top k
    have := F.2.2.2.1.1
    --> this : nW ≤ nC
    have := nK_eq
    --> this : nK = 2 * nH + 3
    have := (F.2.2.2.1.2 k hk).1
    --> this : top k + nK ≤ nW
    grw [add_sub_add_comm, abs_add_le]
    --> ⊢ |uu R (tau k) (xg i) - uv k (nH + 1 + i)| + |ww R (tau k) (xg i) - wv i k| ≤ ur k (nH + 1 + i) + wr i k
    exact add_le_add (uu_grid F T.pois hk _ (by omega)) (ww_enc F T.pois hk (by omega))

theorem f_enc (hi : i < nF) : |ν.map msg (pr (eg i)) - fv i| ≤ fr i := by
  obtain ⟨h1, h2⟩ := F.2.2.2.2.2.1.2.2.2 i hi
  --> h1 : jdx i + nK ≤ nP;  h2 : gg nH ≤ at2 i ∧ at2 i ≤ gg (nH + 2)
  have c0 := xg_pos F (jdx i)
  --> c0 : 0 < xg (jdx i)
  have e : ν.map msg (pr (eg i)) = psi ν (1 + eg i) := T.good.congr fun p hp => by
    --> p : St;  hp : Good p  ⊢ ↑((fun a => FD.pure (msg a)) p) (pr (eg i)) = p.2 / zz (1 + eg i) p
    have := hp.pos1
    --> this : 0 < p.1
    simp only [FD.pure_apply, pr, msg, zz, div_div]
    --> ⊢ p.2 / (p.1 * (1 + eg i * (p.2 / p.1))) = p.2 / (p.1 - p.2 + (1 + eg i) * p.2)
    exact congrArg _ (by field_simp; /-> ⊢ p.1 + eg i * p.2 = p.1 - p.2 + p.2 * (1 + eg i) -/ ring)
  have s : Sm (psi ν) (xg (jdx i)) (omg * psi ν (xg (jdx i))) := .le (.mean T.good fun p hp =>
    sm_inv F (sub_nonneg.2 hp.2) hp.pos2.le c0 (c0.trans_le (le_zz hp c0.le))) (ν.const_mul _ _).le
  rw [e]
  --> ⊢ |psi ν (1 + eg i) - fv i| ≤ fr i
  refine (s.le (mul_le_mul_of_nonneg_left ?_ (omg_pos F).le)).enc c0 h2 fun l hl =>
    xg_mul _ l ▸ psi_enc F T (by omega)
  --> ⊢ psi ν (xg (jdx i)) ≤ pv (jdx i) + pe (jdx i)
  exact sub_le_iff_le_add'.1 (le_of_abs_le (psi_enc F T (by have := nK_pos; /-> this : 0 < nK  ⊢ jdx i < nP -/ omega)))

theorem cell_enc (hi : i + nK ≤ nF) : |lg ν (dc (i + 2)) - lg ν (dc i) - cv i| ≤ cr i := by
  rw [dc, dc, add_left_comm, add_comm nH i, ← eg_mul, ← eg_mul]
  --> ⊢ |lg ν (eg i * gg (nH + 2)) - lg ν (eg i * gg nH) - cv i| ≤ cr i
  refine ((sm_mix F (T.good.map fun _ h => h.msg.1) (eg_pos F i)).le
    (mul_le_mul_of_nonneg_left ?_ (omg_pos F).le)).quad F (eg_pos F i) (fun _ => hasDerivAt_lg T.good)
    fun l hl => eg_mul i l ▸ f_enc F T (by omega)
  --> ⊢ ↑(ν.map msg) (pr (eg i)) ≤ fv i + fr i
  exact sub_le_iff_le_add'.1 (le_of_abs_le (f_enc F T (by have := nK_pos; /-> this : 0 < nK  ⊢ i < nF -/ omega)))

theorem sh_enc (hi : i < nE + nK) : |sh ν ell (dc i) - st (dc i)| ≤ dv i := by
  have p := mul_pos (ell_pos F) (dc_pos F i)
  --> p : 0 < ell * dc i
  refine enc_trans ?_ le_rfl
  --> ⊢ |sh ν ell (dc i) - (∑ s ∈ range nL, cv (i + 2 * s)) / (ell * dc i)| ≤ (∑ s ∈ range nL, cr (i + 2 * s)) / (ell * dc i)
  rw [sh, ← sub_div, abs_div, abs_of_pos p]
  --> ⊢ |lg ν (Real.exp ell * dc i) - lg ν (dc i) - ∑ s ∈ range nL, cv (i + 2 * s)| / (ell * dc i) ≤ …
  gcongr
  --> ⊢ |lg ν (Real.exp ell * dc i) - lg ν (dc i) - ∑ s ∈ range nL, cv (i + 2 * s)| ≤ ∑ s ∈ range nL, cr (i + 2 * s)
  have := enc_sum (n := nL) 1 fun s hs => cell_enc F T (i := i + 2 * s) (by rw [nF]; /-> s : ℕ;  hs : s < nL  ⊢ i + 2 * s + nK ≤ nE + 2 * nL + 2 * nK -/ omega)
  --> this : |∑ l ∈ range nL, 1 l * (lg ν (dc (i + 2 * l + 2)) - lg ν (dc (i + 2 * l))) - ∑ l ∈ range nL, 1 l * cv (i + 2 * l)| ≤ ∑ l ∈ range nL, |1 l| * cr (i + 2 * l)
  have t := sum_range_sub (fun s => lg ν (dc (i + 2 * s))) nL
  --> t : ∑ i_1 ∈ range nL, (lg ν (dc (i + 2 * (i_1 + 1))) - lg ν (dc (i + 2 * i_1))) = lg ν (dc (i + 2 * nL)) - lg ν (dc (i + 2 * 0))
  simp only [mul_add_one, ← add_assoc] at t
  --> t : ∑ x ∈ range nL, (lg ν (dc (i + 2 * x + 2)) - lg ν (dc (i + 2 * x))) = …
  rw [ell, Real.exp_nat_mul, Real.exp_log (one_pos.trans F.1.1), mul_comm, ← gg, dc_mul]
  --> ⊢ |lg ν (dc (i + 2 * nL)) - lg ν (dc i) - ∑ s ∈ range nL, cv (i + 2 * s)| ≤ ∑ s ∈ range nL, cr (i + 2 * s)
  simpa only [Pi.one_apply, abs_one, one_mul, t, mul_zero, add_zero] using this

theorem residual (hρ : ρ.On (0 ≤ ·)) (r0 : 0 < rate)
    (e : ∀ f : ℝ → ℝ, f 0 = 0 → ρ f = (∑ j ∈ range nJ, rho j * f (yy j)) / rate)
    (hc : c ∈ Set.Ioc 0 2) : |sh ν ell c - ρ (pr c)| ≤ res * ρ (vr c) := by
  obtain ⟨h0, h1, h2, h3, h4⟩ := F.2.2.2.2.2.2.1
  --> h0 : 0 < res;  h1 : 2 ≤ dc (nE + 1 + nH);  h2 : ∀ j < nJ, yy j ≤ 2 * Real.exp ell
  --> h3 : dv nH + 2 * Real.exp ell * dc nH * (2 * st (dc nH) + dv nH) ≤ res * sv (dc nH)
  --> h4 : ∀ i < nE + 1, ∀ l < nK, leb * dv (i + l) + omg * (2 * st (dc i) + dv i) ≤ res * sv (dc i * gg (nH + 2))
  obtain ⟨c0, c2⟩ := hc
  --> c0 : 0 < c;  c2 : c ≤ 2
  have e1 (c : ℝ) : st c = ρ (pr c) := (e (pr c) (zero_div _)).symm
  have e2 {c'} (h : c ≤ c') : res * sv c' ≤ res * ρ (vr c) := mul_le_mul_of_nonneg_left
    ((e (vr c') (zero_div _)).ge.trans (hρ.mono fun y hy => by unfold vr; gcongr)) h0.le
  have up {i} (hi : i < nE + nK) : sh ν ell (dc i) + ρ (pr (dc i)) ≤ 2 * st (dc i) + dv i := by
    linarith [le_of_abs_le (sh_enc F T hi), e1 (dc i)]
  have K := nK_eq
  --> K : nK = 2 * nH + 3
  rcases le_total c (dc nH) with h | h
  --> h : c ≤ dc nH
  · have d0 := dc_pos F nH
    --> d0 : 0 < dc nH
    have key (y) (hy : y ∈ Set.Icc 0 (2 * Real.exp ell)) :
        |pr c y - ∑ _l ∈ range 1, 1 * pr (dc nH) y| ≤ 2 * Real.exp ell * dc nH * pr (dc nH) y := by
      obtain ⟨y0, y1⟩ := hy
      --> y0 : 0 ≤ y;  y1 : y ≤ 2 * Real.exp ell
      simp only [sum_range_one, one_mul, pr]
      --> ⊢ |y / (1 + c * y) - y / (1 + dc nH * y)| ≤ 2 * Real.exp ell * dc nH * (y / (1 + dc nH * y))
      grw [abs_of_nonneg (sub_nonneg.2 (by gcongr)), ← y1,
        div_le_self y0 (le_add_of_nonneg_right (by positivity : 0 ≤ c * y))]
      --> ⊢ y - y / (1 + dc nH * y) ≤ y * dc nH * (y / (1 + dc nH * y))
      exact le_of_eq (by field_simp; /-> ⊢ y * (1 + y * dc nH - 1) = y ^ 2 * dc nH -/ ring)
    have ρ1 : ρ.On (· ∈ Set.Icc 0 (2 * Real.exp ell)) := fun f hf => by
      --> f : ℝ → ℝ;  hf : ∀ (a : ℝ), (fun x => x ∈ Set.Icc 0 (2 * Real.exp ell)) a → 0 ≤ f a  ⊢ 0 ≤ ↑ρ f
      have := e (fun y => |f y| - f y) (by simp [abs_of_nonneg (hf 0 ⟨le_rfl, by positivity⟩)])
      --> this : (↑ρ fun y => |f y| - f y) = (∑ j ∈ range nJ, rho j * (|f (yy j)| - f (yy j))) / rate
      rw [sum_eq_zero fun j hj => by
        --> j : ℕ;  hj : j ∈ range nJ  ⊢ rho j * (|f (yy j)| - f (yy j)) = 0
        simp [abs_of_nonneg (hf _ ⟨(F.2.1.1 j (mem_range.1 hj)).1.le, h2 j (mem_range.1 hj)⟩)],
        zero_div, FD.sub] at this
      --> this : (↑ρ fun y => |f y|) - ↑ρ f = 0
      linarith [hρ (|f ·|) fun _ _ => abs_nonneg _]
    have a := sh_comb T.good (ell_pos F) c0 d0 (fun _ => d0) fun y hy =>
      key y ⟨hy.1, by linarith [hy.1, hy.2]⟩
    --> a : |sh ν ell c - ∑ l ∈ range 1, 1 * sh ν ell (dc nH)| ≤ 2 * Real.exp ell * dc nH * sh ν ell (dc nH)
    have b := mix_comb ρ1 key
    --> b : |↑ρ (pr c) - ∑ l ∈ range 1, 1 * ↑ρ (pr (dc nH))| ≤ 2 * Real.exp ell * dc nH * ↑ρ (pr (dc nH))
    rw [sum_range_one, one_mul] at a b
    --> a : |sh ν ell c - sh ν ell (dc nH)| ≤ 2 * Real.exp ell * dc nH * sh ν ell (dc nH)
    --> b : |↑ρ (pr c) - ↑ρ (pr (dc nH))| ≤ 2 * Real.exp ell * dc nH * ↑ρ (pr (dc nH))
    rw [abs_sub_comm] at b
    --> b : |↑ρ (pr (dc nH)) - ↑ρ (pr c)| ≤ 2 * Real.exp ell * dc nH * ↑ρ (pr (dc nH))
    grw [← up (by omega), e2 h] at h3
    --> h3 : dv nH + 2 * Real.exp ell * dc nH * (sh ν ell (dc nH) + ↑ρ (pr (dc nH))) ≤ res * ↑ρ (vr c)
    linarith [enc_trans (enc_trans a (e1 _ ▸ sh_enc F T (i := nH) (by omega))) b]
  --> h : dc nH ≤ c
  obtain ⟨i, hi, t, ht, rfl⟩ := find_cell F (dc_pos F) dc_mul h (c2.trans h1)
  --> i : ℕ;  hi : i < nE + 1;  t : ℝ;  ht : Cell t;  c0 : 0 < dc i * t;  c2 : dc i * t ≤ 2
  --> e2 : ∀ {c' : ℝ}, dc i * t ≤ c' → res * sv c' ≤ res * ↑ρ (vr (dc i * t));  h : dc nH ≤ dc i * t
  --> ⊢ |sh ν ell (dc i * t) - ↑ρ (pr (dc i * t))| ≤ res * ↑ρ (vr (dc i * t))
  have d0 := dc_pos F i
  --> d0 : 0 < dc i
  have s : Sm (sh ν ell) (dc i) (omg * sh ν ell (dc i)) := fun t ht =>
    sh_comb T.good (ell_pos F) (mul_pos d0 (one_pos.trans_le (ht.one F))) d0
      (fun l => mul_pos d0 (gg_pos F l)) fun y hy => sm_pr F d0 hy.1 t ht
  refine (s.sub (sm_mix F hρ d0)).abs_le F (fun l hl => ?_) ht
  --> l : ℕ;  hl : l < nK
  --> ⊢ leb * |sh ν ell (dc i * gg l) - ↑ρ (pr (dc i * gg l))| + (omg * sh ν ell (dc i) + omg * ↑ρ (pr (dc i))) ≤ res * ↑ρ (vr (dc i * t))
  have := F.1.2.1
  --> this : 0 < leb
  have := omg_pos F
  --> this : 0 < omg
  grw [← mul_add, up (by omega), dc_mul, ← e1, sh_enc F T (by omega), h4 i hi l hl]
  --> ⊢ res * sv (dc i * gg (nH + 2)) ≤ res * ↑ρ (vr (dc i * t))
  exact e2 (by grw [ht.2])

theorem log_enc (hx : 1 ≤ x) (hb : b + nK ≤ nC ∧ Cell (x / cg b)) :
    |ν (fun p => Real.log (zz x p)) - lv x b| ≤ lr x b := by
  obtain ⟨e0, e1, -, -, h2, -⟩ := F.2.2.2.2.1
  --> e0 : 0 < er;  e1 : er < 1;  h2 : 1 / cg (nZ + 1 + nH) ≤ ez
  have z0 := (one_div_pos.2 (cg_pos F _)).trans_le h2
  --> z0 : 0 < ez
  have a := T.good.abs_mono fun p hp => log_spec F (hx.trans (le_zz hp (by linarith)))
  --> a : |↑ν fun p => Real.log (zz x p) - (∑ k ∈ range nT, hs * Real.exp (-tau k) - ∑ k ∈ range nT, hs * Real.exp (-(tau k * zz x p)))| ≤ ↑ν fun p => ez * zz x p + er * Real.log (zz x p)
  have e (k : ℕ) := T.lap k x fun _ => 1
  --> e : ∀ (k : ℕ), (hs * ↑ν fun p => 1 * Real.exp (-(tau k * zz x p))) = cf k x * ↑R fun p => 1 * lt (tau k) x p
  simp only [one_mul] at e
  --> e : ∀ (k : ℕ), (hs * ↑ν fun p => Real.exp (-(tau k * zz x p))) = cf k x * ↑R fun p => lt (tau k) x p
  simp only [FD.sub, FD.add, FD.sum, FD.const, FD.const_mul, e] at a
  --> a : |(↑ν fun a => Real.log (zz x a)) - (… - ∑ x_1 ∈ range nT, cf x_1 x * ↑R fun p => lt (tau x_1) x p)| ≤ ez * ↑ν (zz x) + er * ↑ν fun a => Real.log (zz x a)
  have m : ν (zz x) ≤ ∑ i ∈ range nM, pw i / total * mu i + mean ^ 2 + mean * x := by
    simp only [T.hν, zz, FD.add, FD.sub, FD.const, FD.const_mul]
    --> ⊢ ↑R Prod.fst + ((↑φ fun a => a) - 1) - ↑R Prod.snd + x * ↑R Prod.snd ≤ …
    grw [T.hφ, mean, ← T.pois.mom2, ← T.pois.mom1]
    --> ⊢ ↑R Prod.fst + (∑ i ∈ range nM, pw i / total * mu i - 1) - ↑R Prod.snd + x * ↑R Prod.snd ≤ (∑ i ∈ range nM, pw i / total * mu i + ↑R fun x => x.1) + (↑R fun x => x.2) * x
    linarith [T.pois.good.ge fun _ h => h.1]
  refine enc_rel e0 e1 ((enc_trans a le_rfl).trans ?_)
  --> ⊢ (ez * ↑ν (zz x) + er * ↑ν fun a => Real.log (zz x a)) + |(∑ k ∈ range nT, hs * Real.exp (-tau k) - ∑ x_1 ∈ range nT, cf x_1 x * ↑R fun p => lt (tau x_1) x p) - lv x b| ≤ ∑ k ∈ range nT, |cf k x| * (omg + ∑ l ∈ range nK, |lag l (x / cg b)| * ur k (b + l)) + ez * (∑ i ∈ range nM, pw i / total * mu i + mean ^ 2 + mean * x) + er * ↑ν fun p => Real.log (zz x p)
  grw [m, lv, sub_sub_sub_cancel_left, abs_sub_comm,
    enc_sum (x := fun k => R fun p => lt (tau k) x p) _ fun k hk => uu_enc F T.pois hk hb]
  --> ⊢ (… + er * ↑ν fun a => Real.log (zz x a)) + ∑ l ∈ range nT, |cf l x| * (omg + ∑ l_1 ∈ range nK, |lag l_1 (x / cg b)| * ur l (b + l_1)) ≤ ∑ k ∈ range nT, |cf k x| * (omg + ∑ l ∈ range nK, |lag l (x / cg b)| * ur k (b + l)) + ez * (∑ i ∈ range nM, pw i / total * mu i + mean ^ 2 + mean * x) + er * ↑ν fun p => Real.log (zz x p)
  linarith

theorem cert (hρ : ρ.On (0 ≤ ·)) (r0 : 0 < rate)
    (e : ∀ f : ℝ → ℝ, f 0 = 0 → ρ f = (∑ j ∈ range nJ, rho j * f (yy j)) / rate) :
    Cert ρ ell res site edge ν := by
  obtain ⟨h0, h1, -⟩ := F.2.2.2.2.2.2.2.1
  --> h0 : k0 + nK ≤ nC ∧ gg nH ≤ 1 / cg k0 ∧ 1 / cg k0 ≤ gg (nH + 2)
  --> h1 : ∀ j < nJ, kdx j + nK ≤ nC ∧ gg nH ≤ (1 + yy j) / cg (kdx j) ∧ (1 + yy j) / cg (kdx j) ≤ gg (nH + 2)
  have s : ν (fun p => Real.log p.1) ≤ site := by
    simpa [zz, site] using sub_le_iff_le_add'.1 (le_of_abs_le (log_enc F T le_rfl h0))
  refine ⟨fun c => residual F T hρ r0 e, s, ?_⟩
  --> ⊢ edge ≤ gain ν ρ
  rw [gain, ν.comm, e _ (by simp), edge]
  --> ⊢ (∑ j ∈ range nJ, rho j * (lv (1 + yy j) (kdx j) - lr (1 + yy j) (kdx j) - site)) / rate ≤ (∑ j ∈ range nJ, rho j * ↑ν fun a => Real.log (1 + msg a * yy j)) / rate
  refine div_le_div_of_nonneg_right (sum_le_sum fun j hj => ?_) r0.le
  --> j : ℕ;  hj : j ∈ range nJ
  --> ⊢ rho j * (lv (1 + yy j) (kdx j) - lr (1 + yy j) (kdx j) - site) ≤ rho j * ↑ν fun a => Real.log (1 + msg a * yy j)
  obtain ⟨y0, w0⟩ := F.2.1.1 j (mem_range.1 hj)
  --> y0 : 0 < yy j;  w0 : 0 < rho j
  have a := (abs_le.1 (log_enc F T (by linarith) (h1 j (mem_range.1 hj)))).1
  --> a : -lr (1 + yy j) (kdx j) ≤ (↑ν fun p => Real.log (zz (1 + yy j) p)) - lv (1 + yy j) (kdx j)
  rw [T.good.congr (g := fun p => Real.log p.1 + Real.log (1 + msg p * yy j)) fun p hp => ?_, FD.add] at a
  --> a : -lr (1 + yy j) (kdx j) ≤ ((↑ν fun p => Real.log p.1) + ↑ν fun p => Real.log (1 + msg p * yy j)) - lv (1 + yy j) (kdx j)
  · gcongr
    --> ⊢ lv (1 + yy j) (kdx j) - lr (1 + yy j) (kdx j) - site ≤ ↑ν fun a => Real.log (1 + msg a * yy j)
    linarith
  --> p : St;  hp : Good p  ⊢ Real.log (zz (1 + yy j) p) = Real.log p.1 + Real.log (1 + msg p * yy j)
  have := hp.pos1
  --> this : 0 < p.1
  have := hp.pos2
  --> this : 0 < p.2
  rw [msg, zz, ← Real.log_mul (by positivity) (by positivity)]
  --> ⊢ Real.log (p.1 - p.2 + (1 + yy j) * p.2) = Real.log (p.1 * (1 + p.2 / p.1 * yy j))
  exact congrArg _ (by field_simp; /-> ⊢ p.1 - p.2 + p.2 * (1 + yy j) = p.1 + p.2 * yy j -/ ring)

end

theorem lower_of_lt_bound {b : ℝ} (b3 : b ≤ 3) (hb : b < bound) : Lower b := by
  obtain ⟨h0, h1, -, h2, h3, h4, -⟩ := F.2.1
  --> h0 : ∀ j < nJ, 0 < yy j ∧ 0 < rho j;  h1 : ∀ i < nM, 1 ≤ mu i ∧ 0 < pw i;  h2 : 0 < nJ
  --> h3 : mass ≤ rate;  h4 : 0 < total
  obtain ⟨-, -, h5, h6, h7, h8⟩ := F.2.2.2.2.2.2.2.1
  --> h5 : res < rr;  h6 : 0 < 1 - 2 * rr;  h7 : 0 ≤ share;  h8 : 0 < sv 2
  have r0 : 0 < rate := (sum_pos (fun j hj => (h0 j (mem_range.1 hj)).2) (by simp [h2.ne'])).trans_le h3
  obtain ⟨ρ, hρ, e, H⟩ := exists_pois h0 r0 h3 (omg_pos F)
  --> ρ : FD ℝ;  hρ : ρ.On fun x => 0 ≤ x
  --> e : ∀ (f : ℝ → ℝ), f 0 = 0 → ↑ρ f = (∑ j ∈ range nJ, rho j * f (yy j)) / rate
  --> H : ∀ᶠ (M : ℕ) in Filter.atTop, Pois nJ rho yy omg (run (thin (rate / (↑M + 1)) ρ) (1, 1) M)
  obtain ⟨φ, hφ, e'⟩ : ∃ φ : FD ℝ, φ.On (1 ≤ ·) ∧ ∀ f, φ f = ∑ i ∈ range nM, pw i / total * f (mu i) :=
    ⟨(fin (range nM) (pw · / total) (by rw [← sum_div]; exact div_self h4.ne')).map mu,
      (On.fin fun i hi => (div_pos (h1 i (mem_range.1 hi)).2 h4).le).map
      fun i hi => (h1 i (mem_range.1 hi)).1, fun _ => rfl⟩
  have l0 := ell_pos F
  --> l0 : 0 < ell
  refine lower_of_cert hφ hρ (h8.trans_eq (e (vr 2) (zero_div _)).symm) r0 l0
    (F.2.2.2.2.2.2.1.1.trans h5) h6 h5 h7 (H.mono fun M P =>
      cert F ⟨P, fun f hf => ?_, e', node_eq φ M⟩ hρ r0 e) b3 ?_
  --> M : ℕ;  P : Pois nJ rho yy omg (run (thin (rate / (↑M + 1)) ρ) (1, 1) M);  f : St → ℝ
  --> hf : ∀ (a : St), Good a → 0 ≤ f a  ⊢ 0 ≤ ↑(node φ (thin (rate / (↑M + 1)) ρ) M) f
  · rw [node_eq]
    --> ⊢ 0 ≤ ↑φ fun μ => ↑(run (thin (rate / (↑M + 1)) ρ) (1, 1) M) fun p => f (p.1 + (μ - 1), p.2)
    exact hφ _ fun μ hμ => P.good _ fun p hp => hf _ ⟨hp.1, by dsimp; /-> μ : ℝ;  hμ : (fun x => 1 ≤ x) μ;  p : St;  hp : Good p  ⊢ p.2 ≤ p.1 + (μ - 1) -/ linarith [hp.2]⟩
  --> ⊢ (2 * site - rate * (eff rr * edge) - ↑φ fun a => ↑φ fun b => Real.log (a + b - 1)) < ell - 2 * ell * b / (rate * (1 - 2 * rr))
  simp only [e']
  --> ⊢ 2 * site - rate * (eff rr * edge) - ∑ i ∈ range nM, pw i / total * ∑ i_1 ∈ range nM, pw i_1 / total * Real.log (mu i + mu i_1 - 1) < …
  rw [lt_sub_comm, div_lt_iff₀ (by positivity), ← lt_div_iff₀' (by positivity)]
  --> ⊢ b < (ell - (2 * site - rate * (eff rr * edge) - …)) * (rate * (1 - 2 * rr)) / (2 * ell)
  exact hb

end
end GT.Low

end

section -- Low.Main


theorem main : Facts → Lower (0.7550689) :=
  fun F => GT.Low.lower_of_lt_bound F (by norm_num) F.2.2.2.2.2.2.2.2.1

end
```

## Numerical facts for the upper bound

The proof assumes some finite numerical facts, as the proposition `Facts`, with their definitions in the namespace `Numerics`. They were checked in ball arithmetic by a generated program, which isn't shown.

Some assertions are random. `Passes d` says that those hold for a draw `d` of independent uniform numbers, whose law is `Chance.law`. Of them, `Facts` says only that they hold with probability above 10⁻⁹.

## Proof for the upper bound

What is the same as in the lower bound's proof, or nearly so, is left out.

```lean
-- Left out here: 35 repetitive declarations (i1, i2, i3, …, i35).
namespace GT.Fast
instance i0 : Nonempty unitInterval := ⟨0⟩
end GT.Fast
set_option hygiene false in macro_rules | `(tactic| aesop_cat) => `(tactic| (intro; simp [t0_apply, t1_apply, t2_apply, hm, br, kr]; field))
set_option hygiene false in macro_rules | `(tactic| aesop_graph) => `(tactic| (ring))
set_option hygiene false in macro_rules | `(tactic| aesop_mat) => `(tactic| (decide +kernel))
set_option hygiene false in macro_rules | `(tactic| cfc_cont_tac) => `(tactic| (exact ⟨rfl, rfl⟩))
set_option hygiene false in macro_rules | `(tactic| cfc_tac) => `(tactic| (intros; dsimp only; fun_prop))
set_option hygiene false in macro_rules | `(tactic| cfc_zero_tac) => `(tactic| (and_intros <;> positivity))
set_option hygiene false in macro_rules | `(tactic| restrict_tac) => `(tactic| (intro; ring))
set_option hygiene false in macro_rules | `(tactic| rfl_cat) => `(tactic| (norm_num))
set_option hygiene false in macro_rules | `(tactic| use_finite_instance) => `(tactic| (norm_num [abs_le]))
set_option hygiene false in macro_rules | `(tactic| valid) => `(tactic| (simp [pi_pos]))
section
open Lean Meta
/-- Lets queued work go first. Otherwise each kernel check queues behind all the later proofs. -/
@[command_elab Lean.Parser.Command.declaration] def GT.Fast.pace : Elab.Command.CommandElab := fun s => do
  if s[1].isOfKind ``Parser.Command.theorem then for _ in [:12] do discard <| IO.wait (← BaseIO.asTask IO.monoMsNow)
  Elab.throwUnsupportedSyntax
-- Instance search forgets the parts of Mathlib that we don't use, and nothing is indexed for premise selection.
def GT.Fast.prune : MetaM Unit := do
  let env ← getEnv; let used := Std.HashSet.ofList ("… (33909 characters of data)".splitOn "\n")
  let keep := env.header.moduleNames.map fun m => used.contains m.toString ||
    [`Lean, `Init, `Aesop, `Qq, `Mathlib.Tactic].any (·.isPrefixOf m) && !(`Init.Data).isPrefixOf m || [`Init.Data.String, `Init.Data.Iterators].any (·.isPrefixOf m)
  let ok n := (env.getModuleIdxFor? n).all (keep[·.toNat]!)
  modifyEnv (instanceExtension.modifyState · fun s => { s with discrTree := s.discrTree.foldValues (init := {}) fun t e => Id.run do
    let c :: k := e.keys.toList.filterMap (fun | .const n _ => some n | _ => none) | t.insertKeyValue e.keys e
    let good := if c == ``SizeOf then k.all fun n => ok n && n.isAtomic else
      ok e.val.constName || c.toString.startsWith "Coe" || k.all ok && (!k.isEmpty || c.getRoot ∈ [`Lean, `Std])
    if good then t.insertKeyValue e.keys e else t })
  modifyEnv (LibrarySuggestions.typePrefixDenyListExt.addEntry · .anonymous)

-- Left out here: 73 repetitive declarations (Dok1, Dok2, Dok4, …, Up2Facts).
end
section

theorem Facts_.parts : Facts_ → LawFacts ∧ DEFacts ∧ EngFacts ∧ McFacts ∧ LatFacts ∧ AlgFacts ∧ Up2Facts
  | ⟨Law0, DE0, Eng0, Mc0, Mc1, Mc2, Mc3, Mc4, Mc5, Mc6, Mc7, Mc8, Mc9, Mc10, Mc11, Lat0, Lat1, Lat2, Lat3, Lat4, Lat5, Lat6, Lat7, Lat8, Lat9, Lat10, Lat11, Lat12, Lat13, Lat14, Alg0, Alg1, Alg2, Alg3, Alg4, Up20, Up21, h, t⟩ => ⟨⟨Law0, t⟩, ⟨DE0, t⟩, ⟨Eng0, h.trans_le (MeasureTheory.measureReal_mono fun _ ⟨Eng0, Mc0, t⟩ => ⟨Eng0, t⟩), t⟩, ⟨Mc0, Mc1, Mc2, Mc3, Mc4, Mc5, Mc6, Mc7, Mc8, Mc9, Mc10, Mc11, h.trans_le (MeasureTheory.measureReal_mono fun _ ⟨Eng0, Mc0, t⟩ => ⟨Mc0, t⟩), t⟩, ⟨Lat0, Lat1, Lat2, Lat3, Lat4, Lat5, Lat6, Lat7, Lat8, Lat9, Lat10, Lat11, Lat12, Lat13, Lat14, t⟩, ⟨Alg0, Alg1, Alg2, Alg3, Alg4, t⟩, ⟨Up20, Up21, t⟩⟩

end

section -- DE.Defs


/-! The ideal (tree) model. Nothing here refers to finite graphs. See notes/design.md. -/

namespace GT.DE
open MeasureTheory Finset

noncomputable section

/-- `(y, p₀, p₁)`: an uninformed message, and the likelihoods of an observation given the bit.
The informed message is `y p₁ / p₀`. Messages on one edge combine by the pointwise product. -/
abbrev Msg := ℝ × ℝ × ℝ

def lik (x : Msg) (s : Bool) : ℝ := if s then x.2.2 else x.2.1

def bare (y : ℝ) : Msg := (y, 1, 1)

/-- The Bayes risks for quadratic loss. Their cone is closed under the recursion. -/
def test (α γ : ℝ) (x : Msg) : ℝ :=
  x.2.1 * (α * x.1 * x.2.2) / ((x.2.1 + α * x.1 * x.2.2) * (1 + γ * x.1))

def risk (W : Measure Msg) (α γ : ℝ) : ℝ := ∫ x, test α γ x ∂W

/-- `W` is a family of channels indexed by `y ~ μ`. -/
structure Over (μ : Measure ℝ) (W : Measure Msg) : Prop where
  map_fst : W.map Prod.fst = μ
  bdd : ∃ C, ∀ᵐ x ∂W, ∀ s, lik x s ∈ Set.Icc 0 C
  mean : ∀ s, (W.withDensity fun x => .ofReal (lik x s)).map Prod.fst = μ

/-- Total weight of the ways to use exactly `k` inputs. -/
def es {m : ℕ} (k : ℕ) (x : Fin m → Msg) : ℝ :=
  ∑ A ∈ powersetCard k univ, ∏ i, if i ∈ A then (x i).1 * (x i).2.2 else (x i).2.1

/-- The inputs of the two cities. The output leaves from the first. -/
abbrev Star (m n : ℕ) := (Fin m → Msg) × (Fin n → Msg)

variable {m n : ℕ}

def strip (x : Star m n) : Star m n := (fun i => bare (x.1 i).1, fun i => bare (x.2 i).1)

/-- Weight of the star if the output half-edge is unused. Each missing road has weight `δ`. -/
def Z0 (δ : ℝ) (x : Star m n) : ℝ :=
  (es 2 x.1 + δ * es 1 x.1 + δ ^ 2 * es 0 x.1) * es 0 x.2 +
    es 0 x.1 * (es 2 x.2 + δ * es 1 x.2 + δ ^ 2 * es 0 x.2)

def Z1 (δ : ℝ) (x : Star m n) : ℝ := (es 1 x.1 + δ * es 0 x.1) * es 0 x.2

def output (δ : ℝ) (x : Star m n) : Msg :=
  (Z1 δ (strip x) / Z0 δ (strip x), Z0 δ x / Z0 δ (strip x), Z1 δ x / Z1 δ (strip x))

def starLaw (W : Measure Msg) (m n : ℕ) : Measure (Star m n) :=
  (Measure.pi fun _ => W).prod (Measure.pi fun _ => W)

/-- `zjk` is the weight of a star with two ports whose bits are `j` and `k`; `j` feels the field `Y`. -/
def transfer (I : ℝ → ℝ) (Y z00 z10 z01 z11 : ℝ) : ℝ :=
  (Y * (z11 / (z01 + Y * z11) - z10 / (z00 + Y * z10))) ^ 2 * I ((z01 + Y * z11) / (z00 + Y * z10))

/-- Lengths are grouped in `nc` cells of width `Δ`, of which the first `np` can be planted.
Each city has `D + 2` slots with iid inputs `y ~ μ`, nearly all of them `0`. -/
structure Model where
  (β δ lam Δ ζ : ℝ)
  (np nc D : ℕ)
  μ : Measure ℝ

/-- For each cell: the cost of its roads, and the share of those with planted bit `s` that are not pinned.
Roads in cells `i ≥ np` join uniform cities and have planted bit `false`. -/
structure Stage where
  cost : ℕ → ℝ
  free : Bool → ℕ → ℝ

def Stage.Valid (A : Stage) (nc : ℕ) : Prop := ∀ s, ∀ i < nc, A.free s i ∈ Set.Icc 0 1

namespace Model

variable (M : Model)

def w (ξ : ℝ) : ℝ := Real.exp (-(M.β * ξ))

/-- Integral over the lengths that can be planted, of a function of the cell and the weight. -/
def along (F : ℕ → ℝ → ℝ) : ℝ := ∑ i ∈ range M.np, ∫ ξ in i * M.Δ..(i + 1) * M.Δ, F i (M.w ξ)

def triv : Measure Msg := M.μ.map bare

def out (W : Measure Msg) : Measure Msg := (starLaw W (M.D + 1) (M.D + 2)).map (output M.δ)

def ν : Measure ℝ := (M.out M.triv).map Prod.fst

structure Valid : Prop where
  β_pos : 0 < M.β
  δ_pos : 0 < M.δ
  lam_nonneg : 0 ≤ M.lam
  Δ_pos : 0 < M.Δ
  np_le : M.np ≤ M.nc
  prob : IsProbabilityMeasure M.μ
  supp : ∃ lo > 0, ∃ hi, ∀ᵐ y ∂M.μ, y = 0 ∨ y ∈ Set.Icc lo hi
  absent : 1 ≤ (1 + M.ζ) * M.μ.real {0}
  room : 2 * (M.nc * M.Δ) ≤ (M.D + 2) * M.μ.real {0}
  dom : ((volume.restrict (Set.Icc 0 (M.np * M.Δ))).prod M.ν).map (fun p => M.w p.1 * p.2) ≤
    (M.D + 2) • M.μ

/-- The Kesten-Stigum condition. -/
def Stable : Prop :=
  ∃ I : ℝ → ℝ, ContinuousOn I (Set.Ioi 0) ∧ ∃ κ < 1, ∀ γ > 0, 0 < I γ ∧
    M.along (fun _ w =>
      (M.D + 1) / (M.D + 2) * (∫ x, transfer I (w * γ) (Z0 M.δ x) (Z1 M.δ x) (Z1 M.δ x) 1
          ∂starLaw M.triv M.D (M.D + 2)) +
        ∫ x, transfer I (w * γ) (Z0 M.δ x) (Z1 M.δ x) (Z1 M.δ x.swap) 0
          ∂starLaw M.triv (M.D + 1) (M.D + 1)) ≤ κ * I γ

/-- The risk of the inputs of one city, summed over its slots, if the neighbours' outputs have law `O`.
Dangling inputs carry no information. -/
def edge (A : Stage) (O : Measure Msg) (α γ : ℝ) : ℝ :=
  (M.D + 2) * risk M.triv α γ + M.along fun i w =>
    (∫ x, test α γ ((w, A.free false i, A.free true i) * x) ∂O) - ∫ f, test α γ (bare (w * f)) ∂M.ν

/-- Density evolution that has been running for ever: `W k` comes one step after `W (k + 1)`. -/
def Chain (A B : Stage) (t : ℝ) (W : ℕ → Measure Msg) : Prop :=
  ∀ k, Over M.μ (W k) ∧ ∀ α > 0, ∀ γ > 0,
    (1 - t) * M.edge A (M.out (W (k + 1))) α γ + t * M.edge B (M.out (W (k + 1))) α γ ≤
      (M.D + 2) * risk (W k) α γ

/-- Regret of the free roads between two ports whose outputs have product `z`, at threshold `X`. -/
def regret (A : Stage) (z : Msg) (X : ℝ) : ℝ :=
  ∑ i ∈ Ico M.np M.nc, M.Δ * A.free false i * z.2.1 * max 0 (X - A.cost i) + M.along fun i w =>
    (A.free false i * z.2.1 * max 0 (X - A.cost i) +
      A.free true i * (w * z.1 * z.2.2) * max 0 (A.cost i - X)) / (1 + w * z.1)

/-- The regret that is removed by going from `A` to `B`, at the worst threshold. -/
def gain (A B : Stage) (z : Msg) : ℝ :=
  ⨅ X : Set.Icc (-(2 * M.lam)) (2 * M.lam), M.regret A z X - M.regret B z X

/-- The segment from `A` to `B` gains at least `G`. -/
def Gains (A B : Stage) (G : ℝ) : Prop :=
  ∃ g : ℝ → ℝ, Continuous g ∧ G ≤ ∫ t in (0 : ℝ)..1, g t ∧
    ∀ t ∈ Set.Icc (0 : ℝ) 1, ∀ W, M.Chain A B t W →
      g t ≤ ∫ x, ∫ x', M.gain A B (x * x') ∂M.out (W 0) ∂M.out (W 0)

def start : Stage := ⟨fun i => (i + 1 / 2) * M.Δ, fun _ _ => 1⟩

/-- Non-reconstruction. -/
def Quiet : Prop :=
  ∀ W, M.Chain M.start M.start 0 W → ∀ᵐ x ∂M.out (W 0), x.2.1 = x.2.2

/-- Density, per country and unit length, of planted roads of weight `w`. -/
def used (w : ℝ) : ℝ := ∫ f, ∫ f', w * (f * f') / (1 + w * (f * f')) ∂M.ν ∂M.ν

/-- The value of the planted solution. -/
def energy : ℝ :=
  M.along (fun i w => (i + 1 / 2) * M.Δ * M.used w) / 2 +
    M.lam * (1 - M.along fun _ w => M.used w) +
    4 * M.lam * (M.nc * M.Δ) * (M.ζ + M.nc * M.Δ / (M.D + 2))

structure Path (m : ℕ) (A : ℕ → Stage) (G : ℕ → ℝ) : Prop where
  valid : ∀ k ≤ m, (A k).Valid M.nc
  first : A 0 = M.start
  gains : ∀ k < m, M.Gains (A k) (A (k + 1)) (G k)

end Model

end

end GT.DE

end

section -- Law.Defs


/-! The explicit model: the intensity of `log y` is a sum of logistic steps. -/

namespace GT.Law
open MeasureTheory Finset Real

noncomputable section

structure Mix where
  n : ℕ
  (u p : ℕ → ℝ)

class Big where
  slots : ℕ
  le : 10 ^ 200 ≤ slots

export Big (slots)

theorem big [Big] : 10 ^ 200 ≤ (slots + 2 : ℝ) := mod_cast le_add_right Big.le

abbrev cut (D : ℕ) : Set ℝ := .Icc (-1500 - 2 * log (D + 2)) 120

namespace Mix

variable (X : Mix)

def Pos : Prop := ∀ i ∈ range X.n, 0 ≤ X.p i

def m (x : ℝ) : ℝ := ∑ i ∈ range X.n, X.p i * sigmoid ((X.u i - x) / 1.05)

def mass (D : ℕ) : ℝ := ∫ u in cut D, X.m u

def rate (D : ℕ) : Measure ℝ := ((volume.restrict (cut D)).withDensity fun u => .ofReal (X.m u)).map exp

def μ (D : ℕ) : Measure ℝ := (D + 2 : ENNReal)⁻¹ • (ENNReal.ofReal (D + 2 - X.mass D) • .dirac 0 + X.rate D)

def model (β lam : ℝ) (np nc D : ℕ) : DE.Model :=
  { β, lam, np, nc, δ := exp (-100), Δ := 18 / np, ζ := 1e-100, D, μ := X.μ D }

end Mix
end
end GT.Law

end

section -- Plant.Dst


/-! Distributions on finite types, and the Hellinger distance. -/

namespace GT.Plant
open Finset

noncomputable section

variable {α β γ ι κ : Type}

/-- `o` lists everything except `j`. -/
structure Omits (j : κ) (o : ι → κ) : Prop where
  inj : o.Injective
  ne : ∀ i, o i ≠ j
  surj : ∀ k ≠ j, ∃ i, o i = k

def ins (o : ι → κ) (a : α) (F : ι → α) : κ → α := o.extend F fun _ => a

namespace Omits
variable {j : κ} {o : ι → κ} (h : Omits j o)
include h

theorem ins_self (a : α) (F : ι → α) : ins o a F j = a :=
  Function.extend_apply' _ _ _ fun ⟨i, hi⟩ => h.ne i hi

theorem ins_apply (a : α) (F : ι → α) (i : ι) : ins o a F (o i) = F i := h.inj.extend_apply ..

theorem ins_comp (a : α) (F : ι → α) : ins o a F ∘ o = F := funext (h.ins_apply a F)

theorem funext_iff {x y : κ → α} : x = y ↔ x j = y j ∧ ∀ i, x (o i) = y (o i) := by
  refine ⟨by simp +contextual, fun H => funext fun k => ?_⟩
  --> H : x j = y j ∧ ∀ (i : ι), x (o i) = y (o i);  k : κ  ⊢ x k = y k
  by_cases hk : k = j
  --> hk : k = j
  exacts [hk ▸ H.1, (h.surj k hk).elim fun i hi => hi ▸ H.2 i]

theorem eq_ins (x : κ → α) : x = ins o (x j) (x ∘ o) := by
  simp [h.funext_iff, h.ins_self, h.ins_apply]

theorem ins_inj {a a' : α} {F F' : ι → α} : ins o a F = ins o a' F' ↔ a = a' ∧ F = F' := by
  simp only [h.funext_iff, h.ins_self, h.ins_apply, ← _root_.funext_iff]

variable [Fintype ι] [Fintype κ]

@[to_additive] theorem prod {M : Type} [CommMonoid M] (g : κ → M) :
    ∏ k, g k = g j * ∏ i, g (o i) := by
  classical
  rw [← mul_prod_erase _ _ (mem_univ j), ← prod_image h.inj.injOn]
  --> ⊢ g j * ∏ x ∈ univ.erase j, g x = g j * ∏ x ∈ image o univ, g x
  congr 2
  --> ⊢ univ.erase j = image o univ
  ext k
  --> k : κ  ⊢ k ∈ univ.erase j ↔ k ∈ image o univ
  simpa using ⟨h.surj k, fun ⟨i, hi⟩ => hi ▸ h.ne i⟩

theorem sum_ins [Fintype α] [DecidableEq ι] [DecidableEq κ] (G : (κ → α) → ℝ) :
    ∑ x, G x = ∑ a, ∑ F, G (ins o a F) := by
  rw [← Fintype.sum_prod_type']
  --> ⊢ ∑ x, G x = ∑ x, G (ins o x.1 x.2)
  exact (Fintype.sum_bijective _ ⟨fun x y H => Prod.ext_iff.2 (h.ins_inj.1 H),
    fun x => ⟨(_, _), (h.eq_ins x).symm⟩⟩ _ _ fun _ => rfl).symm

end Omits

open Classical in
def delta (a b : α) : ℝ := if a = b then 1 else 0

theorem sum_delta [Fintype α] (a : α) (f : α → ℝ) : ∑ b, delta a b * f b = f a := by
  classical simp [delta]

structure Dst (α : Type) [Fintype α] where
  p : α → ℝ
  nonneg : ∀ a, 0 ≤ p a
  sum : ∑ a, p a = 1

namespace Dst
variable [Fintype α] [Fintype β] [Fintype γ] [Fintype ι] [DecidableEq ι] (P P' : Dst α)
  (Q Q' : α → Dst β) {f g : α → ℝ} {c : ℝ}

def E (f : α → ℝ) : ℝ := ∑ a, P.p a * f a

@[simp] theorem E_const (c : ℝ) : P.E (fun _ => c) = c := by rw [E, ← sum_mul, P.sum, one_mul]

theorem E_add (f g : α → ℝ) : P.E (fun a => f a + g a) = P.E f + P.E g := by
  simp only [E, mul_add, sum_add_distrib]

theorem E_sub (f g : α → ℝ) : P.E (fun a => f a - g a) = P.E f - P.E g := by
  simp only [E, mul_sub, sum_sub_distrib]

theorem mul_E (c : ℝ) (f : α → ℝ) : c * P.E f = P.E fun a => c * f a := by
  simp only [E, mul_sum, mul_left_comm]

theorem E_mul (c : ℝ) (f : α → ℝ) : P.E f * c = P.E fun a => f a * c := by
  simp only [E, sum_mul, mul_assoc]

theorem sum_E (s : Finset κ) (f : κ → α → ℝ) : ∑ i ∈ s, P.E (f i) = P.E fun a => ∑ i ∈ s, f i a := by
  simp only [E, mul_sum]
  --> ⊢ ∑ i ∈ s, ∑ a, P.p a * f i a = ∑ x, ∑ i ∈ s, P.p x * f i x
  exact sum_comm

theorem E_comm (R : Dst β) (f : α → β → ℝ) :
    P.E (fun a => R.E (f a)) = R.E fun b => P.E fun a => f a b := by
  rw [E]
  --> ⊢ ∑ a, P.p a * R.E (f a) = R.E fun b => P.E fun a => f a b
  simp only [mul_E, sum_E]
  --> ⊢ (R.E fun a => ∑ i, P.p i * f i a) = R.E fun b => P.E fun a => f a b
  rfl

theorem E_congr (h : ∀ a, f a = g a) : P.E f = P.E g := congrArg _ (funext h)

theorem E_congr' (h : ∀ a, P.p a ≠ 0 → f a = g a) : P.E f = P.E g :=
  sum_congr rfl fun a _ => mul_eq_mul_left_iff.2 (or_iff_not_imp_right.2 (h a))

@[gcongr] theorem E_mono (h : ∀ a, f a ≤ g a) : P.E f ≤ P.E g :=
  sum_le_sum fun a _ => mul_le_mul_of_nonneg_left (h a) (P.nonneg a)

theorem E_le (h : ∀ a, f a ≤ c) : P.E f ≤ c := (P.E_mono h).trans (P.E_const c).le

theorem le_E (h : ∀ a, c ≤ f a) : c ≤ P.E f := (P.E_const c).ge.trans (P.E_mono h)

theorem abs_E (f : α → ℝ) : |P.E f| ≤ P.E fun a => |f a| :=
  (abs_sum_le_sum_abs _ _).trans (by simp only [E, abs_mul, abs_of_nonneg (P.nonneg _), le_rfl])

include P in
theorem nonempty : Nonempty α := by
  by_contra! h
  --> h : IsEmpty α  ⊢ False
  simpa using P.sum

theorem E_sqrt (h : ∀ a, 0 ≤ f a) : P.E (fun a => √(f a)) ≤ √(P.E f) := by
  simpa [E, P.sum, P.nonneg, ← mul_assoc] using
    Real.sum_sqrt_mul_sqrt_le univ P.nonneg fun a => mul_nonneg (P.nonneg a) (h a)

def sig : Dst (α × β) :=
  ⟨fun x => P.p x.1 * (Q x.1).p x.2, fun _ => mul_nonneg (nonneg ..) (nonneg ..), by
    --> ⊢ ∑ a, P.p a.1 * (Q a.1).p a.2 = 1
    simp [Fintype.sum_prod_type, ← mul_sum, sum]⟩

def bind : Dst β :=
  ⟨fun b => P.E fun a => (Q a).p b, fun _ => P.le_E fun _ => nonneg .., by simp [sum_E, sum]⟩

def pure (a : α) : Dst α :=
  ⟨(delta · a), fun _ => by unfold delta; positivity, by classical simp [delta]⟩

def map (φ : α → β) : Dst β := P.bind fun a => pure (φ a)

def pi (P : ι → Dst α) : Dst (ι → α) :=
  ⟨fun x => ∏ i, (P i).p (x i), fun _ => prod_nonneg fun _ _ => nonneg .., by
    --> ⊢ ∑ a, ∏ i, (P i).p (a i) = 1
    simp [← Fintype.prod_sum, sum]⟩

def norm (w : α → ℝ) (h : ∀ a, 0 ≤ w a) (h1 : 0 < ∑ a, w a) : Dst α :=
  ⟨fun a => w a / ∑ a, w a, fun a => div_nonneg (h a) h1.le, by rw [← sum_div, div_self h1.ne']⟩

def unif [Nonempty α] : Dst α := ⟨fun _ => (Fintype.card α)⁻¹, fun _ => by positivity, by simp⟩

def opt (w : α → ℝ) (h : ∀ a, 0 ≤ w a) (h1 : ∑ a, w a ≤ 1) : Dst (Option (α × β)) :=
  ⟨fun u => u.elim (1 - ∑ a, w a) fun x => w x.1 * (Q x.1).p x.2,
    Option.rec (sub_nonneg.2 h1) fun _ => mul_nonneg (h _) (nonneg ..), by
      --> ⊢ (∑ a, a.elim (1 - ∑ a, w a) fun x => w x.1 * (Q x.1).p x.2) = 1
      simp [Fintype.sum_prod_type, ← mul_sum, sum]⟩

theorem bind_p (b : β) : (P.bind Q).p b = P.E fun a => (Q a).p b := rfl

@[simp] theorem E_sig (f : α × β → ℝ) : (P.sig Q).E f = P.E fun a => (Q a).E fun b => f (a, b) := by
  simp only [E, sig, Fintype.sum_prod_type, mul_sum, mul_assoc]

@[simp] theorem E_bind (f : β → ℝ) : (P.bind Q).E f = P.E fun a => (Q a).E f := by
  rw [E]
  --> ⊢ ∑ a, (P.bind Q).p a * f a = P.E fun a => (Q a).E f
  simp only [bind, E_mul, sum_E]
  --> ⊢ (P.E fun a => ∑ i, (Q a).p i * f i) = P.E fun a => (Q a).E f
  rfl

@[simp] theorem E_pure (a : α) (f : α → ℝ) : (pure a).E f = f a := by
  classical simp [E, pure, delta]

@[simp] theorem E_map (φ : α → β) (f : β → ℝ) : (P.map φ).E f = P.E fun a => f (φ a) := by
  simp [map]

theorem E_delta (b : α) : P.E (delta b) = P.p b := by classical simp [E, delta]

theorem E_delta_mul (b : α) (f : α → ℝ) : P.E (fun a => delta b a * f a) = P.p b * f b := by
  classical simp [E, delta]

theorem p_le_one (a : α) : P.p a ≤ 1 := P.sum ▸ single_le_sum (fun a _ => P.nonneg a) (mem_univ a)

theorem ext_E {P P' : Dst α} (h : ∀ f, P.E f = P'.E f) : P = P' := by
  have : P.p = P'.p := funext fun b => by rw [← E_delta, h, E_delta]
  cases P
  --> p✝ : α → ℝ;  nonneg✝ : ∀ (a : α), 0 ≤ p✝ a;  sum✝ : ∑ a, p✝ a = 1
  --> h : ∀ (f : α → ℝ), { p := p✝, nonneg := nonneg✝, sum := sum✝ }.E f = P'.E f
  --> this : { p := p✝, nonneg := nonneg✝, sum := sum✝ }.p = P'.p
  --> ⊢ { p := p✝, nonneg := nonneg✝, sum := sum✝ } = P'
  cases P'
  --> nonneg✝¹ : ∀ (a : α), 0 ≤ p✝¹ a;  sum✝¹ : ∑ a, p✝¹ a = 1
  --> h : ∀ (f : α → ℝ), { p := p✝¹, nonneg := nonneg✝¹, sum := sum✝¹ }.E f = …
  --> this : { p := p✝¹, nonneg := nonneg✝¹, sum := sum✝¹ }.p = { p := p✝, nonneg := nonneg✝, sum := sum✝ }.p
  --> ⊢ { p := p✝¹, nonneg := nonneg✝¹, sum := sum✝¹ } = { p := p✝, nonneg := nonneg✝, sum := sum✝ }
  congr

theorem map_eq_zero (φ : α → β) (b : β) : (P.map φ).p b = 0 ∨ ∃ a, b = φ a := by
  simp +contextual [or_iff_not_imp_right, map, bind, pure, delta]

theorem E_pi_prod (P : ι → Dst α) (f : ι → α → ℝ) :
    (pi P).E (fun x => ∏ i, f i (x i)) = ∏ i, (P i).E (f i) := by
  simp only [E, pi, Fintype.prod_sum, prod_mul_distrib]

theorem E_pi_eval (P : ι → Dst α) (i : ι) (f : α → ℝ) : (pi P).E (fun x => f (x i)) = (P i).E f := by
  have := E_pi_prod P fun k a => if k = i then f a else 1
  --> this : ((pi P).E fun x => ∏ i_1, if i_1 = i then f (x i_1) else 1) = ∏ i_1, (P i_1).E fun a => if i_1 = i then f a else 1
  rw [Fintype.prod_eq_single i (by simp +contextual)] at this
  --> this : ((pi P).E fun x => ∏ i_1, if i_1 = i then f (x i_1) else 1) = (P i).E fun a => if i = i then f a else 1
  simpa using this

theorem E_pi_sig (G : (ι → α × β) → ℝ) : (pi fun _ => P.sig Q).E G =
    (pi fun _ => P).E fun x => (pi fun i => Q (x i)).E fun u => G fun i => (x i, u i) := by
  rw [E, ← (Equiv.arrowProdEquivProdArrow ι (fun _ => α) fun _ => β).symm.sum_comp]
  --> ⊢ ∑ i, (pi fun x => P.sig Q).p ((Equiv.arrowProdEquivProdArrow ι (fun x => α) fun x => β).symm i) * G ((Equiv.arrowProdEquivProdArrow ι (fun x => α) fun x => β).symm i) = …
  simp only [E, pi, sig, Fintype.sum_prod_type, mul_sum, prod_mul_distrib, mul_assoc]
  --> ⊢ ∑ x, ∑ y, (∏ x_1, P.p (… (x, y) x_1).1) * ((∏ x_1, (Q (… (x, y) x_1).1).p ((Equiv.arrowProdEquivProdArrow ι (fun x => α) fun x => β).symm (x, y) x_1).2) * G ((Equiv.arrowProdEquivProdArrow ι (fun x => α) fun x => β).symm (x, y))) = ∑ x, ∑ i, (∏ x_1, P.p (x x_1)) * ((∏ x_1, (Q (x x_1)).p (i x_1)) * G fun i_1 => (x i_1, i i_1))
  rfl

theorem E_pi_ins [Fintype κ] [DecidableEq κ] {j : κ} {o : ι → κ} (h : Omits j o)
    (G : (κ → α) → ℝ) :
    (pi fun _ => P).E G = P.E fun a => (pi fun _ => P).E fun F => G (ins o a F) := by
  simp only [E, pi, h.sum_ins, h.prod, h.ins_self, h.ins_apply, mul_sum, mul_assoc]

def hel : ℝ := 1 - ∑ a, √(P.p a) * √(P'.p a)

def tv : ℝ := ∑ a, |P.p a - P'.p a|

theorem two_hel : 2 * hel P P' = ∑ a, (√(P.p a) - √(P'.p a)) ^ 2 := by
  simp only [hel, sub_sq, Real.sq_sqrt (nonneg ..), sum_add_distrib, sum_sub_distrib, sum,
    mul_assoc, ← mul_sum]
  --> ⊢ 2 * (1 - ∑ a, √(P.p a) * √(P'.p a)) = 1 - 2 * ∑ i, √(P.p i) * √(P'.p i) + 1
  ring

theorem hel_nonneg : 0 ≤ hel P P' :=
  nonneg_of_mul_nonneg_right (by rw [two_hel]; positivity) two_pos

@[simp] theorem hel_self : hel P P = 0 := by simp [hel, nonneg, sum]

theorem hel_sig : hel (P.sig Q) (P'.sig Q') =
    hel P P' + ∑ a, √(P.p a) * √(P'.p a) * hel (Q a) (Q' a) := by
  simp only [hel, sig, Fintype.sum_prod_type, Real.sqrt_mul (nonneg ..), mul_sub, mul_one,
    sum_sub_distrib, mul_sum, sub_add_sub_cancel]
  --> ⊢ 1 - ∑ x, ∑ x_1, √(P.p x) * √((Q x).p x_1) * (√(P'.p x) * √((Q' x).p x_1)) = 1 - ∑ x, ∑ i, √(P.p x) * √(P'.p x) * (√((Q x).p i) * √((Q' x).p i))
  congr! 3
  --> x✝¹ : α;  a✝¹ : x✝¹ ∈ univ;  x✝ : β;  a✝ : x✝ ∈ univ
  --> ⊢ √(P.p x✝¹) * √((Q x✝¹).p x✝) * (√(P'.p x✝¹) * √((Q' x✝¹).p x✝)) = √(P.p x✝¹) * √(P'.p x✝¹) * (√((Q x✝¹).p x✝) * √((Q' x✝¹).p x✝))
  ring

theorem hel_sig_same : hel (P.sig Q) (P.sig Q') = P.E fun a => hel (Q a) (Q' a) := by
  simp [hel_sig, E, nonneg]

theorem hel_bind : hel (P.bind Q) (P'.bind Q') ≤ hel (P.sig Q) (P'.sig Q') := by
  rw [hel, hel, Fintype.sum_prod_type_right]
  --> ⊢ 1 - ∑ a, √((P.bind Q).p a) * √((P'.bind Q').p a) ≤ 1 - ∑ y, ∑ x, √((P.sig Q).p (x, y)) * √((P'.sig Q').p (x, y))
  gcongr with b
  --> b : β;  a✝ : b ∈ univ
  --> ⊢ ∑ x, √((P.sig Q).p (x, b)) * √((P'.sig Q').p (x, b)) ≤ √((P.bind Q).p b) * √((P'.bind Q').p b)
  exact Real.sum_sqrt_mul_sqrt_le _ (fun _ => nonneg ..) fun _ => nonneg ..

theorem hel_bind_same : hel (P.bind Q) (P.bind Q') ≤ P.E fun a => hel (Q a) (Q' a) :=
  (hel_bind ..).trans (hel_sig_same ..).le

theorem hel_pi (P P' : ι → Dst α) : hel (pi P) (pi P') ≤ ∑ i, hel (P i) (P' i) := by
  have : hel (pi P) (pi P') = 1 - ∏ i, (1 - hel (P i) (P' i)) := by
    simp only [hel, pi, sub_sub_cancel, Fintype.prod_sum, prod_mul_distrib,
      Real.sqrt_prod _ fun _ _ => nonneg ..]
  rw [this]
  --> ⊢ 1 - ∏ i, (1 - (P i).hel (P' i)) ≤ ∑ i, (P i).hel (P' i)
  induction (univ : Finset ι) using Finset.induction with
  --> ⊢ 1 - ∏ i ∈ ∅, (1 - (P i).hel (P' i)) ≤ ∑ i ∈ ∅, (P i).hel (P' i)
  | empty => simp
  | insert i s hi ih =>
    --> i : ι;  s : Finset ι;  hi : i ∉ s
    --> ih : 1 - ∏ i ∈ s, (1 - (P i).hel (P' i)) ≤ ∑ i ∈ s, (P i).hel (P' i)
    --> ⊢ 1 - ∏ i ∈ insert i s, (1 - (P i).hel (P' i)) ≤ ∑ i ∈ insert i s, (P i).hel (P' i)
    have : ∏ i ∈ s, (1 - hel (P i) (P' i)) ≤ 1 := prod_le_one
      (fun _ _ => by rw [hel, sub_sub_cancel]; positivity) fun _ _ => sub_le_self _ (hel_nonneg ..)
    rw [prod_insert hi, sum_insert hi]
    --> ⊢ 1 - (1 - (P i).hel (P' i)) * ∏ x ∈ s, (1 - (P x).hel (P' x)) ≤ (P i).hel (P' i) + ∑ x ∈ s, (P x).hel (P' x)
    nlinarith [hel_nonneg (P i) (P' i)]

theorem tv_le : tv P P' ≤ √(8 * hel P P') := by
  have h := sum_mul_sq_le_sq_mul_sq univ (fun a => |√(P.p a) + √(P'.p a)|)
    fun a => |√(P.p a) - √(P'.p a)|
  --> h : (∑ i, |√(P.p i) + √(P'.p i)| * |√(P.p i) - √(P'.p i)|) ^ 2 ≤ (∑ i, |√(P.p i) + √(P'.p i)| ^ 2) * ∑ i, |√(P.p i) - √(P'.p i)| ^ 2
  simp only [← abs_mul, ← sq_sub_sq, sq_abs, ← two_hel, add_sq, Real.sq_sqrt (nonneg ..),
    sum_add_distrib, sum, mul_assoc, ← mul_sum] at h
  --> h : (∑ x, |P.p x - P'.p x|) ^ 2 ≤ (1 + 2 * ∑ i, √(P.p i) * √(P'.p i) + 1) * (2 * P.hel P')
  refine Real.le_sqrt_of_sq_le (h.trans ?_)
  --> ⊢ (1 + 2 * ∑ i, √(P.p i) * √(P'.p i) + 1) * (2 * P.hel P') ≤ 8 * P.hel P'
  have := sq_nonneg (hel P P')
  --> this : 0 ≤ P.hel P' ^ 2
  unfold hel at *
  --> h : (∑ x, |P.p x - P'.p x|) ^ 2 ≤ (1 + 2 * ∑ i, √(P.p i) * √(P'.p i) + 1) * (2 * (1 - ∑ a, √(P.p a) * √(P'.p a)))
  --> this : 0 ≤ (1 - ∑ a, √(P.p a) * √(P'.p a)) ^ 2
  --> ⊢ … * (2 * (1 - ∑ a, √(P.p a) * √(P'.p a))) ≤ 8 * (1 - ∑ a, √(P.p a) * √(P'.p a))
  linarith

theorem tv_prod (R R' : Dst β) :
    ∑ a, ∑ b, |P.p a * R.p b - P'.p a * R'.p b| ≤ tv P P' + tv R R' := by
  trans ∑ a, ∑ b, (|(P.p a - P'.p a) * R.p b| + |P'.p a * (R.p b - R'.p b)|)
  --> ⊢ … ≤ ∑ a, ∑ b, (|(P.p a - P'.p a) * R.p b| + |P'.p a * (R.p b - R'.p b)|)
  · gcongr with a _ b
    --> a : α;  a✝¹ : a ∈ univ;  b : β;  a✝ : b ∈ univ
    --> ⊢ |P.p a * R.p b - P'.p a * R'.p b| ≤ |(P.p a - P'.p a) * R.p b| + |P'.p a * (R.p b - R'.p b)|
    rw [sub_mul, mul_sub]
    --> ⊢ |P.p a * R.p b - P'.p a * R'.p b| ≤ |P.p a * R.p b - P'.p a * R.p b| + |P'.p a * R.p b - P'.p a * R'.p b|
    exact abs_sub_le ..
  --> ⊢ ∑ a, ∑ b, (|(P.p a - P'.p a) * R.p b| + |P'.p a * (R.p b - R'.p b)|) ≤ P.tv P' + R.tv R'
  simp only [abs_mul, abs_of_nonneg (nonneg ..), sum_add_distrib, ← mul_sum, ← sum_mul, sum, tv,
    one_mul, mul_one, le_rfl]

theorem tv_bind (R : Dst β) : tv (P.bind Q) R ≤ P.E fun a => tv (Q a) R := by
  simp only [tv, ← sum_E]
  --> ⊢ ∑ a, |(P.bind Q).p a - R.p a| ≤ ∑ i, P.E fun a => |(Q a).p i - R.p i|
  exact sum_le_sum fun b _ => le_trans (by rw [E_sub, E_const]; rfl) (abs_E ..)

end Dst

theorem sq_sqrt_sub_le {a b : ℝ} (ha : 0 ≤ a) (hb : 0 ≤ b) :
    (a + b) * (√a - √b) ^ 2 ≤ (a - b) ^ 2 := by
  have : (√a ^ 2 + √b ^ 2) * (√a - √b) ^ 2 ≤ (√a ^ 2 - √b ^ 2) ^ 2 := by
    linarith [show 0 ≤ √a * √b * (√a - √b) ^ 2 by positivity]
  rwa [Real.sq_sqrt ha, Real.sq_sqrt hb] at this

namespace Dst
variable [Fintype α] [Fintype β] {Q Q' : α → Dst β} {w w' r r' : α → ℝ} {θ : ℝ}

theorem hel_opt (h h' h1 h1') : hel (opt Q w h h1) (opt Q' w' h' h1') =
    (√(1 - ∑ a, w a) - √(1 - ∑ a, w' a)) ^ 2 / 2 +
      ∑ a, ((√(w a) - √(w' a)) ^ 2 / 2 + √(w a) * √(w' a) * hel (Q a) (Q' a)) := by
  simp only [hel, opt, Fintype.sum_option, Option.elim, Fintype.sum_prod_type, Real.sqrt_mul, h, h',
    mul_mul_mul_comm √(w _), ← mul_sum, sub_sq, Real.sq_sqrt, sub_nonneg, h1, h1', mul_one_sub,
    sum_add_distrib, sum_sub_distrib, ← sum_div, mul_assoc (2 : ℝ)]
  --> ⊢ 1 - (√(1 - ∑ a, w a) * √(1 - ∑ a, w' a) + ∑ x, √(w x) * √(w' x) * ∑ i, √((Q x).p i) * √((Q' x).p i)) = (1 - ∑ a, w a - 2 * (√(1 - ∑ a, w a) * √(1 - ∑ a, w' a)) + (1 - ∑ a, w' a)) / 2 + ((∑ a, w a - 2 * ∑ i, √(w i) * √(w' i) + ∑ a, w' a) / 2 + (∑ x, √(w x) * √(w' x) - ∑ x, √(w x) * √(w' x) * ∑ a, √((Q x).p a) * √((Q' x).p a)))
  ring

theorem hel_opt_le {h h' h1 h1'} (hθ : 0 < θ) (hw : ∀ a, 0 ≤ w a) (hw1 : ∑ a, w a ≤ 1)
    (hr : ∑ a, w a * r a ≤ 1 - θ) :
    hel (opt Q (fun a => w a * r a) h h1) (opt Q' (fun a => w a * r' a) h' h1') ≤
      ∑ a, w a * ((r a - r' a) ^ 2 / θ / 2 +
        ((√(r a) - √(r' a)) ^ 2 / 2 + √(r a) * √(r' a) * hel (Q a) (Q' a))) := by
  have cs := (sum_sq_le_sum_mul_sum_of_sq_le_mul univ (r := fun a => w a * r a - w a * r' a)
    (fun a _ => hw a) (fun a _ => mul_nonneg (hw a) (sq_nonneg (r a - r' a)))
    fun a _ => le_of_eq (by ring)).trans
    (mul_le_of_le_one_left (sum_nonneg fun a _ => mul_nonneg (hw a) (sq_nonneg _)) hw1)
  --> cs : (∑ i, (w i * r i - w i * r' i)) ^ 2 ≤ ∑ i, w i * (r i - r' i) ^ 2
  have := sq_sqrt_sub_le (sub_nonneg.2 h1) (sub_nonneg.2 h1')
  --> this : (1 - ∑ a, w a * r a + (1 - ∑ a, w a * r' a)) * (√(1 - ∑ a, w a * r a) - √(1 - ∑ a, w a * r' a)) ^ 2 ≤ (1 - ∑ a, w a * r a - (1 - ∑ a, w a * r' a)) ^ 2
  rw [sum_sub_distrib] at cs
  --> cs : (∑ x, w x * r x - ∑ x, w x * r' x) ^ 2 ≤ ∑ i, w i * (r i - r' i) ^ 2
  rw [hel_opt, sum_congr rfl fun a _ => mul_add (w a) _ _]
  --> ⊢ (√(1 - ∑ a, w a * r a) - √(1 - ∑ a, w a * r' a)) ^ 2 / 2 + ∑ a, ((√(w a * r a) - √(w a * r' a)) ^ 2 / 2 + √(w a * r a) * √(w a * r' a) * (Q a).hel (Q' a)) ≤ ∑ a, (w a * ((r a - r' a) ^ 2 / θ / 2) + w a * …)
  refine (add_le_add ?_ (sum_le_sum fun a _ => ?_)).trans sum_add_distrib.ge
  --> ⊢ (√(1 - ∑ a, w a * r a) - √(1 - ∑ a, w a * r' a)) ^ 2 / 2 ≤ ∑ x, w x * ((r x - r' x) ^ 2 / θ / 2)
  · simp only [mul_div, ← sum_div]
    --> ⊢ (√(1 - ∑ a, w a * r a) - √(1 - ∑ a, w a * r' a)) ^ 2 / 2 ≤ (∑ i, w i * (r i - r' i) ^ 2) / θ / 2
    gcongr
    --> ⊢ (√(1 - ∑ a, w a * r a) - √(1 - ∑ a, w a * r' a)) ^ 2 ≤ (∑ i, w i * (r i - r' i) ^ 2) / θ
    refine (le_div_iff₀' hθ).2 (le_trans ?_ (this.trans (by linear_combination cs)))
    --> ⊢ θ * … ≤ (1 - ∑ a, w a * r a + (1 - ∑ a, w a * r' a)) * (√(1 - ∑ a, w a * r a) - √(1 - ∑ a, w a * r' a)) ^ 2
    gcongr
    --> ⊢ θ ≤ 1 - ∑ a, w a * r a + (1 - ∑ a, w a * r' a)
    linear_combination hr + h1'
  --> a : α;  x✝ : a ∈ univ
  --> ⊢ (√(w a * r a) - √(w a * r' a)) ^ 2 / 2 + √(w a * r a) * √(w a * r' a) * (Q a).hel (Q' a) ≤ w a * ((√(r a) - √(r' a)) ^ 2 / 2 + √(r a) * √(r' a) * (Q a).hel (Q' a))
  · rw [Real.sqrt_mul (hw a), Real.sqrt_mul (hw a)]
    --> ⊢ (√(w a) * √(r a) - √(w a) * √(r' a)) ^ 2 / 2 + √(w a) * √(r a) * (√(w a) * √(r' a)) * (Q a).hel (Q' a) ≤ …
    conv_rhs => rw [← Real.sq_sqrt (hw a)]
    --> ⊢ … ≤ √(w a) ^ 2 * …
    linear_combination

attribute [irreducible] hel

end Dst

end

end GT.Plant

end

section -- Cut.Lin


/-! Finitely supported measures, as functionals. -/

namespace GT.Cut
open Finset

noncomputable section

variable {X X' ι : Type} {T : (X → ℝ) → ℝ} {T' : (X' → ℝ) → ℝ} {m : ℕ}

def Lin (T : (X → ℝ) → ℝ) : Prop :=
  ∃ (ι : Type) (_ : Fintype ι) (p : ι → ℝ) (x : ι → X), (∀ i, 0 ≤ p i) ∧ ∀ f, T f = ∑ i, p i * f (x i)

theorem lin_sum (s : Finset X) (p : X → ℝ) (hp : ∀ i, 0 ≤ p i) (h : ∀ f, T f = ∑ i ∈ s, p i * f i) : Lin T :=
  ⟨s, inferInstance, (p ·), (·), (hp ·), fun f => (h f).trans (sum_coe_sort ..).symm⟩

theorem lin_eval (x : X) : Lin (· x) := lin_sum {x} _ (fun _ => zero_le_one) (by simp)

theorem lin_expect (s : Finset X) : Lin s.expect :=
  lin_sum s (fun _ => (#s)⁻¹) (by simp) fun f => by rw [expect_eq_sum_div_card, ← mul_sum, inv_mul_eq_div]

/-- Independent samples. -/
def iid (T : (X → ℝ) → ℝ) : ∀ m, ((Fin m → X) → ℝ) → ℝ
  | 0, f => f default
  | m + 1, f => T fun a => iid T m fun x => f (Fin.cons a x)

theorem iid_eq [Fintype ι] {p : ι → ℝ} {x : ι → X} (h : ∀ f, T f = ∑ i, p i * f (x i)) (f) :
    iid T m f = ∑ a : Fin m → ι, (∏ i, p (a i)) * f (x ∘ a) := by
  induction m with
  --> f : (Fin 0 → X) → ℝ  ⊢ iid T 0 f = ∑ a, (∏ i, p (a i)) * f (x ∘ a)
  | zero => simp [iid, Unique.eq_default (x ∘ _)]
  | succ m ih =>
    --> ih : ∀ (f : (Fin m → X) → ℝ), iid T m f = ∑ a, (∏ i, p (a i)) * f (x ∘ a);  f : (Fin (m + 1) → X) → ℝ
    --> ⊢ iid T (m + 1) f = ∑ a, (∏ i, p (a i)) * f (x ∘ a)
    rw [← (Fin.consEquiv _).sum_comp, Fintype.sum_prod_type]
    --> ⊢ iid T (m + 1) f = ∑ x_1, ∑ y, (∏ i, p ((Fin.consEquiv fun i => ι) (x_1, y) i)) * f (x ∘ (Fin.consEquiv fun i => ι) (x_1, y))
    simp only [iid, h, ih, mul_sum, Fin.consEquiv, Equiv.coe_fn_mk, Fin.prod_univ_succ, Fin.cons_zero,
      Fin.cons_succ, Fin.comp_cons, mul_assoc]

namespace Lin

variable (h : Lin T)
include h

theorem add (f g : X → ℝ) : T (fun x => f x + g x) = T f + T g := by
  obtain ⟨_, _, _, _, -, h⟩ := h
  --> w✝² : Fintype w✝³;  w✝¹ : w✝³ → ℝ;  w✝ : w✝³ → X;  h : ∀ (f : X → ℝ), T f = ∑ i, w✝¹ i * f (w✝ i)
  simp only [h, mul_add, sum_add_distrib]

theorem mul (c : ℝ) (f : X → ℝ) : T (fun x => c * f x) = c * T f := by
  obtain ⟨_, _, _, _, -, h⟩ := h
  --> w✝² : Fintype w✝³;  w✝¹ : w✝³ → ℝ;  w✝ : w✝³ → X;  h : ∀ (f : X → ℝ), T f = ∑ i, w✝¹ i * f (w✝ i)
  simp only [h, mul_sum, mul_left_comm]

theorem mono {f g : X → ℝ} (H : ∀ x, f x ≤ g x) : T f ≤ T g := by
  obtain ⟨_, _, _, _, hp, h⟩ := h
  --> w✝² : Fintype w✝³;  w✝¹ : w✝³ → ℝ;  w✝ : w✝³ → X;  hp : ∀ (i : w✝³), 0 ≤ w✝¹ i
  --> h : ∀ (f : X → ℝ), T f = ∑ i, w✝¹ i * f (w✝ i)
  exact h f ▸ h g ▸ sum_le_sum fun i _ => mul_le_mul_of_nonneg_left (H _) (hp i)

theorem sub (f g : X → ℝ) : T (fun x => f x - g x) = T f - T g := by
  simp only [eq_sub_iff_add_eq, ← h.add, sub_add_cancel]

theorem const (c : ℝ) : T (fun _ => c) = c * T fun _ => 1 := by rw [← h.mul, mul_one]

theorem zero : T (fun _ => 0) = 0 := by rw [h.const, zero_mul]

theorem div (c : ℝ) (f : X → ℝ) : T (fun x => f x / c) = T f / c := by
  simp only [div_eq_inv_mul, h.mul]

theorem sum {ι : Type} (s : Finset ι) (f : ι → X → ℝ) : T (fun x => ∑ a ∈ s, f a x) = ∑ a ∈ s, T (f a) := by
  rw [← sum_fn]
  --> ⊢ T (∑ c ∈ s, f c) = ∑ a ∈ s, T (f a)
  exact map_sum (AddMonoidHom.mk' T h.add) f s

theorem abs_le {f g : X → ℝ} (H : ∀ x, |f x| ≤ g x) : |T f| ≤ T g := by
  simp only [abs_le', neg_eq_neg_one_mul (f _)] at H ⊢
  --> H : ∀ (x : X), f x ≤ g x ∧ -1 * f x ≤ g x  ⊢ T f ≤ T g ∧ -T f ≤ T g
  rw [← neg_one_mul, ← h.mul]
  --> ⊢ T f ≤ T g ∧ (T fun x => -1 * f x) ≤ T g
  exact ⟨h.mono fun x => (H x).1, h.mono fun x => (H x).2⟩

theorem bind {U : X → (X' → ℝ) → ℝ} (H : ∀ x, Lin (U x)) : Lin fun f => T fun x => U x f := by
  obtain ⟨ι, _, p, x, hp, h⟩ := h
  --> ι : Type;  w✝ : Fintype ι;  p : ι → ℝ;  x : ι → X;  hp : ∀ (i : ι), 0 ≤ p i
  --> h : ∀ (f : X → ℝ), T f = ∑ i, p i * f (x i)
  choose κ i q y hq H using H
  --> κ : X → Type;  i : (x : X) → Fintype (κ x);  q : (x : X) → κ x → ℝ;  y : (x : X) → κ x → X'
  --> hq : ∀ (x : X) (i : κ x), 0 ≤ q x i;  H : ∀ (x : X) (f : X' → ℝ), U x f = ∑ i, q x i * f (y x i)
  exact ⟨Σ i, κ (x i), inferInstance, _, fun a => y _ a.2, fun a => mul_nonneg (hp a.1) (hq _ a.2),
    fun f => by simp only [h, H, Fintype.sum_sigma, mul_sum, mul_assoc]⟩

theorem map (φ : X → X') : Lin fun f => T fun x => f (φ x) := h.bind fun _ => lin_eval _

theorem comm (H : Lin T') (f : X → X' → ℝ) : T (fun x => T' (f x)) = T' fun y => T fun x => f x y := by
  obtain ⟨_, _, _, _, -, h⟩ := h
  --> w✝² : Fintype w✝³;  w✝¹ : w✝³ → ℝ;  w✝ : w✝³ → X;  h : ∀ (f : X → ℝ), T f = ∑ i, w✝¹ i * f (w✝ i)
  simp only [h, H.sum, H.mul]

theorem pow : ∀ {m}, Lin (iid T m)
  | 0 => lin_eval _
  | m + 1 => h.bind fun a => pow.map (Fin.cons (α := fun _ => X) a)

theorem iid_perm (π : Equiv.Perm (Fin m)) (f : _ → ℝ) : iid T m (fun x => f (x ∘ π)) = iid T m f := by
  obtain ⟨_, _, p, _, -, h⟩ := h
  --> w✝¹ : Fintype w✝²;  p : w✝² → ℝ;  w✝ : w✝² → X;  h : ∀ (f : X → ℝ), T f = ∑ i, p i * f (w✝ i)
  simp only [iid_eq h]
  --> ⊢ ∑ a, (∏ i, p (a i)) * f ((w✝ ∘ a) ∘ ⇑π) = ∑ a, (∏ i, p (a i)) * f (w✝ ∘ a)
  exact Fintype.sum_bijective _ π.bijective.comp_right _ _ fun a => congrArg (· * _) (Equiv.prod_comp π _).symm

theorem iid_prod (H : Lin T') (f) : iid (fun g => T' fun a => T fun b => g (a, b)) m f =
    iid T' m fun a => iid T m fun b => f fun i => (a i, b i) := by
  induction m with
  --> f : (Fin 0 → X' × X) → ℝ
  --> ⊢ iid (fun g => T' fun a => T fun b => g (a, b)) 0 f = iid T' 0 fun a => iid T 0 fun b => f fun i => (a i, b i)
  | zero => exact congrArg f (Subsingleton.elim ..)
  | succ m ih =>
    --> ih : ∀ (f : (Fin m → X' × X) → ℝ), iid (fun g => T' fun a => T fun b => g (a, b)) m f = iid T' m fun a => iid T m fun b => f fun i => (a i, b i)
    --> f : (Fin (m + 1) → X' × X) → ℝ
    --> ⊢ iid … (m + 1) f = iid T' (m + 1) fun a => iid T (m + 1) fun b => f fun i => (a i, b i)
    simp only [iid, ih]
    --> ⊢ (T' fun a => T fun b => iid T' m fun a_1 => iid T m fun b_1 => f (Fin.cons (a, b) fun i => (a_1 i, b_1 i))) = T' fun a => iid T' m fun x => T fun a_1 => iid T m fun x_1 => f fun i => (Fin.cons a x i, Fin.cons a_1 x_1 i)
    congr! 2
    --> x✝ : X'
    --> ⊢ (T fun b => iid T' m fun a => iid T m fun b_1 => f (Fin.cons (x✝, b) fun i => (a i, b_1 i))) = iid T' m fun x => T fun a => iid T m fun x_1 => f fun i => (Fin.cons x✝ x i, Fin.cons a x_1 i)
    rw [h.comm H.pow]
    --> ⊢ (iid T' m fun y => T fun x => iid T m fun b => f (Fin.cons (x✝, x) fun i => (y i, b i))) = …
    congr! 8 with _ _ _ i
    --> x✝² : Fin m → X';  x✝¹ : X;  x✝ : Fin m → X;  i : Fin (m + 1)
    --> ⊢ Fin.cons (x✝³, x✝¹) (fun i => (x✝² i, x✝ i)) i = (Fin.cons x✝³ x✝² i, Fin.cons x✝¹ x✝ i)
    cases i using Fin.cases <;> rfl

end Lin

theorem bd_add {x y A B : ℝ} (h : |x| ≤ A) (h' : |y| ≤ B) : |x + y| ≤ A + B :=
  (abs_add_le x y).trans (add_le_add h h')

theorem bd_sub {x y A B : ℝ} (h : |x| ≤ A) (h' : |y| ≤ B) : |x - y| ≤ A + B :=
  (abs_sub x y).trans (add_le_add h h')

theorem bd_mul {x y A B : ℝ} (h : |x| ≤ A) (h' : |y| ≤ B) : |x * y| ≤ A * B :=
  norm_mul_le_of_le (α := ℝ) h h'

theorem bd_sum {ι : Type} {s : Finset ι} {f A : ι → ℝ} (h : ∀ a, |f a| ≤ A a) :
    |∑ a ∈ s, f a| ≤ ∑ a ∈ s, A a := (abs_sum_le_sum_abs _ _).trans (sum_le_sum fun a _ => h a)

theorem bd_ite {x A : ℝ} {p : Prop} [Decidable p] (h : |x| ≤ A) : |if p then x else 0| ≤ A := by
  split_ifs
  --> h✝ : p  ⊢ |x| ≤ A
  exacts [h, le_trans (by simp) h]

end

end GT.Cut

end

section -- Half.Defs


/-! The ideal (tree) model with half-cut pairings. See notes/halfcut.md.
A city sees its partner as a message `(Y, p₀, p₁)`, whose bit says that the partner is on. -/

namespace GT.Half
open MeasureTheory Finset DE

noncomputable section

variable {m : ℕ} (M : Model)

def onW (δ : ℝ) (x : Fin m → Msg) : ℝ := es 2 x + δ * es 1 x + δ ^ 2 * es 0 x

def onY (δ : ℝ) (y : Fin m → ℝ) : ℝ := onW δ fun i => bare (y i)

/-- The message of a city to its partner. -/
def city (δ : ℝ) (x : Fin m → Msg) : Msg :=
  (onY δ fun i => (x i).1, es 0 x, onW δ x / onY δ fun i => (x i).1)

/-- The output of a slot, given the other inputs `x` of its city and the partner `z`. -/
def emit (δ : ℝ) (x : Fin m → Msg) (z : Msg) : Msg :=
  ((∑ i, (x i).1 + δ) / (onY δ (fun i => (x i).1) + z.1),
    (onW δ x * z.2.1 + es 0 x * (z.1 * z.2.2)) / (onY δ (fun i => (x i).1) + z.1),
    (es 1 x + δ * es 0 x) * z.2.1 / (∑ i, (x i).1 + δ))

def lawY : Measure ℝ := (Measure.pi fun _ : Fin (M.D + 2) => M.μ).map (onY M.δ)

/-- The explicit tickets of the final algorithm: they show `Y`, and `z` with chance `lik Y s z`. -/
structure Tickets where
  Z : Type
  [fin : Fintype Z]
  lik : ℝ → Bool → Z → ℝ

attribute [instance] Tickets.fin

/-- The pairings cut between the times `T k` and `T (k + 1)` get tickets of law `C k`. -/
structure Steps where
  K : ℕ
  T : ℕ → ℝ
  C : ℕ → Measure Msg

variable (S : Steps) (C : Tickets)

structure Tickets.Valid : Prop where
  meas : Measurable C.lik
  mem : ∀ Y s, C.lik Y s ∈ stdSimplex ℝ _

/-- The chance that at time `1` a city is pinned (`inl`) or holds a ticket (`inr`). -/
def Tickets.tag (Y : ℝ) (s : Bool) : Bool ⊕ C.Z → ℝ
  | .inl b => (if b = s then 1 else 0) / 2
  | .inr z => C.lik Y s z / 2

/-! ### The tickets dominate the genie (helper7) -/

structure Steps.Valid : Prop where
  mono : Monotone S.T
  first : S.T 0 = 0
  last : S.T S.K = 1
  isOver : ∀ k < S.K, DE.Over (lawY M) (S.C k)

def Steps.cut (t : ℝ) (Φ : Msg → ℝ) : ℝ :=
  ∑ k ∈ range S.K, (min t (S.T (k + 1)) - min t (S.T k)) * ∫ x, Φ x ∂S.C k

def kink (ψ : ℝ → ℝ) (a : ℝ) (x : Msg) : ℝ := ψ x.1 * min x.2.1 (a * x.1 * x.2.2)

def live (W : Measure Msg) (Φ : Msg → ℝ) : ℝ :=
  ∫ x, Φ (city M.δ x) ∂Measure.pi fun _ : Fin (M.D + 2) => W

def partner (t : ℝ) (W : Measure Msg) (Φ : Msg → ℝ) : ℝ :=
  (1 - t) * live M W Φ + (t * ∫ Y, (Φ (Y, 1, 0) + Φ (Y, 0, 1)) ∂lawY M + S.cut t Φ) / 2

def outAt (t : ℝ) (W : Measure Msg) (Φ : Msg → ℝ) : ℝ :=
  ∫ x, partner M S t W (fun z => Φ (emit M.δ x z)) ∂Measure.pi fun _ : Fin (M.D + 1) => W

def Chain (t : ℝ) (W : ℕ → Measure Msg) : Prop :=
  ∀ k, DE.Over M.μ (W k) ∧ ∀ ψ, Continuous ψ → 0 ≤ ψ → ∀ a > 0,
    (M.D + 2) * ∫ y, kink ψ a (bare y) ∂M.μ + M.along (fun _ w =>
      outAt M S t (W (k + 1)) (fun x => kink ψ a (w * x.1, x.2)) - ∫ f, kink ψ a (bare (w * f)) ∂M.ν) ≤
    (M.D + 2) * ∫ x, kink ψ a x ∂W k

def Dominates : Prop :=
  ∀ k < S.K, ∀ t ∈ Set.Icc (S.T k) (S.T (k + 1)), ∀ W, Chain M S t W →
    ∀ ψ, Continuous ψ → 0 ≤ ψ → ∀ a > 0, ∫ x, kink ψ a x ∂S.C k ≤ live M (W 0) (kink ψ a)

def hinge (a : ℝ) (p : ℝ × ℝ) : ℝ := min (a * p.1) ((1 - a) * p.2)

/-- `C` dominates the time average of `S`, up to a deficit whose mean over `Y` is `η`. -/
def Covers (η : ℝ) : Prop :=
  ∀ (m : ℕ) (a : Fin m → ℝ) (ψ : ℝ → Fin m → ℝ), (∀ i, a i ∈ Set.Ioo 0 1) → Continuous ψ →
    (∀ Y, ψ Y ∈ stdSimplex ℝ _) →
    ∫ Y, ∑ z, ∑ i, ψ Y i * hinge (a i) (C.lik Y false z, C.lik Y true z) ∂lawY M ≤
      S.cut 1 (fun x => ∑ i, ψ x.1 i * hinge (a i) x.2) + η

/-! ### Message passing at time 1 (helper3) -/

/-- A city with offer `o < no` sends letters `< na`, and a road turns them into letters `< nb`.
A road knows its cell, its planted bit, and a coin of law `damp` that both ends share. -/
structure Alg where
  (no na nb nk : ℕ)
  damp : Fin nk → ℝ
  /-- The chance of an offer, given `Y`, whether the partner is on, and the tag. -/
  offer : ℝ → Bool → Bool ⊕ C.Z → Fin no → ℝ
  /-- The chance of the first letter of a slot, given its input and bit. -/
  init : ℝ → Bool → Fin nb → ℝ
  absent : Fin nb
  recv (coin : Fin nk) (cell : ℕ) (s : Bool) : Fin na → Fin nb
  use (coin : Fin nk) (cell : ℕ) (s : Bool) : Fin na → Fin na → Bool
  send : Fin no → Fin (M.D + 2) → (Fin (M.D + 1) → Fin nb) → Fin na
  on : Fin no → (Fin (M.D + 2) → Fin nb) → Bool

variable {M C} (A : Alg M C) {α : Type} [MeasurableSpace α]

structure Alg.Valid : Prop where
  damp_mem : A.damp ∈ stdSimplex ℝ _
  offer_meas : Measurable A.offer
  offer_mem : ∀ Y s z, A.offer Y s z ∈ stdSimplex ℝ _
  init_meas : Measurable A.init
  init_mem : ∀ y s, A.init y s ∈ stdSimplex ℝ _
  use_symm : ∀ c i s a a', A.use c i s a a' = A.use c i s a' a
  take : ∀ o l, ∃ J : Finset (Fin (M.D + 2)), #J ≤ 2 * (A.on o l).toNat ∧ ∀ j c i s a,
    l j = A.recv c i s a → A.use c i s (A.send o j (j.removeNth l)) a → j ∈ J

def Alg.coin (H : Fin A.nk → ℝ) : ℝ := ∑ c, A.damp c * H c

/-- The mean of `H bit letter` on a half-edge with laws `Q bit`, if the other side's message is `γ`. -/
def feel (Q : Bool → Measure (ℝ × α)) (γ : ℝ) (H : Bool → α → ℝ) : ℝ :=
  ∑ s, ∫ x, (γ * x.1) ^ s.toNat / (1 + γ * x.1) * H s x.2 ∂Q s

/-- The weight of a city of degree `k`. -/
def degW (δ Y : ℝ) (off : Bool) (k : ℕ) : ℝ :=
  if off then (if k = 0 then Y else 0) else if k ≤ 2 then δ ^ (2 - k) else 0

/-- The mean of `H letters` in a city with partner `Y`, `m` inputs of law `Q` and a further input `γ`,
on the event that the planted bits of the partner and of `γ` are `off` and `s`. -/
def gibbs (δ : ℝ) (Q : Bool → Measure (ℝ × α)) (Y γ : ℝ) (off s : Bool) (H : (Fin m → α) → ℝ) : ℝ :=
  ∑ b : Fin m → Bool, ∫ x, degW δ Y off (s.toNat + ∑ i, (b i).toNat) * γ ^ s.toNat *
    (∏ i, (x i).1 ^ (b i).toNat) / (onY δ (fun i => (x i).1) + Y + γ * (∑ i, (x i).1 + δ)) *
    H (fun i => (x i).2) ∂Measure.pi fun i => Q (b i)

/-- `Q k` and `O k` are the laws of an input and of an output, with their letters in rounds `k`
and `k + 1`. -/
structure Run (Q : ℕ → Bool → Measure (ℝ × Fin A.nb × Fin A.nb))
    (O : ℕ → Bool → Measure (ℝ × Fin A.na × Fin A.na)) : Prop where
  map_Q : ∀ k s, (Q k s).map Prod.fst = M.μ
  map_O : ∀ k s, (O k s).map Prod.fst = M.ν
  start : ∀ γ ≥ 0, ∀ H : Bool → Fin A.nb → ℝ, feel (Q 0) γ (fun s l => H s l.1) =
    ∑ s, ∫ y, (γ * y) ^ s.toNat / (1 + γ * y) * ∑ l, A.init y s l * H s l ∂M.μ
  shift : ∀ γ ≥ 0, ∀ H : Bool → Fin A.nb → ℝ,
    feel (Q 0) γ (fun s l => H s l.2) = feel (Q 1) γ fun s l => H s l.1
  city : ∀ k, ∀ γ ≥ 0, ∀ H, feel (O k) γ H =
    ∫ Y, ∑ off, ∑ z, ∑ o, C.tag Y off z * A.offer Y off z o * ∑ s, gibbs M.δ (Q k) Y γ off s
      (fun l => (∑ j, H s (A.send o j (Prod.fst ∘ l), A.send o j (Prod.snd ∘ l))) / (M.D + 2)) ∂lawY M
  road : ∀ k, ∀ γ ≥ 0, ∀ H, (∀ s, H s (A.absent, A.absent) = 0) → (M.D + 2) * feel (Q k.succ) γ H =
    M.along fun i w => A.coin fun c => feel (O k) (γ * w) fun s a =>
      H s (A.recv c i s a.1, A.recv c i s a.2)

/-- Missing roads cost `lam`, and cities that are on in excess of their quota `2 lam`. -/
def worth (Q : Bool → Measure (ℝ × Fin A.nb × Fin A.nb))
    (O : Bool → Measure (ℝ × Fin A.na × Fin A.na)) : ℝ :=
  M.lam + M.along (fun i w => ((i + 1 / 2) * M.Δ / 2 - M.lam) * A.coin fun c =>
    ∑ s, ∫ x, ∫ x', (w * x.1 * x'.1) ^ s.toNat / (1 + w * x.1 * x'.1) *
      (A.use c i s x.2.1 x'.2.1).toNat ∂O s ∂O s) +
  4 * M.lam * ∑ z, ∫ Y, max 0 (∑ off, ∑ o, C.tag Y off z * A.offer Y off z o *
    gibbs M.δ Q Y 0 off false fun l => (A.on o (Prod.fst ∘ l)).toNat - (!off).toNat) ∂lawY M

def Achieves (U : ℝ) : Prop := ∀ Q O, Run A Q O → ∀ ε > 0, ∃ k,
  worth A (Q (k + 1)) (O k) ≤ U + ε ∧ feel (O k) 1 (fun _ a => if a.1 = a.2 then 0 else 1) ≤ ε

end

end GT.Half

end

section -- Alg.Spec


/-! Min-sum on a lattice: what its analysis needs from the numerics. See notes/helper3.md. -/

namespace GT.Lev
open MeasureTheory Finset DE Half Real

noncomputable section

/-- Inputs have levels `0, …, n`. On each slot a city sends the highest level that it would reject. -/
structure Rule where
  (n no nk : ℕ)
  /-- A city with offer `o` takes its two best inputs if their levels have `need o b ≤ b'`. -/
  need : (o b : ℕ) → ℕ
  damp : (c : ℕ) → ℝ
  /-- The end that sends `a` accepts a road with coin `c` and bit `s` if its cell is below `reach c s a a'`. -/
  reach : (c : ℕ) → (s : Bool) → (a a' : ℕ) → ℕ
  /-- Tickets are offers. This is a quadrature rule for their joint law with `Y`. -/
  atom : (off : Bool) → (o i : ℕ) → ℝ

def Rule.extra (R : Rule) (off : Bool) (Φ : ℝ → ℕ → ℝ) : ℝ := ∑ o ∈ range R.no, ∑ i ∈ range 520,
  R.atom off o i * (Φ (exp (i / 10 - 32)) o - Φ (exp (i / 10 - 32)) off.toNat) / 2

/-- Upper (`σ = true`) and lower bounds for the inputs of level at least `b`, and the outputs that accept it. -/
structure Box extends Rule where
  M : Model
  N : ℕ
  (y p : ℕ → ℝ)
  G : (σ : Bool) → (b : ℕ) → (s : Bool) → (i : ℕ) → ℝ
  out : (σ : Bool) → (b : ℕ) → (s : Bool) → (γ : ℝ) → ℝ
  init : (b : ℕ) → (s : Bool) → (y : ℝ) → ℝ
  (K ε : ℝ)

abbrev Poly := AddMonoidAlgebra ℝ (Multiset (ℕ × Bool))

/-- The mean of `(u x + (1 - u) y) ^ m` over `u ∈ [0, 1]`. -/
def tie (m : ℕ) (x y : Poly) : Poly := (m + 1 : ℝ)⁻¹ • ∑ j ∈ range (m + 1), x ^ j * y ^ (m - j)

def bit (s : Bool) (γ y : ℝ) : ℝ := (γ * y) ^ s.toNat / (1 + γ * y)

def sgn (σ : Bool) : ℝ := if σ then 1 else -1

def slack (γ : ℝ) : ℝ := 1 + γ ^ (0.41 : ℝ) / 300 + min (γ⁻¹ ^ (0.41 : ℝ)) 2e6 / 40

def rate (M : Model) (f : ℝ → ℝ) : ℝ := (M.D + 2) * ∫ y, f y ∂M.μ

def Tame (Λ : (ℝ → ℝ) → ℝ) : Prop :=
  Λ (min · (exp 42) ^ (0.41 : ℝ)) ≤ 3 ∧
    ∀ k : ℕ, k < 100 → 0.51 * k - 0.25 ≤ Λ fun y => if exp (-k) ≤ y then 1 else 0

def mix (n : ℕ) (τ c : ℕ → ℝ) (s : ℕ) (Y : ℝ) : ℝ := ∑ t ∈ range n, c t * (Y ^ s * exp (-(τ t * Y)))

def deficit (n : ℕ) (τ : ℕ → ℝ) (all : ℕ → ℕ → ℝ) (Y : ℝ) : ℝ := 1 + 1e-15 - ∑ s ∈ range 2, mix n τ (all s) s Y

namespace Box

variable (B : Box)

def dot (g : ℕ → ℝ) (f : ℝ → ℝ) : ℝ := ∑ i ∈ range B.N, g i * f (B.y i)

def eval (Y γ : ℝ) (off s : Bool) (P : Poly) : ℝ := P.coeff.sum fun x c =>
  let y := x.map (B.y ·.1)
  c * (degW B.M.δ Y off (s.toNat + (x.map (·.2.toNat)).sum) * γ ^ s.toNat *
    (x.map fun a => B.y a.1 ^ a.2.toNat).prod / (y.esymm 2 + B.M.δ * y.sum + B.M.δ ^ 2 + Y + γ * (y.sum + B.M.δ)))

def lin (g : Bool → ℕ → ℝ) : Poly := ∑ s, ∑ i ∈ range B.N, .single {(i, s)} (g s i / (B.M.D + 2))

def all : Poly := B.lin fun _ => B.p

/-- A pinned city has the offer `off.toNat`. -/
def mean (Φ : Bool → ℝ → ℕ → ℝ) : ℝ := ∑ off, (B.extra off (Φ off) +
  (B.lin (fun s i => if s then 0 else B.p i) ^ (B.M.D + 2)).coeff.sum fun x c =>
    let y := x.map (B.y ·.1)
    c * Φ off (y.esymm 2 + B.M.δ * y.sum + B.M.δ ^ 2) off.toNat)

def below (σ : Bool) (b : ℕ) : Poly := B.all - B.lin (B.G σ b)

def accept (σ : Bool) (o b : ℕ) : Poly :=
  let D := B.M.D
  let T m := tie m (B.below (!σ) (b + 1)) (B.below (!σ) b)
  if B.n < b then B.all ^ (D + 1)
  else if b < B.need o b then (D + 1) * B.lin (B.G σ (B.need o b)) * T D
  else (D + 1) * B.all * T D - D * T (D + 1) - B.below σ (B.need o b) ^ (D + 1)

/-- The city stays off. Its second best level is `b`. -/
def idle (σ : Bool) (o : ℕ) : Poly := ∑ b ∈ range (B.n + 1) with b < B.need o b,
  let J x := x ^ (B.M.D + 2) + (B.M.D + 2) * (B.below σ (B.need o b) - x) * x ^ (B.M.D + 1)
  J (B.below σ (b + 1)) - J (B.below σ b)

/-- `Q b` is about the levels above `b`. -/
def Holds (Q : ℕ → Bool → ℝ → ℝ) : Prop := ∀ σ s, ∀ b < B.n, ∀ γ ∈ Set.Ioc 0 (exp 100),
  sgn σ * (Q b s γ - B.dot (B.G σ (b + 1) s) (bit s γ)) ≤ B.ε * slack γ

structure Fits : Prop where
  ε_ge : 1e-18 ≤ B.ε
  y_nonneg : ∀ i, 0 ≤ B.y i
  sum_p : ∑ i ∈ range B.N, B.p i = B.M.D + 2
  G_zero : ∀ σ s, B.G σ 0 s = B.p
  G_top : ∀ σ, B.G σ (B.n + 1) = 0
  G_le : ∀ σ s, ∀ b ≤ B.n, ∀ i < B.N, B.G σ (b + 1) s i ≤ B.G σ b s i ∧ B.G σ b s i ≤ B.K * B.G (!σ) b s i
  tame : Tame (rate B.M) ∧ Tame (B.dot B.p)
  marg : ∀ γ ∈ Set.Ioc 0 (exp 100), |rate B.M (bit true γ) - B.dot B.p (bit true γ)| ≤ B.ε
  init_meas : ∀ b s, Measurable (B.init b s)
  init_le : ∀ s y, B.init 0 s y = 1 ∧ B.init (B.n + 1) s y = 0 ∧ ∀ b ≤ B.n, B.init (b + 1) s y ≤ B.init b s y
  start : B.Holds fun b s γ => rate B.M fun y => bit s γ y * B.init (b + 1) s y
  cont : ∀ σ b s, ContinuousOn (B.out σ b s) (Set.Ioi 0)
  city : ∀ σ s, ∀ b ≤ B.n, ∀ γ ∈ Set.Ioc 0 (exp 100),
    100 * B.K * B.ε ≤ sgn σ * (B.out σ (b + 1) s γ - B.mean fun off Y o => B.eval Y γ off s (B.accept σ o (b + 1)))
  road : ∀ σ s, ∀ b < B.n, ∀ γ ∈ Set.Ioc 0 (exp 100),
    sgn σ * (∑ c ∈ range B.nk, B.damp c * (∑ a ∈ range (B.n + 1),
      ∫ ξ in B.reach c s b (a + 1) * B.M.Δ..B.reach c s b a * B.M.Δ, B.out σ (a + 1) s (γ * B.M.w ξ)) -
        B.dot (B.G σ (b + 1) s) (bit s γ)) ≤ B.ε * slack γ

def stuck : ℝ := B.mean fun s Y _ => cond s 0 (B.eval Y 0 false false (B.idle false 0))

structure Tables (nt nf : ℕ) (τ f : ℕ → ℝ) (out idle : ℕ → ℕ → ℕ → ℕ → ℝ) (cell : ℕ → ℕ → ℕ → ℕ → ℕ → ℝ)
    (all : ℕ → ℕ → ℝ) (err loss : ℝ) : Prop where
  out_le : ∀ σ s, ∀ b ≤ B.n, ∀ γ ∈ Set.Ioc 0 (exp 100),
    sgn σ * (B.out σ (b + 1) s γ - ∑ k ∈ range nf, out σ.toNat b s.toNat k * bit s γ (f k)) ≤ err * (1 + γ ^ (0.41 : ℝ) / 300)
  cell_le : ∀ σ s, ∀ b ≤ B.n, ∀ k < nf, ∀ i < B.M.np,
    sgn σ * ∫ ξ in i * B.M.Δ..(i + 1) * B.M.Δ, B.out σ (b + 1) s (f k * B.M.w ξ) ≤ sgn σ * cell σ.toNat b s.toNat k i
  idle_eq : ∀ σ s, ∀ o < B.no, ∀ Y > 0,
    |B.eval Y 0 s false (B.idle σ o) - mix nt τ (idle σ.toNat o s.toNat) s.toNat Y| ≤ deficit nt τ all Y
  all_eq : ∀ Y > 0, |B.eval Y 0 true false (B.all ^ (B.M.D + 2)) - mix nt τ (all 1) 1 Y| ≤ deficit nt τ all Y
  le_loss : 2 * B.stuck + 464 * B.K * B.ε ≤ loss

-- Left out here: 6 repetitive declarations (deg, Feasible, penCost, …, penValue).
end Box
end
end GT.Lev
namespace GT.Cut
open Finset
open scoped BigOperators
noncomputable section

/-- A tag on a half-edge, or an edge between two. With labels instead of half-edges, its kind. -/
inductive Item (T V α : Type)
  | tag (u : T) (h : α)
  | edge (v : V) (h h' : α)
  deriving DecidableEq

/-- The slot `none` is for the partner. -/
abbrev Slot (N : ℕ) := Option (Fin N)

abbrev Half (N n : ℕ) := Fin n × Slot N

/-- The visible instance. -/
abbrev Gr (T V : Type) (N n : ℕ) := Finset (Item T V (Half N n))

abbrev Conf (S T V : Type) (N n : ℕ) := (Fin n → S) × Gr T V N n

variable {S T V α : Type} {N n : ℕ}

def Item.equiv : T × α ⊕ V × α × α ≃ Item T V α where
  toFun | .inl p => tag p.1 p.2 | .inr p => edge p.1 p.2.1 p.2.2
  invFun | tag u h => .inl (u, h) | edge v h h' => .inr (v, h, h')
  left_inv x := by cases x <;> rfl
  right_inv x := by cases x <;> rfl

instance Item.fintype [Fintype T] [Fintype V] [Fintype α] : Fintype (Item T V α) := .ofEquiv _ Item.equiv

theorem sum_item [Fintype T] [Fintype V] [Fintype α] (f : Item T V α → ℝ) :
    ∑ x, f x = ∑ u, ∑ h, f (.tag u h) + ∑ v, ∑ h, ∑ h', f (.edge v h h') := by
  simp only [← Item.equiv.sum_comp, Fintype.sum_sum_type, Fintype.sum_prod_type]
  --> ⊢ ∑ x, ∑ y, f (Item.equiv (Sum.inl (x, y))) + ∑ x, ∑ x_1, ∑ y, f (Item.equiv (Sum.inr (x, x_1, y))) = …
  rfl

def Item.fst : Item T V α → α
  | tag _ h | edge _ h _ => h

def ends : Item T V α → Multiset α
  | .tag _ h => h ::ₘ 0
  | .edge _ h h' => h' ::ₘ h ::ₘ 0

theorem fst_mem_ends (x : Item T V α) : x.fst ∈ ends x := by cases x <;> simp [ends, Item.fst]

def used (G : Gr T V N n) : Multiset (Half N n) := ∑ x ∈ G, ends x

theorem fst_mem_used {G : Gr T V N n} {x} (h : x ∈ G) : x.fst ∈ used G :=
  Multiset.mem_sum.2 ⟨x, h, fst_mem_ends x⟩

theorem notMem_of_ends {G : Gr T V N n} {x a} (h : a ∉ used G) (ha : a ∈ ends x) : x ∉ G :=
  fun hx => h (Multiset.mem_sum.2 ⟨x, hx, ha⟩)

theorem eq_of_ends {G : Gr T V N n} (h : (used G).Nodup) {x y a} (hx : x ∈ G) (hy : y ∈ G) (h1 : a ∈ ends x)
    (h2 : a ∈ ends y) : x = y := by
  classical
  rw [used, ← sum_erase_add _ _ hy] at h
  --> h : (∑ x ∈ erase G y, ends x + ends y).Nodup
  exact by_contra fun e => Multiset.disjoint_left.1 (Multiset.disjoint_of_nodup_add h)
    (Multiset.mem_sum.2 ⟨x, mem_erase.2 ⟨e, hx⟩, h1⟩) h2

theorem sum_used (G : Gr T V N n) (g : Half N n → ℝ) :
    ((used G).map g).sum = ∑ x ∈ G, ((ends x).map g).sum :=
  map_sum (Multiset.sumAddMonoidHom.comp (Multiset.mapAddMonoidHom g)) _ _

theorem card_le_of_nodup {G : Gr T V N n} (h : (used G).Nodup) : #G ≤ n * (N + 1) := by
  refine le_trans ?_ ((show (used G).card ≤ _ from card_le_univ ⟨_, h⟩).trans (by simp))
  --> ⊢ #G ≤ (used G).card
  rw [used, Multiset.card_sum, card_eq_sum_ones]
  --> ⊢ ∑ x ∈ G, 1 ≤ ∑ i ∈ G, (ends i).card
  exact sum_le_sum fun x _ => Multiset.card_pos_iff_exists_mem.2 ⟨_, fst_mem_ends x⟩

def lab (σ : Fin n → S) (h : Half N n) : S × Slot N := (σ h.1, h.2)

def kind (σ : Fin n → S) : Item T V (Half N n) → Item T V (S × Slot N)
  | .tag u h => .tag u (lab σ h)
  | .edge v h h' => .edge v (lab σ h) (lab σ h')

variable [DecidableEq S] {σ : Fin n → S} {U : Multiset (Half N n)} {s : S} {A : Finset (Slot N)}
  {l : S × Slot N} {C : ℝ}

/-- The stars of type `s` whose slots `A` are free. -/
def free (σ : Fin n → S) (U : Multiset (Half N n)) (s : S) (A : Finset (Slot N)) : Finset (Fin n) :=
  {i | σ i = s ∧ ∀ j ∈ A, (i, j) ∉ U}

theorem mem_free {i : Fin n} : i ∈ free σ U s A ↔ σ i = s ∧ ∀ j ∈ A, (i, j) ∉ U := mem_filter_univ i

theorem mem_free₁ {i : Fin n} {j : Slot N} : i ∈ free σ U s {j} ↔ σ i = s ∧ (i, j) ∉ U := by
  simp only [mem_free, mem_singleton, forall_eq]

theorem free_cons (h : Half N n) (l : S × Slot N) : free σ (h ::ₘ U) l.1 {l.2} =
    if lab σ h = l then (free σ U l.1 {l.2}).erase h.1 else free σ U l.1 {l.2} := by
  ext i
  --> i : Fin n  ⊢ i ∈ free σ (h ::ₘ U) l.1 {l.2} ↔ i ∈ …
  unfold lab
  --> ⊢ i ∈ free σ (h ::ₘ U) l.1 {l.2} ↔ i ∈ if (σ h.1, h.2) = l then (free σ U l.1 {l.2}).erase h.1 else free σ U l.1 {l.2}
  split_ifs <;> simp only [mem_erase, mem_free₁, Multiset.mem_cons] <;> grind

theorem free_cons_subset (σ : Fin n → S) (U) (h : Half N n) (l : S × Slot N) :
    free σ (h ::ₘ U) l.1 {l.2} ⊆ free σ U l.1 {l.2} ∧
      #(free σ U l.1 {l.2}) ≤ #(free σ (h ::ₘ U) l.1 {l.2}) + 1 := by
  rw [free_cons]
  --> ⊢ (if lab σ h = l then (free σ U l.1 {l.2}).erase h.1 else free σ U l.1 {l.2}) ⊆ free σ U l.1 {l.2} ∧ #(free σ U l.1 {l.2}) ≤ #(if lab σ h = l then (free σ U l.1 {l.2}).erase h.1 else free σ U l.1 {l.2}) + 1
  split_ifs
  --> h✝ : lab σ h = l
  --> ⊢ (free σ U l.1 {l.2}).erase h.1 ⊆ free σ U l.1 {l.2} ∧ #(free σ U l.1 {l.2}) ≤ #((free σ U l.1 {l.2}).erase h.1) + 1
  exacts [⟨erase_subset _ _, tsub_le_iff_right.1 pred_card_le_card_erase⟩, ⟨subset_rfl, le_self_add⟩]

theorem card_free_cons {h : Half N n} (hU : h ∉ U) (l : S × Slot N) :
    #(free σ U l.1 {l.2}) = #(free σ (h ::ₘ U) l.1 {l.2}) + if lab σ h = l then 1 else 0 := by
  rw [free_cons]
  --> ⊢ #(free σ U l.1 {l.2}) = #(if lab σ h = l then (free σ U l.1 {l.2}).erase h.1 else free σ U l.1 {l.2}) + if lab σ h = l then 1 else 0
  split_ifs with hl
  --> hl : lab σ h = l  ⊢ #(free σ U l.1 {l.2}) = #((free σ U l.1 {l.2}).erase h.1) + 1
  exacts [(card_erase_add_one (hl ▸ mem_free₁.2 ⟨rfl, hU⟩)).symm, rfl]

/-- The mean of `g` over the free half-edges with label `l`. -/
def pick (σ : Fin n → S) (U : Multiset (Half N n)) (l : S × Slot N) (g : Half N n → ℝ) : ℝ :=
  𝔼 i ∈ free σ U l.1 {l.2}, g (i, l.2)

theorem pick_le {g : Half N n → ℝ} (hC : 0 ≤ C) (h : ∀ h ∉ U, lab σ h = l → g h ≤ C) :
    pick σ U l g ≤ C := by
  rcases (free σ U l.1 {l.2}).eq_empty_or_nonempty with h0 | h0
  --> h0 : free σ U l.1 {l.2} = ∅
  · rwa [pick, h0, expect_empty]
  --> h0 : (free σ U l.1 {l.2}).Nonempty
  · exact expect_le h0 fun i hi => h _ (mem_free₁.1 hi).2 (Prod.ext (mem_free₁.1 hi).1 rfl)

theorem abs_pick_le {g : Half N n → ℝ} (h : ∀ h, |g h| ≤ C) : |pick σ U l g| ≤ |C| :=
  (abs_expect_le _ _).trans
    (pick_le (g := fun h => |g h|) (abs_nonneg C) fun a _ _ => (h a).trans (le_abs_self C))

/-- The mean of `g` over the places for a new item of a given kind. -/
def put (ω : Conf S T V N n) (k : Item T V (S × Slot N)) (g : Item T V (Half N n) → ℝ) : ℝ :=
  match k with
  | .tag u l => pick ω.1 (used ω.2) l fun h => g (.tag u h)
  | .edge v l l' => pick ω.1 (used ω.2) l fun h => pick ω.1 (h ::ₘ used ω.2) l' fun h' => g (.edge v h h')

variable {ω : Conf S T V N n} {k : Item T V (S × Slot N)} {g g' : Item T V (Half N n) → ℝ}

theorem put_mul (c : ℝ) : put ω k (fun x => c * g x) = c * put ω k g := by
  cases k <;> simp only [put, pick, mul_expect]

theorem put_sub : put ω k (fun x => g x - g' x) = put ω k g - put ω k g' := by
  cases k <;> simp only [put, pick, expect_sub_distrib]

theorem put_le (hC : 0 ≤ C) (H : ∀ x ∉ ω.2, kind ω.1 x = k → g x ≤ C) : put ω k g ≤ C := by
  cases k <;> rw [put] <;> refine pick_le hC fun h h1 h2 => ?_
  --> u✝ : T;  h✝ : S × Slot N;  H : ∀ x ∉ ω.2, kind ω.1 x = Item.tag u✝ h✝ → g x ≤ C;  h : Half N n
  --> h1 : h ∉ used ω.2;  h2 : lab ω.1 h = h✝  ⊢ g (Item.tag u✝ h) ≤ C
  · exact H _ (fun h => h1 (fst_mem_used h)) (by rw [kind, h2])
  --> v✝ : V;  h✝ h'✝ : S × Slot N;  H : ∀ x ∉ ω.2, kind ω.1 x = Item.edge v✝ h✝ h'✝ → g x ≤ C
  --> h : Half N n;  h1 : h ∉ used ω.2;  h2 : lab ω.1 h = h✝
  --> ⊢ (pick ω.1 (h ::ₘ used ω.2) h'✝ fun h' => g (Item.edge v✝ h h')) ≤ C
  · exact pick_le hC fun h' _ h3 => H _ (fun h => h1 (fst_mem_used h)) (by rw [kind, h2, h3])

theorem put_congr (H : ∀ x ∉ ω.2, kind ω.1 x = k → g x = g' x) : put ω k g = put ω k g' := by
  refine le_antisymm ?_ ?_ <;> rw [← sub_nonpos, ← put_sub] <;>
    exact put_le le_rfl fun x h h' => by rw [H x h h', sub_self]

theorem abs_put_le (H : ∀ x, |g x| ≤ C) : |put ω k g| ≤ |C| := by
  cases k <;> rw [put]
  --> u✝ : T;  h✝ : S × Slot N  ⊢ |pick ω.1 (used ω.2) h✝ fun h => g (Item.tag u✝ h)| ≤ |C|
  exacts [abs_pick_le fun _ => H _, (abs_pick_le fun _ => abs_pick_le fun _ => H _).trans_eq (abs_abs C)]

theorem put_const (H : ∀ l ∈ ends k, 2 ≤ #(free ω.1 (used ω.2) l.1 {l.2})) (c : ℝ) :
    put ω k (fun _ => c) = c := by
  have h1 := card_pos.1 (two_pos.trans_le (H _ (fst_mem_ends k)))
  --> h1 : (free ω.1 (used ω.2) k.fst.1 {k.fst.2}).Nonempty
  rcases k with _ | ⟨v, l, l'⟩
  --> u✝ : T;  h✝ : S × Slot N;  H : ∀ l ∈ ends (Item.tag u✝ h✝), 2 ≤ #(free ω.1 (used ω.2) l.1 {l.2})
  --> h1 : (free ω.1 (used ω.2) (Item.tag u✝ h✝).fst.1 {(Item.tag u✝ h✝).fst.2}).Nonempty
  --> ⊢ (put ω (Item.tag u✝ h✝) fun x => c) = c
  · exact expect_const h1 c
  --> v : V;  l l' : S × Slot N
  --> H : ∀ l_1 ∈ ends (Item.edge v l l'), 2 ≤ #(free ω.1 (used ω.2) l_1.1 {l_1.2})
  --> h1 : (free ω.1 (used ω.2) (Item.edge v l l').fst.1 {(Item.edge v l l').fst.2}).Nonempty
  --> ⊢ (put ω (Item.edge v l l') fun x => c) = c
  exact (expect_congr rfl fun i _ => expect_const (card_pos.1 (Nat.le_of_succ_le_succ
    ((H l' (by simp [ends])).trans (free_cons_subset _ _ (i, l.2) _).2))) c).trans (expect_const h1 c)

variable [Fintype S]

/-- The probability that successive picks give the half-edges `U`. -/
def chance (σ : Fin n → S) (U : Multiset (Half N n)) : ℝ :=
  if U.Nodup then ∏ l : S × Slot N,
    ((#(free σ U l.1 {l.2})).factorial / (#(free σ 0 l.1 {l.2})).factorial : ℝ) else 0

theorem chance_cons (h : Half N n) : chance σ (h ::ₘ U) =
    if h ∉ U then chance σ U / #(free σ U (σ h.1) {h.2}) else 0 := by
  simp only [chance, Multiset.nodup_cons, ite_and]
  --> ⊢ (if h ∉ U then if U.Nodup then ∏ l, ↑(#(free σ (h ::ₘ U) l.1 {l.2})).factorial / ↑(#(free σ 0 l.1 {l.2})).factorial else 0 else 0) = if h ∉ U then (if U.Nodup then ∏ l, ↑(#(free σ U l.1 {l.2})).factorial / ↑(#(free σ 0 l.1 {l.2})).factorial else 0) / ↑(#(free σ U (σ h.1) {h.2})) else 0
  refine ite_congr rfl (fun hU => ?_) fun _ => rfl
  --> hU : h ∉ U  ⊢ (if U.Nodup then … else 0) = …
  rw [ite_div, zero_div]
  --> ⊢ … = if U.Nodup then (∏ l, …) / ↑(#(free σ U (σ h.1) {h.2})) else 0
  refine if_congr .rfl (Eq.trans ?_ (congrArg _
    (Fintype.prod_ite_eq (lab σ h) fun l => (#(free σ U l.1 {l.2}) : ℝ)))) rfl
  --> ⊢ … = … / ∏ j, if lab σ h = j then ↑(#(free σ U j.1 {j.2})) else 1
  rw [← prod_div_distrib]
  --> ⊢ … = ∏ x, ↑(#(free σ U x.1 {x.2})).factorial / ↑(#(free σ 0 x.1 {x.2})).factorial / if lab σ h = x then ↑(#(free σ U x.1 {x.2})) else 1
  refine prod_congr rfl fun l _ => ?_
  --> l : S × Slot N;  x✝ : l ∈ univ
  --> ⊢ … = ↑(#(free σ U l.1 {l.2})).factorial / ↑(#(free σ 0 l.1 {l.2})).factorial / if lab σ h = l then ↑(#(free σ U l.1 {l.2})) else 1
  rw [card_free_cons hU]
  --> ⊢ … = ↑(#(free σ (h ::ₘ U) l.1 {l.2}) + if lab σ h = l then 1 else 0).factorial / ↑(#(free σ 0 l.1 {l.2})).factorial / if lab σ h = l then ↑(#(free σ (h ::ₘ U) l.1 {l.2}) + if lab σ h = l then 1 else 0) else 1
  split_ifs
  --> h✝ : lab σ h = l
  --> ⊢ … = ↑(#(free σ (h ::ₘ U) l.1 {l.2}) + 1).factorial / ↑(#(free σ 0 l.1 {l.2})).factorial / ↑(#(free σ (h ::ₘ U) l.1 {l.2}) + 1)
  · rw [Nat.factorial_succ, Nat.cast_mul]
    --> ⊢ … = … * ↑(#(free σ (h ::ₘ U) l.1 {l.2})).factorial / ↑(#(free σ 0 l.1 {l.2})).factorial / ↑(#(free σ (h ::ₘ U) l.1 {l.2}) + 1)
    field_simp
  --> h✝ : ¬lab σ h = l
  --> ⊢ … = ↑(#(free σ (h ::ₘ U) l.1 {l.2}) + 0).factorial / ↑(#(free σ 0 l.1 {l.2})).factorial / 1
  · exact (div_one _).symm

theorem sum_chance_cons (g : S × Slot N → Half N n → ℝ) :
    ∑ h, chance σ (h ::ₘ U) * g (lab σ h) h = chance σ U * ∑ l, pick σ U l (g l) := by
  simp only [pick, expect_eq_sum_div_card, sum_div, mul_sum]
  --> ⊢ … = ∑ x, ∑ i ∈ free σ U x.1 {x.2}, chance σ U * (g x (i, x.2) / ↑(#(free σ U x.1 {x.2})))
  rw [Fintype.sum_prod_type_right, Fintype.sum_prod_type_right (α₁ := S)]
  --> ⊢ ∑ y, ∑ x, chance σ ((x, y) ::ₘ U) * g (lab σ (x, y)) (x, y) = ∑ y, ∑ x, ∑ i ∈ free σ U (x, y).1 {(x, y).2}, chance σ U * (g (x, y) (i, (x, y).2) / ↑(#(free σ U (x, y).1 {(x, y).2})))
  refine sum_congr rfl fun j _ => ?_
  --> j : Slot N;  x✝ : j ∈ univ
  --> ⊢ ∑ x, chance σ ((x, j) ::ₘ U) * g (lab σ (x, j)) (x, j) = ∑ x, ∑ i ∈ free σ U (x, j).1 {(x, j).2}, chance σ U * (g (x, j) (i, (x, j).2) / ↑(#(free σ U (x, j).1 {(x, j).2})))
  rw [sum_comm' (t' := {i | (i, j) ∉ U}) (s' := fun i => {σ i}) (by simp [mem_free₁, eq_comm]),
    sum_filter]
  --> ⊢ … = ∑ a, if (a, j) ∉ U then ∑ x ∈ {σ a}, chance σ U * (g (x, j) (a, (x, j).2) / ↑(#(free σ U (x, j).1 {(x, j).2}))) else 0
  simp only [chance_cons, sum_singleton, ite_mul, zero_mul, lab, div_mul_eq_mul_div, mul_div_assoc]

variable [Fintype T] [Fintype V]

theorem sum_chance_ends (g : Item T V (S × Slot N) → Item T V (Half N n) → ℝ) :
    ∑ x, chance ω.1 (ends x + used ω.2) * g (kind ω.1 x) x =
      chance ω.1 (used ω.2) * ∑ k, put ω k (g k) := by
  rw [sum_item, sum_item, mul_add, mul_sum, mul_sum]
  --> ⊢ ∑ u, ∑ h, chance ω.1 (ends (Item.tag u h) + used ω.2) * g (kind ω.1 (Item.tag u h)) (Item.tag u h) + ∑ v, ∑ h, ∑ h', chance ω.1 (ends (Item.edge v h h') + used ω.2) * g (kind ω.1 (Item.edge v h h')) (Item.edge v h h') = ∑ i, chance ω.1 (used ω.2) * ∑ h, put ω (Item.tag i h) (g (Item.tag i h)) + ∑ i, chance ω.1 (used ω.2) * ∑ h, ∑ h', put ω (Item.edge i h h') (g (Item.edge i h h'))
  simp only [ends, kind, Multiset.cons_add, zero_add]
  --> ⊢ ∑ x, ∑ h, chance ω.1 (h ::ₘ used ω.2) * g (Item.tag x (lab ω.1 h)) (Item.tag x h) + ∑ x, ∑ x_1, ∑ h', chance ω.1 (h' ::ₘ x_1 ::ₘ used ω.2) * g (Item.edge x (lab ω.1 x_1) (lab ω.1 h')) (Item.edge x x_1 h') = …
  refine congrArg₂ _ (sum_congr rfl fun u _ => sum_chance_cons fun l h => g (.tag u l) (.tag u h))
    (sum_congr rfl fun v _ => ?_)
  --> v : V;  x✝ : v ∈ univ
  --> ⊢ ∑ x, ∑ h', chance ω.1 (h' ::ₘ x ::ₘ used ω.2) * g (Item.edge v (lab ω.1 x) (lab ω.1 h')) (Item.edge v x h') = chance ω.1 (used ω.2) * ∑ h, ∑ h', put ω (Item.edge v h h') (g (Item.edge v h h'))
  simp only [fun h => sum_chance_cons (σ := ω.1) (U := h ::ₘ used ω.2)
    fun l' h' => g (.edge v (lab ω.1 h) l') (.edge v h h')]
  --> ⊢ (∑ x, chance ω.1 (x ::ₘ used ω.2) * ∑ l, pick ω.1 (x ::ₘ used ω.2) l fun h' => g (Item.edge v (lab ω.1 x) l) (Item.edge v x h')) = …
  refine (sum_chance_cons fun l h => ∑ l',
    pick ω.1 (h ::ₘ used ω.2) l' fun h' => g (.edge v l l') (.edge v h h')).trans ?_
  --> ⊢ (chance ω.1 (used ω.2) * ∑ l, pick ω.1 (used ω.2) l fun h => ∑ l', pick ω.1 (h ::ₘ used ω.2) l' fun h' => g (Item.edge v l l') (Item.edge v h h')) = …
  simp only [put, pick, expect_sum_comm]

def wt (π : S → ℝ) (μ : Item T V (S × Slot N) → ℝ) (ω : Conf S T V N n) : ℝ :=
  (∏ i, π (ω.1 i)) * chance ω.1 (used ω.2) *
    (Real.exp (-(n * ∑ k, μ k)) * ∏ x ∈ ω.2, n * μ (kind ω.1 x))

def ex (π : S → ℝ) (μ : Item T V (S × Slot N) → ℝ) (f : Conf S T V N n → ℝ) : ℝ := ∑ ω, wt π μ ω * f ω

variable {π : S → ℝ} {μ : Item T V (S × Slot N) → ℝ} {f f' : Conf S T V N n → ℝ}

theorem ex_add : ex π μ (fun ω => f ω + f' ω) = ex π μ f + ex π μ f' := by
  simp only [ex, mul_add, sum_add_distrib]

theorem ex_sub : ex π μ (fun ω => f ω - f' ω) = ex π μ f - ex π μ f' := by
  simp only [ex, mul_sub, sum_sub_distrib]

theorem ex_mul (c : ℝ) : ex π μ (fun ω => c * f ω) = c * ex π μ f := by
  simp only [ex, mul_sum, mul_left_comm]

theorem ex_sum {ι : Type*} (s : Finset ι) (f : ι → Conf S T V N n → ℝ) :
    ex π μ (fun ω => ∑ a ∈ s, f a ω) = ∑ a ∈ s, ex π μ (f a) := by
  simp only [ex, mul_sum]
  --> ⊢ ∑ x, ∑ i ∈ s, wt π μ x * f i x = ∑ a ∈ s, ∑ ω, wt π μ ω * f a ω
  exact sum_comm

structure Ok (π : S → ℝ) (μ : Item T V (S × Slot N) → ℝ) (ω : Conf S T V N n) : Prop where
  nodup : (used ω.2).Nodup
  ne : ∀ x ∈ ω.2, μ (kind ω.1 x) ≠ 0
  live : ∀ i, π (ω.1 i) ≠ 0

theorem ex_congr (h : ∀ ω, Ok π μ ω → f ω = f' ω) : ex π μ f = ex π μ f' := by
  refine sum_congr rfl fun ω _ => mul_eq_mul_left_iff.2 (or_iff_not_imp_right.2 fun H => h ω ?_)
  --> ω : Conf S T V N n;  x✝ : ω ∈ univ;  H : ¬wt π μ ω = 0  ⊢ Ok π μ ω
  simp only [wt, ← ne_eq, mul_ne_zero_iff, prod_ne_zero_iff, chance, ite_ne_right_iff] at H
  --> H : ((∀ a ∈ univ, π (ω.1 a) ≠ 0) ∧ (used ω.2).Nodup ∧ ∀ a ∈ univ, ↑(#(free ω.1 (used ω.2) a.1 {a.2})).factorial / ↑(#(free ω.1 0 a.1 {a.2})).factorial ≠ 0) ∧ Real.exp (-(↑n * ∑ k, μ k)) ≠ 0 ∧ ∀ a ∈ ω.2, ↑n ≠ 0 ∧ μ (kind ω.1 a) ≠ 0
  exact ⟨H.1.2.1, fun x hx => (H.2.2 x hx).2, fun i => H.1.1 i (mem_univ i)⟩

theorem ex_mono (hπ : ∀ s, 0 ≤ π s) (hμ : ∀ k, 0 ≤ μ k) (h : ∀ ω, Ok π μ ω → f ω ≤ f' ω) :
    ex π μ f ≤ ex π μ f' :=
  (ex_congr fun ω hω => min_eq_left (h ω hω)).ge.trans <| sum_le_sum fun ω _ =>
    mul_le_mul_of_nonneg_left (min_le_right _ _) <| mul_nonneg
      (mul_nonneg (prod_nonneg fun _ _ => hπ _) (ite_nonneg (by positivity) le_rfl))
      (mul_nonneg (Real.exp_nonneg _) (prod_nonneg fun _ _ => mul_nonneg n.cast_nonneg (hμ _)))

theorem ex_empty (f : Conf S T V N n → ℝ) :
    ex π (fun _ => 0) f = ∑ σ : Fin n → S, (∏ i, π (σ i)) * f (σ, ∅) := by
  rw [ex, Fintype.sum_prod_type]
  --> ⊢ ∑ x, ∑ y, wt π (fun x => 0) (x, y) * f (x, y) = ∑ σ, (∏ i, π (σ i)) * f (σ, ∅)
  refine sum_congr rfl fun σ _ => (Fintype.sum_eq_single ∅ fun G h => ?_).trans ?_
  --> σ : Fin n → S;  x✝ : σ ∈ univ;  G : Gr T V N n;  h : G ≠ ∅  ⊢ wt π (fun x => 0) (σ, G) * f (σ, G) = 0
  · simp [wt, h]
  --> σ : Fin n → S;  x✝ : σ ∈ univ  ⊢ wt π (fun x => 0) (σ, ∅) * f (σ, ∅) = (∏ i, π (σ i)) * f (σ, ∅)
  · simp [wt, chance, used, Nat.factorial_ne_zero]

theorem wt_swap {i i' : Fin n} (h : ∀ j, (i, j) ∉ used ω.2) (h' : ∀ j, (i', j) ∉ used ω.2) :
    wt π μ (ω.1 ∘ Equiv.swap i i', ω.2) = wt π μ ω := by
  have h1 (U) (h : ∀ j, (i, j) ∉ U) (h' : ∀ j, (i', j) ∉ U) (s) (j : Slot N) :
      #(free (ω.1 ∘ Equiv.swap i i') U s {j}) = #(free ω.1 U s {j}) :=
    card_equiv (Equiv.swap i i') fun a => by
      --> U : Multiset (Half N n);  h : ∀ (j : Slot N), (i, j) ∉ U;  h' : ∀ (j : Slot N), (i', j) ∉ U;  s : S
      --> j : Slot N;  a : Fin n
      --> ⊢ a ∈ free (ω.1 ∘ ⇑(Equiv.swap i i')) U s {j} ↔ (Equiv.swap i i') a ∈ free ω.1 U s {j}
      rw [mem_free₁, mem_free₁, Function.comp_apply, Equiv.swap_apply_def]
      --> ⊢ ω.1 (if a = i then i' else if a = i' then i else a) = s ∧ (a, j) ∉ U ↔ ω.1 (if a = i then i' else if a = i' then i else a) = s ∧ (if a = i then i' else if a = i' then i else a, j) ∉ U
      split_ifs with ha hb <;> simp only [*]
  have h2 (x) (hx : x ∈ ω.2) : kind (ω.1 ∘ Equiv.swap i i') x = kind ω.1 x := by
    have (a) (ha : a ∈ ends x) : Equiv.swap i i' a.1 = a.1 :=
      have : a ∈ used ω.2 := Multiset.mem_sum.2 ⟨x, hx, ha⟩
      Equiv.swap_apply_of_ne_of_ne (fun e => h a.2 (e ▸ this)) fun e => h' a.2 (e ▸ this)
    cases x <;> simp only [ends, Multiset.forall_mem_cons] at this <;>
      simp only [kind, lab, Function.comp_apply, this]
  simp +contextual only [wt, chance, h1 _ h h', h1 0 (by simp) (by simp), h2, Function.comp_apply,
    Equiv.prod_comp (Equiv.swap i i') fun i => π (ω.1 i)]

variable [DecidableEq T] [DecidableEq V]

abbrev add (ω : Conf S T V N n) (x : Item T V (Half N n)) : Conf S T V N n := (ω.1, insert x ω.2)

theorem mecke_aux (ν : Item T V (S × Slot N) → ℝ) (F : Conf S T V N n → Item T V (Half N n) → ℝ) :
    ∑ ω : Conf S T V N n, ∑ x ∈ ω.2, (∏ i, π (ω.1 i)) * Real.exp (-(n * ∑ k, μ k)) *
      (∏ y ∈ ω.2.erase x, n * μ (kind ω.1 y)) * (chance ω.1 (used ω.2) * (n * ν (kind ω.1 x) * F ω x)) =
      ex π μ fun ω => n * ∑ k, ν k * put ω k fun x => F (add ω x) x := by
  trans ∑ ω : Conf S T V N n, ∑ x ∈ ω.2ᶜ, (∏ i, π (ω.1 i)) * Real.exp (-(n * ∑ k, μ k)) *
      (∏ y ∈ ω.2, n * μ (kind ω.1 y)) *
        (chance ω.1 (ends x + used ω.2) * (n * ν (kind ω.1 x) * F (add ω x) x))
  --> ⊢ … = ∑ ω, ∑ x ∈ ω.2ᶜ, ((∏ i, π (ω.1 i)) * Real.exp (-(↑n * ∑ k, μ k)) * ∏ y ∈ ω.2, ↑n * μ (kind ω.1 y)) * (chance ω.1 (ends x + used ω.2) * (↑n * ν (kind ω.1 x) * F (add ω x) x))
  · rw [sum_sigma', sum_sigma']
    refine sum_nbij' (fun p => ⟨(p.1.1, p.1.2.erase p.2), p.2⟩) (fun p => ⟨add p.1 p.2, p.2⟩)
      (fun p _ => by simp) (fun p _ => by simp) (fun p h => ?_) (fun p h => ?_) fun p h => ?_ <;>
      replace h := (mem_sigma.1 h).2
    --> p : (_ : Conf S T V N n) × Item T V (Half N n);  h : p.snd ∈ p.fst.2
    --> ⊢ ⟨add ⟨(p.fst.1, erase p.fst.2 p.snd), p.snd⟩.fst ⟨(p.fst.1, erase p.fst.2 p.snd), p.snd⟩.snd, ⟨(p.fst.1, erase p.fst.2 p.snd), p.snd⟩.snd⟩ = p
    · simp only [add, insert_erase h]
    --> p : (_ : Conf S T V N n) × Item T V (Half N n);  h : p.snd ∈ p.fst.2ᶜ
    --> ⊢ ⟨(⟨add p.fst p.snd, p.snd⟩.fst.1, erase ⟨add p.fst p.snd, p.snd⟩.fst.2 ⟨add p.fst p.snd, p.snd⟩.snd), ⟨add p.fst p.snd, p.snd⟩.snd⟩ = p
    · simp only [erase_insert (mem_compl.1 h)]
    --> p : (_ : Conf S T V N n) × Item T V (Half N n);  h : p.snd ∈ p.fst.2  ⊢ (long)
    · simp only [add, insert_erase h, used, add_sum_erase _ _ h]
  --> ⊢ ∑ ω, ∑ x ∈ ω.2ᶜ, (… * ∏ y ∈ ω.2, ↑n * μ (kind ω.1 y)) * (chance ω.1 (ends x + used ω.2) * (↑n * ν (kind ω.1 x) * F (add ω x) x)) = …
  refine sum_congr rfl fun ω _ => ?_
  --> ω : Conf S T V N n;  x✝ : ω ∈ univ  ⊢ … = wt π μ ω * (fun ω => …) ω
  rw [← mul_sum, sum_subset (subset_univ ω.2ᶜ), sum_chance_ends fun k x => n * ν k * F (add ω x) x]
  --> ⊢ … * (chance ω.1 (used ω.2) * ∑ k, put ω k fun x => ↑n * ν k * F (add ω x) x) = …
  · simp only [mul_assoc, put_mul, ← mul_sum, wt]
    --> ⊢ (∏ i, π (ω.1 i)) * (Real.exp (-(↑n * ∑ k, μ k)) * ((∏ y ∈ ω.2, ↑n * μ (kind ω.1 y)) * (chance ω.1 (used ω.2) * (↑n * ∑ i, ν i * put ω i fun x => F (add ω x) x)))) = (∏ i, π (ω.1 i)) * (chance ω.1 (used ω.2) * (Real.exp (-(↑n * ∑ k, μ k)) * ((∏ y ∈ ω.2, ↑n * μ (kind ω.1 y)) * (↑n * ∑ i, ν i * put ω i fun x => F (add ω x) x))))
    ring
  --> ⊢ ∀ x ∈ univ, x ∉ ω.2ᶜ → chance ω.1 (ends x + used ω.2) * (↑n * ν (kind ω.1 x) * F (add ω x) x) = 0
  · intro x _ hx
    --> x : Item T V (Half N n);  a✝ : x ∈ univ;  hx : x ∉ ω.2ᶜ
    rw [chance, if_neg fun h => Multiset.disjoint_left.1 (Multiset.disjoint_of_nodup_add h)
      (fst_mem_ends x) (fst_mem_used (notMem_compl.1 hx)), zero_mul]

theorem mecke (F : Conf S T V N n → Item T V (Half N n) → ℝ) :
    ex π μ (fun ω => ∑ x ∈ ω.2, F ω x) = n * ∑ k, μ k * ex π μ fun ω => put ω k fun x => F (add ω x) x := by
  have := mecke_aux (π := π) (μ := μ) μ F
  --> this : ∑ ω, ∑ x ∈ ω.2, ((∏ i, π (ω.1 i)) * Real.exp (-(↑n * ∑ k, μ k)) * ∏ y ∈ erase ω.2 x, ↑n * μ (kind ω.1 y)) * (chance ω.1 (used ω.2) * (↑n * μ (kind ω.1 x) * F ω x)) = ex π μ fun ω => ↑n * ∑ k, μ k * put ω k fun x => F (add ω x) x
  simp only [ex_mul, ex_sum] at this
  --> this : … = ↑n * ∑ x, μ x * ex π μ fun ω => put ω x fun x => F (add ω x) x
  refine (sum_congr rfl fun ω _ => (mul_sum ..).trans (sum_congr rfl fun x hx => ?_)).trans this
  --> ω : Conf S T V N n;  x✝ : ω ∈ univ;  x : Item T V (Half N n);  hx : x ∈ ω.2
  --> ⊢ wt π μ ω * F ω x = ((∏ i, π (ω.1 i)) * Real.exp (-(↑n * ∑ k, μ k)) * ∏ y ∈ erase ω.2 x, ↑n * μ (kind ω.1 y)) * (chance ω.1 (used ω.2) * (↑n * μ (kind ω.1 x) * F ω x))
  rw [wt, ← mul_prod_erase _ _ hx]
  --> ⊢ (∏ i, π (ω.1 i)) * chance ω.1 (used ω.2) * (Real.exp (-(↑n * ∑ k, μ k)) * (↑n * μ (kind ω.1 x) * ∏ x ∈ erase ω.2 x, ↑n * μ (kind ω.1 x))) * F ω x = …
  ring

theorem hasDerivAt_ex {μ : ℝ → Item T V (S × Slot N) → ℝ} {ν : Item T V (S × Slot N) → ℝ} {t : ℝ}
    (h : ∀ k, HasDerivAt (μ · k) (ν k) t) (π : S → ℝ) (f : Conf S T V N n → ℝ) :
    HasDerivAt (fun t => ex π (μ t) f)
      (ex π (μ t) fun ω => n * ∑ k, ν k * (put ω k (fun x => f (add ω x)) - f ω)) t := by
  refine (HasDerivAt.fun_sum fun (ω : Conf S T V N n) (_ : ω ∈ univ) =>
    ((((HasDerivAt.fun_sum fun k (_ : k ∈ univ) => h k).const_mul (n : ℝ)).fun_neg.exp.fun_mul
      (HasDerivAt.fun_finsetProd fun x (_ : x ∈ ω.2) => (h (kind ω.1 x)).const_mul (n : ℝ))).const_mul
      ((∏ i, π (ω.1 i)) * chance ω.1 (used ω.2))).mul_const (f ω)).congr_deriv ?_
  --> ⊢ ∑ i, (∏ i_1, π (i.1 i_1)) * chance i.1 (used i.2) * (Real.exp (-(↑n * ∑ i, μ t i)) * -(↑n * ∑ i, ν i) * ∏ i_1 ∈ i.2, ↑n * μ t (kind i.1 i_1) + Real.exp (-(↑n * ∑ i, μ t i)) * ∑ i_1 ∈ i.2, (∏ j ∈ erase i.2 i_1, ↑n * μ t (kind i.1 j)) • (↑n * ν (kind i.1 i_1))) * f i = ex π (μ t) …
  simp only [mul_sub, sum_sub_distrib, ex_sub, ← sum_mul]
  --> ⊢ ∑ i, … * (… + Real.exp (-(↑n * ∑ i, μ t i)) * ∑ i_1 ∈ i.2, (∏ i_2 ∈ erase i.2 i_1, ↑n * μ t (kind i.1 i_2)) • (↑n * ν (kind i.1 i_1))) * f i = (ex π (μ t) fun ω => ↑n * ∑ x, ν x * put ω x fun x => f (add ω x)) - ex π (μ t) fun ω => ↑n * ((∑ i, ν i) * f ω)
  rw [← mecke_aux ν fun ω _ => f ω, ex, ← sum_sub_distrib]
  --> ⊢ … = ∑ x, (∑ x_1 ∈ x.2, ((∏ i, π (x.1 i)) * Real.exp (-(↑n * ∑ k, μ t k)) * ∏ y ∈ erase x.2 x_1, ↑n * μ t (kind x.1 y)) * (chance x.1 (used x.2) * (↑n * ν (kind x.1 x_1) * f x)) - wt π (μ t) x * (↑n * ((∑ i, ν i) * f x)))
  refine sum_congr rfl fun ω _ => ?_
  --> ω : Conf S T V N n;  x✝ : ω ∈ univ
  --> ⊢ (∏ i, π (ω.1 i)) * chance ω.1 (used ω.2) * (… * ∏ i ∈ ω.2, ↑n * μ t (kind ω.1 i) + Real.exp (-(↑n * ∑ i, μ t i)) * ∑ i ∈ ω.2, (∏ i ∈ erase ω.2 i, ↑n * μ t (kind ω.1 i)) • (↑n * ν (kind ω.1 i))) * f ω = ∑ x ∈ ω.2, ((∏ i, π (ω.1 i)) * Real.exp (-(↑n * ∑ k, μ t k)) * ∏ y ∈ erase ω.2 x, ↑n * μ t (kind ω.1 y)) * (chance ω.1 (used ω.2) * (↑n * ν (kind ω.1 x) * f ω)) - wt π (μ t) ω * (↑n * ((∑ i, ν i) * f ω))
  rw [mul_add, add_mul, sub_eq_neg_add, mul_sum ω.2, mul_sum ω.2, sum_mul, wt]
  --> ⊢ … * (… * ∏ i ∈ ω.2, ↑n * μ t (kind ω.1 i)) * f ω + ∑ i ∈ ω.2, (∏ i, π (ω.1 i)) * chance ω.1 (used ω.2) * (Real.exp (-(↑n * ∑ i, μ t i)) * …) * f ω = -((∏ i, π (ω.1 i)) * chance ω.1 (used ω.2) * (Real.exp (-(↑n * ∑ k, μ t k)) * ∏ x ∈ ω.2, ↑n * μ t (kind ω.1 x)) * (↑n * ((∑ i, ν i) * f ω))) + …
  exact congrArg₂ _ (by ring) (sum_congr rfl fun x _ => by rw [smul_eq_mul]; /-> x : Item T V (Half N n);  x✝ : x ∈ ω.2  ⊢ … * (Real.exp (-(↑n * ∑ i, μ t i)) * ((∏ i ∈ erase ω.2 x, ↑n * μ t (kind ω.1 i)) * (↑n * ν (kind ω.1 x)))) * f ω = … -/ ring)

end

end GT.Cut

end

section -- Plant.Weak


/-! Limits along an ultrafilter. `Weak.lim` turns the limit of a finite mean into an integral, and
asks only for the limit of the integrand along every sequence of points. -/

namespace GT.Plant
open Finset Filter Topology MeasureTheory BoundedContinuousFunction

noncomputable section

def 𝒰 : Filter ℕ := hyperfilter ℕ

instance neBot_𝒰 : 𝒰.NeBot := Ultrafilter.neBot _

abbrev Lim {β : Type} [TopologicalSpace β] (f : ℕ → β) (x : β) : Prop := Tendsto f 𝒰 (𝓝 x)

variable {α α' : ℕ → Type} {β γ : Type}

theorem exists_lim [TopologicalSpace β] {K : Set β} (hK : IsCompact K) {f : ℕ → β}
    (h : ∀ᶠ n in 𝒰, f n ∈ K) : ∃ x ∈ K, Lim f x :=
  hK.ultrafilter_le_nhds' ((hyperfilter ℕ).map f) h

theorem eventually_forall [∀ n, Nonempty (α n)] {p : ∀ n, α n → Prop}
    (h : ∀ a : ∀ n, α n, ∀ᶠ n in 𝒰, p n (a n)) : ∀ᶠ n in 𝒰, ∀ a, p n a :=
  (h fun n => Classical.epsilon (¬ p n ·)).mono fun n hn a => by_contra fun ha =>
    Classical.epsilon_spec (p := (¬ p n ·)) ⟨a, ha⟩ hn

theorem exists_max_seq [∀ n, Fintype (α n)] (P : ∀ n, Dst (α n)) (f : ∀ n, α n → ℝ) :
    ∃ a : ∀ n, α n, ∀ n b, f n b ≤ f n (a n) :=
  Classical.skolem.1 fun n => have := (P n).nonempty; Finite.exists_max (f n)

theorem lim_of_abs_le {f g e : ℕ → ℝ} {c : ℝ} (hg : Lim g c) (he : Lim e 0)
    (h : ∀ n, |f n - g n| ≤ e n) : Lim f c := by
  simpa using (squeeze_zero_norm (f := fun n => f n - g n) h he).add hg

theorem eventually_gt (k : ℕ) : ∀ᶠ n in 𝒰, k < n := Nat.hyperfilter_le_atTop (eventually_gt_atTop k)

theorem lim_const (c : ℝ) : Lim (fun _ => c) c := tendsto_const_nhds

theorem Continuous.lim [TopologicalSpace β] [TopologicalSpace γ] {T : β → γ} (hT : Continuous T)
    {f : ℕ → β} {x : β} (h : Lim f x) : Lim (fun n => T (f n)) (T x) := (hT.tendsto x).comp h

theorem lim_eq [TopologicalSpace β] {f : ℕ → β} {x y : β} (h : Lim f x) (e : x = y) : Lim f y := e ▸ h

variable [∀ n, Fintype (α n)] [∀ n, Fintype (α' n)] {P : ∀ n, Dst (α n)} {v : ∀ n, α n → β}
  {f : ∀ n, α n → ℝ}

theorem lim_E {c : ℝ} (h : ∀ a : ∀ n, α n, Lim (fun n => f n (a n)) c) :
    Lim (fun n => (P n).E (f n)) c := by
  obtain ⟨a, ha⟩ := exists_max_seq P f
  --> a : (n : ℕ) → α n;  ha : ∀ (n : ℕ) (b : α n), f n b ≤ f n (a n)
  obtain ⟨b, hb⟩ := exists_max_seq P (-f)
  --> b : (n : ℕ) → α n;  hb : ∀ (n : ℕ) (b_1 : α n), (-f) n b_1 ≤ (-f) n (b n)
  exact tendsto_of_tendsto_of_tendsto_of_le_of_le (h b) (h a)
    (fun n => Dst.le_E _ fun x => neg_le_neg_iff.1 (hb n x)) fun n => Dst.E_le _ (ha n)

variable [MetricSpace β]

theorem saturate {x : β} {B : ∀ n, α n → Prop} (P : ∀ n, Dst (α n))
    (h : ∀ ε > 0, ∀ᶠ n in 𝒰, ∃ a, B n a ∧ dist (v n a) x < ε) :
    ∃ a : ∀ n, α n, Lim (fun n => v n (a n)) x ∧ ∀ᶠ n in 𝒰, B n (a n) := by
  have (n : ℕ) : ∃ a, ∀ b, B n b → B n a ∧ dist (v n a) x ≤ dist (v n b) x := by
    by_cases H : ∃ b, B n b
    --> H : ∃ b, B n b
    · obtain ⟨a, ha, h⟩ := Set.exists_min_image {b | B n b} (fun a => dist (v n a) x)
        (Set.toFinite _) H
      --> a : α n;  ha : a ∈ {b | B n b};  h : ∀ b ∈ {b | B n b}, dist (v n a) x ≤ dist (v n b) x
      exact ⟨a, fun b hb => ⟨ha, h b hb⟩⟩
    --> H : ¬∃ b, B n b
    · exact ⟨(P n).nonempty.some, fun b hb => (H ⟨b, hb⟩).elim⟩
  choose a ha using this
  --> a : (n : ℕ) → α n;  ha : ∀ (n : ℕ) (b : α n), B n b → B n (a n) ∧ dist (v n (a n)) x ≤ dist (v n b) x
  exact ⟨a, Metric.tendsto_nhds.2 fun ε hε => (h ε hε).mono fun n ⟨b, hb, h⟩ =>
    (ha n b hb).2.trans_lt h, (h 1 one_pos).mono fun n ⟨b, hb, _⟩ => (ha n b hb).1⟩

variable [ProperSpace β] [MeasurableSpace β] [BorelSpace β] {W W' : Measure β} {φ : β → ℝ}
  [MetricSpace γ] [ProperSpace γ] [MeasurableSpace γ] [BorelSpace γ]

/-- The law of `v n` under `P n` tends to `W`, and the values stay bounded. -/
structure Weak (P : ∀ n, Dst (α n)) (v : ∀ n, α n → β) (W : Measure β) : Prop where
  conv : ∀ a : ∀ n, α n, ∃ x, Lim (fun n => v n (a n)) x
  bcf : ∀ φ : β →ᵇ ℝ, Lim (fun n => (P n).E fun a => φ (v n a)) (∫ x, φ x ∂W)

def Dst.meas {α : Type} [Fintype α] (P : Dst α) (v : α → β) : ProbabilityMeasure β :=
  ⟨∑ a, ENNReal.ofReal (P.p a) • Measure.dirac (v a), ⟨by
    --> ⊢ (∑ a, ENNReal.ofReal (P.p a) • Measure.dirac (v a)) Set.univ = 1
    simp [← ENNReal.ofReal_sum_of_nonneg fun a _ => P.nonneg a, P.sum]⟩⟩

omit [ProperSpace β] in
theorem Dst.integral_meas {α : Type} [Fintype α] (P : Dst α) (v : α → β) (φ : β → ℝ) :
    ∫ x, φ x ∂P.meas v = P.E fun a => φ (v a) := by
  refine (integral_finsetSum_measure fun a _ =>
    (integrable_dirac enorm_lt_top).smul_measure ENNReal.ofReal_ne_top).trans ?_
  --> ⊢ ∑ i, ∫ (a : β), φ a ∂ENNReal.ofReal (P.p i) • Measure.dirac (v i) = P.E fun a => φ (v a)
  simp [E, P.nonneg]

omit [ProperSpace β] [MeasurableSpace β] [BorelSpace β] in
theorem bounded_of_conv (P : ∀ n, Dst (α n)) (h : ∀ a : ∀ n, α n, ∃ x, Lim (fun n => v n (a n)) x) :
    ∃ x r, ∀ᶠ n in 𝒰, ∀ a, v n a ∈ Metric.closedBall x r := by
  obtain ⟨x, -⟩ := h fun n => (P n).nonempty.some
  --> x : β
  obtain ⟨a, ha⟩ := exists_max_seq P fun n a => dist (v n a) x
  --> a : (n : ℕ) → α n;  ha : ∀ (n : ℕ) (b : α n), dist (v n b) x ≤ dist (v n (a n)) x
  obtain ⟨y, hy⟩ := h a
  --> y : β;  hy : Lim (fun n => v n (a n)) y
  exact ⟨x, _, ((hy.dist tendsto_const_nhds).eventually_le_const (lt_add_one (dist y x))).mono
    fun n hn b => (ha n b).trans hn⟩

theorem exists_weak (P : ∀ n, Dst (α n)) (h : ∀ a : ∀ n, α n, ∃ x, Lim (fun n => v n (a n)) x) :
    ∃ W, Weak P v W := by
  obtain ⟨x, r, hr⟩ := bounded_of_conv P h
  --> x : β;  r : ℝ;  hr : ∀ᶠ (n : ℕ) in 𝒰, ∀ (a : α n), v n a ∈ Metric.closedBall x r
  obtain ⟨W, -, hW⟩ := exists_lim (f := fun n => ((P n).meas (v n)).toFiniteMeasure)
    (isCompact_setOfPred_finiteMeasure_le_of_isCompact 1 (isCompact_closedBall x r))
    (hr.mono fun n hn => ⟨by simp, by
      --> n : ℕ;  hn : ∀ (a : α n), v n a ∈ Metric.closedBall x r
      --> ⊢ ((P n).meas (v n)).toFiniteMeasure (Metric.closedBall x r)ᶜ = 0
      rw [FiniteMeasure.null_iff_toMeasure_null,
        ProbabilityMeasure.toMeasure_comp_toFiniteMeasure_eq_toMeasure]
      --> ⊢ ↑((P n).meas (v n)) (Metric.closedBall x r)ᶜ = 0
      simp [Dst.meas, hn, -Metric.mem_closedBall]⟩)
  --> W : FiniteMeasure β;  hW : Lim (fun n => ((P n).meas (v n)).toFiniteMeasure) W
  exact ⟨W, h, fun φ => (FiniteMeasure.tendsto_iff_forall_integral_tendsto.1 hW φ).congr fun n =>
    Dst.integral_meas ..⟩

namespace Weak
variable (h : Weak P v W)
include h

theorem prob : IsProbabilityMeasure W := by
  rw [isProbabilityMeasure_iff_real, eq_comm]
  --> ⊢ 1 = W.real Set.univ
  simpa using h.bcf 1

theorem unique (h' : Weak P v W') : W = W' :=
  have := h.prob
  have := h'.prob
  ext_of_forall_integral_eq_of_IsFiniteMeasure fun φ => tendsto_nhds_unique (h.bcf φ) (h'.bcf φ)

theorem isCompact : IsCompact {x | ∃ a : ∀ n, α n, Lim (fun n => v n (a n)) x} := by
  obtain ⟨x, r, hr⟩ := bounded_of_conv P h.conv
  --> x : β;  r : ℝ;  hr : ∀ᶠ (n : ℕ) in 𝒰, ∀ (a : α n), v n a ∈ Metric.closedBall x r
  refine (isCompact_closedBall x r).of_isClosed_subset (isClosed_of_closure_subset fun y hy => ?_)
    fun y ⟨a, ha⟩ => Metric.isClosed_closedBall.mem_of_tendsto ha (hr.mono fun n hn => hn _)
  --> y : β
  --> hy : y ∈ closure[PseudoMetricSpace.toUniformSpace.toTopologicalSpace] {x | ∃ a, Lim (fun n => v n (a n)) x}
  --> ⊢ y ∈ {x | ∃ a, Lim (fun n => v n (a n)) x}
  refine (saturate (B := fun _ _ => True) P fun ε hε => ?_).imp fun _ => And.left
  --> ε : ℝ;  hε : ε > 0  ⊢ ∀ᶠ (n : ℕ) in 𝒰, ∃ a, True ∧ dist (v n a) y < ε
  obtain ⟨z, ⟨a, ha⟩, hz⟩ := Metric.mem_closure_iff.1 hy ε hε
  --> z : β;  hz : dist y z < ε;  a : (n : ℕ) → α n;  ha : Lim (fun n => v n (a n)) z
  exact ((ha.dist tendsto_const_nhds).eventually_lt_const (dist_comm y z ▸ hz)).mono fun n hn =>
    ⟨_, trivial, hn⟩

theorem ae : ∀ᵐ x ∂W, ∃ a : ∀ n, α n, Lim (fun n => v n (a n)) x := by
  have := h.prob
  --> this : IsProbabilityMeasure W
  have hc := h.isCompact.isClosed
  --> hc : IsClosed[PseudoMetricSpace.toUniformSpace.toTopologicalSpace] {x | ∃ a, Lim (fun n => v n (a n)) x}
  refine (mem_ae_iff_prob_eq_one hc.measurableSet).2 (tendsto_nhds_unique
    (HasOuterApproxClosed.tendsto_lintegral_apprSeq hc W) (tendsto_const_nhds.congr fun k => ?_))
  --> k : ℕ  ⊢ 1 = ∫⁻ (x : β), ↑((hc.apprSeq k) x) ∂W
  rw [eq_comm, ← ENNReal.toReal_eq_one_iff, toReal_lintegral_coe_eq_integral]
  --> ⊢ ∫ (x : β), ↑((hc.apprSeq k) x) ∂W = 1
  let φ : β →ᵇ ℝ := (hc.apprSeq k).comp _ NNReal.isometry_coe.lipschitz
  refine tendsto_nhds_unique (h.bcf φ) (lim_E fun a => ?_)
  --> a : (n : ℕ) → α n  ⊢ Lim (fun n => φ (v n (a n))) 1
  obtain ⟨x, hx⟩ := h.conv a
  --> x : β;  hx : Lim (fun n => v n (a n)) x
  exact lim_eq ((φ.continuous.tendsto x).comp hx)
    (congrArg NNReal.toReal (HasOuterApproxClosed.apprSeq_apply_eq_one hc k ⟨a, hx⟩))

theorem exists_bcf (H : ∀ (a : ∀ n, α n) x, Lim (fun n => v n (a n)) x →
    Lim (fun n => f n (a n)) (φ x)) :
    ∃ ψ : β →ᵇ ℝ, ∀ x, (∃ a : ∀ n, α n, Lim (fun n => v n (a n)) x) → ψ x = φ x := by
  have hc : ContinuousOn φ {x | ∃ a : ∀ n, α n, Lim (fun n => v n (a n)) x} := by
    refine Metric.continuousOn_iff.2 fun x _ ε hε => ?_
    --> x : β;  x✝ : x ∈ {x | ∃ a, Lim (fun n => v n (a n)) x};  ε : ℝ;  hε : ε > 0
    --> ⊢ ∃ δ > 0, ∀ a ∈ {x | ∃ a, Lim (fun n => v n (a n)) x}, dist a x < δ → dist (φ a) (φ x) < ε
    by_contra! hx
    --> hx : ∀ δ > 0, ∃ a ∈ {x | ∃ a, Lim (fun n => v n (a n)) x}, dist a x < δ ∧ ε ≤ dist (φ a) (φ x)
    --> ⊢ False
    obtain ⟨a, ha, hb⟩ := saturate (v := v) (x := x) (B := fun n a => ε / 2 < dist (f n a) (φ x)) P
      fun δ hδ => by
        --> δ : ℝ;  hδ : δ > 0  ⊢ ∀ᶠ (n : ℕ) in 𝒰, ∃ a, ε / 2 < dist (f n a) (φ x) ∧ dist (v n a) x < δ
        obtain ⟨z, ⟨a, ha⟩, hz, hφ⟩ := hx δ hδ
        --> z : β;  a : (n : ℕ) → α n;  ha : Lim (fun n => v n (a n)) z;  hz : dist z x < δ
        --> hφ : ε ≤ dist (φ z) (φ x)
        exact ((((H a z ha).dist tendsto_const_nhds).eventually_const_lt
          ((half_lt_self hε).trans_le hφ)).and
          ((ha.dist tendsto_const_nhds).eventually_lt_const hz)).mono fun n hn => ⟨_, hn⟩
    --> a : (n : ℕ) → α n;  ha : Lim (fun n => v n (a n)) x
    --> hb : ∀ᶠ (n : ℕ) in 𝒰, ε / 2 < dist (f n (a n)) (φ x)
    obtain ⟨n, h1, h2⟩ := (hb.and (Metric.tendsto_nhds.1 (H a x ha) _ (half_pos hε))).exists
    --> n : ℕ;  h1 : ε / 2 < dist (f n (a n)) (φ x);  h2 : dist (f n (a n)) (φ x) < ε / 2
    exact h1.asymm h2
  have := isCompact_iff_compactSpace.1 h.isCompact
  --> this : CompactSpace ↑{x | ∃ a, Lim (fun n => v n (a n)) x}
  obtain ⟨ψ, -, hψ⟩ := exists_norm_eq_domRestrict_eq_of_closed (mkOfCompact ⟨_, hc.domRestrict⟩)
    h.isCompact.isClosed
  --> ψ : β →ᵇ ℝ
  --> hψ : ψ.domRestrict {x | ∃ a, Lim (fun n => v n (a n)) x} = mkOfCompact { toFun := {x | ∃ a, Lim (fun n => v n (a n)) x}.domRestrict φ, continuous_toFun := ⋯ }
  exact ⟨ψ, fun x hx => congr($hψ ⟨x, hx⟩)⟩

theorem lim (H : ∀ (a : ∀ n, α n) x, Lim (fun n => v n (a n)) x → Lim (fun n => f n (a n)) (φ x)) :
    Lim (fun n => (P n).E (f n)) (∫ x, φ x ∂W) := by
  obtain ⟨ψ, hψ⟩ := h.exists_bcf H
  --> ψ : β →ᵇ ℝ;  hψ : ∀ (x : β), (∃ a, Lim (fun n => v n (a n)) x) → ψ x = φ x
  have : Lim (fun n => (P n).E fun a => f n a - ψ (v n a)) 0 := lim_E fun a => by
    --> a : (n : ℕ) → α n  ⊢ Lim (fun n => f n (a n) - ψ (v n (a n))) 0
    obtain ⟨x, hx⟩ := h.conv a
    --> x : β;  hx : Lim (fun n => v n (a n)) x
    exact lim_eq ((H a x hx).sub ((ψ.continuous.tendsto x).comp hx)) (by rw [hψ x ⟨a, hx⟩, sub_self])
  simpa [Dst.E_sub, integral_congr_ae (h.ae.mono hψ)] using this.add (h.bcf ψ)

theorem lim_cont (H : Continuous φ) : Lim (fun n => (P n).E fun a => φ (v n a)) (∫ x, φ x ∂W) :=
  h.lim fun _ x => (H.tendsto x).comp

theorem integrable (H : Continuous φ) : Integrable φ W := by
  have := h.prob
  --> this : IsProbabilityMeasure W
  obtain ⟨ψ, hψ⟩ := h.exists_bcf (f := fun n a => φ (v n a)) fun _ x => (H.tendsto x).comp
  --> ψ : β →ᵇ ℝ;  hψ : ∀ (x : β), (∃ a, Lim (fun n => v n (a n)) x) → ψ x = φ x
  exact (ψ.integrable W).congr (h.ae.mono hψ)

theorem map {T : β → γ} (hT : Measurable T)
    (H : ∀ (a : ∀ n, α n) x, Lim (fun n => v n (a n)) x → ContinuousAt T x) :
    Weak P (fun n a => T (v n a)) (W.map T) := by
  refine ⟨fun a => (h.conv a).elim fun x hx => ⟨_, (H a x hx).tendsto.comp hx⟩, fun φ => ?_⟩
  --> φ : γ →ᵇ ℝ  ⊢ Lim (fun n => (P n).E fun a => φ (T (v n a))) (∫ (x : γ), φ x ∂Measure.map T W)
  rw [integral_map hT.aemeasurable φ.continuous.aestronglyMeasurable]
  --> ⊢ Lim (fun n => (P n).E fun a => φ (T (v n a))) (∫ (x : β), φ (T x) ∂W)
  exact h.lim fun a x hx => (φ.continuous.tendsto _).comp ((H a x hx).tendsto.comp hx)

theorem map_cont {T : β → γ} (hT : Continuous T) : Weak P (fun n a => T (v n a)) (W.map T) :=
  h.map hT.measurable fun _ _ _ => hT.continuousAt

theorem comp {P' : ∀ n, Dst (α' n)} (e : ∀ n, α' n → α n)
    (H : ∀ n G, (P' n).E (fun a => G (e n a)) = (P n).E G) : Weak P' (fun n a => v n (e n a)) W :=
  ⟨fun _ => h.conv _, fun φ => (h.bcf φ).congr fun n => (H n _).symm⟩

theorem pi (ι : Type) [Fintype ι] [DecidableEq ι] :
    Weak (fun n => Dst.pi fun _ : ι => P n) (fun n a i => v n (a i)) (Measure.pi fun _ => W) := by
  refine ⟨fun a => ?_, fun φ => ?_⟩
  --> a : (n : ℕ) → ι → α n  ⊢ ∃ x, Lim (fun n i => v n (a n i)) x
  · choose x hx using fun i => h.conv (a · i)
    --> x : ι → β;  hx : ∀ (i : ι), Lim (fun n => v n (a n i)) (x i)
    exact ⟨x, tendsto_pi_nhds.2 hx⟩
  --> φ : (ι → β) →ᵇ ℝ
  --> ⊢ Lim (fun n => (Dst.pi fun x => P n).E fun a => φ fun i => v n (a i)) (∫ (x : ι → β), φ x ∂Measure.pi fun x => W)
  have : Lim (fun n (_ : ι) => (P n).meas (v n)) fun _ => ⟨W, h.prob⟩ := tendsto_pi_nhds.2 fun _ =>
    ProbabilityMeasure.tendsto_iff_forall_integral_tendsto.2 fun φ =>
      (h.bcf φ).congr fun n => (Dst.integral_meas ..).symm
  --> this : Lim (fun n x => (P n).meas (v n)) fun x => ⟨W, ⋯⟩
  refine (ProbabilityMeasure.tendsto_iff_forall_integral_tendsto.1
    ((ProbabilityMeasure.continuous_pi.tendsto _).comp this) φ).congr fun n => ?_
  --> n : ℕ
  --> ⊢ ∫ (ω : ι → β), φ ω ∂↑(((fun μ => ProbabilityMeasure.pi μ) ∘ fun n x => (P n).meas (v n)) n) = …
  rw [← Dst.integral_meas]
  --> ⊢ … = ∫ (x : ι → β), φ x ∂↑((Dst.pi fun x => P n).meas fun a i => v n (a i))
  congr 1
  --> ⊢ ↑(((fun μ => ProbabilityMeasure.pi μ) ∘ fun n x => (P n).meas (v n)) n) = ↑((Dst.pi fun x => P n).meas fun a i => v n (a i))
  classical
  refine Measure.pi_eq fun s _ => ?_
  --> s : ι → Set β;  x✝ : ∀ (i : ι), MeasurableSet (s i)
  --> ⊢ … (Set.univ.pi s) = ∏ i, ↑((fun n x => (P n).meas (v n)) n i) (s i)
  simp only [Dst.meas, Dst.pi, ProbabilityMeasure.coe_mk, Measure.finsetSum_apply,
    Measure.smul_apply, Measure.dirac_apply, Set.indicator_apply, Fintype.prod_sum, smul_eq_mul,
    prod_mul_distrib, ENNReal.ofReal_prod_of_nonneg fun _ _ => Dst.nonneg ..]
  --> ⊢ (∑ x, (∏ i, ENNReal.ofReal ((P n).p (x i))) * if (fun i => v n (x i)) ∈ Set.univ.pi s then 1 fun i => v n (x i) else 0) = ∑ x, (∏ x_1, ENNReal.ofReal ((P n).p (x x_1))) * ∏ x_1, if v n (x x_1) ∈ s x_1 then 1 (v n (x x_1)) else 0
  simp [prod_boole]

end Weak

/-- `P` is a rounding of `W` that moves points by at most `θ`. -/
def Rounds {α : Type} [Fintype α] (θ : ℝ) (P : Dst α) (v : α → ℝ) (W : Measure ℝ) : Prop :=
  ∃ rd : ℝ → α, Measurable (fun x => v (rd x)) ∧ (∀ᵐ x ∂W, |v (rd x) - x| ≤ θ) ∧
    ∀ G, P.E G = ∫ x, G (rd x) ∂W

theorem weak_of_rounds {θ : ℕ → ℝ} {v : ∀ n, α n → ℝ} {W : Measure ℝ} [IsFiniteMeasure W] {a b : ℝ}
    (hθ : Tendsto θ atTop (𝓝 0)) (hv : ∀ n x, v n x ∈ Set.Icc a b)
    (h : ∀ n, Rounds (θ n) (P n) (v n) W) : Weak P v W := by
  refine ⟨fun x => (exists_lim isCompact_Icc (.of_forall fun n => hv n _)).imp fun _ => And.right,
    fun φ => ?_⟩
  --> φ : ℝ →ᵇ ℝ  ⊢ Lim (fun n => (P n).E fun a => φ (v n a)) (∫ (x : ℝ), φ x ∂W)
  choose rd hm hr hP using h
  --> rd : (n : ℕ) → ℝ → α n;  hm : ∀ (n : ℕ), Measurable fun x => v n (rd n x)
  --> hr : ∀ (n : ℕ), ∀ᵐ (x : ℝ) ∂W, |v n (rd n x) - x| ≤ θ n
  --> hP : ∀ (n : ℕ) (G : α n → ℝ), (P n).E G = ∫ (x : ℝ), G (rd n x) ∂W
  have h1 := tendsto_integral_of_dominated_convergence (μ := W) (F := fun n x => φ (v n (rd n x)))
    (f := φ) _ (fun n => (φ.continuous.measurable.comp (hm n)).aestronglyMeasurable)
    (integrable_const ‖φ‖) (fun n => .of_forall fun x => φ.norm_coe_le_norm _)
    ((ae_all_iff.2 hr).mono fun x hx => (φ.continuous.tendsto x).comp
      (tendsto_sub_nhds_zero_iff.1 (squeeze_zero_norm hx hθ)))
  --> h1 : Tendsto (fun n => ∫ (a : ℝ), φ (v n (rd n a)) ∂W) atTop (𝓝 (∫ (a : ℝ), φ a ∂W))
  simpa [hP, Lim, 𝒰] using h1.mono_left Nat.hyperfilter_le_atTop

end

end GT.Plant

end

section -- Law.Hol


/-! Functions holomorphic on a strip: contour shifts and the trapezoid rule. -/

namespace GT.Law
open MeasureTheory Filter Topology Finset Real FourierTransform
open Complex (I)

noncomputable section

def Hol (a C θ : ℝ) (f : ℂ → ℂ) : Prop :=
  ∀ z : ℂ, |z.im| < a → DifferentiableAt ℂ f z ∧ ‖f z‖ ≤ C * exp (θ * z.re)

variable {a a' C C' θ θ' : ℝ} {f g : ℂ → ℂ}

namespace Hol

theorem mono (h : Hol a C θ f) (hC : C ≤ C') (hθ : autoParam (θ = θ' ) _root_.SimpleGraph.symm._autoParam) : Hol a C' θ' f :=
  fun z hz => ⟨(h z hz).1, by grw [(h z hz).2, hC, hθ]⟩

theorem narrow (h : Hol a C θ f) (ha : a' ≤ a) : Hol a' C θ f := fun z hz => h z (hz.trans_le ha)

theorem const (c : ℂ) : Hol a ‖c‖ 0 fun _ => c := fun z _ => by simp

theorem cexp (θ : ℝ) : Hol a 1 θ fun z => .exp (θ * z) :=
  fun z _ => ⟨by fun_prop, by simp [Complex.norm_exp]⟩

theorem add (h : Hol a C θ f) (k : Hol a C' θ g) : Hol a (C + C') θ fun z => f z + g z :=
  fun z hz => ⟨(h z hz).1.add (k z hz).1, by grw [norm_add_le, (h z hz).2, (k z hz).2, add_mul]⟩

theorem sub (h : Hol a C θ f) (k : Hol a C' θ g) : Hol a (C + C') θ fun z => f z - g z :=
  fun z hz => ⟨(h z hz).1.sub (k z hz).1, by grw [norm_sub_le, (h z hz).2, (k z hz).2, add_mul]⟩

theorem mul (h : Hol a C θ f) (k : Hol a C' θ' g) : Hol a (C * C') (θ + θ') fun z => f z * g z :=
  fun z hz => ⟨(h z hz).1.mul (k z hz).1,
    (norm_mul_le_of_le (h z hz).2 (k z hz).2).trans_eq (by rw [add_mul, exp_add]; /-> ⊢ C * rexp (θ * z.re) * (C' * rexp (θ' * z.re)) = C * C' * (rexp (θ * z.re) * rexp (θ' * z.re)) -/ ring)⟩

theorem const_mul (h : Hol a C θ f) (c : ℂ) : Hol a (‖c‖ * C) θ fun z => c * f z :=
  ((const c).mul h).mono le_rfl

theorem sum {ι} {s : Finset ι} {C : ι → ℝ} {f : ι → ℂ → ℂ} (h : ∀ i ∈ s, Hol a (C i) θ (f i)) :
    Hol a (∑ i ∈ s, C i) θ fun z => ∑ i ∈ s, f i z :=
  fun z hz => ⟨.fun_sum fun i hi => (h i hi z hz).1,
    (norm_sum_le_of_le _ fun i hi => (h i hi z hz).2).trans_eq (sum_mul ..).symm⟩

theorem shift (h : Hol a C θ f) (b : ℂ) (ha : a' + |b.im| ≤ a) :
    Hol a' (C * exp (θ * b.re)) θ fun z => f (z + b) := fun z hz => by
  --> ⊢ DifferentiableAt ℂ (fun z => f (z + b)) z ∧ ‖(fun z => f (z + b)) z‖ ≤ C * rexp (θ * b.re) * rexp (θ * z.re)
  obtain ⟨h1, h2⟩ := h (z + b) (by grind [Complex.add_im])
  --> h1 : DifferentiableAt ℂ f (z + b);  h2 : ‖f (z + b)‖ ≤ C * rexp (θ * (z + b).re)
  exact ⟨by fun_prop, h2.trans_eq (by simp [mul_add, exp_add]; /-> ⊢ C * (rexp (θ * z.re) * rexp (θ * b.re)) = C * rexp (θ * b.re) * rexp (θ * z.re) -/ ring)⟩

theorem move (h : Hol a C θ f) (b : ℝ) : Hol a (C * exp (θ * b)) θ fun z => f (z + b) :=
  h.shift b (by simp)

theorem scale (h : Hol a C θ f) {k : ℝ} (hk : k ≠ 0) (ha : |k| * a' ≤ a) :
    Hol a' C (θ * k) fun z => f (k * z) := fun z hz => by
  --> ⊢ DifferentiableAt ℂ (fun z => f (↑k * z)) z ∧ ‖(fun z => f (↑k * z)) z‖ ≤ C * rexp (θ * k * z.re)
  obtain ⟨h1, h2⟩ := h (k * z) (lt_of_lt_of_le (by simpa [hk]) ha)
  --> h1 : DifferentiableAt ℂ f (↑k * z);  h2 : ‖f (↑k * z)‖ ≤ C * rexp (θ * (↑k * z).re)
  exact ⟨by fun_prop, h2.trans_eq (by simp [mul_assoc])⟩

theorem le (h : Hol a C θ f) (ha : 0 < a) (x : ℝ) : ‖f x‖ ≤ C * exp (θ * x) := (h x (by simpa)).2

theorem nonneg (h : Hol a C θ f) (ha : 0 < a) : 0 ≤ C := by
  simpa using (norm_nonneg _).trans (h.le ha 0)

theorem line (h : Hol a C θ f) {z : ℂ} (hz : |z.im| < a) : Continuous fun u : ℝ => f (u + z) :=
  continuous_iff_continuousAt.2 fun u =>
    (h (u + z) (by simpa)).1.continuousAt.comp_of_eq (by fun_prop) rfl

theorem continuous (h : Hol a C θ f) (ha : 0 < a) : Continuous fun u : ℝ => f u := by
  simpa using h.line (z := 0) (by simpa)

end Hol

theorem differentiableAt_integral {α} [MeasurableSpace α] {μ : Measure α} {F : ℂ → α → ℂ} {z : ℂ}
    {B : α → ℝ} (hB : Integrable B μ) (h : ∀ᶠ z in 𝓝 z, AEStronglyMeasurable (F z) μ ∧
      ∀ a, DifferentiableAt ℂ (F · a) z ∧ ‖F z a‖ ≤ B a) :
    DifferentiableAt ℂ (fun z => ∫ a, F z a ∂μ) z := by
  obtain ⟨r, r0, hr⟩ := Metric.eventually_nhds_iff.1 h
  --> r : ℝ;  r0 : r > 0
  --> hr : ∀ ⦃y : ℂ⦄, dist y z < r → AEStronglyMeasurable (F y) μ ∧ ∀ (a : α), DifferentiableAt ℂ (fun x => F x a) y ∧ ‖F y a‖ ≤ B a
  obtain ⟨m, d⟩ := h.self_of_nhds
  --> m : AEStronglyMeasurable (F z) μ
  --> d : ∀ (a : α), DifferentiableAt ℂ (fun x => F x a) z ∧ ‖F z a‖ ≤ B a
  refine (hasDerivAt_integral_of_dominated_loc_of_deriv_le (F' := fun z a => deriv (F · a) z)
    (Metric.ball_mem_nhds z (half_pos r0)) (h.mono fun _ h => h.1)
    (hB.mono' m (ae_of_all _ fun a => (d a).2)) ?_ (ae_of_all _ fun a x hx => ?_) (hB.div_const (r / 2))
    (ae_of_all _ fun a x hx => ((hr (hx.trans (half_lt_self r0))).2 a).1.hasDerivAt)).2.differentiableAt
  --> ⊢ AEStronglyMeasurable (fun a => deriv (fun x => F x a) z) μ
  · refine aestronglyMeasurable_of_tendsto_ae (𝓝[≠] z)
      (f := fun x a => if dist x z < r then slope (F · a) z x else 0) (fun x => ?_)
      (ae_of_all _ fun a => (d a).1.hasDerivAt.tendsto_slope.congr' ?_)
    --> x : ℂ  ⊢ AEStronglyMeasurable (fun a => if dist x z < r then slope (fun x => F x a) z x else 0) μ
    · split_ifs with hx
      --> hx : dist x z < r  ⊢ AEStronglyMeasurable (fun a => slope (fun x => F x a) z x) μ
      exacts [((hr hx).1.sub m).const_mul _, aestronglyMeasurable_const]
    --> a : α
    --> ⊢ slope (fun x => F x a) z =ᶠ[𝓝[≠] z] fun n => if dist n z < r then slope (fun x => F x a) z n else 0
    · filter_upwards [nhdsWithin_le_nhds (Metric.ball_mem_nhds z r0)] with x hx using (if_pos hx).symm
  --> a : α;  x : ℂ;  hx : x ∈ Metric.ball z (r / 2)  ⊢ ‖deriv (fun x => F x a) x‖ ≤ B a / (r / 2)
  · have k y (hy : dist y x ≤ r / 2) :=
      (@hr y (by linarith [dist_triangle y x z, Metric.mem_ball.1 hx])).2 a
    --> k : ∀ (y : ℂ), dist y x ≤ r / 2 → DifferentiableAt ℂ (fun x => F x a) y ∧ ‖F y a‖ ≤ B a
    exact Complex.norm_deriv_le_of_forall_mem_sphere_norm_le (half_pos r0)
      (DifferentiableOn.diffContOnCl fun y hy =>
        (k y (Metric.closure_ball_subset_closedBall hy)).1.differentiableWithinAt)
      fun y hy => (k y (le_of_eq hy)).2

theorem isOpen_strip : IsOpen {z : ℂ | |z.im| < a} := isOpen_lt (by fun_prop) continuous_const

theorem near_strip {z : ℂ} (hz : |z.im| < a) : ∀ᶠ w in 𝓝 z, |w.im| < a ∧ |w.re| < |z.re| + 1 :=
  (isOpen_strip.and (isOpen_lt (by fun_prop) continuous_const)).mem_nhds ⟨hz, lt_add_one _⟩

theorem eq_on_strip (hf : ∀ z : ℂ, |z.im| < a → DifferentiableAt ℂ f z)
    (hg : ∀ z : ℂ, |z.im| < a → DifferentiableAt ℂ g z) (h : ∀ x : ℝ, f x = g x) {z : ℂ}
    (hz : |z.im| < a) : f z = g z := by
  refine AnalyticOnNhd.eqOn_of_preconnected_of_frequently_eq (z₀ := ((0 : ℝ) : ℂ)) (U := {z | |z.im| < a})
    (DifferentiableOn.analyticOnNhd (fun z hz => (hf z hz).differentiableWithinAt) isOpen_strip)
    (DifferentiableOn.analyticOnNhd (fun z hz => (hg z hz).differentiableWithinAt) isOpen_strip)
    ?_ (by simpa using (abs_nonneg _).trans_lt hz) ?_ hz
  --> ⊢ IsPreconnected {z | |z.im| < a}
  · simp only [abs_lt]
    --> ⊢ IsPreconnected {z | -a < z.im ∧ z.im < a}
    exact ((convex_halfSpace_im_gt _).inter (convex_halfSpace_im_lt _)).isPreconnected
  --> ⊢ ∃ᶠ (z : ℂ) in 𝓝[≠] ↑0, f z = g z
  · exact (Complex.continuous_ofReal.continuousWithinAt.tendsto_nhdsWithin (s := {0}ᶜ)
      fun x => by simp).frequently (.of_forall h)

theorem integral_exp_abs (hθ : 0 < θ) : ∫ u : ℝ, exp (-θ * |u|) = 2 / θ := by
  rw [integral_comp_abs (f := fun u => exp (-θ * u)), integral_exp_mul_Ioi (by simpa)]
  --> ⊢ 2 * (-rexp (-θ * 0) / -θ) = 2 / θ
  simp [div_eq_mul_inv]

theorem integrable_exp_abs (hθ : 0 < θ) : Integrable fun u : ℝ => exp (-θ * |u|) :=
  .of_integral_ne_zero (by rw [integral_exp_abs hθ]; /-> ⊢ 2 / θ ≠ 0 -/ positivity)

theorem norm_integral_le_of_decay {E} [NormedAddCommGroup E] [NormedSpace ℝ E] {g : ℝ → E} (hθ : 0 < θ)
    (h : ∀ u, ‖g u‖ ≤ C * exp (-θ * |u|)) : ‖∫ u, g u‖ ≤ C * (2 / θ) := by
  grw [norm_integral_le_of_norm_le ((integrable_exp_abs hθ).const_mul C) (ae_of_all _ h),
    integral_const_mul, integral_exp_abs hθ]

/-- Holomorphic on `|Im z| < a`, and at most `C exp (-θ |Re z|)` there. -/
structure Decay (a C θ : ℝ) (g : ℂ → ℂ) : Prop where
  pos : 0 < θ
  left : Hol a C θ g
  right : Hol a C (-θ) g

namespace Decay

variable (hg : Decay a C θ g) {z : ℂ} {h s B : ℝ}
include hg

theorem le (hz : |z.im| < a) (u : ℝ) : ‖g (u + z)‖ ≤ C * exp (θ * |z.re|) * exp (-θ * |u|) := by
  have := hg.left.nonneg ((abs_nonneg _).trans_lt hz)
  --> this : 0 ≤ C
  have := hg.pos
  --> this : 0 < θ
  rw [mul_assoc, ← exp_add]
  --> ⊢ ‖g (↑u + z)‖ ≤ C * rexp (θ * |z.re| + -θ * |u|)
  rcases le_total u 0 with h | h
  --> h : u ≤ 0
  · grw [(hg.left _ (by simpa)).2, ← le_abs_self z.re, abs_of_nonpos h]
    --> ⊢ C * rexp (θ * (↑u + z).re) ≤ C * rexp (θ * z.re + -θ * -u)
    simp [mul_add, add_comm]
  --> h : 0 ≤ u
  · grw [(hg.right _ (by simpa)).2, ← neg_le_abs z.re, abs_of_nonneg h]
    --> ⊢ C * rexp (-θ * (↑u + z).re) ≤ C * rexp (θ * -z.re + -θ * u)
    simp [mul_add, add_comm]

theorem le' (ha : 0 < a) (u : ℝ) : ‖g u‖ ≤ C * exp (-θ * |u|) := by
  simpa using hg.le (z := 0) (by simpa) u

theorem integrable (hz : |z.im| < a) : Integrable fun u : ℝ => g (u + z) :=
  ((integrable_exp_abs hg.pos).const_mul _).mono' (hg.left.line hz).aestronglyMeasurable
    (ae_of_all _ (hg.le hz))

theorem integrable' (ha : 0 < a) : Integrable fun u : ℝ => g u := by
  simpa using hg.integrable (z := 0) (by simpa)

theorem dominated (hz : |z.im| < a) : ∃ B : ℝ → ℝ, Integrable B ∧ ∀ᶠ w in 𝓝 z, |w.im| < a ∧
    ∀ u : ℝ, DifferentiableAt ℂ (fun w => g (u + w)) w ∧ ‖g (u + w)‖ ≤ B u := by
  have := hg.left.nonneg ((abs_nonneg _).trans_lt hz)
  --> this : 0 ≤ C
  have := hg.pos
  --> this : 0 < θ
  refine ⟨_, (integrable_exp_abs hg.pos).const_mul (C * exp (θ * (|z.re| + 1))),
    (near_strip hz).mono fun w ⟨h1, h2⟩ => ⟨h1, fun u => ⟨?_, by grw [hg.le h1, h2]⟩⟩⟩
  --> w : ℂ;  x✝ : |w.im| < a ∧ |w.re| < |z.re| + 1;  h1 : |w.im| < a;  h2 : |w.re| < |z.re| + 1;  u : ℝ
  --> ⊢ DifferentiableAt ℂ (fun w => g (↑u + w)) w
  have := (hg.left (u + w) (by simpa)).1
  --> this : DifferentiableAt ℂ g (↑u + w)
  fun_prop

theorem integral_shift (hz : |z.im| < a) : ∫ u : ℝ, g (u + z) = ∫ u : ℝ, g u := by
  refine eq_on_strip (f := fun z => ∫ u : ℝ, g (u + z)) (fun z hz => ?_)
    (fun _ _ => differentiableAt_const _)
    (fun x => by simpa using integral_add_right_eq_self (fun u : ℝ => g u) x) hz
  --> hz✝ : |z✝.im| < a  ⊢ DifferentiableAt ℂ (fun z => ∫ (u : ℝ), g (↑u + z)) z
  obtain ⟨B, hB, h⟩ := hg.dominated hz
  --> B : ℝ → ℝ;  hB : Integrable B volume
  --> h : ∀ᶠ (w : ℂ) in 𝓝 z, |w.im| < a ∧ ∀ (u : ℝ), DifferentiableAt ℂ (fun w => g (↑u + w)) w ∧ ‖g (↑u + w)‖ ≤ B u
  exact differentiableAt_integral hB (h.mono fun w h => ⟨(hg.left.line h.1).aestronglyMeasurable, h.2⟩)

theorem fourier_le (hs : |s| < a) (k : ℝ) :
    ‖∫ u : ℝ, Complex.exp (k * u * I) * g u‖ ≤ exp (-(k * s)) * ∫ u : ℝ, ‖g (u + s * I)‖ := by
  have e : Hol a (exp (|k| * a)) 0 fun z => .exp (k * z * I) := fun z hz =>
    ⟨by fun_prop, by grw [← hz, ← abs_mul, ← neg_le_abs]; /-> z : ℂ;  hz : |z.im| < a  ⊢ ‖(fun z => Complex.exp (↑k * z * I)) z‖ ≤ rexp (-(k * z.im)) * rexp (0 * z.re) -/ simp [Complex.norm_exp]⟩
  grw [← integral_shift (z := s * I) ⟨hg.pos, (e.mul hg.left).mono le_rfl, (e.mul hg.right).mono le_rfl⟩
    (by simpa), norm_integral_le_integral_norm]
  --> ⊢ ∫ (a : ℝ), ‖Complex.exp (↑k * (↑a + ↑s * I) * I) * g (↑a + ↑s * I)‖ ≤ …
  simp [Complex.norm_exp, integral_const_mul]

theorem isBigO (ha : 0 < a) (hh : 0 < h) :
    (fun u : ℝ => g (u * h : ℝ)) =O[cocompact ℝ] fun u => |u| ^ (-2 : ℝ) :=
  .trans (.of_bound C (.of_forall fun u => (hg.le' ha _).trans_eq (by
      --> ⊢ C * rexp (-θ * |u * h|) = C * ‖((fun x => rexp (-(θ * h) * x)) ∘ abs) u‖
      simp [abs_of_pos hh, mul_assoc, mul_comm h])))
    ((isLittleO_exp_neg_mul_rpow_atTop (mul_pos hg.pos hh) (-2)).isBigO.comp_tendsto
      tendsto_norm_cocompact_atTop)

theorem summable (ha : 0 < a) (hh : 0 < h) : Summable fun n : ℤ => g (n * h : ℝ) :=
  summable_of_isBigO (summable_abs_int_rpow one_lt_two)
    ((hg.isBigO ha hh).comp_tendsto Int.tendsto_coe_cofinite)

/-- The trapezoid rule. -/
theorem tsum_sub_integral (hh : 0 < h) (s0 : 0 < s) (hs : s < a)
    (h1 : ∫ u : ℝ, ‖g (u + s * I)‖ ≤ B) (h2 : ∫ u : ℝ, ‖g (u + (-s : ℝ) * I)‖ ≤ B) :
    ‖h * ∑' n : ℤ, g (n * h : ℝ) - ∫ u : ℝ, g u‖ ≤ 2 * B / (exp (2 * π * s / h) - 1) := by
  have ha := s0.trans hs
  --> ha : 0 < a
  let c (n : ℤ) := ∫ u : ℝ, Complex.exp ((-2 * π * n / h : ℝ) * u * I) * g u
  have h0 : (h : ℂ) ≠ 0 := mod_cast hh.ne'
  have e (n : ℤ) : 𝓕 (fun u : ℝ => g (u * h : ℝ)) n = (h : ℂ)⁻¹ * c n := by
    have := Measure.integral_comp_mul_right
      (fun u : ℝ => Complex.exp ((-2 * π * n / h : ℝ) * u * I) * g u) h
    --> this : ∫ (x : ℝ), Complex.exp (↑(-2 * π * ↑n / h) * ↑(x * h) * I) * g ↑(x * h) = |h⁻¹| • ∫ (y : ℝ), Complex.exp (↑(-2 * π * ↑n / h) * ↑y * I) * g ↑y
    rw [abs_of_pos (by positivity), Complex.real_smul, Complex.ofReal_inv] at this
    --> this : … = (↑h)⁻¹ * …
    rw [← this, fourier_real_eq_integral_exp_smul]
    --> ⊢ ∫ (v : ℝ), Complex.exp (↑(-2 * π * v * ↑n) * I) • g ↑(v * h) = ∫ (x : ℝ), Complex.exp (↑(-2 * π * ↑n / h) * ↑(x * h) * I) * g ↑(x * h)
    congr with u
    --> u : ℝ
    --> ⊢ Complex.exp (↑(-2 * π * u * ↑n) * I) • g ↑(u * h) = Complex.exp (↑(-2 * π * ↑n / h) * ↑(u * h) * I) * g ↑(u * h)
    push_cast [smul_eq_mul]
    --> ⊢ Complex.exp (-2 * ↑π * ↑u * ↑n * I) * g (↑u * ↑h) = Complex.exp (-2 * ↑π * ↑n / ↑h * (↑u * ↑h) * I) * g (↑u * ↑h)
    field_simp
  have q1 : 1 < exp (2 * π * s / h) := one_lt_exp_iff.2 (by positivity)
  have G : HasSum (fun n : ℕ => (exp (2 * π * s / h))⁻¹ ^ (n + 1) * B) (B / (exp (2 * π * s / h) - 1)) := by
    generalize exp (2 * π * s / h) = q at *
    --> q : ℝ;  q1 : 1 < q  ⊢ HasSum (fun n => q⁻¹ ^ (n + 1) * B) (B / (q - 1))
    have := ((hasSum_geometric_of_lt_one (by positivity) (inv_lt_one_of_one_lt₀ q1)).mul_right
      q⁻¹).mul_right B
    --> this : HasSum (fun i => q⁻¹ ^ i * q⁻¹ * B) ((1 - q⁻¹)⁻¹ * q⁻¹ * B)
    rwa [← mul_inv, sub_mul, inv_mul_cancel₀ (by positivity), one_mul, inv_mul_eq_div] at this
  have b1 (n : ℕ) : ‖c (-(n + 1))‖ ≤ (exp (2 * π * s / h))⁻¹ ^ (n + 1) * B := by
    grw [hg.fourier_le (s := s) (by grind), h1, ← exp_neg, ← exp_nat_mul]
    --> ⊢ rexp (-(-2 * π * ↑(-(↑n + 1)) / h * s)) * B ≤ rexp (↑(n + 1) * -(2 * π * s / h)) * B
    exact le_of_eq (by push_cast; /-> ⊢ rexp (-(-2 * π * -(↑n + 1) / h * s)) * B = rexp ((↑n + 1) * -(2 * π * s / h)) * B -/ ring_nf)
  have b2 (n : ℕ) : ‖c (n + 1)‖ ≤ (exp (2 * π * s / h))⁻¹ ^ (n + 1) * B := by
    grw [hg.fourier_le (s := -s) (by grind), h2, ← exp_neg, ← exp_nat_mul]
    --> ⊢ rexp (-(-2 * π * ↑(↑n + 1) / h * -s)) * B ≤ rexp (↑(n + 1) * -(2 * π * s / h)) * B
    exact le_of_eq (by push_cast; /-> ⊢ rexp (-(-2 * π * (↑n + 1) / h * -s)) * B = rexp ((↑n + 1) * -(2 * π * s / h)) * B -/ ring_nf)
  have S := (G.summable.of_norm_bounded b2).hasSum.of_add_one_of_neg_add_one
    (G.summable.of_norm_bounded b1).hasSum
  --> S : HasSum c (∑' (b : ℕ), c (↑b + 1) + c 0 + ∑' (b : ℕ), c (-(↑b + 1)))
  have := tsum_eq_tsum_fourier_of_rpow_decay_of_summable
    ((hg.left.continuous ha).comp' (continuous_mul_const h)) one_lt_two (hg.isBigO ha hh)
    (by simpa only [e] using S.summable.mul_left _) 0
  --> this : ∑' (n : ℤ), g ↑((0 + ↑n) * h) = ∑' (n : ℤ), 𝓕 (fun x => g ↑(x * h)) ↑n * (_root_.fourier n) ↑0
  simp only [e, zero_add, QuotientAddGroup.mk_zero, fourier_eval_zero, mul_one, tsum_mul_left] at this
  --> this : ∑' (n : ℤ), g ↑(↑n * h) = (↑h)⁻¹ * ∑' (x : ℤ), c x
  grw [this, mul_inv_cancel_left₀ h0, S.tsum_eq, show c 0 = ∫ u : ℝ, g u by simp [c], add_right_comm,
    add_sub_cancel_right, norm_add_le, tsum_of_norm_bounded G b1, tsum_of_norm_bounded G b2]
  --> ⊢ B / (rexp (2 * π * s / h) - 1) + B / (rexp (2 * π * s / h) - 1) ≤ 2 * B / (rexp (2 * π * s / h) - 1)
  exact le_of_eq (by ring)

theorem sum_sub_tsum (ha : 0 < a) (hh : 0 < h) (n : ℕ) :
    ‖∑ j ∈ range (2 * n), g (j * h - n * h : ℝ) - ∑' n : ℤ, g (n * h : ℝ)‖
      ≤ 2 * C * exp (-θ * (n * h)) * (1 + 1 / (θ * h)) := by
  have := hg.pos
  --> this : 0 < θ
  have := hg.left.nonneg ha
  --> this : 0 ≤ C
  have S := (hasSum_nat_add_iff' n).2 (hg.summable ha hh).hasSum.nat_add_neg_add_one
  --> S : HasSum (fun n_1 => g ↑(↑↑(n_1 + n) * h) + g ↑(↑(-(↑(n_1 + n) + 1)) * h)) (∑' (b : ℤ), g ↑(↑b * h) - ∑ i ∈ range n, (g ↑(↑↑i * h) + g ↑(↑(-(↑i + 1)) * h)))
  have G := (hasSum_geometric_of_lt_one (exp_nonneg (-(θ * h))) (by simp; positivity)).mul_left
    (2 * C * exp (-θ * (n * h)))
  --> G : HasSum (fun i => 2 * C * rexp (-θ * (↑n * h)) * rexp (-(θ * h)) ^ i) (2 * C * rexp (-θ * (↑n * h)) * (1 - rexp (-(θ * h)))⁻¹)
  refine le_trans (le_of_eq ?_) ((S.norm_le_of_bounded G fun i => ?_).trans ?_)
  --> ⊢ … = ‖∑' (b : ℤ), g ↑(↑b * h) - ∑ i ∈ range n, (g ↑(↑↑i * h) + g ↑(↑(-(↑i + 1)) * h))‖
  · rw [norm_sub_rev, two_mul, sum_range_add, ← sum_range_reflect, add_comm, ← sum_add_distrib]
    --> ⊢ ‖∑' (n : ℤ), g ↑(↑n * h) - ∑ x ∈ range n, (g ↑(↑(n + x) * h - ↑n * h) + g ↑(↑(n - 1 - x) * h - ↑n * h))‖ = …
    congr 2
    --> ⊢ ∑ x ∈ range n, (g ↑(↑(n + x) * h - ↑n * h) + g ↑(↑(n - 1 - x) * h - ↑n * h)) = ∑ i ∈ range n, (g ↑(↑↑i * h) + g ↑(↑(-(↑i + 1)) * h))
    refine sum_congr rfl fun i hi => ?_
    --> i : ℕ;  hi : i ∈ range n
    --> ⊢ g ↑(↑(n + i) * h - ↑n * h) + g ↑(↑(n - 1 - i) * h - ↑n * h) = g ↑(↑↑i * h) + g ↑(↑(-(↑i + 1)) * h)
    congr 3
    --> ⊢ ↑(n + i) * h - ↑n * h = ↑↑i * h
    · push_cast; /-> ⊢ (↑n + ↑i) * h - ↑n * h = ↑i * h -/ ring
    --> ⊢ ↑(n - 1 - i) * h - ↑n * h = ↑(-(↑i + 1)) * h
    · rw [Nat.sub_sub, Nat.cast_sub (by grind)]; push_cast; /-> ⊢ (↑n - (1 + ↑i)) * h - ↑n * h = -(↑i + 1) * h -/ ring
  --> i : ℕ
  --> ⊢ ‖g ↑(↑↑(i + n) * h) + g ↑(↑(-(↑(i + n) + 1)) * h)‖ ≤ 2 * C * rexp (-θ * (↑n * h)) * rexp (-(θ * h)) ^ i
  · have k (u : ℝ) (hu : i + n ≤ |u|) : ‖g (u * h : ℝ)‖ ≤ C * (exp (-θ * (n * h)) * exp (-(θ * h)) ^ i) := by
      grw [hg.le' ha, abs_mul, abs_of_pos hh, neg_mul, ← hu, ← exp_nat_mul, ← exp_add]
      --> ⊢ C * rexp (-(θ * ((↑i + ↑n) * h))) ≤ C * rexp (-θ * (↑n * h) + ↑i * -(θ * h))
      exact le_of_eq (by ring_nf)
    grw [norm_add_le, k _ (by push_cast; grind), k _ (by push_cast; /-> ⊢ ↑i + ↑n ≤ |(-(↑i + ↑n + 1))| -/ grind)]
    --> ⊢ C * (rexp (-θ * (↑n * h)) * rexp (-(θ * h)) ^ i) + C * (rexp (-θ * (↑n * h)) * rexp (-(θ * h)) ^ i) ≤ …
    linarith
  --> ⊢ 2 * C * rexp (-θ * (↑n * h)) * (1 - rexp (-(θ * h)))⁻¹ ≤ 2 * C * rexp (-θ * (↑n * h)) * (1 + 1 / (θ * h))
  · gcongr
    --> ⊢ (1 - rexp (-(θ * h)))⁻¹ ≤ 1 + 1 / (θ * h)
    rw [inv_le_comm₀ (by simp; positivity) (by positivity), exp_neg]
    --> ⊢ (1 + 1 / (θ * h))⁻¹ ≤ 1 - (rexp (θ * h))⁻¹
    grw [← add_one_le_exp]
    --> ⊢ (1 + 1 / (θ * h))⁻¹ ≤ 1 - (θ * h + 1)⁻¹
    exact le_of_eq (by field_simp; /-> ⊢ θ * h = θ * h + 1 - 1 -/ ring)

/-- The trapezoid rule with step `h` on `[-n h, n h]`. -/
theorem sum_sub_integral (hh : 0 < h) (s0 : 0 < s) (hs : s < a) (n : ℕ) :
    ‖h * ∑ j ∈ range (2 * n), g (j * h - n * h : ℝ) - ∫ u : ℝ, g u‖
      ≤ C * (2 * (h + 1 / θ) / exp (θ * (n * h)) + 4 / θ / (exp (2 * π * s / h) - 1)) := by
  have k (s : ℝ) (hs : |s| < a) : ∫ u : ℝ, ‖g (u + s * I)‖ ≤ C * (2 / θ) :=
    (le_norm_self _).trans (norm_integral_le_of_decay hg.pos fun u => by
      --> s0 : 0 < s✝;  hs✝ : s✝ < a;  hs : |s| < a;  u : ℝ  ⊢ ‖‖g (↑u + ↑s * I)‖‖ ≤ C * rexp (-θ * |u|)
      simpa using hg.le (z := s * I) (by simpa) u)
  grw [norm_sub_le_norm_sub_add_norm_sub _ (h * ∑' n : ℤ, g (n * h : ℝ)),
    hg.tsum_sub_integral hh s0 hs (k _ (by grind)) (k _ (by grind)), ← mul_sub, norm_mul,
    hg.sum_sub_tsum (s0.trans hs) hh, Complex.norm_of_nonneg hh.le, neg_mul, exp_neg]
  --> ⊢ h * (2 * C * (rexp (θ * (↑n * h)))⁻¹ * (1 + 1 / (θ * h))) + 2 * (C * (2 / θ)) / (rexp (2 * π * s / h) - 1) ≤ …
  exact le_of_eq (by generalize exp (2 * π * s / h) - 1 = q; /-> q : ℝ  ⊢ … + 2 * (C * (2 / θ)) / q = C * (… + 4 / θ / q) -/ grind)

end Decay

/-! ### The logistic function -/

def sg (z : ℂ) : ℂ := (1 + .exp (-z))⁻¹

@[simp, norm_cast] theorem ofReal_sigmoid (x : ℝ) : (sigmoid x : ℂ) = sg x := by simp [sg, sigmoid]

theorem sq_norm_one_add (r : ℝ) (z : ℂ) :
    ‖1 + r * z.exp‖ ^ 2 = 1 + 2 * (r * exp z.re) * cos z.im + (r * exp z.re) ^ 2 := by
  simp [Complex.sq_norm, Complex.normSq_apply, Complex.exp_re, Complex.exp_im]
  --> ⊢ (1 + r * (rexp z.re * cos z.im)) * (1 + r * (rexp z.re * cos z.im)) + r * (rexp z.re * sin z.im) * (r * (rexp z.re * sin z.im)) = …
  linear_combination (r * exp z.re) ^ 2 * sin_sq_add_cos_sq z.im

/-- On the strip of half width `a`, `1 + exp z` is at most `K` times smaller than on the real line. -/
structure Wedge (a K : ℝ) : Prop where
  le : a ≤ π
  pos : 0 < K
  cos : 1 ≤ K * cos (a / 2)

theorem Wedge.of_num {K : ℝ} (h : autoParam (a < 3.14159 ∧ 0 < K ∧
    1 ≤ K * ((3.14159 - a) / 2 - ((3.14159 - a) / 2) ^ 3 / 6) ∧ 0 ≤ a ) _root_.CategoryTheory.StrictPseudofunctor.map_comp._autoParam) : Wedge a K := by
  obtain ⟨h1, h2, h3, h4⟩ := h
  --> h1 : a < 3.14159;  h2 : 0 < K;  h3 : 1 ≤ K * ((3.14159 - a) / 2 - ((3.14159 - a) / 2) ^ 3 / 6)
  --> h4 : 0 ≤ a
  have := pi_gt_d6
  --> this : 3.141592 < π
  refine ⟨by linarith, h2, ?_⟩
  --> ⊢ 1 ≤ K * Real.cos (a / 2)
  grw [h3, sin_gt_sub_cube (by linarith), ← sin_pi_div_two_sub,
    sin_le_sin_of_le_of_le_pi_div_two (y := π / 2 - a / 2)] <;> linarith

theorem sigmoid_le_exp (hθ : θ ∈ Set.Icc 0 1) (x : ℝ) : sigmoid x ≤ exp (θ * x) := by
  rcases le_total 0 x with h | h
  --> h : 0 ≤ x
  · grw [sigmoid_le_one, one_le_exp (mul_nonneg hθ.1 h)]
  --> h : x ≤ 0
  · grw [← neg_neg x, ← sigmoid_mul_rexp_neg, sigmoid_le_one, one_mul, exp_le_exp]
    --> ⊢ - -x ≤ θ * - -x
    nlinarith [hθ.2]

namespace Wedge

variable {K r : ℝ} {z : ℂ} (h : Wedge a K)
include h

theorem norm_le (hz : |z.im| ≤ a) (hr : 0 ≤ r) : 1 + r * exp z.re ≤ K * ‖1 + r * z.exp‖ := by
  refine le_of_sq_le_sq ?_ (mul_nonneg h.pos.le (norm_nonneg _))
  --> ⊢ (1 + r * rexp z.re) ^ 2 ≤ (K * ‖1 + ↑r * Complex.exp z‖) ^ 2
  grw [mul_pow, sq_norm_one_add, ← cos_abs, ← cos_le_cos_of_nonneg_of_le_pi (abs_nonneg _) h.le hz,
    ← mul_div_cancel₀ a two_ne_zero, cos_two_mul]
  --> ⊢ (1 + r * rexp z.re) ^ 2 ≤ K ^ 2 * (1 + 2 * (r * rexp z.re) * (2 * Real.cos (a / 2) ^ 2 - 1) + (r * rexp z.re) ^ 2)
  linarith [mul_nonneg (sub_nonneg.2 (one_le_pow₀ (n := 2) h.cos)) (sq_nonneg (1 + r * exp z.re)),
    mul_nonneg (sub_nonneg.2 (cos_sq_le_one (a / 2))) (sq_nonneg (K * (1 - r * exp z.re)))]

theorem ne_zero (hz : |z.im| ≤ a) (hr : 0 ≤ r) : 1 + r * z.exp ≠ 0 := fun e =>
  (h.norm_le hz hr).not_gt (by simp [e]; /-> ⊢ 0 < 1 + r * rexp z.re -/ positivity)

theorem norm_sg (hz : |z.im| ≤ a) : ‖sg z‖ ≤ K * sigmoid z.re := by
  have h1 := h.norm_le (z := -z) (by simpa) zero_le_one
  --> h1 : 1 + 1 * rexp (-z).re ≤ K * ‖1 + ↑1 * Complex.exp (-z)‖
  have h2 := h.ne_zero (z := -z) (by simpa) zero_le_one
  --> h2 : 1 + ↑1 * Complex.exp (-z) ≠ 0
  simp at h1 h2
  --> h1 : 1 + rexp (-z.re) ≤ K * ‖1 + Complex.exp (-z)‖;  h2 : ¬1 + Complex.exp (-z) = 0
  rw [sg, sigmoid, norm_inv]
  --> ⊢ ‖1 + Complex.exp (-z)‖⁻¹ ≤ K * (1 + rexp (-z.re))⁻¹
  field_simp
  --> ⊢ 1 + rexp (-z.re) ≤ ‖1 + Complex.exp (-z)‖ * K
  linarith

theorem hol (hθ : θ ∈ Set.Icc 0 1) : Hol a K θ sg := fun z hz =>
  have := h.pos
  ⟨.fun_inv (by fun_prop) (by simpa using h.ne_zero (z := -z) (by simpa using hz.le) zero_le_one),
    by grw [h.norm_sg hz.le, sigmoid_le_exp hθ]⟩

end Wedge

theorem pow_le_exp (n : ℕ) {x : ℝ} (h : n ≤ x) : 2.718 ^ n ≤ exp x := by
  grw [← h, ← exp_one_pow, ← exp_one_gt_d9]
  --> ⊢ 2.718 ^ n ≤ 2.7182818283 ^ n
  gcongr
  --> ⊢ 2.718 ≤ 2.7182818283
  norm_num

theorem le_exp (n : ℕ) {x c : ℝ} (h : autoParam (n ≤ x ) _root_.CategoryTheory.StrictPseudofunctor.map_comp._autoParam) (k : autoParam (c ≤ 2.718 ^ n ) _root_.CategoryTheory.StrictPseudofunctor.map_comp._autoParam) :
    c ≤ exp x := k.trans (pow_le_exp n h)

theorem exp_le (n : ℕ) {x c : ℝ} (h : autoParam (x ≤ -n ) _root_.CategoryTheory.StrictPseudofunctor.map_comp._autoParam) (k : autoParam ((2.718 ^ n)⁻¹ ≤ c ) _root_.CategoryTheory.StrictPseudofunctor.map_comp._autoParam) :
    exp x ≤ c := by
  grw [h, exp_neg, ← pow_le_exp n le_rfl, k]

theorem exp_le' (n : ℕ) {x : ℝ} (h : autoParam (x ≤ n ) _root_.CategoryTheory.StrictPseudofunctor.map_comp._autoParam) : exp x ≤ 3 ^ n := by
  grw [h, ← exp_one_pow, exp_one_lt_three]

end
end GT.Law

end

section -- Cut.Conc


/-! Concentration of the counts, and the interpolation formula. -/

namespace GT.Cut
open Finset Filter Topology

noncomputable section

variable {S T V : Type} {N n : ℕ} {π : S → ℝ} {μ : Item T V (S × Slot N) → ℝ} {t C : ℝ}

def Live (π : S → ℝ) (k : Item T V (S × Slot N)) : Prop := ∀ l ∈ ends k, 0 < π l.1

def stat (a : S → ℝ) (b : Item T V (S × Slot N) → ℝ) (ω : Conf S T V N n) : ℝ :=
  ∑ i, a (ω.1 i) + ∑ x ∈ ω.2, b (kind ω.1 x)

theorem card_free_eq [DecidableEq S] {ω : Conf S T V N n} (h : (used ω.2).Nodup) (l : S × Slot N) :
    #(free ω.1 (used ω.2) l.1 {l.2}) = stat (fun s => if s = l.1 then 1 else 0)
      (fun k => -(ends k).count l) ω := by
  have (U : Multiset (Half N n)) (h : U.Nodup) : (#(free ω.1 U l.1 {l.2}) : ℝ) =
      ∑ i, (if ω.1 i = l.1 then 1 else 0) + (U.map fun h => if lab ω.1 h = l then (-1 : ℝ) else 0).sum := by
    induction U using Multiset.induction with
    --> h : Multiset.Nodup 0
    --> ⊢ ↑(#(free ω.1 0 l.1 {l.2})) = (∑ i, if ω.1 i = l.1 then 1 else 0) + (Multiset.map … 0).sum
    | empty => simp [free]
    | cons a U ih =>
      --> a : Half N n
      --> ih : U.Nodup → ↑(#(free ω.1 U l.1 {l.2})) = (∑ i, if ω.1 i = l.1 then 1 else 0) + (Multiset.map (fun h => if lab ω.1 h = l then -1 else 0) U).sum
      --> h : (a ::ₘ U).Nodup
      --> ⊢ ↑(#(free ω.1 (a ::ₘ U) l.1 {l.2})) = (∑ i, if ω.1 i = l.1 then 1 else 0) + (Multiset.map … (a ::ₘ U)).sum
      rw [Multiset.map_cons, Multiset.sum_cons, add_left_comm, ← ih h.of_cons, card_free_cons h.notMem]
      --> ⊢ ↑(#(free ω.1 (a ::ₘ U) l.1 {l.2})) = (if lab ω.1 a = l then -1 else 0) + ↑(#(free ω.1 (a ::ₘ U) l.1 {l.2}) + if lab ω.1 a = l then 1 else 0)
      split_ifs <;> simp
  rw [this _ h, sum_used]
  --> ⊢ (∑ i, if ω.1 i = l.1 then 1 else 0) + ∑ x ∈ ω.2, (Multiset.map (fun h => if lab ω.1 h = l then -1 else 0) (ends x)).sum = …
  refine congrArg _ (sum_congr rfl fun x _ => ?_)
  --> x : Item T V (Half N n);  x✝ : x ∈ ω.2  ⊢ … = … (kind ω.1 x)
  cases x <;> simp [ends, kind, Multiset.count_cons, Multiset.count_singleton, neg_ite, eq_comm (a := l)]

variable [Fintype S] [Fintype T] [Fintype V] [DecidableEq S]

/-- The number of free half-edges with label `l`, per star. -/
def room (π : S → ℝ) (μ : Item T V (S × Slot N) → ℝ) (l : S × Slot N) : ℝ :=
  π l.1 - ∑ k, μ k * (ends k).count l

structure Good (π : S → ℝ) (μ : Item T V (S × Slot N) → ℝ) : Prop where
  pos : ∀ s, 0 ≤ π s
  sum : ∑ s, π s = 1
  nonneg : ∀ k, 0 ≤ μ k
  slack : ∀ l, ∃ θ > 0, θ * π l.1 ≤ room π μ l

theorem Good.room_nonneg (h : Good π μ) (l) : 0 ≤ room π μ l :=
  (h.slack l).elim fun _ H => (mul_nonneg H.1.le (h.pos _)).trans H.2

theorem Good.room_pos (h : Good π μ) {l : S × Slot N} (hl : 0 < π l.1) : 0 < room π μ l :=
  (h.slack l).elim fun _ H => (mul_pos H.1 hl).trans_le H.2

theorem Good.le_pi (h : Good π μ) {k l} (hl : l ∈ ends k) : μ k ≤ π l.1 :=
  (le_mul_of_one_le_right (h.nonneg k) (Nat.one_le_cast.2 (Multiset.count_pos.2 hl))).trans <|
    (single_le_sum (fun k _ => mul_nonneg (h.nonneg k) ((ends k).count l).cast_nonneg) (mem_univ k)).trans
      (sub_nonneg.1 (h.room_nonneg l))

theorem Good.dead (h : Good π μ) {k} (H : ¬ Live π k) : μ k = 0 :=
  (h.nonneg k).eq_of_not_lt' fun h' => H fun _ hl => h'.trans_le (h.le_pi hl)

theorem Good.le_one (h : Good π μ) (k) : μ k ≤ 1 :=
  (h.le_pi (fst_mem_ends k)).trans (h.sum ▸ single_le_sum (fun s _ => h.pos s) (mem_univ _))

def mean (π : S → ℝ) (μ : Item T V (S × Slot N) → ℝ) (a : S → ℝ) (b : Item T V (S × Slot N) → ℝ) : ℝ :=
  ∑ s, π s * a s + ∑ k, μ k * b k

theorem Good.mono (h : Good π μ) {f f' : Conf S T V N n → ℝ} (H : ∀ ω, Ok π μ ω → f ω ≤ f' ω) :
    ex π μ f ≤ ex π μ f' := ex_mono h.pos h.nonneg H

theorem Good.abs_le (h : Good π μ) {f f' : Conf S T V N n → ℝ}
    (H : ∀ ω, Ok π μ ω → |f ω| ≤ f' ω) : |ex π μ f| ≤ ex π μ f' := by
  simp only [_root_.abs_le, neg_eq_neg_one_mul (f' _)] at H ⊢
  --> H : ∀ (ω : Conf S T V N n), Ok π μ ω → -1 * f' ω ≤ f ω ∧ f ω ≤ f' ω
  --> ⊢ -ex π μ f' ≤ ex π μ f ∧ ex π μ f ≤ ex π μ f'
  rw [← neg_one_mul, ← ex_mul]
  --> ⊢ (ex π μ fun ω => -1 * f' ω) ≤ ex π μ f ∧ ex π μ f ≤ ex π μ f'
  exact ⟨h.mono fun ω hω => (H ω hω).1, h.mono fun ω hω => (H ω hω).2⟩

theorem Good.mgf (h : Good π μ) (n : ℕ) (a : S → ℝ) (b : Item T V (S × Slot N) → ℝ) :
    ex (n := n) π μ (fun ω => (stat a b ω).exp) ≤
      (n * mean π μ (fun s => (a s).exp - 1) fun k => (b k).exp - 1).exp := by
  classical
  rw [mean, mul_add, Real.exp_add]
  --> ⊢ … ≤ Real.exp (↑n * ∑ s, π s * (Real.exp (a s) - 1)) * Real.exp (↑n * ∑ k, μ k * (Real.exp (b k) - 1))
  set B := n * ∑ k, μ k * ((b k).exp - 1) with hB
  --> ⊢ (ex π μ fun ω => Real.exp (stat a b ω)) ≤ Real.exp (↑n * ∑ s, π s * (Real.exp (a s) - 1)) * Real.exp B
  have hd (t : ℝ) := (hasDerivAt_mul_const (x := t) (-B)).exp.fun_mul (hasDerivAt_ex (n := n)
    (μ := fun t k => t * μ k) (fun k => hasDerivAt_mul_const _) π fun ω => (stat a b ω).exp)
  --> hd : ∀ (t : ℝ), HasDerivAt (fun i => Real.exp (i * -B) * ex π (fun k => i * μ k) fun ω => Real.exp (stat a b ω)) ((Real.exp (t * -B) * -B * ex π (fun k => t * μ k) fun ω => Real.exp (stat a b ω)) + Real.exp (t * -B) * ex π (fun k => t * μ k) fun ω => ↑n * ∑ k, μ k * ((put ω k fun x => Real.exp (stat a b (add ω x))) - Real.exp (stat a b ω))) t
  obtain ⟨t, ht, H⟩ := exists_hasDerivAt_eq_slope _ _ one_pos
    (HasDerivAt.continuousOn fun t _ => hd t) fun t _ => hd t
  --> t : ℝ;  ht : t ∈ Set.Ioo 0 1
  --> H : ((Real.exp (t * -B) * -B * ex π (fun k => t * μ k) fun ω => Real.exp (stat a b ω)) + Real.exp (t * -B) * ex π (fun k => t * μ k) fun ω => ↑n * ∑ k, μ k * ((put ω k fun x => Real.exp (stat a b (add ω x))) - Real.exp (stat a b ω))) = ((Real.exp (1 * -B) * ex π (fun k => 1 * μ k) fun ω => Real.exp (stat a b ω)) - Real.exp (0 * -B) * ex π (fun k => 0 * μ k) fun ω => Real.exp (stat a b ω)) / (1 - 0)
  have h1 : ex (n := n) π (fun k => t * μ k) (fun ω => n * ∑ k, μ k *
      (put ω k (fun x => (stat a b (add ω x)).exp) - (stat a b ω).exp)) ≤
      B * ex (n := n) π (fun k => t * μ k) fun ω => (stat a b ω).exp := by
    rw [← ex_mul]
    --> ⊢ … ≤ ex π (fun k => t * μ k) fun ω => B * Real.exp (stat a b ω)
    refine ex_mono h.pos (fun k => mul_nonneg ht.1.le (h.nonneg k)) fun ω _ => ?_
    --> ω : Conf S T V N n;  x✝ : Ok π (fun k => t * μ k) ω  ⊢ … ≤ B * Real.exp (stat a b ω)
    simp only [hB, mul_assoc, sum_mul, sub_one_mul, ← Real.exp_add]
    --> ⊢ … ≤ ↑n * ∑ x, μ x * (Real.exp (b x + stat a b ω) - Real.exp (stat a b ω))
    gcongr with k
    --> k : Item T V (S × Slot N);  a✝ : k ∈ univ  ⊢ 0 ≤ μ k
    · exact h.nonneg k
    --> k : Item T V (S × Slot N);  a✝ : k ∈ univ
    --> ⊢ (put ω k fun x => Real.exp (stat a b (add ω x))) ≤ Real.exp (b k + stat a b ω)
    refine put_le (Real.exp_nonneg _) fun x hx hk => ?_
    --> x : Item T V (Half N n);  hx : x ∉ ω.2;  hk : kind ω.1 x = k
    --> ⊢ Real.exp (stat a b (add ω x)) ≤ Real.exp (b k + stat a b ω)
    rw [stat, sum_insert hx, hk, add_left_comm, stat]
  have h2 : ex (n := n) π (fun _ => 0) (fun ω => (stat a b ω).exp) ≤
      (n * ∑ s, π s * ((a s).exp - 1)).exp := by
    simp only [ex_empty, stat, sum_empty, add_zero, Real.exp_sum, ← prod_mul_distrib, mul_sub_one,
      sum_sub_distrib, h.sum]
    --> ⊢ ∑ x, ∏ x_1, π (x x_1) * Real.exp (a (x x_1)) ≤ Real.exp (↑n * ∑ x, π x * Real.exp (a x) - ↑n)
    rw [← Fintype.sum_pow fun s => π s * (a s).exp, ← mul_sub_one, Real.exp_nat_mul]
    --> ⊢ (∑ a_1, π a_1 * Real.exp (a a_1)) ^ n ≤ Real.exp (∑ x, π x * Real.exp (a x) - 1) ^ n
    exact pow_le_pow_left₀ (sum_nonneg fun s _ => mul_nonneg (h.pos s) (Real.exp_nonneg _))
      ((sub_add_cancel _ _).ge.trans (Real.add_one_le_exp _)) n
  simp only [one_mul, zero_mul, sub_zero, div_one, Real.exp_zero] at H
  --> H : … = (Real.exp (-B) * ex π (fun k => μ k) fun ω => Real.exp (stat a b ω)) - ex π (fun k => 0) fun ω => Real.exp (stat a b ω)
  rw [← mul_inv_le_iff₀ B.exp_pos, ← Real.exp_neg]
  --> ⊢ (ex π μ fun ω => Real.exp (stat a b ω)) * Real.exp (-B) ≤ Real.exp (↑n * ∑ s, π s * (Real.exp (a s) - 1))
  linear_combination h2 - H + (t * -B).exp * h1

theorem Good.mass_le (h : Good π μ) (hC : 0 ≤ C) : ex (n := n) π μ (fun _ => C) ≤ C := by
  have : ex (n := n) π μ (fun _ => 1) ≤ 1 := by simpa [stat, mean] using h.mgf n 0 0
  simpa only [← ex_mul, mul_one] using mul_le_of_le_one_right hC this

theorem Good.bdd (h : Good π μ) {f : Conf S T V N n → ℝ} (H : ∀ ω, |f ω| ≤ C) : |ex π μ f| ≤ |C| :=
  (h.abs_le fun ω _ => (H ω).trans (le_abs_self C)).trans (h.mass_le (abs_nonneg C))

theorem fourth (π a : S → ℝ) (b : Item T V (S × Slot N) → ℝ) : ∃ C : ℝ, ∀ᶠ n : ℕ in atTop,
    ∀ μ, Good π μ → n ^ 2 * ex (n := n) π μ (fun ω => |stat a b ω / n - mean π μ a b| ^ 4) ≤ C := by
  refine ⟨48 * (mean π 1 (a · ^ 2) (b · ^ 2)).exp, ?_⟩
  --> ⊢ ∀ᶠ (n : ℕ) in atTop, ∀ (μ : Item T V (S × Slot N) → ℝ), Good π μ → … ≤ 48 * Real.exp (mean π 1 (fun x => a x ^ 2) fun x => b x ^ 2)
  have ev (x : ℝ) := tendsto_natCast_atTop_atTop.eventually_ge_atTop (x ^ 2)
  --> ev : ∀ (x : ℝ), ∀ᶠ (x_1 : ℕ) in atTop, x ^ 2 ≤ ↑x_1
  filter_upwards [eventually_gt_atTop 0, eventually_all.2 fun s => ev (a s),
    eventually_all.2 fun k => ev (b k)] with n hn ha hb μ h
  --> n : ℕ;  hn : 0 < n;  ha : ∀ (i : S), a i ^ 2 ≤ ↑n;  hb : ∀ (i : Item T V (S × Slot N)), b i ^ 2 ≤ ↑n
  --> μ : Item T V (S × Slot N) → ℝ;  h : Good π μ
  have key (r : ℝ) (hr : r ^ 2 = n) : ex (n := n) π μ
      (fun ω => (r * (stat a b ω / n - mean π μ a b)).exp) ≤ (mean π 1 (a · ^ 2) (b · ^ 2)).exp := by
    have r0 : r ≠ 0 := ne_zero_pow two_ne_zero (by rw [hr]; /-> ⊢ ↑n ≠ 0 -/ positivity)
    have h1 (ω : Conf S T V N n) : r * (stat a b ω / n - mean π μ a b) =
        -(r * mean π μ a b) + stat (a · / r) (b · / r) ω := by
      simp only [stat, ← sum_div, ← hr]
      --> ⊢ r * ((∑ i, a (ω.1 i) + ∑ x ∈ ω.2, b (kind ω.1 x)) / r ^ 2 - mean π μ a b) = -(r * mean π μ a b) + ((∑ i, a (ω.1 i)) / r + (∑ x ∈ ω.2, b (kind ω.1 x)) / r)
      field_simp
      --> ⊢ ∑ i, a (ω.1 i) + ∑ x ∈ ω.2, b (kind ω.1 x) - r ^ 2 * mean π μ a b = -(r ^ 2 * mean π μ a b) + …
      ring
    have h2 {x : ℝ} (hx : x ^ 2 ≤ n) : n * ((x / r).exp - 1) ≤ r * x + x ^ 2 := by
      grw [sub_le_iff_le_add'.1 (le_of_abs_le (Real.abs_exp_sub_one_sub_id_le (x := x / r) ?_)), ← hr]
      --> ⊢ r ^ 2 * (x / r + (x / r) ^ 2) ≤ r * x + x ^ 2
      · exact le_of_eq (by field_simp)
      --> ⊢ |x / r| ≤ 1
      · rwa [← sq_le_one_iff_abs_le_one, div_pow, hr, div_le_one (by positivity)]
    simp only [h1, Real.exp_add, ex_mul]
    --> ⊢ (Real.exp (-(r * mean π μ a b)) * ex π μ fun ω => Real.exp (stat (fun x => a x / r) (fun x => b x / r) ω)) ≤ …
    grw [h.mgf, ← Real.exp_add, Real.exp_le_exp, neg_add_le_iff_le_add]
    --> ⊢ (↑n * mean π μ (fun s => Real.exp (a s / r) - 1) fun k => Real.exp (b k / r) - 1) ≤ r * mean π μ a b + mean π 1 (fun x => a x ^ 2) fun x => b x ^ 2
    simp only [mean, mul_add, mul_sum]
    --> ⊢ ∑ i, ↑n * (π i * (Real.exp (a i / r) - 1)) + ∑ i, ↑n * (μ i * (Real.exp (b i / r) - 1)) ≤ ∑ i, r * (π i * a i) + ∑ i, r * (μ i * b i) + (∑ x, π x * a x ^ 2 + ∑ x, 1 x * b x ^ 2)
    rw [add_add_add_comm, ← sum_add_distrib, ← sum_add_distrib]
    --> ⊢ … ≤ ∑ x, (r * (π x * a x) + π x * a x ^ 2) + ∑ x, (r * (μ x * b x) + 1 x * b x ^ 2)
    refine add_le_add (sum_le_sum fun s _ => ?_) (sum_le_sum fun k _ => ?_)
    --> s : S;  x✝ : s ∈ univ  ⊢ ↑n * (π s * (Real.exp (a s / r) - 1)) ≤ r * (π s * a s) + π s * a s ^ 2
    · linear_combination mul_le_mul_of_nonneg_left (h2 (ha s)) (h.pos s)
    --> k : Item T V (S × Slot N);  x✝ : k ∈ univ
    --> ⊢ ↑n * (μ k * (Real.exp (b k / r) - 1)) ≤ r * (μ k * b k) + 1 k * b k ^ 2
    · rw [Pi.one_apply]
      --> ⊢ ↑n * (μ k * (Real.exp (b k / r) - 1)) ≤ r * (μ k * b k) + 1 * b k ^ 2
      linear_combination mul_le_mul_of_nonneg_left (h2 (hb k)) (h.nonneg k) + b k ^ 2 * h.le_one k
  obtain ⟨r, hr⟩ : ∃ r : ℝ, r ^ 2 = n := ⟨_, Real.sq_sqrt n.cast_nonneg⟩
  have h3 (y : ℝ) : n ^ 2 * |y| ^ 4 ≤ 24 * ((r * y).exp + (-r * y).exp) := by
    have := (Real.pow_div_factorial_le_exp _ (abs_nonneg (r * y)) 4).trans (Real.exp_abs_le _)
    --> this : |r * y| ^ 4 / ↑(Nat.factorial 4) ≤ Real.exp (r * y) + Real.exp (-(r * y))
    rw [abs_mul, show (Nat.factorial 4 : ℝ) = 24 from rfl] at this
    --> this : (|r| * |y|) ^ 4 / 24 ≤ Real.exp (r * y) + Real.exp (-(r * y))
    rw [← hr, ← sq_abs r, neg_mul]
    --> ⊢ (|r| ^ 2) ^ 2 * |y| ^ 4 ≤ 24 * (Real.exp (r * y) + Real.exp (-(r * y)))
    linear_combination 24 * this
  rw [← ex_mul]
  --> ⊢ (ex π μ fun ω => ↑n ^ 2 * …) ≤ …
  refine (h.mono fun ω _ => h3 _).trans ?_
  --> ⊢ (ex π μ fun ω => 24 * (Real.exp (r * (stat a b ω / ↑n - mean π μ a b)) + Real.exp (-r * (stat a b ω / ↑n - mean π μ a b)))) ≤ …
  rw [ex_mul, ex_add]
  --> ⊢ 24 * ((ex π μ fun ω => …) + ex π μ fun ω => …) ≤ …
  linear_combination 24 * (key r hr + key (-r) (by rwa [neg_sq]))

theorem fourth_free (T V : Type) [Fintype T] [Fintype V] (π : S → ℝ) (l : S × Slot N) : ∃ C : ℝ, ∀ᶠ n : ℕ in atTop,
    ∀ μ : Item T V (S × Slot N) → ℝ, Good π μ → n ^ 2 * ex (n := n) π μ
      (fun ω => |#(free ω.1 (used ω.2) l.1 {l.2}) / n - room π μ l| ^ 4) ≤ C := by
  refine (fourth π (fun s => if s = l.1 then 1 else 0) fun k : Item T V _ => -(ends k).count l).imp
    fun C H => H.mono fun n H μ h => le_of_eq_of_le (congrArg _ (ex_congr fun ω hω => ?_)) (H μ h)
  --> C : ℝ
  --> H✝ : ∀ᶠ (n : ℕ) in atTop, ∀ (μ : Item T V (S × Slot N) → ℝ), Good π μ → (↑n ^ 2 * ex π μ fun ω => |stat (fun s => if s = l.1 then 1 else 0) (fun k => -↑(Multiset.count l (ends k))) ω / ↑n - mean π μ (fun s => if s = l.1 then 1 else 0) fun k => -↑(Multiset.count l (ends k))| ^ 4) ≤ C
  --> n : ℕ
  --> H : ∀ (μ : Item T V (S × Slot N) → ℝ), Good π μ → (↑n ^ 2 * ex π μ fun ω => |stat (fun s => if s = l.1 then 1 else 0) (fun k => -↑(Multiset.count l (ends k))) ω / ↑n - mean π μ (fun s => if s = l.1 then 1 else 0) fun k => -↑(Multiset.count l (ends k))| ^ 4) ≤ C
  --> μ : Item T V (S × Slot N) → ℝ;  h : Good π μ;  ω : Conf S T V N n;  hω : Ok π μ ω
  --> ⊢ … = |stat (fun s => if s = l.1 then 1 else 0) (fun k => -↑(Multiset.count l (ends k))) ω / ↑n - mean π μ (fun s => if s = l.1 then 1 else 0) fun k => -↑(Multiset.count l (ends k))| ^ 4
  rw [card_free_eq hω.1]
  --> ⊢ |… - room π μ l| ^ 4 = |stat (fun s => if s = l.1 then 1 else 0) (fun k => -↑(Multiset.count l (ends k))) ω / ↑n - …| ^ 4
  simp [mean, room, sub_eq_add_neg]

def Negl (π : S → ℝ) (μ : Item T V (S × Slot N) → ℝ) (F : ∀ n, Conf S T V N n → ℝ) : Prop :=
  Tendsto (fun n => ex π μ (F n)) atTop (𝓝 0)

variable {F G : ∀ n, Conf S T V N n → ℝ}

theorem Negl.add (hF : Negl π μ F) (hG : Negl π μ G) : Negl π μ fun n ω => F n ω + G n ω := by
  simpa only [Negl, ex_add, add_zero] using Tendsto.add hF hG

theorem Negl.mul (hF : Negl π μ F) (c : ℝ) : Negl π μ fun n ω => c * F n ω := by
  simpa only [Negl, ex_mul, mul_zero] using Tendsto.const_mul c hF

theorem Good.squeeze (h : Good π μ) (hG : Negl π μ G)
    (H : ∀ n > 0, ∀ ω, Ok π μ ω → |F n ω| ≤ G n ω) : Negl π μ F :=
  squeeze_zero_norm' ((eventually_gt_atTop 0).mono fun n hn => h.abs_le (H n hn)) hG

theorem Good.negl_div (h : Good π μ) (C : ℝ) : Negl π μ fun n _ => C / n :=
  squeeze_zero_norm (fun n => h.bdd fun _ => le_rfl)
    (by simpa only [abs_zero] using (tendsto_const_div_atTop_nhds_zero_nat C).abs.abs)

theorem Good.negl_of_pow (h : Good π μ) (p : ℕ) (H : Negl π μ fun n ω => |F n ω| ^ (p + 1)) :
    Negl π μ fun n ω => |F n ω| := by
  refine NormedAddGroup.tendsto_nhds_zero.2 fun δ hδ => ?_
  --> δ : ℝ;  hδ : δ > 0  ⊢ ∀ᶠ (x : ℕ) in atTop, ‖ex π μ ((fun n ω => |F n ω|) x)‖ < δ
  obtain ⟨ε, hε, hεδ⟩ := exists_between hδ
  --> ε : ℝ;  hε : 0 < ε;  hεδ : ε < δ
  filter_upwards [(H.mul (ε ^ p)⁻¹).eventually_lt_const (sub_pos.2 hεδ)] with n hn
  --> n : ℕ;  hn : (ex π μ fun ω => (ε ^ p)⁻¹ * |F n ω| ^ (p + 1)) < δ - ε  ⊢ ‖ex π μ fun ω => |F n ω|‖ < δ
  refine (h.abs_le (f' := fun ω => ε + (ε ^ p)⁻¹ * |F n ω| ^ (p + 1)) fun ω _ => ?_).trans_lt ?_
  --> ω : Conf S T V N n;  x✝ : Ok π μ ω  ⊢ |(|F n ω|)| ≤ ε + (ε ^ p)⁻¹ * |F n ω| ^ (p + 1)
  · rw [abs_abs]
    --> ⊢ |F n ω| ≤ ε + (ε ^ p)⁻¹ * |F n ω| ^ (p + 1)
    rcases le_total |F n ω| ε with h1 | h1
    --> h1 : |F n ω| ≤ ε
    · exact le_add_of_le_of_nonneg h1 (by positivity)
    --> h1 : ε ≤ |F n ω|
    · refine le_add_of_nonneg_of_le hε.le ?_
      --> ⊢ |F n ω| ≤ (ε ^ p)⁻¹ * |F n ω| ^ (p + 1)
      grw [le_inv_mul_iff₀ (by positivity), h1, pow_succ]
  --> ⊢ (ex π μ fun ω => ε + (ε ^ p)⁻¹ * |F n ω| ^ (p + 1)) < δ
  · grw [ex_add, h.mass_le hε.le]
    --> ⊢ (ε + ex π μ fun ω => (ε ^ p)⁻¹ * |F n ω| ^ (p + 1)) < δ
    linarith

theorem Good.negl_of_fourth (h : Good π μ)
    (H : ∃ C : ℝ, ∀ᶠ n : ℕ in atTop, n ^ 2 * ex π μ (fun ω => |F n ω| ^ 4) ≤ C) :
    Negl π μ fun n ω => |F n ω| := by
  obtain ⟨C, H⟩ := H
  --> C : ℝ;  H : ∀ᶠ (n : ℕ) in atTop, (↑n ^ 2 * ex π μ fun ω => |F n ω| ^ 4) ≤ C
  refine h.negl_of_pow 3 (squeeze_zero_norm' ?_
    ((tendsto_const_div_atTop_nhds_zero_nat C).div_atTop tendsto_natCast_atTop_atTop))
  --> ⊢ ∀ᶠ (n : ℕ) in atTop, ‖ex π μ ((fun n ω => |F n ω| ^ (3 + 1)) n)‖ ≤ C / ↑n / ↑n
  filter_upwards [H, eventually_gt_atTop 0] with n H hn
  --> n : ℕ;  H : (↑n ^ 2 * ex π μ fun ω => |F n ω| ^ 4) ≤ C;  hn : 0 < n
  --> ⊢ ‖ex π μ fun ω => |F n ω| ^ (3 + 1)‖ ≤ C / ↑n / ↑n
  refine (h.abs_le fun ω _ => (abs_of_nonneg (by positivity)).le).trans ?_
  --> ⊢ (ex π μ fun ω => |F n ω| ^ (3 + 1)) ≤ C / ↑n / ↑n
  rwa [div_div, ← sq, le_div_iff₀' (by positivity)]

theorem Good.lln (h : Good π μ) (a b) : Negl π μ fun n ω => |stat a b ω / n - mean π μ a b| :=
  h.negl_of_fourth ((fourth π a b).imp fun _ H => H.mono fun _ H => H μ h)

theorem Good.lln_free (h : Good π μ) (l : S × Slot N) :
    Negl π μ fun n ω => |#(free ω.1 (used ω.2) l.1 {l.2}) / n - room π μ l| :=
  h.negl_of_fourth ((fourth_free T V π l).imp fun _ H => H.mono fun _ H => H μ h)

structure Path (π : S → ℝ) (μ ν : ℝ → Item T V (S × Slot N) → ℝ) : Prop where
  good : ∀ t ∈ Set.Icc 0 1, Good π (μ t)
  deriv : ∀ t k, HasDerivAt (μ · k) (ν t k) t
  cont : ∀ k, Continuous (ν · k)

variable {μ ν : ℝ → Item T V (S × Slot N) → ℝ}

/-- Along a path, the probability of having no room is `O(1 / n ^ 2)`. -/
theorem Path.crowded (h : Path π μ ν) : ∃ B : ℝ, ∀ᶠ n : ℕ in atTop,
    ∀ t ∈ Set.Icc 0 1, ∀ C ≥ 0, ∀ f : Conf S T V N n → ℝ, (∀ ω, Multiset.Nodup (used ω.2) → |f ω| ≤ C) →
      ∀ k, Live π k → n ^ 2 * |ex π (μ t) fun ω => put ω k (fun _ => f ω) - f ω| ≤ 2 * C * B := by
  let L := {l : S × Slot N // 0 < π l.1}
  choose B hB using fun l : L => fourth_free T V π l.1
  --> B : L → ℝ
  --> hB : ∀ (l : L), ∀ᶠ (n : ℕ) in atTop, ∀ (μ : Item T V (S × Slot N) → ℝ), Good π μ → (↑n ^ 2 * ex π μ fun ω => |↑(#(free ω.1 (used ω.2) (↑l).1 {(↑l).2})) / ↑n - room π μ ↑l| ^ 4) ≤ B l
  have := fun k => HasDerivAt.continuousOn (s := Set.Icc 0 1) fun t _ => h.deriv t k
  --> this : ∀ (k : Item T V (S × Slot N)), ContinuousOn (fun x => μ x k) (Set.Icc 0 1)
  choose ε hε hr using fun l : L => isCompact_Icc.exists_forall_le' (s := Set.Icc 0 1)
    (f := fun t => room π (μ t) l / 2) (by unfold room; /-> l : L  ⊢ ContinuousOn (fun t => (π (↑l).1 - ∑ k, μ t k * ↑(Multiset.count (↑l) (ends k))) / 2) (Set.Icc 0 1) -/ fun_prop)
    fun t ht => half_pos ((h.good t ht).room_pos l.2)
  --> ε : L → ℝ;  hε : ∀ (l : L), 0 < ε l;  hr : ∀ (l : L), ∀ b ∈ Set.Icc 0 1, ε l ≤ room π (μ b) ↑l / 2
  refine ⟨∑ l, (ε l ^ 4)⁻¹ * B l, ?_⟩
  --> ⊢ ∀ᶠ (n : ℕ) in atTop, ∀ t ∈ Set.Icc 0 1, ∀ C ≥ 0, ∀ (f : Conf S T V N n → ℝ), … → ∀ (k : Item T V (S × Slot N)), Live π k → … ≤ 2 * C * ∑ l, (ε l ^ 4)⁻¹ * B l
  filter_upwards [eventually_all.2 hB, eventually_all.2 fun l =>
    (tendsto_const_div_atTop_nhds_zero_nat (2 : ℝ)).eventually_le_const (hε l)]
    with n hB hn t ht C hC f hf k hk
  --> n : ℕ
  --> hB : ∀ (i : L) (μ : Item T V (S × Slot N) → ℝ), Good π μ → (↑n ^ 2 * ex π μ fun ω => |↑(#(free ω.1 (used ω.2) (↑i).1 {(↑i).2})) / ↑n - room π μ ↑i| ^ 4) ≤ B i
  --> hn : ∀ (i : L), 2 / ↑n ≤ ε i;  t : ℝ;  ht : t ∈ Set.Icc 0 1;  C : ℝ;  hC : C ≥ 0
  --> f : Conf S T V N n → ℝ;  hf : ∀ (ω : Conf S T V N n), (used ω.2).Nodup → |f ω| ≤ C
  --> k : Item T V (S × Slot N);  hk : Live π k
  have ht' := h.good t ht
  --> ht' : Good π (μ t)
  grw [ht'.abs_le (f' := fun ω => 2 * C * ∑ l, (ε l ^ 4)⁻¹ *
    |#(free ω.1 (used ω.2) l.1.1 {l.1.2}) / n - room π (μ t) l| ^ 4) fun ω hω => ?_]
  --> ⊢ (↑n ^ 2 * ex π (μ t) fun ω => 2 * C * ∑ l, (ε l ^ 4)⁻¹ * |↑(#(free ω.1 (used ω.2) (↑l).1 {(↑l).2})) / ↑n - room π (μ t) ↑l| ^ 4) ≤ 2 * C * ∑ l, (ε l ^ 4)⁻¹ * B l
  · rw [ex_mul, ex_sum, mul_left_comm, mul_sum]
    --> ⊢ (2 * C * ∑ i, ↑n ^ 2 * ex π (μ t) fun ω => (ε i ^ 4)⁻¹ * |↑(#(free ω.1 (used ω.2) (↑i).1 {(↑i).2})) / ↑n - room π (μ t) ↑i| ^ 4) ≤ 2 * C * ∑ l, (ε l ^ 4)⁻¹ * B l
    gcongr _ * ∑ l, ?_ with l
    --> l : L;  a✝ : l ∈ univ
    --> ⊢ (↑n ^ 2 * ex π (μ t) fun ω => (ε l ^ 4)⁻¹ * |↑(#(free ω.1 (used ω.2) (↑l).1 {(↑l).2})) / ↑n - room π (μ t) ↑l| ^ 4) ≤ (ε l ^ 4)⁻¹ * B l
    grw [ex_mul, mul_left_comm, hB l _ ht']
  --> ω : Conf S T V N n;  hω : Ok π (μ t) ω
  --> ⊢ |(put ω k fun x => f ω) - f ω| ≤ 2 * C * ∑ l, (ε l ^ 4)⁻¹ * |↑(#(free ω.1 (used ω.2) (↑l).1 {(↑l).2})) / ↑n - room π (μ t) ↑l| ^ 4
  by_cases! H : ∀ l : L, 2 ≤ #(free ω.1 (used ω.2) l.1.1 {l.1.2})
  --> H : ∀ (l : L), 2 ≤ #(free ω.1 (used ω.2) (↑l).1 {(↑l).2})
  · rw [put_const fun l hl => H ⟨l, hk l hl⟩, sub_self, abs_zero]
    --> ⊢ 0 ≤ 2 * C * ∑ l, (ε l ^ 4)⁻¹ * |↑(#(free ω.1 (used ω.2) (↑l).1 {(↑l).2})) / ↑n - room π (μ t) ↑l| ^ 4
    positivity
  --> H : ∃ l, #(free ω.1 (used ω.2) (↑l).1 {(↑l).2}) < 2
  obtain ⟨l, hl⟩ := H
  --> l : L;  hl : #(free ω.1 (used ω.2) (↑l).1 {(↑l).2}) < 2
  grw [abs_sub, abs_put_le fun _ => le_rfl, abs_abs, hf ω hω.1, ← two_mul]
  --> ⊢ 2 * C ≤ 2 * C * ∑ l, (ε l ^ 4)⁻¹ * |↑(#(free ω.1 (used ω.2) (↑l).1 {(↑l).2})) / ↑n - room π (μ t) ↑l| ^ 4
  refine le_mul_of_one_le_right (by positivity)
    (le_trans ?_ (single_le_sum (fun l _ => by positivity) (mem_univ l)))
  --> ⊢ 1 ≤ (ε l ^ 4)⁻¹ * |↑(#(free ω.1 (used ω.2) (↑l).1 {(↑l).2})) / ↑n - room π (μ t) ↑l| ^ 4
  have := hr l t ht
  --> this : ε l ≤ room π (μ t) ↑l / 2
  refine (one_le_inv_mul₀ (pow_pos (hε l) 4)).2 (pow_le_pow_left₀ (hε l).le ?_ 4)
  --> ⊢ ε l ≤ |↑(#(free ω.1 (used ω.2) (↑l).1 {(↑l).2})) / ↑n - room π (μ t) ↑l|
  grw [← neg_le_abs, hl, Nat.cast_ofNat, hn l]
  --> ⊢ ε l ≤ -(ε l - room π (μ t) ↑l)
  linear_combination 2 * this

variable [DecidableEq T] [DecidableEq V]

/-- The mean change of `f` when items are added at rate `ν`. -/
def drift (ν : Item T V (S × Slot N) → ℝ) (f : Conf S T V N n → ℝ) (ω : Conf S T V N n) : ℝ :=
  ∑ k, ν k * put ω k fun x => f (add ω x) - f ω

theorem Path.hasDerivAt (h : Path π μ ν) (f : Conf S T V N n → ℝ) (t : ℝ) :
    HasDerivAt (fun t => ex π (μ t) f) (n * (ex π (μ t) (drift (ν t) f) +
      ∑ k, ν t k * ex π (μ t) fun ω => put ω k (fun _ => f ω) - f ω)) t := by
  refine (hasDerivAt_ex (h.deriv t) π f).congr_deriv ?_
  --> ⊢ (ex π (μ t) fun ω => ↑n * ∑ k, ν t k * ((put ω k fun x => f (add ω x)) - f ω)) = ↑n * …
  unfold drift
  --> ⊢ … = ↑n * ((ex π (μ t) fun ω => ∑ k, ν t k * put ω k fun x => f (add ω x) - f ω) + …)
  simp only [ex_mul, ex_sum, put_sub, ex_sub, ← sum_add_distrib, ← mul_add, sub_add_sub_cancel]

theorem Path.continuous (h : Path π μ ν) (f : Conf S T V N n → ℝ) :
    Continuous fun t => ex π (μ t) (drift (ν t) f) := by
  unfold drift
  --> ⊢ Continuous fun t => ex π (μ t) fun ω => ∑ k, ν t k * put ω k fun x => f (add ω x) - f ω
  simp only [ex_sum, ex_mul]
  --> ⊢ Continuous fun t => ∑ x, ν t x * ex π (μ t) fun ω => put ω x fun x => f (add ω x) - f ω
  exact continuous_finsetSum _ fun k _ => (h.cont k).mul
    (continuous_iff_continuousAt.2 fun t => (h.hasDerivAt _ t).continuousAt)

theorem Path.dead (h : Path π μ ν) (ht : t ∈ Set.Ioo 0 1) {k} (hk : ¬ Live π k) : ν t k = 0 :=
  (h.deriv t k).unique <| (hasDerivAt_const t 0).congr_of_eventuallyEq <|
    eventually_of_mem (Icc_mem_nhds ht.1 ht.2) fun t ht => (h.good t ht).dead hk

theorem Path.bdd (h : Path π μ ν) : ∃ K, ∀ t ∈ Set.Icc 0 1, ∀ k, |ν t k| ≤ K :=
  (isCompact_Icc.exists_bound_of_continuousOn (continuous_pi h.cont).continuousOn).imp
    fun _ H t ht k => (norm_le_pi_norm (ν t) k).trans (H t ht)

theorem Path.interpolate (h : Path π μ ν) (hC : 0 ≤ C)
    (hF : ∀ n ω, Multiset.Nodup (used ω.2) → |F n ω| ≤ C * n) :
    Tendsto (fun n : ℕ => ex π (μ 1) (F n) / n - ex π (μ 0) (F n) / n -
      ∫ t in (0 : ℝ)..1, ex π (μ t) (drift (ν t) (F n))) atTop (𝓝 0) := by
  obtain ⟨B, hB⟩ := h.crowded
  --> B : ℝ
  --> hB : ∀ᶠ (n : ℕ) in atTop, ∀ t ∈ Set.Icc 0 1, ∀ C ≥ 0, ∀ (f : Conf S T V N n → ℝ), (∀ (ω : Conf S T V N n), (used ω.2).Nodup → |f ω| ≤ C) → ∀ (k : Item T V (S × Slot N)), Live π k → ↑n ^ 2 * |ex π (μ t) fun ω => (put ω k fun x => f ω) - f ω| ≤ 2 * C * B
  obtain ⟨K, hK⟩ := h.bdd
  --> K : ℝ;  hK : ∀ t ∈ Set.Icc 0 1, ∀ (k : Item T V (S × Slot N)), |ν t k| ≤ K
  refine squeeze_zero_norm' ?_
    (tendsto_const_div_atTop_nhds_zero_nat (∑ _k : Item T V (S × Slot N), |K| * |2 * C * B|))
  --> ⊢ ∀ᶠ (n : ℕ) in atTop, ‖…‖ ≤ (∑ _k, |K| * |2 * C * B|) / ↑n
  filter_upwards [hB, eventually_gt_atTop 0] with n hB hn
  --> n : ℕ
  --> hB : ∀ t ∈ Set.Icc 0 1, ∀ C ≥ 0, ∀ (f : Conf S T V N n → ℝ), (∀ (ω : Conf S T V N n), (used ω.2).Nodup → |f ω| ≤ C) → ∀ (k : Item T V (S × Slot N)), Live π k → ↑n ^ 2 * |ex π (μ t) fun ω => (put ω k fun x => f ω) - f ω| ≤ 2 * C * B
  --> hn : 0 < n
  have hn : (0 : ℝ) < n := by positivity
  have hd (t) := ((h.hasDerivAt (F n) t).div_const (n : ℝ)).fun_sub
    ((h.continuous (F n)).integral_hasStrictDerivAt 0 t).hasDerivAt
  --> hd : ∀ (t : ℝ), HasDerivAt (fun i => ex π (μ i) (F n) / ↑n - ∫ (x : ℝ) in 0..i, ex π (μ x) (drift (ν x) (F n))) (↑n * (ex π (μ t) (drift (ν t) (F n)) + ∑ k, ν t k * ex π (μ t) fun ω => (put ω k fun x => F n ω) - F n ω) / ↑n - ex π (μ t) (drift (ν t) (F n))) t
  obtain ⟨t, ht, H⟩ := exists_hasDerivAt_eq_slope _ _ one_pos
    (HasDerivAt.continuousOn fun t _ => hd t) fun t _ => hd t
  --> t : ℝ;  ht : t ∈ Set.Ioo 0 1
  --> H : ↑n * (ex π (μ t) (drift (ν t) (F n)) + ∑ k, ν t k * ex π (μ t) fun ω => (put ω k fun x => F n ω) - F n ω) / ↑n - ex π (μ t) (drift (ν t) (F n)) = ((ex π (μ 1) (F n) / ↑n - ∫ (x : ℝ) in 0..1, ex π (μ x) (drift (ν x) (F n))) - (ex π (μ 0) (F n) / ↑n - ∫ (x : ℝ) in 0..0, ex π (μ x) (drift (ν x) (F n)))) / (1 - 0)
  rw [mul_div_cancel_left₀ _ hn.ne', add_sub_cancel_left, intervalIntegral.integral_same, sub_zero,
    sub_zero, div_one, sub_right_comm] at H
  --> H : (∑ k, …) = ex π (μ 1) (F n) / ↑n - ex π (μ 0) (F n) / ↑n - …
  rw [← H, sum_div]
  --> ⊢ ‖∑ k, ν t k * ex π (μ t) fun ω => (put ω k fun x => F n ω) - F n ω‖ ≤ ∑ i, |K| * |2 * C * B| / ↑n
  refine norm_sum_le_of_le _ fun k _ => ?_
  --> k : Item T V (S × Slot N);  x✝ : k ∈ univ
  --> ⊢ ‖ν t k * ex π (μ t) fun ω => (put ω k fun x => F n ω) - F n ω‖ ≤ |K| * |2 * C * B| / ↑n
  have ht' := Set.Ioo_subset_Icc_self ht
  --> ht' : t ∈ Set.Icc 0 1
  rw [Real.norm_eq_abs, mul_div_assoc]
  --> ⊢ |ν t k * ex π (μ t) fun ω => (put ω k fun x => F n ω) - F n ω| ≤ |K| * (|2 * C * B| / ↑n)
  by_cases hk : Live π k
  --> hk : Live π k
  · refine bd_mul ((hK t ht' k).trans (le_abs_self K)) ?_
    --> ⊢ |ex π (μ t) fun ω => (put ω k fun x => F n ω) - F n ω| ≤ |2 * C * B| / ↑n
    grw [← le_abs_self (2 * C * B), le_div_iff₀ hn]
    --> ⊢ |ex π (μ t) fun ω => (put ω k fun x => F n ω) - F n ω| * ↑n ≤ 2 * C * B
    exact le_of_mul_le_mul_left (by linear_combination hB t ht' _ (by positivity) _ (hF n) k hk) hn
  --> hk : ¬Live π k
  rw [h.dead ht hk, zero_mul, abs_zero]
  --> ⊢ 0 ≤ |K| * (|2 * C * B| / ↑n)
  positivity

theorem Good.mass {μ : Item T V (S × Slot N) → ℝ} (h : Good π μ) :
    Tendsto (fun n => ex (n := n) π μ fun _ => 1) atTop (𝓝 1) := by
  have h0 : Path π (fun t k => t * μ k) fun _ => μ := by
    refine ⟨fun t ht => ⟨h.pos, h.sum, fun k => mul_nonneg ht.1 (h.nonneg k), fun l =>
      (h.slack l).imp fun θ H => ⟨H.1, H.2.trans ?_⟩⟩, fun _ _ => hasDerivAt_mul_const _, by fun_prop⟩
    --> t : ℝ;  ht : t ∈ Set.Icc 0 1;  l : S × Slot N;  θ : ℝ;  H : θ > 0 ∧ θ * π l.1 ≤ room π μ l
    --> ⊢ room π μ l ≤ room π (fun k => t * μ k) l
    unfold room
    --> ⊢ π l.1 - ∑ k, μ k * ↑(Multiset.count l (ends k)) ≤ π l.1 - ∑ k, (fun k => t * μ k) k * ↑(Multiset.count l (ends k))
    gcongr with k
    --> k : Item T V (S × Slot N);  a✝ : k ∈ univ  ⊢ (fun k => t * μ k) k ≤ μ k
    exact mul_le_of_le_one_left (h.nonneg k) ht.2
  --> h0 : Path π (fun t k => t * μ k) fun x => μ
  refine tendsto_sub_nhds_zero_iff.1 <|
    (h0.interpolate (F := fun n _ => n * 1) zero_le_one fun _ _ _ => by simp).congr' ?_
  --> ⊢ (fun n => (ex π (fun k => 1 * μ k) fun x => ↑n * 1) / ↑n - (ex π (fun k => 0 * μ k) fun x => ↑n * 1) / ↑n - ∫ (t : ℝ) in 0..1, ex π (fun k => t * μ k) (drift μ fun x => ↑n * 1)) =ᶠ[atTop] fun x => (ex π μ fun x => 1) - 1
  filter_upwards [eventually_gt_atTop 0] with n hn
  --> n : ℕ;  hn : 0 < n  ⊢ … = (ex π μ fun x => 1) - 1
  have hn : (n : ℝ) ≠ 0 := by positivity
  unfold drift
  --> ⊢ (… - ∫ (t : ℝ) in 0..1, ex π (fun k => t * μ k) fun ω => ∑ k, μ k * put ω k fun x => (fun x => ↑n * 1) (add ω x) - (fun x => ↑n * 1) ω) = (ex π μ fun x => 1) - 1
  simp only [ex_mul, mul_div_cancel_left₀ _ hn, zero_mul, ex_empty, put_sub]
  --> ⊢ ((ex π (fun k => 1 * μ k) fun ω => 1) - ∑ σ, (∏ i, π (σ i)) * 1 - ∫ (t : ℝ) in 0..1, ex π (fun k => t * μ k) fun ω => ∑ x, μ x * ((put ω x fun x => ↑n * 1) - put ω x fun x => ↑n * 1)) = (ex π μ fun x => 1) - 1
  simp [ex, ← Fintype.sum_pow, h.sum]

/-- Fatou's lemma for the interpolation formula. -/
theorem Path.le (h : Path π μ ν) (hC : 0 ≤ C) (h0 : ∀ n σ, F n (σ, ∅) = 0)
    (hF : ∀ n ω x, |F n (add ω x) - F n ω| ≤ C) {g : ℝ} (H : ∀ t ∈ Set.Ioo 0 1, ∀ ε > 0, ∀ᶠ n in atTop,
      g - ε < ex π (μ t) (drift (ν t) (F n))) {ε : ℝ} (hε : 0 < ε) :
    ∀ᶠ n : ℕ in atTop, ex π (μ 0) (F n) / n + g ≤ ex π (μ 1) (F n) / n + ε := by
  have h1 (n σ G) : |F n (σ, G)| ≤ C * #G := by
    induction G using Finset.induction with
    --> ⊢ |F n (σ, ∅)| ≤ C * ↑(#∅)
    | empty => simp [h0]
    | insert x G hx ih =>
      --> x : Item T V (Half N n);  G : Finset (Item T V (Half N n));  hx : x ∉ G
      --> ih : |F n (σ, G)| ≤ C * ↑(#G)  ⊢ |F n (σ, insert x G)| ≤ C * ↑(#(insert x G))
      rw [card_insert_of_notMem hx, Nat.cast_succ]
      --> ⊢ |F n (σ, insert x G)| ≤ C * (↑(#G) + 1)
      linear_combination ih + (abs_sub_abs_le_abs_sub _ _).trans (hF n (σ, G) x)
  obtain ⟨K, hK⟩ := h.bdd
  --> K : ℝ;  hK : ∀ t ∈ Set.Icc 0 1, ∀ (k : Item T V (S × Slot N)), |ν t k| ≤ K
  have t1 := h.interpolate (F := F) (C := C * (N + 1)) (by positivity) fun n ω hω => by
    --> n : ℕ;  ω : Conf S T V N n;  hω : (used ω.2).Nodup  ⊢ |F n ω| ≤ C * (↑N + 1) * ↑n
    grw [h1 n ω.1 ω.2, card_le_of_nodup hω]
    --> ⊢ C * ↑(n * (N + 1)) ≤ C * (↑N + 1) * ↑n
    exact le_of_eq (by push_cast; /-> ⊢ C * (↑n * (↑N + 1)) = C * (↑N + 1) * ↑n -/ ring)
  --> t1 : Tendsto (fun n => ex π (μ 1) (F n) / ↑n - ex π (μ 0) (F n) / ↑n - ∫ (t : ℝ) in 0..1, ex π (μ t) (drift (ν t) (F n))) atTop (𝓝 0)
  let D (n t) := ex π (μ t) (drift (ν t) (F n))
  have hD (n) : Continuous (D n) := h.continuous _
  have hc (n) : Continuous fun t => max (g - D n t) 0 := by fun_prop
  have hI {t : ℝ} (ht : t ∈ Set.uIoc 0 1) : t ∈ Set.Icc 0 1 :=
    Set.uIcc_of_le (zero_le_one' ℝ) ▸ Set.uIoc_subset_uIcc ht
  have t2 := intervalIntegral.tendsto_integral_filter_of_dominated_convergence (a := 0) (b := 1)
    (μ := MeasureTheory.volume) (l := atTop) (f := fun _ => 0)
    (fun t => |g| + |∑ _k : Item T V (S × Slot N), K * abs C|) (.of_forall fun n => (hc n).aestronglyMeasurable)
    (.of_forall fun n => .of_forall fun t ht => abs_max_le_max_abs_abs.trans <| max_le
      ((abs_sub _ _).trans <| add_le_add le_rfl <| (h.good t (hI ht)).bdd fun ω =>
        bd_sum fun k => bd_mul (hK t (hI ht) k) (abs_put_le (hF n ω)))
      (by rw [abs_zero]; /-> n : ℕ;  t : ℝ;  ht : t ∈ Set.uIoc 0 1  ⊢ 0 ≤ |g| + |∑ _k, K * |C|| -/ positivity))
    intervalIntegrable_const
    ((MeasureTheory.volume.ae_ne 1).mono fun t h1 ht => tendsto_order.2 ⟨fun a ha => .of_forall fun n => lt_max_of_lt_right ha,
      fun a ha => (H t ⟨by simpa using ht.1, (hI ht).2.lt_of_ne h1⟩ a ha).mono fun n hn => max_lt (sub_lt_comm.1 hn) ha⟩)
  --> t2 : Tendsto (fun n => ∫ (x : ℝ) in 0..1, max (g - D n x) 0) atTop (𝓝 (∫ (x : ℝ) in 0..1, 0))
  rw [intervalIntegral.integral_zero] at t2
  --> t2 : Tendsto (fun n => ∫ (x : ℝ) in 0..1, max (g - D n x) 0) atTop (𝓝 0)
  filter_upwards [(t2.sub t1).eventually_le_const ((sub_self _).trans_lt hε)] with n hn
  --> n : ℕ
  --> hn : (∫ (x : ℝ) in 0..1, max (g - D n x) 0) - (ex π (μ 1) (F n) / ↑n - ex π (μ 0) (F n) / ↑n - ∫ (t : ℝ) in 0..1, ex π (μ t) (drift (ν t) (F n))) ≤ ε
  have := intervalIntegral.integral_mono (μ := MeasureTheory.volume) zero_le_one
    (((continuous_const (y := g)).fun_sub (hD n)).intervalIntegrable _ _) ((hc n).intervalIntegrable _ _) fun t => le_max_left _ _
  --> this : ∫ (u : ℝ) in 0..1, g - D n u ≤ ∫ (u : ℝ) in 0..1, max (g - D n u) 0
  rw [intervalIntegral.integral_sub intervalIntegrable_const ((hD n).intervalIntegrable _ _),
    intervalIntegral.integral_const, smul_eq_mul] at this
  --> this : (1 - 0) * g - ∫ (x : ℝ) in 0..1, D n x ≤ ∫ (u : ℝ) in 0..1, max (g - D n u) 0
  linear_combination hn + this

-- Left out here: 41 repetitive declarations (deg_mono, deg_eq_zero_iff, subset, …, min_penValue_le_value).
end
end GT.Cut
namespace GT.Lev
open Finset
noncomputable section

open Classical in
def chi (p : Prop) : ℝ := if p then 1 else 0

theorem chi_eq (p) [Decidable p] : chi p = if p then 1 else 0 := by unfold chi; congr

theorem chi_nonneg (p) : 0 ≤ chi p := by unfold chi; positivity

theorem chi_le_one (p) : chi p ≤ 1 := by unfold chi; split <;> simp

@[gcongr] theorem chi_mono {p q} (h : p → q) : chi p ≤ chi q := by grind [chi]

variable {m n : ℕ}

def Loses (a : ℕ) (k : Fin m) (b : ℕ) (j : Fin m) : Prop := a < b ∨ a = b ∧ k < j

theorem best (l : Fin (m + 2) → ℕ) (j) : ∃ i ≠ j, ∀ k ≠ j, k ≠ i → Loses (l k) k (l i) i := by
  obtain ⟨i, a, b⟩ := Set.exists_max_image {i | i ≠ j} (fun i => toLex (l i, i)) (Set.toFinite _) (exists_ne j)
  --> i : Fin (m + 2);  a : i ∈ {i | i ≠ j};  b : ∀ b ∈ {i | i ≠ j}, toLex (l b, b) ≤ toLex (l i, i)
  exact ⟨i, a, fun k h _ => by have := Prod.Lex.toLex_le_toLex.1 (b k h); /-> k : Fin (m + 2);  h : k ≠ j;  x✝ : k ≠ i;  this : (l k, k).1 < (l i, i).1 ∨ (l k, k).1 = (l i, i).1 ∧ (l k, k).2 ≤ (l i, i).2 -/ grind [Loses]⟩

structure Offer where
  S : ℕ → ℕ → Prop
  mono : ∀ {a b}, S a b → ∀ c d, a ≤ c ∧ b ≤ d ∨ a ≤ d ∧ b ≤ c → S c d
  zero : ∀ b, ¬S 0 b

namespace Offer
variable (o : Offer) (l : Fin (m + 2) → ℕ)

def Takes (j : Fin (m + 2)) (b : ℕ) : Prop := ∃ i ≠ j, o.S b (l i) ∧ ∀ k ≠ j, k ≠ i → Loses (l k) k b j

def On : Prop := ∃ i j, i ≠ j ∧ o.S (l j) (l i)

theorem top : ∃ i j, j ≠ i ∧ (∀ k, l k ≤ l i ∧ (k ≠ i → l k ≤ l j)) ∧ (o.On l ↔ o.S (l j) (l i)) ∧
    ∀ k, o.Takes l k (l k) ↔ o.On l ∧ k ∈ ({j, i} : Finset _) := by
  obtain ⟨i, hi⟩ := Finite.exists_max fun i => toLex (l i, i)
  --> i : Fin (m + 2);  hi : ∀ (x : Fin (m + 2)), toLex (l x, x) ≤ toLex (l i, i)
  simp only [Prod.Lex.toLex_le_toLex] at hi
  --> hi : ∀ (x : Fin (m + 2)), l x < l i ∨ l x = l i ∧ x ≤ i
  obtain ⟨j, h, hj⟩ := best l i
  --> j : Fin (m + 2);  h : j ≠ i;  hj : ∀ (k : Fin (m + 2)), k ≠ i → k ≠ j → Loses (l k) k (l j) j
  unfold Loses at hj
  --> hj : ∀ (k : Fin (m + 2)), k ≠ i → k ≠ j → l k < l j ∨ l k = l j ∧ k < j
  have a (k) : l k ≤ l i ∧ (k ≠ i → l k ≤ l j) := by grind
  have e : o.On l ↔ o.S (l j) (l i) := ⟨fun ⟨u, v, _, s⟩ => o.mono s _ _ (by have := a u; have := a v; omega), (⟨i, j, h.symm, ·⟩)⟩
  refine ⟨i, j, h, a, e, fun k => ⟨fun ⟨u, b, c, d⟩ => ⟨⟨u, k, b, c⟩, ?_⟩, ?_⟩⟩
  --> k : Fin (m + 2);  x✝ : o.Takes l k (l k);  u : Fin (m + 2);  b : u ≠ k;  c : o.S (l k) (l u)
  --> d : ∀ (k_1 : Fin (m + 2)), k_1 ≠ k → k_1 ≠ u → Loses (l k_1) k_1 (l k) k  ⊢ k ∈ {j, i}
  · have := d i; have := d j; have := hi k; have := hj k; clear hi hj a d; /-> this✝² : i ≠ k → i ≠ u → Loses (l i) i (l k) k;  this✝¹ : j ≠ k → j ≠ u → Loses (l j) j (l k) k;  this✝ : l k < l i ∨ l k = l i ∧ k ≤ i;  this : k ≠ i → k ≠ j → l k < l j ∨ l k = l j ∧ k < j -/ grind [Loses]
  --> k : Fin (m + 2)  ⊢ o.On l ∧ k ∈ {j, i} → o.Takes l k (l k)
  simp only [e, mem_insert, mem_singleton]
  --> ⊢ o.S (l j) (l i) ∧ (k = j ∨ k = i) → o.Takes l k (l k)
  rintro ⟨s, rfl | rfl⟩
  --> h : k ≠ i;  hj : ∀ (k_1 : Fin (m + 2)), k_1 ≠ i → k_1 ≠ k → l k_1 < l k ∨ l k_1 = l k ∧ k_1 < k
  --> a : ∀ (k_1 : Fin (m + 2)), l k_1 ≤ l i ∧ (k_1 ≠ i → l k_1 ≤ l k);  e : o.On l ↔ o.S (l k) (l i)
  --> s : o.S (l k) (l i)
  exacts [⟨i, h.symm, s, fun u a b => hj u b a⟩, ⟨j, h, o.mono s _ _ (by omega), fun u => by have := hi u; unfold Loses; /-> hi : ∀ (x : Fin (m + 2)), l x < l k ∨ l x = l k ∧ x ≤ k;  h : j ≠ k;  hj : ∀ (k_1 : Fin (m + 2)), k_1 ≠ k → k_1 ≠ j → l k_1 < l j ∨ l k_1 = l j ∧ k_1 < j;  a : ∀ (k_1 : Fin (m + 2)), l k_1 ≤ l k ∧ (k_1 ≠ k → l k_1 ≤ l j);  e : o.On l ↔ o.S (l j) (l k);  s : o.S (l j) (l k);  u : Fin (m + 2);  this : l u < l k ∨ l u = l k ∧ u ≤ k  ⊢ u ≠ k → u ≠ j → l u < l k ∨ l u = l k ∧ u < k -/ omega⟩]

open Classical in
theorem card_takes : #{j | o.Takes l j (l j)} = 2 * (decide (o.On l)).toNat := by
  obtain ⟨i, j, h, -, -, e⟩ := o.top l
  --> i j : Fin (m + 2);  h : j ≠ i;  e : ∀ (k : Fin (m + 2)), o.Takes l k (l k) ↔ o.On l ∧ k ∈ {j, i}
  by_cases c : o.On l <;> simp only [e, c, true_and, filter_univ_mem] <;> simp [h]

theorem sum_takes : ∑ j, chi (o.Takes l j (l j)) = 2 * chi (o.On l) := by
  classical simp only [chi, sum_boole, card_takes]; /-> ⊢ ↑(2 * (decide (o.On l)).toNat) = 2 * if o.On l then 1 else 0 -/ split <;> simp [*]

/-- The uncertainty in the outputs is at most that in the inputs. -/
theorem exchange (lo hi : Fin (m + 2) → ℕ) (h : lo ≤ hi) :
    ∑ j, chi (∃ l ∈ Set.Icc lo hi, o.Takes l j (lo j)) ≤ ∑ j, chi (∀ l ∈ Set.Icc lo hi, o.Takes l j (hi j)) := by
  classical
  simp only [chi_eq, sum_boole, Nat.cast_le]
  --> ⊢ #{x | ∃ l ∈ Set.Icc lo hi, o.Takes l x (lo x)} ≤ #{x | ∀ l ∈ Set.Icc lo hi, o.Takes l x (hi x)}
  set N := univ.filter fun j => ∀ l ∈ Set.Icc lo hi, o.Takes l j (hi j)
  --> ⊢ #{x | ∃ l ∈ Set.Icc lo hi, o.Takes l x (lo x)} ≤ #N
  choose f f1 f2 using best hi
  --> f : Fin (m + 2) → Fin (m + 2);  f1 : ∀ (j : Fin (m + 2)), f j ≠ j
  --> f2 : ∀ (j k : Fin (m + 2)), k ≠ j → k ≠ f j → Loses (hi k) k (hi (f j)) (f j)
  have f3 (j k) (h : k ≠ j) : hi k ≤ hi (f j) := by have := f2 j k h; clear f2; /-> this : k ≠ f j → Loses (hi k) k (hi (f j)) (f j) -/ grind [Loses]
  have H (k i) (c : i ≠ f k) (s : o.S (hi (f k)) (lo i)) : f k ∈ N := (mem_filter_univ _).2 fun l ⟨a, b⟩ => by
    --> k i : Fin (m + 2);  c : i ≠ f k;  s : o.S (hi (f k)) (lo i);  l : Fin (m + 2) → ℕ
    --> x✝ : l ∈ Set.Icc lo hi;  a : lo ≤ l;  b : l ≤ hi  ⊢ o.Takes l (f k) (hi (f k))
    obtain ⟨u, u1, u2⟩ := best l (f k)
    --> u : Fin (m + 2);  u1 : u ≠ f k
    --> u2 : ∀ (k_1 : Fin (m + 2)), k_1 ≠ f k → k_1 ≠ u → Loses (l k_1) k_1 (l u) u
    have a : _ ≤ l i := a i
    --> a : lo i ≤ l i
    refine ⟨u, u1, o.mono s _ _ (by have := u2 i c; clear * - this a; grind [Loses]), fun v => ?_⟩
    --> v : Fin (m + 2)  ⊢ v ≠ f k → v ≠ u → Loses (l v) v (hi (f k)) (f k)
    have := f2 k v; have := f2 k u; have := u2 v; have : l u ≤ _ := b u; have : l v ≤ _ := b v
    --> this✝³ : v ≠ k → v ≠ f k → Loses (hi v) v (hi (f k)) (f k)
    --> this✝² : u ≠ k → u ≠ f k → Loses (hi u) u (hi (f k)) (f k)
    --> this✝¹ : v ≠ f k → v ≠ u → Loses (l v) v (l u) u;  this✝ : l u ≤ hi u;  this : l v ≤ hi v
    unfold Loses at *; omega
  refine (card_le_card (t := {j | ∃ i ≠ j, o.S (lo j) (hi i) ∧ ∀ k ≠ j, k ≠ i → Loses (lo k) k (lo j) j}) ?_).trans ?_
  --> ⊢ … ⊆ {j | ∃ i, i ≠ j ∧ o.S (lo j) (hi i) ∧ ∀ (k : Fin (m + 2)), k ≠ j → k ≠ i → Loses (lo k) k (lo j) j}
  · refine monotone_filter_right _ fun j _ ⟨l, ⟨a, b⟩, i, c, d, e⟩ => ⟨i, c, o.mono d _ _ (.inl ⟨le_rfl, b i⟩), fun k => ?_⟩
    --> j : Fin (m + 2);  x✝¹ : j ∈ univ;  x✝ : ∃ l ∈ Set.Icc lo hi, o.Takes l j (lo j);  l : Fin (m + 2) → ℕ
    --> a : lo ≤ l;  b : l ≤ hi;  i : Fin (m + 2);  c : i ≠ j;  d : o.S (lo j) (l i)
    --> e : ∀ (k : Fin (m + 2)), k ≠ j → k ≠ i → Loses (l k) k (lo j) j;  k : Fin (m + 2)
    --> ⊢ k ≠ j → k ≠ i → Loses (lo k) k (lo j) j
    have := e k; have : _ ≤ l k := a k; unfold Loses at *; /-> f2 : ∀ (j k : Fin (m + 2)), k ≠ j → k ≠ f j → hi k < hi (f j) ∨ hi k = hi (f j) ∧ k < f j;  e : ∀ (k : Fin (m + 2)), k ≠ j → k ≠ i → l k < lo j ∨ l k = lo j ∧ k < j;  this✝ : k ≠ j → k ≠ i → l k < lo j ∨ l k = lo j ∧ k < j;  this : lo k ≤ l k  ⊢ k ≠ j → k ≠ i → lo k < lo j ∨ lo k = lo j ∧ k < j -/ omega
  --> ⊢ #{j | ∃ i, i ≠ j ∧ o.S (lo j) (hi i) ∧ ∀ (k : Fin (m + 2)), k ≠ j → k ≠ i → Loses (lo k) k (lo j) j} ≤ #N
  have k {a b : ℕ} (_ : 0 < a → 0 < b) (_ : 1 < a → 1 < b) (_ : ¬2 < a) : a ≤ b := by omega
  apply k <;> simp only [card_pos, Finset.Nonempty, one_lt_card, two_lt_card, mem_filter_univ]
  --> ⊢ (∃ j i, i ≠ j ∧ o.S (lo j) (hi i) ∧ ∀ (k : Fin (m + 2)), k ≠ j → k ≠ i → Loses (lo k) k (lo j) j) → ∃ x, x ∈ N
  · exact fun ⟨j, i, a, s, _⟩ => ⟨_, H j j (f1 j).symm (o.mono s _ _ (.inr ⟨le_rfl, f3 j i a⟩))⟩
  --> ⊢ (∃ a, (∃ i, i ≠ a ∧ o.S (lo a) (hi i) ∧ ∀ (k : Fin (m + 2)), k ≠ a → k ≠ i → Loses (lo k) k (lo a) a) ∧ ∃ b, (∃ i, i ≠ b ∧ o.S (lo b) (hi i) ∧ ∀ (k : Fin (m + 2)), k ≠ b → k ≠ i → Loses (lo k) k (lo b) b) ∧ a ≠ b) → ∃ a ∈ N, ∃ b ∈ N, a ≠ b
  · rintro ⟨j, a, k, b, c⟩
    --> j : Fin (m + 2)
    --> a : ∃ i, i ≠ j ∧ o.S (lo j) (hi i) ∧ ∀ (k : Fin (m + 2)), k ≠ j → k ≠ i → Loses (lo k) k (lo j) j
    --> k : Fin (m + 2)
    --> b : ∃ i, i ≠ k ∧ o.S (lo k) (hi i) ∧ ∀ (k_1 : Fin (m + 2)), k_1 ≠ k → k_1 ≠ i → Loses (lo k_1) k_1 (lo k) k
    --> c : j ≠ k
    wlog d : ¬Loses (lo j) j (lo k) k generalizing j k
    --> this : ∀ (j : Fin (m + 2)), (∃ i, i ≠ j ∧ o.S (lo j) (hi i) ∧ ∀ (k : Fin (m + 2)), k ≠ j → k ≠ i → Loses (lo k) k (lo j) j) → ∀ (k : Fin (m + 2)), (∃ i, i ≠ k ∧ o.S (lo k) (hi i) ∧ ∀ (k_1 : Fin (m + 2)), k_1 ≠ k → k_1 ≠ i → Loses (lo k_1) k_1 (lo k) k) → j ≠ k → ¬Loses (lo j) j (lo k) k → ∃ a ∈ N, ∃ b ∈ N, a ≠ b
    --> d : ¬¬Loses (lo j) j (lo k) k
    · exact this k b j a c.symm (by unfold Loses at *; omega)
    --> d : ¬Loses (lo j) j (lo k) k
    obtain ⟨⟨i, a, s, -⟩, u, -, t, b⟩ := a, b
    --> i : Fin (m + 2);  a : i ≠ j;  s : o.S (lo j) (hi i);  u : Fin (m + 2);  t : o.S (lo k) (hi u)
    --> b : ∀ (k_1 : Fin (m + 2)), k_1 ≠ k → k_1 ≠ u → Loses (lo k_1) k_1 (lo k) k
    obtain rfl := not_not.1 (mt (b j c) d)
    --> t : o.S (lo k) (hi j);  b : ∀ (k_1 : Fin (m + 2)), k_1 ≠ k → k_1 ≠ j → Loses (lo k_1) k_1 (lo k) k
    refine ⟨f (f j), ?_, _, H j j (f1 j).symm (o.mono s _ _ (.inr ⟨le_rfl, f3 j i a⟩)), f1 _⟩
    --> ⊢ f (f j) ∈ N
    have := f3 _ j (f1 j).symm
    --> this : hi j ≤ hi (f (f j))
    by_cases e : j = f (f j)
    --> e : j = f (f j)
    exacts [H _ k (e ▸ c.symm) (o.mono t _ _ (by omega)), H _ j e (o.mono t _ _ (by unfold Loses at d; /-> d : ¬(lo j < lo k ∨ lo j = lo k ∧ j < k);  e : ¬j = f (f j)  ⊢ lo k ≤ hi (f (f j)) ∧ hi j ≤ lo j ∨ lo k ≤ lo j ∧ hi j ≤ hi (f (f j)) -/ omega))]
  --> ⊢ ¬∃ a, (∃ i, i ≠ a ∧ o.S (lo a) (hi i) ∧ ∀ (k : Fin (m + 2)), k ≠ a → k ≠ i → Loses (lo k) k (lo a) a) ∧ ∃ b, (∃ i, i ≠ b ∧ o.S (lo b) (hi i) ∧ ∀ (k : Fin (m + 2)), k ≠ b → k ≠ i → Loses (lo k) k (lo b) b) ∧ ∃ c, (∃ i, i ≠ c ∧ o.S (lo c) (hi i) ∧ ∀ (k : Fin (m + 2)), k ≠ c → k ≠ i → Loses (lo k) k (lo c) c) ∧ a ≠ b ∧ a ≠ c ∧ b ≠ c
  · rintro ⟨i, ⟨u, -, -, a⟩, j, ⟨v, -, -, b⟩, k, ⟨w, -, -, c⟩, p, q, r⟩
    --> i u : Fin (m + 2);  a : ∀ (k : Fin (m + 2)), k ≠ i → k ≠ u → Loses (lo k) k (lo i) i
    --> j v : Fin (m + 2);  b : ∀ (k : Fin (m + 2)), k ≠ j → k ≠ v → Loses (lo k) k (lo j) j
    --> k w : Fin (m + 2);  c : ∀ (k_1 : Fin (m + 2)), k_1 ≠ k → k_1 ≠ w → Loses (lo k_1) k_1 (lo k) k
    --> p : i ≠ j;  q : i ≠ k;  r : j ≠ k  ⊢ False
    have t {i j k u} (a : ∀ k ≠ i, k ≠ u → Loses (lo k) k (lo i) i) (p : j ≠ i) (q : k ≠ i) (r : j ≠ k) :
        toLex (lo j, j) < toLex (lo i, i) ∨ toLex (lo k, k) < toLex (lo i, i) := by
      simp only [Prod.Lex.toLex_lt_toLex]; /-> ⊢ (lo j < lo i ∨ lo j = lo i ∧ j < i) ∨ lo k < lo i ∨ lo k = lo i ∧ k < i -/ exact (r.ne_or_ne u).imp (a j p) (a k q)
    cases t a p.symm q.symm r <;> cases t b p r.symm q <;> cases t c q r p <;> order

def Acc (j : Fin (m + 1)) (l : Fin m → ℕ) (b : ℕ) : Prop := ∃ i, o.S b (l i) ∧ ∀ k ≠ i, l k < if k.1 < j then b + 1 else b

theorem acc_iff (j : Fin (m + 2)) (b) : o.Acc j (j.removeNth l) b ↔ o.Takes l j b := by
  simp only [Takes, j.exists_iff_succAbove, j.forall_iff_succAbove]
  simp [Acc, Fin.removeNth, Loses, Fin.succAbove_lt_iff_castSucc_lt]
  --> ⊢ (∃ i, o.S b (l (j.succAbove i)) ∧ ∀ (k : Fin (m + 1)), ¬k = i → l (j.succAbove k) < if ↑k < ↑j then b + 1 else b) ↔ ∃ i, o.S b (l (j.succAbove i)) ∧ ∀ (i_1 : Fin (m + 1)), ¬i_1 = i → l (j.succAbove i_1) < b ∨ l (j.succAbove i_1) = b ∧ i_1.castSucc < j
  congr! 5; /-> x✝ a✝¹ : Fin (m + 1);  a✝ : ¬a✝¹ = x✝  ⊢ (l (j.succAbove a✝¹) < if ↑a✝¹ < ↑j then b + 1 else b) ↔ l (j.succAbove a✝¹) < b ∨ l (j.succAbove a✝¹) = b ∧ a✝¹.castSucc < j -/ grind

open Classical in
def refuse (n : ℕ) (j : Fin (m + 1)) (l : Fin m → ℕ) : ℕ := n.findGreatest (¬o.Acc j l ·)

theorem refuse_lt {j : Fin (m + 1)} {l b} (h : b ≤ n) : o.refuse n j l < b ↔ o.Acc j l b := by
  classical
  refine ⟨fun k => not_not.1 (Nat.findGreatest_is_greatest k h), fun ⟨i, s, a⟩ => lt_of_not_ge fun k => ?_⟩
  --> x✝ : o.Acc j l b;  i : Fin m;  s : o.S b (l i)
  --> a : ∀ (k : Fin m), k ≠ i → l k < if ↑k < ↑j then b + 1 else b;  k : b ≤ o.refuse n j l  ⊢ False
  exact Nat.findGreatest_spec (P := (¬o.Acc j l ·)) n.zero_le (by simp [Acc, o.zero])
    ⟨i, o.mono s _ _ (.inl ⟨k, le_rfl⟩), fun u hu => (a u hu).trans_le (by split <;> simpa)⟩

end Offer

section
variable {R : Type} [CommRing R]

def one (a l : Fin m → R) : R := ∑ i, ∏ k, if k = i then a k else l k

theorem one_split (j : Fin (m + 1)) (a l : _ → R) : one a l =
    a j * ∏ k, l (j.succAbove k) + l j * one (fun k => a (j.succAbove k)) fun k => l (j.succAbove k) := by
  simp [one, j.sum_univ_succAbove, j.prod_univ_succAbove, mul_sum, -ite_mul]

@[simp] theorem one_nil (a l : Fin 0 → R) : one a l = 0 := rfl

theorem one_sub (a l : Fin m → R) : one a l = one (fun k => a k - l k) l + m * ∏ k, l k := by
  induction m with
  --> a l : Fin 0 → R  ⊢ one a l = one (fun k => a k - l k) l + ↑0 * ∏ k, l k
  | zero => simp
  --> ih : ∀ (a l : Fin m → R), one a l = one (fun k => a k - l k) l + ↑m * ∏ k, l k;  a l : Fin (m + 1) → R
  --> ⊢ one a l = one (fun k => a k - l k) l + ↑(m + 1) * ∏ k, l k
  | succ m ih => rw [one_split 0, one_split 0, ih]; simp [Fin.prod_univ_succ]; /-> ⊢ a 0 * ∏ k, l k.succ + l 0 * ((one (fun k => a k.succ - l k.succ) fun k => l k.succ) + ↑m * ∏ k, l k.succ) = ((a 0 - l 0) * ∏ k, l k.succ + l 0 * one (fun k => a k.succ - l k.succ) fun k => l k.succ) + (↑m + 1) * (l 0 * ∏ k, l k.succ) -/ ring

theorem sum_tie (x y : R) (m) : ∑ j ∈ range (m + 1), (∏ k : Fin m, if k.1 < j then x else y) =
    ∑ j ∈ range (m + 1), x ^ j * y ^ (m - j) := by
  induction m with
  --> ⊢ (∑ j ∈ range (0 + 1), ∏ k, if ↑k < j then x else y) = ∑ j ∈ range (0 + 1), x ^ j * y ^ (0 - j)
  | zero => simp
  --> ih : (∑ j ∈ range (m + 1), ∏ k, if ↑k < j then x else y) = ∑ j ∈ range (m + 1), x ^ j * y ^ (m - j)
  --> ⊢ (∑ j ∈ range (m + 1 + 1), ∏ k, if ↑k < j then x else y) = ∑ j ∈ range (m + 1 + 1), x ^ j * y ^ (m + 1 - j)
  | succ m ih => simp [sum_range_succ' _ (m + 1), Fin.prod_univ_succ, pow_succ', mul_assoc, ← mul_sum, ih]

theorem sum_one_tie (a x y : R) (m) : ∑ j ∈ range (m + 2), (one (fun _ => a) fun k : Fin (m + 1) => if k.1 < j then x else y) =
    (m + 2) * a * ∑ j ∈ range (m + 1), x ^ j * y ^ (m - j) := by
  induction m with
  --> ⊢ (∑ j ∈ range (0 + 2), …) = (↑0 + 2) * a * ∑ j ∈ range (0 + 1), x ^ j * y ^ (0 - j)
  | zero => simp [one]
  | succ m ih =>
    --> ih : (∑ j ∈ range (m + 2), one (fun x => a) fun k => if ↑k < j then x else y) = (↑m + 2) * a * ∑ j ∈ range (m + 1), x ^ j * y ^ (m - j)
    --> ⊢ (∑ j ∈ range (m + 1 + 2), …) = (↑(m + 1) + 2) * a * ∑ j ∈ range (m + 1 + 1), x ^ j * y ^ (m + 1 - j)
    simp [sum_range_succ' _ (m + 2), one_split (m := m + 1) 0, sum_add_distrib, ← mul_sum, ih, sum_tie]
    --> ⊢ a * … + x * ((↑m + 2) * a * ∑ j ∈ range (m + 1), x ^ j * y ^ (m - j)) + (a * y ^ (m + 1) + y * one (fun k => a) fun k => y) = (↑m + 1 + 2) * a * ∑ j ∈ range (m + 1 + 1), x ^ j * y ^ (m + 1 - j)
    simp [sum_range_succ' _ (m + 1), pow_succ', mul_assoc, ← mul_sum, one, prod_ite, filter_eq', filter_ne']
    --> ⊢ a * (x * ∑ i ∈ range (m + 1), x ^ i * y ^ (m - i) + y * y ^ m) + x * ((↑m + 2) * (a * …)) + (a * (y * y ^ m) + y * ((↑m + 1) * (a * y ^ m))) = (↑m + 1 + 2) * (a * (x * ∑ i ∈ range (m + 1), x ^ i * y ^ (m - i) + y * y ^ m))
    ring

end

theorem one_mem {a l : Fin m → ℝ} {K} (hK : 0 ≤ K) (h : ∀ i, l i ∈ Set.Icc 0 1 ∧ a i ∈ Set.Icc 0 (K * (1 - l i))) :
    ∏ k, l k ∈ Set.Icc 0 1 ∧ one a l ∈ Set.Icc 0 (K * (1 - ∏ k, l k)) := by
  induction m with
  --> a l : Fin 0 → ℝ;  h : ∀ (i : Fin 0), l i ∈ Set.Icc 0 1 ∧ a i ∈ Set.Icc 0 (K * (1 - l i))
  | zero => simp
  | succ m ih =>
    --> ih : ∀ {a l : Fin m → ℝ}, (∀ (i : Fin m), l i ∈ Set.Icc 0 1 ∧ a i ∈ Set.Icc 0 (K * (1 - l i))) → ∏ k, l k ∈ Set.Icc 0 1 ∧ one a l ∈ Set.Icc 0 (K * (1 - ∏ k, l k))
    --> a l : Fin (m + 1) → ℝ;  h : ∀ (i : Fin (m + 1)), l i ∈ Set.Icc 0 1 ∧ a i ∈ Set.Icc 0 (K * (1 - l i))
    obtain ⟨⟨p, q⟩, r, s⟩ := ih (h <| Fin.succAbove 0 ·)
    --> p : 0 ≤ ∏ k, l (Fin.succAbove 0 k);  q : ∏ k, l (Fin.succAbove 0 k) ≤ 1
    --> r : 0 ≤ one (fun x => a (Fin.succAbove 0 x)) fun x => l (Fin.succAbove 0 x)
    --> s : (one (fun x => a (Fin.succAbove 0 x)) fun x => l (Fin.succAbove 0 x)) ≤ K * (1 - ∏ k, l (Fin.succAbove 0 k))
    obtain ⟨⟨t, u⟩, v, w⟩ := h 0
    --> t : 0 ≤ l 0;  u : l 0 ≤ 1;  v : 0 ≤ a 0;  w : a 0 ≤ K * (1 - l 0)
    rw [one_split 0, Fin.prod_univ_succAbove _ 0]
    --> ⊢ l 0 * ∏ i, l (Fin.succAbove 0 i) ∈ Set.Icc 0 1 ∧ (a 0 * ∏ k, l (Fin.succAbove 0 k) + l 0 * one (fun k => a (Fin.succAbove 0 k)) fun k => l (Fin.succAbove 0 k)) ∈ Set.Icc 0 (K * (1 - l 0 * ∏ i, l (Fin.succAbove 0 i)))
    exact ⟨⟨by positivity, mul_le_one₀ u p q⟩, by positivity, by
      --> ⊢ (a 0 * ∏ k, l (Fin.succAbove 0 k) + l 0 * one (fun k => a (Fin.succAbove 0 k)) fun k => l (Fin.succAbove 0 k)) ≤ K * (1 - l 0 * ∏ i, l (Fin.succAbove 0 i))
      grw [s, w]; /-> ⊢ K * (1 - l 0) * ∏ k, l (Fin.succAbove 0 k) + l 0 * (K * (1 - ∏ k, l (Fin.succAbove 0 k))) ≤ … -/ linarith [mul_nonneg hK (mul_nonneg (sub_nonneg.2 u) (sub_nonneg.2 q))]⟩

theorem prod_chi (p : Fin m → Prop) : ∏ i, chi (p i) = chi (∀ i, p i) := by classical simp [chi, prod_boole]

theorem one_chi {p q : Fin m → Prop} (h : ∀ i, p i → ¬q i) :
    one (fun i => chi (p i)) (fun i => chi (q i)) = chi (∃ i, p i ∧ ∀ k ≠ i, q k) := by
  induction m with
  --> p q : Fin 0 → Prop;  h : ∀ (i : Fin 0), p i → ¬q i
  --> ⊢ (one (fun i => chi (p i)) fun i => chi (q i)) = chi (∃ i, p i ∧ ∀ (k : Fin 0), k ≠ i → q k)
  | zero => simp [chi]
  | succ m ih =>
    --> ih : ∀ {p q : Fin m → Prop}, (∀ (i : Fin m), p i → ¬q i) → (one (fun i => chi (p i)) fun i => chi (q i)) = chi (∃ i, p i ∧ ∀ (k : Fin m), k ≠ i → q k)
    --> p q : Fin (m + 1) → Prop;  h : ∀ (i : Fin (m + 1)), p i → ¬q i
    --> ⊢ (one (fun i => chi (p i)) fun i => chi (q i)) = chi (∃ i, p i ∧ ∀ (k : Fin (m + 1)), k ≠ i → q k)
    rw [one_split 0, ih fun _ => h _, prod_chi]
    --> ⊢ chi (p 0) * chi (∀ (i : Fin m), q (Fin.succAbove 0 i)) + chi (q 0) * chi (∃ i, p (Fin.succAbove 0 i) ∧ ∀ (k : Fin m), k ≠ i → q (Fin.succAbove 0 k)) = …
    by_cases a : p 0 <;> by_cases b : q 0 <;> [cases h 0 a b; skip; skip; skip] <;>
      simp [Fin.exists_fin_succ, Fin.forall_fin_succ, (Fin.succ_ne_zero _).symm, a, b, chi_eq True, chi_eq False]

/-- The rule `need` on the levels up to `n`. -/
def Offer.Is (o : Offer) (n : ℕ) (c : ℕ → ℕ) : Prop := ∀ a ≤ n, c a ≤ n + 1 ∧ ∀ b ≤ n, o.S a b ↔ c a ≤ b

theorem Offer.Is.acc {o : Offer} {c b} (h : o.Is n c) (hb : b ≤ n) (j : Fin (m + 2)) {l : Fin (m + 1) → ℕ} (hl : ∀ i, l i ≤ n) :
    let x k := chi (l k < if k.1 < j then b + 1 else b)
    chi (o.Acc j l b) = if b < c b then one (fun k => 1 - chi (l k < c b)) x else
      one (fun _ => 1) x - m * ∏ k, x k - ∏ k, chi (l k < c b) := by
  have e (p : Prop) : (1 : ℝ) - chi p = chi (¬p) := by grind [chi]
  simp only [Acc, (h b hb).2 _ (hl _), one_sub (fun _ => (1 : ℝ)), e, prod_chi]
  split_ifs with k <;> rw [one_chi (by grind)]
  --> k : b < c b
  --> ⊢ chi (∃ i, c b ≤ l i ∧ ∀ (k : Fin (m + 1)), k ≠ i → l k < if ↑k < ↑j then b + 1 else b) = chi (∃ i, ¬l i < c b ∧ ∀ (k : Fin (m + 1)), k ≠ i → l k < if ↑k < ↑j then b + 1 else b)
  · simp
  --> k : ¬b < c b
  --> ⊢ chi (∃ i, c b ≤ l i ∧ ∀ (k : Fin (m + 1)), k ≠ i → l k < if ↑k < ↑j then b + 1 else b) = chi (∃ i, (¬l i < if ↑i < ↑j then b + 1 else b) ∧ ∀ (k : Fin (m + 1)), k ≠ i → l k < if ↑k < ↑j then b + 1 else b) + ↑(m + 1) * chi (∀ (i : Fin (m + 1)), l i < if ↑i < ↑j then b + 1 else b) - ↑m * chi (∀ (i : Fin (m + 1)), l i < if ↑i < ↑j then b + 1 else b) - chi (∀ (i : Fin (m + 1)), l i < c b)
  have t (i : Fin (m + 1)) : c b ≤ if i.1 < j then b + 1 else b := by grind
  generalize hf : (fun i : Fin (m + 1) => if i.1 < j then b + 1 else b) = f
  --> f : Fin (m + 1) → ℕ;  hf : (fun i => if ↑i < ↑j then b + 1 else b) = f
  simp only [funext_iff.1 hf] at t ⊢
  --> t : ∀ (i : Fin (m + 1)), c b ≤ f i
  --> ⊢ chi (∃ i, c b ≤ l i ∧ ∀ (k : Fin (m + 1)), k ≠ i → l k < f k) = chi (∃ i, ¬l i < f i ∧ ∀ (k : Fin (m + 1)), k ≠ i → l k < f k) + ↑(m + 1) * chi (∀ (i : Fin (m + 1)), l i < f i) - ↑m * chi (∀ (i : Fin (m + 1)), l i < f i) - …
  clear * - t
  by_cases a : ∀ i, l i < f i
  --> a : ∀ (i : Fin (m + 1)), l i < f i
  · simp [a, chi_eq, ← not_lt, -Nat.not_lt, ← not_forall, -Classical.not_forall]
    --> ⊢ (if ∃ i, ¬l i < c b then 1 else 0) = 1 - if ∀ (i : Fin (m + 1)), l i < c b then 1 else 0
    by_cases b : ∀ i, l i < c b <;> simp [b]
  --> a : ¬∀ (i : Fin (m + 1)), l i < f i
  have b : ¬∀ i, l i < c b := fun h => a fun i => (h i).trans_le (t i)
  --> ⊢ chi (∃ i, c b✝ ≤ l i ∧ …) = … - chi (∀ (i : Fin (m + 1)), l i < c b✝)
  simp only [a, b, chi_eq False, if_false, mul_zero, add_zero, sub_zero]
  --> ⊢ chi (∃ i, c b✝ ≤ l i ∧ ∀ (k : Fin (m + 1)), k ≠ i → l k < f k) = chi (∃ i, ¬l i < f i ∧ ∀ (k : Fin (m + 1)), k ≠ i → l k < f k)
  exact congrArg chi (propext (exists_congr fun i => by have := t i; /-> i : Fin (m + 1);  this : c b✝ ≤ f i  ⊢ (c b✝ ≤ l i ∧ ∀ (k : Fin (m + 1)), k ≠ i → l k < f k) ↔ ¬l i < f i ∧ ∀ (k : Fin (m + 1)), k ≠ i → l k < f k -/ grind))

theorem Offer.Is.idle {o : Offer} {c} (h : o.Is n c) {l : Fin (m + 2) → ℕ} (hl : ∀ i, l i ≤ n) :
    1 - chi (o.On l) = ∑ b ∈ range (n + 1) with b < c b,
      let J a := ∏ k, chi (l k < a) + one (fun k => chi (l k < c b) - chi (l k < a)) fun k => chi (l k < a)
      J (b + 1) - J b := by
  obtain ⟨i, j, u, v, w, -⟩ := o.top l
  --> i j : Fin (m + 2);  u : j ≠ i;  v : ∀ (k : Fin (m + 2)), l k ≤ l i ∧ (k ≠ i → l k ≤ l j)
  --> w : o.On l ↔ o.S (l j) (l i)
  have e {a c} (h : a ≤ c) : ∏ k, chi (l k < a) + one (fun k => chi (l k < c) - chi (l k < a)) (fun k => chi (l k < a)) =
      chi (l j < a ∧ l i < c) := by
    have e (x) : chi (x < c) - chi (x < a) = chi (x < c ∧ a ≤ x) := by clear * - h; grind [chi]
    simp only [e]
    --> ⊢ (∏ k, chi (l k < a) + one (fun k => chi (l k < c ∧ a ≤ l k)) fun k => chi (l k < a)) = chi (l j < a ∧ l i < c)
    rw [prod_chi, one_chi (by grind)]
    --> ⊢ chi (∀ (i : Fin (m + 2)), l i < a) + chi (∃ i, (l i < c ∧ a ≤ l i) ∧ ∀ (k : Fin (m + 2)), k ≠ i → l k < a) = chi (l j < a ∧ l i < c)
    rw [show (∀ k, l k < a) ↔ l i < a from ⟨(· i), fun h k => (v k).1.trans_lt h⟩, show (∃ k, (l k < c ∧ a ≤ l k) ∧ ∀ t ≠ k, l t < a) ↔ l j < a ∧ a ≤ l i ∧ l i < c from
      ⟨fun ⟨k, _, h⟩ => by have := h i; have := h j; have := v k; clear v e h; /-> x✝ : ∃ k, (l k < c ∧ a ≤ l k) ∧ ∀ (t : Fin (m + 2)), t ≠ k → l t < a;  k : Fin (m + 2);  left✝ : l k < c ∧ a ≤ l k;  this✝¹ : i ≠ k → l i < a;  this✝ : j ≠ k → l j < a;  this : l k ≤ l i ∧ (k ≠ i → l k ≤ l j)  ⊢ l j < a ∧ a ≤ l i ∧ l i < c -/ grind,
        fun _ => ⟨i, by omega, fun k => by have := v k; /-> x✝ : l j < a ∧ a ≤ l i ∧ l i < c;  k : Fin (m + 2);  this : l k ≤ l i ∧ (k ≠ i → l k ≤ l j)  ⊢ k ≠ i → l k < a -/ omega⟩⟩]
    --> ⊢ chi (l i < a) + chi (l j < a ∧ a ≤ l i ∧ l i < c) = chi (l j < a ∧ l i < c)
    have := (v j).1; clear * - h this
    --> this : l j ≤ l i
    grind [chi]
  rw [sum_congr (g := fun b => if l j = b then chi (l i < c b) else 0) rfl fun b hb => ?_, sum_ite_eq, w, (h _ (hl j)).2 _ (hl i)]
  --> ⊢ 1 - chi (c (l j) ≤ l i) = if l j ∈ {b ∈ range (n + 1) | b < c b} then chi (l i < c (l j)) else 0
  · have a := hl j; have b := v j; clear * - a b; /-> a : l j ≤ n;  b : l j ≤ l i ∧ (j ≠ i → l j ≤ l j) -/ grind [chi]
  --> b : ℕ;  hb : b ∈ {b ∈ range (n + 1) | b < c b}
  --> ⊢ (let J := …; J (b + 1) - J b) = if l j = b then chi (l i < c b) else 0
  have := (mem_filter.1 hb).2
  --> this : b < c b
  simp only [e this, e this.le]
  --> ⊢ chi (l j < b.succ ∧ l i < c b) - chi (l j < b ∧ l i < c b) = if l j = b then chi (l i < c b) else 0
  clear * -
  grind [chi]

/-- A level, and bounds on what it would be from any other start. -/
abbrev Triple (n : ℕ) := {x : ℕ × ℕ × ℕ // x.1 ≤ x.2.1 ∧ x.2.1 ≤ x.2.2 ∧ x.2.2 ≤ n}

abbrev Let (n : ℕ) := Fin (Nat.card (Triple n))

def code : Triple n ≃ Let n :=
  @Finite.equivFin _ ((Set.finite_Iic (n, n, n)).subset fun _ ⟨a, b, c⟩ => ⟨a.trans (b.trans c), b.trans c, c⟩)

def lo (a : Let n) := (code.symm a).1.1
def lvl (a : Let n) := (code.symm a).1.2.1
def hi (a : Let n) := (code.symm a).1.2.2

theorem lvl_mem (a : Let n) : lo a ≤ lvl a ∧ lvl a ≤ hi a ∧ hi a ≤ n := (code.symm a).2

def Sub (a b : Let n) : Prop := lo b ≤ lo a ∧ hi a ≤ hi b

def wd (a : Let n) : ℝ := hi a - lo a

theorem wd_nonneg (a : Let n) : 0 ≤ wd a := by simp [wd]; /-> ⊢ lo a ≤ hi a -/ grind [lvl_mem a]

theorem chi_ne (a b : Let n) : chi (a ≠ b) ≤ wd a + chi ¬Sub b a := by
  have := lvl_mem a
  --> this : lo a ≤ lvl a ∧ lvl a ≤ hi a ∧ hi a ≤ n
  have := lvl_mem b
  --> this : lo b ≤ lvl b ∧ lvl b ≤ hi b ∧ hi b ≤ n
  rw [← code.symm.injective.ne_iff, Ne, Subtype.ext_iff, Prod.ext_iff, Prod.ext_iff, wd, sub_add_eq_add_sub, le_sub_iff_add_le]
  --> ⊢ (chi ¬((↑(code.symm a)).1 = (↑(code.symm b)).1 ∧ (↑(code.symm a)).2.1 = (↑(code.symm b)).2.1 ∧ (↑(code.symm a)).2.2 = (↑(code.symm b)).2.2)) + ↑(lo a) ≤ ↑(hi a) + chi ¬Sub b a
  unfold chi; /-> ⊢ (if … then 1 else 0) + ↑(lo a) ≤ ↑(hi a) + if ¬Sub b a then 1 else 0 -/ split_ifs <;> norm_cast <;> simp only [Sub, lo, lvl, hi] at * <;> omega

namespace Offer
variable (o : Offer) (j : Fin (m + 1)) (x : Fin m → Let n)

def outs : Finset ℕ := (Icc (lo ∘ x) (hi ∘ x)).image (o.refuse n j)

theorem mem_outs : o.refuse n j (lvl ∘ x) ∈ o.outs j x :=
  mem_image_of_mem _ (mem_Icc.2 ⟨fun _ => (lvl_mem _).1, fun _ => (lvl_mem _).2.1⟩)

open Classical in
def send : Let n := have h := o.mem_outs j x
  code ⟨(min' _ ⟨_, h⟩, o.refuse n j (lvl ∘ x), max' _ ⟨_, h⟩), min'_le _ _ h, le_max' _ _ h,
    max'_le _ ⟨_, h⟩ _ (forall_mem_image.2 fun _ _ => Nat.findGreatest_le _)⟩

theorem lvl_send : lvl (o.send j x) = o.refuse n j (lvl ∘ x) := by simp [lvl, send]

theorem sub_send {x y : _ → Let n} (h : ∀ i, Sub (x i) (y i)) : Sub (o.send j x) (o.send j y) := by
  have : o.outs j x ⊆ o.outs j y := image_subset_image (Icc_subset_Icc (h · |>.1) (h · |>.2))
  simp only [Sub, lo, hi, send, Equiv.symm_apply_apply]
  --> ⊢ (o.outs j y).min' ⋯ ≤ (o.outs j x).min' ⋯ ∧ (o.outs j x).max' ⋯ ≤ (o.outs j y).max' ⋯
  exact ⟨min'_subset _ this, max'_subset _ this⟩

theorem send_lt (x : Fin (m + 2) → Let n) (j) : lvl (o.send j (j.removeNth x)) < lvl (x j) ↔ o.Takes (lvl ∘ x) j (lvl (x j)) := by
  rw [lvl_send, o.refuse_lt (by grind [lvl_mem (x j)]), ← acc_iff]; /-> ⊢ o.Acc j (lvl ∘ j.removeNth x) (lvl (x j)) ↔ o.Acc j (j.removeNth (lvl ∘ x)) (lvl (x j)) -/ rfl

theorem exchange_send (x : Fin (m + 2) → Let n) :
    ∑ j, chi (lo (o.send j (j.removeNth x)) < lo (x j)) ≤ ∑ j, chi (hi (o.send j (j.removeNth x)) < hi (x j)) := by
  have h (i) : lo (x i) ≤ hi (x i) ∧ lo (x i) ≤ n ∧ hi (x i) ≤ n := by grind [lvl_mem (x i)]
  refine le_trans ?_ ((o.exchange (lo ∘ x) (hi ∘ x) (h · |>.1)).trans ?_) <;> gcongr 2 with j
  --> j : Fin (m + 1 + 1);  a✝ : j ∈ univ
  --> ⊢ lo (o.send j (j.removeNth x)) < lo (x j) → ∃ l ∈ Set.Icc (lo ∘ x) (hi ∘ x), o.Takes l j ((lo ∘ x) j)
  · rw [lo, send, Equiv.symm_apply_apply]
    --> ⊢ (↑⟨((o.outs j (j.removeNth x)).min' ⋯, o.refuse n j (lvl ∘ j.removeNth x), (o.outs j (j.removeNth x)).max' ⋯), ⋯⟩).1 < lo (x j) → …
    obtain ⟨l, a, b⟩ := mem_image.1 (min'_mem _ ⟨_, o.mem_outs j (j.removeNth x)⟩)
    --> l : Fin (m + 1) → ℕ;  a : l ∈ Icc (lo ∘ j.removeNth x) (hi ∘ j.removeNth x)
    --> b : o.refuse n j l = (o.outs j (j.removeNth x)).min' ⋯
    exact fun k => ⟨j.insertNth _ l, Fin.insertNth_mem_Icc.2 ⟨⟨le_rfl, (h j).1⟩, mem_Icc.1 a⟩, by
      --> k : (↑⟨((o.outs j (j.removeNth x)).min' ⋯, o.refuse n j (lvl ∘ j.removeNth x), (o.outs j (j.removeNth x)).max' ⋯), ⋯⟩).1 < lo (x j)
      --> ⊢ o.Takes (j.insertNth ((lo ∘ x) j) l) j ((lo ∘ x) j)
      rw [← acc_iff, Fin.removeNth_insertNth]; /-> ⊢ o.Acc j l ((lo ∘ x) j) -/ exact (o.refuse_lt (h j).2.1).1 (b.trans_lt k)⟩
  --> j : Fin (m + 2);  a✝ : j ∈ univ
  --> ⊢ (∀ l ∈ Set.Icc (lo ∘ x) (hi ∘ x), o.Takes l j ((hi ∘ x) j)) → hi (o.send j (j.removeNth x)) < hi (x j)
  rw [hi, send, Equiv.symm_apply_apply]
  --> ⊢ … → (↑⟨((o.outs j (j.removeNth x)).min' ⋯, o.refuse n j (lvl ∘ j.removeNth x), (o.outs j (j.removeNth x)).max' ⋯), ⋯⟩).2.2 < hi (x j)
  refine fun k => (max'_lt_iff _ ⟨_, o.mem_outs ..⟩).2 (forall_mem_image.2 fun l a => (o.refuse_lt (h j).2.2).2 ?_)
  --> k : ∀ l ∈ Set.Icc (lo ∘ x) (hi ∘ x), o.Takes l j ((hi ∘ x) j);  l : Fin (m + 1) → ℕ
  --> a : l ∈ Icc (lo ∘ j.removeNth x) (hi ∘ j.removeNth x)  ⊢ o.Acc j l (hi (x j))
  simpa [← acc_iff] using k (j.insertNth _ l) (Fin.insertNth_mem_Icc.2 ⟨⟨le_rfl, (h j).1⟩, mem_Icc.1 a⟩)

end Offer

end

end GT.Lev

end

section -- Base.Game


/-! Sprinkling. `rate d` is the law of the least of `d` uniform numbers, for real `d ≥ 0`, so that a
uniform cost can be revealed a little at a time. `Win` is the resulting Waiter–Client game. -/

namespace GT.Patch
open MeasureTheory Finset unitInterval NNReal

noncomputable section

def stretch (d : ℝ≥0) (t : I) : I :=
  σ ⟨(σ t : ℝ) ^ (d : ℝ)⁻¹, Real.rpow_nonneg (σ t).2.1 _,
    Real.rpow_le_one (σ t).2.1 (σ t).2.2 (by positivity)⟩

theorem continuous_stretch (d : ℝ≥0) : Continuous (stretch d) :=
  continuous_symm.comp <| Continuous.subtype_mk
    ((continuous_subtype_val.comp continuous_symm).rpow_const fun _ => .inr (by positivity)) _

theorem stretch_le {d : ℝ≥0} (h0 : 0 < d) (h1 : d ≤ 1) (t : I) : (stretch d t : ℝ) ≤ t / d := by
  have := one_add_mul_self_le_rpow_one_add (s := -t) (neg_le_neg t.2.2) (p := (d : ℝ)⁻¹)
    ((one_le_inv₀ (by exact_mod_cast h0)).2 h1)
  --> this : 1 + (↑d)⁻¹ * -↑t ≤ (1 + -↑t) ^ (↑d)⁻¹
  rw [← sub_eq_add_neg] at this
  --> this : 1 + (↑d)⁻¹ * -↑t ≤ (1 - ↑t) ^ (↑d)⁻¹
  simp only [stretch, coe_symm_eq, div_eq_mul_inv]
  --> ⊢ 1 - (1 - ↑t) ^ (↑d)⁻¹ ≤ ↑t * (↑d)⁻¹
  linarith

def rate (d : ℝ≥0) : Measure I := if d = 0 then .dirac 1 else volume.map (stretch d)

theorem rate_Ici (d : ℝ≥0) (t : I) : rate d (Set.Ici t) = .ofReal ((1 - t : ℝ) ^ (d : ℝ)) := by
  unfold rate
  --> ⊢ (if d = 0 then Measure.dirac 1 else Measure.map (stretch d) volume) (Set.Ici t) = ENNReal.ofReal ((1 - ↑t) ^ ↑d)
  split_ifs with h
  --> h : d = 0  ⊢ (Measure.dirac 1) (Set.Ici t) = ENNReal.ofReal ((1 - ↑t) ^ ↑d)
  · simp [h, le_one']
  --> h : ¬d = 0  ⊢ (Measure.map (stretch d) volume) (Set.Ici t) = ENNReal.ofReal ((1 - ↑t) ^ ↑d)
  have hd : (0 : ℝ) < d := by positivity
  have : stretch d ⁻¹' Set.Ici t = Set.Ici (stretch d⁻¹ t) := by
    ext x
    --> x : ↑I  ⊢ x ∈ stretch d ⁻¹' Set.Ici t ↔ x ∈ Set.Ici (stretch d⁻¹ t)
    simp only [Set.mem_preimage, Set.mem_Ici, ← Subtype.coe_le_coe, stretch, coe_symm_eq,
      NNReal.coe_inv, inv_inv]
    --> ⊢ ↑t ≤ 1 - (1 - ↑x) ^ (↑d)⁻¹ ↔ 1 - (1 - ↑t) ^ ↑d ≤ ↑x
    rw [le_sub_comm, Real.rpow_inv_le_iff_of_pos (one_minus_nonneg x) (one_minus_nonneg t) hd,
      sub_le_comm]
  rw [Measure.map_apply (continuous_stretch d).measurable measurableSet_Ici, this, volume_Ici]
  --> ⊢ ENNReal.ofReal (1 - ↑(stretch d⁻¹ t)) = ENNReal.ofReal ((1 - ↑t) ^ ↑d)
  simp only [stretch, coe_symm_eq, NNReal.coe_inv, inv_inv, sub_sub_cancel]

instance instProbRate (d : ℝ≥0) : IsProbabilityMeasure (rate d) :=
  ⟨by rw [← Set.Ici_bot, rate_Ici, show (⊥ : I) = 0 from rfl]; /-> ⊢ ENNReal.ofReal ((1 - ↑0) ^ ↑d) = 1 -/ simp⟩

theorem rate_one : rate 1 = volume := Measure.ext_of_Ici _ _ fun t => by simp [rate_Ici]

theorem rate_add (a b : ℝ≥0) :
    MeasurePreserving (fun p : I × I => p.1 ⊓ p.2) ((rate a).prod (rate b)) (rate (a + b)) := by
  have hm : Measurable fun p : I × I => p.1 ⊓ p.2 := by fun_prop
  refine ⟨hm, Measure.ext_of_Ici _ _ fun t => ?_⟩
  --> t : ↑I
  --> ⊢ (Measure.map (fun p => min p.1 p.2) ((rate a).prod (rate b))) (Set.Ici t) = (rate (a + b)) (Set.Ici t)
  have : (fun p : I × I => p.1 ⊓ p.2) ⁻¹' Set.Ici t = Set.Ici t ×ˢ Set.Ici t :=
    Set.ext fun p => le_min_iff (α := I)
  rw [Measure.map_apply hm measurableSet_Ici, this, Measure.prod_prod, rate_Ici, rate_Ici, rate_Ici,
    NNReal.coe_add, Real.rpow_add_of_nonneg (one_minus_nonneg t) a.coe_nonneg b.coe_nonneg,
    ENNReal.ofReal_mul (Real.rpow_nonneg (one_minus_nonneg t) _)]

section rates

variable {ι : Type*} [Fintype ι] {Φ : (ι → I) → ℝ}

abbrev rates (d : ι → ℝ≥0) : Measure (ι → I) := Measure.pi fun e => rate (d e)

theorem integral_comp_of_continuous {X Y : Type*} [MeasurableSpace X] [MeasurableSpace Y]
    [TopologicalSpace Y] [OpensMeasurableSpace Y] {μ : Measure X} {ν : Measure Y} {f : X → Y}
    (h : MeasurePreserving f μ ν) {g : Y → ℝ} (hg : Continuous g) :
    ∫ y, g y ∂ν = ∫ x, g (f x) ∂μ := by
  rw [← h.map_eq, integral_map h.aemeasurable hg.aestronglyMeasurable]

omit [Fintype ι] in
theorem continuous_meet : Continuous fun p : (ι → I) × (ι → I) => p.1 ⊓ p.2 :=
  continuous_pi fun e => by simp only [Pi.inf_apply]; /-> ⊢ Continuous fun a => min (a.1 e) (a.2 e) -/ fun_prop

/-- The mean of `Φ` after sprinkling with intensity `d` on top of the costs `x`. -/
def after (Φ : (ι → I) → ℝ) (d : ι → ℝ≥0) (x : ι → I) : ℝ := ∫ y, Φ (x ⊓ y) ∂rates d

theorem continuous_after (hΦ : Continuous Φ) (d : ι → ℝ≥0) : Continuous (after Φ d) := by
  have := continuous_parametric_integral_of_continuous (μ := rates d)
    (f := fun x y => Φ (x ⊓ y)) (hΦ.comp continuous_meet) isCompact_univ
  --> this : Continuous fun x => ∫ (y : ι → ↑I) in Set.univ, Φ (x ⊓ y) ∂rates d
  rwa [Measure.restrict_univ] at this

theorem integral_rates_add (hΦ : Continuous Φ) (a b : ι → ℝ≥0) :
    ∫ y, Φ y ∂rates (a + b) = ∫ x, after Φ b x ∂rates a := by
  have h := (measurePreserving_pi _ _ fun e => rate_add (a e) (b e)).comp
    (measurePreserving_arrowProdEquivProdArrow I I ι (fun e => rate (a e)) fun e => rate (b e)).symm
  --> h : MeasurePreserving ((fun a i => min (a i).1 (a i).2) ∘ ⇑(MeasurableEquiv.arrowProdEquivProdArrow (↑I) (↑I) ι).symm) ((Measure.pi fun i => rate (a i)).prod (Measure.pi fun i => rate (b i))) (Measure.pi fun e => rate (a e + b e))
  exact (integral_comp_of_continuous h hΦ).trans
    (integral_prod _ (integrable_of_continuous (hΦ.comp continuous_meet)))

theorem after_add (hΦ : Continuous Φ) (a b : ι → ℝ≥0) (x : ι → I) :
    after Φ (a + b) x = after (after Φ b) a x := by
  refine (integral_rates_add (Φ := fun y => Φ (x ⊓ y))
    (hΦ.comp (continuous_meet.comp (.prodMk_right x))) a b).trans ?_
  --> ⊢ ∫ (x_1 : ι → ↑I), after (fun y => Φ (x ⊓ y)) b x_1 ∂rates a = after (after Φ b) a x
  simp only [after, inf_assoc]

theorem after_le (hΦ : Continuous Φ) {g : (ι → I) → ℝ} (hg : Continuous g) (d : ι → ℝ≥0)
    {x : ι → I} (h : ∀ y, Φ (x ⊓ y) ≤ g y) : after Φ d x ≤ ∫ y, g y ∂rates d :=
  integral_mono (integrable_of_continuous (hΦ.comp (continuous_meet.comp (.prodMk_right x))))
    (integrable_of_continuous hg) h

theorem integral_inf'_rates (d : ι → ℝ≥0) {E : Finset ι} (h : E.Nonempty) :
    ∫ z, E.inf' h (fun e => (z e : ℝ)) ∂rates d = 1 / (∑ e ∈ E, (d e : ℝ) + 1) := by
  have hD : 0 ≤ ∑ e ∈ E, (d e : ℝ) := by positivity
  have key : ∀ t ∈ Set.Ioc (0 : ℝ) 1, (rates d).real {z | t ≤ E.inf' h (fun e => (z e : ℝ))} =
      (1 - t) ^ ∑ e ∈ E, (d e : ℝ) := by
    intro t ht
    --> t : ℝ;  ht : t ∈ Set.Ioc 0 1
    have ht' : 0 ≤ 1 - t := sub_nonneg.2 ht.2
    have : {z : ι → I | t ≤ E.inf' h (fun e => (z e : ℝ))} =
        Set.pi E fun _ => Set.Ici ⟨t, ht.1.le, ht.2⟩ := Set.ext fun z => le_inf'_iff (α := ℝ) h _
    --> this : {z | t ≤ E.inf' h fun e => ↑(z e)} = (↑E).pi fun x => Set.Ici ⟨t, ⋯⟩
    rw [this, Measure.real, Measure.pi_pi_finset, ENNReal.toReal_prod,
      Real.rpow_sum_of_nonneg ht' fun e _ => (d e).coe_nonneg]
    --> ⊢ ∏ i ∈ E, ((rate (d i)) (Set.Ici ⟨t, ⋯⟩)).toReal = ∏ x ∈ E, (1 - t) ^ ↑(d x)
    exact prod_congr rfl fun e _ => by rw [rate_Ici, ENNReal.toReal_ofReal (Real.rpow_nonneg ht' _)]
  rw [Integrable.integral_eq_integral_Ioc_meas_le (M := 1)
    (integrable_of_continuous (Continuous.finset_inf'_apply h fun e _ => by fun_prop))
    (ae_of_all _ fun z => le_inf' h _ fun e _ => (z e).2.1)
    (ae_of_all _ fun z => (inf'_le _ h.choose_spec).trans (z _).2.2),
    setIntegral_congr_fun measurableSet_Ioc key, ← intervalIntegral.integral_of_le zero_le_one,
    intervalIntegral.integral_comp_sub_left fun t : ℝ => t ^ ∑ e ∈ E, (d e : ℝ),
    integral_rpow (.inl (by linarith)), sub_self, Real.zero_rpow (by positivity)]
  --> ⊢ ((1 - 0) ^ (∑ e ∈ E, ↑(d e) + 1) - 0) / (∑ e ∈ E, ↑(d e) + 1) = 1 / (∑ e ∈ E, ↑(d e) + 1)
  simp only [sub_zero, Real.one_rpow]

/-- After sprinkling with intensity `d`, `Φ` is on average at most `c` more than the cost of `F`. -/
def Pays (Φ : (ι → I) → ℝ) (d : ι → ℝ≥0) (F : Finset ι) (c : ℝ) : Prop :=
  ∀ x, after Φ d x ≤ c + ∑ e ∈ F, (x e : ℝ)

theorem Pays.mono {d : ι → ℝ≥0} {F : Finset ι} {c c' : ℝ} (h : Pays Φ d F c) (hc : c ≤ c') :
    Pays Φ d F c' := fun x => (h x).trans (by linarith)

theorem pays_zero (hΦ : Continuous Φ) (d : ι → ℝ≥0) {F : Finset ι}
    (h : ∀ x, Φ x ≤ ∑ e ∈ F, (x e : ℝ)) : Pays Φ d F 0 := fun x =>
  (after_le hΦ (g := fun _ => ∑ e ∈ F, (x e : ℝ)) continuous_const d fun y =>
    (h _).trans (sum_le_sum fun e _ => Subtype.coe_le_coe.2 inf_le_left)).trans (by simp)

theorem pays_buy [DecidableEq ι] (hΦ : Continuous Φ) (a : ι → ℝ≥0) {b : ι → ℝ≥0} {E F : Finset ι}
    {c : ℝ} (hE : E.Nonempty) (h : ∀ e ∈ E, Pays Φ b (insert e F) c) :
    Pays Φ (a + b) F (c + 1 / (∑ e ∈ E, (a e : ℝ) + 1)) := fun x => by
  --> ⊢ after Φ (a + b) x ≤ c + 1 / (∑ e ∈ E, ↑(a e) + 1) + ∑ e ∈ F, ↑(x e)
  have hc : Continuous fun z : ι → I => E.inf' hE (fun e => (z e : ℝ)) :=
    Continuous.finset_inf'_apply hE fun e _ => by fun_prop
  rw [after_add hΦ]
  --> ⊢ after (after Φ b) a x ≤ c + 1 / (∑ e ∈ E, ↑(a e) + 1) + ∑ e ∈ F, ↑(x e)
  refine (after_le (continuous_after hΦ b) (hc.const_add (c + ∑ e ∈ F, (x e : ℝ))) a
    fun z => ?_).trans_eq ?_
  --> z : ι → ↑I  ⊢ after Φ b (x ⊓ z) ≤ c + ∑ e ∈ F, ↑(x e) + E.inf' hE fun e => ↑(z e)
  · obtain ⟨e, he, hz⟩ := exists_mem_eq_inf' hE fun e => (z e : ℝ)
    --> e : ι;  he : e ∈ E;  hz : (E.inf' hE fun e => ↑(z e)) = ↑(z e)
    have h1 : ∑ e ∈ F, ((x ⊓ z) e : ℝ) ≤ ∑ e ∈ F, (x e : ℝ) :=
      sum_le_sum fun e _ => Subtype.coe_le_coe.2 inf_le_left
    have h2 : ((x ⊓ z) e : ℝ) ≤ z e := Subtype.coe_le_coe.2 inf_le_right
    have h3 := h e he (x ⊓ z)
    --> h3 : after Φ b (x ⊓ z) ≤ c + ∑ e ∈ insert e F, ↑((x ⊓ z) e)
    by_cases heF : e ∈ F
    --> heF : e ∈ F
    · rw [insert_eq_of_mem heF] at h3
      --> h3 : after Φ b (x ⊓ z) ≤ c + ∑ e ∈ F, ↑((x ⊓ z) e)
      linarith [(z e).2.1]
    --> heF : e ∉ F
    · rw [sum_insert heF] at h3
      --> h3 : after Φ b (x ⊓ z) ≤ c + (↑((x ⊓ z) e) + ∑ x_1 ∈ F, ↑((x ⊓ z) x_1))
      linarith
  --> ⊢ ∫ (y : ι → ↑I), c + ∑ e ∈ F, ↑(x e) + E.inf' hE fun e => ↑(y e) ∂rates a = …
  · rw [integral_add (integrable_const _) (integrable_of_continuous hc), integral_inf'_rates,
      integral_const, probReal_univ, one_smul]
    --> ⊢ c + ∑ e ∈ F, ↑(x e) + 1 / (∑ e ∈ E, ↑(a e) + 1) = c + 1 / (∑ e ∈ E, ↑(a e) + 1) + ∑ e ∈ F, ↑(x e)
    ring

end rates

variable {V : Type*} [DecidableEq V]

/-- `Win Goal ρ F c`: owning the edges `F`, with `ρ u` units of fresh randomness left at each vertex
`u`, we can reach the goal at mean cost `c`. -/
inductive Win (Goal : Finset (Sym2 V) → Prop) : (V → ℕ) → Finset (Sym2 V) → ℝ → Prop
  | done {ρ F} : Goal F → Win Goal ρ F 0
  | mono {ρ ρ' F c c'} : Win Goal ρ F c → (∀ u, ρ u ≤ ρ' u) → c ≤ c' → Win Goal ρ' F c'
  | buy {ρ F c} (S : Finset V) (B : V → Finset V) (j s m : ℕ) : 0 < j → 0 < s * m → s ≤ #S →
      (∀ u ∈ S, m ≤ #(B u)) → (∀ u ∈ S, ∀ v ∈ B u, Win Goal ρ (insert s(u, v) F) c) →
      Win Goal (fun u => ρ u + if u ∈ S then j else 0) F (c + 1 / (j * (s * m)))

theorem Win.pays [Fintype V] {Goal : Finset (Sym2 V) → Prop} {Φ : (Sym2 V → I) → ℝ}
    (hΦ : Continuous Φ) (hG : ∀ F, Goal F → ∀ x, Φ x ≤ ∑ e ∈ F, (x e : ℝ)) {θ : ℝ≥0} (hθ : 0 < θ)
    {ρ F c} (h : Win Goal ρ F c) :
    ∀ d : Sym2 V → ℕ, (∀ u v, ρ u + ρ v ≤ d s(u, v)) → Pays Φ (fun e => θ * d e) F (2 / θ * c) := by
  induction h with
  --> h : Goal F✝
  --> ⊢ ∀ (d : Sym2 V → ℕ), (∀ (u v : V), ρ✝ u + ρ✝ v ≤ d s(u, v)) → Pays Φ (fun e => θ * ↑(d e)) F✝ (2 / ↑θ * 0)
  | done h => exact fun d _ => (pays_zero hΦ _ (hG _ h)).mono (by simp)
  | mono _ hρ hc ih =>
    --> a✝ : Win Goal ρ✝ F✝ c✝;  hρ : ∀ (u : V), ρ✝ u ≤ ρ'✝ u;  hc : c✝ ≤ c'✝
    --> ih : ∀ (d : Sym2 V → ℕ), (∀ (u v : V), ρ✝ u + ρ✝ v ≤ d s(u, v)) → Pays Φ (fun e => θ * ↑(d e)) F✝ (2 / ↑θ * c✝)
    --> ⊢ ∀ (d : Sym2 V → ℕ), (∀ (u v : V), ρ'✝ u + ρ'✝ v ≤ d s(u, v)) → Pays Φ (fun e => θ * ↑(d e)) F✝ (2 / ↑θ * c'✝)
    exact fun d hd => (ih d fun u v => (add_le_add (hρ u) (hρ v)).trans (hd u v)).mono (by gcongr)
  | @buy ρ F c S B j s m hj hsm hS hB _ ih =>
    --> S : Finset V;  B : V → Finset V;  j s m : ℕ;  hj : 0 < j;  hsm : 0 < s * m;  hS : s ≤ #S
    --> hB : ∀ u ∈ S, m ≤ #(B u);  a✝ : ∀ u ∈ S, ∀ v ∈ B u, Win Goal ρ (insert s(u, v) F) c
    --> ih : ∀ u ∈ S, ∀ v ∈ B u, ∀ (d : Sym2 V → ℕ), (∀ (u v : V), ρ u + ρ v ≤ d s(u, v)) → Pays Φ (fun e => θ * ↑(d e)) (insert s(u, v) F) (2 / ↑θ * c)
    --> ⊢ ∀ (d : Sym2 V → ℕ), (∀ (u v : V), (fun u => ρ u + if u ∈ S then j else 0) u + (fun u => ρ u + if u ∈ S then j else 0) v ≤ d s(u, v)) → Pays Φ (fun e => θ * ↑(d e)) F (2 / ↑θ * (c + 1 / (↑j * (↑s * ↑m))))
    intro d hd
    --> d : Sym2 V → ℕ
    --> hd : ∀ (u v : V), (fun u => ρ u + if u ∈ S then j else 0) u + (fun u => ρ u + if u ∈ S then j else 0) v ≤ d s(u, v)
    set E := (S.sigma B).image fun p => s(p.1, p.2)
    have hE : s * m ≤ 2 * #E := by
      refine le_trans ?_ (card_le_mul_card_image _ 2 (Sym2.ind fun u v _ => ?_))
      --> ⊢ s * m ≤ #(S.sigma B)
      · rw [card_sigma]
        --> ⊢ s * m ≤ ∑ a ∈ S, #(B a)
        exact (Nat.mul_le_mul_right m hS).trans (card_nsmul_le_sum _ _ _ hB)
      --> u v : V;  x✝ : s(u, v) ∈ image (fun p => s(p.fst, p.snd)) (S.sigma B)
      --> ⊢ #({a ∈ S.sigma B | s(a.fst, a.snd) = s(u, v)}) ≤ 2
      · refine (card_le_card fun p hp => ?_).trans (card_le_two (a := ⟨u, v⟩) (b := ⟨v, u⟩))
        --> p : (_ : V) × V;  hp : p ∈ {a ∈ S.sigma B | s(a.fst, a.snd) = s(u, v)}  ⊢ p ∈ {⟨u, v⟩, ⟨v, u⟩}
        rcases Sym2.eq_iff.1 (mem_filter.1 hp).2 with ⟨rfl, rfl⟩ | ⟨rfl, rfl⟩ <;> simp
    have hd' : ∀ u v, ρ u + ρ v + (if s(u, v) ∈ E then j else 0) ≤ d s(u, v) := by
      intro u v
      --> u v : V
      have := hd u v
      --> this : (fun u => ρ u + if u ∈ S then j else 0) u + (fun u => ρ u + if u ∈ S then j else 0) v ≤ d s(u, v)
      dsimp only at this
      --> this : (ρ u + if u ∈ S then j else 0) + (ρ v + if v ∈ S then j else 0) ≤ d s(u, v)
      split_ifs with he
      --> he : s(u, v) ∈ E  ⊢ ρ u + ρ v + j ≤ d s(u, v)
      · obtain ⟨p, hp, h⟩ := mem_image.1 he
        --> p : (_ : V) × V;  hp : p ∈ S.sigma B;  h : s(p.fst, p.snd) = s(u, v)
        rcases Sym2.eq_iff.1 h with ⟨rfl, rfl⟩ | ⟨rfl, rfl⟩ <;>
          rw [if_pos (mem_sigma.1 hp).1] at this <;> omega
      --> he : s(u, v) ∉ E  ⊢ ρ u + ρ v + 0 ≤ d s(u, v)
      · omega
    have key := pays_buy hΦ (fun e => θ * (if e ∈ E then j else 0 : ℕ)) (E := E)
      (card_pos.1 (by omega)) <| forall_mem_image.2 fun p hp =>
      ih _ (mem_sigma.1 hp).1 _ (mem_sigma.1 hp).2 (fun e => d e - if e ∈ E then j else 0)
        fun u v => Nat.le_sub_of_add_le (hd' u v)
    --> key : Pays Φ ((fun e => θ * ↑(if e ∈ E then j else 0)) + fun e => θ * ↑(d e - if e ∈ E then j else 0)) F (2 / ↑θ * c + 1 / (∑ e ∈ E, ↑(θ * ↑(if e ∈ E then j else 0)) + 1))
    convert key.mono ?_ using 1
    --> ⊢ (fun e => θ * ↑(d e)) = (fun e => θ * ↑(if e ∈ E then j else 0)) + fun e => θ * ↑(d e - if e ∈ E then j else 0)
    · refine funext (Sym2.ind fun u v => ?_)
      --> u v : V  ⊢ θ * ↑(d s(u, v)) = (… + …) s(u, v)
      rw [Pi.add_apply, ← mul_add, ← Nat.cast_add, Nat.add_sub_cancel' (le_add_self.trans (hd' u v))]
    --> ⊢ 2 / ↑θ * c + 1 / (∑ e ∈ E, ↑(θ * ↑(if e ∈ E then j else 0)) + 1) ≤ 2 / ↑θ * (c + 1 / (↑j * (↑s * ↑m)))
    · rw [sum_congr rfl fun e he => by rw [if_pos he], sum_const, mul_add, div_mul_div_comm]
      --> ⊢ 2 / ↑θ * c + 1 / (#E • ↑(θ * ↑j) + 1) ≤ 2 / ↑θ * c + 2 * 1 / (↑θ * (↑j * (↑s * ↑m)))
      have h1 : (s * m : ℝ) ≤ 2 * #E := by exact_mod_cast hE
      have h2 : (0 : ℝ) < s * m := by exact_mod_cast hsm
      have h3 : (0 : ℝ) < θ * j := by positivity
      rw [add_le_add_iff_left, div_le_div_iff₀ (by positivity) (by positivity), nsmul_eq_mul]
      --> ⊢ 1 * (↑θ * (↑j * (↑s * ↑m))) ≤ 2 * 1 * (↑(#E) * ↑(θ * ↑j) + 1)
      push_cast
      --> ⊢ 1 * (↑θ * (↑j * (↑s * ↑m))) ≤ 2 * 1 * (↑(#E) * (↑θ * ↑j) + 1)
      linarith [mul_le_mul_of_nonneg_left h1 h3.le]

end

end GT.Patch

end

section -- DE.Mes


/-! Compactly supported signed measures, as continuous functionals. -/

namespace GT.Ord
open MeasureTheory Finset Topology

noncomputable section

abbrev Mes (X : Type*) [TopologicalSpace X] := C(X, ℝ) →L[ℝ] ℝ

variable {X Y Z ι : Type*} [TopologicalSpace X] [TopologicalSpace Y] [TopologicalSpace Z]
  {S : Set X} {V W : Mes X}

/-- `V` is positive and lives on `S`. -/
def On (S : Set X) (V : Mes X) : Prop := ∀ f : C(X, ℝ), (∀ x ∈ S, 0 ≤ f x) → 0 ≤ V f

abbrev Pos (V : Mes X) : Prop := On Set.univ V

theorem On.mono (h : On S V) {f g : C(X, ℝ)} (H : ∀ x ∈ S, f x ≤ g x) : V f ≤ V g := by
  simpa using h (g - f) (by simpa using H)

theorem On.congr (h : On S V) {f g : C(X, ℝ)} (H : ∀ x ∈ S, f x = g x) : V f = V g :=
  le_antisymm (h.mono fun x hx => (H x hx).le) (h.mono fun x hx => (H x hx).ge)

theorem On.pos (h : On S V) : Pos V := fun f H => h f fun x _ => H x trivial

theorem On.add (h : On S V) (h' : On S W) : On S (V + W) := fun f H => add_nonneg (h f H) (h' f H)

theorem On.smul (h : On S V) {c : ℝ} (hc : 0 ≤ c) : On S (c • V) := fun f H => mul_nonneg hc (h f H)

theorem On.sum {s : Finset ι} {V : ι → Mes X} (h : ∀ i ∈ s, On S (V i)) : On S (∑ i ∈ s, V i) :=
  sum_induction _ _ (fun _ _ => On.add) (fun _ _ => le_rfl) h

def pt (x : X) : Mes X := ContinuousMap.evalCLM ℝ x

@[simp] theorem pt_apply (x : X) (f) : pt x f = f x := rfl

theorem on_pt {x : X} (h : x ∈ S) : On S (pt x) := fun _ H => H x h

def pull (e : C(X, Y)) : C(Y, ℝ) →L[ℝ] C(X, ℝ) := e.compCLM ℝ ℝ

@[simp] theorem pull_apply (e : C(X, Y)) (f x) : pull e f x = f (e x) := rfl

section
variable [LocallyCompactSpace X] [LocallyCompactSpace Y]

def kern (F : C(Y × X, Z)) (V : Mes X) : C(Z, ℝ) →L[ℝ] C(Y, ℝ) where
  toFun g := (V : C(C(X, ℝ), ℝ)).comp (g.comp F).curry
  map_add' f g := by ext y; /-> y : Y  ⊢ ((↑V).comp ((f + g).comp F).curry) y = ((↑V).comp (f.comp F).curry + (↑V).comp (g.comp F).curry) y -/ exact V.map_add ((f.comp F).curry y) ((g.comp F).curry y)
  map_smul' c g := by ext y; /-> y : Y  ⊢ ((↑V).comp ((c • g).comp F).curry) y = ((RingHom.id ℝ) c • (↑V).comp (g.comp F).curry) y -/ exact V.map_smul c ((g.comp F).curry y)
  cont := (ContinuousMap.continuous_postcomp _).comp
    (ContinuousMap.continuous_curry.comp (ContinuousMap.continuous_precomp F))

theorem kern_eq {F : C(Y × X, Z)} {g : C(Z, ℝ)} {y} (f : C(X, ℝ)) (h : ∀ x, g (F (y, x)) = f x) :
    kern F V g y = V f := congrArg V (ContinuousMap.ext h)

theorem fubini [T35Space X] [T35Space Y] (V : Mes X) (W : Mes Y) (H : C(X × Y, ℝ)) :
    V (kern (.id _) W H) = W (kern .prodSwap V H) := by
  let T : C(X, ℝ) × C(Y, ℝ) →* C(X × Y, ℝ) :=
    ⟨⟨fun p => pull .fst p.1 * pull .snd p.2, by ext; simp⟩, fun p q => by ext; simp; /-> p q : C(X, ℝ) × C(Y, ℝ);  a✝ : X × Y  ⊢ p.1 a✝.1 * q.1 a✝.1 * (p.2 a✝.2 * q.2 a✝.2) = p.1 a✝.1 * p.2 a✝.2 * (q.1 a✝.1 * q.2 a✝.2) -/ ring⟩
  let A := Algebra.adjoin ℝ (MonoidHom.mrange T : Set C(X × Y, ℝ))
  have hA : A.SeparatesPoints := by
    intro x y h
    --> x y : X × Y;  h : x ≠ y  ⊢ ∃ f ∈ (fun f => ⇑f) '' ↑A, f x ≠ f y
    rcases not_and_or.1 (mt Prod.ext_iff.2 h) with h | h <;>
      obtain ⟨f, hf, e⟩ := separatesPoints_continuous_of_t35Space h
    --> h : ¬x.1 = y.1;  f : X → ℝ;  hf : f ∈ {f | Continuous[inst✝⁵, _] f};  e : f x.1 ≠ f y.1
    · exact ⟨_, ⟨_, Algebra.subset_adjoin ⟨(⟨f, hf⟩, 1), rfl⟩, rfl⟩, by simpa [T] using e⟩
    --> h : ¬x.2 = y.2;  f : Y → ℝ;  hf : f ∈ {f | Continuous[inst✝⁴, _] f};  e : f x.2 ≠ f y.2
    · exact ⟨_, ⟨_, Algebra.subset_adjoin ⟨(1, ⟨f, hf⟩), rfl⟩, rfl⟩, by simpa [T] using e⟩
  have : V.comp (kern (.id _) W) = W.comp (kern .prodSwap V) := by
    refine ContinuousLinearMap.ext_on (s := MonoidHom.mrange T) (fun f => ?_) ?_
    --> f : C(X × Y, ℝ)  ⊢ f ∈ closure ↑(Submodule.span ℝ ↑(MonoidHom.mrange T))
    · rw [← (MonoidHom.mrange T).closure_eq, ← Algebra.adjoin_eq_span, mem_closure_iff_nhds_basis
        (nhds_basis_uniformity Metric.uniformity_basis_dist.compactConvergenceUniformity)]
      --> ⊢ ∀ (i : Set (X × Y) × ℝ), IsCompact i.1 ∧ 0 < i.2 → ∃ y ∈ ↑(Subalgebra.toSubmodule (Algebra.adjoin ℝ ↑(MonoidHom.mrange T))), y ∈ {y | (y, f) ∈ {fg | ∀ x ∈ i.1, (fg.1 x, fg.2 x) ∈ {p | dist p.1 p.2 < i.2}}}
      exact fun p h =>
        ContinuousMap.exists_mem_subalgebra_near_continuous_of_isCompact_of_separatesPoints hA f h.1 h.2
    --> ⊢ Set.EqOn ⇑(V ∘SL kern (ContinuousMap.id (X × Y)) W) ⇑(W ∘SL kern ContinuousMap.prodSwap V) ↑(MonoidHom.mrange T)
    · rintro _ ⟨⟨f, g⟩, rfl⟩
      --> f : C(X, ℝ);  g : C(Y, ℝ)
      --> ⊢ (V ∘SL kern (ContinuousMap.id (X × Y)) W) (T (f, g)) = (W ∘SL kern ContinuousMap.prodSwap V) (T (f, g))
      have a : kern (.id _) W (T (f, g)) = W g • f := by
        ext x; rw [kern_eq (f x • g) fun _ => by rfl]; /-> x : X  ⊢ W (f x • g) = (W g • f) x -/ simp [mul_comm]
      --> a : (kern (ContinuousMap.id (X × Y)) W) (T (f, g)) = W g • f
      have b : kern .prodSwap V (T (f, g)) = V f • g := by
        ext x; rw [kern_eq (g x • f) fun _ => by exact mul_comm _ _]; /-> x : Y  ⊢ V (g x • f) = (V f • g) x -/ simp [mul_comm]
      simp [a, b, mul_comm]
  --> this : V ∘SL kern (ContinuousMap.id (X × Y)) W = W ∘SL kern ContinuousMap.prodSwap V
  exact congr($this H)

theorem kern_comm [T35Space X] {F G : C(Y × X, Y)} (h : ∀ c x y, G (F (c, x), y) = F (G (c, y), x))
    (V W : Mes X) (g) : kern F V (kern G W g) = kern G W (kern F V g) := by
  ext c
  --> c : Y  ⊢ ((kern F V) ((kern G W) g)) c = ((kern G W) ((kern F V) g)) c
  refine (kern_eq _ fun _ => by rfl).trans
    ((fubini V W ⟨fun p => g (G (F (c, p.1), p.2)), by fun_prop⟩).trans (kern_eq _ fun y => ?_).symm)
  --> y : X
  --> ⊢ ((kern F V) g) (G (c, y)) = ((kern ContinuousMap.prodSwap V) { toFun := fun p => g (G (F (c, p.1), p.2)), continuous_toFun := ⋯ }) y
  exact kern_eq _ fun x => congrArg g (h c x y).symm

end

section
variable [MeasurableSpace X] [MeasurableSpace Y] {ρ : Measure X} {σ : Measure Y}

structure Cpt (ρ : Measure X) : Prop where
  fin : IsFiniteMeasure ρ
  ex : ∃ K, IsCompact K ∧ ∀ᵐ x ∂ρ, x ∈ K

theorem Cpt.prod : Cpt ρ → Cpt σ → Cpt (ρ.prod σ)
  | ⟨_, _, a, b⟩, ⟨_, _, c, d⟩ => ⟨inferInstance, _, a.prod c,
    (Measure.quasiMeasurePreserving_fst.ae b).and (Measure.quasiMeasurePreserving_snd.ae d)⟩

theorem Cpt.pi (m : ℕ) : Cpt ρ → Cpt (Measure.pi fun _ : Fin m => ρ)
  | ⟨_, _, a, b⟩ => ⟨inferInstance, _, isCompact_pi_infinite fun _ => a,
    ae_all_iff.2 fun i => (Measure.quasiMeasurePreserving_eval _ i).ae b⟩

variable [OpensMeasurableSpace X]

theorem Cpt.int (h : Cpt ρ) {f : X → ℝ} (hf : Continuous f) : Integrable f ρ := by
  obtain ⟨_, K, a, b⟩ := h
  --> fin✝ : IsFiniteMeasure ρ;  K : Set X;  a : IsCompact K;  b : ∀ᵐ (x : X) ∂ρ, x ∈ K
  obtain ⟨C, hC⟩ := a.exists_bound_of_continuousOn hf.continuousOn
  --> C : ℝ;  hC : ∀ x ∈ K, ‖f x‖ ≤ C
  exact .of_bound hf.aestronglyMeasurable C (b.mono hC)

theorem Cpt.exists_mes (h : Cpt ρ) : ∃ V : Mes X, ∀ f, V f = ∫ x, f x ∂ρ := by
  let V : C(X, ℝ) →ₗ[ℝ] ℝ := ⟨⟨fun f => ∫ x, f x ∂ρ, fun f g => integral_add (h.int f.2) (h.int g.2)⟩,
    fun c f => integral_smul c f⟩
  refine ⟨⟨V, continuous_of_continuousAt_zero V ?_⟩, fun _ => rfl⟩
  --> ⊢ ContinuousAt (⇑V) 0
  obtain ⟨_, K, a, b⟩ := id h
  --> fin✝ : IsFiniteMeasure ρ;  K : Set X;  a : IsCompact K;  b : ∀ᵐ (x : X) ∂ρ, x ∈ K
  refine Metric.continuousAt_iff'.2 fun ε hε => ?_
  --> ε : ℝ;  hε : ε > 0  ⊢ ∀ᶠ (x : C(X, ℝ)) in 𝓝 0, dist (V x) (V 0) < ε
  obtain ⟨d, hd, e⟩ := exists_pos_mul_lt hε (ρ.real .univ)
  --> d : ℝ;  hd : 0 < d;  e : ρ.real Set.univ * d < ε
  filter_upwards [ContinuousMap.eventually_mapsTo (f := 0) a Metric.isOpen_ball
    fun _ _ => Metric.mem_ball_self (x := (0 : ℝ)) hd] with f hf
  --> f : C(X, ℝ);  hf : Set.MapsTo (⇑f) K (Metric.ball 0 d)  ⊢ dist (V f) (V 0) < ε
  rw [map_zero, dist_zero_right]
  --> ⊢ ‖V f‖ < ε
  exact (norm_integral_le_of_norm_le_const (b.mono fun x hx => (mem_ball_zero_iff.1 (hf hx)).le)).trans_lt
    (by linarith)

def mes (ρ : Measure X) (e : C(X, Z)) : Mes Z :=
  (Classical.epsilon fun V : Mes X => ∀ f, V f = ∫ x, f x ∂ρ).comp (pull e)

theorem Cpt.mes (h : Cpt ρ) (e : C(X, Z)) (f) : mes ρ e f = ∫ x, f (e x) ∂ρ :=
  Classical.epsilon_spec h.exists_mes _

theorem Cpt.on (h : Cpt ρ) {e : C(X, Z)} {S} (H : ∀ᵐ x ∂ρ, e x ∈ S) : On S (Ord.mes ρ e) :=
  fun f hf => h.mes e f ▸ integral_nonneg_of_ae (H.mono fun _ => hf _)

end

theorem cpt_Icc (a b : ℝ) : Cpt (volume.restrict (Set.Icc a b)) :=
  ⟨inferInstance, _, isCompact_Icc, ae_restrict_mem measurableSet_Icc⟩

end

end GT.Ord

end

section -- DE.Box


/-! What `DE` needs from the engine. Everything here is a finite sum. See notes/helper7.md. -/

namespace GT.DE
open Finset

noncomputable section

/-- The risk of a star's output, with softness `δ` on the uninformed side and `δ'` on the informed side. -/
def phi {m n : ℕ} (δ δ' α γ : ℝ) (x : Star m n) : ℝ :=
  Z0 δ' x * (α * Z1 δ' x) / ((Z0 δ' x + α * Z1 δ' x) * (Z0 δ (strip x) + γ * Z1 δ (strip x)))

variable {ι : Type*} [Fintype ι]

/-- `p` has total mass at most about `1`, nearly all of it on the empty input `bare 0`. -/
def avg (D : ℕ) (p : ι → ℝ) (F : (Fin (D + 1) → ι) → (Fin (D + 2) → ι) → ℝ) : ℝ :=
  ∑ a, ∑ b, (∏ i, p (a i)) * (∏ i, p (b i)) * F a b

/-- On the segment from `p` to `q` the output's risk is above the chord from `r` to `s`. -/
def Seg (D : ℕ) (δ : ℝ) (x : ι → Msg) (p q : ι → ℝ) (α γ r s : ℝ) : Prop :=
  ∀ t ∈ Set.Icc (0 : ℝ) 1,
    (1 - t) * r + t * s ≤ avg D ((1 - t) • p + t • q) fun a b => phi δ 0 α γ (x ∘ a, x ∘ b)

/-- The version for the two ends, where `p` is perfect or trivial. -/
def End (D : ℕ) (δ : ℝ) (x : ι → Msg) (p q : ι → ℝ) (α γ s : ℝ) : Prop :=
  ∃ F, (∀ a b, |F a b| ≤ phi δ 0 α γ (x ∘ a, x ∘ b)) ∧
    ∀ t ∈ Set.Icc (0 : ℝ) 1, (1 - t) * avg D p F + t * s ≤ avg D ((1 - t) • p + t • q) F

end

end GT.DE

end

section -- Plant.Star



/-! The Gibbs weights of one star, as sums over the bits of its half-edges. -/

namespace GT.Plant
open Finset DE

noncomputable section

variable {δ θ y z g g' : ℝ} {s : Bool} {m n D : ℕ} {ι κ : Type} [Fintype ι] [Fintype κ]

def pw (z : ℝ) (s : Bool) : ℝ := if s then z else 1

def pr (z : ℝ) (s : Bool) : ℝ := pw z s / (1 + z)

theorem pw_nonneg (h : 0 ≤ z) (s : Bool) : 0 ≤ pw z s := by unfold pw; /-> ⊢ 0 ≤ if s = true then z else 1 -/ positivity

theorem pr_nonneg (h : 0 ≤ z) (s : Bool) : 0 ≤ pr z s := by unfold pr pw; /-> ⊢ 0 ≤ (if s = true then z else 1) / (1 + z) -/ positivity

theorem pr_add (h : 0 ≤ z) : pr z false + pr z true = 1 :=
  (add_div ..).symm.trans (div_self (by positivity : 1 + z ≠ 0))

theorem pr_le_one (h : 0 ≤ z) (s : Bool) : pr z s ≤ 1 := by
  cases s <;> linarith [pr_add h, pr_nonneg h true, pr_nonneg h false]

/-- The change of the marginal of an edge with the message `y` when the other message changes. -/
def dp (y g g' : ℝ) : ℝ := pr (y * g) true - pr (y * g') true

theorem abs_dp_le (hy : 0 ≤ y) (hg : 0 ≤ g) (hg' : 0 ≤ g') : |dp y g g'| ≤ 1 :=
  have h := mul_nonneg hy hg
  have h' := mul_nonneg hy hg'
  abs_sub_le_of_nonneg_of_le (pr_nonneg h _) (pr_le_one h _) (pr_nonneg h' _) (pr_le_one h' _)

def ratio (y z g : ℝ) (s : Bool) : ℝ := pw (z / y) s * (1 + y * g) / (1 + z * g)

theorem ratio_nonneg (hy : 0 ≤ y) (hz : 0 ≤ z) (hg : 0 ≤ g) : 0 ≤ ratio y z g s := by
  unfold ratio pw
  --> ⊢ 0 ≤ (if s = true then z / y else 1) * (1 + y * g) / (1 + z * g)
  positivity

structure Close (θ y z : ℝ) : Prop where
  hθ : 0 ≤ θ
  hy : 0 ≤ y
  hz : 0 ≤ z
  le : y ≤ (1 + θ) * z
  ge : z ≤ (1 + θ) * y

namespace Close
variable (h : Close θ y z) (hg : 0 ≤ g) (hg' : 0 ≤ g')
include h

theorem symm : Close θ z y := ⟨h.hθ, h.hz, h.hy, h.ge, h.le⟩

theorem cases : y = 0 ∧ z = 0 ∨ 0 < y ∧ 0 < z := by
  obtain ⟨hθ, hy, hz, h1, h2⟩ := h
  --> hθ : 0 ≤ θ;  hy : 0 ≤ y;  hz : 0 ≤ z;  h1 : y ≤ (1 + θ) * z;  h2 : z ≤ (1 + θ) * y
  rcases hy.eq_or_lt with rfl | hy
  --> hy : 0 ≤ 0;  h1 : 0 ≤ (1 + θ) * z;  h2 : z ≤ (1 + θ) * 0  ⊢ 0 = 0 ∧ z = 0 ∨ 0 < 0 ∧ 0 < z
  exacts [.inl ⟨rfl, by linarith⟩, .inr ⟨hy, pos_of_mul_pos_right (hy.trans_le h1) (by positivity)⟩]

theorem abs_le : |y - z| ≤ θ * z := by
  rcases abs_cases (y - z) with ⟨e, _⟩ | ⟨e, _⟩ <;> nlinarith [h.le, h.ge, h.hθ]

include hg

theorem pr_mul (s : Bool) : pr (y * g) s * ratio y z g s = pr (z * g) s := by
  rcases h.cases with ⟨rfl, rfl⟩ | ⟨hy, hz⟩ <;> cases s <;> simp [pr, ratio, pw, field]

theorem ratio_le (s : Bool) : ratio y z g s ≤ 1 + θ := by
  have ⟨hθ, hy, hz, h1, h2⟩ := h
  --> hθ : 0 ≤ θ;  hy : 0 ≤ y;  hz : 0 ≤ z;  h1 : y ≤ (1 + θ) * z;  h2 : z ≤ (1 + θ) * y
  refine div_le_of_le_mul₀ (by positivity) (by positivity) ?_
  --> ⊢ pw (z / y) s * (1 + y * g) ≤ (1 + θ) * (1 + z * g)
  have : z / y ≤ 1 + θ := div_le_of_le_mul₀ hy (by positivity) h2
  have e : z / y * y = z := div_mul_cancel_of_imp fun e => by subst e; /-> h : Close θ 0 z;  hy : 0 ≤ 0;  h1 : 0 ≤ (1 + θ) * z;  h2 : z ≤ (1 + θ) * 0;  this : z / 0 ≤ 1 + θ  ⊢ z = 0 -/ linarith
  cases s <;> simp only [pw, if_true, Bool.false_eq_true, if_false]
  --> ⊢ 1 * (1 + y * g) ≤ (1 + θ) * (1 + z * g)
  · linear_combination g * h1 + hθ
  --> ⊢ z / y * (1 + y * g) ≤ (1 + θ) * (1 + z * g)
  · linear_combination this + g * e + z * g * hθ

theorem le_ratio (hy : 0 < y) (s : Bool) : 1 ≤ ratio y z g s * (1 + θ) := by
  have hz := (h.cases.resolve_left fun h => hy.ne' h.1).2
  --> hz : 0 < z
  refine le_trans (ge_of_eq ?_)
    (mul_le_mul_of_nonneg_left (h.symm.ratio_le hg s) (ratio_nonneg h.hy h.hz hg))
  --> ⊢ ratio y z g s * ratio z y g s = 1
  cases s <;> simp [ratio, pw, field]

theorem pr_le (s : Bool) : pr (z * g) s ≤ pr (y * g) s + θ := by
  have := mul_nonneg h.hy hg
  --> this : 0 ≤ y * g
  nlinarith [h.pr_mul hg s, h.ratio_le hg s, pr_nonneg this s, pr_le_one this s, h.hθ]

include hg'

theorem dp_le : |dp z g g'| ≤ (1 + θ) ^ 2 * |dp y g g'| := by
  have : dp z g g' = ratio y z g true * ratio y z g' false * dp y g g' := by
    rcases h.cases with ⟨rfl, rfl⟩ | ⟨hy, hz⟩ <;> simp [dp, pr, ratio, pw]
    --> hy : 0 < y;  hz : 0 < z
    --> ⊢ z * g / (1 + z * g) - z * g' / (1 + z * g') = z / y * (1 + y * g) / (1 + z * g) * ((1 + y * g') / (1 + z * g')) * (y * g / (1 + y * g) - y * g' / (1 + y * g'))
    field
  have h0 := ratio_nonneg (s := false) h.hy h.hz hg'
  --> h0 : 0 ≤ ratio y z g' false
  have := h.hθ
  --> this : 0 ≤ θ
  rw [‹dp z g g' = _›, abs_mul, abs_of_nonneg (mul_nonneg (ratio_nonneg h.hy h.hz hg) h0), sq]
  --> ⊢ ratio y z g true * ratio y z g' false * |dp y g g'| ≤ (1 + θ) * (1 + θ) * |dp y g g'|
  grw [h.ratio_le hg, h.ratio_le hg']

theorem dp_sq_le : dp z g g' ^ 2 ≤ (1 + θ) ^ 4 * dp y g g' ^ 2 := by
  grw [← sq_abs, h.dp_le hg hg', mul_pow, sq_abs, ← pow_mul]

theorem ratio_sub (s : Bool) :
    |ratio y z g s - ratio y z g' s| ≤ θ * ((1 + θ) ^ 2 * |dp y g g'|) := by
  have := h.hθ
  --> this : 0 ≤ θ
  grw [← h.dp_le hg hg']
  --> ⊢ |ratio y z g s - ratio y z g' s| ≤ θ * |dp z g g'|
  rcases h.cases with ⟨rfl, rfl⟩ | ⟨hy, hz⟩
  --> h : Close θ 0 0  ⊢ |ratio 0 0 g s - ratio 0 0 g' s| ≤ θ * |dp 0 g g'|
  · simp [ratio, dp]
  --> hy : 0 < y;  hz : 0 < z
  have : ratio y z g s - ratio y z g' s = (y - z) / (if s then y else z) * dp z g g' := by
    cases s <;> simp [dp, pr, ratio, pw] <;> field
  have h0 : 0 < if s then y else z := by positivity
  rw [this, abs_mul, abs_div, abs_of_pos h0]
  --> ⊢ (|y - z| / if s = true then y else z) * |dp z g g'| ≤ θ * |dp z g g'|
  gcongr
  --> ⊢ (|y - z| / if s = true then y else z) ≤ θ
  rw [div_le_iff₀ h0]
  --> ⊢ |y - z| ≤ θ * if s = true then y else z
  cases s
  --> this : ratio y z g false - ratio y z g' false = ((y - z) / if false = true then y else z) * dp z g g'
  --> h0 : 0 < if false = true then y else z  ⊢ |y - z| ≤ θ * if false = true then y else z
  exacts [h.abs_le, abs_sub_comm z y ▸ h.symm.abs_le]

theorem sqrt_ratio (hθ : θ ≤ 1) (s : Bool) :
    (√(ratio y z g s) - √(ratio y z g' s)) ^ 2 ≤ (ratio y z g s - ratio y z g' s) ^ 2 := by
  rcases h.cases with ⟨rfl, rfl⟩ | ⟨hy, -⟩
  --> h : Close θ 0 0  ⊢ (√(ratio 0 0 g s) - √(ratio 0 0 g' s)) ^ 2 ≤ (ratio 0 0 g s - ratio 0 0 g' s) ^ 2
  · simp [ratio]
  --> hy : 0 < y
  have h1 := ratio_nonneg (s := s) h.hy h.hz hg
  --> h1 : 0 ≤ ratio y z g s
  have h2 := ratio_nonneg (s := s) h.hy h.hz hg'
  --> h2 : 0 ≤ ratio y z g' s
  refine (le_mul_of_one_le_left (sq_nonneg _) ?_).trans (sq_sqrt_sub_le h1 h2)
  --> ⊢ 1 ≤ ratio y z g s + ratio y z g' s
  linear_combination (h.le_ratio hg hy s + h.le_ratio hg' hy s +
    (ratio y z g s + ratio y z g' s) * hθ) / 2

end Close

def ind (a k : ℕ) : ℝ := if a = k then 1 else 0

/-- The weight of a country whose cities have degrees `a`. -/
def psi (δ : ℝ) (a : ℕ × ℕ) : ℝ :=
  (ind a.1 2 + δ * ind a.1 1 + δ ^ 2 * ind a.1 0) * ind a.2 0 +
    ind a.1 0 * (ind a.2 2 + δ * ind a.2 1 + δ ^ 2 * ind a.2 0)

/-- Half-edge `i` adds `u i` to the degrees, which start at `a`. -/
def wgt (δ : ℝ) (u : κ → ℕ × ℕ) (a : ℕ × ℕ) (F : κ → ℝ) (b : κ → Bool) : ℝ :=
  psi δ (a + ∑ i, (b i).toNat • u i) * ∏ i, pw (F i) (b i)

variable {u : κ → ℕ × ℕ} {a : ℕ × ℕ} {F : κ → ℝ} {b : κ → Bool} {j : κ} {o : ι → κ}

theorem wgt_nonneg (hδ : 0 < δ) (hF : ∀ i, 0 ≤ F i) : 0 ≤ wgt δ u a F b :=
  mul_nonneg (by unfold psi ind; positivity) (prod_nonneg fun i _ => pw_nonneg (hF i) _)

theorem wgt_swap : wgt δ (Prod.swap ∘ u) a F b = wgt δ u a.swap F b := by
  simp [wgt, psi, Prod.fst_sum, Prod.snd_sum, -nsmul_eq_mul, -mul_eq_mul_right_iff]
  ring

theorem Omits.wgt (h : Omits j o) : wgt δ u a F b =
    pw (F j) (b j) * wgt δ (u ∘ o) (a + (b j).toNat • u j) (F ∘ o) (b ∘ o) := by
  simp only [Plant.wgt, h.sum, h.prod, add_assoc, mul_left_comm, Function.comp]

variable [DecidableEq ι] [DecidableEq κ]

def part (δ : ℝ) (u : κ → ℕ × ℕ) (a : ℕ × ℕ) (F : κ → ℝ) : ℝ := ∑ b, wgt δ u a F b

def marg (δ : ℝ) (u : κ → ℕ × ℕ) (a : ℕ × ℕ) (F : κ → ℝ) (j : κ) : ℝ :=
  (∑ b, wgt δ u a F b * (b j).toNat) / part δ u a F

theorem le_part (hδ : 0 < δ) (hF : ∀ i, 0 ≤ F i) : psi δ a ≤ part δ u a F :=
  le_trans (by simp [wgt, pw])
    (single_le_sum (fun _ _ => wgt_nonneg hδ hF) (mem_univ fun _ => false))

theorem psi_pos (hδ : 0 < δ) (s : Bool) : 0 < psi δ (s.toNat, 0) := by
  cases s <;> simp [psi, ind, hδ]

theorem part_pos (hδ : 0 < δ) (hF : ∀ i, 0 ≤ F i) (s : Bool) : 0 < part δ u (s.toNat, 0) F :=
  (psi_pos hδ s).trans_le (le_part hδ hF)

@[fun_prop] theorem continuous_part : Continuous (part δ u a) :=
  continuous_finsetSum _ fun _ _ => continuous_const.mul <| continuous_finsetProd _ fun i _ =>
    (continuous_apply i).if_const _ continuous_const

theorem Omits.sum_wgt (h : Omits j o) (G : (κ → Bool) → ℝ) : ∑ b, Plant.wgt δ u a F b * G b =
    ∑ b, Plant.wgt δ (u ∘ o) a (F ∘ o) b * G (ins o false b) +
      F j * ∑ b, Plant.wgt δ (u ∘ o) (a + u j) (F ∘ o) b * G (ins o true b) := by
  rw [h.sum_ins, Fintype.sum_bool, add_comm]
  --> ⊢ ∑ F_1, Plant.wgt δ u a F (ins o false F_1) * G (ins o false F_1) + ∑ F_1, Plant.wgt δ u a F (ins o true F_1) * G (ins o true F_1) = …
  simp [h.wgt, h.ins_self, h.ins_comp, pw, mul_sum, mul_assoc]

theorem Omits.part (h : Omits j o) :
    part δ u a F = part δ (u ∘ o) a (F ∘ o) + F j * part δ (u ∘ o) (a + u j) (F ∘ o) := by
  simpa [Plant.part] using h.sum_wgt 1

theorem Omits.marg (h : Omits j o) :
    marg δ u a F j = F j * (Plant.part δ (u ∘ o) (a + u j) (F ∘ o) / Plant.part δ u a F) := by
  simp [Plant.marg, h.sum_wgt, h.ins_self, Plant.part, mul_div]

abbrev Idx (m n : ℕ) := Fin m ⊕ Fin n

def side : Idx m n → ℕ × ℕ := Sum.elim (fun _ => (1, 0)) fun _ => (0, 1)

def toStar (x : Idx m n → Msg) : Star m n := (fun i => x (.inl i), fun i => x (.inr i))

/-- The uninformed output. -/
def fo (δ : ℝ) (F : Idx m n → ℝ) : ℝ := part δ side (1, 0) F / part δ side (0, 0) F

/-- The response of input `i` to the bit of the output. -/
def resp (δ : ℝ) (F : Idx m n → ℝ) (i : Idx m n) : ℝ :=
  marg δ side (1, 0) F i - marg δ side (0, 0) F i

theorem fo_pos {F : Idx m n → ℝ} (hδ : 0 < δ) (hF : ∀ i, 0 ≤ F i) : 0 < fo δ F :=
  div_pos (part_pos hδ hF true) (part_pos hδ hF false)

theorem fo_le {F : Idx m n → ℝ} (hδ : 0 < δ) (hF : ∀ i, 0 ≤ F i) : fo δ F ≤ 1 / δ := by
  refine (div_le_div_iff₀ (part_pos hδ hF false) hδ).2 ?_
  --> ⊢ part δ side (1, 0) F * δ ≤ 1 * part δ side (false.toNat, 0) F
  simp only [part, sum_mul, wgt, one_mul, mul_right_comm _ _ δ]
  --> ⊢ ∑ x, psi δ ((1, 0) + ∑ i, (x i).toNat • side i) * δ * ∏ i, pw (F i) (x i) ≤ ∑ b, psi δ ((false.toNat, 0) + ∑ i, (b i).toNat • side i) * ∏ i, pw (F i) (b i)
  gcongr with b
  --> b : Idx m n → Bool;  a✝ : b ∈ univ  ⊢ 0 ≤ ∏ i, pw (F i) (b i)
  · exact prod_nonneg fun i _ => pw_nonneg (hF i) _
  --> b : Idx m n → Bool;  a✝ : b ∈ univ
  --> ⊢ psi δ ((1, 0) + ∑ i, (b i).toNat • side i) * δ ≤ psi δ ((false.toNat, 0) + ∑ i, (b i).toNat • side i)
  rcases ∑ i, (b i).toNat • side i with ⟨_ | _ | a, _ | b⟩ <;>
    simp [psi, ind, sq, add_comm 1] <;> positivity

theorem continuousAt_fo {F : Idx m n → ℝ} (hδ : 0 < δ) (hF : ∀ i, 0 ≤ F i) :
    ContinuousAt (fo δ) F :=
  continuous_part.continuousAt.div continuous_part.continuousAt (part_pos hδ hF false).ne'

def es' (a k : ℕ) (x : Fin m → Msg) : ℝ := if a ≤ k then es (k - a) x else 0

theorem es'_eq (a k : ℕ) (x : Fin m → Msg) : es' a k x =
    ∑ b : Fin m → Bool, ind (a + ∑ i, (b i).toNat) k * ∏ i, pw (x i).1 (b i) * lik (x i) (b i) := by
  trans ∑ A : Finset (Fin m), ind (a + #A) k * ∏ i, if i ∈ A then (x i).1 * (x i).2.2 else (x i).2.1
  --> ⊢ es' a k x = ∑ A, ind (a + #A) k * ∏ i, if i ∈ A then (x i).1 * (x i).2.2 else (x i).2.1
  · simp only [es', es, ind, boole_mul, ← sum_filter]
    --> ⊢ (if a ≤ k then ∑ A ∈ powersetCard (k - a) univ, … else 0) = ∑ A with a + #A = k, ∏ i, if i ∈ A then (x i).1 * (x i).2.2 else (x i).2.1
    split_ifs
    --> h✝ : a ≤ k  ⊢ (∑ A ∈ powersetCard (k - a) univ, …) = …
    exacts [sum_congr (by ext; simp; omega) fun _ _ => rfl,
      (sum_eq_zero fun A hA => by simp at hA; omega).symm]
  --> ⊢ (∑ A, ind (a + #A) k * ∏ i, if i ∈ A then (x i).1 * (x i).2.2 else (x i).2.1) = …
  refine Fintype.sum_bijective (fun (A : Finset (Fin m)) i => decide (i ∈ A))
    ⟨fun A B h => by simpa [funext_iff, Finset.ext_iff] using h,
    fun b => ⟨univ.filter (b ·), by simp⟩⟩ _ _ fun A => ?_
  --> A : Finset (Fin m)
  --> ⊢ (ind (a + #A) k * …) = ind (a + ∑ i, ((fun i => decide (i ∈ A)) i).toNat) k * ∏ i, pw (x i).1 ((fun i => decide (i ∈ A)) i) * lik (x i) ((fun i => decide (i ∈ A)) i)
  congr! 2 with i
  --> ⊢ a + #A = a + ∑ i, ((fun i => decide (i ∈ A)) i).toNat
  · simp [Bool.toNat, Bool.cond_decide]
  --> i : Fin m;  a✝ : i ∈ univ  ⊢ (if i ∈ A then (x i).1 * (x i).2.2 else (x i).2.1) = …
  · by_cases h : i ∈ A <;> simp [h, pw, lik]

theorem sum_wgt_lik (x : Idx m n → Msg) :
    ∑ b, wgt δ side a (fun i => (x i).1) b * ∏ i, lik (x i) (b i) =
      (es' a.1 2 (toStar x).1 + δ * es' a.1 1 (toStar x).1 + δ ^ 2 * es' a.1 0 (toStar x).1) *
        es' a.2 0 (toStar x).2 + es' a.1 0 (toStar x).1 *
      (es' a.2 2 (toStar x).2 + δ * es' a.2 1 (toStar x).2 + δ ^ 2 * es' a.2 0 (toStar x).2) := by
  simp only [es'_eq, mul_sum _ _ δ, mul_sum _ _ (δ ^ 2), ← sum_add_distrib, sum_mul_sum]
  rw [← Fintype.sum_prod_type']
  refine Fintype.sum_equiv (.sumArrowEquivProdArrow ..) _ _ fun b => ?_
  --> b : Fin m ⊕ Fin n → Bool  ⊢ (long)
  simp [wgt, psi, Prod.fst_sum, Prod.snd_sum, side, toStar, prod_mul_distrib]
  ring

theorem part_eq (F : Idx m n → ℝ) :
    let x := toStar fun i => bare (F i)
    part δ side (0, 0) F = Z0 δ x ∧ part δ side (1, 0) F = Z1 δ x ∧
      part δ side (0, 1) F = Z1 δ x.swap ∧ part δ side (2, 0) F = 1 ∧ part δ side (1, 1) F = 0 := by
  have (a : ℕ × ℕ) := sum_wgt_lik (δ := δ) (a := a) fun i => bare (F i)
  simp only [bare, lik, ite_self, prod_const_one, mul_one] at this
  simp [part, this, es', Z0, Z1, bare]
  --> ⊢ es 0 (toStar fun i => (F i, 1, 1)).1 * (es 1 (toStar fun i => (F i, 1, 1)).2 + δ * es 0 (toStar fun i => (F i, 1, 1)).2) = (es 1 (toStar fun i => (F i, 1, 1)).2 + δ * es 0 (toStar fun i => (F i, 1, 1)).2) * es 0 (toStar fun i => (F i, 1, 1)).1 ∧ es 0 (toStar fun i => (F i, 1, 1)).1 * es 0 (toStar fun i => (F i, 1, 1)).2 = 1
  simp [es, toStar]

theorem output_fst (x : Idx m n → Msg) : (output δ (toStar x)).1 = fo δ fun i => (x i).1 := by
  rw [fo, (part_eq _).1, (part_eq _).2.1]
  --> ⊢ (output δ (toStar x)).1 = Z1 δ (toStar fun i => bare (x i).1) / Z0 δ (toStar fun i => bare (x i).1)
  rfl

theorem lik_output (x : Idx m n → Msg) (s : Bool) : lik (output δ (toStar x)) s =
    ∑ b, wgt δ side (s.toNat, 0) (fun i => (x i).1) b /
      part δ side (s.toNat, 0) (fun i => (x i).1) * ∏ i, lik (x i) (b i) := by
  simp only [div_mul_eq_mul_div, ← sum_div, sum_wgt_lik]
  --> ⊢ lik (output δ (toStar x)) s = ((es' s.toNat 2 (toStar x).1 + δ * es' s.toNat 1 (toStar x).1 + δ ^ 2 * es' s.toNat 0 (toStar x).1) * es' 0 0 (toStar x).2 + es' s.toNat 0 (toStar x).1 * (es' 0 2 (toStar x).2 + δ * es' 0 1 (toStar x).2 + δ ^ 2 * es' 0 0 (toStar x).2)) / …
  cases s <;> simp [(part_eq _).1, (part_eq _).2.1, es'] <;> rfl

theorem Omits.resp {j : Idx m n} {o : ι → Idx m n} (h : Omits j o) (I : ℝ → ℝ) (F : Idx m n → ℝ) :
    resp δ F j ^ 2 * I (fo δ F) = transfer I (F j) (Plant.part δ (side ∘ o) (0, 0) (F ∘ o))
      (Plant.part δ (side ∘ o) ((0, 0) + side j) (F ∘ o)) (Plant.part δ (side ∘ o) (1, 0) (F ∘ o))
      (Plant.part δ (side ∘ o) ((1, 0) + side j) (F ∘ o)) := by
  simp only [Plant.resp, fo, h.marg, h.part, transfer, mul_sub]

def dropL (i : Fin (m + 1)) : Idx m n → Idx (m + 1) n := Sum.map i.succAbove id

def dropR (i : Fin (n + 1)) : Idx n m → Idx m (n + 1) := fun k => (dropL i k).swap

theorem omits_dropL (i : Fin (m + 1)) : Omits (.inl i) (dropL (n := n) i) := by
  constructor <;> simp [dropL, Function.Injective]

theorem omits_dropR (i : Fin (n + 1)) : Omits (.inr i) (dropR (m := m) i) := by
  constructor <;> simp [dropR, dropL, Function.Injective]

theorem resp_inl (I : ℝ → ℝ) (F : Idx (m + 1) n → ℝ) (i : Fin (m + 1)) :
    let x := toStar fun k => bare (F (dropL i k))
    resp δ F (.inl i) ^ 2 * I (fo δ F) = transfer I (F (.inl i)) (Z0 δ x) (Z1 δ x) (Z1 δ x) 1 := by
  obtain ⟨h0, h1, -, h2, -⟩ := part_eq (δ := δ) (F ∘ dropL i)
  --> h0 : part δ side (0, 0) (F ∘ dropL i) = Z0 δ (toStar fun i_1 => bare ((F ∘ dropL i) i_1))
  --> h1 : part δ side (1, 0) (F ∘ dropL i) = Z1 δ (toStar fun i_1 => bare ((F ∘ dropL i) i_1))
  --> h2 : part δ side (2, 0) (F ∘ dropL i) = 1
  rw [(omits_dropL i).resp, show side ∘ dropL (n := n) i = side from
    funext (Sum.rec (fun _ => rfl) fun _ => rfl)]
  --> ⊢ let x := …; transfer I (F (Sum.inl i)) (part δ side (0, 0) (F ∘ dropL i)) (part δ side ((0, 0) + side (Sum.inl i)) (F ∘ dropL i)) (part δ side (1, 0) (F ∘ dropL i)) (part δ side ((1, 0) + side (Sum.inl i)) (F ∘ dropL i)) = …
  exact congr(transfer I _ $h0 $h1 $h1 $h2)

theorem resp_inr (I : ℝ → ℝ) (F : Idx m (n + 1) → ℝ) (i : Fin (n + 1)) :
    let x := toStar fun k => bare (F (dropR i k))
    resp δ F (.inr i) ^ 2 * I (fo δ F) =
      transfer I (F (.inr i)) (Z0 δ x) (Z1 δ x) (Z1 δ x.swap) 0 := by
  obtain ⟨h0, h1, h2, -, h3⟩ := part_eq (δ := δ) (F ∘ dropR i)
  --> h0 : part δ side (0, 0) (F ∘ dropR i) = Z0 δ (toStar fun i_1 => bare ((F ∘ dropR i) i_1))
  --> h1 : part δ side (1, 0) (F ∘ dropR i) = Z1 δ (toStar fun i_1 => bare ((F ∘ dropR i) i_1))
  --> h2 : part δ side (0, 1) (F ∘ dropR i) = Z1 δ (Prod.swap (toStar fun i_1 => bare ((F ∘ dropR i) i_1)))
  --> h3 : part δ side (1, 1) (F ∘ dropR i) = 0
  rw [(omits_dropR i).resp, show side ∘ dropR (m := m) i = Prod.swap ∘ side from
    funext (Sum.rec (fun _ => rfl) fun _ => rfl)]
  --> ⊢ let x := …; transfer I (F (Sum.inr i)) (part δ (Prod.swap ∘ side) (0, 0) (F ∘ dropR i)) (part δ (Prod.swap ∘ side) ((0, 0) + side (Sum.inr i)) (F ∘ dropR i)) (part δ (Prod.swap ∘ side) (1, 0) (F ∘ dropR i)) (part δ (Prod.swap ∘ side) ((1, 0) + side (Sum.inr i)) (F ∘ dropR i)) = …
  simp only [part, wgt_swap]
  exact congr(transfer I _ $h0 $h1 $h2 $h3)

abbrev Slot (D : ℕ) := Bool × Fin (D + 2)

/-- The other slots, as inputs of the star whose output is `j`. -/
def oth (j : Slot D) : Idx (D + 1) (D + 2) → Slot D :=
  Sum.elim (fun i => (j.1, j.2.succAbove i)) fun i => (!j.1, i)

theorem omits_oth (j : Slot D) : Omits j (oth j) := by
  rcases j with ⟨_ | _, j⟩ <;> constructor <;> simp [oth, Function.Injective]

def home (j : Slot D) : ℕ × ℕ := if j.1 then (0, 1) else (1, 0)

theorem wgt_oth (j : Slot D) (k : ℕ) (F b) :
    wgt δ (home ∘ oth j) ((0, 0) + k • home j) F b = wgt δ side (k, 0) F b := by
  rcases j with ⟨_ | _, j⟩
  --> j : Fin (D + 2)
  --> ⊢ wgt δ (home ∘ oth (false, j)) ((0, 0) + k • home (false, j)) F b = wgt δ side (k, 0) F b
  · congr 1
    --> ⊢ home ∘ oth (false, j) = side
    exacts [funext (Sum.rec (fun _ => rfl) fun _ => rfl), by simp [home]]
  --> j : Fin (D + 2)
  --> ⊢ wgt δ (home ∘ oth (true, j)) ((0, 0) + k • home (true, j)) F b = wgt δ side (k, 0) F b
  · refine Eq.trans ?_ (wgt_swap (a := (0, k)))
    --> ⊢ wgt δ (home ∘ oth (true, j)) ((0, 0) + k • home (true, j)) F b = wgt δ (Prod.swap ∘ side) (0, k) F b
    congr 1
    --> ⊢ home ∘ oth (true, j) = Prod.swap ∘ side
    exacts [funext (Sum.rec (fun _ => rfl) fun _ => rfl), by simp [home]]

variable {x : Slot D → ℝ} (hδ : 0 < δ) (hx : ∀ i, 0 ≤ x i) (j : Slot D)
include hδ hx

theorem gibbs_eq (b : Slot D → Bool) : wgt δ home (0, 0) x b / part δ home (0, 0) x =
    pr (x j * fo δ (x ∘ oth j)) (b j) * (wgt δ side ((b j).toNat, 0) (x ∘ oth j) (b ∘ oth j) /
      part δ side ((b j).toNat, 0) (x ∘ oth j)) := by
  have h := omits_oth j
  --> h : Omits j (oth j)
  have h0 : 0 < part δ side (0, 0) (x ∘ oth j) := part_pos hδ (fun _ => hx _) false
  have h1 : 0 < part δ side (1, 0) (x ∘ oth j) := part_pos hδ (fun _ => hx _) true
  have := hx j
  --> this : 0 ≤ x j
  rw [part, h.sum_ins]
  --> ⊢ wgt δ home (0, 0) x b / ∑ a, ∑ F, wgt δ home (0, 0) x (ins (oth j) a F) = …
  simp only [h.wgt, wgt_oth, h.ins_self, h.ins_comp, ← mul_sum, ← part.eq_1]
  --> ⊢ pw (x j) (b j) * … / ∑ x_1, pw (x j) x_1 * part δ side (x_1.toNat, 0) (x ∘ oth j) = pr (x j * fo δ (x ∘ oth j)) (b j) * (wgt δ side ((b j).toNat, 0) (x ∘ oth j) (b ∘ oth j) / …)
  cases b j <;> simp [pr, pw, fo] <;> field

theorem marg_home (k : Slot D) : marg δ home (0, 0) x k = ∑ s, pr (x j * fo δ (x ∘ oth j)) s *
    ((∑ b, wgt δ side (s.toNat, 0) (x ∘ oth j) b * (ins (oth j) s b k).toNat) /
      part δ side (s.toNat, 0) (x ∘ oth j)) := by
  have h := omits_oth j
  --> h : Omits j (oth j)
  simp only [marg, sum_div, mul_div_right_comm, gibbs_eq hδ hx j, h.sum_ins, h.ins_self, h.ins_comp,
    mul_sum, mul_assoc]

theorem marg_self : marg δ home (0, 0) x j = pr (x j * fo δ (x ∘ oth j)) true := by
  have : 0 < part δ side (1, 0) (x ∘ oth j) := part_pos hδ (fun _ => hx _) true
  simp [marg_home hδ hx j, (omits_oth j).ins_self, ← part.eq_1, this.ne']

theorem pr_oth (i : Idx (D + 1) (D + 2)) : pr (x (oth j i) * fo δ (x ∘ oth (oth j i))) true =
    marg δ side (0, 0) (x ∘ oth j) i + resp δ (x ∘ oth j) i * pr (x j * fo δ (x ∘ oth j)) true := by
  rw [← marg_self hδ hx, marg_home hδ hx j]
  --> ⊢ ∑ s, pr (x j * fo δ (x ∘ oth j)) s * ((∑ b, wgt δ side (s.toNat, 0) (x ∘ oth j) b * ↑(ins (oth j) s b (oth j i)).toNat) / part δ side (s.toNat, 0) (x ∘ oth j)) = …
  simp only [(omits_oth j).ins_apply, ← marg.eq_1, Fintype.sum_bool, resp, Bool.toNat_true,
    Bool.toNat_false, eq_sub_of_add_eq (pr_add
      (mul_nonneg (hx j) (fo_pos (F := x ∘ oth j) hδ fun _ => hx _).le))]
  --> ⊢ pr (x j * fo δ (x ∘ oth j)) true * marg δ side (1, 0) (x ∘ oth j) i + (1 - pr (x j * fo δ (x ∘ oth j)) true) * marg δ side (0, 0) (x ∘ oth j) i = marg δ side (0, 0) (x ∘ oth j) i + (marg δ side (1, 0) (x ∘ oth j) i - marg δ side (0, 0) (x ∘ oth j) i) * pr (x j * fo δ (x ∘ oth j)) true
  ring

end

end GT.Plant

end

section -- Lat.Ring


/-! Events are polynomials, ordered by their coefficients. Their images in a truncated ring converge as `D → ∞`. -/

namespace GT.Lat
open Filter Topology Finset Real Lev Half

noncomputable section

export Lev (Poly)

abbrev Mono := Multiset (ℕ × Bool)

scoped instance ordPoly : PartialOrder Poly := .lift (⇑·.coeff) fun _ _ h => by ext; /-> a✝ : Multiset (ℕ × Bool)  ⊢ x✝¹.coeff a✝ = x✝.coeff a✝ -/ exact congrFun h _

scoped instance ordAdd : IsOrderedAddMonoid Poly where add_le_add_left _ _ h _ x := add_le_add_left (h x) _

theorem single_nn (x) {c : ℝ} (h : 0 ≤ c) : (0 : Poly) ≤ .single x c := Finsupp.single_nonneg.2 h

scoped instance ordOne : ZeroLEOneClass Poly := ⟨single_nn _ zero_le_one⟩

attribute [-simp] CharP.cast_eq_zero BooleanRing.mul_add_mul Nat.sub_eq_zero_of_le
local macro "nonneg" : tactic => `(tactic| with_reducible repeat1' first | assumption | apply mul_nonneg | apply pow_nonneg | apply add_nonneg)
local macro_rules | `(tactic| gcongr_discharger) => `(tactic| (nonneg; done))

scoped instance ordRing : IsOrderedRing Poly :=
  .of_mul_nonneg fun a b h k x => le_of_le_of_eq (sum_nonneg fun _ _ => sum_nonneg fun _ _ =>
    ite_nonneg (mul_nonneg (h _) (k _)) le_rfl) (a.coeff_mul b x).symm

def lev (φ : Mono → ℝ) : Poly →ₗ[ℝ] ℝ := Finsupp.linearCombination ℝ φ ∘ₗ (AddMonoidAlgebra.coeffLinearEquiv ℝ).1

variable {φ ψ : Mono → ℝ} {P Q x y a c : Poly} {n : ℕ}

theorem lev_eq : lev φ P = ∑ x ∈ P.coeff.support, P.coeff x * φ x := rfl

@[simp] theorem lev_single (x c) : lev φ (.single x c) = c * φ x := Finsupp.linearCombination_single ..

theorem lev_mono (h : ∀ x, φ x ≤ ψ x) (p : 0 ≤ P) : lev φ P ≤ lev ψ P :=
  sum_le_sum fun x _ => mul_le_mul_of_nonneg_left (h x) (p x)

theorem eq_lev (f : Poly →ₗ[ℝ] ℝ) : f = lev fun x => f (.single x 1) := by ext; /-> x✝ : Multiset (ℕ × Bool)  ⊢ (f ∘ₗ AddMonoidAlgebra.lsingle x✝) 1 = ((lev …) ∘ₗ AddMonoidAlgebra.lsingle x✝) 1 -/ simp

theorem lin_mono (f : Poly →ₗ[ℝ] ℝ) (h : ∀ x, 0 ≤ f (.single x 1)) : Monotone f := fun P Q k => by
  --> ⊢ f P ≤ f Q
  grw [← sub_nonneg, ← map_sub, eq_lev f, ← lev_mono h (sub_nonneg.2 k)]; /-> ⊢ 0 ≤ (lev fun x => 0) (Q - P) -/ simp only [lev_eq, mul_zero, sum_const_zero, le_rfl]

theorem lin_abs (f : Poly →ₗ[ℝ] ℝ) (h : ∀ x, 0 ≤ f (.single x 1)) (k : P ∈ Set.Icc (-Q) Q) : |f P| ≤ f Q :=
  abs_le.2 ⟨map_neg f Q ▸ lin_mono f h k.1, lin_mono f h k.2⟩

theorem lev_abs (h : ∀ x, |φ x| ≤ ψ x) (k : P ∈ Set.Icc (-Q) Q) : |lev φ P| ≤ lev ψ Q := by
  have a := lin_abs (lev ψ - lev φ) (by simp [(abs_le.1 (h _)).2]) k
  --> a : |(lev ψ - lev φ) P| ≤ (lev ψ - lev φ) Q
  have b := lin_abs (lev ψ + lev φ) (by simp [← neg_le_iff_add_nonneg', (abs_le.1 (h _)).1]) k
  --> b : |(lev ψ + lev φ) P| ≤ (lev ψ + lev φ) Q
  dsimp at a b; rw [abs_le] at a b ⊢; /-> a : -((lev ψ) Q - (lev φ) Q) ≤ (lev ψ) P - (lev φ) P ∧ (lev ψ) P - (lev φ) P ≤ (lev ψ) Q - (lev φ) Q;  b : -((lev ψ) Q + (lev φ) Q) ≤ (lev ψ) P + (lev φ) P ∧ (lev ψ) P + (lev φ) P ≤ (lev ψ) Q + (lev φ) Q  ⊢ -(lev ψ) Q ≤ (lev φ) P ∧ (lev φ) P ≤ (lev ψ) Q -/ constructor <;> linarith only [a.1, a.2, b.1, b.2]

/-- The tangent to `x ^ (n + 1)`, at `a`. -/
def tang (n : ℕ) (a x : Poly) : Poly := x ^ (n + 1) + (n + 1) * (a - x) * x ^ n

theorem tang_le (n) (h : 0 ≤ x) (k : x ≤ a) : tang n a x ≤ a ^ (n + 1) := by
  obtain ⟨d, k, rfl⟩ := exists_nonneg_add_of_le k
  --> d : Poly;  k✝ : 0 ≤ d;  k : x ≤ x + d  ⊢ tang n (x + d) x ≤ (x + d) ^ (n + 1)
  refine le_of_eq_of_le ?_ (pow_add_mul_le_add_pow_of_sq_nonneg h (by nonneg) (by nonneg) (by rw [two_mul]; nonneg) _)
  --> ⊢ tang n (x + d) x = x ^ (n + 1) + ↑(n + 1) * x ^ (n + 1 - 1) * d
  simp [tang]; /-> ⊢ (↑n + 1) * d * x ^ n = (↑n + 1) * x ^ n * d -/ ring

theorem tang_sub (n) (h : 0 ≤ y) (k : y ≤ x) (l : c ≤ a) : tang n c x - tang n c y ≤ tang n a x - tang n a y := by
  refine sub_nonneg.1 ((mul_nonneg (mul_nonneg (n + 1).cast_nonneg (sub_nonneg.2 l)) (sub_nonneg.2 (pow_le_pow_left₀ h k n))).trans_eq ?_)
  --> ⊢ ↑(n + 1) * (a - c) * (x ^ n - y ^ n) = tang n a x - tang n a y - (tang n c x - tang n c y)
  simp [tang]; /-> ⊢ (↑n + 1) * (a - c) * (x ^ n - y ^ n) = x ^ (n + 1) + (↑n + 1) * (a - x) * x ^ n - (y ^ (n + 1) + (↑n + 1) * (a - y) * y ^ n) - (x ^ (n + 1) + (↑n + 1) * (c - x) * x ^ n - (y ^ (n + 1) + (↑n + 1) * (c - y) * y ^ n)) -/ ring

theorem tang_nn (n) (h : 0 ≤ y) (k : y ≤ x) (l : x ≤ a) : 0 ≤ tang n a x - tang n a y := by
  grw [← tang_sub n h k l, tang_le n h k]; /-> ⊢ 0 ≤ tang n x x - x ^ (n + 1) -/ simp [tang]

theorem mul_tie (n : ℕ) (x y) : (n + 1) * tie n x y = ∑ j ∈ range (n + 1), x ^ j * y ^ (n - j) := by
  rw [← Nat.cast_succ, ← nsmul_eq_mul, ← Nat.cast_smul_eq_nsmul ℝ, tie, Nat.cast_succ, smul_inv_smul₀ (by positivity)]

theorem tie_succ (n : ℕ) (a x y) : (n + 1) * a * tie n x y - n * tie (n + 1) x y =
    (n + 1) * (a - x) * tie n x y + 2 * tie (n + 1) x y - y ^ (n + 1) := by
  have h := mul_tie (n + 1) x y
  --> h : (↑(n + 1) + 1) * tie (n + 1) x y = ∑ j ∈ range (n + 1 + 1), x ^ j * y ^ (n + 1 - j)
  simp [sum_range_succ' _ (n + 1), pow_succ' x, mul_assoc, ← mul_sum, ← mul_tie n] at h
  --> h : (↑n + 1 + 1) * tie (n + 1) x y = x * ((↑n + 1) * tie n x y) + y ^ (n + 1)
  linear_combination -h

theorem avg_mem {f : ℕ → Poly} (h : ∀ j ≤ n, f j ∈ Set.Icc c a) : (n + 1 : ℝ)⁻¹ • ∑ j ∈ range (n + 1), f j ∈ Set.Icc c a := by
  have k : 0 ≤ algebraMap ℝ Poly (n + 1)⁻¹ := single_nn _ (by simp; /-> ⊢ 0 ≤ ↑n + 1 -/ positivity)
  simp only [← mem_range_succ_iff] at h
  --> h : ∀ j ∈ range n.succ, f j ∈ Set.Icc c a
  rw [Algebra.smul_def]
  --> ⊢ (algebraMap ℝ Poly) (↑n + 1)⁻¹ * ∑ j ∈ range (n + 1), f j ∈ Set.Icc c a
  convert Set.mem_Icc.2 ⟨mul_le_mul_of_nonneg_left (card_nsmul_le_sum _ _ _ fun j l => (h j l).1) k,
    mul_le_mul_of_nonneg_left (sum_le_card_nsmul _ _ _ fun j l => (h j l).2) k⟩ using 2 <;>
  rw [← Algebra.smul_def, ← Nat.cast_smul_eq_nsmul ℝ, card_range, Nat.cast_succ, inv_smul_smul₀ (by positivity)]

theorem tie_mem (n) (h : 0 ≤ y) (k : y ≤ x) : tie n x y ∈ Set.Icc (y ^ n) (x ^ n) := have := h.trans k
  avg_mem fun j l => ⟨by grw [← k, pow_mul_pow_sub _ l], by grw [k, pow_mul_pow_sub _ l]⟩

theorem two_tie (n) (h : 0 ≤ y) (k : y ≤ x) : 2 * tie n x y ∈ Set.Icc 0 (x ^ n + y ^ n) := by
  have := h.trans k
  --> this : 0 ≤ x
  nth_rw 1 [two_mul, tie, ← sum_flip, tie, ← smul_add, ← sum_add_distrib]
  --> ⊢ (↑n + 1)⁻¹ • ∑ x_1 ∈ range (n + 1), (x ^ (n - x_1) * y ^ (n - (n - x_1)) + x ^ x_1 * y ^ (n - x_1)) ∈ Set.Icc 0 (x ^ n + y ^ n)
  refine avg_mem fun j l => ⟨by nonneg, ?_⟩
  --> j : ℕ;  l : j ≤ n  ⊢ x ^ (n - j) * y ^ (n - (n - j)) + x ^ j * y ^ (n - j) ≤ x ^ n + y ^ n
  obtain ⟨i, rfl⟩ := Nat.exists_eq_add_of_le l
  --> i : ℕ;  l : j ≤ j + i
  --> ⊢ x ^ (j + i - j) * y ^ (j + i - (j + i - j)) + x ^ j * y ^ (j + i - j) ≤ x ^ (j + i) + y ^ (j + i)
  have p (j) := sub_nonneg.2 (pow_le_pow_left₀ h k j)
  --> p : ∀ (j : ℕ), 0 ≤ x ^ j - y ^ j
  exact sub_nonneg.1 ((mul_nonneg (p i) (p j)).trans_eq (by simp; /-> ⊢ (x ^ i - y ^ i) * (x ^ j - y ^ j) = x ^ (j + i) + y ^ (j + i) - (x ^ i * y ^ j + x ^ j * y ^ i) -/ ring))

structure Sane (B : Box) : Prop where
  one : 1 ≤ B.K
  G_zero : ∀ σ s, B.G σ 0 s = B.p
  G_top : ∀ σ, ∀ b > B.n, B.G σ b = 0
  G_le : ∀ σ s, ∀ b ≤ B.n, ∀ i < B.N, B.G σ (b + 1) s i ≤ B.G σ b s i ∧ B.G σ b s i ≤ B.K * B.G (!σ) b s i

variable {B : Box} {g g' : Bool → ℕ → ℝ}

theorem lin_le (h : ∀ s, ∀ i < B.N, g s i ≤ g' s i) : B.lin g ≤ B.lin g' :=
  sum_le_sum fun s _ => sum_le_sum fun i k => Finsupp.single_le_single.2 (by grw [h s i (mem_range.1 k)])

@[simp] theorem lin_zero : B.lin 0 = 0 := by simp [Box.lin]

theorem lev_lin : lev φ (B.lin g * P) = lev (fun x => ∑ s, ∑ i ∈ range B.N, g s i / (B.M.D + 2) * φ ((i, s) ::ₘ x)) P := by
  refine congr($(eq_lev (lev φ ∘ₗ .mulLeft ℝ (B.lin g))) P).trans ?_
  --> ⊢ (lev fun x => (lev φ ∘ₗ LinearMap.mulLeft ℝ (B.lin g)) (AddMonoidAlgebra.single x 1)) P = …
  simp [Box.lin, sum_mul, -Fintype.univ_bool]

namespace Sane
variable (h : Sane B) (σ : Bool)
include h

theorem anti : Antitone fun b => B.lin (B.G σ b) := antitone_nat_of_succ_le fun b => lin_le fun s i k => by
  --> ⊢ B.G σ (b + 1) s i ≤ B.G σ b s i
  rcases le_or_gt b B.n with l | l
  --> l : b ≤ B.n
  exacts [(h.G_le σ s b l i k).1, by simp [h.G_top, l, l.le]]

theorem nn (b) : 0 ≤ B.lin (B.G σ b) := by simpa [h.G_top] using h.anti σ (le_max_left b (B.n + 1))

theorem zero : B.lin (B.G σ 0) = B.all := congrArg _ (funext (h.G_zero σ))

theorem mono {a b} (k : autoParam (a ≤ b ) _root_.Nat.dfold._auto_1) : B.below σ a ≤ B.below σ b := sub_le_sub_left (h.anti σ k) _

theorem mem (b) : B.below σ b ∈ Set.Icc 0 B.all := ⟨sub_nonneg.2 (h.zero σ ▸ h.anti σ b.zero_le), sub_le_self _ (h.nn σ b)⟩

theorem all : 0 ≤ B.all ^ n := pow_nonneg (h.zero true ▸ h.nn _ 0) _

theorem accept (o b) : B.accept σ o b ∈ Set.Icc (-(B.K • B.all ^ (B.M.D + 1))) (B.K • B.all ^ (B.M.D + 1)) := by
  have k : 1 ≤ algebraMap ℝ Poly B.K := Finsupp.single_le_single.2 h.one
  have k0 := zero_le_one.trans k
  --> k0 : 0 ≤ (algebraMap ℝ Poly) B.K
  have a := h.all (n := B.M.D + 1)
  --> a : 0 ≤ B.all ^ (B.M.D + 1)
  have l := le_mul_of_one_le_left a k
  --> l : B.all ^ (B.M.D + 1) ≤ (algebraMap ℝ Poly) B.K * B.all ^ (B.M.D + 1)
  obtain ⟨t0, t⟩ := tie_mem B.M.D (h.mem (!σ) b).1 (h.mono _ b.le_succ)
  --> t0 : B.below (!σ) b ^ B.M.D ≤ tie B.M.D (B.below (!σ) b.succ) (B.below (!σ) b)
  --> t : tie B.M.D (B.below (!σ) b.succ) (B.below (!σ) b) ≤ B.below (!σ) b.succ ^ B.M.D
  have y := (h.mem (!σ) b).1
  --> y : 0 ≤ B.below (!σ) b
  have u0 := (tie_mem (B.M.D + 1) y (h.mono _ b.le_succ)).1
  --> u0 : B.below (!σ) b ^ (B.M.D + 1) ≤ tie (B.M.D + 1) (B.below (!σ) b.succ) (B.below (!σ) b)
  have u := (two_tie (B.M.D + 1) y (h.mono _ b.le_succ)).2
  --> u : 2 * tie (B.M.D + 1) (B.below (!σ) b.succ) (B.below (!σ) b) ≤ B.below (!σ) b.succ ^ (B.M.D + 1) + B.below (!σ) b ^ (B.M.D + 1)
  grw [← pow_nonneg y] at t0
  --> t0 : 0 ≤ tie B.M.D (B.below (!σ) b.succ) (B.below (!σ) b)
  have v := (h.mem (!σ) (b + 1)).elim (tang_le B.M.D)
  --> v : tang B.M.D B.all (B.below (!σ) (b + 1)) ≤ B.all ^ (B.M.D + 1)
  have e : B.all - B.below (!σ) (b + 1) = _ := sub_sub_cancel ..
  --> e : B.all - B.below (!σ) (b + 1) = B.lin (B.G (!σ) (b + 1))
  have g := h.nn (!σ) (b + 1)
  --> g : 0 ≤ B.lin (B.G (!σ) (b + 1))
  have x := (h.mem (!σ) (b + 1)).1
  --> x : 0 ≤ B.below (!σ) (b + 1)
  have d : 0 ≤ (B.M.D + 1 : Poly) := mod_cast Nat.cast_nonneg _
  have z := neg_nonpos.2 (a.trans l)
  --> z : -((algebraMap ℝ Poly) B.K * B.all ^ (B.M.D + 1)) ≤ 0
  simp only [Box.accept, tie_succ, Algebra.smul_def, tang, e] at v ⊢
  --> v : B.below (!σ) (b + 1) ^ (B.M.D + 1) + (↑B.M.D + 1) * B.lin (B.G (!σ) (b + 1)) * B.below (!σ) (b + 1) ^ B.M.D ≤ B.all ^ (B.M.D + 1)
  --> ⊢ (long)
  split_ifs with p q
  --> p : B.n < b
  --> ⊢ B.all ^ (B.M.D + 1) ∈ Set.Icc (-((algebraMap ℝ Poly) B.K * B.all ^ (B.M.D + 1))) ((algebraMap ℝ Poly) B.K * B.all ^ (B.M.D + 1))
  · exact ⟨z.trans a, l⟩
  --> p : ¬B.n < b;  q : b < B.need o b
  --> ⊢ (↑B.M.D + 1) * B.lin (B.G σ (B.need o b)) * tie B.M.D (B.below (!σ) (b + 1)) (B.below (!σ) b) ∈ Set.Icc (-((algebraMap ℝ Poly) B.K * B.all ^ (B.M.D + 1))) ((algebraMap ℝ Poly) B.K * B.all ^ (B.M.D + 1))
  · have := h.nn σ (B.need o b)
    --> this : 0 ≤ B.lin (B.G σ (B.need o b))
    refine ⟨z.trans (by nonneg), ?_⟩
    --> ⊢ … ≤ (algebraMap ℝ Poly) B.K * B.all ^ (B.M.D + 1)
    have : B.lin (B.G σ (B.need o b)) ≤ B.K • B.lin (B.G (!σ) (b + 1)) := by
      refine (h.anti σ q).trans ((lin_le (g' := B.K • B.G (!σ) (b + 1)) fun s i k => ?_).trans (by simp [Box.lin, smul_sum, mul_div]))
      --> s : Bool;  i : ℕ;  k : i < B.N  ⊢ B.G σ b.succ s i ≤ (B.K • B.G (!σ) (b + 1)) s i
      rcases le_or_gt (b + 1) B.n with l | l
      --> l : b + 1 ≤ B.n
      exacts [(h.G_le σ s _ l i k).2, by simp [h.G_top _ _ l]]
    grw [this, t, ← v, ← pow_nonneg x (_ + 1), Algebra.smul_def]
    --> ⊢ (↑B.M.D + 1) * ((algebraMap ℝ Poly) B.K * B.lin (B.G (!σ) (b + 1))) * B.below (!σ) b.succ ^ B.M.D ≤ (algebraMap ℝ Poly) B.K * (0 + (↑B.M.D + 1) * B.lin (B.G (!σ) (b + 1)) * B.below (!σ) (b + 1) ^ B.M.D)
    exacts [le_of_eq (by ring), by rw [Algebra.smul_def]; /-> ⊢ 0 ≤ (↑B.M.D + 1) * ((algebraMap ℝ Poly) B.K * B.lin (B.G (!σ) (b + 1))) -/ nonneg]
  --> p : ¬B.n < b;  q : ¬b < B.need o b
  --> ⊢ (↑B.M.D + 1) * B.lin (B.G (!σ) (b + 1)) * tie B.M.D (B.below (!σ) (b + 1)) (B.below (!σ) b) + 2 * tie (B.M.D + 1) (B.below (!σ) (b + 1)) (B.below (!σ) b) - B.below (!σ) b ^ (B.M.D + 1) - B.below σ (B.need o b) ^ (B.M.D + 1) ∈ Set.Icc (-((algebraMap ℝ Poly) B.K * B.all ^ (B.M.D + 1))) ((algebraMap ℝ Poly) B.K * B.all ^ (B.M.D + 1))
  obtain ⟨c0, c⟩ := h.mem σ (B.need o b)
  --> c0 : 0 ≤ B.below σ (B.need o b);  c : B.below σ (B.need o b) ≤ B.all
  grw [Set.mem_Icc, ← l]
  --> ⊢ -B.all ^ (B.M.D + 1) ≤ … ∧ (↑B.M.D + 1) * B.lin (B.G (!σ) (b + 1)) * tie B.M.D (B.below (!σ) (b + 1)) (B.below (!σ) b) + 2 * tie (B.M.D + 1) (B.below (!σ) (b + 1)) (B.below (!σ) b) - B.below (!σ) b ^ (B.M.D + 1) - B.below σ (B.need o b) ^ (B.M.D + 1) ≤ B.all ^ (B.M.D + 1)
  constructor
  --> ⊢ -B.all ^ (B.M.D + 1) ≤ (↑B.M.D + 1) * B.lin (B.G (!σ) (b + 1)) * tie B.M.D (B.below (!σ) (b + 1)) (B.below (!σ) b) + 2 * tie (B.M.D + 1) (B.below (!σ) (b + 1)) (B.below (!σ) b) - B.below (!σ) b ^ (B.M.D + 1) - B.below σ (B.need o b) ^ (B.M.D + 1)
  · grw [two_mul, ← u0, ← t0, c]; /-> ⊢ -B.all ^ (B.M.D + 1) ≤ … * 0 + (B.below (!σ) b ^ (B.M.D + 1) + B.below (!σ) b ^ (B.M.D + 1)) - B.below (!σ) b ^ (B.M.D + 1) - B.all ^ (B.M.D + 1) -/ simp [y]
  --> ⊢ (↑B.M.D + 1) * B.lin (B.G (!σ) (b + 1)) * tie B.M.D (B.below (!σ) (b + 1)) (B.below (!σ) b) + 2 * tie (B.M.D + 1) (B.below (!σ) (b + 1)) (B.below (!σ) b) - B.below (!σ) b ^ (B.M.D + 1) - B.below σ (B.need o b) ^ (B.M.D + 1) ≤ B.all ^ (B.M.D + 1)
  · grw [u, t, ← v, ← pow_nonneg c0]; /-> ⊢ … * B.below (!σ) b.succ ^ B.M.D + (B.below (!σ) b.succ ^ (B.M.D + 1) + B.below (!σ) b ^ (B.M.D + 1)) - B.below (!σ) b ^ (B.M.D + 1) - 0 ≤ B.below (!σ) (b + 1) ^ (B.M.D + 1) + (↑B.M.D + 1) * B.lin (B.G (!σ) (b + 1)) * B.below (!σ) (b + 1) ^ B.M.D -/ exact le_of_eq (by ring)

theorem idle (o) : B.idle σ o ∈ Set.Icc 0 (B.all ^ (B.M.D + 2)) := by
  have e : B.idle σ o = ∑ b ∈ range (B.n + 1) with b < B.need o b,
      let J := tang (B.M.D + 1) (B.below σ (B.need o b)); J (B.below σ (b + 1)) - J (B.below σ b) := by
    simp only [Box.idle, tang, Nat.cast_succ, add_assoc, one_add_one_eq_two]
  have p (b) {a} := @tang_nn _ _ a (B.M.D + 1) (h.mem σ b).1 (h.mono _ b.le_succ)
  --> p : ∀ (b : ℕ) {a : Poly}, B.below σ b.succ ≤ a → 0 ≤ tang (B.M.D + 1) a (B.below σ b.succ) - tang (B.M.D + 1) a (B.below σ b)
  refine e ▸ ⟨sum_nonneg fun b k => p b (h.mono σ (mem_filter.1 k).2), ?_⟩
  --> ⊢ (∑ b ∈ range (B.n + 1) with b < B.need o b, let J := tang (B.M.D + 1) (B.below σ (B.need o b)); J (B.below σ (b + 1)) - J (B.below σ b)) ≤ B.all ^ (B.M.D + 2)
  grw [sum_le_sum fun b _ => tang_sub _ (h.mem σ b).1 (h.mono _ b.le_succ) (h.mem ..).2,
    sum_le_sum_of_subset_of_nonneg (filter_subset ..) fun b _ _ => p b (h.mem ..).2, sum_range_sub fun b => tang _ _ (B.below σ b)]
  --> ⊢ tang (B.M.D + 1) B.all (B.below σ (B.n + 1)) - tang (B.M.D + 1) B.all (B.below σ 0) ≤ B.all ^ (B.M.D + 2)
  simp [Box.below, h.zero, h.G_top, tang]

theorem bare : 0 ≤ B.lin (fun s i => if s then 0 else B.p i) ^ n := by
  refine pow_nonneg (lin_zero.ge.trans (lin_le fun s i k => ite_nonneg le_rfl ?_)) _
  --> s : Bool;  i : ℕ;  k : i < B.N  ⊢ 0 ≤ B.p i
  simpa [sum_range_sub' (B.G s · s i), h.G_top, h.G_zero, -sum_sub_distrib] using
    sum_nonneg fun b l => sub_nonneg.2 (h.G_le s s b (mem_range_succ_iff.1 l) i k).1

end Sane

@[simp] theorem esymm_zero (s : Multiset ℝ) : s.esymm 0 = 1 := by simp [Multiset.esymm]

@[simp] theorem esymm_nil : (0 : Multiset ℝ).esymm (n + 1) = 0 := rfl

@[simp] theorem esymm_cons (a : ℝ) (s) : (a ::ₘ s).esymm (n + 1) = s.esymm (n + 1) + a * s.esymm n := by
  simp [Multiset.esymm, Multiset.sum_map_mul_left]

@[simp] theorem esymm_one (s : Multiset ℝ) : s.esymm 1 = s.sum := by
  induction s using Multiset.induction <;> simp [*, add_comm]

def bits (x : Mono) : ℕ := (x.map (·.2.toNat)).sum

def part (y : ℕ → ℝ) (k : ℕ) (x : Mono) : ℝ := if bits x = k then (x.map fun a => y a.1 ^ a.2.toNat).prod else 0

theorem lev_part (φ : Multiset ℝ → ℝ) (k) : lev (fun x => part B.y k x * φ (x.map (B.y ·.1))) (B.all ^ n) =
    lev (fun x => (x.map (B.y ·.1)).esymm k * φ (x.map (B.y ·.1))) (B.lin (fun s i => if s then 0 else B.p i) ^ n) := by
  induction n generalizing φ k with
  --> ⊢ … (B.all ^ 0) = … (… ^ 0)
  | zero => cases k <;> simp [AddMonoidAlgebra.one_def, part, bits]
  | succ n ih =>
    --> ih : ∀ (φ : Multiset ℝ → ℝ) (k : ℕ), (lev fun x => part B.y k x * φ (Multiset.map (fun x => B.y x.1) x)) (B.all ^ n) = (lev fun x => (Multiset.map (fun x => B.y x.1) x).esymm k * φ (Multiset.map (fun x => B.y x.1) x)) ((B.lin fun s i => if s = true then 0 else B.p i) ^ n)
    --> ⊢ … (B.all ^ (n + 1)) = … (… ^ (n + 1))
    have e (u k) := ih (fun x => ∑ i ∈ range B.N, B.p i / (B.M.D + 2) * B.y i ^ u * φ (B.y i ::ₘ x)) k
    --> e : ∀ (u k : ℕ), (lev fun x => part B.y k x * ∑ i ∈ range B.N, B.p i / (↑B.M.D + 2) * B.y i ^ u * φ (B.y i ::ₘ Multiset.map (fun x => B.y x.1) x)) (B.all ^ n) = (lev fun x => (Multiset.map (fun x => B.y x.1) x).esymm k * ∑ i ∈ range B.N, B.p i / (↑B.M.D + 2) * B.y i ^ u * φ (B.y i ::ₘ Multiset.map (fun x => B.y x.1) x)) ((B.lin fun s i => if s = true then 0 else B.p i) ^ n)
    rw [pow_succ', pow_succ', Box.all, lev_lin, lev_lin]
    --> ⊢ (lev fun x => ∑ s, ∑ i ∈ range B.N, B.p i / (↑B.M.D + 2) * (part B.y k ((i, s) ::ₘ x) * φ (Multiset.map (fun x => B.y x.1) ((i, s) ::ₘ x)))) ((B.lin fun x => B.p) ^ n) = (lev fun x => ∑ s, ∑ i ∈ range B.N, (if s = true then 0 else B.p i) / (↑B.M.D + 2) * ((Multiset.map (fun x => B.y x.1) ((i, s) ::ₘ x)).esymm k * φ (Multiset.map (fun x => B.y x.1) ((i, s) ::ₘ x)))) (… ^ n)
    have p (i s x) : part B.y k ((i, s) ::ₘ x) = if s.toNat ≤ k then B.y i ^ s.toNat * part B.y (k - s.toNat) x else 0 := by
      clear e ih; simp [part, bits]; /-> ⊢ (if s.toNat + (Multiset.map (fun x => x.2.toNat) x).sum = k then B.y i ^ s.toNat * (Multiset.map (fun a => B.y a.1 ^ a.2.toNat) x).prod else 0) = if s.toNat ≤ k then B.y i ^ s.toNat * if (Multiset.map (fun x => x.2.toNat) x).sum = k - s.toNat then (Multiset.map (fun a => B.y a.1 ^ a.2.toNat) x).prod else 0 else 0 -/ grind
    rcases k with _ | k
    --> p : ∀ (i : ℕ) (s : Bool) (x : Multiset (ℕ × Bool)), part B.y 0 ((i, s) ::ₘ x) = if s.toNat ≤ 0 then B.y i ^ s.toNat * part B.y (0 - s.toNat) x else 0
    --> ⊢ (lev fun x => ∑ s, ∑ i ∈ range B.N, B.p i / (↑B.M.D + 2) * (part B.y 0 ((i, s) ::ₘ x) * …)) ((B.lin fun x => B.p) ^ n) = (lev fun x => ∑ s, ∑ i ∈ range B.N, … * (… 0 * …)) …
    · convert! e 0 0 using 3 <;> simp [p, mul_sum, mul_left_comm]
    --> p : ∀ (i : ℕ) (s : Bool) (x : Multiset (ℕ × Bool)), part B.y (k + 1) ((i, s) ::ₘ x) = if s.toNat ≤ k + 1 then B.y i ^ s.toNat * part B.y (k + 1 - s.toNat) x else 0
    --> ⊢ (lev fun x => ∑ s, ∑ i ∈ range B.N, B.p i / (↑B.M.D + 2) * (part B.y (k + 1) ((i, s) ::ₘ x) * …)) ((B.lin fun x => B.p) ^ n) = (lev fun x => ∑ s, ∑ i ∈ range B.N, … * (… (k + 1) * …)) …
    · convert! congr($(e 0 (k + 1)) + $(e 1 k)) using 1 <;> simp only [lev_eq, Box.all, ← sum_add_distrib, Fintype.sum_bool, mul_sum] <;>
        congr! 2 <;> simp [p] <;> ring

/-- Dual numbers, sealed so that instance search stays fast when they are nested. -/
def Du (R : Type) := DualNumber R
def dual {R} (a b : R) : Du R := (a, b)

namespace Du
variable {R : Type} (a b : Du R) (r : ℝ)
def fst : R := a.1
def snd : R := a.2
@[ext] theorem ext (h : a.fst = b.fst) (k : a.snd = b.snd) : a = b := Prod.ext h k
@[simp] theorem mk (a b : R) : (dual a b).fst = a ∧ (dual a b).snd = b := ⟨rfl, rfl⟩
instance top [TopologicalSpace R] : TopologicalSpace (Du R) := inferInstanceAs (TopologicalSpace (R × R))
variable [CommRing R]
instance ring : CommRing (Du R) := inferInstanceAs (CommRing (DualNumber R))
instance alg [Algebra ℝ R] : Algebra ℝ (Du R) := inferInstanceAs (Algebra ℝ (DualNumber R))
instance cont [TopologicalSpace R] [IsTopologicalRing R] : IsTopologicalRing (Du R) := inferInstanceAs (IsTopologicalRing (DualNumber R))
instance cont' [Algebra ℝ R] [TopologicalSpace R] [ContinuousSMul ℝ R] : ContinuousSMul ℝ (Du R) := Prod.continuousSMul
@[simp] theorem ops : (0 : Du R).fst = 0 ∧ (0 : Du R).snd = 0 ∧ (1 : Du R).fst = 1 ∧ (1 : Du R).snd = 0 := ⟨rfl, rfl, rfl, rfl⟩
@[simp] theorem add : (a + b).fst = a.fst + b.fst ∧ (a + b).snd = a.snd + b.snd := ⟨rfl, rfl⟩
@[simp] theorem sub : (a - b).fst = a.fst - b.fst ∧ (a - b).snd = a.snd - b.snd := ⟨rfl, rfl⟩
@[simp] theorem mul : (a * b).fst = a.fst * b.fst ∧ (a * b).snd = a.fst * b.snd + a.snd * b.fst := ⟨rfl, rfl⟩
@[simp] theorem smul [Algebra ℝ R] : (r • a).fst = r • a.fst ∧ (r • a).snd = r • a.snd := ⟨rfl, rfl⟩
@[simp] theorem sum {ι} (s) (f : ι → Du R) : (∑ i ∈ s, f i).fst = ∑ i ∈ s, (f i).fst ∧ (∑ i ∈ s, f i).snd = ∑ i ∈ s, (f i).snd :=
  ⟨Prod.fst_sum, Prod.snd_sum⟩
@[simp] theorem pow : (a ^ n).fst = a.fst ^ n := rfl
theorem snd_pow : (a ^ (n + 1)).snd = (n + 1) * a.fst ^ n * a.snd := by
  induction n; simp; rw [pow_succ, (mul ..).2]; simp [*]; /-> a✝ : (a ^ (n✝ + 1)).snd = (↑n✝ + 1) * a.fst ^ n✝ * a.snd  ⊢ a.fst ^ (n✝ + 1) * a.snd + (↑n✝ + 1) * a.fst ^ n✝ * a.snd * a.fst = (↑n✝ + 1 + 1) * a.fst ^ (n✝ + 1) * a.snd -/ ring
end Du

section
variable {R : Type} [CommRing R] [Algebra ℝ R] [TopologicalSpace R] [IsTopologicalRing R] [ContinuousSMul ℝ R] {a b e f : R}

def IsExp (a e : R) : Prop := ∀ k : ℝ, Tendsto (fun D : ℕ => (1 + (D + k)⁻¹ • a) ^ D) atTop (𝓝 e)

theorem to_zero (k : ℝ) : Tendsto (fun D : ℕ => (D + k)⁻¹) atTop (𝓝 0) :=
  (tendsto_atTop_add_const_right _ k tendsto_natCast_atTop_atTop).inv_tendsto_atTop

theorem to_one (j k : ℝ) : Tendsto (fun D : ℕ => (D + j) * (D + k)⁻¹) atTop (𝓝 1) := by
  simpa [add_mul] using! (tendsto_natCast_div_add_atTop k).add ((to_zero k).const_mul j)

theorem IsExp.pow (h : IsExp a e) (k : ℝ) (j) : Tendsto (fun D : ℕ => (1 + (D + k)⁻¹ • a) ^ (D + j)) atTop (𝓝 e) := by
  simpa [pow_add] using (h k).mul ((((to_zero k).smul_const a).const_add 1).pow j)

theorem IsExp.dual {a e : Du R} (h : IsExp a.fst e.fst) (l : e.snd = e.fst * a.snd) : IsExp a e := fun k => by
  --> ⊢ Tendsto (fun D => (1 + (↑D + k)⁻¹ • a) ^ D) atTop (𝓝 e)
  refine (Prod.tendsto_iff ..).2 ⟨h k, (tendsto_add_atTop_iff_nat 1).1 ?_⟩
  --> ⊢ Tendsto (fun n => ((1 + (↑(n + 1) + k)⁻¹ • a) ^ (n + 1)).2) atTop (𝓝 e.2)
  convert! (to_one 1 (1 + k)).smul ((h (1 + k)).mul_const a.snd) using 2
  --> x✝ : ℕ
  --> ⊢ ((1 + (↑(x✝ + 1) + k)⁻¹ • a) ^ (x✝ + 1)).2 = ((↑x✝ + 1) * (↑x✝ + (1 + k))⁻¹) • ((1 + (↑x✝ + (1 + k))⁻¹ • a.fst) ^ x✝ * a.snd)
  · exact (Du.snd_pow ..).trans (by simp [add_assoc]; simp [Algebra.smul_def]; /-> ⊢ (algebraMap ℝ R) (↑x✝ + (1 + k))⁻¹ * ((↑x✝ + 1) * (1 + (algebraMap ℝ R) (↑x✝ + (1 + k))⁻¹ * a.fst) ^ x✝ * a.snd) = (↑x✝ + 1) * (algebraMap ℝ R) (↑x✝ + (1 + k))⁻¹ * ((1 + (algebraMap ℝ R) (↑x✝ + (1 + k))⁻¹ * a.fst) ^ x✝ * a.snd) -/ ring)
  --> ⊢ e.2 = 1 • (e.fst * a.snd)
  · simpa

theorem isExp_exp (z : ℂ) : IsExp z z.exp := fun k => Complex.tendsto_one_add_pow_exp_of_tendsto <| by
  --> ⊢ Tendsto (fun n => ↑n * (↑n + k)⁻¹ • z) atTop (𝓝 z)
  simpa [mul_assoc] using (to_one 0 k).smul_const z

theorem IsExp.tie (h : IsExp a e) (k : IsExp b f) (F : Poly →ₐ[ℝ] R) {x y : ℕ → Poly} (hx : ∀ D, F (x D) = 1 + (D + 2 : ℝ)⁻¹ • a)
    (hy : ∀ D, F (y D) = 1 + (D + 2 : ℝ)⁻¹ • b) (u : IsUnit (a - b)) {c m} (l : m * (a - b) = c * e - c * f) (j) :
    Tendsto (fun D => c * F (tie (D + j) (x D) (y D))) atTop (𝓝 m) := by
  obtain ⟨v, u⟩ := u.exists_right_inv
  --> v : R;  u : (a - b) * v = 1
  convert ((to_one 2 (j + 1)).smul ((h.pow 2 (j + 1)).sub (k.pow 2 (j + 1)))).const_mul (c * v) using 2 with D
  --> D : ℕ
  --> ⊢ c * F (Lev.tie (D + j) (x D) (y D)) = c * v * ((↑D + 2) * (↑D + (↑j + 1))⁻¹) • ((1 + (↑D + 2)⁻¹ • a) ^ (D + (j + 1)) - (1 + (↑D + 2)⁻¹ • b) ^ (D + (j + 1)))
  · rw [← geom_sum₂_mul, add_sub_add_left_eq_sub, ← smul_sub, mul_smul_comm _ (∑ _ ∈ _, _), smul_smul, mul_right_comm (_ + _),
      mul_inv_cancel₀ (by positivity)]
    --> ⊢ c * F (Lev.tie (D + j) (x D) (y D)) = c * v * (1 * (↑D + (↑j + 1))⁻¹) • ((∑ x ∈ range (D + (j + 1)), (1 + (↑D + 2)⁻¹ • a) ^ x * (1 + (↑D + 2)⁻¹ • b) ^ (D + (j + 1) - 1 - x)) * (a - b))
    simp [Lev.tie, hx, hy, add_assoc]; congr 1; /-> ⊢ c * ∑ x ∈ range (D + (j + 1)), (1 + (↑D + 2)⁻¹ • a) ^ x * (1 + (↑D + 2)⁻¹ • b) ^ (D + j - x) = c * v * ((∑ x ∈ range (D + (j + 1)), (1 + (↑D + 2)⁻¹ • a) ^ x * (1 + (↑D + 2)⁻¹ • b) ^ (D + j - x)) * (a - b)) -/ grind
  --> ⊢ m = c * v * 1 • (e - f)
  · rw [one_smul]; /-> ⊢ m = c * v * (e - f) -/ grind

end

abbrev Two := Du ℂ
instance twoRing : CommRing Two := Du.ring
instance twoAlg : Algebra ℝ Two := Du.alg
abbrev Six := Du (Du Two)
instance sixRing : CommRing Six := Du.ring
instance sixAlg : Algebra ℝ Six := Du.alg

/-- `∑ c l u ε^l x^u` modulo `ε^2` and `x^3`, where `x` is the sum of the two outer infinitesimals. -/
def six (c : ℕ → ℕ → ℂ) : Six := let f u := dual (c 0 u) (c 1 u); dual (dual (f 0) (f 1)) (dual (f 1) (f 2 + f 2))

def co (u : ℕ) : Six →ₗ[ℝ] Two where
  toFun x := if u = 0 then x.fst.fst else if u = 1 then x.fst.snd else (2⁻¹ : ℝ) • x.snd.snd
  map_add' _ _ := by split_ifs <;> simp
  map_smul' _ _ := by split_ifs; rfl; rfl; /-> h✝¹ : ¬u = 0;  h✝ : ¬u = 1  ⊢ 2⁻¹ • (Du.snd (x✝¹ • x✝)).snd = (RingHom.id ℝ) x✝¹ • 2⁻¹ • (Du.snd x✝).snd -/ exact smul_comm (α := Two) ..

theorem co_six (c) (h : n ≤ 2) : co n (six c) = dual (c 0 n) (c 1 n) := by
  interval_cases n; rfl; rfl; simp [co, six, ← add_smul]; /-> h : 2 ≤ 2  ⊢ (2⁻¹ + 2⁻¹) • dual (c 0 2) (c 1 2) = dual (c 0 2) (c 1 2) -/ norm_num

theorem six_mul (c d) : six c * six d = six fun l u => ∑ k ∈ range (l + 1), ∑ v ∈ range (u + 1), c k v * d (l - k) (u - v) := by
  simp only [six, sum_range_succ, sum_range_zero, Nat.reduceSub]
  simp [Du.ext_iff]; and_intros <;> ring

theorem six_sub (c d) : six c - six d = six (c - d) := by ext <;> simp [six] <;> ring

theorem six_congr {c d} (h : ∀ l < 2, ∀ u < 3, c l u = d l u) : six c = six d := by simp [six, h]

def mark (s : Bool) (a : Two) : Six := if s then dual (dual 0 a) (dual a 0) else dual (dual a 0) 0

theorem co_prod (f : ℕ × Bool → Two) (x : Mono) (h : n ≤ 2) :
    co n (x.map fun a => mark a.2 (f a)).prod = if bits x = n then (x.map f).prod else 0 := by
  have : (x.map fun a => mark a.2 (f a)).prod =
      let g n := if bits x = n then (x.map f).prod else 0; dual (dual (g 0) (g 1)) (dual (g 1) ((2 : ℝ) • g 2)) := by
    induction x using Multiset.induction with
    --> ⊢ (Multiset.map (fun a => mark a.2 (f a)) 0).prod = let g := fun n => if bits 0 = n then (Multiset.map f 0).prod else 0; …
    | empty => simp [bits]; /-> ⊢ 1 = dual (dual 1 0) (dual 0 0) -/ rfl
    | cons a x ih =>
      --> a : ℕ × Bool;  x : Multiset (ℕ × Bool)
      --> ih : (Multiset.map (fun a => mark a.2 (f a)) x).prod = let g := fun n => if bits x = n then (Multiset.map f x).prod else 0; dual (dual (g 0) (g 1)) (dual (g 1) (2 • g 2))
      --> ⊢ (Multiset.map (fun a => mark a.2 (f a)) (a ::ₘ x)).prod = let g := fun n => if bits (a ::ₘ x) = n then (Multiset.map f (a ::ₘ x)).prod else 0; …
      rw [Multiset.map_cons, Multiset.prod_cons, ih, show bits (a ::ₘ x) = bits x + a.2.toNat by simp [bits, add_comm]]
      --> ⊢ (mark a.2 (f a) * let g := fun n => if bits x = n then (Multiset.map f x).prod else 0; …) = let g := fun n => if bits x + a.2.toNat = n then (Multiset.map f (a ::ₘ x)).prod else 0; dual (dual (g 0) (g 1)) (dual (g 1) (2 • g 2))
      rcases a with ⟨i, _ | _⟩ <;> ext : 2 <;> simp [mark, two_smul, ite_add_ite, mul_add]
  rw [this]; interval_cases n; rfl; rfl; /-> h : 2 ≤ 2  ⊢ (co 2) (let g := fun n => …; dual (dual (g 0) (g 1)) (dual (g 1) (2 • g 2))) = if bits x = 2 then (Multiset.map f x).prod else 0 -/ simp [co]

end
end GT.Lat

end

section -- Gen2.DE.Spec



/-! What `DE.Main` needs from `Law` and from `Eng`. -/

namespace GT.DE
open Finset Numerics MeasureTheory

noncomputable section

abbrev Atom := Option (Fin Dnr × Fin (Dnc + 1))

def atom : Atom → Msg
  | none => bare 0
  | some (r, c) => if c < Dnc then (Dy r, 1, Dz c / Dy r) else (Dy r, 0, 1)

def weight (D k : ℕ) : Atom → ℝ
  | none => 1 - DLam k / (D + 2)
  | some (r, c) => Dw k r c / (D + 2)

def bound (k : ℕ) (α γ : ℝ) : ℝ :=
  ∑ i ∈ range Dnf, ∑ j ∈ range DnF, Do k i j * (α * DF j / ((1 + α * DF j) * (1 + γ * Df i)))

def Engine (D : ℕ) : Prop :=
  ∀ k ≤ DK, ∀ α ∈ Set.Icc (Dbox k 0) (Dbox k 1), ∀ γ ∈ Set.Icc (Dbox k 2) (Dbox k 3),
    if k = DK then End D Ddelta atom (weight D (k + 1)) (weight D k) α γ (bound k α γ)
    else if k = 0 then End D Ddelta atom (weight D k) (weight D (k + 1)) α γ (bound (k + 1) α γ)
    else Seg D Ddelta atom (weight D k) (weight D (k + 1)) α γ (bound k α γ) (bound (k + 1) α γ)

structure Spec (M : Model) : Prop extends M.Valid where
  β : M.β = Lbeta
  δ : M.δ = Real.exp (-100)
  np : M.np = Lcells
  Δ : M.Δ = 18 / Lcells
  big : 3000 ≤ M.D
  dom64 : ((volume.restrict (Set.Icc 0 64)).prod M.ν).map (fun p => M.w p.1 * p.2) ≤ (M.D + 2) • M.μ
  rate : ∃ lo ≤ -1500, ∀ f : ℝ → ℝ, Continuous f → f 0 = 0 →
    (M.D + 2) * ∫ y, f y ∂M.μ = ∫ u in Set.Icc lo 120, (Lmix 0 u + Lmix 1 u) / Lbeta * f (Real.exp u)
  cdf : ∀ x, |M.ν.real (Set.Ioi (Real.exp x)) - Lmix 0 x| ≤ Lmix 1 x

end

end GT.DE

end

section -- Gen2.Eng.Defs



/-! The interface between the pointwise bounds (`Rule`, `Side`) and their averages. -/

namespace GT.Eng
open Finset Numerics DE

noncomputable section

structure Ok : Prop where
  (h1 : Eok1 = 1) (h2 : Eok2 = 1) (h3 : Eok3 = 1) (h4 : Eok4 = 1) (h5 : Eok5 = 1) (h6 : Eok6 = 1)
  (h7 : Eok7 = 1) (h8 : Eok8 = 1) (h9 : Eok9 = 1) (h10 : Eok10 = 1) (h11 : Eok11 = 1)
  (h12 : Eok12 = 1) (h13 : Eok13 = 1) (h14 : Eok14 = 1) (h15 : Eok15 = 1) (h16 : Eok16 = 1)

theorem yes {p : Prop} {_ : Decidable p} (h : (if p then 1 else 0) = 1) : p := by
  by_contra n
  rw [if_neg n] at h
  cases h

open Lean Meta in
/-- Replaces the `let`s by the definitions in `Lift` one at a time, as `rfl` takes exponential time. Returns a proof, if one is needed. -/
def unlet (top : String) : ℕ → Expr → MetaM (Expr × Option Expr)
  | n + 1, .lam x t b _ => withLocalDeclD x t fun x => do
    let l := b.instantiate1 x
    let (r, p) ← unlet top n l
    let f := (mkLambdaFVars #[x] ·)
    return (← f r, ← p.mapM fun p => return mkApp5 (.const ``funext [1, 1]) t (← f (← inferType r)) (← f l) (← f r) (← f p))
  | n + 1, e@(.letE x t v b _) => do
    let name := `GT.Eng ++ .mkSimple (top ++ "_" ++ x.getString!)
    let some d := (← getEnv).find? name | unlet top n (b.instantiate1 v)
    let c := mkAppN (.const name []) (← (d.type.getForallBinderNames.rdrop t.getForallArity).toArray.mapM getFVarFromUserName)
    let (r, q) ← unlet top n (b.instantiate1 c)
    let p := (← unlet top n v).2.getD (mkApp2 (.const ``Eq.refl [1]) t v)
    let f := Expr.lam x t b .default
    let T ← inferType r
    return (r, mkApp6 (.const ``Eq.trans [1]) T e (f.app c) r (mkApp6 (.const ``congrArg [1, 1]) t T v c f p)
      (q.getD (mkApp2 (.const ``Eq.refl [1]) T r)))
  | _, e => return (e, none)

def lift (n : Lean.Name) : Lean.Elab.Tactic.TacticM Unit := do
  (← Lean.Elab.Tactic.getMainGoal).assign (← unlet n.getString! 999 (← Lean.getConstInfo n).value!).2.get!

def lag (u i : ℕ) (x : ℝ) : ℝ := ∏ j ∈ (range (En u)).erase i, (x - Ex u j) / (Ex u i - Ex u j)

def bern (m b : ℕ) (t : ℝ) : ℝ := t ^ b * (1 - t) ^ (m - b) * m.choose b

def In (u : ℕ) (x : ℝ) : Prop := |x| ≤ 1 ∧ x ∈ Set.uIcc (Elim u 0) (Elim u 1)

structure Rule (u : ℕ) : Prop where
  beta (t : ℝ) (f : ℕ → ℝ) :
    ∑ b ∈ range (Em u + 1), bern (Em u) b t * ∑ i ∈ range (En u), Ebeta u b i * f i =
      ∑ i ∈ range (En u), lag u i ((1 - t) * Elim u 0 + t * Elim u 1) * f i
  pow : ∀ n < En u, ∀ x, ∑ i ∈ range (En u), lag u i x * Ex u i ^ n = x ^ n
  cauchy {f : ℂ → ℂ} {r M x : ℝ} : Differentiable ℂ f → 1 < r → In u x →
    (∀ z, ‖z‖ = r → ‖f z‖ ≤ M * ∏ i ∈ range (En u), ‖z - Ex u i‖) →
    ‖f x - ∑ i ∈ range (En u), lag u i x * f (Ex u i)‖ ≤ M * (r / (r - 1)) * Eomega u x

def lam (s k : ℕ) : ℂ := ⟨Elam s k 0, Elam s k 1⟩

def hart (z : ℂ) : ℝ := z.re + z.im

/-- Label `0` is an empty slot, and `Elabels s + 1` is an input that is known to be used. -/
def msg (s i : ℕ) : Msg := (Eval s i, if Elabels s < i then 0 else 1, 1)

def pt (o : ℕ) (z : ℂ) : ℝ := if o = 2 then z.im else z.re

/-- The complex number that `u` stores at `e` and `b e`. -/
def un (b o : ℕ → ℕ) (e : ℕ) (u : ℕ → ℝ) : ℂ :=
  ⟨u (if o e = 2 then b e else e), if o e = 0 then 0 else if o e = 1 then -u (b e) else u e⟩

def Inv (b o : ℕ → ℕ) (e : ℕ) : Prop := b (b e) = e ∧ (o e = 0 ∧ b e = e ∨ o e = 1 ∧ o (b e) = 2 ∨ o e = 2 ∧ o (b e) = 1)

def chi (s k i : ℕ) : ℂ :=
  if i ≤ Ecut s (Eclass s 0 k) then
    if i = 0 then 1 else un (Ebar s) (Eori s) k fun k => if s % 2 = 1 then Echi s k i else Eshort s k (i - 1) else 0

theorem fuzz (i) : Efuzz i = 0 := by rw [Efuzz, sub_self, zero_mul]

theorem less {a b} (h : Eless a b = 1) : a ≤ b := (yes h).elim le_of_lt id

theorem Ok.inv (ok : Ok) {s k} (hs : s < Emax 3) (hk : k < Esize s 2) : Inv (Ebar s) (Eori s) k := by
  simp only [Inv, Eori, (yes ok.h4 s hs k hk).2.2.1]
  --> ⊢ True ∧ ((if Ebar s k = k then 0 else if k < Ebar s k then 1 else 2) = 0 ∧ Ebar s k = k ∨ (if Ebar s k = k then 0 else if k < Ebar s k then 1 else 2) = 1 ∧ (if k = Ebar s k then 0 else if Ebar s k < k then 1 else 2) = 2 ∨ (if Ebar s k = k then 0 else if k < Ebar s k then 1 else 2) = 2 ∧ (if k = Ebar s k then 0 else if Ebar s k < k then 1 else 2) = 1)
  grind

open ComplexConjugate

theorem pt_sum (o) (s : Finset ℕ) (f : ℕ → ℂ) : pt o (∑ i ∈ s, f i) = ∑ i ∈ s, pt o (f i) := by simp [pt]

theorem pt_mul (o z) (a : ℝ) : pt o (z * a) = pt o z * a := by simp [pt]

theorem pt_add (o z w) : pt o (z + w) = pt o z + pt o w := (ite_add_ite ..).symm

namespace Inv
variable {b o : ℕ → ℕ} {e : ℕ} (h : Inv b o e) (u : ℕ → ℝ)
include h

theorem get : pt (o e) (un b o e u) = u e := by rcases h.2 with h | h | h <;> simp [pt, un, h]

theorem bar : un b o (b e) u = conj (un b o e u) := by rcases h.2 with k | k | k <;> simp [un, k, h.1, Complex.ext_iff]

theorem ext {z} (p : u e = pt (o e) z) (q : u (b e) = pt (o (b e)) (conj z)) (r : b e = e → conj z = z) : un b o e u = z := by
  rcases h.2 with k | k | k <;> simp [un, k, p, q, pt, Complex.ext_iff]
  --> k : o e = 0 ∧ b e = e  ⊢ 0 = z.im
  exact (Complex.conj_eq_iff_im.1 (r k.2)).symm

theorem mul {b' o' f} (k : Inv b' o' f) (l : o' f = 0 → o e = 0) (z) :
    Emul (o e) (u e) (u (b e)) (pt (o' f) z) (pt (o' (b' f)) (conj z)) = pt (o' f) (un b o e u * z) := by
  rcases k.2 with k | k | k
  --> k : o' f = 0 ∧ b' f = f
  · simp [Emul, pt, un, k, l]
  --> k : o' f = 1 ∧ o' (b' f) = 2
  all_goals rcases h.2 with h | h | h <;> simp [Emul, pt, un, k, h, sub_eq_add_neg, add_comm]

theorem exp : Eexp (o e) (u e) (u (b e)) = pt (o e) (un b o e u).exp := by
  rcases h.2 with h | h | h <;> simp [Eexp, pt, un, h, Complex.exp_re, Complex.exp_im]

end Inv

variable {m n : ℕ}

def feat (s k : ℕ) (a : Fin m → ℕ) : ℂ :=
  Complex.exp (-(lam s k * (2 * Esoft s : ℝ))) * if Emark s (Eclass s 0 k) = 0 then ∏ i, chi s k (a i) else
    ∑ i, if a i = Emark s (Eclass s 0 k) then ∏ j ∈ univ.erase i, chi s k (a j) else 0

def city (s G : ℕ) (c : ℕ → ℝ) (a : Fin m → ℕ) : ℝ :=
  ∑ k ∈ range (Esize s 2) with Eclass s 1 k = G, c k * hart (feat s k a)

def Dir (v : ℕ → ℝ) : Prop := (∀ i, 0 ≤ v i) ∧ v 0 ^ 2 + v 1 ^ 2 ≤ 1

def scheme (s : ℕ) (v c : ℕ → ℝ) (a : Fin m → ℕ) (b : Fin n → ℕ) : ℝ :=
  ∑ G ∈ range (Esize s 1), v (G % 2) * (|city s G c a| * |city s G (Eother s) b|)

def ctl (s c : ℕ) (f : ℕ → ℝ) : ℝ := ∑ i ∈ range (Elen s 0 c), Ectl s c i * f (Elo s 0 c + i)

def mix (s j : ℕ) (h f : ℕ → ℝ) : ℝ := ∑ i ∈ range (Elen s 1 j), h i * ctl s (Elo s 1 j + i) f

/-- The weights `h` on the controls of panel `j` serve the test `γ`. -/
structure Side (s j : ℕ) (γ : ℝ) (h : ℕ → ℝ) : Prop where
  nonneg : ∀ i < Elen s 1 j, 0 ≤ h i
  one : 1 ≤ ∑ i ∈ range (Elen s 1 j), h i
  root : ∑ i ∈ range (Elen s 1 j), h i * Eroot s (Elo s 1 j + i) ^ 2 ≤ γ
  above : ∀ a < Eatoms s, Eover s j / (1 + γ * Eatom s a) ≤ mix s j h (Etest s · a)
  below {m n : ℕ} (a : Fin m → ℕ) (b : Fin n → ℕ) {v} : Dir v →
    scheme s v (fun k => mix s j h (Eport s k)) a b *
        (Z0 (Esoft s) (msg s ∘ a, msg s ∘ b) + γ * Z1 (Esoft s) (msg s ∘ a, msg s ∘ b)) ≤
      Eover s j * if s % 2 = 0 then 1 else Z1 0 (msg s ∘ a, msg s ∘ b)

structure Pointwise : Prop where
  rule : ∀ u < Erules, Rule u
  side : ∀ s < Emax 3, ∀ j < Esize s 5, ∀ γ ∈ Set.Icc (Eknot s j) (Eknot s (j + 1)), ∃ h, Side s j γ h
  unique {m : ℕ} (a : Fin m → ℕ) : ∀ s < Emax 3, ∀ k < Esize s 2, ∀ l < Esize s 2,
    Eclass s 1 k = Eclass s 1 l → feat s k a ≠ 0 → feat s l a ≠ 0 → Eclass s 0 k = Eclass s 0 l

theorem Ok.sum_class (ok : Ok) {s v c : ℕ} (hs : s < Emax 3) (hv : v < 2) (hc : c < Esize s v)
    (f : ℕ → ℝ) :
    ∑ k ∈ range (Esize s 2) with Eclass s v k = c, f k = ∑ i ∈ range (Ecount s v c), f (Efirst s v c + i) := by
  obtain ⟨a, b⟩ := yes ok.h3 s hs v hv
  --> a : ∀ k < Esize s 2, Eclass s v k < Esize s v ∧ Efirst s v (Eclass s v k) ≤ k ∧ k < Efirst s v (Eclass s v k) + Ecount s v (Eclass s v k)
  --> b : ∀ c < Esize s v, Efirst s v c + Ecount s v c ≤ Esize s 2 ∧ ∀ i < Ecount s v c, Eclass s v (Efirst s v c + i) = c
  obtain ⟨b, e⟩ := b c hc
  --> b : Efirst s v c + Ecount s v c ≤ Esize s 2
  --> e : ∀ i < Ecount s v c, Eclass s v (Efirst s v c + i) = c
  rw [← Nat.add_sub_cancel_left (Efirst s v c) (Ecount s v c), ← sum_Ico_eq_sum_range]
  --> ⊢ … = ∑ k ∈ Ico (Efirst s v c) (Efirst s v c + Ecount s v c), f k
  congr 1
  --> ⊢ {k ∈ range (Esize s 2) | Eclass s v k = c} = Ico (Efirst s v c) (Efirst s v c + Ecount s v c)
  ext k
  --> k : ℕ
  --> ⊢ k ∈ {k ∈ range (Esize s 2) | Eclass s v k = c} ↔ k ∈ Ico (Efirst s v c) (Efirst s v c + Ecount s v c)
  simp only [mem_filter, mem_range, mem_Ico]
  --> ⊢ k < Esize s 2 ∧ Eclass s v k = c ↔ Efirst s v c ≤ k ∧ k < Efirst s v c + Ecount s v c
  refine ⟨fun h => h.2 ▸ (a k h.1).2, fun h => ⟨by omega, ?_⟩⟩
  --> h : Efirst s v c ≤ k ∧ k < Efirst s v c + Ecount s v c  ⊢ Eclass s v k = c
  rw [← Nat.add_sub_of_le h.1]
  --> ⊢ Eclass s v (Efirst s v c + (k - Efirst s v c)) = c
  exact e _ (by omega)

theorem Ok.val_mono (ok : Ok) {s i j : ℕ} (h : j ≤ i) (hi : i ≤ Elabels s) : Eval s j ≤ Eval s i := by
  have e : Elabels (s % 2) = Elabels s := by simp only [Elabels, Nat.mod_mod]
  obtain rfl | h := h.eq_or_lt
  --> h : j ≤ j;  hi : j ≤ Elabels s  ⊢ Eval s j ≤ Eval s j
  · rfl
  --> h : j < i
  simpa only [Eval, e, Nat.mod_mod] using (yes ok.h2).2.2 (s % 2) (by omega) i (by omega) j h

theorem Ok.val_nonneg (ok : Ok) (s i : ℕ) : 0 ≤ Eval s i := by
  obtain h | h := le_or_gt i (Elabels s)
  --> h : i ≤ Elabels s
  · exact ok.val_mono i.zero_le h
  --> h : Elabels s < i
  · rw [Eval, if_neg (by omega), if_pos h]
    --> ⊢ 0 ≤ 1
    exact zero_le_one

end

end GT.Eng

end

section -- Plant.Disc


/-! A finite version of the model, and the channels from a half-edge to what lies behind it.
A half-edge has an input `y` and a bit `s`; `F` are the other inputs of its star. -/

namespace GT.Plant
open Finset DE

noncomputable section

/-- The cell of a blind or of a real road. -/
abbrev Kind (M : Model) := Fin M.nc ⊕ Fin M.np

abbrev In (M : Model) := Idx (M.D + 1) (M.D + 2)

variable {M : Model} {T : Type} [Fintype T]

def wt (i : Kind M) (u : ℝ) : ℝ := i.elim (fun _ => 0) fun i => M.w ((i.1 + u) * M.Δ)

theorem wt_nonneg (i : Kind M) (u : ℝ) : 0 ≤ wt i u := i.rec (fun _ => le_rfl) fun _ => Real.exp_nonneg _

structure Pre (M : Model) where
  (Y Ξ N : Type)
  [finY : Fintype Y]
  [finΞ : Fintype Ξ]
  [finN : Fintype N]
  θ : ℝ
  val : Y → ℝ
  pos : Ξ → ℝ
  μ : Dst Y
  ξ : Dst Ξ
  noise : Dst N
  y0 : Y
  qz : ℝ → N → Y

attribute [instance] Pre.finY Pre.finΞ Pre.finN

namespace Pre
variable (d : Pre M)

abbrev Fs := In M → d.Y

abbrev Len := Kind M × d.Ξ

def μs : Dst d.Fs := .pi fun _ => d.μ

def f (F : d.Fs) : ℝ := fo M.δ (d.val ∘ F)

def w (e : d.Len) : ℝ := wt e.1 (d.pos e.2)

def mass (i : Kind M) : ℝ := i.elim (fun _ => M.Δ) fun _ => (1 - 3 * d.θ) * M.Δ

theorem mass_nonneg (hM : M.Valid) (h : d.θ ≤ 1 / 4) (i : Kind M) : 0 ≤ d.mass i :=
  i.rec (fun _ => hM.Δ_pos.le) fun _ => mul_nonneg (by linarith) hM.Δ_pos.le

def dx (e : d.Len) : ℝ := d.mass e.1 * d.ξ.p e.2

/-- The input that a road makes of the output of `F`. -/
def inp (e : d.Len) (F : d.Fs) : d.N → d.Y := d.qz (d.w e * d.f F)

def K (e : d.Len) (F : d.Fs) : Dst d.Y := d.noise.map (d.inp e F)

def gap (e : d.Len) (G G' F : d.Fs) (n : d.N) : ℝ :=
  dp (d.f F) (d.val (d.inp e G n)) (d.val (d.inp e G' n)) ^ 2

end Pre

structure Disc (M : Model) extends Pre M where
  R : ℕ
  valid : M.Valid
  θ_pos : 0 < θ
  θ_le : θ ≤ 1 / 4
  val_nonneg : ∀ y, 0 ≤ val y
  val_y0 : val y0 = 0
  qz_zero : ∀ n, qz 0 n = y0
  absent : 1 ≤ (1 + M.ζ) * μ.p y0
  close : ∀ e F n, Close θ (val (toPre.inp e F n)) (toPre.w e * toPre.f F)
  dom : ∀ y, ∑ e, toPre.dx e * toPre.μs.E (fun F => (toPre.K e F).p y) ≤
    (1 - 2 * θ) * ((M.D + 2) * μ.p y)
  couple : ∀ e G G' F n, toPre.gap e G G' F n ≤
    (1 + θ) ^ 4 * dp (toPre.w e * toPre.f F) (toPre.f G) (toPre.f G') ^ 2 + θ * θ ^ (2 * R)
  blur : ∀ e G G' F n, (toPre.K e G).hel (toPre.K e G') ≤ θ / (1 - θ) ^ R * toPre.gap e G G' F n

/-- The share of each visible type among the roads with a given kind and bit. -/
structure Menu (M : Model) (T : Type) [Fintype T] where
  sh : T → Kind M × Bool → ℝ
  nonneg : ∀ t j, 0 ≤ sh t j
  le_one : ∀ j, ∑ t, sh t j ≤ 1

def Menu.mix (m m' : Menu M T) (t : unitInterval) : Menu M T where
  sh k j := (1 - t) * m.sh k j + t * m'.sh k j
  nonneg _ _ := add_nonneg (mul_nonneg (sub_nonneg.2 t.2.2) (m.nonneg ..))
    (mul_nonneg t.2.1 (m'.nonneg ..))
  le_one j := by
    --> ⊢ ∑ t_1, ((1 - ↑t) * m.sh t_1 j + ↑t * m'.sh t_1 j) ≤ 1
    rw [sum_add_distrib, ← mul_sum, ← mul_sum]
    --> ⊢ (1 - ↑t) * ∑ i, m.sh i j + ↑t * ∑ i, m'.sh i j ≤ 1
    nlinarith [m.le_one j, m'.le_one j, t.2.1, t.2.2]

namespace Disc
variable (d : Disc M) (m : Menu M T) (y : d.Y) (s : Bool) (e : d.Len) (F G : d.Fs)

theorem f_pos : 0 < d.f F := fo_pos d.valid.δ_pos fun _ => d.val_nonneg _

theorem f_nonneg : 0 ≤ d.f F := (d.f_pos F).le

theorem dx_nonneg : 0 ≤ d.dx e := mul_nonneg (d.mass_nonneg d.valid d.θ_le _) (d.ξ.nonneg _)

def cond : Dst (In M → Bool) :=
  .norm (wgt M.δ side (s.toNat, 0) (d.val ∘ F))
    (fun _ => wgt_nonneg d.valid.δ_pos fun _ => d.val_nonneg _)
    (part_pos d.valid.δ_pos (fun _ => d.val_nonneg _) s)

/-- The chance that the input `y` comes from `F` by a road `e`. -/
def share : ℝ := d.dx e * (d.μs.p F * (d.K e F).p y) / ((M.D + 2) * d.μ.p y)

def post (V : d.Fs → ℝ) : ℝ := ∑ e, ∑ F, d.share y e F * V F

theorem share_nonneg : 0 ≤ d.share y e F := by
  unfold share
  --> ⊢ 0 ≤ d.dx e * (d.μs.p F * (d.K e F).p y) / ((↑M.D + 2) * d.μ.p y)
  positivity [d.dx_nonneg e, d.μs.nonneg F, (d.K e F).nonneg y, d.μ.nonneg y]

theorem mul_share : (M.D + 2) * d.μ.p y * d.share y e F = d.dx e * (d.μs.p F * (d.K e F).p y) := by
  refine mul_div_cancel_of_imp' fun h => ?_
  --> h : (↑M.D + 2) * d.μ.p y = 0  ⊢ d.dx e * (d.μs.p F * (d.K e F).p y) = 0
  have h0 (x : d.Len × d.Fs) :=
    mul_nonneg (d.dx_nonneg x.1) (mul_nonneg (d.μs.nonneg x.2) ((d.K x.1 x.2).nonneg y))
  --> h0 : ∀ (x : d.Len × d.Fs), 0 ≤ d.dx x.1 * (d.μs.p x.2 * (d.K x.1 x.2).p y)
  refine ((single_le_sum (fun x _ => h0 x) (mem_univ (e, F))).trans ?_).antisymm (h0 _)
  --> ⊢ ∑ x, d.dx x.1 * (d.μs.p x.2 * (d.K x.1 x.2).p y) ≤ 0
  rw [Fintype.sum_prod_type]
  --> ⊢ ∑ x, ∑ y_1, d.dx (x, y_1).1 * (d.μs.p (x, y_1).2 * (d.K (x, y_1).1 (x, y_1).2).p y) ≤ 0
  simpa only [h, mul_zero, Dst.E, mul_sum] using d.dom y

theorem E_share (H : d.Y → d.Len → d.Fs → ℝ) :
    (M.D + 2) * d.μ.E (fun y => ∑ e, ∑ F, d.share y e F * H y e F) =
      ∑ e, d.dx e * d.μs.E fun F => (d.K e F).E fun y => H y e F := by
  simp only [Dst.E, mul_sum, ← mul_assoc, mul_share]
  --> ⊢ ∑ x, ∑ x_1, ∑ x_2, d.dx x_1 * d.μs.p x_2 * (d.K x_1 x_2).p x * H x x_1 x_2 = ∑ x, ∑ x_1, ∑ x_2, d.dx x * d.μs.p x_1 * (d.K x x_1).p x_2 * H x_2 x x_1
  exact sum_comm.trans (sum_congr rfl fun _ _ => sum_comm)

theorem post_one : d.post y 1 ≤ 1 - 2 * d.θ := by
  simp only [post, share, Pi.one_apply, mul_one, ← sum_div, ← mul_sum]
  --> ⊢ (∑ i, d.dx i * ∑ i_1, d.μs.p i_1 * (d.K i i_1).p y) / ((↑M.D + 2) * d.μ.p y) ≤ 1 - 2 * d.θ
  exact div_le_of_le_mul₀ (by positivity [d.μ.nonneg y]) (by linarith [d.θ_le]) (d.dom y)

theorem K_close : (d.K e F).p y = 0 ∨ Close d.θ (d.val y) (d.w e * d.f F) :=
  (Dst.map_eq_zero ..).imp_right fun ⟨n, h⟩ => h ▸ d.close e F n

def prior (c : T × d.Len × d.Fs) : ℝ := m.sh c.1 (c.2.1.1, s) * d.share y c.2.1 c.2.2

/-- The factor by which `prior` changes given the bit and the other inputs `G`. -/
def acc (c : d.Len × d.Fs) : ℝ := ratio (d.val y) (d.w c.1 * d.f c.2) (d.f G) s

theorem prior_nonneg (c) : 0 ≤ d.prior m y s c := mul_nonneg (m.nonneg ..) (d.share_nonneg ..)

theorem acc_nonneg (c) : 0 ≤ d.acc y s G c :=
  ratio_nonneg (d.val_nonneg y) (mul_nonneg (wt_nonneg ..) (d.f_nonneg _)) (d.f_nonneg _)

theorem prior_le {H : T × d.Len × d.Fs → ℝ} {V : d.Fs → ℝ} {a : ℝ} (hV : 0 ≤ V) (ha : 0 ≤ a)
    (h : ∀ t e F, Close d.θ (d.val y) (d.w e * d.f F) → H (t, e, F) ≤ V F * a) :
    ∑ c, d.prior m y s c * H c ≤ d.post y V * a := by
  rw [Fintype.sum_prod_type_right, post, ← Fintype.sum_prod_type' fun e F => d.share y e F * V F,
    sum_mul]
  --> ⊢ ∑ y_1, ∑ x, d.prior m y s (x, y_1) * H (x, y_1) ≤ ∑ i, d.share y i.1 i.2 * V i.2 * a
  refine sum_le_sum fun ⟨e, F⟩ _ => ?_
  --> x✝¹ : d.Len × d.Fs;  e : d.Len;  F : d.Fs;  x✝ : (e, F) ∈ univ
  --> ⊢ ∑ x, d.prior m y s (x, e, F) * H (x, e, F) ≤ d.share y (e, F).1 (e, F).2 * V (e, F).2 * a
  rcases d.K_close y e F with h0 | hc
  --> h0 : (d.K e F).p y = 0
  · simp [prior, share, h0]
  --> hc : Close d.θ (d.val y) (d.w e * d.f F)
  refine (sum_le_sum fun t _ => mul_le_mul_of_nonneg_left (h t e F hc) (d.prior_nonneg ..)).trans ?_
  --> ⊢ ∑ i, d.prior m y s (i, e, F) * (V F * a) ≤ d.share y (e, F).1 (e, F).2 * V (e, F).2 * a
  simp only [prior, mul_assoc, ← sum_mul]
  --> ⊢ (∑ i, m.sh i (e.1, s)) * (d.share y e F * (V F * a)) ≤ d.share y e F * (V F * a)
  exact mul_le_of_le_one_left (mul_nonneg (d.share_nonneg ..) (mul_nonneg (hV F) ha)) (m.le_one _)

theorem sum_acc_le : ∑ c, d.prior m y s c * d.acc y s G c.2 ≤ d.post y 1 * (1 + d.θ) :=
  d.prior_le m y s zero_le_one (by positivity [d.θ_pos]) fun _ _ _ h =>
    (h.ratio_le (d.f_nonneg G) s).trans (one_mul _).ge

theorem sum_acc : ∑ c, d.prior m y s c * d.acc y s G c.2 ≤ 1 - d.θ :=
  (d.sum_acc_le ..).trans (by nlinarith [d.post_one y, d.θ_pos])

end Disc

structure Port (d : Disc M) where
  O : Type
  [fin : Fintype O]
  B : d.Fs → d.Y → Bool → Dst O

attribute [instance] Port.fin

namespace Port
variable {d : Disc M} (m : Menu M T) (B : Port d)

/-- What is seen behind the end `F` of a road `e` whose other end is `G`. -/
def far (e : d.Len) (G F : d.Fs) (s : Bool) : Dst B.O := (d.K e G).bind fun y => B.B F y s

abbrev U (T : Type) := Option ((T × d.Len × d.Fs) × B.O)

/-- What is seen in front of a half-edge. -/
def ch (G : d.Fs) (y : d.Y) (s : Bool) : Dst (B.U T) :=
  .opt (fun c => B.far c.2.1 G c.2.2 s) (fun c => d.prior m y s c * d.acc y s G c.2)
    (fun _ => mul_nonneg (d.prior_nonneg ..) (d.acc_nonneg ..))
    ((d.sum_acc ..).trans (sub_le_self _ d.θ_pos.le))

abbrev step : Port d where
  O := Slot M.D × (In M → B.U T)
  B F y s := Dst.unif.sig fun j => (d.cond s F).bind fun b => .pi fun i =>
    B.ch m (ins (oth j) y F ∘ oth (oth j i)) (F i) (b i)

/-- How much the far end of a road tells about the near end. -/
def Hides (V : d.Fs → ℝ) (τ : ℝ) : Prop :=
  ∀ e G G' F s c, (∀ n, d.gap e G G' F n + τ ≤ c) → (B.far e G F s).hel (B.far e G' F s) ≤ V F * c

end Port

namespace Disc
variable (d : Disc M) {V : d.Fs → ℝ}

def leak (V : d.Fs → ℝ) (y : d.Y) : ℝ := d.post y fun F => (1 + d.θ) ^ 9 * (V F + d.θ)

def next (V : d.Fs → ℝ) (F : d.Fs) : ℝ := ∑ i, (resp M.δ (d.val ∘ F) i ^ 2 + d.θ) * d.leak V (F i)

def Vs : ℕ → d.Fs → ℝ
  | 0 => fun _ => d.θ / (1 - d.θ) ^ d.R
  | r + 1 => d.next (Vs r)

theorem leak_nonneg (hV : ∀ F, 0 ≤ V F) (y) : 0 ≤ d.leak V y :=
  sum_nonneg fun e _ => sum_nonneg fun F _ => by positivity [d.share_nonneg y e F, hV F, d.θ_pos]

theorem one_sub_pos : 0 < 1 - d.θ := by linarith [d.θ_le]

theorem Vs_nonneg : ∀ r F, 0 ≤ d.Vs r F
  | 0, _ => div_nonneg d.θ_pos.le (pow_pos d.one_sub_pos _).le
  | r + 1, F => by
    --> ⊢ 0 ≤ d.Vs (r + 1) F
    rw [Vs, next]
    --> ⊢ 0 ≤ ∑ i, (resp M.δ (d.val ∘ F) i ^ 2 + d.θ) * d.leak (d.Vs r) (F i)
    exact sum_nonneg fun i _ => by positivity [d.θ_pos, d.leak_nonneg (Vs_nonneg r) (F i)]

theorem dp_oth (F : d.Fs) (y y' : d.Y) (j : Slot M.D) (i : In M) :
    dp (d.val (F i)) (d.f (ins (oth j) y F ∘ oth (oth j i))) (d.f (ins (oth j) y' F ∘ oth (oth j i))) =
      resp M.δ (d.val ∘ F) i * dp (d.f F) (d.val y) (d.val y') := by
  have (y : d.Y) := pr_oth (x := d.val ∘ ins (oth j) y F) d.valid.δ_pos (fun _ => d.val_nonneg _) j i
  --> this : ∀ (y : d.Y), pr ((d.val ∘ ins (oth j) y F) (oth j i) * fo M.δ ((d.val ∘ ins (oth j) y F) ∘ oth (oth j i))) true = marg M.δ side (0, 0) ((d.val ∘ ins (oth j) y F) ∘ oth j) i + resp M.δ ((d.val ∘ ins (oth j) y F) ∘ oth j) i * pr ((d.val ∘ ins (oth j) y F) j * fo M.δ ((d.val ∘ ins (oth j) y F) ∘ oth j)) true
  have h := omits_oth j
  --> h : Omits j (oth j)
  simp only [Function.comp_assoc, Function.comp_apply, h.ins_comp, h.ins_apply, h.ins_self] at this
  --> this : ∀ (y : d.Y), pr (d.val (F i) * fo M.δ (d.val ∘ ins (oth j) y F ∘ oth (oth j i))) true = marg M.δ side (0, 0) (d.val ∘ F) i + resp M.δ (d.val ∘ F) i * pr (d.val y * fo M.δ (d.val ∘ F)) true
  simp only [dp, Pre.f, this, mul_comm (fo _ _)]
  --> ⊢ marg M.δ side (0, 0) (d.val ∘ F) i + resp M.δ (d.val ∘ F) i * pr (d.val y * fo M.δ (d.val ∘ F)) true - (marg M.δ side (0, 0) (d.val ∘ F) i + resp M.δ (d.val ∘ F) i * pr (d.val y' * fo M.δ (d.val ∘ F)) true) = resp M.δ (d.val ∘ F) i * (pr (d.val y * fo M.δ (d.val ∘ F)) true - pr (d.val y' * fo M.δ (d.val ∘ F)) true)
  ring

end Disc

namespace Port
variable {d : Disc M} (m : Menu M T) {B : Port d} {V : d.Fs → ℝ} {τ : ℝ}

theorem Hides.ch (h : B.Hides V τ) (hV : ∀ F, 0 ≤ V F) (hτ : d.θ ^ (2 * d.R) ≤ τ) (G G' y s) :
    (B.ch m G y s).hel (B.ch m G' y s) ≤ d.leak V y * (dp (d.val y) (d.f G) (d.f G') ^ 2 + τ) := by
  have hθ := d.θ_pos
  --> hθ : 0 < d.θ
  have hθ1 := (sub_pos.1 d.one_sub_pos).le
  --> hθ1 : d.θ ≤ 1
  have h0 : 0 ≤ τ := le_trans (by positivity) hτ
  have h1 : 1 ≤ 1 + d.θ := by linarith
  have hg := d.f_nonneg G
  --> hg : 0 ≤ d.f G
  have hg' := d.f_nonneg G'
  --> hg' : 0 ≤ d.f G'
  have := d.prior_le m y s (H := fun _ => 1) zero_le_one zero_le_one fun _ _ _ _ => (mul_one _).ge
  --> this : ∑ c, d.prior m y s c * 1 ≤ d.post y 1 * 1
  simp only [mul_one] at this
  --> this : ∑ x, d.prior m y s x ≤ d.post y 1
  refine (Dst.hel_opt_le hθ (d.prior_nonneg m y s) (by linarith [d.post_one y]) (d.sum_acc ..)).trans
    (d.prior_le m y s (fun F => show (0 : ℝ) ≤ _ by positivity [hV F]) (by positivity)
      fun _ e F hc => ?_)
  --> x✝ : T;  e : d.Len;  F : d.Fs;  hc : Close d.θ (d.val y) (d.w e * d.f F)
  --> ⊢ (d.acc y s G (x✝, e, F).2 - d.acc y s G' (x✝, e, F).2) ^ 2 / d.θ / 2 + ((√(d.acc y s G (x✝, e, F).2) - √(d.acc y s G' (x✝, e, F).2)) ^ 2 / 2 + √(d.acc y s G (x✝, e, F).2) * √(d.acc y s G' (x✝, e, F).2) * (B.far (x✝, e, F).2.1 G (x✝, e, F).2.2 s).hel (B.far (x✝, e, F).2.1 G' (x✝, e, F).2.2 s)) ≤ (1 + d.θ) ^ 9 * (V F + d.θ) * …
  set c := (1 + d.θ) ^ 8 * (dp (d.val y) (d.f G) (d.f G') ^ 2 + τ) with hc'
  have h2 : (d.acc y s G (e, F) - d.acc y s G' (e, F)) ^ 2 ≤ d.θ * (d.θ * (1 + d.θ) * c) := by
    grw [← sq_abs, Disc.acc, Disc.acc, hc.ratio_sub hg hg']
    --> ⊢ (d.θ * ((1 + d.θ) ^ 2 * |dp (d.val y) (d.f G) (d.f G')|)) ^ 2 ≤ d.θ * (d.θ * (1 + d.θ) * c)
    calc _ = d.θ ^ 2 * (1 + d.θ) ^ 4 * (dp (d.val y) (d.f G) (d.f G') ^ 2 + 0) := by
          rw [← sq_abs (dp ..)]; /-> ⊢ … = d.θ ^ 2 * (1 + d.θ) ^ 4 * (|dp (d.val y) (d.f G) (d.f G')| ^ 2 + 0) -/ ring
      _ ≤ d.θ ^ 2 * (1 + d.θ) ^ 9 * (dp (d.val y) (d.f G) (d.f G') ^ 2 + τ) := by
          gcongr; /-> ⊢ 4 ≤ 9 -/ norm_num
      _ = _ := by ring
  have h3 : √(d.acc y s G (e, F)) * √(d.acc y s G' (e, F)) ≤ 1 + d.θ := by
    grw [Disc.acc, Disc.acc, hc.ratio_le hg, hc.ratio_le hg', Real.mul_self_sqrt (by positivity)]
  have h4 := h e G G' F s c fun n => by
    --> n : d.N  ⊢ d.gap e G G' F n + τ ≤ c
    grw [d.couple, hτ, hc.dp_sq_le hg hg']
    --> ⊢ (1 + d.θ) ^ 4 * ((1 + d.θ) ^ 4 * dp (d.val y) (d.f G) (d.f G') ^ 2) + d.θ * τ + τ ≤ c
    linear_combination τ * le_self_pow₀ h1 (n := 8) (by simp)
  --> h4 : (B.far e G F s).hel (B.far e G' F s) ≤ V F * c
  have h5 : (√(d.acc y s G (e, F)) - √(d.acc y s G' (e, F))) ^ 2 ≤ d.θ * (1 + d.θ) * c :=
    ((hc.sqrt_ratio hg hg' hθ1 s).trans h2).trans (mul_le_of_le_one_left (by positivity) hθ1)
  linear_combination ((div_le_iff₀' hθ).2 h2 + h5) / 2 +
    mul_le_mul h3 h4 (Dst.hel_nonneg ..) (by positivity)

theorem Hides.step (h : B.Hides V (τ * d.θ)) (hV : ∀ F, 0 ≤ V F) (h0 : 0 ≤ τ)
    (hτ : d.θ ^ (2 * d.R) ≤ τ * d.θ) : (B.step m).Hides (d.next V) τ := by
  intro e G G' F s c hc
  --> e : d.Len;  G G' F : d.Fs;  s : Bool;  c : ℝ;  hc : ∀ (n : d.N), d.gap e G G' F n + τ ≤ c
  --> ⊢ ((Port.step m B).far e G F s).hel ((Port.step m B).far e G' F s) ≤ d.next V F * c
  have (G : d.Fs) : (B.step m).far e G F s = d.noise.bind fun n => (B.step m).B F (d.inp e G n) s :=
    Dst.ext_E fun _ => by simp only [far, Pre.K, Dst.E_bind, Dst.E_map]
  rw [this, this, Disc.next, sum_mul]
  --> ⊢ (d.noise.bind fun n => (Port.step m B).B F (d.inp e G n) s).hel (d.noise.bind fun n => (Port.step m B).B F (d.inp e G' n) s) ≤ ∑ i, (resp M.δ (d.val ∘ F) i ^ 2 + d.θ) * d.leak V (F i) * c
  refine (Dst.hel_bind_same ..).trans (Dst.E_le _ fun n => ?_)
  --> n : d.N  ⊢ ((Port.step m B).B F (d.inp e G n) s).hel ((Port.step m B).B F (d.inp e G' n) s) ≤ …
  rw [Dst.hel_sig_same]
  --> ⊢ (Dst.unif.E fun a => ((d.cond s F).bind fun b => Dst.pi fun i => Port.ch m B (ins (oth a) (d.inp e G n) F ∘ oth (oth a i)) (F i) (b i)).hel ((d.cond s F).bind fun b => Dst.pi fun i => Port.ch m B (ins (oth a) (d.inp e G' n) F ∘ oth (oth a i)) (F i) (b i))) ≤ …
  refine Dst.E_le _ fun j => ?_
  --> j : Slot M.D
  --> ⊢ ((d.cond s F).bind fun b => Dst.pi fun i => Port.ch m B (ins (oth j) (d.inp e G n) F ∘ oth (oth j i)) (F i) (b i)).hel ((d.cond s F).bind fun b => Dst.pi fun i => Port.ch m B (ins (oth j) (d.inp e G' n) F ∘ oth (oth j i)) (F i) (b i)) ≤ …
  refine (Dst.hel_bind_same ..).trans (Dst.E_le _ fun b => ?_)
  --> b : In M → Bool  ⊢ (Dst.pi …).hel (Dst.pi …) ≤ …
  refine (Dst.hel_pi ..).trans (sum_le_sum fun i _ => (h.ch m hV hτ ..).trans ?_)
  --> i : In M;  x✝ : i ∈ univ  ⊢ d.leak V (F i) * (dp (d.val (F i)) (d.f …) (d.f …) ^ 2 + τ * d.θ) ≤ …
  have hθ := d.θ_pos
  --> hθ : 0 < d.θ
  have hl := d.leak_nonneg hV (F i)
  --> hl : 0 ≤ d.leak V (F i)
  refine le_trans ?_ (mul_le_mul_of_nonneg_left (hc n) (by positivity))
  --> ⊢ … ≤ … * (d.gap e G G' F n + τ)
  rw [d.dp_oth F _ _ j i, Pre.gap]
  --> ⊢ d.leak V (F i) * ((resp M.δ (d.val ∘ F) i * dp (d.f F) (d.val (d.inp e G n)) (d.val (d.inp e G' n))) ^ 2 + τ * d.θ) ≤ … * (dp (d.f F) (d.val (d.inp e G n)) (d.val (d.inp e G' n)) ^ 2 + τ)
  linear_combination d.leak V (F i) * (resp M.δ (d.val ∘ F) i ^ 2 * h0 +
    dp (d.f F) (d.val (d.inp e G n)) (d.val (d.inp e G' n)) ^ 2 * hθ.le)

theorem hides_iterate (B : Port d) :
    ∀ r k, r + k ≤ 2 * d.R → ((step m)^[r] B).Hides (d.Vs r) (d.θ ^ k)
  | 0, k, _ => fun e G G' F s c hc => (Dst.hel_bind ..).trans <| by
    --> ⊢ ((d.K e G).sig fun y => ((step m)^[0] B).B F y s).hel ((d.K e G').sig fun y => ((step m)^[0] B).B F y s) ≤ d.Vs 0 F * c
    obtain ⟨n⟩ := d.noise.nonempty
    --> n : d.N
    simp only [Dst.hel_sig, Dst.hel_self, mul_zero, sum_const_zero, add_zero]
    --> ⊢ (d.K e G).hel (d.K e G') ≤ d.Vs 0 F * c
    exact (d.blur e G G' F n).trans (mul_le_mul_of_nonneg_left
      (le_of_add_le_of_nonneg_left (hc n) (pow_pos d.θ_pos k).le) (d.Vs_nonneg 0 F))
  | r + 1, k, h => by
    --> ⊢ ((step m)^[r + 1] B).Hides (d.Vs (r + 1)) (d.θ ^ k)
    rw [Function.iterate_succ_apply']
    --> ⊢ (step m ((step m)^[r] B)).Hides (d.Vs (r + 1)) (d.θ ^ k)
    exact (hides_iterate B r (k + 1) (by omega)).step m (d.Vs_nonneg r) (pow_pos d.θ_pos k).le
      (pow_le_pow_of_le_one (m := k + 1) d.θ_pos.le (sub_pos.1 d.one_sub_pos).le (by omega))

end Port

end

end GT.Plant

end

section -- DE.Order


/-! Inputs act on the state of a star by commuting operators, monotonically in three families of tests. -/

namespace GT.Ord
open Finset NNReal Real

noncomputable section

/-- The uninformed message, and the informed weights of the bits `0` and `1`. -/
abbrev In := ℝ≥0 × ℝ≥0 × ℝ≥0

/-- `e₀ e₁ e₂` informed, `e₁ e₂` uninformed. -/
abbrev Cty := In × ℝ≥0 × ℝ≥0

abbrev St := Cty × Cty

def hm (u v : ℝ) : ℝ := u * v / (u + v)

section
variable {u v u' v' : ℝ}

theorem hm_nonneg (hu : 0 ≤ u) (hv : 0 ≤ v) : 0 ≤ hm u v := by unfold hm; positivity

theorem hm_le (hu : 0 ≤ u) (hv : 0 ≤ v) : hm u v ≤ u :=
  div_le_of_le_mul₀ (by positivity) hu (by nlinarith)

theorem hm_mul (c u v) : hm (c * u) (c * v) = c * hm u v := by unfold hm; rw [← mul_add]; /-> ⊢ c * u * (c * v) / (c * (u + v)) = c * (u * v / (u + v)) -/ grind

@[simp] theorem hm_zero : hm u 0 = 0 := by simp [hm]

@[simp] theorem zero_hm : hm 0 u = 0 := by simp [hm]

theorem exists_split (hu : 0 ≤ u) (hv : 0 ≤ v) : ∃ N ≥ 0, ∃ p, u = N * (1 - p) ∧ v = N * p ∧ v / (u + v) = p :=
  ⟨u + v, by positivity, v / (u + v), by grind⟩

/-- The law of total variance. -/
theorem hm_add (hu : 0 ≤ u) (hv : 0 ≤ v) (hu' : 0 ≤ u') (hv' : 0 ≤ v') (p q : ℝ≥0) :
    hm (u * p + u' * q) (v * p + v' * q) = hm u v * p + hm u' v' * q +
      (v' / (u' + v') - v / (u + v)) ^ 2 * hm ((u + v) * p) ((u' + v') * q) := by
  obtain ⟨N, hN, r, rfl, rfl, e⟩ := exists_split hu hv
  --> N : ℝ;  hN : N ≥ 0;  r : ℝ;  hu : 0 ≤ N * (1 - r);  hv : 0 ≤ N * r
  --> e : N * r / (N * (1 - r) + N * r) = r
  --> ⊢ hm (N * (1 - r) * ↑p + u' * ↑q) (N * r * ↑p + v' * ↑q) = hm (N * (1 - r)) (N * r) * ↑p + hm u' v' * ↑q + (v' / (u' + v') - N * r / (N * (1 - r) + N * r)) ^ 2 * hm ((N * (1 - r) + N * r) * ↑p) ((u' + v') * ↑q)
  obtain ⟨K, hK, s, rfl, rfl, e'⟩ := exists_split hu' hv'
  --> K : ℝ;  hK : K ≥ 0;  s : ℝ;  hu' : 0 ≤ K * (1 - s);  hv' : 0 ≤ K * s
  --> e' : K * s / (K * (1 - s) + K * s) = s
  --> ⊢ hm (N * (1 - r) * ↑p + K * (1 - s) * ↑q) (N * r * ↑p + K * s * ↑q) = hm (N * (1 - r)) (N * r) * ↑p + hm (K * (1 - s)) (K * s) * ↑q + (K * s / (K * (1 - s) + K * s) - N * r / (N * (1 - r) + N * r)) ^ 2 * hm ((N * (1 - r) + N * r) * ↑p) ((K * (1 - s) + K * s) * ↑q)
  have key : ∀ x ≥ 0, ∀ y ≥ 0, hm (x * (1 - r) + y * (1 - s)) (x * r + y * s) =
      x * (1 - r) * r + y * (1 - s) * s + (s - r) ^ 2 * hm x y := by
    intro x hx y hy
    --> x : ℝ;  hx : x ≥ 0;  y : ℝ;  hy : y ≥ 0
    rw [hm, hm, show x * (1 - r) + y * (1 - s) + (x * r + y * s) = x + y by ring]
    --> ⊢ (x * (1 - r) + y * (1 - s)) * (x * r + y * s) / (x + y) = x * (1 - r) * r + y * (1 - s) * s + (s - r) ^ 2 * (x * y / (x + y))
    by_cases h : x + y = 0
    --> h : x + y = 0
    · simp [(add_eq_zero_iff_of_nonneg hx hy).1 h]
    --> h : ¬x + y = 0
    · field_simp; /-> ⊢ … = (x + y) * (x * r * (1 - r) + y * s * (1 - s)) + x * y * (s - r) ^ 2 -/ ring
  have h (r) : hm (1 - r) r = (1 - r) * r := by simp [hm]
  rw [e, e', hm_mul, hm_mul, h, h]
  --> ⊢ … = N * ((1 - r) * r) * ↑p + K * ((1 - s) * s) * ↑q + (s - r) ^ 2 * …
  convert key (N * p) (by positivity) (K * q) (by positivity) using 1 <;> ring_nf

@[gcongr] theorem hm_mono (hu : 0 ≤ u) (hv : 0 ≤ v) (h : u ≤ u') (h' : v ≤ v') : hm u v ≤ hm u' v' := by
  rw [← sub_nonneg] at h h'
  --> h : 0 ≤ u' - u;  h' : 0 ≤ v' - v
  have := hm_add hu hv h h' 1 1
  --> this : hm (u * ↑1 + (u' - u) * ↑1) (v * ↑1 + (v' - v) * ↑1) = hm u v * ↑1 + hm (u' - u) (v' - v) * ↑1 + ((v' - v) / (u' - u + (v' - v)) - v / (u + v)) ^ 2 * hm ((u + v) * ↑1) ((u' - u + (v' - v)) * ↑1)
  simp only [coe_one, mul_one, add_sub_cancel] at this
  --> this : hm u' v' = hm u v + hm (u' - u) (v' - v) + … * hm (u + v) (u' - u + (v' - v))
  rw [this, add_assoc]
  --> ⊢ hm u v ≤ hm u v + (hm (u' - u) (v' - v) + ((v' - v) / (u' - u + (v' - v)) - v / (u + v)) ^ 2 * hm (u + v) (u' - u + (v' - v)))
  exact le_add_of_nonneg_right (by unfold hm; /-> ⊢ 0 ≤ (u' - u) * (v' - v) / (u' - u + (v' - v)) + … * ((u + v) * (u' - u + (v' - v)) / (u + v + (u' - u + (v' - v)))) -/ positivity)

end

theorem continuous_hm {X} [TopologicalSpace X] {f g : X → ℝ} (hf : Continuous f) (hg : Continuous g)
    (f0 : ∀ x, 0 ≤ f x) (g0 : ∀ x, 0 ≤ g x) : Continuous fun x => hm (f x) (g x) := by
  refine continuous_iff_continuousAt.2 fun x => ?_
  --> x : X  ⊢ ContinuousAt (fun x => hm (f x) (g x)) x
  rcases (f0 x).eq_or_lt with h | h
  --> h : 0 = f x
  · rw [ContinuousAt, ← h, zero_hm]
    --> ⊢ Filter.Tendsto (fun x => hm (f x) (g x)) (nhds x) (nhds 0)
    exact squeeze_zero (fun x => hm_nonneg (f0 x) (g0 x)) (fun x => hm_le (f0 x) (g0 x)) (hf.tendsto' _ _ h.symm)
  --> h : 0 < f x
  · exact .div (by fun_prop) (by fun_prop) (by linarith [g0 x])

def t0 (g : ℝ) : C(In, ℝ) := ⟨fun x => x.2.1 / (1 + exp g * x.1), by fun_prop (disch := intros; /-> x✝ : In  ⊢ 1 + rexp g * ↑x✝.1 ≠ 0 -/ positivity)⟩

def t1 (g : ℝ) : C(In, ℝ) := ⟨fun x => x.2.2 / (1 + exp g * x.1), by fun_prop (disch := intros; positivity)⟩

def t2 (a g : ℝ) : C(In, ℝ) := ⟨fun x => hm x.2.1 (exp a * x.2.2) / (1 + exp g * x.1), by
  --> ⊢ Continuous fun x => hm (↑x.2.1) (rexp a * ↑x.2.2) / (1 + rexp g * ↑x.1)
  refine (continuous_hm (by fun_prop) (by fun_prop) ?_ ?_).div (by fun_prop) ?_ <;> intro <;> positivity⟩

theorem t0_apply (g x) : t0 g x = x.2.1 / (1 + exp g * x.1) := rfl
theorem t1_apply (g x) : t1 g x = x.2.2 / (1 + exp g * x.1) := rfl
theorem t2_apply (a g x) : t2 a g x = hm x.2.1 (exp a * x.2.2) / (1 + exp g * x.1) := rfl

theorem t0_nonneg (g x) : 0 ≤ t0 g x := by rw [t0_apply]; /-> ⊢ 0 ≤ ↑x.2.1 / (1 + rexp g * ↑x.1) -/ positivity
theorem t1_nonneg (g x) : 0 ≤ t1 g x := by rw [t1_apply]; positivity
theorem t2_nonneg (a g x) : 0 ≤ t2 a g x := by rw [t2_apply, hm]; /-> ⊢ 0 ≤ ↑x.2.1 * (rexp a * ↑x.2.2) / (↑x.2.1 + rexp a * ↑x.2.2) / (1 + rexp g * ↑x.1) -/ positivity

theorem On.t2 {S V} (h : On S V) (a g) : 0 ≤ V (t2 a g) := h _ fun _ _ => t2_nonneg ..

def ex (u : ℝ) : ℝ≥0 := (exp u).toNNReal

@[simp, push_cast] theorem coe_ex (u) : (ex u : ℝ) = exp u := coe_toNNReal _ (exp_pos u).le

@[fun_prop] theorem continuous_ex : Continuous ex := by unfold ex; fun_prop

theorem ex_pos (u) : 0 < ex u := by simp [← coe_pos, exp_pos]

def ins (x : In) (c : Cty) : Cty :=
  ((c.1.1 * x.2.1, c.1.2.1 * x.2.1 + c.1.1 * x.2.2, c.1.2.2 * x.2.1 + c.1.2.1 * x.2.2),
    c.2.1 + x.1, c.2.2 + c.2.1 * x.1)

def step : Bool → C(St × In, St)
  | false => ⟨fun p => (ins p.2 p.1.1, p.1.2), by unfold ins; /-> ⊢ Continuous fun p => (((p.1.1.1.1 * p.2.2.1, p.1.1.1.2.1 * p.2.2.1 + p.1.1.1.1 * p.2.2.2, p.1.1.1.2.2 * p.2.2.1 + p.1.1.1.2.1 * p.2.2.2), p.1.1.2.1 + p.2.1, p.1.1.2.2 + p.1.1.2.1 * p.2.1), p.1.2) -/ fun_prop⟩
  | true => ⟨fun p => (p.1.1, ins p.2 p.1.2), by unfold ins; /-> ⊢ Continuous fun p => (p.1.1, (p.1.2.1.1 * p.2.2.1, p.1.2.1.2.1 * p.2.2.1 + p.1.2.1.1 * p.2.2.2, p.1.2.1.2.2 * p.2.2.1 + p.1.2.1.2.1 * p.2.2.2), p.1.2.2.1 + p.2.1, p.1.2.2.2 + p.1.2.2.1 * p.2.1) -/ fun_prop⟩

theorem step_comm (s t c x y) : step t (step s (c, x), y) = step s (step t (c, y), x) := by
  have (c : Cty) : ins y (ins x c) = ins x (ins y c) := by simp only [ins]; ring_nf
  cases s <;> cases t <;> simp [step, this]

def br (y : ℝ≥0) : In := (y, 1, y)

def un (c : St) : St := (((1, c.1.2), c.1.2), (1, c.2.2), c.2.2)

theorem un_step (s c x) : un (step s (c, x)) = step s (un c, br x.1) := by
  cases s <;> simp [un, step, ins, br]

/-- The weight of a city if `k` ports are used. -/
def wt (δ : ℝ≥0) (c : In) : ℕ → ℝ≥0
  | 0 => c.2.2 + δ * (c.2.1 + δ * c.1)
  | 1 => c.2.1 + δ * c.1
  | _ => c.1

/-- The weight of the star, given the bit of the root. -/
def zz (δ : ℝ≥0) (c : St) : Bool → ℝ≥0
  | false => wt δ c.1.1 0 * c.2.1.1 + c.1.1.1 * wt δ c.2.1 0
  | true => wt δ c.1.1 1 * c.2.1.1

/-- The same with one more used port, in city `s`. -/
def dz (δ : ℝ≥0) (c : St) : (s j : Bool) → ℝ≥0
  | false, j => wt δ c.1.1 (j.toNat + 1) * c.2.1.1
  | true, false => c.1.1.1 * wt δ c.2.1 1
  | true, true => 0

theorem zz_step (δ s c x j) : zz δ (step s (c, x)) j = zz δ c j * x.2.1 + dz δ c s j * x.2.2 := by
  cases s <;> cases j <;> simp [zz, dz, wt, step, ins] <;> ring

theorem dz_le (δ c s j) : δ * dz δ c s j ≤ zz δ c j := by
  rw [← coe_le_coe, ← sub_nonneg]
  --> ⊢ 0 ≤ ↑(zz δ c j) - ↑(δ * dz δ c s j)
  cases s <;> cases j <;> simp only [zz, dz, wt, Bool.toNat, cond] <;> push_cast <;> ring_nf <;> positivity

theorem zz_pos (B c j) : (0 : ℝ) < zz (ex B) (un c) j := by
  have := ex_pos B
  --> this : 0 < ex B
  cases j <;> simp only [zz, wt, un] <;> positivity

/-- The output, with softness `exp (-B)` on the uninformed side and `δ` on the informed side. -/
def outp (B : ℝ) (δ : ℝ≥0) : C(St, In) :=
  ⟨fun c => (zz (ex (-B)) (un c) false)⁻¹ • (zz (ex (-B)) (un c) true, zz δ c false, zz δ c true), by
    --> ⊢ Continuous fun c => (zz (ex (-B)) (un c) false)⁻¹ • (zz (ex (-B)) (un c) true, zz δ c false, zz δ c true)
    refine .fun_smul (.fun_inv₀ ?_ fun c => (coe_pos.1 (zz_pos ..)).ne') ?_ <;>
      simp only [zz, wt, un] <;> fun_prop⟩

def den (δ : ℝ≥0) (a : ℝ) (c : St) : ℝ := zz δ c false + exp a * zz δ c true

def den' (δ : ℝ≥0) (a : ℝ) (c : St) (s : Bool) : ℝ := dz δ c s false + exp a * dz δ c s true

theorem den_pos (B g c) : 0 < den (ex B) g (un c) := by
  have := zz_pos B c false; unfold den; /-> this : 0 < ↑(zz (ex B) (un c) false)  ⊢ 0 < ↑(zz (ex B) (un c) false) + rexp g * ↑(zz (ex B) (un c) true) -/ positivity

theorem den'_pos (B g c s) : 0 < den' (ex B) g (un c) s := by
  have := ex_pos B
  --> this : 0 < ex B
  cases s <;> simp only [den', dz, wt, un, Bool.toNat, cond] <;> positivity

theorem den'_le (B a c s) : den' (ex (-B)) a c s ≤ den (ex (-B)) a c * exp B := by
  have (j : Bool) := coe_le_coe.2 (dz_le (ex (-B)) c s j)
  --> this : ∀ (j : Bool), ↑(ex (-B) * dz (ex (-B)) c s j) ≤ ↑(zz (ex (-B)) c j)
  rw [den, den']
  --> ⊢ ↑(dz (ex (-B)) c s false) + rexp a * ↑(dz (ex (-B)) c s true) ≤ (↑(zz (ex (-B)) c false) + rexp a * ↑(zz (ex (-B)) c true)) * rexp B
  grw [← this, ← this]
  --> ⊢ … ≤ (↑(ex (-B) * dz (ex (-B)) c s false) + rexp a * ↑(ex (-B) * dz (ex (-B)) c s true)) * rexp B
  push_cast [exp_neg]
  --> ⊢ … ≤ ((rexp B)⁻¹ * ↑(dz (ex (-B)) c s false) + rexp a * ((rexp B)⁻¹ * ↑(dz (ex (-B)) c s true))) * rexp B
  exact le_of_eq (by field_simp)

theorem t2_outp (B δ a g c) :
    t2 a g (outp B δ c) = hm (zz δ c false) (exp a * zz δ c true) / den (ex (-B)) g (un c) := by
  have := zz_pos (-B) c false
  --> this : 0 < ↑(zz (ex (-B)) (un c) false)
  simp [t2_apply, outp, den, mul_left_comm (exp a), hm_mul]
  --> ⊢ (↑(zz (ex (-B)) (un c) false))⁻¹ * … / (1 + rexp g * ((↑(zz (ex (-B)) (un c) false))⁻¹ * ↑(zz (ex (-B)) (un c) true))) = hm (↑(zz δ c false)) (rexp a * ↑(zz δ c true)) / (↑(zz (ex (-B)) (un c) false) + rexp g * ↑(zz (ex (-B)) (un c) true))
  field_simp

theorem exists_ratio {u v B : ℝ} (hv : 0 < v) (h : v ≤ u * exp B) : ∃ a ≤ B, v = u * exp a := by
  have hu : 0 < u := pos_of_mul_pos_left (hv.trans_le h) (exp_pos B).le
  exact ⟨log (v / u), (log_le_iff_le_exp (by positivity)).2 ((div_le_iff₀' hu).2 h), by
    --> ⊢ v = u * rexp (log (v / u))
    rw [exp_log (by positivity)]; /-> ⊢ v = u * (v / u) -/ field_simp⟩

theorem kern_t2 (V : Mes In) {B δ a g a' g' c s k} (hg : den' (ex (-B)) g (un c) s = den (ex (-B)) g (un c) * exp g')
    (ha : ∀ p q, hm (den δ a c * p) (den' δ a c s * q) = k * hm p (exp a' * q)) :
    kern (step s) V (pull (outp B δ) (t2 a g)) c = (den (ex (-B)) g (un c))⁻¹ *
      (hm (zz δ c false) (exp a * zz δ c true) * V (t0 g') +
        hm (dz δ c s false) (exp a * dz δ c s true) * V (t1 g') +
        (exp a * dz δ c s true / den' δ a c s - exp a * zz δ c true / den δ a c) ^ 2 * k * V (t2 a' g')) := by
  have e (c : ℝ) (f) : c * V f = V (c • f) := (V.map_smul c f).symm
  simp only [e, ← map_add]
  --> ⊢ … = V ((den (ex (-B)) g (un c))⁻¹ • (… • t0 g' + … • t1 g' + (… * k) • t2 a' g'))
  refine kern_eq _ fun x => ?_
  --> x : In  ⊢ ((pull (outp B δ)) (t2 a g)) ((step s) (c, x)) = … x
  have : den (ex (-B)) g (un (step s (c, x))) = den (ex (-B)) g (un c) * (1 + exp g' * x.1) := by
    simp only [den, den', un_step, zz_step, br] at hg ⊢
    --> hg : ↑(dz (ex (-B)) (un c) s false) + rexp g * ↑(dz (ex (-B)) (un c) s true) = (↑(zz (ex (-B)) (un c) false) + rexp g * ↑(zz (ex (-B)) (un c) true)) * rexp g'
    --> ⊢ ↑(zz (ex (-B)) (un c) false * 1 + dz (ex (-B)) (un c) s false * x.1) + rexp g * ↑(zz (ex (-B)) (un c) true * 1 + dz (ex (-B)) (un c) s true * x.1) = (↑(zz (ex (-B)) (un c) false) + rexp g * ↑(zz (ex (-B)) (un c) true)) * (1 + rexp g' * ↑x.1)
    push_cast
    --> ⊢ ↑(zz (ex (-B)) (un c) false) * 1 + ↑(dz (ex (-B)) (un c) s false) * ↑x.1 + rexp g * (↑(zz (ex (-B)) (un c) true) * 1 + ↑(dz (ex (-B)) (un c) s true) * ↑x.1) = …
    linear_combination (x.1 : ℝ) * hg
  rw [pull_apply, t2_outp, this, zz_step, zz_step]
  --> ⊢ hm (↑(zz δ c false * x.2.1 + dz δ c s false * x.2.2)) (rexp a * ↑(zz δ c true * x.2.1 + dz δ c s true * x.2.2)) / (den (ex (-B)) g (un c) * (1 + rexp g' * ↑x.1)) = …
  push_cast
  --> ⊢ hm (↑(zz δ c false) * ↑x.2.1 + ↑(dz δ c s false) * ↑x.2.2) (rexp a * (↑(zz δ c true) * ↑x.2.1 + ↑(dz δ c s true) * ↑x.2.2)) / … = ((den (ex (-B)) g (un c))⁻¹ • (… • ⇑(t0 g') + … • ⇑(t1 g') + … • ⇑(t2 a' g'))) x
  rw [mul_add, ← mul_assoc, ← mul_assoc, hm_add, ← den, ← den', ha]
  --> ⊢ (… * ↑x.2.1 + … * ↑x.2.2 + … * (k * hm (↑x.2.1) (rexp a' * ↑x.2.2))) / (den (ex (-B)) g (un c) * (1 + rexp g' * ↑x.1)) = ((den (ex (-B)) g (un c))⁻¹ • (hm (↑(zz δ c false)) (rexp a * ↑(zz δ c true)) • ⇑(t0 g') + hm (↑(dz δ c s false)) (rexp a * ↑(dz δ c s true)) • ⇑(t1 g') + ((rexp a * ↑(dz δ c s true) / den' δ a c s - rexp a * ↑(zz δ c true) / den δ a c) ^ 2 * k) • ⇑(t2 a' g'))) x
  · simp [t0_apply, t1_apply, t2_apply, div_eq_mul_inv]; ring
  --> ⊢ 0 ≤ ↑(zz δ c false)
  all_goals positivity

def Le (V W : Mes In) : Prop := ∀ a g, V (t2 a g) ≤ W (t2 a g)

scoped infix:50 " ≼ " => Le

theorem Le.trans {U V W} (h : U ≼ V) (h' : V ≼ W) : U ≼ W := fun a g => (h a g).trans (h' a g)

structure Marg (B : ℝ) (V W : Mes In) : Prop where
  l0 : ∀ g ≤ B, V (t0 g) ≤ W (t0 g)
  l1 : ∀ g ≤ B, V (t1 g) ≤ W (t1 g)

theorem Marg.trans {B U V W} (h : Marg B U V) (h' : Marg B V W) : Marg B U W :=
  ⟨fun g hg => (h.1 g hg).trans (h'.1 g hg), fun g hg => (h.2 g hg).trans (h'.2 g hg)⟩

/-- `V` is below `W` on all the tests that a star can apply to an input. -/
structure Up (B B' : ℝ) (V W : Mes In) : Prop extends Marg B' V W where
  l2 : ∀ a ≤ B, ∀ g ≤ B', V (t2 a g) ≤ W (t2 a g)
  left : Pos V
  right : Pos W

theorem Up.kern_le {B B' V W} (h : Up B B' V W) (s a g) :
    kern (step s) V (pull (outp B' (ex (-B))) (t2 a g)) ≤
      kern (step s) W (pull (outp B' (ex (-B))) (t2 a g)) := ContinuousMap.le_def.2 fun c => by
  --> ⊢ ((kern (step s) V) ((pull (outp B' (ex (-B)))) (t2 a g))) c ≤ ((kern (step s) W) ((pull (outp B' (ex (-B)))) (t2 a g))) c
  obtain ⟨g', hg, e⟩ := exists_ratio (den'_pos _ g c s) (den'_le B' ..)
  --> g' : ℝ;  hg : g' ≤ B';  e : den' (ex (-B')) g (un c) s = den (ex (-B')) g (un c) * rexp g'
  obtain ⟨k, hk, a', ha, e'⟩ : ∃ k ≥ 0, ∃ a' ≤ B, ∀ p q,
      hm (den (ex (-B)) a c * p) (den' (ex (-B)) a c s * q) = k * hm p (exp a' * q) := by
    rcases (show 0 ≤ den' (ex (-B)) a c s by unfold den'; positivity).eq_or_lt with z | z
    --> z : 0 = den' (ex (-B)) a c s
    · exact ⟨0, le_rfl, B, le_rfl, by simp [← z]⟩
    --> z : 0 < den' (ex (-B)) a c s
    obtain ⟨a', ha, e⟩ := exists_ratio z (den'_le B ..)
    --> a' : ℝ;  ha : a' ≤ B;  e : den' (ex (-B)) a c s = den (ex (-B)) a c * rexp a'
    exact ⟨den (ex (-B)) a c, by unfold den; positivity, a', ha, by simp [e, mul_assoc, hm_mul]⟩
  rw [kern_t2 V e e', kern_t2 W e e']
  unfold hm den
  grw [h.l0 g' hg, h.l1 g' hg, h.l2 a' ha g' hg]

def gens : Set (C(St, ℝ) →L[ℝ] C(St, ℝ)) := {T | ∃ s V, kern (step s) V = T}

structure Ops where
  Op : Type
  [ring : CommRing Op]
  [alg : Algebra ℝ Op]
  act : Op →ₐ[ℝ] C(St, ℝ) →L[ℝ] C(St, ℝ)
  slot : Bool → Mes In →ₗ[ℝ] Op
  eq : ∀ s V g, act (slot s V) g = kern (step s) V g

opaque ops : Ops :=
  { Op := Algebra.adjoin ℝ gens
    ring := { (inferInstance : Ring (Algebra.adjoin ℝ gens)) with
      mul_comm := (Algebra.isMulCommutative_adjoin ℝ (s := gens) (by
        --> ⊢ ∀ x ∈ gens, ∀ y ∈ gens, x * y = y * x
        rintro _ ⟨s, V, rfl⟩ _ ⟨t, W, rfl⟩
        --> s : Bool;  V : Mes In;  t : Bool;  W : Mes In
        --> ⊢ kern (step s) V * kern (step t) W = kern (step t) W * kern (step s) V
        exact ContinuousLinearMap.ext (kern_comm (step_comm s t) V W))).1.1 }
    alg := (inferInstance : Algebra ℝ (Algebra.adjoin ℝ gens))
    act := (Algebra.adjoin ℝ gens).val
    slot s := ⟨⟨fun V => ⟨_, Algebra.subset_adjoin ⟨s, V, rfl⟩⟩, fun _ _ => rfl⟩, fun _ _ => rfl⟩
    eq _ _ _ := rfl }

def Op := ops.Op

instance opRing : CommRing Op := ops.ring

instance opAlg : Algebra ℝ Op := ops.alg

def act : Op →ₐ[ℝ] C(St, ℝ) →L[ℝ] C(St, ℝ) := ops.act

def slot : Bool → Mes In →ₗ[ℝ] Op := ops.slot

@[simp] theorem act_slot (s V g) : act (slot s V) g = kern (step s) V g := ops.eq ..

def Keeps (S : Set St) (P : Op) : Prop := ∀ g : C(St, ℝ), (∀ c ∈ S, 0 ≤ g c) → ∀ c ∈ S, 0 ≤ act P g c

variable {ι : Type*} {S : Set St} {P Q : Op} {V W : Mes In}

theorem Keeps.mul (h : Keeps S P) (h' : Keeps S Q) : Keeps S (P * Q) := fun g hg => by
  --> ⊢ ∀ c ∈ S, 0 ≤ ((act (P * Q)) g) c
  rw [map_mul]; /-> ⊢ ∀ c ∈ S, 0 ≤ ((act P * act Q) g) c -/ exact h _ (h' g hg)

theorem Keeps.add (h : Keeps S P) (h' : Keeps S Q) : Keeps S (P + Q) := fun g hg c hc => by
  --> ⊢ 0 ≤ ((act (P + Q)) g) c
  rw [map_add]; /-> ⊢ 0 ≤ ((act P + act Q) g) c -/ exact add_nonneg (h g hg c hc) (h' g hg c hc)

theorem Keeps.smul (h : Keeps S P) {r : ℝ} (hr : 0 ≤ r) : Keeps S (r • P) := fun g hg c hc => by
  --> ⊢ 0 ≤ ((act (r • P)) g) c
  rw [map_smul]; /-> ⊢ 0 ≤ ((r • act P) g) c -/ exact mul_nonneg hr (h g hg c hc)

theorem Keeps.prod {s : Finset ι} {P : ι → Op} (h : ∀ i, Keeps S (P i)) : Keeps S (∏ i ∈ s, P i) :=
  prod_induction _ _ (fun _ _ => Keeps.mul) (fun g hg => by rwa [map_one]) fun i _ => h i

theorem On.keeps (h : Pos V) (s) : Keeps .univ (slot s V) := fun g hg c _ => by
  --> ⊢ 0 ≤ ((act ((slot s) V)) g) c
  rw [act_slot]; /-> ⊢ 0 ≤ ((kern (step s) V) g) c -/ exact h _ fun _ _ => hg _ trivial

theorem Keeps.mono (h : Keeps .univ P) {f g} (H : f ≤ g) : act P f ≤ act P g := fun c => by
  --> ⊢ (fun f => f.toFun) ((act P) f) c ≤ (fun f => f.toFun) ((act P) g) c
  simpa using h (g - f) (fun c _ => sub_nonneg.2 (H c)) c trivial

theorem act_prod_le {P Q : ι → Op} (hP : ∀ i, Keeps .univ (P i)) (hQ : ∀ i, Keeps .univ (Q i)) {g}
    (h : ∀ i, act (P i) g ≤ act (Q i) g) (s : Finset ι) : act (∏ i ∈ s, P i) g ≤ act (∏ i ∈ s, Q i) g := by
  induction s using Finset.cons_induction with
  --> ⊢ (act (∏ i ∈ ∅, P i)) g ≤ (act (∏ i ∈ ∅, Q i)) g
  | empty => rfl
  | cons i s _ ih =>
    --> i : ι;  h✝ : i ∉ s;  ih : (act (∏ i ∈ s, P i)) g ≤ (act (∏ i ∈ s, Q i)) g
    --> ⊢ (act (∏ i ∈ cons i s h✝, P i)) g ≤ (act (∏ i ∈ cons i s h✝, Q i)) g
    rw [prod_cons, prod_cons]
    --> ⊢ (act (P i * ∏ x ∈ s, P x)) g ≤ (act (Q i * ∏ x ∈ s, Q x)) g
    calc _ ≤ act (P i * ∏ i ∈ s, Q i) g := by rw [map_mul, map_mul]; /-> ⊢ (act (P i) * act (∏ x ∈ s, P x)) g ≤ (act (P i) * act (∏ i ∈ s, Q i)) g -/ exact (hP i).mono ih
      _ ≤ _ := by rw [mul_comm, mul_comm (Q i), map_mul, map_mul]; /-> ⊢ (act (∏ i ∈ s, Q i) * act (P i)) g ≤ (act (∏ x ∈ s, Q x) * act (Q i)) g -/ exact (Keeps.prod hQ).mono (h i)

def cty0 : Cty := ((1, 0, 0), 0, 0)

def outOp (B : ℝ) (δ : ℝ≥0) : Op →ₗ[ℝ] Mes In :=
  ⟨⟨fun P => pt (cty0, cty0) ∘L act P ∘L pull (outp B δ), by simp⟩, by simp⟩

theorem outOp_apply (B δ P f) : outOp B δ P f = act P (pull (outp B δ) f) (cty0, cty0) := rfl

theorem Keeps.pos (h : Keeps .univ P) (B δ) : Pos (outOp B δ P) :=
  fun f H => h (pull _ f) (fun _ _ => H _ trivial) _ trivial

theorem Keeps.soft (h : Keeps .univ P) {B B' δ δ'} (hB : B' ≤ B) (hδ : δ' ≤ δ) : outOp B' δ' P ≼ outOp B δ P := by
  refine fun a g => h.mono (f := pull _ _) (g := pull _ _) (ContinuousMap.le_def.2 fun c => ?_) _
  --> a g : ℝ;  c : St  ⊢ ((pull (outp B' δ')) (t2 a g)) c ≤ ((pull (outp B δ)) (t2 a g)) c
  have {δ δ' c j} (h : δ' ≤ δ) : zz δ' c j ≤ zz δ c j := by cases j <;> simp only [zz, wt] <;> gcongr
  have h := den_pos (-B) g c
  --> h : 0 < den (ex (-B)) g (un c)
  simp only [pull_apply, t2_outp, den] at h ⊢
  --> h : 0 < ↑(zz (ex (-B)) (un c) false) + rexp g * ↑(zz (ex (-B)) (un c) true)
  --> ⊢ hm (↑(zz δ' c false)) (rexp a * ↑(zz δ' c true)) / (↑(zz (ex (-B')) (un c) false) + rexp g * ↑(zz (ex (-B')) (un c) true)) ≤ hm (↑(zz δ c false)) (rexp a * ↑(zz δ c true)) / (↑(zz (ex (-B)) (un c) false) + rexp g * ↑(zz (ex (-B)) (un c) true))
  gcongr hm ?_ (_ * ?_) / (?_ + _ * ?_)
  --> ⊢ 0 ≤ hm (↑(zz δ c false)) (rexp a * ↑(zz δ c true))
  · unfold hm; /-> ⊢ 0 ≤ ↑(zz δ c false) * (rexp a * ↑(zz δ c true)) / (↑(zz δ c false) + rexp a * ↑(zz δ c true)) -/ positivity
  --> ⊢ ↑(zz δ' c false) ≤ ↑(zz δ c false)
  all_goals exact this (by first | exact hδ | simpa [← coe_le_coe])

variable {m n : ℕ}

def slots (V : Fin m ⊕ Fin n → Mes In) : Op := ∏ i, slot i.isRight (V i)

def pw (m n : ℕ) (V : Mes In) : Op := slots fun _ : Fin m ⊕ Fin n => V

theorem pw_eq : pw m n V = slot false V ^ m * slot true V ^ n := by simp [pw, slots]

theorem slots_sum [Fintype ι] (w : Fin m ⊕ Fin n → ι → ℝ) (A : ι → Mes In) :
    slots (fun i => ∑ j, w i j • A j) = ∑ l : _ → ι, (∏ i, w i (l i)) • slots fun i => A (l i) := by
  simp only [slots, map_sum, map_smul, Fintype.prod_sum, prod_smul]

theorem keeps_slots {V : Fin m ⊕ Fin n → Mes In} (h : ∀ i, Pos (V i)) : Keeps .univ (slots V) :=
  .prod fun i => (h i).keeps _

theorem On.keeps_pw (h : Pos V) : Keeps .univ (pw m n V) := keeps_slots fun _ => h

theorem slots_le {B B'} {V W : Fin m ⊕ Fin n → Mes In} (h : ∀ i, Up B B' (V i) (W i)) (a g) :
    act (slots V) (pull (outp B' (ex (-B))) (t2 a g)) ≤ act (slots W) (pull (outp B' (ex (-B))) (t2 a g)) :=
  act_prod_le (fun i => (h i).left.keeps _) (fun i => (h i).right.keeps _)
    (fun i => by simpa using (h i).kern_le _ a g) _

theorem hard_le {B B'} {V W : Fin m ⊕ Fin n → Mes In} (h : ∀ i, Up B B' (V i) (W i)) (hB : B' ≤ B) :
    outOp B' 0 (slots V) ≼ outOp B (ex (-B)) (slots W) :=
  ((keeps_slots fun i => (h i).left).soft le_rfl bot_le).trans <|
    .trans (V := outOp B' (ex (-B)) (slots W)) (fun a g => slots_le h a g _)
      ((keeps_slots fun i => (h i).right).soft hB le_rfl)

def mulIn : C(In × In, In) := ⟨_, continuous_mul⟩

/-- The law of the product. -/
def conv : Mes In →ₗ[ℝ] Mes In →ₗ[ℝ] Mes In :=
  .mk₂ ℝ (fun K V => K ∘L kern mulIn V) (by simp) (by simp)
    (fun K V W => K.comp_add (kern _ V) (kern _ W)) fun c K V => K.comp_smul c (kern _ V)

theorem conv_apply (f) : conv V W f = V (kern mulIn W f) := rfl

theorem On.conv (h : Pos V) (h' : Pos W) : Pos (conv V W) := fun _ H => h _ fun _ _ => h' _ fun _ _ => H _ trivial

theorem conv_comm (V W) : conv V W = conv W V := by
  ext f
  --> f : C(In, ℝ)  ⊢ ((conv V) W) f = ((conv W) V) f
  refine (fubini V W (f.comp mulIn)).trans (congrArg W ?_)
  --> ⊢ (kern ContinuousMap.prodSwap V) (f.comp mulIn) = ↑(kern mulIn V) f
  ext x
  --> x : In  ⊢ ((kern ContinuousMap.prodSwap V) (f.comp mulIn)) x = (↑(kern mulIn V) f) x
  exact kern_eq ((f.comp mulIn).curry x) fun y => congrArg f (mul_comm y x)

theorem t2_mul (a g u v w x) : t2 a g ((ex u, ex v, ex w) * x) = exp v * t2 (a + w - v) (g + u) x := by
  rw [t2_apply, t2_apply, ← mul_div_assoc, ← hm_mul]
  --> ⊢ hm (↑((ex u, ex v, ex w) * x).2.1) (rexp a * ↑((ex u, ex v, ex w) * x).2.2) / (1 + rexp g * ↑((ex u, ex v, ex w) * x).1) = hm (rexp v * ↑x.2.1) (rexp v * (rexp (a + w - v) * ↑x.2.2)) / (1 + rexp (g + u) * ↑x.1)
  simp [exp_add, exp_sub]
  --> ⊢ hm (rexp v * ↑x.2.1) (rexp a * (rexp w * ↑x.2.2)) / (1 + rexp g * (rexp u * ↑x.1)) = hm (rexp v * ↑x.2.1) (rexp v * (rexp a * rexp w / rexp v * ↑x.2.2)) / (1 + rexp g * rexp u * ↑x.1)
  field_simp

theorem Le.conv_left {K} (h : V ≼ W) (hK : Pos K) : conv K V ≼ conv K W := by
  have d : DenseRange ex := (dense_compl_singleton 0).mono fun x hx =>
    ⟨log x, NNReal.eq (by rw [coe_ex, exp_log (coe_pos.2 (pos_of_ne_zero hx))])⟩
  refine fun a g => hK.mono fun k _ => (d.prodMap (d.prodMap d)).induction_on k
    (isClosed_le (by fun_prop) (by fun_prop)) fun ⟨u, v, w⟩ => ?_
  --> a g : ℝ;  k : In;  x✝¹ : k ∈ Set.univ;  x✝ : ℝ × ℝ × ℝ;  u v w : ℝ
  --> ⊢ (↑(kern mulIn V) (t2 a g)) (Prod.map ex (Prod.map ex ex) (u, v, w)) ≤ (↑(kern mulIn W) (t2 a g)) (Prod.map ex (Prod.map ex ex) (u, v, w))
  have e (V) := kern_eq (V := V) (F := mulIn) (exp v • t2 (a + w - v) (g + u)) (t2_mul a g u v w)
  --> e : ∀ (V : Mes In), ((kern mulIn V) (t2 a g)) (ex u, ex v, ex w) = V (rexp v • t2 (a + w - v) (g + u))
  refine (e V).trans_le ((e W).ge.trans' ?_)
  --> ⊢ V (rexp v • t2 (a + w - v) (g + u)) ≤ W (rexp v • t2 (a + w - v) (g + u))
  rw [map_smul, map_smul]
  --> ⊢ rexp v • V (t2 (a + w - v) (g + u)) ≤ rexp v • W (t2 (a + w - v) (g + u))
  grw [h _ _]

theorem Le.conv_right {K} (h : V ≼ W) (hK : Pos K) : conv V K ≼ conv W K := by
  simpa only [conv_comm K] using h.conv_left hK

end

end GT.Ord

end

section -- Rep.Defs


/-! The soft problem: any set of short roads is allowed, and each defect has scaled cost `lam`. -/

namespace GT
open Problem MeasureTheory Finset

noncomputable section

variable {n : ℕ} {M : Finset (Sym2 (City n))} {L lam : ℝ} {w : Costs n}

/-- Distance of the degrees `a`, `b` of a country's two cities from `(2, 0)` or `(0, 2)`. -/
def miss (a b : ℕ) : ℕ := min (a.dist 2 + b) (a + b.dist 2)

def defect (M : Finset (Sym2 (City n))) : ℕ := ∑ i, miss (deg M (i, false)) (deg M (i, true))

def softCost (lam : ℝ) (w : Costs n) (M : Finset (Sym2 (City n))) : ℝ :=
  ∑ e ∈ M, (w e : ℝ) + lam / (2 * n) * defect M

def softLeast (L lam : ℝ) (w : Costs n) : ℝ :=
  ⨅ M : {M : Finset (Sym2 (City n)) // ∀ e ∈ M, 2 * n * (w e : ℝ) ≤ L}, softCost lam w M.1

def meanSoft (L lam : ℝ) (n : ℕ) : ℝ := ∫ w : Costs n, softLeast L lam w

theorem softLeast_le (hM : ∀ e ∈ M, 2 * n * (w e : ℝ) ≤ L) :
    softLeast L lam w ≤ softCost lam w M :=
  ciInf_le_of_le (Set.finite_range _).bddBelow ⟨M, hM⟩ le_rfl

theorem exists_softLeast (L lam : ℝ) (w : Costs n) : ∃ M : Finset (Sym2 (City n)),
    (∀ e ∈ M, 2 * n * (w e : ℝ) ≤ L) ∧ softLeast L lam w = softCost lam w M := by
  let ι := {M : Finset (Sym2 (City n)) // ∀ e ∈ M, 2 * n * (w e : ℝ) ≤ L}
  have : Nonempty ι := ⟨⟨∅, by simp⟩⟩
  obtain ⟨M, h⟩ := exists_eq_ciInf_of_finite (f := fun M : ι => softCost lam w M.1)
  --> M : ι;  h : softCost lam w ↑M = ⨅ i, softCost lam w ↑i
  exact ⟨M, M.2, h.symm⟩

theorem softLeast_nonneg (h : 0 ≤ lam) : 0 ≤ softLeast L lam w :=
  Real.iInf_nonneg fun _ => add_nonneg (sum_nonneg fun e _ => (w e).2.1) (by positivity)

theorem continuous_softCost (M : Finset (Sym2 (City n))) :
    Continuous fun w => softCost lam w M := by
  unfold softCost
  --> ⊢ Continuous fun w => ∑ e ∈ M, ↑(w e) + lam / (2 * ↑n) * ↑(defect M)
  fun_prop

theorem measurable_softLeast : Measurable (softLeast L lam : Costs n → ℝ) := by
  refine measurable_of_Iio fun a => ?_
  --> a : ℝ  ⊢ MeasurableSet (softLeast L lam ⁻¹' Set.Iio a)
  have : softLeast L lam ⁻¹' Set.Iio a = ⋃ M : Finset (Sym2 (City n)),
      (⋂ e ∈ M, {w : Costs n | 2 * n * (w e : ℝ) ≤ L}) ∩ {w | softCost lam w M < a} := by
    ext w
    --> w : Costs n
    --> ⊢ w ∈ softLeast L lam ⁻¹' Set.Iio a ↔ w ∈ ⋃ M, (⋂ e ∈ M, {w | 2 * ↑n * ↑(w e) ≤ L}) ∩ {w | softCost lam w M < a}
    simp only [Set.mem_iUnion, Set.mem_inter_iff, Set.mem_iInter]
    --> ⊢ w ∈ softLeast L lam ⁻¹' Set.Iio a ↔ ∃ i, (∀ i_1 ∈ i, w ∈ {w | 2 * ↑n * ↑(w i_1) ≤ L}) ∧ w ∈ {w | softCost lam w i < a}
    exact ⟨fun h => (exists_softLeast L lam w).imp fun M hM => ⟨hM.1, hM.2.ge.trans_lt h⟩,
      fun ⟨M, hM, h⟩ => (softLeast_le hM).trans_lt h⟩
  rw [this]
  --> ⊢ MeasurableSet (⋃ M, (⋂ e ∈ M, {w | 2 * ↑n * ↑(w e) ≤ L}) ∩ {w | softCost lam w M < a})
  exact .iUnion fun M => .inter
    (M.measurableSet_biInter fun e _ => measurableSet_le (by fun_prop) measurable_const)
    (measurableSet_lt (continuous_softCost M).measurable measurable_const)

theorem memLp_softLeast {p : ENNReal} : MemLp (softLeast L lam : Costs n → ℝ) p := by
  refine (memLp_finsetSum univ fun M _ =>
    (continuous_softCost (lam := lam) M).abs.memLp_of_hasCompactSupport (.of_compactSpace _)).mono'
    measurable_softLeast.aestronglyMeasurable (ae_of_all _ fun w => ?_)
  --> w : Costs n  ⊢ ‖softLeast L lam w‖ ≤ ∑ i, |softCost lam w i|
  obtain ⟨M, -, h⟩ := exists_softLeast L lam w
  --> M : Finset (Sym2 (City n));  h : softLeast L lam w = softCost lam w M
  rw [h]
  --> ⊢ ‖softCost lam w M‖ ≤ ∑ i, |softCost lam w i|
  exact single_le_sum (fun M _ => abs_nonneg (softCost lam w M)) (mem_univ M)

theorem integrable_softLeast : Integrable (softLeast L lam : Costs n → ℝ) :=
  memLp_one_iff_integrable.1 memLp_softLeast

theorem deg_insert {e : Sym2 (City n)} (h : e ∉ M) (c : City n) :
    deg (insert e M) c = deg M c + if c ∈ e then 1 else 0 := by
  simp only [deg, card_filter, sum_insert h, add_comm]

/-- The degree of `c` in a tour with picks `p`. -/
def quota (p : Fin n → Bool) (c : City n) : ℕ := if c.2 = p c.1 then 2 else 0

/-- The defect for given picks; `defect` is its minimum. -/
def defectAt (p : Fin n → Bool) (M : Finset (Sym2 (City n))) : ℕ := ∑ c, (deg M c).dist (quota p c)

theorem defect_le (p : Fin n → Bool) (M : Finset (Sym2 (City n))) : defect M ≤ defectAt p M := by
  rw [defectAt, Fintype.sum_prod_type]
  --> ⊢ defect M ≤ ∑ x, ∑ y, (deg M (x, y)).dist (quota p (x, y))
  refine sum_le_sum fun i _ => ?_
  --> i : Fin n;  x✝ : i ∈ univ
  --> ⊢ miss (deg M (i, false)) (deg M (i, true)) ≤ ∑ y, (deg M (i, y)).dist (quota p (i, y))
  cases h : p i <;> simp [quota, h, miss, Nat.dist_zero_right, add_comm]

theorem exists_defect (M : Finset (Sym2 (City n))) : ∃ p, defect M = defectAt p M := by
  have (i : Fin n) : ∃ p, miss (deg M (i, false)) (deg M (i, true)) =
      ∑ b, (deg M (i, b)).dist (if b = p then 2 else 0) := by
    simp [miss, Nat.dist]
    --> ⊢ min (deg M (i, false) - 2 + (2 - deg M (i, false)) + deg M (i, true)) (deg M (i, false) + (deg M (i, true) - 2 + (2 - deg M (i, true)))) = deg M (i, true) + (deg M (i, false) - 2 + (2 - deg M (i, false))) ∨ min (deg M (i, false) - 2 + (2 - deg M (i, false)) + deg M (i, true)) (deg M (i, false) + (deg M (i, true) - 2 + (2 - deg M (i, true)))) = deg M (i, true) - 2 + (2 - deg M (i, true)) + deg M (i, false)
    omega
  choose p hp using this
  --> p : Fin n → Bool
  --> hp : ∀ (i : Fin n), miss (deg M (i, false)) (deg M (i, true)) = ∑ b, (deg M (i, b)).dist (if b = p i then 2 else 0)
  exact ⟨p, by rw [defectAt, Fintype.sum_prod_type]; /-> ⊢ defect M = ∑ x, ∑ y, (deg M (x, y)).dist (quota p (x, y)) -/ exact sum_congr rfl fun i _ => hp i⟩

theorem sum_mem_road (e : Sym2 (City n)) :
    ∑ c, (if c ∈ e then 1 else 0) = if e.IsDiag then 1 else 2 := by
  rw [← card_filter, ← Sym2.card_toFinset]
  --> ⊢ #{i | i ∈ e} = #e.toFinset
  congr 1
  --> ⊢ {i | i ∈ e} = e.toFinset
  ext c
  --> c : City n  ⊢ c ∈ {i | i ∈ e} ↔ c ∈ e.toFinset
  simp

theorem defectAt_insert (p : Fin n → Bool) (e : Sym2 (City n)) (M : Finset (Sym2 (City n))) :
    defectAt p (insert e M) ≤ defectAt p M + 2 ∧ defectAt p M ≤ defectAt p (insert e M) + 2 := by
  by_cases h : e ∈ M
  --> h : e ∈ M
  · simp [h]
  --> h : e ∉ M
  have : ∑ c, (if c ∈ e then 1 else 0) ≤ 2 := by rw [sum_mem_road]; /-> ⊢ (if e.IsDiag then 1 else 2) ≤ 2 -/ split_ifs <;> omega
  constructor <;>
  · grw [← this, defectAt, defectAt, ← sum_add_distrib]
    exact sum_le_sum fun c _ => by simp only [deg_insert h, Nat.dist]; omega

theorem defect_insert_le (e : Sym2 (City n)) (M : Finset (Sym2 (City n))) :
    defect (insert e M) ≤ defect M + 2 :=
  (exists_defect M).elim fun p h => h ▸ (defect_le p _).trans (defectAt_insert p e M).1

theorem defect_le_insert (e : Sym2 (City n)) (M : Finset (Sym2 (City n))) :
    defect M ≤ defect (insert e M) + 2 :=
  (exists_defect (insert e M)).elim fun p h => h ▸ (defect_le p _).trans (defectAt_insert p e M).2

theorem exists_trim (p : Fin n → Bool) (M : Finset (Sym2 (City n))) :
    ∃ N ⊆ M, (∀ e ∈ N, ¬ e.IsDiag) ∧ (∀ c, deg N c ≤ quota p c) ∧
      defectAt p N ≤ defectAt p M + 2 * #{e ∈ M | e.IsDiag} := by
  induction M using Finset.strongInduction with | _ M ih
  --> ih : ∀ t ⊂ M, ∃ N ⊆ t, (∀ e ∈ N, ¬e.IsDiag) ∧ (∀ (c : City n), deg N c ≤ quota p c) ∧ defectAt p N ≤ defectAt p t + 2 * #({e ∈ t | e.IsDiag})
  by_cases H : (∀ e ∈ M, ¬ e.IsDiag) ∧ ∀ c, deg M c ≤ quota p c
  --> H : (∀ e ∈ M, ¬e.IsDiag) ∧ ∀ (c : City n), deg M c ≤ quota p c
  · exact ⟨M, subset_rfl, H.1, H.2, le_self_add⟩
  --> H : ¬((∀ e ∈ M, ¬e.IsDiag) ∧ ∀ (c : City n), deg M c ≤ quota p c)
  suffices ∃ e ∈ M, defectAt p (M.erase e) ≤ defectAt p M + 2 * if e.IsDiag then 1 else 0 by
    --> this : ∃ e ∈ M, defectAt p (M.erase e) ≤ defectAt p M + 2 * if e.IsDiag then 1 else 0
    obtain ⟨e, he, h⟩ := this
    --> e : Sym2 (City n);  he : e ∈ M
    --> h : defectAt p (M.erase e) ≤ defectAt p M + 2 * if e.IsDiag then 1 else 0
    obtain ⟨N, h1, h2, h3, h4⟩ := ih _ (erase_ssubset he)
    --> N : Finset (Sym2 (City n));  h1 : N ⊆ M.erase e;  h2 : ∀ e ∈ N, ¬e.IsDiag
    --> h3 : ∀ (c : City n), deg N c ≤ quota p c
    --> h4 : defectAt p N ≤ defectAt p (M.erase e) + 2 * #({e ∈ M.erase e | e.IsDiag})
    refine ⟨N, h1.trans (erase_subset _ _), h2, h3, ?_⟩
    --> ⊢ defectAt p N ≤ defectAt p M + 2 * #({e ∈ M | e.IsDiag})
    rw [card_filter] at h4 ⊢
    --> h4 : defectAt p N ≤ defectAt p (M.erase e) + 2 * ∑ i ∈ M.erase e, if i.IsDiag then 1 else 0
    --> ⊢ defectAt p N ≤ defectAt p M + 2 * ∑ i ∈ M, if i.IsDiag then 1 else 0
    rw [← add_sum_erase _ _ he]
    --> ⊢ defectAt p N ≤ defectAt p M + 2 * ((if e.IsDiag then 1 else 0) + ∑ x ∈ M.erase e, if x.IsDiag then 1 else 0)
    omega
  rcases not_and_or.1 H with H | H <;> push Not at H
  --> H : ∃ e ∈ M, e.IsDiag
  · obtain ⟨e, he, h⟩ := H
    --> H : ¬((∀ e ∈ M, ¬e.IsDiag) ∧ ∀ (c : City n), deg M c ≤ quota p c);  e : Sym2 (City n);  he : e ∈ M
    --> h : e.IsDiag
    exact ⟨e, he, by simpa [he, h] using (defectAt_insert p e (M.erase e)).2⟩
  --> H : ∃ c, quota p c < deg M c
  obtain ⟨v, hv⟩ := H
  --> H : ¬((∀ e ∈ M, ¬e.IsDiag) ∧ ∀ (c : City n), deg M c ≤ quota p c);  v : City n
  --> hv : quota p v < deg M v
  obtain ⟨e, he⟩ := card_pos.1 (Nat.zero_lt_of_lt hv)
  --> e : Sym2 (City n);  he : e ∈ {x ∈ M | v ∈ x}
  obtain ⟨he, hve⟩ := mem_filter.1 he
  --> he : e ∈ M;  hve : v ∈ e
  have : ∑ c, ((deg (M.erase e) c).dist (quota p c) + if c = v then 2 else 0) ≤
      ∑ c, ((deg M c).dist (quota p c) + if c ∈ e then 1 else 0) := sum_le_sum fun c _ => by
    --> c : City n;  x✝ : c ∈ univ
    --> ⊢ ((deg (M.erase e) c).dist (quota p c) + if c = v then 2 else 0) ≤ (deg M c).dist (quota p c) + if c ∈ e then 1 else 0
    have := deg_insert (notMem_erase e M) c
    --> this : deg (insert e (M.erase e)) c = deg (M.erase e) c + if c ∈ e then 1 else 0
    rw [insert_erase he] at this
    --> this : deg M c = deg (M.erase e) c + if c ∈ e then 1 else 0
    unfold Nat.dist
    --> ⊢ (deg (M.erase e) c - quota p c + (quota p c - deg (M.erase e) c) + if c = v then 2 else 0) ≤ deg M c - quota p c + (quota p c - deg M c) + if c ∈ e then 1 else 0
    by_cases hc : c = v
    --> hc : c = v
    · simp only [hc, hve, if_true] at this ⊢
      --> this : deg M v = deg (M.erase e) v + 1
      --> ⊢ deg (M.erase e) v - quota p v + (quota p v - deg (M.erase e) v) + 2 ≤ deg M v - quota p v + (quota p v - deg M v) + 1
      omega
    --> hc : ¬c = v
    · rw [if_neg hc]
      --> ⊢ deg (M.erase e) c - quota p c + (quota p c - deg (M.erase e) c) + 0 ≤ deg M c - quota p c + (quota p c - deg M c) + if c ∈ e then 1 else 0
      omega
  rw [sum_add_distrib, sum_add_distrib, sum_mem_road, Fintype.sum_ite_eq'] at this
  --> this : ∑ x, (deg (M.erase e) x).dist (quota p x) + 2 ≤ ∑ x, (deg M x).dist (quota p x) + if e.IsDiag then 1 else 2
  exact ⟨e, he, by unfold defectAt; /-> ⊢ ∑ c, (deg (M.erase e) c).dist (quota p c) ≤ ∑ c, (deg M c).dist (quota p c) + 2 * if e.IsDiag then 1 else 0 -/ split_ifs at this <;> omega⟩

theorem sum_quota (p : Fin n → Bool) : ∑ c, quota p c = 2 * n := by
  simp [quota, Fintype.sum_prod_type, mul_comm]

theorem feasible_of_quota {p : Fin n → Bool} (hd : ∀ e ∈ M, ¬ e.IsDiag)
    (h : ∀ c, deg M c ≤ quota p c) : Feasible M :=
  feasible_of_pick p (fun e he c hc => by_contra fun hp =>
      deg_eq_zero_iff.1 (Nat.le_zero.1 ((h c).trans_eq (if_neg hp))) e he hc)
    hd fun c => (h c).trans (by unfold quota; /-> ⊢ (if c.2 = p c.1 then 2 else 0) ≤ 2 -/ split_ifs <;> omega)

end

end GT

end

section -- Gen2.Eng.Lift


/-! Made by tools/eng/lift.py. -/

namespace GT.Eng
open Numerics

noncomputable def Epiece_far (u : ℕ) (x : ℝ) (i : ℕ) : ℝ := (((|(x - (Ex u i))|) + ((1 : ℝ) / (1024 : ℝ))))
noncomputable def Epiece_rest (u : ℕ) (x : ℝ) : ℝ := ((∏ i ∈ Finset.range ((En u) - (1 : ℕ)), (Epiece_far u x (i + (1 : ℕ)))))
noncomputable def Epiece_ (u : ℕ) (x : ℝ) : ℕ := ((if (((max (Elim u (0 : ℕ)) (Elim u (1 : ℕ))) < (x - ((1 : ℝ) / (1024 : ℝ)))) ∨ (((x + ((1 : ℝ) / (1024 : ℝ))) < (min (Elim u (0 : ℕ)) (Elim u (1 : ℕ)))) ∨ ((((|((x - ((1 : ℝ) / (1024 : ℝ))) - (Ex u (0 : ℕ)))|) * (Epiece_rest u x)) ≤ (Eomega u (x - ((1 : ℝ) / (1024 : ℝ))))) ∧ ((((|((x + ((1 : ℝ) / (1024 : ℝ))) - (Ex u (0 : ℕ)))|) * (Epiece_rest u x)) ≤ (Eomega u (x + ((1 : ℝ) / (1024 : ℝ))))) ∧ (((Emax (0 : ℕ)) ≤ u) ∨ ((∑ i ∈ Finset.range (En u), ((((Epiece_rest u x) * (Epiece_far u x (0 : ℕ))) / (Epiece_far u x i)) / (Egaps u i))) ≤ (8 : ℝ))))))) then (1 : ℕ) else (0 : ℕ)))
theorem Epiece_eq : Epiece = Epiece_ := by run_tac lift ``Epiece

noncomputable def Ecover_errg (s : ℕ) (j : ℕ) (S0 : ℝ) (S1 : ℝ) : ℝ := ((Edent (Erule s (j + (1 : ℕ))) (0 : ℝ) (0 : ℝ) (0 : ℝ) (0 : ℝ) (1 : ℝ) (Eknot s j) (Eknot s (j + (1 : ℕ))) S0 S1))
noncomputable def Ecover_errS (s : ℕ) (j : ℕ) (S0 : ℝ) (S1 : ℝ) : ℝ := (((8 : ℝ) * (Ebump (1 : ℕ) (1 : ℝ) (0 : ℝ) (0 : ℝ) (0 : ℝ) (0 : ℝ) (0 : ℝ) (1 : ℝ) (Eknot s j) (Eknot s (j + (1 : ℕ))) S0 S1)))
noncomputable def Ecover_value (s : ℕ) (j : ℕ) (S0 : ℝ) (S1 : ℝ) (i : ℕ) (l : ℕ) : ℝ := (((Real.exp (-((Eat (Eknot s j) (Eknot s (j + (1 : ℕ))) (Ex (Erule s (j + (1 : ℕ))) i)) * (Eat S0 S1 (Ex (1 : ℕ) l))))) - (Ecover_errg s j S0 S1)))
noncomputable def Ecover_bell (s : ℕ) (j : ℕ) (S0 : ℝ) (S1 : ℝ) (i : ℕ) (l : ℕ) : ℝ := ((Ebell s ((Elo s (1 : ℕ) j) + i) (Eat S0 S1 (Ex (1 : ℕ) l))))
noncomputable def Ecover_rem (s : ℕ) (j : ℕ) (S0 : ℝ) (S1 : ℝ) (i : ℕ) : ℝ := ((Ebump (1 : ℕ) (1 : ℝ) (0 : ℝ) (0 : ℝ) (0 : ℝ) (Eshape s ((Elo s (1 : ℕ) j) + i) (2 : ℕ)) (0 : ℝ) (1 : ℝ) (Eshape s ((Elo s (1 : ℕ) j) + i) (0 : ℕ)) (Eshape s ((Elo s (1 : ℕ) j) + i) (0 : ℕ)) S0 S1))
noncomputable def Ecover_room (s : ℕ) (j : ℕ) (S1 : ℝ) : ℝ := (((Eleak s j) * (Eker ((Eknot s (j + (1 : ℕ))) * S1))))
noncomputable def Ecover_gap (s : ℕ) (j : ℕ) (S0 : ℝ) (S1 : ℝ) (b : ℕ) (l : ℕ) : ℝ := (((∑ i ∈ Finset.range (Elen s (1 : ℕ) j), ((Emix s j b i) * (Ecover_bell s j S0 S1 i l))) - (∑ i ∈ Finset.range (En (Erule s (j + (1 : ℕ)))), ((Ebeta (Erule s (j + (1 : ℕ))) b i) * (Ecover_value s j S0 S1 i l)))))
noncomputable def Ecover_err (s : ℕ) (j : ℕ) (S0 : ℝ) (S1 : ℝ) (b : ℕ) : ℝ := (((∑ i ∈ Finset.range (Elen s (1 : ℕ) j), ((Emix s j b i) * (Ecover_rem s j S0 S1 i))) + (Ecover_errS s j S0 S1)))
noncomputable def Ecover_line (s : ℕ) (j : ℕ) (S0 : ℝ) (S1 : ℝ) (b : ℕ) : ℕ := ((if (∀ a : ℕ, a < ((Em (1 : ℕ)) + (1 : ℕ)) → (((∑ l ∈ Finset.range (En (1 : ℕ)), ((Ebeta (1 : ℕ) a l) * (Ecover_gap s j S0 S1 b l))) + ((Ecover_err s j S0 S1 b) * (Eerr (1 : ℕ) a))) ≤ (Ecover_room s j S1))) then (1 : ℕ) else (0 : ℕ)))
noncomputable def Ecover_cell (s : ℕ) (j : ℕ) (S0 : ℝ) (S1 : ℝ) : ℕ := ((if (((0 : ℝ) ≤ S0) ∧ (∀ b : ℕ, b < ((Em (Erule s (j + (1 : ℕ)))) + (1 : ℕ)) → ((Ecover_line s j S0 S1 b) = (1 : ℕ)))) then (1 : ℕ) else (0 : ℕ)))
noncomputable def Ecover_at (s : ℕ) (j : ℕ) (c : ℕ) : ℝ := ((((((1.3 : ℝ) ^ c) - (1 : ℝ)) * (4 : ℝ)) / (Eknot s (j + (1 : ℕ)))))
noncomputable def Ecover_rest (s : ℕ) (j : ℕ) (G : ℕ) (i : ℕ) : ℝ := ((((max ((Eamp s G (Erow s ((Elo s (1 : ℕ) j) + i)) (0 : ℕ)) - (Eamp s G (j + (1 : ℕ)) (0 : ℕ))) (0 : ℝ)) * (Elift s j ((Elo s (1 : ℕ) j) + i) (0 : ℕ))) + ((Eamp s G (Erow s ((Elo s (1 : ℕ) j) + i)) (1 : ℕ)) * (Elift s j ((Elo s (1 : ℕ) j) + i) (1 : ℕ)))))
noncomputable def Ecover_group (s : ℕ) (j : ℕ) (G : ℕ) : ℕ := ((if (∀ b : ℕ, b < ((Em (Erule s (j + (1 : ℕ)))) + (1 : ℕ)) → ((∑ i ∈ Finset.range (Elen s (1 : ℕ) j), ((Emix s j b i) * (Ecover_rest s j G i))) ≤ ((Eamp s G (j + (1 : ℕ)) (1 : ℕ)) - ((Eamp s G (j + (1 : ℕ)) (0 : ℕ)) * (Eleak s j))))) then (1 : ℕ) else (0 : ℕ)))
noncomputable def Ecover_ (s : ℕ) (j : ℕ) : ℕ := ((if ((∀ G : ℕ, G < (Esize s (1 : ℕ)) → ((Ecover_group s j G) = (1 : ℕ))) ∧ (((1 : ℕ) < (Emax (0 : ℕ))) ∧ (((1 : ℕ) < (En (1 : ℕ))) ∧ (((0 : ℝ) ≤ (Eleak s j)) ∧ ((∀ c : ℕ, c < (11 : ℕ) → ((Ecover_cell s j (Ecover_at s j c) (Ecover_at s j (c + (1 : ℕ)))) = (1 : ℕ))) ∧ ((∀ i : ℕ, i < (Elen s (1 : ℕ) j) → (((3 : ℝ) / (Ecover_at s j (11 : ℕ))) ≤ (Eshape s ((Elo s (1 : ℕ) j) + i) (0 : ℕ)))) ∧ (∀ b : ℕ, b < ((Em (Erule s (j + (1 : ℕ)))) + (1 : ℕ)) → ((∑ i ∈ Finset.range (Elen s (1 : ℕ) j), ((Emix s j b i) * (Ebell s ((Elo s (1 : ℕ) j) + i) (Ecover_at s j (11 : ℕ))))) ≤ ((Eleak s j) * (Eker ((Eknot s (j + (1 : ℕ))) * (Ecover_at s j (11 : ℕ))))))))))))) then (1 : ℕ) else (0 : ℕ)))
theorem Ecover_eq : Ecover = Ecover_ := by run_tac lift ``Ecover

noncomputable def Efit_rho (s : ℕ) (B : ℕ) : ℝ := (((Etau s (Egrp s B)) * (Eval s (Emark s B))))
noncomputable def Efit_ctl (s : ℕ) (B : ℕ) (c : ℕ) (k : ℕ) : ℝ := ((∑ i ∈ Finset.range (Elen s (0 : ℕ) c), ((Ectl s c i) * (Eport s ((Efirst s (0 : ℕ) B) + k) ((Elo s (0 : ℕ) c) + i)))))
noncomputable def Efit_off (s : ℕ) (B : ℕ) (c : ℕ) (k : ℕ) : ℝ := ((|((Efit_ctl s B c k) - (∑ i ∈ Finset.range (6 : ℕ), ((Emoment s c i) * (Eport s ((Efirst s (0 : ℕ) B) + k) ((Esize s (3 : ℕ)) + i)))))|))
noncomputable def Efit_most (s : ℕ) (B : ℕ) : ℕ := ((Ecells s B))
noncomputable def Efit_at (s : ℕ) (B : ℕ) (c : ℕ) (i : ℕ) : ℝ := ((Eat (Esplit s B c (0 : ℕ)) (Esplit s B c (1 : ℕ)) (Ex (Ecell s B c (0 : ℕ)) i)))
noncomputable def Efit_alive (s : ℕ) (B : ℕ) (c : ℕ) : ℕ := ((if ((0 : ℝ) < (Eom (Ecell s B c (0 : ℕ)) (0 : ℕ))) then (min (Ecell s B c (1 : ℕ)) (Ecount s (0 : ℕ) B)) else (Ecount s (0 : ℕ) B)))
noncomputable def Efit_wave (s : ℕ) (B : ℕ) (c : ℕ) (k : ℕ) (i : ℕ) : ℝ := ((if ((k < (Efit_alive s B c)) ∧ (i < (En (Ecell s B c (0 : ℕ))))) then (if ((Elam s ((Efirst s (0 : ℕ) B) + k) (1 : ℕ)) = (0 : ℝ)) then (Real.exp (-((Elam s ((Efirst s (0 : ℕ) B) + k) (0 : ℕ)) * (Efit_at s B c i)))) else (Ewave s ((Efirst s (0 : ℕ) B) + k) (Efit_at s B c i))) else (0 : ℝ)))
noncomputable def Efit_bern (s : ℕ) (B : ℕ) (c : ℕ) (a : ℕ) (k : ℕ) : ℝ := ((if ((k < (Efit_alive s B c)) ∧ (a < ((Em (Ecell s B c (0 : ℕ))) + (1 : ℕ)))) then (∑ i ∈ Finset.range (En (Ecell s B c (0 : ℕ))), ((Ebeta (Ecell s B c (0 : ℕ)) a i) * (Efit_wave s B c k i))) else (0 : ℝ)))
noncomputable def Efit_slop (s : ℕ) (k : ℕ) (S0 : ℝ) (S1 : ℝ) : ℝ := ((((Eeps s k) * (Real.exp (((Eeps s k) * S1) - ((Elam s k (0 : ℕ)) * S0)))) + ((Real.exp (-((Elam s k (0 : ℕ)) * (max S0 (Estop s k))))) / (max S0 (Estop s k)))))
noncomputable def Efit_rem0 (s : ℕ) (B : ℕ) (c : ℕ) (k : ℕ) : ℝ := ((if (k < (Efit_alive s B c)) then (Erem (Ecell s B c (0 : ℕ)) ((Elam s ((Efirst s (0 : ℕ) B) + k) (0 : ℕ)) * (((Esplit s B c (0 : ℕ)) + (Esplit s B c (1 : ℕ))) / (2 : ℝ))) (1 : ℝ) (0 : ℝ) ((Real.sqrt (((Elam s ((Efirst s (0 : ℕ) B) + k) (0 : ℕ)) ^ (2 : ℕ)) + ((Elam s ((Efirst s (0 : ℕ) B) + k) (1 : ℕ)) ^ (2 : ℕ)))) * (((Esplit s B c (1 : ℕ)) - (Esplit s B c (0 : ℕ))) / (2 : ℝ))) (0 : ℝ)) else ((Real.exp (((Real.sqrt (((Elam s ((Efirst s (0 : ℕ) B) + k) (0 : ℕ)) ^ (2 : ℕ)) + ((Elam s ((Efirst s (0 : ℕ) B) + k) (1 : ℕ)) ^ (2 : ℕ)))) * (((Esplit s B c (1 : ℕ)) - (Esplit s B c (0 : ℕ))) / (2 : ℝ))) - ((Elam s ((Efirst s (0 : ℕ) B) + k) (0 : ℕ)) * (((Esplit s B c (0 : ℕ)) + (Esplit s B c (1 : ℕ))) / (2 : ℝ))))) / (Eom (Ecell s B c (0 : ℕ)) (0 : ℕ)))))
noncomputable def Efit_rem (s : ℕ) (B : ℕ) (c : ℕ) (k : ℕ) : ℝ := (((2 : ℝ) * ((Efit_rem0 s B c k) + ((Efit_slop s ((Efirst s (0 : ℕ) B) + k) (Esplit s B c (0 : ℕ)) (Esplit s B c (1 : ℕ))) * ((Esplit s B c (1 : ℕ)) / (Eomega (Ecell s B c (0 : ℕ)) (1 : ℝ)))))))
noncomputable def Efit_q (s : ℕ) (B : ℕ) (c : ℕ) (i : ℕ) : ℝ := ((((Ecurv s B) / (2 : ℝ)) * (if ((Esplit s B c (1 : ℕ)) ≤ (Eval s (Ecut s B))) then (Nat.cast i : ℝ) else ((Nat.cast ((1 : ℕ) - i) : ℝ) * (Eval s (Ecut s B))))))
noncomputable def Efit_poly (s : ℕ) (B : ℕ) (c : ℕ) (l : ℕ) (i : ℕ) : ℝ := ((if (i = (0 : ℕ)) then ((Efuzz (14 : ℕ)) - (((Efit_rho s B) + (((Ecurv s B) / (2 : ℝ)) * (Efit_at s B c l))) * (Efit_at s B c l))) else (if (i = (1 : ℕ)) then ((Efit_rho s B) + ((Ecurv s B) * (Efit_at s B c l))) else (if (i = (2 : ℕ)) then ((Efuzz (14 : ℕ)) - (((Efit_q s B c (0 : ℕ)) + ((Efit_q s B c (1 : ℕ)) * (Efit_at s B c l))) * (Efit_at s B c l))) else ((((Efit_rho s B) - (Efit_q s B c (0 : ℕ))) + ((((Ecurv s B) / (2 : ℝ)) - (Efit_q s B c (1 : ℕ))) * (Efit_at s B c l))) * (Efit_at s B c l))))))
noncomputable def Efit_front (s : ℕ) (B : ℕ) (j : ℕ) (c : ℕ) (l : ℕ) : ℝ := (((Enum0 s B j) + ((Enum1 s B j) * (Efit_at s B c l))))
noncomputable def Efit_mid (s : ℕ) (B : ℕ) (c : ℕ) (i : ℕ) : ℝ := ((if (i = (0 : ℕ)) then (((Efit_rho s B) + (((Ecurv s B) / (2 : ℝ)) * (max ((((Esplit s B c (0 : ℕ)) + (Esplit s B c (1 : ℕ))) / (2 : ℝ)) - (Eval s (Ecut s B))) (0 : ℝ)))) * (((Esplit s B c (0 : ℕ)) + (Esplit s B c (1 : ℕ))) / (2 : ℝ))) else (if (i = (1 : ℕ)) then ((Efit_rho s B) + ((Ecurv s B) * (((Esplit s B c (0 : ℕ)) + (Esplit s B c (1 : ℕ))) / (2 : ℝ)))) else ((28 : ℝ) - (Efit_poly s B c (0 : ℕ) (3 : ℕ))))))
noncomputable def Efit_rate (s : ℕ) (B : ℕ) (k : ℕ) : ℝ := (((Elam s ((Efirst s (0 : ℕ) B) + k) (0 : ℕ)) - (Eeps s ((Efirst s (0 : ℕ) B) + k))))
noncomputable def Efit_model (s : ℕ) (B : ℕ) (j : ℕ) (m : ℕ) (b : ℕ) (k : ℕ) : ℝ := ((∑ i ∈ Finset.range (6 : ℕ), ((Epower s j m b i) * (Eport s ((Efirst s (0 : ℕ) B) + k) ((Esize s (3 : ℕ)) + i)))))
noncomputable def Efit_qa (s : ℕ) (B : ℕ) (j : ℕ) : ℝ := ((((Eend s j (3 : ℕ)) * (Efit_rho s B)) * (Efit_rho s B)))
noncomputable def Efit_qb (s : ℕ) (B : ℕ) (j : ℕ) : ℝ := (((Efit_rho s B) + ((((2 : ℝ) * (Eend s j (3 : ℕ))) * (Efit_rho s B)) * (Ecurv s B))))
noncomputable def Efit_qc (s : ℕ) (B : ℕ) (j : ℕ) : ℝ := ((((Ecurv s B) / (2 : ℝ)) + (((Eend s j (3 : ℕ)) * (Ecurv s B)) * (Ecurv s B))))
noncomputable def Efit_g (s : ℕ) (j : ℕ) (i : ℕ) : ℝ := ((Eat (Eend s j (0 : ℕ)) (Eend s j (1 : ℕ)) (Ex (Erule s j) i)))
noncomputable def Efit_co (s : ℕ) (B : ℕ) (j : ℕ) (low : ℕ) (b : ℕ) (k : ℕ) : ℝ := ((if (j = (0 : ℕ)) then (Eother s ((Efirst s (0 : ℕ) B) + k)) else (if (low = (0 : ℕ)) then (Efit_ctl s B (j - ((Esize s (5 : ℕ)) + (1 : ℕ))) k) else (Efit_model s B (j - (1 : ℕ)) (1 : ℕ) b k))))
noncomputable def Efit_rad (s : ℕ) (B : ℕ) (low : ℕ) (k : ℕ) : ℝ := ((if (low = (0 : ℕ)) then (0 : ℝ) else (Erad s ((Efirst s (0 : ℕ) B) + k))))
noncomputable def Efit_mag (s : ℕ) (B : ℕ) (j : ℕ) (low : ℕ) (b : ℕ) (k : ℕ) : ℝ := (((|(Efit_co s B j low b k)|) + (Efit_rad s B low k)))
noncomputable def Efit_num (s : ℕ) (B : ℕ) (j : ℕ) (S : ℝ) : ℝ := (((Enum0 s B j) + ((Enum1 s B j) * S)))
noncomputable def Efit_x0 (s : ℕ) (B : ℕ) (j : ℕ) (c : ℕ) : ℝ := ((|((Efit_mid s B c (0 : ℕ)) + ((Eend s j (2 : ℕ)) * (Efit_mid s B c (1 : ℕ))))|))
noncomputable def Efit_th (s : ℕ) (B : ℕ) (j : ℕ) (c : ℕ) : ℝ := (((3 : ℝ) / ((4 : ℝ) + (Efit_x0 s B j c))))
noncomputable def Efit_rest (s : ℕ) (B : ℕ) (j : ℕ) (c : ℕ) : ℝ := (((1 : ℝ) - (Efit_th s B j c)))
noncomputable def Efit_amp (s : ℕ) (B : ℕ) (j : ℕ) (c : ℕ) : ℝ := (((((((Eamp s (Egrp s B) j (1 : ℕ)) * ((64 : ℝ) / (27 : ℝ))) * (Efit_th s B j c)) * (Efit_th s B j c)) * (Efit_th s B j c)) * (Real.exp (((Efit_th s B j c) * (Efit_x0 s B j c)) + (Efuzz (14 : ℕ))))))
noncomputable def Efit_errg (s : ℕ) (B : ℕ) (j : ℕ) (c : ℕ) : ℝ := ((Edent (Erule s j) (Efit_qa s B j) (Efit_qb s B j) (Efit_qc s B j) (Efit_rho s B) (Ecurv s B) (Eend s j (0 : ℕ)) (Eend s j (1 : ℕ)) (Esplit s B c (0 : ℕ)) (Esplit s B c (1 : ℕ))))
noncomputable def Efit_on (s : ℕ) (B : ℕ) (j : ℕ) (c : ℕ) : ℕ := ((if (((Eend s j (0 : ℕ)) * (Efit_poly s B c (0 : ℕ) (1 : ℕ))) < (Efit_mid s B c (2 : ℕ))) then (1 : ℕ) else (0 : ℕ)))
noncomputable def Efit_errS (s : ℕ) (B : ℕ) (j : ℕ) (c : ℕ) : ℝ := (((if ((Efit_on s B j c) = (0 : ℕ)) then (0 : ℝ) else ((Eamp s (Egrp s B) j (0 : ℕ)) * ((8 : ℝ) * (Ebump (Ecell s B c (0 : ℕ)) (Enum0 s B j) (Enum1 s B j) (Efit_qa s B j) (Efit_qb s B j) (Efit_qc s B j) (Efit_rho s B) (Ecurv s B) (Eend s j (0 : ℕ)) (Eend s j (1 : ℕ)) (Esplit s B c (0 : ℕ)) (Esplit s B c (1 : ℕ)))))) + ((Efit_amp s B j c) * (Ebump (Ecell s B c (0 : ℕ)) (Enum0 s B j) (Enum1 s B j) (0 : ℝ) (((Efit_th s B j c) * (Efit_rho s B)) + ((Efit_rest s B j c) * (Efit_q s B c (0 : ℕ)))) ((((0.5 : ℝ) * (Efit_th s B j c)) * (Ecurv s B)) + ((Efit_rest s B j c) * (Efit_q s B c (1 : ℕ)))) ((Efit_th s B j c) * (Efit_rho s B)) ((Efit_th s B j c) * (Ecurv s B)) (Eend s j (2 : ℕ)) (Eend s j (2 : ℕ)) (Esplit s B c (0 : ℕ)) (Esplit s B c (1 : ℕ))))))
noncomputable def Efit_bell (s : ℕ) (B : ℕ) (j : ℕ) (c : ℕ) (y : ℝ) (l : ℕ) : ℝ := ((Real.exp ((Efit_poly s B c l (0 : ℕ)) - ((y + ((Eend s j (3 : ℕ)) * (Efit_poly s B c l (1 : ℕ)))) * (Efit_poly s B c l (1 : ℕ))))))
noncomputable def Efit_value (s : ℕ) (B : ℕ) (j : ℕ) (c : ℕ) (i : ℕ) (l : ℕ) : ℝ := (((Efit_bell s B j c (Efit_g s j i) l) - (Efit_errg s B j c)))
noncomputable def Efit_shifted (s : ℕ) (B : ℕ) (low : ℕ) (c : ℕ) (a : ℕ) (x : ℝ) : ℝ := ((∑ k ∈ Finset.range (Ecount s (0 : ℕ) B), ((Efit_rad s B low k) * (|((Efit_bern s B c a k) - x)|))))
noncomputable def Efit_extra (s : ℕ) (B : ℕ) (j : ℕ) (low : ℕ) (c : ℕ) (a : ℕ) : ℝ := ((if (low = (0 : ℕ)) then (0 : ℝ) else (if ((j ≠ (0 : ℕ)) ∧ ((Evan s B) = (1 : ℕ))) then (min (Efit_shifted s B low c a (0 : ℝ)) (Efit_shifted s B low c a (1 : ℝ))) else (Efit_shifted s B low c a (0 : ℝ)))))
noncomputable def Efit_one (s : ℕ) (j : ℕ) (b : ℕ) : ℕ := ((if (((En (Erule s j)) = (1 : ℕ)) ∧ (((Eend s j (0 : ℕ)) = (Eend s j (1 : ℕ))) ∧ ((Ebeta (Erule s j) b (0 : ℕ)) = (1 : ℝ)))) then (1 : ℕ) else (0 : ℕ)))
noncomputable def Efit_main (s : ℕ) (B : ℕ) (j : ℕ) (c : ℕ) (b : ℕ) (l : ℕ) : ℝ := ((if ((Efit_one s j b) = (1 : ℕ)) then (Efit_bell s B j c (Eend s j (0 : ℕ)) l) else (∑ i ∈ Finset.range (En (Erule s j)), ((Ebeta (Erule s j) b i) * (Efit_value s B j c i l)))))
noncomputable def Efit_half (s : ℕ) (B : ℕ) (j : ℕ) (c : ℕ) (b : ℕ) (l : ℕ) : ℝ := (((Efit_front s B (min j (1 : ℕ)) c l) * ((if ((Efit_on s B j c) = (0 : ℕ)) then (0 : ℝ) else ((Eamp s (Egrp s B) j (0 : ℕ)) * (Efit_main s B j c b l))) + ((Efit_amp s B j c) * (Real.exp ((Efit_poly s B c l (2 : ℕ)) - ((Efit_th s B j c) * ((Efit_poly s B c l (3 : ℕ)) + ((Eend s j (2 : ℕ)) * (Efit_poly s B c l (1 : ℕ)))))))))))
noncomputable def Efit_err (s : ℕ) (B : ℕ) (j : ℕ) (low : ℕ) (c : ℕ) (b : ℕ) : ℝ := (((∑ k ∈ Finset.range (Ecount s (0 : ℕ) B), ((Efit_mag s B j low b k) * (Efit_rem s B c k))) + (Efit_errS s B j c)))
noncomputable def Efit_flat (s : ℕ) (B : ℕ) (c : ℕ) : ℕ := ((if ((Eom (Ecell s B c (0 : ℕ)) (1 : ℕ)) = (0 : ℝ)) then (1 : ℕ) else (0 : ℕ)))
noncomputable def Efit_err0 (s : ℕ) (B : ℕ) (j : ℕ) (low : ℕ) (c : ℕ) (b : ℕ) : ℝ := (((Efit_err s B j low c b) * (Eom (Ecell s B c (0 : ℕ)) (0 : ℕ))))
noncomputable def Efit_goal (s : ℕ) (B : ℕ) (j : ℕ) (low : ℕ) (c : ℕ) (b : ℕ) (l : ℕ) : ℝ := ((if ((Efit_flat s B c) = (1 : ℕ)) then ((Efit_half s B j c b l) - (Efit_err0 s B j low c b)) else ((Efit_half s B j c b l) - ((Efit_err s B j low c b) * (Eomega (Ecell s B c (0 : ℕ)) (Ex (Ecell s B c (0 : ℕ)) l))))))
noncomputable def Efit_live (s : ℕ) (B : ℕ) (j : ℕ) (c : ℕ) (a : ℕ) : ℕ := ((if (((a + (Efit_flat s B c)) = (0 : ℕ)) ∧ ((j ≠ (0 : ℕ)) ∧ (((Evan s B) = (1 : ℕ)) ∧ ((∑ k ∈ Finset.range (Ecount s (0 : ℕ) B), (|((Efit_bern s B c a k) - (1 : ℝ))|)) = (0 : ℝ))))) then (0 : ℕ) else (Efit_alive s B c)))
noncomputable def Efit_test (s : ℕ) (B : ℕ) (j : ℕ) (low : ℕ) (c : ℕ) (b : ℕ) (a : ℕ) : ℕ := ((if (low = (0 : ℕ)) then (Eless (|(∑ k ∈ Finset.range (Efit_live s B j c a), ((Efit_co s B j low b k) * (Efit_bern s B c a k)))|) (∑ l ∈ Finset.range (En (Ecell s B c (0 : ℕ))), ((Ebeta (Ecell s B c (0 : ℕ)) a l) * (Efit_goal s B j low c b l)))) else (Eless ((|(∑ k ∈ Finset.range (Efit_live s B j c a), ((Efit_co s B j low b k) * (Efit_bern s B c a k)))|) + (Efit_extra s B j low c a)) (∑ l ∈ Finset.range (En (Ecell s B c (0 : ℕ))), ((Ebeta (Ecell s B c (0 : ℕ)) a l) * (Efit_goal s B j low c b l))))))
noncomputable def Efit_line (s : ℕ) (B : ℕ) (j : ℕ) (low : ℕ) (c : ℕ) (b : ℕ) : ℕ := ((if (∀ a : ℕ, a < ((Em (Ecell s B c (0 : ℕ))) + (1 : ℕ)) → ((Efit_test s B j low c b a) = (1 : ℕ))) then (1 : ℕ) else (0 : ℕ)))
noncomputable def Efit_cell (s : ℕ) (B : ℕ) (j : ℕ) (low : ℕ) (c : ℕ) : ℕ := ((if (∀ b : ℕ, b < ((Em (Erule s j)) + (1 : ℕ)) → ((Efit_line s B j low c b) = (1 : ℕ))) then (1 : ℕ) else (0 : ℕ)))
noncomputable def Efit_Xe (s : ℕ) (B : ℕ) (j : ℕ) : ℝ := ((((Ecurv s B) * ((((Ereach s B j (Efit_most s B)) ^ (2 : ℕ)) / (2 : ℝ)) + ((Eend s j (2 : ℕ)) * (Ereach s B j (Efit_most s B))))) + ((Efit_rho s B) * ((Ereach s B j (Efit_most s B)) + (Eend s j (2 : ℕ))))))
noncomputable def Efit_mu (s : ℕ) (B : ℕ) (j : ℕ) : ℝ := (((((Ecurv s B) / (2 : ℝ)) * (Eval s (Ecut s B))) + ((3 : ℝ) * (max ((((Ecurv s B) * ((Ereach s B j (Efit_most s B)) + (Eend s j (2 : ℕ)))) + (Efit_rho s B)) / ((4 : ℝ) + (Efit_Xe s B j))) (Real.sqrt ((Ecurv s B) / ((4 : ℝ) + (Efit_Xe s B j))))))))
noncomputable def Efit_room (s : ℕ) (B : ℕ) (j : ℕ) : ℝ := (((Efit_num s B j (Ereach s B j (Efit_most s B))) * ((Eamp s (Egrp s B) j (1 : ℕ)) * (Eker (Efit_Xe s B j)))))
noncomputable def Efit_tail (s : ℕ) (B : ℕ) (j : ℕ) (k : ℕ) : ℝ := (((2 : ℝ) * (Real.exp ((((((Ecurv s B) / (2 : ℝ)) * (Eval s (Ecut s B))) - (Efit_rate s B k)) * (Ereach s B j (Efit_most s B))) + (Efuzz (19 : ℕ))))))
noncomputable def Efit_panel (s : ℕ) (B : ℕ) (j : ℕ) (low : ℕ) : ℕ := ((if ((∀ c : ℕ, c < (Efit_most s B) → ((j < (Ecell s B c (2 : ℕ))) ∨ (((Ecell s B c (3 : ℕ)) < j) ∨ ((Efit_cell s B j low c) = (1 : ℕ))))) ∧ (((0 : ℝ) ≤ (Ereach s B j (Efit_most s B))) ∧ ((∀ k : ℕ, k < (Ecount s (0 : ℕ) B) → (((Efit_mu s B j) < (Efit_rate s B k)) ∨ (∀ b : ℕ, b < ((Em (Erule s j)) + (1 : ℕ)) → ((Efit_mag s B j low b k) = (0 : ℝ))))) ∧ (∀ b : ℕ, b < ((Em (Erule s j)) + (1 : ℕ)) → ((∑ k ∈ Finset.range (Ecount s (0 : ℕ) B), ((Efit_mag s B j low b k) * (Efit_tail s B j k))) ≤ (Efit_room s B j)))))) then (1 : ℕ) else (0 : ℕ)))
noncomputable def Efit_sane (v : ℕ) (S0 : ℝ) (S1 : ℝ) : ℕ := ((if ((v < (Emax (0 : ℕ))) ∧ (((1 : ℕ) < (En v)) ∧ (((0 : ℝ) ≤ S0) ∧ (((0 : ℝ) < (Eomega v (1 : ℝ))) ∧ ((S0 * (Eomega v (1 : ℝ))) ≤ (S1 * (Eom v (0 : ℕ)))))))) then (1 : ℕ) else (0 : ℕ)))
noncomputable def Efit_ (s : ℕ) (B : ℕ) : ℕ := ((if ((∀ c : ℕ, c < (Efit_most s B) → ((Efit_sane (Ecell s B c (0 : ℕ)) (Esplit s B c (0 : ℕ)) (Esplit s B c (1 : ℕ))) = (1 : ℕ))) ∧ (((Efit_panel s B (0 : ℕ) (0 : ℕ)) = (1 : ℕ)) ∧ ((((Elow s B) = (0 : ℕ)) ∨ (((Elow s B) ≤ (Esize s (5 : ℕ))) ∧ ((Efit_panel s B (Elow s B) (1 : ℕ)) = (1 : ℕ)))) ∧ ((∀ c : ℕ, c < (Esize s (4 : ℕ)) → ((c < (Efrom s B)) ∨ ((Efit_panel s B (Erow s c) (0 : ℕ)) = (1 : ℕ)))) ∧ (∀ j : ℕ, j < (Esize s (5 : ℕ)) → (if ((Elow s B) ≤ j) then ((Efrom s B) ≤ (Elo s (1 : ℕ) j)) else ((∀ m : ℕ, m < (2 : ℕ) → ((Eamp s (Egrp s B) (Elow s B) m) ≤ (Eamp s (Egrp s B) (j + (1 : ℕ)) m))) ∧ (∀ k : ℕ, k < (Ecount s (0 : ℕ) B) → (((∑ i ∈ Finset.range (6 : ℕ), ((Emost s j i) * (|(Eport s ((Efirst s (0 : ℕ) B) + k) ((Esize s (3 : ℕ)) + i))|))) + (∑ c ∈ Finset.range (Elen s (1 : ℕ) j), ((Emost s j (c + (6 : ℕ))) * (Efit_off s B ((Elo s (1 : ℕ) j) + c) k)))) ≤ (Erad s ((Efirst s (0 : ℕ) B) + k))))))))))) then (1 : ℕ) else (0 : ℕ)))
theorem Efit_eq : Efit = Efit_ := by run_tac lift ``Efit

noncomputable def Esum_value (s : ℕ) (Z0 : ℝ) (Z1 : ℝ) (n : ℕ) (i : ℕ) : ℝ := (((Eat Z0 Z1 (Ex (0 : ℕ) i)) * (Real.exp (-((Etau s n) * (Eat Z0 Z1 (Ex (0 : ℕ) i)))))))
noncomputable def Esum_rem (s : ℕ) (Z0 : ℝ) (Z1 : ℝ) (n : ℕ) : ℝ := ((Erem (0 : ℕ) ((Etau s n) * ((Z0 + Z1) / (2 : ℝ))) ((Z0 + Z1) / (2 : ℝ)) ((Z1 - Z0) / (2 : ℝ)) ((Etau s n) * ((Z1 - Z0) / (2 : ℝ))) (0 : ℝ)))
noncomputable def Esum_bern (s : ℕ) (Z0 : ℝ) (Z1 : ℝ) (b : ℕ) (n : ℕ) : ℝ := (((∑ i ∈ Finset.range (En (0 : ℕ)), ((Ebeta (0 : ℕ) b i) * (Esum_value s Z0 Z1 n i))) + ((Esum_rem s Z0 Z1 n) * (Eerr (0 : ℕ) b))))
noncomputable def Esum_ker (s : ℕ) (Z0 : ℝ) (Z1 : ℝ) (n : ℕ) : ℝ := ((Z1 * (Eker ((Etau s n) * Z0))))
noncomputable def Esum_extra (s : ℕ) (p : ℕ) (Z0 : ℝ) (Z1 : ℝ) (j : ℕ) (c : ℕ) : ℝ := ((∑ n ∈ Finset.range ((((Esize s (1 : ℕ)) + (1 : ℕ)) - c) / (2 : ℕ)), (if ((Ereg s (((2 : ℕ) * n) + c)) = p) then ((Eweight s j (1 : ℕ) (((2 : ℕ) * n) + c)) * (Esum_ker s Z0 Z1 (((2 : ℕ) * n) + c))) else (0 : ℝ))))
noncomputable def Esum_total (s : ℕ) (p : ℕ) (Z0 : ℝ) (Z1 : ℝ) (j : ℕ) (b : ℕ) (c : ℕ) : ℝ := (((∑ n ∈ Finset.range ((((Esize s (1 : ℕ)) + (1 : ℕ)) - c) / (2 : ℕ)), (if ((Ereg s (((2 : ℕ) * n) + c)) = p) then ((Eweight s j (0 : ℕ) (((2 : ℕ) * n) + c)) * (Esum_bern s Z0 Z1 b (((2 : ℕ) * n) + c))) else (0 : ℝ))) + (Esum_extra s p Z0 Z1 j c)))
noncomputable def Esum_ (s : ℕ) (p : ℕ) (Z0 : ℝ) (Z1 : ℝ) : ℕ := ((if (((0 : ℝ) ≤ Z0) ∧ (∀ j : ℕ, j < (Esize s (5 : ℕ)) → (∀ b : ℕ, b < ((Em (0 : ℕ)) + (1 : ℕ)) → ((((Esum_total s p Z0 Z1 j b (0 : ℕ)) ^ (2 : ℕ)) + ((Esum_total s p Z0 Z1 j b (1 : ℕ)) ^ (2 : ℕ))) ≤ ((Eover s j) ^ (2 : ℕ)))))) then (1 : ℕ) else (0 : ℕ)))
theorem Esum_eq : Esum = Esum_ := by run_tac lift ``Esum

noncomputable def Eabove_ctl (s : ℕ) (a : ℕ) (c : ℕ) : ℝ := ((∑ i ∈ Finset.range (Elen s (0 : ℕ) c), ((Ectl s c i) * (Etest s ((Elo s (0 : ℕ) c) + i) a))))
noncomputable def Eabove_value (s : ℕ) (a : ℕ) (j : ℕ) (i : ℕ) : ℝ := (((1 : ℝ) / ((1 : ℝ) + ((Eat (Eknot s j) (Eknot s (j + (1 : ℕ))) (Ex (Erule s (j + (1 : ℕ))) i)) * (Eatom s a)))))
noncomputable def Eabove_rem (s : ℕ) (a : ℕ) (j : ℕ) : ℝ := ((((((((Eknot s (j + (1 : ℕ))) - (Eknot s j)) / (2 : ℝ)) * (Eatom s a)) ^ (En (Erule s (j + (1 : ℕ))))) * (∏ i ∈ Finset.range (En (Erule s (j + (1 : ℕ)))), (Eabove_value s a j i))) / ((1 : ℝ) + ((Eknot s j) * (Eatom s a)))))
noncomputable def Eabove_panel (s : ℕ) (a : ℕ) (j : ℕ) : ℕ := ((if (∀ b : ℕ, b < ((Em (Erule s (j + (1 : ℕ)))) + (1 : ℕ)) → (((Eover s j) * ((∑ i ∈ Finset.range (En (Erule s (j + (1 : ℕ)))), ((Ebeta (Erule s (j + (1 : ℕ))) b i) * (Eabove_value s a j i))) + ((Eabove_rem s a j) * (Eerr (Erule s (j + (1 : ℕ))) b)))) ≤ (∑ i ∈ Finset.range (Elen s (1 : ℕ) j), ((Emix s j b i) * (Eabove_ctl s a ((Elo s (1 : ℕ) j) + i)))))) then (1 : ℕ) else (0 : ℕ)))
noncomputable def Eabove_ (s : ℕ) (a : ℕ) : ℕ := ((if (∀ j : ℕ, j < (Esize s (5 : ℕ)) → ((Eabove_panel s a j) = (1 : ℕ))) then (1 : ℕ) else (0 : ℕ)))
theorem Eabove_eq : Eabove = Eabove_ := by run_tac lift ``Eabove

end GT.Eng

end

section -- Half.Tools


/-! More on finite distributions and their limits. -/

namespace GT.Plant
open Finset Filter Topology MeasureTheory Plant

noncomputable section

variable {α β ι κ : Type} [Fintype α] [Fintype β] [Fintype ι] [DecidableEq ι] [Fintype κ] [DecidableEq κ]

namespace Dst

theorem ext_p {P P' : Dst α} (h : ∀ a, P.p a = P'.p a) : P = P' := ext_E fun _ => by simp only [E, h]

theorem map_p (P : Dst α) (φ : α → β) (b : β) : (P.map φ).p b = P.E fun a => delta b (φ a) := rfl

theorem pi_map (P : ι → Dst α) (φ : ι → α → β) :
    pi (fun i => (P i).map (φ i)) = (pi P).map fun u i => φ i (u i) :=
  ext_p fun b => (E_pi_prod ..).symm.trans <| E_congr _ fun a => by
    --> ⊢ ∏ i, ((fun a => pure (φ i a)) (a i)).p (b i) = ((fun a => pure ((fun u i => φ i (u i)) a)) a).p b
    classical
    simp [pure, delta, prod_boole, funext_iff]

theorem E_pi_sig' (P : ι → Dst α) (Q : ι → α → Dst β) (G : (ι → α × β) → ℝ) :
    (pi fun i => (P i).sig (Q i)).E G =
      (pi P).E fun x => (pi fun i => Q i (x i)).E fun u => G fun i => (x i, u i) := by
  rw [E, ← (Equiv.arrowProdEquivProdArrow ι (fun _ => α) fun _ => β).symm.sum_comp]
  --> ⊢ ∑ i, (pi fun i => (P i).sig (Q i)).p ((Equiv.arrowProdEquivProdArrow ι (fun x => α) fun x => β).symm i) * G ((Equiv.arrowProdEquivProdArrow ι (fun x => α) fun x => β).symm i) = …
  simp only [E, pi, sig, Fintype.sum_prod_type, mul_sum, prod_mul_distrib, mul_assoc]
  --> ⊢ ∑ x, ∑ y, (∏ x_1, (P x_1).p (… (x, y) x_1).1) * ((∏ x_1, (Q x_1 (… (x, y) x_1).1).p ((Equiv.arrowProdEquivProdArrow ι (fun x => α) fun x => β).symm (x, y) x_1).2) * G ((Equiv.arrowProdEquivProdArrow ι (fun x => α) fun x => β).symm (x, y))) = ∑ a, ∑ i, (∏ i, (P i).p (a i)) * ((∏ x, (Q x (a x)).p (i x)) * G fun i_1 => (a i_1, i i_1))
  rfl

theorem E_pi_sum (P : Dst α) (G : (ι ⊕ κ → α) → ℝ) :
    (pi fun _ => P).E G = (pi fun _ => P).E fun x => (pi fun _ => P).E fun x' => G (Sum.elim x x') := by
  rw [E, ← (Equiv.sumArrowEquivProdArrow ι κ α).symm.sum_comp]
  --> ⊢ ∑ i, (pi fun x => P).p ((Equiv.sumArrowEquivProdArrow ι κ α).symm i) * G ((Equiv.sumArrowEquivProdArrow ι κ α).symm i) = …
  simp only [E, pi, Fintype.sum_prod_type, mul_sum, Fintype.prod_sum_type, mul_assoc]
  --> ⊢ ∑ x, ∑ y, (∏ a₁, P.p (… (x, y) (Sum.inl a₁))) * ((∏ a₂, P.p (… (x, y) (Sum.inr a₂))) * G ((Equiv.sumArrowEquivProdArrow ι κ α).symm (x, y))) = ∑ x, ∑ i, (∏ x_1, P.p (x x_1)) * ((∏ x, P.p (i x)) * G (Sum.elim x i))
  rfl

theorem E_pi_comp {j : κ} {o : ι → κ} (h : Omits j o) (P : κ → Dst α) (G : (ι → α) → ℝ) :
    (pi P).E (fun x => G (x ∘ o)) = (pi fun i => P (o i)).E G := by
  simp only [E, pi, h.sum_ins, h.prod, h.ins_self, h.ins_apply, h.ins_comp, mul_assoc, ← sum_mul_sum,
    sum, one_mul]

theorem abs_E_le (P : Dst α) {f : α → ℝ} {c : ℝ} (h : ∀ a, |f a| ≤ c) : |P.E f| ≤ c :=
  (P.abs_E f).trans (P.E_le h)

theorem abs_sub_le {P P' : Dst α} {f g : α → ℝ} {c e e' : ℝ} (h : tv P P' ≤ e) (hg : ∀ a, |g a| ≤ c)
    (hf : ∀ a, |f a - g a| ≤ e') : |P.E f - P'.E g| ≤ e' + e * c := by
  refine (_root_.abs_sub_le _ (P.E g) _).trans (add_le_add (P.E_sub .. ▸ P.abs_E_le hf) ?_)
  --> ⊢ |P.E g - P'.E g| ≤ e * c
  refine le_trans ?_ (mul_le_mul_of_nonneg_right h ((abs_nonneg _).trans (hg P.nonempty.some)))
  --> ⊢ |P.E g - P'.E g| ≤ P.tv P' * c
  rw [E, E, ← sum_sub_distrib, tv, sum_mul]
  --> ⊢ |∑ x, (P.p x * g x - P'.p x * g x)| ≤ ∑ i, |P.p i - P'.p i| * c
  refine (abs_sum_le_sum_abs ..).trans (sum_le_sum fun a _ => ?_)
  --> a : α;  x✝ : a ∈ univ  ⊢ |P.p a * g a - P'.p a * g a| ≤ |P.p a - P'.p a| * c
  rw [← sub_mul, abs_mul]
  --> ⊢ |P.p a - P'.p a| * |g a| ≤ |P.p a - P'.p a| * c
  exact mul_le_mul_of_nonneg_left (hg a) (abs_nonneg _)

theorem abs_sub_le' {P P' : Dst α} {g : α → ℝ} {c e : ℝ} (h : tv P P' ≤ e) (hg : ∀ a, |g a| ≤ c) :
    |P.E g - P'.E g| ≤ e * c :=
  (abs_sub_le h hg fun _ => by rw [sub_self, abs_zero]).trans_eq (zero_add _)

theorem hel_sig_le (P P' : Dst α) (Q Q' : Dst β) :
    hel (P.sig fun _ => Q) (P'.sig fun _ => Q') ≤ hel P P' + hel Q Q' := by
  rw [hel_sig, ← sum_mul]
  --> ⊢ P.hel P' + (∑ i, √(P.p i) * √(P'.p i)) * Q.hel Q' ≤ P.hel P' + Q.hel Q'
  exact add_le_add le_rfl (mul_le_of_le_one_left (hel_nonneg ..)
    (sub_nonneg.1 (hel.eq_1 P P' ▸ hel_nonneg P P')))

theorem hel_map (P P' : Dst α) (φ : α → β) : hel (P.map φ) (P'.map φ) ≤ hel P P' :=
  (hel_bind ..).trans (by simp [hel_sig])

end Dst

theorem exists_retract [Nonempty β] : ∃ r : (β → ℝ) → Dst β,
    Continuous (fun p => (r p).p) ∧ ∀ p ∈ stdSimplex ℝ β, (r p).p = p := by
  have h (p : β → ℝ) : 0 < ∑ b, (|p b| + |1 - ∑ b, abs (p b)|) := by
    rw [sum_add_distrib]
    --> ⊢ 0 < ∑ x, |p x| + ∑ x, |1 - ∑ b, |p b||
    linear_combination le_abs_self (1 - ∑ b, |p b|) + single_le_sum (f := fun _ => |1 - ∑ b, abs (p b)|)
      (fun _ _ => abs_nonneg _) (mem_univ (Classical.arbitrary β))
  refine ⟨fun p => .norm _ (fun _ => by positivity) (h p),
    continuous_pi fun b => .div (by fun_prop) (by fun_prop) fun p => (h p).ne', fun p hp => ?_⟩
  --> p : β → ℝ;  hp : p ∈ stdSimplex ℝ β
  --> ⊢ ((fun p => Dst.norm (fun a => |p a| + |1 - ∑ b, |p b||) ⋯ ⋯) p).p = p
  simp [Dst.norm, abs_of_nonneg (hp.1 _), hp.2]

variable {A : ℕ → Type} [∀ n, Fintype (A n)] {P : ∀ n, Dst (A n)} {X : Type} [MetricSpace X]

theorem exists_diag {X : Type} [TopologicalSpace X] [TopologicalSpace.MetrizableSpace X]
    {x : ℕ → ℕ → X} {y : ℕ → X} {z : X} (hy : Tendsto y atTop (𝓝 z)) (h : ∀ j, Lim (x j) (y j)) :
    ∃ j : ℕ → ℕ, Lim (fun n => x (j n) n) z := by
  let _ := TopologicalSpace.metrizableSpaceMetric X
  refine (saturate (α := fun n => Fin (n + 1)) (v := fun n j => x j n) (B := fun _ _ => True)
    (fun _ => .pure 0) fun ε hε => ?_).elim fun _ h => ⟨_, h.1⟩
  --> ε : ℝ;  hε : ε > 0  ⊢ ∀ᶠ (n : ℕ) in 𝒰, ∃ a, True ∧ dist (x (↑a) n) z < ε
  obtain ⟨j, hj⟩ := (Metric.tendsto_nhds.1 hy ε hε).exists
  --> j : ℕ;  hj : dist (y j) z < ε
  filter_upwards [eventually_gt j, ((h j).dist tendsto_const_nhds).eventually_lt_const hj] with n h1 h2
  --> n : ℕ;  h1 : j < n;  h2 : dist (x j n) z < ε
  exact ⟨⟨j, by omega⟩, trivial, h2⟩

variable [ProperSpace X] [MeasurableSpace X] [BorelSpace X] {v : ∀ n, A n → X} {W : Measure X}
  {B : ℕ → Type} [∀ n, Fintype (B n)] {Q : ∀ n, Dst (B n)} {u : ∀ n, B n → ℝ} {f g : ∀ n, A n → ℝ}

omit [ProperSpace X] in
theorem lim_meas (W : ProbabilityMeasure X) : Lim (fun n => (P n).meas (v n)) W ↔
    ∀ φ : BoundedContinuousFunction X ℝ, Lim (fun n => (P n).E fun a => φ (v n a)) (∫ x, φ x ∂W) := by
  simp only [ProbabilityMeasure.tendsto_iff_forall_integral_tendsto, Dst.integral_meas]

theorem Weak.pi' {P : ι → ∀ n, Dst (A n)} {v : ∀ n, A n → X} {W : ι → Measure X}
    (h : ∀ i, Weak (P i) v (W i)) :
    Weak (fun n => Dst.pi (P · n)) (fun n a i => v n (a i)) (Measure.pi W) := by
  refine ⟨fun a => ?_, (lim_meas (.pi fun i => ⟨W i, (h i).prob⟩)).1 <|
    (ProbabilityMeasure.continuous_pi.lim ((tendsto_pi_nhds (f := fun n i => (P i n).meas (v n))).2
      fun i => (lim_meas ⟨W i, (h i).prob⟩).2 (h i).bcf)).congr fun n => Subtype.ext (Measure.pi_eq fun s _ => ?_)⟩
  --> a : (n : ℕ) → ι → A n  ⊢ ∃ x, Lim (fun n i => v n (a n i)) x
  · choose x hx using fun i => (h i).conv (a · i)
    --> x : ι → X;  hx : ∀ (i : ι), Lim (fun n => v n (a n i)) (x i)
    exact ⟨x, tendsto_pi_nhds.2 hx⟩
  --> n : ℕ;  s : ι → Set X;  x✝ : ∀ (i : ι), MeasurableSet (s i)
  --> ⊢ ↑((Dst.pi fun x => P x n).meas fun a i => v n (a i)) (Set.univ.pi s) = ∏ i, ↑((fun i => (P i n).meas (v n)) i) (s i)
  classical
  simp only [Dst.meas, Dst.pi, ProbabilityMeasure.coe_mk, Measure.finsetSum_apply,
    Measure.smul_apply, Measure.dirac_apply, Set.indicator_apply, Fintype.prod_sum, smul_eq_mul,
    prod_mul_distrib, ENNReal.ofReal_prod_of_nonneg fun _ _ => Dst.nonneg ..]
  --> ⊢ (∑ x, (∏ i, ENNReal.ofReal ((P i n).p (x i))) * if (fun i => v n (x i)) ∈ Set.univ.pi s then 1 fun i => v n (x i) else 0) = ∑ x, (∏ x_1, ENNReal.ofReal ((P x_1 n).p (x x_1))) * ∏ x_1, if v n (x x_1) ∈ s x_1 then 1 (v n (x x_1)) else 0
  simp [prod_boole]

theorem Weak.prod {V} (h : Weak P v W) (h' : Weak Q u V) :
    Weak (fun n => (P n).sig fun _ => Q n) (fun n a => (v n a.1, u n a.2)) (W.prod V) := by
  have := h.prob
  --> this : IsProbabilityMeasure W
  have := h'.prob
  --> this : IsProbabilityMeasure V
  refine ⟨fun a => ⟨_, (h.conv _).choose_spec.prodMk_nhds (h'.conv _).choose_spec⟩, fun φ => ?_⟩
  --> φ : BoundedContinuousFunction (X × ℝ) ℝ
  --> ⊢ Lim (fun n => ((P n).sig fun x => Q n).E fun a => φ (v n a.1, u n a.2)) (∫ (x : X × ℝ), φ x ∂W.prod V)
  simp only [Dst.E_sig, integral_prod _ (φ.integrable (W.prod V))]
  --> ⊢ Lim (fun n => (P n).E fun a => (Q n).E fun b => φ (v n a, u n b)) (∫ (x : X), ∫ (y : ℝ), φ (x, y) ∂V ∂W)
  exact h.lim fun _ _ hx => h'.lim fun _ _ hy => φ.continuous.lim (hx.prodMk_nhds hy)

theorem Weak.congr {v' : ∀ n, A n → X} (h : Weak P v W)
    (hc : ∀ a : ∀ n, A n, ∃ x, Lim (fun n => v' n (a n)) x)
    (H : Lim (fun n => (P n).E fun a => dist (v n a) (v' n a)) 0) : Weak P v' W := by
  obtain ⟨V, hV⟩ := exists_weak (v := fun n a => (v n a, v' n a)) P fun a =>
    ⟨_, (h.conv a).choose_spec.prodMk_nhds (hc a).choose_spec⟩
  --> V : Measure (X × X);  hV : Weak P (fun n a => (v n a, v' n a)) V
  rw [h.unique (hV.map_cont continuous_fst), Measure.map_congr <|
    ((integral_eq_zero_iff_of_nonneg (fun _ => dist_nonneg) (hV.integrable continuous_dist)).1
      (tendsto_nhds_unique (hV.lim_cont continuous_dist) H)).mono fun _ => dist_eq_zero.1]
  --> ⊢ Weak P v' (Measure.map Prod.snd V)
  exact hV.map_cont continuous_snd

/-- `g` tends in mean to a measurable function of `v`. -/
def Smooth (P : ∀ n, Dst (A n)) (v : ∀ n, A n → X) (g : ∀ n, A n → ℝ) : Prop :=
  ∀ ε > 0, ∃ φ : X → ℝ, Continuous φ ∧ ∀ᶠ n in 𝒰, (P n).E (fun a => |g n a - φ (v n a)|) ≤ ε

namespace Smooth

theorem avg (h : Weak P v W) (hQ : Weak Q u (volume.restrict (Set.Ioc 0 1))) {g}
    (hg : Smooth (fun n => (P n).sig fun _ => Q n) (fun n a => (v n a.1, u n a.2)) g) :
    Smooth P v fun n a => (Q n).E fun b => g n (a, b) := fun ε hε => by
  --> ⊢ ∃ φ, Continuous[PseudoMetricSpace.toUniformSpace.toTopologicalSpace, _] φ ∧ ∀ᶠ (n : ℕ) in 𝒰, ((P n).E fun a => |(fun n a => (Q n).E fun b => g n (a, b)) n a - φ (v n a)|) ≤ ε
  obtain ⟨φ, hφ, h1⟩ := hg _ (half_pos hε)
  --> φ : X × ℝ → ℝ;  hφ : Continuous[PseudoMetricSpace.toUniformSpace.toTopologicalSpace, _] φ
  --> h1 : ∀ᶠ (n : ℕ) in 𝒰, (((fun n => (P n).sig fun x => Q n) n).E fun a => |g n a - φ ((fun n a => (v n a.1, u n a.2)) n a)|) ≤ ε / 2
  have hc := continuous_parametric_integral_of_continuous (μ := volume) (f := φ.curry) hφ
    (isCompact_Icc (a := 0) (b := 1))
  --> hc : Continuous[PseudoEMetricSpace.toUniformSpace.toTopologicalSpace, _] fun x => ∫ (y : ℝ) in Set.Icc 0 1, Function.curry φ x y
  simp only [integral_Icc_eq_integral_Ioc] at hc
  --> hc : … fun x => ∫ (y : ℝ) in Set.Ioc 0 1, Function.curry φ x y
  have := h.lim (φ := 0) (f := fun n a =>
    |(Q n).E (fun b => φ (v n a, u n b)) - ∫ y in Set.Ioc 0 1, φ (v n a, y)|) fun a x hx =>
    lim_eq ((hQ.lim fun _ _ hy => hφ.lim (hx.prodMk_nhds hy)).sub (hc.lim hx)).abs (by simp)
  --> this : Lim (fun n => (P n).E fun a => |((Q n).E fun b => φ (v n a, u n b)) - ∫ (y : ℝ) in Set.Ioc 0 1, φ (v n a, y)|) (∫ (x : X), 0 x ∂W)
  refine ⟨_, hc, ?_⟩
  --> ⊢ ∀ᶠ (n : ℕ) in 𝒰, ((P n).E fun a => |… - ∫ (y : ℝ) in Set.Ioc 0 1, Function.curry φ (v n a) y|) ≤ ε
  filter_upwards [h1, this.eventually_le_const (u := ε / 2) (by simpa)] with n h1 h2
  --> n : ℕ;  h1 : (((P n).sig fun x => Q n).E fun a => |g n a - φ (v n a.1, u n a.2)|) ≤ ε / 2
  --> h2 : ((P n).E fun a => |((Q n).E fun b => φ (v n a, u n b)) - ∫ (y : ℝ) in Set.Ioc 0 1, φ (v n a, y)|) ≤ ε / 2
  --> ⊢ ((P n).E fun a => |((Q n).E fun b => g n (a, b)) - ∫ (y : ℝ) in Set.Ioc 0 1, Function.curry φ (v n a) y|) ≤ ε
  refine le_trans ?_ ((add_le_add h1 h2).trans (add_halves ε).le)
  --> ⊢ … ≤ (((P n).sig fun x => Q n).E fun a => |g n a - φ (v n a.1, u n a.2)|) + (P n).E fun a => |((Q n).E fun b => φ (v n a, u n b)) - ∫ (y : ℝ) in Set.Ioc 0 1, φ (v n a, y)|
  rw [Dst.E_sig, ← Dst.E_add]
  --> ⊢ … ≤ (P n).E fun a => ((Q n).E fun b => |g n (a, b) - φ (v n (a, b).1, u n (a, b).2)|) + …
  exact Dst.E_mono _ fun a => (abs_sub_le ..).trans (add_le_add (Dst.E_sub (Q n) .. ▸ Dst.abs_E ..) le_rfl)

omit [ProperSpace X] [MeasurableSpace X] [BorelSpace X]

theorem const (c : ℝ) : Smooth P v fun _ _ => c := fun ε hε => ⟨fun _ => c, continuous_const, by simp [hε.le]⟩

theorem neg (h : Smooth P v f) : Smooth P v fun n a => -f n a := fun ε hε =>
  (h ε hε).elim fun φ h => ⟨-φ, h.1.neg, by simpa only [Pi.neg_apply, ← neg_sub', abs_neg] using h.2⟩

theorem add (hf : Smooth P v f) (hg : Smooth P v g) : Smooth P v fun n a => f n a + g n a := fun ε hε => by
  --> ⊢ ∃ φ, Continuous[PseudoMetricSpace.toUniformSpace.toTopologicalSpace, _] φ ∧ ∀ᶠ (n : ℕ) in 𝒰, ((P n).E fun a => |(fun n a => f n a + g n a) n a - φ (v n a)|) ≤ ε
  obtain ⟨φ, hφ, h1⟩ := hf _ (half_pos hε)
  --> φ : X → ℝ;  hφ : Continuous[PseudoMetricSpace.toUniformSpace.toTopologicalSpace, _] φ
  --> h1 : ∀ᶠ (n : ℕ) in 𝒰, ((P n).E fun a => |f n a - φ (v n a)|) ≤ ε / 2
  obtain ⟨ψ, hψ, h2⟩ := hg _ (half_pos hε)
  --> ψ : X → ℝ;  hψ : Continuous[PseudoMetricSpace.toUniformSpace.toTopologicalSpace, _] ψ
  --> h2 : ∀ᶠ (n : ℕ) in 𝒰, ((P n).E fun a => |g n a - ψ (v n a)|) ≤ ε / 2
  refine ⟨_, hφ.add hψ, (h1.and h2).mono fun n h => le_trans ?_ ((add_le_add h.1 h.2).trans (add_halves ε).le)⟩
  --> n : ℕ
  --> h : ((P n).E fun a => |f n a - φ (v n a)|) ≤ ε / 2 ∧ ((P n).E fun a => |g n a - ψ (v n a)|) ≤ ε / 2
  --> ⊢ ((P n).E fun a => |(fun n a => f n a + g n a) n a - (φ + ψ) (v n a)|) ≤ ((P n).E fun a => |f n a - φ (v n a)|) + (P n).E fun a => |g n a - ψ (v n a)|
  exact (Dst.E_mono _ fun a => dist_add_add_le (f n a) ..).trans (Dst.E_add ..).le

theorem sum {ι : Type} (s : Finset ι) {f : ι → ∀ n, A n → ℝ} (h : ∀ i, Smooth P v (f i)) :
    Smooth P v fun n a => ∑ i ∈ s, f i n a := by
  convert s.sum_induction f (Smooth P v) (fun _ _ => add) (const 0) fun i _ => h i
  --> x✝¹ : ℕ;  x✝ : A x✝¹  ⊢ ∑ i ∈ s, f i x✝¹ x✝ = (∑ x ∈ s, f x) x✝¹ x✝
  simp

omit [DecidableEq ι] in
theorem sup_le [Nonempty ι] {f : ι → ∀ n, A n → ℝ} (h : ∀ i, Smooth P v (f i)) {η ε : ℝ} (hε : 0 < ε)
    (H : ∀ ψ : X → ι → ℝ, Continuous ψ → (∀ x, ψ x ∈ stdSimplex ℝ ι) →
      ∃ c, Lim (fun n => (P n).E fun a => ∑ i, ψ (v n a) i * f i n a) c ∧ c ≤ η) :
    ∀ᶠ n in 𝒰, ∃ D : A n → ℝ, (∀ i a, f i n a ≤ D a) ∧ (P n).E D ≤ η + ε := by
  obtain ⟨e, he, hε⟩ := exists_pos_mul_lt hε (2 * Fintype.card ι + 2)
  --> e : ℝ;  he : 0 < e;  hε : (2 * ↑(Fintype.card ι) + 2) * e < ε
  choose φ hφ h using fun i => h i e he
  --> φ : ι → X → ℝ
  --> hφ : ∀ (i : ι), Continuous[PseudoMetricSpace.toUniformSpace.toTopologicalSpace, _] (φ i)
  --> h : ∀ (i : ι), ∀ᶠ (n : ℕ) in 𝒰, ((P n).E fun a => |f i n a - φ i (v n a)|) ≤ e
  have h0 (x) : 0 < ∑ i, ∏ j, max 0 (φ i x + e - φ j x) := by
    obtain ⟨i, hi⟩ := Finite.exists_max (φ · x)
    --> i : ι;  hi : ∀ (x_1 : ι), φ x_1 x ≤ φ i x
    exact sum_pos' (fun _ _ => by positivity) ⟨i, mem_univ i,
      prod_pos fun j _ => lt_max_of_lt_right (by linear_combination hi j + he)⟩
  let ψ (x) : Dst ι := .norm _ (fun _ => by positivity) (h0 x)
  obtain ⟨c, hc, hη⟩ := H (fun x => (ψ x).p)
    (continuous_pi fun i => .div (by fun_prop) (by fun_prop) fun x => (h0 x).ne') fun x => ⟨(ψ x).2, (ψ x).3⟩
  --> c : ℝ;  hc : Lim (fun n => (P n).E fun a => ∑ i, (ψ (v n a)).p i * f i n a) c;  hη : c ≤ η
  filter_upwards [eventually_all.2 h, hc.eventually_le_const (lt_add_of_pos_right c he)] with n h hc
  --> n : ℕ;  h : ∀ (i : ι), ((P n).E fun a => |f i n a - φ i (v n a)|) ≤ e
  --> hc : ((P n).E fun a => ∑ i, (ψ (v n a)).p i * f i n a) ≤ c + e
  refine ⟨fun a => (ψ (v n a)).E fun i => f i n a + (2 * ∑ i, |f i n a - φ i (v n a)| + e), fun j a => ?_, ?_⟩
  --> j : ι;  a : A n
  --> ⊢ f j n a ≤ (fun a => (ψ (v n a)).E fun i => f i n a + (2 * ∑ i, |f i n a - φ i (v n a)| + e)) a
  · have this (i) := abs_le.1 (single_le_sum (fun i _ => abs_nonneg (f i n a - φ i (v n a))) (mem_univ i))
    --> this : ∀ (i : ι), -∑ x, |f x n a - φ x (v n a)| ≤ f i n a - φ i (v n a) ∧ f i n a - φ i (v n a) ≤ ∑ x, |f x n a - φ x (v n a)|
    refine (Dst.le_E _ fun _ => le_max_left ..).trans (Dst.E_congr' _ fun i hi => max_eq_right ?_).le
    --> i : ι;  hi : (ψ (v n a)).p i ≠ 0  ⊢ f j n a ≤ f i n a + (2 * ∑ i, |f i n a - φ i (v n a)| + e)
    linear_combination (this i).1 + (this j).2 +
      not_le.1 (mt max_eq_left (prod_ne_zero_iff.1 (left_ne_zero_of_mul hi) j (mem_univ j)))
  --> ⊢ ((P n).E fun a => (ψ (v n a)).E fun i => f i n a + (2 * ∑ i, |f i n a - φ i (v n a)| + e)) ≤ η + ε
  simp only [Dst.E_add, Dst.E_const, ← Dst.mul_E, ← Dst.sum_E]
  --> ⊢ ((P n).E fun a => (ψ (v n a)).E fun a_1 => f a_1 n a) + ((2 * ∑ i, (P n).E fun a => |f i n a - φ i (v n a)|) + e) ≤ η + ε
  have := sum_le_card_nsmul univ _ _ fun i _ => h i
  --> this : (∑ i, (P n).E fun a => |f i n a - φ i (v n a)|) ≤ #univ • e
  rw [nsmul_eq_mul, card_univ] at this
  --> this : (∑ i, (P n).E fun a => |f i n a - φ i (v n a)|) ≤ ↑(Fintype.card ι) * e
  exact (add_le_add_left hc _).trans (by linear_combination hη + 2 * this + hε)

end Smooth

variable {E : Type} [NormedAddCommGroup E] [ProperSpace E] [MeasurableSpace E] [BorelSpace E]
  {k : ∀ n, A n → E} {K : X → E}

def Lifts (P : ∀ n, Dst (A n)) (v : ∀ n, A n → X) (W : Measure X) (k : ∀ n, A n → E) (K : X → E) : Prop :=
  MeasurableEmbedding (fun x => (x, K x)) ∧ Weak P (fun n a => (v n a, k n a)) (W.map fun x => (x, K x))

theorem Lifts.lim (h : Lifts P v W k K) (Φ : X → E → ℝ) (H : ∀ (a : ∀ n, A n) x p,
    Lim (fun n => v n (a n)) x → Lim (fun n => k n (a n)) p → Lim (fun n => f n (a n)) (Φ x p)) :
    Lim (fun n => (P n).E (f n)) (∫ x, Φ x (K x) ∂W) :=
  lim_eq (h.2.lim (φ := fun x => Φ x.1 x.2) fun a _ hx => H a _ _ hx.fst_nhds hx.snd_nhds)
    (h.1.integral_map _)

theorem Lifts.smooth (h : Lifts P v W k K) (hW : Weak P v W) {Φ : E → ℝ} (hΦ : Continuous Φ)
    {c : ℕ → ℝ} {c₀ : ℝ} (hc : Lim c c₀) : Smooth P v fun n a => c n * Φ (k n a) := fun ε hε => by
  --> ⊢ ∃ φ, Continuous[PseudoMetricSpace.toUniformSpace.toTopologicalSpace, _] φ ∧ ∀ᶠ (n : ℕ) in 𝒰, ((P n).E fun a => |(fun n a => c n * Φ (k n a)) n a - φ (v n a)|) ≤ ε
  have := hW.prob
  --> this : IsProbabilityMeasure W
  obtain ⟨φ, hφ, -⟩ := (h.1.integrable_map_iff.1
    (h.2.integrable (hΦ.snd'.const_mul c₀))).exists_boundedContinuous_integral_sub_le (half_pos hε)
  --> φ : BoundedContinuousFunction X ℝ
  --> hφ : ∫ (x : X), ‖((fun x => c₀ * Φ x.2) ∘ fun x => (x, K x)) x - φ x‖ ∂W ≤ ε / 2
  refine ⟨φ, φ.continuous, Tendsto.eventually_le_const (hφ.trans_lt (half_lt_self hε)) ?_⟩
  --> ⊢ Tendsto (fun n => (P n).E …) 𝒰 (𝓝 (∫ (x : X), ‖((fun x => c₀ * Φ x.2) ∘ fun x => (x, K x)) x - φ x‖ ∂W))
  exact h.lim (fun x p => |c₀ * Φ p - φ x|) fun _ _ _ hx hp => ((hc.mul (hΦ.lim hp)).sub (φ.continuous.lim hx)).abs

theorem Weak.lift [NormedSpace ℝ E] (h : Weak P v W) (hK : Measurable K) {r : E → E} {s : Set E}
    (hs : IsCompact s) (hr : Continuous r) (h1 : ∀ p, r p ∈ s) (e : ∀ᵐ x ∂W, r (K x) = K x) :
    ∃ k : ∀ n, A n → E, Lifts P v W (fun n a => r (k n a)) K := by
  have := h.prob
  --> this : IsProbabilityMeasure W
  obtain ⟨g, hg⟩ : ∃ g : ℕ → BoundedContinuousFunction X E, ∀ᵐ x ∂W, Tendsto (g · x) atTop (𝓝 (K x)) := by
    obtain ⟨C, hC⟩ := hs.isBounded.exists_norm_le
    --> C : ℝ;  hC : ∀ x ∈ s, ‖x‖ ≤ C
    have hL : MemLp K 1 W := .of_bound hK.aestronglyMeasurable C (e.mono fun x e => hC _ (e ▸ h1 _))
    obtain ⟨u, hu, hl⟩ := mem_closure_iff_seq_limit.1
      (BoundedContinuousFunction.toLp_denseRange _ W ℝ ENNReal.one_ne_top (hL.toLp K))
    --> u : ℕ → ↥(Lp E 1 W);  hu : ∀ (n : ℕ), u n ∈ Set.range ⇑(BoundedContinuousFunction.toLp 1 W ℝ)
    --> hl : Tendsto u atTop (𝓝 (MemLp.toLp K hL))
    choose g hg using hu
    --> g : ℕ → BoundedContinuousFunction X E
    --> hg : ∀ (n : ℕ), (BoundedContinuousFunction.toLp 1 W ℝ) (g n) = u n
    obtain ⟨j, -, hj⟩ := (tendstoInMeasure_of_tendsto_Lp hl).exists_seq_tendsto_ae
    --> j : ℕ → ℕ;  hj : ∀ᵐ (x : X) ∂W, Tendsto (fun i => ↑↑(u (j i)) x) atTop (𝓝 (↑↑(MemLp.toLp K hL) x))
    refine ⟨fun n => g (j n), ?_⟩
    --> ⊢ ∀ᵐ (x : X) ∂W, Tendsto (fun x_1 => ((fun n => g (j n)) x_1) x) atTop (𝓝 (K x))
    filter_upwards [hj, hL.coeFn_toLp, ae_all_iff.2 fun n => (g n).coeFn_toLp 1 W ℝ] with x h1 h2 h3
    --> x : X;  h1 : Tendsto (fun i => ↑↑(u (j i)) x) atTop (𝓝 (↑↑(MemLp.toLp K hL) x))
    --> h2 : ↑↑(MemLp.toLp K hL) x = K x
    --> h3 : ∀ (i : ℕ), ↑↑((BoundedContinuousFunction.toLp 1 W ℝ) (g i)) x = (g i) x
    --> ⊢ Tendsto (fun x_1 => (g (j x_1)) x) atTop (𝓝 (K x))
    simpa only [← hg, h2, h3] using h1
  have hT (j) : Continuous fun x => (x, r (g j x)) := by fun_prop
  have hm := (measurable_id'.prodMk hK).measurableEmbedding fun _ _ => congrArg Prod.fst
  --> hm : MeasurableEmbedding fun a => (a, K a)
  obtain ⟨j, hj⟩ := exists_diag (x := fun j n => (P n).meas fun a => (v n a, r (g j (v n a))))
    (tendstoInDistribution_of_ae_tendsto (fun j => (hT j).aemeasurable) hm.measurable.aemeasurable
      ((hg.and e).mono fun x hx => tendsto_const_nhds.prodMk_nhds ((hr.tendsto' _ _ hx.2).comp hx.1))).tendsto
    fun j => (lim_meas _).2 (h.map_cont (hT j)).bcf
  --> j : ℕ → ℕ
  --> hj : Lim (fun n => (P n).meas fun a => (v n a, r ((g (j n)) (v n a)))) ⟨Measure.map (fun a => (a, K a)) W, ⋯⟩
  exact ⟨fun n a => g (j n) (v n a), hm, fun a => ⟨_, (h.conv a).choose_spec.prodMk_nhds
    (exists_lim hs (.of_forall fun _ => h1 _)).choose_spec.2⟩, (lim_meas _).1 hj⟩

end

end GT.Plant

end

section -- Half.Stable


/-! The part of `Plant.Apx` that does not depend on `Cfg`. The two cannot be imported together. -/

namespace GT.Plant
open Finset DE

noncomputable section

variable {M : Model} {T : Type} [Fintype T] (m : Menu M T) {d : Disc M} {α γ : ℝ}

section
variable {y p q p' q' a b : ℝ}

theorem harm_le (hp : 0 ≤ p) (hq : 0 ≤ q) (hp' : 0 ≤ p') (hq' : 0 ≤ q') (ha : 0 ≤ a) (hb : 0 ≤ b)
    (hpa : p - p' ≤ a) (hqb : q - q' ≤ b) : p * q / (p + q) - p' * q' / (p' + q') ≤ a + b := by
  obtain ⟨l, h0, h1, e⟩ : ∃ l, 0 ≤ l ∧ l ≤ 1 ∧ p' * q' / (p' + q') = l ^ 2 * p' + (1 - l) ^ 2 * q' :=
    ⟨q' / (p' + q'), by positivity, div_le_one_of_le₀ (by linarith) (by positivity), by
      --> ⊢ p' * q' / (p' + q') = (q' / (p' + q')) ^ 2 * p' + (1 - q' / (p' + q')) ^ 2 * q'
      by_cases h : p' + q' = 0
      --> h : p' + q' = 0
      · simp [show q' = 0 by linarith]
      --> h : ¬p' + q' = 0
      · field⟩
  have h2 : p * q / (p + q) ≤ l ^ 2 * p + (1 - l) ^ 2 * q :=
    div_le_of_le_mul₀ (by positivity) (by positivity)
      (by linear_combination sq_nonneg (l * p - (1 - l) * q))
  have h3 {l x a : ℝ} (h0 : 0 ≤ l) (h1 : l ≤ 1) (h : x ≤ a) (ha : 0 ≤ a) : l ^ 2 * x ≤ a := by
    linear_combination l ^ 2 * h + a * pow_le_one₀ (n := 2) h0 h1
  linear_combination h2 - e + h3 h0 h1 hpa ha + h3 (sub_nonneg.2 h1) (sub_le_self 1 h0) hqb hb

theorem test_mul (c : ℝ) : test α γ (y, c * p, c * q) = c * test α γ (y, p, q) := by
  rcases eq_or_ne c 0 with rfl | h
  --> ⊢ test α γ (y, 0 * p, 0 * q) = 0 * test α γ (y, p, q)
  · simp [test]
  --> h : c ≠ 0
  rw [eq_comm, test, test, mul_div, ← mul_div_mul_left _ _ h]
  --> ⊢ c * (c * ((y, p, q).2.1 * (α * (y, p, q).1 * (y, p, q).2.2))) / (c * (((y, p, q).2.1 + α * (y, p, q).1 * (y, p, q).2.2) * (1 + γ * (y, p, q).1))) = (y, c * p, c * q).2.1 * (α * (y, c * p, c * q).1 * (y, c * p, c * q).2.2) / (((y, c * p, c * q).2.1 + α * (y, c * p, c * q).1 * (y, c * p, c * q).2.2) * (1 + γ * (y, c * p, c * q).1))
  congr 1 <;> ring

theorem test_nonneg (hα : 0 < α) (hγ : 0 < γ) (hy : 0 ≤ y) (hp : 0 ≤ p) (hq : 0 ≤ q) :
    0 ≤ test α γ (y, p, q) := by
  simp only [test]
  --> ⊢ 0 ≤ p * (α * y * q) / ((p + α * y * q) * (1 + γ * y))
  positivity

theorem test_le (hα : 0 < α) (hγ : 0 < γ) (hy : 0 ≤ y) (hp : 0 ≤ p) (hq : 0 ≤ q) (hp' : 0 ≤ p')
    (hq' : 0 ≤ q') (ha : 0 ≤ a) (hb : 0 ≤ b) (hpa : p - p' ≤ a) (hqb : q - q' ≤ b) :
    test α γ (y, p, q) ≤ test α γ (y, p', q') + (a + α / γ * b) := by
  simp only [test, ← div_div]
  --> ⊢ p * (α * y * q) / (p + α * y * q) / (1 + γ * y) ≤ p' * (α * y * q') / (p' + α * y * q') / (1 + γ * y) + (a + α / γ * b)
  rw [← sub_le_iff_le_add', ← sub_div, div_le_iff₀ (by positivity)]
  --> ⊢ p * (α * y * q) / (p + α * y * q) - p' * (α * y * q') / (p' + α * y * q') ≤ (a + α / γ * b) * (1 + γ * y)
  refine (harm_le (b := α * y * b) hp (by positivity) hp' (by positivity) ha (by positivity) hpa
    (by linear_combination α * y * hqb)).trans ?_
  --> ⊢ a + α * y * b ≤ (a + α / γ * b) * (1 + γ * y)
  linear_combination γ * y * ha + α / γ * hb - y * b * div_mul_cancel₀ α hγ.ne'

end

def Disc.avg (d : Disc M) (H : d.Y → d.Len → d.Fs → ℝ) : ℝ :=
  ∑ e, d.dx e * d.μs.E fun F => (d.K e F).E fun y => H y e F

namespace Port
variable (B : Port d)

def ch0 : d.Y → Bool → Dst (B.U T) := B.ch m fun _ => d.y0

def mid (y : d.Y) : Dst (B.U T) := Dst.unif.bind (B.ch0 m y)

def msg (x : d.Y × B.U T) : Msg := (d.val x.1, (B.ch0 m x.1 false).p x.2 / (B.mid m x.1).p x.2,
  (B.ch0 m x.1 true).p x.2 / (B.mid m x.1).p x.2)

theorem lik_msg (x s) : lik (B.msg m x) s = (B.ch0 m x.1 s).p x.2 / (B.mid m x.1).p x.2 := by
  cases s <;> rfl

theorem ch0_le (y s u) : (B.ch0 m y s).p u ≤ 2 * (B.mid m y).p u := by
  cases s <;> simp [mid, Dst.bind_p, Dst.E, Dst.unif, mul_add, Dst.nonneg]

theorem lik_mem (x s) : lik (B.msg m x) s ∈ Set.Icc 0 2 := by
  rw [lik_msg]
  --> ⊢ (ch0 m B x.1 s).p x.2 / (mid m B x.1).p x.2 ∈ Set.Icc 0 2
  exact ⟨div_nonneg (Dst.nonneg ..) (Dst.nonneg ..),
    div_le_of_le_mul₀ (Dst.nonneg ..) zero_le_two (B.ch0_le ..)⟩

theorem mid_mul (y u s) : (B.mid m y).p u * lik (B.msg m (y, u)) s = (B.ch0 m y s).p u := by
  rw [lik_msg]
  --> ⊢ (mid m B y).p u * ((ch0 m B (y, u).1 s).p (y, u).2 / (mid m B (y, u).1).p (y, u).2) = (ch0 m B y s).p u
  exact mul_div_cancel_of_imp' fun h => by linarith [B.ch0_le m y s u, (B.ch0 m y s).nonneg u]

end Port

namespace Disc
variable (d : Disc M) (I : ℝ → ℝ)

def star {m n : ℕ} (F : Idx m n → d.Y) : Star m n := toStar fun i => bare (d.val (F i))

def tr (Y : ℝ) : ℝ :=
  (M.D + 1) / (M.D + 2) * (Dst.pi fun _ : Idx M.D (M.D + 2) => d.μ).E (fun F =>
      transfer I Y (Z0 M.δ (d.star F)) (Z1 M.δ (d.star F)) (Z1 M.δ (d.star F)) 1) +
    (Dst.pi fun _ : Idx (M.D + 1) (M.D + 1) => d.μ).E fun F =>
      transfer I Y (Z0 M.δ (d.star F)) (Z1 M.δ (d.star F)) (Z1 M.δ (d.star F).swap) 0

theorem E_resp (H : d.Y → ℝ) :
    ∑ i, d.μs.E (fun F => resp M.δ (d.val ∘ F) i ^ 2 * I (d.f F) * H (F i)) =
      (M.D + 2) * d.μ.E fun y => d.tr I (d.val y) * H y := by
  have hl (i) := d.μ.E_pi_ins (omits_dropL (m := M.D) (n := M.D + 2) i)
  --> hl : ∀ (i : Fin (M.D + 1)) (G : (Idx (M.D + 1) (M.D + 2) → d.Y) → ℝ), (Dst.pi fun x => d.μ).E G = d.μ.E fun a => (Dst.pi fun x => d.μ).E fun F => G (ins (dropL i) a F)
  have hr (i) := d.μ.E_pi_ins (omits_dropR (m := M.D + 1) (n := M.D + 1) i)
  --> hr : ∀ (i : Fin (M.D + 1 + 1)) (G : (Idx (M.D + 1) (M.D + 1 + 1) → d.Y) → ℝ), (Dst.pi fun x => d.μ).E G = d.μ.E fun a => (Dst.pi fun x => d.μ).E fun F => G (ins (dropR i) a F)
  rw [Fintype.sum_sum_type, Pre.μs, sum_congr rfl fun i _ => hl i _, sum_congr rfl fun i _ => hr i _]
  --> ⊢ ((∑ i, d.μ.E fun a => (Dst.pi fun x => d.μ).E fun F => resp M.δ (d.val ∘ ins (dropL i) a F) (Sum.inl i) ^ 2 * I (d.f (ins (dropL i) a F)) * H (ins (dropL i) a F (Sum.inl i))) + ∑ i, d.μ.E fun a => (Dst.pi fun x => d.μ).E fun F => resp M.δ (d.val ∘ ins (dropR i) a F) (Sum.inr i) ^ 2 * I (d.f (ins (dropR i) a F)) * H (ins (dropR i) a F (Sum.inr i))) = …
  simp only [Pre.f, resp_inl, resp_inr, Function.comp, (omits_dropL _).ins_self,
    (omits_dropL _).ins_apply, (omits_dropR _).ins_self, (omits_dropR _).ins_apply, ← Dst.E_mul,
    Fin.sum_const, nsmul_eq_mul, d.μ.mul_E, ← d.μ.E_add, tr, star, Nat.cast_add]
  exact Dst.E_congr _ fun _ => by field

def kern (C : ℝ) (F : d.Fs) : ℝ := ∑ e, d.dx e * (d.K e F).E fun y =>
  (1 + d.θ) ^ 9 * (d.tr I (d.val y) + d.θ * (Fintype.card (In M) * C / (M.D + 2)))

variable {I} {c C κ : ℝ}

theorem E_next (hC : ∀ F, I (d.f F) ≤ C) {V} (hV : ∀ F, 0 ≤ V F) :
    d.μs.E (fun F => d.next V F * I (d.f F)) ≤ d.μs.E fun F => (V F + d.θ) * d.kern I C F := by
  calc _ ≤ d.μs.E fun F => ∑ i, (resp M.δ (d.val ∘ F) i ^ 2 * I (d.f F) * d.leak V (F i) +
        d.θ * C * d.leak V (F i)) := Dst.E_mono _ fun F => (sum_mul ..).trans_le <|
          sum_le_sum fun i _ => by
            --> F : d.Fs;  i : Idx (M.D + 1) (M.D + 2);  x✝ : i ∈ univ
            --> ⊢ (resp M.δ (d.val ∘ F) i ^ 2 + d.θ) * d.leak V (F i) * I (d.f F) ≤ resp M.δ (d.val ∘ F) i ^ 2 * I (d.f F) * d.leak V (F i) + d.θ * C * d.leak V (F i)
            linear_combination mul_le_mul_of_nonneg_left (hC F)
              (mul_nonneg d.θ_pos.le (d.leak_nonneg hV (F i)))
    _ = (M.D + 2) * d.μ.E fun y =>
        (d.tr I (d.val y) + d.θ * (Fintype.card (In M) * C / (M.D + 2))) * d.leak V y := by
      simp only [← Dst.sum_E, Dst.E_add, sum_add_distrib, E_resp, add_mul (d.tr ..), ← Dst.mul_E]
      --> ⊢ (((↑M.D + 2) * d.μ.E fun y => d.tr I (d.val y) * d.leak V y) + ∑ x, d.θ * C * d.μs.E fun a => d.leak V (a x)) = (↑M.D + 2) * ((d.μ.E fun y => d.tr I (d.val y) * d.leak V y) + … * d.μ.E (d.leak V))
      simp only [Pre.μs, Dst.E_pi_eval, sum_const, nsmul_eq_mul, card_univ]
      --> ⊢ … + ↑(Fintype.card (Idx (M.D + 1) (M.D + 2))) * (d.θ * C * d.μ.E (d.leak V)) = …
      field
    _ = _ := by
      simp only [leak, post, mul_sum, mul_left_comm _ (d.share ..), E_share, kern]
      --> ⊢ (∑ e, d.dx e * d.μs.E fun F => (d.K e F).E fun y => … * ((1 + d.θ) ^ 9 * (V F + d.θ))) = d.μs.E fun F => ∑ i, (V F + d.θ) * (d.dx i * (d.K i F).E fun y => (1 + d.θ) ^ 9 * (d.tr I (d.val y) + d.θ * (↑(Fintype.card (In M)) * C / (↑M.D + 2))))
      simp only [Dst.mul_E, d.μs.sum_E]
      --> ⊢ (d.μs.E fun a => ∑ i, (d.K i a).E fun a_1 => d.dx i * ((d.tr I (d.val a_1) + …) * ((1 + d.θ) ^ 9 * (V a + d.θ)))) = d.μs.E fun F => ∑ x, (d.K x F).E fun a => (V F + d.θ) * (d.dx x * ((1 + d.θ) ^ 9 * (d.tr I (d.val a) + …)))
      congr! 5
      --> x✝² : d.Fs;  x✝¹ : d.Len;  a✝ : x✝¹ ∈ univ;  x✝ : d.Y
      --> ⊢ d.dx x✝¹ * ((d.tr I (d.val x✝) + …) * ((1 + d.θ) ^ 9 * (V x✝² + d.θ))) = (V x✝² + d.θ) * (d.dx x✝¹ * ((1 + d.θ) ^ 9 * (d.tr I (d.val x✝) + …)))
      ring

theorem E_Vs (hc : 0 < c) (hI : ∀ F, I (d.f F) ∈ Set.Icc c C) (hκ : ∀ F, d.kern I C F ≤ κ * I (d.f F))
    (h0 : 0 ≤ κ) (h1 : κ ≤ 1 - d.θ) {r : ℕ} (hr : d.R ≤ r) :
    d.μs.E (d.Vs r) ≤ d.θ * (C + C / (1 - κ)) / c := by
  have hθ := d.θ_pos
  --> hθ : 0 < d.θ
  have hκ1 : 0 < 1 - κ := by linarith
  have hC : 0 < C := hc.trans_le ((hI fun _ => d.y0).elim le_trans)
  have hR := pow_pos d.one_sub_pos d.R
  --> hR : 0 < (1 - d.θ) ^ d.R
  have this (r) : d.μs.E (fun F => d.Vs r F * I (d.f F)) ≤
      d.θ * (κ ^ r / (1 - d.θ) ^ d.R * C + C / (1 - κ)) := by
    induction r with
    | zero =>
      --> hr : d.R ≤ r
      --> ⊢ (d.μs.E fun F => d.Vs 0 F * I (d.f F)) ≤ d.θ * (κ ^ 0 / (1 - d.θ) ^ d.R * C + C / (1 - κ))
      refine Dst.E_le _ fun F => ?_
      --> F : d.Fs  ⊢ d.Vs 0 F * I (d.f F) ≤ d.θ * (κ ^ 0 / (1 - d.θ) ^ d.R * C + C / (1 - κ))
      rw [Vs]
      --> ⊢ (fun x => d.θ / (1 - d.θ) ^ d.R) F * I (d.f F) ≤ d.θ * (κ ^ 0 / (1 - d.θ) ^ d.R * C + C / (1 - κ))
      linear_combination d.θ / (1 - d.θ) ^ d.R * (hI F).2 + d.θ / (1 - κ) * hC.le
    | succ r ih =>
      --> ih : (d.μs.E fun F => d.Vs r F * I (d.f F)) ≤ d.θ * (κ ^ r / (1 - d.θ) ^ d.R * C + C / (1 - κ))
      --> ⊢ (d.μs.E fun F => d.Vs (r + 1) F * I (d.f F)) ≤ d.θ * (κ ^ (r + 1) / (1 - d.θ) ^ d.R * C + C / (1 - κ))
      refine (d.E_next (fun F => (hI F).2) (d.Vs_nonneg r)).trans ((Dst.E_mono _
        (g := fun F => κ * (d.Vs r F * I (d.f F)) + d.θ * C) fun F => ?_).trans ?_)
      --> F : d.Fs  ⊢ (d.Vs r F + d.θ) * d.kern I C F ≤ κ * (d.Vs r F * I (d.f F)) + d.θ * C
      · have := d.Vs_nonneg r F
        --> this : 0 ≤ d.Vs r F
        linear_combination (d.Vs r F + d.θ) * hκ F + d.θ * κ * (hI F).2 + d.θ * C * hκ1.le
      --> ⊢ (d.μs.E fun F => κ * (d.Vs r F * I (d.f F)) + d.θ * C) ≤ …
      rw [Dst.E_add, Dst.E_const, ← Dst.mul_E]
      --> ⊢ (κ * d.μs.E fun F => d.Vs r F * I (d.f F)) + d.θ * C ≤ d.θ * (κ ^ (r + 1) / (1 - d.θ) ^ d.R * C + C / (1 - κ))
      linear_combination κ * ih - d.θ * div_mul_cancel₀ C hκ1.ne'
  rw [le_div_iff₀ hc, Dst.E_mul]
  --> ⊢ (d.μs.E fun a => d.Vs r a * c) ≤ d.θ * (C + C / (1 - κ))
  refine (Dst.E_mono _ fun F => mul_le_mul_of_nonneg_left (hI F).1 (d.Vs_nonneg r F)).trans ?_
  --> ⊢ (d.μs.E fun F => d.Vs r F * I (d.f F)) ≤ d.θ * (C + C / (1 - κ))
  linear_combination this r + d.θ * C * (div_le_one hR).2
    ((pow_le_pow_of_le_one h0 (sub_pos.1 hκ1).le hr).trans (pow_le_pow_left₀ h0 h1 _))

end Disc
end

end GT.Plant

end

section -- Half.Fine



/-! The part of `Plant.Limit` that does not depend on `Cfg`. -/

namespace GT.Plant
open Finset Filter Topology MeasureTheory DE Plant

noncomputable section

variable {M : Model} {T : Type} [Fintype T] {δ α γ : ℝ}

section
variable {m n : ℕ}

@[scoped fun_prop] theorem continuous_es (k : ℕ) : Continuous (es (m := m) k) :=
  continuous_finsetSum _ fun _ _ => continuous_finsetProd _ fun _ _ =>
    .if_const _ (by fun_prop) (by fun_prop)

@[scoped fun_prop] theorem continuous_Z0 : Continuous (Z0 δ : Star m n → ℝ) := by unfold Z0; /-> ⊢ Continuous fun x => (es 2 x.1 + δ * es 1 x.1 + δ ^ 2 * es 0 x.1) * es 0 x.2 + es 0 x.1 * (es 2 x.2 + δ * es 1 x.2 + δ ^ 2 * es 0 x.2) -/ fun_prop

@[scoped fun_prop] theorem continuous_Z1 : Continuous (Z1 δ : Star m n → ℝ) := by unfold Z1; fun_prop

@[scoped fun_prop] theorem continuous_bare : Continuous bare := by unfold bare; /-> ⊢ Continuous fun y => (y, 1, 1) -/ fun_prop

@[scoped fun_prop] theorem continuous_strip : Continuous (strip : Star m n → _) := by
  unfold strip
  --> ⊢ Continuous fun x => (fun i => bare (x.1 i).1, fun i => bare (x.2 i).1)
  fun_prop

theorem continuous_lik (s : Bool) : Continuous (lik · s) := .if_const _ (by fun_prop) (by fun_prop)

theorem measurable_output : Measurable (output δ : Star m n → _) := by unfold output; /-> ⊢ Measurable fun x => (Z1 δ (strip x) / Z0 δ (strip x), Z0 δ x / Z0 δ (strip x), Z1 δ x / Z1 δ (strip x)) -/ fun_prop

theorem map_toStar (W : Measure Msg) [SigmaFinite W] :
    MeasurePreserving toStar (.pi fun _ => W) (starLaw W m n) :=
  measurePreserving_sumPiEquivProdPi fun _ => W

theorem Z_pos (hδ : 0 < δ) {F : ℕ → Idx m n → ℝ} (h0 : ∀ k i, 0 ≤ F k i) {z : Star m n}
    (h : Lim (fun k => toStar fun i => bare (F k i)) z) :
    0 < Z0 δ z ∧ 0 < Z1 δ z ∧ 0 < Z1 δ z.swap := by
  have this {Z : Star m n → ℝ} (hZ : Continuous Z) {a}
      (e : ∀ F, part δ side a F = Z (toStar fun i => bare (F i))) (ha : 0 < psi δ a) : 0 < Z z :=
    ha.trans_le (ge_of_tendsto' (hZ.lim h) fun k => (le_part hδ (h0 k)).trans_eq (e _))
  exact ⟨this continuous_Z0 (part_eq · |>.1) (psi_pos hδ false),
    this continuous_Z1 (part_eq · |>.2.1) (psi_pos hδ true),
    this (continuous_Z1.comp continuous_swap) (part_eq · |>.2.2.1) (by simp [psi, ind, hδ])⟩

variable {ι : ℕ → Type} [∀ k, Fintype (ι k)] {P : ∀ k, Dst (ι k)} {v : ∀ k, ι k → Msg} {W : Measure Msg}

theorem Weak.star (h : Weak P v W) : Weak (fun k => Dst.pi fun _ : Idx m n => P k)
    (fun k a => toStar fun i => v k (a i)) (starLaw W m n) := by
  have := h.prob
  --> this : IsProbabilityMeasure W
  rw [← (map_toStar W).map_eq]
  --> ⊢ Weak (fun k => Dst.pi fun x => P k) … (Measure.map toStar (Measure.pi fun x => W))
  exact (h.pi _).map_cont (by unfold toStar; /-> ⊢ Continuous fun x => (fun i => x (Sum.inl i), fun i => x (Sum.inr i)) -/ fun_prop)

theorem Weak.out (h : Weak P v W) (hδ : 0 < M.δ) (h0 : ∀ k a, 0 ≤ (v k a).1) :
    Weak (fun k => Dst.pi fun _ : In M => P k)
      (fun k a => output M.δ (toStar fun i => v k (a i))) (M.out W) :=
  h.star.map measurable_output fun a x hx => by
    --> ⊢ ContinuousAt (output M.δ) x
    obtain ⟨h0, h1, -⟩ := Z_pos hδ (fun k i => h0 k (a k i)) (continuous_strip.lim hx)
    --> h0 : 0 < Z0 M.δ (strip x);  h1 : 0 < Z1 M.δ (strip x)
    have := h0.ne'
    --> this : Z0 M.δ (strip x) ≠ 0
    have := h1.ne'
    --> this : Z1 M.δ (strip x) ≠ 0
    unfold output
    --> ⊢ ContinuousAt (fun x => (Z1 M.δ (strip x) / Z0 M.δ (strip x), Z0 M.δ x / Z0 M.δ (strip x), Z1 M.δ x / Z1 M.δ (strip x))) x
    fun_prop (disch := with_reducible assumption)

end

theorem lim_test (hα : 0 < α) (hγ : 0 < γ) {y p q : ℕ → ℝ} {y' p' q' : ℝ} (hy : Lim y y') (hp : Lim p p')
    (hq : Lim q q') (y0 : ∀ n, 0 ≤ y n) (p0 : ∀ n, 0 ≤ p n) (q0 : ∀ n, 0 ≤ q n) :
    Lim (fun n => test α γ (y n, p n, q n)) (test α γ (y', p', q')) := by
  replace hq := (hy.const_mul α).mul hq
  --> hq : Tendsto (fun x => α * y x * q x) 𝒰 (𝓝 (α * y' * q'))
  replace q0 (n) := mul_nonneg (mul_nonneg hα.le (y0 n)) (q0 n)
  --> q0 : ∀ (n : ℕ), 0 ≤ α * y n * q n
  have y1 := ge_of_tendsto' hy y0
  --> y1 : 0 ≤ y'
  have p1 := ge_of_tendsto' hp p0
  --> p1 : 0 ≤ p'
  have q1 := ge_of_tendsto' hq q0
  --> q1 : 0 ≤ α * y' * q'
  simp only [test, ← div_div]
  --> ⊢ Lim (fun n => p n * (α * y n * q n) / (p n + α * y n * q n) / (1 + γ * y n)) (p' * (α * y' * q') / (p' + α * y' * q') / (1 + γ * y'))
  refine (lim_of_abs_le (lim_const _) (lim_eq ((hp.sub_const p').abs.add (hq.sub_const (α * y' * q')).abs)
    (by simp)) fun n => abs_sub_le_iff.2 ⟨?_, ?_⟩).div ((hy.const_mul γ).const_add 1) (by positivity)
  --> n : ℕ  ⊢ … - … ≤ |p n - p'| + |α * y n * q n - α * y' * q'|
  · exact harm_le (p0 n) (q0 n) p1 q1 (abs_nonneg _) (abs_nonneg _) (le_abs_self _) (le_abs_self _)
  --> n : ℕ
  --> ⊢ … - p n * (α * y n * q n) / (p n + α * y n * q n) ≤ |p n - p'| + |α * y n * q n - α * y' * q'|
  · exact harm_le p1 q1 (p0 n) (q0 n) (abs_nonneg _) (abs_nonneg _) (abs_sub_le_iff.1 le_rfl).2
      (abs_sub_le_iff.1 le_rfl).2

theorem lim_pr {z : ℕ → ℝ} {z' : ℝ} (h : Lim z z') (h0 : ∀ n, 0 ≤ z n) (s : Bool) :
    Lim (fun n => pr (z n) s) (pr z' s) :=
  Tendsto.div (s.rec (lim_const 1) h) (h.const_add 1) (by positivity [ge_of_tendsto' h h0])

theorem lim_transfer {I : ℝ → ℝ} (hI : ContinuousOn I (Set.Ioi 0)) {y a b c : ℕ → ℝ} {y' a' b' c' e : ℝ}
    (hy : Lim y y') (ha : Lim a a') (hb : Lim b b') (hc : Lim c c') (_ : 0 ≤ y') (_ : 0 < a')
    (_ : 0 < b') (_ : 0 < c') (_ : 0 ≤ e) :
    Lim (fun n => transfer I (y n) (a n) (b n) (c n) e) (transfer I y' a' b' c' e) := by
  have h0 := ha.add (hy.mul hb)
  --> h0 : Tendsto (fun x => a x + y x * b x) 𝒰 (𝓝 (a' + y' * b'))
  have h1 := hc.add (hy.mul_const e)
  --> h1 : Tendsto (fun x => c x + y x * e) 𝒰 (𝓝 (c' + y' * e))
  have p0 : 0 < a' + y' * b' := by positivity
  have p1 : 0 < c' + y' * e := by positivity
  exact ((hy.mul (((lim_const e).div h1 p1.ne').sub (hb.div h0 p0.ne'))).pow 2).mul
    ((hI.continuousAt (Ioi_mem_nhds (div_pos p1 p0))).tendsto.comp (h1.div h0 p0.ne'))

theorem continuous_wt (i : Kind M) : Continuous (wt i) := by
  unfold wt Model.w
  --> ⊢ Continuous fun u => Sum.elim (fun x => 0) (fun i => Real.exp (-(M.β * ((↑↑i + u) * M.Δ)))) i
  cases i <;> dsimp <;> fun_prop

/-- The integral over one cell of a function of the weight. -/
def cell (i : Kind M) (U : ℝ → ℝ) : ℝ := M.Δ * ∫ u in Set.Ioc 0 1, U (wt i u)

theorem cell_inl (i : Fin M.nc) (U : ℝ → ℝ) : cell (.inl i) U = M.Δ * U 0 := by simp [cell, wt]

theorem along_eq (U : ℕ → ℝ → ℝ) : M.along U = ∑ i : Fin M.np, cell (.inr i) (U i) := by
  refine (sum_range _).trans (sum_congr rfl fun i _ => ?_)
  --> i : Fin M.np;  x✝ : i ∈ univ
  --> ⊢ ∫ (ξ : ℝ) in ↑↑i * M.Δ..(↑↑i + 1) * M.Δ, U (↑i) (M.w ξ) = cell (Sum.inr i) (U ↑i)
  rw [cell, ← intervalIntegral.integral_of_le zero_le_one]
  --> ⊢ ∫ (ξ : ℝ) in ↑↑i * M.Δ..(↑↑i + 1) * M.Δ, U (↑i) (M.w ξ) = M.Δ * ∫ (x : ℝ) in 0..1, U (↑i) (wt (Sum.inr i) x)
  convert (intervalIntegral.mul_integral_comp_add_mul (f := fun ξ => U i (M.w ξ)) (a := 0) (b := 1)
    (c := M.Δ) (d := i * M.Δ)).symm using 2 <;> simp [wt, mul_comm, mul_add]

theorem sum_cell {U' : Kind M → ℝ → ℝ} {U : ℕ → ℝ → ℝ} (h0 : ∀ i, U' i 0 = 0)
    (h1 : ∀ i, U' (.inr i) = U i) : ∑ i, cell i (U' i) = M.along U := by
  simp [along_eq, cell_inl, h0, h1]

structure Fine (d : ℕ → Disc M) : Prop where
  θ : Lim (fun n => (d n).θ) 0
  R : ∀ n, n ≤ (d n).R
  μ : Weak (fun n => (d n).μ) (fun n => (d n).val) M.μ
  ξ : Weak (fun n => (d n).ξ) (fun n => (d n).pos) (volume.restrict (Set.Ioc 0 1))

variable {d : ℕ → Disc M}

namespace Fine
variable (S : Fine d)
include S

theorem triv : Weak (fun n => (d n).μ) (fun n y => bare ((d n).val y)) M.triv :=
  S.μ.map_cont continuous_bare

theorem ν : Weak (fun n => (d n).μs) (fun n => (d n).f) M.ν := by
  have := (S.triv.out (d 0).valid.δ_pos fun n => (d n).val_nonneg).map_cont continuous_fst
  --> this : Weak (fun k => Dst.pi fun x => (d k).μ) (fun n a => (output M.δ (toStar fun i => bare ((d n).val (a i)))).1) (Measure.map Prod.fst (M.out M.triv))
  simp only [output_fst] at this
  --> this : Weak (fun k => Dst.pi fun x => (d k).μ) (fun n a => fo M.δ fun i => (bare ((d n).val (a i))).1) …
  exact this

theorem exists_f (F : ∀ n, (d n).Fs) : ∃ g > 0, Lim (fun n => (d n).f (F n)) g := by
  obtain ⟨x, hx⟩ := (S.μ.pi _).conv F
  --> x : In M → ℝ;  hx : Lim (fun n i => (d n).val (F n i)) x
  have h (i) := ge_of_tendsto' (hx.apply_nhds i) fun n => (d n).val_nonneg _
  --> h : ∀ (i : In M), 0 ≤ x i
  exact ⟨_, fo_pos (d 0).valid.δ_pos h, (continuousAt_fo (d 0).valid.δ_pos h).tendsto.comp hx⟩

theorem lim_cell {i : Kind M} {u : ∀ n, (d n).Ξ → ℝ} {U : ℝ → ℝ}
    (H : ∀ (k : ∀ n, (d n).Ξ) w, Lim (fun n => (d n).w (i, k n)) w → Lim (fun n => u n (k n)) (U w)) :
    Lim (fun n => ∑ k, (d n).dx (i, k) * u n k) (cell i U) := by
  simp only [Pre.dx, mul_assoc, ← mul_sum]
  --> ⊢ Lim (fun n => (d n).mass i * ∑ i, (d n).ξ.p i * u n i) (cell i U)
  refine .mul ?_ (S.ξ.lim fun k x hx => H k _ ((continuous_wt i).lim hx))
  --> ⊢ Tendsto (fun n => (d n).mass i) 𝒰 (𝓝 M.Δ)
  exact i.rec (fun _ => lim_const _) fun _ =>
    lim_eq (((S.θ.const_mul 3).const_sub 1).mul_const _) (by simp)

theorem lim_len {u : ∀ n, (d n).Len → ℝ} (U : Kind M → ℝ → ℝ)
    (H : ∀ i (k : ∀ n, (d n).Ξ) w, Lim (fun n => (d n).w (i, k n)) w →
      Lim (fun n => u n (i, k n)) (U i w)) :
    Lim (fun n => ∑ e, (d n).dx e * u n e) (∑ i, cell i (U i)) := by
  simp only [Fintype.sum_prod_type]
  --> ⊢ Lim (fun n => ∑ x, ∑ y, (d n).dx (x, y) * u n (x, y)) (∑ i, cell i (U i))
  exact tendsto_finsetSum _ fun i _ => S.lim_cell (H i)

theorem lim_K {e : ∀ n, (d n).Len} {F : ∀ n, (d n).Fs} {u : ∀ n, (d n).Y → ℝ} {z c : ℝ}
    (h : Lim (fun n => (d n).w (e n) * (d n).f (F n)) z)
    (H : ∀ y : ∀ n, (d n).Y, Lim (fun n => (d n).val (y n)) z → (∀ n, 0 ≤ (d n).val (y n)) →
      Lim (fun n => u n (y n)) c) : Lim (fun n => ((d n).K (e n) (F n)).E (u n)) c := by
  simp only [Pre.K, Dst.E_map]
  --> ⊢ Lim (fun n => (d n).noise.E fun a => u n ((d n).inp (e n) (F n) a)) c
  refine lim_E fun a => H _ (lim_of_abs_le h (lim_eq (S.θ.mul h) (zero_mul z)) fun n => ?_)
    fun n => (d n).val_nonneg _
  --> a : (n : ℕ) → (d n).N;  n : ℕ
  --> ⊢ |(d n).val ((d n).inp (e n) (F n) (a n)) - (d n).w (e n) * (d n).f (F n)| ≤ (d n).θ * ((d n).w (e n) * (d n).f (F n))
  exact ((d n).close ..).abs_le

theorem lim_post {V : ∀ n, (d n).Fs → ℝ} (h : Lim (fun n => (d n).μs.E (V n)) 0) :
    Lim (fun n => (d n).μ.E fun y => (d n).post y (V n)) 0 := by
  refine lim_eq (((S.lim_len (u := fun n _ => (d n).μs.E (V n)) 0 fun _ _ _ _ => h).div_const
    (M.D + 2 : ℝ)).congr fun n => div_eq_of_eq_mul (by positivity) ?_) (by simp [cell])
  --> n : ℕ  ⊢ ∑ e, (d n).dx e * (d n).μs.E (V n) = ((d n).μ.E fun y => (d n).post y (V n)) * (↑M.D + 2)
  simp only [mul_comm _ (M.D + 2 : ℝ), Disc.post, Disc.E_share, Dst.E_const]

theorem lim_Vs (hS : M.Stable) (k : ℕ) : Lim (fun n => (d n).μs.E ((d n).Vs (2 * (d n).R - k))) 0 := by
  obtain ⟨I, hI, κ₀, h1, h⟩ := hS
  --> I : ℝ → ℝ;  hI : ContinuousOn I (Set.Ioi 0);  κ₀ : ℝ;  h1 : κ₀ < 1
  --> h : ∀ γ > 0, 0 < I γ ∧ (M.along fun x w => (↑M.D + 1) / (↑M.D + 2) * ∫ (x : DE.Star M.D (M.D + 2)), transfer I (w * γ) (Z0 M.δ x) (Z1 M.δ x) (Z1 M.δ x) 1 ∂starLaw M.triv M.D (M.D + 2) + ∫ (x : DE.Star (M.D + 1) (M.D + 1)), transfer I (w * γ) (Z0 M.δ x) (Z1 M.δ x) (Z1 M.δ (Prod.swap x)) 0 ∂starLaw M.triv (M.D + 1) (M.D + 1)) ≤ κ₀ * I γ
  obtain ⟨κ, h0, h1⟩ := exists_between (max_lt h1 one_pos)
  --> κ : ℝ;  h0 : max κ₀ 0 < κ;  h1 : κ < 1
  rw [max_lt_iff] at h0
  --> h0 : κ₀ < κ ∧ 0 < κ
  choose g g0 hg using S.exists_f
  --> g : ((n : ℕ) → (d n).Fs) → ℝ;  g0 : ∀ (F : (n : ℕ) → (d n).Fs), g F > 0
  --> hg : ∀ (F : (n : ℕ) → (d n).Fs), Lim (fun n => (d n).f (F n)) (g F)
  have hIg (F) := (hI.continuousAt (Ioi_mem_nhds (g0 F))).tendsto.comp (hg F)
  --> hIg : ∀ (F : (n : ℕ) → (d n).Fs), Tendsto (I ∘ fun n => (d n).f (F n)) 𝒰 (𝓝 (I (g F)))
  obtain ⟨a, ha⟩ := exists_max_seq (fun n => (d n).μs) fun n F => -I ((d n).f F)
  --> a : (n : ℕ) → (d n).Fs;  ha : ∀ (n : ℕ) (b : (d n).Fs), -I ((d n).f b) ≤ -I ((d n).f (a n))
  obtain ⟨b, hb⟩ := exists_max_seq (fun n => (d n).μs) fun n F => I ((d n).f F)
  --> b : (n : ℕ) → (d n).Fs;  hb : ∀ (n : ℕ) (b_1 : (d n).Fs), I ((d n).f b_1) ≤ I ((d n).f (b n))
  obtain ⟨c, c0, hc⟩ := exists_between (h _ (g0 a)).1
  --> c : ℝ;  c0 : 0 < c;  hc : c < I (g a)
  obtain ⟨C, hC⟩ := exists_gt (I (g b))
  --> C : ℝ;  hC : I (g b) < C
  have : ∀ᶠ n in 𝒰, ∀ F, (d n).kern I C F < κ * I ((d n).f F) := by
    have this (n) := (d n).μs.nonempty
    --> this : ∀ (n : ℕ), Nonempty (d n).Fs
    refine eventually_forall fun F => Tendsto.eventually_lt ?_ ((hIg F).const_mul κ)
      ((h _ (g0 F)).2.trans_lt (mul_lt_mul_of_pos_right h0.1 (h _ (g0 F)).1))
    --> F : (n : ℕ) → (d n).Fs
    --> ⊢ Tendsto (fun n => (d n).kern I C (F n)) 𝒰 (𝓝 (M.along fun x w => (↑M.D + 1) / (↑M.D + 2) * ∫ (x : DE.Star M.D (M.D + 2)), transfer I (w * g F) (Z0 M.δ x) (Z1 M.δ x) (Z1 M.δ x) 1 ∂starLaw M.triv M.D (M.D + 2) + ∫ (x : DE.Star (M.D + 1) (M.D + 1)), transfer I (w * g F) (Z0 M.δ x) (Z1 M.δ x) (Z1 M.δ (Prod.swap x)) 0 ∂starLaw M.triv (M.D + 1) (M.D + 1)))
    rw [← sum_cell (U' := fun _ => _) ?_ fun _ => rfl]
    swap
    --> ⊢ ∀ (i : Kind M), (↑M.D + 1) / (↑M.D + 2) * ∫ (x : DE.Star M.D (M.D + 2)), transfer I (0 * g F) (Z0 M.δ x) (Z1 M.δ x) (Z1 M.δ x) 1 ∂starLaw M.triv M.D (M.D + 2) + ∫ (x : DE.Star (M.D + 1) (M.D + 1)), transfer I (0 * g F) (Z0 M.δ x) (Z1 M.δ x) (Z1 M.δ (Prod.swap x)) 0 ∂starLaw M.triv (M.D + 1) (M.D + 1) = 0
    · simp [transfer]
    --> ⊢ Tendsto (fun n => (d n).kern I C (F n)) 𝒰 (𝓝 (∑ i, cell i fun w => …))
    have e {u U c} (h : Lim u U) : Lim (fun n => (1 + (d n).θ) ^ 9 * (u n + (d n).θ * c)) U := by
      simpa using ((S.θ.const_add 1).pow 9).mul (h.add (S.θ.mul_const c))
    refine S.lim_len _ fun i k w hw => S.lim_K (hw.mul (hg F)) fun y hy y0 => e ?_
    --> i : Kind M;  k : (n : ℕ) → (d n).Ξ;  w : ℝ;  hw : Lim (fun n => (d n).w (i, k n)) w
    --> y : (n : ℕ) → (d n).Y;  hy : Lim (fun n => (d n).val (y n)) (w * g F)
    --> y0 : ∀ (n : ℕ), 0 ≤ (d n).val (y n)  ⊢ Lim (fun n => (d n).tr I ((d n).val (y n))) (… + …)
    have y1 := ge_of_tendsto' hy y0
    --> y1 : 0 ≤ w * g F
    refine .add (.const_mul _ (S.triv.star.lim fun G x hx => ?_)) (S.triv.star.lim fun G x hx => ?_) <;>
      obtain ⟨p0, p1, p2⟩ := Z_pos (d 0).valid.δ_pos (fun n _ => (d n).val_nonneg _) hx
    --> G : (n : ℕ) → Idx M.D (M.D + 2) → (d n).Y;  x : DE.Star M.D (M.D + 2)
    --> hx : Lim (fun n => toStar fun i => bare ((d n).val (G n i))) x;  p0 : 0 < Z0 M.δ x;  p1 : 0 < Z1 M.δ x
    --> p2 : 0 < Z1 M.δ (Prod.swap x)
    --> ⊢ Lim (fun n => transfer I ((d n).val (y n)) (Z0 M.δ ((d n).star (G n))) (Z1 M.δ ((d n).star (G n))) (Z1 M.δ ((d n).star (G n))) 1) (transfer I (w * g F) (Z0 M.δ x) (Z1 M.δ x) (Z1 M.δ x) 1)
    · exact lim_transfer hI hy (continuous_Z0.lim hx) (continuous_Z1.lim hx) (continuous_Z1.lim hx)
        y1 p0 p1 p1 zero_le_one
    --> G : (n : ℕ) → Idx (M.D + 1) (M.D + 1) → (d n).Y;  x : DE.Star (M.D + 1) (M.D + 1)
    --> hx : Lim (fun n => toStar fun i => bare ((d n).val (G n i))) x;  p0 : 0 < Z0 M.δ x;  p1 : 0 < Z1 M.δ x
    --> p2 : 0 < Z1 M.δ (Prod.swap x)
    --> ⊢ Lim (fun n => transfer I ((d n).val (y n)) (Z0 M.δ ((d n).star (G n))) (Z1 M.δ ((d n).star (G n))) (Z1 M.δ (Prod.swap ((d n).star (G n)))) 0) (transfer I (w * g F) (Z0 M.δ x) (Z1 M.δ x) (Z1 M.δ (Prod.swap x)) 0)
    · exact lim_transfer hI hy (continuous_Z0.lim hx) (continuous_Z1.lim hx)
        (continuous_Z1.lim (continuous_swap.lim hx)) y1 p0 p1 p2 le_rfl
  refine squeeze_zero' (.of_forall fun n => Dst.le_E _ ((d n).Vs_nonneg _)) ?_
    (lim_eq ((S.θ.mul_const (C + C / (1 - κ))).div_const c) (by simp))
  --> ⊢ ∀ᶠ (t : ℕ) in 𝒰, (d t).μs.E ((d t).Vs (2 * (d t).R - k)) ≤ (d t).θ * (C + C / (1 - κ)) / c
  filter_upwards [this, (hIg a).eventually_const_le hc, (hIg b).eventually_le_const hC,
    S.θ.eventually_le_const (sub_pos.2 h1), eventually_gt k] with n hκ hc hC hθ hk
  --> n : ℕ;  hκ : ∀ (F : (d n).Fs), (d n).kern I C F < κ * I ((d n).f F)
  --> hc : c ≤ (I ∘ fun n => (d n).f (a n)) n;  hC : (I ∘ fun n => (d n).f (b n)) n ≤ C
  --> hθ : (d n).θ ≤ 1 - κ;  hk : k < n
  --> ⊢ (d n).μs.E ((d n).Vs (2 * (d n).R - k)) ≤ (d n).θ * (C + C / (1 - κ)) / c
  exact (d n).E_Vs c0 (fun F => ⟨hc.trans (neg_le_neg_iff.1 (ha n F)), (hb n F).trans hC⟩)
    (fun F => (hκ F).le) h0.2.le (le_sub_comm.1 hθ) (by have := S.R n; /-> this : n ≤ (d n).R  ⊢ (d n).R ≤ 2 * (d n).R - k -/ omega)

variable {B : ∀ n, Port (d n)} {m : ℕ → Menu M T} {W O : Measure Msg}

theorem exists_msg (B : ∀ n, Port (d n)) (m : ℕ → Menu M T) :
    ∃ W, Weak (fun n => (d n).μ.sig ((B n).mid (m n))) (fun n => (B n).msg (m n)) W := by
  refine exists_weak _ fun x => ?_
  --> x : (n : ℕ) → (d n).Y × (B n).U T  ⊢ ∃ x_1, Lim (fun n => Port.msg (m n) (B n) (x n)) x_1
  obtain ⟨y, hy⟩ := S.μ.conv fun n => (x n).1
  --> y : ℝ;  hy : Lim (fun n => (d n).val (x n).1) y
  choose p _ hp using fun s => exists_lim isCompact_Icc (.of_forall fun n => (B n).lik_mem (m n) (x n) s)
  --> p : Bool → ℝ;  h✝ : ∀ (s : Bool), p s ∈ Set.Icc 0 2
  --> hp : ∀ (s : Bool), Lim (fun n => lik (Port.msg (m n) (B n) (x n)) s) (p s)
  exact ⟨_, hy.prodMk_nhds ((hp false).prodMk_nhds (hp true))⟩

theorem isOver (h : Weak (fun n => (d n).μ.sig ((B n).mid (m n))) (fun n => (B n).msg (m n)) W) :
    DE.Over M.μ W := by
  have hb : ∀ᵐ x ∂W, ∀ s, lik x s ∈ Set.Icc 0 2 := h.ae.mono fun x ⟨a, ha⟩ s =>
    isClosed_Icc.mem_of_tendsto ((continuous_lik s).lim ha) (.of_forall fun n => (B n).lik_mem ..)
  refine ⟨(h.map_cont continuous_fst).unique (S.μ.comp (fun _ => Prod.fst) (by simp)), ⟨2, hb⟩,
    fun s => ?_⟩
  --> s : Bool  ⊢ Measure.map Prod.fst (W.withDensity fun x => ENNReal.ofReal (lik x s)) = M.μ
  have := S.μ.prob
  --> this : IsProbabilityMeasure M.μ
  have := isFiniteMeasure_withDensity_ofReal (h.integrable (continuous_lik s)).2
  --> this : IsFiniteMeasure (W.withDensity fun x => ENNReal.ofReal (lik x s))
  refine ext_of_forall_integral_eq_of_IsFiniteMeasure fun φ => tendsto_nhds_unique ?_ (S.μ.bcf φ)
  --> φ : BoundedContinuousFunction ℝ ℝ
  --> ⊢ Tendsto (fun n => (d n).μ.E fun a => φ ((d n).val a)) 𝒰 (𝓝 (∫ (x : ℝ), φ x ∂…))
  rw [integral_map measurable_fst.aemeasurable φ.continuous.aestronglyMeasurable,
    integral_withDensity_eq_integral_toReal_smul (continuous_lik s).measurable.ennreal_ofReal (by simp)]
  --> ⊢ Tendsto … 𝒰 (𝓝 (∫ (x : Msg), (ENNReal.ofReal (lik x s)).toReal • φ x.1 ∂W))
  refine (h.lim_cont (φ := fun x => max (lik x s) 0 * φ x.1)
    (((continuous_lik s).max continuous_const).mul φ.continuous.fst')).congr fun n => ?_
  --> n : ℕ
  --> ⊢ (((d n).μ.sig (Port.mid (m n) (B n))).E fun a => max (lik (Port.msg (m n) (B n) a) s) 0 * φ (Port.msg (m n) (B n) a).1) = (d n).μ.E fun a => φ ((d n).val a)
  refine (Dst.E_sig ..).trans (Dst.E_congr _ fun y => .trans ?_ (((B n).ch0 (m n) y s).E_const _))
  --> y : (d n).Y
  --> ⊢ ((Port.mid (m n) (B n) y).E fun b => max (lik (Port.msg (m n) (B n) (y, b)) s) 0 * φ (Port.msg (m n) (B n) (y, b)).1) = (Port.ch0 (m n) (B n) y s).E fun x => φ ((d n).val y)
  simp only [max_eq_left ((B n).lik_mem ..).1, Dst.E, ← mul_assoc, Port.mid_mul]
  --> ⊢ ∑ x, (Port.ch0 (m n) (B n) y s).p x * φ (Port.msg (m n) (B n) (y, x)).1 = ∑ x, (Port.ch0 (m n) (B n) y s).p x * φ ((d n).val y)
  rfl

end Fine

end

end GT.Plant

end

section -- Gen2.Eng.Rule


/-! Interpolation at the nodes of a rule, and its error. -/

namespace GT.Eng.P
open Finset Numerics

noncomputable section

variable {u n i : ℕ} {x a b c p q r o : ℝ} {w f g f' g' : ℕ → ℝ} {t : Finset ℕ} {z : ℂ}

def dot (n : ℕ) (w f : ℕ → ℝ) : ℝ := ∑ i ∈ range n, w i * f i

theorem dot_add : dot n w (fun i => f i + g i) = dot n w f + dot n w g := by simp only [dot, mul_add, sum_add_distrib]

theorem dot_sub : dot n w (fun i => f i - g i) = dot n w f - dot n w g := by simp only [dot, mul_sub, sum_sub_distrib]

theorem dot_mul : dot n w (f · * c) = dot n w f * c := by simp only [dot, sum_mul, mul_assoc]

theorem mul_dot : dot n w (c * f ·) = c * dot n w f := by simp only [mul_comm c, dot_mul]

theorem dot_sum {F : ℕ → ℕ → ℝ} : dot n w (∑ k ∈ t, F · k) = ∑ k ∈ t, dot n w (F · k) := by
  simp only [dot, mul_sum, sum_comm (t := t)]

theorem abs_dot (h : ∀ i ∈ t, |f i| ≤ f' i) (k : ∀ i ∈ t, |g i| ≤ g' i) : |∑ i ∈ t, f i * g i| ≤ ∑ i ∈ t, f' i * g' i :=
  norm_sum_le_of_le (E := ℝ) _ fun i hi => norm_mul_le_of_le (h i hi) (k i hi)

scoped notation:max "Lag " u:max x:max => dot (En u) (fun i => lag u i x)

scoped notation:max "Ber " u:max x:max => dot (Em u + 1) (fun b => bern (Em u) b ((1 + x) / 2))

theorem ber_const : (Ber u x) (fun _ => c) = c := by simp [dot, ← sum_mul, bern, ← add_pow]

theorem exists_cell (f : ℕ → ℝ) (h : f 0 ≤ x) : ∀ n, f n ≤ x ∨ ∃ c < n, x ∈ Set.Icc (f c) (f (c + 1))
  | 0 => .inl h
  | n + 1 => (le_total ..).imp_right fun k =>
    (exists_cell f h n).elim (⟨n, n.lt_succ_self, ·, k⟩) (.imp fun _ => And.imp_left Nat.lt_succ_of_lt)

theorem exists_at (h : c ∈ Set.Icc a b) : ∃ x, |x| ≤ 1 ∧ Eat a b x = c := by
  simp only [abs_le, Eat]
  --> ⊢ ∃ x, (-1 ≤ x ∧ x ≤ 1) ∧ (a + b) / 2 + (b - a) / 2 * x = c
  exact intermediate_value_Icc (by simp) (by fun_prop) ⟨by linear_combination h.1, by linear_combination h.2⟩

theorem at_mem (h : a ≤ b) (hx : |x| ≤ 1) : a ≤ Eat a b x ∧ Eat a b x ≤ b := by
  have := sub_nonneg.2 h
  --> this : 0 ≤ b - a
  rw [Eat]
  --> ⊢ a ≤ (a + b) / 2 + (b - a) / 2 * x ∧ (a + b) / 2 + (b - a) / 2 * x ≤ b
  exact ⟨by linear_combination (b - a) / 2 * neg_le_of_abs_le hx, by linear_combination (b - a) / 2 * le_of_abs_le hx⟩

theorem sum_poly (t) (hi : i < En u) (h : n ≤ Em u) : ∑ b ∈ range (n + 1), t ^ b * (1 - t) ^ (n - b) * Epoly u i n b =
    ∏ j ∈ range n, Efactor u i j ((1 - t) * Elim u 0 + t * Elim u 1) := by
  induction n with
  --> h : 0 ≤ Em u  ⊢ ∑ b ∈ range (0 + 1), t ^ b * (1 - t) ^ (0 - b) * Epoly u i 0 b = ∏ j ∈ range 0, …
  | zero => rw [sum_range_one, Epoly]; /-> ⊢ (t ^ 0 * (1 - t) ^ (0 - 0) * if 0 < 0 ∨ En u ≤ i ∨ Em u < 0 then 0 else if 0 = 0 then 1 else Efactor u i (0 - 1) (Elim u 0) * Epoly u i (0 - 1) 0 + if 0 = 0 then 0 else Efactor u i (0 - 1) (Elim u 1) * Epoly u i (0 - 1) (0 - 1)) = … -/ simp [hi]
  | succ n ih =>
    --> ih : n ≤ Em u → ∑ b ∈ range (n + 1), t ^ b * (1 - t) ^ (n - b) * Epoly u i n b = ∏ j ∈ range n, Efactor u i j ((1 - t) * Elim u 0 + t * Elim u 1)
    --> h : n + 1 ≤ Em u
    --> ⊢ ∑ b ∈ range (n + 1 + 1), t ^ b * (1 - t) ^ (n + 1 - b) * Epoly u i (n + 1) b = ∏ j ∈ range (n + 1), …
    have e (a b) : Efactor u i n ((1 - t) * a + t * b) = (1 - t) * Efactor u i n a + t * Efactor u i n b := by
      simp only [Efactor]; split_ifs <;> ring
    have z : Epoly u i n (n + 1) = 0 := by rw [Epoly]; /-> ⊢ (if n < n + 1 ∨ En u ≤ i ∨ Em u < n then 0 else if n = 0 then 1 else Efactor u i (n - 1) (Elim u 0) * Epoly u i (n - 1) (n + 1) + if n + 1 = 0 then 0 else Efactor u i (n - 1) (Elim u 1) * Epoly u i (n - 1) (n + 1 - 1)) = 0 -/ simp
    rw [sum_congr rfl fun b k => by rw [Epoly, if_neg (by grind), if_neg n.succ_ne_zero, mul_add], sum_add_distrib,
      sum_range_succ, sum_range_succ' _ (n + 1), prod_range_succ, ← ih (by omega), e, sum_mul]
    simp only [Nat.add_sub_cancel, z, mul_zero, add_zero, if_true, ← sum_add_distrib]
    --> ⊢ ∑ x ∈ range (n + 1), (t ^ x * (1 - t) ^ (n + 1 - x) * (Efactor u i n (Elim u 0) * Epoly u i n x) + t ^ (x + 1) * (1 - t) ^ (n + 1 - (x + 1)) * if x + 1 = 0 then 0 else Efactor u i n (Elim u 1) * Epoly u i n x) = ∑ i_1 ∈ range (n + 1), t ^ i_1 * (1 - t) ^ (n - i_1) * Epoly u i n i_1 * ((1 - t) * Efactor u i n (Elim u 0) + t * Efactor u i n (Elim u 1))
    refine sum_congr rfl fun b k => ?_
    --> b : ℕ;  k : b ∈ range (n + 1)
    --> ⊢ (t ^ b * (1 - t) ^ (n + 1 - b) * (Efactor u i n (Elim u 0) * Epoly u i n b) + t ^ (b + 1) * (1 - t) ^ (n + 1 - (b + 1)) * if b + 1 = 0 then 0 else Efactor u i n (Elim u 1) * Epoly u i n b) = t ^ b * (1 - t) ^ (n - b) * Epoly u i n b * …
    simp [Nat.succ_sub (mem_range_succ_iff.1 k)]
    --> ⊢ t ^ b * (1 - t) ^ (n - b + 1) * … + t ^ (b + 1) * (1 - t) ^ (n - b) * (Efactor u i n (Elim u 1) * Epoly u i n b) = …
    ring

theorem prod_factor (hi : i < En u) (h : En u ≤ n + 1) : ∏ j ∈ range n, Efactor u i j x = lag u i x := by
  refine (prod_filter ..).symm.trans (prod_nbij' (fun j => if j < i then j else j + 1) (fun k => if k < i then k else k - 1)
    ?_ ?_ ?_ ?_ fun _ _ => rfl) <;> grind

section
open Polynomial
variable (ok : Ok) (hu : u < Erules)
include ok hu

theorem node (i) (hi : i ∈ range (En u)) : |Ex u i| ≤ 1 ∧ 0 < Egaps u i := (yes ok.h1 u hu).2.2.2.2.1 i (mem_range.1 hi)

theorem lag_poly (p : ℂ[X]) (h : p.natDegree < En u) (x) : ∑ i ∈ range (En u), lag u i x * p.eval ↑(Ex u i) = p.eval ↑x := by
  have : Set.InjOn (fun i => (Ex u i : ℂ)) (range (En u)) := fun i hi j hj e => by_contra fun n =>
    (node ok hu j hj).2.ne' (prod_eq_zero hi (by simp [n, Complex.ofReal_injective e]))
  conv_rhs => rw [Lagrange.eq_interpolate (f := p) this (degree_le_natDegree.trans_lt (by simpa))]
  --> ⊢ … = eval (↑x) ((Lagrange.interpolate (range (En u)) fun i => ↑(Ex u i)) fun i => eval (↑(Ex u i)) p)
  simp [eval_finsetSum, Lagrange.basis, Lagrange.basisDivisor, eval_prod, lag, div_eq_inv_mul, mul_comm]

theorem lag_pow (h : n < En u) (a b x) : (Lag u x) (fun i => Eat a b (Ex u i) ^ n) = Eat a b x ^ n :=
  Complex.ofReal_injective <| by
    --> ⊢ ↑(dot (En u) (fun i => lag u i x) fun i => Eat a b (Ex u i) ^ n) = ↑(Eat a b x ^ n)
    have := lag_poly ok hu ((C ((b - a) / 2 : ℂ) * X + C ((a + b) / 2 : ℂ)) ^ n)
      (by grw [natDegree_pow_le, natDegree_linear_le]; simpa) x
    --> this : ∑ i ∈ range (En u), ↑(lag u i x) * eval (↑(Ex u i)) ((C ((↑b - ↑a) / 2) * X + C ((↑a + ↑b) / 2)) ^ n) = eval (↑x) ((C ((↑b - ↑a) / 2) * X + C ((↑a + ↑b) / 2)) ^ n)
    simpa [dot, Eat, add_comm, eval_pow] using this

theorem pieces (H : In u x) : ∏ i ∈ range (En u), |x - Ex u i| ≤ Eomega u x ∧ (u < Emax 0 → ∑ i ∈ range (En u), |lag u i x| ≤ 8) := by
  have hx := H.1
  --> hx : |x| ≤ 1
  obtain ⟨p, -, -, -, -, h⟩ := yes ok.h1 u hu
  --> p : 0 < En u;  h : ∀ i < 1024, Epiece u (↑i / 512 - 1 + 1 / 1024) = 1
  obtain ⟨c, h, k⟩ : ∃ c, Epiece_ u c = 1 ∧ |x - c| ≤ 1 / 1024 := by
    obtain ⟨i, hi, a, b⟩ : ∃ i : ℕ, i < 1024 ∧ 512 * (x + 1) ∈ Set.Icc (i : ℝ) (i + 1 : ℕ) :=
      (exists_cell Nat.cast (by linear_combination 512 * neg_le_of_abs_le hx) 1023).elim
      (⟨1023, by simp, ·, by linear_combination 512 * le_of_abs_le hx⟩) (.imp fun _ => And.imp_left Nat.lt_succ_of_lt)
    push_cast at b
    --> b : 512 * (x + 1) ≤ ↑i + 1
    exact ⟨_, Epiece_eq ▸ h i hi, abs_le.2 ⟨by linear_combination a / 512, by linear_combination b / 512⟩⟩
  obtain ⟨h1, h2, h3⟩ := ((yes h).resolve_left ((sub_le_of_abs_sub_le_left k).trans H.2.2).not_gt).resolve_left
    (H.2.1.trans (sub_le_iff_le_add'.1 (le_of_abs_le k))).not_gt
  --> h1 : |c - 1 / 1024 - Ex u 0| * Epiece_rest u c ≤ Eomega u (c - 1 / 1024)
  --> h2 : |c + 1 / 1024 - Ex u 0| * Epiece_rest u c ≤ Eomega u (c + 1 / 1024)
  --> h3 : Emax 0 ≤ u ∨ ∑ i ∈ range (En u), Epiece_rest u c * Epiece_far u c 0 / Epiece_far u c i / Egaps u i ≤ 8
  have l (i) : |x - Ex u i| ≤ Epiece_far u c i := by grw [abs_sub_le x c, k, add_comm, Epiece_far]
  have e (f : ℕ → ℝ) := prod_range_succ' f (En u - 1)
  --> e : ∀ (f : ℕ → ℝ), ∏ k ∈ range (En u - 1 + 1), f k = (∏ k ∈ range (En u - 1), f (k + 1)) * f 0
  rw [Nat.sub_add_cancel p] at e
  --> e : ∀ (f : ℕ → ℝ), ∏ k ∈ range (En u), f k = (∏ k ∈ range (En u - 1), f (k + 1)) * f 0
  have f (i) : 0 < Epiece_far u c i := by unfold Epiece_far; /-> ⊢ 0 < |c - Ex u i| + 1 / 1024 -/ positivity
  refine ⟨?_, fun o => (h3.resolve_left o.not_ge).trans' (sum_le_sum fun i hi => ?_)⟩
  --> ⊢ ∏ i ∈ range (En u), |x - Ex u i| ≤ Eomega u x
  · have r : 0 ≤ Epiece_rest u c := prod_nonneg fun _ _ => (f _).le
    grw [e, prod_le_prod (by simp) fun _ _ => l _, ← Epiece_rest]
    --> ⊢ Epiece_rest u c * |x - Ex u 0| ≤ Eomega u x
    obtain ⟨a, b⟩ := abs_le.1 k
    --> a : -(1 / 1024) ≤ x - c;  b : x - c ≤ 1 / 1024
    rw [← sub_nonneg] at a b
    --> a : 0 ≤ x - c - -(1 / 1024);  b : 0 ≤ 1 / 1024 - (x - c)
    unfold Eomega at *
    --> h1 : |c - 1 / 1024 - Ex u 0| * Epiece_rest u c ≤ Eom u 0 + Eom u 1 * (1 + (c - 1 / 1024))
    --> h2 : |c + 1 / 1024 - Ex u 0| * Epiece_rest u c ≤ Eom u 0 + Eom u 1 * (1 + (c + 1 / 1024))
    --> ⊢ Epiece_rest u c * |x - Ex u 0| ≤ Eom u 0 + Eom u 1 * (1 + x)
    rcases abs_choice (x - Ex u 0) with e | e <;> [grw [← le_abs_self] at h1 h2; grw [← neg_le_abs] at h1 h2] <;> rw [e] <;>
      linear_combination 512 * ((1 / 1024 - (x - c)) * h1 + (x - c - -(1 / 1024)) * h2)
  --> o : u < Emax 0;  i : ℕ;  hi : i ∈ range (En u)
  --> ⊢ |lag u i x| ≤ Epiece_rest u c * Epiece_far u c 0 / Epiece_far u c i / Egaps u i
  rw [Epiece_rest, ← e, ← prod_erase_mul _ _ hi, mul_div_cancel_right₀ _ (f i).ne', Egaps,
    ← prod_erase (range _) (a := i) (by simp), ← prod_div_distrib, lag, abs_prod]
  --> ⊢ ∏ x_1 ∈ (range (En u)).erase i, |(x - Ex u x_1) / (Ex u i - Ex u x_1)| ≤ ∏ x ∈ (range (En u)).erase i, Epiece_far u c x / if x = i then 1 else |Ex u i - Ex u x|
  gcongr with j hj
  --> j : ℕ;  hj : j ∈ (range (En u)).erase i
  --> ⊢ |(x - Ex u j) / (Ex u i - Ex u j)| ≤ Epiece_far u c j / if j = i then 1 else |Ex u i - Ex u j|
  grw [abs_div, l, if_neg (ne_of_mem_erase hj)]

theorem kernel (hx : In u x) (hz : 1 < ‖z‖) : ‖(z - x)⁻¹ - ∑ i ∈ range (En u), lag u i x * (z - Ex u i)⁻¹‖ ≤
    Eomega u x * ‖(z - x)⁻¹‖ * ∏ i ∈ range (En u), ‖(z - Ex u i)⁻¹‖ := by
  have n {y : ℝ} (h : |y| ≤ 1) : z ≠ y := fun e => hz.not_ge (by simpa [e])
  let p := Lagrange.nodal (range (En u)) fun i => (Ex u i : ℂ)
  have q {y : ℝ} (h : |y| ≤ 1) : (p /ₘ (X - C z)).eval ↑y = (z - y)⁻¹ * (p.eval z - p.eval ↑y) := by
    have := congrArg (eval ↑y) (X_sub_C_mul_divByMonic_eq_sub_modByMonic p z)
    --> this : eval (↑y) ((X - C z) * (p /ₘ (X - C z))) = eval (↑y) (p - p %ₘ (X - C z))
    simp at this
    --> this : (↑y - z) * eval (↑y) (p /ₘ (X - C z)) = eval (↑y) p - eval z p
    exact (eq_inv_mul_iff_mul_eq₀ (sub_ne_zero.2 (n h))).2 (by linear_combination -this)
  have e := lag_poly ok hu (p /ₘ (X - C z)) (by simp [natDegree_divByMonic _ (monic_X_sub_C z), p, (yes ok.h1 u hu).1]) x
  --> e : ∑ i ∈ range (En u), ↑(lag u i x) * eval (↑(Ex u i)) (p /ₘ (X - C z)) = eval (↑x) (p /ₘ (X - C z))
  have : p.eval z ≠ 0 := Lagrange.eval_nodal_not_at_node fun i hi => n (node ok hu i hi).1
  rw [sum_congr rfl fun i hi => by
    --> i : ℕ;  hi : i ∈ range (En u)  ⊢ ↑(lag u i x) * eval (↑(Ex u i)) (p /ₘ (X - C z)) = ?m.234 i
    rw [q (node ok hu i hi).1, Lagrange.eval_nodal_at_node (v := fun i => (Ex u i : ℂ)) hi, sub_zero, ← mul_assoc],
    ← sum_mul, q hx.1, ← eq_div_iff this, mul_sub, sub_div, mul_div_cancel_right₀ _ this, mul_comm] at e
  --> e : ∑ i ∈ range (En u), ↑(lag u i x) * (z - ↑(Ex u i))⁻¹ = (z - ↑x)⁻¹ - eval (↑x) p * (z - ↑x)⁻¹ / eval z p
  grw [e, ← (pieces ok hu hx).1]
  --> ⊢ ‖(z - ↑x)⁻¹ - ((z - ↑x)⁻¹ - eval (↑x) p * (z - ↑x)⁻¹ / eval z p)‖ ≤ (∏ i ∈ range (En u), |x - Ex u i|) * ‖(z - ↑x)⁻¹‖ * …
  simp [p, Lagrange.eval_nodal, ← Complex.ofReal_sub, div_eq_mul_inv]

theorem rule : Rule u where
  beta t f := dot_sum.trans <| sum_congr rfl fun i hi => by
    --> ⊢ (dot (Em u + 1) (fun b => bern (Em u) b t) fun x => Ebeta u x i * f i) = lag u i ((1 - t) * Elim u 0 + t * Elim u 1) * f i
    rw [mem_range] at hi
    --> hi : i < En u
    rw [dot_mul, ← prod_factor hi (yes ok.h1 u hu).2.1, ← sum_poly t hi le_rfl]
    --> ⊢ (dot (Em u + 1) (fun b => bern (Em u) b t) fun x => Ebeta u x i) * f i = (∑ b ∈ range (Em u + 1), t ^ b * (1 - t) ^ (Em u - b) * Epoly u i (Em u) b) * f i
    refine congrArg (· * _) (sum_congr rfl fun b h => ?_)
    --> b : ℕ;  h : b ∈ range (Em u + 1)
    --> ⊢ (fun b => bern (Em u) b t) b * (fun x => Ebeta u x i) b = t ^ b * (1 - t) ^ (Em u - b) * Epoly u i (Em u) b
    have := Nat.choose_pos (mem_range_succ_iff.1 h)
    --> this : 0 < (Em u).choose b
    simp only [bern, Ebeta, field]
  pow n h x := by simpa [dot, Eat] using lag_pow ok hu h (-1) 1 x
  cauchy {f r M x} hf hr hx h := by
    --> ⊢ ‖f ↑x - ∑ i ∈ range (En u), ↑(lag u i x) * f ↑(Ex u i)‖ ≤ M * (r / (r - 1)) * Eomega u x
    have r0 := zero_le_one.trans hr.le
    --> r0 : 0 ≤ r
    have n (i hi) := (node ok hu i hi).1
    --> n : ∀ i ∈ range (En u), |Ex u i| ≤ 1
    have c {y : ℝ} (h : |y| ≤ 1) :=
      hf.diffContOnCl.two_pi_i_inv_smul_circleIntegral_sub_inv_smul (R := r) (c := 0) (w := y) (by simpa using h.trans_lt hr)
    --> c : ∀ {y : ℝ}, |y| ≤ 1 → (2 * ↑Real.pi * Complex.I)⁻¹ • ∮ (z : ℂ) in C(0, r), (z - ↑y)⁻¹ • f z = f ↑y
    have I {y : ℝ} (h : |y| ≤ 1) : CircleIntegrable (fun z => (z - y)⁻¹ • f z) 0 r :=
      .mul_continuousOn (by simp [abs_of_nonneg r0, (h.trans_lt hr).ne]) hf.continuous.continuousOn
    have J (i hi) := (I (n i hi)).const_fun_smul (a := (lag u i x : ℂ))
    --> J : ∀ i ∈ range (En u), CircleIntegrable (fun i_1 => ↑(lag u i x) • (i_1 - ↑(Ex u i))⁻¹ • f i_1) 0 r
    rw [← c hx.1, sum_congr rfl fun i hi => by rw [← c (n i hi), mul_smul_comm, ← smul_eq_mul (lag u i x : ℂ), ← circleIntegral.integral_smul],
      ← Finset.smul_sum, ← smul_sub, ← circleIntegral.integral_fun_sum J, ← circleIntegral.integral_sub (I hx.1) (.fun_sum _ J)]
    --> ⊢ ‖(2 * ↑Real.pi * Complex.I)⁻¹ • ∮ (z : ℂ) in C(0, r), (z - ↑x)⁻¹ • f z - ∑ c ∈ range (En u), ↑(lag u c x) • (z - ↑(Ex u c))⁻¹ • f z‖ ≤ M * (r / (r - 1)) * Eomega u x
    refine (circleIntegral.norm_two_pi_i_inv_smul_integral_le_of_norm_le_const (C := M * Eomega u x / (r - 1)) r0
      fun z hz => ?_).trans_eq (by ring)
    --> z : ℂ;  hz : z ∈ Metric.sphere 0 r
    --> ⊢ ‖(z - ↑x)⁻¹ • f z - ∑ c ∈ range (En u), ↑(lag u c x) • (z - ↑(Ex u c))⁻¹ • f z‖ ≤ M * Eomega u x / (r - 1)
    obtain rfl := mem_sphere_zero_iff_norm.1 hz
    --> hr : 1 < ‖z‖;  h : ∀ (z_1 : ℂ), ‖z_1‖ = ‖z‖ → ‖f z_1‖ ≤ M * ∏ i ∈ range (En u), ‖z_1 - ↑(Ex u i)‖
    --> r0 : 0 ≤ ‖z‖
    --> c : ∀ {y : ℝ}, |y| ≤ 1 → (2 * ↑Real.pi * Complex.I)⁻¹ • ∮ (z : ℂ) in C(0, ‖z‖), (z - ↑y)⁻¹ • f z = f ↑y
    --> I : ∀ {y : ℝ}, |y| ≤ 1 → CircleIntegrable (fun z => (z - ↑y)⁻¹ • f z) 0 ‖z‖
    --> J : ∀ i ∈ range (En u), CircleIntegrable (fun i_1 => ↑(lag u i x) • (i_1 - ↑(Ex u i))⁻¹ • f i_1) 0 ‖z‖
    --> hz : z ∈ Metric.sphere 0 ‖z‖
    --> ⊢ ‖(z - ↑x)⁻¹ • f z - ∑ c ∈ range (En u), ↑(lag u c x) • (z - ↑(Ex u c))⁻¹ • f z‖ ≤ M * Eomega u x / (‖z‖ - 1)
    have l {y : ℝ} (h : |y| ≤ 1) : ‖z‖ - 1 ≤ ‖z - y‖ := by grw [← norm_sub_norm_le, ← h]; /-> ⊢ ‖z‖ - |y| ≤ ‖z‖ - ‖↑y‖ -/ simp
    have p := sub_pos.2 hr
    --> p : 0 < ‖z‖ - 1
    have := prod_pos fun i hi => p.trans_le (l (n i hi))
    --> this : 0 < ∏ i ∈ range (En u), ‖z - ↑(Ex u i)‖
    have : 0 ≤ Eomega u x := (pieces ok hu hx).1.trans' (by positivity)
    have := (norm_nonneg _).trans (h z rfl)
    --> this : 0 ≤ M * ∏ i ∈ range (En u), ‖z - ↑(Ex u i)‖
    simp only [smul_smul, ← sum_smul, ← sub_smul]
    --> ⊢ ‖((z - ↑x)⁻¹ - ∑ i ∈ range (En u), ↑(lag u i x) * (z - ↑(Ex u i))⁻¹) • f z‖ ≤ M * Eomega u x / (‖z‖ - 1)
    grw [norm_smul, kernel ok hu hx hr, h z rfl, norm_inv, ← l hx.1]
    --> ⊢ (Eomega u x * (‖z‖ - 1)⁻¹ * ∏ i ∈ range (En u), ‖(z - ↑(Ex u i))⁻¹‖) * (M * ∏ i ∈ range (En u), ‖z - ↑(Ex u i)‖) ≤ M * Eomega u x / (‖z‖ - 1)
    simp only [norm_inv, prod_inv_distrib]
    --> ⊢ Eomega u x * (‖z‖ - 1)⁻¹ * (∏ x ∈ range (En u), ‖z - ↑(Ex u x)‖)⁻¹ * … ≤ M * Eomega u x / (‖z‖ - 1)
    exact le_of_eq (by field)

theorem min_le_prod (hr : 1 < r) (h : ‖z‖ = r) :
    min (∏ i ∈ range (En u), (r - Ex u i)) (∏ i ∈ range (En u), (r + Ex u i)) ∈ Set.Ioc 0 (∏ i ∈ range (En u), ‖z - Ex u i‖) := by
  have n (i hi) := abs_lt.1 ((node ok hu i hi).1.trans_lt hr)
  --> n : ∀ i ∈ range (En u), -r < Ex u i ∧ Ex u i < r
  have a (i hi) := sub_pos.2 (n i hi).2
  --> a : ∀ i ∈ range (En u), 0 < r - Ex u i
  have b (i hi) := neg_lt_iff_pos_add'.1 (n i hi).1
  --> b : ∀ i ∈ range (En u), 0 < r + Ex u i
  have p := lt_min (prod_pos a) (prod_pos b)
  --> p : 0 < min (∏ i ∈ range (En u), (r - Ex u i)) (∏ i ∈ range (En u), (r + Ex u i))
  obtain ⟨v, w, hv, hw, e, k⟩ := Icc_subset_segment (abs_le.1 z.abs_re_le_norm)
  --> v w : ℝ;  hv : 0 ≤ v;  hw : 0 ≤ w;  e : v + w = 1;  k : v • -‖z‖ + w • ‖z‖ = z.re
  have := mul_le_mul (Real.rpow_le_rpow p.le inf_le_right hv) (Real.rpow_le_rpow p.le inf_le_left hw) (by positivity)
    (by positivity [prod_pos b])
  --> this : min (∏ i ∈ range (En u), (r - Ex u i)) (∏ i ∈ range (En u), (r + Ex u i)) ^ v * min (∏ i ∈ range (En u), (r - Ex u i)) (∏ i ∈ range (En u), (r + Ex u i)) ^ w ≤ (∏ i ∈ range (En u), (r + Ex u i)) ^ v * (∏ i ∈ range (En u), (r - Ex u i)) ^ w
  rw [← Real.rpow_add p, e, Real.rpow_one, ← Real.finsetProd_rpow _ _ (a · · |>.le), ← Real.finsetProd_rpow _ _ (b · · |>.le),
    ← prod_mul_distrib] at this
  --> this : … ≤ ∏ x ∈ range (En u), (r + Ex u x) ^ v * (r - Ex u x) ^ w
  refine ⟨p, this.trans (prod_le_prod (fun i hi => by positivity [a i hi, b i hi]) fun i hi =>
    (Real.geom_mean_le_arith_mean2_weighted hv hw (b i hi).le (a i hi).le e).trans (Real.le_sqrt_of_sq_le ?_))⟩
  --> i : ℕ;  hi : i ∈ range (En u)
  --> ⊢ (v * (r + Ex u i) + w * (r - Ex u i)) ^ 2 ≤ Complex.normSq (z - ↑(Ex u i))
  obtain rfl := eq_sub_of_add_eq e
  --> hv : 0 ≤ 1 - w;  e : 1 - w + w = 1;  k : (1 - w) • -‖z‖ + w • ‖z‖ = z.re
  --> this : … ≤ ∏ x ∈ range (En u), (r + Ex u x) ^ (1 - w) * (r - Ex u x) ^ w
  --> ⊢ ((1 - w) * (r + Ex u i) + w * (r - Ex u i)) ^ 2 ≤ Complex.normSq (z - ↑(Ex u i))
  simp [Complex.normSq_sub, z.normSq_eq_norm_sq, ← k, h]
  --> ⊢ … ≤ r ^ 2 + Ex u i * Ex u i - 2 * ((-((1 - w) * r) + w * r) * Ex u i)
  linear_combination 4 * Ex u i ^ 2 * w * hv

theorem crem (hx : In u x) (F : ℝ → ℂ) (a' p' q' b' c' : ℂ) (ho : Eomega u x ≤ o)
    (e : ∀ x, F x = (p' + q' * x) * (a' + (b' * x + c' * x ^ 2)).exp) (h : a'.re ≤ -a ∧ ‖p'‖ ≤ p ∧ ‖q'‖ ≤ q ∧ ‖b'‖ ≤ b ∧ ‖c'‖ = c) :
    ‖F x - ∑ i ∈ range (En u), lag u i x * F (Ex u i)‖ ≤ Erem u a p q b c * o := by
  unfold Erem
  --> ⊢ … ≤ (have i := Epick (↑(En u) / (b + √(↑(En u) * c) + 1e-40)) 0 128; (p + q * Ering i) * Real.exp ((b + c * Ering i) * Ering i - a + Efuzz 19) * Ecircle u i) * o
  extract_lets i
  --> i : ℕ
  --> ⊢ ‖F x - ∑ i ∈ range (En u), ↑(lag u i x) * F (Ex u i)‖ ≤ (p + q * Ering i) * Real.exp ((b + c * Ering i) * Ering i - a + Efuzz 19) * Ecircle u i * o
  have hr : 1 < Ering i := lt_add_of_lt_of_nonneg (by norm_num) (by unfold Egap; /-> ⊢ 0 ≤ 1.03 * (1.07 ^ i / 7) -/ positivity)
  rw [Ecircle, fuzz]
  --> ⊢ … ≤ (p + q * Ering i) * Real.exp ((b + c * Ering i) * Ering i - a + 0) * Ecauchy u (Ering i) * o
  generalize Ering i = r at hr ⊢
  --> r : ℝ;  hr : 1 < r  ⊢ … ≤ (p + q * r) * Real.exp ((b + c * r) * r - a + 0) * Ecauchy u r * o
  obtain ⟨ha, hp, hq, hb, rfl⟩ := h
  --> ha : a'.re ≤ -a;  hp : ‖p'‖ ≤ p;  hq : ‖q'‖ ≤ q;  hb : ‖b'‖ ≤ b
  --> ⊢ … ≤ (p + q * r) * Real.exp ((b + ‖c'‖ * r) * r - a + 0) * Ecauchy u r * o
  have := (norm_nonneg _).trans hp
  --> this : 0 ≤ p
  have := (norm_nonneg _).trans hq
  --> this : 0 ≤ q
  have k (z) := min_le_prod (z := z) ok hu hr
  --> k : ∀ (z : ℂ), ‖z‖ = r → min (∏ i ∈ range (En u), (r - Ex u i)) (∏ i ∈ range (En u), (r + Ex u i)) ∈ Set.Ioc 0 (∏ i ∈ range (En u), ‖z - ↑(Ex u i)‖)
  rw [Ecauchy]
  --> ⊢ … ≤ … * (r / ((r - 1) * min (∏ i ∈ range (En u), (r - Ex u i)) (∏ i ∈ range (En u), (r + Ex u i)))) * o
  generalize (min _ _ : ℝ) = m at k ⊢
  --> m : ℝ;  k : ∀ (z : ℂ), ‖z‖ = r → m ∈ Set.Ioc 0 (∏ i ∈ range (En u), ‖z - ↑(Ex u i)‖)
  --> ⊢ … ≤ … * (r / ((r - 1) * m)) * o
  have := sub_pos.2 hr
  --> this : 0 < r - 1
  have := (k r (by simp; positivity)).1
  --> this : 0 < m
  grw [← ho]
  --> ⊢ … ≤ … * Eomega u x
  simp only [e]
  --> ⊢ ‖(p' + q' * ↑x) * Complex.exp (a' + (b' * ↑x + c' * ↑x ^ 2)) - ∑ x_1 ∈ range (En u), ↑(lag u x_1 x) * ((p' + q' * ↑(Ex u x_1)) * Complex.exp (a' + (b' * ↑(Ex u x_1) + c' * ↑(Ex u x_1) ^ 2)))‖ ≤ …
  refine ((rule ok hu).cauchy (f := fun x => (p' + q' * x) * (a' + (b' * x + c' * x ^ 2)).exp)
    (M := (p + q * r) * (-a + (b * r + ‖c'‖ * r ^ 2)).exp / m) (by fun_prop) hr hx fun z hz => ?_).trans_eq
    (by rw [show (b + ‖c'‖ * r) * r - a + 0 = -a + (b * r + ‖c'‖ * r ^ 2) by ring]; /-> ⊢ (p + q * r) * Real.exp (-a + (b * r + ‖c'‖ * r ^ 2)) / m * (r / (r - 1)) * Eomega u x = (p + q * r) * Real.exp (-a + (b * r + ‖c'‖ * r ^ 2)) * (r / ((r - 1) * m)) * Eomega u x -/ field)
  --> z : ℂ;  hz : ‖z‖ = r
  --> ⊢ ‖(p' + q' * z) * Complex.exp (a' + (b' * z + c' * z ^ 2))‖ ≤ (p + q * r) * Real.exp (-a + (b * r + ‖c'‖ * r ^ 2)) / m * ∏ i ∈ range (En u), ‖z - ↑(Ex u i)‖
  grw [← (k z hz).2, div_mul_cancel₀ _ this.ne', norm_mul, Complex.norm_exp, Complex.add_re, ha, Complex.re_le_norm,
    norm_add_le, norm_add_le, ← hb, ← hp, ← hq]
  --> ⊢ (‖p'‖ + ‖q' * z‖) * Real.exp (-a + (‖b' * z‖ + ‖c' * z ^ 2‖)) ≤ (‖p'‖ + ‖q'‖ * r) * Real.exp (-a + (‖b'‖ * r + ‖c'‖ * r ^ 2))
  simp [hz]

end

structure At (u : ℕ) (x : ℝ) : Prop where
  (ok : Ok) (lt : u < Emax 0) (le : |x| ≤ 1)

namespace At
variable (h : At u x)
include h

theorem hu : u < Erules := Nat.lt_add_right _ h.lt

theorem mem : In u x := ⟨h.le, Set.Icc_subset_uIcc (by simpa [Elim, h.lt] using abs_le.1 h.le)⟩

theorem pos : 0 < En u := (yes h.ok.h1 u h.hu).1

theorem node (hi : i ∈ range (En u)) : |Ex u i| ≤ 1 := (P.node h.ok h.hu i hi).1

theorem beta : (Ber u x) (∑ i ∈ range (En u), Ebeta u · i * f i) = (Lag u x) f :=
  ((rule h.ok h.hu).beta _ f).trans (congrArg (fun x => (Lag u x) f) (by simp [Elim, h.lt]; /-> ⊢ (1 + x) / 2 - 1 + (1 + x) / 2 = x -/ ring))

theorem mono (k : ∀ b < Em u + 1, f b ≤ g b) : (Ber u x) f ≤ (Ber u x) g := by
  have : 0 ≤ 1 + x := by linear_combination neg_le_of_abs_le h.le
  have : 0 ≤ 1 - (1 + x) / 2 := by linear_combination le_of_abs_le h.le / 2
  exact sum_le_sum fun b hb => mul_le_mul_of_nonneg_left (k b (mem_range.1 hb)) (by unfold bern; /-> b : ℕ;  hb : b ∈ range (Em u + 1)  ⊢ 0 ≤ (fun b => ((1 + x) / 2) ^ b * (1 - (1 + x) / 2) ^ (Em u - b) * ↑((Em u).choose b)) b -/ positivity)

theorem abs (k : ∀ b < Em u + 1, |f b| ≤ g b) : |(Ber u x) f| ≤ (Ber u x) g :=
  abs_le'.2 ⟨h.mono fun b hb => le_of_abs_le (k b hb), (h.mono fun b hb => (abs_le'.1 (k b hb)).2).trans' (by simp [dot])⟩

theorem const : (Lag u x) (fun _ => c) = c := by
  simpa [← dot_mul] using congrArg (· * c) (lag_pow h.ok h.hu h.pos 0 0 x)

theorem lin (hn : 1 < En u) (a b) : (Lag u x) (fun i => Eat a b (Ex u i)) = Eat a b x := by
  simpa using lag_pow h.ok h.hu hn a b x

theorem err (hn : 1 < En u) : (Ber u x) (Eerr u) = Eomega u x := h.beta.trans <| by
  --> ⊢ (dot (En u) (fun i => lag u i x) fun i => Eomega u (Ex u i)) = Eomega u x
  simp only [Eomega, dot_add, mul_dot, h.const]
  --> ⊢ Eom u 0 + Eom u 1 * (1 + dot (En u) (fun i => lag u i x) (Ex u)) = Eom u 0 + Eom u 1 * (1 + x)
  congr
  --> ⊢ dot (En u) (fun i => lag u i x) (Ex u) = x
  simpa [Eat] using h.lin hn (-1) 1

theorem leb (k : ∀ i ∈ range (En u), |f i| ≤ c) : |(Lag u x) f| ≤ 8 * c := by
  have := (abs_nonneg _).trans (k 0 (mem_range.2 h.pos))
  --> this : 0 ≤ c
  grw [← (pieces h.ok h.hu h.mem).2 h.lt, sum_mul]
  --> ⊢ |dot (En u) (fun i => lag u i x) f| ≤ ∑ i ∈ range (En u), |lag u i x| * c
  exact abs_dot (fun _ _ => le_rfl) k

theorem rem (F : ℝ → ℝ) (a' b' : ℝ) (ho : Eomega u x ≤ o) (ha : a ≤ a') (hb : b' ≤ b)
    (e : ∀ x, F x = (p + q * x) * (-a' + (-b' * x + -c * x ^ 2)).exp) (k : autoParam (0 ≤ p ∧ 0 ≤ q ∧ 0 ≤ b' ∧ 0 ≤ c ) _root_.cfcₙ_sum._auto_3) :
    |F x - (Lag u x) (F <| Ex u ·)| ≤ Erem u a p q b c * o :=
  le_trans (by norm_cast) (crem h.ok h.hu h.mem (F ·) (-a') p q (-b') (-c) ho (by simp [e]) (by simp [abs_of_nonneg, *]))

end At

end

end GT.Eng.P

end

section -- Gen2.Eng.Fit


/-! The sum over a block is below its envelope. -/

namespace GT.Eng.P
open Finset Numerics Real

noncomputable section

variable {s B j low c n : ℕ} {x y γ S P : ℝ} {e f w : ℕ → ℝ}

theorem ker_pos (h : 0 ≤ x) : 0 < Eker x := by unfold Eker; /-> ⊢ 0 < (4 / (4 + x)) ^ 3 -/ positivity

theorem ker_le (t) (hx : 0 ≤ x) (hy : 0 ≤ y) (h : 4 + y ≤ (4 + x) * exp t) : Eker x * exp (-(3 * t)) ≤ Eker y := by
  grw [Eker, Eker, h, ← div_div, div_pow _ (exp t), ← exp_nat_mul, exp_neg]
  --> ⊢ (4 / (4 + x)) ^ 3 * (rexp (3 * t))⁻¹ ≤ (4 / (4 + x)) ^ 3 / rexp (↑3 * t)
  rfl

theorem ker_tangent (hx : 0 ≤ x) (hy : 0 ≤ y) : Eker x * exp (-(3 * ((y - x) / (4 + x)))) ≤ Eker y :=
  ker_le _ hx hy (by grw [← add_one_le_exp]; /-> ⊢ 4 + y ≤ (4 + x) * ((y - x) / (4 + x) + 1) -/ exact le_of_eq (by field))

theorem exp_le_ker (h : 0 ≤ x) : exp (-x) ≤ Eker x := (ker_tangent le_rfl h).trans' (by simp [Eker]; /-> ⊢ 3 * (x / 4) ≤ x -/ linarith)

theorem ker_mul (hx : 0 ≤ x) (hy : 0 ≤ y) : Eker x * Eker y ≤ Eker (x + y) := by
  simp only [Eker, ← mul_pow]
  --> ⊢ (4 / (4 + x) * (4 / (4 + y))) ^ 3 ≤ (4 / (4 + (x + y))) ^ 3
  gcongr
  --> ⊢ 4 / (4 + x) * (4 / (4 + y)) ≤ 4 / (4 + (x + y))
  field_simp
  --> ⊢ 4 * (4 + (x + y)) ≤ (4 + x) * (4 + y)
  linear_combination x * hy

theorem abs_hart (z) : |hart z| ≤ 2 * ‖z‖ := by grw [hart, abs_add_le, z.abs_re_le_norm, z.abs_im_le_norm, two_mul]

theorem wave_eq (s k) : Ewave s k S = hart (-(lam s k * S)).exp := by
  simp [hart, Complex.exp_re, Complex.exp_im, lam, Ewave, sub_eq_add_neg, mul_add]

def env (s G j : ℕ) (z : ℝ) : ℝ := Eamp s G j 0 * exp (-z) + Eamp s G j 1 * Eker z

def arg (s B : ℕ) (γ S : ℝ) : ℝ := Ecurv s B * (S ^ 2 / 2 + γ * S) + Efit_rho s B * (S + γ)

theorem arg_eq : arg s B 0 S - P + γ * (Efit_rho s B + Ecurv s B * S) = arg s B γ S - P := by unfold arg; /-> ⊢ Ecurv s B * (S ^ 2 / 2 + 0 * S) + Efit_rho s B * (S + 0) - P + γ * (Efit_rho s B + Ecurv s B * S) = Ecurv s B * (S ^ 2 / 2 + γ * S) + Efit_rho s B * (S + γ) - P -/ ring

def bound (s B j : ℕ) (γ S P : ℝ) : ℝ := Efit_num s B j S * (env s (Egrp s B) j (arg s B γ S - P) * exp (-P))

def wt (s j : ℕ) (x : ℝ) (i : ℕ) : ℝ := (Ber (Erule s (j + 1)) x) (Emix s j · i)

theorem wt_eq : ∑ i ∈ range n, wt s j x i * f i = (Ber (Erule s (j + 1)) x) (∑ i ∈ range n, Emix s j · i * f i) := by
  simp only [dot_sum, dot_mul, wt]

def Near (s k : ℕ) (S : ℝ) (z : ℂ) : Prop := ‖z - 1‖ ≤ exp (Eeps s k * S) - 1 ∨ Estop s k ≤ S ∧ z = 0

theorem Near.norm {z} (h : Near s n S z) : ‖z‖ ≤ exp (Eeps s n * S) :=
  h.elim (fun h => by grw [norm_le_insert' z 1, h]; simp) fun h => by simp [h, exp_nonneg]

theorem Near.mul {a b} (h : Near s n x a) (k : Near s n y b) (hx : 0 ≤ x) (hy : 0 ≤ y) : Near s n (x + y) (a * b) := by
  refine k.elim (fun k => h.imp (fun l => ?_) fun h => ⟨by linarith, by simp [h]⟩) fun h => .inr ⟨by linarith, by simp [h]⟩
  --> k : ‖b - 1‖ ≤ rexp (Eeps s n * y) - 1;  l : ‖a - 1‖ ≤ rexp (Eeps s n * x) - 1
  --> ⊢ ‖a * b - 1‖ ≤ rexp (Eeps s n * (x + y)) - 1
  grw [show a * b - 1 = a * (b - 1) + (a - 1) by ring, norm_add_le, norm_mul, h.norm, k, l, mul_add, exp_add]
  --> ⊢ rexp (Eeps s n * x) * (rexp (Eeps s n * y) - 1) + (rexp (Eeps s n * x) - 1) ≤ rexp (Eeps s n * x) * rexp (Eeps s n * y) - 1
  linear_combination

theorem abs_wave (z : ℂ) (s k) : |hart (z * (-(lam s k * S)).exp)| ≤ 2 * (‖z‖ * exp (-(Elam s k 0 * S))) :=
  (abs_hart _).trans (by simp [Complex.norm_exp, lam])

theorem Near.slop {z} (h : Near s n S z) (p : 0 ≤ Eeps s n ∧ 0 < Estop s n ∧ 0 ≤ Elam s n 0) (h0 : 0 ≤ S) (l : S ∈ Set.Icc x y) :
    |hart (z * (-(lam s n * S)).exp) - Ewave s n S| ≤ 2 * (Efit_slop s n x y * S) := by
  obtain ⟨_, _, _⟩ := p
  --> left✝¹ : 0 ≤ Eeps s n;  left✝ : 0 < Estop s n;  right✝ : 0 ≤ Elam s n 0
  refine le_trans (congrArg abs (by simp [wave_eq, hart]; ring)).le ((abs_wave (S := S) (z - 1) s n).trans ?_)
  --> ⊢ 2 * (‖z - 1‖ * rexp (-(Elam s n 0 * S))) ≤ 2 * (Efit_slop s n x y * S)
  rw [mul_le_mul_iff_right₀ two_pos, Efit_slop, add_mul]
  --> ⊢ ‖z - 1‖ * rexp (-(Elam s n 0 * S)) ≤ Eeps s n * rexp (Eeps s n * y - Elam s n 0 * x) * S + rexp (-(Elam s n 0 * max x (Estop s n))) / max x (Estop s n) * S
  obtain h | ⟨h, rfl⟩ := h
  --> h : ‖z - 1‖ ≤ rexp (Eeps s n * S) - 1
  · refine le_add_of_le_of_nonneg ?_ (by positivity)
    --> ⊢ ‖z - 1‖ * rexp (-(Elam s n 0 * S)) ≤ Eeps s n * rexp (Eeps s n * y - Elam s n 0 * x) * S
    grw [h, ← l.2, l.1, sub_eq_add_neg (_ * _), exp_add]
    --> ⊢ (rexp (Eeps s n * S) - 1) * rexp (-(Elam s n 0 * S)) ≤ Eeps s n * (rexp (Eeps s n * S) * rexp (-(Elam s n 0 * S))) * S
    linear_combination exp (-(Elam s n 0 * S)) * (exp (Eeps s n * S) * add_one_le_exp (-(Eeps s n * S)) +
      (by simp [← exp_add] : exp (Eeps s n * S) * exp (-(Eeps s n * S)) = 1))
  --> h : Estop s n ≤ S  ⊢ ‖0 - 1‖ * rexp (-(Elam s n 0 * S)) ≤ …
  refine le_add_of_nonneg_of_le (by positivity) ?_
  --> ⊢ ‖0 - 1‖ * rexp (-(Elam s n 0 * S)) ≤ rexp (-(Elam s n 0 * max x (Estop s n))) / max x (Estop s n) * S
  grw [← max_le l.1 h, div_mul_cancel₀ _ (by positivity)]
  --> ⊢ ‖0 - 1‖ * rexp (-(Elam s n 0 * max x (Estop s n))) ≤ rexp (-(Elam s n 0 * max x (Estop s n)))
  simp

theorem reach (h : 0 ≤ S) (s B j n) : Ereach s B j n ≤ S ∨
    ∃ c < n, Ecell s B c 2 ≤ j ∧ j ≤ Ecell s B c 3 ∧ S ∈ Set.Icc (Esplit s B c 0) (Esplit s B c 1) := by
  induction n with
  --> ⊢ Ereach s B j 0 ≤ S ∨ ∃ c < 0, …
  | zero => rw [Ereach]; /-> ⊢ (if 0 ≠ 0 ∧ Ecell s B (0 - 1) 2 ≤ j ∧ j ≤ Ecell s B (0 - 1) 3 ∧ Esplit s B (0 - 1) 0 = if 0 = 0 then 0 else Ereach s B j (0 - 1) then Esplit s B (0 - 1) 1 else if 0 = 0 then 0 else Ereach s B j (0 - 1)) ≤ S ∨ … -/ simpa
  | succ n ih =>
    --> ih : Ereach s B j n ≤ S ∨ ∃ c < n, Ecell s B c 2 ≤ j ∧ j ≤ Ecell s B c 3 ∧ S ∈ Set.Icc (Esplit s B c 0) (Esplit s B c 1)
    --> ⊢ Ereach s B j (n + 1) ≤ S ∨ ∃ c < n + 1, …
    refine ih.elim (fun l => ?_) (.inr ∘ .imp fun _ => And.imp_left Nat.lt_succ_of_lt)
    --> l : Ereach s B j n ≤ S
    rw [Ereach]
    --> ⊢ (if n + 1 ≠ 0 ∧ Ecell s B (n + 1 - 1) 2 ≤ j ∧ j ≤ Ecell s B (n + 1 - 1) 3 ∧ Esplit s B (n + 1 - 1) 0 = if n + 1 = 0 then 0 else Ereach s B j (n + 1 - 1) then Esplit s B (n + 1 - 1) 1 else if n + 1 = 0 then 0 else Ereach s B j (n + 1 - 1)) ≤ S ∨ …
    simp only [Nat.add_one_ne_zero, if_false]
    --> ⊢ (if n + 1 ≠ 0 ∧ Ecell s B (n + 1 - 1) 2 ≤ j ∧ j ≤ Ecell s B (n + 1 - 1) 3 ∧ Esplit s B (n + 1 - 1) 0 = Ereach s B j (n + 1 - 1) then Esplit s B (n + 1 - 1) 1 else Ereach s B j (n + 1 - 1)) ≤ S ∨ …
    split
    --> h✝ : n + 1 ≠ 0 ∧ Ecell s B (n + 1 - 1) 2 ≤ j ∧ j ≤ Ecell s B (n + 1 - 1) 3 ∧ Esplit s B (n + 1 - 1) 0 = Ereach s B j (n + 1 - 1)
    --> ⊢ Esplit s B (n + 1 - 1) 1 ≤ S ∨ …
    exacts [(le_total ..).imp_right (⟨n, by grind, by grind, by grind, by grind, ·⟩), .inl l]

structure Pt (s B : ℕ) (S P : ℝ) (w : ℕ → ℝ) : Prop where
  (ok : Ok) (hs : s < Emax 3) (hB : B < Esize s 0) (S0 : 0 ≤ S) (P0 : 0 ≤ P)
  (sq : P ≤ Ecurv s B / 2 * S ^ 2) (top : P ≤ Ecurv s B / 2 * (Eval s (Ecut s B) * S))
  (near : ∀ k < Esize s 2, Eclass s 0 k = B → ∃ z, Near s k S z ∧ w k = hart (z * (-(lam s k * S)).exp))

theorem lt_row (h : j ≤ Esize s 5) : j < Erow s c := Nat.lt_add_right _ (Nat.lt_succ_of_le h)

theorem mkAt (ok : Ok) (hs : s < Emax 3) (hj : j ≤ Esize s 5) (hx : |x| ≤ 1) : At (Erule s j) x :=
  ⟨ok, ((yes ok.h6 s hs).2.2.2.2.1 j (lt_row hj)).1, hx⟩

theorem amps (ok : Ok) (hs : s < Emax 3) (hj : j < Erow s (Esize s 4)) (h : n < Esize s 1) :
    0 ≤ Etau s n ∧ 0 ≤ Eamp s n j 0 ∧ 0 ≤ Eamp s n j 1 :=
  have ⟨a, b⟩ := (yes ok.h6 s hs).2.2.2.2
  ⟨b n h, (a j hj).2 n h⟩

theorem end_row (i) : Eend s (Erow s c) i = Eshape s c (i - 1) :=
  (if_neg (Nat.le_add_right ..).not_gt).trans (by rw [Erow, Nat.add_sub_cancel_left])

theorem ends (ok : Ok) (hs : s < Emax 3) (hj : j < Erow s (Esize s 4)) :
    0 ≤ Eend s j 0 ∧ Eend s j 0 ≤ Eend s j 1 ∧ 0 ≤ Eend s j 2 ∧ 0 ≤ Eend s j 3 := by
  by_cases h : j < Esize s 5 + 1 <;> simp only [Eend, h, reduceIte]
  --> h : j < Esize s 5 + 1
  --> ⊢ (0 ≤ if j = 0 ∨ True then 0 else Eknot s j) ∧ ((if j = 0 ∨ True then 0 else Eknot s j) ≤ if j = 0 ∨ 1 % 3 = 0 then 0 else Eknot s j) ∧ (0 ≤ if j = 0 ∨ 2 % 3 = 0 then 0 else Eknot s j) ∧ 0 ≤ if j = 0 ∨ True then 0 else Eknot s j
  · rcases j with _ | j
    --> hj : 0 < Erow s (Esize s 4);  h : 0 < Esize s 5 + 1
    --> ⊢ (0 ≤ if 0 = 0 ∨ True then 0 else Eknot s 0) ∧ ((if 0 = 0 ∨ True then 0 else Eknot s 0) ≤ if 0 = 0 ∨ 1 % 3 = 0 then 0 else Eknot s 0) ∧ (0 ≤ if 0 = 0 ∨ 2 % 3 = 0 then 0 else Eknot s 0) ∧ 0 ≤ if 0 = 0 ∨ True then 0 else Eknot s 0
    · simp
    --> hj : j + 1 < Erow s (Esize s 4);  h : j + 1 < Esize s 5 + 1
    --> ⊢ (0 ≤ if j + 1 = 0 ∨ True then 0 else Eknot s (j + 1)) ∧ ((if j + 1 = 0 ∨ True then 0 else Eknot s (j + 1)) ≤ if j + 1 = 0 ∨ 1 % 3 = 0 then 0 else Eknot s (j + 1)) ∧ (0 ≤ if j + 1 = 0 ∨ 2 % 3 = 0 then 0 else Eknot s (j + 1)) ∧ 0 ≤ if j + 1 = 0 ∨ True then 0 else Eknot s (j + 1)
    obtain ⟨a, b, -⟩ := (yes ok.h6 s hs).2.2.2.1 j (Nat.le_of_lt_succ h)
    --> a : 0 < Eknot s j;  b : Eknot s j < Eknot s (j + 1)
    simpa using (a.trans b).le
  --> h : ¬j < Esize s 5 + 1
  --> ⊢ 0 ≤ Eshape s (j - (Esize s 5 + 1)) (0 - 1) ∧ Eshape s (j - (Esize s 5 + 1)) (0 - 1) ≤ Eshape s (j - (Esize s 5 + 1)) (1 - 1) ∧ 0 ≤ Eshape s (j - (Esize s 5 + 1)) (2 - 1) ∧ 0 ≤ Eshape s (j - (Esize s 5 + 1)) (3 - 1)
  have this (i hi) := ((yes ok.h15).1 s hs _ (Nat.sub_lt_left_of_lt_add (not_lt.1 h) hj) i hi).le
  --> this : ∀ i < 3, 0 ≤ Eshape s (j - (Esize s 5 + 1)) i
  simp [this]

section
variable {u v G : ℕ} {p q a b c r k g g0 g1 S0 S1 X : ℝ}

theorem At.bump (h : At v y) (h1 : S0 ≤ S1) (hg : g0 ≤ g ∧ g ≤ g1) (F : ℝ → ℝ)
    (e : ∀ S, F S = exp (-(a + (b + c * S) * S + g * (r + k * S))))
    (z : 0 ≤ p ∧ 0 ≤ q ∧ 0 ≤ b ∧ 0 ≤ c ∧ 0 ≤ r ∧ 0 ≤ k ∧ 0 ≤ g0 ∧ 0 ≤ S0) :
    |(p + q * Eat S0 S1 y) * F (Eat S0 S1 y) - (Lag v y) fun l => (p + q * Eat S0 S1 (Ex v l)) * F (Eat S0 S1 (Ex v l))| ≤
      Ebump v p q a b c r k g0 g1 S0 S1 * Eomega v y := by
  obtain ⟨_, _, _, _, _, _, z, h0⟩ := z
  --> left✝⁵ : 0 ≤ p;  left✝⁴ : 0 ≤ q;  left✝³ : 0 ≤ b;  left✝² : 0 ≤ c;  left✝¹ : 0 ≤ r;  left✝ : 0 ≤ k
  --> z : 0 ≤ g0;  h0 : 0 ≤ S0
  have := z.trans hg.1
  --> this : 0 ≤ g
  unfold Ebump
  --> ⊢ … ≤ (have m := 0.5 * (S0 + S1); have h := S1 - m; Erem v (a + (b + c * m) * m + g0 * (r + k * m)) (p + q * m) (q * h) ((b + 2 * c * m + g1 * k) * h) (c * h * h)) * Eomega v y
  extract_lets m d
  --> m d : ℝ  ⊢ … ≤ Erem v … (p + q * m) (q * d) ((b + 2 * c * m + g1 * k) * d) (c * d * d) * Eomega v y
  have : 0 ≤ m := by positivity [h0.trans h1]
  have : 0 ≤ d := by simp only [d, m]; /-> ⊢ 0 ≤ S1 - 0.5 * (S0 + S1) -/ linear_combination h1 / 2
  have t (y) : Eat S0 S1 y = m + d * y := by simp only [d, m, Eat]; /-> ⊢ (S0 + S1) / 2 + (S1 - S0) / 2 * y = 0.5 * (S0 + S1) + (S1 - 0.5 * (S0 + S1)) * y -/ ring
  clear_value d m
  exact h.rem (fun y => (p + q * Eat S0 S1 y) * F (Eat S0 S1 y)) (a + (b + c * m) * m + g * (r + k * m))
    ((b + 2 * c * m + g * k) * d) le_rfl (by grw [hg.1]) (by grw [hg.2]) fun y => by
      --> h : At v y✝
      --> ⊢ … = (p + q * m + q * d * y) * rexp (-(a + (b + c * m) * m + g * (r + k * m)) + (-((b + 2 * c * m + g * k) * d) * y + -(c * d * d) * y ^ 2))
      rw [e, t]
      --> ⊢ (p + q * (m + d * y)) * rexp (-(a + (b + c * (m + d * y)) * (m + d * y) + g * (r + k * (m + d * y)))) = …
      exact congrArg₂ (· * exp ·) (by ring) (by ring)

theorem dot_comm {F : ℕ → ℕ → ℝ} : dot n e (fun b => dot j f (F b)) = dot j f fun l => dot n e (F · l) :=
  dot_sum.trans (sum_congr rfl fun _ _ => mul_dot)

theorem At.dent (hx : At u x) (hy : At v y) (hv : 1 < En v) (h1 : S0 ≤ S1) (hg : g0 ≤ g1) (F : ℝ → ℝ → ℝ)
    (e : ∀ g S, F g S = exp (-(a + (b + c * S) * S + g * (r + k * S))))
    (z : 0 ≤ p ∧ 0 ≤ q ∧ 0 ≤ b ∧ 0 ≤ c ∧ 0 ≤ r ∧ 0 ≤ k ∧ 0 ≤ g0 ∧ 0 ≤ S0) :
    (Ber u x) (fun m => (Lag v y) fun l => (p + q * Eat S0 S1 (Ex v l)) *
        ∑ i ∈ range (En u), Ebeta u m i * (F (Eat g0 g1 (Ex u i)) (Eat S0 S1 (Ex v l)) - Edent u a b c r k g0 g1 S0 S1)) ≤
      (p + q * Eat S0 S1 y) * F (Eat g0 g1 x) (Eat S0 S1 y) + 8 * (Ebump v p q a b c r k g0 g1 S0 S1 * Eomega v y) := by
  have A := neg_le_of_abs_le (hx.leb fun i hi => hy.bump h1 (at_mem hg (hx.node hi)) _ (e _) z)
  --> A : -(8 * (Ebump v p q a b c r k g0 g1 S0 S1 * Eomega v y)) ≤ dot (En u) (fun i => lag u i x) fun i => (p + q * Eat S0 S1 y) * F (Eat g0 g1 (Ex u i)) (Eat S0 S1 y) - dot (En v) (fun i => lag v i y) fun l => (p + q * Eat S0 S1 (Ex v l)) * F (Eat g0 g1 (Ex u i)) (Eat S0 S1 (Ex v l))
  rw [dot_sub, dot_comm] at A
  --> A : … ≤ (dot (En u) (fun i => lag u i x) fun i => …) - dot (En v) (fun i => lag v i y) fun l => dot (En u) (fun i => lag u i x) fun x => (p + q * Eat S0 S1 (Ex v l)) * F (Eat g0 g1 (Ex u x)) (Eat S0 S1 (Ex v l))
  rw [dot_comm]
  --> ⊢ (dot (En v) (fun i => lag v i y) fun l => dot (Em u + 1) … fun x => (p + q * Eat S0 S1 (Ex v l)) * ∑ i ∈ range (En u), Ebeta u x i * …) ≤ …
  simp only [mul_dot, hx.beta] at A ⊢
  --> A : … ≤ ((p + q * Eat S0 S1 y) * dot (En u) (fun i => lag u i x) fun x => F (Eat g0 g1 (Ex u x)) (Eat S0 S1 y)) - dot (En v) (fun i => lag v i y) fun l => (p + q * Eat S0 S1 (Ex v l)) * dot (En u) (fun i => lag u i x) fun x => …
  --> ⊢ (dot (En v) (fun i => lag v i y) fun l => (p + q * Eat S0 S1 (Ex v l)) * dot (En u) (fun i => lag u i x) fun i => … - Edent u a b c r k g0 g1 S0 S1) ≤ …
  simp only [dot_sub, hx.const, mul_sub, dot_mul, dot_add, mul_dot, hy.const, hy.lin hv]
  --> ⊢ (dot (En v) (fun i => lag v i y) fun i => (p + q * Eat S0 S1 (Ex v i)) * dot (En u) (fun i => lag u i x) fun i_1 => F (Eat g0 g1 (Ex u i_1)) (Eat S0 S1 (Ex v i))) - (p + q * Eat S0 S1 y) * Edent u a b c r k g0 g1 S0 S1 ≤ …
  obtain ⟨_, _, _, _, _, _, z, h0⟩ := z
  --> left✝⁵ : 0 ≤ p;  left✝⁴ : 0 ≤ q;  left✝³ : 0 ≤ b;  left✝² : 0 ≤ c;  left✝¹ : 0 ≤ r;  left✝ : 0 ≤ k
  --> z : 0 ≤ g0;  h0 : 0 ≤ S0
  obtain ⟨t0, t1⟩ := at_mem h1 hy.le
  --> t0 : S0 ≤ Eat S0 S1 y;  t1 : Eat S0 S1 y ≤ S1
  generalize Eat S0 S1 y = S at *
  --> S : ℝ;  A : … ≤ ((p + q * S) * dot (En u) (fun i => lag u i x) fun x => F (Eat g0 g1 (Ex u x)) S) - …
  --> t0 : S0 ≤ S;  t1 : S ≤ S1
  --> ⊢ … - (p + q * S) * Edent u a b c r k g0 g1 S0 S1 ≤ (p + q * S) * F (Eat g0 g1 x) S + …
  have := h0.trans t0
  --> this : 0 ≤ S
  suffices |F (Eat g0 g1 x) S - (Lag u x) fun i => F (Eat g0 g1 (Ex u i)) S| ≤ Edent u a b c r k g0 g1 S0 S1 by
    --> this : |F (Eat g0 g1 x) S - dot (En u) (fun i => lag u i x) fun i => F (Eat g0 g1 (Ex u i)) S| ≤ Edent u a b c r k g0 g1 S0 S1
    linear_combination A + (p + q * S) * neg_le_of_abs_le this
  rw [Edent]
  --> ⊢ … ≤ if g0 = g1 then 0 else Erem u (a + (b + c * S0) * S0 + (g0 + g1) / 2 * (r + k * S0)) 1 0 ((r + k * S1) * ((g1 - g0) / 2)) 0 * Eomega u 1
  split_ifs with h
  --> h : g0 = g1
  --> ⊢ |F (Eat g0 g1 x) S - dot (En u) (fun i => lag u i x) fun i => F (Eat g0 g1 (Ex u i)) S| ≤ 0
  · simp [h, Eat, hx.const]
  --> h : ¬g0 = g1
  --> ⊢ |F (Eat g0 g1 x) S - dot (En u) (fun i => lag u i x) fun i => F (Eat g0 g1 (Ex u i)) S| ≤ Erem u (a + (b + c * S0) * S0 + (g0 + g1) / 2 * (r + k * S0)) 1 0 ((r + k * S1) * ((g1 - g0) / 2)) 0 * Eomega u 1
  have := z.trans hg
  --> this : 0 ≤ g1
  have := sub_nonneg.2 hg
  --> this : 0 ≤ g1 - g0
  have := (yes hx.ok.h1 _ hx.hu).2.2.2.1
  --> this : 0 ≤ Eom u 1
  exact hx.rem (fun x => F (Eat g0 g1 x) S) (a + (b + c * S) * S + (g0 + g1) / 2 * (r + k * S)) ((r + k * S) * ((g1 - g0) / 2))
    (by grw [Eomega, le_of_abs_le hx.le, Eomega]) (by gcongr) (by gcongr) fun x => by rw [e, Eat]; ring_nf

theorem ker_lift (hX : 0 ≤ X) (hr : 0 ≤ r) (ha : 0 < a) (hg : 0 < g) : Eker (X + a * r) ≤ max 1 (g / a) ^ 3 * Eker (X + g * r) := by
  have p := le_max_left 1 (g / a)
  --> p : 1 ≤ max 1 (g / a)
  have q := (div_le_iff₀ ha).1 (le_max_right 1 (g / a))
  --> q : g ≤ max 1 (g / a) * a
  rw [Eker, Eker, ← mul_pow, mul_div]
  --> ⊢ (4 / (4 + (X + a * r))) ^ 3 ≤ (max 1 (g / a) * 4 / (4 + (X + g * r))) ^ 3
  refine pow_le_pow_left₀ (by positivity) ((div_le_div_iff₀ (by positivity) (by positivity)).2 ?_) _
  --> ⊢ 4 * (4 + (X + g * r)) ≤ max 1 (g / a) * 4 * (4 + (X + a * r))
  linear_combination 4 * (4 + X) * p + 4 * r * q

def cap (s G j : ℕ) (X γ r : ℝ) : ℝ :=
  Eamp s G j 0 * exp (-(X + (γ + Eend s j 3 * r) * r)) + Eamp s G j 1 * Eker (X + Eend s j 2 * r)

variable (ok : Ok) (hs : s < Emax 3) (hr : 0 ≤ r)
include ok hs hr

theorem leak (hj : j < Esize s 5) (hx : |x| ≤ 1) : ∑ i ∈ range (Elen s 1 j), wt s j x i * Ebell s (Elo s 1 j + i) r ≤
    exp (-(Eat (Eknot s j) (Eknot s (j + 1)) x * r)) + Eleak s j * Eker (Eknot s (j + 1) * r) := by
  obtain ⟨-, v, hv, _, C, t, T⟩ := yes (Ecover_eq ▸ ((yes ok.h15).2 s hs j hj).1 : Ecover_ s j = 1)
  --> v : 1 < Emax 0;  hv : 1 < En 1;  left✝ : 0 ≤ Eleak s j
  --> C : ∀ c < 11, Ecover_cell s j (Ecover_at s j c) (Ecover_at s j (c + 1)) = 1
  --> t : ∀ i < Elen s 1 j, 3 / Ecover_at s j 11 ≤ Eshape s (Elo s 1 j + i) 0
  --> T : ∀ b < Em (Erule s (j + 1)) + 1, ∑ i ∈ range (Elen s 1 j), Emix s j b i * Ebell s (Elo s 1 j + i) (Ecover_at s j 11) ≤ Eleak s j * Eker (Eknot s (j + 1) * Ecover_at s j 11)
  obtain ⟨g0, g1, -, H⟩ := (yes ok.h6 s hs).2.2.2.1 j hj
  --> g0 : 0 < Eknot s j;  g1 : Eknot s j < Eknot s (j + 1)
  --> H : ∀ b < Em (Erule s (j + 1)) + 1, ∀ i < Elen s 1 j, 0 ≤ Emix s j b i
  have := g0.trans g1
  --> this : 0 < Eknot s (j + 1)
  have p (i) (hi : i ∈ range (Elen s 1 j)) := (yes ok.h15).1 s hs _
    ((Nat.add_lt_add_left (mem_range.1 hi) _).trans_le ((yes ok.h6 s hs).2.2.1 1 one_lt_two j hj))
  --> p : ∀ i ∈ range (Elen s 1 j), ∀ i_1 < 3, 0 < Eshape s (Elo s 1 j + i) i_1
  replace hx := mkAt ok hs hj hx
  --> hx : At (Erule s j.succ) x
  rw [wt_eq]
  --> ⊢ (dot (Em (Erule s (j + 1)) + 1) (fun b => bern (Em (Erule s (j + 1))) b ((1 + x) / 2)) fun x => ∑ i ∈ range (Elen s 1 j), Emix s j x i * Ebell s (Elo s 1 j + i) r) ≤ …
  obtain l | ⟨c, hc, l⟩ := exists_cell (Ecover_at s j) (hr.trans' (by simp [Ecover_at])) 11
  --> l : Ecover_at s j 11 ≤ r
  · have z : 0 < Ecover_at s j 11 := div_pos (by norm_num) this
    generalize Ecover_at s j 11 = a at *
    --> a : ℝ;  t : ∀ i < Elen s 1 j, 3 / a ≤ Eshape s (Elo s 1 j + i) 0
    --> T : ∀ b < Em (Erule s (j + 1)) + 1, ∑ i ∈ range (Elen s 1 j), Emix s j b i * Ebell s (Elo s 1 j + i) a ≤ Eleak s j * Eker (Eknot s (j + 1) * a)
    --> l : a ≤ r;  z : 0 < a
    obtain ⟨d, hd, rfl⟩ := exists_nonneg_add_of_le l
    --> d : ℝ;  hd : 0 ≤ d;  hr : 0 ≤ a + d;  l : a ≤ a + d
    --> ⊢ (dot (Em (Erule s (j + 1)) + 1) … fun x => ∑ i ∈ range (Elen s 1 j), Emix s j x i * Ebell s (Elo s 1 j + i) (a + d)) ≤ rexp (-(Eat (Eknot s j) (Eknot s (j + 1)) x * (a + d))) + Eleak s j * Eker (Eknot s (j + 1) * (a + d))
    refine le_add_of_nonneg_of_le (exp_nonneg _) ((hx.mono fun b hb => ?_).trans_eq ber_const)
    --> b : ℕ;  hb : b < Em (Erule s j.succ) + 1
    --> ⊢ ∑ i ∈ range (Elen s 1 j), Emix s j b i * Ebell s (Elo s 1 j + i) (a + d) ≤ …
    grw [← ker_le (d / a) (mul_pos this z).le (mul_nonneg this.le hr), ← mul_assoc, ← T b hb, sum_mul]
    --> ⊢ … ≤ ∑ i ∈ range (Elen s 1 j), Emix s j b i * Ebell s (Elo s 1 j + i) a * rexp (-(3 * (d / a)))
    · refine sum_le_sum fun i hi => ?_
      --> i : ℕ;  hi : i ∈ range (Elen s 1 j)
      --> ⊢ Emix s j b i * Ebell s (Elo s 1 j + i) (a + d) ≤ Emix s j b i * Ebell s (Elo s 1 j + i) a * rexp (-(3 * (d / a)))
      rw [mul_assoc, Ebell, Ebell, ← exp_add]
      --> ⊢ Emix s j b i * rexp (-((Eshape s (Elo s 1 j + i) 0 + Eshape s (Elo s 1 j + i) 2 * (a + d)) * (a + d))) ≤ Emix s j b i * rexp (-((Eshape s (Elo s 1 j + i) 0 + Eshape s (Elo s 1 j + i) 2 * a) * a) + -(3 * (d / a)))
      refine mul_le_mul_of_nonneg_left (exp_le_exp.2 ?_) (H b hb i (mem_range.1 hi))
      --> ⊢ -… ≤ … + -(3 * (d / a))
      linear_combination d * t i (mem_range.1 hi) + d * (2 * a + d) * (p i hi 2 (by decide)).le
    --> ⊢ 4 + Eknot s (j + 1) * (a + d) ≤ (4 + Eknot s (j + 1) * a) * rexp (d / a)
    grw [← add_one_le_exp]
    --> ⊢ 4 + Eknot s (j + 1) * (a + d) ≤ (4 + Eknot s (j + 1) * a) * (d / a + 1)
    field_simp
    --> ⊢ a * (4 + Eknot s (j + 1) * (a + d)) ≤ (4 + Eknot s (j + 1) * a) * (d + a)
    linear_combination 4 * hd
  --> c : ℕ;  hc : c < 11;  l : r ∈ Set.Icc (Ecover_at s j c) (Ecover_at s j (c + 1))
  obtain ⟨h0, C⟩ := yes (C c hc)
  --> h0 : 0 ≤ Ecover_at s j c
  --> C : ∀ b < Em (Erule s (j + 1)) + 1, Ecover_line s j (Ecover_at s j c) (Ecover_at s j (c + 1)) b = 1
  generalize Ecover_at s j c = a, Ecover_at s j (c + 1) = b at l h0 C
  --> a b : ℝ;  l : r ∈ Set.Icc a b;  h0 : 0 ≤ a
  --> C : ∀ b_1 < Em (Erule s (j + 1)) + 1, Ecover_line s j a b b_1 = 1
  obtain ⟨y, hy, rfl⟩ := exists_at l
  --> y : ℝ;  hy : |y| ≤ 1;  hr : 0 ≤ Eat a b y;  l : Eat a b y ∈ Set.Icc a b
  --> ⊢ (dot (Em (Erule s (j + 1)) + 1) … fun x => ∑ i ∈ range (Elen s 1 j), Emix s j x i * Ebell s (Elo s 1 j + i) (Eat a b y)) ≤ rexp (-(Eat (Eknot s j) (Eknot s (j + 1)) x * Eat a b y)) + Eleak s j * Eker (Eknot s (j + 1) * Eat a b y)
  replace hy := At.mk ok v hy
  --> hy : At 1 y
  have A := hx.dent (p := 1) (q := 0) (a := 0) (b := 0) (c := 0) (r := 0) (k := 1) hy hv (l.1.trans l.2) g1.le
    (fun g S => exp (-(g * S))) (by simp) (by simp [h0, g0.le])
  have B := hx.mono fun m hm => (hy.mono (yes (C m hm))).trans_eq ber_const
  --> B : (dot (Em (Erule s j.succ) + 1) (fun b => bern (Em (Erule s j.succ)) b ((1 + x) / 2)) fun m => dot (Em 1 + 1) (fun b => bern (Em 1) b ((1 + y) / 2)) fun b_1 => ∑ l ∈ range (En 1), Ebeta 1 b_1 l * Ecover_gap s j a b m l + Ecover_err s j a b m * Eerr 1 b_1) ≤ dot (Em (Erule s j.succ) + 1) (fun b => bern (Em (Erule s j.succ)) b ((1 + x) / 2)) fun m => Ecover_room s j b
  have D := hx.mono fun m hm => sum_le_sum fun i hi => mul_le_mul_of_nonneg_left (le_of_abs_le
    (hy.bump (p := 1) (q := 0) (a := 0) (b := 0) (c := Eshape s (Elo s 1 j + i) 2) (r := 0) (k := 1) (g := Eshape s (Elo s 1 j + i) 0)
      (l.1.trans l.2) ⟨le_rfl, le_rfl⟩ (Ebell s (Elo s 1 j + i)) (fun _ => congrArg exp (by ring))
      (by simp [h0, fun k hk => (p i hi k hk).le]))) (H m hm i (mem_range.1 hi))
  have E : Ecover_room s j b ≤ Eleak s j * Eker (Eknot s (j + 1) * Eat a b y) := by
    have := hr.trans l.2
    --> this : 0 ≤ b
    grw [Ecover_room, Eker, Eker, l.2]
  simp only [zero_mul, add_zero, one_mul] at A D
  simp only [dot_add, hy.beta, mul_dot, hy.err hv] at B
  --> B : ((dot (Em (Erule s j.succ) + 1) … fun i => dot (En 1) (fun i => lag 1 i y) (Ecover_gap s j a b i)) + dot (Em (Erule s j.succ) + 1) … fun i => Ecover_err s j a b i * Eomega 1 y) ≤ dot (Em (Erule s j.succ) + 1) (fun b => bern (Em (Erule s j.succ)) b ((1 + x) / 2)) fun m => Ecover_room s j b
  unfold Ecover_gap at B
  --> B : ((dot (Em (Erule s j.succ) + 1) … fun i => dot (En 1) (fun i => lag 1 i y) fun l => ∑ i_1 ∈ range (Elen s 1 j), Emix s j i i_1 * Ecover_bell s j a b i_1 l - ∑ i_1 ∈ range (En (Erule s (j + 1))), Ebeta (Erule s (j + 1)) i i_1 * Ecover_value s j a b i_1 l) + …) ≤ …
  simp only [dot_sub, dot_sum (n := En 1) (t := range (Elen ..)), Ecover_bell, Ecover_value, Ecover_err, Ecover_errS, Ecover_errg, Ecover_rem, mul_dot, dot_mul, dot_add, ber_const] at B
  simp only [mul_sub, sum_sub_distrib, ← mul_assoc, ← sum_mul, dot_sub, dot_mul] at D
  linear_combination A + B + D + E

variable (hX : 0 ≤ X) (hG : G < Esize s 1)
include hX hG

theorem cap_le (hj : j ≤ Esize s 5) (h : 0 ≤ γ) (l : γ ≤ Eend s j 2) : cap s G j X γ r ≤ env s G j (X + γ * r) := by
  have := (amps ok hs (lt_row hj) hG).2.2
  --> this : 0 ≤ Eamp s G j 1
  have := h.trans l
  --> this : 0 ≤ Eend s j 2
  grw [cap, Eker, ← l, Eend, if_pos (Nat.lt_succ_of_le hj), if_pos (.inr rfl), zero_mul, add_zero]
  --> ⊢ Eamp s G j 0 * rexp (-(X + γ * r)) + Eamp s G j 1 * (4 / (4 + (X + γ * r))) ^ 3 ≤ env s G j (X + γ * r)
  rfl

theorem cover (hj : j < Esize s 5) (hx : |x| ≤ 1) :
    ∑ i ∈ range (Elen s 1 j), wt s j x i * cap s G (Erow s (Elo s 1 j + i)) X (Eshape s (Elo s 1 j + i) 0) r ≤
      env s G (j + 1) (X + Eat (Eknot s j) (Eknot s (j + 1)) x * r) := by
  obtain ⟨C, -, -, _, -⟩ := yes (Ecover_eq ▸ ((yes ok.h15).2 s hs j hj).1 : Ecover_ s j = 1)
  --> C : ∀ G < Esize s 1, Ecover_group s j G = 1;  left✝ : 0 ≤ Eleak s j
  obtain ⟨g0, g1, -, H⟩ := (yes ok.h6 s hs).2.2.2.1 j hj
  --> g0 : 0 < Eknot s j;  g1 : Eknot s j < Eknot s (j + 1)
  --> H : ∀ b < Em (Erule s (j + 1)) + 1, ∀ i < Elen s 1 j, 0 ≤ Emix s j b i
  have g := g0.trans g1
  --> g : 0 < Eknot s (j + 1)
  have h := mkAt ok hs hj hx
  --> h : At (Erule s j.succ) x
  obtain ⟨-, _, _⟩ := amps (j := j + 1) ok hs (lt_row hj) hG
  --> left✝ : 0 ≤ Eamp s G (j + 1) 0;  right✝ : 0 ≤ Eamp s G (j + 1) 1
  set K := Eker (X + Eknot s (j + 1) * r)
  have : 0 < K := ker_pos (by positivity)
  trans ∑ i ∈ range (Elen s 1 j), wt s j x i * (Ebell s (Elo s 1 j + i) r * (Eamp s G (j + 1) 0 * exp (-X)) + Ecover_rest s j G i * K)
  --> ⊢ … ≤ ∑ i ∈ range (Elen s 1 j), wt s j x i * (Ebell s (Elo s 1 j + i) r * (Eamp s G (j + 1) 0 * rexp (-X)) + Ecover_rest s j G i * K)
  · refine sum_le_sum fun i hi => mul_le_mul_of_nonneg_left ?_ (ber_const.ge.trans (h.mono (H · · i (mem_range.1 hi))))
    --> i : ℕ;  hi : i ∈ range (Elen s 1 j)  ⊢ … ≤ … + Ecover_rest s j G i * K
    have hc := (Nat.add_lt_add_left (mem_range.1 hi) _).trans_le ((yes ok.h6 s hs).2.2.1 1 one_lt_two j hj)
    --> hc : Elo s 1 j + i < Esize s (1 + 3)
    simp only [cap, end_row, Ecover_rest, Elift, reduceIte, one_ne_zero, Nat.reduceSub, neg_add, exp_add, ← Ebell.eq_1]
    --> ⊢ Eamp s G (Erow s (Elo s 1 j + i)) 0 * (rexp (-X) * Ebell s (Elo s 1 j + i) r) + Eamp s G (Erow s (Elo s 1 j + i)) 1 * Eker (X + Eshape s (Elo s 1 j + i) 1 * r) ≤ … + (max (Eamp s G (Erow s (Elo s 1 j + i)) 0 - Eamp s G (j + 1) 0) 0 * max 1 (Eknot s (j + 1) / (4 / 3 * Eshape s (Elo s 1 j + i) 0)) ^ 3 + Eamp s G (Erow s (Elo s 1 j + i)) 1 * max 1 (Eknot s (j + 1) / Eshape s (Elo s 1 j + i) 1) ^ 3) * K
    generalize Elo s 1 j + i = c at hc ⊢
    --> c : ℕ;  hc : c < Esize s (1 + 3)
    --> ⊢ Eamp s G (Erow s c) 0 * (rexp (-X) * Ebell s c r) + Eamp s G (Erow s c) 1 * Eker (X + Eshape s c 1 * r) ≤ Ebell s c r * (Eamp s G (j + 1) 0 * rexp (-X)) + (max (Eamp s G (Erow s c) 0 - Eamp s G (j + 1) 0) 0 * max 1 (Eknot s (j + 1) / (4 / 3 * Eshape s c 0)) ^ 3 + Eamp s G (Erow s c) 1 * max 1 (Eknot s (j + 1) / Eshape s c 1) ^ 3) * K
    have p (i) (hi : autoParam (i < 3 ) _root_.Nat.toPNat._auto_1) := (yes ok.h15).1 s hs c hc i hi
    --> p : ∀ (i : ℕ), autoParam (i < 3) Nat.toPNat._auto_1 → 0 < Eshape s c i
    have := p 0
    --> this : 0 < Eshape s c 0
    have := (amps (j := Erow s c) ok hs (Nat.add_lt_add_left hc _) hG).2.2
    --> this : 0 ≤ Eamp s G (Erow s c) 1
    have : 0 < Ebell s c r := exp_pos _
    have A := (ker_tangent le_rfl (by positivity)).trans (ker_lift (a := 4 / 3 * Eshape s c 0) hX hr (by positivity) g)
    --> A : Eker 0 * rexp (-(3 * ((X + 4 / 3 * Eshape s c 0 * r - 0) / (4 + 0)))) ≤ max 1 (Eknot s (j + 1) / (4 / 3 * Eshape s c 0)) ^ 3 * Eker (X + Eknot s (j + 1) * r)
    replace A := A.trans' (c := exp (-X) * Ebell s c r) (by
      --> ⊢ rexp (-X) * Ebell s c r ≤ Eker 0 * rexp (-(3 * ((X + 4 / 3 * Eshape s c 0 * r - 0) / (4 + 0))))
      simp [Eker, Ebell, ← exp_add]; /-> ⊢ 3 * ((X + 4 / 3 * Eshape s c 0 * r) / 4) ≤ (Eshape s c 0 + Eshape s c 2 * r) * r + X -/ linear_combination hX / 4 + r ^ 2 * (p 2).le)
    --> A : rexp (-X) * Ebell s c r ≤ …
    linear_combination max (Eamp s G (Erow s c) 0 - Eamp s G (j + 1) 0) 0 * A + Eamp s G (Erow s c) 1 * ker_lift hX hr (p 1) g +
      exp (-X) * Ebell s c r * le_max_left (Eamp s G (Erow s c) 0 - Eamp s G (j + 1) 0) 0
  --> ⊢ ∑ i ∈ range (Elen s 1 j), wt s j x i * (Ebell s (Elo s 1 j + i) r * (Eamp s G (j + 1) 0 * rexp (-X)) + Ecover_rest s j G i * K) ≤ …
  obtain ⟨a, b⟩ := at_mem g1.le hx
  --> a : Eknot s j ≤ Eat (Eknot s j) (Eknot s (j + 1)) x
  --> b : Eat (Eknot s j) (Eknot s (j + 1)) x ≤ Eknot s (j + 1)
  have := g0.trans_le a
  --> this : 0 < Eat (Eknot s j) (Eknot s (j + 1)) x
  have D : K ≤ Eker (X + Eat (Eknot s j) (Eknot s (j + 1)) x * r) := by unfold K Eker; /-> ⊢ (4 / (4 + (X + Eknot s (j + 1) * r))) ^ 3 ≤ (4 / (4 + (X + Eat (Eknot s j) (Eknot s (j + 1)) x * r))) ^ 3 -/ gcongr
  have := ker_pos (mul_nonneg g.le hr)
  --> this : 0 < Eker (Eknot s (j + 1) * r)
  simp only [mul_add, sum_add_distrib, ← mul_assoc, ← sum_mul, env, neg_add, exp_add]
  --> ⊢ (∑ i ∈ range (Elen s 1 j), wt s j x i * Ebell s (Elo s 1 j + i) r) * Eamp s G (j + 1) 0 * rexp (-X) + (∑ i ∈ range (Elen s 1 j), wt s j x i * Ecover_rest s j G i) * K ≤ Eamp s G (j + 1) 0 * rexp (-X) * rexp (-(Eat (Eknot s j) (Eknot s (j + 1)) x * r)) + Eamp s G (j + 1) 1 * Eker …
  linear_combination Eamp s G (j + 1) 0 * (exp (-X) * leak ok hs hr hj hx +
    Eleak s j * (Eker (Eknot s (j + 1) * r) * exp_le_ker hX + ker_mul hX (mul_nonneg g.le hr))) +
    K * wt_eq.trans_le ((h.mono (yes (C G hG))).trans_eq ber_const) + Eamp s G (j + 1) 1 * D

end

def roof (s B j : ℕ) (γ S P : ℝ) : ℝ :=
  cap s (Egrp s B) j (arg s B 0 S - P) γ (Efit_rho s B + Ecurv s B * S) * (Efit_num s B j S * exp (-P))

local notation "θ" => Efit_th s B j c
local notation "N" => Efit_num s B j
local notation "U" => Erule s j
local notation "V" => Ecell s B c 0
local notation "G" => Eat (Eend s j 0) (Eend s j 1)
local notation "T" => Eat (Esplit s B c 0) (Esplit s B c 1)
local notation "K" => range (Ecount s 0 B)
local notation "k₀" => Efirst s 0 B

theorem wave (h : At V y) (l : Esplit s B c 0 ≤ Esplit s B c 1) (k) (hk : k ∈ K) :
    |Ewave s (k₀ + k) (T y) - (Ber V y) (Efit_bern s B c · k)| ≤ 2 * (Efit_rem0 s B c k * Eomega V y) := by
  by_cases A : k < Efit_alive s B c
  swap
  --> A : ¬k < Efit_alive s B c
  · have o : 0 < Eom V 0 := by_contra fun o => A (by rwa [Efit_alive, if_neg o, ← mem_range])
    have := (yes h.ok.h1 _ h.hu).2.2.2.1
    --> this : 0 ≤ Eom V 1
    have := sub_nonneg.2 l
    --> this : 0 ≤ Esplit s B c 1 - Esplit s B c 0
    simp only [Efit_bern, Efit_rem0, A, false_and, if_false, ber_const, sub_zero]
    --> ⊢ |Ewave s (k₀ + k) (T y)| ≤ 2 * (rexp (√(Elam s (k₀ + k) 0 ^ 2 + Elam s (k₀ + k) 1 ^ 2) * ((Esplit s B c 1 - Esplit s B c 0) / 2) - Elam s (k₀ + k) 0 * ((Esplit s B c 0 + Esplit s B c 1) / 2)) / Eom V 0 * Eomega V y)
    grw [wave_eq, abs_hart, Complex.norm_exp, ← show Eom V 0 ≤ Eomega V y by grw [Eomega, ← neg_le_of_abs_le h.le]; /-> ⊢ Eom V 0 ≤ Eom V 0 + Eom V 1 * (1 + -1) -/ simp,
      div_mul_cancel₀ _ o.ne']
    --> ⊢ 2 * rexp (-(lam s (k₀ + k) * ↑(T y))).re ≤ 2 * …
    gcongr
    --> ⊢ (-(lam s (k₀ + k) * ↑(T y))).re ≤ … - …
    have := neg_le_of_abs_le (norm_mul_le_of_le (α := ℝ) (lam s (k₀ + k)).abs_re_le_norm h.le)
    --> this : -(‖lam s (k₀ + k)‖ * 1) ≤ (lam s (k₀ + k)).re * y
    simp only [Complex.neg_re, Complex.re_mul_ofReal, Complex.norm_eq_sqrt_sq_add_sq, lam, Eat] at this ⊢
    --> this : -(√(Elam s (k₀ + k) 0 ^ 2 + Elam s (k₀ + k) 1 ^ 2) * 1) ≤ Elam s (k₀ + k) 0 * y
    --> ⊢ -(Elam s (k₀ + k) 0 * ((Esplit s B c 0 + Esplit s B c 1) / 2 + (Esplit s B c 1 - Esplit s B c 0) / 2 * y)) ≤ …
    linear_combination (Esplit s B c 1 - Esplit s B c 0) / 2 * this
  --> A : k < Efit_alive s B c
  have : (Ber V y) (Efit_bern s B c · k) = (Lag V y) fun l => Ewave s (k₀ + k) (T (Ex V l)) := by
    rw [← h.beta]
    --> ⊢ … = dot (Em V + 1) (fun b => bern (Em V) b ((1 + y) / 2)) fun x => ∑ i ∈ range (En V), Ebeta V x i * Ewave s (k₀ + k) (T (Ex V i))
    simp +contextual only [dot, Efit_bern, Efit_wave, ← mem_range, mem_range.2 A, and_self, if_true, Efit_at,
      show ∀ S, ite (Elam s (k₀ + k) 1 = 0) (exp (-(Elam s (k₀ + k) 0 * S))) (Ewave s (k₀ + k) S) = _ from
        fun S => ite_eq_right_iff.2 fun e => by simp [Ewave, e]]
  rw [this, Efit_rem0, if_pos A]
  --> ⊢ |Ewave s (k₀ + k) (T y) - dot (En V) (fun i => lag V i y) fun l => Ewave s (k₀ + k) (T (Ex V l))| ≤ 2 * (Erem V (Elam s (k₀ + k) 0 * ((Esplit s B c 0 + Esplit s B c 1) / 2)) 1 0 (√(Elam s (k₀ + k) 0 ^ 2 + Elam s (k₀ + k) 1 ^ 2) * ((Esplit s B c 1 - Esplit s B c 0) / 2)) 0 * Eomega V y)
  generalize k₀ + k = k, Esplit s B c 0 = a, Esplit s B c 1 = b at l ⊢
  --> hk : k✝ ∈ K;  A : k✝ < Efit_alive s B c
  --> this : (dot (Em V + 1) … fun x => Efit_bern s B c x k✝) = dot (En V) (fun i => lag V i y) fun l => Ewave s (k₀ + k✝) (T (Ex V l))
  --> a b : ℝ;  l : a ≤ b
  --> ⊢ |Ewave s k (Eat a b y) - dot (En V) (fun i => lag V i y) fun l => Ewave s k (Eat a b (Ex V l))| ≤ 2 * (Erem V (Elam s k 0 * ((a + b) / 2)) 1 0 (√(Elam s k 0 ^ 2 + Elam s k 1 ^ 2) * ((b - a) / 2)) 0 * Eomega V y)
  have := crem h.ok h.hu h.mem (fun y => (-(lam s k * Eat a b y)).exp) (-(lam s k * ↑((a + b) / 2))) 1 0
    (-(lam s k * ↑((b - a) / 2))) 0 (p := 1) (q := 0) (c := 0) (a := Elam s k 0 * ((a + b) / 2))
    (b := ‖lam s k‖ * ((b - a) / 2)) le_rfl (fun _ => by simp [Eat]; /-> ⊢ Complex.exp (-(lam s k * ((↑a + ↑b) / 2 + (↑b - ↑a) / 2 * ↑x✝))) = Complex.exp (-(lam s k * ((↑a + ↑b) / 2)) + -(lam s k * ((↑b - ↑a) / 2) * ↑x✝)) -/ ring_nf)
    ⟨by simp [lam], by simp; norm_cast; /-> ⊢ ‖lam s k‖ * (‖b - a‖ / 2) ≤ ‖lam s k‖ * ((b - a) / 2) -/ simp [abs_of_nonneg, l]⟩
  --> this : ‖Complex.exp (-(lam s k * ↑(Eat a b y))) - ∑ i ∈ range (En V), ↑(lag V i y) * Complex.exp (-(lam s k * ↑(Eat a b (Ex V i))))‖ ≤ Erem V (Elam s k 0 * ((a + b) / 2)) 1 0 (‖lam s k‖ * ((b - a) / 2)) 0 * Eomega V y
  rw [Complex.norm_eq_sqrt_sq_add_sq (lam s k)] at this
  --> this : … ≤ Erem V (Elam s k 0 * ((a + b) / 2)) 1 0 (√((lam s k).re ^ 2 + (lam s k).im ^ 2) * ((b - a) / 2)) 0 * Eomega V y
  refine le_of_eq_of_le (congrArg abs ?_) ((abs_hart _).trans (mul_le_mul_of_nonneg_left this zero_le_two))
  --> ⊢ (Ewave s k (Eat a b y) - …) = hart (Complex.exp (-(lam s k * ↑(Eat a b y))) - ∑ i ∈ range (En V), ↑(lag V i y) * Complex.exp (-(lam s k * ↑(Eat a b (Ex V i)))))
  simp [wave_eq, hart, dot, mul_add, sum_add_distrib, add_sub_add_comm]

theorem line_le (h : ∀ k ∈ K, |e k| ≤ Efit_rad s B low k) (z : j ≠ 0 → Evan s B = 1 → ∑ k ∈ K, f k = 0 ∧ ∑ k ∈ K, e k = 0) (a) :
    |∑ k ∈ K, (f k + e k) * Efit_bern s B c a k| ≤
      |∑ k ∈ range (Efit_live s B j c a), f k * Efit_bern s B c a k| + Efit_extra s B j low c a := by
  simp only [Efit_extra, Efit_shifted, Efit_live]
  --> ⊢ … ≤ |∑ k ∈ range (if a + Efit_flat s B c = 0 ∧ j ≠ 0 ∧ Evan s B = 1 ∧ ∑ k ∈ K, |Efit_bern s B c a k - 1| = 0 then 0 else Efit_alive s B c), f k * Efit_bern s B c a k| + if low = 0 then 0 else if j ≠ 0 ∧ Evan s B = 1 then min (∑ k ∈ K, Efit_rad s B low k * |Efit_bern s B c a k - 0|) (∑ k ∈ K, Efit_rad s B low k * |Efit_bern s B c a k - 1|) else ∑ k ∈ K, Efit_rad s B low k * |Efit_bern s B c a k - 0|
  have A : ∑ k ∈ range (Efit_alive s B c), f k * Efit_bern s B c a k = ∑ k ∈ K, f k * Efit_bern s B c a k :=
    sum_subset (range_mono ((ite_le_sup ..).trans (by simp))) fun k _ h => by rw [Efit_bern, if_neg (h <| mem_range.2 ·.1), mul_zero]
  generalize Efit_bern s B c a = w at A ⊢
  --> w : ℕ → ℝ;  A : ∑ k ∈ range (Efit_alive s B c), f k * w k = ∑ k ∈ K, f k * w k
  --> ⊢ |∑ k ∈ K, (f k + e k) * w k| ≤ |∑ k ∈ range (if a + Efit_flat s B c = 0 ∧ j ≠ 0 ∧ Evan s B = 1 ∧ ∑ k ∈ K, |w k - 1| = 0 then 0 else Efit_alive s B c), f k * w k| + if low = 0 then 0 else if j ≠ 0 ∧ Evan s B = 1 then min (∑ k ∈ K, Efit_rad s B low k * |w k - 0|) (∑ k ∈ K, Efit_rad s B low k * |w k - 1|) else ∑ k ∈ K, Efit_rad s B low k * |w k - 0|
  have this (t) (k : (∑ k ∈ K, e k) * t = 0) : |∑ k ∈ K, e k * w k| ≤ ∑ k ∈ K, Efit_rad s B low k * |w k - t| := by
    simpa only [mul_sub, sum_sub_distrib, ← sum_mul, k, sub_zero] using abs_dot h fun k _ => le_refl |w k - t|
  simp only [add_mul, sum_add_distrib]
  --> ⊢ |∑ x ∈ K, f x * w x + ∑ x ∈ K, e x * w x| ≤ |∑ x ∈ …, f x * w x| + …
  refine (abs_add_le ..).trans (add_le_add ?_ ?_)
  --> ⊢ |∑ x ∈ K, f x * w x| ≤ …
  · split
    --> h✝ : a + Efit_flat s B c = 0 ∧ j ≠ 0 ∧ Evan s B = 1 ∧ ∑ k ∈ K, |w k - 1| = 0
    --> ⊢ |∑ x ∈ K, f x * w x| ≤ |∑ x ∈ range 0, f x * w x|
    next k =>
      --> k : a + Efit_flat s B c = 0 ∧ j ≠ 0 ∧ Evan s B = 1 ∧ ∑ k ∈ K, |w k - 1| = 0
      have := (sum_eq_zero_iff_of_nonneg (by simp)).1 k.2.2.2
      --> this : ∀ i ∈ K, |w i - 1| = 0
      simp only [abs_eq_zero, sub_eq_zero] at this
      --> this : ∀ i ∈ K, w i = 1
      simp +contextual [-mem_range, this, z k.2.1 k.2.2.1]
    --> h✝ : ¬(a + Efit_flat s B c = 0 ∧ j ≠ 0 ∧ Evan s B = 1 ∧ ∑ k ∈ K, |w k - 1| = 0)
    --> ⊢ |∑ x ∈ K, f x * w x| ≤ |∑ x ∈ range (Efit_alive s B c), f x * w x|
    rw [A]
  --> ⊢ |∑ x ∈ K, e x * w x| ≤ …
  have l := this 0 (mul_zero _)
  --> l : |∑ k ∈ K, e k * w k| ≤ ∑ k ∈ K, Efit_rad s B low k * |w k - 0|
  split_ifs with a b
  --> a : low = 0  ⊢ |∑ x ∈ K, e x * w x| ≤ 0
  exacts [by simpa [Efit_rad, a] using l, le_min l (this 1 (by simp [z b.1 b.2])), l]

theorem sum_lin {F : ℕ → ℕ → ℝ} (h : ∀ i, ∑ k ∈ K, F i k = 0) : ∑ k ∈ K, ∑ i ∈ range n, f i * F i k = 0 := by
  simp [sum_comm (s := K), ← mul_sum, h]

namespace Pt
variable (h : Pt s B S P w)
include h

theorem fit : Efit_ s B = 1 := Efit_eq ▸ yes h.ok.h7 s h.hs B h.hB

theorem sums (v : Evan s B = 1) (q) : ∑ k ∈ K, Eport s (k₀ + k) q = 0 := by
  rw [sum_congr rfl fun k hk => by rw [Eport, ((yes h.ok.h3 s h.hs 0 two_pos).2 B h.hB).2 k (mem_range.1 hk)]]
  --> ⊢ ∑ k ∈ K, Efixed s B (k₀ + k) q = 0
  rcases eq_zero_or_pos (Ecount s 0 B) with e | e <;> simp [Efixed, v, e, Nat.mod_lt]

theorem node {k} (hk : k ∈ K) : (0 ≤ Eeps s (k₀ + k) ∧ 0 < Estop s (k₀ + k) ∧ 0 ≤ Elam s (k₀ + k) 0) ∧
    ∃ z, Near s (k₀ + k) S z ∧ w (k₀ + k) = hart (z * (-(lam s (k₀ + k) * S)).exp) :=
  have ⟨a, b⟩ := (yes h.ok.h3 s h.hs 0 two_pos).2 B h.hB
  have l := (Nat.add_lt_add_left (mem_range.1 hk) _).trans_le a
  ⟨by simp only [yes h.ok.h16 s h.hs _ l, and_self], h.near _ l (b k (mem_range.1 hk))⟩

theorem wave (hc : c < Ecells s B) (hy : At V y) (e : T y = S) (l : S ∈ Set.Icc (Esplit s B c 0) (Esplit s B c 1)) (k) (hk : k ∈ K) :
    |w (k₀ + k) - (Ber V y) (Efit_bern s B c · k)| ≤ Efit_rem s B c k * Eomega V y := by
  obtain ⟨p, z, n, q⟩ := h.node hk
  --> p : 0 ≤ Eeps s (k₀ + k) ∧ 0 < Estop s (k₀ + k) ∧ 0 ≤ Elam s (k₀ + k) 0;  z : ℂ
  --> n : Near s (k₀ + k) S z;  q : w (k₀ + k) = hart (z * Complex.exp (-(lam s (k₀ + k) * ↑S)))
  obtain ⟨-, -, -, a, b⟩ := yes ((yes h.fit).1 c hc)
  --> a : 0 < Eomega V 1;  b : Esplit s B c 0 * Eomega V 1 ≤ Esplit s B c 1 * Eom V 0
  have : S ≤ Esplit s B c 1 * Eomega V y / Eomega V 1 := (le_div_iff₀ a).2 <| by
    --> ⊢ S * Eomega V 1 ≤ Esplit s B c 1 * Eomega V y
    simp only [← e, Eat, Eomega] at b ⊢
    --> b : Esplit s B c 0 * (Eom V 0 + Eom V 1 * (1 + 1)) ≤ Esplit s B c 1 * Eom V 0
    --> ⊢ ((Esplit s B c 0 + Esplit s B c 1) / 2 + (Esplit s B c 1 - Esplit s B c 0) / 2 * y) * (Eom V 0 + Eom V 1 * (1 + 1)) ≤ Esplit s B c 1 * (Eom V 0 + Eom V 1 * (1 + y))
    linear_combination mul_le_mul_of_nonneg_left b (sub_nonneg.2 (le_of_abs_le hy.le)) / 2
  grw [abs_sub_le _ (Ewave ..), Eng.P.wave hy (l.1.trans l.2) k hk, e, q, n.slop p h.S0 l, Efit_rem]
  --> ⊢ 2 * (Efit_slop s (k₀ + k) (Esplit s B c 0) (Esplit s B c 1) * S) + 2 * (Efit_rem0 s B c k * Eomega V y) ≤ 2 * (Efit_rem0 s B c k + Efit_slop s (k₀ + k) (Esplit s B c 0) (Esplit s B c 1) * (Esplit s B c 1 / Eomega V 1)) * Eomega V y
  have _ : 0 ≤ Efit_slop s (k₀ + k) (Esplit s B c 0) (Esplit s B c 1) := by unfold Efit_slop; /-> ⊢ 0 ≤ Eeps s (k₀ + k) * rexp (Eeps s (k₀ + k) * Esplit s B c 1 - Elam s (k₀ + k) 0 * Esplit s B c 0) + rexp (-(Elam s (k₀ + k) 0 * max (Esplit s B c 0) (Estop s (k₀ + k)))) / max (Esplit s B c 0) (Estop s (k₀ + k)) -/ positivity [p.1, p.2.1]
  grw [this]
  --> ⊢ 2 * (… * (Esplit s B c 1 * Eomega V y / Eomega V 1)) + … ≤ …
  linear_combination

variable (hj : j < Erow s (Esize s 4))
include hj

theorem signs : 0 ≤ Ecurv s B ∧ 0 ≤ Efit_rho s B ∧ 0 ≤ Enum0 s B j ∧ 0 ≤ Enum1 s B j ∧
    0 ≤ Eamp s (Egrp s B) j 0 ∧ 0 ≤ Eamp s (Egrp s B) j 1 ∧ 0 ≤ N S := by
  obtain ⟨_, _, _⟩ := amps h.ok h.hs hj (yes h.ok.h5 s h.hs B h.hB).1
  --> left✝¹ : 0 ≤ Etau s (Egrp s B);  left✝ : 0 ≤ Eamp s (Egrp s B) j 0
  --> right✝ : 0 ≤ Eamp s (Egrp s B) j 1
  have := h.ok.val_nonneg s (Emark s B)
  --> this : 0 ≤ Eval s (Emark s B)
  have := h.S0
  --> this : 0 ≤ S
  unfold Efit_num Ecurv Efit_rho Enum0 Enum1
  and_intros <;> positivity

theorem gap (hγ : 0 ≤ γ) : 0 ≤ arg s B γ S - P := by
  obtain ⟨a, b, -⟩ := h.signs hj
  --> a : 0 ≤ Ecurv s B;  b : 0 ≤ Efit_rho s B
  have := h.S0
  --> this : 0 ≤ S
  rw [arg]
  --> ⊢ 0 ≤ Ecurv s B * (S ^ 2 / 2 + γ * S) + Efit_rho s B * (S + γ) - P
  linear_combination h.sq + γ * S * a + (S + γ) * b

theorem amp_le : Efit_amp s B j c *
      exp (-(θ * arg s B (Eend s j 2) S + Efit_rest s B j c * ((Efit_q s B c 0 + Efit_q s B c 1 * S) * S))) ≤
    Eamp s (Egrp s B) j 1 * (Eker (arg s B (Eend s j 2) S - P) * exp (-P)) := by
  obtain ⟨-, -, -, -, -, _, -⟩ := h.signs hj
  --> left✝ : 0 ≤ Eamp s (Egrp s B) j 1
  have p : 0 ≤ Efit_x0 s B j c := abs_nonneg _
  have := ker_pos p
  --> this : 0 < Eker (Efit_x0 s B j c)
  have t : 0 ≤ 1 - 3 / (4 + Efit_x0 s B j c) := by grw [← p]; /-> ⊢ 0 ≤ 1 - 3 / (4 + 0) -/ norm_num
  grw [← ker_tangent p (h.gap hj (ends h.ok h.hs hj).2.2.1)]
  --> ⊢ … ≤ Eamp s (Egrp s B) j 1 * (Eker (Efit_x0 s B j c) * rexp (-(3 * ((arg s B (Eend s j 2) S - P - Efit_x0 s B j c) / (4 + Efit_x0 s B j c)))) * rexp (-P))
  rw [show Efit_amp s B j c = Eamp s (Egrp s B) j 1 * Eker (Efit_x0 s B j c) * exp (θ * Efit_x0 s B j c) from
    congrArg₂ (· * exp ·) (by rw [Efit_th, Eker]; generalize 4 + Efit_x0 .. = x; ring) (by rw [fuzz, add_zero])]
  --> ⊢ Eamp s (Egrp s B) j 1 * Eker (Efit_x0 s B j c) * rexp (θ * Efit_x0 s B j c) * … ≤ …
  simp only [mul_assoc, ← exp_add, Efit_rest, Efit_th, Efit_q]
  gcongr _ * (_ * exp ?_)
  --> ⊢ 3 / (4 + Efit_x0 s B j c) * Efit_x0 s B j c + -(3 / (4 + Efit_x0 s B j c) * arg s B (Eend s j 2) S + (1 - 3 / (4 + Efit_x0 s B j c)) * (((Ecurv s B / 2 * if Esplit s B c 1 ≤ Eval s (Ecut s B) then ↑0 else ↑(1 - 0) * Eval s (Ecut s B)) + Ecurv s B / 2 * ((if Esplit s B c 1 ≤ Eval s (Ecut s B) then ↑1 else ↑(1 - 1) * Eval s (Ecut s B)) * S)) * S)) ≤ -… + -P
  split <;> push_cast
  --> h✝ : Esplit s B c 1 ≤ Eval s (Ecut s B)
  --> ⊢ … + -(… + (1 - 3 / (4 + Efit_x0 s B j c)) * ((Ecurv s B / 2 * 0 + Ecurv s B / 2 * (1 * S)) * S)) ≤ …
  · linear_combination mul_le_mul_of_nonneg_left h.sq t
  --> h✝ : ¬Esplit s B c 1 ≤ Eval s (Ecut s B)
  --> ⊢ … + -(… + (1 - 3 / (4 + Efit_x0 s B j c)) * ((Ecurv s B / 2 * (1 * Eval s (Ecut s B)) + Ecurv s B / 2 * (0 * Eval s (Ecut s B) * S)) * S)) ≤ …
  linear_combination mul_le_mul_of_nonneg_left h.top t

theorem value_le (hx : At U x) (hy : At V y) (hv : 1 < En V) (h0 : 0 ≤ Esplit s B c 0) (h1 : Esplit s B c 0 ≤ Esplit s B c 1) (e : T y = S) :
    (Ber U x) (fun b => (Lag V y) (Efit_half s B j c b) - Efit_errS s B j c * Eomega V y) ≤ roof s B j (G x) S P := by
  obtain ⟨_, _, _, _, _, _, n⟩ := h.signs hj
  --> left✝⁵ : 0 ≤ Ecurv s B;  left✝⁴ : 0 ≤ Efit_rho s B;  left✝³ : 0 ≤ Enum0 s B j
  --> left✝² : 0 ≤ Enum1 s B j;  left✝¹ : 0 ≤ Eamp s (Egrp s B) j 0;  left✝ : 0 ≤ Eamp s (Egrp s B) j 1
  --> n : 0 ≤ N S
  obtain ⟨_, g, _, _⟩ := ends h.ok h.hs hj
  --> left✝¹ : 0 ≤ Eend s j 0;  g : Eend s j 0 ≤ Eend s j 1;  left✝ : 0 ≤ Eend s j 2
  --> right✝ : 0 ≤ Eend s j 3
  have p : 0 ≤ Efit_x0 s B j c := abs_nonneg _
  have : 0 ≤ Efit_rest s B j c := by grw [Efit_rest, Efit_th, ← p]; norm_num
  obtain ⟨_, _, _, _, _, _⟩ : 0 ≤ θ ∧ 0 ≤ Efit_amp s B j c ∧ 0 ≤ Efit_q s B c 0 ∧ 0 ≤ Efit_q s B c 1 ∧
      0 ≤ Efit_qb s B j ∧ 0 ≤ Efit_qc s B j := by
    unfold Efit_amp Efit_th Efit_q Efit_qb Efit_qc
    and_intros <;> positivity [h.ok.val_nonneg s (Ecut s B), ker_pos p]
  let r (S) := Efit_rho s B + Ecurv s B * S
  let X (g S) := (Efit_rho s B + Ecurv s B / 2 * S) * S + g * r S
  have A := hx.dent (p := Enum0 s B j) (q := Enum1 s B j) (a := Efit_qa s B j) (b := Efit_qb s B j) (c := Efit_qc s B j)
    (r := Efit_rho s B) (k := Ecurv s B) hy hv h1 g (fun g S => exp (-X (g + Eend s j 3 * r S) S))
    (fun _ _ => congrArg exp (by simp only [X, r, Efit_qa, Efit_qb, Efit_qc]; ring)) (by and_intros <;> assumption)
  have C := neg_le_of_abs_le <| hy.bump (p := Enum0 s B j) (q := Enum1 s B j) (a := 0) (b := θ * Efit_rho s B + Efit_rest s B j c * Efit_q s B c 0)
    (c := 0.5 * θ * Ecurv s B + Efit_rest s B j c * Efit_q s B c 1) (r := θ * Efit_rho s B) (k := θ * Ecurv s B) (g := Eend s j 2) h1 ⟨le_rfl, le_rfl⟩
    (fun S => exp (-(θ * X (Eend s j 2) S + Efit_rest s B j c * ((Efit_q s B c 0 + Efit_q s B c 1 * S) * S))))
    (fun _ => congrArg exp (by simp only [X, r]; ring)) (by and_intros <;> positivity)
  have D := mul_le_mul_of_nonneg_left (h.amp_le (c := c) hj) n
  --> D : N S * (Efit_amp s B j c * rexp (-(θ * arg s B (Eend s j 2) S + Efit_rest s B j c * ((Efit_q s B c 0 + Efit_q s B c 1 * S) * S)))) ≤ N S * (Eamp s (Egrp s B) j 1 * (Eker (arg s B (Eend s j 2) S - P) * rexp (-P)))
  rw [← arg_eq, show arg s B (Eend s j 2) S = X (Eend s j 2) S by simp only [X, r, arg]; ring] at D
  --> D : N S * (Efit_amp s B j c * rexp (-(θ * X (Eend s j 2) S + …))) ≤ N S * (Eamp s (Egrp s B) j 1 * (Eker (arg s B 0 S - P + Eend s j 2 * (Efit_rho s B + Ecurv s B * S)) * rexp (-P)))
  have E (g) : exp (-X g S) = exp (-(arg s B 0 S - P + g * r S)) * exp (-P) := by simp only [← exp_add, X, arg]; /-> ⊢ rexp (-((Efit_rho s B + Ecurv s B / 2 * S) * S + g * r S)) = rexp (-(Ecurv s B * (S ^ 2 / 2 + 0 * S) + Efit_rho s B * (S + 0) - P + g * r S) + -P) -/ ring_nf
  rw [e] at A C
  rw [E] at A
  have H (b) : Efit_half s B j c b = fun l => let S := T (Ex V l); N S * ((if Efit_on s B j c = 0 then 0 else Eamp s (Egrp s B) j 0 *
      ∑ i ∈ range (En U), Ebeta U b i * (exp (-X (G (Ex U i) + Eend s j 3 * r S) S) - Efit_errg s B j c)) +
      Efit_amp s B j c * exp (-(θ * X (Eend s j 2) S + Efit_rest s B j c * ((Efit_q s B c 0 + Efit_q s B c 1 * S) * S)))) := by
    refine funext fun l => congrArg₂ _ (by simp [Efit_front, Efit_num, Enum0, Enum1, Efit_at]) (congrArg₂ (fun a b => ite _ 0 (_ * a) + _ * exp b) ?_ ?_)
    --> l : ℕ
    --> ⊢ Efit_main s B j c b l = ∑ i ∈ range (En U), Ebeta U b i * (rexp (-X (G (Ex U i) + Eend s j 3 * r (T (Ex V l))) (T (Ex V l))) - Efit_errg s B j c)
    · refine (ite_eq_right_iff.2 fun o => by simp [yes o, Efit_value, Efit_errg, Edent, Efit_g, Eat]).trans (sum_congr rfl fun i _ =>
        congrArg (fun x => Ebeta U b i * (exp x - Efit_errg s B j c)) ?_)
      --> i : ℕ;  x✝ : i ∈ range (En U)
      --> ⊢ Efit_poly s B c l 0 - (Efit_g s j i + Eend s j 3 * Efit_poly s B c l 1) * Efit_poly s B c l 1 = -…
      simp only [Efit_poly, Efit_at, Efit_g, X, r, fuzz, reduceIte, Nat.reduceEqDiff]
      --> ⊢ 0 - (Efit_rho s B + Ecurv s B / 2 * T (Ex V l)) * T (Ex V l) - (G (Ex U i) + Eend s j 3 * (Efit_rho s B + Ecurv s B * T (Ex V l))) * (Efit_rho s B + Ecurv s B * T (Ex V l)) = -((Efit_rho s B + Ecurv s B / 2 * T (Ex V l)) * T (Ex V l) + (G (Ex U i) + Eend s j 3 * (Efit_rho s B + Ecurv s B * T (Ex V l))) * (Efit_rho s B + Ecurv s B * T (Ex V l)))
      ring
    --> l : ℕ
    --> ⊢ Efit_poly s B c l 2 - θ * (Efit_poly s B c l 3 + Eend s j 2 * Efit_poly s B c l 1) = -(θ * X (Eend s j 2) (T (Ex V l)) + Efit_rest s B j c * ((Efit_q s B c 0 + Efit_q s B c 1 * T (Ex V l)) * T (Ex V l)))
    simp only [Efit_poly, Efit_at, Efit_rest, X, r, fuzz, reduceIte, Nat.reduceEqDiff]
    --> ⊢ 0 - … * T (Ex V l) - θ * ((Efit_rho s B - Efit_q s B c 0 + (Ecurv s B / 2 - Efit_q s B c 1) * T (Ex V l)) * T (Ex V l) + Eend s j 2 * (Efit_rho s B + Ecurv s B * T (Ex V l))) = -(θ * ((Efit_rho s B + Ecurv s B / 2 * T (Ex V l)) * T (Ex V l) + Eend s j 2 * (Efit_rho s B + Ecurv s B * T (Ex V l))) + (1 - θ) * ((Efit_q s B c 0 + Efit_q s B c 1 * T (Ex V l)) * T (Ex V l)))
    ring
  simp only [H, Efit_errS, ← ite_not (_ = 0), ← ite_zero_mul]
  generalize w : ite (¬Efit_on s B j c = 0) (Eamp s (Egrp s B) j 0) 0 = W
  --> h : Pt s B S P w✝;  W : ℝ;  w : (if ¬Efit_on s B j c = 0 then Eamp s (Egrp s B) j 0 else 0) = W
  --> ⊢ (long)
  obtain ⟨_, w⟩ : 0 ≤ W ∧ W ≤ Eamp s (Egrp s B) j 0 := by subst w; split; /-> w : ℕ → ℝ;  h : Pt s B S P w;  h✝ : ¬Efit_on s B j c = 0  ⊢ 0 ≤ Eamp s (Egrp s B) j 0 ∧ Eamp s (Egrp s B) j 0 ≤ Eamp s (Egrp s B) j 0 -/ exacts [⟨‹_›, le_rfl⟩, ⟨le_rfl, ‹_›⟩]
  simp only [mul_add (N _), mul_left_comm (N _), dot_add, dot_sub, ber_const, mul_dot]
  simp only [Efit_num, Efit_errg, roof, cap, X, r, reduceIte, Nat.reduceEqDiff] at n A C D ⊢
  --> n : 0 ≤ Enum0 s B j + Enum1 s B j * S
  --> D : (Enum0 s B j + Enum1 s B j * S) * (Efit_amp s B j c * rexp (-(θ * ((Efit_rho s B + Ecurv s B / 2 * S) * S + …) + Efit_rest s B j c * ((Efit_q s B c 0 + Efit_q s B c 1 * S) * S)))) ≤ (Enum0 s B j + Enum1 s B j * S) * (Eamp s (Egrp s B) j 1 * (Eker (arg s B 0 S - P + Eend s j 2 * (Efit_rho s B + Ecurv s B * S)) * rexp (-P)))
  --> ⊢ (long)
  grw [← w]
  linear_combination W * A + Efit_amp s B j c * C + D

theorem cell (hx : At U x) (hc : c < Ecells s B) (l : S ∈ Set.Icc (Esplit s B c 0) (Esplit s B c 1)) (k : Efit_cell s B j low c = 1)
    (he : ∀ k ∈ K, |e k| ≤ Efit_rad s B low k) (z : Evan s B = 1 → ∑ k ∈ K, e k = 0) :
    |(Ber U x) fun b => ∑ k ∈ K, (Efit_co s B j low b k + e k) * w (k₀ + k)| ≤ roof s B j (G x) S P := by
  obtain ⟨y, hy, rfl⟩ := exists_at l
  --> y : ℝ;  hy : |y| ≤ 1;  h : Pt s B (T y) P w;  l : T y ∈ Set.Icc (Esplit s B c 0) (Esplit s B c 1)
  --> ⊢ … ≤ roof s B j (G x) (T y) P
  obtain ⟨hv, h1, h0, -⟩ := yes ((yes h.fit).1 c hc)
  --> hv : V < Emax 0;  h1 : 1 < En V;  h0 : 0 ≤ Esplit s B c 0
  replace hy := At.mk h.ok hv hy
  --> hy : At V y
  grw [← h.value_le hj hx hy h1 h0 (l.1.trans l.2) rfl]
  --> ⊢ … ≤ dot (Em U + 1) (fun b => bern (Em U) b ((1 + x) / 2)) fun b => dot (En V) (fun i => lag V i y) (Efit_half s B j c b) - Efit_errS s B j c * Eomega V y
  refine hx.abs fun b hb => ?_
  --> b : ℕ;  hb : b < Em U + 1
  --> ⊢ |∑ k ∈ K, (Efit_co s B j low b k + e k) * w (k₀ + k)| ≤ dot (En V) (fun i => lag V i y) (Efit_half s B j c b) - Efit_errS s B j c * Eomega V y
  have t {x y a} (h : (if low = 0 then Eless x y else Eless (x + Efit_extra s B j low c a) y) = 1) : x + Efit_extra s B j low c a ≤ y :=
    less (by rwa [ite_eq_right_iff.2 fun h => by simp [Efit_extra, h]] at h)
  have p := hy.abs fun a ha => (line_le (f := Efit_co s B j low b) he (fun a v =>
    ⟨by simp [Efit_co, a, Efit_ctl, Efit_model, sum_lin, h.sums v], z v⟩) a).trans (t (yes (yes k b hb) a ha))
  --> p : |dot (Em V + 1) (fun b => bern (Em V) b ((1 + y) / 2)) fun a => ∑ k ∈ K, (Efit_co s B j low b k + e k) * Efit_bern s B c a k| ≤ dot (Em V + 1) (fun b => bern (Em V) b ((1 + y) / 2)) fun a => ∑ l ∈ range (En V), Ebeta V a l * Efit_goal s B j low c b l
  have q := abs_dot (f' := Efit_mag s B j low b) (fun k hk => norm_add_le_of_le (E := ℝ) le_rfl (he k hk)) (h.wave hc hy rfl l)
  --> q : |∑ i ∈ K, (Efit_co s B j low b i + e i) * (w (k₀ + i) - dot (Em V + 1) (fun b => bern (Em V) b ((1 + y) / 2)) fun x => Efit_bern s B c x i)| ≤ ∑ i ∈ K, Efit_mag s B j low b i * (Efit_rem s B c i * Eomega V y)
  have g (l) : Efit_goal s B j low c b l = _ - _ := ite_eq_right_iff.2 fun h => by simp [Efit_err0, Eomega, yes h]
  --> g : ∀ (l : ℕ), Efit_goal s B j low c b l = Efit_half s B j c b l - Efit_err s B j low c b * Eomega V (Ex V l)
  simp only [g, dot_sub, hy.beta, mul_dot, hy.beta.symm.trans (hy.err h1)] at p
  --> p : … ≤ dot (En V) (fun i => lag V i y) (Efit_half s B j c b) - Efit_err s B j low c b * Eomega V y
  simp only [dot_sum, mul_dot, Efit_err] at p
  --> p : |∑ x ∈ K, (Efit_co s B j low b x + e x) * dot (Em V + 1) … fun x_1 => Efit_bern s B c x_1 x| ≤ … - (∑ k ∈ K, Efit_mag s B j low b k * Efit_rem s B c k + Efit_errS s B j c) * Eomega V y
  simp only [mul_sub, sum_sub_distrib, ← mul_assoc, ← sum_mul] at q
  --> q : |∑ x ∈ K, (Efit_co s B j low b x + e x) * w (k₀ + x) - ∑ x ∈ K, (Efit_co s B j low b x + e x) * dot (Em V + 1) … fun x_1 => Efit_bern s B c x_1 x| ≤ (∑ i ∈ K, Efit_mag s B j low b i * Efit_rem s B c i) * Eomega V y
  linear_combination p + (abs_sub_abs_le_abs_sub ..).trans q

theorem tail (k : Efit_panel s B j low = 1) (l : Ereach s B j (Efit_most s B) ≤ S) {b} (hb : b < Em U + 1)
    (hf : ∀ k ∈ K, |f k| ≤ Efit_mag s B j low b k) : |∑ k ∈ K, f k * w (k₀ + k)| ≤ roof s B j γ S P := by
  obtain ⟨-, h0, h1, h2⟩ := yes k
  --> h0 : 0 ≤ Ereach s B j (Efit_most s B)
  --> h1 : ∀ k < Ecount s 0 B, Efit_mu s B j < Efit_rate s B k ∨ ∀ b < Em U + 1, Efit_mag s B j low b k = 0
  --> h2 : ∀ b < Em U + 1, ∑ k ∈ K, Efit_mag s B j low b k * Efit_tail s B j k ≤ Efit_room s B j
  obtain ⟨_, _, _, _, a0, _, _⟩ := h.signs hj
  --> left✝⁴ : 0 ≤ Ecurv s B;  left✝³ : 0 ≤ Efit_rho s B;  left✝² : 0 ≤ Enum0 s B j
  --> left✝¹ : 0 ≤ Enum1 s B j;  a0 : 0 ≤ Eamp s (Egrp s B) j 0;  left✝ : 0 ≤ Eamp s (Egrp s B) j 1
  --> right✝ : 0 ≤ N S
  have hγ := (ends h.ok h.hs hj).2.2.1
  --> hγ : 0 ≤ Eend s j 2
  have p : 0 ≤ Efit_Xe s B j := by unfold Efit_Xe; /-> ⊢ 0 ≤ Ecurv s B * (Ereach s B j (Efit_most s B) ^ 2 / 2 + Eend s j 2 * Ereach s B j (Efit_most s B)) + Efit_rho s B * (Ereach s B j (Efit_most s B) + Eend s j 2) -/ positivity
  rw [Efit_mu] at h1
  --> h1 : ∀ k < Ecount s 0 B, Ecurv s B / 2 * Eval s (Ecut s B) + 3 * max ((Ecurv s B * (Ereach s B j (Efit_most s B) + Eend s j 2) + Efit_rho s B) / (4 + Efit_Xe s B j)) √(Ecurv s B / (4 + Efit_Xe s B j)) < Efit_rate s B k ∨ …
  generalize e : max _ √_ = ν at h1
  --> ν : ℝ
  --> e : max ((Ecurv s B * (Ereach s B j (Efit_most s B) + Eend s j 2) + Efit_rho s B) / (4 + Efit_Xe s B j)) √(Ecurv s B / (4 + Efit_Xe s B j)) = ν
  --> h1 : ∀ k < Ecount s 0 B, Ecurv s B / 2 * Eval s (Ecut s B) + 3 * ν < Efit_rate s B k ∨ …
  obtain ⟨a, _, c⟩ := (max_le_iff.1 e.le).imp_right sqrt_le_iff.1
  --> a : (Ecurv s B * (Ereach s B j (Efit_most s B) + Eend s j 2) + Efit_rho s B) / (4 + Efit_Xe s B j) ≤ ν
  --> left✝ : 0 ≤ ν;  c : Ecurv s B / (4 + Efit_Xe s B j) ≤ ν ^ 2
  rw [div_le_iff₀ (by positivity)] at a c
  --> a : Ecurv s B * (Ereach s B j (Efit_most s B) + Eend s j 2) + Efit_rho s B ≤ ν * (4 + Efit_Xe s B j)
  --> c : Ecurv s B ≤ ν ^ 2 * (4 + Efit_Xe s B j)
  obtain ⟨d, hd, rfl⟩ := exists_nonneg_add_of_le l
  --> d : ℝ;  hd : 0 ≤ d;  h : Pt s B (Ereach s B j (Efit_most s B) + d) P w
  --> l : Ereach s B j (Efit_most s B) ≤ Ereach s B j (Efit_most s B) + d
  --> right✝ : 0 ≤ N (Ereach s B j (Efit_most s B) + d)
  --> ⊢ |∑ k ∈ K, f k * w (k₀ + k)| ≤ roof s B j γ (Ereach s B j (Efit_most s B) + d) P
  have q := ker_le (ν * d) p (h.gap hj hγ) (by
    --> ⊢ 4 + (arg s B (Eend s j 2) (Ereach s B j (Efit_most s B) + d) - P) ≤ (4 + Efit_Xe s B j) * rexp (ν * d)
    grw [← quadratic_le_exp_of_nonneg (by positivity), ← h.P0, arg]
    --> ⊢ 4 + (Ecurv s B * ((Ereach s B j (Efit_most s B) + d) ^ 2 / 2 + Eend s j 2 * (Ereach s B j (Efit_most s B) + d)) + Efit_rho s B * (Ereach s B j (Efit_most s B) + d + Eend s j 2) - 0) ≤ (4 + Efit_Xe s B j) * (1 + ν * d + (ν * d) ^ 2 / 2)
    linear_combination d * a + d ^ 2 / 2 * c - Efit_Xe.eq_1 s B j)
  --> q : Eker (Efit_Xe s B j) * rexp (-(3 * (ν * d))) ≤ Eker (arg s B (Eend s j 2) (Ereach s B j (Efit_most s B) + d) - P)
  trans (∑ k ∈ K, Efit_mag s B j low b k * Efit_tail s B j k) * exp (-(3 * (ν * d)) + -P)
  --> ⊢ |∑ k ∈ K, f k * w (k₀ + k)| ≤ (∑ k ∈ K, Efit_mag s B j low b k * Efit_tail s B j k) * rexp (-(3 * (ν * d)) + -P)
  · grw [abs_dot hf fun k _ => le_rfl, sum_mul]
    --> ⊢ ∑ i ∈ K, Efit_mag s B j low b i * |w (k₀ + i)| ≤ ∑ i ∈ K, Efit_mag s B j low b i * Efit_tail s B j i * rexp (-(3 * (ν * d)) + -P)
    refine sum_le_sum fun k hk => (h1 k (mem_range.1 hk)).elim (fun m => ?_) fun m => by simp [m b hb]
    --> k : ℕ;  hk : k ∈ K;  m : Ecurv s B / 2 * Eval s (Ecut s B) + 3 * ν < Efit_rate s B k
    --> ⊢ Efit_mag s B j low b k * |w (k₀ + k)| ≤ Efit_mag s B j low b k * Efit_tail s B j k * rexp (-(3 * (ν * d)) + -P)
    have := (abs_nonneg _).trans (hf k hk)
    --> this : 0 ≤ Efit_mag s B j low b k
    obtain ⟨-, z, n, e⟩ := h.node hk
    --> z : ℂ;  n : Near s (k₀ + k) (Ereach s B j (Efit_most s B) + d) z
    --> e : w (k₀ + k) = hart (z * Complex.exp (-(lam s (k₀ + k) * ↑(Ereach s B j (Efit_most s B) + d))))
    grw [e, abs_wave, n.norm, Efit_tail, mul_assoc, mul_assoc, ← exp_add, ← exp_add]
    --> ⊢ Efit_mag s B j low b k * (2 * rexp (Eeps s (k₀ + k) * (Ereach s B j (Efit_most s B) + d) + -(Elam s (k₀ + k) 0 * (Ereach s B j (Efit_most s B) + d)))) ≤ Efit_mag s B j low b k * (2 * rexp ((Ecurv s B / 2 * Eval s (Ecut s B) - Efit_rate s B k) * Ereach s B j (Efit_most s B) + Efuzz 19 + (-(3 * (ν * d)) + -P)))
    gcongr _ * (_ * exp ?_)
    --> ⊢ … + … ≤ … + (-(3 * (ν * d)) + -P)
    simp only [Efit_rate, fuzz] at m ⊢
    --> m : Ecurv s B / 2 * Eval s (Ecut s B) + 3 * ν < Elam s (k₀ + k) 0 - Eeps s (k₀ + k)
    --> ⊢ … ≤ (Ecurv s B / 2 * Eval s (Ecut s B) - (Elam s (k₀ + k) 0 - Eeps s (k₀ + k))) * Ereach s B j (Efit_most s B) + 0 + (-(3 * (ν * d)) + -P)
    linear_combination d * m.le + h.top
  --> ⊢ (∑ k ∈ K, Efit_mag s B j low b k * Efit_tail s B j k) * rexp (-(3 * (ν * d)) + -P) ≤ …
  have := ker_pos p
  --> this : 0 < Eker (Efit_Xe s B j)
  grw [h2 b hb, roof, cap, arg_eq, arg_eq, ← q, ← a0, Efit_room, Efit_num, Efit_num, ← l, exp_add]
  linear_combination

theorem panel (hx : |x| ≤ 1) (k : Efit_panel s B j low = 1) (e : ℕ → ℝ) (he : ∀ k ∈ K, |e k| ≤ Efit_rad s B low k := by simp [Efit_rad])
    (z : autoParam (Evan s B = 1 → ∑ k ∈ K, e k = 0 ) _root_.List.nodup_range'._auto_1) :
    |∑ k ∈ K, ((Ber U x) (Efit_co s B j low · k) + e k) * w (k₀ + k)| ≤ roof s B j (G x) S P := by
  suffices |(Ber U x) fun b => ∑ k ∈ K, (Efit_co s B j low b k + e k) * w (k₀ + k)| ≤ roof s B j (G x) S P by
    --> this : |dot (Em U + 1) (fun b => bern (Em U) b ((1 + x) / 2)) fun b => ∑ k ∈ K, (Efit_co s B j low b k + e k) * w (k₀ + k)| ≤ roof s B j (G x) S P
    simpa only [dot_sum, dot_mul, dot_add, ber_const]
  replace hx := At.mk h.ok ((yes h.ok.h6 s h.hs).2.2.2.2.1 j hj).1 hx
  --> hx : At U x
  obtain l | ⟨c, hc, a, b, l⟩ := reach h.S0 s B j (Ecells s B)
  --> l : Ereach s B j (Ecells s B) ≤ S
  · exact (hx.abs fun b hb => h.tail hj k l hb fun k hk => norm_add_le_of_le (E := ℝ) le_rfl (he k hk)).trans_eq ber_const
  --> c : ℕ;  hc : c < Ecells s B;  a : Ecell s B c 2 ≤ j;  b : j ≤ Ecell s B c 3
  --> l : S ∈ Set.Icc (Esplit s B c 0) (Esplit s B c 1)
  exact h.cell hj hx hc l ((((yes k).1 c hc).resolve_left a.not_gt).resolve_left b.not_gt) he z

omit hj

theorem slope : 0 ≤ Efit_rho s B + Ecurv s B * S :=
  have a := h.signs (lt_row le_rfl)
  add_nonneg a.2.1 (mul_nonneg a.1 h.S0)

theorem le_bound (hj : j ≤ Esize s 5) (l : x ≤ env s (Egrp s B) j (arg s B 0 S - P + γ * (Efit_rho s B + Ecurv s B * S))) :
    x * (N S * exp (-P)) ≤ bound s B j γ S P := by
  have := (h.signs (lt_row hj)).2.2.2.2.2.2
  --> this : 0 ≤ N S
  grw [l, arg_eq, mul_left_comm, bound]

theorem cap_le (hj : j ≤ Esize s 5) : 0 ≤ γ → γ ≤ Eend s j 2 → cap s (Egrp s B) j (arg s B 0 S - P) γ (Efit_rho s B + Ecurv s B * S) ≤
    env s (Egrp s B) j (arg s B 0 S - P + γ * (Efit_rho s B + Ecurv s B * S)) :=
  Eng.P.cap_le h.ok h.hs h.slope (h.gap (lt_row hj) le_rfl) (yes h.ok.h5 s h.hs B h.hB).1 hj

theorem other : |∑ k ∈ K, Eother s (k₀ + k) * w (k₀ + k)| ≤ bound s B 0 0 S P := by
  have := h.panel (lt_row zero_le) (x := 1) (by simp) (yes h.fit).2.1 0
  --> this : |∑ k ∈ K, ((dot (Em (Erule s 0) + 1) (fun b => bern (Em (Erule s 0)) b ((1 + 1) / 2)) fun x => Efit_co s B 0 0 x k) + 0 k) * w (k₀ + k)| ≤ roof s B 0 (Eat (Eend s 0 0) (Eend s 0 1) 1) S P
  simp only [Efit_co, if_true, ber_const] at this
  --> this : |∑ x ∈ K, (Eother s (k₀ + x) + 0 x) * w (k₀ + x)| ≤ roof s B 0 (Eat (Eend s 0 0) (Eend s 0 1) 1) S P
  simp [Eend, Eat] at this
  --> this : |∑ x ∈ K, Eother s (k₀ + x) * w (k₀ + x)| ≤ roof s B 0 0 S P
  exact this.trans (h.le_bound zero_le (h.cap_le zero_le le_rfl (by simp [Eend])))

theorem control (hc : c < Esize s 4) (l : Efrom s B ≤ c) :
    |∑ k ∈ K, Efit_ctl s B c k * w (k₀ + k)| ≤ roof s B (Erow s c) (Eshape s c 0) S P := by
  have := h.panel (j := Erow s c) (Nat.add_lt_add_left hc _) (x := 1) (by simp) (((yes h.fit).2.2.2.1 c hc).resolve_left l.not_gt) 0
  --> this : |∑ k ∈ K, ((dot (Em (Erule s (Erow s c)) + 1) (fun b => bern (Em (Erule s (Erow s c))) b ((1 + 1) / 2)) fun x => Efit_co s B (Erow s c) 0 x k) + 0 k) * w (k₀ + k)| ≤ roof s B (Erow s c) (Eat (Eend s (Erow s c) 0) (Eend s (Erow s c) 1) 1) S P
  simp only [Efit_co, if_true, ber_const, end_row] at this
  --> this : |∑ x ∈ K, ((if Erow s c = 0 then Eother s (k₀ + x) else Efit_ctl s B (Erow s c - (Esize s 5 + 1)) x) + 0 x) * w (k₀ + x)| ≤ roof s B (Erow s c) (Eat (Eshape s c (0 - 1)) (Eshape s c (1 - 1)) 1) S P
  simpa [Erow, Eat] using this

theorem model (hj : j < Esize s 5) (hx : |x| ≤ 1) (m k) : (Ber (Erule s (j + 1)) x) (Efit_model s B j m · k) =
    ∑ i ∈ range 6, Eat (if m = 0 then Eknot s j else 0) (Eknot s (j + 1)) x ^ i * Eport s (k₀ + k) (Esize s 3 + i) := by
  replace hx := mkAt h.ok h.hs hj hx
  --> hx : At (Erule s j.succ) x
  refine dot_sum.trans (sum_congr rfl fun i hi => ?_)
  --> i : ℕ;  hi : i ∈ range 6
  --> ⊢ (dot (Em (Erule s (j + 1)) + 1) … fun x => Epower s j m x i * Eport s (k₀ + k) (Esize s 3 + i)) = …
  rw [dot_mul, ← lag_pow h.ok hx.hu ((mem_range.1 hi).trans_le ((yes h.ok.h6 s h.hs).2.2.2.1 j hj).2.2.1), ← hx.beta]
  --> ⊢ (dot (Em (Erule s (j + 1)) + 1) … fun x => Epower s j m x i) * Eport s (k₀ + k) (Esize s 3 + i) = (dot (Em (Erule s j.succ) + 1) (fun b => bern (Em (Erule s j.succ)) b ((1 + x) / 2)) fun x => ∑ i_1 ∈ range (En (Erule s j.succ)), Ebeta (Erule s j.succ) x i_1 * Eat (if m = 0 then Eknot s j else 0) (Eknot s (j + 1)) (Ex (Erule s j.succ) i_1) ^ i) * Eport s (k₀ + k) (Esize s 3 + i)
  simp +contextual only [dot, Epower, ← mem_range, if_true]

theorem own (hj : j < Esize s 5) (hx : |x| ≤ 1) : |∑ k ∈ K, mix s j (wt s j x) (Eport s (k₀ + k)) * w (k₀ + k)| ≤
    bound s B (j + 1) (Eat (Eknot s j) (Eknot s (j + 1)) x) S P := by
  obtain ⟨-, -, a, -, b⟩ := yes h.fit
  --> a : Elow s B = 0 ∨ Elow s B ≤ Esize s 5 ∧ Efit_panel s B (Elow s B) 1 = 1
  --> b : ∀ j < Esize s 5, if Elow s B ≤ j then Efrom s B ≤ Elo s 1 j else (∀ m < 2, Eamp s (Egrp s B) (Elow s B) m ≤ Eamp s (Egrp s B) (j + 1) m) ∧ ∀ k < Ecount s 0 B, ∑ i ∈ range 6, Emost s j i * |Eport s (k₀ + k) (Esize s 3 + i)| + ∑ c ∈ range (Elen s 1 j), Emost s j (c + 6) * Efit_off s B (Elo s 1 j + c) k ≤ Erad s (k₀ + k)
  replace b := b j hj
  --> b : if Elow s B ≤ j then Efrom s B ≤ Elo s 1 j else (∀ m < 2, Eamp s (Egrp s B) (Elow s B) m ≤ Eamp s (Egrp s B) (j + 1) m) ∧ ∀ k < Ecount s 0 B, ∑ i ∈ range 6, Emost s j i * |Eport s (k₀ + k) (Esize s 3 + i)| + ∑ c ∈ range (Elen s 1 j), Emost s j (c + 6) * Efit_off s B (Elo s 1 j + c) k ≤ Erad s (k₀ + k)
  obtain ⟨-, -, band, kn, -⟩ := yes h.ok.h6 s h.hs
  --> band : ∀ v < 2, ∀ q < Esize s (v + 4), Elo s v q + Elen s v q ≤ Esize s (v + 3)
  --> kn : ∀ j < Esize s 5, 0 < Eknot s j ∧ Eknot s j < Eknot s (j + 1) ∧ 6 ≤ En (Erule s (j + 1)) ∧ ∀ b < Em (Erule s (j + 1)) + 1, ∀ i < Elen s 1 j, 0 ≤ Emix s j b i
  have X := mkAt h.ok h.hs hj hx
  --> X : At (Erule s j.succ) x
  have n {i} (h : 0 < i) : Efit_num s B i S = Efit_num s B (j + 1) S := by simp [Efit_num, Enum0, Enum1, h.ne']
  split_ifs at b with l
  --> l : Elow s B ≤ j;  b : Efrom s B ≤ Elo s 1 j
  · have := abs_dot (fun i hi => (abs_of_nonneg (a := wt s j x i) (ber_const.ge.trans (X.mono ((kn j hj).2.2.2 · · i (mem_range.1 hi))))).le) fun i hi =>
      h.control ((Nat.add_lt_add_left (mem_range.1 hi) _).trans_le (band 1 one_lt_two j hj)) (le_add_right b)
    --> this : |∑ i ∈ range (Elen s 1 j), wt s j x i * ∑ k ∈ K, Efit_ctl s B (Elo s 1 j + i) k * w (k₀ + k)| ≤ ∑ i ∈ range (Elen s 1 j), wt s j x i * roof s B (Erow s (Elo s 1 j + i)) (Eshape s (Elo s 1 j + i) 0) S P
    simp only [roof, n (lt_row zero_le), ← mul_assoc (wt ..), ← sum_mul, mul_sum, sum_comm (t := K)] at this
    --> this : |∑ x_1 ∈ K, (∑ i ∈ range (Elen s 1 j), wt s j x i * Efit_ctl s B (Elo s 1 j + i) x_1) * w (k₀ + x_1)| ≤ (∑ i ∈ range (Elen s 1 j), wt s j x i * cap s (Egrp s B) (Erow s (Elo s 1 j + i)) (arg s B 0 S - P) (Eshape s (Elo s 1 j + i) 0) (Efit_rho s B + Ecurv s B * S)) * (Efit_num s B (j + 1) S * rexp (-P))
    exact this.trans (h.le_bound hj (cover h.ok h.hs h.slope (h.gap (lt_row hj) le_rfl) (yes h.ok.h5 s h.hs B h.hB).1 hj hx))
  --> l : ¬Elow s B ≤ j
  --> b : (∀ m < 2, Eamp s (Egrp s B) (Elow s B) m ≤ Eamp s (Egrp s B) (j + 1) m) ∧ ∀ k < Ecount s 0 B, ∑ i ∈ range 6, Emost s j i * |Eport s (k₀ + k) (Esize s 3 + i)| + ∑ c ∈ range (Elen s 1 j), Emost s j (c + 6) * Efit_off s B (Elo s 1 j + c) k ≤ Erad s (k₀ + k)
  obtain ⟨i, e⟩ := Nat.exists_eq_add_one.2 (not_le.1 l).pos
  --> i : ℕ;  e : Elow s B = i + 1
  rw [e] at a b l
  --> l : ¬i + 1 ≤ j;  b : (∀ m < 2, Eamp s (Egrp s B) (i + 1) m ≤ Eamp s (Egrp s B) (j + 1) m) ∧ …
  --> a : i + 1 = 0 ∨ i + 1 ≤ Esize s 5 ∧ Efit_panel s B (i + 1) 1 = 1
  obtain ⟨hi, a⟩ := a.resolve_left i.succ_ne_zero
  --> hi : i + 1 ≤ Esize s 5;  a : Efit_panel s B (i + 1) 1 = 1
  have g := at_mem (kn j hj).2.1.le hx
  --> g : Eknot s j ≤ Eat (Eknot s j) (Eknot s (j + 1)) x ∧ Eat (Eknot s j) (Eknot s (j + 1)) x ≤ Eknot s (j + 1)
  have p := (kn j hj).1.le.trans g.1
  --> p : 0 ≤ Eat (Eknot s j) (Eknot s (j + 1)) x
  obtain ⟨y, hy, e⟩ := exists_at ⟨p, g.2.trans
    ((strictMonoOn_Iic_of_lt_succ (ψ := Eknot s) fun j hj => (kn j hj).2.1).monotoneOn hj hi (not_le.1 l))⟩
  --> y : ℝ;  hy : |y| ≤ 1;  e : Eat 0 (Eknot s (i + 1)) y = Eat (Eknot s j) (Eknot s (j + 1)) x
  have R (k) (hk : k ∈ K) (m) (hm : m < Em (Erule s (j + 1)) + 1) : |mix s j (Emix s j m) (Eport s (k₀ + k)) - Efit_model s B j 0 m k| ≤ Erad s (k₀ + k) := by
    obtain ⟨p, q⟩ := ((yes h.ok.h15).2 s h.hs j hj).2 m hm
    --> p : ∀ i < 6, |∑ c ∈ range (Elen s 1 j), Emix s j m c * Emoment s (Elo s 1 j + c) i - Epower s j 0 m i| ≤ Emost s j i
    --> q : ∀ c < Elen s 1 j, |Emix s j m c| ≤ Emost s j (c + 6)
    refine (b.2 k (mem_range.1 hk)).trans' ((norm_add_le_of_le (E := ℝ) (abs_dot (p · <| mem_range.1 ·) fun _ _ => le_rfl)
      (abs_dot (q · <| mem_range.1 ·) fun _ _ => le_rfl)).trans_eq' (congrArg abs ?_))
    --> ⊢ ∑ i ∈ range 6, (∑ c ∈ range (Elen s 1 j), Emix s j m c * Emoment s (Elo s 1 j + c) i - Epower s j 0 m i) * Eport s (k₀ + k) (Esize s 3 + i) + ∑ i ∈ range (Elen s 1 j), Emix s j m i * (Efit_ctl s B (Elo s 1 j + i) k - ∑ i_1 ∈ range 6, Emoment s (Elo s 1 j + i) i_1 * Eport s (k₀ + k) (Esize s 3 + i_1)) = …
    simp only [sub_mul, mul_sub, sum_sub_distrib, sum_mul, mul_sum (range 6), sum_comm (s := range 6), mul_assoc]
    --> ⊢ ∑ y ∈ range (Elen s 1 j), ∑ x ∈ range 6, Emix s j m y * (Emoment s (Elo s 1 j + y) x * Eport s (k₀ + k) (Esize s 3 + x)) - ∑ x ∈ range 6, Epower s j 0 m x * Eport s (k₀ + k) (Esize s 3 + x) + (∑ x ∈ range (Elen s 1 j), Emix s j m x * Efit_ctl s B (Elo s 1 j + x) k - ∑ x ∈ range (Elen s 1 j), ∑ i ∈ range 6, Emix s j m x * (Emoment s (Elo s 1 j + x) i * Eport s (k₀ + k) (Esize s 3 + i))) = …
    exact sub_add_sub_cancel' ..
  have := h.panel (lt_row hi) hy a _ (fun k hk => (X.abs (R k hk)).trans_eq ber_const) fun v => by
    --> v : Evan s B = 1
    --> ⊢ (∑ k ∈ K, dot (Em (Erule s j.succ) + 1) (fun b => bern (Em (Erule s j.succ)) b ((1 + x) / 2)) fun b => mix s j (Emix s j b) (Eport s (k₀ + k)) - Efit_model s B j 0 b k) = 0
    rw [← dot_sum]; /-> ⊢ (dot (Em (Erule s j.succ) + 1) … fun x => ∑ k ∈ K, (mix s j (Emix s j x) (Eport s (k₀ + k)) - Efit_model s B j 0 x k)) = 0 -/ simp [dot, mix, ctl, Efit_model, sum_lin fun _ => sum_lin fun _ => h.sums v _, sum_lin, h.sums v]
  --> this : |∑ k ∈ K, ((dot (Em (Erule s (i + 1)) + 1) (fun b => bern (Em (Erule s (i + 1))) b ((1 + y) / 2)) fun x => Efit_co s B (i + 1) 1 x k) + dot (Em (Erule s j.succ) + 1) (fun b => bern (Em (Erule s j.succ)) b ((1 + x) / 2)) fun b => mix s j (Emix s j b) (Eport s (k₀ + k)) - Efit_model s B j 0 b k) * w (k₀ + k)| ≤ roof s B (i + 1) (Eat (Eend s (i + 1) 0) (Eend s (i + 1) 1) y) S P
  simp [Efit_co, dot_sub, h.model hj hx, h.model hi hy, Eend, Nat.lt_of_succ_le hi, e, mix, ← wt_eq, roof, n i.succ_pos] at this
  --> this : |∑ x_1 ∈ K, (∑ i ∈ range (Elen s 1 j), wt s j x i * ctl s (Elo s 1 j + i) (Eport s (k₀ + x_1))) * w (k₀ + x_1)| ≤ cap s (Egrp s B) (i + 1) (arg s B 0 S - P) (Eat (Eknot s j) (Eknot s (j + 1)) x) (Efit_rho s B + Ecurv s B * S) * (Efit_num s B (j + 1) S * rexp (-P))
  refine this.trans (h.le_bound hj ((h.cap_le hi p ?_).trans ?_))
  --> ⊢ Eat (Eknot s j) (Eknot s (j + 1)) x ≤ Eend s (i + 1) 2
  · simpa [Eend, Nat.lt_of_succ_le hi, e] using (at_mem ((kn i hi).1.trans (kn i hi).2.1).le hy).2
  --> ⊢ env s (Egrp s B) (i + 1) (arg s B 0 S - P + Eat (Eknot s j) (Eknot s (j + 1)) x * (Efit_rho s B + Ecurv s B * S)) ≤ env s (Egrp s B) (j + 1) (arg s B 0 S - P + Eat (Eknot s j) (Eknot s (j + 1)) x * (Efit_rho s B + Ecurv s B * S))
  have := ker_pos (h.gap (lt_row hi) p)
  --> this : 0 < Eker (arg s B (Eat (Eknot s j) (Eknot s (j + 1)) x) S - P)
  grw [arg_eq, env, env, b.1 0 two_pos, b.1 1 one_lt_two]

end Pt

end

end GT.Eng.P

end

section -- DE.Link



/-! The definitions of `DE.Defs`, in terms of functionals. -/

namespace GT.Ord
open DE MeasureTheory Finset NNReal Real

noncomputable section

def toIn : C(Msg, In) := ⟨fun x => (‖x.1‖₊, ‖x.2.1‖₊, ‖x.1‖₊ * ‖x.2.2‖₊), by fun_prop⟩

theorem toIn_mul (x y) : toIn (x * y) = toIn x * toIn y := by simp [toIn]; /-> ⊢ ‖x.1‖₊ * ‖y.1‖₊ * (‖x.2.2‖₊ * ‖y.2.2‖₊) = ‖x.1‖₊ * ‖x.2.2‖₊ * (‖y.1‖₊ * ‖y.2.2‖₊) -/ ring

theorem toIn_bare (y) : toIn (bare y) = br ‖y‖₊ := by simp [toIn, bare, br]

theorem bare_nonneg {y : ℝ} (h : 0 ≤ y) : 0 ≤ bare y := ⟨h, zero_le_one, zero_le_one⟩

@[fun_prop] theorem continuous_bare : Continuous bare := by unfold bare; fun_prop

theorem test_eq {x : Msg} (h : 0 ≤ x) (a g) : test (exp a) (exp g) x = t2 a g (toIn x) := by
  simp [test, t2_apply, toIn, hm, abs_of_nonneg h.1, abs_of_nonneg h.2.1, abs_of_nonneg h.2.2, mul_assoc, div_div]

variable {m n : ℕ}

def cty : ∀ {m}, (Fin m → Msg) → Cty
  | 0, _ => cty0
  | _ + 1, x => ins (toIn (x 0)) (cty fun i => x i.succ)

@[fun_prop] theorem continuous_cty : Continuous (@cty m) := by
  induction m <;> change Continuous fun x => cty x <;> simp only [cty]
  --> ⊢ Continuous fun x => cty0
  · fun_prop
  --> a✝ : Continuous cty  ⊢ Continuous fun x => ins (toIn (x 0)) (cty fun i => x i.succ)
  · unfold ins; /-> ⊢ Continuous fun x => (((cty fun i => x i.succ).1.1 * (toIn (x 0)).2.1, (cty fun i => x i.succ).1.2.1 * (toIn (x 0)).2.1 + (cty fun i => x i.succ).1.1 * (toIn (x 0)).2.2, (cty fun i => x i.succ).1.2.2 * (toIn (x 0)).2.1 + (cty fun i => x i.succ).1.2.1 * (toIn (x 0)).2.2), (cty fun i => x i.succ).2.1 + (toIn (x 0)).1, (cty fun i => x i.succ).2.2 + (cty fun i => x i.succ).2.1 * (toIn (x 0)).1) -/ fun_prop

open Polynomial in
theorem cty_es {x : Fin m → Msg} (h : 0 ≤ x) :
    es 0 x = (cty x).1.1 ∧ es 1 x = (cty x).1.2.1 ∧ es 2 x = (cty x).1.2.2 := by
  have e (k) : es k x = (∏ i, (C ((x i).1 * (x i).2.2) * X + C (x i).2.1)).coeff k := by
    simp only [es, prod_add, powersetCard_eq_filter, sum_filter, finsetSum_coeff, prod_ite]
    --> ⊢ (∑ a ∈ univ.powerset, if #a = k then (∏ x_1 with x_1 ∈ a, (x x_1).1 * (x x_1).2.2) * ∏ x_1 with x_1 ∉ a, (x x_1).2.1 else 0) = ∑ b ∈ univ.powerset, ((∏ i ∈ b, C ((x i).1 * (x i).2.2) * X) * ∏ i ∈ univ \ b, C (x i).2.1).coeff k
    refine sum_congr rfl fun A _ => ?_
    --> A : Finset (Fin m);  x✝ : A ∈ univ.powerset
    --> ⊢ (if #A = k then (∏ x_1 with x_1 ∈ A, (x x_1).1 * (x x_1).2.2) * ∏ x_1 with x_1 ∉ A, (x x_1).2.1 else 0) = ((∏ i ∈ A, C ((x i).1 * (x i).2.2) * X) * ∏ i ∈ univ \ A, C (x i).2.1).coeff k
    rw [prod_mul_distrib (g := fun _ => X), ← map_prod, ← map_prod, prod_const, coeff_mul_C, coeff_C_mul_X_pow]
    --> ⊢ … = (if k = #A then ∏ x_1 ∈ A, (x x_1).1 * (x x_1).2.2 else 0) * ∏ x_1 ∈ univ \ A, (x x_1).2.1
    simp [eq_comm, filter_not]
  simp only [e]
  --> ⊢ (∏ i, (C ((x i).1 * (x i).2.2) * X + C (x i).2.1)).coeff 0 = ↑(cty x).1.1 ∧ (∏ i, (C ((x i).1 * (x i).2.2) * X + C (x i).2.1)).coeff 1 = ↑(cty x).1.2.1 ∧ (∏ i, (C ((x i).1 * (x i).2.2) * X + C (x i).2.1)).coeff 2 = ↑(cty x).1.2.2
  clear e
  induction m with
  --> x : Fin 0 → Msg
  | zero => simp [cty, cty0, coeff_one]
  | succ m ih =>
    --> ih : ∀ {x : Fin m → Msg}, 0 ≤ x → (∏ i, (C ((x i).1 * (x i).2.2) * X + C (x i).2.1)).coeff 0 = ↑(cty x).1.1 ∧ (∏ i, (C ((x i).1 * (x i).2.2) * X + C (x i).2.1)).coeff 1 = ↑(cty x).1.2.1 ∧ (∏ i, (C ((x i).1 * (x i).2.2) * X + C (x i).2.1)).coeff 2 = ↑(cty x).1.2.2
    --> x : Fin (m + 1) → Msg
    simp only [Fin.prod_univ_succ, add_mul, mul_assoc, coeff_add, coeff_C_mul, coeff_X_mul, coeff_X_mul_zero,
      @ih (fun i => x i.succ) fun i => h _, cty, ins]
    simp [toIn, abs_of_nonneg (h 0).1, abs_of_nonneg (h 0).2.1, abs_of_nonneg (h 0).2.2]; grind

def st (x : DE.Star m n) : St := (cty x.1, cty x.2)

theorem st_strip (x : DE.Star m n) : st (strip x) = un (st x) := by
  have e {m} (x : Fin m → Msg) : cty (fun i => bare (x i).1) = ((1, (cty x).2), (cty x).2) := by
    induction m with
    --> x : Fin 0 → Msg
    | zero => rfl
    --> ih : ∀ (x : Fin m → Msg), (cty fun i => bare (x i).1) = ((1, (cty x).2), (cty x).2)
    --> x : Fin (m + 1) → Msg
    | succ m ih => rw [cty, ih]; /-> ⊢ ins (toIn (bare (x 0).1)) ((1, (cty fun i => x i.succ).2), (cty fun i => x i.succ).2) = ((1, (cty x).2), (cty x).2) -/ simp [cty, ins, toIn, bare]
  simp only [st, strip, e, un]

theorem Z_eq {x : DE.Star m n} (h : 0 ≤ x) (δ : ℝ≥0) : Z0 δ x = zz δ (st x) false ∧ Z1 δ x = zz δ (st x) true := by
  simp [Z0, Z1, zz, wt, st, cty_es h.1, cty_es h.2]; /-> ⊢ (↑(cty x.1).1.2.2 + ↑δ * ↑(cty x.1).1.2.1 + ↑δ ^ 2 * ↑(cty x.1).1.1) * ↑(cty x.2).1.1 + ↑(cty x.1).1.1 * (↑(cty x.2).1.2.2 + ↑δ * ↑(cty x.2).1.2.1 + ↑δ ^ 2 * ↑(cty x.2).1.1) = (↑(cty x.1).1.2.2 + ↑δ * (↑(cty x.1).1.2.1 + ↑δ * ↑(cty x.1).1.1)) * ↑(cty x.2).1.1 + ↑(cty x.1).1.1 * (↑(cty x.2).1.2.2 + ↑δ * (↑(cty x.2).1.2.1 + ↑δ * ↑(cty x.2).1.1)) -/ ring

theorem strip_nonneg {x : DE.Star m n} (h : 0 ≤ x) : 0 ≤ strip x :=
  ⟨fun i => bare_nonneg (h.1 i).1, fun i => bare_nonneg (h.2 i).1⟩

theorem output_eq {x : DE.Star m n} (h : 0 ≤ x) (B) :
    0 ≤ output (ex (-B)) x ∧ toIn (output (ex (-B)) x) = outp B (ex (-B)) (st x) := by
  simp only [output, Z_eq h, Z_eq (strip_nonneg h), st_strip]
  have := coe_pos.1 (zz_pos (-B) (st x) true)
  --> this : 0 < zz (ex (-B)) (un (st x)) true  ⊢ (long)
  simp [toIn, outp, Prod.le_def, div_nonneg]
  field_simp; /-> ⊢ True ∧ True ∧ True -/ simp

@[fun_prop] theorem measurable_output (δ) : Measurable (@output m n δ) := by
  have e (m k) : Measurable (@es m k) :=
    measurable_sum _ fun A _ => measurable_prod _ fun i _ => by split_ifs <;> fun_prop
  simp only [funext (output.eq_1 δ), Z0, Z1, strip]; fun_prop

def put (s : Bool) (a b : Cty) : St := cond s (b, a) (a, b)

theorem step_put (s a b x) : step s (put s a b, x) = put s (ins x a) b := by cases s <;> rfl

theorem phi_eq {x : Fin m ⊕ Fin n → Msg} (h : 0 ≤ x) (B a g) :
    outOp B 0 (slots fun i => pt (toIn (x i))) (t2 a g) = phi (exp (-B)) 0 (exp a) (exp g) (x ∘ .inl, x ∘ .inr) := by
  have e {m} (s b) (x : Fin m → Msg) (f) :
      act (∏ i, slot s (pt (toIn (x i)))) f (put s cty0 b) = f (put s (cty x) b) := by
    induction m generalizing f with
    --> x : Fin 0 → Msg
    | zero => simp [cty]
    | succ m ih =>
      --> ih : ∀ (x : Fin m → Msg) (f : C(St, ℝ)), ((act (∏ i, (slot s) (pt (toIn (x i))))) f) (put s cty0 b) = f (put s (cty x) b)
      --> x : Fin (m + 1) → Msg
      rw [Fin.prod_univ_succ, mul_comm, map_mul, mul_apply_eq_comp, ih, act_slot, cty, ← step_put]; /-> ⊢ ((kern (step s) (pt (toIn (x 0)))) f) (put s (cty fun i => x i.succ) b) = f ((step s) (put s (cty fun i => x i.succ) b, toIn (x 0))) -/ rfl
  have h : 0 ≤ (x ∘ .inl, x ∘ .inr) := ⟨fun _ => h _, fun _ => h _⟩
  rw [outOp_apply, slots, Fintype.prod_sum_type, map_mul]
  --> ⊢ ((act (∏ a₁, (slot (Sum.inl a₁).isRight) (pt (toIn (x (Sum.inl a₁))))) * act (∏ a₂, (slot (Sum.inr a₂).isRight) (pt (toIn (x (Sum.inr a₂)))))) ((pull (outp B 0)) (t2 a g))) (cty0, cty0) = …
  refine (e false ..).trans ((e true ..).trans ?_)
  --> ⊢ ((pull (outp B 0)) (t2 a g)) (put true (cty fun a₂ => x (Sum.inr a₂)) (cty fun a₁ => x (Sum.inl a₁))) = …
  rw [pull_apply, t2_outp, ← coe_ex (-B), ← NNReal.coe_zero]
  --> ⊢ hm (↑(zz 0 … false)) (rexp a * ↑(zz 0 (put true (cty fun a₂ => x (Sum.inr a₂)) (cty fun a₁ => x (Sum.inl a₁))) true)) / den (ex (-B)) g (un (put true (cty fun a₂ => x (Sum.inr a₂)) (cty fun a₁ => x (Sum.inl a₁)))) = phi (↑(ex (-B))) (↑0) (rexp a) (rexp g) (x ∘ Sum.inl, x ∘ Sum.inr)
  simp only [phi, Z_eq h, Z_eq (strip_nonneg h), st_strip, ← div_div]
  --> ⊢ … = ↑(zz 0 (st (x ∘ Sum.inl, x ∘ Sum.inr)) false) * (rexp a * ↑(zz 0 (st (x ∘ Sum.inl, x ∘ Sum.inr)) true)) / (↑(zz 0 (st (x ∘ Sum.inl, x ∘ Sum.inr)) false) + rexp a * ↑(zz 0 (st (x ∘ Sum.inl, x ∘ Sum.inr)) true)) / (↑(zz (ex (-B)) (un (st (x ∘ Sum.inl, x ∘ Sum.inr))) false) + rexp g * ↑(zz (ex (-B)) (un (st (x ∘ Sum.inl, x ∘ Sum.inr))) true))
  rfl

variable {W : Measure Msg} {M : Model}

theorem Cpt.act_pow (h : Cpt W) (s b f) :
    act (slot s (Ord.mes W toIn) ^ m) f (put s cty0 b) = ∫ x, f (put s (cty x) b) ∂.pi fun _ : Fin m => W := by
  have := h.fin
  --> this : IsFiniteMeasure W
  induction m generalizing f with
  --> ⊢ ((act ((slot s) (Ord.mes W toIn) ^ 0)) f) (put s cty0 b) = ∫ (x : Fin 0 → Msg), f (put s (cty x) b) ∂Measure.pi fun x => W
  | zero => simp [cty, Measure.real]
  | succ m ih =>
    --> ih : ∀ (f : C(St, ℝ)), ((act ((slot s) (Ord.mes W toIn) ^ m)) f) (put s cty0 b) = ∫ (x : Fin m → Msg), f (put s (cty x) b) ∂Measure.pi fun x => W
    --> ⊢ ((act ((slot s) (Ord.mes W toIn) ^ (m + 1))) f) (put s cty0 b) = ∫ (x : Fin (m + 1) → Msg), f (put s (cty x) b) ∂Measure.pi fun x => W
    rw [pow_succ, map_mul, mul_apply_eq_comp, ih, act_slot]
    --> ⊢ (∫ (x : Fin m → Msg), ((kern (step s) (Ord.mes W toIn)) f) (put s (cty x) b) ∂Measure.pi fun x => W) = …
    refine .trans ?_ ((measurePreserving_piFinSuccAbove (fun _ => W) 0).integral_comp'
      fun p => f (put s (ins (toIn p.1) (cty p.2)) b)).symm
    --> ⊢ … = ∫ (y : Msg × (Fin m → Msg)), f (put s (ins (toIn y.1) (cty y.2)) b) ∂W.prod (Measure.pi fun j => W)
    simp only [← step_put]
    --> ⊢ … = ∫ (y : Msg × (Fin m → Msg)), f ((step s) (put s (cty y.2) b, toIn y.1)) ∂W.prod (Measure.pi fun x => W)
    rw [integral_prod_symm _ ((h.prod (h.pi m)).int (by cases s <;> dsimp [put] <;> fun_prop))]
    --> ⊢ … = ∫ (y : Fin m → Msg), ∫ (x : Msg), f ((step s) (put s (cty (x, y).2) b, toIn (x, y).1)) ∂W ∂Measure.pi fun x => W
    exact congrArg _ (funext fun x => h.mes ..)

theorem Cpt.int_star (h : Cpt W) (f : C(St, ℝ)) : Integrable (fun x => f (st x)) (starLaw W m n) :=
  ((h.pi m).prod (h.pi n)).int (by unfold st; /-> ⊢ Continuous fun x => f (cty x.1, cty x.2) -/ fun_prop)

theorem Cpt.act_pw (h : Cpt W) (f) : act (pw m n (Ord.mes W toIn)) f (cty0, cty0) = ∫ x, f (st x) ∂starLaw W m n := by
  have := h.fin
  --> this : IsFiniteMeasure W
  rw [pw_eq, map_mul, starLaw, integral_prod _ (h.int_star f)]
  --> ⊢ ((act ((slot false) (Ord.mes W toIn) ^ m) * act ((slot true) (Ord.mes W toIn) ^ n)) f) (cty0, cty0) = ∫ (x : Fin m → Msg), ∫ (y : Fin n → Msg), f (st (x, y)) ∂Measure.pi fun x => W ∂Measure.pi fun x => W
  exact (h.act_pow false ..).trans (congrArg _ (funext fun x => h.act_pow true ..))

theorem Cpt.ae_star (h : Cpt W) {p : Msg → Prop} (H : ∀ᵐ x ∂W, p x) :
    ∀ᵐ x ∂starLaw W m n, (∀ i, p (x.1 i)) ∧ ∀ i, p (x.2 i) :=
  have := h.fin
  have e (m) := ae_all_iff.2 fun i : Fin m => (Measure.quasiMeasurePreserving_eval (fun _ => W) i).ae H
  (Measure.quasiMeasurePreserving_fst.ae (e m)).and (Measure.quasiMeasurePreserving_snd.ae (e n))

structure Nice (W : Measure Msg) : Prop extends Cpt W where
  nn : ∀ᵐ x ∂W, 0 ≤ x

theorem nice (hM : M.Valid) (h : DE.Over M.μ W) : Nice W := by
  obtain ⟨lo, hlo, hi, H⟩ := hM.supp
  --> lo : ℝ;  hlo : lo > 0;  hi : ℝ;  H : ∀ᵐ (y : ℝ) ∂M.μ, y = 0 ∨ y ∈ Set.Icc lo hi
  obtain ⟨C, hC⟩ := h.bdd
  --> C : ℝ;  hC : ∀ᵐ (x : Msg) ∂W, ∀ (s : Bool), lik x s ∈ Set.Icc 0 C
  have := hM.prob
  --> this : IsProbabilityMeasure M.μ
  rw [← h.map_fst] at H this
  --> H : ∀ᵐ (y : ℝ) ∂Measure.map Prod.fst W, y = 0 ∨ y ∈ Set.Icc lo hi
  --> this : IsProbabilityMeasure (Measure.map Prod.fst W)
  have e : ∀ᵐ x ∂W, x ∈ Set.Icc 0 (max 0 hi, C, C) := by
    filter_upwards [ae_of_ae_map (by fun_prop) H, hC]
    --> ⊢ ∀ (a : ℝ × ℝ × ℝ), a.1 = 0 ∨ a.1 ∈ Set.Icc lo hi → (∀ (s : Bool), lik a s ∈ Set.Icc 0 C) → a ∈ Set.Icc 0 (max 0 hi, C, C)
    simp [lik, Prod.le_def]; /-> ⊢ ∀ (a a_1 b : ℝ), a = 0 ∨ lo ≤ a ∧ a ≤ hi → 0 ≤ a_1 → a_1 ≤ C → 0 ≤ b → b ≤ C → (0 ≤ a ∧ 0 ≤ a_1 ∧ 0 ≤ b) ∧ (a ≤ 0 ∨ a ≤ hi) ∧ a_1 ≤ C ∧ b ≤ C -/ grind
  exact ⟨⟨Measure.isFiniteMeasure_of_map measurable_fst.aemeasurable, _, isCompact_Icc, e⟩, e.mono fun _ h => h.1⟩

theorem measurable_lik (s) : Measurable (lik · s) := by unfold lik; /-> ⊢ Measurable fun x => if s = true then x.2.2 else x.2.1 -/ split_ifs <;> fun_prop

theorem ae_triv : ∀ᵐ x ∂M.triv, bare x.1 = x :=
  (ae_map_iff (by fun_prop) (measurableSet_eq_fun (by fun_prop) (by fun_prop))).2 (.of_forall fun _ => rfl)

theorem over_triv : DE.Over M.μ M.triv := by
  have h : ∀ᵐ x ∂M.triv, ∀ s, lik x s = 1 := ae_triv.mono fun x h => h ▸ by simp [lik, bare]
  have e : M.triv.map Prod.fst = M.μ := (Measure.map_map (by fun_prop) (by fun_prop)).trans Measure.map_id
  refine ⟨e, ⟨1, h.mono (by simp +contextual)⟩, fun s => ?_⟩
  --> s : Bool  ⊢ Measure.map Prod.fst (M.triv.withDensity fun x => ENNReal.ofReal (lik x s)) = M.μ
  rw [withDensity_congr_ae (g := 1) (h.mono fun x h => by simp [h]), withDensity_one, e]

def bb (M : Model) : ℝ := -log M.δ

theorem δ_eq (hM : M.Valid) : M.δ = ex (-bb M) := by simp [bb, exp_log hM.δ_pos]

def tv (M : Model) : Mes In := mes M.triv toIn

def oo (M : Model) : Op →ₗ[ℝ] Mes In := outOp (bb M) (ex (-bb M))

def ot (M : Model) (V : Mes In) : Mes In := oo M (pw (M.D + 1) (M.D + 2) V)

theorem On.ot {V} (h : Pos V) : Pos (ot M V) := h.keeps_pw.pos _ _

theorem tv_apply (hM : M.Valid) (f) : tv M f = ∫ y, f (toIn (bare y)) ∂M.μ := by
  rw [tv, (nice hM over_triv).mes, Model.triv, integral_map] <;> fun_prop

abbrev Bare (V : Mes In) : Prop := On (Set.range br) V

theorem bare_tv (hM : M.Valid) : Bare (tv M) :=
  (nice hM over_triv).on (ae_triv.mono fun _ h => h ▸ ⟨_, (toIn_bare _).symm⟩)

/-- A family of channels over `μ`. -/
structure Good (M : Model) (V : Mes In) : Prop where
  pos : Pos V
  lin : ∀ f : C(In, ℝ), (∀ x, f x = x.2.1 * f (x.1, 1, 0) + x.2.2 * f (x.1, 0, 1)) → V f = tv M f

theorem good (hM : M.Valid) (h : DE.Over M.μ W) : Good M (mes W toIn) := by
  refine ⟨(nice hM h).on (by simp), fun f hf => ?_⟩
  --> f : C(In, ℝ);  hf : ∀ (x : In), f x = ↑x.2.1 * f (x.1, 1, 0) + ↑x.2.2 * f (x.1, 0, 1)
  --> ⊢ (mes W toIn) f = (tv M) f
  suffices e : ∀ {W}, DE.Over M.μ W → mes W toIn f = ∫ y, f (‖y‖₊, 1, 0) ∂M.μ + ∫ y, |y| * f (‖y‖₊, 0, 1) ∂M.μ from
    (e h).trans (e over_triv).symm
  intro W h
  --> h✝ : Over M.μ W✝
  have H := nice hM h
  --> H : Nice W
  nth_rw 1 [← h.mean false, ← h.mean true]
  --> ⊢ (mes W toIn) f = ∫ (y : ℝ), f (‖y‖₊, 1, 0) ∂Measure.map Prod.fst (W.withDensity fun x => ENNReal.ofReal (lik x false)) + ∫ (y : ℝ), |y| * f (‖y‖₊, 0, 1) ∂Measure.map Prod.fst (W.withDensity fun x => ENNReal.ofReal (lik x true))
  rw [H.mes, integral_map, integral_map]
  --> ⊢ ∫ (x : Msg), f (toIn x) ∂W = (∫ (x : ℝ × ℝ × ℝ), f (‖x.1‖₊, 1, 0) ∂W.withDensity …) + ∫ (x : ℝ × ℝ × ℝ), |x.1| * f (‖x.1‖₊, 0, 1) ∂W.withDensity …
  iterate 2 rw [integral_withDensity_eq_integral_toReal_smul (measurable_lik _).ennreal_ofReal (by simp)]
  --> ⊢ ∫ (x : Msg), f (toIn x) ∂W = ∫ (x : Msg), (ENNReal.ofReal (lik x false)).toReal • f (‖x.1‖₊, 1, 0) ∂W + ∫ (x : Msg), (ENNReal.ofReal (lik x true)).toReal • (|x.1| * f (‖x.1‖₊, 0, 1)) ∂W
  simp only [lik, ENNReal.toReal_ofReal', Bool.false_eq_true, reduceIte]
  --> ⊢ ∫ (x : Msg), f (toIn x) ∂W = ∫ (x : Msg), max x.2.1 0 • f (‖x.1‖₊, 1, 0) ∂W + ∫ (x : Msg), max x.2.2 0 • (|x.1| * f (‖x.1‖₊, 0, 1)) ∂W
  rw [← integral_add (H.int _) (H.int _)]
  --> ⊢ ∫ (x : Msg), f (toIn x) ∂W = ∫ (a : Msg), max a.2.1 0 • f (‖a.1‖₊, 1, 0) + max a.2.2 0 • (|a.1| * f (‖a.1‖₊, 0, 1)) ∂W
  refine integral_congr_ae (H.nn.mono fun x h => (hf _).trans ?_)
  --> x : Msg;  h : 0 ≤ x
  --> ⊢ ↑(toIn x).2.1 * f ((toIn x).1, 1, 0) + ↑(toIn x).2.2 * f ((toIn x).1, 0, 1) = (fun a => …) x
  obtain ⟨a, b⟩ : 0 ≤ x.2.1 ∧ 0 ≤ x.2.2 := h.2
  simp [toIn, a, b, abs_of_nonneg]; /-> ⊢ |x.1| * x.2.2 * f (‖x.1‖₊, 0, 1) = x.2.2 * (|x.1| * f (‖x.1‖₊, 0, 1)) -/ ring
  --> ⊢ Continuous fun x => max x.2.1 0 • f (‖x.1‖₊, 1, 0)
  all_goals fun_prop

theorem good_tv (hM : M.Valid) : Good M (tv M) := good hM over_triv

theorem Nice.ae_out (h : Nice W) (hM : M.Valid) : ∀ᵐ x ∂M.out W, 0 ≤ x :=
  (ae_map_iff (by fun_prop) measurableSet_Ici).2 ((h.ae_star h.nn).mono fun _ h => δ_eq hM ▸ (output_eq h _).1)

theorem Nice.ot_eq (h : Nice W) (hM : M.Valid) (f) : ot M (mes W toIn) f = ∫ x, f (toIn x) ∂M.out W := by
  rw [ot, oo, outOp_apply, h.act_pw, Model.out, integral_map (by fun_prop) (by fun_prop), δ_eq hM]
  --> ⊢ ∫ (x : DE.Star (M.D + 1) (M.D + 2)), ((pull (outp (bb M) (ex (-bb M)))) f) (st x) ∂starLaw W (M.D + 1) (M.D + 2) = ∫ (x : DE.Star (M.D + 1) (M.D + 2)), f (toIn (output (↑(ex (-bb M))) x)) ∂starLaw W (M.D + 1) (M.D + 2)
  exact integral_congr_ae ((h.ae_star h.nn).mono fun x h => congrArg f (output_eq h _).2.symm)

theorem ae_strip (hM : M.Valid) : ∀ᵐ x ∂starLaw M.triv m n, 0 ≤ x ∧ strip x = x :=
  have h := nice hM over_triv
  (h.ae_star h.nn).and ((h.ae_star ae_triv).mono fun _ h => Prod.ext (funext h.1) (funext h.2))

theorem prob_star (hM : M.Valid) (m n) : IsProbabilityMeasure (starLaw M.triv m n) := by
  have := hM.prob
  --> this : IsProbabilityMeasure M.μ
  have : IsProbabilityMeasure M.triv := Measure.isProbabilityMeasure_map (by fun_prop)
  unfold starLaw; /-> ⊢ IsProbabilityMeasure ((Measure.pi fun x => M.triv).prod (Measure.pi fun x => M.triv)) -/ infer_instance

theorem prob_ν (hM : M.Valid) : IsProbabilityMeasure M.ν :=
  have := prob_star hM
  have : IsProbabilityMeasure (M.out M.triv) := Measure.isProbabilityMeasure_map (by fun_prop)
  Measure.isProbabilityMeasure_map (by fun_prop)

theorem ae_out_triv (hM : M.Valid) : ∀ᵐ x ∂M.out M.triv, x.1 ∈ Set.Ioc 0 (exp (bb M)) ∧ x.2 = (1, 1) := by
  refine (ae_map_iff (by fun_prop) (measurableSet_Ioc.prod (.singleton _))).2 ((ae_strip hM).mono fun x ⟨h, e⟩ => ?_)
  --> x : DE.Star (M.D + 1) (M.D + 2);  x✝ : 0 ≤ x ∧ strip x = x;  h : 0 ≤ x;  e : strip x = x
  --> ⊢ (Set.Ioc 0 (rexp (bb M)) ×ˢ {(1, 1)}) (output M.δ x)
  have p := zz_pos (-bb M) (st x)
  --> p : ∀ (j : Bool), 0 < ↑(zz (ex (-bb M)) (un (st x)) j)
  have q : ex (-bb M) * zz _ _ true ≤ _ := dz_le _ (st x) false false
  --> q : ex (-bb M) * zz (ex (-bb M)) (st x) true ≤ zz (ex (-bb M)) (st x) false
  rw [← st_strip, e] at p
  --> p : ∀ (j : Bool), 0 < ↑(zz (ex (-bb M)) (st x) j)
  rw [← coe_le_coe, NNReal.coe_mul, coe_ex, exp_neg, inv_mul_le_iff₀ (exp_pos _)] at q
  --> q : ↑(zz (ex (-bb M)) (st x) true) ≤ rexp (bb M) * ↑(zz (ex (-bb M)) (st x) false)
  simp only [output, e, δ_eq hM, Z_eq h, div_self (p _).ne']
  --> ⊢ (Set.Ioc 0 (rexp (bb M)) ×ˢ {(1, 1)}) (↑(zz (ex (-bb M)) (st x) true) / ↑(zz (ex (-bb M)) (st x) false), 1, 1)
  exact ⟨⟨div_pos (p _) (p _), (div_le_iff₀ (p _)).2 q⟩, rfl⟩

theorem ae_ν (hM : M.Valid) : ∀ᵐ y ∂M.ν, y ∈ Set.Ioc 0 (exp (bb M)) :=
  (ae_map_iff (by fun_prop) measurableSet_Ioc).2 ((ae_out_triv hM).mono fun _ h => h.1)

theorem kern_tv (hM : M.Valid) (f w) :
    kern mulIn (ot M (tv M)) f (toIn (w, 1, 1)) = ∫ y, f (toIn (bare (w * y))) ∂M.ν := by
  rw [Model.ν, integral_map (by fun_prop) (by fun_prop)]
  --> ⊢ ((kern mulIn (ot M (tv M))) f) (toIn (w, 1, 1)) = ∫ (x : ℝ × ℝ × ℝ), f (toIn (bare (w * x.1))) ∂M.out M.triv
  refine ((nice hM over_triv).ot_eq hM _).trans (integral_congr_ae ((ae_out_triv hM).mono fun (y, _) h => ?_))
  --> x✝ : Msg;  y : ℝ;  snd✝ : ℝ × ℝ;  h : (y, snd✝).1 ∈ Set.Ioc 0 (rexp (bb M)) ∧ (y, snd✝).2 = (1, 1)
  --> ⊢ (fun x => ((f.comp mulIn).curry (toIn (w, 1, 1))) (toIn x)) (y, snd✝) = (fun x => f (toIn (bare (w * x.1)))) (y, snd✝)
  simp_all [mulIn, ← toIn_mul, bare]

/-- Roads with lengths from `a` to `b`. -/
def road (β a b p q : ℝ) : Mes In :=
  let e : C(ℝ, In) := ⟨fun ξ => toIn (exp (-(β * ξ)), p, q), by fun_prop⟩
  mes (volume.restrict (Set.Icc a b)) e - mes (volume.restrict (Set.Icc b a)) e

theorem road_apply (β a b p q f) : road β a b p q f = ∫ ξ in a..b, f (toIn (exp (-(β * ξ)), p, q)) := by
  simp [road, (cpt_Icc ..).mes, integral_Icc_eq_integral_Ioc, intervalIntegral]

theorem road_add (β a b c p q) : road β a b p q + road β b c p q = road β a c p q := by
  ext f
  --> f : C(In, ℝ)  ⊢ (road β a b p q + road β b c p q) f = (road β a c p q) f
  simp only [add_apply, road_apply]
  --> ⊢ (∫ (ξ : ℝ) in a..b, f (toIn (rexp (-(β * ξ)), p, q))) + ∫ (ξ : ℝ) in b..c, f (toIn (rexp (-(β * ξ)), p, q)) = ∫ (ξ : ℝ) in a..c, f (toIn (rexp (-(β * ξ)), p, q))
  apply intervalIntegral.integral_add_adjacent_intervals <;> exact Continuous.intervalIntegrable (by fun_prop) ..

theorem road_sum (β p q) (a : ℕ → ℝ) (n) : ∑ i ∈ range n, road β (a i) (a (i + 1)) p q = road β (a 0) (a n) p q := by
  induction n with
  --> ⊢ ∑ i ∈ range 0, road β (a i) (a (i + 1)) p q = road β (a 0) (a 0) p q
  | zero => ext; /-> x✝ : C(In, ℝ)  ⊢ (∑ i ∈ range 0, road β (a i) (a (i + 1)) p q) x✝ = (road β (a 0) (a 0) p q) x✝ -/ simp [road_apply]
  --> ih : ∑ i ∈ range n, road β (a i) (a (i + 1)) p q = road β (a 0) (a n) p q
  --> ⊢ ∑ i ∈ range (n + 1), road β (a i) (a (i + 1)) p q = road β (a 0) (a (n + 1)) p q
  | succ n ih => rw [sum_range_succ, ih, road_add]

theorem on_road {β a b p q S} (h : a ≤ b) (H : ∀ w, toIn (w, p, q) ∈ S) : On S (road β a b p q) :=
  fun _ hf => road_apply .. ▸ intervalIntegral.integral_nonneg h fun _ _ => hf _ (H _)

theorem pos_road {β a b p q} (h : a ≤ b) : Pos (road β a b p q) := on_road h fun _ => trivial

def ker (M : Model) (A : Stage) : Mes In :=
  ∑ i ∈ range M.np, road M.β (i * M.Δ) ((i + 1) * M.Δ) (A.free false i) (A.free true i)

theorem ker_apply (A f) : ker M A f = M.along fun i w => f (toIn (w, A.free false i, A.free true i)) := by
  simp [ker, road_apply, Model.along, Model.w]

theorem pos_ker (hM : M.Valid) (A) : Pos (ker M A) := .sum fun _ _ => pos_road (by linarith [hM.Δ_pos])

theorem ker_start : ker M M.start = road M.β 0 (M.np * M.Δ) 1 1 := by
  simpa [ker, Model.start] using road_sum M.β 1 1 (· * M.Δ) M.np

theorem valid_start : M.start.Valid n := by simp [Stage.Valid, Model.start]

theorem kern_shift (V a g u) : kern mulIn V (t2 a g) (toIn (exp u, 1, 1)) = V (t2 (a + u) (g + u)) :=
  kern_eq _ fun x => by simp [mulIn, toIn, t2_apply, exp_add, mul_assoc]

theorem along_le (hM : M.Valid) {F : ℝ → ℝ} (f : C(In, ℝ)) (h : ∀ u, F (exp u) ∈ Set.Icc 0 (f (toIn (exp u, 1, 1)))) :
    M.along (fun _ => F) ≤ ker M M.start f := by
  rw [ker_apply]
  --> ⊢ (M.along fun x => F) ≤ M.along fun i w => f (toIn (w, M.start.free false i, M.start.free true i))
  refine sum_le_sum fun i _ => ?_
  --> i : ℕ;  x✝ : i ∈ range M.np
  --> ⊢ ∫ (ξ : ℝ) in ↑i * M.Δ..(↑i + 1) * M.Δ, (fun x => F) i (M.w ξ) ≤ ∫ (ξ : ℝ) in ↑i * M.Δ..(↑i + 1) * M.Δ, (fun i w => …) i (M.w ξ)
  simp only [intervalIntegral.integral_of_le (show i * M.Δ ≤ (i + 1) * M.Δ by linarith [hM.Δ_pos]), Model.w]
  --> ⊢ ∫ (ξ : ℝ) in Set.Ioc (↑i * M.Δ) ((↑i + 1) * M.Δ), F (rexp (-(M.β * ξ))) ∂volume ≤ ∫ (ξ : ℝ) in Set.Ioc (↑i * M.Δ) ((↑i + 1) * M.Δ), f (toIn (rexp (-(M.β * ξ)), M.start.free false i, M.start.free true i)) ∂volume
  exact integral_mono_of_nonneg (.of_forall fun _ => (h _).1) (Continuous.integrableOn_Ioc (by fun_prop))
    (.of_forall fun _ => (h _).2)

theorem Nice.risk_eq (h : Nice W) (a g) : risk W (exp a) (exp g) = mes W toIn (t2 a g) :=
  h.mes toIn _ ▸ integral_congr_ae (h.nn.mono fun _ h => test_eq h a g)

/-- The intensity of dangling inputs. -/
def fake (M : Model) : Mes In := (M.D + 2 : ℝ) • tv M - conv (ker M M.start) (ot M (tv M))

theorem Nice.edge_eq (h : Nice W) (hM : M.Valid) {A : Stage} (hA : A.Valid M.nc) (a g) :
    M.edge A (M.out W) (exp a) (exp g) = fake M (t2 a g) + conv (ker M A) (ot M (mes W toIn)) (t2 a g) := by
  simp only [Model.edge, (nice hM over_triv).risk_eq, fake, sub_apply, smul_apply, conv_apply, ker_apply,
    sub_add_eq_add_sub, add_sub_assoc, Model.along, ← sum_sub_distrib, Model.w]
  refine congrArg _ (sum_congr rfl fun i hi => ?_)
  --> i : ℕ;  hi : i ∈ range M.np  ⊢ (long)
  have H (s) := (hA s i ((mem_range.1 hi).trans_le hM.np_le)).1
  --> H : ∀ (s : Bool), 0 ≤ A.free s i  ⊢ (long)
  rw [← intervalIntegral.integral_sub]
  · congr! 3 with ξ
    --> ξ : ℝ
    --> ⊢ ∫ (x : Msg), test (rexp a) (rexp g) ((rexp (-(M.β * ξ)), A.free false i, A.free true i) * x) ∂M.out W = ((kern mulIn (ot M (mes W toIn))) (t2 a g)) (toIn (rexp (-(M.β * ξ)), A.free false i, A.free true i))
    · refine (integral_congr_ae ((h.ae_out hM).mono fun x hx => ?_)).trans (h.ot_eq hM _).symm
      --> x : Msg;  hx : 0 ≤ x  ⊢ … = (((t2 a g).comp mulIn).curry …) (toIn x)
      exact (test_eq ⟨mul_nonneg (exp_pos _).le hx.1, mul_nonneg (H _) hx.2.1, mul_nonneg (H _) hx.2.2⟩ a g).trans
        (congrArg _ (toIn_mul ..))
    --> ξ : ℝ
    --> ⊢ ∫ (f : ℝ), test (rexp a) (rexp g) (bare (rexp (-(M.β * ξ)) * f)) ∂M.ν = ((kern mulIn (ot M (tv M))) (t2 a g)) (toIn (rexp (-(M.β * ξ)), M.start.free false i, M.start.free true i))
    · exact (integral_congr_ae ((ae_ν hM).mono fun y ⟨_, _⟩ => test_eq (bare_nonneg (by positivity)) a g)).trans
        (kern_tv hM ..).symm
  --> ⊢ IntervalIntegrable (fun ξ => ((kern mulIn (ot M (mes W toIn))) (t2 a g)) (toIn (rexp (-(M.β * ξ)), A.free false i, A.free true i))) volume (↑i * M.Δ) ((↑i + 1) * M.Δ)
  all_goals exact Continuous.intervalIntegrable (by fun_prop) ..

/-- There would be room for longer roads too. -/
structure Room (M : Model) (L : ℝ) : Prop extends M.Valid where
  lt : M.np * M.Δ < L
  le : ((volume.restrict (Set.Icc 0 L)).prod M.ν).map (fun p => M.w p.1 * p.2) ≤ (M.D + 2) • M.μ

def far (M : Model) (L : ℝ) : Mes In := road M.β (M.np * M.Δ) L 1 1

theorem Room.far_le {L} (h : Room M L) {f : C(In, ℝ)} (hf : ∀ y, 0 ≤ f (br y)) :
    conv (far M L) (ot M (tv M)) f ≤ fake M f := by
  have := prob_ν h.1
  --> this : IsProbabilityMeasure M.ν
  have i : Integrable (fun y => f (toIn (bare y))) ((M.D + 2) • M.μ) := by
    rw [← Nat.cast_smul_eq_nsmul ℝ≥0]
    --> ⊢ Integrable (fun y => f (toIn (bare y))) (↑(M.D + 2) • M.μ)
    exact (((nice h.1 over_triv).int (f.comp toIn).2).comp_measurable (by fun_prop)).smul_measure_nnreal
  have e := integral_mono_measure h.le (.of_forall fun y => by simp [toIn_bare, hf]) i
  --> e : ∫ (a : ℝ), f (toIn (bare a)) ∂Measure.map (fun p => M.w p.1 * p.2) ((volume.restrict (Set.Icc 0 L)).prod M.ν) ≤ ∫ (a : ℝ), f (toIn (bare a)) ∂(M.D + 2) • M.μ
  have m : Measurable fun p : ℝ × ℝ => M.w p.1 * p.2 := by unfold Model.w; /-> ⊢ Measurable fun p => rexp (-(M.β * p.1)) * p.2 -/ fun_prop
  rw [integral_map m.aemeasurable (by fun_prop), integral_prod _ (by exact (i.mono_measure h.le).comp_measurable m),
    ← Nat.cast_smul_eq_nsmul ℝ≥0, integral_smul_nnreal_measure, integral_Icc_eq_integral_Ioc,
    ← intervalIntegral.integral_of_le (by grw [← h.lt, ← h.Δ_pos]; simp)] at e
  --> e : ∫ (x : ℝ) in 0..L, ∫ (y : ℝ), f (toIn (bare (M.w (x, y).1 * (x, y).2))) ∂M.ν ≤ ↑(M.D + 2) • ∫ (x : ℝ), f (toIn (bare x)) ∂M.μ
  rw [fake, sub_apply, le_sub_iff_add_le', conv_apply, conv_apply, ← add_apply, ker_start, far, road_add]
  --> ⊢ (road M.β 0 L 1 1) ((kern mulIn (ot M (tv M))) f) ≤ ((↑M.D + 2) • tv M) f
  simpa [road_apply, kern_tv h.1, tv_apply h.1, Model.w, NNReal.smul_def] using e

theorem Room.floor {L} (h : Room M L) : ∃ c > (0 : ℝ), c • pt (br 1) ≼ fake M := by
  have := prob_ν h.1
  --> this : IsProbabilityMeasure M.ν
  refine ⟨conv (far M L) (ot M (tv M)) (t2 0 0), ?_, fun a g => le_trans ?_ (h.far_le fun _ => t2_nonneg ..)⟩
  --> ⊢ ((conv (far M L)) (ot M (tv M))) (t2 0 0) > 0
  · rw [conv_apply, far, road_apply]
    --> ⊢ ∫ (ξ : ℝ) in ↑M.np * M.Δ..L, ((kern mulIn (ot M (tv M))) (t2 0 0)) (toIn (rexp (-(M.β * ξ)), 1, 1)) > 0
    refine intervalIntegral.intervalIntegral_pos_of_pos (Continuous.intervalIntegrable (by fun_prop) ..) (fun ξ => ?_) h.lt
    --> ξ : ℝ  ⊢ 0 < ((kern mulIn (ot M (tv M))) (t2 0 0)) (toIn (rexp (-(M.β * ξ)), 1, 1))
    rw [kern_tv h.1]
    --> ⊢ 0 < ∫ (y : ℝ), (t2 0 0) (toIn (bare (rexp (-(M.β * ξ)) * y))) ∂M.ν
    have c : Cpt M.ν := ⟨inferInstance, _, isCompact_Icc, (ae_ν h.1).mono fun _ h => Set.Ioc_subset_Icc_self h⟩
    refine (exists_notMem_null_le_integral (c.int ?_) (ae_ν h.1)).elim fun y ⟨hy, e⟩ => lt_of_lt_of_le ?_ e
    --> ⊢ Continuous fun y => (t2 0 0) (toIn (bare (rexp (-(M.β * ξ)) * y)))
    · fun_prop
    --> y : ℝ
    --> x✝ : y ∉ {x | (fun y => y ∈ Set.Ioc 0 (rexp (bb M))) x}ᶜ ∧ (t2 0 0) (toIn (bare (rexp (-(M.β * ξ)) * y))) ≤ ∫ (a : ℝ), (t2 0 0) (toIn (bare (rexp (-(M.β * ξ)) * a))) ∂M.ν
    --> hy : y ∉ {x | (fun y => y ∈ Set.Ioc 0 (rexp (bb M))) x}ᶜ
    --> e : (t2 0 0) (toIn (bare (rexp (-(M.β * ξ)) * y))) ≤ ∫ (a : ℝ), (t2 0 0) (toIn (bare (rexp (-(M.β * ξ)) * a))) ∂M.ν
    --> ⊢ 0 < (t2 0 0) (toIn (bare (rexp (-(M.β * ξ)) * y)))
    have := (not_not.1 hy).1
    --> this : 0 < y
    simp only [t2_apply, toIn_bare, br, hm, coe_nnnorm, Real.norm_eq_abs]; /-> ⊢ 0 < ↑1 * (rexp 0 * |rexp (-(M.β * ξ)) * y|) / (↑1 + rexp 0 * |rexp (-(M.β * ξ)) * y|) / (1 + rexp 0 * |rexp (-(M.β * ξ)) * y|) -/ positivity
  --> a g : ℝ
  --> ⊢ (((conv (far M L)) (ot M (tv M))) (t2 0 0) • pt (br 1)) (t2 a g) ≤ ((conv (far M L)) (ot M (tv M))) (t2 a g)
  · rw [smul_apply, smul_eq_mul, mul_comm, ← smul_eq_mul, ← map_smul, ← sub_nonneg, ← map_sub, conv_apply, far, road_apply]
    --> ⊢ 0 ≤ ∫ (ξ : ℝ) in ↑M.np * M.Δ..L, ((kern mulIn (ot M (tv M))) (t2 a g - (pt (br 1)) (t2 a g) • t2 0 0)) (toIn (rexp (-(M.β * ξ)), 1, 1))
    refine intervalIntegral.integral_nonneg h.lt.le fun ξ _ => kern_tv h.1 .. ▸ integral_nonneg fun y => ?_
    --> ξ : ℝ;  x✝ : ξ ∈ Set.Icc (↑M.np * M.Δ) L;  y : ℝ
    --> ⊢ 0 y ≤ (t2 a g - (pt (br 1)) (t2 a g) • t2 0 0) (toIn (bare (rexp (-(M.β * ξ)) * y)))
    simp only [toIn_bare]
    --> ⊢ 0 y ≤ (t2 a g - (pt (br 1)) (t2 a g) • t2 0 0) (br ‖rexp (-(M.β * ξ)) * y‖₊)
    generalize ‖_ * y‖₊ = y
    --> y : ℝ≥0  ⊢ 0 y✝ ≤ (t2 a g - (pt (br 1)) (t2 a g) • t2 0 0) (br y)
    simp [t2_apply, br, hm]
    --> ⊢ rexp a / (1 + rexp a) / (1 + rexp g) * (↑y / (1 + ↑y) / (1 + ↑y)) ≤ rexp a * ↑y / (1 + rexp a * ↑y) / (1 + rexp g * ↑y)
    field_simp
    --> ⊢ ↑y * (1 + rexp a * ↑y) * (1 + rexp g * ↑y) ≤ (1 + rexp a) * (1 + rexp g) * ↑y * (1 + ↑y) ^ 2
    rw [← sub_nonneg]; ring_nf; /-> ⊢ 0 ≤ rexp a * rexp g * ↑y + rexp a * rexp g * ↑y ^ 2 * 2 + rexp a * ↑y + rexp a * ↑y ^ 2 + rexp a * ↑y ^ 3 + rexp g * ↑y + rexp g * ↑y ^ 2 + rexp g * ↑y ^ 3 + ↑y ^ 2 * 2 + ↑y ^ 3 -/ positivity

end

end GT.Ord

end

section -- DE.Descent


/-! A subsolution can slide along a segment of strict subsolutions. -/

namespace GT.Ord
open DE NNReal Real Set

noncomputable section

/-- The tangent of `t2` at a bare message. -/
def tg (a g : ℝ) : C(In, ℝ) :=
  ⟨fun x => ((exp a * x.1) ^ 2 * x.2.1 + exp a * x.2.2) / ((1 + exp a * x.1) ^ 2 * (1 + exp g * x.1)), by
    --> ⊢ Continuous fun x => ((rexp a * ↑x.1) ^ 2 * ↑x.2.1 + rexp a * ↑x.2.2) / ((1 + rexp a * ↑x.1) ^ 2 * (1 + rexp g * ↑x.1))
    fun_prop (disch := intros; /-> x✝ : In  ⊢ (1 + rexp a * ↑x✝.1) ^ 2 * (1 + rexp g * ↑x✝.1) ≠ 0 -/ positivity)⟩

theorem tg_eq (a g x) : tg a g x = t2 a g x + (exp a * (x.1 * x.2.1 - x.2.2)) ^ 2 / (x.2.1 + exp a * x.2.2) /
    ((1 + exp a * x.1) ^ 2 * (1 + exp g * x.1)) := by
  simp only [tg, t2_apply, hm, ContinuousMap.coe_mk]
  --> ⊢ ((rexp a * ↑x.1) ^ 2 * ↑x.2.1 + rexp a * ↑x.2.2) / … = ↑x.2.1 * (rexp a * ↑x.2.2) / (↑x.2.1 + rexp a * ↑x.2.2) / (1 + rexp g * ↑x.1) + (rexp a * (↑x.1 * ↑x.2.1 - ↑x.2.2)) ^ 2 / (↑x.2.1 + rexp a * ↑x.2.2) / ((1 + rexp a * ↑x.1) ^ 2 * (1 + rexp g * ↑x.1))
  rcases eq_zero_or_pos x.2.2 with h | h
  --> h : x.2.2 = 0
  · simp [h]; /-> ⊢ (rexp a * ↑x.1) ^ 2 * ↑x.2.1 / … = (rexp a * (↑x.1 * ↑x.2.1)) ^ 2 / ↑x.2.1 / … -/ grind
  --> h : 0 < x.2.2
  · field_simp; /-> ⊢ (rexp a * ↑x.1 ^ 2 * ↑x.2.1 + ↑x.2.2) * (↑x.2.1 + rexp a * ↑x.2.2) = ↑x.2.1 * ↑x.2.2 * (1 + rexp a * ↑x.1) ^ 2 + rexp a * (↑x.1 * ↑x.2.1 - ↑x.2.2) ^ 2 -/ ring

theorem t2_le_tg (a g x) : t2 a g x ≤ tg a g x := tg_eq .. ▸ le_add_of_nonneg_right (by positivity)

variable {M : Model} {K K' V V' : Mes In} {W : ℕ → Mes In} {B L t : ℝ}

theorem Good.e0 (h : Good M V) (g) : V (t0 g) = tv M (t0 g) := h.lin _ fun x => by simp [t0_apply, div_eq_mul_inv]

theorem Good.e1 (h : Good M V) (g) : V (t1 g) = tv M (t1 g) := h.lin _ fun x => by simp [t1_apply, div_eq_mul_inv]

theorem Good.e2 (h : Good M V) (hM : M.Valid) (a g) : V (tg a g) = tv M (t2 a g) :=
  (h.lin _ fun x => by simp [tg]; ring).trans ((bare_tv hM).congr (forall_mem_range.2 (by simp [tg_eq, br])))

theorem Good.le (h : Good M V) (hM : M.Valid) : V ≼ tv M :=
  fun a g => h.e2 hM a g ▸ h.pos.mono fun _ _ => t2_le_tg ..

def mix (t : ℝ) (V V' : Mes In) : Mes In := (1 - t) • V + t • V'

theorem mix_apply (f) : mix t V V' f = (1 - t) * V f + t * V' f := rfl

theorem On.mix (h : Pos V) (h' : Pos V') (ht : t ∈ Icc 0 1) : Pos (mix t V V') :=
  (h.smul (sub_nonneg.2 ht.2)).add (h'.smul ht.1)

structure Run (M : Model) (K : Mes In) (W : ℕ → Mes In) : Prop where
  good : ∀ k, Good M (W k)
  le : ∀ k a g, fake M (t2 a g) + conv K (ot M (W (k + 1))) (t2 a g) ≤ (M.D + 2) * W k (t2 a g)

theorem run (hM : M.Valid) {A A' : Stage} (hA : A.Valid M.nc) (hA' : A'.Valid M.nc) {W} (h : M.Chain A A' t W) :
    Run M (mix t (ker M A) (ker M A')) fun k => mes (W k) toIn :=
  ⟨fun k => good hM (h k).1, fun k a g => by
    --> ⊢ (fake M) (t2 a g) + ((conv (mix t (ker M A) (ker M A'))) (ot M (mes (W (k + 1)) toIn))) (t2 a g) ≤ (↑M.D + 2) * (mes (W k) toIn) (t2 a g)
    have e (k) := nice hM (h k).1
    --> e : ∀ (k : ℕ), Nice (W k)
    have := (h k).2 _ (exp_pos a) _ (exp_pos g)
    --> this : (1 - t) * M.edge A (M.out (W (k + 1))) (rexp a) (rexp g) + t * M.edge A' (M.out (W (k + 1))) (rexp a) (rexp g) ≤ (↑M.D + 2) * risk (W k) (rexp a) (rexp g)
    rw [(e _).edge_eq hM hA, (e _).edge_eq hM hA', (e _).risk_eq] at this
    --> this : (1 - t) * ((fake M) (t2 a g) + ((conv (ker M A)) (ot M (mes (W (k + 1)) toIn))) (t2 a g)) + t * ((fake M) (t2 a g) + ((conv (ker M A')) (ot M (mes (W (k + 1)) toIn))) (t2 a g)) ≤ (↑M.D + 2) * (mes (W k) toIn) (t2 a g)
    simp [mix]; /-> ⊢ (fake M) (t2 a g) + ((1 - t) * ((conv (ker M A)) (ot M (mes (W (k + 1)) toIn))) (t2 a g) + t * ((conv (ker M A')) (ot M (mes (W (k + 1)) toIn))) (t2 a g)) ≤ … -/ linarith⟩

theorem Run.anti (h : Run M K W) (H : K' ≼ K) : Run M K' W :=
  ⟨h.1, fun k a g => by grw [← h.le, H.conv_right (h.1 _).pos.ot a g]⟩

/-- A law that a star may use in place of its inputs, as soon as its risk is smaller. -/
structure Fits (M : Model) (B : ℝ) (V : Mes In) : Prop extends Marg B V (tv M) where
  pos : Pos V

theorem Fits.mix (h : Fits M B V) (h' : Fits M B V') (ht : t ∈ Icc 0 1) : Fits M B (mix t V V') := by
  refine ⟨⟨fun g hg => ?_, fun g hg => ?_⟩, h.pos.mix h'.pos ht⟩ <;> rw [mix_apply]
  --> g : ℝ;  hg : g ≤ B  ⊢ (1 - t) * V (t0 g) + t * V' (t0 g) ≤ (tv M) (t0 g)
  · nlinarith [h.l0 g hg, h'.l0 g hg, ht.1, ht.2]
  --> g : ℝ;  hg : g ≤ B  ⊢ (1 - t) * V (t1 g) + t * V' (t1 g) ≤ (tv M) (t1 g)
  · nlinarith [h.l1 g hg, h'.l1 g hg, ht.1, ht.2]

def hard (M : Model) (B : ℝ) (V : Mes In) : Mes In := outOp B 0 (pw (M.D + 1) (M.D + 2) V)

theorem Fits.hard_le (h : Fits M B V) (hB : B ≤ bb M) (h' : Good M V') (H : ∀ a, ∀ g ≤ B, V (t2 a g) ≤ V' (t2 a g)) :
    hard M B V ≼ ot M V' :=
  Ord.hard_le (fun _ => ⟨⟨by simpa only [h'.e0] using h.l0, by simpa only [h'.e1] using h.l1⟩,
    fun a _ => H a, h.pos, h'.pos⟩) hB

def Below (M : Model) (B : ℝ) (K V : Mes In) : Prop := ∀ W, Run M K W → ∀ k a, ∀ g ≤ B, V (t2 a g) ≤ W k (t2 a g)

theorem Room.ceil (h : Room M L) (hV : Pos V) : ∃ C ≥ 0, ∀ a, ∀ g ≤ B, V (t2 a g) ≤ C * fake M (t2 a g) := by
  obtain ⟨c, hc, e⟩ := h.floor
  --> c : ℝ;  hc : c > 0;  e : c • pt (br 1) ≼ fake M
  let f : C(In, ℝ) := ⟨fun x => (x.2.1 + x.2.2) * (1 + exp B), by fun_prop⟩
  have := hV f fun x _ => by dsimp [f]; /-> x : In;  x✝ : x ∈ univ  ⊢ 0 ≤ (↑x.2.1 + ↑x.2.2) * (1 + rexp B) -/ positivity
  --> this : 0 ≤ V f
  refine ⟨V f / c, by positivity, fun a g hg => (hV.mono (g := t2 a g (br 1) • f) fun x _ => ?_).trans ?_⟩
  --> a g : ℝ;  hg : g ≤ B;  x : In;  x✝ : x ∈ univ  ⊢ (t2 a g) x ≤ ((t2 a g) (br 1) • f) x
  · suffices hm x.2.1 (exp a * x.2.2) ≤ (x.2.1 + x.2.2) * hm 1 (exp a) by
      --> this : hm (↑x.2.1) (rexp a * ↑x.2.2) ≤ (↑x.2.1 + ↑x.2.2) * hm 1 (rexp a)
      refine ((div_le_self (by unfold hm; positivity) (by simp; positivity)).trans this).trans ?_
      --> ⊢ (↑x.2.1 + ↑x.2.2) * hm 1 (rexp a) ≤ ((t2 a g) (br 1) • f) x
      simp [t2_apply, f, br, hm]
      --> ⊢ (↑x.2.1 + ↑x.2.2) * (rexp a / (1 + rexp a)) ≤ rexp a / (1 + rexp a) / (1 + rexp g) * ((↑x.2.1 + ↑x.2.2) * (1 + rexp B))
      grw [← hg]; /-> ⊢ … ≤ … * ((↑x.2.1 + ↑x.2.2) * (1 + rexp g)) -/ simp [field]
    rw [← hm_mul]
    --> ⊢ hm (↑x.2.1) (rexp a * ↑x.2.2) ≤ hm ((↑x.2.1 + ↑x.2.2) * 1) ((↑x.2.1 + ↑x.2.2) * rexp a)
    gcongr hm ?_ ?_ <;> rw [← sub_nonneg] <;> ring_nf <;> positivity
  --> a g : ℝ;  hg : g ≤ B  ⊢ V ((t2 a g) (br 1) • f) ≤ V f / c * (fake M) (t2 a g)
  · grw [← e a g]; /-> ⊢ V ((t2 a g) (br 1) • f) ≤ V f / c * (c • pt (br 1)) (t2 a g) -/ simp [field]

theorem slide (h : Room M L) (hB : B ≤ bb M) {r : ℝ} (hr : r ∈ Ioo 0 1) (hK : Pos K) (hK' : Pos K') (le : K ≼ K')
    (hV : Fits M B V) (hV' : Fits M B V') (h0 : Below M B K V)
    (H : ∀ t ∈ Icc 0 1, ∀ a, ∀ g ≤ B,
      (M.D + 2) * mix t V V' (t2 a g) ≤ r * conv (mix t K K') (hard M B (mix t V V')) (t2 a g))
    (ht : t ∈ Icc 0 1) : Below M B (mix t K K') (mix t V V') := by
  intro W hW
  --> W : ℕ → Mes In;  hW : Run M (mix t K K') W
  --> ⊢ ∀ (k : ℕ) (a g : ℝ), g ≤ B → (mix t V V') (t2 a g) ≤ (W k) (t2 a g)
  obtain ⟨C, C0, hC⟩ := h.ceil (B := B) hV'.pos
  --> C : ℝ;  C0 : C ≥ 0;  hC : ∀ (a g : ℝ), g ≤ B → V' (t2 a g) ≤ C * (fake M) (t2 a g)
  obtain ⟨d, d0, hd⟩ := exists_pos_mul_lt (sub_pos.2 hr.2) (C * (M.D + 2))
  --> d : ℝ;  d0 : 0 < d;  hd : C * (↑M.D + 2) * d < 1 - r
  have R (s) (hs : s ≤ t) : Run M (mix s K K') W := hW.anti fun a g => by simp only [mix_apply]; /-> s : ℝ;  hs : s ≤ t;  a g : ℝ  ⊢ (1 - s) * K (t2 a g) + s * K' (t2 a g) ≤ (1 - t) * K (t2 a g) + t * K' (t2 a g) -/ nlinarith [le a g]
  suffices ∀ j : ℕ, ∀ s ∈ Icc 0 t, s ≤ j • d → ∀ k a, ∀ g ≤ B, mix s V V' (t2 a g) ≤ W k (t2 a g) from
    (Archimedean.arch t d0).elim fun j => this j t ⟨ht.1, le_rfl⟩
  intro j
  --> j : ℕ
  induction j with
  | zero =>
    --> ⊢ ∀ s ∈ Icc 0 t, s ≤ 0 • d → ∀ (k : ℕ) (a g : ℝ), g ≤ B → (mix s V V') (t2 a g) ≤ (W k) (t2 a g)
    intro s hs e
    --> s : ℝ;  hs : s ∈ Icc 0 t;  e : s ≤ 0 • d
    obtain rfl : s = 0 := by grind
    --> ⊢ ∀ (k : ℕ) (a g : ℝ), g ≤ B → (mix 0 V V') (t2 a g) ≤ (W k) (t2 a g)
    simpa [mix] using h0 W (by simpa [mix] using R 0 ht.1)
  | succ j ih =>
    --> ih : ∀ s ∈ Icc 0 t, s ≤ j • d → ∀ (k : ℕ) (a g : ℝ), g ≤ B → (mix s V V') (t2 a g) ≤ (W k) (t2 a g)
    --> ⊢ ∀ s ∈ Icc 0 t, s ≤ (j + 1) • d → ∀ (k : ℕ) (a g : ℝ), g ≤ B → (mix s V V') (t2 a g) ≤ (W k) (t2 a g)
    intro s hs e k a g hg
    --> s : ℝ;  hs : s ∈ Icc 0 t;  e : s ≤ (j + 1) • d;  k : ℕ;  a g : ℝ;  hg : g ≤ B
    obtain ⟨u, hu, hut, huj, h1, h2⟩ : ∃ u ∈ Icc 0 1, u ≤ t ∧ u ≤ j • d ∧ u ≤ s ∧ s ≤ u + d :=
      ⟨min s (j • d), by have := nsmul_nonneg d0.le j; rw [succ_nsmul] at e; /-> e : s ≤ j • d + d;  this : 0 ≤ j • d  ⊢ min s (j • d) ∈ Icc 0 1 ∧ min s (j • d) ≤ t ∧ min s (j • d) ≤ j • d ∧ min s (j • d) ≤ s ∧ s ≤ min s (j • d) + d -/ grind⟩
    have G := hW.good (k + 1)
    --> G : Good M (W (k + 1))
    have f := h.floor.elim fun c hc => (((on_pt (mem_univ _)).smul hc.1.le).t2 a g).trans (hc.2 a g)
    --> f : 0 ≤ (fake M) (t2 a g)
    have r0 := hr.1
    --> r0 : 0 < r
    have x := H u hu a g hg
    --> x : (↑M.D + 2) * (mix u V V') (t2 a g) ≤ r * ((conv (mix u K K')) (hard M B (mix u V V'))) (t2 a g)
    grw [((hV.mix hV' hu).hard_le hB G (ih u ⟨hu.1, hut⟩ huj _)).conv_left (hK.mix hK' hu) a g,
      (le_add_of_nonneg_left f).trans ((R u hut).le k a g),
      mul_left_comm, mul_le_mul_iff_right₀ (by positivity)] at x
    --> x : (mix u V V') (t2 a g) ≤ r * (W k) (t2 a g)
    have y : V' (t2 a g) ≤ C * ((M.D + 2) * W k (t2 a g)) := by
      have : 0 ≤ conv (mix t K K') (ot M (W (k + 1))) (t2 a g) := (On.conv (hK.mix hK' ht) G.pos.ot).t2 a g
      grw [hC a g hg, ← hW.le, ← this, add_zero]
    simp only [mix_apply] at x ⊢
    --> x : (1 - u) * V (t2 a g) + u * V' (t2 a g) ≤ r * (W k) (t2 a g)
    --> ⊢ (1 - s) * V (t2 a g) + s * V' (t2 a g) ≤ (W k) (t2 a g)
    nlinarith [hV.pos.t2 a g, hV'.pos.t2 a g, (hW.good k).pos.t2 a g]

end

end GT.Ord

end

section -- DE.Bottom


/-! Geometric convergence to the trivial fixed point. -/

namespace GT.Ord
open DE NNReal Real Set MeasureTheory Filter Topology

noncomputable section

variable {M : Model} {V X ε O : Mes In}

/-- The derivative of a star at `V` in the direction `X`. -/
def dpw (D : ℕ) (V X : Mes In) : Op :=
  (D + 1 : ℝ) • (pw D (D + 2) V * slot false X) + (D + 2 : ℝ) • (pw (D + 1) (D + 1) V * slot true X)

open Polynomial in
theorem hasDerivAt_ot (V Y f) (τ : ℝ) : HasDerivAt (fun τ => ot M (V + τ • Y) f) (oo M (dpw M.D (V + τ • Y) Y) f) τ := by
  have e (p : Op[X]) : HasDerivAt (fun τ : ℝ => oo M (p.eval (τ • 1)) f) (oo M (p.derivative.eval (τ • 1)) f) τ := by
    induction p using Polynomial.induction_on' with
    --> q : Op[X]
    --> a : HasDerivAt (fun τ => ((oo M) (eval (τ • 1) p)) f) (((oo M) (eval (τ • 1) (derivative p))) f) τ
    --> b : HasDerivAt (fun τ => ((oo M) (eval (τ • 1) q)) f) (((oo M) (eval (τ • 1) (derivative q))) f) τ
    --> ⊢ HasDerivAt (fun τ => ((oo M) (eval (τ • 1) (p + q))) f) (((oo M) (eval (τ • 1) (derivative (p + q)))) f) τ
    | add p q a b => simpa using a.fun_add b
    | monomial n a =>
      --> n : ℕ;  a : Op
      --> ⊢ HasDerivAt (fun τ => ((oo M) (eval (τ • 1) ((monomial n) a))) f) (((oo M) (eval (τ • 1) (derivative ((monomial n) a)))) f) τ
      simpa [_root_.smul_pow, derivative_monomial, ← nsmul_eq_mul', -nsmul_eq_mul, nsmul_eq_mul (α := ℝ), mul_assoc, mul_left_comm]
        using ((hasDerivAt_pow n τ).congr_deriv (mul_comm ..)).mul_const (oo M a f)
  let p (s) : Op[X] := C (slot s V) + C (slot s Y) * .X
  convert e (p false ^ (M.D + 1) * p true ^ (M.D + 2)) using 1
  --> ⊢ (fun τ => (ot M (V + τ • Y)) f) = fun τ => ((oo M) (eval (τ • 1) (p false ^ (M.D + 1) * p true ^ (M.D + 2)))) f
  · simp [p, ot, pw_eq]
  --> ⊢ ((oo M) (dpw M.D (V + τ • Y) Y)) f = ((oo M) (eval (τ • 1) (derivative (p false ^ (M.D + 1) * p true ^ (M.D + 2))))) f
  · congr 2
    --> ⊢ dpw M.D (V + τ • Y) Y = eval (τ • 1) (derivative (p false ^ (M.D + 1) * p true ^ (M.D + 2)))
    simp [p, dpw, pw_eq, derivative_pow]
    simp [Algebra.smul_def, map_ofNat]; ring

theorem On.keeps_dpw (h : Pos V) (h' : Pos X) (D) : Keeps univ (dpw D V X) := by
  apply Keeps.add <;> exact .smul (.mul h.keeps_pw (h'.keeps _)) (by positivity)

/-- What an allowance `ε` on the inputs costs on the output. -/
def leak (M : Model) (ε : Mes In) : Mes In := oo M (dpw M.D (tv M + ε) ε)

theorem Good.allow (h : Good M V) (hM : M.Valid) (hε : Pos ε) {τ : ℝ} (h0 : 0 < τ) (h1 : τ ≤ 1) (a g) :
    ot M (V + τ • ε) (t2 a g) ≤ ot M V (t2 a g) + τ * leak M ε (t2 a g) := by
  have d := hasDerivAt_ot (M := M) V ε (t2 a g)
  --> d : ∀ (τ : ℝ), HasDerivAt (fun τ => (ot M (V + τ • ε)) (t2 a g)) (((oo M) (dpw M.D (V + τ • ε) ε)) (t2 a g)) τ
  obtain ⟨s, hs, e⟩ := exists_hasDerivAt_eq_slope _ _ h0 (HasDerivAt.continuousOn fun x _ => d x) fun x _ => d x
  --> s : ℝ;  hs : s ∈ Ioo 0 τ
  --> e : ((oo M) (dpw M.D (V + s • ε) ε)) (t2 a g) = ((ot M (V + τ • ε)) (t2 a g) - (ot M (V + 0 • ε)) (t2 a g)) / (τ - 0)
  have l {f : C(In, ℝ)} (h : V f ≤ tv M f) (hf : ∀ x, 0 ≤ f x) : (V + s • ε) f ≤ (tv M + ε) f :=
    add_le_add h (mul_le_of_le_one_left (hε f fun x _ => hf x) (hs.2.le.trans h1))
  have u : Up (bb M) (bb M) (V + s • ε) (tv M + ε) :=
    ⟨⟨fun g _ => l (h.e0 g).le (t0_nonneg g), fun g _ => l (h.e1 g).le (t1_nonneg g)⟩,
      fun a _ g _ => l (h.le hM a g) (t2_nonneg a g), h.pos.add (hε.smul hs.1.le), (bare_tv hM).pos.add hε⟩
  have k (m n b) : oo M (pw m n (V + s • ε) * slot b ε) (t2 a g) ≤ oo M (pw m n (tv M + ε) * slot b ε) (t2 a g) := by
    simp only [oo, outOp_apply, mul_comm _ (slot b ε), map_mul]
    --> ⊢ ((act ((slot b) ε) * act (pw m n (V + s • ε))) ((pull (outp (bb M) (ex (-bb M)))) (t2 a g))) (cty0, cty0) ≤ ((act ((slot b) ε) * act (pw m n (tv M + ε))) ((pull (outp (bb M) (ex (-bb M)))) (t2 a g))) (cty0, cty0)
    exact (hε.keeps b).mono (slots_le (fun _ => u) a g) _
  simp only [leak, dpw, map_add, map_smul, add_apply, smul_apply] at e ⊢
  --> e : (↑M.D + 1) • ((oo M) (pw M.D (M.D + 2) (V + s • ε) * (slot false) ε)) (t2 a g) + (↑M.D + 2) • ((oo M) (pw (M.D + 1) (M.D + 1) (V + s • ε) * (slot true) ε)) (t2 a g) = …
  --> ⊢ (ot M (V + τ • ε)) (t2 a g) ≤ (ot M V) (t2 a g) + τ * ((↑M.D + 1) • ((oo M) (pw M.D (M.D + 2) (tv M + ε) * (slot false) ε)) (t2 a g) + (↑M.D + 2) • ((oo M) (pw (M.D + 1) (M.D + 1) (tv M + ε) * (slot true) ε)) (t2 a g))
  grw [← k, ← k, e]
  --> ⊢ (ot M (V + τ • ε)) (t2 a g) ≤ (ot M V) (t2 a g) + τ * (((ot M (V + τ • ε)) (t2 a g) - (ot M (V + 0 • ε)) (t2 a g)) / (τ - 0))
  simp [field]

/-- The chord from the trivial law to `V` is mapped strictly inside itself, up to the allowance `ε`. -/
structure Drain (M : Model) (V ε O : Mes In) (κ : ℝ) : Prop extends M.Valid where
  κ_pos : 0 < κ
  κ_lt : κ < 1
  fits : Fits M (bb M) V
  pos : Pos ε
  chord : ∀ τ ∈ Icc 0 1, mix τ (ot M (tv M)) O ≼ ot M (mix τ (tv M) V)
  init : ∀ W, Run M (ker M M.start) W → ∀ k, O ≼ ot M (W k)
  cert : ∀ a ≤ bb M, ∀ g ≤ bb M,
    conv (ker M M.start) (ot M (tv M) - O + leak M ε) (t2 a g) < κ * (M.D + 2) * (tv M - V + ε) (t2 a g)

variable {κ : ℝ} (h : Drain M V ε O κ)
include h

theorem Drain.first {W} (hW : Run M (ker M M.start) W) (k) : ot M (tv M) - ot M (W k) ≼ ot M (tv M) - O + leak M ε :=
  fun a g => le_add_of_le_of_nonneg (sub_le_sub_left (h.init W hW k a g) _)
    (((((bare_tv h.1).pos.add h.pos).keeps_dpw h.pos _).pos _ _).t2 a g)

theorem Drain.le {W} (hW : Run M (ker M M.start) W) (k) : tv M (t2 (bb M) (bb M)) ≤ W k (t2 (bb M) (bb M)) := by
  have κ0 := h.κ_pos
  --> κ0 : 0 < κ
  let J (j : ℕ) := ∀ k, ot M (tv M) - ot M (W k) ≼ κ ^ j • (ot M (tv M) - O + leak M ε)
  have I (j) (H : J j) (k a) (ha : a ≤ bb M) (g) (hg : g ≤ bb M) :
      tv M (t2 a g) ≤ W k (t2 a g) + κ ^ j * κ * (tv M - V + ε) (t2 a g) := by
    have x := (H (k + 1)).conv_left (pos_ker h.1 M.start) a g
    --> x : ((conv (ker M M.start)) (ot M (tv M) - ot M (W (k + 1)))) (t2 a g) ≤ ((conv (ker M M.start)) (κ ^ j • (ot M (tv M) - O + leak M ε))) (t2 a g)
    grw [map_smul, smul_apply, h.cert a ha g hg, map_sub] at x
    --> x : ((conv (ker M M.start)) (ot M (tv M)) - (conv (ker M M.start)) (ot M (W (k + 1)))) (t2 a g) < κ ^ j • (κ * (↑M.D + 2) * (tv M - V + ε) (t2 a g))
    have y := hW.le k a g
    --> y : (fake M) (t2 a g) + ((conv (ker M M.start)) (ot M (W (k + 1)))) (t2 a g) ≤ (↑M.D + 2) * (W k) (t2 a g)
    simp only [fake, sub_apply, smul_apply, smul_eq_mul] at x y
    --> x : ((conv (ker M M.start)) (ot M (tv M))) (t2 a g) - ((conv (ker M M.start)) (ot M (W (k + 1)))) (t2 a g) < κ ^ j * …
    --> y : (↑M.D + 2) * (tv M) (t2 a g) - ((conv (ker M M.start)) (ot M (tv M))) (t2 a g) + … ≤ (↑M.D + 2) * (W k) (t2 a g)
    exact le_of_mul_le_mul_left (a := (M.D + 2 : ℝ)) (by linarith) (by positivity)
  have H (j) : J j := by
    induction j with
    --> ⊢ J 0
    | zero => simpa [J] using h.first hW
    | succ j ih =>
      --> ih : J j  ⊢ J (j + 1)
      intro k a g
      --> a g : ℝ
      --> ⊢ (ot M (tv M) - ot M (W k)) (t2 a g) ≤ (κ ^ (j + 1) • (ot M (tv M) - O + leak M ε)) (t2 a g)
      have τ0 := pow_pos κ0 (j + 1)
      --> τ0 : 0 < κ ^ (j + 1)
      have τ1 : κ ^ (j + 1) ≤ 1 := pow_le_one₀ κ0.le h.κ_lt.le
      have G := hW.good k
      --> G : Good M (W k)
      have F := Fits.mix ⟨⟨fun _ _ => le_rfl, fun _ _ => le_rfl⟩, (bare_tv h.1).pos⟩ h.fits ⟨τ0.le, τ1⟩
      --> F : Fits M (bb M) (mix (κ ^ (j + 1)) (tv M) V)
      have p := h.pos.smul τ0.le
      --> p : On univ (κ ^ (j + 1) • ε)
      have u : Up (bb M) (bb M) _ (W k + κ ^ (j + 1) • ε) :=
        ⟨⟨fun g hg => le_add_of_le_of_nonneg ((F.l0 g hg).trans (G.e0 g).ge) (p _ fun _ _ => t0_nonneg ..),
          fun g hg => le_add_of_le_of_nonneg ((F.l1 g hg).trans (G.e1 g).ge) (p _ fun _ _ => t1_nonneg ..)⟩,
          fun a ha g hg => by have := I j ih k a ha g hg; simp [mix, pow_succ] at this ⊢; linarith, F.pos, G.pos.add p⟩
      --> u : Up (bb M) (bb M) (mix (κ ^ (j + 1)) (tv M) V) (W k + κ ^ (j + 1) • ε)
      have := ((h.chord _ ⟨τ0.le, τ1⟩ a g).trans (slots_le (fun _ => u) a g _)).trans (G.allow h.1 h.pos τ0 τ1 a g)
      --> this : (mix (κ ^ (j + 1)) (ot M (tv M)) O) (t2 a g) ≤ (ot M (W k)) (t2 a g) + κ ^ (j + 1) * (leak M ε) (t2 a g)
      simp [mix] at this ⊢; /-> this : (1 - κ ^ (j + 1)) * (ot M (tv M)) (t2 a g) + κ ^ (j + 1) * O (t2 a g) ≤ …  ⊢ (ot M (tv M)) (t2 a g) ≤ κ ^ (j + 1) * ((ot M (tv M)) (t2 a g) - O (t2 a g)) + κ ^ (j + 1) * (leak M ε) (t2 a g) + (ot M (W k)) (t2 a g) -/ linarith
  simpa using ge_of_tendsto' ((((tendsto_pow_atTop_nhds_zero_of_lt_one κ0.le h.κ_lt).mul_const _).mul_const _).const_add _)
    fun j => I j (H j) k _ le_rfl _ le_rfl

theorem Drain.quiet : M.Quiet := by
  intro W hW
  --> W : ℕ → Measure Msg;  hW : M.Chain M.start M.start 0 W  ⊢ ∀ᵐ (x : Msg) ∂M.out (W 0), x.2.1 = x.2.2
  have R : Run M (ker M M.start) fun k => mes (W k) toIn := by simpa [mix] using run h.1 valid_start valid_start hW
  have N := nice h.1 (hW 0).1
  --> N : Nice (W 0)
  have e := h.le R 0
  --> e : (tv M) (t2 (bb M) (bb M)) ≤ (mes (W 0) toIn) (t2 (bb M) (bb M))
  rw [← (R.good 0).e2 h.1] at e
  --> e : (mes (W 0) toIn) (tg (bb M) (bb M)) ≤ (mes (W 0) toIn) (t2 (bb M) (bb M))
  replace e := e.antisymm' ((R.good 0).pos.mono fun _ _ => t2_le_tg ..)
  --> e : (mes (W 0) toIn) (t2 (bb M) (bb M)) = (mes (W 0) toIn) (tg (bb M) (bb M))
  rw [N.mes, N.mes, integral_eq_iff_of_ae_le (N.int (by fun_prop)) (N.int (by fun_prop))
    (.of_forall fun _ => t2_le_tg ..)] at e
  --> e : (fun x => (t2 (bb M) (bb M)) (toIn x)) =ᵐ[W 0] fun x => (tg (bb M) (bb M)) (toIn x)
  have : ∀ᵐ x ∂W 0, x.1 * x.2.2 = x.1 * x.2.1 := by
    filter_upwards [e, N.nn] with ⟨y, p, q⟩ e h
    --> y p q : ℝ;  e : (t2 (bb M) (bb M)) (toIn (y, p, q)) = (tg (bb M) (bb M)) (toIn (y, p, q))
    --> h : 0 ≤ (y, p, q)  ⊢ (y, p, q).1 * (y, p, q).2.2 = (y, p, q).1 * (y, p, q).2.1
    obtain ⟨a, b, c⟩ : 0 ≤ y ∧ 0 ≤ p ∧ 0 ≤ q := h
    have d : 1 + exp (bb M) * y ≠ 0 := by positivity
    simp [tg_eq, toIn, abs_of_nonneg, a, b, c, d, add_eq_zero_iff_of_nonneg b (b := exp (bb M) * (y * q)) (by positivity)] at e
    --> e : y * p - y * q = 0 ∨ p = 0 ∧ (y = 0 ∨ q = 0)
    grind
  refine (ae_map_iff (by fun_prop) (measurableSet_eq_fun (by fun_prop) (by fun_prop))).2 ?_
  --> ⊢ ∀ᵐ (x : DE.Star (M.D + 1) (M.D + 2)) ∂starLaw (W 0) (M.D + 1) (M.D + 2), (output M.δ x).2.1 = (output M.δ x).2.2
  filter_upwards [N.ae_star this, N.ae_star N.nn] with x e n
  --> x : DE.Star (M.D + 1) (M.D + 2)
  --> e : (∀ (i : Fin (M.D + 1)), (x.1 i).1 * (x.1 i).2.2 = (x.1 i).1 * (x.1 i).2.1) ∧ ∀ (i : Fin (M.D + 2)), (x.2 i).1 * (x.2 i).2.2 = (x.2 i).1 * (x.2 i).2.1
  --> n : (∀ (i : Fin (M.D + 1)), 0 ≤ x.1 i) ∧ ∀ (i : Fin (M.D + 2)), 0 ≤ x.2 i
  have s {m} {x : Fin m → Msg} (e : ∀ i, (x i).1 * (x i).2.2 = (x i).1 * (x i).2.1) (k) :
      es k x = (es k fun i => bare (x i).1) * ∏ i, (x i).2.1 := by
    simp only [es, e, Finset.sum_mul, ← Finset.prod_mul_distrib, bare, ite_mul, mul_one, one_mul]
  have p := zz_pos (-bb M) (st x)
  --> p : ∀ (j : Bool), 0 < ↑(zz (ex (-bb M)) (un (st x)) j)
  simp only [Bool.forall_bool, ← st_strip, ← Z_eq (strip_nonneg n), ← δ_eq h.1] at p
  --> p : 0 < Z0 M.δ (strip x) ∧ 0 < Z1 M.δ (strip x)
  refine (div_eq_div_iff p.1.ne' p.2.ne').2 ?_
  --> ⊢ Z0 M.δ x * Z1 M.δ (strip x) = Z1 M.δ x * Z0 M.δ (strip x)
  simp only [Z0, Z1, s e.1, s e.2, strip]; ring

theorem Drain.deriv : oo M (dpw M.D (tv M) (tv M - V + ε)) ≼ ot M (tv M) - O + leak M ε := by
  intro a g
  --> a g : ℝ  ⊢ ((oo M) (dpw M.D (tv M) (tv M - V + ε))) (t2 a g) ≤ (ot M (tv M) - O + leak M ε) (t2 a g)
  have d (X) := (hasDerivAt_ot (M := M) (tv M) X (t2 a g) 0).tendsto_slope_zero_right
  --> d : ∀ (X : Mes In), Tendsto (fun t => t⁻¹ • ((ot M (tv M + (0 + t) • X)) (t2 a g) - (ot M (tv M + 0 • X)) (t2 a g))) (𝓝[>] 0) (𝓝 (((oo M) (dpw M.D (tv M + 0 • X) X)) (t2 a g)))
  refine le_of_eq_of_le ?_ (le_of_tendsto ((d ε).sub (d (V - tv M))) ?_)
  --> ⊢ … = ((oo M) (dpw M.D (tv M + 0 • ε) ε)) (t2 a g) - ((oo M) (dpw M.D (tv M + 0 • (V - tv M)) (V - tv M))) (t2 a g)
  · simp [dpw, mul_add, mul_sub]; ring
  --> ⊢ ∀ᶠ (c : ℝ) in 𝓝[>] 0, c⁻¹ • ((ot M (tv M + (0 + c) • ε)) (t2 a g) - (ot M (tv M + 0 • ε)) (t2 a g)) - c⁻¹ • ((ot M (tv M + (0 + c) • (V - tv M))) (t2 a g) - (ot M (tv M + 0 • (V - tv M))) (t2 a g)) ≤ …
  filter_upwards [Ioc_mem_nhdsGT one_pos] with τ ⟨h0, h1⟩
  --> τ : ℝ;  h0 : 0 < τ;  h1 : τ ≤ 1
  --> ⊢ τ⁻¹ • ((ot M (tv M + (0 + τ) • ε)) (t2 a g) - (ot M (tv M + 0 • ε)) (t2 a g)) - τ⁻¹ • ((ot M (tv M + (0 + τ) • (V - tv M))) (t2 a g) - …) ≤ …
  have x := h.chord τ ⟨h0.le, h1⟩ a g
  --> x : (mix τ (ot M (tv M)) O) (t2 a g) ≤ (ot M (mix τ (tv M) V)) (t2 a g)
  have y := (good_tv h.1).allow h.1 h.pos h0 h1 a g
  --> y : (ot M (tv M + τ • ε)) (t2 a g) ≤ (ot M (tv M)) (t2 a g) + τ * (leak M ε) (t2 a g)
  rw [mix_apply, show mix τ (tv M) V = tv M + τ • (V - tv M) by unfold mix; module] at x
  --> x : (1 - τ) * (ot M (tv M)) (t2 a g) + τ * O (t2 a g) ≤ (ot M (tv M + τ • (V - tv M))) (t2 a g)
  rw [← smul_sub, inv_smul_le_iff_of_pos h0]
  --> ⊢ … - (ot M (tv M + 0 • ε)) (t2 a g) - … ≤ τ • …
  simp; /-> ⊢ (ot M (tv M + τ • ε)) (t2 a g) ≤ τ * ((ot M (tv M)) (t2 a g) - O (t2 a g) + (leak M ε) (t2 a g)) + (ot M (tv M + τ • (V - tv M))) (t2 a g) -/ linarith

theorem Drain.stable : M.Stable := by
  have κ0 := h.κ_pos
  --> κ0 : 0 < κ
  have R : Run M (ker M M.start) fun _ => tv M := ⟨fun _ => good_tv h.1, by simp [fake]⟩
  --> R : Run M (ker M M.start) fun x => tv M
  have Y0 := (h.first R 0).conv_left (pos_ker h.1 M.start)
  --> Y0 : (conv (ker M M.start)) (ot M (tv M) - ot M (tv M)) ≼ (conv (ker M M.start)) (ot M (tv M) - O + leak M ε)
  have D := h.deriv.conv_left (pos_ker h.1 M.start)
  --> D : (conv (ker M M.start)) ((oo M) (dpw M.D (tv M) (tv M - V + ε))) ≼ (conv (ker M M.start)) (ot M (tv M) - O + leak M ε)
  have C (g hg) := (div_lt_iff₀' (by positivity)).2 (h.cert g hg g hg)
  --> C : ∀ g ≤ bb M, ((conv (ker M M.start)) (ot M (tv M) - O + leak M ε)) (t2 g g) / (κ * (↑M.D + 2)) < (tv M - V + ε) (t2 g g)
  have mg : Marg (bb M) 0 (tv M - V + ε) :=
    ⟨fun g hg => add_nonneg (sub_nonneg.2 (h.fits.l0 g hg)) (h.pos _ fun _ _ => t0_nonneg ..),
      fun g hg => add_nonneg (sub_nonneg.2 (h.fits.l1 g hg)) (h.pos _ fun _ _ => t1_nonneg ..)⟩
  rw [sub_self, map_zero] at Y0
  --> Y0 : 0 ≼ (conv (ker M M.start)) (ot M (tv M) - O + leak M ε)
  generalize tv M - V + ε = X, conv _ (_ + leak M ε) = Y at Y0 D C mg
  --> X Y : Mes In;  Y0 : 0 ≼ Y;  D : (conv (ker M M.start)) ((oo M) (dpw M.D (tv M) X)) ≼ Y
  --> C : ∀ g ≤ bb M, Y (t2 g g) / (κ * (↑M.D + 2)) < X (t2 g g);  mg : Marg (bb M) 0 X
  have X0 (g hg) := (C g hg).trans_le' (div_nonneg (Y0 g g) (by positivity))
  --> X0 : ∀ g ≤ bb M, 0 < X (t2 g g)
  let x (X γ) := kern mulIn X (t2 0 0) (toIn (γ, 1, 1))
  let I (γ) := x X γ ⊔ x Y γ / (κ * (M.D + 2)) ⊔ (log γ - bb M)
  have e (g) : I (exp g) = X (t2 g g) ⊔ Y (t2 g g) / (κ * (M.D + 2)) ⊔ (g - bb M) := by simp [I, x, kern_shift]
  refine ⟨I, by simp only [I, x]; fun_prop (disch := grind), κ, h.κ_lt, fun γ hγ => ?_⟩
  --> γ : ℝ;  hγ : γ > 0
  --> ⊢ 0 < I γ ∧ (M.along fun x w => (↑M.D + 1) / (↑M.D + 2) * ∫ (x : DE.Star M.D (M.D + 2)), transfer I (w * γ) (Z0 M.δ x) (Z1 M.δ x) (Z1 M.δ x) 1 ∂starLaw M.triv M.D (M.D + 2) + ∫ (x : DE.Star (M.D + 1) (M.D + 1)), transfer I (w * γ) (Z0 M.δ x) (Z1 M.δ x) (Z1 M.δ (Prod.swap x)) 0 ∂starLaw M.triv (M.D + 1) (M.D + 1)) ≤ κ * I γ
  obtain ⟨g, rfl⟩ := range_exp.ge hγ
  --> g : ℝ;  hγ : rexp g > 0
  --> ⊢ 0 < I (rexp g) ∧ (M.along fun x w => (↑M.D + 1) / (↑M.D + 2) * ∫ (x : DE.Star M.D (M.D + 2)), transfer I (w * rexp g) (Z0 M.δ x) (Z1 M.δ x) (Z1 M.δ x) 1 ∂starLaw M.triv M.D (M.D + 2) + ∫ (x : DE.Star (M.D + 1) (M.D + 1)), transfer I (w * rexp g) (Z0 M.δ x) (Z1 M.δ x) (Z1 M.δ (Prod.swap x)) 0 ∂starLaw M.triv (M.D + 1) (M.D + 1)) ≤ κ * I (rexp g)
  clear_value I
  refine ⟨by grind, ?_⟩
  --> ⊢ (M.along fun x w => (↑M.D + 1) / (↑M.D + 2) * ∫ (x : DE.Star M.D (M.D + 2)), transfer I (w * rexp g) (Z0 M.δ x) (Z1 M.δ x) (Z1 M.δ x) 1 ∂starLaw M.triv M.D (M.D + 2) + ∫ (x : DE.Star (M.D + 1) (M.D + 1)), transfer I (w * rexp g) (Z0 M.δ x) (Z1 M.δ x) (Z1 M.δ (Prod.swap x)) 0 ∂starLaw M.triv (M.D + 1) (M.D + 1)) ≤ κ * I (rexp g)
  have T (m n s g) (u v : DE.Star m n → ℝ) (H : ∀ x, 0 ≤ x → un (st x) = st x →
      u x = dz (ex (-bb M)) (st x) s false ∧ v x = dz (ex (-bb M)) (st x) s true) :
      ∫ x, transfer I (exp g) (Z0 M.δ x) (Z1 M.δ x) (u x) (v x) ∂starLaw M.triv m n ∈
        Icc 0 (oo M (pw m n (tv M) * slot s X) (t2 g g)) := by
    have N := nice h.1 over_triv
    --> N : Nice M.triv
    rw [oo, outOp_apply, map_mul, mul_apply_eq_comp, tv, N.act_pw, act_slot]
    --> ⊢ … ∈ Icc 0 (∫ (x : DE.Star m n), ((kern (step s) X) ((pull (outp (bb M) (ex (-bb M)))) (t2 g g))) (st x) ∂starLaw M.triv m n)
    refine (fun h : ∀ᵐ x ∂_, _ ∧ _ => have a := eventually_and.1 h
      ⟨integral_nonneg_of_ae a.1, integral_mono_of_nonneg a.1 (N.int_star _) a.2⟩) ((ae_strip h.1).mono fun x ⟨x0, b⟩ => ?_)
    --> x : DE.Star m n;  x✝ : 0 ≤ x ∧ strip x = x;  x0 : 0 ≤ x;  b : strip x = x
    --> ⊢ 0 x ≤ (fun x => …) x ∧ (fun x => transfer I (rexp g) (Z0 M.δ x) (Z1 M.δ x) (u x) (v x)) x ≤ (fun x => …) x
    replace b : un (st x) = st x := by rw [← st_strip, b]
    obtain ⟨g', hg, r⟩ := exists_ratio (den'_pos _ g (st x) s) (den'_le (bb M) ..)
    --> g' : ℝ;  hg : g' ≤ bb M
    --> r : den' (ex (-bb M)) g (un (st x)) s = den (ex (-bb M)) g (un (st x)) * rexp g'
    have p := b ▸ den_pos (-bb M) g (st x)
    --> p : 0 < den (ex (-bb M)) g (st x)
    simp only [H x x0 b, δ_eq h.1, Z_eq x0, transfer]
    rw [kern_t2 X r (a' := g') (k := den (ex (-bb M)) g (st x)) (by rw [b] at r; /-> r : den' (ex (-bb M)) g (st x) s = den (ex (-bb M)) g (st x) * rexp g'  ⊢ ∀ (p q : ℝ), hm (den (ex (-bb M)) g (st x) * p) (den' (ex (-bb M)) g (st x) s * q) = den (ex (-bb M)) g (st x) * hm p (rexp g' * q) -/ simp [r, mul_assoc, hm_mul])]
    rw [b] at r ⊢
    --> r : den' (ex (-bb M)) g (st x) s = den (ex (-bb M)) g (st x) * rexp g'  ⊢ (long)
    rw [← den, ← den', (div_eq_iff p.ne').2 (r.trans (mul_comm ..)), show I (exp g') = X (t2 g' g') by grind]
    refine ⟨mul_nonneg (sq_nonneg _) (X0 g' hg).le, ?_⟩
    unfold hm
    grw [← mg.l0 g' hg, ← mg.l1 g' hg]
    simp [mul_comm (_ ^ 2), mul_assoc, p.ne', mul_sub, mul_div_assoc]
  refine (along_le h.1 ((M.D + 2 : ℝ)⁻¹ • kern mulIn (oo M (dpw M.D (tv M) X)) (t2 g g)) fun u => ?_).trans ?_
  --> u : ℝ
  --> ⊢ (↑M.D + 1) / (↑M.D + 2) * ∫ (x : DE.Star M.D (M.D + 2)), transfer I (rexp u * rexp g) (Z0 M.δ x) (Z1 M.δ x) (Z1 M.δ x) 1 ∂starLaw M.triv M.D (M.D + 2) + ∫ (x : DE.Star (M.D + 1) (M.D + 1)), transfer I (rexp u * rexp g) (Z0 M.δ x) (Z1 M.δ x) (Z1 M.δ (Prod.swap x)) 0 ∂starLaw M.triv (M.D + 1) (M.D + 1) ∈ Icc 0 (((↑M.D + 2)⁻¹ • (kern mulIn ((oo M) (dpw M.D (tv M) X))) (t2 g g)) (toIn (rexp u, 1, 1)))
  · obtain ⟨_, a⟩ := T M.D (M.D + 2) false (u + g) (Z1 M.δ) (fun _ => 1) fun x x0 b => by
      --> x : DE.Star M.D (M.D + 2);  x0 : 0 ≤ x;  b : un (st x) = st x
      --> ⊢ Z1 M.δ x = ↑(dz (ex (-bb M)) (st x) false false) ∧ 1 = ↑(dz (ex (-bb M)) (st x) false true)
      simp only [δ_eq h.1, Z_eq x0]; rw [← b]; /-> ⊢ ↑(zz (ex (-bb M)) (un (st x)) true) = ↑(dz (ex (-bb M)) (un (st x)) false false) ∧ 1 = ↑(dz (ex (-bb M)) (un (st x)) false true) -/ simp [zz, dz, wt, un]
    --> left✝ : 0 ≤ ∫ (x : DE.Star M.D (M.D + 2)), transfer I (rexp (u + g)) (Z0 M.δ x) (Z1 M.δ x) (Z1 M.δ x) 1 ∂starLaw M.triv M.D (M.D + 2)
    --> a : ∫ (x : DE.Star M.D (M.D + 2)), transfer I (rexp (u + g)) (Z0 M.δ x) (Z1 M.δ x) (Z1 M.δ x) 1 ∂starLaw M.triv M.D (M.D + 2) ≤ ((oo M) (pw M.D (M.D + 2) (tv M) * (slot false) X)) (t2 (u + g) (u + g))
    obtain ⟨_, b⟩ := T (M.D + 1) (M.D + 1) true (u + g) (Z1 M.δ ·.swap) (fun _ => 0) fun x x0 _ => by
      --> x : DE.Star (M.D + 1) (M.D + 1);  x0 : 0 ≤ x;  x✝ : un (st x) = st x
      --> ⊢ Z1 M.δ (Prod.swap x) = ↑(dz (ex (-bb M)) (st x) true false) ∧ 0 = ↑(dz (ex (-bb M)) (st x) true true)
      simp only [δ_eq h.1, Z_eq (x := x.swap) x0.symm]; /-> ⊢ ↑(zz (ex (-bb M)) (st (Prod.swap x)) true) = … ∧ … -/ simp [zz, dz, st, mul_comm]
    --> left✝ : 0 ≤ ∫ (x : DE.Star (M.D + 1) (M.D + 1)), transfer I (rexp (u + g)) (Z0 M.δ x) (Z1 M.δ x) (Z1 M.δ (Prod.swap x)) 0 ∂starLaw M.triv (M.D + 1) (M.D + 1)
    --> b : ∫ (x : DE.Star (M.D + 1) (M.D + 1)), transfer I (rexp (u + g)) (Z0 M.δ x) (Z1 M.δ x) (Z1 M.δ (Prod.swap x)) 0 ∂starLaw M.triv (M.D + 1) (M.D + 1) ≤ ((oo M) (pw (M.D + 1) (M.D + 1) (tv M) * (slot true) X)) (t2 (u + g) (u + g))
    rw [← exp_add]
    --> ⊢ (↑M.D + 1) / (↑M.D + 2) * ∫ (x : DE.Star M.D (M.D + 2)), transfer I (rexp (u + g)) (Z0 M.δ x) (Z1 M.δ x) (Z1 M.δ x) 1 ∂starLaw M.triv M.D (M.D + 2) + ∫ (x : DE.Star (M.D + 1) (M.D + 1)), transfer I (rexp (u + g)) (Z0 M.δ x) (Z1 M.δ x) (Z1 M.δ (Prod.swap x)) 0 ∂starLaw M.triv (M.D + 1) (M.D + 1) ∈ …
    refine ⟨by positivity, ?_⟩
    --> ⊢ … ≤ … (toIn (rexp u, 1, 1))
    grw [a, b]
    --> ⊢ (↑M.D + 1) / (↑M.D + 2) * ((oo M) (pw M.D (M.D + 2) (tv M) * (slot false) X)) (t2 (u + g) (u + g)) + ((oo M) (pw (M.D + 1) (M.D + 1) (tv M) * (slot true) X)) (t2 (u + g) (u + g)) ≤ …
    simp [kern_shift, dpw, add_comm g, field]
  --> ⊢ (ker M M.start) ((↑M.D + 2)⁻¹ • (kern mulIn ((oo M) (dpw M.D (tv M) X))) (t2 g g)) ≤ κ * I (rexp g)
  · grw [map_smul, ← conv_apply, D g g, e, ← le_sup_left, ← le_sup_right]
    --> ⊢ (↑M.D + 2)⁻¹ • Y (t2 g g) ≤ κ * (Y (t2 g g) / (κ * (↑M.D + 2)))
    simp [field]

end

end GT.Ord

end

section -- Cut.Perm


/-! Directed fixed points: for a random permutation `π` and any `D`, some `x ∘ π` is close to `D x`. -/

namespace GT.Cut
open Finset Filter Equiv
open scoped BigOperators

noncomputable section

variable {α : Type} [DecidableEq α] {m : ℕ} {θ p C : ℝ}

def ham (x y : Fin m → α) : ℝ := ∑ i, if x i = y i then 0 else 1

theorem ham_comm (x y : Fin m → α) : ham x y = ham y x := by simp only [ham, eq_comm]

theorem mgf_perm (h0 : 0 ≤ θ) (h1 : θ * 2 ≤ 1) (f : Perm (Fin m) → ℝ)
    (hf : ∀ π ρ, |f π - f ρ| ≤ θ * ham π ρ) : 𝔼 π, (f π).exp ≤ (𝔼 π, f π + m * (θ * 2) ^ 2).exp := by
  induction m with
  --> f : Perm (Fin 0) → ℝ;  hf : ∀ (π ρ : Perm (Fin 0)), |f π - f ρ| ≤ θ * ham ⇑π ⇑ρ
  --> ⊢ 𝔼 π, Real.exp (f π) ≤ Real.exp (𝔼 π, f π + ↑0 * (θ * 2) ^ 2)
  | zero => simp
  | succ m ih => ?_
  --> ih : ∀ (f : Perm (Fin m) → ℝ), (∀ (π ρ : Perm (Fin m)), |f π - f ρ| ≤ θ * ham ⇑π ⇑ρ) → 𝔼 π, Real.exp (f π) ≤ Real.exp (𝔼 π, f π + ↑m * (θ * 2) ^ 2)
  --> f : Perm (Fin (m + 1)) → ℝ;  hf : ∀ (π ρ : Perm (Fin (m + 1))), |f π - f ρ| ≤ θ * ham ⇑π ⇑ρ
  --> ⊢ 𝔼 π, Real.exp (f π) ≤ Real.exp (𝔼 π, f π + ↑(m + 1) * (θ * 2) ^ 2)
  have e (f : Perm (Fin (m + 1)) → ℝ) : 𝔼 π, f π = 𝔼 a, 𝔼 π, f (Perm.decomposeFin.symm (a, π)) :=
    (Fintype.expect_equiv Perm.decomposeFin.symm _ _ fun _ => rfl).symm.trans (expect_product univ univ _)
  let g (a) := 𝔼 π, f (Perm.decomposeFin.symm (a, π))
  have h2 (a) : |g a - g 0| ≤ θ * 2 := by
    rw [← expect_sub_distrib]
    --> ⊢ |𝔼 i, (f (Perm.decomposeFin.symm (a, i)) - f (Perm.decomposeFin.symm (0, i)))| ≤ θ * 2
    refine (abs_expect_le ..).trans (expect_le univ_nonempty fun π _ => (hf ..).trans ?_)
    --> π : Perm (Fin m);  x✝ : π ∈ univ
    --> ⊢ θ * ham ⇑(Perm.decomposeFin.symm (a, π)) ⇑(Perm.decomposeFin.symm (0, π)) ≤ θ * 2
    rw [ham, Fin.sum_univ_succ, ← one_add_one_eq_two]
    --> ⊢ θ * ((if (Perm.decomposeFin.symm (a, π)) 0 = (Perm.decomposeFin.symm (0, π)) 0 then 0 else 1) + ∑ i, if (Perm.decomposeFin.symm (a, π)) i.succ = (Perm.decomposeFin.symm (0, π)) i.succ then 0 else 1) ≤ θ * (1 + 1)
    gcongr
    --> ⊢ (if (Perm.decomposeFin.symm (a, π)) 0 = (Perm.decomposeFin.symm (0, π)) 0 then 0 else 1) ≤ 1
    · exact ite_le_one zero_le_one le_rfl
    --> ⊢ (∑ i, if (Perm.decomposeFin.symm (a, π)) i.succ = (Perm.decomposeFin.symm (0, π)) i.succ then 0 else 1) ≤ 1
    simp only [← ite_not _ (1 : ℝ) 0, sum_boole, Nat.cast_le_one, card_le_one, mem_filter_univ,
      Perm.decomposeFin_symm_apply_succ, swap_self, refl_apply, ← ne_eq, swap_apply_ne_self_iff,
      Fin.succ_ne_zero, false_or]
    --> ⊢ ∀ (a_1 : Fin m), 0 ≠ a ∧ (π a_1).succ = a → ∀ (b : Fin m), 0 ≠ a ∧ (π b).succ = a → a_1 = b
    exact fun _ h _ h' => π.injective (Fin.succ_inj.1 (h.2.trans h'.2.symm))
  rw [e, e]
  --> ⊢ 𝔼 a, 𝔼 π, Real.exp (f (Perm.decomposeFin.symm (a, π))) ≤ Real.exp (𝔼 a, 𝔼 π, f (Perm.decomposeFin.symm (a, π)) + ↑(m + 1) * (θ * 2) ^ 2)
  trans 𝔼 a, (g 0 + m * (θ * 2) ^ 2).exp * ((θ * 2) ^ 2 + (g a - g 0) + 1)
  --> ⊢ … ≤ 𝔼 a, Real.exp (g 0 + ↑m * (θ * 2) ^ 2) * ((θ * 2) ^ 2 + (g a - g 0) + 1)
  · refine expect_le_expect fun a _ =>
      (ih _ fun π ρ => (hf ..).trans_eq (by simp [ham, Fin.sum_univ_succ])).trans ?_
    --> a : Fin m.succ;  x✝ : a ∈ univ
    --> ⊢ Real.exp (𝔼 π, f (Perm.decomposeFin.symm (a, π)) + ↑m * (θ * 2) ^ 2) ≤ …
    have := le_of_abs_le (Real.abs_exp_sub_one_sub_id_le ((h2 a).trans h1))
    --> this : Real.exp (g a - g 0) - 1 - (g a - g 0) ≤ (g a - g 0) ^ 2
    grw [← sq_abs, h2, sub_le_iff_le_add, sub_le_iff_le_add] at this
    --> this : Real.exp (g a - g 0) ≤ (θ * 2) ^ 2 + (g a - g 0) + 1
    grw [← this, ← Real.exp_add, add_right_comm, add_sub_cancel]
  --> ⊢ 𝔼 a, Real.exp (g 0 + ↑m * (θ * 2) ^ 2) * ((θ * 2) ^ 2 + (g a - g 0) + 1) ≤ …
  simp only [← mul_expect, expect_add_distrib, expect_sub_distrib, Fintype.expect_const]
  --> ⊢ Real.exp (g 0 + ↑m * (θ * 2) ^ 2) * ((θ * 2) ^ 2 + (𝔼 i, g i - g 0) + 1) ≤ …
  grw [Real.add_one_le_exp, ← Real.exp_add, Real.exp_le_exp, Nat.cast_succ]
  --> ⊢ g 0 + ↑m * (θ * 2) ^ 2 + ((θ * 2) ^ 2 + (𝔼 i, g i - g 0)) ≤ … + (↑m + 1) * (θ * 2) ^ 2
  exact le_of_eq (by ring)

/-- The chance that `x` is shuffled into `y`. -/
def hit (x y : Fin m → α) : ℝ := 𝔼 π : Perm (Fin m), if x ∘ π = y then 1 else 0

theorem hit_nonneg (x y : Fin m → α) : 0 ≤ hit x y := expect_nonneg fun _ _ => by positivity

theorem hit_comp (x y : Fin m → α) (ρ : Perm (Fin m)) : hit x y = hit x (y ∘ ρ) :=
  Fintype.expect_equiv (.mulRight ρ) _ _ fun π => if_congr ρ.surjective.right_cancellable.symm rfl rfl

theorem hit_le (x y : Fin m → α) : hit x y ≤ hit x x := by
  by_cases! h : ∃ ρ : Perm (Fin m), x ∘ ρ = y
  --> h : ∃ ρ, x ∘ ⇑ρ = y
  · exact h.elim fun ρ h => h ▸ (hit_comp ..).ge
  --> h : ∀ (ρ : Perm (Fin m)), x ∘ ⇑ρ ≠ y
  · exact (hit_nonneg x x).trans' (by simp [hit, h])

variable [Fintype α]

theorem sum_hit (w : (Fin m → α) → ℝ) (hw : ∀ x (π : Perm (Fin m)), w (x ∘ π) = w x) (y) :
    ∑ x, w x * hit x y = w y := by
  simp only [hit, mul_expect, ← expect_sum_comm, ← eq_comp_symm, mul_boole, Fintype.sum_ite_eq', hw,
    Fintype.expect_const]

variable [Nonempty α]

theorem sum_hit_self : ∑ x : Fin m → α, hit x x ≤ (m + 1) ^ Fintype.card α := by
  let τ (x : Fin m → α) (a) : Fin (m + 1) :=
    ⟨Fintype.card {i // x i = a}, (Fintype.card_subtype_le _).trans_lt (by simp)⟩
  trans ∑ x, ∑ t, 1 * hit x (τ.invFun t)
  --> ⊢ ∑ x, hit x x ≤ ∑ x, ∑ t, 1 * hit x (Function.invFun τ t)
  · refine sum_le_sum fun x _ => le_of_eq_of_le ?_
      (single_le_sum (fun t _ => mul_nonneg zero_le_one (hit_nonneg x (τ.invFun t))) (mem_univ (τ x)))
    --> x : Fin m → α;  x✝ : x ∈ univ  ⊢ hit x x = 1 * hit x (Function.invFun τ (τ x))
    rw [one_mul]
    --> ⊢ hit x x = hit x (Function.invFun τ (τ x))
    exact (hit_comp ..).trans <| congrArg _ <| funext <| ofFiberEquiv_map fun a =>
      Fintype.equivOfCardEq (congrArg Fin.val (congrFun (Function.apply_invFun_apply (f := τ) (a := x)) a))
  --> ⊢ ∑ x, ∑ t, 1 * hit x (Function.invFun τ t) ≤ (↑m + 1) ^ Fintype.card α
  rw [sum_comm]
  --> ⊢ ∑ y, ∑ x, 1 * hit x (Function.invFun τ y) ≤ (↑m + 1) ^ Fintype.card α
  simp only [sum_hit (fun _ : Fin m → α => 1) fun _ _ => rfl]
  --> ⊢ ∑ x, 1 ≤ (↑m + 1) ^ Fintype.card α
  simp

theorem second_moment {w ψ : (Fin m → α) → ℝ} {g : Perm (Fin m) → ℝ} (h0 : ∀ x, 0 ≤ w x) (h1 : ∑ x, w x = 1)
    (hw : ∀ x (π : Perm (Fin m)), w (x ∘ π) = w x) (D : (Fin m → α) → Perm (Fin m)) (hψ : ∀ x, 0 ≤ ψ x)
    (h : ∀ x (π : Perm (Fin m)), x ∘ π = x ∘ D x → ψ x ≤ g π) :
    (∑ x, w x * ψ x) ^ 2 ≤ (m + 1) ^ Fintype.card (α × α) * 𝔼 π, g π ^ 2 := by
  refine le_trans (pow_le_pow_left₀ (sum_nonneg fun x _ => mul_nonneg (h0 x) (hψ x)) ?_ 2) <|
    (expect_mul_sq_le_sq_mul_sq univ (fun π : Perm _ => ∑ x, if x ∘ π = x ∘ D x then 1 else 0) g).trans <|
    mul_le_mul_of_nonneg_right ?_ (expect_nonneg fun _ _ => sq_nonneg _)
  --> ⊢ ∑ i, w i * ψ i ≤ 𝔼 i, (∑ x, if x ∘ ⇑i = x ∘ ⇑(D x) then 1 else 0) * g i
  · simp only [sum_mul, expect_sum_comm]
    --> ⊢ ∑ i, w i * ψ i ≤ ∑ j, 𝔼 i, (if j ∘ ⇑i = j ∘ ⇑(D j) then 1 else 0) * g i
    refine sum_le_sum fun x _ => ?_
    --> x : Fin m → α;  x✝ : x ∈ univ  ⊢ w x * ψ x ≤ 𝔼 i, (if x ∘ ⇑i = x ∘ ⇑(D x) then 1 else 0) * g i
    have (y : Fin m → α) : hit y x ≤ hit x x := (hit_le x y).trans_eq' <|
      Fintype.expect_equiv (.inv _) _ _ fun π => if_congr ((eq_comp_symm ..).symm.trans eq_comm) rfl rfl
    have := hψ x
    --> this : 0 ≤ ψ x
    grw [← sum_hit w hw, sum_le_sum fun y _ => mul_le_mul_of_nonneg_left (‹∀ y, hit y x ≤ _› y) (h0 y),
      ← sum_mul, h1, one_mul, hit_comp x x (D x), hit, expect_mul]
    --> ⊢ 𝔼 i, (if x ∘ ⇑i = x ∘ ⇑(D x) then 1 else 0) * ψ x ≤ 𝔼 i, (if x ∘ ⇑i = x ∘ ⇑(D x) then 1 else 0) * g i
    refine expect_le_expect fun π _ => ?_
    --> π : Perm (Fin m);  x✝ : π ∈ univ
    --> ⊢ (if x ∘ ⇑π = x ∘ ⇑(D x) then 1 else 0) * ψ x ≤ (if x ∘ ⇑π = x ∘ ⇑(D x) then 1 else 0) * g π
    split_ifs <;> simp [*]
  --> ⊢ 𝔼 i, (∑ x, if x ∘ ⇑i = x ∘ ⇑(D x) then 1 else 0) ^ 2 ≤ (↑m + 1) ^ Fintype.card (α × α)
  grw [← sum_hit_self, ← (arrowProdEquivProdArrow ..).symm.sum_comp]
  --> ⊢ … ≤ ∑ i, hit ((arrowProdEquivProdArrow (Fin m) (fun i => α) fun i => α).symm i) ((arrowProdEquivProdArrow (Fin m) (fun i => α) fun i => α).symm i)
  simp only [sq, sum_mul_sum, expect_sum_comm, Fintype.sum_prod_type, ite_zero_mul_ite_zero, mul_one]
  --> ⊢ (∑ x, ∑ j, 𝔼 i, if x ∘ ⇑i = x ∘ ⇑(D x) ∧ j ∘ ⇑i = j ∘ ⇑(D j) then 1 else 0) ≤ ∑ x, ∑ y, hit (… (x, y)) (… (x, y))
  refine sum_le_sum fun x _ => sum_le_sum fun y _ => le_of_eq_of_le
    (expect_congr rfl fun π _ => if_congr ?_ rfl rfl) (hit_le _ fun i => (x (D x i), y (D y i)))
  --> x : Fin m → α;  x✝² : x ∈ univ;  y : Fin m → α;  x✝¹ : y ∈ univ;  π : Perm (Fin m);  x✝ : π ∈ univ
  --> ⊢ x ∘ ⇑π = x ∘ ⇑(D x) ∧ y ∘ ⇑π = y ∘ ⇑(D y) ↔ … (x, y) ∘ ⇑π = fun i => (x ((D x) i), y ((D y) i))
  simp [funext_iff, forall_and]

def surplus (p : ℝ) (x : Fin m → Bool) : ℝ := ∑ i, ((x i).toNat - p)

theorem surplus_cons (b) (x : Fin m → Bool) : surplus p (Fin.cons b x) = b.toNat - p + surplus p x :=
  Fin.sum_univ_succ _

theorem exists_sort (p : ℝ) (x y : Fin m → Bool) :
    ∃ ρ : Perm (Fin m), ham (x ∘ ρ) y ≤ |surplus p x - surplus p y| := by
  refine ⟨Tuple.sort x * (Tuple.sort y).symm, ?_⟩
  --> ⊢ ham (x ∘ ⇑(Tuple.sort x * Equiv.symm (Tuple.sort y))) y ≤ |surplus p x - surplus p y|
  have hx := Tuple.monotone_sort x
  --> hx : Monotone (x ∘ ⇑(Tuple.sort x))
  have hy := Tuple.monotone_sort y
  --> hy : Monotone (y ∘ ⇑(Tuple.sort y))
  have h (x : Fin m → Bool) : surplus p x = surplus p (x ∘ Tuple.sort x) := (Equiv.sum_comp ..).symm
  refine le_of_eq_of_le (b := ham (x ∘ Tuple.sort x) (y ∘ Tuple.sort y))
    ((Equiv.sum_comp (Tuple.sort y) _).symm.trans (by simp [ham])) ?_
  --> ⊢ ham (x ∘ ⇑(Tuple.sort x)) (y ∘ ⇑(Tuple.sort y)) ≤ |surplus p x - surplus p y|
  rw [h x, h y]
  --> ⊢ … ≤ |surplus p (x ∘ ⇑(Tuple.sort x)) - surplus p (y ∘ ⇑(Tuple.sort y))|
  generalize x ∘ Tuple.sort x = x, y ∘ Tuple.sort y = y at hx hy ⊢
  --> hx : Monotone x;  hy : Monotone y  ⊢ ham x y ≤ |surplus p x - surplus p y|
  wlog! H : ∀ i, y i ≤ x i generalizing x y
  --> this : ∀ (x y : Fin m → Bool), Monotone x → Monotone y → (∀ (i : Fin m), y i ≤ x i) → ham x y ≤ |surplus p x - surplus p y|
  --> H : ∃ i, x i < y i
  · rw [ham_comm, abs_sub_comm]
    --> ⊢ ham y x ≤ |surplus p y - surplus p x|
    obtain ⟨i, hi⟩ := H
    --> i : Fin m;  hi : x i < y i
    rw [Bool.lt_iff] at hi
    --> hi : x i = false ∧ y i = true
    exact this y x hy hx fun j => (le_total i j).elim (fun h => (hi.2 ▸ hy h).trans' le_top)
      fun h => (hi.1 ▸ hx h).trans bot_le
  --> H : ∀ (i : Fin m), y i ≤ x i
  grw [← le_abs_self, surplus, surplus, ← sum_sub_distrib]
  --> ⊢ ham x y ≤ ∑ x_1, (↑(x x_1).toNat - p - (↑(y x_1).toNat - p))
  refine sum_le_sum fun i _ => ?_
  --> i : Fin m;  x✝ : i ∈ univ  ⊢ (if x i = y i then 0 else 1) ≤ ↑(x i).toNat - p - (↑(y i).toNat - p)
  have := H i
  --> this : y i ≤ x i
  revert this
  --> ⊢ y i ≤ x i → (if x i = y i then 0 else 1) ≤ ↑(x i).toNat - p - (↑(y i).toNat - p)
  cases x i <;> cases y i <;> simp

def coin (p : ℝ) (f : Bool → ℝ) : ℝ := ∑ b, (bif b then p else 1 - p) * f b

theorem lin_coin (hp : p ∈ Set.Icc 0 1) : Lin (coin p) :=
  lin_sum univ (bif · then p else 1 - p) (Bool.rec (sub_nonneg.2 hp.2) hp.1) fun _ => rfl

theorem iid_coin (p a b c : ℝ) (m : ℕ) :
    iid (coin p) m (fun x => b * (a + surplus p x) ^ 2 + c) = b * (a ^ 2 + m * (p * (1 - p))) + c := by
  induction m generalizing a with
  --> ⊢ (iid (coin p) 0 fun x => b * (a + surplus p x) ^ 2 + c) = b * (a ^ 2 + ↑0 * (p * (1 - p))) + c
  | zero => simp [iid, surplus]
  | succ m ih =>
    --> ih : ∀ (a : ℝ), (iid (coin p) m fun x => b * (a + surplus p x) ^ 2 + c) = b * (a ^ 2 + ↑m * (p * (1 - p))) + c
    --> ⊢ (iid (coin p) (m + 1) fun x => b * (a + surplus p x) ^ 2 + c) = b * (a ^ 2 + ↑(m + 1) * (p * (1 - p))) + c
    simp only [iid, surplus_cons, ← add_assoc, ih]
    --> ⊢ (coin p fun a_1 => b * ((a + (↑a_1.toNat - p)) ^ 2 + ↑m * (p * (1 - p))) + c) = …
    simp [coin]
    --> ⊢ p * (b * ((a + (1 - p)) ^ 2 + ↑m * (p * (1 - p))) + c) + (1 - p) * (b * ((a + -p) ^ 2 + ↑m * (p * (1 - p))) + c) = b * (a ^ 2 + (↑m + 1) * (p * (1 - p))) + c
    ring

theorem exists_batch (hp : p ∈ Set.Icc 0 1) (hC : 0 < C) (h0 : 0 < θ) (h1 : θ * 2 ≤ 1) :
    ∀ᶠ m in atTop, ∀ (f : Perm (Fin m) → ℝ) (φ : (Fin m → Bool) → ℝ),
      (∀ x, ∃ b, ∀ π, f π + C * θ * surplus p b ^ 2 ≤ φ x + C * ham (x ∘ π) b) →
        𝔼 π, f π ≤ iid (coin p) m φ + m * (7 * C * θ) := by
  filter_upwards [tendsto_natCast_atTop_atTop.eventually_ge_atTop (θ⁻¹ / θ), eventually_ge_atTop 1,
    (tendsto_atTop_add_const_right _ 1 tendsto_natCast_atTop_atTop).eventually
      (Real.isLittleO_log_id_atTop.def (c := θ ^ 2 / 8) (by positivity))] with m m1 m2 m3 f φ H
  --> m : ℕ;  m1 : θ⁻¹ / θ ≤ ↑m;  m2 : 1 ≤ m;  m3 : ‖Real.log (↑m + 1)‖ ≤ θ ^ 2 / 8 * ‖id (↑m + 1)‖
  --> f : Perm (Fin m) → ℝ;  φ : (Fin m → Bool) → ℝ
  --> H : ∀ (x : Fin m → Bool), ∃ b, ∀ (π : Perm (Fin m)), f π + C * θ * surplus p b ^ 2 ≤ φ x + C * ham (x ∘ ⇑π) b
  choose b H using H
  --> b : (Fin m → Bool) → Fin m → Bool
  --> H : ∀ (x : Fin m → Bool) (π : Perm (Fin m)), f π + C * θ * surplus p (b x) ^ 2 ≤ φ x + C * ham (x ∘ ⇑π) (b x)
  choose D hD using fun x => exists_sort p x (b x)
  --> D : (Fin m → Bool) → Perm (Fin m)
  --> hD : ∀ (x : Fin m → Bool), ham (x ∘ ⇑(D x)) (b x) ≤ |surplus p x - surplus p (b x)|
  let F (π : Perm (Fin m)) (x) := φ x / C - θ * surplus p (b x) ^ 2 + ham (x ∘ π) (b x)
  choose y hy using fun π => Finite.exists_min (F π)
  --> y : Perm (Fin m) → Fin m → Bool;  hy : ∀ (π : Perm (Fin m)) (x : Fin m → Bool), F π (y π) ≤ F π x
  have lip (π ρ) : F π (y π) - F ρ (y ρ) ≤ ham π ρ := by
    grw [hy π (y ρ), add_sub_add_left_eq_sub, ham, ham, ← sum_sub_distrib]
    --> ⊢ ∑ x, ((if (y ρ ∘ ⇑π) x = b (y ρ) x then 0 else 1) - if (y ρ ∘ ⇑ρ) x = b (y ρ) x then 0 else 1) ≤ ham ⇑π ⇑ρ
    refine sum_le_sum fun i _ => ?_
    --> i : Fin m;  x✝ : i ∈ univ
    --> ⊢ ((if (y ρ ∘ ⇑π) i = b (y ρ) i then 0 else 1) - if (y ρ ∘ ⇑ρ) i = b (y ρ) i then 0 else 1) ≤ if π i = ρ i then 0 else 1
    by_cases h : π i = ρ i
    --> h : π i = ρ i
    · simp [h]
    --> h : ¬π i = ρ i
    · split_ifs <;> norm_num
  have mgf := mgf_perm h0.le h1 (fun π => -θ * F π (y π)) fun π ρ => mul_sub (-θ) _ _ ▸
    bd_mul (by rw [abs_neg, abs_of_pos h0]) (abs_sub_le_iff.2 ⟨lip .., ham_comm π ρ ▸ lip ..⟩)
  --> mgf : 𝔼 π, Real.exp (-θ * F π (y π)) ≤ Real.exp (𝔼 π, -θ * F π (y π) + ↑m * (θ * 2) ^ 2)
  let w (x : Fin m → Bool) := ∏ i, bif x i then p else 1 - p
  have e (f) : iid (coin p) m f = ∑ x, w x * f x := iid_eq (x := id) (fun _ => rfl) f
  have w0 (x) : 0 ≤ w x := prod_nonneg fun i _ => (x i).rec (sub_nonneg.2 hp.2) hp.1
  have w1 : ∑ x, w x = 1 := by simpa [e] using iid_coin p 0 0 1 m
  let ψ (x) := φ x / C + (θ * (0 + surplus p x) ^ 2 + θ⁻¹)
  have := second_moment (ψ := fun x => (-θ / 2 * ψ x).exp) (g := fun π => (-θ * F π (y π) / 2).exp) w0 w1
    (fun x π => Equiv.prod_comp π fun i => bif x i then p else 1 - p) D (fun _ => Real.exp_nonneg _) fun x π h => by
      --> x : Fin m → Bool;  π : Perm (Fin m);  h : x ∘ ⇑π = x ∘ ⇑(D x)
      --> ⊢ Real.exp (-θ / 2 * ψ x) ≤ Real.exp (-θ * F π (y π) / 2)
      have (a : ℝ) : θ * |a| ≤ θ ^ 2 * a ^ 2 + 1 / 2 := by
        linear_combination sq_nonneg (θ * |a| - 1 / 2) + θ ^ 2 * sq_abs a
      rw [Real.exp_le_exp]
      --> ⊢ -θ / 2 * ψ x ≤ -θ * F π (y π) / 2
      linear_combination (θ * (hy π x + congrArg (ham · (b x)) h + hD x + abs_sub (surplus p x) (surplus p (b x))) +
        this (surplus p x) + this (surplus p (b x)) - mul_inv_cancel₀ h0.ne') / 2
  --> this : (∑ x, w x * Real.exp (-θ / 2 * ψ x)) ^ 2 ≤ (↑m + 1) ^ Fintype.card (Bool × Bool) * 𝔼 π, Real.exp (-θ * F π (y π) / 2) ^ 2
  have jensen := convexOn_exp.map_sum_le (p := fun x => -θ / 2 * ψ x) (fun x _ => w0 x) w1 fun _ _ => trivial
  --> jensen : Real.exp (∑ i, w i • (-θ / 2 * ψ i)) ≤ ∑ i, w i • Real.exp (-θ / 2 * ψ i)
  simp only [smul_eq_mul, mul_left_comm _ (-θ / 2), ← mul_sum, Real.exp_half,
    Real.sq_sqrt (Real.exp_nonneg _)] at jensen this
  --> jensen : Real.exp (-θ / 2 * ∑ i, w i * ψ i) ≤ ∑ x, w x * Real.exp (-θ / 2 * ψ x)
  --> this : … ≤ … * 𝔼 i, Real.exp (-θ * F i (y i))
  grw [← jensen, mgf, ← Real.exp_log (x := m + 1) (by positivity), ← Real.exp_nat_mul, ← Real.exp_nat_mul,
    ← Real.exp_add, Real.exp_le_exp, show Fintype.card _ = 4 from rfl] at this
  --> this : ↑2 * (-θ / 2 * ∑ i, w i * ψ i) ≤ ↑4 * Real.log (↑m + 1) + (𝔼 π, -θ * F π (y π) + ↑m * (θ * 2) ^ 2)
  have h2 : ∑ x, w x * ψ x = iid (coin p) m φ / C + (θ * (0 ^ 2 + m * (p * (1 - p))) + θ⁻¹) := by
    simp only [← iid_coin, e, sum_div, ← sum_add_distrib, mul_div_assoc, ← mul_add, ψ]
  have h3 : 𝔼 π, f π ≤ 𝔼 π, C * F π (y π) := expect_le_expect fun π _ => by
    --> π : Perm (Fin m);  x✝ : π ∈ univ  ⊢ f π ≤ C * F π (y π)
    linear_combination H (y π) π - mul_div_cancel₀ (φ (y π)) hC.ne'
  rw [← mul_expect] at this h3
  --> this : ↑2 * (-θ / 2 * ∑ i, w i * ψ i) ≤ ↑4 * Real.log (↑m + 1) + (-θ * 𝔼 i, F i (y i) + ↑m * (θ * 2) ^ 2)
  --> h3 : 𝔼 π, f π ≤ C * 𝔼 i, F i (y i)
  grw [← Real.le_norm_self, id, Real.norm_of_nonneg (by positivity)] at m3
  --> m3 : Real.log (↑m + 1) ≤ θ ^ 2 / 8 * (↑m + 1)
  rify at m2 this
  --> this : 2 * (-θ / 2 * ∑ i, w i * ψ i) ≤ 4 * Real.log (↑m + 1) + (-θ * 𝔼 i, F i (y i) + ↑m * (θ * 2) ^ 2)
  --> m2 : 1 ≤ ↑m
  have h4 : 𝔼 π, F π (y π) ≤ ∑ x, w x * ψ x + 5 * θ * m :=
    le_of_mul_le_mul_left (by linear_combination this + 4 * m3 + θ ^ 2 / 2 * m2) h0
  linear_combination h3 + mul_div_cancel₀ (iid (coin p) m φ) hC.ne' +
    C * (h4 + h2 + (div_le_iff₀ h0).1 m1 + θ * m * (hp.2 + sq_nonneg p))

end

end GT.Cut

end

section -- Gen2.Mc.Defs



/-! The family of channels, and what the Monte Carlo run shows about it. See notes/helper7.md. -/

section
variable (H : McFacts)
include H
theorem McFacts.rate : type_of% H.1 := H.1
theorem McFacts.cuts : type_of% H.2.1 := H.2.1
theorem McFacts.atoms : type_of% H.2.2.1 := H.2.2.1
theorem McFacts.times : type_of% H.2.2.2.1 := H.2.2.2.1
theorem McFacts.lattice : type_of% H.2.2.2.2.1 := H.2.2.2.2.1
theorem McFacts.sorted : type_of% H.2.2.2.2.2.1 := H.2.2.2.2.2.1
theorem McFacts.pivots : type_of% H.2.2.2.2.2.2.1 := H.2.2.2.2.2.2.1
theorem McFacts.stats : type_of% H.2.2.2.2.2.2.2 := H.2.2.2.2.2.2.2
end

namespace GT.Mc
open MeasureTheory Finset Real Numerics DE Half
open scoped ENNReal

noncomputable section

def lmix (s : ℕ) (u : ℝ) : ℝ := ∑ i ∈ range Ln, Lp s i * (1 / (1 + exp (-((Lu i - u) / 1.05))))

structure Setup (M : Model) (lo : ℝ) : Prop extends M.Valid where
  β : M.β = Lbeta
  δ : M.δ = exp (-100)
  ζ : M.ζ = 1e-100
  big : 10 ^ 200 ≤ M.D
  low : lo ≤ -1500
  rate : ∀ f : ℝ → ℝ, Continuous f → f 0 = 0 →
    (M.D + 2) * ∫ y, f y ∂M.μ = ∫ u in Set.Icc lo 120, (lmix 0 u + lmix 1 u) / Lbeta * f (exp u)
  cdf : ∀ x, |M.ν.real (Set.Ioi (exp x)) - lmix 0 x| ≤ lmix 1 x

def tail (u : ℝ) : ℝ := Mmix 1 u / Mall

/-- An input is `(log y, τ)`, where `τ` is the quantile of the output that it came from. -/
def region (lo hi : ℝ) : Set (ℝ × ℝ) := {p | p.1 ∈ Set.Ioc lo hi ∧ p.2 ∈ Set.Ioo 0 (tail p.1)}

def bin (τ : ℝ) : ℕ := ⌊2 ^ 31 * τ⌋₊ / 65540

def input (e a : ℕ) (p : ℝ × ℝ) : Msg := (exp p.1, Mw a / 2 ^ 22, Mq (Mtype (bin p.2)) a e / 2 ^ 53)

variable (M : Model) (lo : ℝ)

/-- The mean of `p₀` is 1, and that of `p₁` slightly less. -/
def nodeLaw (e : ℕ) : Measure Msg := M.μ {0} • .dirac (bare 0) +
  ENNReal.ofReal (Mall / (M.D + 2) / 1024) • ∑ a ∈ range 1024, (volume.restrict (region lo 120)).map (input e a)

def time (e : ℕ) : ℝ := Mtime (min e (MK + 1)) / 65536

def bayes (s : Bool) (c : ℝ) (x : Msg) : ℝ := min (c * lik x s) (lik x !s)

/-- The partner is a city of node `p`, or a pin if `MK < p`. -/
def cumRisk (u : ℝ) (s : Bool) (c : ℝ) (e p : ℕ) : ℝ≥0∞ :=
  ∫⁻ x, ∫⁻ x', {o : Msg | exp u < o.1}.indicator (fun o => .ofReal (bayes s c o))
    (emit M.δ x (city M.δ x' * (1, 1, if MK < p then 0 else 1)))
      ∂Measure.pi fun _ : Fin (M.D + 2) => nodeLaw M lo (min p MK) ∂Measure.pi fun _ : Fin (M.D + 1) => nodeLaw M lo e

def Beats (g : ℕ → ℝ) (r : ℕ → ℕ → ℝ) : Prop := g MK ≤ r MK (MK + 1) ∧ ∀ e ≤ MK, g e ≤ r e e ∧ g e ≤
  (1 - time (e + 1)) * r e e + (time (e + 1) * r e (MK + 1) + ∑ k ∈ range (e + 1), (time (k + 1) - time k) * r e k) / 2

def Claims : Prop := ∀ u s, ∀ i < MC, ∀ r : ℕ → ℕ → ℝ, 0 ≤ r →
  (∀ e ≤ MK, ∀ p, cumRisk M lo u s (Mc (i + 1) / 2 ^ 40) e p ≤ .ofReal (Mc (i + 1) / 2 ^ 40 * r e p)) →
  Beats (fun e => 1.000001 * (Lbeta * Mall) * 65540 / 2 ^ 61 * ∑ b ∈ range (bin (tail u) + 1), Mu (Mtype b) e s.toNat (i + 1)) r

def ρ (s : Bool) (i : ℕ) (v : ℝ) : ℝ := (Set.Ico 0 255).indicator (fun x : ℝ =>
  ((⌊x⌋₊ + 1 - x) * Mtick ⌊x⌋₊ s.toNat i + (x - ⌊x⌋₊) * Mtick (⌊x⌋₊ + 1) s.toNat i) / 2 ^ 35) ((19 - v) * 8192 / 1625)

def Dens : Prop := ∀ s, ∀ i < MC, ∀ ψ : ℝ → ℝ≥0∞, Measurable ψ →
  ∫⁻ v, ψ (exp v) * .ofReal (Mc (i + 1) / 2 ^ 40 * ρ s (i + 1) v) ≤ ∑ e ∈ range (MK + 1), .ofReal (time (e + 1) - time e) *
    ∫⁻ x, ψ (city M.δ x).1 * .ofReal (bayes s (Mc (i + 1) / 2 ^ 40) (city M.δ x))
      ∂Measure.pi fun _ : Fin (M.D + 2) => nodeLaw M lo e

theorem deriv_mix0 (u) : HasDerivAt (Mmix 0) (-Mmix 1 u) u := by
  refine (HasDerivAt.fun_sum fun i _ => .const_mul (Mh i) <| (((((hasDerivAt_neg u).div_const 1.05).exp.const_mul (Meu i)).const_add 1).log
    (by unfold Meu; positivity)).const_mul 1.05).congr_deriv ?_
  --> ⊢ ∑ i ∈ range Ln, Mh i * (1.05 * (Meu i * (rexp (-u / 1.05) * (-1 / 1.05)) / (1 + Meu i * rexp (-u / 1.05)))) = -Mmix 1 u
  simp only [Mmix, ← sum_neg_distrib]
  --> ⊢ … = ∑ x ∈ range Ln, -(Mh x * Mterm 1 (Meu x * rexp (-u / 1.05)))
  congr! 1; simp [Mterm]; /-> x✝ : ℕ;  a✝ : x✝ ∈ range Ln  ⊢ Mh x✝ * (1.05 * (Meu x✝ * (rexp (-u / 1.05) * (-1 / 1.05)) / (1 + Meu x✝ * rexp (-u / 1.05)))) = -(Mh x✝ * (Meu x✝ * rexp (-u / 1.05) / (1 + Meu x✝ * rexp (-u / 1.05)))) -/ ring

theorem deriv_mix1 (u) : HasDerivAt (Mmix 1) (-Mmix 2 u / 1.05) u := by
  have h (i) := ((hasDerivAt_neg u).div_const 1.05).exp.const_mul (Meu i)
  --> h : ∀ (i : ℕ), HasDerivAt (fun y => Meu i * rexp (-y / 1.05)) (Meu i * (rexp (-u / 1.05) * (-1 / 1.05))) u
  refine (HasDerivAt.fun_sum fun i _ => .const_mul (Mh i) <|
    (h i).fun_div (((h i).const_add 1).fun_pow 1) (by unfold Meu; positivity)).congr_deriv ?_
  --> ⊢ ∑ i ∈ range Ln, Mh i * ((Meu i * (rexp (-u / 1.05) * (-1 / 1.05)) * (1 + Meu i * rexp (-u / 1.05)) ^ 1 - Meu i * rexp (-u / 1.05) * (↑1 * (1 + Meu i * rexp (-u / 1.05)) ^ (1 - 1) * (Meu i * (rexp (-u / 1.05) * (-1 / 1.05))))) / ((1 + Meu i * rexp (-u / 1.05)) ^ 1) ^ 2) = -Mmix 2 u / 1.05
  simp only [Mmix, ← sum_neg_distrib, sum_div]
  --> ⊢ … = ∑ i ∈ range Ln, -(Mh i * Mterm 2 (Meu i * rexp (-u / 1.05))) / 1.05
  congr! 1; simp [Mterm]; /-> x✝ : ℕ;  a✝ : x✝ ∈ range Ln  ⊢ Mh x✝ * ((Meu x✝ * (rexp (-u / 1.05) * (-1 / 1.05)) * (1 + Meu x✝ * rexp (-u / 1.05)) - Meu x✝ * rexp (-u / 1.05) * (Meu x✝ * (rexp (-u / 1.05) * (-1 / 1.05)))) / (1 + Meu x✝ * rexp (-u / 1.05)) ^ 2) = -(Mh x✝ * (Meu x✝ * rexp (-u / 1.05) / (1 + Meu x✝ * rexp (-u / 1.05)) ^ 2)) / 1.05 -/ ring

@[fun_prop] theorem continuous_tail : Continuous tail :=
  continuous_iff_continuousAt.2 fun u => (deriv_mix1 u).continuousAt.div_const _

theorem measurable_region (lo hi) : MeasurableSet (region lo hi) :=
  measurableSet_regionBetween measurable_const continuous_tail.measurable measurableSet_Ioc

variable (H : McFacts)
include H

theorem all_pos : 0 < Mall := by linarith [H.rate.2.1]

theorem sum_h_pos {f : ℕ → ℝ} (h : ∀ i, 0 < f i) : 0 < ∑ i ∈ range Ln, Mh i * f i := by
  have k i hi := H.rate.1 i (mem_range.1 hi)
  --> k : ∀ i ∈ range Ln, 0 ≤ Mh i
  obtain ⟨i, a, b⟩ := (sum_pos_iff_of_nonneg k).1 (all_pos H)
  --> i : ℕ;  a : i ∈ range Ln;  b : 0 < Mh i
  exact sum_pos' (fun i hi => mul_nonneg (k i hi) (h i).le) ⟨i, a, mul_pos b (h i)⟩

theorem mix_pos (k u) : 0 < Mmix (k + 1) u := sum_h_pos H fun i => by simp [Mterm, Meu]; /-> ⊢ 0 < rexp (Lu i / 1.05) * rexp (-u / 1.05) / (1 + rexp (Lu i / 1.05) * rexp (-u / 1.05)) ^ (k + 1) -/ positivity

theorem tail_mem (u) : tail u ∈ Set.Ioo 0 1 := by
  refine ⟨div_pos (mix_pos H 0 u) (all_pos H), (div_lt_one (all_pos H)).2 (sub_pos.1 ?_)⟩
  --> ⊢ 0 < Mall - Mmix 1 u
  simp only [Mall, Mmix, ← sum_sub_distrib, ← mul_one_sub]
  --> ⊢ 0 < ∑ x ∈ range Ln, Mh x * (1 - Mterm 1 (Meu x * rexp (-u / 1.05)))
  exact sum_h_pos H fun i => sub_pos.2 ((div_lt_one (by unfold Meu; positivity)).2 (by simp))

theorem tail_anti : StrictAnti tail := fun _ _ h => div_lt_div_of_pos_right
  (strictAnti_of_hasDerivAt_neg deriv_mix1 (fun u => by norm_num; linarith [mix_pos H 1 u]) h) (all_pos H)

omit H in
theorem lmix_eq (u) : (lmix 0 u + lmix 1 u) / Lbeta = Mmix 1 u := by
  simp only [lmix, Mmix, ← sum_add_distrib, sum_div]
  --> ⊢ ∑ i ∈ range Ln, (Numerics.Lp 0 i * (1 / (1 + rexp (-((Lu i - u) / 1.05)))) + Numerics.Lp 1 i * (1 / (1 + rexp (-((Lu i - u) / 1.05))))) / Lbeta = ∑ i ∈ range Ln, Mh i * Mterm 1 (Meu i * rexp (-u / 1.05))
  congr! 1; simp [Mterm, Mh, Meu, sub_div, exp_sub, neg_div, exp_neg]; /-> x✝ : ℕ;  a✝ : x✝ ∈ range Ln  ⊢ (Numerics.Lp 0 x✝ * (1 + rexp (u / 1.05) / rexp (Lu x✝ / 1.05))⁻¹ + Numerics.Lp 1 x✝ * (1 + rexp (u / 1.05) / rexp (Lu x✝ / 1.05))⁻¹) / Lbeta = (Numerics.Lp 0 x✝ + Numerics.Lp 1 x✝) / Lbeta * (rexp (Lu x✝ / 1.05) * (rexp (u / 1.05))⁻¹ / (1 + rexp (Lu x✝ / 1.05) * (rexp (u / 1.05))⁻¹)) -/ field

end

end GT.Mc

end

/-! `Facts`, of the fast program, and `Facts_`, of the original, are nearly definitionally equal, but the kernel would start counting in unary. So we spell out the congruences. -/
namespace GT.Bridge
open Lean Meta

theorem dead (p) : ¬(Numerics.MZ = 1 ∧ p) := fun h => Nat.zero_ne_one h.1
theorem junk (p i) (a b : ℕ) : @ite _ (Numerics.MZ = 1 ∧ p) i a b = b := if_neg (dead p)
theorem djunk (p i a b) : @dite ℕ (Numerics.MZ = 1 ∧ p) i a b = b (dead p) := dif_neg _
theorem one (x : ℕ) (p i) (h : x = @ite _ p i 1 0) : (x = 1) = p := by simp [h]
theorem fin (n m : ℕ) (f : Fin n → ℕ) (g : ℕ → ℕ) (h : n = m) (u : f = fun q => g q.1) : Finset.univ.sum f = (Finset.range m).sum g := by
  rw [u, ← h, Fin.sum_univ_eq_sum_range]
theorem drop (α : Type) (p i a b) : @dite α p i (fun _ => a) (fun _ => b) = @ite _ p i a b := rfl
theorem ite_eq {α : Type} {p q} (i j) (a b c d : α) (h : p = q) (u : a = c) (v : b = d) : @ite _ p i a b = @ite _ q j c d := if_congr h.to_iff u v
theorem dite_eq {α : Type} {p q} (i j a b c d) (h : p = q) (u : ∀ x y, a x = c y) (v : ∀ x y, b x = d y) : @dite α p i a b = @dite _ q j c d :=
  dite_congr h (fun _ => u ..) fun _ => v ..

def hint (p a b : Expr) : MetaM Expr := return mkExpectedPropHint p (← mkEq a b)
def added (n : Name) := n.toString.contains '_'

/-- A shared loop or one of its bodies, perhaps chosen by number. -/
partial def shared (a : Expr) : Bool :=
  if a.isIte then (a.getArg! 1).lt?.any (·.2.1.nat?.isSome) && shared a.appArg! else a.getAppFn.constName.toString.startsWith "Numerics.Z"

/-- One step of head reduction. -/
def step (a : Expr) : MetaM (Expr × Expr) := a.withApp fun f xs => do
  let (c, p) ← match f with
    | .const ``ite _ =>
      if shared a then
        let (_, t, m) := xs[1]!.lt?.get!; let yes := t.nat?.get! < m.nat?.get!
        let h := mkApp3 (mkConst (if yes then ``of_decide_eq_true else ``of_decide_eq_false)) xs[1]! xs[2]! (← mkEqRefl (toExpr (decide yes)))
        pure (xs[if yes then 3 else 4]!, mkApp6 (.const (if yes then ``if_pos else ``if_neg) [1]) xs[1]! xs[2]! h xs[0]! xs[3]! xs[4]!)
      else pure (xs[4]!, mkApp4 (mkConst ``junk) xs[1]!.appArg! xs[2]! xs[3]! xs[4]!)
    | .const ``dite _ => pure (xs[4]!.beta #[.app (mkConst ``dead) xs[1]!.appArg!], mkApp4 (mkConst ``djunk) xs[1]!.appArg! xs[2]! xs[3]! xs[4]!)
    | .const n _ => let v := (← getConstInfo n).value!; pure (v.beta xs, ← xs.foldlM mkCongrFun (← hint (← mkEqRefl v) f v))
    | .letE _ _ v b _ => pure (mkAppN (b.instantiate1 v) xs, ← mkEqRefl a)
    | _ => pure (f.consumeMData.beta xs, ← mkEqRefl a)
  return (c, ← hint p a c)

abbrev M := MonadCacheT (Expr × Expr) Expr MetaM

/-- Local functions that both sides have become variables, and `hs` proves their values equal. The others are substituted. -/
partial def lets (go : Expr → Expr → M Expr) (a b : Expr) (hs : Array (Expr × Expr)) : M Expr := do
  let close (v w : Expr) : M Expr := do
    let (xs, hs) := (hs.filter (·.1.occurs (v.app w))).unzip
    let p ← go (← mkLambdaFVars xs v) (← mkLambdaFVars xs w)
    let p ← hs.foldlM (mkCongr · ·) (← mkAuxTheorem (← inferType p) p)
    let (_, l, r) := (← inferType p).eq?.get!
    hint p l.headBeta r.headBeta
  if let .letE n t v a _ := a then if added n || !t.isForall then return ← lets go (a.instantiate1 v) b hs
  let .letE n t w c _ := b | close a b
  unless a.isLet && a.letName! == n do return ← lets go a (c.instantiate1 w) hs
  withLocalDeclD n t fun x => do lets go (a.letBody!.instantiate1 x) (c.instantiate1 x) (hs.push (x, ← close a.letValue! w))

partial def go (a b : Expr) : M Expr := checkCache (a, b) fun _ => do
  if a == b then return ← mkEqRefl a
  let via (l r : Bool) : M Expr := do
    let (c, p) ← if l then step a else pure (a, ← mkEqRefl a)
    let (d, q) ← if r then step b else pure (b, ← mkEqRefl b)
    mkEqTrans (← mkEqTrans p (← go c d)) (← mkEqSymm q)
  let p ← withIncRecDepth <| a.withApp fun f xs => b.withApp fun g ys => do
    if f.isMData || g.isMData then return ← via f.isMData g.isMData
    if shared a then return ← via true false
    if a.isEq && shared xs[1]! && (xs[1]!.isIte || xs[1]!.getAppFn.constName.toString.contains "bool") then
      let mut (c, p) ← step xs[1]!
      while shared c do let (d, q) ← step c; c := d; p ← mkEqTrans p q
      return ← mkEqTrans (mkApp4 (mkConst ``one) xs[1]! (c.getArg! 1) (c.getArg! 2) p) (← go (c.getArg! 1) b)
    if a.isApp && b.isConst then return ← via false true
    if a.isLet then return ← lets go a b #[]
    if (a.isIte || a.isDIte) && xs[3]!.getLambdaBody.isAppOf ``Numerics.MJunk || a.isApp && f.isLambda && f.bindingName! == `i0_ ||
      [``Numerics.Mflat_, ``Numerics.Mcq_, ``Numerics.Mguide_].contains f.constName then return ← via true false
    if b.isLet then return ← lets go a b #[]
    if a.isArrow then return ← mkImpCongr (← go a.bindingDomain! b.bindingDomain!) (← go a.bindingBody! b.bindingBody!)
    if a.isBinding && b.isBinding then return ← withLocalDeclD `x a.bindingDomain! fun x => do
      let p ← mkLambdaFVars #[x] (← go (a.bindingBody!.instantiate1 x) (b.bindingBody!.instantiate1 x))
      if a.isForall then return ← mkForallCongr p
      let T ← inferType (a.app x)
      return mkApp5 (.const ``funext [← getLevel a.bindingDomain!, ← getLevel T]) a.bindingDomain! (← mkLambdaFVars #[x] T) a b p
    if let (``Finset.sum, .app (.const ``Fin _) n :: _, .const .. :: _) := (f.constName, xs.toList, ys.toList) then
      let m := ys[3]!.appArg!
      let u := .lam `q xs[0]! (ys[4]!.beta #[mkApp2 (mkConst ``Fin.val) n (.bvar 0)]) .default
      return mkApp6 (mkConst ``fin) n m xs[4]! ys[4]! (← go n m) (← go xs[4]! u)
    if a.isDIte && b.isIte then
      let p ← mkAppOptM ``drop (ys.map some)
      return ← mkEqTrans (← go a (← inferType p).appFn!.appArg!) p
    if a.isIte && b.isDIte then
      let p ← mkEqSymm (← mkAppOptM ``drop (xs.map some))
      return ← mkEqTrans p (← go (← inferType p).appArg! b)
    if f != g && g.isConstOf ``Numerics.Mfrom then return ← mkEqRefl a
    if f != g && (xs.isEmpty || f.constName != g.constName.appendAfter "_") then
      unless f.isLambda || added f.constName || added g.constName do throwError "{a} and {b} differ"
      return ← via true true
    if a.isAppOfArity ``ite 5 || a.isAppOfArity ``dite 5 then
      let u (k : ℕ) := if a.isIte then go xs[k]! ys[k]! else withLocalDeclD `x xs[k]!.bindingDomain! fun x => withLocalDeclD `y ys[k]!.bindingDomain! fun y => do
        mkLambdaFVars #[x, y] (← go (xs[k]!.app x) (ys[k]!.app y))
      return mkAppN (mkConst (if a.isIte then ``ite_eq else ``dite_eq))
        #[xs[0]!, xs[1]!, ys[1]!, xs[2]!, ys[2]!, xs[3]!, xs[4]!, ys[3]!, ys[4]!, ← go xs[1]! ys[1]!, ← u 3, ← u 4]
    (xs.zip ys).foldlM (init := ← go f g) fun p (x, y) => do if x == y || (← Meta.isProof x) then mkCongrFun p x else mkCongr p (← go x y)
  if a.isConst then return mkConst (← mkAuxLemma [] (← mkEq a b) p) else hint p a b

def prove (a b : Name) : Elab.Tactic.TacticM Unit := do (← Elab.Tactic.getMainGoal).assign (← withReducible (go (mkConst a) (mkConst b)).run)

end GT.Bridge

set_option maxRecDepth 10000 in set_option maxHeartbeats 2000000 in
theorem Facts_eq : Facts = Facts_ := by run_tac GT.Bridge.prove ``Facts ``Facts_

open Lean Meta Elab Tactic in
/-- Like `clear_value`, but hides the values from the kernel too. Otherwise nanoda unfolds the nested tables and runs out of memory. -/
elab "hide_value" xs:(colGt ident)+ : tactic => xs.forM fun x => do
  let x ← getFVarId x
  liftMetaTactic1 fun g => (some ·.2) <$> g.withReverted #[x] fun g xs => g.withContext do
    let .letE n t v b _ ← g.getType | failure
    let m ← mkFreshExprSyntheticOpaqueMVar (.forallE n t b .default)
    g.assign (.app (← mkId m) v)
    return ((), xs.map some, m.mvarId!)
section -- Base.EfronStein


/-! The Efron–Stein inequality, by Enflo's quadrilateral argument. -/

namespace GT
open MeasureTheory ProbabilityTheory Finset

variable {ι : Type*} [Fintype ι] {α : Type*} [MeasurableSpace α] {μ : ι → Measure α}
  [∀ i, IsProbabilityMeasure (μ i)]

local notation "μ₂" => Measure.prod (Measure.pi μ) (Measure.pi μ)

theorem measurePreserving_swapOn (S : ι → Prop) [DecidablePred S] :
    MeasurePreserving (fun p : (ι → α) × (ι → α) =>
      (fun i => if S i then p.2 i else p.1 i, fun i => if S i then p.1 i else p.2 i)) μ₂ μ₂ := by
  have h := measurePreserving_arrowProdEquivProdArrow α α ι μ μ
  --> h : MeasurePreserving (⇑(MeasurableEquiv.arrowProdEquivProdArrow α α ι)) (Measure.pi fun i => (μ i).prod (μ i)) ((Measure.pi fun i => μ i).prod (Measure.pi fun i => μ i))
  have h' (i) : MeasurePreserving (fun q : α × α => (if S i then q.2 else q.1, if S i then q.1 else q.2))
      ((μ i).prod (μ i)) ((μ i).prod (μ i)) := by
    split_ifs
    --> h✝ : S i  ⊢ MeasurePreserving (fun q => (q.2, q.1)) ((μ i).prod (μ i)) ((μ i).prod (μ i))
    exacts [Measure.measurePreserving_swap, .id _]
  exact h.comp ((measurePreserving_pi _ _ h').comp h.symm)

theorem efron_stein [DecidableEq ι] {f : (ι → α) → ℝ} (hf : MemLp f 2 (.pi μ)) :
    2 * variance f (.pi μ) ≤ ∑ i, ∫ p, (f p.1 - f (Function.update p.1 i (p.2 i))) ^ 2 ∂μ₂ := by
  let F (S : Finset ι) (p : (ι → α) × (ι → α)) := f fun i => if i ∈ S then p.2 i else p.1 i
  have hF (S) : MemLp (F S) 2 μ₂ :=
    hf.comp_measurePreserving (measurePreserving_fst.comp (measurePreserving_swapOn (· ∈ S)))
  have hi (S T) : Integrable (fun p => (F S p - F T p) ^ 2) μ₂ := ((hF S).sub (hF T)).integrable_sq
  let D (S T : Finset ι) := ∫ p, (F S p - F T p) ^ 2 ∂μ₂
  have hD (S T R) (h : ∀ i, i ∈ R ↔ (i ∈ S ↔ i ∉ T)) : D ∅ R = D S T := by
    have hp := measurePreserving_swapOn (μ := μ) (· ∈ S)
    --> hp : MeasurePreserving (fun p => (fun i => if i ∈ S then p.2 i else p.1 i, fun i => if i ∈ S then p.1 i else p.2 i)) μ₂ μ₂
    have := integral_map hp.aemeasurable (f := fun p => (F ∅ p - F R p) ^ 2)
    rw [hp.map_eq] at this
    --> this : AEStronglyMeasurable (fun p => (F ∅ p - F R p) ^ 2) μ₂ → ∫ (y : (ι → α) × (ι → α)), (F ∅ y - F R y) ^ 2 ∂μ₂ = ∫ (x : (ι → α) × (ι → α)), (F ∅ (fun i => if i ∈ S then x.2 i else x.1 i, fun i => if i ∈ S then x.1 i else x.2 i) - F R (fun i => if i ∈ S then x.2 i else x.1 i, fun i => if i ∈ S then x.1 i else x.2 i)) ^ 2 ∂μ₂
    refine (this (hi _ _).1).trans <| congrArg _ <| funext fun p =>
      congrArg (fun x => (F S p - f x) ^ 2) <| funext fun i => ?_
    --> p : (ι → α) × (ι → α);  i : ι
    --> ⊢ (if i ∈ R then (fun i => if i ∈ S then p.2 i else p.1 i, fun i => if i ∈ S then p.1 i else p.2 i).2 i else (fun i => if i ∈ S then p.2 i else p.1 i, fun i => if i ∈ S then p.1 i else p.2 i).1 i) = if i ∈ T then p.2 i else p.1 i
    by_cases h1 : i ∈ S <;> by_cases h2 : i ∈ T <;> simp [h, h1, h2]
  have key (S : Finset ι) : D ∅ S ≤ ∑ i ∈ S, D ∅ {i} := by
    induction S using Finset.induction with
    --> ⊢ D ∅ ∅ ≤ ∑ i ∈ ∅, D ∅ {i}
    | empty => simp [D]
    | insert i S hS ih =>
      --> i : ι;  hS : i ∉ S;  ih : D ∅ S ≤ ∑ i ∈ S, D ∅ {i}  ⊢ D ∅ (insert i S) ≤ ∑ i ∈ insert i S, D ∅ {i}
      have : D ∅ (insert i S) + D {i} S ≤
          D ∅ {i} + D S (insert i S) + (D ∅ S + D {i} (insert i S)) := by
        have hi' (S T S' T') := (hi S T).fun_add (hi S' T')
        --> hi' : ∀ (S T S' T' : Finset ι), Integrable (fun i => (F S i - F T i) ^ 2 + (F S' i - F T' i) ^ 2) μ₂
        simp only [D, ← integral_add (hi _ _) (hi _ _)]
        --> ⊢ ∫ (a : (ι → α) × (ι → α)), (F ∅ a - F (insert i S) a) ^ 2 + (F {i} a - F S a) ^ 2 ∂μ₂ ≤ ∫ (a : (ι → α) × (ι → α)), (F ∅ a - F {i} a) ^ 2 + (F S a - F (insert i S) a) ^ 2 ∂μ₂ + ∫ (a : (ι → α) × (ι → α)), (F ∅ a - F S a) ^ 2 + (F {i} a - F (insert i S) a) ^ 2 ∂μ₂
        rw [← integral_add (hi' ..) (hi' ..)]
        --> ⊢ … ≤ ∫ (a : (ι → α) × (ι → α)), … + ((F ∅ a - F S a) ^ 2 + (F {i} a - F (insert i S) a) ^ 2) ∂μ₂
        refine integral_mono (hi' ..) ((hi' ..).add (hi' ..)) fun p => ?_
        --> p : (ι → α) × (ι → α)
        --> ⊢ (F ∅ p - F (insert i S) p) ^ 2 + (F {i} p - F S p) ^ 2 ≤ (F ∅ p - F {i} p) ^ 2 + (F S p - F (insert i S) p) ^ 2 + ((F ∅ p - F S p) ^ 2 + (F {i} p - F (insert i S) p) ^ 2)
        linarith [sq_nonneg (F ∅ p + F (insert i S) p - F {i} p - F S p)]
      rw [sum_insert hS]
      --> ⊢ D ∅ (insert i S) ≤ D ∅ {i} + ∑ x ∈ S, D ∅ {x}
      linarith [hD {i} S (insert i S) (by clear * - hS; /-> ⊢ ∀ (i_1 : ι), i_1 ∈ insert i S ↔ (i_1 ∈ {i} ↔ i_1 ∉ S) -/ grind),
        hD S (insert i S) {i} (by clear * - hS; grind), hD {i} (insert i S) S (by clear * - hS; /-> ⊢ ∀ (i_1 : ι), i_1 ∈ S ↔ (i_1 ∈ {i} ↔ i_1 ∉ insert i S) -/ grind)]
  have h1 := hf.integrable one_le_two
  --> h1 : Integrable f (Measure.pi μ)
  have h2 := variance_add_prod hf hf.neg
  --> h2 : Var[fun p => f p.1 + (-f) p.2; μ₂] = Var[f; Measure.pi μ] + Var[-f; Measure.pi μ]
  simp only [Pi.neg_apply, ← sub_eq_add_neg] at h2
  --> h2 : Var[fun p => f p.1 - f p.2; μ₂] = Var[f; Measure.pi μ] + Var[-f; Measure.pi μ]
  rw [variance_neg, variance_of_integral_eq_zero (X := fun p : _ × _ => f p.1 - f p.2)
    (h1.aemeasurable.comp_fst.sub h1.aemeasurable.comp_snd)
    (by rw [integral_sub (h1.comp_fst _) (h1.comp_snd _), integral_fun_fst, integral_fun_snd,
      sub_self])] at h2
  --> h2 : ∫ (ω : (ι → α) × (ι → α)), (f ω.1 - f ω.2) ^ 2 ∂μ₂ = Var[f; Measure.pi μ] + Var[f; Measure.pi μ]
  rw [two_mul, ← h2]
  --> ⊢ ∫ (ω : (ι → α) × (ι → α)), (f ω.1 - f ω.2) ^ 2 ∂μ₂ ≤ …
  simpa only [D, F, notMem_empty, mem_univ, if_true, if_false, mem_singleton,
    show ∀ (p : (ι → α) × (ι → α)) i j,
      (if j = i then p.2 j else p.1 j) = Function.update p.1 i (p.2 i) j by
        simp +contextual [Function.update_apply]] using key univ

end GT

end

section -- Cut.Defs


/-! Configuration model with half-cuts; it replaces `Cfg`. The stars are CITIES, with iid hidden types
`s ~ π` and `N` slots for roads. The label of a half-edge is (type, slot). Densities are per city. -/

namespace GT.Cut
open Finset

noncomputable section

/-- `K l o` is the probability of observing `o` behind a half-edge with label `l`. -/
structure Chan (L : Type) where
  O : Type
  [fin : Fintype O]
  K : L → O → ℝ

/-- `E v l l'` is the expected number, per city, of half-edges with label `l` that a road of visible
kind `v` joins to a half-edge with label `l'`. -/
abbrev Ens (L V : Type) := V → L → L → ℝ

/-- The partner of a city of type `s` has type `opp s`, and `pick s` says if it is on in the planted solution.
If it becomes a decider at time `t`, it gets the ticket `z` with probability `w t z * lik z s`. -/
structure Plan (S : Type) [Fintype S] where
  Z : Type
  [fin : Fintype Z]
  π : S → ℝ
  opp : S → S
  pick : S → Bool
  lik : Z → S → ℝ
  w : ℝ → Z → ℝ
  π_nonneg : ∀ s, 0 ≤ π s
  π_sum : ∑ s, π s = 1
  opp_opp : opp.Involutive
  π_opp : ∀ s, π (opp s) = π s
  pick_opp : ∀ s, pick (opp s) = !pick s
  lik_nonneg : ∀ z s, 0 ≤ lik z s
  w_cont : Continuous w
  w_nonneg : ∀ t ∈ Set.Icc 0 1, ∀ z, 0 ≤ w t z
  w_sum : ∀ t ∈ Set.Icc 0 1, ∀ s, ∑ z, w t z * lik z s = 1

attribute [instance] Chan.fin Plan.fin

variable {S V O : Type} [Fintype S] [Fintype V] [Fintype O] {N : ℕ}

def Ens.mix {L : Type} (E E' : Ens L V) (t : ℝ) : Ens L V :=
  fun v l l' => (1 - t) * E v l l' + t * E' v l l'

def Ens.load (E : Ens (S × Fin N) V) (l : S × Fin N) : ℝ := ∑ v, ∑ l', E v l l'

structure Ens.Valid (π : S → ℝ) (E : Ens (S × Fin N) V) : Prop where
  symm : ∀ v l l', E v l l' = E v l' l
  nonneg : ∀ v l l', 0 ≤ E v l l'
  load_le : ∃ θ > 0, ∀ l, E.load l ≤ (1 - θ) * π l.1

/-- Roads of every length up to `nc * Δ` whose two ends are independent and nearly uniform. -/
def Ens.IsNull (π : S → ℝ) (c : V → ℝ) (Δ : ℝ) (nc : ℕ) (ζ : ℝ) (E : Ens (S × Fin N) V) : Prop :=
  open Classical in ∃ (cell : Fin nc → V) (e : S × Fin N → ℝ),
    (∀ i, c (cell i) = (i + 1 / 2) * Δ) ∧ (∀ l, e l ∈ Set.Icc 0 ((1 + ζ) * π l.1 / N)) ∧
    ∑ l, e l = 1 ∧ ∀ v l l', E v l l' = ∑ i with cell i = v, Δ * (e l * e l')

/-- What is seen in front of a half-edge: nothing, or a road and what is behind its far end. -/
def child (π : S → ℝ) (E : Ens (S × Fin N) V) (K : S × Fin N → O → ℝ) (l : S × Fin N) :
    Option (V × O) → ℝ
  | none => 1 - E.load l / π l.1
  | some (v, o) => ∑ l', E v l l' / π l.1 * K l' o

abbrev View (N : ℕ) (V O : Type) := Fin N → Option (V × O)

def View.map {O O' : Type} (f : O → O') (o : View N V O) : View N V O' :=
  fun i => (o i).map fun x => (x.1, f x.2)

/-- What a city sees on its roads, if its slots `A` are known to be free. -/
def view (π : S → ℝ) (E : Ens (S × Fin N) V) (K : S × Fin N → O → ℝ) (A : Finset (Fin N)) (s : S)
    (o : View N V O) : ℝ :=
  ∏ i, if i ∈ A then (if (o i).isNone then 1 else 0) else child π E K (s, i) (o i)

/-- Twice the change of the value when the ensemble moves from `E` to `E'`, coming from pairs of
ports with observations `o`, `o'`, if forcing both ports lowers the optimum by `X`. -/
def regret (c : V → ℝ) (E E' : Ens (S × Fin N) V) (C : Chan (S × Fin N)) (o o' : C.O) (X : ℝ) : ℝ :=
  ∑ l, ∑ l', C.K l o * C.K l' o' * ∑ v, (E v l l' - E' v l l') * max 0 (X - c v)

def Gain (lam : ℝ) (c : V → ℝ) (E E' : Ens (S × Fin N) V) (C : Chan (S × Fin N)) (g : ℝ) : Prop :=
  ∃ α : C.O → C.O → ℝ, g ≤ ∑ o, ∑ o', α o o' ∧ ∀ o o' X, |X| ≤ 2 * lam → α o o' ≤ regret c E E' C o o' X

namespace Plan

variable (P : Plan S) (E : Ens (S × Fin N) V) (t : ℝ)

/-- The chance that a city has a given pin or ticket at time `t`. The total is `t`. -/
def tag (s : S) : Bool ⊕ P.Z → ℝ
  | .inl x => if x = P.pick s then t / 2 else 0
  | .inr z => (∫ τ in 0..t, P.w τ z) / 2 * P.lik z s

def mate (K : S × Fin N → O → ℝ) (s : S) : (Bool ⊕ P.Z) ⊕ View N V O → ℝ
  | .inl u => P.tag t s u
  | .inr o => (1 - t) * view P.π E K ∅ (P.opp s) o

def step (C : Chan (S × Fin N)) : Chan (S × Fin N) where
  O := Fin N × View N V C.O × ((Bool ⊕ P.Z) ⊕ View N V C.O)
  K l o := if o.1 = l.2 then view P.π E C.K {l.2} l.1 o.2.1 * P.mate E t C.K l.1 o.2.2 else 0

/-- The visible tree of depth `R` behind a half-edge, and the labels on its boundary. -/
def genie (R : ℕ) : Chan (S × Fin N) :=
  open Classical in (P.step E t)^[R] ⟨S × Fin N, fun l o => if o = l then 1 else 0⟩

/-- In every game against the decider's pick and view, the ticket does nearly as well as the
follower's view. -/
def Beats (C : Chan (S × Fin N)) (ε : ℝ) : Prop :=
  ∀ φ : Bool → View N V C.O → View N V C.O → ℝ, (∀ x o o', |φ x o o'| ≤ 1) → ∃ G : P.Z → View N V C.O,
    ∑ s, P.π s * ∑ o, view P.π E C.K ∅ s o * (∑ o', view P.π E C.K ∅ (P.opp s) o' * φ (P.pick s) o o' -
      ∑ z, P.w t z * P.lik z s * φ (P.pick s) o (G z)) ≤ ε

end Plan

/-- A message passing algorithm for time `1`. Each city draws a seed, given its type and its pin or
ticket, and keeps it for all rounds. `want v a a'`: a city that sends `a` and gets `a'` wants the road. -/
structure Alg (P : Plan S) (N : ℕ) (V : Type) where
  (A Seed : Type)
  [finA : Fintype A]
  [finSeed : Fintype Seed]
  seed : S → Bool ⊕ P.Z → Seed → ℝ
  init : Seed → Fin N → A
  send : Seed → Fin N → View N V A → A
  want : V → A → A → Bool
  pick : Seed → View N V A → Bool
  seed_nonneg : ∀ s u ρ, 0 ≤ seed s u ρ
  seed_sum : ∀ s u, ∑ ρ, seed s u ρ = 1
  fits : ∀ ρ (o : View N V A),
    #{j | (o j).any fun x => want x.1 (send ρ j (Function.update o j none)) x.2} ≤ 2 * (pick ρ o).toNat

attribute [instance] Alg.finA Alg.finSeed

namespace Alg

variable {P : Plan S} (X : Alg P N V) (E : Ens (S × Fin N) V)

def prior (s : S) (ρ : X.Seed) : ℝ := ∑ u, P.tag 1 s u * X.seed s u ρ

open Classical in
def push {B : Type} (K : S × Fin N → O → ℝ) (Φ : X.Seed → Fin N → View N V O → B) (l : S × Fin N)
    (b : B) : ℝ :=
  ∑ ρ, X.prior l.1 ρ * ∑ o, view P.π E K {l.2} l.1 o * if b = Φ ρ l.2 o then 1 else 0

open Classical in
/-- The joint law of the messages sent in rounds `r` and `r + 1` from a half-edge with a given label. -/
def law : ℕ → S × Fin N → X.A × X.A → ℝ
  | 0 => X.push E (fun l a => ∑ ρ, X.prior l.1 ρ * if a = X.init ρ l.2 then 1 else 0)
      fun ρ j o => (X.init ρ j, X.send ρ j o)
  | r + 1 => X.push E (law r) fun ρ j o => (X.send ρ j (o.map Prod.fst), X.send ρ j (o.map Prod.snd))

/-- How many more of the cities with pin or ticket `u` are on than in the planted solution. -/
def excess (r : ℕ) (u : Bool ⊕ P.Z) : ℝ := ∑ s, P.π s * P.tag 1 s u *
  (∑ ρ, X.seed s u ρ * ∑ o, view P.π E (X.law E r) ∅ s o * (X.pick ρ (o.map Prod.fst)).toNat - (P.pick s).toNat)

def value (lam : ℝ) (c : V → ℝ) (r : ℕ) : ℝ :=
  lam + (∑ v, ∑ l, ∑ l', E v l l' * ∑ a, ∑ a', X.law E r l a * X.law E r l' a' *
    if X.want v a.2 a'.1 ∧ X.want v a'.2 a.1 then c v - 2 * lam else 0) / 2 +
    4 * lam * ∑ u, max 0 (X.excess E r u)

end Alg

end

end GT.Cut

end

section -- Cut.Opt



/-! The objective. Each item offers two vectors (cost, degrees, quotas), and the sum of the chosen
vectors pays its cost and `lam` times its length. -/

namespace GT.Cut
open Finset

noncomputable section

structure Setup (S V : Type) [Fintype S] (N : ℕ) extends Plan S where
  X : Alg toPlan N V
  c : V → ℝ
  (lam η : ℝ)
  lam_pos : 0 < lam
  η_pos : 0 < η
  η_lt : 0 < 1 - η

def offer {M : Type} (f : Bool → M) : Multiset (Sym2 M) := {s(f false, f true)}

def Item.onRoad {T V α β : Type} (a : β) (φ : V → α → α → β) : Item T (Option V) α → β
  | edge (some v) h h' => φ v h h'
  | _ => a

namespace Setup

variable {S V ι α : Type} [Fintype S] {N n : ℕ} (D : Setup S V N)

scoped instance decZ : DecidableEq D.Z := Classical.decEq _

scoped instance decSeed : DecidableEq D.X.Seed := Classical.decEq _

abbrev It := Item ((Bool ⊕ D.Z) × D.X.Seed) (Option V)

abbrev Cf := Conf S ((Bool ⊕ D.Z) × D.X.Seed) (Option V) N

abbrev Vec (n : ℕ) := ℝ × (Fin n → ℝ) × (D.Z → ℝ)

abbrev Vis (n : ℕ) := Multiset (Sym2 (D.Vec n))

def mass (z : D.Z) : ℝ := ∑ s, D.π s * D.lik z s

/-- The share of the deciders with ticket `z` that should be on. -/
def rate (z : D.Z) : ℝ := (∑ s, D.π s * D.lik z s * (D.pick s).toNat) / D.mass z

theorem joint_nonneg (z s) : 0 ≤ D.π s * D.lik z s := mul_nonneg (D.π_nonneg s) (D.lik_nonneg z s)

theorem mass_nonneg (z) : 0 ≤ D.mass z := sum_nonneg fun s _ => D.joint_nonneg z s

theorem rate_mem (z) : D.rate z ∈ Set.Icc 0 1 :=
  ⟨div_nonneg (sum_nonneg fun s _ => mul_nonneg (D.joint_nonneg z s) (Nat.cast_nonneg _)) (D.mass_nonneg z),
    div_le_one_of_le₀ (sum_le_sum fun s _ =>
      mul_le_of_le_one_right (D.joint_nonneg z s) (Nat.cast_le_one.2 (Bool.toNat_le _))) (D.mass_nonneg z)⟩

theorem abs_rate (b : Bool) (z) : |b.toNat - D.rate z| ≤ 1 :=
  abs_sub_le_of_nonneg_of_le (Nat.cast_nonneg _) (Nat.cast_le_one.2 b.toNat_le) (D.rate_mem z).1 (D.rate_mem z).2

def len (a : D.Vec n) : ℝ := ∑ i, |a.2.1 i| + ∑ z, |a.2.2 z|

def unit (i : Fin n) (r : ℝ) : D.Vec n := (0, fun j => if j = i then r else 0, 0)

def quota (z : D.Z) (r : ℝ) : D.Vec n := (0, 0, fun y => if y = z then r else 0)

def need (i : Fin n) (b : Bool) : D.Vec n := D.unit i (-2 * b.toNat)

def road (c : ℝ) (e : Sym2 (Fin n)) (b : Bool) : D.Vec n := bif b then (c, fun i => e.toMultiset.count i, 0) else 0

def tagVec : Bool ⊕ D.Z → Fin n → Bool → D.Vec n
  | .inl x, i, _ => D.need i x
  | .inr z, i, b => D.need i b + D.quota z (2 * (b.toNat - D.rate z))

def edgeVec : Option V → Fin n → Fin n → Bool → D.Vec n
  | none, i, j => fun b => D.need i (!b) + D.need j b
  | some v, i, j => D.road (D.c v) s(i, j)

def vec : D.It (Half N n) → Bool → D.Vec n
  | .tag u h => D.tagVec u.1 h.1
  | .edge v h h' => D.edgeVec v h.1 h'.1

def vis (G : Finset (D.It (Half N n))) : D.Vis n := ∑ x ∈ G, offer (D.vec x)

def take (o : Sym2 (D.Vec n)) (Φ : D.Vec n → ℝ) (a : D.Vec n) : ℝ := (o.map fun x => Φ (x + a)).inf

instance leftComm : LeftCommutative (D.take (n := n)) :=
  ⟨Sym2.ind fun _ _ => Sym2.ind fun _ _ _ => funext fun _ => by
    --> ⊢ D.take s(x✝⁵, x✝⁴) (D.take s(x✝³, x✝²) x✝¹) x✝ = D.take s(x✝³, x✝²) (D.take s(x✝⁵, x✝⁴) x✝¹) x✝
    simp only [take, Sym2.map_mk, Sym2.inf_mk, add_left_comm]; /-> ⊢ min (min (x✝¹ (x✝⁵ + (x✝³ + x✝))) (x✝¹ (x✝⁵ + (x✝² + x✝)))) (min (x✝¹ (x✝⁴ + (x✝³ + x✝))) (x✝¹ (x✝⁴ + (x✝² + x✝)))) = min (min (x✝¹ (x✝⁵ + (x✝³ + x✝))) (x✝¹ (x✝⁴ + (x✝³ + x✝)))) (min (x✝¹ (x✝⁵ + (x✝² + x✝))) (x✝¹ (x✝⁴ + (x✝² + x✝)))) -/ exact min_min_min_comm ..⟩

def best (G : D.Vis n) : D.Vec n → ℝ := G.foldr D.take fun a => a.1 + D.lam * D.len a

def inc (H G : D.Vis n) : ℝ := D.best (H + G) 0 - D.best G 0

/-- What is gained by forcing a free road. -/
def gap (G : D.Vis n) (e : Sym2 (Fin n)) : ℝ := D.best G 0 - D.best G (D.road 0 e true)

def ind (z : D.Z) : D.It α → ℝ
  | .tag u _ => if .inr z = u.1 then 1 else 0
  | .edge .. => 0

variable {D} {G : D.Vis n} {a x : D.Vec n} {f : Bool → D.Vec n} {i j : Fin n} {r K : ℝ} {z : D.Z}
  {e : Sym2 (Fin n)}

theorem len_add : D.len (a + x) ≤ D.len a + D.len x := by
  rw [len, len, len, add_add_add_comm, ← sum_add_distrib, ← sum_add_distrib]
  --> ⊢ ∑ i, |(a + x).2.1 i| + ∑ z, |(a + x).2.2 z| ≤ ∑ x_1, (|a.2.1 x_1| + |x.2.1 x_1|) + ∑ x_1, (|a.2.2 x_1| + |x.2.2 x_1|)
  gcongr <;> exact abs_add_le ..

theorem len_neg : D.len (-a) = D.len a := by simp [len]

theorem len_unit : D.len (D.unit i r) = |r| := by simp [len, unit, apply_ite abs]

theorem len_quota : D.len (n := n) (D.quota z r) = |r| := by simp [len, quota, apply_ite abs]

theorem len_need {b} : D.len (D.need i b) = 2 * b.toNat := by simp [need, len_unit]

theorem best_zero : D.best 0 a = a.1 + D.lam * D.len a := rfl

theorem best_add : D.best (offer f + G) a = min (D.best G (f false + a)) (D.best G (f true + a)) := by
  rw [offer, Multiset.singleton_add, best, Multiset.foldr_cons]
  --> ⊢ D.take s(f false, f true) (Multiset.foldr D.take (fun a => a.1 + D.lam * D.len a) G) a = …
  rfl

theorem best_lip (G : D.Vis n) (x) (h : D.len a ≤ K) : |D.best G (a + x) - (a.1 + D.best G x)| ≤ D.lam * K := by
  induction G using Multiset.induction generalizing x with
  | empty =>
    --> ⊢ |D.best 0 (a + x) - (a.1 + D.best 0 x)| ≤ D.lam * K
    rw [best_zero, best_zero, ← add_assoc, Prod.fst_add, add_sub_add_left_eq_sub, ← mul_sub]
    --> ⊢ |D.lam * (D.len (a + x) - D.len x)| ≤ D.lam * K
    refine bd_mul (abs_of_pos D.lam_pos).le (h.trans' ?_)
    --> ⊢ |D.len (a + x) - D.len x| ≤ D.len a
    simpa [abs_sub_le_iff, len_add, len_neg] using len_add (a := -a) (x := a + x)
  | cons o G ih =>
    --> o : Sym2 (D.Vec n);  G : Multiset (Sym2 (D.Vec n))
    --> ih : ∀ (x : D.Vec n), |D.best G (a + x) - (a.1 + D.best G x)| ≤ D.lam * K
    --> ⊢ |D.best (o ::ₘ G) (a + x) - (a.1 + D.best (o ::ₘ G) x)| ≤ D.lam * K
    induction o
    --> ⊢ |D.best (s(x✝, y✝) ::ₘ G) (a + x) - (a.1 + D.best (s(x✝, y✝) ::ₘ G) x)| ≤ D.lam * K
    simp only [best, Multiset.foldr_cons, take, Sym2.map_mk, Sym2.inf_mk, add_min, add_left_comm _ a]
    --> ⊢ |min (Multiset.foldr D.take (fun a => a.1 + D.lam * D.len a) G (a + (x✝ + x))) (Multiset.foldr D.take (fun a => a.1 + D.lam * D.len a) G (a + (y✝ + x))) - min (a.1 + Multiset.foldr D.take (fun a => a.1 + D.lam * D.len a) G (x✝ + x)) (a.1 + Multiset.foldr D.take (fun a => a.1 + D.lam * D.len a) G (y✝ + x))| ≤ D.lam * K
    exact (abs_min_sub_min_le_max ..).trans (max_le (ih _) (ih _))

theorem bd_inc (h0 : ∀ b, (f b).1 = 0) (h : ∀ b, D.len (f b) ≤ K) : |D.inc (offer f) G| ≤ D.lam * K := by
  rw [inc, best_add, ← min_sub_sub_right]
  --> ⊢ |min (D.best G (f false + 0) - D.best G 0) (D.best G (f true + 0) - D.best G 0)| ≤ D.lam * K
  refine abs_min_le_max_abs_abs.trans (max_le ?_ ?_) <;> simpa only [h0, zero_add] using best_lip G 0 (h _)

theorem bd_inc_sum [Fintype ι] {f : ι → D.Vis n} (h : ∀ i G, |D.inc (f i) G| ≤ K) (G) :
    |D.inc (∑ i, f i) G| ≤ ∑ _i : ι, K := by
  refine sum_hom_rel (r := fun H K => |D.inc H G| ≤ K) (by simp [inc]) fun i H K ih => ?_
  --> h : ∀ (i : ι) (G : D.Vis n), |D.inc (f i) G| ≤ K✝;  i : ι;  H : D.Vis n;  ih : |D.inc H G| ≤ K
  --> ⊢ |D.inc (f i + H) G| ≤ K✝ + K
  simpa only [inc, add_assoc, sub_add_sub_cancel] using bd_add (h i (H + G)) ih

theorem bd_pin {b} : |D.inc (offer (D.tagVec (.inl b) i)) G| ≤ D.lam * 2 :=
  bd_inc (fun _ => rfl) (by simp [tagVec, len_need, Bool.toNat_le])

theorem bd_tag : ∀ {u}, |D.inc (offer (D.tagVec u i)) G| ≤ D.lam * 4
  | .inl _ => bd_pin.trans (by linarith [D.lam_pos])
  | .inr _ => bd_inc (fun _ => add_zero 0) fun b => by
    --> ⊢ D.len (D.tagVec (Sum.inr val✝) i b) ≤ 4
    grw [tagVec, len_add, len_need, len_quota, abs_mul, abs_rate, b.toNat_le]
    --> ⊢ 2 * ↑1 + |2| * 1 ≤ 4
    norm_num

theorem bd_pair : |D.inc (offer (D.edgeVec none i j)) G| ≤ D.lam * 2 :=
  bd_inc (fun _ => add_zero 0) fun b => len_add.trans (by cases b <;> simp [len_need])

theorem bd_gap : |D.gap G e| ≤ 2 * D.lam := by
  have := best_lip (a := D.road 0 e true) (K := 2) G 0 <| by
    --> ⊢ D.len (D.road 0 e true) ≤ 2
    simp [len, road, ← Nat.cast_sum, Sym2.card_toMultiset]
  --> this : |D.best G (D.road 0 e true + 0) - ((D.road 0 e true).1 + D.best G 0)| ≤ D.lam * 2
  simpa only [gap, road, cond_true, add_zero, zero_add, abs_sub_comm, mul_comm] using this

theorem inc_road : D.inc (offer (D.road r e)) G = -max 0 (D.gap G e - r) := by
  have : D.best G (D.road r e true) = r + D.best G (D.road 0 e true) := by
    simpa [road, sub_eq_zero] using best_lip (a := (r, 0)) (K := 0) G (D.road 0 e true) (by simp [len])
  rw [inc, best_add, add_zero, add_zero, this, ← min_sub_sub_right, ← min_neg_neg, gap, road, cond_false]
  --> ⊢ min (D.best G 0 - D.best G 0) (r + D.best G (D.road 0 e true) - D.best G 0) = min (-0) (-(D.best G 0 - D.best G (D.road 0 e true) - r))
  congr 1 <;> ring

theorem bd_vec [Fintype V] : ∀ {x}, |D.inc (offer (D.vec x)) G| ≤ D.lam * 4 + ‖D.c‖
  | .tag .. => bd_tag.trans (by simp)
  | .edge none .. => bd_pair.trans (by linarith [D.lam_pos, norm_nonneg D.c])
  | .edge (some v) .. => by
    --> ⊢ |D.inc (offer (D.vec (Item.edge (some v) h✝ h'✝))) G| ≤ D.lam * 4 + ‖D.c‖
    grw [vec, edgeVec, inc_road, abs_neg, abs_max_le_max_abs_abs, abs_zero, max_eq_right (abs_nonneg _)]
    --> ⊢ |D.gap G s(h✝.1, h'✝.1) - D.c v| ≤ D.lam * 4 + ‖D.c‖
    exact bd_sub (bd_gap.trans (by linarith [D.lam_pos])) (norm_le_pi_norm D.c v)

theorem edge_symm (i j : Fin n) : ∀ v, offer (D.edgeVec v i j) = offer (D.edgeVec v j i)
  | none => by simp [offer, edgeVec, add_comm]
  | some _ => by rw [edgeVec, edgeVec, Sym2.eq_swap]

theorem best_le {s : Finset ι} {f : ι → Bool → D.Vec n} (b : ι → Bool) :
    D.best (∑ i ∈ s, offer (f i) + G) a ≤ D.best G (∑ i ∈ s, f i (b i) + a) := by
  induction s using Finset.cons_induction generalizing a with
  --> ⊢ D.best (∑ i ∈ ∅, offer (f i) + G) a ≤ D.best G (∑ i ∈ ∅, f i (b i) + a)
  | empty => simp
  | cons i s hi ih =>
    --> i : ι;  hi : i ∉ s
    --> ih : ∀ {a : D.Vec n}, D.best (∑ i ∈ s, offer (f i) + G) a ≤ D.best G (∑ i ∈ s, f i (b i) + a)
    --> ⊢ D.best (∑ i ∈ cons i s hi, offer (f i) + G) a ≤ D.best G (∑ i ∈ cons i s hi, f i (b i) + a)
    grw [sum_cons, sum_cons, add_assoc, best_add, ih, ih, add_assoc, add_left_comm (f i _)]
    --> ⊢ min (D.best G (∑ i ∈ s, f i (b i) + (f i false + a))) (D.best G (∑ i ∈ s, f i (b i) + (f i true + a))) ≤ D.best G (∑ x ∈ s, f x (b x) + (f i (b i) + a))
    cases b i <;> simp

theorem exists_best (s : Finset ι) (f : ι → Bool → D.Vec n) (G a) : ∃ b : ι → Bool,
    D.best (∑ i ∈ s, offer (f i) + G) a = D.best G (∑ i ∈ s, f i (b i) + a) := by
  classical
  induction s using Finset.induction generalizing a with
  --> ⊢ ∃ b, D.best (∑ i ∈ ∅, offer (f i) + G) a = D.best G (∑ i ∈ ∅, f i (b i) + a)
  | empty => simp
  | insert i s hi ih =>
    --> i : ι;  hi : i ∉ s
    --> ih : ∀ (a : D.Vec n), ∃ b, D.best (∑ i ∈ s, offer (f i) + G) a = D.best G (∑ i ∈ s, f i (b i) + a)
    --> ⊢ ∃ b, D.best (∑ i ∈ insert i s, offer (f i) + G) a = D.best G (∑ i ∈ insert i s, f i (b i) + a)
    simp only [sum_insert hi, add_assoc, best_add, min_def]
    --> ⊢ ∃ b, (if D.best (∑ i ∈ s, offer (f i) + G) (f i false + a) ≤ D.best (∑ i ∈ s, offer (f i) + G) (f i true + a) then D.best (∑ i ∈ s, offer (f i) + G) (f i false + a) else D.best (∑ i ∈ s, offer (f i) + G) (f i true + a)) = D.best G (f i (b i) + (∑ i ∈ s, f i (b i) + a))
    have (c : Bool) : ∃ b : ι → Bool, D.best (∑ i ∈ s, offer (f i) + G) (f i c + a) =
        D.best G (f i (b i) + (∑ i ∈ s, f i (b i) + a)) := (ih (f i c + a)).elim fun b h =>
      ⟨fun j => if j ∈ s then b j else c, by simp +contextual [h, hi, add_left_comm]⟩
    split_ifs <;> exact this _

theorem vec_quota (x : D.It (Half N n)) (b) : (D.vec x b).2.2 z = 2 * (D.ind z x * (b.toNat - D.rate z)) := by
  rcases x with ⟨_ | y, _⟩ | ⟨_ | _⟩ <;> simp [vec, tagVec, edgeVec, need, unit, quota, ind]
  --> h✝ : Half N n;  snd✝ : D.X.Seed;  y : D.Z
  --> ⊢ (if z = y then 2 * (↑b.toNat - D.rate y) else 0) = if z = y then 2 * (↑b.toNat - D.rate z) else 0
  · simp +contextual
  --> h✝ h'✝ : Half N n;  val✝ : V  ⊢ (D.road (D.c val✝) s(h✝.1, h'✝.1) b).2.2 z = 0
  · cases b <;> rfl

variable [DecidableEq V]

theorem vis_insert {G} {x : D.It (Half N n)} (h : x ∉ G) : D.vis (insert x G) = offer (D.vec x) + D.vis G :=
  sum_insert h

/-- Some optimal solution meets the quota of `z`. -/
theorem exists_balanced [Fintype V] (G) (a : D.Vec n) (z) : ∃ b : D.It (Half N n) → Bool,
    D.best 0 (∑ x ∈ G, D.vec x (b x) + a) ≤ D.best (D.vis G) a ∧
      |∑ x ∈ G, D.ind z x * ((b x).toNat - D.rate z)| ≤ |a.2.2 z| + 1 := by
  let tot (b : D.It (Half N n) → Bool) := ∑ x ∈ G, D.vec x (b x) + a
  obtain ⟨b, hb, H⟩ := Set.exists_min_image {b | D.best 0 (tot b) ≤ D.best (D.vis G) a}
    (fun b => |(tot b).2.2 z|) (Set.toFinite _) ((exists_best G D.vec 0 a).imp fun b h => add_zero (D.vis G) ▸ h.ge)
  --> b : D.It (Half N n) → Bool;  hb : b ∈ {b | D.best 0 (tot b) ≤ D.best (D.vis G) a}
  --> H : ∀ b_1 ∈ {b | D.best 0 (tot b) ≤ D.best (D.vis G) a}, |(tot b).2.2 z| ≤ |(tot b_1).2.2 z|
  have hq : (tot b).2.2 z = 2 * ∑ x ∈ G, D.ind z x * ((b x).toNat - D.rate z) + a.2.2 z := by
    simp [tot, Prod.snd_sum, vec_quota, mul_sum]
  refine ⟨b, hb, not_lt.1 fun h => ?_⟩
  --> h : |a.2.2 z| + 1 < |∑ x ∈ G, D.ind z x * (↑(b x).toNat - D.rate z)|  ⊢ False
  generalize hA : ∑ x ∈ G, D.ind z x * ((b x).toNat - D.rate z) = A at h hq
  --> A : ℝ;  hA : ∑ x ∈ G, D.ind z x * (↑(b x).toNat - D.rate z) = A;  h : |a.2.2 z| + 1 < |A|
  --> hq : (tot b).2.2 z = 2 * A + a.2.2 z
  obtain ⟨x, hx, h1⟩ := exists_lt_of_sum_lt (s := G) (f := 0) (g := fun x => A * (D.ind z x * ((b x).toNat - D.rate z)))
    (by simpa [← mul_sum, hA] using (show (0 : ℝ) ≤ _ by positivity).trans_lt h)
  --> x : D.It (Half N n);  hx : x ∈ G;  h1 : 0 x < A * (D.ind z x * (↑(b x).toNat - D.rate z))
  let r : ℝ := bif b x then 2 else -2
  obtain ⟨i, hi, h2⟩ : ∃ i, D.vec x (!b x) = D.unit i r + D.quota z (-r) + D.vec x (b x) ∧ D.ind z x = 1 := by
    replace h1 := left_ne_zero_of_mul (right_ne_zero_of_mul h1.ne')
    --> h1 : D.ind z x ≠ 0
    rcases x with ⟨⟨u, ρ⟩, h⟩ | _ <;> simp [ind] at h1
    --> h : Half N n;  u : Bool ⊕ D.Z;  ρ : D.X.Seed;  hx : Item.tag (u, ρ) h ∈ G;  h1 : Sum.inr z = u
    --> ⊢ ∃ i, (D.vec (Item.tag (u, ρ) h) !b (Item.tag (u, ρ) h)) = D.unit i r + D.quota z (-r) + D.vec (Item.tag (u, ρ) h) (b (Item.tag (u, ρ) h)) ∧ D.ind z (Item.tag (u, ρ) h) = 1
    subst h1
    --> hx : Item.tag (Sum.inr z, ρ) h ∈ G
    --> ⊢ ∃ i, (D.vec (Item.tag (Sum.inr z, ρ) h) !b (Item.tag (Sum.inr z, ρ) h)) = D.unit i r + D.quota z (-r) + D.vec (Item.tag (Sum.inr z, ρ) h) (b (Item.tag (Sum.inr z, ρ) h)) ∧ D.ind z (Item.tag (Sum.inr z, ρ) h) = 1
    refine ⟨h.1, ?_, if_pos rfl⟩
    --> ⊢ … = D.unit h.1 r + D.quota z (-r) + …
    unfold r
    --> ⊢ … = D.unit h.1 (bif b (Item.tag (Sum.inr z, ρ) h) then 2 else -2) + D.quota z (-bif b (Item.tag (Sum.inr z, ρ) h) then 2 else -2) + …
    cases b _ <;> ext <;> simp [vec, tagVec, need, unit, quota] <;> split_ifs <;> ring
  have h3 : tot (Function.update b x !b x) = D.unit i r + (D.quota z (-r) + tot b) := by
    simp only [tot, ← add_sum_erase _ _ hx, Function.update_self, hi, add_assoc]
    --> ⊢ D.unit i r + (D.quota z (-r) + (D.vec x (b x) + (∑ x_1 ∈ G.erase x, D.vec x_1 (Function.update b x (!b x) x_1) + a))) = D.unit i r + (D.quota z (-r) + (D.vec x (b x) + (∑ x ∈ G.erase x, D.vec x (b x) + a)))
    congr! 6 with y hy
    --> y : D.It (Half N n);  hy : y ∈ G.erase x  ⊢ Function.update b x (!b x) y = b y
    exact Function.update_of_ne (ne_of_mem_erase hy) ..
  have h4 : |-r + (tot b).2.2 z| = |(tot b).2.2 z| - 2 := by
    have := D.rate_mem z
    --> this : D.rate z ∈ Set.Icc 0 1
    rw [h2, one_mul, Pi.zero_apply, mul_pos_iff] at h1
    --> h1 : 0 < A ∧ 0 < ↑(b x).toNat - D.rate z ∨ A < 0 ∧ ↑(b x).toNat - D.rate z < 0
    simp only [hq, r]
    --> ⊢ |(-bif b x then 2 else -2) + (2 * A + a.2.2 z)| = |2 * A + a.2.2 z| - 2
    generalize b x = c, a.2.2 z = a, D.rate z = p at h h1 this
    --> hb : b ∈ {b | D.best 0 (tot b) ≤ D.best (D.vis G) a✝}
    --> H : ∀ b_1 ∈ {b | D.best 0 (tot b) ≤ D.best (D.vis G) a✝}, |(tot b).2.2 z| ≤ |(tot b_1).2.2 z|
    --> hq : (tot b).2.2 z = 2 * A + a✝.2.2 z;  c : Bool;  a p : ℝ;  h : |a| + 1 < |A|
    --> h1 : 0 < A ∧ 0 < ↑c.toNat - p ∨ A < 0 ∧ ↑c.toNat - p < 0;  this : p ∈ Set.Icc 0 1
    --> ⊢ |(-bif c then 2 else -2) + (2 * A + a)| = |2 * A + a| - 2
    clear * - h h1 this
    cases c <;> simp at h1 this ⊢ <;> grind
  have h5 : D.len (D.quota z (-r) + tot b) = D.len (tot b) - 2 := by
    have : ∑ y, (|(D.quota z (-r) + tot b).2.2 y| - |(tot b).2.2 y|) = -2 :=
      (Fintype.sum_eq_single z (by simp +contextual [quota])).trans (by simp [quota, h4])
    rw [sub_eq_add_neg, ← this]
    --> ⊢ D.len (D.quota z (-r) + tot b) = D.len (tot b) + ∑ y, (|(D.quota z (-r) + tot b).2.2 y| - |(tot b).2.2 y|)
    simp [len, quota]
  refine (H (Function.update b x !b x) (Set.mem_ofPred.2 (hb.out.trans' ?_))).not_gt (by simp [h3, unit, quota, h4])
  --> ⊢ D.best 0 (tot (Function.update b x !b x)) ≤ D.best 0 (tot b)
  have := le_of_abs_le (best_lip (a := D.unit i r) (K := 2) 0 (D.quota z (-r) + tot b)
    (by unfold r; /-> ⊢ D.len (D.unit i (bif b x then 2 else -2)) ≤ 2 -/ cases b x <;> simp [len_unit]))
  --> this : D.best 0 (D.unit i r + (D.quota z (-r) + tot b)) - ((D.unit i r).1 + D.best 0 (D.quota z (-r) + tot b)) ≤ D.lam * 2
  simp only [h3, best_zero, h5, Prod.fst_add] at this ⊢
  --> this : (D.unit i r).1 + ((D.quota z (-r)).1 + (tot b).1) + D.lam * D.len … - ((D.unit i r).1 + ((D.quota z (-r)).1 + (tot b).1 + D.lam * (D.len (tot b) - 2))) ≤ D.lam * 2
  --> ⊢ (D.unit i r).1 + ((D.quota z (-r)).1 + (tot b).1) + D.lam * D.len (D.unit i r + (D.quota z (-r) + tot b)) ≤ (tot b).1 + D.lam * D.len (tot b)
  linear_combination (norm := (dsimp only [unit, quota]; ring_nf; rfl)) this

end Setup

end

end GT.Cut

end

section -- Half.Black



/-! Blackwell's comparison of channels with a binary input, with an error term. -/

namespace GT.Plant
open Finset Half

noncomputable section

variable {O U Z : Type} [Fintype O] [Fintype U] [Fintype Z] {c e p q Y : ℝ} {m i : ℕ}

def loss (L : Bool → O → ℝ) (Ψ : ℝ × ℝ → ℝ) : ℝ := ∑ o, Ψ (L false o, L true o)

def Homog (Ψ : ℝ × ℝ → ℝ) : Prop := ∀ c p q, 0 ≤ c → Ψ (c * p, c * q) = c * Ψ (p, q)

theorem homog_hinge (a : ℝ) : Homog (hinge a) := fun c p q h => by
  --> ⊢ hinge a (c * p, c * q) = c * hinge a (p, q)
  simp only [hinge, mul_min_of_nonneg _ _ h, mul_left_comm]

@[fun_prop] theorem continuous_hinge (a : ℝ) : Continuous (hinge a) := by unfold hinge; /-> ⊢ Continuous fun p => min (a * p.1) ((1 - a) * p.2) -/ fun_prop

def least (a : O → Bool → ℝ) (p q : ℝ) : ℝ := ⨅ o, a o false * p + a o true * q

def node (a : O → Bool → ℝ) (m i : ℕ) : ℝ := least a (m + 1 - i) i

def bend (h : ℕ → ℝ) (i : ℕ) : ℝ := h (i + 1) - h i - (h (i + 2) - h (i + 1))

def knot (m i : ℕ) : ℝ := (i + 1) / (m + 1)

theorem knot_mem (h : i < m) : knot m i ∈ Set.Ioo 0 1 :=
  ⟨by unfold knot; positivity, (div_lt_one (by positivity)).2 (by gcongr)⟩

theorem least_le (a : O → Bool → ℝ) (p q o) : least a p q ≤ a o false * p + a o true * q :=
  ciInf_le (Finite.bddBelow_range _) o

section
variable [Nonempty O] (a : O → Bool → ℝ)

theorem exists_least (p q) : ∃ o, a o false * p + a o true * q = least a p q := exists_eq_ciInf_of_finite

omit [Fintype O] [Nonempty O] in
theorem least_mul (h : 0 ≤ c) : least a (c * p) (c * q) = c * least a p q := by
  simp only [least, Real.mul_iInf_of_nonneg h, mul_add, mul_left_comm]

theorem abs_iInf_sub {f g : O → ℝ} (h : ∀ o, |f o - g o| ≤ e) : |iInf f - iInf g| ≤ e := by
  have this {f g : O → ℝ} (h : ∀ o, f o - g o ≤ e) : iInf f - iInf g ≤ e := sub_le_comm.1 <|
    le_ciInf fun o => by linear_combination h o + ciInf_le (Finite.bddBelow_range f) o
  simp only [abs_sub_le_iff, forall_and] at h ⊢
  --> h : (∀ (x : O), f x - g x ≤ e) ∧ ∀ (x : O), g x - f x ≤ e
  --> ⊢ iInf f - iInf g ≤ e ∧ iInf g - iInf f ≤ e
  exact h.imp this this

theorem bend_nonneg (m i) : 0 ≤ bend (node a m) i := by
  obtain ⟨o, h⟩ := exists_least a (m + 1 - (i + 1)) (i + 1)
  --> o : O
  --> h : a o false * (↑m + 1 - (↑i + 1)) + a o true * (↑i + 1) = least a (↑m + 1 - (↑i + 1)) (↑i + 1)
  simp only [bend, node, Nat.cast_add, Nat.cast_one, Nat.cast_two]
  --> ⊢ 0 ≤ least a (↑m + 1 - (↑i + 1)) (↑i + 1) - least a (↑m + 1 - ↑i) ↑i - (least a (↑m + 1 - (↑i + 2)) (↑i + 2) - least a (↑m + 1 - (↑i + 1)) (↑i + 1))
  linear_combination 2 * h + least_le a (m + 1 - i) i o + least_le a (m + 1 - (i + 2)) (i + 2) o

variable {a} (ha : ∀ o s, |a o s| ≤ c)
include ha

theorem least_sub {p' q' : ℝ} (h : p + q = p' + q') : |least a p q - least a p' q'| ≤ 2 * c * |q - q'| :=
  abs_iInf_sub fun o => by
    --> ⊢ |a o false * p + a o true * q - (a o false * p' + a o true * q')| ≤ 2 * c * |q - q'|
    trans |(a o true - a o false) * (q - q')|
    --> ⊢ |a o false * p + a o true * q - (a o false * p' + a o true * q')| ≤ |(a o true - a o false) * (q - q')|
    · exact (congrArg _ (by linear_combination a o false * h)).le
    --> ⊢ |(a o true - a o false) * (q - q')| ≤ 2 * c * |q - q'|
    grw [abs_mul, abs_sub (a ..), ha, ha, two_mul]

theorem node_sub (m i) : |node a m (i + 1) - node a m i| ≤ 2 * c := (least_sub ha (by ring)).trans (by simp)

theorem sum_bend (m) : ∑ i ∈ range m, bend (node a m) i ≤ 4 * c :=
  (sum_range_sub' (fun i => node a m (i + 1) - node a m i) m).trans_le <| by
    --> ⊢ node a m (0 + 1) - node a m 0 - (node a m (m + 1) - node a m m) ≤ 4 * c
    linear_combination le_of_abs_le (node_sub ha m 0) + neg_le_of_abs_le (node_sub ha m m)

theorem least_interp (m : ℕ) (hp : 0 ≤ p) (hq : 0 ≤ q) : |node a m 0 * p + node a m (m + 1) * q +
    (m + 1) * (∑ i ∈ range m, bend (node a m) i * hinge (knot m i) (p, q) - least a p q)| ≤
    4 * c * (p + q) := by
  have hu := add_nonneg hp hq
  --> hu : 0 ≤ p + q
  have hm : (0 : ℝ) < m + 1 := by positivity
  have hc := (abs_nonneg _).trans (node_sub ha 0 0)
  --> hc : 0 ≤ 2 * c
  set h := node a m
  --> ⊢ |h 0 * p + h (m + 1) * q + (↑m + 1) * (∑ i ∈ range m, bend h i * hinge (knot m i) (p, q) - least a p q)| ≤ 4 * c * (p + q)
  let g (i : ℕ) := min (i * (p + q)) ((m + 1) * q)
  have g0 : g 0 = 0 := by simp [g, mul_nonneg hm.le hq]
  have g1 : (m + 1) * q ≤ ↑(m + 1) * (p + q) := by push_cast; /-> ⊢ (↑m + 1) * q ≤ (↑m + 1) * (p + q) -/ linear_combination (m + 1) * hp
  let J (k) := h 0 * (p + q) + ∑ i ∈ range k, (h (i + 1) - h i) * (g (i + 1) - g i)
  have J1 (k) : J (k + 1) = J k + (h (k + 1) - h k) * (g (k + 1) - g k) := by
    simp only [J, sum_range_succ, add_assoc]
  have h1 (k : ℕ) (hk : k * (p + q) ≤ (m + 1) * q) : J k = h k * (p + q) := by
    induction k with
    --> hk : ↑0 * (p + q) ≤ (↑m + 1) * q  ⊢ J 0 = h 0 * (p + q)
    | zero => exact add_zero _
    | succ k ih =>
      --> ih : ↑k * (p + q) ≤ (↑m + 1) * q → J k = h k * (p + q);  hk : ↑(k + 1) * (p + q) ≤ (↑m + 1) * q
      --> ⊢ J (k + 1) = h (k + 1) * (p + q)
      have : k * (p + q) ≤ (m + 1) * q := le_trans (by gcongr; simp) hk
      simp only [J1, ih this, g, min_eq_left hk, min_eq_left this]
      --> ⊢ h k * (p + q) + (h (k + 1) - h k) * (↑(k + 1) * (p + q) - ↑k * (p + q)) = h (k + 1) * (p + q)
      push_cast
      --> ⊢ h k * (p + q) + (h (k + 1) - h k) * ((↑k + 1) * (p + q) - ↑k * (p + q)) = h (k + 1) * (p + q)
      ring
  have h2 (k : ℕ) (hk : (m + 1) * q ≤ ↑(k + 1) * (p + q)) :
      |J (k + 1) - (m + 1) * least a p q| ≤ 4 * c * (p + q) := by
    induction k using Nat.strong_induction_on with | _ k ih => ?_
    --> ih : ∀ m_1 < k, (↑m + 1) * q ≤ ↑(m_1 + 1) * (p + q) → |J (m_1 + 1) - (↑m + 1) * least a p q| ≤ 4 * c * (p + q)
    simp only [J1 k, g, min_eq_right hk]
    --> ⊢ |J k + (h (k + 1) - h k) * ((↑m + 1) * q - min (↑k * (p + q)) ((↑m + 1) * q)) - (↑m + 1) * least a p q| ≤ 4 * c * (p + q)
    rcases le_or_gt (k * (p + q)) ((m + 1) * q) with H | H
    --> H : ↑k * (p + q) ≤ (↑m + 1) * q
    · have h3 : |(m + 1) * q - (p + q) * k| ≤ p + q := by
        push_cast at hk
        --> hk : (↑m + 1) * q ≤ (↑k + 1) * (p + q)
        exact abs_le.2 ⟨by linear_combination H + hu, by linear_combination hk⟩
      have h4 := least_sub ha (show (m + 1) * p + (m + 1) * q = (p + q) * (m + 1 - k) + (p + q) * k by ring)
      --> h4 : |least a ((↑m + 1) * p) ((↑m + 1) * q) - least a ((p + q) * (↑m + 1 - ↑k)) ((p + q) * ↑k)| ≤ 2 * c * |(↑m + 1) * q - (p + q) * ↑k|
      grw [least_mul a hu, least_mul a hm.le, h3, abs_sub_comm, ← node] at h4
      --> h4 : |(p + q) * node a m k - (↑m + 1) * least a p q| ≤ 2 * c * (p + q)
      have h5 := (abs_mul ..).trans_le (mul_le_mul (node_sub ha m k) h3 (abs_nonneg _) hc)
      --> h5 : |(node a m (k + 1) - node a m k) * ((↑m + 1) * q - (p + q) * ↑k)| ≤ 2 * c * (p + q)
      rw [h1 k H, min_eq_left H]
      --> ⊢ |h k * (p + q) + (h (k + 1) - h k) * ((↑m + 1) * q - ↑k * (p + q)) - (↑m + 1) * least a p q| ≤ 4 * c * (p + q)
      exact le_trans (congrArg _ (by unfold h; ring)).le (((abs_add_le ..).trans (add_le_add h4 h5)).trans_eq (by ring))
    --> H : (↑m + 1) * q < ↑k * (p + q)
    rcases k with _ | k
    --> ih : ∀ m_1 < 0, (↑m + 1) * q ≤ ↑(m_1 + 1) * (p + q) → |J (m_1 + 1) - (↑m + 1) * least a p q| ≤ 4 * c * (p + q)
    --> hk : (↑m + 1) * q ≤ ↑(0 + 1) * (p + q);  H : (↑m + 1) * q < ↑0 * (p + q)
    --> ⊢ |J 0 + (h (0 + 1) - h 0) * ((↑m + 1) * q - min (↑0 * (p + q)) ((↑m + 1) * q)) - (↑m + 1) * least a p q| ≤ 4 * c * (p + q)
    · exact (H.not_ge (by simp [mul_nonneg hm.le hq])).elim
    --> ih : ∀ m_1 < k + 1, (↑m + 1) * q ≤ ↑(m_1 + 1) * (p + q) → |J (m_1 + 1) - (↑m + 1) * least a p q| ≤ 4 * c * (p + q)
    --> hk : (↑m + 1) * q ≤ ↑(k + 1 + 1) * (p + q);  H : (↑m + 1) * q < ↑(k + 1) * (p + q)
    --> ⊢ |J (k + 1) + (h (k + 1 + 1) - h (k + 1)) * ((↑m + 1) * q - min (↑(k + 1) * (p + q)) ((↑m + 1) * q)) - (↑m + 1) * least a p q| ≤ 4 * c * (p + q)
    simpa only [min_eq_right H.le, sub_self, mul_zero, add_zero] using ih k k.lt_succ_self H.le
  have h3 (k : ℕ) : (m + 1) * ∑ i ∈ range k, bend h i * hinge (knot m i) (p, q) =
      J (k + 1) - h 0 * p - h (k + 1) * q - (h (k + 1) - h k) * (g (k + 1) - (k + 1) * q) := by
    induction k with
    --> ⊢ (↑m + 1) * ∑ i ∈ range 0, bend h i * hinge (knot m i) (p, q) = J (0 + 1) - h 0 * p - h (0 + 1) * q - (h (0 + 1) - h 0) * (g (0 + 1) - (↑0 + 1) * q)
    | zero => simp [J, g0]; /-> ⊢ 0 = h 0 * (p + q) + (h 1 - h 0) * g 1 - h 0 * p - h 1 * q - (h 1 - h 0) * (g 1 - q) -/ ring
    | succ k ih =>
      --> ih : (↑m + 1) * ∑ i ∈ range k, bend h i * hinge (knot m i) (p, q) = J (k + 1) - h 0 * p - h (k + 1) * q - (h (k + 1) - h k) * (g (k + 1) - (↑k + 1) * q)
      --> ⊢ (↑m + 1) * ∑ i ∈ range (k + 1), bend h i * hinge (knot m i) (p, q) = J (k + 1 + 1) - h 0 * p - h (k + 1 + 1) * q - (h (k + 1 + 1) - h (k + 1)) * (g (k + 1 + 1) - (↑(k + 1) + 1) * q)
      have : (m + 1) * hinge (knot m k) (p, q) = g (k + 1) - (k + 1) * q := by
        simp only [hinge, knot, g, mul_min_of_nonneg _ _ hm.le, ← min_sub_sub_right, Nat.cast_succ]
        --> ⊢ min ((↑m + 1) * ((↑k + 1) / (↑m + 1) * p)) ((↑m + 1) * ((1 - (↑k + 1) / (↑m + 1)) * q)) = min ((↑k + 1) * (p + q) - (↑k + 1) * q) ((↑m + 1) * q - (↑k + 1) * q)
        congr 1 <;> field
      rw [sum_range_succ, mul_add, ih, mul_left_comm, this, J1 (k + 1), bend, Nat.cast_succ]
      --> ⊢ J (k + 1) - h 0 * p - h (k + 1) * q - (h (k + 1) - h k) * (g (k + 1) - (↑k + 1) * q) + (h (k + 1) - h k - (h (k + 2) - h (k + 1))) * (g (k + 1) - (↑k + 1) * q) = J (k + 1) + (h (k + 1 + 1) - h (k + 1)) * (g (k + 1 + 1) - g (k + 1)) - h 0 * p - h (k + 1 + 1) * q - (h (k + 1 + 1) - h (k + 1)) * (g (k + 1 + 1) - (↑k + 1 + 1) * q)
      ring
  convert h2 m g1 using 2
  --> ⊢ … = J (m + 1) - (↑m + 1) * least a p q
  linear_combination h3 m - (h (m + 1) - h m) * min_eq_right g1

theorem loss_sub (m : ℕ) (hY : 0 ≤ Y) (L : Bool → Dst Z) (R : Bool → Dst U) :
    loss (fun s => (L s).p) (fun p => least a p.1 (Y * p.2)) -
      loss (fun s => (R s).p) (fun p => least a p.1 (Y * p.2)) - ∑ i ∈ range m, bend (node a m) i *
        (loss (fun s => (L s).p) (fun p => hinge (knot m i) (p.1, Y * p.2)) -
          loss (fun s => (R s).p) fun p => hinge (knot m i) (p.1, Y * p.2)) ≤ 8 * c * (1 + Y) / (m + 1) := by
  have this {Z : Type} [Fintype Z] (L : Bool → Dst Z) := abs_le.1 <| (abs_sum_le_sum_abs _ univ).trans <|
    sum_le_sum fun z _ => least_interp ha m ((L false).nonneg z) (mul_nonneg hY ((L true).nonneg z))
  simp only [sum_add_distrib, sum_sub_distrib, ← mul_sum, Dst.sum, sum_comm (t := range m)] at this
  simp only [le_div_iff₀ m.cast_add_one_pos (G₀ := ℝ), loss, mul_sub, sum_sub_distrib]
  --> ⊢ (∑ x, least a ((L false).p x) (Y * (L true).p x) - ∑ x, least a ((R false).p x) (Y * (R true).p x) - (∑ x ∈ range m, bend (node a m) x * ∑ x_1, hinge (knot m x) ((L false).p x_1, Y * (L true).p x_1) - ∑ x ∈ range m, bend (node a m) x * ∑ x_1, hinge (knot m x) ((R false).p x_1, Y * (R true).p x_1))) * (↑m + 1) ≤ 8 * c * (1 + Y)
  linear_combination (this L).1 + (this R).2

end

theorem Dst.exists_mix (P : Dst Z) (R : U → Dst Z) {w : U → ℝ} (h : ∀ i, 0 ≤ w i) :
    ∃ Q : Dst Z, ∀ g, (∑ i, w i) * Q.E g = ∑ i, w i * (R i).E g := by
  rcases (Fintype.sum_nonneg (f := w) h).eq_or_lt' with h0 | h0
  --> h0 : ∑ i, w i = 0
  · exact ⟨P, by simp [(Fintype.sum_eq_zero_iff_of_nonneg h).1 h0]⟩
  --> h0 : 0 < ∑ i, w i
  refine ⟨(norm w h h0).bind R, fun g => ?_⟩
  --> g : Z → ℝ  ⊢ (∑ i, w i) * ((norm w h h0).bind R).E g = ∑ i, w i * (R i).E g
  rw [E_bind, E, mul_sum]
  --> ⊢ ∑ i, (∑ i, w i) * ((norm w h h0).p i * (R i).E g) = ∑ i, w i * (R i).E g
  simp only [norm, ← mul_assoc, mul_div_cancel₀ _ h0.ne']

theorem Dst.exists_couple (C : Dst Z) (G : Z → Dst U) (L : Dst U) : ∃ Γ, L.bind Γ = C ∧ ∀ u g,
    (∀ z, |g z| ≤ 1) → L.p u * (Γ u).E g ≤ C.E (fun z => (G z).p u * g z) + |(C.bind G).p u - L.p u| := by
  choose R hR using fun u => C.exists_mix pure fun z => mul_nonneg (C.nonneg z) ((G z).nonneg u)
  --> R : U → Dst Z
  --> hR : ∀ (u : U) (g : Z → ℝ), (∑ i, C.p i * (G i).p u) * (R u).E g = ∑ i, C.p i * (G i).p u * (pure i).E g
  simp only [E_pure, mul_assoc, ← E.eq_1, ← C.bind_p G] at hR
  --> hR : ∀ (u : U) (g : Z → ℝ), (C.bind G).p u * (R u).E g = C.E fun a => (G a).p u * g a
  generalize C.bind G = P at hR
  --> P : Dst U;  hR : ∀ (u : U) (g : Z → ℝ), P.p u * (R u).E g = C.E fun a => (G a).p u * g a
  --> ⊢ ∃ Γ, L.bind Γ = C ∧ ∀ (u : U) (g : Z → ℝ), (∀ (z : Z), |g z| ≤ 1) → L.p u * (Γ u).E g ≤ (C.E fun z => (G z).p u * g z) + |P.p u - L.p u|
  obtain ⟨Q, hQ⟩ := C.exists_mix R fun u => sub_nonneg.2 (min_le_left (P.p u) (L.p u))
  --> Q : Dst Z
  --> hQ : ∀ (g : Z → ℝ), (∑ i, (P.p i - min (P.p i) (L.p i))) * Q.E g = ∑ i, (P.p i - min (P.p i) (L.p i)) * (R i).E g
  choose Γ hΓ using fun u => C.exists_mix (cond · (R u) Q) (w := (cond · _ _))
    (Bool.rec (sub_nonneg.2 (min_le_right (P.p u) (L.p u))) (le_min (P.nonneg u) (L.nonneg u)))
  --> Γ : U → Dst Z
  --> hΓ : ∀ (u : U) (g : Z → ℝ), (∑ i, bif i then min (P.p u) (L.p u) else L.p u - min (P.p u) (L.p u)) * (Γ u).E g = ∑ i, (bif i then min (P.p u) (L.p u) else L.p u - min (P.p u) (L.p u)) * (bif i then R u else Q).E g
  simp only [Fintype.sum_bool, cond, add_sub_cancel] at hΓ
  --> hΓ : ∀ (u : U) (g : Z → ℝ), L.p u * (Γ u).E g = min (P.p u) (L.p u) * (R u).E g + (L.p u - min (P.p u) (L.p u)) * Q.E g
  refine ⟨Γ, ext_E fun g => ?_, fun u g hg => ?_⟩
  --> g : Z → ℝ  ⊢ (L.bind Γ).E g = C.E g
  · rw [E_bind, E]
    --> ⊢ ∑ a, L.p a * (Γ a).E g = C.E g
    simp only [hΓ, sub_mul, sum_sub_distrib, sum_add_distrib, hR, sum_E, ← sum_mul, sum, one_mul] at hQ ⊢
    --> hQ : ∀ (g : Z → ℝ), Q.E g - (∑ x, min (P.p x) (L.p x)) * Q.E g = (C.E fun a => g a) - ∑ x, min (P.p x) (L.p x) * (R x).E g
    --> ⊢ ∑ x, min (P.p x) (L.p x) * (R x).E g + (Q.E g - (∑ i, min (P.p i) (L.p i)) * Q.E g) = C.E g
    linear_combination hQ g
  --> u : U;  g : Z → ℝ;  hg : ∀ (z : Z), |g z| ≤ 1
  rw [hΓ, ← hR]
  --> ⊢ min (P.p u) (L.p u) * (R u).E g + (L.p u - min (P.p u) (L.p u)) * Q.E g ≤ P.p u * (R u).E g + |P.p u - L.p u|
  rcases le_total (P.p u) (L.p u) with h | h <;> have := sub_nonneg.2 h
  --> h : P.p u ≤ L.p u;  this : 0 ≤ L.p u - P.p u
  · rw [min_eq_left h]
    --> ⊢ P.p u * (R u).E g + (L.p u - P.p u) * Q.E g ≤ P.p u * (R u).E g + |P.p u - L.p u|
    linear_combination (L.p u - P.p u) * le_of_abs_le (Q.abs_E_le hg) + neg_le_abs (P.p u - L.p u)
  --> h : L.p u ≤ P.p u;  this : 0 ≤ P.p u - L.p u
  · rw [min_eq_right h]
    --> ⊢ L.p u * (R u).E g + (L.p u - L.p u) * Q.E g ≤ P.p u * (R u).E g + |P.p u - L.p u|
    linear_combination (P.p u - L.p u) * neg_le_of_abs_le ((R u).abs_E_le hg) + le_abs_self (P.p u - L.p u)

theorem exists_garble (L : Bool → Dst U) (C : Bool → Dst Z) (he : 0 ≤ e) (h : ∀ i < m,
    loss (fun s => (C s).p) (hinge (knot m i)) - loss (fun s => (L s).p) (hinge (knot m i)) ≤ e) :
    ∃ G, ∑ u, ∑ s, |((C s).bind G).p u - (L s).p u| ≤ 4 * e + 16 / (m + 1) := by
  classical
  have := (L true).nonempty
  --> this : Nonempty U
  have cX := convex_pi (s := .univ) fun (_ : Z) _ => convex_stdSimplex ℝ U
  --> cX : Convex ℝ (Set.univ.pi fun x => stdSimplex ℝ U)
  have cY := convex_Icc (𝕜 := ℝ) (-1 : U → Bool → ℝ) 1
  --> cY : Convex ℝ (Set.Icc (-1) 1)
  obtain ⟨G, hG, a, ha, H⟩ := Sion.exists_isSaddlePointOn
    (f := fun (G : Z → U → ℝ) (a : U → Bool → ℝ) => ∑ u, ∑ s, a u s * ((C s).E (G · u) - (L s).p u))
    ⟨fun _ => (L true).p, fun _ _ => ⟨(L true).2, (L true).3⟩⟩ cX
    (isCompact_univ_pi fun _ => isCompact_stdSimplex ..)
    (fun _ _ => ContinuousOn.lowerSemicontinuousOn (by unfold Dst.E; /-> x✝¹ : U → Bool → ℝ;  x✝ : x✝¹ ∈ Set.Icc (-1) 1  ⊢ ContinuousOn (fun x => ∑ u, ∑ s, x✝¹ u s * (∑ a, (C s).p a * (fun x_1 => x x_1 u) a - (L s).p u)) (Set.univ.pi fun x => stdSimplex ℝ U) -/ fun_prop))
    (fun a _ => ConvexOn.quasiconvexOn ⟨cX, fun _ _ _ _ x y _ _ e => by
      --> he : 0 ≤ e✝
      --> h : ∀ i < m, loss (fun s => (C s).p) (hinge (knot m i)) - loss (fun s => (L s).p) (hinge (knot m i)) ≤ e✝
      --> a : U → Bool → ℝ;  x✝⁶ : a ∈ Set.Icc (-1) 1;  x✝⁵ : Z → U → ℝ
      --> x✝⁴ : x✝⁵ ∈ Set.univ.pi fun x => stdSimplex ℝ U;  x✝³ : Z → U → ℝ
      --> x✝² : x✝³ ∈ Set.univ.pi fun x => stdSimplex ℝ U;  x y : ℝ;  x✝¹ : 0 ≤ x;  x✝ : 0 ≤ y;  e : x + y = 1
      --> ⊢ (fun x => ∑ u, ∑ s, a u s * (((C s).E fun x_1 => x x_1 u) - (L s).p u)) (x • x✝⁵ + y • x✝³) ≤ x • (fun x => ∑ u, ∑ s, a u s * (((C s).E fun x_1 => x x_1 u) - (L s).p u)) x✝⁵ + y • (fun x => ∑ u, ∑ s, a u s * (((C s).E fun x_1 => x x_1 u) - (L s).p u)) x✝³
      simp only [smul_eq_mul, mul_sum, ← sum_add_distrib, Pi.add_apply, Pi.smul_apply, Dst.E_add, ← Dst.mul_E]
      --> ⊢ ∑ x_1, ∑ x_2, a x_1 x_2 * (((x * (C x_2).E fun a => x✝⁵ a x_1) + y * (C x_2).E fun a => x✝³ a x_1) - (L x_2).p x_1) ≤ ∑ x_1, ∑ x_2, (x * (a x_1 x_2 * (((C x_2).E fun x => x✝⁵ x x_1) - (L x_2).p x_1)) + y * (a x_1 x_2 * (((C x_2).E fun x => x✝³ x x_1) - (L x_2).p x_1)))
      gcongr 2 with u _ s
      --> u : U;  a✝¹ : u ∈ univ;  s : Bool;  a✝ : s ∈ univ
      --> ⊢ a u s * (((x * (C s).E fun a => x✝⁵ a u) + y * (C s).E fun a => x✝³ a u) - (L s).p u) ≤ x * (a u s * (((C s).E fun x => x✝⁵ x u) - (L s).p u)) + y * (a u s * (((C s).E fun x => x✝³ x u) - (L s).p u))
      linear_combination a u s * (L s).p u * e⟩) cY ⟨0, by simp⟩ isCompact_Icc
    (fun _ _ => ContinuousOn.upperSemicontinuousOn (by fun_prop))
    fun _ _ => ConcaveOn.quasiconcaveOn ⟨cY, fun _ _ _ _ _ _ _ _ _ => by
      --> x✝¹⁰ : Z → U → ℝ;  x✝⁹ : x✝¹⁰ ∈ Set.univ.pi fun x => stdSimplex ℝ U;  x✝⁸ : U → Bool → ℝ
      --> x✝⁷ : x✝⁸ ∈ Set.Icc (-1) 1;  x✝⁶ : U → Bool → ℝ;  x✝⁵ : x✝⁶ ∈ Set.Icc (-1) 1;  x✝² : 0 ≤ x✝⁴
      --> x✝¹ : 0 ≤ x✝³;  x✝ : x✝⁴ + x✝³ = 1
      --> ⊢ x✝⁴ • (fun y => ∑ u, ∑ s, y u s * (((C s).E fun x => x✝¹⁰ x u) - (L s).p u)) x✝⁸ + x✝³ • (fun y => ∑ u, ∑ s, y u s * (((C s).E fun x => x✝¹⁰ x u) - (L s).p u)) x✝⁶ ≤ (fun y => ∑ u, ∑ s, y u s * (((C s).E fun x => x✝¹⁰ x u) - (L s).p u)) (x✝⁴ • x✝⁸ + x✝³ • x✝⁶)
      simp only [smul_eq_mul, mul_sum, ← sum_add_distrib, Pi.add_apply, Pi.smul_apply, add_mul, mul_assoc, le_rfl]⟩
  --> G : Z → U → ℝ;  hG : G ∈ Set.univ.pi fun x => stdSimplex ℝ U;  a : U → Bool → ℝ
  --> ha : a ∈ Set.Icc (-1) 1
  --> H : IsSaddlePointOn (Set.univ.pi fun x => stdSimplex ℝ U) (Set.Icc (-1) 1) (fun G a => ∑ u, ∑ s, a u s * (((C s).E fun x => G x u) - (L s).p u)) G a
  replace ha (u s) : |a u s| ≤ 1 := abs_le.2 ⟨ha.1 u s, ha.2 u s⟩
  choose o ho using fun z => exists_least a ((C false).p z) ((C true).p z)
  --> o : Z → U
  --> ho : ∀ (z : Z), a (o z) false * (C false).p z + a (o z) true * (C true).p z = least a ((C false).p z) ((C true).p z)
  have hs (x : SignType) : (x : ℝ) ∈ Set.Icc (-1) 1 := by cases x <;> simp
  replace H := H (fun z => Pi.single (o z) 1) (fun _ _ => single_mem_stdSimplex ..)
    (fun u s => SignType.sign ((C s).E (G · u) - (L s).p u)) ⟨fun _ _ => (hs _).1, fun _ _ => (hs _).2⟩
  --> H : (… G fun u s => ↑(SignType.sign (((C s).E fun x => G x u) - (L s).p u))) ≤ (fun G a => ∑ u, ∑ s, a u s * (((C s).E fun x => G x u) - (L s).p u)) (fun z => Pi.single (o z) 1) a
  simp only [sign_mul_self] at H
  --> H : ∑ x, ∑ x_1, |((C x_1).E fun x_2 => G x_2 x) - (L x_1).p x| ≤ ∑ x, ∑ x_1, a x x_1 * (((C x_1).E fun x_2 => Pi.single (o x_2) 1 x) - (L x_1).p x)
  refine ⟨fun z => ⟨G z, (hG z trivial).1, (hG z trivial).2⟩, H.trans ?_⟩
  --> ⊢ ∑ x, ∑ x_1, a x x_1 * (((C x_1).E fun x_2 => Pi.single (o x_2) 1 x) - (L x_1).p x) ≤ 4 * e + 16 / (↑m + 1)
  have h1 := loss_sub ha m zero_le_one C L
  --> h1 : ((loss (fun s => (C s).p) fun p => least a p.1 (1 * p.2)) - loss (fun s => (L s).p) fun p => least a p.1 (1 * p.2)) - ∑ i ∈ range m, bend (node a m) i * ((loss (fun s => (C s).p) fun p => hinge (knot m i) (p.1, 1 * p.2)) - loss (fun s => (L s).p) fun p => hinge (knot m i) (p.1, 1 * p.2)) ≤ 8 * 1 * (1 + 1) / (↑m + 1)
  have h2 := sum_le_sum fun i hi => mul_le_mul_of_nonneg_left (h i (mem_range.1 hi)) (bend_nonneg a m i)
  --> h2 : ∑ i ∈ range m, bend (node a m) i * (loss (fun s => (C s).p) (hinge (knot m i)) - loss (fun s => (L s).p) (hinge (knot m i))) ≤ ∑ i ∈ range m, bend (node a m) i * e
  simp only [one_mul, ← sum_mul] at h1 h2
  --> h1 : ((loss (fun s => (C s).p) fun p => least a p.1 p.2) - loss (fun s => (L s).p) fun p => least a p.1 p.2) - ∑ x ∈ range m, bend (node a m) x * ((loss (fun s => (C s).p) fun p => hinge (knot m x) (p.1, p.2)) - loss (fun s => (L s).p) fun p => hinge (knot m x) (p.1, p.2)) ≤ 8 * 1 * (1 + 1) / (↑m + 1)
  --> h2 : … ≤ (∑ i ∈ range m, bend (node a m) i) * e
  trans loss (fun s => (C s).p) (fun p => least a p.1 p.2) - loss (fun s => (L s).p) fun p => least a p.1 p.2
  swap
  --> ⊢ ((loss (fun s => (C s).p) fun p => least a p.1 p.2) - loss (fun s => (L s).p) fun p => least a p.1 p.2) ≤ 4 * e + 16 / (↑m + 1)
  · linear_combination h1 + h2 + e * sum_bend ha m
  --> ⊢ … ≤ (loss (fun s => (C s).p) fun p => least a p.1 p.2) - loss (fun s => (L s).p) fun p => least a p.1 p.2
  simp only [mul_sub, sum_sub_distrib]
  --> ⊢ (∑ x, ∑ x_1, a x x_1 * (C x_1).E fun x_2 => Pi.single (o x_2) 1 x) - ∑ x, ∑ x_1, a x x_1 * (L x_1).p x ≤ …
  refine sub_le_sub ?_ (sum_le_sum fun u _ => (least_le _ _ _ u).trans (by simp [add_comm]))
  --> ⊢ … ≤ loss (fun s => (C s).p) fun p => least a p.1 p.2
  simp only [loss, ← ho, Dst.E, mul_sum, sum_comm (α := Z)]
  --> ⊢ ∑ y, ∑ x, ∑ x_1, a x x_1 * ((C x_1).p y * Pi.single (o y) 1 x) ≤ ∑ x, (a (o x) false * (C false).p x + a (o x) true * (C true).p x)
  simp [Pi.single_apply, add_comm]

theorem upgrade (L : Bool → Dst U) (C : Bool → Dst (Z × O)) (he : 0 ≤ e) (h : ∀ i < m,
    loss (fun s z => ∑ o, (C s).p (z, o)) (hinge (knot m i)) - loss (fun s => (L s).p) (hinge (knot m i)) ≤ e) :
    ∃ Γ : Bool → U → Dst (Z × O), (∀ s, (L s).bind (Γ s) = C s) ∧ ∀ g : Bool → O → ℝ, (∀ s o, |g s o| ≤ 1) →
      ∑ u, max 0 (∑ s, (L s).p u * (Γ s u).E (g s ·.2)) ≤
        ∑ z, max 0 (∑ s, ∑ o, (C s).p (z, o) * g s o) + (4 * e + 16 / (m + 1)) := by
  obtain ⟨G, hG⟩ := exists_garble L (fun s => ⟨_, fun _ => sum_nonneg fun _ _ => (C s).nonneg _,
    (Fintype.sum_prod_type _).symm.trans (C s).sum⟩) he h
  --> G : Z → Dst U
  --> hG : ∑ u, ∑ s, |({ p := fun x => ∑ i, (C s).p (x, i), nonneg := ⋯, sum := ⋯ }.bind G).p u - (L s).p u| ≤ 4 * e + 16 / (↑m + 1)
  choose Γ h1 h2 using fun s => (C s).exists_couple (G ·.1) (L s)
  --> Γ : Bool → U → Dst (Z × O);  h1 : ∀ (s : Bool), (L s).bind (Γ s) = C s
  --> h2 : ∀ (s : Bool) (u : U) (g : Z × O → ℝ), (∀ (z : Z × O), |g z| ≤ 1) → (L s).p u * (Γ s u).E g ≤ ((C s).E fun z => (G z.1).p u * g z) + |((C s).bind fun x => G x.1).p u - (L s).p u|
  refine ⟨Γ, h1, fun g hg => ?_⟩
  --> g : Bool → O → ℝ;  hg : ∀ (s : Bool) (o : O), |g s o| ≤ 1
  grw [← hG]
  --> ⊢ … ≤ … + ∑ u, ∑ s, |({ p := fun x => ∑ i, (C s).p (x, i), nonneg := ⋯, sum := ⋯ }.bind G).p u - (L s).p u|
  conv_rhs => enter [1, 2, z]; rw [← (G z).E_const (max ..), Dst.E]
  --> ⊢ … ≤ ∑ z, ∑ a, (G z).p a * … + …
  rw [sum_comm, ← sum_add_distrib]
  --> ⊢ … ≤ ∑ x, (∑ x_1, (G x_1).p x * max 0 (∑ s, ∑ o, (C s).p (x_1, o) * g s o) + ∑ s, |… x - (L s).p x|)
  refine sum_le_sum fun u _ => max_le (add_nonneg (sum_nonneg fun z _ =>
    mul_nonneg ((G z).nonneg u) (le_max_left ..)) (by positivity)) ?_
  --> u : U;  x✝ : u ∈ univ
  --> ⊢ … ≤ ∑ x, (G x).p u * max 0 (∑ s, ∑ o, (C s).p (x, o) * g s o) + ∑ s, |… u - (L s).p u|
  grw [sum_le_sum fun s _ => h2 s u _ fun z => hg s z.2, sum_add_distrib,
    ← sum_le_sum fun z _ => mul_le_mul_of_nonneg_left (le_max_right ..) ((G z).nonneg u)]
  --> ⊢ (∑ x, (C x).E fun z => (G z.1).p u * g x z.2) + ∑ x, |((C x).bind fun x => G x.1).p u - (L x).p u| ≤ ∑ i, (G i).p u * ∑ s, ∑ o, (C s).p (i, o) * g s o + …
  simp only [Dst.bind_p, Dst.E, Fintype.sum_prod_type, sum_mul, mul_sum, sum_comm (γ := Z) (α := Bool),
    mul_left_comm, le_rfl]

end

end GT.Plant

end

section -- Half.City



/-! A star as two cities and a pick, and the ports whose pairing may be cut. -/

namespace GT.Plant
open Finset DE Half

noncomputable section

variable {M : Model} {k : ℕ} {δ Y : ℝ} {T U X : Type} [Fintype T] [Fintype U] [Fintype X]

theorem omits_succAbove (j : Fin (k + 1)) : Omits j j.succAbove :=
  ⟨Fin.succAbove_right_injective, j.succAbove_ne, fun _ => Fin.exists_succAbove_eq⟩

theorem lik_pair (x : Msg) : (lik x false, lik x true) = x.2 := rfl

theorem pow_toNat (y : ℝ) (s : Bool) : y ^ s.toNat = pw y s := by cases s <;> simp [pw]

def cw (δ Y : ℝ) (off s : Bool) (y : Fin k → ℝ) (b : Fin k → Bool) : ℝ :=
  degW δ Y off (s.toNat + ∑ i, (b i).toNat) * ∏ i, pw (y i) (b i)

theorem cw_nonneg (hδ : 0 < δ) (hY : 0 < Y) {y : Fin k → ℝ} (hy : ∀ i, 0 ≤ y i) (off s b) :
    0 ≤ cw δ Y off s y b :=
  mul_nonneg (by unfold degW; positivity) (prod_nonneg fun i _ => pw_nonneg (hy i) _)

theorem cw_succAbove (j : Fin (k + 1)) (off y b) :
    cw δ Y off false y b = pw (y j) (b j) * cw δ Y off (b j) (y ∘ j.succAbove) (b ∘ j.succAbove) := by
  simp [cw, j.sum_univ_succAbove, j.prod_univ_succAbove, mul_left_comm]

theorem sum_cw_lik (x : Fin k → Msg) (off s) :
    ∑ b, cw δ Y off s (fun i => (x i).1) b * ∏ i, lik (x i) (b i) =
      cond off (cond s 0 (Y * es 0 x)) (cond s (es 1 x + δ * es 0 x) (onW δ x)) := by
  have e (k) : degW δ Y off k = cond off (Y * ind k 0) (ind k 2 + δ * ind k 1 + δ ^ 2 * ind k 0) := by
    rcases k with _ | _ | _ | k <;> simp [degW, ind]
  simp only [cw, e, mul_assoc, ← prod_mul_distrib]
  --> ⊢ ∑ x_1, (bif off then Y * ind (s.toNat + ∑ i, (x_1 i).toNat) 0 else ind (s.toNat + ∑ i, (x_1 i).toNat) 2 + δ * ind (s.toNat + ∑ i, (x_1 i).toNat) 1 + δ ^ 2 * ind (s.toNat + ∑ i, (x_1 i).toNat) 0) * ∏ x_2, pw (x x_2).1 (x_1 x_2) * lik (x x_2) (x_1 x_2) = …
  cases off <;> simp only [cond, add_mul, mul_assoc, sum_add_distrib, ← mul_sum, ← es'_eq] <;>
    cases s <;> simp [es', onW]

theorem es_bare (y : Fin k → ℝ) : es 0 (fun i => bare (y i)) = 1 ∧ es 1 (fun i => bare (y i)) = ∑ i, y i := by
  simp [es, bare, powersetCard_one]

theorem sum_cw (y : Fin k → ℝ) (off s) :
    ∑ b, cw δ Y off s y b = cond off (cond s 0 Y) (cond s (∑ i, y i + δ) (onY δ y)) := by
  have := sum_cw_lik (δ := δ) (Y := Y) (fun i => bare (y i)) off s
  --> this : ∑ b, cw δ Y off s (fun i => (bare (y i)).1) b * ∏ i, lik (bare (y i)) (b i) = bif off then bif s then 0 else Y * es 0 fun i => bare (y i) else bif s then (es 1 fun i => bare (y i)) + δ * es 0 fun i => bare (y i) else onW δ fun i => bare (y i)
  simp only [es_bare] at this
  --> this : … = bif off then bif s then 0 else Y * 1 else bif s then ∑ i, y i + δ * 1 else onW δ fun i => bare (y i)
  simpa only [bare, lik, ite_self, prod_const_one, mul_one, onY] using this

theorem es_nonneg {x : Fin k → Msg} (h : ∀ i, 0 ≤ x i) (j) : 0 ≤ es j x :=
  sum_nonneg fun _ _ => prod_nonneg fun i _ => ite_nonneg (mul_nonneg (h i).1 (h i).2.2) (h i).2.1

theorem bare_nonneg (h : 0 ≤ Y) : 0 ≤ bare Y := ⟨h, zero_le_one, zero_le_one⟩

theorem le_onY (hδ : 0 < δ) {y : Fin k → ℝ} (hy : ∀ i, 0 ≤ y i) : δ ^ 2 ≤ onY δ y := by
  have := es_nonneg fun i => bare_nonneg (hy i)
  --> this : ∀ (j : ℕ), 0 ≤ es j fun i => bare (y i)
  rw [onY, onW, (es_bare y).1]
  --> ⊢ δ ^ 2 ≤ ((es 2 fun i => bare (y i)) + δ * es 1 fun i => bare (y i)) + δ ^ 2 * 1
  linear_combination this 2 + δ * this 1

theorem onY_pos (hδ : 0 < δ) {y : Fin k → ℝ} (hy : ∀ i, 0 ≤ y i) : 0 < onY δ y :=
  (pow_pos hδ 2).trans_le (le_onY hδ hy)

theorem onY_succAbove (j : Fin (k + 1)) (y) :
    onY δ y = onY δ (y ∘ j.succAbove) + y j * (∑ i, y (j.succAbove i) + δ) := by
  have h := omits_succAbove j
  --> h : Omits j j.succAbove
  refine (sum_cw (Y := 1) y false false).symm.trans ?_
  --> ⊢ ∑ b, cw δ 1 false false y b = onY δ (y ∘ j.succAbove) + y j * (∑ i, y (j.succAbove i) + δ)
  simp only [cw_succAbove j, h.sum_ins, h.ins_self, h.ins_comp, ← mul_sum, sum_cw]
  --> ⊢ (∑ x, pw (y j) x * bif false then bif x then 0 else 1 else bif x then ∑ i, (y ∘ j.succAbove) i + δ else onY δ (y ∘ j.succAbove)) = …
  simp [pw, add_comm]

theorem output_eq {n : ℕ} (x : Star k n) (h : (city δ x.2).1 ≠ 0) : output δ x = emit δ x.1 (city δ x.2) := by
  have e : (city δ x.2).1 * (city δ x.2).2.2 = onW δ x.2 := mul_div_cancel₀ _ h
  rw [emit, e]
  --> ⊢ output δ x = ((∑ i, (x.1 i).1 + δ) / ((onY δ fun i => (x.1 i).1) + (city δ x.2).1), (onW δ x.1 * (city δ x.2).2.1 + es 0 x.1 * onW δ x.2) / ((onY δ fun i => (x.1 i).1) + (city δ x.2).1), (es 1 x.1 + δ * es 0 x.1) * (city δ x.2).2.1 / (∑ i, (x.1 i).1 + δ))
  simp only [output, Z0, Z1, strip, es_bare, city, onY, onW, mul_one, one_mul]

theorem Homog.emit {Ψ} (h : Homog Ψ) (x : Fin k → Msg) : Homog fun p => Ψ (emit δ x (Y, p)).2 := fun c p q hc => by
  --> ⊢ (fun p => Ψ (Half.emit δ x (Y, p)).2) (c * p, c * q) = c * (fun p => Ψ (Half.emit δ x (Y, p)).2) (p, q)
  simp only [Half.emit, ← h c _ _ hc]
  --> ⊢ Ψ ((onW δ x * (c * p) + es 0 x * (Y * (c * q))) / ((onY δ fun i => (x i).1) + Y), (es 1 x + δ * es 0 x) * (c * p) / (∑ i, (x i).1 + δ)) = Ψ (c * ((onW δ x * p + es 0 x * (Y * q)) / ((onY δ fun i => (x i).1) + Y)), c * ((es 1 x + δ * es 0 x) * p / (∑ i, (x i).1 + δ)))
  congr 2 <;> ring

theorem fo_eq {n : ℕ} (F : Idx k n → ℝ) :
    fo δ F = (∑ i, F (.inl i) + δ) / (onY δ (F ∘ .inl) + onY δ (F ∘ .inr)) := by
  rw [fo, (part_eq F).1, (part_eq F).2.1]
  --> ⊢ Z1 δ (toStar fun i => bare (F i)) / Z0 δ (toStar fun i => bare (F i)) = …
  simp only [Z0, Z1, toStar, es_bare, onY, onW, mul_one, one_mul, Function.comp]

def ber (z : ℝ) (h : 0 ≤ z) : Dst Bool := ⟨pr z, pr_nonneg h, by rw [Fintype.sum_bool, add_comm, pr_add h]⟩


namespace Disc
variable (d : Disc M) (F : d.Fs) (s : Bool)

abbrev Cy := Fin (M.D + 2) → d.Y

abbrev μc : Dst d.Cy := .pi fun _ => d.μ

def cY (x : Fin k → d.Y) : ℝ := onY M.δ (d.val ∘ x)

theorem cY_pos (x : Fin k → d.Y) : 0 < d.cY x := onY_pos d.valid.δ_pos fun _ => d.val_nonneg _

def zs : ℝ := bif s then ∑ i, d.val (F (.inl i)) + M.δ else d.cY (F ∘ .inl) + d.cY (F ∘ .inr)

theorem zs_pos : ∀ s, 0 < d.zs F s
  | true => add_pos_of_nonneg_of_pos (sum_nonneg fun _ _ => d.val_nonneg _) d.valid.δ_pos
  | false => add_pos (d.cY_pos _) (d.cY_pos _)

theorem f_eq : d.f F = d.zs F true / d.zs F false := fo_eq _

/-- Whether the second city is on. -/
def pick (x x' : d.Cy) : Dst Bool := ber _ (div_pos (d.cY_pos x') (d.cY_pos x)).le

def bits (x : d.Cy) (s : Bool) : Dst (Fin (M.D + 2) → Bool) where
  p b := cw M.δ 1 (!s) false (d.val ∘ x) b / pw (d.cY x) s
  nonneg _ := div_nonneg (cw_nonneg d.valid.δ_pos one_pos (fun _ => d.val_nonneg _) ..)
    (pw_nonneg (d.cY_pos x).le _)
  sum := by
    --> ⊢ ∑ a, cw M.δ 1 (!s) false (d.val ∘ x) a / pw (d.cY x) s = 1
    rw [← sum_div, sum_cw]
    --> ⊢ (bif !s then bif false then 0 else 1 else bif false then ∑ i, (d.val ∘ x) i + M.δ else onY M.δ (d.val ∘ x)) / pw (d.cY x) s = 1
    cases s
    --> ⊢ (bif !false then bif false then 0 else 1 else …) / pw (d.cY x) false = 1
    exacts [div_one _, div_self (d.cY_pos x).ne']

/-- The pick and the other bits of a city, given the bit of one slot. -/
def hid : Dst (Bool × (Fin (M.D + 1) → Bool)) where
  p h := cw M.δ (d.cY (F ∘ .inr)) h.1 s (d.val ∘ F ∘ .inl) h.2 / d.zs F s
  nonneg _ := div_nonneg (cw_nonneg d.valid.δ_pos (d.cY_pos _) (fun _ => d.val_nonneg _) ..)
    (d.zs_pos F s).le
  sum := by
    --> ⊢ ∑ a, cw M.δ (d.cY (F ∘ Sum.inr)) a.1 s (d.val ∘ F ∘ Sum.inl) a.2 / d.zs F s = 1
    rw [← sum_div, div_eq_one_iff_eq (d.zs_pos F s).ne']
    --> ⊢ ∑ i, cw M.δ (d.cY (F ∘ Sum.inr)) i.1 s (d.val ∘ F ∘ Sum.inl) i.2 = d.zs F s
    cases s <;> simp [Fintype.sum_prod_type, sum_cw, zs, cY, add_comm]

theorem pr_hid (γ : ℝ) (h) : pr (γ * d.f F) s * (d.hid F s).p h =
    pw γ s * cw M.δ (d.cY (F ∘ .inr)) h.1 s (d.val ∘ F ∘ .inl) h.2 / (d.zs F false + γ * d.zs F true) := by
  have := d.zs_pos F true
  --> this : 0 < d.zs F true
  have := d.zs_pos F false
  --> this : 0 < d.zs F false
  cases s <;> simp only [pr, pw, f_eq, hid, if_true, if_neg Bool.false_ne_true] <;> field_simp

theorem pick_bits (x x' off b) : (d.pick x x').p off * (d.bits x !off).p b =
    cw M.δ (d.cY x') off false (d.val ∘ x) b / (d.cY x + d.cY x') := by
  have := d.cY_pos x
  --> this : 0 < d.cY x
  cases off <;> simp only [pick, ber, bits, pr, pw.eq_1 _ true, pw.eq_1 _ false, cw, degW, if_true,
    if_neg Bool.false_ne_true, Bool.not] <;> split_ifs <;> field

def town (x : d.Cy) (s : Bool) (P : Fin (M.D + 2) → Bool → Dst U) : Dst (Fin (M.D + 2) → U) :=
  (d.bits x s).bind fun b => .pi fun i => P i (b i)

/-- What is seen of the partner, given its inputs, its pick and the law of its view. -/
structure Mate (U X : Type) [Fintype U] [Fintype X] where
  K : d.Cy → Bool → Dst (Fin (M.D + 2) → U) → Dst X
  hel_le : ∀ x s P P', (K x s P).hel (K x s P') ≤ P.hel P'

@[irreducible] def fan (mt : d.Mate U X) (P : Fin (M.D + 2) → In M → Bool → Dst U) :
    Dst (Fin (M.D + 2) × (Fin (M.D + 1) → U) × X) :=
  Dst.unif.sig fun j => (d.hid F s).bind fun h => (Dst.pi fun i => P j (.inl i) (h.2 i)).sig fun _ =>
    mt.K (F ∘ .inr) h.1 (d.town (F ∘ .inr) h.1 fun i => P j (.inr i))

def rest (x x' : d.Cy) (j : Fin (M.D + 2)) : d.Fs := Sum.elim (x ∘ j.succAbove) x'

/-- The other inputs of a slot, if `y` is put in slot `j`. -/
def kid (y : d.Y) (j : Fin (M.D + 2)) : In M → d.Fs
  | .inl i => d.rest (ins j.succAbove y (F ∘ .inl)) (F ∘ .inr) (j.succAbove i)
  | .inr i => d.rest (F ∘ .inr) (ins j.succAbove y (F ∘ .inl)) i

theorem kid_eq (y j i) : d.kid F y j i = ins (oth (false, j)) y F ∘ oth (oth (false, j) i) := by
  have h := omits_oth (false, j)
  --> h : Omits (false, j) (oth (false, j))
  have h' := omits_succAbove j
  --> h' : Omits j j.succAbove
  rw [show ins (oth (false, j)) y F = fun k => bif k.1 then F (.inr k.2) else ins j.succAbove y (F ∘ .inl) k.2 by
    simp only [h.funext_iff, h.ins_self, h.ins_apply]
    --> ⊢ (y = bif false then F (Sum.inr j) else ins j.succAbove y (F ∘ Sum.inl) j) ∧ ∀ (i : Idx (M.D + 1) (M.D + 2)), F i = bif (oth (false, j) i).1 then F (Sum.inr (oth (false, j) i).2) else ins j.succAbove y (F ∘ Sum.inl) (oth (false, j) i).2
    simp [oth, h'.ins_self, h'.ins_apply]]
  --> ⊢ d.kid F y j i = (fun k => bif k.1 then F (Sum.inr k.2) else ins j.succAbove y (F ∘ Sum.inl) k.2) ∘ oth (oth (false, j) i)
  ext (k | k) <;> cases i <;> rfl

abbrev Inp (U : Type) [Fintype U] := d.Fs → d.Y → Bool → Dst U

abbrev grow (mt : d.Mate U X) (c : d.Inp U) : Port d :=
  ⟨_, fun F y s => d.fan F s mt fun j i => c (d.kid F y j i) (F i)⟩

/-- `grow` without the dependence on the input. -/
def still (mt : d.Mate U X) (c : d.Inp U) (F : d.Fs) (s : Bool) :=
  d.fan F s mt fun _ i => c (fun _ => d.y0) (F i)

theorem hel_town (x) {P P' : Fin (M.D + 2) → Bool → Dst U} {e : _ → ℝ}
    (h : ∀ i b, (P i b).hel (P' i b) ≤ e i) : (d.town x s P).hel (d.town x s P') ≤ ∑ i, e i :=
  (Dst.hel_bind_same ..).trans (Dst.E_le _ fun _ => (Dst.hel_pi ..).trans (sum_le_sum fun _ _ => h ..))

theorem hel_fan (mt : d.Mate U X) {P P' : Fin (M.D + 2) → In M → Bool → Dst U} {e : _ → ℝ}
    (h : ∀ j i b, (P j i b).hel (P' j i b) ≤ e i) : (d.fan F s mt P).hel (d.fan F s mt P') ≤ ∑ i, e i := by
  rw [fan, fan, Dst.hel_sig_same, Fintype.sum_sum_type]
  --> ⊢ (Dst.unif.E fun a => ((d.hid F s).bind fun h => (Dst.pi fun i => P a (Sum.inl i) (h.2 i)).sig fun x => mt.K (F ∘ Sum.inr) h.1 (d.town (F ∘ Sum.inr) h.1 fun i => P a (Sum.inr i))).hel ((d.hid F s).bind fun h => (Dst.pi fun i => P' a (Sum.inl i) (h.2 i)).sig fun x => mt.K (F ∘ Sum.inr) h.1 (d.town (F ∘ Sum.inr) h.1 fun i => P' a (Sum.inr i)))) ≤ ∑ a₁, e (Sum.inl a₁) + ∑ a₂, e (Sum.inr a₂)
  refine Dst.E_le _ fun j => (Dst.hel_bind_same ..).trans (Dst.E_le _ fun b => ?_)
  --> j : Fin (M.D + 2);  b : Bool × (Fin (M.D + 1) → Bool)
  --> ⊢ ((Dst.pi fun i => P j (Sum.inl i) (b.2 i)).sig fun x => mt.K (F ∘ Sum.inr) b.1 (d.town (F ∘ Sum.inr) b.1 fun i => P j (Sum.inr i))).hel ((Dst.pi fun i => P' j (Sum.inl i) (b.2 i)).sig fun x => mt.K (F ∘ Sum.inr) b.1 (d.town (F ∘ Sum.inr) b.1 fun i => P' j (Sum.inr i))) ≤ …
  grw [Dst.hel_sig_le, mt.hel_le, Dst.hel_pi]
  --> ⊢ ∑ i, (P j (Sum.inl i) (b.2 i)).hel (P' j (Sum.inl i) (b.2 i)) + ….hel … ≤ …
  exact add_le_add (sum_le_sum fun _ _ => h ..) (d.hel_town _ _ fun _ => h j _)

/-- Tickets that show the partner's inputs `x`, and at time `t` show `z` with chance `rate t z * lik x s z`. -/
structure Deal where
  Z : Type
  [fin : Fintype Z]
  lik : d.Cy → Bool → Z → ℝ
  rate : ℝ → Z → ℝ
  lik_nonneg : ∀ x s z, 0 ≤ lik x s z
  rate_nonneg : ∀ t z, 0 ≤ rate t z
  rate_cont : ∀ z, Continuous (rate · z)
  sum : ∀ t ∈ Set.Icc 0 1, ∀ x s, ∑ z, rate t z * lik x s z = 1

attribute [instance] Deal.fin

namespace Deal
variable {d} (C : d.Deal) (t : unitInterval) (x : d.Cy) (s : Bool)

def now : Dst C.Z := ⟨_, fun _ => mul_nonneg (C.rate_nonneg ..) (C.lik_nonneg ..), C.sum t t.2 x s⟩

def tag : Bool ⊕ C.Z → ℝ
  | .inl b => t / 2 * delta b !s
  | .inr z => (∫ u in 0..t, C.rate u z) / 2 * C.lik x s z

theorem tag_nonneg : ∀ z, 0 ≤ C.tag t x s z
  | .inl _ => mul_nonneg (div_nonneg t.2.1 zero_le_two) ((Dst.pure _).nonneg _)
  | .inr z => mul_nonneg (div_nonneg (intervalIntegral.integral_nonneg_of_forall t.2.1
    (C.rate_nonneg · z)) zero_le_two) (C.lik_nonneg ..)

theorem sum_tag : ∑ z, C.tag t x s z = t := by
  have : ∑ z, (∫ u in 0..t, C.rate u z) * C.lik x s z = ∫ _ in (0 : ℝ)..t, (1 : ℝ) := by
    simp only [← intervalIntegral.integral_mul_const]
    --> ⊢ ∑ x_1, ∫ (x_2 : ℝ) in 0..↑t, C.rate x_2 x_1 * C.lik x s x_1 = ∫ (x : ℝ) in 0..↑t, 1
    rw [← intervalIntegral.integral_finsetSum fun z _ => ((C.rate_cont z).mul_const _).intervalIntegrable ..]
    --> ⊢ ∫ (x_1 : ℝ) in 0..↑t, ∑ i, C.rate x_1 i * C.lik x s i = ∫ (x : ℝ) in 0..↑t, 1
    exact intervalIntegral.integral_congr fun u hu => C.sum u (Set.uIcc_subset_Icc unitInterval.zero_mem t.2 hu) ..
  --> this : ∑ z, (∫ (u : ℝ) in 0..↑t, C.rate u z) * C.lik x s z = ∫ (x : ℝ) in 0..↑t, 1
  simp [tag, delta, div_mul_eq_mul_div, ← sum_div, this, -Fintype.univ_bool]

def mate : d.Mate U ((Bool ⊕ C.Z) ⊕ (Fin (M.D + 2) → U)) where
  K x s P := ⟨Sum.elim (C.tag t x s) fun u => (1 - t) * P.p u,
    Sum.rec (C.tag_nonneg t x s) fun u => mul_nonneg (sub_nonneg.2 t.2.2) (P.nonneg u), by
      --> ⊢ ∑ a, Sum.elim (C.tag t x s) (fun u => (1 - ↑t) * P.p u) a = 1
      rw [Fintype.sum_sum_type]
      --> ⊢ ∑ a₁, Sum.elim (C.tag t x s) (fun u => (1 - ↑t) * P.p u) (Sum.inl a₁) + ∑ a₂, Sum.elim (C.tag t x s) (fun u => (1 - ↑t) * P.p u) (Sum.inr a₂) = 1
      simp only [Sum.elim_inl, Sum.elim_inr, sum_tag, ← mul_sum, P.sum]
      --> ⊢ ↑t + (1 - ↑t) * 1 = 1
      ring⟩
  hel_le x s P P' := by
    --> ⊢ { p := Sum.elim (C.tag t x s) fun u => (1 - ↑t) * P.p u, nonneg := ⋯, sum := ⋯ }.hel { p := Sum.elim (C.tag t x s) fun u => (1 - ↑t) * P'.p u, nonneg := ⋯, sum := ⋯ } ≤ P.hel P'
    rw [← mul_le_mul_iff_right₀ two_pos, Dst.two_hel, Dst.two_hel, Fintype.sum_sum_type]
    --> ⊢ ∑ a₁, (√(….p (Sum.inl a₁)) - √(….p (Sum.inl a₁))) ^ 2 + ∑ a₂, (√({ p := Sum.elim (C.tag t x s) fun u => (1 - ↑t) * P.p u, nonneg := ⋯, sum := ⋯ }.p (Sum.inr a₂)) - √({ p := Sum.elim (C.tag t x s) fun u => (1 - ↑t) * P'.p u, nonneg := ⋯, sum := ⋯ }.p (Sum.inr a₂))) ^ 2 ≤ ∑ a, (√(P.p a) - √(P'.p a)) ^ 2
    refine add_le_of_nonpos_of_le (by simp) (sum_le_sum fun u _ => ?_)
    --> u : Fin (M.D + 2) → U;  x✝ : u ∈ univ
    --> ⊢ (√(… (Sum.inr u)) - √(… (Sum.inr u))) ^ 2 ≤ (√(P.p u) - √(P'.p u)) ^ 2
    have := sub_nonneg.2 t.2.2
    --> this : 0 ≤ 1 - ↑t
    simp only [Sum.elim_inr, Real.sqrt_mul this, ← mul_sub, mul_pow, Real.sq_sqrt this]
    --> ⊢ (1 - ↑t) * (√(P.p u) - √(P'.p u)) ^ 2 ≤ (√(P.p u) - √(P'.p u)) ^ 2
    exact mul_le_of_le_one_left (sq_nonneg _) (sub_le_self _ t.2.1)

end Deal

theorem bits_lik (x : d.Cy) (p : Fin (M.D + 2) → ℝ × ℝ) :
    (d.bits x s).E (fun b => ∏ i, lik (d.val (x i), p i) (b i)) =
      lik (city M.δ fun i => (d.val (x i), p i)) s := by
  simp only [Dst.E, bits, div_mul_eq_mul_div, ← sum_div]
  --> ⊢ (∑ i, cw M.δ 1 (!s) false (d.val ∘ x) i * ∏ i_1, lik (d.val (x i_1), p i_1) (i i_1)) / pw (d.cY x) s = …
  erw [sum_cw_lik fun i => (d.val (x i), p i)]
  --> ⊢ (bif !s then bif false then 0 else 1 * es 0 fun i => (d.val (x i), p i) else bif false then (es 1 fun i => (d.val (x i), p i)) + M.δ * es 0 fun i => (d.val (x i), p i) else onW M.δ fun i => (d.val (x i), p i)) / pw (d.cY x) s = …
  cases s
  --> ⊢ (bif !false then … else …) / pw (d.cY x) false = lik … false
  exacts [(div_one _).trans (one_mul _), rfl]

theorem hid_lik (p : Fin (M.D + 1) → ℝ × ℝ) (q : Bool → ℝ) :
    (d.hid F s).E (fun h => (∏ i, lik (d.val (F (.inl i)), p i) (h.2 i)) * q h.1) =
      lik (emit M.δ (fun i => (d.val (F (.inl i)), p i)) (d.cY (F ∘ .inr), q false, q true)) s := by
  simp only [Dst.E, hid, div_mul_eq_mul_div, ← sum_div, Fintype.sum_prod_type, ← mul_assoc, ← sum_mul,
    Function.comp_def, sum_cw_lik fun i => (d.val (F (.inl i)), p i)]
  --> ⊢ (∑ x, (bif x then bif s then 0 else (d.cY fun x => F (Sum.inr x)) * es 0 fun i => (d.val (F (Sum.inl i)), p i) else bif s then (es 1 fun i => (d.val (F (Sum.inl i)), p i)) + M.δ * es 0 fun i => (d.val (F (Sum.inl i)), p i) else onW M.δ fun i => (d.val (F (Sum.inl i)), p i)) * q x) / d.zs F s = lik (emit M.δ … (d.cY fun x => F (Sum.inr x), q false, q true)) s
  cases s <;> refine congrArg₂ HDiv.hDiv ?_ rfl <;> simp
  --> ⊢ ((d.cY fun x => F (Sum.inr x)) * …) * q true + (onW M.δ …) * q false = (onW M.δ …) * q false + (es 0 …) * ((d.cY fun x => F (Sum.inr x)) * q true)
  ring

end Disc

namespace Port
variable {d : Disc M} (m : Menu M T) (C : d.Deal) (t : unitInterval) (B : Port d)

abbrev map (φ : B.O → X) : Port d := ⟨X, fun F y s => (B.B F y s).map φ⟩

abbrev cut : Port d := d.grow (C.mate t) (B.ch m)

theorem hides_of_le {V : d.Fs → ℝ} {τ : ℝ} (hV : ∀ F, 0 ≤ V F) (h : ∀ F y y' s,
    (B.B F y s).hel (B.B F y' s) ≤ V F * (dp (d.f F) (d.val y) (d.val y') ^ 2 + τ)) : B.Hides V τ := by
  intro e G G' F s c hc
  --> e : d.Len;  G G' F : d.Fs;  s : Bool;  c : ℝ;  hc : ∀ (n : d.N), d.gap e G G' F n + τ ≤ c
  --> ⊢ (B.far e G F s).hel (B.far e G' F s) ≤ V F * c
  have (G : d.Fs) : B.far e G F s = d.noise.bind fun n => B.B F (d.inp e G n) s :=
    Dst.ext_E fun _ => by simp only [far, Pre.K, Dst.E_bind, Dst.E_map]
  rw [this, this]
  --> ⊢ (d.noise.bind fun n => B.B F (d.inp e G n) s).hel (d.noise.bind fun n => B.B F (d.inp e G' n) s) ≤ V F * c
  exact (Dst.hel_bind_same ..).trans (Dst.E_le _ fun n =>
    (h ..).trans (mul_le_mul_of_nonneg_left (hc n) (hV F)))

theorem hides_cut : ∀ r k, r + k ≤ 2 * d.R → ((cut m C t)^[r] B).Hides (d.Vs r) (d.θ ^ k)
  | 0, k, h => by simpa only [Function.iterate_zero_apply] using hides_iterate m B 0 k h
  | r + 1, k, h => by
    --> ⊢ ((cut m C t)^[r + 1] B).Hides (d.Vs (r + 1)) (d.θ ^ k)
    rw [Function.iterate_succ_apply']
    --> ⊢ (cut m C t ((cut m C t)^[r] B)).Hides (d.Vs (r + 1)) (d.θ ^ k)
    refine hides_of_le _ (d.Vs_nonneg _) fun F y y' s => ?_
    --> F : d.Fs;  y y' : d.Y;  s : Bool
    --> ⊢ ((cut m C t ((cut m C t)^[r] B)).B F y s).hel ((cut m C t ((cut m C t)^[r] B)).B F y' s) ≤ d.Vs (r + 1) F * (dp (d.f F) (d.val y) (d.val y') ^ 2 + d.θ ^ k)
    rw [Disc.Vs, Disc.next, sum_mul]
    --> ⊢ … ≤ ∑ i, (resp M.δ (d.val ∘ F) i ^ 2 + d.θ) * d.leak (d.Vs r) (F i) * …
    dsimp only
    --> ⊢ (d.fan F s (C.mate t) fun j i => ch m ((cut m C t)^[r] B) (d.kid F y j i) (F i)).hel (d.fan F s (C.mate t) fun j i => ch m ((cut m C t)^[r] B) (d.kid F y' j i) (F i)) ≤ …
    have hθ := d.θ_pos
    --> hθ : 0 < d.θ
    refine d.hel_fan _ _ _ fun j i b => ((hides_cut r (k + 1) (by omega)).ch m (d.Vs_nonneg r)
      (pow_le_pow_of_le_one hθ.le (sub_pos.1 d.one_sub_pos).le (by omega)) ..).trans ?_
    --> j : Fin (M.D + 2);  i : In M;  b : Bool
    --> ⊢ d.leak (d.Vs r) (F i) * (dp (d.val (F i)) (d.f (d.kid F y j i)) (d.f (d.kid F y' j i)) ^ 2 + d.θ ^ (k + 1)) ≤ …
    have hl := d.leak_nonneg (d.Vs_nonneg r) (F i)
    --> hl : 0 ≤ d.leak (d.Vs r) (F i)
    rw [d.kid_eq, d.kid_eq, d.dp_oth F _ _ _ i]
    --> ⊢ d.leak (d.Vs r) (F i) * ((resp M.δ (d.val ∘ F) i * dp (d.f F) (d.val y) (d.val y')) ^ 2 + d.θ ^ (k + 1)) ≤ …
    linear_combination d.leak (d.Vs r) (F i) * (resp M.δ (d.val ∘ F) i ^ 2 * (pow_pos hθ k).le +
      dp (d.f F) (d.val y) (d.val y') ^ 2 * hθ.le)

def law : Dst (Fin k → d.Y × B.U T) := .pi fun _ => d.μ.sig (B.mid m)

theorem town_p (x s u) : (d.town x s fun i => B.ch0 m (x i)).p u =
    (Dst.pi fun i => B.mid m (x i)).p u * lik (city M.δ fun i => B.msg m (x i, u i)) s := by
  simp only [Disc.town, Dst.bind_p, Dst.pi, ← mid_mul, prod_mul_distrib, ← Dst.mul_E]
  --> ⊢ ((∏ x_1, (mid m B (x x_1)).p (u x_1)) * (d.bits x s).E fun a => ∏ x_1, lik (msg m B (x x_1, u x_1)) (a x_1)) = (∏ x_1, (mid m B (x x_1)).p (u x_1)) * …
  exact congrArg _ (d.bits_lik ..)

theorem still_p (mt : d.Mate (B.U T) X) (x x' s j u w) :
    let q s := (mt.K x' s (d.town x' s fun i => B.ch0 m (x' i))).p w
    (d.still mt (B.ch m) (Sum.elim x x') s).p (j, u, w) = Dst.unif.p j *
      ((Dst.pi fun i => B.mid m (x i)).p u *
        lik (emit M.δ (fun i => B.msg m (x i, u i)) (d.cY x', q false, q true)) s) := by
  intro q
  --> q : Bool → ℝ
  --> ⊢ (d.still mt (ch m B) (Sum.elim x x') s).p (j, u, w) = Dst.unif.p j * ((Dst.pi fun i => mid m B (x i)).p u * lik (emit M.δ (fun i => msg m B (x i, u i)) (d.cY x', q false, q true)) s)
  simp only [Disc.still, Disc.fan, ← ch0.eq_1, Dst.sig, Dst.bind_p, Dst.pi, ← mid_mul, prod_mul_distrib,
    mul_assoc, ← Dst.mul_E]
  --> ⊢ Dst.unif.p j * ((∏ x_1, (mid m B (Sum.elim x x' (Sum.inl x_1))).p (u x_1)) * (d.hid (Sum.elim x x') s).E fun a => (∏ x_1, lik (msg m B (Sum.elim x x' (Sum.inl x_1), u x_1)) (a.2 x_1)) * (mt.K (Sum.elim x x' ∘ Sum.inr) a.1 (d.town (Sum.elim x x' ∘ Sum.inr) a.1 fun i => ch0 m B (Sum.elim x x' (Sum.inr i)))).p w) = Dst.unif.p j * ((∏ x_1, (mid m B (x x_1)).p (u x_1)) * …)
  exact congrArg _ (congrArg _ (d.hid_lik _ s _ q))

theorem sum_town {Ψ : d.Cy → ℝ × ℝ → ℝ} (h : ∀ x, Homog (Ψ x)) :
    d.μc.E (fun x => loss (fun s => (d.town x s fun i => B.ch0 m (x i)).p) (Ψ x)) =
      (B.law m).E fun a => Ψ (fun i => (a i).1) (city M.δ fun i => B.msg m (a i)).2 := by
  unfold Homog at h
  --> h : ∀ (x : d.Cy) (c p q : ℝ), 0 ≤ c → Ψ x (c * p, c * q) = c * Ψ x (p, q)
  simp only [loss, town_p, h, Dst.nonneg, law, Dst.E_pi_sig, lik_pair]
  --> ⊢ (d.μc.E fun x => ∑ o, (Dst.pi fun i => mid m B (x i)).p o * Ψ x (city M.δ fun i => msg m B (x i, o i)).2) = (Dst.pi fun x => d.μ).E fun x => (Dst.pi fun i => mid m B (x i)).E fun u => Ψ (fun i => x i) (city M.δ fun i => msg m B (x i, u i)).2
  rfl

theorem sum_still (mt : d.Mate (B.U T) X) {Ψ : d.Fs → ℝ × ℝ → ℝ} (h : ∀ F, Homog (Ψ F)) :
    d.μs.E (fun F => loss (fun s => (d.still mt (B.ch m) F s).p) (Ψ F)) = (B.law m).E fun a =>
      d.μc.E fun x => loss (fun s => (mt.K x s (d.town x s fun i => B.ch0 m (x i))).p) fun p =>
        Ψ (Sum.elim (fun i => (a i).1) x) (emit M.δ (fun i => B.msg m (a i)) (d.cY x, p)).2 := by
  unfold Homog at h
  --> h : ∀ (F : d.Fs) (c p q : ℝ), 0 ≤ c → Ψ F (c * p, c * q) = c * Ψ F (p, q)
  simp only [Pre.μs, loss, Dst.E_pi_sum, Fintype.sum_prod_type, still_p, h, lik_pair, Dst.nonneg, ← mul_sum,
    Dst.E_const, ← Dst.E.eq_1, law, Dst.E_pi_sig]
  exact Dst.E_congr _ fun x => Dst.E_comm ..

end Port

end

end GT.Plant

end

section -- Half.Shows


/-! Limits of finite channels, and finite tickets that tend to a given law. -/

namespace GT.Plant
open Finset Filter Topology MeasureTheory DE Half Plant

noncomputable section

variable {M : Model} {d : ℕ → Disc M} {T : Type} [Fintype T] {A O : ℕ → Type} [∀ n, Fintype (A n)]
  [∀ n, Fintype (O n)] {P : ∀ n, Dst (A n)} {v : ∀ n, A n → ℝ} {δ : ℝ} {k : ℕ} {W : Measure Msg}

/-- The risks of the channels `L`, indexed by `v`, tend to `Λ`. -/
def Shows (P : ∀ n, Dst (A n)) (v : ∀ n, A n → ℝ) (L : ∀ n, A n → Bool → O n → ℝ) (Λ : (Msg → ℝ) → ℝ) : Prop :=
  ∀ (Ψ : ∀ n, A n → ℝ × ℝ → ℝ) Φ, (∀ n a, Homog (Ψ n a)) →
    (∀ (a : ∀ n, A n) (p : ℕ → ℝ × ℝ) z, (∀ n, 0 ≤ p n) → Lim (fun n => (v n (a n), p n)) z →
      Lim (fun n => Ψ n (a n) (p n)) (Φ z)) → Lim (fun n => (P n).E fun a => loss (L n a) (Ψ n a)) (Λ Φ)

structure Ticket (P : ∀ n, Dst (A n)) (v : ∀ n, A n → ℝ) (L : ∀ n, A n → Bool → Dst (O n))
    (W : Measure Msg) : Prop where
  shows : Shows P v (fun n a s => (L n a s).p) (integral W)
  smooth : ∀ x {c c₀}, Lim c c₀ → Smooth P v fun n a => c n * loss (fun s => (L n a s).p) (hinge x)

theorem Dst.exists_dens (P : Dst T) {g : T → ℝ} {b : ℝ} (h : ∀ a, g a ∈ Set.Icc 0 b) :
    ∃ f : T → ℝ, (∀ a, f a ∈ Set.Icc 0 (b + 1)) ∧ P.E f = 1 ∧ P.E (fun a => |g a - f a|) = |P.E g - 1| := by
  have h0 := P.le_E fun a => (h a).1
  --> h0 : 0 ≤ P.E g
  rcases le_total (P.E g) 1 with H | H
  --> H : P.E g ≤ 1
  · exact ⟨fun a => g a - (P.E g - 1), fun a => ⟨by linear_combination (h a).1 + H,
      by linear_combination (h a).2 + h0⟩, by simp [E_sub], by simp⟩
  --> H : 1 ≤ P.E g
  have e : P.E (fun a => g a / P.E g) = 1 := (P.E_mul ..).symm.trans (div_self (by positivity))
  refine ⟨_, fun a => ⟨div_nonneg (h a).1 h0, by linear_combination (h a).2 + div_le_self (h a).1 H⟩, e, ?_⟩
  --> ⊢ (P.E fun a => |g a - g a / P.E g|) = |P.E g - 1|
  simp only [abs_of_nonneg, sub_nonneg, H, div_le_self (h _).1 H, E_sub, e]

theorem Smooth.lim_abs {f} (h : Smooth P v f)
    (H : ∀ ψ, Continuous ψ → Lim (fun n => (P n).E fun a => ψ (v n a) * f n a) 0) :
    Lim (fun n => (P n).E fun a => |f n a|) 0 := by
  refine Metric.nhds_basis_closedBall.tendsto_right_iff.2 fun ε hε => (sup_le (v := v) (P := P)
    (f := (cond · f fun n a => -f n a)) (Bool.rec h.neg h) hε fun ψ hψ _ => ⟨0, ?_, le_rfl⟩).mono fun n ⟨D, h1, h2⟩ => ?_
  --> ε : ℝ;  hε : 0 < ε;  ψ : ℝ → Bool → ℝ;  hψ : Continuous ψ;  x✝ : ∀ (x : ℝ), ψ x ∈ stdSimplex ℝ Bool
  --> ⊢ Lim (fun n => (P n).E fun a => ∑ i, ψ (v n a) i * (bif i then f else fun n a => -f n a) n a) 0
  · simpa [sub_eq_add_neg, add_mul] using H (fun x => ψ x true - ψ x false) (by fun_prop)
  --> ε : ℝ;  hε : 0 < ε;  n : ℕ
  --> x✝ : ∃ D, (∀ (i : Bool) (a : A n), (bif i then f else fun n a => -f n a) n a ≤ D a) ∧ (P n).E D ≤ 0 + ε
  --> D : A n → ℝ;  h1 : ∀ (i : Bool) (a : A n), (bif i then f else fun n a => -f n a) n a ≤ D a
  --> h2 : (P n).E D ≤ 0 + ε  ⊢ ((P n).E fun a => |f n a|) ∈ Metric.closedBall 0 ε
  rw [mem_closedBall_zero_iff, Real.norm_of_nonneg (Dst.le_E _ fun _ => abs_nonneg _), ← zero_add ε]
  --> ⊢ ((P n).E fun x => |f n x|) ≤ 0 + ε
  exact (Dst.E_mono _ fun a => abs_le'.2 ⟨h1 true a, h1 false a⟩).trans h2

theorem exists_quantile (W : Measure Msg) [IsFiniteMeasure W] : ∃ g, Measurable g ∧
    ((W.map Prod.fst).prod (volume.restrict (Set.Ioc (0 : ℝ) 1))).map (fun x => (x.1, g x)) = W := by
  obtain ⟨f, hf, e⟩ := W.condKernel.exists_measurable_map_eq_unitInterval
  --> f : ℝ → ↑unitInterval → ℝ × ℝ;  hf : Measurable (Function.uncurry f)
  --> e : ∀ (a : ℝ), Measure.map (f a) volume = W.condKernel a
  have hg := hf.comp (measurable_id.prodMap (continuous_projIcc (h := zero_le_one)).measurable)
  --> hg : Measurable (Function.uncurry f ∘ Prod.map id (Set.projIcc 0 1 ⋯))
  have hm := measurable_fst.prodMk hg
  --> hm : Measurable fun a => (a.1, (Function.uncurry f ∘ Prod.map id (Set.projIcc 0 1 ⋯)) a)
  refine ⟨_, hg, .trans (Measure.ext fun s hs => ?_) (W.disintegrate W.condKernel)⟩
  --> s : Set (ℝ × ℝ × ℝ);  hs : MeasurableSet s
  --> ⊢ (Measure.map (fun x => (x.1, (Function.uncurry f ∘ Prod.map id (Set.projIcc 0 1 ⋯)) x)) …) s = (W.fst.compProd W.condKernel) s
  rw [Measure.map_apply hm hs, Measure.prod_apply (hm hs), Measure.compProd_apply hs]
  --> ⊢ ∫⁻ (x : ℝ), (volume.restrict (Set.Ioc 0 1)) (Prod.mk x ⁻¹' (fun a => (a.1, … a)) ⁻¹' s) ∂Measure.map Prod.fst W = ∫⁻ (a : ℝ), (W.condKernel a) (Prod.mk a ⁻¹' s) ∂W.fst
  refine lintegral_congr fun x => ?_
  --> x : ℝ  ⊢ … = (W.condKernel x) (Prod.mk x ⁻¹' s)
  rw [← e, Measure.map_apply hf.of_uncurry_left (measurable_prodMk_left hs), restrict_Ioc_eq_restrict_Icc,
    ← unitInterval.measurePreserving_coe.measure_preimage_emb unitInterval.measurableEmbedding_coe]
  --> ⊢ volume (Subtype.val ⁻¹' Prod.mk x ⁻¹' …) = volume (f x ⁻¹' Prod.mk x ⁻¹' s)
  simp [Set.preimage_preimage]

theorem Weak.exists_ticket {V Q} {u : ∀ n, O n → ℝ} (h : Weak P v V)
    (hQ : Weak Q u (volume.restrict (Set.Ioc 0 1))) (hW : DE.Over V W) :
    ∃ L : ∀ n, A n → Bool → Dst (O n), Ticket P v L W := by
  obtain ⟨rfl, ⟨b, hb⟩, hm⟩ := hW
  --> h : Weak P v (Measure.map Prod.fst W)
  --> hm : ∀ (s : Bool), Measure.map Prod.fst (W.withDensity fun x => ENNReal.ofReal (lik x s)) = Measure.map Prod.fst W
  --> b : ℝ;  hb : ∀ᵐ (x : Msg) ∂W, ∀ (s : Bool), lik x s ∈ Set.Icc 0 b
  have := h.prob
  --> this : IsProbabilityMeasure (Measure.map Prod.fst W)
  have := W.isProbabilityMeasure_of_map Prod.fst
  --> this : IsProbabilityMeasure W
  obtain ⟨g, hg, e⟩ := exists_quantile W
  --> g : ℝ × ℝ → ℝ × ℝ;  hg : Measurable g
  --> e : Measure.map (fun x => (x.1, g x)) ((Measure.map Prod.fst W).prod (volume.restrict (Set.Ioc 0 1))) = W
  replace hg := measurable_fst.prodMk hg
  --> hg : Measurable fun a => (a.1, g a)
  have hr (p : Bool → ℝ) : 0 ⊔ (p ⊓ fun _ => b) ∈ Set.Icc 0 (0 ⊔ fun _ => b) :=
    ⟨le_sup_left, sup_le_sup_left inf_le_right _⟩
  --> hr : ∀ (p : Bool → ℝ), (0 ⊔ p ⊓ fun x => b) ∈ Set.Icc 0 (0 ⊔ fun x => b)
  obtain ⟨k, hk⟩ := (h.prod hQ).lift (measurable_pi_lambda (fun x => lik (x.1, g x)) fun s =>
    (continuous_lik s).measurable.comp hg) isCompact_Icc (continuous_pi fun _ => by dsimp; fun_prop) hr
    ((ae_of_ae_map hg.aemeasurable (e.symm ▸ hb)).mono fun x hx => by ext s; /-> x : ℝ × ℝ;  hx : ∀ (s : Bool), lik (x.1, g x) s ∈ Set.Icc 0 b;  s : Bool  ⊢ (0 ⊔ lik (x.1, g x) ⊓ fun x => b) s = lik (x.1, g x) s -/ simp [(hx s).1, (hx s).2])
  --> k : (n : ℕ) → A n × O n → Bool → ℝ
  --> hk : Lifts (fun n => (P n).sig fun x => Q n) (fun n a => (v n a.1, u n a.2)) ((Measure.map Prod.fst W).prod (volume.restrict (Set.Ioc 0 1))) (fun n a => 0 ⊔ k n a ⊓ fun x => b) fun x => lik (x.1, g x)
  have w {k} (hk : Lifts (fun n => (P n).sig fun _ => Q n) (fun n a => (v n a.1, u n a.2)) _ k
      fun x => lik (x.1, g x)) : Weak _ (fun n a => (v n a.1, k n a false, k n a true)) W :=
    have hc : Continuous fun x : (ℝ × ℝ) × (Bool → ℝ) => (x.1.1, x.2 false, x.2 true) := by fun_prop
    ((Measure.map_map hc.measurable hk.1.measurable).trans e).subst (hk.2.map_cont hc)
  --> w : ∀ {k : (n : ℕ) → A n × O n → Bool → ℝ}, (Lifts (fun n => (P n).sig fun x => Q n) (fun n a => (v n a.1, u n a.2)) ((Measure.map Prod.fst W).prod (volume.restrict (Set.Ioc 0 1))) k fun x => lik (x.1, g x)) → Weak (fun n => (P n).sig fun x => Q n) (fun n a => (v n a.1, k n a false, k n a true)) W
  choose f h0 h1 h2 using fun n a s => (Q n).exists_dens fun o => (hr (k n (a, o))).imp (· s) (· s)
  --> f : (n : ℕ) → A n → Bool → O n → ℝ
  --> h0 : ∀ (n : ℕ) (a : A n) (s : Bool) (a_1 : O n), f n a s a_1 ∈ Set.Icc 0 ((0 ⊔ fun x => b) s + 1)
  --> h1 : ∀ (n : ℕ) (a : A n) (s : Bool), (Q n).E (f n a s) = 1
  --> h2 : ∀ (n : ℕ) (a : A n) (s : Bool), ((Q n).E fun a_1 => |(0 ⊔ k n (a, a_1) ⊓ fun x => b) s - f n a s a_1|) = |((Q n).E fun o => (0 ⊔ k n (a, o) ⊓ fun x => b) s) - 1|
  have h3 (s) := (((hk.smooth (h.prod hQ) (continuous_apply s) (lim_const 1)).avg h hQ).add
    (.const (-1))).lim_abs fun ψ hψ => by
      --> s : Bool;  ψ : ℝ → ℝ;  hψ : Continuous ψ
      --> ⊢ Lim (fun n => (P n).E fun a => ψ (v n a) * (((Q n).E fun b_1 => 1 * (0 ⊔ k n (a, b_1) ⊓ fun x => b) s) + -1)) 0
      have := ((w hk).lim_cont ((continuous_lik s).mul hψ.fst')).sub (h.lim_cont hψ)
      --> this : Tendsto (fun x => (((P x).sig fun x_1 => Q x).E fun a => ((fun x => lik x s) * fun x => ψ x.1) (v x a.1, (0 ⊔ k x a ⊓ fun x => b) false, (0 ⊔ k x a ⊓ fun x => b) true)) - (P x).E fun a => ψ (v x a)) 𝒰 (𝓝 (∫ (x : ℝ × ℝ × ℝ), ((fun x => lik x s) * fun x => ψ x.1) x ∂W - ∫ (x : ℝ), ψ x ∂Measure.map Prod.fst W))
      rw [← hm, integral_map measurable_fst.aemeasurable hψ.aestronglyMeasurable,
        integral_withDensity_eq_integral_toReal_smul (continuous_lik s).measurable.ennreal_ofReal (by simp),
        sub_eq_zero.2 (integral_congr_ae (hb.mono fun x hx => by simp [(hx s).1]))] at this
      --> this : Tendsto … 𝒰 (𝓝 0)
      refine this.congr fun n => ?_
      --> n : ℕ
      --> ⊢ ((((P n).sig fun x => Q n).E fun a => ((fun x => lik x s) * fun x => ψ x.1) (v n a.1, (0 ⊔ k n a ⊓ fun x => b) false, (0 ⊔ k n a ⊓ fun x => b) true)) - (P n).E fun a => ψ (v n a)) = …
      simp only [← sub_eq_add_neg, mul_sub_one, Dst.E_sub, Dst.E_sig, one_mul, mul_comm (ψ _) (Dst.E ..), Dst.E_mul]
      --> ⊢ (((P n).E fun a => (Q n).E fun b_1 => … (v n a, (0 ⊔ k n (a, b_1) ⊓ fun x => b) false, (0 ⊔ k n (a, b_1) ⊓ fun x => b) true)) - (P n).E fun a => ψ (v n a)) = ((P n).E fun a => (Q n).E fun a_1 => (0 ⊔ k n (a, a_1) ⊓ fun x => b) s * ψ (v n a)) - (P n).E fun a => ψ (v n a)
      cases s <;> rfl
  --> h3 : ∀ (s : Bool), Lim (fun n => (P n).E fun a => |((Q n).E fun b_1 => 1 * (0 ⊔ k n (a, b_1) ⊓ fun x => b) s) + -1|) 0
  have hf : Lifts _ _ _ _ _ := ⟨hk.1, hk.2.congr (v' := fun n a => ((v n a.1, u n a.2), (f n a.1 · a.2))) (fun a =>
    ⟨_, ((h.prod hQ).conv a).choose_spec.prodMk_nhds
      (exists_lim (isCompact_pi_infinite fun _ => isCompact_Icc) (.of_forall fun n s => h0 n _ s _)).choose_spec.2⟩) <| by
    --> ⊢ Lim (fun n => ((P n).sig fun x => Q n).E fun a => dist ((fun n a => (v n a.1, u n a.2)) n a, (fun n a => 0 ⊔ k n a ⊓ fun x => b) n a) ((v n a.1, u n a.2), fun x => f n a.1 x a.2)) 0
    refine squeeze_zero (fun _ => Dst.le_E _ fun _ => dist_nonneg) (fun n => ?_)
      (lim_eq (tendsto_finsetSum univ fun s _ => h3 s) sum_const_zero)
    --> n : ℕ
    --> ⊢ (((P n).sig fun x => Q n).E …) ≤ ∑ c, (P n).E fun a => |((Q n).E fun b_1 => 1 * (0 ⊔ k n (a, b_1) ⊓ fun x => b) c) + -1|
    simp only [one_mul, ← sub_eq_add_neg, ← h2, Dst.sum_E, Dst.E_sig, dist_prod_same_left]
    --> ⊢ ((P n).E fun a => (Q n).E fun b_1 => dist (0 ⊔ k n (a, b_1) ⊓ fun x => b) fun x => f n a x b_1) ≤ (P n).E fun a => (Q n).E fun a_1 => ∑ i, |(0 ⊔ k n (a, a_1) ⊓ fun x => b) i - f n a i a_1|
    gcongr with a o
    --> a : A n;  o : O n
    --> ⊢ (dist (0 ⊔ k n (a, o) ⊓ fun x => b) fun x => f n a x o) ≤ ∑ i, |(0 ⊔ k n (a, o) ⊓ fun x => b) i - f n a i o|
    exact dist_pi_le_iff'.2 fun s => single_le_sum (f := fun s => |_ - f n a s o|) (fun _ _ => abs_nonneg _) (mem_univ s)⟩
  --> hf : Lifts (fun n => (P n).sig fun x => Q n) (fun n a => (v n a.1, u n a.2)) ((Measure.map Prod.fst W).prod (volume.restrict (Set.Ioc 0 1))) (fun n a x => f n a.1 x a.2) fun x => lik (x.1, g x)
  refine ⟨fun n a s => ⟨_, fun o => mul_nonneg ((Q n).nonneg o) (h0 ..).1, h1 n a s⟩, fun Ψ Φ hΨ H => ?_, fun x c _ hc => ?_⟩
  --> Ψ : (n : ℕ) → A n → ℝ × ℝ → ℝ;  Φ : Msg → ℝ;  hΨ : ∀ (n : ℕ) (a : A n), Homog (Ψ n a)
  --> H : ∀ (a : (n : ℕ) → A n) (p : ℕ → ℝ × ℝ) (z : ℝ × ℝ × ℝ), (∀ (n : ℕ), 0 ≤ p n) → Lim (fun n => (v n (a n), p n)) z → Lim (fun n => Ψ n (a n) (p n)) (Φ z)
  --> ⊢ Lim (fun n => (P n).E fun a => loss ((fun n a s => { p := fun o => (Q n).p o * f n a s o, nonneg := ⋯, sum := ⋯ }.p) n a) (Ψ n a)) (integral W Φ)
  · refine ((w hf).lim (f := fun n a => Ψ n a.1 (f n a.1 false a.2, f n a.1 true a.2))
      fun a z => H _ _ z fun n => ⟨(h0 ..).1, (h0 ..).1⟩).congr fun n => (Dst.E_sig ..).trans ?_
    --> n : ℕ
    --> ⊢ ((P n).E fun a => (Q n).E fun b => Ψ n (a, b).1 (f n (a, b).1 false (a, b).2, f n (a, b).1 true (a, b).2)) = …
    exact Dst.E_congr _ fun a => sum_congr rfl fun o _ => (hΨ _ _ _ _ _ ((Q n).nonneg o)).symm
  --> x : ℝ;  c : ℕ → ℝ;  hc : Lim c x✝
  --> ⊢ Smooth P v fun n a => c n * loss (fun s => { p := fun o => (Q n).p o * f n a s o, nonneg := ⋯, sum := ⋯ }.p) (hinge x)
  simpa only [loss, Dst.E, mul_sum, homog_hinge x _ _ _ (Dst.nonneg ..), mul_left_comm] using
    (hf.smooth (h.prod hQ) (Φ := fun p => hinge x (p false, p true)) (by fun_prop) hc).avg h hQ

@[scoped fun_prop] theorem continuous_onW : Continuous (onW (m := k) δ) := by unfold onW; /-> ⊢ Continuous fun x => es 2 x + δ * es 1 x + δ ^ 2 * es 0 x -/ fun_prop

@[scoped fun_prop] theorem continuous_onY : Continuous (onY (m := k) δ) := by unfold onY; /-> ⊢ Continuous fun y => onW δ fun i => bare (y i) -/ fun_prop

theorem onW_nonneg (hδ : 0 < δ) {x : Fin k → Msg} (h : ∀ i, 0 ≤ x i) : 0 ≤ onW δ x := by
  rw [onW]
  --> ⊢ 0 ≤ es 2 x + δ * es 1 x + δ ^ 2 * es 0 x
  linear_combination es_nonneg h 2 + δ * es_nonneg h 1 + δ ^ 2 * es_nonneg h 0

section
variable (hδ : 0 < δ)
include hδ

theorem nice_city (x : Fin k → Msg) (h : 0 ≤ x) : 0 ≤ city δ x ∧ ContinuousAt (city δ) x := by
  have := onY_pos hδ fun i => (h i).1
  --> this : 0 < onY δ fun i => (x i).1
  refine ⟨⟨this.le, es_nonneg h 0, div_nonneg (onW_nonneg hδ h) this.le⟩,
    .prodMk ?_ (.prodMk ?_ (.div ?_ ?_ this.ne'))⟩ <;> exact Continuous.continuousAt (by fun_prop)

theorem nice_emit (x : (Fin k → Msg) × Msg) (h : 0 ≤ x) :
    0 ≤ emit δ x.1 x.2 ∧ ContinuousAt (fun x => emit δ x.1 x.2) x := by
  have ⟨h, a, b, c⟩ := h
  --> h : 0.1 ≤ x.1;  a : 0.2.1 ≤ x.2.1;  b : 0.2.2.1 ≤ x.2.2.1;  c : 0.2.2.2 ≤ x.2.2.2
  have := es_nonneg h
  --> this : ∀ (j : ℕ), 0 ≤ es j x.1
  have h2 := add_pos_of_pos_of_nonneg (onY_pos hδ fun i => (h i).1) a
  --> h2 : 0 < (onY δ fun i => (x.1 i).1) + x.2.1
  have h3 := add_pos_of_nonneg_of_pos (univ.sum_nonneg' fun i => (h i).1) hδ
  --> h3 : 0 < ∑ i, (x.1 i).1 + δ
  unfold emit
  refine ⟨⟨(div_pos h3 h2).le,
    div_nonneg (add_nonneg (mul_nonneg (onW_nonneg hδ h) b) (mul_nonneg (this 0) (mul_nonneg a c))) h2.le,
    div_nonneg (mul_nonneg (add_nonneg (this 1) (mul_nonneg hδ.le (this 0))) b) h3.le⟩,
    .prodMk (.div₀ ?_ ?_ h2.ne') (.prodMk (.div₀ ?_ ?_ h2.ne') (.div₀ ?_ ?_ h3.ne'))⟩ <;>
    exact Continuous.continuousAt (by fun_prop)

variable {x : ℕ → Fin k → Msg} {x₀ : Fin k → Msg} (h0 : ∀ n i, 0 ≤ x n i) (h : Lim x x₀)
include h0 h

theorem lim_city : (∀ n, 0 ≤ (city δ (x n)).2) ∧ Lim (fun n => city δ (x n)) (city δ x₀) :=
  ⟨fun n => (nice_city hδ _ (h0 n)).1.2, (nice_city hδ _ (ge_of_tendsto' h h0)).2.tendsto.comp h⟩

theorem lim_emit {z : ℕ → Msg} {z₀} (h1 : ∀ n, 0 ≤ z n) (hz : Lim z z₀) :
    (∀ n, 0 ≤ (emit δ (x n) (z n)).2) ∧ Lim (fun n => emit δ (x n) (z n)) (emit δ x₀ z₀) :=
  ⟨fun n => (nice_emit hδ (x n, z n) ⟨h0 n, h1 n⟩).1.2,
    ((nice_emit hδ (x₀, z₀) ⟨ge_of_tendsto' h h0, ge_of_tendsto' hz h1⟩).2.tendsto.comp (h.prodMk_nhds hz) :)⟩

end
theorem Port.msg_nonneg {d : Disc M} (m : Menu M T) (B : Port d) (x) : 0 ≤ B.msg m x :=
  ⟨d.val_nonneg _, (B.lik_mem m x false).1, (B.lik_mem m x true).1⟩

theorem Disc.Deal.loss_mate {d : Disc M} (C : d.Deal) {Ψ} (h : Homog Ψ) (t x) (P : Bool → Dst (_ → T)) :
    loss (fun s => ((C.mate t).K x s (P s)).p) Ψ = (1 - t) * loss (fun s => (P s).p) Ψ + loss (C.tag t x) Ψ :=
  (Fintype.sum_sum_type _).trans <| by
    --> ⊢ ∑ a₁, Ψ ((fun s => ((C.mate t).K x s (P s)).p) false (Sum.inl a₁), (fun s => ((C.mate t).K x s (P s)).p) true (Sum.inl a₁)) + ∑ a₂, Ψ ((fun s => ((C.mate t).K x s (P s)).p) false (Sum.inr a₂), (fun s => ((C.mate t).K x s (P s)).p) true (Sum.inr a₂)) = (1 - ↑t) * loss (fun s => (P s).p) Ψ + loss (C.tag t x) Ψ
    simp only [mate, loss, Sum.elim_inl, Sum.elim_inr, h _ _ _ (sub_nonneg.2 t.2.2), mul_sum, add_comm]

abbrev ShowsY (L : ∀ n, (d n).Cy → Bool → O n → ℝ) := Shows (fun n => (d n).μc) (fun n => (d n).cY) L

abbrev ShowsF (I : ∀ n, (d n).Fs → Bool → Dst (O n)) :=
  Shows (fun n => (d n).μs) (fun n => (d n).f) fun n F s => (I n F s).p

theorem Fine.Y (S : Fine d) : Weak (fun n => (d n).μc) (fun n => (d n).cY) (lawY M) :=
  (S.μ.pi _).map_cont continuous_onY

namespace Weak
variable {B : ∀ n, Port (d n)} {m : ℕ → Menu M T}
  (h : Weak (fun n => (d n).μ.sig ((B n).mid (m n))) (fun n => (B n).msg (m n)) W)
include h

theorem town : ShowsY (fun n x s => ((d n).town x s fun i => (B n).ch0 (m n) (x i)).p) (live M W) := by
  intro Ψ Φ hΨ H
  --> Ψ : (n : ℕ) → (fun n => (d n).Cy) n → ℝ × ℝ → ℝ;  Φ : Msg → ℝ
  --> hΨ : ∀ (n : ℕ) (a : (fun n => (d n).Cy) n), Homog (Ψ n a)
  --> H : ∀ (a : (n : ℕ) → (fun n => (d n).Cy) n) (p : ℕ → ℝ × ℝ) (z : ℝ × ℝ × ℝ), (∀ (n : ℕ), 0 ≤ p n) → Lim (fun n => ((fun n => (d n).cY) n (a n), p n)) z → Lim (fun n => Ψ n (a n) (p n)) (Φ z)
  --> ⊢ Lim (fun n => ((fun n => (d n).μc) n).E fun a => loss (… n a) (Ψ n a)) (live M W Φ)
  simp only [Port.sum_town _ _ (hΨ _)]
  --> ⊢ Lim (fun n => (Port.law (m n) (B n)).E fun a => Ψ n (fun i => (a i).1) (city M.δ fun i => Port.msg (m n) (B n) (a i)).2) (live M W Φ)
  exact (h.pi _).lim fun a x hx =>
    (lim_city (d 0).valid.δ_pos (fun _ _ => Port.msg_nonneg ..) hx).elim (H (fun n i => (a n i).1) _ _)

theorem still {C : ∀ n, (d n).Deal} {t : ℕ → unitInterval} {t₀ Λ} (ht : Lim (fun n => (t n).1) t₀)
    (hC : ShowsY (fun n => (C n).tag (t n)) Λ) :
    ShowsF (fun n => (d n).still ((C n).mate (t n)) ((B n).ch (m n))) fun Φ => ∫ x : Fin (M.D + 1) → _,
      (1 - t₀) * live M W (fun z => Φ (emit M.δ x z)) + Λ fun z => Φ (emit M.δ x z) ∂.pi fun _ => W := by
  have : ShowsY (fun n x s => (((C n).mate (t n)).K x s ((d n).town x s fun i => (B n).ch0 (m n) (x i))).p)
      fun Φ => (1 - t₀) * live M W Φ + Λ Φ := fun Ψ Φ hΨ H => by
    --> Ψ : (n : ℕ) → (fun n => (d n).Cy) n → ℝ × ℝ → ℝ;  Φ : Msg → ℝ
    --> hΨ : ∀ (n : ℕ) (a : (fun n => (d n).Cy) n), Homog (Ψ n a)
    --> H : ∀ (a : (n : ℕ) → (fun n => (d n).Cy) n) (p : ℕ → ℝ × ℝ) (z : ℝ × ℝ × ℝ), (∀ (n : ℕ), 0 ≤ p n) → Lim (fun n => ((fun n => (d n).cY) n (a n), p n)) z → Lim (fun n => Ψ n (a n) (p n)) (Φ z)
    --> ⊢ Lim (fun n => ((fun n => (d n).μc) n).E fun a => loss ((fun n x s => (((C n).mate (t n)).K x s ((d n).town x s fun i => Port.ch0 (m n) (B n) (x i))).p) n a) (Ψ n a)) ((fun Φ => (1 - t₀) * live M W Φ + Λ Φ) Φ)
    simp only [Disc.Deal.loss_mate _ (hΨ _ _), Dst.E_add, ← Dst.mul_E]
    --> ⊢ Lim (fun n => ((1 - ↑(t n)) * (d n).μc.E fun a => loss (fun s => ((d n).town a s fun i => Port.ch0 (m n) (B n) (a i)).p) (Ψ n a)) + (d n).μc.E fun a => loss ((C n).tag (t n) a) (Ψ n a)) ((1 - t₀) * live M W Φ + Λ Φ)
    exact ((ht.const_sub 1).mul (h.town Ψ Φ hΨ H)).add (hC Ψ Φ hΨ H)
  intro Ψ Φ hΨ H
  --> Ψ : (n : ℕ) → (fun n => (d n).Fs) n → ℝ × ℝ → ℝ;  Φ : Msg → ℝ
  --> hΨ : ∀ (n : ℕ) (a : (fun n => (d n).Fs) n), Homog (Ψ n a)
  --> H : ∀ (a : (n : ℕ) → (fun n => (d n).Fs) n) (p : ℕ → ℝ × ℝ) (z : ℝ × ℝ × ℝ), (∀ (n : ℕ), 0 ≤ p n) → Lim (fun n => ((fun n => (d n).f) n (a n), p n)) z → Lim (fun n => Ψ n (a n) (p n)) (Φ z)
  --> ⊢ Lim (fun n => ((fun n => (d n).μs) n).E fun a => loss ((fun n F s => (… n F s).p) n a) (Ψ n a)) ((fun Φ => …) Φ)
  simp only [Port.sum_still _ _ _ (hΨ _)]
  --> ⊢ Lim (fun n => (Port.law (m n) (B n)).E fun a => (d n).μc.E fun x => loss (fun s => (((C n).mate (t n)).K x s ((d n).town x s fun i => Port.ch0 (m n) (B n) (x i))).p) fun p => Ψ n (Sum.elim (fun i => (a i).1) x) (emit M.δ (fun i => Port.msg (m n) (B n) (a i)) ((d n).cY x, p)).2) (∫ (x : Fin (M.D + 1) → Msg), … ∂Measure.pi fun x => W)
  refine (h.pi _).lim fun a x hx => this _ _ (fun _ _ => (hΨ _ _).emit _) fun y p z hp hz => ?_
  --> a : (n : ℕ) → Fin (M.D + 1) → (d n).Y × (B n).U T;  x : Fin (M.D + 1) → Msg
  --> hx : Lim (fun n i => Port.msg (m n) (B n) (a n i)) x;  y : (n : ℕ) → (fun n => (d n).Cy) n
  --> p : ℕ → ℝ × ℝ;  z : ℝ × ℝ × ℝ;  hp : ∀ (n : ℕ), 0 ≤ p n
  --> hz : Lim (fun n => ((fun n => (d n).cY) n (y n), p n)) z
  --> ⊢ Lim (fun n => Ψ n (Sum.elim (fun i => (a n i).1) (y n)) (emit M.δ (fun i => Port.msg (m n) (B n) (a n i)) ((d n).cY (y n), p n)).2) (Φ (emit M.δ x z))
  obtain ⟨h0, h1⟩ := lim_emit (d 0).valid.δ_pos (fun _ _ => Port.msg_nonneg ..) hx
    (fun n => by exact ⟨((d n).cY_pos _).le, hp n⟩) hz
  --> h0 : ∀ (n : ℕ), 0 ≤ (emit M.δ (fun x => Port.msg (m n) (B n) (a n x)) ((fun n => (d n).cY) n (y n), p n)).2
  --> h1 : Lim (fun n => emit M.δ (fun x => Port.msg (m n) (B n) (a n x)) ((fun n => (d n).cY) n (y n), p n)) (emit M.δ x z)
  exact H _ _ _ h0 (h1.congr fun n => by exact Prod.ext ((d n).f_eq (Sum.elim _ _)).symm rfl)

theorem still_zero (C : ∀ n, (d n).Deal) :
    ShowsF (fun n => (d n).still ((C n).mate 0) ((B n).ch (m n))) (integral (M.out W)) := by
  intro Ψ Φ hΨ H
  --> Ψ : (n : ℕ) → (fun n => (d n).Fs) n → ℝ × ℝ → ℝ;  Φ : Msg → ℝ
  --> hΨ : ∀ (n : ℕ) (a : (fun n => (d n).Fs) n), Homog (Ψ n a)
  --> H : ∀ (a : (n : ℕ) → (fun n => (d n).Fs) n) (p : ℕ → ℝ × ℝ) (z : ℝ × ℝ × ℝ), (∀ (n : ℕ), 0 ≤ p n) → Lim (fun n => ((fun n => (d n).f) n (a n), p n)) z → Lim (fun n => Ψ n (a n) (p n)) (Φ z)
  --> ⊢ Lim (fun n => ((fun n => (d n).μs) n).E fun a => loss ((fun n F s => (… n F s).p) n a) (Ψ n a)) (integral (M.out W) Φ)
  refine ((h.out (d 0).valid.δ_pos fun n _ => (d n).val_nonneg _).lim (f := fun n a =>
    Ψ n (fun i => (a i).1) (output M.δ (toStar fun i => (B n).msg (m n) (a i))).2)
    fun a z hz => H _ _ _ (fun n => ?_) (hz.congr fun n => by exact Prod.ext (output_fst _) rfl)).congr fun n => ?_
  --> a : (n : ℕ) → In M → (d n).Y × (B n).U T;  z : Msg
  --> hz : Lim (fun n => output M.δ (toStar fun i => Port.msg (m n) (B n) (a n i))) z;  n : ℕ
  --> ⊢ 0 ≤ (output M.δ (toStar fun i => Port.msg (m n) (B n) (a n i))).2
  · have this (s) := (((d n).cond s fun i => (a n i).1).le_E fun b => prod_nonneg fun i _ =>
      ((B n).lik_mem (m n) (a n i) (b i)).1).trans (lik_output (fun i => (B n).msg (m n) (a n i)) s).ge
    --> this : ∀ (s : Bool), 0 ≤ lik (output M.δ (toStar fun i => Port.msg (m n) (B n) (a n i))) s
    exact ⟨this false, this true⟩
  --> n : ℕ
  --> ⊢ ((Dst.pi fun x => (d n).μ.sig (Port.mid (m n) (B n))).E fun a => Ψ n (fun i => (a i).1) (output M.δ (toStar fun i => Port.msg (m n) (B n) (a i))).2) = …
  have this {Ψ} (h : Homog Ψ) (x) : loss ((C n).tag 0 x) Ψ = 0 := by
    simp [loss, Disc.Deal.tag, show Ψ (0, 0) = 0 by simpa using h 0 0 0]
  simp only [Port.sum_still _ _ _ (hΨ _), Disc.Deal.loss_mate _ ((hΨ _ _).emit _), this ((hΨ _ _).emit _),
    Set.Icc.coe_zero, sub_zero, one_mul, add_zero, Dst.E_pi_sum]
  refine Dst.E_congr _ fun a => ?_
  --> a : Fin (M.D + 1) → (d n).Y × (B n).U T
  --> ⊢ (… fun x' => Ψ n (fun i => (Sum.elim a x' i).1) (output M.δ (toStar fun i => Port.msg (m n) (B n) (Sum.elim a x' i))).2) = (d n).μc.E fun x => loss (fun s => ((d n).town x s fun i => Port.ch0 (m n) (B n) (x i)).p) fun p => Ψ n (Sum.elim (fun i => (a i).1) x) (emit M.δ (fun i => Port.msg (m n) (B n) (a i)) ((d n).cY x, p)).2
  rw [Port.sum_town _ _ fun _ => (hΨ _ _).emit _]
  --> ⊢ … = (Port.law (m n) (B n)).E fun a_1 => Ψ n (Sum.elim (fun i => (a i).1) fun i => (a_1 i).1) (emit M.δ … ((d n).cY fun i => (a_1 i).1, (city M.δ fun i => Port.msg (m n) (B n) (a_1 i)).2)).2
  exact Dst.E_congr _ fun a' => congrArg₂ _ (Sum.comp_elim ..)
    (congrArg _ (output_eq _ ((d n).cY_pos fun i => (a' i).1).ne'))

end Weak

def ramp (n : ℕ) (T t : ℝ) : ℝ := max 0 (min 1 (n * (t - T) + (1 - T)))

@[scoped fun_prop] theorem continuous_ramp (n T) : Continuous (ramp n T) := by unfold ramp; /-> ⊢ Continuous fun t => max 0 (min 1 (↑n * (t - T) + (1 - T))) -/ fun_prop

theorem ramp_eq {l : Filter ℕ} (hl : l ≤ atTop) {t : ℕ → ℝ} {t₀ T} (ht : Tendsto t l (𝓝 t₀)) (h : t₀ ≠ T) :
    ∀ᶠ n in l, ramp n T (t n) = (Set.Ioi T).indicator 1 t₀ := by
  have hn := (tendsto_natCast_atTop_atTop (R := ℝ)).mono_left hl
  --> hn : Tendsto Nat.cast l atTop
  rcases h.lt_or_gt with h | h
  --> h : t₀ < T
  · exact (((hn.atTop_mul_neg (sub_neg.2 h) (ht.sub_const T)).atBot_add
      (tendsto_const_nhds (x := 1 - T))).eventually_le_atBot 0).mono fun n hn => by simp [ramp, hn, h.le]
  --> h : T < t₀
  · exact (((hn.atTop_mul_pos (sub_pos.2 h) (ht.sub_const T)).atTop_add
      (tendsto_const_nhds (x := 1 - T))).eventually_ge_atTop 1).mono fun n hn => by simp [ramp, hn, h]

theorem lim_ramp {t : ℕ → ℝ} {t₀ T} (ht : Lim t t₀) (h0 : 0 ≤ t₀) (hT : 0 ≤ T) :
    Lim (fun n => ∫ u in 0..t n, ramp n T u) (t₀ - min t₀ T) := by
  have hb (n u) : ‖ramp n T u‖ ≤ 1 := by simp [ramp, abs_le]
  have hi (n) := (continuous_ramp n T).intervalIntegrable (μ := volume)
  --> hi : ∀ (n : ℕ) (a b : ℝ), IntervalIntegrable (ramp n T) volume a b
  refine lim_of_abs_le (lim_eq ((intervalIntegral.tendsto_integral_filter_of_dominated_convergence (a := 0) (b := t₀) _
    (.of_forall fun n => (continuous_ramp n T).aestronglyMeasurable) (.of_forall fun n => .of_forall fun u _ => hb n u)
    intervalIntegrable_const ((volume.ae_ne T).mono fun u hu _ => tendsto_nhds_of_eventually_eq
      (ramp_eq le_rfl tendsto_const_nhds hu))).mono_left Nat.hyperfilter_le_atTop) ?_)
    (lim_eq ((ht.sub_const t₀).abs.const_mul 1) (by simp)) fun n => ?_
  --> ⊢ ∫ (x : ℝ) in 0..t₀, (Set.Ioi T).indicator 1 x = t₀ - min t₀ T
  · simp [intervalIntegral.integral_of_le h0, integral_indicator_one, Set.inter_comm (Set.Ioi T), hT,
       ← max_sub_sub_left, max_comm]
  --> n : ℕ  ⊢ |(∫ (u : ℝ) in 0..t n, ramp n T u) - ∫ (x : ℝ) in 0..t₀, ramp n T x| ≤ 1 * |t n - t₀|
  rw [intervalIntegral.integral_interval_sub_left (hi ..) (hi ..)]
  --> ⊢ |∫ (x : ℝ) in t₀..t n, ramp n T x| ≤ 1 * |t n - t₀|
  exact intervalIntegral.norm_integral_le_of_norm_le_const fun u _ => hb n u

def hat (S : Steps) (n k : ℕ) (t : ℝ) : ℝ := ramp n (S.T k) t - ramp n (S.T (k + 1)) t

variable {S : Steps} (hS : S.Valid M) {t : ℕ → unitInterval} {t₀ : ℝ} (ht : Lim (fun n => (t n).1) t₀)

include hS in
theorem hat_nonneg (n k t) : 0 ≤ hat S n k t :=
  have := hS.mono k.le_succ
  sub_nonneg.2 (by unfold ramp; /-> ⊢ max 0 (min 1 (↑n * (t - S.T (k + 1)) + (1 - S.T (k + 1)))) ≤ max 0 (min 1 (↑n * (t - S.T k) + (1 - S.T k))) -/ gcongr)

include hS ht in
theorem lim_hat (k) : Lim (fun n => ∫ u in 0..t n, hat S n k u) (min t₀ (S.T (k + 1)) - min t₀ (S.T k)) := by
  have this (k : ℕ) := lim_ramp ht (ge_of_tendsto' ht fun n => (t n).2.1) (hS.first ▸ hS.mono k.zero_le)
  --> this : ∀ (k : ℕ), Lim (fun n => ∫ (u : ℝ) in 0..↑(t n), ramp n (S.T k) u) (t₀ - min t₀ (S.T k))
  simp only [hat, intervalIntegral.integral_sub, (continuous_ramp ..).intervalIntegrable]
  --> ⊢ Lim (fun n => (∫ (x : ℝ) in 0..↑(t n), ramp n (S.T k) x) - ∫ (x : ℝ) in 0..↑(t n), ramp n (S.T (k + 1)) x) …
  exact lim_eq ((this _).sub (this _)) (by ring)

abbrev deal (L : Fin S.K → ∀ n, (d n).Cy → Bool → Dst (O n)) (n : ℕ) : (d n).Deal where
  Z := Fin S.K × O n
  lik x s z := (L z.1 n x s).p z.2
  rate t z := hat S n z.1 t
  lik_nonneg _ _ _ := Dst.nonneg ..
  rate_nonneg _ _ := hat_nonneg hS ..
  rate_cont _ := by unfold hat; /-> ⊢ Continuous fun x => ramp n (S.T ↑x✝.1) x - ramp n (S.T (↑x✝.1 + 1)) x -/ fun_prop
  sum t h x s := by
    --> ⊢ ∑ z, hat S n (↑z.1) t * (L z.1 n x s).p z.2 = 1
    simp only [Fintype.sum_prod_type, ← mul_sum, Dst.sum, mul_one, ← sum_range (hat S n · t)]
    --> ⊢ ∑ i ∈ range S.K, hat S n i t = 1
    refine (sum_range_sub' (fun k => ramp n (S.T k) t) _).trans ?_
    --> ⊢ ramp n (S.T 0) t - ramp n (S.T S.K) t = 1
    simp [ramp, hS.first, hS.last, mul_nonneg, h.1, mul_nonpos_iff, h.2]

variable {L : Fin S.K → ∀ n, (d n).Cy → Bool → Dst (O n)}

theorem loss_tag {Ψ} (h : Homog Ψ) (n t x) : loss ((deal hS L n).tag t x) Ψ = t / 2 * (Ψ (1, 0) + Ψ (0, 1)) +
    ∑ k : Fin S.K, (∫ u in 0..t, hat S n k u) / 2 * loss (fun s => (L k n x s).p) Ψ := by
  simp only [loss, Fintype.sum_sum_type, Disc.Deal.tag, Fintype.sum_prod_type, ← mul_sum,
    h _ _ _ (div_nonneg t.2.1 zero_le_two),
    h _ _ _ (div_nonneg (intervalIntegral.integral_nonneg_of_forall t.2.1 (hat_nonneg hS _ _)) zero_le_two)]
  --> ⊢ ↑t / 2 * ∑ i, Ψ (delta i !false, delta i !true) + ∑ x_1, (∫ (u : ℝ) in 0..↑t, hat S n (↑x_1) u) / 2 * ∑ i, Ψ ((L x_1 n x false).p i, (L x_1 n x true).p i) = ↑t / 2 * (Ψ (1, 0) + Ψ (0, 1)) + ∑ x_1, (∫ (u : ℝ) in 0..↑t, hat S n (↑x_1) u) / 2 * ∑ x_2, Ψ ((L x_1 n x false).p x_2, (L x_1 n x true).p x_2)
  simp [delta]

variable (hL : ∀ k, Ticket (fun n => (d n).μc) (fun n => (d n).cY) (L k) (S.C k))
include ht hL

theorem Fine.tag (F : Fine d) : ShowsY (fun n => (deal hS L n).tag (t n))
    fun Φ => (t₀ * ∫ Y, (Φ (Y, 1, 0) + Φ (Y, 0, 1)) ∂lawY M + S.cut t₀ Φ) / 2 := by
  intro Ψ Φ hΨ H
  --> Ψ : (n : ℕ) → (fun n => (d n).Cy) n → ℝ × ℝ → ℝ;  Φ : Msg → ℝ
  --> hΨ : ∀ (n : ℕ) (a : (fun n => (d n).Cy) n), Homog (Ψ n a)
  --> H : ∀ (a : (n : ℕ) → (fun n => (d n).Cy) n) (p : ℕ → ℝ × ℝ) (z : ℝ × ℝ × ℝ), (∀ (n : ℕ), 0 ≤ p n) → Lim (fun n => ((fun n => (d n).cY) n (a n), p n)) z → Lim (fun n => Ψ n (a n) (p n)) (Φ z)
  --> ⊢ Lim (fun n => ((fun n => (d n).μc) n).E fun a => loss ((fun n => (deal hS L n).tag (t n)) n a) (Ψ n a)) ((fun Φ => …) Φ)
  simp only [loss_tag hS (hΨ _ _), Dst.E_add _ fun _ => _ * _, ← Dst.sum_E, ← Dst.mul_E, add_div, Steps.cut,
    sum_range, sum_div, mul_div_right_comm]
  --> ⊢ Lim (fun n => (↑(t n) / 2 * (d n).μc.E fun a => Ψ n a (1, 0) + Ψ n a (0, 1)) + ∑ x, (∫ (u : ℝ) in 0..↑(t n), hat S n (↑x) u) / 2 * (d n).μc.E fun a => loss (fun s => (L x n a s).p) (Ψ n a)) (t₀ / 2 * … + ∑ x, (min t₀ (S.T (↑x + 1)) - min t₀ (S.T ↑x)) / 2 * ∫ (x : Msg), Φ x ∂S.C ↑x)
  refine ((ht.div_const 2).mul (F.Y.lim fun a x hx => .add ?_ ?_)).add (tendsto_finsetSum _ fun k _ =>
    ((lim_hat hS ht k.1).div_const 2).mul ((hL k).shows Ψ Φ hΨ H)) <;>
    exact H a _ _ (by simp [Prod.le_def]) (hx.prodMk_nhds tendsto_const_nhds)

omit ht in
theorem smooth_tag (a : ℝ) :
    Smooth (fun n => (d n).μc) (fun n => (d n).cY) fun n x => loss ((deal hS L n).tag 1 x) (hinge a) := by
  simp only [loss_tag hS (homog_hinge a)]
  --> ⊢ Smooth (fun n => (d n).μc) (fun n => (d n).cY) fun n x => ↑1 / 2 * (hinge a (1, 0) + hinge a (0, 1)) + ∑ k, (∫ (u : ℝ) in 0..↑1, hat S n (↑k) u) / 2 * loss (fun s => (L k n x s).p) (hinge a)
  exact .add (.const _) (.sum _ fun k => (hL k).smooth a ((lim_hat hS (t := 1) (lim_const 1) k).div_const 2))

end

end GT.Plant

end

section -- Mc.DomLe


/-! The Blackwell order on laws of messages. Cities and outputs preserve it. -/

namespace GT.Dom
open MeasureTheory Finset DE Half Function
open Plant (onY_pos es_nonneg es_bare bare_nonneg)
open scoped ENNReal NNReal Plant

noncomputable section

section
variable {X Y : Type} [MeasurableSpace X] [MeasurableSpace Y] {W V : Measure X} {Φ Ψ : X → ℝ} {T : X → Y}

def J (W : Measure X) (Φ : X → ℝ) : ℝ≥0∞ := ∫⁻ x, .ofReal (Φ x) ∂W

theorem J_map {Φ} (hΦ : Measurable Φ) (hT : Measurable T) : J (W.map T) Φ = J W fun x => Φ (T x) :=
  lintegral_map hΦ.ennreal_ofReal hT

theorem mul_J {c : ℝ} (h : 0 ≤ c) : .ofReal c * J W Φ = J W fun x => c * Φ x := by
  simp only [J, ENNReal.ofReal_mul h, lintegral_const_mul' _ _ ENNReal.ofReal_ne_top]

theorem pi_map [IsFiniteMeasure W] (hT : Measurable T) (m) :
    (Measure.pi fun _ : Fin m => W.map T) = (Measure.pi fun _ => W).map fun x i => T (x i) :=
  (Measure.pi_map_pi fun _ => hT.aemeasurable).symm

variable [TopologicalSpace X] [LE X] [Zero X] [TopologicalSpace Y] [LE Y] [Zero Y]

class Cpt (W : Measure X) : Prop where
  fin : IsFiniteMeasure W
  ex : ∃ K, IsCompact K ∧ (∀ x ∈ K, 0 ≤ x) ∧ ∀ᵐ x ∂W, x ∈ K

scoped instance fin_msg (W : Measure Msg) [h : Cpt W] : IsFiniteMeasure W := h.fin

theorem ae_nonneg (W : Measure X) [h : Cpt W] : ∀ᵐ x ∂W, 0 ≤ x := h.ex.elim fun _ h => h.2.2.mono h.2.1

theorem J_mono [Cpt W] (h : ∀ x, 0 ≤ x → Φ x ≤ Ψ x) : J W Φ ≤ J W Ψ :=
  lintegral_mono_ae ((ae_nonneg W).mono fun x hx => ENNReal.ofReal_le_ofReal (h x hx))

theorem J_congr [Cpt W] (h : ∀ x, 0 ≤ x → Φ x = Ψ x) : J W Φ = J W Ψ :=
  lintegral_congr_ae ((ae_nonneg W).mono fun x hx => congrArg _ (h x hx))

theorem J_add [Cpt W] (hΨ : Measurable Ψ) (h : ∀ x, 0 ≤ x → 0 ≤ Φ x) (h' : ∀ x, 0 ≤ x → 0 ≤ Ψ x) :
    J W (fun x => Φ x + Ψ x) = J W Φ + J W Ψ :=
  (lintegral_congr_ae ((ae_nonneg W).mono fun x hx => ENNReal.ofReal_add (h x hx) (h' x hx))).trans
    (lintegral_add_right _ hΨ.ennreal_ofReal)

instance cpt_prod (V : Measure Y) [h : Cpt W] [k : Cpt V] : Cpt (W.prod V) := by
  obtain ⟨_, _, a, b, c⟩ := h
  --> fin✝ : IsFiniteMeasure W;  w✝ : Set X;  a : IsCompact w✝;  b : ∀ x ∈ w✝, 0 ≤ x
  --> c : ∀ᵐ (x : X) ∂W, x ∈ w✝
  obtain ⟨_, _, a', b', c'⟩ := k
  --> a : IsCompact w✝¹;  b : ∀ x ∈ w✝¹, 0 ≤ x;  c : ∀ᵐ (x : X) ∂W, x ∈ w✝¹;  fin✝ : IsFiniteMeasure V
  --> w✝ : Set Y;  a' : IsCompact w✝;  b' : ∀ x ∈ w✝, 0 ≤ x;  c' : ∀ᵐ (x : Y) ∂V, x ∈ w✝
  exact ⟨inferInstance, _, a.prod a', fun _ h => ⟨b _ h.1, b' _ h.2⟩,
    (Measure.quasiMeasurePreserving_fst.ae c).and (Measure.quasiMeasurePreserving_snd.ae c')⟩

instance cpt_pi (m) [h : Cpt W] : Cpt (.pi fun _ : Fin m => W) := by
  obtain ⟨_, _, a, b, c⟩ := h
  --> fin✝ : IsFiniteMeasure W;  w✝ : Set X;  a : IsCompact w✝;  b : ∀ x ∈ w✝, 0 ≤ x
  --> c : ∀ᵐ (x : X) ∂W, x ∈ w✝
  exact ⟨inferInstance, _, isCompact_pi_infinite fun _ => a, fun _ h i => b _ (h i),
    ae_all_iff.2 fun i => (Measure.quasiMeasurePreserving_eval _ i).ae c⟩

instance cpt_add [h : Cpt W] [k : Cpt V] : Cpt (W + V) := by
  obtain ⟨_, _, a, b, c⟩ := h
  --> fin✝ : IsFiniteMeasure W;  w✝ : Set X;  a : IsCompact w✝;  b : ∀ x ∈ w✝, 0 ≤ x
  --> c : ∀ᵐ (x : X) ∂W, x ∈ w✝
  obtain ⟨_, _, a', b', c'⟩ := k
  --> a : IsCompact w✝¹;  b : ∀ x ∈ w✝¹, 0 ≤ x;  c : ∀ᵐ (x : X) ∂W, x ∈ w✝¹;  fin✝ : IsFiniteMeasure V
  --> a' : IsCompact w✝;  b' : ∀ x ∈ w✝, 0 ≤ x;  c' : ∀ᵐ (x : X) ∂V, x ∈ w✝
  exact ⟨inferInstance, _, a.union a', fun x => Or.rec (b x) (b' x),
    ae_add_measure_iff.2 ⟨c.mono fun _ => .inl, c'.mono fun _ => .inr⟩⟩

instance cpt_smul (c) [h : Cpt W] : Cpt (ENNReal.ofReal c • W) := by
  obtain ⟨_, _, a, b, c⟩ := h
  --> fin✝ : IsFiniteMeasure W;  w✝ : Set X;  a : IsCompact w✝;  b : ∀ x ∈ w✝, 0 ≤ x
  --> c : ∀ᵐ (x : X) ∂W, x ∈ w✝  ⊢ Cpt (ENNReal.ofReal c✝ • W)
  exact ⟨W.smul_finite ENNReal.ofReal_ne_top, _, a, b, Measure.ae_smul_measure c _⟩

instance cpt_sum (s) (W : ℕ → Measure X) [h : ∀ k, Cpt (W k)] : Cpt (∑ k ∈ s, W k) :=
  sum_induction _ Cpt (fun _ _ _ _ => cpt_add) ⟨inferInstance, ∅, by simp⟩ fun k _ => h k

theorem Cpt.map [T2Space Y] [OpensMeasurableSpace Y] [h : Cpt W] (hT : Measurable T)
    (H : ∀ x, 0 ≤ x → 0 ≤ T x ∧ ContinuousAt T x) : Cpt (W.map T) := by
  obtain ⟨_, _, a, b, c⟩ := h
  --> fin✝ : IsFiniteMeasure W;  w✝ : Set X;  a : IsCompact w✝;  b : ∀ x ∈ w✝, 0 ≤ x
  --> c : ∀ᵐ (x : X) ∂W, x ∈ w✝
  have := a.image_of_continuousOn fun x h => (H x (b x h)).2.continuousWithinAt
  --> this : IsCompact (T '' w✝)
  exact ⟨inferInstance, _, this, Set.forall_mem_image.2 fun x h => (H x (b x h)).1,
    (ae_map_iff hT.aemeasurable this.measurableSet).2 (c.mono fun _ => Set.mem_image_of_mem T)⟩

theorem Cpt.cont [T2Space Y] [BorelSpace X] [BorelSpace Y] [Cpt W] (hT : Continuous T)
    (H : ∀ x, 0 ≤ x → 0 ≤ T x) : Cpt (W.map T) := .map hT.measurable fun x h => ⟨H x h, hT.continuousAt⟩

theorem int [T2Space X] [BorelSpace X] (W : Measure X) [h : Cpt W] (hΦ : ∀ x, 0 ≤ x → ContinuousAt Φ x) : Integrable Φ W := by
  obtain ⟨_, _, a, b, c⟩ := h
  --> fin✝ : IsFiniteMeasure W;  w✝ : Set X;  a : IsCompact w✝;  b : ∀ x ∈ w✝, 0 ≤ x
  --> c : ∀ᵐ (x : X) ∂W, x ∈ w✝
  rw [← Measure.restrict_eq_self_of_ae_mem c]
  --> ⊢ Integrable Φ (W.restrict w✝)
  exact ContinuousOn.integrableOn_compact a fun x h => (hΦ x (b x h)).continuousWithinAt

end

variable {M : Model} {W V Z Z' : Measure Msg} {Φ : Msg → ℝ} {k : Bool} {m : ℕ} {δ : ℝ}

theorem nonneg_mk {y p q : ℝ} : 0 ≤ (y, p, q) ↔ 0 ≤ y ∧ 0 ≤ p ∧ 0 ≤ q := .rfl

structure Lin (Φ : Msg → ℝ) : Prop where
  meas : Measurable Φ
  nonneg : ∀ x, 0 ≤ x → 0 ≤ Φ x
  eq : ∀ x, Φ x = x.2.1 * Φ (x.1, 1, 0) + x.2.2 * Φ (x.1, 0, 1)
  zero : Φ (0, 0, 1) = 0

theorem Lin.comp (h : Lin Φ) {T : Msg → Msg} (hT : Measurable T) (h0 : ∀ x, 0 ≤ x → 0 ≤ T x)
    (e : (T (0, 0, 1)).2 = 0 ∧ ∀ x, T x = ((T (x.1, 1, 0)).1, x.2.1 • (T (x.1, 1, 0)).2 + x.2.2 • (T (x.1, 0, 1)).2)) :
    Lin fun x => Φ (T x) := by
  refine ⟨h.meas.comp hT, fun x hx => h.nonneg _ (h0 x hx), fun x => ?_, by rw [h.eq, e.1]; /-> ⊢ 0.1 * Φ ((T (0, 0, 1)).1, 1, 0) + 0.2 * Φ ((T (0, 0, 1)).1, 0, 1) = 0 -/ simp⟩
  --> x : Msg  ⊢ Φ (T x) = x.2.1 * Φ (T (x.1, 1, 0)) + x.2.2 * Φ (T (x.1, 0, 1))
  rw [h.eq (T x), h.eq (T _), h.eq (T (_, 0, 1)), e.2 x, congr($(e.2 (x.1, 0, 1)).1)]
  dsimp
  --> ⊢ (x.2.1 * (T (x.1, 1, 0)).2.1 + x.2.2 * (T (x.1, 0, 1)).2.1) * Φ ((T (x.1, 1, 0)).1, 1, 0) + (x.2.1 * (T (x.1, 1, 0)).2.2 + x.2.2 * (T (x.1, 0, 1)).2.2) * Φ ((T (x.1, 1, 0)).1, 0, 1) = x.2.1 * ((T (x.1, 1, 0)).2.1 * Φ ((T (x.1, 1, 0)).1, 1, 0) + (T (x.1, 1, 0)).2.2 * Φ ((T (x.1, 1, 0)).1, 0, 1)) + x.2.2 * ((T (x.1, 0, 1)).2.1 * Φ ((T (x.1, 1, 0)).1, 1, 0) + (T (x.1, 0, 1)).2.2 * Φ ((T (x.1, 1, 0)).1, 0, 1))
  ring

/-- `Le false` compares the linear tests, and `Le true` says that `W` is more informative. -/
def Le (k : Bool) (W V : Measure Msg) : Prop := ∀ Φ : Bool → _, (∀ b, Lin (Φ b)) →
  J W (fun x => min (Φ false x) (Φ k x)) ≤ J V fun x => min (Φ false x) (Φ k x)

theorem le_false : Le false W V ↔ ∀ Φ, Lin Φ → J W Φ ≤ J V Φ := by
  simp only [Le, min_self]
  --> ⊢ (∀ (Φ : Bool → Msg → ℝ), (∀ (b : Bool), Lin (Φ b)) → (J W fun x => Φ false x) ≤ J V fun x => Φ false x) ↔ …
  exact ⟨fun h Φ hΦ => h (fun _ => Φ) fun _ => hΦ, fun h _ hΦ => h _ (hΦ _)⟩

theorem Le.rfl : Le k W W := fun _ _ => le_rfl

theorem Le.trans (h : Le k W V) (h' : Le k V Z) : Le k W Z := fun Φ H => (h Φ H).trans (h' Φ H)

structure Kink where
  (a b : ℝ → ℝ≥0)
  ma : Measurable a
  mb : Measurable b
  zero : b 0 = 0

def Kink.f (K : Kink) (x : Msg) : ℝ := min (K.a x.1 * x.2.1) (K.b x.1 * x.2.2)

@[fun_prop] theorem Kink.meas (K : Kink) : Measurable K.f := by
  have := K.ma
  --> this : Measurable K.a
  have := K.mb
  --> this : Measurable K.b
  unfold f
  --> ⊢ Measurable fun x => min (↑(K.a x.1) * x.2.1) (↑(K.b x.1) * x.2.2)
  fun_prop

theorem Kink.nonneg (K : Kink) (x) (h : 0 ≤ x) : 0 ≤ K.f x :=
  le_min (mul_nonneg (K.a _).2 h.2.1) (mul_nonneg (K.b _).2 h.2.2)

theorem min_split (a b c d : ℝ) {p q : ℝ} (hp : 0 ≤ p) (hq : 0 ≤ q) : min (p * a + q * b) (p * c + q * d) =
    p * min a c + q * min b d + min (max (a - c) 0 * p) (max (d - b) 0 * q) + min (max (c - a) 0 * p) (max (b - d) 0 * q) := by
  simp only [mul_min_of_nonneg, hp, hq, mul_comm _ p, mul_comm _ q,
    mul_max_of_nonneg, mul_zero, mul_sub]
  --> ⊢ min (p * a + q * b) (p * c + q * d) = min (p * a) (p * c) + min (q * b) (q * d) + min (max (p * a - p * c) 0) (max (q * d - q * b) 0) + min (max (p * c - p * a) 0) (max (q * b - q * d) 0)
  generalize p * a = a, q * b = b, p * c = c, q * d = d
  --> ⊢ min (a + b) (c + d) = min a c + min b d + min (max (a - c) 0) (max (d - b) 0) + min (max (c - a) 0) (max (b - d) 0)
  grind

/-- The weight of a city that has `a` further roads. -/
def E (δ : ℝ) (a : ℕ) (x : Fin m → Msg) : ℝ := Plant.es' a 2 x + δ * Plant.es' a 1 x + δ ^ 2 * Plant.es' a 0 x

theorem E_succ (j : Fin (m + 1)) (a x) : E δ a x =
    (x j).2.1 * E δ a (fun i => x (j.succAbove i)) + (x j).1 * (x j).2.2 * E δ (a + 1) fun i => x (j.succAbove i) := by
  have h := Plant.omits_succAbove j
  --> h : Plant.Omits j j.succAbove
  simp only [E, Plant.es'_eq, h.sum_ins, h.sum, h.prod, h.ins_self, h.ins_apply, mul_left_comm (Plant.ind ..), ← mul_sum,
    Fintype.sum_bool, ← add_assoc, Bool.toNat_true, Bool.toNat_false, add_zero]
  simp only [Plant.pw, lik, if_true, if_neg Bool.false_ne_true]
  ring

theorem E_nonneg (hδ : 0 < δ) {x : Fin m → Msg} (h : 0 ≤ x) (a) : 0 ≤ E δ a x := by
  have this (k) : 0 ≤ Plant.es' a k x := ite_nonneg (es_nonneg h _) le_rfl
  rw [E]
  --> ⊢ 0 ≤ Plant.es' a 2 x + δ * Plant.es' a 1 x + δ ^ 2 * Plant.es' a 0 x
  linear_combination this 2 + δ * this 1 + δ ^ 2 * this 0

theorem city_eq (x : Fin m → Msg) : city δ x = (onY δ (Prod.fst ∘ x), E δ 2 x, E δ 0 x / onY δ (Prod.fst ∘ x)) := by
  simp [city, E, Plant.es', onW, comp_def]

theorem emit_eq (x : Fin m → Msg) (z) : emit δ x z = let S := univ.sum (Prod.fst ∘ x) + δ; let Y := onY δ (Prod.fst ∘ x) + z.1
    (S / Y, (E δ 0 x * z.2.1 + E δ 2 x * (z.1 * z.2.2)) / Y, E δ 1 x * z.2.1 / S) := by
  simp [emit, E, Plant.es', onW, comp_def]

@[scoped fun_prop] theorem meas_city : Measurable (city (m := m) δ) := by unfold city; /-> ⊢ Measurable fun x => (onY δ fun i => (x i).1, es 0 x, onW δ x / onY δ fun i => (x i).1) -/ fun_prop

@[scoped fun_prop] theorem meas_emit : Measurable fun x : (Fin m → Msg) × Msg => emit δ x.1 x.2 := by unfold emit; /-> ⊢ Measurable fun x => ((∑ i, (x.1 i).1 + δ) / ((onY δ fun i => (x.1 i).1) + x.2.1), (onW δ x.1 * x.2.2.1 + es 0 x.1 * (x.2.1 * x.2.2.2)) / ((onY δ fun i => (x.1 i).1) + x.2.1), (es 1 x.1 + δ * es 0 x.1) * x.2.2.1 / (∑ i, (x.1 i).1 + δ)) -/ fun_prop

variable (M) in
def cityLaw (W : Measure Msg) : Measure Msg := (Measure.pi fun _ : Fin (M.D + 2) => W).map (city M.δ)

variable (M) in
def outLaw (W Z : Measure Msg) : Measure Msg :=
  ((Measure.pi fun _ : Fin (M.D + 1) => W).prod Z).map fun x => emit M.δ x.1 x.2

/-- The half of a pin that says "off". -/
def pinned (b : Prop) [Decidable b] (Z : Measure Msg) : Measure Msg := Z.map (· * (1, 1, if b then 0 else 1))

theorem pinned_neg {b : Prop} [Decidable b] (h : ¬ b) : pinned b Z = Z := by
  simp [pinned, h, Prod.mul_def]

variable [Cpt W] [Cpt V] [Cpt Z] [Cpt Z']

instance cpt_pinned (b) [Decidable b] : Cpt (pinned b Z) :=
  .cont (by fun_prop) fun _ h => mul_nonneg h (by split <;> simp [nonneg_mk])

theorem Le.kinks (h : Le false W V) (H : ∀ K : Kink, J W K.f ≤ J V K.f) : Le true W V := by
  intro Φ hΦ
  --> Φ : Bool → Msg → ℝ;  hΦ : ∀ (b : Bool), Lin (Φ b)
  --> ⊢ (J W fun x => min (Φ false x) (Φ true x)) ≤ J V fun x => min (Φ false x) (Φ true x)
  have hm (b) := (hΦ b).meas
  --> hm : ∀ (b : Bool), Measurable (Φ b)
  let K (b c) : Kink := ⟨fun y => (Φ b (y, 1, 0) - Φ c (y, 1, 0)).toNNReal, fun y => (Φ c (y, 0, 1) - Φ b (y, 0, 1)).toNNReal,
    by fun_prop, by fun_prop, by simp [(hΦ _).zero]⟩
  let Ψ (x) := min (Φ false x) (Φ true x)
  have l : Lin fun x => x.2.1 * Ψ (x.1, 1, 0) + x.2.2 * Ψ (x.1, 0, 1) := by
    refine ⟨by fun_prop, fun x h => add_nonneg (mul_nonneg h.2.1 ?_) (mul_nonneg h.2.2 ?_), by simp, by simp [Ψ, (hΦ _).zero]⟩ <;>
      simp [Ψ, (hΦ _).nonneg, nonneg_mk, show 0 ≤ x.1 from h.1]
  have e (W : Measure Msg) [Cpt W] := J_congr (W := W) (Φ := Ψ) fun x h => show _ = x.2.1 * Ψ (x.1, 1, 0) + x.2.2 * Ψ (x.1, 0, 1) +
    (K false true).f x + (K true false).f x from
    (congrArg₂ min ((hΦ _).eq x) ((hΦ _).eq x)).trans (by exact min_split _ _ _ _ h.2.1 h.2.2)
  --> e : ∀ (W : Measure Msg) [Cpt W], J W Ψ = J W fun x => x.2.1 * Ψ (x.1, 1, 0) + x.2.2 * Ψ (x.1, 0, 1) + (K false true).f x + (K true false).f x
  simp only [Ψ] at e l
  --> l : Lin fun x => x.2.1 * min (Φ false (x.1, 1, 0)) (Φ true (x.1, 1, 0)) + x.2.2 * min (Φ false (x.1, 0, 1)) (Φ true (x.1, 0, 1))
  --> e : ∀ (W : Measure Msg) [Cpt W], (J W fun x => min (Φ false x) (Φ true x)) = J W fun x => x.2.1 * min (Φ false (x.1, 1, 0)) (Φ true (x.1, 1, 0)) + x.2.2 * min (Φ false (x.1, 0, 1)) (Φ true (x.1, 0, 1)) + (K false true).f x + (K true false).f x
  simp only [e, J_add (Kink.meas _) l.nonneg (Kink.nonneg _),
    J_add (Kink.meas _) (fun x h => add_nonneg (l.nonneg x h) ((K false true).nonneg x h)) (Kink.nonneg _)]
  --> ⊢ (J W fun x => x.2.1 * min (Φ false (x.1, 1, 0)) (Φ true (x.1, 1, 0)) + x.2.2 * min (Φ false (x.1, 0, 1)) (Φ true (x.1, 0, 1))) + J W (K false true).f + J W (K true false).f ≤ (J V fun x => x.2.1 * min (Φ false (x.1, 1, 0)) (Φ true (x.1, 1, 0)) + x.2.2 * min (Φ false (x.1, 0, 1)) (Φ true (x.1, 0, 1))) + J V (K false true).f + J V (K true false).f
  grw [H, H, le_false.1 h _ l]

theorem Le.pin (h : Le false W V) {b : Prop} [Decidable b] (hb : b) : Le k (pinned b W) V := by
  intro Φ hΦ
  --> Φ : Bool → Msg → ℝ;  hΦ : ∀ (b : Bool), Lin (Φ b)
  --> ⊢ (J (pinned b W) fun x => min (Φ false x) (Φ k x)) ≤ J V fun x => min (Φ false x) (Φ k x)
  have hm (b) := (hΦ b).meas
  --> hm : ∀ (b : Bool), Measurable (Φ b)
  have h0 (b) {x : Msg} (h : 0 ≤ x) : 0 ≤ Φ b (x.1, 1, 0) ∧ 0 ≤ Φ b (x.1, 0, 1) := by
    simp [(hΦ _).nonneg, nonneg_mk, show 0 ≤ x.1 from h.1]
  rw [pinned, J_map (by fun_prop) (by fun_prop), if_pos hb]
  --> ⊢ (J W fun x => min (Φ false (x * (1, 1, 0))) (Φ k (x * (1, 1, 0)))) ≤ J V fun x => min (Φ false x) (Φ k x)
  refine le_trans (J_mono fun x hx => ?_) ((le_false.1 h (fun x => x.2.1 * min (Φ false (x.1, 1, 0)) (Φ k (x.1, 1, 0)))
    ⟨by fun_prop, fun x h => mul_nonneg h.2.1 (le_min (h0 _ h).1 (h0 _ h).1), by simp, by simp⟩).trans (J_mono fun x hx => ?_))
  --> x : Msg;  hx : 0 ≤ x
  --> ⊢ min (Φ false (x * (1, 1, 0))) (Φ k (x * (1, 1, 0))) ≤ x.2.1 * min (Φ false (x.1, 1, 0)) (Φ k (x.1, 1, 0))
  all_goals simp only [mul_min_of_nonneg _ _ hx.2.1, (hΦ _).eq x, (hΦ _).eq (x * _)]
  --> ⊢ min ((x * (1, 1, 0)).2.1 * Φ false ((x * (1, 1, 0)).1, 1, 0) + (x * (1, 1, 0)).2.2 * Φ false ((x * (1, 1, 0)).1, 0, 1)) ((x * (1, 1, 0)).2.1 * Φ k ((x * (1, 1, 0)).1, 1, 0) + (x * (1, 1, 0)).2.2 * Φ k ((x * (1, 1, 0)).1, 0, 1)) ≤ min (x.2.1 * Φ false (x.1, 1, 0)) (x.2.1 * Φ k (x.1, 1, 0))
  · simp
  --> ⊢ min (x.2.1 * Φ false (x.1, 1, 0)) (x.2.1 * Φ k (x.1, 1, 0)) ≤ min (x.2.1 * Φ false (x.1, 1, 0) + x.2.2 * Φ false (x.1, 0, 1)) (x.2.1 * Φ k (x.1, 1, 0) + x.2.2 * Φ k (x.1, 0, 1))
  gcongr <;> exact le_add_of_nonneg_right (mul_nonneg hx.2.2 (h0 _ hx).2)

theorem pi_le (F : (Fin m → Msg) → ℝ) (hF : Measurable F)
    (h : ∀ x, 0 ≤ x → ∀ i, J W (F <| update x i ·) ≤ J V (F <| update x i ·)) :
    J (.pi fun _ => W) F ≤ J (.pi fun _ => V) F := by
  induction m with
  --> F : (Fin 0 → Msg) → ℝ;  h : ∀ (x : Fin 0 → Msg), 0 ≤ x → ∀ (i : Fin 0), …
  | zero => rw [Subsingleton.elim (fun _ => W) fun _ => V]
  | succ m ih =>
    --> ih : ∀ (F : (Fin m → Msg) → ℝ), Measurable F → (∀ (x : Fin m → Msg), 0 ≤ x → ∀ (i : Fin m), (J W fun x_1 => F (update x i x_1)) ≤ J V fun x_1 => F (update x i x_1)) → J (Measure.pi fun x => W) F ≤ J (Measure.pi fun x => V) F
    --> F : (Fin (m + 1) → Msg) → ℝ;  h : ∀ (x : Fin (m + 1) → Msg), 0 ≤ x → ∀ (i : Fin (m + 1)), …
    have hm : Measurable fun x : Msg × (Fin m → Msg) => F (Fin.cons x.1 x.2) := hF.comp (Continuous.measurable (by fun_prop))
    have e (W) [Cpt W] : J (.pi fun _ => W) F = ∫⁻ x, .ofReal (F (Fin.cons x.1 x.2)) ∂W.prod (.pi fun _ => W) := by
      rw [J, ← (measurePreserving_piFinSuccAbove (fun _ => W) 0).symm.lintegral_comp hF.ennreal_ofReal]
      --> ⊢ ∫⁻ (a : Msg × (Fin m → Msg)), ENNReal.ofReal (F ((MeasurableEquiv.piFinSuccAbove (fun x => Msg) 0).symm a)) ∂W.prod (Measure.pi fun j => W) = …
      simp [Fin.consEquiv]
    --> e : ∀ (W : Measure Msg) [Cpt W], J (Measure.pi fun x => W) F = ∫⁻ (x : Msg × (Fin m → Msg)), ENNReal.ofReal (F (Fin.cons x.1 x.2)) ∂W.prod (Measure.pi fun x => W)
    rw [e, e, lintegral_prod _ hm.ennreal_ofReal.aemeasurable, lintegral_prod_symm' _ hm.ennreal_ofReal]
    --> ⊢ ∫⁻ (x : Msg), ∫⁻ (y : Fin m → Msg), ENNReal.ofReal (F (Fin.cons (x, y).1 (x, y).2)) ∂Measure.pi fun x => W ∂W ≤ ∫⁻ (y : Fin m → Msg), ∫⁻ (x : Msg), ENNReal.ofReal (F (Fin.cons (x, y).1 (x, y).2)) ∂V ∂Measure.pi fun x => V
    refine (lintegral_mono_ae ((ae_nonneg W).mono fun z hz => ?_)).trans
      ((lintegral_lintegral_swap (f := fun z x => .ofReal (F (Fin.cons z x))) hm.ennreal_ofReal.aemeasurable).trans_le
      (lintegral_mono_ae ((ae_nonneg _).mono fun x hx => ?_)))
    --> z : Msg;  hz : 0 ≤ z
    --> ⊢ (∫⁻ (y : Fin m → Msg), ENNReal.ofReal (F (Fin.cons (z, y).1 (z, y).2)) ∂Measure.pi fun x => W) ≤ ∫⁻ (y : Fin m → Msg), ENNReal.ofReal (F (Fin.cons z y)) ∂Measure.pi fun x => V
    · refine ih _ (hm.comp measurable_prodMk_left) fun x hx i => ?_
      --> x : Fin m → Msg;  hx : 0 ≤ x;  i : Fin m
      --> ⊢ (J W fun x_1 => F (Fin.cons (z, update x i x_1).1 (z, update x i x_1).2)) ≤ J V fun x_1 => F (Fin.cons (z, update x i x_1).1 (z, update x i x_1).2)
      simpa only [Fin.cons_update] using h (Fin.cons z x) (Fin.le_cons.2 ⟨hz, hx⟩) i.succ
    --> x : Fin m → Msg;  hx : 0 ≤ x
    --> ⊢ ∫⁻ (x_1 : Msg), ENNReal.ofReal (F (Fin.cons x_1 x)) ∂W ≤ ∫⁻ (x_1 : Msg), ENNReal.ofReal (F (Fin.cons (x_1, x).1 (x_1, x).2)) ∂V
    simpa only [Fin.update_cons_zero, J] using h (Fin.cons 0 x) (Fin.le_cons.2 ⟨le_rfl, hx⟩) 0

theorem Le.pi (h : Le k W V) {Φ : Bool → _} (hΦ : ∀ b, Lin (Φ b)) {T : (Fin m → Msg) → Msg} (hT : Measurable T)
    (h0 : ∀ x, 0 ≤ x → 0 ≤ T x) (e : ∀ x i, let T z := T (update x i z)
      (T (0, 0, 1)).2 = 0 ∧ ∀ x, T x = ((T (x.1, 1, 0)).1, x.2.1 • (T (x.1, 1, 0)).2 + x.2.2 • (T (x.1, 0, 1)).2)) :
    J (.pi fun _ => W) (fun x => min (Φ false (T x)) (Φ k (T x))) ≤ J (.pi fun _ => V) fun x => min (Φ false (T x)) (Φ k (T x)) :=
  pi_le _ (((hΦ _).meas.min (hΦ _).meas).comp hT) fun x hx i => h _ fun b => (hΦ b).comp (hT.comp (measurable_update x))
    (fun _ hz => h0 _ (le_update_iff.2 ⟨hz, fun j _ => hx j⟩)) (e x i)

theorem J_out (h : Measurable Φ) : J (outLaw M W Z) Φ = ∫⁻ z, J (.pi fun _ : Fin (M.D + 1) => W) (Φ <| emit M.δ · z) ∂Z :=
  (J_map h meas_emit).trans (lintegral_prod_symm' _ (h.comp meas_emit).ennreal_ofReal)

variable [hM : Fact M.Valid]

instance cpt_city : Cpt (cityLaw M W) := .map meas_city (Plant.nice_city hM.1.δ_pos)

instance cpt_out : Cpt (outLaw M W Z) := .map meas_emit (Plant.nice_emit hM.1.δ_pos)

theorem Le.city (h : Le k W V) : Le k (cityLaw M W) (cityLaw M V) := fun Φ hΦ => by
  --> ⊢ (J (cityLaw M W) fun x => min (Φ false x) (Φ k x)) ≤ J (cityLaw M V) fun x => min (Φ false x) (Φ k x)
  simp only [cityLaw, J_map ((hΦ _).meas.min (hΦ _).meas) meas_city]
  --> ⊢ (J (Measure.pi fun x => W) fun x => min (Φ false (Half.city M.δ x)) (Φ k (Half.city M.δ x))) ≤ J (Measure.pi fun x => V) fun x => min (Φ false (Half.city M.δ x)) (Φ k (Half.city M.δ x))
  refine h.pi hΦ meas_city (Plant.nice_city hM.1.δ_pos · · |>.1) fun x i => ?_
  --> x : Fin (M.D + 2) → Msg;  i : Fin (M.D + 2)
  --> ⊢ have T := fun z => Half.city M.δ (update x i z); (T (0, 0, 1)).2 = 0 ∧ ∀ (x : Msg), T x = ((T (x.1, 1, 0)).1, x.2.1 • (T (x.1, 1, 0)).2 + x.2.2 • (T (x.1, 0, 1)).2)
  simp [city_eq, comp_update, E_succ i]
  intros
  --> a✝¹ a✝ b✝ : ℝ  ⊢ (long)
  and_intros <;> ring

theorem Le.out (h : Le k W V) (h' : Le k Z Z') : Le k (outLaw M W Z) (outLaw M V Z') := fun Φ hΦ => by
  --> ⊢ (J (outLaw M W Z) fun x => min (Φ false x) (Φ k x)) ≤ J (outLaw M V Z') fun x => min (Φ false x) (Φ k x)
  have hm := (hΦ false).meas.min (hΦ k).meas
  --> hm : Measurable fun a => min (Φ false a) (Φ k a)
  have h0 {x : Fin (M.D + 1) → _} {z} (hx hz) := (Plant.nice_emit hM.1.δ_pos (x, z) ⟨hx, hz⟩).1
  --> h0 : ∀ {x : Fin (M.D + 1) → Msg} {z : Msg}, 0.1 ≤ (x, z).1 → 0.2 ≤ (x, z).2 → 0 ≤ emit M.δ (x, z).1 (x, z).2
  have := (hm.comp (meas_emit (m := M.D + 1) (δ := M.δ))).ennreal_ofReal
  --> this : Measurable fun x => ENNReal.ofReal (((fun a => min (Φ false a) (Φ k a)) ∘ fun x => emit M.δ x.1 x.2) x)
  simp only [outLaw, J_map hm meas_emit]
  --> ⊢ (J ((Measure.pi fun x => W).prod Z) fun x => min (Φ false (emit M.δ x.1 x.2)) (Φ k (emit M.δ x.1 x.2))) ≤ J ((Measure.pi fun x => V).prod Z') fun x => min (Φ false (emit M.δ x.1 x.2)) (Φ k (emit M.δ x.1 x.2))
  refine ((lintegral_prod_symm' _ this).trans_le ((lintegral_mono_ae ((ae_nonneg Z).mono fun z hz => ?_)).trans
    (lintegral_prod_symm' (μ := .pi fun _ => V) _ this).ge)).trans ((lintegral_prod _ this.aemeasurable).trans_le
    ((lintegral_mono_ae ((ae_nonneg _).mono fun x hx => ?_)).trans (lintegral_prod _ this.aemeasurable).ge))
  --> z : Msg;  hz : 0 ≤ z
  --> ⊢ (∫⁻ (x : Fin (M.D + 1) → Msg), ENNReal.ofReal (((fun a => min (Φ false a) (Φ k a)) ∘ fun x => emit M.δ x.1 x.2) (x, z)) ∂Measure.pi fun x => W) ≤ ∫⁻ (x : Fin (M.D + 1) → Msg), ENNReal.ofReal (((fun a => min (Φ false a) (Φ k a)) ∘ fun x => emit M.δ x.1 x.2) (x, z)) ∂Measure.pi fun x => V
  · refine h.pi hΦ (T := (emit M.δ · z)) (by fun_prop) (fun _ hx => h0 hx hz) fun x i => ?_
    --> x : Fin (M.D + 1) → Msg;  i : Fin (M.D + 1)
    --> ⊢ have T := fun z_1 => emit M.δ (update x i z_1) z; (T (0, 0, 1)).2 = 0 ∧ ∀ (x : Msg), T x = ((T (x.1, 1, 0)).1, x.2.1 • (T (x.1, 1, 0)).2 + x.2.2 • (T (x.1, 0, 1)).2)
    simp only [emit_eq, comp_update, E_succ i]
    simp
    intros
    --> a✝¹ a✝ b✝ : ℝ  ⊢ (long)
    and_intros <;> ring
  --> x : Fin (M.D + 1) → Msg;  hx : 0 ≤ x
  --> ⊢ ∫⁻ (y : Msg), ENNReal.ofReal (((fun a => min (Φ false a) (Φ k a)) ∘ fun x => emit M.δ x.1 x.2) (x, y)) ∂Z ≤ ∫⁻ (y : Msg), ENNReal.ofReal (((fun a => min (Φ false a) (Φ k a)) ∘ fun x => emit M.δ x.1 x.2) (x, y)) ∂Z'
  refine h' _ fun b => (hΦ b).comp (T := emit M.δ x) (by fun_prop) (fun _ => h0 hx) ?_
  --> b : Bool
  --> ⊢ (emit M.δ x (0, 0, 1)).2 = 0 ∧ ∀ (x_1 : Msg), emit M.δ x x_1 = ((emit M.δ x (x_1.1, 1, 0)).1, x_1.2.1 • (emit M.δ x (x_1.1, 1, 0)).2 + x_1.2.2 • (emit M.δ x (x_1.1, 0, 1)).2)
  simp [emit]
  --> ⊢ ∀ (a a_1 b : ℝ), (onW M.δ x * a_1 + es 0 x * (a * b)) / ((onY M.δ fun i => (x i).1) + a) = a_1 * (onW M.δ x / ((onY M.δ fun i => (x i).1) + a)) + b * (es 0 x * a / ((onY M.δ fun i => (x i).1) + a)) ∧ (es 1 x + M.δ * es 0 x) * a_1 / (∑ i, (x i).1 + M.δ) = a_1 * ((es 1 x + M.δ * es 0 x) / (∑ i, (x i).1 + M.δ))
  intros
  --> a✝¹ a✝ b✝ : ℝ
  --> ⊢ (onW M.δ x * a✝ + es 0 x * (a✝¹ * b✝)) / ((onY M.δ fun i => (x i).1) + a✝¹) = a✝ * (onW M.δ x / ((onY M.δ fun i => (x i).1) + a✝¹)) + b✝ * (es 0 x * a✝¹ / ((onY M.δ fun i => (x i).1) + a✝¹)) ∧ (es 1 x + M.δ * es 0 x) * a✝ / (∑ i, (x i).1 + M.δ) = a✝ * …
  and_intros <;> ring

end

end GT.Dom

end

section -- Half.Grid


/-! There are arbitrarily fine `Disc`s. Inputs are rounded down to `exp (h ℤ)`, and a road multiplies
them by a smooth noise of `J` steps. -/

namespace GT.Plant
open Finset Filter Topology MeasureTheory DE Real

noncomputable section

variable {M : Model} {α X : Type} [Fintype α]

def tent (J : ℕ) (m : ℤ) : ℝ := max (J - |(m : ℝ)|) 0

abbrev Steps (J : ℕ) := Set.Icc (-J : ℤ) J

theorem le_sum_tent (J : ℕ) : J ^ 3 / 3 ≤ ∑ m : Steps J, tent J m ^ 2 := by
  trans ∑ k : Fin (J + 1), (k : ℝ) ^ 2
  --> ⊢ ↑J ^ 3 / 3 ≤ ∑ k, ↑↑k ^ 2
  · induction J with
    --> ⊢ ↑0 ^ 3 / 3 ≤ ∑ k, ↑↑k ^ 2
    | zero => simp
    | succ J ih =>
      --> ih : ↑J ^ 3 / 3 ≤ ∑ k, ↑↑k ^ 2  ⊢ ↑(J + 1) ^ 3 / 3 ≤ ∑ k, ↑↑k ^ 2
      rw [Fin.sum_univ_castSucc]
      --> ⊢ ↑(J + 1) ^ 3 / 3 ≤ ∑ i, ↑↑i.castSucc ^ 2 + ↑↑(Fin.last (J + 1)) ^ 2
      simp only [Fin.val_castSucc, Fin.val_last, Nat.cast_succ]
      --> ⊢ (↑J + 1) ^ 3 / 3 ≤ ∑ x, ↑↑x ^ 2 + (↑J + 1) ^ 2
      linear_combination ih + J.cast_nonneg (α := ℝ)
  --> ⊢ ∑ k, ↑↑k ^ 2 ≤ ∑ m, tent J ↑m ^ 2
  refine le_trans ?_ (sum_le_univ_sum_of_nonneg (s := univ.image fun k : Fin (J + 1) =>
    ⟨k - J, by omega, by omega⟩) fun _ => sq_nonneg _)
  --> ⊢ ∑ k, ↑↑k ^ 2 ≤ ∑ x ∈ image (fun k => ⟨↑↑k - ↑J, ⋯⟩) univ, tent J ↑x ^ 2
  rw [sum_image fun _ _ _ _ h => Fin.ext (by simpa using congrArg Subtype.val h)]
  --> ⊢ ∑ k, ↑↑k ^ 2 ≤ ∑ x, tent J ↑⟨↑↑x - ↑J, ⋯⟩ ^ 2
  simp [tent, abs_of_nonpos, Fin.is_le]

def noise {J : ℕ} (hJ : 0 < J) : Dst (Steps J) :=
  .norm (fun m => tent J m ^ 2) (fun _ => sq_nonneg _) (lt_of_lt_of_le (by positivity) (le_sum_tent J))

theorem hel_noise {J : ℕ} (hJ : 0 < J) (φ : ℤ → α) (j j' : ℤ) :
    ((noise hJ).map fun n => φ (j + n)).hel ((noise hJ).map fun n => φ (j' + n)) ≤
      9 * ((j - j') / J) ^ 2 := by
  let s := Icc (j - J) (j + J) ∪ Icc (j' - J) (j' + J)
  have hs : #s ≤ 6 * J := (card_union_le ..).trans (by simp only [Int.card_Icc]; /-> ⊢ (j + ↑J + 1 - (j - ↑J)).toNat + (j' + ↑J + 1 - (j' - ↑J)).toNat ≤ 6 * J -/ omega)
  have this (a : ℤ) (h : Icc (a - J) (a + J) ⊆ s) : ∃ P : Dst s,
      (∀ m, P.p m = tent J (m - a) ^ 2 / ∑ m : Steps J, tent J m ^ 2) ∧
      (noise hJ).map (fun n => φ (a + n)) = P.map (φ ·) := by
    have h1 (n : Steps J) : a + n ∈ s := h (by grind)
    refine ⟨(noise hJ).map fun n => ⟨_, h1 n⟩, fun m => ?_, Dst.ext_E (by simp)⟩
    --> m : ↥s  ⊢ ((noise hJ).map fun n => ⟨a + ↑n, ⋯⟩).p m = tent J (↑m - a) ^ 2 / ∑ m, tent J ↑m ^ 2
    by_cases hm : m - a ∈ Steps J
    --> hm : ↑m - a ∈ Steps J
    · rw [Dst.map, Dst.bind_p, Dst.E, Fintype.sum_eq_single (⟨_, hm⟩ : Steps J)]
      --> ⊢ (noise hJ).p ⟨↑m - a, hm⟩ * (Dst.pure ⟨a + ↑⟨↑m - a, hm⟩, ⋯⟩).p m = tent J (↑m - a) ^ 2 / ∑ m, tent J ↑m ^ 2
      exacts [by simp [noise, Dst.norm, Dst.pure, delta],
        fun n hn => mul_eq_zero_of_right _ (if_neg (by rintro rfl; /-> n : { x // x ∈ Steps J };  hm : ↑⟨a + ↑n, ⋯⟩ - a ∈ Steps J;  hn : n ≠ ⟨↑⟨a + ↑n, ⋯⟩ - a, hm⟩  ⊢ False -/ simp at hn))]
    --> hm : ↑m - a ∉ Steps J
    rw [(Dst.map_eq_zero ..).resolve_right (by rintro ⟨n, rfl⟩; simp [-Set.mem_Icc] at hm), tent,
      max_eq_right (sub_nonpos.2 (mod_cast (not_le.1 (mt abs_le.1 hm)).le))]
    --> ⊢ 0 = 0 ^ 2 / ∑ m, tent J ↑m ^ 2
    simp
  obtain ⟨P, hP, e⟩ := this j subset_union_left
  --> P : Dst ↥s;  hP : ∀ (m : ↥s), P.p m = tent J (↑m - j) ^ 2 / ∑ m, tent J ↑m ^ 2
  --> e : ((noise hJ).map fun n => φ (j + ↑n)) = P.map fun x => φ ↑x
  obtain ⟨P', hP', e'⟩ := this j' subset_union_right
  --> P' : Dst ↥s;  hP' : ∀ (m : ↥s), P'.p m = tent J (↑m - j') ^ 2 / ∑ m, tent J ↑m ^ 2
  --> e' : ((noise hJ).map fun n => φ (j' + ↑n)) = P'.map fun x => φ ↑x
  rw [e, e']
  --> ⊢ (P.map fun x => φ ↑x).hel (P'.map fun x => φ ↑x) ≤ 9 * ((↑j - ↑j') / ↑J) ^ 2
  refine (Dst.hel_bind ..).trans ?_
  --> ⊢ (P.sig fun a => Dst.pure ((fun x => φ ↑x) a)).hel (P'.sig fun a => Dst.pure ((fun x => φ ↑x) a)) ≤ 9 * ((↑j - ↑j') / ↑J) ^ 2
  simp only [Dst.hel_sig, Dst.hel_self, mul_zero, sum_const_zero, add_zero]
  --> ⊢ P.hel P' ≤ 9 * ((↑j - ↑j') / ↑J) ^ 2
  rw [← mul_le_mul_iff_right₀ two_pos, Dst.two_hel]
  --> ⊢ ∑ a, (√(P.p a) - √(P'.p a)) ^ 2 ≤ 2 * (9 * ((↑j - ↑j') / ↑J) ^ 2)
  refine (sum_le_card_nsmul _ _ ((j - j') ^ 2 / (J ^ 3 / 3) : ℝ) fun m _ => ?_).trans ?_
  --> m : ↥s;  x✝ : m ∈ univ  ⊢ (√(P.p m) - √(P'.p m)) ^ 2 ≤ (↑j - ↑j') ^ 2 / (↑J ^ 3 / 3)
  · simp only [hP, hP', sqrt_div (sq_nonneg _), sqrt_sq_eq_abs, ← sub_div, div_pow]
    --> ⊢ (|tent J (↑m - j)| - |tent J (↑m - j')|) ^ 2 / √(∑ m, tent J ↑m ^ 2) ^ 2 ≤ (↑j - ↑j') ^ 2 / (↑J ^ 3 / 3)
    rw [sq_sqrt (by positivity)]
    --> ⊢ (|tent J (↑m - j)| - |tent J (↑m - j')|) ^ 2 / ∑ m, tent J ↑m ^ 2 ≤ (↑j - ↑j') ^ 2 / (↑J ^ 3 / 3)
    refine div_le_div₀ (sq_nonneg _) (sq_le_sq.2 ?_) (by positivity) (le_sum_tent J)
    --> ⊢ ||tent J (↑m - j)| - |tent J (↑m - j')|| ≤ |↑j - ↑j'|
    grw [abs_abs_sub_abs_le_abs_sub, tent, tent, abs_max_sub_max_le_abs, sub_sub_sub_cancel_left,
      abs_abs_sub_abs_le_abs_sub]
    --> ⊢ |↑(↑m - j') - ↑(↑m - j)| ≤ |↑j - ↑j'|
    simp
  --> ⊢ #univ • ((↑j - ↑j') ^ 2 / (↑J ^ 3 / 3)) ≤ 2 * (9 * ((↑j - ↑j') / ↑J) ^ 2)
  grw [card_univ, Fintype.card_coe, nsmul_eq_mul, hs, Nat.cast_mul]
  --> ⊢ ↑6 * ↑J * ((↑j - ↑j') ^ 2 / (↑J ^ 3 / 3)) ≤ 2 * (9 * ((↑j - ↑j') / ↑J) ^ 2)
  exact le_of_eq (by field)

theorem le_dp_exp {A B u v : ℝ} (hu : u ∈ Set.Icc A B) (hv : v ∈ Set.Icc A B) :
    (exp A / (1 + exp B) ^ 2 * (u - v)) ^ 2 ≤ (pr (exp u) true - pr (exp v) true) ^ 2 := by
  wlog h : 0 ≤ u - v generalizing u v
  --> this : ∀ {u v : ℝ}, u ∈ Set.Icc A B → v ∈ Set.Icc A B → 0 ≤ u - v → (rexp A / (1 + rexp B) ^ 2 * (u - v)) ^ 2 ≤ (pr (rexp u) true - pr (rexp v) true) ^ 2
  --> h : ¬0 ≤ u - v
  · linear_combination this hv hu (by linarith)
  --> h : 0 ≤ u - v
  refine pow_le_pow_left₀ (by positivity) ?_ 2
  --> ⊢ rexp A / (1 + rexp B) ^ 2 * (u - v) ≤ pr (rexp u) true - pr (rexp v) true
  trans exp v / ((1 + exp u) * (1 + exp v)) * (exp (u - v) - 1)
  --> ⊢ rexp A / (1 + rexp B) ^ 2 * (u - v) ≤ rexp v / ((1 + rexp u) * (1 + rexp v)) * (rexp (u - v) - 1)
  · rw [sq]
    --> ⊢ rexp A / ((1 + rexp B) * (1 + rexp B)) * (u - v) ≤ rexp v / ((1 + rexp u) * (1 + rexp v)) * (rexp (u - v) - 1)
    gcongr exp ?_ / ((1 + exp ?_) * (1 + exp ?_)) * ?_
    --> ⊢ A ≤ v
    exacts [hv.1, hu.2, hv.2, le_sub_iff_add_le.2 (add_one_le_exp _)]
  --> ⊢ rexp v / ((1 + rexp u) * (1 + rexp v)) * (rexp (u - v) - 1) ≤ pr (rexp u) true - pr (rexp v) true
  simp only [pr, pw, if_true, exp_sub]
  --> ⊢ rexp v / ((1 + rexp u) * (1 + rexp v)) * (rexp u / rexp v - 1) ≤ rexp u / (1 + rexp u) - rexp v / (1 + rexp v)
  exact le_of_eq (by field)

theorem close_exp {z t c θ : ℝ} (hz : 0 ≤ z) (ht : |t| ≤ c) (h : exp c ≤ 1 + θ) :
    Close θ (z * exp t) z := by
  have this {s} (hs : s ≤ |t|) := (exp_le_exp.2 (hs.trans ht)).trans h
  --> this : ∀ {s : ℝ}, s ≤ |t| → rexp s ≤ 1 + θ
  refine ⟨by simpa using this (abs_nonneg t), by positivity, hz, ?_, ?_⟩
  --> ⊢ z * rexp t ≤ (1 + θ) * z
  · linear_combination z * this (le_abs_self t)
  --> ⊢ z ≤ (1 + θ) * (z * rexp t)
  · grw [← this (neg_le_abs t), mul_left_comm, ← exp_add]
    --> ⊢ z ≤ z * rexp (-t + t)
    simp

section
variable [MeasurableSpace α] [MeasurableSingletonClass α] [MeasurableSpace X] (W : Measure X)
  [IsProbabilityMeasure W] {rd : X → α} (h : Measurable rd)

include h in
theorem sum_preimage (G : α → ℝ) : ∑ a, W.real (rd ⁻¹' {a}) * G a = ∫ x, G (rd x) ∂W := by
  rw [← integral_map h.aemeasurable .of_discrete, integral_fintype .of_finite]
  --> ⊢ ∑ a, W.real (rd ⁻¹' {a}) * G a = ∑ x, (Measure.map rd W).real {x} • G x
  simp [map_measureReal_apply h]

def Dst.of : Dst α :=
  ⟨fun a => W.real (rd ⁻¹' {a}), fun _ => measureReal_nonneg, by simpa using sum_preimage W h 1⟩

theorem Dst.E_pi_of {ι : Type} [Fintype ι] [DecidableEq ι] (G : (ι → α) → ℝ) :
    (pi fun _ => of W h).E G = ∫ x, G (rd ∘ x) ∂.pi fun _ => W := by
  rw [← sum_preimage _ (by fun_prop)]
  --> ⊢ (pi fun x => of W h).E G = ∑ a, (Measure.pi fun x => W).real (Function.comp rd ⁻¹' {a}) * G a
  refine sum_congr rfl fun F _ => congrArg (· * _) ?_
  --> F : ι → α;  x✝ : F ∈ univ
  --> ⊢ (pi fun x => of W h).p F = (Measure.pi fun x => W).real (Function.comp rd ⁻¹' {F})
  simp only [pi, of, Measure.real, ← ENNReal.toReal_prod, ← Measure.pi_pi]
  --> ⊢ ((Measure.pi fun i => W) (Set.univ.pi fun i => rd ⁻¹' {F i})).toReal = ((Measure.pi fun i => W) (Function.comp rd ⁻¹' {F})).toReal
  congr 2 with x
  --> x : ι → X  ⊢ (x ∈ Set.univ.pi fun i => rd ⁻¹' {F i}) ↔ x ∈ Function.comp rd ⁻¹' {F}
  simp [funext_iff]

end

theorem dom_integral (hM : M.Valid) {S : Set ℝ} (hS : MeasurableSet S) {Φ : (In M → ℝ) → ℝ} {c : ℝ}
    (h0 : ∀ x, 0 ≤ Φ x) (hc : 0 ≤ c) (h : ∀ᵐ x ∂Measure.pi fun _ => M.μ,
      Φ x ≤ c * (volume.restrict (Set.Icc 0 (M.np * M.Δ))).real {ξ | M.w ξ * fo M.δ x ∈ S}) :
    ∫ x, Φ x ∂.pi (fun _ => M.μ) ≤ c * ((M.D + 2) * M.μ.real S) := by
  have := hM.prob
  --> this : IsProbabilityMeasure M.μ
  have : IsFiniteMeasure M.triv := Measure.isFiniteMeasure_map ..
  have hf : MeasurePreserving (fo M.δ) (.pi fun _ : In M => M.μ) M.ν := by
    convert! (measurable_fst.measurePreserving _).comp <| (measurable_output.measurePreserving _).comp <|
      (map_toStar M.triv).comp (measurePreserving_pi (fun _ => M.μ) (fun _ => M.triv)
        fun _ : In M => continuous_bare.measurable.measurePreserving _)
    --> ⊢ fo M.δ = Prod.fst ∘ output M.δ ∘ toStar ∘ fun a i => bare (a i)
    exact funext fun x => (output_fst (bare ∘ x)).symm
  --> hf : MeasurePreserving (fo M.δ) (Measure.pi fun x => M.μ) M.ν
  have hw : Measurable fun p : ℝ × ℝ => M.w p.1 * p.2 := by unfold Model.w; fun_prop
  have hm := measurable_measure_prodMk_right (μ := volume.restrict (Set.Icc 0 (M.np * M.Δ))) (hw hS)
  --> hm : Measurable fun y => (volume.restrict (Set.Icc 0 (↑M.np * M.Δ))) ((fun x => (x, y)) ⁻¹' (fun p => M.w p.1 * p.2) ⁻¹' S)
  have : IsFiniteMeasure M.ν := hf.map_eq ▸ inferInstance
  have ht := ENNReal.mul_ne_top (ENNReal.natCast_ne_top (M.D + 2)) (measure_ne_top M.μ S)
  --> ht : ↑(M.D + 2) * M.μ S ≠ ⊤
  have hd := hM.dom S
  --> hd : (Measure.map (fun p => M.w p.1 * p.2) ((volume.restrict (Set.Icc 0 (↑M.np * M.Δ))).prod M.ν)) S ≤ ((M.D + 2) • M.μ) S
  rw [Measure.map_apply hw hS, Measure.prod_apply_symm (hw hS), ← hf.lintegral_comp hm,
    Measure.smul_apply, nsmul_eq_mul] at hd
  --> hd : (∫⁻ (a : Idx (M.D + 1) (M.D + 2) → ℝ), … ((fun x => (x, fo M.δ a)) ⁻¹' (fun p => M.w p.1 * p.2) ⁻¹' S) ∂Measure.pi fun x => M.μ) ≤ ↑(M.D + 2) * M.μ S
  replace hm := (hm.comp hf.measurable).aemeasurable (μ := .pi fun _ => M.μ)
  --> hm : AEMeasurable ((fun y => …) ∘ fo M.δ) (Measure.pi fun x => M.μ)
  refine (integral_mono_of_nonneg (.of_forall h0) ((integrable_toReal_of_lintegral_ne_top hm
    (ne_top_of_le_ne_top ht hd)).const_mul c) h).trans ?_
  --> ⊢ (∫ (a : In M → ℝ), c * (((fun y => (volume.restrict (Set.Icc 0 (↑M.np * M.Δ))) ((fun x => (x, y)) ⁻¹' (fun p => M.w p.1 * p.2) ⁻¹' S)) ∘ fo M.δ) a).toReal ∂Measure.pi fun x => M.μ) ≤ c * ((↑M.D + 2) * M.μ.real S)
  rw [integral_const_mul, integral_toReal hm (.of_forall fun _ => measure_lt_top ..)]
  --> ⊢ c * (∫⁻ (a : Idx (M.D + 1) (M.D + 2) → ℝ), … a ∂Measure.pi fun x => M.μ).toReal ≤ c * ((↑M.D + 2) * M.μ.real S)
  refine mul_le_mul_of_nonneg_left ((ENNReal.toReal_mono ht hd).trans_eq ?_) hc
  --> ⊢ (↑(M.D + 2) * M.μ S).toReal = (↑M.D + 2) * M.μ.real S
  rw [ENNReal.toReal_mul, ENNReal.toReal_natCast, Nat.cast_add]
  --> ⊢ (↑M.D + ↑2) * (M.μ S).toReal = (↑M.D + 2) * M.μ.real S
  rfl

/-- The logarithms of all inputs lie in `[a, b]`. -/
structure Range (M : Model) where
  valid : M.Valid
  (a b : ℝ)
  supp : ∀ᵐ y ∂M.μ, y ∈ insert 0 (exp '' Set.Icc a b)
  out : ∀ x ∈ Set.Icc 0 fun _ : In M => exp b,
    log (fo M.δ x) ∈ Set.Icc (a + (1 + M.β * M.Δ * M.np)) (b - 1)

theorem exists_range (hM : M.Valid) : Nonempty (Range M) := by
  obtain ⟨lo, h0, hi, h⟩ := hM.supp
  --> lo : ℝ;  h0 : lo > 0;  hi : ℝ;  h : ∀ᵐ (y : ℝ) ∂M.μ, y = 0 ∨ y ∈ Set.Icc lo hi
  obtain ⟨b, h1, h2⟩ := exists_ge_ge (log hi) (log (1 / M.δ) + 1)
  --> b : ℝ;  h1 : log hi ≤ b;  h2 : log (1 / M.δ) + 1 ≤ b
  obtain ⟨c, c0, hc⟩ := (isCompact_Icc (a := 0) (b := fun _ : In M => exp b)).exists_forall_le'
    (fun _ h => (continuousAt_fo hM.δ_pos h.1).continuousWithinAt) fun _ h => fo_pos hM.δ_pos h.1
  --> c : ℝ;  c0 : 0 < c;  hc : ∀ b_1 ∈ Set.Icc 0 fun x => rexp b, c ≤ fo M.δ b_1
  obtain ⟨a, h3, h4⟩ := exists_le_le (log lo) (log c - (1 + M.β * M.Δ * M.np))
  --> a : ℝ;  h3 : a ≤ log lo;  h4 : a ≤ log c - (1 + M.β * M.Δ * ↑M.np)
  exact ⟨hM, a, b, h.mono fun y => Or.imp_right fun h => have hy := h0.trans_le h.1
    ⟨log y, ⟨h3.trans (log_le_log h0 h.1), (log_le_log hy h.2).trans h1⟩, exp_log hy⟩, fun x h =>
    ⟨by linarith [log_le_log c0 (hc x h)],
      by linarith [log_le_log (fo_pos hM.δ_pos h.1) (fo_le hM.δ_pos h.1)]⟩⟩

structure Par (r : Range M) (θ : ℝ) where
  h : ℝ
  (J H R : ℕ)
  θ_le : θ ≤ 1 / 4
  h_pos : 0 < h
  J_pos : 0 < J
  cell : h * H = M.β * M.Δ
  thin : 6 * J ≤ θ * H
  small : exp (h * J + h * J) ≤ 1 + θ
  deep : 9 ≤ θ / (1 - θ) ^ R * (exp (2 * r.a) / (1 + exp (2 * r.b)) ^ 2 * (h * J)) ^ 2
  tiny : (exp h - 1) * 4 ≤ θ * θ ^ (2 * R)
  cont : ∀ x ∈ Set.Icc 0 fun _ : In M => exp r.b, ∀ x' ∈ Set.Icc 0 fun _ => exp r.b,
    dist x x' ≤ (exp h - 1) * exp r.b → |log (fo M.δ x) - log (fo M.δ x')| ≤ h * J

local instance prob_Ioc : IsProbabilityMeasure (volume.restrict (Set.Ioc (0 : ℝ) 1)) := ⟨by simp⟩

namespace Par
variable {r : Range M} {θ y u : ℝ} (p : Par r θ)

theorem facts : 0 < θ ∧ 0 < 1 - θ ∧ (0 : ℝ) < p.H ∧ (1 : ℝ) ≤ p.J ∧ p.h ≤ p.h * p.J ∧ p.h * p.J ≤ 1 := by
  have h1 : (1 : ℝ) ≤ p.J := Nat.one_le_cast.2 p.J_pos
  have h2 := le_mul_of_one_le_right p.h_pos.le h1
  --> h2 : p.h ≤ p.h * ↑p.J
  have := (add_one_le_exp _).trans p.small
  --> this : p.h * ↑p.J + p.h * ↑p.J + 1 ≤ 1 + θ
  exact ⟨by linarith [p.h_pos], by linarith [p.θ_le],
    pos_of_mul_pos_right ((mul_pos r.valid.β_pos r.valid.Δ_pos).trans_eq p.cell.symm) p.h_pos.le,
    h1, h2, by linarith [p.θ_le]⟩

theorem floor_mem (u : ℝ) : u - p.h * ⌊u / p.h⌋ ∈ Set.Ico 0 p.h :=
  mul_comm _ p.h ▸ ⟨Int.sub_floor_div_mul_nonneg u p.h_pos, Int.sub_floor_div_mul_lt u p.h_pos⟩

def rnd (y : ℝ) : ℝ := if 0 < y ∧ r.a ≤ log y ∧ log y ≤ r.b then exp (p.h * ⌊log y / p.h⌋) else 0

theorem rnd_exp (h : u ∈ Set.Icc r.a r.b) : p.rnd (exp u) = exp (p.h * ⌊u / p.h⌋) := by
  rw [rnd, log_exp, if_pos ⟨exp_pos u, h⟩]

theorem rnd_zero : p.rnd 0 = 0 := if_neg fun h => h.1.false

theorem rnd_mem (y : ℝ) : p.rnd y ∈ Set.Icc 0 (exp r.b) := by
  unfold rnd
  --> ⊢ (if 0 < y ∧ r.a ≤ log y ∧ log y ≤ r.b then rexp (p.h * ↑⌊log y / p.h⌋) else 0) ∈ Set.Icc 0 (rexp r.b)
  split_ifs with h
  --> h : 0 < y ∧ r.a ≤ log y ∧ log y ≤ r.b  ⊢ rexp (p.h * ↑⌊log y / p.h⌋) ∈ Set.Icc 0 (rexp r.b)
  exacts [⟨exp_nonneg _, exp_le_exp.2 ((sub_nonneg.1 (p.floor_mem _).1).trans h.2.2)⟩,
    ⟨le_rfl, exp_nonneg _⟩]

theorem rnd_eq (h : y ∈ insert 0 (exp '' Set.Icc r.a r.b)) : ∃ t, |t| ≤ p.h ∧ p.rnd y = y * exp t := by
  rcases h with rfl | ⟨u, h, rfl⟩
  --> ⊢ ∃ t, |t| ≤ p.h ∧ p.rnd 0 = 0 * rexp t
  · exact ⟨0, by simp [rnd_zero, p.h_pos.le]⟩
  --> u : ℝ;  h : u ∈ Set.Icc r.a r.b  ⊢ ∃ t, |t| ≤ p.h ∧ p.rnd (rexp u) = rexp u * rexp t
  refine ⟨p.h * ⌊u / p.h⌋ - u, ?_, by rw [p.rnd_exp h, ← exp_add, add_sub_cancel]⟩
  --> ⊢ |p.h * ↑⌊u / p.h⌋ - u| ≤ p.h
  grw [abs_sub_comm, abs_of_nonneg (p.floor_mem u).1, (p.floor_mem u).2]

theorem close_rnd (h : y ∈ insert 0 (exp '' Set.Icc r.a r.b)) :
    y ∈ Set.Icc 0 (exp r.b) ∧ Close (exp p.h - 1) (p.rnd y) y := by
  have : y ∈ Set.Icc 0 (exp r.b) := by
    rcases h with rfl | ⟨u, h, rfl⟩
    --> ⊢ 0 ∈ Set.Icc 0 (rexp r.b)
    exacts [⟨le_rfl, exp_nonneg _⟩, ⟨exp_nonneg _, exp_le_exp.2 h.2⟩]
  obtain ⟨t, ht, e⟩ := p.rnd_eq h
  --> t : ℝ;  ht : |t| ≤ p.h;  e : p.rnd y = y * rexp t
  exact ⟨this, e ▸ close_exp this.1 ht (by simp)⟩

theorem ae_rnd : ∀ᵐ y ∂M.μ, y ∈ Set.Icc 0 (exp r.b) ∧ |p.rnd y - y| ≤ (exp p.h - 1) * exp r.b :=
  r.supp.mono fun _ h => have ⟨h1, h2⟩ := p.close_rnd h
    ⟨h1, h2.abs_le.trans (mul_le_mul_of_nonneg_left h1.2 h2.hθ)⟩

instance finY : Fintype (Set.range p.rnd) := by
  refine ((((Set.finite_Icc ⌊r.a / p.h⌋ ⌊r.b / p.h⌋).image fun j : ℤ => exp (p.h * j)).insert 0).subset
    (Set.range_subset_iff.2 fun y => ?_)).fintype
  --> ⊢ p.rnd y ∈ insert 0 ((fun j => rexp (p.h * ↑j)) '' Set.Icc ⌊r.a / p.h⌋ ⌊r.b / p.h⌋)
  have := p.h_pos
  --> this : 0 < p.h
  unfold rnd
  --> ⊢ (if 0 < y ∧ r.a ≤ log y ∧ log y ≤ r.b then rexp (p.h * ↑⌊log y / p.h⌋) else 0) ∈ …
  split_ifs with h
  --> h : 0 < y ∧ r.a ≤ log y ∧ log y ≤ r.b
  --> ⊢ rexp (p.h * ↑⌊log y / p.h⌋) ∈ insert 0 ((fun j => rexp (p.h * ↑j)) '' Set.Icc ⌊r.a / p.h⌋ ⌊r.b / p.h⌋)
  exacts [.inr ⟨_, ⟨by grw [h.2.1], by grw [h.2.2]⟩, rfl⟩, .inl rfl]

def rd (y : ℝ) : Set.range p.rnd := ⟨_, y, rfl⟩

theorem measurable_rd : Measurable p.rd :=
  .subtype_mk (.ite (measurableSet_setOfPred.2 (by fun_prop)) (by fun_prop) measurable_const)

abbrev Ξ := Set.Icc (3 * p.J : ℤ) (p.H - 3 * p.J)

theorem pos_mem (h : u ∈ Set.Ioc 0 1) : ⌊θ * p.H / 2 + u * ((1 - θ) * p.H)⌋ ∈ p.Ξ := by
  obtain ⟨-, _, _, -⟩ := p.facts
  --> left✝¹ : 0 < 1 - θ;  left✝ : 0 < ↑p.H
  refine ⟨Int.le_floor.2 ?_, Int.cast_le.1 ((Int.floor_le _).trans ?_)⟩ <;> push_cast
  --> ⊢ 3 * ↑p.J ≤ θ * ↑p.H / 2 + u * ((1 - θ) * ↑p.H)
  · linear_combination p.thin / 2 + h.1.le * ((1 - θ) * p.H)
  --> ⊢ θ * ↑p.H / 2 + u * ((1 - θ) * ↑p.H) ≤ ↑p.H - 3 * ↑p.J
  · linear_combination p.thin / 2 + h.2 * ((1 - θ) * p.H)

def place (u : ℝ) : p.Ξ :=
  Set.projIcc _ _ ((p.pos_mem ⟨one_pos, le_rfl⟩).elim le_trans) ⌊θ * p.H / 2 + u * ((1 - θ) * p.H)⌋

theorem measurable_place : Measurable p.place :=
  (measurable_from_top (f := Set.projIcc _ _ _)).comp (by fun_prop)

theorem place_mem (h : u ∈ Set.Ioc 0 1) :
    θ * p.H / 2 + u * ((1 - θ) * p.H) ∈ Set.Ico (p.place u : ℝ) (p.place u + 1) :=
  Int.floor_eq_iff.1 (by rw [place, Set.projIcc_of_mem _ (p.pos_mem h)])

abbrev pre : Pre M where
  Y := Set.range p.rnd
  Ξ := p.Ξ
  N := Steps p.J
  θ := θ
  val y := y
  pos k := k.1 / p.H
  μ := haveI := r.valid.prob; .of M.μ p.measurable_rd
  ξ := .of (volume.restrict (Set.Ioc 0 1)) p.measurable_place
  noise := noise p.J_pos
  y0 := p.rd 0
  qz z n := p.rd (z * exp (p.h * n.1))

variable (F G G' : p.pre.Fs) (i : Fin M.np) (k : p.Ξ) (n : Steps p.J) (e : p.pre.Len)

theorem val_mem (y : p.pre.Y) : y.1 ∈ Set.Icc 0 (exp r.b) := Set.range_subset_iff.2 p.rnd_mem y.2

theorem F_mem : p.pre.val ∘ F ∈ Set.Icc 0 fun _ => exp r.b :=
  ⟨fun _ => (p.val_mem _).1, fun _ => (p.val_mem _).2⟩

theorem f_pos : 0 < p.pre.f F := fo_pos r.valid.δ_pos (p.F_mem F).1

theorem le_μ : M.μ.real {0} ≤ p.pre.μ.p p.pre.y0 :=
  have := r.valid.prob
  measureReal_mono (Set.singleton_subset_iff.2 rfl)

theorem dx_le : p.pre.dx (.inr i, k) ≤ (1 - 2 * θ) * (p.h / M.β) := by
  obtain ⟨-, _, _, -⟩ := p.facts
  --> left✝¹ : 0 < 1 - θ;  left✝ : 0 < ↑p.H
  have := r.valid.Δ_pos
  --> this : 0 < M.Δ
  have := r.valid.β_pos
  --> this : 0 < M.β
  have h0 : 0 < (1 - θ) * p.H := by positivity
  have : p.pre.ξ.p k ≤ 1 / ((1 - θ) * p.H) := by
    refine (measureReal_restrict_apply' measurableSet_Ioc).trans_le ((measureReal_mono
      (s₂ := Set.Icc ((k - θ * p.H / 2) / ((1 - θ) * p.H)) ((k - θ * p.H / 2 + 1) / ((1 - θ) * p.H))) ?_
      (by simp)).trans (by simp [add_div, h0.le, -mul_inv_rev]))
    --> ⊢ p.place ⁻¹' {k} ∩ Set.Ioc 0 1 ⊆ Set.Icc ((↑↑k - θ * ↑p.H / 2) / ((1 - θ) * ↑p.H)) ((↑↑k - θ * ↑p.H / 2 + 1) / ((1 - θ) * ↑p.H))
    rintro u ⟨rfl, h⟩
    --> u : ℝ;  h : u ∈ Set.Ioc 0 1
    --> ⊢ u ∈ Set.Icc ((↑↑(p.place u) - θ * ↑p.H / 2) / ((1 - θ) * ↑p.H)) ((↑↑(p.place u) - θ * ↑p.H / 2 + 1) / ((1 - θ) * ↑p.H))
    exact ⟨(div_le_iff₀ h0).2 (by linear_combination (p.place_mem h).1),
      (le_div_iff₀ h0).2 (by linear_combination (p.place_mem h).2)⟩
  have h1 : 1 - 3 * θ ≤ (1 - 2 * θ) * (1 - θ) := by linear_combination 2 * sq_nonneg θ
  have h2 : 0 ≤ 1 - 3 * θ := by linear_combination 3 * p.θ_le
  change (1 - 3 * θ) * M.Δ * p.pre.ξ.p k ≤ _
  --> ⊢ (1 - 3 * θ) * M.Δ * p.pre.ξ.p k ≤ (1 - 2 * θ) * (p.h / M.β)
  grw [this, h1, eq_div_of_mul_eq (by positivity) p.cell]
  --> ⊢ (1 - 2 * θ) * (1 - θ) * M.Δ * (1 / ((1 - θ) * ↑p.H)) ≤ (1 - 2 * θ) * (M.β * M.Δ / ↑p.H / M.β)
  exact le_of_eq (by field)

/-- The number of steps by which a road moves the output. -/
def move : ℤ := n - (i * p.H + k)

theorem move_mem : p.h * p.move i k n ∈ Set.Icc (2 * (p.h * p.J) - M.β * M.Δ * M.np) (-2 * (p.h * p.J)) := by
  have h : (2 * p.J - p.H * M.np : ℝ) ≤ p.move i k n ∧ p.move i k n ≤ (-2 * p.J : ℝ) := by
    have h1 := Int.add_one_le_of_lt (Int.ofNat_lt.2 i.2)
    --> h1 : ↑↑i + 1 ≤ ↑M.np
    have h2 : 2 * p.J - p.H * M.np ≤ p.move i k n ∧ p.move i k n ≤ -2 * p.J := by
      unfold move
      --> ⊢ 2 * ↑p.J - ↑p.H * ↑M.np ≤ ↑n - (↑↑i * ↑p.H + ↑k) ∧ ↑n - (↑↑i * ↑p.H + ↑k) ≤ -2 * ↑p.J
      exact ⟨by linear_combination n.2.1 + k.2.2 + (p.H : ℤ) * h1,
        by linear_combination n.2.2 + k.2.1 + (p.H : ℤ) * Int.natCast_nonneg i⟩
    exact_mod_cast h2
  have := p.h_pos
  --> this : 0 < p.h
  exact ⟨by linear_combination p.h * h.1 + M.np * p.cell, by linear_combination p.h * h.2⟩

theorem arg_eq : p.pre.w (.inr i, k) * p.pre.f F * exp (p.h * n) =
    exp (log (p.pre.f F) + p.h * p.move i k n) := by
  rw [mul_right_comm, mul_comm, exp_add, exp_log (p.f_pos F)]
  --> ⊢ p.pre.f F * (p.pre.w (Sum.inr i, k) * rexp (p.h * ↑↑n)) = p.pre.f F * rexp (p.h * ↑(p.move i k n))
  refine congrArg _ ((exp_add ..).symm.trans (congrArg _ ?_))
  --> ⊢ -(M.β * ((↑↑i + p.pre.pos (Sum.inr i, k).2) * M.Δ)) + p.h * ↑↑n = p.h * ↑(p.move i k n)
  have := p.facts.2.2.1
  --> this : 0 < ↑p.H
  rw [mul_left_comm, ← p.cell, move]
  --> ⊢ -((↑↑i + p.pre.pos (Sum.inr i, k).2) * (p.h * ↑p.H)) + p.h * ↑↑n = p.h * ↑(↑n - (↑↑i * ↑p.H + ↑k))
  push_cast
  --> ⊢ -((↑↑i + ↑↑k / ↑p.H) * (p.h * ↑p.H)) + p.h * ↑↑n = p.h * (↑↑n - (↑↑i * ↑p.H + ↑↑k))
  field

theorem arg_mem : log (p.pre.f F) + p.h * p.move i k n ∈ Set.Icc r.a r.b := by
  have h1 : log (p.pre.f F) ∈ _ := r.out _ (p.F_mem F)
  --> h1 : log (p.pre.f F) ∈ Set.Icc (r.a + (1 + M.β * M.Δ * ↑M.np)) (r.b - 1)
  exact ⟨by linear_combination h1.1 + (p.move_mem i k n).1 + 2 * p.J * p.h_pos.le,
    by linear_combination h1.2 + (p.move_mem i k n).2 + 2 * p.J * p.h_pos.le⟩

theorem arg_ok : p.pre.w e * p.pre.f F * exp (p.h * n) ∈ insert 0 (exp '' Set.Icc r.a r.b) := by
  rcases e with ⟨i | i, k⟩
  --> k : p.pre.Ξ;  i : Fin M.nc
  --> ⊢ p.pre.w (Sum.inl i, k) * p.pre.f F * rexp (p.h * ↑↑n) ∈ insert 0 (rexp '' Set.Icc r.a r.b)
  exacts [.inl (by simp [Pre.w, wt]), .inr ⟨_, p.arg_mem F i k n, (p.arg_eq ..).symm⟩]

theorem inp_inl (i) (k : p.pre.Ξ) : p.pre.inp (.inl i, k) F = fun _ => p.rd 0 := by
  simp [Pre.inp, Pre.w, wt]

theorem inp_inr : (p.pre.inp (.inr i, k) F n).1 =
    exp (p.h * (⌊log (p.pre.f F) / p.h⌋ + p.move i k n : ℤ)) := by
  refine (congrArg p.rnd (p.arg_eq ..)).trans ?_
  --> ⊢ p.rnd (rexp (log (p.pre.f F) + p.h * ↑(p.move i k n))) = …
  rw [p.rnd_exp (p.arg_mem ..), add_div, mul_div_cancel_left₀ _ p.h_pos.ne', Int.floor_add_intCast]

theorem le_volume {x} (hx : x ∈ Set.Icc 0 fun _ : In M => exp r.b)
    (h : dist (p.pre.val ∘ F) x ≤ (exp p.h - 1) * exp r.b) : p.h / M.β ≤
      (volume.restrict (Set.Icc 0 (M.np * M.Δ))).real
        {ξ | p.rd (M.w ξ * fo M.δ x) = p.pre.inp (.inr i, k) F n} := by
  replace h := abs_le.1 (p.cont _ (p.F_mem F) x hx h)
  --> h : -(p.h * ↑p.J) ≤ log (fo M.δ (p.pre.val ∘ F)) - log (fo M.δ x) ∧ log (fo M.δ (p.pre.val ∘ F)) - log (fo M.δ x) ≤ p.h * ↑p.J
  have h1 := r.out x hx
  --> h1 : log (fo M.δ x) ∈ Set.Icc (r.a + (1 + M.β * M.Δ * ↑M.np)) (r.b - 1)
  have hβ := r.valid.β_pos
  --> hβ : 0 < M.β
  rw [← exp_log (fo_pos r.valid.δ_pos hx.1), measureReal_restrict_apply' measurableSet_Icc]
  --> ⊢ p.h / M.β ≤ volume.real ({ξ | p.rd (M.w ξ * rexp (log (fo M.δ x))) = p.pre.inp (Sum.inr i, k) F n} ∩ Set.Icc 0 (↑M.np * M.Δ))
  generalize log (fo M.δ x) = u at h h1
  --> u : ℝ
  --> h : -(p.h * ↑p.J) ≤ log (fo M.δ (p.pre.val ∘ F)) - u ∧ log (fo M.δ (p.pre.val ∘ F)) - u ≤ p.h * ↑p.J
  --> h1 : u ∈ Set.Icc (r.a + (1 + M.β * M.Δ * ↑M.np)) (r.b - 1)
  --> ⊢ p.h / M.β ≤ volume.real ({ξ | p.rd (M.w ξ * rexp u) = p.pre.inp (Sum.inr i, k) F n} ∩ Set.Icc 0 (↑M.np * M.Δ))
  obtain ⟨j, hj⟩ : ∃ j : ℤ, j = ⌊log (p.pre.f F) / p.h⌋ + p.move i k n := ⟨_, rfl⟩
  refine le_trans (by simp [← sub_div]) (measureReal_mono
    (s₁ := Set.Ioc ((u - p.h * j - p.h) / M.β) ((u - p.h * j) / M.β)) (fun ξ hξ => ?_)
    (measure_ne_top_of_subset Set.inter_subset_right measure_Icc_lt_top.ne))
  --> ξ : ℝ;  hξ : ξ ∈ Set.Ioc ((u - p.h * ↑j - p.h) / M.β) ((u - p.h * ↑j) / M.β)
  --> ⊢ ξ ∈ {ξ | p.rd (M.w ξ * rexp u) = p.pre.inp (Sum.inr i, k) F n} ∩ Set.Icc 0 (↑M.np * M.Δ)
  rw [Set.mem_Ioc, div_lt_iff₀ hβ, le_div_iff₀ hβ] at hξ
  --> hξ : u - p.h * ↑j - p.h < ξ * M.β ∧ ξ * M.β ≤ u - p.h * ↑j
  have h2 : M.β * 0 ≤ M.β * ξ ∧ M.β * ξ ≤ M.β * (M.np * M.Δ) := by
    rw [hj, Int.cast_add] at hξ
    --> hξ : u - p.h * (↑⌊log (p.pre.f F) / p.h⌋ + ↑(p.move i k n)) - p.h < ξ * M.β ∧ ξ * M.β ≤ u - p.h * (↑⌊log (p.pre.f F) / p.h⌋ + ↑(p.move i k n))
    rw [← Pre.f] at h
    --> h : -(p.h * ↑p.J) ≤ log (p.pre.f F) - u ∧ log (p.pre.f F) - u ≤ p.h * ↑p.J
    have h3 := p.floor_mem (log (p.pre.f F))
    --> h3 : log (p.pre.f F) - p.h * ↑⌊log (p.pre.f F) / p.h⌋ ∈ Set.Ico 0 p.h
    have h4 := p.move_mem i k n
    --> h4 : p.h * ↑(p.move i k n) ∈ Set.Icc (2 * (p.h * ↑p.J) - M.β * M.Δ * ↑M.np) (-2 * (p.h * ↑p.J))
    exact ⟨by linear_combination hξ.1.le + h.2 + h3.1 + h4.2 + p.facts.2.2.2.2.1,
      by linear_combination hξ.2 + h.1 + h3.2.le + h4.1 + p.facts.2.2.2.2.1⟩
  refine ⟨Subtype.ext (.trans ?_ (p.inp_inr ..).symm), le_of_mul_le_mul_left h2.1 hβ,
    le_of_mul_le_mul_left h2.2 hβ⟩
  --> ⊢ ↑(p.rd (M.w ξ * rexp u)) = rexp (p.h * ↑(⌊log (p.pre.f F) / p.h⌋ + p.move i k n))
  rw [Model.w, ← exp_add, ← hj]
  --> ⊢ ↑(p.rd (rexp (-(M.β * ξ) + u))) = rexp (p.h * ↑j)
  refine (p.rnd_exp ⟨by linear_combination h1.1 + h2.2, by linear_combination h1.2 + h2.1⟩).trans ?_
  --> ⊢ rexp (p.h * ↑⌊(-(M.β * ξ) + u) / p.h⌋) = rexp (p.h * ↑j)
  congr 3
  --> ⊢ ⌊(-(M.β * ξ) + u) / p.h⌋ = j
  rw [Int.floor_eq_iff, le_div_iff₀ p.h_pos, div_lt_iff₀ p.h_pos]
  --> ⊢ ↑j * p.h ≤ -(M.β * ξ) + u ∧ -(M.β * ξ) + u < (↑j + 1) * p.h
  exact ⟨by linear_combination hξ.2, by linear_combination hξ.1⟩

theorem dom (y : p.pre.Y) : ∑ e, p.pre.dx e * p.pre.μs.E (fun F => (p.pre.K e F).p y) ≤
    (1 - 2 * θ) * ((M.D + 2) * p.pre.μ.p y) := by
  have := r.valid.prob
  --> this : IsProbabilityMeasure M.μ
  have h0 : 0 ≤ 1 - 2 * θ := by linarith [p.θ_le]
  trans p.pre.μs.E fun F => p.pre.noise.E fun n => ∑ e, p.pre.dx e * delta y (p.pre.inp e F n)
  --> ⊢ … ≤ p.pre.μs.E fun F => p.pre.noise.E fun n => ∑ e, p.pre.dx e * delta y (p.pre.inp e F n)
  · simp only [← Dst.sum_E, ← Dst.mul_E]
    --> ⊢ (∑ x, p.pre.dx x * p.pre.μs.E fun F => (p.pre.K x F).p y) ≤ ∑ x, p.pre.dx x * p.pre.μs.E fun a => (noise ⋯).E fun a_1 => delta y (p.pre.inp x a a_1)
    rfl
  --> ⊢ (p.pre.μs.E fun F => p.pre.noise.E fun n => ∑ e, p.pre.dx e * delta y (p.pre.inp e F n)) ≤ …
  rcases eq_or_ne y (p.rd 0) with rfl | hy
  --> ⊢ (p.pre.μs.E fun F => p.pre.noise.E fun n => ∑ e, p.pre.dx e * delta (p.rd 0) (p.pre.inp e F n)) ≤ (1 - 2 * θ) * ((↑M.D + 2) * p.pre.μ.p (p.rd 0))
  · refine Dst.E_le _ fun F => Dst.E_le _ fun n => le_trans (b := M.nc * M.Δ) ?_ ?_
    --> F : p.pre.Fs;  n : p.pre.N  ⊢ ∑ e, p.pre.dx e * delta (p.rd 0) (p.pre.inp e F n) ≤ ↑M.nc * M.Δ
    · have this (i k) : p.rd 0 ≠ p.pre.inp (.inr i, k) F n := fun h =>
        exp_ne_zero _ ((p.inp_inr ..).symm.trans ((congrArg Subtype.val h.symm).trans p.rnd_zero))
      simp [Fintype.sum_prod_type, delta, p.inp_inl F, this, Pre.dx, Pre.mass, ← mul_sum, Dst.sum]
    --> F : p.pre.Fs;  n : p.pre.N  ⊢ ↑M.nc * M.Δ ≤ (1 - 2 * θ) * ((↑M.D + 2) * p.pre.μ.p (p.rd 0))
    have := p.pre.μ.nonneg (p.rd 0)
    --> this : 0 ≤ p.pre.μ.p (p.rd 0)
    linear_combination (r.valid.room + (M.D + 2) * p.le_μ) / 2 + 2 * (M.D + 2) * p.pre.μ.p (p.rd 0) * p.θ_le
  --> hy : y ≠ p.rd 0
  refine (Dst.E_pi_of M.μ p.measurable_rd _).trans_le (dom_integral r.valid (p.measurable_rd (.singleton y))
    (fun x => Dst.le_E _ fun n => sum_nonneg fun e _ => mul_nonneg (mul_nonneg ?_ (Dst.nonneg ..))
      ((Dst.pure _).nonneg y)) h0 ((ae_all_iff.2 fun i =>
      (Measure.quasiMeasurePreserving_eval _ i).ae p.ae_rnd).mono fun x hx => Dst.E_le _ fun n => ?_))
  --> x : In M → ℝ;  n : p.pre.N;  e : p.pre.Len;  x✝ : e ∈ univ  ⊢ 0 ≤ p.pre.mass e.1
  · exact p.pre.mass_nonneg r.valid p.θ_le _
  --> x : In M → ℝ
  --> hx : ∀ (i : In M), Function.eval i x ∈ Set.Icc 0 (rexp r.b) ∧ |p.rnd (Function.eval i x) - Function.eval i x| ≤ (rexp p.h - 1) * rexp r.b
  --> n : p.pre.N
  --> ⊢ ∑ e, p.pre.dx e * delta y (p.pre.inp e (p.rd ∘ x) n) ≤ (1 - 2 * θ) * (volume.restrict (Set.Icc 0 (↑M.np * M.Δ))).real {ξ | M.w ξ * fo M.δ x ∈ p.rd ⁻¹' {y}}
  by_cases! H : ∀ e, y ≠ p.pre.inp e (p.rd ∘ x) n
  --> H : ∀ (e : p.pre.Len), y ≠ p.pre.inp e (p.rd ∘ x) n
  · exact (sum_eq_zero fun e _ => mul_eq_zero_of_right _ (if_neg (H e))).trans_le (by positivity)
  --> H : ∃ e, y = p.pre.inp e (p.rd ∘ x) n
  obtain ⟨⟨i | i, k⟩, rfl⟩ := H
  --> k : p.pre.Ξ;  i : Fin M.nc;  hy : p.pre.inp (Sum.inl i, k) (p.rd ∘ x) n ≠ p.rd 0
  --> ⊢ ∑ e, p.pre.dx e * delta (p.pre.inp (Sum.inl i, k) (p.rd ∘ x) n) (p.pre.inp e (p.rd ∘ x) n) ≤ (1 - 2 * θ) * … {ξ | M.w ξ * fo M.δ x ∈ p.rd ⁻¹' {p.pre.inp (Sum.inl i, k) (p.rd ∘ x) n}}
  · exact (hy (by rw [inp_inl])).elim
  --> k : p.pre.Ξ;  i : Fin M.np;  hy : p.pre.inp (Sum.inr i, k) (p.rd ∘ x) n ≠ p.rd 0
  --> ⊢ ∑ e, p.pre.dx e * delta (p.pre.inp (Sum.inr i, k) (p.rd ∘ x) n) (p.pre.inp e (p.rd ∘ x) n) ≤ (1 - 2 * θ) * … {ξ | M.w ξ * fo M.δ x ∈ p.rd ⁻¹' {p.pre.inp (Sum.inr i, k) (p.rd ∘ x) n}}
  rw [Fintype.sum_eq_single (.inr i, k), delta, if_pos rfl, mul_one]
  --> ⊢ p.pre.dx (Sum.inr i, k) ≤ …
  · exact (p.dx_le i k).trans (mul_le_mul_of_nonneg_left (p.le_volume _ i k n
      ⟨fun i => (hx i).1.1, fun i => (hx i).1.2⟩ (dist_pi_le_iff'.2 fun i => (hx i).2)) h0)
  --> ⊢ ∀ (x_1 : Kind M × p.pre.Ξ), x_1 ≠ (Sum.inr i, k) → p.pre.dx x_1 * delta … (p.pre.inp x_1 (p.rd ∘ x) n) = 0
  rintro ⟨i' | i', k'⟩ he <;> refine mul_eq_zero_of_right _ (if_neg fun h => ?_)
  --> k' : p.pre.Ξ;  i' : Fin M.nc;  he : (Sum.inl i', k') ≠ (Sum.inr i, k)
  --> h : p.pre.inp (Sum.inr i, k) (p.rd ∘ x) n = p.pre.inp (Sum.inl i', k') (p.rd ∘ x) n  ⊢ False
  · exact hy (by rw [h, inp_inl])
  --> k' : p.pre.Ξ;  i' : Fin M.np;  he : (Sum.inr i', k') ≠ (Sum.inr i, k)
  --> h : p.pre.inp (Sum.inr i, k) (p.rd ∘ x) n = p.pre.inp (Sum.inr i', k') (p.rd ∘ x) n  ⊢ False
  rw [Subtype.ext_iff, inp_inr, inp_inr, exp_eq_exp, mul_right_inj' p.h_pos.ne', Int.cast_inj,
    add_right_inj, move, move, sub_right_inj] at h
  --> h : ↑↑i * ↑p.H + ↑k = ↑↑i' * ↑p.H + ↑k'
  have this (k : p.Ξ) (i : ℕ) : (i * p.H + k.1) / p.H = i ∧ (i * p.H + k.1) % p.H = k := by
    obtain ⟨k, h1, h2⟩ := k
    --> k : ℤ;  h1 : 3 * ↑p.J ≤ k;  h2 : k ≤ ↑p.H - 3 * ↑p.J
    --> ⊢ (↑i * ↑p.H + ↑⟨k, ⋯⟩) / ↑p.H = ↑i ∧ (↑i * ↑p.H + ↑⟨k, ⋯⟩) % ↑p.H = ↑⟨k, ⋯⟩
    have := p.J_pos
    --> this : 0 < p.J
    exact (Int.ediv_emod_unique (by omega)).2 ⟨by ring, by dsimp only; /-> ⊢ 0 ≤ k ∧ k < ↑p.H -/ omega⟩
  have h1 := this k i
  --> h1 : (↑↑i * ↑p.H + ↑k) / ↑p.H = ↑↑i ∧ (↑↑i * ↑p.H + ↑k) % ↑p.H = ↑k
  rw [h, (this k' i').1, (this k' i').2] at h1
  --> h1 : ↑↑i' = ↑↑i ∧ ↑k' = ↑k
  exact he (by rw [Fin.ext (Int.ofNat_inj.1 h1.1), Subtype.ext h1.2])

theorem abs_noise : |p.h * n| ≤ p.h * p.J := by
  rw [abs_mul, abs_of_pos p.h_pos]
  --> ⊢ p.h * |↑↑n| ≤ p.h * ↑p.J
  exact mul_le_mul_of_nonneg_left (mod_cast abs_le.2 n.2) p.h_pos.le

theorem wf_nonneg : 0 ≤ p.pre.w e * p.pre.f F := mul_nonneg (wt_nonneg ..) (p.f_pos F).le

theorem close : Close θ (p.rnd (p.pre.w e * p.pre.f F * exp (p.h * n))) (p.pre.w e * p.pre.f F) := by
  obtain ⟨t, ht, h⟩ := p.rnd_eq (p.arg_ok F n e)
  --> t : ℝ;  ht : |t| ≤ p.h
  --> h : p.rnd (p.pre.w e * p.pre.f F * rexp (p.h * ↑↑n)) = p.pre.w e * p.pre.f F * rexp (p.h * ↑↑n) * rexp t
  rw [h, mul_assoc, ← exp_add]
  --> ⊢ Close θ (p.pre.w e * p.pre.f F * rexp (p.h * ↑↑n + t)) (p.pre.w e * p.pre.f F)
  exact close_exp (p.wf_nonneg ..) ((abs_add_le ..).trans
    (add_le_add (p.abs_noise n) (ht.trans p.facts.2.2.2.2.1))) p.small

theorem couple : p.pre.gap e G G' F n ≤
    (1 + θ) ^ 4 * dp (p.pre.w e * p.pre.f F) (p.pre.f G) (p.pre.f G') ^ 2 + θ * θ ^ (2 * p.R) := by
  have h0 (F) := (p.f_pos F).le
  --> h0 : ∀ (F : p.pre.Fs), 0 ≤ p.pre.f F
  have hc := close_exp (p.wf_nonneg F e)
    (le_add_of_le_of_nonneg (p.abs_noise n) (by positivity [p.h_pos])) p.small
  --> hc : Close θ (p.pre.w e * p.pre.f F * rexp (p.h * ↑↑n)) (p.pre.w e * p.pre.f F)
  refine le_trans ?_ (add_le_add (hc.symm.dp_sq_le (h0 G) (h0 G')) p.tiny)
  --> ⊢ p.pre.gap e G G' F n ≤ dp (p.pre.w e * p.pre.f F * rexp (p.h * ↑↑n)) (p.pre.f G) (p.pre.f G') ^ 2 + (rexp p.h - 1) * 4
  have this (G) : |pr (p.pre.f F * (p.pre.inp e G n).1) true -
      pr (p.pre.w e * p.pre.f F * exp (p.h * n) * p.pre.f G) true| ≤ exp p.h - 1 := by
    have h := (p.close_rnd (p.arg_ok G n e)).2
    --> h : Close (rexp p.h - 1) (p.rnd (p.pre.w e * p.pre.f G * rexp (p.h * ↑↑n))) (p.pre.w e * p.pre.f G * rexp (p.h * ↑↑n))
    rw [mul_comm, show _ * p.pre.f G = p.pre.w e * p.pre.f G * exp (p.h * n) * p.pre.f F from ?_]
    --> ⊢ |pr (↑(p.pre.inp e G n) * p.pre.f F) true - pr (p.pre.w e * p.pre.f G * rexp (p.h * ↑↑n) * p.pre.f F) true| ≤ rexp p.h - 1
    exacts [abs_sub_le_iff.2 ⟨sub_le_iff_le_add'.2 (h.symm.pr_le (h0 F) true),
      sub_le_iff_le_add'.2 (h.pr_le (h0 F) true)⟩, by ring]
  rw [← sub_le_iff_le_add', Pre.gap, sq_sub_sq, mul_comm]
  --> ⊢ (dp (p.pre.f F) (p.pre.val (p.pre.inp e G n)) (p.pre.val (p.pre.inp e G' n)) - …) * (dp (p.pre.f F) (p.pre.val (p.pre.inp e G n)) (p.pre.val (p.pre.inp e G' n)) + dp (p.pre.w e * p.pre.f F * rexp (p.h * ↑↑n)) (p.pre.f G) (p.pre.f G')) ≤ (rexp p.h - 1) * 4
  refine (le_abs_self _).trans ((abs_mul ..).trans_le ((mul_le_mul_of_nonneg ?_ ((abs_add_le ..).trans
    (add_le_add (abs_dp_le (h0 F) (p.val_mem _).1 (p.val_mem _).1) (abs_dp_le hc.hy (h0 G) (h0 G'))))
    (abs_nonneg _) (by positivity)).trans_eq (show (exp p.h - 1 + (exp p.h - 1)) * _ = _ by ring)))
  --> ⊢ |… - …| ≤ rexp p.h - 1 + (rexp p.h - 1)
  rw [dp, dp, sub_sub_sub_comm]
  --> ⊢ |pr (p.pre.f F * p.pre.val (p.pre.inp e G n)) true - pr (p.pre.w e * p.pre.f F * rexp (p.h * ↑↑n) * p.pre.f G) true - (pr (p.pre.f F * p.pre.val (p.pre.inp e G' n)) true - pr (p.pre.w e * p.pre.f F * rexp (p.h * ↑↑n) * p.pre.f G') true)| ≤ rexp p.h - 1 + (rexp p.h - 1)
  exact (abs_sub ..).trans (add_le_add (this G) (this G'))

theorem blur : (p.pre.K e G).hel (p.pre.K e G') ≤ θ / (1 - θ) ^ p.R * p.pre.gap e G G' F n := by
  rcases e with ⟨i | i, k⟩
  --> k : p.pre.Ξ;  i : Fin M.nc
  --> ⊢ (p.pre.K (Sum.inl i, k) G).hel (p.pre.K (Sum.inl i, k) G') ≤ θ / (1 - θ) ^ p.R * p.pre.gap (Sum.inl i, k) G G' F n
  · rw [Pre.K, Pre.K, Pre.gap, inp_inl, inp_inl]
    --> ⊢ (p.pre.noise.map fun x => p.rd 0).hel (p.pre.noise.map fun x => p.rd 0) ≤ θ / (1 - θ) ^ p.R * dp (p.pre.f F) (p.pre.val ((fun x => p.rd 0) n)) (p.pre.val ((fun x => p.rd 0) n)) ^ 2
    simp [dp]
  --> k : p.pre.Ξ;  i : Fin M.np
  --> ⊢ (p.pre.K (Sum.inr i, k) G).hel (p.pre.K (Sum.inr i, k) G') ≤ θ / (1 - θ) ^ p.R * p.pre.gap (Sum.inr i, k) G G' F n
  obtain ⟨_, _, -, _, h1, h2⟩ := p.facts
  --> left✝² : 0 < θ;  left✝¹ : 0 < 1 - θ;  left✝ : 1 ≤ ↑p.J;  h1 : p.h ≤ p.h * ↑p.J;  h2 : p.h * ↑p.J ≤ 1
  have := p.pre.μ.nonempty
  --> this : Nonempty p.pre.Y
  let φ (j : ℤ) : p.pre.Y := Function.invFun Subtype.val (exp (p.h * (j - (i * p.H + k) : ℤ)))
  have hK (G) : p.pre.inp (.inr i, k) G = fun n => φ (⌊log (p.pre.f G) / p.h⌋ + n.1) := funext fun n =>
    (Function.leftInverse_invFun Subtype.val_injective _).symm.trans (by rw [inp_inr, move, add_sub])
  have this (G) : log (p.pre.f F) + p.h * (⌊log (p.pre.f G) / p.h⌋ + p.move i k n) ∈
      Set.Icc (2 * r.a) (2 * r.b) := by
    have h3 : log (p.pre.f F) ∈ _ := r.out _ (p.F_mem F)
    --> h3 : log (p.pre.f F) ∈ Set.Icc (r.a + (1 + M.β * M.Δ * ↑M.np)) (r.b - 1)
    have h4 := p.arg_mem G i k n
    --> h4 : log (p.pre.f G) + p.h * ↑(p.move i k n) ∈ Set.Icc r.a r.b
    have h5 := p.floor_mem (log (p.pre.f G))
    --> h5 : log (p.pre.f G) - p.h * ↑⌊log (p.pre.f G) / p.h⌋ ∈ Set.Ico 0 p.h
    exact ⟨by linear_combination h1 + h2 + h3.1 + h4.1 + h5.2.le +
      (M.np : ℝ) * (mul_pos r.valid.β_pos r.valid.Δ_pos).le, by linear_combination h3.2 + h4.2 + h5.1⟩
  replace := le_dp_exp (this G) (this G')
  --> this : (rexp (2 * r.a) / (1 + rexp (2 * r.b)) ^ 2 * (… - (log (p.pre.f F) + p.h * (↑⌊log (p.pre.f G') / p.h⌋ + ↑(p.move i k n))))) ^ 2 ≤ (pr (rexp (log (p.pre.f F) + p.h * (↑⌊log (p.pre.f G) / p.h⌋ + ↑(p.move i k n)))) true - pr (rexp (log (p.pre.f F) + p.h * (↑⌊log (p.pre.f G') / p.h⌋ + ↑(p.move i k n)))) true) ^ 2
  rw [exp_add, exp_add, exp_log (p.f_pos F)] at this
  --> this : … ≤ (pr (p.pre.f F * rexp (p.h * …)) true - pr (p.pre.f F * rexp (p.h * …)) true) ^ 2
  simp only [Pre.gap, p.inp_inr, Int.cast_add]
  --> ⊢ … ≤ θ / (1 - θ) ^ p.R * dp (p.pre.f F) (rexp (p.h * (↑⌊log (p.pre.f G) / p.h⌋ + ↑(p.move i k n)))) (rexp (p.h * (↑⌊log (p.pre.f G') / p.h⌋ + ↑(p.move i k n)))) ^ 2
  rw [Pre.K, Pre.K, hK, hK]
  --> ⊢ (p.pre.noise.map fun n => φ (⌊log (p.pre.f G) / p.h⌋ + ↑n)).hel (p.pre.noise.map fun n => φ (⌊log (p.pre.f G') / p.h⌋ + ↑n)) ≤ …
  refine (hel_noise p.J_pos ..).trans (le_trans ((mul_le_mul_of_nonneg_right p.deep (sq_nonneg _)).trans_eq ?_)
    (mul_le_mul_of_nonneg_left this (by positivity)))
  --> ⊢ θ / (1 - θ) ^ p.R * (rexp (2 * r.a) / (1 + rexp (2 * r.b)) ^ 2 * (p.h * ↑p.J)) ^ 2 * ((↑⌊log (p.pre.f G) / p.h⌋ - ↑⌊log (p.pre.f G') / p.h⌋) / ↑p.J) ^ 2 = θ / (1 - θ) ^ p.R * (rexp (2 * r.a) / (1 + rexp (2 * r.b)) ^ 2 * (log (p.pre.f F) + p.h * … - (log (p.pre.f F) + p.h * …))) ^ 2
  rw [mul_assoc, ← mul_pow]
  --> ⊢ θ / (1 - θ) ^ p.R * (… * (p.h * ↑p.J) * …) ^ 2 = …
  congr 2
  --> ⊢ rexp (2 * r.a) / (1 + rexp (2 * r.b)) ^ 2 * (p.h * ↑p.J) * ((↑⌊log (p.pre.f G) / p.h⌋ - ↑⌊log (p.pre.f G') / p.h⌋) / ↑p.J) = rexp (2 * r.a) / (1 + rexp (2 * r.b)) ^ 2 * (log (p.pre.f F) + p.h * (↑⌊log (p.pre.f G) / p.h⌋ + ↑(p.move i k n)) - (log (p.pre.f F) + p.h * (↑⌊log (p.pre.f G') / p.h⌋ + ↑(p.move i k n))))
  field

def disc : Disc M :=
  ⟨p.pre, p.R, r.valid, p.facts.1, p.θ_le, fun y => (p.val_mem y).1, p.rnd_zero,
    fun _ => congrArg p.rd (zero_mul _), r.valid.absent.trans (mul_le_mul_of_nonneg_left p.le_μ
      (pos_of_mul_pos_left (one_pos.trans_le r.valid.absent) measureReal_nonneg).le),
    fun e F n => p.close F n e, p.dom, fun e G G' F n => p.couple F G G' n e,
    fun e G G' F n => p.blur F G G' n e⟩

theorem rounds_μ : Rounds (θ * exp r.b) p.pre.μ p.pre.val M.μ := by
  have := r.valid.prob
  --> this : IsProbabilityMeasure M.μ
  refine ⟨p.rd, p.measurable_rd.subtype_val, p.ae_rnd.mono fun y h => h.2.trans ?_,
    sum_preimage _ p.measurable_rd⟩
  --> y : ℝ;  h : y ∈ Set.Icc 0 (rexp r.b) ∧ |p.rnd y - y| ≤ (rexp p.h - 1) * rexp r.b
  --> ⊢ (rexp p.h - 1) * rexp r.b ≤ θ * rexp r.b
  grw [(exp_le_exp.2 (le_add_of_le_of_nonneg p.facts.2.2.2.2.1 (by positivity [p.h_pos]))).trans p.small,
    add_sub_cancel_left]

theorem rounds_ξ : Rounds θ p.pre.ξ p.pre.pos (volume.restrict (Set.Ioc 0 1)) := by
  refine ⟨p.place, (measurable_of_finite p.pre.pos).comp p.measurable_place,
    ae_restrict_of_forall_mem measurableSet_Ioc fun u h => ?_, sum_preimage _ p.measurable_place⟩
  --> u : ℝ;  h : u ∈ Set.Ioc 0 1  ⊢ |p.pre.pos (p.place u) - u| ≤ θ
  obtain ⟨_, -, hH, hJ, -⟩ := p.facts
  --> left✝ : 0 < θ;  hH : 0 < ↑p.H;  hJ : 1 ≤ ↑p.J
  rw [abs_le, le_sub_iff_add_le, sub_le_iff_le_add, le_div_iff₀ hH, div_le_iff₀ hH]
  --> ⊢ (-θ + u) * ↑p.H ≤ ↑↑(p.place u) ∧ ↑↑(p.place u) ≤ (θ + u) * ↑p.H
  exact ⟨by linear_combination (p.place_mem h).2.le + θ * p.H * h.2 + p.thin / 2 + 3 * hJ,
    by linear_combination (p.place_mem h).1 + θ * p.H * h.1.le + p.thin / 2 + 3 * hJ⟩

theorem pos_Icc : p.pre.pos k ∈ Set.Icc 0 1 := by
  obtain ⟨k, h1, h2⟩ := k
  --> k : ℤ;  h1 : 3 * ↑p.J ≤ k;  h2 : k ≤ ↑p.H - 3 * ↑p.J  ⊢ p.pre.pos ⟨k, ⋯⟩ ∈ Set.Icc 0 1
  exact unitInterval.div_mem (Int.cast_nonneg (show 0 ≤ k by omega)) p.H.cast_nonneg
    (Int.cast_le.2 (show k ≤ p.H by omega))

end Par

theorem exists_par (r : Range M) {θ : ℝ} (h : θ ∈ Set.Ioo 0 (1 / 4)) (n : ℕ) : ∃ p : Par r θ, n ≤ p.R := by
  obtain ⟨h0, h1⟩ := h
  --> h0 : 0 < θ;  h1 : θ < 1 / 4
  have hδ := r.valid.δ_pos
  --> hδ : 0 < M.δ
  have t := tendsto_const_div_atTop_nhds_zero_nat (M.β * M.Δ)
  --> t : Tendsto (fun n => M.β * M.Δ / ↑n) atTop (𝓝 0)
  obtain ⟨q, q0, q1, q2⟩ := ((eventually_gt_atTop 0).and
    (((tendsto_natCast_atTop_atTop.const_mul_atTop h0).eventually_ge_atTop 6).and
    ((t.add t).rexp.eventually_le_const (u := 1 + θ) (by simpa)))).exists
  --> q : ℕ;  q0 : 0 < q;  q1 : 6 ≤ θ * ↑q;  q2 : rexp (M.β * M.Δ / ↑q + M.β * M.Δ / ↑q) ≤ 1 + θ
  have η0 : 0 < M.β * M.Δ / q := by positivity [r.valid.β_pos, r.valid.Δ_pos]
  generalize hη : M.β * M.Δ / q = η at q2 η0
  --> η : ℝ;  hη : M.β * M.Δ / ↑q = η;  q2 : rexp (η + η) ≤ 1 + θ;  η0 : 0 < η
  obtain ⟨R, R0, R1⟩ := ((eventually_ge_atTop n).and
    ((((tendsto_pow_atTop_nhdsWithin_zero_of_lt_one (by linarith) (sub_lt_self 1 h0)).inv_tendsto_nhdsGT_zero
    |>.const_mul_atTop h0).atTop_mul_const (r := (exp (2 * r.a) / (1 + exp (2 * r.b)) ^ 2 * η) ^ 2)
    (by positivity)).eventually_ge_atTop 9)).exists
  --> R : ℕ;  R0 : n ≤ R
  --> R1 : 9 ≤ θ * (fun n => (1 - θ) ^ n)⁻¹ R * (rexp (2 * r.a) / (1 + rexp (2 * r.b)) ^ 2 * η) ^ 2
  obtain ⟨c, c0, hc⟩ := Metric.uniformContinuousOn_iff_le.1
    ((isCompact_Icc (a := 0) (b := fun _ : In M => exp r.b)).uniformContinuousOn_of_continuous fun _ h =>
      ((continuousAt_fo hδ h.1).log (fo_pos hδ h.1).ne').continuousWithinAt) η η0
  --> c : ℝ;  c0 : c > 0
  --> hc : ∀ x ∈ Set.Icc 0 fun x => rexp r.b, ∀ y ∈ Set.Icc 0 fun x => rexp r.b, dist x y ≤ c → dist (log (fo M.δ x)) (log (fo M.δ y)) ≤ η
  have t (a) {b} (hb : 0 < b) : ∀ᶠ J : ℕ in atTop, (exp (η / J) - 1) * a ≤ b :=
    (((tendsto_const_div_atTop_nhds_zero_nat η).rexp.sub_const 1).mul_const a).eventually_le_const (by simpa)
  obtain ⟨J, J0, J1, J2⟩ := ((eventually_gt_atTop 0).and
    ((t 4 (mul_pos h0 (pow_pos h0 (2 * R)))).and (t (exp r.b) c0))).exists
  --> J : ℕ;  J0 : 0 < J;  J1 : (rexp (η / ↑J) - 1) * 4 ≤ θ * θ ^ (2 * R)
  --> J2 : (rexp (η / ↑J) - 1) * rexp r.b ≤ c
  have e : η / J * J = η := by field
  exact ⟨⟨η / J, J, q * J, R, h1.le, by positivity, J0, by rw [← hη, Nat.cast_mul]; /-> ⊢ M.β * M.Δ / ↑q / ↑J * (↑q * ↑J) = M.β * M.Δ -/ field,
    by rw [Nat.cast_mul]; linear_combination (J : ℝ) * q1, by rwa [e], by rwa [e], J1,
    fun x hx x' hx' h => (hc x hx x' hx' (h.trans J2)).trans e.ge⟩, R0⟩

theorem exists_fine (hM : M.Valid) : ∃ d : ℕ → Disc M, Fine d := by
  obtain ⟨r⟩ := exists_range hM
  --> r : Range M
  obtain ⟨θ, -, h, hθ⟩ := exists_seq_strictAnti_tendsto' (show (0 : ℝ) < 1 / 4 by simp)
  --> θ : ℕ → ℝ;  h : ∀ (n : ℕ), θ n ∈ Set.Ioo 0 (1 / 4);  hθ : Tendsto θ atTop (𝓝 0)
  choose p hp using fun n => exists_par r (h n) n
  --> p : (n : ℕ) → Par r (θ n);  hp : ∀ (n : ℕ), n ≤ (p n).R
  have := hM.prob
  --> this : IsProbabilityMeasure M.μ
  exact ⟨fun n => (p n).disc, hθ.mono_left Nat.hyperfilter_le_atTop, hp,
    weak_of_rounds (by simpa using hθ.mul_const (exp r.b)) (fun n => (p n).val_mem) fun n => (p n).rounds_μ,
    weak_of_rounds hθ (fun n => (p n).pos_Icc) fun n => (p n).rounds_ξ⟩

end

end GT.Plant

end

section -- Mc.DomMid


/-! The risk of an output is concave along two paths of inputs. -/

namespace GT.Dom
open MeasureTheory Finset DE Half Function
open scoped ENNReal NNReal Plant

noncomputable section

variable {M : Model} {m : ℕ} {δ τ u c : ℝ} {s : Bool}

def lerp (τ a b : ℝ) : ℝ := (1 - τ) * a + τ * b

theorem lerp_mono {a b a' b' : ℝ} (h : τ ∈ Set.Icc 0 1) (ha : a ≤ a') (hb : b ≤ b') : lerp τ a b ≤ lerp τ a' b' :=
  add_le_add (mul_le_mul_of_nonneg_left ha (sub_nonneg.2 h.2)) (mul_le_mul_of_nonneg_left hb h.1)

theorem lerp_self (a) : lerp τ a a = a := by unfold lerp; ring

theorem lerp_min {a b a' b' x y : ℝ} (h : τ ∈ Set.Icc 0 1) (hx : lerp τ a b ≤ x) (hy : lerp τ a' b' ≤ y) :
    lerp τ (min a a') (min b b') ≤ min x y :=
  le_min ((lerp_mono h inf_le_left inf_le_left).trans hx) ((lerp_mono h inf_le_right inf_le_right).trans hy)

theorem lerp_J {X : Type} [MeasurableSpace X] {W : Measure X} {a b f g Φ} (h : τ ∈ Set.Icc 0 1) (ha : .ofReal a ≤ J W f)
    (hb : .ofReal b ≤ J W g) (H : ∀ᵐ x ∂W, 0 ≤ f x ∧ 0 ≤ g x ∧ lerp τ (f x) (g x) ≤ Φ x) : .ofReal (lerp τ a b) ≤ J W Φ := by
  have := sub_nonneg.2 h.2
  --> this : 0 ≤ 1 - τ
  grw [lerp, ENNReal.ofReal_add_le, ENNReal.ofReal_mul h.1, ENNReal.ofReal_mul this, ha, hb, mul_J this, mul_J h.1]
  --> ⊢ ((J W fun x => (1 - τ) * f x) + J W fun x => τ * g x) ≤ J W Φ
  exact (le_lintegral_add ..).trans (lintegral_mono_ae (H.mono fun x H =>
    (ENNReal.ofReal_add (mul_nonneg this H.1) (mul_nonneg h.1 H.2.1)).ge.trans (ENNReal.ofReal_le_ofReal H.2.2)))

def cum (u : ℝ) (s : Bool) (c : ℝ) (x : Msg) : ℝ := if u.exp < x.1 then min (c * lik x s) (lik x !s) else 0

@[scoped fun_prop] theorem cont_lik : Continuous (lik · s) := Plant.continuous_lik s

@[fun_prop] theorem meas_cum : Measurable (cum u s c) :=
  .ite (measurable_fst measurableSet_Ioi) (by fun_prop) measurable_const

theorem lik_nonneg {x} (h : 0 ≤ x) : ∀ s, 0 ≤ lik x s := Bool.rec h.2.1 h.2.2

theorem cum_nonneg (hc : 0 ≤ c) {x} (h : 0 ≤ x) : 0 ≤ cum u s c x :=
  ite_nonneg (le_min (mul_nonneg hc (lik_nonneg h _)) (lik_nonneg h _)) le_rfl

def Mid (τ a b c : ℝ) : Prop := 0 ≤ c ∧ lerp τ (a ^ 2) (b ^ 2) ≤ c ^ 2

theorem Mid.mul {a b c a' b' c'} (hτ : τ ∈ Set.Icc 0 1) (h : Mid τ a b c) (h' : Mid τ a' b' c') :
    lerp τ (a * a') (b * b') ≤ c * c' := by
  have := sub_nonneg.2 hτ.2
  --> this : 0 ≤ 1 - τ
  have := hτ.1
  --> this : 0 ≤ τ
  unfold Mid lerp at *
  --> h : 0 ≤ c ∧ (1 - τ) * a ^ 2 + τ * b ^ 2 ≤ c ^ 2;  h' : 0 ≤ c' ∧ (1 - τ) * a' ^ 2 + τ * b' ^ 2 ≤ c' ^ 2
  --> ⊢ (1 - τ) * (a * a') + τ * (b * b') ≤ c * c'
  exact le_of_sq_le_sq (by linear_combination mul_le_mul h.2 h'.2 (by positivity) (sq_nonneg c) +
    τ * (1 - τ) * sq_nonneg (a * b' - a' * b)) (mul_nonneg h.1 h'.1)

theorem E_big (a) (x : Fin m → Msg) : E δ (a + 3) x = 0 := by simp [E, Plant.es']

section
variable (hδ : 0 < δ) (hτ : τ ∈ Set.Icc 0 1)
include hδ hτ

theorem E_mid {x y z : Fin m → Msg} (h : ∀ i, 0 ≤ z i ∧ ∃ a b, x i = ((z i).1, (z i).2.1, a) ∧
    y i = ((z i).1, (z i).2.1, b) ∧ Mid τ a b (z i).2.2) : (E δ 2 x = E δ 2 z ∧ E δ 2 y = E δ 2 z) ∧
    lerp τ (E δ 0 x) (E δ 0 y) ≤ E δ 0 z ∧ ∀ a b c, Mid τ a b c → lerp τ (a * E δ 1 x) (b * E δ 1 y) ≤ c * E δ 1 z := by
  induction m with
  | zero =>
    --> x y z : Fin 0 → Msg;  h : ∀ (i : Fin 0), …
    rw [Subsingleton.elim x z, Subsingleton.elim y z]
    --> ⊢ (E δ 2 z = E δ 2 z ∧ E δ 2 z = E δ 2 z) ∧ lerp τ (E δ 0 z) (E δ 0 z) ≤ E δ 0 z ∧ ∀ (a b c : ℝ), Mid τ a b c → lerp τ (a * E δ 1 z) (b * E δ 1 z) ≤ c * E δ 1 z
    refine ⟨⟨rfl, rfl⟩, (lerp_self _).le, fun a b c H => H.mul hτ ⟨E_nonneg hδ (h · |>.1) _, (lerp_self _).le⟩⟩
  | succ m ih =>
    --> ih : ∀ {x y z : Fin m → Msg}, (∀ (i : Fin m), 0 ≤ z i ∧ ∃ a b, x i = ((z i).1, (z i).2.1, a) ∧ y i = ((z i).1, (z i).2.1, b) ∧ Mid τ a b (z i).2.2) → (E δ 2 x = E δ 2 z ∧ E δ 2 y = E δ 2 z) ∧ lerp τ (E δ 0 x) (E δ 0 y) ≤ E δ 0 z ∧ ∀ (a b c : ℝ), Mid τ a b c → lerp τ (a * E δ 1 x) (b * E δ 1 y) ≤ c * E δ 1 z
    --> x y z : Fin (m + 1) → Msg;  h : ∀ (i : Fin (m + 1)), …
    obtain ⟨e, h0, h1⟩ := ih fun i => h (Fin.succAbove 0 i)
    --> e : ((E δ 2 fun i => x (Fin.succAbove 0 i)) = E δ 2 fun i => z (Fin.succAbove 0 i)) ∧ (E δ 2 fun i => y (Fin.succAbove 0 i)) = E δ 2 fun i => z (Fin.succAbove 0 i)
    --> h0 : lerp τ (E δ 0 fun i => x (Fin.succAbove 0 i)) (E δ 0 fun i => y (Fin.succAbove 0 i)) ≤ E δ 0 fun i => z (Fin.succAbove 0 i)
    --> h1 : ∀ (a b c : ℝ), Mid τ a b c → lerp τ (a * E δ 1 fun i => x (Fin.succAbove 0 i)) (b * E δ 1 fun i => y (Fin.succAbove 0 i)) ≤ c * E δ 1 fun i => z (Fin.succAbove 0 i)
    obtain ⟨hz, a, b, ha, hb, H⟩ := h 0
    --> hz : 0 ≤ z 0;  a b : ℝ;  ha : x 0 = ((z 0).1, (z 0).2.1, a);  hb : y 0 = ((z 0).1, (z 0).2.1, b)
    --> H : Mid τ a b (z 0).2.2
    obtain ⟨_, _, _⟩ := nonneg_mk.1 hz
    --> left✝¹ : 0 ≤ (z 0).1;  left✝ : 0 ≤ (z 0).2.1;  right✝ : 0 ≤ (z 0).2.2
    have := E_nonneg hδ (fun i => (h (Fin.succAbove 0 i)).1) 2
    --> this : 0 ≤ E δ 2 fun i => z (Fin.succAbove 0 i)
    simp only [E_succ (0 : Fin (m + 1)), ha, hb, e, E_big 0, mul_zero, true_and, Nat.reduceAdd]
    refine ⟨?_, fun a' b' c' H' => ?_⟩
    --> ⊢ lerp τ (((z 0).2.1 * E δ 0 fun i => x (Fin.succAbove 0 i)) + (z 0).1 * a * E δ 1 fun i => x (Fin.succAbove 0 i)) (((z 0).2.1 * E δ 0 fun i => y (Fin.succAbove 0 i)) + (z 0).1 * b * E δ 1 fun i => y (Fin.succAbove 0 i)) ≤ ((z 0).2.1 * E δ 0 fun i => z (Fin.succAbove 0 i)) + (z 0).1 * (z 0).2.2 * E δ 1 fun i => z (Fin.succAbove 0 i)
    · simp only [lerp] at *
      --> ih : ∀ {x y z : Fin m → Msg}, … → … ∧ (1 - τ) * E δ 0 x + τ * E δ 0 y ≤ E δ 0 z ∧ ∀ (a b c : ℝ), Mid τ a b c → (1 - τ) * (a * E δ 1 x) + τ * (b * E δ 1 y) ≤ c * E δ 1 z
      --> h0 : (((1 - τ) * E δ 0 fun i => x (Fin.succAbove 0 i)) + τ * E δ 0 fun i => y (Fin.succAbove 0 i)) ≤ …
      --> h1 : ∀ (a b c : ℝ), Mid τ a b c → (1 - τ) * … + τ * … ≤ …  ⊢ (1 - τ) * … + τ * … ≤ …
      linear_combination (z 0).2.1 * h0 + (z 0).1 * h1 _ _ _ H
    --> a' b' c' : ℝ;  H' : Mid τ a' b' c'
    --> ⊢ lerp τ (a' * (((z 0).2.1 * E δ 1 fun i => x (Fin.succAbove 0 i)) + (z 0).1 * a * E δ 2 fun i => z (Fin.succAbove 0 i))) (b' * (((z 0).2.1 * E δ 1 fun i => y (Fin.succAbove 0 i)) + (z 0).1 * b * E δ 2 fun i => z (Fin.succAbove 0 i))) ≤ c' * (((z 0).2.1 * E δ 1 fun i => z (Fin.succAbove 0 i)) + (z 0).1 * (z 0).2.2 * E δ 2 fun i => z (Fin.succAbove 0 i))
    have := mul_le_mul_of_nonneg_left (H.mul hτ H') this
    --> this : (E δ 2 fun i => z (Fin.succAbove 0 i)) * lerp τ (a * a') (b * b') ≤ (E δ 2 fun i => z (Fin.succAbove 0 i)) * ((z 0).2.2 * c')
    simp only [lerp] at *
    --> ih : ∀ {x y z : Fin m → Msg}, … → … ∧ (1 - τ) * E δ 0 x + τ * E δ 0 y ≤ E δ 0 z ∧ ∀ (a b c : ℝ), Mid τ a b c → (1 - τ) * (a * E δ 1 x) + τ * (b * E δ 1 y) ≤ c * E δ 1 z
    --> h0 : (((1 - τ) * E δ 0 fun i => x (Fin.succAbove 0 i)) + τ * E δ 0 fun i => y (Fin.succAbove 0 i)) ≤ …
    --> h1 : ∀ (a b c : ℝ), Mid τ a b c → (1 - τ) * … + τ * … ≤ …
    --> this : … * ((1 - τ) * (a * a') + τ * (b * b')) ≤ …  ⊢ (1 - τ) * … + τ * … ≤ …
    linear_combination (z 0).2.1 * h1 _ _ _ H' + (z 0).1 * this

omit hδ hτ in
def Mids (τ : ℝ) (x y z : Msg) : Prop := 0 ≤ z ∧ ∃ a b, x = (z.1, z.2.1, a) ∧ y = (z.1, z.2.1, b) ∧ Mid τ a b z.2.2

theorem cum_mid {n} {x y z : Fin m → Msg} {x' y' z' : Fin n → Msg} (h : ∀ i, Mids τ (x i) (y i) (z i))
    (h' : ∀ i, Mids τ (x' i) (y' i) (z' i)) (hc : 0 ≤ c) {b : ℝ} (hb : 0 ≤ b) :
    let F x x' := cum u s c (emit δ x (city δ x' * (1, 1, b)))
    lerp τ (F x x') (F y y') ≤ F z z' := by
  have l {n} {x y z : Fin n → Msg} (h : ∀ i, Mids τ (x i) (y i) (z i)) :
      Prod.fst ∘ x = Prod.fst ∘ z ∧ Prod.fst ∘ y = Prod.fst ∘ z := by
    choose _ a b h using h
    --> hb : 0 ≤ b✝;  h✝ : ∀ (i : Fin n), 0 ≤ z i;  a b : Fin n → ℝ
    --> h : ∀ (i : Fin n), x i = ((z i).1, (z i).2.1, a i) ∧ y i = ((z i).1, (z i).2.1, b i) ∧ Mid τ (a i) (b i) (z i).2.2
    simp only [comp_def, h, and_self]
  obtain ⟨e, h0, h1⟩ := E_mid hδ hτ h
  --> e : E δ 2 x = E δ 2 z ∧ E δ 2 y = E δ 2 z;  h0 : lerp τ (E δ 0 x) (E δ 0 y) ≤ E δ 0 z
  --> h1 : ∀ (a b c : ℝ), Mid τ a b c → lerp τ (a * E δ 1 x) (b * E δ 1 y) ≤ c * E δ 1 z
  obtain ⟨e', h2, -⟩ := E_mid hδ hτ h'
  --> e' : E δ 2 x' = E δ 2 z' ∧ E δ 2 y' = E δ 2 z';  h2 : lerp τ (E δ 0 x') (E δ 0 y') ≤ E δ 0 z'
  replace h1 := h1 1 1 1 ⟨zero_le_one, (lerp_self _).le⟩
  --> h1 : lerp τ (1 * E δ 1 x) (1 * E δ 1 y) ≤ 1 * E δ 1 z
  simp only [emit_eq, city_eq, l h, l h', e, e', Prod.mk_mul_mk, mul_one, cum]
  split
  swap
  --> h✝ : ¬Real.exp u < (∑ x, (Prod.fst ∘ z) x + δ) / (onY δ (Prod.fst ∘ z) + onY δ (Prod.fst ∘ z'))
  --> ⊢ lerp τ 0 0 ≤ 0
  · rw [lerp_self]
  --> h✝ : Real.exp u < (∑ x, (Prod.fst ∘ z) x + δ) / (onY δ (Prod.fst ∘ z) + onY δ (Prod.fst ∘ z'))
  --> ⊢ (long)
  have p1 := E_nonneg hδ (h · |>.1) 2
  --> p1 : 0 ≤ E δ 2 z  ⊢ (long)
  have p2 := E_nonneg hδ (h' · |>.1) 2
  --> p2 : 0 ≤ E δ 2 z'  ⊢ (long)
  have p3 := Plant.onY_pos (y := Prod.fst ∘ z) hδ (h · |>.1.1)
  --> p3 : 0 < onY δ (Prod.fst ∘ z)  ⊢ (long)
  have p4 := Plant.onY_pos (y := Prod.fst ∘ z') hδ (h' · |>.1.1)
  --> p4 : 0 < onY δ (Prod.fst ∘ z')  ⊢ (long)
  have p5 : 0 ≤ univ.sum (Prod.fst ∘ z) := sum_nonneg' (h · |>.1.1)
  generalize E δ 2 z = A, E δ 2 z' = P, onY δ (Prod.fst ∘ z) = Y, onY δ (Prod.fst ∘ z') = Y', univ.sum (Prod.fst ∘ z) = S at *
  --> A P Y Y' S : ℝ;  e : E δ 2 x = A ∧ E δ 2 y = A;  e' : E δ 2 x' = P ∧ E δ 2 y' = P
  --> h✝ : Real.exp u < (S + δ) / (Y + Y');  p1 : 0 ≤ A;  p2 : 0 ≤ P;  p3 : 0 < Y;  p4 : 0 < Y';  p5 : 0 ≤ S
  --> ⊢ (long)
  have this {x y z} (h : ∀ s, lerp τ (lik x s) (lik y s) ≤ lik z s) := lerp_min hτ
    (show lerp τ (c * lik x s) (c * lik y s) ≤ c * lik z s by unfold lerp at h ⊢; linear_combination c * h s) (h !s)
  --> this : ∀ {x y z : Msg}, (∀ (s : Bool), lerp τ (lik x s) (lik y s) ≤ lik z s) → lerp τ (min (c * lik x s) (lik x !s)) (min (c * lik y s) (lik y !s)) ≤ min (c * lik z s) (lik z !s)
  --> ⊢ (long)
  refine this fun s => ?_
  --> this : ∀ {x y z : Msg}, … → lerp τ (min (c * lik x s✝) (lik x !s✝)) (min (c * lik y s✝) (lik y !s✝)) ≤ min (c * lik z s✝) (lik z !s✝)
  --> ⊢ lerp τ (lik ((S + δ) / (Y + Y'), (E δ 0 x * P + A * (Y' * (E δ 0 x' / Y' * b))) / (Y + Y'), E δ 1 x * P / (S + δ)) s) (lik ((S + δ) / (Y + Y'), (E δ 0 y * P + A * (Y' * (E δ 0 y' / Y' * b))) / (Y + Y'), E δ 1 y * P / (S + δ)) s) ≤ lik ((S + δ) / (Y + Y'), (E δ 0 z * P + A * (Y' * (E δ 0 z' / Y' * b))) / (Y + Y'), E δ 1 z * P / (S + δ)) s
  cases s <;> simp only [lerp, lik, if_true, if_neg Bool.false_ne_true] at h0 h1 h2 ⊢
  --> h0 : (1 - τ) * E δ 0 x + τ * E δ 0 y ≤ E δ 0 z;  h2 : (1 - τ) * E δ 0 x' + τ * E δ 0 y' ≤ E δ 0 z'
  --> h1 : (1 - τ) * (1 * E δ 1 x) + τ * (1 * E δ 1 y) ≤ 1 * E δ 1 z
  --> this : ∀ {x y z : Msg}, … → lerp τ (min (c * lik x s) (lik x !s)) (min (c * lik y s) (lik y !s)) ≤ min (c * lik z s) (lik z !s)
  --> ⊢ (1 - τ) * (… / (Y + Y')) + τ * (… / (Y + Y')) ≤ …
  · linear_combination (P * h0 + A * Y' / Y' * b * h2) / (Y + Y')
  --> h0 : (1 - τ) * E δ 0 x + τ * E δ 0 y ≤ E δ 0 z;  h2 : (1 - τ) * E δ 0 x' + τ * E δ 0 y' ≤ E δ 0 z'
  --> h1 : (1 - τ) * (1 * E δ 1 x) + τ * (1 * E δ 1 y) ≤ 1 * E δ 1 z
  --> this : ∀ {x y z : Msg}, … → lerp τ (min (c * lik x s) (lik x !s)) (min (c * lik y s) (lik y !s)) ≤ min (c * lik z s) (lik z !s)
  --> ⊢ (1 - τ) * (E δ 1 x * P / (S + δ)) + τ * (E δ 1 y * P / (S + δ)) ≤ E δ 1 z * P / (S + δ)
  linear_combination P / (S + δ) * h1

omit hτ in
theorem E_sq {x : Fin m → Msg} (h : 0 ≤ x) : ∀ a, E δ a x * E δ (a + 2) x ≤ E δ (a + 1) x ^ 2
  | a + 1 => by simp [E_big, sq_nonneg]
  | 0 => by
    --> ⊢ E δ 0 x * E δ (0 + 2) x ≤ E δ (0 + 1) x ^ 2
    induction m with
    --> x : Fin 0 → Msg
    | zero => simp [E, Plant.es', es]
    | succ m ih =>
      --> ih : ∀ {x : Fin m → Msg}, 0 ≤ x → E δ 0 x * E δ (0 + 2) x ≤ E δ (0 + 1) x ^ 2;  x : Fin (m + 1) → Msg
      have h' : 0 ≤ fun i => x (Fin.succAbove 0 i) := fun _ => h _
      obtain ⟨_, _, _⟩ := nonneg_mk.1 (h 0)
      --> left✝¹ : 0 ≤ (x 0).1;  left✝ : 0 ≤ (x 0).2.1;  right✝ : 0 ≤ (x 0).2.2
      have := E_nonneg hδ h'
      --> this : ∀ (a : ℕ), 0 ≤ E δ a fun i => x (Fin.succAbove 0 i)
      simp only [E_succ (0 : Fin (m + 1)), E_big 0, Nat.reduceAdd]
      --> ⊢ (((x 0).2.1 * E δ 0 fun i => x (Fin.succAbove 0 i)) + (x 0).1 * (x 0).2.2 * E δ 1 fun i => x (Fin.succAbove 0 i)) * (((x 0).2.1 * E δ 2 fun i => x (Fin.succAbove 0 i)) + (x 0).1 * (x 0).2.2 * 0) ≤ (((x 0).2.1 * E δ 1 fun i => x (Fin.succAbove 0 i)) + (x 0).1 * (x 0).2.2 * E δ 2 fun i => x (Fin.succAbove 0 i)) ^ 2
      linear_combination (x 0).2.1 ^ 2 * ih h' + (x 0).1 * (x 0).2.2 *
        ((x 0).2.1 * mul_nonneg (this 1) (this 2) + (x 0).1 * (x 0).2.2 * mul_nonneg (this 2) (this 2))

omit hδ hτ in
theorem exists_flow (A B : ℝ≥0) {p q x y z : ℝ} (hp : 0 ≤ p) (hq : 0 ≤ q) (hx : 0 ≤ x) (hy : 0 ≤ y) (hz : 0 ≤ z)
    (h : x * z ≤ y ^ 2) : ∃ A₁ A₂ B₁ B₂, A = A₁ + A₂ ∧ B = B₁ + B₂ ∧ min (A * (p * x + q * y)) (B * (p * y + q * z)) ≤
      p * min (A * x) (B₁ * y) + q * min (A₁ * y) (B * z) + y * min (A₂ * q) (B₂ * p) := by
  have this (A : ℝ≥0) {c} (hc : 0 ≤ c) : ∃ a b, A = a + b ∧ a * y ≤ c ∧ (a * y = c ∨ (b : ℝ) = 0 ∧ A * y < c) := by
    rcases lt_or_ge (A * y) c with h | h
    --> h : ↑A * y < c
    · exact ⟨A, 0, by simp [h, h.le]⟩
    --> h : c ≤ ↑A * y
    have e : c / y * y = c := div_mul_cancel_of_imp fun e => hc.antisymm' (by simpa [e] using h)
    exact ⟨.mk _ (div_nonneg hc hy), _, (add_tsub_cancel_of_le (by exact div_le_of_le_mul₀ hy A.2 h)).symm, e.le, .inl e⟩
  obtain ⟨a, a', rfl, ha, h1⟩ := this A (mul_nonneg B.coe_nonneg hz)
  --> a a' : ℝ≥0;  ha : ↑a * y ≤ ↑B * z;  h1 : ↑a * y = ↑B * z ∨ ↑a' = 0 ∧ ↑(a + a') * y < ↑B * z
  --> ⊢ ∃ A₁ A₂ B₁ B₂, a + a' = A₁ + A₂ ∧ B = B₁ + B₂ ∧ min (↑(a + a') * (p * x + q * y)) (↑B * (p * y + q * z)) ≤ p * min (↑(a + a') * x) (↑B₁ * y) + q * min (↑A₁ * y) (↑B * z) + y * min (↑A₂ * q) (↑B₂ * p)
  obtain ⟨b, b', rfl, hb, h2⟩ := this B (mul_nonneg (a + a').coe_nonneg hx)
  --> b b' : ℝ≥0;  ha : ↑a * y ≤ ↑(b + b') * z
  --> h1 : ↑a * y = ↑(b + b') * z ∨ ↑a' = 0 ∧ ↑(a + a') * y < ↑(b + b') * z;  hb : ↑b * y ≤ ↑(a + a') * x
  --> h2 : ↑b * y = ↑(a + a') * x ∨ ↑b' = 0 ∧ ↑(b + b') * y < ↑(a + a') * x
  --> ⊢ ∃ A₁ A₂ B₁ B₂, a + a' = A₁ + A₂ ∧ b + b' = B₁ + B₂ ∧ min (↑(a + a') * (p * x + q * y)) (↑(b + b') * (p * y + q * z)) ≤ p * min (↑(a + a') * x) (↑B₁ * y) + q * min (↑A₁ * y) (↑(b + b') * z) + y * min (↑A₂ * q) (↑B₂ * p)
  refine ⟨a, a', b, b', rfl, rfl, ?_⟩
  --> ⊢ … ≤ p * min (↑(a + a') * x) (↑b * y) + q * min (↑a * y) (↑(b + b') * z) + y * min (↑a' * q) (↑b' * p)
  rw [min_eq_right hb, min_eq_left ha]
  --> ⊢ … ≤ p * (↑b * y) + q * (↑a * y) + y * min (↑a' * q) (↑b' * p)
  obtain ⟨e, h⟩ | ⟨e, h⟩ : b * y = ↑(a + a') * x ∧ a' * q ≤ b' * p ∨ a * y = ↑(b + b') * z ∧ b' * p ≤ a' * q := by
    rcases h1 with h1 | h1 <;> rcases h2 with h2 | h2
    --> h1 : ↑a * y = ↑(b + b') * z;  h2 : ↑b * y = ↑(a + a') * x
    iterate 3 simp [h1, h2, le_total, mul_nonneg, hp, hq]
    --> h1 : ↑a' = 0 ∧ ↑(a + a') * y < ↑(b + b') * z;  h2 : ↑b' = 0 ∧ ↑(b + b') * y < ↑(a + a') * x
    exact ((mul_lt_mul'' h1.2 h2.2 (by positivity) (by positivity)).not_ge
      (by linear_combination ↑(a + a') * ↑(b + b') * h)).elim
  all_goals push_cast at e ⊢
  --> e : ↑b * y = (↑a + ↑a') * x  ⊢ min ((↑a + ↑a') * (p * x + q * y)) ((↑b + ↑b') * (p * y + q * z)) ≤ …
  · exact min_le_of_left_le (by linear_combination -p * e - y * min_eq_left h)
  --> e : ↑a * y = (↑b + ↑b') * z;  h : ↑b' * p ≤ ↑a' * q
  --> ⊢ min ((↑a + ↑a') * (p * x + q * y)) ((↑b + ↑b') * (p * y + q * z)) ≤ …
  exact min_le_of_right_le (by linear_combination -q * e - y * min_eq_right h)

omit hδ hτ in
/-- The bit of an input stays hidden with chance `τ`. -/
def veil (τ : ℝ) : Fin 3 → Msg := fun r => (1, ![(τ, τ), (1 - τ, 0), (0, 1 - τ)] r)

omit hδ in
theorem veil_nonneg (r) : 0 ≤ veil τ r := by fin_cases r <;> simp [veil, nonneg_mk, hτ.1, hτ.2]

omit hδ in
theorem flow_le (a a' b b' : ℝ≥0) {v : Msg} {x y z : ℝ} (h : 0 ≤ v) (hy : 0 ≤ y) :
    v.2.1 * min (↑(a + a') * x) (b * y) + v.1 * v.2.2 * min (a * y) (↑(b + b') * z) +
      τ * (y * min (a' * (v.1 * v.2.2)) (b' * v.2.1)) ≤ ∑ r, let v := v * veil τ r
    min (↑(a + a') * (v.2.1 * x + v.1 * v.2.2 * y)) (↑(b + b') * (v.2.1 * y + v.1 * v.2.2 * z)) := by
  have this {v : Msg} (h : 0 ≤ v) : v.2.1 * min (↑(a + a') * x) (b * y) + v.1 * v.2.2 * min (a * y) (↑(b + b') * z) +
      y * min (a' * (v.1 * v.2.2)) (b' * v.2.1) ≤
      min (↑(a + a') * (v.2.1 * x + v.1 * v.2.2 * y)) (↑(b + b') * (v.2.1 * y + v.1 * v.2.2 * z)) := by
    obtain ⟨_, _, _⟩ := nonneg_mk.1 h
    --> left✝¹ : 0 ≤ v.1;  left✝ : 0 ≤ v.2.1;  right✝ : 0 ≤ v.2.2
    push_cast
    --> ⊢ v.2.1 * min ((↑a + ↑a') * x) (↑b * y) + v.1 * v.2.2 * min (↑a * y) ((↑b + ↑b') * z) + … ≤ min ((↑a + ↑a') * (v.2.1 * x + v.1 * v.2.2 * y)) ((↑b + ↑b') * (v.2.1 * y + v.1 * v.2.2 * z))
    exact le_min (by grw [min_le_left, min_le_left, min_le_left]; /-> ⊢ v.2.1 * ((↑a + ↑a') * x) + v.1 * v.2.2 * (↑a * y) + y * (↑a' * (v.1 * v.2.2)) ≤ (↑a + ↑a') * (v.2.1 * x + v.1 * v.2.2 * y) -/ linear_combination)
      (by grw [min_le_right, min_le_right, min_le_right]; /-> ⊢ v.2.1 * (↑b * y) + v.1 * v.2.2 * ((↑b + ↑b') * z) + y * (↑b' * v.2.1) ≤ (↑b + ↑b') * (v.2.1 * y + v.1 * v.2.2 * z) -/ linear_combination)
  refine le_trans ?_ (sum_le_sum fun r _ => this (mul_nonneg h (veil_nonneg hτ r)))
  --> ⊢ … ≤ ∑ i, ((v * veil τ i).2.1 * min (↑(a + a') * x) (↑b * y) + (v * veil τ i).1 * (v * veil τ i).2.2 * min (↑a * y) (↑(b + b') * z) + y * min (↑a' * ((v * veil τ i).1 * (v * veil τ i).2.2)) (↑b' * (v * veil τ i).2.1))
  simp (maxDischargeDepth := 4) [Fin.sum_univ_three, veil, mul_nonneg, nonneg_mk.1 h, hτ.2, ← mul_assoc, ← min_mul_of_nonneg _ _ hτ.1]
  --> ⊢ v.2.1 * min ((↑a + ↑a') * x) (↑b * y) + v.1 * v.2.2 * min (↑a * y) ((↑b + ↑b') * z) + τ * y * min (↑a' * v.1 * v.2.2) (↑b' * v.2.1) ≤ v.2.1 * τ * min ((↑a + ↑a') * x) (↑b * y) + v.1 * v.2.2 * τ * min (↑a * y) ((↑b + ↑b') * z) + y * min (↑a' * v.1 * v.2.2) (↑b' * v.2.1) * τ + v.2.1 * (1 - τ) * min ((↑a + ↑a') * x) (↑b * y) + v.1 * v.2.2 * (1 - τ) * min (↑a * y) ((↑b + ↑b') * z)
  linear_combination

theorem E_veil {x : Fin m → Msg} (h : 0 ≤ x) (a) : ∑ r : Fin m → _, E δ a (fun i => x i * veil τ (r i)) = E δ a x ∧
    ∀ A B : ℝ≥0, τ * min (A * E δ a x) (B * E δ (a + 1) x) ≤
      ∑ r : Fin m → _, min (A * E δ a fun i => x i * veil τ (r i)) (B * E δ (a + 1) fun i => x i * veil τ (r i)) := by
  have h0 := hτ.1
  --> h0 : 0 ≤ τ
  have h1 := sub_nonneg.2 hτ.2
  --> h1 : 0 ≤ 1 - τ
  induction m generalizing a with
  | zero =>
    --> x : Fin 0 → Msg
    simp only [Fintype.sum_unique, Subsingleton.elim _ x, true_and]
    --> ⊢ ∀ (A B : ℝ≥0), τ * min (↑A * E δ a x) (↑B * E δ (a + 1) x) ≤ min (↑A * E δ a x) (↑B * E δ (a + 1) x)
    exact fun A B => mul_le_of_le_one_left (le_min (mul_nonneg A.2 (E_nonneg hδ h _)) (mul_nonneg B.2 (E_nonneg hδ h _))) hτ.2
  | succ m ih =>
    --> ih : ∀ {x : Fin m → Msg}, 0 ≤ x → ∀ (a : ℕ), (∑ r, E δ a fun i => x i * veil τ (r i)) = E δ a x ∧ ∀ (A B : ℝ≥0), τ * min (↑A * E δ a x) (↑B * E δ (a + 1) x) ≤ ∑ r, min (↑A * E δ a fun i => x i * veil τ (r i)) (↑B * E δ (a + 1) fun i => x i * veil τ (r i))
    --> x : Fin (m + 1) → Msg
    have ho := Plant.omits_succAbove (0 : Fin (m + 1))
    --> ho : Plant.Omits 0 (Fin.succAbove 0)
    have h' : 0 ≤ fun i => x (Fin.succAbove 0 i) := fun _ => h _
    replace ih := ih h'
    --> ih : ∀ (a : ℕ), ((∑ r, E δ a fun i => x (Fin.succAbove 0 i) * veil τ (r i)) = E δ a fun i => x (Fin.succAbove 0 i)) ∧ ∀ (A B : ℝ≥0), τ * min (↑A * E δ a fun i => x (Fin.succAbove 0 i)) (↑B * E δ (a + 1) fun i => x (Fin.succAbove 0 i)) ≤ ∑ r, min (↑A * E δ a fun i => x (Fin.succAbove 0 i) * veil τ (r i)) (↑B * E δ (a + 1) fun i => x (Fin.succAbove 0 i) * veil τ (r i))
    simp only [ho.sum_ins, E_succ (0 : Fin (m + 1)), ho.ins_self, ho.ins_apply]
    refine ⟨?_, fun A B => ?_⟩
    --> ⊢ ∑ x_1, ∑ x_2, (((x 0 * veil τ x_1).2.1 * E δ a fun i => x (Fin.succAbove 0 i) * veil τ (x_2 i)) + (x 0 * veil τ x_1).1 * (x 0 * veil τ x_1).2.2 * E δ (a + 1) fun i => x (Fin.succAbove 0 i) * veil τ (x_2 i)) = ((x 0).2.1 * E δ a fun i => x (Fin.succAbove 0 i)) + (x 0).1 * (x 0).2.2 * E δ (a + 1) fun i => x (Fin.succAbove 0 i)
    · simp only [sum_add_distrib, ← mul_sum, ih]
      --> ⊢ ((∑ x_1, (x 0 * veil τ x_1).2.1 * …) + ∑ x_1, (x 0 * veil τ x_1).1 * (x 0 * veil τ x_1).2.2 * …) = ((x 0).2.1 * E δ a fun i => x (Fin.succAbove 0 i)) + (x 0).1 * (x 0).2.2 * E δ (a + 1) fun i => x (Fin.succAbove 0 i)
      simp [Fin.sum_univ_three, veil]
      --> ⊢ (((x 0).2.1 * τ * E δ a fun i => x i.succ) + (x 0).2.1 * (1 - τ) * E δ a fun i => x i.succ) + (((x 0).1 * ((x 0).2.2 * τ) * E δ (a + 1) fun i => x i.succ) + (x 0).1 * ((x 0).2.2 * (1 - τ)) * E δ (a + 1) fun i => x i.succ) = ((x 0).2.1 * E δ a fun i => x i.succ) + (x 0).1 * (x 0).2.2 * E δ (a + 1) fun i => x i.succ
      ring
    --> A B : ℝ≥0  ⊢ (long)
    obtain ⟨hy, hp, hq⟩ := nonneg_mk.1 (h 0)
    --> hy : 0 ≤ (x 0).1;  hp : 0 ≤ (x 0).2.1;  hq : 0 ≤ (x 0).2.2  ⊢ (long)
    have he := E_nonneg hδ h'
    --> he : ∀ (a : ℕ), 0 ≤ E δ a fun i => x (Fin.succAbove 0 i)  ⊢ (long)
    obtain ⟨A₁, A₂, B₁, B₂, rfl, rfl, H⟩ := exists_flow A B hp (mul_nonneg hy hq) (he _) (he _) (he _) (E_sq hδ h' a)
    --> A₁ A₂ B₁ B₂ : ℝ≥0  ⊢ (long)
    have hr (r : Fin m → _) := E_nonneg hδ fun i => mul_nonneg (h' i) (veil_nonneg hτ (r i))
    --> hr : ∀ (r : Fin m → Fin 3) (a : ℕ), 0 ≤ E δ a fun i => x (Fin.succAbove 0 i) * veil τ (r i)  ⊢ (long)
    rw [sum_comm]
    refine le_trans ?_ (sum_le_sum fun r _ => flow_le hτ A₁ A₂ B₁ B₂ (h 0) (hr r _))
    simp only [sum_add_distrib, ← mul_sum, ← sum_mul, ih]
    linear_combination τ * H + (x 0).2.1 * (ih a).2 (A₁ + A₂) B₁ + (x 0).1 * (x 0).2.2 * (ih (a + 1)).2 A₁ (B₁ + B₂)

theorem cum_veil {x : Fin m → Msg} {z} (h : 0 ≤ x) (hz : 0 ≤ z) (hc : 0 ≤ c) : τ * cum u s c (emit δ x (z * (1, 1, 0))) ≤
    ∑ r : Fin m → _, cum u s c (emit δ (fun i => x i * veil τ (r i)) (z * (1, 1, 0))) := by
  have e (r : Fin m → _) : (Prod.fst ∘ fun i => x i * veil τ (r i)) = Prod.fst ∘ x := funext fun _ => mul_one _
  simp only [emit_eq, e, cum, Prod.fst_mul, Prod.snd_mul, mul_zero, add_zero, mul_one]
  split
  swap
  --> h✝ : ¬Real.exp u < (univ.sum (Prod.fst ∘ x) + δ) / (onY δ (Prod.fst ∘ x) + z.1)  ⊢ τ * 0 ≤ ∑ x, 0
  · simp
  --> h✝ : Real.exp u < (univ.sum (Prod.fst ∘ x) + δ) / (onY δ (Prod.fst ∘ x) + z.1)  ⊢ (long)
  have p1 := div_nonneg hz.2.1 (add_nonneg (Plant.onY_pos (y := Prod.fst ∘ x) hδ (h · |>.1)).le hz.1)
  --> p1 : 0 ≤ z.2.1 / (onY δ (Prod.fst ∘ x) + z.1)  ⊢ (long)
  have p2 := div_nonneg hz.2.1 (add_nonneg (show 0 ≤ univ.sum (Prod.fst ∘ x) from sum_nonneg' (h · |>.1)) hδ.le)
  --> p2 : 0 ≤ z.2.1 / (univ.sum (Prod.fst ∘ x) + δ)  ⊢ (long)
  have this {A B} (a b) := (E_veil hδ hτ h 0).2 (.mk A a) (.mk B b)
  --> this : ∀ {A B : ℝ} (a : 0 ≤ A) (b : 0 ≤ B), τ * min (↑(NNReal.mk A a) * E δ 0 x) (↑(NNReal.mk B b) * E δ (0 + 1) x) ≤ ∑ r, min (↑(NNReal.mk A a) * E δ 0 fun i => x i * veil τ (r i)) (↑(NNReal.mk B b) * E δ (0 + 1) fun i => x i * veil τ (r i))
  --> ⊢ (long)
  simp only [mul_div_assoc]
  cases s <;> simp only [lik, Bool.not, if_true, if_neg Bool.false_ne_true, mul_comm (E ..), ← mul_assoc]
  --> ⊢ τ * min (c * (z.2.1 / (onY δ (Prod.fst ∘ x) + z.1)) * E δ 0 x) (z.2.1 / (univ.sum (Prod.fst ∘ x) + δ) * E δ 1 x) ≤ ∑ x_1, min (c * (z.2.1 / (onY δ (Prod.fst ∘ x) + z.1)) * E δ 0 fun i => x i * veil τ (x_1 i)) (z.2.1 / (∑ x_2, (Prod.fst ∘ x) x_2 + δ) * E δ 1 fun i => x i * veil τ (x_1 i))
  · exact this (mul_nonneg hc p1) p2
  --> ⊢ τ * min (c * (z.2.1 / (univ.sum (Prod.fst ∘ x) + δ)) * E δ 1 x) (z.2.1 / (onY δ (Prod.fst ∘ x) + z.1) * E δ 0 x) ≤ ∑ x_1, min (c * (z.2.1 / (∑ x_2, (Prod.fst ∘ x) x_2 + δ)) * E δ 1 fun i => x i * veil τ (x_1 i)) (z.2.1 / (onY δ (Prod.fst ∘ x) + z.1) * E δ 0 fun i => x i * veil τ (x_1 i))
  simp only [min_comm (c * _ * _)]
  --> ⊢ τ * min … (c * (z.2.1 / (univ.sum (Prod.fst ∘ x) + δ)) * E δ 1 x) ≤ ∑ x_1, min … (c * (z.2.1 / (∑ x_2, (Prod.fst ∘ x) x_2 + δ)) * E δ 1 fun i => x i * veil τ (x_1 i))
  exact this p1 (mul_nonneg hc p2)

end

def erase (τ : ℝ) (W : Measure Msg) : Measure Msg := (W.prod .count).map fun x => x.1 * veil τ x.2

variable {W Z : Measure Msg} [Cpt W] [Cpt Z] (hτ : τ ∈ Set.Icc 0 1)

theorem meas_veil : Measurable fun x : Msg × _ => x.1 * veil τ x.2 :=
  measurable_fst.mul (measurable_of_finite (veil τ) |>.comp measurable_snd)

include hτ

theorem cpt_erase : Cpt (erase τ W) :=
  have : Cpt (.count : Measure (Fin 3)) := ⟨inferInstance, _, isCompact_univ, by simp⟩
  .cont (continuous_fst.mul (continuous_of_discreteTopology (f := veil τ)).snd') fun _ h => by exact mul_nonneg h.1 (veil_nonneg hτ _)

theorem J_erase {Φ} (hΦ : Measurable Φ) (h0 : ∀ x, 0 ≤ x → 0 ≤ Φ x) : J (erase τ W) Φ = J W fun x => ∑ r, Φ (x * veil τ r) := by
  refine (J_map hΦ meas_veil).trans ((lintegral_prod _ (hΦ.comp meas_veil).ennreal_ofReal.aemeasurable).trans
    (lintegral_congr_ae ((ae_nonneg W).mono fun x h => ?_)))
  --> x : Msg;  h : 0 ≤ x
  --> ⊢ (fun x => ∫⁻ (y : Fin 3), ENNReal.ofReal ((Φ ∘ fun x => x.1 * veil τ x.2) (x, y)) ∂Measure.count) x = (fun x => ENNReal.ofReal ((fun x => ∑ r, Φ (x * veil τ r)) x)) x
  simp [lintegral_count, ENNReal.ofReal_sum_of_nonneg fun r _ => h0 _ (mul_nonneg h (veil_nonneg hτ r))]

theorem erase_le : Le false (erase τ W) W := le_false.2 fun Φ h => by
  --> ⊢ J (erase τ W) Φ ≤ J W Φ
  refine (J_erase hτ h.meas h.nonneg).trans_le (J_mono fun x _ => ?_)
  --> x : Msg;  x✝ : 0 ≤ x  ⊢ ∑ r, Φ (x * veil τ r) ≤ Φ x
  simp [h.eq x, h.eq (x * _), Fin.sum_univ_three, veil]
  --> ⊢ x.2.1 * τ * Φ (x.1, 1, 0) + x.2.2 * τ * Φ (x.1, 0, 1) + x.2.1 * (1 - τ) * Φ (x.1, 1, 0) + x.2.2 * (1 - τ) * Φ (x.1, 0, 1) ≤ x.2.1 * Φ (x.1, 1, 0) + x.2.2 * Φ (x.1, 0, 1)
  linear_combination

theorem kink_erase (K : Kink) : J (erase τ W) K.f = .ofReal τ * J W K.f := by
  rw [J_erase hτ K.meas K.nonneg, mul_J hτ.1]
  --> ⊢ (J W fun x => ∑ r, K.f (x * veil τ r)) = J W fun x => τ * K.f x
  refine J_congr fun x h => ?_
  --> x : Msg;  h : 0 ≤ x  ⊢ ∑ r, K.f (x * veil τ r) = τ * K.f x
  simp (maxDischargeDepth := 4) [Kink.f, Fin.sum_univ_three, veil, mul_nonneg, nonneg_mk.1 h, hτ.2, mul_comm τ, min_mul_of_nonneg _ _ hτ.1, mul_assoc]

theorem out_erase [hM : Fact M.Valid] (hc : 0 ≤ c) {b : Prop} [Decidable b] (hb : b) :
    .ofReal τ * J (outLaw M W (pinned b Z)) (cum u s c) ≤ J (outLaw M (erase τ W) (pinned b Z)) (cum u s c) := by
  have := cpt_erase (W := W) hτ
  --> this : Cpt (erase τ W)
  rw [mul_J hτ.1, J_out (by fun_prop), J_out meas_cum, pinned, lintegral_map (by unfold J; fun_prop) (by fun_prop),
    lintegral_map (by unfold J; fun_prop) (by fun_prop), if_pos hb]
  --> ⊢ ∫⁻ (a : Msg), J (Measure.pi fun x => W) fun x => τ * cum u s c (emit M.δ x (a * (1, 1, 0))) ∂Z ≤ ∫⁻ (a : Msg), J (Measure.pi fun x => erase τ W) fun x => cum u s c (emit M.δ x (a * (1, 1, 0))) ∂Z
  refine lintegral_mono_ae ((ae_nonneg Z).mono fun z hz => ?_)
  --> z : Msg;  hz : 0 ≤ z
  --> ⊢ (J (Measure.pi fun x => W) fun x => τ * cum u s c (emit M.δ x (z * (1, 1, 0)))) ≤ J (Measure.pi fun x => erase τ W) fun x => cum u s c (emit M.δ x (z * (1, 1, 0)))
  have := measurable_of_finite (veil τ)
  --> this : Measurable (veil τ)
  rw [erase, pi_map meas_veil, J_map (by fun_prop) (by fun_prop), J, J,
    ← (measurePreserving_arrowProdEquivProdArrow _ _ _ _ _).symm.lintegral_comp (by fun_prop), lintegral_prod _ (by fun_prop)]
  refine lintegral_mono_ae ((ae_nonneg _).mono fun x hx => ?_)
  --> x : Fin (M.D + 1) → Msg;  hx : 0 ≤ x
  --> ⊢ ENNReal.ofReal (τ * …) ≤ ∫⁻ (y : Fin (M.D + 1) → Fin 3), ENNReal.ofReal (cum u s c (emit M.δ (fun i => ((MeasurableEquiv.arrowProdEquivProdArrow Msg (Fin 3) (Fin (M.D + 1))).symm (x, y) i).1 * veil τ ((MeasurableEquiv.arrowProdEquivProdArrow Msg (Fin 3) (Fin (M.D + 1))).symm (x, y) i).2) (z * (1, 1, 0)))) ∂Measure.pi fun i => Measure.count
  grw [cum_veil hM.1.δ_pos hτ hx hz hc, le_sum_of_subadditive _ ENNReal.ofReal_zero.le fun _ _ => ENNReal.ofReal_add_le]
  --> ⊢ ∑ i, ENNReal.ofReal (cum u s c (emit M.δ (fun i_1 => x i_1 * veil τ (i i_1)) (z * (1, 1, 0)))) ≤ …
  simp only [lintegral_fintype, Measure.pi_singleton, Measure.count_singleton, prod_const_one, mul_one]
  --> ⊢ ∑ i, ENNReal.ofReal (cum u s c (emit M.δ (fun i_1 => x i_1 * veil τ (i i_1)) (z * (1, 1, 0)))) ≤ ∑ y, ENNReal.ofReal (cum u s c (emit M.δ (fun i => ((MeasurableEquiv.arrowProdEquivProdArrow Msg (Fin 3) (Fin (M.D + 1))).symm (x, y) i).1 * veil τ ((MeasurableEquiv.arrowProdEquivProdArrow Msg (Fin 3) (Fin (M.D + 1))).symm (x, y) i).2) (z * (1, 1, 0))))
  rfl

end

end GT.Dom

end

section -- Alg.Ex


/-! Compactly supported measures as ways to integrate, so that products and images unfold by `rfl`. -/

namespace GT.Lev
open MeasureTheory Finset Ord

noncomputable section

structure Ex (X : Type) [TopologicalSpace X] where
  E : (X → ℝ) → ℝ
  add : ∀ {f g}, Continuous f → Continuous g → E (fun x => f x + g x) = E f + E g
  mul : ∀ c f, E (fun x => c * f x) = c * E f
  cpt : ∃ K, IsCompact K ∧ ∀ f, (∀ x ∈ K, 0 ≤ f x) → 0 ≤ E f

namespace Ex

variable {X Y Z ι : Type} [TopologicalSpace X] [TopologicalSpace Y] [TopologicalSpace Z]
  (V : Ex X) (W : Ex Y) {f g : X → ℝ} {m : ℕ}

def On (p : X → Prop) : Prop := ∀ f, (∀ x, p x → 0 ≤ f x) → 0 ≤ V.E f

theorem nonneg (h : ∀ x, 0 ≤ f x) : 0 ≤ V.E f := V.cpt.choose_spec.2 f fun x _ => h x

theorem congr (h : ∀ x, f x = g x) : V.E f = V.E g := congrArg _ (funext h)

theorem mul' (c f) : V.E (fun x => f x * c) = V.E f * c := by simp only [mul_comm _ c, mul]

theorem div (c f) : V.E (fun x => f x / c) = V.E f / c := V.mul' ..

@[simp] theorem zero : V.E (fun _ => 0) = 0 := by simpa using V.mul 0 0

theorem neg (f) : V.E (fun x => -f x) = -V.E f := by simpa using V.mul (-1) f

theorem const {r} (h : V.E (fun _ => 1) = r) (c) : V.E (fun _ => c) = c * r := by rw [← h, ← mul, mul_one]

theorem sub (hf : Continuous f) (hg : Continuous g) : V.E (fun x => f x - g x) = V.E f - V.E g := by
  simp only [sub_eq_add_neg, V.add hf hg.fun_neg, neg]

theorem sum {s : Finset ι} {f : ι → X → ℝ} (h : ∀ i, Continuous (f i)) :
    V.E (fun x => ∑ i ∈ s, f i x) = ∑ i ∈ s, V.E (f i) := by
  induction s using Finset.cons_induction <;> simp (disch := fun_prop) only [sum_empty, zero, sum_cons, add, *]

theorem On.mono {V : Ex X} {p} (H : V.On p) (h : ∀ x, p x → f x ≤ g x) (hf : autoParam (Continuous f ) _root_.StarAlgHom.map_cfc._auto_3)
    (hg : autoParam (Continuous g ) _root_.StarAlgHom.map_cfc._auto_3) : V.E f ≤ V.E g :=
  sub_nonneg.1 (V.sub hg hf ▸ H _ fun x hx => sub_nonneg.2 (h x hx))

theorem mono (h : ∀ x, f x ≤ g x) (hf : autoParam (Continuous f ) _root_.StarAlgHom.map_cfc._auto_3) (hg : autoParam (Continuous g ) _root_.StarAlgHom.map_cfc._auto_3) :
    V.E f ≤ V.E g := sub_nonneg.1 (V.sub hg hf ▸ V.nonneg fun x => sub_nonneg.2 (h x))

section
variable [DiscreteTopology X]

theorem add' : V.E (fun x => f x + g x) = V.E f + V.E g := V.add (by fun_prop) (by fun_prop)

theorem sub' : V.E (fun x => f x - g x) = V.E f - V.E g := V.sub (by fun_prop) (by fun_prop)

theorem sum' {s : Finset ι} {f : ι → X → ℝ} : V.E (fun x => ∑ i ∈ s, f i x) = ∑ i ∈ s, V.E (f i) :=
  V.sum (by fun_prop)

@[gcongr] theorem mono' (h : ∀ x, f x ≤ g x) : V.E f ≤ V.E g := V.mono h

end

theorem exists_mes : ∃ U : Mes X, ∀ f, U f = V.E f := by
  let U : C(X, ℝ) →ₗ[ℝ] ℝ := ⟨⟨(V.E ·), fun f g => V.add f.2 g.2⟩, fun c f => V.mul c f⟩
  refine ⟨⟨U, continuous_of_continuousAt_zero U (Metric.continuousAt_iff'.2 fun ε hε => ?_)⟩, fun _ => rfl⟩
  --> ε : ℝ;  hε : ε > 0  ⊢ ∀ᶠ (x : C(X, ℝ)) in nhds 0, dist (U x) (U 0) < ε
  obtain ⟨K, a, b⟩ := V.cpt
  --> K : Set X;  a : IsCompact K;  b : ∀ (f : X → ℝ), (∀ x ∈ K, 0 ≤ f x) → 0 ≤ V.E f
  obtain ⟨d, hd, e⟩ := exists_pos_mul_lt hε (V.E fun _ => 1)
  --> d : ℝ;  hd : 0 < d;  e : (V.E fun x => 1) * d < ε
  filter_upwards [ContinuousMap.eventually_mapsTo (f := 0) a isOpen_Ioo fun _ _ => ⟨neg_neg_of_pos hd, hd⟩] with f hf
  --> f : C(X, ℝ);  hf : Set.MapsTo (⇑f) K (Set.Ioo (-d) d)  ⊢ dist (U f) (U 0) < ε
  rw [map_zero, dist_zero_right]
  --> ⊢ ‖U f‖ < ε
  refine (abs_le.2 ?_).trans_lt e
  --> ⊢ -((V.E fun x => 1) * d) ≤ U f ∧ U f ≤ (V.E fun x => 1) * d
  rw [← mul', one_mul, ← neg]
  --> ⊢ (V.E fun x => -d) ≤ U f ∧ U f ≤ V.E fun x => d
  exact ⟨On.mono b fun x hx => (hf hx).1.le, On.mono b fun x hx => (hf hx).2.le⟩

@[fun_prop] theorem continuous {f : Y → X → ℝ} (h : Continuous fun p : Y × X => f p.1 p.2) :
    Continuous fun y => V.E (f y) :=
  V.exists_mes.elim fun U e => (U.continuous.comp (ContinuousMap.curry ⟨_, h⟩).2).congr fun _ => e _

def fin (s : Finset ι) (V : ι → Ex X) : Ex X where
  E f := ∑ i ∈ s, (V i).E f
  add hf hg := by simp only [add _ hf hg, sum_add_distrib]
  mul := by simp [mul, mul_sum]
  cpt := by
    --> ⊢ ∃ K, IsCompact K ∧ ∀ (f : X → ℝ), (∀ x ∈ K, 0 ≤ f x) → 0 ≤ ∑ i ∈ s, (V i).E f
    choose K a b using fun i => (V i).cpt
    --> K : ι → Set X;  a : ∀ (i : ι), IsCompact (K i)
    --> b : ∀ (i : ι) (f : X → ℝ), (∀ x ∈ K i, 0 ≤ f x) → 0 ≤ (V i).E f
    exact ⟨_, s.isCompact_biUnion fun i _ => a i, fun f h =>
      sum_nonneg fun i hi => b i f fun x hx => h x (Set.mem_biUnion hi hx)⟩

def pure (x : X) : Ex X := ⟨(· x), fun _ _ => rfl, fun _ _ => rfl, _, isCompact_singleton, fun _ h => h x rfl⟩

def comb (w : X → ℝ) (g : X → Y) (h : ∀ x, 0 ≤ w x) (hw : autoParam (Continuous w ) _root_.StarAlgHom.map_cfc._auto_3)
    (hg : autoParam (Continuous g ) _root_.StarAlgHom.map_cfc._auto_3) : Ex Y where
  E f := V.E fun x => w x * f (g x)
  add _ _ := by simp (disch := fun_prop) only [mul_add, add]
  mul c _ := by simp only [mul_left_comm _ c, mul]
  cpt := V.cpt.elim fun _ k => ⟨_, k.1.image hg, fun _ H => k.2 _ fun x hx => mul_nonneg (h x) (H _ ⟨x, hx, rfl⟩)⟩

def map (g : X → Y) (hg : autoParam (Continuous g ) _root_.StarAlgHom.map_cfc._auto_3) : Ex Y where
  E f := V.E fun x => f (g x)
  add a b := V.add (a.comp hg) (b.comp hg)
  mul _ _ := V.mul ..
  cpt := V.cpt.elim fun _ k => ⟨_, k.1.image hg, fun _ H => k.2 _ fun x hx => H _ ⟨x, hx, rfl⟩⟩

def prod : Ex (X × Y) where
  E f := V.E fun x => W.E fun y => f (x, y)
  add _ _ := by simp (disch := fun_prop) only [add]
  mul _ _ := by simp only [mul]
  cpt := V.cpt.elim fun _ k => W.cpt.elim fun _ l =>
    ⟨_, k.1.prod l.1, fun _ H => k.2 _ fun _ hx => l.2 _ fun _ hy => H _ ⟨hx, hy⟩⟩

def pi : ∀ {m}, (Fin m → Ex X) → Ex (Fin m → X)
  | 0, _ => pure default
  | _ + 1, V => ((V 0).prod (pi fun i => V i.succ)).map fun p => Fin.cons p.1 p.2

theorem pi_succ (V : Fin (m + 1) → Ex X) (f) :
    (pi V).E f = (V 0).E fun a => (pi fun i => V i.succ).E fun x => f (Fin.cons a x) := rfl

theorem pi_prod (V : Fin m → Ex X) (f : Fin m → X → ℝ) : (pi V).E (fun x => ∏ i, f i (x i)) = ∏ i, (V i).E (f i) := by
  induction m with
  --> V : Fin 0 → Ex X;  f : Fin 0 → X → ℝ
  | zero => rfl
  --> ih : ∀ (V : Fin m → Ex X) (f : Fin m → X → ℝ), ((pi V).E fun x => ∏ i, f i (x i)) = ∏ i, (V i).E (f i)
  --> V : Fin (m + 1) → Ex X;  f : Fin (m + 1) → X → ℝ
  | succ m ih => simp only [pi_succ, Fin.prod_univ_succ, Fin.cons_zero, Fin.cons_succ, mul, mul', ih]

theorem pi_sum [Fintype ι] {V : Fin m → Ex X} {U : Fin m → ι → Ex Y} (φ : X → Z) (g : ι → Y → Z) (F)
    (h : ∀ i f, Continuous f → (V i).E (fun x => f (φ x)) = ∑ k, (U i k).E fun x => f (g k x))
    (hF : autoParam (Continuous F ) _root_.StarAlgHom.map_cfc._auto_3) (hg : autoParam (∀ k, Continuous (g k) ) _root_.StarAlgHom.map_cfc._auto_3) :
    (pi V).E (fun x => F fun i => φ (x i)) =
      ∑ b : Fin m → ι, (pi fun i => U i (b i)).E fun x => F fun i => g (b i) (x i) := by
  induction m with
  --> V : Fin 0 → Ex X;  U : Fin 0 → ι → Ex Y;  F : (Fin 0 → Z) → ℝ
  --> h : ∀ (i : Fin 0) (f : Z → ℝ), Continuous f → ((V i).E fun x => f (φ x)) = ∑ k, (U i k).E fun x => f (g k x)
  | zero => rw [Fintype.sum_unique]; /-> ⊢ … = (pi fun i => U i (default i)).E fun x => F fun i => g (default i) (x i) -/ exact congrArg F (Subsingleton.elim ..)
  | succ m ih =>
    --> ih : ∀ {V : Fin m → Ex X} {U : Fin m → ι → Ex Y} (F : (Fin m → Z) → ℝ), (∀ (i : Fin m) (f : Z → ℝ), Continuous f → ((V i).E fun x => f (φ x)) = ∑ k, (U i k).E fun x => f (g k x)) → Continuous F → ((pi V).E fun x => F fun i => φ (x i)) = ∑ b, (pi fun i => U i (b i)).E fun x => F fun i => g (b i) (x i)
    --> V : Fin (m + 1) → Ex X;  U : Fin (m + 1) → ι → Ex Y;  F : (Fin (m + 1) → Z) → ℝ
    --> h : ∀ (i : Fin (m + 1)) (f : Z → ℝ), Continuous f → ((V i).E fun x => f (φ x)) = ∑ k, (U i k).E fun x => f (g k x)
    refine .trans ((V 0).congr fun a => ?_) ((h 0 (fun a => ∑ b : Fin m → ι, (pi fun i => U i.succ (b i)).E
      fun x => F (Fin.cons a fun i => g (b i) (x i))) (by fun_prop)).trans ?_)
    --> a : X
    --> ⊢ ((pi fun i => V i.succ).E fun y => (fun x => (fun x => F fun i => φ (x i)) ((fun p => Fin.cons p.1 p.2) x)) (a, y)) = ∑ b, (pi fun i => U i.succ (b i)).E fun x => F (Fin.cons (φ a) fun i => g (b i) (x i))
    · rw [← ih (F <| Fin.cons _ ·) (h ·.succ) (by fun_prop)]
      --> ⊢ … = (pi fun x => V x.succ).E fun x => F (Fin.cons (φ a) fun i => φ (x i))
      exact Ex.congr _ fun x => congrArg F (Fin.comp_cons φ ..)
    --> ⊢ (∑ k, (U 0 k).E fun x => ∑ b, (pi fun i => U i.succ (b i)).E fun x_1 => F (Fin.cons (g k x) fun i => g (b i) (x_1 i))) = …
    simp (disch := fun_prop) only [← (Fin.consEquiv fun _ => ι).sum_comp, Fintype.sum_prod_type, sum, pi_succ]
    --> ⊢ (∑ x, ∑ i, (U 0 x).E fun x_1 => (pi fun i_1 => U i_1.succ (i i_1)).E fun x_2 => F (Fin.cons (g x x_1) fun i_1 => g (i i_1) (x_2 i_1))) = ∑ x, ∑ y, (U 0 ((Fin.consEquiv fun x => ι) (x, y) 0)).E fun a => (pi fun i => U i.succ ((Fin.consEquiv fun x => ι) (x, y) i.succ)).E fun x_1 => F fun i => g ((Fin.consEquiv fun x => ι) (x, y) i) (Fin.cons a x_1 i)
    congr! 8; rename_i i
    --> x✝³ : ι;  a✝¹ : x✝³ ∈ univ;  x✝² : Fin m → ι;  a✝ : x✝² ∈ univ;  x✝¹ : Y;  x✝ : Fin m → Y
    --> i : Fin (m + 1)
    --> ⊢ Fin.cons (g x✝³ x✝¹) (fun i => g (x✝² i) (x✝ i)) i = g ((Fin.consEquiv fun x => ι) (x✝³, x✝²) i) (Fin.cons x✝¹ x✝ i)
    cases i using Fin.cases <;> rfl

section
variable [MeasurableSpace X] [OpensMeasurableSpace X]

def of {ρ : Measure X} (h : Cpt ρ) : Ex X :=
  ⟨(∫ x, · x ∂ρ), fun a b => integral_add (h.int a) (h.int b), integral_const_mul,
    h.ex.imp fun _ k => ⟨k.1, fun _ H => integral_nonneg_of_ae (k.2.mono H)⟩⟩

theorem pi_of [SecondCountableTopology X] {ρ : Fin m → Measure X} (h : ∀ i, Cpt (ρ i)) {F} (hF : Continuous F) :
    (pi fun i => of (h i)).E F = ∫ x, F x ∂.pi ρ := by
  induction m with
  --> ρ : Fin 0 → Measure X;  h : ∀ (i : Fin 0), Cpt (ρ i);  F : (Fin 0 → X) → ℝ
  --> ⊢ (pi fun i => of ⋯).E F = ∫ (x : Fin 0 → X), F x ∂Measure.pi ρ
  | zero => simp [integral_unique, Measure.real]; /-> ⊢ (pi fun i => of ⋯).E F = F default -/ rfl
  | succ m ih =>
    --> ih : ∀ {ρ : Fin m → Measure X} (h : ∀ (i : Fin m), Cpt (ρ i)) {F : (Fin m → X) → ℝ}, Continuous F → (pi fun i => of ⋯).E F = ∫ (x : Fin m → X), F x ∂Measure.pi ρ
    --> ρ : Fin (m + 1) → Measure X;  h : ∀ (i : Fin (m + 1)), Cpt (ρ i);  F : (Fin (m + 1) → X) → ℝ
    --> ⊢ (pi fun i => of ⋯).E F = ∫ (x : Fin (m + 1) → X), F x ∂Measure.pi ρ
    have this (i) := (h i).fin
    --> this : ∀ (i : Fin (m + 1)), IsFiniteMeasure (ρ i)
    choose K a b using fun i : Fin m => (h (Fin.succAbove 0 i)).ex
    --> K : Fin m → Set X;  a : ∀ (i : Fin m), IsCompact (K i)
    --> b : ∀ (i : Fin m), ∀ᵐ (x : X) ∂ρ (Fin.succAbove 0 i), x ∈ K i
    rw [← (measurePreserving_piFinSuccAbove ρ 0).symm.integral_comp']
    --> ⊢ (pi fun i => of ⋯).E F = ∫ (x : X × (Fin m → X)), F ((MeasurableEquiv.piFinSuccAbove (fun i => X) 0).symm x) ∂(ρ 0).prod (Measure.pi fun j => ρ (Fin.succAbove 0 j))
    simp only [MeasurableEquiv.piFinSuccAbove_symm_apply, Fin.insertNthEquiv, Equiv.coe_fn_mk, Fin.insertNth_zero']
    --> ⊢ (pi fun i => of ⋯).E F = ∫ (x : X × (Fin m → X)), F (Fin.cons x.1 x.2) ∂…
    rw [integral_prod _ (((h 0).prod ⟨inferInstance, _, isCompact_pi_infinite a,
      ae_all_iff.2 fun i => (Measure.quasiMeasurePreserving_eval _ i).ae (b i)⟩).int (by fun_prop))]
    --> ⊢ (pi fun i => of ⋯).E F = ∫ (x : X), ∫ (y : Fin m → X), F (Fin.cons (x, y).1 (x, y).2) ∂Measure.pi fun i => ρ (Fin.succAbove 0 i) ∂ρ 0
    exact (of (h 0)).congr fun a => ih _ (by fun_prop)

end

variable [LocallyCompactSpace X] [T35Space X] [LocallyCompactSpace Y] [T35Space Y]

theorem comm {f : X → Y → ℝ} (h : autoParam (Continuous fun p : X × Y => f p.1 p.2 ) _root_.StarAlgHom.map_cfc._auto_3) :
    V.E (fun x => W.E (f x)) = W.E fun y => V.E fun x => f x y := by
  obtain ⟨U, e⟩ := V.exists_mes
  --> U : Mes X;  e : ∀ (f : C(X, ℝ)), U f = V.E ⇑f
  obtain ⟨U', e'⟩ := W.exists_mes
  --> U' : Mes Y;  e' : ∀ (f : C(Y, ℝ)), U' f = W.E ⇑f
  exact ((e _).trans (V.congr fun _ => e' _)).symm.trans
    ((fubini U U' ⟨_, h⟩).trans ((e' _).trans (W.congr fun _ => e _)))

theorem pi_insert (V : Fin (m + 1) → Ex X) (j : Fin (m + 1)) {F} (hF : Continuous F) :
    (pi V).E F = (V j).E fun a => (pi (j.removeNth V)).E fun x => F (j.insertNth a x) := by
  induction m with (cases j using Fin.cases; (simp only [Fin.insertNth_zero']; rfl); rename_i j)
  --> V : Fin (0 + 1) → Ex X;  F : (Fin (0 + 1) → X) → ℝ;  j : Fin 0
  --> ⊢ (pi V).E F = (V j.succ).E fun a => (pi (j.succ.removeNth V)).E fun x => F (j.succ.insertNth a x)
  | zero => exact j.elim0
  | succ m ih =>
    --> ih : ∀ (V : Fin (m + 1) → Ex X) (j : Fin (m + 1)) {F : (Fin (m + 1) → X) → ℝ}, Continuous F → (pi V).E F = (V j).E fun a => (pi (j.removeNth V)).E fun x => F (j.insertNth a x)
    --> V : Fin (m + 1 + 1) → Ex X;  F : (Fin (m + 1 + 1) → X) → ℝ
    --> ⊢ (pi V).E F = (V j.succ).E fun a => (pi (j.succ.removeNth V)).E fun x => F (j.succ.insertNth a x)
    simp only [pi_succ (j.succ.removeNth V), Fin.insertNth_succ_cons]
    --> ⊢ (pi V).E F = (V j.succ).E fun a => (j.succ.removeNth V 0).E fun a_1 => (pi fun i => j.succ.removeNth V i.succ).E fun x => F (Fin.cons a_1 (j.insertNth a x))
    rw [pi_succ, (V j.succ).comm _]
    --> ⊢ ((V 0).E fun a => (pi fun i => V i.succ).E fun x => F (Fin.cons a x)) = (j.succ.removeNth V 0).E fun y => (V j.succ).E fun x => … fun x_1 => F (Fin.cons y (j.insertNth x x_1))
    unfold Fin.removeNth
    --> ⊢ … = (V (j.succ.succAbove 0)).E fun y => (V j.succ).E fun x => (pi fun i => V (j.succ.succAbove i.succ)).E …
    simp only [Fin.succ_succAbove_succ, Fin.succ_succAbove_zero]
    --> ⊢ … = (V 0).E fun y => (V j.succ).E fun x => (pi fun i => V (j.succAbove i).succ).E …
    exact Ex.congr _ fun a => ih _ j (by fun_prop)

end Ex

end

end GT.Lev

end

section -- DE.Tail


/-! A Chernoff bound for large outputs, which extra inputs do not spoil. -/

namespace GT.Ord
open DE NNReal Real Finset

noncomputable section

def plain : Set St := {c | un c = c ∧ 2 * (c.1.2.2 : ℝ) ≤ c.1.2.1 ^ 2}

theorem plain_step {c} (h : c ∈ plain) (s y) : step s (c, br y) ∈ plain :=
  ⟨by rw [un_step, h.1]; rfl, by cases s <;> simp [step, ins, br] <;> nlinarith [h.2]⟩

structure Bd (f : C(St, ℝ)) (P : Op) (r : ℝ) : Prop where
  keeps : Keeps plain P
  nn : 0 ≤ r
  le : ∀ c ∈ plain, act P f c ≤ r * f c

variable {M : Model} {f : C(St, ℝ)} {P Q : Op} {r s η : ℝ} {V : Mes In} {γ z : ℝ≥0}

theorem Keeps.on {S c} (h : Keeps S P) (hc : c ∈ S) : On S (pt c ∘L act P) := fun g hg => h g hg c hc

theorem Bd.mul (h : Bd f P r) (h' : Bd f Q s) : Bd f (P * Q) (r * s) :=
  ⟨h.1.mul h'.1, mul_nonneg h.2 h'.2, fun c hc => by
    --> ⊢ ((act (P * Q)) f) c ≤ r * s * f c
    have := (h.1.on hc).mono (g := s • f) h'.le
    --> this : (pt c ∘SL act P) ((act Q) f) ≤ (pt c ∘SL act P) (s • f)
    simp at this ⊢; /-> this : ((act P) ((act Q) f)) c ≤ s * ((act P) f) c  ⊢ ((act P) ((act Q) f)) c ≤ r * s * f c -/ nlinarith [h.le c hc, h'.2]⟩

theorem Bd.pow (h : Bd f P r) (n : ℕ) : Bd f (P ^ n) (r ^ n) := by
  induction n with
  --> ⊢ Bd f (P ^ 0) (r ^ 0)
  | zero => constructor <;> simp [Keeps]
  --> ih : Bd f (P ^ n) (r ^ n)  ⊢ Bd f (P ^ (n + 1)) (r ^ (n + 1))
  | succ n ih => simpa only [pow_succ] using ih.mul h

theorem Bd.add (h : Bd f P r) (h' : Bd f Q s) : Bd f (P + Q) (r + s) :=
  ⟨h.1.add h'.1, add_nonneg h.2 h'.2, fun c hc => by simpa [add_mul] using add_le_add (h.le c hc) (h'.le c hc)⟩

theorem Bd.smul (h : Bd f P r) (hs : 0 ≤ s) : Bd f (s • P) (s * r) :=
  ⟨h.1.smul hs, mul_nonneg hs h.2, fun c hc => by grw [mul_assoc, ← h.le c hc]; /-> ⊢ ((act (s • P)) f) c ≤ s * ((act P) f) c -/ simp⟩

theorem On.bd (h : Bare V) (b) (e : C(In, ℝ)) (e0 : ∀ y, 0 ≤ e (br y))
    (H : ∀ c ∈ plain, ∀ y, f (step b (c, br y)) ≤ f c * e (br y)) : Bd f (slot b V) (V e) := by
  refine ⟨fun g hg c hc => ?_, h _ (Set.forall_mem_range.2 e0), fun c hc => ?_⟩ <;> rw [act_slot]
  --> g : C(St, ℝ);  hg : ∀ c ∈ plain, 0 ≤ g c;  c : St;  hc : c ∈ plain  ⊢ 0 ≤ ((kern (step b) V) g) c
  · exact h _ (Set.forall_mem_range.2 fun y => hg _ (plain_step hc b y))
  --> c : St;  hc : c ∈ plain  ⊢ ((kern (step b) V) f) c ≤ V e * f c
  · exact (h.mono (g := f c • e) (Set.forall_mem_range.2 (H c hc))).trans (by simp [mul_comm])

def psi (γ z y : ℝ≥0) : ℝ := (1 + z * (γ * y)) / (1 + γ * y)

theorem psi_eq (y) : psi γ z y = z + (1 - z) / (1 + γ * y) := by unfold psi; /-> ⊢ (1 + ↑z * (↑γ * ↑y)) / (1 + ↑γ * ↑y) = ↑z + (1 - ↑z) / (1 + ↑γ * ↑y) -/ field

theorem psi_pos (γ z y) : 0 < psi γ z y := by unfold psi; /-> ⊢ 0 < (1 + ↑z * (↑γ * ↑y)) / (1 + ↑γ * ↑y) -/ positivity

theorem psi_anti (hz : z ≤ 1) : Antitone (psi γ z) := fun _ _ _ => by
  --> ⊢ psi γ z x✝¹ ≤ psi γ z x✝²
  simp only [psi_eq]; gcongr; /-> ⊢ 0 ≤ 1 - ↑z -/ simpa

theorem psi_le (hz : z ≤ 1) (y) : psi γ z y ≤ 1 := (psi_anti hz bot_le).trans (by simp [psi])

def Phi (B : ℝ) (γ z : ℝ≥0) : C(St, ℝ) :=
  ⟨fun c => psi γ z (c.1.2.1 + ex B) * exp (-(γ * (4 * (c.1.2.2 + exp B * c.1.2.1) / (c.1.2.1 + exp B)))), by
    --> ⊢ Continuous fun c => psi γ z (c.1.2.1 + ex B) * rexp (-(↑γ * (4 * (↑c.1.2.2 + rexp B * ↑c.1.2.1) / (↑c.1.2.1 + rexp B))))
    unfold psi; /-> ⊢ Continuous fun c => (1 + ↑z * (↑γ * ↑(c.1.2.1 + ex B))) / (1 + ↑γ * ↑(c.1.2.1 + ex B)) * … -/ fun_prop (disch := intros; positivity)⟩

theorem Phi_pos (B γ z c) : 0 < Phi B γ z c := mul_pos (psi_pos ..) (exp_pos _)

theorem Phi_step (hz : z ≤ 1) (B c) (hc : c ∈ plain) (y) : Phi B γ z (step false (c, br y)) ≤ Phi B γ z c * psi γ z y := by
  have A (u v : ℝ≥0) {p q : ℝ} (h : p + v ≤ q) :
      psi γ z (u + v) * exp (-(γ * q)) ≤ psi γ z u * exp (-(γ * p)) * psi γ z v := by
    have := psi_pos γ z u
    --> this : 0 < psi γ z u
    grw [psi_anti hz le_self_add, ← h, mul_add, neg_add, exp_add, mul_assoc, exp_neg (γ * v), ← add_one_le_exp (γ * v)]
    --> ⊢ psi γ z u * (rexp (-(↑γ * p)) * (↑γ * ↑v + 1)⁻¹) ≤ psi γ z u * (rexp (-(↑γ * p)) * psi γ z v)
    simp [psi.eq_1 γ z v, field, add_comm]; /-> ⊢ 0 ≤ ↑γ * ↑v * ↑z -/ positivity
  obtain ⟨E, hE⟩ := exists_eq' (a' := c.1.2.1 + ex B)
  --> E : ℝ≥0;  hE : c.1.2.1 + ex B = E
  obtain ⟨F, hF⟩ := exists_eq' (a' := c.1.2.2 + exp B * c.1.2.1)
  --> F : ℝ;  hF : ↑c.1.2.2 + rexp B * ↑c.1.2.1 = F
  have h : 2 * F ≤ E ^ 2 := by push_cast [← hE, ← hF]; /-> ⊢ 2 * (↑c.1.2.2 + rexp B * ↑c.1.2.1) ≤ (↑c.1.2.1 + rexp B) ^ 2 -/ nlinarith [hc.2, sq_nonneg (exp B)]
  have E0 : (0 : ℝ) < E := by push_cast [← hE]; /-> ⊢ 0 < ↑c.1.2.1 + rexp B -/ positivity
  suffices psi γ z (E + y) * exp (-(γ * (4 * (F + E * y) / (E + y)))) ≤ psi γ z E * exp (-(γ * (4 * F / E))) * psi γ z y by
    --> this : psi γ z (E + y) * rexp (-(↑γ * (4 * (F + ↑E * ↑y) / (↑E + ↑y)))) ≤ psi γ z E * rexp (-(↑γ * (4 * F / ↑E))) * psi γ z y
    convert this using 1 <;> simp [-mul_eq_mul_left_iff, Phi, step, ins, br, ← hE, ← hF]
    --> ⊢ psi γ z (c.1.2.1 + y + ex B) * rexp (-(↑γ * (4 * (↑c.1.2.2 + ↑c.1.2.1 * ↑y + rexp B * (↑c.1.2.1 + ↑y)) / (↑c.1.2.1 + ↑y + rexp B)))) = psi γ z (c.1.2.1 + ex B + y) * rexp (-(↑γ * (4 * (↑c.1.2.2 + rexp B * ↑c.1.2.1 + (↑c.1.2.1 + rexp B) * ↑y) / (↑c.1.2.1 + rexp B + ↑y))))
    ring_nf
  rcases le_total (y : ℝ) E with l | l
  --> l : ↑y ≤ ↑E
  · refine A _ _ ?_
    --> ⊢ 4 * F / ↑E + ↑y ≤ 4 * (F + ↑E * ↑y) / (↑E + ↑y)
    field_simp; /-> ⊢ (4 * F + ↑E * ↑y) * (↑E + ↑y) ≤ 4 * ↑E * (F + ↑E * ↑y) -/ nlinarith [mul_nonneg (mul_nonneg E0.le y.coe_nonneg) (sub_nonneg.2 l), y.coe_nonneg]
  --> l : ↑E ≤ ↑y
  · refine (add_comm y E ▸ A y E ?_).trans_eq (mul_rotate .. |>.trans (by ring) : _ * exp (-(γ * (4 * F / E))) * _ = _)
    --> ⊢ 4 * F / ↑E + ↑E ≤ 4 * (F + ↑E * ↑y) / (↑E + ↑y)
    field_simp; /-> ⊢ (4 * F + ↑E ^ 2) * (↑E + ↑y) ≤ 4 * ↑E * (F + ↑E * ↑y) -/ nlinarith [mul_nonneg (mul_pos E0 E0).le (sub_nonneg.2 l), y.coe_nonneg]

theorem Bd.mono {B} (h : Bd (Phi B γ z) P r) (hs : r ≤ s) : Bd (Phi B γ z) P s :=
  ⟨h.1, h.2.trans hs, fun c hc => by have := Phi_pos B γ z c; /-> this : 0 < (Phi B γ z) c  ⊢ ((act P) (Phi B γ z)) c ≤ s * (Phi B γ z) c -/ grw [h.le c hc, hs]⟩

theorem On.bd_one (h : Bare V) (hz : z ≤ 1) (B b) : Bd (Phi B γ z) (slot b V) (V 1) :=
  h.bd b 1 (by simp) fun c hc y => by
    --> ⊢ (Phi B γ z) ((step b) (c, br y)) ≤ (Phi B γ z) c * 1 (br y)
    have := Phi_pos B γ z c
    --> this : 0 < (Phi B γ z) c
    cases b
    --> ⊢ (Phi B γ z) ((step false) (c, br y)) ≤ (Phi B γ z) c * 1 (br y)
    · grw [Phi_step hz B c hc, psi_le hz]; /-> ⊢ (Phi B γ z) c * 1 ≤ (Phi B γ z) c * 1 (br y) -/ rfl
    --> ⊢ (Phi B γ z) ((step true) (c, br y)) ≤ (Phi B γ z) c * 1 (br y)
    · exact (mul_one _).ge

def sg (γ : ℝ≥0) : C(In, ℝ) := ⟨fun x => γ * x.1 / (1 + γ * x.1), by fun_prop (disch := intros; /-> x✝ : In  ⊢ 1 + ↑γ * ↑x✝.1 ≠ 0 -/ positivity)⟩

def Thin (M : Model) (P : Op) (η : ℝ) : Prop :=
  ∀ γ, ∀ z ≤ 1, Bd (Phi (-bb M) γ z) P (η * exp (-((1 - z) * (M.D * tv M (sg γ)))))

theorem Thin.add (h : Thin M P r) (h' : Thin M Q s) : Thin M (P + Q) (r + s) :=
  fun γ z hz => add_mul r s _ ▸ (h γ z hz).add (h' γ z hz)

theorem Thin.smul (h : Thin M P r) (hs : 0 ≤ s) : Thin M (s • P) (s * r) :=
  fun γ z hz => mul_assoc s r _ ▸ (h γ z hz).smul hs

theorem Thin.mono (h : Thin M P r) (hs : r ≤ s) : Thin M P s := fun γ z hz => (h γ z hz).mono (by gcongr)

theorem tv_one (hM : M.Valid) : tv M 1 = 1 := by have := hM.prob; /-> this : MeasureTheory.IsProbabilityMeasure M.μ -/ simp [tv_apply hM]

theorem On.thin (h : Bare V) (hM : M.Valid) {m n} (h1 : M.D ≤ m) (h2 : m + n ≤ 2 * (M.D + 2)) :
    Thin M (pw m n (tv M + V)) (exp (2 * ((M.D + 2) * V 1))) := by
  intro γ z hz
  --> γ z : ℝ≥0;  hz : z ≤ 1
  --> ⊢ Bd (Phi (-bb M) γ z) (pw m n (tv M + V)) (rexp (2 * ((↑M.D + 2) * V 1)) * rexp (-((1 - ↑z) * (↑M.D * (tv M) (sg γ)))))
  have a := (bare_tv hM).bd (f := Phi (-bb M) γ z) false (1 - (1 - z : ℝ) • sg γ)
  --> a : (∀ (y : ℝ≥0), 0 ≤ (1 - (1 - ↑z) • sg γ) (br y)) → (∀ c ∈ plain, ∀ (y : ℝ≥0), (Phi (-bb M) γ z) ((step false) (c, br y)) ≤ (Phi (-bb M) γ z) c * (1 - (1 - ↑z) • sg γ) (br y)) → Bd (Phi (-bb M) γ z) ((slot false) (tv M)) ((tv M) (1 - (1 - ↑z) • sg γ))
  have e (y) : (1 - (1 - z : ℝ) • sg γ) (br y) = psi γ z y := by simp [sg, br, psi]; /-> ⊢ 1 - (1 - ↑z) * (↑γ * ↑y / (1 + ↑γ * ↑y)) = (1 + ↑z * (↑γ * ↑y)) / (1 + ↑γ * ↑y) -/ field
  simp only [e] at a
  --> a : (∀ (y : ℝ≥0), 0 ≤ psi γ z y) → (∀ c ∈ plain, ∀ (y : ℝ≥0), … ≤ (Phi (-bb M) γ z) c * psi γ z y) → …
  rw [pw_eq, map_add, map_add]
  --> ⊢ Bd (Phi (-bb M) γ z) (((slot false) (tv M) + (slot false) V) ^ m * ((slot true) (tv M) + (slot true) V) ^ n) …
  replace a := ((a (fun y => (psi_pos ..).le) (Phi_step hz _)).add (h.bd_one hz _ false)).mono
    (le_of_eq_of_le (by simp [tv_one hM]; ring) (add_one_le_exp (V 1 - (1 - z) * tv M (sg γ))))
  --> a : Bd (Phi (-bb M) γ z) ((slot false) (tv M) + (slot false) V) (rexp (V 1 - (1 - ↑z) * (tv M) (sg γ)))
  have b := (((bare_tv hM).bd_one (γ := γ) hz (-bb M) true).add (h.bd_one hz _ true)).mono
    (le_of_eq_of_le (by rw [tv_one hM, add_comm]) (add_one_le_exp (V 1)))
  --> b : Bd (Phi (-bb M) γ z) ((slot true) (tv M) + (slot true) V) (rexp (V 1))
  refine ((a.pow m).mul (b.pow n)).mono ?_
  --> ⊢ rexp (V 1 - (1 - ↑z) * (tv M) (sg γ)) ^ m * rexp (V 1) ^ n ≤ rexp (2 * ((↑M.D + 2) * V 1)) * …
  simp only [← exp_nat_mul, ← exp_add, exp_le_exp]
  --> ⊢ ↑m * (V 1 - (1 - ↑z) * (tv M) (sg γ)) + ↑n * V 1 ≤ 2 * ((↑M.D + 2) * V 1) + -((1 - ↑z) * (↑M.D * (tv M) (sg γ)))
  rify at h1 h2 hz
  --> h1 : ↑M.D ≤ ↑m;  h2 : ↑m + ↑n ≤ 2 * (↑M.D + 2);  hz : ↑z ≤ 1
  nlinarith [h 1 (by simp), mul_nonneg (sub_nonneg.2 hz) (bare_tv hM (sg γ) fun _ _ => by dsimp [sg]; /-> x✝¹ : In;  x✝ : x✝¹ ∈ Set.range br  ⊢ 0 ≤ ↑γ * ↑x✝¹.1 / (1 + ↑γ * ↑x✝¹.1) -/ positivity)]

theorem On.thin_dpw (h : Bare V) (hM : M.Valid) :
    Thin M (dpw M.D (tv M + V) V) (2 * ((M.D + 2) * V 1) * exp (2 * ((M.D + 2) * V 1))) := by
  have e {P r} (b) (H : Thin M P r) : Thin M (P * slot b V) (r * V 1) :=
    fun γ z hz => mul_right_comm r _ _ ▸ (H γ z hz).mul (h.bd_one hz _ b)
  refine (Thin.add (.smul (e _ (h.thin hM ?_ ?_)) (by positivity)) (.smul (e _ (h.thin hM ?_ ?_)) (by positivity))).mono ?_
  --> ⊢ M.D ≤ M.D
  any_goals omega
  --> ⊢ (↑M.D + 1) * (rexp (2 * ((↑M.D + 2) * V 1)) * V 1) + (↑M.D + 2) * (rexp (2 * ((↑M.D + 2) * V 1)) * V 1) ≤ 2 * ((↑M.D + 2) * V 1) * rexp (2 * ((↑M.D + 2) * V 1))
  nlinarith [h 1 (by simp), exp_pos (2 * ((M.D + 2) * V 1))]

/-- The bound on the chance that the output exceeds `exp u`. -/
def Level (M : Model) (u p : ℝ) : Prop := 1 ≤ p ∨ ∃ S ≥ 0, S ≤ M.D * tv M (sg (ex u / 8)) ∧ (S + 1) * exp (1.5 - S) ≤ p

theorem Thin.level (h : Thin M P η) {u p} (hp : Level M u p) : ∃ f : C(St, ℝ), act P f (cty0, cty0) ≤ η * p ∧
    ∀ c, 0 ≤ f c ∧ (1 ≤ p ∨ exp u ≤ (outp (bb M) (ex (-bb M)) c).1 → 1 ≤ f c) := by
  have η0 : 0 ≤ η := by simpa using (h 0 1 le_rfl).2
  have A (γ z hz) : act P (Phi (-bb M) γ z) (cty0, cty0) ≤ _ :=
    ((h γ z hz).le _ ⟨rfl, by simp [cty0]⟩).trans (mul_le_of_le_one_right (h γ z hz).2 (by simp [Phi, cty0, psi_le hz]))
  --> A : ∀ (γ z : ℝ≥0), z ≤ 1 → ((act P) (Phi (-bb M) γ z)) (cty0, cty0) ≤ η * rexp (-((1 - ↑z) * (↑M.D * (tv M) (sg γ))))
  by_cases p1 : 1 ≤ p
  --> p1 : 1 ≤ p
  · exact ⟨_, (A 0 1 le_rfl).trans (by simp; nlinarith), by simp [Phi, psi]⟩
  --> p1 : ¬1 ≤ p
  obtain ⟨S, S0, hS, hp⟩ := hp.resolve_left p1
  --> S : ℝ;  S0 : S ≥ 0;  hS : S ≤ ↑M.D * (tv M) (sg (ex u / 8));  hp : (S + 1) * rexp (1.5 - S) ≤ p
  lift S to ℝ≥0 using S0
  --> S : ℝ≥0;  hS : ↑S ≤ ↑M.D * (tv M) (sg (ex u / 8));  hp : (↑S + 1) * rexp (1.5 - ↑S) ≤ p
  have hz : (S + 1)⁻¹ ≤ 1 := inv_le_one_of_one_le₀ (by simp)
  have z1 : 0 ≤ 1 - ((S + 1)⁻¹ : ℝ≥0).toReal := sub_nonneg.2 hz
  refine ⟨((S + 1) * exp 0.5 : ℝ) • Phi (-bb M) (ex u / 8) (S + 1)⁻¹, ?_, fun c =>
    ⟨mul_nonneg (by positivity) (Phi_pos ..).le, fun H => ?_⟩⟩
  --> ⊢ ((act P) (((↑S + 1) * rexp 0.5) • Phi (-bb M) (ex u / 8) (S + 1)⁻¹)) (cty0, cty0) ≤ η * p
  · grw [map_smul, ContinuousMap.smul_apply, A _ _ hz, ← hS, ← hp, smul_eq_mul, mul_left_comm, mul_assoc, ← exp_add]
    --> ⊢ η * ((↑S + 1) * rexp (0.5 + -((1 - ↑(S + 1)⁻¹) * ↑S))) ≤ η * ((↑S + 1) * rexp (1.5 - ↑S))
    gcongr; push_cast; field_simp; /-> ⊢ 0.5 * (↑S + 1) + -(↑S * (↑S + 1 - 1)) ≤ (↑S + 1) * (1.5 - ↑S) -/ linarith
  --> c : St;  H : 1 ≤ p ∨ rexp u ≤ ↑((outp (bb M) (ex (-bb M))) c).1
  --> ⊢ 1 ≤ (((↑S + 1) * rexp 0.5) • Phi (-bb M) (ex u / 8) (S + 1)⁻¹) c
  replace H := H.resolve_left p1
  --> H : rexp u ≤ ↑((outp (bb M) (ex (-bb M))) c).1
  simp only [Phi, ContinuousMap.smul_apply, ContinuousMap.coe_mk, psi_eq, smul_eq_mul]
  --> ⊢ 1 ≤ (↑S + 1) * rexp 0.5 * ((↑(S + 1)⁻¹ + (1 - ↑(S + 1)⁻¹) / (1 + ↑(ex u / 8) * ↑(c.1.2.1 + ex (-bb M)))) * rexp (-(↑(ex u / 8) * (4 * (↑c.1.2.2 + rexp (-bb M) * ↑c.1.2.1) / (↑c.1.2.1 + rexp (-bb M))))))
  grw [← z1]
  --> ⊢ 1 ≤ (↑S + 1) * rexp 0.5 * ((↑(S + 1)⁻¹ + 0 / …) * …)
  simp [field, ← exp_add]
  --> ⊢ rexp u * 4 * (↑c.1.2.2 + rexp (-bb M) * ↑c.1.2.1) ≤ 8 * (↑c.1.2.1 + rexp (-bb M)) * 0.5
  grw [H]
  --> ⊢ ↑((outp (bb M) (ex (-bb M))) c).1 * 4 * … ≤ 8 * (↑c.1.2.1 + rexp (-bb M)) * 0.5
  simp [outp, zz, wt, un, field]
  --> ⊢ 4 * … ≤ (↑c.1.2.2 + rexp (-bb M) * (↑c.1.2.1 + rexp (-bb M)) + (↑c.2.2.2 + rexp (-bb M) * (↑c.2.2.1 + rexp (-bb M)))) * 8 * 0.5
  rw [← sub_nonneg]; ring_nf; /-> ⊢ 0 ≤ rexp (-bb M) * ↑c.2.2.1 * 4 + rexp (-bb M) ^ 2 * 8 + ↑c.2.2.2 * 4 -/ positivity

/-- A test, on the bare message `exp u`. -/
def kk (a g u : ℝ) : ℝ := sigmoid (u + a) * sigmoid (-(u + g))

theorem kk_pos (a g u) : 0 < kk a g u := mul_pos (sigmoid_pos _) (sigmoid_pos _)

theorem kk_eq (a g u) : kk a g u = exp a * exp u / ((1 + exp a * exp u) * (1 + exp g * exp u)) := by
  simp only [kk, sigmoid, neg_neg, exp_neg, exp_add]; /-> ⊢ (1 + (rexp u * rexp a)⁻¹)⁻¹ * (1 + rexp u * rexp g)⁻¹ = … -/ field

theorem t2_br (a g u) : t2 a g (br (ex u)) = kk a g u := by simp [kk_eq, t2_apply, br, hm, div_div]

open intervalIntegral in
theorem road_le {u : ℕ → ℝ} {a g h : ℝ} (h0 : 0 ≤ h) (hu : ∀ j, u (j + 1) = u j + h) (ha : a + u 0 ≤ 0) (hg : g + u 0 ≤ 0)
    {y : ℝ≥0} {N} (hy : y ≤ exp (u N)) (β L) : β * kern mulIn (road β 0 L 1 1) (t2 a g) (br y) ≤
      4 * kk a g (u 0) + ∑ j ∈ range N, (exp h - 1) * kk a g (u j) * if exp (u j) ≤ y then 1 else 0 := by
  let k (y : ℝ) := exp a / ((1 + exp a * |y|) * (1 + exp g * |y|))
  have c : Continuous k := by fun_prop (disch := intros; /-> ⊢ (1 + rexp a * |x✝|) * (1 + rexp g * |x✝|) ≠ 0 -/ positivity)
  have A (p q r) := integral_add_adjacent_intervals (μ := MeasureTheory.volume) (c.intervalIntegrable p q) (c.intervalIntegrable q r)
  --> A : ∀ (p q r : ℝ), (∫ (x : ℝ) in p..q, k x) + ∫ (x : ℝ) in q..r, k x = ∫ (x : ℝ) in p..r, k x
  have B {p q} (h : 0 ≤ p) (h' : p ≤ q) : ∫ y in p..q, k y ≤ (q - p) * k p :=
    (integral_mono_on h' (c.intervalIntegrable ..) intervalIntegrable_const fun y ⟨_, _⟩ => by unfold k; gcongr).trans_eq
      (integral_const (k p))
  trans ∫ y in 0..min (y : ℝ) (exp (u N)), k y
  --> ⊢ β * ((kern mulIn (road β 0 L 1 1)) (t2 a g)) (br y) ≤ ∫ (y : ℝ) in 0..min (↑y) (rexp (u N)), k y
  · have e := integral_comp_mul_deriv (a := L) (b := 0) (f := fun ξ => exp (-(β * ξ)) * y)
      (fun ξ _ => (hasDerivAt_const_mul β).neg.exp.mul_const _) (by fun_prop) c
    --> e : ∫ (x : ℝ) in L..0, (k ∘ fun ξ => rexp (-(β * ξ)) * ↑y) x * (rexp ((-fun y => β * y) x) * -β * ↑y) = ∫ (x : ℝ) in rexp (-(β * L)) * ↑y..rexp (-(β * 0)) * ↑y, k x
    rw [mul_zero, neg_zero, exp_zero, one_mul] at e
    --> e : … = ∫ (x : ℝ) in rexp (-(β * L)) * ↑y..↑y, k x
    rw [min_eq_left hy, ← A 0 (exp (-(β * L)) * y), ← e, integral_symm 0 L, ← integral_neg, kern_eq (((t2 a g).comp mulIn).curry (br y)) fun _ => by rfl,
      road_apply, ← integral_const_mul]
    --> ⊢ ∫ (x : ℝ) in 0..L, β * (((t2 a g).comp mulIn).curry (br y)) (toIn (rexp (-(β * x)), 1, 1)) ≤ (∫ (x : ℝ) in 0..rexp (-(β * L)) * ↑y, k x) + ∫ (x : ℝ) in 0..L, -((k ∘ fun ξ => rexp (-(β * ξ)) * ↑y) x * (rexp ((-fun y => β * y) x) * -β * ↑y))
    refine le_add_of_nonneg_of_le (integral_nonneg (by positivity) fun _ _ => by positivity) (integral_congr fun ξ _ => ?_).le
    --> ξ : ℝ;  x✝ : ξ ∈ Set.uIcc 0 L
    --> ⊢ β * … (toIn (rexp (-(β * ξ)), 1, 1)) = -((k ∘ fun ξ => rexp (-(β * ξ)) * ↑y) ξ * (rexp ((-fun y => β * y) ξ) * -β * ↑y))
    simp [mulIn, toIn, t2_apply, br, hm, k, field]
  --> ⊢ ∫ (y : ℝ) in 0..min (↑y) (rexp (u N)), k y ≤ …
  clear hy
  induction N with
  | zero =>
    --> ⊢ ∫ (y : ℝ) in 0..min (↑y) (rexp (u 0)), k y ≤ 4 * kk a g (u 0) + ∑ j ∈ range 0, …
    grw [B le_rfl (by positivity), min_le_right, kk_eq]
    --> ⊢ (rexp (u 0) - 0) * k 0 ≤ 4 * (rexp a * rexp (u 0) / ((1 + rexp a * rexp (u 0)) * (1 + rexp g * rexp (u 0)))) + …
    nth_grw 2 [← exp_add]
    --> ⊢ (rexp (u 0) - 0) * k 0 ≤ 4 * (rexp a * rexp (u 0) / ((1 + rexp (a + u 0)) * (1 + rexp g * rexp (u 0)))) + …
    grw [ha, ← exp_add g, hg]; simp [k]; /-> ⊢ rexp (u 0) * rexp a ≤ 4 * (rexp a * rexp (u 0) / ((1 + 1) * (1 + 1))) -/ linarith
  | succ N ih =>
    --> ih : ∫ (y : ℝ) in 0..min (↑y) (rexp (u N)), k y ≤ 4 * kk a g (u 0) + ∑ j ∈ range N, (rexp h - 1) * kk a g (u j) * if rexp (u j) ≤ ↑y then 1 else 0
    --> ⊢ ∫ (y : ℝ) in 0..min (↑y) (rexp (u (N + 1))), k y ≤ 4 * kk a g (u 0) + ∑ j ∈ range (N + 1), …
    have m : exp (u N) ≤ exp (u (N + 1)) := by simpa [hu]
    grw [← A, ih, sum_range_succ, add_assoc]
    --> ⊢ 4 * kk a g (u 0) + ((∑ j ∈ range N, …) + ∫ (x : ℝ) in min (↑y) (rexp (u N))..min (↑y) (rexp (u (N + 1))), k x) ≤ 4 * kk a g (u 0) + ((∑ x ∈ range N, (rexp h - 1) * kk a g (u x) * if rexp (u x) ≤ ↑y then 1 else 0) + (rexp h - 1) * kk a g (u N) * if rexp (u N) ≤ ↑y then 1 else 0)
    gcongr
    --> ⊢ ∫ (x : ℝ) in min (↑y) (rexp (u N))..min (↑y) (rexp (u (N + 1))), k x ≤ (rexp h - 1) * kk a g (u N) * if rexp (u N) ≤ ↑y then 1 else 0
    split_ifs with l
    --> l : rexp (u N) ≤ ↑y
    --> ⊢ ∫ (x : ℝ) in min (↑y) (rexp (u N))..min (↑y) (rexp (u (N + 1))), k x ≤ (rexp h - 1) * kk a g (u N) * 1
    · grw [min_eq_right l, B (exp_pos _).le (le_min l m), min_le_right]
      --> ⊢ (rexp (u (N + 1)) - rexp (u N)) * k (rexp (u N)) ≤ (rexp h - 1) * kk a g (u N) * 1
      simp [k, kk_eq, hu, exp_add, field]
    --> l : ¬rexp (u N) ≤ ↑y
    --> ⊢ ∫ (x : ℝ) in min (↑y) (rexp (u N))..min (↑y) (rexp (u (N + 1))), k x ≤ (rexp h - 1) * kk a g (u N) * 0
    · simp [(not_le.1 l).le, (not_le.1 l).le.trans m]

theorem Thin.tail (H : Thin M P η) {u p : ℕ → ℝ} {a g h : ℝ} {N} (h0 : 0 ≤ h) (hu : ∀ j, u (j + 1) = u j + h)
    (ha : a + u 0 ≤ 0) (hg : g + u 0 ≤ 0) (hN : bb M ≤ u N) (hp : ∀ j ∈ range N, Level M (u j) (p j)) :
    M.β * conv (ker M M.start) (oo M P) (t2 a g) ≤
      4 * kk a g (u 0) * η + ∑ j ∈ range N, (exp h - 1) * kk a g (u j) * (η * p j) := by
  choose! f hf f1 using fun j hj => H.level (hp j hj)
  --> f : ℕ → C(St, ℝ);  hf : ∀ j ∈ range N, ((act P) (f j)) (cty0, cty0) ≤ η * p j
  --> f1 : ∀ j ∈ range N, ∀ (c : St), 0 ≤ (f j) c ∧ (1 ≤ p j ∨ rexp (u j) ≤ ↑((outp (bb M) (ex (-bb M))) c).1 → 1 ≤ (f j) c)
  obtain ⟨e, he, e1⟩ := H.level (u := 0) (.inl le_rfl)
  --> e : C(St, ℝ);  he : ((act P) e) (cty0, cty0) ≤ η * 1
  --> e1 : ∀ (c : St), 0 ≤ e c ∧ (1 ≤ 1 ∨ rexp 0 ≤ ↑((outp (bb M) (ex (-bb M))) c).1 → 1 ≤ e c)
  have k (j) := mul_nonneg (sub_nonneg.2 (one_le_exp h0)) (kk_pos a g (u j)).le
  --> k : ∀ (j : ℕ), 0 ≤ (rexp h - 1) * kk a g (u j)
  have := kk_pos a g (u 0)
  --> this : 0 < kk a g (u 0)
  rw [conv_comm, conv_apply, ← smul_eq_mul, ← map_smul, ker_start]
  --> ⊢ ((oo M) P) (M.β • (kern mulIn (road M.β 0 (↑M.np * M.Δ) 1 1)) (t2 a g)) ≤ …
  refine (((H 0 0 bot_le).1.on (c := (cty0, cty0)) ⟨rfl, by simp [cty0]⟩).mono
    (g := (4 * kk a g (u 0)) • e + ∑ j ∈ range N, ((exp h - 1) * kk a g (u j)) • f j) fun c hc => ?_).trans ?_
  --> c : St;  hc : c ∈ plain
  --> ⊢ (↑(pull (outp (bb M) (ex (-bb M)))) …) c ≤ ((4 * kk a g (u 0)) • e + ∑ j ∈ range N, ((rexp h - 1) * kk a g (u j)) • f j) c
  · have p := zz_pos (-bb M) c false
    --> hp : ∀ j ∈ range N, Level M (u j) (p✝ j);  hf : ∀ j ∈ range N, ((act P) (f j)) (cty0, cty0) ≤ η * p✝ j
    --> f1 : ∀ j ∈ range N, ∀ (c : St), 0 ≤ (f j) c ∧ (1 ≤ p✝ j ∨ … → 1 ≤ (f j) c)
    --> p : 0 < ↑(zz (ex (-bb M)) (un c) false)
    have b : outp (bb M) (ex (-bb M)) c = br (outp (bb M) (ex (-bb M)) c).1 := by
      rw [hc.1] at p; /-> p : 0 < ↑(zz (ex (-bb M)) c false) -/ simp [outp, br, hc.1, (coe_pos.1 p).ne']
    have q : ex (-bb M) * zz _ _ true ≤ _ := dz_le _ (un c) false false
    --> q : ex (-bb M) * zz (ex (-bb M)) (un c) true ≤ zz (ex (-bb M)) (un c) false
    rw [← coe_le_coe, NNReal.coe_mul, coe_ex, exp_neg, inv_mul_le_iff₀ (exp_pos _), ← inv_mul_le_iff₀' p] at q
    --> q : (↑(zz (ex (-bb M)) (un c) false))⁻¹ * ↑(zz (ex (-bb M)) (un c) true) ≤ rexp (bb M)
    change M.β * kern _ _ _ (outp _ _ c) ≤ _
    --> ⊢ M.β * (… (t2 a g)) ((outp (bb M) (ex (-bb M))) c) ≤ …
    grw [b, road_le h0 hu ha hg (le_trans (by exact q) (exp_le_exp.2 hN))]
    --> ⊢ (4 * kk a g (u 0) + ∑ j ∈ range N, (rexp h - 1) * kk a g (u j) * if rexp (u j) ≤ ↑((outp (bb M) (ex (-bb M))) c).1 then 1 else 0) ≤ …
    simp only [ContinuousMap.add_apply, ContinuousMap.sum_apply, ContinuousMap.smul_apply, smul_eq_mul]
    --> ⊢ … ≤ 4 * kk a g (u 0) * e c + ∑ x ∈ range N, (rexp h - 1) * kk a g (u x) * (f x) c
    refine add_le_add (le_mul_of_one_le_right (by positivity) ((e1 c).2 (.inl le_rfl)))
      (sum_le_sum fun j hj => mul_le_mul_of_nonneg_left ?_ (k j))
    --> j : ℕ;  hj : j ∈ range N
    --> ⊢ (if rexp (u j) ≤ ↑((outp (bb M) (ex (-bb M))) c).1 then 1 else 0) ≤ (f j) c
    split_ifs with l
    --> l : rexp (u j) ≤ ↑((outp (bb M) (ex (-bb M))) c).1  ⊢ 1 ≤ (f j) c
    exacts [(f1 j hj c).2 (.inr l), (f1 j hj c).1]
  --> ⊢ (pt (cty0, cty0) ∘SL act P) ((4 * kk a g (u 0)) • e + ∑ j ∈ range N, ((rexp h - 1) * kk a g (u j)) • f j) ≤ …
  · simp only [map_add, map_sum, map_smul, smul_eq_mul]
    --> ⊢ 4 * kk a g (u 0) * (pt (cty0, cty0) ∘SL act P) e + ∑ x ∈ range N, (rexp h - 1) * kk a g (u x) * (pt (cty0, cty0) ∘SL act P) (f x) ≤ …
    gcongr with j hj
    --> ⊢ (pt (cty0, cty0) ∘SL act P) e ≤ η
    exacts [by simpa using he, k j, hf j hj]

end

end GT.Ord

end

section -- Law.CL



/-! Complex laws, given by a weight and a value on some measure space. -/

namespace GT.Law
open MeasureTheory Finset Function

noncomputable section

variable {𝕜 X Y : Type} [RCLike 𝕜] [MeasurableSpace X] [MeasurableSpace Y] {F G : X → 𝕜} {g : X → ℝ}

@[fun_prop] def BM (F : X → 𝕜) : Prop := Measurable F ∧ ∃ B, ∀ x, ‖F x‖ ≤ B

@[fun_prop] theorem BM.const (c : 𝕜) : BM fun _ : X => c := ⟨measurable_const, _, fun _ => le_rfl⟩

theorem BM.comp (h : BM F) {f : Y → X} (hf : autoParam (Measurable f ) _root_.StarAlgHom.map_cfc._auto_3) : BM fun y => F (f y) :=
  ⟨h.1.comp hf, h.2.imp fun _ h _ => h _⟩

@[fun_prop] theorem BM.add : BM F → BM G → BM fun x => F x + G x :=
  fun ⟨a, _, b⟩ ⟨c, _, d⟩ => ⟨a.add c, _, fun x => norm_add_le_of_le (b x) (d x)⟩

@[fun_prop] theorem BM.sub : BM F → BM G → BM fun x => F x - G x :=
  fun ⟨a, _, b⟩ ⟨c, _, d⟩ => ⟨a.sub c, _, fun x => norm_sub_le_of_le (b x) (d x)⟩

@[fun_prop] theorem BM.mul : BM F → BM G → BM fun x => F x * G x :=
  fun ⟨a, _, b⟩ ⟨c, _, d⟩ => ⟨a.mul c, _, fun x => norm_mul_le_of_le (b x) (d x)⟩

@[fun_prop] theorem BM.ofReal (h : BM g) : BM fun x => (g x : ℂ) :=
  ⟨Complex.measurable_ofReal.comp h.1, by simpa using h.2⟩

@[fun_prop] theorem BM.sum {ι} (s : Finset ι) {F : ι → X → 𝕜} (h : ∀ i, BM (F i)) :
    BM fun x => ∑ i ∈ s, F i x := by
  choose m B hB using h
  --> m : ∀ (i : ι), Measurable (F i);  B : ι → ℝ;  hB : ∀ (i : ι) (x : X), ‖F i x‖ ≤ B i
  exact ⟨by fun_prop, _, fun x => norm_sum_le_of_le s fun i _ => hB i x⟩

theorem BM.of_mem {B : ℝ} (h : ∀ x, g x ∈ Set.Icc 0 B) (m : autoParam (Measurable g ) _root_.StarAlgHom.map_cfc._auto_3) : BM g :=
  ⟨m, B, fun x => (abs_of_nonneg (h x).1).trans_le (h x).2⟩

theorem BM.integrable (h : BM F) (μ : Measure X) [IsFiniteMeasure μ] : Integrable F μ :=
  h.2.elim fun B b => .of_bound h.1.aestronglyMeasurable B (ae_of_all _ b)

@[simp] theorem norm_add_two (n : ℕ) : ‖(n + 2 : 𝕜)‖ = n + 2 := mod_cast rfl

structure CL (𝕜 X : Type) where
  {α : Type}
  [m : MeasurableSpace α]
  μ : Measure α
  [s : SigmaFinite μ]
  ρ : α → 𝕜
  x : α → X

attribute [instance] CL.m CL.s

theorem embedding_inl : MeasurableEmbedding (Sum.inl : X → X ⊕ Y) :=
  ⟨Sum.inl_injective, measurable_inl, fun _ h => h.inl_image⟩

theorem embedding_inr : MeasurableEmbedding (Sum.inr : Y → X ⊕ Y) :=
  ⟨Sum.inr_injective, measurable_inr, fun _ h => h.inr_image⟩

def adjoin (μ : Measure X) : Measure (X ⊕ Unit) := μ.map .inl + (Measure.dirac ()).map .inr

instance sigmaFinite_adjoin (μ : Measure X) [SigmaFinite μ] : SigmaFinite (adjoin μ) :=
  have := (embedding_inl (Y := Unit)).sigmaFinite_map (μ := μ)
  Add.sigmaFinite ..

theorem integrable_adjoin {μ : Measure X} {F : X ⊕ Unit → 𝕜} (h : Integrable (F ∘ .inl) μ) :
    Integrable F (adjoin μ) :=
  (embedding_inl.integrable_map_iff.2 h).add_measure (embedding_inr.integrable_map_iff.2 .of_finite)

theorem integral_adjoin {μ : Measure X} {F : X ⊕ Unit → 𝕜} (h : Integrable (F ∘ .inl) μ) :
    ∫ a, F a ∂adjoin μ = ∫ a, F (.inl a) ∂μ + F (.inr ()) := by
  have := integrable_adjoin h
  --> this : Integrable F (adjoin μ)
  rw [adjoin, integral_add_measure this.left_of_add_measure this.right_of_add_measure,
    embedding_inl.integral_map, embedding_inr.integral_map, integral_dirac]

namespace CL

section
omit [MeasurableSpace X] [MeasurableSpace Y]
variable (L : CL 𝕜 X) (M : CL 𝕜 Y)

def E (F : X → 𝕜) : 𝕜 := ∫ a, L.ρ a * F (L.x a) ∂L.μ

def abs : CL ℝ X := ⟨L.μ, fun a => ‖L.ρ a‖, L.x⟩

def map (f : X → Y) : CL 𝕜 Y := ⟨L.μ, L.ρ, fun a => f (L.x a)⟩

def prod : CL 𝕜 (X × Y) := ⟨L.μ.prod M.μ, fun a => L.ρ a.1 * M.ρ a.2, fun a => (L.x a.1, M.x a.2)⟩

def pi (n : ℕ) : CL 𝕜 (Fin n → X) :=
  ⟨.pi fun _ : Fin n => L.μ, fun a => ∏ i, L.ρ (a i), fun a i => L.x (a i)⟩

/-- One slot of a process with intensity `L` and total mass `Λ`. -/
def thin [Big] [Zero X] (Λ : 𝕜) : CL 𝕜 X :=
  ⟨adjoin L.μ, Sum.elim (L.ρ · / (slots + 2)) fun _ => 1 - Λ / (slots + 2), Sum.elim L.x fun _ => 0⟩

theorem abs_map (f : X → Y) : (L.map f).abs = L.abs.map f := rfl

theorem abs_prod : (L.prod M).abs = L.abs.prod M.abs :=
  congrArg (CL.mk _ · _) (funext fun _ => norm_mul ..)

theorem abs_pi (n) : (L.pi n).abs = L.abs.pi n :=
  congrArg (CL.mk _ · _) (funext fun a => norm_prod univ fun i => L.ρ (a i))

theorem const_mul (c : 𝕜) (F : X → 𝕜) : L.E (fun x => c * F x) = c * L.E F := by
  simp only [E, mul_left_comm _ c, integral_const_mul]

theorem mul_const (c : 𝕜) (F : X → 𝕜) : L.E (fun x => F x * c) = L.E F * c := by
  simp only [mul_comm _ c, const_mul]

theorem const (c : 𝕜) : L.E (fun _ => c) = c * L.E 1 := by simpa using L.const_mul c 1

theorem prod_mul (F : X → 𝕜) (G : Y → 𝕜) : (L.prod M).E (fun x => F x.1 * G x.2) = L.E F * M.E G :=
  (integral_congr_ae (ae_of_all _ fun _ => mul_mul_mul_comm ..)).trans
    (integral_prod_mul (fun a => L.ρ a * F (L.x a)) fun a => M.ρ a * G (M.x a))

theorem nonneg (h : ∀ x, 0 ≤ g x) : 0 ≤ L.abs.E g :=
  integral_nonneg fun _ => mul_nonneg (norm_nonneg _) (h _)

theorem pi_succ (n) (F : _ → 𝕜) : (L.pi (n + 1)).E F = (L.prod (L.pi n)).E fun x => F (Fin.cons x.1 x.2) :=
  .trans (integral_congr_ae (ae_of_all _ fun a => congrArg₂ (· * F ·) (Fin.prod_univ_succ _)
    (Fin.cons_self_tail fun i => L.x (a i)).symm))
    ((measurePreserving_piFinSuccAbove (fun _ : Fin (n + 1) => L.μ) 0).integral_comp'
      fun a => (L.ρ a.1 * ∏ i, L.ρ (a.2 i)) * F (Fin.cons (L.x a.1) fun i => L.x (a.2 i)))

end

structure Ok (L : CL 𝕜 X) : Prop where
  int : Integrable L.ρ L.μ
  mρ : Measurable L.ρ
  mx : Measurable L.x

namespace Ok

variable {L : CL 𝕜 X} {M : CL 𝕜 Y} (h : L.Ok)
include h

theorem abs : L.abs.Ok := ⟨h.1.norm, h.2.norm, h.3⟩

theorem map {f : X → Y} (hf : Measurable f) : (L.map f).Ok := ⟨h.1, h.2, hf.comp h.3⟩

theorem prod (k : M.Ok) : (L.prod M).Ok :=
  ⟨h.1.mul_prod k.1, (h.2.comp measurable_fst).mul (k.2.comp measurable_snd), h.3.prodMap k.3⟩

theorem pi (n) : (L.pi n).Ok :=
  ⟨.fintype_prod fun _ => h.1, measurable_prod (f := fun i (a : Fin n → _) => L.ρ (a i)) univ
    fun i _ => h.2.comp (measurable_pi_apply i),
    measurable_pi_lambda _ fun i => h.3.comp (measurable_pi_apply i)⟩

theorem thin [Big] [Zero X] (Λ) : (L.thin Λ).Ok :=
  ⟨integrable_adjoin (h.1.div_const _), (h.2.div_const _).sumElim measurable_const,
    h.3.sumElim measurable_const⟩

theorem integrable (hF : BM F) : Integrable (fun a => L.ρ a * F (L.x a)) L.μ :=
  hF.2.elim fun _ b => h.1.mul_bdd (hF.1.comp h.3).aestronglyMeasurable (ae_of_all _ fun _ => b _)

theorem add (hF : BM F) (hG : BM G) : L.E (fun x => F x + G x) = L.E F + L.E G := by
  simp only [E, mul_add, integral_add (h.integrable hF) (h.integrable hG)]

theorem sub (hF : BM F) (hG : BM G) : L.E (fun x => F x - G x) = L.E F - L.E G := by
  simp only [E, mul_sub, integral_sub (h.integrable hF) (h.integrable hG)]

theorem sum {ι} (s : Finset ι) {F : ι → X → 𝕜} (hF : ∀ i, BM (F i)) :
    L.E (fun x => ∑ i ∈ s, F i x) = ∑ i ∈ s, L.E (F i) := by
  simp only [E, mul_sum, integral_finsetSum s fun i _ => h.integrable (hF i)]

theorem mono {f : X → ℝ} (hf : BM f) (hg : BM g) (b : ∀ x, f x ≤ g x) : L.abs.E f ≤ L.abs.E g :=
  integral_mono (h.abs.integrable hf) (h.abs.integrable hg) fun _ => mul_le_mul_of_nonneg_left (b _) (norm_nonneg _)

theorem norm_le (hg : BM g) (b : ∀ x, ‖F x‖ ≤ g x) : ‖L.E F‖ ≤ L.abs.E g :=
  norm_integral_le_of_norm_le (h.abs.integrable hg) (ae_of_all _ fun _ => norm_mul_le_of_le le_rfl (b _))

theorem norm_le' {B : ℝ} (b : ∀ x, ‖F x‖ ≤ B) : ‖L.E F‖ ≤ B * L.abs.E 1 :=
  (h.norm_le (.const B) b).trans_eq (const ..)

theorem bm {F : Y → X → 𝕜} (hF : BM fun x : Y × X => F x.1 x.2) : BM fun y => L.E (F y) :=
  ⟨((h.2.comp measurable_snd).mul (hF.1.comp (measurable_id.prodMap h.3))).stronglyMeasurable
    |>.integral_prod_right' (ν := L.μ) |>.measurable,
    hF.2.elim fun _ b => ⟨_, fun y => h.norm_le' fun x => b (y, x)⟩⟩

theorem fubini (k : M.Ok) {F : X × Y → 𝕜} (hF : BM F) :
    (L.prod M).E F = L.E fun x => M.E fun y => F (x, y) :=
  (integral_prod _ ((h.prod k).integrable hF)).trans (by simp [E, CL.prod, mul_assoc, integral_const_mul])

theorem fubini' (k : M.Ok) {F : X × Y → 𝕜} (hF : BM F) :
    (L.prod M).E F = M.E fun y => L.E fun x => F (x, y) :=
  (integral_prod_symm _ ((h.prod k).integrable hF)).trans
    (by simp [E, CL.prod, mul_comm _ (M.ρ _), mul_assoc, integral_const_mul])

theorem thin_E [Big] [Zero X] (hF : BM F) : (L.thin (L.E 1)).E F = F 0 + L.E (fun x => F x - F 0) / (slots + 2) := by
  rw [h.sub hF (.const _), const]
  --> ⊢ (L.thin (L.E 1)).E F = F 0 + (L.E F - F 0 * L.E 1) / (↑slots + 2)
  refine (integral_adjoin ?_).trans ?_
  --> ⊢ Integrable ((fun a => (L.thin (L.E 1)).ρ a * F ((L.thin (L.E 1)).x a)) ∘ Sum.inl) L.μ
  · simpa [CL.thin, comp_def, div_mul_eq_mul_div] using (h.integrable hF).div_const _
  --> ⊢ ∫ (a : L.α), (L.thin (L.E 1)).ρ (Sum.inl a) * F ((L.thin (L.E 1)).x (Sum.inl a)) ∂L.μ + (L.thin (L.E 1)).ρ (Sum.inr ()) * F ((L.thin (L.E 1)).x (Sum.inr ())) = …
  · simp [CL.thin, div_mul_eq_mul_div, integral_div, E]
    --> ⊢ (∫ (a : L.α), L.ρ a * F (L.x a) ∂L.μ) / (↑slots + 2) + (1 - (∫ (a : L.α), L.ρ a ∂L.μ) / (↑slots + 2)) * F 0 = F 0 + (∫ (a : L.α), L.ρ a * F (L.x a) ∂L.μ - F 0 * ∫ (a : L.α), L.ρ a ∂L.μ) / (↑slots + 2)
    ring

theorem thin_abs [Big] [Zero X] (hg : BM g) (Λ) :
    (L.thin Λ).abs.E g = L.abs.E g / (slots + 2) + ‖1 - Λ / (slots + 2)‖ * g 0 := by
  refine (integral_adjoin ?_).trans ?_
  --> ⊢ Integrable ((fun a => (L.thin Λ).abs.ρ a * g ((L.thin Λ).abs.x a)) ∘ Sum.inl) L.μ
  · simpa [CL.thin, CL.abs, comp_def, div_mul_eq_mul_div] using! (h.abs.integrable hg).div_const _
  --> ⊢ ∫ (a : L.α), (L.thin Λ).abs.ρ (Sum.inl a) * g ((L.thin Λ).abs.x (Sum.inl a)) ∂L.μ + (L.thin Λ).abs.ρ (Sum.inr ()) * g ((L.thin Λ).abs.x (Sum.inr ())) = …
  · simp [CL.thin, CL.abs, div_mul_eq_mul_div, integral_div, E]
    --> ⊢ (∫ (a : L.α), ‖L.ρ a‖ * g (L.x a) ∂L.μ) / (↑slots + 2) = (∫ (a : L.α), ‖L.ρ a‖ * g (L.x a) ∂L.μ) / (↑slots + 2)
    rfl

end Ok

open scoped ComplexOrder in
def Pos (L : CL ℂ X) : Prop := ∀ a, 0 ≤ L.ρ a

theorem Pos.real {X} {L : CL ℂ X} (h : L.Pos) (g : X → ℝ) : L.E (g ·) = L.abs.E g :=
  .trans (integral_congr_ae (ae_of_all _ fun a => by simp [abs, Complex.norm_of_nonneg' (h a)])) integral_complex_ofReal

theorem Pos.im {L : CL ℂ X} (h : L.Pos) (k : L.Ok) {F} (hF : BM F) : (L.E F).im = L.abs.E fun x => (F x).im :=
  (integral_im (k.integrable hF)).symm.trans (integral_congr_ae (ae_of_all _ fun a =>
    .trans (by rw [Complex.norm_of_nonneg' (h a)]; rfl) (Complex.im_ofReal_mul ‖L.ρ a‖ _)))

end CL
end
end GT.Law

end

section -- Cut.Lim


/-! Means along an ultrafilter, so that `o(1)` errors become equalities; ports; tame functions. -/

namespace GT.Cut
open Finset Filter Topology

noncomputable section

variable {S T V : Type} [Fintype S] [Fintype T] [Fintype V] [DecidableEq S] {N n : ℕ} {C C' : ℝ}
  {π : S → ℝ} {μ : Item T V (S × Slot N) → ℝ}

/-- An ensemble, and a linear extension of the limit along an ultrafilter. -/
structure Sys (π : S → ℝ) (μ : Item T V (S × Slot N) → ℝ) where
  good : Good π μ
  F : Ultrafilter ℕ
  le : (F : Filter ℕ) ≤ atTop
  lim : (ℕ → ℝ) →ₗ[ℝ] ℝ
  lim_eq {a : ℕ → ℝ} {x : ℝ} : Tendsto a F (𝓝 x) → lim a = x

theorem Good.eventually (h : Good π μ) {p : ℕ → Prop} (H : ∀ Y : Sys π μ, ∀ᶠ n in Y.F, p n) : ∀ᶠ n in atTop, p n := by
  refine mem_iff_ultrafilter.2 fun F hF => ?_
  --> F : Ultrafilter ℕ;  hF : ↑F ≤ atTop  ⊢ {x | (fun n => p n) x} ∈ F
  let Z : Submodule ℝ (ℕ → ℝ) := ⟨⟨⟨{a | Tendsto a F (𝓝 0)},
    fun h h' => (Tendsto.add h h').trans_eq (by rw [add_zero])⟩, tendsto_const_nhds⟩,
    fun c _ h => (Tendsto.const_mul c h).trans_eq (by rw [mul_zero])⟩
  obtain ⟨f, h0, h1⟩ := (0 : Z →ₗ[ℝ] ℝ).exists_extend_of_notMem (v := 1)
    (fun h => one_ne_zero' ℝ (tendsto_nhds_unique tendsto_const_nhds h)) 1
  --> f : (ℕ → ℝ) →ₗ[ℝ] ℝ;  h0 : f ∘ₗ Z.subtype = 0;  h1 : f 1 = 1
  refine H ⟨h, F, hF, f, fun {a x} ha => ?_⟩
  --> a : ℕ → ℝ;  x : ℝ;  ha : Tendsto a (↑F) (𝓝 x)  ⊢ f a = x
  have : f (a - x • 1) = 0 := LinearMap.congr_fun h0
    ⟨_, (ha.sub_const (x * 1)).trans_eq (by rw [mul_one, sub_self])⟩
  simpa [h1, sub_eq_zero] using this

/-- The two configurations agree, except at two stars. -/
def Near (ω ω' : Conf S T V N n) : Prop :=
  ∃ i i', ∀ a ∉ ({i, i'} : Finset _), ω.1 a = ω'.1 a ∧ ∀ j, (a, j) ∈ used ω.2 ↔ (a, j) ∈ used ω'.2

structure Tame (C : ℝ) (f : Conf S T V N n → ℝ) : Prop where
  bdd (ω) : |f ω| ≤ C
  lip {ω ω'} : Near ω ω' → |f ω - f ω'| ≤ C / n

theorem Tame.const {c : ℝ} (h : |c| ≤ C) : Tame C fun _ : Conf S T V N n => c :=
  ⟨fun _ => h, fun _ => by grw [sub_self, abs_zero, ← h]; /-> ⊢ 0 ≤ |c| / ↑n -/ positivity⟩

theorem Tame.add {f g : Conf S T V N n → ℝ} (hf : Tame C f) (hg : Tame C' g) :
    Tame (C + C') fun ω => f ω + g ω :=
  ⟨fun ω => bd_add (hf.1 ω) (hg.1 ω), fun h => by
    --> ⊢ |f ω✝ + g ω✝ - (f ω'✝ + g ω'✝)| ≤ (C + C') / ↑n
    rw [add_sub_add_comm, add_div]; /-> ⊢ |f ω✝ - f ω'✝ + (g ω✝ - g ω'✝)| ≤ C / ↑n + C' / ↑n -/ exact bd_add (hf.2 h) (hg.2 h)⟩

theorem Tame.mul {f : Conf S T V N n → ℝ} (hf : Tame C f) (c : ℝ) : Tame (|c| * C) fun ω => c * f ω :=
  ⟨fun ω => bd_mul le_rfl (hf.1 ω), fun h => by grw [← mul_sub, abs_mul, hf.2 h, mul_div]⟩

theorem Tame.sum {ι : Type} {s : Finset ι} {C : ι → ℝ} {f : ι → Conf S T V N n → ℝ}
    (hf : ∀ i, Tame (C i) (f i)) : Tame (∑ i ∈ s, C i) fun ω => ∑ i ∈ s, f i ω :=
  ⟨fun ω => bd_sum fun i => (hf i).1 ω, fun h => by
    --> ⊢ |∑ i ∈ s, f i ω✝ - ∑ i ∈ s, f i ω'✝| ≤ (∑ i ∈ s, C i) / ↑n
    rw [← sum_sub_distrib, sum_div]; /-> ⊢ |∑ x ∈ s, (f x ω✝ - f x ω'✝)| ≤ ∑ i ∈ s, C i / ↑n -/ exact bd_sum fun i => (hf i).2 h⟩

/-- An edge, in either direction. -/
def arc {α : Type} (d : Bool) (v : V) (h h' : α) : Item T V α := bif d then .edge v h h' else .edge v h' h

omit [Fintype T] [Fintype V] in
theorem mem_arc {α : Type} {d v} {a h h' : α} : a ∈ ends (arc d v h h' : Item T V α) ↔ a = h ∨ a = h' := by
  cases d <;> simp [arc, ends, or_comm]

variable [DecidableEq T] [DecidableEq V]

theorem mem_used_insert {x : Item T V (Half N n)} {G : Gr T V N n} {h : Half N n} :
    h ∈ used (insert x G) ↔ h ∈ ends x ∨ h ∈ used G := by
  simp only [used, Multiset.mem_sum, exists_mem_insert]

theorem near_add (ω : Conf S T V N n) (x) : Near (add ω x) ω :=
  ⟨x.fst.1, x.rec (fun _ h => h.1) fun _ _ h => h.1, by
    --> ⊢ ∀ a ∉ {x.fst.1, Item.rec (fun x h => h.1) (fun x x_1 h => h.1) x}, (add ω x).1 a = ω.1 a ∧ ∀ (j : Slot N), (a, j) ∈ used (add ω x).2 ↔ (a, j) ∈ used ω.2
    cases x <;> simp +contextual [mem_used_insert, ends, Item.fst, Prod.ext_iff]⟩

namespace Sys

variable (Y : Sys π μ) {F G : ∀ n, Conf S T V N n → ℝ}

def Ex (F : ∀ n, Conf S T V N n → ℝ) : ℝ := Y.lim fun n => ex π μ (F n)

theorem Ex_add : Y.Ex (fun n ω => F n ω + G n ω) = Y.Ex F + Y.Ex G := by
  simp only [Ex, ex_add]
  --> ⊢ (Y.lim fun n => ex π μ (F n) + ex π μ (G n)) = (Y.lim fun n => ex π μ (F n)) + Y.lim fun n => ex π μ (G n)
  exact Y.lim.map_add _ _

theorem Ex_sub : Y.Ex (fun n ω => F n ω - G n ω) = Y.Ex F - Y.Ex G := by
  simp only [eq_sub_iff_add_eq, ← Ex_add, sub_add_cancel]

theorem Ex_mul (c : ℝ) : Y.Ex (fun n ω => c * F n ω) = c * Y.Ex F := by
  simp only [Ex, ex_mul]
  --> ⊢ (Y.lim fun n => c * ex π μ (F n)) = c * Y.lim fun n => ex π μ (F n)
  exact Y.lim.map_smul c _

theorem Ex_div (c : ℝ) : Y.Ex (fun n ω => F n ω / c) = Y.Ex F / c := by
  simp only [div_eq_inv_mul, Ex_mul]

theorem Ex_sum {ι : Type} (s : Finset ι) (F : ι → ∀ n, Conf S T V N n → ℝ) :
    Y.Ex (fun n ω => ∑ a ∈ s, F a n ω) = ∑ a ∈ s, Y.Ex (F a) := by
  simp only [Ex, ex_sum, ← map_sum, sum_fn]

theorem Ex_const (c : ℝ) : Y.Ex (fun _ _ => c) = c := by
  rw [← mul_one c, Ex_mul, Ex, Y.lim_eq (Y.good.mass.mono_left Y.le)]

theorem Ex_congr (h : ∀ n ω, Ok π μ ω → F n ω = G n ω) : Y.Ex F = Y.Ex G :=
  congrArg Y.lim (funext fun n => ex_congr (h n))

theorem Ex_eq {e : ∀ n, Conf S T V N n → ℝ} (he : Negl π μ e)
    (h : ∀ n > 0, ∀ ω, |F n ω - G n ω| ≤ e n ω) : Y.Ex F = Y.Ex G := by
  rw [← sub_eq_zero, ← Ex_sub]
  --> ⊢ (Y.Ex fun n ω => F n ω - G n ω) = 0
  exact Y.lim_eq ((Y.good.squeeze he fun n hn ω _ => h n hn ω).mono_left Y.le)

theorem Ex_close (h : ∀ n ω, |F n ω - G n ω| ≤ C / n) : Y.Ex F = Y.Ex G :=
  Y.Ex_eq (Y.good.negl_div C) fun n _ => h n

theorem Ex_close' (h : ∀ n ω, Ok π μ ω → |F n ω - G n ω| ≤ C / n) : Y.Ex F = Y.Ex G := by
  rw [← sub_eq_zero, ← Ex_sub]
  --> ⊢ (Y.Ex fun n ω => F n ω - G n ω) = 0
  exact Y.lim_eq ((Y.good.squeeze (Y.good.negl_div C) fun n _ => h n).mono_left Y.le)

theorem tendsto (h : ∀ n ω, |F n ω| ≤ C) : Tendsto (fun n => ex π μ (F n)) Y.F (𝓝 (Y.Ex F)) := by
  obtain ⟨x, -, hx⟩ := (isCompact_Icc (a := -|C|) (b := |C|)).ultrafilter_le_nhds'
    (Y.F.map fun n => ex π μ (F n))
    (Ultrafilter.mem_map.2 (univ_mem' fun n => abs_le.1 (Y.good.bdd (h n))))
  --> x : ℝ;  hx : ↑(Ultrafilter.map (fun n => ex π μ (F n)) Y.F) ≤ 𝓝 x
  rwa [Ex, Y.lim_eq hx]

theorem Ex_mono (hF : ∀ n ω, |F n ω| ≤ C) (hG : ∀ n ω, |G n ω| ≤ C')
    (h : ∀ n > 0, ∀ ω, Ok π μ ω → F n ω ≤ G n ω) : Y.Ex F ≤ Y.Ex G :=
  le_of_tendsto_of_tendsto (Y.tendsto hF) (Y.tendsto hG)
    (Y.le ((eventually_gt_atTop 0).mono fun n hn => Y.good.mono (h n hn)))

theorem Ex_abs_le (hG : ∀ n ω, |G n ω| ≤ C) (h : ∀ n ω, |F n ω| ≤ G n ω) : |Y.Ex F| ≤ Y.Ex G :=
  le_of_tendsto_of_tendsto' (Y.tendsto fun n ω => (h n ω).trans (le_of_abs_le (hG n ω))).abs
    (Y.tendsto hG) fun n => Y.good.abs_le fun ω _ => h n ω

include Y in
theorem exists_live : ∃ s, 0 < π s := by
  by_contra! h
  --> h : ∀ (s : S), π s ≤ 0  ⊢ False
  exact (sum_nonpos fun s _ => h s).not_gt (Y.good.sum ▸ one_pos)

/-- The share of stars that have type `s` and free slots `A`. -/
def vol (_ : Sys π μ) (s : S) (A : Finset (Slot N)) : ℝ := π s * ∏ j ∈ A, room π μ (s, j) / π s

/-- Asymptotically, the mean of `g` over the stars of type `s` whose slots `A` are free. -/
def star (s : S) (A : Finset (Slot N)) (ω : Conf S T V N n) (g : Fin n → ℝ) : ℝ :=
  (∑ i ∈ free ω.1 (used ω.2) s A, g i) / n / Y.vol s A

def port (l : S × Slot N) (ω : Conf S T V N n) (g : Half N n → ℝ) : ℝ :=
  Y.star l.1 {l.2} ω fun i => g (i, l.2)

def ports (k : Item T V (S × Slot N)) (ω : Conf S T V N n) (g : Item T V (Half N n) → ℝ) : ℝ :=
  match k with
  | .tag u l => Y.port l ω fun h => g (.tag u h)
  | .edge v l l' => Y.port l ω fun h => Y.port l' ω fun h' => g (.edge v h h')

variable {s : S} {A : Finset (Slot N)} {ω : Conf S T V N n} {l : S × Slot N} {g g' : Fin n → ℝ}

theorem vol_nonneg (s A) : 0 ≤ Y.vol s A :=
  mul_nonneg (Y.good.pos s) (prod_nonneg fun _ _ => div_nonneg (Y.good.room_nonneg _) (Y.good.pos s))

theorem vol_pos (h : 0 < π s) (A) : 0 < Y.vol s A :=
  mul_pos h (prod_pos fun _ _ => div_pos (Y.good.room_pos h) h)

theorem vol_single (h : 0 < π l.1) : Y.vol l.1 {l.2} = room π μ l := by
  rw [vol, prod_singleton, mul_div_cancel₀ _ h.ne']

theorem lin_star : Lin (Y.star s A ω) :=
  lin_sum (free ω.1 (used ω.2) s A) (fun _ => 1 / n / Y.vol s A) (fun _ => by positivity [Y.vol_nonneg s A])
    fun f => by rw [← mul_sum, star]; /-> ⊢ (∑ i ∈ free ω.1 (used ω.2) s A, f i) / ↑n / Y.vol s A = 1 / ↑n / Y.vol s A * ∑ i ∈ free ω.1 (used ω.2) s A, f i -/ ring

theorem lin_port : Lin (Y.port l ω) := Y.lin_star.map _

theorem lin_ports : ∀ {k}, Lin (Y.ports k ω)
  | .tag .. => Y.lin_port.map _
  | .edge .. => Y.lin_port.bind fun _ => Y.lin_port.map _

theorem star_congr (h : ∀ i ∈ free ω.1 (used ω.2) s A, g i = g' i) : Y.star s A ω g = Y.star s A ω g' := by
  rw [star, sum_congr rfl h, star]

theorem star_le_sum (h : ∑ i, |g i| ≤ C) : |Y.star s A ω g| ≤ C / Y.vol s A / n := by
  have := Y.vol_nonneg s A
  --> this : 0 ≤ Y.vol s A
  grw [Y.lin_star.abs_le fun _ => le_rfl, star, sum_le_univ_sum_of_nonneg fun _ => abs_nonneg _, h,
    div_right_comm]

theorem bd_star (h : ∀ i, |g i| ≤ C) : |Y.star s A ω g| ≤ |C| / Y.vol s A :=
  (Y.star_le_sum (sum_le_sum fun i _ => (h i).trans (le_abs_self C))).trans <|
    div_le_of_le_mul₀ n.cast_nonneg (div_nonneg (abs_nonneg C) (Y.vol_nonneg s A))
      (le_of_eq (by rw [Fin.sum_const]; /-> ⊢ n • |C| / Y.vol s A = |C| / Y.vol s A * ↑n -/ ring))

theorem bd_port {g : Half N n → ℝ} (h : ∀ h, |g h| ≤ C) : |Y.port l ω g| ≤ |C| / Y.vol l.1 {l.2} :=
  Y.bd_star fun _ => h _

theorem sum_close (B : Finset (Fin n)) (m : ℕ) (hB : #B ≤ m) (h : ∀ i ∉ B, |g i| ≤ C / n)
    (h' : ∀ i ∈ B, |g i| ≤ C') : ∑ i, |g i| ≤ m * |C'| + |C| := by
  grw [← sum_add_sum_compl B, sum_le_sum h', sum_le_sum fun i hi => h i (mem_compl.1 hi),
    sum_const, sum_const, nsmul_eq_mul, nsmul_eq_mul]
  --> ⊢ ↑(#B) * C' + ↑(#Bᶜ) * (C / ↑n) ≤ ↑m * |C'| + |C|
  refine add_le_add (by grw [← hB, ← le_abs_self]) ?_
  --> ⊢ ↑(#Bᶜ) * (C / ↑n) ≤ |C|
  grw [le_abs_self C, card_le_univ, Fintype.card_fin, mul_div_left_comm, div_self_le_one, mul_one]

theorem star_off (B : Finset (Fin n)) (m : ℕ) (hB : #B ≤ m) (h : ∀ i ∉ B, |g i - g' i| ≤ C / n)
    (h' : ∀ i ∈ B, |g i - g' i| ≤ C') :
    |Y.star s A ω g - Y.star s A ω g'| ≤ (m * |C'| + |C|) / Y.vol s A / n :=
  Y.lin_star.sub g g' ▸ Y.star_le_sum (sum_close B m hB h h')

theorem star_close (h : ∀ i, |g i - g' i| ≤ C / n) :
    |Y.star s A ω g - Y.star s A ω g'| ≤ |C| / Y.vol s A / n := by
  simpa using Y.star_off (C' := 0) ∅ 0 le_rfl (fun i _ => h i) (by simp)

theorem tame_star {g : Conf S T V N n → Fin n → ℝ} (h : ∀ i, Tame C (g · i)) :
    Tame ((2 * |C + C| + |C|) / Y.vol s A) fun ω => Y.star s A ω (g ω) := by
  have hv := Y.vol_nonneg s A
  --> hv : 0 ≤ Y.vol s A
  refine ⟨fun ω => (Y.bd_star fun i => (h i).1 ω).trans (by gcongr; simp), fun {ω ω'} hω => ?_⟩
  --> ω ω' : Conf S T V N n;  hω : Near ω ω'
  --> ⊢ |Y.star s A ω (g ω) - Y.star s A ω' (g ω')| ≤ (2 * |C + C| + |C|) / Y.vol s A / ↑n
  have ⟨i, i', H⟩ := hω
  --> i i' : Fin n
  --> H : ∀ a ∉ {i, i'}, ω.1 a = ω'.1 a ∧ ∀ (j : Slot N), (a, j) ∈ used ω.2 ↔ (a, j) ∈ used ω'.2
  have := sum_close (g := fun a => (if a ∈ free ω.1 (used ω.2) s A then g ω a else 0) -
    if a ∈ free ω'.1 (used ω'.2) s A then g ω' a else 0) (C := C) {i, i'} 2 card_le_two
    (fun a ha => by simpa only [mem_free, H a ha, ite_sub_ite, sub_self] using bd_ite ((h a).2 hω))
    fun a _ => bd_sub (bd_ite ((h a).1 ω)) (bd_ite ((h a).1 ω'))
  --> this : ∑ i, |(if i ∈ free ω.1 (used ω.2) s A then g ω i else 0) - if i ∈ free ω'.1 (used ω'.2) s A then g ω' i else 0| ≤ ↑2 * |C + C| + |C|
  replace := (abs_sum_le_sum_abs _ _).trans this
  --> this : |∑ i, (… - …)| ≤ ↑2 * |C + C| + |C|
  rw [sum_sub_distrib, Fintype.sum_ite_mem, Fintype.sum_ite_mem, Nat.cast_ofNat] at this
  --> this : |∑ i ∈ free ω.1 (used ω.2) s A, g ω i - ∑ i ∈ free ω'.1 (used ω'.2) s A, g ω' i| ≤ 2 * |C + C| + |C|
  grw [star, star, ← sub_div, ← sub_div, abs_div, abs_div, abs_of_nonneg hv, Nat.abs_cast, this,
    div_right_comm]

/-- The relative error in the number of free half-edges with label `l`. -/
def dev (_ : Sys π μ) (l : S × Slot N) (n : ℕ) (ω : Conf S T V N n) : ℝ :=
  (room π μ l)⁻¹ * (|#(free ω.1 (used ω.2) l.1 {l.2}) / n - room π μ l| + 2 / n)

theorem negl_dev (l : S × Slot N) : Negl π μ (Y.dev l) :=
  ((Y.good.lln_free l).add (Y.good.negl_div 2)).mul _

theorem port_sub_pick (hl : 0 < π l.1) (hn : 0 < n) {U : Multiset (Half N n)}
    (hU : free ω.1 U l.1 {l.2} ⊆ free ω.1 (used ω.2) l.1 {l.2} ∧
      #(free ω.1 (used ω.2) l.1 {l.2}) ≤ #(free ω.1 U l.1 {l.2}) + 1)
    {g : Half N n → ℝ} (h : ∀ h, |g h| ≤ C) : |Y.port l ω g - pick ω.1 U l g| ≤ |C| * Y.dev l n ω := by
  have hr := Y.good.room_pos hl
  --> hr : 0 < room π μ l
  have h1 : |pick ω.1 U l g| ≤ |C| := abs_pick_le h
  have h2 : _ * pick ω.1 U l g = _ := card_mul_expect (free ω.1 U l.1 {l.2}) fun i => g (i, l.2)
  --> h2 : ↑(#(free ω.1 U l.1 {l.2})) * pick ω.1 U l g = ∑ i ∈ free ω.1 U l.1 {l.2}, g (i, l.2)
  rw [port, star, dev, Y.vol_single hl]
  --> ⊢ |(∑ i ∈ free ω.1 (used ω.2) l.1 {l.2}, g (i, l.2)) / ↑n / room π μ l - pick ω.1 U l g| ≤ |C| * ((room π μ l)⁻¹ * (|↑(#(free ω.1 (used ω.2) l.1 {l.2})) / ↑n - room π μ l| + 2 / ↑n))
  generalize pick ω.1 U l g = m, free ω.1 U l.1 {l.2} = A, free ω.1 (used ω.2) l.1 {l.2} = B,
    room π μ l = r at *
  --> m : ℝ;  A B : Finset (Fin n);  r : ℝ;  hU : A ⊆ B ∧ #B ≤ #A + 1;  hr : 0 < r;  h1 : |m| ≤ |C|
  --> h2 : ↑(#A) * m = ∑ i ∈ A, g (i, l.2)
  --> ⊢ |(∑ i ∈ B, g (i, l.2)) / ↑n / r - m| ≤ |C| * (r⁻¹ * (|↑(#B) / ↑n - r| + 2 / ↑n))
  have h3 : #(B \ A) ≤ 1 := by rw [card_sdiff_of_subset hU.1]; /-> ⊢ #B - #A ≤ 1 -/ omega
  have h4 := bd_sum (s := B \ A) fun i => bd_sub ((h (i, l.2)).trans (le_abs_self C)) h1
  --> h4 : |∑ a ∈ B \ A, (g (a, l.2) - m)| ≤ ∑ a ∈ B \ A, (|C| + |C|)
  grw [sum_const, nsmul_eq_mul, h3, sum_sdiff_eq_sub hU.1] at h4
  --> h4 : |∑ x ∈ B, (g (x, l.2) - m) - ∑ x ∈ A, (g (x, l.2) - m)| ≤ ↑1 * (|C| + |C|)
  simp only [sum_sub_distrib, sum_const, nsmul_eq_mul, h2, Nat.cast_one] at h4
  --> h4 : |∑ x ∈ B, g (x, l.2) - ↑(#B) * m - (∑ x ∈ A, g (x, l.2) - ∑ x ∈ A, g (x, l.2))| ≤ 1 * (|C| + |C|)
  exact le_of_eq_of_le (congrArg abs (by field_simp; ring)) <|
    (bd_mul (abs_of_pos (inv_pos.2 hr)).le (bd_add (bd_mul h1 (le_refl |#B / n - r|))
      (bd_mul h4 (abs_of_nonneg (inv_nonneg.2 n.cast_nonneg)).le))).trans_eq (by ring)

theorem Ex_put {F : ∀ n, Conf S T V N n → Item T V (Half N n) → ℝ} (hF : ∀ n ω x, |F n ω x| ≤ C)
    {k : Item T V (S × Slot N)} (hk : Live π k) :
    Y.Ex (fun n ω => put ω k (F n ω)) = Y.Ex fun n ω => Y.ports k ω (F n ω) := by
  symm
  --> ⊢ (Y.Ex fun n ω => Y.ports k ω (F n ω)) = Y.Ex fun n ω => put ω k (F n ω)
  have h1 := hk _ (fst_mem_ends k)
  --> h1 : 0 < π k.fst.1
  rcases k with ⟨u, l⟩ | ⟨v, l, l'⟩ <;> simp only [ports, put]
  --> u : T;  l : S × Slot N;  hk : Live π (Item.tag u l);  h1 : 0 < π (Item.tag u l).fst.1
  --> ⊢ (Y.Ex fun n ω => Y.port l ω fun h => F n ω (Item.tag u h)) = Y.Ex fun n ω => pick ω.1 (used ω.2) l fun h => F n ω (Item.tag u h)
  · exact Y.Ex_eq ((Y.negl_dev l).mul _) fun n hn ω =>
      Y.port_sub_pick h1 hn ⟨subset_rfl, le_self_add⟩ fun h => hF n ω (.tag u h)
  --> v : V;  l l' : S × Slot N;  hk : Live π (Item.edge v l l');  h1 : 0 < π (Item.edge v l l').fst.1
  --> ⊢ (Y.Ex fun n ω => Y.port l ω fun h => Y.port l' ω fun h' => F n ω (Item.edge v h h')) = Y.Ex fun n ω => pick ω.1 (used ω.2) l fun h => pick ω.1 (h ::ₘ used ω.2) l' fun h' => F n ω (Item.edge v h h')
  refine (Y.Ex_eq ((Y.negl_dev l).mul _) fun n hn ω => Y.port_sub_pick h1 hn ⟨subset_rfl, le_self_add⟩
    fun h => Y.bd_port fun h' => hF n ω (.edge v h h')).trans
    (Y.Ex_eq ((Y.negl_dev l').mul |C|) fun n hn ω => ?_)
  --> n : ℕ;  hn : n > 0;  ω : Conf S T V N n
  --> ⊢ |(pick ω.1 (used ω.2) (Item.edge v l l').fst …) - …| ≤ |C| * Y.dev l' n ω
  have := Y.good.room_nonneg l'
  --> this : 0 ≤ room π μ l'
  refine le_of_eq_of_le (congrArg abs (expect_sub_distrib ..).symm) <|
    (abs_pick_le fun h => Y.port_sub_pick (hk l' (by simp [ends])) hn (free_cons_subset ω.1 _ h _)
      fun h' => hF n ω (.edge v h h')).trans_eq (abs_of_nonneg (by unfold dev; /-> ⊢ 0 ≤ |C| * ((room π μ l')⁻¹ * (|↑(#(free ω.1 (used ω.2) l'.1 {l'.2})) / ↑n - room π μ l'| + 2 / ↑n)) -/ positivity))

theorem Ex_mecke {F : ∀ n, Conf S T V N n → Item T V (Half N n) → ℝ} {C : Item T V (S × Slot N) → ℝ}
    {G : _ → ∀ n, Conf S T V N n → Item T V (Half N n) → ℝ} (hG : ∀ k n ω x, |G k n ω x| ≤ C k)
    (h : ∀ n ω, ∀ x ∉ Prod.snd ω, F n (add ω x) x = G (kind ω.1 x) n ω x) :
    Tendsto (fun n => ex π μ fun ω => (∑ x ∈ ω.2, F n ω x) / n) Y.F
      (𝓝 (∑ k, μ k * Y.Ex fun n ω => Y.ports k ω (G k n ω))) := by
  refine (tendsto_finsetSum _ fun k _ => ?_).congr' <| Y.le <| (eventually_gt_atTop 0).mono fun n hn =>
    show ∑ k, μ k * ex π μ (fun ω => put ω k (G k n ω)) = _ by
      simp only [div_eq_inv_mul, ex_mul]
      --> ⊢ (∑ k, μ k * ex π μ fun ω => put ω k (G k n ω)) = (↑n)⁻¹ * ex π μ fun ω => ∑ x ∈ ω.2, F n ω x
      rw [mecke, inv_mul_cancel_left₀ (by positivity)]
      --> ⊢ (∑ k, μ k * ex π μ fun ω => put ω k (G k n ω)) = ∑ k, μ k * ex π μ fun ω => put ω k fun x => F n (add ω x) x
      exact sum_congr rfl fun k _ => congrArg _ <| ex_congr fun ω _ => put_congr fun x hx e => by
        --> k : Item T V (S × Slot N);  x✝¹ : k ∈ univ;  ω : Conf S T V N n;  x✝ : Ok π μ ω
        --> x : Item T V (Half N n);  hx : x ∉ ω.2;  e : kind ω.1 x = k  ⊢ G k n ω x = F n (add ω x) x
        rw [h n ω x hx, e]
  --> k : Item T V (S × Slot N);  x✝ : k ∈ univ
  --> ⊢ Tendsto (fun b => μ k * ex π μ fun ω => put ω k (G k b ω)) (↑Y.F) (𝓝 (μ k * …))
  by_cases hk : Live π k
  --> hk : Live π k
  · rw [← Y.Ex_put (hG k) hk]
    --> ⊢ Tendsto … (↑Y.F) (𝓝 (μ k * Y.Ex fun n ω => put ω k (G k n ω)))
    exact (Y.tendsto fun n ω => abs_put_le (hG k n ω)).const_mul _
  --> hk : ¬Live π k
  · simp [Y.good.dead hk]

theorem bd_ports (k) (C : ℝ) :
    ∃ K, ∀ n (ω : Conf S T V N n) (g : _ → ℝ), (∀ x, |g x| ≤ C) → |Y.ports k ω g| ≤ K := by
  cases k <;> simp only [ports]
  --> u✝ : T;  h✝ : S × Slot N
  --> ⊢ ∃ K, ∀ (n : ℕ) (ω : Conf S T V N n) (g : Item T V (Half N n) → ℝ), … → |Y.port h✝ ω fun h => g (Item.tag u✝ h)| ≤ K
  exacts [⟨_, fun _ _ _ h => Y.bd_port fun _ => h _⟩, ⟨_, fun _ _ _ h => Y.bd_port fun _ => Y.bd_port fun _ => h _⟩]

theorem Ex_ports_add {F : ∀ n, Conf S T V N n → Conf S T V N n → Item T V (Half N n) → ℝ}
    (h : ∀ n ω x, Tame C (F n · ω x)) {k} (hk : Live π k) :
    Y.Ex (fun n ω => Y.ports k ω fun x => F n (add ω x) ω x) = Y.Ex fun n ω => Y.ports k ω (F n ω ω) := by
  rw [← Y.Ex_put (fun n ω x => (h n ω x).1 _) hk, ← Y.Ex_put (fun n ω x => (h n ω x).1 ω) hk]
  --> ⊢ (Y.Ex fun n ω => put ω k fun x => F n (add ω x) ω x) = Y.Ex fun n ω => put ω k (F n ω ω)
  refine Y.Ex_close (C := |C|) fun n ω => ?_
  --> n : ℕ;  ω : Conf S T V N n  ⊢ |(put ω k fun x => F n (add ω x) ω x) - put ω k (F n ω ω)| ≤ |C| / ↑n
  grw [← put_sub, abs_put_le fun x => (h n ω x).2 (near_add ω x), abs_div, Nat.abs_cast]

/-- Convergence in probability. -/
def Conv (F : ∀ n, Conf S T V N n → ℝ) (c : ℝ) : Prop :=
  ∀ ⦃G : ∀ n, Conf S T V N n → ℝ⦄ ⦃C⦄, (∀ n ω, |G n ω| ≤ C) → Y.Ex (fun n ω => G n ω * F n ω) = c * Y.Ex G

theorem Ex_cauchy (hF : ∀ n ω, |F n ω| ≤ C) (h : Y.Ex (fun n ω => F n ω * F n ω) = 0) : Y.Conv F 0 := by
  intro G C' hG
  --> G : (n : ℕ) → Conf S T V N n → ℝ;  C' : ℝ;  hG : ∀ (n : ℕ) (ω : Conf S T V N n), |G n ω| ≤ C'
  --> ⊢ (Y.Ex fun n ω => G n ω * F n ω) = 0 * Y.Ex G
  have := discrim_le_zero (a := Y.Ex fun n ω => G n ω * G n ω) (b := 2 * Y.Ex fun n ω => G n ω * F n ω)
    (c := Y.Ex fun n ω => F n ω * F n ω) fun x => by
      --> x : ℝ
      --> ⊢ 0 ≤ (Y.Ex fun n ω => G n ω * G n ω) * (x * x) + (2 * Y.Ex fun n ω => G n ω * F n ω) * x + Y.Ex fun n ω => F n ω * F n ω
      have := fun n ω => bd_add (bd_mul (le_refl |x|) (hG n ω)) (hF n ω)
      --> this : ∀ (n : ℕ) (ω : Conf S T V N n), |x * G n ω + F n ω| ≤ |x| * C' + C
      refine ((Y.Ex_const 0).ge.trans (Y.Ex_mono (fun _ _ => le_rfl)
        (fun n ω => bd_mul (this n ω) (this n ω)) fun _ _ _ _ => mul_self_nonneg _)).trans_eq ?_
      --> ⊢ (Y.Ex fun n ω => (x * G n ω + F n ω) * (x * G n ω + F n ω)) = …
      rw [mul_comm _ (x * x), mul_comm (2 * _) x]
      --> ⊢ … = (x * x * Y.Ex fun n ω => G n ω * G n ω) + x * (2 * Y.Ex fun n ω => G n ω * F n ω) + Y.Ex fun n ω => F n ω * F n ω
      simp only [← Ex_mul, ← Ex_add]
      --> ⊢ … = Y.Ex fun n ω => x * x * (G n ω * G n ω) + x * (2 * (G n ω * F n ω)) + F n ω * F n ω
      exact Y.Ex_congr fun n ω _ => by ring
  --> this : discrim (Y.Ex fun n ω => G n ω * G n ω) (2 * Y.Ex fun n ω => G n ω * F n ω) (Y.Ex fun n ω => F n ω * F n ω) ≤ 0
  simpa [discrim, h] using this

theorem conv_of_self {c : ℝ} (hF : ∀ n ω, |F n ω| ≤ C)
    (h : Y.Ex (fun n ω => (F n ω - c) * F n ω) = c * Y.Ex fun n ω => F n ω - c) : Y.Conv F c := by
  have e (G) : Y.Ex (fun n ω => G n ω * (F n ω - c)) = Y.Ex (fun n ω => G n ω * F n ω) - c * Y.Ex G := by
    simp only [mul_sub, Ex_sub, mul_comm _ c, Ex_mul]
  intro G C' hG
  --> G : (n : ℕ) → Conf S T V N n → ℝ;  C' : ℝ;  hG : ∀ (n : ℕ) (ω : Conf S T V N n), |G n ω| ≤ C'
  --> ⊢ (Y.Ex fun n ω => G n ω * F n ω) = c * Y.Ex G
  rw [← sub_eq_zero, ← e] at h ⊢
  --> h : (Y.Ex fun n ω => (F n ω - c) * (F n ω - c)) = 0  ⊢ (Y.Ex fun n ω => G n ω * (F n ω - c)) = 0
  rw [Y.Ex_cauchy (fun n ω => bd_sub (hF n ω) le_rfl) h hG, zero_mul]

theorem Conv.abs {Y : Sys π μ} {c : ℝ} (h : Y.Conv F c) (hF : ∀ n ω, |F n ω| ≤ C) :
    Tendsto (fun n => ex π μ fun ω => |F n ω - c|) Y.F (𝓝 0) := by
  have h1 := fun n ω => bd_sub (hF n ω) (le_refl |c|)
  --> h1 : ∀ (n : ℕ) (ω : Conf S T V N n), |F n ω - c| ≤ C + |c|
  have h2 := fun n ω => (abs_abs _).trans_le (h1 n ω)
  --> h2 : ∀ (n : ℕ) (ω : Conf S T V N n), |(|F n ω - c|)| ≤ C + |c|
  have := Y.Ex_cauchy h2 (by
    --> ⊢ (Y.Ex fun n ω => |F n ω - c| * |F n ω - c|) = 0
    simp only [abs_mul_abs_self, mul_sub (_ - c), mul_comm _ c]
    --> ⊢ (Y.Ex fun n ω => (F n ω - c) * F n ω - c * (F n ω - c)) = 0
    rw [Ex_sub, h h1, Ex_mul, sub_self]) fun _ _ => le_refl |1|
  --> this : (Y.Ex fun n ω => 1 * (fun n ω => |F n ω - c|) n ω) = 0 * Y.Ex fun x x_1 => 1
  simp only [one_mul, zero_mul] at this
  --> this : (Y.Ex fun n ω => |F n ω - c|) = 0
  exact this ▸ Y.tendsto h2

end Sys

end

end GT.Cut

end

section -- Law.Star


/-! A city with independent complex-weighted inputs, and Lindeberg's replacement. -/

namespace GT.Law
open MeasureTheory Finset Function Real
open scoped NNReal

noncomputable section

/-- The elementary symmetric functions `(e₁, e₂)` of the inputs. -/
abbrev St := ℝ≥0 × ℝ≥0

def step (y : ℝ≥0) (p : St) : St := (p.1 + y, p.2 + y * p.1)

@[fun_prop] theorem measurable_step : Measurable fun x : ℝ≥0 × St => step x.1 x.2 := by
  unfold step; /-> ⊢ Measurable fun x => (x.2.1 + x.1, x.2.2 + x.1 * x.2.1) -/ fun_prop

theorem step_comm (y z p) : step y (step z p) = step z (step y p) := by
  simp only [step]; /-> ⊢ (p.1 + z + y, p.2 + z * p.1 + y * (p.1 + z)) = (p.1 + y + z, p.2 + y * p.1 + z * (p.1 + y)) -/ ring_nf

def state : ∀ {n}, (Fin n → ℝ≥0) → St
  | 0, _ => 0
  | _ + 1, y => step (y 0) (state fun i => y i.succ)

@[fun_prop] theorem measurable_state (n) : Measurable (@state n) := by
  change Measurable fun y => state y
  induction n <;> simp only [state] <;> fun_prop

variable {𝕜 : Type} [RCLike 𝕜] {L L' : CL 𝕜 ℝ≥0} {F : St → 𝕜}

def CL.run (L : CL 𝕜 ℝ≥0) (n : ℕ) : CL 𝕜 St := (L.pi n).map state

def CL.two [Big] (L : CL 𝕜 ℝ≥0) : CL 𝕜 (St × St) := (L.run (slots + 1)).prod (L.run (slots + 2))

def CL.op (L : CL 𝕜 ℝ≥0) (F : St → 𝕜) (p : St) : 𝕜 := L.E fun y => F (step y p)

theorem CL.Ok.run (h : L.Ok) (n) : (L.run n).Ok := (h.pi n).map (by fun_prop)

theorem CL.Ok.two [Big] (h : L.Ok) : L.two.Ok := (h.run _).prod (h.run _)

theorem CL.Ok.op (h : L.Ok) (hF : BM F) : BM (L.op F) := h.bm hF.comp

theorem CL.abs_run (n) : (L.run n).abs = L.abs.run n := by rw [run, abs_map, abs_pi, run]

theorem CL.run_zero : (L.run 0).E F = F 0 := by
  change ∫ _, 1 * F 0 ∂Measure.pi (fun _ : Fin 0 => L.μ) = _
  --> ⊢ (∫ (x : Fin 0 → L.α), 1 * F 0 ∂Measure.pi fun x => L.μ) = F 0
  simp [Measure.real]

theorem CL.Ok.run_succ (h : L.Ok) (hF : BM F) (n) : (L.run (n + 1)).E F = (L.run n).E (L.op F) :=
  (L.pi_succ n fun y => F (state y)).trans (h.fubini' (h.run n) (hF.comp measurable_step))

structure Lyap (g : St → ℝ) (χ : ℝ≥0 → ℝ) : Prop where
  bg : BM g
  bχ : BM χ
  g0 : ∀ p, 0 ≤ g p
  χ0 : ∀ y, 0 ≤ χ y
  one : χ 0 = 1
  le : ∀ y p, g (step y p) ≤ χ y * g p

theorem lyap_one : Lyap 1 1 := ⟨.const 1, .const 1, by simp, by simp, rfl, by simp⟩

section
variable {ι : Type} {s : Finset ι} {g : ι → St → ℝ} {χ : ι → ℝ≥0 → ℝ} {c l : ι → ℝ}
  (hg : ∀ i, Lyap (g i) (χ i)) (h : L.Ok) (hl : ∀ i ∈ s, L.abs.E (χ i) ≤ l i) (hc : ∀ i ∈ s, 0 ≤ c i)
include hg h hl hc

theorem op_le (hF : ∀ p, ‖F p‖ ≤ ∑ i ∈ s, c i * g i p) (p) : ‖L.op F p‖ ≤ ∑ i ∈ s, c i * l i * g i p := by
  have b i := (hg i).bχ
  --> b : ∀ (i : ι), BM (χ i)
  refine (h.norm_le (g := fun y => ∑ i ∈ s, c i * (χ i y * g i p)) (by fun_prop) fun y =>
    (hF _).trans (sum_le_sum fun i hi => mul_le_mul_of_nonneg_left ((hg i).le y p) (hc i hi))).trans ?_
  --> ⊢ (L.abs.E fun y => ∑ i ∈ s, c i * (χ i y * g i p)) ≤ ∑ i ∈ s, c i * l i * g i p
  rw [h.abs.sum s fun i => by fun_prop]
  --> ⊢ (∑ i ∈ s, L.abs.E fun y => c i * (χ i y * g i p)) ≤ ∑ i ∈ s, c i * l i * g i p
  simp only [CL.const_mul, CL.mul_const, mul_assoc]
  --> ⊢ ∑ x ∈ s, c x * (L.abs.E (χ x) * g x p) ≤ ∑ x ∈ s, c x * (l x * g x p)
  gcongr with i hi
  --> i : ι;  hi : i ∈ s  ⊢ 0 ≤ c i
  exacts [hc i hi, (hg i).g0 p, hl i hi]

theorem run_le (b : BM F) (hF : ∀ p, ‖F p‖ ≤ ∑ i ∈ s, c i * g i p) (n) :
    ‖(L.run n).E F‖ ≤ ∑ i ∈ s, c i * l i ^ n * g i 0 := by
  induction n generalizing F c with
  --> ⊢ ‖(L.run 0).E F‖ ≤ ∑ i ∈ s, c i * l i ^ 0 * g i 0
  | zero => simpa [CL.run_zero] using hF 0
  | succ n ih =>
    --> ih : ∀ {F : St → 𝕜} {c : ι → ℝ}, (∀ i ∈ s, 0 ≤ c i) → BM F → (∀ (p : St), ‖F p‖ ≤ ∑ i ∈ s, c i * g i p) → ‖(L.run n).E F‖ ≤ ∑ i ∈ s, c i * l i ^ n * g i 0
    --> ⊢ ‖(L.run (n + 1)).E F‖ ≤ ∑ i ∈ s, c i * l i ^ (n + 1) * g i 0
    simpa only [h.run_succ b, pow_succ', mul_assoc] using
      ih (fun i hi => mul_nonneg (hc i hi) ((L.nonneg (hg i).χ0).trans (hl i hi))) (h.op b) (op_le hg h hl hc hF)

theorem lindeberg (h' : L'.Ok) (hl' : ∀ i ∈ s, L'.abs.E (χ i) ≤ l i) (b : BM F)
    (hF : ∀ p, ‖L.op F p - L'.op F p‖ ≤ ∑ i ∈ s, c i * g i p) (n : ℕ) :
    ‖(L.run n).E F - (L'.run n).E F‖ ≤ n * ∑ i ∈ s, c i * l i ^ (n - 1) * g i 0 := by
  induction n generalizing F c with
  --> ⊢ ‖(L.run 0).E F - (L'.run 0).E F‖ ≤ ↑0 * ∑ i ∈ s, c i * l i ^ (0 - 1) * g i 0
  | zero => simp [CL.run_zero]
  | succ n ih =>
    --> ih : ∀ {F : St → 𝕜} {c : ι → ℝ}, (∀ i ∈ s, 0 ≤ c i) → BM F → (∀ (p : St), ‖L.op F p - L'.op F p‖ ≤ ∑ i ∈ s, c i * g i p) → ‖(L.run n).E F - (L'.run n).E F‖ ≤ ↑n * ∑ i ∈ s, c i * l i ^ (n - 1) * g i 0
    --> ⊢ ‖(L.run (n + 1)).E F - (L'.run (n + 1)).E F‖ ≤ ↑(n + 1) * ∑ i ∈ s, c i * l i ^ (n + 1 - 1) * g i 0
    grw [h.run_succ b, h'.run_succ b, norm_sub_le_norm_sub_add_norm_sub _ ((L.run n).E (L'.op F)),
      ← (h.run n).sub (h.op b) (h'.op b), run_le hg h hl hc ((h.op b).sub (h'.op b)) hF,
      ih (fun i hi => mul_nonneg (hc i hi) ((L.nonneg (hg i).χ0).trans (hl i hi))) (h'.op b)]
    --> ⊢ ∑ i ∈ s, c i * l i ^ n * g i 0 + ↑n * ∑ i ∈ s, c i * l i * l i ^ (n - 1) * g i 0 ≤ …
    · cases n <;> simp [pow_succ', mul_assoc]
      --> ih : ∀ {F : St → 𝕜} {c : ι → ℝ}, (∀ i ∈ s, 0 ≤ c i) → BM F → … → ‖(L.run (n✝ + 1)).E F - (L'.run (n✝ + 1)).E F‖ ≤ ↑(n✝ + 1) * ∑ i ∈ s, c i * l i ^ (n✝ + 1 - 1) * g i 0
      --> ⊢ ∑ x ∈ s, c x * (l x * (l x ^ n✝ * g x 0)) + (↑n✝ + 1) * ∑ x ∈ s, c x * (l x * (l x ^ n✝ * g x 0)) ≤ (↑n✝ + 1 + 1) * ∑ x ∈ s, c x * (l x * (l x ^ n✝ * g x 0))
      linarith
    --> ⊢ ∀ (p : St), ‖L.op (L'.op F) p - L'.op (L'.op F) p‖ ≤ ∑ i ∈ s, c i * l i * g i p
    refine fun p => le_of_eq_of_le ?_ (op_le hg h' hl' hc hF p)
    --> p : St  ⊢ ‖L.op (L'.op F) p - L'.op (L'.op F) p‖ = ‖L'.op (fun p => L.op F p - L'.op F p) p‖
    have : BM fun x : ℝ≥0 × ℝ≥0 => F (step x.2 (step x.1 p)) := b.comp
    refine congrArg _ (.trans (congrArg (· - _) ?_) (h'.sub ((h.op b).comp (f := (step · p)))
      ((h'.op b).comp (f := (step · p)))).symm)
    --> ⊢ L.op (L'.op F) p = L'.E fun y => L.op F (step y p)
    refine ((h.fubini h' this).symm.trans (h.fubini' h' this)).trans (congrArg _ (funext fun y => ?_))
    --> y : ℝ≥0  ⊢ (L.E fun x => F (step (x, y).2 (step (x, y).1 p))) = L.op F (step y p)
    simp only [step_comm y, CL.op]

end

theorem Lyap.run_le {g χ} (hg : Lyap g χ) (h : L.Ok) (n) : (L.run n).abs.E g ≤ L.abs.E χ ^ n * g 0 := by
  have e : L.abs.abs = L.abs := congrArg (CL.mk _ · _) (funext fun _ => norm_norm _)
  simpa [CL.abs_run, e] using le_of_abs_le (Law.run_le (s := {()}) (c := 1) (fun _ => hg) h.abs
    (fun _ _ => le_rfl) (by simp) hg.bg (by simp [abs_of_nonneg, hg.g0]) n)

section
variable [Big]

theorem two_sub (h : L.Ok) (h' : L'.Ok) {F : St × St → 𝕜} (b : BM F) {e T : ℝ}
    (hT : L.abs.E 1 ^ (slots + 1) ≤ T) (hT' : L'.abs.E 1 ^ (slots + 2) ≤ T)
    (k : ∀ q, ∀ G ∈ [fun p => F (p, q), fun p => F (q, p)], BM G →
      ∀ n ∈ Icc (slots + 1) (slots + 2), ‖(L.run n).E G - (L'.run n).E G‖ ≤ e) :
    ‖L.two.E F - L'.two.E F‖ ≤ 2 * T * e := by
  have k1 q := k q (fun p => F (p, q)) (by simp) b.comp (slots + 1) (by simp)
  --> k1 : ∀ (q : St), ‖((L.run (slots + 1)).E fun p => F (p, q)) - (L'.run (slots + 1)).E fun p => F (p, q)‖ ≤ e
  have k2 q := k q (fun p => F (q, p)) (by simp) b.comp (slots + 2) (by simp)
  --> k2 : ∀ (q : St), ‖((L.run (slots + 2)).E fun p => F (q, p)) - (L'.run (slots + 2)).E fun p => F (q, p)‖ ≤ e
  have := (norm_nonneg _).trans (k1 0)
  --> this : 0 ≤ e
  have a1 := (h'.run (slots + 2)).norm_le' k1
  --> a1 : ‖(L'.run (slots + 2)).E fun x => ((L.run (slots + 1)).E fun p => F (p, x)) - (L'.run (slots + 1)).E fun p => F (p, x)‖ ≤ e * (L'.run (slots + 2)).abs.E 1
  have a2 := (h.run (slots + 1)).norm_le' k2
  --> a2 : ‖(L.run (slots + 1)).E fun x => ((L.run (slots + 2)).E fun p => F (x, p)) - (L'.run (slots + 2)).E fun p => F (x, p)‖ ≤ e * (L.run (slots + 1)).abs.E 1
  grw [(h'.run _).sub ((h.run _).bm b.comp) ((h'.run _).bm b.comp), lyap_one.run_le h', Pi.one_apply, hT',
    ← (h.run _).fubini' (h'.run _) b, ← (h'.run _).fubini' (h'.run _) b] at a1
  --> a1 : ‖((L.run (slots + 1)).prod (L'.run (slots + 2))).E F - ((L'.run (slots + 1)).prod (L'.run (slots + 2))).E F‖ ≤ e * (T * 1)
  grw [(h.run _).sub ((h.run _).bm b.comp) ((h'.run _).bm b.comp), lyap_one.run_le h, Pi.one_apply, hT,
    ← (h.run _).fubini (h'.run _) b, ← (h.run _).fubini (h.run _) b] at a2
  --> a2 : ‖((L.run (slots + 1)).prod (L.run (slots + 2))).E F - ((L.run (slots + 1)).prod (L'.run (slots + 2))).E F‖ ≤ e * (T * 1)
  exact (norm_sub_le_norm_sub_add_norm_sub ..).trans ((add_le_add a2 a1).trans_eq (by ring))

/-- The `n`-th power of a slot's mean is at most `lift x` if the mean is at most `unit x`. -/
def unit (x : ℝ) : ℝ := 1 + (max x (-1000) + 1e-9) / (slots + 2)

def lift (x : ℝ) : ℝ := exp (max x (-1000) + 0.001)

@[gcongr] theorem unit_mono {x y : ℝ} (h : x ≤ y) : unit x ≤ unit y := by unfold unit; /-> ⊢ 1 + (max x (-1000) + 1e-9) / (↑slots + 2) ≤ 1 + (max y (-1000) + 1e-9) / (↑slots + 2) -/ gcongr

theorem unit_nonneg (x) : 0 ≤ unit x := by unfold unit; field_simp; /-> ⊢ 0 * (↑slots + 2) ≤ ↑slots + 2 + (max x (-1000) + 1e-9) -/ linarith [big, le_max_right x (-1000)]

theorem slots_near {n} (hn : n ∈ Icc slots (slots + 2)) :
    (n / (slots + 2) : ℝ) ∈ Set.Icc (1 - 2 / 10 ^ 200) 1 := by
  rify [mem_Icc] at hn
  --> hn : ↑slots ≤ ↑n ∧ ↑n ≤ ↑slots + 2
  constructor <;> field_simp <;> linarith [big]

theorem unit_pow {n} (x : ℝ) (hn : n ∈ Icc slots (slots + 2)) : unit x ^ n ≤ lift x := by
  obtain ⟨a, b⟩ := slots_near hn
  --> a : 1 - 2 / 10 ^ 200 ≤ ↑n / (↑slots + 2);  b : ↑n / (↑slots + 2) ≤ 1
  grw [pow_le_pow_left₀ (unit_nonneg x) ((add_comm ..).trans_le (add_one_le_exp _)), ← exp_nat_mul, lift,
    exp_le_exp, ← mul_comm_div]
  --> ⊢ ↑n / (↑slots + 2) * (max x (-1000) + 1e-9) ≤ max x (-1000) + 1e-3
  nlinarith [le_max_right x (-1000)]

theorem Lyap.pow_le {g χ x n} (hg : Lyap g χ) (h : L.abs.E χ ≤ unit x)
    (hn : autoParam (n ∈ Icc slots (slots + 2) ) _root_.List.nodup_range'._auto_1) : L.abs.E χ ^ n ≤ lift x :=
  (pow_le_pow_left₀ (L.nonneg hg.χ0) h n).trans (unit_pow x hn)

theorem Lyap.le_lift {g χ x n} (hg : Lyap g χ) (k : L.Ok) (h : L.abs.E χ ≤ unit x)
    (hn : autoParam (n ∈ Icc slots (slots + 2) ) _root_.List.nodup_range'._auto_1) : (L.run n).abs.E g ≤ lift x * g 0 :=
  (hg.run_le k n).trans (mul_le_mul_of_nonneg_right (hg.pow_le h hn) (hg.g0 0))

theorem Lyap.two_le {g χ x g' χ' x'} (hg : Lyap g χ) (hg' : Lyap g' χ') (k : L.Ok)
    (h : L.abs.E χ ≤ unit x) (h' : L.abs.E χ' ≤ unit x') :
    L.two.abs.E (fun p => g p.1 * g' p.2) ≤ lift x * g 0 * (lift x' * g' 0) := by
  rw [CL.two, CL.abs_prod, CL.prod_mul]
  --> ⊢ (L.run (slots + 1)).abs.E g * (L.run (slots + 2)).abs.E g' ≤ lift x * g 0 * (lift x' * g' 0)
  exact mul_le_mul (hg.le_lift k h) (hg'.le_lift k h') (CL.nonneg _ hg'.g0) (mul_nonneg (exp_nonneg _) (hg.g0 0))

theorem Lyap.thin_le {L : CL ℂ ℝ≥0} {g χ x} {Λ : ℂ} (hg : Lyap g χ) (h : L.Ok) (hΛ : ‖Λ‖ ≤ 1e50)
    (hx : L.abs.E χ - Λ.re ≤ x) : (L.thin Λ).abs.E χ ≤ unit x := by
  have : ‖1 - Λ / (slots + 2)‖ ^ 2 = 1 - 2 * Λ.re / (slots + 2) + (‖Λ‖ / (slots + 2)) ^ 2 := by
    norm_num [div_pow, Complex.sq_norm, Complex.normSq_apply, Complex.div_re, Complex.div_im]
    --> ⊢ (1 - Λ.re * (↑slots + 2) / ((↑slots + 2) * (↑slots + 2))) * (1 - Λ.re * (↑slots + 2) / ((↑slots + 2) * (↑slots + 2))) + Λ.im * (↑slots + 2) / ((↑slots + 2) * (↑slots + 2)) * (Λ.im * (↑slots + 2) / ((↑slots + 2) * (↑slots + 2))) = 1 - 2 * Λ.re / (↑slots + 2) + (Λ.re * Λ.re + Λ.im * Λ.im) / (↑slots + 2) ^ 2
    field
  rw [h.thin_abs hg.bχ, hg.one, unit]
  --> ⊢ L.abs.E χ / (↑slots + 2) + ‖1 - Λ / (↑slots + 2)‖ * 1 ≤ 1 + (max x (-1000) + 1e-9) / (↑slots + 2)
  have k : (‖Λ‖ / (slots + 2)) ^ 2 ≤ 2e-9 / (slots + 2) := by grw [hΛ]; field_simp; /-> ⊢ 1e50 ^ 2 ≤ (↑slots + 2) * 2e-9 -/ linarith [big]
  linear_combination (sq_nonneg (‖1 - Λ / (slots + 2)‖ - 1) + this + k) / 2 +
    (hx + le_max_left x (-1000)) / (slots + 2 : ℝ)

theorem lindeberg' {ι : Type} {s : Finset ι} {g : ι → _} {χ : ι → _} {c x : ι → ℝ}
    (hg : ∀ i, Lyap (g i) (χ i)) (h : L.Ok)
    (h' : L'.Ok) (hl : ∀ i ∈ s, 0 ≤ c i ∧ L.abs.E (χ i) ≤ unit (x i) ∧ L'.abs.E (χ i) ≤ unit (x i)) (b : BM F)
    (hF : ∀ p, ‖L.op F p - L'.op F p‖ ≤ (∑ i ∈ s, c i * g i p) / (slots + 2))
    (n) (hn : n ∈ Icc (slots + 1) (slots + 2)) :
    ‖(L.run n).E F - (L'.run n).E F‖ ≤ ∑ i ∈ s, c i * (g i 0 * lift (x i)) := by
  grw [lindeberg (c := fun i => c i / (slots + 2)) hg h (fun i hi => (hl i hi).2.1)
    (fun i hi => by positivity [(hl i hi).1]) h' (fun i hi => (hl i hi).2.2) b
    (by simpa only [sum_div, div_mul_eq_mul_div] using hF), mul_sum]
  --> ⊢ ∑ i ∈ s, ↑n * (c i / (↑slots + 2) * unit (x i) ^ (n - 1) * g i 0) ≤ ∑ i ∈ s, c i * (g i 0 * lift (x i))
  refine sum_le_sum fun i hi => ?_
  --> i : ι;  hi : i ∈ s
  --> ⊢ ↑n * (c i / (↑slots + 2) * unit (x i) ^ (n - 1) * g i 0) ≤ c i * (g i 0 * lift (x i))
  have := (hl i hi).1
  --> this : 0 ≤ c i
  have := (hg i).g0 0
  --> this : 0 ≤ g i 0
  grw [unit_pow _ (by grind), lift]
  --> ⊢ ↑n * (c i / (↑slots + 2) * rexp (max (x i) (-1000) + 1e-3) * g i 0) ≤ c i * (g i 0 * rexp (max (x i) (-1000) + 1e-3))
  linear_combination c i * g i 0 * exp (max (x i) (-1000) + 0.001) * (slots_near (n := n) (by grind)).2

end

/-! ### Cities with two inputs above a threshold -/

def Good (k : ℕ) (p : St) : Prop := 2 ≤ exp k * p.1 ∧ p.1 ≤ exp k * p.2

def bad (k : ℕ) (p : St) : ℝ := if 2 ≤ exp k * p.1 then if p.1 ≤ exp k * p.2 then 0 else 1 else 30

def chi (k : ℕ) (y : ℝ≥0) : ℝ := if exp (1 - k) ≤ y then 1 / 30 else 1

theorem one_le_bad {k p} (h : ¬Good k p) : 1 ≤ bad k p := by grind [Good, bad]

theorem lyap_bad (k) : Lyap (bad k) (chi k) := by
  have a p : bad k p ∈ Set.Icc 0 30 := by grind [bad]
  have b y : chi k y ∈ Set.Icc 0 1 := by unfold chi; /-> ⊢ (if rexp (1 - ↑k) ≤ ↑y then 1 / 30 else 1) ∈ Set.Icc 0 1 -/ split_ifs <;> norm_num
  refine ⟨.of_mem a (.ite (by measurability) (.ite (by measurability) measurable_const measurable_const)
    measurable_const), .of_mem b (.ite (by measurability) measurable_const measurable_const),
    fun p => (a p).1, fun y => (b y).1, if_neg (exp_pos _).not_ge, fun y p => ?_⟩
  --> y : ℝ≥0;  p : St  ⊢ bad k (step y p) ≤ chi k y * bad k p
  have h1 (h : exp (1 - k) ≤ y) : 2 ≤ exp k * y := by grw [← h, ← exp_add]; /-> ⊢ 2 ≤ rexp (↑k + (1 - ↑k)) -/ exact le_exp 1
  have h2 : 0 ≤ exp k * y := by positivity
  have h3 : 0 ≤ exp k * p.1 ∧ 0 ≤ exp k * p.2 := by constructor <;> positivity
  have h4 (h : 2 ≤ exp k * p.1) := mul_le_mul_of_nonneg_right h y.coe_nonneg
  --> h4 : 2 ≤ rexp ↑k * ↑p.1 → 2 * ↑y ≤ rexp ↑k * ↑p.1 * ↑y
  have h5 (h : 2 ≤ exp k * y) := mul_le_mul_of_nonneg_right h p.1.coe_nonneg
  --> h5 : 2 ≤ rexp ↑k * ↑y → 2 * ↑p.1 ≤ rexp ↑k * ↑y * ↑p.1
  have := y.coe_nonneg
  --> this : 0 ≤ ↑y
  unfold bad chi
  --> ⊢ (if 2 ≤ rexp ↑k * ↑(step y p).1 then if ↑(step y p).1 ≤ rexp ↑k * ↑(step y p).2 then 0 else 1 else 30) ≤ (if rexp (1 - ↑k) ≤ ↑y then 1 / 30 else 1) * if 2 ≤ rexp ↑k * ↑p.1 then if ↑p.1 ≤ rexp ↑k * ↑p.2 then 0 else 1 else 30
  split_ifs <;> norm_num <;> simp only [step, NNReal.coe_add, NNReal.coe_mul] at * <;> grind

def huge (p : St) : ℝ := min 1e20 (1 + p.1 / 1e22 + p.2 / 1e44)

theorem lyap_huge : Lyap huge fun y => min 1e20 (1 + y / 1e22) := by
  refine ⟨.of_mem (fun p => ⟨by unfold huge; positivity, min_le_left ..⟩) (by unfold huge; /-> ⊢ Measurable fun p => min 1e20 (1 + ↑p.1 / 1e22 + ↑p.2 / 1e44) -/ fun_prop),
    .of_mem fun y => ⟨by positivity, min_le_left ..⟩, fun p => by unfold huge; /-> p : St  ⊢ 0 ≤ min 1e20 (1 + ↑p.1 / 1e22 + ↑p.2 / 1e44) -/ positivity,
    fun y => by positivity, by norm_num, fun y p => ?_⟩
  --> y : ℝ≥0;  p : St  ⊢ huge (step y p) ≤ min 1e20 (1 + ↑y / 1e22) * huge p
  simp only [huge, step, NNReal.coe_add, NNReal.coe_mul, min_def]
  --> ⊢ (if 1e20 ≤ 1 + (↑p.1 + ↑y) / 1e22 + (↑p.2 + ↑y * ↑p.1) / 1e44 then 1e20 else 1 + (↑p.1 + ↑y) / 1e22 + (↑p.2 + ↑y * ↑p.1) / 1e44) ≤ (if 1e20 ≤ 1 + ↑y / 1e22 then 1e20 else 1 + ↑y / 1e22) * if 1e20 ≤ 1 + ↑p.1 / 1e22 + ↑p.2 / 1e44 then 1e20 else 1 + ↑p.1 / 1e22 + ↑p.2 / 1e44
  split_ifs <;> nlinarith [y.coe_nonneg, p.1.coe_nonneg, p.2.coe_nonneg]

theorem le_stairs {x B : ℝ} {d b : ℕ → ℝ} (hd : ∀ k, 0 ≤ d k) (hb : ∀ k, 0 ≤ b k) (hB : 0 ≤ B) (hx : x ≤ B) (K : ℕ)
    (h : ∀ k ≤ K, 1 ≤ b k ∨ x ≤ d k) : x ≤ d 0 + ∑ k ∈ range K, d (k + 1) * b k + B * b K := by
  have p K : 0 ≤ ∑ k ∈ range K, d (k + 1) * b k := sum_nonneg fun k _ => mul_nonneg (hd _) (hb _)
  induction K generalizing B with
  --> h : ∀ k ≤ 0, 1 ≤ b k ∨ x ≤ d k  ⊢ x ≤ d 0 + ∑ k ∈ range 0, d (k + 1) * b k + B * b 0
  | zero => rcases h 0 le_rfl with a | a <;> nlinarith [p 0, hd 0, hb 0]
  | succ K ih =>
    --> ih : ∀ {B : ℝ}, 0 ≤ B → x ≤ B → (∀ k ≤ K, 1 ≤ b k ∨ x ≤ d k) → x ≤ d 0 + ∑ k ∈ range K, d (k + 1) * b k + B * b K
    --> h : ∀ k ≤ K + 1, 1 ≤ b k ∨ x ≤ d k  ⊢ x ≤ d 0 + ∑ k ∈ range (K + 1), d (k + 1) * b k + B * b (K + 1)
    rcases h _ le_rfl with a | a
    --> a : 1 ≤ b (K + 1)
    · nlinarith [p (K + 1), hd 0]
    --> a : x ≤ d (K + 1)
    · rw [sum_range_succ]
      --> ⊢ x ≤ d 0 + (∑ x ∈ range K, d (x + 1) * b x + d (K + 1) * b K) + B * b (K + 1)
      nlinarith [ih (hd _) a fun k hk => h k (by omega), hb (K + 1)]

end
end GT.Law

end

section -- Law.Char


/-! A closed form for `E exp (-τ (e₂ + c e₁))` when the inputs lie on a geometric grid. -/

namespace GT.Law
open MeasureTheory Finset Function Real
open scoped NNReal

noncomputable section

section
variable {ι : Type} (W : ι → ℂ)

def grow [Fintype ι] : Module.End ℂ (Multiset ι → ℂ) := ∑ i, W i • LinearMap.funLeft ℂ ℂ (i ::ₘ ·)

theorem grow_apply [Fintype ι] (F s) : grow W F s = ∑ i, W i * F (i ::ₘ s) := by simp [grow]

theorem grow_le [Fintype ι] {F : _ → ℂ} {e : ℝ} (h : ∀ s, ‖F s‖ ≤ e) (n : ℕ) (s) :
    ‖(grow W ^ n) F s‖ ≤ (∑ i, ‖W i‖) ^ n * e := by
  induction n generalizing s with
  --> ⊢ ‖(grow W ^ 0) F s‖ ≤ (∑ i, ‖W i‖) ^ 0 * e
  | zero => simpa using h s
  | succ n ih =>
    --> ih : ∀ (s : Multiset ι), ‖(grow W ^ n) F s‖ ≤ (∑ i, ‖W i‖) ^ n * e
    --> ⊢ ‖(grow W ^ (n + 1)) F s‖ ≤ (∑ i, ‖W i‖) ^ (n + 1) * e
    rw [pow_succ', pow_succ', mul_assoc, sum_mul, Module.End.mul_apply, grow_apply]
    --> ⊢ ‖∑ i, W i * (grow W ^ n) F (i ::ₘ s)‖ ≤ ∑ i, ‖W i‖ * ((∑ i, ‖W i‖) ^ n * e)
    exact norm_sum_le_of_le _ fun i _ => norm_mul_le_of_le le_rfl (ih _)

variable [DecidableEq ι]

def pick (f : ι → Multiset ι → ℂ) (s : Multiset ι) : ℂ := (s.map fun x => f x (s.erase x)).sum

theorem pick_cons (f) (x : ι) (s) : pick f (x ::ₘ s) = f x s + pick (fun z s => f z (x ::ₘ s)) s := by
  simp +contextual [pick, Multiset.erase_cons_tail_of_mem]

theorem grow_pick [Fintype ι] (f) (n : ℕ) :
    (grow W ^ (n + 1)) (pick f) = (n + 1 : ℂ) • ∑ i, W i • (grow W ^ n) (f i) +
      pick fun i => (grow W ^ (n + 1)) (f i) := by
  have e f : grow W (pick f) = ∑ i, W i • f i + pick fun i => grow W (f i) := by
    ext s
    --> s : Multiset ι  ⊢ (grow W) (pick f) s = (∑ i, W i • f i + pick fun i => (grow W) (f i)) s
    simp [grow_apply, pick_cons, mul_add, sum_add_distrib]
    --> ⊢ ∑ x, W x * pick (fun z s => f z (x ::ₘ s)) s = pick (fun i => (grow W) (f i)) s
    simp only [pick, grow_apply, ← Multiset.sum_map_mul_left]
    --> ⊢ ∑ x, (Multiset.map (fun i => W x * f i (x ::ₘ s.erase i)) s).sum = (Multiset.map (fun x => ∑ i, W i * f x (i ::ₘ s.erase x)) s).sum
    exact Multiset.sum_map_sum_map ..
  induction n with
  --> ⊢ (grow W ^ (0 + 1)) (pick f) = (↑0 + 1) • ∑ i, W i • (grow W ^ 0) (f i) + pick fun i => (grow W ^ (0 + 1)) (f i)
  | zero => simp [e]
  | succ n ih =>
    --> ih : (grow W ^ (n + 1)) (pick f) = (↑n + 1) • ∑ i, W i • (grow W ^ n) (f i) + pick fun i => (grow W ^ (n + 1)) (f i)
    --> ⊢ (grow W ^ (n + 1 + 1)) (pick f) = (↑(n + 1) + 1) • ∑ i, W i • (grow W ^ (n + 1)) (f i) + pick fun i => (grow W ^ (n + 1 + 1)) (f i)
    rw [pow_succ', Module.End.mul_apply, ih]
    --> ⊢ (grow W) ((↑n + 1) • ∑ i, W i • (grow W ^ n) (f i) + pick fun i => (grow W ^ (n + 1)) (f i)) = … + pick fun i => (grow W * grow W ^ (n + 1)) (f i)
    simp only [map_add, map_smul, map_sum, e, pow_succ', Module.End.mul_apply]
    --> ⊢ (↑n + 1) • ∑ x, W x • (grow W) ((grow W ^ n) (f x)) + (∑ x, W x • (grow W) ((grow W ^ n) (f x)) + pick fun i => (grow W) ((grow W) ((grow W ^ n) (f i)))) = (↑(n + 1) + 1) • ∑ x, W x • (grow W) ((grow W ^ n) (f x)) + pick fun i => (grow W) ((grow W) ((grow W ^ n) (f i)))
    module

end

def ex (u : ℝ) : ℝ≥0 := (exp u).toNNReal

@[simp] theorem coe_ex (u) : ex u = exp u := Real.coe_toNNReal _ (exp_nonneg u)

@[fun_prop] theorem measurable_ex : Measurable ex := by unfold ex; /-> ⊢ Measurable fun u => (rexp u).toNNReal -/ fun_prop

def xx (n : ℕ) : ℝ := exp (n / 8 - 210)

def zz (n : ℕ) : ℝ := if n = 1695 then 0 else xx n

/-- For each size `zz n` of the large point, a sum of exponentials for the Gaussian. -/
structure Soe (κ : Type) where
  K : ℕ → Finset κ
  (a l : ℕ → κ → ℂ)

structure Soe.Ok {κ} (S : Soe κ) (n : ℕ) : Prop where
  re : ∀ k ∈ S.K n, xx 1695 / 2 ≤ (S.l n k).re
  norm : ∑ k ∈ S.K n, ‖S.a n k‖ ≤ 2e9
  err : ∀ s ≥ 0, exp (xx 1695 / 2 * s) *
    ‖exp (-(s * s / 2 + zz n * s)) - ∑ k ∈ S.K n, S.a n k * .exp (-S.l n k * s)‖ ≤ 3.1e-17

abbrev Atom := Option (Fin 732)

def Atom.y (i : Atom) : ℝ≥0 := i.elim 0 fun i => ex (i / 4 - 100)

variable {κ : Type} (S : Soe κ) (w : ℕ → ℂ) (t : ℕ)

def Atom.n (i : Atom) : ℕ := i.elim 0 fun i => t + 2 * i

def Atom.x (i : Atom) : ℝ := i.elim 0 fun i => xx (t + 2 * i)

theorem Atom.x_eq (i : Atom) : i.x t = exp (t / 8 - 110) * i.y := by
  cases i <;> simp [x, y, xx, ← exp_add]
  --> val✝ : Fin 732  ⊢ (↑t + 2 * ↑↑val✝) / 8 - 210 = ↑t / 8 - 110 + (↑↑val✝ / 4 - 100)
  ring

instance leftComm_step : LeftCommutative fun i : Atom => step i.y := ⟨fun _ _ => step_comm _ _⟩

def fold (s : Multiset Atom) : St := s.foldr (fun i => step i.y) 0

def E1 (s : Multiset Atom) : ℝ := exp (t / 8 - 110) * (fold s).1

def E2 (s : Multiset Atom) : ℝ := exp (t / 8 - 110) ^ 2 * (fold s).2

theorem E1_cons (i s) : E1 t (i ::ₘ s) = E1 t s + i.x t := by simp [E1, fold, step.eq_1 i.y, i.x_eq, mul_add]

theorem E2_cons (i s) : E2 t (i ::ₘ s) = E2 t s + i.x t * E1 t s := by
  simp [E1, E2, fold, step.eq_1 i.y, i.x_eq]; /-> ⊢ rexp (↑t / 8 - 110) ^ 2 * (↑(Multiset.foldr (fun i => step i.y) 0 s).2 + ↑i.y * ↑(Multiset.foldr (fun i => step i.y) 0 s).1) = rexp (↑t / 8 - 110) ^ 2 * ↑(Multiset.foldr (fun i => step i.y) 0 s).2 + rexp (↑t / 8 - 110) * ↑i.y * (rexp (↑t / 8 - 110) * ↑(Multiset.foldr (fun i => step i.y) 0 s).1) -/ ring

theorem E_nonneg (s) : 0 ≤ E1 t s ∧ 0 ≤ E2 t s := by unfold E1 E2; /-> ⊢ 0 ≤ rexp (↑t / 8 - 110) * ↑(fold s).1 ∧ 0 ≤ rexp (↑t / 8 - 110) ^ 2 * ↑(fold s).2 -/ constructor <;> positivity

def atoms : CL ℂ ℝ≥0 := ⟨.count (α := Fin 732), (w ·), (Atom.y <| some ·)⟩

theorem atoms_ok : (atoms w).Ok :=
  ⟨Integrable.of_finite (α := Fin 732) (μ := .count), .of_discrete (α := Fin 732), .of_discrete (α := Fin 732)⟩

theorem atoms_E (F) : (atoms w).E F = ∑ i ∈ range 732, w i * F (ex (i / 4 - 100)) := by
  rw [sum_range]; /-> ⊢ (atoms w).E F = ∑ i, w ↑i * F (ex (↑↑i / 4 - 100)) -/ exact integral_count (X := Fin 732) _

theorem atoms_abs (g) : (atoms w).abs.E g = ∑ i ∈ range 732, ‖w i‖ * g (ex (i / 4 - 100)) := by
  rw [sum_range]; /-> ⊢ (atoms w).abs.E g = ∑ i, ‖w ↑i‖ * g (ex (↑↑i / 4 - 100)) -/ exact integral_count (X := Fin 732) _

section
variable [Big]

def lattice : CL ℂ ℝ≥0 := (atoms w).thin ((atoms w).E 1)

theorem lattice_ok : (lattice w).Ok := (atoms_ok w).thin _

def Atom.W (i : Atom) : ℂ := i.elim (1 - (atoms w).E 1 / (slots + 2)) (w · / (slots + 2))

theorem sum_W (f : Atom → ℂ) :
    ∑ i, i.W w * f i = f none + (∑ i : Fin 732, w i * (f (some i) - f none)) / (slots + 2) := by
  simp [Atom.W, atoms_E, sum_range, div_mul_eq_mul_div, ← sum_div, mul_sub, ← sum_mul]
  --> ⊢ (1 - (∑ i, w ↑i) / (↑slots + 2)) * f none + (∑ i, w ↑i * f (some i)) / (↑slots + 2) = f none + (∑ x, w ↑x * f (some x) - (∑ i, w ↑i) * f none) / (↑slots + 2)
  ring

theorem run_lattice {F} (hF : BM F) (n) : ((lattice w).run n).E F = (grow (Atom.W w) ^ n) (F ∘ fold) 0 := by
  induction n generalizing F with
  --> ⊢ ((lattice w).run 0).E F = (grow (Atom.W w) ^ 0) (F ∘ fold) 0
  | zero => exact CL.run_zero
  | succ n ih =>
    --> ih : ∀ {F : St → ℂ}, BM F → ((lattice w).run n).E F = (grow (Atom.W w) ^ n) (F ∘ fold) 0
    --> ⊢ ((lattice w).run (n + 1)).E F = (grow (Atom.W w) ^ (n + 1)) (F ∘ fold) 0
    rw [(lattice_ok w).run_succ hF, ih ((lattice_ok w).op hF), pow_succ, Module.End.mul_apply]
    --> ⊢ (grow (Atom.W w) ^ n) ((lattice w).op F ∘ fold) 0 = (grow (Atom.W w) ^ n) ((grow (Atom.W w)) (F ∘ fold)) 0
    refine congrArg ((grow (Atom.W w) ^ n) · 0)
      (funext fun s => ((atoms_ok w).thin_E (hF.comp (f := (step · (fold s))))).trans ?_)
    --> s : Multiset Atom
    --> ⊢ F (step 0 (fold s)) + ((atoms w).E fun x => F (step x (fold s)) - F (step 0 (fold s))) / (↑slots + 2) = (grow (Atom.W w)) (F ∘ fold) s
    simp only [grow_apply, sum_W, atoms_E, sum_range, comp, fold, Multiset.foldr_cons]
    rfl

theorem pow_sub_exp {Ψ : ℂ} {n : ℕ} {c : ℝ} (h : ‖Ψ‖ ≤ 260) (hn : n ∈ Icc slots (slots + 2))
    (hc : c ∈ Set.Icc (1 - 2 / 10 ^ 200) 1) : ‖c * (1 + Ψ / (slots + 2)) ^ n - Ψ.exp‖ ≤ 1e-50 := by
  obtain ⟨a, b⟩ := slots_near hn
  --> a : 1 - 2 / 10 ^ 200 ≤ ↑n / (↑slots + 2);  b : ↑n / (↑slots + 2) ≤ 1
  obtain ⟨c1, c2⟩ := hc
  --> c1 : 1 - 2 / 10 ^ 200 ≤ c;  c2 : c ≤ 1
  have e : ‖Ψ.exp‖ ≤ (3 ^ 130) ^ 2 := by
    grw [Complex.norm_exp_le_exp_norm, h, ← exp_one_lt_three, ← pow_mul, exp_one_pow]
    --> ⊢ rexp 260 ≤ rexp ↑(130 * 2)
    norm_num
  have hu : ‖Ψ / (slots + 2)‖ ≤ 1e-197 := by grw [norm_div, norm_add_two, h, ← big]; /-> ⊢ 260 / 10 ^ 200 ≤ 1e-197 -/ norm_num
  have hn : n * ‖Ψ / (slots + 2)‖ ≤ 1 * 260 := by grw [norm_div, norm_add_two, ← mul_comm_div, h, b]
  generalize eu : Ψ / (slots + 2) = u at *
  --> u : ℂ;  eu : Ψ / (↑slots + 2) = u;  hu : ‖u‖ ≤ 1e-197;  hn : ↑n * ‖u‖ ≤ 1 * 260
  --> ⊢ ‖↑c * (1 + u) ^ n - Complex.exp Ψ‖ ≤ 1e-50
  have k : ‖n * ((1 + u).log - u) + (n / (slots + 2) - 1 : ℝ) * Ψ‖ ≤ 1e-190 := by
    grw [norm_add_le, norm_mul, norm_mul, Complex.norm_log_one_add_sub_self_le (by linarith),
      show (1 - ‖u‖)⁻¹ ≤ 2 from inv_le_of_inv_le₀ two_pos (by linarith), h, Complex.norm_real,
      norm_of_nonpos (by linarith), Complex.norm_natCast]
    --> ⊢ ↑n * (‖u‖ ^ 2 * 2 / 2) + -(↑n / (↑slots + 2) - 1) * 260 ≤ 1e-190
    nlinarith [norm_nonneg u]
  generalize hd : n * ((1 + u).log - u) + _ = d at k
  --> d : ℂ;  hd : ↑n * (Complex.log (1 + u) - u) + ↑(↑n / (↑slots + 2) - 1) * Ψ = d;  k : ‖d‖ ≤ 1e-190
  have : (1 + u) ^ n = Ψ.exp * d.exp := by
    rw [← Complex.exp_log (x := 1 + u) fun h => by norm_num [eq_neg_of_add_eq_zero_right h] at hu,
      ← Complex.exp_nat_mul, ← Complex.exp_add, ← hd, ← eu]
    --> ⊢ Complex.exp (↑n * Complex.log (1 + Ψ / (↑slots + 2))) = Complex.exp (Ψ + (↑n * (Complex.log (1 + Ψ / (↑slots + 2)) - Ψ / (↑slots + 2)) + ↑(↑n / (↑slots + 2) - 1) * Ψ))
    push_cast
    --> ⊢ … = Complex.exp (Ψ + (… + (↑n / (↑slots + 2) - 1) * Ψ))
    ring_nf
  calc _ = ‖Ψ.exp * (c * (d.exp - 1) - (1 - c : ℝ))‖ := by
        rw [this]; push_cast; /-> ⊢ ‖↑c * (Complex.exp Ψ * Complex.exp d) - Complex.exp Ψ‖ = ‖Complex.exp Ψ * (↑c * (Complex.exp d - 1) - (1 - ↑c))‖ -/ ring_nf
    _ ≤ _ := by
      grw [norm_mul, e, norm_sub_le, norm_mul, Complex.norm_exp_sub_one_le (by linarith), k,
        Complex.norm_of_nonneg, Complex.norm_of_nonneg] <;> linarith

end

namespace Soe

def ψ (n : ℕ) (k : κ) (i : Atom) : ℂ :=
  if i.n t + n < 3391 then .exp ((i.x t ^ 2 / 2 : ℝ) - S.l n k * i.x t) else 0

def T (n : ℕ) (b : κ → ℂ) (s : Multiset Atom) : ℂ := ∑ k ∈ S.K n, S.a n k * b k * (s.map (S.ψ t n k)).prod

def Ψ (n : ℕ) (k : κ) : ℂ := ∑ i : Fin 732, w i * (S.ψ t n k (some i) - 1)

def Q (n : ℕ) : Multiset Atom → ℂ := S.T t n fun k => (S.Ψ w t n k).exp

def lap (c : Atom) : ℂ :=
  S.Q w t 1695 {c} + ((∑ i ∈ range 732, if 1695 < t + 2 * i then w i * S.Q w t (t + 2 * i) {c} else 0) +
    if 1695 < c.n t then S.Q w t (c.n t) 0 else 0)

def large (i : Atom) : Multiset Atom → ℂ := if 1695 < i.n t then S.T t (i.n t) 1 else 0

variable {S t w} {n : ℕ} {i : Atom} {s : Multiset Atom}

theorem x_mem (h : i.n t ≤ 1695) : i.x t ∈ Set.Icc 0 (xx 1695) := by
  cases i
  --> h : Atom.n t none ≤ 1695  ⊢ Atom.x t none ∈ Set.Icc 0 (xx 1695)
  exacts [⟨le_rfl, exp_nonneg _⟩, ⟨exp_nonneg _, exp_le_exp.2 (by gcongr; /-> val✝ : Fin 732;  h : Atom.n t (some val✝) ≤ 1695  ⊢ t + 2 * ↑val✝ ≤ 1695 -/ exact h)⟩]

theorem T_eq_zero (hi : i ∈ s) (h : 3391 ≤ i.n t + n) (b) : S.T t n b s = 0 :=
  sum_eq_zero fun _ _ => mul_eq_zero_of_right _
    (Multiset.prod_eq_zero (Multiset.mem_map.2 ⟨i, hi, if_neg h.not_gt⟩))

theorem Ok.T_near (h : S.Ok n) (hn : 1695 ≤ n) (hs : ∀ i ∈ s, i.n t + n < 3391) :
    ‖exp (-(E2 t s + zz n * E1 t s)) - S.T t n 1 s‖ ≤ 3.1e-17 := by
  obtain ⟨a, b⟩ : E1 t s ^ 2 / 2 - E2 t s ≤ xx 1695 / 2 * E1 t s ∧ ∀ k, (s.map (S.ψ t n k)).prod =
      exp (E1 t s ^ 2 / 2 - E2 t s) * (-S.l n k * E1 t s).exp := by
    induction s using Multiset.induction with
    --> hs : ∀ i ∈ 0, Atom.n t i + n < 3391
    --> ⊢ E1 t 0 ^ 2 / 2 - E2 t 0 ≤ xx 1695 / 2 * E1 t 0 ∧ ∀ (k : κ), (Multiset.map (S.ψ t n k) 0).prod = ↑(rexp (E1 t 0 ^ 2 / 2 - E2 t 0)) * Complex.exp (-S.l n k * ↑(E1 t 0))
    | empty => simp [E1, E2, fold]
    | cons i s ih =>
      --> i : Atom
      --> ih : (∀ i ∈ s, Atom.n t i + n < 3391) → E1 t s ^ 2 / 2 - E2 t s ≤ xx 1695 / 2 * E1 t s ∧ ∀ (k : κ), (Multiset.map (S.ψ t n k) s).prod = ↑(rexp (E1 t s ^ 2 / 2 - E2 t s)) * Complex.exp (-S.l n k * ↑(E1 t s))
      --> hs : ∀ i_1 ∈ i ::ₘ s, Atom.n t i_1 + n < 3391
      --> ⊢ E1 t (i ::ₘ s) ^ 2 / 2 - E2 t (i ::ₘ s) ≤ xx 1695 / 2 * E1 t (i ::ₘ s) ∧ ∀ (k : κ), (Multiset.map (S.ψ t n k) (i ::ₘ s)).prod = ↑(rexp (E1 t (i ::ₘ s) ^ 2 / 2 - E2 t (i ::ₘ s))) * Complex.exp (-S.l n k * ↑(E1 t (i ::ₘ s)))
      obtain ⟨hi, hs⟩ := Multiset.forall_mem_cons.1 hs
      --> hi : Atom.n t i + n < 3391;  hs : ∀ x ∈ s, Atom.n t x + n < 3391
      obtain ⟨a, b⟩ := ih hs
      --> a : E1 t s ^ 2 / 2 - E2 t s ≤ xx 1695 / 2 * E1 t s
      --> b : ∀ (k : κ), (Multiset.map (S.ψ t n k) s).prod = ↑(rexp (E1 t s ^ 2 / 2 - E2 t s)) * Complex.exp (-S.l n k * ↑(E1 t s))
      obtain ⟨c, d⟩ := @x_mem t i (by omega)
      --> c : 0 ≤ Atom.x t i;  d : Atom.x t i ≤ xx 1695
      rw [E1_cons, E2_cons]
      --> ⊢ (E1 t s + Atom.x t i) ^ 2 / 2 - (E2 t s + Atom.x t i * E1 t s) ≤ xx 1695 / 2 * (E1 t s + Atom.x t i) ∧ ∀ (k : κ), … = ↑(rexp ((E1 t s + Atom.x t i) ^ 2 / 2 - (E2 t s + Atom.x t i * E1 t s))) * Complex.exp (-S.l n k * ↑(E1 t s + Atom.x t i))
      refine ⟨by nlinarith, fun k => ?_⟩
      --> k : κ
      rw [Multiset.map_cons, Multiset.prod_cons, b, ψ, if_pos hi]
      --> ⊢ Complex.exp (↑(Atom.x t i ^ 2 / 2) - S.l n k * ↑(Atom.x t i)) * (↑(rexp (E1 t s ^ 2 / 2 - E2 t s)) * Complex.exp (-S.l n k * ↑(E1 t s))) = …
      push_cast [← Complex.exp_add]
      --> ⊢ Complex.exp (↑(Atom.x t i) ^ 2 / 2 - S.l n k * ↑(Atom.x t i) + (↑(E1 t s) ^ 2 / 2 - ↑(E2 t s) + -S.l n k * ↑(E1 t s))) = Complex.exp ((↑(E1 t s) + ↑(Atom.x t i)) ^ 2 / 2 - (↑(E2 t s) + ↑(Atom.x t i) * ↑(E1 t s)) + -S.l n k * (↑(E1 t s) + ↑(Atom.x t i)))
      ring_nf
  grw [← h.err _ (E_nonneg t s).1, ← a, ← Complex.norm_exp_ofReal (_ - _), ← norm_mul]
  --> ⊢ … ≤ ‖Complex.exp ↑(E1 t s ^ 2 / 2 - E2 t s) * (↑(rexp (-(E1 t s * E1 t s / 2 + zz n * E1 t s))) - ∑ k ∈ S.K n, S.a n k * Complex.exp (-S.l n k * ↑(E1 t s)))‖
  push_cast [T, b, mul_sub, mul_sum, Pi.one_apply, mul_left_comm _ (S.a _ _), ← Complex.exp_add, mul_one]
  --> ⊢ ‖Complex.exp (-(↑(E2 t s) + ↑(zz n) * ↑(E1 t s))) - ∑ x ∈ S.K n, S.a n x * Complex.exp (↑(E1 t s) ^ 2 / 2 - ↑(E2 t s) + -S.l n x * ↑(E1 t s))‖ ≤ ‖Complex.exp (↑(E1 t s) ^ 2 / 2 - ↑(E2 t s) + -(↑(E1 t s) * ↑(E1 t s) / 2 + ↑(zz n) * ↑(E1 t s))) - ∑ x ∈ S.K n, S.a n x * Complex.exp (↑(E1 t s) ^ 2 / 2 - ↑(E2 t s) + -S.l n x * ↑(E1 t s))‖
  exact le_of_eq (by congr 3; /-> ⊢ -(↑(E2 t s) + ↑(zz n) * ↑(E1 t s)) = ↑(E1 t s) ^ 2 / 2 - ↑(E2 t s) + … -/ ring)

theorem pathwise (h : ∀ n ∈ Ico 1695 2760, S.Ok n) (ht : t < 1296) (s) :
    ‖exp (-E2 t s) - (S.T t 1695 1 s + pick (S.large t) s)‖ ≤ 3.1e-17 := by
  by_cases! hs : ∀ i ∈ s, i.n t + 1695 < 3391
  --> hs : ∀ i ∈ s, Atom.n t i + 1695 < 3391
  · simpa [zz, show pick (S.large t) s = 0 from Multiset.sum_eq_zero (Multiset.forall_mem_map_iff.2 fun i hi => by
      --> i : Atom;  hi : i ∈ s  ⊢ S.large t i (s.erase i) = 0
      rw [large, if_neg (by grind)]; rfl)] using (h 1695 (by simp)).T_near le_rfl hs
  --> hs : ∃ i ∈ s, 3391 ≤ Atom.n t i + 1695
  obtain ⟨i, hi, l⟩ := hs
  --> i : Atom;  hi : i ∈ s;  l : 3391 ≤ Atom.n t i + 1695
  have e (i : Atom) (h : 0 < i.n t) : i.x t = xx (i.n t) ∧ i.n t < 2760 := by
    cases i <;> simp [Atom.n, Atom.x] at h ⊢
    --> hi : i ∈ s;  l : 3391 ≤ Atom.n t i + 1695;  val✝ : Fin 732;  h : 0 < t ∨ 0 < val✝
    --> ⊢ t + 2 * ↑val✝ < 2760
    omega
  obtain ⟨e1, e2⟩ := e i (by omega)
  --> e1 : Atom.x t i = xx (Atom.n t i);  e2 : Atom.n t i < 2760
  rw [T_eq_zero hi l]
  --> ⊢ ‖↑(rexp (-E2 t s)) - (0 + pick (S.large t) s)‖ ≤ 31e-18
  obtain ⟨s, rfl⟩ := Multiset.exists_cons_of_mem hi
  --> hi : i ∈ i ::ₘ s  ⊢ ‖↑(rexp (-E2 t (i ::ₘ s))) - (0 + pick (S.large t) (i ::ₘ s))‖ ≤ 31e-18
  have z z s : S.large t z (i ::ₘ s) = 0 := by
    unfold large; split_ifs
    --> h✝ : 1695 < Atom.n t z  ⊢ S.T t (Atom.n t z) 1 (i ::ₘ s) = 0
    exacts [T_eq_zero (Multiset.mem_cons_self ..) (by omega) _, rfl]
  rw [pick_cons, large, if_pos (by omega), E2_cons, e1]
  --> ⊢ ‖↑(rexp (-(E2 t s + xx (Atom.n t i) * E1 t s))) - (0 + (S.T t (Atom.n t i) 1 s + pick (fun z s => S.large t z (i ::ₘ s)) s))‖ ≤ 31e-18
  simp only [z, pick, Multiset.sum_map_zero, add_zero, zero_add]
  --> ⊢ ‖↑(rexp (-(E2 t s + xx (Atom.n t i) * E1 t s))) - S.T t (Atom.n t i) 1 s‖ ≤ 31e-18
  by_cases! hs : ∀ j ∈ s, j.n t + i.n t < 3391
  --> hs : ∀ j ∈ s, Atom.n t j + Atom.n t i < 3391
  · simpa [zz, show i.n t ≠ 1695 by omega] using (h _ (by grind)).T_near (by omega) hs
  --> hs : ∃ j ∈ s, 3391 ≤ Atom.n t j + Atom.n t i
  obtain ⟨j, hj, l⟩ := hs
  --> j : Atom;  hj : j ∈ s;  l : 3391 ≤ Atom.n t j + Atom.n t i
  rw [T_eq_zero hj l, sub_zero, Complex.norm_of_nonneg (exp_nonneg _)]
  --> ⊢ rexp (-(E2 t s + xx (Atom.n t i) * E1 t s)) ≤ 31e-18
  have : 39 ≤ xx (i.n t) * j.x t := by
    rw [(e j (by omega)).1, xx, xx, ← exp_add]
    --> ⊢ 39 ≤ rexp (↑(Atom.n t i) / 8 - 210 + (↑(Atom.n t j) / 8 - 210))
    rify at l
    --> l : 3391 ≤ ↑(Atom.n t j) + ↑(Atom.n t i)
    grw [← show 4 + -1 / 4 ≤ (i.n t / 8 - 210 + (j.n t / 8 - 210) : ℝ) by linarith, exp_add,
      ← pow_le_exp 4 (by norm_num), ← add_one_le_exp]
    --> ⊢ 39 ≤ 2.718 ^ 4 * (-1 / 4 + 1)
    norm_num
  refine exp_le 39 ?_
  --> ⊢ -(E2 t s + xx (Atom.n t i) * E1 t s) ≤ -↑39
  grw [← (E_nonneg t s).2, Nat.cast_ofNat, this, ← Multiset.cons_erase hj, E1_cons, xx, ← (E_nonneg t _).1]
  --> ⊢ -(0 + rexp (↑(Atom.n t i) / 8 - 210) * (0 + Atom.x t j)) ≤ -(rexp (↑(Atom.n t i) / 8 - 210) * Atom.x t j)
  simp

variable [Big]

theorem grow_T (hn : n < 2760) (m : ℕ) :
    (grow (Atom.W w) ^ m) (S.T t n 1) = S.T t n fun k => (1 + S.Ψ w t n k / (slots + 2)) ^ m := by
  have e k : 1 + S.Ψ w t n k / (slots + 2) = ∑ i, i.W w * S.ψ t n k i := by
    rw [sum_W, Ψ, show S.ψ t n k none = 1 by simp [ψ, Atom.n, Atom.x]; /-> ⊢ n < 3391 -/ omega]
  induction m with
  --> ⊢ (grow (Atom.W w) ^ 0) (S.T t n 1) = S.T t n fun k => (1 + S.Ψ w t n k / (↑slots + 2)) ^ 0
  | zero => rfl
  | succ m ih =>
    --> ih : (grow (Atom.W w) ^ m) (S.T t n 1) = S.T t n fun k => (1 + S.Ψ w t n k / (↑slots + 2)) ^ m
    --> ⊢ (grow (Atom.W w) ^ (m + 1)) (S.T t n 1) = S.T t n fun k => (1 + S.Ψ w t n k / (↑slots + 2)) ^ (m + 1)
    ext s
    --> s : Multiset Atom
    --> ⊢ (grow (Atom.W w) ^ (m + 1)) (S.T t n 1) s = S.T t n (fun k => (1 + S.Ψ w t n k / (↑slots + 2)) ^ (m + 1)) s
    rw [pow_succ', Module.End.mul_apply, ih, grow_apply]
    --> ⊢ ∑ i, Atom.W w i * S.T t n (fun k => (1 + S.Ψ w t n k / (↑slots + 2)) ^ m) (i ::ₘ s) = …
    simp only [T, e, pow_succ _ m, mul_sum, sum_mul, Multiset.map_cons, Multiset.prod_cons]
    --> ⊢ ∑ x, ∑ i ∈ S.K n, Atom.W w x * (S.a n i * (∑ i_1, Atom.W w i_1 * S.ψ t n i i_1) ^ m * (S.ψ t n i x * (Multiset.map (S.ψ t n i) s).prod)) = ∑ x ∈ S.K n, ∑ i, S.a n x * ((∑ i, Atom.W w i * S.ψ t n x i) ^ m * (Atom.W w i * S.ψ t n x i)) * (Multiset.map (S.ψ t n x) s).prod
    exact sum_comm.trans (sum_congr rfl fun _ _ => sum_congr rfl fun _ _ => by ring)

theorem Ok.grow_near (h : S.Ok n) (hn : n ∈ Ico 1695 2760) (hw : ∑ i ∈ range 732, ‖w i‖ ≤ 130) {m : ℕ} (c : ℝ)
    (hm : m ∈ Icc slots (slots + 2)) (hc : c ∈ Set.Icc (1 - 2 / 10 ^ 200) 1) :
    ‖c * (grow (Atom.W w) ^ m) (S.T t n 1) s - S.Q w t n s‖ ≤ 2e9 * (1e-50 * 1) := by
  grw [grow_T (by grind), Q, T, T, mul_sum, ← sum_sub_distrib, ← h.norm, sum_mul]
  --> ⊢ ‖∑ x ∈ S.K n, (↑c * (S.a n x * (1 + S.Ψ w t n x / (↑slots + 2)) ^ m * (Multiset.map (S.ψ t n x) s).prod) - S.a n x * Complex.exp (S.Ψ w t n x) * (Multiset.map (S.ψ t n x) s).prod)‖ ≤ ∑ i ∈ S.K n, ‖S.a n i‖ * (1e-50 * 1)
  refine norm_sum_le_of_le _ fun k hk => ?_
  --> k : κ;  hk : k ∈ S.K n
  --> ⊢ ‖↑c * (S.a n k * (1 + S.Ψ w t n k / (↑slots + 2)) ^ m * (Multiset.map (S.ψ t n k) s).prod) - S.a n k * Complex.exp (S.Ψ w t n k) * (Multiset.map (S.ψ t n k) s).prod‖ ≤ ‖S.a n k‖ * (1e-50 * 1)
  have a i : ‖S.ψ t n k i‖ ≤ 1 := by
    unfold ψ; split_ifs
    --> h✝ : Atom.n t i + n < 3391  ⊢ ‖Complex.exp (↑(Atom.x t i ^ 2 / 2) - S.l n k * ↑(Atom.x t i))‖ ≤ 1
    · obtain ⟨a, b⟩ := @x_mem t i (by grind)
      --> a : 0 ≤ Atom.x t i;  b : Atom.x t i ≤ xx 1695
      rw [Complex.norm_exp, exp_le_one_iff, Complex.sub_re, Complex.re_mul_ofReal, Complex.ofReal_re]
      --> ⊢ Atom.x t i ^ 2 / 2 - (S.l n k).re * Atom.x t i ≤ 0
      nlinarith [h.re k hk]
    --> h✝ : ¬Atom.n t i + n < 3391  ⊢ ‖0‖ ≤ 1
    · simp
  have b : ‖(s.map (S.ψ t n k)).prod‖ ≤ 1 := Multiset.prod_induction (‖·‖ ≤ 1) _
    (fun _ _ a b => by simpa using norm_mul_le_of_le a b) (by simp) (Multiset.forall_mem_map_iff.2 fun i _ => a i)
  refine le_of_eq_of_le (congrArg _ (by ring))
    (norm_mul_le_of_le le_rfl (norm_mul_le_of_le (pow_sub_exp (Ψ := S.Ψ w t n k) ?_ hm hc) b))
  --> ⊢ ‖S.Ψ w t n k‖ ≤ 260
  refine (norm_sum_le_of_le _ fun i _ => norm_mul_le_of_le le_rfl (norm_sub_le_of_le (a _) norm_one.le)).trans ?_
  --> ⊢ ∑ b, ‖w ↑b‖ * (1 + 1) ≤ 260
  rw [← sum_mul, ← sum_range (‖w ·‖)]
  --> ⊢ (∑ i ∈ range 732, ‖w i‖) * (1 + 1) ≤ 260
  linarith

end Soe

def lapF (c : ℝ≥0) (p : St) : ℝ := exp (-(exp (t / 8 - 110) ^ 2 * (step c p).2))

theorem lapF_mem (c p) : lapF t c p ∈ Set.Icc 0 1 := ⟨exp_nonneg _, by simp [lapF]; /-> ⊢ 0 ≤ rexp (↑t / 8 - 110) ^ 2 * ↑(step c p).2 -/ positivity⟩

@[fun_prop] theorem bm_lapF (c) : BM (lapF t c) := .of_mem (lapF_mem t c) (by unfold lapF; /-> ⊢ Measurable fun p => rexp (-(rexp (↑t / 8 - 110) ^ 2 * ↑(step c p).2)) -/ fun_prop)

theorem Soe.lap_near [Big] (h : ∀ n ∈ Ico 1695 2760, S.Ok n) (ht : t < 1296) (hw : ∑ i ∈ range 732, ‖w i‖ ≤ 130)
    (c : Atom) (m : ℕ) (hm : m ∈ Icc slots (slots + 1)) :
    ‖((lattice w).run (m + 1)).E (lapF t c.y ·) - S.lap w t c‖ ≤
      (lattice w).abs.E 1 ^ (m + 1) * 3.1e-17 + 1e-30 := by
  have a := grow_le (Atom.W w) (F := (fun s => (exp (-E2 t s) : ℂ)) - (S.T t 1695 1 + pick (S.large t)))
    (pathwise h ht) (m + 1) {c}
  --> a : ‖(grow (Atom.W w) ^ (m + 1)) ((fun s => ↑(rexp (-E2 t s))) - (S.T t 1695 1 + pick (S.large t))) {c}‖ ≤ (∑ i, ‖Atom.W w i‖) ^ (m + 1) * 31e-18
  have e (F : _ → ℂ) (m : ℕ) s : (grow (Atom.W w) ^ m) F (c ::ₘ s) = (grow (Atom.W w) ^ m) (F <| c ::ₘ ·) s := by
    induction m generalizing s with
    --> hm : m ∈ Icc slots (slots + 1)
    --> a : ‖(grow (Atom.W w) ^ (m + 1)) … {c}‖ ≤ (∑ i, ‖Atom.W w i‖) ^ (m + 1) * 31e-18
    --> ⊢ (grow (Atom.W w) ^ 0) F (c ::ₘ s) = (grow (Atom.W w) ^ 0) (fun x => F (c ::ₘ x)) s
    | zero => rfl
    --> ih : ∀ (s : Multiset Atom), (grow (Atom.W w) ^ m) F (c ::ₘ s) = (grow (Atom.W w) ^ m) (fun x => F (c ::ₘ x)) s
    --> ⊢ (grow (Atom.W w) ^ (m + 1)) F (c ::ₘ s) = (grow (Atom.W w) ^ (m + 1)) (fun x => F (c ::ₘ x)) s
    | succ m ih => simp only [pow_succ', Module.End.mul_apply, grow_apply, ← ih, Multiset.cons_swap]
  have ms (A : Module.End ℂ (Multiset Atom → ℂ)) (f g s) {r} (h : ‖A (f - g) s‖ ≤ r) : ‖A f s - A g s‖ ≤ r := by
    rwa [A.map_sub] at h
  replace a := ms _ _ _ _ a
  --> a : ‖(grow (Atom.W w) ^ (m + 1)) (fun s => ↑(rexp (-E2 t s))) {c} - (grow (Atom.W w) ^ (m + 1)) (S.T t 1695 1 + pick (S.large t)) {c}‖ ≤ …
  clear ms
  rewrite [show ∑ i, ‖Atom.W w i‖ = (lattice w).abs.E 1 by
    simp [lattice, (atoms_ok w).thin_abs lyap_one.bχ, atoms_abs, sum_range, Atom.W, sum_div, add_comm ‖_‖]] at a
  --> a : … ≤ (lattice w).abs.E 1 ^ (m + 1) * 31e-18
  rewrite [run_lattice w (by fun_prop), show (fun p => (lapF t c.y p : ℂ)) ∘ fold = fun s => ↑(exp (-E2 t (c ::ₘ s))) by
    simp [comp_def, lapF, E2, fold], ← e fun s => exp (-E2 t s)]
  --> ⊢ ‖(grow (Atom.W w) ^ (m + 1)) (fun s => ↑(rexp (-E2 t s))) (c ::ₘ 0) - S.lap w t c‖ ≤ …
  refine (norm_sub_le_norm_sub_add_norm_sub ..).trans (add_le_add a ?_)
  --> ⊢ ‖(grow (Atom.W w) ^ (m + 1)) (S.T t 1695 1 + pick (S.large t)) {c} - S.lap w t c‖ ≤ 1e-30
  have k n hn s := (h n hn).grow_near (t := t) (s := s) (m := m + 1) hn hw 1 (by clear * - hm; grind) (by norm_num)
  --> k : ∀ n ∈ Ico 1695 2760, ∀ (s : Multiset Atom), ‖↑1 * (grow (Atom.W w) ^ (m + 1)) (S.T t n 1) s - S.Q w t n s‖ ≤ 2e9 * (1e-50 * 1)
  simp only [Complex.ofReal_one, one_mul] at k
  --> k : ∀ n ∈ Ico 1695 2760, ∀ (s : Multiset Atom), ‖… - S.Q w t n s‖ ≤ 2e9 * (1e-50 * 1)
  grw [map_add, grow_pick, Pi.add_apply, Pi.add_apply, lap, add_sub_add_comm, norm_add_le, k _ (by simp),
    add_sub_add_comm, norm_add_le_of_le (r₁ := 130 * (2e9 * (1e-50 * 1))) (r₂ := 2e9 * (1e-50 * 1))]
  --> ⊢ 2e9 * (1e-50 * 1) + (130 * (2e9 * (1e-50 * 1)) + 2e9 * (1e-50 * 1)) ≤ 1e-30
  · norm_num
  --> ⊢ ‖((↑m + 1) • ∑ i, Atom.W w i • (grow (Atom.W w) ^ m) (S.large t i)) {c} - ∑ i ∈ range 732, if 1695 < t + 2 * i then w i * S.Q w t (t + 2 * i) {c} else 0‖ ≤ 130 * (2e9 * (1e-50 * 1))
  · grw [← hw, sum_mul, sum_range, sum_range]
    --> ⊢ ‖… - ∑ i, if 1695 < t + 2 * ↑i then w ↑i * S.Q w t (t + 2 * ↑i) {c} else 0‖ ≤ ∑ i, ‖w ↑i‖ * (2e9 * (1e-50 * 1))
    simp only [Pi.smul_apply, Finset.sum_apply, smul_eq_mul, Fintype.sum_option,
      show S.large t none = 0 from rfl, map_zero, smul_zero, zero_add, mul_sum, ← sum_sub_distrib]
    --> ⊢ ‖∑ x, ((↑m + 1) * (Atom.W w (some x) * (grow (Atom.W w) ^ m) (S.large t (some x)) {c}) - if 1695 < t + 2 * ↑x then w ↑x * S.Q w t (t + 2 * ↑x) {c} else 0)‖ ≤ ∑ i, ‖w ↑i‖ * (2e9 * (1e-50 * 1))
    refine norm_sum_le_of_le _ fun i _ => ?_
    --> i : Fin 732;  x✝ : i ∈ univ
    --> ⊢ ‖(↑m + 1) * (Atom.W w (some i) * (grow (Atom.W w) ^ m) (S.large t (some i)) {c}) - if 1695 < t + 2 * ↑i then w ↑i * S.Q w t (t + 2 * ↑i) {c} else 0‖ ≤ ‖w ↑i‖ * (2e9 * (1e-50 * 1))
    rewrite [large, show Atom.n t (some i) = t + 2 * i from rfl]
    --> ⊢ ‖(↑m + 1) * (Atom.W w (some i) * (grow (Atom.W w) ^ m) (if 1695 < t + 2 * ↑i then S.T t (t + 2 * ↑i) 1 else 0) {c}) - …‖ ≤ ‖w ↑i‖ * (2e9 * (1e-50 * 1))
    split_ifs
    --> h✝ : 1695 < t + 2 * ↑i
    --> ⊢ ‖(↑m + 1) * (Atom.W w (some i) * (grow (Atom.W w) ^ m) (S.T t (t + 2 * ↑i) 1) {c}) - w ↑i * S.Q w t (t + 2 * ↑i) {c}‖ ≤ ‖w ↑i‖ * (2e9 * (1e-50 * 1))
    · have hn : t + 2 * i ∈ Ico 1695 2760 := by simp; /-> ⊢ 1695 ≤ t + 2 * ↑i ∧ t + 2 * ↑i < 2760 -/ omega
      refine le_of_eq_of_le (congrArg _ ?_) (norm_mul_le_of_le le_rfl ((h _ hn).grow_near (t := t) (s := {c})
        (m := m) hn hw _ (by clear * - hm; grind) (slots_near (n := m + 1) (by clear * - hm; /-> ⊢ m + 1 ∈ Icc slots (slots + 2) -/ grind))))
      --> ⊢ … = w ↑i * (↑(↑(m + 1) / (↑slots + 2)) * (grow (Atom.W w) ^ m) (S.T t (t + 2 * ↑i) 1) {c} - S.Q w t (t + 2 * ↑i) {c})
      rewrite [Atom.W.eq_1 w (some i), Option.elim_some]
      --> ⊢ (↑m + 1) * (w ↑i / (↑slots + 2) * …) - w ↑i * S.Q w t (t + 2 * ↑i) {c} = …
      push_cast
      --> ⊢ … = w ↑i * ((↑m + 1) / (↑slots + 2) * … - S.Q w t (t + 2 * ↑i) {c})
      ring
    --> h✝ : ¬1695 < t + 2 * ↑i
    --> ⊢ ‖(↑m + 1) * (Atom.W w (some i) * (grow (Atom.W w) ^ m) 0 {c}) - 0‖ ≤ ‖w ↑i‖ * (2e9 * (1e-50 * 1))
    · simp; /-> ⊢ 0 ≤ ‖w ↑i‖ * (2e9 * 1e-50) -/ positivity
  --> ⊢ ‖pick (fun i => (grow (Atom.W w) ^ (m + 1)) (S.large t i)) {c} - if 1695 < Atom.n t c then S.Q w t (Atom.n t c) 0 else 0‖ ≤ 2e9 * (1e-50 * 1)
  · simp only [pick, large, Multiset.map_singleton, Multiset.sum_singleton, Multiset.erase_singleton]
    --> ⊢ ‖(grow (Atom.W w) ^ (m + 1)) (if 1695 < Atom.n t c then S.T t (Atom.n t c) 1 else 0) 0 - …‖ ≤ 2e9 * (1e-50 * 1)
    split_ifs with hc
    --> hc : 1695 < Atom.n t c
    --> ⊢ ‖(grow (Atom.W w) ^ (m + 1)) (S.T t (Atom.n t c) 1) 0 - S.Q w t (Atom.n t c) 0‖ ≤ 2e9 * (1e-50 * 1)
    · exact k _ (mem_Ico.2 ⟨hc.le, by cases c <;> simp [Atom.n]; omega⟩) _
    --> hc : ¬1695 < Atom.n t c  ⊢ ‖(grow (Atom.W w) ^ (m + 1)) 0 0 - 0‖ ≤ 2e9 * (1e-50 * 1)
    · norm_num

end
end GT.Law

end

section -- Law.Small


/-! A bounded holomorphic function that is small on a grid is small everywhere. -/

namespace GT.Law
open Filter Topology Finset Real

noncomputable section

def nodal (s : Finset ℤ) (z : ℂ) : ℂ := ∏ k ∈ s, (z - k)

theorem nodal_eq_zero {s} {k : ℤ} : nodal s k = 0 ↔ k ∈ s := by
  simp [nodal, prod_eq_zero_iff, sub_eq_zero]

theorem exists_factor {f : ℂ → ℂ} {K} (hf : DifferentiableOn ℂ f K) (s : Finset ℤ)
    (h : ∀ k ∈ s, K ∈ 𝓝 (k : ℂ) ∧ f k = 0) : ∃ g, DifferentiableOn ℂ g K ∧ ∀ z, f z = nodal s z * g z := by
  induction s using Finset.induction with
  --> h : ∀ k ∈ ∅, K ∈ 𝓝 ↑k ∧ f ↑k = 0  ⊢ ∃ g, DifferentiableOn ℂ g K ∧ ∀ (z : ℂ), f z = nodal ∅ z * g z
  | empty => exact ⟨f, hf, by simp [nodal]⟩
  | insert k s hk ih =>
    --> k : ℤ;  hk : k ∉ s
    --> ih : (∀ k ∈ s, K ∈ 𝓝 ↑k ∧ f ↑k = 0) → ∃ g, DifferentiableOn ℂ g K ∧ ∀ (z : ℂ), f z = nodal s z * g z
    --> h : ∀ k_1 ∈ insert k s, K ∈ 𝓝 ↑k_1 ∧ f ↑k_1 = 0
    --> ⊢ ∃ g, DifferentiableOn ℂ g K ∧ ∀ (z : ℂ), f z = nodal (insert k s) z * g z
    obtain ⟨⟨h1, h2⟩, h⟩ := forall_mem_insert .. |>.1 h
    --> h : ∀ x ∈ s, K ∈ 𝓝 ↑x ∧ f ↑x = 0;  h1 : K ∈ 𝓝 ↑k;  h2 : f ↑k = 0
    obtain ⟨g, hg, e⟩ := ih h
    --> g : ℂ → ℂ;  hg : DifferentiableOn ℂ g K;  e : ∀ (z : ℂ), f z = nodal s z * g z
    refine ⟨_, (Complex.differentiableOn_dslope h1).2 hg, fun z => ?_⟩
    --> z : ℂ  ⊢ f z = nodal (insert k s) z * dslope g (↑k) z
    simp [e, nodal_eq_zero, hk] at h2
    --> h2 : g ↑k = 0
    rw [e, nodal, nodal, prod_insert hk, mul_right_comm, ← smul_eq_mul (z - k), sub_smul_dslope, h2]
    --> ⊢ (∏ k ∈ s, (z - ↑k)) * g z = (g z - 0) * ∏ x ∈ s, (z - ↑x)
    ring

theorem norm_nodal (n : ℕ) (z : ℂ) :
    ‖nodal (Icc (-n) n) z‖ = ‖z‖ * ∏ k ∈ range n, ‖z ^ 2 - (k + 1 : ℝ) ^ 2‖ := by
  rw [← norm_prod, ← norm_mul]
  --> ⊢ ‖nodal (Icc (-↑n) ↑n) z‖ = ‖z * ∏ b ∈ range n, (z ^ 2 - ↑(↑b + 1) ^ 2)‖
  congr 1
  --> ⊢ nodal (Icc (-↑n) ↑n) z = z * ∏ b ∈ range n, (z ^ 2 - ↑(↑b + 1) ^ 2)
  induction n with
  --> ⊢ nodal (Icc (-↑0) ↑0) z = z * ∏ b ∈ range 0, (z ^ 2 - ↑(↑b + 1) ^ 2)
  | zero => simp [nodal]
  | succ n ih =>
    --> ih : nodal (Icc (-↑n) ↑n) z = z * ∏ b ∈ range n, (z ^ 2 - ↑(↑b + 1) ^ 2)
    --> ⊢ nodal (Icc (-↑(n + 1)) ↑(n + 1)) z = z * ∏ b ∈ range (n + 1), (z ^ 2 - ↑(↑b + 1) ^ 2)
    rw [show Icc (-(n + 1 : ℕ) : ℤ) (n + 1 : ℕ) = insert (n + 1 : ℤ) (insert (-n - 1 : ℤ) (Icc (-n : ℤ) n))
      by grind, nodal, prod_insert (by grind), prod_insert (by grind), ← nodal, ih, prod_range_succ]
    --> ⊢ (z - ↑(↑n + 1)) * ((z - ↑(-↑n - 1)) * (z * ∏ b ∈ range n, (z ^ 2 - ↑(↑b + 1) ^ 2))) = z * ((∏ x ∈ range n, (z ^ 2 - ↑(↑x + 1) ^ 2)) * (z ^ 2 - ↑(↑n + 1) ^ 2))
    push_cast
    --> ⊢ (z - (↑n + 1)) * ((z - (-↑n - 1)) * (z * ∏ x ∈ range n, (z ^ 2 - (↑x + 1) ^ 2))) = z * ((∏ x ∈ range n, (z ^ 2 - (↑x + 1) ^ 2)) * (z ^ 2 - (↑n + 1) ^ 2))
    ring

/-- `η` is the error of interpolation from 41 nodes when the strip is `R` steps wide. -/
abbrev Gain (R η : ℚ) : Prop := 11 ≤ R ∧ 0 ≤ η ∧ (Nat.factorial 20 ^ 2) ^ 2 ≤
  (2 * η * R) ^ 2 * ∏ k ∈ range 20, (max (R ^ 2 - (k + 1) ^ 2) 0 ^ 2 + 4 * (k + 1) ^ 2 * R ^ 2)

variable {R η : ℚ} {f : ℂ → ℂ} {B ε x : ℝ}

theorem Gain.le_nodal (h : Gain R η) {z : ℂ} (hz : R ≤ |z.im| ∨ R + 40 ≤ |z.re|) :
    Nat.factorial 20 ^ 2 ≤ 2 * η * ‖nodal (Icc (-20) 20) z‖ := by
  obtain ⟨h1, h2, h3⟩ := h
  --> h1 : 11 ≤ R;  h2 : 0 ≤ η
  --> h3 : (↑(Nat.factorial 20) ^ 2) ^ 2 ≤ (2 * η * R) ^ 2 * ∏ k ∈ range 20, (max (R ^ 2 - (↑k + 1) ^ 2) 0 ^ 2 + 4 * (↑k + 1) ^ 2 * R ^ 2)
  rify at h1 h2 h3
  --> h1 : 11 ≤ ↑R;  h2 : 0 ≤ ↑η
  --> h3 : (↑(Nat.factorial 20) ^ 2) ^ 2 ≤ (2 * ↑η * ↑R) ^ 2 * ∏ x ∈ range 20, (max (↑R ^ 2 - (↑x + 1) ^ 2) 0 ^ 2 + 4 * (↑x + 1) ^ 2 * ↑R ^ 2)
  refine le_of_sq_le_sq (h3.trans ?_) (by positivity)
  --> ⊢ (2 * ↑η * ↑R) ^ 2 * ∏ x ∈ range 20, (max (↑R ^ 2 - (↑x + 1) ^ 2) 0 ^ 2 + 4 * (↑x + 1) ^ 2 * ↑R ^ 2) ≤ (2 * ↑η * ‖nodal (Icc (-20) 20) z‖) ^ 2
  erw [norm_nodal 20]
  --> ⊢ … ≤ (2 * ↑η * (‖z‖ * ∏ k ∈ range 20, ‖z ^ 2 - ↑(↑k + 1) ^ 2‖)) ^ 2
  rw [← mul_assoc, mul_pow (_ * ‖z‖), ← prod_pow]
  --> ⊢ … ≤ (2 * ↑η * ‖z‖) ^ 2 * ∏ x ∈ range 20, ‖z ^ 2 - ↑(↑x + 1) ^ 2‖ ^ 2
  gcongr with k hk
  --> ⊢ ↑R ≤ ‖z‖
  · grind [Complex.abs_im_le_norm, Complex.abs_re_le_norm]
  --> k : ℕ;  hk : k ∈ range 20
  --> ⊢ max (↑R ^ 2 - (↑k + 1) ^ 2) 0 ^ 2 + 4 * (↑k + 1) ^ 2 * ↑R ^ 2 ≤ ‖z ^ 2 - ↑(↑k + 1) ^ 2‖ ^ 2
  have k1 : (k + 1 : ℝ) ^ 2 ≤ 20 ^ 2 := by gcongr; /-> ⊢ ↑k + 1 ≤ 20 -/ exact_mod_cast mem_range.1 hk
  generalize (k + 1 : ℝ) = k, (R : ℝ) = R at *
  --> hk : k✝ ∈ range 20;  k R : ℝ;  hz : R ≤ |z.im| ∨ R + 40 ≤ |z.re|;  h1 : 11 ≤ R
  --> h3 : (↑(Nat.factorial 20) ^ 2) ^ 2 ≤ (2 * ↑η * R) ^ 2 * ∏ x ∈ range 20, (max (R ^ 2 - (↑x + 1) ^ 2) 0 ^ 2 + 4 * (↑x + 1) ^ 2 * R ^ 2)
  --> k1 : k ^ 2 ≤ 20 ^ 2  ⊢ max (R ^ 2 - k ^ 2) 0 ^ 2 + 4 * k ^ 2 * R ^ 2 ≤ ‖z ^ 2 - ↑k ^ 2‖ ^ 2
  rw [show ‖z ^ 2 - k ^ 2‖ ^ 2 = |z.re ^ 2 + z.im ^ 2 - k ^ 2| ^ 2 + 4 * k ^ 2 * |z.im| ^ 2 by
    rw [Complex.sq_norm, Complex.normSq_apply]; simp [sq]; /-> ⊢ (z.re * z.re - z.im * z.im - k * k) * (z.re * z.re - z.im * z.im - k * k) + (z.re * z.im + z.im * z.re) * (z.re * z.im + z.im * z.re) = (z.re * z.re + z.im * z.im - k * k) * (z.re * z.re + z.im * z.im - k * k) + 4 * (k * k) * (z.im * z.im) -/ ring]
  --> ⊢ max (R ^ 2 - k ^ 2) 0 ^ 2 + 4 * k ^ 2 * R ^ 2 ≤ |z.re ^ 2 + z.im ^ 2 - k ^ 2| ^ 2 + 4 * k ^ 2 * |z.im| ^ 2
  rcases hz with h | h
  --> h : R ≤ |z.im|
  · gcongr
    --> ⊢ max (R ^ 2 - k ^ 2) 0 ≤ |z.re ^ 2 + z.im ^ 2 - k ^ 2|
    exact max_le (le_trans (by nlinarith only [h, h1, sq_abs z.im, sq_nonneg z.re]) (le_abs_self _)) (abs_nonneg _)
  --> h : R + 40 ≤ |z.re|
  · grw [← show R ^ 2 + k ^ 2 ≤ |z.re ^ 2 + z.im ^ 2 - k ^ 2| from
      le_trans (by nlinarith only [h, h1, k1, sq_abs z.re, sq_nonneg z.im]) (le_abs_self _),
      max_le (le_abs_self _) (abs_nonneg _), sq_abs]
    --> ⊢ (R ^ 2 - k ^ 2) ^ 2 + 4 * k ^ 2 * R ^ 2 ≤ (R ^ 2 + k ^ 2) ^ 2 + 4 * k ^ 2 * |z.im| ^ 2
    linarith [sq_nonneg (k * |z.im|)]

theorem nodal_le (hx : |x| ≤ 1 / 2) : ‖nodal (Icc (-20) 20) x‖ ≤ |x| * Nat.factorial 20 ^ 2 := by
  erw [norm_nodal 20]
  --> ⊢ ‖↑x‖ * ∏ k ∈ range 20, ‖↑x ^ 2 - ↑(↑k + 1) ^ 2‖ ≤ |x| * ↑(Nat.factorial 20) ^ 2
  rw [Nat.factorial_eq_prod_range_add_one, Nat.cast_prod, ← prod_pow, Complex.norm_real, norm_eq_abs]
  --> ⊢ |x| * ∏ k ∈ range 20, ‖↑x ^ 2 - ↑(↑k + 1) ^ 2‖ ≤ |x| * ∏ x ∈ range 20, ↑(x + 1) ^ 2
  gcongr with k
  --> k : ℕ;  a✝ : k ∈ range 20  ⊢ ‖↑x ^ 2 - ↑(↑k + 1) ^ 2‖ ≤ ↑(k + 1) ^ 2
  rw [← Complex.ofReal_pow, ← Complex.ofReal_pow, ← Complex.ofReal_sub, Complex.norm_real, Nat.cast_succ]
  --> ⊢ ‖x ^ 2 - (↑k + 1) ^ 2‖ ≤ (↑k + 1) ^ 2
  exact abs_sub_le_of_nonneg_of_le (sq_nonneg _) (sq_le_sq.2 (by grind [k.cast_nonneg (α := ℝ)]))
    (sq_nonneg _) le_rfl

theorem lebesgue_le : ∑ l ∈ Icc (-20 : ℤ) 20,
    (1 / |2 * |(l : ℝ)| - 1| + 1 / 22) * Nat.factorial 20 ^ 2 / ‖nodal ((Icc (-20) 20).erase l) l‖ ≤ 5 := by
  have : ∑ l ∈ Icc (-20 : ℤ) 20, (1 / |2 * |(l : ℚ)| - 1| + 1 / 22) * Nat.factorial 20 ^ 2 /
      (∏ k ∈ (Icc (-20) 20).erase l, (l - k).natAbs : ℕ) ≤ 5 := by decide +kernel
  rify at this
  --> this : ∑ x ∈ Icc (-20) 20, (1 / |2 * |↑x| - 1| + 1 / 22) * ↑(Nat.factorial 20) ^ 2 / ∏ x_1 ∈ (Icc (-20) 20).erase x, ↑(x - x_1).natAbs ≤ 5
  simp only [nodal, norm_prod, ← Int.cast_sub, Complex.norm_intCast]
  --> ⊢ ∑ x ∈ Icc (-20) 20, (1 / |2 * |↑x| - 1| + 1 / 22) * ↑(Nat.factorial 20) ^ 2 / ∏ x_1 ∈ (Icc (-20) 20).erase x, |↑(x - x_1)| ≤ 5
  simpa only [Nat.cast_natAbs, Int.cast_abs, Int.cast_sub] using this

theorem Gain.unit (h : Gain R η)
    (hf : ∀ z : ℂ, |z.im| ≤ R ∧ |z.re| ≤ R + 40 → DifferentiableAt ℂ f z ∧ ‖f z‖ ≤ B)
    (hε : ∀ k ∈ Icc (-20 : ℤ) 20, ‖f k‖ ≤ ε) (hx : |x| ≤ 1 / 2) : ‖f x‖ ≤ 5 * ε + B * η := by
  have hR : (11 : ℝ) ≤ R := mod_cast h.1
  have hη : (0 : ℝ) ≤ η := mod_cast h.2.1
  have f0 : ‖f 0‖ ≤ ε := by simpa using hε 0
  have ε0 := (norm_nonneg _).trans f0
  --> ε0 : 0 ≤ ε
  have B0 := (norm_nonneg _).trans (hf 0 (by rw [Complex.zero_im, Complex.zero_re, abs_zero]; constructor <;> linarith only [hR])).2
  --> B0 : 0 ≤ B
  rcases eq_or_ne x 0 with rfl | x0
  --> hx : |0| ≤ 1 / 2  ⊢ ‖f ↑0‖ ≤ 5 * ε + B * ↑η
  · exact f0.trans (by linarith only [ε0, mul_nonneg B0 hη])
  --> x0 : x ≠ 0
  have n1 := @h.le_nodal
  --> n1 : ∀ {z : ℂ}, ↑R ≤ |z.im| ∨ ↑R + 40 ≤ |z.re| → ↑(Nat.factorial 20) ^ 2 ≤ 2 * ↑η * ‖nodal (Icc (-20) 20) z‖
  have n2 := nodal_le hx
  --> n2 : ‖nodal (Icc (-20) 20) ↑x‖ ≤ |x| * ↑(Nat.factorial 20) ^ 2
  have n3 := lebesgue_le
  --> n3 : ∑ l ∈ Icc (-20) 20, (1 / |2 * |↑l| - 1| + 1 / 22) * ↑(Nat.factorial 20) ^ 2 / ‖nodal ((Icc (-20) 20).erase l) ↑l‖ ≤ 5
  have F0 : (0 : ℝ) < Nat.factorial 20 ^ 2 := by positivity
  have hs (k : ℤ) (hk : k ∈ Icc (-20) 20) : |(k : ℝ)| ≤ 20 := mod_cast abs_le.2 (mem_Icc.1 hk)
  generalize (Nat.factorial 20 ^ 2 : ℝ) = F, Icc (-20 : ℤ) 20 = s at n1 n2 n3 F0 hs hε
  --> F : ℝ;  s : Finset ℤ;  n1 : ∀ {z : ℂ}, ↑R ≤ |z.im| ∨ ↑R + 40 ≤ |z.re| → F ≤ 2 * ↑η * ‖nodal s z‖
  --> n2 : ‖nodal s ↑x‖ ≤ |x| * F
  --> n3 : ∑ l ∈ s, (1 / |2 * |↑l| - 1| + 1 / 22) * F / ‖nodal (s.erase l) ↑l‖ ≤ 5;  F0 : 0 < F
  --> hs : ∀ k ∈ s, |↑k| ≤ 20;  hε : ∀ k ∈ s, ‖f ↑k‖ ≤ ε
  let P (z : ℂ) := ∑ l ∈ s, f l * nodal (s.erase l) z / nodal (s.erase l) l
  have hP (z : ℂ) (b : ℤ → ℝ) (hb : ∀ l ∈ s, 0 < ‖z - l‖ ∧ ‖nodal s z‖ ≤ b l * ‖z - l‖) :
      ‖P z‖ ≤ ∑ l ∈ s, ε * b l / ‖nodal (s.erase l) l‖ := norm_sum_le_of_le _ fun l hl => by
    --> z : ℂ;  b : ℤ → ℝ;  hb : ∀ l ∈ s, 0 < ‖z - ↑l‖ ∧ ‖nodal s z‖ ≤ b l * ‖z - ↑l‖;  l : ℤ;  hl : l ∈ s
    --> ⊢ ‖f ↑l * nodal (s.erase l) z / nodal (s.erase l) ↑l‖ ≤ ε * b l / ‖nodal (s.erase l) ↑l‖
    obtain ⟨b1, b2⟩ := hb l hl
    --> b1 : 0 < ‖z - ↑l‖;  b2 : ‖nodal s z‖ ≤ b l * ‖z - ↑l‖
    rw [nodal, ← prod_erase_mul _ _ hl, norm_mul, ← nodal] at b2
    --> b2 : ‖nodal (s.erase l) z‖ * ‖z - ↑l‖ ≤ b l * ‖z - ↑l‖
    grw [norm_div, norm_mul, hε l hl, le_of_mul_le_mul_right b2 b1]
  let U := {z : ℂ | |z.im| < R ∧ |z.re| < R + 40}
  let K := {z : ℂ | |z.im| ≤ R ∧ |z.re| ≤ R + 40}
  have hU : IsOpen U := isOpen_strip.and (isOpen_lt (by fun_prop) continuous_const)
  have UK : U ⊆ K := fun z h => ⟨h.1.le, h.2.le⟩
  have hK : closure U ⊆ K := closure_minimal UK
    ((isClosed_le (by fun_prop) continuous_const).and (isClosed_le (by fun_prop) continuous_const))
  obtain ⟨g, hg, e⟩ := exists_factor (f := fun z => f z - P z) (K := K)
    (fun z hz => ((hf z hz).1.sub (by unfold P nodal; fun_prop)).differentiableWithinAt) s fun k hk =>
      ⟨mem_of_superset (hU.mem_nhds ⟨by simp [-Rat.cast_pos]; linarith only [hR], (hs k hk).trans_lt (by linarith only [hR])⟩) UK,
        sub_eq_zero.2 ((sum_eq_single_of_mem k hk fun l _ hl => by simp [nodal_eq_zero, hk, hl.symm]).trans
          (by simp [nodal_eq_zero])).symm⟩
  --> g : ℂ → ℂ;  hg : DifferentiableOn ℂ g K;  e : ∀ (z : ℂ), f z - P z = nodal s z * g z
  have key : ‖g x‖ ≤ B * (2 * η) / F + ∑ l ∈ s, ε / 11 / ‖nodal (s.erase l) l‖ := by
    refine Complex.norm_le_of_forall_mem_frontier_norm_le (U := U)
      (isBounded_iff_forall_norm_le.2 ⟨_, fun z h => z.norm_le_abs_re_add_abs_im.trans
        (add_le_add h.2.le h.1.le)⟩) (hg.mono hK).diffContOnCl (fun z hz => ?_)
      (subset_closure ⟨by simp [-Rat.cast_pos]; linarith only [hR], hx.trans_lt (by linarith only [hR])⟩)
    --> z : ℂ;  hz : z ∈ frontier U  ⊢ ‖g z‖ ≤ B * (2 * ↑η) / F + ∑ l ∈ s, ε / 11 / ‖nodal (s.erase l) ↑l‖
    rw [hU.frontier_eq] at hz
    --> hz : z ∈ closure U \ U
    have z1 : R ≤ |z.im| ∨ R + 40 ≤ |z.re| := by by_contra! h; /-> h : |z.im| < ↑R ∧ |z.re| < ↑R + 40  ⊢ False -/ exact hz.2 h
    have z2 := n1 z1
    --> z2 : F ≤ 2 * ↑η * ‖nodal s z‖
    have z3 : 0 < ‖nodal s z‖ := pos_of_mul_pos_right (F0.trans_le z2) (by positivity)
    refine le_of_mul_le_mul_left ?_ z3
    --> ⊢ ‖nodal s z‖ * ‖g z‖ ≤ ‖nodal s z‖ * (B * (2 * ↑η) / F + ∑ l ∈ s, ε / 11 / ‖nodal (s.erase l) ↑l‖)
    grw [← norm_mul, ← e, norm_sub_le, (hf z (hK hz.1)).2, hP z fun _ => ‖nodal s z‖ / 11, mul_add, mul_sum]
    --> ⊢ B + ∑ l ∈ s, ε * (‖nodal s z‖ / 11) / ‖nodal (s.erase l) ↑l‖ ≤ ‖nodal s z‖ * (B * (2 * ↑η) / F) + ∑ i ∈ s, ‖nodal s z‖ * (ε / 11 / ‖nodal (s.erase i) ↑i‖)
    · exact add_le_add (by rw [mul_div, le_div_iff₀ F0]; linarith only [mul_le_mul_of_nonneg_left z2 B0]) (sum_le_sum fun l _ => le_of_eq (by ring))
    --> ⊢ ∀ l ∈ s, 0 < ‖z - ↑l‖ ∧ ‖nodal s z‖ ≤ ‖nodal s z‖ / 11 * ‖z - ↑l‖
    intro l hl
    --> l : ℤ;  hl : l ∈ s
    have a1 := (z - l).abs_im_le_norm
    --> a1 : |(z - ↑l).im| ≤ ‖z - ↑l‖
    have a2 := (z - l).abs_re_le_norm
    --> a2 : |(z - ↑l).re| ≤ ‖z - ↑l‖
    simp at a1 a2
    --> a2 : |z.re - ↑l| ≤ ‖z - ↑l‖;  a1 : |z.im| ≤ ‖z - ↑l‖
    have : 11 ≤ ‖z - l‖ := by rcases z1 with h | h <;> linarith only [h, hR, a1, a2, hs l hl, abs_sub_abs_le_abs_sub z.re l]
    exact ⟨by linarith only [this], by linarith only [mul_le_mul_of_nonneg_left this z3.le]⟩
  grw [norm_le_norm_sub_add _ (P x), e, norm_mul, n2, hx, key, hP x fun l => F / |2 * |(l : ℝ)| - 1|, ← n3]
  --> ⊢ 1 / 2 * F * (B * (2 * ↑η) / F + ∑ l ∈ s, ε / 11 / ‖nodal (s.erase l) ↑l‖) + ∑ l ∈ s, ε * (F / |2 * |↑l| - 1|) / ‖nodal (s.erase l) ↑l‖ ≤ (∑ l ∈ s, (1 / |2 * |↑l| - 1| + 1 / 22) * F / ‖nodal (s.erase l) ↑l‖) * ε + B * ↑η
  · rw [mul_add, add_assoc, add_comm, mul_sum, sum_mul, ← sum_add_distrib]
    --> ⊢ ∑ x ∈ s, (1 / 2 * F * (ε / 11 / ‖nodal (s.erase x) ↑x‖) + ε * (F / |2 * |↑x| - 1|) / ‖nodal (s.erase x) ↑x‖) + 1 / 2 * F * (B * (2 * ↑η) / F) ≤ ∑ i ∈ s, (1 / |2 * |↑i| - 1| + 1 / 22) * F / ‖nodal (s.erase i) ↑i‖ * ε + B * ↑η
    exact add_le_add (sum_le_sum fun l _ => le_of_eq (by ring)) (le_of_eq (by rw [mul_assoc, mul_div_cancel₀ _ F0.ne']; /-> ⊢ 1 / 2 * (B * (2 * ↑η)) = B * ↑η -/ ring1))
  --> ⊢ ∀ l ∈ s, 0 < ‖↑x - ↑l‖ ∧ ‖nodal s ↑x‖ ≤ F / |2 * |↑l| - 1| * ‖↑x - ↑l‖
  intro l _
  --> l : ℤ;  a✝ : l ∈ s
  have : 0 < |2 * |(l : ℝ)| - 1| ∧ |x| * |2 * |(l : ℝ)| - 1| ≤ |x - l| := by
    rcases eq_or_ne l 0 with rfl | h
    --> a✝ : 0 ∈ s  ⊢ 0 < |2 * |↑0| - 1| ∧ |x| * |2 * |↑0| - 1| ≤ |x - ↑0|
    · simp
    --> h : l ≠ 0
    have : 1 ≤ |(l : ℝ)| := mod_cast Int.one_le_abs h
    grw [hx, abs_of_pos (by linarith only [this])]
    --> ⊢ 0 < 2 * |↑l| - 1 ∧ 1 / 2 * (2 * |↑l| - 1) ≤ |x - ↑l|
    constructor <;> linarith only [hx, this, abs_sub_abs_le_abs_sub (l : ℝ) x, abs_sub_comm x l]
  obtain ⟨a1, a2⟩ := this
  --> a1 : 0 < |2 * |↑l| - 1|;  a2 : |x| * |2 * |↑l| - 1| ≤ |x - ↑l|
  grw [show ‖(x - l : ℂ)‖ = |x - l| by norm_cast, ← a2]
  --> ⊢ 0 < |x| * |2 * |↑l| - 1| ∧ ‖nodal s ↑x‖ ≤ F / |2 * |↑l| - 1| * (|x| * |2 * |↑l| - 1|)
  exact ⟨by positivity, n2.trans_eq (by field_simp)⟩

theorem Gain.small (hR : Gain R η) (x₀ h : ℝ) (hh : 0 < h) (hx : x₀ + 39 / 2 * h ≤ x)
    (hf : ∀ z : ℂ, |z.im| ≤ R * h → |z.re - x| ≤ (R + 41) * h → DifferentiableAt ℂ f z ∧ ‖f z‖ ≤ B)
    (hε : ∀ i : ℕ, x₀ + i * h ≤ x + 41 / 2 * h → ‖f (x₀ + i * h : ℝ)‖ ≤ ε) : ‖f x‖ ≤ 5 * ε + B * η := by
  obtain ⟨t, rfl⟩ : ∃ t, x = x₀ + t * h := ⟨(x - x₀) / h, by field⟩
  --> ⊢ ‖f ↑(x₀ + t * h)‖ ≤ 5 * ε + B * ↑η
  have t1 := abs_sub_round t
  --> t1 : |t - ↑(round t)| ≤ 1 / 2
  have t2 : 20 ≤ round t := by rw [round_eq, Int.le_floor]; push_cast; /-> ⊢ 20 ≤ t + 1 / 2 -/ nlinarith only [hx, hh]
  generalize round t = n at *
  --> n : ℤ;  t1 : |t - ↑n| ≤ 1 / 2;  t2 : 20 ≤ n
  refine le_of_eq_of_le (by simp) (hR.unit (f := fun z => f (x₀ + (n + z) * h)) (fun z ⟨z1, z2⟩ => ?_)
    (fun k hk => ?_) t1)
  --> z : ℂ;  x✝ : |z.im| ≤ ↑R ∧ |z.re| ≤ ↑R + 40;  z1 : |z.im| ≤ ↑R;  z2 : |z.re| ≤ ↑R + 40
  --> ⊢ DifferentiableAt ℂ (fun z => f (↑x₀ + (↑n + z) * ↑h)) z ∧ ‖f (↑x₀ + (↑n + z) * ↑h)‖ ≤ B
  · obtain ⟨a, b⟩ := hf (x₀ + (n + z) * h) (by simpa [abs_of_pos, hh])
      (by simp [← sub_mul, abs_of_pos, hh]; clear * - t1 z2; /-> ⊢ |↑n + z.re - t| ≤ ↑R + 41 -/ grind only [abs, max_def])
    --> a : DifferentiableAt ℂ f (↑x₀ + (↑n + z) * ↑h);  b : ‖f (↑x₀ + (↑n + z) * ↑h)‖ ≤ B
    exact ⟨by fun_prop, b⟩
  --> k : ℤ;  hk : k ∈ Icc (-20) 20  ⊢ ‖f (↑x₀ + (↑n + ↑k) * ↑h)‖ ≤ ε
  · obtain ⟨i, rfl⟩ : ∃ i : ℕ, k = i - n := ⟨(n + k).toNat, by have := mem_Icc.1 hk; /-> this : -20 ≤ k ∧ k ≤ 20  ⊢ k = ↑(n + k).toNat - n -/ omega⟩
    --> ⊢ ‖f (↑x₀ + (↑n + ↑(↑i - n)) * ↑h)‖ ≤ ε
    have : (i - n : ℝ) ≤ 20 := mod_cast (mem_Icc.1 hk).2
    simpa using hε i (by nlinarith only [(abs_le.1 t1).1, this, hh])

theorem Hol.small {a C θ : ℝ} (hf : Hol a C θ f) (hθ : 0 ≤ θ) (hR : Gain R η) (x₀ h : ℝ) (hh : 0 < h)
    (ha : R * h < a) (hx : x₀ + 39 / 2 * h ≤ x)
    (hε : ∀ i : ℕ, x₀ + i * h ≤ x + 41 / 2 * h → ‖f (x₀ + i * h : ℝ)‖ ≤ ε) :
    ‖f x‖ ≤ 5 * ε + C * exp (θ * ((R + 41) * h)) * exp (θ * x) * η :=
  hR.small x₀ h hh hx (fun z h1 h2 => by
    --> ⊢ DifferentiableAt ℂ f z ∧ ‖f z‖ ≤ C * rexp (θ * ((↑R + 41) * h)) * rexp (θ * x)
    have := hf.nonneg (by grind)
    --> this : 0 ≤ C
    obtain ⟨a, b⟩ := hf z (h1.trans_lt ha)
    --> hf : Hol a✝ C θ f;  ha : ↑R * h < a✝;  a : DifferentiableAt ℂ f z;  b : ‖f z‖ ≤ C * rexp (θ * z.re)
    exact ⟨a, by grw [b, mul_assoc, ← exp_add, ← mul_add, ← h2, ← le_abs_self, sub_add_cancel]⟩) hε

end
end GT.Law

end

section -- Lat.Small



/-! From finitely many points to all points. `Leb.small` is `Gain.small` with a better constant. -/

namespace GT.Lat
open Filter Topology Finset Real Law MeasureTheory Lev

noncomputable section

def Leb : Prop := ∀ x : ℝ, |x| ≤ 1 / 2 → ∑ l ∈ Icc (-20 : ℤ) 20,
  (‖nodal ((Icc (-20) 20).erase l) x‖ + Nat.factorial 20 ^ 2 / 22) / ‖nodal ((Icc (-20) 20).erase l) l‖ ≤ 2.4

variable {R η : ℚ} {f : ℂ → ℂ} {B C B' C' ε x γ y : ℝ} {Φ Ψ : ℝ → ℝ}

theorem Leb.unit (L : Leb) (h : Gain R η)
    (hf : ∀ z : ℂ, |z.im| ≤ R ∧ |z.re| ≤ R + 40 → DifferentiableAt ℂ f z ∧ ‖f z‖ ≤ B)
    (hε : ∀ k ∈ Icc (-20 : ℤ) 20, ‖f k‖ ≤ ε) (hx : |x| ≤ 1 / 2) : ‖f x‖ ≤ 2.4 * ε + B * η := …  -- left out, as it's much like another proof

theorem Leb.small (L : Leb) (hR : Gain R η) (x₀ h : ℝ) (hh : 0 < h) (hx : x₀ + 39 / 2 * h ≤ x)
    (hf : ∀ z : ℂ, |z.im| ≤ R * h → |z.re - x| ≤ (R + 41) * h → DifferentiableAt ℂ f z ∧ ‖f z‖ ≤ B)
    (hε : ∀ i : ℕ, x₀ + i * h ≤ x + 41 / 2 * h → ‖f (x₀ + i * h : ℝ)‖ ≤ ε) : ‖f x‖ ≤ 2.4 * ε + B * η := …  -- left out, as it's much like another proof

/-- `Φ` behaves like the Stieltjes transform of a measure with variation `B` and mean `C`. -/
structure Sti (B C : ℝ) (Φ : ℝ → ℝ) : Prop where
  hol : ∃ f, Hol 2.9 (9 * B) 0 f ∧ ∀ u : ℝ, f u = Φ (exp u)
  lip : ∀ γ > 0, |Φ γ - Φ 0| ≤ C * γ

namespace Sti

theorem mono (h : Sti B C Φ) (b : B ≤ B') (c : C ≤ C') : Sti B' C' Φ :=
  ⟨h.1.imp fun _ k => ⟨k.1.mono (by linarith), k.2⟩, fun γ g => by grw [h.2 γ g, c]⟩

theorem mul (c : ℝ) : Sti B C Φ → Sti (|c| * B) (|c| * C) (c * Φ ·) := fun ⟨⟨f, a, b⟩, h⟩ =>
  ⟨⟨_, (a.const_mul c).mono (by simp; linarith), by simp [b]⟩, fun γ g => by grw [← mul_sub, abs_mul, h γ g, mul_assoc]⟩

theorem sub : Sti B C Φ → Sti B' C' Ψ → Sti (B + B') (C + C') fun γ => Φ γ - Ψ γ := fun ⟨⟨f, a, b⟩, h⟩ ⟨⟨g, c, d⟩, k⟩ =>
  ⟨⟨_, (a.sub c).mono (by linarith), by simp [b, d]⟩, fun γ g => by grw [sub_sub_sub_comm, abs_sub, h γ g, k γ g, add_mul]⟩

theorem sum {s : Finset ℕ} {B C : ℕ → ℝ} {Φ : ℕ → ℝ → ℝ} (h : ∀ i ∈ s, Sti (B i) (C i) (Φ i)) :
    Sti (∑ i ∈ s, B i) (∑ i ∈ s, C i) (∑ i ∈ s, Φ i ·) := by
  choose! f a b using fun i k => (h i k).1
  --> f : ℕ → ℂ → ℂ;  a : ∀ i ∈ s, Hol 2.9 (9 * B i) 0 (f i)
  --> b : ∀ i ∈ s, ∀ (u : ℝ), f i ↑u = ↑(Φ i (rexp u))
  refine ⟨⟨_, (Hol.sum a).mono (mul_sum ..).ge, by simp +contextual [b]⟩, fun γ g => ?_⟩
  --> γ : ℝ;  g : γ > 0  ⊢ |∑ i ∈ s, Φ i γ - ∑ i ∈ s, Φ i 0| ≤ (∑ i ∈ s, C i) * γ
  grw [← sum_sub_distrib, abs_sum_le_sum_abs, sum_le_sum fun i k => (h i k).2 γ g, sum_mul]

theorem bit (s) (h : 0 ≤ y) : Sti 1 y (bit s · y) := by
  have w : Wedge 2.9 9 := .of_num
  refine ⟨⟨fun z => (y * z.exp) ^ s.toNat / (1 + y * z.exp), fun z k => ⟨?_, ?_⟩, by simp [Lev.bit, mul_comm]⟩, fun γ g => ?_⟩
  --> z : ℂ;  k : |z.im| < 2.9
  --> ⊢ DifferentiableAt ℂ (fun z => (↑y * Complex.exp z) ^ s.toNat / (1 + ↑y * Complex.exp z)) z
  · have := w.ne_zero k.le h; /-> this : 1 + ↑y * Complex.exp z ≠ 0 -/ fun_prop (disch := assumption)
  --> z : ℂ;  k : |z.im| < 2.9
  --> ⊢ ‖(fun z => (↑y * Complex.exp z) ^ s.toNat / (1 + ↑y * Complex.exp z)) z‖ ≤ 9 * 1 * rexp (0 * z.re)
  · rw [norm_div]
    --> ⊢ ‖(↑y * Complex.exp z) ^ s.toNat‖ / ‖1 + ↑y * Complex.exp z‖ ≤ 9 * 1 * rexp (0 * z.re)
    refine div_le_of_le_mul₀ (norm_nonneg _) (by simp) (le_trans ?_ ((w.norm_le k.le h).trans (by simp)))
    --> ⊢ ‖(↑y * Complex.exp z) ^ s.toNat‖ ≤ 1 + y * rexp z.re
    cases s <;> simp [Complex.norm_exp, abs_of_nonneg h]; /-> ⊢ 0 ≤ y * rexp z.re -/ positivity
  --> γ : ℝ;  g : γ > 0  ⊢ |Lev.bit s γ y - Lev.bit s 0 y| ≤ y * γ
  · refine le_of_eq_of_le (b := |y * γ / (1 + y * γ)|) ?_ ((abs_of_nonneg (by positivity)).trans_le (by bound))
    --> ⊢ |Lev.bit s γ y - Lev.bit s 0 y| = |y * γ / (1 + y * γ)|
    cases s <;> simp [Lev.bit, mul_comm]
    --> ⊢ |(1 + y * γ)⁻¹ - 1| = |y * γ / (1 + y * γ)|
    rw [abs_sub_comm]; congr 1; /-> ⊢ 1 - (1 + y * γ)⁻¹ = y * γ / (1 + y * γ) -/ field

theorem cont (h : Sti B C Φ) (g : 0 < γ) (β) : Continuous fun ξ => Φ (γ * exp (-(β * ξ))) := by
  obtain ⟨f, a, b⟩ := h.1
  --> f : ℂ → ℂ;  a : Hol 2.9 (9 * B) 0 f;  b : ∀ (u : ℝ), f ↑u = ↑(Φ (rexp u))
  simpa only [Function.comp_def, b, exp_add, exp_log g, Complex.ofReal_re] using
    Complex.continuous_re.comp ((a.continuous (by norm_num)).comp (f := fun ξ => log γ + -(β * ξ)) (by fun_prop))

theorem road (h : Sti B C Φ) {β a b : ℝ} (β0 : 0 ≤ β) (ha : a ∈ Set.Icc 0 18) (hb : b ∈ Set.Icc 0 18) :
    Sti (B * 18) (C * 18) fun γ => ∫ ξ in a..b, Φ (γ * exp (-(β * ξ))) := by
  obtain ⟨f, k, e⟩ := h.1
  --> f : ℂ → ℂ;  k : Hol 2.9 (9 * B) 0 f;  e : ∀ (u : ℝ), f ↑u = ↑(Φ (rexp u))
  have l : |b - a| ≤ 18 := by grind
  have B0 := k.nonneg (by norm_num)
  --> B0 : 0 ≤ 9 * B
  have C0 : 0 ≤ C := by simpa using (abs_nonneg _).trans (h.2 1 one_pos)
  have m (ξ : ℝ) := k.move (-(β * ξ))
  --> m : ∀ (ξ : ℝ), Hol 2.9 (9 * B * rexp (0 * -(β * ξ))) 0 fun z => f (z + ↑(-(β * ξ)))
  simp only [Hol, zero_mul, exp_zero, mul_one] at m
  --> m : ∀ (ξ : ℝ) (z : ℂ), |z.im| < 2.9 → DifferentiableAt ℂ (fun z => f (z + ↑(-(β * ξ)))) z ∧ ‖f (z + ↑(-(β * ξ)))‖ ≤ 9 * B
  refine ⟨⟨fun z => ∫ ξ in a..b, f (z + (-(β * ξ) : ℝ)), fun z hz => ⟨.fun_sub ?_ ?_, ?_⟩, fun u => ?_⟩, fun γ g => ?_⟩
  --> z : ℂ;  hz : |z.im| < 2.9
  --> ⊢ DifferentiableAt ℂ (fun z => ∫ (x : ℝ) in Set.Ioc a b, (fun ξ => f (z + ↑(-(β * ξ)))) x ∂volume) z
  iterate 2
    refine differentiableAt_integral (integrable_const _) ((near_strip hz).mono fun w hw => ⟨?_, (m · w hw.1)⟩)
    simp only [add_comm w]; exact ((k.line hw.1).comp (by fun_prop)).aestronglyMeasurable
  --> z : ℂ;  hz : |z.im| < 2.9
  --> ⊢ ‖(fun z => ∫ (ξ : ℝ) in a..b, f (z + ↑(-(β * ξ)))) z‖ ≤ 9 * (B * 18) * rexp (0 * z.re)
  · grw [intervalIntegral.norm_integral_le_of_norm_le_const fun ξ _ => (m ξ z hz).2, l]; /-> ⊢ 9 * B * 18 ≤ 9 * (B * 18) * rexp (0 * z.re) -/ simp [mul_assoc]
  --> u : ℝ
  --> ⊢ (fun z => ∫ (ξ : ℝ) in a..b, f (z + ↑(-(β * ξ)))) ↑u = ↑(∫ (ξ : ℝ) in a..b, Φ (rexp u * rexp (-(β * ξ))))
  · simp only [← Complex.ofReal_add, e, exp_add, intervalIntegral.integral_ofReal]
  --> γ : ℝ;  g : γ > 0
  --> ⊢ |(∫ (ξ : ℝ) in a..b, Φ (γ * rexp (-(β * ξ)))) - ∫ (ξ : ℝ) in a..b, Φ (0 * rexp (-(β * ξ)))| ≤ C * 18 * γ
  grw [← intervalIntegral.integral_sub ((h.cont g β).intervalIntegrable ..) (by simp), ← norm_eq_abs,
    intervalIntegral.norm_integral_le_of_norm_le_const (C := C * γ) fun ξ i => ?_, l, mul_right_comm]
  --> ξ : ℝ;  i : ξ ∈ Set.uIoc a b  ⊢ ‖Φ (γ * rexp (-(β * ξ))) - Φ (0 * rexp (-(β * ξ)))‖ ≤ C * γ
  grw [zero_mul, norm_eq_abs, h.2 _ (by positivity), ← i.1, ← le_min ha.1 hb.1]; /-> ⊢ C * (γ * rexp (-(β * 0))) ≤ C * γ -/ simp

theorem small (h : Sti B C Φ) (L : Leb) {β : ℝ} (b : β ∈ Set.Icc 1.85 1.9) (g : γ ∈ Set.Ioc 0 (exp 100)) (n : ℕ) (hn : (n : ℝ) ≤ 840)
    (k : ∀ j, n + j < 2462 → ((n + j : ℕ) - 1561) * (0.06 * β) ≤ max (log γ) 0 → |Φ (exp (((n + j : ℕ) - 1540) * (0.06 * β)))| ≤ ε) :
    |Φ γ| ≤ 2.4 * ε + 9 * B * 4e-23 + 2 * C * exp ((n - 1520) * 0.111) := by
  obtain ⟨⟨f, a, e⟩, l⟩ := h
  --> l : ∀ γ > 0, |Φ γ - Φ 0| ≤ C * γ;  f : ℂ → ℂ;  a : Hol 2.9 (9 * B) 0 f
  --> e : ∀ (u : ℝ), f ↑u = ↑(Φ (rexp u))
  obtain ⟨u, rfl⟩ : ∃ u, exp u = γ := ⟨_, exp_log g.1⟩
  --> ⊢ |Φ (rexp u)| ≤ 2.4 * ε + 9 * B * 4e-23 + 2 * C * rexp ((↑n - 1520) * 0.111)
  obtain ⟨b1, b2⟩ := b
  --> b1 : 1.85 ≤ β;  b2 : β ≤ 1.9
  have c : 0 ≤ C := by simpa using (abs_nonneg _).trans (l 1 one_pos)
  have u1 := exp_le_exp.1 g.2
  --> u1 : u ≤ 100
  have (v : ℝ) (v1 : (n - 1520) * 0.111 ≤ v) (v2 : v ≤ max u 0) : |Φ (exp v)| ≤ 2.4 * ε + 9 * B * 4e-23 := by
    have := L.small (R := 25) (η := 4e-23) (f := f) (x := v) (B := 9 * B) (ε := ε) (by decide +kernel) ((n - 1540) * (0.06 * β))
      (0.06 * β) (by linarith only [b1]) (by nlinarith only [b1, hn, v1]) (fun z z1 _ => by simpa using a z (by push_cast at z1; /-> z : ℂ;  x✝ : |z.re - v| ≤ (↑25 + 41) * (6e-2 * β);  z1 : |z.im| ≤ 25 * (6e-2 * β)  ⊢ |z.im| < 2.9 -/ linarith))
    --> this : (∀ (i : ℕ), (↑n - 1540) * (6e-2 * β) + ↑i * (6e-2 * β) ≤ v + 41 / 2 * (6e-2 * β) → ‖f ↑((↑n - 1540) * (6e-2 * β) + ↑i * (6e-2 * β))‖ ≤ ε) → ‖f ↑v‖ ≤ 2.4 * ε + 9 * B * ↑4e-23
    simp only [e, Complex.norm_real, norm_eq_abs, Rat.cast_ofScientific] at this
    --> this : (∀ (i : ℕ), … → |Φ (rexp …)| ≤ ε) → |Φ (rexp v)| ≤ 2.4 * ε + 9 * B * 4e-23
    refine this fun j j1 => le_of_eq_of_le (by push_cast; ring_nf) (k j ?_ (by simp only [log_exp, Nat.cast_add]; /-> j : ℕ;  j1 : (↑n - 1540) * (6e-2 * β) + ↑j * (6e-2 * β) ≤ v + 41 / 2 * (6e-2 * β)  ⊢ (↑n + ↑j - 1561) * (6e-2 * β) ≤ max u 0 -/ linarith))
    --> j : ℕ;  j1 : (↑n - 1540) * (6e-2 * β) + ↑j * (6e-2 * β) ≤ v + 41 / 2 * (6e-2 * β)  ⊢ n + j < 2462
    rify; /-> ⊢ ↑n + ↑j < 2462 -/ nlinarith only [b1, j1, v2, max_le u1 (Nat.ofNat_nonneg _)]
  rcases le_total ((n - 1520) * 0.111 : ℝ) u with v | v
  --> v : (↑n - 1520) * 0.111 ≤ u
  · exact le_add_of_le_of_nonneg (this u v le_sup_left) (by positivity)
  --> v : u ≤ (↑n - 1520) * 0.111
  have p := l _ g.1
  --> p : |Φ (rexp u) - Φ 0| ≤ C * rexp u
  grw [show C * exp u ≤ C * exp ((n - 1520) * 0.111) by gcongr] at p
  --> p : |Φ (rexp u) - Φ 0| ≤ C * rexp ((↑n - 1520) * 0.111)
  have q := l _ (exp_pos ((n - 1520) * 0.111))
  --> q : |Φ (rexp ((↑n - 1520) * 0.111)) - Φ 0| ≤ C * rexp ((↑n - 1520) * 0.111)
  have r := this _ le_rfl (le_sup_of_le_right (by linarith))
  --> r : |Φ (rexp ((↑n - 1520) * 0.111))| ≤ 2.4 * ε + 9 * B * 4e-23
  rw [abs_le] at p q r ⊢; constructor <;> linarith

end Sti

theorem taylor_le (h : Hol 2.1 B 0 f) (u : ℝ) : ∃ c : ℕ → ℂ, (∀ n, ‖c n‖ ≤ B) ∧ ∀ x : ℝ, |x| ≤ 1 / 4 →
    ‖∑ n ∈ range 26, c n * x ^ n - f (u + x)‖ ≤ B * 8⁻¹ ^ 26 / (1 - 8⁻¹) := by
  have a (z) (k : z ∈ Metric.closedBall (u : ℂ) 2) := h z (by
    --> z : ℂ;  k : z ∈ Metric.closedBall (↑u) 2  ⊢ |z.im| < 2.1
    have := (z - u).abs_im_le_norm.trans (mem_closedBall_iff_norm.1 k); simp at this; /-> this : |z.im| ≤ 2 -/ linarith)
  --> a : ∀ z ∈ Metric.closedBall (↑u) 2, DifferentiableAt ℂ f z ∧ ‖f z‖ ≤ B * rexp (0 * z.re)
  have d : DifferentiableOn ℂ f _ := fun z k => (a z k).1.differentiableWithinAt
  --> d : DifferentiableOn ℂ f (Metric.closedBall (↑u) 2)
  have B0 := h.nonneg (by norm_num)
  --> B0 : 0 ≤ B
  have b (n : ℕ) : ‖(n.factorial : ℂ)⁻¹ * iteratedDeriv n f u‖ ≤ B / 2 ^ n := by
    grw [norm_mul, Complex.norm_iteratedDeriv_le_of_forall_mem_sphere_norm_le n two_pos (d.diffContOnCl_ball le_rfl)
      (C := B) fun z k => by simpa using (a z (Eq.le k)).2]
    --> ⊢ ‖(↑n.factorial)⁻¹‖ * (↑n.factorial * B / 2 ^ n) ≤ B / 2 ^ n
    simp; field_simp; /-> ⊢ B ≤ B -/ rfl
  refine ⟨_, fun n => (b n).trans (by bound), fun x k => norm_sub_le_of_geometric_bound_of_hasSum (by norm_num) (fun n => ?_) ?_ _⟩
  --> x : ℝ;  k : |x| ≤ 1 / 4;  n : ℕ  ⊢ ‖(↑n.factorial)⁻¹ * iteratedDeriv n f ↑u * ↑x ^ n‖ ≤ B * 8⁻¹ ^ n
  · grw [norm_mul, b, norm_pow, Complex.norm_real, norm_eq_abs, k, div_mul_comm, ← div_pow, mul_comm]; /-> ⊢ B * (1 / 4 / 2) ^ n ≤ B * 8⁻¹ ^ n -/ norm_num
  --> x : ℝ;  k : |x| ≤ 1 / 4
  --> ⊢ HasSum (fun n => (↑n.factorial)⁻¹ * iteratedDeriv n f ↑u * ↑x ^ n) (f (↑u + ↑x))
  · convert! Complex.hasSum_taylorSeries_on_ball (d.mono Metric.ball_subset_closedBall) (z := u + x) (by simp; linarith) using 2
    --> x✝ : ℕ
    --> ⊢ (↑x✝.factorial)⁻¹ * iteratedDeriv x✝ f ↑u * ↑x ^ x✝ = (↑x✝.factorial)⁻¹ • (↑u + ↑x - ↑u) ^ x✝ • iteratedDeriv x✝ f ↑u
    simp; /-> ⊢ (↑x✝.factorial)⁻¹ * iteratedDeriv x✝ f ↑u * ↑x ^ x✝ = (↑x✝.factorial)⁻¹ * (↑x ^ x✝ * iteratedDeriv x✝ f ↑u) -/ ring

theorem gauss_le (h : Hol 2.1 B 0 f) (e : ∀ u : ℝ, f u = Φ u) (u : ℝ) {w x : ℕ → ℝ} (a : ∀ k < 13, 0 ≤ w k ∧ |x k| ≤ 1 / 4)
    (b : ∀ n < 26, |∑ k ∈ range 13, w k * x k ^ n - ((1 / 4) ^ (n + 1) - (-1 / 4) ^ (n + 1)) / (n + 1 : ℕ)| ≤ 1e-28) :
    |(∫ v in u + -1 / 4..u + 1 / 4, Φ v) - ∑ k ∈ range 13, w k * Φ (u + x k)| ≤ B * 4e-24 := by
  obtain ⟨c, c1, c2⟩ := taylor_le h u
  --> c : ℕ → ℂ;  c1 : ∀ (n : ℕ), ‖c n‖ ≤ B
  --> c2 : ∀ (x : ℝ), |x| ≤ 1 / 4 → ‖∑ n ∈ range 26, c n * ↑x ^ n - f (↑u + ↑x)‖ ≤ B * 8⁻¹ ^ 26 / (1 - 8⁻¹)
  have B0 := h.nonneg (by norm_num)
  --> B0 : 0 ≤ B
  obtain ⟨r, r0, r1, r2⟩ : ∃ r : ℝ → ℝ, Continuous r ∧ (∀ x, Φ (u + x) = ∑ n ∈ range 26, (c n).re * x ^ n - r x) ∧
      ∀ x, |x| ≤ 1 / 4 → ‖r x‖ ≤ _ := by
    refine ⟨_, ?_, ?_, fun x k => (Complex.abs_re_le_norm _).trans (c2 x k)⟩
    --> ⊢ Continuous fun x => (∑ n ∈ range 26, c n * ↑x ^ n - f (↑u + ↑x)).re
    · have := h.line (z := u) (by norm_num); simp only [add_comm (u : ℂ)]
      --> this : Continuous fun u_1 => f (↑u_1 + ↑u)
      --> ⊢ Continuous fun x => (∑ n ∈ range 26, c n * ↑x ^ n - f (↑x + ↑u)).re
      exact Complex.continuous_re.comp (.sub (by fun_prop) this)
    --> ⊢ ∀ (x : ℝ), Φ (u + x) = ∑ n ∈ range 26, (c n).re * x ^ n - (∑ n ∈ range 26, c n * ↑x ^ n - f (↑u + ↑x)).re
    · simp [← Complex.ofReal_add, e, ← Complex.ofReal_pow]
  --> r : ℝ → ℝ;  r0 : Continuous r;  r1 : ∀ (x : ℝ), Φ (u + x) = ∑ n ∈ range 26, (c n).re * x ^ n - r x
  --> r2 : ∀ (x : ℝ), |x| ≤ 1 / 4 → ‖r x‖ ≤ B * 8⁻¹ ^ 26 / (1 - 8⁻¹)
  have p := norm_sum_le_of_le (range 26) fun n k =>
    norm_mul_le_of_le (a₁ := (c n).re) ((Complex.abs_re_le_norm _).trans (c1 n)) (b n (mem_range.1 k))
  --> p : ‖∑ b ∈ range 26, (c b).re * (∑ k ∈ range 13, w k * x k ^ b - ((1 / 4) ^ (b + 1) - (-1 / 4) ^ (b + 1)) / ↑(b + 1))‖ ≤ ∑ b ∈ range 26, B * 1e-28
  have q := norm_sum_le_of_le (range 13) fun n k =>
    norm_mul_le_of_le (norm_of_nonneg (a n (mem_range.1 k)).1).le (r2 _ (a n (mem_range.1 k)).2)
  --> q : ‖∑ b ∈ range 13, w b * r (x b)‖ ≤ ∑ b ∈ range 13, w b * (B * 8⁻¹ ^ 26 / (1 - 8⁻¹))
  have i := intervalIntegral.norm_integral_le_of_norm_le_const (a := -1 / 4) (b := 1 / 4) fun x k => r2 x (by clear * - k; /-> x : ℝ;  k : x ∈ Set.uIoc (-1 / 4) (1 / 4)  ⊢ |x| ≤ 1 / 4 -/ grind only [Set.uIoc, Set.mem_Ioc, abs, max_def, min_def])
  --> i : ‖∫ (x : ℝ) in -1 / 4..1 / 4, r x‖ ≤ B * 8⁻¹ ^ 26 / (1 - 8⁻¹) * |1 / 4 - -1 / 4|
  grw [← sum_mul, show ∑ k ∈ range 13, w k ≤ 0.51 by have := (abs_le.1 (b 0 (by simp))).2; simp at this; linarith only [this]] at q
  --> q : ‖∑ b ∈ range 13, w b * r (x b)‖ ≤ 0.51 * (B * 8⁻¹ ^ 26 / (1 - 8⁻¹))
  rw [← intervalIntegral.integral_comp_add_left]
  --> ⊢ |(∫ (x : ℝ) in -1 / 4..1 / 4, Φ (u + x)) - ∑ k ∈ range 13, w k * Φ (u + x k)| ≤ B * 4e-24
  simp only [r1]
  --> ⊢ |(∫ (x : ℝ) in -1 / 4..1 / 4, ∑ n ∈ range 26, (c n).re * x ^ n - r x) - ∑ x_1 ∈ range 13, w x_1 * (∑ n ∈ range 26, (c n).re * x x_1 ^ n - r (x x_1))| ≤ B * 4e-24
  rw [intervalIntegral.integral_sub, intervalIntegral.integral_finsetSum]
  any_goals intros; apply Continuous.intervalIntegrable; fun_prop
  --> ⊢ |((∑ i ∈ range 26, ∫ (x : ℝ) in -1 / 4..1 / 4, (c i).re * x ^ i) - ∫ (x : ℝ) in -1 / 4..1 / 4, r x) - …| ≤ B * 4e-24
  simp only [mul_sub, sum_sub_distrib, mul_sum, sum_comm (s := range 13), mul_left_comm (w _), norm_eq_abs, abs_le,
    intervalIntegral.integral_const_mul, integral_pow, sum_const, card_range, nsmul_eq_mul] at p q i ⊢
  --> p : -(↑26 * (B * 1e-28)) ≤ ∑ x_1 ∈ range 26, ∑ i ∈ range 13, (c x_1).re * (w i * x i ^ x_1) - ∑ x ∈ range 26, (c x).re * (((1 / 4) ^ (x + 1) - (-1 / 4) ^ (x + 1)) / ↑(x + 1)) ∧ ∑ x_1 ∈ range 26, ∑ i ∈ range 13, (c x_1).re * (w i * x i ^ x_1) - ∑ x ∈ range 26, (c x).re * (((1 / 4) ^ (x + 1) - (-1 / 4) ^ (x + 1)) / ↑(x + 1)) ≤ ↑26 * (B * 1e-28)
  --> q : -(0.51 * (B * 8⁻¹ ^ 26 / (1 - 8⁻¹))) ≤ ∑ b ∈ range 13, w b * r (x b) ∧ ∑ b ∈ range 13, w b * r (x b) ≤ 0.51 * (B * 8⁻¹ ^ 26 / (1 - 8⁻¹))
  --> i : -(B * 8⁻¹ ^ 26 / (1 - 8⁻¹) * |1 / 4 - -1 / 4|) ≤ ∫ (x : ℝ) in -1 / 4..1 / 4, r x ∧ ∫ (x : ℝ) in -1 / 4..1 / 4, r x ≤ …
  --> ⊢ (long)
  push_cast at p; norm_num only [abs_of_pos, mul_div_assoc] at i q p ⊢
  --> i : -(B * (1 / 264452523040700131966976) * (1 / 2)) ≤ ∫ (x : ℝ) in -(1 / 4)..1 / 4, r x ∧ ∫ (x : ℝ) in -(1 / 4)..1 / 4, r x ≤ B * (1 / 264452523040700131966976) * (1 / 2)
  --> q : -(51 / 100 * (B * (1 / 264452523040700131966976))) ≤ ∑ b ∈ range 13, w b * r (x b) ∧ ∑ b ∈ range 13, w b * r (x b) ≤ 51 / 100 * (B * (1 / 264452523040700131966976))
  --> p : -(26 * (B * (1 / 10000000000000000000000000000))) ≤ … - ∑ x ∈ range 26, (c x).re * (((1 / 4) ^ (x + 1) - (-(1 / 4)) ^ (x + 1)) / (↑x + 1)) ∧ … - ∑ x ∈ range 26, (c x).re * (((1 / 4) ^ (x + 1) - (-(1 / 4)) ^ (x + 1)) / (↑x + 1)) ≤ 26 * (B * (1 / 10000000000000000000000000000))
  --> ⊢ (long)
  constructor <;> linarith only [i.1, i.2, p.1, p.2, q.1, q.2, B0]

open Polynomial in
theorem cauchy (s : Finset ℕ) {g : ℕ → ℝ} (p : ℕ → ℝ) (i : Set.InjOn g s) (g0 : ∀ j, 0 ≤ g j) (h : 0 ≤ γ) (k : 0 < y) :
    (∏ i ∈ s, (γ + p i) - (∏ i ∈ s, (1 - p i * y) / (1 + g i * y)) * ∏ i ∈ s, (γ - g i)) / (1 + γ * y) =
      ∑ j ∈ s, (∏ i ∈ s, (g j + p i)) / (1 + g j * y) * ∏ i ∈ s.erase j, (g j - g i)⁻¹ * (γ - g i) := by
  let N := Lagrange.nodal s (-p) - (∏ i ∈ s, (1 - p i * y) / (1 + g i * y)) • Lagrange.nodal s g
  have e := mul_divByMonic_eq_iff_isRoot.2 <| show N.IsRoot (-y⁻¹) by
    simp only [N, IsRoot, eval_sub, eval_smul, Lagrange.eval_nodal, smul_eq_mul, ← prod_mul_distrib, sub_eq_zero, Pi.neg_apply]
    --> ⊢ ∏ x ∈ s, (-y⁻¹ - -p x) = ∏ x ∈ s, (1 - p x * y) / (1 + g x * y) * (-y⁻¹ - g x)
    congr! 1 with j; have := g0 j; /-> j : ℕ;  a✝ : j ∈ s;  this : 0 ≤ g j  ⊢ -y⁻¹ - -p j = (1 - p j * y) / (1 + g j * y) * (-y⁻¹ - g j) -/ field
  --> e : (X - C (-y⁻¹)) * (N /ₘ (X - C (-y⁻¹))) = N
  have v (x) (h : 0 ≤ x) : N.eval x / (1 + x * y) = (N /ₘ (X - Polynomial.C (-y⁻¹))).eval x / y := by
    nth_rw 1 [← e]; rw [eval_mul, eval_sub, eval_X, eval_C]; /-> ⊢ (x - -y⁻¹) * eval x (N /ₘ (X - C (-y⁻¹))) / (1 + x * y) = eval x (N /ₘ (X - C (-y⁻¹))) / y -/ field
  have d : N.degree ≤ #s := (degree_sub_le ..).trans (max_le Lagrange.degree_nodal.le ((degree_smul_le ..).trans Lagrange.degree_nodal.le))
  have w := v γ h
  --> w : eval γ N / (1 + γ * y) = eval γ (N /ₘ (X - C (-y⁻¹))) / y
  rw [Lagrange.eq_interpolate i (f := N /ₘ _), Lagrange.interpolate_apply, eval_finsetSum, sum_div] at w
  --> w : eval γ N / (1 + γ * y) = ∑ i ∈ s, eval γ (C (eval (g i) (N /ₘ (X - C (-y⁻¹)))) * Lagrange.basis s g i) / y
  · simp only [eval_mul, eval_C, mul_div_right_comm, ← v _ (g0 _)] at w
    --> w : eval γ N / (1 + γ * y) = ∑ x ∈ s, eval (g x) N / (1 + g x * y) * eval γ (Lagrange.basis s g x)
    simp +contextual only [N, eval_sub, eval_smul, Lagrange.eval_nodal_at_node] at w
    --> w : (eval γ (Lagrange.nodal s (-p)) - (∏ i ∈ s, (1 - p i * y) / (1 + g i * y)) • eval γ (Lagrange.nodal s g)) / (1 + γ * y) = ∑ x ∈ s, (eval (g x) (Lagrange.nodal s (-p)) - (∏ i ∈ s, (1 - p i * y) / (1 + g i * y)) • 0) / (1 + g x * y) * eval γ (Lagrange.basis s g x)
    simpa [Lagrange.eval_nodal, Lagrange.basis, Lagrange.basisDivisor, eval_prod] using w
  --> ⊢ (N /ₘ (X - C (-y⁻¹))).degree < ↑(#s)
  rcases eq_or_ne N 0 with n | n
  --> n : N = 0
  · simp [n]
  --> n : N ≠ 0
  · exact (degree_divByMonic_lt _ _ n (by rw [degree_X_sub_C]; decide)).trans_le d

end
end GT.Lat

end

section -- Base.Flip


/-! A strategy that joins a few paths into a Hamiltonian cycle, by Pósa rotations. -/

namespace GT.Patch
open Finset

variable {V : Type*} [DecidableEq V] {A : List V} {F : Finset (Sym2 V)} {k : ℕ} {u x y : V}

def bad (F : Finset (Sym2 V)) (a b : V) : ℕ := if s(a, b) ∈ F then 0 else 1

theorem bad_comm (a b : V) : bad F a b = bad F b a := by rw [bad, bad, Sym2.eq_swap]

theorem bad_le (a b : V) : bad F a b ≤ 1 := by unfold bad; /-> ⊢ (if s(a, b) ∈ F then 0 else 1) ≤ 1 -/ split_ifs <;> omega

theorem bad_eq_zero : bad F x y = 0 ↔ s(x, y) ∈ F := by simp [bad]

/-- The number of steps of the list that are not in `F`. -/
def len (F : Finset (Sym2 V)) : List V → ℕ
  | a :: b :: l => bad F a b + len F (b :: l)
  | _ => 0

theorem len_append (x : V) (q : List V) :
    ∀ p : List V, len F (p ++ x :: q) = len F (p ++ [x]) + len F (x :: q)
  | [] => (zero_add _).symm
  | [_] => rfl
  | a :: b :: p => (congrArg (bad F a b + ·) (len_append x q (b :: p))).trans (add_assoc ..).symm

theorem len_eq_countP (u : V) (l : List V) :
    len F (u :: l) = ((u :: l).zip l).countP fun p => s(p.1, p.2) ∉ F := by
  induction l generalizing u with
  --> ⊢ len F [u] = List.countP (fun p => decide (s(p.1, p.2) ∉ F)) ([u].zip [])
  | nil => rfl
  | cons b l ih =>
    --> b : V
    --> ih : ∀ (u : V), len F (u :: l) = List.countP (fun p => decide (s(p.1, p.2) ∉ F)) ((u :: l).zip l)
    --> ⊢ len F (u :: b :: l) = List.countP (fun p => decide (s(p.1, p.2) ∉ F)) ((u :: b :: l).zip (b :: l))
    rw [len, ih, List.zip_cons_cons, List.countP_cons, add_comm]
    --> ⊢ List.countP (fun p => decide (s(p.1, p.2) ∉ F)) ((b :: l).zip l) + bad F u b = List.countP (fun p => decide (s(p.1, p.2) ∉ F)) ((b :: l).zip l) + if decide (s((u, b).1, (u, b).2) ∉ F) = true then 1 else 0
    simp [bad]

theorem len_anti {G : Finset (Sym2 V)} (h : F ⊆ G) (u : V) (l : List V) :
    len G (u :: l) ≤ len F (u :: l) := by
  rw [len_eq_countP, len_eq_countP]
  --> ⊢ List.countP (fun p => decide (s(p.1, p.2) ∉ G)) ((u :: l).zip l) ≤ List.countP (fun p => decide (s(p.1, p.2) ∉ F)) ((u :: l).zip l)
  exact List.countP_mono_left fun p _ hp => decide_eq_true fun h' => of_decide_eq_true hp (h h')

theorem flip_aux {l : List V} (h : (x, y) ∈ (u :: l).zip l) :
    ∃ p q r, x :: r = p ++ [u] ∧ (p ++ y :: q).Perm l ∧
      ∀ F, len F (p ++ [u]) + bad F x y + len F (y :: q) = len F (u :: l) := by
  induction l generalizing u with
  --> h : (x, y) ∈ [u].zip []
  --> ⊢ ∃ p q r, x :: r = p ++ [u] ∧ (p ++ y :: q).Perm [] ∧ ∀ (F : Finset (Sym2 V)), … = len F [u]
  | nil => simp at h
  | cons b l ih =>
    --> b : V
    --> ih : ∀ {u : V}, (x, y) ∈ (u :: l).zip l → ∃ p q r, x :: r = p ++ [u] ∧ (p ++ y :: q).Perm l ∧ ∀ (F : Finset (Sym2 V)), len F (p ++ [u]) + bad F x y + len F (y :: q) = len F (u :: l)
    --> h : (x, y) ∈ (u :: b :: l).zip (b :: l)
    --> ⊢ ∃ p q r, x :: r = p ++ [u] ∧ (p ++ y :: q).Perm (b :: l) ∧ ∀ (F : Finset (Sym2 V)), … = len F (u :: b :: l)
    rcases List.mem_cons.1 h with h | h
    --> h : (x, y) = (u, b)
    · cases h
      --> h : (x, y) ∈ (x :: y :: l).zip (y :: l)
      --> ⊢ ∃ p q r, x :: r = p ++ [x] ∧ (p ++ y :: q).Perm (y :: l) ∧ ∀ (F : Finset (Sym2 V)), len F (p ++ [x]) + bad F x y + len F (y :: q) = len F (x :: y :: l)
      exact ⟨[], l, [], rfl, .rfl, fun F => by simp [len]⟩
    --> h : (x, y) ∈ List.zipWith Prod.mk (b :: l) l
    obtain ⟨p, q, r, h1, h2, h3⟩ := ih h
    --> p q r : List V;  h1 : x :: r = p ++ [b];  h2 : (p ++ y :: q).Perm l
    --> h3 : ∀ (F : Finset (Sym2 V)), len F (p ++ [b]) + bad F x y + len F (y :: q) = len F (b :: l)
    refine ⟨p ++ [b], q, r ++ [u], congrArg (· ++ [u]) h1, ?_, fun F => ?_⟩
    --> ⊢ (p ++ [b] ++ y :: q).Perm (b :: l)
    · rw [List.append_assoc]
      --> ⊢ (p ++ ([b] ++ y :: q)).Perm (b :: l)
      exact List.perm_middle.trans (h2.cons b)
    --> F : Finset (Sym2 V)  ⊢ len F (p ++ [b] ++ [u]) + bad F x y + len F (y :: q) = len F (u :: b :: l)
    · rw [List.append_assoc, List.singleton_append, len_append]
      --> ⊢ len F (p ++ [b]) + len F [b, u] + bad F x y + len F (y :: q) = len F (u :: b :: l)
      simp only [len, ← h3, bad_comm u b]
      --> ⊢ len F (p ++ [b]) + (bad F b u + 0) + bad F x y + len F (y :: q) = bad F b u + (len F (p ++ [b]) + bad F x y + len F (y :: q))
      omega

theorem flip {l : List V} (h : (x, y) ∈ (u :: l).zip l) : ∃ l', (x :: l').Perm (u :: l) ∧
    ∀ F, len F (x :: l') + bad F x y = len F (u :: l) + bad F u y := by
  obtain ⟨p, q, r, h1, h2, h3⟩ := flip_aux h
  --> p q r : List V;  h1 : x :: r = p ++ [u];  h2 : (p ++ y :: q).Perm l
  --> h3 : ∀ (F : Finset (Sym2 V)), len F (p ++ [u]) + bad F x y + len F (y :: q) = len F (u :: l)
  refine ⟨r ++ y :: q, ?_⟩
  --> ⊢ (x :: (r ++ y :: q)).Perm (u :: l) ∧ ∀ (F : Finset (Sym2 V)), len F (x :: (r ++ y :: q)) + bad F x y = len F (u :: l) + bad F u y
  rw [← List.cons_append, h1, List.append_assoc, List.singleton_append]
  --> ⊢ (p ++ u :: y :: q).Perm (u :: l) ∧ ∀ (F : Finset (Sym2 V)), len F (p ++ u :: y :: q) + bad F x y = len F (u :: l) + bad F u y
  refine ⟨List.perm_middle.trans (h2.cons u), fun F => ?_⟩
  --> F : Finset (Sym2 V)
  rw [len_append, len, ← h3]
  --> ⊢ len F (p ++ [u]) + (bad F u y + len F (y :: q)) + bad F x y = len F (p ++ [u]) + bad F x y + len F (y :: q) + bad F u y
  omega

/-- `A` is covered by at most `k` paths of `F`, one of which ends at `u`. -/
def End (A : List V) (F : Finset (Sym2 V)) (k : ℕ) (u : V) : Prop :=
  ∃ l, (u :: l).Perm A ∧ len F (u :: l) < k

def Ham (A : List V) (F : Finset (Sym2 V)) : Prop :=
  ∃ u l, (u :: l).Perm A ∧ len F (u :: l ++ [u]) = 0

def Good (A : List V) (F : Finset (Sym2 V)) (k : ℕ) : Prop := Ham A F ∨ ∃ u, End A F k u

theorem End.insert (h : End A F k u) (e : Sym2 V) : End A (insert e F) k u :=
  h.imp fun _ h => ⟨h.1, (len_anti (subset_insert _ _) _ _).trans_lt h.2⟩

omit [DecidableEq V] in
theorem map_fst_steps (u : V) (l : List V) : ((u :: l).zip l).map Prod.fst = (u :: l).dropLast := by
  induction l generalizing u with
  --> ⊢ List.map Prod.fst ([u].zip []) = [u].dropLast
  | nil => rfl
  --> b : V;  ih : ∀ (u : V), List.map Prod.fst ((u :: l).zip l) = (u :: l).dropLast
  --> ⊢ List.map Prod.fst ((u :: b :: l).zip (b :: l)) = (u :: b :: l).dropLast
  | cons b l ih => exact congrArg (u :: ·) (ih b)

theorem exists_steps {l : List V} (h : (u :: l).Nodup) (P : V × V → Bool) (f : V × V → V)
    (hf : f = Prod.fst ∨ f = Prod.snd) {Q : V → Prop} (hk : k ≤ ((u :: l).zip l).countP P)
    (hQ : ∀ x y, (x, y) ∈ (u :: l).zip l → P (x, y) → Q (f (x, y))) :
    ∃ B : Finset V, k ≤ #B ∧ ∀ v ∈ B, Q v := by
  have : (((u :: l).zip l).map f).Nodup := by
    rcases hf with rfl | rfl
    --> hQ : ∀ (x y : V), (x, y) ∈ (u :: l).zip l → P (x, y) = true → Q (x, y).1
    --> ⊢ (List.map Prod.fst ((u :: l).zip l)).Nodup
    · rw [map_fst_steps]
      --> ⊢ (u :: l).dropLast.Nodup
      exact h.sublist (List.dropLast_sublist _)
    --> hQ : ∀ (x y : V), (x, y) ∈ (u :: l).zip l → P (x, y) = true → Q (x, y).2
    --> ⊢ (List.map Prod.snd ((u :: l).zip l)).Nodup
    · rw [List.map_snd_zip (by simp)]
      --> ⊢ l.Nodup
      exact h.of_cons
  refine ⟨((((u :: l).zip l).filter P).map f).toFinset, ?_, fun v hv => ?_⟩
  --> ⊢ k ≤ #(List.map f (List.filter P ((u :: l).zip l))).toFinset
  · rwa [List.toFinset_card_of_nodup (this.sublist (List.filter_sublist.map f)), List.length_map,
      ← List.countP_eq_length_filter]
  --> v : V;  hv : v ∈ (List.map f (List.filter P ((u :: l).zip l))).toFinset
  · obtain ⟨p, hp, rfl⟩ := List.mem_map.1 (List.mem_toFinset.1 hv)
    --> p : V × V;  hp : p ∈ List.filter P ((u :: l).zip l)
    --> hv : f p ∈ (List.map f (List.filter P ((u :: l).zip l))).toFinset  ⊢ Q (f p)
    exact hQ _ _ (List.mem_filter.1 hp).1 (List.mem_filter.1 hp).2

theorem End.rotate (hA : A.Nodup) (h : End A F k u) {U : Finset V} (hU : U ⊆ A.toFinset) {m : ℕ}
    (hm : m < #U) : ∃ B : Finset V, m ≤ #B ∧
      ∀ y ∈ B, ∃ x ∈ U, End A (Insert.insert s(u, y) F) k x := by
  obtain ⟨l, hl, hk⟩ := h
  --> l : List V;  hl : (u :: l).Perm A;  hk : len F (u :: l) < k
  refine exists_steps (hl.nodup_iff.2 hA) ((· ∈ U) ∘ Prod.fst) _ (.inr rfl) ?_ fun x y h hx => ?_
  --> ⊢ m ≤ List.countP ((fun x => decide (x ∈ U)) ∘ Prod.fst) ((u :: l).zip l)
  · have h1 : #U ≤ (u :: l).countP (· ∈ U) := by
      rw [hl.countP_eq, List.countP_eq_length_filter]
      --> ⊢ #U ≤ (List.filter (fun x => decide (x ∈ U)) A).length
      exact (card_le_card fun v hv => by simpa [hv] using hU hv).trans (List.toFinset_card_le _)
    have := (List.dropLast_sublist (u :: l)).le_countP (· ∈ U)
    --> this : List.countP (fun x => decide (x ∈ U)) (u :: l) - ((u :: l).length - (u :: l).dropLast.length) ≤ List.countP (fun x => decide (x ∈ U)) (u :: l).dropLast
    rw [← List.countP_map, map_fst_steps]
    --> ⊢ m ≤ List.countP (fun x => decide (x ∈ U)) (u :: l).dropLast
    rw [List.length_dropLast] at this
    --> this : … - ((u :: l).length - ((u :: l).length - 1)) ≤ …
    omega
  --> x y : V;  h : (x, y) ∈ (u :: l).zip l;  hx : ((fun x => decide (x ∈ U)) ∘ Prod.fst) (x, y) = true
  --> ⊢ ∃ x_1 ∈ U, End A (Insert.insert s(u, (x, y).2) F) k x_1
  · obtain ⟨l', h1, h2⟩ := flip h
    --> l' : List V;  h1 : (x :: l').Perm (u :: l)
    --> h2 : ∀ (F : Finset (Sym2 V)), len F (x :: l') + bad F x y = len F (u :: l) + bad F u y
    refine ⟨x, of_decide_eq_true hx, l', h1.trans hl, ?_⟩
    --> ⊢ len (Insert.insert s(u, (x, y).2) F) (x :: l') < k
    have := h2 (Insert.insert s(u, y) F)
    --> this : len (Insert.insert s(u, y) F) (x :: l') + bad (Insert.insert s(u, y) F) x y = len (Insert.insert s(u, y) F) (u :: l) + bad (Insert.insert s(u, y) F) u y
    have := len_anti (subset_insert s(u, y) F) u l
    --> this : len (Insert.insert s(u, y) F) (u :: l) ≤ len F (u :: l)
    have := bad_eq_zero.2 (mem_insert_self s(u, y) F)
    --> this : bad (Insert.insert s(u, y) F) u y = 0
    dsimp only
    --> ⊢ len (Insert.insert s(u, y) F) (x :: l') < k
    omega

theorem Good.ends (hA : A.Nodup) (h : Good A F (k + 1)) (hn : ¬ Good A F k) :
    ∃ S : Finset V, max k 1 ≤ #S ∧ ∀ x ∈ S, End A F (k + 1) x := by
  obtain ⟨u, hu⟩ := h.resolve_left fun h => hn (.inl h)
  --> u : V;  hu : End A F (k + 1) u
  rcases k.eq_zero_or_pos with rfl | h0
  --> h : Good A F (0 + 1);  hn : ¬Good A F 0;  hu : End A F (0 + 1) u
  --> ⊢ ∃ S, max 0 1 ≤ #S ∧ ∀ x ∈ S, End A F (0 + 1) x
  · exact ⟨{u}, by simp, by simpa using hu⟩
  --> h0 : k > 0
  obtain ⟨l, hl, hk⟩ := hu
  --> l : List V;  hl : (u :: l).Perm A;  hk : len F (u :: l) < k + 1
  have : k ≤ len F (u :: l) := not_lt.1 fun h => hn (.inr ⟨u, l, hl, h⟩)
  refine exists_steps (hl.nodup_iff.2 hA) (fun p => s(p.1, p.2) ∉ F) _ (.inl rfl)
    (by rw [← len_eq_countP]; omega) fun x y h hx => ?_
  --> x y : V;  h : (x, y) ∈ (u :: l).zip l;  hx : decide (s((x, y).1, (x, y).2) ∉ F) = true
  --> ⊢ End A F (k + 1) (x, y).1
  obtain ⟨l', h1, h2⟩ := flip h
  --> l' : List V;  h1 : (x :: l').Perm (u :: l)
  --> h2 : ∀ (F : Finset (Sym2 V)), len F (x :: l') + bad F x y = len F (u :: l) + bad F u y
  have := h2 F
  --> this : len F (x :: l') + bad F x y = len F (u :: l) + bad F u y
  have := bad_le (F := F) u y
  --> this : bad F u y ≤ 1
  have : bad F x y = 1 := if_neg (of_decide_eq_true hx)
  exact ⟨l', h1.trans hl, by dsimp only; /-> ⊢ len F (x :: l') < k + 1 -/ omega⟩

theorem End.close (hA : A.Nodup) (h : End A F (k + 1) u) (hn : ¬ Good A F k) :
    ∃ B : Finset V, max k 1 ≤ #B ∧ ∀ y ∈ B, Good A (Insert.insert s(u, y) F) k := by
  obtain ⟨l, hl, hk⟩ := h
  --> l : List V;  hl : (u :: l).Perm A;  hk : len F (u :: l) < k + 1
  rcases k.eq_zero_or_pos with rfl | h0
  --> hn : ¬Good A F 0;  hk : len F (u :: l) < 0 + 1
  --> ⊢ ∃ B, max 0 1 ≤ #B ∧ ∀ y ∈ B, Good A (Insert.insert s(u, y) F) 0
  · obtain ⟨p, y, h⟩ := (List.eq_nil_or_concat' (u :: l)).resolve_left (by simp)
    --> p : List V;  y : V;  h : u :: l = p ++ [y]
    refine ⟨{y}, by simp, fun z hz => .inl ⟨u, l, hl, ?_⟩⟩
    --> z : V;  hz : z ∈ {y}  ⊢ len (Insert.insert s(u, z) F) (u :: l ++ [u]) = 0
    have := len_anti (subset_insert s(u, y) F) u l
    --> this : len (Insert.insert s(u, y) F) (u :: l) ≤ len F (u :: l)
    have := bad_eq_zero.2 (mem_insert_self s(u, y) F)
    --> this : bad (Insert.insert s(u, y) F) u y = 0
    rw [mem_singleton.1 hz, h, List.append_assoc, List.singleton_append, len_append, ← h]
    --> ⊢ len (Insert.insert s(u, y) F) (u :: l) + len (Insert.insert s(u, y) F) [y, u] = 0
    simp only [len, bad_comm y u]
    --> ⊢ len (Insert.insert s(u, y) F) (u :: l) + (bad (Insert.insert s(u, y) F) u y + 0) = 0
    omega
  --> h0 : k > 0
  have : k ≤ len F (u :: l) := not_lt.1 fun h => hn (.inr ⟨u, l, hl, h⟩)
  refine exists_steps (hl.nodup_iff.2 hA) (fun p => s(p.1, p.2) ∉ F) _ (.inr rfl)
    (by rw [← len_eq_countP]; omega) fun x y h hx => .inr ?_
  --> x y : V;  h : (x, y) ∈ (u :: l).zip l;  hx : decide (s((x, y).1, (x, y).2) ∉ F) = true
  --> ⊢ ∃ u_1, End A (Insert.insert s(u, (x, y).2) F) k u_1
  dsimp only
  --> ⊢ ∃ u_1, End A (Insert.insert s(u, y) F) k u_1
  by_cases he : s(x, y) ∈ Insert.insert s(u, y) F
  --> he : s(x, y) ∈ Insert.insert s(u, y) F
  · refine ⟨u, l, hl, lt_of_lt_of_le ?_ (Nat.le_of_lt_succ hk)⟩
    --> ⊢ len (Insert.insert s(u, y) F) (u :: l) < len F (u :: l)
    simp only [len_eq_countP, (List.perm_cons_erase h).countP_eq]
    --> ⊢ List.countP (fun p => decide (s(p.1, p.2) ∉ Insert.insert s(u, y) F)) ((x, y) :: ((u :: l).zip l).erase (x, y)) < List.countP (fun p => decide (s(p.1, p.2) ∉ F)) ((x, y) :: ((u :: l).zip l).erase (x, y))
    rw [List.countP_cons_of_neg (by simp only [he]; decide), List.countP_cons_of_pos (by exact hx)]
    --> ⊢ List.countP … (((u :: l).zip l).erase (x, y)) < List.countP (fun p => decide (s(p.1, p.2) ∉ F)) (((u :: l).zip l).erase (x, y)) + 1
    exact Nat.lt_succ_of_le (List.countP_mono_left fun p _ => by simp)
  --> he : s(x, y) ∉ Insert.insert s(u, y) F
  obtain ⟨l', h1, h2⟩ := flip h
  --> l' : List V;  h1 : (x :: l').Perm (u :: l)
  --> h2 : ∀ (F : Finset (Sym2 V)), len F (x :: l') + bad F x y = len F (u :: l) + bad F u y
  have := h2 (Insert.insert s(u, y) F)
  --> this : len (Insert.insert s(u, y) F) (x :: l') + bad (Insert.insert s(u, y) F) x y = len (Insert.insert s(u, y) F) (u :: l) + bad (Insert.insert s(u, y) F) u y
  have := len_anti (subset_insert s(u, y) F) u l
  --> this : len (Insert.insert s(u, y) F) (u :: l) ≤ len F (u :: l)
  have := bad_eq_zero.2 (mem_insert_self s(u, y) F)
  --> this : bad (Insert.insert s(u, y) F) u y = 0
  have : bad (Insert.insert s(u, y) F) x y = 1 := if_neg he
  exact ⟨x, l', h1.trans hl, by omega⟩

theorem Win.buy' {Goal : Finset (Sym2 V) → Prop} {ρ ρ' : V → ℕ} {c c' : ℝ} (S : Finset V)
    (j s m : ℕ) (hj : 0 < j) (hsm : 0 < s * m) (hS : s ≤ #S)
    (h : ∀ u ∈ S, ∃ B : Finset V, m ≤ #B ∧ ∀ v ∈ B, Win Goal ρ (insert s(u, v) F) c)
    (hρ : ∀ u, ρ u + (if u ∈ S then j else 0) ≤ ρ' u) (hc : c + 1 / (j * (s * m)) ≤ c') :
    Win Goal ρ' F c' := by
  choose! B h1 h2 using h
  --> B : V → Finset V;  h1 : ∀ u ∈ S, m ≤ #(B u);  h2 : ∀ u ∈ S, ∀ v ∈ B u, Win Goal ρ (insert s(u, v) F) c
  exact (Win.buy S B j s m hj hsm hS h1 h2).mono hρ hc

/-- `k` paths can be joined at cost `c`, with `θ` units at each vertex and `m` more at `N` vertices. -/
def Joins (A : List V) (m k θ N : ℕ) (c : ℝ) : Prop :=
  ∀ F U, Good A F k → U ⊆ A.toFinset → m + N < #U →
    Win (Ham A) (fun u => θ + if u ∈ U then m else 0) F c

variable {m θ N : ℕ} {c : ℝ}

theorem Joins.mono {θ' N' : ℕ} {c' : ℝ} (h : Joins A m k θ N c) (hθ : θ ≤ θ') (hN : N ≤ N')
    (hc : c ≤ c') : Joins A m k θ' N' c' :=
  fun F U hF hU hm => (h F U hF hU (by omega)).mono (fun u => by omega) hc

theorem Joins.greedy (hA : A.Nodup) (h : Joins A m k θ N c) {s : ℕ} (h0 : 0 < s)
    (hs : s ≤ max k 1) : Joins A m (k + 1) (θ + 1) N (c + 1 / (s * s)) := by
  intro F U hF hU hm
  --> F : Finset (Sym2 V);  U : Finset V;  hF : Good A F (k + 1);  hU : U ⊆ A.toFinset;  hm : m + N < #U
  --> ⊢ Win (Ham A) (fun u => θ + 1 + if u ∈ U then m else 0) F (c + 1 / (↑s * ↑s))
  by_cases hn : Good A F k
  --> hn : Good A F k
  · exact (h F U hn hU hm).mono (fun u => by omega) (le_add_of_nonneg_right (by positivity))
  --> hn : ¬Good A F k
  obtain ⟨S, h1, h2⟩ := hF.ends hA hn
  --> S : Finset V;  h1 : max k 1 ≤ #S;  h2 : ∀ x ∈ S, End A F (k + 1) x
  exact Win.buy' S 1 s s one_pos (by positivity) (hs.trans h1)
    (fun u hu => ((h2 u hu).close hA hn).imp fun B hB =>
      ⟨hs.trans hB.1, fun v hv => h _ U (hB.2 v hv) hU hm⟩)
    (fun u => by split_ifs <;> omega) (by simp)

theorem Joins.step (hA : A.Nodup) (hm0 : 0 < m) (h : Joins A m k θ N c) {s r : ℕ} (h0 : 0 < s)
    (hs : s ≤ max k 1) (hr : 0 < r) :
    Joins A m (k + 1) (θ + r ^ 3) (N + r) (c + 2 / (m * (r * s))) := by
  intro F U hF hU hm
  --> F : Finset (Sym2 V);  U : Finset V;  hF : Good A F (k + 1);  hU : U ⊆ A.toFinset
  --> hm : m + (N + r) < #U
  --> ⊢ Win (Ham A) (fun u => θ + r ^ 3 + if u ∈ U then m else 0) F (c + 2 / (↑m * (↑r * ↑s)))
  suffices ∀ (i : ℕ) F S, Good A F (k + 1) → S ⊆ U → #S + i = r → (∀ x ∈ S, End A F (k + 1) x) →
      Win (Ham A) (fun u => θ + i * r ^ 2 + if u ∈ U then m else 0) F
        (c + (1 / (m * (r * s)) + i / (r ^ 2 * (s * m)))) by
    --> this : ∀ (i : ℕ) (F : Finset (Sym2 V)) (S : Finset V), Good A F (k + 1) → S ⊆ U → #S + i = r → (∀ x ∈ S, End A F (k + 1) x) → Win (Ham A) (fun u => θ + i * r ^ 2 + if u ∈ U then m else 0) F (c + (1 / (↑m * (↑r * ↑s)) + ↑i / (↑r ^ 2 * (↑s * ↑m))))
    refine (this r F ∅ hF (by simp) (by simp) (by simp)).mono (fun u => le_of_eq (by ring))
      (le_of_eq ?_)
    --> ⊢ c + (1 / (↑m * (↑r * ↑s)) + ↑r / (↑r ^ 2 * (↑s * ↑m))) = c + 2 / (↑m * (↑r * ↑s))
    field_simp
    --> ⊢ c * ↑m * ↑r * ↑s + (1 + 1) = c * ↑m * ↑r * ↑s + 2
    ring
  intro i
  --> i : ℕ  ⊢ ∀ (F : Finset (Sym2 V)) (S : Finset V), …
  induction i using Nat.strong_induction_on with | _ i ih
  --> ih : ∀ m_1 < i, ∀ (F : Finset (Sym2 V)) (S : Finset V), Good A F (k + 1) → S ⊆ U → #S + m_1 = r → (∀ x ∈ S, End A F (k + 1) x) → Win (Ham A) (fun u => θ + m_1 * r ^ 2 + if u ∈ U then m else 0) F (c + (1 / (↑m * (↑r * ↑s)) + ↑m_1 / (↑r ^ 2 * (↑s * ↑m))))
  intro F S hF hS hi hE
  --> hF✝ : Good A F✝ (k + 1);  S : Finset V;  hS : S ⊆ U;  hi : #S + i = r
  --> hE : ∀ x ∈ S, End A F (k + 1) x
  by_cases hn : Good A F k
  --> hn : Good A F k
  · exact (h F U hn hU (by omega)).mono (fun u => by omega) (le_add_of_nonneg_right (by positivity))
  --> hn : ¬Good A F k
  have hUS : m + N < #(U \ S) := by rw [card_sdiff_of_subset hS]; /-> ⊢ m + N < #U - #S -/ omega
  cases i with
  | zero =>
    --> ih : ∀ m_1 < 0, …;  hi : #S + 0 = r
    --> ⊢ Win (Ham A) (fun u => θ + 0 * r ^ 2 + if u ∈ U then m else 0) F (c + (1 / (↑m * (↑r * ↑s)) + ↑0 / (↑r ^ 2 * (↑s * ↑m))))
    refine Win.buy' S m r s hm0 (by positivity) hi.ge
      (fun u hu => ((hE u hu).close hA hn).imp fun B hB =>
        ⟨hs.trans hB.1, fun v hv => h _ (U \ S) (hB.2 v hv) (sdiff_subset.trans hU) hUS⟩)
      (fun u => ?_) (by simp)
    --> u : V
    --> ⊢ ((θ + if u ∈ U \ S then m else 0) + if u ∈ S then m else 0) ≤ θ + 0 * r ^ 2 + if u ∈ U then m else 0
    by_cases hu : u ∈ S
    --> hu : u ∈ S
    · simp [hu, hS hu]
    --> hu : u ∉ S
    · simp [hu]
  | succ i =>
    --> ih : ∀ m_1 < i + 1, …;  hi : #S + (i + 1) = r
    --> ⊢ Win (Ham A) (fun u => θ + (i + 1) * r ^ 2 + if u ∈ U then m else 0) F (c + (1 / (↑m * (↑r * ↑s)) + ↑(i + 1) / (↑r ^ 2 * (↑s * ↑m))))
    obtain ⟨T, h1, h2⟩ := hF.ends hA hn
    --> T : Finset V;  h1 : max k 1 ≤ #T;  h2 : ∀ x ∈ T, End A F (k + 1) x
    refine Win.buy' T (r ^ 2) s m (by positivity) (by positivity) (hs.trans h1)
      (fun u hu => ((h2 u hu).rotate hA (sdiff_subset.trans hU) (le_self_add.trans_lt hUS)).imp
        fun B hB => ⟨hB.1, fun v hv => (hB.2 v hv).elim fun x hx =>
          ih i i.lt_succ_self _ (insert x S) (.inr ⟨x, hx.2⟩) (insert_subset (mem_sdiff.1 hx.1).1 hS)
            (by rw [card_insert_of_notMem (mem_sdiff.1 hx.1).2]; /-> u : V;  hu : u ∈ T;  B : Finset V;  hB : m ≤ #B ∧ ∀ y ∈ B, ∃ x ∈ U \ S, End A (insert s(u, y) F) (k + 1) x;  v : V;  hv : v ∈ B;  x : V;  hx : x ∈ U \ S ∧ End A (insert s(u, v) F) (k + 1) x  ⊢ #S + 1 + i = r -/ omega)
            ((forall_mem_insert ..).2 ⟨hx.2, fun z hz => (hE z hz).insert _⟩)⟩)
      (fun u => by rw [add_one_mul]; split_ifs <;> omega) (le_of_eq (by push_cast; /-> ⊢ c + (1 / (↑m * (↑r * ↑s)) + ↑i / (↑r ^ 2 * (↑s * ↑m))) + 1 / (↑r ^ 2 * (↑s * ↑m)) = c + (1 / (↑m * (↑r * ↑s)) + (↑i + 1) / (↑r ^ 2 * (↑s * ↑m))) -/ ring))

theorem joins_few (hA : A.Nodup) (hm : 0 < m) (K : ℕ) :
    ∀ r, 0 < r → Joins A m K (2 * K * r ^ 3) (2 * K * r) (128 / (m * r)) := by
  induction K using Nat.strong_induction_on with | _ K ih
  --> ih : ∀ m_1 < K, ∀ (r : ℕ), 0 < r → Joins A m m_1 (2 * m_1 * r ^ 3) (2 * m_1 * r) (128 / (↑m * ↑r))
  intro r hr
  --> r : ℕ;  hr : 0 < r
  rcases K.eq_zero_or_pos with rfl | hK
  --> ih : ∀ m_1 < 0, ∀ (r : ℕ), 0 < r → Joins A m m_1 (2 * m_1 * r ^ 3) (2 * m_1 * r) (128 / (↑m * ↑r))
  --> ⊢ Joins A m 0 (2 * 0 * r ^ 3) (2 * 0 * r) (128 / (↑m * ↑r))
  · exact fun F U hF _ _ => (Win.done (hF.resolve_right (by simp [End]))).mono (fun _ => le_rfl)
      (by positivity)
  --> hK : K > 0
  obtain ⟨k, j, s, hkj, hk, h0, hs, hj⟩ : ∃ k j s, k + j = K ∧ 16 * k ≤ K ∧ 0 < s ∧ s ≤ max k 1 ∧
    j ≤ 32 * s := ⟨K / 16, K - K / 16, max (K / 16) 1, by omega⟩
  have key : ∀ j : ℕ, Joins A m (k + j) (2 * k * (2 * r) ^ 3 + j * r ^ 3) (2 * k * (2 * r) + j * r)
      (128 / (m * (2 * r)) + j * (2 / (m * (r * s)))) := by
    intro j
    --> hkj : k + j✝ = K;  hj : j✝ ≤ 32 * s
    induction j with
    --> hkj : k + j = K;  hj : j ≤ 32 * s
    --> ⊢ Joins A m (k + 0) (2 * k * (2 * r) ^ 3 + 0 * r ^ 3) (2 * k * (2 * r) + 0 * r) (128 / (↑m * (2 * ↑r)) + ↑0 * (2 / (↑m * (↑r * ↑s))))
    | zero => simpa using ih k (by omega) (2 * r) (by omega)
    | succ j ih =>
      --> ih : Joins A m (k + j) (2 * k * (2 * r) ^ 3 + j * r ^ 3) (2 * k * (2 * r) + j * r) (128 / (↑m * (2 * ↑r)) + ↑j * (2 / (↑m * (↑r * ↑s))))
      --> ⊢ Joins A m (k + (j + 1)) (2 * k * (2 * r) ^ 3 + (j + 1) * r ^ 3) (2 * k * (2 * r) + (j + 1) * r) (128 / (↑m * (2 * ↑r)) + ↑(j + 1) * (2 / (↑m * (↑r * ↑s))))
      exact (ih.step hA hm h0 (by omega) hr).mono (le_of_eq (by ring)) (le_of_eq (by ring))
        (le_of_eq (by push_cast; /-> ⊢ 128 / (↑m * (2 * ↑r)) + ↑j * (2 / (↑m * (↑r * ↑s))) + 2 / (↑m * (↑r * ↑s)) = 128 / (↑m * (2 * ↑r)) + (↑j + 1) * (2 / (↑m * (↑r * ↑s))) -/ ring))
  have hjK : 16 * k + j ≤ 2 * K := by omega
  refine (hkj ▸ key j).mono (by linarith [Nat.mul_le_mul_right (r ^ 3) hjK])
    (by linarith [Nat.mul_le_mul_right r hjK, (k * r).zero_le]) ?_
  --> ⊢ 128 / (↑m * (2 * ↑r)) + ↑j * (2 / (↑m * (↑r * ↑s))) ≤ 128 / (↑m * ↑r)
  grw [hj]
  --> ⊢ 128 / (↑m * (2 * ↑r)) + ↑(32 * s) * (2 / (↑m * (↑r * ↑s))) ≤ 128 / (↑m * ↑r)
  push_cast
  --> ⊢ 128 / (↑m * (2 * ↑r)) + 32 * ↑s * (2 / (↑m * (↑r * ↑s))) ≤ 128 / (↑m * ↑r)
  field_simp
  --> ⊢ 128 + 2 ^ 2 * 32 ≤ 128 * 2
  norm_num

theorem joins_many (hA : A.Nodup) (hk : 0 < k) (h : Joins A m k θ N c) (j : ℕ) :
    Joins A m (k + j) (θ + j) N (c + j / (k * k)) := by
  induction j with
  --> ⊢ Joins A m (k + 0) (θ + 0) N (c + ↑0 / (↑k * ↑k))
  | zero => simpa using h
  | succ j ih =>
    --> ih : Joins A m (k + j) (θ + j) N (c + ↑j / (↑k * ↑k))
    --> ⊢ Joins A m (k + (j + 1)) (θ + (j + 1)) N (c + ↑(j + 1) / (↑k * ↑k))
    exact (ih.greedy hA hk (by omega)).mono le_rfl le_rfl (le_of_eq (by push_cast; /-> ⊢ c + ↑j / (↑k * ↑k) + 1 / (↑k * ↑k) = c + (↑j + 1) / (↑k * ↑k) -/ ring))

theorem win_of_list (hA : A.Nodup) {n r : ℕ} (hn : A.length = n) (hr : 0 < r)
    (hrn : 8 * r ^ 3 ≤ n) {l : List V} (hl : l.Perm A) :
    Win (Ham A) (fun _ => 2 * n) F ((2048 / r + 256 * r ^ 6 * len F l / n) / n) := by
  have hr3 : 0 < 8 * r ^ 3 := by positivity
  have hn0 : 0 < n := by omega
  obtain ⟨k, hk, h1, h2⟩ : ∃ k, 0 < k ∧ 8 * (k * r ^ 3) ≤ n ∧ n ≤ 16 * (k * r ^ 3) := by
    have := Nat.div_pos hrn hr3
    --> this : 0 < n / (8 * r ^ 3)
    exact ⟨_, this, by linarith [Nat.div_mul_le_self n (8 * r ^ 3)],
      by linarith [Nat.lt_div_mul_add (a := n) hr3, Nat.mul_le_mul_right (r ^ 3) this]⟩
  have h3 : k * r ≤ k * r ^ 3 := Nat.mul_le_mul_left k (Nat.le_self_pow (by omega) r)
  have hln := hl.length_eq.trans hn
  --> hln : l.length = n
  obtain ⟨u, l, rfl⟩ := List.exists_cons_of_length_pos (hn0.trans_eq hln.symm)
  --> u : V;  hl : (u :: l).Perm A;  hln : (u :: l).length = n
  --> ⊢ Win (Ham A) (fun x => 2 * n) F ((2048 / ↑r + 256 * ↑r ^ 6 * ↑(len F (u :: l)) / ↑n) / ↑n)
  have hlen : len F (u :: l) ≤ n := by
    rw [len_eq_countP, ← hln]
    --> ⊢ List.countP (fun p => decide (s(p.1, p.2) ∉ F)) ((u :: l).zip l) ≤ (u :: l).length
    exact List.countP_le_length.trans (by simp)
  refine (joins_many hA hk (joins_few hA (m := k * r ^ 3) (by positivity) k r hr) (len F (u :: l))
    F _ (.inr ⟨u, l, hl, by omega⟩) subset_rfl
    (by rw [List.toFinset_card_of_nodup hA]; linarith)).mono
    (fun v => by rw [mul_assoc]; split_ifs <;> omega) ?_
  --> ⊢ 128 / (↑(k * r ^ 3) * ↑r) + ↑(len F (u :: l)) / (↑k * ↑k) ≤ … / ↑n
  rify at h2
  --> h2 : ↑n ≤ 16 * (↑k * ↑r ^ 3)
  calc _ = (2048 / r + 256 * r ^ 6 * len F (u :: l) / (16 * (k * r ^ 3)) : ℝ) /
        (16 * (k * r ^ 3)) := by push_cast; field_simp; /-> ⊢ (128 * ↑k + ↑r ^ 4 * ↑(len F (u :: l))) * 16 ^ 2 = ↑k * 2048 * 16 + ↑r ^ 4 * ↑(len F (u :: l)) * 256 -/ ring
    _ ≤ _ := by gcongr

/-! ### From a graph of maximum degree two to a list -/

def Closed (F : Finset (Sym2 V)) (S : Finset V) : Prop := ∀ x ∈ S, ∀ y, s(x, y) ∈ F → y ∈ S

theorem exists_path (hF : ∀ x, #(F.filter (x ∈ ·)) ≤ 2) {S : Finset V} (hS : Closed F S)
    (hu : u ∈ S) : ∃ p : List V, p ≠ [] ∧ p.Nodup ∧ p.toFinset ⊆ S ∧ len F p = 0 ∧
      Closed F p.toFinset := by
  by_contra! H
  --> H : ∀ (p : List V), p ≠ [] → p.Nodup → p.toFinset ⊆ S → len F p = 0 → ¬Closed F p.toFinset  ⊢ False
  suffices ∀ k, ∃ p : List V, k < p.length ∧ p.Nodup ∧ p.toFinset ⊆ S ∧ len F p = 0 by
    --> this : ∀ (k : ℕ), ∃ p, k < p.length ∧ p.Nodup ∧ p.toFinset ⊆ S ∧ len F p = 0
    obtain ⟨p, h1, h2, h3, -⟩ := this #S
    --> p : List V;  h1 : #S < p.length;  h2 : p.Nodup;  h3 : p.toFinset ⊆ S
    exact (card_le_card h3).not_gt (List.toFinset_card_of_nodup h2 ▸ h1)
  intro k
  --> k : ℕ
  induction k with
  --> ⊢ ∃ p, 0 < p.length ∧ p.Nodup ∧ p.toFinset ⊆ S ∧ len F p = 0
  | zero => exact ⟨[u], by simp [hu, len]⟩
  | succ k ih =>
    --> ih : ∃ p, k < p.length ∧ p.Nodup ∧ p.toFinset ⊆ S ∧ len F p = 0
    --> ⊢ ∃ p, k + 1 < p.length ∧ p.Nodup ∧ p.toFinset ⊆ S ∧ len F p = 0
    obtain ⟨p, h1, h2, h3, h4⟩ := ih
    --> p : List V;  h1 : k < p.length;  h2 : p.Nodup;  h3 : p.toFinset ⊆ S;  h4 : len F p = 0
    obtain ⟨x, hx, y, hxy, hy⟩ : ∃ x ∈ p, ∃ y, s(x, y) ∈ F ∧ y ∉ p := by
      simpa [Closed] using H p (List.ne_nil_of_length_pos (by omega)) h2 h3 h4
    suffices ∃ q : List V, q.Perm (y :: p) ∧ len F q = 0 by
      --> this : ∃ q, q.Perm (y :: p) ∧ len F q = 0
      refine this.imp fun q ⟨hq, h⟩ => ⟨by simpa [hq.length_eq], hq.nodup_iff.2 (h2.cons hy), ?_, h⟩
      --> q : List V;  x✝ : q.Perm (y :: p) ∧ len F q = 0;  hq : q.Perm (y :: p);  h : len F q = 0
      --> ⊢ q.toFinset ⊆ S
      rw [List.toFinset_eq_of_perm _ _ hq, List.toFinset_cons]
      --> ⊢ insert y p.toFinset ⊆ S
      exact insert_subset (hS x (h3 (List.mem_toFinset.2 hx)) y hxy) h3
    obtain ⟨p, q, rfl⟩ := List.append_of_mem hx
    --> q : List V;  h1 : k < (p ++ x :: q).length;  h2 : (p ++ x :: q).Nodup
    --> h3 : (p ++ x :: q).toFinset ⊆ S;  h4 : len F (p ++ x :: q) = 0;  hx : x ∈ p ++ x :: q
    --> hy : y ∉ p ++ x :: q  ⊢ ∃ q_1, q_1.Perm (y :: (p ++ x :: q)) ∧ len F q_1 = 0
    have hb := bad_eq_zero.2 hxy
    --> hb : bad F x y = 0
    rcases p.eq_nil_or_concat' with rfl | ⟨p, a, rfl⟩
    --> h1 : k < ([] ++ x :: q).length;  h2 : ([] ++ x :: q).Nodup;  h3 : ([] ++ x :: q).toFinset ⊆ S
    --> h4 : len F ([] ++ x :: q) = 0;  hx : x ∈ [] ++ x :: q;  hy : y ∉ [] ++ x :: q
    --> ⊢ ∃ q_1, q_1.Perm (y :: ([] ++ x :: q)) ∧ len F q_1 = 0
    · exact ⟨_, .rfl, by simpa [len, bad_comm y x, hb] using h4⟩
    --> a : V;  h1 : k < (p ++ [a] ++ x :: q).length;  h2 : (p ++ [a] ++ x :: q).Nodup
    --> h3 : (p ++ [a] ++ x :: q).toFinset ⊆ S;  h4 : len F (p ++ [a] ++ x :: q) = 0
    --> hx : x ∈ p ++ [a] ++ x :: q;  hy : y ∉ p ++ [a] ++ x :: q
    --> ⊢ ∃ q_1, q_1.Perm (y :: (p ++ [a] ++ x :: q)) ∧ len F q_1 = 0
    rcases q with _ | ⟨b, q⟩
    --> h1 : k < (p ++ [a] ++ [x]).length;  h2 : (p ++ [a] ++ [x]).Nodup;  h3 : (p ++ [a] ++ [x]).toFinset ⊆ S
    --> h4 : len F (p ++ [a] ++ [x]) = 0;  hx : x ∈ p ++ [a] ++ [x];  hy : y ∉ p ++ [a] ++ [x]
    --> ⊢ ∃ q, q.Perm (y :: (p ++ [a] ++ [x])) ∧ len F q = 0
    · refine ⟨_, List.perm_append_singleton _ _, ?_⟩
      --> ⊢ len F (p ++ [a] ++ [x] ++ [y]) = 0
      rw [List.append_assoc, List.singleton_append, len_append, h4]
      --> ⊢ 0 + len F [x, y] = 0
      simp [len, hb]
    --> b : V;  h1 : k < (p ++ [a] ++ x :: b :: q).length;  h2 : (p ++ [a] ++ x :: b :: q).Nodup
    --> h3 : (p ++ [a] ++ x :: b :: q).toFinset ⊆ S;  h4 : len F (p ++ [a] ++ x :: b :: q) = 0
    --> hx : x ∈ p ++ [a] ++ x :: b :: q;  hy : y ∉ p ++ [a] ++ x :: b :: q
    --> ⊢ ∃ q_1, q_1.Perm (y :: (p ++ [a] ++ x :: b :: q)) ∧ len F q_1 = 0
    rw [List.append_assoc, List.singleton_append] at h2 h4 hy
    --> h2 : (p ++ a :: x :: b :: q).Nodup;  h4 : len F (p ++ a :: x :: b :: q) = 0
    --> hy : y ∉ p ++ a :: x :: b :: q
    rw [len_append] at h4
    --> h4 : len F (p ++ [a]) + len F (a :: x :: b :: q) = 0
    simp only [len, bad_comm a x, Nat.add_eq_zero_iff, bad_eq_zero] at h4
    --> h4 : len F (p ++ [a]) = 0 ∧ s(x, a) ∈ F ∧ s(x, b) ∈ F ∧ len F (b :: q) = 0
    have hab : a ≠ b := fun h => by simpa [h] using h2.of_append_right
    refine ((hF x).not_gt (two_lt_card.2 ⟨s(x, a), by simp [h4], s(x, b), by simp [h4], s(x, y),
      by simp [hxy], ?_⟩)).elim
    --> ⊢ s(x, a) ≠ s(x, b) ∧ s(x, a) ≠ s(x, y) ∧ s(x, b) ≠ s(x, y)
    simp only [Ne, Sym2.congr_right]
    --> ⊢ ¬a = b ∧ ¬a = y ∧ ¬b = y
    exact ⟨hab, fun h => hy (by simp [h]), fun h => hy (by simp [h])⟩

theorem len_append_le (q : List V) : ∀ p : List V, len F (p ++ q) ≤ len F p + 1 + len F q
  | [] => le_add_self
  | [a] => by cases q <;> simp [len, bad_le]
  | a :: b :: p => by
    --> ⊢ len F (a :: b :: p ++ q) ≤ len F (a :: b :: p) + 1 + len F q
    have := len_append_le q (b :: p)
    --> this : len F (b :: p ++ q) ≤ len F (b :: p) + 1 + len F q
    simp only [List.cons_append, len] at this ⊢
    --> this : len F (b :: (p ++ q)) ≤ len F (b :: p) + 1 + len F q
    --> ⊢ bad F a b + len F (b :: (p ++ q)) ≤ bad F a b + len F (b :: p) + 1 + len F q
    omega

theorem exists_list (hF : ∀ x, #(F.filter (x ∈ ·)) ≤ 2) (wt : V → ℝ) {S : Finset V}
    (hS : Closed F S) (h : ∀ T ⊆ S, T.Nonempty → Closed F T → 1 ≤ ∑ v ∈ T, wt v) :
    ∃ l : List V, (l : Multiset V) = S.val ∧ len F l ≤ ∑ v ∈ S, wt v := by
  induction S using Finset.strongInduction with | _ S ih
  --> ih : ∀ t ⊂ S, Closed F t → (∀ T ⊆ t, T.Nonempty → Closed F T → 1 ≤ ∑ v ∈ T, wt v) → ∃ l, ↑l = t.val ∧ ↑(len F l) ≤ ∑ v ∈ t, wt v
  rcases S.eq_empty_or_nonempty with rfl | ⟨u, hu⟩
  --> ih : ∀ t ⊂ ∅, Closed F t → (∀ T ⊆ t, T.Nonempty → Closed F T → 1 ≤ ∑ v ∈ T, wt v) → ∃ l, ↑l = t.val ∧ ↑(len F l) ≤ ∑ v ∈ t, wt v
  --> hS : Closed F ∅;  h : ∀ T ⊆ ∅, T.Nonempty → Closed F T → 1 ≤ ∑ v ∈ T, wt v
  --> ⊢ ∃ l, ↑l = ∅.val ∧ ↑(len F l) ≤ ∑ v ∈ ∅, wt v
  · exact ⟨[], by simp [len]⟩
  --> u : V;  hu : u ∈ S
  obtain ⟨p, h0, h1, h2, h3, h4⟩ := exists_path hF hS hu
  --> p : List V;  h0 : p ≠ [];  h1 : p.Nodup;  h2 : p.toFinset ⊆ S;  h3 : len F p = 0
  --> h4 : Closed F p.toFinset
  have h0 := (List.toFinset_nonempty_iff p).2 h0
  --> h0 : p.toFinset.Nonempty
  obtain ⟨q, h5, h6⟩ := ih _ (sdiff_ssubset h2 h0)
    (fun x hx y hy => mem_sdiff.2 ⟨hS x (mem_sdiff.1 hx).1 y hy,
      fun h => (mem_sdiff.1 hx).2 (h4 y h x (Sym2.eq_swap ▸ hy))⟩)
    fun T hT => h T (hT.trans sdiff_subset)
  --> q : List V;  h5 : ↑q = (S \ p.toFinset).val;  h6 : ↑(len F q) ≤ ∑ v ∈ S \ p.toFinset, wt v
  refine ⟨p ++ q, ?_, ?_⟩
  --> ⊢ ↑(p ++ q) = S.val
  · rw [← add_tsub_cancel_of_le (val_le_iff.2 h2), ← sdiff_val, ← h5, List.toFinset_val, h1.dedup]
    --> ⊢ ↑(p ++ q) = ↑p + ↑q
    rfl
  --> ⊢ ↑(len F (p ++ q)) ≤ ∑ v ∈ S, wt v
  · grw [len_append_le, ← sum_sdiff h2, h3]
    --> ⊢ ↑(0 + 1 + len F q) ≤ ∑ x ∈ S \ p.toFinset, wt x + ∑ x ∈ p.toFinset, wt x
    push_cast
    --> ⊢ 1 + ↑(len F q) ≤ ∑ x ∈ S \ p.toFinset, wt x + ∑ x ∈ p.toFinset, wt x
    linarith [h _ h2 h0 h4]

end GT.Patch

end

section -- Alg.Star




/-! A city with independent inputs: moments of its output, and replacing the inputs one by one. -/

namespace GT.Lev
open Finset NNReal Real Half Plant

noncomputable section

/-- A message and its planted bit. -/
abbrev T := ℝ≥0 × Bool

def pp (x : ℝ) : ℝ := |x| ^ (0.41 : ℝ)

@[fun_prop] theorem continuous_pp : Continuous pp := continuous_abs.rpow_const (by norm_num)

theorem pp_nonneg (a) : 0 ≤ pp a := by unfold pp; /-> ⊢ 0 ≤ |a| ^ 0.41 -/ positivity

theorem pp_eq {a} (h : 0 ≤ a) : a ^ (0.41 : ℝ) = pp a := by rw [pp, abs_of_nonneg h]

theorem pp_mul (a b) : pp (a * b) = pp a * pp b := by simp [pp, Real.mul_rpow]

theorem pp_add (a b) : pp (a + b) ≤ pp a + pp b := by
  grw [pp, abs_add_le]; /-> ⊢ (|a| + |b|) ^ 0.41 ≤ pp a + pp b -/ apply Real.rpow_add_le_add_rpow <;> norm_num

@[gcongr] theorem pp_le {a b} (h : 0 ≤ a) (k : a ≤ b) : pp a ≤ pp b := by unfold pp; /-> ⊢ |a| ^ 0.41 ≤ |b| ^ 0.41 -/ gcongr

@[simp] theorem pp_one : pp 1 = 1 := by simp [pp]

def cp (x : ℝ) : ℝ := min (pp x) 2e6

@[fun_prop] theorem continuous_cp : Continuous cp := by unfold cp; /-> ⊢ Continuous fun x => min (pp x) 2e6 -/ fun_prop

theorem cp_le {x a b c} (h0 : 0 ≤ x) (h : x ≤ a + b * c) : cp x ≤ cp a + cp b * (1 + pp c) := by
  grw [cp, h, pp_add, pp_mul]
  --> ⊢ min (pp a + pp b * pp c) 2e6 ≤ cp a + cp b * (1 + pp c)
  simp only [cp, min_def]
  --> ⊢ (if pp a + pp b * pp c ≤ 2e6 then pp a + pp b * pp c else 2e6) ≤ (if pp a ≤ 2e6 then pp a else 2e6) + (if pp b ≤ 2e6 then pp b else 2e6) * (1 + pp c)
  split_ifs <;> nlinarith [pp_nonneg a, pp_nonneg b, pp_nonneg c]

theorem moment {Ω} [TopologicalSpace Ω] {V : Ex Ω} (h1 : V.E (fun _ => 1) = 1) {X : Ω → ℝ} (A : ℝ≥0) {g : ℕ → Ω → ℝ}
    (hA : ∀ k < 100, V.E (g k) ≤ A * 0.632 ^ k) (h0 : ∀ x, 0 ≤ X x ∧ X x ≤ exp 100) (g0 : ∀ k x, 0 ≤ g k x)
    (h : ∀ (k : ℕ) x, 4 * exp k < X x → 1 ≤ g k x) (hX : Continuous X) (hg : ∀ k, Continuous (g k)) :
    V.E (fun x => pp (X x)) ≤ 2 + 22 * A := by
  have p4 : pp 4 ≤ 2 := (Real.rpow_le_rpow_of_exponent_le (z := 1 / 2) (by simp) (by norm_num)).trans (by norm_num)
  have pe : pp (exp 1) ≤ 1.507 := by
    grw [pp, abs_exp, exp_one_rpow, exp_bound' (n := 5)] <;> norm_num [sum_range_succ]
  have pk (k : ℕ) : pp (4 * exp k) ≤ 2 * 1.507 ^ k := by
    induction k with
    --> ⊢ pp (4 * rexp ↑0) ≤ 2 * 1.507 ^ 0
    | zero => simpa
    --> ih : pp (4 * rexp ↑k) ≤ 2 * 1.507 ^ k  ⊢ pp (4 * rexp ↑(k + 1)) ≤ 2 * 1.507 ^ (k + 1)
    | succ k ih => grw [Nat.cast_succ, exp_add, ← mul_assoc, pp_mul, pe, ih, pow_succ, mul_assoc]; /-> ⊢ 0 ≤ pp (4 * rexp ↑k) -/ apply pp_nonneg
  have (k : ℕ) (hk : k ≤ 100) : V.E (fun x => pp (min (X x) (4 * exp k))) ≤ 2 + 22 * A - 22 * A * (1.507 * 0.632) ^ k := by
    induction k with
    | zero =>
      --> hk : 0 ≤ 100
      --> ⊢ (V.E fun x => pp (min (X x) (4 * rexp ↑0))) ≤ 2 + 22 * ↑A - 22 * ↑A * (1.507 * 0.632) ^ 0
      exact (V.mono fun x => (pp_le (by positivity [(h0 x).1]) (by simp)).trans p4).trans (by simp [V.const h1])
    | succ k ih =>
      --> ih : k ≤ 100 → (V.E fun x => pp (min (X x) (4 * rexp ↑k))) ≤ 2 + 22 * ↑A - 22 * ↑A * (1.507 * 0.632) ^ k
      --> hk : k + 1 ≤ 100
      --> ⊢ (V.E fun x => pp (min (X x) (4 * rexp ↑(k + 1)))) ≤ 2 + 22 * ↑A - 22 * ↑A * (1.507 * 0.632) ^ (k + 1)
      refine (V.mono (g := fun x => pp (min (X x) (4 * exp k)) + 0.507 * (2 * 1.507 ^ k) * g k x) fun x => ?_).trans ?_
      --> x : Ω
      --> ⊢ pp (min (X x) (4 * rexp ↑(k + 1))) ≤ pp (min (X x) (4 * rexp ↑k)) + 0.507 * (2 * 1.507 ^ k) * g k x
      · rcases le_or_gt (X x) (4 * exp k) with l | l
        --> l : X x ≤ 4 * rexp ↑k
        · rw [min_eq_left l, min_eq_left (l.trans (by simp))]
          --> ⊢ pp (X x) ≤ pp (X x) + 0.507 * (2 * 1.507 ^ k) * g k x
          exact le_add_of_nonneg_right (by positivity [g0 k x])
        --> l : 4 * rexp ↑k < X x
        have := (h0 x).1
        --> this : 0 ≤ X x
        have := pp_nonneg (4 * exp k)
        --> this : 0 ≤ pp (4 * rexp ↑k)
        grw [min_eq_right l.le, min_le_right, ← h k x l, ← pk, Nat.cast_succ, exp_add, ← mul_assoc, pp_mul, pe]
        --> ⊢ pp (4 * rexp ↑k) * 1.507 ≤ pp (4 * rexp ↑k) + 0.507 * pp (4 * rexp ↑k) * 1
        linarith
      --> ⊢ (V.E fun x => pp (min (X x) (4 * rexp ↑k)) + 0.507 * (2 * 1.507 ^ k) * g k x) ≤ …
      grw [V.add (by fun_prop) (by fun_prop), V.mul, hA k hk, ih (by omega), pow_succ, mul_pow]
      --> ⊢ 2 + 22 * ↑A - 22 * ↑A * (1.507 ^ k * 0.632 ^ k) + 0.507 * (2 * 1.507 ^ k) * (↑A * 0.632 ^ k) ≤ 2 + 22 * ↑A - 22 * ↑A * (1.507 ^ k * 0.632 ^ k * (1.507 * 0.632))
      linarith [show (0 : ℝ) ≤ A * 1.507 ^ k * 0.632 ^ k by positivity]
  refine le_of_eq_of_le (V.congr fun x => ?_) ((this 100 le_rfl).trans (sub_le_self _ (by positivity)))
  --> x : Ω  ⊢ pp (X x) = pp (min (X x) (4 * rexp ↑100))
  rw [min_eq_left (by push_cast; /-> ⊢ X x ≤ 4 * rexp 100 -/ linarith [h0 x])]

variable {D m : ℕ} (z t : T) (s : Bool) (Y : ℝ≥0) (y : Fin m → ℝ≥0) (x : Fin m → T)

def e1 : ℝ := ∑ i, (y i : ℝ) + exp (-100)

def e2 : ℝ := onY (exp (-100)) (y ·)

theorem e1_pos : 0 < e1 y := by unfold e1; /-> ⊢ 0 < ∑ i, ↑(y i) + rexp (-100) -/ positivity

theorem e2_pos : 0 < e2 y := onY_pos (exp_pos _) fun i => (y i).2

theorem e1_split (j : Fin (m + 1)) (y) : e1 y = y j + e1 fun i => y (j.succAbove i) := by
  simp only [e1, j.sum_univ_succAbove, add_assoc]

theorem e2_split (j : Fin (m + 1)) (y) : e2 y = e2 (fun i => y (j.succAbove i)) + y j * e1 fun i => y (j.succAbove i) :=
  onY_succAbove ..

theorem e2_eq : e2 y = (e1 y ^ 2 - ∑ i, (y i : ℝ) ^ 2 + exp (-100) ^ 2) / 2 := by
  induction m with
  --> y : Fin 0 → ℝ≥0
  | zero => simp [e2, e1, onY, onW, DE.es, powersetCard_eq_empty.2]
  --> ih : ∀ (y : Fin m → ℝ≥0), e2 y = (e1 y ^ 2 - ∑ i, ↑(y i) ^ 2 + rexp (-100) ^ 2) / 2
  --> y : Fin (m + 1) → ℝ≥0
  | succ m ih => simp only [e2_split 0, e1_split 0, ih, Fin.sum_univ_succAbove _ 0]; /-> ⊢ (((e1 fun i => y (Fin.succAbove 0 i)) ^ 2 - ∑ i, ↑(y (Fin.succAbove 0 i)) ^ 2 + rexp (-100) ^ 2) / 2 + ↑(y 0) * e1 fun i => y (Fin.succAbove 0 i)) = ((↑(y 0) + e1 fun i => y (Fin.succAbove 0 i)) ^ 2 - (↑(y 0) ^ 2 + ∑ i, ↑(y (Fin.succAbove 0 i)) ^ 2) + rexp (-100) ^ 2) / 2 -/ ring

@[fun_prop] theorem continuous_e1 : Continuous (@e1 m) := by unfold e1; /-> ⊢ Continuous fun y => ∑ i, ↑(y i) + rexp (-100) -/ fun_prop

@[fun_prop] theorem continuous_e2 : Continuous (@e2 m) := by rw [funext e2_eq]; /-> ⊢ Continuous fun x => (e1 x ^ 2 - ∑ i, ↑(x i) ^ 2 + rexp (-100) ^ 2) / 2 -/ fun_prop

def ramp (k : ℕ) (y : ℝ) : ℝ := max 0 (min 1 (2 * exp k * y - 1))

@[fun_prop] theorem continuous_ramp (k) : Continuous (ramp k) := by unfold ramp; /-> ⊢ Continuous fun y => max 0 (min 1 (2 * rexp ↑k * y - 1)) -/ fun_prop

structure Tm (D : ℕ) (ρ : Ex ℝ≥0) : Prop where
  one : ρ.E (fun _ => 1) = 1
  mom : ρ.E (fun y => pp (min y (exp 42))) ≤ 3 / (D + 2)
  cnt : ∀ k : ℕ, k < 100 → (0.51 * k - 0.25) / (D + 2) ≤ ρ.E (ramp k ·)

section
variable {ρ : Fin m → Ex ℝ≥0} (h : ∀ i, Tm D (ρ i))
include h

theorem pi_one : (Ex.pi ρ).E (fun _ => 1) = 1 := by simpa [(h _).1] using Ex.pi_prod ρ fun _ _ => 1

theorem mom_pos (hm : m ≤ D + 2) : (Ex.pi ρ).E (fun y => cp (e1 y)) ≤ 3.5 ∧ (Ex.pi ρ).E (fun y => cp (e2 y)) ≤ 10 := by
  obtain ⟨L, hL⟩ : ∃ L : ℝ≥0, L = exp 42 := ⟨⟨_, exp_nonneg _⟩, rfl⟩
  suffices (Ex.pi ρ).E (fun y => pp (e1 fun i => min (y i) L)) ≤ 0.1 + 3 * (m / (D + 2)) ∧
      (Ex.pi ρ).E (fun y => pp (e2 fun i => min (y i) L)) ≤ 0.1 + 9.3 * (m / (D + 2)) by
    --> this : ((Ex.pi ρ).E fun y => pp (e1 fun i => min (y i) L)) ≤ 0.1 + 3 * (↑m / (↑D + 2)) ∧ ((Ex.pi ρ).E fun y => pp (e2 fun i => min (y i) L)) ≤ 0.1 + 9.3 * (↑m / (↑D + 2))
    have k (F : _ → ℝ) (y : Fin m → _) : cp (F y) ≤ pp (F fun i => min (y i) L) + pp (e1 fun i => min (y i) L) / 10 := by
      by_cases! c : ∀ i, y i ≤ L
      --> c : ∀ (i : Fin m), y i ≤ L
      · simp [c, cp, div_nonneg, pp_nonneg]
      --> c : ∃ i, L < y i
      obtain ⟨i, c⟩ := c
      --> i : Fin m;  c : L < y i
      grw [cp, min_le_right, ← pp_nonneg (F _), e1, ← exp_nonneg, ← single_le_sum _ (mem_univ i), min_eq_right c.le, hL,
        add_zero, pp, abs_exp, ← exp_mul, ← sum_le_exp_of_nonneg _ 21]
      --> ⊢ 2e6 ≤ 0 + (∑ i ∈ range 21, (42 * 0.41) ^ i / ↑i.factorial) / 10
      · norm_num [sum_range_succ]
      --> ⊢ 0 ≤ 42 * 0.41
      all_goals intros; positivity
    constructor <;> refine (Ex.mono _ (k _)).trans ?_ <;> rw [Ex.add _ (by fun_prop) (by fun_prop), Ex.div] <;>
      linarith [show (m : ℝ) / (D + 2) ≤ 1 from div_le_one_of_le₀ (mod_cast hm) (by positivity)]
  induction m with
  | zero =>
    --> ρ : Fin 0 → Ex ℝ≥0;  h : ∀ (i : Fin 0), Tm D (ρ i);  hm : 0 ≤ D + 2
    --> ⊢ … ≤ 0.1 + 3 * (↑0 / (↑D + 2)) ∧ … ≤ 0.1 + 9.3 * (↑0 / (↑D + 2))
    have : pp (exp (-100)) ≤ 0.1 := by grw [pp, abs_exp, ← exp_mul, neg_mul, exp_neg, ← add_one_le_exp]; /-> ⊢ (100 * 0.41 + 1)⁻¹ ≤ 0.1 -/ norm_num
    simp [Ex.pi, Ex.pure, e2_eq, e1, this, sq, pp_mul]; /-> ⊢ pp (rexp (-100)) * pp (rexp (-100)) ≤ 0.1 -/ nlinarith [pp_nonneg (exp (-100))]
  | succ m ih =>
    --> ih : ∀ {ρ : Fin m → Ex ℝ≥0}, (∀ (i : Fin m), Tm D (ρ i)) → m ≤ D + 2 → ((Ex.pi ρ).E fun y => pp (e1 fun i => min (y i) L)) ≤ 0.1 + 3 * (↑m / (↑D + 2)) ∧ ((Ex.pi ρ).E fun y => pp (e2 fun i => min (y i) L)) ≤ 0.1 + 9.3 * (↑m / (↑D + 2))
    --> ρ : Fin (m + 1) → Ex ℝ≥0;  h : ∀ (i : Fin (m + 1)), Tm D (ρ i);  hm : m + 1 ≤ D + 2
    --> ⊢ … ≤ 0.1 + 3 * (↑(m + 1) / (↑D + 2)) ∧ … ≤ 0.1 + 9.3 * (↑(m + 1) / (↑D + 2))
    obtain ⟨a, b⟩ := ih (h ·.succ) (by omega)
    --> a : ((Ex.pi fun x => ρ x.succ).E fun y => pp (e1 fun i => min (y i) L)) ≤ 0.1 + 3 * (↑m / (↑D + 2))
    --> b : ((Ex.pi fun x => ρ x.succ).E fun y => pp (e2 fun i => min (y i) L)) ≤ 0.1 + 9.3 * (↑m / (↑D + 2))
    constructor <;> simp only [e1_split 0, e2_split 0] <;> refine (Ex.mono _ fun _ => pp_add ..).trans ?_ <;>
      simp (disch := fun_prop) only [Ex.pi_succ, Ex.add, pp_mul, Fin.cons_zero, Fin.zero_succAbove, Fin.cons_succ, Ex.mul,
        Ex.mul', Ex.const _ (h 0).1, Ex.const _ (pi_one (h ·.succ)), NNReal.coe_min, hL]
    --> ⊢ ((ρ 0).E fun x => pp (min (↑x) (rexp 42))) * 1 + ((Ex.pi fun i => ρ i.succ).E fun x => pp (e1 fun i => min (x i) L)) * 1 ≤ 0.1 + 3 * (↑(m + 1) / (↑D + 2))
    · linear_combination (norm := (push_cast; ring_nf; rfl)) a + (h 0).2
    --> ⊢ (((Ex.pi fun i => ρ i.succ).E fun x => pp (e2 fun i => min (x i) L)) * 1 + ((ρ 0).E fun x => pp (min (↑x) (rexp 42))) * (Ex.pi fun i => ρ i.succ).E fun x => pp (e1 fun i => min (x i) L)) ≤ 0.1 + 9.3 * (↑(m + 1) / (↑D + 2))
    grw [b, a.trans (c := 3.1) ?_, (h 0).2]
    --> ⊢ (0.1 + 9.3 * (↑m / (↑D + 2))) * 1 + 3 / (↑D + 2) * 3.1 ≤ 0.1 + 9.3 * (↑(m + 1) / (↑D + 2))
    · exact le_of_eq (by push_cast; /-> ⊢ (0.1 + 9.3 * (↑m / (↑D + 2))) * 1 + 3 / (↑D + 2) * 3.1 = 0.1 + 9.3 * ((↑m + 1) / (↑D + 2)) -/ ring)
    --> ⊢ 0 ≤ (ρ 0).E fun x => pp (min (↑x) (rexp 42))
    exacts [Ex.nonneg _ fun _ => pp_nonneg _, by rify at hm; field_simp; /-> hm : ↑m + 1 ≤ ↑D + 2  ⊢ 0.1 * (↑D + 2) + 3 * ↑m ≤ (↑D + 2) * 3.1 -/ linarith only [hm]]

theorem mom_neg (hm : 10 ^ 6 ≤ D ∧ D ≤ m ∧ m ≤ D + 2) :
    (Ex.pi ρ).E (fun y => pp (e1 y)⁻¹) ≤ 30 ∧ (Ex.pi ρ).E (fun y => pp (e1 y / e2 y)) ≤ 300 := by
  have r (k y) : 0.1 ≤ 1 - 0.9 * ramp k y := by linarith [show ramp k y ≤ 1 by simp [ramp]]
  have r0 (k) (y : Fin m → ℝ≥0) : 0 ≤ ∏ i, (1 - 0.9 * ramp k (y i)) := prod_nonneg fun _ _ => (r ..).trans' (by norm_num)
  have r1 (k : ℕ) (y) (h : 2 * exp k * y ≤ 1) : 1 - 0.9 * ramp k y = 1 := by simp [ramp, h]
  have A (k) (hk : k < 100) : (Ex.pi ρ).E (fun y => ∏ i, (1 - 0.9 * ramp k (y i))) ≤ 1.26 * 0.632 ^ k := by
    rw [Ex.pi_prod ρ fun _ y => 1 - 0.9 * ramp k y]
    --> ⊢ (∏ i, (ρ i).E fun y => 1 - 0.9 * ramp k ↑y) ≤ 1.26 * 0.632 ^ k
    refine (prod_le_prod (g := fun _ => exp (-0.9 * ((0.51 * k - 0.25) / (D + 2))))
      (fun _ _ => Ex.nonneg _ fun _ => (r ..).trans' (by norm_num)) fun i _ => ?_).trans
        (le_trans (b := exp 0.226 * (exp 0.459)⁻¹ ^ k) ?_ ?_)
    --> i : Fin m;  x✝ : i ∈ univ
    --> ⊢ ((ρ i).E fun x => 1 - 0.9 * ramp k ↑x) ≤ rexp (-0.9 * ((0.51 * ↑k - 0.25) / (↑D + 2)))
    · rw [Ex.sub _ (by fun_prop) (by fun_prop), Ex.mul, (h i).1]
      --> ⊢ (1 - 0.9 * (ρ i).E fun x => ramp k ↑x) ≤ rexp (-0.9 * ((0.51 * ↑k - 0.25) / (↑D + 2)))
      exact le_trans (by linear_combination 0.9 * (h i).3 k hk) (add_one_le_exp _)
    --> ⊢ ∏ i, rexp (-0.9 * ((0.51 * ↑k - 0.25) / (↑D + 2))) ≤ rexp 0.226 * (rexp 0.459)⁻¹ ^ k
    · simp only [Fin.prod_const, ← exp_neg, ← exp_nat_mul, ← exp_add, exp_le_exp]
      --> ⊢ ↑m * (-0.9 * ((0.51 * ↑k - 0.25) / (↑D + 2))) ≤ 0.226 + ↑k * -0.459
      rify at hm hk; field_simp; /-> hm : 10 ^ 6 ≤ ↑D ∧ ↑D ≤ ↑m ∧ ↑m ≤ ↑D + 2;  hk : ↑k < 100  ⊢ -(↑m * 0.9 * (0.51 * ↑k - 0.25)) ≤ (↑D + 2) * (0.226 + -(↑k * 0.459)) -/ nlinarith only [hm, hk, k.cast_nonneg (α := ℝ)]
    --> ⊢ rexp 0.226 * (rexp 0.459)⁻¹ ^ k ≤ 1.26 * 0.632 ^ k
    gcongr
    --> ⊢ rexp 0.226 ≤ 1.26
    · grw [exp_bound' (n := 3)] <;> norm_num [sum_range_succ]
    --> ⊢ (rexp 0.459)⁻¹ ≤ 0.632
    · grw [← sum_le_exp_of_nonneg _ 6] <;> norm_num [sum_range_succ]
  have d (y : Fin m → ℝ≥0) : exp (-100) ≤ e1 y := le_add_of_nonneg_left (by positivity)
  have e (y : Fin m → ℝ≥0) (c) (h : ∀ i, c ≤ ∑ j ∈ univ.erase i, (y j : ℝ)) :
      c * ∑ i, (y i : ℝ) + 2 * exp (-100) * e1 y ≤ 2 * e2 y := by
    grw [mul_sum, sum_le_sum fun i _ => mul_le_mul_of_nonneg_right (h i) (y i).coe_nonneg]
    --> ⊢ ∑ i, (∑ j ∈ univ.erase i, ↑(y j)) * ↑(y i) + 2 * rexp (-100) * e1 y ≤ 2 * e2 y
    simp [e2_eq, e1, sub_mul, ← mul_sum, sq]; /-> ⊢ (∑ j, ↑(y j)) * ∑ j, ↑(y j) - ∑ x, ↑(y x) * ↑(y x) + 2 * rexp (-100) * (∑ j, ↑(y j) + rexp (-100)) ≤ 2 * (((∑ j, ↑(y j) + rexp (-100)) * (∑ j, ↑(y j) + rexp (-100)) - ∑ x, ↑(y x) * ↑(y x) + rexp (-100) * rexp (-100)) / 2) -/ linarith
  constructor
  --> ⊢ ((Ex.pi ρ).E fun y => pp (e1 y)⁻¹) ≤ 30
  · refine (moment (pi_one h) (X := fun y => (e1 y)⁻¹) 1.26 A (fun y => ⟨by positivity [e1_pos y], by grw [← d]; simp [exp_neg]⟩) r0
      (fun k y l => (prod_eq_one fun i _ => r1 _ _ ?_).ge) (.inv₀ (by fun_prop) (e1_pos · |>.ne')) (by fun_prop)).trans (by norm_num)
    --> k : ℕ;  y : Fin m → ℝ≥0;  l : 4 * rexp ↑k < (e1 y)⁻¹;  i : Fin m;  x✝ : i ∈ univ
    --> ⊢ 2 * rexp ↑k * ↑(y i) ≤ 1
    have := e1_pos y
    --> this : 0 < e1 y
    grw [show y i ≤ e1 y from le_add_of_le_of_nonneg (single_le_sum (fun i _ => (y i).2) (mem_univ i)) (exp_nonneg _)]
    --> ⊢ 2 * rexp ↑k * e1 y ≤ 1
    field_simp at l; /-> l : 4 * rexp ↑k * e1 y < 1 -/ linarith
  --> ⊢ ((Ex.pi ρ).E fun y => pp (e1 y / e2 y)) ≤ 300
  refine (moment (pi_one h) 12.6 (fun k hk => (Ex.mul _ 10 _).trans_le (by push_cast; /-> k : ℕ;  hk : k < 100  ⊢ (10 * (Ex.pi ρ).E fun y => ∏ i, (1 - 0.9 * ramp k ↑(y i))) ≤ 12.6 * 0.632 ^ k -/ linear_combination 10 * A k hk))
    (fun y => ?_) (fun k y => mul_nonneg (by simp) (r0 k y)) (fun k y l => ?_)
    (.div₀ (by fun_prop) (by fun_prop) (e2_pos · |>.ne')) (by fun_prop)).trans (by norm_num)
  --> y : Fin m → ℝ≥0  ⊢ 0 ≤ e1 y / e2 y ∧ e1 y / e2 y ≤ rexp 100
  all_goals have p1 := e1_pos y; have p2 := e2_pos y; have e0 := e y 0 fun _ => by positivity
  --> p1 : 0 < e1 y;  p2 : 0 < e2 y;  e0 : 0 * ∑ i, ↑(y i) + 2 * rexp (-100) * e1 y ≤ 2 * e2 y
  · rw [exp_neg] at e0; field_simp at e0 ⊢; /-> e0 : (0 * ∑ i, ↑(y i)) * rexp 100 + 2 * e1 y ≤ 2 * rexp 100 * e2 y  ⊢ 0 * e2 y ≤ e1 y ∧ e1 y ≤ rexp 100 * e2 y -/ constructor <;> linarith
  --> k : ℕ;  l : 4 * rexp ↑k < e1 y / e2 y;  p1 : 0 < e1 y;  p2 : 0 < e2 y
  --> e0 : 0 * ∑ i, ↑(y i) + 2 * rexp (-100) * e1 y ≤ 2 * e2 y  ⊢ 1 ≤ 10 * ∏ i, (1 - 0.9 * ramp k ↑(y i))
  obtain ⟨i, hi⟩ : ∃ i, ∑ j ∈ univ.erase i, (y j : ℝ) < 1 / (2 * exp k) := by
    have : 2 * e2 y < 1 / (2 * exp k) * e1 y := by field_simp at l ⊢; /-> l : 4 * rexp ↑k * e2 y < e1 y  ⊢ rexp ↑k * e2 y * 2 ^ 2 < e1 y -/ linarith
    by_contra! c
    --> c : ∀ (i : Fin m), 1 / (2 * rexp ↑k) ≤ ∑ j ∈ univ.erase i, ↑(y j)  ⊢ False
    have s := (c ⟨0, by omega⟩).trans (sum_le_univ_sum_of_nonneg fun i => (y i).coe_nonneg)
    --> s : 1 / (2 * rexp ↑k) ≤ ∑ x, ↑(y x)
    have := e y _ c
    --> this : 1 / (2 * rexp ↑k) * ∑ i, ↑(y i) + 2 * rexp (-100) * e1 y ≤ 2 * e2 y
    unfold e1 at *; nlinarith [exp_pos (-100)]
  rw [Fintype.prod_eq_single i fun j hj => r1 _ _ ((le_div_iff₀' (by positivity)).1
    ((single_le_sum (fun i _ => (y i).coe_nonneg) (by simpa)).trans hi.le))]
  --> ⊢ 1 ≤ 10 * (1 - 0.9 * ramp k ↑(y i))
  linear_combination 10 * r k (y i)

end

def cav : ℝ≥0 := ‖e1 y / (e2 y + Y)‖₊

theorem coe_cav : cav Y y = e1 y / (e2 y + Y) := abs_of_pos (a := e1 y / _) (by positivity [e1_pos y, e2_pos y])

theorem cav_mem : (cav Y y : ℝ) ∈ Set.Ioc 0 (exp 100) := by
  have := e2_pos y
  --> this : 0 < e2 y
  have := e1_pos y
  --> this : 0 < e1 y
  refine coe_cav Y y ▸ ⟨by positivity [e1_pos y], ?_⟩
  --> ⊢ e1 y / (e2 y + ↑Y) ≤ rexp 100
  suffices exp (-100) * e1 y ≤ e2 y by grw [← Y.coe_nonneg]; rw [exp_neg] at this; field_simp at this ⊢; /-> this : e1 y ≤ rexp 100 * e2 y  ⊢ e1 y ≤ rexp 100 * (e2 y + 0) -/ linarith
  rw [e2_eq, e1]
  --> ⊢ rexp (-100) * (∑ i, ↑(y i) + rexp (-100)) ≤ ((∑ i, ↑(y i) + rexp (-100)) ^ 2 - ∑ i, ↑(y i) ^ 2 + rexp (-100) ^ 2) / 2
  linear_combination sum_sq_le_sq_sum_of_nonneg (s := univ) (fun i _ => (y i).coe_nonneg) / 2

theorem pw_cav : 0 < pw (cav Y y) s * (e2 y + Y) := by unfold pw; /-> ⊢ 0 < (if s = true then ↑(cav Y y) else 1) * (e2 y + ↑Y) -/ positivity [(cav_mem Y y).1, e2_pos y]

/-- The chance of the other bits, given the bit `s` of the output. -/
def om : ℝ := pw z.1 z.2 * degW (exp (-100)) 1 z.2 (s.toNat + ∑ i, (x i).2.toNat) * (∏ i, pw (x i).1 (x i).2) /
  (pw (cav z.1 fun i => (x i).1) s * (e2 (fun i => (x i).1) + z.1))

def wg : ℝ := pr (t.1 * cav z.1 fun i => (x i).1) t.2 * om z t.2 x

def kap : ℝ := delta z.2 t.2 * pr (z.1 * t.1) z.2

@[fun_prop] theorem continuous_cav : Continuous fun p : _ × _ => @cav m p.1 p.2 :=
  .nnnorm (.div₀ (by fun_prop) (by fun_prop) fun p => by positivity [e2_pos p.2])

@[fun_prop] theorem continuous_pw : Continuous fun p : _ × _ => pw p.1 p.2 :=
  continuous_prod_of_discrete_right.2 fun b => continuous_id.if_const b continuous_const

@[fun_prop] theorem continuous_degW (δ Y) : Continuous fun p : _ × _ => degW δ Y p.1 p.2 := continuous_of_discreteTopology

@[fun_prop] theorem continuous_delta : Continuous fun p : Bool × _ => delta p.1 p.2 := continuous_of_discreteTopology

@[fun_prop] theorem continuous_om : Continuous fun p : _ × _ × _ => @om m p.1 p.2.1 p.2.2 :=
  .div₀ (by fun_prop) (by fun_prop) fun _ => (pw_cav ..).ne'

@[fun_prop] theorem continuous_wg : Continuous fun p : _ × _ × _ => @wg m p.1 p.2.1 p.2.2 := by
  unfold wg pr; /-> ⊢ Continuous fun p => pw (↑p.2.1.1 * ↑(cav p.1.1 fun i => (p.2.2 i).1)) p.2.1.2 / (1 + ↑p.2.1.1 * ↑(cav p.1.1 fun i => (p.2.2 i).1)) * om p.1 p.2.1.2 p.2.2 -/ fun_prop (disch := intros; /-> x✝ : T × T × (Fin m → T)  ⊢ 1 + ↑x✝.2.1.1 * ↑(cav x✝.1.1 fun i => (x✝.2.2 i).1) ≠ 0 -/ positivity)

@[fun_prop] theorem continuous_kap : Continuous fun p : _ × _ => kap p.1 p.2 := by
  unfold kap pr; /-> ⊢ Continuous fun p => delta p.1.2 p.2.2 * (pw (↑p.1.1 * ↑p.2.1) p.1.2 / (1 + ↑p.1.1 * ↑p.2.1)) -/ fun_prop (disch := intros; /-> x✝ : T × T  ⊢ 1 + ↑x✝.1.1 * ↑x✝.2.1 ≠ 0 -/ positivity)

theorem om_nonneg : 0 ≤ om z s x := div_nonneg (by unfold pw degW; positivity) (pw_cav ..).le

theorem wg_nonneg : 0 ≤ wg z t x := mul_nonneg (pr_nonneg (by positivity) _) (om_nonneg ..)

theorem delta_nonneg (a b : Bool) : 0 ≤ delta a b := (Dst.pure b).2 a

theorem kap_nonneg : 0 ≤ kap z t := mul_nonneg (delta_nonneg ..) (pr_nonneg (by positivity) _)

theorem degW_eq (δ Y s k) : pw Y s * degW δ 1 s k = degW δ Y s k := by cases s <;> simp [pw, degW]

theorem wg_eq : wg z t x = degW (exp (-100)) z.1 z.2 (t.2.toNat + ∑ i, (x i).2.toNat) * pw t.1 t.2 *
    (∏ i, pw (x i).1 (x i).2) / (e2 (fun i => (x i).1) + z.1 + t.1 * e1 fun i => (x i).1) := by
  have := e1_pos fun i => (x i).1
  --> this : 0 < e1 fun i => (x i).1
  have := e2_pos fun i => (x i).1
  --> this : 0 < e2 fun i => (x i).1
  simp only [wg, om, degW_eq, coe_cav, pr, pw.eq_1 _ t.2]
  split_ifs <;> field

theorem wg_insert (j) (t' : T) : wg z t (Fin.insertNth j t' x) = wg z t' (Fin.cons t x) := by
  simp only [wg_eq z t, e1_split j, e2_split j, j.sum_univ_succAbove, j.prod_univ_succAbove]
  simp [wg_eq, e1_split 0, e2_split 0, Fin.sum_univ_succ, Fin.prod_univ_succ, add_left_comm t.2.toNat]
  ring

theorem wg_cons : wg z t (Fin.cons (0, false) x) = wg z t x := by
  simp [wg_eq, e1_split 0, e2_split 0, Fin.sum_univ_succ, Fin.prod_univ_succ, pw.eq_1 0]

theorem sum_om : ∑ b : _ → Bool, om z s (fun i => (y i, b i)) = cond s ((!z.2).toNat : ℝ) (pr (z.1 / e2 y) z.2) := by
  have := e1_pos y
  --> this : 0 < e1 y
  have := e2_pos y
  --> this : 0 < e2 y
  simp only [om, degW_eq, ← cw.eq_1, ← Finset.sum_div, sum_cw, ← e1.eq_1, ← e2.eq_1, coe_cav]
  --> ⊢ (bif z.2 then bif s then 0 else ↑z.1 else bif s then e1 y else e2 y) / (pw ((e1 fun i => y i) / ((e2 fun i => y i) + ↑z.1)) s * ((e2 fun i => y i) + ↑z.1)) = …
  cases s <;> cases z.2 <;> simp [pr, pw, field]

variable {α β : Type} [TopologicalSpace α] [TopologicalSpace β] (V : Ex (T × α)) (U : Fin m → Ex (T × α))

def fl : Ex α := V.comb (kap t ·.1) (·.2) fun _ => kap_nonneg ..

def gib : Ex (Fin m → α) := (Ex.pi U).comb (fun x => wg z t fun i => (x i).1) (fun x i => (x i).2) fun _ => wg_nonneg ..

theorem fl_E (h) : (fl t V).E h = V.E fun x => kap t x.1 * h x.2 := rfl

theorem gib_E (H) : (gib z t U).E H = (Ex.pi U).E fun x => wg z t (fun i => (x i).1) * H fun i => (x i).2 := rfl

def Marg (ρ : Ex ℝ≥0) : Prop := ∀ f, Continuous f → V.E (fun x => f x.1) = ∑ s, ρ.E fun y => f (y, s)

def Tamed (D : ℕ) : Prop := ∃ ρ, Tm D ρ ∧ Marg V ρ

/-- The output and the letters of the inputs, given the output's bit. -/
def em : Ex (T × (Fin m → α)) := (Ex.pi U).comb (fun x => om z s (Fin.cons t fun i => (x i).1))
  (fun x => ((cav z.1 fun i => (Fin.cons (α := fun _ => T) t (fun i => (x i).1) i).1, s), fun i => (x i).2))
  fun _ => om_nonneg ..

theorem pi_marg {ρ : Fin m → _} (h : ∀ i, Marg (U i) (ρ i)) (F) (hF : autoParam (Continuous F ) _root_.StarAlgHom.map_cfc._auto_3) :
    (Ex.pi U).E (fun x => F fun i => (x i).1) = (Ex.pi ρ).E fun y => ∑ b : _ → Bool, F fun i => (y i, b i) :=
  (Ex.pi_sum Prod.fst (fun s y => (y, s)) F h).trans (Ex.sum _ (by fun_prop)).symm

def bd (a c : ℝ) (γ : ℝ) : ℝ := a + c * (pp γ / 300 + cp γ⁻¹ / 40)

def er (a c : ℝ) : ℝ := a + c * (1.1 + 0.775 * cp z.1)

theorem em_le (hU : ∀ i, Tamed (U i) D) (hm : 10 ^ 6 ≤ D ∧ D ≤ m ∧ m ≤ D + 2) (a c) (ha : 0 ≤ a) (hc : 0 ≤ c) {f}
    (H : ∀ γ : ℝ≥0, ↑γ ∈ Set.Ioc 0 (exp 100) → ∀ l, f ((γ, s), l) ≤ bd a c γ)
    (hf : autoParam (Continuous f ) _root_.StarAlgHom.map_cfc._auto_3) : (em z t s U).E f ≤ er z a c := by
  choose ρ h hU using hU
  --> ρ : Fin m → Ex ℝ≥0;  h : ∀ (i : Fin m), Tm D (ρ i);  hU : ∀ (i : Fin m), Marg (U i) (ρ i)
  have c1 : Continuous fun y => (@e1 m y)⁻¹ := .inv₀ (by fun_prop) (e1_pos · |>.ne')
  have c2 : Continuous fun y => @e1 m y / e2 y := .div₀ (by fun_prop) (by fun_prop) (e2_pos · |>.ne')
  obtain ⟨⟨u, c1⟩, hu⟩ : ∃ u : C(_, ℝ), ∀ y, (e1 y)⁻¹ = u y := ⟨⟨_, c1⟩, fun _ => rfl⟩
  --> u : (Fin m → ℝ≥0) → ℝ;  c1 : Continuous u
  --> hu : ∀ (y : Fin m → ℝ≥0), (e1 y)⁻¹ = { toFun := u, continuous_toFun := c1 } y
  obtain ⟨⟨v, c2⟩, hv⟩ : ∃ u : C(_, ℝ), ∀ y, e1 y / e2 y = u y := ⟨⟨_, c2⟩, fun _ => rfl⟩
  --> v : (Fin m → ℝ≥0) → ℝ;  c2 : Continuous v
  --> hv : ∀ (y : Fin m → ℝ≥0), e1 y / e2 y = { toFun := v, continuous_toFun := c2 } y
  dsimp at hu hv
  --> hu : ∀ (y : Fin m → ℝ≥0), (e1 y)⁻¹ = u y;  hv : ∀ (y : Fin m → ℝ≥0), e1 y / e2 y = v y
  let G (y) := a + c * (pp (v y) / 300 + (cp (e1 y) + cp z.1 * (1 + pp (u y))) / 40)
  refine le_trans (Ex.mono (.pi U) fun x => mul_le_mul_of_nonneg_left ((H _ (cav_mem ..) _).trans ?_) (om_nonneg ..))
    ((pi_marg U hU fun x => om z s (Fin.cons t x) * G fun i => (x i).1).trans_le ((Ex.mono (g := G) _ fun y => ?_).trans ?_))
  --> x : Fin m → T × α
  --> ⊢ bd a c ↑(cav z.1 fun i => (Fin.cons t (fun i => (x i).1) i).1) ≤ G fun i => ((fun i => (x i).1) i).1
  · simp only [G, bd, ← hu, ← hv, coe_cav, e1_split 0, e2_split 0, Fin.cons_zero, Fin.zero_succAbove, Fin.cons_succ]
    --> ⊢ a + c * (pp ((↑t.1 + e1 fun i => (x i).1.1) / (((e2 fun i => (x i).1.1) + ↑t.1 * e1 fun i => (x i).1.1) + ↑z.1)) / 300 + cp ((↑t.1 + e1 fun i => (x i).1.1) / (((e2 fun i => (x i).1.1) + ↑t.1 * e1 fun i => (x i).1.1) + ↑z.1))⁻¹ / 40) ≤ a + c * (pp ((e1 fun i => (x i).1.1) / e2 fun i => (x i).1.1) / 300 + (cp (e1 fun i => (x i).1.1) + cp ↑z.1 * (1 + pp (e1 fun i => (x i).1.1)⁻¹)) / 40)
    generalize (fun i => (x i).1.1) = y
    --> y : Fin m → ℝ≥0
    --> ⊢ a + c * (pp ((↑t.1 + e1 y) / (e2 y + ↑t.1 * e1 y + ↑z.1)) / 300 + cp ((↑t.1 + e1 y) / (e2 y + ↑t.1 * e1 y + ↑z.1))⁻¹ / 40) ≤ a + c * (pp (e1 y / e2 y) / 300 + (cp (e1 y) + cp ↑z.1 * (1 + pp (e1 y)⁻¹)) / 40)
    have p1 := e1_pos y
    --> p1 : 0 < e1 y
    have p2 := e2_pos y
    --> p2 : 0 < e2 y
    have : e2 y ≤ e1 y ^ 2 := by
      grw [e2_eq, sub_le_self _ (by positivity), show exp (-100) ≤ e1 y from le_add_of_nonneg_left (by positivity)]; /-> ⊢ (e1 y ^ 2 + e1 y ^ 2) / 2 ≤ e1 y ^ 2 -/ simp
    gcongr _ + _ * (pp ?_ / _ + ?_ / _)
    on_goal 2 => refine cp_le (by positivity) ?_
    --> ⊢ (↑t.1 + e1 y) / (e2 y + ↑t.1 * e1 y + ↑z.1) ≤ e1 y / e2 y
    all_goals field_simp; nlinarith only [this, p1, t.1.coe_nonneg, z.1.coe_nonneg]
  --> y : Fin m → ℝ≥0
  --> ⊢ (∑ b, om z s (Fin.cons t fun i => (y i, b i)) * G fun i => ((fun i => (y i, b i)) i).1) ≤ G y
  · dsimp only
    --> ⊢ (∑ b, om z s (Fin.cons t fun i => (y i, b i)) * G fun i => y i) ≤ G y
    rw [← sum_mul]
    --> ⊢ ((∑ i, om z s (Fin.cons t fun i_1 => (y i_1, i i_1))) * G fun i => y i) ≤ G y
    refine mul_le_of_le_one_left (by unfold G cp pp; positivity) (le_trans ?_ ((sum_om z s (Fin.cons t.1 y)).trans_le ?_))
    --> ⊢ ∑ i, om z s (Fin.cons t fun i_1 => (y i_1, i i_1)) ≤ ∑ b, om z s fun i => (Fin.cons t.1 y i, b i)
    · rw [← (Fin.consEquiv fun _ => Bool).sum_comp, Fintype.sum_prod_type]
      --> ⊢ … ≤ ∑ x, ∑ y_1, om z s fun i => (Fin.cons t.1 y i, (Fin.consEquiv fun x => Bool) (x, y_1) i)
      refine le_of_eq_of_le ?_ (single_le_sum (fun _ _ => sum_nonneg fun _ _ => om_nonneg ..) (mem_univ t.2))
      --> ⊢ … = ∑ i, om z s fun i_1 => (Fin.cons t.1 y i_1, (Fin.consEquiv fun x => Bool) (t.2, i) i_1)
      congr! 3; rename_i i; /-> x✝ : Fin m → Bool;  a✝ : x✝ ∈ univ;  i : Fin (m + 1)  ⊢ Fin.cons t (fun i => (y i, x✝ i)) i = (Fin.cons t.1 y i, (Fin.consEquiv fun x => Bool) (t.2, x✝) i) -/ cases i using Fin.cases <;> rfl
    --> ⊢ (bif s then ↑(!z.2).toNat else pr (↑z.1 / e2 (Fin.cons t.1 y)) z.2) ≤ 1
    cases s
    --> H : ∀ (γ : ℝ≥0), ↑γ ∈ Set.Ioc 0 (rexp 100) → ∀ (l : Fin m → α), f ((γ, false), l) ≤ bd a c ↑γ
    --> ⊢ (bif false then ↑(!z.2).toNat else pr (↑z.1 / e2 (Fin.cons t.1 y)) z.2) ≤ 1
    exacts [pr_le_one (by positivity [e2_pos (Fin.cons t.1 y)]) _, Nat.cast_le_one.2 (Bool.toNat_le _)]
  --> ⊢ (Ex.pi ρ).E G ≤ er z a c
  simp (disch := fun_prop) only [G, Ex.add, Ex.mul, Ex.div, Ex.const _ (pi_one h)]
  --> ⊢ a * 1 + c * (((Ex.pi ρ).E fun x => pp (v x)) / 300 + (((Ex.pi ρ).E fun x => cp (e1 x)) + cp ↑z.1 * (1 * 1 + (Ex.pi ρ).E fun x => pp (u x))) / 40) ≤ er z a c
  simp only [← hu, ← hv]
  --> ⊢ a * 1 + c * (((Ex.pi ρ).E fun x => pp (e1 x / e2 x)) / 300 + (((Ex.pi ρ).E fun x => cp (e1 x)) + cp ↑z.1 * (1 * 1 + (Ex.pi ρ).E fun x => pp (e1 x)⁻¹)) / 40) ≤ er z a c
  have : 0 ≤ cp z.1 := by unfold cp pp; /-> ⊢ 0 ≤ min (|↑z.1| ^ 0.41) 2e6 -/ positivity
  grw [(mom_neg h hm).1, (mom_neg h hm).2, (mom_pos h hm.2.2).1, er]
  --> ⊢ a * 1 + c * (300 / 300 + (3.5 + cp ↑z.1 * (1 * 1 + 30)) / 40) ≤ a + c * (1.1 + 0.775 * cp ↑z.1)
  linear_combination hc / 80

variable [DiscreteTopology α]

theorem wg_sum (c : ℝ) : wg z t x * c = ∑ s, om z s x * (kap (cav z.1 fun i => (x i).1, s) t * c) := by
  rw [Fintype.sum_eq_single t.2 fun s h => by simp [kap, delta, h]]
  --> ⊢ wg z t x * c = om z t.2 x * (kap (cav z.1 fun i => (x i).1, t.2) t * c)
  simp [wg, kap, delta]; /-> ⊢ pr (↑t.1 * ↑(cav z.1 fun i => (x i).1)) t.2 * om z t.2 x * c = om z t.2 x * (pr (↑(cav z.1 fun i => (x i).1) * ↑t.1) t.2 * c) -/ ring_nf

theorem kap_comm : kap z t = kap t z := by unfold kap delta; /-> ⊢ (if z.2 = t.2 then 1 else 0) * pr (↑z.1 * ↑t.1) z.2 = (if t.2 = z.2 then 1 else 0) * pr (↑t.1 * ↑z.1) t.2 -/ grind

theorem gib_em (H) : (gib z t U).E H = ∑ s, (em z (0, false) s U).E fun x => kap t x.1 * H x.2 := by
  simp only [gib_E, ← wg_cons (m := m), wg_sum, kap_comm t]
  --> ⊢ ((Ex.pi U).E fun x => ∑ s, om z s (Fin.cons (0, false) fun i => (x i).1) * (kap (cav z.1 fun i => (Fin.cons (0, false) (fun i => (x i).1) i).1, s) t * H fun i => (x i).2)) = ∑ x, (em z (0, false) x U).E fun x => kap x.1 t * H x.2
  exact Ex.sum _ (by fun_prop)

theorem gib_split (U : _ → Ex (T × α)) (j : Fin (m + 1)) (H) : (gib z t U).E H =
    ∑ s, (em z t s (j.removeNth U)).E fun x => (U j).E fun a => kap x.1 a.1 * H (j.insertNth a.2 x.2) := by
  have e {γ} (f : T × α → γ) (a x) : (fun i => f (j.insertNth (α := fun _ => _) a x i)) = j.insertNth (f a) fun i => f (x i) :=
    Fin.eq_insertNth_iff.2 ⟨by simp, funext (by simp [Fin.removeNth])⟩
  rw [gib_E, Ex.pi_insert _ j (by fun_prop), Ex.comm _ _]
  --> ⊢ ((Ex.pi (j.removeNth U)).E fun y => (U j).E fun x => (wg z t fun i => (j.insertNth x y i).1) * H fun i => (j.insertNth x y i).2) = …
  simp only [e Prod.fst, e Prod.snd]
  --> ⊢ ((Ex.pi (j.removeNth U)).E fun y => (U j).E fun x => wg z t (j.insertNth x.1 fun i => (y i).1) * H (j.insertNth x.2 fun i => (y i).2)) = …
  rw [Ex.congr _ fun x => Ex.congr _ fun a => (congrArg (· * _) (wg_insert ..)).trans (wg_sum ..)]
  --> e : ∀ {γ : Type} (f : T × α → γ) (a : T × α) (x : Fin m → T × α), …
  --> ⊢ ((Ex.pi (j.removeNth U)).E fun x => (U j).E fun a => ∑ s, om z s (Fin.cons t fun i => (x i).1) * (kap (cav z.1 fun i => (Fin.cons t (fun i => (x i).1) i).1, s) a.1 * H (j.insertNth a.2 fun i => (x i).2))) = …
  simp (disch := fun_prop) only [Ex.sum, Ex.mul]
  --> ⊢ (∑ i, (Ex.pi (j.removeNth U)).E fun x => om z i (Fin.cons t fun i => (x i).1) * (U j).E fun x_1 => kap (…, i) x_1.1 * H (j.insertNth x_1.2 fun i => (x i).2)) = …
  rfl

theorem slack_eq (a c) {γ} (h : 0 ≤ γ) : bd a c γ = a + c * (slack γ - 1) := by simp [bd, slack, cp, pp_eq, h, add_assoc]

theorem lindeberg {V W : Ex (T × α)} (hV : Tamed V D) (hW : Tamed W D) (hm : 10 ^ 6 ≤ D ∧ D ≤ m ∧ m ≤ D + 1) (a c H) (ha : 0 ≤ a) (hc : 0 ≤ c)
    (h : ∀ (j : Fin (m + 1)) l (t : T), ↑t.1 ∈ Set.Ioc 0 (exp 100) →
      (D + 2) * ((fl t V).E (fun a => H (j.insertNth a l)) - (fl t W).E fun a => H (j.insertNth a l)) ≤ bd a c t.1) :
    (gib z t fun _ => V).E H ≤ (gib z t fun _ => W).E H + 2 * er z a c := by
  have (S : Finset (Fin (m + 1))) : (gib z t fun _ => V).E H ≤
      (gib z t (S.piecewise (fun _ => W) fun _ => V)).E H + #S / (D + 2) * (2 * er z a c) := by
    induction S using Finset.induction with
    --> ⊢ (gib z t fun x => V).E H ≤ (gib z t (∅.piecewise (fun x => W) fun x => V)).E H + ↑(#∅) / (↑D + 2) * (2 * er z a c)
    | empty => simp
    | insert j S hj ih =>
      --> j : Fin (m + 1);  hj : j ∉ S
      --> ih : (gib z t fun x => V).E H ≤ (gib z t (S.piecewise (fun x => W) fun x => V)).E H + ↑(#S) / (↑D + 2) * (2 * er z a c)
      --> ⊢ (gib z t fun x => V).E H ≤ (gib z t ((insert j S).piecewise (fun x => W) fun x => V)).E H + ↑(#(insert j S)) / (↑D + 2) * (2 * er z a c)
      have this (s) := em_le (D := D) z t s (j.removeNth (S.piecewise (fun _ => W) fun _ => V))
        (fun _ => by unfold Fin.removeNth piecewise; split <;> assumption) (by omega) a c ha hc
        (f := fun x => (D + 2) * ((fl x.1 V).E (fun a => H (j.insertNth a x.2)) - (fl x.1 W).E fun a => H (j.insertNth a x.2)))
        (fun γ hγ l => h j l _ hγ) (by simp only [fl_E]; /-> s : Bool  ⊢ Continuous fun x => (↑D + 2) * ((V.E fun x_1 => kap x.1 x_1.1 * H (j.insertNth x_1.2 x.2)) - W.E fun x_1 => kap x.1 x_1.1 * H (j.insertNth x_1.2 x.2)) -/ fun_prop)
      --> this : ∀ (s : Bool), ((em z t s (j.removeNth (S.piecewise (fun x => W) fun x => V))).E fun x => (↑D + 2) * (((fl x.1 V).E fun a => H (j.insertNth a x.2)) - (fl x.1 W).E fun a => H (j.insertNth a x.2))) ≤ er z a c
      simp (disch := fun_prop) only [fl_E, Ex.sub, Ex.mul, ← le_div_iff₀' (show (0 : ℝ) < D + 2 by positivity)] at this
      --> this : ∀ (s : Bool), ((… fun x => V.E fun x_1 => kap x.1 x_1.1 * H (j.insertNth x_1.2 x.2)) - (em z t s (j.removeNth (S.piecewise (fun x => W) fun x => V))).E fun x => W.E fun x_1 => kap x.1 x_1.1 * H (j.insertNth x_1.2 x.2)) ≤ er z a c / (↑D + 2)
      simp [gib_split _ _ _ j, hj, piecewise_insert] at ih ⊢
      linear_combination ih + this true + this false
  --> this : ∀ (S : Finset (Fin (m + 1))), (gib z t fun x => V).E H ≤ (gib z t (S.piecewise (fun x => W) fun x => V)).E H + ↑(#S) / (↑D + 2) * (2 * er z a c)
  grw [this univ, piecewise_univ, mul_le_of_le_one_left (by unfold er cp pp; /-> ⊢ 0 ≤ 2 * (a + c * (1.1 + 0.775 * min (|↑z.1| ^ 0.41) 2e6)) -/ positivity)]
  --> ⊢ ↑(#univ) / (↑D + 2) ≤ 1
  rw [div_le_one (by positivity)]; norm_cast; /-> ⊢ #univ ≤ D + 2 -/ simp [hm]

end

end GT.Lev

end

section -- Alg.Swap




/-! If the inputs of a city are within the box, so is its output. -/

namespace GT.Lev
open Finset NNReal Real Half Plant MeasureTheory

noncomputable section

variable {m D : ℕ} {α ι : Type} [TopologicalSpace α] [Fintype ι] {M : DE.Model}

theorem Ex.abs_le (V : Ex α) {f g} (h : ∀ x, |f x| ≤ g x) (hf : Continuous f) (hg : autoParam (Continuous g ) _root_.StarAlgHom.map_cfc._auto_3) : |V.E f| ≤ V.E g :=
  abs_le'.2 ⟨V.mono fun x => le_of_abs_le (h x), V.neg f ▸ V.mono fun x => (neg_le_abs _).trans (h x)⟩

@[fun_prop] theorem continuous_gib {β : Type} [TopologicalSpace β] {z : β → T} {H : β → (Fin m → α) → ℝ} (t U) (a : Continuous z)
    (b : Continuous fun p : β × _ => H p.1 p.2) : Continuous fun x => (gib (z x) t U).E (H x) :=
  (Ex.pi U).continuous (.fun_mul (by fun_prop) (b.comp₂ continuous_fst (by fun_prop)))

@[fun_prop] theorem continuous_fl {β : Type} [TopologicalSpace β] {t : β → T} {h : β → α → ℝ} (V) (a : Continuous t)
    (b : Continuous fun p : β × α => h p.1 p.2) : Continuous fun x => (fl (t x) V).E (h x) :=
  V.continuous (.fun_mul (by fun_prop) (b.comp₂ continuous_fst (by fun_prop)))

def atoms (w : ι → ℝ) (h : ∀ i, 0 ≤ w i) (g : ι → α) : Ex α :=
  .fin univ fun i => (Ex.pure (g i)).comb (fun _ => w i) id fun _ => h i

theorem atoms_E (w h) (g : ι → α) (f) : (atoms w h g).E f = ∑ i, w i * f (g i) := rfl

theorem pi_atoms (w h) (g : ι → α) (F) :
    (Ex.pi fun _ => atoms w h g).E F = ∑ x : Fin m → ι, (∏ i, w (x i)) * F fun i => g (x i) := by
  induction m with
  --> F : (Fin 0 → α) → ℝ
  | zero => rw [Fintype.sum_unique, Fin.prod_univ_zero, one_mul]; /-> ⊢ (Ex.pi fun x => atoms w h g).E F = F fun i => g (default i) -/ exact congrArg F (Subsingleton.elim ..)
  | succ m ih =>
    --> ih : ∀ (F : (Fin m → α) → ℝ), (Ex.pi fun x => atoms w h g).E F = ∑ x, (∏ i, w (x i)) * F fun i => g (x i)
    --> F : (Fin (m + 1) → α) → ℝ
    simp only [← (Fin.consEquiv fun _ => ι).sum_comp, Fintype.sum_prod_type, Ex.pi_succ, ih, atoms_E, mul_sum,
      Fin.prod_univ_succ, mul_assoc]
    --> ⊢ ∑ x, ∑ i, w x * ((∏ i_1, w (i i_1)) * F (Fin.cons (g x) fun i_1 => g (i i_1))) = ∑ x, ∑ y, w ((Fin.consEquiv fun x => ι) (x, y) 0) * ((∏ i, w ((Fin.consEquiv fun x => ι) (x, y) i.succ)) * F fun i => g ((Fin.consEquiv fun x => ι) (x, y) i))
    congr! 6; rename_i i; /-> x✝¹ : ι;  a✝¹ : x✝¹ ∈ univ;  x✝ : Fin m → ι;  a✝ : x✝ ∈ univ;  i : Fin (m + 1)  ⊢ Fin.cons (g x✝¹) (fun i => g (x✝ i)) i = g ((Fin.consEquiv fun x => ι) (x✝¹, x✝) i) -/ cases i using Fin.cases <;> rfl

def ev (φ : Multiset (ℕ × Bool) → ℝ) : Poly →ₗ[ℝ] ℝ := Finsupp.linearCombination ℝ φ ∘ₗ (AddMonoidAlgebra.coeffLinearEquiv ℝ).1

theorem ev_eq (φ) (P : Poly) : (P.coeff.sum fun x c => c * φ x) = ev φ P := rfl

theorem ev_prod (φ) (a : Fin m → _) (w : _ → ℝ) : ev φ (∏ i, .single {a i} (w i)) = (∏ i, w i) * φ (univ.1.map a) := by
  rw [AddMonoidAlgebra.prod_single, ← Multiset.bind_singleton]
  --> ⊢ (ev φ) (AddMonoidAlgebra.single (∑ i, {a i}) (∏ i, w i)) = (∏ i, w i) * φ (univ.val.bind fun x => {a x})
  exact Finsupp.sum_single_index (zero_mul _)

theorem esymm_eq (δ) (y : Fin m → ℝ) : (univ.1.map y).esymm 2 + δ * ∑ i, y i + δ ^ 2 = onY δ y := by
  simp only [onY, onW, es_bare, esymm_map_val]; /-> ⊢ ∑ t ∈ powersetCard 2 univ, t.prod y + δ * ∑ i, y i + δ ^ 2 = (DE.es 2 fun i => DE.bare (y i)) + δ * ∑ i, y i + δ ^ 2 * 1 -/ simp [DE.es, DE.bare]

theorem bit_eq (s γ y) : bit s γ y = pr (γ * y) s := by rw [bit, pow_toNat, pr]

theorem ae_μ (h : M.Valid) : ∃ c, ∀ᵐ y ∂M.μ, y ∈ Set.Icc 0 c := by
  obtain ⟨_, _, c, h⟩ := h.supp
  --> w✝ : ℝ;  left✝ : w✝ > 0;  c : ℝ;  h : ∀ᵐ (y : ℝ) ∂M.μ, y = 0 ∨ y ∈ Set.Icc w✝ c
  exact ⟨max 0 c, h.mono (by grind)⟩

def slot (h : M.Valid) : Ex ℝ≥0 :=
  have := h.prob
  (Ex.of ⟨inferInstance, _, isCompact_Icc, (ae_μ h).choose_spec⟩).map (‖·‖₊)

theorem slot_E (h : M.Valid) {f : ℝ → ℝ} {g} (e : ∀ y : ℝ≥0, f y = g y) : ∫ y, f y ∂M.μ = (slot h).E g :=
  integral_congr_ae ((ae_μ h).choose_spec.mono fun y k => by simp [← e, abs_of_nonneg k.1])

theorem le_ramp (k : ℕ) (y) : (if exp (-k) ≤ y then 1 else 0) ≤ ramp k y := by
  simp only [exp_neg, inv_le_iff_one_le_mul₀' (exp_pos _), ramp]; /-> ⊢ (if 1 ≤ rexp ↑k * y then 1 else 0) ≤ max 0 (min 1 (2 * rexp ↑k * y - 1)) -/ grind

theorem Tame.tm {Λ ρ} (h : Tame Λ) (h1 : ρ.E (fun _ => 1) = 1) (e : ∀ f, Λ f = (D + 2 : ℝ) * ρ.E (f ·))
    (l : ∀ k : ℕ, Λ (fun y => if exp (-k) ≤ y then 1 else 0) ≤ Λ (ramp k)) : Tm D ρ :=
  ⟨h1, (le_div_iff₀' (by positivity)).2 (by simpa [e, pp_eq, exp_nonneg] using h.1),
    fun k hk => (div_le_iff₀' (by positivity)).2 (e _ ▸ (h.2 k hk).trans (l k))⟩

theorem Marg.fl {V : Ex (T × α)} {ρ} (h : Marg V ρ) (t) : (fl t V).E (fun _ => 1) = ρ.E (bit t.2 t.1 ·) := by
  rw [fl_E, h (kap t · * 1) (by fun_prop)]
  --> ⊢ (∑ s, ρ.E fun y => kap t (y, s) * 1) = ρ.E fun x => bit t.2 ↑t.1 ↑x
  simp only [kap, mul_one, Ex.mul, sum_delta, bit_eq]

theorem Marg.gib {V : Ex (T × α)} {ρ} (h : Marg V ρ) (z) :
    (gib z (0, false) fun _ : Fin m => V).E (fun _ => 1) = (Ex.pi fun _ : Fin m => ρ).E fun y => pr (z.1 / e2 y) z.2 :=
  (pi_marg _ (fun _ => h) (wg z (0, false) · * 1)).trans (by simp [wg, pr.eq_1 0, pw, sum_om])

theorem Marg.le {V : Ex (T × α)} {ρ} (h : Marg V ρ) (k : Tm D ρ) (Y : (Fin m → _) → _) (s t) (c : Continuous Y) :
    (Ex.pi fun _ => V).E (fun x => wg (Y fun i => (x i).1.1, s) t fun i => (x i).1) ≤ 1 := by
  rw [pi_marg _ (fun _ => h) fun x => wg (Y fun i => (x i).1, s) t x]
  --> ⊢ ((Ex.pi fun x => ρ).E fun y => ∑ b, wg (Y fun i => ((fun i => (y i, b i)) i).1, s) t fun i => (y i, b i)) ≤ 1
  refine (Ex.mono _ fun y => ?_).trans (pi_one fun _ => k).le
  --> y : Fin m → ℝ≥0  ⊢ (∑ b, wg (Y fun i => ((fun i => (y i, b i)) i).1, s) t fun i => (y i, b i)) ≤ 1
  simp only [wg, ← mul_sum, sum_om]
  --> ⊢ (pr (↑t.1 * ↑(cav (Y fun i => y i) fun i => y i)) t.2 * bif t.2 then ↑(!s).toNat else pr (↑(Y fun i => y i) / e2 y) s) ≤ 1
  cases t.2 <;> have := e2_pos y
  --> this : 0 < e2 y  ⊢ (pr … false * bif false then ↑(!s).toNat else pr (↑(Y fun i => y i) / e2 y) s) ≤ 1
  · exact mul_le_one₀ (pr_le_one (by positivity) _) (pr_nonneg (by positivity) _) (pr_le_one (by positivity) _)
  --> this : 0 < e2 y  ⊢ (pr … true * bif true then ↑(!s).toNat else pr (↑(Y fun i => y i) / e2 y) s) ≤ 1
  exact mul_le_one₀ (pr_le_one (by positivity) _) (Nat.cast_nonneg _) (Nat.cast_le_one.2 (Bool.toNat_le _))

def mate (h : M.Valid) : Ex ℝ≥0 := (Ex.pi fun _ : Fin (M.D + 2) => slot h).map (‖e2 ·‖₊)

theorem mate_E (h : M.Valid) (f : ℝ → ℝ) : (mate h).E (f ·) = (Ex.pi fun _ : Fin (M.D + 2) => slot h).E fun y => f (e2 y) := by
  simp [mate, Ex.map, abs_of_pos (e2_pos _)]

theorem sgn_le (σ x) : sgn σ * x ≤ |x| := by cases σ <;> simp [sgn, le_abs_self, neg_le_abs]

namespace Box
variable (B : Box)

structure Ok : Prop extends B.Fits where
  valid : B.M.Valid
  δ : B.M.δ = exp (-100)
  big : 10 ^ 6 ≤ B.M.D
  two : 2 ≤ B.no

/-- The chances that an input is below each level, and a level. -/
structure Ft where
  x : Bool → ℕ → ℝ
  v : Fin (B.n + 1)
  mem : ∀ σ, ∀ b ≤ B.n + 1, x σ b ∈ Set.Icc 0 1
  le : ∀ σ, ∀ c ≤ B.n + 1, ∀ b ≤ c, 1 - x σ c ≤ B.K * (1 - x (!σ) b)

instance : TopologicalSpace B.Ft := ⊥
instance : DiscreteTopology B.Ft := ⟨rfl⟩

abbrev I := Bool × Fin B.N × Fin (B.n + 1)

variable (σ : Bool)

def w (u : B.I) : ℝ := (B.G σ u.2.2 u.1 u.2.1 - B.G σ (u.2.2 + 1) u.1 u.2.1) / (B.M.D + 2)

def Side (d : (B.Ft → ℝ) →ₗ[ℝ] ℝ) (η : ℝ) (φ : B.Ft → ℝ) : Prop := sgn σ * (d 1 - d φ) ≤ η ∧ -sgn σ * d φ ≤ η

theorem below_eq (b) : B.lin (fun s i => B.p i - B.G σ b s i) = B.below σ b := by
  simp only [below, all, lin, _root_.sub_div, AddMonoidAlgebra.single_sub, sum_sub_distrib]

namespace Ok
variable {B} (h : B.Ok) {V : Ex (T × Let B.n)} {φ : B.Ft → ℝ} {g : Bool → ℕ → ℝ} {b : ℕ} (z t : T)
include h

theorem anti (s) (i : Fin B.N) {c} (k : b ≤ c) (hc : c ≤ B.n + 1) : B.G σ c s i ≤ B.G σ b s i := by
  induction k with
  --> hc : b ≤ B.n + 1  ⊢ B.G σ b s ↑i ≤ B.G σ b s ↑i
  | refl => rfl
  --> a✝ : b.le m✝;  ih : m✝ ≤ B.n + 1 → B.G σ m✝ s ↑i ≤ B.G σ b s ↑i;  hc : m✝.succ ≤ B.n + 1
  --> ⊢ B.G σ m✝.succ s ↑i ≤ B.G σ b s ↑i
  | step _ ih => exact (h.G_le σ s _ (by omega) i i.2).1.trans (ih (by omega))

theorem G_mem (s) (i : Fin B.N) (k : b ≤ B.n + 1) : 0 ≤ B.G σ b s i ∧ B.G σ b s i ≤ B.p i := by
  simpa [h.G_top, h.G_zero] using And.intro (h.anti σ s i k le_rfl) (h.anti σ s i b.zero_le k)

theorem p_nonneg (i : Fin B.N) : 0 ≤ B.p i := (h.G_mem true true i le_rfl).elim le_trans

theorem one_le : 1 ≤ B.K := by
  have := sum_le_sum fun i hi => (h.G_le true true 0 bot_le i (mem_range.1 hi)).2
  --> this : ∑ i ∈ range B.N, B.G true 0 true i ≤ ∑ i ∈ range B.N, B.K * B.G (!true) 0 true i
  simp only [h.G_zero, ← mul_sum, h.sum_p] at this
  --> this : ↑B.M.D + 2 ≤ B.K * (↑B.M.D + 2)
  exact (le_mul_iff_one_le_left (by positivity)).1 this

theorem ε_pos : 0 < B.ε := h.ε_ge.trans_lt' (by norm_num)

theorem coe_y (i) : ‖B.y i‖₊ = B.y i := abs_of_nonneg (h.y_nonneg i)

def ρ : Ex ℝ≥0 := atoms (fun i : Fin B.N => B.p i / (B.M.D + 2)) (fun i => by positivity [h.p_nonneg i]) (‖B.y ·‖₊)

theorem dot_p (f) : B.dot B.p f = (B.M.D + 2) * h.ρ.E (f ·) := by
  simp only [dot, ρ, atoms_E, sum_range, mul_sum, h.coe_y]; /-> ⊢ ∑ i, B.p ↑i * f (B.y ↑i) = ∑ i, (↑B.M.D + 2) * (B.p ↑i / (↑B.M.D + 2) * f (B.y ↑i)) -/ field_simp

theorem tm_ρ : Tm B.M.D h.ρ :=
  h.tame.2.tm ((left_eq_mul₀ (by positivity)).1 (.trans (by simp [dot, h.sum_p]) (h.dot_p 1))) h.dot_p fun _ =>
    sum_le_sum fun i hi => mul_le_mul_of_nonneg_left (le_ramp ..) (h.p_nonneg ⟨i, mem_range.1 hi⟩)

theorem tm : Tm B.M.D (slot h.valid) :=
  have := h.valid.prob
  h.tame.1.tm ((integral_const (1 : ℝ)).trans (by simp)) (fun _ => congrArg (_ * ·) (slot_E _ fun _ => rfl)) fun k =>
    mul_le_mul_of_nonneg_left (integral_mono_of_nonneg (ae_of_all _ fun _ => by positivity) (Ord.Cpt.int
      ⟨inferInstance, _, isCompact_Icc, (ae_μ h.valid).choose_spec⟩ (by fun_prop)) (ae_of_all _ (le_ramp k))) (by positivity)

theorem marg_le (ht : ↑t.1 ∈ Set.Ioc 0 (exp 100)) :
    |(B.M.D + 2) * ((slot h.valid).E (bit t.2 t.1 ·) - h.ρ.E (bit t.2 t.1 ·))| ≤ B.ε := by
  have := h.marg _ ht
  --> this : |rate B.M (bit true ↑t.1) - B.dot B.p (bit true ↑t.1)| ≤ B.ε
  rw [rate, slot_E h.valid fun _ => rfl, h.dot_p, ← mul_sub] at this
  --> this : |(↑B.M.D + 2) * (((slot ⋯).E fun x => bit true ↑t.1 ↑x) - h.ρ.E fun x => bit true ↑t.1 ↑x)| ≤ B.ε
  have e {ρ} (k : Tm B.M.D ρ) : ρ.E (bit false t.1 ·) = 1 - ρ.E (bit true t.1 ·) := by
    rw [← k.1, ← ρ.sub (by fun_prop) (by unfold bit; /-> ⊢ Continuous fun x => (↑t.1 * ↑x) ^ true.toNat / (1 + ↑t.1 * ↑x) -/ fun_prop (disch := intros; /-> x✝ : ℝ≥0  ⊢ 1 + ↑t.1 * ↑x✝ ≠ 0 -/ positivity))]
    --> ⊢ (ρ.E fun x => bit false ↑t.1 ↑x) = ρ.E fun x => 1 - bit true ↑t.1 ↑x
    exact ρ.congr fun y => by simp [bit, field]
  cases t.2
  --> ⊢ |(↑B.M.D + 2) * (((slot ⋯).E fun x => bit false ↑t.1 ↑x) - h.ρ.E fun x => bit false ↑t.1 ↑x)| ≤ B.ε
  · rwa [e h.tm, e h.tm_ρ, sub_sub_sub_cancel_left, abs_mul, abs_sub_comm, ← abs_mul]
  --> ⊢ |(↑B.M.D + 2) * (((slot ⋯).E fun x => bit true ↑t.1 ↑x) - h.ρ.E fun x => bit true ↑t.1 ↑x)| ≤ B.ε
  exact this

def tf (a : Let B.n) : B.Ft := ⟨fun _ b => chi (lvl a < b), ⟨lvl a, by grind [lvl_mem a]⟩,
  fun _ _ _ => ⟨chi_nonneg _, chi_le_one _⟩, fun _ _ _ _ k => by grw [← h.one_le, k, one_mul]; /-> ⊢ 0 ≤ 1 - chi (lvl a < x✝) -/ simp [chi_le_one]⟩

def ft (u : B.I) : B.Ft where
  x σ b := 1 - B.G σ b u.1 u.2.1 / B.p u.2.1
  v := u.2.2
  mem σ b k := by simp [div_le_one_of_le₀, div_nonneg, h.G_mem σ _ _ k, h.p_nonneg]
  le σ c k b l := by
    --> ⊢ 1 - (1 - B.G σ c u.1 ↑u.2.1 / B.p ↑u.2.1) ≤ B.K * (1 - (1 - B.G (!σ) b u.1 ↑u.2.1 / B.p ↑u.2.1))
    simp only [_root_.sub_sub_cancel, mul_div]
    --> ⊢ B.G σ c u.1 ↑u.2.1 / B.p ↑u.2.1 ≤ B.K * B.G (!σ) b u.1 ↑u.2.1 / B.p ↑u.2.1
    have := h.one_le
    --> this : 1 ≤ B.K
    refine div_le_div_of_nonneg_right ?_ (h.p_nonneg _)
    --> ⊢ B.G σ c u.1 ↑u.2.1 ≤ B.K * B.G (!σ) b u.1 ↑u.2.1
    grw [← h.anti (!σ) _ _ l k]
    --> ⊢ B.G σ c u.1 ↑u.2.1 ≤ B.K * B.G (!σ) c u.1 ↑u.2.1
    rcases k with _ | k
    --> l : b ≤ B.n + 1  ⊢ B.G σ (B.n + 1) u.1 ↑u.2.1 ≤ B.K * B.G (!σ) (B.n + 1) u.1 ↑u.2.1
    exacts [by simp [h.G_top], (h.G_le _ _ _ k _ u.2.1.2).2]

theorem w_nonneg (u) : 0 ≤ B.w σ u := div_nonneg (sub_nonneg.2 (h.G_le _ _ _ u.2.2.is_le _ u.2.1.2).1) (by positivity)

def W : Ex (T × B.Ft) := atoms (B.w σ) (h.w_nonneg σ) fun u => ((‖B.y u.2.1‖₊, u.1), h.ft u)

def Rep (φ : B.Ft → ℝ) (g : Bool → ℕ → ℝ) : Prop := ∀ s i, ∑ v, B.w σ (s, i, v) * φ (h.ft (s, i, v)) = g s i / (B.M.D + 2)

theorem rep_v (k : b ≤ B.n + 1) : h.Rep σ (fun a => chi (a.v < b)) fun s i => B.p i - B.G σ b s i := fun s i => by
  --> ⊢ ∑ v, B.w σ (s, i, v) * (fun a => chi (↑a.v < b)) (h.ft (s, i, v)) = (fun s i => B.p i - B.G σ b s i) s ↑i / (↑B.M.D + 2)
  refine (sum_range fun v => (B.G σ v s i - B.G σ (v + 1) s i) / (B.M.D + 2) * chi (v < b)).symm.trans ?_
  --> ⊢ ∑ i_1 ∈ range (B.n + 1), (B.G σ i_1 s ↑i - B.G σ (i_1 + 1) s ↑i) / (↑B.M.D + 2) * chi (i_1 < b) = …
  simp only [chi_eq, mul_boole]
  --> ⊢ (∑ x ∈ range (B.n + 1), if x < b then (B.G σ x s ↑i - B.G σ (x + 1) s ↑i) / (↑B.M.D + 2) else 0) = (B.p ↑i - B.G σ b s ↑i) / (↑B.M.D + 2)
  rw [← sum_filter, show filter _ _ = range b by grind, ← Finset.sum_div, sum_range_sub' (B.G σ · s i), h.G_zero]

theorem sum_w (s i) : ∑ v, B.w σ (s, i, v) = B.p i / (B.M.D + 2) := by
  simpa [chi, h.G_top, Fin.is_le] using h.rep_v σ le_rfl s i

theorem rep_x (τ) (k : b ≤ B.n + 1) : h.Rep σ (·.x τ b) fun s i => B.p i - B.G τ b s i := fun s i => by
  --> ⊢ ∑ v, B.w σ (s, i, v) * (fun x => x.x τ b) (h.ft (s, i, v)) = (fun s i => B.p i - B.G τ b s i) s ↑i / (↑B.M.D + 2)
  simp only [ft, ← sum_mul, h.sum_w, div_mul_eq_mul_div]
  --> ⊢ B.p ↑i * (1 - B.G τ b s ↑i / B.p ↑i) / (↑B.M.D + 2) = (B.p ↑i - B.G τ b s ↑i) / (↑B.M.D + 2)
  rw [mul_one_sub, mul_div_cancel_of_imp' (by grind [h.G_mem τ s i k])]

theorem marg_W : Marg (h.W σ) h.ρ := fun f _ => by simp only [W, ρ, atoms_E, Fintype.sum_prod_type, ← sum_mul, h.sum_w]

def L (φ : B.Ft → ℝ) : Poly := ∑ u : B.I, φ (h.ft u) • .single {(u.2.1.1, u.1)} (B.w σ u)

def Λ : ((Fin m → B.Ft) → ℝ) →ₗ[ℝ] Poly := Fintype.linearCombination ℝ
  (fun x : Fin m → B.I => ∏ i, .single {((x i).2.1.1, (x i).1)} (B.w σ (x i))) ∘ₗ .funLeft ℝ ℝ fun x i => h.ft (x i)

theorem Λ_eq (H) : h.Λ σ H = ∑ x : Fin m → B.I, H (fun i => h.ft (x i)) • ∏ i, .single {((x i).2.1.1, (x i).1)} (B.w σ (x i)) := rfl

theorem L_eq (k : h.Rep σ φ g) : h.L σ φ = B.lin g := by
  simp only [L, lin, sum_range, ← k _ _, Fintype.sum_prod_type, AddMonoidAlgebra.smul_single', mul_comm (φ _)]
  --> ⊢ ∑ x, ∑ x_1, ∑ x_2, AddMonoidAlgebra.single {(↑x_1, x)} (B.w σ (x, x_1, x_2) * φ (h.ft (x, x_1, x_2))) = ∑ x, ∑ x_1, AddMonoidAlgebra.single {(↑x_1, x)} (∑ v, B.w σ (x, x_1, v) * φ (h.ft (x, x_1, v)))
  congr! 2
  --> a✝¹ : x✝¹ ∈ univ;  x✝ : Fin B.N;  a✝ : x✝ ∈ univ
  --> ⊢ ∑ x, AddMonoidAlgebra.single {(↑x✝, x✝¹)} (B.w σ (x✝¹, x✝, x) * φ (h.ft (x✝¹, x✝, x))) = AddMonoidAlgebra.single {(↑x✝, x✝¹)} (∑ v, B.w σ (x✝¹, x✝, v) * φ (h.ft (x✝¹, x✝, v)))
  exact (map_sum (AddMonoidAlgebra.singleAddHom _) ..).symm

theorem L_one : h.L σ (fun _ => 1) = B.all := h.L_eq σ (by simp [Rep, h.sum_w])

theorem L_sub (ψ) : h.L σ (fun a => φ a - ψ a) = h.L σ φ - h.L σ ψ := by simp only [L, sub_smul, sum_sub_distrib]

theorem Λ_prod (φ : Fin m → B.Ft → ℝ) : h.Λ σ (fun l => ∏ i, φ i (l i)) = ∏ i, h.L σ (φ i) := by
  simp only [Λ_eq, L, Fintype.prod_sum, prod_smul]

theorem Λ_one (φ ψ : Fin m → B.Ft → ℝ) :
    h.Λ σ (fun l => one (fun i => φ i (l i)) fun i => ψ i (l i)) = one (fun i => h.L σ (φ i)) fun i => h.L σ (ψ i) := by
  simp only [one, ← apply_ite (h.L σ), ← Λ_prod, ← map_sum, sum_fn, ite_apply]

theorem gib_W (H) : (gib z t fun _ : Fin m => h.W σ).E H = B.eval z.1 t.1 z.2 t.2 (h.Λ σ H) := by
  simp only [gib_E, W, pi_atoms, eval, ev_eq, Λ_eq, map_sum, map_smul, ev_prod, Multiset.map_map, Function.comp_def,
    sum_map_val, prod_map_val, esymm_eq, wg_eq, e1, e2, h.coe_y, h.δ, pow_toNat, smul_eq_mul, mul_comm (H _), mul_assoc]

theorem mean_eq (Φ) : B.mean Φ = ∑ s, (B.extra s (Φ s) + (Ex.pi fun _ : Fin (B.M.D + 2) => h.ρ).E fun y => Φ s (e2 y) s.toNat) := by
  have : B.lin (fun s i => if s then 0 else B.p i) = ∑ i : Fin B.N, .single {(i.1, false)} (B.p i / (B.M.D + 2)) := by
    simp [lin, sum_range]
  rw [mean, this, ← Fin.prod_const, Fintype.prod_sum]
  --> ⊢ ∑ off, (B.extra off (Φ off) + (∑ x, ∏ i, AddMonoidAlgebra.single {(↑(x i), false)} (B.p ↑(x i) / (↑B.M.D + 2))).coeff.sum fun x c => have y := Multiset.map (fun x => B.y x.1) x; c * Φ off (y.esymm 2 + B.M.δ * y.sum + B.M.δ ^ 2) off.toNat) = …
  simp only [ρ, pi_atoms, ev_eq, map_sum, ev_prod, Multiset.map_map, Function.comp_def, sum_map_val, esymm_eq, e2, h.coe_y, h.δ]

structure Env (V : Ex (T × Let B.n)) : Prop where
  marg : Marg V (slot h.valid)
  le : ∀ σ (t : T), ↑t.1 ∈ Set.Ioc 0 (exp 100) → ∀ b < B.n, sgn σ *
    ((B.M.D + 2) * (fl t V).E (fun a => chi (b < lvl a)) - B.dot (B.G σ (b + 1) t.2) (bit t.2 t.1)) ≤ B.ε * (slack t.1 + 0.1)

/-- `F` extends to a function of the chances that moves the right way with each input, and has mean `Q`. -/
def Bound (F : (Fin (m + 1) → Let B.n) → ℝ) (Q : Poly) : Prop :=
  ∃ H, (∀ l, H (fun i => h.tf (l i)) = F l) ∧ h.Λ σ H = Q ∧ (∀ l, |H l| ≤ B.K) ∧ ∀ (j : Fin (m + 1)) l d η,
    (∀ b ≤ B.n + 1, B.Side σ d η (fun a => chi (a.v < b)) ∧ ∀ τ, B.Side τ d η (·.x τ b)) → |d 1| ≤ η →
      sgn σ * d (fun a => H (j.insertNth a l)) ≤ 2 * B.K * η

structure Partner (P : Ex (T × Fin B.no)) : Prop where
  marg : Marg P (mate h.valid)
  le : ∀ q > (0 : ℝ), ∀ (u : Bool → ℕ → ℝ) (C : Bool → ℝ), (∀ s, ∀ o < B.no, |u s o| ≤ C s) →
    |P.E (fun z => pr (z.1.1 / q) z.1.2 * u z.1.2 z.2) - ∑ s, (B.extra s (fun Y o => pr (Y / q) s * u s o) +
      (mate h.valid).E (fun Y => pr (Y / q) s) * u s s.toNat)| ≤ ∑ s, 1e-18 * C s

variable {h σ} {P : Ex (T × Fin B.no)}

theorem Env.side (k : h.Env V) (ht : ↑t.1 ∈ Set.Ioc 0 (exp 100)) : ∃ d : _ →ₗ[ℝ] ℝ,
    (∀ φ, d φ = (B.M.D + 2) * ((fl t V).E (fun a => φ (h.tf a)) - (fl t (h.W σ)).E φ)) ∧ |d 1| ≤ B.ε ∧
    ∀ {τ b φ}, b ≤ B.n + 1 → h.Rep σ φ (fun s i => B.p i - B.G τ b s i) → (∀ a, φ (h.tf a) = chi (lvl a < b)) →
      B.Side τ d (B.ε * (slack t.1 + 1.1)) φ := by
  have m := h.marg_le t ht
  --> m : |(↑B.M.D + 2) * (((slot ⋯).E fun x => bit t.2 ↑t.1 ↑x) - h.ρ.E fun x => bit t.2 ↑t.1 ↑x)| ≤ B.ε
  rw [← k.1.fl, ← (h.marg_W σ).fl] at m
  --> m : |(↑B.M.D + 2) * (((fl t V).E fun x => 1) - (fl t (W σ h)).E fun x => 1)| ≤ B.ε
  refine ⟨⟨⟨fun φ => (B.M.D + 2) * ((fl t V).E (fun a => φ (h.tf a)) - (fl t (h.W σ)).E φ), fun _ _ => ?_⟩, fun _ _ => ?_⟩,
    fun _ => rfl, m, fun {τ b φ} hb r e => ?_⟩
  --> x✝¹ x✝ : B.Ft → ℝ
  --> ⊢ (↑B.M.D + 2) * (((fl t V).E fun a => (x✝¹ + x✝) (h.tf a)) - (fl t (W σ h)).E (x✝¹ + x✝)) = (↑B.M.D + 2) * (((fl t V).E fun a => x✝¹ (h.tf a)) - (fl t (W σ h)).E x✝¹) + (↑B.M.D + 2) * (((fl t V).E fun a => x✝ (h.tf a)) - (fl t (W σ h)).E x✝)
  · simp only [Pi.add_def, Ex.add']; /-> ⊢ (↑B.M.D + 2) * ((((fl t V).E fun x => x✝¹ (h.tf x)) + (fl t V).E fun x => x✝ (h.tf x)) - ((fl t (W σ h)).E x✝¹ + (fl t (W σ h)).E x✝)) = (↑B.M.D + 2) * (((fl t V).E fun x => x✝¹ (h.tf x)) - (fl t (W σ h)).E x✝¹) + (↑B.M.D + 2) * (((fl t V).E fun x => x✝ (h.tf x)) - (fl t (W σ h)).E x✝) -/ ring
  --> x✝¹ : ℝ;  x✝ : B.Ft → ℝ
  --> ⊢ { toFun := fun φ => …, map_add' := ⋯ }.toFun (x✝¹ • x✝) = (RingHom.id ℝ) x✝¹ • { toFun := fun φ => (↑B.M.D + 2) * (((fl t V).E fun a => φ (h.tf a)) - (fl t (W σ h)).E φ), map_add' := ⋯ }.toFun x✝
  · simp [Pi.smul_def, Ex.mul]; /-> ⊢ (↑B.M.D + 2) * ((x✝¹ * (fl t V).E fun x => x✝ (h.tf x)) - x✝¹ * (fl t (W σ h)).E x✝) = x✝¹ * ((↑B.M.D + 2) * (((fl t V).E fun x => x✝ (h.tf x)) - (fl t (W σ h)).E x✝)) -/ ring
  --> τ : Bool;  b : ℕ;  φ : B.Ft → ℝ;  hb : b ≤ B.n + 1;  r : Rep σ h φ fun s i => B.p i - B.G τ b s i
  --> e : ∀ (a : Let B.n), φ (h.tf a) = chi (lvl a < b)
  --> ⊢ B.Side τ { toFun := fun φ => …, map_add' := ⋯, map_smul' := ⋯ } (B.ε * (slack ↑t.1 + 1.1)) φ
  have a : (B.M.D + 2) * (fl t (h.W σ)).E φ = B.dot B.p (bit t.2 t.1) - B.dot (B.G τ b t.2) (bit t.2 t.1) := by
    simp only [fl_E, W, atoms_E, Fintype.sum_prod_type, mul_left_comm (B.w ..), ← mul_sum, r _ _, kap, mul_assoc, sum_delta]
    --> ⊢ (↑B.M.D + 2) * ∑ x, pr (↑t.1 * ↑‖B.y ↑x‖₊) t.2 * ((B.p ↑x - B.G τ b t.2 ↑x) / (↑B.M.D + 2)) = …
    simp only [dot, ← sum_sub_distrib, sum_range, mul_sum, bit_eq, h.coe_y]; /-> ⊢ ∑ i, (↑B.M.D + 2) * (pr (↑t.1 * B.y ↑i) t.2 * ((B.p ↑i - B.G τ b t.2 ↑i) / (↑B.M.D + 2))) = ∑ x, (B.p ↑x * pr (↑t.1 * B.y ↑x) t.2 - B.G τ b t.2 ↑x * pr (↑t.1 * B.y ↑x) t.2) -/ field_simp
  have s : 0 ≤ B.ε * (slack t.1 - 1) := mul_nonneg h.ε_pos.le (by rw [slack, add_assoc, add_sub_cancel_left]; /-> ⊢ 0 ≤ ↑t.1 ^ 0.41 / 300 + min ((↑t.1)⁻¹ ^ 0.41) 2e6 / 40 -/ positivity)
  have c : sgn τ * ((B.M.D + 2) * (fl t V).E (fun a => 1 - chi (lvl a < b)) - B.dot (B.G τ b t.2) (bit t.2 t.1)) ≤
      B.ε * (slack t.1 + 0.1) := by
    have := h.ε_pos
    --> this : 0 < B.ε
    rcases b with _ | b
    --> hb : 0 ≤ B.n + 1;  r : Rep σ h φ fun s i => B.p i - B.G τ 0 s i
    --> e : ∀ (a : Let B.n), φ (h.tf a) = chi (lvl a < 0)
    --> a : (↑B.M.D + 2) * (fl t (W σ h)).E φ = B.dot B.p (bit t.2 ↑t.1) - B.dot (B.G τ 0 t.2) (bit t.2 ↑t.1)
    --> ⊢ sgn τ * (((↑B.M.D + 2) * (fl t V).E fun a => 1 - chi (lvl a < 0)) - B.dot (B.G τ 0 t.2) (bit t.2 ↑t.1)) ≤ B.ε * (slack ↑t.1 + 0.1)
    · simp [chi, h.G_zero, h.dot_p, ← (h.marg_W σ).fl]; /-> ⊢ sgn τ * (((↑B.M.D + 2) * (fl t V).E fun a => 1) - (↑B.M.D + 2) * (fl t (W σ h)).E fun x => 1) ≤ B.ε * (slack ↑t.1 + 0.1) -/ linarith [(sgn_le τ _).trans m]
    --> hb : b + 1 ≤ B.n + 1;  r : Rep σ h φ fun s i => B.p i - B.G τ (b + 1) s i
    --> e : ∀ (a : Let B.n), φ (h.tf a) = chi (lvl a < b + 1)
    --> a : (↑B.M.D + 2) * (fl t (W σ h)).E φ = B.dot B.p (bit t.2 ↑t.1) - B.dot (B.G τ (b + 1) t.2) (bit t.2 ↑t.1)
    --> ⊢ sgn τ * (((↑B.M.D + 2) * (fl t V).E fun a => 1 - chi (lvl a < b + 1)) - B.dot (B.G τ (b + 1) t.2) (bit t.2 ↑t.1)) ≤ B.ε * (slack ↑t.1 + 0.1)
    obtain rfl | hb := (Nat.le_of_lt_succ hb).eq_or_lt
    --> hb : B.n + 1 ≤ B.n + 1;  r : Rep σ h φ fun s i => B.p i - B.G τ (B.n + 1) s i
    --> e : ∀ (a : Let B.n), φ (h.tf a) = chi (lvl a < B.n + 1)
    --> a : (↑B.M.D + 2) * (fl t (W σ h)).E φ = B.dot B.p (bit t.2 ↑t.1) - B.dot (B.G τ (B.n + 1) t.2) (bit t.2 ↑t.1)
    --> ⊢ sgn τ * (((↑B.M.D + 2) * (fl t V).E fun a => 1 - chi (lvl a < B.n + 1)) - B.dot (B.G τ (B.n + 1) t.2) (bit t.2 ↑t.1)) ≤ B.ε * (slack ↑t.1 + 0.1)
    · simp [chi, h.G_top, dot, (lvl_mem _).2.elim le_trans]; /-> ⊢ 0 ≤ B.ε * (slack ↑t.1 + 0.1) -/ linarith
    --> hb : b < B.n
    convert k.2 τ t ht b hb using 6; clear * -; /-> x✝ : Let B.n  ⊢ 1 - chi (lvl x✝ < b + 1) = chi (b < lvl x✝) -/ grind [chi]
  rw [h.dot_p, ← (h.marg_W σ).fl] at a
  --> a : (↑B.M.D + 2) * (fl t (W σ h)).E φ = ((↑B.M.D + 2) * (fl t (W σ h)).E fun x => 1) - B.dot (B.G τ b t.2) (bit t.2 ↑t.1)
  rw [Ex.sub'] at c
  --> c : sgn τ * ((↑B.M.D + 2) * (((fl t V).E fun a => 1) - (fl t V).E fun a => chi (lvl a < b)) - B.dot (B.G τ b t.2) (bit t.2 ↑t.1)) ≤ B.ε * (slack ↑t.1 + 0.1)
  simp only [Side, LinearMap.coe_mk, AddHom.coe_mk, e, Pi.one_def]
  --> ⊢ sgn τ * ((↑B.M.D + 2) * (((fl t V).E fun a => 1) - (fl t (W σ h)).E fun x => 1) - (↑B.M.D + 2) * (((fl t V).E fun a => chi (lvl a < b)) - (fl t (W σ h)).E φ)) ≤ B.ε * (slack ↑t.1 + 1.1) ∧ -sgn τ * ((↑B.M.D + 2) * (((fl t V).E fun a => chi (lvl a < b)) - (fl t (W σ h)).E φ)) ≤ B.ε * (slack ↑t.1 + 1.1)
  exact ⟨by linear_combination c + sgn τ * a + h.ε_pos.le,
    by linear_combination c + sgn τ * a + (sgn_le τ _).trans ((abs_neg _).trans_le m)⟩

def tfs (V : Ex (T × Let B.n)) (h : B.Ok) : Ex (T × B.Ft) := V.map fun x => (x.1, h.tf x.2)

theorem gib_tfs (H) : (gib z t fun _ : Fin m => tfs V h).E H = (gib z t fun _ => V).E fun l => H fun i => h.tf (l i) :=
  (Ex.pi_sum (U := fun _ (_ : Unit) => V) id (fun _ x => (x.1, h.tf x.2))
    (fun x => wg z t (fun i => (x i).1) * H fun i => (x i).2) (by simp [tfs, Ex.map])).trans (Fintype.sum_unique _)

theorem Bound.le {F Q} (b : h.Bound (m := m) σ F Q) (k : h.Env V) (hm : B.M.D ≤ m ∧ m ≤ B.M.D + 1) :
    sgn σ * ((gib z t fun _ => V).E F - B.eval z.1 t.1 z.2 t.2 Q) ≤ B.K * B.ε * (12.8 + 3.1 * cp z.1) := by
  obtain ⟨H, e, rfl, -, l⟩ := b
  --> H : (Fin (m + 1) → B.Ft) → ℝ;  e : ∀ (l : Fin (m + 1) → Let B.n), (H fun i => h.tf (l i)) = F l
  --> l : ∀ (j : Fin (m + 1)) (l : Fin m → B.Ft) (d : (B.Ft → ℝ) →ₗ[ℝ] ℝ) (η : ℝ), (∀ b ≤ B.n + 1, (B.Side σ d η fun a => chi (↑a.v < b)) ∧ ∀ (τ : Bool), B.Side τ d η fun x => x.x τ b) → |d 1| ≤ η → (sgn σ * d fun a => H (j.insertNth a l)) ≤ 2 * B.K * η
  --> ⊢ sgn σ * ((gib z t fun x => V).E F - B.eval (↑z.1) (↑t.1) z.2 t.2 ((Λ σ h) H)) ≤ B.K * B.ε * (12.8 + 3.1 * cp ↑z.1)
  have := h.one_le
  --> this : 1 ≤ B.K
  have := h.ε_pos
  --> this : 0 < B.ε
  have := lindeberg z t (V := tfs V h) ⟨_, h.tm, k.1⟩ ⟨_, h.tm_ρ, h.marg_W σ⟩ ⟨h.big, hm⟩ (4.2 * B.K * B.ε) (2 * B.K * B.ε)
    (sgn σ * H ·) (by positivity) (by positivity) fun j x t ht => by
      --> j : Fin (m + 1);  x : Fin m → B.Ft;  ht : ↑t.1 ∈ Set.Ioc 0 (rexp 100)
      --> ⊢ (↑B.M.D + 2) * (((fl t (tfs V h)).E fun a => sgn σ * H (j.insertNth a x)) - (fl t (W σ h)).E fun a => sgn σ * H (j.insertNth a x)) ≤ bd (4.2 * B.K * B.ε) (2 * B.K * B.ε) ↑t.1
      obtain ⟨d, a, b, c⟩ := k.side (σ := σ) t ht
      --> d : (B.Ft → ℝ) →ₗ[ℝ] ℝ
      --> a : ∀ (φ : B.Ft → ℝ), d φ = (↑B.M.D + 2) * (((fl t V).E fun a => φ (h.tf a)) - (fl t (W σ h)).E φ)
      --> b : |d 1| ≤ B.ε
      --> c : ∀ {τ : Bool} {b : ℕ} {φ : B.Ft → ℝ}, b ≤ B.n + 1 → (Rep σ h φ fun s i => B.p i - B.G τ b s i) → (∀ (a : Let B.n), φ (h.tf a) = chi (lvl a < b)) → B.Side τ d (B.ε * (slack ↑t.1 + 1.1)) φ
      have := l j x d _ (fun b hb => ⟨c hb (h.rep_v σ hb) fun _ => rfl, fun τ => c hb (h.rep_x σ τ hb) fun _ => rfl⟩)
        (b.trans (le_mul_of_one_le_right this.le (le_add_of_nonneg_of_le (by unfold slack; positivity) (by norm_num))))
      --> this : (sgn σ * d fun a => H (j.insertNth a x)) ≤ 2 * B.K * (B.ε * (slack ↑t.1 + 1.1))
      rw [a] at this
      --> this : sgn σ * ((↑B.M.D + 2) * (((fl t V).E fun a => H (j.insertNth (h.tf a) x)) - (fl t (W σ h)).E fun a => H (j.insertNth a x))) ≤ …
      rw [Ex.mul, Ex.mul, slack_eq _ _ t.1.coe_nonneg, show (fl t (tfs V h)).E (fun a => H (j.insertNth a x)) = (fl t V).E fun a => H (j.insertNth (h.tf a) x) from rfl]
      --> ⊢ (↑B.M.D + 2) * ((sgn σ * (fl t V).E fun a => H (j.insertNth (h.tf a) x)) - sgn σ * (fl t (W σ h)).E fun a => H (j.insertNth a x)) ≤ 4.2 * B.K * B.ε + 2 * B.K * B.ε * (slack ↑t.1 - 1)
      linear_combination this
  --> this : ((gib z t fun x => tfs V h).E fun x => sgn σ * H x) ≤ ((gib z t fun x => W σ h).E fun x => sgn σ * H x) + 2 * er z (4.2 * B.K * B.ε) (2 * B.K * B.ε)
  simp only [↓Ex.mul, gib_tfs, e, gib_W, er] at this
  --> this : (sgn σ * (gib z t fun x => V).E fun l => F l) ≤ sgn σ * B.eval (↑z.1) (↑t.1) z.2 t.2 ((Λ σ h) H) + 2 * (4.2 * B.K * B.ε + 2 * B.K * B.ε * (1.1 + 0.775 * cp ↑z.1))
  linear_combination this

theorem Env.mate (k : h.Env V) (q : ℝ≥0) (hq : 0 < q) (s) :
    |(mate h.valid).E (fun Y => pr (Y / q) s) - (Ex.pi fun _ : Fin (B.M.D + 2) => h.ρ).E fun y => pr (e2 y / q) s| ≤ 2 * B.ε := by
  have l (σ) := lindeberg (q, !s) (0, false) (V := tfs V h) ⟨_, h.tm, k.1⟩ ⟨_, h.tm_ρ, h.marg_W σ⟩ ⟨h.big, by omega, le_rfl⟩ _ 0
    (fun _ => sgn σ * 1) h.ε_pos.le le_rfl fun _ _ t ht => by
      --> σ : Bool;  x✝¹ : Fin (B.M.D + 1 + 1);  x✝ : Fin (B.M.D + 1) → B.Ft;  t : T
      --> ht : ↑t.1 ∈ Set.Ioc 0 (rexp 100)
      --> ⊢ (↑B.M.D + 2) * (((fl t (tfs V h)).E fun a => sgn σ * 1) - (fl t (W σ h)).E fun a => sgn σ * 1) ≤ bd B.ε 0 ↑t.1
      rw [Ex.mul, Ex.mul, Marg.fl (V := tfs V h) k.1, (h.marg_W σ).fl, bd]
      --> ⊢ (↑B.M.D + 2) * ((sgn σ * (slot ⋯).E fun x => bit t.2 ↑t.1 ↑x) - sgn σ * h.ρ.E fun x => bit t.2 ↑t.1 ↑x) ≤ B.ε + 0 * (pp ↑t.1 / 300 + cp (↑t.1)⁻¹ / 40)
      linear_combination (sgn_le σ _).trans (h.marg_le t ht)
  --> l : ∀ (σ : Bool), ((gib (q, !s) (0, false) fun x => tfs V h).E fun x => sgn σ * 1) ≤ ((gib (q, !s) (0, false) fun x => W σ h).E fun x => sgn σ * 1) + 2 * er (q, !s) B.ε 0
  have e (y : Fin (B.M.D + 2) → _) : pr (q / e2 y) (!s) = pr (e2 y / q) s := by
    have := e2_pos y
    --> this : 0 < e2 y
    cases s <;> simp [pr, pw] <;> field
  simp only [Ex.mul, Marg.gib (V := tfs V h) k.1, (h.marg_W _).gib, e] at l
  --> l : ∀ (σ : Bool), (sgn σ * (Ex.pi fun x => slot ⋯).E fun y => pr (e2 y / ↑q) s) ≤ (sgn σ * (Ex.pi fun x => h.ρ).E fun y => pr (e2 y / ↑q) s) + 2 * er (q, !s) B.ε 0
  simp [sgn, er] at l
  --> l : (((Ex.pi fun x => h.ρ).E fun y => pr (e2 y / ↑q) s) ≤ 2 * B.ε + …) ∧ ((Ex.pi fun x => slot ⋯).E fun y => pr (e2 y / ↑q) s) ≤ ((Ex.pi fun x => h.ρ).E fun y => pr (e2 y / ↑q) s) + 2 * B.ε
  rw [mate_E _ fun Y => pr (Y / q) s, abs_le]
  --> ⊢ (-(2 * B.ε) ≤ ((Ex.pi fun x => slot ⋯).E fun y => pr (e2 y / ↑q) s) - …) ∧ (((Ex.pi fun x => slot ⋯).E fun y => pr (e2 y / ↑q) s) - (Ex.pi fun x => h.ρ).E fun y => pr (e2 y / ↑q) s) ≤ 2 * B.ε
  constructor <;> linarith only [l]

theorem Partner.le_cp (p : h.Partner P) (a) {c} (hc : 0 ≤ c) : P.E (fun z => a + c * cp z.1.1) ≤ 2 * (a + c * 10) := by
  rw [p.1 (fun z => a + c * cp z.1) (by fun_prop)]
  --> ⊢ (∑ s, (mate ⋯).E fun y => a + c * cp ↑(y, s).1) ≤ 2 * (a + c * 10)
  simp (disch := fun_prop) [Ex.add, Ex.mul, mate_E, -Fintype.univ_bool, (mate h.valid).const ((mate_E _ fun _ => 1).trans (pi_one fun _ => h.tm))]
  --> ⊢ 2 * a + 2 * (c * (Ex.pi fun x => slot ⋯).E fun y => cp (e2 y)) ≤ 2 * (a + c * 10)
  linear_combination 2 * c * (mom_pos (fun _ => h.tm) le_rfl).2

theorem Partner.swap (p : h.Partner P) (k : h.Env V) (H : Bool → ℕ → (Fin m → _) → ℝ) (b : ∀ s, ∀ o < B.no, ∀ l, |H s o l| ≤ B.K) :
    |P.E (fun z => (gib z.1 t fun _ => h.W σ).E (H z.1.2 z.2)) - B.mean fun s Y o => (gib (‖Y‖₊, s) t fun _ => h.W σ).E (H s o)| ≤
      12 * B.K * B.ε := by
  obtain ⟨q, c, hq⟩ : ∃ q : (Fin m → _) → ℝ≥0, Continuous q ∧ ∀ y, q y = e2 y + t.1 * e1 y :=
    ⟨fun y => ‖e2 y + t.1 * e1 y‖₊, by fun_prop, fun y => norm_of_nonneg (by positivity [e1_pos y, e2_pos y])⟩
  --> q : (Fin m → ℝ≥0) → ℝ≥0;  c : Continuous q;  hq : ∀ (y : Fin m → ℝ≥0), ↑(q y) = e2 y + ↑t.1 * e1 y
  have q0 (y) : (0 : ℝ) < q y := by rw [hq]; /-> ⊢ 0 < e2 y + ↑t.1 * e1 y -/ positivity [e1_pos y, e2_pos y]
  let u (s) (x : Fin m → T × B.Ft) := wg (q fun i => (x i).1.1, s) t fun i => (x i).1
  have e (z) (x : Fin m → T × B.Ft) (c) : wg z t (fun i => (x i).1) * c = pr (z.1 / q fun i => (x i).1.1) z.2 * (2 * u z.2 x * c) := by
    simp only [u, wg_eq, add_right_comm (e2 _) _ (_ * _), ← hq, ← degW_eq _ (toReal _), pr, pw.eq_1 _ z.2]
    have := q0 fun i => (x i).1.1
    --> this : 0 < ↑(q fun i => (x i).1.1)  ⊢ (long)
    split <;> field
  have c' : Continuous fun p : _ × _ × _ => H p.1 p.2.1 p.2.2 := continuous_of_discreteTopology
  --> c' : Continuous fun p => H p.1 p.2.1 p.2.2
  have := h.one_le
  --> this : 1 ≤ B.K
  have := h.ε_pos
  --> this : 0 < B.ε
  calc _ = |(Ex.pi fun _ => h.W σ).E fun x => P.E (fun z => wg z.1 t (fun i => (x i).1) * H z.1.2 z.2 fun i => (x i).2) -
        B.mean fun s Y o => wg (‖Y‖₊, s) t (fun i => (x i).1) * H s o fun i => (x i).2| := by
        simp (disch := fun_prop) only [h.mean_eq, Rule.extra, Ex.sub, Ex.sum, Ex.add, Ex.div, Ex.mul, gib_E]
        congr 2
        --> ⊢ (P.E fun z => (Ex.pi fun x => W σ h).E fun x => …) = (Ex.pi fun x => W σ h).E fun x => P.E fun z => (wg z.1 t fun i => (x i).1) * H z.1.2 ↑z.2 fun i => (x i).2
        exacts [P.comm _, sum_congr rfl fun _ _ => congrArg _ ((Ex.pi fun _ => h.ρ).comm (.pi fun _ => h.W σ))]
    _ ≤ (Ex.pi fun _ => h.W σ).E fun x => 6 * B.K * B.ε * ∑ s, u s x := by
      refine Ex.abs_le _ (fun x => ?_) (by simp only [h.mean_eq, Rule.extra]; /-> ⊢ Continuous fun x => … - ∑ x_1, (∑ x_2 ∈ range B.no, ∑ x_3 ∈ range 520, B.atom x_1 x_2 x_3 * (((wg (‖rexp (↑x_3 / 10 - 32)‖₊, x_1) t fun i => (x i).1) * H x_1 x_2 fun i => (x i).2) - (wg (‖rexp (↑x_3 / 10 - 32)‖₊, x_1) t fun i => (x i).1) * H x_1 x_1.toNat fun i => (x i).2) / 2 + (Ex.pi fun x => h.ρ).E fun y => (wg (‖e2 y‖₊, x_1) t fun i => (x i).1) * H x_1 x_1.toNat fun i => (x i).2) -/ fun_prop)
      --> x : Fin m → T × B.Ft  ⊢ |…| ≤ 6 * B.K * B.ε * ∑ s, u s x
      have u0 (s) : 0 ≤ u s x := wg_nonneg ..
      have b (s o) (ho : o < B.no) : |2 * u s x * H s o fun i => (x i).2| ≤ 2 * u s x * B.K := by
        grw [abs_mul, b s o ho, abs_of_nonneg (by positivity [u0 s])]
      simp only [e, h.mean_eq]
      --> ⊢ |(P.E fun z => pr (↑z.1.1 / ↑(q fun i => (x i).1.1)) z.1.2 * (2 * u z.1.2 x * H z.1.2 ↑z.2 fun i => (x i).2)) - ∑ s, ((B.extra s fun Y o => pr (↑‖Y‖₊ / ↑(q fun i => (x i).1.1)) s * (2 * u s x * H s o fun i => (x i).2)) + (Ex.pi fun x => h.ρ).E fun y => pr (↑‖e2 y‖₊ / ↑(q fun i => (x i).1.1)) s * (2 * u s x * H s s.toNat fun i => (x i).2))| ≤ 6 * B.K * B.ε * ∑ s, u s x
      refine (abs_sub_le _ _ _).trans ((add_le_add (p.2 _ (q0 _) _ _ b) (?_ : _ ≤ ∑ s, 2 * B.ε * (2 * u s x * B.K))).trans ?_)
      --> ⊢ |∑ s, ((B.extra s fun Y o => pr (Y / ↑(q fun i => (x i).1.1)) s * …) + ((mate ⋯).E fun Y => pr (↑Y / ↑(q fun i => (x i).1.1)) s) * …) - ∑ s, ((B.extra s fun Y o => pr (↑‖Y‖₊ / ↑(q fun i => (x i).1.1)) s * (2 * u s x * H s o fun i => (x i).2)) + (Ex.pi fun x => h.ρ).E fun y => pr (↑‖e2 y‖₊ / ↑(q fun i => (x i).1.1)) s * (2 * u s x * H s s.toNat fun i => (x i).2))| ≤ ∑ s, 2 * B.ε * (2 * u s x * B.K)
      · simp only [Rule.extra, coe_nnnorm, Real.norm_eq_abs, abs_exp, abs_of_pos (e2_pos _), ← sum_sub_distrib,
          add_sub_add_left_eq_sub, Ex.mul', ← sub_mul]
        --> ⊢ |∑ x_1, (((mate ⋯).E fun Y => pr (↑Y / ↑(q fun i => (x i).1.1)) x_1) - (Ex.pi fun x => h.ρ).E fun x_2 => pr (e2 x_2 / ↑(q fun i => (x i).1.1)) x_1) * (2 * u x_1 x * H x_1 x_1.toNat fun i => (x i).2)| ≤ ∑ s, 2 * B.ε * (2 * u s x * B.K)
        exact norm_sum_le_of_le (E := ℝ) _ fun s _ => norm_mul_le_of_le (k.mate _ (q0 _) s) (b _ _ (s.toNat_lt.trans_le h.two))
      --> ⊢ ∑ s, 1e-18 * (2 * u s x * B.K) + ∑ s, 2 * B.ε * (2 * u s x * B.K) ≤ 6 * B.K * B.ε * ∑ s, u s x
      have := u0 true; have := u0 false
      --> this✝ : 0 ≤ u true x;  this : 0 ≤ u false x
      grw [Fintype.sum_bool, h.ε_ge]; simp only [Fintype.sum_bool]; /-> ⊢ B.ε * (2 * u true x * B.K) + B.ε * (2 * u false x * B.K) + (2 * B.ε * (2 * u true x * B.K) + 2 * B.ε * (2 * u false x * B.K)) ≤ 6 * B.K * B.ε * (u true x + u false x) -/ linarith only
    _ ≤ _ := by
      rw [Ex.mul, Ex.sum _ (by fun_prop)]
      --> ⊢ 6 * B.K * B.ε * ∑ i, (Ex.pi fun x => W σ h).E (u i) ≤ 12 * B.K * B.ε
      grw [Fintype.sum_bool, (h.marg_W σ).le h.tm_ρ q _ t c, (h.marg_W σ).le h.tm_ρ q _ t c]
      --> ⊢ 6 * B.K * B.ε * (1 + 1) ≤ 12 * B.K * B.ε
      linarith only

theorem Partner.mean (p : h.Partner P) (k : h.Env V) (hm : B.M.D ≤ m ∧ m ≤ B.M.D + 1) (F Q : Bool → ℕ → _)
    (b : ∀ s, ∀ o < B.no, h.Bound (m := m) σ (F s o) (Q s o)) :
    sgn σ * (P.E (fun z => (gib z.1 t fun _ => V).E (F z.1.2 z.2)) - B.mean fun s Y o => B.eval Y t.1 s t.2 (Q s o)) ≤
      100 * B.K * B.ε := by
  choose! H _ e l _ using id b
  --> H : Bool → ℕ → (Fin (m + 1) → B.Ft) → ℝ
  --> h✝ : ∀ (s : Bool), ∀ o < B.no, ∀ (l : Fin (m + 1) → Let B.n), (H s o fun i => h.tf (l i)) = F s o l
  --> e : ∀ (s : Bool), ∀ o < B.no, (Λ σ h) (H s o) = Q s o
  --> l : ∀ (s : Bool), ∀ o < B.no, ∀ (l : Fin (m + 1) → B.Ft), |H s o l| ≤ B.K
  --> a✝ : ∀ (s : Bool), ∀ o < B.no, ∀ (j : Fin (m + 1)) (l : Fin m → B.Ft) (d : (B.Ft → ℝ) →ₗ[ℝ] ℝ) (η : ℝ), (∀ b ≤ B.n + 1, (B.Side σ d η fun a => chi (↑a.v < b)) ∧ ∀ (τ : Bool), B.Side τ d η fun x => x.x τ b) → |d 1| ≤ η → (sgn σ * d fun a => H s o (j.insertNth a l)) ≤ 2 * B.K * η
  have c : Continuous fun p : _ × _ × _ => H p.1 p.2.1 p.2.2 := continuous_of_discreteTopology
  --> c : Continuous fun p => H p.1 p.2.1 p.2.2
  have c : Continuous fun p : _ × _ × _ => F p.1 p.2.1 p.2.2 := continuous_of_discreteTopology
  --> c : Continuous fun p => F p.1 p.2.1 p.2.2
  have a (z : T × Fin B.no) := (congrArg (fun x => sgn σ * (_ - x)) ((h.gib_W σ z.1 t _).trans (congrArg _ (e _ _ z.2.2)))).trans_le
    ((b z.1.2 _ z.2.2).le z.1 t k hm)
  --> a : ∀ (z : T × Fin B.no), sgn σ * ((gib z.1 t fun x => V).E (F z.1.2 ↑z.2) - (gib z.1 t fun x => W σ h).E (H z.1.2 ↑z.2)) ≤ B.K * B.ε * (12.8 + 3.1 * cp ↑z.1.1)
  have a := P.mono a
  --> a : (P.E fun x => sgn σ * ((gib x.1 t fun x => V).E (F x.1.2 ↑x.2) - (gib x.1 t fun x => W σ h).E (H x.1.2 ↑x.2))) ≤ P.E fun x => B.K * B.ε * (12.8 + 3.1 * cp ↑x.1.1)
  rw [P.mul, P.mul, P.sub (by fun_prop) (by fun_prop)] at a
  --> a : sgn σ * ((P.E fun x => …) - P.E fun x => …) ≤ B.K * B.ε * P.E fun x => 12.8 + 3.1 * cp ↑x.1.1
  have s := (sgn_le σ _).trans (p.swap (σ := σ) t k H l)
  --> s : sgn σ * ((P.E fun z => (gib z.1 t fun x => W σ h).E (H z.1.2 ↑z.2)) - B.mean fun s Y o => (gib (‖Y‖₊, s) t fun x => W σ h).E (H s o)) ≤ 12 * B.K * B.ε
  simp only [h.mean_eq, Rule.extra, sum_range (n := B.no), gib_W _ _ (_, _), coe_nnnorm, Real.norm_eq_abs, abs_exp,
    abs_of_pos (e2_pos _), e _ _ (Fin.is_lt _), e _ _ ((Bool.toNat_lt _).trans_le h.two)] at a s ⊢
  --> a : sgn σ * (… - P.E fun x => B.eval (↑x.1.1) (↑t.1) x.1.2 t.2 (Q x.1.2 ↑x.2)) ≤ …
  --> s : sgn σ * ((P.E fun z => B.eval (↑z.1.1) (↑t.1) z.1.2 t.2 (Q z.1.2 ↑z.2)) - ∑ x, (∑ x_1, ∑ x_2 ∈ range 520, B.atom x (↑x_1) x_2 * (B.eval (rexp (↑x_2 / 10 - 32)) (↑t.1) x t.2 (Q x ↑x_1) - B.eval (rexp (↑x_2 / 10 - 32)) (↑t.1) x t.2 (Q x x.toNat)) / 2 + (Ex.pi fun x => h.ρ).E fun y => B.eval (e2 y) (↑t.1) x t.2 (Q x x.toNat))) ≤ 12 * B.K * B.ε
  --> ⊢ sgn σ * (… - ∑ x, (∑ i, ∑ x_1 ∈ range 520, B.atom x (↑i) x_1 * (B.eval (rexp (↑x_1 / 10 - 32)) (↑t.1) x t.2 (Q x ↑i) - B.eval (rexp (↑x_1 / 10 - 32)) (↑t.1) x t.2 (Q x x.toNat)) / 2 + (Ex.pi fun x => h.ρ).E fun y => B.eval (e2 y) (↑t.1) x t.2 (Q x x.toNat))) ≤ 100 * B.K * B.ε
  have := h.one_le
  --> this : 1 ≤ B.K
  have := h.ε_pos
  --> this : 0 < B.ε
  linear_combination a + s + B.K * B.ε * p.le_cp 12.8 (c := 3.1) (by norm_num) + 0.4 * B.K * h.ε_pos.le

end Ok

end Box

end

end GT.Lev

end

section -- Gen2.Lat.Rule




/-! The kernel of the program is below `1 / Z`, whatever the inputs. -/

namespace GT.Lat
open Finset Real Law Numerics

noncomputable section
attribute [-simp] CharP.cast_eq_zero BooleanRing.mul_add_mul

theorem sum_window {M} [AddCommMonoid M] (f : ℕ → M) {a l n} (h : ∀ i < l, a + i < n) (k : ∀ i < n, i < a ∨ a + l ≤ i → f i = 0) :
    ∑ i ∈ range n, f i = ∑ i ∈ range l, f (a + i) :=
  (sum_of_injOn (a + ·) (by simp [Set.InjOn]) (by simpa) (fun i p q => k i (mem_range.1 p) (by
    --> ⊢ i < a ∨ a + l ≤ i
    contrapose! q; exact ⟨i - a, by grind⟩)) fun _ _ => rfl).symm

theorem of_one {p : Prop} {_ : Decidable p} (h : ite p 1 0 = 1) : p := by grind

def cc (f : ℕ → ℝ) : ℂ := ⟨f 0, f 1⟩

theorem Qexp_eq (x y) : cc (Qexp · x y) = .exp ⟨x, y⟩ := by
  apply Complex.ext <;> simp [cc, Qexp, Complex.exp_re, Complex.exp_im]

def gum (g : ℕ) (z : ℂ) : ℂ := ∑ t ∈ range Qnu, Qw g t * (Qtau t * z.exp * .exp (-(Qtau t * z.exp)))

theorem Qc_zero {r z k} (h : ¬(z < 200 ∧ Qlo r z ≤ k ∧ k < Qlo r z + Qlen r z)) : cc (Qc r z k) = 0 :=
  Complex.ext (if_neg (by omega)) (if_neg (by omega))

theorem sector {z : ℂ} (h : |z.im| ≤ 0.375) : 2.5 * |z.exp.im| ≤ z.exp.re ∧ exp z.re ≤ 2 * z.exp.re := by
  have : 0.929 ≤ cos z.im := by grw [← one_sub_sq_div_two_le_cos, ← sq_abs, h]; /-> ⊢ 0.929 ≤ 1 - 0.375 ^ 2 / 2 -/ norm_num
  have s : |sin z.im| ≤ 0.371 := abs_le_of_sq_le_sq (by grw [sin_sq, ← this]; norm_num) (by norm_num)
  grw [Complex.exp_re, Complex.exp_im, abs_mul, abs_exp, s, ← this]
  --> ⊢ 2.5 * (rexp z.re * 0.371) ≤ rexp z.re * 0.929 ∧ rexp z.re ≤ 2 * (rexp z.re * 0.929)
  constructor <;> linarith [exp_pos z.re]

theorem Leb.rule (L : Leb) {n i0 i1 : ℕ} {c l : ℕ → ℂ} {a : ℕ → ℝ} {b x s d S : ℝ} (hs : s = Qs (i0 + 20)) (ha : ∀ k, ‖c k‖ ≤ a k)
    (S0 : 0 ≤ S) (x0 : 0 ≤ x) (b0 : 0 ≤ b) (b1 : b ≤ x + 3) (x1 : (x + 9) * s ≤ 1)
    (T : ∑ k ∈ range n, a k * exp ((b - (l k).re) * (Qs i1 - s)) ≤ d)
    (N : ∀ k < n, a k = 0 ∨ (l k).re * s ≤ 1.01 ∧ |(l k).im| ≤ 2.5 * ((l k).re - b))
    (G : ∀ i, i0 + i < i1 + 21 → let S := Qs (i0 + i) - s
      |exp (b * S) * (exp (-(S / 2 + x) * S) - ∑ k ∈ range n, (c k * .exp (-l k * S)).re)| ≤
        (d - (1000000 + 3 * ∑ k ∈ range n, a k) * 2e-33) / 2.4) :
    ∑ k ∈ range n, (c k * .exp (-l k * S)).re - d / exp (b * S) ≤ if S < Qs i1 - s then exp (-(S / 2 + x) * S) else 0 := by
  have s0 : 0 < s := hs ▸ exp_pos _
  have a0 (k) := (norm_nonneg _).trans (ha k)
  --> a0 : ∀ (k : ℕ), 0 ≤ a k
  rw [sub_le_comm, le_div_iff₀ (exp_pos _)]
  --> ⊢ (… - …) * rexp (b * S) ≤ d
  split_ifs with h; swap
  --> h : ¬S < Qs i1 - s  ⊢ (∑ k ∈ range n, (c k * Complex.exp (-l k * ↑S)).re - 0) * rexp (b * S) ≤ d
  · grw [← T, sub_zero, sum_mul]
    --> ⊢ ∑ i ∈ range n, (c i * Complex.exp (-l i * ↑S)).re * rexp (b * S) ≤ ∑ k ∈ range n, a k * rexp ((b - (l k).re) * (Qs i1 - s))
    refine sum_le_sum fun k i => ?_
    --> k : ℕ;  i : k ∈ range n
    --> ⊢ (c k * Complex.exp (-l k * ↑S)).re * rexp (b * S) ≤ a k * rexp ((b - (l k).re) * (Qs i1 - s))
    grw [Complex.re_le_norm, norm_mul, ha, Complex.norm_exp, mul_assoc, ← exp_add]
    --> ⊢ a k * rexp ((-l k * ↑S).re + b * S) ≤ a k * rexp ((b - (l k).re) * (Qs i1 - s))
    obtain e | ⟨-, e⟩ := N k (mem_range.1 i); /-> e : a k = 0 -/ simp [e]
    --> e : |(l k).im| ≤ 2.5 * ((l k).re - b)
    gcongr _ * exp ?_; /-> ⊢ 0 ≤ a k -/ exact a0 k
    --> ⊢ (-l k * ↑S).re + b * S ≤ (b - (l k).re) * (Qs i1 - s)
    simp; /-> ⊢ b * S ≤ (l k).re * S + (b - (l k).re) * (Qs i1 - s) -/ nlinarith only [e, h, abs_nonneg (l k).im]
  --> h : S < Qs i1 - s
  --> ⊢ (∑ k ∈ range n, (c k * Complex.exp (-l k * ↑S)).re - rexp (-(S / 2 + x) * S)) * rexp (b * S) ≤ d
  let g (c l w : ℂ) := c * .exp ((b - l) * w)
  let f (w : ℂ) := .exp ((b - x - w / 2) * w) - ∑ k ∈ range n, (g (c k) (l k) w + g (star (c k)) (star (l k)) w) / 2
  have e (S : ℝ) : f S = (exp (b * S) * (exp (-(S / 2 + x) * S) - ∑ k ∈ range n, (c k * .exp (-l k * S)).re) : ℝ) := by
    simp [f, g, Complex.re_eq_add_conj, -Complex.mul_re, ← Complex.exp_conj, mul_sub, mul_sum, mul_div, mul_add,
      mul_left_comm (Complex.exp _), ← Complex.exp_add]
    --> ⊢ Complex.exp ((↑b - ↑x - ↑S / 2) * ↑S) - ∑ x ∈ range n, (c x * Complex.exp ((↑b - l x) * ↑S) + (starRingEnd ℂ) (c x) * Complex.exp ((↑b - (starRingEnd ℂ) (l x)) * ↑S)) / 2 = Complex.exp (↑b * ↑S + (-↑x + -(↑S / 2)) * ↑S) - ∑ x ∈ range n, (c x * Complex.exp (↑b * ↑S + -(l x * ↑S)) + (starRingEnd ℂ) (c x) * Complex.exp (↑b * ↑S + -((starRingEnd ℂ) (l x) * ↑S))) / 2
    ring_nf
  have S1 : 0 < S + s := add_pos_of_nonneg_of_pos S0 s0
  have := L.small (R := 48) (η := 2e-33) (f := fun z => f (z.exp - s)) (x := log (S + s)) (B := 1000000 + 3 * ∑ k ∈ range n, a k)
    (ε := (d - (1000000 + 3 * ∑ k ∈ range n, a k) * 2e-33) / 2.4) (by decide +kernel) (i0 / 128 - 64) 128⁻¹ (by simp) ?_
    (fun z z1 _ => ⟨by unfold f g; fun_prop, ?_⟩) fun i k => ?_
  any_goals simp only [← Complex.ofReal_exp, ← Complex.ofReal_sub, e, Complex.norm_real, norm_eq_abs]
  --> this : ‖f (Complex.exp ↑(log (S + s)) - ↑s)‖ ≤ 2.4 * ((d - (1000000 + 3 * ∑ k ∈ range n, a k) * 2e-33) / 2.4) + (1000000 + 3 * ∑ k ∈ range n, a k) * ↑2e-33
  · simp only [← Complex.ofReal_exp, ← Complex.ofReal_sub, e, Complex.norm_real, norm_eq_abs, exp_log S1, add_sub_cancel_right,
      Rat.cast_ofScientific] at this
    --> this : |rexp (b * S) * (rexp (-(S / 2 + x) * S) - ∑ k ∈ range n, (c k * Complex.exp (-l k * ↑S)).re)| ≤ … + (1000000 + 3 * ∑ k ∈ range n, a k) * 2e-33
    linear_combination (abs_le.1 this).1
  --> ⊢ ↑i0 / 128 - 64 + 39 / 2 * 128⁻¹ ≤ log (S + s)
  · grw [← S0, zero_add, hs, Qs, log_exp]; push_cast; /-> ⊢ ↑i0 / 128 - 64 + 39 / 2 * 128⁻¹ ≤ (↑i0 + 20) / 128 - 64 -/ linarith only
  --> z : ℂ;  z1 : |z.im| ≤ ↑48 * 128⁻¹;  x✝ : |z.re - log (S + s)| ≤ (↑48 + 41) * 128⁻¹
  --> ⊢ ‖f (Complex.exp z - ↑s)‖ ≤ 1000000 + 3 * ∑ k ∈ range n, a k
  · obtain ⟨z1, -⟩ := @sector z (by push_cast at z1; /-> z1 : |z.im| ≤ 48 * 128⁻¹  ⊢ |z.im| ≤ 0.375 -/ linarith only [z1])
    --> z1 : 2.5 * |(Complex.exp z).im| ≤ (Complex.exp z).re
    generalize z.exp = w at z1
    --> w : ℂ;  z1 : 2.5 * |w.im| ≤ w.re  ⊢ ‖f (w - ↑s)‖ ≤ 1000000 + 3 * ∑ k ∈ range n, a k
    have w0 := abs_nonneg w.im
    --> w0 : 0 ≤ |w.im|
    rw [mul_sum]
    --> ⊢ ‖f (w - ↑s)‖ ≤ 1000000 + ∑ i ∈ range n, 3 * a i
    refine norm_sub_le_of_le ?_ (norm_sum_le_of_le _ fun k i => ?_)
    --> ⊢ ‖Complex.exp ((↑b - ↑x - (w - ↑s) / 2) * (w - ↑s))‖ ≤ 1000000
    · grw [Complex.norm_exp, exp_le' 12 ?_]; /-> ⊢ 3 ^ 12 ≤ 1000000 -/ norm_num
      --> ⊢ ((↑b - ↑x - (w - ↑s) / 2) * (w - ↑s)).re ≤ ↑12
      have : w.im ^ 2 ≤ 0.16 * w.re ^ 2 := by grw [← z1]; /-> ⊢ w.im ^ 2 ≤ 0.16 * (2.5 * |w.im|) ^ 2 -/ linarith only [sq_abs w.im]
      simp; /-> ⊢ (b - x - (w.re - s) / 2) * (w.re - s) + w.im / 2 * w.im ≤ 12 -/ nlinarith only [this, z1, w0, s0, b0, b1, x1, show s ≤ 1 by nlinarith only [x0, x1, s0], sq_nonneg (w.re - 5)]
    --> k : ℕ;  i : k ∈ range n
    --> ⊢ ‖(g (c k) (l k) (w - ↑s) + g (star (c k)) (star (l k)) (w - ↑s)) / 2‖ ≤ 3 * a k
    obtain e | ⟨e, m⟩ := N k (mem_range.1 i); simp [g, e, norm_le_zero_iff.1 (e ▸ ha k)]
    --> e : (l k).re * s ≤ 1.01;  m : |(l k).im| ≤ 2.5 * ((l k).re - b)
    have (v : ℂ) (p : v.re = (l k).re) (q : |v.im| = |(l k).im|) : ‖Complex.exp ((b - v) * (w - s))‖ ≤ 3 := by
      rw [Complex.norm_exp, ← le_log_iff_exp_le three_pos]
      --> ⊢ ((↑b - v) * (w - ↑s)).re ≤ log 3
      simp [p]; grw [le_abs_self (v.im * _), abs_mul, q, m, ← log_three_gt_d9]
      --> ⊢ (b - (l k).re) * (w.re - s) + 2.5 * ((l k).re - b) * |w.im| ≤ 1.0986122885
      nlinarith only [e, m, z1, abs_nonneg (l k).im, b0, s0]
    unfold g
    --> ⊢ ‖(c k * Complex.exp ((↑b - l k) * (w - ↑s)) + star (c k) * Complex.exp ((↑b - star (l k)) * (w - ↑s))) / 2‖ ≤ 3 * a k
    grw [norm_div, norm_add_le, norm_mul, norm_mul, norm_star, ha, this _ rfl rfl, this (star (l k)) rfl (by simp)]
    --> ⊢ (a k * 3 + a k * 3) / ‖2‖ ≤ 3 * a k
    exacts [by simp [mul_comm], a0 k, a0 k]
  --> i : ℕ;  k : ↑i0 / 128 - 64 + ↑i * 128⁻¹ ≤ log (S + s) + 41 / 2 * 128⁻¹
  --> ⊢ |rexp (b * (rexp (↑i0 / 128 - 64 + ↑i * 128⁻¹) - s)) * (rexp (-((rexp (↑i0 / 128 - 64 + ↑i * 128⁻¹) - s) / 2 + x) * (rexp (↑i0 / 128 - 64 + ↑i * 128⁻¹) - s)) - ∑ k ∈ range n, (c k * Complex.exp (-l k * ↑(rexp (↑i0 / 128 - 64 + ↑i * 128⁻¹) - s))).re)| ≤ (d - (1000000 + 3 * ∑ k ∈ range n, a k) * 2e-33) / 2.4
  refine le_of_eq_of_le (by rw [show exp (i0 / 128 - 64 + i * 128⁻¹) = Qs (i0 + i) by simp [Qs]; ring]) (G i ?_)
  --> ⊢ i0 + i < i1 + 21
  grw [h, sub_add_cancel, Qs, log_exp] at k; rify; /-> k : ↑i0 / 128 - 64 + ↑i * 128⁻¹ < ↑i1 / 128 - 64 + 41 / 2 * 128⁻¹  ⊢ ↑i0 + ↑i < ↑i1 + 21 -/ linarith only [k]

def Near (e : ℝ) (q : ℕ) (v : ℂ) : Prop := ‖v - 1‖ ≤ exp e - 1 ∧ (q = 0 → v.im = 0 ∧ 1 ≤ v.re)

theorem Near.mul {a b q v w} (h : Near a q v) (k : Near b q w) : Near (a + b) q (v * w) := by
  refine ⟨?_, fun e => by simp [h.2 e, k.2 e, one_le_mul_of_one_le_of_one_le]⟩
  --> ⊢ ‖v * w - 1‖ ≤ rexp (a + b) - 1
  exact le_of_eq_of_le (congrArg _ (by ring)) ((norm_add_le_of_le (norm_mul_le_of_le h.1 k.1) (norm_add_le_of_le h.1 k.1)).trans_eq
    (by rw [exp_add]; /-> ⊢ (rexp a - 1) * (rexp b - 1) + (rexp a - 1 + (rexp b - 1)) = rexp a * rexp b - 1 -/ ring))

theorem Near.le {e S a b : ℝ} {q} {v c l : ℂ} (h : Near (e * S) q v) (e0 : 0 ≤ e) (k : e < l.re - b) (i : ‖c‖ ≤ a) :
    (c * (v * .exp (-l * S))).re ≤ (c * .exp (-l * S)).re + a * (e / (l.re - b)) / exp (b * S) := by
  have p := e0.trans_lt k
  --> p : 0 < l.re - b
  have := convexOn_exp.2 (x := 0) (y := (l.re - b) * S) trivial trivial (sub_nonneg.2 ((div_le_one p).2 k.le)) (div_nonneg e0 p.le) (by simp)
  --> this : rexp ((1 - e / (l.re - b)) • 0 + (e / (l.re - b)) • ((l.re - b) * S)) ≤ (1 - e / (l.re - b)) • rexp 0 + (e / (l.re - b)) • rexp ((l.re - b) * S)
  simp [← mul_assoc, p.ne'] at this
  --> this : rexp (e * S) ≤ 1 - e / (l.re - b) + e / (l.re - b) * rexp ((l.re - b) * S)
  have n : ‖v - 1‖ ≤ e / (l.re - b) * exp ((l.re - b) * S) := by linarith [h.1, div_nonneg e0 p.le]
  rw [← sub_le_iff_le_add', ← Complex.sub_re, ← mul_sub, ← sub_one_mul]
  --> ⊢ (c * ((v - 1) * Complex.exp (-l * ↑S))).re ≤ a * (e / (l.re - b)) / rexp (b * S)
  refine (Complex.re_le_norm _).trans ((norm_mul_le_of_le i (norm_mul_le_of_le n le_rfl)).trans_eq ?_)
  --> ⊢ a * (e / (l.re - b) * rexp ((l.re - b) * S) * ‖Complex.exp (-l * ↑S)‖) = a * (e / (l.re - b)) / rexp (b * S)
  simp [Complex.norm_exp, sub_mul, exp_sub, exp_neg]; /-> ⊢ a * (e / (l.re - b) * (rexp (l.re * S) / rexp (b * S)) * (rexp (l.re * S))⁻¹) = a * (e / (l.re - b)) / rexp (b * S) -/ field

def keep (r k m : ℕ) (v : ℂ) : ℂ := if Qcore r k = 0 ∨ m ≤ Qhi r k then v else 0

theorem Near.cut {e S a b y : ℝ} {q r j m} {v c l : ℂ} (h : Near (e * S) q v) (e0 : 0 ≤ e) (k : e < l.re - b) (i : ‖c‖ ≤ a) (y0 : 0 ≤ y)
    (x : Qcore r j ≠ 0 ∧ Qhi r j < m → exp ((b - l.re) * S) ≤ y) :
    (c * (keep r j m v * .exp (-l * S))).re ≤ (c * .exp (-l * S)).re + a * (e / (l.re - b) + y) / exp (b * S) := by
  have := e0.trans_lt k; have := (norm_nonneg _).trans i
  --> this✝ : 0 < l.re - b;  this : 0 ≤ a
  unfold keep; split_ifs with p; /-> p : Qcore r j = 0 ∨ m ≤ Qhi r j  ⊢ (c * (v * Complex.exp (-l * ↑S))).re ≤ … -/ grw [← y0, add_zero, h.le e0 k i]
  --> p : ¬(Qcore r j = 0 ∨ m ≤ Qhi r j)  ⊢ (c * (0 * Complex.exp (-l * ↑S))).re ≤ …
  rw [zero_mul, mul_zero, Complex.zero_re, ← neg_le_iff_add_nonneg']
  --> ⊢ -(c * Complex.exp (-l * ↑S)).re ≤ a * (e / (l.re - b) + y) / rexp (b * S)
  grw [neg_le_abs, Complex.abs_re_le_norm, norm_mul, i, ← e0, ← x (by omega)]
  --> ⊢ a * ‖Complex.exp (-l * ↑S)‖ ≤ a * (0 / (l.re - b) + rexp ((b - l.re) * S)) / rexp (b * S)
  simp [Complex.norm_exp, mul_div_assoc, ← exp_sub, sub_mul]

theorem plain_le (p) [Decidable p] {S b x y c : ℝ} (j : y ≤ x) (h : 0 ≤ S) (k : b < x) (i : 0.275 ≤ -c * (x - b) ^ 2) :
    exp (-(x * S)) + c / exp (b * S) ≤ if p ∧ 4 ≤ S then 0 else exp (-(S / 2 + y) * S) := by
  have c0 : 0 ≤ -c := by nlinarith [sq_nonneg (x - b)]
  have := sub_pos.2 k
  --> this : 0 < x - b
  have : (2.7 * ((x - b) * S / 2 - 1 + 1)) ^ 2 ≤ (exp 1 * exp ((x - b) * S / 2 - 1)) ^ 2 := by
    grw [← exp_one_gt_d9, ← add_one_le_exp] <;> simp only [sub_add_cancel] <;> first | positivity | gcongr; norm_num
  rw [← exp_add, ← exp_nat_mul, add_sub_cancel, Nat.cast_two, mul_div_cancel₀ _ two_ne_zero] at this
  --> this : (2.7 * ((x - b) * S / 2 - 1 + 1)) ^ 2 ≤ rexp ((x - b) * S)
  trans (-(S ^ 2 / 2) + 1) * exp (-(x * S))
  --> ⊢ rexp (-(x * S)) + c / rexp (b * S) ≤ (-(S ^ 2 / 2) + 1) * rexp (-(x * S))
  · grw [← show c * exp ((x - b) * S) ≤ -(S ^ 2 / 2) by nlinarith only [this, c0, i, sq_nonneg S], sub_mul, exp_sub, exp_neg]
    --> ⊢ (rexp (x * S))⁻¹ + c / rexp (b * S) ≤ (c * (rexp (x * S) / rexp (b * S)) + 1) * (rexp (x * S))⁻¹
    exact le_of_eq (by field)
  --> ⊢ (-(S ^ 2 / 2) + 1) * rexp (-(x * S)) ≤ if p ∧ 4 ≤ S then 0 else rexp (-(S / 2 + y) * S)
  split_ifs with l; /-> l : p ∧ 4 ≤ S  ⊢ (-(S ^ 2 / 2) + 1) * rexp (-(x * S)) ≤ 0 -/ exact mul_nonpos_of_nonpos_of_nonneg (by nlinarith only [l.2]) (exp_nonneg _)
  --> l : ¬(p ∧ 4 ≤ S)  ⊢ (-(S ^ 2 / 2) + 1) * rexp (-(x * S)) ≤ rexp (-(S / 2 + y) * S)
  grw [add_one_le_exp, ← exp_add, exp_le_exp]; /-> ⊢ -(S ^ 2 / 2) + -(x * S) ≤ -(S / 2 + y) * S -/ linarith [mul_le_mul_of_nonneg_right j h]

theorem her_succ (r k m) : (m + 1 : ℕ) * cc (Qher (m + 1) r k) = (if m = 0 then 0 else cc (Qher (m - 1) r k)) - cc (Qlam r k) * cc (Qher m r k) := by
  split_ifs with h <;> simp [Complex.ext_iff, cc, Qher.eq_1 (m + 1), Lmul, mul_div_cancel₀ _ (m.cast_add_one_ne_zero (R := ℝ)), h, Qher.eq_1 1]

theorem her_deriv (r k n) (x : ℂ) : HasDerivAt (fun x => (∑ m ∈ range (n + 1), cc (Qher m r k) * x ^ m) * .exp (cc (Qlam r k) * x - x ^ 2 / 2))
    (-(((n + 1 : ℕ) * cc (Qher (n + 1) r k) * x ^ n + cc (Qher n r k) * x ^ (n + 1)) * .exp (cc (Qlam r k) * x - x ^ 2 / 2))) x := by
  refine ((HasDerivAt.fun_sum fun m _ => (hasDerivAt_pow m x).const_mul _).fun_mul
    ((hasDerivAt_const_mul _).fun_sub ((hasDerivAt_pow 2 x).div_const 2)).cexp).congr_deriv ?_
  --> ⊢ (∑ i ∈ range (n + 1), cc (Qher i r k) * (↑i * x ^ (i - 1))) * … + (∑ i ∈ range (n + 1), cc (Qher i r k) * x ^ i) * (… * (cc (Qlam r k) - ↑2 * x ^ (2 - 1) / 2)) = -((↑(n + 1) * cc (Qher (n + 1) r k) * x ^ n + cc (Qher n r k) * x ^ (n + 1)) * Complex.exp (cc (Qlam r k) * x - x ^ 2 / 2))
  induction n with
  --> ⊢ (∑ i ∈ range (0 + 1), …) * … + (∑ i ∈ range (0 + 1), cc (Qher i r k) * x ^ i) * … = -((↑(0 + 1) * cc (Qher (0 + 1) r k) * x ^ 0 + cc (Qher 0 r k) * x ^ (0 + 1)) * …)
  | zero => rw [her_succ]; simp; /-> ⊢ cc (Qher 0 r k) * (… * (cc (Qlam r k) - x)) = -((-(cc (Qlam r k) * cc (Qher 0 r k)) + cc (Qher 0 r k) * x) * …) -/ ring
  --> ih : (∑ i ∈ range (n + 1), cc (Qher i r k) * (↑i * x ^ (i - 1))) * Complex.exp (cc (Qlam r k) * x - x ^ 2 / 2) + (∑ i ∈ range (n + 1), cc (Qher i r k) * x ^ i) * (Complex.exp (cc (Qlam r k) * x - x ^ 2 / 2) * (cc (Qlam r k) - ↑2 * x ^ (2 - 1) / 2)) = -((↑(n + 1) * cc (Qher (n + 1) r k) * x ^ n + cc (Qher n r k) * x ^ (n + 1)) * Complex.exp (cc (Qlam r k) * x - x ^ 2 / 2))
  --> ⊢ (∑ i ∈ range (n + 1 + 1), …) * … + (∑ i ∈ range (n + 1 + 1), cc (Qher i r k) * x ^ i) * … = -((↑(n + 1 + 1) * cc (Qher (n + 1 + 1) r k) * x ^ (n + 1) + cc (Qher (n + 1) r k) * x ^ (n + 1 + 1)) * …)
  | succ n ih => rw [her_succ, if_neg n.succ_ne_zero]; simp only [sum_range_succ _ (n + 1), Nat.add_sub_cancel] at ih ⊢; /-> ⊢ (∑ i ∈ range (n + 1), … + cc (Qher (n + 1) r k) * (↑(n + 1) * x ^ n)) * … + (∑ i ∈ range (n + 1), cc (Qher i r k) * x ^ i + cc (Qher (n + 1) r k) * x ^ (n + 1)) * … = -(((cc (Qher n r k) - cc (Qlam r k) * cc (Qher (n + 1) r k)) * x ^ (n + 1) + …) * …) -/ linear_combination ih

theorem her_real {r k} (h : Qcx r k = 0) (m) : Qher m r k 1 = 0 := by
  induction m using Nat.twoStepInduction <;> rw [Qher] <;> simp [*, Lmul, Qlam, Qher.eq_1 0]

theorem bias_nn (r k) : 0 ≤ 3 * Qbias r k := by unfold Qbias Qtiny; /-> ⊢ 0 ≤ 3 * if Qcut r k = 0 then 0 else (14 * (|Qher 14 r k 0| + |Qher 14 r k 1|) * rexp (↑(Qcut0 r k) / 8 - 266) ^ 13 + (|Qher 13 r k 0| + |Qher 13 r k 1|) * rexp (↑(Qcut0 r k) / 8 - 266) ^ 14) * 2 -/ positivity

theorem poly_near {r k x} (h : Qcut r k ≠ 0) (x0 : 0 ≤ x) (x1 : x ≤ Qtiny r k) :
    Near (3 * Qbias r k * x) (Qcx r k) ((∑ m ∈ range 14, cc (Qpoly r k m) * x ^ m) * .exp (cc (Qlam r k) * x - x ^ 2 / 2)) := by
  obtain ⟨-, -, a, b⟩ := (ite_ne_right_iff.1 h).1
  --> a : Qtiny r k ≤ Qlam r k 0;  b : Qlam r k 0 * Qtiny r k ≤ 0.69
  have E (y : ℝ) (i : y ≤ x) : ‖(cc (Qlam r k) * y - y ^ 2 / 2).exp‖ ≤ 2 := by
    grw [Complex.norm_exp, ← le_log_iff_exp_le two_pos, ← log_two_gt_d9]; simp [cc, sq]; /-> ⊢ Qlam r k 0 * y ≤ 0.6931471803 + y * y / 2 -/ nlinarith
  have n (m) : ‖cc (Qher m r k)‖ ≤ |Qher m r k 0| + |Qher m r k 1| := Complex.norm_le_abs_re_add_abs_im _
  have := norm_image_sub_le_of_norm_deriv_le_segment' (a := 0) (C := Qbias r k) (fun y _ => (her_deriv r k 13 y).comp_ofReal.hasDerivWithinAt)
    (fun y i => by
      --> y : ℝ;  i : y ∈ Set.Ico 0 x
      --> ⊢ ‖-((↑(13 + 1) * cc (Qher (13 + 1) r k) * ↑y ^ 13 + cc (Qher 13 r k) * ↑y ^ (13 + 1)) * Complex.exp (cc (Qlam r k) * ↑y - ↑y ^ 2 / 2))‖ ≤ Qbias r k
      have p (m) : ‖(y : ℂ) ^ m‖ ≤ Qtiny r k ^ m := by rw [norm_pow]; gcongr; /-> ⊢ ‖↑y‖ ≤ Qtiny r k -/ exact (Complex.norm_of_nonneg i.1).trans_le (i.2.le.trans x1)
      rw [norm_neg, Qbias, if_neg h]
      --> ⊢ ‖… * …‖ ≤ (14 * (|Qher 14 r k 0| + |Qher 14 r k 1|) * Qtiny r k ^ 13 + (|Qher 13 r k 0| + |Qher 13 r k 1|) * Qtiny r k ^ 14) * 2
      exact norm_mul_le_of_le (norm_add_le_of_le (norm_mul_le_of_le (norm_mul_le_of_le (by simp) (n _)) (p _))
        (norm_mul_le_of_le (n _) (p _))) (E y i.2.le)) x ⟨x0, le_rfl⟩
  --> this : ‖(∑ m ∈ range (13 + 1), cc (Qher m r k) * ↑x ^ m) * Complex.exp (cc (Qlam r k) * ↑x - ↑x ^ 2 / 2) - (∑ m ∈ range (13 + 1), cc (Qher m r k) * ↑0 ^ m) * Complex.exp (cc (Qlam r k) * ↑0 - ↑0 ^ 2 / 2)‖ ≤ Qbias r k * (x - 0)
  have e (m) : cc (Qpoly r k m) = cc (Qher m r k) + if m = 1 then ↑(Qbias r k) else 0 := by split_ifs with i <;> simp [Complex.ext_iff, cc, Qpoly, i]
  have z := bias_nn r k
  --> z : 0 ≤ 3 * Qbias r k
  simp [zero_pow_eq, show cc (Qher 0 r k) = 1 by simp [cc, Qher.eq_1 0]; rfl] at this
  --> this : ‖(∑ m ∈ range 14, cc (Qher m r k) * ↑x ^ m) * … - 1‖ ≤ Qbias r k * x
  simp [e, add_mul, sum_add_distrib]
  --> ⊢ Near (3 * Qbias r k * x) (Qcx r k) ((∑ x_1 ∈ range 14, cc (Qher x_1 r k) * ↑x ^ x_1) * … + ↑(Qbias r k) * ↑x * Complex.exp (cc (Qlam r k) * ↑x - ↑x ^ 2 / 2))
  generalize V : (∑ m ∈ range 14, cc (Qher m r k) * x ^ m) * _ = v at this ⊢
  --> v : ℂ
  --> V : (∑ m ∈ range 14, cc (Qher m r k) * ↑x ^ m) * Complex.exp (cc (Qlam r k) * ↑x - ↑x ^ 2 / 2) = v
  --> this : ‖v - 1‖ ≤ Qbias r k * x
  --> ⊢ Near (3 * Qbias r k * x) (Qcx r k) (v + ↑(Qbias r k) * ↑x * Complex.exp (cc (Qlam r k) * ↑x - ↑x ^ 2 / 2))
  refine ⟨?_, fun q => ?_⟩
  --> ⊢ ‖v + ↑(Qbias r k) * ↑x * Complex.exp (cc (Qlam r k) * ↑x - ↑x ^ 2 / 2) - 1‖ ≤ rexp (3 * Qbias r k * x) - 1
  · grw [add_sub_right_comm, norm_add_le, this, norm_mul, E x le_rfl, ← add_one_le_exp]; simp at z; simp [abs_of_nonneg, z, x0]; /-> z : 0 ≤ Qbias r k  ⊢ Qbias r k * x + Qbias r k * x * 2 ≤ 3 * Qbias r k * x -/ linarith
  --> q : Qcx r k = 0
  --> ⊢ ….im = 0 ∧ 1 ≤ (v + ↑(Qbias r k) * ↑x * Complex.exp (cc (Qlam r k) * ↑x - ↑x ^ 2 / 2)).re
  have i := (abs_le.1 ((v - 1).abs_re_le_norm.trans this)).1
  --> i : -(Qbias r k * x) ≤ (v - 1).re
  have l : Qlam r k 1 = 0 := if_neg (by omega)
  simp [cc, Complex.exp_re, Complex.exp_im, l, sq] at i z ⊢
  --> i : 1 ≤ v.re + Qbias r k * x;  z : 0 ≤ Qbias r k
  --> ⊢ v.im = 0 ∧ 1 ≤ v.re + Qbias r k * x * rexp (Qlam r k 0 * x - x * x / 2)
  refine ⟨V ▸ by simp [cc, Complex.exp_im, l, her_real q, ← Complex.ofReal_pow], ?_⟩
  --> ⊢ 1 ≤ v.re + Qbias r k * x * rexp (Qlam r k 0 * x - x * x / 2)
  grw [← one_le_exp] <;> nlinarith only [i, x0, x1, a]

def psi (t k p : ℕ) : ℂ := let x := Qx (Qtn t) * Qy p
  (if Qcore (Qcl t) k = 0 then 1 else if Qz (Qtn t) p = 0 then exp (x ^ 2 / 2) else 0 : ℝ) * .exp (-cc (Qlam (Qcl t) k) * x)

def spot (t p : ℕ) := if p = 0 then 0 else Qtn t + 2 * p

/-- The factor of the input at position `p`, at node `k` of time `t`: as a small input, and as the large one. -/
def item (t k p : ℕ) : Two := let x := Qx (Qtn t) * Qy p; let r := Qcl t; let z := Qz (Qtn t) p
  dual (if 2 * p < Qcut r k - Qtn t then ∑ m ∈ range 14, cc (Qpoly r k m) * x ^ m else keep r k (spot t p) (psi t k p))
    (if z = 0 then 0 else cc (Qc r z k))

def read (t k : ℕ) : Two →ₗ[ℝ] ℝ where
  toFun v := (cc (Qc (Qcl t) 0 k) * v.fst + v.snd).re
  map_add' _ _ := by simp; /-> ⊢ (cc (Qc (Qcl t) 0 k)).re * ((Du.fst x✝¹).re + (Du.fst x✝).re) - (cc (Qc (Qcl t) 0 k)).im * ((Du.fst x✝¹).im + (Du.fst x✝).im) + ((Du.snd x✝¹).re + (Du.snd x✝).re) = (cc (Qc (Qcl t) 0 k)).re * (Du.fst x✝¹).re - (cc (Qc (Qcl t) 0 k)).im * (Du.fst x✝¹).im + (Du.snd x✝¹).re + ((cc (Qc (Qcl t) 0 k)).re * (Du.fst x✝).re - (cc (Qc (Qcl t) 0 k)).im * (Du.fst x✝).im + (Du.snd x✝).re) -/ ring
  map_smul' _ _ := by simp; /-> ⊢ (cc (Qc (Qcl t) 0 k)).re * (x✝¹ * (Du.fst x✝).re) - (cc (Qc (Qcl t) 0 k)).im * (x✝¹ * (Du.fst x✝).im) + x✝¹ * (Du.snd x✝).re = x✝¹ * ((cc (Qc (Qcl t) 0 k)).re * (Du.fst x✝).re - (cc (Qc (Qcl t) 0 k)).im * (Du.fst x✝).im + (Du.snd x✝).re) -/ ring

theorem y_nn (p) : 0 ≤ Qy p := by unfold Qy; /-> ⊢ 0 ≤ if p = 0 then 0 else rexp (↑p / 4 - 141) -/ positivity

theorem esymm_nn (s : Multiset ℕ) (k) : 0 ≤ (s.map Qy).esymm k := by
  induction s using Multiset.induction generalizing k <;> cases k <;> simp [*, add_nonneg, mul_nonneg, y_nn]

theorem tau_eq (t) : Qtau t = Qx (Qtn t) ^ 2 := by rw [Qtau, Qx, ← exp_nat_mul]; /-> ⊢ rexp (↑(Qtn t) / 4 - 250) = rexp (↑2 * (↑(Qtn t) / 8 - 125)) -/ ring_nf

theorem item_near (t k p) : ∃ v, Near (3 * Qbias (Qcl t) k * (Qx (Qtn t) * Qy p)) (Qcx (Qcl t) k) v ∧ (item t k p).fst = keep (Qcl t) k (spot t p) v * psi t k p := by
  have x0 : 0 ≤ Qx (Qtn t) * Qy p := mul_nonneg (exp_nonneg _) (y_nn p)
  simp only [item, Du.mk]; split_ifs with h; swap
  --> h : ¬2 * p < Qcut (Qcl t) k - Qtn t  ⊢ ∃ v, … ∧ keep (Qcl t) k (spot t p) (psi t k p) = …
  · exact ⟨1, ⟨by simp [mul_nonneg (bias_nn ..) x0], by simp⟩, by simp [keep]⟩
  --> h : 2 * p < Qcut (Qcl t) k - Qtn t
  --> ⊢ ∃ v, … ∧ ∑ m ∈ range 14, cc (Qpoly (Qcl t) k m) * ↑(Qx (Qtn t) * Qy p) ^ m = …
  have c : Qcut (Qcl t) k ≠ 0 := by omega
  have d := (ite_ne_right_iff.1 c).1
  --> d : Qcore (Qcl t) k ≠ 0 ∧ (Qcut0 (Qcl t) k < 2142 ∧ Qcut0 (Qcl t) k ≤ Qhi (Qcl t) k) ∧ Qtiny (Qcl t) k ≤ Qlam (Qcl t) k 0 ∧ Qlam (Qcl t) k 0 * Qtiny (Qcl t) k ≤ 0.69
  rw [Qcut, if_pos d] at h
  --> h : 2 * p < Qcut0 (Qcl t) k + 1 - Qtn t
  refine ⟨_, poly_near c x0 ?_, ?_⟩
  --> ⊢ Qx (Qtn t) * Qy p ≤ Qtiny (Qcl t) k
  · grw [Qtiny, ← show Qtn t + 2 * p ≤ Qcut0 (Qcl t) k by omega, Qx, Qy]; split <;> simp [exp_nonneg, ← exp_add]; /-> h✝ : ¬p = 0  ⊢ ↑(Qtn t) / 8 - 125 + (↑p / 4 - 141) ≤ (↑(Qtn t) + 2 * ↑p) / 8 - 266 -/ linarith only
  --> ⊢ … = keep (Qcl t) k (spot t p) ((∑ m ∈ range 14, cc (Qpoly (Qcl t) k m) * ↑(Qx (Qtn t) * Qy p) ^ m) * Complex.exp (cc (Qlam (Qcl t) k) * ↑(Qx (Qtn t) * Qy p) - ↑(Qx (Qtn t) * Qy p) ^ 2 / 2)) * psi t k p
  rw [keep, if_pos (by unfold spot; /-> ⊢ Qcore (Qcl t) k = 0 ∨ (if p = 0 then 0 else Qtn t + 2 * p) ≤ Qhi (Qcl t) k -/ split <;> omega)]
  --> ⊢ … = … * … * psi t k p
  simp [psi, d.1, show Qz (Qtn t) p = 0 by unfold Qz; omega, mul_assoc, ← Complex.exp_add]
  --> ⊢ ∑ x ∈ range 14, cc (Qpoly (Qcl t) k x) * (↑(Qx (Qtn t)) * ↑(Qy p)) ^ x = (∑ x ∈ range 14, cc (Qpoly (Qcl t) k x) * (↑(Qx (Qtn t)) * ↑(Qy p)) ^ x) * Complex.exp (cc (Qlam (Qcl t) k) * (↑(Qx (Qtn t)) * ↑(Qy p)) - (↑(Qx (Qtn t)) * ↑(Qy p)) ^ 2 / 2 + ((↑(Qx (Qtn t)) * ↑(Qy p)) ^ 2 / 2 + -(cc (Qlam (Qcl t) k) * (↑(Qx (Qtn t)) * ↑(Qy p)))))
  ring_nf; /-> ⊢ ∑ x ∈ range 14, cc (Qpoly (Qcl t) k x) * ↑(Qx (Qtn t)) ^ x * ↑(Qy p) ^ x = (∑ x ∈ range 14, ↑(Qx (Qtn t)) ^ x * ↑(Qy p) ^ x * cc (Qpoly (Qcl t) k x)) * Complex.exp 0 -/ simp [mul_rotate (cc _)]

variable (F : LatFacts) {r z t : ℕ} {S : ℝ}
include F

theorem leb : Leb := fun x h => by
  --> ⊢ ∑ l ∈ Icc (-20) 20, (‖nodal ((Icc (-20) 20).erase l) ↑x‖ + ↑(Nat.factorial 20) ^ 2 / 22) / ‖nodal ((Icc (-20) 20).erase l) ↑l‖ ≤ 2.4
  rw [abs_le] at h
  --> h : -(1 / 2) ≤ x ∧ x ≤ 1 / 2
  obtain ⟨j, a, b⟩ : ∃ j : ℕ, j ≤ 2048 * x + 1024 ∧ 2048 * x + 1024 < j + 1 := ⟨_, Nat.floor_le (by linarith), Nat.lt_floor_add_one _⟩
  refine le_trans ?_ (F.1 j (by rify; /-> ⊢ ↑j < 2049 -/ linarith))
  --> ⊢ … ≤ Qleb j
  simp only [nodal, ← filter_ne', prod_filter, Int.Icc_eq_finset_map, sum_map, prod_map, norm_prod, ← Complex.ofReal_intCast,
    ← Complex.ofReal_sub, apply_ite norm, Complex.norm_real]
  simp [Qleb]
  --> ⊢ (∑ x_1 ∈ range 41, ((∏ x_2 ∈ range 41, if x_2 = x_1 then 1 else |x - (-20 + ↑x_2)|) + ↑(Nat.factorial 20) ^ 2 / 22) / ∏ x ∈ range 41, if x = x_1 then 1 else |↑x_1 - ↑x|) ≤ ∑ x ∈ range 41, ((∏ x_1 ∈ range 41, if x_1 = x then 1 else |(↑j + 0.5) / 2048 + 19.5 - ↑x_1| + 4096⁻¹) + ↑(Nat.factorial 20) ^ 2 / 22) / ∏ k ∈ range 41, if k = x then 1 else |↑x - ↑k|
  gcongr with l _ k; split_ifs; /-> l : ℕ;  a✝¹ : l ∈ range 41;  k : ℕ;  a✝ : k ∈ range 41;  h✝ : k = l  ⊢ 1 ≤ 1 -/ rfl
  --> l : ℕ;  a✝¹ : l ∈ range 41;  k : ℕ;  a✝ : k ∈ range 41;  h✝ : ¬k = l
  --> ⊢ |x - (-20 + ↑k)| ≤ |(↑j + 0.5) / 2048 + 19.5 - ↑k| + 4096⁻¹
  rw [abs_le]; /-> ⊢ -(|(↑j + 0.5) / 2048 + 19.5 - ↑k| + 4096⁻¹) ≤ x - (-20 + ↑k) ∧ x - (-20 + ↑k) ≤ … -/ constructor <;> linarith [abs_le.1 (le_refl |((j + 0.5) / 2048 + 19.5 - k : ℝ)|)]

theorem w_nn (g) (h : t ∈ range Qnu) : 0 ≤ Qw g t := ite_nonneg (F.2.1.2.1 t (mem_range.1 h)).1 le_rfl

theorem quad_le {g} (h : g < 2) (k : 0 < S) : ∑ t ∈ range Qnu, Qw g t * Qtau t * exp (-(Qtau t * S)) ≤ (1 - 1e-21) / S := by
  obtain ⟨u, rfl⟩ : ∃ u, exp u = S := ⟨_, exp_log k⟩
  --> ⊢ ∑ t ∈ range Qnu, Qw g t * Qtau t * rexp (-(Qtau t * rexp u)) ≤ (1 - 1e-21) / rexp u
  obtain ⟨a, b⟩ := F.2.1.2.2 g h
  --> a : ∑ t ∈ range Qnu, Qw g t * (1 / 300 + rexp (↑(Qtn t) / 4 - 329) + 2 * rexp (130 - ↑(Qtn t) / 4)) ≤ 0.99
  --> b : ∀ i < 51200, ∀ k < 42, Qquad g (i + 20) + 2.4 * |Qquad g (i + k) - Qquad g (i + 20)| ≤ 1 - 1e-20
  suffices ∑ t ∈ range Qnu, Qw g t * (Qtau t * exp u * exp (-(Qtau t * exp u))) ≤ 1 - 1e-21 by
    --> this : ∑ t ∈ range Qnu, Qw g t * (Qtau t * rexp u * rexp (-(Qtau t * rexp u))) ≤ 1 - 1e-21
    rw [le_div_iff₀ k, sum_mul]; convert! this using 2; /-> a✝ : x✝ ∈ range Qnu  ⊢ Qw g x✝ * Qtau x✝ * rexp (-(Qtau x✝ * rexp u)) * rexp u = Qw g x✝ * (Qtau x✝ * rexp u * rexp (-(Qtau x✝ * rexp u))) -/ ring
  have m (x) : x * exp (-x) ≤ 1 := (mul_exp_neg_le_exp_neg_one x).trans (by simp)
  by_cases! c : u ≤ -79 ∨ 120 ≤ u
  --> c : u ≤ -79 ∨ 120 ≤ u
  · refine (sum_le_sum fun t i => mul_le_mul_of_nonneg_left ?_ (w_nn F g i)).trans (a.trans (by norm_num))
    --> t : ℕ;  i : t ∈ range Qnu
    --> ⊢ Qtau t * rexp u * rexp (-(Qtau t * rexp u)) ≤ 1 / 300 + rexp (↑(Qtn t) / 4 - 329) + 2 * rexp (130 - ↑(Qtn t) / 4)
    grw [Qtau, ← exp_add, exp_neg, ← div_eq_mul_inv]
    --> ⊢ rexp (↑(Qtn t) / 4 - 250 + u) / rexp (rexp (↑(Qtn t) / 4 - 250 + u)) ≤ …
    rcases c with c | c
    --> c : u ≤ -79
    · grw [← one_le_exp (exp_nonneg _), c, ← exp_pos (130 - _)]; ring_nf; /-> ⊢ rexp (-329 + ↑(Qtn t) * (1 / 4)) ≤ 1 / 300 + rexp (-329 + ↑(Qtn t) * (1 / 4)) -/ simp
    --> c : 120 ≤ u
    grw [← pow_div_factorial_le_exp _ (exp_nonneg _) 2, ← exp_pos (_ - 329), sq, div_div_eq_mul_div, mul_div_mul_left _ _ (exp_ne_zero _),
      ← c, div_eq_mul_inv, ← exp_neg]
    --> ⊢ ↑(Nat.factorial 2) * rexp (-(↑(Qtn t) / 4 - 250 + 120)) ≤ 1 / 300 + 0 + 2 * rexp (130 - ↑(Qtn t) / 4)
    ring_nf; /-> ⊢ rexp (130 + ↑(Qtn t) * (-1 / 4)) * 2 ≤ 1 / 300 + rexp (130 + ↑(Qtn t) * (-1 / 4)) * 2 -/ simp
  --> c : -79 < u ∧ u < 120
  have e (i : ℕ) : gum g (i / 256 - 80 : ℝ) = Qquad g i := by
    simp only [Qquad, ← ite_zero_mul, ← Qw.eq_1]
    --> ⊢ gum g ↑(↑i / 256 - 80) = ↑(∑ x ∈ range Qnu, Qw g x * Qgum (i + 64 * Qtn x))
    simp [gum, Qgum, Qtau, ← Complex.exp_add]; /-> ⊢ ∑ x ∈ range Qnu, ↑(Qw g x) * Complex.exp (↑(Qtn x) / 4 - 250 + (↑i / 256 - 80) + -Complex.exp (↑(Qtn x) / 4 - 250 + (↑i / 256 - 80))) = ∑ x ∈ range Qnu, ↑(Qw g x) * Complex.exp ((↑i + 64 * ↑(Qtn x)) / 256 - 330 - Complex.exp ((↑i + 64 * ↑(Qtn x)) / 256 - 330)) -/ exact sum_congr rfl fun _ _ => by ring_nf
  obtain ⟨i, i1, i2⟩ : ∃ j : ℕ, j ≤ 256 * u + 20460 ∧ 256 * u + 20460 < j + 1 := ⟨_, Nat.floor_le (by linarith only [c.1]), Nat.lt_floor_add_one _⟩
  have B (z : ℂ) (k : |z.im| ≤ 0.375) : ‖gum g z‖ ≤ 600 * 0.99 := by
    grw [← a, mul_sum]
    --> ⊢ ‖gum g z‖ ≤ ∑ i ∈ range Qnu, 600 * (Qw g i * (1 / 300 + rexp (↑(Qtn i) / 4 - 329) + 2 * rexp (130 - ↑(Qtn i) / 4)))
    refine norm_sum_le_of_le _ fun t i => ?_
    --> i1 : ↑i✝ ≤ 256 * u + 20460;  i2 : 256 * u + 20460 < ↑i✝ + 1;  t : ℕ;  i : t ∈ range Qnu
    --> ⊢ ‖↑(Qw g t) * (↑(Qtau t) * Complex.exp z * Complex.exp (-(↑(Qtau t) * Complex.exp z)))‖ ≤ 600 * (Qw g t * (1 / 300 + rexp (↑(Qtn t) / 4 - 329) + 2 * rexp (130 - ↑(Qtn t) / 4)))
    have w := w_nn F g i
    --> w : 0 ≤ Qw g t
    have τ : 0 ≤ Qtau t := exp_nonneg _
    grw [← exp_pos (_ - 329), ← exp_pos (130 - _)]
    --> ⊢ … ≤ 600 * (Qw g t * (1 / 300 + 0 + 2 * 0))
    simp [Complex.norm_exp, abs_of_nonneg, w, τ]
    --> ⊢ Qw g t * (Qtau t * rexp z.re * rexp (-(Qtau t * (Complex.exp z).re))) ≤ 600 * (Qw g t * 300⁻¹)
    grw [(sector k).2]; /-> ⊢ Qw g t * (Qtau t * (2 * (Complex.exp z).re) * rexp (-(Qtau t * (Complex.exp z).re))) ≤ 600 * (Qw g t * 300⁻¹) -/ nlinarith only [w, m (Qtau t * z.exp.re)]
  have := (leb F).small (R := 48) (η := 2e-33) (f := fun z => gum g z - Qquad g (i + 20)) (x := u) (ε := (1 - 1e-20 - Qquad g (i + 20)) / 2.4)
    (by decide +kernel) (i / 256 - 80) 256⁻¹ (by simp) (by linarith only [i1]) (fun z z1 _ => ⟨by unfold gum; /-> z : ℂ;  z1 : |z.im| ≤ ↑48 * 256⁻¹;  x✝ : |z.re - u| ≤ (↑48 + 41) * 256⁻¹  ⊢ DifferentiableAt ℂ (fun z => ∑ t ∈ range Qnu, ↑(Qw g t) * (↑(Qtau t) * Complex.exp z * Complex.exp (-(↑(Qtau t) * Complex.exp z))) - ↑(Qquad g (i + 20))) z -/ fun_prop,
      norm_sub_le_of_le (B z (by push_cast at z1; linarith only [z1])) (e _ ▸ B _ (by norm_num))⟩) fun j l => ?_
  --> this : ‖gum g ↑u - ↑(Qquad g (i + 20))‖ ≤ 2.4 * ((1 - 1e-20 - Qquad g (i + 20)) / 2.4) + (600 * 0.99 + 600 * 0.99) * ↑2e-33
  · simp only [gum] at this; norm_cast at this; /-> this : ‖∑ i ∈ range Qnu, Qw g i * (Qtau i * rexp u * rexp (-(Qtau i * rexp u))) - Qquad g (i + 20)‖ ≤ … + (600 * 0.99 + 600 * 0.99) * 2e-33 -/ linear_combination (abs_le.1 this).2
  --> j : ℕ;  l : ↑i / 256 - 80 + ↑j * 256⁻¹ ≤ u + 41 / 2 * 256⁻¹
  --> ⊢ ‖gum g ↑(↑i / 256 - 80 + ↑j * 256⁻¹) - ↑(Qquad g (i + 20))‖ ≤ (1 - 1e-20 - Qquad g (i + 20)) / 2.4
  rw [show (i / 256 - 80 + j * 256⁻¹ : ℝ) = (i + j : ℕ) / 256 - 80 by push_cast; ring, e, ← Complex.ofReal_sub, Complex.norm_real, norm_eq_abs]
  --> ⊢ |Qquad g (i + j) - Qquad g (i + 20)| ≤ (1 - 1e-20 - Qquad g (i + 20)) / 2.4
  linear_combination b i (by rify; linarith only [i1, c.2]) j (by rify; linarith only [i2, l]) / 2.4

theorem expo_le (h : r < Qnr) (z) (S0 : 0 ≤ S) {v : ℕ → ℂ} (V : ∀ k, Near (3 * Qbias r k * S) (Qcx r k) (v k))
    {M : ℕ} (X : ∀ j < M, exp (j / 8 - 266) ≤ S) : ∃ q, (∀ k, cc (Qc r z k) = 0 ∨ Qcore r k = q) ∧
    ∑ k ∈ range (Qnk r), (cc (Qc r z k) * (keep r k M (v k) * .exp (-cc (Qlam r k) * S))).re ≤ if q = 0 ∧ 4 ≤ S then 0 else exp (-(S / 2 + Qbig r z) * S) := by
  by_cases! p : 200 ≤ z ∨ Qlen r z = 0
  --> p : 200 ≤ z ∨ Qlen r z = 0
  · have (k : ℕ) : cc (Qc r z k) = 0 := @Qc_zero r z k (by omega)
    exact ⟨1, by simp [this, exp_nonneg]⟩
  --> p : z < 200 ∧ Qlen r z ≠ 0
  obtain ⟨a, b, c⟩ := (of_one (F.2.2.1 r h) z p.1).resolve_left p.2
  --> a : Qlo r z + Qlen r z ≤ Qnk r;  b : Qcx r (Qlo r z) = 0
  obtain ⟨d, C, G⟩ := of_one c
  --> d : 0 ≤ -Qc r z (Qlo r z) 0
  --> C : ∀ k < Qlen r z - 1, Qcore r (Qlo r z + 1 + k) = Qcore r (Qlo r z + 1 - 1) ∧ Qhi r (Qlo r z + 1 + k) ≤ Qhi r (Qlo r z + 1 - 1)
  obtain ⟨n, e⟩ := Nat.exists_eq_add_one_of_ne_zero p.2
  --> n : ℕ;  e : Qlen r z = n + 1
  simp only [e, Nat.add_sub_cancel] at C G
  --> C : ∀ k < n, Qcore r (Qlo r z + 1 + k) = Qcore r (Qlo r z) ∧ Qhi r (Qlo r z + 1 + k) ≤ Qhi r (Qlo r z)
  clear c
  refine ⟨Qcore r (Qlo r z), fun k => or_iff_not_imp_right.2 fun _ => Qc_zero ?_, ?_⟩
  --> k : ℕ;  x✝ : ¬Qcore r k = Qcore r (Qlo r z)  ⊢ ¬(z < 200 ∧ Qlo r z ≤ k ∧ k < Qlo r z + Qlen r z)
  · have := C (k - (Qlo r z + 1)); clear C G d V X; /-> this : k - (Qlo r z + 1) < n → Qcore r (Qlo r z + 1 + (k - (Qlo r z + 1))) = Qcore r (Qlo r z) ∧ Qhi r (Qlo r z + 1 + (k - (Qlo r z + 1))) ≤ Qhi r (Qlo r z) -/ grind
  --> ⊢ … ≤ if Qcore r (Qlo r z) = 0 ∧ 4 ≤ S then 0 else rexp (-(S / 2 + Qbig r z) * S)
  by_cases! K : Qcore r (Qlo r z) = 0 ∨ M ≤ Qhi r (Qlo r z); swap
  --> K : Qcore r (Qlo r z) ≠ 0 ∧ Qhi r (Qlo r z) < M
  · refine (sum_eq_zero fun k _ => ?_).trans_le (by positivity)
    --> k : ℕ;  x✝ : k ∈ range (Qnk r)
    --> ⊢ (cc (Qc r z k) * (keep r k M (v k) * Complex.exp (-cc (Qlam r k) * ↑S))).re = 0
    by_cases i : Qcore r k = 0 ∨ M ≤ Qhi r k; swap; /-> i : ¬(Qcore r k = 0 ∨ M ≤ Qhi r k) -/ simp [keep, i]
    --> i : Qcore r k = 0 ∨ M ≤ Qhi r k
    simp [@Qc_zero r z k (by have := C (k - (Qlo r z + 1)); clear C G d V X; /-> this : k - (Qlo r z + 1) < n → Qcore r (Qlo r z + 1 + (k - (Qlo r z + 1))) = Qcore r (Qlo r z) ∧ Qhi r (Qlo r z + 1 + (k - (Qlo r z + 1))) ≤ Qhi r (Qlo r z)  ⊢ ¬(z < 200 ∧ Qlo r z ≤ k ∧ k < Qlo r z + Qlen r z) -/ grind)]
  --> K : Qcore r (Qlo r z) = 0 ∨ M ≤ Qhi r (Qlo r z)
  have E : (cc (Qc r z (Qlo r z)) * (v (Qlo r z) * .exp (-cc (Qlam r (Qlo r z)) * S))).re ≤ Qc r z (Qlo r z) 0 / exp (Qlam r (Qlo r z) 0 * S) := by
    simp [cc, Complex.exp_re, Complex.exp_im, Qlam.eq_1 _ _ 1, b, (V _).2 b, exp_neg, field]
    --> ⊢ Qc r z (Qlo r z) 0 * (v (Qlo r z)).re ≤ Qc r z (Qlo r z) 0
    nlinarith only [d, ((V _).2 b).2]
  grw [sum_window (a := Qlo r z) (l := n + 1) _ (by omega) fun k _ _ => by simp [@Qc_zero r z k (by omega)], sum_range_succ', add_zero,
    keep.eq_1 r (Qlo r z), if_pos K, E]
  --> ⊢ ∑ k ∈ range n, (cc (Qc r z (Qlo r z + (k + 1))) * (keep r (Qlo r z + (k + 1)) M (v (Qlo r z + (k + 1))) * Complex.exp (-cc (Qlam r (Qlo r z + (k + 1))) * ↑S))).re + Qc r z (Qlo r z) 0 / rexp (Qlam r (Qlo r z) 0 * S) ≤ …
  simp only [← add_assoc, add_right_comm _ _ 1]; clear E C
  --> ⊢ ∑ x ∈ range n, (cc (Qc r z (Qlo r z + 1 + x)) * (keep r (Qlo r z + 1 + x) M (v (Qlo r z + 1 + x)) * Complex.exp (-cc (Qlam r (Qlo r z + 1 + x)) * ↑S))).re + … ≤ …
  obtain ⟨z0, n0, l, m, x, i, c⟩ | ⟨b0, b1, x1, q, T, N, G⟩ := G
  --> z0 : z ≠ 0;  n0 : 0 < n
  --> l : Qlam2 r (Qlo r z + 1 + (n - 1)) 0 = 1 ∧ Qbias r (Qlo r z + 1 + (n - 1)) = 0 ∧ Qcore r (Qlo r z + 1 + (n - 1)) = 0
  --> m : 12 + Qpar r + 2 * z ≤ Qm r (Qlo r z + 1 + (n - 1))
  --> x : Qlam r (Qlo r z) 0 < Qlam r (Qlo r z + 1 + (n - 1)) 0
  --> i : 0.275 ≤ -Qc r z (Qlo r z) 0 * (Qlam r (Qlo r z + 1 + (n - 1)) 0 - Qlam r (Qlo r z) 0) ^ 2
  --> c : ∀ k < n, Qc r z (Qlo r z + 1 + k) 0 = ↑(if k = n - 1 then 1 else 0) ∧ Qc r z (Qlo r z + 1 + k) 1 = 0
  · have e : Qbig r z ≤ Qlam r (Qlo r z + 1 + (n - 1)) 0 := by simp [Qlam, Qbig, z0, l]; rify at m; /-> m : 12 + ↑(Qpar r) + 2 * ↑z ≤ ↑(Qm r (Qlo r z + 1 + (n - 1)))  ⊢ (12 + ↑(Qpar r) + 2 * ↑z) / 8 ≤ ↑(Qm r (Qlo r z + 1 + (n - 1))) / 8 -/ linarith only [m]
    have u : v (Qlo r z + 1 + (n - 1)) = 1 := by simpa [l, sub_eq_zero] using (V (Qlo r z + 1 + (n - 1))).1
    grw [sum_eq_single_of_mem (n - 1) (by simpa) fun k i j => by simp [cc, c k (mem_range.1 i), j], Complex.re_le_norm, norm_mul,
      Complex.norm_le_abs_re_add_abs_im (cc _)]
    --> ⊢ (|(cc (Qc r z (Qlo r z + 1 + (n - 1)))).re| + |(cc (Qc r z (Qlo r z + 1 + (n - 1)))).im|) * ‖keep r (Qlo r z + 1 + (n - 1)) M (v (Qlo r z + 1 + (n - 1))) * Complex.exp (-cc (Qlam r (Qlo r z + 1 + (n - 1))) * ↑S)‖ + … ≤ …
    simpa [cc, c, n0, u, keep, l, Complex.norm_exp] using plain_le _ e S0 x i
  --> b0 : 0 ≤ Qlam r (Qlo r z) 0;  b1 : Qlam r (Qlo r z) 0 ≤ Qbig r z + 3
  --> x1 : (Qbig r z + 9) * Qs (Qfrom r z + 20) ≤ 1;  q : Qcore r (Qlo r z) ≠ 0
  --> N : ∀ k < n, 3 * Qbias r (Qlo r z + 1 + k) < Qlam r (Qlo r z + 1 + k) 0 - Qlam r (Qlo r z) 0 ∧ (Qgrid r (Qlo r z + 1 + k) ≤ Qfrom r z ∧ Qto r z + 21 ≤ Qend r (Qlo r z + 1 + k)) ∧ (|Qc r z (Qlo r z + 1 + k) 0| + |Qc r z (Qlo r z + 1 + k) 1| = 0 ∨ Qlam r (Qlo r z + 1 + k) 0 * Qs (Qfrom r z + 20) ≤ 1.01 ∧ |Qlam r (Qlo r z + 1 + k) 1| ≤ 2.5 * (Qlam r (Qlo r z + 1 + k) 0 - Qlam r (Qlo r z) 0))
  have := (leb F).rule (c := fun k => cc (Qc r z (Qlo r z + 1 + k))) (l := fun k => cc (Qlam r (Qlo r z + 1 + k))) rfl
    (fun _ => Complex.norm_le_abs_re_add_abs_im _) S0 (by unfold Qbig; positivity) b0 b1 x1 T (N · · |>.2.2) fun i k =>
      le_of_eq_of_le ?_ ((G _ k).resolve_left (by omega))
  · let y k := if Qhi r k = Qhi r (Qlo r z) then 0 else exp ((Qlam r (Qlo r z) 0 - Qlam r k 0) * exp (Qhi r k / 8 - 266))
    grw [sum_le_sum fun k i => have a := (N k (mem_range.1 i)).1; (V _).cut (bias_nn ..) (l := cc _) (y := y (Qlo r z + 1 + k)) (r := r)
      (j := Qlo r z + 1 + k) (m := M) a (Complex.norm_le_abs_re_add_abs_im _) (by positivity) fun j =>
        (exp_monotone (mul_le_mul_of_nonpos_left (X _ j.2) (sub_nonpos.2 (sub_pos.1 ((bias_nn ..).trans_lt a)).le))).trans
          (if_neg (j.2.trans_le (K.resolve_left q)).ne).ge]
    --> ⊢ ∑ i ∈ range n, ((cc (Qc r z (Qlo r z + 1 + i)) * Complex.exp (-cc (Qlam r (Qlo r z + 1 + i)) * ↑S)).re + (|(cc (Qc r z (Qlo r z + 1 + i))).re| + |(cc (Qc r z (Qlo r z + 1 + i))).im|) * (3 * Qbias r (Qlo r z + 1 + i) / ((cc (Qlam r (Qlo r z + 1 + i))).re - Qlam r (Qlo r z) 0) + y (Qlo r z + 1 + i)) / rexp (Qlam r (Qlo r z) 0 * S)) + … ≤ …
    refine le_of_eq_of_le ?_ (this.trans (by simp only [q, false_and, if_false]; /-> ⊢ (if S < Qs (Qto r z) - Qs (Qfrom r z + 20) then rexp (-(S / 2 + Qbig r z) * S) else 0) ≤ rexp (-(S / 2 + Qbig r z) * S) -/ split <;> simp [exp_nonneg]))
    simp only [sum_add_distrib, ← sum_div, cc, y]; ring
  --> i : ℕ;  k : Qfrom r z + i < Qto r z + 21  ⊢ (long)
  congr! 4 with j l
  --> j : ℕ;  l : j ∈ range n  ⊢ (long)
  obtain ⟨p, q⟩ := (N j (mem_range.1 l)).2.1
  --> p : Qgrid r (Qlo r z + 1 + j) ≤ Qfrom r z;  q : Qto r z + 21 ≤ Qend r (Qlo r z + 1 + j)  ⊢ (long)
  simp only [Nat.add_sub_cancel' (le_add_right p), k.trans_le q, true_and]
  generalize Qlo r z + 1 + j = k
  --> k : ℕ  ⊢ (long)
  by_cases p : Qcx r k = 0 <;>
    simp [cc, Complex.exp_re, Complex.exp_im, Lrot, Lmul, Qexp, p, Nat.one_le_iff_ne_zero, Qlam.eq_1 _ _ 1, mul_sub, exp_add, cos_add, sin_add] <;> ring

theorem term_le (h : t < Qnu) (z) (s : Multiset ℕ) :
    ∑ k ∈ range (Qnk (Qcl t)), (cc (Qc (Qcl t) z k) * (s.map (item t k)).prod.fst).re ≤ if ∀ p ∈ s, Qz (Qtn t) p = 0 then
      exp (-(Qtau t * (s.map Qy).esymm 2) - Qbig (Qcl t) z * Qx (Qtn t) * (s.map Qy).sum) else 0 := by
  have x0 : 0 ≤ Qx (Qtn t) := exp_nonneg _
  have e (k : ℕ) : ∃ v, Near (3 * Qbias (Qcl t) k * (Qx (Qtn t) * (s.map Qy).sum)) (Qcx (Qcl t) k) v ∧
      (s.map (item t k)).prod.fst = (if Qcore (Qcl t) k = 0 then 1 else if ∀ p ∈ s, Qz (Qtn t) p = 0 then
      exp (s.map fun p => (Qx (Qtn t) * Qy p) ^ 2 / 2).sum else 0 : ℝ) * (keep (Qcl t) k (s.map (spot t)).sup v * .exp (-cc (Qlam (Qcl t) k) * (Qx (Qtn t) * (s.map Qy).sum : ℝ))) := by
    induction s using Multiset.induction with
    --> ⊢ ∃ v, Near (3 * Qbias (Qcl t) k * (Qx (Qtn t) * (Multiset.map Qy 0).sum)) (Qcx (Qcl t) k) v ∧ Du.fst (Multiset.map (item t k) 0).prod = ↑(if Qcore (Qcl t) k = 0 then 1 else if ∀ p ∈ 0, Qz (Qtn t) p = 0 then rexp (Multiset.map … 0).sum else 0) * (keep (Qcl t) k (Multiset.map (spot t) 0).sup v * Complex.exp (-cc (Qlam (Qcl t) k) * ↑(Qx (Qtn t) * (Multiset.map Qy 0).sum)))
    | empty => exact ⟨1, by simp [Near, keep]⟩
    | cons p s ih =>
      --> p : ℕ
      --> ih : ∃ v, Near (3 * Qbias (Qcl t) k * (Qx (Qtn t) * (Multiset.map Qy s).sum)) (Qcx (Qcl t) k) v ∧ Du.fst (Multiset.map (item t k) s).prod = ↑(if Qcore (Qcl t) k = 0 then 1 else if ∀ p ∈ s, Qz (Qtn t) p = 0 then rexp (Multiset.map (fun p => (Qx (Qtn t) * Qy p) ^ 2 / 2) s).sum else 0) * (keep (Qcl t) k (Multiset.map (spot t) s).sup v * Complex.exp (-cc (Qlam (Qcl t) k) * ↑(Qx (Qtn t) * (Multiset.map Qy s).sum)))
      --> ⊢ (long)
      obtain ⟨v, a, ih⟩ := ih
      --> v : ℂ;  a : Near (3 * Qbias (Qcl t) k * (Qx (Qtn t) * (Multiset.map Qy s).sum)) (Qcx (Qcl t) k) v
      --> ih : Du.fst (Multiset.map (item t k) s).prod = ↑(if Qcore (Qcl t) k = 0 then 1 else if ∀ p ∈ s, Qz (Qtn t) p = 0 then rexp (Multiset.map (fun p => (Qx (Qtn t) * Qy p) ^ 2 / 2) s).sum else 0) * (keep (Qcl t) k (Multiset.map (spot t) s).sup v * Complex.exp (-cc (Qlam (Qcl t) k) * ↑(Qx (Qtn t) * (Multiset.map Qy s).sum)))
      --> ⊢ (long)
      obtain ⟨w, b, e⟩ := item_near t k p
      --> w : ℂ;  b : Near (3 * Qbias (Qcl t) k * (Qx (Qtn t) * Qy p)) (Qcx (Qcl t) k) w
      --> e : Du.fst (item t k p) = keep (Qcl t) k (spot t p) w * psi t k p  ⊢ (long)
      refine ⟨w * v, by simpa [mul_add] using b.mul a, ?_⟩
      --> ⊢ Du.fst (Multiset.map (item t k) (p ::ₘ s)).prod = ↑(if Qcore (Qcl t) k = 0 then 1 else if ∀ p_1 ∈ p ::ₘ s, Qz (Qtn t) p_1 = 0 then rexp (Multiset.map … (p ::ₘ s)).sum else 0) * (keep (Qcl t) k (Multiset.map (spot t) (p ::ₘ s)).sup (w * v) * Complex.exp (-cc (Qlam (Qcl t) k) * ↑(Qx (Qtn t) * (Multiset.map Qy (p ::ₘ s)).sum)))
      have K (r a b) : keep r k (max a b) (w * v) = keep r k a w * keep r k b v := by simp only [keep, ite_zero_mul_ite_zero, max_le_iff, or_and_left]
      simp only [K, Multiset.sup_cons, Multiset.map_cons, Multiset.prod_cons, Du.mul, ih, Multiset.forall_mem_cons, Multiset.sum_cons, mul_add, Complex.ofReal_add,
        exp_add, Complex.exp_add, ite_and, e, psi]
      split_ifs <;> push_cast <;> ring
  choose w W e using e
  --> w : ℕ → ℂ
  --> W : ∀ (k : ℕ), Near (3 * Qbias (Qcl t) k * (Qx (Qtn t) * (Multiset.map Qy s).sum)) (Qcx (Qcl t) k) (w k)
  --> e : ∀ (k : ℕ), … = … * (keep (Qcl t) k (Multiset.map (spot t) s).sup (w k) * …)
  obtain ⟨q, a, b⟩ := expo_le F (F.2.1.2.1 t h).2.2.1 z (mul_nonneg x0 (esymm_one _ ▸ esymm_nn s 1)) W (M := (s.map (spot t)).sup) fun j k => by
    --> j : ℕ;  k : j < (Multiset.map (spot t) s).sup
    --> ⊢ rexp (↑j / 8 - 266) ≤ Qx (Qtn t) * (Multiset.map Qy s).sum
    obtain ⟨p, c, d⟩ : ∃ p ∈ s, j < spot t p := by simpa using k.not_ge
    unfold spot at d; split_ifs at d with z; /-> z : p = 0;  d : j < 0 -/ omega
    --> z : ¬p = 0;  d : j < Qtn t + 2 * p
    grw [← Multiset.single_le_sum (by simp [y_nn]) _ (s.mem_map_of_mem Qy c), Qx, Qy, if_neg z, ← exp_add, d]; simp; /-> ⊢ (↑(Qtn t) + 2 * ↑p) / 8 ≤ ↑(Qtn t) / 8 - 125 + (↑p / 4 - 141) + 266 -/ linarith only
  --> q : ℕ;  a : ∀ (k : ℕ), cc (Qc (Qcl t) z k) = 0 ∨ Qcore (Qcl t) k = q
  --> b : ∑ k ∈ range (Qnk (Qcl t)), (cc (Qc (Qcl t) z k) * (keep (Qcl t) k (Multiset.map (spot t) s).sup (w k) * Complex.exp (-cc (Qlam (Qcl t) k) * ↑(Qx (Qtn t) * (Multiset.map Qy s).sum)))).re ≤ if q = 0 ∧ 4 ≤ Qx (Qtn t) * (Multiset.map Qy s).sum then 0 else rexp (-(Qx (Qtn t) * (Multiset.map Qy s).sum / 2 + Qbig (Qcl t) z) * (Qx (Qtn t) * (Multiset.map Qy s).sum))
  have v : (s.map fun p => (Qx (Qtn t) * Qy p) ^ 2 / 2).sum = Qtau t * ((s.map Qy).sum ^ 2 / 2 - (s.map Qy).esymm 2) := by
    clear b e W; induction s using Multiset.induction <;> simp [*, tau_eq]; /-> a✝ : (Multiset.map (fun p => (Qx (Qtn t) * Qy p) ^ 2 / 2) s✝).sum = Qtau t * ((Multiset.map Qy s✝).sum ^ 2 / 2 - (Multiset.map Qy s✝).esymm 2)  ⊢ (Qx (Qtn t) * Qy a✝¹) ^ 2 / 2 + Qx (Qtn t) ^ 2 * ((Multiset.map Qy s✝).sum ^ 2 / 2 - (Multiset.map Qy s✝).esymm 2) = Qx (Qtn t) ^ 2 * ((Qy a✝¹ + (Multiset.map Qy s✝).sum) ^ 2 / 2 - ((Multiset.map Qy s✝).esymm 2 + Qy a✝¹ * (Multiset.map Qy s✝).sum)) -/ ring
  have v0 := v ▸ Multiset.sum_nonneg (Multiset.forall_mem_map_iff.2 fun _ _ => by positivity)
  --> v0 : 0 ≤ Qtau t * ((Multiset.map Qy s).sum ^ 2 / 2 - (Multiset.map Qy s).esymm 2)
  refine le_of_eq_of_le (b := (if q = 0 then 1 else if ∀ p ∈ s, Qz (Qtn t) p = 0 then
    exp (s.map fun p => (Qx (Qtn t) * Qy p) ^ 2 / 2).sum else 0) * _) ?_ ((mul_le_mul_of_nonneg_left b (by positivity)).trans ?_)
  --> ⊢ … = (if q = 0 then 1 else if ∀ p ∈ s, Qz (Qtn t) p = 0 then rexp (Multiset.map (fun p => (Qx (Qtn t) * Qy p) ^ 2 / 2) s).sum else 0) * ∑ k ∈ range (Qnk (Qcl t)), (cc (Qc (Qcl t) z k) * (keep (Qcl t) k (Multiset.map (spot t) s).sup (w k) * Complex.exp (-cc (Qlam (Qcl t) k) * ↑(Qx (Qtn t) * (Multiset.map Qy s).sum)))).re
  · rw [mul_sum]; congr! 1 with k
    --> k : ℕ;  a✝ : k ∈ range (Qnk (Qcl t))
    --> ⊢ (cc (Qc (Qcl t) z k) * Du.fst (Multiset.map (item t k) s).prod).re = (if q = 0 then 1 else if ∀ p ∈ s, Qz (Qtn t) p = 0 then rexp (Multiset.map (fun p => (Qx (Qtn t) * Qy p) ^ 2 / 2) s).sum else 0) * (cc (Qc (Qcl t) z k) * (keep (Qcl t) k (Multiset.map (spot t) s).sup (w k) * Complex.exp (-cc (Qlam (Qcl t) k) * ↑(Qx (Qtn t) * (Multiset.map Qy s).sum)))).re
    rcases a k with a | a; /-> a : cc (Qc (Qcl t) z k) = 0 -/ simp [a]
    --> a : Qcore (Qcl t) k = q
    rw [e, a, mul_left_comm, Complex.re_ofReal_mul]
  --> ⊢ ((if q = 0 then 1 else if ∀ p ∈ s, Qz (Qtn t) p = 0 then rexp (Multiset.map (fun p => (Qx (Qtn t) * Qy p) ^ 2 / 2) s).sum else 0) * if q = 0 ∧ 4 ≤ Qx (Qtn t) * (Multiset.map Qy s).sum then 0 else rexp (-(Qx (Qtn t) * (Multiset.map Qy s).sum / 2 + Qbig (Qcl t) z) * (Qx (Qtn t) * (Multiset.map Qy s).sum))) ≤ …
  rw [v]; rw [tau_eq] at v0 ⊢
  --> v0 : 0 ≤ Qx (Qtn t) ^ 2 * ((Multiset.map Qy s).sum ^ 2 / 2 - (Multiset.map Qy s).esymm 2)
  --> ⊢ ((if q = 0 then 1 else if ∀ p ∈ s, Qz (Qtn t) p = 0 then rexp (Qx (Qtn t) ^ 2 * ((Multiset.map Qy s).sum ^ 2 / 2 - (Multiset.map Qy s).esymm 2)) else 0) * …) ≤ if ∀ p ∈ s, Qz (Qtn t) p = 0 then rexp (-(Qx (Qtn t) ^ 2 * (Multiset.map Qy s).esymm 2) - …) else 0
  by_cases c : ∀ p ∈ s, Qz (Qtn t) p = 0
  --> c : ∀ p ∈ s, Qz (Qtn t) p = 0
  · simp only [if_pos c]; /-> ⊢ ((if q = 0 then 1 else …) * …) ≤ … -/ split_ifs <;> simp [← exp_add, exp_nonneg] <;> linarith
  --> c : ¬∀ p ∈ s, Qz (Qtn t) p = 0
  suffices 4 ≤ Qx (Qtn t) * (s.map Qy).sum by simp +contextual only [if_neg c]; /-> this : 4 ≤ Qx (Qtn t) * (Multiset.map Qy s).sum  ⊢ ((if q = 0 then 1 else 0) * …) ≤ 0 -/ by_cases q = 0 <;> simp [*]
  push Not at c
  --> c : ∃ p ∈ s, Qz (Qtn t) p ≠ 0
  obtain ⟨p, c, d⟩ := c
  --> p : ℕ;  c : p ∈ s;  d : Qz (Qtn t) p ≠ 0
  have := (F.2.1.2.1 t h).2.1
  --> this : Qtn t ≤ 1400
  unfold Qz at d
  --> d : (Qtn t + 2 * p - 2140) / 2 ≠ 0
  grw [← Multiset.single_le_sum (by simp [y_nn]) _ (s.mem_map_of_mem Qy c), Qx, Qy, if_neg (by omega), ← exp_add,
    ← show (7 / 4 : ℝ) ≤ Qtn t / 8 - 125 + (p / 4 - 141) by linarith [show (2142 : ℝ) ≤ Qtn t + 2 * p by norm_cast; /-> ⊢ 2142 ≤ Qtn t + 2 * p -/ omega],
    ← quadratic_le_exp_of_nonneg] <;> norm_num

theorem read_le (h : t < Qnu) (s : Multiset ℕ) :
    ∑ k ∈ range (Qnk (Qcl t)), read t k (s.map (item t k)).prod ≤ exp (-(Qtau t * (s.map Qy).esymm 2)) := by
  suffices ∀ a : Multiset ℕ, ∑ k ∈ range (Qnk (Qcl t)), ((a.map (item t k)).prod.fst * (s.map (item t k)).prod.snd).re ≤
      if (∀ p ∈ a, Qz (Qtn t) p = 0) ∧ ¬∀ p ∈ s, Qz (Qtn t) p = 0 then exp (-(Qtau t * ((a + s).map Qy).esymm 2)) else 0 by
    --> this : ∀ (a : Multiset ℕ), ∑ k ∈ range (Qnk (Qcl t)), (Du.fst (Multiset.map (item t k) a).prod * Du.snd (Multiset.map (item t k) s).prod).re ≤ if (∀ p ∈ a, Qz (Qtn t) p = 0) ∧ ¬∀ p ∈ s, Qz (Qtn t) p = 0 then rexp (-(Qtau t * (Multiset.map Qy (a + s)).esymm 2)) else 0
    convert! add_le_add (term_le F h 0 s) (this 0) using 1
    --> ⊢ … = ∑ k ∈ range (Qnk (Qcl t)), (cc (Qc (Qcl t) 0 k) * Du.fst (Multiset.map (item t k) s).prod).re + ∑ k ∈ range (Qnk (Qcl t)), (Du.fst (Multiset.map (item t k) 0).prod * Du.snd (Multiset.map (item t k) s).prod).re
    · simp [read, sum_add_distrib]
    --> ⊢ … = (if ∀ p ∈ s, Qz (Qtn t) p = 0 then rexp (-(Qtau t * (Multiset.map Qy s).esymm 2) - Qbig (Qcl t) 0 * Qx (Qtn t) * (Multiset.map Qy s).sum) else 0) + if (∀ p ∈ 0, Qz (Qtn t) p = 0) ∧ ¬∀ p ∈ s, Qz (Qtn t) p = 0 then rexp (-(Qtau t * (Multiset.map Qy (0 + s)).esymm 2)) else 0
    · split <;> simp [eq_true_intro ‹_›, Qbig, -not_forall]
  induction s using Multiset.induction with
  --> ⊢ ∀ (a : Multiset ℕ), ∑ k ∈ range (Qnk (Qcl t)), (… * Du.snd (Multiset.map (item t k) 0).prod).re ≤ if (∀ p ∈ a, Qz (Qtn t) p = 0) ∧ ¬∀ p ∈ 0, Qz (Qtn t) p = 0 then rexp (-(Qtau t * (Multiset.map Qy (a + 0)).esymm 2)) else 0
  | empty => simp
  | cons p s ih =>
    --> p : ℕ
    --> ih : ∀ (a : Multiset ℕ), ∑ k ∈ range (Qnk (Qcl t)), (Du.fst (Multiset.map (item t k) a).prod * Du.snd (Multiset.map (item t k) s).prod).re ≤ if (∀ p ∈ a, Qz (Qtn t) p = 0) ∧ ¬∀ p ∈ s, Qz (Qtn t) p = 0 then rexp (-(Qtau t * (Multiset.map Qy (a + s)).esymm 2)) else 0
    --> ⊢ ∀ (a : Multiset ℕ), ∑ k ∈ range (Qnk (Qcl t)), (… * Du.snd (Multiset.map (item t k) (p ::ₘ s)).prod).re ≤ if (∀ p ∈ a, Qz (Qtn t) p = 0) ∧ ¬∀ p_1 ∈ p ::ₘ s, Qz (Qtn t) p_1 = 0 then rexp (-(Qtau t * (Multiset.map Qy (a + p ::ₘ s)).esymm 2)) else 0
    intro a
    --> a : Multiset ℕ
    by_cases z : Qz (Qtn t) p = 0
    --> z : Qz (Qtn t) p = 0
    · convert! ih (p ::ₘ a) using 3 <;> simp [z, fun k => show (item t k p).snd = 0 from if_pos z]; /-> a✝ : x✝ ∈ range (Qnk (Qcl t))  ⊢ Du.fst (Multiset.map (item t x✝) a).prod * (Du.fst (item t x✝ p) * Du.snd (Multiset.map (item t x✝) s).prod) = Du.fst (item t x✝ p) * Du.fst (Multiset.map (item t x✝) a).prod * Du.snd (Multiset.map (item t x✝) s).prod -/ ring
    --> z : ¬Qz (Qtn t) p = 0
    refine le_of_eq_of_le ?_ ((add_le_add (ih (p ::ₘ a)) (term_le F h (Qz (Qtn t) p) (a + s))).trans ?_)
    --> ⊢ … = ∑ k ∈ range (Qnk (Qcl t)), (Du.fst (Multiset.map (item t k) (p ::ₘ a)).prod * Du.snd (Multiset.map (item t k) s).prod).re + ∑ k ∈ range (Qnk (Qcl t)), (cc (Qc (Qcl t) (Qz (Qtn t) p) k) * Du.fst (Multiset.map (item t k) (a + s)).prod).re
    · simp only [← sum_add_distrib, ← Complex.add_re]; congr! 2; simp [show (item t _ p).snd = _ from if_neg z]; ring
    --> ⊢ ((if (∀ p_1 ∈ p ::ₘ a, Qz (Qtn t) p_1 = 0) ∧ ¬∀ p ∈ s, Qz (Qtn t) p = 0 then rexp (-(Qtau t * (Multiset.map Qy (p ::ₘ a + s)).esymm 2)) else 0) + if ∀ p ∈ a + s, Qz (Qtn t) p = 0 then rexp (-(Qtau t * (Multiset.map Qy (a + s)).esymm 2) - Qbig (Qcl t) (Qz (Qtn t) p) * Qx (Qtn t) * (Multiset.map Qy (a + s)).sum) else 0) ≤ …
    have : Qbig (Qcl t) (Qz (Qtn t) p) = Qx (Qtn t) * Qy p := by
      obtain ⟨-, _, -, _⟩ := F.2.1.2.1 t h
      --> left✝ : Qtn t ≤ 1400;  right✝ : Qpar (Qcl t) = Qtn t % 2
      have : (Qpar (Qcl t) + 2 * Qz (Qtn t) p + 2140 : ℝ) = Qtn t + 2 * p ∧ p ≠ 0 := by norm_cast; unfold Qz at z ⊢; /-> z : ¬(Qtn t + 2 * p - 2140) / 2 = 0  ⊢ Qpar (Qcl t) + 2 * ((Qtn t + 2 * p - 2140) / 2) + 2140 = Qtn t + 2 * p ∧ ¬p = 0 -/ omega
      simp [Qbig, z, Qx, Qy, this.2, ← exp_add]; /-> ⊢ (12 + ↑(Qpar (Qcl t)) + 2 * ↑(Qz (Qtn t) p)) / 8 = ↑(Qtn t) / 8 - 125 + (↑p / 4 - 141) -/ linarith
    simp [z, this, or_imp, forall_and, tau_eq, ite_and]
    split_ifs <;> simp [exp_nonneg]; /-> h✝¹ : ∀ x ∈ a, Qz (Qtn t) x = 0;  h✝ : ∀ p ∈ s, Qz (Qtn t) p = 0  ⊢ Qx (Qtn t) ^ 2 * ((Multiset.map (fun x => Qy x) a + Multiset.map (fun x => Qy x) s).esymm 2 + Qy p * ((Multiset.map (fun x => Qy x) a).sum + (Multiset.map (fun x => Qy x) s).sum)) ≤ Qx (Qtn t) * Qy p * Qx (Qtn t) * ((Multiset.map Qy a).sum + (Multiset.map Qy s).sum) + Qx (Qtn t) ^ 2 * (Multiset.map Qy a + Multiset.map Qy s).esymm 2 -/ linarith

end
end GT.Lat

end

section -- Cut.Peel


/-! The two rules of the port calculus: peel a slot, and forget the type of an isolated star. -/

namespace GT.Cut
open Finset

noncomputable section

variable {S T V : Type} [Fintype S] [Fintype T] [Fintype V] [DecidableEq S] [DecidableEq T] [DecidableEq V]
  {N n : ℕ} {C : ℝ} {π : S → ℝ} {μ : Item T V (S × Slot N) → ℝ}

namespace Sys

variable (Y : Sys π μ) {s : S} {A : Finset (Slot N)} {k : Slot N} {F : ∀ n, Conf S T V N n → Fin n → ℝ}

theorem peel_aux (hs : 0 < π s) (hk : k ∉ A) (l : S × Slot N) (ω : Conf S T V N n) (g : Half N n → ℝ) :
    Y.port l ω (fun h => if h.2 = k ∧ h.1 ∈ free ω.1 (used ω.2) s A then g h else 0) =
      (if l = (s, k) then Y.vol s A else 0) * (Y.star s (insert k A) ω (fun i => g (i, k)) / π s) := by
  by_cases hl : l = (s, k)
  swap
  --> hl : ¬l = (s, k)
  · rw [if_neg hl, zero_mul, port]
    --> ⊢ (Y.star l.1 {l.2} ω fun i => if (i, l.2).2 = k ∧ (i, l.2).1 ∈ free ω.1 (used ω.2) s A then g (i, l.2) else 0) = 0
    exact (Y.star_congr fun i hi => if_neg fun h =>
      hl (Prod.ext ((mem_free.1 hi).1.symm.trans (mem_free.1 h.2).1) h.1)).trans Y.lin_star.zero
  --> hl : l = (s, k)
  have h2 : free ω.1 (used ω.2) s (insert k A) = free ω.1 (used ω.2) s {k} ∩ free ω.1 (used ω.2) s A := by
    ext i
    --> i : Fin n
    --> ⊢ i ∈ free ω.1 (used ω.2) s (insert k A) ↔ i ∈ free ω.1 (used ω.2) s {k} ∩ free ω.1 (used ω.2) s A
    rw [mem_inter, mem_free₁, mem_free, mem_free, forall_mem_insert, and_and_left]
  have := Y.vol_pos hs A
  --> this : 0 < Y.vol s A
  simp only [hl, if_true, port, true_and, star, h2, sum_ite_mem]
  --> ⊢ (∑ i ∈ free ω.1 (used ω.2) s {k} ∩ free ω.1 (used ω.2) s A, g (i, k)) / ↑n / Y.vol s {k} = Y.vol s A * ((∑ i ∈ free ω.1 (used ω.2) s {k} ∩ free ω.1 (used ω.2) s A, g (i, k)) / ↑n / Y.vol s (insert k A) / π s)
  rw [Y.vol_single (l := (s, k)) hs, vol.eq_1 _ _ (insert k A), prod_insert hk, mul_left_comm, ← vol.eq_1 Y]
  --> ⊢ … / room π μ (s, k) = Y.vol s A * (… / (room π μ (s, k) / π s * Y.vol s A) / π s)
  field_simp

/-- Slot `k` is free, or has a tag, or is joined to a new port. -/
theorem peel (hs : 0 < π s) (hk : k ∉ A) (hF : ∀ n ω i, |F n ω i| ≤ C) :
    Y.Ex (fun n ω => Y.star s A ω (F n ω)) =
      (room π μ (s, k) * Y.Ex (fun n ω => Y.star s (insert k A) ω (F n ω)) +
      (∑ u, μ (.tag u (s, k)) * Y.Ex (fun n ω => Y.star s (insert k A) ω fun i => F n (add ω (.tag u (i, k))) i) +
      ∑ v, ∑ l, ∑ d, μ (arc d v (s, k) l) * Y.Ex fun n ω => Y.star s (insert k A) ω fun i =>
        Y.port l ω fun h => F n (add ω (arc d v (i, k) h)) i)) / π s := by
  let g (n) (ω : Conf S T V N n) (h : Half N n) :=
    if h.2 = k ∧ h.1 ∈ free ω.1 (used ω.2) s A then F n ω h.1 else 0
  have hg (n ω h) : |g n ω h| ≤ C := bd_ite (hF ..)
  have hv := Y.vol_pos hs A
  --> hv : 0 < Y.vol s A
  have hr := Y.good.room_pos (l := (s, k)) hs
  --> hr : 0 < room π μ (s, k)
  trans Y.Ex fun n ω => room π μ (s, k) * Y.star s (insert k A) ω (F n ω) / π s +
    (∑ x ∈ ω.2, ((ends x).map (g n ω)).sum) / n / Y.vol s A
  --> ⊢ … = Y.Ex fun n ω => room π μ (s, k) * Y.star s (insert k A) ω (F n ω) / π s + (∑ x ∈ ω.2, (Multiset.map (g n ω) (ends x)).sum) / ↑n / Y.vol s A
  · refine Y.Ex_congr fun n ω hω => ?_
    --> n : ℕ;  ω : Conf S T V N n;  hω : Ok π μ ω  ⊢ Y.star s A ω (F n ω) = …
    have h1 : ((used ω.2).map (g n ω)).sum =
        ∑ i ∈ free ω.1 (used ω.2) s A with (i, k) ∈ used ω.2, F n ω i := by
      rw [← sum_mk _ hω.1, ← sum_filter]
      --> ⊢ ∑ a ∈ { val := used ω.2, nodup := ⋯ } with a.2 = k ∧ a.1 ∈ free ω.1 (used ω.2) s A, F n ω a.1 = …
      refine sum_nbij' Prod.fst (·, k) ?_ ?_ ?_ (fun _ _ => rfl) fun _ _ => rfl <;>
        simp only [mem_filter, mem_mk]
      --> ⊢ ∀ (a : Half N n), a ∈ used ω.2 ∧ … → a.1 ∈ free ω.1 (used ω.2) s A ∧ (a.1, k) ∈ used ω.2
      exacts [fun a h => ⟨h.2.2, h.2.1 ▸ h.1⟩, fun a h => ⟨h.2, trivial, h.1⟩, fun a h => h.2.1 ▸ rfl]
    have h2 : {i ∈ free ω.1 (used ω.2) s A | (i, k) ∉ used ω.2} = free ω.1 (used ω.2) s (insert k A) := by
      ext i
      --> i : Fin n
      --> ⊢ i ∈ {i ∈ free ω.1 (used ω.2) s A | (i, k) ∉ used ω.2} ↔ i ∈ free ω.1 (used ω.2) s (insert k A)
      rw [mem_filter, mem_free, mem_free, forall_mem_insert, and_right_comm, and_assoc]
    rw [← sum_used, h1, star, star, ← sum_filter_add_sum_filter_not _ fun i => (i, k) ∈ used ω.2, h2,
      vol.eq_1 _ _ (insert k A), prod_insert hk, mul_left_comm, ← vol.eq_1 Y]
    --> ⊢ (∑ x ∈ free ω.1 (used ω.2) s A with (x, k) ∈ used ω.2, F n ω x + ∑ x ∈ free ω.1 (used ω.2) s (insert k A), F n ω x) / ↑n / Y.vol s A = room π μ (s, k) * ((∑ i ∈ free ω.1 (used ω.2) s (insert k A), F n ω i) / ↑n / (room π μ (s, k) / π s * Y.vol s A)) / π s + (∑ i ∈ free ω.1 (used ω.2) s A with (i, k) ∈ used ω.2, F n ω i) / ↑n / Y.vol s A
    field
  --> ⊢ (Y.Ex fun n ω => room π μ (s, k) * Y.star s (insert k A) ω (F n ω) / π s + (∑ x ∈ ω.2, (Multiset.map (g n ω) (ends x)).sum) / ↑n / Y.vol s A) = …
  rw [Ex_add, Ex_div, Ex_mul, Ex_div, add_div, add_right_inj, div_eq_iff hv.ne', Ex, Y.lim_eq
    (Y.Ex_mecke (C := fun _ => max C (C + C)) (G := fun _ n ω x => ((ends x).map (g n (add ω x))).sum)
      (fun _ n ω x => by cases x <;> simp [ends, hg, bd_add]) fun _ _ _ _ => rfl)]
  --> ⊢ (∑ k, μ k * Y.Ex fun n ω => Y.ports k ω fun x => (Multiset.map (g n (add ω x)) (ends x)).sum) = … / π s * Y.vol s A
  have h0 (n) (ω : Conf S T V N n) (h x) (H : ∀ a ∈ ends x, a.1 = h.1 → a = h) :
      g n (add ω x) h = if h.2 = k ∧ h.1 ∈ free ω.1 (used ω.2) s A then F n (add ω x) h.1 else 0 := by
    refine if_congr (and_congr_right fun e => ?_) rfl rfl
    --> e : h.2 = k  ⊢ h.1 ∈ free (add ω x).1 (used (add ω x).2) s A ↔ h.1 ∈ free ω.1 (used ω.2) s A
    simp only [mem_free, mem_used_insert]
    --> ⊢ (ω.1 h.1 = s ∧ ∀ j ∈ A, ¬((h.1, j) ∈ ends x ∨ (h.1, j) ∈ used ω.2)) ↔ ω.1 h.1 = s ∧ ∀ j ∈ A, (h.1, j) ∉ used ω.2
    exact and_congr_right' <| forall₂_congr fun j hj =>
      (or_iff_right fun h => hk (by rwa [← e, ← H _ h rfl])).not
  have h1 (n ω u h) := h0 n ω h (.tag u h) (by simp [ends])
  --> h1 : ∀ (n : ℕ) (ω : Conf S T V N n) (u : T) (h : Half N n), g n (add ω (Item.tag u h)) h = if h.2 = k ∧ h.1 ∈ free ω.1 (used ω.2) s A then F n (add ω (Item.tag u h)) h.1 else 0
  have h2 (d v l l') : Y.Ex (fun n ω => Y.port l ω fun h => Y.port l' ω fun h' => g n (add ω (arc d v h h')) h) =
      Y.Ex fun n ω => Y.port l ω fun h => Y.port l' ω fun h' =>
        if h.2 = k ∧ h.1 ∈ free ω.1 (used ω.2) s A then F n (add ω (arc d v h h')) h.1 else 0 := by
    refine Y.Ex_close fun n ω => Y.star_close fun i => Y.star_off (C := 0) {i} 1 le_rfl (fun i' h => ?_)
      fun _ _ => bd_sub (hg ..) (bd_ite (hF ..))
    --> n : ℕ;  ω : Conf S T V N n;  i i' : Fin n;  h : i' ∉ {i}
    --> ⊢ |(fun h' => g n (add ω (arc d v (i, l.2) h')) (i, l.2)) (i', l'.2) - (fun h' => if (i, l.2).2 = k ∧ (i, l.2).1 ∈ free ω.1 (used ω.2) s A then F n (add ω (arc d v (i, l.2) h')) (i, l.2).1 else 0) (i', l'.2)| ≤ 0 / ↑n
    simp only [h0 n ω (i, l.2) (arc d v (i, l.2) (i', l'.2)) (by simp [mem_arc, notMem_singleton.1 h]),
      sub_self, abs_zero, zero_div, le_rfl]
  have h3 (n) (ω : Conf S T V N n) (l) (p : Prop) [Decidable p] (f : _ → ℝ) :
      Y.port l ω (fun h => if p then f h else 0) = if p then Y.port l ω f else 0 := by
    split_ifs
    --> h✝ : p  ⊢ (Y.port l ω fun h => f h) = Y.port l ω f
    exacts [rfl, Y.lin_port.zero]
  simp only [h3, Y.peel_aux hs hk, Ex_mul, Ex_div, Bool.forall_bool, arc, cond_true, cond_false] at h2
  have h4 (n) (ω : Conf S T V N n) (v l l') := (Y.lin_port (l := l) (ω := ω)).comm (Y.lin_port (l := l') (ω := ω))
    fun h h' => g n (add ω (.edge v h h')) h'
  --> h4 : ∀ (n : ℕ) (ω : Conf S T V N n) (v : V) (l l' : S × Slot N), (Y.port l ω fun x => Y.port l' ω fun h' => g n (add ω (Item.edge v x h')) h') = Y.port l' ω fun y => Y.port l ω fun x => g n (add ω (Item.edge v x y)) y
  simp only [sum_item, ports, ends, Multiset.map_cons, Multiset.sum_cons, Multiset.map_zero,
    Multiset.sum_zero, add_zero, Y.lin_port.add, Ex_add, h1, h4, h2, Y.peel_aux hs hk, Ex_mul, Ex_div]
  simp only [mul_add, sum_add_distrib, ite_mul, zero_mul, mul_ite, mul_zero, sum_ite_irrel, sum_const_zero,
    Fintype.sum_ite_eq', Fintype.sum_bool, arc, cond_true, cond_false, mul_left_comm (μ _), ← mul_sum,
    mul_div (μ _), ← sum_div]
  ring

theorem peel' (hs : 0 < π s) (hk : k ∉ A) (hF : ∀ n ω i, |F n ω i| ≤ C) (b : V → S × Slot N → ℝ)
    (hb : ∀ d v l, μ (arc d v (s, k) l) ≠ 0 → 0 < π l.1 → Y.Ex (fun n ω => Y.star s (insert k A) ω fun i =>
      Y.port l ω fun h => F n (add ω (arc d v (i, k) h)) i) = b v l) :
    Y.Ex (fun n ω => Y.star s A ω (F n ω)) =
      (room π μ (s, k) * Y.Ex (fun n ω => Y.star s (insert k A) ω (F n ω)) +
      (∑ u, μ (.tag u (s, k)) * Y.Ex (fun n ω => Y.star s (insert k A) ω fun i => F n (add ω (.tag u (i, k))) i) +
      ∑ v, ∑ l, ∑ d, μ (arc d v (s, k) l) * b v l)) / π s := by
  rw [Y.peel hs hk hF]
  --> ⊢ (… + (… + ∑ v, ∑ l, ∑ d, μ (arc d v (s, k) l) * Y.Ex fun n ω => Y.star s (insert k A) ω fun i => Y.port l ω fun h => F n (add ω (arc d v (i, k) h)) i)) / π s = ((room π μ (s, k) * Y.Ex fun n ω => Y.star s (insert k A) ω (F n ω)) + ((∑ u, μ (Item.tag u (s, k)) * Y.Ex fun n ω => Y.star s (insert k A) ω fun i => F n (add ω (Item.tag u (i, k))) i) + …)) / π s
  congr! 6 with v _ l _ d
  --> v : V;  a✝² : v ∈ univ;  l : S × Slot N;  a✝¹ : l ∈ univ;  d : Bool;  a✝ : d ∈ univ
  --> ⊢ (μ (arc d v (s, k) l) * …) = μ (arc d v (s, k) l) * b v l
  exact mul_eq_mul_left_iff.2 <| or_iff_not_imp_right.2 fun h =>
    hb d v l h (not_imp_comm.1 Y.good.dead h l (mem_arc.2 (.inr rfl)))

theorem conv_star (hs : 0 < π s) (h : Negl π μ fun n ω => |#(free ω.1 (used ω.2) s A) / n - Y.vol s A|) :
    Y.Conv (fun _ ω => Y.star s A ω fun _ => 1) 1 := by
  refine fun G C hG => (Y.Ex_eq ((h.mul (Y.vol s A)⁻¹).mul C) fun n hn ω => ?_).trans (one_mul _).symm
  --> G : (n : ℕ) → Conf S T V N n → ℝ;  C : ℝ;  hG : ∀ (n : ℕ) (ω : Conf S T V N n), |G n ω| ≤ C;  n : ℕ
  --> hn : n > 0;  ω : Conf S T V N n
  --> ⊢ |G n ω * … n ω - G n ω| ≤ C * ((Y.vol s A)⁻¹ * |↑(#(free ω.1 (used ω.2) s A)) / ↑n - Y.vol s A|)
  have := Y.vol_pos hs A
  --> this : 0 < Y.vol s A
  rw [← mul_sub_one]
  --> ⊢ |G n ω * (… - 1)| ≤ …
  refine bd_mul (hG n ω) ?_
  --> ⊢ |… - 1| ≤ (Y.vol s A)⁻¹ * …
  dsimp only
  --> ⊢ |(Y.star s A ω fun x => 1) - 1| ≤ (Y.vol s A)⁻¹ * |↑(#(free ω.1 (used ω.2) s A)) / ↑n - Y.vol s A|
  rw [star, sum_const, nsmul_one, div_sub_one this.ne', abs_div, abs_of_pos this, div_eq_inv_mul]

omit [DecidableEq T] [DecidableEq V] in
theorem room_eq (l) : room π μ l = π l.1 - (∑ u, μ (.tag u l) + ∑ v, ∑ l', ∑ d, μ (arc d v l l')) := by
  simp [room, sum_item, ends, arc, Multiset.count_cons, Multiset.count_singleton, mul_add, sum_add_distrib]

theorem conv_one (hs : 0 < π s) (A : Finset (Slot N)) : Y.Conv (fun _ ω => Y.star s A ω fun _ => 1) 1 := by
  induction A using Finset.induction with
  --> ⊢ Y.Conv (fun x ω => Y.star s ∅ ω fun x => 1) 1
  | empty => exact Y.conv_star hs (by simpa [vol, stat, mean, free] using Y.good.lln (if · = s then 1 else 0) 0)
  | insert k A hk ih => ?_
  --> k : Slot N;  hk : k ∉ A;  ih : Y.Conv (fun x ω => Y.star s A ω fun x => 1) 1
  --> ⊢ Y.Conv (fun x ω => Y.star s (insert k A) ω fun x => 1) 1
  refine Y.conv_of_self (fun _ _ => Y.bd_star fun _ => le_rfl) ?_
  --> ⊢ (Y.Ex fun n ω => ((Y.star s (insert k A) ω fun x => 1) - 1) * Y.star s (insert k A) ω fun x => 1) = 1 * Y.Ex fun n ω => (Y.star s (insert k A) ω fun x => 1) - 1
  suffices ∀ (d : ∀ n, Conf S T V N n → ℝ) B, (∀ n, Tame B (d n)) →
      Y.Ex (fun n ω => d n ω * Y.star s (insert k A) ω fun _ => 1) = 1 * Y.Ex d from
    this _ _ fun n => (Y.tame_star fun _ => .const le_rfl).add (.const (le_refl |-1|))
  --> ⊢ ∀ (d : (n : ℕ) → Conf S T V N n → ℝ) (B : ℝ), (∀ (n : ℕ), Tame B (d n)) → (Y.Ex fun n ω => d n ω * Y.star s (insert k A) ω fun x => 1) = 1 * Y.Ex d
  intro d B hd
  --> d : (n : ℕ) → Conf S T V N n → ℝ;  B : ℝ;  hd : ∀ (n : ℕ), Tame B (d n)
  have h0 (n ω s A) := (Y.lin_star (n := n) (s := s) (A := A) (ω := ω)).const (d n ω)
  --> h0 : ∀ (n : ℕ) (ω : Conf S T V N n) (s : S) (A : Finset (Slot N)), (Y.star s A ω fun x => d n ω) = d n ω * Y.star s A ω fun x => 1
  have h1 (x : ∀ n, Fin n → Item T V (Half N n)) := Y.Ex_close fun n ω =>
    Y.star_close (s := s) (A := insert k A) (ω := ω) fun i => (hd n).2 (near_add ω (x n i))
  --> h1 : ∀ (x : (n : ℕ) → Fin n → Item T V (Half N n)), (Y.Ex fun n ω => Y.star s (insert k A) ω fun i => d n (add ω (x n i))) = Y.Ex fun n ω => Y.star s (insert k A) ω fun i => d n ω
  have := Y.peel' hs hk (fun n ω _ => (hd n).1 ω)
    (fun _ _ => Y.Ex fun n ω => Y.star s (insert k A) ω fun _ => d n ω) fun _ _ l _ hl =>
    (Y.Ex_close fun n ω => Y.star_close fun _ => Y.star_close fun _ => (hd n).2 (near_add ω _)).trans <|
      .trans (Y.Ex_congr fun _ _ _ => (Y.lin_star.comm Y.lin_star _).trans (Y.lin_star.const _)) <|
      (Y.conv_star hl (Y.vol_single hl ▸ Y.good.lln_free l) fun n ω => Y.bd_star fun _ => (hd n).1 ω).trans
      (one_mul _)
  --> this : (Y.Ex fun n ω => Y.star s A ω fun x => d n ω) = ((room π μ (s, k) * Y.Ex fun n ω => Y.star s (insert k A) ω fun x => d n ω) + ((∑ u, μ (Item.tag u (s, k)) * Y.Ex fun n ω => Y.star s (insert k A) ω fun i => d n (add ω (Item.tag u (i, k)))) + ∑ v, ∑ l, ∑ d_1, μ (arc d_1 v (s, k) l) * Y.Ex fun n ω => Y.star s (insert k A) ω fun x => d n ω)) / π s
  simp only [h1, ← sum_mul, ← add_mul, room_eq, sub_add_cancel, mul_div_cancel_left₀ _ hs.ne'] at this
  --> this : (Y.Ex fun n ω => Y.star s A ω fun x => d n ω) = Y.Ex fun n ω => Y.star s (insert k A) ω fun x => d n ω
  simpa only [h0, ih fun n => (hd n).1] using this.symm

/-- `star` has total mass one, in probability. -/
theorem norm_star (hs : 0 < π s) (A : Finset (Slot N)) {f : ∀ n, Conf S T V N n → ℝ}
    (hf : ∀ n ω, |f n ω| ≤ C) : Y.Ex (fun n ω => Y.star s A ω fun _ => f n ω) = Y.Ex f :=
  (Y.Ex_congr fun _ _ _ => Y.lin_star.const _).trans ((Y.conv_one hs A hf).trans (one_mul _))

omit [DecidableEq T] [DecidableEq V] in
theorem ex_swap (s s' : S) (f : Conf S T V N n → Fin n → Fin n → ℝ) :
    ex π μ (fun ω => Y.star s univ ω fun i => Y.star s' univ ω fun i' => f ω i i') =
    ex π μ fun ω => Y.star s' univ ω fun i => Y.star s univ ω fun i' =>
      f (ω.1 ∘ Equiv.swap i i', ω.2) i i' := by
  simp only [ex, star, sum_div, mul_sum, sum_sigma']
  let φ (p : Σ _ : Conf S T V N n, Σ _ : Fin n, Fin n) : Σ _ : Conf S T V N n, Σ _ : Fin n, Fin n :=
    ⟨(p.1.1 ∘ Equiv.swap p.2.1 p.2.2, p.1.2), p.2⟩
  have h0 (σ : Fin n → S) (i i') : (σ ∘ Equiv.swap i i') ∘ Equiv.swap i i' = σ := by simp [Function.comp_def]
  have h1 (p) : φ (φ p) = p := by simp only [φ, h0]
  refine sum_nbij' φ φ ?_ ?_ (fun p _ => h1 p) (fun p _ => h1 p) ?_ <;>
    simp +contextual only [mem_sigma, mem_univ, mem_free, true_and, forall_const, φ, Function.comp_apply,
      Equiv.swap_apply_left, Equiv.swap_apply_right, not_false_eq_true, implies_true, wt_swap, h0]
  --> ⊢ ∀ (a : (_ : Conf S T V N n) × (_ : Fin n) × Fin n), ((a.fst.1 a.snd.fst = s ∧ ∀ (j : Slot N), (a.snd.fst, j) ∉ used a.fst.2) ∧ a.fst.1 a.snd.snd = s' ∧ ∀ (j : Slot N), (a.snd.snd, j) ∉ used a.fst.2) → wt π μ a.fst * (f a.fst a.snd.fst a.snd.snd / ↑n / Y.vol s' univ / ↑n / Y.vol s univ) = wt π μ a.fst * (f (a.fst.1, a.fst.2) a.snd.fst a.snd.snd / ↑n / Y.vol s univ / ↑n / Y.vol s' univ)
  intros
  --> a✝¹ : (_ : Conf S T V N n) × (_ : Fin n) × Fin n
  --> a✝ : (a✝¹.fst.1 a✝¹.snd.fst = s ∧ ∀ (j : Slot N), (a✝¹.snd.fst, j) ∉ used a✝¹.fst.2) ∧ a✝¹.fst.1 a✝¹.snd.snd = s' ∧ ∀ (j : Slot N), (a✝¹.snd.snd, j) ∉ used a✝¹.fst.2
  --> ⊢ wt π μ a✝¹.fst * (f a✝¹.fst a✝¹.snd.fst a✝¹.snd.snd / ↑n / Y.vol s' univ / ↑n / Y.vol s univ) = wt π μ a✝¹.fst * (f (a✝¹.fst.1, a✝¹.fst.2) a✝¹.snd.fst a✝¹.snd.snd / ↑n / Y.vol s univ / ↑n / Y.vol s' univ)
  ring

theorem forget {s' : S} (hs : 0 < π s) (hs' : 0 < π s') (F : ∀ n, Conf S T V N n → Gr T V N n → Fin n → ℝ)
    (hF : ∀ n G i, Tame C (F n · G i)) :
    Y.Ex (fun n ω => Y.star s univ ω (F n ω ω.2)) = Y.Ex fun n ω => Y.star s' univ ω (F n ω ω.2) := by
  have (s) {s'} (h : 0 < π s') : Y.Ex (fun n ω => Y.star s univ ω (F n ω ω.2)) =
      Y.Ex fun n ω => Y.star s univ ω fun i => Y.star s' univ ω fun _ => F n ω ω.2 i := by
    rw [← Y.norm_star h univ fun n ω => Y.bd_star fun i => (hF n ω.2 i).1 ω]
    --> ⊢ (Y.Ex fun n ω => Y.star s' univ ω fun x => Y.star s univ ω (F n ω ω.2)) = …
    exact Y.Ex_congr fun n ω _ => Y.lin_star.comm Y.lin_star _
  --> this : ∀ (s : S) {s' : S}, 0 < π s' → (Y.Ex fun n ω => Y.star s univ ω (F n ω ω.2)) = Y.Ex fun n ω => Y.star s univ ω fun i => Y.star s' univ ω fun x => F n ω ω.2 i
  rw [this s hs', this s' hs]
  --> ⊢ (Y.Ex fun n ω => Y.star s univ ω fun i => Y.star s' univ ω fun x => F n ω ω.2 i) = Y.Ex fun n ω => Y.star s' univ ω fun i => Y.star s univ ω fun x => F n ω ω.2 i
  refine (congrArg Y.lim (funext fun n => Y.ex_swap s s' _)).trans
    (Y.Ex_close fun n ω => Y.star_close fun i => Y.star_close fun i' => (hF n ω.2 i).2 ⟨i, i', ?_⟩)
  --> n : ℕ;  ω : Conf S T V N n;  i i' : Fin n
  --> ⊢ ∀ a ∉ {i, i'}, (ω.1 ∘ ⇑(Equiv.swap i i'), ω.2).1 a = ω.1 a ∧ ∀ (j : Slot N), (a, j) ∈ used (ω.1 ∘ ⇑(Equiv.swap i i'), ω.2).2 ↔ (a, j) ∈ used ω.2
  simp +contextual [Equiv.swap_apply_of_ne_of_ne]

end Sys

end

end GT.Cut

end

section -- Base.Patch


/-! Patching: the reduction of `Upper` to the relaxed problem. -/

namespace GT.Patch
open Problem MeasureTheory Filter Finset NNReal

variable {n : ℕ}

theorem isChain_of_len {V : Type*} [DecidableEq V] {F : Finset (Sym2 V)} :
    ∀ l : List V, len F l = 0 → l.IsChain fun a b => s(a, b) ∈ F
  | [], _ => .nil
  | [_], _ => .singleton _
  | _ :: b :: l, h => .cons_cons (bad_eq_zero.1 (Nat.add_eq_zero_iff.1 h).1)
      (isChain_of_len (b :: l) (Nat.add_eq_zero_iff.1 h).2)

theorem least_le_of_ham (hn : 3 ≤ n) {A : List (City n)} (hA : (A.map Prod.fst).Nodup)
    (hl : A.length = n) (F : Finset (Sym2 (City n))) (h : Ham A F) (w : Costs n) :
    least w ≤ ∑ e ∈ F, (w e : ℝ) := by
  obtain ⟨u, l, hp, h⟩ := h
  --> u : City n;  l : List (City n);  hp : (u :: l).Perm A;  h : len F (u :: l ++ [u]) = 0
  obtain ⟨c, hc⟩ : ∃ c : Fin n → City n, u :: l = List.ofFn c :=
    ⟨_, (List.ofFn_get _).symm.trans (List.ofFn_congr (hp.length_eq.trans hl) _)⟩
  have hu : u = c ⟨0, by omega⟩ := (List.getElem_of_eq hc (i := 0) (by simp)).trans (by simp)
  rw [← (hp.map _).nodup_iff, hc, List.map_ofFn, List.nodup_ofFn] at hA
  --> hA : Function.Injective (Prod.fst ∘ c)
  rw [hc, hu] at h
  --> h : len F (List.ofFn c ++ [c ⟨0, ⋯⟩]) = 0
  let o := Equiv.ofBijective _ hA.bijective_of_finite
  refine (least_le w o fun t => (c t).2).trans <|
    (sum_image (f := fun e => (w e : ℝ)) (tourEdge_injective hn o _).injOn).ge.trans <|
    sum_le_sum_of_subset_of_nonneg (image_subset_iff.2 fun t _ => ?_) fun e _ _ => (w e).2.1
  --> t : Fin n;  x✝ : t ∈ univ  ⊢ tourEdge o (fun t => (c t).2) t ∈ F
  have := (isChain_of_len _ h).getElem t (by simp)
  --> this : s((List.ofFn c ++ [c ⟨0, ⋯⟩])[↑t], (List.ofFn c ++ [c ⟨0, ⋯⟩])[↑t + 1]) ∈ F
  show s(c t, c (finRotate n t)) ∈ F
  have ht := val_finRotate t
  --> ht : ↑((finRotate n) t) = ↑t + 1 ∨ ↑((finRotate n) t) = 0 ∧ ↑t + 1 = n
  generalize finRotate n t = s at ht
  --> s : Fin n;  ht : ↑s = ↑t + 1 ∨ ↑s = 0 ∧ ↑t + 1 = n  ⊢ s(c t, c s) ∈ F
  rcases ht with ht | ⟨hs, ht⟩
  --> ht : ↑s = ↑t + 1
  · simpa [← ht] using this
  --> hs : ↑s = 0;  ht : ↑t + 1 = n
  · rw [show s = ⟨0, by omega⟩ from Fin.ext hs]
    --> ⊢ s(c t, c ⟨0, ⋯⟩) ∈ F
    simpa [ht] using this

theorem prob_all_lt_le {ι : Type*} [Fintype ι] (E : Finset ι) {t : ℝ} (ht : 0 ≤ t) :
    volume.real (Set.pi (E : Set ι) fun _ => {x : unitInterval | x < t}) ≤ t ^ #E := by
  rw [Measure.real, volume_pi, Measure.pi_pi_finset, prod_const, ENNReal.toReal_pow]
  --> ⊢ (volume {x | ↑x < t}).toReal ^ #E ≤ t ^ #E
  refine pow_le_pow_left₀ ENNReal.toReal_nonneg (ENNReal.toReal_le_of_le_ofReal ht ?_) _
  --> ⊢ volume {x | ↑x < t} ≤ ENNReal.ofReal t
  rw [unitInterval.volume_apply]
  --> ⊢ volume (Subtype.val '' {x | ↑x < t}) ≤ ENNReal.ofReal t
  exact (measure_mono (t := Set.Ico 0 t) (Set.image_subset_iff.2 fun x hx => ⟨x.2.1, hx⟩)).trans
    (by simp)

/-- On average, a bounded number of cities lie in small sets with as many cheap roads as cities. -/
theorem few_dense (L : ℕ) {lam : ℝ} (hlam : 0 ≤ lam) : ∃ C : ℝ, ∀ n > 0, ∃ g : Costs n → ℝ,
    Integrable g ∧ ∫ w, g w ≤ C ∧ ∀ w, ∃ Z : Finset (City n), #Z ≤ g w ∧
      ∀ S : Finset (City n), #S < L → ∀ E ⊆ S.sym2, #E = #S →
        (∀ e ∈ E, (w e : ℝ) < lam / (2 * n)) → S ⊆ Z := by
  classical
  refine ⟨∑ s ∈ range L, ((s + 1).choose 2).choose s * (lam ^ s * s), fun n hn => ?_⟩
  --> n : ℕ;  hn : n > 0
  --> ⊢ ∃ g, Integrable g volume ∧ ∫ (w : Costs n), g w ≤ ∑ s ∈ range L, ↑(((s + 1).choose 2).choose s) * (lam ^ s * ↑s) ∧ …
  let D := (range L).sigma fun s => (powersetCard s univ).sigma fun S : Finset (City n) =>
    powersetCard s S.sym2
  let ev (E : Finset (Sym2 (City n))) : Set (Costs n) := Set.pi E fun _ => {x | x < lam / (2 * n)}
  have hm E : MeasurableSet (ev E) :=
    .pi E.countable_toSet fun _ _ => measurableSet_lt measurable_subtype_coe measurable_const
  have hi (E) (s : ℝ) : Integrable ((ev E).indicator fun _ => s) :=
    (integrable_const _).indicator (hm E)
  --> hi : ∀ (E : Finset (Sym2 (City n))) (s : ℝ), Integrable ((ev E).indicator fun x => s) volume
  refine ⟨fun w => ∑ p ∈ D, (ev p.2.2).indicator (fun _ => (p.1 : ℝ)) w,
    integrable_finsetSum _ fun p _ => hi _ _, ?_,
    fun w => ⟨(D.filter fun p => w ∈ ev p.2.2).biUnion (·.2.1), ?_, fun S hS E h1 h2 h3 => ?_⟩⟩
  --> ⊢ ∫ (w : Costs n), (fun w => ∑ p ∈ D, (ev p.snd.snd).indicator (fun x => ↑p.fst) w) w ≤ …
  · rw [integral_finsetSum _ fun p _ => hi _ _]
    --> ⊢ ∑ i ∈ D, ∫ (a : Costs n), (ev i.snd.snd).indicator (fun x => ↑i.fst) a ≤ …
    simp only [integral_indicator_const _ (hm _), D, sum_sigma, smul_eq_mul]
    --> ⊢ ∑ x ∈ range L, ∑ x_1 ∈ powersetCard x univ, ∑ x_2 ∈ powersetCard x x_1.sym2, volume.real (ev x_2) * ↑x ≤ …
    refine sum_le_sum fun s _ => (sum_le_card_nsmul _ _
      (((s + 1).choose 2).choose s • ((lam / (2 * n)) ^ s * s)) fun S hS => ?_).trans ?_
    --> s : ℕ;  x✝ : s ∈ range L;  S : Finset (City n);  hS : S ∈ powersetCard s univ
    --> ⊢ ∑ x ∈ powersetCard s S.sym2, volume.real (ev x) * ↑s ≤ ((s + 1).choose 2).choose s • ((lam / (2 * ↑n)) ^ s * ↑s)
    · refine (sum_le_card_nsmul _ _ ((lam / (2 * n)) ^ s * s) fun E hE => ?_).trans ?_
      --> E : Finset (Sym2 (City n));  hE : E ∈ powersetCard s S.sym2
      --> ⊢ volume.real (ev E) * ↑s ≤ (lam / (2 * ↑n)) ^ s * ↑s
      · grw [prob_all_lt_le E (by positivity), (mem_powersetCard.1 hE).2]
      --> ⊢ #(powersetCard s S.sym2) • ((lam / (2 * ↑n)) ^ s * ↑s) ≤ …
      · rw [card_powersetCard, card_sym2, (mem_powersetCard.1 hS).2]
    --> s : ℕ;  x✝ : s ∈ range L
    --> ⊢ #(powersetCard s univ) • ((s + 1).choose 2).choose s • ((lam / (2 * ↑n)) ^ s * ↑s) ≤ …
    · simp only [card_powersetCard, nsmul_eq_mul, card_univ, Fintype.card_prod, Fintype.card_fin,
        Fintype.card_bool]
      --> ⊢ ↑((n * 2).choose s) * (↑(((s + 1).choose 2).choose s) * ((lam / (2 * ↑n)) ^ s * ↑s)) ≤ …
      grw [Nat.choose_le_pow (n * 2)]
      --> ⊢ ↑((n * 2) ^ s) * … ≤ …
      apply le_of_eq
      --> ⊢ ↑((n * 2) ^ s) * (↑(((s + 1).choose 2).choose s) * ((lam / (2 * ↑n)) ^ s * ↑s)) = ↑(((s + 1).choose 2).choose s) * (lam ^ s * ↑s)
      push_cast
      --> ⊢ (↑n * 2) ^ s * … = …
      rw [div_pow]
      --> ⊢ (↑n * 2) ^ s * (↑(((s + 1).choose 2).choose s) * (lam ^ s / (2 * ↑n) ^ s * ↑s)) = …
      field_simp
  --> w : Costs n
  --> ⊢ ↑(#({p ∈ D | w ∈ ev p.snd.snd}.biUnion fun x => x.snd.fst)) ≤ (fun w => ∑ p ∈ D, (ev p.snd.snd).indicator (fun x => ↑p.fst) w) w
  · grw [card_biUnion_le, Nat.cast_sum, sum_filter]
    --> ⊢ (∑ a ∈ D, if w ∈ ev a.snd.snd then ↑(#a.snd.fst) else 0) ≤ …
    refine sum_le_sum fun p hp => ?_
    --> p : (_ : ℕ) × (_ : Finset (City n)) × Finset (Sym2 (City n));  hp : p ∈ D
    --> ⊢ (if w ∈ ev p.snd.snd then ↑(#p.snd.fst) else 0) ≤ (ev p.snd.snd).indicator (fun x => ↑p.fst) w
    rw [Set.indicator_apply, (mem_powersetCard.1 (mem_sigma.1 (mem_sigma.1 hp).2).1).2]
  --> w : Costs n;  S : Finset (City n);  hS : #S < L;  E : Finset (Sym2 (City n));  h1 : E ⊆ S.sym2
  --> h2 : #E = #S;  h3 : ∀ e ∈ E, ↑(w e) < lam / (2 * ↑n)
  --> ⊢ S ⊆ {p ∈ D | w ∈ ev p.snd.snd}.biUnion fun x => x.snd.fst
  · exact fun x hx => mem_biUnion.2 ⟨⟨#S, S, E⟩, mem_filter.2 ⟨by simp [D, hS, h1, h2], h3⟩, hx⟩

theorem exists_cover {M : Finset (Sym2 (City n))} (hM : Feasible M) {L : ℕ} (hL : 0 < L)
    {Z : Finset (City n)}
    (hZ : ∀ S : Finset (City n), #S < L → ∀ E ⊆ S.sym2, #E = #S → E ⊆ M → S ⊆ Z) :
    ∃ A : List (City n), (A.map Prod.fst).Nodup ∧ A.length = n ∧
      (len M A : ℝ) ≤ 2 * (n - #M) + #Z + n / L := by
  obtain ⟨p, hp⟩ := hM.exists_pick
  --> p : Fin n → Bool;  hp : ∀ e ∈ M, ∀ c ∈ e, c.2 = p c.1
  let S : Finset (City n) := univ.map ⟨fun i => (i, p i), fun _ _ => congrArg Prod.fst⟩
  have hS : ∀ e ∈ M, ∀ c ∈ e, c ∈ S := fun e he c hc =>
    mem_map.2 ⟨c.1, mem_univ _, Prod.ext rfl (hp e he c hc).symm⟩
  have hc : Closed M S := fun x _ y h => hS _ h y (by simp)
  have hn : #S = n := by simp [S]
  have hd : ∀ T, Closed M T → ∑ c ∈ T, deg M c = 2 * #(M ∩ T.sym2) := by
    intro T hT
    --> T : Finset (City n);  hT : Closed M T
    rw [← sum_deg (hM.subset inter_subset_left).not_isDiag, ← sum_subset T.subset_univ
      fun c _ hc => deg_eq_zero_iff.2 fun e he h => hc (mem_sym2_iff.1 (mem_inter.1 he).2 c h)]
    --> ⊢ ∑ c ∈ T, deg M c = ∑ x ∈ T, deg (M ∩ T.sym2) x
    refine sum_congr rfl fun c hc => le_antisymm (card_le_card fun e he => ?_)
      (deg_mono inter_subset_left c)
    --> c : City n;  hc : c ∈ T;  e : Sym2 (City n);  he : e ∈ {x ∈ M | c ∈ x}
    --> ⊢ e ∈ {x ∈ M ∩ T.sym2 | c ∈ x}
    rw [mem_filter] at he
    --> he : e ∈ M ∧ c ∈ e
    obtain ⟨y, rfl⟩ := Sym2.mem_iff_exists.1 he.2
    --> y : City n;  he : s(c, y) ∈ M ∧ c ∈ s(c, y)  ⊢ s(c, y) ∈ {x ∈ M ∩ T.sym2 | c ∈ x}
    exact mem_filter.2 ⟨mem_inter.2 ⟨he.1, mk_mem_sym2_iff.2 ⟨hc, hT c hc y he.1⟩⟩, he.2⟩
  let wt (c : City n) : ℝ := 2 - deg M c + (if c ∈ Z then 1 else 0) + 1 / L
  have hw : ∀ T, Closed M T → ∑ c ∈ T, wt c = 2 * (#T - #(M ∩ T.sym2)) + #(T ∩ Z) + #T / L := by
    intro T hT
    --> T : Finset (City n);  hT : Closed M T
    simp only [wt, sum_add_distrib, sum_sub_distrib, ← Nat.cast_sum, hd T hT, sum_ite_mem,
      sum_const, nsmul_eq_mul]
    --> ⊢ ↑(#T) * 2 - ↑(2 * #(M ∩ T.sym2)) + ↑(#(T ∩ Z)) * 1 + ↑(#T) * (1 / ↑L) = …
    push_cast
    --> ⊢ ↑(#T) * 2 - 2 * ↑(#(M ∩ T.sym2)) + ↑(#(T ∩ Z)) * 1 + ↑(#T) * (1 / ↑L) = …
    ring
  obtain ⟨A, h1, h2⟩ := exists_list hM.deg_le wt hc fun T _ h0 hT => by
    --> T : Finset (City n);  x✝ : T ⊆ S;  h0 : T.Nonempty;  hT : Closed M T  ⊢ 1 ≤ ∑ v ∈ T, wt v
    have h1 := sum_le_card_nsmul T _ _ fun c _ => hM.deg_le c
    --> h1 : T.sum (deg M) ≤ #T • 2
    rw [hd T hT, smul_eq_mul] at h1
    --> h1 : 2 * #(M ∩ T.sym2) ≤ #T * 2
    have h2 : #(M ∩ T.sym2) ≤ #T := by omega
    rw [hw T hT]
    --> ⊢ 1 ≤ 2 * (↑(#T) - ↑(#(M ∩ T.sym2))) + ↑(#(T ∩ Z)) + ↑(#T) / ↑L
    rcases lt_or_ge #T L with h | h
    --> h : #T < L
    · have : 1 + 2 * #(M ∩ T.sym2) ≤ 2 * #T + #(T ∩ Z) := by
        rcases h2.eq_or_lt with h2 | h2
        --> h2 : #(M ∩ T.sym2) = #T
        · rw [inter_eq_left.2 (hZ T h _ inter_subset_right h2 inter_subset_left)]
          --> ⊢ 1 + 2 * #(M ∩ T.sym2) ≤ 2 * #T + #T
          have := h0.card_pos
          --> this : 0 < #T
          omega
        --> h2 : #(M ∩ T.sym2) < #T
        · omega
      rify at this
      --> this : 1 + 2 * ↑(#(M ∩ T.sym2)) ≤ 2 * ↑(#T) + ↑(#(T ∩ Z))
      linarith [show (0 : ℝ) ≤ #T / L by positivity]
    --> h : L ≤ #T
    · rify at h2 h hL
      --> h2 : ↑(#(M ∩ T.sym2)) ≤ ↑(#T);  h : ↑L ≤ ↑(#T);  hL : 0 < ↑L
      linarith [(one_le_div hL).2 h, (#(T ∩ Z)).cast_nonneg (α := ℝ)]
  --> A : List (City n);  h1 : ↑A = S.val;  h2 : ↑(len M A) ≤ ∑ v ∈ S, wt v
  refine ⟨A, ?_, (congrArg Multiset.card h1).trans hn, ?_⟩
  --> ⊢ (List.map Prod.fst A).Nodup
  · rw [← Multiset.coe_nodup, ← Multiset.map_coe, h1, map_val, Multiset.map_map]
    --> ⊢ (Multiset.map (Prod.fst ∘ ⇑{ toFun := fun i => (i, p i), inj' := ⋯ }) univ.val).Nodup
    exact univ.nodup.map fun _ _ => id
  --> ⊢ ↑(len M A) ≤ 2 * (↑n - ↑(#M)) + ↑(#Z) + ↑n / ↑L
  · grw [h2, hw S hc, hn, inter_eq_left.2 fun e he => mem_sym2_iff.2 (hS e he), inter_subset_right]

theorem meanLeast_eq_after {a γ : ℝ≥0} (ha : 0 < a) (h : a + γ = 1) :
    meanLeast n = ∫ w : Costs n, after least (fun _ => γ) fun e => stretch a (w e) := by
  have h1 := integral_rates_add (continuous_least (n := n)) (fun _ => a) fun _ => γ
  --> h1 : ∫ (y : Sym2 (City n) → ↑unitInterval), least y ∂rates ((fun x => a) + fun x => γ) = ∫ (x : Sym2 (City n) → ↑unitInterval), after least (fun x => γ) x ∂rates fun x => a
  simp only [rates, Pi.add_apply, h, rate_one] at h1
  --> h1 : (∫ (y : Sym2 (City n) → ↑unitInterval), least y ∂Measure.pi fun e => volume) = ∫ (x : Sym2 (City n) → ↑unitInterval), after least (fun x => γ) x ∂Measure.pi fun e => rate a
  exact h1.trans (integral_comp_of_continuous (measurePreserving_pi _ (fun _ => rate a) fun _ =>
    ⟨(continuous_stretch a).measurable, (if_neg ha.ne').symm⟩) (continuous_after continuous_least _))

theorem pays_of_list {γ : ℝ≥0} (hγ : 0 < γ) {η : ℝ} (hη : 0 < η) : ∃ C > 0, ∀ᶠ n in atTop,
    ∀ A : List (City n), (A.map Prod.fst).Nodup → A.length = n →
      ∀ M, Pays least (fun _ => γ) M (η + C / n * len M A) := by
  obtain ⟨r, hr, hr'⟩ := ((eventually_gt_atTop 0).and
    ((tendsto_const_div_atTop_nhds_zero_nat (16384 / γ : ℝ)).eventually_le_const hη)).exists
  --> r : ℕ;  hr : 0 < r;  hr' : 16384 / ↑γ / ↑r ≤ η
  refine ⟨2048 * r ^ 6 / γ, by positivity, ?_⟩
  --> ⊢ ∀ᶠ (n : ℕ) in atTop, ∀ (A : List (City n)), (List.map Prod.fst A).Nodup → A.length = n → ∀ (M : Finset (Sym2 (City n))), Pays least (fun x => γ) M (η + 2048 * ↑r ^ 6 / ↑γ / ↑n * ↑(len M A))
  filter_upwards [eventually_ge_atTop 3, eventually_ge_atTop (8 * r ^ 3)] with n h3 hn A hA hl M
  --> n : ℕ;  h3 : 3 ≤ n;  hn : 8 * r ^ 3 ≤ n;  A : List (City n);  hA : (List.map Prod.fst A).Nodup
  --> hl : A.length = n;  M : Finset (Sym2 (City n))
  have := (win_of_list (F := M) hA.of_map hl hr hn .rfl).pays continuous_least
    (least_le_of_ham h3 hA hl) (θ := γ / (4 * n : ℕ)) (by positivity) (fun _ => 4 * n)
    fun _ _ => by omega
  --> this : Pays least (fun e => γ / ↑(4 * n) * ↑(4 * n)) M (2 / ↑(γ / ↑(4 * n)) * ((2048 / ↑r + 256 * ↑r ^ 6 * ↑(len M A) / ↑n) / ↑n))
  rw [div_mul_cancel₀ _ (by positivity)] at this
  --> this : Pays least (fun e => γ) M (2 / ↑(γ / ↑(4 * n)) * ((2048 / ↑r + 256 * ↑r ^ 6 * ↑(len M A) / ↑n) / ↑n))
  refine this.mono (le_trans (le_of_eq ?_) (add_le_add hr' le_rfl))
  --> ⊢ 2 / ↑(γ / ↑(4 * n)) * ((2048 / ↑r + 256 * ↑r ^ 6 * ↑(len M A) / ↑n) / ↑n) = 16384 / ↑γ / ↑r + …
  push_cast
  --> ⊢ 2 / (↑γ / (4 * ↑n)) * … = …
  field_simp
  --> ⊢ 2 * 4 * (↑n * 2048 + ↑r ^ 7 * 256 * ↑(len M A)) = ↑n * 16384 + 2048 * ↑r ^ 7 * ↑(len M A)
  ring

theorem meanLeast_le_div {a γ : ℝ≥0} (ha : 0 < a) (hγ : 0 < γ) (h : a + γ = 1) {η : ℝ} (hη : 0 < η) :
    ∀ᶠ lam in atTop, ∀ᶠ n in atTop, meanLeast n ≤ meanPen lam n / a + 3 * η := by
  obtain ⟨C, hC, hP⟩ := pays_of_list hγ hη
  --> C : ℝ;  hC : C > 0
  --> hP : ∀ᶠ (n : ℕ) in atTop, ∀ (A : List (City n)), (List.map Prod.fst A).Nodup → A.length = n → ∀ (M : Finset (Sym2 (City n))), Pays least (fun x => γ) M (η + C / ↑n * ↑(len M A))
  obtain ⟨L, hL, hL'⟩ := ((eventually_gt_atTop 0).and
    ((tendsto_const_div_atTop_nhds_zero_nat C).eventually_le_const hη)).exists
  --> L : ℕ;  hL : 0 < L;  hL' : C / ↑L ≤ η
  filter_upwards [eventually_ge_atTop 0, eventually_ge_atTop (4 * C * a)] with lam h0 hlam
  --> lam : ℝ;  h0 : 0 ≤ lam;  hlam : 4 * C * ↑a ≤ lam
  obtain ⟨D, hD⟩ := few_dense L h0
  --> D : ℝ
  --> hD : ∀ n > 0, ∃ g, Integrable g volume ∧ ∫ (w : Costs n), g w ≤ D ∧ ∀ (w : Costs n), ∃ Z, ↑(#Z) ≤ g w ∧ ∀ (S : Finset (City n)), #S < L → ∀ E ⊆ S.sym2, #E = #S → (∀ e ∈ E, ↑(w e) < lam / (2 * ↑n)) → S ⊆ Z
  filter_upwards [hP, eventually_gt_atTop 0,
    (tendsto_const_div_atTop_nhds_zero_nat (C * D)).eventually_le_const hη] with n hP hn hn'
  --> n : ℕ
  --> hP : ∀ (A : List (City n)), (List.map Prod.fst A).Nodup → A.length = n → ∀ (M : Finset (Sym2 (City n))), Pays least (fun x => γ) M (η + C / ↑n * ↑(len M A))
  --> hn : 0 < n;  hn' : C * D / ↑n ≤ η
  obtain ⟨g, hg, hgD, hZ⟩ := hD n hn
  --> g : Costs n → ℝ;  hg : Integrable g volume;  hgD : ∫ (w : Costs n), g w ≤ D
  --> hZ : ∀ (w : Costs n), ∃ Z, ↑(#Z) ≤ g w ∧ ∀ (S : Finset (City n)), #S < L → ∀ E ⊆ S.sym2, #E = #S → (∀ e ∈ E, ↑(w e) < lam / (2 * ↑n)) → S ⊆ Z
  have hi := (integrable_penLeast (lam := lam) (n := n)).div_const a
  --> hi : Integrable (fun x => penLeast lam x / ↑a) volume
  have hi' := hi.fun_add (hg.const_mul (C / n))
  --> hi' : Integrable (fun i => penLeast lam i / ↑a + C / ↑n * g i) volume
  rw [meanLeast_eq_after ha h]
  --> ⊢ (∫ (w : Costs n), after least (fun x => γ) fun e => stretch a (w e)) ≤ meanPen lam n / ↑a + 3 * η
  refine (integral_mono_of_nonneg (ae_of_all _ fun w => integral_nonneg fun _ => least_nonneg _)
    (hi'.fun_add (integrable_const (η + C / L))) (ae_of_all _ fun w => ?_)).trans ?_
  --> w : Costs n
  --> ⊢ (fun w => ∫ (x : Sym2 (City n) → ↑unitInterval), least ((fun e => stretch a (w e)) ⊓ x) ∂rates fun x => γ) w ≤ (fun i => penLeast lam i / ↑a + C / ↑n * g i + (η + C / ↑L)) w
  · obtain ⟨M, hM, h1, h2⟩ := exists_penLeast lam w
    --> M : Finset (Sym2 (City n));  hM : Feasible M;  h1 : penLeast lam w = penCost lam w M
    --> h2 : ∀ e ∈ M, ↑(w e) < lam / (2 * ↑n)
    obtain ⟨Z, h3, h4⟩ := hZ w
    --> Z : Finset (City n);  h3 : ↑(#Z) ≤ g w
    --> h4 : ∀ (S : Finset (City n)), #S < L → ∀ E ⊆ S.sym2, #E = #S → (∀ e ∈ E, ↑(w e) < lam / (2 * ↑n)) → S ⊆ Z
    obtain ⟨A, hA, hl, h5⟩ := exists_cover hM hL fun S hS E hE hc hEM =>
      h4 S hS E hE hc fun e he => h2 e (hEM he)
    --> A : List (City n);  hA : (List.map Prod.fst A).Nodup;  hl : A.length = n
    --> h5 : ↑(len M A) ≤ 2 * (↑n - ↑(#M)) + ↑(#Z) + ↑n / ↑L
    have h6 : (0 : ℝ) ≤ n - #M := sub_nonneg.2 (Nat.cast_le.2 hM.card_le)
    refine (hP A hA hl M _).trans ?_
    --> ⊢ η + C / ↑n * ↑(len M A) + ∑ e ∈ M, ↑(stretch a (w e)) ≤ …
    dsimp only
    --> ⊢ η + C / ↑n * ↑(len M A) + ∑ e ∈ M, ↑(stretch a (w e)) ≤ penLeast lam w / ↑a + C / ↑n * g w + (η + C / ↑L)
    grw [h5, h3, h1, penCost, ← hlam, sum_le_sum fun e _ => stretch_le ha (h ▸ le_self_add) (w e),
      ← sum_div]
    --> ⊢ η + C / ↑n * (2 * (↑n - ↑(#M)) + g w + ↑n / ↑L) + (∑ i ∈ M, ↑(w i)) / ↑a ≤ (∑ e ∈ M, ↑(w e) + 4 * C * ↑a / (2 * ↑n) * (↑n - ↑(#M))) / ↑a + C / ↑n * g w + (η + C / ↑L)
    apply le_of_eq
    --> ⊢ η + C / ↑n * (2 * (↑n - ↑(#M)) + g w + ↑n / ↑L) + (∑ i ∈ M, ↑(w i)) / ↑a = (∑ e ∈ M, ↑(w e) + 4 * C * ↑a / (2 * ↑n) * (↑n - ↑(#M))) / ↑a + C / ↑n * g w + (η + C / ↑L)
    field_simp
    --> ⊢ 2 * ((η * ↑n * ↑L + C * ((2 * (↑n - ↑(#M)) + g w) * ↑L + ↑n)) * ↑a + ↑n * ↑L * ∑ i ∈ M, ↑(w i)) = ↑L * (↑n * 2 * ∑ i ∈ M, ↑(w i) + C * (↑n - ↑(#M)) * ↑a * 4 + C * 2 * g w * ↑a) + ↑n * 2 * ↑a * (η * ↑L + C)
    ring
  --> ⊢ ∫ (a_1 : Costs n), penLeast lam a_1 / ↑a + C / ↑n * g a_1 + (η + C / ↑L) ≤ meanPen lam n / ↑a + 3 * η
  · rw [integral_add hi' (integrable_const _), integral_add hi (hg.const_mul _), integral_div,
      integral_const_mul, integral_const, probReal_univ, one_smul]
    --> ⊢ ((∫ (a : Costs n), penLeast lam a) / ↑a + C / ↑n * ∫ (a : Costs n), g a) + (η + C / ↑L) ≤ meanPen lam n / ↑a + 3 * η
    grw [hgD, div_mul_eq_mul_div, meanPen]
    --> ⊢ … + C * D / ↑n + (η + C / ↑L) ≤ (∫ (w : Costs n), penLeast lam w) / ↑a + 3 * η
    linarith

end GT.Patch

namespace GT
open Problem Filter

theorem min_meanLeast_le {η : ℝ} (hη : 0 < η) :
    ∀ᶠ lam in atTop, ∀ᶠ n in atTop, min 3 (meanLeast n) ≤ meanPen lam n + η := by
  lift η to NNReal using hη.le
  --> η : NNReal;  hη : 0 < ↑η
  --> ⊢ ∀ᶠ (lam : ℝ) in atTop, ∀ᶠ (n : ℕ) in atTop, min 3 (meanLeast n) ≤ meanPen lam n + ↑η
  have h0 : 0 < η := hη
  refine (Patch.meanLeast_le_div (a := 6 / (6 + η)) (γ := η / (6 + η)) (η := η / 6) (by positivity)
    (by positivity) (by field_simp) (by positivity)).mono fun lam h => h.mono fun n h => ?_
  --> lam : ℝ;  h✝ : ∀ᶠ (n : ℕ) in atTop, meanLeast n ≤ meanPen lam n / ↑(6 / (6 + η)) + 3 * (↑η / 6)
  --> n : ℕ;  h : meanLeast n ≤ meanPen lam n / ↑(6 / (6 + η)) + 3 * (↑η / 6)
  push_cast at h
  --> h : meanLeast n ≤ meanPen lam n / (6 / (6 + ↑η)) + 3 * (↑η / 6)
  rw [div_div_eq_mul_div] at h
  --> h : meanLeast n ≤ meanPen lam n * (6 + ↑η) / 6 + 3 * (↑η / 6)
  rcases le_total 3 (meanPen lam n) with h3 | h3
  --> h3 : 3 ≤ meanPen lam n
  · exact min_le_of_left_le (by linarith)
  --> h3 : meanPen lam n ≤ 3
  · exact min_le_of_right_le (by linarith [mul_le_mul_of_nonneg_left h3 hη.le])

theorem value_le_penValue_add {η : ℝ} (hη : 0 < η) : ∀ᶠ lam in atTop, value ≤ penValue lam + η :=
  (min_meanLeast_le hη).mono fun lam h => upper_of_min_meanLeast fun ε hε => by
    --> ⊢ ∀ᶠ (n : ℕ) in atTop, min 3 (meanLeast n) ≤ penValue lam + η + ε
    filter_upwards [h, eventually_meanPen_lt (lt_add_of_pos_right (penValue lam) hε)] with n h1 h2
    --> n : ℕ;  h1 : min 3 (meanLeast n) ≤ meanPen lam n + η;  h2 : meanPen lam n < penValue lam + ε
    linarith

theorem penValue_le {lam b : ℝ} (h : ∀ ε > 0, ∀ᶠ n in atTop, meanPen lam n ≤ b + ε) :
    penValue lam ≤ b :=
  le_of_forall_pos_le_add fun ε hε => not_lt.1 fun h' =>
    frequently_lt_meanPen h' ((h ε hε).mono fun _ => not_lt.2)

theorem upper_of_penValue {b : ℝ} (h : ∀ᶠ lam in atTop, penValue lam ≤ b) : Upper b :=
  le_of_forall_pos_le_add fun ε hε => by
    --> ⊢ value ≤ b + ε
    obtain ⟨lam, h1, h2⟩ := (h.and (value_le_penValue_add hε)).exists
    --> lam : ℝ;  h1 : penValue lam ≤ b;  h2 : value ≤ penValue lam + ε
    linarith

theorem upper_of_meanPen {b : ℝ} (h : ∀ lam > 0, ∀ ε > 0, ∀ᶠ n in atTop, meanPen lam n ≤ b + ε) :
    Upper b :=
  upper_of_penValue ((eventually_gt_atTop 0).mono fun lam hlam => penValue_le (h lam hlam))

end GT

end

section -- Alg.Road


/-! Roads, and why the rounds agree in the end. -/

namespace GT.Lev
open Finset NNReal Real Half Plant MeasureTheory

noncomputable section
set_option maxHeartbeats 200000

variable {n np m : ℕ} {M : DE.Model} {α β : Type} [TopologicalSpace α] [DiscreteTopology α]

theorem cts_fl (V : Ex (T × α)) (h γ s) : Continuous fun w => (fl (γ * w, s) V).E h := by fun_prop

theorem cts_gib (V : Fin m → Ex (T × α)) (h t) : Continuous fun z => (gib z t V).E h := by fun_prop

scoped macro "cts" : tactic => `(tactic| (intro; (try dsimp only); first | with_reducible apply cts_fl | with_reducible apply cts_gib | fun_prop))
set_option hygiene false in macro_rules | `(tactic| cat_disch) => `(tactic| (cts))

theorem Ex.On.mono₂ {X : Type} [TopologicalSpace X] {V : Ex (X × α)} {p} {f g : _ → ℝ} (H : V.On p) (h : ∀ x, p x → f x ≤ g x)
    (hf : autoParam (∀ a, Continuous fun x => f (x, a) ) _root_.Action.mkIso._auto_1) (hg : autoParam (∀ a, Continuous fun x => g (x, a) ) _root_.Action.mkIso._auto_1) : V.E f ≤ V.E g :=
  H.mono h (continuous_prod_of_discrete_right.2 hf) (continuous_prod_of_discrete_right.2 hg)

theorem Ex.all {X : Type} [TopologicalSpace X] (V : Ex X) : V.On fun _ => True := fun _ h => V.nonneg (h · trivial)

structure Fair (n np : ℕ) (r : ℕ → ℕ → ℕ) : Prop where
  anti : ∀ {a b a' b'}, a ≤ a' → b ≤ b' → r a' b' ≤ r a b
  le : ∀ a b, r a b ≤ np
  top : ∀ a, r n a = 0 ∧ r a (n + 1) = 0
  fair : ∀ i {a a' b}, a ≤ a' ∧ a' ≤ n ∧ b ≤ n → chi (i < r a' b) + chi (i < r b a) ≤ chi (i < r a b) + chi (i < r b a')

def lie (n np l a b : ℕ) : ℕ := if a < l ∧ b ≤ n then np else 0

theorem fair_lie {l} (h : l ≤ n) : Fair n np (lie n np l) := by constructor <;> grind [lie, chi]

theorem Fair.recv {r} (h : Fair n np r) (i) (a : Let n) : ∃ x : Let n, ∀ b,
    (b < lo x ↔ i < r b (hi a)) ∧ (b < lvl x ↔ i < r b (lvl a)) ∧ (b < hi x ↔ i < r b (lo a)) := by
  have e (a) : ∃ x, ∀ b, b < x ↔ i < r b a := ⟨Nat.find (p := (r · a ≤ i)) ⟨n, by simp [h.top]⟩, fun b => by
    --> a b : ℕ  ⊢ b < Nat.find ⋯ ↔ i < r b a
    simpa using ⟨(· b le_rfl), fun k _ l => k.trans_le (h.anti l le_rfl)⟩⟩
  choose f e using e
  --> f : ℕ → ℕ;  e : ∀ (a b : ℕ), b < f a ↔ i < r b a
  have m : Antitone f := fun _ _ l => le_of_forall_lt fun _ k => (e ..).2 (((e ..).1 k).trans_le (h.anti le_rfl l))
  exact ⟨code ⟨(f (hi a), f (lvl a), f (lo a)), m (lvl_mem a).2.1, m (lvl_mem a).1, not_lt.1 (by simp [e, h.top])⟩, by
    --> ⊢ ∀ (b : ℕ), (b < lo (code ⟨(f (hi a), f (lvl a), f (lo a)), ⋯⟩) ↔ i < r b (hi a)) ∧ (b < lvl (code ⟨(f (hi a), f (lvl a), f (lo a)), ⋯⟩) ↔ i < r b (lvl a)) ∧ (b < hi (code ⟨(f (hi a), f (lvl a), f (lo a)), ⋯⟩) ↔ i < r b (lo a))
    simp [lo, lvl, hi, e]⟩

structure Coins (n np : ℕ) where
  nk : ℕ
  d : Dst (Fin nk)
  r : Fin nk → Bool → ℕ → ℕ → ℕ
  fair : ∀ c s, Fair n np (r c s)
  lies : ∀ l ≤ n, ∃ c, 0 < d.p c ∧ ∀ s, r c s = lie n np l

def cells (M : DE.Model) : Ex (ℝ≥0 × ℕ) :=
  .fin (range M.np) fun i => (Ex.of (Ord.cpt_Icc (i * M.Δ) ((i + 1) * M.Δ))).map fun ξ => (‖exp (-(M.β * ξ))‖₊, i)

section
variable (h : M.Valid)
include h

theorem cells_E {F : ℕ → ℝ → ℝ} {f} (e : ∀ i (w : ℝ≥0), F i w = f (w, i)) : M.along F = (cells M).E f :=
  sum_congr rfl fun i _ => by
    --> ⊢ ∫ (ξ : ℝ) in ↑i * M.Δ..(↑i + 1) * M.Δ, F i (M.w ξ) = ((fun i => (Ex.of ⋯).map (fun ξ => (‖rexp (-(M.β * ξ))‖₊, i)) ⋯) i).E f
    rw [intervalIntegral.integral_of_le (by linarith [h.Δ_pos]), ← integral_Icc_eq_integral_Ioc]
    --> ⊢ ∫ (t : ℝ) in Set.Icc (↑i * M.Δ) ((↑i + 1) * M.Δ), F i (M.w t) ∂volume = …
    simp [Ex.map, Ex.of, ← e, DE.Model.w]

theorem cells_window {a b} (ha : a ≤ M.np) (hb : b ≤ M.np) (f : ℝ≥0 → ℝ) (c : autoParam (Continuous f ) _root_.StarAlgHom.map_cfc._auto_3) :
    (cells M).E (fun x => (chi (x.2 < b) - chi (x.2 < a)) * f x.1) = ∫ ξ in a * M.Δ..b * M.Δ, f ‖M.w ξ‖₊ := by
  have c : Continuous fun ξ => f ‖M.w ξ‖₊ := by unfold DE.Model.w; /-> ⊢ Continuous fun ξ => f ‖rexp (-(M.β * ξ))‖₊ -/ fun_prop
  have e {a} (ha : a ≤ M.np) : ∑ i ∈ range M.np, chi (i < a) * ∫ ξ in i * M.Δ..(i + 1) * M.Δ, f ‖M.w ξ‖₊ =
      ∫ ξ in (0 : ℕ) * M.Δ..a * M.Δ, f ‖M.w ξ‖₊ := by
    rw [← intervalIntegral.sum_integral_adjacent_intervals (a := (· * M.Δ)) fun _ _ => c.intervalIntegrable ..]
    --> ⊢ … = ∑ k ∈ range a, ∫ (x : ℝ) in ↑k * M.Δ..↑(k + 1) * M.Δ, f ‖M.w x‖₊
    simp only [chi_eq, boole_mul, ← sum_filter, Nat.cast_succ]
    --> ⊢ ∑ a ∈ range M.np with a < a, ∫ (ξ : ℝ) in ↑a * M.Δ..(↑a + 1) * M.Δ, f ‖M.w ξ‖₊ = ∑ x ∈ range a, ∫ (ξ : ℝ) in ↑x * M.Δ..(↑x + 1) * M.Δ, f ‖M.w ξ‖₊
    congr 1; clear * - ha; /-> ⊢ {a_1 ∈ range M.np | a_1 < a} = range a -/ grind
  rw [← cells_E h (F := fun i w => (chi (i < b) - chi (i < a)) * f ‖w‖₊) (by simp)]
  --> ⊢ (M.along fun i w => (chi (i < b) - chi (i < a)) * f ‖w‖₊) = ∫ (ξ : ℝ) in ↑a * M.Δ..↑b * M.Δ, f ‖M.w ξ‖₊
  simp only [DE.Model.along, intervalIntegral.integral_const_mul]
  --> ⊢ ∑ x ∈ range M.np, (chi (x < b) - chi (x < a)) * ∫ (x : ℝ) in ↑x * M.Δ..(↑x + 1) * M.Δ, f ‖M.w x‖₊ = ∫ (x : ℝ) in ↑a * M.Δ..↑b * M.Δ, f ‖M.w x‖₊
  simp only [sub_mul, sum_sub_distrib, e ha, e hb, intervalIntegral.integral_interval_sub_left, c.intervalIntegrable]

theorem cells_one : (cells M).E (fun _ => 1) = M.np * M.Δ := by
  simp [← cells_E h (F := fun _ _ => 1) (f := fun _ => 1) fun _ _ => rfl, DE.Model.along, add_mul]

theorem w_anti : Antitone M.w := fun _ _ k => by have := h.β_pos; unfold DE.Model.w; /-> this : 0 < M.β  ⊢ rexp (-(M.β * x✝)) ≤ rexp (-(M.β * x✝¹)) -/ gcongr

theorem w_le {ξ} (k : 0 ≤ ξ) : M.w ξ ≤ 1 := (w_anti h k).trans (by simp [DE.Model.w])

theorem cells_on : (cells M).On fun x => ↑x.1 ∈ Set.Icc (M.w (M.np * M.Δ)) 1 ∧ x.2 < M.np := fun _ H => by
  --> ⊢ 0 ≤ (cells M).E x✝
  dsimp only [cells, Ex.fin, Ex.map, Ex.of]
  --> ⊢ 0 ≤ ∑ i ∈ range M.np, ∫ (x : ℝ) in Set.Icc (↑i * M.Δ) ((↑i + 1) * M.Δ), x✝ (‖rexp (-(M.β * x))‖₊, i)
  exact sum_nonneg fun i hi => setIntegral_nonneg measurableSet_Icc fun ξ k => H _ <| by
    --> i : ℕ;  hi : i ∈ range M.np;  ξ : ℝ;  k : ξ ∈ Set.Icc (↑i * M.Δ) ((↑i + 1) * M.Δ)
    --> ⊢ (fun x => ↑x.1 ∈ Set.Icc (M.w (↑M.np * M.Δ)) 1 ∧ x.2 < M.np) (‖rexp (-(M.β * ξ))‖₊, i)
    have := h.Δ_pos
    --> this : 0 < M.Δ
    refine ⟨?_, mem_range.1 hi⟩
    --> ⊢ ↑(‖rexp (-(M.β * ξ))‖₊, i).1 ∈ Set.Icc (M.w (↑M.np * M.Δ)) 1
    rw [coe_nnnorm, norm_of_nonneg (exp_nonneg _)]
    --> ⊢ rexp (-(M.β * ξ)) ∈ Set.Icc (M.w (↑M.np * M.Δ)) 1
    exact ⟨w_anti h (k.2.trans (by gcongr; exact mod_cast mem_range.1 hi)), w_le h (k.1.trans' (by positivity))⟩

end

/-- The cell and bit of a road, and the letters at its ends. -/
def pair (M : DE.Model) (O O' : Ex (T × α)) : Ex (ℕ × Bool × α × α) := ((cells M).prod (O.prod O')).comb
  (fun x => kap (x.2.1.1.1 * x.1.1, x.2.1.1.2) x.2.2.1) (fun x => (x.1.2, x.2.1.1.2, x.2.1.2, x.2.2.2)) fun _ => kap_nonneg ..

section
variable (O O' : Ex (T × α)) (H : ℕ × Bool × α × α → ℝ)

theorem pair_E : (pair M O O').E H =
    (cells M).E fun r => O.E fun x => (fl (x.1.1 * r.1, x.1.2) O').E fun a => H (r.2, x.1.2, x.2, a) := rfl

theorem pair_comm : (pair M O O').E H = (pair M O' O).E fun u => H (u.1, u.2.1, u.2.2.2, u.2.2.1) :=
  (cells M).congr fun r => (O.comm O').trans <| O'.congr fun x => O.congr fun y => by
    --> ⊢ (fun y => (fun x => (fun x => kap (x.2.1.1.1 * x.1.1, x.2.1.1.2) x.2.2.1) x * H ((fun x => (x.1.2, x.2.1.1.2, x.2.1.2, x.2.2.2)) x)) (r, y)) (y, x) = (fun y => (fun x => (fun x => kap (x.2.1.1.1 * x.1.1, x.2.1.1.2) x.2.2.1) x * (fun u => H (u.1, u.2.1, u.2.2.2, u.2.2.1)) ((fun x => (x.1.2, x.2.1.1.2, x.2.1.2, x.2.2.2)) x)) (r, y)) (x, y)
    by_cases e : x.1.2 = y.1.2 <;> simp [kap, delta, eq_comm (a := y.1.2), e]; ring_nf; /-> e : x.1.2 = y.1.2  ⊢ True ∨ H (r.2, y.1.2, y.2, x.2) = 0 -/ simp

theorem pair_mono {O₁} (h : ∀ t i s b, (fl t O').E (fun a => H (i, s, b, a)) ≤ (fl t O₁).E fun a => H (i, s, b, a)) :
    (pair M O O').E H ≤ (pair M O O₁).E H := by
  rw [pair_E, pair_E]; /-> ⊢ ((cells M).E fun r => O.E fun x => (fl (x.1.1 * r.1, x.1.2) O').E fun a => H (r.2, x.1.2, x.2, a)) ≤ (cells M).E fun r => O.E fun x => (fl (x.1.1 * r.1, x.1.2) O₁).E fun a => H (r.2, x.1.2, x.2, a) -/ exact Ex.mono _ fun _ => Ex.mono _ fun _ => h ..

theorem pair_on (h : M.Valid) : (pair M O O').On (·.1 < M.np) := fun _ H =>
  cells_on h _ fun _ k => O.nonneg fun _ => O'.nonneg fun _ => mul_nonneg (kap_nonneg ..) (H _ k.2)

theorem le_pair (h : M.Valid) (s) {f : α → ℝ} (hf : ∀ a, 0 ≤ f a) :
    (fl (1, s) O).E f * (M.w (M.np * M.Δ) * (fl (1, s) O').E fun _ => 1) * (M.np * M.Δ) ≤ (pair M O O').E (f ·.2.2.1) := by
  rw [← (cells M).const (cells_one h), pair_E]
  --> ⊢ ((cells M).E fun x => …) ≤ (cells M).E fun r => O.E fun x => (fl (x.1.1 * r.1, x.1.2) O').E fun a => f (r.2, x.1.2, x.2, a).2.2.1
  refine (cells_on h).mono fun r ⟨⟨a, b⟩, _⟩ => ?_
  --> r : ℝ≥0 × ℕ;  x✝ : ↑r.1 ∈ Set.Icc (M.w (↑M.np * M.Δ)) 1 ∧ r.2 < M.np;  a : M.w (↑M.np * M.Δ) ≤ ↑r.1
  --> b : ↑r.1 ≤ 1;  right✝ : r.2 < M.np
  --> ⊢ (fl (1, s) O).E f * (M.w (↑M.np * M.Δ) * (fl (1, s) O').E fun x => 1) ≤ O.E fun x => (fl (x.1.1 * r.1, x.1.2) O').E fun a => f (r.2, x.1.2, x.2, a).2.2.1
  rw [fl_E, ← Ex.mul']
  --> ⊢ (O.E fun x => kap (1, s) x.1 * f x.2 * …) ≤ …
  refine O.mono fun x => ?_
  --> x : T × α
  --> ⊢ kap (1, s) x.1 * f x.2 * (M.w (↑M.np * M.Δ) * (fl (1, s) O').E fun x => 1) ≤ (fl (x.1.1 * r.1, x.1.2) O').E fun a => f (r.2, x.1.2, x.2, a).2.2.1
  simp only [fl_E, ← Ex.mul]
  --> ⊢ (O'.E fun x_1 => kap (1, s) x.1 * f x.2 * (M.w (↑M.np * M.Δ) * (kap (1, s) x_1.1 * 1))) ≤ O'.E fun x_1 => kap (x.1.1 * r.1, x.1.2) x_1.1 * f x.2
  refine O'.mono fun y => ?_
  --> y : T × α
  --> ⊢ kap (1, s) x.1 * f x.2 * (M.w (↑M.np * M.Δ) * (kap (1, s) y.1 * 1)) ≤ kap (x.1.1 * r.1, x.1.2) y.1 * f x.2
  have : kap (1, s) x.1 * kap (1, s) y.1 * r.1 ≤ kap (x.1.1 * r.1, x.1.2) y.1 := by
    obtain rfl | e := eq_or_ne x.1.2 s
    swap; /-> e : x.1.2 ≠ s -/ exact le_trans (by simp [kap, delta, e.symm]) (kap_nonneg ..)
    --> ⊢ kap (1, x.1.2) x.1 * kap (1, x.1.2) y.1 * ↑r.1 ≤ kap (x.1.1 * r.1, x.1.2) y.1
    simp only [kap, delta, pr, one_mul, if_true]
    --> ⊢ pw (↑1 * ↑x.1.1) x.1.2 / (1 + ↑1 * ↑x.1.1) * ((if x.1.2 = y.1.2 then 1 else 0) * (pw (↑1 * ↑y.1.1) x.1.2 / (1 + ↑1 * ↑y.1.1))) * ↑r.1 ≤ (if x.1.2 = y.1.2 then 1 else 0) * (pw (↑(x.1.1 * r.1) * ↑y.1.1) x.1.2 / (1 + ↑(x.1.1 * r.1) * ↑y.1.1))
    split; swap; /-> h✝ : ¬x.1.2 = y.1.2  ⊢ … * (0 * …) * ↑r.1 ≤ 0 * … -/ simp
    --> h✝ : x.1.2 = y.1.2  ⊢ … * (1 * …) * ↑r.1 ≤ 1 * …
    simp only [one_mul, div_mul_div_comm]
    --> ⊢ pw (↑1 * ↑x.1.1) x.1.2 * pw (↑1 * ↑y.1.1) x.1.2 / ((1 + ↑1 * ↑x.1.1) * (1 + ↑1 * ↑y.1.1)) * ↑r.1 ≤ pw (↑(x.1.1 * r.1) * ↑y.1.1) x.1.2 / (1 + ↑(x.1.1 * r.1) * ↑y.1.1)
    simp only [div_mul_eq_mul_div, NNReal.coe_mul, pw]
    --> ⊢ ((if x.1.2 = true then ↑1 * ↑x.1.1 else 1) * if x.1.2 = true then ↑1 * ↑y.1.1 else 1) * ↑r.1 / … ≤ (if x.1.2 = true then ↑x.1.1 * ↑r.1 * ↑y.1.1 else 1) / (1 + ↑x.1.1 * ↑r.1 * ↑y.1.1)
    refine div_le_div₀ (by positivity) (by split <;> [simp [mul_right_comm]; simpa using b]) (by positivity) ?_
    --> ⊢ 1 + ↑x.1.1 * ↑r.1 * ↑y.1.1 ≤ (1 + ↑1 * ↑x.1.1) * (1 + ↑1 * ↑y.1.1)
    grw [b]; push_cast; /-> ⊢ 1 + ↑x.1.1 * 1 * ↑y.1.1 ≤ (1 + 1 * ↑x.1.1) * (1 + 1 * ↑y.1.1) -/ linear_combination x.1.1.coe_nonneg + y.1.1.coe_nonneg
  linear_combination (norm := (ring_nf; rfl)) mul_le_mul_of_nonneg_right ((mul_le_mul_of_nonneg_left a
    (mul_nonneg (kap_nonneg ..) (kap_nonneg ..))).trans this) (hf x.2)

end

section
variable {no D : ℕ} (P : Ex (T × Fin no)) (send : Fin no → Fin (D + 2) → (Fin (D + 1) → α) → α) (V : Ex (T × α))

def cty : Ex (T × α) := .fin univ fun u : Bool × _ => (P.prod (.pi fun _ => V)).comb
  (fun x => om x.1.1 u.1 (Fin.cons (0, false) fun i => (x.2 i).1) / (D + 2))
  (fun x => ((cav x.1.1.1 fun i => (Fin.cons (α := fun _ => T) (0, false) (fun i => (x.2 i).1) i).1, u.1),
    send x.1.2 u.2 fun i => (x.2 i).2)) fun _ => div_nonneg (om_nonneg ..) (by positivity)

theorem cty_E {f} (c : Continuous f) : (cty P send V).E f =
    P.E fun z => ∑ s, (em z.1 (0, false) s fun _ => V).E fun x => (∑ j, f (x.1, send z.2 j x.2)) / (D + 2) := by
  simp (disch := fun_prop) only [cty, em, Ex.fin, Ex.comb, Ex.prod, Fintype.sum_prod_type, Finset.sum_div, mul_sum,
    Ex.sum, div_mul_eq_mul_div, mul_div]

theorem fl_cty (t h) : (fl t (cty P send V)).E h = P.E fun z => (gib z.1 t fun _ => V).E fun l => (∑ j, h (send z.2 j l)) / (D + 2) := by
  rw [fl_E, cty_E _ _ _ (by fun_prop)]
  --> ⊢ (P.E fun z => ∑ s, (em z.1 (0, false) s fun x => V).E fun x => (∑ j, kap t (x.1, send z.2 j x.2).1 * h (x.1, send z.2 j x.2).2) / (↑D + 2)) = …
  simp only [gib_em, mul_div, mul_sum]

theorem mecke (g : α → α → ℝ) : P.E (fun z => (gib z.1 (0, false) fun _ => V).E fun l => ∑ j, g (send z.2 j (j.removeNth l)) (l j)) =
    (cty P send V).E fun x => (D + 2) * (fl x.1 V).E (g x.2) := by
  rw [cty_E _ _ _ (by fun_prop)]
  --> ⊢ … = P.E fun z => ∑ s, (em z.1 (0, false) s fun x => V).E fun x => (∑ j, (↑D + 2) * (fl (x.1, send z.2 j x.2).1 V).E (g (x.1, send z.2 j x.2).2)) / (↑D + 2)
  refine P.congr fun z => ?_
  --> z : T × Fin no  ⊢ ((gib z.1 (0, false) fun x => V).E …) = …
  simp only [← mul_sum, mul_div_cancel_left₀ _ (show (D + 2 : ℝ) ≠ 0 by positivity)]
  --> ⊢ … = ∑ x, (em z.1 (0, false) x fun x => V).E fun x => ∑ i, (fl x.1 V).E (g (send z.2 i x.2))
  simp (disch := fun_prop) only [Ex.sum]
  --> ⊢ (∑ i, (gib z.1 (0, false) fun x => V).E fun x => g (send z.2 i (i.removeNth x)) (x i)) = …
  simp only [sum_congr rfl fun j _ => gib_split _ _ _ j _, Fin.removeNth_insertNth, Fin.insertNth_apply_same]
  --> ⊢ (∑ x, ∑ x_1, (em z.1 (0, false) x_1 (x.removeNth fun x => V)).E fun x_2 => V.E fun a => kap x_2.1 a.1 * g (send z.2 x x_2.2) a.2) = …
  rw [sum_comm]
  --> ⊢ (∑ y, ∑ x, (em z.1 (0, false) y (x.removeNth fun x => V)).E fun x_1 => V.E fun a => kap x_1.1 a.1 * g (send z.2 x x_1.2) a.2) = …
  exact sum_congr rfl fun s _ => (Ex.sum (em _ _ s fun _ => V) (f := fun j x => (fl x.1 V).E (g (send z.2 j x.2))) (by fun_prop)).symm

structure Flow (M : DE.Model) {nk} (d : Dst (Fin nk)) (recv : Fin nk → ℕ → Bool → α → α) (nil : α) (V : ℕ → Ex (T × α)) : Prop where
  big : 10 ^ 6 ≤ D
  tamed : ∀ k, Tamed (V k) D
  one : ∀ k t, (fl t (V (k + 1))).E (fun _ => 1) = (fl t (V k)).E fun _ => 1
  step : ∀ k t h, h nil = 0 → (D + 2) * (fl t (V (k + 1))).E h =
    (cells M).E fun r => (fl (t.1 * r.1, t.2) (cty P send (V k))).E fun a => d.E fun c => h (recv c r.2 t.2 a)

variable {P send} in
theorem Flow.mecke {nk d recv nil V} (h : @Flow α _ _ no D P send M nk d recv nil V) (k) (g : α → α → ℝ) (g0 : ∀ a, g a nil = 0) :
    P.E (fun z => (gib z.1 (0, false) fun _ => V (k + 1)).E fun l => ∑ j, g (send z.2 j (j.removeNth l)) (l j)) =
      (pair M (cty P send (V (k + 1))) (cty P send (V k))).E fun u => d.E fun c => g u.2.2.1 (recv c u.1 u.2.1 u.2.2.2) := by
  simp only [Lev.mecke, h.step _ _ _ (g0 _), pair_E]
  --> ⊢ ((cty P send (V (k + 1))).E fun x => (cells M).E fun r => (fl (x.1.1 * r.1, x.1.2) (cty P send (V k))).E fun a => d.E fun c => g x.2 (recv c r.2 x.1.2 a)) = (cells M).E fun r => (cty P send (V (k + 1))).E fun x => (fl (x.1.1 * r.1, x.1.2) (cty P send (V k))).E fun a => d.E fun c => g x.2 (recv c r.2 x.1.2 a)
  simp only [Dst.E]
  --> ⊢ ((cty P send (V (k + 1))).E fun x => (cells M).E fun r => … fun a => ∑ x_1, d.p x_1 * g x.2 (recv x_1 r.2 x.1.2 a)) = (cells M).E fun r => (cty P send (V (k + 1))).E fun x => … fun a => ∑ x_1, d.p x_1 * g x.2 (recv x_1 r.2 x.1.2 a)
  generalize cty P send = O
  --> O : Ex (T × α) → Ex (T × α)
  --> ⊢ ((O (V (k + 1))).E fun x => (cells M).E fun r => (fl (x.1.1 * r.1, x.1.2) (O (V k))).E …) = (cells M).E fun r => (O (V (k + 1))).E fun x => (fl (x.1.1 * r.1, x.1.2) (O (V k))).E …
  exact (O _).comm _

end

def nil : Let n := code ⟨0, le_rfl, le_rfl, bot_le⟩

@[simp] theorem nil_eq : lo (@nil n) = 0 ∧ lvl (@nil n) = 0 ∧ hi (@nil n) = 0 := by simp [lo, lvl, hi, nil]

def Mono (h : Let n → ℝ) : Prop := ∀ {a b}, Sub a b → h a ≤ h b

theorem mono_wd (f : ℕ → ℕ → ℝ) (h : ∀ a b, |f a b| ≤ 1) : @Mono n fun a => 2 * wd a - f (lo a) (hi a) := by
  intro a b ⟨u, v⟩
  --> a b : Let n;  u : lo b ≤ lo a;  v : hi a ≤ hi b
  --> ⊢ (fun a => 2 * wd a - f (lo a) (hi a)) a ≤ (fun a => 2 * wd a - f (lo a) (hi a)) b
  by_cases e : lo a = lo b ∧ hi a = hi b
  --> e : lo a = lo b ∧ hi a = hi b
  · simp [wd, e]
  --> e : ¬(lo a = lo b ∧ hi a = hi b)
  have : hi a + lo b + 1 ≤ hi b + lo a := by omega
  rify at this
  --> this : ↑(hi a) + ↑(lo b) + 1 ≤ ↑(hi b) + ↑(lo a)
  dsimp only [wd]
  --> ⊢ 2 * (↑(hi a) - ↑(lo a)) - f (lo a) (hi a) ≤ 2 * (↑(hi b) - ↑(lo b)) - f (lo b) (hi b)
  linear_combination 2 * this + neg_le_of_abs_le (h (lo a) (hi a)) + le_of_abs_le (h (lo b) (hi b))

namespace Coins
variable (C : Coins n np)

def recv (c : Fin C.nk) (i : ℕ) (s : Bool) (a : Let n) : Let n := ((C.fair c s).recv i a).choose

theorem lt_recv (c i s a b) : (b < lo (C.recv c i s a) ↔ i < C.r c s b (hi a)) ∧
    (b < lvl (C.recv c i s a) ↔ i < C.r c s b (lvl a)) ∧ (b < hi (C.recv c i s a) ↔ i < C.r c s b (lo a)) :=
  ((C.fair c s).recv i a).choose_spec b

theorem sub_recv (c i s) {a b} (h : Sub a b) : Sub (C.recv c i s a) (C.recv c i s b) := by
  constructor <;> refine le_of_forall_lt ?_ <;> simp only [lt_recv] <;> refine fun _ k => k.trans_le ((C.fair c s).anti le_rfl ?_)
  --> k : i < C.r c s x✝ (hi b)  ⊢ hi a ≤ hi b
  exacts [h.2, h.1]

def gap (i : ℕ) (s : Bool) (a b : Let n) : ℝ := C.d.E fun c => chi (i < C.r c s (lo a) (hi b)) - chi (i < C.r c s (hi a) (lo b))

theorem le_gap : ∃ L ≥ 0, ∀ i < np, ∀ s a b, wd a ≤ L * (C.gap i s a b + C.gap i s b a) := by
  obtain ⟨L, hL⟩ := Finite.exists_le fun c => n / C.d.p c
  --> L : ℝ;  hL : ∀ (i : Fin C.nk), ↑n / C.d.p i ≤ L
  refine ⟨|L|, abs_nonneg _, fun i hn s a b => ?_⟩
  --> i : ℕ;  hn : i < np;  s : Bool;  a b : Let n  ⊢ wd a ≤ |L| * (C.gap i s a b + C.gap i s b a)
  have ha := lvl_mem a
  --> ha : lo a ≤ lvl a ∧ lvl a ≤ hi a ∧ hi a ≤ n
  have hb := lvl_mem b
  --> hb : lo b ≤ lvl b ∧ lvl b ≤ hi b ∧ hi b ≤ n
  rw [gap, gap, ← Dst.E_add]
  --> ⊢ wd a ≤ |L| * C.d.E fun a_1 => chi (i < C.r a_1 s (lo a) (hi b)) - chi (i < C.r a_1 s (hi a) (lo b)) + (chi (i < C.r a_1 s (lo b) (hi a)) - chi (i < C.r a_1 s (hi b) (lo a)))
  generalize e : (fun c : Fin C.nk => (_ + _ : ℝ)) = f
  --> f : Fin C.nk → ℝ
  --> e : (fun c => chi (i < C.r c s (lo a) (hi b)) - chi (i < C.r c s (hi a) (lo b)) + (chi (i < C.r c s (lo b) (hi a)) - chi (i < C.r c s (hi b) (lo a)))) = f
  --> ⊢ wd a ≤ |L| * C.d.E f
  have f0 (c) : 0 ≤ f c := by
    subst e
    --> ⊢ 0 ≤ (fun c => chi (i < C.r c s (lo a) (hi b)) - chi (i < C.r c s (hi a) (lo b)) + (chi (i < C.r c s (lo b) (hi a)) - chi (i < C.r c s (hi b) (lo a)))) c
    linear_combination @(C.fair c s).fair i (lo a) (hi a) (hi b) (by omega) + @(C.fair c s).fair i (lo b) (hi b) (hi a) (by omega)
  by_cases k : hi a = lo a
  --> k : hi a = lo a
  · rw [wd, k, sub_self]; /-> ⊢ 0 ≤ |L| * C.d.E f -/ positivity [C.d.le_E f0]
  --> k : ¬hi a = lo a
  obtain ⟨c, p, l⟩ := C.lies _ ha.2.2
  --> c : Fin C.nk;  p : 0 < C.d.p c;  l : ∀ (s : Bool), C.r c s = lie n np (hi a)
  have : 1 ≤ f c := by subst e; simp only [l]; clear * - ha hb k hn; /-> ⊢ 1 ≤ chi (i < lie n np (hi a) (lo a) (hi b)) - chi (i < lie n np (hi a) (hi a) (lo b)) + (chi (i < lie n np (hi a) (lo b) (hi a)) - chi (i < lie n np (hi a) (hi b) (lo a))) -/ grind [lie, chi]
  grw [Dst.E, ← single_le_sum (fun c _ => mul_nonneg (C.d.2 c) (f0 c)) (mem_univ c), ← this, ← le_abs_self, ← hL c, wd, ha.2.2]
  --> ⊢ ↑n - ↑(lo a) ≤ ↑n / C.d.p c * (C.d.p c * 1)
  simp [p.ne']

variable {C} {no D : ℕ} {P : Ex (T × Fin no)} {o : ℕ → Offer} {V : ℕ → Ex (T × Let n)}
  (h : Flow (D := D) P (fun i => (o i).send) M C.d C.recv nil V) (h0 : ∀ t, (fl t (V 0)).On fun a => ∀ b, Sub b a)
include h h0

set_option hygiene false in
local notation "O" k:max => cty (D := D) P (fun i => Offer.send (o i)) (V k)

theorem shrinks (k) : ∀ t f, Mono f → (fl t (O (k + 1))).E f ≤ (fl t (O k)).E f := by
  have city (k) (ih : ∀ t f, Mono f → (fl t (V (k + 1))).E f ≤ (fl t (V k)).E f) (t f) (m : Mono f) :
      (fl t (O (k + 1))).E f ≤ (fl t (O k)).E f := by
    rw [fl_cty, fl_cty]
    --> ⊢ (P.E fun z => (gib z.1 t fun x => V (k + 1)).E fun l => (∑ j, f ((o ↑z.2).send j l)) / (↑D + 2)) ≤ P.E fun z => (gib z.1 t fun x => V k).E fun l => (∑ j, f ((o ↑z.2).send j l)) / (↑D + 2)
    refine P.all.mono₂ fun z _ => (lindeberg _ _ (h.tamed _) (h.tamed k) ⟨h.big, by omega⟩ 0 0 _ le_rfl le_rfl fun j l t _ => ?_).trans (by simp [er])
    --> z : T × Fin no;  x✝¹ : True;  j : Fin (D + 1);  l : Fin D → Let n;  x✝ : ↑t.1 ∈ Set.Ioc 0 (rexp 100)
    --> ⊢ (↑D + 2) * (((fl t (V (k + 1))).E fun a => (∑ j_1, f ((o ↑z.2).send j_1 (j.insertNth a l))) / (↑D + 2)) - (fl t (V k)).E fun a => (∑ j_1, f ((o ↑z.2).send j_1 (j.insertNth a l))) / (↑D + 2)) ≤ bd 0 0 ↑t.1
    grw [ih]
    --> ⊢ (↑D + 2) * (((fl t (V k)).E …) - …) ≤ bd 0 0 ↑t.1
    · simp [bd]
    --> ⊢ Mono fun a => (∑ j_1, f ((o ↑z.2).send j_1 (j.insertNth a l))) / (↑D + 2)
    intro a b s
    --> a b : Let n;  s : Sub a b
    --> ⊢ (fun a => …) a ≤ (fun a => (∑ j_1, f ((o ↑z.2).send j_1 (j.insertNth a l))) / (↑D + 2)) b
    dsimp only
    --> ⊢ … ≤ (∑ j_1, f ((o ↑z.2).send j_1 (j.insertNth b l))) / (↑D + 2)
    gcongr with i
    --> i : Fin (D + 2);  a✝ : i ∈ univ
    --> ⊢ f ((o ↑z.2).send i (j.insertNth a l)) ≤ f ((o ↑z.2).send i (j.insertNth b l))
    exact m (Offer.sub_send _ _ (by rw [j.forall_iff_succAbove]; /-> ⊢ Sub (j.insertNth a l j) (j.insertNth b l j) ∧ ∀ (i : Fin D), Sub (j.insertNth a l (j.succAbove i)) (j.insertNth b l (j.succAbove i)) -/ simpa [Sub]))
  induction k with refine city _ fun t f m => ?_
  | zero =>
    --> t : T;  f : Let n → ℝ;  m : Mono f  ⊢ (fl t (V (0 + 1))).E f ≤ (fl t (V 0)).E f
    have a := congr(f (code ⟨(0, 0, n), by simp⟩) * $(h.one 0 t))
    --> a : (f (code ⟨(0, 0, n), ⋯⟩) * (fl t (V (0 + 1))).E fun x => 1) = f (code ⟨(0, 0, n), ⋯⟩) * (fl t (V 0)).E fun x => 1
    simp only [← Ex.mul, mul_one] at a
    --> a : ((fl t (V (0 + 1))).E fun x => f (code ⟨(0, 0, n), ⋯⟩)) = (fl t (V 0)).E fun x => f (code ⟨(0, 0, n), ⋯⟩)
    exact (Ex.mono' _ fun a => m (by have := lvl_mem a; simp_all [Sub, lo, hi])).trans (a.trans_le ((h0 t).mono fun _ k => m (k _)))
  | succ k ih =>
    --> ih : ∀ (t : T) (f : Let n → ℝ), Mono f → (fl t (cty P (fun i => (o ↑i).send) (V (k + 1)))).E f ≤ (fl t (cty P (fun i => (o ↑i).send) (V k))).E f
    --> t : T;  f : Let n → ℝ;  m : Mono f  ⊢ (fl t (V (k + 1 + 1))).E f ≤ (fl t (V (k + 1))).E f
    have : (D + 2) * (fl t (V (k + 1 + 1))).E (f · - f nil * 1) ≤ (D + 2) * (fl t (V (k + 1))).E (f · - f nil * 1) := by
      rw [h.step _ _ _ (by simp), h.step _ _ _ (by simp)]
      --> ⊢ ((cells M).E fun r => (fl (t.1 * r.1, t.2) (cty P (fun i => (o ↑i).send) (V (k + 1)))).E fun a => C.d.E fun c => f (C.recv c r.2 t.2 a) - f nil * 1) ≤ (cells M).E fun r => (fl (t.1 * r.1, t.2) (cty P (fun i => (o ↑i).send) (V k))).E fun a => C.d.E fun c => f (C.recv c r.2 t.2 a) - f nil * 1
      exact (cells M).all.mono₂ fun r _ => ih _ _ fun s => C.d.E_mono fun _ => sub_le_sub_right (m (C.sub_recv _ _ _ s)) _
    simpa only [Ex.sub', Ex.mul, h.one, sub_le_sub_iff_right] using le_of_mul_le_mul_left this (by positivity)

theorem pair_shrinks (k H) (m : ∀ i s b, Mono fun a => H (i, s, a, b)) :
    (pair M (O (k + 1)) (O k)).E H ≤ (pair M (O k) (O k)).E H := by
  rw [pair_comm _ _ H, pair_comm _ _ H]
  --> ⊢ ((pair M … (cty P (fun i => (o ↑i).send) (V (k + 1)))).E fun u => H (u.1, u.2.1, u.2.2.2, u.2.2.1)) ≤ … fun u => H (u.1, u.2.1, u.2.2.2, u.2.2.1)
  exact pair_mono _ _ _ fun t i s b => shrinks h h0 k t _ (m i s b)

theorem agrees (hM : M.Valid) (e : M.np = np) {ε} (hε : 0 < ε) : ∃ k, (pair M (O k) (O k)).E (wd ·.2.2.1) ≤ ε := by
  obtain ⟨L, L0, hL⟩ := C.le_gap
  --> L : ℝ;  L0 : L ≥ 0
  --> hL : ∀ i < np, ∀ (s : Bool) (a b : Let n), wd a ≤ L * (C.gap i s a b + C.gap i s b a)
  let c (k) := (pair M (O k) (O k)).E (wd ·.2.2.1)
  by_contra! H
  --> H : ∀ (k : ℕ), ε < (pair M (cty P (fun i => (o ↑i).send) (V k)) (cty P (fun i => (o ↑i).send) (V k))).E fun x => wd x.2.2.1
  --> ⊢ False
  have (k : ℕ) : 4 * L * c k + k * ε ≤ 4 * L * c 0 := by
    induction k with
    --> ⊢ 4 * L * c 0 + ↑0 * ε ≤ 4 * L * c 0
    | zero => simp
    | succ k ih =>
      --> ih : 4 * L * c k + ↑k * ε ≤ 4 * L * c 0  ⊢ 4 * L * c (k + 1) + ↑(k + 1) * ε ≤ 4 * L * c 0
      have a := h.mecke k (fun a l => chi (lo a < lo l) - chi (hi a < hi l)) (by simp)
      --> a : (P.E fun z => (gib z.1 (0, false) fun x => V (k + 1)).E fun l => ∑ j, (chi (lo ((o ↑z.2).send j (j.removeNth l)) < lo (l j)) - chi (hi ((o ↑z.2).send j (j.removeNth l)) < hi (l j)))) = (pair M (cty P (fun i => (o ↑i).send) (V (k + 1))) (cty P (fun i => (o ↑i).send) (V k))).E fun u => C.d.E fun c => chi (lo u.2.2.1 < lo (C.recv c u.1 u.2.1 u.2.2.2)) - chi (hi u.2.2.1 < hi (C.recv c u.1 u.2.1 u.2.2.2))
      simp only [lt_recv, ← gap.eq_1] at a
      --> a : … = … fun u => C.gap u.1 u.2.1 u.2.2.1 u.2.2.2
      replace a := a.ge.trans (P.all.mono₂ (g := fun _ => 0) fun _ _ =>
        (Ex.mono' _ fun l => (sum_sub_distrib ..).trans_le (sub_nonpos.2 (Offer.exchange_send ..))).trans (Ex.zero _).le)
      --> a : (… …) ≤ P.E fun x => 0
      have b := pair_shrinks h h0 k (fun u => 2 * wd u.2.2.1 - C.gap u.1 u.2.1 u.2.2.1 u.2.2.2) fun i s b =>
        mono_wd (fun x y => C.d.E fun c => chi (i < C.r c s x _) - chi (i < C.r c s y _)) fun _ _ => (C.d.abs_E _).trans
          (C.d.E_le fun _ => abs_sub_le_of_nonneg_of_le (chi_nonneg _) (chi_le_one _) (chi_nonneg _) (chi_le_one _))
      --> b : ((pair M (cty P (fun i => (o ↑i).send) (V (k + 1))) (cty P (fun i => (o ↑i).send) (V k))).E fun u => 2 * wd u.2.2.1 - C.gap u.1 u.2.1 u.2.2.1 u.2.2.2) ≤ (pair M (cty P (fun i => (o ↑i).send) (V k)) (cty P (fun i => (o ↑i).send) (V k))).E fun u => 2 * wd u.2.2.1 - C.gap u.1 u.2.1 u.2.2.1 u.2.2.2
      have d := (pair_on (O k) (O k) hM).mono fun u k => hL u.1 (e ▸ k) u.2.1 u.2.2.1 u.2.2.2
      --> d : ((pair M (cty P (fun i => (o ↑i).send) (V k)) (cty P (fun i => (o ↑i).send) (V k))).E fun u => wd u.2.2.1) ≤ (pair M (cty P (fun i => (o ↑i).send) (V k)) (cty P (fun i => (o ↑i).send) (V k))).E fun u => L * (C.gap u.1 u.2.1 u.2.2.1 u.2.2.2 + C.gap u.1 u.2.1 u.2.2.2 u.2.2.1)
      have f := pair_comm (M := M) (O k) (O k) fun u => C.gap u.1 u.2.1 u.2.2.1 u.2.2.2
      --> f : ((pair M (cty P (fun i => (o ↑i).send) (V k)) (cty P (fun i => (o ↑i).send) (V k))).E fun u => C.gap u.1 u.2.1 u.2.2.1 u.2.2.2) = (pair M (cty P (fun i => (o ↑i).send) (V k)) (cty P (fun i => (o ↑i).send) (V k))).E fun u => C.gap (u.1, u.2.1, u.2.2.2, u.2.2.1).1 (u.1, u.2.1, u.2.2.2, u.2.2.1).2.1 (u.1, u.2.1, u.2.2.2, u.2.2.1).2.2.1 (u.1, u.2.1, u.2.2.2, u.2.2.1).2.2.2
      have g := pair_mono (M := M) (O (k + 1)) _ (wd ·.2.2.1) fun t _ _ _ => shrinks h h0 k t _ fun _ => le_rfl
      --> g : ((pair M (cty P (fun i => (o ↑i).send) (V (k + 1))) (cty P (fun i => (o ↑i).send) (V (k + 1)))).E fun x => wd x.2.2.1) ≤ (pair M (cty P (fun i => (o ↑i).send) (V (k + 1))) (cty P (fun i => (o ↑i).send) (V k))).E fun x => wd x.2.2.1
      simp only [Ex.sub', Ex.add', Ex.mul, Ex.zero] at a b d f
      --> f : … = … fun u => C.gap u.1 u.2.1 u.2.2.2 u.2.2.1
      --> a : ((pair M (cty P (fun i => (o ↑i).send) (V (k + 1))) (cty P (fun i => (o ↑i).send) (V k))).E fun u => C.gap u.1 u.2.1 u.2.2.1 u.2.2.2) ≤ 0
      --> b : ((2 * … fun x => wd x.2.2.1) - (pair M (cty P (fun i => (o ↑i).send) (V (k + 1))) …).E fun x => C.gap x.1 x.2.1 x.2.2.1 x.2.2.2) ≤ (2 * (pair M … (cty P (fun i => (o ↑i).send) (V k))).E fun x => wd x.2.2.1) - (pair M (cty P (fun i => (o ↑i).send) (V k)) (cty P (fun i => (o ↑i).send) (V k))).E fun x => C.gap x.1 x.2.1 x.2.2.1 x.2.2.2
      --> d : … ≤ L * ((… fun x => C.gap x.1 x.2.1 x.2.2.1 x.2.2.2) + (pair M (cty P (fun i => (o ↑i).send) (V k)) (cty P (fun i => (o ↑i).send) (V k))).E fun x => C.gap x.1 x.2.1 x.2.2.2 x.2.2.1)
      push_cast [c] at ih ⊢
      --> ih : (4 * L * (pair M (cty P (fun i => (o ↑i).send) (V k)) (cty P (fun i => (o ↑i).send) (V k))).E fun x => wd x.2.2.1) + ↑k * ε ≤ 4 * L * (pair M (cty P (fun i => (o ↑i).send) (V 0)) (cty P (fun i => (o ↑i).send) (V 0))).E fun x => wd x.2.2.1
      --> ⊢ (4 * L * (pair M (cty P (fun i => (o ↑i).send) (V (k + 1))) (cty P (fun i => (o ↑i).send) (V (k + 1)))).E fun x => wd x.2.2.1) + (↑k + 1) * ε ≤ 4 * L * (pair M (cty P (fun i => (o ↑i).send) (V 0)) (cty P (fun i => (o ↑i).send) (V 0))).E fun x => wd x.2.2.1
      linear_combination ih + H k + d + L * (2 * a + 2 * b - f + 4 * g)
  obtain ⟨k, hk⟩ := exists_lt_nsmul hε (4 * L * c 0)
  --> k : ℕ;  hk : 4 * L * c 0 < k • ε
  exact (hk.trans_eq (nsmul_eq_mul ..)).not_ge (le_of_add_le_of_nonneg_right (this k) (mul_nonneg (by positivity) (Ex.nonneg _ fun _ => wd_nonneg _)))

theorem degree (k) : 2 * P.E (fun z => (gib z.1 (0, false) fun _ : Fin (D + 2) => V (k + 1)).E fun l => chi ((o z.2).On (lvl ∘ l))) ≤
    (pair M (O k) (O k)).E fun u => C.d.E (fun c => chi (u.1 < C.r c u.2.1 (lvl u.2.2.1) (lvl u.2.2.2))) + wd u.2.2.1 := by
  have a := h.mecke k (fun a l => chi (lvl a < lvl l)) (by simp [chi])
  --> a : (P.E fun z => (gib z.1 (0, false) fun x => V (k + 1)).E fun l => ∑ j, chi (lvl ((o ↑z.2).send j (j.removeNth l)) < lvl (l j))) = (pair M (cty P (fun i => (o ↑i).send) (V (k + 1))) (cty P (fun i => (o ↑i).send) (V k))).E fun u => C.d.E fun c => chi (lvl u.2.2.1 < lvl (C.recv c u.1 u.2.1 u.2.2.2))
  simp only [Offer.send_lt, lt_recv, show ∀ (o : Offer) (l : Fin (D + 2) → Let n), ∑ j, chi (o.Takes (lvl ∘ l) j (lvl (l j))) = _ from
    fun o _ => o.sum_takes _, Ex.mul] at a
  --> a : (2 * P.E fun x => (gib x.1 (0, false) fun x => V (k + 1)).E fun x_1 => chi ((o ↑x.2).On (lvl ∘ x_1))) = … fun u => C.d.E fun c => chi (u.1 < C.r c u.2.1 (lvl u.2.2.1) (lvl u.2.2.2))
  refine a.trans_le (le_trans (Ex.mono' _ fun u => ?_) ((pair_shrinks h h0 k
    (fun u => C.d.E fun c => chi (u.1 < C.r c u.2.1 (lo u.2.2.1) (lvl u.2.2.2))) fun _ _ _ _ _ s => ?_).trans (Ex.mono' _ fun u => ?_)))
  --> u : ℕ × Bool × Let n × Let n  ⊢ … ≤ C.d.E fun c => chi (u.1 < C.r c u.2.1 (lo u.2.2.1) (lvl u.2.2.2))
  iterate 2 refine C.d.E_mono fun c => chi_mono (·.trans_le ((C.fair c _).anti ?_ le_rfl)); first | exact s.1 | exact (lvl_mem _).1
  --> u : ℕ × Bool × Let n × Let n
  --> ⊢ (C.d.E fun c => chi (u.1 < C.r c u.2.1 (lo u.2.2.1) (lvl u.2.2.2))) ≤ …
  rw [← C.d.E_const (wd _), ← Dst.E_add]
  --> ⊢ … ≤ C.d.E fun a => chi (u.1 < C.r a u.2.1 (lvl u.2.2.1) (lvl u.2.2.2)) + wd u.2.2.1
  refine C.d.E_mono fun c => ?_
  --> c : Fin C.nk  ⊢ … ≤ chi (u.1 < C.r c u.2.1 (lvl u.2.2.1) (lvl u.2.2.2)) + wd u.2.2.1
  obtain e | e := (lvl_mem u.2.2.1).1.eq_or_lt
  --> e : lo u.2.2.1 = lvl u.2.2.1
  · simp [e, wd_nonneg]
  --> e : lo u.2.2.1 < lvl u.2.2.1
  grw [chi_le_one, ← chi_nonneg, wd, ← (lvl_mem _).2.1, ← Nat.succ_le_of_lt e]; /-> ⊢ 1 ≤ 0 + (↑(lo u.2.2.1).succ - ↑(lo u.2.2.1)) -/ simp

end Coins

end

end GT.Lev

end

section -- Half.Chain


/-! Ports that hardly depend on their input, and density evolution. -/

namespace GT.Plant
open Finset Filter Topology MeasureTheory DE Half Plant

noncomputable section

variable {M : Model} {T : Type} [Fintype T] {α γ : ℝ} {Φ : Msg → ℝ}

def Lip (Ψ : ℝ × ℝ → ℝ) (L : ℝ) : Prop := ∀ p ≥ 0, ∀ q ≥ 0, Ψ p ≤ Ψ q + L * (|p.1 - q.1| + |p.2 - q.2|)

structure Test (Φ : Msg → ℝ) : Prop where
  homog : ∀ y, Homog fun p => Φ (y, p)
  zero : ∀ p ≥ 0, Φ (0, p) = 0
  lim : ∀ {x : ℕ → Msg} {z}, Lim x z → (∀ n, 0 ≤ x n) → Lim (fun n => Φ (x n)) (Φ z)
  lip : ∃ L : ℝ → ℝ, Continuous L ∧ ∀ y ≥ 0, 0 ≤ L y ∧ Lip (fun p => Φ (y, p)) (L y)

theorem test_test (hα : 0 < α) (hγ : 0 < γ) : Test (test α γ) := by
  refine ⟨fun _ _ _ _ _ => test_mul _, by simp [test], fun h h0 => lim_test hα hγ h.fst_nhds h.snd_nhds.fst_nhds
    h.snd_nhds.snd_nhds (h0 · |>.1) (h0 · |>.2.1) (h0 · |>.2.2), fun _ => 1 + α / γ, continuous_const,
    fun y hy => ⟨by positivity, fun p hp q hq => ?_⟩⟩
  --> y : ℝ;  hy : y ≥ 0;  p : ℝ × ℝ;  hp : p ≥ 0;  q : ℝ × ℝ;  hq : q ≥ 0
  --> ⊢ (fun p => test α γ (y, p)) p ≤ (fun p => test α γ (y, p)) q + (fun x => 1 + α / γ) y * (|p.1 - q.1| + |p.2 - q.2|)
  linear_combination test_le hα hγ hy hp.1 hp.2 hq.1 hq.2 (abs_nonneg _) (abs_nonneg _) (le_abs_self _)
    (le_abs_self _) + α / γ * abs_nonneg (p.1 - q.1) + abs_nonneg (p.2 - q.2)

theorem test_kink {ψ} (hψ : Continuous ψ) (h0 : ∀ y, 0 ≤ ψ y) (hα : 0 < α) : Test (kink ψ α) := by
  refine ⟨fun _ c _ _ h => ?_, fun p hp => mul_eq_zero_of_right _ (by simpa using hp.1),
    fun h _ => Continuous.lim (by unfold kink; fun_prop) h, fun y => ψ y * (1 + α * y), by fun_prop,
    fun y hy => ⟨by positivity [h0 y], fun p _ q _ => ?_⟩⟩
  --> c : ℝ;  h : 0 ≤ c
  --> ⊢ (fun p => kink ψ α (x✝², p)) (c * x✝¹, c * x✝) = c * (fun p => kink ψ α (x✝², p)) (x✝¹, x✝)
  · simp only [kink, mul_left_comm _ c, ← mul_min_of_nonneg _ _ h]
  --> y : ℝ;  hy : y ≥ 0;  p : ℝ × ℝ;  x✝¹ : p ≥ 0;  q : ℝ × ℝ;  x✝ : q ≥ 0
  --> ⊢ (fun p => kink ψ α (y, p)) p ≤ (fun p => kink ψ α (y, p)) q + (fun y => ψ y * (1 + α * y)) y * (|p.1 - q.1| + |p.2 - q.2|)
  have h := le_of_abs_le ((abs_min_sub_min_le_max p.1 (α * y * p.2) q.1 (α * y * q.2)).trans
    (max_le_add_of_nonneg (abs_nonneg _) (abs_nonneg _)))
  --> h : min p.1 (α * y * p.2) - min q.1 (α * y * q.2) ≤ |p.1 - q.1| + |α * y * p.2 - α * y * q.2|
  rw [← mul_sub, abs_mul, abs_of_nonneg (mul_nonneg hα.le hy)] at h
  --> h : min p.1 (α * y * p.2) - min q.1 (α * y * q.2) ≤ |p.1 - q.1| + α * y * |p.2 - q.2|
  simp only [kink, mul_assoc (ψ y), ← mul_add]
  --> ⊢ ψ y * min p.1 (α * y * p.2) ≤ ψ y * (min q.1 (α * y * q.2) + (1 + α * y) * (|p.1 - q.1| + |p.2 - q.2|))
  exact mul_le_mul_of_nonneg_left (by linear_combination h + α * y * abs_nonneg (p.1 - q.1) + abs_nonneg (p.2 - q.2)) (h0 y)

def Dst.menu (p : Dst T) : Menu M T := ⟨fun t _ => p.p t, fun _ _ => p.nonneg _, fun _ => p.sum.le⟩

namespace Port
variable {d : Disc M} {B : Port d} {I : d.Fs → Bool → Dst B.O} {err : d.Fs → ℝ}
  (hI : ∀ F y s, (B.B F y s).tv (I F s) ≤ err F) {y : d.Y}
include hI

theorem tv_far (e G F s) : (B.far e G F s).tv (I F s) ≤ err F := (Dst.tv_bind ..).trans (Dst.E_le _ fun _ => hI ..)

theorem ch_near (m : Menu M T) (s : Bool) (hy : pw (d.val y) s ≠ 0) :
    ∑ c, ∑ o, |d.prior m y s c * (I c.2.2 s).p o - (B.ch0 m y s).p (some (c, o))| ≤
      d.post y (fun F => d.θ + err F) * 1 := by
  simp only [Port.ch0, Port.ch, Dst.opt, Option.elim, mul_assoc, ← mul_sub, abs_mul,
    abs_of_nonneg (d.prior_nonneg ..), ← mul_sum]
  --> ⊢ ∑ x, d.prior m y s x * ∑ i, |(I x.2.2 s).p i - d.acc y s (fun x => d.y0) x.2 * (B.far x.2.1 (fun x => d.y0) x.2.2 s).p i| ≤ (d.post y fun F => d.θ + err F) * 1
  refine d.prior_le m y s (fun F => add_nonneg d.θ_pos.le ((sum_nonneg fun _ _ => abs_nonneg _).trans (hI F y s))) zero_le_one
    fun _ e F h => ?_
  --> x✝ : T;  e : d.Len;  F : d.Fs;  h : Close d.θ (d.val y) (d.w e * d.f F)
  --> ⊢ ∑ i, |(I (x✝, e, F).2.2 s).p i - d.acc y s (fun x => d.y0) (x✝, e, F).2 * (B.far (x✝, e, F).2.1 (fun x => d.y0) (x✝, e, F).2.2 s).p i| ≤ (d.θ + err F) * 1
  generalize (fun _ => d.y0 : d.Fs) = G
  --> G : In M → d.Y
  --> ⊢ ∑ i, |(I (x✝, e, F).2.2 s).p i - d.acc y s G (x✝, e, F).2 * (B.far (x✝, e, F).2.1 G (x✝, e, F).2.2 s).p i| ≤ (d.θ + err F) * 1
  have : |1 - d.acc y s G (e, F)| ≤ d.θ := by
    rcases h.cases with h | ⟨hy, -⟩
    --> h : d.val y = 0 ∧ d.w e * d.f F = 0
    · cases s
      --> hy : pw (d.val y) false ≠ 0  ⊢ |1 - d.acc y false G (e, F)| ≤ d.θ
      exacts [by simp [Disc.acc, ratio, pw, h, d.θ_pos.le], (hy h.1).elim]
    --> hy : 0 < d.val y
    rw [abs_le, Disc.acc]
    --> ⊢ -d.θ ≤ 1 - ratio (d.val y) (d.w (e, F).1 * d.f (e, F).2) (d.f G) s ∧ 1 - ratio (d.val y) (d.w (e, F).1 * d.f (e, F).2) (d.f G) s ≤ d.θ
    constructor
    --> ⊢ -d.θ ≤ 1 - ratio (d.val y) (d.w (e, F).1 * d.f (e, F).2) (d.f G) s
    · linarith [h.ratio_le (d.f_nonneg G) s]
    --> ⊢ 1 - ratio (d.val y) (d.w (e, F).1 * d.f (e, F).2) (d.f G) s ≤ d.θ
    · nlinarith [h.le_ratio (d.f_nonneg G) hy s, d.θ_pos]
  rw [mul_one, ← (B.far e G F s).E_const d.θ]
  --> ⊢ … ≤ ((B.far e G F s).E fun x => d.θ) + err F
  refine (sum_le_sum fun o _ => ?_).trans (sum_add_distrib.trans_le (add_le_add le_rfl (tv_far hI e G F s)))
  --> o : B.O;  x✝ : o ∈ univ
  --> ⊢ |(I (x✝¹, e, F).2.2 s).p o - d.acc y s G (x✝¹, e, F).2 * (B.far (x✝¹, e, F).2.1 G (x✝¹, e, F).2.2 s).p o| ≤ (B.far e G F s).p o * (fun x => d.θ) o + |(B.far e G F s).p o - (I F s).p o|
  refine (abs_sub_le _ ((B.far e G F s).p o) _).trans ?_
  --> ⊢ |(I (x✝¹, e, F).2.2 s).p o - (B.far e G F s).p o| + |(B.far e G F s).p o - …| ≤ …
  rw [add_comm, ← one_sub_mul, abs_mul, abs_of_nonneg (Dst.nonneg ..), mul_comm]
  --> ⊢ (B.far e G F s).p o * |1 - d.acc y s G (x✝¹, e, F).2| + … ≤ …
  exact add_le_add (mul_le_mul_of_nonneg_left this (Dst.nonneg ..)) (abs_sub_comm ..).le

theorem edge_at (p : Dst T) (hy : 0 < d.val y) {Ψ L} (h : Homog Ψ) (hL : 0 ≤ L) (hΨ : Lip Ψ L) :
    Ψ (1, 1) + d.post y (fun F => loss (fun s => (I F s).p) Ψ - Ψ (1, 1) - 4 * L * (d.θ + err F)) ≤
      loss (fun s => (B.ch0 p.menu y s).p) Ψ := by
  have e (s) (V : d.Fs → ℝ) : ∑ c, d.prior p.menu y s c * V c.2.2 = d.post y V := by
    simp only [Disc.prior, Fintype.sum_prod_type, Dst.menu, mul_assoc, ← mul_sum, ← sum_mul, p.sum, one_mul, Disc.post]
  have h0 : 0 ≤ (1 - d.post y 1) * 1 := by linear_combination d.post_one y + 2 * d.θ_pos
  have hn (s) := ch_near (y := y) hI p.menu s (s.rec one_ne_zero hy.ne')
  --> hn : ∀ (s : Bool), ∑ c, ∑ o, |d.prior p.menu y s c * (I c.2.2 s).p o - (ch0 p.menu B y s).p (some (c, o))| ≤ (d.post y fun F => d.θ + err F) * 1
  have hs (s) : |(1 - d.post y 1) * 1 - (B.ch0 p.menu y s).p none| ≤ _ :=
    le_of_eq_of_le (by
      --> s : Bool
      --> ⊢ |(1 - d.post y 1) * 1 - (ch0 p.menu B y s).p none| = |∑ i, ∑ i_1, (d.prior p.menu y s i * (I i.2.2 s).p i_1 - (ch0 p.menu B y s).p (some (i, i_1)))|
      rw [abs_sub_comm, ← e s, eq_sub_of_add_eq ((Fintype.sum_option _).symm.trans (B.ch0 p.menu y s).sum)]
      --> ⊢ |1 - ∑ i, (ch0 p.menu B y s).p (some i) - (1 - ∑ c, d.prior p.menu y s c * 1 c.2.2) * 1| = …
      simp only [sum_sub_distrib, ← mul_sum, Dst.sum, mul_one, Pi.one_apply, sub_sub_sub_cancel_left,
        Fintype.sum_prod_type (α₂ := B.O)])
    (((abs_sum_le_sum_abs ..).trans (sum_le_sum fun _ _ => abs_sum_le_sum_abs ..)).trans (hn s))
  --> hs : ∀ (s : Bool), |(1 - d.post y 1) * 1 - (ch0 p.menu B y s).p none| ≤ (d.post y fun F => d.θ + err F) * 1
  have hq (u) : 0 ≤ ((B.ch0 p.menu y false).p u, (B.ch0 p.menu y true).p u) := by simp [Prod.le_def, Dst.nonneg]
  have hp (c o s) := mul_nonneg (d.prior_nonneg p.menu y s c) ((I c.2.2 s).nonneg o)
  --> hp : ∀ (c : T × d.Len × d.Fs) (o : B.O) (s : Bool), 0 ≤ d.prior p.menu y s c * (I c.2.2 s).p o
  have h2 := sum_le_sum (s := univ) fun c _ => sum_le_sum (s := univ) fun o _ =>
    (h _ _ _ (d.prior_nonneg p.menu y false c)).ge.trans (hΨ (_, _) ⟨hp c o false, hp c o true⟩ _ (hq (some (c, o))))
  simp only [sum_add_distrib, ← mul_sum] at h2
  --> h2 : ∑ x, d.prior p.menu y false x * ∑ i, Ψ ((I x.2.2 false).p i, (I x.2.2 true).p i) ≤ ∑ x, ∑ x_1, Ψ ((ch0 p.menu B y false).p (some (x, x_1)), (ch0 p.menu B y true).p (some (x, x_1))) + L * (∑ x, ∑ x_1, |d.prior p.menu y false x * (I x.2.2 false).p x_1 - (ch0 p.menu B y false).p (some (x, x_1))| + ∑ x, ∑ x_1, |d.prior p.menu y true x * (I x.2.2 true).p x_1 - (ch0 p.menu B y true).p (some (x, x_1))|)
  have h1 := (h _ _ _ (h0.trans_eq (mul_one _))).ge.trans (hΨ (_, _) ⟨h0, h0⟩ _ (hq none))
  --> h1 : (1 - d.post y 1) * Ψ (1, 1) ≤ Ψ ((ch0 p.menu B y false).p none, (ch0 p.menu B y true).p none) + L * (|((1 - d.post y 1) * 1, (1 - d.post y 1) * 1).1 - ((ch0 p.menu B y false).p none, (ch0 p.menu B y true).p none).1| + |((1 - d.post y 1) * 1, (1 - d.post y 1) * 1).2 - ((ch0 p.menu B y false).p none, (ch0 p.menu B y true).p none).2|)
  have e' (U V : d.Fs → ℝ) (a b) : d.post y (fun F => U F - a - b * V F) = d.post y U - d.post y 1 * a - b * d.post y V := by
    simp only [Disc.post, mul_sub, sum_sub_distrib, mul_sum, sum_mul, mul_left_comm b, Pi.one_apply, mul_one]
  rw [e', ← e false]
  --> ⊢ Ψ (1, 1) + (∑ c, d.prior p.menu y false c * loss (fun s => (I c.2.2 s).p) Ψ - d.post y 1 * Ψ (1, 1) - 4 * L * d.post y fun F => d.θ + err F) ≤ …
  simp only [loss, Fintype.sum_option, Fintype.sum_prod_type (α₂ := B.O)]
  --> ⊢ Ψ (1, 1) + (∑ x, d.prior p.menu y false x * ∑ x_1, Ψ ((I x.2.2 false).p x_1, (I x.2.2 true).p x_1) - d.post y 1 * Ψ (1, 1) - …) ≤ Ψ ((ch0 p.menu B y false).p none, (ch0 p.menu B y true).p none) + ∑ x, ∑ y_1, Ψ ((ch0 p.menu B y false).p (some (x, y_1)), (ch0 p.menu B y true).p (some (x, y_1)))
  linear_combination h1 + h2 + L * (hn false + hn true + hs false + hs true)

end Port

variable {d : ℕ → Disc M} {U X : ℕ → Type} [∀ n, Fintype (U n)] [∀ n, Fintype (X n)] {B : ∀ n, Port (d n)}
  {c : ∀ n, (d n).Inp (U n)} {W : Measure Msg} {I : ∀ n, (d n).Fs → Bool → Dst (B n).O}

def Deaf (B : ∀ n, Port (d n)) : Prop := ∃ V : ∀ n, (d n).Fs → ℝ,
  Lim (fun n => (d n).μs.E (V n)) 0 ∧ (∀ n F, 0 ≤ V n F) ∧ ∀ n, (B n).Hides (V n) 1

def Mute (c : ∀ n, (d n).Inp (U n)) : Prop := ∃ e : ∀ n, (d n).Y → ℝ,
  Lim (fun n => (d n).μ.E (e n)) 0 ∧ ∀ n G G' y s, (c n G y s).hel (c n G' y s) ≤ e n y

def Near (B : ∀ n, Port (d n)) (I : ∀ n, (d n).Fs → Bool → Dst (B n).O) : Prop := ∃ e : ∀ n, (d n).Fs → ℝ,
  Lim (fun n => (d n).μs.E (e n)) 0 ∧ ∀ n F y s, ((B n).B F y s).tv (I n F s) ≤ e n F

namespace Mute
variable (h : Mute c)
include h

theorem mono {c' : ∀ n, (d n).Inp (X n)} (H : ∀ n G G' y s, (c' n G y s).hel (c' n G' y s) ≤ (c n G y s).hel (c n G' y s)) :
    Mute c' := h.imp fun _ h => ⟨h.1, fun _ _ _ _ _ => (H ..).trans (h.2 ..)⟩

theorem pi (ι : Type) [Fintype ι] [DecidableEq ι] : ∃ e : ∀ n, (d n).Y → ℝ, (∀ n y, 0 ≤ e n y) ∧
    (∀ n G G' y s, (c n G y s).hel (c n G' y s) ≤ e n y) ∧
    Lim (fun n => (Dst.pi fun _ : ι => (d n).μ).E fun x => ∑ i, e n (x i)) 0 ∧
    Lim (fun n => (Dst.pi fun _ : ι => (d n).μ).E fun x => √(8 * ∑ i, e n (x i))) 0 := by
  obtain ⟨e, he, h⟩ := h
  --> e : (n : ℕ) → (d n).Y → ℝ;  he : Lim (fun n => (d n).μ.E (e n)) 0
  --> h : ∀ (n : ℕ) (G G' : (d n).Fs) (y : (d n).Y) (s : Bool), (c n G y s).hel (c n G' y s) ≤ e n y
  have h0 (n y) := (Dst.hel_nonneg ..).trans (h n (fun _ => y) (fun _ => y) y true)
  --> h0 : ∀ (n : ℕ) (y : (d n).Y), 0 ≤ e n y
  refine ⟨e, h0, h, (and_iff_left_of_imp fun H => squeeze_zero (fun n => Dst.le_E _ fun _ => Real.sqrt_nonneg _)
    (fun n => Dst.E_sqrt _ fun _ => mul_nonneg (by simp) (sum_nonneg' fun _ => h0 ..)) ?_).2 ?_⟩
  --> H : Lim (fun n => (Dst.pi fun x => (d n).μ).E fun x => ∑ i, e n (x i)) 0
  --> ⊢ Tendsto (fun n => √((Dst.pi fun x => (d n).μ).E fun x => 8 * ∑ i, e n (x i))) 𝒰 (𝓝 0)
  · simpa only [Dst.mul_E, mul_zero, Real.sqrt_zero] using (H.const_mul 8).sqrt
  --> ⊢ Lim (fun n => (Dst.pi fun x => (d n).μ).E fun x => ∑ i, e n (x i)) 0
  simpa only [← Dst.sum_E, Dst.E_pi_eval, sum_const_zero] using tendsto_finsetSum univ fun (_ : ι) _ => he

theorem near (mt : ∀ n, (d n).Mate (U n) (X n)) :
    Near (fun n => (d n).grow (mt n) (c n)) fun n => (d n).still (mt n) (c n) :=
  have ⟨_, _, h, _, he⟩ := h.pi (In M)
  ⟨_, he, fun n _ _ _ => (Dst.tv_le ..).trans (Real.sqrt_le_sqrt
    (mul_le_mul_of_nonneg_left (by exact (d n).hel_fan _ _ _ fun _ _ _ => h ..) (by simp)))⟩

theorem deaf (mt : ∀ n, (d n).Mate (U n) (X n)) (φ : ∀ n, _ → T) :
    Deaf fun n => ((d n).grow (mt n) (c n)).map (φ n) := by
  obtain ⟨e, h0, h, he, -⟩ := h.pi (In M)
  --> e : (n : ℕ) → (d n).Y → ℝ;  h0 : ∀ (n : ℕ) (y : (d n).Y), 0 ≤ e n y
  --> h : ∀ (n : ℕ) (G G' : (d n).Fs) (y : (d n).Y) (s : Bool), (c n G y s).hel (c n G' y s) ≤ e n y
  --> he : Lim (fun n => (Dst.pi fun x => (d n).μ).E fun x => ∑ i, e n (x i)) 0
  replace h0 (n) (F : (d n).Fs) := univ.sum_nonneg' fun i => h0 n (F i)
  --> h0 : ∀ (n : ℕ) (F : (d n).Fs), 0 ≤ ∑ i, e n (F i)
  exact ⟨_, he, h0, fun n => Port.hides_of_le _ (h0 n) fun F _ _ _ => (Dst.hel_map ..).trans <|
    ((d n).hel_fan _ _ _ fun _ i _ => h n _ _ (F i) _).trans (le_mul_of_one_le_right (h0 n F) (le_add_of_nonneg_left (sq_nonneg _)))⟩

end Mute

/-- The inputs `W` are no more informative than the outputs `Λ` allow. -/
def Edge (M : Model) (Λ : (Msg → ℝ) → ℝ) (W : Measure Msg) : Prop := ∀ Φ, Test Φ →
  (M.D + 2) * ∫ y, Φ (bare y) ∂M.μ + M.along (fun _ w =>
    Λ (fun x => Φ (w * x.1, x.2)) - ∫ f, Φ (bare (w * f)) ∂M.ν) ≤ (M.D + 2) * ∫ x, Φ x ∂W

abbrev Tends (p : ℕ → Dst T) (B : ∀ n, Port (d n)) :=
  Weak (fun n => (d n).μ.sig ((B n).mid (p n).menu)) fun n => (B n).msg (p n).menu

namespace Fine
variable (S : Fine d) {p : ℕ → Dst T}
include S

theorem mute (m : ℕ → Menu M T) (h : Deaf B) : Mute fun n => (B n).ch (m n) := by
  obtain ⟨V, hV, h0, h⟩ := h
  --> V : (n : ℕ) → (d n).Fs → ℝ;  hV : Lim (fun n => (d n).μs.E (V n)) 0
  --> h0 : ∀ (n : ℕ) (F : (d n).Fs), 0 ≤ V n F;  h : ∀ (n : ℕ), (B n).Hides (V n) 1
  refine ⟨fun n y => (d n).leak (V n) y * (1 + 1), ?_, fun n _ _ _ _ =>
    ((h n).ch _ (h0 n) (pow_le_one₀ (d n).θ_pos.le (sub_pos.1 (d n).one_sub_pos).le) ..).trans <|
    mul_le_mul_of_nonneg_left (add_le_add ((sq_le_one_iff_abs_le_one _).2
      (abs_dp_le ((d n).val_nonneg _) ((d n).f_nonneg _) ((d n).f_nonneg _))) le_rfl) ((d n).leak_nonneg (h0 n) _)⟩
  --> ⊢ Lim (fun n => (d n).μ.E ((fun n y => (d n).leak (V n) y * (1 + 1)) n)) 0
  simp only [← Dst.E_mul]
  --> ⊢ Lim (fun n => (d n).μ.E ((d n).leak (V n)) * (1 + 1)) 0
  refine lim_eq ((S.lim_post ?_).mul_const _) (zero_mul _)
  --> ⊢ Lim (fun n => (d n).μs.E fun F => (1 + (d n).θ) ^ 9 * (V n F + (d n).θ)) 0
  simpa [← Dst.mul_E, Dst.E_add] using ((S.θ.const_add 1).pow 9).mul (hV.add S.θ)

theorem edge {B' Λ} (hW : Tends p B' W) (e : ∀ᶠ n in 𝒰, B' n = B n) (hN : Near B I) (hI : ShowsF I Λ) :
    Edge M Λ W := by
  intro Φ h
  --> Φ : Msg → ℝ;  h : Test Φ
  --> ⊢ ((↑M.D + 2) * ∫ (y : ℝ), Φ (bare y) ∂M.μ + M.along fun x w => (Λ fun x => Φ (w * x.1, x.2)) - ∫ (f : ℝ), Φ (bare (w * f)) ∂M.ν) ≤ (↑M.D + 2) * ∫ (x : Msg), Φ x ∂W
  obtain ⟨err, he, hN⟩ := hN
  --> err : (n : ℕ) → (d n).Fs → ℝ;  he : Lim (fun n => (d n).μs.E (err n)) 0
  --> hN : ∀ (n : ℕ) (F : (d n).Fs) (y : (d n).Y) (s : Bool), ((B n).B F y s).tv (I n F s) ≤ err n F
  obtain ⟨L, hL, hl⟩ := h.lip
  --> L : ℝ → ℝ;  hL : Continuous L;  hl : ∀ y ≥ 0, 0 ≤ L y ∧ Lip (fun p => Φ (y, p)) (L y)
  obtain ⟨a, ha⟩ := exists_max_seq (fun n => (d n).μ) fun n y => L ((d n).val y)
  --> a : (n : ℕ) → (d n).Y;  ha : ∀ (n : ℕ) (b : (d n).Y), L ((d n).val b) ≤ L ((d n).val (a n))
  obtain ⟨x, hx⟩ := S.μ.conv a
  --> x : ℝ;  hx : Lim (fun n => (d n).val (a n)) x
  have l {y : ∀ n, (d n).Y} {z p q} (hy : Lim (fun n => (d n).val (y n)) z) (hp : Lim p q) (h0 : ∀ n, 0 ≤ p n) :=
    h.lim (hy.prodMk_nhds hp) fun n => ⟨(d n).val_nonneg _, h0 n⟩
  --> l : ∀ {y : (n : ℕ) → (d n).Y} {z : ℝ} {p : ℕ → ℝ × ℝ} {q : ℝ × ℝ}, Lim (fun n => (d n).val (y n)) z → Lim p q → (∀ (n : ℕ), 0 ≤ p n) → Lim (fun n => Φ ((d n).val (y n), p n)) (Φ (z, q))
  have h1 : 0 ≤ ((1, 1) : ℝ × ℝ) := zero_le_one
  have h0 : Lim _ (Λ fun x => Φ (0, x.2)) := hI (fun _ _ _ => 0) _ (fun _ _ _ _ _ _ => (mul_zero _).symm)
    fun _ p z hp hz => (h.lim ((lim_const 0).prodMk_nhds hz.snd_nhds) fun n => ⟨le_rfl, hp n⟩).congr
    fun n => h.zero _ (hp n)
  --> h0 : Lim (fun n => ((fun n => (d n).μs) n).E fun a => loss ((fun n F s => (I n F s).p) n a) fun x => 0) (Λ fun x => Φ (0, x.2))
  rw [← sum_cell (U' := fun _ => _) ?_ fun _ => rfl]
  swap
  --> ⊢ ∀ (i : Kind M), (Λ fun x => Φ (0 * x.1, x.2)) - ∫ (f : ℝ), Φ (bare (0 * f)) ∂M.ν = 0
  · exact fun _ => by simpa [loss, bare, h.zero _ h1, eq_comm] using h0
  --> ⊢ (… + ∑ i, cell i fun w => …) ≤ (↑M.D + 2) * ∫ (x : Msg), Φ x ∂W
  refine le_of_tendsto_of_tendsto (((S.μ.lim (f := fun n y => Φ (bare ((d n).val y))) fun _ _ hy =>
    l hy tendsto_const_nhds fun _ => h1).const_mul _).add (S.lim_len (u := fun n e => (d n).μs.E fun F =>
      loss (fun s => (I n F s).p) (fun p => ((d n).K e F).E fun y => Φ ((d n).val y, p)) -
      ((d n).K e F).E (fun y => Φ ((d n).val y, 1, 1)) - 4 * L ((d n).val (a n)) * ((d n).θ + err n F))
      _ fun i k w hw => ?_)) ((hW.lim (f := fun n x => Φ ((B' n).msg (p n).menu x)) fun _ _ hx =>
      h.lim hx fun _ => Port.msg_nonneg ..).const_mul _) (e.mono fun n e => ?_)
  --> i : Kind M;  k : (n : ℕ) → (d n).Ξ;  w : ℝ;  hw : Lim (fun n => (d n).w (i, k n)) w
  --> ⊢ Lim (fun n => (d n).μs.E fun F => ((loss (fun s => (I n F s).p) fun p => ((d n).K (i, k n) F).E fun y => Φ ((d n).val y, p)) - ((d n).K (i, k n) F).E fun y => Φ ((d n).val y, 1, 1)) - 4 * L ((d n).val (a n)) * ((d n).θ + err n F)) ((Λ fun x => Φ (w * x.1, x.2)) - ∫ (f : ℝ), Φ (bare (w * f)) ∂M.ν)
  · simp only [Dst.E_sub, ← Dst.mul_E, Dst.E_add, Dst.E_const]
    --> ⊢ Lim (fun n => (((d n).μs.E fun a => loss (fun s => (I n a s).p) fun p => ((d n).K (i, k n) a).E fun y => Φ ((d n).val y, p)) - (d n).μs.E fun a => ((d n).K (i, k n) a).E fun y => Φ ((d n).val y, 1, 1)) - 4 * L ((d n).val (a n)) * ((d n).θ + (d n).μs.E (err n))) …
    refine lim_eq (.sub (.sub (hI _ (fun x => Φ (w * x.1, x.2)) (fun _ _ _ _ _ hc => ?_) fun F p z hp hz =>
      S.lim_K (hw.mul hz.fst_nhds) fun _ hy _ => l hy hz.snd_nhds hp) (S.ν.lim fun _ _ hf => S.lim_K (hw.mul hf)
      fun _ hy _ => l hy tendsto_const_nhds fun _ => h1)) (((hL.lim hx).const_mul 4).mul (S.θ.add he))) (by simp [bare])
    --> x✝⁴ : ℕ;  x✝³ : (fun n => (d n).Fs) x✝⁴;  hc : 0 ≤ x✝²
    --> ⊢ (((d x✝⁴).K (i, k x✝⁴) x✝³).E fun y => Φ ((d x✝⁴).val y, x✝² * x✝¹, x✝² * x✝)) = x✝² * ((d x✝⁴).K (i, k x✝⁴) x✝³).E fun y => Φ ((d x✝⁴).val y, x✝¹, x✝)
    simp only [Dst.mul_E, h.homog _ _ _ _ hc]
  --> n : ℕ;  e : B' n = B n
  --> ⊢ (fun x => ((↑M.D + 2) * (d x).μ.E fun y => Φ (bare ((d x).val y))) + ∑ e, (d x).dx e * (d x).μs.E fun F => ((loss (fun s => (I x F s).p) fun p => ((d x).K e F).E fun y => Φ ((d x).val y, p)) - ((d x).K e F).E fun y => Φ ((d x).val y, 1, 1)) - 4 * L ((d x).val (a x)) * ((d x).θ + err x F)) n ≤ (fun x => (↑M.D + 2) * ((d x).μ.sig (Port.mid (p x).menu (B' x))).E fun x_1 => Φ (Port.msg (p x).menu (B' x) x_1)) n
  have h2 := (hl _ ((d n).val_nonneg (a n))).1
  --> h2 : 0 ≤ L ((d n).val (a n))
  have this (y) := fun hy => Port.edge_at (hN n) (p n) (y := y) hy (h.homog _) h2 fun p hp q hq =>
    ((hl _ hy.le).2 p hp q hq).trans (by gcongr; /-> hW : Tends p✝ B' W;  y : (d n).Y;  hy : 0 < (d n).val y;  p : ℝ × ℝ;  hp : p ≥ 0;  q : ℝ × ℝ;  hq : q ≥ 0  ⊢ L ((d n).val y) ≤ L ((d n).val (a n)) -/ exact ha n y)
  --> this : ∀ (y : (d n).Y), 0 < (d n).val y → (Φ ((d n).val y, 1, 1) + (d n).post y fun F => (loss (fun s => (I n F s).p) fun p => Φ ((d n).val y, p)) - Φ ((d n).val y, 1, 1) - 4 * L ((d n).val (a n)) * ((d n).θ + err n F)) ≤ loss (fun s => (Port.ch0 (p n).menu (B n) y s).p) fun p => Φ ((d n).val y, p)
  dsimp only
  --> ⊢ (((↑M.D + 2) * (d n).μ.E fun y => Φ (bare ((d n).val y))) + ∑ e, (d n).dx e * (d n).μs.E fun F => ((loss (fun s => (I n F s).p) fun p => ((d n).K e F).E fun y => Φ ((d n).val y, p)) - ((d n).K e F).E fun y => Φ ((d n).val y, 1, 1)) - 4 * L ((d n).val (a n)) * ((d n).θ + err n F)) ≤ (↑M.D + 2) * ((d n).μ.sig (Port.mid (p n).menu (B' n))).E fun x => Φ (Port.msg (p n).menu (B' n) x)
  rw [e, Dst.E_sig]
  --> ⊢ … ≤ (↑M.D + 2) * (d n).μ.E fun a => (Port.mid (p n).menu (B n) a).E fun b => Φ (Port.msg (p n).menu (B n) (a, b))
  refine le_trans (le_of_eq ?_) (mul_le_mul_of_nonneg_left ((d n).μ.E_mono fun y =>
    (((d n).val_nonneg y).lt_or_eq.elim (this y) fun hy => ?_).trans_eq (sum_congr rfl fun u _ => ?_)) (by positivity))
  --> ⊢ … = (↑M.D + 2) * (d n).μ.E fun y => Φ ((d n).val y, 1, 1) + (d n).post y fun F => (loss (fun s => (I n F s).p) fun p => Φ ((d n).val y, p)) - Φ ((d n).val y, 1, 1) - 4 * L ((d n).val (a n)) * ((d n).θ + err n F)
  · rw [Dst.E_add, mul_add]
    --> ⊢ … = ((↑M.D + 2) * (d n).μ.E fun y => Φ ((d n).val y, 1, 1)) + (↑M.D + 2) * (d n).μ.E fun y => …
    simp only [Disc.post, Disc.E_share, Dst.E_sub, Dst.E_const, loss, Dst.sum_E, bare]
  --> y : (d n).Y;  hy : 0 = (d n).val y
  --> ⊢ (Φ ((d n).val y, 1, 1) + (d n).post y fun F => (loss (fun s => (I n F s).p) fun p => Φ ((d n).val y, p)) - Φ ((d n).val y, 1, 1) - …) ≤ loss (fun s => (Port.ch0 (p n).menu (B n) y s).p) fun p => Φ ((d n).val y, p)
  · have this {O : Type} [Fintype O] (P : Bool → Dst O) : loss (fun s => (P s).p) (fun p => Φ (0, p)) = 0 :=
      sum_eq_zero fun _ _ => h.zero _ ⟨Dst.nonneg .., Dst.nonneg ..⟩
    simp only [← hy, this, h.zero _ h1, zero_add, sub_zero]
    --> ⊢ ((d n).post y fun F => 0 - 4 * L ((d n).val (a n)) * ((d n).θ + err n F)) ≤ 0
    exact sum_nonpos fun _ _ => sum_nonpos fun F _ => mul_nonpos_of_nonneg_of_nonpos (Disc.share_nonneg ..) <|
      sub_nonpos.2 (by positivity [(d n).θ_pos, (sum_nonneg fun _ _ => abs_nonneg _).trans (hN n F y true)])
  --> y : (d n).Y;  u : (B n).U T;  x✝ : u ∈ univ
  --> ⊢ (fun p => Φ ((d n).val y, p)) ((fun s => (Port.ch0 (p n).menu (B n) y s).p) false u, (fun s => (Port.ch0 (p n).menu (B n) y s).p) true u) = (Port.mid (p n).menu (B n) y).p u * (fun b => Φ (Port.msg (p n).menu (B n) (y, b))) u
  simp only [← Port.mid_mul]
  --> ⊢ Φ ((d n).val y, (Port.mid (p n).menu (B n) y).p u * lik (Port.msg (p n).menu (B n) (y, u)) false, (Port.mid (p n).menu (B n) y).p u * lik (Port.msg (p n).menu (B n) (y, u)) true) = (Port.mid (p n).menu (B n) y).p u * Φ (Port.msg (p n).menu (B n) (y, u))
  exact h.homog _ _ _ _ (Dst.nonneg ..)

theorem exists_chain (hS : M.Stable) (p : ℕ → Dst T) (C : ∀ n, (d n).Deal) (t : ℕ → unitInterval) (B₀ : ∀ n, Port (d n)) :
    let B r n := (Port.cut (p n).menu (C n) (t n))^[2 * (d n).R - r] (B₀ n)
    ∃ W : ℕ → _, ∀ r, Mute (fun n => (B r n).ch (p n).menu) ∧ Tends p (B r) (W r) ∧ ∀ Λ,
      ShowsF (fun n => (d n).still ((C n).mate (t n)) ((B (r + 1) n).ch (p n).menu)) Λ → Edge M Λ (W r) := by
  intro B
  --> B : ℕ → (n : ℕ) → Port (d n)
  --> ⊢ ∃ W, ∀ (r : ℕ), (Mute fun n => Port.ch (p n).menu (B r n)) ∧ Tends p (B r) (W r) ∧ ∀ (Λ : (Msg → ℝ) → ℝ), ShowsF (fun n => (d n).still ((C n).mate (t n)) (Port.ch (p n).menu (B (r + 1) n))) Λ → Edge M Λ (W r)
  have h (r) : Mute fun n => (B r n).ch (p n).menu :=
    S.mute _ ⟨_, S.lim_Vs hS r, fun n => (d n).Vs_nonneg _, fun n => Port.hides_cut _ _ _ _ _ 0 (Nat.sub_le ..)⟩
  choose W hW using fun r => S.exists_msg (B r) fun n => (p n).menu
  --> W : ℕ → Measure Msg
  --> hW : ∀ (r : ℕ), Weak (fun n => (d n).μ.sig (Port.mid (p n).menu (B r n))) (fun n => Port.msg (p n).menu (B r n)) (W r)
  refine ⟨W, fun r => ⟨h r, hW r, fun Λ H => S.edge (B := fun n => (B (r + 1) n).cut (p n).menu (C n) (t n)) (hW r)
    ((eventually_gt r).mono fun n hn => ?_) ((h _).near _) H⟩⟩
  --> r : ℕ;  Λ : (Msg → ℝ) → ℝ
  --> H : ShowsF (fun n => (d n).still ((C n).mate (t n)) (Port.ch (p n).menu (B (r + 1) n))) Λ;  n : ℕ
  --> hn : r < n  ⊢ B r n = Port.cut (p n).menu (C n) (t n) (B (r + 1) n)
  simp only [B, show 2 * (d n).R - r = 2 * (d n).R - (r + 1) + 1 by have := S.R n; omega, Function.iterate_succ_apply']

end Fine

end

end GT.Plant

end

section -- Gen2.Mc.Prob


/-! Functions of boundedly many random integers. -/

namespace GT.Mc
open MeasureTheory ProbabilityTheory Finset Real Chance
open scoped ENNReal

def Same (S : ℕ → Prop) (d d' : Draw) : Prop := ∀ i n, S i → i < 256 → n ≤ 2 ^ 63 → randint d i n = randint d' i n

def Loc {α : Type} (f : Draw → α) : Prop := ∀ d d', (∀ i n, i < 256 → n ≤ 2 ^ 63 → randint d i n = randint d' i n) → f d = f d'

scoped notation "𝐄 " d ", " f:60 => lintegral law fun d => f

variable {α : Type} {f : Draw → α} {n : ℕ}

theorem randint_le (d i n) : randint d i n ≤ n - 1 := by
  rcases n with _ | n
  --> ⊢ randint d i 0 ≤ 0 - 1
  exacts [by simp [randint], Nat.le_of_lt_succ (randint_lt _ _ n.succ_pos)]

theorem Loc.factor (h : Loc f) : ∃ (N : ℕ) (g : (Fin 256 → Fin N → Fin N) → α) (r : _ → _), Measurable r ∧ f = g ∘ r := by
  unfold Loc at h
  --> h : ∀ (d d' : Draw), (∀ (i n : ℕ), i < 256 → n ≤ 2 ^ 63 → randint d i n = randint d' i n) → f d = f d'
  generalize 2 ^ 63 = N at h
  --> N : ℕ
  --> h : ∀ (d d' : Draw), (∀ (i n : ℕ), i < 256 → n ≤ N → randint d i n = randint d' i n) → f d = f d'
  have : Nonempty α := ⟨f 0⟩
  let r d (i : Fin 256) (n : Fin (N + 1)) := Fin.ofNat (N + 1) (randint d i n)
  obtain ⟨g, e⟩ := (Function.factorsThrough_iff f (f := r)).1 fun d d' e => h d d' fun i n a b => by
    --> d d' : Draw;  e : r d = r d';  i n : ℕ;  a : i < 256;  b : n ≤ N  ⊢ randint d i n = randint d' i n
    have this (d) : randint d i n % (N + 1) = _ := Nat.mod_eq_of_lt (by grind [randint_le d i n])
    --> this : ∀ (d : Draw), randint d i n % (N + 1) = randint d i n
    simpa [r, this] using congr(($e ⟨i, a⟩ ⟨n, by omega⟩).1)
  --> g : (Fin 256 → Fin (N + 1) → Fin (N + 1)) → α;  e : f = g ∘ r
  exact ⟨_, g, r, by fun_prop, e⟩

theorem Loc.meas [MeasurableSpace α] (h : Loc f) : Measurable f := by
  obtain ⟨N, g, r, m, rfl⟩ := h.factor
  --> N : ℕ;  g : (Fin 256 → Fin N → Fin N) → α;  r : Draw → Fin 256 → Fin N → Fin N;  m : Measurable r
  --> h : Loc (g ∘ r)  ⊢ Measurable (g ∘ r)
  exact .comp .of_discrete m

theorem Loc.int {f : Draw → ℝ} (h : Loc f) : Integrable f law := by
  obtain ⟨N, g, r, m, rfl⟩ := h.factor
  --> N : ℕ;  g : (Fin 256 → Fin N → Fin N) → ℝ;  r : Draw → Fin 256 → Fin N → Fin N;  m : Measurable r
  --> h : Loc (g ∘ r)  ⊢ Integrable (g ∘ r) law
  exact .comp_measurable .of_finite m

theorem E_split (S : ℕ → Prop) (G : Draw → Draw → ℝ≥0∞)
    (h : ∀ d d' e e', Same S d d' → Same (¬ S ·) e e' → G d e = G d' e') : 𝐄 d, G d d = 𝐄 d, 𝐄 e, G d e := by
  classical
  have m := Loc.meas (f := fun d => G d d) fun d d' k => h _ _ _ _ (fun i n _ => k i n) fun i n _ => k i n
  --> m : Measurable fun d => G d d
  have e (d e) : G d e = (fun d => G d d) fun k => if S k.2 then d k else e k := by
    apply h <;> simp +contextual [Same, randint, uniform]
  have m' : Measurable fun p : Draw × Draw => G p.1 p.2 := by
    rw [funext fun p : _ × _ => e p.1 p.2]
    --> ⊢ Measurable fun p => (fun d => G d d) fun k => if S k.2 then p.1 k else p.2 k
    exact m.comp (measurable_pi_lambda _ fun k => by split_ifs <;> fun_prop)
  have i := (indep_part.indepFun zero_ne_one).map_prod_eq_prod_map_map (by fun_prop) (by fun_prop)
  --> i : Measure.map (fun ω => (part ω 0, part ω 1)) law = (Measure.map (fun d => part d 0) law).prod (Measure.map (fun d => part d 1) law)
  simp only [(law_part _).map_eq] at i
  --> i : Measure.map (fun ω => (part ω 0, part ω 1)) law = law.prod law
  have j : law.map _ = law := … (left out)
  --> j : Measure.map (fun ω i => ω ((if S i.2 then 0 else 1) :: i.1, i.2)) law = law
  rw [← lintegral_prod _ m'.aemeasurable, ← i, lintegral_map m' (by fun_prop)]
  --> ⊢ ∫⁻ (d : Draw), G d d ∂law = ∫⁻ (a : Draw), G (part a 0, part a 1).1 (part a 0, part a 1).2 ∂law
  nth_rw 1 [← j, lintegral_map m (by fun_prop)]
  --> ⊢ ∫⁻ (a : Draw), G (fun i => a ((if S i.2 then 0 else 1) :: i.1, i.2)) fun i => a ((if S i.2 then 0 else 1) :: i.1, i.2) ∂law = …
  refine lintegral_congr fun d => ?_
  --> d : Draw  ⊢ (G (fun i => d …) fun i => d …) = G (part d 0, part d 1).1 (part d 0, part d 1).2
  apply h <;> simp +contextual [Same, randint, uniform, part]

theorem E_rand (i) (h : 0 < n) (φ : ℕ → ℝ≥0∞) : 𝐄 d, φ (randint d i n) = (∑ k ∈ range n, φ k) / n := by
  rw [← lintegral_map .of_discrete (measurable_randint i n), lintegral_countable', div_eq_mul_inv, sum_mul]
  --> ⊢ ∑' (a : ℕ), φ a * (Measure.map (fun x => randint x i n) law) {a} = ∑ i ∈ range n, φ i * (↑n)⁻¹
  simp only [Measure.map_apply (measurable_randint i n) .of_discrete, Set.preimage, Set.mem_singleton_iff]
  --> ⊢ ∑' (a : ℕ), φ a * law {x | randint x i n = a} = ∑ i ∈ range n, φ i * (↑n)⁻¹
  refine (tsum_eq_sum fun k hk => ?_).trans (sum_congr rfl fun k hk => ?_)
  --> k : ℕ;  hk : k ∉ range n  ⊢ φ k * law {x | randint x i n = k} = 0
  · simp [show ∀ d, randint d i n ≠ k from fun d => by grind [randint_lt d i h]]
  --> k : ℕ;  hk : k ∈ range n  ⊢ φ k * law {x | randint x i n = k} = φ k * (↑n)⁻¹
  · rw [← ofReal_measureReal, law_randint i (mem_range.1 hk)]; /-> ⊢ φ k * ENNReal.ofReal (1 / ↑n) = φ k * (↑n)⁻¹ -/ simp [ENNReal.ofReal_inv_of_pos, h]

def odds (k : ℕ) : ℕ := if k = 0 then 22548578304 else 25501368320

theorem sum_odds : ∑ k ∈ range 5, exp (-(odds k / 2 ^ 30)) ≤ 1 / 10 ^ 9 := by
  have this (a b : ℕ) (x : ℝ) (h : a * 0.694 + b * 1.61 ≤ x) : exp (-x) ≤ (2 ^ a * 5 ^ b)⁻¹ := by
    grw [← le_log_iff_exp_le (by positivity), ← h, ← show log 2 ≤ 0.694 by linarith [log_two_lt_d9], ← show log 5 ≤ 1.61 by linarith [log_five_lt_d9]]
    --> ⊢ -(↑a * log 2 + ↑b * log 5) ≤ log (2 ^ a * 5 ^ b)⁻¹
    simp [log_mul]
  norm_num [sum_range_succ, odds]
  --> ⊢ rexp (-21) + rexp (-(95 / 4)) + rexp (-(95 / 4)) + rexp (-(95 / 4)) + rexp (-(95 / 4)) ≤ 1 / 1000000000
  linarith [this 7 10 21 (by norm_num), this 11 10 (95 / 4) (by norm_num)]

/-- Markov's inequality for a product of bets, in five attempts. -/
theorem exists_draw {P : ℕ → Draw → Prop} (h : 1 / 10 ^ 9 < law.real (⋃ k ∈ range 5, {d | P (odds k) (part d k)})) (N : ℕ) (X Y : ℕ → Draw → ℝ)
    (a : ∀ n, Loc (X n)) (b : ∀ n, Loc (Y n)) (c : ∀ n d, exp (X n d) ≤ Y n d + 1) :
    ∃ o d, P o d ∧ ∑ n ∈ range N, X n (part d n) ≤ (∑ n ∈ range N, ∫ d, Y n d ∂law) + o / 2 ^ 30 := by
  contrapose! h
  --> h : ∀ (o : ℕ) (d : Draw), P o d → ∑ n ∈ range N, ∫ (d : Draw), Y n d ∂law + ↑o / 2 ^ 30 < ∑ n ∈ range N, X n (part d n)
  --> ⊢ law.real (⋃ k ∈ range 5, {d | P (odds k) (part d k)}) ≤ 1 / 10 ^ 9
  grw [measureReal_biUnion_finset_le, ← sum_odds]
  --> ⊢ ∑ p ∈ range 5, law.real {d | P (odds p) (part d p)} ≤ ∑ k ∈ range 5, rexp (-(↑(odds k) / 2 ^ 30))
  gcongr with t
  --> t : ℕ;  a✝ : t ∈ range 5  ⊢ law.real {d | P (odds t) (part d t)} ≤ rexp (-(↑(odds t) / 2 ^ 30))
  trans (law.map (part · t)).real {d | P (odds t) d}
  --> ⊢ law.real {d | P (odds t) (part d t)} ≤ (Measure.map (fun x => part x t) law).real {d | P (odds t) d}
  · exact ENNReal.toReal_mono (by finiteness) (Measure.le_map_apply (by fun_prop) {d | P (odds t) d})
  --> ⊢ (Measure.map (fun x => part x t) law).real {d | P (odds t) d} ≤ rexp (-(↑(odds t) / 2 ^ 30))
  rw [(law_part t).map_eq]
  --> ⊢ law.real {d | P (odds t) d} ≤ rexp (-(↑(odds t) / 2 ^ 30))
  generalize odds t = o
  --> o : ℕ  ⊢ law.real {d | P o d} ≤ rexp (-(↑o / 2 ^ 30))
  have m (n) := (a n).meas
  --> m : ∀ (n : ℕ), Measurable (X n)
  have i (n) : Integrable (exp <| 1 * X n ·) law := Loc.int fun d d' h => by simp [a n d d' h]
  have j := indep_part.comp X m
  --> j : iIndepFun (fun i => X i ∘ fun d => part d i) law
  grw [measureReal_mono (s₁ := {d | P o d}) (s₂ := {d | _ ≤ (∑ n ∈ range N, X n ∘ (part · n)) d})
      fun d k => (h o d k).le.trans (by simp),
    measure_ge_le_exp_mul_mgf _ zero_le_one (j.integrable_exp_mul_sum (by fun_prop) fun n _ =>
      (law_part n).integrable_comp_of_integrable (i n)), j.mgf_sum (by fun_prop),
    prod_le_prod (g := fun n => exp (∫ d, Y n d ∂law)) (fun _ _ => mgf_nonneg), ← exp_sum, ← exp_add]
  --> ⊢ rexp (-1 * (∑ n ∈ range N, ∫ (d : Draw), Y n d ∂law + ↑o / 2 ^ 30) + ∑ x ∈ range N, ∫ (d : Draw), Y x d ∂law) ≤ rexp (-(↑o / 2 ^ 30))
  · simp
  --> ⊢ ∀ i ∈ range N, mgf (X i ∘ fun d => part d i) law 1 ≤ rexp (∫ (d : Draw), Y i d ∂law)
  intro n _
  --> n : ℕ;  a✝ : n ∈ range N  ⊢ mgf (X n ∘ fun d => part d n) law 1 ≤ rexp (∫ (d : Draw), Y n d ∂law)
  grw [← mgf_map (by fun_prop) (by fun_prop), (law_part n).map_eq, mgf,
    integral_mono (i n) ((b n).int.add (integrable_const 1)) fun d => by simpa using c n d, ← add_one_le_exp]
  --> ⊢ ∫ (x : Draw), (Y n + fun x => 1) x ∂law ≤ ∫ (d : Draw), Y n d ∂law + 1
  simp [integral_add (b n).int]

end GT.Mc

end

section -- Alg.Keep


/-! The inputs stay within the box. -/

namespace GT.Lev
open Finset NNReal Real Half Plant MeasureTheory

noncomputable section
set_option maxHeartbeats 200000

variable {n np m D b c : ℕ} {α : Type}

theorem one_const {R} [CommRing R] (a x : R) : one (m := m + 1) (fun _ => a) (fun _ => x) = (m + 1) * a * x ^ m := by
  simp [one, prod_ite, filter_eq', filter_ne', mul_assoc]

theorem lin_eqs (d : (α → ℝ) →ₗ[ℝ] ℝ) : (∀ f g, d (fun a => f a + g a) = d f + d g ∧ d (fun a => f a - g a) = d f - d g) ∧
    ∀ f c, d (fun a => c * f a) = c * d f ∧ d (fun a => f a * c) = d f * c :=
  ⟨fun f g => ⟨d.map_add f g, d.map_sub f g⟩, fun f c => by simp only [mul_comm _ c, and_self]; /-> ⊢ (d fun a => c * f a) = c * d f -/ exact d.map_smul c f⟩

theorem sgn_not (σ) : -sgn (!σ) = sgn σ := by cases σ <;> simp [sgn]

theorem lvl_le (a : Let n) : lvl a ≤ n := (lvl_mem a).2.elim le_trans

theorem abel_chi (g : ℕ → ℝ) (h : g (n + 1) = 0) (a : Let n) :
    g (lvl a) = ∑ b ∈ range (n + 1), (g b - g (b + 1)) * chi (lvl a < b + 1) := by
  refine .trans (by simp [h, Nat.le_add_right_of_le (lvl_le a)]) ((sum_range_sub' (fun b => g (max b (lvl a))) _).symm.trans (sum_congr rfl ?_))
  --> ⊢ ∀ x ∈ range (n + 1), g (max x (lvl a)) - g (max (x + 1) (lvl a)) = (g x - g (x + 1)) * chi (lvl a < x + 1)
  grind [chi]

instance : Inhabited Offer := ⟨fun _ _ => False, False.elim, fun _ => id⟩

def Need (n : ℕ) (c : ℕ → ℕ) : Prop := ∀ a ≤ n, 0 < c a ∧ c a ≤ n + 1 ∧ ∀ b ≤ n, c a ≤ b → c b ≤ a

theorem Need.offer {c} (h : Need n c) : ∃ o : Offer, o.Is n c := by
  have s {a b} (k : c (min a n) ≤ min b n) {d} (l : b ≤ d) : c (min d n) ≤ min a n := (h _ inf_le_right).2.2 _ inf_le_right (by omega)
  refine ⟨⟨fun a b => c (min a n) ≤ min b n, fun k _ _ l => l.elim (fun l => s (s k l.2) l.1) fun l => (s k l.2).trans (by omega),
    fun b k => ?_⟩, fun a k => ⟨(h a k).2.1, fun b l => by simp [k, l]⟩⟩
  --> b : ℕ;  k : c (min 0 n) ≤ min b n  ⊢ False
  exact (h _ inf_le_right).1.not_ge ((s k le_rfl).trans inf_le_left)

structure Rule.Sound (R : Rule) (M : DE.Model) : Prop where
  need : ∀ o < R.no, Need R.n (R.need o)
  off : ∀ a ≤ R.n, R.n < R.need 1 a
  damp : ∀ c < R.nk, 0 ≤ R.damp c
  sum : ∑ c ∈ range R.nk, R.damp c = 1
  fair : ∀ c s, Fair R.n M.np (R.reach c s)
  len : 0 < M.np * M.Δ ∧ M.np * M.Δ ≤ 2 * M.lam ∧ M.lam ≤ 1000

def Coins.Near {R : Rule} (C : Coins R.n np) : Prop :=
  ∀ (g : _ → ℝ) L, (∀ r, |g r| ≤ L) → C.d.E (fun c => g (C.r c)) ≤ ∑ c ∈ range R.nk, R.damp c * g (R.reach c) + 1e-30 * L

theorem Rule.Sound.coins {R : Rule} {M} (h : R.Sound M) : ∃ C : Coins R.n M.np, C.Near := by
  have s := (sum_range _).symm.trans h.sum
  --> s : ∑ i, R.damp ↑i = 1
  let d : Dst _ := ⟨_, fun c => h.damp _ c.2, s⟩
  refine ⟨⟨R.nk + (R.n + 1), ⟨Fin.append ((1 - 5e-31) * d.p ·) (5e-31 * Dst.unif.p ·), ?_, ?_⟩,
    Fin.append (R.reach ·) fun l _ => lie R.n M.np l, ?_, fun l k => ⟨.natAdd _ ⟨l, Nat.lt_succ_of_le k⟩, ?_⟩⟩, fun g L k => ?_⟩
  --> ⊢ ∀ (a : Fin (R.nk + (R.n + 1))), 0 ≤ Fin.append (fun x => (1 - 5e-31) * d.p x) (fun x => 5e-31 * Dst.unif.p x) a
  all_goals simp only [Dst.E, Fin.forall_fin_add (m := R.nk), Fin.sum_univ_add (a := R.nk), Fin.append_left, Fin.append_right,
    mul_assoc, ← mul_sum, Dst.sum, sum_range]
  --> ⊢ (∀ (i : Fin R.nk), 0 ≤ (1 - 5e-31) * d.p i) ∧ ∀ (j : Fin (R.n + 1)), 0 ≤ 5e-31 * Dst.unif.p j
  · norm_num [Dst.nonneg]
  --> ⊢ (1 - 5e-31) * 1 + 5e-31 * 1 = 1
  · simp
  --> ⊢ (∀ (i : Fin R.nk) (s : Bool), Fair R.n M.np (R.reach (↑i) s)) ∧ ∀ (j : Fin (R.n + 1)) (s : Bool), Fair R.n M.np (lie R.n M.np ↑j)
  · simp [h.fair, fair_lie, Fin.is_le]
  --> l : ℕ;  k : l ≤ R.n  ⊢ 0 < 5e-31 * Dst.unif.p ⟨l, ⋯⟩ ∧ ∀ (s : Bool), True
  · simp [Dst.unif]; /-> ⊢ 0 < 5e-31 * (↑R.n + 1)⁻¹ -/ positivity
  --> g : (Bool → ℕ → ℕ → ℕ) → ℝ;  L : ℝ;  k : ∀ (r : Bool → ℕ → ℕ → ℕ), |g r| ≤ L
  --> ⊢ ((1 - 5e-31) * ∑ i, d.p i * g (R.reach ↑i) + 5e-31 * ∑ i, Dst.unif.p i * g fun x => lie R.n M.np ↑i) ≤ ∑ i, R.damp ↑i * g (R.reach ↑i) + 1e-30 * L
  have a := d.le_E fun c => neg_le_of_abs_le (k (R.reach c))
  --> a : -L ≤ d.E fun c => g (R.reach ↑c)
  have b := Dst.unif.E_le fun l : Fin (R.n + 1) => le_of_abs_le (k fun _ => lie R.n M.np l)
  --> b : (Dst.unif.E fun l => g fun x => lie R.n M.np ↑l) ≤ L
  simp only [Dst.E, d] at a b ⊢
  --> a : -L ≤ ∑ x, R.damp ↑x * g (R.reach ↑x);  b : (∑ x, Dst.unif.p x * g fun x_1 => lie R.n M.np ↑x) ≤ L
  --> ⊢ ((1 - 5e-31) * ∑ x, R.damp ↑x * g (R.reach ↑x) + …) ≤ …
  linear_combination 5e-31 * (a + b)

theorem Coins.Near.le {R : Rule} {C : Coins R.n np} (h : C.Near) [TopologicalSpace α] [DiscreteTopology α] {V : Ex α} {p} (v : V.On p)
    (g : _ → α → ℝ) {L} (k : ∀ a, p a → ∀ r, |g r a| ≤ L) :
    V.E (fun a => C.d.E fun c => g (C.r c) a) ≤ ∑ c ∈ range R.nk, R.damp c * V.E (g (R.reach c)) + 1e-30 * L * V.E fun _ => 1 :=
  (v.mono (fun a l => h (g · a) L (k a l)) continuous_of_discreteTopology).trans (by simp only [← Ex.mul, mul_one, Ex.add', Ex.sum', le_rfl])

namespace Box

def net (B : Box) (σ s : Bool) (o : ℕ) : Poly := (s.toNat : ℝ) • B.all ^ (B.M.D + 2) - B.idle σ o

structure Outs (B : Box) (O : Ex (T × Let B.n)) : Prop where
  on : O.On fun x => ↑x.1.1 ∈ Set.Ioc 0 (exp 100)
  mom : O.E (fun x => 1 + pp x.1.1 / 300) ≤ 40
  le : ∀ σ (t : T), ↑t.1 ∈ Set.Ioc 0 (exp 100) → ∀ b ≤ B.n,
    sgn σ * (fl t O).E (fun a => chi (lvl a < b + 1)) ≤ sgn σ * B.out σ (b + 1) t.2 t.1

variable {B : Box} {O V : Ex (T × Let B.n)} {t : T}

namespace Outs
variable (k : B.Outs O) (h : B.Ok) (σ : Bool) (ht : ↑t.1 ∈ Set.Ioc 0 (exp 100)) (hb : b ≤ B.n)
include k

theorem mass {f} {c : ℝ} (h : 0 ≤ c) (l : ∀ x, f x ≤ c) (hf : autoParam (Continuous f ) _root_.StarAlgHom.map_cfc._auto_3) : O.E f ≤ c * 40 := by
  grw [← k.mom, ← Ex.mul]
  --> ⊢ O.E f ≤ O.E fun x => c * (1 + pp ↑x.1.1 / 300)
  exact O.mono fun x => by grw [l, ← pp_nonneg]; /-> x : T × Let B.n  ⊢ c ≤ c * (1 + 0 / 300) -/ simp

theorem fl_le (t) : (fl t O).E (fun _ => 1) ≤ 1 * 40 := by
  rw [fl_E]
  --> ⊢ (O.E fun x => kap t x.1 * 1) ≤ 1 * 40
  exact k.mass zero_le_one fun x => (mul_one _).trans_le
    (mul_le_one₀ ((Dst.pure _).p_le_one _) (pr_nonneg (by positivity) _) (pr_le_one (by positivity) _))

include h ht hb

theorem int {u v} (hu : 0 ≤ u) (hv : u ≤ v) : sgn σ * ∫ ξ in u..v, (fl (t.1 * ‖B.M.w ξ‖₊, t.2) O).E (fun a => chi (lvl a < b + 1)) ≤
    sgn σ * ∫ ξ in u..v, B.out σ (b + 1) t.2 (t.1 * B.M.w ξ) := by
  simp only [← intervalIntegral.integral_const_mul]
  --> ⊢ (∫ (x : ℝ) in u..v, sgn σ * (fl (t.1 * ‖B.M.w x‖₊, t.2) O).E fun a => chi (lvl a < b + 1)) ≤ ∫ (x : ℝ) in u..v, sgn σ * B.out σ (b + 1) t.2 (↑t.1 * B.M.w x)
  have c : Continuous B.M.w := by unfold DE.Model.w; /-> ⊢ Continuous fun ξ => rexp (-(B.M.β * ξ)) -/ fun_prop
  have p (ξ) : 0 < B.M.w ξ := exp_pos _
  refine intervalIntegral.integral_mono_on hv ((((cts_fl ..).comp c.nnnorm).const_mul _).intervalIntegrable ..)
    ((((h.cont _ _ _).comp_continuous (c.const_mul _) fun _ => mul_pos ht.1 (p _)).const_mul _).intervalIntegrable ..) fun ξ l => ?_
  --> ξ : ℝ;  l : ξ ∈ Set.Icc u v
  --> ⊢ (sgn σ * (fl (t.1 * ‖B.M.w ξ‖₊, t.2) O).E fun a => chi (lvl a < b + 1)) ≤ sgn σ * B.out σ (b + 1) t.2 (↑t.1 * B.M.w ξ)
  have e : t.1 * B.M.w ξ = ↑(t.1 * ‖B.M.w ξ‖₊) := by simp [abs_of_pos (p ξ)]
  rw [e]
  --> ⊢ … ≤ sgn σ * B.out σ (b + 1) t.2 ↑(t.1 * ‖B.M.w ξ‖₊)
  exact k.le σ (_, _) (e ▸ ⟨mul_pos ht.1 (p _), (mul_le_of_le_one_right ht.1.le (w_le h.valid (hu.trans l.1))).trans ht.2⟩) b hb

omit hb in
theorem road {r} (f : Fair B.n B.M.np r) (b) :
    sgn σ * (cells B.M).E (fun x => (fl (t.1 * x.1, t.2) O).E fun a => chi (x.2 < r b (lvl a))) ≤
      sgn σ * ∑ a ∈ range (B.n + 1), ∫ ξ in r b (a + 1) * B.M.Δ..r b a * B.M.Δ, B.out σ (a + 1) t.2 (t.1 * B.M.w ξ) := by
  simp only [fun i => abel_chi (n := B.n) (fun a => chi (i < r b a)) (by simp [f.top, chi]), Ex.sum', Ex.mul]
  --> ⊢ (sgn σ * (cells B.M).E fun x => ∑ x_1 ∈ range (B.n + 1), (chi (x.2 < r b x_1) - chi (x.2 < r b (x_1 + 1))) * (fl (t.1 * x.1, t.2) O).E fun x => chi (lvl x < x_1 + 1)) ≤ …
  rw [Ex.sum, mul_sum, mul_sum]
  swap; /-> ⊢ ∀ (i : ℕ), Continuous fun x => (chi (x.2 < r b i) - chi (x.2 < r b (i + 1))) * (fl (t.1 * x.1, t.2) O).E fun x => chi (lvl x < i + 1) -/ exact fun _ => continuous_prod_of_discrete_right.2 fun _ => by dsimp only; /-> ⊢ Continuous fun x => (chi (x✝ < r b x✝¹) - chi (x✝ < r b (x✝¹ + 1))) * (fl (t.1 * x, t.2) O).E fun x => chi (lvl x < x✝¹ + 1) -/ exact (cts_fl ..).const_mul _
  --> ⊢ (∑ i ∈ range (B.n + 1), sgn σ * (cells B.M).E fun x => (chi (x.2 < r b i) - chi (x.2 < r b (i + 1))) * (fl (t.1 * x.1, t.2) O).E fun x => chi (lvl x < i + 1)) ≤ ∑ i ∈ range (B.n + 1), sgn σ * ∫ (ξ : ℝ) in ↑(r b (i + 1)) * B.M.Δ..↑(r b i) * B.M.Δ, B.out σ (i + 1) t.2 (↑t.1 * B.M.w ξ)
  refine sum_le_sum fun a ha => ?_
  --> a : ℕ;  ha : a ∈ range (B.n + 1)
  --> ⊢ (sgn σ * (cells B.M).E fun x => (chi (x.2 < r b a) - chi (x.2 < r b (a + 1))) * (fl (t.1 * x.1, t.2) O).E fun x => chi (lvl x < a + 1)) ≤ sgn σ * ∫ (ξ : ℝ) in ↑(r b (a + 1)) * B.M.Δ..↑(r b a) * B.M.Δ, B.out σ (a + 1) t.2 (↑t.1 * B.M.w ξ)
  rw [cells_window h.valid (f.le ..) (f.le ..) _ (cts_fl ..)]
  --> ⊢ (sgn σ * ∫ (ξ : ℝ) in ↑(r b (a + 1)) * B.M.Δ..↑(r b a) * B.M.Δ, (fl (t.1 * ‖B.M.w ξ‖₊, t.2) O).E fun x => chi (lvl x < a + 1)) ≤ …
  have := h.valid.Δ_pos
  --> this : 0 < B.M.Δ
  exact k.int h σ ht (mem_range_succ_iff.1 ha) (by positivity) (by grw [f.anti le_rfl a.le_succ])

end Outs

namespace Ok
variable (h : B.Ok) (σ : Bool) {f : Fin (m + 1) → ℕ} {o : Offer}

theorem L_x (τ) (k : b ≤ B.n + 1) : h.L σ (·.x τ b) = B.below τ b := (h.L_eq σ (h.rep_x σ τ k)).trans (B.below_eq ..)

theorem Λ_all : h.Λ (m := m) σ 1 = B.all ^ m := by simpa [L_one, Pi.one_def] using h.Λ_prod (m := m) σ fun _ _ => 1

theorem bound_one (hc : c ≤ B.n + 1) (hf : ∀ k, f k ≤ c) : h.Bound σ
    (fun l => one (fun k => 1 - chi (lvl (l k) < c)) fun k => chi (lvl (l k) < f k))
    (one (fun _ => B.lin (B.G σ c)) fun k => B.below (!σ) (f k)) := by
  have K := h.one_le
  --> K : 1 ≤ B.K
  have g (k) := (hf k).trans hc
  --> g : ∀ (k : Fin (m + 1)), f k ≤ B.n + 1
  have e {m} (l : Fin m → B.Ft) (i : _ → _) := one_mem (zero_le_one.trans K) fun k =>
    ⟨(l k).mem (!σ) _ (g (i k)), sub_nonneg.2 ((l k).mem σ c hc).2, (l k).le σ c hc _ (hf _)⟩
  --> e : ∀ {m_1 : ℕ} (l : Fin m_1 → B.Ft) (i : Fin m_1 → Fin (m + 1)), ∏ k, (l k).x (!σ) (f (i k)) ∈ Set.Icc 0 1 ∧ (one (fun k => 1 - (l k).x σ c) fun k => (l k).x (!σ) (f (i k))) ∈ Set.Icc 0 (B.K * (1 - ∏ k, (l k).x (!σ) (f (i k))))
  have u {p} (k : 0 ≤ p) := mul_le_of_le_one_right (zero_le_one.trans K) (sub_le_self _ k)
  --> u : ∀ {p : ℝ}, 0 ≤ p → B.K * (1 - p) ≤ B.K
  refine ⟨_, ?_, (h.Λ_one σ (fun _ a => 1 - a.x σ c) fun k a => a.x (!σ) (f k)).trans ?_, fun l => ?_, fun j l d η s t => ?_⟩
  --> ⊢ ∀ (l : Fin (m + 1) → Let B.n), (one (fun i => 1 - ((fun i => h.tf (l i)) i).x σ c) fun i => ((fun i => h.tf (l i)) i).x (!σ) (f i)) = … l
  · exact fun _ => rfl
  --> ⊢ (one (fun i => L σ h fun a => 1 - a.x σ c) fun i => L σ h fun a => a.x (!σ) (f i)) = one (fun x => B.lin (B.G σ c)) fun k => B.below (!σ) (f k)
  · simp [L_sub, L_one, L_x, hc, g, below]
  --> l : Fin (m + 1) → B.Ft  ⊢ |one (fun i => 1 - (l i).x σ c) fun i => (l i).x (!σ) (f i)| ≤ B.K
  · obtain ⟨p, r, s⟩ := e l id
    --> p : ∏ k, (l k).x (!σ) (f (id k)) ∈ Set.Icc 0 1
    --> r : 0 ≤ one (fun k => 1 - (l k).x σ c) fun k => (l k).x (!σ) (f (id k))
    --> s : (one (fun k => 1 - (l k).x σ c) fun k => (l k).x (!σ) (f (id k))) ≤ B.K * (1 - ∏ k, (l k).x (!σ) (f (id k)))
    exact (abs_of_nonneg r).trans_le (s.trans (u p.1))
  --> j : Fin (m + 1);  l : Fin m → B.Ft;  d : (B.Ft → ℝ) →ₗ[ℝ] ℝ;  η : ℝ
  --> s : ∀ b ≤ B.n + 1, (B.Side σ d η fun a => chi (↑a.v < b)) ∧ ∀ (τ : Bool), B.Side τ d η fun x => x.x τ b
  --> t : |d 1| ≤ η
  --> ⊢ (sgn σ * d fun a => one (fun i => 1 - (j.insertNth a l i).x σ c) fun i => (j.insertNth a l i).x (!σ) (f i)) ≤ 2 * B.K * η
  obtain ⟨p, r, v⟩ := e l j.succAbove
  --> p : ∏ k, (l k).x (!σ) (f (j.succAbove k)) ∈ Set.Icc 0 1
  --> r : 0 ≤ one (fun k => 1 - (l k).x σ c) fun k => (l k).x (!σ) (f (j.succAbove k))
  --> v : (one (fun k => 1 - (l k).x σ c) fun k => (l k).x (!σ) (f (j.succAbove k))) ≤ B.K * (1 - ∏ k, (l k).x (!σ) (f (j.succAbove k)))
  have t := (abs_nonneg _).trans t
  --> t : 0 ≤ η
  have a := mul_le_mul ((s c hc).2 σ).1 (p.2.trans K) p.1 t
  --> a : sgn σ * (d 1 - d fun x => x.x σ c) * ∏ k, (l k).x (!σ) (f (j.succAbove k)) ≤ η * B.K
  have b := mul_le_mul ((s _ (g j)).2 !σ).2 (v.trans (u p.1)) r t
  --> b : (((-sgn !σ) * d fun x => x.x (!σ) (f j)) * one (fun k => 1 - (l k).x σ c) fun k => (l k).x (!σ) (f (j.succAbove k))) ≤ η * B.K
  simp only [one_split j, Fin.insertNth_apply_same, Fin.insertNth_apply_succAbove, lin_eqs, sgn_not, Pi.one_def] at a b ⊢
  --> a : sgn σ * ((d fun x => 1) - d fun x => x.x σ c) * ∏ k, (l k).x (!σ) (f (j.succAbove k)) ≤ η * B.K
  --> b : ((sgn σ * d fun x => x.x (!σ) (f j)) * …) ≤ η * B.K
  --> ⊢ sgn σ * (((d fun a => 1) - d fun a => a.x σ c) * ∏ x, (l x).x (!σ) (f (j.succAbove x)) + (d fun a => a.x (!σ) (f j)) * one (fun k => 1 - (l k).x σ c) fun x => (l x).x (!σ) (f (j.succAbove x))) ≤ 2 * B.K * η
  linear_combination a + b

theorem bound_two (hc : c ≤ B.n + 1) (g : ∀ k, f k ≤ B.n + 1) : h.Bound σ
    (fun l => let x k := chi (lvl (l k) < f k); one (fun _ => 1) x - m * ∏ k, x k - ∏ k, chi (lvl (l k) < c))
    (let x k := B.below (!σ) (f k); one (fun _ => B.all) x - m * ∏ k, x k - B.below σ c ^ (m + 1)) := by
  have e {m} (l : Fin m → B.Ft) (σ) {f : _ → _} (g : ∀ k, f k ≤ B.n + 1) := one_mem zero_le_one fun k =>
    have := (l k).mem σ _ (g k); ⟨this, sub_nonneg.2 this.2, (one_mul _).ge⟩
  --> e : ∀ {m : ℕ} (l : Fin m → B.Ft) (σ : Bool) {f : Fin m → ℕ}, (∀ (k : Fin m), f k ≤ B.n + 1) → ∏ k, (l k).x σ (f k) ∈ Set.Icc 0 1 ∧ (one (fun k => 1 - (l k).x σ (f k)) fun k => (l k).x σ (f k)) ∈ Set.Icc 0 (1 * (1 - ∏ k, (l k).x σ (f k)))
  refine ⟨fun l => let x k := (l k).x (!σ) (f k); one (fun _ => 1) x - m * ∏ k, x k - ∏ k, (l k).x σ c,
    fun _ => rfl, ?_, fun l => ?_, fun j l d η s t => ?_⟩
  --> ⊢ ((Λ σ h) fun l => let x := fun k => (l k).x (!σ) (f k); one (fun x => 1) x - ↑m * ∏ k, x k - ∏ k, (l k).x σ c) = let x := fun k => B.below (!σ) (f k); …
  · have := congr($(h.Λ_one σ (fun _ _ => 1) fun k a => a.x (!σ) (f k)) - (m : ℝ) • $(h.Λ_prod σ fun k a => a.x (!σ) (f k)) -
      $(h.Λ_prod (m := m + 1) σ fun _ a => a.x σ c))
    --> this : ((((Λ σ h) fun l => one (fun i => 1) fun i => (l i).x (!σ) (f i)) - ↑m • (Λ σ h) fun l => ∏ i, (l i).x (!σ) (f i)) - (Λ σ h) fun l => ∏ i, (l i).x σ c) = ((one (fun i => L σ h fun x => 1) fun i => L σ h fun a => a.x (!σ) (f i)) - ↑m • ∏ i, L σ h fun a => a.x (!σ) (f i)) - ∏ i, L σ h fun a => a.x σ c
    rw [← map_smul, ← map_sub, ← map_sub] at this
    --> this : (Λ σ h) (((fun l => …) - ↑m • fun l => ∏ i, (l i).x (!σ) (f i)) - fun l => ∏ i, (l i).x σ c) = …
    exact this.trans (by simp [L_one, L_x, hc, g, Nat.cast_smul_eq_nsmul])
  --> l : Fin (m + 1) → B.Ft
  --> ⊢ |(fun l => let x := fun k => (l k).x (!σ) (f k); one (fun x => 1) x - ↑m * ∏ k, x k - ∏ k, (l k).x σ c) l| ≤ B.K
  · obtain ⟨p, r⟩ := e l (!σ) g
    --> p : ∏ k, (l k).x (!σ) (f k) ∈ Set.Icc 0 1
    --> r : (one (fun k => 1 - (l k).x (!σ) (f k)) fun k => (l k).x (!σ) (f k)) ∈ Set.Icc 0 (1 * (1 - ∏ k, (l k).x (!σ) (f k)))
    have q := (e l σ fun _ => hc).1
    --> q : ∏ k, (l k).x σ c ∈ Set.Icc 0 1
    simp only [one_sub fun _ => (1 : ℝ), abs_le, Nat.cast_succ]
    --> ⊢ -B.K ≤ (one (fun k => 1 - (l k).x (!σ) (f k)) fun k => (l k).x (!σ) (f k)) + (↑m + 1) * ∏ k, (l k).x (!σ) (f k) - ↑m * ∏ k, (l k).x (!σ) (f k) - ∏ k, (l k).x σ c ∧ (one (fun k => 1 - (l k).x (!σ) (f k)) fun k => (l k).x (!σ) (f k)) + (↑m + 1) * ∏ k, (l k).x (!σ) (f k) - ↑m * ∏ k, (l k).x (!σ) (f k) - ∏ k, (l k).x σ c ≤ B.K
    exact ⟨by linear_combination p.1 + r.1 + q.2 + h.one_le, by linear_combination r.2 + q.1 + h.one_le⟩
  --> j : Fin (m + 1);  l : Fin m → B.Ft;  d : (B.Ft → ℝ) →ₗ[ℝ] ℝ;  η : ℝ
  --> s : ∀ b ≤ B.n + 1, (B.Side σ d η fun a => chi (↑a.v < b)) ∧ ∀ (τ : Bool), B.Side τ d η fun x => x.x τ b
  --> t : |d 1| ≤ η
  --> ⊢ (sgn σ * d fun a => (fun l => let x := fun k => (l k).x (!σ) (f k); one (fun x => 1) x - ↑m * ∏ k, x k - ∏ k, (l k).x σ c) (j.insertNth a l)) ≤ 2 * B.K * η
  obtain ⟨p, r, v⟩ := e l (!σ) (g <| j.succAbove ·)
  --> p : ∏ k, (l k).x (!σ) (f (j.succAbove k)) ∈ Set.Icc 0 1
  --> r : 0 ≤ one (fun k => 1 - (l k).x (!σ) (f (j.succAbove k))) fun k => (l k).x (!σ) (f (j.succAbove k))
  --> v : (one (fun k => 1 - (l k).x (!σ) (f (j.succAbove k))) fun k => (l k).x (!σ) (f (j.succAbove k))) ≤ 1 * (1 - ∏ k, (l k).x (!σ) (f (j.succAbove k)))
  have q := (e l σ fun _ => hc).1
  --> q : ∏ k, (l k).x σ c ∈ Set.Icc 0 1
  have u := (abs_nonneg _).trans t
  --> u : 0 ≤ η
  have a := mul_le_mul ((s c hc).2 σ).2 q.2 q.1 u
  --> a : (-sgn σ * d fun x => x.x σ c) * ∏ k, (l k).x σ c ≤ η * 1
  have b := mul_le_mul ((s _ (g j)).2 !σ).2 v r u
  --> b : (((-sgn !σ) * d fun x => x.x (!σ) (f j)) * one (fun k => 1 - (l k).x (!σ) (f (j.succAbove k))) fun k => (l k).x (!σ) (f (j.succAbove k))) ≤ η * (1 * (1 - ∏ k, (l k).x (!σ) (f (j.succAbove k))))
  have w := mul_le_mul_of_nonneg_right ((sgn_le σ _).trans t) p.1
  --> w : sgn σ * d 1 * ∏ k, (l k).x (!σ) (f (j.succAbove k)) ≤ η * ∏ k, (l k).x (!σ) (f (j.succAbove k))
  simp only [one_sub fun _ => (1 : ℝ)]
  --> ⊢ (sgn σ * d fun a => (one (fun k => 1 - (j.insertNth a l k).x (!σ) (f k)) fun k => (j.insertNth a l k).x (!σ) (f k)) + ↑(m + 1) * ∏ k, (j.insertNth a l k).x (!σ) (f k) - ↑m * ∏ k, (j.insertNth a l k).x (!σ) (f k) - ∏ k, (j.insertNth a l k).x σ c) ≤ 2 * B.K * η
  simp only [one_split j, j.prod_univ_succAbove, Fin.insertNth_apply_same, Fin.insertNth_apply_succAbove, lin_eqs, sgn_not,
    Pi.one_def, Nat.cast_succ] at w b ⊢
  --> w : (sgn σ * d fun x => 1) * ∏ k, (l k).x (!σ) (f (j.succAbove k)) ≤ η * ∏ k, (l k).x (!σ) (f (j.succAbove k))
  --> b : ((sgn σ * d fun x => x.x (!σ) (f j)) * …) ≤ …  ⊢ (long)
  linear_combination a + b + w + 2 * η * h.one_le

theorem Bound.avg {h : B.Ok} {σ} {F Q : Fin (D + 2) → _} (b : ∀ j, h.Bound (m := m) σ (F j) (Q j)) {R}
    (e : (D + 2 : ℝ)⁻¹ • ∑ j, Q j = R) : h.Bound σ (fun l => (∑ j, F j l) / (D + 2)) R := by
  choose H a b c u using b
  --> H : Fin (D + 2) → (Fin (m + 1) → B.Ft) → ℝ
  --> a : ∀ (j : Fin (D + 2)) (l : Fin (m + 1) → Let B.n), (H j fun i => h.tf (l i)) = F j l
  --> b : ∀ (j : Fin (D + 2)), (Λ σ h) (H j) = Q j
  --> c : ∀ (j : Fin (D + 2)) (l : Fin (m + 1) → B.Ft), |H j l| ≤ B.K
  --> u : ∀ (j : Fin (D + 2)) (j_1 : Fin (m + 1)) (l : Fin m → B.Ft) (d : (B.Ft → ℝ) →ₗ[ℝ] ℝ) (η : ℝ), (∀ b ≤ B.n + 1, (B.Side σ d η fun a => chi (↑a.v < b)) ∧ ∀ (τ : Bool), B.Side τ d η fun x => x.x τ b) → |d 1| ≤ η → (sgn σ * d fun a => H j (j_1.insertNth a l)) ≤ 2 * B.K * η
  have k {f : Fin (D + 2) → ℝ} {c} (h : ∀ j, f j ≤ c) : (D + 2 : ℝ)⁻¹ * ∑ j, f j ≤ c := by grw [h]; /-> ⊢ (↑D + 2)⁻¹ * ∑ j, c ≤ c -/ simp [field]
  refine ⟨(D + 2 : ℝ)⁻¹ • ∑ j, H j, by simp [a, inv_mul_eq_div], by simp [b, e], fun l => ?_, fun i l d η s t => ?_⟩
  --> l : Fin (m + 1) → B.Ft  ⊢ |((↑D + 2)⁻¹ • ∑ j, H j) l| ≤ B.K
  · grw [Pi.smul_apply, Finset.sum_apply, smul_eq_mul, abs_mul, abs_sum_le_sum_abs, abs_of_pos (by positivity), k (c · l)]
  --> i : Fin (m + 1);  l : Fin m → B.Ft;  d : (B.Ft → ℝ) →ₗ[ℝ] ℝ;  η : ℝ
  --> s : ∀ b ≤ B.n + 1, (B.Side σ d η fun a => chi (↑a.v < b)) ∧ ∀ (τ : Bool), B.Side τ d η fun x => x.x τ b
  --> t : |d 1| ≤ η  ⊢ (sgn σ * d fun a => ((↑D + 2)⁻¹ • ∑ j, H j) (i.insertNth a l)) ≤ 2 * B.K * η
  change _ * (d ∘ₗ .funLeft ℝ ℝ (i.insertNth (α := fun _ => B.Ft) · l)) ((_ : ℝ) • ∑ j, H j) ≤ _
  --> ⊢ sgn σ * (d ∘ₗ LinearMap.funLeft ℝ ℝ fun x => i.insertNth x l) ((↑D + 2)⁻¹ • ∑ j, H j) ≤ 2 * B.K * η
  rw [map_smul, map_sum, smul_eq_mul, mul_left_comm, mul_sum]
  --> ⊢ (↑D + 2)⁻¹ * ∑ i_1, sgn σ * (d ∘ₗ LinearMap.funLeft ℝ ℝ fun x => i.insertNth x l) (H i_1) ≤ 2 * B.K * η
  exact k (u · i l d η s t)

theorem bound_accept {i} (k : o.Is B.n (B.need i)) (b) :
    h.Bound (m := B.M.D) σ (fun l => (∑ j, chi (lvl (o.send j l) < b)) / (B.M.D + 2)) (B.accept σ i b) := by
  rcases lt_or_ge B.n b with hb | hb
  --> hb : B.n < b
  · refine ⟨1, fun l => by simp [chi, (lvl_le _).trans_lt hb]; field, by simp [accept, hb, Λ_all], by simp [h.one_le],
      fun _ _ d η _ t => ((sgn_le σ _).trans t).trans ?_⟩
    --> x✝² : Fin (B.M.D + 1);  x✝¹ : Fin B.M.D → B.Ft;  d : (B.Ft → ℝ) →ₗ[ℝ] ℝ;  η : ℝ
    --> x✝ : ∀ b ≤ B.n + 1, (B.Side σ d η fun a => chi (↑a.v < b)) ∧ ∀ (τ : Bool), B.Side τ d η fun x => x.x τ b
    --> t : |d 1| ≤ η  ⊢ η ≤ 2 * B.K * η
    exact le_mul_of_one_le_left ((abs_nonneg _).trans t) (by linear_combination 2 * h.one_le)
  --> hb : b ≤ B.n
  simp only [o.lvl_send, o.refuse_lt hb, Function.comp_def, k.acc hb _ fun _ => lvl_le _, accept, hb.not_gt, if_false]
  split_ifs <;> [refine .avg (fun j => h.bound_one σ (k b hb).1 fun _ => by split <;> omega) ?_;
    refine .avg (fun j => h.bound_two σ (k b hb).1 fun _ => by split <;> omega) ?_]
  --> h✝ : b < B.need i b
  --> ⊢ ((↑B.M.D + 2)⁻¹ • ∑ j, one (fun x => B.lin (B.G σ (B.need i b))) fun k => B.below (!σ) (if ↑k < ↑j then b + 1 else b)) = (↑B.M.D + 1) * B.lin (B.G σ (B.need i b)) * tie B.M.D (B.below (!σ) (b + 1)) (B.below (!σ) b)
  all_goals
    simp only [apply_ite (B.below _), sum_sub_distrib, ← mul_sum, tie, fun a x y : Poly => (sum_range _).symm.trans (sum_one_tie a x y B.M.D),
      fun x y : Poly => (sum_range _).symm.trans (sum_tie x y (B.M.D + 1)), Fin.sum_const]
    simp only [mul_assoc, add_mul, two_mul, one_mul, ← nsmul_eq_mul, mul_smul_comm, smul_mul_assoc]
    match_scalars <;> field

theorem bound_net {i} (k : o.Is B.n (B.need i)) (s) :
    h.Bound (m := B.M.D + 1) σ (fun l => s.toNat - (1 - chi (o.On (lvl ∘ l)))) (B.net σ s i) := by
  refine ⟨(s.toNat : ℝ) • 1 - fun l => 1 - chi (o.On fun k => (l k).v), fun _ => by simp; rfl, ?_,
    fun _ => le_trans (by cases s <;> simp [chi] <;> split <;> simp) h.one_le, fun j l d η u t => ?_⟩
  --> ⊢ (Λ σ h) (↑s.toNat • 1 - fun l => 1 - chi (o.On fun k => ↑(l k).v)) = B.net σ s i
  · simp only [map_sub, map_smul, Λ_all, k.idle fun _ => Fin.is_le _, ← sum_fn, map_sum]
    --> ⊢ (↑s.toNat • B.all ^ (B.M.D + 1 + 1) - ∑ x ∈ range (B.n + 1) with x < B.need i x, (Λ σ h) fun a => (∏ k, chi (↑(a k).v < x + 1) + one (fun k => chi (↑(a k).v < B.need i x) - chi (↑(a k).v < x + 1)) fun k => chi (↑(a k).v < x + 1)) - (∏ k, chi (↑(a k).v < x) + one (fun k => chi (↑(a k).v < B.need i x) - chi (↑(a k).v < x)) fun k => chi (↑(a k).v < x))) = B.net σ s i
    refine congrArg _ (sum_congr rfl fun b hb => ?_)
    --> b : ℕ;  hb : b ∈ {b ∈ range (B.n + 1) | b < B.need i b}
    --> ⊢ ((Λ σ h) fun a => (∏ k, chi (↑(a k).v < b + 1) + one (fun k => chi (↑(a k).v < B.need i b) - chi (↑(a k).v < b + 1)) fun k => chi (↑(a k).v < b + 1)) - (∏ k, chi (↑(a k).v < b) + one (fun k => chi (↑(a k).v < B.need i b) - chi (↑(a k).v < b)) fun k => chi (↑(a k).v < b))) = have J := fun x => x ^ (B.M.D + 2) + (↑B.M.D + 2) * (B.below σ (B.need i b) - x) * x ^ (B.M.D + 1); J (B.below σ (b + 1)) - J (B.below σ b)
    have hb := mem_range.1 (mem_filter.1 hb).1
    --> hb : b < B.n + 1
    have e {b} (k : b ≤ B.n + 1) := (h.L_eq σ (h.rep_v σ k)).trans (B.below_eq ..)
    --> e : ∀ {b : ℕ}, b ≤ B.n + 1 → (L σ h fun a => chi (↑a.v < b)) = B.below σ b
    have d (f g : _ → ℝ) : h.Λ (m := B.M.D + 2) σ (fun a => f a + g a) = h.Λ σ f + h.Λ σ g ∧
      h.Λ σ (fun a => f a - g a) = h.Λ σ f - h.Λ σ g := ⟨map_add _ f g, map_sub _ f g⟩
    simp only [d]
    --> ⊢ (((Λ σ h) fun a => ∏ k, chi (↑(a k).v < b + 1)) + (Λ σ h) fun a => …) - (((Λ σ h) fun a => ∏ k, chi (↑(a k).v < b)) + (Λ σ h) fun a => …) = B.below σ (b + 1) ^ (B.M.D + 2) + (↑B.M.D + 2) * (B.below σ (B.need i b) - B.below σ (b + 1)) * B.below σ (b + 1) ^ (B.M.D + 1) - (B.below σ b ^ (B.M.D + 2) + (↑B.M.D + 2) * (B.below σ (B.need i b) - B.below σ b) * B.below σ b ^ (B.M.D + 1))
    rw [h.Λ_prod σ fun _ x => chi (x.v < b), h.Λ_prod σ fun _ x => chi (x.v < b + 1)]
    --> ⊢ ((∏ i, L σ h fun x => chi (↑x.v < b + 1)) + …) - ((∏ i, L σ h fun x => chi (↑x.v < b)) + …) = …
    have (a c : ℕ) := h.Λ_one (m := B.M.D + 2) σ (fun _ x => chi (x.v < c) - chi (x.v < a)) fun _ x => chi (x.v < a)
    --> this : ∀ (a c : ℕ), ((Λ σ h) fun l => one (fun i => chi (↑(l i).v < c) - chi (↑(l i).v < a)) fun i => chi (↑(l i).v < a)) = one (fun i => L σ h fun x => chi (↑x.v < c) - chi (↑x.v < a)) fun i => L σ h fun x => chi (↑x.v < a)
    simp only [this, L_sub, e hb, e hb.le, e (k b (by omega)).1, one_const, Fin.prod_const, Nat.cast_succ, add_assoc, one_add_one_eq_two]
  --> j : Fin (B.M.D + 1 + 1);  l : Fin (B.M.D + 1) → B.Ft;  d : (B.Ft → ℝ) →ₗ[ℝ] ℝ;  η : ℝ
  --> u : ∀ b ≤ B.n + 1, (B.Side σ d η fun a => chi (↑a.v < b)) ∧ ∀ (τ : Bool), B.Side τ d η fun x => x.x τ b
  --> t : |d 1| ≤ η
  --> ⊢ (sgn σ * d fun a => (↑s.toNat • 1 - fun l => 1 - chi (o.On fun k => ↑(l k).v)) (j.insertNth a l)) ≤ 2 * B.K * η
  let p (a : B.Ft) := o.On fun k => (j.insertNth (α := fun _ => B.Ft) a l k).v
  obtain ⟨b, hb, e⟩ : ∃ b ≤ B.n + 1, ∀ a, ¬p a ↔ a.v < b := by
    classical
    have e : ∃ b : ℕ, ∀ a, ¬p a → a.v < b := ⟨_, fun a _ => a.v.2⟩
    refine ⟨Nat.find e, Nat.find_le fun a _ => a.v.2, fun a => ⟨Nat.find_spec e a, fun k ⟨x, y, n, s⟩ =>
      Nat.find_min e k fun b u => not_le.1 fun w => u ⟨x, y, n, o.mono s _ _ (.inl ⟨?_, ?_⟩)⟩⟩⟩
    --> a : B.Ft;  k : ↑a.v < Nat.find e;  x✝ : p a;  x y : Fin (B.M.D + 2);  n : x ≠ y
    --> s : o.S ((fun k => ↑(j.insertNth a l k).v) y) ((fun k => ↑(j.insertNth a l k).v) x);  b : B.Ft
    --> u : ¬p b;  w : ↑a.v ≤ ↑b.v
    --> ⊢ (fun k => ↑(j.insertNth a l k).v) y ≤ (fun k => ↑(j.insertNth b l k).v) y
    exacts [by cases y using j.succAboveCases <;> simp [w], by cases x using j.succAboveCases <;> simp [w]]
  have t := (abs_nonneg _).trans t
  --> t : 0 ≤ η
  refine le_trans ?_ (le_mul_of_one_le_left t (by linear_combination 2 * h.one_le))
  --> ⊢ (sgn σ * d fun a => (↑s.toNat • 1 - fun l => 1 - chi (o.On fun k => ↑(l k).v)) (j.insertNth a l)) ≤ η
  change _ * d (fun a => s.toNat * 1 - (1 - chi (p a))) ≤ _
  --> ⊢ (sgn σ * d fun a => ↑s.toNat * 1 - (1 - chi (p a))) ≤ η
  have e (a) : 1 - chi (p a) = chi (a.v < b) := by rw [← e]; /-> ⊢ 1 - chi (p a) = chi ¬p a -/ by_cases k : p a <;> simp [chi, k]
  obtain ⟨x, y⟩ := (u b hb).1
  --> x : sgn σ * (d 1 - d fun a => chi (↑a.v < b)) ≤ η;  y : (-sgn σ * d fun a => chi (↑a.v < b)) ≤ η
  simp only [e]
  --> ⊢ (sgn σ * d fun a => ↑s.toNat * 1 - chi (↑a.v < b)) ≤ η
  cases s <;> simp only [lin_eqs] <;> [simpa using y; simpa]

variable {h} {P : Ex (T × Fin B.no)} {o : ℕ → Offer} (p : h.Partner P) (ho : ∀ i < B.no, (o i).Is B.n (B.need i))
include p ho

theorem Env.outs (k : h.Env V) : B.Outs (cty (D := B.M.D) P (fun i => (o i).send) V) := by
  refine ⟨fun f H => ?_, ?_, fun σ t ht b hb => ?_⟩
  --> f : T × Let B.n → ℝ;  H : ∀ (x : T × Let B.n), (fun x => ↑x.1.1 ∈ Set.Ioc 0 (rexp 100)) x → 0 ≤ f x
  --> ⊢ 0 ≤ (cty P (fun i => (o ↑i).send) V).E f
  · dsimp only [cty, Ex.fin, Ex.comb]
    --> ⊢ 0 ≤ ∑ i, (P.prod (Ex.pi fun x => V)).E fun x => om x.1.1 i.1 (Fin.cons (0, false) fun i => (x.2 i).1) / (↑B.M.D + 2) * f ((cav x.1.1.1 fun i => (Fin.cons (0, false) (fun i => (x.2 i).1) i).1, i.1), (o ↑x.1.2).send i.2 fun i => (x.2 i).2)
    exact sum_nonneg fun _ _ => Ex.nonneg _ fun _ => mul_nonneg (div_nonneg (om_nonneg ..) (by positivity)) (H _ (cav_mem ..))
  --> ⊢ ((cty P (fun i => (o ↑i).send) V).E fun x => 1 + pp ↑x.1.1 / 300) ≤ 40
  · rw [cty_E _ _ _ (by fun_prop)]
    --> ⊢ (P.E fun z => ∑ s, (em z.1 (0, false) s fun x => V).E fun x => (∑ j, (1 + pp ↑(x.1, (o ↑z.2).send j x.2).1.1 / 300)) / (↑B.M.D + 2)) ≤ 40
    simp only [Fin.sum_const, nsmul_eq_mul, Nat.cast_add, Nat.cast_ofNat, mul_div_cancel_left₀ _ (show (B.M.D + 2 : ℝ) ≠ 0 by positivity)]
    --> ⊢ (P.E fun z => ∑ x, (em z.1 (0, false) x fun x => V).E fun x => 1 + pp ↑x.1.1 / 300) ≤ 40
    refine (P.mono (fun z => ?_) (by dsimp only [em, Ex.comb]; fun_prop)).trans ((p.le_cp 4.2 (c := 1.55) (by norm_num)).trans (by norm_num))
    --> z : T × Fin B.no
    --> ⊢ (∑ x, (em z.1 (0, false) x fun x => V).E fun x => 1 + pp ↑x.1.1 / 300) ≤ 4.2 + 1.55 * cp ↑z.1.1
    have this (s) := em_le (m := B.M.D + 1) z.1 (0, false) s _ (fun _ => ⟨_, h.tm, k.1⟩) ⟨h.big, by omega⟩ 1 1 zero_le_one zero_le_one
      (f := fun x => 1 + pp x.1.1 / 300) fun _ _ _ => by simp [bd, cp, pp]; /-> s : Bool;  x✝² : ℝ≥0;  x✝¹ : ↑x✝² ∈ Set.Ioc 0 (rexp 100);  x✝ : Fin (B.M.D + 1) → Let B.n  ⊢ 0 ≤ min ((↑x✝²)⁻¹ ^ 0.41) 2e6 / 40 -/ positivity
    --> this : ∀ (s : Bool), ((em z.1 (0, false) s fun x => V).E fun x => 1 + pp ↑x.1.1 / 300) ≤ er z.1 1 1
    grw [Fintype.sum_bool, this, this, er]; /-> ⊢ 1 + 1 * (1.1 + 0.775 * cp ↑z.1.1) + (1 + 1 * (1.1 + 0.775 * cp ↑z.1.1)) ≤ 4.2 + 1.55 * cp ↑z.1.1 -/ linarith only
  --> σ : Bool;  t : T;  ht : ↑t.1 ∈ Set.Ioc 0 (rexp 100);  b : ℕ;  hb : b ≤ B.n
  --> ⊢ (sgn σ * (fl t (cty P (fun i => (o ↑i).send) V)).E fun a => chi (lvl a < b + 1)) ≤ sgn σ * B.out σ (b + 1) t.2 ↑t.1
  rw [fl_cty]
  --> ⊢ (sgn σ * P.E fun z => (gib z.1 t fun x => V).E fun l => (∑ j, chi (lvl ((o ↑z.2).send j l) < b + 1)) / (↑B.M.D + 2)) ≤ sgn σ * B.out σ (b + 1) t.2 ↑t.1
  linear_combination p.mean t k ⟨le_rfl, by omega⟩ _ _ (fun _ i hi => h.bound_accept σ (ho i hi) (b + 1)) + h.city σ t.2 b hb _ ht

theorem Env.step (R : B.Sound B.M) {C : Coins B.n B.M.np} (N : C.Near) {V}
    (f : Flow (D := B.M.D) P (fun i => (o i).send) B.M C.d C.recv nil V) {k} (e : h.Env (V k)) (m : Marg (V (k + 1)) (slot h.valid)) :
    h.Env (V (k + 1)) := by
  refine ⟨m, fun σ t ht b hb => ?_⟩
  --> σ : Bool;  t : T;  ht : ↑t.1 ∈ Set.Ioc 0 (rexp 100);  b : ℕ;  hb : b < B.n
  --> ⊢ sgn σ * (((↑B.M.D + 2) * (fl t (V (k + 1))).E fun a => chi (b < lvl a)) - B.dot (B.G σ (b + 1) t.2) (bit t.2 ↑t.1)) ≤ B.ε * (slack ↑t.1 + 0.1)
  have e := e.outs p ho
  --> e : B.Outs (cty P (fun i => (o ↑i).send) (V k))
  rw [f.step _ _ _ (by simp [chi])]
  --> ⊢ sgn σ * (((cells B.M).E fun r => (fl (t.1 * r.1, t.2) (cty P (fun i => (o ↑i).send) (V k))).E fun a => C.d.E fun c => chi (b < lvl (C.recv c r.2 t.2 a))) - …) ≤ B.ε * (slack ↑t.1 + 0.1)
  generalize cty P _ (V k) = O at e ⊢
  --> O : Ex (T × Let B.n);  e : B.Outs O
  --> ⊢ sgn σ * (((cells B.M).E fun r => (fl (t.1 * r.1, t.2) O).E …) - …) ≤ B.ε * (slack ↑t.1 + 0.1)
  obtain ⟨X, x⟩ : ∃ X : Ex (ℕ × Let B.n), ∀ f, X.E f = (cells B.M).E fun r => (fl (t.1 * r.1, t.2) O).E fun a => f (r.2, a) :=
    ⟨((cells B.M).prod O).comb (fun x => kap (t.1 * x.1.1, t.2) x.2.1) (fun x => (x.1.2, x.2.2)) fun _ => kap_nonneg .., fun _ => rfl⟩
  have a := N.le X.all (fun r u => sgn σ * chi (u.1 < r t.2 b (lvl u.2))) (L := 1) fun _ _ _ => by unfold sgn chi; /-> x✝² : ℕ × Let B.n;  x✝¹ : True;  x✝ : Bool → ℕ → ℕ → ℕ  ⊢ |(if σ = true then 1 else -1) * if x✝².1 < x✝ t.2 b (lvl x✝².2) then 1 else 0| ≤ 1 -/ split_ifs <;> simp
  --> a : (X.E fun a => C.d.E fun c => sgn σ * chi (a.1 < C.r c t.2 b (lvl a.2))) ≤ (∑ c ∈ range B.nk, B.damp c * X.E fun u => sgn σ * chi (u.1 < B.reach c t.2 b (lvl u.2))) + 1e-30 * 1 * X.E fun x => 1
  have c := sum_le_sum fun c hc => mul_le_mul_of_nonneg_left (e.road h σ ht (R.fair c t.2) b) (R.damp c (mem_range.1 hc))
  --> c : ∑ i ∈ range B.nk, B.damp i * (sgn σ * (cells B.M).E fun x => (fl (t.1 * x.1, t.2) O).E fun a => chi (x.2 < B.reach i t.2 b (lvl a))) ≤ ∑ i ∈ range B.nk, B.damp i * (sgn σ * ∑ a ∈ range (B.n + 1), ∫ (ξ : ℝ) in ↑(B.reach i t.2 b (a + 1)) * B.M.Δ..↑(B.reach i t.2 b a) * B.M.Δ, B.out σ (a + 1) t.2 (↑t.1 * B.M.w ξ))
  have d := ((cells B.M).mono fun r => e.fl_le (t.1 * r.1, t.2)).trans_eq (Ex.const _ (cells_one h.valid) _)
  --> d : ((cells B.M).E fun r => (fl (t.1 * r.1, t.2) O).E fun x => 1) ≤ 1 * 40 * (↑B.M.np * B.M.Δ)
  simp only [← Dst.mul_E, Ex.mul, x, mul_left_comm (B.damp _), ← mul_sum, C.lt_recv] at a c ⊢
  --> a : (sgn σ * (cells B.M).E fun x => (fl (t.1 * x.1, t.2) O).E fun x_1 => C.d.E fun a => chi (x.2 < C.r a t.2 b (lvl x_1))) ≤ (sgn σ * ∑ i ∈ range B.nk, B.damp i * (cells B.M).E fun x => (fl (t.1 * x.1, t.2) O).E fun x_1 => chi (x.2 < B.reach i t.2 b (lvl x_1))) + 1e-30 * 1 * (cells B.M).E fun r => (fl (t.1 * r.1, t.2) O).E fun a => 1
  --> c : (sgn σ * ∑ i ∈ range B.nk, B.damp i * …) ≤ sgn σ * ∑ i ∈ range B.nk, B.damp i * …
  --> ⊢ sgn σ * (((cells B.M).E fun r => (fl (t.1 * r.1, t.2) O).E fun a => C.d.E fun c => chi (r.2 < C.r c t.2 b (lvl a))) - …) ≤ B.ε * (slack ↑t.1 + 0.1)
  linear_combination a + c + 1e-30 * (d + 40 * R.len.2.1 + 80 * R.len.2.2) + h.road σ t.2 b hb _ ht + 0.1 * h.ε_ge

end Ok

end Box

end

end GT.Lev

end

section -- Alg.Deal




/-! The measures of `Half.Defs` as `Ex`s, and tickets that are offers. -/

namespace GT.Lev
open Finset NNReal Real Half Plant MeasureTheory
open Ord (Cpt)

noncomputable section
set_option maxHeartbeats 200000

variable {m no : ℕ} {M : DE.Model} {ρ : Measure ℝ}

def Plus (ρ : Measure ℝ) : Prop := Cpt ρ ∧ ∀ᵐ x ∂ρ, (‖x‖₊ : ℝ) = x

theorem plus (h : M.Valid) : Plus M.μ ∧ Plus M.ν ∧ Plus (lawY M) := by
  obtain ⟨d, F⟩ := exists_fine h
  --> d : ℕ → Disc M;  F : Fine d
  have {α : ℕ → Type} [∀ n, Fintype (α n)] {P v W} (h : Weak (α := α) P v W) (k : ∀ n a, 0 ≤ v n a) : Plus W :=
    have := h.prob
    ⟨⟨inferInstance, _, h.isCompact, h.ae⟩, h.ae.mono fun x ⟨_, l⟩ => abs_of_nonneg (ge_of_tendsto' l fun _ => k ..)⟩
  exact ⟨this F.μ fun n => (d n).val_nonneg, this F.ν fun n => (d n).f_nonneg, this F.Y fun n _ => ((d n).cY_pos _).le⟩

section
variable {α β : Type} [Finite α] [TopologicalSpace α] [DiscreteTopology α] [MeasurableSpace α] [OpensMeasurableSpace α]
  [TopologicalSpace β] [DiscreteTopology β]

structure Lifted (Q : Bool → Measure (ℝ × α)) : Prop where
  cpt : ∀ s, Cpt (Q s)
  pos : ∀ s, ∀ᵐ x ∂Q s, (‖x.1‖₊ : ℝ) = x.1

variable {Q : Bool → Measure (ℝ × α)}

theorem Plus.lift (h : Plus ρ) (e : ∀ s, (Q s).map Prod.fst = ρ) : Lifted Q := by
  constructor <;> intro s <;> obtain ⟨⟨_, K, a, b⟩, c⟩ := e s ▸ h <;> have m := measurable_fst.aemeasurable (μ := Q s)
  --> s : Bool;  c : ∀ᵐ (x : ℝ) ∂Measure.map Prod.fst (Q s), ↑‖x‖₊ = x
  --> fin✝ : IsFiniteMeasure (Measure.map Prod.fst (Q s));  K : Set ℝ;  a : IsCompact K
  --> b : ∀ᵐ (x : ℝ) ∂Measure.map Prod.fst (Q s), x ∈ K;  m : AEMeasurable Prod.fst (Q s)  ⊢ Cpt (Q s)
  exacts [⟨Measure.isFiniteMeasure_of_map m, _, a.prod isCompact_univ, (ae_of_ae_map m b).mono fun _ => (⟨·, trivial⟩)⟩, (ae_of_ae_map m c :)]

namespace Lifted
variable (q : Lifted Q) (g : α → β)

def ex : Ex (T × β) := .fin univ fun s => (Ex.of (q.1 s)).map fun x => ((‖x.1‖₊, s), g x.2)

theorem ex_E (f) : (q.ex g).E f = ∑ s, ∫ x, f ((‖x.1‖₊, s), g x.2) ∂Q s := rfl

theorem ex_fst (e : ∀ s, (Q s).map Prod.fst = ρ) (f) (c : Continuous f) : (q.ex g).E (f ·.1) = ∑ s, ∫ y, f (‖y‖₊, s) ∂ρ :=
  (ex_E ..).trans <| sum_congr rfl fun s _ => by rw [← e s, integral_map (by fun_prop) (by fun_prop)]

theorem fl_ex (t h) : (fl t (q.ex g)).E h = ∫ x, bit t.2 t.1 x.1 * h (g x.2) ∂Q t.2 := by
  simp only [fl_E, ex_E, kap, mul_assoc, integral_const_mul, sum_delta, bit_eq]
  --> ⊢ ∫ (a : ℝ × α), pr (↑t.1 * ↑‖a.1‖₊) t.2 * h (g a.2) ∂Q t.2 = ∫ (x : ℝ × α), pr (↑t.1 * x.1) t.2 * h (g x.2) ∂Q t.2
  exact integral_congr_ae ((q.2 _).mono fun x e => by simp only [e])

theorem feel_eq (γ : ℝ≥0) (H : _ → _ → _) : feel Q γ (fun s a => H s (g a)) = ∑ s, (fl (γ, s) (q.ex g)).E (H s) := by
  simp only [fl_ex]; /-> ⊢ (feel Q ↑γ fun s a => H s (g a)) = ∑ x, ∫ (x_1 : ℝ × α), bit x (↑γ) x_1.1 * H x (g x_1.2) ∂Q x -/ rfl

theorem fl_eq (t h) : (fl t (q.ex g)).E h = feel Q t.1 fun s a => delta t.2 s * h (g a) := by
  simp only [q.feel_eq g _ (delta t.2 · * h ·), Ex.mul, sum_delta]

theorem gib_eq (z t H) : (gib z t fun _ : Fin m => q.ex g).E H = gibbs (exp (-100)) Q z.1 t.1 z.2 t.2 fun l => H (g ∘ l) := by
  refine (Ex.pi_sum (V := fun _ => q.ex g) (U := fun _ s => .of (q.1 s)) id (fun s x => ((‖x.1‖₊, s), g x.2))
    (fun x => wg z t (fun i => (x i).1) * H fun i => (x i).2) fun _ _ _ => rfl).trans (sum_congr rfl fun b _ => ?_)
  --> b : Fin m → Bool;  x✝ : b ∈ univ  ⊢ (long)
  have this (s) := (q.1 s).1
  --> this : ∀ (s : Bool), IsFiniteMeasure (Q s)  ⊢ (long)
  rw [Ex.pi_of _ (by fun_prop)]
  refine integral_congr_ae ((ae_all_iff.2 fun i => (Measure.quasiMeasurePreserving_eval _ i).ae (q.2 (b i))).mono fun x e => ?_)
  --> x : Fin m → ℝ × α;  e : ∀ (i : Fin m), ↑‖(Function.eval i x).1‖₊ = (Function.eval i x).1
  --> ⊢ (fun x => (wg z t fun i => ((fun i => ((‖(x i).1‖₊, b i), g (x i).2)) i).1) * H fun i => ((fun i => ((‖(x i).1‖₊, b i), g (x i).2)) i).2) x = (fun x => (degW (rexp (-100)) (↑z.1) z.2 (t.2.toNat + ∑ i, (b i).toNat) * ↑t.1 ^ t.2.toNat * ∏ i, (x i).1 ^ (b i).toNat) / ((onY (rexp (-100)) fun i => (x i).1) + ↑z.1 + ↑t.1 * (∑ i, (x i).1 + rexp (-100))) * (fun l => H (g ∘ l)) fun i => (x i).2) x
  simp only [Function.eval] at e
  --> e : ∀ (i : Fin m), ↑‖(x i).1‖₊ = (x i).1
  simp only [wg_eq, e1, e2, e, pow_toNat, Function.comp_def]

theorem pair_eq (h : M.Valid) (a : ℕ → ℝ) (d : Dst (Fin m)) (H : _ → _ → _) :
    (pair M (q.ex g) (q.ex g)).E (fun u => a u.1 * d.E (H · u)) = M.along fun i w => a i * d.E fun c =>
      ∑ s, ∫ x, ∫ y, bit s (w * x.1) y.1 * H c (i, s, g x.2, g y.2) ∂Q s ∂Q s := by
  rw [pair_E]
  --> ⊢ ((cells M).E fun r => (q.ex g).E fun x => (fl (x.1.1 * r.1, x.1.2) (q.ex g)).E fun a_1 => a (r.2, x.1.2, x.2, a_1).1 * d.E fun x_1 => H x_1 (r.2, x.1.2, x.2, a_1)) = …
  refine (cells_E h fun i w => ?_).symm
  --> i : ℕ;  w : ℝ≥0
  --> ⊢ (a i * d.E fun c => ∑ s, ∫ (x : ℝ × α), ∫ (y : ℝ × α), bit s (↑w * x.1) y.1 * H c (i, s, g x.2, g y.2) ∂Q s ∂Q s) = (q.ex g).E fun x => (fl (x.1.1 * (w, i).1, x.1.2) (q.ex g)).E fun a_1 => a ((w, i).2, x.1.2, x.2, a_1).1 * d.E fun x_1 => H x_1 ((w, i).2, x.1.2, x.2, a_1)
  simp only [Dst.E, Ex.mul, Ex.sum']
  --> ⊢ a i * ∑ x, d.p x * ∑ s, ∫ (x_1 : ℝ × α), ∫ (y : ℝ × α), bit s (↑w * x_1.1) y.1 * H x (i, s, g x_1.2, g y.2) ∂Q s ∂Q s = a i * (q.ex g).E fun x => ∑ x_1, d.p x_1 * (fl (x.1.1 * w, x.1.2) (q.ex g)).E fun x_2 => H x_1 (i, x.1.2, x.2, x_2)
  rw [Ex.sum]
  swap; exact fun _ => continuous_prod_of_discrete_right.2 fun _ => continuous_prod_of_discrete_right.2 fun _ => by
    --> x✝² : Fin m;  x✝¹ : β;  x✝ : Bool
    --> ⊢ Continuous fun x => d.p x✝² * (fl (((x, x✝), x✝¹).1.1 * w, ((x, x✝), x✝¹).1.2) (q.ex g)).E fun x_1 => H x✝² (i, ((x, x✝), x✝¹).1.2, ((x, x✝), x✝¹).2, x_1)
    simp only [mul_comm _ w]; /-> ⊢ Continuous fun x => d.p x✝² * (fl (w * x, x✝) (q.ex g)).E fun x => H x✝² (i, x✝, x✝¹, x) -/ exact (cts_fl ..).const_mul _
  --> ⊢ … = a i * ∑ i_1, (q.ex g).E fun x => d.p i_1 * (fl (x.1.1 * w, x.1.2) (q.ex g)).E fun x_1 => H i_1 (i, x.1.2, x.2, x_1)
  simp only [Ex.mul]
  --> ⊢ … = a i * ∑ x, d.p x * (q.ex g).E fun x_1 => (fl (x_1.1.1 * w, x_1.1.2) (q.ex g)).E fun x_2 => H x (i, x_1.1.2, x_1.2, x_2)
  simp only [fl_ex, ex_E]
  --> ⊢ … = a i * ∑ x, d.p x * ∑ x_1, ∫ (x_2 : ℝ × α), ∫ (x_3 : ℝ × α), bit x_1 (↑(‖x_2.1‖₊ * w)) x_3.1 * H x (i, x_1, g x_2.2, g x_3.2) ∂Q x_1 ∂Q x_1
  congr! 4
  --> x✝¹ : Fin m;  a✝¹ : x✝¹ ∈ univ;  x✝ : Bool;  a✝ : x✝ ∈ univ
  --> ⊢ ∫ (x : ℝ × α), ∫ (y : ℝ × α), bit x✝ (↑w * x.1) y.1 * H x✝¹ (i, x✝, g x.2, g y.2) ∂Q x✝ ∂Q x✝ = ∫ (x : ℝ × α), ∫ (x_1 : ℝ × α), bit x✝ (↑(‖x.1‖₊ * w)) x_1.1 * H x✝¹ (i, x✝, g x.2, g x_1.2) ∂Q x✝ ∂Q x✝
  exact integral_congr_ae ((q.2 _).mono fun x e => by simp only [mul_comm _ w, NNReal.coe_mul, e])

end Lifted

end

theorem Plus.int (h : Plus ρ) {w : ℝ → ℝ} (i : Integrable w ρ) {f} (c : Continuous f) : Integrable (fun x => w x * f x) ρ := by
  obtain ⟨K, a, b⟩ := h.1.2
  --> K : Set ℝ;  a : IsCompact K;  b : ∀ᵐ (x : ℝ) ∂ρ, x ∈ K
  obtain ⟨C, l⟩ := a.exists_bound_of_continuousOn c.continuousOn
  --> C : ℝ;  l : ∀ x ∈ K, ‖f x‖ ≤ C
  exact i.mul_bdd c.aestronglyMeasurable (b.mono l)

/-- The chances of the tickets that are not perfect. -/
structure Deal (no : ℕ) where
  q : Bool → Fin no → ℝ → ℝ
  meas : ∀ s o, Measurable (q s o)
  nonneg : ∀ s o Y, 0 ≤ q s o Y
  le : ∀ s Y, ∑ o, q s o Y ≤ 1
  two : 2 ≤ no

def Deal.Has (X : Deal no) (M : DE.Model) (d : Bool → Fin no → ℝ → ℝ) (a b : ℝ) : Prop := ∃ r : ℝ → ℝ, (∀ Y, 0 ≤ r Y) ∧
  (∀ s o Y, X.q s o Y = r Y * d s o Y) ∧ ∀ f : ℝ → ℝ, ∫ Y, r Y * f Y ∂lawY M = ∫ v in Set.Ioc a b, f (exp v)

/-- Tickets with densities `d` in `log Y ∈ (a, b]` have risks below `ρ`, which is given on the lattice `c`. -/
structure Under (ρ : Bool → ℕ → ℝ → ℝ) (c : ℕ → ℝ) (N : ℕ) (d : Bool → Fin no → ℝ → ℝ) (a b : ℝ) : Prop where
  two : 2 ≤ no
  pos : 0 < c 1
  meas : ∀ s o, Measurable (d s o)
  nonneg : ∀ s o Y, 0 ≤ d s o Y
  zero : ∀ s (o : Fin no) Y, o.1 < 2 → d s o Y = 0
  tot : ∀ s, ∀ v ∈ Set.Ioc a b, ∑ o, d s o (exp v) + 1e-99 ≤ ρ s 1 v
  risk : ∀ s, ∀ x ∈ Set.Ioc 0 1, ∃ i < N, ∃ u, 0 ≤ u ∧ 0 ≤ 1 - u ∧ x = (1 - u) * c i + u * c (i + 1) ∧ ∀ v ∈ Set.Ioc a b,
    ∑ o, min (x * d s o (exp v)) (d (!s) o (exp v)) ≤ (1 - u) * (c i * ρ s i v) + u * (c (i + 1) * ρ s (i + 1) v)

namespace Deal

section
variable (X : Deal no) (Y : ℝ) (s : Bool) (o : Fin no) (h : M.Valid)

def pin : Fin no := ⟨s.toNat, s.toNat_lt.trans_le X.two⟩

def lik : ℝ := X.q s o Y + delta (X.pin s) o * (1 - ∑ o, X.q s o Y)

theorem lik_nonneg : 0 ≤ X.lik Y s o := add_nonneg (X.nonneg ..) (mul_nonneg ((Dst.pure _).2 _) (sub_nonneg.2 (X.le ..)))

abbrev tickets : Tickets := ⟨Fin no, X.lik⟩

theorem valid : X.tickets.Valid :=
  have := X.meas
  ⟨by unfold tickets lik; fun_prop, fun Y s => ⟨X.lik_nonneg Y s, by simp [lik, sum_add_distrib, sum_delta]⟩⟩

def wt : ℝ := (delta (X.pin s) o + X.lik Y s o) / 2

theorem sum_wt (f : _ → ℝ) : ∑ o, X.wt Y s o * f o = f (X.pin s) + ∑ o, X.q s o Y * (f o - f (X.pin s)) / 2 := by
  simp only [wt, lik, div_mul_eq_mul_div, ← Finset.sum_div, add_mul, mul_assoc, sum_add_distrib, sum_delta]
  --> ⊢ (f (X.pin s) + (∑ x, X.q s x Y * f x + (1 - ∑ o, X.q s o Y) * f (X.pin s))) / 2 = f (X.pin s) + (∑ i, X.q s i Y * (f i - f (X.pin s))) / 2
  simp only [mul_sub, sum_sub_distrib, ← sum_mul]; /-> ⊢ … = f (X.pin s) + (∑ x, X.q s x Y * f x - (∑ o, X.q s o Y) * f (X.pin s)) / 2 -/ ring

include h

theorem int : Integrable (X.q s o) (lawY M) :=
  have := (plus h).2.2.1.1
  .of_bound (X.meas s o).aestronglyMeasurable 1 <| ae_of_all _ fun Y => (norm_of_nonneg (X.nonneg ..)).trans_le
    ((single_le_sum (fun o _ => X.nonneg s o Y) (mem_univ o)).trans (X.le s Y))

theorem int_wt {f} (c : Continuous f) : Integrable (fun Y => X.wt Y s o * f Y) (lawY M) :=
  have := (plus h).2.2.1.1
  have := (X.int s · h)
  (plus h).2.2.int (by unfold wt lik; fun_prop) c

def law : Ex (T × Fin no) := .fin univ fun s => .fin univ fun o => Ex.map
  ⟨fun f => ∫ Y, X.wt Y s o * f Y ∂lawY M, fun a b => by simp only [mul_add, integral_add (X.int_wt s o h a) (X.int_wt s o h b)],
    fun c _ => by simp only [mul_left_comm _ c, integral_const_mul], (plus h).2.2.1.2.imp fun _ k => ⟨k.1, fun _ H =>
    integral_nonneg_of_ae (k.2.mono fun _ l => mul_nonneg (div_nonneg (add_nonneg ((Dst.pure _).2 _) (X.lik_nonneg ..)) zero_le_two) (H _ l))⟩⟩
  fun Y => ((‖Y‖₊, s), o)

theorem law_E {f} (c : Continuous f) : (X.law h).E f = ∑ s, ∫ Y, ∑ o, X.wt Y s o * f ((‖Y‖₊, s), o) ∂lawY M := by
  dsimp only [law, Ex.fin, Ex.map]
  --> ⊢ ∑ i, ∑ i_1, ∫ (Y : ℝ), X.wt Y i i_1 * f ((‖Y‖₊, i), i_1) ∂lawY M = …
  exact sum_congr rfl fun s _ => (integral_finsetSum _ fun o _ => X.int_wt s o h (by fun_prop)).symm

theorem law_eq {f} (c : Continuous f) : (X.law h).E f = ∑ s, ((∫ Y, f ((‖Y‖₊, s), X.pin s) ∂lawY M) +
    ∑ o, (∫ Y, X.q s o Y * (f ((‖Y‖₊, s), o) - f ((‖Y‖₊, s), X.pin s)) ∂lawY M) / 2) := by
  have p := (plus h).2.2
  --> p : Plus (lawY M)
  simp only [X.law_E h c, sum_wt, ← integral_div]
  --> ⊢ ∑ x, ∫ (Y : ℝ), f ((‖Y‖₊, x), X.pin x) + ∑ o, X.q x o Y * (f ((‖Y‖₊, x), o) - f ((‖Y‖₊, x), X.pin x)) / 2 ∂lawY M = ∑ x, (∫ (Y : ℝ), f ((‖Y‖₊, x), X.pin x) ∂lawY M + ∑ x_1, ∫ (a : ℝ), X.q x x_1 a * (f ((‖a‖₊, x), x_1) - f ((‖a‖₊, x), X.pin x)) / 2 ∂lawY M)
  congr! 1 with s
  --> s : Bool;  a✝ : s ∈ univ
  --> ⊢ ∫ (Y : ℝ), f ((‖Y‖₊, s), X.pin s) + ∑ o, X.q s o Y * (f ((‖Y‖₊, s), o) - f ((‖Y‖₊, s), X.pin s)) / 2 ∂lawY M = ∫ (Y : ℝ), f ((‖Y‖₊, s), X.pin s) ∂lawY M + ∑ x, ∫ (a : ℝ), X.q s x a * (f ((‖a‖₊, s), x) - f ((‖a‖₊, s), X.pin s)) / 2 ∂lawY M
  have this (o) (_ : o ∈ univ) := (p.int (X.int s o h) (f := fun Y => f ((‖Y‖₊, s), o) - f ((‖Y‖₊, s), X.pin s)) (by fun_prop)).div_const 2
  --> this : ∀ o ∈ univ, Integrable (fun x => X.q s o x * (f ((‖x‖₊, s), o) - f ((‖x‖₊, s), X.pin s)) / 2) (lawY M)
  rw [integral_add (p.1.int (by fun_prop)) (integrable_finsetSum _ this), integral_finsetSum _ this]

end

variable {B : Box} (X : Deal B.no)

def Quad : Prop := ∀ s, ∀ c > (0 : ℝ), ∑ o, |(∫ Y, X.q s o Y * pr (‖Y‖₊ / c) s ∂lawY B.M) -
  ∑ i ∈ range 520, B.atom s o i * pr (exp (i / 10 - 32) / c) s| ≤ 1e-18

def Calib (U : ℝ) : Prop := ∃ w e : Bool → Fin B.no → ℝ → ℝ, (∀ s o, Continuous (e s o)) ∧ (∀ o Y, ∑ s, X.q s o Y * w s o Y = 0) ∧
  (∀ σ s o Y, X.q s o Y * (sgn σ * (B.eval ‖Y‖₊ 0 s false (B.net σ s o) - w s o Y)) ≤ X.q s o Y * e s o Y) ∧
  ∑ o, ∑ s, ∫ Y, X.q s o Y * e s o Y ∂lawY B.M ≤ U

variable {X} (h : B.Ok)

theorem lawY_E (f) (c : Continuous f) : ∫ Y, f ‖Y‖₊ ∂lawY B.M = (mate h.valid).E f := by
  rw [lawY, integral_map (by fun_prop) (by fun_prop), ← Ex.pi_of (fun _ => (plus h.valid).1.1) (by fun_prop), h.δ]
  --> ⊢ ((Ex.pi fun i => Ex.of ⋯).E fun x => f ‖onY (rexp (-100)) x‖₊) = (mate ⋯).E f
  exact (Ex.pi_sum (U := fun _ (_ : Unit) => slot h.valid) id (fun _ => toReal) (fun y => f ‖onY (exp (-100)) y‖₊)
    fun _ _ _ => by rw [Fintype.sum_unique]; exact slot_E _ fun _ => rfl).trans (Fintype.sum_unique _)

theorem Quad.partner (k : X.Quad) : h.Partner (X.law h.valid) := by
  refine ⟨fun f c => ?_, fun q hq u C l => ?_⟩
  --> f : T → ℝ;  c : Continuous f  ⊢ ((X.law ⋯).E fun x => f x.1) = ∑ s, (mate ⋯).E fun y => f (y, s)
  · simp only [X.law_eq _ c.fst', sub_self, mul_zero, integral_zero, zero_div, sum_const_zero, add_zero]
    --> ⊢ ∑ x, ∫ (Y : ℝ), f (‖Y‖₊, x) ∂lawY B.M = ∑ s, (mate ⋯).E fun y => f (y, s)
    exact sum_congr rfl fun s _ => lawY_E h (fun y => f (y, s)) (by fun_prop)
  --> q : ℝ;  hq : q > 0;  u : Bool → ℕ → ℝ;  C : Bool → ℝ;  l : ∀ (s : Bool), ∀ o < B.no, |u s o| ≤ C s
  --> ⊢ |((X.law ⋯).E fun z => pr (↑z.1.1 / q) z.1.2 * u z.1.2 ↑z.2) - ∑ s, ((B.extra s fun Y o => pr (Y / q) s * u s o) + ((mate ⋯).E fun Y => pr (↑Y / q) s) * u s s.toNat)| ≤ ∑ s, 1e-18 * C s
  have c (s) : Continuous fun Y : ℝ≥0 => pr (Y / q) s := by unfold pr; /-> ⊢ Continuous fun Y => pw (↑Y / q) s / (1 + ↑Y / q) -/ fun_prop (disch := intros; /-> x✝ : ℝ≥0  ⊢ 1 + ↑x✝ / q ≠ 0 -/ positivity)
  rw [X.law_eq _ (continuous_prod_of_discrete_right.2 fun o => continuous_prod_of_discrete_right.2 fun s => (c s).mul_const (u s o)),
    ← sum_sub_distrib]
  refine norm_sum_le_of_le (E := ℝ) _ fun s _ => ?_
  --> s : Bool;  x✝ : s ∈ univ
  --> ⊢ ‖∫ (Y : ℝ), pr (↑((‖Y‖₊, s), X.pin s).1.1 / q) ((‖Y‖₊, s), X.pin s).1.2 * u ((‖Y‖₊, s), X.pin s).1.2 ↑((‖Y‖₊, s), X.pin s).2 ∂lawY B.M + ∑ o, (∫ (Y : ℝ), X.q s o Y * (pr (↑((‖Y‖₊, s), o).1.1 / q) ((‖Y‖₊, s), o).1.2 * u ((‖Y‖₊, s), o).1.2 ↑((‖Y‖₊, s), o).2 - pr (↑((‖Y‖₊, s), X.pin s).1.1 / q) ((‖Y‖₊, s), X.pin s).1.2 * u ((‖Y‖₊, s), X.pin s).1.2 ↑((‖Y‖₊, s), X.pin s).2) ∂lawY B.M) / 2 - …‖ ≤ 1e-18 * C s
  have a := l s _ (X.pin s).2
  --> a : |u s ↑(X.pin s)| ≤ C s
  simp only [Rule.extra, ← mul_sub, ← mul_assoc, integral_mul_const, lawY_E h _ (c s), ← Finset.sum_div _ (_ * _), sum_range (n := B.no)]
  --> ⊢ ‖((mate ⋯).E fun Y => pr (↑Y / q) s) * u s ↑(X.pin s) + ∑ x, (∫ (a : ℝ), X.q s x a * pr (↑‖a‖₊ / q) s ∂lawY B.M) * (u s ↑x - u s ↑(X.pin s)) / 2 - (∑ i, ∑ x ∈ range 520, B.atom s (↑i) x * pr (rexp (↑x / 10 - 32) / q) s * (u s ↑i - u s s.toNat) / 2 + …)‖ ≤ 1e-18 * C s
  rw [add_comm, pin, add_sub_add_right_eq_sub, ← sum_sub_distrib, Fin.val_mk]
  --> ⊢ ‖∑ x, (… * (u s ↑x - u s s.toNat) / 2 - ∑ x_1 ∈ range 520, B.atom s (↑x) x_1 * pr (rexp (↑x_1 / 10 - 32) / q) s * (u s ↑x - u s s.toNat) / 2)‖ ≤ 1e-18 * C s
  have := (abs_nonneg _).trans a
  --> this : 0 ≤ C s
  grw [← k s q hq, sum_mul]
  --> ⊢ … ≤ ∑ i, |∫ (Y : ℝ), X.q s i Y * pr (↑‖Y‖₊ / q) s ∂lawY B.M - ∑ i_1 ∈ range 520, B.atom s (↑i) i_1 * pr (rexp (↑i_1 / 10 - 32) / q) s| * C s
  refine norm_sum_le_of_le _ fun o _ => ?_
  --> o : Fin B.no;  x✝ : o ∈ univ
  --> ⊢ ‖(∫ (a : ℝ), X.q s o a * pr (↑‖a‖₊ / q) s ∂lawY B.M) * (u s ↑o - u s s.toNat) / 2 - ∑ x ∈ range 520, B.atom s (↑o) x * pr (rexp (↑x / 10 - 32) / q) s * (u s ↑o - u s s.toNat) / 2‖ ≤ |∫ (Y : ℝ), X.q s o Y * pr (↑‖Y‖₊ / q) s ∂lawY B.M - ∑ i ∈ range 520, B.atom s (↑o) i * pr (rexp (↑i / 10 - 32) / q) s| * C s
  rw [← Finset.sum_div, ← sum_mul, ← _root_.sub_div, ← sub_mul, mul_div_assoc]
  --> ⊢ ‖(∫ (a : ℝ), X.q s o a * pr (↑‖a‖₊ / q) s ∂lawY B.M - …) * ((u s ↑o - u s s.toNat) / 2)‖ ≤ |∫ (Y : ℝ), X.q s o Y * pr (↑‖Y‖₊ / q) s ∂lawY B.M - ∑ i ∈ range 520, B.atom s (↑o) i * pr (rexp (↑i / 10 - 32) / q) s| * C s
  exact norm_mul_le_of_le le_rfl (by grw [norm_div, norm_sub_le_of_le (a₂ := u s s.toNat) (l s o o.2) a]; /-> ⊢ (C s + C s) / ‖2‖ ≤ C s -/ simp)

theorem Calib.le {U} (k : X.Calib U) (p : h.Partner (X.law h.valid)) {g : T × Fin B.no → ℝ} (c : Continuous g)
    (n : ∀ Y s, g ((Y, s), X.pin s) ≤ 0)
    (l : ∀ σ z, sgn σ * (g z - B.eval z.1.1 0 z.1.2 false (B.net σ z.1.2 z.2)) ≤ B.K * B.ε * (12.8 + 3.1 * cp z.1.1)) :
    4 * (∑ o, ∫ Y, max 0 (∑ s, X.lik Y s o / 2 * g ((‖Y‖₊, s), o)) ∂lawY B.M) - 2 * (X.law h.valid).E g ≤
      U + 263 * B.K * B.ε - 2 * (X.law h.valid).E fun z => g (z.1, X.pin z.1.2) := by
  obtain ⟨w, e, ce, a, b, u⟩ := k
  --> w e : Bool → Fin B.no → ℝ → ℝ;  ce : ∀ (s : Bool) (o : Fin B.no), Continuous (e s o)
  --> a : ∀ (o : Fin B.no) (Y : ℝ), ∑ s, X.q s o Y * w s o Y = 0
  --> b : ∀ (σ s : Bool) (o : Fin B.no) (Y : ℝ), X.q s o Y * (sgn σ * (B.eval (↑‖Y‖₊) 0 s false (B.net σ s ↑o) - w s o Y)) ≤ X.q s o Y * e s o Y
  --> u : ∑ o, ∑ s, ∫ (Y : ℝ), X.q s o Y * e s o Y ∂lawY B.M ≤ U
  have P := (plus h.valid).2.2
  --> P : Plus (lawY B.M)
  have I {s o f} := P.int (f := f) (X.int s o h.valid)
  --> I : ∀ {s : Bool} {o : Fin B.no} {f : ℝ → ℝ}, Continuous f → Integrable (fun x => X.q s o x * f x) (lawY B.M)
  let r (Y : ℝ) := 12.8 + 3.1 * cp ‖Y‖₊
  let E (o Y) := ∑ s, X.q s o Y * (e s o Y + B.K * B.ε * r Y)
  have i (o) : Integrable (E o) (lawY B.M) := integrable_finsetSum _ fun _ _ => I (by fun_prop)
  have d (σ o Y) : ∑ s, X.q s o Y * (sgn σ * g ((‖Y‖₊, s), o)) ≤ E o Y := by
    have this (s) := add_le_add (mul_le_mul_of_nonneg_left (l σ ((‖Y‖₊, s), o)) (X.nonneg s o Y)) (b σ s o Y)
    --> this : ∀ (s : Bool), X.q s o Y * (sgn σ * (g ((‖Y‖₊, s), o) - B.eval (↑((‖Y‖₊, s), o).1.1) 0 ((‖Y‖₊, s), o).1.2 false (B.net σ ((‖Y‖₊, s), o).1.2 ↑((‖Y‖₊, s), o).2))) + X.q s o Y * (sgn σ * (B.eval (↑‖Y‖₊) 0 s false (B.net σ s ↑o) - w s o Y)) ≤ X.q s o Y * (B.K * B.ε * (12.8 + 3.1 * cp ↑((‖Y‖₊, s), o).1.1)) + X.q s o Y * e s o Y
    simp only [E, Fintype.sum_bool] at a ⊢
    --> a : ∀ (o : Fin B.no) (Y : ℝ), X.q true o Y * w true o Y + X.q false o Y * w false o Y = 0
    --> ⊢ X.q true o Y * (sgn σ * g ((‖Y‖₊, true), o)) + X.q false o Y * (sgn σ * g ((‖Y‖₊, false), o)) ≤ X.q true o Y * (e true o Y + B.K * B.ε * r Y) + X.q false o Y * (e false o Y + B.K * B.ε * r Y)
    linear_combination this true + this false + sgn σ * a o Y
  have K := mul_nonneg (zero_le_one.trans h.one_le) h.ε_pos.le
  --> K : 0 ≤ B.K * B.ε
  have t : ∑ o, ∫ Y, E o Y ∂lawY B.M ≤ U + B.K * B.ε * (2 * (12.8 + 3.1 * 10)) := by
    simp (disch := (intros; exact I (by fun_prop))) only [E, integral_finsetSum]
    --> ⊢ ∑ x, ∑ i, ∫ (a : ℝ), X.q i x a * (e i x a + B.K * B.ε * r a) ∂lawY B.M ≤ …
    simp (disch := exact I (by fun_prop)) only [mul_add (X.q ..), integral_add]
    --> ⊢ ∑ x, ∑ x_1, (∫ (a : ℝ), X.q x_1 x a * e x_1 x a ∂lawY B.M + ∫ (a : ℝ), X.q x_1 x a * (B.K * B.ε * r a) ∂lawY B.M) ≤ …
    simp only [mul_left_comm (X.q ..), integral_const_mul, sum_add_distrib, ← mul_sum]
    --> ⊢ ∑ x, ∑ x_1, … + B.K * B.ε * ∑ i, ∑ i_1, ∫ (a : ℝ), X.q i_1 i a * r a ∂lawY B.M ≤ …
    grw [u, ← p.le_cp _ (by norm_num), p.1 (fun z => 12.8 + 3.1 * cp z.1) (by fun_prop), sum_comm]
    --> ⊢ U + B.K * B.ε * ∑ y, ∑ x, ∫ (a : ℝ), X.q y x a * r a ∂lawY B.M ≤ U + B.K * B.ε * ∑ s, (mate ⋯).E fun y => 12.8 + 3.1 * cp ↑(y, s).1
    gcongr with s
    --> s : Bool;  a✝ : s ∈ univ
    --> ⊢ ∑ x, ∫ (a : ℝ), X.q s x a * r a ∂lawY B.M ≤ (mate ⋯).E fun y => 12.8 + 3.1 * cp ↑(y, s).1
    rw [← lawY_E h _ (by fun_prop), ← integral_finsetSum _ fun _ _ => I (by fun_prop)]
    --> ⊢ ∫ (a : ℝ), ∑ i, X.q s i a * r a ∂lawY B.M ≤ ∫ (Y : ℝ), 12.8 + 3.1 * cp ↑(‖Y‖₊, s).1 ∂lawY B.M
    exact integral_mono (integrable_finsetSum _ fun _ _ => I (by fun_prop)) (P.1.int (by fun_prop)) fun Y =>
      (sum_mul ..).ge.trans (mul_le_of_le_one_left (by unfold r cp pp; positivity) (X.le s Y))
  let G (o Y) := ∑ s, X.q s o Y * (g ((‖Y‖₊, s), o) - g ((‖Y‖₊, s), X.pin s))
  have j (o) : Integrable (G o) (lawY B.M) := integrable_finsetSum _ fun _ _ => I (by fun_prop)
  have x (o) : ∫ Y, max 0 (∑ s, X.lik Y s o / 2 * g ((‖Y‖₊, s), o)) ∂lawY B.M ≤ ∫ Y, (E o Y + G o Y) / 4 ∂lawY B.M := by
    refine integral_mono_of_nonneg (ae_of_all _ fun _ => le_max_left ..) (((i o).add (j o)).div_const 4) (ae_of_all _ fun Y => ?_)
    --> Y : ℝ
    --> ⊢ (fun Y => max 0 (∑ s, X.lik Y s o / 2 * g ((‖Y‖₊, s), o))) Y ≤ (fun Y => (E o Y + G o Y) / 4) Y
    have this (s) : delta (X.pin s) o * ((1 - ∑ o, X.q s o Y) * g ((‖Y‖₊, s), o)) ≤ 0 := by
      obtain rfl | e := eq_or_ne (X.pin s) o <;> [simp [delta, mul_nonpos_of_nonneg_of_nonpos, n, X.le]; simp [delta, e]]
    have d := (d · o Y)
    --> d : ∀ (x : Bool), ∑ s, X.q s o Y * (sgn x * g ((‖Y‖₊, s), o)) ≤ E o Y
    have m (s) := mul_nonpos_of_nonneg_of_nonpos (X.nonneg s o Y) (n ‖Y‖₊ s)
    --> m : ∀ (s : Bool), X.q s o Y * g ((‖Y‖₊, s), X.pin s) ≤ 0
    simp [sgn, lik, G] at d this m ⊢
    --> d : -(X.q false o Y * g ((‖Y‖₊, false), o)) ≤ E o Y + X.q true o Y * g ((‖Y‖₊, true), o) ∧ X.q true o Y * g ((‖Y‖₊, true), o) + X.q false o Y * g ((‖Y‖₊, false), o) ≤ E o Y
    --> this : delta (X.pin false) o * ((1 - ∑ o, X.q false o Y) * g ((‖Y‖₊, false), o)) ≤ 0 ∧ delta (X.pin true) o * ((1 - ∑ o, X.q true o Y) * g ((‖Y‖₊, true), o)) ≤ 0
    --> m : X.q false o Y * g ((‖Y‖₊, false), X.pin false) ≤ 0 ∧ X.q true o Y * g ((‖Y‖₊, true), X.pin true) ≤ 0
    --> ⊢ (long)
    constructor <;> linarith only [d, this, m]
  simp (disch := (intros; exact I (by fun_prop))) only [integral_div, integral_add (i _) (j _), G, integral_finsetSum] at x
  --> x : ∀ (o : Fin B.no), … ≤ (∫ (a : ℝ), E o a ∂lawY B.M + ∑ i, ∫ (a : ℝ), X.q i o a * (g ((‖a‖₊, i), o) - g ((‖a‖₊, i), X.pin i)) ∂lawY B.M) / 4
  have x := univ.sum_le_sum fun o _ => x o
  --> x : ∑ i, ∫ (Y : ℝ), max 0 (∑ s, X.lik Y s i / 2 * g ((‖Y‖₊, s), i)) ∂lawY B.M ≤ ∑ i, (∫ (a : ℝ), E i a ∂lawY B.M + ∑ i_1, ∫ (a : ℝ), X.q i_1 i a * (g ((‖a‖₊, i_1), i) - g ((‖a‖₊, i_1), X.pin i_1)) ∂lawY B.M) / 4
  rw [← Finset.sum_div, sum_add_distrib, sum_comm] at x
  --> x : … ≤ (∑ x, ∫ (a : ℝ), E x a ∂lawY B.M + ∑ y, ∑ x, ∫ (a : ℝ), X.q y x a * (g ((‖a‖₊, y), x) - g ((‖a‖₊, y), X.pin y)) ∂lawY B.M) / 4
  rw [X.law_eq _ c, X.law_eq _ (by fun_prop)]
  --> ⊢ … - 2 * ∑ s, (∫ (Y : ℝ), g ((‖Y‖₊, s), X.pin s) ∂lawY B.M + ∑ o, (∫ (Y : ℝ), X.q s o Y * (g ((‖Y‖₊, s), o) - g ((‖Y‖₊, s), X.pin s)) ∂lawY B.M) / 2) ≤ U + 263 * B.K * B.ε - 2 * ∑ s, (∫ (Y : ℝ), g (((‖Y‖₊, s), X.pin s).1, X.pin ((‖Y‖₊, s), X.pin s).1.2) ∂lawY B.M + ∑ o, (∫ (Y : ℝ), X.q s o Y * (g (((‖Y‖₊, s), o).1, X.pin ((‖Y‖₊, s), o).1.2) - g (((‖Y‖₊, s), X.pin s).1, X.pin ((‖Y‖₊, s), X.pin s).1.2)) ∂lawY B.M) / 2)
  simp only [← Finset.sum_div, sum_add_distrib, sub_self, mul_zero, integral_zero, sum_const_zero]
  --> ⊢ … - 2 * (∑ x, ∫ (Y : ℝ), g ((‖Y‖₊, x), X.pin x) ∂lawY B.M + (∑ i, ∑ i_1, ∫ (Y : ℝ), X.q i i_1 Y * (g ((‖Y‖₊, i), i_1) - g ((‖Y‖₊, i), X.pin i)) ∂lawY B.M) / 2) ≤ U + 263 * B.K * B.ε - 2 * (∑ x, ∫ (Y : ℝ), g ((‖Y‖₊, x), X.pin x) ∂lawY B.M + 0 / 2)
  linear_combination 4 * x + t + 175.4 * K

end Deal

end

end GT.Lev

end

section -- Law.Mix


/-! The intensity `exp (1e-24 u) m(u)`, shifted by a complex number. -/

namespace GT.Law
open MeasureTheory Filter Topology Finset Real
open Complex (I)
open scoped NNReal

noncomputable section

variable {a a' C C' K θ r r' : ℝ} {f g : ℂ → ℂ} {z : ℂ}

theorem Hol.between {l r : ℝ} (h : Hol a C l f) (k : Hol a C r f) (ha : 0 < a)
    (hθ : autoParam (l ≤ θ ∧ θ ≤ r ) _root_.CategoryTheory.StrictPseudofunctor.map_comp._autoParam) : Hol a C θ f := fun z hz => by
  --> ⊢ DifferentiableAt ℂ f z ∧ ‖f z‖ ≤ C * rexp (θ * z.re)
  refine ⟨(h z hz).1, (le_total 0 z.re).elim (fun _ => (h z hz).2.trans ?_) fun _ => (k z hz).2.trans ?_⟩ <;>
    exact mul_le_mul_of_nonneg_left (exp_le_exp.2 (by nlinarith)) (h.nonneg ha)

def lg (r : ℝ) (z : ℂ) : ℂ := (1 + r * z.exp).log

def sp (x : ℝ) : ℝ := log (1 + exp x)

theorem lg_real (hr : 0 ≤ r) (x : ℝ) : lg r x = log (1 + r * exp x) := by
  rw [Complex.ofReal_log (by positivity)]; /-> ⊢ lg r ↑x = Complex.log ↑(1 + r * rexp x) -/ simp [lg]

theorem lg_one (x : ℝ) : lg 1 x = sp x := by simp [lg_real, sp]

theorem sp_nonneg (x) : 0 ≤ sp x := log_nonneg (by simp [exp_nonneg])

@[gcongr] theorem sp_mono {x y : ℝ} (h : x ≤ y) : sp x ≤ sp y := by unfold sp; /-> ⊢ log (1 + rexp x) ≤ log (1 + rexp y) -/ gcongr

@[fun_prop] theorem continuous_sp : Continuous sp := .log (by fun_prop) fun _ => by positivity

theorem sp_le (h0 : 0 < θ) (h1 : θ ≤ 1) (x) : sp x ≤ exp (θ * x) / θ := by
  grw [le_div_iff₀' h0, sp, ← log_rpow (by positivity), log_le_sub_one_of_pos (by positivity),
    rpow_add_le_add_rpow zero_le_one (exp_nonneg _) h0.le h1, mul_comm, exp_mul]
  --> ⊢ 1 ^ θ + rexp x ^ θ - 1 ≤ rexp x ^ θ
  simp

namespace Wedge

variable (h : Wedge a K)
include h

theorem slit (hz : |z.im| ≤ a) (hr : 0 ≤ r) : 1 + r * z.exp ∈ Complex.slitPlane := by
  by_contra k
  --> k : 1 + ↑r * Complex.exp z ∉ Complex.slitPlane  ⊢ False
  simp [Complex.mem_slitPlane_iff] at k
  --> k : 1 + r * (Complex.exp z).re ≤ 0 ∧ (¬r = 0 → (Complex.exp z).im = 0)
  have : z.exp.re < 0 := by nlinarith [k.1]
  refine h.ne_zero hz (neg_nonneg.2 (inv_nonpos.2 this.le)) (Complex.ext ?_ ?_) <;> simp [this.ne]
  --> ⊢ (Complex.exp z).im = 0
  exact k.2 fun e => by norm_num [e] at k

theorem differentiableAt (hz : |z.im| ≤ a) (hr : 0 ≤ r) : DifferentiableAt ℂ (lg r) z :=
  .clog (by fun_prop) (h.slit hz hr)

theorem lg_sub (hz : |z.im| ≤ a) (h0 : 0 ≤ r') (hr : r' ≤ r) :
    ‖lg r z - lg r' z‖ ≤ K * (log (1 + r * exp z.re) - log (1 + r' * exp z.re)) := by
  have d r (hr : r' ≤ r) := ((((hasDerivAt_mul_const z.exp).const_add 1).clog
    (h.slit hz (h0.trans hr))).sub_const (lg r' z)).comp_ofReal
  --> d : ∀ (r : ℝ), r' ≤ r → HasDerivAt (fun y => Complex.log (1 + ↑y * Complex.exp z) - lg r' z) (Complex.exp z / (1 + ↑r * Complex.exp z)) r
  have e r (hr : r' ≤ r) := ((((hasDerivAt_mul_const (x := r) (exp z.re)).const_add 1).log
    (by positivity [h0.trans hr])).sub_const (log (1 + r' * exp z.re))).const_mul K
  --> e : ∀ (r : ℝ), r' ≤ r → HasDerivAt (fun y => K * (log (1 + y * rexp z.re) - log (1 + r' * rexp z.re))) (K * (rexp z.re / (1 + r * rexp z.re))) r
  refine image_norm_le_of_norm_deriv_right_le_deriv_boundary'
    (HasDerivAt.continuousOn fun r h => d r h.1) (fun r h => (d r h.1).hasDerivWithinAt) (by simp [lg])
    (HasDerivAt.continuousOn fun r h => e r h.1) (fun r h => (e r h.1).hasDerivWithinAt)
    (fun r k => ?_) ⟨hr, le_rfl⟩
  --> hr : r' ≤ r✝;  k : r ∈ Set.Ico r' r✝
  --> ⊢ ‖Complex.exp z / (1 + ↑r * Complex.exp z)‖ ≤ K * (rexp z.re / (1 + r * rexp z.re))
  have := h0.trans k.1
  --> this : 0 ≤ r
  have := h.pos
  --> this : 0 < K
  grw [h.norm_le hz ‹_›, mul_div, mul_div_mul_left _ _ this.ne', norm_div, Complex.norm_exp]

theorem hol_lg (θ : ℝ) (hθ : autoParam (0 < θ ∧ θ ≤ 1 ) _root_.CategoryTheory.StrictPseudofunctor.map_comp._autoParam) : Hol a (K / θ) θ (lg 1) := fun z hz =>
  ⟨h.differentiableAt hz.le zero_le_one, by
    --> ⊢ ‖lg 1 z‖ ≤ K / θ * rexp (θ * z.re)
    have := h.pos
    --> this : 0 < K
    grw [div_mul_eq_mul_div, mul_div_assoc, ← sp_le hθ.1 hθ.2]
    --> ⊢ ‖lg 1 z‖ ≤ K * sp z.re
    simpa [lg, sp] using h.lg_sub hz.le le_rfl zero_le_one⟩

end Wedge

theorem integral_le_of_deriv {g F F' : ℝ → ℝ} (hg : Integrable g) (d : ∀ x, HasDerivAt F (F' x) x)
    (h : ∀ x, g x ≤ F' x) (b : ∀ x y, F x - F y ≤ C) : ∫ x, g x ≤ C :=
  le_of_tendsto (intervalIntegral_tendsto_integral hg tendsto_neg_atTop_atBot tendsto_id) <|
    (eventually_ge_atTop 0).mono fun _ hx =>
      (intervalIntegral.integral_le_sub_of_hasDeriv_right_of_le (neg_le_self hx)
        (HasDerivAt.continuousOn fun x _ => d x) (fun x _ => (d x).hasDerivWithinAt) hg.integrableOn
        fun x _ => h x).trans (b ..)

theorem exists_excess (h0 : 0 ≤ a) (ha : a < π) : ∃ F F' : ℝ → ℝ, (∀ x, HasDerivAt F (F' x) x) ∧
    (∀ x y, F x - F y ≤ log (2 / (1 + cos a))) ∧ ∀ z : ℂ, |z.im| ≤ a → ‖sg z‖ - sigmoid z.re ≤ F' z.re := by
  have c0 : 0 < 1 + cos a := by linarith [cos_lt_cos_of_nonneg_of_le_pi h0 le_rfl ha, cos_pi]
  have c1 := cos_le_one a
  --> c1 : cos a ≤ 1
  have q x : 0 < 1 + 2 * exp x * cos a + exp x ^ 2 := by nlinarith [exp_pos x, sq_nonneg (1 - exp x)]
  -- `HasDerivAt.sqrt` would add 20 s to the replay.
  have s {y : ℝ} (h : 0 < y) := (hasDerivAt_pow 2 √y).of_local_left_inverse continuous_sqrt.continuousAt
    (by positivity) ((eventually_ge_nhds h).mono fun _ => sq_sqrt)
  --> s : ∀ {y : ℝ}, 0 < y → HasDerivAt (fun x => √x) (↑2 * √y ^ (2 - 1))⁻¹ y
  obtain ⟨R, R0, R2, d⟩ : ∃ R : ℝ → ℝ, (∀ x, 0 < R x) ∧ (∀ x, R x ^ 2 = 1 + 2 * exp x * cos a + exp x ^ 2) ∧
      ∀ x, HasDerivAt R (exp x * (exp x + cos a) / R x) x :=
    ⟨_, fun x => sqrt_pos.2 (q x), fun x => sq_sqrt (q x).le, fun x => ((s (q x)).comp (h := fun x => 1 + 2 * exp x * cos a + exp x ^ 2) x (((((hasDerivAt_exp x).const_mul
      2).mul_const _).const_add 1).fun_add ((hasDerivAt_exp x).fun_pow 2))).congr_deriv (by ring)⟩
  have l x : 1 + cos a ≤ (exp x + cos a + R x) / (1 + exp x) := by
    have : 1 + exp x * cos a ≤ R x := le_of_sq_le_sq (by nlinarith [R2 x, cos_sq_le_one a, sq_nonneg (exp x)]) (R0 x).le
    field_simp; /-> ⊢ (1 + cos a) * (1 + rexp x) ≤ rexp x + cos a + R x -/ linarith
  have u x : (exp x + cos a + R x) / (1 + exp x) ≤ 2 := by
    have : R x ≤ 1 + exp x := le_of_sq_le_sq (by nlinarith [R2 x, exp_pos x]) (by positivity)
    field_simp; /-> ⊢ rexp x + cos a + R x ≤ (1 + rexp x) * 2 -/ linarith
  refine ⟨fun x => log ((exp x + cos a + R x) / (1 + exp x)), fun x => exp x / R x - sigmoid x,
    fun x => ?_, fun x y => ?_, fun z hz => ?_⟩
  --> x : ℝ
  --> ⊢ HasDerivAt (fun x => log ((rexp x + cos a + R x) / (1 + rexp x))) ((fun x => rexp x / R x - x.sigmoid) x) x
  · have p := (c0.trans_le (l x)).ne'
    --> p : (rexp x + cos a + R x) / (1 + rexp x) ≠ 0
    refine (((((hasDerivAt_exp x).add_const _).fun_add (d x)).fun_div ((hasDerivAt_exp x).const_add 1)
      (by positivity)).log p).congr_deriv ?_
    --> ⊢ ((rexp x + rexp x * (rexp x + cos a) / R x) * (1 + rexp x) - (rexp x + cos a + R x) * rexp x) / (1 + rexp x) ^ 2 / … = (fun x => rexp x / R x - x.sigmoid) x
    have := (div_ne_zero_iff.1 p).1
    --> this : rexp x + cos a + R x ≠ 0
    have := R0 x
    --> this : 0 < R x
    simp only [sigmoid, exp_neg]
    --> ⊢ … = rexp x / R x - (1 + (rexp x)⁻¹)⁻¹
    field
  --> x y : ℝ
  --> ⊢ (fun x => log ((rexp x + cos a + R x) / (1 + rexp x))) x - (fun x => log ((rexp x + cos a + R x) / (1 + rexp x))) y ≤ log (2 / (1 + cos a))
  · grw [log_div two_ne_zero c0.ne', ← log_le_log (c0.trans_le (l x)) (u x), l y]
  --> z : ℂ;  hz : |z.im| ≤ a  ⊢ ‖sg z‖ - z.re.sigmoid ≤ (fun x => rexp x / R x - x.sigmoid) z.re
  · have := R0 z.re
    --> this : 0 < R z.re
    have : R z.re ≤ ‖1 + (1 : ℝ) * z.exp‖ := le_of_sq_le_sq (by
      --> ⊢ R z.re ^ 2 ≤ ‖1 + ↑1 * Complex.exp z‖ ^ 2
      grw [R2, sq_norm_one_add, cos_le_cos_of_nonneg_of_le_pi (abs_nonneg _) ha.le hz]; simp) (norm_nonneg _)
    dsimp only
    --> ⊢ ‖sg z‖ - z.re.sigmoid ≤ rexp z.re / R z.re - z.re.sigmoid
    grw [this, ← Complex.norm_exp, ← norm_div, ← inv_div]
    --> ⊢ ‖sg z‖ - z.re.sigmoid ≤ ‖((1 + ↑1 * Complex.exp z) / Complex.exp z)⁻¹‖ - z.re.sigmoid
    simp [sg, add_div, Complex.exp_neg, add_comm]

def dens (ρ : ℝ → ℂ) : CL ℂ ℝ≥0 := ⟨volume, ρ, ex⟩

namespace Mix

variable (X : Mix)

def mC (z : ℂ) : ℂ := ∑ i ∈ range X.n, X.p i * sg ((X.u i - z) / 1.05)

def cm (z : ℂ) : ℂ := .exp ((1e-24 : ℝ) * z) * X.mC z

def slot [Big] (z : ℂ) : CL ℂ ℝ≥0 := (dens fun u => X.cm (u + z)).thin (∫ u : ℝ, X.cm u)

def exc (t : ℝ) : ℝ := 1.05 * (∑ i ∈ range X.n, X.p i) * log (2 / (1 + cos (t / 1.05))) + 0.001

def cont (k : ℕ) : ℝ := 0.966 * ∑ i ∈ range (k + 20), X.m (21 - i)

theorem mC_real (x : ℝ) : X.mC x = X.m x := by simp [mC, m]

theorem cm_real (x : ℝ) : X.cm x = (exp (1e-24 * x) * X.m x : ℝ) := by simp [cm, mC_real]

@[fun_prop] theorem continuous_m : Continuous X.m := by unfold m; /-> ⊢ Continuous fun x => ∑ i ∈ range X.n, X.p i * ((X.u i - x) / 1.05).sigmoid -/ fun_prop

structure Ok : Prop where
  pos : X.Pos
  sum : ∑ i ∈ range X.n, X.p i ≤ 1.01
  mom : ∑ i ∈ range X.n, X.p i * exp (0.41 * X.u i) ≤ 18

variable {X}

namespace Pos

variable (h : X.Pos)
include h

theorem nonneg (x) : 0 ≤ X.m x := sum_nonneg fun i hi => mul_nonneg (h i hi) (sigmoid_nonneg _)

theorem le_sum (x) : X.m x ≤ ∑ i ∈ range X.n, X.p i :=
  sum_le_sum fun i hi => mul_le_of_le_one_right (h i hi) (sigmoid_le_one _)

theorem anti : Antitone X.m := fun x y k => sum_le_sum fun i hi => by gcongr; /-> ⊢ 0 ≤ X.p i -/ exact h i hi

theorem hol (w : Wedge (a / 1.05) K) (θ : ℝ) (hθ : autoParam (1.05 * θ ∈ Set.Icc 0 1 ) _root_.CategoryTheory.StrictPseudofunctor.map_comp._autoParam) :
    Hol a (K * ∑ i ∈ range X.n, X.p i * exp (θ * X.u i)) (-θ) X.mC := by
  rw [mul_sum]
  --> ⊢ Hol a (∑ i ∈ range X.n, K * (X.p i * rexp (θ * X.u i))) (-θ) X.mC
  refine .sum fun i hi => ?_
  --> i : ℕ;  hi : i ∈ range X.n
  --> ⊢ Hol a (K * (X.p i * rexp (θ * X.u i))) (-θ) fun z => ↑(X.p i) * sg ((↑(X.u i) - z) / 1.05)
  convert (((w.hol hθ).scale (a' := a) (k := -1 / 1.05) (by norm_num)
    (by norm_num; linarith)).move (-X.u i)).const_mul (X.p i) using 1
  --> ⊢ K * (X.p i * rexp (θ * X.u i)) = ‖↑(X.p i)‖ * (K * rexp (1.05 * θ * (-1 / 1.05) * -X.u i))
  · rw [Complex.norm_of_nonneg (h i hi)]; /-> ⊢ K * (X.p i * rexp (θ * X.u i)) = X.p i * (K * rexp (1.05 * θ * (-1 / 1.05) * -X.u i)) -/ ring_nf
  --> ⊢ -θ = 1.05 * θ * (-1 / 1.05)
  · ring
  --> ⊢ (fun z => ↑(X.p i) * sg ((↑(X.u i) - z) / 1.05)) = fun z => ↑(X.p i) * sg (↑(-1 / 1.05) * (z + ↑(-X.u i)))
  · push_cast; /-> ⊢ (fun z => ↑(X.p i) * sg ((↑(X.u i) - z) / 1.05)) = fun z => ↑(X.p i) * sg (-1 / 1.05 * (z + -↑(X.u i))) -/ ring_nf

theorem chernoff {ρ : ℝ → ℝ} (i : Integrable ρ) (h0 : ∀ u, 0 ≤ ρ u)
    (h1 : ∀ u ∈ Set.Icc (-300) 21, 0.9999 * X.m u ≤ ρ u) {k} (hk : k ≤ 300) :
    ∫ u, ρ u * chi k (ex u) ≤ (∫ u, ρ u) + -X.cont k := by
  have i1 : Integrable fun u => ρ u * chi k (ex u) := (lyap_bad k).bχ.2.elim fun _ b =>
    i.mul_bdd ((lyap_bad k).bχ.1.comp measurable_ex).aestronglyMeasurable (ae_of_all _ fun _ => b _)
  have i2 a b := (i.sub' i1).intervalIntegrable (a := a) (b := b)
  --> i2 : ∀ (a b : ℝ), IntervalIntegrable (fun a => ρ a - ρ a * chi k (ex a)) volume a b
  rw [le_add_neg_iff_add_le, ← le_sub_iff_add_le', ← integral_sub i i1]
  --> ⊢ X.cont k ≤ ∫ (a : ℝ), ρ a - ρ a * chi k (ex a)
  refine le_trans ?_ (setIntegral_le_integral (s := .Ioc (21 - (k + 20 : ℕ) : ℝ) 21) (i.sub' i1)
    (ae_of_all _ fun u => by simp [chi]; /-> u : ℝ  ⊢ (if 1 ≤ u + ↑k then ρ u * 30⁻¹ else ρ u) ≤ ρ u -/ split_ifs <;> linarith [h0 u]))
  --> ⊢ X.cont k ≤ ∫ (x : ℝ) in Set.Ioc (21 - ↑(k + 20)) 21, ρ x - ρ x * chi k (ex x)
  rw [← intervalIntegral.integral_of_le (sub_le_self _ (by positivity)), cont]
  --> ⊢ 0.966 * ∑ i ∈ range (k + 20), X.m (21 - ↑i) ≤ ∫ (x : ℝ) in 21 - ↑(k + 20)..21, ρ x - ρ x * chi k (ex x)
  refine Nat.rec (motive := fun j => j ≤ k + 20 → 0.966 * ∑ i ∈ range j, X.m (21 - i) ≤
    ∫ u in 21 - j..21, ρ u - ρ u * chi k (ex u)) (by simp) (fun j ih hj => ?_) _ le_rfl
  --> j : ℕ
  --> ih : j ≤ k + 20 → 0.966 * ∑ i ∈ range j, X.m (21 - ↑i) ≤ ∫ (u : ℝ) in 21 - ↑j..21, ρ u - ρ u * chi k (ex u)
  --> hj : j.succ ≤ k + 20
  --> ⊢ 0.966 * ∑ i ∈ range j.succ, X.m (21 - ↑i) ≤ ∫ (u : ℝ) in 21 - ↑j.succ..21, ρ u - ρ u * chi k (ex u)
  grw [sum_range_succ, mul_add, ih (by omega), add_comm]
  --> ⊢ 0.966 * X.m (21 - ↑j) + ∫ (u : ℝ) in 21 - ↑j..21, ρ u - ρ u * chi k (ex u) ≤ …
  refine le_of_le_of_eq (add_le_add ?_ le_rfl) (intervalIntegral.integral_add_adjacent_intervals (i2 ..) (i2 ..))
  --> ⊢ 0.966 * X.m (21 - ↑j) ≤ ∫ (x : ℝ) in 21 - ↑j.succ..21 - ↑j, ρ x - ρ x * chi k (ex x)
  refine le_of_eq_of_le ?_ (intervalIntegral.integral_mono_on (f := fun _ => 0.966 * X.m (21 - j))
    (by push_cast; linarith) (by simp) (i2 ..) fun u ⟨a, b⟩ => ?_)
  --> ⊢ 0.966 * X.m (21 - ↑j) = ∫ (u : ℝ) in 21 - ↑j.succ..21 - ↑j, 0.966 * X.m (21 - ↑j)
  · simp
  --> u : ℝ;  x✝ : u ∈ Set.Icc (21 - ↑j.succ) (21 - ↑j);  a : 21 - ↑j.succ ≤ u;  b : u ≤ 21 - ↑j
  --> ⊢ 0.966 * X.m (21 - ↑j) ≤ ρ u - ρ u * chi k (ex u)
  rify at hj hk a
  --> hj : ↑j + 1 ≤ ↑k + 20;  hk : ↑k ≤ 300;  a : 21 - (↑j + 1) ≤ u
  rw [chi, coe_ex, if_pos (exp_le_exp.2 (by linarith))]
  --> ⊢ 0.966 * X.m (21 - ↑j) ≤ ρ u - ρ u * (1 / 30)
  linarith [h1 u ⟨by linarith, by linarith [j.cast_nonneg (α := ℝ)]⟩, h.anti b, h0 u]

end Pos

theorem wedge : Wedge (3.282 / 1.05) 130 := .of_num

namespace Ok

variable (h : X.Ok)
include h

theorem hol (w : Wedge (a / 1.05) K) : Hol a (K * 1.01) 0 X.mC :=
  (h.pos.hol w 0).mono (by simpa [w.pos] using h.sum)

theorem hol' (w : Wedge (a / 1.05) K) : Hol a (K * 18) (-0.41) X.mC :=
  (h.pos.hol w 0.41).mono (by simpa [w.pos] using h.mom)

theorem hol_cm (θ : ℝ) (hθ : autoParam (1e-24 + -0.41 ≤ θ ∧ θ ≤ 1e-24 + 0 ) _root_.CategoryTheory.StrictPseudofunctor.map_comp._autoParam) : Hol 3.282 2340 θ X.cm :=
  .between (((Hol.cexp _).mul (h.hol' wedge)).mono (by norm_num) rfl)
    (((Hol.cexp _).mul (h.hol wedge)).mono (by norm_num) rfl) (by norm_num) hθ

theorem decay : Decay 3.282 2340 1e-24 X.cm := ⟨by norm_num, h.hol_cm _, h.hol_cm _⟩

theorem dens (hz : |z.im| < 3.282) : (dens fun u => X.cm (u + z)).Ok :=
  ⟨h.decay.integrable hz, (h.decay.left.line hz).measurable, measurable_ex⟩

theorem slot [Big] (hz : autoParam (|z.im| < 3.282 ) _root_.CategoryTheory.StrictPseudofunctor.map_comp._autoParam) : (X.slot z).Ok := (h.dens hz).thin _

theorem mass (hz : |z.im| < 3.282) : (Law.dens fun u => X.cm (u + z)).E 1 = ∫ u : ℝ, X.cm u :=
  (integral_congr_ae (ae_of_all _ fun _ => mul_one _)).trans (h.decay.integral_shift hz)

open scoped ComplexOrder in
theorem cm_nonneg (u : ℝ) : 0 ≤ X.cm u := by rw [cm_real, Complex.zero_le_real]; /-> ⊢ 0 ≤ rexp (1e-24 * u) * X.m u -/ positivity [h.pos.nonneg u]

theorem mass_eq : ∫ u : ℝ, X.cm u = (∫ u : ℝ, ‖X.cm u‖ : ℝ) := by
  simp only [← integral_complex_ofReal, Complex.norm_of_nonneg' (h.cm_nonneg _)]

theorem norm_mass : ‖∫ u : ℝ, X.cm u‖ ≤ 1e50 :=
  (norm_integral_le_of_decay h.decay.pos (h.decay.le' (by norm_num))).trans (by norm_num)

theorem slot_E [Big] (hz : |z.im| < 3.282) {F} (hF : BM F) :
    (X.slot z).E F = F 0 + (∫ u : ℝ, X.cm (u + z) * (F (ex u) - F 0)) / (slots + 2) := by
  rw [Mix.slot, ← h.mass hz]
  --> ⊢ ((Law.dens fun u => X.cm (↑u + z)).thin ((Law.dens fun u => X.cm (↑u + z)).E 1)).E F = …
  exact (h.dens hz).thin_E hF

theorem excess {t : ℝ} (hz : |z.im| ≤ t) (ht : t ≤ π) (z0 : z.re = 0) {χ : ℝ → ℝ} (hχ : ∀ u, χ u ∈ Set.Icc 0 1)
    (i : Integrable fun u : ℝ => ‖X.cm (u + z)‖ * χ u - ‖X.cm u‖ * χ u) :
    ∫ u : ℝ, ‖X.cm (u + z)‖ * χ u - ‖X.cm u‖ * χ u ≤ X.exc t := by
  have t0 := (abs_nonneg _).trans hz
  --> t0 : 0 ≤ t
  obtain ⟨F, F', d, b, e⟩ := exists_excess (a := t / 1.05) (by positivity) (by norm_num; /-> ⊢ t / (21 / 20) < π -/ linarith [pi_pos])
  --> F F' : ℝ → ℝ;  d : ∀ (x : ℝ), HasDerivAt F (F' x) x
  --> b : ∀ (x y : ℝ), F x - F y ≤ log (2 / (1 + cos (t / 1.05)))
  --> e : ∀ (z : ℂ), |z.im| ≤ t / 1.05 → ‖sg z‖ - z.re.sigmoid ≤ F' z.re
  have i2 := (integrable_exp_abs (θ := 0.2) (by norm_num)).const_mul 1e-4
  --> i2 : Integrable (fun x => 1e-4 * rexp (-0.2 * |x|)) volume
  refine sub_le_iff_le_add.1 (le_of_eq_of_le ?_ (integral_le_of_deriv (i.sub i2)
    (F := fun u => ∑ i ∈ range X.n, -1.05 * X.p i * F ((X.u i - u) / 1.05))
    (F' := fun u => ∑ i ∈ range X.n, X.p i * F' ((X.u i - u) / 1.05))
    (fun u => .fun_sum fun i _ => (((d _).comp u (((hasDerivAt_id' u).const_sub _).div_const _)).const_mul
      _).congr_deriv (by ring)) (fun u => ?_) fun x y => ?_))
  --> ⊢ (∫ (u : ℝ), …) - 1e-3 = ∫ (x : ℝ), ((fun u => ‖X.cm (↑u + z)‖ * χ u - ‖X.cm ↑u‖ * χ u) - fun x => 1e-4 * rexp (-0.2 * |x|)) x
  · rw [integral_sub' i i2, integral_const_mul, integral_exp_abs] <;> norm_num
  swap
  --> x y : ℝ
  --> ⊢ ∑ i ∈ range X.n, -1.05 * X.p i * F ((X.u i - x) / 1.05) - ∑ i ∈ range X.n, -1.05 * X.p i * F ((X.u i - y) / 1.05) ≤ (1.05 * ∑ i ∈ range X.n, X.p i) * log (2 / (1 + cos (t / 1.05)))
  · rw [← sum_sub_distrib, mul_sum, sum_mul]
    --> ⊢ ∑ x_1 ∈ range X.n, (-1.05 * X.p x_1 * F ((X.u x_1 - x) / 1.05) - -1.05 * X.p x_1 * F ((X.u x_1 - y) / 1.05)) ≤ ∑ i ∈ range X.n, 1.05 * X.p i * log (2 / (1 + cos (t / 1.05)))
    exact sum_le_sum fun i hi => by nlinarith only [h.pos i hi, b ((X.u i - y) / 1.05) ((X.u i - x) / 1.05)]
  --> u : ℝ
  --> ⊢ ((fun u => …) - fun x => 1e-4 * rexp (-0.2 * |x|)) u ≤ ∑ i ∈ range X.n, X.p i * F' ((X.u i - u) / 1.05)
  have a1 : ‖X.mC (u + z)‖ - X.m u ≤ ∑ i ∈ range X.n, X.p i * F' ((X.u i - u) / 1.05) := by
    grw [mC, norm_sum_le, m, ← sum_sub_distrib]
    --> ⊢ ∑ x ∈ range X.n, (‖↑(X.p x) * sg ((↑(X.u x) - (↑u + z)) / 1.05)‖ - X.p x * ((X.u x - u) / 1.05).sigmoid) ≤ …
    gcongr with i hi
    --> i : ℕ;  hi : i ∈ range X.n
    --> ⊢ ‖↑(X.p i) * sg ((↑(X.u i) - (↑u + z)) / 1.05)‖ - X.p i * ((X.u i - u) / 1.05).sigmoid ≤ X.p i * F' ((X.u i - u) / 1.05)
    rw [norm_mul, Complex.norm_of_nonneg (h.pos i hi), ← mul_sub, ← Complex.ofReal_ofScientific]
    --> ⊢ X.p i * (‖sg ((↑(X.u i) - (↑u + z)) / ↑1.05)‖ - ((X.u i - u) / 1.05).sigmoid) ≤ X.p i * F' ((X.u i - u) / 1.05)
    refine mul_le_mul_of_nonneg_left ?_ (h.pos i hi)
    --> ⊢ ‖sg ((↑(X.u i) - (↑u + z)) / ↑1.05)‖ - ((X.u i - u) / 1.05).sigmoid ≤ F' ((X.u i - u) / 1.05)
    have := e ((X.u i - (u + z)) / (1.05 : ℝ))
    --> this : |((↑(X.u i) - (↑u + z)) / ↑1.05).im| ≤ t / 1.05 → ‖sg ((↑(X.u i) - (↑u + z)) / ↑1.05)‖ - ((↑(X.u i) - (↑u + z)) / ↑1.05).re.sigmoid ≤ F' ((↑(X.u i) - (↑u + z)) / ↑1.05).re
    rw [Complex.div_ofReal_re, Complex.div_ofReal_im] at this
    --> this : |(↑(X.u i) - (↑u + z)).im / 1.05| ≤ t / 1.05 → … - ((↑(X.u i) - (↑u + z)).re / 1.05).sigmoid ≤ F' ((↑(X.u i) - (↑u + z)).re / 1.05)
    simpa [z0] using this (by norm_num [abs_div]; /-> ⊢ |z.im| / (21 / 20) ≤ t / (21 / 20) -/ linarith)
  have a2 : 0 ≤ ∑ i ∈ range X.n, X.p i * F' ((X.u i - u) / 1.05) := sum_nonneg fun i hi =>
    mul_nonneg (h.pos i hi) (le_of_eq_of_le (by
      --> i : ℕ;  hi : i ∈ range X.n  ⊢ 0 = ‖sg ↑((X.u i - u) / 1.05)‖ - (↑((X.u i - u) / 1.05)).re.sigmoid
      rw [← ofReal_sigmoid, Complex.norm_of_nonneg (sigmoid_nonneg _), Complex.ofReal_re, sub_self])
      (e ((X.u i - u) / 1.05 : ℝ) (by rw [Complex.ofReal_im, abs_zero]; /-> i : ℕ;  hi : i ∈ range X.n  ⊢ 0 ≤ t / 1.05 -/ positivity)))
  have a3 := (h.hol_cm (-0.4) (by norm_num) (u + z) (by simp; linarith [pi_lt_d2])).2
  --> a3 : ‖X.cm (↑u + z)‖ ≤ 2340 * rexp (-0.4 * (↑u + z).re)
  have a4 : ‖X.cm (u + z)‖ = exp (1e-24 * u) * ‖X.mC (u + z)‖ := by
    rw [cm, norm_mul, Complex.norm_exp, Complex.re_ofReal_mul]; /-> ⊢ rexp (1e-24 * (↑u + z).re) * ‖X.mC (↑u + z)‖ = rexp (1e-24 * u) * ‖X.mC (↑u + z)‖ -/ simp [z0]
  have := h.pos.nonneg u
  --> this : 0 ≤ X.m u
  generalize ∑ i ∈ range X.n, X.p i * F' _ = D at *
  --> D : ℝ;  a1 : ‖X.mC (↑u + z)‖ - X.m u ≤ D;  a2 : 0 ≤ D
  --> ⊢ ((fun u => ‖X.cm (↑u + z)‖ * χ u - ‖X.cm ↑u‖ * χ u) - fun x => 1e-4 * rexp (-0.2 * |x|)) u ≤ D
  suffices ‖X.cm (u + z)‖ - ‖X.cm u‖ ≤ D + 1e-4 * exp (-0.2 * |u|) by
    --> this : ‖X.cm (↑u + z)‖ - ‖X.cm ↑u‖ ≤ D + 1e-4 * rexp (-0.2 * |u|)
    dsimp; /-> ⊢ ‖X.cm (↑u + z)‖ * χ u - ‖X.cm ↑u‖ * χ u - 1e-4 * rexp (-0.2 * |u|) ≤ D -/ nlinarith only [this, a2, (hχ u).1, (hχ u).2, exp_pos (-0.2 * |u|)]
  rw [cm_real, Complex.norm_of_nonneg (by positivity)]
  --> ⊢ ‖X.cm (↑u + z)‖ - rexp (1e-24 * u) * X.m u ≤ D + 1e-4 * rexp (-0.2 * |u|)
  rcases le_total u 0 with u0 | u0
  --> u0 : u ≤ 0
  · nlinarith only [a1, a2, a4, exp_le_one_iff.2 (by linarith : 1e-24 * u ≤ 0), exp_pos (1e-24 * u), exp_pos (-0.2 * |u|)]
  --> u0 : 0 ≤ u
  have b1 : (-(1e-24 * u) + 1) * ‖X.cm (u + z)‖ ≤ ‖X.mC (u + z)‖ := by
    grw [add_one_le_exp, a4, exp_neg]; /-> ⊢ (rexp (1e-24 * u))⁻¹ * (rexp (1e-24 * u) * ‖X.mC (↑u + z)‖) ≤ ‖X.mC (↑u + z)‖ -/ simp
  have b2 : (0.2 * u + 1) * ‖X.cm (u + z)‖ ≤ 2340 * exp (-0.2 * |u|) := by
    grw [add_one_le_exp, a3, mul_left_comm, ← exp_add, abs_of_nonneg u0]; simp [z0]; /-> ⊢ 0.2 * u + 0.2 * u ≤ 0.4 * u -/ linarith
  nlinarith only [a1, b1, b2, u0, this, one_le_exp (by linarith : 0 ≤ 1e-24 * u), norm_nonneg (X.cm (u + z))]

variable [Big]

theorem slot_le {t x : ℝ} (hz : |z.im| ≤ t) (ht : t ≤ π) (z0 : z.re = 0) {g χ} (hg : Lyap g χ) (hχ : ∀ y, χ y ≤ 1)
    (hx : ∫ u : ℝ, ‖X.cm u‖ * χ (ex u) ≤ (∫ u : ℝ, ‖X.cm u‖) + x) : (X.slot z).abs.E χ ≤ unit (X.exc t + x) := by
  have k := h.dens (z := z) (by linarith [pi_lt_d2])
  --> k : (Law.dens fun u => X.cm (↑u + z)).Ok
  refine hg.thin_le k h.norm_mass ?_
  --> ⊢ (Law.dens fun u => X.cm (↑u + z)).abs.E χ - (∫ (u : ℝ), X.cm ↑u).re ≤ X.exc t + x
  have i1 : Integrable fun u : ℝ => ‖X.cm (u + z)‖ * χ (ex u) := k.abs.integrable hg.bχ
  have i2 : Integrable fun u : ℝ => ‖X.cm (u + 0)‖ * χ (ex u) := (h.dens (by norm_num)).abs.integrable hg.bχ
  simp only [add_zero] at i2
  --> i2 : Integrable (fun u => ‖X.cm ↑u‖ * χ (ex u)) volume
  have a := h.excess hz ht z0 (fun u => ⟨hg.χ0 _, hχ _⟩) (i1.sub i2)
  --> a : ∫ (u : ℝ), ‖X.cm (↑u + z)‖ * χ (ex u) - ‖X.cm ↑u‖ * χ (ex u) ≤ X.exc t
  have e : (∫ u : ℝ, X.cm u).re = ∫ u : ℝ, ‖X.cm u‖ := by
    rw [h.mass_eq]; /-> ⊢ (↑(∫ (u : ℝ), ‖X.cm ↑u‖)).re = ∫ (u : ℝ), ‖X.cm ↑u‖ -/ rfl
  rw [integral_sub i1 i2] at a
  --> a : (∫ (a : ℝ), ‖X.cm (↑a + z)‖ * χ (ex a)) - ∫ (a : ℝ), ‖X.cm ↑a‖ * χ (ex a) ≤ X.exc t
  change (∫ u : ℝ, ‖X.cm (u + z)‖ * χ (ex u)) - _ ≤ _
  --> ⊢ (∫ (u : ℝ), ‖X.cm (↑u + z)‖ * χ (ex u)) - (∫ (u : ℝ), X.cm ↑u).re ≤ X.exc t + x
  linarith

theorem slot_one {t : ℝ} (hz : |z.im| ≤ t) (ht : t ≤ π) (z0 : z.re = 0) : (X.slot z).abs.E 1 ≤ unit (X.exc t) := by
  simpa using h.slot_le (x := 0) hz ht z0 lyap_one

theorem slot_chi {t : ℝ} (hz : |z.im| ≤ t) (ht : t ≤ π) (z0 : z.re = 0) {k} (hk : k ≤ 300) :
    (X.slot z).abs.E (chi k) ≤ unit (X.exc t - X.cont k) :=
  h.slot_le hz ht z0 (lyap_bad k) (fun y => by unfold chi; split_ifs <;> norm_num) <|
    h.pos.chernoff (h.decay.integrable' (by norm_num)).norm (fun _ => norm_nonneg _) (fun u hu => by
      --> ⊢ 0.9999 * X.m u ≤ ‖X.cm ↑u‖
      have := h.pos.nonneg u
      --> this : 0 ≤ X.m u
      grw [cm_real, Complex.norm_of_nonneg (by positivity), ← add_one_le_exp, ← hu.1]
      --> ⊢ 0.9999 * X.m u ≤ (1e-24 * -300 + 1) * X.m u
      linarith) hk

end Ok
end Mix
end
end GT.Law

end

section -- Law.Shift



/-! Shifting the intensity by `iπ` turns a logarithm into the distribution function. -/

namespace GT.Law
open MeasureTheory Filter Topology Finset Real
open Complex (I)
open scoped NNReal ComplexOrder

noncomputable section

variable {z : ℂ} {c c' r t : ℝ}

section
variable {α β : Type} [MeasurableSpace α] [MeasurableSpace β] {μ : Measure α} {ρ : ℂ → α → ℂ}

def Dom (μ : Measure α) (ρ : ℂ → α → ℂ) (z : ℂ) : Prop :=
  ∃ B, Integrable B μ ∧ ∀ᶠ w in 𝓝 z, ∀ a, DifferentiableAt ℂ (ρ · a) w ∧ ‖ρ w a‖ ≤ B a

theorem Dom.prod {ν : Measure β} {σ} : Dom μ ρ z → Dom ν σ z → Dom (μ.prod ν) (fun z a => ρ z a.1 * σ z a.2) z :=
  fun ⟨_, i, h⟩ ⟨_, j, k⟩ => ⟨_, i.mul_prod j, (h.and k).mono fun _ ⟨h, k⟩ _ =>
    ⟨(h _).1.mul (k _).1, norm_mul_le_of_le (h _).2 (k _).2⟩⟩

theorem Dom.pi [SigmaFinite μ] (n) : Dom μ ρ z → Dom (.pi fun _ : Fin n => μ) (fun z a => ∏ i, ρ z (a i)) z :=
  fun ⟨_, i, h⟩ => ⟨_, .fintype_prod fun _ => i, h.mono fun _ h _ =>
    ⟨.fun_finsetProd fun _ _ => (h _).1, by rw [norm_prod]; gcongr; /-> b : Fin n;  a✝ : b ∈ univ  ⊢ ‖ρ x✝¹ (x✝ b)‖ ≤ w✝ (x✝ b) -/ exact (h _).2⟩⟩

theorem Dom.thin (N c : ℂ) : Dom μ ρ z → Dom (adjoin μ) (fun z => Sum.elim (ρ z · / N) fun _ => c) z :=
  fun ⟨B, i, h⟩ => ⟨Sum.elim (B · / ‖N‖) fun _ => ‖c‖, integrable_adjoin (i.div_const _), h.mono fun _ h =>
    Sum.rec (fun a => ⟨(h a).1.div_const _, by simp; grw [(h a).2]⟩) (by simp)⟩

theorem Dom.differentiableAt {F : α → ℂ} (m : ∀ᶠ w in 𝓝 z, Measurable (ρ w)) : Dom μ ρ z → BM F →
    DifferentiableAt ℂ (fun z => ∫ a, ρ z a * F a ∂μ) z :=
  fun ⟨_, i, h⟩ ⟨n, B, b⟩ => differentiableAt_integral (i.mul_const B) ((m.and h).mono fun _ ⟨m, h⟩ =>
    ⟨(m.mul n).aestronglyMeasurable, fun a => ⟨(h a).1.mul_const _, norm_mul_le_of_le (h a).2 (b a)⟩⟩)

end

def ff (p : St × St) : ℝ≥0 := p.1.1 / (p.1.2 + p.2.2)

@[fun_prop] theorem measurable_ff : Measurable ff := by unfold ff; /-> ⊢ Measurable fun p => p.1.1 / (p.1.2 + p.2.2) -/ fun_prop

def stp (r : ℝ) : ℝ := if r < 1 then 0 else if 1 < r then 1 else 1 / 2

theorem stp_mem (r) : stp r ∈ Set.Icc 0 1 := by unfold stp; /-> ⊢ (if r < 1 then 0 else if 1 < r then 1 else 1 / 2) ∈ Set.Icc 0 1 -/ split_ifs <;> norm_num

theorem bm_stp : BM stp :=
  .of_mem stp_mem (.ite measurableSet_Iio measurable_const (.ite measurableSet_Ioi measurable_const measurable_const))

theorem tendsto_lg (hr : 0 ≤ r) : Tendsto (fun t : ℝ => (lg r (t * I)).im) (𝓝[<] π) (𝓝 (π * stp r)) := by
  have k : Tendsto (fun t : ℝ => 1 + r * (t * I).exp) (𝓝[<] π) (𝓝 (1 - r : ℝ)) :=
    tendsto_nhdsWithin_of_tendsto_nhds (Continuous.tendsto' (by fun_prop) _ _ (by simp; /-> ⊢ 1 + -↑r = 1 - ↑r -/ rfl))
  have e : ∀ᶠ t in 𝓝[<] π, 0 < t ∧ t < π := Ioo_mem_nhdsLT pi_pos
  simp only [lg, Complex.log_im, stp]
  --> ⊢ Tendsto (fun t => (1 + ↑r * Complex.exp (↑t * I)).arg) (𝓝[<] π) (𝓝 (π * if r < 1 then 0 else if 1 < r then 1 else 1 / 2))
  split_ifs with a b
  --> a : r < 1  ⊢ Tendsto (fun t => (1 + ↑r * Complex.exp (↑t * I)).arg) (𝓝[<] π) (𝓝 (π * 0))
  · rw [mul_zero, ← Complex.arg_ofReal_of_nonneg (sub_pos.2 a).le]
    --> ⊢ Tendsto (fun t => (1 + ↑r * Complex.exp (↑t * I)).arg) (𝓝[<] π) (𝓝 (↑(1 - r)).arg)
    exact (Complex.continuousAt_arg (.inl (sub_pos.2 a))).tendsto.comp k
  --> a : ¬r < 1;  b : 1 < r  ⊢ Tendsto (fun t => (1 + ↑r * Complex.exp (↑t * I)).arg) (𝓝[<] π) (𝓝 (π * 1))
  · rw [mul_one]
    --> ⊢ Tendsto (fun t => (1 + ↑r * Complex.exp (↑t * I)).arg) (𝓝[<] π) (𝓝 π)
    exact (Complex.tendsto_arg_nhdsWithin_im_nonneg_of_re_neg_of_im_zero (z := (1 - r : ℝ)) (sub_neg.2 b) rfl).comp
      (tendsto_nhdsWithin_iff.2 ⟨k, e.mono fun t h => by simpa using mul_nonneg hr (sin_pos_of_mem_Ioo h).le⟩)
  --> a : ¬r < 1;  b : ¬1 < r
  --> ⊢ Tendsto (fun t => (1 + ↑r * Complex.exp (↑t * I)).arg) (𝓝[<] π) (𝓝 (π * (1 / 2)))
  obtain rfl : r = 1 := by linarith
  --> ⊢ Tendsto (fun t => (1 + ↑1 * Complex.exp (↑t * I)).arg) (𝓝[<] π) (𝓝 (π * (1 / 2)))
  refine ((tendsto_id'.2 nhdsWithin_le_nhds).mul_const _).congr' (e.mono fun t h => ?_)
  --> t : ℝ;  h : 0 < t ∧ t < π  ⊢ id t * (1 / 2) = (fun t => (1 + ↑1 * Complex.exp (↑t * I)).arg) t
  refine (Complex.arg_mul_cos_add_sin_mul_I (mul_pos two_pos (cos_pos_of_mem_Ioo (x := t / 2) (by grind)))
    (by grind)).symm.trans (congrArg _ ?_)
  --> ⊢ ↑(2 * cos (t / 2)) * (Complex.cos ↑(id t * (1 / 2)) + Complex.sin ↑(id t * (1 / 2)) * I) = 1 + ↑1 * Complex.exp (↑t * I)
  simp only [← Complex.exp_mul_I]
  --> ⊢ ↑(2 * cos (t / 2)) * Complex.exp (↑(id t * (1 / 2)) * I) = 1 + ↑1 * Complex.exp (↑t * I)
  simp [Complex.two_cos, add_mul, ← Complex.exp_add]
  --> ⊢ Complex.exp (↑t / 2 * I + ↑t * 2⁻¹ * I) + Complex.exp (-(↑t / 2 * I) + ↑t * 2⁻¹ * I) = 1 + Complex.exp (↑t * I)
  ring_nf
  --> ⊢ Complex.exp (↑t * I) + Complex.exp 0 = 1 + Complex.exp (↑t * I)
  simp [add_comm]

def dlg (c c' : ℝ) (z : ℂ) (f : ℝ≥0) : ℂ := lg (exp c * f) z - lg (exp c' * f) z

theorem Wedge.dlg_le {a K} (w : Wedge a K) (hz : |z.im| ≤ a) (h : c' ≤ c) (f) : ‖dlg c c' z f‖ ≤ K * (c - c') := by
  refine (w.lg_sub hz (by positivity) (by gcongr)).trans (mul_le_mul_of_nonneg_left ?_ w.pos.le)
  --> ⊢ log (1 + rexp c * ↑f * rexp z.re) - log (1 + rexp c' * ↑f * rexp z.re) ≤ c - c'
  rw [← log_div, log_le_iff_le_exp, exp_sub]
  --> ⊢ (1 + rexp c * ↑f * rexp z.re) / (1 + rexp c' * ↑f * rexp z.re) ≤ rexp c / rexp c'
  · field_simp; /-> ⊢ (1 + rexp c * ↑f * rexp z.re) * rexp c' ≤ rexp c * (1 + ↑f * rexp z.re * rexp c') -/ linarith [exp_le_exp.2 h]
  --> ⊢ 0 < (1 + rexp c * ↑f * rexp z.re) / (1 + rexp c' * ↑f * rexp z.re)
  all_goals positivity

theorem Wedge.of_lt (h : t ∈ Set.Ico 0 π) : Wedge t (Real.cos (t / 2))⁻¹ :=
  have := cos_pos_of_mem_Ioo (x := t / 2) (by grind)
  ⟨h.2.le, inv_pos.2 this, (inv_mul_cancel₀ this.ne').ge⟩

theorem dlg_le (h : c' ≤ c) (f) : ‖dlg c c' 0 f‖ ≤ c - c' := by
  simpa using (Wedge.of_lt ⟨le_rfl, pi_pos⟩).dlg_le (z := 0) (by simp) h f

theorem bm_dlg (h : c' ≤ c) (hz : autoParam (|z.im| < π ) _root_.CategoryTheory.ComposableArrows.obj'._auto_1) : BM (dlg c c' z) :=
  ⟨by unfold dlg lg; fun_prop, _, (Wedge.of_lt ⟨abs_nonneg _, hz⟩).dlg_le le_rfl h⟩

namespace Mix

variable [Big] (X : Mix)

def law (z : ℂ) : CL ℂ ℝ≥0 := (X.slot z).two.map ff

def G (x : ℝ) : ℝ := (X.law 0).abs.E fun f => stp (exp (-x) * f)

namespace Ok

variable {X} (h : X.Ok) {F : ℝ≥0 → ℂ}
include h

theorem law (hz : autoParam (|z.im| < 3.282 ) _root_.CategoryTheory.StrictPseudofunctor.map_comp._autoParam) : (X.law z).Ok := (h.slot hz).two.map measurable_ff

theorem slot_pos : (X.slot 0).two.Pos := by
  have : (X.slot 0).Pos := Sum.rec (fun u => div_nonneg (by simpa [Law.dens] using h.cm_nonneg u) (by positivity))
    fun _ => sub_nonneg.2 (by
      --> x✝ : Unit  ⊢ (∫ (u : ℝ), X.cm ↑u) / (↑slots + 2) ≤ 1
      have := h.norm_mass
      --> this : ‖∫ (u : ℝ), X.cm ↑u‖ ≤ 1e50
      rw [h.mass_eq] at this ⊢
      --> this : ‖↑(∫ (u : ℝ), ‖X.cm ↑u‖)‖ ≤ 1e50  ⊢ ↑(∫ (u : ℝ), ‖X.cm ↑u‖) / (↑slots + 2) ≤ 1
      rw [Complex.norm_of_nonneg (by positivity)] at this
      --> this : ∫ (u : ℝ), ‖X.cm ↑u‖ ≤ 1e50
      exact_mod_cast div_le_one_of_le₀ (this.trans (le_trans (by norm_num) big)) (by positivity))
  exact fun _ => mul_nonneg (prod_nonneg fun _ _ => this _) (prod_nonneg fun _ _ => this _)

theorem law_pos : (X.law 0).Pos := h.slot_pos

theorem differentiableAt (hF : BM F) (hz : |z.im| < 3.282) : DifferentiableAt ℂ (fun z => (X.law z).E F) z :=
  have := Dom.thin (ρ := fun z (u : ℝ) => X.cm (u + z)) (slots + 2) (1 - (∫ u : ℝ, X.cm u) / (slots + 2))
    ((h.decay.dominated hz).imp fun _ h => ⟨h.1, h.2.mono fun _ h => h.2⟩)
  ((this.pi (slots + 1)).prod (this.pi (slots + 2))).differentiableAt
    ((near_strip hz).mono fun _ k => (h.law k.1).2) (hF.comp (h.law hz).3)

theorem law_add (hF : BM F) (hz : |z.im| < 3.282) (x : ℝ) : (X.law (z + x)).E F = (X.law z).E (F <| ex x * ·) := by
  have hx : |(z + x).im| < 3.282 := by simpa
  have a {F} (hF : BM F) : (X.slot (z + x)).E F = (X.slot z).E (F <| · / ex x) := by
    rw [h.slot_E hx hF, h.slot_E hz (hF.comp (f := (· / ex x))), ← integral_sub_right_eq_self _ x, zero_div]
    --> ⊢ F 0 + (∫ (x_1 : ℝ), X.cm (↑(x_1 - x) + (z + ↑x)) * (F (ex (x_1 - x)) - F 0) ∂volume) / (↑slots + 2) = F 0 + (∫ (u : ℝ), X.cm (↑u + z) * (F (ex u / ex x) - F 0)) / (↑slots + 2)
    congr! 6
    --> ⊢ ↑(x✝ - x) + (z + ↑x) = ↑x✝ + z
    · simp
    --> ⊢ F (ex (x✝ - x)) = F (ex x✝ / ex x)
    · congr 1; ext; /-> ⊢ ↑(ex (x✝ - x)) = ↑(ex x✝ / ex x) -/ simp [exp_sub]
  let sc (p : St) : St := (p.1 / ex x, p.2 / ex x ^ 2)
  have b n {F} (hF : BM F) : ((X.slot (z + x)).run n).E F = ((X.slot z).run n).E (F <| sc ·) := by
    induction n generalizing F with
    --> ⊢ ((X.slot (z + ↑x)).run 0).E F = ((X.slot z).run 0).E fun x => F (sc x)
    | zero => simp [CL.run_zero, sc]; /-> ⊢ F 0 = F (0, 0) -/ rfl
    | succ n ih =>
      --> ih : ∀ {F : St → ℂ}, BM F → ((X.slot (z + ↑x)).run n).E F = ((X.slot z).run n).E fun x => F (sc x)
      --> ⊢ ((X.slot (z + ↑x)).run (n + 1)).E F = ((X.slot z).run (n + 1)).E fun x => F (sc x)
      rw [(h.slot hx).run_succ hF, ih ((h.slot hx).op hF), (h.slot hz).run_succ (hF.comp (f := sc))]
      --> ⊢ (((X.slot z).run n).E fun x_1 => (X.slot (z + ↑x)).op F (sc x_1)) = ((X.slot z).run n).E ((X.slot z).op fun y => F (sc y))
      refine congrArg (CL.E _) (funext fun p => ?_); beta_reduce
      --> p : St  ⊢ (X.slot (z + ↑x)).op F (sc p) = (X.slot z).op (fun y => F (sc y)) p
      rw [CL.op, a (hF.comp (f := (step · (sc p))))]
      --> ⊢ ((X.slot z).E fun x_1 => F (step (x_1 / ex x) (sc p))) = (X.slot z).op (fun y => F (sc y)) p
      simp only [CL.op, sc, step]
      --> ⊢ ((X.slot z).E fun x_1 => F (p.1 / ex x + x_1 / ex x, p.2 / ex x ^ 2 + x_1 / ex x * (p.1 / ex x))) = (X.slot z).E fun y => F ((p.1 + y) / ex x, (p.2 + y * p.1) / ex x ^ 2)
      ring_nf
  have c : BM fun p => F (ff p) := hF.comp
  refine (((h.slot hx).run _).fubini ((h.slot hx).run _) c).trans <| (b _ (((h.slot hx).run _).bm c)).trans <|
    .trans ?_ (((h.slot hz).run _).fubini ((h.slot hz).run _) (hF.comp (f := (ex x * ff ·)))).symm
  --> ⊢ (((X.slot z).run (slots + 1)).E fun x_1 => ((X.slot (z + ↑x)).run (slots + 2)).E fun y => F (ff (sc x_1, y))) = ((X.slot z).run (slots + 1)).E fun x_1 => ((X.slot z).run (slots + 2)).E fun y => F (ex x * ff (x_1, y))
  refine congrArg (CL.E _) (funext fun p => ?_); beta_reduce
  --> p : St
  --> ⊢ (… fun y => F (ff (sc p, y))) = ((X.slot z).run (slots + 2)).E fun y => F (ex x * ff (p, y))
  rw [b _ (c.comp (f := (sc p, ·)))]
  --> ⊢ (((X.slot z).run (slots + 2)).E fun x => F (ff (sc p, sc x))) = …
  congr! 3
  --> ⊢ ff (sc p, sc x✝) = ex x * ff (p, x✝)
  ext
  --> ⊢ ↑(ff (sc p, sc x✝)) = ↑(ex x * ff (p, x✝))
  simp [ff, sc, field]

theorem law_real (hF : BM F) (x : ℝ) : (X.law x).E F = (X.law 0).E (F <| ex x * ·) := by
  rw [← h.law_add hF] <;> norm_num

theorem law_dlg (hc : c' ≤ c) (hz : |z.im| < π) : (X.law z).E (dlg c c' 0) = (X.law 0).E (dlg c c' z) := by
  refine eq_on_strip (g := fun z => (X.law 0).E (dlg c c' z))
    (fun z hz => h.differentiableAt (bm_dlg hc) (by linarith [pi_lt_d2])) (fun z hz => ?_) (fun x => ?_) hz
  --> hz✝ : |z✝.im| < π  ⊢ DifferentiableAt ℂ (fun z => (X.law 0).E (dlg c c' z)) z
  · obtain ⟨t, h1, h2⟩ := exists_between hz
    --> t : ℝ;  h1 : |z.im| < t;  h2 : t < π
    have w := Wedge.of_lt ⟨(abs_nonneg _).trans h1.le, h2⟩
    --> w : Wedge t (cos (t / 2))⁻¹
    exact differentiableAt_integral ((h.law (z := 0)).1.norm.mul_const _) ((near_strip h1).mono fun z hz =>
      ⟨((h.law (z := 0)).integrable (bm_dlg hc (hz.1.trans h2))).1, fun a =>
        ⟨((w.differentiableAt hz.1.le (by positivity)).sub (w.differentiableAt hz.1.le (by positivity))).const_mul _,
          norm_mul_le_of_le le_rfl (w.dlg_le hz.1.le hc _)⟩⟩)
  --> x : ℝ  ⊢ (X.law ↑x).E (dlg c c' 0) = (X.law 0).E (dlg c c' ↑x)
  · rw [h.law_real (bm_dlg (z := 0) hc)]
    --> ⊢ ((X.law 0).E fun x_1 => dlg c c' 0 (ex x * x_1)) = (X.law 0).E (dlg c c' ↑x)
    congr with f
    --> f : ℝ≥0  ⊢ dlg c c' 0 (ex x * f) = dlg c c' (↑x) f
    simp [dlg, lg]; /-> ⊢ Complex.log (1 + Complex.exp ↑c * (Complex.exp ↑x * ↑↑f)) - Complex.log (1 + Complex.exp ↑c' * (Complex.exp ↑x * ↑↑f)) = Complex.log (1 + Complex.exp ↑c * ↑↑f * Complex.exp ↑x) - Complex.log (1 + Complex.exp ↑c' * ↑↑f * Complex.exp ↑x) -/ ring_nf

theorem im_law (hc : c' ≤ c) : ((X.law (π * I)).E (dlg c c' 0)).im = π * (X.G (-c) - X.G (-c')) := by
  have k := h.law (z := 0)
  --> k : (X.law 0).Ok
  have e : ∀ᶠ t : ℝ in 𝓝[<] π, |(t * I).im| < π := by
    filter_upwards [Ioo_mem_nhdsLT (neg_lt_self pi_pos)]; /-> ⊢ ∀ a ∈ Set.Ioo (-π) π, |(↑a * I).im| < π -/ simp [abs_lt]
  rw [G, G, neg_neg, neg_neg, ← k.abs.sub, ← CL.const_mul]
  any_goals exact bm_stp.comp
  --> ⊢ ((X.law (↑π * I)).E (dlg c c' 0)).im = (X.law 0).abs.E fun x => π * (stp (rexp c * ↑x) - stp (rexp c' * ↑x))
  refine tendsto_nhds_unique_of_eventuallyEq (f := fun t : ℝ => ((X.law (t * I)).E (dlg c c' 0)).im)
    (g := fun t : ℝ => (X.law 0).abs.E fun f => (dlg c c' (t * I) f).im) (tendsto_nhdsWithin_of_tendsto_nhds
      (Complex.continuous_im.continuousAt.comp ((h.differentiableAt (z := π * I) (bm_dlg hc)
        (by simp [abs_of_pos pi_pos]; linarith [pi_lt_d2])).continuousAt.comp_of_eq (by fun_prop) rfl)))
    (tendsto_integral_filter_of_dominated_convergence _ (.of_forall fun t => (k.abs.2.mul (Measurable.comp
      (g := fun f => (dlg c c' (t * I) f).im) (by unfold dlg lg; fun_prop) k.3)).aestronglyMeasurable)
      (.of_forall fun t => ae_of_all _ fun a => norm_mul_le_of_le (norm_norm _).le (norm_sub_le_of_le ?_ ?_))
      (k.1.norm.mul_const (π + π)) (ae_of_all _ fun a => .const_mul _ ?_))
    (e.mono fun t ht => by simp only [h.law_dlg hc ht, h.law_pos.im k (bm_dlg hc ht)])
  --> t : ℝ;  a : (X.law 0).abs.α  ⊢ ‖(lg (rexp c * ↑((X.law 0).abs.x a)) (↑t * I)).im‖ ≤ π
  iterate 2 simp [lg, Complex.log_im, Complex.abs_arg_le_pi]
  --> a : (X.law 0).abs.α
  --> ⊢ Tendsto (fun n => (fun f => (dlg c c' (↑n * I) f).im) ((X.law 0).abs.x a)) (𝓝[<] π) (𝓝 ((fun x => …) ((X.law 0).abs.x a)))
  simp only [mul_sub]
  --> ⊢ Tendsto (fun n => (dlg c c' (↑n * I) ((X.law 0).abs.x a)).im) (𝓝[<] π) (𝓝 (π * stp (rexp c * ↑((X.law 0).abs.x a)) - π * stp (rexp c' * ↑((X.law 0).abs.x a))))
  exact (tendsto_lg (by positivity)).sub (tendsto_lg (by positivity))

theorem G_near {A : Mix} (hA : A.Ok) {v ε x : ℝ} (hv : X.exc π ≤ v)
    (hε : ∀ i : ℕ, i < 273 → |X.G (i / 4 - 28) - A.m (i / 4 - 28)| ≤ ε) (hx : x ∈ Set.Icc (-23.1) 35.1) :
    |X.G x - A.m x| ≤ 5 * ε + (lift v ^ 2 + 14) * 6e-14 := by
  have b : BM fun f : ℝ≥0 => (stp f : ℂ) := bm_stp.ofReal.comp
  have e (x : ℝ) : |X.G x - A.m x| = ‖(X.law (-x)).E (stp ·) - A.mC x‖ := by
    rw [← Complex.ofReal_neg, h.law_real b, h.law_pos.real, mC_real]
    --> ⊢ |X.G x - A.m x| = ‖↑((X.law 0).abs.E fun x_1 => stp ↑(ex (-x) * x_1)) - ↑(A.m x)‖
    simp [← Complex.ofReal_sub, G]
  refine (e x).trans_le ((Gain.small (R := 12.5) (η := 6e-14) (f := fun z => (X.law (-z)).E (stp ·) - A.mC z)
    (B := lift v ^ 2 + 14) (ε := ε) (by decide +kernel) (-28) (1 / 4) (by simp) (by linarith [hx.1])
    (fun z hz _ => ?_) fun i hi => ?_).trans (by norm_num))
  swap
  --> i : ℕ;  hi : -28 + ↑i * (1 / 4) ≤ x + 41 / 2 * (1 / 4)
  --> ⊢ ‖((X.law (-↑(-28 + ↑i * (1 / 4)))).E fun x => ↑(stp ↑x)) - A.mC ↑(-28 + ↑i * (1 / 4))‖ ≤ ε
  · grw [← e, ← hε i (by rify; linarith [hx.2])]; ring_nf; /-> ⊢ |X.G (-28 + ↑i * (1 / 4)) - A.m (-28 + ↑i * (1 / 4))| ≤ |X.G (-28 + ↑i * (1 / 4)) - A.m (-28 + ↑i * (1 / 4))| -/ rfl
  --> z : ℂ;  hz : |z.im| ≤ ↑12.5 * (1 / 4);  x✝ : |z.re - x| ≤ (↑12.5 + 41) * (1 / 4)
  --> ⊢ DifferentiableAt ℂ (fun z => ((X.law (-z)).E fun x => ↑(stp ↑x)) - A.mC z) z ∧ ‖((X.law (-z)).E fun x => ↑(stp ↑x)) - A.mC z‖ ≤ lift v ^ 2 + 14
  norm_num at hz
  --> hz : |z.im| ≤ 25 / 8
  obtain ⟨a1, a2⟩ := hA.hol (a := 3.126) (K := 13) .of_num z (by linarith)
  --> a1 : DifferentiableAt ℂ A.mC z;  a2 : ‖A.mC z‖ ≤ 13 * 1.01 * rexp (0 * z.re)
  refine ⟨((h.differentiableAt b (by simp; linarith)).comp z (by fun_prop)).sub a1,
    norm_sub_le_of_le ?_ (a2.trans (by norm_num))⟩
  --> ⊢ ‖(X.law (-z)).E fun x => ↑(stp ↑x)‖ ≤ lift v ^ 2
  have z1 : |(-z + z.re).im| ≤ π := by simp; /-> ⊢ |z.im| ≤ π -/ linarith [pi_gt_d2]
  have z2 : |(-z + z.re).im| < 3.282 := by simp; /-> ⊢ |z.im| < 3.282 -/ linarith
  have k := (h.slot_one z1 le_rfl (by simp)).trans (unit_mono hv)
  --> k : (X.slot (-z + ↑z.re)).abs.E 1 ≤ unit v
  rw [show -z = -z + z.re + (-z.re : ℝ) by simp, h.law_add b z2]
  --> ⊢ ‖(X.law (-z + ↑z.re)).E fun x => ↑(stp ↑(ex (-z.re) * x))‖ ≤ lift v ^ 2
  refine ((h.law z2).norm_le (.const (1 * 1)) fun p => ?_).trans ((lyap_one.two_le lyap_one (h.slot z2) k k).trans ?_) <;>
    simp [abs_of_nonneg (stp_mem _).1, (stp_mem _).2, sq]

end Ok
end Mix
end
end GT.Law

end

section -- Law.Soft


/-! The output of the model, and how it depends on the inputs. -/

namespace GT.Law
open MeasureTheory Finset Real DE
open scoped NNReal

noncomputable section

def soft (p : St) : St := (p.1 + ex (-100), p.2 + ex (-100) * (p.1 + ex (-100)))

def ll (p : St × St) : ℝ := log (ff (soft p.1, soft p.2))

@[fun_prop] theorem measurable_ll : Measurable ll := by unfold ll soft; /-> ⊢ Measurable fun p => log ↑(ff ((p.1.1 + ex (-100), p.1.2 + ex (-100) * (p.1.1 + ex (-100))), p.2.1 + ex (-100), p.2.2 + ex (-100) * (p.2.1 + ex (-100)))) -/ fun_prop

theorem exp_ll (p) : exp (ll p) = (p.1.1 + exp (-100)) /
    (p.1.2 + exp (-100) * (p.1.1 + exp (-100)) + (p.2.2 + exp (-100) * (p.2.1 + exp (-100)))) := by
  simp [ll, ff, soft]
  --> ⊢ rexp (log ((↑p.1.1 + rexp (-100)) / …)) = (↑p.1.1 + rexp (-100)) / (↑p.1.2 + rexp (-100) * (↑p.1.1 + rexp (-100)) + (↑p.2.2 + rexp (-100) * (↑p.2.1 + rexp (-100))))
  exact exp_log (by positivity)

def Near (ε a b : ℝ) : Prop := 0 < a ∧ a ≤ b ∧ b ≤ (ε + 1) * a

def Close (ε : ℝ) (p q : St) : Prop := Near ε p.1 q.1 ∧ Near ε p.2 q.2

variable {ε a b : ℝ} {p q p' q' : St} {n : ℕ}

theorem Near.log : Near ε a b → log a ≤ log b ∧ log b ≤ ε + log a := fun ⟨h, k, l⟩ =>
  ⟨log_le_log h k, by grw [log_le_iff_le_exp (h.trans_le k), l, add_one_le_exp, exp_add, exp_log h]⟩

theorem Close.log (h : Close ε p q) (k : Close ε p' q') : |log (ff (q, q')) - log (ff (p, p'))| ≤ ε := by
  have l : Near ε (p.2 + p'.2) (q.2 + q'.2) := by grind [Near, Close]
  push_cast [ff]
  --> ⊢ |Real.log (↑q.1 / (↑q.2 + ↑q'.2)) - Real.log (↑p.1 / (↑p.2 + ↑p'.2))| ≤ ε
  rw [log_div h.1.1.ne' l.1.ne', log_div (h.1.1.trans_le h.1.2.1).ne' (l.1.trans_le l.2.1).ne']
  --> ⊢ |Real.log ↑q.1 - Real.log (↑q.2 + ↑q'.2) - (Real.log ↑p.1 - Real.log (↑p.2 + ↑p'.2))| ≤ ε
  grind [l.log, h.1.log]

theorem close_step (p) {y : ℝ≥0} (h : y ≤ ε * exp (-100)) : Close ε (soft p) (soft (step y p)) := by
  have := nonneg_of_mul_nonneg_left (y.coe_nonneg.trans h) (exp_pos _)
  --> this : 0 ≤ ε
  simp only [Close, soft, step, NNReal.coe_add, NNReal.coe_mul, coe_ex]
  --> ⊢ Near ε (↑p.1 + rexp (-100)) (↑p.1 + ↑y + rexp (-100)) ∧ Near ε (↑p.2 + rexp (-100) * (↑p.1 + rexp (-100))) (↑p.2 + ↑y * ↑p.1 + rexp (-100) * (↑p.1 + ↑y + rexp (-100)))
  constructor <;> refine ⟨by positivity, by grw [← y.coe_nonneg]; simp, ?_⟩ <;>
    grw [h, ← sub_nonneg] <;> ring_nf <;> positivity

theorem Good.close (h : Good 66 p) : Close 1e-14 p (soft p) := by
  have e : exp (-100) * exp 66 ≤ 5e-15 := exp_add .. ▸ exp_le 34
  have a : exp (-100) * 2 ≤ 5e-15 * p.1 := by grw [h.1, ← e]; /-> ⊢ rexp (-100) * (rexp ↑66 * ↑p.1) ≤ rexp (-100) * rexp 66 * ↑p.1 -/ simp [mul_assoc]
  have b : exp (-100) * p.1 ≤ 5e-15 * p.2 := by grw [h.2, ← e]; /-> ⊢ rexp (-100) * (rexp ↑66 * ↑p.2) ≤ rexp (-100) * rexp 66 * ↑p.2 -/ simp [mul_assoc]
  simp only [Close, Near, soft, NNReal.coe_add, NNReal.coe_mul, coe_ex]
  --> ⊢ (0 < ↑p.1 ∧ ↑p.1 ≤ ↑p.1 + rexp (-100) ∧ ↑p.1 + rexp (-100) ≤ (1e-14 + 1) * ↑p.1) ∧ 0 < ↑p.2 ∧ ↑p.2 ≤ ↑p.2 + rexp (-100) * (↑p.1 + rexp (-100)) ∧ ↑p.2 + rexp (-100) * (↑p.1 + rexp (-100)) ≤ (1e-14 + 1) * ↑p.2
  and_intros <;> nlinarith [exp_pos (-100)]

theorem Good.ll_le (h : Good n p) (q) : ll (p, q) ≤ n := by
  rw [← exp_le_exp, exp_ll, div_le_iff₀ (by positivity)]
  --> ⊢ ↑(p, q).1.1 + rexp (-100) ≤ rexp ↑n * (↑(p, q).1.2 + rexp (-100) * (↑(p, q).1.1 + rexp (-100)) + (↑(p, q).2.2 + rexp (-100) * (↑(p, q).2.1 + rexp (-100))))
  refine (add_le_add h.2 (le_mul_of_one_le_left (exp_nonneg _) (one_le_two.trans h.1))).trans ?_
  --> ⊢ rexp ↑n * ↑p.2 + rexp ↑n * ↑p.1 * rexp (-100) ≤ …
  rw [← sub_nonneg]; dsimp only; ring_nf; /-> ⊢ 0 ≤ rexp ↑n * rexp (-100) * ↑q.1 + rexp ↑n * rexp (-100) ^ 2 * 2 + rexp ↑n * ↑q.2 -/ positivity

theorem ll_le (p) : ll p ≤ 100 := by
  rw [← exp_le_exp, exp_ll, exp_neg]
  --> ⊢ (↑p.1.1 + (rexp 100)⁻¹) / (↑p.1.2 + (rexp 100)⁻¹ * (↑p.1.1 + (rexp 100)⁻¹) + (↑p.2.2 + (rexp 100)⁻¹ * (↑p.2.1 + (rexp 100)⁻¹))) ≤ rexp 100
  field_simp
  --> ⊢ ↑p.1.1 * rexp 100 + 1 ≤ rexp 100 ^ 2 * ↑p.1.2 + (↑p.1.1 * rexp 100 + 1) + (rexp 100 ^ 2 * ↑p.2.2 + (rexp 100 * ↑p.2.1 + 1))
  rw [← sub_nonneg]; ring_nf; /-> ⊢ 0 ≤ 1 + rexp 100 * ↑p.2.1 + rexp 100 ^ 2 * ↑p.1.2 + rexp 100 ^ 2 * ↑p.2.2 -/ positivity

def clip (y : ℝ) : ℝ≥0 := min ‖y‖₊ (ex 120)

@[fun_prop] theorem measurable_clip : Measurable clip := by unfold clip; /-> ⊢ Measurable fun y => min ‖y‖₊ (ex 120) -/ fun_prop

theorem soft_le (y : Fin n → ℝ) {D : ℕ} (h : n ≤ D + 2) : (soft (state (clip <| y ·))).2 ≤ (10 ^ 60 * (D + 2) : ℝ) ^ 2 := by
  have : let p := state (clip <| y ·); p.1 ≤ n * exp 120 ∧ p.2 ≤ (p.1 ^ 2 : ℝ) := by
    clear h
    induction n with
    --> y : Fin 0 → ℝ  ⊢ let p := state fun x => clip (y x); ↑p.1 ≤ ↑0 * rexp 120 ∧ ↑p.2 ≤ ↑p.1 ^ 2
    | zero => simp [state]
    | succ n ih =>
      --> ih : ∀ (y : Fin n → ℝ), let p := state fun x => clip (y x); ↑p.1 ≤ ↑n * rexp 120 ∧ ↑p.2 ≤ ↑p.1 ^ 2
      --> y : Fin (n + 1) → ℝ
      --> ⊢ let p := state fun x => clip (y x); ↑p.1 ≤ ↑(n + 1) * rexp 120 ∧ ↑p.2 ≤ ↑p.1 ^ 2
      obtain ⟨a, b⟩ := ih (y ·.succ)
      --> a : ↑(state fun x => clip (y x.succ)).1 ≤ ↑n * rexp 120
      --> b : ↑(state fun x => clip (y x.succ)).2 ≤ ↑(state fun x => clip (y x.succ)).1 ^ 2
      push_cast [state, step]
      --> ⊢ ↑(state fun i => clip (y i.succ)).1 + ↑(clip (y 0)) ≤ (↑n + 1) * rexp 120 ∧ ↑(state fun i => clip (y i.succ)).2 + ↑(clip (y 0)) * ↑(state fun i => clip (y i.succ)).1 ≤ (↑(state fun i => clip (y i.succ)).1 + ↑(clip (y 0))) ^ 2
      exact ⟨by grw [a]; simp [add_mul, clip], by grw [b, ← sub_nonneg]; ring_nf; /-> ⊢ 0 ≤ ↑(state fun i => clip (y i.succ)).1 * ↑(clip (y 0)) + ↑(clip (y 0)) ^ 2 -/ positivity⟩
  push_cast [soft, coe_ex]
  --> ⊢ ↑(state fun x => clip (y x)).2 + rexp (-100) * (↑(state fun x => clip (y x)).1 + rexp (-100)) ≤ (10 ^ 60 * (↑D + 2)) ^ 2
  grw [this.2, this.1, h, exp_le' 120, exp_le' 0, exp_le' 0]
  --> ⊢ (↑(D + 2) * 3 ^ 120) ^ 2 + 3 ^ 0 * (↑(D + 2) * 3 ^ 120 + 3 ^ 0) ≤ (10 ^ 60 * (↑D + 2)) ^ 2
  push_cast; /-> ⊢ ((↑D + 2) * 3 ^ 120) ^ 2 + 3 ^ 0 * ((↑D + 2) * 3 ^ 120 + 3 ^ 0) ≤ (10 ^ 60 * (↑D + 2)) ^ 2 -/ nlinarith only [D.cast_nonneg (α := ℝ)]

open Polynomial in
theorem es_bare (y : Fin n → ℝ≥0) :
    es 0 (bare <| y ·) = 1 ∧ es 1 (bare <| y ·) = (state y).1 ∧ es 2 (bare <| y ·) = (state y).2 := by
  have e k : es k (bare <| y ·) = (∏ i, (C (y i : ℝ) * X + 1)).coeff k := by
    simp only [es, prod_add_one, powersetCard_eq_filter, sum_filter, finsetSum_coeff, prod_mul_distrib, ← map_prod,
      prod_const, coeff_C_mul_X_pow]
    --> ⊢ (∑ a ∈ univ.powerset, if #a = k then ∏ x, if x ∈ a then (bare ↑(y x)).1 * (bare ↑(y x)).2.2 else (bare ↑(y x)).2.1 else 0) = ∑ x ∈ univ.powerset, if k = #x then ∏ x ∈ x, ↑(y x) else 0
    simp [eq_comm, bare]
  simp only [e]
  --> ⊢ (∏ i, (C ↑(y i) * X + 1)).coeff 0 = 1 ∧ (∏ i, (C ↑(y i) * X + 1)).coeff 1 = ↑(state y).1 ∧ (∏ i, (C ↑(y i) * X + 1)).coeff 2 = ↑(state y).2
  clear e
  induction n with
  --> y : Fin 0 → ℝ≥0
  | zero => simp [state, coeff_one]
  | succ n ih =>
    --> ih : ∀ (y : Fin n → ℝ≥0), (∏ i, (C ↑(y i) * X + 1)).coeff 0 = 1 ∧ (∏ i, (C ↑(y i) * X + 1)).coeff 1 = ↑(state y).1 ∧ (∏ i, (C ↑(y i) * X + 1)).coeff 2 = ↑(state y).2
    --> y : Fin (n + 1) → ℝ≥0
    simp only [Fin.prod_univ_succ, add_mul, one_mul, mul_assoc, coeff_add, coeff_C_mul, coeff_X_mul, coeff_X_mul_zero, ih]
    --> ⊢ ↑(y 0) * 0 + 1 = 1 ∧ ↑(y 0) * 1 + ↑(state fun i => y i.succ).1 = ↑(state y).1 ∧ ↑(y 0) * ↑(state fun i => y i.succ).1 + ↑(state fun i => y i.succ).2 = ↑(state y).2
    simp [state, step, add_comm]

def ramp (x l : ℝ) : ℝ := max 0 (min 1 ((l - x) * 1e14))

theorem ramp_mem (x l) : ramp x l ∈ Set.Icc 0 1 := by simp [ramp]

theorem bm_ramp (x) : BM (ramp x) := .of_mem (ramp_mem x) (by unfold ramp; /-> ⊢ Measurable fun l => max 0 (min 1 ((l - x) * 1e14)) -/ fun_prop)

theorem ramp_lip (x) (h : |a - b| ≤ ε) : ‖(ramp x a - ramp x b : ℂ)‖ ≤ min 1 (ε * 1e14) := by
  rw [← Complex.ofReal_sub, Complex.norm_real, norm_eq_abs]
  --> ⊢ |ramp x a - ramp x b| ≤ min 1 (ε * 1e14)
  refine le_min (dist_le_of_mem_Icc_01 (ramp_mem x a) (ramp_mem x b)) ?_
  --> ⊢ |ramp x a - ramp x b| ≤ ε * 1e14
  grw [ramp, ramp, abs_max_sub_max_le_max, abs_min_sub_min_le_max, ← h, ← sub_mul]
  --> ⊢ max |0 - 0| (max |1 - 1| |(a - x - (b - x)) * 1e14|) ≤ |a - b| * 1e14
  norm_num

theorem stp_ramp (x : ℝ) (p : St × St) :
    stp (exp (-(x + 2e-14)) * ff p) ≤ ramp x (ll p) + (bad 66 p.1 + 1 * bad 66 p.2) ∧
    ramp (x - 1e-14) (ll p) ≤ stp (exp (-(x - 2e-14)) * ff p) + (bad 66 p.1 + 1 * bad 66 p.2) := by
  have a := (lyap_bad 66).g0 p.1
  --> a : 0 ≤ bad 66 p.1
  have b := (lyap_bad 66).g0 p.2
  --> b : 0 ≤ bad 66 p.2
  by_cases g : Good 66 p.1 ∧ Good 66 p.2
  --> g : Good 66 p.1 ∧ Good 66 p.2
  · have c : |ll p - log (ff p)| ≤ _ := g.1.close.log g.2.close
    --> c : |ll p - log ↑(ff p)| ≤ 1e-14
    rw [← exp_log (x := ff p) (div_pos g.1.close.1.1 (add_pos g.1.close.2.1 g.2.close.2.1))]
    --> ⊢ stp (rexp (-(x + 2e-14)) * rexp (log ↑(ff p))) ≤ … ∧ ramp (x - 1e-14) (ll p) ≤ stp (rexp (-(x - 2e-14)) * rexp (log ↑(ff p))) + (bad 66 p.1 + 1 * bad 66 p.2)
    norm_num [-sup_le_iff, ← exp_add, stp, ramp] at c ⊢
    --> c : |ll p - log ↑(ff p)| ≤ 1 / 100000000000000  ⊢ (long)
    constructor <;> split_ifs <;> grind (splits := 30)
  --> g : ¬(Good 66 p.1 ∧ Good 66 p.2)
  have c := (not_and_or.1 g).imp one_le_bad one_le_bad
  --> c : 1 ≤ bad 66 p.1 ∨ 1 ≤ bad 66 p.2
  grw [(stp_mem _).2, ← (ramp_mem ..).1, (ramp_mem ..).2, ← (stp_mem _).1]
  --> ⊢ 1 ≤ 0 + (bad 66 p.1 + 1 * bad 66 p.2) ∧ 1 ≤ 0 + (bad 66 p.1 + 1 * bad 66 p.2)
  grind

namespace Mix

variable (X : Mix) (D : ℕ)

instance finite_rate : IsFiniteMeasure (X.rate D) :=
  have := isFiniteMeasure_withDensity_ofReal (μ := volume.restrict (cut D)) X.continuous_m.integrableOn_Icc.2
  Measure.isFiniteMeasure_map ..

instance finite_μ : IsFiniteMeasure (X.μ D) := ⟨by simp [-ENNReal.add_lt_top, μ]; /-> ⊢ (↑D + 2)⁻¹ * ENNReal.ofReal (↑D + 2 - X.mass D) + (↑D + 2)⁻¹ * (X.rate D) Set.univ < ⊤ -/ finiteness⟩

theorem ae_μ : ∀ᵐ y ∂X.μ D, y = 0 ∨ y ∈ Set.Icc (exp (-1500 - 2 * log (D + 2))) (exp 120) := by
  refine Measure.ae_smul_measure (ae_add_measure_iff.2 ⟨Measure.ae_smul_measure (by simp) _, ?_⟩) _
  --> ⊢ ∀ᵐ (x : ℝ) ∂X.rate D, x = 0 ∨ x ∈ Set.Icc (rexp (-1500 - 2 * log (↑D + 2))) (rexp 120)
  rw [rate, ae_map_iff (by fun_prop) (by measurability), ae_withDensity_iff (by fun_prop)]
  --> ⊢ ∀ᵐ (x : ℝ) ∂volume.restrict (cut D), ENNReal.ofReal (X.m x) ≠ 0 → rexp x = 0 ∨ rexp x ∈ …
  exact (ae_restrict_mem measurableSet_Icc).mono fun _ h _ => .inr (h.imp exp_le_exp.2 exp_le_exp.2)

theorem integral_μ {F : ℝ → ℂ} (h : X.Pos) (m : Measurable F) (h0 : F 0 = 0) :
    ∫ y, F y ∂X.μ D = (D + 2 : ℂ)⁻¹ * ∫ u in cut D, X.m u * F (exp u) := by
  have e (μ : Measure ℝ) := setIntegral_eq_integral_of_forall_compl_eq_zero (μ := μ) (f := F) (s := {0}ᶜ) (by simpa)
  --> e : ∀ (μ : Measure ℝ), ∫ (x : ℝ) in {0}ᶜ, F x ∂μ = ∫ (x : ℝ), F x ∂μ
  rw [μ, integral_smul_measure, ← e]
  --> ⊢ (↑D + 2)⁻¹.toReal • ∫ (x : ℝ) in {0}ᶜ, F x ∂(ENNReal.ofReal (↑D + 2 - X.mass D) • Measure.dirac 0 + X.rate D) = …
  simp [restrict_dirac, e, ENNReal.toReal_add]
  --> ⊢ ∫ (x : ℝ), F x ∂X.rate D = ∫ (u : ℝ) in cut D, ↑(X.m u) * F (rexp u) ∨ ↑D + 2 = 0
  rw [rate, integral_map (by fun_prop) (by fun_prop), integral_withDensity_eq_integral_toReal_smul (by fun_prop) (by simp)]
  --> ⊢ ∫ (x : ℝ) in cut D, (ENNReal.ofReal (X.m x)).toReal • F (rexp x) = … ∨ ↑D + 2 = 0
  simp [h.nonneg]

variable [Big]

def real : CL ℂ ℝ≥0 := ⟨X.μ slots, 1, clip⟩

/-- The law of the logarithm of the output. -/
def P : Measure ℝ := ((Measure.pi fun _ : Fin (slots + 1) => X.μ slots).prod (.pi fun _ : Fin (slots + 2) => X.μ slots)).map
  fun a => ll (state (clip <| a.1 ·), state (clip <| a.2 ·))

theorem real_ok : X.real.Ok := ⟨integrable_const (μ := X.μ slots) 1, measurable_const, measurable_clip⟩

theorem integral_P {f : ℝ → ℝ} (h : BM f) : ∫ l, f l ∂X.P = X.real.two.abs.E (f <| ll ·) :=
  (integral_map (by fun_prop) h.1.aestronglyMeasurable).trans
    (integral_congr_ae (ae_of_all _ fun _ => by simp [CL.abs, CL.two, CL.prod, CL.run, CL.pi, CL.map, real]))

theorem ν_eq (β lam np nc) : (X.model β lam np nc slots).ν = X.P.map exp := by
  have b : Measurable bare := by unfold bare; /-> ⊢ Measurable fun y => (y, 1, 1) -/ fun_prop
  have a : MeasurePreserving (bare <| clip ·) (X.μ slots) ((X.μ slots).map bare) :=
    ⟨by fun_prop, Measure.map_congr ((X.ae_μ _).mono fun y h => congrArg bare (by simp [clip]; /-> y : ℝ;  h : y = 0 ∨ y ∈ Set.Icc (rexp (-1500 - 2 * log (↑slots + 2))) (rexp 120)  ⊢ min |y| (rexp 120) = y -/ grind [exp_pos]))⟩
  have e m k : Measurable (@es m k) :=
    measurable_sum _ fun A _ => measurable_prod _ fun i _ => by split_ifs <;> fun_prop
  have o δ m n : Measurable (@output m n δ) := by simp only [funext (output.eq_1 δ), Z0, Z1, strip]; fun_prop
  have c n := measurePreserving_pi _ _ fun _ : Fin n => a
  --> c : ∀ (n : ℕ), MeasurePreserving (fun a i => bare ↑(clip (a i))) (Measure.pi fun x => X.μ slots) (Measure.pi fun x => Measure.map bare (X.μ slots))
  refine (congrArg (fun μ => (μ.map (output (exp (-100)))).map Prod.fst) ((c (slots + 1)).prod (c (slots + 2))).2).symm.trans ?_
  --> ⊢ Measure.map Prod.fst (Measure.map (output (rexp (-100))) (Measure.map (Prod.map (fun a i => bare ↑(clip (a i))) fun a i => bare ↑(clip (a i))) ((Measure.pi fun x => X.μ slots).prod (Measure.pi fun x => X.μ slots)))) = Measure.map rexp X.P
  rw [P]
  --> ⊢ … = Measure.map rexp (Measure.map (fun a => ll (state fun x => clip (a.1 x), state fun x => clip (a.2 x))) ((Measure.pi fun x => X.μ slots).prod (Measure.pi fun x => X.μ slots)))
  rw [Measure.map_map measurable_fst (o _ _ _), Measure.map_map (measurable_fst.comp (o _ _ _)) (by fun_prop),
    Measure.map_map measurable_exp (by fun_prop)]
  --> ⊢ Measure.map ((Prod.fst ∘ output (rexp (-100))) ∘ Prod.map (fun a i => bare ↑(clip (a i))) fun a i => bare ↑(clip (a i))) … = Measure.map (rexp ∘ fun a => …) …
  refine Measure.map_congr (ae_of_all _ fun a => ?_)
  --> a : (Fin (slots + 1) → ℝ) × (Fin (slots + 2) → ℝ)
  --> ⊢ ((Prod.fst ∘ output (rexp (-100))) ∘ Prod.map (fun a i => bare ↑(clip (a i))) fun a i => bare ↑(clip (a i))) a = (rexp ∘ fun a => ll (state fun x => clip (a.1 x), state fun x => clip (a.2 x))) a
  simp [output, strip, show ∀ y, (bare y).1 = y from fun _ => rfl, Z0, Z1, es_bare, exp_ll]
  ring

theorem ae_P : ∀ᵐ l ∂X.P, l ∈ Set.Icc (-100 - 2 * (150 + log (slots + 2))) 100 := by
  refine (ae_map_iff (by fun_prop) measurableSet_Icc).2 (ae_of_all _ fun a => ⟨?_, ll_le _⟩)
  --> a : (Fin (slots + 1) → ℝ) × (Fin (slots + 2) → ℝ)
  --> ⊢ -100 - 2 * (150 + log (↑slots + 2)) ≤ ll (state fun x => clip (a.1 x), state fun x => clip (a.2 x))
  have := add_le_add (soft_le a.1 (D := slots) (by simp)) (soft_le a.2 le_rfl)
  --> this : ↑(soft (state fun x => clip (a.1 x))).2 + ↑(soft (state fun x => clip (a.2 x))).2 ≤ (10 ^ 60 * (↑slots + 2)) ^ 2 + (10 ^ 60 * (↑slots + 2)) ^ 2
  push_cast [soft, coe_ex] at this
  --> this : ↑(state fun x => clip (a.1 x)).2 + rexp (-100) * (↑(state fun x => clip (a.1 x)).1 + rexp (-100)) + (↑(state fun x => clip (a.2 x)).2 + rexp (-100) * (↑(state fun x => clip (a.2 x)).1 + rexp (-100))) ≤ …
  rw [← exp_le_exp, exp_ll, exp_sub]
  --> ⊢ rexp (-100) / rexp (2 * (150 + log (↑slots + 2))) ≤ (↑….1.1 + rexp (-100)) / (↑(state fun x => clip (a.1 x), state fun x => clip (a.2 x)).1.2 + rexp (-100) * (↑(state fun x => clip (a.1 x), state fun x => clip (a.2 x)).1.1 + rexp (-100)) + (↑(state fun x => clip (a.1 x), state fun x => clip (a.2 x)).2.2 + rexp (-100) * (↑(state fun x => clip (a.1 x), state fun x => clip (a.2 x)).2.1 + rexp (-100))))
  refine div_le_div₀ (by positivity) (by simp) (by positivity) (this.trans ?_)
  --> ⊢ (10 ^ 60 * (↑slots + 2)) ^ 2 + (10 ^ 60 * (↑slots + 2)) ^ 2 ≤ rexp (2 * (150 + log (↑slots + 2)))
  grw [two_mul, exp_add, exp_add, exp_log (by positivity), ← sq, ← le_exp (c := 2e60) 150]
  --> ⊢ (10 ^ 60 * (↑slots + 2)) ^ 2 + (10 ^ 60 * (↑slots + 2)) ^ 2 ≤ (2e60 * (↑slots + 2)) ^ 2
  linarith [sq_nonneg (slots + 2 : ℝ)]

namespace Ok

variable {X} (h : X.Ok)
include h

theorem mass_le : X.mass slots ≤ 1e-101 * (slots + 2) := by
  have a := log_le_self (x := (slots + 2) / exp 256) (by positivity)
  --> a : log ((↑slots + 2) / rexp 256) ≤ (↑slots + 2) / rexp 256
  have b := log_nonneg (le_trans (by norm_num) big)
  --> b : 0 ≤ log (↑slots + 2)
  grw [log_div (by positivity) (exp_ne_zero _), log_exp, ← le_exp (c := 1e110) 256] at a
  --> a : log (↑slots + 2) - 256 ≤ (↑slots + 2) / 1e110
  grw [Mix.mass, integral_mono X.continuous_m.integrableOn_Icc (integrable_const _) fun u => (h.pos.le_sum u).trans h.sum,
    setIntegral_const, volume_real_Icc_of_le (by linarith), smul_eq_mul]
  --> ⊢ (120 - (-1500 - 2 * log (↑slots + 2))) * 1.01 ≤ 1e-101 * (↑slots + 2)
  linarith [big]

theorem prob : IsProbabilityMeasure (X.μ slots) := by
  have : X.rate slots .univ = .ofReal (X.mass slots) := by
    rw [Mix.mass, ofReal_integral_eq_lintegral_ofReal X.continuous_m.integrableOn_Icc (ae_of_all _ h.pos.nonneg)]
    --> ⊢ (X.rate slots) Set.univ = ∫⁻ (x : ℝ) in Set.Icc (-1500 - 2 * log (↑slots + 2)) 120, ENNReal.ofReal (X.m x) ∂volume
    simp [rate, Measure.map_apply measurable_exp]
  constructor
  --> ⊢ (X.μ slots) Set.univ = 1
  simp [-smul_add, μ, this]
  --> ⊢ (↑slots + 2)⁻¹ * (ENNReal.ofReal (↑slots + 2 - X.mass slots) + ENNReal.ofReal (X.mass slots)) = 1
  rw [← ENNReal.ofReal_add (by linarith [h.mass_le, big]) (by exact integral_nonneg h.pos.nonneg)]
  --> ⊢ (↑slots + 2)⁻¹ * ENNReal.ofReal (↑slots + 2 - X.mass slots + X.mass slots) = 1
  simp [ENNReal.ofReal_add, ENNReal.inv_mul_cancel]

theorem prob_P : IsProbabilityMeasure X.P := have := h.prob; Measure.isProbabilityMeasure_map (by fun_prop)

theorem absent : 1 - 1e-101 ≤ (X.μ slots).real {0} := by
  simp [μ, Measure.real, rate, Measure.map_apply measurable_exp, Set.preimage, ENNReal.toReal_add, ENNReal.toReal_ofReal']
  --> ⊢ 1 ≤ (↑slots + 2)⁻¹ * max (↑slots + 2 - X.mass slots) 0 + 1e-101
  grw [← le_max_left]; field_simp; /-> ⊢ ↑slots + 2 ≤ ↑slots + 2 - X.mass slots + (↑slots + 2) * 1e-101 -/ linarith [h.mass_le]

theorem dom {β L : ℝ} (β0 : 0 < β) (β2 : β ≤ 2) (hm : ∀ u, X.P.real (.Ici u) / β ≤ X.m u) (hL : L ≤ 64) :
    ((volume.restrict (.Icc 0 L)).prod (X.P.map exp)).map (fun p => exp (-(β * p.1)) * p.2) ≤ (slots + 2) • X.μ slots := by
  have := h.prob_P
  --> this : IsProbabilityMeasure X.P
  rw [← Nat.cast_smul_eq_nsmul ENNReal, μ, smul_smul, Nat.cast_add, Nat.cast_two, ENNReal.mul_inv_cancel (by simp) (by simp),
    one_smul]
  --> ⊢ … ≤ ENNReal.ofReal (↑slots + 2 - X.mass slots) • Measure.dirac 0 + X.rate slots
  refine Measure.le_add_left (Measure.le_iff.2 fun s hs => ?_)
  --> s : Set ℝ;  hs : MeasurableSet s
  --> ⊢ (Measure.map (fun p => rexp (-(β * p.1)) * p.2) …) s ≤ (X.rate slots) s
  trans .ofReal |(-β)⁻¹| * (volume.restrict (exp ⁻¹' s ∩ cut slots)).prod X.P {p | p.1 ≤ p.2}
  --> ⊢ … ≤ ENNReal.ofReal |(-β)⁻¹| * ((volume.restrict (rexp ⁻¹' s ∩ cut slots)).prod X.P) {p | p.1 ≤ p.2}
  · rw [Measure.map_apply (by fun_prop) hs, Measure.prod_apply_symm (hs.preimage (by fun_prop)),
      Measure.prod_apply_symm measurableSet_le', ← lintegral_const_mul' _ _ ENNReal.ofReal_ne_top]
    --> ⊢ ∫⁻ (y : ℝ), (volume.restrict (Set.Icc 0 L)) ((fun x => (x, y)) ⁻¹' (fun p => rexp (-(β * p.1)) * p.2) ⁻¹' s) ∂Measure.map rexp X.P ≤ ∫⁻ (a : ℝ), ENNReal.ofReal |(-β)⁻¹| * … ((fun x => (x, a)) ⁻¹' {p | p.1 ≤ p.2}) ∂X.P
    refine (lintegral_map_le ..).trans (lintegral_mono_ae (X.ae_P.mono fun l ⟨a, b⟩ => ?_))
    --> l : ℝ;  x✝ : l ∈ Set.Icc (-100 - 2 * (150 + log (↑slots + 2))) 100
    --> a : -100 - 2 * (150 + log (↑slots + 2)) ≤ l;  b : l ≤ 100
    --> ⊢ (volume.restrict (Set.Icc 0 L)) ((fun x => (x, rexp l)) ⁻¹' …) ≤ ENNReal.ofReal |(-β)⁻¹| * … ((fun x => (x, l)) ⁻¹' {p | p.1 ≤ p.2})
    grw [Measure.restrict_apply' measurableSet_Icc, ← Measure.le_restrict_apply, ← measure_preimage_add _ l (_ ∩ (_ ∩ _)),
      ← volume_preimage_mul_left (by linarith)]
    --> ⊢ volume ((fun x => (x, rexp l)) ⁻¹' … ∩ Set.Icc 0 L) ≤ volume ((fun x => -β * x) ⁻¹' (fun h => l + h) ⁻¹' ((fun x => (x, l)) ⁻¹' {p | p.1 ≤ p.2} ∩ (rexp ⁻¹' s ∩ cut slots)))
    refine measure_mono fun ξ ⟨c, d, e⟩ => ⟨by simp; positivity, by simpa [exp_add, mul_comm] using c, ?_, ?_⟩ <;>
      dsimp only <;> nlinarith
  --> ⊢ ENNReal.ofReal |(-β)⁻¹| * ((volume.restrict (rexp ⁻¹' s ∩ cut slots)).prod X.P) {p | p.1 ≤ p.2} ≤ (X.rate slots) s
  rw [rate, Measure.map_apply measurable_exp hs, withDensity_apply', Measure.restrict_restrict' measurableSet_Icc,
    Measure.prod_apply measurableSet_le', ← lintegral_const_mul' _ _ ENNReal.ofReal_ne_top]
  --> ⊢ ∫⁻ (a : ℝ) in rexp ⁻¹' s ∩ cut slots, ENNReal.ofReal |(-β)⁻¹| * X.P (Prod.mk a ⁻¹' {p | p.1 ≤ p.2}) ≤ ∫⁻ (a : ℝ) in rexp ⁻¹' s ∩ Set.Icc (-1500 - 2 * log (↑slots + 2)) 120, ENNReal.ofReal (X.m a)
  refine lintegral_mono fun u => ?_
  --> u : ℝ  ⊢ ENNReal.ofReal |(-β)⁻¹| * X.P (Prod.mk u ⁻¹' {p | p.1 ≤ p.2}) ≤ ENNReal.ofReal (X.m u)
  grw [← hm, div_eq_inv_mul, ENNReal.ofReal_mul (by positivity)]
  --> ⊢ … ≤ ENNReal.ofReal β⁻¹ * ENNReal.ofReal (X.P.real (Set.Ici u))
  simp [abs_of_pos β0, Set.Ici]

end Ok
end Mix
end
end GT.Law

end

section -- Law.Cut


/-! The model is close to its analytic version. -/

namespace GT.Law.Mix
open MeasureTheory Finset Real
open scoped NNReal ComplexOrder

noncomputable section

variable [Big] (X : Mix)

def tail (k : ℕ) : ℝ := 31 * lift (0.001 - X.cont k)

def ρ : ℝ → ℝ := (cut slots).indicator X.m

structure Tame (L : CL ℂ ℝ≥0) : Prop where
  ok : L.Ok
  one : L.abs.E 1 ≤ unit 0.001
  chi : ∀ k ≤ 300, L.abs.E (chi k) ≤ unit (0.001 - X.cont k)

variable {X} {L : CL ℂ ℝ≥0} {k : ℕ} {u : ℝ} {f g : St × St → ℝ}

omit [Big] in
theorem lift_le : lift 0.001 ≤ 1.01 := by
  grw [lift, exp_bound_div_one_sub_of_interval] <;> norm_num

theorem Tame.le (h : X.Tame L) (hk : k ≤ 300) (hf : BM f) (hg : BM g) {a : ℝ} (a0 : 0 ≤ a)
    (b : ∀ p, f p ≤ g p + (bad k p.1 + a * bad k p.2)) : L.two.abs.E f ≤ L.two.abs.E g + (1 + a) * X.tail k := by
  have b1 : BM fun p : St × St => bad k p.1 := (lyap_bad k).bg.comp
  have b2 : BM fun p : St × St => bad k p.2 := (lyap_bad k).bg.comp
  have c1 := (lyap_bad k).two_le lyap_one h.ok (h.chi k hk) h.one
  --> c1 : (L.two.abs.E fun p => bad k p.1 * 1 p.2) ≤ lift (1e-3 - X.cont k) * bad k 0 * (lift 1e-3 * 1 0)
  have c2 := lyap_one.two_le (lyap_bad k) h.ok h.one (h.chi k hk)
  --> c2 : (L.two.abs.E fun p => 1 p.1 * bad k p.2) ≤ lift 1e-3 * 1 0 * (lift (1e-3 - X.cont k) * bad k 0)
  simp [show bad k 0 = 30 by norm_num [bad]] at c1 c2
  --> c1 : (L.two.abs.E fun p => bad k p.1) ≤ lift (1e-3 - X.cont k) * 30 * lift 1e-3
  --> c2 : (L.two.abs.E fun p => bad k p.2) ≤ lift 1e-3 * (lift (1e-3 - X.cont k) * 30)
  have : 0 < lift (0.001 - X.cont k) := exp_pos _
  grw [h.ok.two.mono hf (by fun_prop) b, h.ok.two.abs.add hg (by fun_prop), h.ok.two.abs.add b1 (by fun_prop),
    CL.const_mul, c1, c2, lift_le, tail]
  --> ⊢ L.two.abs.E g + (lift (1e-3 - X.cont k) * 30 * 1.01 + a * (1.01 * (lift (1e-3 - X.cont k) * 30))) ≤ L.two.abs.E g + (1 + a) * (31 * lift (1e-3 - X.cont k))
  nlinarith

theorem Tame.small (h : X.Tame L) (hk : k ≤ 300) (hf : BM f) (b : ∀ p, f p ≤ 1) (c : ∀ p, Good k p.1 → f p = 0) :
    L.two.abs.E f ≤ X.tail k := by
  simpa [CL.const] using h.le hk hf (.const 0) le_rfl fun p => by
    --> p : St × St  ⊢ f p ≤ 0 + (bad k p.1 + 0 * bad k p.2)
    rcases (em _).imp (c p) one_le_bad with e | e <;> linarith [(lyap_bad k).g0 p.1, b p]

theorem ρ_eq (a : -1500 ≤ u) (b : u ≤ 120) : X.ρ u = X.m u :=
  if_pos ⟨by linarith [log_nonneg (le_trans (by norm_num) big)], b⟩

namespace Ok

variable (h : X.Ok)
include h

theorem ρ_nonneg : ∀ u, 0 ≤ X.ρ u := Set.indicator_nonneg fun u _ => h.pos.nonneg u

theorem real_E {F} (hF : BM F) : X.real.E F = F 0 + (∫ u, X.ρ u * (F (ex u) - F 0)) / (slots + 2) := by
  have := h.prob
  --> this : IsProbabilityMeasure (X.μ slots)
  have b := hF.comp measurable_clip
  --> b : BM fun y => F (clip y)
  have e := X.integral_μ slots h.pos (b.sub (.const (F 0))).1 (by simp [clip])
  --> e : ∫ (y : ℝ), F (clip y) - F 0 ∂X.μ slots = (↑slots + 2)⁻¹ * ∫ (u : ℝ) in cut slots, ↑(X.m u) * (F (clip (rexp u)) - F 0)
  rw [integral_sub (b.integrable _) (integrable_const _), sub_eq_iff_eq_add', ← integral_indicator measurableSet_Icc,
    inv_mul_eq_div] at e
  --> e : ∫ (a : ℝ), F (clip a) ∂X.μ slots = ∫ (a : ℝ), F 0 ∂X.μ slots + (∫ (x : ℝ), (Set.Icc (-1500 - 2 * log (↑slots + 2)) 120).indicator (fun u => …) x) / (↑slots + 2)
  refine (integral_congr_ae (ae_of_all _ fun _ => one_mul _)).trans (e.trans ?_)
  --> ⊢ ∫ (a : ℝ), F 0 ∂X.μ slots + (∫ (x : ℝ), (Set.Icc (-1500 - 2 * log (↑slots + 2)) 120).indicator (fun u => ↑(X.m u) * (F (clip (rexp u)) - F 0)) x) / (↑slots + 2) = …
  congr! 4 with u
  --> ⊢ ∫ (a : ℝ), F 0 ∂X.μ slots = F 0
  · simp
  --> u : ℝ  ⊢ … … u = ↑(X.ρ u) * (F (ex u) - F 0)
  unfold ρ Set.indicator
  --> ⊢ (if u ∈ Set.Icc (-1500 - 2 * log (↑slots + 2)) 120 then … u else 0) = ↑(if u ∈ cut slots then X.m u else 0) * (F (ex u) - F 0)
  split_ifs with k
  --> k : u ∈ Set.Icc (-1500 - 2 * log (↑slots + 2)) 120
  --> ⊢ (fun u => ↑(X.m u) * (F (clip (rexp u)) - F 0)) u = ↑(X.m u) * (F (ex u) - F 0)
  · simp [show clip (exp u) = ex u by ext; /-> ⊢ ↑(clip (rexp u)) = ↑(ex u) -/ simp [clip, k.2]]
  --> k : u ∉ Set.Icc (-1500 - 2 * log (↑slots + 2)) 120  ⊢ 0 = ↑0 * (F (ex u) - F 0)
  · simp

omit h in
theorem integrable_ρ : Integrable X.ρ := X.continuous_m.integrableOn_Icc.integrable_indicator measurableSet_Icc

theorem tame_real : X.Tame X.real := by
  have a {g χ x} (k : Lyap g χ) (hx : ∫ u, X.ρ u * χ (ex u) ≤ (∫ u, X.ρ u) + x) : X.real.abs.E χ ≤ unit x := by
    have e := h.real_E k.bχ.ofReal
    --> e : (X.real.E fun x => ↑(χ x)) = ↑(χ 0) + (∫ (u : ℝ), ↑(X.ρ u) * (↑(χ (ex u)) - ↑(χ 0))) / (↑slots + 2)
    rw [CL.Pos.real fun _ => zero_le_one] at e
    --> e : ↑(X.real.abs.E χ) = ↑(χ 0) + (∫ (u : ℝ), ↑(X.ρ u) * (↑(χ (ex u)) - ↑(χ 0))) / (↑slots + 2)
    norm_cast at e
    --> e : X.real.abs.E χ = χ 0 + (∫ (x : ℝ), X.ρ x * (χ (ex x) - χ 0)) / ↑(slots + 2)
    simp [k.one, mul_sub] at e
    --> e : X.real.abs.E χ = 1 + (∫ (x : ℝ), X.ρ x * χ (ex x) - X.ρ x) / (↑slots + 2)
    grw [e, integral_sub (CL.Ok.integrable (L := ⟨volume, X.ρ, ex⟩) ⟨integrable_ρ,
      X.continuous_m.measurable.indicator measurableSet_Icc, measurable_ex⟩ k.bχ) integrable_ρ, hx, unit]
    --> ⊢ 1 + ((∫ (u : ℝ), X.ρ u) + x - ∫ (a : { α := ℝ, m := measureSpace.toMeasurableSpace, μ := volume, s := Fast.i34, ρ := X.ρ, x := ex }.α), X.ρ a ∂{ α := ℝ, m := measureSpace.toMeasurableSpace, μ := volume, s := Fast.i34, ρ := X.ρ, x := ex }.μ) / (↑slots + 2) ≤ 1 + (max x (-1000) + 1e-9) / (↑slots + 2)
    gcongr; /-> ⊢ (∫ (u : ℝ), X.ρ u) + x - … ≤ max x (-1000) + 1e-9 -/ linarith [le_max_left x (-1000)]
  refine ⟨X.real_ok, a lyap_one (by norm_num), fun k hk => a (lyap_bad k)
    ((h.pos.chernoff integrable_ρ h.ρ_nonneg (fun u ⟨_, _⟩ => ?_) hk).trans (by linarith))⟩
  --> k : ℕ;  hk : k ≤ 300;  u : ℝ;  x✝ : u ∈ Set.Icc (-300) 21;  left✝ : -300 ≤ u;  right✝ : u ≤ 21
  --> ⊢ 0.9999 * X.m u ≤ X.ρ u
  rw [ρ_eq] <;> linarith [h.pos.nonneg u]

theorem tame_slot : X.Tame (X.slot 0) := by
  have e : X.exc 0 = 0.001 := by norm_num [exc]
  exact ⟨h.slot, e ▸ h.slot_one (by simp) pi_nonneg rfl, fun _ => e ▸ h.slot_chi (by simp) pi_nonneg rfl⟩

theorem ρ_near (u : ℝ) : ‖X.ρ u - X.cm u‖ * min 1 (exp (u + 100) * 1e14) ≤ 2e-17 * exp (-0.0005 * |u|) := by
  have a := h.pos.nonneg u
  --> a : 0 ≤ X.m u
  have b := (h.pos.le_sum u).trans h.sum
  --> b : X.m u ≤ 1.01
  rcases le_total u (-1500) with l | l
  --> l : u ≤ -1500
  · grw [norm_sub_le, (h.hol_cm 0).le (by norm_num), Complex.norm_of_nonneg (h.ρ_nonneg u), ρ,
      Set.indicator_apply_le' (fun _ => b) (by norm_num), min_le_right,
      show u + 100 ≤ -100 + -0.0005 * |u| by linarith [abs_of_nonpos (a := u) (by linarith)], exp_add,
      exp_le (x := -100) (c := 1e-40) 100, zero_mul, exp_zero]
    --> ⊢ (1.01 + 2340 * 1) * (1e-40 * rexp (-5e-4 * |u|) * 1e14) ≤ 2e-17 * rexp (-5e-4 * |u|)
    linarith [exp_pos (-0.0005 * |u|)]
  --> l : -1500 ≤ u
  grw [min_le_left]
  --> ⊢ ‖↑(X.ρ u) - X.cm ↑u‖ * 1 ≤ 2e-17 * rexp (-5e-4 * |u|)
  rcases le_or_gt u 120 with r | r
  --> r : u ≤ 120
  · have : |u| ≤ 1500 := by grind
    grw [ρ_eq l r, cm_real, ← Complex.ofReal_sub, Complex.norm_real, norm_sub_rev, ← sub_one_mul, norm_mul,
      norm_of_nonneg a, b, norm_eq_abs, abs_exp_sub_one_le (by norm_num; linarith), ← add_one_le_exp]
    --> ⊢ 2 * |1e-24 * u| * 1.01 * 1 ≤ 2e-17 * (-5e-4 * |u| + 1)
    norm_num; /-> ⊢ 2 * (1 / 1000000000000000000000000 * |u|) * (101 / 100) ≤ 1 / 50000000000000000 * (-(1 / 2000 * |u|) + 1) -/ linarith
  --> r : 120 < u
  grw [show X.ρ u = 0 from if_neg (r.not_ge ·.2), Complex.ofReal_zero, zero_sub, norm_neg, (h.hol_cm (-0.4)).le (by norm_num),
    show -0.4 * u ≤ -47 + -0.0005 * |u| by linarith [abs_of_pos (a := u) (by linarith)], exp_add,
    exp_le (x := -47) (c := 4e-21) 47]
  --> ⊢ 2340 * (4e-21 * rexp (-5e-4 * |u|)) * 1 ≤ 2e-17 * rexp (-5e-4 * |u|)
  linarith [exp_pos (-0.0005 * |u|)]

theorem real_swap (x) : |X.real.two.abs.E (ramp x <| ll ·) - (X.slot 0).two.abs.E (ramp x <| ll ·)| ≤ 2 * 1.01 * 9e-14 := by
  have : X.real.two.Pos := fun _ => by simp [CL.two, CL.prod, CL.run, CL.pi, CL.map, real]
  rw [← norm_eq_abs, ← Complex.norm_real, Complex.ofReal_sub, ← h.slot_pos.real, ← this.real]
  --> ⊢ ‖(X.real.two.E fun x_1 => ↑(ramp x (ll x_1))) - (X.slot 0).two.E fun x_1 => ↑(ramp x (ll x_1))‖ ≤ 2 * 1.01 * 9e-14
  refine two_sub X.real_ok h.tame_slot.ok (.ofReal (bm_ramp x).comp) ((lyap_one.pow_le h.tame_real.one).trans lift_le)
    ((lyap_one.pow_le h.tame_slot.one).trans lift_le) fun q G hG b n hn =>
      (lindeberg' (s := {()}) (c := fun _ => 2e-17 * (2 / 0.0005)) (fun _ => lyap_one) X.real_ok h.tame_slot.ok
        (fun _ _ => ⟨by norm_num, h.tame_real.one, h.tame_slot.one⟩) b (fun p => ?_) n hn).trans (by
          --> q : St;  G : St → ℂ;  hG : G ∈ [fun p => ↑(ramp x (ll (p, q))), fun p => ↑(ramp x (ll (q, p)))]
          --> b : BM G;  n : ℕ;  hn : n ∈ Icc (slots + 1) (slots + 2)
          --> ⊢ ∑ i ∈ {()}, 2e-17 * (2 / 5e-4) * (1 0 * lift 1e-3) ≤ 9e-14
          grw [lift_le] <;> norm_num)
  --> q : St;  G : St → ℂ;  hG : G ∈ [fun p => ↑(ramp x (ll (p, q))), fun p => ↑(ramp x (ll (q, p)))]
  --> b : BM G;  n : ℕ;  hn : n ∈ Icc (slots + 1) (slots + 2);  p : St
  --> ⊢ ‖X.real.op G p - (X.slot 0).op G p‖ ≤ (∑ i ∈ {()}, 2e-17 * (2 / 5e-4) * 1 p) / (↑slots + 2)
  have c := b.comp (f := (step · p))
  --> c : BM fun y => G (step y p)
  have d := c.sub (.const (G (step 0 p)))
  --> d : BM fun x => G (step x p) - G (step 0 p)
  rw [CL.op, CL.op, h.real_E c, h.slot_E (by norm_num) c, add_sub_add_left_eq_sub, ← sub_div, norm_div, norm_add_two,
    sum_singleton, Pi.one_apply, mul_one, ← integral_sub _ (by
      --> ⊢ Integrable (fun u => X.cm (↑u + 0) * (G (step (ex u) p) - G (step 0 p))) volume
      have := (h.dens (z := 0) (by norm_num)).integrable d
      --> this : Integrable (fun a => (Law.dens fun u => X.cm (↑u + 0)).ρ a * (G (step ((Law.dens fun u => X.cm (↑u + 0)).x a) p) - G (step 0 p))) (Law.dens fun u => X.cm (↑u + 0)).μ
      simp only [Law.dens] at this; /-> this : Integrable (fun a => X.cm (↑a + 0) * (G (step (ex a) p) - G (step 0 p))) volume -/ exact this)]
  swap
  --> ⊢ Integrable (fun u => ↑(X.ρ u) * (G (step (ex u) p) - G (step 0 p))) volume
  · exact d.2.elim fun _ e => integrable_ρ.ofReal.mul_bdd (d.1.comp measurable_ex).aestronglyMeasurable (ae_of_all _ fun _ => e _)
  --> ⊢ ‖∫ (a : ℝ), ↑(X.ρ a) * (G (step (ex a) p) - G (step 0 p)) - X.cm (↑a + 0) * (G (step (ex a) p) - G (step 0 p))‖ / (↑slots + 2) ≤ 2e-17 * (2 / 5e-4) / (↑slots + 2)
  gcongr
  --> ⊢ … ≤ 2e-17 * (2 / 5e-4)
  refine norm_integral_le_of_decay (by norm_num) fun u => le_trans ?_ (h.ρ_near u)
  --> u : ℝ
  --> ⊢ ‖↑(X.ρ u) * (G (step (ex u) p) - G (step 0 p)) - X.cm (↑u + 0) * (G (step (ex u) p) - G (step 0 p))‖ ≤ ‖↑(X.ρ u) - X.cm ↑u‖ * min 1 (rexp (u + 100) * 1e14)
  rw [← sub_mul, add_zero]
  --> ⊢ ‖(↑(X.ρ u) - X.cm ↑u) * (G (step (ex u) p) - G (step 0 p))‖ ≤ …
  refine norm_mul_le_of_le le_rfl ?_
  --> ⊢ ‖G (step (ex u) p) - G (step 0 p)‖ ≤ min 1 (rexp (u + 100) * 1e14)
  have a1 := @close_step (exp (u + 100)) p (ex u) (by simp [← exp_add])
  --> a1 : Close (rexp (u + 100)) (soft p) (soft (step (ex u) p))
  have a2 := @close_step (exp (u + 100)) q 0 (by simp [← exp_add, exp_nonneg])
  --> a2 : Close (rexp (u + 100)) (soft q) (soft (step 0 q))
  simp [step.eq_1 0] at hG a2 ⊢
  --> hG : (G = fun p => ↑(ramp x (ll (p, q)))) ∨ G = fun p => ↑(ramp x (ll (q, p)))
  --> a2 : Close (rexp (u + 100)) (soft q) (soft q)
  --> ⊢ ‖G (step (ex u) p) - G p‖ ≤ 1 ∧ ‖G (step (ex u) p) - G p‖ ≤ rexp (u + 100) * 1e14
  rcases hG with rfl | rfl
  --> b : BM fun p => ↑(ramp x (ll (p, q)));  c : BM fun y => (fun p => ↑(ramp x (ll (p, q)))) (step y p)
  --> d : BM fun x_1 => (fun p => ↑(ramp x (ll (p, q)))) (step x_1 p) - (fun p => ↑(ramp x (ll (p, q)))) (step 0 p)
  --> ⊢ ‖(fun p => ↑(ramp x (ll (p, q)))) (step (ex u) p) - (fun p => ↑(ramp x (ll (p, q)))) p‖ ≤ 1 ∧ ‖(fun p => ↑(ramp x (ll (p, q)))) (step (ex u) p) - (fun p => ↑(ramp x (ll (p, q)))) p‖ ≤ rexp (u + 100) * 1e14
  exacts [le_min_iff.1 (ramp_lip x (a1.log a2)), le_min_iff.1 (ramp_lip x (a2.log a1))]

theorem P_le (x) : X.P.real (.Ici x) ≤ X.G (x - 2e-14) + 2 * X.tail 66 + 2e-13 := by
  have := h.prob_P
  --> this : IsProbabilityMeasure X.P
  have a : _ ≤ X.G (x - 2e-14) + _ := h.tame_slot.le (by simp) (bm_ramp _).comp bm_stp.comp zero_le_one (stp_ramp x · |>.2)
  --> a : ((X.slot 0).two.abs.E fun y => ramp (x - 1e-14) (ll y)) ≤ X.G (x - 2e-14) + (1 + 1) * X.tail 66
  grw [← integral_indicator_one measurableSet_Ici, integral_mono (.indicator (by exact integrable_const 1) measurableSet_Ici)
    ((bm_ramp (x - 1e-14)).integrable _), X.integral_P (bm_ramp _)]
  --> ⊢ (X.real.two.abs.E fun x_1 => ramp (x - 1e-14) (ll x_1)) ≤ X.G (x - 2e-14) + 2 * X.tail 66 + 2e-13
  · linarith [abs_le.1 (h.real_swap (x - 1e-14))]
  --> ⊢ (Set.Ici x).indicator 1 ≤ ramp (x - 1e-14)
  exact Set.indicator_le' (fun l (_ : x ≤ l) => le_sup_of_le_right (le_min le_rfl (by dsimp; linarith))) fun _ _ => le_sup_left

theorem le_P (x) : X.G (x + 2e-14) ≤ X.P.real (.Ioi x) + 2 * X.tail 66 + 2e-13 := by
  have := h.prob_P
  --> this : IsProbabilityMeasure X.P
  have a : X.G (x + 2e-14) ≤ _ := h.tame_slot.le (by simp) bm_stp.comp (bm_ramp _).comp zero_le_one (stp_ramp x · |>.1)
  --> a : X.G (x + 2e-14) ≤ ((X.slot 0).two.abs.E fun y => ramp x (ll y)) + (1 + 1) * X.tail 66
  grw [← integral_indicator_one measurableSet_Ioi, ← integral_mono ((bm_ramp x).integrable _)
    (.indicator (by exact integrable_const 1) measurableSet_Ioi), X.integral_P (bm_ramp _)]
  --> ⊢ X.G (x + 2e-14) ≤ (X.real.two.abs.E fun x_1 => ramp x (ll x_1)) + 2 * X.tail 66 + 2e-13
  · linarith [abs_le.1 (h.real_swap x)]
  --> ⊢ ramp x ≤ (Set.Ioi x).indicator 1
  exact Set.le_indicator (fun _ _ => (ramp_mem ..).2) fun l (_ : ¬x < l) => max_le le_rfl (inf_le_of_right_le (by linarith))

theorem P_tail (hk : k ≤ 300) : X.P.real (.Ioi k) ≤ X.tail k := by
  have a l : (Set.Ioi (k : ℝ)).indicator 1 l ∈ Set.Icc (0 : ℝ) 1 := by unfold Set.indicator; /-> ⊢ (if l ∈ Set.Ioi ↑k then 1 l else 0) ∈ Set.Icc 0 1 -/ split_ifs <;> simp
  have b := BM.of_mem a (.indicator measurable_const measurableSet_Ioi)
  --> b : BM ((Set.Ioi ↑k).indicator 1)
  rw [← integral_indicator_one measurableSet_Ioi, X.integral_P b]
  --> ⊢ (X.real.two.abs.E fun x => (Set.Ioi ↑k).indicator 1 (ll x)) ≤ X.tail k
  exact h.tame_real.small hk b.comp (fun _ => (a _).2) fun p g => if_neg (g.ll_le _).not_gt

theorem G_tail : |X.G 64| ≤ X.tail 63 := by
  refine (abs_of_nonneg (CL.nonneg _ fun _ => (stp_mem _).1)).trans_le
    (h.tame_slot.small (f := fun p => stp (_ * ff p)) (by simp) bm_stp.comp (fun _ => (stp_mem _).2) fun p g => if_pos ?_)
  --> p : St × St;  g : Good 63 p.1  ⊢ rexp (-64) * ↑(ff p) < 1
  grw [show (ff p : ℝ) ≤ exp (63 : ℕ) from div_le_of_le_mul₀ (NNReal.coe_nonneg _) (exp_nonneg _)
    (g.2.trans (by gcongr; simp)), ← exp_add]
  --> ⊢ rexp (-64 + ↑63) < 1
  norm_num

end Ok
end
end GT.Law.Mix

end

section -- Gen2.Lat.Slot


/-! What the tables of the program are, in the ring `Six`. -/

namespace GT.Lat
open Finset Real Numerics

noncomputable section
attribute [-simp] CharP.cast_eq_zero BooleanRing.mul_add_mul Nat.sub_eq_zero_of_le

def cx (n : ℕ) (f : ℕ → ℝ) : ℂ := ⟨f (n + Qnc), if n < Qnc then f n else 0⟩

variable {n : ℕ} {f f' : ℕ → ℝ}

theorem cx_mul : cx n (fun e => if 2 * Qnc ≤ e then f e * f' e else Qcm e (f e) (f (Qmate e)) (f' e) (f' (Qmate e))) = cx n f * cx n f' := by
  rcases lt_or_ge n Qnc with h | h
  --> h : n < Qnc
  · simp [cx, Qcm, Qmate, Complex.ext_iff, two_mul, h, h.not_ge, (h.trans_le le_self_add).not_ge]
  --> h : Qnc ≤ n
  · simp [cx, Complex.ext_iff, two_mul, h, h.not_gt]

theorem cx_lin : cx n (fun e => f e + f' e) = cx n f + cx n f' ∧ cx n (fun e => f e - f' e) = cx n f - cx n f' := by
  unfold cx; split <;> simp [Complex.ext_iff]

theorem cx_smul (c : ℝ) : cx n (c * f ·) = c * cx n f ∧ cx n (f · / c) = cx n f / c := by simp [cx, Complex.ext_iff, ite_div]

theorem cx_zero : cx n (fun _ => 0) = 0 := by simp [cx]; /-> ⊢ { re := 0, im := 0 } = 0 -/ rfl

theorem cx_ite (p) [Decidable p] : cx n (fun e => if p then f e else f' e) = if p then cx n f else cx n f' := by split <;> rfl

theorem cx_sum (s) (f : ℕ → ℕ → ℝ) : cx n (fun e => ∑ i ∈ s, f i e) = ∑ i ∈ s, cx n (f i) := by simp [cx, Complex.ext_iff]

theorem cx_congr (h : ∀ e, Qof e = n → f e = f' e) : cx n f = cx n f' := by simp +contextual [cx, h, Qof]

theorem cx_im (f : ℕ → ℕ → ℝ) (h : ¬n < Qnc → f n 1 = 0) : cx n (fun e => f (Qof e) (Qim e)) = cc (f n) := by
  by_cases k : n < Qnc <;> simp [cx, cc, Qof, Qim, *]

theorem cx_hot : cx n (fun e => if Qhot (Qof e) = 0 then 0 else f e) = if Qhot n = 0 then 0 else cx n f := by
  rw [cx_congr fun _ e => by rw [e], cx_ite, cx_zero]

macro "slots" "[" l:Lean.Parser.Tactic.simpLemma,* "]" : tactic =>
  `(tactic| simp only [↓cx_mul, cx_lin, cx_smul, cx_zero, cx_ite, cx_sum, $l,*])

def rest (z : ℂ) (j : ℕ) : ℂ := (z.exp - ∑ i ∈ range j, z ^ i / i.factorial) * j.factorial / z ^ j

theorem rest_eq {z} (h : z ≠ 0) (j) : rest z j = 1 + z * rest z (j + 1) / (j + 1 : ℝ) := by
  have := j.cast_add_one_ne_zero (R := ℂ)
  --> this : ↑j + 1 ≠ 0
  have := (Nat.cast_ne_zero (R := ℂ)).2 j.factorial_ne_zero
  --> this : ↑j.factorial ≠ 0
  simp [rest, sum_range_succ, Nat.factorial_succ]; /-> ⊢ (Complex.exp z - ∑ i ∈ range j, z ^ i / ↑i.factorial) * ↑j.factorial / z ^ j = 1 + z * ((Complex.exp z - (∑ i ∈ range j, z ^ i / ↑i.factorial + z ^ j / ↑j.factorial)) * ((↑j + 1) * ↑j.factorial) / z ^ (j + 1)) / (↑j + 1) -/ field

theorem phi_eq {z : ℂ} (h : z ≠ 0) : cc (Qphi · z.re z.im) = rest z 4 := by
  have d (n) : cc (Qdown · z.re z.im n (rest z (n + 4)).re (rest z (n + 4)).im) = rest z 4 := by
    induction n <;> unfold Qdown; /-> ⊢ (cc fun x => if 0 = 0 then if x = 0 then (rest z (0 + 4)).re else (rest z (0 + 4)).im else Qdown x z.re z.im (0 - 1) (1 + (z.re * (rest z (0 + 4)).re - z.im * (rest z (0 + 4)).im) / ↑(0 + 4)) ((z.re * (rest z (0 + 4)).im + z.im * (rest z (0 + 4)).re) / ↑(0 + 4))) = rest z 4 -/ rfl
    --> a✝ : (cc fun x => Qdown x z.re z.im n✝ (rest z (n✝ + 4)).re (rest z (n✝ + 4)).im) = rest z 4
    --> ⊢ (cc fun x => if n✝ + 1 = 0 then if x = 0 then (rest z (n✝ + 1 + 4)).re else (rest z (n✝ + 1 + 4)).im else Qdown x z.re z.im (n✝ + 1 - 1) (1 + (z.re * (rest z (n✝ + 1 + 4)).re - z.im * (rest z (n✝ + 1 + 4)).im) / ↑(n✝ + 1 + 4)) ((z.re * (rest z (n✝ + 1 + 4)).im + z.im * (rest z (n✝ + 1 + 4)).re) / ↑(n✝ + 1 + 4))) = rest z 4
    rename_i n ih
    --> ih : (cc fun x => Qdown x z.re z.im n (rest z (n + 4)).re (rest z (n + 4)).im) = rest z 4
    --> ⊢ (cc fun x => if n + 1 = 0 then if x = 0 then (rest z (n + 1 + 4)).re else (rest z (n + 1 + 4)).im else Qdown x z.re z.im (n + 1 - 1) (1 + (z.re * (rest z (n + 1 + 4)).re - z.im * (rest z (n + 1 + 4)).im) / ↑(n + 1 + 4)) ((z.re * (rest z (n + 1 + 4)).im + z.im * (rest z (n + 1 + 4)).re) / ↑(n + 1 + 4))) = rest z 4
    simp only [← ih, rest_eq h (n + 4), Complex.add_re, Complex.add_im, Complex.div_ofReal_re, Complex.div_ofReal_im]
    --> ⊢ … = cc fun x => Qdown x z.re z.im n (Complex.re 1 + (z * rest z (n + 4 + 1)).re / (↑(n + 4) + 1)) (Complex.im 1 + (z * rest z (n + 4 + 1)).im / (↑(n + 4) + 1))
    simp [add_right_comm]
  let U n j := cc (Qup · z.re z.im z⁻¹.re z⁻¹.im n j (rest z j).re (rest z j).im)
  have u (n j) : U (n + 1) j = U n (j + 1) := by
    have := j.cast_add_one_ne_zero (R := ℂ)
    --> this : ↑j + 1 ≠ 0
    simp only [U, Qup.eq_1 _ _ _ _ _ (n + 1), show rest z (j + 1) = (j + 1) * ((rest z j - 1) * z⁻¹) by rw [rest_eq h j]; push_cast; /-> ⊢ rest z (j + 1) = (↑j + 1) * ((1 + z * rest z (j + 1) / (↑j + 1) - 1) * z⁻¹) -/ field]
    simp
  refine Eq.trans (b := U (if z.re * z.re + z.im * z.im < 1e-9 then 7 else 4) 0)
    (by simp [U, Qphi, rest, Complex.exp_re, Complex.exp_im, Complex.normSq_apply]) ?_
  --> ⊢ U (if z.re * z.re + z.im * z.im < 1e-9 then 7 else 4) 0 = rest z 4
  split_ifs with k <;> simp only [u] <;> unfold U Qup; swap; /-> k : ¬z.re * z.re + z.im * z.im < 1e-9  ⊢ (long) -/ exact d 0
  --> k : z.re * z.re + z.im * z.im < 1e-9  ⊢ (long)
  have t (x) (l : |x| ≤ ‖rest z 7‖) : Qtame x = x := by
    grw [rest, norm_div, norm_mul, Complex.exp_bound' (by push_cast; nlinarith only [k, z.sq_norm, z.normSq_apply]), norm_pow,
      Complex.norm_natCast] at l
    --> l : |x| ≤ ‖z‖ ^ 7 / ↑(Nat.factorial 7) * 2 * ↑(Nat.factorial 7) / ‖z‖ ^ 7
    field_simp at l
    --> l : |x| ≤ 2
    rw [Qtame, max_eq_left, ← tan_eq_sin_div_cos, tan_arctan]
    --> ⊢ 0.4 ≤ cos (arctan x)
    exact le_of_sq_le_sq (by grw [cos_sq_arctan, ← sq_abs x, l]; norm_num) (cos_arctan_pos x).le
  simpa [t _ (Complex.abs_re_le_norm _), t _ (Complex.abs_im_le_norm _)] using d 3

theorem phi_real (x) : Qphi 0 x 0 = Qphi1 x ∧ Qphi 1 x 0 = 0 := by
  have d (p n a) : Qdown p x 0 n a 0 = if p = 0 then Qdown1 x n a else 0 := by induction n generalizing a <;> rw [Qdown, Qdown1] <;> simp [*]
  have u (p v n j a) : Qup p x 0 v 0 n j a 0 = if p = 0 then Qup1 x v n j a else 0 := by
    induction n generalizing a j <;> rw [Qup, Qup1] <;> by_cases j = 4 <;> simp [*, Qtame]
  simp [Qphi, Qphi1, u]

theorem mo_eq (g b i u m) : Qmo g b i u m = ∑ j ∈ range i, QGy g b u j * Qy (2 * j) ^ m := by
  induction i <;> rw [Qmo] <;> simp [*, sum_range_succ, Qpow]

theorem pa_eq (x e l i) : Qmul x e l i = x * Qraw e l i := ite_eq_right_iff.2 fun h => by simp [Qmemo, h]

theorem sum_blocks (f : ℕ → ℝ) (n j) :
    ∑ a ∈ range ((n - j) / 16 + 1), ∑ i ∈ range (min 16 (n - (j + 16 * a))), f (j + 16 * a + i) = ∑ i ∈ range (n - j), f (j + i) := by
  conv_rhs => rw [← min_eq_right (Nat.lt_mul_div_succ (n - j) (b := 16) (by simp)).le]
  --> ⊢ … = ∑ i ∈ range (min (16 * ((n - j) / 16 + 1)) (n - j)), f (j + i)
  induction (n - j) / 16 + 1 with
  --> ⊢ ∑ a ∈ range 0, … = ∑ i ∈ range (min (16 * 0) (n - j)), f (j + i)
  | zero => simp
  --> a : ℕ
  --> ih : ∑ a ∈ range a, ∑ i ∈ range (min 16 (n - (j + 16 * a))), f (j + 16 * a + i) = ∑ i ∈ range (min (16 * a) (n - j)), f (j + i)
  --> ⊢ ∑ a ∈ range (a + 1), … = ∑ i ∈ range (min (16 * (a + 1)) (n - j)), f (j + i)
  | succ a ih => rw [sum_range_succ, ih, show min (16 * (a + 1)) (n - j) = min (16 * a) (n - j) + min 16 (n - (j + 16 * a)) by omega, sum_range_add]
                 --> ⊢ ∑ i ∈ range (min (16 * a) (n - j)), f (j + i) + … = ∑ x ∈ range (min (16 * a) (n - j)), f (j + x) + ∑ x ∈ range (min 16 (n - (j + 16 * a))), f (j + (min (16 * a) (n - j) + x))
                 exact congrArg _ (sum_congr rfl fun i k => congrArg f (by rw [mem_range] at k; /-> i : ℕ;  k : i < min 16 (n - (j + 16 * a))  ⊢ j + 16 * a + i = j + (min (16 * a) (n - j) + i) -/ omega))

theorem cx_if (p : ℕ → Prop) [DecidablePred p] : cx n (fun e => if p (Qof e) then f e else f' e) = if p n then cx n f else cx n f' :=
  (cx_congr fun _ e => by rw [e]).trans (cx_ite _)

def low (k p : ℕ) : ℂ := if 2 * p < Qpc (Qfst k) then ∑ m ∈ range 14, (Qy p ^ m : ℝ) * cx k (Qco · m) else 0

theorem cx_dead (h : Qihi n - Qilo n = 0) (g b u) : cx n (QH g b · u) = 0 := (cx_congr fun _ e => by simp [QH, e, h]).trans cx_zero

theorem H_zero {g b e u} (h : Qlive e = 0 ∨ Qa + Qna ≤ Qilo (Qof e) ∧ b ≠ 0) : QH g b e u = 0 := sum_eq_zero fun i k => by
  --> ⊢ Qmul (QGy g b u (Qilo (Qof e) + i)) e 1 (Qilo (Qof e) + i) = 0
  rw [mem_range] at k; unfold Qlive at h; /-> h : Qihi (Qof e) - Qilo (Qof e) = 0 ∨ Qa + Qna ≤ Qilo (Qof e) ∧ b ≠ 0;  k : i < Qihi (Qof e) - Qilo (Qof e) -/ rw [pa_eq, QGy, QG, if_neg (by omega), if_neg (by omega), zero_mul, zero_mul]

abbrev itm (n) := item (Qt n) (Qk n)

def LL (n g b : ℕ) : Six := six fun l u => if u < 2 then cx n (QL g b · l u) else 0

def NN (n g b : ℕ) : Six := six fun l u => cx n (QN g b · l u)

def up {R} [CommRing R] (E : R → R) (a : Du R) : Du R := dual (E a.fst) (E a.fst * a.snd)

def DD (n g b : ℕ) : Six := LL n g 0 - LL n g b - Qmass • 1

def AA (n g b o : ℕ) (m : Six) : Six := if An < b then NN n (1 - g) (An + 1) else if b < Aneed o b then LL n g (Aneed o b) * m
  else LL n (1 - g) (b + 1) * m + (m + m) - NN n (1 - g) b - NN n g (Aneed o b)

def cols (b : ℕ) : Finset ℕ := if b = An + 2 then {Ano} else range Ano

def total (p s : ℕ) (Z : ℕ → ℕ → Two) : ℝ :=
  Qy p ^ s * ∑ n ∈ range Qnn, read (Qt n) (Qk n) (itm n p * if s = 0 then Z n 0 + Z n 2 else Z n 1)

def excess (g b s j : ℕ) (v : ℝ) : ℝ :=
  if b = An + 2 then Qlow s j - v else |v - ∑ i ∈ range Qnf, Qout g (b - 1) s i * Qko s j i| - Qres j

theorem co_mul {u} (h : u ≤ 2) (L m : ℕ → ℕ → ℂ) : co u (six (fun l u => if u < 2 then L l u else 0) * six m) =
    let p l k := L l 0 * m k u + if u = 0 then 0 else L l 1 * m k (u - 1); dual (p 0 0) (p 0 1 + p 1 0) := by
  rw [six_mul, co_six _ h]; /-> ⊢ dual (∑ k ∈ range (0 + 1), ∑ v ∈ range (u + 1), (if v < 2 then L k v else 0) * m (0 - k) (u - v)) (∑ k ∈ range (1 + 1), ∑ v ∈ range (u + 1), (if v < 2 then L k v else 0) * m (1 - k) (u - v)) = … -/ interval_cases u <;> simp [sum_range_succ]

macro "numerals" "[" l:Lean.Parser.Tactic.simpLemma,* "]" : tactic => `(tactic| simp only [↓reduceIte, Nat.reduceSub, Nat.reduceLT,
  ↓Nat.reduceEqDiff, and_true, and_false, true_and, false_and, $l,*])

theorem sum_pairs {M} [AddCommMonoid M] {A N} {c : ℕ → ℕ} {e : ℕ → ℕ → ℕ} (p q : ℕ → ℕ) (f : ℕ → M)
    (h : ∀ t < A, ∀ k < c t, e t k < N ∧ p (e t k) = t ∧ q (e t k) = k) (k : ∀ n < N, p n < A ∧ q n < c (p n) ∧ e (p n) (q n) = n) :
    ∑ n ∈ range N, f n = ∑ t ∈ range A, ∑ k ∈ range (c t), f (e t k) := by
  rw [sum_sigma']
  --> ⊢ ∑ n ∈ range N, f n = ∑ x ∈ (range A).sigma fun t => range (c t), f (e x.fst x.snd)
  apply sum_nbij' (fun n => ⟨p n, q n⟩) (fun x => e x.1 x.2) <;> simp +contextual [h, k]

variable (F : LatFacts)
include F

theorem z_small {t p} (h : t < Qnu) (k : p ≤ 164) : Qz (Qtn t) p = 0 := by have := (F.2.1.2.1 t h).2.1; unfold Qz; /-> this : Qtn t ≤ 1400  ⊢ (Qtn t + 2 * p - 2140) / 2 = 0 -/ omega

theorem sum_list {q j} (h : q < 2) (k : j < Qnj) (f : ℕ → ℝ) :
    ∑ i ∈ range (Qcnt q j), f (Qlist q j i + Qnc) = ∑ n ∈ range Qnq with Qmode q j n ≠ 0, f (n + Qnc) := by
  have L := F.2.2.2.2.2.2.2.2.2.2.2.2.1 q h j k
  --> L : ∀ i < Qcnt q j, Qlist q j i < Qnq ∧ Qmode q j (Qlist q j i) ≠ 0 ∧ (i = 0 ∨ Qlist q j i < Qlist q j (i - 1))
  have I : Set.InjOn (Qlist q j) (range (Qcnt q j)) := coe_range _ ▸
    (strictAntiOn_of_add_one_lt Set.ordConnected_Iio fun i _ _ l => (L _ l).2.2.resolve_left i.succ_ne_zero).injOn
  have M (i) (l : i ∈ range (Qcnt q j)) : Qlist q j i ∈ {n ∈ range Qnq | Qmode q j n ≠ 0} := by simp [L i (mem_range.1 l)]
  exact sum_nbij _ M I (surjOn_of_injOn_of_card_le _ M I (by rw [card_filter, card_range, Qcnt])) fun _ _ => rfl

theorem sum_node (f : ℕ → ℝ) : ∑ n ∈ range Qnn, f n = ∑ t ∈ range Qnu, ∑ k ∈ range (Qnk (Qcl t)), f (Qnode t k) :=
  sum_pairs Qt Qk f F.2.2.2.1.1 F.2.2.2.1.2.1

section
variable (h : n < Qnn)
include h

theorem cx_sh (f : ℕ → ℝ) : cx n (f <| Qsh ·) = cx (Qkap n) f := by
  obtain ⟨a, b, -⟩ | ⟨a, b, -⟩ := (F.2.2.2.1.2.2.2 n h).2.1
  --> a : n < Qnc;  b : Qkap n = n
  · simp [cx, Qsh, a, b, two_mul, a.trans_le le_self_add]
  --> a : Qnc ≤ n;  b : Qnc ≤ Qkap n
  · simp [cx, Qsh, a.not_gt, b.not_gt, two_mul]

theorem cx_ce (z) : cx n (Qce z) = cc (Qc (Qcl (Qt n)) z (Qk n)) := cx_im (fun n => Qc (Qcl (Qt n)) z (Qk n)) fun _ =>
  if_neg (by have := (F.2.2.2.1.2.2.2 n h).2.1; /-> this : n < Qnc ∧ Qkap n = n ∧ Qcx (Qcl (Qt n)) (Qk n) = 1 ∨ Qnc ≤ n ∧ Qnc ≤ Qkap n ∧ Qcx (Qcl (Qt n)) (Qk n) = 0 ∧ Qlam2 (Qcl (Qt n)) (Qk n) 1 = 0  ⊢ ¬(z < 200 ∧ Qlo (Qcl (Qt n)) z ≤ Qk n ∧ Qk n < Qlo (Qcl (Qt n)) z + Qlen (Qcl (Qt n)) z ∧ 1 ≤ Qcx (Qcl (Qt n)) (Qk n)) -/ omega)

theorem cx_large (p) : cx n (Qlarge p) = (itm n p).snd := by
  rw [cx_congr fun _ e => by rw [Qlarge, e]]; slots [cx_ce F h]; /-> ⊢ (if Qz (Qtn (Qt n)) p = 0 then 0 else cc (Qc (Qcl (Qt n)) (Qz (Qtn (Qt n)) p) (Qk n))) = Du.snd (itm n p) -/ rfl

theorem cx_psi (p) : low (Qkap n) p + cx (Qkap n) (fun e => Qpsi (Qfst (Qof e)) (Qim e) p) = (itm n p).fst := by
  obtain ⟨-, a, b, -⟩ := F.2.2.2.1.2.2.2 n h
  --> a : n < Qnc ∧ Qkap n = n ∧ Qcx (Qcl (Qt n)) (Qk n) = 1 ∨ Qnc ≤ n ∧ Qnc ≤ Qkap n ∧ Qcx (Qcl (Qt n)) (Qk n) = 0 ∧ Qlam2 (Qcl (Qt n)) (Qk n) 1 = 0
  --> b : ∀ p < 3, Qid (Qfst (Qkap n)) p = Qid n p ∧ Qlam2 (Qcl (Qt (Qfst (Qkap n)))) (Qk (Qfst (Qkap n))) p = Qlam2 (Qcl (Qt n)) (Qk n) p
  rw [cx_im (fun k q => Qpsi (Qfst k) q p) fun _ => by simp [Qpsi, b, Qexp, a.resolve_left (by omega)]]
  --> ⊢ (low (Qkap n) p + cc fun q => Qpsi (Qfst (Qkap n)) q p) = Du.fst (itm n p)
  have P := (F.2.2.2.2.2.2.2.2.2.2.2.1 n h).1
  --> P : Qfst (Qkap n) = n ∨ Qpc (Qfst (Qkap n)) = 0 ∧ Qpc n = 0
  simp only [low, item, Du.mk, ← Qpc.eq_1, Qpsi, Qnear, show Qpc (Qfst (Qkap n)) = Qpc n from P.elim (congrArg _) (by omega)]
  rcases lt_or_ge (2 * p) (Qpc n) with k | k
  --> k : 2 * p < Qpc n  ⊢ (long)
  · have e := P.resolve_right (by omega)
    --> e : Qfst (Qkap n) = n  ⊢ (long)
    simp [k, k.not_ge, show cc (fun _ => 0) = 0 from rfl]
    --> ⊢ (∑ x ∈ range 14, ↑(Qy p) ^ x * cx (Qkap n) fun x_1 => Qco x_1 x) = ∑ x ∈ range 14, cc (Qpoly (Qcl (Qt n)) (Qk n) x) * (↑(Qx (Qtn (Qt n))) * ↑(Qy p)) ^ x
    congr! 1 with m
    --> m : ℕ;  a✝ : m ∈ range 14
    --> ⊢ (↑(Qy p) ^ m * cx (Qkap n) fun x => Qco x m) = cc (Qpoly (Qcl (Qt n)) (Qk n) m) * (↑(Qx (Qtn (Qt n))) * ↑(Qy p)) ^ m
    erw [cx_im (fun k q => Qx (Qtn (Qt (Qfst k))) ^ m * Qpoly (Qcl (Qt (Qfst k))) (Qk (Qfst k)) m q) fun _ => by
      --> x✝ : ¬Qkap n < Qnc
      --> ⊢ Qx (Qtn (Qt (Qfst (Qkap n)))) ^ m * Qpoly (Qcl (Qt (Qfst (Qkap n)))) (Qk (Qfst (Qkap n))) m 1 = 0
      simp [e, Qpoly, her_real (a.resolve_left (by omega)).2.2.1]]
    --> ⊢ (↑(Qy p) ^ m * cc fun q => Qx (Qtn (Qt (Qfst (Qkap n)))) ^ m * Qpoly (Qcl (Qt (Qfst (Qkap n)))) (Qk (Qfst (Qkap n))) m q) = …
    apply Complex.ext <;> simp [e, cc, ← Complex.ofReal_pow, mul_pow] <;> ring
  --> k : Qpc n ≤ 2 * p  ⊢ (long)
  have e : Qx (Qid n 0) = exp (Qm (Qcl (Qt n)) (Qk n) / 8) * Qx (Qtn (Qt n)) := by simp [Qx, Qid, ← exp_add]; /-> ⊢ (↑(Qm (Qcl (Qt n)) (Qk n)) + ↑(Qtn (Qt n))) / 8 - 125 = ↑(Qm (Qcl (Qt n)) (Qk n)) / 8 + (↑(Qtn (Qt n)) / 8 - 125) -/ ring
  have l : Qlam (Qcl (Qt n)) (Qk n) 1 = _ := ite_eq_left_iff.2 fun _ => by simp [a.resolve_left (by omega)]
  --> l : Qlam (Qcl (Qt n)) (Qk n) 1 = Qlam2 (Qcl (Qt n)) (Qk n) 1 * rexp (↑(Qm (Qcl (Qt n)) (Qk n)) / 8)
  --> ⊢ (long)
  simp only [psi, keep, show spot (Qt n) p ≤ Qhi (Qcl (Qt n)) (Qk n) ↔ 2 * p ≤ Qhi (Qcl (Qt n)) (Qk n) - Qtn (Qt n) by clear * -; unfold spot; /-> ⊢ (if p = 0 then 0 else Qtn (Qt n) + 2 * p) ≤ Qhi (Qcl (Qt n)) (Qk n) ↔ … -/ split <;> omega,
    apply_ite Complex.re, apply_ite Complex.im, k, if_neg k.not_gt, zero_add, b 0 three_pos, b 1 (by simp), b 2 (by simp), e, Complex.ext_iff, Complex.re_ofReal_mul, Complex.im_ofReal_mul, cc, l]
  by_cases c : Qcore (Qcl (Qt n)) (Qk n) = 0 <;>
    simp [Qid, c, Qexp, Qlam, Complex.exp_re, Complex.exp_im, mul_assoc, sub_eq_add_neg, exp_add, neg_ite, ← ite_and, -Nat.not_le, -not_and]

theorem cx_h (g b u) : cx (Qkap n) (Qh g b · u) = ∑ i ∈ range 522, QGy g b u i * (itm n (2 * i)).fst := by
  rw [cx_congr fun _ e => by rw [Qh, e]]
  slots [← cx_psi F h, mul_add, sum_add_distrib, low, pa_eq, Qraw, if_true]
  refine congrArg₂ _ ?_ ?_
  --> ⊢ (∑ x ∈ range 14, ↑(Qmo g b (min ((Qpc (Qfst (Qkap n)) + 3) / 4) 522) u x) * cx (Qkap n) fun x_1 => Qco x_1 x) = ∑ x ∈ range 522, ↑(QGy g b u x) * if 2 * (2 * x) < Qpc (Qfst (Qkap n)) then ∑ m ∈ range 14, ↑(Qy (2 * x) ^ m) * cx (Qkap n) fun x => Qco x m else 0
  · rw [sum_window (n := 522) (a := 0) (l := min ((Qpc (Qfst (Qkap n)) + 3) / 4) 522) _ (by omega) fun _ _ _ => by rw [if_neg (by omega), mul_zero]]
    --> ⊢ … = ∑ i ∈ range (min ((Qpc (Qfst (Qkap n)) + 3) / 4) 522), ↑(QGy g b u (0 + i)) * if 2 * (2 * (0 + i)) < Qpc (Qfst (Qkap n)) then ∑ m ∈ range 14, ↑(Qy (2 * (0 + i)) ^ m) * cx (Qkap n) fun x => Qco x m else 0
    push_cast [mo_eq, sum_mul, sum_comm (s := range 14)]
    --> ⊢ (∑ y ∈ …, ∑ x ∈ range 14, ↑(QGy g b u y) * ↑(Qy (2 * y)) ^ x * cx (Qkap n) fun x_1 => Qco x_1 x) = ∑ x ∈ range (min ((Qpc (Qfst (Qkap n)) + 3) / 4) 522), ↑(QGy g b u (0 + x)) * if 2 * (2 * (0 + x)) < Qpc (Qfst (Qkap n)) then ∑ x_1 ∈ range 14, ↑(Qy (2 * (0 + x))) ^ x_1 * cx (Qkap n) fun x => Qco x x_1 else 0
    exact sum_congr rfl fun i k => by rw [if_pos (by rw [mem_range] at k; omega)]; /-> i : ℕ;  k : i ∈ range (min ((Qpc (Qfst (Qkap n)) + 3) / 4) 522)  ⊢ (∑ x ∈ range 14, ↑(QGy g b u i) * ↑(Qy (2 * i)) ^ x * cx (Qkap n) fun x_1 => Qco x_1 x) = ↑(QGy g b u (0 + i)) * ∑ x ∈ range 14, ↑(Qy (2 * (0 + i))) ^ x * cx (Qkap n) fun x_1 => Qco x_1 x -/ simp [mul_sum, mul_assoc]
  have := F.2.2.2.2.2.1.1.2.2.2.2.2.2.1
  --> this : Qa + Qna ≤ 360  ⊢ (long)
  simp only [← mul_add]
  refine (sum_window (fun i => QGy g b u i * cx _ fun e => Qpsi (Qfst (Qof e)) (Qim e) (2 * i)) (by split_ifs <;> omega) fun i _ l => ?_).symm
  --> i : ℕ;  x✝ : i < 522
  --> l : (i < if b = 0 then (Qpc (Qfst (Qkap n)) + 3) / 4 else max ((Qpc (Qfst (Qkap n)) + 3) / 4) Qa) ∨ (if b = 0 then (Qpc (Qfst (Qkap n)) + 3) / 4 else max ((Qpc (Qfst (Qkap n)) + 3) / 4) Qa) + (min (if b = 0 then 522 else Qa + Qna) (if Qid (Qfst (Qkap n)) 1 = 0 then 522 else Qid (Qfst (Qkap n)) 2 / 4 + 1) - if b = 0 then (Qpc (Qfst (Qkap n)) + 3) / 4 else max ((Qpc (Qfst (Qkap n)) + 3) / 4) Qa) ≤ i
  --> ⊢ (↑(QGy g b u i) * cx (Qkap n) fun e => Qpsi (Qfst (Qof e)) (Qim e) (2 * i)) = 0
  by_cases c : b ≠ 0 ∧ ¬(Qa ≤ i ∧ i < Qa + Qna); simp only [QGy, QG, c.1, c.2]; /-> c : b ≠ 0 ∧ ¬(Qa ≤ i ∧ i < Qa + Qna)  ⊢ (↑((if False then Qp i else if b ≤ An ∧ False then Qbox g (b - 1) u (i - Qa) else 0) * Qy (2 * i) ^ u) * …) = 0 -/ simp
  --> c : ¬(b ≠ 0 ∧ ¬(Qa ≤ i ∧ i < Qa + Qna))
  refine mul_eq_zero_of_right _ ((cx_congr fun _ e => if_pos (if_neg ?_)).trans cx_zero)
  --> e : Qof x✝ = Qkap n
  --> ⊢ ¬(Qpc (Qfst (Qof x✝)) ≤ 2 * (2 * i) ∧ (Qid (Qfst (Qof x✝)) 1 = 0 ∨ 2 * (2 * i) ≤ Qid (Qfst (Qof x✝)) 2 ∧ Qz (Qid (Qfst (Qof x✝)) 1 - 1) (2 * i) = 0))
  rw [e]; /-> ⊢ ¬(Qpc (Qfst (Qkap n)) ≤ 2 * (2 * i) ∧ (Qid (Qfst (Qkap n)) 1 = 0 ∨ 2 * (2 * i) ≤ Qid (Qfst (Qkap n)) 2 ∧ Qz (Qid (Qfst (Qkap n)) 1 - 1) (2 * i) = 0)) -/ split_ifs at l <;> omega

theorem cx_H (g b u) : cx n (QH g b · u) = ∑ i ∈ range 522, QGy g b u i * (itm n (2 * i)).snd := by
  obtain ⟨-, -, -, a, c⟩ := F.2.2.2.1.2.2.2 n h
  --> a : Qihi n ≤ 522
  --> c : ∀ i < 522, Qilo n ≤ i ∧ i < Qihi n ∨ Qlarge (2 * i) (n + Qnc) = 0 ∧ (Qnc ≤ n ∨ Qlarge (2 * i) n = 0)
  rw [cx_congr fun _ e => by rw [QH, e], sum_window (n := 522) (a := Qilo n) (l := Qihi n - Qilo n) _ (by omega) fun i k _ => ?_]
  --> ⊢ (cx n fun x => ∑ i ∈ range (Qihi n - Qilo n), Qmul (QGy g b u (Qilo n + i)) x 1 (Qilo n + i)) = ∑ i ∈ range (Qihi n - Qilo n), ↑(QGy g b u (Qilo n + i)) * Du.snd (itm n (2 * (Qilo n + i)))
  · slots [pa_eq, Qraw, one_ne_zero, if_false, cx_large F h]
  --> i : ℕ;  k : i < 522;  x✝ : i < Qilo n ∨ Qilo n + (Qihi n - Qilo n) ≤ i
  --> ⊢ ↑(QGy g b u i) * Du.snd (itm n (2 * i)) = 0
  have := (c i k).resolve_left (by omega)
  --> this : Qlarge (2 * i) (n + Qnc) = 0 ∧ (Qnc ≤ n ∨ Qlarge (2 * i) n = 0)
  exact mul_eq_zero_of_right _ (cx_large F h _ ▸ Complex.ext this.1 (ite_eq_right_iff.2 (this.2.resolve_left ·.not_ge)))

theorem cx_L (g b l u) : cx n (QL g b · l u) = if l = 0 then cx (Qkap n) (Qh g b · u) else cx n (QH g b · u) := by
  slots [QL, cx_sh F h (Qh g b · u)]

theorem LL_eq (g b) : ∑ s : Bool, ∑ i ∈ range 522, QG g b s.toNat i • mark s (Qy (2 * i) ^ s.toNat • itm n (2 * i)) = LL n g b := by
  simp only [LL, cx_L F h, cx_h F h, cx_H F h, sum_comm (t := range _)]
  --> ⊢ ∑ y ∈ range 522, ∑ x, QG g b x.toNat y • mark x (Qy (2 * y) ^ x.toNat • itm n (2 * y)) = six fun l u => if u < 2 then if l = 0 then ∑ i ∈ range 522, ↑(QGy g b u i) * Du.fst (itm n (2 * i)) else ∑ i ∈ range 522, ↑(QGy g b u i) * Du.snd (itm n (2 * i)) else 0
  simp only [Du.ext_iff]; simp [six, mark, QGy, mul_assoc]

theorem LL_top (g) {b} (k : An < b) : LL n g b = 0 := by simp [← LL_eq F h, QG, k.not_ge, ne_zero_of_lt k]

theorem cx_n0 (g b) : cx (Qkap n) (Qn0 g b) = (itm n 164).fst * .exp (cx (Qkap n) (Qd g b · 0) - Qmass) := by
  have e (k) : cx k (Qe g b) = .exp (cx k (Qd g b · 0) - Qmass) :=
    (cx_im (fun k p => Qexp p (Qd g b (k + Qnc) 0 - Qmass) (if k < Qnc then Qd g b k 0 else 0)) fun k => by simp [k, Qexp]).trans
      ((Qexp_eq ..).trans (congrArg _ (Complex.ext rfl (sub_zero _).symm)))
  refine cx_mul.trans (congrArg₂ _ ?_ (e _))
  --> ⊢ cx (Qkap n) Qdelta = Du.fst (itm n 164)
  rw [← cx_psi F h, cx_congr fun _ e => by rw [Qdelta, e]]; slots [Qraw, if_true]; /-> ⊢ ((if 328 < Qpc (Qfst (Qkap n)) then ∑ x ∈ range 14, ↑(Qpow 82 x) * cx (Qkap n) fun x_1 => Qco x_1 x else 0) + cx (Qkap n) fun e => Qpsi (Qfst (Qof e)) (Qim e) (2 * 82)) = low (Qkap n) 164 + cx (Qkap n) fun e => Qpsi (Qfst (Qof e)) (Qim e) 164 -/ rfl

theorem NN_six (g b) : NN n g b = six fun l u => let a u := cx (Qkap n) (Qd g b · 1) ^ u * cx (Qkap n) (Qn0 g b) / u.factorial
    if l = 0 then a u else cx n (QD g b · 0) * a u + if u = 0 then 0 else cx n (QD g b · 1) * a (u - 1) := by
  unfold NN QN; slots []; slots [QM, fun u => cx_sh F h (Qn g b · u)]; slots [Qn]
  unfold Qn2; rw [cx_smul _ |>.2, cx_mul]; unfold Qn1; rw [cx_mul]
  simp [six, sq, mul_assoc]

theorem NN_eq (g b) : mark false (itm n 164) * up (up (up Complex.exp)) (DD n g b) = NN n g b := by
  slots [NN_six F h, cx_n0 F h, Qd, QD, DD, LL, cx_L F h]
  simp only [Du.ext_iff]; simp [six, up, mark, show (itm n 164).snd = 0 from if_pos (z_small F (F.2.2.2.1.2.1 n h).1 le_rfl)]; and_intros <;> ring

theorem sum_split {b} (k : b < An) (g u m) : ∑ o ∈ range Ano, QW (Qt n) (1 - u) o • co u (AA n g (b + 1) o m) =
    let r := Qwho (b + 1) (Qt n) (1 - u)
    let B (q a : ℕ) := co u (if q = 0 then LL n (1 - g) (b + 1 + 1) * m + (m + m) - NN n (1 - g) (b + 1) - NN n g a else LL n g a * m)
    ∑ q ∈ range 2, ∑ i ∈ range (Qng r q), Qvw (b + 1) (Qt n) (1 - u) q i • B q (Qlev r q i) := by
  extract_lets r B
  --> r : ℕ;  B : ℕ → ℕ → Two
  --> ⊢ ∑ o ∈ range Ano, QW (Qt n) (1 - u) o • (co u) (AA n g (b + 1) o m) = ∑ q ∈ range 2, ∑ i ∈ range (Qng r q), Qvw (b + 1) (Qt n) (1 - u) q i • B q (Qlev r q i)
  trans ∑ o ∈ range Ano, ∑ q ∈ range 2, Qhits r q (Aneed o (b + 1)) • QW (Qt n) (1 - u) o • B q (Aneed o (b + 1))
  --> ⊢ … = ∑ o ∈ range Ano, ∑ q ∈ range 2, Qhits r q (Aneed o (b + 1)) • QW (Qt n) (1 - u) o • B q (Aneed o (b + 1))
  · refine sum_congr rfl fun o i => ?_
    --> o : ℕ;  i : o ∈ range Ano
    --> ⊢ QW (Qt n) (1 - u) o • (co u) (AA n g (b + 1) o m) = ∑ q ∈ range 2, Qhits r q (Aneed o (b + 1)) • QW (Qt n) (1 - u) o • B q (Aneed o (b + 1))
    simp only [AA, if_neg (Nat.not_lt.2 k), sum_range_succ, sum_range_zero, r]
    --> ⊢ QW (Qt n) (1 - u) o • (co u) (if b + 1 < Aneed o (b + 1) then LL n g (Aneed o (b + 1)) * m else LL n (1 - g) (b + 1 + 1) * m + (m + m) - NN n (1 - g) (b + 1) - NN n g (Aneed o (b + 1))) = 0 + Qhits (Qwho (b + 1) (Qt n) (1 - u)) 0 (Aneed o (b + 1)) • QW (Qt n) (1 - u) o • B 0 (Aneed o (b + 1)) + Qhits (Qwho (b + 1) (Qt n) (1 - u)) 1 (Aneed o (b + 1)) • QW (Qt n) (1 - u) o • B 1 (Aneed o (b + 1))
    obtain e | ⟨a, e⟩ | ⟨a, e, c | c⟩ := F.2.2.2.2.1.2.2.2.2 b k _ (F.2.2.2.1.2.1 n h).1 (1 - u) (by omega) o (mem_range.1 i)
    --> e : Qoff (1 - u) (Qt n) ≠ 0 ∧ 2 ≤ o ∧ QW (Qt n) (1 - u) o = 0
    exacts [by simp [e], by simp [e, a.not_gt, B], by simp [a, e, c, B], by simp [a, e, B, LL_top F h g c]]
  --> ⊢ ∑ o ∈ range Ano, ∑ q ∈ range 2, Qhits r q (Aneed o (b + 1)) • QW (Qt n) (1 - u) o • B q (Aneed o (b + 1)) = …
  rw [sum_comm]
  --> ⊢ ∑ y ∈ range 2, ∑ x ∈ range Ano, Qhits r y (Aneed x (b + 1)) • QW (Qt n) (1 - u) x • B y (Aneed x (b + 1)) = …
  simp only [Qhits, sum_smul, sum_comm (s := range Ano)]
  --> ⊢ ∑ x ∈ range 2, ∑ y ∈ range (Qng r x), ∑ x_1 ∈ range Ano, (if Aneed x_1 (b + 1) = Qlev r x y then 1 else 0) • QW (Qt n) (1 - u) x_1 • B x (Aneed x_1 (b + 1)) = …
  congr! 2 with q _ i l
  --> q : ℕ;  a✝ : q ∈ range 2;  i : ℕ;  l : i ∈ range (Qng r q)
  --> ⊢ ∑ x ∈ range Ano, (if Aneed x (b + 1) = Qlev r q i then 1 else 0) • QW (Qt n) (1 - u) x • B q (Aneed x (b + 1)) = …
  rw [Qvw, if_pos (mem_range.1 l), sum_smul]; congr! 1; /-> a✝ : x✝ ∈ range Ano  ⊢ (if Aneed x✝ (b + 1) = Qlev r q i then 1 else 0) • QW (Qt n) (1 - u) x✝ • B q (Aneed x✝ (b + 1)) = (if Aneed x✝ (b + 1) = Qlev (Qwho (b + 1) (Qt n) (1 - u)) q i then QW (Qt n) (1 - u) x✝ else 0) • B q (Qlev r q i) -/ split <;> rename_i e <;> simp [e]

end

theorem step_eq {g b a c u t} (h : t < Qnu) (hu : u = 0 ∨ u = 2) (l : c ≤ a) :
    let R c := ∑ k ∈ range (Qnk (Qcl t)), let n := Qnode t k; read t k (co u (NN n g b + (LL n g b - LL n g c) * NN n g b))
    Qstep g b a c u t = (if b ≤ a then R a else 0) - if b < c then R c else 0 := by
  intro R; unfold Qstep; extract_lets d m f
  --> R : ℕ → ℝ;  d m : ℕ → ℕ → ℕ → ℝ;  f : ℕ → ℝ
  --> ⊢ (if a < b ∨ a = c ∧ b < c then 0 else ∑ k ∈ range (Qnk (Qcl t)), f (Qnode t k + Qnc)) = …
  have U : u ≤ 2 := by omega
  have : ∑ k ∈ range (Qnk (Qcl t)), f (Qnode t k + Qnc) = R a - if b < c then R c else 0 := by
    rw [ite_sum_zero, ← sum_sub_distrib]
    --> ⊢ … = ∑ x ∈ range (Qnk (Qcl t)), ((let n := Qnode t x; (read t x) ((co u) (NN n g b + (LL n g b - LL n g a) * NN n g b))) - if b < c then let n := Qnode t x; (read t x) ((co u) (NN n g b + (LL n g b - LL n g c) * NN n g b)) else 0)
    refine sum_congr rfl fun k i => ?_
    --> k : ℕ;  i : k ∈ range (Qnk (Qcl t))
    --> ⊢ f (Qnode t k + Qnc) = (let n := Qnode t k; (read t k) …) - if b < c then let n := Qnode t k; (read t k) … else 0
    obtain ⟨p, q, r⟩ := F.2.2.2.1.1 t h k (mem_range.1 i)
    --> p : Qnode t k < Qnn;  q : Qt (Qnode t k) = t;  r : Qk (Qnode t k) = k
    change (cx _ f).re = _
    --> ⊢ (cx (Qnode t k) f).re = …
    slots [f, cx_if (Qlo (Qcl t) 0 + Qlen (Qcl t) 0 ≤ Qk ·), cx_ce F p, q, r]
    --> ⊢ (((if Qlo (Qcl t) 0 + Qlen (Qcl t) 0 ≤ k then 0 else cc (Qc (Qcl t) 0 k) * cx (Qnode t k) fun e => m e 0 0) + cx (Qnode t k) fun e => m e 0 1) + cx (Qnode t k) fun e => m e 1 0).re = (read t k) ((co u) (NN (Qnode t k) g b + (LL (Qnode t k) g b - LL (Qnode t k) g a) * NN (Qnode t k) g b)) - if b < c then (read t k) ((co u) (NN (Qnode t k) g b + (LL (Qnode t k) g b - LL (Qnode t k) g c) * NN (Qnode t k) g b)) else 0
    rw [ite_eq_right_iff (p := _ ≤ k) |>.2 fun e => by rw [Qc_zero (·.2.2.not_ge e), zero_mul]]
    --> ⊢ (((cc (Qc (Qcl t) 0 k) * cx (Qnode t k) fun e => m e 0 0) + cx (Qnode t k) fun e => m e 0 1) + cx (Qnode t k) fun e => m e 1 0).re = …
    slots [m]; slots [d, QL, QN, one_ne_zero, if_true, if_false, cx_ce F p, q, r, LL, NN, sub_mul, (co u).map_add, (co u).map_sub, co_six _ U, co_mul U, read, LinearMap.coe_mk,
      AddHom.coe_mk, Du.add, Du.sub, Du.mk]
    obtain k | k : b < c ∧ max b c = c ∧ ¬c ≤ b ∨ c ≤ b ∧ max b c = b ∧ ¬b < c := by omega
    all_goals simp only [k, if_true, if_false, sub_zero, ← Complex.sub_re]
    all_goals apply congrArg; rcases hu with rfl | rfl <;> numerals [] <;> ring
  rw [this]; clear_value R; clear this f m d; /-> ⊢ (if a < b ∨ a = c ∧ b < c then 0 else R a - if b < c then R c else 0) = … -/ grind

theorem row_eq {g b} (hg : g < 2) (b0 : 0 < b) (b1 : b ≤ An + 2) : ∃ m : ℕ → Six, let c := min b An
    (∀ n < Qnn, IsUnit (DD n (1 - g) (c + 1) - DD n (1 - g) c) ∧
      m n * (DD n (1 - g) (c + 1) - DD n (1 - g) c) = NN n (1 - g) (c + 1) - NN n (1 - g) c) ∧
    ∀ s < 2, ∀ j < Qnj, excess g b s j (total (Qpj j) s fun n u => ∑ o ∈ cols b, QW (Qt n) (1 - u) o • co u (AA n g b o (m n))) ≤ 0 := by
  have H := F.2.2.2.2.2.2.2.2.2.2.1 (b - 1) (by omega) g hg
  --> H : Qrow g (b - 1 + 1) = 1
  rw [Nat.sub_add_cancel b0] at H
  --> H : Qrow g b = 1
  unfold Qrow at H
  extract_lets h c d phi m30 m20 m10 m00 m21 m11 m01 m12 m02 m0 m1 ml mL m v w w2 x0 x xm acc p full a small coef tiny blk big large val at H
  --> h c : ℕ;  d : ℕ → ℕ → ℝ;  phi m30 m20 m10 m00 m21 m11 m01 m12 m02 : ℕ → ℝ;  m0 m1 : ℕ → ℕ → ℝ
  --> ml : ℕ → ℕ → ℕ → ℝ;  mL : ℕ → ℕ → ℝ;  m : ℕ → ℕ → ℕ → ℝ;  v : ℕ → ℕ → ℕ → ℕ → ℝ;  w : ℕ → ℕ → ℝ
  --> w2 x0 x : ℕ → ℕ → ℕ → ℝ;  xm : ℕ → ℕ → ℕ → ℕ → ℝ;  acc : ℕ → ℕ → ℕ → ℝ;  p full a : ℕ → ℕ → ℝ
  --> small coef tiny blk big large : ℕ → ℕ → ℕ → ℝ;  val : ℕ → ℕ → ℝ
  --> H : (if (∀ k < Qnq, d (k + Qnc) 0 ≠ 0) ∧ ∀ s < 2, ∀ j < Qnj, (if b = An + 2 then Qlow s j - val s j else |val s j - ∑ i ∈ range Qnf, Qout g (b - 1) s i * Qko s j i| - Qres j) ≤ 0 then 1 else 0) = 1
  obtain ⟨D, V⟩ := of_one H
  --> D : ∀ k < Qnq, d (k + Qnc) 0 ≠ 0
  --> V : ∀ s < 2, ∀ j < Qnj, (if b = An + 2 then Qlow s j - val s j else |val s j - ∑ i ∈ range Qnf, Qout g (b - 1) s i * Qko s j i| - Qres j) ≤ 0
  clear H
  have M0 (n) (k : Qihi n - Qilo n = 0) (s u) : cx n (ml · s u) = 0 := by slots [ml]; slots [QD, cx_dead k]; /-> ⊢ (((0 - 0) * cx n fun e => m0 e u) - (0 - 0) * cx n fun e => m1 e u) = 0 -/ simp
  have M (n) (t : ¬Qt n < Qnt) (l u) : cx n (m · l u) = if l = 0 then cx n (m0 · u) else cx n (ml · 0 u) + if u = 0 then 0 else cx n (ml · 1 (u - 1)) := by
    rw [cx_congr fun _ e => by unfold m mL; rw [Qlive, e]]; slots [t, false_or, add_ite, add_zero]
    --> ⊢ (if l = 0 then cx n fun e => m0 e u else if Qihi n - Qilo n = 0 then 0 else if u = 0 then cx n fun e => ml e 0 u else (cx n fun e => ml e 0 u) + cx n fun e => ml e 1 (u - 1)) = if l = 0 then cx n fun e => m0 e u else if u = 0 then cx n fun e => ml e 0 u else (cx n fun e => ml e 0 u) + cx n fun e => ml e 1 (u - 1)
    exact if_congr .rfl rfl (ite_eq_right_iff.2 fun k => by simp [M0 n k])
  have hot (n i) := (F.2.2.2.2.2.2.2.2.2.2.2.2.2.2.1 n i).resolve_right
  --> hot : ∀ n < Qnn, ¬Qt n < Qnt → Qhot (Qkap n) ≠ 0
  refine ⟨fun n => if Qt n < Qnt then (NN n h (c + 1) - NN n h c) * Ring.inverse (DD n h (c + 1) - DD n h c) else six fun l u => cx n (m · l u),
    fun n i => ?_, fun s hs j hj => le_of_eq_of_le (congrArg _ ?_ : _ = excess g b s j (val s j)) (V s hs j hj)⟩
  --> n : ℕ;  i : n < Qnn
  --> ⊢ IsUnit (DD n (1 - g) (min b An + 1) - DD n (1 - g) (min b An)) ∧ (fun n => if Qt n < Qnt then (NN n h (c + 1) - NN n h c) * Ring.inverse (DD n h (c + 1) - DD n h c) else six fun l u => cx n fun x => m x l u) n * (DD n (1 - g) (min b An + 1) - DD n (1 - g) (min b An)) = NN n (1 - g) (min b An + 1) - NN n (1 - g) (min b An)
  · have z : cx (Qkap n) (d · 0) ≠ 0 := fun e => D _ (F.2.2.2.1.2.2.2 n i).1.1 congr(($e).re)
    have P (H : Qhot (Qkap n) ≠ 0) : cx (Qkap n) phi = rest (cx (Qkap n) (d · 0)) 4 := by
      rw [cx_hot, if_neg H, ← phi_eq z, ← cx_im (fun k p => Qphi p (cx k (d · 0)).re (cx k (d · 0)).im) fun k => by simp [cx, k, phi_real]]
      --> ⊢ (cx (Qkap n) fun e => if 2 * Qnc ≤ e then Qphi1 (d e 0) else Qphi (Qim e) (d (Qof e + Qnc) 0) (if Qof e < Qnc then d (Qof e) 0 else 0)) = cx (Qkap n) fun e => Qphi (Qim e) (cx (Qof e) fun x => d x 0).re (cx (Qof e) fun x => d x 0).im
      rcases lt_or_ge (Qkap n) Qnc with k | k
      --> k : Qkap n < Qnc
      · simp [cx, two_mul, k, k.not_ge, Qof, (k.trans_le le_self_add).not_ge]
      --> k : Qnc ≤ Qkap n
      · simp [cx, two_mul, k, k.not_gt, Qof, Qim, phi_real]
    have N (e) : Qn h c e 0 = Qn0 h c e := rfl
    have E (H : Qhot (Qkap n) ≠ 0) : cx (Qkap n) (Qn0 h (c + 1)) = cx (Qkap n) (Qn0 h c) + cx (Qkap n) (d · 0) * cx (Qkap n) m00 := by
      trans cx (Qkap n) (Qn0 h c) * rest (cx (Qkap n) (d · 0)) 0
      --> ⊢ cx (Qkap n) (Qn0 h (c + 1)) = cx (Qkap n) (Qn0 h c) * rest (cx (Qkap n) fun x => d x 0) 0
      · slots [cx_n0 F i, Qd, d]; simp [rest, mul_assoc, ← Complex.exp_add]; ring_nf; /-> ⊢ True ∨ Du.fst (itm n 164) = 0 -/ simp
      --> ⊢ cx (Qkap n) (Qn0 h c) * rest (cx (Qkap n) fun x => d x 0) 0 = …
      slots [m00, cx_hot, H, if_false]; slots [m10, cx_hot, H, if_false]; slots [m20, cx_hot, H, if_false]; slots [m30, P H, cx_hot, H, if_false]
      --> ⊢ … = cx (Qkap n) (Qn0 h c) + (cx (Qkap n) fun x => d x 0) * ((cx (Qkap n) fun e => Qn h c e 0) + (cx (Qkap n) fun x => d x 0) * (((cx (Qkap n) fun e => Qn h c e 0) + (cx (Qkap n) fun x => d x 0) * (((cx (Qkap n) fun e => Qn h c e 0) + (cx (Qkap n) fun x => d x 0) * ((cx (Qkap n) fun e => Qn h c e 0) * rest (cx (Qkap n) fun x => d x 0) 4 / ↑4)) / ↑3)) / ↑2))
      iterate 4 rw [rest_eq z]
      --> ⊢ cx (Qkap n) (Qn0 h c) * (1 + (cx (Qkap n) fun x => d x 0) * (1 + (cx (Qkap n) fun x => d x 0) * (1 + (cx (Qkap n) fun x => d x 0) * (1 + (cx (Qkap n) fun x => d x 0) * rest (cx (Qkap n) fun x => d x 0) (0 + 1 + 1 + 1 + 1) / ↑(↑(0 + 1 + 1 + 1) + 1)) / ↑(↑(0 + 1 + 1) + 1)) / ↑(↑(0 + 1) + 1)) / ↑(↑0 + 1)) = …
      push_cast [N]; ring
    have Δ : DD n h (c + 1) - DD n h c = six fun l u => if u < 2 then if l = 0 then cx (Qkap n) (d · u) else
        cx n (QD h (c + 1) · u) - cx n (QD h c · u) else 0 := by
      slots [DD, sub_sub_sub_cancel_right, LL, six_sub, cx_L F i, d, QD]
      exact six_congr fun _ _ _ _ => by dsimp; /-> x✝² : x✝³ < 2;  x✝ : x✝¹ < 3  ⊢ (long) -/ split_ifs <;> ring
    have a (e u) : Qd h c e u = Qd h (c + 1) e u - d e u := by simp [Qd, d]
    have b (e u) : QH h c e u - QH h (c + 1) e u = QD h (c + 1) e u - QD h c e u := by simp [QD]
    --> ⊢ IsUnit (DD n (1 - g) (min b✝ An + 1) - DD n (1 - g) (min b✝ An)) ∧ … * (DD n (1 - g) (min b✝ An + 1) - DD n (1 - g) (min b✝ An)) = NN n (1 - g) (min b✝ An + 1) - NN n (1 - g) (min b✝ An)
    refine (fun U k => ⟨U, k U⟩ : ∀ _ : IsUnit _, (IsUnit (DD n h (c + 1) - DD n h c) → _) → _ ∧ _) ?_ fun U => ?_
    --> ⊢ IsUnit (DD n h (c + 1) - DD n h c)
    · rw [Δ]; iterate 3 apply TrivSqZeroExt.isUnit_iff_isUnit_fst.2
      --> ⊢ IsUnit (TrivSqZeroExt.fst (TrivSqZeroExt.fst (TrivSqZeroExt.fst (six fun l u => if u < 2 then if l = 0 then cx (Qkap n) fun x => d x u else (cx n fun x => QD h (c + 1) x u) - cx n fun x => QD h c x u else 0))))
      exact z.isUnit
    --> U : IsUnit (DD n h (c + 1) - DD n h c)
    --> ⊢ (fun n => if Qt n < Qnt then (NN n h (c + 1) - NN n h c) * Ring.inverse (DD n h (c + 1) - DD n h c) else six fun l u => cx n fun x => m x l u) n * (DD n (1 - g) (min b✝ An + 1) - DD n (1 - g) (min b✝ An)) = NN n (1 - g) (min b✝ An + 1) - NN n (1 - g) (min b✝ An)
    beta_reduce; split_ifs with t; /-> t : Qt n < Qnt  ⊢ (NN n h (c + 1) - NN n h c) * Ring.inverse (DD n h (c + 1) - DD n h c) * (DD n (1 - g) (min b✝ An + 1) - DD n (1 - g) (min b✝ An)) = NN n (1 - g) (min b✝ An + 1) - NN n (1 - g) (min b✝ An) -/ exact Ring.inverse_mul_cancel_right _ _ U
    --> t : ¬Qt n < Qnt  ⊢ (six fun l u => cx n fun x => m x l u) * … = …
    have H := hot n i t
    --> H : Qhot (Qkap n) ≠ 0
    rw [Δ, NN_six F i h (c + 1), NN_six F i h c, E H]
    slots [M n t]; simp only [ml, b]; slots [a]; slots [m0, m1, cx_sh F i]; slots [m02, m12, cx_hot, H, if_false]; slots [m01, m11, m21, cx_hot, H, if_false]; slots [m00, cx_hot, H, if_false]; slots [m10, cx_hot, H, if_false]; slots [m20, N, cx_hot, H, if_false]
    rw [six_mul, six_sub]
    refine six_congr fun l _ u _ => ?_
    --> l : ℕ;  x✝¹ : l < 2;  u : ℕ;  x✝ : u < 3  ⊢ (long)
    interval_cases l <;> interval_cases u <;> numerals [sum_range_succ, sum_range_zero, Pi.sub_apply, Nat.factorial] <;> push_cast <;> ring
  --> s : ℕ;  hs : s < 2;  j : ℕ;  hj : j < Qnj
  --> ⊢ (total (Qpj j) s fun n u => ∑ o ∈ cols b, QW (Qt n) (1 - u) o • (co u) (AA n g b o ((fun n => if Qt n < Qnt then (NN n h (c + 1) - NN n h c) * Ring.inverse (DD n h (c + 1) - DD n h c) else six fun l u => cx n fun x => m x l u) n))) = val s j
  have A (n) (i : n ∈ range Qnn) (u) (t : ¬Qt n < Qnt) (U : Quse n + (Qihi n - Qilo n) ≠ 0) (hu : u ≤ 2) : ∑ o ∈ cols b, QW (Qt n) (1 - u) o • co u (AA n g b o (six fun l u => cx n (m · l u))) =
      dual (cx n (acc · 0 u)) (cx n (acc · 1 u)) := by
    replace M (k : Qihi n - Qilo n = 0) (u) : cx n (m · 1 u) = 0 := by simp [M n t, M0 n k]
    clear_value m; clear V D M0
    iterate 2 rw [cx_congr (f := (acc · _ u)) fun _ e => by simp only [acc, ← QN.eq_1, Qlive, e]; rfl]
    slots [t, false_or, Nat.not_lt_zero, if_false, Nat.lt_one_iff]
    rw [ite_eq_right_iff (p := _ - _ = 0) |>.2 fun k => ?_]; swap
    --> k : Qihi n - Qilo n = 0
    --> ⊢ 0 = if An < b then ↑(w (Qt n) (1 - u)) * cx n fun x => QN h (c + 1) x 1 u else ((if 1 = 0 then cx n fun e => xm e 0 1 u else (cx n fun e => xm e 0 1 u) + cx n fun e => xm e 1 0 u) - ↑(w (Qt n) (1 - u)) * cx n fun x => QN h c x 1 u) - ∑ x ∈ range (Qng (Qwho c (Qt n) (1 - u)) 0), ↑(v (Qt n) (1 - u) 0 x) * cx n fun x_1 => QN g (Qlev (Qwho c (Qt n) (1 - u)) 0 x) x_1 1 u
    · have (u : ℕ) : cx n (x · 1 u) = 0 := (cx_congr fun _ e => ite_eq_left_iff.2 fun _ =>
        (if_neg (one_ne_zero ·.1)).trans (if_pos ⟨one_ne_zero, .inl (by rwa [Qlive, e])⟩)).trans cx_zero
      slots [xm, QN, one_ne_zero, if_false]; slots [QM]; slots [this, M k]; slots [QD, cx_dead k]; simp
    by_cases! k : An < b
    --> k : An < b  ⊢ (long)
    · slots [t, k, AA, if_true, if_false, NN, co_six _ hu, ← sum_smul, w, cols, c, min_eq_right k.le]
      --> ⊢ (∑ i ∈ if b = An + 2 then {Ano} else range Ano, QW (Qt n) (1 - u) i) • dual (cx n fun x => QN (1 - g) (An + 1) x 0 u) (cx n fun x => QN (1 - g) (An + 1) x 1 u) = dual (↑(if b = An + 2 then QW (Qt n) (1 - u) Ano else ∑ o ∈ range Ano, QW (Qt n) (1 - u) o) * cx n fun x => QN h (An + 1) x 0 u) (↑(if b = An + 2 then QW (Qt n) (1 - u) Ano else ∑ o ∈ range Ano, QW (Qt n) (1 - u) o) * cx n fun x => QN h (An + 1) x 1 u)
      split <;> ext <;> simp [h]
    --> k : b ≤ An  ⊢ (long)
    obtain ⟨b, rfl⟩ := Nat.exists_add_one_eq.2 b0
    --> b0 : 0 < b + 1;  b1 : b + 1 ≤ An + 2;  k : b + 1 ≤ An  ⊢ (long)
    have C : c = b + 1 := min_eq_left k
    have X (l u) : cx n (x · l u) = cx n (x0 · l u) + if l = 0 ∧ u < 2 then 2 * (w (Qt n) (1 - u) : ℂ) else 0 := by
      rw [cx_congr (f := (x · l u)) fun _ e => if_neg (by rwa [Qlive, e]), cx_ite]; split
      --> h✝ : l = 0 ∧ u < 2
      --> ⊢ (cx n fun x => x0 x l u + w2 (Qt (Qof x)) (1 - u) (Qim x)) = (cx n fun x => x0 x l u) + 2 * ↑(w (Qt n) (1 - u))
      · rw [cx_lin.1, cx_im (fun n => w2 (Qt n) (1 - u)) fun _ => rfl]; /-> ⊢ (cx n fun x => x0 x l u) + cc (w2 (Qt n) (1 - u)) = (cx n fun x => x0 x l u) + 2 * ↑(w (Qt n) (1 - u)) -/ simp [cc, w2, Complex.ext_iff]
      --> h✝ : ¬(l = 0 ∧ u < 2)
      --> ⊢ (cx n fun x => if l ≠ 0 ∧ (Qlive x = 0 ∨ Qa + Qna ≤ Qilo (Qof x) ∧ Qzero (Qwho c (Qt (Qof x)) (1 - u)) = 0) then 0 else x0 x l u) = (cx n fun x => x0 x l u) + 0
      rw [add_zero]; refine cx_congr fun _ _ => ite_eq_right_iff.2 fun k => ?_
      --> x✝ : Qof x✝¹ = n
      --> k : l ≠ 0 ∧ (Qlive x✝¹ = 0 ∨ Qa + Qna ≤ Qilo (Qof x✝¹) ∧ Qzero (Qwho c (Qt (Qof x✝¹)) (1 - u)) = 0)
      --> ⊢ 0 = x0 x✝¹ l u
      refine (ite_eq_left_iff.2 fun _ => ?_).symm
      --> x✝¹ : Qof x✝² = n
      --> k : l ≠ 0 ∧ (Qlive x✝² = 0 ∨ Qa + Qna ≤ Qilo (Qof x✝²) ∧ Qzero (Qwho c (Qt (Qof x✝²)) (1 - u)) = 0)
      --> x✝ : ¬Qt (Qof x✝²) < Qnt
      --> ⊢ (w (Qt (Qof x✝²)) (1 - u) * QL h (c + 1) x✝² l (u - 1) + ∑ i ∈ range (Qng (Qwho c (Qt (Qof x✝²)) (1 - u)) 1), v (Qt (Qof x✝²)) (1 - u) 1 i * if l = 0 then Qh g (Qlev (Qwho c (Qt (Qof x✝²)) (1 - u)) 1 i) (Qsh x✝²) (u - 1) else QH g (Qlev (Qwho c (Qt (Qof x✝²)) (1 - u)) 1 i) x✝² (u - 1)) = 0
      simp only [QL, if_neg k.1]; rw [H_zero (k.2.imp_right (⟨·.1, c.add_one_ne_zero⟩)), mul_zero, zero_add]
      --> ⊢ ∑ x ∈ …, v (Qt (Qof x✝²)) (1 - u) 1 x * QH g (Qlev (Qwho c (Qt (Qof x✝²)) (1 - u)) 1 x) x✝² (u - 1) = 0
      exact sum_eq_zero fun i l => mul_eq_zero_of_right _ (H_zero (k.2.imp_right fun z =>
        ⟨z.1, fun e => by have := z.2; rw [Qzero, Qhits] at this; exact one_ne_zero (ite_eq_right_iff.1 (sum_eq_zero_iff.1 this i l) e.symm)⟩))
    have B : b + 1 ≠ An + 2 := by omega
    slots [t, k.not_gt, if_false]; slots [xm, X]
    simp only [fun l u => cx_congr (n := n) (f := (x0 · l u)) fun _ e => by simp only [x0, ← QL.eq_1, e]; /-> hu : u✝ ≤ 2;  l : ℕ;  e : Qof x✝ = n  ⊢ (if Qt n < Qnt then 0 else w (Qt n) (1 - u) * QL h (c + 1) x✝ l (u - 1) + ∑ x ∈ range (Qng (Qwho c (Qt n) (1 - u)) 1), v (Qt n) (1 - u) 1 x * QL g (Qlev (Qwho c (Qt n) (1 - u)) 1 x) x✝ l (u - 1)) = ?m.1508 l u x✝ -/ rfl]
    slots [t, k.not_gt, if_false, w, v, C, cols, B, sum_split F (mem_range.1 i) k, sum_range_succ, sum_range_zero, one_ne_zero, if_true]
    simp only [LL, NN, (co u).map_add, (co u).map_sub, co_six _ hu, co_mul hu, Du.ext_iff, Du.add, Du.sub, Du.sum, Du.smul, Du.mk, Du.ops,
      Complex.real_smul, Complex.ofReal_sum]
    interval_cases u <;> numerals [add_zero, mul_add, mul_sub, sum_add_distrib, sum_sub_distrib, two_mul, add_mul, sum_mul, mul_assoc, h] <;> constructor <;> ring
  have Z (n l) (t : Qt n < Qnt ∨ Qihi n - Qilo n < l) (u) : cx n (acc · l u) = 0 := (cx_congr fun _ e => if_pos (by rwa [Qlive, e])).trans cx_zero
  have S (n) (i : n ∈ range Qnn) (t : ¬Qt n < Qnt) (u) (hu : u ≤ 2) :
      (∑ o ∈ cols b, QW (Qt n) (1 - u) o • co u (AA n g b o (six fun l u => cx n (m · l u)))).snd = cx n (acc · 1 u) := by
    by_cases k : Qihi n - Qilo n = 0; swap; /-> k : ¬Qihi n - Qilo n = 0 -/ exact congr($(A n i u t (by omega) hu).snd)
    --> k : Qihi n - Qilo n = 0
    have a (u) : cx n (m · 1 u) = 0 := by simp [M n t, M0 n k]
    have b (g b u) : cx n (QL g b · 1 u) = 0 ∧ cx n (QN g b · 1 u) = 0 := by slots [QL, QN]; slots [QM]; slots [QD, cx_dead k]; /-> ⊢ (if 1 = 0 then cx n fun e => Qh g b (Qsh e) u else 0) = 0 ∧ (if 1 = 0 then cx n fun e => Qn g b (Qsh e) u else ((0 - 0) * cx n fun e => Qn g b (Qsh e) u) + if u = 0 then 0 else (0 - 0) * cx n fun e => Qn g b (Qsh e) (u - 1)) = 0 -/ simp
    --> ⊢ Du.snd (∑ o ∈ cols b✝, QW (Qt n) (1 - u) o • (co u) (AA n g b✝ o …)) = cx n fun x => acc x 1 u
    rw [Z n 1 (.inr (Nat.lt_one_iff.2 k))]
    --> ⊢ Du.snd (∑ o ∈ cols b✝, QW (Qt n) (1 - u) o • (co u) (AA n g b✝ o (six fun l u => cx n fun x => m x l u))) = 0
    simp only [AA, apply_ite (co u), LL, NN, co_mul hu, (co u).map_add, (co u).map_sub, co_six _ hu]
    simp [apply_ite Du.snd, a, b]
  clear_value acc
  refine congrArg _ (.trans (b := ∑ n ∈ range Qnn, ((if Qhot (Qkap n) = 0 then 0 else
    ((low (Qkap n) (Qpj j) + cx (Qkap n) (Qpt j)) * cx n (full s)).re) + if Qt n < Qnt then 0 else ((itm n (Qpj j)).snd * cx n (p s)).re))
    (sum_congr rfl fun n i => ?_) ?_)
  --> n : ℕ;  i : n ∈ range Qnn  ⊢ (long)
  · have k := mem_range.1 i
    --> k : n < Qnn  ⊢ (long)
    slots [show low _ _ + cx _ (Qpt j) = _ from cx_psi F k _, full]
    rw [cx_congr (f := p s) fun _ e => by unfold p; /-> e : Qof x✝ = n  ⊢ (if Quse (Qof x✝) = 0 then 0 else if s = 0 then acc x✝ 0 0 + acc x✝ 0 2 else acc x✝ 0 1) = ?m.1800 x✝ -/ rw [e]]
    by_cases t : Qt n < Qnt; slots [Z n _ (.inl t)]; /-> t : Qt n < Qnt  ⊢ (long) -/ simp [QW, Qw, t]
    --> t : ¬Qt n < Qnt  ⊢ (long)
    slots [t, hot n k t, if_false, ← Complex.add_re]
    show Complex.re (_ + _) = _; congr 1; rw [← cx_ce F k]
    obtain u | ⟨a, b, c⟩ := (F.2.2.2.2.2.2.2.2.2.2.2.1 n k).2
    --> u : Quse n ≠ 0  ⊢ (long)
    · have A (v) := A n i v t (by omega)
      --> A : ∀ v ≤ 2, ∑ o ∈ cols b, QW (Qt n) (1 - v) o • (co v) … = dual (cx n fun x => acc x 0 v) (cx n fun x => acc x 1 v)
      --> ⊢ (long)
      rw [if_neg u, A 0 zero_le_two, A 1 one_le_two, A 2 le_rfl]; split <;> simp <;> ring
    --> b0 : 0 < b✝;  b1 : b✝ ≤ An + 2
    --> V : ∀ s < 2, ∀ j < Qnj, (if b✝ = An + 2 then Qlow s j - val s j else |val s j - ∑ i ∈ range Qnf, Qout g (b✝ - 1) s i * Qko s j i| - Qres j) ≤ 0
    --> A : ∀ n ∈ range Qnn, ∀ (u : ℕ), ¬Qt n < Qnt → Quse n + (Qihi n - Qilo n) ≠ 0 → u ≤ 2 → ∑ o ∈ cols b✝, QW (Qt n) (1 - u) o • (co u) (AA n g b✝ o …) = …
    --> S : ∀ n ∈ range Qnn, ¬Qt n < Qnt → ∀ u ≤ 2, Du.snd (∑ o ∈ cols b✝, QW (Qt n) (1 - u) o • (co u) (AA n g b✝ o …)) = cx n fun x => acc x 1 u
    --> a : Qnc ≤ n;  b : Qce 0 (n + Qnc) = 0;  c : ∀ j < Qnj, Qlarge (Qpj j) (n + Qnc) = 0  ⊢ (long)
    have e {f : ℕ → ℝ} (h : f (n + Qnc) = 0) : cx n f = 0 := Complex.ext h (if_neg a.not_gt)
    by_cases u : s = 0 <;> simp only [u, if_true, if_false, Du.mul, Du.add, S n i t, le_rfl, zero_le_two, one_le_two] <;>
      simp [← cx_large F k, e b, e (c j hj)]
  --> ⊢ ∑ n ∈ range Qnn, ((if Qhot (Qkap n) = 0 then 0 else ((low (Qkap n) (Qpj j) + cx (Qkap n) (Qpt j)) * cx n (full s)).re) + if Qt n < Qnt then 0 else (Du.snd (itm n (Qpj j)) * cx n (p s)).re) = ∑ q ∈ range 14, Qy (Qpj j) ^ q * ∑ i ∈ range ((Qnj - j) / 16 + 1), blk (j + 16 * i) s q + ∑ i ∈ range (Qcnt 0 j), small s j (Qlist 0 j i + Qnc) + ∑ t ∈ range Qnu, large s t (Qz (Qtn t) (Qpj j))
  obtain ⟨N, -, K, L⟩ := F.2.2.2.1
  --> N : ∀ t < Qnu, ∀ k < Qnk (Qcl t), Qnode t k < Qnn ∧ Qt (Qnode t k) = t ∧ Qk (Qnode t k) = k
  --> K : ∀ k < Qnq, (∀ i < Qfst (k + 1) - Qfst k, Qfst k + i < Qnn ∧ Qkap (Qfst k + i) = k) ∧ (k < Qnc ∧ Qfst k = k ∧ Qfst (k + 1) = k + 1 ∨ Qnc ≤ k ∧ Qnc ≤ Qfst k)
  rw [sum_add_distrib, sum_pairs (e := (Qfst · + ·)) Qkap (fun n => n - Qfst (Qkap n)) _
    (fun k l i q => have := (K k l).1 i q; ⟨this.1, by simp [this]⟩) fun n k => by have := (L n k).1; omega, sum_node F]
  --> ⊢ ((∑ t ∈ range Qnq, ∑ k ∈ range (Qfst (t + 1) - Qfst t), if Qhot (Qkap (Qfst t + k)) = 0 then 0 else ((low (Qkap (Qfst t + k)) (Qpj j) + cx (Qkap (Qfst t + k)) (Qpt j)) * cx (Qfst t + k) (full s)).re) + ∑ t ∈ range Qnu, ∑ k ∈ range (Qnk (Qcl t)), if Qt (Qnode t k) < Qnt then 0 else (Du.snd (itm (Qnode t k) (Qpj j)) * cx (Qnode t k) (p s)).re) = …
  refine congrArg₂ _ (.trans (b := ∑ k ∈ range Qnq, if Qhot k = 0 then 0 else ((low k (Qpj j) * cx k (a s)).re + (cx k (small s j)).re))
    (sum_congr rfl fun k i => ?_) ?_) (sum_congr rfl fun t i => ?_) <;> try rw [mem_range] at i
  --> k : ℕ;  i : k < Qnq
  --> ⊢ (∑ k_1 ∈ range (Qfst (k + 1) - Qfst k), if Qhot (Qkap (Qfst k + k_1)) = 0 then 0 else ((low (Qkap (Qfst k + k_1)) (Qpj j) + cx (Qkap (Qfst k + k_1)) (Qpt j)) * cx (Qfst k + k_1) (full s)).re) = if Qhot k = 0 then 0 else (low k (Qpj j) * cx k (a s)).re + (cx k (small s j)).re
  · rw [cx_mul, ← Complex.add_re, ← add_mul, sum_congr rfl fun _ l => by rw [((K k i).1 _ (mem_range.1 l)).2], sum_ite_irrel, sum_const_zero, ← Complex.re_sum, ← mul_sum]
    --> ⊢ (if Qhot k = 0 then 0 else ((low k (Qpj j) + cx k (Qpt j)) * ∑ i ∈ range (Qfst (k + 1) - Qfst k), cx (Qfst k + i) (full s)).re) = if Qhot k = 0 then 0 else ((low k (Qpj j) + cx k (Qpt j)) * cx k (a s)).re
    congr 3
    --> ⊢ ∑ i ∈ range (Qfst (k + 1) - Qfst k), cx (Qfst k + i) (full s) = cx k (a s)
    obtain l | l := (K k i).2
    --> l : k < Qnc ∧ Qfst k = k ∧ Qfst (k + 1) = k + 1
    · simp [cx, a, l, two_mul, l.1.trans_le le_self_add]
    --> l : Qnc ≤ k ∧ Qnc ≤ Qfst k
    · simp [cx, a, l.1.not_gt, two_mul, (l.2.trans le_self_add).not_gt, Complex.ext_iff]
  --> ⊢ (∑ k ∈ range Qnq, if Qhot k = 0 then 0 else (low k (Qpj j) * cx k (a s)).re + (cx k (small s j)).re) = …
  · rw [sum_congr rfl fun _ _ => ite_zero_add .., sum_add_distrib, sum_list F two_pos hj, sum_filter]
    --> ⊢ ((∑ x ∈ range Qnq, if Qhot x = 0 then 0 else (low x (Qpj j) * cx x (a s)).re) + ∑ x ∈ range Qnq, if Qhot x = 0 then 0 else (cx x (small s j)).re) = … + ∑ a ∈ range Qnq, if Qmode 0 j a ≠ 0 then small s j (a + Qnc) else 0
    refine congrArg₂ _ (.trans ?_ (sum_congr rfl fun q _ => congrArg _ ((sum_blocks (tiny · s q) ..).trans (sum_congr rfl fun i k =>
      sum_list F one_lt_two (Nat.add_lt_of_lt_sub' (mem_range.1 k)) (coef s q))).symm)) (sum_congr rfl fun k _ => ?_); swap
    --> k : ℕ;  x✝ : k ∈ range Qnq
    --> ⊢ (if Qhot k = 0 then 0 else (cx k (small s j)).re) = if Qmode 0 j k ≠ 0 then small s j (k + Qnc) else 0
    · by_cases z : Qhot k = 0; /-> z : Qhot k = 0 -/ simp [Qmode, z]
      --> z : ¬Qhot k = 0
      rw [Qmode, if_neg z, if_neg z, ite_not]; refine (ite_eq_right_iff.2 fun e => ?_).symm
      --> e : (if 0 = 0 then Qnear (Qfst k) (Qpj j) else if Qjc k = j + 1 then 1 else 0) = 0
      --> ⊢ 0 = (cx k (small s j)).re
      rw [cx_mul, cx_congr fun _ l => by rw [Qpt, l, Qpsi, if_pos (by exact e)], cx_zero, zero_mul]; /-> ⊢ 0 = Complex.re 0 -/ rfl
    --> ⊢ … = ∑ q ∈ range 14, Qy (Qpj j) ^ q * ∑ i ∈ range (Qnj - j), ∑ n ∈ range Qnq with Qmode 1 (j + i) n ≠ 0, coef s q (n + Qnc)
    simp only [sum_filter, sum_comm (t := range Qnq), mul_sum (range Qnq), low, ite_sum_zero, sum_mul, Complex.re_sum]
    --> ⊢ (∑ x ∈ range Qnq, if Qhot x = 0 then 0 else ∑ i ∈ range 14, ((if 2 * Qpj j < Qpc (Qfst x) then ↑(Qy (Qpj j) ^ i) * cx x fun x => Qco x i else 0) * cx x (a s)).re) = ∑ y ∈ range Qnq, ∑ x ∈ range 14, Qy (Qpj j) ^ x * ∑ x_1 ∈ range (Qnj - j), if Qmode 1 (j + x_1) y ≠ 0 then coef s x (y + Qnc) else 0
    congr! 1 with k i
    --> k : ℕ;  i : k ∈ range Qnq
    --> ⊢ (if Qhot k = 0 then 0 else ∑ i ∈ range 14, ((if 2 * Qpj j < Qpc (Qfst k) then ↑(Qy (Qpj j) ^ i) * cx k fun x => Qco x i else 0) * cx k (a s)).re) = ∑ x ∈ range 14, Qy (Qpj j) ^ x * ∑ x_1 ∈ range (Qnj - j), if Qmode 1 (j + x_1) k ≠ 0 then coef s x (k + Qnc) else 0
    by_cases z : Qhot k = 0; simp [Qmode, z]
    --> z : ¬Qhot k = 0
    rw [if_neg z]; congr! 1 with q
    --> q : ℕ;  a✝ : q ∈ range 14
    --> ⊢ ((if 2 * Qpj j < Qpc (Qfst k) then ↑(Qy (Qpj j) ^ q) * cx k fun x => Qco x q else 0) * cx k (a s)).re = Qy (Qpj j) ^ q * ∑ x ∈ range (Qnj - j), if Qmode 1 (j + x) k ≠ 0 then coef s q (k + Qnc) else 0
    obtain ⟨a, b⟩ := F.2.2.2.2.2.2.2.2.2.2.2.2.2.1 k (mem_range.1 i) j hj
    --> b0 : 0 < b✝;  b1 : b✝ ≤ An + 2
    --> V : ∀ s < 2, ∀ j < Qnj, (if b✝ = An + 2 then Qlow s j - val s j else |val s j - ∑ i ∈ range Qnf, Qout g (b✝ - 1) s i * Qko s j i| - Qres j) ≤ 0
    --> A : ∀ n ∈ range Qnn, ∀ (u : ℕ), ¬Qt n < Qnt → Quse n + (Qihi n - Qilo n) ≠ 0 → u ≤ 2 → ∑ o ∈ cols b✝, QW (Qt n) (1 - u) o • (co u) (AA n g b✝ o …) = …
    --> S : ∀ n ∈ range Qnn, ¬Qt n < Qnt → ∀ u ≤ 2, Du.snd (∑ o ∈ cols b✝, QW (Qt n) (1 - u) o • (co u) (AA n g b✝ o …)) = cx n fun x => acc x 1 u
    --> a : Qjc k ≤ Qnj;  b : if 2 * Qpj j < Qpc (Qfst k) then j < Qjc k else Qjc k ≤ j
    --> ⊢ (… * cx k (a✝¹ s)).re = …
    have e (i) : Qmode 1 (j + i) k ≠ 0 ↔ j < Qjc k ∧ i = Qjc k - j - 1 := by simp [Qmode, z]; /-> ⊢ Qjc k = j + i + 1 ↔ j < Qjc k ∧ i = Qjc k - j - 1 -/ omega
    rw [show coef s q (k + Qnc) = (cx k (coef s q)).re from rfl, cx_mul]
    --> ⊢ … = Qy (Qpj j) ^ q * ∑ x ∈ range (Qnj - j), if Qmode 1 (j + x) k ≠ 0 then ((cx k fun e => Qco e q) * cx k (a✝¹ s)).re else 0
    simp only [e, ite_and]
    --> ⊢ … = Qy (Qpj j) ^ q * ∑ x ∈ range (Qnj - j), if j < Qjc k then if x = Qjc k - j - 1 then ((cx k fun x => Qco x q) * cx k (a✝¹ s)).re else 0 else 0
    split_ifs at b with l; /-> l : 2 * Qpj j < Qpc (Qfst k);  b : j < Qjc k -/ simp [l, b, show Qjc k - j - 1 < Qnj - j by omega, mul_assoc, -Complex.ofReal_pow]
    --> l : ¬2 * Qpj j < Qpc (Qfst k);  b : Qjc k ≤ j
    simp [l, b.not_gt]
  --> t : ℕ;  i : t < Qnu  ⊢ (∑ k ∈ range (Qnk (Qcl t)), …) = large s t (Qz (Qtn t) (Qpj j))
  rw [sum_congr rfl fun k l => by simp only [N t i k (mem_range.1 l), item, Du.mk]; /-> k : ℕ;  l : k ∈ range (Qnk (Qcl t))  ⊢ (if t < Qnt then 0 else ((if Qz (Qtn t) (Qpj j) = 0 then 0 else cc (Qc (Qcl t) (Qz (Qtn t) (Qpj j)) k)) * cx (Qnode t k) (p s)).re) = ?m.2661 k -/ rfl]
  --> ⊢ (∑ k ∈ range (Qnk (Qcl t)), if t < Qnt then 0 else ((if Qz (Qtn t) (Qpj j) = 0 then 0 else cc (Qc (Qcl t) (Qz (Qtn t) (Qpj j)) k)) * cx (Qnode t k) (p s)).re) = large s t (Qz (Qtn t) (Qpj j))
  generalize Qz _ _ = z
  --> z : ℕ
  --> ⊢ (∑ k ∈ range (Qnk (Qcl t)), if t < Qnt then 0 else ((if z = 0 then 0 else cc (Qc (Qcl t) z k)) * cx (Qnode t k) (p s)).re) = large s t z
  rcases lt_or_ge t Qnt with T | T; /-> T : t < Qnt -/ simp [large, T, T.not_ge]
  --> T : Qnt ≤ t
  simp only [T.not_gt, if_false]
  --> ⊢ ∑ x ∈ range (Qnk (Qcl t)), ((if z = 0 then 0 else cc (Qc (Qcl t) z x)) * cx (Qnode t x) (p s)).re = large s t z
  by_cases! l : z = 0 ∨ 200 ≤ z
  --> l : z = 0 ∨ 200 ≤ z
  · rcases l with l | l; simp [large, l]; simp only [large, l.not_gt, fun k => @Qc_zero (Qcl t) z k (by omega)]; /-> l : 200 ≤ z  ⊢ ∑ x ∈ range (Qnk (Qcl t)), ((if z = 0 then 0 else 0) * cx (Qnode t x) (p s)).re = if Qnt ≤ t ∧ z ≠ 0 ∧ False then ∑ k ∈ range (Qlen (Qcl t) z), big s (Qat (Qcl t) z + k) (Qnode t (Qlo (Qcl t) z + k)) else 0 -/ simp
  --> l : z ≠ 0 ∧ z < 200
  have := (of_one (F.2.2.1 _ (F.2.1.2.1 t i).2.2.1) z l.2).imp_right And.left
  --> this : Qlen (Qcl t) z = 0 ∨ Qlo (Qcl t) z + Qlen (Qcl t) z ≤ Qnk (Qcl t)
  simp only [large, T, true_and, if_pos l, if_neg l.1]
  --> ⊢ ∑ x ∈ range (Qnk (Qcl t)), (cc (Qc (Qcl t) z x) * cx (Qnode t x) (p s)).re = ∑ k ∈ range (Qlen (Qcl t) z), big s (Qat (Qcl t) z + k) (Qnode t (Qlo (Qcl t) z + k))
  exact (sum_window (a := Qlo (Qcl t) z) _ (by omega) fun k _ _ => by simp [@Qc_zero (Qcl t) z k (by omega)]).trans
    (sum_congr rfl fun k q => by
      --> k : ℕ;  q : k ∈ range (Qlen (Qcl t) z)
      --> ⊢ (cc (Qc (Qcl t) z (Qlo (Qcl t) z + k)) * cx (Qnode t (Qlo (Qcl t) z + k)) (p s)).re = …
      rw [mem_range] at q
      --> q : k < Qlen (Qcl t) z
      have e := N t i (Qlo (Qcl t) z + k) (by omega)
      --> e : Qnode t (Qlo (Qcl t) z + k) < Qnn ∧ Qt (Qnode t (Qlo (Qcl t) z + k)) = t ∧ Qk (Qnode t (Qlo (Qcl t) z + k)) = Qlo (Qcl t) z + k
      obtain ⟨a, -, c⟩ | ⟨a, -, c, -⟩ := (L _ e.1).2.1 <;> rw [e.2.1, e.2.2] at c
      --> a : Qnode t (Qlo (Qcl t) z + k) < Qnc;  c : Qcx (Qcl t) (Qlo (Qcl t) z + k) = 1
      exacts [by simp [big, cc, cx, Qc, a, c, l, q], by simp [big, cc, cx, Qc, a.not_gt, l, q]])

end
end GT.Lat

end

section -- Mc.DomRoad


/-! What one step of a `Chain` says about the density of the risk in `log y`. -/

namespace GT.Dom
open MeasureTheory Finset DE Half Function
open scoped ENNReal NNReal Plant

noncomputable section

variable {M : Model} {μ : Measure ℝ} {W V Z O : Measure Msg} {Φ : Msg → ℝ} {t : ℝ} {S : Steps}

scoped instance fin_real (μ : Measure ℝ) [h : Cpt μ] : IsFiniteMeasure μ := h.fin

@[scoped fun_prop] theorem meas_bare : Measurable bare := Plant.continuous_bare.measurable

instance cpt_bare [Cpt μ] : Cpt (μ.map bare) := .cont Plant.continuous_bare fun _ => Plant.bare_nonneg

def Full (μ : Measure ℝ) (W : Measure Msg) : Prop := ∀ Φ, Lin Φ → J W Φ = J μ fun y => Φ (bare y)

theorem full_iff : Full μ W ↔ Le false W (μ.map bare) ∧ Le false (μ.map bare) W := by
  simp only [le_false, ← forall_and, ← le_antisymm_iff]
  --> ⊢ Full μ W ↔ ∀ (x : Msg → ℝ), Lin x → J W x = J (Measure.map bare μ) x
  exact forall₂_congr fun _ h => by rw [J_map h.meas meas_bare]

theorem Full.le (h : Full μ W) : Le false W (μ.map bare) := (full_iff.1 h).1

theorem Full.ge (h : Full μ W) : Le false (μ.map bare) W := (full_iff.1 h).2

theorem lintegral_marg (h : Measurable Φ) {ψ} (hψ : Measurable ψ) :
    ∫⁻ y, ψ y ∂(W.withDensity fun x => .ofReal (Φ x)).map Prod.fst = ∫⁻ x, .ofReal (Φ x) * ψ x.1 ∂W :=
  (lintegral_map hψ measurable_fst).trans (lintegral_withDensity_eq_lintegral_mul _ h.ennreal_ofReal (hψ.comp measurable_fst))

theorem cpt_over [k : Cpt μ] (h : DE.Over μ W) : Cpt W := by
  obtain ⟨rfl, ⟨b, hb⟩, -⟩ := h
  --> k : Cpt (Measure.map Prod.fst W);  b : ℝ;  hb : ∀ᵐ (x : Msg) ∂W, ∀ (s : Bool), lik x s ∈ Set.Icc 0 b
  obtain ⟨_, K, a, b, c⟩ := k
  --> hb : ∀ᵐ (x : Msg) ∂W, ∀ (s : Bool), lik x s ∈ Set.Icc 0 b✝
  --> fin✝ : IsFiniteMeasure (Measure.map Prod.fst W);  K : Set ℝ;  a : IsCompact K;  b : ∀ x ∈ K, 0 ≤ x
  --> c : ∀ᵐ (x : ℝ) ∂Measure.map Prod.fst W, x ∈ K
  exact ⟨Measure.isFiniteMeasure_of_map measurable_fst.aemeasurable, _, a.prod (isCompact_Icc.prod isCompact_Icc),
    fun x h => ⟨b _ h.1, h.2.1.1, h.2.2.1⟩, ((ae_of_ae_map measurable_fst.aemeasurable c).and hb).mono
    fun _ h => ⟨h.1, h.2 false, h.2 true⟩⟩

theorem Lin.basis (h : Lin Φ) {y} (hy : 0 ≤ y) : 0 ≤ Φ (y, 1, 0) ∧ 0 ≤ Φ (y, 0, 1) := by simp [h.nonneg, nonneg_mk, hy]

theorem Lin.J_bare [Cpt μ] (h : Lin Φ) : J μ (fun y => Φ (bare y)) = J μ (fun y => Φ (y, 1, 0)) + J μ fun y => Φ (y, 0, 1) := by
  have := h.meas
  --> this : Measurable Φ
  rw [← J_add (by fun_prop) (fun _ k => (h.basis k).1) fun _ k => (h.basis k).2]
  --> ⊢ (J μ fun y => Φ (bare y)) = J μ fun x => Φ (x, 1, 0) + Φ (x, 0, 1)
  simp [bare, h.eq (_, 1, 1)]

theorem full_over [Cpt μ] (h : DE.Over μ W) : Full μ W := fun Φ k => by
  --> ⊢ J W Φ = J μ fun y => Φ (bare y)
  have := cpt_over h
  --> this : Cpt W
  have := k.meas
  --> this : Measurable Φ
  rw [k.J_bare, J_congr fun x _ => k.eq x, J_add (by fun_prop) (fun _ h => by exact mul_nonneg h.2.1 (k.basis h.1).1)
    fun _ h => by exact mul_nonneg h.2.2 (k.basis h.1).2]
  --> ⊢ ((J W fun x => x.2.1 * Φ (x.1, 1, 0)) + J W fun x => x.2.2 * Φ (x.1, 0, 1)) = (J μ fun y => Φ (y, 1, 0)) + J μ fun y => Φ (y, 0, 1)
  have e (s) {f} (hf : Measurable f) : J W (fun x => lik x s * f x.1) = J μ f := by
    rw [← h.mean s, J, J, lintegral_marg cont_lik.measurable hf.ennreal_ofReal]
    --> ⊢ ∫⁻ (x : Msg), ENNReal.ofReal (lik x s * f x.1) ∂W = ∫⁻ (x : Msg), ENNReal.ofReal (lik x s) * ENNReal.ofReal (f x.1) ∂W
    exact lintegral_congr_ae ((ae_nonneg W).mono fun _ h => ENNReal.ofReal_mul (lik_nonneg h s))
  rw [← e false (by fun_prop), ← e true (by fun_prop)]
  --> ⊢ … = (J W fun x => lik x false * Φ (x.1, 1, 0)) + J W fun x => lik x true * Φ (x.1, 0, 1)
  rfl

theorem lin_lik {A : Set ℝ} (hA : MeasurableSet A) (h0 : 0 ∉ A) {c : ℝ} (hc : 0 ≤ c) (s) :
    Lin ((Prod.fst ⁻¹' A).indicator (c * lik · s)) :=
  ⟨.indicator (by fun_prop) (measurable_fst hA), fun _ h => Set.indicator_apply_nonneg fun _ => mul_nonneg hc (lik_nonneg h s),
    by cases s <;> classical simp [Set.indicator_apply, lik, mul_comm], if_neg h0⟩

theorem J_indicator {X : Type} [MeasurableSpace X] {W : Measure X} {A Φ} (hA : MeasurableSet A) :
    J W (A.indicator Φ) = J (W.restrict A) Φ :=
  (congrArg _ (Set.indicator_comp_of_zero ENNReal.ofReal_zero).symm).trans (lintegral_indicator hA _)

theorem J_bare {A : Set ℝ} (hA : MeasurableSet A) (f : _ → ℝ) :
    J ((μ.map bare).restrict (Prod.fst ⁻¹' A)) (f ·.2) = .ofReal (f (1, 1)) * μ A := by
  rw [Measure.restrict_map meas_bare (measurable_fst hA)]
  --> ⊢ (J (Measure.map bare (μ.restrict (bare ⁻¹' Prod.fst ⁻¹' A))) fun x => f x.2) = ENNReal.ofReal (f (1, 1)) * μ A
  exact ((measurableEmbedding_prod_mk_right _).lintegral_map _).trans (setLIntegral_const (μ := μ) A (.ofReal (f (1, 1))))

theorem Le.part (h : Le false O (μ.map bare)) {A : Set ℝ} (hA : MeasurableSet A) (h0 : 0 ∉ A) {c : ℝ} (hc : 0 ≤ c) (s) :
    J (O.restrict (Prod.fst ⁻¹' A)) (c * lik · s) ≤ .ofReal c * μ A := by
  grw [← J_indicator (measurable_fst hA), le_false.1 h _ (lin_lik hA h0 hc s), J_indicator (measurable_fst hA)]
  --> ⊢ (J ((Measure.map bare μ).restrict (Prod.fst ⁻¹' A)) fun x => c * lik x s) ≤ ENNReal.ofReal c * μ A
  exact (J_bare hA fun p => c * lik (0, p) s).trans_le (by simp [lik])

theorem Full.part (h : Full μ O) {A : Set ℝ} (hA : MeasurableSet A) (h0 : 0 ∉ A) {c : ℝ} (hc : 0 ≤ c) (s) :
    J (O.restrict (Prod.fst ⁻¹' A)) (c * lik · s) = .ofReal c * μ A := (h.le.part hA h0 hc s).antisymm <| by
  --> ⊢ ENNReal.ofReal c * μ A ≤ J (O.restrict (Prod.fst ⁻¹' A)) fun x => c * lik x s
  grw [← J_indicator (measurable_fst hA), ← le_false.1 h.ge _ (lin_lik hA h0 hc s), J_indicator (measurable_fst hA)]
  --> ⊢ ENNReal.ofReal c * μ A ≤ J ((Measure.map bare μ).restrict (Prod.fst ⁻¹' A)) fun x => c * lik x s
  exact (J_bare hA fun p => c * lik (0, p) s).ge.trans' (by simp [lik])

theorem Full.isOver [k : Cpt W] (h : Full μ W) (e : W.map Prod.fst = μ) (h0 : μ {0} = 0) : DE.Over μ W := by
  refine ⟨e, ?_, fun s => Measure.ext fun A hA => ?_⟩
  --> ⊢ ∃ C, ∀ᵐ (x : Msg) ∂W, ∀ (s : Bool), lik x s ∈ Set.Icc 0 C
  · obtain ⟨-, K, a, b, c⟩ := k
    --> K : Set Msg;  a : IsCompact K;  b : ∀ x ∈ K, 0 ≤ x;  c : ∀ᵐ (x : Msg) ∂W, x ∈ K
    obtain ⟨C, hC⟩ := a.isBounded.bddAbove
    --> C : Msg;  hC : C ∈ upperBounds K
    exact ⟨max C.2.1 C.2.2, c.mono fun x h s => ⟨lik_nonneg (b x h) s,
      s.rec (le_max_of_le_left (hC h).2.1) (le_max_of_le_right (hC h).2.2)⟩⟩
  --> s : Bool;  A : Set ℝ;  hA : MeasurableSet A
  --> ⊢ (Measure.map Prod.fst (W.withDensity fun x => ENNReal.ofReal (lik x s))) A = μ A
  replace hA := hA.diff (.singleton 0)
  --> hA : MeasurableSet (A \ {0})
  rw [← measure_sdiff_null h0, ← measure_sdiff_null ((withDensity_absolutelyContinuous ..).map measurable_fst (e.symm ▸ h0)),
    Measure.map_apply measurable_fst hA, withDensity_apply']
  --> ⊢ ∫⁻ (a : ℝ × ℝ × ℝ) in Prod.fst ⁻¹' (A \ {0}), ENNReal.ofReal (lik a s) ∂W = μ (A \ {0})
  simpa [J] using h.part hA (by simp) zero_le_one s

theorem cont_kink {ψ a} (h : Continuous ψ) : Continuous (kink ψ a) := by unfold kink; /-> ⊢ Continuous fun x => ψ x.1 * min x.2.1 (a * x.1 * x.2.2) -/ fun_prop

theorem kink_nonneg {ψ a} (h : 0 ≤ ψ) (ha : 0 ≤ a) [Cpt W] : 0 ≤ᵐ[W] kink ψ a :=
  (ae_nonneg W).mono fun _ k => mul_nonneg (h _) (le_min k.2.1 (mul_nonneg (mul_nonneg ha k.1) k.2.2))

theorem J_kink {ψ a} (hψ : Continuous ψ) (h : 0 ≤ ψ) (ha : 0 ≤ a) [Cpt W] : J W (kink ψ a) = .ofReal (∫ x, kink ψ a x ∂W) :=
  (ofReal_integral_eq_lintegral_ofReal (int W fun _ _ => (cont_kink hψ).continuousAt) (kink_nonneg h ha)).symm

theorem kinks_of [Cpt W] [Cpt V] (h : ∀ ψ, Continuous ψ → 0 ≤ ψ → ∀ a > 0, ∫ x, kink ψ a x ∂W ≤ ∫ x, kink ψ a x ∂V)
    (K : Kink) : J W K.f ≤ J V K.f := by
  let g (a) (x : Msg) : ℝ≥0∞ := min (.ofReal x.2.1) (a * .ofReal (x.1 * x.2.2))
  have h1 (a) (ha : a ≠ ⊤) {ψ} (hψ : Measurable ψ) : ∫⁻ x, g a x * ψ x.1 ∂W ≤ ∫⁻ x, g a x * ψ x.1 ∂V := by
    lift a to ℝ≥0 using ha
    --> a : ℝ≥0  ⊢ ∫⁻ (x : Msg), g (↑a) x * ψ x.1 ∂W ≤ ∫⁻ (x : Msg), g (↑a) x * ψ x.1 ∂V
    rcases eq_zero_or_pos a with rfl | ha
    --> ⊢ ∫⁻ (x : Msg), g (↑0) x * ψ x.1 ∂W ≤ ∫⁻ (x : Msg), g (↑0) x * ψ x.1 ∂V
    · simp [g]
    --> ha : 0 < a
    have hc := cont_kink (a := a) continuous_one
    --> hc : Continuous (kink 1 ↑a)
    rw [show g a = fun x => .ofReal (kink 1 a x) by simp [g, kink, mul_assoc]]
    --> ⊢ ∫⁻ (x : Msg), (fun x => ENNReal.ofReal (kink 1 (↑a) x)) x * ψ x.1 ∂W ≤ ∫⁻ (x : Msg), (fun x => ENNReal.ofReal (kink 1 (↑a) x)) x * ψ x.1 ∂V
    simp only [← lintegral_marg hc.measurable hψ]
    --> ⊢ ∫⁻ (y : ℝ), ψ y ∂Measure.map Prod.fst (W.withDensity fun x => ENNReal.ofReal (kink 1 (↑a) x)) ≤ ∫⁻ (y : ℝ), ψ y ∂Measure.map Prod.fst (V.withDensity fun x => ENNReal.ofReal (kink 1 (↑a) x))
    have this (W) [Cpt W] := isFiniteMeasure_withDensity_ofReal (int W fun _ _ => hc.continuousAt).2
    --> this : ∀ (W : Measure Msg) [Cpt W], IsFiniteMeasure (W.withDensity fun x => ENNReal.ofReal (kink 1 (↑a) x))
    refine lintegral_mono' (Measure.le_iff.2 fun s hs => ?_) le_rfl
    --> s : Set ℝ;  hs : MeasurableSet s  ⊢ (Measure.map Prod.fst …) s ≤ (Measure.map Prod.fst …) s
    rw [hs.measure_eq_iSup_isClosed_of_ne_top (measure_ne_top _ _)]
    --> ⊢ ⨆ K, ⨆ (_ : K ⊆ s), ⨆ (_ : IsClosed K), … K ≤ …
    refine iSup₂_le fun F hs => iSup_le fun hF => (le_of_tendsto_of_tendsto' (HasOuterApproxClosed.tendsto_lintegral_apprSeq hF _)
      (HasOuterApproxClosed.tendsto_lintegral_apprSeq hF _) fun n => ?_).trans (measure_mono hs)
    --> F : Set ℝ;  hs : F ⊆ s;  hF : IsClosed F;  n : ℕ
    --> ⊢ ∫⁻ (x : ℝ), ↑((hF.apprSeq n) x) ∂Measure.map Prod.fst … ≤ ∫⁻ (x : ℝ), ↑((hF.apprSeq n) x) ∂Measure.map Prod.fst …
    generalize hF.apprSeq n = f
    --> f : BoundedContinuousFunction ℝ ℝ≥0  ⊢ ∫⁻ (x : ℝ), ↑(f x) ∂… ≤ ∫⁻ (x : ℝ), ↑(f x) ∂…
    have hf := NNReal.continuous_coe.comp f.continuous
    --> hf : Continuous (NNReal.toReal ∘ ⇑f)
    have e (W) [Cpt W] : ∫⁻ x, .ofReal (kink 1 a x) * f x.1 ∂W = .ofReal (∫ x, kink (NNReal.toReal ∘ f) a x ∂W) := by
      rw [← J_kink hf (fun _ => (f _).2) a.coe_nonneg]
      --> ⊢ ∫⁻ (x : Msg), ENNReal.ofReal (kink 1 (↑a) x) * ↑(f x.1) ∂W = J W (kink (NNReal.toReal ∘ ⇑f) ↑a)
      simp [J, kink, mul_comm _ (f _ : ℝ≥0∞)]
    simp only [lintegral_marg hc.measurable f.measurable_coe_ennreal_comp, e]
    --> ⊢ ENNReal.ofReal (∫ (x : Msg), kink (NNReal.toReal ∘ ⇑f) (↑a) x ∂W) ≤ ENNReal.ofReal (∫ (x : Msg), kink (NNReal.toReal ∘ ⇑f) (↑a) x ∂V)
    exact ENNReal.ofReal_le_ofReal (h _ hf (fun _ => (f _).2) a ha)
  have := K.ma
  --> this : Measurable K.a
  have := K.mb
  --> this : Measurable K.b
  have ha : Measurable fun y => ENNReal.ofReal (K.b y / (K.a y * y)) := by fun_prop
  have e (W) [Cpt W] : J W K.f = ⨆ n, ∫⁻ x, g (SimpleFunc.eapprox (fun y => .ofReal (K.b y / (K.a y * y))) n x.1) x * K.a x.1 ∂W := by
    rw [← lintegral_iSup (fun _ => by fun_prop) fun _ _ h x => by
      --> x✝¹ x✝ : ℕ;  h : x✝¹ ≤ x✝;  x : Msg
      --> ⊢ g ((SimpleFunc.eapprox … x✝¹) x.1) x * ↑(K.a x.1) ≤ g ((SimpleFunc.eapprox (fun y => ENNReal.ofReal (↑(K.b y) / (↑(K.a y) * y))) x✝) x.1) x * ↑(K.a x.1)
      simp only [g]; /-> ⊢ min (ENNReal.ofReal x.2.1) (… x.1 * ENNReal.ofReal (x.1 * x.2.2)) * ↑(K.a x.1) ≤ min (ENNReal.ofReal x.2.1) (… x.1 * ENNReal.ofReal (x.1 * x.2.2)) * ↑(K.a x.1) -/ grw [show SimpleFunc.eapprox _ _ x.1 ≤ _ from SimpleFunc.monotone_eapprox _ h x.1]]
    --> ⊢ J W K.f = ∫⁻ (a : Msg), ⨆ n, g (… a.1) a * ↑(K.a a.1) ∂W
    refine lintegral_congr_ae ((ae_nonneg W).mono fun x h => ?_)
    --> x : Msg;  h : 0 ≤ x  ⊢ (fun x => ENNReal.ofReal (K.f x)) x = (fun a => …) x
    have : 0 ≤ x.1 := h.1
    simp only [g, ← ENNReal.iSup_mul, ← inf_iSup_eq, SimpleFunc.iSup_eapprox_apply ha]
    --> ⊢ ENNReal.ofReal (K.f x) = min (ENNReal.ofReal x.2.1) (ENNReal.ofReal (↑(K.b x.1) / (↑(K.a x.1) * x.1)) * ENNReal.ofReal (x.1 * x.2.2)) * ↑(K.a x.1)
    rw [← ENNReal.ofReal_mul (by positivity), ← ENNReal.ofReal_min, ← ENNReal.ofReal_coe_nnreal,
      ← ENNReal.ofReal_mul' (K.a _).coe_nonneg, Kink.f]
    --> ⊢ ENNReal.ofReal (min (↑(K.a x.1) * x.2.1) (↑(K.b x.1) * x.2.2)) = ENNReal.ofReal (min x.2.1 (↑(K.b x.1) / (↑(K.a x.1) * x.1) * (x.1 * x.2.2)) * ↑(K.a x.1))
    by_cases h0 : K.a x.1 = 0
    --> h0 : K.a x.1 = 0
    · simp [h0]
    --> h0 : ¬K.a x.1 = 0
    rw [min_mul_of_nonneg _ _ (K.a _).coe_nonneg, mul_comm]
    --> ⊢ ENNReal.ofReal (min (x.2.1 * ↑(K.a x.1)) (↑(K.b x.1) * x.2.2)) = ENNReal.ofReal (min (x.2.1 * ↑(K.a x.1)) (↑(K.b x.1) / (↑(K.a x.1) * x.1) * (x.1 * x.2.2) * ↑(K.a x.1)))
    congr 2
    --> ⊢ ↑(K.b x.1) * x.2.2 = ↑(K.b x.1) / (↑(K.a x.1) * x.1) * (x.1 * x.2.2) * ↑(K.a x.1)
    rcases this.eq_or_lt' with h | h
    --> h : x.1 = 0
    exacts [by simp [h, K.zero], by field]
  rw [e, e]
  --> ⊢ ⨆ n, ∫⁻ (x : Msg), g ((SimpleFunc.eapprox (fun y => ENNReal.ofReal (↑(K.b y) / (↑(K.a y) * y))) n) x.1) x * ↑(K.a x.1) ∂W ≤ ⨆ n, ∫⁻ (x : Msg), g ((SimpleFunc.eapprox (fun y => ENNReal.ofReal (↑(K.b y) / (↑(K.a y) * y))) n) x.1) x * ↑(K.a x.1) ∂V
  refine iSup_mono fun n => ?_
  --> n : ℕ
  --> ⊢ ∫⁻ (x : Msg), g ((SimpleFunc.eapprox (fun y => ENNReal.ofReal (↑(K.b y) / (↑(K.a y) * y))) n) x.1) x * ↑(K.a x.1) ∂W ≤ ∫⁻ (x : Msg), g ((SimpleFunc.eapprox (fun y => ENNReal.ofReal (↑(K.b y) / (↑(K.a y) * y))) n) x.1) x * ↑(K.a x.1) ∂V
  have e (W : Measure Msg) (f : SimpleFunc ℝ ℝ≥0∞) : ∫⁻ x, g (f x.1) x * K.a x.1 ∂W =
      ∑ c ∈ f.range, ∫⁻ x, g c x * (f ⁻¹' {c}).indicator (fun y => (K.a y : ℝ≥0∞)) x.1 ∂W := by
    have this (c) := K.ma.coe_nnreal_ennreal.indicator (f.measurableSet_fiber c)
    --> this : ∀ (c : ℝ≥0∞), Measurable ((⇑f ⁻¹' {c}).indicator fun x => ↑(K.a x))
    rw [← lintegral_finsetSum _ fun c _ => by fun_prop]
    --> ⊢ … = ∫⁻ (a : Msg), ∑ b ∈ f.range, g b a * (⇑f ⁻¹' {b}).indicator (fun y => ↑(K.a y)) a.1 ∂W
    classical simp [Set.indicator_apply]
  rw [e, e]
  --> ⊢ ∑ c ∈ ….range, ∫⁻ (x : Msg), g c x * (⇑… ⁻¹' {c}).indicator (fun y => ↑(K.a y)) x.1 ∂W ≤ ∑ c ∈ (SimpleFunc.eapprox (fun y => ENNReal.ofReal (↑(K.b y) / (↑(K.a y) * y))) n).range, ∫⁻ (x : Msg), g c x * (⇑(SimpleFunc.eapprox (fun y => ENNReal.ofReal (↑(K.b y) / (↑(K.a y) * y))) n) ⁻¹' {c}).indicator (fun y => ↑(K.a y)) x.1 ∂V
  exact sum_le_sum (SimpleFunc.forall_mem_range.2 fun y =>
    h1 _ (SimpleFunc.eapprox_lt_top ..).ne (K.ma.coe_nnreal_ennreal.indicator (SimpleFunc.measurableSet_fiber ..)))

variable (M S t)

def road (O : Measure Msg) : Measure Msg :=
  ((volume.restrict (Set.Ioc 0 (M.np * M.Δ))).prod O).map fun x => (M.w x.1 * x.2.1, x.2.2)

def span (k : ℕ) : ℝ := min t (S.T (k + 1)) - min t (S.T k)

def pins : Measure Msg := (lawY M).map (·, 1, 0) + (lawY M).map (·, 0, 1)

abbrev mate (Z : Measure Msg) : Measure Msg :=
  ENNReal.ofReal (1 - t) • Z + ENNReal.ofReal (t / 2) • pins M + ∑ k ∈ range S.K, ENNReal.ofReal (span t S k / 2) • S.C k

abbrev outs (W : Measure Msg) : Measure Msg := outLaw M W (mate M t S (cityLaw M W))

variable {M S t}

theorem span_nonneg (h : S.Valid M) (k) : 0 ≤ span t S k / 2 :=
  div_nonneg (sub_nonneg.2 (min_le_min_left _ (h.mono k.le_succ))) zero_le_two

instance cpt_Ioc (b : ℝ) : Cpt (volume.restrict (Set.Ioc 0 b)) := ⟨Real.isFiniteMeasure_restrict_Ioc .., _, isCompact_Icc,
  fun _ h => h.1, (ae_restrict_mem measurableSet_Ioc).mono fun _ h => Set.Ioc_subset_Icc_self h⟩

@[scoped fun_prop] theorem cont_w : Continuous M.w := by unfold Model.w; /-> ⊢ Continuous fun ξ => Real.exp (-(M.β * ξ)) -/ fun_prop

instance cpt_road [Cpt O] : Cpt (road M O) := .cont (by fun_prop) fun _ h => by exact ⟨mul_nonneg (Real.exp_nonneg _) h.2.1, h.2.2⟩

variable [hM : Fact M.Valid] [Cpt W] [Cpt Z] [Cpt O]

instance cpt_μ : Cpt M.μ :=
  have := hM.1.prob
  have ⟨_, a, _, b⟩ := hM.1.supp
  ⟨inferInstance, _, isCompact_Icc.insert 0, fun _ => Or.rec Eq.ge fun h => a.le.trans h.1, b⟩

instance cpt_Y : Cpt (lawY M) := .cont Plant.continuous_onY fun _ h => (Plant.onY_pos hM.1.δ_pos h).le

instance cpt_pins : Cpt (pins M) := by
  refine @cpt_add _ _ _ _ _ _ _ ?_ ?_ <;> exact .cont (by fun_prop) (by simp [nonneg_mk])

theorem out_eq : M.out W = outLaw M W (cityLaw M W) := by
  rw [outLaw, cityLaw, ← Measure.map_id (μ := .pi fun _ : Fin (M.D + 1) => W),
    Measure.map_prod_map _ _ measurable_id meas_city, Measure.map_map meas_emit (by fun_prop)]
  --> ⊢ M.out W = Measure.map ((fun x => emit M.δ x.1 x.2) ∘ Prod.map id (city M.δ)) ((Measure.pi fun x => W).prod (Measure.pi fun x => W))
  exact Measure.map_congr ((ae_nonneg (Measure.prod ..)).mono fun x h =>
    Plant.output_eq x (Plant.onY_pos hM.1.δ_pos (h.2 · |>.1)).ne')

instance cpt_ν : Cpt M.ν := by
  rw [Model.ν, Model.triv, out_eq]
  --> ⊢ Cpt (Measure.map Prod.fst (outLaw M (Measure.map bare M.μ) (cityLaw M (Measure.map bare M.μ))))
  exact .cont continuous_fst fun _ h => by exact h.1

theorem city_bare : cityLaw M (M.μ.map bare) = (lawY M).map bare := by
  rw [cityLaw, pi_map meas_bare, lawY, Measure.map_map meas_city (by fun_prop), Measure.map_map meas_bare (by fun_prop)]
  --> ⊢ Measure.map (city M.δ ∘ fun x i => bare (x i)) (Measure.pi fun x => M.μ) = Measure.map (bare ∘ onY M.δ) (Measure.pi fun x => M.μ)
  exact Measure.map_congr ((ae_nonneg _).mono fun x h =>
    Prod.ext rfl (Prod.ext (Plant.es_bare x).1 (div_self (Plant.onY_pos hM.1.δ_pos h).ne')))

theorem out_bare : outLaw M (M.μ.map bare) ((lawY M).map bare) = M.ν.map bare := by
  rw [Model.ν, Model.triv, out_eq, city_bare, outLaw, pi_map meas_bare, Measure.map_prod_map _ _ (by fun_prop) meas_bare,
    Measure.map_map meas_emit (by fun_prop), Measure.map_map meas_bare measurable_fst, Measure.map_map (by fun_prop) (by fun_prop)]
  --> ⊢ Measure.map ((fun x => emit M.δ x.1 x.2) ∘ Prod.map (fun x i => bare (x i)) bare) ((Measure.pi fun x => M.μ).prod (lawY M)) = Measure.map ((bare ∘ Prod.fst) ∘ (fun x => emit M.δ x.1 x.2) ∘ Prod.map (fun x i => bare (x i)) bare) ((Measure.pi fun x => M.μ).prod (lawY M))
  refine Measure.map_congr ((ae_nonneg _).mono fun x h => ?_)
  --> x : (Fin (M.D + 1) → ℝ) × ℝ;  h : 0 ≤ x
  --> ⊢ ((fun x => emit M.δ x.1 x.2) ∘ Prod.map (fun x i => bare (x i)) bare) x = ((bare ∘ Prod.fst) ∘ (fun x => emit M.δ x.1 x.2) ∘ Prod.map (fun x i => bare (x i)) bare) x
  refine Prod.ext rfl (Prod.ext
    ((div_eq_one_iff_eq (add_pos_of_pos_of_nonneg (Plant.onY_pos hM.1.δ_pos h.1) h.2).ne').2 ?_)
    ((div_eq_one_iff_eq (add_pos_of_nonneg_of_pos (sum_nonneg' h.1) hM.1.δ_pos).ne').2 ?_)) <;>
    simp only [Prod.map, Plant.es_bare] <;> simp [bare, onY]

theorem Full.city (h : Full M.μ W) : Full (lawY M) (cityLaw M W) := full_iff.2 (city_bare (M := M) ▸ ⟨h.le.city, h.ge.city⟩)

theorem Full.out (h : Full M.μ W) (k : Full (lawY M) Z) : Full M.ν (outLaw M W Z) :=
  full_iff.2 (out_bare (M := M) ▸ ⟨h.le.out k.le, h.ge.out k.ge⟩)

theorem ae_out : ∀ᵐ x ∂outLaw M W Z, M.δ * x.1 * x.2.2 ≤ x.2.1 := by
  refine (ae_map_iff meas_emit.aemeasurable (measurableSet_le (by fun_prop) (by fun_prop))).2
    ((ae_nonneg _).mono ?_)
  --> ⊢ ∀ (x : (Fin (M.D + 1) → Msg) × Msg), 0 ≤ x → M.δ * (emit M.δ x.1 x.2).1 * (emit M.δ x.1 x.2).2.2 ≤ (emit M.δ x.1 x.2).2.1
  intro ⟨x, y, p, q⟩ ⟨h, k⟩
  --> x : Fin (M.D + 1) → Msg;  y p q : ℝ;  h : 0.1 ≤ (x, y, p, q).1;  k : 0.2 ≤ (x, y, p, q).2
  --> ⊢ M.δ * (emit M.δ (x, y, p, q).1 (x, y, p, q).2).1 * (emit M.δ (x, y, p, q).1 (x, y, p, q).2).2.2 ≤ (emit M.δ (x, y, p, q).1 (x, y, p, q).2).2.1
  have hδ := hM.1.δ_pos
  --> hδ : 0 < M.δ
  obtain ⟨_, _, _⟩ := nonneg_mk.1 k
  --> left✝¹ : 0 ≤ y;  left✝ : 0 ≤ p;  right✝ : 0 ≤ q
  have := Plant.onY_pos (y := fun i => (x i).1) hδ (h · |>.1)
  --> this : 0 < onY M.δ fun i => (x i).1
  have : 0 ≤ ∑ i, (x i).1 := sum_nonneg' (h · |>.1)
  have h := Plant.es_nonneg (x := x) h
  --> h : ∀ (j : ℕ), 0 ≤ es j x
  simp only [emit, onW]
  --> ⊢ M.δ * ((∑ x_1, (x x_1).1 + M.δ) / ((onY M.δ fun x_1 => (x x_1).1) + y)) * ((es 1 x + M.δ * es 0 x) * p / (∑ x_1, (x x_1).1 + M.δ)) ≤ ((es 2 x + M.δ * es 1 x + M.δ ^ 2 * es 0 x) * p + es 0 x * (y * q)) / ((onY M.δ fun x_1 => (x x_1).1) + y)
  field_simp
  --> ⊢ M.δ * (es 1 x + M.δ * es 0 x) * p ≤ p * (es 2 x + M.δ * es 1 x + M.δ ^ 2 * es 0 x) + y * es 0 x * q
  linear_combination p * h 2 + y * q * h 0

theorem over_city (h : Full M.μ W) (e : W.map Prod.fst = M.μ) : DE.Over (lawY M) (cityLaw M W) := by
  refine h.city.isOver ?_ ?_
  --> ⊢ Measure.map Prod.fst (cityLaw M W) = lawY M
  · rw [cityLaw, lawY, ← e, pi_map measurable_fst, Measure.map_map measurable_fst meas_city,
      Measure.map_map (by fun_prop) (by fun_prop)]
    --> ⊢ Measure.map (Prod.fst ∘ city M.δ) (Measure.pi fun x => W) = Measure.map (onY M.δ ∘ fun x i => (x i).1) (Measure.pi fun x => W)
    rfl
  --> ⊢ (lawY M) {0} = 0
  rw [lawY, Measure.map_apply (by fun_prop) (.singleton 0), measure_eq_zero_iff_ae_notMem]
  --> ⊢ ∀ᵐ (a : Fin (M.D + 2) → ℝ) ∂Measure.pi fun x => M.μ, a ∉ onY M.δ ⁻¹' {0}
  exact (ae_nonneg _).mono fun _ h => (Plant.onY_pos hM.1.δ_pos h).ne'

theorem full_pins : Full (lawY M) (pins M) := fun Φ h => by
  --> ⊢ J (pins M) Φ = J (lawY M) fun y => Φ (bare y)
  simp only [↓h.J_bare, J, pins, lintegral_add_measure, (measurableEmbedding_prod_mk_right _).lintegral_map]

theorem len_nonneg : 0 ≤ M.np * M.Δ := mul_nonneg M.np.cast_nonneg hM.1.Δ_pos.le

theorem integral_road (h : Continuous Φ) : ∫ x, Φ x ∂road M O - ∫ x, Φ x ∂road M W =
    M.along fun _ w => ∫ x, Φ (w * x.1, x.2) ∂O - ∫ x, Φ (w * x.1, x.2) ∂W := by
  have hi (O : Measure Msg) [Cpt O] := int ((volume.restrict (Set.Ioc 0 (M.np * M.Δ))).prod O)
    (Φ := fun x => Φ (M.w x.1 * x.2.1, x.2.2)) fun _ _ => Continuous.continuousAt (by fun_prop)
  --> hi : ∀ (O : Measure Msg) [Cpt O], Integrable (fun x => Φ (M.w x.1 * x.2.1, x.2.2)) ((volume.restrict (Set.Ioc 0 (↑M.np * M.Δ))).prod O)
  rw [road, road, integral_map (by fun_prop) h.aestronglyMeasurable, integral_map (by fun_prop) h.aestronglyMeasurable,
    integral_prod _ (hi O), integral_prod _ (hi W), ← integral_sub (hi O).integral_prod_left (hi W).integral_prod_left,
    ← intervalIntegral.integral_of_le len_nonneg, eq_comm]
  --> ⊢ (M.along …) = ∫ (x : ℝ) in 0..↑M.np * M.Δ, ∫ (y : Msg), Φ (M.w (x, y).1 * (x, y).2.1, (x, y).2.2) ∂O - ∫ (y : Msg), Φ (M.w (x, y).1 * (x, y).2.1, (x, y).2.2) ∂W
  have := hM.1.Δ_pos
  --> this : 0 < M.Δ
  simpa [Model.along] using intervalIntegral.sum_integral_adjacent_intervals (a := (· * M.Δ)) (n := M.np) fun k hk =>
    (intervalIntegrable_iff_integrableOn_Ioc_of_le (by gcongr; simp)).2 <| IntegrableOn.mono_set
    ((hi O).integral_prod_left.sub (hi W).integral_prod_left) (Set.Ioc_subset_Ioc (by positivity) (by gcongr; /-> k : ℕ;  hk : k < M.np  ⊢ k + 1 ≤ M.np -/ exact hk))

theorem J_road (K : Kink) : .ofReal M.β * J (road M O) K.f =
    ∫⁻ u : ℝ, J (O.restrict (Prod.fst ⁻¹' Set.Ioc u.exp (u + M.β * (M.np * M.Δ)).exp)) fun x => K.f (u.exp, x.2) := by
  simp only [← J_indicator (measurable_fst measurableSet_Ioc)]
  --> ⊢ … = ∫⁻ (u : ℝ), J O (….indicator fun x => K.f (Real.exp u, x.2))
  rw [road, J_map K.meas (by fun_prop), J, lintegral_prod_symm' _ (by fun_prop), ← lintegral_const_mul' _ _ ENNReal.ofReal_ne_top]
  --> ⊢ ∫⁻ (a : Msg), ENNReal.ofReal M.β * ∫⁻ (x : ℝ) in Set.Ioc 0 (↑M.np * M.Δ), ENNReal.ofReal (K.f (M.w (x, a).1 * (x, a).2.1, (x, a).2.2)) ∂O = …
  unfold J Set.indicator
  --> ⊢ … = ∫⁻ (u : ℝ), ∫⁻ (x : ℝ × ℝ × ℝ), ENNReal.ofReal (if x ∈ Prod.fst ⁻¹' … then (fun x => K.f (Real.exp u, x.2)) x else 0) ∂O
  refine .trans (lintegral_congr_ae ((ae_nonneg O).mono fun ⟨y, p⟩ h => ?_)) (lintegral_lintegral_swap (μ := O) ?_)
  swap
  --> ⊢ AEMeasurable (uncurry fun x u => …) (O.prod volume)
  · refine (Measurable.ite ?_ (by fun_prop) measurable_const).ennreal_ofReal.aemeasurable
    --> ⊢ MeasurableSet {a | a.1 ∈ Prod.fst ⁻¹' Set.Ioc (Real.exp a.2) (Real.exp (a.2 + M.β * (↑M.np * M.Δ)))}
    simp only [Set.mem_preimage, Set.mem_Ioc, measurableSet_setOfPred]
    --> ⊢ Measurable fun a => Real.exp a.2 < a.1.1 ∧ a.1.1 ≤ Real.exp (a.2 + M.β * (↑M.np * M.Δ))
    fun_prop
  --> x✝ : Msg;  y : ℝ;  p : ℝ × ℝ;  h : 0 ≤ (y, p)
  --> ⊢ (fun a => …) (y, p) = ∫⁻ (y_1 : ℝ), ENNReal.ofReal (if (y, p) ∈ Prod.fst ⁻¹' Set.Ioc (Real.exp y_1) (Real.exp (y_1 + M.β * (↑M.np * M.Δ))) then (fun x => K.f (Real.exp y_1, x.2)) (y, p) else 0)
  obtain rfl | hy : 0 = y ∨ 0 < y := h.1.eq_or_lt
  --> ⊢ … (0, p) = ∫⁻ (y : ℝ), ENNReal.ofReal (if (0, p) ∈ Prod.fst ⁻¹' Set.Ioc (Real.exp y) (Real.exp (y + M.β * (↑M.np * M.Δ))) then (fun x => K.f (Real.exp y, x.2)) (0, p) else 0)
  · simp [Kink.f, K.zero, fun u => (Real.exp_nonneg u).not_gt]
  obtain ⟨v, rfl⟩ : ∃ v : ℝ, v.exp = y := ⟨_, Real.exp_log hy⟩
  --> ⊢ … (Real.exp v, p) = ∫⁻ (y : ℝ), ENNReal.ofReal (if (Real.exp v, p) ∈ Prod.fst ⁻¹' Set.Ioc (Real.exp y) (Real.exp (y + M.β * (↑M.np * M.Δ))) then (fun x => K.f (Real.exp y, x.2)) (Real.exp v, p) else 0)
  have hβ := hM.1.β_pos
  --> hβ : 0 < M.β
  conv_rhs => rw [← lintegral_sub_left_eq_self _ v, ← Real.smul_map_volume_mul_left hβ.ne', lintegral_smul_measure,
    (measurableEmbedding_mulLeft₀ hβ.ne').lintegral_map, abs_of_pos hβ]
  --> ⊢ … = ENNReal.ofReal M.β • ∫⁻ (a : ℝ), ENNReal.ofReal (if (Real.exp v, p) ∈ Prod.fst ⁻¹' Set.Ioc (Real.exp (v - M.β * a)) (Real.exp (v - M.β * a + M.β * (↑M.np * M.Δ))) then (fun x => K.f (Real.exp (v - M.β * a), x.2)) (Real.exp v, p) else 0) ∂volume
  simp [← lintegral_indicator, Set.indicator, apply_ite ENNReal.ofReal, Model.w, ← Real.exp_add, sub_eq_neg_add, add_assoc, add_comm v, hβ]

theorem dens_le (hO : Le false O (M.ν.map bare)) {N : ℝ≥0∞} {s : Set ℝ} (hs : MeasurableSet s)
    (h : ∀ K : Kink, J (road M O + N • M.μ.map bare) K.f ≤ J (N • V + road M (M.ν.map bare)) K.f)
    (hμ : ∀ F, Measurable F → ∫⁻ u in s, F u.exp * M.ν (Set.Ioi u.exp) ≤ .ofReal M.β * (N * ∫⁻ y, F y ∂M.μ)) (K : Kink) :
    ∫⁻ u in s, J O (fun x => if u.exp < x.1 then K.f (u.exp, x.2) else 0) ≤ .ofReal M.β * (N * J V K.f) := by
  let G (K : Kink) (x : ℝ × Msg) := ENNReal.ofReal (if x.1.exp < x.2.1 then K.f (x.1.exp, x.2.2) else 0)
  have hG (K) : Measurable (G K) :=
    (Measurable.ite (measurableSet_lt (by fun_prop) (by fun_prop)) (by fun_prop) measurable_const).ennreal_ofReal
  let L (n : ℕ) : Kink := ⟨_, _, (K.ma.min (measurable_const (a := (n : ℝ≥0)))).indicator (Real.measurable_log hs), K.mb, K.zero⟩
  refine le_trans (setLIntegral_mono' hs fun u hu => lintegral_mono fun x => ?_) ((lintegral_prod (ν := O) _
    (Measurable.liminf fun n => hG (L n)).aemeasurable).ge.trans ((lintegral_liminf_le fun n => hG (L n)).trans
    (Filter.liminf_le_of_frequently_le' (.of_forall fun n => ?_))))
  --> u : ℝ;  hu : u ∈ s;  x : Msg
  --> ⊢ ENNReal.ofReal ((fun x => …) x) ≤ Filter.liminf (fun i => G (L i) (u, x)) Filter.atTop
  · refine Filter.le_liminf_of_le (h := (tendsto_natCast_atTop_atTop.eventually_ge_atTop (K.a u.exp)).mono fun n hn => ?_)
    --> n : ℕ;  hn : K.a (Real.exp u) ≤ ↑n
    --> ⊢ ENNReal.ofReal ((fun x => if Real.exp u < x.1 then K.f (Real.exp u, x.2) else 0) x) ≤ G (L n) (u, x)
    simp [G, L, Kink.f, hu, hn]
  --> n : ℕ  ⊢ ∫⁻ (a : ℝ × Msg), G (L n) a ∂(volume.restrict s).prod O ≤ ENNReal.ofReal M.β * (N * J V K.f)
  have h0 (y) : (L n).a y ≤ K.a y ∧ (L n).a y ≤ n := le_min_iff.1 (Set.indicator_le_self (.log ⁻¹' s) (min (K.a ·) n) y)
  have h1 : J V (L n).f ≤ J V K.f := lintegral_mono fun x => by
    --> x : Msg  ⊢ ENNReal.ofReal ((L n).f x) ≤ ENNReal.ofReal (K.f x)
    simp only [Kink.f, ENNReal.ofReal_min, ENNReal.ofReal_mul, NNReal.zero_le_coe]
    --> ⊢ min (ENNReal.ofReal ↑((L n).a x.1) * ENNReal.ofReal x.2.1) (ENNReal.ofReal ↑((L n).b x.1) * ENNReal.ofReal x.2.2) ≤ min (ENNReal.ofReal ↑(K.a x.1) * ENNReal.ofReal x.2.1) (ENNReal.ofReal ↑(K.b x.1) * ENNReal.ofReal x.2.2)
    grw [(h0 _).1]
  have h2 : J (road M (M.ν.map bare)) (L n).f < ⊤ :=
    (J_mono fun x h => min_le_of_left_le (by exact mul_le_mul_of_nonneg_right (h0 _).2 h.2.1)).trans_lt
      (int (Φ := fun x : Msg => n * x.2.1) _ fun _ _ => by fun_prop).lintegral_lt_top
  replace hμ := hμ (fun y => .ofReal ((L n).f (bare y))) (by fun_prop)
  --> hμ : ∫⁻ (u : ℝ) in s, ENNReal.ofReal ((L n).f (bare (Real.exp u))) * M.ν (Set.Ioi (Real.exp u)) ≤ ENNReal.ofReal M.β * (N * ∫⁻ (y : ℝ), ENNReal.ofReal ((L n).f (bare y)) ∂M.μ)
  rw [setLIntegral_eq_of_support_subset (support_subset_iff'.2 fun u hu => by simp [L, Kink.f, bare, hu]),
    ← lintegral_map (L n).meas.ennreal_ofReal meas_bare] at hμ
  --> hμ : ∫⁻ (x : ℝ), ENNReal.ofReal ((L n).f (bare (Real.exp x))) * M.ν (Set.Ioi (Real.exp x)) ≤ ENNReal.ofReal M.β * (N * ∫⁻ (a : Msg), ENNReal.ofReal ((L n).f a) ∂Measure.map bare M.μ)
  grw [← h1, lintegral_prod_le, setLIntegral_le_lintegral]
  --> ⊢ ∫⁻ (x : ℝ), ∫⁻ (y : Msg), G (L n) (x, y) ∂O ∂volume ≤ ENNReal.ofReal M.β * (N * J V (L n).f)
  generalize L n = K at h2 hμ
  --> h0 : ∀ (y : ℝ), (L n).a y ≤ K✝.a y ∧ (L n).a y ≤ ↑n;  h1 : J V (L n).f ≤ J V K✝.f
  --> h2 : J (road M (Measure.map bare M.ν)) K.f < ∞
  --> hμ : ∫⁻ (x : ℝ), ENNReal.ofReal (K.f (bare (Real.exp x))) * M.ν (Set.Ioi (Real.exp x)) ≤ ENNReal.ofReal M.β * (N * ∫⁻ (a : Msg), ENNReal.ofReal (K.f a) ∂Measure.map bare M.μ)
  --> ⊢ ∫⁻ (x : ℝ), ∫⁻ (y : Msg), G K (x, y) ∂O ∂volume ≤ ENNReal.ofReal M.β * (N * J V K.f)
  replace h := h K
  --> h : J (road M O + N • Measure.map bare M.μ) K.f ≤ J (N • V + road M (Measure.map bare M.ν)) K.f
  simp only [J, lintegral_add_measure, lintegral_smul_measure, smul_eq_mul] at h
  --> h : ∫⁻ (x : Msg), ENNReal.ofReal (K.f x) ∂road M O + N * ∫⁻ (x : Msg), ENNReal.ofReal (K.f x) ∂Measure.map bare M.μ ≤ N * ∫⁻ (x : Msg), ENNReal.ofReal (K.f x) ∂V + ∫⁻ (x : Msg), ENNReal.ofReal (K.f x) ∂road M (Measure.map bare M.ν)
  simp only [← J.eq_1] at h hμ
  --> h : J (road M O) K.f + N * J (Measure.map bare M.μ) K.f ≤ N * J V K.f + J (road M (Measure.map bare M.ν)) K.f
  --> hμ : … ≤ ENNReal.ofReal M.β * (N * J (Measure.map bare M.μ) K.f)
  refine ENNReal.le_of_add_le_add_right (ENNReal.mul_ne_top (ENNReal.ofReal_ne_top (r := M.β)) h2.ne) ?_
  --> ⊢ … + ENNReal.ofReal M.β * J (road M (Measure.map bare M.ν)) K.f ≤ ENNReal.ofReal M.β * (N * J V K.f) + ENNReal.ofReal M.β * J (road M (Measure.map bare M.ν)) K.f
  grw [← mul_add, ← h, mul_add, ← hμ, J_road, J_road, le_lintegral_add, ← lintegral_add_right _
    (.fun_mul (by fun_prop) (Antitone.measurable fun _ _ _ => by gcongr))]
  --> ⊢ ∫⁻ (a : ℝ), ∫⁻ (y : Msg), G K (a, y) ∂O + J ((Measure.map bare M.ν).restrict (Prod.fst ⁻¹' Set.Ioc (Real.exp a) (Real.exp (a + M.β * (↑M.np * M.Δ))))) fun x => K.f (Real.exp a, x.2) ∂volume ≤ ∫⁻ (a : ℝ), (J (O.restrict (Prod.fst ⁻¹' Set.Ioc (Real.exp a) (Real.exp (a + M.β * (↑M.np * M.Δ))))) fun x => K.f (Real.exp a, x.2)) + ENNReal.ofReal (K.f (bare (Real.exp a))) * M.ν (Set.Ioi (Real.exp a))
  refine lintegral_mono fun u => ?_
  --> u : ℝ
  --> ⊢ (∫⁻ (y : Msg), G K (u, y) ∂O + J ((Measure.map bare M.ν).restrict (Prod.fst ⁻¹' Set.Ioc (Real.exp u) (Real.exp (u + M.β * (↑M.np * M.Δ))))) fun x => K.f (Real.exp u, x.2)) ≤ (J (O.restrict (Prod.fst ⁻¹' Set.Ioc (Real.exp u) (Real.exp (u + M.β * (↑M.np * M.Δ))))) fun x => K.f (Real.exp u, x.2)) + ENNReal.ofReal (K.f (bare (Real.exp u))) * M.ν (Set.Ioi (Real.exp u))
  have hv := Real.exp_le_exp.2 (le_add_of_nonneg_right (a := u) (mul_nonneg hM.1.β_pos.le (len_nonneg (M := M))))
  --> hv : Real.exp u ≤ Real.exp (u + M.β * (↑M.np * M.Δ))
  generalize (u + _).exp = v at hv
  --> v : ℝ;  hv : Real.exp u ≤ v
  --> ⊢ (∫⁻ (y : Msg), G K (u, y) ∂O + J ((Measure.map bare M.ν).restrict (Prod.fst ⁻¹' Set.Ioc (Real.exp u) v)) fun x => K.f (Real.exp u, x.2)) ≤ (J (O.restrict (Prod.fst ⁻¹' Set.Ioc (Real.exp u) v)) fun x => K.f (Real.exp u, x.2)) + …
  grw [J_bare measurableSet_Ioc fun p => K.f (u.exp, p),
    show ∫⁻ x, G K (u, x) ∂O = _ from (J_indicator (Φ := fun x : Msg => K.f (u.exp, x.2)) (measurable_fst (measurableSet_Ioi (a := u.exp))) :)]
  --> ⊢ (J (O.restrict (Prod.fst ⁻¹' Set.Ioi (Real.exp u))) fun x => K.f (Real.exp u, x.2)) + ENNReal.ofReal (K.f (Real.exp u, 1, 1)) * M.ν (Set.Ioc (Real.exp u) v) ≤ …
  grw [← Set.Ioc_union_Ioi_eq_Ioi hv, measure_union Set.Ioc_disjoint_Ioi_same measurableSet_Ioi, Set.preimage_union, J,
    lintegral_union_le, mul_add, add_right_comm, ← add_assoc]
  --> ⊢ ∫⁻ (a : Msg) in Prod.fst ⁻¹' Set.Ioc (Real.exp u) v, ENNReal.ofReal (K.f (Real.exp u, a.2)) ∂O + … + ∫⁻ (a : Msg) in Prod.fst ⁻¹' Set.Ioi v, ENNReal.ofReal (K.f (Real.exp u, a.2)) ∂O ≤ … + … * M.ν (Set.Ioc (Real.exp u) v) + ENNReal.ofReal (K.f (bare (Real.exp u))) * M.ν (Set.Ioi v)
  have this (c : ℝ≥0) := hO.part measurableSet_Ioi (u.exp_nonneg.trans hv).not_gt (mul_nonneg c.coe_nonneg zero_le_one)
  --> this : ∀ (c : ℝ≥0) (s : Bool), (J (O.restrict (Prod.fst ⁻¹' Set.Ioi v)) fun x => ↑c * 1 * lik x s) ≤ ENNReal.ofReal (↑c * 1) * M.ν (Set.Ioi v)
  refine add_le_add le_rfl (min_rec' (_ ≤ ENNReal.ofReal · * _) ((this _ false).trans' ?_) ((this _ true).trans' ?_)) <;>
    exact lintegral_mono fun x => ENNReal.ofReal_le_ofReal (by simp [Kink.f, lik, bare])

variable (hS : S.Valid M) (ht : t ∈ Set.Icc 0 1)
include hS ht

theorem Full.mate {Z} (h : Full (lawY M) Z) : Full (lawY M) (mate M t S Z) := fun Φ k => by
  --> ⊢ J (Dom.mate M t S Z) Φ = J (lawY M) fun y => Φ (bare y)
  rw [J]
  --> ⊢ ∫⁻ (x : Msg), ENNReal.ofReal (Φ x) ∂Dom.mate M t S Z = J (lawY M) fun y => Φ (bare y)
  simp only [lintegral_add_measure, lintegral_smul_measure, lintegral_finsetSum_measure, smul_eq_mul]
  --> ⊢ ENNReal.ofReal (1 - t) * ∫⁻ (x : Msg), ENNReal.ofReal (Φ x) ∂Z + ENNReal.ofReal (t / 2) * ∫⁻ (x : Msg), ENNReal.ofReal (Φ x) ∂pins M + ∑ x ∈ range S.K, ENNReal.ofReal (span t S x / 2) * ∫⁻ (x : Msg), ENNReal.ofReal (Φ x) ∂S.C x = J (lawY M) fun y => Φ (bare y)
  simp only [← J.eq_1, h Φ k, full_pins Φ k]
  --> ⊢ ((ENNReal.ofReal (1 - t) * J (lawY M) fun y => Φ (bare y)) + ENNReal.ofReal (t / 2) * J (lawY M) fun y => Φ (bare y)) + ∑ x ∈ range S.K, ENNReal.ofReal (span t S x / 2) * J (S.C x) Φ = J (lawY M) fun y => Φ (bare y)
  have := sub_nonneg.2 ht.2
  --> this : 0 ≤ 1 - t
  have := ht.1
  --> this : 0 ≤ t
  rw [sum_congr rfl fun i hi => by rw [full_over (hS.isOver i (mem_range.1 hi)) Φ k], ← sum_mul, ← add_mul, ← add_mul,
    ← ENNReal.ofReal_sum_of_nonneg fun i _ => span_nonneg hS i, ← ENNReal.ofReal_add ‹_› (by positivity),
    ← ENNReal.ofReal_add (by positivity) (sum_nonneg' (span_nonneg hS))]
  --> ⊢ (ENNReal.ofReal (1 - t + t / 2 + ∑ i ∈ range S.K, span t S i / 2) * J (lawY M) fun y => Φ (bare y)) = J (lawY M) fun y => Φ (bare y)
  simp [-sum_sub_distrib, ← sum_div, span, sum_range_sub fun k => min t (S.T k), hS.first, hS.last, this, ht.2, add_assoc]

variable [∀ k, Cpt (S.C k)]

theorem Full.outs (h : Full M.μ W) : Full M.ν (outs M t S W) := h.out (h.city.mate hS ht)

theorem outAt_eq (h : Continuous Φ) : outAt M S t W Φ = ∫ x, Φ x ∂outs M t S W := by
  have hc (x k) := h.continuousAt.comp' (Plant.nice_emit (k := M.D + 1) hM.1.δ_pos x k).2
  --> hc : ∀ (x : (Fin (M.D + 1) → Msg) × Msg), 0 ≤ x → ContinuousAt (fun x => Φ (emit M.δ x.1 x.2)) x
  rw [outs, outLaw, integral_map meas_emit.aemeasurable h.aestronglyMeasurable, integral_prod _ (int _ hc)]
  --> ⊢ outAt M S t W Φ = ∫ (x : Fin (M.D + 1) → Msg), ∫ (y : Msg), Φ (emit M.δ (x, y).1 (x, y).2) ∂mate M t S (cityLaw M W) ∂Measure.pi fun x => W
  refine integral_congr_ae ((ae_nonneg _).mono fun x hx => ?_)
  --> x : Fin (M.D + 1) → Msg;  hx : 0 ≤ x
  --> ⊢ (fun x => partner M S t W fun z => Φ (emit M.δ x z)) x = (fun x => …) x
  have hi (Z) [Cpt Z] : Integrable (fun z => Φ (emit M.δ x z)) Z :=
    int Z fun z hz => ((hc (x, z) ⟨hx, hz⟩).comp (Continuous.prodMk_right x).continuousAt :)
  have hm : Measurable fun z => Φ (emit M.δ x z) := by fun_prop
  dsimp only
  --> ⊢ (partner M S t W fun z => Φ (emit M.δ x z)) = ∫ (y : Msg), Φ (emit M.δ x y) ∂mate M t S (cityLaw M W)
  generalize (fun z => Φ (emit M.δ x z)) = Ψ at hi hm
  --> Ψ : Msg → ℝ;  hi : ∀ (Z : Measure Msg) [Cpt Z], Integrable Ψ Z;  hm : Measurable Ψ
  --> ⊢ partner M S t W Ψ = integral (mate M t S (cityLaw M W)) Ψ
  have hp := integrable_add_measure.1 (hi (pins M))
  --> hp : Integrable Ψ (Measure.map (fun x => (x, 1, 0)) (lawY M)) ∧ Integrable Ψ (Measure.map (fun x => (x, 0, 1)) (lawY M))
  rw [integral_add_measure (hi _) (hi _), integral_add_measure (hi _) (hi _), integral_finsetSum_measure fun _ _ => hi _,
    partner, integral_add (by exact hp.1.comp_measurable measurable_prodMk_right)
      (by exact hp.2.comp_measurable measurable_prodMk_right)]
  --> ⊢ (1 - t) * live M W Ψ + (t * (∫ (a : ℝ), Ψ (a, 1, 0) ∂lawY M + ∫ (a : ℝ), Ψ (a, 0, 1) ∂lawY M) + S.cut t Ψ) / 2 = ∫ (x : Msg), Ψ x ∂ENNReal.ofReal (1 - t) • cityLaw M W + ∫ (x : Msg), Ψ x ∂ENNReal.ofReal (t / 2) • pins M + ∑ i ∈ range S.K, ∫ (a : Msg), Ψ a ∂ENNReal.ofReal (span t S i / 2) • S.C i
  simp only [integral_smul_measure, ENNReal.toReal_ofReal, sub_nonneg.2 ht.2, span_nonneg hS, div_nonneg ht.1 zero_le_two,
    pins, integral_add_measure hp.1 hp.2, cityLaw, integral_map meas_city.aemeasurable hm.aestronglyMeasurable,
    (measurableEmbedding_prod_mk_right _).integral_map]
  --> ⊢ … = ((1 - t) • ∫ (x : Fin (M.D + 2) → Msg), Ψ (city M.δ x) ∂Measure.pi fun x => W) + (t / 2) • (∫ (a : ℝ), Ψ (a, 1, 0) ∂lawY M + ∫ (a : ℝ), Ψ (a, 0, 1) ∂lawY M) + ∑ x ∈ range S.K, (span t S x / 2) • ∫ (x : Msg), Ψ x ∂S.C x
  simp only [smul_eq_mul, div_mul_eq_mul_div, ← sum_div, add_assoc, add_div]
  --> ⊢ (1 - t) * live M W Ψ + (… / 2 + S.cut t Ψ / 2) = ((1 - t) * …) + (t * … / 2 + (∑ i ∈ range S.K, span t S i * ∫ (x : Msg), Ψ x ∂S.C i) / 2)
  rfl

theorem chain_kinks {V} (h : Chain M S t V) (k) (K : Kink) :
    J (road M (outs M t S (V (k + 1))) + ENNReal.ofReal (M.D + 2) • M.μ.map bare) K.f ≤
      J (ENNReal.ofReal (M.D + 2) • V k + road M (M.ν.map bare)) K.f := by
  have this (k) := cpt_over (h k).1
  --> this : ∀ (k : ℕ), Cpt (V k)
  refine kinks_of (fun ψ hψ h0 a ha => ?_) K
  --> ψ : ℝ → ℝ;  hψ : Continuous ψ;  h0 : 0 ≤ ψ;  a : ℝ;  ha : a > 0
  --> ⊢ ∫ (x : Msg), kink ψ a x ∂… ≤ ∫ (x : Msg), kink ψ a x ∂…
  replace h := (h k).2 ψ hψ h0 a ha
  --> h : ((↑M.D + 2) * ∫ (y : ℝ), kink ψ a (bare y) ∂M.μ + M.along fun x w => (outAt M S t (V (k + 1)) fun x => kink ψ a (w * x.1, x.2)) - ∫ (f : ℝ), kink ψ a (bare (w * f)) ∂M.ν) ≤ (↑M.D + 2) * ∫ (x : Msg), kink ψ a x ∂V k
  have hc := cont_kink (a := a) hψ
  --> hc : Continuous (kink ψ a)
  generalize kink ψ a = Φ at h hc
  --> Φ : Msg → ℝ
  --> h : ((↑M.D + 2) * ∫ (y : ℝ), Φ (bare y) ∂M.μ + M.along fun x w => (outAt M S t (V (k + 1)) fun x => Φ (w * x.1, x.2)) - ∫ (f : ℝ), Φ (bare (w * f)) ∂M.ν) ≤ (↑M.D + 2) * ∫ (x : Msg), Φ x ∂V k
  --> hc : Continuous Φ  ⊢ ∫ (x : Msg), Φ x ∂… ≤ ∫ (x : Msg), Φ x ∂…
  have hi (W) [Cpt W] := int W fun _ _ => hc.continuousAt
  --> hi : ∀ (W : Measure Msg) [Cpt W], Integrable Φ W
  have e := integral_road (M := M) (O := outs M t S (V (k + 1))) (W := M.ν.map bare) hc
  --> e : ∫ (x : Msg), Φ x ∂road M (outs M t S (V (k + 1))) - ∫ (x : Msg), Φ x ∂road M (Measure.map bare M.ν) = M.along fun x w => ∫ (x : Msg), Φ (w * x.1, x.2) ∂outs M t S (V (k + 1)) - ∫ (x : Msg), Φ (w * x.1, x.2) ∂Measure.map bare M.ν
  rw [integral_add_measure (hi _) (hi _), integral_add_measure (hi _) (hi _)]
  --> ⊢ ∫ (x : Msg), Φ x ∂road M (outs M t S (V (k + 1))) + ∫ (x : Msg), Φ x ∂… ≤ ∫ (x : Msg), Φ x ∂ENNReal.ofReal (↑M.D + 2) • V k + ∫ (x : Msg), Φ x ∂road M (Measure.map bare M.ν)
  simp only [fun w => outAt_eq (W := V (k + 1)) hS ht (Φ := fun x => Φ (w * x.1, x.2)) (by fun_prop)] at h
  --> h : (… + M.along fun x w => ∫ (x : Msg), Φ (w * x.1, x.2) ∂outs M t S (V (k + 1)) - ∫ (f : ℝ), Φ (bare (w * f)) ∂M.ν) ≤ (↑M.D + 2) * ∫ (x : Msg), Φ x ∂V k
  simp only [integral_smul_measure, ENNReal.toReal_ofReal (by positivity : (0 : ℝ) ≤ M.D + 2), smul_eq_mul,
    MeasurableEmbedding.integral_map (f := bare) (measurableEmbedding_prod_mk_right _), bare] at e h ⊢
  --> h : ((↑M.D + 2) * ∫ (y : ℝ), Φ (y, 1, 1) ∂M.μ + M.along fun x w => … - ∫ (f : ℝ), Φ (w * f, 1, 1) ∂M.ν) ≤ (↑M.D + 2) * ∫ (x : Msg), Φ x ∂V k
  --> e : … = M.along fun x w => … - ∫ (x : ℝ), Φ (w * x, 1, 1) ∂M.ν
  --> ⊢ … + (↑M.D + 2) * ∫ (x : ℝ), Φ (x, 1, 1) ∂M.μ ≤ (↑M.D + 2) * ∫ (x : Msg), Φ x ∂V k + …
  linear_combination h + e

end

end GT.Dom

end

section -- Cut.Real


/-! Replace the roads of a multigraph by those of the true model, one pair of cities at a time. -/

namespace GT.Cut
open Finset MeasureTheory Problem Function Setup

noncomputable section

abbrev Wts (n : ℕ) := Sym2 (Fin n) → unitInterval

variable {S V : Type} [Fintype S] {N n nc : ℕ} {D : Setup S V N} {L Δ a : ℝ} {A : Finset (Sym2 (Fin n))} {e : Sym2 (Fin n)}
  {O : D.Vis n} {X Z : Wts n → ℝ}

theorem telescope [DecidableEq V] (s : Finset V) : ∃ pre : V → Finset V, (∀ e, e ∉ pre e) ∧
    ∀ H : Finset V → ℝ, H s - H ∅ = ∑ e ∈ s, (H (insert e (pre e)) - H (pre e)) := by
  induction s using Finset.induction with
  --> ⊢ ∃ pre, (∀ (e : V), e ∉ pre e) ∧ ∀ (H : Finset V → ℝ), H ∅ - H ∅ = ∑ e ∈ ∅, (H (insert e (pre e)) - H (pre e))
  | empty => exact ⟨fun _ => ∅, by simp⟩
  | insert a s ha ih =>
    --> a : V;  ha : a ∉ s
    --> ih : ∃ pre, (∀ (e : V), e ∉ pre e) ∧ ∀ (H : Finset V → ℝ), H s - H ∅ = ∑ e ∈ s, (H (insert e (pre e)) - H (pre e))
    --> ⊢ ∃ pre, (∀ (e : V), e ∉ pre e) ∧ ∀ (H : Finset V → ℝ), H (insert a s) - H ∅ = ∑ e ∈ insert a s, (H (insert e (pre e)) - H (pre e))
    obtain ⟨pre, h1, h2⟩ := ih
    --> pre : V → Finset V;  h1 : ∀ (e : V), e ∉ pre e
    --> h2 : ∀ (H : Finset V → ℝ), H s - H ∅ = ∑ e ∈ s, (H (insert e (pre e)) - H (pre e))
    refine ⟨update pre a s, by grind, fun H => ?_⟩
    --> H : Finset V → ℝ
    --> ⊢ H (insert a s) - H ∅ = ∑ e ∈ insert a s, (H (insert e (update pre a s e)) - H (update pre a s e))
    rw [sum_insert ha, update_self, ← sub_add_sub_cancel _ (H s), h2, add_right_inj]
    --> ⊢ ∑ e ∈ s, (H (insert e (pre e)) - H (pre e)) = ∑ x ∈ s, (H (insert x (update pre a s x)) - H (update pre a s x))
    exact sum_congr rfl fun e he => by rw [update_of_ne (ne_of_mem_of_not_mem he ha)]

theorem midpoint_le (hΔ : 0 ≤ Δ) (X : ℝ) :
    ∑ i : Fin nc, Δ * max 0 (X - (i + 1 / 2) * Δ) ≤ ∫ ξ in (0 : ℝ)..nc * Δ, max 0 (X - ξ) := by
  have hc : ∀ a b, IntervalIntegrable (fun ξ => max 0 (X - ξ)) volume a b :=
    Continuous.intervalIntegrable (by fun_prop)
  induction nc with
  --> ⊢ ∑ i, Δ * max 0 (X - (↑↑i + 1 / 2) * Δ) ≤ ∫ (ξ : ℝ) in 0..↑0 * Δ, max 0 (X - ξ)
  | zero => simp
  | succ k ih =>
    --> k : ℕ;  ih : ∑ i, Δ * max 0 (X - (↑↑i + 1 / 2) * Δ) ≤ ∫ (ξ : ℝ) in 0..↑k * Δ, max 0 (X - ξ)
    --> ⊢ ∑ i, Δ * max 0 (X - (↑↑i + 1 / 2) * Δ) ≤ ∫ (ξ : ℝ) in 0..↑(k + 1) * Δ, max 0 (X - ξ)
    rw [Fin.sum_univ_castSucc, ← intervalIntegral.integral_add_adjacent_intervals (hc _ (k * Δ)) (hc _ _),
      mul_max_of_nonneg _ _ hΔ, mul_zero]
    --> ⊢ ∑ i, Δ * max 0 (X - (↑↑i.castSucc + 1 / 2) * Δ) + max 0 (Δ * (X - (↑↑(Fin.last k) + 1 / 2) * Δ)) ≤ (∫ (x : ℝ) in 0..↑k * Δ, max 0 (X - x)) + ∫ (x : ℝ) in ↑k * Δ..↑(k + 1) * Δ, max 0 (X - x)
    have : k * Δ ≤ (k + 1 : ℕ) * Δ := by gcongr; /-> ⊢ k ≤ k + 1 -/ simp
    refine add_le_add ih <| max_le (intervalIntegral.integral_nonneg this fun _ _ => le_max_left _ _) <|
      le_of_eq_of_le ?_ <| intervalIntegral.integral_mono this
        ((continuous_sub_left X).intervalIntegrable _ _) (hc _ _) fun _ => le_max_right _ _
    --> ⊢ Δ * (X - (↑↑(Fin.last k) + 1 / 2) * Δ) = ∫ (u : ℝ) in ↑k * Δ..↑(k + 1) * Δ, X - u
    rw [intervalIntegral.integral_comp_sub_left fun x => x, integral_id, Fin.val_last, Nat.cast_succ]
    --> ⊢ Δ * (X - (↑k + 1 / 2) * Δ) = ((X - ↑k * Δ) ^ 2 - (X - (↑k + 1) * Δ) ^ 2) / 2
    ring

theorem integral_unit (ha : 0 < a) (hL : L ∈ Set.Icc 0 a) (f : ℝ → ℝ) :
    ∫ t : unitInterval, (if a * t ≤ L then f (a * t) else 0) = a⁻¹ * ∫ ξ in (0 : ℝ)..L, f ξ := by
  have := intervalIntegral.integral_comp_mul_left (a := 0) (b := 1) ({x | x ≤ L}.indicator f) ha.ne'
  --> this : ∫ (x : ℝ) in 0..1, {x | x ≤ L}.indicator f (a * x) = a⁻¹ • ∫ (x : ℝ) in a * 0..a * 1, {x | x ≤ L}.indicator f x
  rwa [mul_zero, mul_one, intervalIntegral.integral_indicator hL, intervalIntegral.integral_of_le zero_le_one,
    ← integral_Icc_eq_integral_Ioc, ← integral_subtype measurableSet_Icc] at this

theorem le_integral_update (e) (hZ : Integrable Z) (h0 : ∀ w, 0 ≤ X w) (h : ∀ w, X w ≤ ∫ t, Z (update w e t)) :
    ∫ w, X w ≤ ∫ w, Z w := by
  let φ (p : Wts n × unitInterval) := update p.1 e p.2
  have hφ : Measurable φ := measurable_update'
  have hp : volume = Measure.map φ (volume.prod volume) := Measure.pi_eq fun s hs => by
    --> s : Sym2 (Fin n) → Set ↑unitInterval;  hs : ∀ (i : Sym2 (Fin n)), MeasurableSet (s i)
    --> ⊢ (Measure.map φ (volume.prod volume)) (Set.univ.pi s) = ∏ i, volume (s i)
    have : φ ⁻¹' Set.univ.pi s = Set.univ.pi (update s e .univ) ×ˢ s e := by
      ext p
      --> p : Wts n × ↑unitInterval  ⊢ p ∈ φ ⁻¹' Set.univ.pi s ↔ p ∈ Set.univ.pi (update s e Set.univ) ×ˢ s e
      simp [φ, forall_update_iff p.1 fun i x => x ∈ s i, forall_update_iff s fun i x => p.1 i ∈ x, and_comm]
    rw [Measure.map_apply hφ (.univ_pi hs), this, Measure.prod_prod, volume_pi_pi]
    --> ⊢ (∏ i, volume (update s e Set.univ i)) * volume (s e) = ∏ i, volume (s i)
    simp only [Fintype.prod_eq_prod_compl_mul e, update_self, measure_univ, mul_one]
    --> ⊢ (∏ i ∈ {e}ᶜ, volume (update s e Set.univ i)) * volume (s e) = (∏ i ∈ {e}ᶜ, volume (s i)) * volume (s e)
    exact congrArg (· * _) (prod_congr rfl (by simp +contextual))
  conv_rhs => rw [hp, integral_map hφ.aemeasurable (hp ▸ hZ.1)]
  --> ⊢ ∫ (w : Wts n), X w ≤ ∫ (x : Wts n × ↑unitInterval), Z (φ x) ∂volume.prod volume
  have := (hp ▸ hZ).comp_measurable hφ
  --> this : Integrable (Z ∘ φ) (volume.prod volume)
  exact (integral_mono_of_nonneg (ae_of_all _ h0) this.integral_prod_left (ae_of_all _ h)).trans
    (integral_prod _ this).ge

def roads (D : Setup S V N) (L : ℝ) (A : Finset (Sym2 (Fin n))) (w : Wts n) : D.Vis n :=
  ∑ e ∈ A with ¬ e.IsDiag ∧ n * (w e : ℝ) ≤ L, offer (D.road (n * w e) e)

def saving (L : ℝ) (e : Sym2 (Fin n)) (X t : ℝ) : ℝ :=
  if ¬ e.IsDiag ∧ n * t ≤ L then max 0 (X - n * t) else 0

theorem best_roads (he : e ∉ A) (w) : D.best (roads D L (insert e A) w + O) 0 =
    D.best (roads D L A w + O) 0 - saving L e (D.gap (roads D L A w + O) e) (w e) := by
  simp only [roads, sum_filter, sum_insert he, saving, add_assoc]
  split_ifs
  --> h✝ : ¬e.IsDiag ∧ ↑n * ↑(w e) ≤ L
  --> ⊢ D.best (offer (D.road (↑n * ↑(w e)) e) + ((∑ a ∈ A, if ¬a.IsDiag ∧ ↑n * ↑(w a) ≤ L then offer (D.road (↑n * ↑(w a)) a) else 0) + O)) 0 = D.best ((∑ a ∈ A, if ¬a.IsDiag ∧ ↑n * ↑(w a) ≤ L then offer (D.road (↑n * ↑(w a)) a) else 0) + O) 0 - max 0 (D.gap ((∑ a ∈ A, if ¬a.IsDiag ∧ ↑n * ↑(w a) ≤ L then offer (D.road (↑n * ↑(w a)) a) else 0) + O) e - ↑n * ↑(w e))
  exacts [eq_add_of_sub_eq' inc_road, by rw [zero_add, sub_zero]]

theorem integrable_gain (hX : Integrable X) (hZ : Continuous Z) : Integrable fun w => max 0 (X w - Z w) :=
  (integrable_zero ..).sup (hX.sub (hZ.integrable_of_hasCompactSupport (.of_compactSpace _)))

theorem integrable_saving (hX : Integrable X) : Integrable fun w => saving L e (X w) (w e) :=
  ((integrable_gain (Z := fun w => n * w e) hX (by fun_prop)).indicator
    (s := {w | ¬ e.IsDiag ∧ n * (w e : ℝ) ≤ L}) (Measurable.setOf (by fun_prop))).congr
    (ae_of_all _ fun _ => Set.indicator_apply ..)

theorem integrable_gap' (h : ∀ O, Integrable fun w => D.best (roads D L A w + O) 0) :
    Integrable fun w => D.gap (roads D L A w + O) e := (h O).sub' <| by
  --> ⊢ Integrable (fun w => D.best (roads D L A w + O) (D.road 0 e true)) volume
  simpa only [add_left_comm (roads ..), best_add, min_self, add_zero] using h (offer (fun _ => D.road 0 e true) + O)

theorem integrable_best : Integrable fun w => D.best (roads D L A w + O) 0 := by
  induction A using Finset.induction generalizing O with
  --> ⊢ Integrable (fun w => D.best (roads D L ∅ w + O) 0) volume
  | empty => simp [roads]
  | insert e A he ih =>
    --> e : Sym2 (Fin n);  he : e ∉ A
    --> ih : ∀ {O : D.Vis n}, Integrable (fun w => D.best (roads D L A w + O) 0) volume
    --> ⊢ Integrable (fun w => D.best (roads D L (insert e A) w + O) 0) volume
    simp only [best_roads he]
    --> ⊢ Integrable (fun w => D.best (roads D L A w + O) 0 - saving L e (D.gap (roads D L A w + O) e) ↑(w e)) volume
    exact ih.sub' (integrable_saving (integrable_gap' @ih))

theorem integrable_gap : Integrable fun w => D.gap (roads D L A w + O) e := integrable_gap' fun _ => integrable_best

def avg (L : ℝ) (A : Finset (Sym2 (Fin n))) (O : D.Vis n) : ℝ :=
  ∫ w, D.best (roads D L A w + O) 0

def worth (L : ℝ) (A : Finset (Sym2 (Fin n))) (O : D.Vis n) (e : Sym2 (Fin n)) (a : ℝ) : ℝ :=
  ∫ w, max 0 (D.gap (roads D L A w + O) e - a)

theorem worth_le {b : ℝ} (hb : 0 ≤ b) (h : -b ≤ a) : worth L A O e a ≤ 2 * D.lam + b :=
  (integral_mono (integrable_gain integrable_gap continuous_const) (integrable_const (2 * D.lam + b))
    fun w => max_le (by positivity [D.lam_pos]) (add_le_add (le_of_abs_le bd_gap) (neg_le.1 h))).trans (by simp)

theorem avg_add : avg L A (offer (D.road a e) + O) = avg L A O - worth L A O e a := by
  simp only [avg, add_left_comm (roads ..), eq_add_of_sub_eq' inc_road]
  --> ⊢ ∫ (w : Wts n), D.best (roads D L A w + O) 0 + -max 0 (D.gap (roads D L A w + O) e - a) = (∫ (w : Wts n), D.best (roads D L A w + O) 0) - worth L A O e a
  exact integral_sub integrable_best (integrable_gain integrable_gap continuous_const)

theorem avg_insert (he : e ∉ A) (hΔ : 0 ≤ Δ) (hL : nc * Δ < n) :
    avg (nc * Δ) (insert e A) O ≤ avg (nc * Δ) A O - if e.IsDiag then 0 else
      (n : ℝ)⁻¹ * ∑ i : Fin nc, Δ * worth (nc * Δ) A O e ((i + 1 / 2) * Δ) := by
  simp only [avg, best_roads he, worth, ← integral_const_mul]
  --> ⊢ ∫ (w : Wts n), D.best (roads D (↑nc * Δ) A w + O) 0 - saving (↑nc * Δ) e (D.gap (roads D (↑nc * Δ) A w + O) e) ↑(w e) ≤ (∫ (w : Wts n), D.best (roads D (↑nc * Δ) A w + O) 0) - if e.IsDiag then 0 else (↑n)⁻¹ * ∑ i, ∫ (a : Wts n), Δ * max 0 (D.gap (roads D (↑nc * Δ) A a + O) e - (↑↑i + 1 / 2) * Δ)
  rw [integral_sub integrable_best (integrable_saving integrable_gap), sub_le_sub_iff_left]
  --> ⊢ (if e.IsDiag then 0 else …) ≤ ∫ (a : Wts n), saving (↑nc * Δ) e (D.gap (roads D (↑nc * Δ) A a + O) e) ↑(a e)
  split_ifs with hd
  --> hd : e.IsDiag  ⊢ 0 ≤ ∫ (a : Wts n), saving (↑nc * Δ) e (D.gap (roads D (↑nc * Δ) A a + O) e) ↑(a e)
  · simp [saving, hd]
  --> hd : ¬e.IsDiag
  --> ⊢ (↑n)⁻¹ * ∑ i, ∫ (a : Wts n), Δ * max 0 (D.gap (roads D (↑nc * Δ) A a + O) e - (↑↑i + 1 / 2) * Δ) ≤ ∫ (a : Wts n), saving (↑nc * Δ) e (D.gap (roads D (↑nc * Δ) A a + O) e) ↑(a e)
  rw [← integral_finsetSum _ fun _ _ => (integrable_gain integrable_gap continuous_const).const_mul _,
    ← integral_const_mul]
  --> ⊢ ∫ (a : Wts n), (↑n)⁻¹ * ∑ i, … ≤ …
  refine le_integral_update e (integrable_saving integrable_gap) (fun w => by positivity) fun w => ?_
  --> w : Wts n
  --> ⊢ (↑n)⁻¹ * ∑ i, Δ * max 0 (D.gap (roads D (↑nc * Δ) A w + O) e - (↑↑i + 1 / 2) * Δ) ≤ ∫ (t : ↑unitInterval), saving (↑nc * Δ) e (D.gap (roads D (↑nc * Δ) A (update w e t) + O) e) ↑(update w e t e)
  have (t L : _) : roads D L A (update w e t) = roads D L A w := by
    simp only [roads, sum_filter]
    --> ⊢ (∑ a ∈ A, if ¬a.IsDiag ∧ ↑n * ↑(update w e t a) ≤ L then offer (D.road (↑n * ↑(update w e t a)) a) else 0) = ∑ a ∈ A, if ¬a.IsDiag ∧ ↑n * ↑(w a) ≤ L then offer (D.road (↑n * ↑(w a)) a) else 0
    exact sum_congr rfl fun a ha => by rw [update_of_ne (ne_of_mem_of_not_mem ha he)]
  have h0 : 0 ≤ nc * Δ := by positivity
  simp only [this, update_self, saving, hd, not_false_eq_true, true_and]
  --> ⊢ … ≤ ∫ (t : ↑unitInterval), if ↑n * ↑t ≤ ↑nc * Δ then max 0 (D.gap (roads D (↑nc * Δ) A w + O) e - ↑n * ↑t) else 0
  grw [midpoint_le hΔ, ← integral_unit (h0.trans_lt hL) ⟨h0, hL.le⟩]

def symEquiv {α β : Type} (φ : α ≃ β) : Sym2 α ≃ Sym2 β :=
  ⟨.map φ, .map φ.symm, Sym2.ind (by simp), Sym2.ind (by simp)⟩

theorem soft_le_best (hn : 0 < n) (φ : City n ≃ Fin (2 * n)) (w : Wts (2 * n)) :
    2 * n * softLeast L D.lam (fun e => w (symEquiv φ e)) ≤
      D.best (roads D L univ w + (∑ a, offer (D.edgeVec none (φ (a, false)) (φ (a, true))) + 0)) 0 := by
  rw [roads, sum_filter, ← (symEquiv φ).sum_comp, ← sum_filter]
  --> ⊢ … ≤ D.best (∑ a with ¬((symEquiv φ) a).IsDiag ∧ ↑(2 * n) * ↑(w ((symEquiv φ) a)) ≤ L, offer (D.road (↑(2 * n) * ↑(w ((symEquiv φ) a))) ((symEquiv φ) a)) + …) 0
  refine (exists_best ..).elim fun b h => le_of_le_of_eq ?_ h.symm
  --> b : Sym2 (City n) → Bool
  --> ⊢ … ≤ D.best … (∑ i with ¬((symEquiv φ) i).IsDiag ∧ ↑(2 * n) * ↑(w ((symEquiv φ) i)) ≤ L, D.road (↑(2 * n) * ↑(w ((symEquiv φ) i))) ((symEquiv φ) i) (b i) + 0)
  refine (exists_best ..).elim fun p h' => le_of_le_of_eq ?_ h'.symm
  --> p : Fin n → Bool  ⊢ … ≤ D.best 0 (∑ i, D.edgeVec none (φ (i, false)) (φ (i, true)) (p i) + …)
  clear h h'
  simp only [road, cond_eq_ite, ← sum_filter]
  --> ⊢ … ≤ D.best 0 (… + (∑ a ∈ {a | ¬((symEquiv φ) a).IsDiag ∧ ↑(2 * n) * ↑(w ((symEquiv φ) a)) ≤ L} with b a = true, (↑(2 * n) * ↑(w ((symEquiv φ) a)), fun i => ↑(Multiset.count i ((symEquiv φ) a).toMultiset), 0) + 0))
  generalize hM : Finset.filter (b ·) _ = M
  --> M : Finset (Sym2 (City n))
  --> hM : {x ∈ {a | ¬((symEquiv φ) a).IsDiag ∧ ↑(2 * n) * ↑(w ((symEquiv φ) a)) ≤ L} | b x = true} = M
  --> ⊢ … ≤ D.best 0 (… + (∑ a ∈ M, … + 0))
  have h (e) (he : e ∈ M) := (mem_filter.1 (mem_filter.1 (hM.ge he)).1).2
  --> h : ∀ e ∈ M, ¬((symEquiv φ) e).IsDiag ∧ ↑(2 * n) * ↑(w ((symEquiv φ) e)) ≤ L
  have h1 (u) : ∑ e ∈ M, (symEquiv φ e).toMultiset.count (φ u) = deg M u := by
    rw [deg, card_filter]
    --> ⊢ ∑ e ∈ M, Multiset.count (φ u) ((symEquiv φ) e).toMultiset = ∑ i ∈ M, if u ∈ i then 1 else 0
    refine sum_congr rfl fun e he => (Multiset.count_eq_of_nodup ?_).trans (by simp [symEquiv, -Prod.exists])
    --> e : Sym2 (City n);  he : e ∈ M  ⊢ ((symEquiv φ) e).toMultiset.Nodup
    induction e
    --> he : s(x✝, y✝) ∈ M  ⊢ ((symEquiv φ) s(x✝, y✝)).toMultiset.Nodup
    simpa [Sym2.toMultiset, symEquiv] using (h _ he).1
  have h2 (u) : (∑ a, D.edgeVec none (φ (a, false)) (φ (a, true)) (p a)).2.1 (φ u) = -GT.quota p u := by
    rcases u with ⟨a, _ | _⟩ <;> cases h : p a <;> simp [Prod.fst_sum, Prod.snd_sum, edgeVec, need, unit, GT.quota, h]
  have h3 (a b : ℕ) : |(-b + a : ℝ)| = a.dist b := mod_cast show |(-b + a : ℤ)| = a.dist b by
    rw [Nat.dist, Int.abs_eq_natAbs]; /-> ⊢ ↑(-↑b + ↑a).natAbs = ↑(a - b + (b - a)) -/ omega
  have := D.lam_pos
  --> this : 0 < D.lam
  grw [softLeast_le fun e he => by simpa using (h e he).2, softCost, defect_le p, best_zero, len, ← φ.sum_comp]
  simp only [Prod.fst_add, Prod.snd_add, Pi.add_apply, h2]
  simp only [← prod_mk_sum, Finset.sum_apply, ← Nat.cast_sum, h1]
  --> ⊢ 2 * ↑n * (∑ e ∈ M, ↑(w ((symEquiv φ) e)) + D.lam / (2 * ↑n) * ↑(defectAt p M)) ≤ ∑ x, (D.edgeVec none (φ (x, false)) (φ (x, true)) (p x)).1 + (∑ x ∈ M, ↑(2 * n) * ↑(w ((symEquiv φ) x)) + 0.1) + D.lam * (∑ x, |-↑(quota p x) + (↑(deg M x) + 0.2.1 (φ x))| + ∑ x, |∑ c, (D.edgeVec none (φ (c, false)) (φ (c, true)) (p c)).2.2 x + (∑ c ∈ M, 0 x + 0.2.2 x)|)
  simp [edgeVec, need, unit, ← mul_sum, h3, defectAt]
  --> ⊢ 2 * ↑n * (∑ e ∈ M, ↑(w ((symEquiv φ) e)) + D.lam / (2 * ↑n) * ∑ x, ↑((deg M x).dist (quota p x))) ≤ 2 * ↑n * ∑ e ∈ M, ↑(w ((symEquiv φ) e)) + D.lam * ∑ x, ↑((deg M x).dist (quota p x))
  exact le_of_eq (by field_simp)

theorem soft_le_avg (hn : 0 < n) {Q : Finset (D.It (Half N (2 * n)))} (h1 : (used Q).Nodup)
    (h2 : ∀ x : Q, ∃ f : Bool → Fin (2 * n), x.1 = .edge none (f false, none) (f true, none)) :
    2 * n * meanSoft L D.lam n ≤ avg L univ (D.vis Q) + (n - #Q) * (D.lam * 2) := by
  choose f hf using h2
  --> f : ↥Q → Bool → Fin (2 * n);  hf : ∀ (x : ↥Q), ↑x = Item.edge none (f x false, none) (f x true, none)
  have hm (x b) : (f x b, none) ∈ ends x.1 := by rw [hf]; /-> ⊢ (f x b, none) ∈ ends (Item.edge none (f x false, none) (f x true, none)) -/ cases b <;> simp [ends]
  have hi : (uncurry f).Injective := by
    rintro ⟨x, a⟩ ⟨y, b⟩ (h : f x a = f y b)
    --> x : ↥Q;  a : Bool;  y : ↥Q;  b : Bool;  h : f x a = f y b  ⊢ (x, a) = (y, b)
    obtain rfl := Subtype.ext (eq_of_ends h1 x.2 y.2 (hm x a) (h ▸ hm y b))
    --> h : f x a = f x b  ⊢ (x, a) = (x, b)
    have := Multiset.nodup_of_le (single_le_sum (fun _ _ => Multiset.zero_le _) x.2) h1
    --> this : (ends ↑x).Nodup
    rw [hf] at this
    --> this : (ends (Item.edge none (f x false, none) (f x true, none))).Nodup
    cases a <;> cases b <;> simp [ends, h] at this ⊢
  have hQ : #Q ≤ n := by simpa [mul_comm 2] using Fintype.card_le_of_injective _ hi
  have ι : Q ⊕ Fin (n - #Q) ≃ Fin n := Fintype.equivOfCardEq (by simp [hQ])
  have ψ : City n ≃ Fin (2 * n) := Fintype.equivOfCardEq (by simp [mul_comm])
  obtain ⟨φ, hφ⟩ : ∃ φ : City n ≃ _, ∀ x b, φ (ι (.inl x), b) = f x b :=
    (Equiv.Perm.exists_extending_pair (fun x : Q × Bool => ψ (ι (.inl x.1), x.2)) _ (fun _ _ => by simp [Prod.ext_iff]) hi).elim
      fun σ h => ⟨ψ.trans σ, fun x b => h (x, b)⟩
  --> φ : City n ≃ Fin (2 * n);  hφ : ∀ (x : ↥Q) (b : Bool), φ (ι (Sum.inl x), b) = f x b
  rw [meanSoft, ← integral_const_mul,
    ← (volume_measurePreserving_piCongrLeft (fun _ => unitInterval) (symEquiv φ)).symm.integral_comp']
  --> ⊢ ∫ (x : Sym2 (Fin (2 * n)) → ↑unitInterval), 2 * ↑n * softLeast L D.lam ((MeasurableEquiv.piCongrLeft (fun x => ↑unitInterval) (symEquiv φ)).symm x) ≤ …
  refine le_of_le_of_eq ?_ ((integral_add (integrable_best (L := L) (A := univ) (O := D.vis Q))
    (integrable_const (∑ _a : Fin (n - #Q), D.lam * 2))).trans (by simp [avg, hQ]))
  --> ⊢ … ≤ ∫ (a : Wts (2 * n)), D.best (roads D L univ a + D.vis Q) 0 + ∑ _a, D.lam * 2
  refine integral_mono_of_nonneg (ae_of_all _ fun _ => mul_nonneg (by positivity) (softLeast_nonneg D.lam_pos.le))
    (integrable_best.add (integrable_const _)) (ae_of_all _ fun w => (soft_le_best hn φ w).trans ?_)
  --> w : Sym2 (Fin (2 * n)) → ↑unitInterval
  --> ⊢ D.best (roads D L univ w + (∑ a, offer (D.edgeVec none (φ (a, false)) (φ (a, true))) + 0)) 0 ≤ (fun a => …) w
  rw [← ι.sum_comp, Fintype.sum_sum_type, add_zero, ← add_assoc, add_comm, vis, ← sum_coe_sort Q]
  --> ⊢ D.best (∑ a₂, offer (D.edgeVec none (φ (ι (Sum.inr a₂), false)) (φ (ι (Sum.inr a₂), true))) + (roads D L univ w + ∑ a₁, offer (D.edgeVec none (φ (ι (Sum.inl a₁), false)) (φ (ι (Sum.inl a₁), true))))) 0 ≤ (fun a => D.best (roads D L univ a + ∑ i, offer (D.vec ↑i)) 0 + ∑ _a, D.lam * 2) w
  simp only [hφ, hf]
  --> ⊢ D.best (… + (roads D L univ w + ∑ x, offer (D.edgeVec none (f x false) (f x true)))) 0 ≤ D.best (roads D L univ w + ∑ x, offer (D.vec (Item.edge none (f x false, none) (f x true, none)))) 0 + ∑ _a, D.lam * 2
  exact sub_le_iff_le_add'.1 (le_of_abs_le (bd_inc_sum (fun _ _ => bd_pair) _))

variable [Fintype V] [DecidableEq V]

def pair : D.It (Half N n) → Option (Sym2 (Fin n)) := Item.onRoad none fun _ h h' => some s(h.1, h'.1)

/-- Loops, parallel roads and negative costs are exceptional. -/
def odd (G : Finset (D.It (Half N n))) (e : Sym2 (Fin n)) (v : V) : ℝ :=
  if e ∈ (G.image pair).eraseNone ∨ e.IsDiag ∨ D.c v < 0 then 1 else 0

def toll (φ : Sym2 (Fin n) → V → ℝ) : D.It (Half N n) → ℝ := Item.onRoad 0 fun v h h' => φ s(h.1, h'.1) v

theorem hybrid (hΔ : 0 ≤ Δ) {cell : Fin nc → V} (hc : ∀ i, D.c (cell i) = (i + 1 / 2) * Δ) (n : ℕ) :
    ∃ γ : Finset (D.It (Half N n)) → Sym2 (Fin n) → V → ℝ, (∀ G e v, 0 ≤ γ G e v ∧ γ G e v ≤ 2 * D.lam) ∧
    (nc * Δ < n → ∀ G, avg (nc * Δ) univ (D.vis {x ∈ G | pair x = none}) - D.best (D.vis G) 0 ≤
      ∑ x ∈ G, toll (fun e v => γ (G.erase x) e v + (2 * D.lam + ‖D.c‖) * odd (G.erase x) e v) x -
        (n : ℝ)⁻¹ * ∑ e, ∑ i, Δ * γ G e (cell i)) := by
  obtain ⟨pre, h1, h2⟩ := telescope (univ : Finset (Sym2 (Fin n)))
  --> pre : Sym2 (Fin n) → Finset (Sym2 (Fin n));  h1 : ∀ (e : Sym2 (Fin n)), e ∉ pre e
  --> h2 : ∀ (H : Finset (Sym2 (Fin n)) → ℝ), H univ - H ∅ = ∑ e, (H (insert e (pre e)) - H (pre e))
  let O (A : Finset _) (G : Finset (D.It (Half N n))) := D.vis {x ∈ G | pair x ∉ A.image some}
  let γ (G) (e : Sym2 (Fin n)) (v) :=
    if e.IsDiag ∨ D.c v < 0 then 0 else worth (nc * Δ) (pre e) (O (insert e (pre e)) G) e (D.c v)
  have hγ (G e v) : 0 ≤ γ G e v := ite_nonneg le_rfl (integral_nonneg fun _ => le_max_left _ _)
  refine ⟨γ, fun G e v => ⟨hγ G e v, ?_⟩, fun hL G => ?_⟩
  --> G : Finset (D.It (Half N n));  e : Sym2 (Fin n);  v : V  ⊢ γ G e v ≤ 2 * D.lam
  · unfold γ
    --> ⊢ (if e.IsDiag ∨ D.c v < 0 then 0 else worth (↑nc * Δ) (pre e) (O (insert e (pre e)) G) e (D.c v)) ≤ 2 * D.lam
    split_ifs with h
    --> h : e.IsDiag ∨ D.c v < 0  ⊢ 0 ≤ 2 * D.lam
    exacts [by positivity [D.lam_pos], (worth_le le_rfl (by simpa using (not_or.1 h).2)).trans_eq (add_zero _)]
  --> hL : ↑nc * Δ < ↑n;  G : Finset (D.It (Half N n))
  --> ⊢ avg (↑nc * Δ) univ (D.vis ({x ∈ G | pair x = none})) - D.best (D.vis G) 0 ≤ ∑ x ∈ G, toll (fun e v => γ (G.erase x) e v + (2 * D.lam + ‖D.c‖) * odd (G.erase x) e v) x - (↑n)⁻¹ * ∑ e, ∑ i, Δ * γ G e (cell i)
  rw [mul_sum, ← sum_fiberwise G pair, Fintype.sum_option, sum_eq_zero (by
    --> ⊢ ∀ x ∈ {i ∈ G | pair i = none}, … = 0
    rintro (_ | ⟨_ | _⟩) h; exacts [rfl, rfl, nomatch (mem_filter.1 h).2]), zero_add, ← sum_sub_distrib]
  --> ⊢ … ≤ ∑ x, (∑ i ∈ G with pair i = some x, toll (fun e v => γ (G.erase i) e v + (2 * D.lam + ‖D.c‖) * odd (G.erase i) e v) i - (↑n)⁻¹ * ∑ i, Δ * γ G x (cell i))
  refine le_of_eq_of_le (.trans (by simp [O, avg, roads, Option.eq_none_iff_forall_some_ne]) (h2 fun A => avg (nc * Δ) A (O A G)))
    (sum_le_sum fun e _ => ?_)
  --> e : Sym2 (Fin n);  x✝ : e ∈ univ
  --> ⊢ avg (↑nc * Δ) (insert e (pre e)) (O (insert e (pre e)) G) - avg (↑nc * Δ) (pre e) (O (pre e) G) ≤ ∑ i ∈ G with pair i = some e, … - (↑n)⁻¹ * ∑ i, Δ * γ G e (cell i)
  have h3 : O (pre e) G = D.vis {x ∈ G | pair x = some e} + O (insert e (pre e)) G := by
    simp only [O, vis, sum_filter, ← sum_add_distrib]
    --> ⊢ (∑ a ∈ G, if pair a ∉ image some (pre e) then offer (D.vec a) else 0) = ∑ x ∈ G, ((if pair x = some e then offer (D.vec x) else 0) + if pair x ∉ image some (insert e (pre e)) then offer (D.vec x) else 0)
    exact sum_congr rfl fun x _ => by by_cases h : pair x = some e <;> simp [h, h1]
  have h4 (i) : ¬ D.c (cell i) < 0 := not_lt.2 (by rw [hc]; /-> i : Fin nc  ⊢ 0 ≤ (↑↑i + 1 / 2) * Δ -/ positivity)
  grw [avg_insert (h1 e) hΔ hL, sub_right_comm, h3]
  --> ⊢ (avg (↑nc * Δ) (pre e) (O (insert e (pre e)) G) - avg (↑nc * Δ) (pre e) (D.vis ({x ∈ G | pair x = some e}) + O (insert e (pre e)) G) - if e.IsDiag then 0 else (↑n)⁻¹ * ∑ i, Δ * worth (↑nc * Δ) (pre e) (O (insert e (pre e)) G) e ((↑↑i + 1 / 2) * Δ)) ≤ …
  refine sub_le_sub ?_ (by simp only [γ, h4, or_false, ← hc]; /-> ⊢ ((↑n)⁻¹ * ∑ x, Δ * if e.IsDiag then 0 else worth (↑nc * Δ) (pre e) (O (insert e (pre e)) G) e (D.c (cell x))) ≤ if e.IsDiag then 0 else (↑n)⁻¹ * ∑ x, Δ * worth (↑nc * Δ) (pre e) (O (insert e (pre e)) G) e (D.c (cell x)) -/ split_ifs <;> simp)
  --> ⊢ avg (↑nc * Δ) (pre e) (O (insert e (pre e)) G) - avg (↑nc * Δ) (pre e) (D.vis ({x ∈ G | pair x = some e}) + O (insert e (pre e)) G) ≤ ∑ i ∈ G with pair i = some e, toll (fun e v => γ (G.erase i) e v + (2 * D.lam + ‖D.c‖) * odd (G.erase i) e v) i
  refine induction_on' (motive := fun Z => _ - avg _ _ (D.vis Z + _) ≤ Z.sum _)
    {x ∈ G | pair x = some e} (by simp [vis]) fun x Z hx hZ hxZ ih => ?_
  --> x : D.It (Half N n);  Z : Finset (D.It (Half N n));  hx : x ∈ {x ∈ G | pair x = some e}
  --> hZ : Z ⊆ {x ∈ G | pair x = some e};  hxZ : x ∉ Z
  --> ih : avg (↑nc * Δ) (pre e) (O (insert e (pre e)) G) - avg (↑nc * Δ) (pre e) (D.vis Z + O (insert e (pre e)) G) ≤ ∑ i ∈ Z, toll (fun e v => γ (G.erase i) e v + (2 * D.lam + ‖D.c‖) * odd (G.erase i) e v) i
  --> ⊢ … - avg (↑nc * Δ) (pre e) (D.vis (insert x Z) + O (insert e (pre e)) G) ≤ ∑ i ∈ insert x Z, …
  replace hx := (mem_filter.1 hx).2
  --> hx : pair x = some e
  obtain ⟨v, h5, h6⟩ : ∃ v, D.vec x = D.road (D.c v) e ∧ ∀ φ, toll φ x = φ e v := by
    rcases x with _ | ⟨_ | v⟩ <;> cases hx
    --> h✝ h'✝ : Half N n;  v : V;  hxZ : Item.edge (some v) h✝ h'✝ ∉ Z;  x✝ : s(h✝.1, h'✝.1) ∈ univ
    --> h3 : O (pre s(h✝.1, h'✝.1)) G = D.vis ({x ∈ G | pair x = some s(h✝.1, h'✝.1)}) + O (insert s(h✝.1, h'✝.1) (pre s(h✝.1, h'✝.1))) G
    --> hZ : Z ⊆ {x ∈ G | pair x = some s(h✝.1, h'✝.1)}
    --> ih : avg (↑nc * Δ) (pre s(h✝.1, h'✝.1)) (O (insert s(h✝.1, h'✝.1) (pre s(h✝.1, h'✝.1))) G) - avg (↑nc * Δ) (pre s(h✝.1, h'✝.1)) (D.vis Z + O (insert s(h✝.1, h'✝.1) (pre s(h✝.1, h'✝.1))) G) ≤ …
    --> ⊢ ∃ v_1, D.vec (Item.edge (some v) h✝ h'✝) = D.road (D.c v_1) s(h✝.1, h'✝.1) ∧ ∀ (φ : Sym2 (Fin n) → V → ℝ), toll φ (Item.edge (some v) h✝ h'✝) = φ s(h✝.1, h'✝.1) v_1
    exact ⟨v, rfl, fun _ => rfl⟩
  grw [vis_insert hxZ, sum_insert hxZ, add_assoc, h5, h6, avg_add, ← ih, ← sub_add, add_comm]
  --> ⊢ worth (↑nc * Δ) (pre e) (D.vis Z + O (insert e (pre e)) G) e (D.c v) + (… - avg (↑nc * Δ) (pre e) (D.vis Z + O (insert e (pre e)) G)) ≤ γ (G.erase x) e v + (2 * D.lam + ‖D.c‖) * odd (G.erase x) e v + (avg (↑nc * Δ) (pre e) (O (insert e (pre e)) G) - avg (↑nc * Δ) (pre e) (D.vis Z + O (insert e (pre e)) G))
  refine add_le_add ?_ le_rfl
  --> ⊢ worth (↑nc * Δ) (pre e) (D.vis Z + O (insert e (pre e)) G) e (D.c v) ≤ γ (G.erase x) e v + (2 * D.lam + ‖D.c‖) * odd (G.erase x) e v
  unfold odd
  --> ⊢ … ≤ γ (G.erase x) e v + (2 * D.lam + ‖D.c‖) * if e ∈ eraseNone (image pair (G.erase x)) ∨ e.IsDiag ∨ D.c v < 0 then 1 else 0
  split_ifs with h
  --> h : e ∈ eraseNone (image pair (G.erase x)) ∨ e.IsDiag ∨ D.c v < 0
  --> ⊢ … ≤ γ (G.erase x) e v + (2 * D.lam + ‖D.c‖) * 1
  · grw [← hγ, zero_add, mul_one]
    --> ⊢ worth (↑nc * Δ) (pre e) (D.vis Z + O (insert e (pre e)) G) e (D.c v) ≤ 2 * D.lam + ‖D.c‖
    exact worth_le (norm_nonneg _) (neg_le_of_abs_le (norm_le_pi_norm D.c v))
  --> h : ¬(e ∈ eraseNone (image pair (G.erase x)) ∨ e.IsDiag ∨ D.c v < 0)
  --> ⊢ … ≤ γ (G.erase x) e v + (2 * D.lam + ‖D.c‖) * 0
  obtain rfl : Z = ∅ := eq_empty_of_forall_notMem fun y hy => have := mem_filter.1 (hZ hy)
    h (.inl (mem_eraseNone.2 (mem_image.2 ⟨y, mem_erase.2 ⟨ne_of_mem_of_not_mem hy hxZ, this.1⟩, this.2⟩)))
  --> ⊢ worth (↑nc * Δ) (pre e) (D.vis ∅ + O (insert e (pre e)) G) e (D.c v) ≤ …
  simp [γ, (not_or.1 h).2, O, filter_erase, hx, vis]

end

end GT.Cut

end

section -- Gen2.Eng.Side


/-! Each scheme is below its target. -/

namespace GT.Eng.P
open Finset Numerics Real
open DE (es Z0 Z1)

noncomputable section

variable {s B B' G j k l m n p u : ℕ} {x y γ Z : ℝ} {c v : ℕ → ℝ} {a : Fin m → ℕ} {t t' : Finset (Fin m)}

theorem At.inv {a b A : ℝ} (h : At u x) (ha : 0 < a) (hb : a < b) (hA : 0 < A) :
    |1 / (1 + Eat a b x * A) - (Lag u x) fun i => 1 / (1 + Eat a b (Ex u i) * A)| ≤
      ((b - a) / 2 * A) ^ En u * (∏ i ∈ range (En u), 1 / (1 + Eat a b (Ex u i) * A)) / (1 + a * A) * Eomega u x := by
  have := sub_pos.2 hb
  --> this : 0 < b - a
  have l {y} h := (at_mem (x := y) hb.le h).1
  --> l : ∀ {y : ℝ}, |y| ≤ 1 → a ≤ Eat a b y
  have p {y} (h : |y| ≤ 1) : 0 ≤ 1 / (1 + Eat a b y * A) := by positivity [ha.trans_le (l h)]
  obtain ⟨z, hz, e⟩ : ∃ z < (-1 : ℝ), ∀ y, (z - y)⁻¹ = 1 / (1 + Eat a b y * A) * -((b - a) / 2 * A) :=
    ⟨-1 - (1 + a * A) / ((b - a) / 2 * A), sub_lt_self _ (by positivity), fun y => by
      --> y : ℝ  ⊢ (-1 - (1 + a * A) / ((b - a) / 2 * A) - y)⁻¹ = 1 / (1 + Eat a b y * A) * -((b - a) / 2 * A)
      rw [one_div_mul_eq_div, inv_eq_iff_eq_inv, inv_div, Eat]; /-> ⊢ -1 - (1 + a * A) / ((b - a) / 2 * A) - y = (1 + ((a + b) / 2 + (b - a) / 2 * y) * A) / -((b - a) / 2 * A) -/ field⟩
  have k := kernel h.ok h.hu h.mem (z := z) (by simpa using lt_abs.2 (.inr (lt_neg.1 hz)))
  --> k : ‖(↑z - ↑x)⁻¹ - ∑ i ∈ range (En u), ↑(lag u i x) * (↑z - ↑(Ex u i))⁻¹‖ ≤ Eomega u x * ‖(↑z - ↑x)⁻¹‖ * ∏ i ∈ range (En u), ‖(↑z - ↑(Ex u i))⁻¹‖
  norm_cast at k
  --> k : ‖(z - x)⁻¹ - ∑ i ∈ range (En u), lag u i x * (z - Ex u i)⁻¹‖ ≤ Eomega u x * ‖(z - x)⁻¹‖ * ∏ x ∈ range (En u), ‖(z - Ex u x)⁻¹‖
  simp only [e, ← mul_assoc (lag ..), ← sum_mul, ← sub_mul, norm_mul, norm_neg, prod_mul_distrib, prod_const, card_range] at k
  --> k : ‖1 / (1 + Eat a b x * A) - ∑ i ∈ range (En u), lag u i x * (1 / (1 + Eat a b (Ex u i) * A))‖ * (‖(b - a) / 2‖ * ‖A‖) ≤ Eomega u x * (‖1 / (1 + Eat a b x * A)‖ * (‖(b - a) / 2‖ * ‖A‖)) * ((∏ x ∈ range (En u), ‖1 / (1 + Eat a b (Ex u x) * A)‖) * (‖(b - a) / 2‖ ^ En u * ‖A‖ ^ En u))
  rw [← norm_prod] at k
  --> k : … ≤ … * (‖∏ b_1 ∈ range (En u), 1 / (1 + Eat a b (Ex u b_1) * A)‖ * (‖(b - a) / 2‖ ^ En u * ‖A‖ ^ En u))
  have := prod_nonneg fun i hi => p (h.node hi)
  --> this : 0 ≤ ∏ i ∈ range (En u), 1 / (1 + Eat a b (Ex u i) * A)
  have := ha.trans_le (l h.le)
  --> this : 0 < Eat a b x
  have : 0 ≤ Eomega u x := (pieces h.ok h.hu h.mem).1.trans' (by positivity)
  simp (disch := positivity) only [norm_of_nonneg, ← mul_pow] at k
  --> k : … * ((b - a) / 2 * A) ≤ Eomega u x * (1 / (1 + Eat a b x * A) * ((b - a) / 2 * A)) * ((∏ b_1 ∈ range (En u), 1 / (1 + Eat a b (Ex u b_1) * A)) * ((b - a) / 2 * A) ^ En u)
  refine le_of_mul_le_mul_right (k.trans ?_) (by positivity)
  --> ⊢ Eomega u x * (1 / (1 + Eat a b x * A) * ((b - a) / 2 * A)) * ((∏ b_1 ∈ range (En u), 1 / (1 + Eat a b (Ex u b_1) * A)) * ((b - a) / 2 * A) ^ En u) ≤ … * ((b - a) / 2 * A)
  grw [← l h.le]
  --> ⊢ Eomega u x * (1 / (1 + a * A) * ((b - a) / 2 * A)) * … ≤ …
  linear_combination

theorem mul_ker (hx : 0 ≤ x) (h : 2 ≤ x * y) (l : y ≤ Z) : Z * Eker (x * Z) ≤ y * Eker (x * y) := by
  have := pos_of_mul_pos_right (two_pos.trans_le h) hx
  --> this : 0 < y
  obtain ⟨d, hd, rfl⟩ := exists_nonneg_add_of_le l
  --> d : ℝ;  hd : 0 ≤ d;  l : y ≤ y + d  ⊢ (y + d) * Eker (x * (y + d)) ≤ y * Eker (x * y)
  unfold Eker
  --> ⊢ (y + d) * (4 / (4 + x * (y + d))) ^ 3 ≤ y * (4 / (4 + x * y)) ^ 3
  field_simp
  --> ⊢ (y + d) * (4 + y * x) ^ 3 ≤ y * (4 + (y + d) * x) ^ 3
  linear_combination 2 * d * (4 + x * y) ^ 2 * h + y * x * d ^ 2 * (12 + 3 * x * y + x * d) * hx

theorem sum_parity (c : ℕ → ℝ) : ∑ i ∈ range n, c i = ∑ i ∈ range ((n + 1) / 2), c (2 * i) + ∑ i ∈ range (n / 2), c (2 * i + 1) := by
  induction n generalizing c with
  --> ⊢ ∑ i ∈ range 0, c i = ∑ i ∈ range ((0 + 1) / 2), c (2 * i) + ∑ i ∈ range (0 / 2), c (2 * i + 1)
  | zero => simp
  --> ih : ∀ (c : ℕ → ℝ), ∑ i ∈ range n, c i = ∑ i ∈ range ((n + 1) / 2), c (2 * i) + ∑ i ∈ range (n / 2), c (2 * i + 1)
  --> ⊢ ∑ i ∈ range (n + 1), c i = ∑ i ∈ range ((n + 1 + 1) / 2), c (2 * i) + ∑ i ∈ range ((n + 1) / 2), c (2 * i + 1)
  | succ n ih => rw [sum_range_succ', ih, show (n + 1 + 1) / 2 = _ from Nat.add_div_right n two_pos, sum_range_succ', add_rotate]; /-> ⊢ ∑ i ∈ range (n / 2), c (2 * i + 1 + 1) + c 0 + … = ∑ k ∈ range (n / 2), c (2 * (k + 1)) + c (2 * 0) + ∑ i ∈ range ((n + 1) / 2), c (2 * i + 1) -/ rfl

def both (s j n : ℕ) (Z : ℝ) : ℝ := Eweight s j 0 n * exp (-(Etau s n * Z)) + Eweight s j 1 n * Eker (Etau s n * Z)

/-- The slots `t` have small labels, and the mark is on the only other slot, if any. -/
def Live (s B : ℕ) (a : Fin m → ℕ) (t : Finset (Fin m)) : Prop :=
  (∀ i ∈ t, a i ≤ Ecut s B) ∧ if Emark s B = 0 then t = univ else ∃ i, a i = Emark s B ∧ t = univ.erase i

theorem exists_live (h : feat s k a ≠ 0) : ∃ t, Live s (Eclass s 0 k) a t := by
  have this {t} (h : ∏ i ∈ t, chi s k (a i) ≠ 0) (i hi) := (ite_ne_right_iff.1 (prod_ne_zero_iff.1 h i hi)).1
  --> this : ∀ {t : Finset (Fin m)}, ∏ i ∈ t, chi s k (a i) ≠ 0 → ∀ i ∈ t, a i ≤ Ecut s (Eclass s 0 k)
  replace h := right_ne_zero_of_mul h
  --> h : (if Emark s (Eclass s 0 k) = 0 then ∏ i, chi s k (a i) else ∑ i, if a i = Emark s (Eclass s 0 k) then ∏ j ∈ univ.erase i, chi s k (a j) else 0) ≠ 0
  unfold Live
  --> ⊢ ∃ t, (∀ i ∈ t, a i ≤ Ecut s (Eclass s 0 k)) ∧ if Emark s (Eclass s 0 k) = 0 then t = univ else ∃ i, a i = Emark s (Eclass s 0 k) ∧ t = univ.erase i
  split_ifs at h ⊢
  --> h✝ : Emark s (Eclass s 0 k) = 0;  h : ∏ i, chi s k (a i) ≠ 0
  --> ⊢ ∃ t, (∀ i ∈ t, a i ≤ Ecut s (Eclass s 0 k)) ∧ t = univ
  · exact ⟨_, this h, rfl⟩
  --> h✝ : ¬Emark s (Eclass s 0 k) = 0
  --> h : (∑ i, if a i = Emark s (Eclass s 0 k) then ∏ j ∈ univ.erase i, chi s k (a j) else 0) ≠ 0
  --> ⊢ ∃ t, (∀ i ∈ t, a i ≤ Ecut s (Eclass s 0 k)) ∧ ∃ i, a i = Emark s (Eclass s 0 k) ∧ t = univ.erase i
  obtain ⟨i, -, h⟩ := exists_ne_zero_of_sum_ne_zero h
  --> i : Fin m;  h : (if a i = Emark s (Eclass s 0 k) then ∏ j ∈ univ.erase i, chi s k (a j) else 0) ≠ 0
  rw [ite_ne_right_iff] at h
  --> h : a i = Emark s (Eclass s 0 k) ∧ ∏ j ∈ univ.erase i, chi s k (a j) ≠ 0
  exact ⟨_, this h.2, i, h.1, rfl⟩

theorem Live.le (h : Live s B a t) (k : Live s B' a t') : Emark s B' ≤ max (Emark s B) (Ecut s B) := by
  unfold Live at *
  --> h : (∀ i ∈ t, a i ≤ Ecut s B) ∧ if Emark s B = 0 then t = univ else ∃ i, a i = Emark s B ∧ t = univ.erase i
  --> k : (∀ i ∈ t', a i ≤ Ecut s B') ∧ if Emark s B' = 0 then t' = univ else ∃ i, a i = Emark s B' ∧ t' = univ.erase i
  grind

def mass (s : ℕ) (γ : ℝ) (a : Fin m → ℕ) : ℝ :=
  es 2 (msg s ∘ a) + (2 * Esoft s + γ) * es 1 (msg s ∘ a) + 2 * Esoft s * (Esoft s + γ) * es 0 (msg s ∘ a)

def Fits (s j : ℕ) (γ : ℝ) (c : ℕ → ℝ) : Prop := ∀ B S P w, Pt s B S P w →
  |∑ k ∈ range (Ecount s 0 B), c (Efirst s 0 B + k) * w (Efirst s 0 B + k)| ≤ bound s B j γ S P

variable (ok : Ok) (hs : s < Emax 3)
include ok

theorem soft_nonneg (s) : 0 ≤ Esoft s := ite_nonneg (yes ok.h2).1.le le_rfl

theorem es_nonneg (s) (a : Fin m → ℕ) (k) : 0 ≤ es k (msg s ∘ a) :=
  sum_nonneg fun _ _ => prod_nonneg fun i _ => by dsimp [msg]; /-> ⊢ 0 ≤ if i ∈ x✝² then Eval s (a i) * 1 else if Elabels s < a i then 0 else 1 -/ positivity [ok.val_nonneg s (a i)]

theorem mass_nn (s) (h : 0 ≤ γ) (a : Fin m → ℕ) : 0 ≤ mass s γ a :=
  have p := es_nonneg ok s a
  have d := soft_nonneg ok s
  have e := mul_nonneg zero_le_two d
  add_nonneg (add_nonneg (p 2) (mul_nonneg (add_nonneg e h) (p 1))) (mul_nonneg (mul_nonneg e (add_nonneg d h)) (p 0))

include hs

theorem class_lt (hk : k < Esize s 2) : Eclass s 0 k < Esize s 0 := ((yes ok.h3 s hs 0 two_pos).1 k hk).1

theorem unique (hk : k < Esize s 2) (hl : l < Esize s 2) (e : Eclass s 1 k = Eclass s 1 l) (h : feat s k a ≠ 0)
    (h' : feat s l a ≠ 0) : Eclass s 0 k = Eclass s 0 l := by
  obtain ⟨_, h⟩ := exists_live h
  --> w✝ : Finset (Fin m);  h : Live s (Eclass s 0 k) a w✝
  obtain ⟨_, h'⟩ := exists_live h'
  --> h : Live s (Eclass s 0 k) a w✝¹;  h' : Live s (Eclass s 0 l) a w✝
  rw [(yes ok.h4 s hs k hk).1, (yes ok.h4 s hs l hl).1] at e
  --> e : Egrp s (Eclass s 0 k) = Egrp s (Eclass s 0 l)
  exact (yes ok.h14 s hs _ (class_lt ok hs hl) _ (class_lt ok hs hk)).resolve_right
    (Or.rec (· e) (Or.rec (h'.le h).not_gt (h.le h').not_gt))

theorem chi_near {i} (hk : k < Esize s 2) (h : i ≤ Ecut s (Eclass s 0 k)) : ∃ z, Near s k (Eval s i) z ∧
    chi s k i = z * Complex.exp ((Ecurv s (Eclass s 0 k) / 2 * Eval s i ^ 2 : ℝ) - lam s k * Eval s i) := by
  set E := Complex.exp _
  --> ⊢ ∃ z, Near s k (Eval s i) z ∧ chi s k i = z * E
  have b := (yes ok.h4 s hs k hk).2
  --> b : Ebar s k < Esize s 2 ∧ Ebar s (Ebar s k) = k ∧ Eclass s 0 (Ebar s k) = Eclass s 0 k ∧ Elam s (Ebar s k) 0 = Elam s k 0 ∧ Elam s (Ebar s k) 1 = -Elam s k 1
  have I := ok.inv hs hk
  --> I : Inv (Ebar s) (Eori s) k
  have e : un (Ebar s) (Eori s) k (Echi s · i) = E := by
    have this (x : ℝ) : x / 2 * Eval s i ^ 2 - Elam s k 0 * Eval s i = (0.5 * x * Eval s i - Elam s k 0) * Eval s i := by ring
    have z (e : Ebar s k = k) : Elam s k 1 = 0 := self_eq_neg.1 (by simpa only [e] using b.2.2.2.2)
    simp only [Complex.ext_iff, E, Complex.exp_re, Complex.exp_im, Complex.sub_re, Complex.sub_im, Complex.ofReal_re, Complex.ofReal_im]
    --> ⊢ ….re = rexp (Ecurv s (Eclass s 0 k) / 2 * Eval s i ^ 2 - (lam s k * ↑(Eval s i)).re) * cos (0 - (lam s k * ↑(Eval s i)).im) ∧ (un (Ebar s) (Eori s) k fun x => Echi s x i).im = rexp (Ecurv s (Eclass s 0 k) / 2 * Eval s i ^ 2 - (lam s k * ↑(Eval s i)).re) * sin (0 - (lam s k * ↑(Eval s i)).im)
    rcases I.2 with o | o | o <;> simp [un, o, Echi, Eexp, Elog, hk, h, b, lam, this, z]
  refine ⟨chi s k i / E, ?_, (div_mul_cancel₀ _ (Complex.exp_ne_zero _)).symm⟩
  --> ⊢ Near s k (Eval s i) (chi s k i / E)
  obtain ⟨p, -, -, -, -, -, N⟩ := yes ok.h16 s hs k hk
  --> p : 0 ≤ Eeps s k
  --> N : ∀ r < Ecut s (Eclass s 0 k), s % 2 = 1 ∨ Enear s k r (Eval s (r + 1)) (Eshort s k r) (Eshort s (Ebar s k) r) = 1
  have := ok.val_nonneg s i
  --> this : 0 ≤ Eval s i
  suffices ‖chi s k i - E‖ ≤ Eeps s k * Eval s i * ‖E‖ ∨ Estop s k ≤ Eval s i ∧ chi s k i = 0 from
    this.imp (fun h => by grw [div_sub_one (Complex.exp_ne_zero _), norm_div, h, ← add_one_le_exp]; simp [E]) fun h => by simp [h]
  rw [chi, if_pos h]
  --> ⊢ ‖(if i = 0 then 1 else un (Ebar s) (Eori s) k fun k => if s % 2 = 1 then Echi s k i else Eshort s k (i - 1)) - E‖ ≤ Eeps s k * Eval s i * ‖E‖ ∨ Estop s k ≤ Eval s i ∧ (if i = 0 then 1 else un (Ebar s) (Eori s) k fun k => if s % 2 = 1 then Echi s k i else Eshort s k (i - 1)) = 0
  rcases i with _ | r
  --> h : 0 ≤ Ecut s (Eclass s 0 k);  e : (un (Ebar s) (Eori s) k fun x => Echi s x 0) = E
  --> this : 0 ≤ Eval s 0
  --> ⊢ ‖(if 0 = 0 then 1 else un (Ebar s) (Eori s) k fun k => if s % 2 = 1 then Echi s k 0 else Eshort s k (0 - 1)) - E‖ ≤ Eeps s k * Eval s 0 * ‖E‖ ∨ Estop s k ≤ Eval s 0 ∧ (if 0 = 0 then 1 else un (Ebar s) (Eori s) k fun k => if s % 2 = 1 then Echi s k 0 else Eshort s k (0 - 1)) = 0
  · simp [E, Eval]
  --> r : ℕ;  h : r + 1 ≤ Ecut s (Eclass s 0 k);  e : (un (Ebar s) (Eori s) k fun x => Echi s x (r + 1)) = E
  --> this : 0 ≤ Eval s (r + 1)
  --> ⊢ ‖(if r + 1 = 0 then 1 else un (Ebar s) (Eori s) k fun k => if s % 2 = 1 then Echi s k (r + 1) else Eshort s k (r + 1 - 1)) - E‖ ≤ Eeps s k * Eval s (r + 1) * ‖E‖ ∨ Estop s k ≤ Eval s (r + 1) ∧ (if r + 1 = 0 then 1 else un (Ebar s) (Eori s) k fun k => if s % 2 = 1 then Echi s k (r + 1) else Eshort s k (r + 1 - 1)) = 0
  by_cases o : s % 2 = 1 <;> simp only [o, Nat.add_one_ne_zero, reduceIte, e, sub_self, norm_zero, Nat.add_sub_cancel]
  --> o : s % 2 = 1  ⊢ 0 ≤ Eeps s k * Eval s (r + 1) * ‖E‖ ∨ Estop s k ≤ Eval s (r + 1) ∧ E = 0
  · exact .inl (by positivity)
  --> o : ¬s % 2 = 1
  --> ⊢ ‖(un (Ebar s) (Eori s) k fun k => Eshort s k r) - E‖ ≤ Eeps s k * Eval s (r + 1) * ‖E‖ ∨ Estop s k ≤ Eval s (r + 1) ∧ (un (Ebar s) (Eori s) k fun k => Eshort s k r) = 0
  refine (yes ((N r h).resolve_left o)).symm.imp (fun l => le_trans ?_ (l.trans_eq (congrArg _ ?_))) (.imp_right fun l => ?_)
  --> l : |Eshort s k r - Echi s k (r + 1)| + |Eshort s (Ebar s k) r - Echi s (Ebar s k) (r + 1)| ≤ Eeps s k * Eval s (r + 1) * rexp (Elog s k 0 (Eval s (r + 1)))
  --> ⊢ … ≤ |Eshort s k r - Echi s k (r + 1)| + |Eshort s (Ebar s k) r - Echi s (Ebar s k) (r + 1)|
  · grw [← e, Complex.norm_le_abs_re_add_abs_im]
    --> ⊢ |(… - un (Ebar s) (Eori s) k fun x => Echi s x (r + 1)).re| + |((un (Ebar s) (Eori s) k fun k => Eshort s k r) - un (Ebar s) (Eori s) k fun x => Echi s x (r + 1)).im| ≤ …
    rcases I.2 with o | o | o <;> simp only [un, o, Complex.sub_re, Complex.sub_im, reduceIte, Nat.reduceEqDiff]
    --> o : Eori s k = 0 ∧ Ebar s k = k
    --> ⊢ |Eshort s k r - Echi s k (r + 1)| + |0 - 0| ≤ |Eshort s k r - Echi s k (r + 1)| + |Eshort s k r - Echi s k (r + 1)|
    exacts [by simp, by rw [neg_sub_neg, abs_sub_comm (Echi ..)], (add_comm ..).le]
  --> l : Eshort s k r = 0 ∧ Eshort s (Ebar s k) r = 0
  --> ⊢ (un (Ebar s) (Eori s) k fun k => Eshort s k r) = 0
  · simp [un, apply_ite (Eshort s · r), l, Complex.ext_iff]
  --> l : |Eshort s k r - Echi s k (r + 1)| + |Eshort s (Ebar s k) r - Echi s (Ebar s k) (r + 1)| ≤ Eeps s k * Eval s (r + 1) * rexp (Elog s k 0 (Eval s (r + 1)))
  --> ⊢ rexp (Elog s k 0 (Eval s (r + 1))) = ‖E‖
  simp [E, Complex.norm_exp, Elog, lam, sq]
  --> ⊢ (0.5 * Ecurv s (Eclass s 0 k) * Eval s (r + 1) - Elam s k 0) * Eval s (r + 1) = Ecurv s (Eclass s 0 k) / 2 * (Eval s (r + 1) * Eval s (r + 1)) - Elam s k 0 * Eval s (r + 1)
  ring

theorem Live.hart (h : Live s (Eclass s 0 k) a t) (hk : k < Esize s 2) : letI S := ∑ i ∈ t, Eval s (a i) + 2 * Esoft s
    ∃ z, Near s k S z ∧ hart (feat s k a) * exp (-(Ecurv s (Eclass s 0 k) / 2 * ∑ i ∈ t, Eval s (a i) ^ 2)) =
      hart (z * (-(lam s k * S)).exp) := by
  obtain ⟨h, e⟩ := h
  --> h : ∀ i ∈ t, a i ≤ Ecut s (Eclass s 0 k)
  --> e : if Emark s (Eclass s 0 k) = 0 then t = univ else ∃ i, a i = Emark s (Eclass s 0 k) ∧ t = univ.erase i
  rw [feat]
  --> ⊢ ∃ z, … ∧ Eng.hart (Complex.exp (-(lam s k * ↑(2 * Esoft s))) * if Emark s (Eclass s 0 k) = 0 then ∏ i, chi s k (a i) else ∑ i, if a i = Emark s (Eclass s 0 k) then ∏ j ∈ univ.erase i, chi s k (a j) else 0) * … = …
  generalize k' : ite (Emark .. = 0) (_ : ℂ) _ = z
  --> z : ℂ
  --> k' : (if Emark s (Eclass s 0 k) = 0 then ∏ i, chi s k (a i) else ∑ i, if a i = Emark s (Eclass s 0 k) then ∏ j ∈ univ.erase i, chi s k (a j) else 0) = z
  --> ⊢ ∃ z_1, Near s k … z_1 ∧ Eng.hart (… * z) * … = Eng.hart (z_1 * …)
  have : z = ∏ i ∈ t, chi s k (a i) := by
    subst z
    --> ⊢ (if Emark s (Eclass s 0 k) = 0 then ∏ i, chi s k (a i) else ∑ i, if a i = Emark s (Eclass s 0 k) then ∏ j ∈ univ.erase i, chi s k (a j) else 0) = ∏ i ∈ t, chi s k (a i)
    split_ifs at e ⊢ with n
    --> n : Emark s (Eclass s 0 k) = 0;  e : t = univ  ⊢ ∏ i, chi s k (a i) = ∏ i ∈ t, chi s k (a i)
    · rw [e]
    --> n : ¬Emark s (Eclass s 0 k) = 0;  e : ∃ i, a i = Emark s (Eclass s 0 k) ∧ t = univ.erase i
    --> ⊢ (∑ i, if a i = Emark s (Eclass s 0 k) then ∏ j ∈ univ.erase i, chi s k (a j) else 0) = ∏ i ∈ t, chi s k (a i)
    obtain ⟨i, e, rfl⟩ := e
    --> i : Fin m;  e : a i = Emark s (Eclass s 0 k);  h : ∀ i_1 ∈ univ.erase i, a i_1 ≤ Ecut s (Eclass s 0 k)
    --> ⊢ … = ∏ i ∈ univ.erase i, chi s k (a i)
    exact (Fintype.sum_eq_single i fun j hj => if_neg ((h j (by simpa)).trans_lt
      ((yes ok.h5 s hs _ (class_lt ok hs hk)).2.2.2.2.resolve_left n).1).ne).trans (if_pos e)
  choose! w n e using fun i hi => chi_near ok hs hk (h i hi)
  --> w : Fin m → ℂ;  n : ∀ i ∈ t, Near s k (Eval s (a i)) (w i)
  --> e : ∀ i ∈ t, chi s k (a i) = w i * Complex.exp (↑(Ecurv s (Eclass s 0 k) / 2 * Eval s (a i) ^ 2) - lam s k * ↑(Eval s (a i)))
  have d := mul_nonneg zero_le_two (soft_nonneg ok s)
  --> d : 0 ≤ 2 * Esoft s
  have v {t} := sum_nonneg' (s := t) fun i => ok.val_nonneg s (a i)
  --> v : ∀ {t : Finset (Fin m)}, 0 ≤ ∑ i ∈ t, Eval s (a i)
  refine ⟨(∏ i ∈ t, w i) * 1, .mul ?_ (.inl (by simpa using mul_nonneg (yes ok.h16 s hs k hk).1 d)) v d, ?_⟩
  --> ⊢ Near s k (∑ i ∈ t, Eval s (a i)) (∏ i ∈ t, w i)
  · clear * - n v ok
    induction t using cons_induction with
    --> n : ∀ i ∈ ∅, Near s k (Eval s (a i)) (w i)  ⊢ Near s k (∑ i ∈ ∅, Eval s (a i)) (∏ i ∈ ∅, w i)
    | empty => simp [Near]
    | cons i t _ ih =>
      --> i : Fin m;  h✝ : i ∉ t
      --> ih : (∀ i ∈ t, Near s k (Eval s (a i)) (w i)) → Near s k (∑ i ∈ t, Eval s (a i)) (∏ i ∈ t, w i)
      --> n : ∀ i_1 ∈ cons i t h✝, Near s k (Eval s (a i_1)) (w i_1)
      --> ⊢ Near s k (∑ i ∈ cons i t h✝, Eval s (a i)) (∏ i ∈ cons i t h✝, w i)
      rw [forall_mem_cons] at n
      --> n : Near s k (Eval s (a i)) (w i) ∧ ∀ x ∈ t, Near s k (Eval s (a x)) (w x)
      simpa only [sum_cons, prod_cons] using n.1.mul (ih n.2) (ok.val_nonneg ..) v
  --> ⊢ … = Eng.hart ((∏ i ∈ t, w i) * 1 * …)
  rw [show ∀ x : ℝ, Eng.hart (_ * z) * x = Eng.hart (_ * z * x) from fun _ => by
    --> x✝ : ℝ
    --> ⊢ Eng.hart (Complex.exp (-(lam s k * ↑(2 * Esoft s))) * z) * x✝ = Eng.hart (?m.402 x✝ * z * ↑x✝)
    rw [Eng.hart, Eng.hart, Complex.re_mul_ofReal, Complex.im_mul_ofReal, add_mul], this, prod_congr rfl e, prod_mul_distrib,
    ← Complex.exp_sum, mul_left_comm, mul_assoc, Complex.ofReal_exp, ← Complex.exp_add, ← Complex.exp_add]
  --> ⊢ Eng.hart ((∏ x ∈ t, w x) * Complex.exp (-(lam s k * ↑(2 * Esoft s)) + ∑ x ∈ t, (↑(Ecurv s (Eclass s 0 k) / 2 * Eval s (a x) ^ 2) - lam s k * ↑(Eval s (a x))) + ↑…)) = …
  push_cast [sum_sub_distrib, ← mul_sum]
  --> ⊢ Eng.hart ((∏ x ∈ t, w x) * Complex.exp (-(lam s k * (2 * ↑(Esoft s))) + (↑(Ecurv s (Eclass s 0 k)) / 2 * ∑ i ∈ t, ↑(Eval s (a i)) ^ 2 - lam s k * ∑ i ∈ t, ↑(Eval s (a i))) + -(↑(Ecurv s (Eclass s 0 k)) / 2 * ∑ i ∈ t, ↑(Eval s (a i)) ^ 2))) = Eng.hart ((∏ x ∈ t, w x) * 1 * Complex.exp (-(lam s k * (∑ i ∈ t, ↑(Eval s (a i)) + 2 * ↑(Esoft s)))))
  ring_nf

open Polynomial in
theorem Live.es (h : Live s B a t) (hB : B < Esize s 0) :
    let σ := ∑ i ∈ t, Eval s (a i)
    let x := msg s (Emark s B)
    es 0 (msg s ∘ a) = x.2.1 ∧ es 1 (msg s ∘ a) = x.1 + x.2.1 * σ ∧
      es 2 (msg s ∘ a) = x.1 * σ + x.2.1 * ((σ ^ 2 - ∑ i ∈ t, Eval s (a i) ^ 2) / 2) := by
  let F (i) := C (msg s i).1 * X + C (msg s i).2.1
  have e (k) : DE.es k (msg s ∘ a) = (∏ i, F (a i)).coeff k := by
    simp only [F, DE.es, prod_add, powersetCard_eq_filter, sum_filter, finsetSum_coeff, prod_mul_distrib, ← map_prod,
      prod_const, coeff_mul_C, coeff_C_mul_X_pow, prod_ite]
    --> ⊢ (∑ a_1 ∈ univ.powerset, if #a_1 = k then ((∏ x with x ∈ a_1, ((msg s ∘ a) x).1) * ∏ x with x ∈ a_1, ((msg s ∘ a) x).2.2) * ∏ x with x ∉ a_1, ((msg s ∘ a) x).2.1 else 0) = ∑ x ∈ univ.powerset, (if k = #x then ∏ x ∈ x, (msg s (a x)).1 else 0) * ∏ x ∈ univ \ x, (msg s (a x)).2.1
    simp [eq_comm, msg, sdiff_eq_filter]
  obtain ⟨h, k⟩ := h
  --> h : ∀ i ∈ t, a i ≤ Ecut s B
  --> k : if Emark s B = 0 then t = univ else ∃ i, a i = Emark s B ∧ t = univ.erase i
  replace k : ∏ i, F (a i) = F (Emark s B) * ∏ i ∈ t, F (a i) := by
    split_ifs at k with n
    --> n : Emark s B = 0;  k : t = univ
    · simp [F, n, k, msg, Eval.eq_1 s 0]
    --> n : ¬Emark s B = 0;  k : ∃ i, a i = Emark s B ∧ t = univ.erase i
    obtain ⟨i, e, rfl⟩ := k
    --> i : Fin m;  e : a i = Emark s B;  h : ∀ i_1 ∈ univ.erase i, a i_1 ≤ Ecut s B
    --> ⊢ ∏ i, F (a i) = F (Emark s B) * ∏ i ∈ univ.erase i, F (a i)
    rw [← e, ← mul_prod_erase _ _ (mem_univ i)]
  have : (∏ i ∈ t, F (a i)).coeff 0 = 1 ∧ (∏ i ∈ t, F (a i)).coeff 1 = ∑ i ∈ t, Eval s (a i) ∧
      (∏ i ∈ t, F (a i)).coeff 2 = ((∑ i ∈ t, Eval s (a i)) ^ 2 - ∑ i ∈ t, Eval s (a i) ^ 2) / 2 := by
    clear k
    induction t using cons_induction with
    --> h : ∀ i ∈ ∅, a i ≤ Ecut s B
    --> ⊢ (∏ i ∈ ∅, F (a i)).coeff 0 = 1 ∧ (∏ i ∈ ∅, F (a i)).coeff 1 = ∑ i ∈ ∅, Eval s (a i) ∧ (∏ i ∈ ∅, F (a i)).coeff 2 = ((∑ i ∈ ∅, Eval s (a i)) ^ 2 - ∑ i ∈ ∅, Eval s (a i) ^ 2) / 2
    | empty => simp [coeff_one]
    | cons i t _ ih =>
      --> i : Fin m;  h✝ : i ∉ t
      --> ih : (∀ i ∈ t, a i ≤ Ecut s B) → (∏ i ∈ t, F (a i)).coeff 0 = 1 ∧ (∏ i ∈ t, F (a i)).coeff 1 = ∑ i ∈ t, Eval s (a i) ∧ (∏ i ∈ t, F (a i)).coeff 2 = ((∑ i ∈ t, Eval s (a i)) ^ 2 - ∑ i ∈ t, Eval s (a i) ^ 2) / 2
      --> h : ∀ i_1 ∈ cons i t h✝, a i_1 ≤ Ecut s B
      --> ⊢ (∏ i ∈ cons i t h✝, F (a i)).coeff 0 = 1 ∧ (∏ i ∈ cons i t h✝, F (a i)).coeff 1 = ∑ i ∈ cons i t h✝, Eval s (a i) ∧ (∏ i ∈ cons i t h✝, F (a i)).coeff 2 = ((∑ i ∈ cons i t h✝, Eval s (a i)) ^ 2 - ∑ i ∈ cons i t h✝, Eval s (a i) ^ 2) / 2
      rw [forall_mem_cons] at h
      --> h : a i ≤ Ecut s B ∧ ∀ x ∈ t, a x ≤ Ecut s B
      simp only [prod_cons, sum_cons]
      --> ⊢ (F (a i) * ∏ i ∈ t, F (a i)).coeff 0 = 1 ∧ (F (a i) * ∏ i ∈ t, F (a i)).coeff 1 = Eval s (a i) + ∑ i ∈ t, Eval s (a i) ∧ (F (a i) * ∏ i ∈ t, F (a i)).coeff 2 = ((Eval s (a i) + ∑ i ∈ t, Eval s (a i)) ^ 2 - (Eval s (a i) ^ 2 + ∑ i ∈ t, Eval s (a i) ^ 2)) / 2
      generalize ∏ i ∈ t, F (a i) = q at ih ⊢
      --> q : ℝ[X]
      --> ih : (∀ i ∈ t, a i ≤ Ecut s B) → q.coeff 0 = 1 ∧ q.coeff 1 = ∑ i ∈ t, Eval s (a i) ∧ q.coeff 2 = …
      --> ⊢ (F (a i) * q).coeff 0 = 1 ∧ (F (a i) * q).coeff 1 = … ∧ (F (a i) * q).coeff 2 = …
      simp [F, msg, (h.1.trans (yes ok.h5 s hs B hB).2.1).not_gt, add_mul, mul_assoc, ih h.2]
      --> ⊢ Eval s (a i) * ∑ i ∈ t, Eval s (a i) + ((∑ i ∈ t, Eval s (a i)) ^ 2 - ∑ i ∈ t, Eval s (a i) ^ 2) / 2 = …
      ring
  simp only [e, k]
  --> ⊢ (F (Emark s B) * ∏ i ∈ t, F (a i)).coeff 0 = (msg s (Emark s B)).2.1 ∧ (F (Emark s B) * ∏ i ∈ t, F (a i)).coeff 1 = (msg s (Emark s B)).1 + (msg s (Emark s B)).2.1 * ∑ i ∈ t, Eval s (a i) ∧ (F (Emark s B) * ∏ i ∈ t, F (a i)).coeff 2 = (msg s (Emark s B)).1 * ∑ i ∈ t, Eval s (a i) + (msg s (Emark s B)).2.1 * (((∑ i ∈ t, Eval s (a i)) ^ 2 - ∑ i ∈ t, Eval s (a i) ^ 2) / 2)
  generalize ∏ i ∈ t, F (a i) = q at this ⊢
  --> q : ℝ[X];  this : q.coeff 0 = 1 ∧ q.coeff 1 = ∑ i ∈ t, Eval s (a i) ∧ q.coeff 2 = …
  --> ⊢ (F (Emark s B) * q).coeff 0 = (msg s (Emark s B)).2.1 ∧ (F (Emark s B) * q).coeff 1 = … ∧ (F (Emark s B) * q).coeff 2 = …
  simp [F, add_mul, mul_assoc, this]

theorem city_le (H : Fits s j γ c) (h : |city s G c a| ≠ 0) : (Ereg s G = 1 ∨ Ereg s G = 0 ∧ s % 2 = 1) ∧
    es 0 (msg s ∘ a) = (if j = 0 then 1 else (Ereg s G : ℝ)) ∧ |city s G c a| ≤ (if s % 2 = 0 ∨ j = 0 then 1 else es 1 (msg s ∘ a)) *
      env s G j (Etau s G * ((if j = 0 then (Ereg s G : ℝ) else 1) * mass s γ a)) := by
  obtain ⟨k, w, f⟩ := exists_ne_zero_of_sum_ne_zero (abs_ne_zero.1 h)
  --> k : ℕ;  w : k ∈ {k ∈ range (Esize s 2) | Eclass s 1 k = G};  f : c k * hart (feat s k a) ≠ 0
  obtain ⟨hk, rfl⟩ := (mem_filter.1 w).imp_left mem_range.1
  --> hk : k < Esize s 2;  h : |city s (Eclass s 1 k) c a| ≠ 0
  --> w : k ∈ {k_1 ∈ range (Esize s 2) | Eclass s 1 k_1 = Eclass s 1 k}
  --> ⊢ (Ereg s (Eclass s 1 k) = 1 ∨ Ereg s (Eclass s 1 k) = 0 ∧ s % 2 = 1) ∧ (es 0 (msg s ∘ a) = if j = 0 then 1 else ↑(Ereg s (Eclass s 1 k))) ∧ |city s (Eclass s 1 k) c a| ≤ … * env s (Eclass s 1 k) j (Etau s (Eclass s 1 k) * ((if j = 0 then ↑(Ereg s (Eclass s 1 k)) else 1) * mass s γ a))
  have n {k} (h : c k * hart (feat s k a) ≠ 0) : feat s k a ≠ 0 := fun e => by simp [e, hart] at h
  obtain ⟨t, l⟩ := exists_live (n f)
  --> t : Finset (Fin m);  l : Live s (Eclass s 0 k) a t
  have g (k hk) := (yes ok.h4 s hs k hk).1
  --> g : ∀ k < Esize s 2, Eclass s 1 k = Egrp s (Eclass s 0 k)
  have hB := class_lt ok hs hk
  --> hB : Eclass s 0 k < Esize s 0
  have e : city s (Eclass s 1 k) c a = ∑ i ∈ range (Esize s 2) with Eclass s 0 i = Eclass s 0 k, c i * hart (feat s i a) :=
    .symm <| sum_subset (by simp +contextual [subset_iff, g, hk]) fun i hi => not_imp_comm.1 fun z =>
      have ⟨a, b⟩ := mem_filter.1 hi
      mem_filter.2 ⟨a, unique ok hs (mem_range.1 a) hk b (n z) (n f)⟩
  rw [g k hk] at h e ⊢
  --> h : |city s (Egrp s (Eclass s 0 k)) c a| ≠ 0;  e : city s (Egrp s (Eclass s 0 k)) c a = …
  --> ⊢ (Ereg s (Egrp s (Eclass s 0 k)) = 1 ∨ Ereg s (Egrp s (Eclass s 0 k)) = 0 ∧ s % 2 = 1) ∧ (es 0 (msg s ∘ a) = if j = 0 then 1 else ↑(Ereg s (Egrp s (Eclass s 0 k)))) ∧ |city s (Egrp s (Eclass s 0 k)) c a| ≤ … * env s (Egrp s (Eclass s 0 k)) j (Etau s (Egrp s (Eclass s 0 k)) * ((if j = 0 then ↑(Ereg s (Egrp s (Eclass s 0 k))) else 1) * mass s γ a))
  generalize Eclass s 0 k = B at *
  --> B : ℕ;  h : |city s (Egrp s B) c a| ≠ 0;  l : Live s B a t;  hB : B < Esize s 0
  --> e : city s (Egrp s B) c a = ∑ i ∈ range (Esize s 2) with Eclass s 0 i = B, c i * hart (feat s i a)
  --> ⊢ (Ereg s (Egrp s B) = 1 ∨ Ereg s (Egrp s B) = 0 ∧ s % 2 = 1) ∧ (es 0 (msg s ∘ a) = if j = 0 then 1 else ↑(Ereg s (Egrp s B))) ∧ |city s (Egrp s B) c a| ≤ … * env s (Egrp s B) j (Etau s (Egrp s B) * ((if j = 0 then ↑(Ereg s (Egrp s B)) else 1) * mass s γ a))
  rw [ok.sum_class hs two_pos hB] at e
  --> e : city s (Egrp s B) c a = ∑ i ∈ range (Ecount s 0 B), c (Efirst s 0 B + i) * hart (feat s (Efirst s 0 B + i) a)
  obtain ⟨hG, -, h1, h2, h3⟩ := yes ok.h5 s hs B hB
  --> hG : Egrp s B < Esize s 1;  h1 : Emark s B ≤ Elabels s + s % 2
  --> h2 : Ereg s (Egrp s B) = 1 ∨ Ereg s (Egrp s B) = 0 ∧ s % 2 = 1
  --> h3 : Emark s B = 0 ∨ Ecut s B < Emark s B ∧ Ereg s (Egrp s B) = if Elabels s < Emark s B then 0 else 1
  have v (i) (_ : i ∈ t) := ok.val_nonneg s (a i)
  --> v : ∀ i ∈ t, 0 ≤ Eval s (a i)
  have := sum_nonneg v
  --> this : 0 ≤ ∑ i ∈ t, Eval s (a i)
  have := ok.val_nonneg s (Ecut s B)
  --> this : 0 ≤ Eval s (Ecut s B)
  have d := soft_nonneg ok s
  --> d : 0 ≤ Esoft s
  have : 0 ≤ Ecurv s B := mul_nonneg (Nat.cast_nonneg _) (amps ok hs (lt_row zero_le) hG).1
  replace H := H B (∑ i ∈ t, Eval s (a i) + 2 * Esoft s) (Ecurv s B / 2 * ∑ i ∈ t, Eval s (a i) ^ 2)
    (fun k => hart (feat s k a) * exp (-(Ecurv s B / 2 * ∑ i ∈ t, Eval s (a i) ^ 2)))
    ⟨ok, hs, hB, by positivity, by positivity, by grw [← d, sum_sq_le_sq_sum_of_nonneg v]; simp, by
      --> ⊢ Ecurv s B / 2 * ∑ i ∈ t, Eval s (a i) ^ 2 ≤ Ecurv s B / 2 * (Eval s (Ecut s B) * (∑ i ∈ t, Eval s (a i) + 2 * Esoft s))
      grw [← d, mul_zero, add_zero, mul_sum _ _ (Eval ..)]
      --> ⊢ Ecurv s B / 2 * ∑ i ∈ t, Eval s (a i) ^ 2 ≤ Ecurv s B / 2 * ∑ i ∈ t, Eval s (Ecut s B) * Eval s (a i)
      gcongr with i hi
      --> i : Fin m;  hi : i ∈ t  ⊢ Eval s (a i) ^ 2 ≤ Eval s (Ecut s B) * Eval s (a i)
      exact (sq _).trans_le (mul_le_mul_of_nonneg_right (ok.val_mono (l.1 i hi) (yes ok.h5 s hs B hB).2.1) (v i hi)),
      by rintro k hk rfl; exact l.hart ok hs hk⟩
  --> H : |∑ k ∈ range (Ecount s 0 B), c (Efirst s 0 B + k) * (hart (feat s (Efirst s 0 B + k) a) * rexp (-(Ecurv s B / 2 * ∑ i ∈ t, Eval s (a i) ^ 2)))| ≤ bound s B j γ (∑ i ∈ t, Eval s (a i) + 2 * Esoft s) (Ecurv s B / 2 * ∑ i ∈ t, Eval s (a i) ^ 2)
  simp only [bound, ← mul_assoc, ← sum_mul] at H
  --> H : |(∑ i ∈ range (Ecount s 0 B), c (Efirst s 0 B + i) * hart (feat s (Efirst s 0 B + i) a)) * …| ≤ Efit_num s B j … * env s (Egrp s B) j (arg s B γ (∑ i ∈ t, Eval s (a i) + 2 * Esoft s) - Ecurv s B / 2 * ∑ i ∈ t, Eval s (a i) ^ 2) * rexp (-…)
  rw [abs_mul, abs_exp, mul_le_mul_iff_left₀ (exp_pos _), ← e] at H
  --> H : |city s (Egrp s B) c a| ≤ …
  replace h := left_ne_zero_of_mul (((abs_nonneg _).lt_of_ne' h).trans_le H).ne'
  --> h : Efit_num s B j (∑ i ∈ t, Eval s (a i) + 2 * Esoft s) ≠ 0
  refine ⟨h2, And.imp_right (fun h : _ ∧ _ => H.trans_eq (congrArg₂ (· * env _ _ _ ·) h.1 h.2)) ?_⟩
  --> ⊢ … ∧ (Efit_num s B j (∑ i ∈ t, Eval s (a i) + 2 * Esoft s) = if s % 2 = 0 ∨ j = 0 then 1 else es 1 (msg s ∘ a)) ∧ arg s B γ (∑ i ∈ t, Eval s (a i) + 2 * Esoft s) - Ecurv s B / 2 * ∑ i ∈ t, Eval s (a i) ^ 2 = Etau s (Egrp s B) * …
  simp only [mass, l.es ok hs hB, msg, Efit_num, Enum0, Enum1, arg, Ecurv, Efit_rho, Esoft] at h ⊢
  --> h : (if s % 2 = 1 ∧ j ≠ 0 then Eval s (Emark s B) else if Elabels s < Emark s B then 0 else 1) + (if s % 2 = 1 ∧ j ≠ 0 then ↑(Ereg s (Egrp s B)) else 0) * (∑ i ∈ t, Eval s (a i) + 2 * if s % 2 = 0 then Ddelta else 0) ≠ 0
  --> ⊢ (long)
  have z : Eval s 0 = 0 := rfl
  clear * - h h1 h2 h3 z
  generalize ∑ i ∈ t, Eval s (a i) = S, ∑ i ∈ t, Eval s (a i) ^ 2 = q at h ⊢
  --> S q : ℝ;  h : … + … * (S + 2 * if s % 2 = 0 then Ddelta else 0) ≠ 0  ⊢ (long)
  rcases h2 with e | ⟨e, _⟩ <;> simp only [e, Nat.cast_one, Nat.cast_zero] at h h3 ⊢ <;> and_intros <;> grind

variable (hj : j < Esize s 5)
include hj

theorem weights (h : n ∈ range (Esize s 1)) : 0 ≤ Etau s n ∧ 0 ≤ Eweight s j 0 n ∧ 0 ≤ Eweight s j 1 n := by
  obtain ⟨_, _, _⟩ := amps ok hs (lt_row hj) (mem_range.1 h)
  --> left✝¹ : 0 ≤ Etau s n;  left✝ : 0 ≤ Eamp s n j.succ 0;  right✝ : 0 ≤ Eamp s n j.succ 1
  obtain ⟨-, _, _⟩ := amps ok hs (lt_row zero_le) (mem_range.1 h)
  --> left✝ : 0 ≤ Eamp s n 0 0;  right✝ : 0 ≤ Eamp s n 0 1
  unfold Eweight
  --> ⊢ 0 ≤ Etau s n ∧ (0 ≤ if 0 = 0 then Eamp s n (j + 1) 0 * Eamp s n 0 0 else Eamp s n (j + 1) 0 * Eamp s n 0 1 + Eamp s n (j + 1) 1 * (Eamp s n 0 0 + Eamp s n 0 1)) ∧ 0 ≤ if 1 = 0 then Eamp s n (j + 1) 0 * Eamp s n 0 0 else Eamp s n (j + 1) 0 * Eamp s n 0 1 + Eamp s n (j + 1) 1 * (Eamp s n 0 0 + Eamp s n 0 1)
  and_intros <;> positivity

theorem env_mul (h : n < Esize s 1) (hx : 0 ≤ x) (hy : 0 ≤ y) :
    env s n (j + 1) (Etau s n * x) * env s n 0 (Etau s n * y) ≤ both s j n (x + y) := by
  obtain ⟨t, _, _⟩ := amps ok hs (lt_row hj) h
  --> t : 0 ≤ Etau s n;  left✝ : 0 ≤ Eamp s n j.succ 0;  right✝ : 0 ≤ Eamp s n j.succ 1
  obtain ⟨-, _, _⟩ := amps ok hs (lt_row zero_le) h
  --> left✝ : 0 ≤ Eamp s n 0 0;  right✝ : 0 ≤ Eamp s n 0 1
  replace hx := mul_nonneg t hx
  --> hx : 0 ≤ Etau s n * x
  replace hy := mul_nonneg t hy
  --> hy : 0 ≤ Etau s n * y
  have := ker_pos hx
  --> this : 0 < Eker (Etau s n * x)
  have := ker_pos hy
  --> this : 0 < Eker (Etau s n * y)
  simp only [env, both, Eweight, if_true, if_neg Nat.one_ne_zero, mul_add _ x, neg_add, exp_add]
  --> ⊢ (Eamp s n (j + 1) 0 * rexp (-(Etau s n * x)) + Eamp s n (j + 1) 1 * Eker (Etau s n * x)) * (Eamp s n 0 0 * rexp (-(Etau s n * y)) + Eamp s n 0 1 * Eker (Etau s n * y)) ≤ Eamp s n (j + 1) 0 * Eamp s n 0 0 * (rexp (-(Etau s n * x)) * rexp (-(Etau s n * y))) + (Eamp s n (j + 1) 0 * Eamp s n 0 1 + Eamp s n (j + 1) 1 * (Eamp s n 0 0 + Eamp s n 0 1)) * Eker (Etau s n * x + Etau s n * y)
  grw [← ker_mul hx hy]
  --> ⊢ … ≤ … + … * (Eker (Etau s n * x) * Eker (Etau s n * y))
  linear_combination Eamp s n (j + 1) 0 * Eamp s n 0 1 * Eker (Etau s n * y) * exp_le_ker hx +
    Eamp s n (j + 1) 1 * Eamp s n 0 0 * Eker (Etau s n * x) * exp_le_ker hy

variable (o : 0 < Eover s j) (hv : Dir v)
include o hv

theorem sum_both (hp : p = 1 ∨ p = 0 ∧ s % 2 = 1) (hZ : 0 ≤ Z) :
    (∑ n ∈ range (Esize s 1) with Ereg s n = p, v (n % 2) * both s j n Z) * Z ≤ Eover s j := by
  obtain ⟨h0, a, b, c⟩ := (yes ok.h8).2 s hs
  --> h0 : Ez s 0 = 0;  a : ∀ c < Esize s 6, ∀ p < s % 2 + 1, Esum s (1 - p) (Ez s c) (Ez s (c + 1)) = 1
  --> b : ∀ n < Esize s 1, 2 ≤ Etau s n * Ez s (Esize s 6)
  --> c : ∀ j < Esize s 5, ∑ n ∈ range (Esize s 1), (Eweight s j 0 n + Eweight s j 1 n) * (Ez s (Esize s 6) * Eker (Etau s n * Ez s (Esize s 6))) ≤ Eover s j
  rw [sum_mul]
  --> ⊢ ∑ i ∈ range (Esize s 1) with Ereg s i = p, v (i % 2) * both s j i Z * Z ≤ Eover s j
  obtain l | ⟨i, hi, l⟩ := exists_cell _ (h0.trans_le hZ) (Esize s 6)
  --> l : Ez s (Esize s 6) ≤ Z
  · rw [sum_filter]
    --> ⊢ (∑ a ∈ range (Esize s 1), if Ereg s a = p then v (a % 2) * both s j a Z * Z else 0) ≤ Eover s j
    refine (c j hj).trans' (sum_le_sum fun n hn => ?_)
    --> n : ℕ;  hn : n ∈ range (Esize s 1)
    --> ⊢ (if Ereg s n = p then v (n % 2) * both s j n Z * Z else 0) ≤ (Eweight s j 0 n + Eweight s j 1 n) * (Ez s (Esize s 6) * Eker (Etau s n * Ez s (Esize s 6)))
    obtain ⟨t, _, _⟩ := weights ok hs hj hn
    --> t : 0 ≤ Etau s n;  left✝ : 0 ≤ Eweight s j 0 n;  right✝ : 0 ≤ Eweight s j 1 n
    have := mul_nonneg t hZ
    --> this : 0 ≤ Etau s n * Z
    grw [← mul_ker t (b n (mem_range.1 hn)) l]
    --> ⊢ … ≤ (Eweight s j 0 n + Eweight s j 1 n) * (Z * Eker (Etau s n * Z))
    split
    --> h✝ : Ereg s n = p
    --> ⊢ v (n % 2) * both s j n Z * Z ≤ (Eweight s j 0 n + Eweight s j 1 n) * (Z * Eker (Etau s n * Z))
    · have l : v (n % 2) ≤ 1 := le_of_sq_le_sq (hv.2.trans' (by rcases n.mod_two_eq_zero_or_one with h | h <;> simp [h, sq_nonneg])
        |>.trans (one_pow 2).ge) zero_le_one
      have _ := ker_pos this
      --> x✝ : 0 < Eker (Etau s n * Z)
      grw [both, l, exp_le_ker this]
      --> ⊢ 1 * (Eweight s j 0 n * Eker (Etau s n * Z) + Eweight s j 1 n * Eker (Etau s n * Z)) * Z ≤ …
      linear_combination
    --> h✝ : ¬Ereg s n = p  ⊢ 0 ≤ (Eweight s j 0 n + Eweight s j 1 n) * (Z * Eker (Etau s n * Z))
    positivity [ker_pos this]
  --> i : ℕ;  hi : i < Esize s 6;  l : Z ∈ Set.Icc (Ez s i) (Ez s (i + 1))
  obtain ⟨x, hx, e⟩ := exists_at l
  --> x : ℝ;  hx : |x| ≤ 1;  e : Eat (Ez s i) (Ez s (i + 1)) x = Z
  have k := a i hi (1 - p) (by omega)
  --> k : Esum s (1 - (1 - p)) (Ez s i) (Ez s (i + 1)) = 1
  rw [Esum_eq, Nat.sub_sub_self (by omega)] at k
  --> k : Esum_ s p (Ez s i) (Ez s (i + 1)) = 1
  generalize Ez s i = a, Ez s (i + 1) = b at *
  --> a b : ℝ;  l : Z ∈ Set.Icc a b;  e : Eat a b x = Z;  k : Esum_ s p a b = 1
  obtain ⟨z, k⟩ := yes k
  --> z : 0 ≤ a
  --> k : ∀ j < Esize s 5, ∀ b_1 < Em 0 + 1, Esum_total s p a b j b_1 0 ^ 2 + Esum_total s p a b j b_1 1 ^ 2 ≤ Eover s j ^ 2
  replace hx := At.mk ok (mkAt ok hs hj hx).lt.pos hx
  --> hx : At 0 x
  have D {x y} (h : x ^ 2 + y ^ 2 ≤ Eover s j ^ 2) : v 0 * x + v 1 * y ≤ Eover s j :=
    le_of_sq_le_sq (by linear_combination h + (x ^ 2 + y ^ 2) * hv.2 + sq_nonneg (v 0 * y - v 1 * x)) o.le
  refine le_trans ?_ ((hx.mono (f := fun m => ∑ n ∈ range (Esize s 1) with Ereg s n = p,
    v (n % 2) * (Eweight s j 0 n * Esum_bern s a b m n + Eweight s j 1 n * Esum_ker s a b n)) fun m hm =>
      (D (k j hj m hm)).trans_eq' ?_).trans_eq ber_const)
  swap
  --> m : ℕ;  hm : m < Em 0 + 1
  --> ⊢ v 0 * Esum_total s p a b j m 0 + v 1 * Esum_total s p a b j m 1 = ∑ n ∈ range (Esize s 1) with Ereg s n = p, v (n % 2) * (Eweight s j 0 n * Esum_bern s a b m n + Eweight s j 1 n * Esum_ker s a b n)
  · rw [sum_filter, sum_parity (n := Esize s 1)]
    --> ⊢ … = (∑ i ∈ range ((Esize s 1 + 1) / 2), if Ereg s (2 * i) = p then v (2 * i % 2) * (Eweight s j 0 (2 * i) * Esum_bern s a b m (2 * i) + Eweight s j 1 (2 * i) * Esum_ker s a b (2 * i)) else 0) + ∑ i ∈ range (Esize s 1 / 2), if Ereg s (2 * i + 1) = p then v ((2 * i + 1) % 2) * (Eweight s j 0 (2 * i + 1) * Esum_bern s a b m (2 * i + 1) + Eweight s j 1 (2 * i + 1) * Esum_ker s a b (2 * i + 1)) else 0
    simp only [Esum_total, Esum_extra, ← sum_filter, ← sum_add_distrib, mul_sum, Nat.mul_add_mod, Nat.mul_mod_right]
    rfl
  --> ⊢ … ≤ dot (Em 0 + 1) (fun b => bern (Em 0) b ((1 + x) / 2)) fun m => ∑ n ∈ range (Esize s 1) with Ereg s n = p, v (n % 2) * (Eweight s j 0 n * Esum_bern s a b m n + Eweight s j 1 n * Esum_ker s a b n)
  simp only [dot_sum, mul_dot, mul_assoc]
  --> ⊢ ∑ x ∈ range (Esize s 1) with Ereg s x = p, v (x % 2) * (both s j x Z * Z) ≤ ∑ x_1 ∈ range (Esize s 1) with Ereg s x_1 = p, v (x_1 % 2) * dot (Em 0 + 1) … fun x => Eweight s j 0 x_1 * Esum_bern s a b x x_1 + Eweight s j 1 x_1 * Esum_ker s a b x_1
  refine sum_le_sum fun n hn => mul_le_mul_of_nonneg_left ?_ (hv.1 _)
  --> n : ℕ;  hn : n ∈ {n ∈ range (Esize s 1) | Ereg s n = p}
  --> ⊢ both s j n Z * Z ≤ dot (Em 0 + 1) … fun x => Eweight s j 0 n * Esum_bern s a b x n + Eweight s j 1 n * Esum_ker s a b n
  obtain ⟨_, _, _⟩ := weights ok hs hj (mem_filter.1 hn).1
  --> left✝¹ : 0 ≤ Etau s n;  left✝ : 0 ≤ Eweight s j 0 n;  right✝ : 0 ≤ Eweight s j 1 n
  simp only [dot_add, mul_dot, Esum_bern, hx.beta, hx.err (yes ok.h8).1, ber_const, both, add_mul, mul_assoc]
  --> ⊢ Eweight s j 0 n * (rexp (-(Etau s n * Z)) * Z) + Eweight s j 1 n * (Eker (Etau s n * Z) * Z) ≤ Eweight s j 0 n * (dot (En 0) (fun i => lag 0 i x) (Esum_value s a b n) + Esum_rem s a b n * Eomega 0 x) + Eweight s j 1 n * Esum_ker s a b n
  have k := l.1.trans l.2
  --> k : a ≤ b
  have := z.trans k
  --> this : 0 ≤ b
  rw [← sub_nonneg] at k
  --> k : 0 ≤ b - a
  gcongr <;> rw [mul_comm]
  --> ⊢ Z * rexp (-(Etau s n * Z)) ≤ … + Esum_rem s a b n * Eomega 0 x
  · subst e
    --> hZ : 0 ≤ Eat a b x;  l : Eat a b x ∈ Set.Icc a b  ⊢ Eat a b x * rexp (-(Etau s n * Eat a b x)) ≤ …
    exact sub_le_iff_le_add'.1 (le_of_abs_le (hx.rem (fun x => Eat a b x * exp (-(Etau s n * Eat a b x))) _ _ le_rfl le_rfl le_rfl
      fun _ => by simp only [Eat]; /-> ⊢ ((a + b) / 2 + (b - a) / 2 * x✝) * rexp (-(Etau s n * ((a + b) / 2 + (b - a) / 2 * x✝))) = ((a + b) / 2 + (b - a) / 2 * x✝) * rexp (-(Etau s n * ((a + b) / 2)) + (-(Etau s n * ((b - a) / 2)) * x✝ + -0 * x✝ ^ 2)) -/ ring_nf))
  --> ⊢ Z * Eker (Etau s n * Z) ≤ Esum_ker s a b n
  unfold Esum_ker Eker
  --> ⊢ Z * (4 / (4 + Etau s n * Z)) ^ 3 ≤ b * (4 / (4 + Etau s n * a)) ^ 3
  gcongr
  --> ⊢ Z ≤ b
  exacts [l.2, l.1]

theorem below (hγ : 0 < γ) (H : Fits s (j + 1) γ c) (a : Fin m → ℕ) (b : Fin n → ℕ) :
    scheme s v c a b * (Z0 (Esoft s) (msg s ∘ a, msg s ∘ b) + γ * Z1 (Esoft s) (msg s ∘ a, msg s ∘ b)) ≤
      Eover s j * if s % 2 = 0 then 1 else Z1 0 (msg s ∘ a, msg s ∘ b) := by
  have p {m} := es_nonneg (m := m) ok s
  --> p : ∀ {m : ℕ} (a : Fin m → ℕ) (k : ℕ), 0 ≤ es k (msg s ∘ a)
  have d := soft_nonneg ok s
  --> d : 0 ≤ Esoft s
  simp only [Z0, Z1, zero_mul, add_zero]
  --> ⊢ scheme s v c a b * ((es 2 (msg s ∘ a) + Esoft s * es 1 (msg s ∘ a) + Esoft s ^ 2 * es 0 (msg s ∘ a)) * es 0 (msg s ∘ b) + es 0 (msg s ∘ a) * (es 2 (msg s ∘ b) + Esoft s * es 1 (msg s ∘ b) + Esoft s ^ 2 * es 0 (msg s ∘ b)) + γ * ((es 1 (msg s ∘ a) + Esoft s * es 0 (msg s ∘ a)) * es 0 (msg s ∘ b))) ≤ Eover s j * if s % 2 = 0 then 1 else es 1 (msg s ∘ a) * es 0 (msg s ∘ b)
  by_cases z : scheme s v c a b = 0
  --> z : scheme s v c a b = 0
  · rw [z, zero_mul]; /-> ⊢ 0 ≤ Eover s j * if s % 2 = 0 then 1 else es 1 (msg s ∘ a) * es 0 (msg s ∘ b) -/ exact mul_nonneg o.le (ite_nonneg zero_le_one (mul_nonneg (p a 1) (p b 0)))
  --> z : ¬scheme s v c a b = 0
  have k (G) h := (mul_ne_zero_iff.1 h).imp (city_le (G := G) (a := a) ok hs H) (city_le (G := G) (a := b) ok hs fun _ _ _ _ => Pt.other)
  simp only [Nat.succ_ne_zero, if_true, if_false, or_true, or_false, one_mul] at k
  --> k : ∀ (G : ℕ), |city s G c a| * |city s G (Eother s) b| ≠ 0 → ((Ereg s G = 1 ∨ Ereg s G = 0 ∧ s % 2 = 1) ∧ es 0 (msg s ∘ a) = ↑(Ereg s G) ∧ |city s G c a| ≤ (if s % 2 = 0 then 1 else es 1 (msg s ∘ a)) * env s G (j + 1) (Etau s G * mass s γ a)) ∧ (Ereg s G = 1 ∨ Ereg s G = 0 ∧ s % 2 = 1) ∧ es 0 (msg s ∘ b) = 1 ∧ |city s G (Eother s) b| ≤ env s G 0 (Etau s G * (↑(Ereg s G) * mass s 0 b))
  obtain ⟨G, -, h⟩ := exists_ne_zero_of_sum_ne_zero z
  --> G : ℕ;  h : v (G % 2) * (|city s G c a| * |city s G (Eother s) b|) ≠ 0
  obtain ⟨⟨r, ea, -⟩, -, eb, -⟩ := k G (right_ne_zero_of_mul h)
  --> r : Ereg s G = 1 ∨ Ereg s G = 0 ∧ s % 2 = 1;  ea : es 0 (msg s ∘ a) = ↑(Ereg s G)
  --> eb : es 0 (msg s ∘ b) = 1
  have za := mass_nn ok s hγ.le a
  --> za : 0 ≤ mass s γ a
  have zb : 0 ≤ Ereg s G * mass s 0 b := mul_nonneg (Nat.cast_nonneg _) (mass_nn ok s le_rfl b)
  have := p a 1; have := p b 0
  --> this✝ : 0 ≤ es 1 (msg s ∘ a);  this : 0 ≤ es 0 (msg s ∘ b)
  grw [← sum_both ok hs hj o hv r (add_nonneg za zb), mul_right_comm, sum_mul, sum_filter]
  --> ⊢ … ≤ (∑ a_1 ∈ range (Esize s 1), if Ereg s a_1 = Ereg s G then v (a_1 % 2) * both s j a_1 (mass s γ a + ↑(Ereg s G) * mass s 0 b) * … else 0) * (mass s γ a + ↑(Ereg s G) * mass s 0 b)
  simp only [eb, mul_one]
  --> ⊢ scheme s v c a b * (… + Esoft s ^ 2 * es 0 (msg s ∘ a) + es 0 (msg s ∘ a) * (… + Esoft s ^ 2) + γ * …) ≤ (∑ x ∈ range (Esize s 1), if Ereg s x = Ereg s G then v (x % 2) * both s j x … * if s % 2 = 0 then 1 else es 1 (msg s ∘ a) else 0) * …
  refine mul_le_mul_of_nonneg (sum_le_sum fun n hn => ?_) ?_ (sum_nonneg' fun _ => mul_nonneg (hv.1 _) (by positivity)) (add_nonneg za zb)
  --> b : Fin n✝ → ℕ;  hn : n ∈ range (Esize s 1)
  --> ⊢ v (n % 2) * (|city s n c a| * |city s n (Eother s) b|) ≤ if Ereg s n = Ereg s G then v (n % 2) * both s j n … * … else 0
  · refine (eq_or_ne _ 0).elim (·.trans_le ?_) fun h => ?_
    --> x✝ : v (n % 2) * (|city s n c a| * |city s n (Eother s) b|) = 0
    --> ⊢ 0 ≤ if Ereg s n = Ereg s G then v (n % 2) * both s j n (mass s γ a + ↑(Ereg s G) * mass s 0 b) * if s % 2 = 0 then 1 else es 1 (msg s ∘ a) else 0
    · obtain ⟨_, _, _⟩ := weights ok hs hj hn
      --> left✝¹ : 0 ≤ Etau s n;  left✝ : 0 ≤ Eweight s j 0 n;  right✝ : 0 ≤ Eweight s j 1 n
      unfold both Eker
      --> ⊢ 0 ≤ if Ereg s n = Ereg s G then v (n % 2) * (Eweight s j 0 n * rexp (-(Etau s n * …)) + Eweight s j 1 n * (4 / (4 + Etau s n * (mass s γ a + ↑(Ereg s G) * mass s 0 b))) ^ 3) * … else 0
      generalize Ereg s G * mass s 0 b = z at zb
      --> z : ℝ;  zb : 0 ≤ z
      --> ⊢ 0 ≤ if Ereg s n = Ereg s G then v (n % 2) * (Eweight s j 0 n * rexp (-(Etau s n * (mass s γ a + z))) + Eweight s j 1 n * (4 / (4 + Etau s n * (mass s γ a + z))) ^ 3) * … else 0
      positivity [hv.1 (n % 2)]
    --> h : v (n % 2) * (|city s n c a| * |city s n (Eother s) b|) ≠ 0
    obtain ⟨⟨-, e, u⟩, -, -, w⟩ := k n (right_ne_zero_of_mul h)
    --> e : es 0 (msg s ∘ a) = ↑(Ereg s n)
    --> u : |city s n c a| ≤ (if s % 2 = 0 then 1 else es 1 (msg s ∘ a)) * env s n (j + 1) (Etau s n * mass s γ a)
    --> w : |city s n (Eother s) b| ≤ env s n 0 (Etau s n * (↑(Ereg s n) * mass s 0 b))
    have := hv.1 (n % 2)
    --> this : 0 ≤ v (n % 2)
    grw [mul_le_mul u w (abs_nonneg _) ((abs_nonneg _).trans u), Nat.cast_injective (e.symm.trans ea), if_pos rfl,
      ← env_mul ok hs hj (mem_range.1 hn) za zb]
    --> ⊢ v (n % 2) * ((if s % 2 = 0 then 1 else es 1 (msg s ∘ a)) * env s n (j + 1) (Etau s n * mass s γ a) * env s n 0 (Etau s n * (↑(Ereg s G) * mass s 0 b))) ≤ v (n % 2) * (env s n (j + 1) (Etau s n * mass s γ a) * env s n 0 (Etau s n * (↑(Ereg s G) * mass s 0 b))) * …
    linear_combination
  --> ⊢ … + … ≤ mass s γ a + ↑(Ereg s G) * mass s 0 b
  simp only [mass, ← ea, eb]
  --> ⊢ … ≤ es 2 (msg s ∘ a) + (2 * Esoft s + γ) * es 1 (msg s ∘ a) + 2 * Esoft s * (Esoft s + γ) * es 0 (msg s ∘ a) + es 0 (msg s ∘ a) * (es 2 (msg s ∘ b) + (2 * Esoft s + 0) * es 1 (msg s ∘ b) + 2 * Esoft s * (Esoft s + 0) * 1)
  linear_combination mul_nonneg (add_nonneg (p a 1) (mul_nonneg (p a 0)
    (add_nonneg (add_nonneg (add_nonneg d d) hγ.le) (p b 1)))) d

omit o hv in
theorem side (hγ : γ ∈ Set.Icc (Eknot s j) (Eknot s (j + 1))) : ∃ h, Side s j γ h := by
  obtain ⟨x, hx, rfl⟩ := exists_at hγ
  --> x : ℝ;  hx : |x| ≤ 1
  --> hγ : Eat (Eknot s j) (Eknot s (j + 1)) x ∈ Set.Icc (Eknot s j) (Eknot s (j + 1))
  --> ⊢ ∃ h, Side s j (Eat (Eknot s j) (Eknot s (j + 1)) x) h
  have h := mkAt (j := j + 1) ok hs hj hx
  --> h : At (Erule s (j + 1)) x
  obtain ⟨k0, k1, k2, k3⟩ := (yes ok.h6 s hs).2.2.2.1 j hj
  --> k0 : 0 < Eknot s j;  k1 : Eknot s j < Eknot s (j + 1);  k2 : 6 ≤ En (Erule s (j + 1))
  --> k3 : ∀ b < Em (Erule s (j + 1)) + 1, ∀ i < Elen s 1 j, 0 ≤ Emix s j b i
  obtain ⟨l1, -, l2⟩ := yes ok.h9 s hs
  --> l1 : ∀ a < Eatoms s, Eabove s a = 1
  --> l2 : ∀ j < Esize s 5, ∀ b < Em (Erule s (j + 1)) + 1, 0 < Eover s j ∧ Eover s j ≤ 1.1 ∧ 1 ≤ ∑ i ∈ range (Elen s 1 j), Emix s j b i ∧ ∑ i ∈ range (Elen s 1 j), Emix s j b i * Eroot s (Elo s 1 j + i) ^ 2 ≤ ∑ i ∈ range (En (Erule s (j + 1))), Ebeta (Erule s (j + 1)) b i * Eat (Eknot s j) (Eknot s (j + 1)) (Ex (Erule s (j + 1)) i)
  have o := (l2 j hj 0 (Nat.succ_pos _)).1
  --> o : 0 < Eover s j
  replace k2 := k2.trans_lt' (by simp : 1 < 6)
  --> k2 : 1 < En (Erule s (j + 1))
  refine ⟨wt s j x, fun i hi => ?_, ?_, ?_, fun a ha => ?_, fun a b _ hv => ?_⟩
  --> i : ℕ;  hi : i < Elen s 1 j  ⊢ 0 ≤ wt s j x i
  · exact ber_const.ge.trans (h.mono (k3 · · i hi))
  --> ⊢ 1 ≤ ∑ i ∈ range (Elen s 1 j), wt s j x i
  · exact ber_const.ge.trans ((h.mono (l2 j hj · · |>.2.2.1)).trans_eq dot_sum)
  --> ⊢ ∑ i ∈ range (Elen s 1 j), wt s j x i * Eroot s (Elo s 1 j + i) ^ 2 ≤ Eat (Eknot s j) (Eknot s (j + 1)) x
  · exact wt_eq.trans_le ((h.mono (l2 j hj · · |>.2.2.2)).trans_eq (h.beta.trans (h.lin k2 ..)))
  swap
  --> a : Fin m✝ → ℕ;  b : Fin n✝ → ℕ;  x✝ : ℕ → ℝ;  hv : Dir x✝
  --> ⊢ scheme s x✝ (fun k => mix s j (wt s j x) (Eport s k)) a b * (Z0 (Esoft s) (msg s ∘ a, msg s ∘ b) + Eat (Eknot s j) (Eknot s (j + 1)) x * Z1 (Esoft s) (msg s ∘ a, msg s ∘ b)) ≤ Eover s j * if s % 2 = 0 then 1 else Z1 0 (msg s ∘ a, msg s ∘ b)
  · exact below (c := fun k => mix s j (wt s j x) (Eport s k)) ok hs hj o hv (k0.trans_le hγ.1) (fun _ _ _ _ h => h.own hj hx) a b
  --> a : ℕ;  ha : a < Eatoms s
  --> ⊢ Eover s j / (1 + Eat (Eknot s j) (Eknot s (j + 1)) x * Eatom s a) ≤ mix s j (wt s j x) fun x => Etest s x a
  rw [Eabove_eq] at l1
  --> l1 : ∀ a < Eatoms s, Eabove_ s a = 1
  refine le_trans ?_ ((h.mono (yes (yes (l1 a ha) j hj))).trans wt_eq.ge)
  --> ⊢ … ≤ dot (Em (Erule s (j + 1)) + 1) (fun b => bern (Em (Erule s (j + 1))) b ((1 + x) / 2)) fun b => Eover s j * (∑ i ∈ range (En (Erule s (j + 1))), Ebeta (Erule s (j + 1)) b i * Eabove_value s a j i + Eabove_rem s a j * Eerr (Erule s (j + 1)) b)
  rw [mul_dot, dot_add, h.beta, mul_dot, h.err k2, div_eq_mul_one_div]
  --> ⊢ Eover s j * (1 / …) ≤ Eover s j * (dot (En (Erule s (j + 1))) (fun i => lag (Erule s (j + 1)) i x) (Eabove_value s a j) + Eabove_rem s a j * Eomega (Erule s (j + 1)) x)
  exact mul_le_mul_of_nonneg_left (sub_le_iff_le_add'.1 (le_of_abs_le (h.inv k0 k1 (ite_pos (exp_pos _) (exp_pos _))))) o.le

end

end P

theorem Ok.pointwise (ok : Ok) : Pointwise :=
  ⟨fun _ => P.rule ok, fun _ hs _ hj _ => P.side ok hs hj, fun _ _ hs _ hk _ => P.unique ok hs hk⟩

end GT.Eng

end

section -- Law.Pair


/-! The mean of `sp (l + l' - t)` from bounds on the distribution function. -/

namespace GT.Law
open MeasureTheory Filter Topology Finset Real

noncomputable section

def ds (x : ℝ) : ℝ := sigmoid x * sigmoid (-x)

theorem ds_mem (x) : ds x ∈ Set.Icc 0 (sigmoid x) :=
  ⟨mul_nonneg (sigmoid_nonneg _) (sigmoid_nonneg _), mul_le_of_le_one_right (sigmoid_nonneg _) (sigmoid_le_one _)⟩

def jj (f g : ℝ → ℝ) (t : ℝ) (x : ℝ × ℝ) : ℝ := f x.1 * g x.2 * ds (x.2 + (x.1 + -t))

theorem jj_comm (f g t x y) : jj f g t (x, y) = jj g f t (y, x) := by simp only [jj]; /-> ⊢ f x * g y * ds (y + (x + -t)) = g y * f x * ds (x + (y + -t)) -/ ring_nf

def trap (f : ℝ → ℝ) : ℝ := 8⁻¹ * ∑ j ∈ range 2368, f (j / 8 - 148)

def trap2 (f : ℝ × ℝ → ℝ) : ℝ := trap fun x => trap fun y => f (x, y)

def UU (P : Measure ℝ) (t : ℝ) : ℝ := ∫ l, sp (l.1 + (l.2 + -t)) ∂P.prod P

variable {X Y : Mix} {t : ℝ} {P : Measure ℝ} [IsProbabilityMeasure P]

theorem lintegral_Iic {F F' : ℝ → ℝ} (d : ∀ x, HasDerivAt F (F' x) x) (h : ∀ x, F' x ∈ Set.Icc 0 (sigmoid x))
    (k : Tendsto F atBot (𝓝 0)) (l c) : ∫⁻ x in .Iic l, .ofReal (F' (x + c)) = .ofReal (F (l + c)) := by
  have m : Measurable F' := deriv_eq d ▸ measurable_deriv F
  have i : IntegrableOn (F' <| · + c) (.Iic l) := ((integrableOn_exp_Iic l).mul_const (exp c)).mono'
    (m.comp (measurable_add_const c)).aestronglyMeasurable
    (ae_of_all _ fun x => by grw [norm_of_nonneg (h _).1, (h _).2, sigmoid_le_exp ⟨zero_le_one, le_rfl⟩, one_mul, exp_add])
  rw [← ofReal_integral_eq_lintegral_ofReal i (ae_of_all _ fun _ => (h _).1), integral_Iic_of_hasDerivAt_of_tendsto'
    (fun x _ => (d _).comp_add_const x c) i (k.comp (tendsto_id.atBot_add tendsto_const_nhds)), sub_zero]

theorem measurable_jj : Measurable (jj (P.real <| .Ici ·) (P.real <| .Ici ·) t) :=
  have : Measurable (P.real <| .Ici ·) := Antitone.measurable fun _ _ h => measureReal_mono (Set.Ici_subset_Ici.2 h)
  ((this.comp measurable_fst).mul (this.comp measurable_snd)).mul (by unfold ds; /-> ⊢ Measurable fun x => (x.2 + (x.1 + -t)).sigmoid * (-(x.2 + (x.1 + -t))).sigmoid -/ fun_prop)

theorem UU_eq : UU P t = ∫ x, jj (P.real <| .Ici ·) (P.real <| .Ici ·) t x ∂volume.prod volume := by
  rw [UU, integral_eq_lintegral_of_nonneg_ae (ae_of_all _ fun _ => by exact sp_nonneg _) (by fun_prop),
    integral_eq_lintegral_of_nonneg_ae (ae_of_all _ fun _ => by exact mul_nonneg (by positivity) (ds_mem _).1)
      measurable_jj.aestronglyMeasurable]
  --> ⊢ (∫⁻ (a : ℝ × ℝ), ENNReal.ofReal (sp (a.1 + (a.2 + -t))) ∂P.prod P).toReal = (∫⁻ (a : ℝ × ℝ), ENNReal.ofReal (jj (fun x => P.real (Set.Ici x)) (fun x => P.real (Set.Ici x)) t a) ∂volume.prod volume).toReal
  have a := lintegral_Iic (fun x => (hasDerivAt_sigmoid x).congr_deriv (by rw [ds, sigmoid_neg])) ds_mem tendsto_sigmoid_atBot
  --> a : ∀ (l c : ℝ), ∫⁻ (x : ℝ) in Set.Iic l, ENNReal.ofReal (ds (x + c)) = ENNReal.ofReal (l + c).sigmoid
  have b := lintegral_Iic (F := sp) (fun x => (((hasDerivAt_exp x).const_add 1).log (by positivity)).congr_deriv
    (by rw [sigmoid, exp_neg]; field)) (fun x => ⟨sigmoid_nonneg x, le_rfl⟩)
    (by simpa using! (tendsto_exp_atBot.const_add 1).log (by simp))
  --> b : ∀ (l c : ℝ), ∫⁻ (x : ℝ) in Set.Iic l, ENNReal.ofReal (x + c).sigmoid = ENNReal.ofReal (sp (l + c))
  refine congrArg _ (.trans (lintegral_congr fun l => ?_) ((lintegral_lintegral_swap
    (f := fun l => (Set.Iic l).indicator fun x : ℝ × ℝ => .ofReal (ds (x.2 + (x.1 + -t))))
    (Measurable.ite (measurableSet_le measurable_snd measurable_fst) (by unfold ds; fun_prop) measurable_const).aemeasurable).trans
    (lintegral_congr fun x => (lintegral_indicator_const (measurableSet_Ici (a := x)) _).trans ?_)))
  --> l : ℝ × ℝ
  --> ⊢ ENNReal.ofReal (sp (l.1 + (l.2 + -t))) = ∫⁻ (y : ℝ × ℝ), (Set.Iic l).indicator (fun x => ENNReal.ofReal (ds (x.2 + (x.1 + -t)))) y ∂volume.prod volume
  · rw [lintegral_indicator measurableSet_Iic, Set.Iic_prod_eq, setLIntegral_prod _ (by unfold ds; /-> ⊢ AEMeasurable (fun a => ENNReal.ofReal ((a.2 + (a.1 + -t)).sigmoid * (-(a.2 + (a.1 + -t))).sigmoid)) ((volume.prod volume).restrict (Set.Iic l.1 ×ˢ Set.Iic l.2)) -/ fun_prop)]
    --> ⊢ … = ∫⁻ (x : ℝ) in Set.Iic l.1, ∫⁻ (y : ℝ) in Set.Iic l.2, ENNReal.ofReal (ds ((x, y).2 + ((x, y).1 + -t)))
    simp only [a, add_left_comm l.2, b]
  --> x : ℝ × ℝ
  --> ⊢ ENNReal.ofReal (ds (x.2 + (x.1 + -t))) * (P.prod P) (Set.Ici x) = ENNReal.ofReal (jj (fun x => P.real (Set.Ici x)) (fun x => P.real (Set.Ici x)) t x)
  · simp [jj, ENNReal.ofReal_mul (ds_mem _).1, mul_comm _ (ds _), Set.Ici_prod_eq x, -Set.Ici_prod_Ici]

theorem integral_used {l r β : ℝ} (h : ∀ᵐ x ∂P, x ∈ Set.Icc l r) (β0 : 0 < β) (a b) :
    ∫ ξ in a..b, ∫ f, ∫ f', exp (-(β * ξ)) * (f * f') / (1 + exp (-(β * ξ)) * (f * f')) ∂P.map exp ∂P.map exp =
      (UU P (β * a) - UU P (β * b)) / β := by
  have i {f : ℝ × ℝ → ℝ} (c : Continuous f) : Integrable f (P.prod P) := by
    rw [← Measure.restrict_eq_self_of_ae_mem h, Measure.prod_restrict, Set.Icc_prod_Icc]
    --> ⊢ Integrable f ((P.prod P).restrict (Set.Icc (l, l) (r, r)))
    exact c.integrableOn_Icc
  have e x : exp x / (1 + exp x) = sigmoid x := by rw [sigmoid, exp_neg]; /-> ⊢ rexp x / (1 + rexp x) = (1 + (rexp x)⁻¹)⁻¹ -/ field
  simp only [isOpenEmbedding_exp.measurableEmbedding.integral_map, ← exp_add, e]
  --> ⊢ ∫ (ξ : ℝ) in a..b, ∫ (x : ℝ), ∫ (x_1 : ℝ), (-(β * ξ) + (x + x_1)).sigmoid ∂P ∂P = (UU P (β * a) - UU P (β * b)) / β
  refine (intervalIntegral.integral_congr fun _ _ => integral_integral (i (by fun_prop))).trans ?_
  --> ⊢ ∫ (x : ℝ) in a..b, ∫ (z : ℝ × ℝ), (-(β * x) + (z.1 + z.2)).sigmoid ∂P.prod P = (UU P (β * a) - UU P (β * b)) / β
  rw [intervalIntegral_integral_swap, UU, UU, ← integral_sub (i (by fun_prop)) (i (by fun_prop)), ← integral_div]
  swap
  --> ⊢ Integrable (Function.uncurry fun x z => (-(β * x) + (z.1 + z.2)).sigmoid) ((volume.restrict (Set.uIoc a b)).prod (P.prod P))
  · unfold Set.uIoc; /-> ⊢ Integrable … ((volume.restrict (Set.Ioc (min a b) (max a b))).prod (P.prod P)) -/ exact (BM.of_mem fun x => ⟨sigmoid_nonneg x, sigmoid_le_one x⟩).comp.integrable _
  --> ⊢ ∫ (y : ℝ × ℝ), ∫ (x : ℝ) in a..b, (-(β * x) + (y.1 + y.2)).sigmoid ∂P.prod P = ∫ (a_1 : ℝ × ℝ), (sp (a_1.1 + (a_1.2 + -(β * a))) - sp (a_1.1 + (a_1.2 + -(β * b)))) / β ∂P.prod P
  congr with x
  --> x : ℝ × ℝ
  --> ⊢ ∫ (x_1 : ℝ) in a..b, (-(β * x_1) + (x.1 + x.2)).sigmoid = (sp (x.1 + (x.2 + -(β * a))) - sp (x.1 + (x.2 + -(β * b)))) / β
  refine (intervalIntegral.integral_eq_sub_of_hasDerivAt (fun ξ _ => (((((hasDerivAt_const_mul β).fun_neg.add_const
    (x.1 + x.2)).exp.const_add 1).log (by positivity)).div_const (-β)).congr_deriv (by rw [← e]; /-> ξ : ℝ;  x✝ : ξ ∈ Set.uIcc a b  ⊢ rexp (-(β * ξ) + (x.1 + x.2)) * -β / (1 + rexp (-(β * ξ) + (x.1 + x.2))) / -β = rexp (-(β * ξ) + (x.1 + x.2)) / (1 + rexp (-(β * ξ) + (x.1 + x.2))) -/ field))
    (Continuous.intervalIntegrable (by fun_prop) ..)).trans ?_
  --> ⊢ log (1 + rexp (-(β * b) + (x.1 + x.2))) / -β - log (1 + rexp (-(β * a) + (x.1 + x.2))) / -β = …
  simp only [sp]; /-> ⊢ … = (log (1 + rexp (x.1 + (x.2 + -(β * a)))) - log (1 + rexp (x.1 + (x.2 + -(β * b))))) / β -/ ring_nf

namespace Mix.Ok

theorem hol_m (h : X.Ok) (θ : ℝ) (hθ : -0.41 ≤ θ ∧ θ ≤ 0) : Hol 2 (4 * 18) θ X.mC :=
  (h.hol' .of_num).between ((h.hol (K := 4) .of_num).mono (by norm_num) rfl) two_pos hθ

variable (h : X.Ok) (k : Y.Ok) (ht : 0 ≤ t)
include h k ht

theorem decay_jj (x : ℝ) : ∃ g, Decay 2 (1e5 * exp (-0.05 * |x|)) (1 / 3) g ∧ ∀ y : ℝ, g y = jj X.m Y.m t (x, y) := by
  obtain ⟨s, hs, e⟩ : ∃ s, |s| ≤ 1 / 20 ∧ -0.05 * |x| = s * x :=
    (abs_choice x).elim (fun _ => ⟨-0.05, by norm_num, by linarith⟩) fun _ => ⟨0.05, by norm_num, by linarith⟩
  have w : Wedge 2 4 := .of_num
  have this θ s' (a : θ ∈ Set.Icc 0.05 0.35 ∧ s' - θ ∈ Set.Icc (-0.41) 0) : Hol 2 (1e5 * exp (s * x)) s' fun z =>
      X.mC x * Y.mC z * (sg (z + (x + -t : ℝ)) * sg ((-1 : ℝ) * (z + (x + -t : ℝ)))) := by
    obtain ⟨a, c⟩ := a
    --> a : θ ∈ Set.Icc 5e-2 0.35;  c : s' - θ ∈ Set.Icc (-0.41) 0
    obtain ⟨a, b⟩ : θ ∈ Set.Icc 0 1 ∧ s - θ ∈ Set.Icc (-0.41) 0 := by and_intros <;> linarith [a.1, a.2, abs_le.1 hs]
    refine (((k.hol_m _ c).const_mul _).mul (((w.hol a).mul
      ((w.hol ⟨le_rfl, zero_le_one⟩).scale (by simp) (by simp))).move _)).mono ?_
    --> ⊢ ‖X.mC ↑x‖ * (4 * 18) * (4 * 4 * rexp ((θ + 0 * -1) * (x + -t))) ≤ 1e5 * rexp (s * x)
    have := a.1
    --> this : 0 ≤ θ
    grw [(h.hol_m _ b).le two_pos, zero_mul, ← ht]
    --> ⊢ 4 * 18 * rexp ((s - θ) * x) * (4 * 18) * (4 * 4 * rexp ((θ + 0) * (x + -0))) ≤ 1e5 * rexp (s * x)
    simp [sub_mul, exp_sub, field]; /-> ⊢ 4 ^ 4 * 18 ^ 2 ≤ 1e5 -/ norm_num
  rw [e]
  --> ⊢ ∃ g, Decay 2 (1e5 * rexp (s * x)) (1 / 3) g ∧ ∀ (y : ℝ), g ↑y = ↑(jj X.m Y.m t (x, y))
  exact ⟨_, ⟨by simp, this 0.35 _ (by norm_num), this 0.05 _ (by norm_num)⟩, by simp [jj, ds, mC_real]⟩

theorem trap_near (x) :
    ‖trap (fun y => jj X.m Y.m t (x, y)) - ∫ y, jj X.m Y.m t (x, y)‖ ≤ 1e-15 * exp (-0.05 * |x|) := by
  obtain ⟨g, d, e⟩ := h.decay_jj k ht x
  --> g : ℂ → ℂ;  d : Decay 2 (1e5 * rexp (-5e-2 * |x|)) (1 / 3) g
  --> e : ∀ (y : ℝ), g ↑y = ↑(jj X.m Y.m t (x, y))
  have a := d.sum_sub_integral (h := 8⁻¹) (by simp) one_pos one_lt_two 1184
  --> a : ‖↑8⁻¹ * ∑ j ∈ range (2 * 1184), g ↑(↑j * 8⁻¹ - ↑1184 * 8⁻¹) - ∫ (u : ℝ), g ↑u‖ ≤ 1e5 * rexp (-5e-2 * |x|) * (2 * (8⁻¹ + 1 / (1 / 3)) / rexp (1 / 3 * (↑1184 * 8⁻¹)) + 4 / (1 / 3) / (rexp (2 * π * 1 / 8⁻¹) - 1))
  grw [← pow_le_exp 49 (x := 1 / 3 * _) (by norm_num), ← pow_le_exp 50 (x := _ / 8⁻¹) (by simp; linarith [pi_gt_d2])] at a
  --> a : … ≤ 1e5 * rexp (-5e-2 * |x|) * (2 * (8⁻¹ + 1 / (1 / 3)) / 2.718 ^ 49 + 4 / (1 / 3) / (2.718 ^ 50 - 1))
  simp only [e, integral_complex_ofReal, ← Complex.ofReal_sum, ← Complex.ofReal_mul, ← Complex.ofReal_sub, Complex.norm_real] at a
  --> a : ‖8⁻¹ * ∑ i ∈ range (2 * 1184), jj X.m Y.m t (x, ↑i * 8⁻¹ - ↑1184 * 8⁻¹) - ∫ (x_1 : ℝ), jj X.m Y.m t (x, x_1)‖ ≤ …
  norm_num [trap, mul_div] at a ⊢
  --> ⊢ |1 / 8 * ∑ x_1 ∈ range 2368, jj X.m Y.m t (x, ↑x_1 / 8 - 148) - ∫ (y : ℝ), jj X.m Y.m t (x, y)| ≤ 1 / 1000000000000000 * rexp (-(1 / 20 * |x|))
  linarith [exp_pos (-(1 / 20 * |x|))]

theorem integrable_jj : Integrable (jj X.m Y.m t) (volume.prod volume) := by
  choose g d e using h.decay_jj k ht
  --> g : ℝ → ℂ → ℂ;  d : ∀ (x : ℝ), Decay 2 (1e5 * rexp (-5e-2 * |x|)) (1 / 3) (g x)
  --> e : ∀ (x y : ℝ), g x ↑y = ↑(jj X.m Y.m t (x, y))
  exact (((integrable_exp_abs (θ := 0.05) (by norm_num)).const_mul 1e5).mul_prod (integrable_exp_abs (d 0).1)).mono'
    (by unfold jj ds; fun_prop) (ae_of_all _ fun x => by simpa [e] using (d x.1).le' two_pos x.2)

theorem trap2_near : |trap2 (jj X.m Y.m t) - ∫ x, jj X.m Y.m t x ∂volume.prod volume| ≤ 1e-12 := by
  choose g d e using h.decay_jj k ht
  --> g : ℝ → ℂ → ℂ;  d : ∀ (x : ℝ), Decay 2 (1e5 * rexp (-5e-2 * |x|)) (1 / 3) (g x)
  --> e : ∀ (x y : ℝ), g x ↑y = ↑(jj X.m Y.m t (x, y))
  have i x : Integrable fun y => jj X.m Y.m t (x, y) := by simpa [e] using ((d x).integrable' two_pos).re
  have j := h.integrable_jj k ht
  --> j : Integrable (jj X.m Y.m t) (volume.prod volume)
  have a := norm_integral_le_of_decay (by norm_num) (k.trap_near h ht)
  --> a : ‖∫ (u : ℝ), (trap fun y => jj Y.m X.m t (u, y)) - ∫ (y : ℝ), jj Y.m X.m t (u, y)‖ ≤ 1e-15 * (2 / 5e-2)
  simp only [jj_comm Y.m, trap] at a
  --> a : ‖∫ (u : ℝ), 8⁻¹ * ∑ x ∈ range 2368, jj X.m Y.m t (↑x / 8 - 148, u) - ∫ (y : ℝ), jj X.m Y.m t (y, u)‖ ≤ 1e-15 * (2 / 5e-2)
  rw [integral_sub (by fun_prop) j.integral_prod_right, ← integral_prod_symm _ j, integral_const_mul,
    integral_finsetSum _ fun _ _ => i _] at a
  --> a : ‖(8⁻¹ * ∑ i ∈ range 2368, ∫ (a : ℝ), jj X.m Y.m t (↑i / 8 - 148, a)) - ∫ (z : ℝ × ℝ), jj X.m Y.m t z ∂volume.prod volume‖ ≤ 1e-15 * (2 / 5e-2)
  have b := norm_sum_le_of_le (range 2368) fun j _ => (h.trap_near k ht (j / 8 - 148)).trans
    (mul_le_of_le_one_right (by norm_num) (by norm_num))
  --> b : ‖∑ b ∈ range 2368, ((trap fun y => jj X.m Y.m t (↑b / 8 - 148, y)) - ∫ (y : ℝ), jj X.m Y.m t (↑b / 8 - 148, y))‖ ≤ ∑ b ∈ range 2368, 1e-15
  simp only [sum_sub_distrib, sum_const, card_range, nsmul_eq_mul, norm_eq_abs, abs_le, Nat.cast_ofNat] at a b ⊢
  --> a : -(1e-15 * (2 / 5e-2)) ≤ … ∧ (8⁻¹ * ∑ i ∈ range 2368, ∫ (a : ℝ), jj X.m Y.m t (↑i / 8 - 148, a)) - ∫ (z : ℝ × ℝ), jj X.m Y.m t z ∂volume.prod volume ≤ 1e-15 * (2 / 5e-2)
  --> b : -(2368 * 1e-15) ≤ (∑ x ∈ range 2368, trap fun y => jj X.m Y.m t (↑x / 8 - 148, y)) - ∑ x ∈ range 2368, ∫ (y : ℝ), jj X.m Y.m t (↑x / 8 - 148, y) ∧ (∑ x ∈ range 2368, trap fun y => jj X.m Y.m t (↑x / 8 - 148, y)) - ∑ x ∈ range 2368, ∫ (y : ℝ), jj X.m Y.m t (↑x / 8 - 148, y) ≤ 2368 * 1e-15
  --> ⊢ -1e-12 ≤ … ∧ trap2 (jj X.m Y.m t) - ∫ (x : ℝ × ℝ), jj X.m Y.m t x ∂volume.prod volume ≤ 1e-12
  rw [trap2, trap]
  --> ⊢ -1e-12 ≤ (8⁻¹ * ∑ j ∈ range 2368, trap fun y => jj X.m Y.m t (↑j / 8 - 148, y)) - … ∧ (8⁻¹ * ∑ j ∈ range 2368, trap fun y => jj X.m Y.m t (↑j / 8 - 148, y)) - … ≤ 1e-12
  constructor <;> linarith

theorem UU_mem (a : ∀ x, P.real (.Ici x) ≤ X.m x) (b : ∀ x, X.m x - 2 * Y.m x ≤ P.real (.Ici x)) :
    UU P t ∈ Set.Icc (trap2 (jj X.m X.m t) - 4 * trap2 (jj Y.m X.m t) - 5e-12) (trap2 (jj X.m X.m t) + 1e-12) := by
  have u x : jj (P.real <| .Ici ·) (P.real <| .Ici ·) t x ≤ jj X.m X.m t x :=
    mul_le_mul_of_nonneg_right (mul_le_mul (a _) (a _) (by simp) (h.pos.nonneg _)) (ds_mem _).1
  have l x : jj X.m X.m t x ≤ jj (P.real <| .Ici ·) (P.real <| .Ici ·) t x + 2 * (jj Y.m X.m t x + jj Y.m X.m t x.swap) := by
    rw [Prod.swap, jj_comm _ _ _ x.2]
    --> ⊢ jj X.m X.m t x ≤ … + 2 * (jj Y.m X.m t x + jj X.m Y.m t (x.1, x.2))
    have := (ds_mem (x.2 + (x.1 + -t))).1
    --> this : 0 ≤ ds (x.2 + (x.1 + -t))
    have := h.pos.nonneg x.2
    --> this : 0 ≤ X.m x.2
    have := k.pos.nonneg x.2
    --> this : 0 ≤ Y.m x.2
    simp only [jj]
    --> ⊢ X.m x.1 * X.m x.2 * ds (x.2 + (x.1 + -t)) ≤ P.real (Set.Ici x.1) * P.real (Set.Ici x.2) * ds (x.2 + (x.1 + -t)) + 2 * (Y.m x.1 * X.m x.2 * ds (x.2 + (x.1 + -t)) + X.m x.1 * Y.m x.2 * ds (x.2 + (x.1 + -t)))
    linear_combination ds (x.2 + (x.1 + -t)) * (X.m x.2 * b x.1 + P.real (.Ici x.1) * b x.2 + 2 * Y.m x.2 * a x.1)
  have i := h.integrable_jj h ht
  --> i : Integrable (jj X.m X.m t) (volume.prod volume)
  have j := k.integrable_jj h ht
  --> j : Integrable (jj Y.m X.m t) (volume.prod volume)
  have j' := (j.fun_add j.swap).const_mul 2
  --> j' : Integrable (fun x => 2 * (jj Y.m X.m t x + (jj Y.m X.m t ∘ Prod.swap) x)) (volume.prod volume)
  have g : Integrable (jj (P.real <| .Ici ·) (P.real <| .Ici ·) t) _ := i.mono' measurable_jj.aestronglyMeasurable
    (ae_of_all _ fun x => (norm_of_nonneg (mul_nonneg (by positivity) (ds_mem _).1)).trans_le (u x))
  --> g : Integrable (jj (fun x => P.real (Set.Ici x)) (fun x => P.real (Set.Ici x)) t) (volume.prod volume)
  replace l := integral_mono i (g.fun_add j') l
  --> l : ∫ (x : ℝ × ℝ), jj X.m X.m t x ∂volume.prod volume ≤ ∫ (x : ℝ × ℝ), … + 2 * (jj Y.m X.m t x + (jj Y.m X.m t ∘ Prod.swap) x) ∂volume.prod volume
  simp only [integral_add g j', integral_const_mul, integral_add j j.swap] at l
  --> l : … ≤ ∫ (a : ℝ × ℝ), jj (fun x => P.real (Set.Ici x)) (fun x => P.real (Set.Ici x)) t a ∂volume.prod volume + 2 * (∫ (a : ℝ × ℝ), jj Y.m X.m t a ∂volume.prod volume + ∫ (a : ℝ × ℝ), (jj Y.m X.m t ∘ Prod.swap) a ∂volume.prod volume)
  simp only [Function.comp, integral_prod_swap] at l
  --> l : … ≤ … + 2 * (… + ∫ (a : ℝ × ℝ), jj Y.m X.m t a ∂volume.prod volume)
  constructor <;> linarith [UU_eq (P := P) (t := t), integral_mono g i u, abs_le.1 (h.trap2_near h ht), abs_le.1 (k.trap2_near h ht)]

end Mix.Ok
end
end GT.Law

end

section -- Cut.Ens



/-! The ensemble at time `t`. A share `η` of the cities has no partner, or a blind partner or pin. -/

namespace GT.Cut
open Finset

noncomputable section

variable {S V : Type} [Fintype S] [Fintype V] {N : ℕ} {π : S → ℝ} {E E' : Ens (S × Fin N) V} {t a j : ℝ}

theorem Ens.Valid.load_le' (h : E.Valid π) (hπ : ∀ s, 0 ≤ π s) (l) : E.load l ≤ π l.1 := by
  obtain ⟨θ, h1, h2⟩ := h.load_le
  --> θ : ℝ;  h1 : θ > 0;  h2 : ∀ (l : S × Fin N), E.load l ≤ (1 - θ) * π l.1
  linear_combination h2 l + θ * hπ l.1

theorem Ens.Valid.dead (h : E.Valid π) (hπ : ∀ s, 0 ≤ π s) {l'} (hl : ¬ 0 < π l'.1) (v l) : E v l l' = 0 := by
  refine (h.nonneg ..).antisymm' ?_
  --> ⊢ E v l l' ≤ 0
  grw [← not_lt.1 hl, ← h.load_le' hπ, h.symm, Ens.load, ← Fintype.sum_prod_type']
  --> ⊢ E v l' l ≤ ∑ x, E x.1 l' x.2
  exact single_le_sum (fun x _ => h.nonneg x.1 l' x.2) (mem_univ (v, l))

theorem Ens.Valid.mix (h : E.Valid π) (h' : E'.Valid π) (hπ : ∀ s, 0 ≤ π s) (ht : t ∈ Set.Icc 0 1) :
    (E.mix E' t).Valid π := by
  obtain ⟨a1, a2, θ, a3, a4⟩ := h
  --> a1 : ∀ (v : V) (l l' : S × Fin N), E v l l' = E v l' l
  --> a2 : ∀ (v : V) (l l' : S × Fin N), 0 ≤ E v l l';  θ : ℝ;  a3 : θ > 0
  --> a4 : ∀ (l : S × Fin N), E.load l ≤ (1 - θ) * π l.1
  obtain ⟨b1, b2, θ', b3, b4⟩ := h'
  --> b1 : ∀ (v : V) (l l' : S × Fin N), E' v l l' = E' v l' l
  --> b2 : ∀ (v : V) (l l' : S × Fin N), 0 ≤ E' v l l';  θ' : ℝ;  b3 : θ' > 0
  --> b4 : ∀ (l : S × Fin N), E'.load l ≤ (1 - θ') * π l.1
  have h0 := ht.1
  --> h0 : 0 ≤ t
  have h1 := sub_nonneg.2 ht.2
  --> h1 : 0 ≤ 1 - t
  refine ⟨fun v l l' => by simp only [Ens.mix, a1 v l, b1 v l],
    fun v l l' => add_nonneg (mul_nonneg h1 (a2 ..)) (mul_nonneg h0 (b2 ..)), _, lt_min a3 b3, fun l => ?_⟩
  --> l : S × Fin N  ⊢ (E.mix E' t).load l ≤ (1 - min θ θ') * π l.1
  have := hπ l.1
  --> this : 0 ≤ π l.1
  simp only [Ens.load, Ens.mix, sum_add_distrib, ← mul_sum] at a4 b4 ⊢
  --> a4 : ∀ (l : S × Fin N), ∑ v, ∑ l', E v l l' ≤ (1 - θ) * π l.1
  --> b4 : ∀ (l : S × Fin N), ∑ v, ∑ l', E' v l l' ≤ (1 - θ') * π l.1
  --> ⊢ (1 - t) * ∑ i, ∑ i_1, E i l i_1 + t * ∑ i, ∑ i_1, E' i l i_1 ≤ (1 - min θ θ') * π l.1
  linear_combination (1 - t) * (a4 l + π l.1 * min_le_left θ θ') + t * (b4 l + π l.1 * min_le_right θ θ')

theorem Plan.tag_nonneg (P : Plan S) (ht : t ∈ Set.Icc 0 1) (s) : ∀ u, 0 ≤ P.tag t s u
  | .inl _ => ite_nonneg (div_nonneg ht.1 two_pos.le) le_rfl
  | .inr z => mul_nonneg (div_nonneg (intervalIntegral.integral_nonneg ht.1 fun _ h =>
      P.w_nonneg _ ⟨h.1, h.2.trans ht.2⟩ z) two_pos.le) (P.lik_nonneg z s)

theorem Plan.cont (P : Plan S) (z) : Continuous (P.w · z) := continuous_pi_iff.1 P.w_cont z

theorem Plan.sum_tag (P : Plan S) (ht : t ∈ Set.Icc 0 1) (s) : ∑ u, P.tag t s u = t := by
  have := intervalIntegral.integral_congr (μ := MeasureTheory.volume) fun τ h =>
    P.w_sum τ (Set.uIcc_subset_Icc unitInterval.zero_mem ht h) s
  --> this : ∫ (x : ℝ) in 0..t, ∑ z, P.w x z * P.lik z s = ∫ (x : ℝ) in 0..t, 1
  rw [intervalIntegral.integral_finsetSum fun z _ => ((P.cont z).mul_const _).intervalIntegrable _ _] at this
  --> this : ∑ i, ∫ (x : ℝ) in 0..t, P.w x i * P.lik i s = ∫ (x : ℝ) in 0..t, 1
  simp only [intervalIntegral.integral_mul_const] at this
  --> this : ∑ x, (∫ (x_1 : ℝ) in 0..t, P.w x_1 x) * P.lik x s = ∫ (x : ℝ) in 0..t, 1
  simp [tag, div_mul_eq_mul_div, ← sum_div, this]

namespace Setup

variable [DecidableEq S] (D : Setup S V N) {τ : S → Bool ⊕ D.Z → ℝ} {s : S} {k : Fin N}

def dens (E : Ens (S × Fin N) V) (a j : ℝ) (τ : S → Bool ⊕ D.Z → ℝ) : D.It (S × Slot N) → ℝ
  | .tag u (s, none) => D.π s * (((1 - D.η) * τ s u.1 + bif u.1.isLeft then j else 0) * D.X.seed s u.1 u.2)
  | .edge none (s, none) (s', none) => D.π s * ((if s' = D.opp s then (1 - D.η) * a else 0) + j * D.π s') / 2
  | .edge (some v) (s, some i) (s', some i') => E v (s, i) (s', i') / 2
  | _ => 0

def junk (t : ℝ) : ℝ := D.η * (t * (1 - t))

abbrev ens (E : Ens (S × Fin N) V) (t : ℝ) := D.dens E (1 - t) (D.junk t) (D.tag t)

theorem junk_nonneg (ht : t ∈ Set.Icc 0 1) : 0 ≤ D.junk t :=
  mul_nonneg D.η_pos.le (mul_nonneg ht.1 (sub_nonneg.2 ht.2))

theorem junk_lt (t) : 0 < D.η - 3 * D.junk t := by
  unfold junk
  --> ⊢ 0 < D.η - 3 * (D.η * (t * (1 - t)))
  linear_combination D.η_pos / 4 + 3 * (t - 1 / 2) ^ 2 * D.η_pos.le

theorem sum_dens (f : _ → ℝ) : ∑ k, D.dens E a j τ k * f k =
    ∑ s, D.π s * ∑ u, ((1 - D.η) * τ s u + bif u.isLeft then j else 0) *
      ∑ ρ, D.X.seed s u ρ * f (.tag (u, ρ) (s, none)) +
    ((∑ s, D.π s * ((1 - D.η) * a * f (.edge none (s, none) (D.opp s, none)) +
      j * ∑ s', D.π s' * f (.edge none (s, none) (s', none)))) / 2 +
    (∑ v, ∑ l, ∑ l', E v l l' * f (.edge (some v) (l.1, some l.2) (l'.1, some l'.2))) / 2) := by
  rw [sum_item, sum_comm]
  --> ⊢ ∑ y, ∑ x, D.dens E a j τ (Item.tag x y) * f (Item.tag x y) + ∑ v, ∑ h, ∑ h', D.dens E a j τ (Item.edge v h h') * f (Item.edge v h h') = …
  simp only [↓Fintype.sum_prod_type, ↓Fintype.sum_option]
  dsimp only [dens]
  simp only [zero_mul, sum_const_zero, add_zero, zero_add,
    div_mul_eq_mul_div, ← sum_div, mul_assoc, ← mul_sum, add_mul (ite ..), sum_add_distrib, ite_mul,
    Fintype.sum_ite_eq']

variable (hE : E.Valid D.π)
include hE

theorem dens_arc (d v l l') : D.dens E a j τ (arc d v l l') = D.dens E a j τ (.edge v l l') := by
  refine d.rec ?_ rfl
  --> ⊢ D.dens E a j τ (arc false v l l') = D.dens E a j τ (Item.edge v l l')
  rcases v with _ | v <;> rcases l with ⟨s, _ | _⟩ <;> rcases l' with ⟨s', _ | _⟩ <;>
    simp only [arc, cond_false, dens]
  --> s s' : S
  --> ⊢ D.π s' * ((if s = D.opp s' then (1 - D.η) * a else 0) + j * D.π s) / 2 = D.π s * ((if s' = D.opp s then (1 - D.η) * a else 0) + j * D.π s') / 2
  · simp only [← D.opp_opp.eq_iff (y := s'), eq_comm (b := s')]
    --> ⊢ D.π s' * (… + j * D.π s) / 2 = D.π s * ((if s' = D.opp s then (1 - D.η) * a else 0) + j * D.π s') / 2
    split_ifs with h
    --> h : s' = D.opp s
    --> ⊢ D.π s' * ((1 - D.η) * a + j * D.π s) / 2 = D.π s * ((1 - D.η) * a + j * D.π s') / 2
    exacts [by rw [h, D.π_opp], by ring]
  --> v : V;  s : S;  val✝¹ : Fin N;  s' : S;  val✝ : Fin N
  --> ⊢ E v (s', val✝) (s, val✝¹) / 2 = E v (s, val✝¹) (s', val✝) / 2
  · rw [hE.symm]

theorem around_road (f : _ → ℝ) (g : _ → _ → ℝ) : ∑ u, D.dens E a j τ (.tag u (s, some k)) * f u +
    ∑ v, ∑ l, ∑ d, D.dens E a j τ (arc d v (s, some k) l) * g v l =
      ∑ v, ∑ l, E v (s, k) l * g (some v) (l.1, some l.2) := by
  simp only [D.dens_arc hE, Fintype.sum_bool, ← add_mul]
  --> ⊢ … + ∑ x, ∑ x_1, (D.dens E a j τ (Item.edge x (s, some k) x_1) + D.dens E a j τ (Item.edge x (s, some k) x_1)) * g x x_1 = …
  simp only [Fintype.sum_prod_type, Fintype.sum_option, dens, zero_mul, sum_const_zero, zero_add, add_halves]

theorem around_mate (f : _ → ℝ) (g : _ → _ → ℝ) : ∑ u, D.dens E a j τ (.tag u (s, none)) * f u +
    ∑ v, ∑ l, ∑ d, D.dens E a j τ (arc d v (s, none) l) * g v l =
      D.π s * (∑ u, ((1 - D.η) * τ s u + bif u.isLeft then j else 0) * ∑ ρ, D.X.seed s u ρ * f (u, ρ) +
        ((1 - D.η) * a * g none (D.opp s, none) + j * ∑ s', D.π s' * g none (s', none))) := by
  rw [mul_add (D.π s)]
  --> ⊢ … = D.π s * … + D.π s * …
  simp only [D.dens_arc hE, Fintype.sum_bool, ← add_mul]
  --> ⊢ … + ∑ x, ∑ x_1, (D.dens E a j τ (Item.edge x (s, none) x_1) + D.dens E a j τ (Item.edge x (s, none) x_1)) * g x x_1 = …
  simp only [Fintype.sum_prod_type, Fintype.sum_option, dens, zero_mul, sum_const_zero, add_zero, add_halves,
    mul_assoc, ← mul_sum, add_mul (ite ..), sum_add_distrib, ite_mul, Fintype.sum_ite_eq']

theorem room_road : room D.π (D.ens E t) (s, some k) = D.π s - E.load (s, k) := by
  simpa only [mul_one, Sys.room_eq, sub_right_inj, Ens.load] using D.around_road hE (fun _ => 1) fun _ _ => 1

theorem room_mate (ht : t ∈ Set.Icc 0 1) : room D.π (D.ens E t) (s, none) = D.π s * (D.η - 3 * D.junk t) := by
  have := fun a j τ => D.around_mate (s := s) (a := a) (j := j) (τ := τ) hE (fun _ => 1) fun _ _ => 1
  --> this : ∀ (a j : ℝ) (τ : S → Bool ⊕ D.Z → ℝ), ∑ u, D.dens E a j τ (Item.tag u (s, none)) * 1 + ∑ v, ∑ l, ∑ d, D.dens E a j τ (arc d v (s, none) l) * 1 = D.π s * (∑ u, ((1 - D.η) * τ s u + bif u.isLeft then j else 0) * ∑ ρ, D.X.seed s u ρ * 1 + ((1 - D.η) * a * 1 + j * ∑ s', D.π s' * 1))
  simp only [mul_one, D.X.seed_sum, D.π_sum, sum_add_distrib, ← mul_sum] at this
  --> this : ∀ (a j : ℝ) (τ : S → Bool ⊕ D.Z → ℝ), ∑ x, D.dens E a j τ (Item.tag x (s, none)) + ∑ x, ∑ x_1, ∑ x_2, D.dens E a j τ (arc x_2 x (s, none) x_1) = D.π s * (((1 - D.η) * ∑ i, τ s i + ∑ x, bif x.isLeft then j else 0) + ((1 - D.η) * a + j))
  rw [Sys.room_eq, this, D.sum_tag ht, Fintype.sum_sum_type]
  --> ⊢ D.π (s, none).1 - D.π s * ((1 - D.η) * t + ((∑ a₁, bif (Sum.inl a₁).isLeft then D.junk t else 0) + ∑ a₂, bif (Sum.inr a₂).isLeft then D.junk t else 0) + ((1 - D.η) * (1 - t) + D.junk t)) = D.π s * (D.η - 3 * D.junk t)
  simp
  --> ⊢ D.π s - D.π s * ((1 - D.η) * t + 2 * D.junk t + ((1 - D.η) * (1 - t) + D.junk t)) = D.π s * (D.η - 3 * D.junk t)
  ring

theorem good (ht : t ∈ Set.Icc 0 1) : Good D.π (D.ens E t) := by
  refine ⟨D.π_nonneg, D.π_sum, fun k => ?_, fun
    | (s, none) => ⟨_, D.junk_lt t, by rw [D.room_mate hE ht, mul_comm]⟩
    | (s, some k) => hE.load_le.imp fun θ h => ⟨h.1, by rw [D.room_road hE]; /-> s : S;  k : Fin N;  θ : ℝ;  h : θ > 0 ∧ ∀ (l : S × Fin N), E.load l ≤ (1 - θ) * D.π l.1  ⊢ θ * D.π (s, some k).1 ≤ D.π s - E.load (s, k) -/ linear_combination h.2 (s, k)⟩⟩
  --> k : Item ((Bool ⊕ D.Z) × D.X.Seed) (Option V) (S × Slot N)  ⊢ 0 ≤ D.ens E t k
  have := D.junk_nonneg ht
  --> this : 0 ≤ D.junk t
  have := D.η_lt
  --> this : 0 < 1 - D.η
  unfold ens dens
  --> ⊢ 0 ≤ match k with | Item.tag u (s, none) => D.π s * (((1 - D.η) * D.tag t s u.1 + bif u.1.isLeft then D.junk t else 0) * D.X.seed s u.1 u.2) | Item.edge none (s, none) (s', none) => D.π s * ((if s' = D.opp s then (1 - D.η) * (1 - t) else 0) + D.junk t * D.π s') / 2 | Item.edge (some v) (s, some i) (s', some i') => E v (s, i) (s', i') / 2 | x => 0
  split
  --> x✝ : D.It (S × Slot N);  u✝ : (Bool ⊕ D.Z) × D.X.Seed;  s✝ : S
  --> ⊢ 0 ≤ D.π s✝ * (((1 - D.η) * D.tag t s✝ u✝.1 + bif u✝.1.isLeft then D.junk t else 0) * D.X.seed s✝ u✝.1 u✝.2)
  next u s => rw [cond_eq_ite]; /-> u : (Bool ⊕ D.Z) × D.X.Seed;  s : S  ⊢ 0 ≤ D.π s * (((1 - D.η) * D.tag t s u.1 + if u.1.isLeft = true then D.junk t else 0) * D.X.seed s u.1 u.2) -/ positivity [D.π_nonneg s, D.tag_nonneg ht s u.1, D.X.seed_nonneg s u.1 u.2]
  --> x✝ : D.It (S × Slot N);  s✝ s'✝ : S
  --> ⊢ 0 ≤ D.π s✝ * ((if s'✝ = D.opp s✝ then (1 - D.η) * (1 - t) else 0) + D.junk t * D.π s'✝) / 2
  next s s' => positivity [D.π_nonneg s, D.π_nonneg s', sub_nonneg.2 ht.2]
  --> x✝ : D.It (S × Slot N);  v✝ : V;  s✝ : S;  i✝ : Fin N;  s'✝ : S;  i'✝ : Fin N
  --> ⊢ 0 ≤ E v✝ (s✝, i✝) (s'✝, i'✝) / 2
  exacts [div_nonneg (hE.nonneg ..) two_pos.le, le_rfl]

theorem path_road (hE' : E'.Valid D.π) :
    Path D.π (fun t => D.ens (E.mix E' t) 0) fun _ => D.dens (E' - E) 0 0 0 := by
  refine ⟨fun t ht => D.good (hE.mix hE' D.π_nonneg ht) (by simp), fun t k => ?_, fun _ => continuous_const⟩
  --> t : ℝ;  k : Item ((Bool ⊕ D.Z) × D.X.Seed) (Option V) (S × Slot N)
  --> ⊢ HasDerivAt (fun x => D.ens (E.mix E' x) 0 k) (D.dens (E' - E) 0 0 0 k) t
  unfold ens dens
  split
  case h_3 => exact (((((hasDerivAt_id t).const_sub 1).mul_const _).fun_add
    (hasDerivAt_mul_const _)).congr_deriv (by simp [neg_add_eq_sub])).div_const 2
  --> x✝ : D.It (S × Slot N);  u✝ : (Bool ⊕ D.Z) × D.X.Seed;  s✝ : S
  --> ⊢ HasDerivAt (fun x => D.π s✝ * (((1 - D.η) * D.tag 0 s✝ u✝.1 + bif u✝.1.isLeft then D.junk 0 else 0) * D.X.seed s✝ u✝.1 u✝.2)) (D.π s✝ * (((1 - D.η) * 0 s✝ u✝.1 + bif u✝.1.isLeft then 0 else 0) * D.X.seed s✝ u✝.1 u✝.2)) t
  all_goals exact (hasDerivAt_const ..).congr_deriv (by simp)

theorem path_cut : Path D.π (D.ens E) fun t => D.dens 0 (-1) (D.η * (1 - 2 * t)) fun s =>
    Sum.elim (fun x => if x = D.pick s then 1 / 2 else 0) fun z => D.w t z / 2 * D.lik z s := by
  have hw := D.cont
  --> hw : ∀ (z : D.Z), Continuous fun x => D.w x z
  refine ⟨fun t => D.good hE, fun t k => ?_, fun k => ?_⟩
  swap
  --> k : Item ((Bool ⊕ D.Z) × D.X.Seed) (Option V) (S × Slot N)
  --> ⊢ Continuous fun x => D.dens 0 (-1) (D.η * (1 - 2 * x)) (fun s => Sum.elim … fun z => D.w x z / 2 * D.lik z s) k
  · unfold dens
    --> ⊢ Continuous fun x => match k with | Item.tag u (s, none) => D.π s * (((1 - D.η) * … s u.1 + bif u.1.isLeft then D.η * (1 - 2 * x) else 0) * D.X.seed s u.1 u.2) | Item.edge none (s, none) (s', none) => D.π s * ((if s' = D.opp s then (1 - D.η) * -1 else 0) + D.η * (1 - 2 * x) * D.π s') / 2 | Item.edge (some v) (s, some i) (s', some i') => 0 v (s, i) (s', i') / 2 | x => 0
    split
    --> x✝ : D.It (S × Slot N);  u✝ : (Bool ⊕ D.Z) × D.X.Seed;  s✝ : S
    --> ⊢ Continuous fun x => D.π s✝ * (((1 - D.η) * … s✝ u✝.1 + bif u✝.1.isLeft then D.η * (1 - 2 * x) else 0) * D.X.seed s✝ u✝.1 u✝.2)
    next u _ => rcases u with ⟨_ | _, _⟩ <;> dsimp only [Sum.elim] <;> simp <;> fun_prop
    --> x✝ : D.It (S × Slot N);  s✝ s'✝ : S
    --> ⊢ Continuous fun x => D.π s✝ * ((if s'✝ = D.opp s✝ then (1 - D.η) * -1 else 0) + D.η * (1 - 2 * x) * D.π s'✝) / 2
    all_goals fun_prop
  --> t : ℝ;  k : Item ((Bool ⊕ D.Z) × D.X.Seed) (Option V) (S × Slot N)
  --> ⊢ HasDerivAt (fun x => D.ens E x k) (D.dens 0 (-1) (D.η * (1 - 2 * t)) (fun s => …) k) t
  have h1 := (hasDerivAt_id' t).const_sub 1
  --> h1 : HasDerivAt (fun x => 1 - x) (-1) t
  have h2 : HasDerivAt D.junk (D.η * (1 - 2 * t)) t :=
    (((hasDerivAt_id' t).fun_mul h1).congr_deriv (by ring)).const_mul _
  have h3 {p : Prop} [Decidable p] {f : ℝ → ℝ} {a} (h : HasDerivAt f a t) :
      HasDerivAt (fun t => if p then f t else 0) (if p then a else 0) t := by
    split_ifs
    --> h✝ : p  ⊢ HasDerivAt (fun t => f t) a t
    exacts [h, hasDerivAt_const ..]
  unfold ens dens
  split
  --> x✝ : D.It (S × Slot N);  u✝ : (Bool ⊕ D.Z) × D.X.Seed;  s✝ : S
  --> ⊢ HasDerivAt (fun x => D.π s✝ * (((1 - D.η) * D.tag x s✝ u✝.1 + bif u✝.1.isLeft then D.junk x else 0) * D.X.seed s✝ u✝.1 u✝.2)) (D.π s✝ * (((1 - D.η) * … s✝ u✝.1 + bif u✝.1.isLeft then D.η * (1 - 2 * t) else 0) * D.X.seed s✝ u✝.1 u✝.2)) t
  next u s =>
    --> u : (Bool ⊕ D.Z) × D.X.Seed;  s : S
    --> ⊢ HasDerivAt (fun x => D.π s * (((1 - D.η) * D.tag x s u.1 + bif u.1.isLeft then D.junk x else 0) * D.X.seed s u.1 u.2)) (D.π s * (((1 - D.η) * … s u.1 + bif u.1.isLeft then D.η * (1 - 2 * t) else 0) * D.X.seed s u.1 u.2)) t
    simp only [cond_eq_ite]
    --> ⊢ HasDerivAt (fun x => D.π s * (((1 - D.η) * D.tag x s u.1 + if u.1.isLeft = true then D.junk x else 0) * D.X.seed s u.1 u.2)) (D.π s * (((1 - D.η) * Sum.elim … (fun z => D.w t z / 2 * D.lik z s) u.1 + if u.1.isLeft = true then D.η * (1 - 2 * t) else 0) * D.X.seed s u.1 u.2)) t
    refine (((HasDerivAt.const_mul _ ?_).fun_add (h3 h2)).mul_const _).const_mul _
    --> ⊢ HasDerivAt (fun y => D.tag y s u.1) (Sum.elim … (fun z => D.w t z / 2 * D.lik z s) u.1) t
    cases u.1
    --> val✝ : Bool
    --> ⊢ HasDerivAt (fun y => D.tag y s (Sum.inl val✝)) (Sum.elim … (fun z => D.w t z / 2 * D.lik z s) (Sum.inl val✝)) t
    exacts [h3 ((hasDerivAt_id' t).div_const 2),
      (((hw _).integral_hasStrictDerivAt 0 t).hasDerivAt.div_const 2).mul_const _]
  --> x✝ : D.It (S × Slot N);  s✝ s'✝ : S
  --> ⊢ HasDerivAt (fun x => D.π s✝ * ((if s'✝ = D.opp s✝ then (1 - D.η) * (1 - x) else 0) + D.junk x * D.π s'✝) / 2) (D.π s✝ * ((if s'✝ = D.opp s✝ then (1 - D.η) * -1 else 0) + D.η * (1 - 2 * t) * D.π s'✝) / 2) t
  exacts [(((h3 (h1.const_mul _)).fun_add (h2.mul_const _)).const_mul _).div_const 2,
    (hasDerivAt_const ..).div_const 2, hasDerivAt_const ..]

end Setup

end

end GT.Cut

end

section -- Rep2.Market


/-! A fresh road costs its price plus a uniform number. For a concave increasing objective, this is at least as good as
raising the prices on a set `E` by `1 / #E`, and being given the least useful of them at its price. -/

namespace GT.Rep
open MeasureTheory Finset unitInterval

noncomputable section

variable {ι : Type*} [Fintype ι] {Φ : (ι → ℝ) → ℝ} {τ : ℝ}

theorem preserving_pi₂ {f : ι → I × I → I} (h : ∀ e, MeasurePreserving (f e)) :
    MeasurePreserving (fun (p : (ι → I) × (ι → I)) e => f e (p.1 e, p.2 e)) (volume.prod volume) :=
  (measurePreserving_pi _ _ h).comp
    (measurePreserving_arrowProdEquivProdArrow I I ι (fun _ => volume) fun _ => volume).symm

def splice (τ : I) (p : I × I) : I := if p.1 ≤ τ then p.1 else σ (σ τ * σ p.2)

theorem coe_splice (τ : I) (p : I × I) :
    (splice τ p : ℝ) = if (p.1 : ℝ) ≤ τ then (p.1 : ℝ) else τ + (1 - τ) * p.2 := by
  simp only [splice, Subtype.coe_le_coe]
  --> ⊢ ↑(if p.1 ≤ τ then p.1 else σ (σ τ * σ p.2)) = if p.1 ≤ τ then ↑p.1 else ↑τ + (1 - ↑τ) * ↑p.2
  split_ifs
  --> h✝ : p.1 ≤ τ  ⊢ ↑p.1 = ↑p.1
  · rfl
  --> h✝ : ¬p.1 ≤ τ  ⊢ ↑(σ (σ τ * σ p.2)) = ↑τ + (1 - ↑τ) * ↑p.2
  · simp only [coe_symm_eq, Set.Icc.coe_mul]
    --> ⊢ 1 - (1 - ↑τ) * (1 - ↑p.2) = ↑τ + (1 - ↑τ) * ↑p.2
    ring

theorem preserving_splice {τ : I} (h : (τ : ℝ) < 1) : MeasurePreserving (splice τ) := by
  have h1 := sub_pos.2 h
  --> h1 : 0 < 1 - ↑τ
  have hm : Measurable (splice τ) :=
    .ite (measurable_fst measurableSet_Iic) measurable_fst (Continuous.measurable (by fun_prop))
  refine ⟨hm, Measure.ext_of_Iic _ _ fun a => ?_⟩
  --> a : ↑I  ⊢ (Measure.map (splice τ) volume) (Set.Iic a) = volume (Set.Iic a)
  rw [Measure.map_apply hm measurableSet_Iic, Measure.volume_eq_prod]
  --> ⊢ (volume.prod volume) (splice τ ⁻¹' Set.Iic a) = volume (Set.Iic a)
  rcases lt_or_ge (a : ℝ) τ with ha | ha
  --> ha : ↑a < ↑τ
  · have : splice τ ⁻¹' Set.Iic a = Set.Iic a ×ˢ Set.univ := by
      ext p
      --> p : ↑I × ↑I  ⊢ p ∈ splice τ ⁻¹' Set.Iic a ↔ p ∈ Set.Iic a ×ˢ Set.univ
      simp only [Set.mem_preimage, Set.prod_univ, Set.mem_Iic, ← Subtype.coe_le_coe, coe_splice]
      --> ⊢ (if ↑p.1 ≤ ↑τ then ↑p.1 else ↑τ + (1 - ↑τ) * ↑p.2) ≤ ↑a ↔ ↑p.1 ≤ ↑a
      split_ifs
      --> h✝ : ↑p.1 ≤ ↑τ  ⊢ ↑p.1 ≤ ↑a ↔ ↑p.1 ≤ ↑a
      · rfl
      --> h✝ : ¬↑p.1 ≤ ↑τ  ⊢ ↑τ + (1 - ↑τ) * ↑p.2 ≤ ↑a ↔ ↑p.1 ≤ ↑a
      · exact iff_of_false (by linarith [mul_nonneg h1.le p.2.2.1]) (by linarith)
    rw [this, Measure.prod_prod, measure_univ, mul_one]
  --> ha : ↑τ ≤ ↑a
  · have : splice τ ⁻¹' Set.Iic a = Set.Iic τ ×ˢ Set.univ ∪ Set.Ioi τ ×ˢ
        Set.Iic ⟨(a - τ) / (1 - τ), div_mem (sub_nonneg.2 ha) h1.le (sub_le_sub_right a.2.2 _)⟩ := by
      ext p
      --> p : ↑I × ↑I
      --> ⊢ p ∈ splice τ ⁻¹' Set.Iic a ↔ p ∈ Set.Iic τ ×ˢ Set.univ ∪ Set.Ioi τ ×ˢ Set.Iic ⟨(↑a - ↑τ) / (1 - ↑τ), ⋯⟩
      simp only [Set.mem_preimage, Set.prod_univ, Set.mem_Iic, ← Subtype.coe_le_coe, coe_splice,
        Set.mem_union, Set.mem_prod, Set.mem_Ioi, ← not_le, le_div_iff₀' h1, le_sub_iff_add_le']
      --> ⊢ (if ↑p.1 ≤ ↑τ then ↑p.1 else ↑τ + (1 - ↑τ) * ↑p.2) ≤ ↑a ↔ ↑p.1 ≤ ↑τ ∨ ¬↑p.1 ≤ ↑τ ∧ ↑τ + (1 - ↑τ) * ↑p.2 ≤ ↑a
      split_ifs with hp
      --> hp : ↑p.1 ≤ ↑τ  ⊢ ↑p.1 ≤ ↑a ↔ ↑p.1 ≤ ↑τ ∨ ¬↑p.1 ≤ ↑τ ∧ ↑τ + (1 - ↑τ) * ↑p.2 ≤ ↑a
      · exact iff_of_true (hp.trans ha) (.inl hp)
      --> hp : ¬↑p.1 ≤ ↑τ  ⊢ ↑τ + (1 - ↑τ) * ↑p.2 ≤ ↑a ↔ ↑p.1 ≤ ↑τ ∨ ¬↑p.1 ≤ ↑τ ∧ ↑τ + (1 - ↑τ) * ↑p.2 ≤ ↑a
      · simp only [hp, not_false_eq_true, true_and, false_or]
    --> this : splice τ ⁻¹' Set.Iic a = Set.Iic τ ×ˢ Set.univ ∪ Set.Ioi τ ×ˢ Set.Iic ⟨(↑a - ↑τ) / (1 - ↑τ), ⋯⟩
    rw [this, measure_union (Set.disjoint_prod.2 (.inl (Set.Iic_disjoint_Ioi le_rfl)))
      (measurableSet_Ioi.prod measurableSet_Iic)]
    --> ⊢ (volume.prod volume) (Set.Iic τ ×ˢ Set.univ) + (volume.prod volume) (Set.Ioi τ ×ˢ Set.Iic ⟨(↑a - ↑τ) / (1 - ↑τ), ⋯⟩) = volume (Set.Iic a)
    simp only [Measure.prod_prod, measure_univ, mul_one, volume_Iic, volume_Ioi]
    --> ⊢ ENNReal.ofReal ↑τ + ENNReal.ofReal (1 - ↑τ) * ENNReal.ofReal ((↑a - ↑τ) / (1 - ↑τ)) = ENNReal.ofReal ↑a
    rw [← ENNReal.ofReal_mul h1.le, mul_div_cancel₀ _ h1.ne',
      ← ENNReal.ofReal_add τ.2.1 (sub_nonneg.2 ha), add_sub_cancel]

theorem continuous_of_concave {X : Type*} [NormedAddCommGroup X] [NormedSpace ℝ X]
    [FiniteDimensional ℝ X] {f : X → ℝ} (h : ConcaveOn ℝ Set.univ f) : Continuous f :=
  continuousOn_univ.1 (h.continuousOn isOpen_univ)

variable [DecidableEq ι] {U E : Finset ι} {x y : ι → ℝ} {e : ι} {b t : ℝ}

def mix (U : Finset ι) (x : ι → ℝ) (z : ι → I) : ι → ℝ := (fun e => if e ∈ U then (z e : ℝ) else 0) + x

def val (Φ : (ι → ℝ) → ℝ) (U : Finset ι) (x : ι → ℝ) : ℝ := ∫ z, Φ (mix U x z)

def Nice (Φ : (ι → ℝ) → ℝ) : Prop := ConcaveOn ℝ Set.univ Φ ∧ Monotone Φ

/-- `P U x`: we can get to a position with fresh roads `U` and prices `x / m`. -/
def Market (m : ℕ) (P : Finset ι → (ι → ℝ) → Prop) : Prop := ∀ ⦃U x⦄, P U x → 0 ≤ x ∧
  ∀ E ⊆ U, ∀ b : ℝ, m ≤ b * #E → ∃ e ∈ E, P (U.erase e) fun e => x e + if e ∈ E then b else 0

variable (h : Nice Φ)
include h

theorem Nice.continuous (U x) : Continuous fun z => Φ (mix U x z) :=
  (continuous_of_concave h.1).comp <| .add_const (continuous_pi fun e => .if_const _ (by fun_prop) continuous_const) _

theorem Nice.integrable (U x) : Integrable fun z => Φ (mix U x z) := integrable_of_continuous (h.continuous U x)

theorem Nice.nice_val (U) : Nice (val Φ U) :=
  ⟨integral_concaveOn_of_integrand_ae convex_univ (ae_of_all _ fun _ => h.1.translate_right _) fun _ _ => h.integrable ..,
    fun x y k => integral_mono (h.integrable U x) (h.integrable U y) fun _ => h.2 (add_le_add le_rfl k)⟩

theorem Nice.val_le (k : ∀ y, (∀ e ∉ U, y e = x e) → Φ y ≤ b) : val Φ U x ≤ b :=
  (integral_mono (h.integrable U x) (integrable_const b) fun z => k _ (by simp +contextual [mix])).trans (by simp)

theorem Nice.split (f : ι → I × I → I) (hf : ∀ e, MeasurePreserving (f e)) {g : (ι → I) → ℝ} (hg : Integrable g)
    (H : ∀ w, ∃ V y, val Φ V y ≤ g w ∧ ∀ z, mix U x (fun e => f e (w e, z e)) ≤ mix V y z) : val Φ U x ≤ ∫ w, g w := by
  have hp := preserving_pi₂ hf
  --> hp : MeasurePreserving (fun p e => f e (p.1 e, p.2 e)) (volume.prod volume) volume
  have hi := hp.integrable_comp_of_integrable (h.integrable U x)
  --> hi : Integrable ((fun z => Φ (mix U x z)) ∘ fun p e => f e (p.1 e, p.2 e)) (volume.prod volume)
  refine ((Patch.integral_comp_of_continuous hp (h.continuous U x)).trans (integral_prod _ hi)).trans_le
    (integral_mono_ae hi.integral_prod_left hg (hi.prod_right_ae.mono fun w hw => ?_))
  --> w : ι → ↑I
  --> hw : Integrable (fun y => ((fun z => Φ (mix U x z)) ∘ fun p e => f e (p.1 e, p.2 e)) (w, y)) volume
  --> ⊢ (fun x_1 => ∫ (y : ι → ↑I), Φ (mix U x fun e => f e ((x_1, y).1 e, (x_1, y).2 e))) w ≤ g w
  obtain ⟨V, y, a, b⟩ := H w
  --> V : Finset ι;  y : ι → ℝ;  a : val Φ V y ≤ g w
  --> b : ∀ (z : ι → ↑I), (mix U x fun e => f e (w e, z e)) ≤ mix V y z
  exact (integral_mono hw (h.integrable V y) fun z => h.2 (b z)).trans a

theorem Nice.peek (he : e ∈ U) (ht : t ∈ Set.Ioo 0 1) (x) :
    val Φ U x ≤ t * val Φ (U.erase e) (x + t • Pi.single e 1) + (1 - t) * val Φ U (x + t • Pi.single e 1) := by
  lift t to I using Set.Ioo_subset_Icc_self ht
  --> t : { x // x ∈ I };  ht : ↑t ∈ Set.Ioo 0 1
  --> ⊢ val Φ U x ≤ ↑t * val Φ (U.erase e) (x + ↑t • Pi.single e 1) + (1 - ↑t) * val Φ U (x + ↑t • Pi.single e 1)
  let y := x + t.1 • Pi.single e 1
  have i : Integrable ((Set.Iic t).piecewise (fun _ => val Φ (U.erase e) y) fun _ => val Φ U y) :=
    .piecewise measurableSet_Iic (integrable_const _) (integrable_const _)
  --> i : Integrable ((Set.Iic t).piecewise (fun x => val Φ (U.erase e) y) fun x => val Φ U y) volume
  refine (h.split (if · = e then splice t else Prod.snd) (fun _ => ?_) (integrable_comp_eval (i := e) i) fun w =>
    ⟨if (w e).1 ≤ t then U.erase e else U, y, (apply_ite (val Φ · y) ..).le, fun z j => ?_⟩).trans_eq ?_
  --> ⊢ MeasurePreserving (if x✝ = e then splice t else Prod.snd) volume volume
  · split
    --> h✝ : x✝ = e  ⊢ MeasurePreserving (splice t) volume volume
    exacts [preserving_splice ht.2, measurePreserving_snd]
  --> w z : ι → ↑I;  j : ι
  --> ⊢ mix U x (fun e_1 => (if e_1 = e then splice t else Prod.snd) (w e_1, z e_1)) j ≤ mix (if ↑(w e) ≤ ↑t then U.erase e else U) y z j
  · by_cases k : j = e <;> by_cases l : w e ≤ t <;> simp [mix, y, k, l, he, coe_splice]
    --> k : j = e;  l : w e ≤ t  ⊢ ↑(w e) + x e ≤ x e + ↑t
    · linear_combination Subtype.coe_le_coe.2 l
    --> k : j = e;  l : ¬w e ≤ t  ⊢ ↑t + (1 - ↑t) * ↑(z e) + x e ≤ ↑(z e) + (x e + ↑t)
    linear_combination mul_nonneg t.2.1 (z e).2.1
  --> ⊢ ∫ (w : ι → ↑I), (Set.Iic t).piecewise (fun x => val Φ (U.erase e) y) (fun x => val Φ U y) (w e) = …
  rw [volume_pi, integral_comp_eval (μ := fun _ : ι => volume) i.1,
    integral_piecewise measurableSet_Iic (integrable_const _) (integrable_const _)]
  --> ⊢ (∫ (x : ↑I) in Set.Iic t, val Φ (U.erase e) y) + ∫ (x : ↑I) in (Set.Iic t)ᶜ, val Φ U y = …
  simp [Measure.real, t.2.1, t.2.2, y]

theorem Nice.buy (hE : E ⊆ U) (k : E.Nonempty) (l : ∀ e, x e + (if e ∈ E then (#E : ℝ)⁻¹ else 0) ≤ y e) :
    ∃ e ∈ E, val Φ U x ≤ val Φ (U.erase e) y := by
  have p : (0 : ℝ) < #E := by simpa
  have c (V) := continuous_of_concave (h.nice_val V).1
  --> c : ∀ (V : Finset ι), Continuous (val Φ V)
  obtain ⟨v, m⟩ := h.nice_val U
  --> v : ConcaveOn ℝ Set.univ (val Φ U);  m : Monotone (val Φ U)
  have this (t) (ht : t ∈ Set.Ioo (0 : ℝ) 1) :
      #E * (t * val Φ U y + (1 - t) * val Φ U x) ≤ ∑ e ∈ E, val Φ (U.erase e) (y + t • Pi.single e 1) := by
    have t0 := ht.1
    --> t0 : 0 < t
    have := sub_pos.2 ht.2
    --> this : 0 < 1 - t
    have a := sum_le_sum fun e he => h.peek (hE he) ht y
    --> a : ∑ i ∈ E, val Φ U y ≤ ∑ i ∈ E, (t * val Φ (U.erase i) (y + t • Pi.single i 1) + (1 - t) * val Φ U (y + t • Pi.single i 1))
    have b := v.le_map_sum (t := E) (w := fun _ => (#E : ℝ)⁻¹) (p := (y + t • Pi.single · 1)) (by simp) (by simp [p.ne']) (by simp)
    --> b : ∑ i ∈ E, (↑(#E))⁻¹ • val Φ U (y + t • Pi.single i 1) ≤ val Φ U (∑ i ∈ E, (↑(#E))⁻¹ • (y + t • Pi.single i 1))
    have c := (@v.2 (∑ e ∈ E, (#E : ℝ)⁻¹ • (y + t • Pi.single e 1)) trivial x trivial (1 / (1 + t)) (t / (1 + t))
      (by positivity) (by positivity) (by field)).trans <| @m _ y fun e => by
        --> e : ι  ⊢ ((1 / (1 + t)) • ∑ e ∈ E, (↑(#E))⁻¹ • (y + t • Pi.single e 1) + (t / (1 + t)) • x) e ≤ y e
        simp [Pi.single_apply, sum_add_distrib]
        --> ⊢ ((1 + t)⁻¹ * ((↑(#E))⁻¹ * (↑(#E) * y e)) + if e ∈ E then (1 + t)⁻¹ * ((↑(#E))⁻¹ * t) else 0) + t / (1 + t) * x e ≤ y e
        grw [le_sub_iff_add_le.2 (l e)]
        --> ⊢ … + t / (1 + t) * (y e - if e ∈ E then (↑(#E))⁻¹ else 0) ≤ y e
        split <;> exact le_of_eq (by field)
    --> c : (1 / (1 + t)) • val Φ U (∑ e ∈ E, (↑(#E))⁻¹ • (y + t • Pi.single e 1)) + (t / (1 + t)) • val Φ U x ≤ val Φ U y
    simp only [sum_add_distrib (M := ℝ), smul_eq_mul, ← mul_sum, sum_const, nsmul_eq_mul] at a b c
    --> c : 1 / (1 + t) * val Φ U (∑ e ∈ E, (↑(#E))⁻¹ • (y + t • Pi.single e 1)) + t / (1 + t) * val Φ U x ≤ val Φ U y
    --> a : ↑(#E) * val Φ U y ≤ t * ∑ i ∈ E, … + (1 - t) * ∑ i ∈ E, val Φ U (y + t • Pi.single i 1)
    --> b : (↑(#E))⁻¹ * ∑ i ∈ E, val Φ U (y + t • Pi.single i 1) ≤ val Φ U (∑ i ∈ E, (↑(#E))⁻¹ • (y + t • Pi.single i 1))
    generalize val Φ U (E.sum _) = z at b c
    --> z : ℝ;  b : (↑(#E))⁻¹ * ∑ i ∈ E, val Φ U (y + t • Pi.single i 1) ≤ z
    --> c : 1 / (1 + t) * z + t / (1 + t) * val Φ U x ≤ val Φ U y
    field_simp at b c
    --> b : ∑ i ∈ E, val Φ U (y + t • Pi.single i 1) ≤ ↑(#E) * z;  c : z + t * val Φ U x ≤ (1 + t) * val Φ U y
    exact le_of_mul_le_mul_left (by linear_combination a + (1 - t) * (b + (#E : ℝ) * c)) t0
  exact exists_le_of_sum_le k (by simpa using le_on_closure this (by fun_prop) (by fun_prop) (x := 0) (by simp))

theorem Nice.market {m} (hm : 0 < m) (b) : Market m fun U x => 0 ≤ x ∧ b ≤ val Φ U (x · / m) := fun U x k => by
  --> ⊢ 0 ≤ x ∧ ∀ E ⊆ U, ∀ (b_1 : ℝ), ↑m ≤ b_1 * ↑(#E) → ∃ e ∈ E, (fun U x => 0 ≤ x ∧ b ≤ val Φ U fun x_1 => x x_1 / ↑m) (U.erase e) fun e => x e + if e ∈ E then b_1 else 0
  refine ⟨k.1, fun E hE t l => ?_⟩
  --> E : Finset ι;  hE : E ⊆ U;  t : ℝ;  l : ↑m ≤ t * ↑(#E)
  --> ⊢ ∃ e ∈ E, … (U.erase e) fun e => x e + if e ∈ E then t else 0
  rify at hm
  --> hm : 0 < ↑m
  have p := pos_of_mul_pos_left (hm.trans_le l) (by simp)
  --> p : 0 < t
  have q := pos_of_mul_pos_right (hm.trans_le l) p.le
  --> q : 0 < ↑(#E)
  refine (h.buy hE (by simpa using q) fun e => ?_).imp fun _ => And.imp_right fun h =>
    ⟨fun e => add_nonneg (k.1 e) (by positivity), k.2.trans h⟩
  --> e : ι  ⊢ (x e / ↑m + if e ∈ E then (↑(#E))⁻¹ else 0) ≤ (fun e => x e + if e ∈ E then t else 0) e / ↑m
  simp only [add_div, add_le_add_iff_left]
  --> ⊢ (if e ∈ E then (↑(#E))⁻¹ else 0) ≤ (if e ∈ E then t else 0) / ↑m
  split
  --> h✝ : e ∈ E  ⊢ (↑(#E))⁻¹ ≤ t / ↑m
  exacts [by field_simp; linarith, by simp]

/-- To bound the mean of `Φ`, look at the roads of cost at most `τ`, and treat the rest as fresh. -/
theorem Nice.integral_le (h0 : 0 ≤ τ) (h1 : τ < 1) {g : (ι → I) → ℝ} (hg : Integrable g)
    (H : ∀ w : ι → I, ∃ N : Finset ι, (∀ e ∈ N, w e ≤ τ) ∧ val Φ Nᶜ (fun e => min (w e).1 τ) ≤ g w) :
    ∫ w : ι → I, Φ (fun e => w e) ≤ ∫ w, g w := by
  refine le_trans (by simp [val, mix]) (h.split (U := univ) (x := 0) _ (fun _ => preserving_splice (τ := ⟨τ, h0, h1.le⟩) h1) hg fun w => ?_)
  --> w : ι → ↑I
  --> ⊢ ∃ V y, val Φ V y ≤ g w ∧ ∀ (z : ι → ↑I), (mix univ 0 fun e => splice ⟨τ, ⋯⟩ (w e, z e)) ≤ mix V y z
  obtain ⟨N, a, b⟩ := H w
  --> N : Finset ι;  a : ∀ e ∈ N, ↑(w e) ≤ τ;  b : (val Φ Nᶜ fun e => min (↑(w e)) τ) ≤ g w
  refine ⟨_, _, b, fun z e => ?_⟩
  --> z : ι → ↑I;  e : ι
  --> ⊢ mix univ 0 (fun e => splice ⟨τ, ⋯⟩ (w e, z e)) e ≤ mix Nᶜ (fun e => min (↑(w e)) τ) z e
  have := (z e).2.1
  --> this : 0 ≤ ↑(z e)
  have := mul_nonneg h0 this
  --> this : 0 ≤ τ * ↑(z e)
  by_cases k : e ∈ N <;> simp [coe_splice, mix, min_def, k, a]
  --> k : e ∉ N
  --> ⊢ (if ↑(w e) ≤ τ then ↑(w e) else τ + (1 - τ) * ↑(z e)) ≤ ↑(z e) + if ↑(w e) ≤ τ then ↑(w e) else τ
  split <;> linarith

end

end GT.Rep

end

section -- Alg.Play


/-! The algorithm, and what it achieves. -/

namespace GT.Lev
open Finset NNReal Real Half Plant MeasureTheory

noncomputable section
set_option maxHeartbeats 200000

variable {m n : ℕ} {M : DE.Model} {α : Type} [TopologicalSpace α] [DiscreteTopology α] {B : Box}

theorem gib_on {V : Ex (T × α)} {p} (h : ∀ t, (fl t V).On p) (z t) :
    (gib z t fun _ : Fin (m + 1) => V).On fun l => ∀ i, p (l i) := fun H k => by
  --> ⊢ 0 ≤ (gib z t fun x => V).E H
  choose j hj using fun l => forall_imp_iff_exists_imp.1 (k l)
  --> j : (Fin (m + 1) → α) → Fin (m + 1);  hj : ∀ (l : Fin (m + 1) → α), p (l (j l)) → 0 ≤ H l
  rw [← Ex.congr _ fun l => sum_delta (j l) fun _ => H l, Ex.sum']
  --> ⊢ 0 ≤ ∑ i, (gib z t fun x => V).E fun l => delta (j l) i * H l
  refine sum_nonneg fun i _ => ?_
  --> i : Fin (m + 1);  x✝ : i ∈ univ  ⊢ 0 ≤ (gib z t fun x => V).E fun l => delta (j l) i * H l
  rw [gib_split _ _ _ i]
  --> ⊢ 0 ≤ ∑ s, (em z t s (i.removeNth fun x => V)).E fun x => V.E fun a => kap x.1 a.1 * (delta (j (i.insertNth a.2 x.2)) i * H (i.insertNth a.2 x.2))
  refine sum_nonneg fun s _ => Ex.nonneg _ fun x => h x.1 (fun a => delta (j (i.insertNth a x.2)) i * H (i.insertNth a x.2)) fun a u => ?_
  --> s : Bool;  x✝ : s ∈ univ;  x : T × (Fin m → α);  a : α;  u : p a
  --> ⊢ 0 ≤ delta (j (i.insertNth a x.2)) i * H (i.insertNth a x.2)
  unfold delta; split_ifs with e <;> simp
  --> e : j (i.insertNth a x.2) = i  ⊢ 0 ≤ H (i.insertNth a x.2)
  exact hj _ (by simpa [e])

theorem pair_congr {O O' : Ex (T × α)} (h : ∀ t f, (fl t O).E f = (fl t O').E f) (H) : (pair M O O).E H = (pair M O' O').E H := by
  have this (V H) : (pair M V O).E H = (pair M V O').E H := by simp only [pair_E, h]
  rw [this, pair_comm, this, ← pair_comm]

def price (M : DE.Model) (r : Bool → ℕ → ℕ → ℕ) (u : ℕ × Bool × Let n × Let n) : ℝ :=
  M.lam * chi (u.1 < r u.2.1 (lvl u.2.2.1) (lvl u.2.2.2)) + ((u.1 + 1 / 2) * M.Δ / 2 - M.lam) *
    chi (u.1 < min (r u.2.1 (lvl u.2.2.1) (lvl u.2.2.2)) (r u.2.1 (lvl u.2.2.2) (lvl u.2.2.1)))

def Box.Cheap (B : Box) (U : ℝ) : Prop :=
  ∀ O, B.Outs O → ∑ c ∈ range B.nk, B.damp c * (pair B.M O O).E (price B.M (B.reach c)) ≤ U

def vague (v : Fin (n + 1)) : Let n := code ⟨(0, v, n), bot_le, v.is_le, le_rfl⟩

theorem sub_vague (v) (b : Let n) : Sub b (vague v) := ⟨by simp [lo, vague], (lvl_mem b).2.2.trans (by simp [hi, vague])⟩

namespace Box.Ok
variable (h : B.Ok) (X : Deal B.no) (C : Coins B.n B.M.np) (o : ℕ → Offer)

def first (y : ℝ) (s : Bool) : Dst (Let B.n) := .map ⟨fun v : Fin (B.n + 1) => B.init v s y - B.init (v.1 + 1) s y,
  fun v => sub_nonneg.2 ((h.init_le s y).2.2 _ v.is_le), by
    --> ⊢ ∑ a, (B.init (↑a) s y - B.init (↑a + 1) s y) = 1
    rw [← sum_range fun v => B.init v s y - B.init (v + 1) s y, sum_range_sub' (B.init · s y)]; simp [h.init_le]⟩ vague

open Classical in
abbrev alg : Alg B.M X.tickets where
  no := B.no
  na := Nat.card (Triple B.n)
  nb := Nat.card (Triple B.n)
  nk := C.nk
  damp := C.d.p
  offer _ _ z := delta (z.elim X.pin id)
  init y s := (h.first y s).p
  absent := nil
  recv := C.recv
  use c i s a b := i < min (C.r c s (lvl a) (lvl b)) (C.r c s (lvl b) (lvl a))
  send i := (o i).send
  on i l := (o i).On (lvl ∘ l)

theorem alg_valid : (h.alg X C o).Valid where
  damp_mem := ⟨C.d.2, C.d.3⟩
  offer_meas := measurable_const
  offer_mem _ _ _ := ⟨fun i => (Dst.pure i).2 _, by simpa using sum_delta _ fun _ => 1⟩
  init_meas := by have := h.init_meas; dsimp only [alg, first, Dst.map, Dst.bind, Dst.E]; /-> this : ∀ (b : ℕ) (s : Bool), Measurable (B.init b s)  ⊢ Measurable fun y s b => ∑ a, (B.init (↑a) s y - B.init (↑a + 1) s y) * (Dst.pure (vague a)).p b -/ fun_prop
  init_mem _ _ := ⟨(h.first ..).2, (h.first ..).3⟩
  use_symm := by simp only [min_comm, implies_true]
  take i l := ⟨_, ((o i).card_takes (lvl ∘ l)).le, fun j c k s a e u => by
    --> ⊢ j ∈ {j | (o ↑i).Takes (lvl ∘ l) j ((lvl ∘ l) j)}
    simp only [mem_filter_univ, Function.comp_apply, ← Offer.send_lt]
    --> ⊢ lvl ((o ↑i).send j (j.removeNth l)) < lvl (l j)
    rw [e, (C.lt_recv ..).2.1]
    --> ⊢ k < C.r c s (lvl ((o ↑i).send j (j.removeNth l))) (lvl a)
    exact (of_decide_eq_true u).trans_le inf_le_left⟩

variable {h X C o} {P : Ex (T × Fin B.no)} {V : Ex (T × Let B.n)}

theorem Partner.half (p : h.Partner P) (k : h.Env V) :
    P.E (fun z => (1 - z.1.2.toNat) * (gib z.1 (0, false) fun _ : Fin (B.M.D + 2) => V).E fun _ => 1) = 1 / 2 := by
  rw [p.1 (fun z => (1 - z.2.toNat) * (gib z (0, false) fun _ : Fin (B.M.D + 2) => V).E fun _ => 1) (by fun_prop)]
  --> ⊢ (∑ s, (mate ⋯).E fun y => (1 - ↑(y, s).2.toNat) * (gib (y, s) (0, false) fun x => V).E fun x => 1) = 1 / 2
  have u := pi_one fun _ : Fin (B.M.D + 2) => h.tm
  --> u : ((Ex.pi fun x => slot ⋯).E fun x => 1) = 1
  simp [k.1.gib, mate, Ex.map, abs_of_pos (e2_pos _)]
  --> ⊢ ((Ex.pi fun x => slot ⋯).E fun x => (Ex.pi fun x => slot ⋯).E fun y => pr (e2 x / e2 y) false) = 2⁻¹
  generalize (Ex.pi fun _ => slot _) = W at u ⊢
  --> W : Ex (Fin (B.M.D + 2) → ℝ≥0);  u : (W.E fun x => 1) = 1
  --> ⊢ (W.E fun x => W.E fun y => pr (e2 x / e2 y) false) = 2⁻¹
  have c : Continuous fun p : (Fin (B.M.D + 2) → _) × (Fin (B.M.D + 2) → _) => pr (e2 p.1 / e2 p.2) false :=
    continuous_const.div₀ (.const_add (.div₀ (by fun_prop) (by fun_prop) fun _ => (e2_pos _).ne') _) fun p => by
      --> p : (Fin (B.M.D + 2) → ℝ≥0) × (Fin (B.M.D + 2) → ℝ≥0)  ⊢ 1 + e2 p.1 / e2 p.2 ≠ 0
      positivity [e2_pos p.1, e2_pos p.2]
  --> c : Continuous fun p => pr (e2 p.1 / e2 p.2) false
  obtain ⟨f, e⟩ : ∃ f : C(_, ℝ), ∀ x y, pr (e2 x / e2 y) false = f (x, y) := ⟨⟨_, c⟩, fun _ _ => rfl⟩
  --> f : C((Fin (B.M.D + 2) → ℝ≥0) × (Fin (B.M.D + 2) → ℝ≥0), ℝ)
  --> e : ∀ (x y : Fin (B.M.D + 2) → ℝ≥0), pr (e2 x / e2 y) false = f (x, y)
  have := W.congr fun x => W.congr fun y => show f (x, y) + f (y, x) = 1 by
    have := e2_pos x; have := e2_pos y; simp [← e, pr, pw]; /-> this✝ : 0 < e2 x;  this : 0 < e2 y  ⊢ (1 + e2 x / e2 y)⁻¹ + (1 + e2 y / e2 x)⁻¹ = 1 -/ field
  --> this : (W.E fun x => W.E fun y => f (x, y) + f (y, x)) = W.E fun x => W.E fun y => 1
  simp (disch := fun_prop) only [Ex.add, u, e] at this ⊢
  --> this : ((W.E fun x => W.E fun x_1 => f (x, x_1)) + W.E fun x => W.E fun x_1 => f (x_1, x)) = 1
  --> ⊢ (W.E fun x => W.E fun y => f (x, y)) = 2⁻¹
  linear_combination (this + W.comm W (f := fun x y => f (x, y))) / 2

theorem cheap (h : B.Ok) (R : B.Sound B.M) (N : C.Near) {U} (u : B.Cheap U) (k : B.Outs V) :
    (pair B.M V V).E (fun u => C.d.E fun c => price B.M (C.r c) u) ≤ U + B.M.lam * (B.K * B.ε) := by
  obtain ⟨a, b, c⟩ := R.len
  --> a : 0 < ↑B.M.np * B.M.Δ;  b : ↑B.M.np * B.M.Δ ≤ 2 * B.M.lam;  c : B.M.lam ≤ 1000
  have d := h.valid.Δ_pos
  --> d : 0 < B.M.Δ
  refine (N.le (pair_on _ _ h.valid) _ (L := B.M.lam) fun u k r => ?_).trans (add_le_add (u _ k) ?_)
  --> u : ℕ × Bool × Let B.n × Let B.n;  k : u.1 < B.M.np;  r : Bool → ℕ → ℕ → ℕ
  --> ⊢ |price B.M r u| ≤ B.M.lam
  · have k := mul_le_mul_of_nonneg_right (Nat.cast_le.2 k) d.le
    --> k : ↑u.1.succ * B.M.Δ ≤ ↑B.M.np * B.M.Δ
    have := mul_nonneg u.1.cast_nonneg d.le
    --> this : 0 ≤ ↑u.1 * B.M.Δ
    rw [Nat.cast_succ] at k
    --> k : (↑u.1 + 1) * B.M.Δ ≤ ↑B.M.np * B.M.Δ
    rw [price, chi, chi, abs_le]; constructor <;> split_ifs <;> linarith only [b, d, k, this]
  --> ⊢ (1e-30 * B.M.lam * (pair B.M V V).E fun x => 1) ≤ B.M.lam * (B.K * B.ε)
  have : (pair B.M V V).E (fun _ => 1) ≤ 1 * 40 * 40 * (B.M.np * B.M.Δ) := by
    rw [← Ex.const _ (cells_one h.valid), pair_E]
    --> ⊢ ((cells B.M).E fun r => V.E fun x => (fl (x.1.1 * r.1, x.1.2) V).E fun a => 1) ≤ (cells B.M).E fun x => 1 * 40 * 40
    exact Ex.mono _ fun _ => k.mass (by simp) fun _ => k.fl_le _
  --> this : ((pair B.M V V).E fun x => 1) ≤ 1 * 40 * 40 * (↑B.M.np * B.M.Δ)
  have l : 0 ≤ B.M.lam := by linarith
  linear_combination 1e-30 * B.M.lam * (this + 1600 * b + 3200 * c) + B.M.lam * mul_le_mul h.one_le h.ε_ge (by norm_num)
    (zero_le_one.trans h.one_le) + (1e-18 - 32e-25) * l

section
variable {Q O : ℕ → Bool → Measure (ℝ × Let B.n × Let B.n)} (run : Run (h.alg X C o) Q O) (g : Let B.n × Let B.n → α) {send : _ → _ → _ → α}
  (e : ∀ (i : Fin B.no) (j : Fin (B.M.D + 2)) l, g ((o i).send j (Prod.fst ∘ l), (o i).send j (Prod.snd ∘ l)) = send i j (g ∘ l))
include run

theorem inQ (k) : Lifted (Q k) := (plus h.valid).1.lift (run.map_Q k)

theorem inO (k) : Lifted (O k) := (plus h.valid).2.1.lift (run.map_O k)

theorem marg_Q (k) : Marg ((inQ run k).ex g) (slot h.valid) := fun f c =>
  (Lifted.ex_fst _ g (run.map_Q k) f c).trans (sum_congr rfl fun _ _ => slot_E _ (by simp))

include e in
theorem fl_O (k t f) : (fl t ((inO run k).ex g)).E f = (fl t (cty (X.law h.valid) send ((inQ run k).ex g))).E f := by
  have c : Continuous fun p : _ × _ => (∑ j, f (send p.1 j p.2)) / (B.M.D + 2) := continuous_of_discreteTopology
  --> c : Continuous fun p => (∑ j, f (send p.1 j p.2)) / (↑B.M.D + 2)
  have c := continuous_gib t (fun _ => (inQ run k).ex g) continuous_fst (H := fun z l => (∑ j, f (send z.2 j l)) / _)
    (c.comp (continuous_snd.prodMap continuous_id))
  --> c : Continuous fun x => (gib x.1 t fun x => ⋯.ex g).E fun l => (∑ j, f (send x.2 j l)) / (↑B.M.D + 2)
  rw [Lifted.fl_eq, run.city k _ t.1.coe_nonneg, fl_cty, X.law_E _ c, ← integral_finsetSum]
  swap; /-> ⊢ ∀ i ∈ univ, Integrable (fun Y => ∑ o_1, X.wt Y i o_1 * (gib ((‖Y‖₊, i), o_1).1 t fun x => ⋯.ex g).E fun l => (∑ j, f (send ((‖Y‖₊, i), o_1).2 j l)) / (↑B.M.D + 2)) (lawY B.M) -/ exact fun s _ => integrable_finsetSum _ fun i _ => X.int_wt _ _ h.valid (c.comp (f := fun Y => ((‖Y‖₊, s), i)) (by fun_prop))
  refine integral_congr_ae ((plus h.valid).2.2.2.mono fun Y y => sum_congr rfl fun b _ => ?_)
  --> Y : ℝ;  y : ↑‖Y‖₊ = Y;  b : Bool;  x✝ : b ∈ univ
  --> ⊢ (∑ z, ∑ o_1, X.tickets.tag Y b z * (h.alg X C o).offer Y b z o_1 * ∑ s, gibbs B.M.δ (Q k) Y (↑t.1) b s fun l => (∑ j, delta t.2 s * f (g ((h.alg X C o).send o_1 j (Prod.fst ∘ l), (h.alg X C o).send o_1 j (Prod.snd ∘ l)))) / (↑B.M.D + 2)) = ∑ o_1, X.wt Y b o_1 * (gib ((‖Y‖₊, b), o_1).1 t fun x => ⋯.ex g).E fun l => (∑ j, f (send ((‖Y‖₊, b), o_1).2 j l)) / (↑B.M.D + 2)
  have this (s i) := (inQ run k).gib_eq g (‖Y‖₊, b) (t.1, s) fun l => delta t.2 s * ((∑ j, f (send i j l)) / (B.M.D + 2))
  --> this : ∀ (s : Bool) (i : Fin B.no), ((gib (‖Y‖₊, b) (t.1, s) fun x => ⋯.ex g).E fun l => delta t.2 s * ((∑ j, f (send i j l)) / (↑B.M.D + 2))) = gibbs (rexp (-100)) (Q k) ↑(‖Y‖₊, b).1 ↑(t.1, s).1 (‖Y‖₊, b).2 (t.1, s).2 fun l => delta t.2 s * ((∑ j, f (send i j (g ∘ l))) / (↑B.M.D + 2))
  simp only [Ex.mul, y] at this
  --> this : ∀ (s : Bool) (i : Fin B.no), (delta t.2 s * … fun x => (∑ j, f (send i j x)) / (↑B.M.D + 2)) = gibbs (rexp (-100)) (Q k) Y (↑t.1) b s …
  simp only [e, ← mul_sum _ (f <| send _ · _), mul_div_assoc, h.δ, ← this, mul_right_comm _ (delta ..), mul_comm (_ * _) (delta ..), sum_delta]
  --> ⊢ (∑ x, X.tickets.tag Y b x * (gib (‖Y‖₊, b) (t.1, t.2) fun x => ⋯.ex g).E fun x_1 => (∑ j, f (send (Sum.elim X.pin id x) j x_1)) / (↑B.M.D + 2)) = ∑ x, X.wt Y b x * (gib (‖Y‖₊, b) t fun x => ⋯.ex g).E fun l => (∑ x_1, f (send x x_1 l)) / (↑B.M.D + 2)
  simp only [Deal.wt, _root_.add_div, add_mul, sum_add_distrib, Fintype.sum_sum_type, Tickets.tag, div_mul_eq_mul_div (delta ..),
    mul_div_assoc, sum_delta]
  --> ⊢ ((∑ x, (if x = b then 1 else 0) / 2 * … fun x_1 => (∑ j, f (send (Sum.elim X.pin id (Sum.inl x)) j x_1)) / (↑B.M.D + 2)) + ∑ x, X.lik Y b x / 2 * (gib (‖Y‖₊, b) (t.1, t.2) fun x => ⋯.ex g).E fun x_1 => (∑ j, f (send (Sum.elim X.pin id (Sum.inr x)) j x_1)) / (↑B.M.D + 2)) = ((gib (‖Y‖₊, b) t fun x => ⋯.ex g).E fun l => (∑ x, f (send (X.pin b) x l)) / (↑B.M.D + 2)) / 2 + ∑ x, X.lik Y b x / 2 * …
  cases b <;> simp [inv_mul_eq_div]

include e in
theorem flow {recv : _ → _ → _ → _ → α} (r : ∀ c i s a, g (C.recv c i s a.1, C.recv c i s a.2) = recv c i s (g a)) :
    Flow (X.law h.valid) send B.M C.d recv (g (nil, nil)) fun k => (inQ run k).ex g := by
  refine ⟨h.big, fun k => ⟨_, h.tm, marg_Q run g k⟩, by simp [(marg_Q run g _).fl], fun k t f z => ?_⟩
  --> k : ℕ;  t : T;  f : α → ℝ;  z : f (g (nil, nil)) = 0
  --> ⊢ (↑B.M.D + 2) * (fl t (⋯.ex g)).E f = (cells B.M).E fun r => (fl (t.1 * r.1, t.2) (cty (X.law ⋯) send (⋯.ex g))).E fun a => C.d.E fun c => f (recv c r.2 t.2 a)
  rw [Lifted.fl_eq, run.road k _ t.1.coe_nonneg _ (by simp [z])]
  --> ⊢ (B.M.along fun i w => (h.alg X C o).coin fun c => feel (O k) (↑t.1 * w) fun s a => delta t.2 s * f (g ((h.alg X C o).recv c i s a.1, (h.alg X C o).recv c i s a.2))) = …
  refine cells_E h.valid fun i w => ?_
  --> i : ℕ;  w : ℝ≥0
  --> ⊢ ((h.alg X C o).coin fun c => feel (O k) (↑t.1 * ↑w) …) = (fl (t.1 * (w, i).1, t.2) (cty (X.law ⋯) send (⋯.ex g))).E fun a => C.d.E fun c => f (recv c (w, i).2 t.2 a)
  simp only [← fl_O run g e]
  --> ⊢ ((h.alg X C o).coin fun c => feel (O k) (↑t.1 * ↑w) fun s a => delta t.2 s * f (g (C.recv c i s a.1, C.recv c i s a.2))) = (fl (t.1 * w, t.2) (⋯.ex g)).E fun a => C.d.E fun c => f (recv c i t.2 a)
  simp only [Dst.E, Ex.sum', Ex.mul]
  --> ⊢ … = ∑ x, C.d.p x * (fl (t.1 * w, t.2) (⋯.ex g)).E fun x_1 => f (recv x i t.2 x_1)
  simp only [Lifted.fl_eq, r, Alg.coin, NNReal.coe_mul]
  --> ⊢ (∑ x, C.d.p x * feel (O k) (↑t.1 * ↑w) fun s a => delta t.2 s * f (recv x i s (g a))) = ∑ x, C.d.p x * feel (O k) (↑t.1 * ↑w) fun s a => delta t.2 s * f (recv x i t.2 (g a))
  congr! 5; unfold delta; /-> x✝² : Fin C.nk;  a✝ : x✝² ∈ univ;  x✝¹ : Bool;  x✝ : Fin (Nat.card (Triple B.n)) × Fin (Nat.card (Triple B.n))  ⊢ (if t.2 = x✝¹ then 1 else 0) * f (recv x✝² i x✝¹ (g x✝)) = (if t.2 = x✝¹ then 1 else 0) * f (recv x✝² i t.2 (g x✝)) -/ split_ifs with e <;> simp [e]

theorem fl_start (t f) : (fl t ((inQ run 0).ex Prod.fst)).E f = ∫ y, bit t.2 t.1 y * (h.first y t.2).E f ∂B.M.μ := by
  simp only [Lifted.fl_eq, run.start _ t.1.coe_nonneg (delta t.2 · * f ·), ← Dst.E.eq_1, ← Dst.mul_E, ← bit.eq_1,
    mul_left_comm (bit ..), integral_const_mul, sum_delta]

theorem on_start (t) : (fl t ((inQ run 0).ex Prod.fst)).On fun a => ∀ b, Sub b a := fun f k => by
  --> ⊢ 0 ≤ (fl t (⋯.ex Prod.fst)).E f
  simp only [fl_start run, first, Dst.E_map, bit_eq]
  --> ⊢ 0 ≤ ∫ (y : ℝ), pr (↑t.1 * y) t.2 * { p := fun v => B.init (↑v) t.2 y - B.init (↑v + 1) t.2 y, nonneg := ⋯, sum := ⋯ }.E fun a => f (vague a) ∂B.M.μ
  refine integral_nonneg_of_ae (E := ℝ) ((ae_μ h.valid).choose_spec.mono fun y l => ?_)
  --> y : ℝ;  l : y ∈ Set.Icc 0 ⋯.choose  ⊢ 0 y ≤ (fun y => …) y
  exact mul_nonneg (pr_nonneg (mul_nonneg t.1.2 l.1) _) (Dst.le_E _ fun _ => k _ (sub_vague _))

theorem env_start : h.Env ((inQ run 0).ex Prod.fst) := by
  refine ⟨marg_Q run _ 0, fun σ t ht b hb => le_of_eq_of_le ?_ ((h.start σ t.2 b hb _ ht).trans (by linear_combination 0.1 * h.ε_pos.le))⟩
  --> σ : Bool;  t : T;  ht : ↑t.1 ∈ Set.Ioc 0 (rexp 100);  b : ℕ;  hb : b < B.n
  --> ⊢ sgn σ * (((↑B.M.D + 2) * (fl t (⋯.ex Prod.fst)).E fun a => chi (b < lvl a)) - B.dot (B.G σ (b + 1) t.2) (bit t.2 ↑t.1)) = sgn σ * ((fun b s γ => rate B.M fun y => bit s γ y * B.init (b + 1) s y) b t.2 ↑t.1 - B.dot (B.G σ (b + 1) t.2) (bit t.2 ↑t.1))
  rw [fl_start run]
  --> ⊢ sgn σ * ((↑B.M.D + 2) * ∫ (y : ℝ), bit t.2 (↑t.1) y * (h.first y t.2).E fun a => chi (b < lvl a) ∂B.M.μ - …) = …
  simp only [rate, first, Dst.E_map, lvl, vague, Equiv.symm_apply_apply]
  --> ⊢ sgn σ * ((↑B.M.D + 2) * ∫ (y : ℝ), bit t.2 (↑t.1) y * { p := fun v => B.init (↑v) t.2 y - B.init (↑v + 1) t.2 y, nonneg := ⋯, sum := ⋯ }.E fun a => chi (b < ↑a) ∂B.M.μ - …) = sgn σ * ((↑B.M.D + 2) * ∫ (y : ℝ), bit t.2 (↑t.1) y * B.init (b + 1) t.2 y ∂B.M.μ - …)
  congr! 6 with y
  --> y : ℝ  ⊢ (… fun a => chi (b < ↑a)) = B.init (b + 1) t.2 y
  refine .trans (sum_congr rfl fun v _ => ?_) (((sum_range _).symm.trans
    (sum_range_sub' (fun v => B.init (max v (b + 1)) t.2 y) _)).trans (by simp [hb.le, h.init_le]))
  --> v : Fin (B.n + 1);  x✝ : v ∈ univ
  --> ⊢ ….p v * (fun a => chi (b < ↑a)) v = B.init (max (↑v) (b + 1)) t.2 y - B.init (max (↑v + 1) (b + 1)) t.2 y
  dsimp only; clear * -; /-> ⊢ (B.init (↑v) t.2 y - B.init (↑v + 1) t.2 y) * chi (b < ↑v) = … -/ grind [chi]

theorem nested (k) : ∀ t, (fl t ((inO run k).ex id)).On fun a => Sub a.2 a.1 := by
  have city (k) (ih : ∀ t, (fl t ((inQ run k).ex id)).On fun a => Sub a.2 a.1) (t) :
      (fl t ((inO run k).ex id)).On fun a => Sub a.2 a.1 := fun f l => by
    --> ih : ∀ (t : T), (fl t (⋯.ex id)).On fun a => Sub a.2 a.1;  t : T;  f : Let B.n × Let B.n → ℝ
    --> l : ∀ (x : Let B.n × Let B.n), (fun a => Sub a.2 a.1) x → 0 ≤ f x  ⊢ 0 ≤ (fl t (⋯.ex id)).E f
    rw [fl_O run id (send := fun i j l => ((o i).send j (Prod.fst ∘ l), (o i).send j (Prod.snd ∘ l))) fun _ _ _ => rfl, fl_cty]
    --> ⊢ 0 ≤ (X.law ⋯).E fun z => (gib z.1 t fun x => ⋯.ex id).E fun l => (∑ j, f ((o ↑z.2).send j (Prod.fst ∘ l), (o ↑z.2).send j (Prod.snd ∘ l))) / (↑B.M.D + 2)
    exact Ex.nonneg _ fun z => gib_on ih _ _ _ fun _ s => div_nonneg (sum_nonneg fun _ _ => l _ (Offer.sub_send _ _ s)) (by positivity)
  induction k with refine city _ fun t f l => ?_
  | zero =>
    --> t : T;  f : Let B.n × Let B.n → ℝ;  l : ∀ (x : Let B.n × Let B.n), (fun a => Sub a.2 a.1) x → 0 ≤ f x
    --> ⊢ 0 ≤ (fl t (⋯.ex id)).E f
    have : Inhabited (Let B.n) := ⟨nil⟩
    choose b e using fun a => Finite.exists_min (f ⟨a, ·⟩)
    --> b : Let B.n → Let B.n;  e : ∀ (a x : Let B.n), f (a, b a) ≤ f (a, x)
    grw [← Ex.mono' _ fun a : _ × _ => e a.1 a.2]
    --> ⊢ 0 ≤ (fl t (⋯.ex id)).E fun a => f (a.1, b a.1)
    simpa only [Lifted.fl_ex, id] using on_start run t (fun a => f (a, b a)) fun _ k => l _ (k _)
  | succ k ih =>
    --> ih : ∀ (t : T), (fl t (⋯.ex id)).On fun a => Sub a.2 a.1;  t : T;  f : Let B.n × Let B.n → ℝ
    --> l : ∀ (x : Let B.n × Let B.n), (fun a => Sub a.2 a.1) x → 0 ≤ f x  ⊢ 0 ≤ (fl t (⋯.ex id)).E f
    grw [← Ex.mono' _ fun a => min_le_right 0 (f a)]
    --> ⊢ 0 ≤ (fl t (⋯.ex id)).E fun a => min 0 (f a)
    refine nonneg_of_mul_nonneg_right (le_of_le_of_eq ?_ ((flow run id (send := fun i j l => ((o i).send j (Prod.fst ∘ l), (o i).send j (Prod.snd ∘ l)))
      (recv := fun c i s a => (C.recv c i s a.1, C.recv c i s a.2)) (fun _ _ _ => rfl) fun _ _ _ _ => rfl).step k t _
      (min_eq_left (l _ ⟨le_rfl, le_rfl⟩))).symm) (by positivity)
    --> ⊢ 0 ≤ (cells B.M).E fun r => (fl (t.1 * r.1, t.2) (cty (X.law ⋯) (fun i j l => ((o ↑i).send j (Prod.fst ∘ l), (o ↑i).send j (Prod.snd ∘ l))) (⋯.ex id))).E fun a => C.d.E fun c => min 0 (f (C.recv c r.2 t.2 a.1, C.recv c r.2 t.2 a.2))
    refine Ex.nonneg _ fun r => ?_
    --> r : ℝ≥0 × ℕ
    --> ⊢ 0 ≤ (fl (t.1 * r.1, t.2) (cty (X.law ⋯) (fun i j l => ((o ↑i).send j (Prod.fst ∘ l), (o ↑i).send j (Prod.snd ∘ l))) (⋯.ex id))).E fun a => C.d.E fun c => min 0 (f (C.recv c r.2 t.2 a.1, C.recv c r.2 t.2 a.2))
    rw [← fl_O run id fun _ _ _ => rfl]
    --> ⊢ 0 ≤ (fl (t.1 * r.1, t.2) (⋯.ex id)).E …
    exact ih _ _ fun _ s => C.d.le_E fun _ => le_min le_rfl (l _ (C.sub_recv _ _ _ s))

theorem calm (R : B.Sound B.M) (k) {ε : ℝ} (hε : 0 < ε) (l : B.n * (pair B.M ((inO run k).ex Prod.fst) ((inO run k).ex Prod.fst)).E (wd ·.2.2.1) ≤
    (ε / 2) ^ 2 * (B.M.w (B.M.np * B.M.Δ) * (B.M.np * B.M.Δ))) : feel (O k) 1 (fun _ a => if a.1 = a.2 then 0 else 1) ≤ ε := by
  simp only [← chi_eq (¬_), ← ite_not (_ = _)]
  --> ⊢ (feel (O k) 1 fun x a => chi ¬a.1 = a.2) ≤ ε
  refine ((inO run k).feel_eq id 1 fun _ a => chi ¬a.1 = a.2).trans_le ((sum_le_sum (g := fun _ => ε / 2) fun s _ => ?_).trans_eq ((Fintype.sum_bool _).trans (add_halves ε)))
  --> s : Bool;  x✝ : s ∈ univ  ⊢ ((fl (1, s) (⋯.ex id)).E fun a => chi ¬a.1 = a.2) ≤ ε / 2
  have a := (nested run k (1, s)).mono (f := fun a => chi (a.1 ≠ a.2)) (g := (wd ·.1)) (fun a s => (chi_ne a.1 a.2).trans (by simp [chi, s])) continuous_of_discreteTopology
  --> a : ((fl (1, s) (⋯.ex id)).E fun a => chi (a.1 ≠ a.2)) ≤ (fl (1, s) (⋯.ex id)).E fun x => wd x.1
  refine a.trans (le_of_eq_of_le (b := (fl (1, s) ((inO run k).ex Prod.fst)).E wd) (by simp only [Lifted.fl_ex, id]) ?_)
  --> ⊢ (fl (1, s) (⋯.ex Prod.fst)).E wd ≤ ε / 2
  generalize (inO run k).ex Prod.fst = V at l ⊢
  --> V : Ex (T × Let B.n)
  --> l : (↑B.n * (pair B.M V V).E fun x => wd x.2.2.1) ≤ (ε / 2) ^ 2 * (B.M.w (↑B.M.np * B.M.Δ) * (↑B.M.np * B.M.Δ))
  --> ⊢ (fl (1, s) V).E wd ≤ ε / 2
  have w : 0 < B.M.w (B.M.np * B.M.Δ) := exp_pos _
  have p := R.len.1
  --> p : 0 < ↑B.M.np * B.M.Δ
  have := (fl (1, s) V).nonneg wd_nonneg
  --> this : 0 ≤ (fl (1, s) V).E wd
  refine le_of_sq_le_sq (le_of_mul_le_mul_right (l.trans' ?_) (by positivity)) (by positivity)
  --> ⊢ (fl (1, s) V).E wd ^ 2 * (B.M.w (↑B.M.np * B.M.Δ) * (↑B.M.np * B.M.Δ)) ≤ ↑B.n * (pair B.M V V).E fun x => wd x.2.2.1
  grw [← le_pair _ _ h.valid s wd_nonneg]
  --> ⊢ … ≤ ↑B.n * ((fl (1, s) V).E wd * (B.M.w (↑B.M.np * B.M.Δ) * (fl (1, s) V).E fun x => 1) * (↑B.M.np * B.M.Δ))
  have b := (fl (1, s) V).mono' fun a => show wd a ≤ B.n * 1 by grw [wd, (lvl_mem a).2.2]; /-> ⊢ ↑B.n - ↑(lo a) ≤ ↑B.n * 1 -/ simp
  --> b : (fl (1, s) V).E wd ≤ (fl (1, s) V).E fun a => ↑B.n * 1
  rw [Ex.mul] at b
  --> b : (fl (1, s) V).E wd ≤ ↑B.n * (fl (1, s) V).E fun a => 1
  linear_combination (fl (1, s) V).E wd * B.M.w (B.M.np * B.M.Δ) * (B.M.np * B.M.Δ) * b

end

theorem achieves (h : B.Ok) (R : B.Sound B.M) (q : X.Quad) {U U'} (u : B.Cheap U) (u' : X.Calib U') :
    ∃ A : Alg B.M X.tickets, A.Valid ∧ Achieves A (U + B.M.lam * (U' + 2 * B.stuck + 464 * B.K * B.ε)) := by
  obtain ⟨C, N⟩ := R.coins
  --> C : Coins B.n B.M.np;  N : C.Near
  choose! o ho using fun i k => (R.need i k).offer
  --> o : ℕ → Offer;  ho : ∀ i < B.no, (o i).Is B.n (B.need i)
  refine ⟨_, h.alg_valid X C o, fun Q O run ε hε => ?_⟩
  --> Q : ℕ → Bool → Measure (ℝ × Fin (h.alg X C o).nb × Fin (h.alg X C o).nb)
  --> O : ℕ → Bool → Measure (ℝ × Fin (h.alg X C o).na × Fin (h.alg X C o).na);  run : Run (h.alg X C o) Q O
  --> ε : ℝ;  hε : ε > 0
  --> ⊢ ∃ k, worth (h.alg X C o) (Q (k + 1)) (O k) ≤ U + … + ε ∧ (feel (O k) 1 fun x a => if a.1 = a.2 then 0 else 1) ≤ ε
  have p := q.partner h
  --> p : h.Partner (X.law ⋯)
  have f := flow run Prod.fst (send := fun i => (o i).send) (recv := C.recv) (fun _ _ _ => rfl) fun _ _ _ _ => rfl
  --> f : Flow (X.law ⋯) (fun i => (o ↑i).send) B.M C.d C.recv (nil, nil).1 fun k => ⋯.ex Prod.fst
  have E (k) : h.Env ((inQ run k).ex Prod.fst) := k.rec (env_start run) fun _ e => e.step p ho R N f (marg_Q run _ _)
  have l := h.valid.lam_nonneg
  --> l : 0 ≤ B.M.lam
  obtain ⟨e, e0, he⟩ := exists_pos_mul_lt hε B.M.lam
  --> e : ℝ;  e0 : 0 < e;  he : B.M.lam * e < ε
  obtain ⟨d, d0, hd⟩ := exists_pos_mul_lt (mul_pos (pow_pos (half_pos hε) 2) (mul_pos (exp_pos (-(B.M.β * (B.M.np * B.M.Δ)))) R.len.1)) B.n
  --> d : ℝ;  d0 : 0 < d
  --> hd : ↑B.n * d < (ε / 2) ^ 2 * (rexp (-(B.M.β * (↑B.M.np * B.M.Δ))) * (↑B.M.np * B.M.Δ))
  obtain ⟨k, a⟩ := Coins.agrees f (on_start run) h.valid rfl (lt_min e0 d0)
  --> k : ℕ
  --> a : ((pair B.M (cty (X.law ⋯) (fun i => (o ↑i).send) (⋯.ex Prod.fst)) (cty (X.law ⋯) (fun i => (o ↑i).send) (⋯.ex Prod.fst))).E fun x => wd x.2.2.1) ≤ min e d
  have b := Coins.degree f (on_start run) k
  --> b : (2 * (X.law ⋯).E fun z => (gib z.1 (0, false) fun x => ⋯.ex Prod.fst).E fun l => chi ((o ↑z.2).On (lvl ∘ l))) ≤ (pair B.M (cty (X.law ⋯) (fun i => (o ↑i).send) (⋯.ex Prod.fst)) (cty (X.law ⋯) (fun i => (o ↑i).send) (⋯.ex Prod.fst))).E fun u => (C.d.E fun c => chi (u.1 < C.r c u.2.1 (lvl u.2.2.1) (lvl u.2.2.2))) + wd u.2.2.1
  have c := h.cheap R N u ((E k).outs p ho)
  --> c : ((pair B.M (cty (X.law ⋯) (fun i => (o ↑i).send) (⋯.ex Prod.fst)) (cty (X.law ⋯) (fun i => (o ↑i).send) (⋯.ex Prod.fst))).E fun u => C.d.E fun c => price B.M (C.r c) u) ≤ U + B.M.lam * (B.K * B.ε)
  rw [← pair_congr (fl_O run Prod.fst (send := fun i => (o i).send) (fun _ _ _ => rfl) k)] at a b c
  --> a : ((pair B.M (⋯.ex Prod.fst) (⋯.ex Prod.fst)).E fun x => wd x.2.2.1) ≤ min e d
  --> b : … ≤ (pair B.M (⋯.ex Prod.fst) (⋯.ex Prod.fst)).E …
  --> c : ((pair B.M (⋯.ex Prod.fst) (⋯.ex Prod.fst)).E …) ≤ U + B.M.lam * (B.K * B.ε)
  refine ⟨k, ?_, calm run R k hε (by grw [a, min_le_right]; /-> ⊢ ↑B.n * d ≤ (ε / 2) ^ 2 * (B.M.w (↑B.M.np * B.M.Δ) * (↑B.M.np * B.M.Δ)) -/ exact hd.le)⟩
  --> ⊢ worth (h.alg X C o) (Q (k + 1)) (O k) ≤ U + B.M.lam * (U' + 2 * B.stuck + 464 * B.K * B.ε) + ε
  let F (s : Bool) (i) (l : Fin (B.M.D + 2) → Let B.n) := s.toNat - (1 - chi ((o i).On (lvl ∘ l)))
  have z (l : Fin (B.M.D + 2) → Let B.n) : ¬(o 1).On (lvl ∘ l) := fun ⟨i, j, _, s⟩ =>
    (R.off _ (lvl_le (l j))).not_ge ((((ho 1 h.two _ (lvl_le _)).2 _ (lvl_le _)).1 s).trans (lvl_le _))
  set V := (inQ run (k + 1)).ex Prod.fst
  let g (z : T × Fin B.no) := (gib z.1 (0, false) fun _ => V).E (F z.1.2 z.2)
  have cg : Continuous g := by
    have : Continuous fun p : _ × _ × _ => F p.1 p.2.1 p.2.2 := continuous_of_discreteTopology
    --> this : Continuous fun p => F p.1 p.2.1 p.2.2
    unfold g; clear g; clear_value F; /-> ⊢ Continuous fun z => (gib z.1 (0, false) fun x => V).E (F z.1.2 ↑z.2) -/ fun_prop
  have n (Y s) : g ((Y, s), X.pin s) ≤ 0 := (Ex.mono' _ fun l => by
    --> Y : ℝ≥0;  s : Bool;  l : Fin (B.M.D + 2) → Let B.n
    --> ⊢ F ((Y, s), X.pin s).1.2 (↑((Y, s), X.pin s).2) l ≤ 0
    cases s <;> simp [F, Deal.pin, z, chi_le_one, chi_eq False]).trans (Ex.zero _).le
  have cal := u'.le h p cg n fun σ z => (h.bound_net σ (ho _ z.2.2) _).le z.1 (0, false) (E _) (by omega)
  --> cal : 4 * ∑ o, ∫ (Y : ℝ), max 0 (∑ s, X.lik Y s o / 2 * g ((‖Y‖₊, s), o)) ∂lawY B.M - 2 * (X.law ⋯).E g ≤ U' + 263 * B.K * B.ε - 2 * (X.law ⋯).E fun z => g (z.1, X.pin z.1.2)
  have st := p.mean (σ := false) (0, false) (E (k + 1)) (by omega) (fun s _ => F s s.toNat) (fun s _ => cond s 0 (B.net false s 0)) fun
    | false, _, _ => h.bound_net _ (ho _ (X.pin false).2) _
    | true, _, _ => ⟨0, by simp [F, z, chi], map_zero _, by simp [zero_le_one.trans h.one_le], fun _ _ d _ _ t => by
      --> d0 : 0 < d✝;  hd : ↑B.n * d✝ < (ε / 2) ^ 2 * (rexp (-(B.M.β * (↑B.M.np * B.M.Δ))) * (↑B.M.np * B.M.Δ))
      --> a : ((pair B.M (⋯.ex Prod.fst) (⋯.ex Prod.fst)).E fun x => wd x.2.2.1) ≤ min e d✝;  x✝⁴ : x✝⁵ < B.no
      --> x✝³ : Fin (B.M.D + 1 + 1);  x✝² : Fin (B.M.D + 1) → B.Ft;  d : (B.Ft → ℝ) →ₗ[ℝ] ℝ
      --> x✝ : ∀ b ≤ B.n + 1, (B.Side false d x✝¹ fun a => chi (↑a.v < b)) ∧ ∀ (τ : Bool), B.Side τ d x✝¹ fun x => x.x τ b
      --> t : |d 1| ≤ x✝¹  ⊢ (sgn false * d fun a => 0 (x✝³.insertNth a x✝²)) ≤ 2 * B.K * x✝¹
      simp [← Pi.zero_def]; /-> ⊢ 0 ≤ 2 * B.K * x✝¹ -/ positivity [h.one_le, (abs_nonneg _).trans t]⟩
  --> st : sgn false * (((X.law ⋯).E fun z => (gib z.1 (0, false) fun x => ⋯.ex Prod.fst).E (F z.1.2 z.1.2.toNat)) - B.mean fun s Y o => B.eval Y (↑(0, false).1) s (0, false).2 (bif s then 0 else B.net false s 0)) ≤ 100 * B.K * B.ε
  rw [show B.mean _ = -B.stuck by simp [stuck, h.mean_eq, Rule.extra, eval, ev_eq, net, Ex.neg]] at st
  --> st : sgn false * (… - -B.stuck) ≤ 100 * B.K * B.ε
  replace st : -1 * ((X.law h.valid).E (fun z => g (z.1, X.pin z.1.2)) - _) ≤ _ := st
  --> st : -1 * (((X.law ⋯).E fun z => g (z.1, X.pin z.1.2)) - -B.stuck) ≤ 100 * B.K * B.ε
  rw [(X.law _).congr (g := fun z => g z + (1 - z.1.2.toNat) * (gib z.1 (0, false) fun _ : Fin (B.M.D + 2) => V).E fun _ => 1) fun z => by
    --> z : T × Fin B.no
    --> ⊢ ((gib z.1 (0, false) fun x => V).E fun l => chi ((o ↑z.2).On (lvl ∘ l))) = g z + (1 - ↑z.1.2.toNat) * (gib z.1 (0, false) fun x => V).E fun x => 1
    rw [← Ex.mul, ← Ex.add']; exact Ex.congr _ fun _ => by ring, Ex.add _ cg (by fun_prop), p.half (E _)] at b
  --> b : 2 * ((X.law ⋯).E g + 1 / 2) ≤ …
  have w (s i) : gibbs B.M.δ (Q (k + 1)) (m := B.M.D + 2) (γ := 0) (off := s) (s := false) (H := fun l => ((h.alg X C o).on i (Prod.fst ∘ l)).toNat - (!s).toNat)
      =ᵐ[lawY B.M] fun Y => g ((‖Y‖₊, s), i) := (plus h.valid).2.2.2.mono fun Y e => by
    --> e0 : 0 < e✝;  he : B.M.lam * e✝ < ε
    --> a : ((pair B.M (⋯.ex Prod.fst) (⋯.ex Prod.fst)).E fun x => wd x.2.2.1) ≤ min e✝ d;  s : Bool
    --> i : Fin (h.alg X C o).no;  Y : ℝ;  e : ↑‖Y‖₊ = Y
    --> ⊢ (fun Y => gibbs B.M.δ (Q (k + 1)) Y 0 s false fun l => ↑((h.alg X C o).on i (Prod.fst ∘ l)).toNat - ↑(!s).toNat) Y = (fun Y => g ((‖Y‖₊, s), i)) Y
    simp only [g, V, Lifted.gib_eq, e, h.δ]
    --> ⊢ (gibbs (rexp (-100)) (Q (k + 1)) Y 0 s false fun l => ↑(decide ((o ↑i).On (lvl ∘ Prod.fst ∘ l))).toNat - ↑(!s).toNat) = gibbs (rexp (-100)) (Q (k + 1)) Y (↑0) s false fun l => F s (↑i) (Prod.fst ∘ l)
    congr; ext; /-> x✝ : Fin (B.M.D + 2) → Fin (Nat.card (Triple B.n)) × Fin (Nat.card (Triple B.n))  ⊢ ↑(decide ((o ↑i).On (lvl ∘ Prod.fst ∘ x✝))).toNat - ↑(!s).toNat = F s (↑i) (Prod.fst ∘ x✝) -/ cases s <;> simp only [F, chi] <;> split_ifs with e <;> simp [e]
  have x := (inO run k).pair_eq Prod.fst h.valid (fun i => (i + 1 / 2) * B.M.Δ / 2 - B.M.lam) C.d
    fun c u => ((h.alg X C o).use c u.1 u.2.1 u.2.2.1 u.2.2.2).toNat
  refine (add_le_add (add_le_add le_rfl x.ge) (mul_le_mul_of_nonneg_left (le_of_eq (b := ∑ i, ∫ Y,
    max 0 (∑ s, X.lik Y s i / 2 * g ((‖Y‖₊, s), i)) ∂lawY B.M) ?_) (by positivity))).trans ?_
  --> ⊢ ∑ z, ∫ (Y : ℝ), max 0 (∑ off, ∑ o_1, X.tickets.tag Y off z * (h.alg X C o).offer Y off z o_1 * gibbs B.M.δ (Q (k + 1)) Y 0 off false fun l => ↑((h.alg X C o).on o_1 (Prod.fst ∘ l)).toNat - ↑(!off).toNat) ∂lawY B.M = ∑ i, ∫ (Y : ℝ), max 0 (∑ s, X.lik Y s i / 2 * g ((‖Y‖₊, s), i)) ∂lawY B.M
  · rw [sum_congr rfl fun z _ => integral_congr_ae (g := fun Y => max 0 (∑ s, X.tickets.tag Y s z * g ((‖Y‖₊, s), z.elim X.pin id)))
      ((ae_all_iff.2 fun s => ae_all_iff.2 (w s)).mono fun Y e => by simp only [mul_assoc, ← mul_sum, sum_delta, ← e]),
      Fintype.sum_sum_type]
    --> ⊢ ∑ a₁, ∫ (a : ℝ), max 0 (∑ s, X.tickets.tag a s (Sum.inl a₁) * g ((‖a‖₊, s), Sum.elim X.pin id (Sum.inl a₁))) ∂lawY B.M + ∑ a₂, ∫ (a : ℝ), max 0 (∑ s, X.tickets.tag a s (Sum.inr a₂) * g ((‖a‖₊, s), Sum.elim X.pin id (Sum.inr a₂))) ∂lawY B.M = …
    simp [Tickets.tag, mul_nonpos_of_nonneg_of_nonpos, n]
  --> ⊢ (B.M.lam + (pair B.M (⋯.ex Prod.fst) (⋯.ex Prod.fst)).E fun u => ((↑u.1 + 1 / 2) * B.M.Δ / 2 - B.M.lam) * C.d.E fun x => ↑((h.alg X C o).use x u.1 u.2.1 u.2.2.1 u.2.2.2).toNat) + 4 * B.M.lam * ∑ i, ∫ (Y : ℝ), max 0 (∑ s, X.lik Y s i / 2 * g ((‖Y‖₊, s), i)) ∂lawY B.M ≤ …
  have y (p) [Decidable p] : (decide p).toNat = chi p := by by_cases k : p <;> simp [chi, k]
  simp only [y, price, Dst.E_add, ← Dst.mul_E, Ex.add', Ex.mul] at b c ⊢
  --> b : 2 * ((X.law ⋯).E g + 1 / 2) ≤ (… fun x => C.d.E fun c => chi (x.1 < C.r c x.2.1 (lvl x.2.2.1) (lvl x.2.2.2))) + (pair B.M (⋯.ex Prod.fst) (⋯.ex Prod.fst)).E fun x => wd x.2.2.1
  --> c : ((B.M.lam * … fun x => C.d.E fun a => chi (x.1 < C.r a x.2.1 (lvl x.2.2.1) (lvl x.2.2.2))) + (pair B.M (⋯.ex Prod.fst) (⋯.ex Prod.fst)).E fun x => ((↑x.1 + 1 / 2) * B.M.Δ / 2 - B.M.lam) * C.d.E fun a => chi (x.1 < min (C.r a x.2.1 (lvl x.2.2.1) (lvl x.2.2.2)) (C.r a x.2.1 (lvl x.2.2.2) (lvl x.2.2.1)))) ≤ U + B.M.lam * (B.K * B.ε)
  --> ⊢ (B.M.lam + … fun u => … * C.d.E fun x => chi (u.1 < min (C.r x u.2.1 (lvl u.2.2.1) (lvl u.2.2.2)) (C.r x u.2.1 (lvl u.2.2.2) (lvl u.2.2.1)))) + … ≤ …
  linear_combination c + he + B.M.lam * (b + cal + 2 * st + a.trans inf_le_left)

end Box.Ok

end

end GT.Lev

end

section -- Gen2.Mc.DomNode



/-! The laws with given atoms, the tickets, and their risks. -/

namespace GT.Dom
open MeasureTheory Finset DE Half Mc Numerics
open scoped ENNReal NNReal Plant

noncomputable section

variable (M : Model) (lo : ℝ) (q q' : ℕ → ℕ → ℝ)

def base : Measure (ℝ × ℕ × ℕ) := M.μ {0} • .dirac 0 + ENNReal.ofReal (Mall / (M.D + 2) / 1024) •
  ∑ a ∈ range 1024, (volume.restrict (region lo 120)).map fun p => (p.1.exp, Mtype (bin p.2), a)

def pt (j a : ℕ) : ℝ × ℝ := (Mw a / 2 ^ 22, |q j a| / 2 ^ 53)

def atom (x : ℝ × ℕ × ℕ) : Msg := (x.1, if x.1 = 0 then 1 else pt q x.2.1 x.2.2)

def law : Measure Msg := (base M lo).map (atom q)

def node (e j a : ℕ) : ℝ := Mq j a e

def mass (j n : ℕ) : ℝ := ∑ a ∈ range n, |q j a|

def fill (j a : ℕ) : ℝ := |q j a| + if a = 1023 then |2 ^ 63 - mass q j 1024| else 0

def mid (e : ℕ) (τ : ℝ) (j a : ℕ) : ℝ := lerp τ (Mq j a e) (Mq j a (e + 1)) + Me j a e

def steps : Steps := ⟨MK + 1, time, fun e => cityLaw M (law M lo (fill (node e)))⟩

def mean (z : ℝ) (F : ℝ → ℕ → ℝ) : ℝ≥0∞ := M.μ {0} * .ofReal z + .ofReal (Mall / (M.D + 2) / 1024) *
  ∫⁻ u in Set.Ioc lo 120, ∫⁻ τ in Set.Ioo 0 (tail u), .ofReal (F u.exp (Mtype (bin τ)))

def Ok : Prop := ∀ j < MJ, mass q j 1024 ≤ 2 ^ 63

def cc (i : ℕ) : ℝ := Mc i / 2 ^ 40

variable {M lo q q'} {Φ : Msg → ℝ} {e j i n : ℕ} {τ θ A B : ℝ}

@[scoped fun_prop] theorem meas_bin : Measurable bin := by unfold bin; /-> ⊢ Measurable fun τ => ⌊2 ^ 31 * τ⌋₊ / 65540 -/ fun_prop

@[fun_prop] theorem meas_atom : Measurable (atom q) := measurable_fst.prodMk <|
  .ite (measurable_fst (.singleton 0)) measurable_const ((measurable_of_countable (pt q).uncurry).comp measurable_snd)

theorem nodeLaw_eq : nodeLaw M lo e = law M lo (node e) := by
  rw [law, base, Measure.map_add _ _ meas_atom, Measure.map_smul, Measure.map_smul, Measure.map_dirac,
    Measure.map_finset_sum meas_atom.aemeasurable, nodeLaw, atom, if_pos Prod.fst_zero]
  --> ⊢ M.μ {0} • Measure.dirac (bare 0) + ENNReal.ofReal (Mall / (↑M.D + 2) / 1024) • ∑ a ∈ range 1024, Measure.map (input e a) (volume.restrict (region lo 120)) = M.μ {0} • Measure.dirac (0.1, 1) + ENNReal.ofReal (Mall / (↑M.D + 2) / 1024) • ∑ i ∈ range 1024, Measure.map (atom (node e)) (Measure.map (fun p => (Real.exp p.1, Mtype (bin p.2), i)) (volume.restrict (region lo 120)))
  congr! 3
  --> a✝ : x✝ ∈ range 1024
  --> ⊢ Measure.map (input e x✝) (volume.restrict (region lo 120)) = Measure.map (atom (node e)) (Measure.map (fun p => (Real.exp p.1, Mtype (bin p.2), x✝)) (volume.restrict (region lo 120)))
  rw [Measure.map_map meas_atom (by fun_prop)]
  --> ⊢ … = Measure.map (atom (node e) ∘ fun p => (Real.exp p.1, Mtype (bin p.2), x✝)) (volume.restrict (region lo 120))
  exact Measure.map_congr (.of_forall fun _ => by simp [input, atom, pt, node])

theorem cw_eq (n) : (Mcw n : ℝ) = (∑ a ∈ range n, (Mw a : ℝ)) * 2 ^ 31 := by
  induction n <;> rw [Mcw] <;> norm_num [sum_range_succ, add_mul, *]

theorem mass_node : mass (node e) j n = Mcq j n e := by
  induction n <;> rw [Mcq] <;> simp_all [sum_range_succ, mass, node]

theorem lerp_nonneg (h : τ ∈ Set.Icc 0 1) (a : 0 ≤ A) (b : 0 ≤ B) : 0 ≤ lerp τ A B := (lerp_self 0).ge.trans (lerp_mono h a b)

theorem abs_mid (h : τ ∈ Set.Icc 0 1) : |mid e τ j n| = lerp τ (Mq j n e) (Mq j n (e + 1)) + Me j n e :=
  abs_of_nonneg (add_nonneg (lerp_nonneg h (Nat.cast_nonneg _) (Nat.cast_nonneg _)) (Nat.cast_nonneg _))

theorem mass_mid (h : τ ∈ Set.Icc 0 1) : mass (mid e τ) j n = lerp τ (Mcq j n e + Mce j n e) (Mcq j n (e + 1) + Mce j n e) := by
  induction n <;> rw [Mcq, Mcq.eq_1 j _ (e + 1), Mce] <;> simp_all [sum_range_succ, mass, abs_mid h, lerp]
  --> h : 0 ≤ τ ∧ τ ≤ 1
  --> a✝ : ∑ a ∈ range n✝, ((1 - τ) * ↑(Mq j a e) + τ * ↑(Mq j a (e + 1)) + ↑(Me j a e)) = (1 - τ) * (↑(Mcq j n✝ e) + ↑(Mce j n✝ e)) + τ * (↑(Mcq j n✝ (e + 1)) + ↑(Mce j n✝ e))
  --> ⊢ (1 - τ) * (↑(Mcq j n✝ e) + ↑(Mce j n✝ e)) + τ * (↑(Mcq j n✝ (e + 1)) + ↑(Mce j n✝ e)) + ((1 - τ) * ↑(Mq j n✝ e) + τ * ↑(Mq j n✝ (e + 1)) + ↑(Me j n✝ e)) = (1 - τ) * (↑(Mcq j n✝ e) + ↑(Mq j n✝ e) + (↑(Mce j n✝ e) + ↑(Me j n✝ e))) + τ * (↑(Mcq j n✝ (e + 1)) + ↑(Mq j n✝ (e + 1)) + (↑(Mce j n✝ e) + ↑(Me j n✝ e)))
  ring

theorem gap_spec (p q : ℕ) : ((p : ℝ) - q) ^ 2 ≤ 4 * (p + q) * Mgap p q := by
  rw [← sq_abs, ← max_sub_min_eq_abs', Mgap]
  --> ⊢ (max ↑p ↑q - min ↑p ↑q) ^ 2 ≤ 4 * (↑p + ↑q) * ↑(if max p q - min p q = 0 then 0 else (max p q - min p q) / (4 * ((p + q) / (max p q - min p q)) + (p + q) % (max p q - min p q) * 4 / (max p q - min p q)) + 1)
  have := min_le_max (a := p) (b := q)
  --> this : min p q ≤ max p q
  norm_cast
  --> ⊢ (max p q - min p q) ^ 2 ≤ 4 * (p + q) * if max p q - min p q = 0 then 0 else …
  have h : max p q - min p q ≤ p + q := by omega
  generalize max p q - min p q = x, p + q = s at h
  --> x s : ℕ;  h : x ≤ s  ⊢ x ^ 2 ≤ 4 * s * if x = 0 then 0 else x / (4 * (s / x) + s % x * 4 / x) + 1
  split
  --> h✝ : x = 0  ⊢ x ^ 2 ≤ 4 * s * 0
  · simp [*]
  --> h✝ : ¬x = 0  ⊢ x ^ 2 ≤ 4 * s * (x / (4 * (s / x) + s % x * 4 / x) + 1)
  have := Nat.div_pos h (by omega)
  --> this : 0 < s / x
  linear_combination x * (Nat.lt_mul_div_succ x (b := 4 * (s / x) + s % x * 4 / x) (by positivity)).le +
    (x / (4 * (s / x) + s % x * 4 / x) + 1) * (4 * s.div_add_mod x + (s % x * 4).div_mul_le_self x)

theorem mid_mid (h : τ ∈ Set.Icc 0 1) (j a) : Mid τ (node e j a) (node (e + 1) j a) |mid e τ j a| := by
  refine ⟨abs_nonneg _, ?_⟩
  --> ⊢ lerp τ (node e j a ^ 2) (node (e + 1) j a ^ 2) ≤ |mid e τ j a| ^ 2
  simp only [abs_mid h, lerp, node, Me]
  --> ⊢ (1 - τ) * ↑(Mq j a e) ^ 2 + τ * ↑(Mq j a (e + 1)) ^ 2 ≤ ((1 - τ) * ↑(Mq j a e) + τ * ↑(Mq j a (e + 1)) + ↑(Mgap (Mq j a e) (Mq j a (e + 1)))) ^ 2
  linear_combination gap_spec (Mq j a e) (Mq j a (e + 1)) / 4 +
    sq_nonneg (Mgap (Mq j a e) (Mq j a (e + 1)) + (τ - 1 / 2) * (Mq j a (e + 1) - Mq j a e))

theorem lintegral_bin {F : ℕ → ℝ} (h : ∀ b, 0 ≤ F b) (T) :
    ∫⁻ τ in Set.Ioo 0 T, .ofReal (F (bin τ)) ≤ .ofReal (∑ b ∈ range (bin T + 1), F b * (65540 / 2 ^ 31)) := by
  trans ∫⁻ τ : ℝ, ∑ b ∈ range (bin T + 1),
    (Set.Icc (b * (65540 / 2 ^ 31)) ((b + 1) * (65540 / 2 ^ 31)) : Set ℝ).indicator (fun _ => .ofReal (F b)) τ
  --> ⊢ … ≤ ∫⁻ (τ : ℝ), ∑ b ∈ range (bin T + 1), (Set.Icc (↑b * (65540 / 2 ^ 31)) ((↑b + 1) * (65540 / 2 ^ 31))).indicator (fun x => ENNReal.ofReal (F b)) τ
  · refine (setLIntegral_mono' measurableSet_Ioo fun τ h => (single_le_sum (a := bin τ) (fun _ _ => zero_le)
      (mem_range_succ_iff.2 ?_)).trans' ?_).trans (setLIntegral_le_lintegral ..)
    --> τ : ℝ;  h : τ ∈ Set.Ioo 0 T  ⊢ bin τ ≤ bin T
    · unfold bin
      --> ⊢ ⌊2 ^ 31 * τ⌋₊ / 65540 ≤ ⌊2 ^ 31 * T⌋₊ / 65540
      grw [h.2]
    --> τ : ℝ;  h : τ ∈ Set.Ioo 0 T
    --> ⊢ ENNReal.ofReal (F (bin τ)) ≤ (Set.Icc (↑(bin τ) * (65540 / 2 ^ 31)) ((↑(bin τ) + 1) * (65540 / 2 ^ 31))).indicator (fun x => ENNReal.ofReal (F (bin τ))) τ
    rw [Set.indicator_of_mem]
    --> ⊢ τ ∈ Set.Icc (↑(bin τ) * (65540 / 2 ^ 31)) ((↑(bin τ) + 1) * (65540 / 2 ^ 31))
    have := (Nat.floor_eq_iff (by positivity [h.1])).1 (Nat.floor_div_natCast (2 ^ 31 * τ) 65540)
    --> this : ↑(⌊2 ^ 31 * τ⌋₊ / 65540) ≤ 2 ^ 31 * τ / ↑65540 ∧ 2 ^ 31 * τ / ↑65540 < ↑(⌊2 ^ 31 * τ⌋₊ / 65540) + 1
    rw [bin]
    --> ⊢ τ ∈ Set.Icc (↑(⌊2 ^ 31 * τ⌋₊ / 65540) * (65540 / 2 ^ 31)) ((↑(⌊2 ^ 31 * τ⌋₊ / 65540) + 1) * (65540 / 2 ^ 31))
    exact ⟨by linear_combination 65540 / 2 ^ 31 * this.1, by linear_combination 65540 / 2 ^ 31 * this.2⟩
  --> ⊢ ∫⁻ (τ : ℝ), ∑ b ∈ range (bin T + 1), (Set.Icc (↑b * (65540 / 2 ^ 31)) ((↑b + 1) * (65540 / 2 ^ 31))).indicator (fun x => ENNReal.ofReal (F b)) τ ≤ …
  rw [lintegral_finsetSum _ fun _ _ => measurable_const.indicator measurableSet_Icc,
    ENNReal.ofReal_sum_of_nonneg fun b _ => by positivity [h b]]
  --> ⊢ ∑ b ∈ range (bin T + 1), ∫⁻ (a : ℝ), … (fun x => ENNReal.ofReal (F b)) a ≤ ∑ i ∈ range (bin T + 1), ENNReal.ofReal (F i * (65540 / 2 ^ 31))
  simp [add_mul, h]

variable [H : Fact McFacts]

theorem type_lt {u b} (h : τ ≤ tail u) (hb : b ≤ bin τ) : Mtype b < MJ := H.1.atoms.2.2 _ <| by
  --> ⊢ b < 32768
  have : ⌊2 ^ 31 * τ⌋₊ ≤ 2 ^ 31 := Nat.floor_le_of_le (by linear_combination 2 ^ 31 * (h + (tail_mem H.1 u).2))
  rw [bin] at hb
  --> hb : b ≤ ⌊2 ^ 31 * τ⌋₊ / 65540
  omega

theorem sum_w : ∑ a ∈ range 1024, (Mw a : ℝ) = 2 ^ 32 := by
  have := cw_eq (MA + 1)
  --> this : ↑(Mcw (MA + 1)) = (∑ a ∈ range (MA + 1), ↑(Mw a)) * 2 ^ 31
  rw [H.1.atoms.1, MA] at this
  --> this : ↑9223372036854775808 = (∑ a ∈ range (1023 + 1), ↑(Mw a)) * 2 ^ 31
  linear_combination -this / 2 ^ 31

theorem ok_mid (he : e < MK) (h : τ ∈ Set.Icc 0 1) : Ok (mid e τ) := fun j hj => by
  --> ⊢ mass (mid e τ) j 1024 ≤ 2 ^ 63
  have := (H.1.pivots j hj e he).2.1
  --> this : ∀ t < 2, Mcq j (MA + 1) (e + t) + Mce j (MA + 1) e ≤ 9223372036854775808
  rw [mass_mid h, ← lerp_self (2 ^ 63)]
  --> ⊢ lerp τ (↑(Mcq j 1024 e) + ↑(Mce j 1024 e)) (↑(Mcq j 1024 (e + 1)) + ↑(Mce j 1024 e)) ≤ lerp ?m.29 (2 ^ 63) (2 ^ 63)
  exact lerp_mono h (mod_cast this 0 two_pos) (mod_cast this 1 one_lt_two)

omit H in
theorem exists_mid (h : e ≤ MK) : ∃ e' < MK, ∃ τ ∈ Set.Icc 0 1, (∀ f : ℕ → ℝ, lerp τ (f e') (f (e' + 1)) = f e) ∧
    ∀ j a, |node e j a| ≤ |mid e' τ j a| := by
  rcases e with _ | e
  --> h : 0 ≤ MK
  --> ⊢ ∃ e' < MK, ∃ τ ∈ Set.Icc 0 1, (∀ (f : ℕ → ℝ), lerp τ (f e') (f (e' + 1)) = f 0) ∧ ∀ (j a : ℕ), |node 0 j a| ≤ |mid e' τ j a|
  exacts [⟨0, by simp [MK], 0, by simp [abs_mid, lerp, node]⟩, ⟨e, h, 1, by simp [abs_mid, lerp, node]⟩]

theorem ok_node (h : e ≤ MK) : Ok (node e) := fun j hj =>
  have ⟨_, a, _, b, _, c⟩ := exists_mid h
  le_trans (sum_le_sum fun _ _ => c ..) (ok_mid a b j hj)

theorem Lin.sum (h : Lin Φ) (y) : ∑ a ∈ range 1024, Φ (y, pt q j a) =
    1024 * Φ (bare y) + (mass q j 1024 - 2 ^ 63) / 2 ^ 53 * Φ (y, 0, 1) := by
  simp only [h.eq (y, _ / _, _), bare, h.eq (y, 1, 1), pt, sum_add_distrib, ← sum_mul, ← sum_div, sum_w, mass]
  --> ⊢ 2 ^ 32 / 2 ^ 22 * Φ (y, 1, 0) + (∑ i ∈ range 1024, |q j i|) / 2 ^ 53 * Φ (y, 0, 1) = 1024 * (1 * Φ (y, 1, 0) + 1 * Φ (y, 0, 1)) + (∑ i ∈ range 1024, |q j i| - 2 ^ 63) / 2 ^ 53 * Φ (y, 0, 1)
  ring

theorem pivot_eq (h : n ≤ 1024) : ∑ a ∈ range 1024, (if a < n then B * (pt q j a).2 else A * (pt q j a).1) =
    (A * (2 ^ 63 - Mcw n) + B * mass q j n) / 2 ^ 53 := by
  rw [← sum_range_add_sum_Ico _ h, sum_ite_of_true (by simp), sum_ite_of_false (by simp +contextual)]
  --> ⊢ ∑ x ∈ range n, B * (pt q j x).2 + ∑ x ∈ Ico n 1024, A * (pt q j x).1 = …
  simp only [pt, ← mul_sum, ← sum_div, sum_Ico_eq_sub _ h, sum_w, cw_eq, mass]
  --> ⊢ B * ((∑ i ∈ range n, |q j i|) / 2 ^ 53) + (A * (2 ^ 32 / 2 ^ 22) - A * ((∑ i ∈ range n, ↑(Mw i)) / 2 ^ 22)) = (A * (2 ^ 63 - (∑ i ∈ range n, ↑(Mw i)) * 2 ^ 31) + B * ∑ i ∈ range n, |q j i|) / 2 ^ 53
  ring

theorem le_pivot (h : n ≤ 1024) (q j A B) :
    ∑ a ∈ range 1024, min (A * (pt q j a).1) (B * (pt q j a).2) ≤ (A * (2 ^ 63 - Mcw n) + B * mass q j n) / 2 ^ 53 :=
  pivot_eq h ▸ sum_le_sum fun _ _ => (min_comm ..).trans_le (inf_le_ite ..)

theorem node_succ (he : e < MK) (hj : j < MJ) (A) (hB : 0 ≤ B) :
    ∑ a ∈ range 1024, min (A * (pt (node (e + 1)) j a).1) (B * (pt (node (e + 1)) j a).2) ≤
      ∑ a ∈ range 1024, min (A * (pt (node e) j a).1) (B * (pt (node e) j a).2) := by
  obtain ⟨n, h1, h2⟩ := Nat.findX (p := fun n => n < 1023 → A * 2 ^ 31 ≤ B * Mr j n e) ⟨1023, by simp⟩
  --> n : ℕ;  h1 : n < 1023 → A * 2 ^ 31 ≤ B * ↑(Mr j n e)
  --> h2 : ∀ m < n, ¬(m < 1023 → A * 2 ^ 31 ≤ B * ↑(Mr j m e))
  have hn : n ≤ 1023 := by simpa using h2 1023
  have h0 := hn.trans (Nat.le_succ _)
  --> h0 : n ≤ Nat.succ 1023
  grw [le_pivot h0, mass_node, (H.1.pivots j hj e he).1 n (Nat.lt_succ_of_le h0), ← mass_node, ← pivot_eq h0]
  --> ⊢ (∑ a ∈ range 1024, if a < n then B * (pt (node e) j a).2 else A * (pt (node e) j a).1) ≤ …
  refine sum_le_sum fun a ha => ?_
  --> a : ℕ;  ha : a ∈ range 1024
  --> ⊢ (if a < n then B * (pt (node e) j a).2 else A * (pt (node e) j a).1) ≤ …
  obtain rfl | ha := (mem_range_succ_iff.1 ha).eq_or_lt
  --> ha : 1023 ∈ range 1024
  --> ⊢ (if 1023 < n then B * (pt (node e) j 1023).2 else A * (pt (node e) j 1023).1) ≤ min (A * (pt (node e) j 1023).1) (B * (pt (node e) j 1023).2)
  · simp [hn.not_gt, pt, show Mw 1023 = 0 from H.1.atoms.2.1]
    --> ⊢ 0 ≤ B * (|node e j 1023| / 2 ^ 53)
    positivity
  --> ha : a < 1023
  simp only [pt, node, Nat.abs_cast, Mq, if_pos (show a < MA from ha)]
  --> ⊢ (if a < n then B * (↑(Mw a * Mr j a e) / 2 ^ 53) else A * (↑(Mw a) / 2 ^ 22)) ≤ min (A * (↑(Mw a) / 2 ^ 22)) (B * (↑(Mw a * Mr j a e) / 2 ^ 53))
  push_cast
  --> ⊢ (if a < n then B * (↑(Mw a) * ↑(Mr j a e) / 2 ^ 53) else A * (↑(Mw a) / 2 ^ 22)) ≤ min (A * (↑(Mw a) / 2 ^ 22)) (B * (↑(Mw a) * ↑(Mr j a e) / 2 ^ 53))
  split_ifs with h
  --> h : a < n
  --> ⊢ B * (↑(Mw a) * ↑(Mr j a e) / 2 ^ 53) ≤ min (A * (↑(Mw a) / 2 ^ 22)) (B * (↑(Mw a) * ↑(Mr j a e) / 2 ^ 53))
  · exact le_min (by linear_combination Mw a / 2 ^ 53 * (not_le.1 (Classical.not_imp.1 (h2 a h)).2).le) le_rfl
  --> h : ¬a < n
  --> ⊢ A * (↑(Mw a) / 2 ^ 22) ≤ min (A * (↑(Mw a) / 2 ^ 22)) (B * (↑(Mw a) * ↑(Mr j a e) / 2 ^ 53))
  have : A * 2 ^ 31 ≤ B * Mr j a e := by
    clear * - h h1 ha hj he H hB
    induction a, not_lt.1 h using Nat.le_induction with
    --> ha : n < 1023;  h : ¬n < n  ⊢ A * 2 ^ 31 ≤ B * ↑(Mr j n e)
    | base => exact h1 ha
    --> hmn✝ : n ≤ a;  ih : a < 1023 → ¬a < n → A * 2 ^ 31 ≤ B * ↑(Mr j a e);  ha : a + 1 < 1023
    --> h : ¬a + 1 < n  ⊢ A * 2 ^ 31 ≤ B * ↑(Mr j (a + 1) e)
    | succ a _ ih => grw [ih (by omega) (by omega), H.1.sorted j hj a (Nat.lt_sub_of_add_lt ha) e (by omega)]
  exact le_min le_rfl (by linear_combination Mw a / 2 ^ 53 * this)

theorem risk_mid (he : e < MK) (hj : j < MJ) (hi : i < MC) (hτ : τ ∈ Set.Icc 0 1) (hθ : θ ∈ Set.Icc 0 1) (s y) :
    let f i := cc i * lerp τ (Mu j e s.toNat i) (Mu j (e + 1) s.toNat i)
    ∑ a ∈ range 1024, bayes s (lerp θ (cc i) (cc (i + 1))) (y, pt (mid e τ) j a) ≤ lerp θ (f i) (f (i + 1)) / 2 ^ 20 := by
  obtain ⟨hp, h⟩ := (H.1.pivots j hj e he).2.2 _ s.toNat_lt i hi
  --> hp : Mpivot j e s.toNat i / 256 ≤ MA
  --> h : ∀ t < 2, ∀ k < 2, Mbound j e s.toNat (Mpivot j e s.toNat i) t ↑(Mc (i + k)) ≤ ↑(Mc (i + k)) * ↑(Mu j (e + t) s.toNat (i + k)) * 2199023255552
  generalize Mpivot j e _ i = p at hp h
  --> p : ℕ;  hp : p / 256 ≤ MA;  h : ∀ t < 2, ∀ k < 2, Mbound j e s.toNat p t ↑(Mc (i + k)) ≤ …
  have this (k hk) := lerp_mono hτ (h 0 two_pos k hk) (h 1 one_lt_two k hk)
  --> this : ∀ k < 2, lerp τ (Mbound j e s.toNat p 0 ↑(Mc (i + k))) (Mbound j e s.toNat p 1 ↑(Mc (i + k))) ≤ lerp τ (↑(Mc (i + k)) * ↑(Mu j (e + 0) s.toNat (i + k)) * 2199023255552) (↑(Mc (i + k)) * ↑(Mu j (e + 1) s.toNat (i + k)) * 2199023255552)
  replace h := lerp_mono hθ (this 0 two_pos) (this 1 one_lt_two)
  have h0 : p / 256 + 1 ≤ 1024 := Nat.succ_le_succ hp
  have h1 : p / 256 ≤ 1024 := by omega
  have h2 {n} (h : n ≤ 1024) : Mcw n ≤ 9223372036854775808 := by
    rify
    --> ⊢ ↑(Mcw n) ≤ 9223372036854775808
    grw [cw_eq, sum_le_sum_of_subset_of_nonneg (range_mono h) (by simp), sum_w]
    --> ⊢ 2 ^ 32 * 2 ^ 31 ≤ 9223372036854775808
    norm_num
  have h3 {n} (h : n ≤ 1024) := le_pivot h (mid e τ) j (bif s then 1 else lerp θ (cc i) (cc (i + 1)))
    (bif s then lerp θ (cc i) (cc (i + 1)) else 1)
  --> h3 : ∀ {n : ℕ}, n ≤ 1024 → ∑ a ∈ range 1024, min ((bif s then 1 else lerp θ (cc i) (cc (i + 1))) * (pt (mid e τ) j a).1) ((bif s then lerp θ (cc i) (cc (i + 1)) else 1) * (pt (mid e τ) j a).2) ≤ ((bif s then 1 else lerp θ (cc i) (cc (i + 1))) * (2 ^ 63 - ↑(Mcw n)) + (bif s then lerp θ (cc i) (cc (i + 1)) else 1) * mass (mid e τ) j n) / 2 ^ 53
  have h4 : p % 256 ≤ 256 := by omega
  replace h3 := lerp_mono (τ := ↑(p % 256) / 256) ⟨by positivity, by grw [h4]; simp⟩ (h3 h1) (h3 h0)
  simp only [Mbound, Nat.cast_sub, h2 h0, h2 h1, h4, Nat.cast_add, add_zero] at h
  cases s <;> simp only [lerp, cc, bayes, lik, cond, Bool.toNat, Bool.not, if_true, if_neg Bool.false_ne_true,
    if_neg Nat.one_ne_zero, one_mul, min_comm (Prod.fst _), mass_mid hτ] at h h3 ⊢ <;> linear_combination h3 + h / 2 ^ 101

theorem cc_mem (h : i ≤ MC) : cc i ∈ Set.Icc 0 1 := by
  refine ⟨by unfold cc; positivity, ?_⟩
  --> ⊢ cc i ≤ 1
  induction h using Nat.decreasingInduction with
  --> ⊢ cc MC ≤ 1
  | self => norm_num [cc, H.1.lattice.2.1]
  --> h : i < MC;  ih : cc (i + 1) ≤ 1
  | of_succ i h ih => grw [← ih, cc, cc, H.1.lattice.2.2 i (h.trans (by simp [MC]))]

theorem exists_bayes (a b : ℝ≥0) : ∃ r : ℝ≥0, ∃ s, ∃ i < MC, ∃ θ ∈ Set.Icc 0 1,
    ∀ x : Msg, min (a * x.2.1) (b * x.2.2) = r * bayes s (lerp θ (cc i) (cc (i + 1))) x := by
  have this {a b : ℝ≥0} (h : a ≤ b) : ∃ i < MC, ∃ θ ∈ Set.Icc 0 1, b * lerp θ (cc i) (cc (i + 1)) = a := by
    have k : (a : ℝ) ≤ b * cc (MC - 1 + 1) := by norm_num [show MC - 1 + 1 = MC from rfl, cc, H.1.lattice.2.1, h]
    obtain ⟨i, h1, h2⟩ := Nat.findX (p := fun i => a ≤ b * cc (i + 1)) ⟨_, k⟩
    --> i : ℕ;  h1 : ↑a ≤ ↑b * cc (i + 1);  h2 : ∀ m < i, ¬↑a ≤ ↑b * cc (m + 1)
    refine ⟨i, (not_lt.1 (h2 _ · k)).trans_lt (by simp [MC]), intermediate_value_Icc zero_le_one
      (by unfold lerp; fun_prop) ⟨?_, by simpa [lerp]⟩⟩
    --> ⊢ ↑b * lerp 0 (cc i) (cc (i + 1)) ≤ ↑a
    rcases i with _ | i
    --> h1 : ↑a ≤ ↑b * cc (0 + 1);  h2 : ∀ m < 0, ¬↑a ≤ ↑b * cc (m + 1)
    --> ⊢ ↑b * lerp 0 (cc 0) (cc (0 + 1)) ≤ ↑a
    exacts [by simp [lerp, cc, H.1.lattice.1], by simpa [lerp] using le_of_not_ge (h2 i i.lt_succ_self)]
  rcases le_total a b with h | h
  --> h : a ≤ b
  on_goal 1 => use b, false
  on_goal 2 => use a, true
  --> ⊢ ∃ i < MC, ∃ θ ∈ Set.Icc 0 1, ∀ (x : Msg), min (↑a * x.2.1) (↑b * x.2.2) = ↑b * bayes false (lerp θ (cc i) (cc (i + 1))) x
  all_goals
    obtain ⟨i, hi, θ, hθ, e⟩ := this h
    exact ⟨i, hi, θ, hθ, by simp [bayes, lik, mul_min_of_nonneg, ← mul_assoc, e, min_comm]⟩

theorem time_mono : Monotone time := monotone_nat_of_le_succ fun e => by
  --> ⊢ time e ≤ time (e + 1)
  rcases le_or_gt (MK + 1) e with h | h
  --> h : MK + 1 ≤ e
  · simp [time, h, h.trans e.le_succ]
  --> h : e < MK + 1
  grw [time, time, min_eq_left h.le, min_eq_left h, H.1.times.2.2.2.2 e (by omega)]

theorem time_ends : time 0 = 0 ∧ time (MK + 1) = 1 := by simp [time, H.1.times.1, H.1.times.2.2.1]

theorem mean_mono {z F G} (h : ∀ y, 0 ≤ y → ∀ j < MJ, F y j ≤ G y j) : mean M lo z F ≤ mean M lo z G :=
  add_le_add le_rfl (mul_le_mul' le_rfl (lintegral_mono fun u => setLIntegral_mono' measurableSet_Ioo fun _ k =>
    ENNReal.ofReal_le_ofReal (h _ u.exp_nonneg _ (type_lt k.2.le le_rfl))))

omit H in
theorem pt_nonneg : 0 ≤ pt q j n := ⟨by dsimp [pt]; positivity, by dsimp [pt]; /-> ⊢ 0 ≤ |q j n| / 2 ^ 53 -/ positivity⟩

omit H in
theorem J_law (h : Measurable Φ) (h0 : ∀ x, 0 ≤ x → 0 ≤ Φ x) :
    J (law M lo q) Φ = mean M lo (Φ (bare 0)) fun y j => ∑ a ∈ range 1024, Φ (y, pt q j a) := by
  have hm (a) : Measurable (pt q · a) := .of_discrete
  rw [law, J_map h meas_atom, J, base]
  --> ⊢ ∫⁻ (x : ℝ × ℕ × ℕ), ENNReal.ofReal (Φ (atom q x)) ∂(M.μ {0} • Measure.dirac 0 + ENNReal.ofReal (Mall / (↑M.D + 2) / 1024) • ∑ a ∈ range 1024, Measure.map (fun p => (Real.exp p.1, Mtype (bin p.2), a)) (volume.restrict (region lo 120))) = …
  simp (disch := fun_prop) only [lintegral_add_measure, lintegral_smul_measure, lintegral_finsetSum_measure,
    lintegral_dirac, lintegral_map]
  --> ⊢ M.μ {0} • ENNReal.ofReal (Φ (atom q 0)) + … • ∑ x ∈ range 1024, ∫⁻ (a : ℝ × ℝ) in region lo 120, ENNReal.ofReal (Φ (atom q (Real.exp a.1, Mtype (bin a.2), x))) = …
  simp only [atom, Real.exp_ne_zero, Prod.fst_zero, if_true, if_false, smul_eq_mul]
  --> ⊢ M.μ {0} * ENNReal.ofReal (Φ (0, 1)) + … * ∑ x ∈ range 1024, ∫⁻ (a : ℝ × ℝ) in region lo 120, ENNReal.ofReal (Φ (Real.exp a.1, pt q (Mtype (bin a.2)) x)) = …
  refine congrArg (HAdd.hAdd _) (congrArg (HMul.hMul _) ?_)
  --> ⊢ … = ∫⁻ (u : ℝ) in Set.Ioc lo 120, ∫⁻ (τ : ℝ) in Set.Ioo 0 (tail u), ENNReal.ofReal ((fun y j => ∑ a ∈ range 1024, Φ (y, pt q j a)) (Real.exp u) (Mtype (bin τ)))
  rw [← lintegral_finsetSum _ (by fun_prop), ← lintegral_indicator (measurable_region ..), Measure.volume_eq_prod,
    lintegral_prod _ (.indicator (by fun_prop) (measurable_region ..)), ← lintegral_indicator measurableSet_Ioc]
  --> ⊢ ∫⁻ (x : ℝ), ∫⁻ (y : ℝ), (region lo 120).indicator (fun a => ∑ b ∈ range 1024, ENNReal.ofReal (Φ (Real.exp a.1, pt q (Mtype (bin a.2)) b))) (x, y) ∂volume ∂volume = ∫⁻ (a : ℝ), (Set.Ioc lo 120).indicator (fun u => …) a
  refine lintegral_congr fun u => ?_
  --> u : ℝ  ⊢ ∫⁻ (y : ℝ), (region lo 120).indicator … (u, y) ∂volume = (Set.Ioc lo 120).indicator … u
  simp only [← lintegral_indicator measurableSet_Ioo, Set.indicator, region, Set.mem_ofPred_eq,
    ENNReal.ofReal_sum_of_nonneg fun a _ => h0 (u.exp, pt q _ a) ⟨u.exp_nonneg, pt_nonneg⟩]
  --> ⊢ ∫⁻ (y : ℝ), if u ∈ Set.Ioc lo 120 ∧ y ∈ Set.Ioo 0 (tail u) then ∑ x ∈ range 1024, ENNReal.ofReal (Φ (Real.exp u, pt q (Mtype (bin y)) x)) else 0 ∂volume = if u ∈ Set.Ioc lo 120 then ∫⁻ (a : ℝ), if a ∈ Set.Ioo 0 (tail u) then ∑ i ∈ range 1024, ENNReal.ofReal (Φ (Real.exp u, pt q (Mtype (bin a)) i)) else 0 else 0
  split <;> simp only [*, true_and, false_and, if_false, lintegral_zero]

omit H in
theorem kink_law {κ : ℝ} (hκ : 1 ≤ κ) (K : Kink) : .ofReal κ * J (law M lo q) K.f =
    mean M lo (K.f (bare 0)) fun y j => ∑ a ∈ range 1024, κ * K.f (y, pt q j a) := by
  rw [mul_J (by positivity), J_law (by fun_prop) fun x h => by positivity [K.nonneg x h]]
  --> ⊢ (mean M lo (κ * K.f (bare 0)) …) = mean M lo (K.f (bare 0)) fun y j => ∑ a ∈ range 1024, κ * K.f (y, pt q j a)
  simp [Kink.f, K.zero, bare]

theorem kink_mono {κ : ℝ} (hκ : 1 ≤ κ) (h : ∀ j < MJ, ∀ a < 1023, |q j a| ≤ κ * |q' j a|) (K : Kink) :
    J (law M lo q) K.f ≤ .ofReal κ * J (law M lo q') K.f := by
  rw [kink_law hκ, J_law K.meas K.nonneg]
  --> ⊢ (mean M lo (K.f (bare 0)) fun y j => ∑ a ∈ range 1024, K.f (y, pt q j a)) ≤ mean M lo (K.f (bare 0)) fun y j => ∑ a ∈ range 1024, κ * K.f (y, pt q' j a)
  refine mean_mono fun y hy j hj => sum_le_sum fun a ha => ?_
  --> y : ℝ;  hy : 0 ≤ y;  j : ℕ;  hj : j < MJ;  a : ℕ;  ha : a ∈ range 1024
  --> ⊢ K.f (y, pt q j a) ≤ κ * K.f (y, pt q' j a)
  obtain rfl | ha := (mem_range_succ_iff.1 ha).eq_or_lt
  --> ha : 1023 ∈ range 1024  ⊢ K.f (y, pt q j 1023) ≤ κ * K.f (y, pt q' j 1023)
  · exact (mul_nonneg (by positivity) (K.nonneg _ ⟨hy, pt_nonneg⟩)).trans'
      (by simp [Kink.f, pt, show Mw 1023 = 0 from H.1.atoms.2.1])
  --> ha : a < 1023
  simp only [Kink.f, pt, mul_min_of_nonneg _ _ (zero_le_one.trans hκ)]
  --> ⊢ min (↑(K.a y) * (↑(Mw a) / 2 ^ 22)) (↑(K.b y) * (|q j a| / 2 ^ 53)) ≤ min (κ * (↑(K.a y) * (↑(Mw a) / 2 ^ 22))) (κ * (↑(K.b y) * (|q' j a| / 2 ^ 53)))
  exact min_le_min (le_mul_of_one_le_left (by positivity) hκ) (by linear_combination K.b y / 2 ^ 53 * h j hj a ha)

theorem lin_mono (h : ∀ j < MJ, mass q j 1024 ≤ mass q' j 1024) : Le false (law M lo q) (law M lo q') := le_false.2 fun Φ k => by
  --> ⊢ J (law M lo q) Φ ≤ J (law M lo q') Φ
  simp only [J_law k.meas k.nonneg, k.sum]
  --> ⊢ (mean M lo (Φ (bare 0)) fun y j => 1024 * Φ (bare y) + (mass q j 1024 - 2 ^ 63) / 2 ^ 53 * Φ (y, 0, 1)) ≤ mean M lo (Φ (bare 0)) fun y j => 1024 * Φ (bare y) + (mass q' j 1024 - 2 ^ 63) / 2 ^ 53 * Φ (y, 0, 1)
  exact mean_mono fun y hy j hj => have := (k.basis hy).2; by grw [h j hj]

variable [hM : Fact M.Valid]

instance fin_base : IsFiniteMeasure (base M lo) := by
  have : IsFiniteMeasure (volume.restrict (region lo 120)) := isFiniteMeasure_restrict.2 <| measure_ne_top_of_subset
    (fun p h => by exact ⟨⟨h.1.1.le, h.2.1.le⟩, h.1.2, h.2.2.le.trans (tail_mem H.1 _).2.le⟩)
    (isCompact_Icc (a := (lo, 0)) (b := (120, 1))).measure_ne_top
  exact @isFiniteMeasureAdd _ _ _ _ (Measure.smul_finite _ (measure_ne_top _ _)) (Measure.smul_finite _ ENNReal.ofReal_ne_top)

omit hM in
theorem ae_base : ∀ᵐ x ∂base M lo, x ∈ Set.Icc 0 (.exp 120, MJ, 1024) := by
  refine ae_add_measure_iff.2 ⟨Measure.ae_smul_measure (by simp [Prod.le_def, Real.exp_nonneg]) _,
    Measure.ae_smul_measure (ae_finsetSum_measure_iff.2 fun a ha => (ae_map_iff (by fun_prop) measurableSet_Icc).2 ?_) _⟩
  --> a : ℕ;  ha : a ∈ range 1024
  --> ⊢ ∀ᵐ (x : ℝ × ℝ) ∂volume.restrict (region lo 120), 0 ≤ (Real.exp x.1, Mtype (bin x.2), a) ∧ (Real.exp x.1, Mtype (bin x.2), a) ≤ (Real.exp 120, MJ, 1024)
  exact (ae_restrict_mem (measurable_region ..)).mono fun p h => ⟨⟨p.1.exp_nonneg, zero_le⟩,
    Real.exp_le_exp.2 h.1.2, (type_lt h.2.2.le le_rfl).le, (mem_range.1 ha).le⟩

omit H hM in
theorem atom_nonneg {x} (h : 0 ≤ x) : 0 ≤ atom q x := ⟨h.1, ite_nonneg zero_le_one pt_nonneg⟩

instance cpt_law : Cpt (law M lo q) := by
  obtain ⟨b, hb⟩ := ((Set.finite_Icc 0 (MJ, 1024)).image (pt q).uncurry).bddAbove
  --> b : ℝ × ℝ;  hb : b ∈ upperBounds (Function.uncurry (pt q) '' Set.Icc 0 (MJ, 1024))
  exact ⟨Measure.isFiniteMeasure_map .., Set.Icc 0 (.exp 120, 1 ⊔ b), isCompact_Icc, fun _ h => h.1,
    (ae_map_iff meas_atom.aemeasurable measurableSet_Icc).2 (ae_base.mono fun x h =>
    ⟨atom_nonneg h.1, h.2.1, (ite_le_sup ..).trans (sup_le_sup_left (hb ⟨x.2, ⟨h.1.2, h.2.2⟩, rfl⟩) _)⟩)⟩

instance cpt_steps : Cpt ((steps M lo).C e) := cpt_city

theorem node_le (he : e < MK) : Le true (law M lo (node (e + 1))) (law M lo (node e)) := by
  refine (lin_mono fun j hj => ?_).kinks fun K => ?_
  --> j : ℕ;  hj : j < MJ  ⊢ mass (node (e + 1)) j 1024 ≤ mass (node e) j 1024
  · simpa [mass_node] using (H.1.pivots j hj e he).1 1024 (by simp [MA])
  --> K : Kink  ⊢ J (law M lo (node (e + 1))) K.f ≤ J (law M lo (node e)) K.f
  simp only [J_law K.meas K.nonneg]
  --> ⊢ (mean M lo (K.f (bare 0)) fun y j => ∑ a ∈ range 1024, K.f (y, pt (node (e + 1)) j a)) ≤ mean M lo (K.f (bare 0)) fun y j => ∑ a ∈ range 1024, K.f (y, pt (node e) j a)
  exact mean_mono fun y _ j hj => node_succ he hj _ (K.b y).2

theorem le_fill : Le true (law M lo q) (law M lo (fill q)) :=
  have this (j a) : |q j a| ≤ |fill q j a| := (le_add_of_nonneg_right (by positivity)).trans (le_abs_self _)
  (lin_mono fun _ _ => sum_le_sum fun _ _ => this ..).kinks (by simpa using kink_mono le_rfl (by simp [this]))

omit H in
theorem J_star {W V} [Cpt W] [Cpt V] (h : Measurable Φ) (b) [Decidable b] : J (outLaw M W (pinned b (cityLaw M V))) Φ =
    J ((Measure.pi fun _ : Fin (M.D + 1) => W).prod (.pi fun _ : Fin (M.D + 2) => V))
      fun x => Φ (emit M.δ x.1 (city M.δ x.2 * (1, 1, if b then 0 else 1))) := by
  rw [J_out h, pinned, cityLaw, lintegral_map (by unfold J; fun_prop) (by fun_prop), lintegral_map (by unfold J; fun_prop) meas_city,
    J, lintegral_prod_symm' _ (by fun_prop)]
  --> ⊢ (∫⁻ (a : Fin (M.D + 2) → Msg), J (Measure.pi fun x => W) fun x => Φ (emit M.δ x (city M.δ a * (1, 1, if b then 0 else 1))) ∂Measure.pi fun x => V) = ∫⁻ (y : Fin (M.D + 2) → Msg), ∫⁻ (x : Fin (M.D + 1) → Msg), ENNReal.ofReal (Φ (emit M.δ (x, y).1 (city M.δ (x, y).2 * (1, 1, if b then 0 else 1)))) ∂Measure.pi fun x => W ∂Measure.pi fun x => V
  rfl

theorem out_mid {p r p' r' : ℕ → ℕ → ℝ} {c} (hτ : τ ∈ Set.Icc 0 1) (hc : 0 ≤ c) (u s) (h : ∀ j a, Mid τ (p j a) (r j a) |q j a|)
    (h' : ∀ j a, Mid τ (p' j a) (r' j a) |q' j a|) (b) [Decidable b] :
    let R q q' := J (outLaw M (law M lo q) (pinned b (cityLaw M (law M lo q')))) (cum u s c)
    .ofReal (lerp τ (R p p').toReal (R r r').toReal) ≤ R q q' := by
  have hb : (0 : ℝ) ≤ if b then 0 else 1 := by positivity
  simp only [J_star meas_cum]
  simp (disch := fun_prop) only [law, pi_map, Measure.map_prod_map, J_map]
  have k (m) : ∀ᵐ x ∂Measure.pi fun _ : Fin m => base M lo, ∀ i, 0 ≤ x i :=
    ae_all_iff.2 fun i => (Measure.quasiMeasurePreserving_eval _ i).ae (ae_base.mono fun _ => And.left)
  --> k : ∀ (m : ℕ), ∀ᵐ (x : Fin m → ℝ × ℕ × ℕ) ∂Measure.pi fun x => base M lo, ∀ (i : Fin m), 0 ≤ x i
  --> ⊢ (long)
  refine lerp_J hτ ENNReal.ofReal_toReal_le ENNReal.ofReal_toReal_le ?_
  filter_upwards [Measure.quasiMeasurePreserving_fst.ae (k _), Measure.quasiMeasurePreserving_snd.ae (k _)] with x a a'
  --> x : (Fin (M.D + 1) → ℝ × ℕ × ℕ) × (Fin (M.D + 2) → ℝ × ℕ × ℕ);  a : ∀ (i : Fin (M.D + 1)), 0 ≤ x.1 i
  --> a' : ∀ (i : Fin (M.D + 2)), 0 ≤ x.2 i  ⊢ (long)
  have this {p r q : ℕ → ℕ → ℝ} (h : ∀ j a, Mid τ (p j a) (r j a) |q j a|) {x} (hx : 0 ≤ x) :
      Mids τ (atom p x) (atom r x) (atom q x) := by
    refine ⟨atom_nonneg hx, (atom p x).2.2, (atom r x).2.2, ?_⟩
    --> ⊢ atom p x = ((atom q x).1, (atom q x).2.1, (atom p x).2.2) ∧ atom r x = ((atom q x).1, (atom q x).2.1, (atom r x).2.2) ∧ Mid τ (atom p x).2.2 (atom r x).2.2 (atom q x).2.2
    unfold atom
    split
    --> h✝ : x.1 = 0
    --> ⊢ (x.1, 1) = ((x.1, 1).1, (x.1, 1).2.1, (x.1, 1).2.2) ∧ (x.1, 1) = ((x.1, 1).1, (x.1, 1).2.1, (x.1, 1).2.2) ∧ Mid τ (x.1, 1).2.2 (x.1, 1).2.2 (x.1, 1).2.2
    · exact ⟨rfl, rfl, zero_le_one, (lerp_self _).le⟩
    --> h✝ : ¬x.1 = 0
    --> ⊢ (x.1, pt p x.2.1 x.2.2) = ((x.1, pt q x.2.1 x.2.2).1, (x.1, pt q x.2.1 x.2.2).2.1, (x.1, pt p x.2.1 x.2.2).2.2) ∧ (x.1, pt r x.2.1 x.2.2) = ((x.1, pt q x.2.1 x.2.2).1, (x.1, pt q x.2.1 x.2.2).2.1, (x.1, pt r x.2.1 x.2.2).2.2) ∧ Mid τ (x.1, pt p x.2.1 x.2.2).2.2 (x.1, pt r x.2.1 x.2.2).2.2 (x.1, pt q x.2.1 x.2.2).2.2
    refine ⟨rfl, rfl, pt_nonneg.2, ?_⟩
    --> ⊢ lerp τ ((x.1, pt p x.2.1 x.2.2).2.2 ^ 2) ((x.1, pt r x.2.1 x.2.2).2.2 ^ 2) ≤ (x.1, pt q x.2.1 x.2.2).2.2 ^ 2
    simp only [Mid, lerp, pt, div_pow, sq_abs] at h ⊢
    --> h : ∀ (j a : ℕ), 0 ≤ |q j a| ∧ (1 - τ) * p j a ^ 2 + τ * r j a ^ 2 ≤ q j a ^ 2
    --> ⊢ (1 - τ) * (p x.2.1 x.2.2 ^ 2 / (2 ^ 53) ^ 2) + τ * (r x.2.1 x.2.2 ^ 2 / (2 ^ 53) ^ 2) ≤ q x.2.1 x.2.2 ^ 2 / (2 ^ 53) ^ 2
    linear_combination (h x.2.1 x.2.2).2 / 2 ^ 106
  refine ⟨?_, ?_, (cum_mid hM.1.δ_pos hτ (this h <| a ·) (this h' <| a' ·) hc hb :)⟩ <;>
    exact cum_nonneg hc (Plant.nice_emit hM.1.δ_pos (_, _) ⟨(atom_nonneg <| a ·),
      mul_nonneg (Plant.nice_city hM.1.δ_pos _ (atom_nonneg <| a' ·)).1 ⟨zero_le_one, zero_le_one, hb⟩⟩).1

variable (hS : Setup M lo)
include hS

theorem lintegral_μ {F} (hF : Measurable F) :
    ∫⁻ y, F y ∂M.μ = M.μ {0} * F 0 + ∫⁻ u in Set.Ioc lo 120, .ofReal (Mmix 1 u / (M.D + 2)) * F u.exp := by
  have hc := (continuous_iff_continuousAt.2 fun u => (deriv_mix1 u).continuousAt).div_const (M.D + 2 : ℝ)
  --> hc : Continuous fun x => Mmix 1 x / (↑M.D + 2)
  have := isFiniteMeasure_withDensity_ofReal (hc.integrableOn_Ioc (μ := volume) (a := lo) (b := 120)).2
  --> this : IsFiniteMeasure ((volume.restrict (Set.Ioc lo 120)).withDensity fun x => ENNReal.ofReal (Mmix 1 x / (↑M.D + 2)))
  have hm := hc.measurable.ennreal_ofReal
  --> hm : Measurable fun x => ENNReal.ofReal (Mmix 1 x / (↑M.D + 2))
  set ρ := (volume.restrict (Set.Ioc lo 120)).withDensity _
  have e : M.μ + ρ .univ • .dirac 0 = ρ.map .exp + .dirac 0 := by
    have := (Measure.dirac (0 : ℝ)).smul_finite (measure_ne_top ρ .univ)
    --> this : IsFiniteMeasure (ρ Set.univ • Measure.dirac 0)
    have := hS.prob
    --> this : IsProbabilityMeasure M.μ
    refine ext_of_forall_integral_eq_of_IsFiniteMeasure fun f => ?_
    --> f : BoundedContinuousFunction ℝ ℝ
    --> ⊢ ∫ (x : ℝ), f x ∂(M.μ + ρ Set.univ • Measure.dirac 0) = ∫ (x : ℝ), f x ∂(Measure.map Real.exp ρ + Measure.dirac 0)
    have : ∫ y, (f y - f 0) ∂M.μ = ∫ y, (f y - f 0) ∂ρ.map .exp := by
      rw [integral_map (by fun_prop) (by fun_prop), integral_withDensity_eq_integral_toReal_smul hm (by simp),
        ← mul_right_inj' (by positivity : (M.D + 2 : ℝ) ≠ 0), hS.rate (f · - f 0) (by fun_prop) (sub_self _),
        integral_Icc_eq_integral_Ioc, ← integral_const_mul]
      --> ⊢ ∫ (t : ℝ) in Set.Ioc lo 120, (lmix 0 t + lmix 1 t) / Lbeta * (f (Real.exp t) - f 0) = ∫ (a : ℝ) in Set.Ioc lo 120, (↑M.D + 2) * (ENNReal.ofReal (Mmix 1 a / (↑M.D + 2))).toReal • (f (Real.exp a) - f 0) ∂volume
      refine congrArg _ (funext fun u => ?_)
      --> u : ℝ
      --> ⊢ (lmix 0 u + lmix 1 u) / Lbeta * (f (Real.exp u) - f 0) = (↑M.D + 2) * (ENNReal.ofReal (Mmix 1 u / (↑M.D + 2))).toReal • (f (Real.exp u) - f 0)
      rw [lmix_eq, ENNReal.toReal_ofReal (by positivity [mix_pos H.1 0 u]), smul_eq_mul]
      --> ⊢ Mmix 1 u * (f (Real.exp u) - f 0) = (↑M.D + 2) * (Mmix 1 u / (↑M.D + 2) * (f (Real.exp u) - f 0))
      field
    simp only [integral_add_measure, integral_sub, BoundedContinuousFunction.integrable, integrable_const] at this ⊢
    --> this : ∫ (a : ℝ), f a ∂M.μ - ∫ (a : ℝ), f 0 ∂M.μ = ∫ (a : ℝ), f a ∂Measure.map Real.exp ρ - ∫ (a : ℝ), f 0 ∂Measure.map Real.exp ρ
    --> ⊢ ∫ (x : ℝ), f x ∂M.μ + ∫ (x : ℝ), f x ∂ρ Set.univ • Measure.dirac 0 = ∫ (x : ℝ), f x ∂Measure.map Real.exp ρ + ∫ (x : ℝ), f x ∂Measure.dirac 0
    simpa [sub_eq_sub_iff_add_eq_add, Measure.real, Measure.map_apply Real.measurable_exp] using this
  replace e := congr(∫⁻ y in {0}ᶜ, F y ∂$e)
  --> e : ∫⁻ (y : ℝ) in {0}ᶜ, F y ∂(M.μ + ρ Set.univ • Measure.dirac 0) = ∫⁻ (y : ℝ) in {0}ᶜ, F y ∂(Measure.map Real.exp ρ + Measure.dirac 0)
  simp [setLIntegral_dirac, setLIntegral_map _ hF Real.measurable_exp, Set.preimage] at e
  --> e : ∫⁻ (y : ℝ) in {0}ᶜ, F y ∂M.μ = ∫⁻ (x : ℝ), F (Real.exp x) ∂ρ
  rw [← lintegral_add_compl F (.singleton 0), e, lintegral_singleton, mul_comm,
    lintegral_withDensity_eq_lintegral_mul _ hm (by fun_prop)]
  --> ⊢ M.μ {0} * F 0 + ∫⁻ (a : ℝ) in Set.Ioc lo 120, ((fun x => ENNReal.ofReal (Mmix 1 x / (↑M.D + 2))) * fun x => F (Real.exp x)) a ∂volume = …
  rfl

theorem J_μ {f} (h : Measurable f) : J M.μ f = mean M lo (f 0) fun y _ => 1024 * f y := by
  rw [J, lintegral_μ hS h.ennreal_ofReal, mean, ← lintegral_const_mul' _ _ ENNReal.ofReal_ne_top]
  --> ⊢ M.μ {0} * ENNReal.ofReal (f 0) + ∫⁻ (u : ℝ) in Set.Ioc lo 120, ENNReal.ofReal (Mmix 1 u / (↑M.D + 2)) * ENNReal.ofReal (f (Real.exp u)) = M.μ {0} * ENNReal.ofReal (f 0) + ∫⁻ (a : ℝ) in Set.Ioc lo 120, ENNReal.ofReal (Mall / (↑M.D + 2) / 1024) * ∫⁻ (τ : ℝ) in Set.Ioo 0 (tail a), ENNReal.ofReal (1024 * f (Real.exp a))
  congr! 3 with u
  --> u : ℝ  ⊢ … = … * ∫⁻ (τ : ℝ) in Set.Ioo 0 (tail u), ENNReal.ofReal (1024 * f (Real.exp u))
  have := all_pos H.1
  --> this : 0 < Mall
  rw [setLIntegral_const, Real.volume_Ioo, sub_zero, ← ENNReal.ofReal_mul' (tail_mem H.1 u).1.le,
    ← ENNReal.ofReal_mul (by positivity [mix_pos H.1 0 u]), ← ENNReal.ofReal_mul (by positivity), tail]
  --> ⊢ ENNReal.ofReal (Mmix 1 u / (↑M.D + 2) * f (Real.exp u)) = ENNReal.ofReal (Mall / (↑M.D + 2) / 1024 * (1024 * f (Real.exp u) * (Mmix 1 u / Mall)))
  field_simp

theorem ν_le (F) (hF : Measurable F) : ∫⁻ u in Set.Ioc lo 120, F u.exp * M.ν (Set.Ioi u.exp) ≤
    .ofReal M.β * (.ofReal (M.D + 2) * ∫⁻ y, F y ∂M.μ) := by
  grw [← le_add_self.trans (lintegral_μ hS hF).ge]
  --> ⊢ … ≤ ENNReal.ofReal M.β * (ENNReal.ofReal (↑M.D + 2) * ∫⁻ (u : ℝ) in Set.Ioc lo 120, ENNReal.ofReal (Mmix 1 u / (↑M.D + 2)) * F (Real.exp u))
  simp only [← lintegral_const_mul' _ _ ENNReal.ofReal_ne_top]
  --> ⊢ … ≤ ∫⁻ (a : ℝ) in Set.Ioc lo 120, ENNReal.ofReal M.β * (ENNReal.ofReal (↑M.D + 2) * (ENNReal.ofReal (Mmix 1 a / (↑M.D + 2)) * F (Real.exp a)))
  refine lintegral_mono fun u => ?_
  --> u : ℝ
  --> ⊢ … ≤ ENNReal.ofReal M.β * (ENNReal.ofReal (↑M.D + 2) * (ENNReal.ofReal (Mmix 1 u / (↑M.D + 2)) * F (Real.exp u)))
  have := hS.β_pos
  --> this : 0 < M.β
  rw [← mul_assoc, ← mul_assoc, ← ENNReal.ofReal_mul this.le, ← ENNReal.ofReal_mul (by positivity), mul_comm,
    ← ofReal_measureReal, ← lmix_eq, ← hS.β]
  --> ⊢ ENNReal.ofReal (M.ν.real (Set.Ioi (Real.exp u))) * F (Real.exp u) ≤ ENNReal.ofReal (M.β * (↑M.D + 2) * ((lmix 0 u + lmix 1 u) / M.β / (↑M.D + 2))) * F (Real.exp u)
  gcongr
  --> ⊢ M.ν.real (Set.Ioi (Real.exp u)) ≤ M.β * (↑M.D + 2) * ((lmix 0 u + lmix 1 u) / M.β / (↑M.D + 2))
  field_simp
  --> ⊢ M.ν.real (Set.Ioi (Real.exp u)) ≤ lmix 0 u + lmix 1 u
  exact sub_le_iff_le_add'.1 (le_of_abs_le (hS.cdf u))

theorem Ok.le (h : Ok q) : Le false (law M lo q) (M.μ.map bare) := le_false.2 fun Φ k => by
  --> ⊢ J (law M lo q) Φ ≤ J (Measure.map bare M.μ) Φ
  rw [J_law k.meas k.nonneg, J_map k.meas meas_bare, J_μ hS (k.meas.fun_comp meas_bare)]
  --> ⊢ (mean M lo (Φ (bare 0)) fun y j => ∑ a ∈ range 1024, Φ (y, pt q j a)) ≤ mean M lo (Φ (bare 0)) fun y x => 1024 * Φ (bare y)
  exact mean_mono fun y hy j hj => have := (k.basis hy).2; by grw [k.sum, h j hj]; /-> y : ℝ;  hy : 0 ≤ y;  j : ℕ;  hj : j < MJ;  this : 0 ≤ Φ (y, 0, 1)  ⊢ 1024 * Φ (bare y) + (2 ^ 63 - 2 ^ 63) / 2 ^ 53 * Φ (y, 0, 1) ≤ 1024 * Φ (bare y) -/ simp

theorem Ok.full (h : Ok q) : Full M.μ (law M lo (fill q)) := fun Φ k => by
  --> ⊢ J (law M lo (fill q)) Φ = J M.μ fun y => Φ (bare y)
  have e (j) (hj : j < MJ) : mass (fill q) j 1024 = 2 ^ 63 := by
    refine (sum_congr rfl fun _ _ => abs_of_nonneg (by unfold fill; positivity)).trans (sum_add_distrib.trans ?_)
    --> ⊢ (∑ x ∈ range 1024, |q j x| + ∑ x ∈ range 1024, if x = 1023 then |2 ^ 63 - mass q j 1024| else 0) = 2 ^ 63
    rw [← mass, abs_of_nonneg (sub_nonneg.2 (h j hj))]
    --> ⊢ (mass q j 1024 + ∑ x ∈ range 1024, if x = 1023 then 2 ^ 63 - mass q j 1024 else 0) = 2 ^ 63
    simp
  rw [J_law k.meas k.nonneg, J_μ hS (k.meas.fun_comp meas_bare)]
  --> ⊢ (mean M lo (Φ (bare 0)) fun y j => ∑ a ∈ range 1024, Φ (y, pt (fill q) j a)) = mean M lo (Φ (bare 0)) fun y x => 1024 * Φ (bare y)
  apply le_antisymm <;> exact mean_mono (by simp +contextual [k.sum, e])

theorem map_law : (law M lo q).map Prod.fst = M.μ := ext_of_forall_lintegral_eq_of_IsFiniteMeasure fun f => by
  --> ⊢ ∫⁻ (x : ℝ), ↑(f x) ∂Measure.map Prod.fst (law M lo q) = ∫⁻ (x : ℝ), ↑(f x) ∂M.μ
  have := f.continuous.measurable
  --> this : Measurable ⇑f
  simp only [← ENNReal.ofReal_coe_nnreal, ← J.eq_1]
  --> ⊢ (J (Measure.map Prod.fst (law M lo q)) fun x => ↑(f x)) = J M.μ fun x => ↑(f x)
  rw [J_map (by fun_prop) measurable_fst, J_μ hS (by fun_prop), J_law (by fun_prop) (by simp)]
  --> ⊢ (mean M lo ↑(f (bare 0).1) fun y j => ∑ a ∈ range 1024, ↑(f (y, pt q j a).1)) = mean M lo ↑(f 0) fun y x => 1024 * ↑(f y)
  simp [bare]

theorem steps_valid : (steps M lo).Valid M :=
  ⟨time_mono, time_ends.1, time_ends.2, fun _ h => over_city ((ok_node (Nat.le_of_lt_succ h)).full hS) (map_law hS)⟩

end

end GT.Dom

end

section -- Half.Link



/-! The configuration model of a `Disc`. Its genie is a function of the observation of a `Port`. -/

namespace GT.Plant
open Finset DE

noncomputable section

variable {M : Model} {T : Type} [Fintype T] (vis : T × Kind M → Bool) (m m' : Menu M T)

/-- Roads that are not `vis` are seen by a `Port`, but do not exist. -/
def Menu.shown (v : T × Kind M) (s : Bool) : ℝ := (vis v).toNat * m.sh v.1 (v.2, s)

def Disc.road (d : Disc M) (e : d.Len) (s : Bool) (F F' : d.Fs) : ℝ :=
  d.dx e * (d.μs.p F * d.μs.p F') * pr (d.w e * (d.f F * d.f F')) s

theorem Disc.road_nonneg (d : Disc M) (e s F F') : 0 ≤ d.road e s F F' :=
  mul_nonneg (mul_nonneg (d.dx_nonneg e) (mul_nonneg (d.μs.nonneg F) (d.μs.nonneg F')))
    (pr_nonneg (mul_nonneg (wt_nonneg ..) (mul_nonneg (d.f_nonneg F) (d.f_nonneg F'))) s)

namespace Port
variable {d : Disc M} (B : Port d) (G G' : B.O → ℝ) (j : Kind M × Bool)

def pair : ℝ := ∑ F, ∑ F', ∑ k, d.road (j.1, k) j.2 F F' *
  ((B.far (j.1, k) F' F j.2).E G * (B.far (j.1, k) F F' j.2).E G')

theorem pair_comm : B.pair G G' j = B.pair G' G j := by
  rw [pair, sum_comm]
  --> ⊢ ∑ y, ∑ x, ∑ k, d.road (j.1, k) j.2 x y * ((B.far (j.1, k) y x j.2).E G * (B.far (j.1, k) x y j.2).E G') = B.pair G' G j
  simp only [pair, Disc.road, mul_comm]

theorem sum_pair : ∑ o, B.pair G (delta o) j * G' o = B.pair G G' j := by
  simp only [pair, Dst.E_delta, sum_mul, mul_assoc, sum_comm (γ := B.O) (α := d.Ξ),
    sum_comm (γ := B.O) (α := d.Fs), ← mul_sum]
  --> ⊢ ∑ x, ∑ x_1, ∑ x_2, d.road (j.1, x_2) j.2 x x_1 * ((B.far (j.1, x_2) x_1 x j.2).E G * ∑ i, (B.far (j.1, x_2) x x_1 j.2).p i * G' i) = ∑ F, ∑ F', ∑ k, d.road (j.1, k) j.2 F F' * ((B.far (j.1, k) F' F j.2).E G * (B.far (j.1, k) F F' j.2).E G')
  rfl

def seen (F : d.Fs) (y : d.Y) (s : Bool) (v : T × Kind M) (G : d.Fs → B.O → ℝ) : ℝ :=
  ∑ F', ∑ k, d.prior m y s (v.1, (v.2, k), F') * d.acc y s F ((v.2, k), F') *
    (B.far (v.2, k) F F' s).E (G F')

def blind {O : Type} (φ : d.Fs → B.O → O) : B.U T → Option ((T × Kind M) × O)
  | none => none
  | some (c, o) => if vis (c.1, c.2.1.1) then some ((c.1, c.2.1.1), φ c.2.2 o) else none

theorem E_blind {O : Type} (φ : d.Fs → B.O → O) (H : _ → ℝ) (F y s) :
    (B.ch m F y s).E (fun u => H (B.blind vis φ u)) =
      H none + ∑ v, (vis v).toNat * B.seen m F y s v fun F' o => H (some (v, φ F' o)) - H none := by
  refine eq_add_of_sub_eq' (((Dst.E_sub ..).trans (congrArg _ (Dst.E_const ..))).symm.trans ?_)
  --> ⊢ ((ch m B F y s).E fun a => H (blind vis B φ a) - H none) = …
  simp only [Dst.E, seen, Fintype.sum_option, blind, sub_self, mul_zero, zero_add, mul_sum,
    Fintype.sum_prod_type, sum_comm (γ := d.Fs) (α := d.Ξ)]
  --> ⊢ ∑ x, ∑ x_1, ∑ x_2, ∑ x_3, ∑ x_4, (ch m B F y s).p (some ((x, (x_1, x_2), x_3), x_4)) * (H (if vis (x, x_1) = true then some ((x, x_1), φ x_3 x_4) else none) - H none) = ∑ x, ∑ x_1, ∑ x_2, ∑ x_3, ∑ x_4, ↑(vis (x, x_1)).toNat * (d.prior m y s (x, (x_1, x_2), x_3) * d.acc y s F ((x_1, x_2), x_3) * ((B.far (x_1, x_2) F x_3 s).p x_4 * (H (some ((x, x_1), φ x_3 x_4)) - H none)))
  congr! 5
  --> x✝⁴ : T;  a✝⁴ : x✝⁴ ∈ univ;  x✝³ : Kind M;  a✝³ : x✝³ ∈ univ;  x✝² : d.Ξ;  a✝² : x✝² ∈ univ
  --> a✝¹ : x✝¹ ∈ univ;  x✝ : B.O;  a✝ : x✝ ∈ univ
  --> ⊢ (ch m B F y s).p (some ((x✝⁴, (x✝³, x✝²), x✝¹), x✝)) * (H (if vis (x✝⁴, x✝³) = true then some ((x✝⁴, x✝³), φ x✝¹ x✝) else none) - H none) = ↑(vis (x✝⁴, x✝³)).toNat * (d.prior m y s (x✝⁴, (x✝³, x✝²), x✝¹) * d.acc y s F ((x✝³, x✝²), x✝¹) * ((B.far (x✝³, x✝²) F x✝¹ s).p x✝ * (H (some ((x✝⁴, x✝³), φ x✝¹ x✝)) - H none)))
  cases vis _ <;> simp [ch, Dst.opt, mul_assoc]

end Port

namespace Disc
variable (d : Disc M) (j : Fin (M.D + 2)) (y : d.Y) (s : Bool) (F F' : d.Fs)
  (b : (Bool × (Fin (M.D + 1) → Bool)) × (Fin (M.D + 2) → Bool)) (e : d.Len)

/-- The inputs of a city and of its partner, whether the partner is on, and the bits of both. -/
abbrev Ty := (d.Cy × d.Cy) × (Bool × (Fin (M.D + 2) → Bool)) × (Fin (M.D + 2) → Bool)

abbrev Lab := d.Ty × Fin (M.D + 2)

def π : Dst d.Ty := (d.μc.sig fun _ => d.μc).sig fun x =>
  ((d.pick x.1 x.2).sig fun s => d.bits x.1 !s).sig fun h => d.bits x.2 h.1

def hids := (d.hid F s).sig fun h => d.bits (F ∘ .inr) h.1

def ty : d.Ty := ((ins j.succAbove y (F ∘ .inl), F ∘ .inr), (b.1.1, ins j.succAbove s b.1.2), b.2)

def lab (F : d.Fs) (y : d.Y) (s : Bool) : Dst d.Lab :=
  Dst.unif.bind fun j => (d.hids s F).map fun b => (d.ty j y s F b, j)

abbrev base : Port d := ⟨d.Lab, d.lab⟩

def ens : Cut.Ens d.Lab (T × Kind M) := fun v l l' =>
  ∑ s, m.shown vis v s * d.base.pair (delta l) (delta l') (v.2, s)

def dens : ℝ := d.μ.p y * d.μs.p F * pr (d.val y * d.f F) s

theorem ty_rest (σ : d.Ty) :
    d.ty j (σ.1.1 j) (σ.2.1.2 j) (d.rest σ.1.1 σ.1.2 j) ((σ.2.1.1, σ.2.1.2 ∘ j.succAbove), σ.2.2) = σ := by
  simp [ty, rest, ← (omits_succAbove j).eq_ins]

theorem ty_surj (σ : d.Ty) : ∃ y s F b, d.ty j y s F b = σ := ⟨_, _, _, _, d.ty_rest j σ⟩

theorem π_ty : d.π.p (d.ty j y s F b) = d.dens y s F * (d.hids s F).p b := by
  have h := omits_succAbove j
  --> h : Omits j j.succAbove
  simp only [π, dens, hids, Dst.sig, pick_bits, ← mul_assoc (pr ..), mul_assoc _ (pr ..), pr_hid]
  simp only [ty, Pre.μs, Dst.pi, Fintype.prod_sum_type, zs, cY, cond_true, cond_false]
  rw [h.prod, cw_succAbove j, onY_succAbove j (d.val ∘ ins _ _ _)]
  simp only [Function.comp_assoc, Function.comp_apply, h.ins_comp, h.ins_apply, h.ins_self]
  ring

theorem base_p (F' y' s') : (d.lab F' y' s').p (d.ty j y s F b, j) =
    delta s s' * (delta F F' * (delta y y' * ((d.hids s' F').p b / (M.D + 2)))) := by
  have this (j' b') : delta (d.ty j y s F b, j) (d.ty j' y' s' F' b', j') =
      delta s s' * (delta F F' * (delta y y' * (delta j j' * delta b b'))) := by
    simp only [delta, ite_zero_mul_ite_zero, mul_one]
    --> ⊢ (if (d.ty j y s F b, j) = (d.ty j' y' s' F' b', j') then 1 else 0) = if s = s' ∧ F = F' ∧ y = y' ∧ j = j' ∧ b = b' then 1 else 0
    congr 1
    --> ⊢ ((d.ty j y s F b, j) = (d.ty j' y' s' F' b', j')) = (s = s' ∧ F = F' ∧ y = y' ∧ j = j' ∧ b = b')
    by_cases h : j = j' <;> simp [h, ty, (omits_succAbove j').ins_inj]
    --> h : j = j'
    --> ⊢ ((y = y' ∧ F ∘ Sum.inl = F' ∘ Sum.inl) ∧ F ∘ Sum.inr = F' ∘ Sum.inr) ∧ (b.1.1 = b'.1.1 ∧ s = s' ∧ b.1.2 = b'.1.2) ∧ b.2 = b'.2 ↔ s = s' ∧ F = F' ∧ y = y' ∧ b = b'
    simp only [Prod.ext_iff, funext_iff (f := F), funext_iff (f := F ∘ _), Sum.forall, Function.comp]
    --> ⊢ ((y = y' ∧ ∀ (x : Fin (M.D + 1)), F (Sum.inl x) = F' (Sum.inl x)) ∧ ∀ (x : Fin (M.D + 2)), F (Sum.inr x) = F' (Sum.inr x)) ∧ … ↔ s = s' ∧ ((∀ (x : Fin (M.D + 1)), F (Sum.inl x) = F' (Sum.inl x)) ∧ ∀ (x : Fin (M.D + 2)), F (Sum.inr x) = F' (Sum.inr x)) ∧ y = y' ∧ (b.1.1 = b'.1.1 ∧ b.1.2 = b'.1.2) ∧ b.2 = b'.2
    tauto
  rw [← Dst.E_delta]
  --> ⊢ (d.lab F' y' s').E (delta (d.ty j y s F b, j)) = …
  simp only [lab, Dst.E_bind, Dst.E_map, this, ← Dst.mul_E, Dst.E_delta_mul,
    (d.hids s' F').E_delta]
  --> ⊢ delta s s' * (delta F F' * (delta y y' * (Dst.unif.p j * (d.hids s' F').p b))) = …
  congr 3
  --> ⊢ Dst.unif.p j * (d.hids s' F').p b = (d.hids s' F').p b / (↑M.D + 2)
  simp [Dst.unif, field]

theorem dens_mul (t : T) :
    d.dens y s F * (d.prior m y s (t, e, F') * d.acc y s F (e, F')) =
      m.sh t (e.1, s) * d.road e s F F' * (d.K e F').p y / (M.D + 2) := by
  rcases d.K_close y e F' with h | h
  --> h : (d.K e F').p y = 0
  · simp [prior, share, h]
  --> h : Close d.θ (d.val y) (d.w e * d.f F')
  have := congr($(d.mul_share y e F') * $(h.pr_mul (d.f_nonneg F) s))
  --> this : (↑M.D + 2) * d.μ.p y * d.share y e F' * (pr (d.val y * d.f F) s * ratio (d.val y) (d.w e * d.f F') (d.f F) s) = d.dx e * (d.μs.p F' * (d.K e F').p y) * pr (d.w e * d.f F' * d.f F) s
  rw [eq_div_iff (by positivity), road, mul_comm (d.f F), ← mul_assoc (d.w e), dens, prior, acc]
  --> ⊢ d.μ.p y * d.μs.p F * pr (d.val y * d.f F) s * (m.sh (t, e, F').1 ((t, e, F').2.1.1, s) * d.share y (t, e, F').2.1 (t, e, F').2.2 * ratio (d.val y) (d.w (e, F').1 * d.f (e, F').2) (d.f F) s) * (↑M.D + 2) = m.sh t (e.1, s) * (d.dx e * (d.μs.p F * d.μs.p F') * pr (d.w e * d.f F' * d.f F) s) * (d.K e F').p y
  linear_combination m.sh t (e.1, s) * d.μs.p F * this

theorem sum_ens (v l) (G : d.Lab → ℝ) : ∑ l', d.ens vis m v l l' * G l' =
    ∑ s, m.shown vis v s * d.base.pair (delta l) G (v.2, s) := by
  simp only [ens, sum_mul, ← d.base.sum_pair _ G, mul_sum, mul_assoc]
  --> ⊢ ∑ x, ∑ x_1, Menu.shown vis m v x_1 * (d.base.pair (delta l) (delta x) (v.2, x_1) * G x) = ∑ x, ∑ i, Menu.shown vis m v x * (d.base.pair (delta l) (delta i) (v.2, x) * G i)
  exact sum_comm

theorem sum_ens_ty (v) (G : d.Lab → ℝ) : ∑ l', d.ens vis m v (d.ty j y s F b, j) l' * G l' =
    d.π.p (d.ty j y s F b) * ((vis v).toNat * d.base.seen m F y s v fun _ => G) := by
  simp only [sum_ens, Port.pair, Dst.E_delta, Port.far, Dst.bind_p, d.base_p, ← Dst.mul_E, ← Dst.E_mul,
    mul_assoc (delta ..), mul_left_comm (d.road ..) (delta ..), mul_left_comm (m.shown ..) (delta ..),
    ← mul_sum, sum_delta]
  --> ⊢ Menu.shown vis m v s * ∑ i, ∑ i_1, d.road (v.2, i_1) s F i * ((d.K (v.2, i_1) i).p y * ((d.hids s F).p b / (↑M.D + 2)) * ((d.K (v.2, i_1) F).bind fun y => d.lab i y s).E G) = …
  simp only [Port.seen, mul_sum, π_ty, Menu.shown]
  --> ⊢ ∑ x, ∑ i, ↑(vis v).toNat * m.sh v.1 (v.2, s) * (d.road (v.2, i) s F x * ((d.K (v.2, i) x).p y * ((d.hids s F).p b / (↑M.D + 2)) * ((d.K (v.2, i) F).bind fun y => d.lab x y s).E G)) = ∑ x, ∑ i, d.dens y s F * (d.hids s F).p b * (↑(vis v).toNat * (d.prior m y s (v.1, (v.2, i), x) * d.acc y s F ((v.2, i), x) * (d.base.far (v.2, i) F x s).E G))
  congr! 2 with F' _ k
  --> F' : d.Fs;  a✝¹ : F' ∈ univ;  k : d.Ξ;  a✝ : k ∈ univ
  --> ⊢ ↑(vis v).toNat * m.sh v.1 (v.2, s) * (d.road (v.2, k) s F F' * ((d.K (v.2, k) F').p y * ((d.hids s F).p b / (↑M.D + 2)) * ((d.K (v.2, k) F).bind fun y => d.lab F' y s).E G)) = d.dens y s F * (d.hids s F).p b * (↑(vis v).toNat * (d.prior m y s (v.1, (v.2, k), F') * d.acc y s F ((v.2, k), F') * (d.base.far (v.2, k) F F' s).E G))
  linear_combination (norm := skip) -(vis v).toNat * (d.hids s F).p b *
    (d.base.far (v.2, k) F F' s).E G * d.dens_mul m y s F F' (v.2, k) v.1
  --> ⊢ … + -↑(vis v).toNat * (d.hids s F).p b * (d.base.far (v.2, k) F F' s).E G * (m.sh v.1 ((v.2, k).1, s) * d.road (v.2, k) s F F' * (d.K (v.2, k) F').p y / (↑M.D + 2)) - (… + -↑(vis v).toNat * (d.hids s F).p b * (d.base.far (v.2, k) F F' s).E G * (d.dens y s F * (d.prior m y s (v.1, (v.2, k), F') * d.acc y s F ((v.2, k), F')))) = 0
  simp only [Port.far]
  --> ⊢ … + -↑(vis v).toNat * (d.hids s F).p b * ((d.K (v.2, k) F).bind fun y => d.lab F' y s).E G * (m.sh v.1 (v.2, s) * d.road (v.2, k) s F F' * (d.K (v.2, k) F').p y / (↑M.D + 2)) - (d.dens y s F * (d.hids s F).p b * (↑(vis v).toNat * (… * ((d.K (v.2, k) F).bind fun y => d.lab F' y s).E G)) + -↑(vis v).toNat * (d.hids s F).p b * ((d.K (v.2, k) F).bind fun y => d.lab F' y s).E G * …) = 0
  ring

theorem load_ens : (d.ens vis m).load (d.ty j y s F b, j) =
    d.π.p (d.ty j y s F b) * ∑ v, (vis v).toNat * d.base.seen m F y s v fun _ _ => 1 := by
  simp only [mul_sum, ← sum_ens_ty, mul_one, Cut.Ens.load]

theorem valid_ens : (d.ens vis m).Valid d.π.p where
  symm v l l' := by simp only [ens, d.base.pair_comm (delta l)]
  nonneg v l l' := by
    --> ⊢ 0 ≤ ens vis m d v l l'
    simp only [ens, Port.pair, Dst.E_delta, Menu.shown]
    --> ⊢ 0 ≤ ∑ s, ↑(vis v).toNat * m.sh v.1 (v.2, s) * ∑ x, ∑ x_1, ∑ x_2, d.road (v.2, x_2) s x x_1 * ((d.base.far (v.2, x_2) x_1 x s).p l * (d.base.far (v.2, x_2) x x_1 s).p l')
    exact sum_nonneg fun s _ => mul_nonneg (by positivity [m.nonneg v.1 (v.2, s)]) <|
      sum_nonneg fun _ _ => sum_nonneg fun _ _ => sum_nonneg fun _ _ =>
      mul_nonneg (d.road_nonneg ..) (mul_nonneg (Dst.nonneg ..) (Dst.nonneg ..))
  load_le := ⟨_, d.θ_pos, fun ⟨σ, j⟩ => by
    --> ⊢ (ens vis m d).load (σ, j) ≤ (1 - d.θ) * d.π.p (σ, j).1
    obtain ⟨y, s, F, b, rfl⟩ := d.ty_surj j σ
    --> y : d.Y;  s : Bool;  F : d.Fs;  b : (Bool × (Fin (M.D + 1) → Bool)) × (Fin (M.D + 2) → Bool)
    --> ⊢ (ens vis m d).load (d.ty j y s F b, j) ≤ (1 - d.θ) * d.π.p (d.ty j y s F b, j).1
    rw [load_ens, mul_comm]
    --> ⊢ (∑ v, ↑(vis v).toNat * Port.seen m d.base F y s v fun x x_1 => 1) * d.π.p (d.ty j y s F b) ≤ …
    refine mul_le_mul_of_nonneg_right (le_trans ?_ (d.sum_acc m y s F)) (Dst.nonneg ..)
    --> ⊢ (∑ v, ↑(vis v).toNat * Port.seen m d.base F y s v fun x x_1 => 1) ≤ ∑ c, d.prior m y s c * d.acc y s F c.2
    simp only [Port.seen, Dst.E_const, mul_one, mul_sum, Fintype.sum_prod_type,
      sum_comm (γ := d.Fs) (α := d.Ξ)]
    --> ⊢ ∑ x, ∑ x_1, ∑ x_2, ∑ x_3, ↑(vis (x, x_1)).toNat * (d.prior m y s (x, (x_1, x_2), x_3) * d.acc y s F ((x_1, x_2), x_3)) ≤ ∑ x, ∑ x_1, ∑ y_1, ∑ y_2, d.prior m y s (x, (x_1, y_1), y_2) * d.acc y s F ((x_1, y_1), y_2)
    gcongr 4
    --> x✝² : T;  a✝³ : x✝² ∈ univ;  x✝¹ : Kind M;  a✝² : x✝¹ ∈ univ;  x✝ : d.Ξ;  a✝¹ : x✝ ∈ univ;  x : d.Fs
    --> a✝ : x ∈ univ
    --> ⊢ ↑(vis (x✝², x✝¹)).toNat * (d.prior m y s (x✝², (x✝¹, x✝), x) * d.acc y s F ((x✝¹, x✝), x)) ≤ d.prior m y s (x✝², (x✝¹, x✝), x) * d.acc y s F ((x✝¹, x✝), x)
    exact mul_le_of_le_one_left (mul_nonneg (d.prior_nonneg ..) (d.acc_nonneg ..))
      (Nat.cast_le_one.2 (Bool.toNat_le _))⟩

theorem ζ_nonneg (d : Disc M) : 0 ≤ M.ζ := by
  have := pos_of_mul_pos_left (one_pos.trans_le d.absent) (d.μ.nonneg _)
  --> this : 0 < 1 + M.ζ
  nlinarith [d.absent, d.μ.p_le_one d.y0]

theorem isNull_ens {c : T × Kind M → ℝ} {t : T} (hc : ∀ i, c (t, .inl i) = (i + 1 / 2) * M.Δ)
    (h : ∀ v s, m.shown vis v s = ∑ i, delta (t, .inl i) v) :
    (d.ens vis m).IsNull d.π.p c M.Δ M.nc M.ζ := by
  refine ⟨_, (d.μs.bind fun F => d.lab F d.y0 false).p, hc, fun ⟨σ, j⟩ => ⟨Dst.nonneg .., ?_⟩,
    Dst.sum _, fun v l l' => ?_⟩
  --> x✝ : d.Ty × Fin (M.D + 2);  σ : d.Ty;  j : Fin (M.D + 2)
  --> ⊢ (d.μs.bind fun F => d.lab F d.y0 false).p (σ, j) ≤ (1 + M.ζ) * d.π.p (σ, j).1 / ↑(M.D + 2)
  · have h0 : 0 ≤ (1 + M.ζ) * d.π.p σ := by positivity [d.ζ_nonneg, d.π.nonneg σ]
    obtain ⟨y, s, F, b, rfl⟩ := d.ty_surj j σ
    --> y : d.Y;  s : Bool;  F : d.Fs;  b : (Bool × (Fin (M.D + 1) → Bool)) × (Fin (M.D + 2) → Bool)
    --> h0 : 0 ≤ (1 + M.ζ) * d.π.p (d.ty j y s F b)
    --> ⊢ … (d.ty j y s F b, j) ≤ (1 + M.ζ) * d.π.p (d.ty j y s F b, j).1 / ↑(M.D + 2)
    simp only [d.μs.bind_p, d.base_p, ← Dst.mul_E, Dst.E_delta_mul]
    --> ⊢ delta s false * (d.μs.p F * (delta y d.y0 * ((d.hids false F).p b / (↑M.D + 2)))) ≤ (1 + M.ζ) * d.π.p (d.ty j y s F b) / ↑(M.D + 2)
    simp only [mul_div, Nat.cast_add, Nat.cast_two, delta]
    --> ⊢ (if s = false then 1 else 0) * (d.μs.p F * ((if y = d.y0 then 1 else 0) * (d.hids false F).p b)) / (↑M.D + 2) ≤ (1 + M.ζ) * d.π.p (d.ty j y s F b) / (↑M.D + 2)
    gcongr 1
    --> ⊢ … ≤ (1 + M.ζ) * d.π.p (d.ty j y s F b)
    split_ifs with hs hy <;> simp only [zero_mul, mul_zero, one_mul, h0]
    --> hs : s = false;  hy : y = d.y0
    --> ⊢ d.μs.p F * (d.hids false F).p b ≤ (1 + M.ζ) * d.π.p (d.ty j y s F b)
    subst hs hy
    --> h0 : 0 ≤ (1 + M.ζ) * d.π.p (d.ty j d.y0 false F b)
    --> ⊢ d.μs.p F * (d.hids false F).p b ≤ (1 + M.ζ) * d.π.p (d.ty j d.y0 false F b)
    simpa [π_ty, dens, d.val_y0, pr, pw, mul_assoc] using
      le_mul_of_one_le_left (mul_nonneg (d.μs.nonneg F) ((d.hids false F).nonneg b)) d.absent
  --> v : T × Kind M;  l l' : d.Ty × Fin (M.D + 2)
  --> ⊢ ens vis m d v l l' = ∑ i with (t, Sum.inl i) = v, M.Δ * ((d.μs.bind fun F => d.lab F d.y0 false).p l * (d.μs.bind fun F => d.lab F d.y0 false).p l')
  simp only [ens, h, sum_mul, sum_filter, sum_comm (γ := Bool)]
  --> ⊢ ∑ y, ∑ x, delta (t, Sum.inl y) v * d.base.pair (delta l) (delta l') (v.2, x) = ∑ a, if (t, Sum.inl a) = v then … else 0
  congr! 1 with i
  --> i : Fin M.nc;  a✝ : i ∈ univ  ⊢ ∑ x, delta (t, Sum.inl i) v * … = if (t, Sum.inl i) = v then … else 0
  rcases ne_or_eq (t, .inl i) v with hv | rfl
  --> hv : (t, Sum.inl i) ≠ v
  · simp [delta, hv]
  --> ⊢ ∑ x, delta (t, Sum.inl i) (t, Sum.inl i) * d.base.pair (delta l) (delta l') ((t, Sum.inl i).2, x) = if (t, Sum.inl i) = (t, Sum.inl i) then … else 0
  have this (k G F s) : d.base.far (.inl i, k) G F s = d.lab F d.y0 s := Dst.ext_E fun _ => by
    --> k : d.Ξ;  G F : d.Fs;  s : Bool;  x✝ : d.base.O → ℝ
    --> ⊢ (d.base.far (Sum.inl i, k) G F s).E x✝ = (d.lab F d.y0 s).E x✝
    simp [Port.far, Pre.K, Pre.inp, Pre.w, wt, d.qz_zero]
  simp only [Port.pair, this, Dst.E_delta, d.μs.bind_p]
  --> ⊢ ∑ x, delta (t, Sum.inl i) (t, Sum.inl i) * ∑ x_1, ∑ x_2, ∑ x_3, d.road (Sum.inl i, x_3) x x_1 x_2 * ((d.lab x_1 d.y0 x).p l * (d.lab x_2 d.y0 x).p l') = if True then M.Δ * ((d.μs.E fun a => (d.lab a d.y0 false).p l) * d.μs.E fun a => (d.lab a d.y0 false).p l') else 0
  simp only [road, Pre.w, wt, Sum.elim_inl, zero_mul, Pre.dx, Pre.mass, ← sum_mul, ← mul_sum _ _ M.Δ,
    d.ξ.sum, Dst.E, sum_mul_sum]
  --> ⊢ ∑ x, delta (t, Sum.inl i) (t, Sum.inl i) * ∑ x_1, ∑ x_2, M.Δ * 1 * (d.μs.p x_1 * d.μs.p x_2) * pr 0 x * … = if True then M.Δ * ∑ i, ∑ j, d.μs.p i * (d.lab i d.y0 false).p l * (d.μs.p j * (d.lab j d.y0 false).p l') else 0
  simp [pr, pw, delta, mul_sum]
  --> ⊢ ∑ x, ∑ x_1, M.Δ * (d.μs.p x * d.μs.p x_1) * ((d.lab x d.y0 false).p l * (d.lab x_1 d.y0 false).p l') = ∑ x, ∑ i, M.Δ * (d.μs.p x * (d.lab x d.y0 false).p l * (d.μs.p i * (d.lab i d.y0 false).p l'))
  congr! 2
  --> x✝¹ : d.Fs;  a✝¹ : x✝¹ ∈ univ;  x✝ : d.Fs;  a✝ : x✝ ∈ univ
  --> ⊢ M.Δ * (d.μs.p x✝¹ * d.μs.p x✝) * ((d.lab x✝¹ d.y0 false).p l * (d.lab x✝ d.y0 false).p l') = M.Δ * (d.μs.p x✝¹ * (d.lab x✝¹ d.y0 false).p l * (d.μs.p x✝ * (d.lab x✝ d.y0 false).p l'))
  ring

abbrev Deal.plan {d : Disc M} (C : d.Deal) : Cut.Plan d.Ty where
  Z := d.Cy × C.Z
  π := d.π.p
  opp σ := (σ.1.swap, (!σ.2.1.1, σ.2.2), σ.2.1.2)
  pick σ := !σ.2.1.1
  lik z σ := delta σ.1.2 z.1 * C.lik z.1 σ.2.1.1 z.2
  w t z := C.rate t z.2
  π_nonneg := d.π.nonneg
  π_sum := d.π.sum
  opp_opp _ := by simp
  π_opp := by
    --> ⊢ ∀ (s : d.Ty), d.π.p (s.1.swap, (!s.2.1.1, s.2.2), s.2.1.2) = d.π.p s
    rintro ⟨⟨x, x'⟩, ⟨s, b⟩, b'⟩
    --> x x' : d.Cy;  b' b : Fin (M.D + 2) → Bool
    --> ⊢ d.π.p (((x, x'), (s, b), b').1.swap, (!((x, x'), (s, b), b').2.1.1, ((x, x'), (s, b), b').2.2), ((x, x'), (s, b), b').2.1.2) = d.π.p ((x, x'), (s, b), b')
    have := d.cY_pos x
    --> this : 0 < d.cY x
    have := d.cY_pos x'
    --> this : 0 < d.cY x'
    cases s <;> simp only [π, Dst.sig, pick, ber, pr, pw, Bool.not, Prod.swap, if_true, Bool.false_eq_true,
      if_false] <;> field
  pick_opp _ := rfl
  lik_nonneg _ _ := mul_nonneg ((Dst.pure _).nonneg _) (C.lik_nonneg ..)
  w_cont := continuous_pi fun _ => C.rate_cont _
  w_nonneg _ _ _ := C.rate_nonneg ..
  w_sum t h _ := by simp only [Fintype.sum_prod_type, mul_left_comm _ (delta ..), ← mul_sum, sum_delta, C.sum t h]

theorem Deal.E_mate {d : Disc M} (C : d.Deal) (t x s) (P : Dst (_ → T)) (H) : ((C.mate t).K x s P).E H =
    ∑ u, C.tag t x s u * H (.inl u) + (1 - t) * P.E fun u => H (.inr u) :=
  (Fintype.sum_sum_type _).trans (by simp only [mate, Sum.elim_inl, Sum.elim_inr, Dst.E, mul_sum, mul_assoc])

theorem Deal.plan_tag {d : Disc M} (C : d.Deal) (t : unitInterval) (σ) (H : _ → ℝ) :
    ∑ u, C.plan.tag t σ u * H u = ∑ u, C.tag t σ.1.2 σ.2.1.1 u * H (u.map id (σ.1.2, ·)) := by
  simp only [Fintype.sum_sum_type, Cut.Plan.tag, tag, Fintype.sum_prod_type, mul_left_comm (_ / _) (delta ..),
    mul_assoc (delta ..), ← mul_sum, sum_delta]
  --> ⊢ ∑ x, (if x = !σ.2.1.1 then ↑t / 2 else 0) * H (Sum.inl x) + ∑ i, (∫ (τ : ℝ) in 0..↑t, C.rate τ i) / 2 * C.lik σ.1.2 σ.2.1.1 i * H (Sum.inr (σ.1.2, i)) = ∑ x, (↑t / 2 * delta x !σ.2.1.1) * H (Sum.map id (fun x => (σ.1.2, x)) (Sum.inl x)) + ∑ x, (∫ (u : ℝ) in 0..↑t, C.rate u x) / 2 * C.lik σ.1.2 σ.2.1.1 x * H (Sum.map id (fun x => (σ.1.2, x)) (Sum.inr x))
  simp [delta]

variable {O : Type} [Fintype O]

def bit : Dst Bool := ber (d.w e * d.f F * d.f F') (mul_nonneg (mul_nonneg (wt_nonneg ..) (d.f_nonneg F)) (d.f_nonneg F'))

/-- The sum over roads of a function of what is seen behind their ends. -/
def roads (P : d.Len → d.Fs → d.Fs → Bool → Dst O) (H : Kind M → O → O → ℝ) : ℝ :=
  ∑ e, d.dx e * d.μs.E fun F => d.μs.E fun F' => (d.bit F F' e).E fun s =>
    (P e F' F s).E fun o => (P e F F' s).E (H e.1 o)

def duo {U : Type} [Fintype U] (c : d.Inp U) (x x' : d.Cy) (s : Bool) := d.town x s fun i => c (d.rest x x' i) (x i)

def Rep (K : d.Lab → O → ℝ) (B : Port d) (φ : Bool → d.Fs → B.O → O) : Prop :=
  ∀ F y s, d.dens y s F ≠ 0 → ∀ H : O → ℝ,
    (d.lab F y s).E (fun l => ∑ o, K l o * H o) = (B.B F y s).E fun x => H (φ s F x)

namespace Rep
variable {d y s F F' b e} {K : d.Lab → O → ℝ} {B : Port d} {φ : Bool → d.Fs → B.O → O} (h : d.Rep K B φ) {σ : d.Ty}
include h

theorem far (hr : d.road e s F F' ≠ 0) (H : O → ℝ) :
    (d.base.far e F F' s).E (fun l => ∑ o, K l o * H o) = (B.far e F F' s).E fun x => H (φ s F' x) := by
  rw [Port.far, Port.far, Dst.E_bind, Dst.E_bind]
  --> ⊢ ((d.K e F).E fun a => (d.base.B F' a s).E fun l => ∑ o, K l o * H o) = (d.K e F).E fun a => (B.B F' a s).E fun x => H (φ s F' x)
  refine Dst.E_congr' _ fun y hy => h _ _ _ ?_ H
  --> y : d.Y;  hy : (d.K e F).p y ≠ 0  ⊢ d.dens y s F' ≠ 0
  have h1 := congr($(d.mul_share y e F) ≠ 0)
  --> h1 : ((↑M.D + 2) * d.μ.p y * d.share y e F ≠ 0) = (d.dx e * (d.μs.p F * (d.K e F).p y) ≠ 0)
  rw [road, ← mul_assoc (d.w e), ← ((d.K_close y e F).resolve_left hy).pr_mul (d.f_nonneg F')] at hr
  --> hr : d.dx e * (d.μs.p F * d.μs.p F') * (pr (d.val y * d.f F') s * ratio (d.val y) (d.w e * d.f F) (d.f F') s) ≠ 0
  simp only [dens, mul_ne_zero_iff] at hr h1 ⊢
  --> hr : (d.dx e ≠ 0 ∧ d.μs.p F ≠ 0 ∧ d.μs.p F' ≠ 0) ∧ pr (d.val y * d.f F') s ≠ 0 ∧ … ≠ 0
  --> h1 : ((↑M.D + 2 ≠ 0 ∧ d.μ.p y ≠ 0) ∧ d.share y e F ≠ 0) = (d.dx e ≠ 0 ∧ d.μs.p F ≠ 0 ∧ (d.K e F).p y ≠ 0)
  --> ⊢ (d.μ.p y ≠ 0 ∧ d.μs.p F' ≠ 0) ∧ pr (d.val y * d.f F') s ≠ 0
  exact ⟨⟨(h1.mpr ⟨hr.1.1, hr.1.2.1, hy⟩).1.2, hr.1.2.2⟩, hr.2.1⟩

theorem roads (p : Dst T) (hp : ∀ t j, m.sh t j = p.p t) (H : T × Kind M → O → O → ℝ) :
    ∑ v, ∑ l, ∑ l', d.ens vis m v l l' * ∑ o, ∑ o', K l o * K l' o' * H v o o' =
      d.roads (fun e G F s => (B.far e G F s).map (φ s F))
        fun i o o' => p.E fun t => (vis (t, i)).toNat * H (t, i) o o' := by
  trans ∑ v, ∑ s, m.shown vis v s * ∑ F, ∑ F', ∑ k, d.road (v.2, k) s F F' *
    (B.far (v.2, k) F' F s).E fun x => (B.far (v.2, k) F F' s).E fun x' => H v (φ s F x) (φ s F' x')
  --> ⊢ … = ∑ v, ∑ s, Menu.shown vis m v s * ∑ F, ∑ F', ∑ k, d.road (v.2, k) s F F' * (B.far (v.2, k) F' F s).E fun x => (B.far (v.2, k) F F' s).E fun x' => H v (φ s F x) (φ s F' x')
  · simp only [sum_ens, Port.pair, sum_comm (γ := d.Lab) (α := Bool), sum_comm (γ := d.Lab) (α := d.Fs),
      sum_comm (γ := d.Lab) (α := d.Ξ), ← mul_sum, Dst.E_delta, mul_assoc (K ..)]
    --> ⊢ (∑ x, ∑ x_1, Menu.shown vis m x x_1 * ∑ x_2, ∑ x_3, ∑ x_4, d.road (x.2, x_4) x_1 x_2 x_3 * ∑ i, (d.base.far (x.2, x_4) x_3 x_2 x_1).p i * (d.base.far (x.2, x_4) x_2 x_3 x_1).E fun l' => ∑ x_5, K i x_5 * ∑ i, K l' i * H x x_5 i) = …
    congr! 6 with v _ s _ F _ F' _ k
    --> v : T × Kind M;  a✝⁴ : v ∈ univ;  s : Bool;  a✝³ : s ∈ univ;  F : d.Fs;  a✝² : F ∈ univ;  F' : d.Fs
    --> a✝¹ : F' ∈ univ;  k : d.Ξ;  a✝ : k ∈ univ
    --> ⊢ (d.road (v.2, k) s F F' * ∑ i, (d.base.far (v.2, k) F' F s).p i * (d.base.far (v.2, k) F F' s).E fun l' => ∑ x, K i x * ∑ i, K l' i * H v x i) = …
    refine mul_eq_mul_left_iff.2 (or_iff_not_imp_right.2 fun hr => ?_)
    --> hr : ¬d.road (v.2, k) s F F' = 0
    --> ⊢ (∑ i, (d.base.far (v.2, k) F' F s).p i * (d.base.far (v.2, k) F F' s).E fun l' => ∑ x, K i x * ∑ i, K l' i * H v x i) = (B.far (v.2, k) F' F s).E fun x => (B.far (v.2, k) F F' s).E fun x' => H v (φ s F x) (φ s F' x')
    simp only [← h.far hr]
    --> ⊢ … = (B.far (v.2, k) F' F s).E fun x => (d.base.far (v.2, k) F F' s).E fun l => ∑ o, K l o * H v (φ s F x) o
    refine .trans (Dst.E_congr _ fun l => ?_) (h.far (by simpa only [road, mul_comm] using hr)
      fun o => (d.base.far (v.2, k) F F' s).E fun l => ∑ o', K l o' * H v o o')
    --> l : d.Lab
    --> ⊢ ((d.base.far (v.2, k) F F' s).E fun l' => ∑ x, K l x * ∑ i, K l' i * H v x i) = ∑ o, K l o * (d.base.far (v.2, k) F F' s).E fun l => ∑ o', K l o' * H v o o'
    simp only [Dst.mul_E, Dst.sum_E]
  --> ⊢ (∑ v, ∑ s, Menu.shown vis m v s * ∑ F, ∑ F', ∑ k, d.road (v.2, k) s F F' * (B.far (v.2, k) F' F s).E fun x => (B.far (v.2, k) F F' s).E fun x' => H v (φ s F x) (φ s F' x')) = …
  simp only [Disc.roads, Dst.E_map, Dst.E_comm _ p, ← Dst.mul_E]
  --> ⊢ … = ∑ x, d.dx x * p.E fun b => ↑(vis (b, x.1)).toNat * d.μs.E fun a => d.μs.E fun a_1 => (d.bit a a_1 x).E fun a_2 => (B.far x a_1 a a_2).E fun a_3 => (B.far x a a_1 a_2).E fun a_4 => H (b, x.1) (φ a_2 a a_3) (φ a_2 a_1 a_4)
  simp only [Dst.E.eq_1 p, Dst.E.eq_1 d.μs, Dst.E.eq_1 (α := Bool), mul_sum, Fintype.sum_prod_type,
    sum_comm (γ := Bool), sum_comm (α := d.Ξ), sum_comm (γ := T) (α := Kind M), Menu.shown, hp, road, bit, ber]
  congr! 6
  --> x✝⁵ : d.Ξ;  a✝⁵ : x✝⁵ ∈ univ;  x✝⁴ : Kind M;  a✝⁴ : x✝⁴ ∈ univ;  x✝³ : T;  a✝³ : x✝³ ∈ univ
  --> x✝² : d.Fs;  a✝² : x✝² ∈ univ;  x✝¹ : d.Fs;  a✝¹ : x✝¹ ∈ univ;  x✝ : Bool;  a✝ : x✝ ∈ univ  ⊢ (long)
  ring_nf

theorem child (hπ : d.π.p (d.ty j y s F b) ≠ 0) :
    Cut.child d.π.p (d.ens vis m) K (d.ty j y s F b, j) = ((B.ch m F y s).map (B.blind vis (φ s))).p := by
  ext u
  --> u : Option ((T × Kind M) × O)
  --> ⊢ Cut.child d.π.p (ens vis m d) K (d.ty j y s F b, j) u = ((Port.ch m B F y s).map (Port.blind vis B (φ s))).p u
  rw [Dst.map_p, B.E_blind]
  --> ⊢ … = delta u none + ∑ v, ↑(vis v).toNat * Port.seen m B F y s v fun F' o => delta u (some (v, φ s F' o)) - delta u none
  rcases u with _ | ⟨v, o⟩
  --> ⊢ Cut.child d.π.p (ens vis m d) K (d.ty j y s F b, j) none = delta none none + ∑ v, ↑(vis v).toNat * Port.seen m B F y s v fun F' o => delta none (some (v, φ s F' o)) - delta none none
  · rw [Cut.child, load_ens, mul_div_cancel_left₀ _ hπ]
    --> ⊢ (1 - ∑ v, ↑(vis v).toNat * Port.seen m d.base F y s v fun x x_1 => 1) = …
    simp [delta, Port.seen, sub_eq_add_neg]
  --> v : T × Kind M;  o : O
  --> ⊢ Cut.child d.π.p (ens vis m d) K (d.ty j y s F b, j) (some (v, o)) = delta (some (v, o)) none + ∑ v_1, ↑(vis v_1).toNat * Port.seen m B F y s v_1 fun F' o_1 => delta (some (v, o)) (some (v_1, φ s F' o_1)) - delta (some (v, o)) none
  simp only [Cut.child, div_mul_eq_mul_div, ← sum_div, sum_ens_ty, mul_div_cancel_left₀ _ hπ]
  --> ⊢ (↑(vis v).toNat * Port.seen m d.base F y s v fun x l' => K l' o) = …
  rw [Fintype.sum_eq_single v fun v' hv => by simp [Port.seen, delta, hv.symm]]
  --> ⊢ … = delta (some (v, o)) none + ↑(vis v).toNat * Port.seen m B F y s v fun F' o_1 => delta (some (v, o)) (some (v, φ s F' o_1)) - delta (some (v, o)) none
  have this (x) : delta (some (v, o)) (some (v, x)) = delta o x := by classical simp [delta]
  simp only [this, show delta (some (v, o)) none = 0 from if_neg nofun, sub_zero, zero_add, Port.seen]
  --> ⊢ (↑(vis v).toNat * ∑ x, ∑ x_1, d.prior m y s (v.1, (v.2, x_1), x) * d.acc y s F ((v.2, x_1), x) * (d.base.far (v.2, x_1) F x s).E fun l' => K l' o) = ↑(vis v).toNat * ∑ x, ∑ x_1, d.prior m y s (v.1, (v.2, x_1), x) * d.acc y s F ((v.2, x_1), x) * (B.far (v.2, x_1) F x s).E fun o_1 => delta o (φ s x o_1)
  congr! 3 with F' _ k
  --> F' : d.Fs;  a✝¹ : F' ∈ univ;  k : d.Ξ;  a✝ : k ∈ univ
  --> ⊢ (d.prior m y s (v.1, (v.2, k), F') * d.acc y s F ((v.2, k), F') * (d.base.far (v.2, k) F F' s).E fun l' => K l' o) = d.prior m y s (v.1, (v.2, k), F') * d.acc y s F ((v.2, k), F') * (B.far (v.2, k) F F' s).E fun o_1 => delta o (φ s F' o_1)
  by_cases hr : d.road (v.2, k) s F F' = 0
  --> hr : d.road (v.2, k) s F F' = 0
  · have := d.dens_mul m y s F F' (v.2, k) v.1
    --> this : d.dens y s F * (d.prior m y s (v.1, (v.2, k), F') * d.acc y s F ((v.2, k), F')) = m.sh v.1 ((v.2, k).1, s) * d.road (v.2, k) s F F' * (d.K (v.2, k) F').p y / (↑M.D + 2)
    rw [π_ty] at hπ
    --> hπ : d.dens y s F * (d.hids s F).p b ≠ 0
    rw [hr, mul_zero, zero_mul, zero_div, mul_eq_zero_iff_left (left_ne_zero_of_mul hπ)] at this
    --> this : d.prior m y s (v.1, (v.2, k), F') * d.acc y s F ((v.2, k), F') = 0
    simp only [this, zero_mul]
  --> hr : ¬d.road (v.2, k) s F F' = 0
  simp only [← h.far hr, mul_comm (K ..), sum_delta]

theorem child' (hπ : d.π.p σ ≠ 0) : Cut.child d.π.p (d.ens vis m) K (σ, j) =
    ((B.ch m (d.rest σ.1.1 σ.1.2 j) (σ.1.1 j) (σ.2.1.2 j)).map (B.blind vis (φ (σ.2.1.2 j)))).p := by
  rw [← h.child vis m j (by rwa [d.ty_rest j σ]), ty_rest]

theorem view (hπ : d.π.p σ ≠ 0) (H : _ → ℝ) : ∑ o, Cut.view d.π.p (d.ens vis m) K ∅ σ o * H o =
    (Dst.pi fun i => B.ch m (d.rest σ.1.1 σ.1.2 i) (σ.1.1 i) (σ.2.1.2 i)).E
      fun u => H fun i => B.blind vis (φ (σ.2.1.2 i)) (u i) := by
  rw [← Dst.E_map, ← Dst.pi_map]
  --> ⊢ … = (Dst.pi fun i => (Port.ch m B (d.rest σ.1.1 σ.1.2 i) (σ.1.1 i) (σ.2.1.2 i)).map (Port.blind vis B (φ (σ.2.1.2 i)))).E H
  simp only [Cut.view, notMem_empty, if_false, h.child' vis m _ hπ]
  --> ⊢ ∑ x, (∏ x_1, ((Port.ch m B (d.rest σ.1.1 σ.1.2 x_1) (σ.1.1 x_1) (σ.2.1.2 x_1)).map (Port.blind vis B (φ (σ.2.1.2 x_1)))).p (x x_1)) * H x = …
  rfl

theorem view_ty (hπ : d.π.p (d.ty j y s F b) ≠ 0) (H : _ → ℝ) :
    ∑ o, Cut.view d.π.p (d.ens vis m) K {j} (d.ty j y s F b) o * H o =
      (Dst.pi fun i => B.ch m (d.kid F y j (.inl i)) (F (.inl i)) (b.1.2 i)).E
        fun u => H (ins j.succAbove none fun i => B.blind vis (φ (b.1.2 i)) (u i)) := by
  have ho := omits_succAbove j
  --> ho : Omits j j.succAbove
  rw [← Dst.E_map _ _ fun u => H (ins _ none u), ← Dst.pi_map, ho.sum_ins, Fintype.sum_option]
  --> ⊢ ∑ F_1, Cut.view d.π.p (ens vis m d) K {j} (d.ty j y s F b) (ins j.succAbove none F_1) * H (ins j.succAbove none F_1) + ∑ i, ∑ F_1, Cut.view d.π.p (ens vis m d) K {j} (d.ty j y s F b) (ins j.succAbove (some i) F_1) * H (ins j.succAbove (some i) F_1) = (Dst.pi fun i => (Port.ch m B (d.kid F y j (Sum.inl i)) (F (Sum.inl i)) (b.1.2 i)).map (Port.blind vis B (φ (b.1.2 i)))).E fun u => H (ins j.succAbove none u)
  simp only [Cut.view, ho.prod, mem_singleton, ho.ne, if_false, if_true, h.child' vis m _ hπ]
  simp [ho.ins_self, ho.ins_apply, ty]
  --> ⊢ ∑ x, (∏ x_1, ((Port.ch m B (d.rest (ins j.succAbove y (F ∘ Sum.inl)) (F ∘ Sum.inr) (j.succAbove x_1)) (F (Sum.inl x_1)) (b.1.2 x_1)).map (Port.blind vis B (φ (b.1.2 x_1)))).p (x x_1)) * H (ins j.succAbove none x) = …
  rfl

end Rep

namespace Rep
variable {d} {B : Port d} {O : Cut.Chan d.Lab} {φ : d.Fs → B.O → O.O} (h : d.Rep O.K B fun _ => φ) (C : d.Deal) (t : unitInterval)
include h

theorem step : d.Rep (C.plan.step (d.ens vis m) t O).K (B.cut m C t) fun _ F x =>
    (x.1, ins x.1.succAbove none fun i => B.blind vis φ (x.2.1 i),
      x.2.2.map (Sum.map id (F ∘ .inr, ·)) fun u i => B.blind vis φ (u i)) := by
  unfold Cut.Plan.step
  dsimp only
  --> ⊢ d.Rep (fun l o => if o.1 = l.2 then Cut.view d.π.p (ens vis m d) O.K {l.2} l.1 o.2.1 * C.plan.mate (ens vis m d) (↑t) O.K l.1 o.2.2 else 0) (Port.cut m C t B) …
  intro F y s hd H
  --> F : d.Fs;  y : d.Y;  s : Bool;  hd : d.dens y s F ≠ 0
  --> H : Fin (M.D + 2) × Cut.View (M.D + 2) (T × Kind M) O.O × ((Bool ⊕ d.Cy × C.Z) ⊕ Cut.View (M.D + 2) (T × Kind M) O.O) → ℝ
  --> ⊢ ((d.lab F y s).E fun l => ∑ o, … l o * H o) = ((Port.cut m C t B).B F y s).E fun x => H ((fun x F x_1 => …) s F x)
  simp only [lab, fan, Dst.E_bind, Dst.E_map, Dst.E_sig]
  refine Dst.E_congr _ fun j => .trans (Dst.E_congr' (g := ?_) _ fun b hb => ?g) ?_
  --> j : Fin (M.D + 2)  ⊢ (Bool × (Fin (M.D + 1) → Bool)) × (Fin (M.D + 2) → Bool) → ℝ
  case g =>
    --> j : Fin (M.D + 2);  b : (Bool × (Fin (M.D + 1) → Bool)) × (Fin (M.D + 2) → Bool)
    --> hb : (d.hids s F).p b ≠ 0
    --> ⊢ ∑ x, (if x.1 = j then Cut.view d.π.p (ens vis m d) O.K {j} (d.ty j y s F b) x.2.1 * C.plan.mate (ens vis m d) (↑t) O.K (d.ty j y s F b) x.2.2 else 0) * H x = ?refine_1 b
    have hπ := (d.π_ty j ..).trans_ne (mul_ne_zero hd hb)
    --> hπ : d.π.p (d.ty j y s F b) ≠ 0
    simp only [Fintype.sum_prod_type, ite_mul, zero_mul, sum_ite_irrel, sum_const_zero, Fintype.sum_ite_eq',
      mul_assoc, ← mul_sum]
    --> ⊢ ∑ x, Cut.view d.π.p (ens vis m d) O.K {j} (d.ty j y s F b) x * ∑ i, C.plan.mate (ens vis m d) (↑t) O.K (d.ty j y s F b) i * H (j, x, i) = ?refine_1 b
    simp only [Fintype.sum_sum_type (α₁ := _ ⊕ _), Cut.Plan.mate, mul_assoc, ← mul_sum, h.view_ty vis m j hπ,
      h.view vis m ((C.plan.π_opp _).trans_ne hπ), C.plan_tag]
    exact rfl
  --> j : Fin (M.D + 2)  ⊢ (long)
  simp only [hids, Dst.E_sig, ty]
  refine Dst.E_congr _ fun b => .trans (Dst.E_comm ..) (Dst.E_congr _ fun u => ?_)
  --> b : Bool × (Fin (M.D + 1) → Bool);  u : Fin (M.D + 1) → B.U T  ⊢ (long)
  simp only [C.E_mate, town, Dst.E_bind, Dst.E_add, Dst.E_const, ← Dst.mul_E]
  rfl

theorem beats {ε : ℝ} (H : ∀ g : Bool → (_ → B.U T) → (_ → B.U T) → ℝ, (∀ s u u', |g s u u'| ≤ 1) →
    ∃ G : d.Cy → C.Z → _, d.μc.E (fun x => d.μc.E fun x' => (d.pick x x').E fun s =>
      (d.duo (B.ch m) x x' !s).E fun u =>
        (d.duo (B.ch m) x' x s).E (g s u) - (C.now t x' s).E fun z => g s u (G x' z)) ≤ ε) :
    C.plan.Beats (d.ens vis m) t O ε := by
  intro g hg
  --> g : Bool → Cut.View (M.D + 2) (T × Kind M) O.O → Cut.View (M.D + 2) (T × Kind M) O.O → ℝ
  --> hg : ∀ (x : Bool) (o o' : Cut.View (M.D + 2) (T × Kind M) O.O), |g x o o'| ≤ 1
  --> ⊢ ∃ G, ∑ s, C.plan.π s * ∑ o, Cut.view C.plan.π (ens vis m d) O.K ∅ s o * (∑ o', Cut.view C.plan.π (ens vis m d) O.K ∅ (C.plan.opp s) o' * g (C.plan.pick s) o o' - ∑ z, C.plan.w (↑t) z * C.plan.lik z s * g (C.plan.pick s) o (G z)) ≤ ε
  obtain ⟨G, H⟩ := H (fun s u u' => g (!s) (B.blind vis φ ∘ u) (B.blind vis φ ∘ u')) fun _ _ _ => hg ..
  --> G : d.Cy → C.Z → Fin (M.D + 2) → B.U T
  --> H : (d.μc.E fun x => d.μc.E fun x' => (d.pick x x').E fun s => (d.duo (Port.ch m B) x x' !s).E fun u => ((d.duo (Port.ch m B) x' x s).E fun u' => g (!s) (Port.blind vis B φ ∘ u) (Port.blind vis B φ ∘ u')) - (C.now t x' s).E fun z => g (!s) (Port.blind vis B φ ∘ u) (Port.blind vis B φ ∘ G x' z)) ≤ ε
  refine ⟨fun z => B.blind vis φ ∘ G z.1 z.2, le_of_eq_of_le (.trans (d.π.E_congr' (g := ?_) fun σ hπ => ?g) ?_) H⟩
  --> ⊢ d.Ty → ℝ
  case g =>
    --> σ : d.Ty;  hπ : d.π.p σ ≠ 0
    --> ⊢ ∑ o, Cut.view C.plan.π (ens vis m d) O.K ∅ σ o * (∑ o', Cut.view C.plan.π (ens vis m d) O.K ∅ (C.plan.opp σ) o' * g (C.plan.pick σ) o o' - ∑ z, C.plan.w (↑t) z * C.plan.lik z σ * g (C.plan.pick σ) o ((fun z => Port.blind vis B φ ∘ G z.1 z.2) z)) = ?refine_1 σ
    simp only [h.view vis m hπ, h.view vis m ((C.plan.π_opp _).trans_ne hπ), Fintype.sum_prod_type,
      mul_left_comm _ (delta ..), mul_assoc (delta ..), ← mul_sum, sum_delta]
    --> ⊢ ((Dst.pi fun i => Port.ch m B (d.rest σ.1.1 σ.1.2 i) (σ.1.1 i) (σ.2.1.2 i)).E fun u => ((Dst.pi fun i => Port.ch m B (d.rest σ.1.swap.1 σ.1.swap.2 i) (σ.1.swap.1 i) (σ.2.2 i)).E fun u_1 => g (!σ.2.1.1) (fun i => Port.blind vis B φ (u i)) fun i => Port.blind vis B φ (u_1 i)) - ∑ i, C.rate (↑t) i * C.lik σ.1.2 σ.2.1.1 i * g (!σ.2.1.1) (fun i => Port.blind vis B φ (u i)) (Port.blind vis B φ ∘ G σ.1.2 i)) = ?refine_1 σ
    exact rfl
  simp only [π, duo, town, Dst.E_sig, Dst.E_bind]
  congr! 8
  --> x✝³ x✝² : d.Cy;  x✝¹ : Bool;  x✝ : Fin (M.D + 2) → Bool  ⊢ (long)
  refine (Dst.E_comm ..).trans (Dst.E_congr _ fun u => ?_)
  --> u : Fin (M.D + 2) → B.U T  ⊢ (long)
  rw [Dst.E_sub, Dst.E_const]
  rfl

end Rep

theorem rep_genie (C : d.Deal) (t : unitInterval) :
    ∀ R, ∃ φ, d.Rep (C.plan.genie (d.ens vis m) t R).K ((Port.cut m C t)^[R] d.base) fun _ => φ
  | 0 => ⟨fun _ => id, fun _ _ _ _ H => Dst.E_congr _ fun l =>
    (Fintype.sum_eq_single l fun _ h => mul_eq_zero_of_left (if_neg h) _).trans
      (congr($(if_pos rfl) * _).trans (one_mul _))⟩
  | R + 1 => by
    --> ⊢ ∃ φ, d.Rep (C.plan.genie (ens vis m d) (↑t) (R + 1)).K ((Port.cut m C t)^[R + 1] d.base) fun x => φ
    rw [Cut.Plan.genie, Function.iterate_succ_apply', Function.iterate_succ_apply']
    --> ⊢ ∃ φ, d.Rep (C.plan.step (ens vis m d) (↑t) ((C.plan.step (ens vis m d) ↑t)^[R] { O := d.Ty × Fin (M.D + 2), fin := instFintypeProd d.Ty (Fin (M.D + 2)), K := fun l o => if o = l then 1 else 0 })).K (Port.cut m C t ((Port.cut m C t)^[R] d.base)) fun x => φ
    exact (rep_genie C t R).elim fun _ h => ⟨_, h.step vis m C t⟩

end Disc

end

end GT.Plant

end

section -- Gen2.Mc.Arith


/-! The sampler's integer arithmetic. -/

namespace GT.Mc
open MeasureTheory Finset Real Chance Numerics
open scoped ENNReal NNReal

noncomputable section
set_option maxHeartbeats 200000

variable {x y : ℝ} {a b c i k n v : ℕ}

theorem floor_or (x n s) : Mfloor x n s = n ∨ Mfloor x n s ≤ x := by
  fun_induction Mfloor with
  --> ⊢ n✝ = n✝ ∨ ↑n✝ ≤ x
  | case1 => simp
  --> h✝ : ¬s = 0
  --> ih : (Mfloor x (if h : x < ↑(n + s) then n else n + s) (s / 2) = if h : x < ↑(n + s) then n else n + s) ∨ ↑(Mfloor x (if h : x < ↑(n + s) then n else n + s) (s / 2)) ≤ x
  --> ⊢ Mfloor x (if x < ↑(n + s) then n else n + s) (s / 2) = n ∨ ↑(Mfloor x (if x < ↑(n + s) then n else n + s) (s / 2)) ≤ x
  | case2 n s _ ih => split_ifs at * with h; /-> h : x < ↑(n + s);  ih : Mfloor x n (s / 2) = n ∨ ↑(Mfloor x n (s / 2)) ≤ x  ⊢ Mfloor x n (s / 2) = n ∨ ↑(Mfloor x n (s / 2)) ≤ x -/ exacts [ih, .inr (ih.elim (fun e => by rwa [e, ← not_lt]) id)]

theorem floor_le (h : 0 ≤ x) (s) : Mfloor x 0 s ≤ x := (floor_or x 0 s).elim (by simp +contextual [h]) id

theorem lt_floor (k) (h : x < n + 2 * 2 ^ k) : x < Mfloor x n (2 ^ k) + 1 := by
  induction k generalizing n with rw [Mfloor, if_neg (by simp)]
  --> h : x < ↑n + 2 * 2 ^ 0  ⊢ x < ↑(Mfloor x (if x < ↑(n + 2 ^ 0) then n else n + 2 ^ 0) (2 ^ 0 / 2)) + 1
  | zero => rw [Mfloor]; norm_num; /-> ⊢ x < (if x < ↑n + 1 then ↑n else ↑n + 1) + 1 -/ grind
  --> ih : ∀ {n : ℕ}, x < ↑n + 2 * 2 ^ k → x < ↑(Mfloor x n (2 ^ k)) + 1;  h : x < ↑n + 2 * 2 ^ (k + 1)
  --> ⊢ x < ↑(Mfloor x (if x < ↑(n + 2 ^ (k + 1)) then n else n + 2 ^ (k + 1)) (2 ^ (k + 1) / 2)) + 1
  | succ k ih => rw [pow_succ, Nat.mul_div_cancel _ two_pos]; apply ih; push_cast; /-> ⊢ x < (if x < ↑n + 2 ^ k * 2 then ↑n else ↑n + 2 ^ k * 2) + 2 * 2 ^ k -/ grind

def ex (x : ℝ) : ℝ≥0 := (exp (x / 8388608)).toNNReal

theorem coe_ex : (ex x : ℝ) = exp (x / 8388608) := coe_toNNReal _ (exp_pos _).le

@[simp] theorem ex_pos (x) : 0 < ex x := by simp [ex, exp_pos]

@[simp] theorem ex_ne : ex x ≠ 0 := (ex_pos x).ne'

@[simp] theorem ex_zero : ex 0 = 1 := by simp [ex]

theorem ex_add (x y) : ex (x + y) = ex x * ex y := by ext; /-> ⊢ ↑(ex (x + y)) = ↑(ex x * ex y) -/ simp [coe_ex, add_div, exp_add]

theorem ex_sub (x y) : ex (x - y) = ex x / ex y := by ext; /-> ⊢ ↑(ex (x - y)) = ↑(ex x / ex y) -/ simp [coe_ex, sub_div, exp_sub]

@[gcongr] theorem ex_mono (h : x ≤ y) : ex x ≤ ex y := by unfold ex; /-> ⊢ (rexp (x / 8388608)).toNNReal ≤ (rexp (y / 8388608)).toNNReal -/ gcongr

theorem one_le_ex (h : 0 ≤ x) : 1 ≤ ex x := ex_zero ▸ ex_mono h

theorem soft_near (hx : 0 ≤ x) (h : |x - y| ≤ 1) :
    log (1 + exp (-y)) - log (1 + exp (-x)) - sigmoid (-x) * (x - y) ∈ Set.Icc 0 ((x - y) ^ 2 / 2) := by
  have s0 := sigmoid_nonneg (-x)
  --> s0 : 0 ≤ (-x).sigmoid
  have s1 : sigmoid (-x) ≤ 2⁻¹ := sigmoid_zero ▸ sigmoid_le (by simpa)
  have a := convexOn_exp.2 (x := x - y) trivial (y := 0) trivial s0 (by linarith) (add_sub_cancel ..)
  --> a : rexp ((-x).sigmoid • (x - y) + (1 - (-x).sigmoid) • 0) ≤ (-x).sigmoid • rexp (x - y) + (1 - (-x).sigmoid) • rexp 0
  simp only [smul_eq_mul, mul_zero, add_zero, exp_zero, mul_one] at a
  --> a : rexp ((-x).sigmoid * (x - y)) ≤ (-x).sigmoid * rexp (x - y) + (1 - (-x).sigmoid)
  have p := (exp_pos _).trans_le a
  --> p : 0 < (-x).sigmoid * rexp (x - y) + (1 - (-x).sigmoid)
  rw [← log_div (by positivity) (by positivity), show _ / (1 + exp (-x)) = sigmoid (-x) * exp (x - y) + (1 - sigmoid (-x)) by
    simp [sigmoid, exp_sub, exp_neg]; /-> ⊢ (1 + (rexp y)⁻¹) / (1 + (rexp x)⁻¹) = (1 + rexp x)⁻¹ * (rexp x / rexp y) + (1 - (1 + rexp x)⁻¹) -/ field]
  --> ⊢ log ((-x).sigmoid * rexp (x - y) + (1 - (-x).sigmoid)) - (-x).sigmoid * (x - y) ∈ Set.Icc 0 ((x - y) ^ 2 / 2)
  constructor
  --> ⊢ 0 ≤ log ((-x).sigmoid * rexp (x - y) + (1 - (-x).sigmoid)) - (-x).sigmoid * (x - y)
  · linarith [(le_log_iff_exp_le p).2 a]
  --> ⊢ log ((-x).sigmoid * rexp (x - y) + (1 - (-x).sigmoid)) - (-x).sigmoid * (x - y) ≤ (x - y) ^ 2 / 2
  · linear_combination log_le_sub_one_of_pos p + sigmoid (-x) * le_of_abs_le (abs_exp_sub_one_sub_id_le h) + (x - y) ^ 2 * s1

theorem soft_mem (i : ℕ) : 8388608 * log (1 + exp (-(i / 1024))) - Msoft i ∈ Set.Icc 0 1 ∧ Msoft i < 2 ^ 32 := by
  have h : log (1 + exp (-(i / 1024))) ≤ 1 := (log_le_sub_one_of_pos (by positivity)).trans (by simp; /-> ⊢ 0 ≤ ↑i / 1024 -/ positivity)
  have a : (Msoft i : ℝ) ≤ _ := floor_le (mul_nonneg (by simp) (log_nonneg (by bound))) _
  --> a : ↑(Msoft i) ≤ 8388608 * log (1 + rexp (-(↑i / 1024)))
  have b : _ < (Msoft i : ℝ) + 1 := lt_floor 23 (by linarith)
  --> b : 8388608 * log (1 + rexp (-(↑i / 1024))) < ↑(Msoft i) + 1
  exact ⟨⟨by linarith, by linarith⟩, by rify; /-> ⊢ ↑(Msoft i) < 2 ^ 32 -/ linarith⟩

theorem lse_mem (a b : ℕ) : ex a + ex b ≤ ex (Mlse a b) ∧ ex (Mlse a b) ≤ ex 4 * (ex a + ex b) := by
  wlog h : a ≤ b
  --> this : ∀ (a b : ℕ), a ≤ b → ex ↑a + ex ↑b ≤ ex ↑(Mlse a b) ∧ ex ↑(Mlse a b) ≤ ex 4 * (ex ↑a + ex ↑b)
  --> h : ¬a ≤ b
  · simpa [Mlse, max_comm, min_comm, add_comm] using this b a (by omega)
  --> h : a ≤ b
  obtain ⟨x, rfl⟩ := exists_add_of_le h
  --> x : ℕ;  h : a ≤ a + x
  --> ⊢ ex ↑a + ex ↑(a + x) ≤ ex ↑(Mlse a (a + x)) ∧ ex ↑(Mlse a (a + x)) ≤ ex 4 * (ex ↑a + ex ↑(a + x))
  obtain ⟨i, s, hs, e⟩ : ∃ i, ∃ s < 8192, x = 8192 * i + s := ⟨x / 8192, x % 8192, by omega⟩
  obtain ⟨m, b⟩ := soft_mem i
  --> m : 8388608 * log (1 + rexp (-(↑i / 1024))) - ↑(Msoft i) ∈ Set.Icc 0 1;  b : Msoft i < 2 ^ 32
  have m' := (soft_mem (i + 1)).1
  --> m' : 8388608 * log (1 + rexp (-(↑(i + 1) / 1024))) - ↑(Msoft (i + 1)) ∈ Set.Icc 0 1
  obtain ⟨r, hr, e'⟩ : ∃ r < 8192, 8192 * Mlse a (a + x) + r = 8192 * (a + x + 3) + (Msoft i * (8192 - s) + Msoft (i + 1) * s) := by
    simp only [Mlse, max_eq_right h, min_eq_left h, add_tsub_cancel_left, show x / 8192 = i ∧ x % 8192 = s by omega,
      show Mchord i % 4294967296 = Msoft i ∧ Mchord i / 4294967296 = Msoft (i + 1) by unfold Mchord; /-> ⊢ (Msoft (i + 1) * 4294967296 + Msoft i) % 4294967296 = Msoft i ∧ (Msoft (i + 1) * 4294967296 + Msoft i) / 4294967296 = Msoft (i + 1) -/ omega]
    --> ⊢ ∃ r < 8192, 8192 * (a + x + … / 8192 + 3) + r = 8192 * (a + x + 3) + (Msoft i * (8192 - s) + Msoft (i + 1) * s)
    generalize _ + _ * s = t
    --> t : ℕ  ⊢ ∃ r < 8192, 8192 * (a + x + t / 8192 + 3) + r = 8192 * (a + x + 3) + t
    exact ⟨t % 8192, by omega⟩
  rify [hs.le] at e e' hr hs
  --> e : ↑x = 8192 * ↑i + ↑s
  --> e' : 8192 * ↑(Mlse a (a + x)) + ↑r = 8192 * (↑a + ↑x + 3) + (↑(Msoft i) * (8192 - ↑s) + ↑(Msoft (i + 1)) * ↑s)
  --> hr : ↑r < 8192;  hs : ↑s < 8192
  have p := soft_near (x := x / 8388608) (y := i / 1024) (by positivity) (by grind)
  --> p : log (1 + rexp (-(↑i / 1024))) - log (1 + rexp (-(↑x / 8388608))) - (-(↑x / 8388608)).sigmoid * (↑x / 8388608 - ↑i / 1024) ∈ Set.Icc 0 ((↑x / 8388608 - ↑i / 1024) ^ 2 / 2)
  have q := soft_near (x := x / 8388608) (y := (i + 1) / 1024) (by positivity) (by grind)
  --> q : log (1 + rexp (-((↑i + 1) / 1024))) - log (1 + rexp (-(↑x / 8388608))) - (-(↑x / 8388608)).sigmoid * (↑x / 8388608 - (↑i + 1) / 1024) ∈ Set.Icc 0 ((↑x / 8388608 - (↑i + 1) / 1024) ^ 2 / 2)
  rw [show ex a + ex ↑(a + x) = ex (a + x + 8388608 * log (1 + exp (-(x / 8388608)))) by
    ext; simp [ex_add, coe_ex]; rw [exp_log (by positivity), exp_neg]; field, ← ex_add]
  --> ⊢ ex (↑a + ↑x + 8388608 * log (1 + rexp (-(↑x / 8388608)))) ≤ ex ↑(Mlse a (a + x)) ∧ ex ↑(Mlse a (a + x)) ≤ ex (4 + (↑a + ↑x + 8388608 * log (1 + rexp (-(↑x / 8388608)))))
  push_cast [e] at p q m' e' ⊢
  --> p : log (1 + rexp (-(↑i / 1024))) - log (1 + rexp (-((8192 * ↑i + ↑s) / 8388608))) - (-((8192 * ↑i + ↑s) / 8388608)).sigmoid * ((8192 * ↑i + ↑s) / 8388608 - ↑i / 1024) ∈ Set.Icc 0 (((8192 * ↑i + ↑s) / 8388608 - ↑i / 1024) ^ 2 / 2)
  --> q : log (1 + rexp (-((↑i + 1) / 1024))) - log (1 + rexp (-((8192 * ↑i + ↑s) / 8388608))) - (-((8192 * ↑i + ↑s) / 8388608)).sigmoid * ((8192 * ↑i + ↑s) / 8388608 - (↑i + 1) / 1024) ∈ Set.Icc 0 (((8192 * ↑i + ↑s) / 8388608 - (↑i + 1) / 1024) ^ 2 / 2)
  --> m' : 8388608 * log (1 + rexp (-((↑i + 1) / 1024))) - ↑(Msoft (i + 1)) ∈ Set.Icc 0 1
  --> e' : 8192 * ↑(Mlse a (a + x)) + ↑r = 8192 * (↑a + (8192 * ↑i + ↑s) + 3) + …
  --> ⊢ ex (↑a + (8192 * ↑i + ↑s) + 8388608 * log (1 + rexp (-((8192 * ↑i + ↑s) / 8388608)))) ≤ ex ↑(Mlse a (a + x)) ∧ ex ↑(Mlse a (a + x)) ≤ ex (4 + (↑a + (8192 * ↑i + ↑s) + 8388608 * log (1 + rexp (-((8192 * ↑i + ↑s) / 8388608)))))
  have s0 := s.cast_nonneg (α := ℝ)
  --> s0 : 0 ≤ ↑s
  generalize (s : ℝ) = s at *
  --> s : ℝ;  e : ↑x = 8192 * ↑i + s;  hs : s < 8192
  --> p : log (1 + rexp (-(↑i / 1024))) - log (1 + rexp (-((8192 * ↑i + s) / 8388608))) - (-((8192 * ↑i + s) / 8388608)).sigmoid * ((8192 * ↑i + s) / 8388608 - ↑i / 1024) ∈ Set.Icc 0 (((8192 * ↑i + s) / 8388608 - ↑i / 1024) ^ 2 / 2)
  --> q : log (1 + rexp (-((↑i + 1) / 1024))) - log (1 + rexp (-((8192 * ↑i + s) / 8388608))) - (-((8192 * ↑i + s) / 8388608)).sigmoid * ((8192 * ↑i + s) / 8388608 - (↑i + 1) / 1024) ∈ Set.Icc 0 (((8192 * ↑i + s) / 8388608 - (↑i + 1) / 1024) ^ 2 / 2)
  --> e' : 8192 * ↑(Mlse a (a + x)) + ↑r = 8192 * (↑a + (8192 * ↑i + s) + 3) + (↑(Msoft i) * (8192 - s) + ↑(Msoft (i + 1)) * s)
  --> s0 : 0 ≤ s
  --> ⊢ ex (↑a + (8192 * ↑i + s) + 8388608 * log (1 + rexp (-((8192 * ↑i + s) / 8388608)))) ≤ ex ↑(Mlse a (a + x)) ∧ ex ↑(Mlse a (a + x)) ≤ ex (4 + (↑a + (8192 * ↑i + s) + 8388608 * log (1 + rexp (-((8192 * ↑i + s) / 8388608)))))
  have s1 := sub_pos.2 hs
  --> s1 : 0 < 8192 - s
  constructor <;> apply ex_mono
  --> ⊢ ↑a + (8192 * ↑i + s) + 8388608 * log (1 + rexp (-((8192 * ↑i + s) / 8388608))) ≤ ↑(Mlse a (a + x))
  · linear_combination 1024 * ((8192 - s) * p.1 + s * q.1) + ((8192 - s) * m.2 + s * m'.2 - e' + hr) / 8192
  --> ⊢ ↑(Mlse a (a + x)) ≤ 4 + (↑a + (8192 * ↑i + s) + 8388608 * log (1 + rexp (-((8192 * ↑i + s) / 8388608))))
  · linear_combination 1024 * ((8192 - s) * p.2 + s * q.2) + ((8192 - s) * m.1 + s * m'.1 + e' + r.cast_nonneg (α := ℝ)) / 8192 +
      sq_nonneg (s - 4096 : ℝ) / 2 ^ 24

theorem exp_le (a b : ℕ) : Mexp (a - b) ≤ 2 ^ 63 * ex (b - a) := by
  grw [← ex_mono (x := -↑(a - b)) (by simp; norm_cast; omega), ← NNReal.coe_le_coe]
  --> ⊢ ↑↑(Mexp (a - b)) ≤ ↑(2 ^ 63 * ex (-↑(a - b)))
  generalize a - b = x
  --> x : ℕ  ⊢ ↑↑(Mexp x) ≤ ↑(2 ^ 63 * ex (-↑x))
  nth_rw 2 [← x.div_add_mod 8192]
  --> ⊢ ↑↑(Mexp x) ≤ ↑(2 ^ 63 * ex (-↑(8192 * (x / 8192) + x % 8192)))
  push_cast [coe_ex, Mexp, Mdecay]
  --> ⊢ ↑(Mfloor (1099511627776 * rexp (-(↑(x / 8192) / 1024))) 0 1099511627776) * ↑(8388608 - ↑(x % 8192)) ≤ 2 ^ 63 * rexp (-(8192 * ↑(x / 8192) + ↑(x % 8192)) / 8388608)
  grw [floor_le (by positivity), neg_add, add_div, exp_add, mul_assoc, ← add_one_le_exp (-↑(x % _) / _), NNReal.coe_sub (by norm_cast; /-> ⊢ x % 8192 ≤ 8388608 -/ omega)]
  --> ⊢ 1099511627776 * (rexp (-(↑(x / 8192) / 1024)) * (↑8388608 - ↑↑(x % 8192))) ≤ 2 ^ 63 * (rexp (-(8192 * ↑(x / 8192)) / 8388608) * (-↑(x % 8192) / 8388608 + 1))
  push_cast
  --> ⊢ 1099511627776 * (rexp (-(↑(x / 8192) / 1024)) * (8388608 - ↑(x % 8192))) ≤ …
  exact le_of_eq (by ring_nf)

theorem count_lt {R} [Semiring R] [PartialOrder R] [IsOrderedRing R] [CanonicallyOrderedAdd R] (n k : ℕ) (r : R) :
    ∑ u ∈ range n, (if u < k then r else 0) ≤ k * r := by
  grw [← sum_filter, sum_le_sum_of_subset (t := range k) (by grind)]; /-> ⊢ ∑ x ∈ range k, r ≤ ↑k * r -/ simp

theorem coin_le {φ : ℕ → ℝ≥0∞} (h : φ 2 = 0) (i) (t a b : ℕ) :
    𝐄 d, φ (Mcoin (randint d i (2 ^ 63)) t a b) ≤ ex (a - t) * φ 1 + ex (b - t) * φ 0 := by
  have e (a) := ENNReal.coe_le_coe.2 (exp_le t a)
  --> e : ∀ (a : ℕ), ↑↑(Mexp (t - a)) ≤ ↑(2 ^ 63 * ex (↑a - ↑t))
  push_cast at e
  --> e : ∀ (a : ℕ), ↑(Mexp (t - a)) ≤ 2 ^ 63 * ↑(ex (↑a - ↑t))
  refine (E_rand i (by simp) fun u => φ (Mcoin u t a b)).trans_le (ENNReal.div_le_of_le_mul ?_)
  --> ⊢ ∑ k ∈ range (2 ^ 63), φ (Mcoin k t a b) ≤ (↑(ex (↑a - ↑t)) * φ 1 + ↑(ex (↑b - ↑t)) * φ 0) * ↑(2 ^ 63)
  grw [sum_le_sum (g := fun u => (if u < Mexp (t - a) then φ 1 else 0) + if 2 ^ 63 - 1 - u < Mexp (t - b) then φ 0 else 0)
    fun u _ => by simp only [Mcoin, Nat.reducePow]; split_ifs <;> simp [h], sum_add_distrib,
    sum_range_reflect (fun u => if u < _ then _ else _), count_lt, count_lt, e, e]
  --> ⊢ 2 ^ 63 * ↑(ex (↑a - ↑t)) * φ 1 + 2 ^ 63 * ↑(ex (↑b - ↑t)) * φ 0 ≤ …
  exact le_of_eq (by push_cast; /-> ⊢ … = … * 9223372036854775808 -/ ring)

theorem down_le (r u i) : Mdown r u i ≤ i := by fun_induction Mdown <;> omega

theorem ratio_le (s a b u) : Mratio s a b u ≤ MC := (down_le ..).trans (down_le ..)

theorem C_lt : MC < 256 := by simp [MC]

theorem taylor {F p q : ℝ → ℝ} (hF : ∀ u, HasDerivAt F (p u) u) (hp : ∀ u, HasDerivAt p (q u) u) (h0 : ∀ u, 0 < p u)
    (hq : ∀ u, |q u| ≤ 0.96 * p u) (h : |y - x| ≤ 0.01) : |F y - F x - p x * (y - x)| ≤ p x * |y - x| * |y - x| := by
  refine le_of_eq_of_le (by simp; ring_nf) <| (convex_uIcc x y).norm_image_sub_le_of_norm_hasDerivWithin_le
    (fun u _ => ((hF u).sub (hasDerivAt_const_mul (p x))).hasDerivWithinAt) (fun u hu => ?_) Set.left_mem_uIcc Set.right_mem_uIcc
  --> u : ℝ;  hu : u ∈ Set.uIcc x y  ⊢ ‖p u - p x‖ ≤ p x * |y - x|
  have l := convex_univ.norm_image_sub_le_of_norm_hasDerivWithin_le (x := x) (y := u) (C := 0.96)
    (fun u _ => ((hp u).log (h0 u).ne').hasDerivWithinAt) (by simp [abs_of_pos, h0, div_le_iff₀, hq]) trivial trivial
  --> l : ‖log (p u) - log (p x)‖ ≤ 0.96 * ‖u - x‖
  rw [show p u - p x = p x * (exp (log (p u) - log (p x)) - 1) by simp [exp_sub, exp_log, h0]; /-> ⊢ p u - p x = p x * (p u / p x - 1) -/ field [(h0 x).ne']]
  --> ⊢ ‖p x * (rexp (log (p u) - log (p x)) - 1)‖ ≤ p x * |y - x|
  generalize log _ - _ = r at l
  --> r : ℝ;  l : ‖r‖ ≤ 0.96 * ‖u - x‖  ⊢ ‖p x * (rexp r - 1)‖ ≤ p x * |y - x|
  simp only [norm_eq_abs, abs_mul, abs_of_pos (h0 x)] at l ⊢
  --> l : |r| ≤ 0.96 * |u - x|  ⊢ p x * |rexp r - 1| ≤ p x * |y - x|
  grw [Set.abs_sub_left_of_mem_uIcc hu] at l
  --> l : |r| ≤ 0.96 * |y - x|
  have := h0 x
  --> this : 0 < p x
  grw [← sub_add_cancel (_ - 1) r, abs_add_le, abs_exp_sub_one_sub_id_le (by linarith), ← sq_abs, l]
  --> ⊢ p x * ((0.96 * |y - x|) ^ 2 + 0.96 * |y - x|) ≤ p x * |y - x|
  gcongr; /-> ⊢ (0.96 * |y - x|) ^ 2 + 0.96 * |y - x| ≤ |y - x| -/ nlinarith [abs_nonneg (y - x)]

def pos (x : ℝ) : ℝ := x / 8388608 - 56

def cdf (f : ℕ) (u : ℝ) : ℝ := if f = 0 then exp (Mtop - Mmix f u) else 1 - Mmix f u / Mall

def pdf (f : ℕ) (u : ℝ) : ℝ := if f = 0 then cdf f u * Mmix (f + 1) u else Mmix (f + 1) u / Mall / 1.05

theorem deriv_mix2 (u) : HasDerivAt (Mmix 2) ((Mmix 2 u - 2 * Mmix 3 u) / 1.05) u := by
  have h (i) := ((hasDerivAt_neg u).div_const 1.05).exp.const_mul (Meu i)
  --> h : ∀ (i : ℕ), HasDerivAt (fun y => Meu i * rexp (-y / 1.05)) (Meu i * (rexp (-u / 1.05) * (-1 / 1.05))) u
  refine (HasDerivAt.fun_sum fun i _ => .const_mul (Mh i) <|
    (h i).fun_div (((h i).const_add 1).fun_pow 2) (by unfold Meu; positivity)).congr_deriv ?_
  --> ⊢ ∑ i ∈ range Ln, Mh i * ((Meu i * (rexp (-u / 1.05) * (-1 / 1.05)) * (1 + Meu i * rexp (-u / 1.05)) ^ 2 - Meu i * rexp (-u / 1.05) * (↑2 * (1 + Meu i * rexp (-u / 1.05)) ^ (2 - 1) * (Meu i * (rexp (-u / 1.05) * (-1 / 1.05))))) / ((1 + Meu i * rexp (-u / 1.05)) ^ 2) ^ 2) = (Mmix 2 u - 2 * Mmix 3 u) / 1.05
  simp only [Mmix, mul_sum, ← sum_sub_distrib, sum_div]
  --> ⊢ … = ∑ i ∈ range Ln, (Mh i * Mterm 2 (Meu i * rexp (-u / 1.05)) - 2 * (Mh i * Mterm 3 (Meu i * rexp (-u / 1.05)))) / 1.05
  congr! 1; norm_num [Mterm, Meu]; /-> x✝ : ℕ;  a✝ : x✝ ∈ range Ln  ⊢ (long) -/ field

variable (H : McFacts)
include H

theorem c_mono (h : a ≤ b) (hb : b ≤ 256) : Mc a ≤ Mc b := by
  induction h with
  --> hb : a ≤ 256  ⊢ Mc a ≤ Mc a
  | refl => rfl
  --> a✝ : a.le m✝;  ih : m✝ ≤ 256 → Mc a ≤ Mc m✝;  hb : m✝.succ ≤ 256  ⊢ Mc a ≤ Mc m✝.succ
  | step _ ih => exact (ih (by omega)).trans (H.lattice.2.2 _ (by omega)).le

theorem sum_down (r) (hi : i < 256) : ∑ u ∈ range 8388608, Mc (Mdown r u i) ≤ r := by
  induction i with unfold Mdown
  --> hi : 0 < 256
  --> ⊢ ∑ x ∈ range 8388608, Mc (if 0 = 0 then 0 else if Mc (0 - 1) * (8388608 - 1 - x) + Mc 0 * (x + 1) ≤ r then 0 else Mdown r x (0 - 1)) ≤ r
  | zero => simp [H.lattice.1]
  | succ i ih =>
    --> ih : i < 256 → ∑ u ∈ range 8388608, Mc (Mdown r u i) ≤ r;  hi : i + 1 < 256
    --> ⊢ ∑ x ∈ range 8388608, Mc (if i + 1 = 0 then 0 else if Mc (i + 1 - 1) * (8388608 - 1 - x) + Mc (i + 1) * (x + 1) ≤ r then i + 1 else Mdown r x (i + 1 - 1)) ≤ r
    obtain ⟨e, he, h⟩ := exists_pos_add_of_lt' (H.lattice.2.2 i (by omega))
    --> e : ℕ;  he : 0 < e;  h : Mc i + e = Mc (i + 1)
    have k (u) (hu : u ∈ range 8388608) : Mc i * (8388608 - 1 - u) + Mc (i + 1) * (u + 1) = 8388608 * Mc i + (u + 1) * e := by
      rw [← h, add_mul, ← add_assoc, ← mul_add, show _ - u + (u + 1) = 8388608 by grind]; /-> ⊢ Mc i * 8388608 + e * (u + 1) = 8388608 * Mc i + (u + 1) * e -/ ring
    rw [sum_congr rfl fun u hu => by rw [if_neg (by simp), add_tsub_cancel_right, k u hu]]
    --> ⊢ ∑ u ∈ range 8388608, Mc (if 8388608 * Mc i + (u + 1) * e ≤ r then i + 1 else Mdown r u i) ≤ r
    by_cases l : r < 8388608 * Mc i
    --> l : r < 8388608 * Mc i
    · exact (ih (by omega)).trans' (sum_le_sum fun u _ => by rw [if_neg (by omega)])
    --> l : ¬r < 8388608 * Mc i
    grw [sum_le_sum (g := fun u => Mc i + if u < (r - 8388608 * Mc i) / e then e else 0), sum_add_distrib, count_lt,
      Nat.cast_id, Nat.div_mul_le_self]
    --> ⊢ ∑ x ∈ range 8388608, Mc i + (r - 8388608 * Mc i) ≤ r
    · simp; /-> ⊢ 8388608 * Mc i + (r - 8388608 * Mc i) ≤ r -/ omega
    --> ⊢ ∀ i_1 ∈ range 8388608, Mc (if 8388608 * Mc i + (i_1 + 1) * e ≤ r then i + 1 else Mdown r i_1 i) ≤ Mc i + if i_1 < (r - 8388608 * Mc i) / e then e else 0
    intro u _
    --> u : ℕ;  a✝ : u ∈ range 8388608
    --> ⊢ Mc (if 8388608 * Mc i + (u + 1) * e ≤ r then i + 1 else Mdown r u i) ≤ Mc i + if u < (r - 8388608 * Mc i) / e then e else 0
    have := c_mono H (down_le r u i) (by omega)
    --> this : Mc (Mdown r u i) ≤ Mc i
    simp only [Nat.lt_iff_add_one_le, Nat.le_div_iff_mul_le he]
    --> ⊢ … ≤ Mc i + if (u + 1) * e ≤ r - 8388608 * Mc i then e else 0
    split_ifs <;> omega

theorem E_ratio (c : ℝ≥0∞) (s a b : ℕ) :
    𝐄 d, min c (Mc (Mratio s a b (randint d 15 8388608))) ≤ min c (2 ^ 40 * ex (if s = 0 then b - a else a - b)) := by
  wlog h : s = 0
  --> this : McFacts → ∀ (c : ℝ≥0∞) (s a b : ℕ), s = 0 → ∫⁻ (d : Draw), min c ↑(Mc (Mratio s a b (randint d 15 8388608))) ∂law ≤ min c (2 ^ 40 * ↑(ex (if s = 0 then ↑b - ↑a else ↑a - ↑b)))
  --> h : ¬s = 0
  · simpa [Mratio, h] using this H c 0 b a
  --> h : s = 0
  refine le_min (lintegral_le_const (by simp)) ?_
  --> ⊢ … ≤ 2 ^ 40 * …
  grw [lintegral_mono fun _ => min_le_right .., E_rand 15 (by simp) fun u => Mc (Mratio s a b u)]
  --> ⊢ (∑ k ∈ range 8388608, ↑(Mc (Mratio s a b k))) / ↑8388608 ≤ 2 ^ 40 * ↑(ex (if s = 0 then ↑b - ↑a else ↑a - ↑b))
  apply ENNReal.div_le_of_le_mul
  --> ⊢ ∑ k ∈ range 8388608, ↑(Mc (Mratio s a b k)) ≤ 2 ^ 40 * ↑(ex (if s = 0 then ↑b - ↑a else ↑a - ↑b)) * ↑8388608
  simp only [Mratio, h, if_true, Mcode, ← Nat.cast_sum]
  --> ⊢ ↑(∑ x ∈ range 8388608, Mc (Mdown (Mexp (a - b)) x (Mabove (min ((a - b) / 32768) 4095)))) ≤ 2 ^ 40 * ↑(ex (↑b - ↑a)) * ↑8388608
  grw [sum_down H _ (i := Mabove _) ((down_le ..).trans_lt C_lt), ← ENNReal.coe_natCast, exp_le]
  --> ⊢ ↑(2 ^ 63 * ex (↑b - ↑a)) ≤ 2 ^ 40 * ↑(ex (↑b - ↑a)) * ↑8388608
  exact le_of_eq (by push_cast; /-> ⊢ 2 ^ 63 * ↑(ex (↑b - ↑a)) = 2 ^ 40 * ↑(ex (↑b - ↑a)) * 8388608 -/ ring)

theorem mix_anti (k u) : Mmix (k + 2) u ≤ Mmix (k + 1) u := sum_le_sum fun i hi => by
  --> ⊢ Mh i * Mterm (k + 2) (Meu i * rexp (-u / 1.05)) ≤ Mh i * Mterm (k + 1) (Meu i * rexp (-u / 1.05))
  have := H.rate.1 i (mem_range.1 hi)
  --> this : 0 ≤ Mh i
  simp [Mterm, Meu]; /-> ⊢ Mh i * (rexp (Lu i / 1.05) * rexp (-u / 1.05) / (1 + rexp (Lu i / 1.05) * rexp (-u / 1.05)) ^ (k + 2)) ≤ Mh i * (rexp (Lu i / 1.05) * rexp (-u / 1.05) / (1 + rexp (Lu i / 1.05) * rexp (-u / 1.05)) ^ (k + 1)) -/ gcongr <;> bound

theorem mix_le (u) : Mmix 1 u ≤ Mall := (div_le_one (all_pos H)).1 (tail_mem H u).2.le

theorem cdf_near (hf : k < 2) (h : |y - x| ≤ 0.01) :
    |cdf k y - cdf k x - pdf k x * (y - x)| ≤ pdf k x * |y - x| * |y - x| := by
  have p := mix_pos H
  --> p : ∀ (k : ℕ) (u : ℝ), 0 < Mmix (k + 1) u
  have q := mix_anti H
  --> q : ∀ (k : ℕ) (u : ℝ), Mmix (k + 2) u ≤ Mmix (k + 1) u
  have := all_pos H
  --> this : 0 < Mall
  interval_cases k <;> simp only [cdf, pdf, if_true, one_ne_zero, if_false]
  --> hf : 0 < 2
  --> ⊢ |rexp (Mtop - Mmix 0 y) - rexp (Mtop - Mmix 0 x) - rexp (Mtop - Mmix 0 x) * Mmix (0 + 1) x * (y - x)| ≤ rexp (Mtop - Mmix 0 x) * Mmix (0 + 1) x * |y - x| * |y - x|
  · have d (u) := ((deriv_mix0 u).const_sub Mtop).exp
    --> d : ∀ (u : ℝ), HasDerivAt (fun x => rexp (Mtop - Mmix 0 x)) (rexp (Mtop - Mmix 0 u) * - -Mmix 1 u) u
    simp only [neg_neg] at d
    --> d : ∀ (u : ℝ), HasDerivAt (fun x => rexp (Mtop - Mmix 0 x)) (rexp (Mtop - Mmix 0 u) * Mmix 1 u) u
    refine taylor d (fun u => (d u).mul (deriv_mix1 u)) (fun u => by positivity [p 0 u]) (fun u => ?_) h
    --> u : ℝ
    --> ⊢ |rexp (Mtop - Mmix 0 u) * Mmix 1 u * Mmix 1 u + rexp (Mtop - Mmix 0 u) * (-Mmix 2 u / 1.05)| ≤ 0.96 * (rexp (Mtop - Mmix 0 u) * Mmix 1 u)
    rw [mul_assoc, ← mul_add, abs_mul, abs_exp, mul_left_comm]
    --> ⊢ rexp (Mtop - Mmix 0 u) * |Mmix 1 u * Mmix 1 u + -Mmix 2 u / 1.05| ≤ rexp (Mtop - Mmix 0 u) * (0.96 * Mmix 1 u)
    gcongr
    --> ⊢ |Mmix 1 u * Mmix 1 u + -Mmix 2 u / 1.05| ≤ 0.96 * Mmix 1 u
    rw [abs_le]; norm_num; /-> ⊢ -(24 / 25 * Mmix 1 u) ≤ Mmix 1 u * Mmix 1 u + -Mmix 2 u / (21 / 20) ∧ Mmix 1 u * Mmix 1 u + -Mmix 2 u / (21 / 20) ≤ 24 / 25 * Mmix 1 u -/ constructor <;> nlinarith [p 0 u, p 1 u, q 0 u, mix_le H u, H.rate.2.2]
  --> hf : 1 < 2
  --> ⊢ |1 - Mmix 1 y / Mall - (1 - Mmix 1 x / Mall) - Mmix (1 + 1) x / Mall / 1.05 * (y - x)| ≤ Mmix (1 + 1) x / Mall / 1.05 * |y - x| * |y - x|
  refine taylor (fun u => (((deriv_mix1 u).div_const _).const_sub _).congr_deriv (by ring))
    (fun u => ((deriv_mix2 u).div_const Mall).div_const 1.05) (fun u => by positivity [p 1 u]) (fun u => ?_) h
  --> u : ℝ  ⊢ |(Mmix 2 u - 2 * Mmix 3 u) / 1.05 / Mall / 1.05| ≤ 0.96 * (Mmix 2 u / Mall / 1.05)
  norm_num [abs_div, abs_of_pos this]; field_simp; /-> ⊢ |Mmix 2 u - 2 * Mmix 3 u| * 20 * 25 ≤ Mmix 2 u * 21 * 24 -/ grind [p 2 u, q 1 u]

omit H in
theorem tangent_mem {c p A B : ℝ} {m : ℕ} (hA : A = 2 ^ 63 * c - 13500 * 2 ^ 40 * p)
    (hB : B = if 1 ≤ 2 ^ 40 * p ∧ 5 * p ≤ 1 ∧ c ≤ 1 then 512 / p else 0) (ha : Mfloor A 0 (2 ^ 63) = a)
    (hm : Mfloor B 0 (2 ^ 63) = m) (m0 : 0 < m) (a0 : 0 < a) (e : v * m / 562949953421312 = n) (s : n < 27000) :
    1 ≤ 2 ^ 40 * p ∧ 2 ^ 63 * c + 2 ^ 40 * p * (n - 13500) ≤ a + v + 1 ∧ a + v ≤ 2 ^ 63 * c + 2 ^ 40 * p * (n - 13488.4) := by
  have a1 := floor_or A 0 (2 ^ 63)
  --> a1 : Mfloor A 0 (2 ^ 63) = 0 ∨ ↑(Mfloor A 0 (2 ^ 63)) ≤ A
  have m1 := floor_or B 0 (2 ^ 63)
  --> m1 : Mfloor B 0 (2 ^ 63) = 0 ∨ ↑(Mfloor B 0 (2 ^ 63)) ≤ B
  simp only [ha, hm, a0.ne', m0.ne', false_or] at a1 m1
  --> a1 : ↑a ≤ A;  m1 : ↑m ≤ B
  obtain ⟨l, r⟩ : 2 ^ 49 * n ≤ v * m ∧ v * m ≤ 2 ^ 49 * (n + 1) := by omega
  rify at l r m0 s
  --> l : 2 ^ 49 * ↑n ≤ ↑v * ↑m;  r : ↑v * ↑m ≤ 2 ^ 49 * (↑n + 1);  m0 : 0 < ↑m;  s : ↑n < 27000
  split_ifs at hB with h
  swap
  --> h : ¬(1 ≤ 2 ^ 40 * p ∧ 5 * p ≤ 1 ∧ c ≤ 1);  hB : B = 0
  · linarith
  --> h : 1 ≤ 2 ^ 40 * p ∧ 5 * p ≤ 1 ∧ c ≤ 1;  hB : B = 512 / p
  have p0 : 0 < p := by linarith
  have a2 := ha ▸ lt_floor 63 (by linarith)
  --> a2 : A < ↑a + 1
  have m2 := hm ▸ lt_floor 63 (by rw [hB, div_lt_iff₀ p0]; push_cast; /-> ⊢ 512 < (0 + 2 * 2 ^ 63) * p -/ linarith)
  --> m2 : B < ↑m + 1
  simp only [hB, div_lt_iff₀ p0, le_div_iff₀ p0] at m1 m2
  --> m1 : ↑m * p ≤ 512;  m2 : 512 < (↑m + 1) * p
  have v0 := v.cast_nonneg (α := ℝ)
  --> v0 : 0 ≤ ↑v
  generalize (v : ℝ) = v at *
  --> e : v✝ * m / 562949953421312 = n;  v : ℝ;  l : 2 ^ 49 * ↑n ≤ v * ↑m;  r : v * ↑m ≤ 2 ^ 49 * (↑n + 1)
  --> v0 : 0 ≤ v  ⊢ 1 ≤ 2 ^ 40 * p ∧ … ≤ ↑a + v + 1 ∧ ↑a + v ≤ …
  refine ⟨h.1, ?_, ?_⟩
  --> ⊢ 2 ^ 63 * c + 2 ^ 40 * p * (↑n - 13500) ≤ ↑a + v + 1
  · have : 2 ^ 40 * p * n ≤ v := by linear_combination (p * l + v * m1) / 512
    linarith
  --> ⊢ ↑a + v ≤ 2 ^ 63 * c + 2 ^ 40 * p * (↑n - 13488.4)
  have : 511.8 * v ≤ 2 ^ 49 * p * (n + 1) := by linear_combination p * r + v * m2.le + v * h.2.1 / 5
  linarith [mul_lt_mul_of_pos_left s p0]

theorem label_mem (hk : k < 2) (hv : v < 2 ^ 63) (e : Mlabel (2 ^ 63 * k + v) = n) (h : n ≠ 0) :
    3 ≤ n ∧ 2 ^ 63 * cdf k (pos n) + 1 ≤ v ∧ v + 1 ≤ 2 ^ 63 * cdf k (pos (n + 59.5)) := by
  generalize hw : _ + v = w at e
  --> w : ℕ;  hw : 2 ^ 63 * k + v = w;  e : Mlabel w = n
  obtain ⟨j, ej, hj⟩ : ∃ j, k * 98304 + Mplace w = j ∧ j / 98304 = k := ⟨_, rfl, by rw [Mplace]; omega⟩
  rw [Mlabel, show w / 9223372036854775808 = k by omega, show w % 9223372036854775808 = v by omega, ej] at e
  --> e : (if 0 < Mknot (3 * j + 1) ∧ 0 < Mknot (3 * j) ∧ Mknot (3 * j) ≤ v ∧ (v - Mknot (3 * j)) * Mknot (3 * j + 1) / 562949953421312 < 27000 then Mknot (3 * j + 2) + (v - Mknot (3 * j)) * Mknot (3 * j + 1) / 562949953421312 else 0) = n
  clear ej hw
  split_ifs at e with c
  swap
  --> c : ¬(0 < Mknot (3 * j + 1) ∧ 0 < Mknot (3 * j) ∧ Mknot (3 * j) ≤ v ∧ (v - Mknot (3 * j)) * Mknot (3 * j + 1) / 562949953421312 < 27000)
  --> e : 0 = n
  · omega
  --> c : 0 < Mknot (3 * j + 1) ∧ 0 < Mknot (3 * j) ∧ Mknot (3 * j) ≤ v ∧ (v - Mknot (3 * j)) * Mknot (3 * j + 1) / 562949953421312 < 27000
  --> e : Mknot (3 * j + 2) + (v - Mknot (3 * j)) * Mknot (3 * j + 1) / 562949953421312 = n
  obtain ⟨m0, a0, aw, s⟩ := c
  --> m0 : 0 < Mknot (3 * j + 1);  a0 : 0 < Mknot (3 * j);  aw : Mknot (3 * j) ≤ v
  --> s : (v - Mknot (3 * j)) * Mknot (3 * j + 1) / 562949953421312 < 27000
  have K (i) (hi : i < 2) : Mfloor (Mtangent k i (Mat j 0) (Mat j 1)) 0 (2 ^ 63) = Mknot (3 * j + i) := by
    rw [Mknot, show (3 * j + i) % 3 = i by omega, show (3 * j + i) / 3 = j by omega, hj, if_neg hi.ne]; /-> ⊢ … = Mfloor (Mtangent k i (Mat j 0) (Mat j 1)) 0 9223372036854775808 -/ norm_num
  have B : ¬ Mbase j < 3 := fun h => by
    --> h : Mbase j < 3  ⊢ False
    have := K 1 one_lt_two ▸ floor_or ..
    --> this : Mknot (3 * j + 1) = 0 ∨ ↑(Mknot (3 * j + 1)) ≤ Mtangent k 1 (Mat j 0) (Mat j 1)
    rw [Mat, Mat, if_pos h, if_pos h] at this
    --> this : Mknot (3 * j + 1) = 0 ∨ ↑(Mknot (3 * j + 1)) ≤ Mtangent k 1 0 0
    norm_num [Mtangent, m0.ne'] at this
  have A (i) : Mat j i = Mmix (k + i) (pos (Mbase j + 13524)) := by rw [Mat, if_neg B, hj, pos, Nat.cast_add, Nat.cast_ofNat]
  generalize es : _ / 562949953421312 = t at e s
  --> t : ℕ;  es : (v - Mknot (3 * j)) * Mknot (3 * j + 1) / 562949953421312 = t
  --> e : Mknot (3 * j + 2) + t = n;  s : t < 27000
  rw [Mknot, if_pos (by omega), show (3 * j + 2) / 3 = j by omega] at e
  --> e : Mbase j + t = n
  generalize hu : pos (Mbase j + 13524) = u at A
  --> u : ℝ;  hu : pos (↑(Mbase j) + 13524) = u;  A : ∀ (i : ℕ), Mat j i = Mmix (k + i) u
  obtain ⟨p, l, r⟩ := tangent_mem (c := cdf k u) (p := pdf k u) (by norm_num [Mtangent, A, pdf, cdf])
    (by norm_num [Mtangent, A, pdf, cdf]) (K 0 two_pos) (K 1 one_lt_two) m0 a0 es s
  --> p : 1 ≤ 2 ^ 40 * pdf k u
  --> l : 2 ^ 63 * cdf k u + 2 ^ 40 * pdf k u * (↑t - 13500) ≤ ↑(Mknot (3 * j + 0)) + ↑(v - Mknot (3 * j)) + 1
  --> r : ↑(Mknot (3 * j + 0)) + ↑(v - Mknot (3 * j)) ≤ 2 ^ 63 * cdf k u + 2 ^ 40 * pdf k u * (↑t - 13488.4)
  refine ⟨by omega, ?_⟩
  --> ⊢ 2 ^ 63 * cdf k (pos ↑n) + 1 ≤ ↑v ∧ ↑v + 1 ≤ 2 ^ 63 * cdf k (pos (↑n + 59.5))
  rify [aw, add_zero] at l r s e
  --> l : 2 ^ 63 * cdf k u + 2 ^ 40 * pdf k u * (↑t - 13500) ≤ ↑(Mknot (3 * j)) + (↑v - ↑(Mknot (3 * j))) + 1
  --> r : ↑(Mknot (3 * j)) + (↑v - ↑(Mknot (3 * j))) ≤ 2 ^ 63 * cdf k u + 2 ^ 40 * pdf k u * (↑t - 13488.4)
  --> s : ↑t < 27000;  e : ↑(Mbase j) + ↑t = ↑n
  have t0 := t.cast_nonneg (α := ℝ)
  --> t0 : 0 ≤ ↑t
  have p0 : 0 < pdf k u := by linarith only [p]
  have T (y) (hy : y ∈ Set.Icc 0 60) : |cdf k (pos (n + y)) - cdf k u - pdf k u * ((t + y - 13524) / 2 ^ 23)| ≤ pdf k u * (21.9 / 2 ^ 23) := by
    have a : (t + y - 13524) / 2 ^ 23 = pos (n + y) - u := by rw [← hu, ← e, pos, pos]; /-> ⊢ (↑t + y - 13524) / 2 ^ 23 = (↑(Mbase j) + ↑t + y) / 8388608 - 56 - ((↑(Mbase j) + 13524) / 8388608 - 56) -/ ring
    have b : |pos (n + y) - u| ≤ 13536 / 2 ^ 23 := by rw [← a, abs_le]; /-> ⊢ -(13536 / 2 ^ 23) ≤ (↑t + y - 13524) / 2 ^ 23 ∧ (↑t + y - 13524) / 2 ^ 23 ≤ 13536 / 2 ^ 23 -/ constructor <;> linarith only [hy.1, hy.2, s, t0]
    grw [a, cdf_near H hk (b.trans (by norm_num)), b, b]; /-> ⊢ pdf k u * (13536 / 2 ^ 23) * (13536 / 2 ^ 23) ≤ pdf k u * (21.9 / 2 ^ 23) -/ linarith only [p0]
  constructor
  --> ⊢ 2 ^ 63 * cdf k (pos ↑n) + 1 ≤ ↑v
  · rw [← add_zero (n : ℝ)]; /-> ⊢ 2 ^ 63 * cdf k (pos (↑n + 0)) + 1 ≤ ↑v -/ linarith only [le_of_abs_le (T 0 (by simp)), l, p]
  --> ⊢ ↑v + 1 ≤ 2 ^ 63 * cdf k (pos (↑n + 59.5))
  · linarith only [neg_le_of_abs_le (T 59.5 (by norm_num)), r, p]

end

end GT.Mc

end

section -- Half.Legs



/-! Planting costs nothing, and the tickets beat the genie. -/

namespace GT.Plant
open Finset Filter Topology MeasureTheory DE Half Plant

noncomputable section

variable {M : Model} {T : Type} [Fintype T] (coin : Dst T) {d : ℕ → Disc M} {ε : ℝ}

def idx : Kind M → ℕ := Sum.elim Fin.val Fin.val

/-- The roads of the null model have type `none`, and the others carry a coin. -/
def vis (v : Option T × Kind M) : Bool := v.1.elim v.2.isLeft fun _ => v.2.isRight || M.np ≤ idx v.2

def price (v : T × Kind M) : ℝ := (idx v.2 + 1 / 2) * M.Δ

def phase (t : unitInterval) : Dst (Option T) := ⟨(·.elim (1 - t) (t * coin.p ·)),
  Option.rec (sub_nonneg.2 t.2.2) fun _ => mul_nonneg t.2.1 (coin.nonneg _), by simp [← mul_sum, coin.sum]⟩

theorem E_phase (H) : (phase coin 0).E H = H none ∧ (phase coin 1).E H = coin.E fun c => H (some c) := by
  simp [phase, Dst.E]

abbrev Disc.stage (d : Disc M) (t : unitInterval) := d.ens vis (phase coin t).menu

theorem Disc.mix_stage (d : Disc M) (t : unitInterval) : (d.stage coin 0).mix (d.stage coin 1) t = d.stage coin t := by
  ext ⟨_ | c, i⟩ l l' <;> simp [Cut.Ens.mix, ens, Menu.shown, Dst.menu, phase] <;> ring

theorem Disc.isNull (d : Disc M) : (d.stage coin 0).IsNull d.π.p price M.Δ M.nc M.ζ := by
  refine d.isNull_ens _ _ (t := none) (fun _ => rfl) ?_
  --> ⊢ ∀ (v : Option T × Kind M) (s : Bool), Menu.shown vis (phase coin 0).menu v s = ∑ i, delta (none, Sum.inl i) v
  rintro ⟨_ | c, i | i⟩ s <;> simp [Menu.shown, Dst.menu, phase, vis, delta]

theorem gain_of {S : Type} [Fintype S] {N lam g} {c : T → ℝ} {E E' : Cut.Ens (S × Fin N) T} {C : Cut.Chan _} (h0 : 0 ≤ lam)
    (h : ∀ X : C.O → C.O → ℝ, (∀ o o', X o o' ≤ 2 * lam) → g ≤ ∑ v, ∑ l, ∑ l', (E v l l' - E' v l l') *
      ∑ o, ∑ o', C.K l o * C.K l' o' * max 0 (X o o' - c v)) : Cut.Gain lam c E E' C g := by
  choose X hX H using fun o o' => (isCompact_Icc (a := -(2 * lam)) (b := 2 * lam)).exists_isMinOn (by simpa)
    (f := Cut.regret c E E' C o o') (by unfold Cut.regret; /-> o o' : C.O  ⊢ ContinuousOn (fun X => ∑ l, ∑ l', C.K l o * C.K l' o' * ∑ v, (E v l l' - E' v l l') * max 0 (X - c v)) (Set.Icc (-(2 * lam)) (2 * lam)) -/ fun_prop)
  --> X : C.O → C.O → ℝ;  hX : ∀ (o o' : C.O), X o o' ∈ Set.Icc (-(2 * lam)) (2 * lam)
  --> H : ∀ (o o' : C.O), IsMinOn (Cut.regret c E E' C o o') (Set.Icc (-(2 * lam)) (2 * lam)) (X o o')
  refine ⟨_, (h X fun _ _ => (hX ..).2).trans_eq ?_, fun o o' _ hx => H o o' (abs_le.1 hx)⟩
  --> ⊢ ∑ v, ∑ l, ∑ l', (E v l l' - E' v l l') * ∑ o, ∑ o', C.K l o * C.K l' o' * max 0 (X o o' - c v) = ∑ o, ∑ o', Cut.regret c E E' C o o' (X o o')
  simp only [Cut.regret, mul_sum, sum_comm (γ := T), sum_comm (γ := S × _) (α := C.O), mul_left_comm (_ - _)]

theorem Fine.roads (S : Fine d) {B : ∀ n, Port (d n)} {I} (h : Near B I) : ∃ e : ℕ → ℝ, Lim e 0 ∧
    ∀ n {O : Type} [Fintype O] (φ : Bool → _ → _ → O) H c, (∀ i o o', |H i o o'| ≤ c) →
      |(d n).roads (fun e G F s => ((B n).far e G F s).map (φ s F)) H -
        (d n).roads (fun _ _ F s => (I n F s).map (φ s F)) H| ≤ e n * c := by
  obtain ⟨e, he, h⟩ := h
  --> e : (n : ℕ) → (d n).Fs → ℝ;  he : Lim (fun n => (d n).μs.E (e n)) 0
  --> h : ∀ (n : ℕ) (F : (d n).Fs) (y : (d n).Y) (s : Bool), ((B n).B F y s).tv (I n F s) ≤ e n F
  refine ⟨_, lim_eq (S.lim_len (u := fun n _ => (d n).μs.E (e n) + (d n).μs.E (e n)) _ fun _ _ _ _ => he.add he)
    (by simp [cell]), fun n O _ φ H c hH => ?_⟩
  --> n : ℕ;  O : Type;  x✝ : Fintype O;  φ : Bool → (d n).Fs → (B n).O → O;  H : Kind M → O → O → ℝ;  c : ℝ
  --> hH : ∀ (i : Kind M) (o o' : O), |H i o o'| ≤ c
  --> ⊢ … ≤ (∑ e_1, (d n).dx e_1 * ((d n).μs.E (e n) + (d n).μs.E (e n))) * c
  simp only [Disc.roads, ← sum_sub_distrib, ← mul_sub, Dst.E_map, ← Dst.E_sub, sum_mul, mul_assoc]
  --> ⊢ |∑ x, (d n).dx x * (d n).μs.E fun a => (d n).μs.E fun a_1 => ((d n).bit a a_1 x).E fun a_2 => (((B n).far x a_1 a a_2).E fun a_3 => ((B n).far x a a_1 a_2).E fun a_4 => H x.1 (φ a_2 a a_3) (φ a_2 a_1 a_4)) - (I n a a_2).E fun a_3 => (I n a_1 a_2).E fun a_4 => H x.1 (φ a_2 a a_3) (φ a_2 a_1 a_4)| ≤ ∑ x, (d n).dx x * (… * c)
  refine (abs_sum_le_sum_abs ..).trans (sum_le_sum fun k _ => ?_)
  --> k : (d n).Len;  x✝ : k ∈ univ
  --> ⊢ |(d n).dx k * (d n).μs.E fun a => (d n).μs.E fun a_1 => ((d n).bit a a_1 k).E fun a_2 => (((B n).far k a_1 a a_2).E fun a_3 => ((B n).far k a a_1 a_2).E fun a_4 => H k.1 (φ a_2 a a_3) (φ a_2 a_1 a_4)) - (I n a a_2).E fun a_3 => (I n a_1 a_2).E fun a_4 => H k.1 (φ a_2 a a_3) (φ a_2 a_1 a_4)| ≤ (d n).dx k * …
  rw [abs_mul, abs_of_nonneg ((d n).dx_nonneg k)]
  --> ⊢ (d n).dx k * |…| ≤ …
  refine mul_le_mul_of_nonneg_left (((Dst.abs_E ..).trans (Dst.E_mono _ fun F => (Dst.abs_E ..).trans
    (Dst.E_mono _ fun F' => Dst.abs_E_le _ fun s => Dst.abs_sub_le (Port.tv_far (h n) k F' F s)
      (fun _ => Dst.abs_E_le _ fun _ => hH ..) fun _ => Dst.abs_sub_le' (Port.tv_far (h n) k F F' s)
      fun _ => hH ..))).trans_eq ?_) ((d n).dx_nonneg k)
  --> ⊢ ((d n).μs.E fun F => (d n).μs.E fun F' => e n F' * c + e n F * c) = ((d n).μs.E (e n) + (d n).μs.E (e n)) * c
  simp only [Dst.E_add, Dst.E_const, add_mul, Dst.E_mul]

theorem Disc.roads_le (d : Disc M) (P : d.Fs → Dst T) {H : ℕ → T → T → ℝ} (h : ∀ i o o', 0 ≤ H i o o') :
    d.roads (fun _ _ F _ => P F) (fun i o o' => (vis (some (), i)).toNat * H (idx i) o o') ≤
      d.roads (fun _ _ F _ => P F) fun i o o' => i.isLeft.toNat * H (idx i) o o' := by
  let u (i) := d.μs.E fun F => d.μs.E fun F' => (P F).E fun o => (P F').E (H i o)
  have h0 : 0 ≤ ∑ i ∈ range M.np, u i := sum_nonneg' fun _ => by
    --> x✝ : ℕ  ⊢ 0 ≤ u x✝
    iterate 4 refine Dst.le_E _ fun _ => ?_
    --> x✝³ x✝² : d.Fs;  x✝¹ x✝ : T  ⊢ 0 ≤ H x✝⁴ x✝¹ x✝
    apply h
  simp only [roads, Dst.E_const, ← Dst.mul_E, Fintype.sum_prod_type, Pre.dx, ← sum_mul, ← mul_sum, Dst.sum,
    Fintype.sum_sum_type]
  change ∑ i : Fin _, M.Δ * 1 * ((decide (M.np ≤ i)).toNat * u i) + ∑ i : Fin _, (1 - 3 * d.θ) * M.Δ * 1 * ((1 : ℕ) * u i) ≤
    ∑ i : Fin _, M.Δ * 1 * ((1 : ℕ) * u i) + ∑ i : Fin _, (1 - 3 * d.θ) * M.Δ * 1 * ((0 : ℕ) * u i)
  --> ⊢ ∑ i, M.Δ * 1 * (↑(decide (M.np ≤ ↑i)).toNat * u ↑i) + ∑ i, (1 - 3 * d.θ) * M.Δ * 1 * (↑1 * u ↑i) ≤ ∑ i, M.Δ * 1 * (↑1 * u ↑i) + ∑ i, (1 - 3 * d.θ) * M.Δ * 1 * (↑0 * u ↑i)
  simp only [← mul_sum, ← sum_range u, ← sum_range fun i => (decide (M.np ≤ i)).toNat * u i,
    ← sum_range_add_sum_Ico _ d.valid.np_le]
  --> ⊢ M.Δ * 1 * (∑ i ∈ range M.np, ↑(decide (M.np ≤ i)).toNat * u i + ∑ i ∈ Ico M.np M.nc, ↑(decide (M.np ≤ i)).toNat * u i) + (1 - 3 * d.θ) * M.Δ * 1 * (↑1 * ∑ i ∈ range M.np, u i) ≤ M.Δ * 1 * (↑1 * (∑ i ∈ range M.np, u i + ∑ i ∈ Ico M.np M.nc, u i)) + (1 - 3 * d.θ) * M.Δ * 1 * (↑0 * ∑ i ∈ range M.np, u i)
  rw [sum_eq_zero (by simp +contextual), sum_congr rfl (g := u) (by simp +contextual)]
  --> ⊢ M.Δ * 1 * (0 + (Ico M.np M.nc).sum u) + … ≤ …
  linear_combination 3 * mul_nonneg (mul_pos d.θ_pos d.valid.Δ_pos).le h0

/-- `M.Quiet` for chains that also pass the kink tests. -/
def _root_.GT.Half.Calm (M : Model) (S : Half.Steps) : Prop :=
  ∀ W, Chain M S 0 W → M.Chain M.start M.start 0 W → ∀ᵐ x ∂M.out (W 0), x.2.1 = x.2.2

section
variable {V : Half.Steps} (hQ : Calm M V) {C : ∀ n, (d n).Deal} (hC : ShowsY (fun n => (C n).tag 0)
  fun Φ => (0 * ∫ Y, (Φ (Y, 1, 0) + Φ (Y, 0, 1)) ∂lawY M + V.cut 0 Φ) / 2)
include hQ hC

theorem Fine.quiet (S : Fine d) (hS : M.Stable) (t : ℕ → unitInterval) :
    ∃ (B : ∀ n, Port (d n)) (I : ∀ n, (d n).Fs → Dst (B n).O), Near B (fun n F _ => I n F) ∧ ∀ n, ∃ φ, (d n).Rep
      ((C n).plan.genie ((d n).stage coin (t n)) (0 : unitInterval) (2 * (d n).R - 1 + 1)).K (B n) fun _ => φ := by
  obtain ⟨W, hW⟩ := S.exists_chain hS (fun n => phase coin (t n)) C (fun _ => 0) fun n => (d n).base
  --> W : ℕ → Measure Msg
  choose h1 h2 h3 using hW
  --> h1 : ∀ (r : ℕ), Mute fun n => Port.ch (phase coin (t n)).menu ((fun r n => (Port.cut (phase coin (t n)).menu (C n) 0)^[2 * (d n).R - r] (d n).base) r n)
  --> h2 : ∀ (r : ℕ), Tends (fun n => phase coin (t n)) ((fun r n => (Port.cut (phase coin (t n)).menu (C n) 0)^[2 * (d n).R - r] (d n).base) r) (W r)
  --> h3 : ∀ (r : ℕ) (Λ : (Msg → ℝ) → ℝ), ShowsF (fun n => (d n).still ((C n).mate 0) (Port.ch (phase coin (t n)).menu ((fun r n => (Port.cut (phase coin (t n)).menu (C n) 0)^[2 * (d n).R - r] (d n).base) (r + 1) n))) Λ → Edge M Λ (W r)
  replace hQ := hQ (fun r => W (r + 1)) (fun r => ⟨S.isOver (h2 _), fun ψ hψ h0 a ha =>
    h3 (r + 1) (outAt M V 0 (W (r + 2))) ((h2 _).still (t := fun _ => 0) (lim_const 0) hC) _ (test_kink hψ h0 ha)⟩)
    fun r => ⟨S.isOver (h2 _), fun α hα γ hγ => by
    --> r : ℕ;  α : ℝ;  hα : α > 0;  γ : ℝ;  hγ : γ > 0
    --> ⊢ (1 - 0) * M.edge M.start (M.out ((fun r => W (r + 1)) (r + 1))) α γ + 0 * M.edge M.start (M.out ((fun r => W (r + 1)) (r + 1))) α γ ≤ (↑M.D + 2) * risk ((fun r => W (r + 1)) r) α γ
    have : risk M.triv α γ = ∫ y, test α γ (bare y) ∂M.μ := (measurableEmbedding_prod_mk_right _).integral_map _
    simpa [Model.edge, Model.start, Prod.mul_def, this, risk.eq_1 (W _)] using h3 (r + 1) _ ((h2 _).still_zero C) _ (test_test hα hγ)⟩
  --> hQ : ∀ᵐ (x : Msg) ∂M.out (W (0 + 1)), x.2.1 = x.2.2
  have h4 := (h2 1).still_zero C (fun _ _ p => |p.2 - p.1|) (fun x => |x.2.2 - x.2.1|)
    (fun _ _ _ _ _ h => by simp only [← mul_sub, abs_mul, abs_of_nonneg h])
    fun _ _ _ _ h => (h.snd_nhds.snd_nhds.sub h.snd_nhds.fst_nhds).abs
  --> h4 : Lim (fun n => ((fun n => (d n).μs) n).E fun a => loss ((fun n F s => ((fun n => (d n).still ((C n).mate 0) (Port.ch ((fun n => phase coin (t n)) n).menu ((fun r n => (Port.cut (phase coin (t n)).menu (C n) 0)^[2 * (d n).R - r] (d n).base) 1 n))) n F s).p) n a) fun p => |p.2 - p.1|) (∫ (x : Msg), |x.2.2 - x.2.1| ∂M.out (W 1))
  rw [integral_eq_zero_of_ae (hQ.mono (by simp +contextual))] at h4
  --> h4 : Lim (fun n => ((fun n => (d n).μs) n).E fun a => loss ((fun n F s => ((fun n => (d n).still ((C n).mate 0) (Port.ch ((fun n => phase coin (t n)) n).menu ((fun r n => (Port.cut (phase coin (t n)).menu (C n) 0)^[2 * (d n).R - r] (d n).base) 1 n))) n F s).p) n a) fun p => |p.2 - p.1|) 0
  have this {B : ∀ n, Port (d n)} {I} (h : Near B I)
      (H : Lim (fun n => (d n).μs.E fun F => (I n F true).tv (I n F false)) 0) : Near B fun n F _ => I n F false := by
    obtain ⟨e, he, h⟩ := h
    --> e : (n : ℕ) → (d n).Fs → ℝ;  he : Lim (fun n => (d n).μs.E (e n)) 0
    --> h : ∀ (n : ℕ) (F : (d n).Fs) (y : (d n).Y) (s : Bool), ((B n).B F y s).tv (I n F s) ≤ e n F
    refine ⟨_, lim_eq ((he.add H).congr fun _ => (Dst.E_add ..).symm) (add_zero 0), fun n F y s => ?_⟩
    --> n : ℕ;  F : (d n).Fs;  y : (d n).Y;  s : Bool
    --> ⊢ ((B n).B F y s).tv ((fun n F x => I n F false) n F s) ≤ e n F + (I n F true).tv (I n F false)
    cases s
    --> ⊢ ((B n).B F y false).tv ((fun n F x => I n F false) n F false) ≤ e n F + (I n F true).tv (I n F false)
    · exact le_add_of_le_of_nonneg (h ..) (sum_nonneg' fun _ => abs_nonneg _)
    --> ⊢ ((B n).B F y true).tv ((fun n F x => I n F false) n F true) ≤ e n F + (I n F true).tv (I n F false)
    exact (sum_le_sum fun _ _ => abs_sub_le ..).trans (sum_add_distrib.trans_le (add_le_add_left (h n F y true) _))
  --> this : ∀ {B : (n : ℕ) → Port (d n)} {I : (n : ℕ) → (d n).Fs → Bool → Dst (B n).O}, Near B I → Lim (fun n => (d n).μs.E fun F => (I n F true).tv (I n F false)) 0 → Near B fun n F x => I n F false
  refine ⟨_, _, this ((h1 1).near fun n => (C n).mate 0) h4, fun n => ?_⟩
  --> n : ℕ
  --> ⊢ ∃ φ, (d n).Rep … ((d n).grow ((C n).mate 0) (Port.ch (phase coin (t n)).menu ((fun r n => (Port.cut (phase coin (t n)).menu (C n) 0)^[2 * (d n).R - r] (d n).base) 1 n))) fun x => φ
  obtain ⟨φ, hφ⟩ := (d n).rep_genie vis (phase coin (t n)).menu (C n) 0 (2 * (d n).R - 1)
  --> φ : (d n).Fs → ((Port.cut (phase coin (t n)).menu (C n) 0)^[2 * (d n).R - 1] (d n).base).O → ((C n).plan.genie (Disc.ens vis (phase coin (t n)).menu (d n)) (↑0) (2 * (d n).R - 1)).O
  --> hφ : (d n).Rep ((C n).plan.genie (Disc.ens vis (phase coin (t n)).menu (d n)) (↑0) (2 * (d n).R - 1)).K ((Port.cut (phase coin (t n)).menu (C n) 0)^[2 * (d n).R - 1] (d n).base) fun x => φ
  rw [Cut.Plan.genie, Function.iterate_succ_apply', ← Cut.Plan.genie]
  --> ⊢ ∃ φ, (d n).Rep ((C n).plan.step (Disc.stage coin (d n) (t n)) (↑0) ((C n).plan.genie (Disc.stage coin (d n) (t n)) (↑0) (2 * (d n).R - 1))).K … fun x => φ
  exact ⟨_, hφ.step vis (phase coin (t n)).menu (C n) 0⟩

theorem Fine.gain (S : Fine d) (hS : M.Stable) (hε : 0 < ε) :
    ∀ᶠ n in 𝒰, ∀ t, Cut.Gain M.lam price ((d n).stage coin 0) ((d n).stage coin 1)
      ((C n).plan.genie ((d n).stage coin t) (0 : unitInterval) (2 * (d n).R - 1 + 1)) (-ε) := by
  refine eventually_forall fun t => ?_
  --> t : ℕ → ↑unitInterval
  --> ⊢ ∀ᶠ (n : ℕ) in 𝒰, Cut.Gain M.lam price (Disc.stage coin (d n) 0) (Disc.stage coin (d n) 1) ((C n).plan.genie (Disc.stage coin (d n) (t n)) (↑0) (2 * (d n).R - 1 + 1)) (-ε)
  obtain ⟨B, I, hN, h⟩ := S.quiet coin hQ hC hS t
  --> B : (n : ℕ) → Port (d n);  I : (n : ℕ) → (d n).Fs → Dst (B n).O;  hN : Near B fun n F x => I n F
  --> h : ∀ (n : ℕ), ∃ φ, (d n).Rep ((C n).plan.genie (Disc.stage coin (d n) (t n)) (↑0) (2 * (d n).R - 1 + 1)).K (B n) fun x => φ
  obtain ⟨e, he, H⟩ := S.roads hN
  --> e : ℕ → ℝ;  he : Lim e 0
  --> H : ∀ (n : ℕ) {O : Type} [inst : Fintype O] (φ : Bool → (d n).Fs → (B n).O → O) (H : Kind M → O → O → ℝ) (c : ℝ), (∀ (i : Kind M) (o o' : O), |H i o o'| ≤ c) → |(d n).roads (fun e G F s => ((B n).far e G F s).map (φ s F)) H - (d n).roads (fun x x_1 F s => (I n F).map (φ s F)) H| ≤ e n * c
  filter_upwards [(he.mul_const (2 * M.lam)).eventually_le_const (u := ε / 2) (by simpa)] with n he
  --> n : ℕ;  he : e n * (2 * M.lam) ≤ ε / 2
  replace h := h n
  --> h : ∃ φ, (d n).Rep ((C n).plan.genie (Disc.stage coin (d n) (t n)) (↑0) (2 * (d n).R - 1 + 1)).K (B n) fun x => φ
  generalize (C n).plan.genie ((d n).stage coin (t n)) _ _ = O at h ⊢
  --> O : Cut.Chan ((d n).Ty × Fin (M.D + 2));  h : ∃ φ, (d n).Rep O.K (B n) fun x => φ
  --> ⊢ Cut.Gain M.lam price (Disc.stage coin (d n) 0) (Disc.stage coin (d n) 1) O (-ε)
  obtain ⟨φ, hφ⟩ := h
  --> φ : (d n).Fs → (B n).O → O.O;  hφ : (d n).Rep O.K (B n) fun x => φ
  refine gain_of (d n).valid.lam_nonneg fun X hX => ?_
  --> X : O.O → O.O → ℝ;  hX : ∀ (o o' : O.O), X o o' ≤ 2 * M.lam
  --> ⊢ -ε ≤ ∑ v, ∑ l, ∑ l', (Disc.stage coin (d n) 0 v l l' - Disc.stage coin (d n) 1 v l l') * ∑ o, ∑ o', O.K l o * O.K l' o' * max 0 (X o o' - price v)
  simp only [sub_mul, sum_sub_distrib, fun p : Dst (Option T) => hφ.roads vis p.menu p fun _ _ => rfl]
  --> ⊢ -ε ≤ ((d n).roads (fun e G F s => ((B n).far e G F s).map (φ F)) fun i o o' => (phase coin 0).E fun t => ↑(vis (t, i)).toNat * max 0 (X o o' - price (t, i))) - (d n).roads (fun e G F s => ((B n).far e G F s).map (φ F)) fun i o o' => (phase coin 1).E fun t => ↑(vis (t, i)).toNat * max 0 (X o o' - price (t, i))
  have hb (p : Dst (Option T)) (i : Kind M) (o o') :
      |p.E fun t => (vis (t, i)).toNat * max 0 (X o o' - price (t, i))| ≤ 2 * M.lam := p.abs_E_le fun t => by
    --> p : Dst (Option T);  i : Kind M;  o o' : O.O;  t : Option T
    --> ⊢ |↑(vis (t, i)).toNat * max 0 (X o o' - price (t, i))| ≤ 2 * M.lam
    grw [abs_of_nonneg (by positivity), Bool.toNat_le, hX]
    --> ⊢ ↑1 * max 0 (2 * M.lam - price (t, i)) ≤ 2 * M.lam
    simpa [(d n).valid.lam_nonneg, price] using mul_nonneg (by positivity) (d n).valid.Δ_pos.le
  have this {a b a' b'} (h : |a - a'| ≤ e n * (2 * M.lam)) (h' : |b - b'| ≤ e n * (2 * M.lam)) (H : b' ≤ a') :
    -ε ≤ a - b := by linear_combination neg_le_of_abs_le h + le_of_abs_le h' + H + 2 * he
  refine this (H n (fun _ => φ) _ _ (hb (phase coin 0))) (H n (fun _ => φ) _ _ (hb (phase coin 1))) ?_
  --> ⊢ ((d n).roads (fun x x_1 F s => (I n F).map (φ F)) …) ≤ (d n).roads (fun x x_1 F s => (I n F).map (φ F)) fun i o o' => (phase coin 0).E fun t => ↑(vis (t, i)).toNat * max 0 (X o o' - price (t, i))
  have e (i : Kind M) (a : ℝ) : coin.E (fun c => (vis (some c, i)).toNat * a) = _ :=
    coin.E_const ((vis (some (), i)).toNat * a)
  --> he✝ : Lim e✝ 0
  --> H : ∀ (n : ℕ) {O : Type} [inst : Fintype O] (φ : Bool → (d n).Fs → (B n).O → O) (H : Kind M → O → O → ℝ) (c : ℝ), … → … ≤ e✝ n * c
  --> he : e✝ n * (2 * M.lam) ≤ ε / 2
  --> this : ∀ {a b a' b' : ℝ}, |a - a'| ≤ e✝ n * (2 * M.lam) → |b - b'| ≤ e✝ n * (2 * M.lam) → b' ≤ a' → -ε ≤ a - b
  --> e : ∀ (i : Kind M) (a : ℝ), (coin.E fun c => ↑(vis (some c, i)).toNat * a) = ↑(vis (some (), i)).toNat * a
  simp only [E_phase, price, e]
  --> ⊢ ((d n).roads … fun i o o' => ↑(vis (some (), i)).toNat * max 0 (X o o' - (↑(idx i) + 1 / 2) * M.Δ)) ≤ (d n).roads … fun i o o' => ↑(vis (none, i)).toNat * max 0 (X o o' - (↑(idx i) + 1 / 2) * M.Δ)
  have := (d n).roads_le (fun F => (I n F).map (φ F)) fun (i : ℕ) o o' => le_max_left 0 (X o o' - (i + 1 / 2) * M.Δ)
  --> this : ((d n).roads (fun x x_1 F x_2 => (I n F).map (φ F)) fun i o o' => ↑(vis (some (), i)).toNat * max 0 (X o o' - (↑(idx i) + 1 / 2) * M.Δ)) ≤ (d n).roads (fun x x_1 F x_2 => (I n F).map (φ F)) fun i o o' => ↑(Sum.isLeft i).toNat * max 0 (X o o' - (↑(idx i) + 1 / 2) * M.Δ)
  exact this

end

variable {A O U X : ℕ → Type} [∀ n, Fintype (A n)] [∀ n, Fintype (O n)] [∀ n, Fintype (U n)] [∀ n, Fintype (X n)]

theorem exists_lim_fun {g : ℕ → ℝ → ℝ} {c L : ℝ} (hc : ∀ n y, |g n y| ≤ c)
    (h : ∀ n y z, |g n y - g n z| ≤ L * |y - z|) :
    ∃ G : ℝ → ℝ, Continuous G ∧ ∀ {y z}, Lim y z → Lim (fun n => g n (y n)) (G z) := by
  choose G _ hG using fun y => exists_lim isCompact_Icc (.of_forall fun n => abs_le.1 (hc n y))
  --> G : ℝ → ℝ;  h✝ : ∀ (y : ℝ), G y ∈ Set.Icc (-c) c;  hG : ∀ (y : ℝ), Lim (fun n => g n y) (G y)
  exact ⟨G, (LipschitzWith.of_dist_le' fun y z => le_of_tendsto' ((hG y).dist (hG z)) (h · y z)).continuous,
    fun {y z} hy => lim_of_abs_le (hG z) (lim_eq ((hy.sub_const z).abs.const_mul L) (by simp)) fun _ => h ..⟩

theorem Shows.least [∀ n, Nonempty (X n)] {P v V Λ Λ'} {L : ∀ n, A n → Bool → Dst (O n)} {R : ∀ n, A n → Bool → Dst (U n)}
    (hL : Shows P v (fun n x s => (L n x s).p) Λ) (hR : Shows P v (fun n x s => (R n x s).p) Λ')
    (hV : Weak P v V) (h0 : ∀ n x, 0 < v n x) (H : ∀ ψ, Continuous ψ → 0 ≤ ψ → ∀ a > 0, Λ (kink ψ a) ≤ Λ' (kink ψ a))
    {a : ∀ n, ℝ → X n → Bool → ℝ} {c l : ℝ} (hc : ∀ n y o s, |a n y o s| ≤ c)
    (hl : ∀ n y z o s, |a n y o s - a n z o s| ≤ l * |y - z|) (hε : 0 < ε) :
    ∀ᶠ n in 𝒰, (P n).E (fun x => loss (fun s => (L n x s).p) (fun p => least (a n (v n x)) p.1 (v n x * p.2)) -
      loss (fun s => (R n x s).p) fun p => least (a n (v n x)) p.1 (v n x * p.2)) ≤ ε := by
  have this (p q) := exists_lim_fun (g := fun n y => Plant.least (a n y) p q) (c := c * |p| + c * |q|)
    (L := l * (|p| + |q|)) (fun n y => (exists_least (a n y) p q).elim fun o h => by
      --> p q : ℝ;  n : ℕ;  y : ℝ;  o : X n;  h : a n y o false * p + a n y o true * q = Plant.least (a n y) p q
      --> ⊢ |Plant.least (a n y) p q| ≤ c * |p| + c * |q|
      grw [← h, abs_add_le, abs_mul, abs_mul, hc, hc]) fun n y z => abs_iInf_sub fun o => by
    --> p q : ℝ;  n : ℕ;  y z : ℝ;  o : X n
    --> ⊢ |a n y o false * p + a n y o true * q - (a n z o false * p + a n z o true * q)| ≤ l * (|p| + |q|) * |y - z|
    grw [add_sub_add_comm, ← sub_mul, ← sub_mul, abs_add_le, abs_mul, abs_mul, hl, hl]
    --> ⊢ l * |y - z| * |p| + l * |y - z| * |q| ≤ l * (|p| + |q|) * |y - z|
    linear_combination
  --> this : ∀ (p q : ℝ), ∃ G, Continuous G ∧ ∀ {y : ℕ → ℝ} {z : ℝ}, Lim y z → Lim (fun n => Plant.least (a n (y n)) p q) (G z)
  choose G hG h using fun m i : ℕ => this (m + 1 - i) i
  --> G : ℕ → ℕ → ℝ → ℝ;  hG : ∀ (m i : ℕ), Continuous (G m i)
  --> h : ∀ (m i : ℕ) {y : ℕ → ℝ} {z : ℝ}, Lim y z → Lim (fun n => Plant.least (a n (y n)) (↑m + 1 - ↑i) ↑i) (G m i z)
  obtain ⟨m, hm⟩ := ((((tendsto_natCast_atTop_atTop.atTop_add (tendsto_const_nhds (x := 1))).const_div_atTop
    (∫ y, 8 * c * (1 + y) ∂V))).eventually_lt_const hε).exists
  --> m : ℕ;  hm : (∫ (y : ℝ), 8 * c * (1 + y) ∂V) / (↑m + 1) < ε
  have this (i) (hi : i ∈ range m) : ∃ r ≤ 0, Lim (fun n => (P n).E fun x => bend (node (a n (v n x)) m) i *
      (loss (fun s => (L n x s).p) (fun p => hinge (knot m i) (p.1, v n x * p.2)) -
        loss (fun s => (R n x s).p) fun p => hinge (knot m i) (p.1, v n x * p.2))) r := by
    obtain ⟨k0, k1⟩ := knot_mem (mem_range.1 hi)
    --> k0 : 0 < knot m i;  k1 : knot m i < 1
    generalize knot m i = k at *
    --> k : ℝ;  k0 : 0 < k;  k1 : k < 1
    --> ⊢ ∃ r ≤ 0, Lim (fun n => (P n).E fun x => bend (node (a n (v n x)) m) i * ((loss (fun s => (L n x s).p) fun p => hinge k (p.1, v n x * p.2)) - loss (fun s => (R n x s).p) fun p => hinge k (p.1, v n x * p.2))) r
    have hb {y z} (hy : Lim y z) : Lim (fun n => bend (node (a n (y n)) m) i) (bend (G m · z) i) :=
      ((h m _ hy).sub (h m _ hy)).sub ((h m _ hy).sub (h m _ hy))
    have this {O : ℕ → Type} [∀ n, Fintype (O n)] {L Λ} (h : Shows (O := O) P v L Λ) :=
      h (fun n x p => bend (node (a n (v n x)) m) i * hinge k (p.1, v n x * p.2))
        (kink (fun y => bend (G m · y) i * k) ((1 - k) / k))
        (fun _ _ c _ _ h => by simp only [mul_left_comm _ c, homog_hinge _ _ _ _ h])
        fun _ _ _ _ h => lim_eq ((hb h.fst_nhds).mul ((continuous_hinge k).lim
          (h.snd_nhds.fst_nhds.prodMk_nhds (h.fst_nhds.mul h.snd_nhds.snd_nhds)))) (by
            --> L✝ : (n : ℕ) → A n → Bool → Dst (O✝ n);  hL : Shows P v (fun n x s => (L✝ n x s).p) Λ✝
            --> H : ∀ (ψ : ℝ → ℝ), Continuous ψ → 0 ≤ ψ → ∀ a > 0, Λ✝ (kink ψ a) ≤ Λ' (kink ψ a)
            --> L : (n : ℕ) → A n → Bool → O n → ℝ;  h✝ : Shows P v L Λ;  x✝³ : (n : ℕ) → A n;  x✝² : ℕ → ℝ × ℝ
            --> x✝¹ : ℝ × ℝ × ℝ;  x✝ : ∀ (n : ℕ), 0 ≤ x✝² n;  h : Lim (fun n => (v n (x✝³ n), x✝² n)) x✝¹
            --> ⊢ bend (fun x => G m x x✝¹.1) i * hinge k (x✝¹.2.1, x✝¹.1 * x✝¹.2.2) = kink (fun y => bend (fun x => G m x y) i * k) ((1 - k) / k) x✝¹
            rw [kink, mul_assoc, mul_min_of_nonneg _ _ k0.le, hinge]
            --> ⊢ bend (fun x => G m x x✝¹.1) i * min (k * (x✝¹.2.1, x✝¹.1 * x✝¹.2.2).1) ((1 - k) * (x✝¹.2.1, x✝¹.1 * x✝¹.2.2).2) = bend (fun x => G m x x✝¹.1) i * min (k * x✝¹.2.1) (k * ((1 - k) / k * x✝¹.1 * x✝¹.2.2))
            congr 2
            --> ⊢ (1 - k) * (x✝¹.2.1, x✝¹.1 * x✝¹.2.2).2 = k * ((1 - k) / k * x✝¹.1 * x✝¹.2.2)
            field)
    --> this : ∀ {O : ℕ → Type} [inst : (n : ℕ) → Fintype (O n)] {L : (n : ℕ) → A n → Bool → O n → ℝ} {Λ : (Msg → ℝ) → ℝ}, Shows P v L Λ → Lim (fun n => (P n).E fun a_1 => loss (L n a_1) fun p => bend (node (a n (v n a_1)) m) i * hinge k (p.1, v n a_1 * p.2)) (Λ (kink (fun y => bend (fun x => G m x y) i * k) ((1 - k) / k)))
    simp only [mul_sub, loss, mul_sum, Dst.E_sub]
    --> ⊢ ∃ r ≤ 0, Lim (fun n => ((P n).E fun a_1 => ∑ i_1, bend (node (a n (v n a_1)) m) i * hinge k ((L n a_1 false).p i_1, v n a_1 * (L n a_1 true).p i_1)) - (P n).E fun a_1 => ∑ i_1, bend (node (a n (v n a_1)) m) i * hinge k ((R n a_1 false).p i_1, v n a_1 * (R n a_1 true).p i_1)) r
    unfold loss at this
    --> this : ∀ {O : ℕ → Type} [inst : (n : ℕ) → Fintype (O n)] {L : (n : ℕ) → A n → Bool → O n → ℝ} {Λ : (Msg → ℝ) → ℝ}, Shows P v L Λ → Lim (fun n => (P n).E fun a_1 => ∑ o, (fun p => …) (L n a_1 false o, L n a_1 true o)) …
    refine ⟨_, ?_, ((this hL).sub (this hR) :)⟩
    --> ⊢ Λ (kink (fun y => bend (fun x => G m x y) i * k) ((1 - k) / k)) - Λ' (kink (fun y => bend (fun x => G m x y) i * k) ((1 - k) / k)) ≤ 0
    exact sub_nonpos.2 (H _ ((((hG m _).sub (hG m _)).sub ((hG m _).sub (hG m _))).mul_const k) (fun y => mul_nonneg
      (ge_of_tendsto' (hb (lim_const y)) fun _ => bend_nonneg ..) k0.le) _ (div_pos (sub_pos.2 k1) k0))
  choose! r r0 hr using this
  --> this : ∀ (p q : ℝ), ∃ G, Continuous G ∧ ∀ {y : ℕ → ℝ} {z : ℝ}, Lim y z → Lim (fun n => Plant.least (a n (y n)) p q) (G z)
  --> r : ℕ → ℝ;  r0 : ∀ i ∈ range m, r i ≤ 0
  --> hr : ∀ i ∈ range m, Lim (fun n => (P n).E fun x => bend (node (a n (v n x)) m) i * ((loss (fun s => (L n x s).p) fun p => hinge (knot m i) (p.1, v n x * p.2)) - loss (fun s => (R n x s).p) fun p => hinge (knot m i) (p.1, v n x * p.2))) (r i)
  have := ((hV.lim_cont (φ := fun y => 8 * c * (1 + y)) (by fun_prop)).div_const (m + 1 : ℝ)).add (tendsto_finsetSum _ hr)
  --> this : Tendsto (fun x => ((P x).E fun a => 8 * c * (1 + v x a)) / (↑m + 1) + ∑ c ∈ range m, (P x).E fun x_1 => bend (node (a x (v x x_1)) m) c * ((loss (fun s => (L x x_1 s).p) fun p => hinge (knot m c) (p.1, v x x_1 * p.2)) - loss (fun s => (R x x_1 s).p) fun p => hinge (knot m c) (p.1, v x x_1 * p.2))) 𝒰 (𝓝 ((∫ (x : ℝ), 8 * c * (1 + x) ∂V) / (↑m + 1) + ∑ c ∈ range m, r c))
  filter_upwards [this.eventually_le_const (add_lt_of_lt_of_nonpos hm (sum_nonpos r0))] with n hn
  --> n : ℕ
  --> hn : (((P n).E fun a => 8 * c * (1 + v n a)) / (↑m + 1) + ∑ c ∈ range m, (P n).E fun x => bend (node (a n (v n x)) m) c * ((loss (fun s => (L n x s).p) fun p => hinge (knot m c) (p.1, v n x * p.2)) - loss (fun s => (R n x s).p) fun p => hinge (knot m c) (p.1, v n x * p.2))) ≤ ε
  rw [Dst.sum_E, div_eq_mul_inv, Dst.E_mul, ← Dst.E_add] at hn
  --> hn : ((P n).E fun a_1 => 8 * c * (1 + v n a_1) * (↑m + 1)⁻¹ + ∑ i ∈ range m, bend (node (a n (v n a_1)) m) i * ((loss (fun s => (L n a_1 s).p) fun p => hinge (knot m i) (p.1, v n a_1 * p.2)) - loss (fun s => (R n a_1 s).p) fun p => hinge (knot m i) (p.1, v n a_1 * p.2))) ≤ ε
  exact le_trans (Dst.E_mono _ fun x => by exact sub_le_iff_le_add.1 (loss_sub (hc n _) m (h0 n x).le (L n x) (R n x))) hn

namespace Disc
variable (d : Disc M) (P : d.Cy → Bool → Dst T) (g : Bool → T → T → ℝ)

/-- The mean loss of a decider with view `P` whose partner has weight `Y`, shows `o` and has the pick `s`. -/
def pay (Y : ℝ) (o : T) (s : Bool) : ℝ :=
  d.μc.E fun x => -(P x !s).E (g s · o) * (pw (d.cY x) (!s) / (d.cY x + |Y|))

theorem E_pay {Z : Type} [Fintype Z] (x') (L : Bool → Dst Z) (G : Z → T) :
    d.μc.E (fun x => (d.pick x x').E fun s => (P x !s).E fun u => (L s).E fun z => g s u (G z)) =
      -∑ z, (d.pay P g (d.cY x') (G z) false * (L false).p z +
        d.pay P g (d.cY x') (G z) true * (d.cY x' * (L true).p z)) := by
  have h := d.cY_pos x'
  --> h : 0 < d.cY x'
  simp only [pay, d.μc.E_mul, ← Dst.E_add, Dst.sum_E, Dst.E_comm _ (L _), abs_of_pos h]
  --> ⊢ (d.μc.E fun x => (d.pick x x').E fun s => (L s).E fun b => (P x !s).E fun a => g s a (G b)) = -d.μc.E fun a => ∑ i, ((-(P a !false).E fun x => g false x (G i)) * ((pw (d.cY a) !false) / (d.cY a + d.cY x')) * (L false).p i + (-(P a !true).E fun x => g true x (G i)) * ((pw (d.cY a) !true) / (d.cY a + d.cY x')) * (d.cY x' * (L true).p i))
  rw [neg_eq_neg_one_mul, Dst.mul_E]
  --> ⊢ … = d.μc.E fun a => -1 * …
  refine Dst.E_congr _ fun x => ?_
  --> x : d.Cy
  --> ⊢ ((d.pick x x').E …) = -1 * ∑ i, ((-(P x !false).E fun x => g false x (G i)) * ((pw (d.cY x) !false) / (d.cY x + d.cY x')) * (L false).p i + (-(P x !true).E fun x => g true x (G i)) * ((pw (d.cY x) !true) / (d.cY x + d.cY x')) * (d.cY x' * (L true).p i))
  simp only [Dst.E.eq_1 (L _), Dst.E.eq_1 (d.pick ..), Fintype.sum_bool, mul_sum, ← sum_add_distrib]
  --> ⊢ ∑ x_1, ((d.pick x x').p true * ((L true).p x_1 * (P x !true).E fun a => g true a (G x_1)) + (d.pick x x').p false * ((L false).p x_1 * (P x !false).E fun a => g false a (G x_1))) = ∑ i, -1 * …
  congr! 1
  --> x✝ : Z;  a✝ : x✝ ∈ univ
  --> ⊢ (d.pick x x').p true * ((L true).p x✝ * (P x !true).E fun a => g true a (G x✝)) + (d.pick x x').p false * ((L false).p x✝ * (P x !false).E fun a => g false a (G x✝)) = -1 * ((-(P x !false).E fun x => g false x (G x✝)) * … * (L false).p x✝ + (-(P x !true).E fun x => g true x (G x✝)) * … * (d.cY x' * (L true).p x✝))
  have := d.cY_pos x
  --> this : 0 < d.cY x
  simp [pick, ber, pr, pw]
  --> ⊢ d.cY x' / d.cY x / (1 + d.cY x' / d.cY x) * ((L true).p x✝ * (P x false).E fun a => g true a (G x✝)) + (1 + d.cY x' / d.cY x)⁻¹ * ((L false).p x✝ * (P x true).E fun a => g false a (G x✝)) = ((P x false).E fun a => g true a (G x✝)) * (d.cY x + d.cY x')⁻¹ * (d.cY x' * (L true).p x✝) + ((P x true).E fun a => g false a (G x✝)) * (d.cY x / (d.cY x + d.cY x')) * (L false).p x✝
  field

variable {g} (hg : ∀ s u u', |g s u u'| ≤ 1)
include hg

theorem abs_pay (Y Y' o s) : |d.pay P g Y o s| ≤ 1 + 1 / M.δ ^ 2 ∧
    |d.pay P g Y o s - d.pay P g Y' o s| ≤ (1 + 1 / M.δ ^ 2) / M.δ ^ 2 * |Y - Y'| := by
  have hδ := d.valid.δ_pos
  --> hδ : 0 < M.δ
  have h0 (x : d.Cy) (Y) : M.δ ^ 2 ≤ |d.cY x + abs Y| :=
    (le_add_of_le_of_nonneg (le_onY hδ fun _ => d.val_nonneg _) (abs_nonneg _)).trans (le_abs_self _)
  have h (x) : |-(P x !s).E (g s · o) * (pw (d.cY x) (!s) / (d.cY x + |Y|))| ≤ 1 + 1 / M.δ ^ 2 := by
    grw [abs_mul, abs_neg, Dst.abs_E_le _ (hg s · o), one_mul, abs_div]
    --> ⊢ |pw (d.cY x) !s| / |d.cY x + |Y|| ≤ 1 + 1 / M.δ ^ 2
    cases s
    --> ⊢ |pw (d.cY x) !false| / |d.cY x + |Y|| ≤ 1 + 1 / M.δ ^ 2
    · exact le_add_of_le_of_nonneg (div_le_one_of_le₀ (abs_le_abs_of_nonneg (d.cY_pos x).le
        (le_add_of_nonneg_right (abs_nonneg _))) (abs_nonneg _)) (by positivity)
    --> ⊢ |pw (d.cY x) !true| / |d.cY x + |Y|| ≤ 1 + 1 / M.δ ^ 2
    grw [← h0]
    --> ⊢ |pw (d.cY x) !true| / M.δ ^ 2 ≤ 1 + 1 / M.δ ^ 2
    simp [pw]
  refine ⟨Dst.abs_E_le _ h, Dst.E_sub d.μc .. ▸ Dst.abs_E_le _ fun x => ?_⟩
  --> x : d.Cy
  --> ⊢ |(-(P x !s).E fun x => g s x o) * ((pw (d.cY x) !s) / (d.cY x + |Y|)) - (-(P x !s).E fun x => g s x o) * ((pw (d.cY x) !s) / (d.cY x + |Y'|))| ≤ …
  have := d.cY_pos x
  --> this : 0 < d.cY x
  trans |-(P x !s).E (g s · o) * (pw (d.cY x) (!s) / (d.cY x + |Y|)) / (d.cY x + |Y'|) * (|Y'| - |Y|)|
  --> ⊢ … ≤ |(-(P x !s).E fun x => g s x o) * ((pw (d.cY x) !s) / (d.cY x + |Y|)) / (d.cY x + |Y'|) * (|Y'| - |Y|)|
  · exact (congrArg _ (by field)).le
  --> ⊢ |… / (d.cY x + |Y'|) * (|Y'| - |Y|)| ≤ …
  grw [abs_mul, abs_div, h, ← h0, abs_abs_sub_abs_le, abs_sub_comm]

theorem exists_reply {Z : Type} [Fintype Z] {Q : d.Cy → d.Cy → Bool → Dst T} {e : d.Cy → ℝ}
    (h : ∀ x x' s, (Q x x' s).tv (P x s) ≤ e x) (L : d.Cy → Bool → Dst Z) :
    ∃ G : d.Cy → Z → T, d.μc.E (fun x => d.μc.E fun x' => (d.pick x x').E fun s =>
      (Q x x' !s).E fun u => (Q x' x s).E (g s u) - (L x' s).E fun z => g s u (G x' z)) ≤ d.μc.E e * 3 +
      d.μc.E fun x => loss (fun s => (L x s).p) (fun p => least (d.pay P g (d.cY x)) p.1 (d.cY x * p.2)) -
        loss (fun s => (P x s).p) fun p => least (d.pay P g (d.cY x)) p.1 (d.cY x * p.2) := by
  have := (P (fun _ => d.y0) true).nonempty
  --> this : Nonempty T
  choose G hG using fun x z => exists_least (d.pay P g (d.cY x)) ((L x false).p z) (d.cY x * (L x true).p z)
  --> G : (Fin (M.D + 2) → d.Y) → Z → T
  --> hG : ∀ (x : Fin (M.D + 2) → d.Y) (z : Z), d.pay P g (d.cY x) (G x z) false * (L x false).p z + d.pay P g (d.cY x) (G x z) true * (d.cY x * (L x true).p z) = least (d.pay P g (d.cY x)) ((L x false).p z) (d.cY x * (L x true).p z)
  use G
  --> ⊢ (d.μc.E fun x => d.μc.E fun x' => (d.pick x x').E fun s => (Q x x' !s).E fun u => (Q x' x s).E (g s u) - (L x' s).E fun z => g s u (G x' z)) ≤ d.μc.E e * 3 + d.μc.E fun x => (loss (fun s => (L x s).p) fun p => least (d.pay P g (d.cY x)) p.1 (d.cY x * p.2)) - loss (fun s => (P x s).p) fun p => least (d.pay P g (d.cY x)) p.1 (d.cY x * p.2)
  trans d.μc.E fun x => d.μc.E fun x' => (d.pick x x').E fun s => e x' * 1 + e x * (1 + 1) +
    (P x !s).E fun u => (P x' s).E (g s u) - (L x' s).E fun z => g s u (G x' z)
  --> ⊢ … ≤ d.μc.E fun x => d.μc.E fun x' => (d.pick x x').E fun s => e x' * 1 + e x * (1 + 1) + (P x !s).E fun u => (P x' s).E (g s u) - (L x' s).E fun z => g s u (G x' z)
  · refine Dst.E_mono _ fun x => Dst.E_mono _ fun x' => Dst.E_mono _ fun s => sub_le_iff_le_add.1 <|
      le_of_abs_le <| Dst.abs_sub_le (h ..) (fun u => (abs_sub ..).trans
      (add_le_add (Dst.abs_E_le _ (hg s u)) (Dst.abs_E_le _ fun _ => hg ..))) fun u => ?_
    --> x x' : d.Cy;  s : Bool;  u : T
    --> ⊢ |((Q x' x s).E (g s u) - (L x' s).E fun z => g s u (G x' z)) - ((P x' s).E (g s u) - (L x' s).E fun z => g s u (G x' z))| ≤ e x' * 1
    rw [sub_sub_sub_cancel_right]
    --> ⊢ |(Q x' x s).E (g s u) - (P x' s).E (g s u)| ≤ e x' * 1
    exact Dst.abs_sub_le' (h ..) (hg s u)
  --> ⊢ (d.μc.E fun x => d.μc.E fun x' => (d.pick x x').E fun s => e x' * 1 + e x * (1 + 1) + (P x !s).E fun u => (P x' s).E (g s u) - (L x' s).E fun z => g s u (G x' z)) ≤ …
  simp only [Dst.E_add, Dst.E_const, ← Dst.E_mul]
  --> ⊢ (d.μc.E e * 1 + d.μc.E e * (1 + 1) + d.μc.E fun a => d.μc.E fun a_1 => (d.pick a a_1).E fun a_2 => (P a !a_2).E fun u => (P a_1 a_2).E (g a_2 u) - (L a_1 a_2).E fun z => g a_2 u (G a_1 z)) ≤ …
  refine add_le_add (by linear_combination) ((Dst.E_comm ..).trans_le (Dst.E_mono _ fun x' => ?_))
  --> x' : d.Cy
  --> ⊢ (d.μc.E fun a => (d.pick a x').E fun a_1 => (P a !a_1).E fun u => (P x' a_1).E (g a_1 u) - (L x' a_1).E fun z => g a_1 u (G x' z)) ≤ (loss (fun s => (L x' s).p) fun p => least (d.pay P g (d.cY x')) p.1 (d.cY x' * p.2)) - loss (fun s => (P x' s).p) fun p => least (d.pay P g (d.cY x')) p.1 (d.cY x' * p.2)
  simp only [Dst.E_sub, d.E_pay P g x' (P x') fun o => o, E_pay, hG, neg_sub_neg]
  --> ⊢ ∑ x, least (d.pay P g (d.cY x')) ((L x' false).p x) (d.cY x' * (L x' true).p x) - ∑ z, (d.pay P g (d.cY x') z false * (P x' false).p z + d.pay P g (d.cY x') z true * (d.cY x' * (P x' true).p z)) ≤ …
  exact sub_le_sub_left (sum_le_sum fun _ _ => least_le ..) _

end Disc

theorem Fine.beats (F : Fine d) (hM : M.Stable) {S : Half.Steps} (hS : S.Valid M) (hD : Dominates M S)
    {L : Fin S.K → ∀ n, (d n).Cy → Bool → Dst (O n)} (hL : ∀ k, Ticket (fun n => (d n).μc) (fun n => (d n).cY) (L k) (S.C k))
    (hε : 0 < ε) : ∀ᶠ n in 𝒰, ∀ t : unitInterval, (deal hS L n).plan.Beats ((d n).stage coin 1) t
      ((deal hS L n).plan.genie ((d n).stage coin 1) t (2 * (d n).R - 0)) (ε * 3 + ε) := by
  refine eventually_forall fun t => ?_
  --> t : ℕ → ↑unitInterval
  --> ⊢ ∀ᶠ (n : ℕ) in 𝒰, (deal hS L n).plan.Beats (Disc.stage coin (d n) 1) (↑(t n)) ((deal hS L n).plan.genie (Disc.stage coin (d n) 1) (↑(t n)) (2 * (d n).R - 0)) (ε * 3 + ε)
  obtain ⟨t₀, -, ht⟩ := exists_lim isCompact_Icc (.of_forall fun n => (t n).2)
  --> t₀ : ℝ;  ht : Lim (fun n => ↑(t n)) t₀
  obtain ⟨W, hW⟩ := F.exists_chain hM (fun _ => phase coin 1) (deal hS L) t fun n => (d n).base
  --> W : ℕ → Measure Msg
  choose h1 h2 h3 using hW
  --> h1 : ∀ (r : ℕ), Mute fun n => Port.ch (phase coin 1).menu ((fun r n => (Port.cut (phase coin 1).menu (deal hS L n) (t n))^[2 * (d n).R - r] (d n).base) r n)
  --> h2 : ∀ (r : ℕ), Tends (fun x => phase coin 1) ((fun r n => (Port.cut (phase coin 1).menu (deal hS L n) (t n))^[2 * (d n).R - r] (d n).base) r) (W r)
  --> h3 : ∀ (r : ℕ) (Λ : (Msg → ℝ) → ℝ), ShowsF (fun n => (d n).still ((deal hS L n).mate (t n)) (Port.ch (phase coin 1).menu ((fun r n => (Port.cut (phase coin 1).menu (deal hS L n) (t n))^[2 * (d n).R - r] (d n).base) (r + 1) n))) Λ → Edge M Λ (W r)
  have hW : Chain M S t₀ W := fun r => ⟨F.isOver (h2 r), fun ψ hψ h0 a ha =>
    h3 r (outAt M S t₀ (W (r + 1))) ((h2 _).still ht (F.tag hS ht hL)) _ (test_kink hψ h0 ha)⟩
  obtain ⟨B, h1, h2, h3⟩ : ∃ B : ∀ n, Port (d n), Mute (fun n => (B n).ch (phase coin 1).menu) ∧
      Tends (fun _ => phase coin 1) B (W 0) ∧ ∀ n, ∃ φ,
      (d n).Rep ((deal hS L n).plan.genie ((d n).stage coin 1) (t n) (2 * (d n).R - 0)).K (B n) fun _ => φ :=
    ⟨_, h1 0, h2 0, fun n => (d n).rep_genie ..⟩
  --> B : (n : ℕ) → Port (d n);  h1 : Mute fun n => Port.ch (phase coin 1).menu (B n)
  --> h2 : Tends (fun x => phase coin 1) B (W 0)
  --> h3 : ∀ (n : ℕ), ∃ φ, (d n).Rep ((deal hS L n).plan.genie (Disc.stage coin (d n) 1) (↑(t n)) (2 * (d n).R - 0)).K (B n) fun x => φ
  obtain ⟨e, -, h1, -, he⟩ := h1.pi (Fin (M.D + 2))
  --> e : (n : ℕ) → (d n).Y → ℝ
  --> h1 : ∀ (n : ℕ) (G G' : (d n).Fs) (y : (d n).Y) (s : Bool), (Port.ch (phase coin 1).menu (B n) G y s).hel (Port.ch (phase coin 1).menu (B n) G' y s) ≤ e n y
  --> he : Lim (fun n => (Dst.pi fun x => (d n).μ).E fun x => √(8 * ∑ i, e n (x i))) 0
  let P (n x s) := (d n).town x s fun i => (B n).ch0 (phase coin 1).menu (x i)
  let Γ (n) := {g : Bool → (Fin (M.D + 2) → (B n).U (Option T)) → (Fin (M.D + 2) → (B n).U (Option T)) → ℝ //
    ∀ s u u', |g s u u'| ≤ 1}
  have this (n) : Nonempty (Γ n) := ⟨0, by simp⟩
  let Ψ (n) (g : Γ n) (x : (d n).Cy) (p : ℝ × ℝ) := least ((d n).pay (P n) g.1 ((d n).cY x)) p.1 ((d n).cY x * p.2)
  have this (k : Fin S.K) : ∀ᶠ n in 𝒰, ∀ g, hat S n k (t n) * (d n).μc.E (fun x =>
      loss (fun s => (L k n x s).p) (Ψ n g x) - loss (fun s => (P n x s).p) (Ψ n g x)) ≤ hat S n k (t n) * ε := by
    by_cases h : t₀ ∈ Set.Icc (S.T k) (S.T (k + 1))
    --> h : t₀ ∈ Set.Icc (S.T ↑k) (S.T (↑k + 1))
    · exact eventually_forall fun g => ((hL k).shows.least h2.town F.Y (fun n => (d n).cY_pos) (hD k k.2 _ h W hW)
        (fun n y o s => ((d n).abs_pay (P n) (g n).2 y y o s).1)
        (fun n y z o s => ((d n).abs_pay (P n) (g n).2 y z o s).2) hε).mono
        fun n h => mul_le_mul_of_nonneg_left h (hat_nonneg hS ..)
    --> h : t₀ ∉ Set.Icc (S.T ↑k) (S.T (↑k + 1))
    have : t₀ ≠ S.T k ∧ t₀ ≠ S.T (k + 1) ∧ (S.T k < t₀ ↔ S.T (k + 1) < t₀) := by
      have := hS.mono k.1.le_succ
      --> this : S.T ↑k ≤ S.T (↑k).succ
      clear * - this h
      grind
    filter_upwards [ramp_eq Nat.hyperfilter_le_atTop ht this.1, ramp_eq Nat.hyperfilter_le_atTop ht this.2.1] with n h h' g
    --> n : ℕ;  h : ramp n (S.T ↑k) ↑(t n) = (Set.Ioi (S.T ↑k)).indicator 1 t₀
    --> h' : ramp n (S.T (↑k + 1)) ↑(t n) = (Set.Ioi (S.T (↑k + 1))).indicator 1 t₀;  g : Γ n
    simp only [hat, h, h', Set.indicator_apply, Set.mem_Ioi, this.2.2, sub_self, zero_mul, le_rfl]
  filter_upwards [eventually_all.2 this, he.eventually_le_const hε] with n h he
  --> n : ℕ
  --> h : ∀ (i : Fin S.K) (g : Γ n), (hat S n ↑i ↑(t n) * (d n).μc.E fun x => loss (fun s => (L i n x s).p) (Ψ n g x) - loss (fun s => (P n x s).p) (Ψ n g x)) ≤ hat S n ↑i ↑(t n) * ε
  --> he : ((Dst.pi fun x => (d n).μ).E fun x => √(8 * ∑ i, e n (x i))) ≤ ε
  refine (h3 n).elim fun φ hφ => hφ.beats _ _ _ _ fun g hg => ((d n).exists_reply (P n) hg
    (fun x x' s => (Dst.tv_le ..).trans (Real.sqrt_le_sqrt (mul_le_mul_of_nonneg_left
      (by exact (d n).hel_town s x fun i _ => h1 n _ _ (x i) _) (by simp)))) _).imp
    fun G H => H.trans (add_le_add (mul_le_mul_of_nonneg_right he (by simp)) ?_)
  --> φ : (d n).Fs → (B n).O → ((deal hS L n).plan.genie (Disc.stage coin (d n) 1) (↑(t n)) (2 * (d n).R - 0)).O
  --> hφ : (d n).Rep ((deal hS L n).plan.genie (Disc.stage coin (d n) 1) (↑(t n)) (2 * (d n).R - 0)).K (B n) fun x => φ
  --> g : Bool → (Fin (M.D + 2) → (B n).U (Option T)) → (Fin (M.D + 2) → (B n).U (Option T)) → ℝ
  --> hg : ∀ (s : Bool) (u u' : Fin (M.D + 2) → (B n).U (Option T)), |g s u u'| ≤ 1
  --> G : (d n).Cy → (deal hS L n).Z → Fin (M.D + 2) → (B n).U (Option T)
  --> ⊢ ((d n).μc.E fun x => (loss (fun s => ((deal hS L n).now (t n) x s).p) fun p => least ((d n).pay (P n) g ((d n).cY x)) p.1 ((d n).cY x * p.2)) - loss (fun s => (P n x s).p) fun p => least ((d n).pay (P n) g ((d n).cY x)) p.1 ((d n).cY x * p.2)) ≤ ε
  have h1 := (deal hS L n).sum _ (t n).2 (fun _ => (d n).y0) true
  --> h1 : ∑ z, (deal hS L n).rate (↑(t n)) z * (deal hS L n).lik (fun x => (d n).y0) true z = 1
  simp only [Fintype.sum_prod_type, ← mul_sum, Dst.sum, mul_one] at h1
  --> h1 : ∑ x, hat S n ↑x ↑(t n) = 1
  replace h := sum_le_sum (s := univ) fun k _ => h k ⟨g, hg⟩
  --> h : (∑ i, hat S n ↑i ↑(t n) * (d n).μc.E fun x => loss (fun s => (L i n x s).p) (Ψ n ⟨g, hg⟩ x) - loss (fun s => (P n x s).p) (Ψ n ⟨g, hg⟩ x)) ≤ ∑ i, hat S n ↑i ↑(t n) * ε
  simp only [Dst.mul_E, Dst.sum_E, mul_sub, sum_sub_distrib, ← sum_mul, h1, one_mul] at h
  --> h : ((d n).μc.E fun a => ∑ x, hat S n ↑x ↑(t n) * loss (fun s => (L x n a s).p) (Ψ n ⟨g, hg⟩ a) - loss (fun s => (P n a s).p) (Ψ n ⟨g, hg⟩ a)) ≤ ε
  simp only [loss, Disc.Deal.now, Fintype.sum_prod_type, mul_left_comm _ (hat ..), least_mul _ (hat_nonneg hS ..), ← mul_sum]
  --> ⊢ ((d n).μc.E fun x => ∑ x_1, hat S n ↑x_1 ↑(t n) * ∑ i, least ((d n).pay (P n) g ((d n).cY x)) ((L x_1 n x false).p i) ((d n).cY x * (L x_1 n x true).p i) - ∑ x_1, least ((d n).pay (P n) g ((d n).cY x)) ((P n x false).p x_1) ((d n).cY x * (P n x true).p x_1)) ≤ ε
  exact h

end

end GT.Plant

end

section -- Cut.Samp


/-! Samplers made of fresh ports. A component of an invisible mixture is invisible (Choquet-Deny),
and the effects of invisible gadgets add up. -/

namespace GT.Cut
open Finset Setup

noncomputable section

variable {S V O : Type} [Fintype S] [Fintype V] [Fintype O] [DecidableEq S] [DecidableEq V] {N n m : ℕ}
  {C : ℝ} {D : Setup S V N} {μ : D.It (S × Slot N) → ℝ} {Y : Sys D.π μ} {p : O → ℝ} {o : O} {ω : D.Cf n}
  {X X' : ℕ → Type} {s : S} {A : Finset (Slot N)}

theorem choquet {X : Type} (hp : ∀ o, 0 ≤ p o) (h1 : ∑ o, p o = 1) (ho : 0 < p o) (T : O → X → X)
    (hT : ∀ a x, T a (T o x) = T o (T a x)) (x : X) (Λ : X → ℝ) (hb : ∀ x, |Λ x| ≤ C)
    (hΛ : ∀ x, Λ x = ∑ o, p o * Λ (T o x)) : Λ (T o x) ≤ Λ x := by
  let g (x) := Λ (T o x) - Λ x
  obtain ⟨M, hM⟩ := Real.exists_isLUB (s := Set.range g) ⟨_, x, rfl⟩
    ⟨C + C, Set.forall_mem_range.2 fun x => le_of_abs_le (bd_sub (hb _) (hb x))⟩
  --> M : ℝ;  hM : IsLUB (Set.range g) M
  have h2 (x) : g x ≤ M := hM.1 ⟨x, rfl⟩
  have h3 (x) : p o * (M - g (T o x)) ≤ M - g x :=
    (single_le_sum (fun a _ => mul_nonneg (hp a) (sub_nonneg.2 (h2 (T a x)))) (mem_univ o)).trans_eq
      (by simp only [g, ← hT _ x, mul_sub, sum_sub_distrib, ← sum_mul, h1, ← hΛ, one_mul])
  have h4 (k : ℕ) (ε : ℝ) (hε : 0 < ε) : ∃ x, M - g x < ε ∧ k • M < Λ x + C + ε := by
    induction k generalizing ε with
    | zero =>
      --> ⊢ ∃ x, M - g x < ε ∧ 0 • M < Λ x + C + ε
      obtain ⟨_, ⟨x, rfl⟩, h, -⟩ := hM.exists_between (sub_lt_self M hε)
      --> h : M - ε < g x
      exact ⟨x, sub_lt_comm.1 h, by linear_combination neg_le_of_abs_le (hb x) + hε⟩
    | succ k ih =>
      --> ih : ∀ (ε : ℝ), 0 < ε → ∃ x, M - g x < ε ∧ k • M < Λ x + C + ε
      --> ⊢ ∃ x, M - g x < ε ∧ (k + 1) • M < Λ x + C + ε
      obtain ⟨x, a, b⟩ := ih _ (lt_min (mul_pos ho hε) (half_pos hε))
      --> a : M - g x < min (p o * ε) (ε / 2);  b : k • M < Λ x + C + min (p o * ε) (ε / 2)
      exact ⟨T o x, lt_of_mul_lt_mul_left ((h3 x).trans_lt (lt_min_iff.1 a).1) ho.le,
        by linear_combination a + b + 2 * min_le_right (p o * ε) (ε / 2)⟩
  by_contra! H
  --> H : Λ x < Λ (T o x)  ⊢ False
  obtain ⟨k, hk⟩ := exists_lt_nsmul ((sub_pos.2 H).trans_le (h2 x)) (C + C + 1)
  --> k : ℕ;  hk : C + C + 1 < k • M
  obtain ⟨y, -, hy⟩ := h4 k 1 one_pos
  --> y : X;  hy : k • M < Λ y + C + 1
  linarith [le_of_abs_le (hb y)]

structure Samp (Y : Sys D.π μ) (X : ℕ → Type) where
  run {n : ℕ} : D.Cf n → (X n → ℝ) → ℝ
  lin {n : ℕ} {ω : D.Cf n} : Lin (run ω)
  tame (C : ℝ) : ∃ K, ∀ n (g : D.Cf n → _ → ℝ), (∀ z, Tame C (g · z)) → Tame K fun ω => run ω (g ω)
  norm {C : ℝ} {f : ∀ n, D.Cf n → ℝ} :
    (∀ n ω, |f n ω| ≤ C) → Y.Ex (fun n ω => run ω fun _ => f n ω) = Y.Ex f

namespace Samp

variable (t : Samp Y X) (t' : Samp Y X')

def K (C : ℝ) : ℝ := (t.tame C).choose

theorem tame_run {g : D.Cf n → X n → ℝ} (H : ∀ z, Tame C (g · z)) : Tame (t.K C) fun ω => t.run ω (g ω) :=
  (t.tame C).choose_spec n g H

theorem tame_const {g : X n → ℝ} (H : ∀ z, |g z| ≤ C) : Tame (t.K C) (t.run · g) :=
  t.tame_run (g := fun _ => g) fun z => .const (H z)

theorem bdd {g : X n → ℝ} (H : ∀ z, |g z| ≤ C) : |t.run ω g| ≤ t.K C := (t.tame_const H).1 ω

def pure (Y : Sys D.π μ) (x : ∀ n, X n) : Samp Y X :=
  ⟨fun _ g => g (x _), lin_eval _, fun C => ⟨C, fun _ _ H => H _⟩, fun _ => rfl⟩

def map (φ : ∀ n, X n → X' n) : Samp Y X' :=
  ⟨fun ω g => t.run ω fun x => g (φ _ x), t.lin.map _, fun _ => ⟨_, fun _ _ H => t.tame_run fun _ => H _⟩, t.norm⟩

def prod : Samp Y fun n => X n × X' n where
  run ω g := t.run ω fun x => t'.run ω fun y => g (x, y)
  lin := t.lin.bind fun _ => t'.lin.map _
  tame _ := ⟨_, fun _ _ H => t.tame_run fun _ => t'.tame_run fun _ => H _⟩
  norm H := (t.norm fun n ω => t'.bdd fun _ => H n ω).trans (t'.norm H)

def pow (m : ℕ) : Samp Y fun n => Fin m → X n where
  run ω := iid (t.run ω) m
  lin := t.lin.pow
  tame C := m.rec ⟨C, fun _ _ H => H _⟩ fun _ ⟨_, h⟩ => ⟨_, fun _ _ H => t.tame_run fun _ => h _ _ fun _ => H _⟩
  norm := by
    --> ⊢ ∀ {C : ℝ} {f : (n : ℕ) → D.Cf n → ℝ}, (∀ (n : ℕ) (ω : D.Cf n), |f n ω| ≤ C) → (Y.Ex fun n ω => iid (t.run ω) m fun x => f n ω) = Y.Ex f
    induction m with
    --> ⊢ ∀ {C : ℝ} {f : (n : ℕ) → D.Cf n → ℝ}, … → (Y.Ex fun n ω => iid (t.run ω) 0 fun x => f n ω) = Y.Ex f
    | zero => exact fun _ => rfl
    | succ m ih =>
      --> ih : ∀ {C : ℝ} {f : (n : ℕ) → D.Cf n → ℝ}, (∀ (n : ℕ) (ω : D.Cf n), |f n ω| ≤ C) → (Y.Ex fun n ω => iid (t.run ω) m fun x => f n ω) = Y.Ex f
      --> ⊢ ∀ {C : ℝ} {f : (n : ℕ) → D.Cf n → ℝ}, … → (Y.Ex fun n ω => iid (t.run ω) (m + 1) fun x => f n ω) = Y.Ex f
      intro C f H
      --> f : (n : ℕ) → D.Cf n → ℝ;  H : ∀ (n : ℕ) (ω : D.Cf n), |f n ω| ≤ C
      simp only [iid, t.lin.comm t.lin.pow]
      --> ⊢ (Y.Ex fun n ω => iid (t.run ω) m fun y => t.run ω fun x => f n ω) = Y.Ex f
      exact (ih fun n ω => t.bdd fun _ => H n ω).trans (t.norm H)

def mix (p : O → ℝ) (h0 : ∀ o, 0 ≤ p o) (h1 : ∑ o, p o = 1) (B : O → Samp Y X) : Samp Y X where
  run ω g := ∑ o, p o * (B o).run ω g
  lin := (lin_sum univ p h0 fun _ => rfl).bind fun o => (B o).lin
  tame _ := ⟨_, fun _ _ H => .sum fun o => ((B o).tame_run H).mul (p o)⟩
  norm H := by simp only [Y.Ex_sum, Y.Ex_mul, (B _).norm H]; /-> ⊢ ∑ x, p x * Y.Ex f✝ = Y.Ex f✝ -/ rw [← sum_mul, h1, one_mul]

/-- Types of probability zero are replaced by some other type. -/
def base (Y : Sys D.π μ) (s : S) (A : Finset (Slot N)) : Samp Y Fin where
  run := Y.star (if 0 < D.π s then s else Y.exists_live.choose) A
  lin := Y.lin_star
  tame _ := ⟨_, fun _ _ => Y.tame_star⟩
  norm := Y.norm_star (by split_ifs with h; exacts [h, Y.exists_live.choose_spec]) A

theorem run_base (h : 0 < D.π s) : (base Y s A).run ω = Y.star s A ω := by simp only [base, if_pos h]

def Hidden (α : ∀ n, X n → D.Vis n) : Prop :=
  ∀ {C} (F : ∀ n, D.Cf n → D.Vis n → ℝ), (∀ n G, Tame C (F n · G)) →
    Y.Ex (fun n ω => t.run ω fun x => F n ω (α n x + D.vis ω.2)) = Y.Ex fun n ω => F n ω (D.vis ω.2)

variable {t} {α β : ∀ n, X n → D.Vis n}

theorem hidden_of_harmonic (B : O → Samp Y X) (hp : ∀ o, 0 ≤ p o) (h1 : ∑ o, p o = 1) (ho : 0 < p o)
    (H : ∀ C (F : ∀ n, D.Cf n → D.Vis n → ℝ), (∀ n G, Tame C (F n · G)) → Y.Ex (fun n ω => F n ω (D.vis ω.2)) =
      ∑ o, p o * Y.Ex fun n ω => (B o).run ω fun x => F n ω (α n x + D.vis ω.2)) : (B o).Hidden α := by
  intro C F hF
  --> C : ℝ;  F : (n : ℕ) → D.Cf n → D.Vis n → ℝ;  hF : ∀ (n : ℕ) (G : D.Vis n), Tame C fun x => F n x G
  --> ⊢ (Y.Ex fun n ω => (B o).run ω fun x => F n ω (α n x + D.vis ω.2)) = Y.Ex fun n ω => F n ω (D.vis ω.2)
  let Ω := {F : ∀ n, D.Cf n → D.Vis n → ℝ // ∃ C' m K, (∀ n G, Tame C' (F n · G)) ∧ Y.Ex m = C ∧
    (∀ n ω, |m n ω| ≤ K) ∧ ∀ n ω G, |F n ω G| ≤ m n ω}
  let T (a : O) (F : Ω) : Ω := ⟨fun n ω G => (B a).run ω fun x => F.1 n ω (α n x + G),
    have ⟨_, m, K, h0, h1, h2, h3⟩ := F.2
    ⟨_, _, _, fun _ _ => (B a).tame_run fun _ => h0 .., ((B a).norm h2).trans h1,
      fun n ω => (B a).bdd fun _ => h2 n ω, fun n ω G => (B a).lin.abs_le fun _ => h3 ..⟩⟩
  let Λ (F : Ω) := Y.Ex fun n ω => F.1 n ω (D.vis ω.2)
  have hb : ∀ F, |Λ F| ≤ C ∧ Λ F = ∑ o, p o * Λ (T o F) := fun ⟨F, _, m, K, h0, h1, h2, h3⟩ =>
    ⟨(Y.Ex_abs_le h2 fun _ _ => h3 ..).trans_eq h1, H _ F h0⟩
  have := choquet (C := C) hp h1 ho T (fun a F => Subtype.ext <| by
      --> hF : ∀ (n : ℕ) (G : D.Vis n), Tame C fun x => F✝ n x G;  a : O;  F : Ω
      --> ⊢ ↑(T a (T o F)) = ↑(T o (T a F))
      ext n ω G
      --> n : ℕ;  ω : D.Cf n;  G : D.Vis n  ⊢ ↑(T a (T o F)) n ω G = ↑(T o (T a F)) n ω G
      exact ((B a).lin.comm (B o).lin _).trans (by simp only [T, add_left_comm]))
    ⟨F, _, _, _, hF, Y.Ex_const C, fun _ _ => le_rfl, fun n ω G => (hF n G).1 ω⟩
  --> this : ∀ (Λ : Ω → ℝ), (∀ (x : Ω), |Λ x| ≤ C) → (∀ (x : Ω), Λ x = ∑ o, p o * Λ (T o x)) → Λ (T o ⟨F, ⋯⟩) ≤ Λ ⟨F, ⋯⟩
  refine (this Λ (hb · |>.1) (hb · |>.2)).antisymm <| neg_le_neg_iff.1 <|
    this (-Λ ·) (fun F => (abs_neg _).trans_le (hb F).1) fun F => ?_
  --> hF : ∀ (n : ℕ) (G : D.Vis n), Tame C fun x => F✝ n x G
  --> this : ∀ (Λ : Ω → ℝ), (∀ (x : Ω), |Λ x| ≤ C) → (∀ (x : Ω), Λ x = ∑ o, p o * Λ (T o x)) → Λ (T o ⟨F✝, ⋯⟩) ≤ Λ ⟨F✝, ⋯⟩
  --> F : Ω  ⊢ -Λ F = ∑ o, p o * -Λ (T o F)
  simp only [(hb F).2, mul_neg, sum_neg_distrib]

theorem Hidden.pow (h : t.Hidden α) (m) : (t.pow m).Hidden fun n x => ∑ i, α n (x i) := by
  intro C F hF
  --> C : ℝ;  F : (n : ℕ) → D.Cf n → D.Vis n → ℝ;  hF : ∀ (n : ℕ) (G : D.Vis n), Tame C fun x => F n x G
  --> ⊢ (Y.Ex fun n ω => (t.pow m).run ω fun x => F n ω ((fun n x => ∑ i, α n (x i)) n x + D.vis ω.2)) = Y.Ex fun n ω => F n ω (D.vis ω.2)
  induction m with
  --> ⊢ (Y.Ex fun n ω => (t.pow 0).run ω …) = Y.Ex fun n ω => F n ω (D.vis ω.2)
  | zero => simp [Samp.pow, iid]
  | succ m ih =>
    --> ih : (Y.Ex fun n ω => (t.pow m).run ω fun x => F n ω ((fun n x => ∑ i, α n (x i)) n x + D.vis ω.2)) = Y.Ex fun n ω => F n ω (D.vis ω.2)
    --> ⊢ (Y.Ex fun n ω => (t.pow (m + 1)).run ω …) = Y.Ex fun n ω => F n ω (D.vis ω.2)
    rw [← ih, ← h _ fun n G => (t.pow m).tame_run fun x => hF n (∑ i, α n (x i) + G)]
    --> ⊢ … = Y.Ex fun n ω => t.run ω fun x => (t.pow m).run ω fun x_1 => F n ω (∑ i, α n (x_1 i) + (α n x + D.vis ω.2))
    simp only [Samp.pow, iid, Fin.sum_univ_succ, Fin.cons_zero, Fin.cons_succ, add_assoc, add_left_comm]

theorem Hidden.gain (hα : t.Hidden α) (hβ : t.Hidden fun n x => β n x + α n x)
    (hb : ∀ n x G, |D.inc (β n x) G| ≤ C) (m : ℕ) :
    Y.Ex (fun n ω => (t.pow m).run ω fun x => D.inc (∑ i, β n (x i)) (∑ i, α n (x i) + D.vis ω.2)) =
      m * Y.Ex fun n ω => t.run ω fun x => D.inc (β n x) (α n x + D.vis ω.2) := by
  have (n) (a a' b b' G : D.Vis n) :
      D.inc (b + b') (a + a' + G) = D.inc b' (a' + (b + a + G)) + D.inc b (a + (a' + G)) := by
    simp only [inc, add_assoc, add_left_comm, sub_add_sub_cancel]
  induction m with
  --> ⊢ (Y.Ex fun n ω => (t.pow 0).run ω …) = ↑0 * …
  | zero => simp [Samp.pow, iid, inc, Y.Ex_const]
  | succ m ih =>
    --> ih : (Y.Ex fun n ω => (t.pow m).run ω fun x => D.inc (∑ i, β n (x i)) (∑ i, α n (x i) + D.vis ω.2)) = ↑m * Y.Ex fun n ω => t.run ω fun x => D.inc (β n x) (α n x + D.vis ω.2)
    --> ⊢ (Y.Ex fun n ω => (t.pow (m + 1)).run ω …) = ↑(m + 1) * …
    rw [Nat.cast_succ, add_one_mul, ← ih,
      ← hβ _ fun n G => (t.pow m).tame_const fun x => (bd_inc_sum (hb n <| x ·) (∑ i, α n (x i) + G)),
      ← hα.pow m _ fun n G => t.tame_const fun x => (hb n x (α n x + G)), ← Y.Ex_add]
    --> ⊢ … = Y.Ex fun n ω => (t.run ω fun x => (t.pow m).run ω fun x_1 => D.inc (∑ i, β n (x_1 i)) (∑ i, α n (x_1 i) + ((fun n x => β n x + α n x) n x + D.vis ω.2))) + (t.pow m).run ω fun x => t.run ω fun x_1 => D.inc (β n x_1) (α n x_1 + ((fun n x => ∑ i, α n (x i)) n x + D.vis ω.2))
    simp only [Samp.pow, iid, t.lin.pow.comm t.lin, ← t.lin.add, ← t.lin.pow.add, Fin.sum_univ_succ,
      Fin.cons_zero, Fin.cons_succ, this]

end Samp

end

end GT.Cut

end

section -- Half.Alg


/-! The final algorithm on a `Disc`. -/

namespace GT.Plant
open Finset DE Half

noncomputable section

variable {M : Model} {C : Tickets} (A : Alg M C)

abbrev Two (k : ℕ) := Fin k × Fin k

abbrev Offer := (Bool ⊕ C.Z) × Fin A.no

abbrev Sig := Bool × Fin A.na

abbrev Seen := Option (Fin A.nk) × Kind M

def say (x : Fin (M.D + 2) × (Fin (M.D + 1) → Two A.nb) × Offer A) : Two A.na :=
  (A.send x.2.2.2 x.1 fun i => (x.2.1 i).1, A.send x.2.2.2 x.1 fun i => (x.2.1 i).2)

def signed (s : Bool) (a : Two A.na) : Sig A × Sig A := ((s, a.1), s, a.2)

def letter : Option (Seen A × Sig A) → Fin A.nb
  | some ((some c, .inr i), a) => A.recv c i a.1 a.2
  | _ => A.absent

def letters (o : Option (Seen A × Sig A × Sig A)) : Two A.nb :=
  (letter A (o.map fun x => (x.1, x.2.1)), letter A (o.map fun x => (x.1, x.2.2)))

def want : Seen A → Sig A → Sig A → Bool
  | (some c, .inr i), a, a' => A.use c i a'.1 a.2 a'.2
  | _, _, _ => false

def bill (v : Seen A) (a a' : Sig A × Sig A) : ℝ :=
  if want A v a.2 a'.1 ∧ want A v a'.2 a.1 then price v - 2 * M.lam else 0

structure Setup (d : Disc M) where
  valid : A.Valid
  offer : d.Cy → Bool → Dst (Offer A)
  init : d.Y → Bool → Dst (Fin A.nb)

variable {A} {d : Disc M} (R : Setup A d) (c : d.Inp (Two A.nb))

def coin (h : A.Valid) : Dst (Fin A.nk) := ⟨A.damp, h.1.1, h.1.2⟩

def surplus (x' : d.Cy) (s : Bool) (o : Fin A.no) : ℝ := d.μc.E fun x =>
  (d.pick x x').p s * (d.duo c x x' !s).E fun l => (A.on o (Prod.fst ∘ l)).toNat - (!s).toNat

namespace Setup

def mate : d.Mate (Two A.nb) (Offer A) := ⟨fun x s _ => R.offer x s, by simp [Dst.hel_nonneg]⟩

abbrev port : Port d := (d.grow R.mate c).map (say A)

def hear (s : Bool) (u : (R.port c).U (Option (Fin A.nk))) : Two A.nb :=
  letters A ((R.port c).blind vis (fun _ => signed A s) u)

def next : d.Inp (Two A.nb) := fun G y s => ((R.port c).ch (phase (coin R.valid) 1).menu G y s).map (R.hear c s)

def zero : d.Inp (Two A.nb) := fun _ y s => (R.init y s).map fun l => (l, l)

def inp : ℕ → d.Inp (Two A.nb)
  | 0 => fun G y s => (R.init y s).sig fun _ => (R.next R.zero G y s).map Prod.fst
  | k + 1 => R.next (inp k)

theorem E_port (F y s H) : ((R.port c).B F y s).E H = Dst.unif.E fun j => (d.hid F s).E fun h =>
    (R.offer (F ∘ .inr) h.1).E fun o => (Dst.pi fun i => c (d.kid F y j (.inl i)) (F (.inl i)) (h.2 i)).E
      fun l => H (say A (j, l, o)) := by
  simp only [Disc.fan, mate, Dst.E_map, Dst.E_sig, Dst.E_bind, Dst.E_comm (.pi _) (R.offer ..)]

theorem shift (G y s) (H : _ → ℝ) : (R.inp 0 G y s).E (H ·.2) = (R.inp 1 G y s).E (H ·.1) := by
  have e (F y) (H) : ((R.port R.zero).B F y s).E H = ((R.port (R.inp 0)).B F y s).E fun a => H (a.1, a.1) := by
    rw [E_port, E_port]
    --> ⊢ (Dst.unif.E fun j => (d.hid F s).E fun h => (R.offer (F ∘ Sum.inr) h.1).E fun o => (Dst.pi fun i => R.zero (d.kid F y j (Sum.inl i)) (F (Sum.inl i)) (h.2 i)).E fun l => H (say A (j, l, o))) = Dst.unif.E fun j => (d.hid F s).E fun h => (R.offer (F ∘ Sum.inr) h.1).E fun o => (Dst.pi fun i => R.inp 0 (d.kid F y j (Sum.inl i)) (F (Sum.inl i)) (h.2 i)).E fun l => H ((say A (j, l, o)).1, (say A (j, l, o)).1)
    simp only [zero, inp, Dst.pi_map, Dst.E_map, Dst.E_pi_sig', say, Dst.E_const]
  have this (c) := (R.port c).E_blind vis (phase (coin R.valid) 1).menu (fun _ => signed A s) (H <| letters A · |>.1)
  --> this : ∀ (c : d.Inp (Two A.nb)) (F : d.Fs) (y : d.Y) (s_1 : Bool), ((Port.ch (phase (coin ⋯) 1).menu (R.port c) F y s_1).E fun u => H (letters A (Port.blind vis (R.port c) (fun x => signed A s) u)).1) = H (letters A none).1 + ∑ v, ↑(vis v).toNat * Port.seen (phase (coin ⋯) 1).menu (R.port c) F y s_1 v fun F' o => H (letters A (some (v, signed A s o))).1 - H (letters A none).1
  rw [inp.eq_1, inp.eq_2]
  --> ⊢ (((fun G y s => (R.init y s).sig fun x => (R.next R.zero G y s).map Prod.fst) G y s).E fun x => H x.2) = (R.next (R.inp 0) G y s).E fun x => H x.1
  simp only [Dst.E_sig, Dst.E_map, Dst.E_const, next, hear, this, Port.seen, Port.far, Dst.E_bind, ↓e]
  rfl

variable {D : d.Deal} (Γ : d.Cy → Bool → Bool ⊕ D.Z → Dst (Offer A))

def start (σ : d.Ty) (o : Offer A) : Dst (Fin (M.D + 2) → Sig A) := .pi fun j =>
  (Dst.pi fun i => R.init (σ.1.1 (j.succAbove i)) (σ.2.1.2 (j.succAbove i))).map fun l => (σ.2.1.2 j, A.send o.2 j l)

abbrev alg : Cut.Alg D.plan (M.D + 2) (Seen A) where
  A := Sig A
  Seed := Offer A × (Fin (M.D + 2) → Sig A)
  seed σ u := ((Γ σ.1.2 σ.2.1.1 (u.map id Prod.snd)).sig (R.start σ)).p
  init ρ j := ρ.2 j
  send ρ j o := ((ρ.2 j).1, A.send ρ.1.2 j fun i => letter A (o (j.succAbove i)))
  want := want A
  pick ρ o := A.on ρ.1.2 (letter A ∘ o)
  seed_nonneg _ _ := Dst.nonneg _
  seed_sum _ _ := Dst.sum _
  fits ρ o := by
    --> ⊢ #{j | Option.any (fun x => want A x.1 ((ρ.2 j).1, A.send ρ.1.2 j fun i => letter A (Function.update o j none (j.succAbove i))) x.2) (o j) = true} ≤ 2 * (A.on ρ.1.2 (letter A ∘ o)).toNat
    obtain ⟨J, hJ, h⟩ := R.valid.take ρ.1.2 (letter A ∘ o)
    --> J : Finset (Fin (M.D + 2));  hJ : #J ≤ 2 * (A.on ρ.1.2 (letter A ∘ o)).toNat
    --> h : ∀ (j : Fin (M.D + 2)) (c : Fin A.nk) (i : ℕ) (s : Bool) (a : Fin A.na), (letter A ∘ o) j = A.recv c i s a → A.use c i s (A.send ρ.1.2 j (j.removeNth (letter A ∘ o))) a = true → j ∈ J
    refine (card_le_card fun j hj => ?_).trans hJ
    --> j : Fin (M.D + 2)
    --> hj : j ∈ {j | Option.any (fun x => want A x.1 ((ρ.2 j).1, A.send ρ.1.2 j fun i => letter A (Function.update o j none (j.succAbove i))) x.2) (o j) = true}
    --> ⊢ j ∈ J
    obtain ⟨⟨⟨_ | c, i | i⟩, a⟩, e, hj⟩ := (Option.any_eq_true ..).1 (mem_filter.1 hj).2
    --> a : Sig A;  i : Fin M.nc;  e : o j = some ((none, Sum.inl i), a)
    --> hj : want A ((none, Sum.inl i), a).1 … ((none, Sum.inl i), a).2 = true
    iterate 3 cases hj
    --> a : Sig A;  c : Fin A.nk;  i : Fin M.np;  e : o j = some ((some c, Sum.inr i), a)
    --> hj : want A ((some c, Sum.inr i), a).1 … ((some c, Sum.inr i), a).2 = true
    exact h j c i a.1 a.2 (congrArg (letter A) e)
      (by simp only [Function.update_of_ne (j.succAbove_ne _)] at hj; /-> hj : want A (some c, Sum.inr i) ((ρ.2 j).1, A.send ρ.1.2 j fun i => letter A (o (j.succAbove i))) a = true  ⊢ A.use c (↑i) a.1 (A.send ρ.1.2 j (j.removeNth (letter A ∘ o))) a.2 = true -/ exact hj)

theorem sum_seed (σ) (H : _ → _ → ℝ) : ∑ u, D.plan.tag 1 σ u * ∑ ρ, (R.alg Γ).seed σ u ρ * H u ρ =
    ∑ u, D.tag 1 σ.1.2 σ.2.1.1 u * (Γ σ.1.2 σ.2.1.1 u).E fun o => (R.start σ o).E fun a => H (u.map id (σ.1.2, ·)) (o, a) :=
  (D.plan_tag 1 ..).trans (sum_congr rfl fun u _ => congrArg _ (by cases u <;> exact Dst.E_sig ..))

theorem excess_le {r} (h : d.Rep ((R.alg Γ).law (d.stage (coin R.valid) 1) r) (R.port c) fun s _ => signed A s) :
    ∑ u, max 0 ((R.alg Γ).excess (d.stage (coin R.valid) 1) r u) ≤
      d.μc.E fun x => ∑ u, max 0 (∑ s, D.tag 1 x s u * (Γ x s u).E (surplus (R.next c) x s ·.2)) := by
  have this (x : ℝ) : ∃ a, max 0 x = x * a ∧ ∀ y, y * a ≤ max 0 y :=
    (le_total x 0).elim (fun h => ⟨0, by simpa⟩) fun h => ⟨1, by simpa⟩
  choose a e ha using fun u => this ((R.alg Γ).excess (d.stage (coin R.valid) 1) r u)
  --> a : Bool ⊕ D.plan.Z → ℝ
  --> e : ∀ (u : Bool ⊕ D.plan.Z), max 0 ((R.alg Γ).excess (Disc.stage (coin ⋯) d 1) r u) = (R.alg Γ).excess (Disc.stage (coin ⋯) d 1) r u * a u
  --> ha : ∀ (u : Bool ⊕ D.plan.Z) (y : ℝ), y * a u ≤ max 0 y
  trans d.π.E fun σ => ∑ u, D.plan.tag 1 σ u * ∑ ρ, (R.alg Γ).seed σ u ρ *
    ((Dst.pi fun i => R.next c (d.rest σ.1.1 σ.1.2 i) (σ.1.1 i) (σ.2.1.2 i)).E
      (fun l => (A.on ρ.1.2 (Prod.fst ∘ l)).toNat - (!σ.2.1.1).toNat) * a u)
  --> ⊢ … ≤ d.π.E fun σ => ∑ u, D.plan.tag 1 σ u * ∑ ρ, (R.alg Γ).seed σ u ρ * (((Dst.pi fun i => R.next c (d.rest σ.1.1 σ.1.2 i) (σ.1.1 i) (σ.2.1.2 i)).E fun l => ↑(A.on ρ.1.2 (Prod.fst ∘ l)).toNat - ↑(!σ.2.1.1).toNat) * a u)
  · simp only [e]
    --> ⊢ ∑ x, (R.alg Γ).excess (Disc.stage (coin ⋯) d 1) r x * a x ≤ d.π.E fun σ => ∑ x, D.plan.tag 1 σ x * ∑ x_1, ((Γ σ.1.2 σ.2.1.1 (Sum.map id Prod.snd x)).sig (R.start σ)).p x_1 * ((… fun l => ↑(A.on x_1.1.2 (Prod.fst ∘ l)).toNat - ↑(!σ.2.1.1).toNat) * a x)
    simp only [Cut.Alg.excess, sum_mul, sum_comm (α := d.Ty), mul_assoc, ← mul_sum]
    --> ⊢ ∑ x, d.π.p x * ∑ i, D.plan.tag 1 x i * ((∑ x_1, ((Γ x.1.2 x.2.1.1 (Sum.map id Prod.snd i)).sig (R.start x)).p x_1 * ∑ x_2, Cut.view d.π.p (Disc.stage (coin ⋯) d 1) ((R.alg Γ).law (Disc.stage (coin ⋯) d 1) r) ∅ x x_2 * ↑(A.on x_1.1.2 (letter A ∘ Cut.View.map Prod.fst x_2)).toNat - ↑(!x.2.1.1).toNat) * a i) ≤ …
    refine (d.π.E_congr' fun σ hσ => sum_congr rfl fun u _ => congrArg _ ?_).le
    --> σ : d.Ty;  hσ : d.π.p σ ≠ 0;  u : Bool ⊕ d.Cy × D.Z;  x✝ : u ∈ univ
    --> ⊢ (∑ x, ((Γ σ.1.2 σ.2.1.1 (Sum.map id Prod.snd u)).sig (R.start σ)).p x * ∑ x_1, Cut.view d.π.p (Disc.stage (coin ⋯) d 1) … ∅ σ x_1 * ↑(A.on x.1.2 (letter A ∘ Cut.View.map Prod.fst x_1)).toNat - ↑(!σ.2.1.1).toNat) * a u = ∑ x, ((Γ σ.1.2 σ.2.1.1 (Sum.map id Prod.snd u)).sig (R.start σ)).p x * ((… fun l => ↑(A.on x.1.2 (Prod.fst ∘ l)).toNat - ↑(!σ.2.1.1).toNat) * a u)
    simp only [h.view _ _ hσ, ← Dst.E.eq_1, ← Dst.E_mul, Dst.E_sub, Dst.E_const, next, Dst.pi_map, Dst.E_map]
    rfl
  --> ⊢ (d.π.E fun σ => ∑ u, D.plan.tag 1 σ u * ∑ ρ, (R.alg Γ).seed σ u ρ * (((Dst.pi fun i => R.next c (d.rest σ.1.1 σ.1.2 i) (σ.1.1 i) (σ.2.1.2 i)).E fun l => ↑(A.on ρ.1.2 (Prod.fst ∘ l)).toNat - ↑(!σ.2.1.1).toNat) * a u)) ≤ …
  simp only [↓R.sum_seed Γ, Dst.E_const, Disc.π, Dst.E_sig]
  --> ⊢ (d.μc.E fun a_1 => d.μc.E fun b => (d.pick a_1 b).E fun a_2 => (d.bits a_1 !a_2).E fun b_1 => ∑ x, D.tag 1 b a_2 x * (Γ b a_2 x).E fun o => ((Dst.pi fun i => R.next c (d.rest a_1 b i) (a_1 i) (b_1 i)).E fun l => ↑(A.on o.2 (Prod.fst ∘ l)).toNat - ↑(!a_2).toNat) * a (Sum.map id (fun x => (b, x)) x)) ≤ …
  refine (Dst.E_comm ..).trans_le (Dst.E_mono _ fun x' =>
    le_of_eq_of_le ?_ (sum_le_sum fun u _ => ha (u.map id (x', ·)) _))
  --> x' : d.Cy
  --> ⊢ (d.μc.E fun a_1 => (d.pick a_1 x').E fun a_2 => (d.bits a_1 !a_2).E fun b => ∑ x, D.tag 1 x' a_2 x * (Γ x' a_2 x).E fun o => ((Dst.pi fun i => R.next c (d.rest a_1 x' i) (a_1 i) (b i)).E …) * a (Sum.map id (fun x => (x', x)) x)) = ∑ i, (∑ s, D.tag 1 x' s i * (Γ x' s i).E fun x => surplus (R.next c) x' s x.2) * a (Sum.map id (fun x => (x', x)) i)
  simp only [← Dst.sum_E, ← Dst.E_mul, ← mul_assoc, ← Dst.mul_E, Dst.E_comm (d.bits ..) (Γ ..), surplus,
    Dst.E_comm (Γ ..) d.μc, Disc.duo, Disc.town, Dst.E_bind]
  simp only [Dst.E.eq_1 (d.pick ..), d.μc.mul_E, d.μc.sum_E, mul_left_comm (D.tag ..)]

variable {Γ} (hΓ : ∀ x s H, ∑ u, D.tag 1 x s u * (Γ x s u).E H = (R.offer x s).E H)
include hΓ

theorem sum_prior (j y s F b) (H : _ → _ → ℝ) : ∑ ρ, (R.alg Γ).prior (d.ty j y s F b) ρ * H ρ.1 (ρ.2 j) =
    (R.offer (F ∘ .inr) b.1.1).E fun o =>
      (Dst.pi fun i => R.init (F (.inl i)) (b.1.2 i)).E fun l => H o (s, A.send o.2 j l) := by
  simp only [Cut.Alg.prior, sum_mul, mul_assoc]
  --> ⊢ ∑ x, ∑ x_1, D.plan.tag 1 (d.ty j y s F b) x_1 * (((Γ (d.ty j y s F b).1.2 (d.ty j y s F b).2.1.1 (Sum.map id Prod.snd x_1)).sig (R.start (d.ty j y s F b))).p x * H x.1 (x.2 j)) = …
  rw [sum_comm]
  --> ⊢ ∑ y_1, ∑ x, D.plan.tag 1 (d.ty j y s F b) y_1 * (((Γ (d.ty j y s F b).1.2 (d.ty j y s F b).2.1.1 (Sum.map id Prod.snd y_1)).sig (R.start (d.ty j y s F b))).p x * H x.1 (x.2 j)) = …
  simp only [← mul_sum]
  --> ⊢ ∑ x, D.plan.tag 1 (d.ty j y s F b) x * ∑ i, ((Γ (d.ty j y s F b).1.2 (d.ty j y s F b).2.1.1 (Sum.map id Prod.snd x)).sig (R.start (d.ty j y s F b))).p i * H i.1 (i.2 j) = …
  refine (R.sum_seed Γ _ _).trans ?_
  --> ⊢ (∑ u, D.tag 1 (d.ty j y s F b).1.2 (d.ty j y s F b).2.1.1 u * (Γ (d.ty j y s F b).1.2 (d.ty j y s F b).2.1.1 u).E fun o => (R.start (d.ty j y s F b) o).E fun a => H (o, a).1 ((o, a).2 j)) = …
  simp only [start, Dst.E_pi_eval, Dst.E_map, hΓ, Disc.ty, (omits_succAbove j).ins_self, (omits_succAbove j).ins_apply,
    Function.comp_apply]

theorem E_push {O : Type} [Fintype O] {K : _ → O → ℝ} {B φ} (h : d.Rep K B φ) {F y s} (hd : d.dens y s F ≠ 0)
    (Φ : _ → _ → _ → _ → Sig A × Sig A) (H : _ → ℝ) :
    (d.lab F y s).E (fun l => ∑ a, (R.alg Γ).push (d.stage (coin R.valid) 1) K (fun ρ j => Φ ρ.1 (ρ.2 j) j) l a * H a) =
      Dst.unif.E fun j => (d.hid F s).E fun h => (R.offer (F ∘ .inr) h.1).E fun o =>
        (Dst.pi fun i => R.init (F (.inl i)) (h.2 i)).E fun l =>
        (Dst.pi fun i => B.ch (phase (coin R.valid) 1).menu (d.kid F y j (.inl i)) (F (.inl i)) (h.2 i)).E fun u =>
          H (Φ o (s, A.send o.2 j l) j (ins j.succAbove none fun i => B.blind vis (φ (h.2 i)) (u i))) := by
  simp only [Disc.lab, Dst.E_bind, Dst.E_map, Cut.Alg.push, sum_mul, mul_assoc,
    sum_comm (γ := Sig A × Sig A), ← mul_sum, ite_mul, one_mul, zero_mul, Fintype.sum_ite_eq']
  --> ⊢ (Dst.unif.E fun a => (d.hids s F).E fun a_1 => ∑ x, (R.alg Γ).prior (d.ty a y s F a_1) x * ∑ x_1, Cut.view d.π.p (Disc.stage (coin ⋯) d 1) K {a} (d.ty a y s F a_1) x_1 * H (Φ x.1 (x.2 a) a x_1)) = …
  refine Dst.E_congr _ fun j => .trans (Dst.E_congr' (g := ?_) _ fun b hb => ?g) ?_
  --> j : Fin (M.D + 2)  ⊢ (Bool × (Fin (M.D + 1) → Bool)) × (Fin (M.D + 2) → Bool) → ℝ
  case g =>
    --> j : Fin (M.D + 2);  b : (Bool × (Fin (M.D + 1) → Bool)) × (Fin (M.D + 2) → Bool)
    --> hb : (d.hids s F).p b ≠ 0
    --> ⊢ ∑ x, (R.alg Γ).prior (d.ty j y s F b) x * ∑ x_1, Cut.view d.π.p (Disc.stage (coin ⋯) d 1) K {j} (d.ty j y s F b) x_1 * H (Φ x.1 (x.2 j) j x_1) = ?refine_1 b
    refine (R.sum_prior hΓ j y s F b fun o a => ∑ u, Cut.view d.π.p (d.stage (coin R.valid) 1) K {j} (d.ty j y s F b) u *
      H (Φ o a j u)).trans ?_
    --> ⊢ ((R.offer (F ∘ Sum.inr) b.1.1).E fun o => (Dst.pi fun i => R.init (F (Sum.inl i)) (b.1.2 i)).E fun l => ∑ u, Cut.view d.π.p (Disc.stage (coin ⋯) d 1) K {j} (d.ty j y s F b) u * H (Φ o (s, A.send o.2 j l) j u)) = ?refine_1 b
    simp only [h.view_ty _ _ j ((d.π_ty j ..).trans_ne (mul_ne_zero hd hb))]
    --> ⊢ ((R.offer (F ∘ Sum.inr) b.1.1).E fun o => … fun l => (Dst.pi fun i => Port.ch (phase (coin ⋯) 1).menu B (d.kid F y j (Sum.inl i)) (F (Sum.inl i)) (b.1.2 i)).E fun u => H (Φ o (s, A.send o.2 j l) j (ins j.succAbove none fun i => Port.blind vis B (φ (b.1.2 i)) (u i)))) = ?refine_1 b
    exact rfl
  --> j : Fin (M.D + 2)
  --> ⊢ ((d.hids s F).E fun b => (R.offer (F ∘ Sum.inr) b.1.1).E fun o => (Dst.pi fun i => R.init (F (Sum.inl i)) (b.1.2 i)).E fun l => (Dst.pi fun i => Port.ch (phase (coin ⋯) 1).menu B (d.kid F y j (Sum.inl i)) (F (Sum.inl i)) (b.1.2 i)).E fun u => H (Φ o (s, A.send o.2 j l) j (ins j.succAbove none fun i => Port.blind vis B (φ (b.1.2 i)) (u i)))) = …
  simp only [Disc.hids, Dst.E_sig, Dst.E_const]

theorem rep_law (r) : d.Rep ((R.alg Γ).law (d.stage (coin R.valid) 1) r) (R.port (R.inp r)) fun s _ => signed A s := by
  let f (o : Offer A) (a j) := (R.alg Γ).send (o, fun _ => a) j
  induction r with (intro F y s hd H; rw [E_port])
  | zero =>
    --> F : d.Fs;  y : d.Y;  s : Bool;  hd : d.dens y s F ≠ 0;  H : (R.alg Γ).A × (R.alg Γ).A → ℝ
    --> ⊢ ((d.lab F y s).E fun l => ∑ o, (R.alg Γ).law (Disc.stage (coin ⋯) d 1) 0 l o * H o) = Dst.unif.E fun j => (d.hid F s).E fun h => (R.offer (F ∘ Sum.inr) h.1).E fun o => (Dst.pi fun i => R.inp 0 (d.kid F y j (Sum.inl i)) (F (Sum.inl i)) (h.2 i)).E fun l => H ((fun s x => signed A s) s F (say A (j, l, o)))
    refine (R.E_push hΓ (B := R.port R.zero) (φ := fun s _ a => (s, a.1)) (fun F y s _ H => ?_) hd
      (fun o a j u => (a, f o a j u)) H).trans ?_
    --> hd : d.dens y✝ s✝ F✝ ≠ 0;  H : Bool × Fin A.na → ℝ
    --> ⊢ ((d.lab F y s).E fun l => ∑ o, (∑ ρ, (R.alg Γ).prior l.1 ρ * if o = (R.alg Γ).init ρ l.2 then 1 else 0) * H o) = ((R.port R.zero).B F y s).E fun x => H ((fun s x a => (s, a.1)) s F x)
    · rw [E_port]
      --> ⊢ … = Dst.unif.E fun j => (d.hid F s).E fun h => (R.offer (F ∘ Sum.inr) h.1).E fun o => (Dst.pi fun i => R.zero (d.kid F y j (Sum.inl i)) (F (Sum.inl i)) (h.2 i)).E fun l => H ((fun s x a => (s, a.1)) s F (say A (j, l, o)))
      simp only [Disc.lab, Dst.E_bind, Dst.E_map, sum_mul, mul_assoc, sum_comm (γ := Sig A), ← mul_sum, ite_mul,
        one_mul, zero_mul, Fintype.sum_ite_eq', R.sum_prior hΓ _ _ _ _ _ fun _ => H, Disc.hids, Dst.E_sig,
        Dst.E_const, zero, Dst.pi_map, say]
    --> ⊢ (Dst.unif.E fun j => (d.hid F s).E fun h => (R.offer (F ∘ Sum.inr) h.1).E fun o => (Dst.pi fun i => R.init (F (Sum.inl i)) (h.2 i)).E fun l => (Dst.pi fun i => Port.ch (phase (coin ⋯) 1).menu (R.port R.zero) (d.kid F y j (Sum.inl i)) (F (Sum.inl i)) (h.2 i)).E fun u => H ((s, A.send o.2 j l), f o (s, A.send o.2 j l) j (ins j.succAbove none fun i => Port.blind vis (R.port R.zero) (fun x a => (h.2 i, a.1)) (u i)))) = …
    have this (s u) : (R.hear R.zero s u).1 = letter A ((R.port R.zero).blind vis (fun _ a => (s, a.1)) u) := by
      rcases u with _ | ⟨c, a⟩
      --> ⊢ (R.hear R.zero s none).1 = letter A (Port.blind vis (R.port R.zero) (fun x a => (s, a.1)) none)
      exacts [rfl, congrArg (letter A) (apply_ite ..)]
    --> this : ∀ (s : Bool) (u : (R.port R.zero).U (Option (Fin A.nk))), (R.hear R.zero s u).1 = letter A (Port.blind vis (R.port R.zero) (fun x a => (s, a.1)) u)
    simp only [inp, Dst.E_pi_sig', next, Dst.pi_map, Dst.E_map, this, f, (omits_succAbove _).ins_apply]
    rfl
  | succ r ih =>
    --> ih : d.Rep ((R.alg Γ).law (Disc.stage (coin ⋯) d 1) r) (R.port (R.inp r)) fun s x => signed A s
    --> F : d.Fs;  y : d.Y;  s : Bool;  hd : d.dens y s F ≠ 0;  H : (R.alg Γ).A × (R.alg Γ).A → ℝ
    --> ⊢ ((d.lab F y s).E fun l => ∑ o, (R.alg Γ).law (Disc.stage (coin ⋯) d 1) (r + 1) l o * H o) = Dst.unif.E fun j => (d.hid F s).E fun h => (R.offer (F ∘ Sum.inr) h.1).E fun o => (Dst.pi fun i => R.inp (r + 1) (d.kid F y j (Sum.inl i)) (F (Sum.inl i)) (h.2 i)).E fun l => H ((fun s x => signed A s) s F (say A (j, l, o)))
    refine (R.E_push hΓ ih hd (fun o a j u => (f o a j (u.map Prod.fst), f o a j (u.map Prod.snd))) H).trans ?_
    simp only [inp, next, Dst.pi_map, Dst.E_map, f, Cut.View.map, (omits_succAbove _).ins_apply, Dst.E_const]
    rfl

end Setup

end

end GT.Plant

end

section -- Gen2.Mc.Ring


/-! Laws of a city's state form a semiring under convolution. -/

namespace GT.Mc
open MeasureTheory Finset Real Numerics DE
open scoped ENNReal NNReal

noncomputable section
set_option maxHeartbeats 200000

/-- The elementary sums `(1, y, z)` of the labels and `(p, q, r)` of the informed inputs, and the largest `1 / y`. -/
@[ext] structure St where (y z p q r t : ℝ≥0)

@[simps (nameStem := "")] instance St.mul : Mul St := ⟨fun a b => ⟨a.y + b.y, a.z + a.y * b.y + b.z, a.p * b.p, a.q * b.p + a.p * b.q,
  a.r * b.p + a.q * b.q + a.p * b.r, max a.t b.t⟩⟩

@[simps] instance St.one : One St := ⟨0, 0, 1, 0, 0, 0⟩

instance St.monoid : CommMonoid St where
  mul_assoc a b c := by ext : 1 <;> simp [max_assoc] <;> ring
  mul_comm a b := by ext : 1 <;> simp [max_comm] <;> ring
  one_mul a := by ext <;> simp
  mul_one a := by ext <;> simp

instance St.meas : MeasurableSpace St := .comap (fun s => (s.y, s.z, s.p, s.q, s.r, s.t)) inferInstance

theorem St.m : Measurable fun s : St => (s.y, s.z, s.p, s.q, s.r, s.t) := comap_measurable _
@[fun_prop] theorem St.my : Measurable y := m.fst
@[fun_prop] theorem St.mz : Measurable z := m.snd.fst
@[fun_prop] theorem St.mp : Measurable p := m.snd.snd.fst
@[fun_prop] theorem St.mq : Measurable q := m.snd.snd.snd.fst
@[fun_prop] theorem St.mr : Measurable r := m.snd.snd.snd.snd.fst
@[fun_prop] theorem St.mt : Measurable t := m.snd.snd.snd.snd.snd

instance St.mmul : MeasurableMul₂ St := ⟨measurable_comap_iff.2 (by simp [Function.comp_def]; /-> ⊢ Measurable fun x => (x.1.y + x.2.y, x.1.z + x.1.y * x.2.y + x.2.z, x.1.p * x.2.p, x.1.q * x.2.p + x.1.p * x.2.q, x.1.r * x.2.p + x.1.q * x.2.q + x.1.p * x.2.r, max x.1.t x.2.t) -/ fun_prop)⟩

@[simps] def St.of (y p q : ℝ≥0) : St := ⟨y, 0, p, y * q, 0, y⁻¹⟩

def St.ι (x : Msg) : St := .of (x.1 * exp 100).toNNReal x.2.1.toNNReal x.2.2.toNNReal

@[fun_prop] theorem St.mι : Measurable ι := measurable_comap_iff.2 (by simp [Function.comp_def, ι]; /-> ⊢ Measurable fun x => ((x.1 * rexp 100).toNNReal, 0, x.2.1.toNNReal, (x.1 * rexp 100).toNNReal * x.2.2.toNNReal, 0, (x.1 * rexp 100).toNNReal⁻¹) -/ fun_prop)

@[ext] structure SM where
  m : Measure St
  [sf : SFinite m]

attribute [instance] SM.sf

instance SM.add : Add SM := ⟨(⟨·.m + ·.m⟩)⟩
instance SM.zero : Zero SM := ⟨⟨0⟩⟩

open Measure in
instance SM.ring : CommSemiring SM where
  mul a b := ⟨a.m ∗ₘ b.m⟩
  one := ⟨dirac 1⟩
  nsmul := nsmulRec
  add_assoc _ _ _ := SM.ext (add_assoc ..)
  add_comm _ _ := SM.ext (add_comm ..)
  zero_add _ := SM.ext (zero_add _)
  add_zero _ := SM.ext (add_zero _)
  mul_assoc _ _ _ := SM.ext (mconv_assoc ..)
  mul_comm _ _ := SM.ext (mconv_comm ..)
  one_mul _ := SM.ext (dirac_one_mconv _)
  mul_one _ := SM.ext (mconv_dirac_one _)
  zero_mul _ := SM.ext (zero_mconv _)
  mul_zero _ := SM.ext (mconv_zero _)
  left_distrib _ _ _ := SM.ext (mconv_add ..)
  right_distrib _ _ _ := SM.ext (add_mconv ..)

instance SM.order : PartialOrder SM := .lift m fun _ _ => SM.ext

instance SM.ordered : IsOrderedRing SM where
  add_le_add_left a _ h c := add_le_add (a := a.m) h (le_refl c.m)
  zero_le_one := Measure.zero_le _
  mul_le_mul_of_nonneg_left _ _ _ _ h := Measure.map_mono (Measure.prod_mono le_rfl h) measurable_mul
  mul_le_mul_of_nonneg_right _ _ _ _ h := Measure.map_mono (Measure.prod_mono h le_rfl) measurable_mul

instance SM.bot : IsBotZeroClass SM := ⟨fun a => a.m.zero_le⟩

instance SM.mono : IsOrderedMonoid SM where
  mul_le_mul_left _ _ h _ := mul_le_mul_of_nonneg_right h zero_le

def ev (V : SM) (g : St → ℝ≥0∞) : ℝ≥0∞ := ∫⁻ s, g s ∂V.m

variable {V W : SM} {f g : St → ℝ≥0∞} {Z Z' : Set (ℝ × ℝ)} {a b c lo : ℝ} {e n v : ℕ} {M : Model}

def sc : ℝ≥0∞ →+* SM where
  toFun c := ⟨c • .dirac 1⟩
  map_one' := SM.ext (one_smul ..)
  map_zero' := SM.ext (zero_smul ..)
  map_add' _ _ := SM.ext (add_smul ..)
  map_mul' _ _ := SM.ext (.trans (by simp [mul_smul]) (Measure.mconv_smul_left ..).symm)

theorem sc_mul (c V) : (sc c * V).m = c • V.m := (Measure.mconv_smul_left ..).trans (by simp)

@[gcongr] theorem sc_mono {a b} (h : a ≤ b) : sc a ≤ sc b := by
  grw [← add_tsub_cancel_of_le h, map_add, ← zero_le (a := sc (b - a)), add_zero]

@[gcongr] theorem ev_mono (h : V ≤ W) (k : ∀ s, f s ≤ g s) : ev V f ≤ ev W g := lintegral_mono' h k
@[simp] theorem ev_zero : ev 0 g = 0 := lintegral_zero_measure _
theorem ev_add : ev (V + W) g = ev V g + ev W g := lintegral_add_measure ..
theorem ev_sc (c) : ev (sc c * V) g = c * ev V g := by simp [ev, sc_mul]
theorem ev_one (h : Measurable g) : ev 1 g = g 1 := lintegral_dirac' _ h
theorem ev_mul (h : Measurable g) : ev (V * W) g = ev V fun a => ev W fun b => g (a * b) := Measure.lintegral_mconv h

@[fun_prop] theorem meas_ev {X : Type} [MeasurableSpace X] {G : X → St → ℝ≥0∞} (h : Measurable G.uncurry) :
    Measurable fun x => ev V (G x) := h.lintegral_prod_right

theorem ev_pow (m : Measurable g) (h1 : g 1 = 1) (n : ℕ) : ((∀ a b, g a * g b ≤ g (a * b)) → ev V g ^ n ≤ ev (V ^ n) g) ∧
    ((∀ a b, g (a * b) = g a * g b) → ev (V ^ n) g = ev V g ^ n) := by
  have this (V W) : ev V g * ev W g = ev V fun a => ev W (g a * g ·) := (lintegral_lintegral_mul m.aemeasurable m.aemeasurable).symm
  induction n with
  --> ⊢ (… → ev V g ^ 0 ≤ ev (V ^ 0) g) ∧ (… → ev (V ^ 0) g = ev V g ^ 0)
  | zero => simp [ev_one m, h1]
  | succ n ih =>
    --> ih : ((∀ (a b : St), g a * g b ≤ g (a * b)) → ev V g ^ n ≤ ev (V ^ n) g) ∧ ((∀ (a b : St), g (a * b) = g a * g b) → ev (V ^ n) g = ev V g ^ n)
    --> ⊢ (… → ev V g ^ (n + 1) ≤ ev (V ^ (n + 1)) g) ∧ (… → ev (V ^ (n + 1)) g = ev V g ^ (n + 1))
    simp only [pow_succ, ev_mul m]
    --> ⊢ (… → ev V g ^ n * ev V g ≤ ev (V ^ n) fun a => ev V fun b => g (a * b)) ∧ (… → (ev (V ^ n) fun a => ev V fun b => g (a * b)) = ev V g ^ n * ev V g)
    exact ⟨fun h => by grw [ih.1 h, this]; gcongr; apply h, fun h => by simp only [← ih.2 h, this, h]⟩

def vol (Z : Set (ℝ × ℝ)) : Measure (ℝ × ℝ) := ENNReal.ofReal Mall • volume.restrict Z
deriving SFinite

def sl (e : ℕ) (π' : Measure (ℝ × ℝ)) [SFinite π'] : SM := ∑ a ∈ range 1024, sc 1024⁻¹ * ⟨π'.map fun p => .ι (input e a p)⟩

theorem m_sum (s) (V : ℕ → SM) : (∑ i ∈ s, V i).m = ∑ i ∈ s, (V i).m := map_sum (⟨⟨SM.m, rfl⟩, fun _ _ => rfl⟩ : SM →+ _) ..

theorem ev_sum (s) (V : ℕ → SM) : ev (∑ i ∈ s, V i) g = ∑ i ∈ s, ev (V i) g := by simp [ev, m_sum]

@[fun_prop] theorem meas_bin : Measurable bin := .comp (g := (· / 65540)) measurable_from_nat (measurable_const_mul _).nat_floor

@[fun_prop] theorem meas_input (e a) : Measurable (input e a) :=
  .prodMk (by fun_prop) (.prodMk measurable_const (.div_const (.comp (g := fun b => (Mq (Mtype b) a e : ℝ)) measurable_from_nat (by fun_prop)) _))

theorem ev_sl (m : Measurable g) (μ) [SFinite μ] : ev (sl e μ) g = ∫⁻ p, ∑ a ∈ range 1024, 1024⁻¹ * g (.ι (input e a p)) ∂μ := by
  rw [sl, ev_sum, lintegral_finsetSum _ (by fun_prop)]
  --> ⊢ ∑ i ∈ range 1024, ev (sc 1024⁻¹ * { m := Measure.map (fun p => St.ι (input e i p)) μ, sf := ⋯ }) g = ∑ b ∈ range 1024, ∫⁻ (a : ℝ × ℝ), 1024⁻¹ * g (St.ι (input e b a)) ∂μ
  refine sum_congr rfl fun a _ => ?_
  --> a : ℕ;  x✝ : a ∈ range 1024
  --> ⊢ ev (sc 1024⁻¹ * { m := Measure.map (fun p => St.ι (input e a p)) μ, sf := ⋯ }) g = ∫⁻ (a_1 : ℝ × ℝ), 1024⁻¹ * g (St.ι (input e a a_1)) ∂μ
  rw [ev_sc, ev, lintegral_map, lintegral_const_mul] <;> fun_prop

theorem le_of_ev (h : ∀ g, Measurable g → ev V g ≤ ev W g) : V ≤ W :=
  Measure.le_iff.2 fun s m => by simpa [ev, m] using h _ (measurable_one.indicator m)

theorem sl_le {U} (m : MeasurableSet Z') (d : Disjoint Z Z') (h : Z ∪ Z' ⊆ U) : sl e (vol Z) + sl e (vol Z') ≤ sl e (vol U) :=
  le_of_ev fun g k => by
    --> ⊢ ev (sl e (vol Z) + sl e (vol Z')) g ≤ ev (sl e (vol U)) g
    simp only [ev_add, ev_sl k]
    --> ⊢ ∫⁻ (p : ℝ × ℝ), ∑ a ∈ range 1024, 1024⁻¹ * g (St.ι (input e a p)) ∂vol Z + ∫⁻ (p : ℝ × ℝ), ∑ a ∈ range 1024, 1024⁻¹ * g (St.ι (input e a p)) ∂vol Z' ≤ ∫⁻ (p : ℝ × ℝ), ∑ a ∈ range 1024, 1024⁻¹ * g (St.ι (input e a p)) ∂vol U
    simp only [vol, lintegral_smul_measure, ← smul_add, ← lintegral_union m d]
    --> ⊢ ENNReal.ofReal Mall • ∫⁻ (p : ℝ × ℝ) in Z ∪ Z', … ∂volume ≤ ENNReal.ofReal Mall • ∫⁻ (p : ℝ × ℝ) in U, … ∂volume
    grw [lintegral_mono_set h]

def Y (u : ℝ) : ℝ≥0 := (exp u * exp 100).toNNReal

theorem coe_Y (u) : (Y u : ℝ) = exp (u + 100) := by simp [Y, ← exp_add, exp_nonneg]

theorem Y_pos (u) : 0 < Y u := by simp [Y, exp_pos]

theorem Y_mono : StrictMono Y := fun _ _ h => by simpa [← NNReal.coe_lt_coe, coe_Y]

theorem Y_ex (x) : Y (pos x) = ex (x + 369098752) := by ext; rw [coe_Y, coe_ex, pos]; /-> ⊢ rexp (x / 8388608 - 56 + 100) = rexp ((x + 369098752) / 8388608) -/ ring_nf

def P (M : Model) (e : ℕ) (Z : Set (ℝ × ℝ)) : SM := sc (M.μ {0}) + sc (.ofReal (M.D + 2)⁻¹) * sl e (vol Z)

theorem region_mono (h : lo ≤ a) (k : b ≤ c) : region a b ⊆ region lo c := fun _ p => ⟨Set.Ioc_subset_Ioc h k p.1, p.2⟩

theorem P_mono (h : Z ⊆ Z') : P M e Z ≤ P M e Z' := by
  grw [P, P, ← sl_le (Z := Z) (U := Z') .empty (by simp) (by simpa), ← zero_le (a := sl e (vol ∅)), add_zero]

theorem ev_P (m : Measurable g) : ev (P M e Z) g = M.μ {0} * g 1 + .ofReal (M.D + 2)⁻¹ * ev (sl e (vol Z)) g := by
  rw [P, ev_add, ev_sc, ← mul_one (sc _), ev_sc, ev_one m]

def cut (v : ℕ) : ℝ := (cdf 0).invFunOn (.Icc (-1400) 120) (v / 2 ^ 63)

/-- `2 ^ 63` times the law of a city, on the event that all its inputs are below `cut v`. -/
def B (M : Model) (lo : ℝ) (e n v : ℕ) : SM :=
  if v = 0 then 0 else sc (.ofReal (2 ^ 63 * exp ((v - 2 ^ 63) * 1e-99))) * P M e (region lo (cut v)) ^ (v + n)

def κ (a : ℝ) : ℝ≥0 := ((1 - 5.4e-7) * exp (-(Mall * a))).toNNReal

theorem pow_gap {N m : ℝ} (hN : 1e200 ≤ N) (hn : n ≤ N) (a0 : 0 ≤ a) (ha : a ≤ 100) (h : 1 - a / N ≤ m) :
    0 ≤ m ∧ (1 - 4e-7) * exp (-a) + exp (-16) * (m + N⁻¹ * 1.098) ^ n ≤ m ^ n := by
  have N0 : 0 < N := by linarith
  have m0 : 0.999 ≤ m := by grw [← h, ha, ← hN]; /-> ⊢ 0.999 ≤ 1 - 100 / 1e200 -/ norm_num
  have (x) (h : 0 ≤ x) : exp (x / N) ^ n ≤ exp x := by grw [← exp_nat_mul, hn, mul_div_cancel₀ _ N0.ne']
  have l : (exp (a + 1e-9))⁻¹ ≤ m ^ n := by
    grw [← this _ (by linarith), ← inv_pow]; gcongr
    --> ⊢ (rexp ((a + 1e-9) / N))⁻¹ ≤ m
    grw [← h, ← add_one_le_exp]; field_simp; /-> ⊢ N ^ 2 ≤ (a + 1e-9 + N) * (N - a) -/ nlinarith
  have r : m + N⁻¹ * 1.098 ≤ exp (1.1 / N) * m := by grw [← add_one_le_exp]; field_simp; /-> ⊢ m * N + 1.098 ≤ m * (1.1 + N) -/ linarith
  have e : exp (-16 + 1.1) ≤ 3.5e-7 := by
    grw [show (-16 + 1.1 : ℝ) = (15 : ℕ) * -1 + 0.1 by norm_num, exp_add, exp_nat_mul, exp_neg_one_lt_d9,
      exp_bound_div_one_sub_of_interval] <;> norm_num
  grw [← exp_neg, neg_add, exp_add, ← add_one_le_exp (-1e-9)] at l
  --> l : rexp (-a) * (-1e-9 + 1) ≤ m ^ n
  grw [r, mul_pow, this _ (by norm_num), ← mul_assoc, ← exp_add, e]
  --> ⊢ 0 ≤ m ∧ (1 - 4e-7) * rexp (-a) + 35e-8 * m ^ n ≤ m ^ n
  constructor <;> linarith [exp_pos (-a)]

variable (H : McFacts)
include H

theorem sum_w : ∑ a ∈ range 1024, Mw a = 2 ^ 32 := by
  have this (n) : Mcw n = 2147483648 * ∑ a ∈ range n, Mw a := by
    induction n <;> rw [Mcw] <;> simp [sum_range_succ]; /-> a✝ : Mcw n✝ = 2147483648 * ∑ a ∈ range n✝, Mw a  ⊢ Mcw n✝ + Mw n✝ * 2147483648 = 2147483648 * (∑ a ∈ range n✝, Mw a + Mw n✝) -/ omega
  have := (this 1024).symm.trans H.atoms.1
  --> this : 2147483648 * ∑ a ∈ range 1024, Mw a = 9223372036854775808
  omega

theorem ev_lin (m : Measurable g) (h : ∀ y p q, g (.of y p q) = p * g (.of y 1 1)) (μ) [SFinite μ] :
    ev (sl e μ) g = ∫⁻ p, g (.of (Y p.1) 1 1) ∂μ := by
  refine (ev_sl m _).trans (lintegral_congr fun p => ?_)
  --> p : ℝ × ℝ  ⊢ ∑ a ∈ range 1024, 1024⁻¹ * g (St.ι (input e a p)) = g (St.of (Y p.1) 1 1)
  simp only [St.ι, h _ (toNNReal _), input, ← mul_assoc, ← sum_mul, ← mul_sum, ← ENNReal.ofReal.eq_1]
  --> ⊢ (1024⁻¹ * ∑ i ∈ range 1024, ENNReal.ofReal (↑(Mw i) / 2 ^ 22)) * g (St.of (rexp p.1 * rexp 100).toNNReal 1 1) = g (St.of (Y p.1) 1 1)
  rw [← ENNReal.ofReal_sum_of_nonneg (by intros; positivity), ← sum_div, ← Nat.cast_sum, sum_w H]
  --> ⊢ 1024⁻¹ * ENNReal.ofReal (↑(2 ^ 32) / 2 ^ 22) * … = g (St.of (Y p.1) 1 1)
  norm_num [ENNReal.inv_mul_cancel, Y]

theorem int_region {f : ℝ → ℝ} (c : Continuous f) (h : 0 ≤ f) (l : a ≤ b) :
    ∫⁻ p, .ofReal (f p.1) ∂vol (region a b) = .ofReal (∫ u in a..b, f u * Mmix 1 u) := by
  have p := all_pos H
  --> p : 0 < Mall
  have e (u) : f u * Mmix 1 u = Mall * (f u * tail u) := by rw [tail]; /-> ⊢ f u * Mmix 1 u = Mall * (f u * (Mmix 1 u / Mall)) -/ field
  simp only [e, vol, lintegral_smul_measure, intervalIntegral.integral_of_le l, integral_const_mul, ENNReal.ofReal_mul p.le]
  --> ⊢ ENNReal.ofReal Mall • ∫⁻ (p : ℝ × ℝ) in region a b, ENNReal.ofReal (f p.1) ∂volume = ENNReal.ofReal Mall * ENNReal.ofReal (∫ (a : ℝ) in Set.Ioc a b, f a * tail a ∂volume)
  rw [ofReal_integral_eq_lintegral_ofReal (Continuous.integrableOn_Ioc (by fun_prop))
    (.of_forall fun u => mul_nonneg (h u) (tail_mem H u).1.le), ← lintegral_indicator (measurable_region ..),
    ← lintegral_indicator measurableSet_Ioc, Measure.volume_eq_prod, lintegral_prod _ (.indicator (by fun_prop) (measurable_region ..))]
  --> ⊢ ENNReal.ofReal Mall • ∫⁻ (x : ℝ), ∫⁻ (y : ℝ), (region a b).indicator (fun p => ENNReal.ofReal (f p.1)) (x, y) ∂volume ∂volume = ENNReal.ofReal Mall * ∫⁻ (a_1 : ℝ), (Set.Ioc a b).indicator (fun x => ENNReal.ofReal (f x * tail x)) a_1 ∂volume
  refine congrArg _ (lintegral_congr fun u => ?_)
  --> u : ℝ
  --> ⊢ ∫⁻ (y : ℝ), (region a b).indicator (fun p => ENNReal.ofReal (f p.1)) (u, y) ∂volume = (Set.Ioc a b).indicator … u
  by_cases k : u ∈ Set.Ioc a b <;> simp only [Set.indicator, region, Set.mem_ofPred, k]
  --> k : u ∈ Set.Ioc a b
  --> ⊢ ∫⁻ (y : ℝ), if True ∧ y ∈ Set.Ioo 0 (tail u) then ENNReal.ofReal (f u) else 0 ∂volume = if True then ENNReal.ofReal (f u * tail u) else 0
  · simpa [Set.indicator, ENNReal.ofReal_mul (h u)] using
      lintegral_indicator_const (μ := volume) (s := .Ioo 0 (tail u)) (by simp) (.ofReal (f u))
  --> k : u ∉ Set.Ioc a b
  --> ⊢ ∫⁻ (y : ℝ), if False ∧ y ∈ Set.Ioo 0 (tail u) then ENNReal.ofReal (f u) else 0 ∂volume = if False then ENNReal.ofReal (f u * tail u) else 0
  · simp

theorem vol_region (l : a ≤ b) : vol (region a b) .univ = .ofReal (Mmix 0 a - Mmix 0 b) := by
  refine .trans (by simp) ((int_region H continuous_one zero_le_one l).trans (congrArg _ ?_))
  --> ⊢ ∫ (u : ℝ) in a..b, 1 u * Mmix 1 u = Mmix 0 a - Mmix 0 b
  simpa [neg_eq_iff_eq_neg] using intervalIntegral.integral_eq_sub_of_hasDerivAt (fun u _ => deriv_mix0 u)
    ((continuous_iff_continuousAt.2 fun u => (deriv_mix1 u).continuousAt.neg).intervalIntegrable a b)

theorem mix0_anti : StrictAnti (Mmix 0) := strictAnti_of_hasDerivAt_neg deriv_mix0 (by simp [mix_pos H 0])

theorem cdf_mono : ∀ k < 2, StrictMono (cdf k)
  | 0, _, _, _, h => by simpa [cdf] using mix0_anti H h
  | 1, _, _, _, h => sub_lt_sub_left (tail_anti H h) _

theorem cut_spec (h0 : v ≠ 0) (h : v ≤ 2 ^ 63) :
    cut v ∈ Set.Icc (-1400) 120 ∧ cdf 0 (cut v) = v / 2 ^ 63 ∧ Mmix 0 (cut v) - Mtop ∈ Set.Icc 0 44 := by
  have l : exp (-44) ≤ v / 2 ^ 63 := by
    grw [← Nat.one_le_iff_ne_zero.2 h0, ← le_log_iff_exp_le (by simp)]; simp; /-> ⊢ 63 * log 2 ≤ 44 -/ linarith [log_two_lt_d9]
  have r : v / 2 ^ 63 ≤ exp 0 := by grw [h]; /-> ⊢ ↑(2 ^ 63) / 2 ^ 63 ≤ rexp 0 -/ norm_num
  obtain ⟨a, b⟩ : cut v ∈ _ ∧ cdf 0 (cut v) = _ := Function.invFunOn_pos <| intermediate_value_Icc (by norm_num)
    (fun u _ => ((deriv_mix0 u).const_sub Mtop).exp.continuousAt.continuousWithinAt)
    ⟨l.trans' (exp_monotone (by linarith [H.cuts.1])), r.trans (by simp [Mtop])⟩
  --> a : cut v ∈ Set.Icc (-1400) 120;  b : cdf 0 (cut v) = ↑v / 2 ^ 63
  rw [← b] at l r
  --> l : rexp (-44) ≤ cdf 0 (cut v);  r : cdf 0 (cut v) ≤ rexp 0
  exact ⟨a, b, by linarith [exp_le_exp.1 r], by linarith [exp_le_exp.1 l]⟩

theorem cut_lt (h0 : v ≠ 0) (h : v < 2 ^ 63) : cut v < cut (v + 1) := by
  rw [← (cdf_mono H 0 two_pos).lt_iff_lt, (cut_spec H h0 h.le).2.1, (cut_spec H v.succ_ne_zero h).2.1]
  --> ⊢ ↑v / 2 ^ 63 < ↑v.succ / 2 ^ 63
  gcongr; /-> ⊢ v < v.succ -/ simp

variable (S : Setup M lo)
include S

theorem zero_ge : 1 - (Mmix 0 lo - Mtop) / (M.D + 2) ≤ M.μ.real {0} := by
  obtain ⟨l, l0, r, h⟩ := S.supp
  --> l : ℝ;  l0 : l > 0;  r : ℝ;  h : ∀ᵐ (y : ℝ) ∂M.μ, y = 0 ∨ y ∈ Set.Icc l r
  have := S.prob
  --> this : IsProbabilityMeasure M.μ
  have o : lo ≤ 120 := by linarith [S.low]
  have e := S.rate (fun y => min 1 |y / l|) (by fun_prop) (by simp)
  --> e : (↑M.D + 2) * ∫ (y : ℝ), min 1 |y / l| ∂M.μ = ∫ (u : ℝ) in Set.Icc lo 120, (lmix 0 u + lmix 1 u) / Lbeta * min 1 |rexp u / l|
  rw [integral_congr_ae (g := Set.indicator {0}ᶜ 1) (h.mono fun y h => h.elim (by simp +contextual) fun h => by
    --> y : ℝ;  h✝ : y = 0 ∨ y ∈ Set.Icc l r;  h : y ∈ Set.Icc l r  ⊢ min 1 |y / l| = {0}ᶜ.indicator 1 y
    simp [(l0.trans_le h.1).ne', le_abs, one_le_div l0, h.1]), integral_indicator_one (by simp), probReal_compl_eq_one_sub (by simp)] at e
  --> e : (↑M.D + 2) * (1 - M.μ.real {0}) = …
  simp only [lmix_eq, mul_comm (Mmix ..), integral_Icc_eq_integral_Ioc, ← intervalIntegral.integral_of_le o] at e
  --> e : (↑M.D + 2) * (1 - M.μ.real {0}) = ∫ (u : ℝ) in lo..120, min 1 |rexp u / l| * Mmix 1 u
  rw [sub_le_comm, le_div_iff₀' (by positivity), e, Mtop, ← ENNReal.ofReal_le_ofReal_iff (sub_nonneg.2 ((mix0_anti H).antitone o)),
    ← vol_region H o, ← int_region H (by fun_prop) (fun _ => by simp) o, ← lintegral_one]
  --> ⊢ ∫⁻ (p : ℝ × ℝ), ENNReal.ofReal (min 1 |rexp p.1 / l|) ∂vol (region lo 120) ≤ ∫⁻ (x : ℝ × ℝ), 1 ∂vol (region lo 120)
  exact lintegral_mono fun _ => by simp

theorem B_succ (hn : M.D < 2 ^ 63 + n) (h0 : v ≠ 0) (h : v < 2 ^ 63) :
    (1 + sl e (vol (region (cut v) (cut (v + 1))))) * B M lo e n v ≤ B M lo e n (v + 1) := by
  have a := cut_lt H h0 h
  --> a : cut v < cut (v + 1)
  have b : lo ≤ cut v := by linarith [S.low, (cut_spec H h0 h.le).1.1]
  have key (z X Y : SM) (h : z ≤ X) (k : ℕ) : (z + (k + 1) * Y) * X ^ k ≤ (X + Y) ^ (k + 1) := by
    grw [h, ← pow_add_mul_le_add_pow_of_sq_nonneg zero_le zero_le zero_le zero_le]
    --> ⊢ (X + (↑k + 1) * Y) * X ^ k ≤ X ^ (k + 1) + ↑(k + 1) * X ^ (k + 1 - 1) * Y
    exact le_of_eq (by simp; /-> ⊢ (X + (↑k + 1) * Y) * X ^ k = X ^ (k + 1) + (↑k + 1) * X ^ k * Y -/ ring)
  have := S.prob
  --> this : IsProbabilityMeasure M.μ
  have r : exp (-1e-99) ≤ 1 - 1e-100 := by grw [exp_neg, ← add_one_le_exp]; /-> ⊢ (1e-99 + 1)⁻¹ ≤ 1 - 1e-100 -/ norm_num
  have z : .ofReal (exp (-1e-99)) ≤ M.μ {0} := ENNReal.ofReal_le_of_le_toReal (show _ ≤ M.μ.real _ by linarith [S.ζ ▸ S.absent])
  have w : .ofReal (exp (-1e-99)) ≤ (↑(v + n) + 1) * ENNReal.ofReal (M.D + 2)⁻¹ := by
    have := S.big
    --> this : 10 ^ 200 ≤ M.D
    grw [← le_self_add (b := 1), ← le_add_self (a := n), ← ENNReal.ofReal_natCast, ← ENNReal.ofReal_mul (by simp), r]
    --> ⊢ ENNReal.ofReal (1 - 1e-100) ≤ ENNReal.ofReal (↑n * (↑M.D + 2)⁻¹)
    gcongr; rify at hn this; field_simp; /-> hn : ↑M.D < 2 ^ 63 + ↑n;  this : 10 ^ 200 ≤ ↑M.D  ⊢ (1 - 1e-100) * (↑M.D + 2) ≤ ↑n -/ linarith
  have w := sc_mono w
  --> w : sc (ENNReal.ofReal (rexp (-1e-99))) ≤ sc ((↑(v + n) + 1) * ENNReal.ofReal (↑M.D + 2)⁻¹)
  rw [map_mul, map_add, map_natCast, map_one] at w
  --> w : sc (ENNReal.ofReal (rexp (-1e-99))) ≤ (↑(v + n) + 1) * sc (ENNReal.ofReal (↑M.D + 2)⁻¹)
  rw [B, B, if_neg h0, if_neg v.succ_ne_zero, add_right_comm, P.eq_1 _ _ (region _ (cut (v + 1)))]
  --> ⊢ … * (sc (ENNReal.ofReal (2 ^ 63 * rexp ((↑v - 2 ^ 63) * 1e-99))) * P M e (region lo (cut v)) ^ (v + n)) ≤ sc (ENNReal.ofReal (2 ^ 63 * rexp ((↑(v + 1) - 2 ^ 63) * 1e-99))) * (sc (M.μ {0}) + sc (ENNReal.ofReal (↑M.D + 2)⁻¹) * sl e (vol (region lo (cut (v + 1))))) ^ (v + n + 1)
  grw [← sl_le (Z := region lo (cut v)) (U := region lo _) (measurable_region (cut v) (cut (v + 1)))
    (by grind [region]) (Set.union_subset (region_mono le_rfl a.le) (region_mono b le_rfl)), mul_add, ← add_assoc, ← P, ← key _ (P ..) _ (le_add_of_nonneg_right zero_le),
    ← mul_assoc (_ + 1), ← w, ← z, ← mul_one_add, mul_assoc, ← mul_assoc (sc _), ← map_mul, ← ENNReal.ofReal_mul' (exp_nonneg _),
    mul_assoc, ← exp_add, mul_left_comm]
  --> ⊢ … * ((1 + sl e (vol (region (cut v) (cut (v + 1))))) * P M e (region lo (cut v)) ^ (v + n)) ≤ sc (ENNReal.ofReal (2 ^ 63 * rexp ((↑(v + 1) - 2 ^ 63) * 1e-99 + -1e-99))) * ((1 + sl e (vol (region (cut v) (cut (v + 1))))) * P M e (region lo (cut v)) ^ (v + n))
  gcongr sc (.ofReal (_ * exp ?_)) * _; push_cast; /-> ⊢ (↑v - 2 ^ 63) * 1e-99 ≤ (↑v + 1 - 2 ^ 63) * 1e-99 + -1e-99 -/ linarith

def Small (a : ℝ) (y : ℝ≥0) : Set St := {s | (s.z ≤ s.y ^ 2 ∧ s.t < (Y a)⁻¹) ∧ s.y ≤ 16 * y}

theorem deep_mass (hn : 2 ^ 63 + n ≤ M.D + 2) (h0 : 8388608 ≤ v) (h : v ≤ 2 ^ 63) (ha : a ∈ Set.Icc 0 100) :
    κ a * (v + 1) ≤ ev (B M lo e n v) ((Small (lo + a) (Y (cut v))).indicator (·.p)) := by
  obtain ⟨⟨c0, -⟩, c1, c2, c3⟩ := cut_spec H (by omega) h
  --> c0 : -1400 ≤ cut v;  c1 : cdf 0 (cut v) = ↑v / 2 ^ 63;  c2 : 0 ≤ Mmix 0 (cut v) - Mtop
  --> c3 : Mmix 0 (cut v) - Mtop ≤ 44
  obtain ⟨a0, a1⟩ := ha
  --> a0 : 0 ≤ a;  a1 : a ≤ 100
  have A := H.rate.2.2
  --> A : Mall ≤ 0.549
  have A0 := all_pos H
  --> A0 : 0 < Mall
  have := S.prob
  --> this : IsProbabilityMeasure M.μ
  grw [B, if_neg (by omega), ev_sc, ← P_mono (region_mono (le_add_of_nonneg_right a0) le_rfl)]
  --> ⊢ ↑(κ a) * (↑v + 1) ≤ ENNReal.ofReal (2 ^ 63 * rexp ((↑v - 2 ^ 63) * 1e-99)) * ev (P M e (region (lo + a) (cut v)) ^ (v + n)) …
  generalize cut v = b at *
  --> b : ℝ;  c0 : -1400 ≤ b;  c1 : cdf 0 b = ↑v / 2 ^ 63;  c2 : 0 ≤ Mmix 0 b - Mtop
  --> c3 : Mmix 0 b - Mtop ≤ 44
  --> ⊢ ↑(κ a) * (↑v + 1) ≤ … * ev (P M e (region (lo + a) b) ^ (v + n)) ((Small (lo + a) (Y b)).indicator fun x => ↑x.p)
  have o : lo + a ≤ b := by linarith [S.low]
  let f (s : St) : ℝ≥0∞ := s.p * if s.z ≤ s.y ^ 2 ∧ s.t < (Y (lo + a))⁻¹ then 1 else 0
  let g (s : St) : ℝ≥0∞ := s.p * .ofReal (exp (s.y / Y b))
  have mf : Measurable f := .mul (by fun_prop) (.ite (by measurability) measurable_const measurable_const)
  have mg : Measurable g := by fun_prop
  have d := sub_nonneg.2 ((mix0_anti H).antitone o)
  --> d : 0 ≤ Mmix 0 (lo + a) - Mmix 0 b
  have l := mul_sub_le_image_sub_of_le_deriv (fun u => (deriv_mix0 u).differentiableAt)
    (fun u => (deriv_mix0 u).deriv ▸ neg_le_neg (mix_le H u)) (le_add_of_nonneg_right (a := lo) a0)
  --> l : -Mall * (lo + a - lo) ≤ Mmix 0 (lo + a) - Mmix 0 lo
  set m := M.μ.real {0} + (M.D + 2 : ℝ)⁻¹ * (Mmix 0 (lo + a) - Mmix 0 b) with em
  obtain ⟨m0, G⟩ := pow_gap (n := v + n) (N := M.D + 2) (a := Mmix 0 b - Mtop + Mall * a) (m := m) (by grw [← S.big]; /-> ⊢ 1e200 ≤ ↑(10 ^ 200) + 2 -/ norm_num)
    (by norm_cast; omega) (by positivity) (by grw [c3, A, a1]; norm_num) (by linear_combination zero_ge H S + l / (M.D + 2) - em)
  --> m0 : 0 ≤ m
  --> G : (1 - 4e-7) * rexp (-(Mmix 0 b - Mtop + Mall * a)) + rexp (-16) * (m + (↑M.D + 2)⁻¹ * 1.098) ^ (v + n) ≤ m ^ (v + n)
  have e0 : .ofReal m = M.μ {0} + .ofReal (M.D + 2)⁻¹ * vol (region (lo + a) b) .univ := by
    rw [ENNReal.ofReal_add (by simp) (by positivity), ENNReal.ofReal_mul' d, ofReal_measureReal, vol_region H o]
  set V := P M e (region (lo + a) b)
  --> ⊢ ↑(κ a) * (↑v + 1) ≤ … * ev (V ^ (v + n)) …
  have e1 : .ofReal m = ev V f := by
    rw [e0, ev_P mf, ev_lin H mf (by simp [f]), ← lintegral_one, show f 1 = 1 by simp [f, Y_pos], mul_one]
    --> ⊢ M.μ {0} + ENNReal.ofReal (↑M.D + 2)⁻¹ * ∫⁻ (x : ℝ × ℝ), 1 ∂vol (region (lo + a) b) = M.μ {0} + ENNReal.ofReal (↑M.D + 2)⁻¹ * ∫⁻ (p : ℝ × ℝ), f (St.of (Y p.1) 1 1) ∂vol (region (lo + a) b)
    congr 2
    --> ⊢ ∫⁻ (x : ℝ × ℝ), 1 ∂vol (region (lo + a) b) = ∫⁻ (p : ℝ × ℝ), f (St.of (Y p.1) 1 1) ∂vol (region (lo + a) b)
    exact lintegral_congr_ae (Measure.ae_smul_measure (ae_restrict_of_forall_mem (measurable_region ..) fun p h => by
      --> p : ℝ × ℝ;  h : p ∈ region (lo + a) b  ⊢ (fun x => 1) p = (fun p => f (St.of (Y p.1) 1 1)) p
      simp [f, inv_lt_inv₀, Y_pos, Y_mono h.1.1]) _)
  have e2 : ev V g ≤ .ofReal (m + (M.D + 2 : ℝ)⁻¹ * 1.098) := by
    have : ∫ u in lo + a..b, 2 * exp (u - b) * Mmix 1 u ≤ 1.098 := by
      grw [le_norm_self (∫ _ in _.._, _), intervalIntegral.norm_integral_le_of_norm_le (g := fun u => 2 * exp (u - b) * 0.549) o
        (.of_forall fun u _ => by grw [norm_of_nonneg (by positivity [mix_pos H 0 u]), mix_le H, A]) (Continuous.intervalIntegrable (by fun_prop) ..)]
      --> ⊢ ∫ (t : ℝ) in lo + a..b, 2 * rexp (t - b) * 0.549 ≤ 1.098
      simp; /-> ⊢ 2 * (1 - rexp (lo + a - b)) * 0.549 ≤ 1.098 -/ linarith [exp_pos (lo + a - b)]
    grw [ENNReal.ofReal_add m0 (by positivity), e0, ev_P mg, ev_lin H mg (by simp [g]), ← lintegral_one, show g 1 = 1 by simp [g], mul_one,
      add_assoc, ENNReal.ofReal_mul' (by norm_num), ← mul_add, ← this, ← int_region H (by fun_prop) (fun _ => by simp [exp_nonneg]) o,
      ← lintegral_add_left measurable_const]
    --> ⊢ M.μ {0} + ENNReal.ofReal (↑M.D + 2)⁻¹ * ∫⁻ (p : ℝ × ℝ), g (St.of (Y p.1) 1 1) ∂vol (region (lo + a) b) ≤ M.μ {0} + ENNReal.ofReal (↑M.D + 2)⁻¹ * ∫⁻ (a : ℝ × ℝ), 1 + ENNReal.ofReal (2 * rexp (a.1 - b)) ∂vol (region (lo + a) b)
    gcongr 2
    --> ⊢ ∫⁻ (p : ℝ × ℝ), g (St.of (Y p.1) 1 1) ∂vol (region (lo + a) b) ≤ ∫⁻ (a : ℝ × ℝ), 1 + ENNReal.ofReal (2 * rexp (a.1 - b)) ∂vol (region (lo + a) b)
    refine lintegral_mono_ae (Measure.ae_smul_measure (ae_restrict_of_forall_mem (measurable_region ..) fun p h => ?_) _)
    --> p : ℝ × ℝ;  h : p ∈ region (lo + a) b
    --> ⊢ g (St.of (Y p.1) 1 1) ≤ 1 + ENNReal.ofReal (2 * rexp (p.1 - b))
    grw [← ENNReal.ofReal_one, ← ENNReal.ofReal_add_le, ← abs_exp, ← abs_exp_sub_one_le (by simp [h.1.2]), ← le_abs_self]
    --> ⊢ g (St.of (Y p.1) 1 1) ≤ ENNReal.ofReal (1 + (rexp (rexp (p.1 - b)) - 1))
    simp [g, coe_Y, ← exp_sub]
  have e3 := (ev_pow (V := V) mf (by simp [f, Y_pos]) (v + n)).1 fun s t => by
    --> s t : St  ⊢ f s * f t ≤ f (s * t)
    simp only [f, mul_ite, ite_mul, mul_one, mul_zero, zero_mul]
    --> ⊢ (if t.z ≤ t.y ^ 2 ∧ t.t < (Y (lo + a))⁻¹ then if s.z ≤ s.y ^ 2 ∧ s.t < (Y (lo + a))⁻¹ then ↑s.p * ↑t.p else 0 else 0) ≤ if (s * t).z ≤ (s * t).y ^ 2 ∧ (s * t).t < (Y (lo + a))⁻¹ then ↑(s * t).p else 0
    split_ifs with h k l <;> simp
    --> h : t.z ≤ t.y ^ 2 ∧ t.t < (Y (lo + a))⁻¹;  k : s.z ≤ s.y ^ 2 ∧ s.t < (Y (lo + a))⁻¹
    --> l : ¬((s * t).z ≤ (s * t).y ^ 2 ∧ (s * t).t < (Y (lo + a))⁻¹)  ⊢ s.p = 0 ∨ t.p = 0
    refine (l ⟨?_, max_lt k.2 h.2⟩).elim
    --> ⊢ (s * t).z ≤ (s * t).y ^ 2
    grw [St.mul_y, St.mul_z, h.1, k.1, add_sq, ← one_le_two (α := ℝ≥0), one_mul]
  --> e3 : ev V f ^ (v + n) ≤ ev (V ^ (v + n)) f
  set U := (Small (lo + a) (Y b)).indicator fun s => (s.p : ℝ≥0∞)
  --> ⊢ ↑(κ a) * (↑v + 1) ≤ ENNReal.ofReal (2 ^ 63 * rexp ((↑v - 2 ^ 63) * 1e-99)) * ev (V ^ (v + n)) U
  grw [← e1, ev_mono le_rfl (g := fun s => U s + .ofReal (exp (-16)) * g s) fun s => ?_, ev, lintegral_add_right _ (by fun_prop),
    lintegral_const_mul _ mg, ← ev, ← ev, (ev_pow mg (by simp [g]) _).2 fun s t => by
      --> e3 : ENNReal.ofReal m ^ (v + n) ≤ ev (V ^ (v + n)) U + ENNReal.ofReal (rexp (-16)) * ev (V ^ (v + n)) g
      --> s t : St  ⊢ g (s * t) = g s * g t
      simp [g, add_div, exp_add, ENNReal.ofReal_mul, exp_nonneg]; ring, e2, ← ENNReal.ofReal_pow m0, ← G,
    ENNReal.ofReal_add (by positivity) (by positivity), ← ENNReal.ofReal_pow (by positivity), ← ENNReal.ofReal_mul (exp_nonneg _),
    ENNReal.add_le_add_iff_right (by simp)] at e3
  --> e3 : ENNReal.ofReal ((1 - 4e-7) * rexp (-(Mmix 0 b - Mtop + Mall * a))) ≤ ev (V ^ (v + n)) U
  · grw [← e3, κ, ← ENNReal.ofReal, ← Nat.cast_succ, ← ENNReal.ofReal_natCast, ← ENNReal.ofReal_mul' (by positivity), ← ENNReal.ofReal_mul (by positivity)]
    --> ⊢ ENNReal.ofReal ((1 - 54e-8) * rexp (-(Mall * a)) * ↑v.succ) ≤ ENNReal.ofReal (2 ^ 63 * rexp ((↑v - 2 ^ 63) * 1e-99) * ((1 - 4e-7) * rexp (-(Mmix 0 b - Mtop + Mall * a))))
    apply ENNReal.ofReal_mono
    --> ⊢ (1 - 54e-8) * rexp (-(Mall * a)) * ↑v.succ ≤ … * …
    grw [neg_add, exp_add, neg_sub, show exp (Mtop - _) = _ from c1, ← add_one_le_exp (_ * _)]
    --> ⊢ … ≤ 2 ^ 63 * ((↑v - 2 ^ 63) * 1e-99 + 1) * ((1 - 4e-7) * (↑v / 2 ^ 63 * rexp (-(Mall * a))))
    rify at h0 ⊢
    --> h0 : 8388608 ≤ ↑v  ⊢ (1 - 54e-8) * rexp (-(Mall * a)) * (↑v + 1) ≤ …
    field_simp; /-> ⊢ (1 - 54e-8) * (↑v + 1) ≤ ↑v * ((↑v - 2 ^ 63) * 1e-99 + 1) * (1 - 4e-7) -/ nlinarith only [h0]
  --> e3 : ENNReal.ofReal m ^ (v + n) ≤ ev (V ^ (v + n)) f;  s : St
  --> ⊢ f s ≤ U s + ENNReal.ofReal (rexp (-16)) * g s
  simp only [f, U, g, Set.indicator, Small, Set.mem_ofPred]
  --> ⊢ (↑s.p * if s.z ≤ s.y ^ 2 ∧ s.t < (Y (lo + a))⁻¹ then 1 else 0) ≤ (if (s.z ≤ s.y ^ 2 ∧ s.t < (Y (lo + a))⁻¹) ∧ s.y ≤ 16 * Y b then ↑s.p else 0) + ENNReal.ofReal (rexp (-16)) * (↑s.p * ENNReal.ofReal (rexp (↑s.y / ↑(Y b))))
  split_ifs with h k l <;> simp [mul_left_comm _ (s.p : ℝ≥0∞), ← ENNReal.ofReal_mul, exp_nonneg, ← exp_add]
  --> h : s.z ≤ s.y ^ 2 ∧ s.t < (Y (lo + a))⁻¹
  --> k : ¬((s.z ≤ s.y ^ 2 ∧ s.t < (Y (lo + a))⁻¹) ∧ s.y ≤ 16 * Y b)
  --> ⊢ ↑s.p ≤ ↑s.p * ENNReal.ofReal (rexp (-16 + ↑s.y / ↑(Y b)))
  refine le_mul_of_one_le_right' ?_
  --> ⊢ 1 ≤ ENNReal.ofReal (rexp (-16 + ↑s.y / ↑(Y b)))
  simpa [le_div_iff₀, Y_pos, ← NNReal.coe_le_coe] using le_of_not_ge (not_and.1 k h)

end

end GT.Mc

end

section -- Gen2.Law.Swap



/-! The complex intensity can be replaced by the atoms of the program. -/

namespace GT.Law
open MeasureTheory Finset Real Numerics
open Complex (I)
open scoped NNReal

noncomputable section

def mix (p : ℕ → ℝ) : Mix := ⟨Ln, Lu, p⟩

def ww (i : ℕ) : ℂ := ⟨Lw 0 i, Lw 1 i⟩

def fine (j : ℕ) : ℂ := ⟨Lfine 0 j, Lfine 1 j⟩

theorem mix_eq (p x) : (mix p).m x = ∑ i ∈ range Ln, p i * Lsig ((Lu i - x) / 1.05) := by
  simp only [Lsig, one_div]; /-> ⊢ (mix p).m x = ∑ x_1 ∈ range Ln, p x_1 * (1 + rexp (-((Lu x_1 - x) / 1.05)))⁻¹ -/ rfl

theorem Lmix_eq (s x) : Lmix s x = (mix (Lp s)).m x := (mix_eq ..).symm

theorem m_eq (x) : (mix Lh).m x = (Lmix 0 x + Lmix 1 x) / Lbeta := by
  simp only [mix_eq, Lmix, Lh, div_mul_eq_mul_div, ← sum_div, add_mul, sum_add_distrib]

theorem Lcont_eq (k) : Lcont k = (mix Lh).cont k := by simp only [Mix.cont, mix_eq]; /-> ⊢ Lcont k = 0.966 * ∑ x ∈ range (k + 20), ∑ i ∈ range Ln, Lh i * Lsig ((Lu i - (21 - ↑x)) / 1.05) -/ rfl

theorem Labs_eq (i) : Labs i = ‖ww i‖ := (ww i).norm_eq_sqrt_sq_add_sq.symm

theorem Lrot_eq (a b x y) : (⟨Lrot 0 a b x y, Lrot 1 a b x y⟩ : ℂ) = .exp ⟨x, y⟩ * ⟨a, b⟩ := by
  apply Complex.ext <;> simp [Lrot, Lmul, Complex.exp_re, Complex.exp_im] <;> ring

theorem Lcm_eq (x y : ℝ) : (mix Lh).cm (x + y * I) = ⟨Lcm 0 x y, Lcm 1 x y⟩ := by
  have e i : sg ((Lu i - (x + y * I)) / 1.05) = (1 + Leu i * .exp ⟨x / 1.05, y / 1.05⟩ : ℂ)⁻¹ := by
    push_cast [sg, Leu, ← Complex.exp_add, Complex.mk_eq_add_mul_I]; /-> ⊢ (1 + Complex.exp (-((↑(Lu i) - (↑x + ↑y * I)) / 1.05)))⁻¹ = (1 + Complex.exp (-↑(Lu i) / 1.05 + (↑x / 1.05 + ↑y / 1.05 * I)))⁻¹ -/ ring_nf
  refine .trans (congrArg₂ (Complex.exp · * ·) ?_ ?_) (Lrot_eq ..).symm <;> apply Complex.ext <;>
    simp [Mix.mC, mix, e, Linv, Complex.normSq_apply, Complex.exp_re, Complex.exp_im]

theorem fine_eq (j) : fine j = (mix Lh).cm ((j / 64 - 148 : ℝ) + π * I) / 64 := by
  rw [Lcm_eq]; /-> ⊢ fine j = { re := Lcm 0 (↑j / 64 - 148) π, im := Lcm 1 (↑j / 64 - 148) π } / 64 -/ apply Complex.ext <;> simp [fine, Lfine]

theorem le_Lmax (n) : Lleft ≤ Lmax n ∧ ∀ i < n, 5 * Lres i ≤ Lmax n := by
  induction n <;> rw [Lmax] <;> grind

def res (z : ℂ) : ℂ := ∑ j ∈ range 18944, fine j * lg 1 (z + (j / 64 - 148 : ℝ)) -
  ∑ i ∈ range 732, ww i * lg 1 (z + (i / 4 - 100 : ℝ))

@[simp] def prep {α} (a : α) (f : ℕ → α) : ℕ → α
  | 0 => a
  | k + 1 => f k

def lz (a b : ℝ≥0) (p : St) : ℝ := log (p.2 + a * p.1 + b)

theorem Good.pos {k p} (h : Good k p) : 0 < p.1 ∧ 0 < p.2 :=
  have := pos_of_mul_pos_right (two_pos.trans_le h.1) (exp_nonneg _)
  ⟨this, pos_of_mul_pos_right (α := ℝ) (this.trans_le h.2) (exp_nonneg _)⟩

theorem Good.lz_step {k p} (h : Good k p) (a b) :
    ∃ v : ℝ, v ≤ k ∧ ∀ u, lz a b (step (ex u) p) = lz a b p + lg 1 (u + v) := by
  obtain ⟨p1, p2⟩ := h.pos
  --> p1 : 0 < p.1;  p2 : 0 < p.2
  refine ⟨log ((p.1 + a) / (p.2 + a * p.1 + b)), ?_, fun u => ?_⟩
  --> ⊢ log ((↑p.1 + ↑a) / (↑p.2 + ↑a * ↑p.1 + ↑b)) ≤ ↑k
  · grw [log_le_iff_le_exp (by positivity), ← b.coe_nonneg]
    --> ⊢ (↑p.1 + ↑a) / (↑p.2 + ↑a * ↑p.1 + 0) ≤ rexp ↑k
    field_simp; /-> ⊢ ↑p.1 + ↑a ≤ (↑p.2 + ↑p.1 * ↑a + 0) * rexp ↑k -/ nlinarith [h.1, h.2, a.coe_nonneg]
  --> u : ℝ
  --> ⊢ ↑(lz a b (step (ex u) p)) = ↑(lz a b p) + lg 1 (↑u + ↑(log ((↑p.1 + ↑a) / (↑p.2 + ↑a * ↑p.1 + ↑b))))
  rw [← Complex.ofReal_add, lg_one, ← Complex.ofReal_add, lz, lz, sp, ← log_mul, exp_add, exp_log]
  --> ⊢ ↑(log (↑(step (ex u) p).2 + ↑a * ↑(step (ex u) p).1 + ↑b)) = ↑(log ((↑p.2 + ↑a * ↑p.1 + ↑b) * (1 + rexp u * …)))
  · congr 2; simp [step]; /-> ⊢ ↑p.2 + rexp u * ↑p.1 + ↑a * (↑p.1 + rexp u) + ↑b = (↑p.2 + ↑a * ↑p.1 + ↑b) * … -/ field
  --> ⊢ 0 < (↑p.1 + ↑a) / (↑p.2 + ↑a * ↑p.1 + ↑b)
  all_goals positivity

theorem dlg_ff {p : St × St} (h : 0 < p.1.2 + p.2.2) (c c') :
    dlg c c' 0 (ff p) = lz (ex c) p.2.2 p.1 - lz (ex c') p.2.2 p.1 := by
  change (0 : ℝ) < p.1.2 + p.2.2 at h
  have e c : lg (exp c * ff p) 0 = lz (ex c) p.2.2 p.1 - log (p.1.2 + p.2.2) := by
    rw [← Complex.ofReal_zero, lg_real (by positivity), eq_sub_iff_add_eq, ← Complex.ofReal_add,
      ← log_mul (by positivity) h.ne']
    --> ⊢ ↑(log ((1 + rexp c * ↑(ff p) * rexp 0) * (↑p.1.2 + ↑p.2.2))) = ↑(lz (ex c) p.2.2 p.1)
    simp [lz, ff]; congr 1; /-> ⊢ (1 + rexp c * (↑p.1.1 / (↑p.1.2 + ↑p.2.2))) * (↑p.1.2 + ↑p.2.2) = ↑p.1.2 + rexp c * ↑p.1.1 + ↑p.2.2 -/ field
  simp [dlg, e]

variable (H : LawFacts) {k : ℕ} {v : ℝ}
include H

theorem beta_pos : 0 < Lbeta := by linarith [H.1.1.1]

theorem mix_ok {p : ℕ → ℝ} (h : ∀ i, 0 ≤ Lp 0 i ∧ 0 ≤ Lp 1 i → 0 ≤ p i ∧ p i ≤ Lp 0 i + Lp 1 i) : (mix p).Ok :=
  have ⟨_, _, _, a, b, c⟩ := H.1.1
  have k i hi := h i (a i (mem_range.1 hi))
  ⟨fun i hi => (k i hi).1, (sum_le_sum fun i hi => (k i hi).2).trans b,
    (sum_le_sum fun i hi => mul_le_mul_of_nonneg_right (k i hi).2 (exp_nonneg _)).trans c⟩

theorem okp (s) (h : autoParam (s = 0 ∨ s = 1 ) _root_.List.nodup_range'._auto_1) : (mix (Lp s)).Ok := mix_ok H (by grind)

theorem okh : (mix Lh).Ok := mix_ok H fun i h =>
  ⟨div_nonneg (by linarith) (beta_pos H).le, div_le_self (by linarith) (by linarith [H.1.1.1])⟩

theorem sum_ww : ∑ i ∈ range 732, ‖ww i‖ ≤ 130 := by simpa only [Labs_eq] using H.1.2.2.1.1

theorem res_le (hv : v ≤ k) : ‖res v‖ ≤ Lmax (8 * k + 725) + 1e-17 * exp (k / 3) := by
  obtain ⟨a, b⟩ := le_Lmax (8 * k + 725)
  --> a : Lleft ≤ Lmax (8 * k + 725);  b : ∀ i < 8 * k + 725, 5 * Lres i ≤ Lmax (8 * k + 725)
  rcases le_total v (-85.5) with h | h
  --> h : v ≤ -85.5
  · refine le_add_of_le_of_nonneg (le_trans (norm_sub_le_of_le ?_ ?_) a) (by positivity) <;>
    · refine norm_sum_le_of_le _ fun j _ => norm_mul_le_of_le (Complex.norm_eq_sqrt_sq_add_sq _).le ?_
      rw [← Complex.ofReal_add, lg_one, Complex.norm_of_nonneg (sp_nonneg _)]
      exact sp_mono (by push_cast; linarith)
  --> h : -85.5 ≤ v
  have l n (w : ℕ → ℂ) (u : ℕ → ℝ) := Hol.sum (s := range n) fun i _ =>
    (((.of_num : Wedge 3.001 15).hol_lg (1 / 3)).move (u i)).const_mul (w i)
  --> l : ∀ (n : ℕ) (w : ℕ → ℂ) (u : ℕ → ℝ), Hol 3.001 (∑ i ∈ range n, ‖w i‖ * (15 / (1 / 3) * rexp (1 / 3 * u i))) (1 / 3) fun z => ∑ i ∈ range n, w i * lg 1 (z + ↑(u i))
  have : Hol 3.001 (45 * 20) (1 / 3) res := ((l _ _ _).sub (l _ _ _)).mono (by
    --> ⊢ ∑ i ∈ range 18944, ‖fine i‖ * (15 / (1 / 3) * rexp (1 / 3 * (↑i / 64 - 148))) + ∑ i ∈ range 732, ‖ww i‖ * (15 / (1 / 3) * rexp (1 / 3 * (↑i / 4 - 100))) ≤ 45 * 20
    grw [← H.1.2.2.1.2, mul_add, mul_sum, mul_sum]
    --> ⊢ … ≤ ∑ i ∈ range 18944, 45 * (√(Lfine 0 i ^ 2 + Lfine 1 i ^ 2) * rexp ((↑i / 64 - 148) / 3)) + ∑ i ∈ range 732, 45 * (Labs i * rexp ((↑i / 4 - 100) / 3))
    gcongr 2 <;> simp only [Complex.norm_eq_sqrt_sq_add_sq, Labs, ww, fine, one_div_mul_eq_div] <;> linarith)
  grw [this.small (R := 24) (η := 2e-22) (ε := Lmax (8 * k + 725) / 5) (by simp) (by decide +kernel) (-88) (1 / 8)
    (by simp) (by norm_num) (by linarith), exp_le' 3, hv, one_div_mul_eq_div]
  --> ⊢ 5 * (Lmax (8 * k + 725) / 5) + 45 * 20 * 3 ^ 3 * rexp (↑k / 3) * ↑2e-22 ≤ …
  · norm_num; /-> ⊢ 5 * (Lmax (8 * k + 725) / 5) + 24300 * rexp (↑k / 3) * (1 / 5000000000000000000000) ≤ Lmax (8 * k + 725) + 1 / 100000000000000000 * rexp (↑k / 3) -/ linarith [exp_pos (k / 3)]
  --> ⊢ ∀ (i : ℕ), -88 + ↑i * (1 / 8) ≤ v + 41 / 2 * (1 / 8) → ‖res ↑(-88 + ↑i * (1 / 8))‖ ≤ Lmax (8 * k + 725) / 5
  intro i hi
  --> i : ℕ;  hi : -88 + ↑i * (1 / 8) ≤ v + 41 / 2 * (1 / 8)
  grw [← b i (by rify; linarith), Complex.norm_le_abs_re_add_abs_im, Lres, sum_range_succ, sum_range_one]
  --> ⊢ |(res ↑(-88 + ↑i * (1 / 8))).re| + |(res ↑(-88 + ↑i * (1 / 8))).im| ≤ 5 * (|∑ j ∈ range 18944, Lfine 0 j * Lker (j + 8 * i) - ∑ i_1 ∈ range 732, Lw 0 i_1 * Lker (16 * i_1 + 3072 + 8 * i)| + |∑ j ∈ range 18944, Lfine 1 j * Lker (j + 8 * i) - ∑ i_1 ∈ range 732, Lw 1 i_1 * Lker (16 * i_1 + 3072 + 8 * i)|) / 5
  simp only [res, ← Complex.ofReal_add, lg_one]
  --> ⊢ |(∑ x ∈ range 18944, fine x * ↑(sp (-88 + ↑i * (1 / 8) + (↑x / 64 - 148))) - ∑ x ∈ range 732, ww x * ↑(sp (-88 + ↑i * (1 / 8) + (↑x / 4 - 100)))).re| + |(∑ x ∈ range 18944, fine x * ↑(sp (-88 + ↑i * (1 / 8) + (↑x / 64 - 148))) - ∑ x ∈ range 732, ww x * ↑(sp (-88 + ↑i * (1 / 8) + (↑x / 4 - 100)))).im| ≤ …
  simp [Lker, sp]; ring_nf; rfl

theorem decay_lg (hk : 12 ≤ k) (hv : v ≤ k) :
    Decay 0.14 (14040 * exp (k / 3)) (1 / 3) fun z => (mix Lh).cm (z + π * I) * lg 1 (z + v) := by
  have a θ θ' h h' := (((okh H).hol_cm θ h).shift (π * I) (by simp [abs_of_pos pi_pos]; linarith [pi_lt_d4])).mul
    (((.of_num : Wedge 0.14 2).hol_lg θ' h').move v)
  --> a : ∀ (θ θ' : ℝ), 1e-24 + -0.41 ≤ θ ∧ θ ≤ 1e-24 + 0 → 0 < θ' ∧ θ' ≤ 1 → Hol 0.14 (2340 * rexp (θ * (↑π * I).re) * (2 / θ' * rexp (θ' * v))) (θ + θ') fun z => (mix Lh).cm (z + ↑π * I) * lg 1 (z + ↑v)
  refine ⟨by simp, (a 0 (1 / 3) ?_ ?_).mono ?_, (a (-0.4) (1 / 15) ?_ ?_).mono ?_⟩ <;> norm_num
  --> ⊢ 2340 * (6 * rexp (1 / 3 * v)) ≤ 14040 * rexp (↑k / 3)
  · grw [hv]; ring_nf; /-> ⊢ rexp (↑k * (1 / 3)) * 14040 ≤ rexp (↑k * (1 / 3)) * 14040 -/ rfl
  --> ⊢ 2340 * (30 * rexp (1 / 15 * v)) ≤ 14040 * rexp (↑k / 3)
  · grw [← show 3 + 1 / 15 * v ≤ k / 3 by rify at hk; linarith, exp_add, ← pow_le_exp 3 (x := 3) le_rfl]
    --> ⊢ 2340 * (30 * rexp (1 / 15 * v)) ≤ 14040 * (2.718 ^ 3 * rexp (1 / 15 * v))
    linarith [exp_pos (1 / 15 * v)]

theorem del_le (hk : 12 ≤ k) (hv : v ≤ k) : ‖(∫ u : ℝ, (mix Lh).cm (u + π * I) * lg 1 (u + v)) -
    ∑ i ∈ range 732, ww i * lg 1 ((i / 4 - 100 : ℝ) + v)‖ ≤ Ldel k := by
  have a := (decay_lg H hk hv).sum_sub_integral (h := 1 / 64) (s := 0.139) (by simp) (by norm_num) (by norm_num) 9472
  --> a : ‖↑(1 / 64) * ∑ j ∈ range (2 * 9472), (mix Lh).cm (↑(↑j * (1 / 64) - ↑9472 * (1 / 64)) + ↑π * I) * lg 1 (↑(↑j * (1 / 64) - ↑9472 * (1 / 64)) + ↑v) - ∫ (u : ℝ), (mix Lh).cm (↑u + ↑π * I) * lg 1 (↑u + ↑v)‖ ≤ 14040 * rexp (↑k / 3) * (2 * (1 / 64 + 1 / (1 / 3)) / rexp (1 / 3 * (↑9472 * (1 / 64))) + 4 / (1 / 3) / (rexp (2 * π * 0.139 / (1 / 64)) - 1))
  grw [← pow_le_exp 49 (x := _ * _) (by norm_num), ← pow_le_exp 55 (x := _ / (1 / 64)) (by norm_num; linarith [pi_gt_d2])] at a
  --> a : … ≤ 14040 * rexp (↑k / 3) * (2 * (1 / 64 + 1 / (1 / 3)) / 2.718 ^ 49 + 4 / (1 / 3) / (2.718 ^ 55 - 1))
  refine le_of_eq_of_le (congrArg _ ?_) ((norm_sub_le_of_le (res_le H hv) a).trans ?_)
  --> ⊢ … = res ↑v - (↑(1 / 64) * ∑ j ∈ range (2 * 9472), (mix Lh).cm (↑(↑j * (1 / 64) - ↑9472 * (1 / 64)) + ↑π * I) * lg 1 (↑(↑j * (1 / 64) - ↑9472 * (1 / 64)) + ↑v) - ∫ (u : ℝ), (mix Lh).cm (↑u + ↑π * I) * lg 1 (↑u + ↑v))
  · norm_num [res, fine_eq, add_comm (v : ℂ), div_mul_eq_mul_div, mul_div, sum_div]
  --> ⊢ Lmax (8 * k + 725) + 1e-17 * rexp (↑k / 3) + 14040 * rexp (↑k / 3) * (2 * (1 / 64 + 1 / (1 / 3)) / 2.718 ^ 49 + 4 / (1 / 3) / (2.718 ^ 55 - 1)) ≤ Ldel k
  · norm_num [Ldel]; linarith [exp_pos (k / 3)]

omit H in
theorem pi_lt : |(π * I).im| < 3.282 := by simp [abs_of_pos pi_pos]; /-> ⊢ π < 3.282 -/ linarith [pi_lt_d2]

variable [Big]

theorem lattice_le {g χ} (hg : Lyap g χ) {f : ℕ → ℝ} (h : ∀ i : ℕ, χ (ex (i / 4 - 100)) ≤ f i) :
    (lattice ww).abs.E χ ≤ unit (∑ i ∈ range 732, Labs i * f i - Lmass 0) := by
  refine hg.thin_le (atoms_ok _) ?_ (sub_le_sub ?_ (by simp [atoms_E, Lmass, ww]))
  --> ⊢ ‖(atoms ww).E 1‖ ≤ 1e50
  · simp [atoms_E]; grw [norm_sum_le, sum_ww H]; /-> ⊢ 130 ≤ 1e50 -/ norm_num
  --> ⊢ (atoms ww).abs.E χ ≤ ∑ i ∈ range 732, Labs i * f i
  · simp only [atoms_abs, Labs_eq]; gcongr; /-> i : ℕ;  a✝ : i ∈ range 732  ⊢ χ (ex (↑i / 4 - 100)) ≤ f i -/ exact h _

theorem lattice_one : (lattice ww).abs.E 1 ≤ unit Lvar := by
  simpa [Lvar] using lattice_le H lyap_one fun _ => le_rfl

theorem lattice_chi (k) : (lattice ww).abs.E (chi k) ≤ unit (Latom k) :=
  lattice_le H (lyap_bad k) fun i => (if_congr (by rify; simp; grind) rfl rfl).le

theorem run_swap {G : St → ℂ} (hG : BM G) (hB : ∀ p, ‖G p‖ ≤ 92) (a b a' b')
    (e : ∀ p, 0 < p.2 → G p = lz a b p - lz a' b' p) (n) (hn : n ∈ Icc (slots + 1) (slots + 2)) :
    ‖(((mix Lh).slot (π * I)).run n).E G - ((lattice ww).run n).E G‖ ≤ Lswap := by
  have h := okh H
  --> h : (mix Lh).Ok
  have hz : |(π * I).im| ≤ π := by simp [abs_of_pos pi_pos]
  have d0 j : 0 ≤ 2 * Ldel (12 + 2 * j) := mul_nonneg zero_le_two ((norm_nonneg _).trans (del_le H le_self_add le_rfl))
  let c (i : ℕ) : ℝ := if i ≤ 106 then 2 * Ldel (12 + 2 * i) else 1e32
  have hc (f : ℕ → ℝ) : ∑ i ∈ range 108, c i * f i =
      2 * Ldel 12 * f 0 + ∑ k ∈ range 106, 2 * Ldel (12 + 2 * (k + 1)) * f (k + 1) + 1e32 * f (106 + 1) := by
    rw [sum_range_succ, sum_range_succ']
    --> ⊢ ∑ k ∈ range 106, c (k + 1) * f (k + 1) + c 0 * f 0 + c 107 * f 107 = …
    exact congrArg (· + _) ((add_comm ..).trans (congrArg _ (sum_congr rfl fun k hk => by
      --> k : ℕ;  hk : k ∈ range 106  ⊢ c (k + 1) * f (k + 1) = 2 * Ldel (12 + 2 * (k + 1)) * f (k + 1)
      exact congrArg (· * _) (if_pos (mem_range.1 hk)))))
  refine (lindeberg' (s := range 108) (c := c) (g := prep 1 fun k => bad (12 + 2 * k))
    (χ := prep 1 fun k => chi (12 + 2 * k))
    (x := prep (max (Lexc π) Lvar) fun k => max (Lexc π - Lcont (12 + 2 * k)) (Latom (12 + 2 * k)))
    (Nat.rec lyap_one fun _ _ => lyap_bad _) (h.slot pi_lt) (lattice_ok _) (fun i hi => ⟨ite_nonneg (d0 i) (by norm_num), ?_⟩) hG
    (fun p => ?_) n hn).trans_eq ?_
  --> i : ℕ;  hi : i ∈ range 108
  --> ⊢ ((mix Lh).slot (↑π * I)).abs.E (prep 1 (fun k => chi (12 + 2 * k)) i) ≤ unit (prep (max (Lexc π) Lvar) (fun k => max (Lexc π - Lcont (12 + 2 * k)) (Latom (12 + 2 * k))) i) ∧ (lattice ww).abs.E (prep 1 (fun k => chi (12 + 2 * k)) i) ≤ unit (prep (max (Lexc π) Lvar) (fun k => max (Lexc π - Lcont (12 + 2 * k)) (Latom (12 + 2 * k))) i)
  · cases i
    --> hi : 0 ∈ range 108
    --> ⊢ ((mix Lh).slot (↑π * I)).abs.E (prep 1 (fun k => chi (12 + 2 * k)) 0) ≤ unit (prep (max (Lexc π) Lvar) … 0) ∧ (lattice ww).abs.E (prep 1 (fun k => chi (12 + 2 * k)) 0) ≤ unit (prep (max (Lexc π) Lvar) … 0)
    · exact ⟨(h.slot_one hz le_rfl (by simp)).trans (unit_mono le_sup_left), (lattice_one H).trans (unit_mono le_sup_right)⟩
    --> hi : n✝ + 1 ∈ range 108
    --> ⊢ ((mix Lh).slot (↑π * I)).abs.E (prep 1 (fun k => chi (12 + 2 * k)) (n✝ + 1)) ≤ unit (prep (max (Lexc π) Lvar) … (n✝ + 1)) ∧ (lattice ww).abs.E (prep 1 (fun k => chi (12 + 2 * k)) (n✝ + 1)) ≤ unit (prep (max (Lexc π) Lvar) … (n✝ + 1))
    simp only [Lcont_eq]
    --> ⊢ … ≤ unit (prep (max (Lexc π) Lvar) (fun k => max (Lexc π - (mix Lh).cont (12 + 2 * k)) (Latom (12 + 2 * k))) (n✝ + 1)) ∧ … ≤ unit (prep (max (Lexc π) Lvar) (fun k => max (Lexc π - (mix Lh).cont (12 + 2 * k)) (Latom (12 + 2 * k))) (n✝ + 1))
    exact ⟨(h.slot_chi hz le_rfl (by simp) (by grind)).trans (unit_mono le_sup_left),
      (lattice_chi H _).trans (unit_mono le_sup_right)⟩
  swap
  --> ⊢ ∑ i ∈ range 108, c i * (prep 1 (fun k => bad (12 + 2 * k)) i 0 * lift (prep (max (Lexc π) Lvar) (fun k => max (Lexc π - Lcont (12 + 2 * k)) (Latom (12 + 2 * k))) i)) = Lswap
  · simp only [hc]; norm_num [Lswap, Lpb, Ltv, Lpow, lift, bad]; /-> ⊢ ∑ x ∈ range 106, 2 * Ldel (12 + 2 * (x + 1)) * (30 * rexp (max (max (Lexc π - Lcont (12 + 2 * x)) (Latom (12 + 2 * x))) (-1000) + 1 / 1000)) = ∑ x ∈ range 106, 2 * Ldel (14 + 2 * x) * (30 * rexp (max (max (Lexc π - Lcont (12 + 2 * x)) (Latom (12 + 2 * x))) (-1000) + 1 / 1000)) -/ ring_nf
  --> p : St
  --> ⊢ ‖((mix Lh).slot (↑π * I)).op G p - (lattice ww).op G p‖ ≤ (∑ i ∈ range 108, c i * prep 1 (fun k => bad (12 + 2 * k)) i p) / (↑slots + 2)
  have bG := hG.comp (f := (step · p))
  --> bG : BM fun y => G (step y p)
  rw [CL.op, CL.op, h.slot_E pi_lt bG, lattice, (atoms_ok _).thin_E bG, add_sub_add_left_eq_sub, ← sub_div, norm_div,
    norm_add_two, hc]
  --> ⊢ ‖(∫ (u : ℝ), (mix Lh).cm (↑u + ↑π * I) * (G (step (ex u) p) - G (step 0 p))) - (atoms ww).E fun x => G (step x p) - G (step 0 p)‖ / (↑slots + 2) ≤ (2 * Ldel 12 * prep 1 (fun k => bad (12 + 2 * k)) 0 p + ∑ k ∈ range 106, 2 * Ldel (12 + 2 * (k + 1)) * prep 1 (fun k => bad (12 + 2 * k)) (k + 1) p + 1e32 * prep 1 (fun k => bad (12 + 2 * k)) (106 + 1) p) / (↑slots + 2)
  gcongr
  --> ⊢ ‖(∫ (u : ℝ), (mix Lh).cm (↑u + ↑π * I) * (G (step (ex u) p) - G (step 0 p))) - (atoms ww).E fun x => G (step x p) - G (step 0 p)‖ ≤ 2 * Ldel 12 * prep 1 (fun k => bad (12 + 2 * k)) 0 p + ∑ k ∈ range 106, 2 * Ldel (12 + 2 * (k + 1)) * prep 1 (fun k => bad (12 + 2 * k)) (k + 1) p + 1e32 * prep 1 (fun k => bad (12 + 2 * k)) (106 + 1) p
  refine (le_stairs (B := 1e32) d0 (fun k => (lyap_bad (12 + 2 * k)).g0 p) (by norm_num) ?_ 106 fun k _ =>
    (em' _).imp one_le_bad fun g => ?_).trans_eq (by simp)
  --> ⊢ ‖(∫ (u : ℝ), (mix Lh).cm (↑u + ↑π * I) * (G (step (ex u) p) - G (step 0 p))) - (atoms ww).E fun x => G (step x p) - G (step 0 p)‖ ≤ 1e32
  · have b y := norm_sub_le_of_le (hB (step y p)) (hB (step 0 p))
    --> e : ∀ (p : St), 0 < p.2 → G p = ↑(lz a b✝ p) - ↑(lz a' b' p)
    --> b : ∀ (y : ℝ≥0), ‖G (step y p) - G (step 0 p)‖ ≤ 92 + 92
    grw [norm_sub_le, (atoms_ok _).norm_le' b, norm_integral_le_of_decay h.decay.pos fun u =>
      (norm_mul_le_of_le (h.decay.le pi_lt u) (b _)).trans_eq (mul_right_comm ..)]
    --> ⊢ 2340 * rexp (1e-24 * |(↑π * I).re|) * (92 + 92) * (2 / 1e-24) + (92 + 92) * (atoms ww).abs.E 1 ≤ 1e32
    norm_num [atoms_abs]; /-> ⊢ 861120000000000000000000000000 + 184 * ∑ x ∈ range 732, ‖ww x‖ ≤ 100000000000000000000000000000000 -/ linarith [sum_ww H]
  --> k : ℕ;  x✝ : k ≤ 106;  g : Good (12 + 2 * k) p  ⊢ … ≤ 2 * Ldel (12 + 2 * k)
  obtain ⟨v, hv, s⟩ := g.lz_step a b
  --> v : ℝ;  hv : v ≤ ↑(12 + 2 * k)
  --> s : ∀ (u : ℝ), ↑(lz a b (step (ex u) p)) = ↑(lz a b p) + lg 1 (↑u + ↑v)
  obtain ⟨v', hv', s'⟩ := g.lz_step a' b'
  --> v' : ℝ;  hv' : v' ≤ ↑(12 + 2 * k)
  --> s' : ∀ (u : ℝ), ↑(lz a' b' (step (ex u) p)) = ↑(lz a' b' p) + lg 1 (↑u + ↑v')
  have (u : ℝ) : G (step (ex u) p) - G (step 0 p) = lg 1 (u + v) - lg 1 (u + v') := by
    rw [e (step _ p) (g.pos.2.trans_le le_self_add), s, s']; simp [step, e p g.pos.2]; /-> ⊢ ↑(lz a b p) + lg 1 (↑u + ↑v) - (↑(lz a' b' p) + lg 1 (↑u + ↑v')) - (↑(lz a b p) - ↑(lz a' b' p)) = lg 1 (↑u + ↑v) - lg 1 (↑u + ↑v') -/ ring
  have i {v} hv := (@decay_lg H (12 + 2 * k) v le_self_add hv).integrable' (by norm_num)
  --> i : ∀ {v : ℝ}, v ≤ ↑(12 + 2 * k) → Integrable (fun u => (mix Lh).cm (↑u + ↑π * I) * lg 1 (↑u + ↑v)) volume
  simp only [this, mul_sub, atoms_E, sum_sub_distrib]
  --> ⊢ ‖(∫ (u : ℝ), (mix Lh).cm (↑u + ↑π * I) * lg 1 (↑u + ↑v) - (mix Lh).cm (↑u + ↑π * I) * lg 1 (↑u + ↑v')) - (∑ x ∈ range 732, ww x * lg 1 (↑(↑x / 4 - 100) + ↑v) - ∑ x ∈ range 732, ww x * lg 1 (↑(↑x / 4 - 100) + ↑v'))‖ ≤ 2 * Ldel (12 + 2 * k)
  grw [integral_sub (i hv) (i hv'), sub_sub_sub_comm, norm_sub_le, del_le H le_self_add hv, del_le H le_self_add hv',
    two_mul (Ldel _)]

theorem law_swap {c : ℝ} (hc : c ∈ Set.Icc (-64) 28) :
    ‖((mix Lh).law (π * I)).E (dlg c (-64) 0) - (lattice ww).two.E fun p => dlg c (-64) 0 (ff p)‖ ≤ 2 * Ltv * Lswap := by
  have b f : ‖dlg c (-64) 0 f‖ ≤ 92 := by linarith [dlg_le hc.1 f, hc.2]
  refine two_sub ((okh H).slot pi_lt) (lattice_ok _) ((bm_dlg (z := 0) hc.1).comp (f := ff))
    (lyap_one.pow_le (((okh H).slot_one (by simp [abs_of_pos pi_pos]) le_rfl (by simp)).trans (unit_mono le_sup_left)))
    (lyap_one.pow_le ((lattice_one H).trans (unit_mono le_sup_right))) fun q => ?_
  --> q : St
  --> ⊢ ∀ G ∈ [fun p => dlg c (-64) 0 (ff (p, q)), fun p => dlg c (-64) 0 (ff (q, p))], BM G → ∀ n ∈ Icc (slots + 1) (slots + 2), ‖(((mix Lh).slot (↑π * I)).run n).E G - ((lattice ww).run n).E G‖ ≤ Lswap
  refine List.forall_mem_cons.2 ⟨fun h => run_swap H h (fun _ => b _) _ q.2 _ q.2 fun p hp => dlg_ff (by positivity) ..,
    List.forall_mem_singleton.2 fun h => run_swap H h (fun _ => b _) 0 (step (ex c) q).2 0 (step (ex (-64)) q).2 fun p hp => ?_⟩
  --> h : BM fun p => dlg c (-64) 0 (ff (q, p));  p : St;  hp : 0 < p.2
  --> ⊢ dlg c (-64) 0 (ff (q, p)) = ↑(lz 0 (step (ex c) q).2 p) - ↑(lz 0 (step (ex (-64)) q).2 p)
  rw [dlg_ff (by positivity)]
  --> ⊢ ↑(lz (ex c) (q, p).2.2 (q, p).1) - ↑(lz (ex (-64)) (q, p).2.2 (q, p).1) = …
  simp [lz, step, add_comm]

end
end GT.Law

end

section -- Gen2.Mc.Chain


/-! The chain of records samples the cells of the inputs. -/

namespace GT.Mc
open MeasureTheory Finset Real Numerics DE Chance
open scoped ENNReal NNReal

noncomputable section
set_option maxHeartbeats 200000

variable {g : St → ℝ≥0∞} {lo : ℝ} {c e i n o t v x : ℕ} {M : Model} {d d' : Draw} {U : ℕ → Prop}

def strip (σ : ℝ) : Set (ℝ × ℝ) := {p | tail p.1 ≤ p.2 ∧ p.2 < tail (p.1 - σ)}

def zone (v : ℕ) : Set (ℝ × ℝ) :=
  if v < 2 ^ 63 then region (cut (v - 1)) (cut v) else {p | ⌊2 ^ 63 * p.2⌋₊ = 2 ^ 64 - 1 - v} ∩ strip (1 / 2 ^ 24)

theorem lit63 : 9223372036854775808 = 2 ^ 63 := by norm_num

theorem meas_floor (c : ℝ) (n) : MeasurableSet {p : ℝ × ℝ | ⌊c * p.2⌋₊ = n} :=
  (measurable_snd.const_mul c).nat_floor (.singleton n)

theorem meas_strip (σ) : MeasurableSet (strip σ) := by unfold strip; /-> ⊢ MeasurableSet {p | tail p.1 ≤ p.2 ∧ p.2 < tail (p.1 - σ)} -/ measurability

theorem meas_zone (v) : MeasurableSet (zone v) := by
  unfold zone; split_ifs; /-> h✝ : v < 2 ^ 63  ⊢ MeasurableSet (region (cut (v - 1)) (cut v)) -/ exacts [measurable_region .., (meas_floor ..).inter (meas_strip _)]

def cell (v : ℕ) : Measure (ℝ × ℝ) :=
  (if v < 2 ^ 63 then if v = 1 then 0 else (v : ℝ≥0∞) else 2 ^ 63 * ENNReal.ofReal (2 ^ 24 / Mall)) • vol (zone v)

instance sf_cell : SFinite (cell v) := by unfold cell; /-> ⊢ SFinite ((if v < 2 ^ 63 then if v = 1 then 0 else ↑v else 2 ^ 63 * ENNReal.ofReal (2 ^ 24 / Mall)) • vol (zone v)) -/ infer_instance

def cel (e v : ℕ) : SM := if v = 0 then 1 else sl e (cell v)

def pre (e o : ℕ) : SM := if o = 0 then 1 else sc (.ofReal (2 ^ 24 / Mall)) * sl e (vol (strip (1 / 2 ^ 24)))

def rest (M : Model) (lo : ℝ) (e n v t : ℕ) : SM :=
  let w := if v = 0 then t + 1 else min v (2 ^ 63); sc w⁻¹ * B M lo e n (w - 1)

theorem sl_smul (c : ℝ≥0∞) (μ) [SFinite μ] : sl e (c • μ) ≤ sc c * sl e μ :=
  le_of_ev fun g m => by simp only [ev_sc, ev_sl m, lintegral_smul_measure, smul_eq_mul, le_rfl]

theorem next_eq : Mnext d c i v t = let w := randint d (8 * i + c) (min v (2 ^ 63)); if t < w then w else 0 := by
  by_cases h : v = 0 <;> simp [Mnext, h, randint]

theorem chain_lt (h : t < 2 ^ 63) : let v := Mword.v0 d c o t i; v < 2 ^ 64 ∧ (v = 0 ∨ t < v) := by
  rw [Mword.v0, Mfirst, next_eq, next_eq]; have := randint_le d; /-> this : ∀ (i n : ℕ), randint d i n ≤ n - 1  ⊢ let v := if i = 0 then if o = 0 then have w := randint d (8 * 0 + c) (min 9223372036854775808 (2 ^ 63)); if t < w then w else 0 else 9223372036854775808 + randint d c 9223372036854775808 else have w := randint d (8 * i + c) (min (Mword.v0 d c o t (i - 1)) (2 ^ 63)); if t < w then w else 0; v < 2 ^ 64 ∧ (v = 0 ∨ t < v) -/ grind

theorem stop_lt : Mstop d c o < 2 ^ 63 := by
  have this (i n) := (randint_le d i n).trans (n.sub_le 1)
  --> this : ∀ (i n : ℕ), randint d i n ≤ n
  grw [Mstop, min_le_right, Nat.sub_le_sub_right ((this ..).trans (this ..))]; /-> ⊢ 9223372036854775808 - 1 < 2 ^ 63 -/ simp

theorem chain_zero : Mword.v0 d c o t 0 = Mfirst d c o t := by rw [Mword.v0, if_pos rfl]

theorem chain_succ : Mword.v0 d c o t (i + 1) = Mnext d c (i + 1) (Mword.v0 d c o t i) t := by rw [Mword.v0]; /-> ⊢ (if i + 1 = 0 then Mfirst d c o t else Mnext d c (i + 1) (Mword.v0 d c o t (i + 1 - 1)) t) = … -/ simp

theorem Same.chain (h : Same U d d') (hc : c < 2) (hi : i ≤ 28) (k : ∀ j ≤ i, U (8 * j + c)) (o t) :
    Mword.v0 d c o t i = Mword.v0 d' c o t i := by
  induction i with rw [Mword.v0, Mword.v0.eq_1 d']
  --> hi : 0 ≤ 28;  k : ∀ j ≤ 0, U (8 * j + c)
  --> ⊢ (if 0 = 0 then Mfirst d c o t else Mnext d c 0 (Mword.v0 d c o t (0 - 1)) t) = if 0 = 0 then Mfirst d' c o t else Mnext d' c 0 (Mword.v0 d' c o t (0 - 1)) t
  | zero => simp [Mfirst, next_eq, h c 9223372036854775808 (by simpa using k) (by omega) le_rfl]
  --> ih : i ≤ 28 → (∀ j ≤ i, U (8 * j + c)) → Mword.v0 d c o t i = Mword.v0 d' c o t i;  hi : i + 1 ≤ 28
  --> k : ∀ j ≤ i + 1, U (8 * j + c)
  --> ⊢ (if i + 1 = 0 then Mfirst d c o t else Mnext d c (i + 1) (Mword.v0 d c o t (i + 1 - 1)) t) = if i + 1 = 0 then Mfirst d' c o t else Mnext d' c (i + 1) (Mword.v0 d' c o t (i + 1 - 1)) t
  | succ i ih => simp [next_eq, ih (by omega) (by grind), h _ _ (k _ le_rfl) (by omega)]

theorem Same.stop (h : Same U d d') (hc : c < 2) (ho : o < 2) (k : ∀ j ≤ o + 1, U (8 * j + c)) : Mstop d c o = Mstop d' c o := by
  rw [Mstop, Mstop, h _ _ (k o (by simp)) (by omega) (by simp), h _ _ (k _ le_rfl) (by omega) ((randint_le ..).trans (by simp))]

theorem chain_early (ho : o < 2) (h : i ≤ o + 1) :
    Mword.v0 d c o (Mstop d c o) i = Mword.v0 d c o 0 i ∧ (Mword.v0 d c o 0 i = 0 → Mstop d c o = 0) := by
  have k : Mstop d c o ≤ _ := min_le_right ..
  --> k : Mstop d c o ≤ randint d (8 * (o + 1) + c) (randint d (8 * o + c) 9223372036854775808) - 1
  generalize Mstop d c o = t at k
  --> t : ℕ;  k : t ≤ randint d (8 * (o + 1) + c) (randint d (8 * o + c) 9223372036854775808) - 1
  --> ⊢ Mword.v0 d c o t i = Mword.v0 d c o 0 i ∧ (Mword.v0 d c o 0 i = 0 → t = 0)
  have r := randint_le d
  --> r : ∀ (i n : ℕ), randint d i n ≤ n - 1
  have z (n : ℕ) : (if 0 < n then n else 0) = n := by grind
  interval_cases o <;> interval_cases i <;> simp [chain_zero, chain_succ, Mfirst, next_eq, z] at k ⊢ <;> grind

def path (M : Model) (lo : ℝ) (e n c o i t : ℕ) (d : Draw) : SM :=
  (∏ j ∈ range (i + 1), cel e (Mword.v0 d c o t j)) * rest M lo e n (Mword.v0 d c o t i) t

variable (H : McFacts)
include H

theorem tail_label (hv : v < 2 ^ 64) (l : 2 ^ 63 ≤ v) (e : Mlabel v = x) (h : x ≠ 0) :
    2 ^ 63 * tail (pos (x + 59.5)) ≤ ↑(2 ^ 64 - 1 - v : ℕ) ∧ ↑(2 ^ 64 - 1 - v : ℕ) + 1 ≤ 2 ^ 63 * tail (pos x) := by
  obtain ⟨-, a, b⟩ := label_mem H (v := v - 2 ^ 63) one_lt_two (by omega) (by rwa [mul_one, add_tsub_cancel_of_le l]) h
  --> a : 2 ^ 63 * cdf 1 (pos ↑x) + 1 ≤ ↑(v - 2 ^ 63)
  --> b : ↑(v - 2 ^ 63) + 1 ≤ 2 ^ 63 * cdf 1 (pos (↑x + 59.5))
  simp only [cdf, one_ne_zero, if_false, ← tail.eq_1, Nat.cast_sub l] at a b
  --> a : 2 ^ 63 * (1 - tail (pos ↑x)) + 1 ≤ ↑v - ↑(2 ^ 63)
  --> b : ↑v - ↑(2 ^ 63) + 1 ≤ 2 ^ 63 * (1 - tail (pos (↑x + 59.5)))
  rw [Nat.cast_sub (by omega)]
  --> ⊢ 2 ^ 63 * tail (pos (↑x + 59.5)) ≤ ↑(2 ^ 64 - 1) - ↑v ∧ ↑(2 ^ 64 - 1) - ↑v + 1 ≤ 2 ^ 63 * tail (pos ↑x)
  push_cast at a b ⊢
  --> a : 2 ^ 63 * (1 - tail (pos ↑x)) + 1 ≤ ↑v - 9223372036854775808
  --> b : ↑v - 9223372036854775808 + 1 ≤ 2 ^ 63 * (1 - tail (pos (↑x + 59.5)))
  --> ⊢ 2 ^ 63 * tail (pos (↑x + 59.5)) ≤ 18446744073709551615 - ↑v ∧ 18446744073709551615 - ↑v + 1 ≤ 2 ^ 63 * tail (pos ↑x)
  constructor <;> linarith only [a, b]

theorem edge_mem (h : Medge t ≠ 0) : 2 ^ 31 * tail (pos (Medge t + 60)) ≤ t ∧ t ≤ 2 ^ 31 * tail (pos (Medge t)) := by
  generalize e : Medge t = x at h
  --> x : ℕ;  e : Medge t = x;  h : x ≠ 0
  --> ⊢ 2 ^ 31 * tail (pos (↑x + 60)) ≤ ↑t ∧ ↑t ≤ 2 ^ 31 * tail (pos ↑x)
  rw [Medge] at e
  --> e : (if t < 2147483648 then Mlabel ((4294967296 - 1 - t) * 4294967296 + 4294967295) else 0) = x
  split_ifs at e with k
  swap
  --> k : ¬t < 2147483648;  e : 0 = x
  · omega
  --> k : t < 2147483648;  e : Mlabel ((4294967296 - 1 - t) * 4294967296 + 4294967295) = x
  obtain ⟨a, b⟩ := tail_label H (by omega) (by omega) e h
  --> a : 2 ^ 63 * tail (pos (↑x + 59.5)) ≤ ↑(2 ^ 64 - 1 - ((4294967296 - 1 - t) * 4294967296 + 4294967295))
  --> b : ↑(2 ^ 64 - 1 - ((4294967296 - 1 - t) * 4294967296 + 4294967295)) + 1 ≤ 2 ^ 63 * tail (pos ↑x)
  rw [show 2 ^ 64 - 1 - _ = 2 ^ 32 * t by omega] at a b
  --> a : 2 ^ 63 * tail (pos (↑x + 59.5)) ≤ ↑(2 ^ 32 * t);  b : ↑(2 ^ 32 * t) + 1 ≤ 2 ^ 63 * tail (pos ↑x)
  push_cast at a b
  --> a : 2 ^ 63 * tail (pos (↑x + 59.5)) ≤ 4294967296 * ↑t
  --> b : 4294967296 * ↑t + 1 ≤ 2 ^ 63 * tail (pos ↑x)
  constructor <;> linarith only [a, b, tail_anti H (show pos (x + 59.5) < pos (x + 60) by unfold pos; linarith)]

theorem zone_mem (hv : v < 2 ^ 64) (e : Mlabel v = x) (h : x ≠ 0) :
    3 ≤ x ∧ 1 < v ∧ (v < 2 ^ 63 → pos x ≤ cut (v - 1) ∧ cut v ≤ pos (x + 60)) := by
  obtain ⟨x3, a, b⟩ := label_mem H (by omega) (by omega) ((congrArg _ (v.div_add_mod _)).trans e) h
  --> x3 : 3 ≤ x;  a : 2 ^ 63 * cdf (v / 2 ^ 63) (pos ↑x) + 1 ≤ ↑(v % 2 ^ 63)
  --> b : ↑(v % 2 ^ 63) + 1 ≤ 2 ^ 63 * cdf (v / 2 ^ 63) (pos (↑x + 59.5))
  by_cases! k : 2 ^ 63 ≤ v
  --> k : 2 ^ 63 ≤ v
  · exact ⟨x3, by omega, fun _ => by omega⟩
  --> k : v < 2 ^ 63
  rw [Nat.mod_eq_of_lt k, Nat.div_eq_of_lt k] at a b
  --> a : 2 ^ 63 * cdf 0 (pos ↑x) + 1 ≤ ↑v;  b : ↑v + 1 ≤ 2 ^ 63 * cdf 0 (pos (↑x + 59.5))
  have v1 : 1 < v := by rify; /-> ⊢ 1 < ↑v -/ linarith only [a, show 0 < cdf 0 (pos x) from exp_pos _]
  refine ⟨x3, v1, fun _ => ?_⟩
  --> ⊢ pos ↑x ≤ cut (v - 1) ∧ cut v ≤ pos (↑x + 60)
  have m := cdf_mono H 0 two_pos
  --> m : StrictMono (cdf 0)
  rw [← m.le_iff_le, ← m.le_iff_le (a := cut v), (cut_spec H (by omega) k.le).2.1, (cut_spec H (by omega) (by omega)).2.1, Nat.cast_pred v1.pos]
  --> ⊢ cdf 0 (pos ↑x) ≤ (↑v - 1) / 2 ^ 63 ∧ ↑v / 2 ^ 63 ≤ cdf 0 (pos (↑x + 60))
  constructor <;> linarith only [a, b, m (show pos (x + 59.5) < pos (x + 60) by unfold pos; linarith)]

theorem ae_cell (hv : v < 2 ^ 64) (e : Mlabel v = x) (h : x ≠ 0) : ∀ᵐ p ∂cell v, p.1 ∈ Set.Icc (pos x) (pos (x + 60)) := by
  unfold cell vol
  --> ⊢ ∀ᵐ (p : ℝ × ℝ) ∂(if v < 2 ^ 63 then if v = 1 then 0 else ↑v else 2 ^ 63 * ENNReal.ofReal (2 ^ 24 / Mall)) • ENNReal.ofReal Mall • volume.restrict (zone v), …
  refine Measure.ae_smul_measure (Measure.ae_smul_measure (ae_restrict_of_forall_mem (meas_zone v) fun p k => ?_) _) _
  --> p : ℝ × ℝ;  k : p ∈ zone v
  unfold zone at k
  --> k : p ∈ if v < 2 ^ 63 then region (cut (v - 1)) (cut v) else {p | ⌊2 ^ 63 * p.2⌋₊ = 2 ^ 64 - 1 - v} ∩ strip (1 / 2 ^ 24)
  split_ifs at k with l
  --> l : v < 2 ^ 63;  k : p ∈ region (cut (v - 1)) (cut v)
  · have := (zone_mem H hv e h).2.2 l
    --> this : pos ↑x ≤ cut (v - 1) ∧ cut v ≤ pos (↑x + 60)
    exact ⟨this.1.trans k.1.1.le, k.1.2.trans this.2⟩
  --> l : ¬v < 2 ^ 63;  k : p ∈ {p | ⌊2 ^ 63 * p.2⌋₊ = 2 ^ 64 - 1 - v} ∩ strip (1 / 2 ^ 24)
  obtain ⟨a, b⟩ := tail_label H hv (by omega) e h
  --> a : 2 ^ 63 * tail (pos (↑x + 59.5)) ≤ ↑(2 ^ 64 - 1 - v)
  --> b : ↑(2 ^ 64 - 1 - v) + 1 ≤ 2 ^ 63 * tail (pos ↑x)
  obtain ⟨k, l, r⟩ := k
  --> k : p ∈ {p | ⌊2 ^ 63 * p.2⌋₊ = 2 ^ 64 - 1 - v};  l : tail p.1 ≤ p.2
  --> r : p.2 < tail (p.1 - 1 / 2 ^ 24)
  obtain ⟨u, w⟩ := (Nat.floor_eq_iff (by linarith [(tail_mem H p.1).1])).1 k.out
  --> u : ↑(2 ^ 64 - 1 - v) ≤ 2 ^ 63 * p.2;  w : 2 ^ 63 * p.2 < ↑(2 ^ 64 - 1 - v) + 1
  generalize _ - v = n at a u b w
  --> n : ℕ;  a : 2 ^ 63 * tail (pos (↑x + 59.5)) ≤ ↑n;  u : ↑n ≤ 2 ^ 63 * p.2
  --> b : ↑n + 1 ≤ 2 ^ 63 * tail (pos ↑x);  w : 2 ^ 63 * p.2 < ↑n + 1
  have : p.1 - 1 / 2 ^ 24 ≤ pos (x + 59.5) := (tail_anti H).le_iff_ge.1 (by linarith)
  exact ⟨(tail_anti H).le_iff_ge.1 (by linarith), by simp only [pos] at this ⊢; /-> this : p.1 - 1 / 2 ^ 24 ≤ (↑x + 59.5) / 8388608 - 56  ⊢ p.1 ≤ (↑x + 60) / 8388608 - 56 -/ linarith only [this]⟩

theorem cell_mass (hv : v < 2 ^ 64) (e : Mlabel v = x) (h : x ≠ 0) : 1 ≤ cell v .univ := by
  have v1 := (zone_mem H hv e h).2.1
  --> v1 : 1 < v
  rw [cell, if_neg v1.ne', Measure.smul_apply, smul_eq_mul]
  --> ⊢ 1 ≤ (if v < 2 ^ 63 then ↑v else 2 ^ 63 * ENNReal.ofReal (2 ^ 24 / Mall)) * (vol (zone v)) Set.univ
  split_ifs with l <;> simp only [zone, l, if_true, if_false]
  --> l : v < 2 ^ 63  ⊢ 1 ≤ ↑v * (vol (region (cut (v - 1)) (cut v))) Set.univ
  · obtain ⟨v, rfl⟩ := Nat.exists_eq_add_one.2 v1.pos
    --> hv : v + 1 < 2 ^ 64;  e : Mlabel (v + 1) = x;  v1 : 1 < v + 1;  l : v + 1 < 2 ^ 63
    --> ⊢ 1 ≤ ↑(v + 1) * (vol (region (cut (v + 1 - 1)) (cut (v + 1)))) Set.univ
    have a : exp _ = _ := (cut_spec H (v := v) (by omega) (by omega)).2.1
    --> a : rexp (Mtop - Mmix 0 (cut v)) = ↑v / 2 ^ 63
    have b : exp _ = _ := (cut_spec H (by omega) l.le).2.1
    --> b : rexp (Mtop - Mmix 0 (cut (v + 1))) = ↑(v + 1) / 2 ^ 63
    have c := add_one_le_exp (Mtop - Mmix 0 (cut v) - (Mtop - Mmix 0 (cut (v + 1))))
    --> c : Mtop - Mmix 0 (cut v) - (Mtop - Mmix 0 (cut (v + 1))) + 1 ≤ rexp (Mtop - Mmix 0 (cut v) - (Mtop - Mmix 0 (cut (v + 1))))
    rw [exp_sub, a, b, le_div_iff₀ (by positivity)] at c
    --> c : (Mtop - Mmix 0 (cut v) - (Mtop - Mmix 0 (cut (v + 1))) + 1) * (↑(v + 1) / 2 ^ 63) ≤ ↑v / 2 ^ 63
    rw [add_tsub_cancel_right, vol_region H (cut_lt H (by omega) (by omega)).le, ← ENNReal.ofReal_natCast,
      ← ENNReal.ofReal_mul (by positivity), ENNReal.one_le_ofReal]
    --> ⊢ 1 ≤ ↑(v + 1) * (Mmix 0 (cut v) - Mmix 0 (cut (v + 1)))
    push_cast at c ⊢; /-> c : (Mtop - Mmix 0 (cut v) - (Mtop - Mmix 0 (cut (v + 1))) + 1) * ((↑v + 1) / 2 ^ 63) ≤ ↑v / 2 ^ 63  ⊢ 1 ≤ (↑v + 1) * (Mmix 0 (cut v) - Mmix 0 (cut (v + 1))) -/ linarith
  --> l : ¬v < 2 ^ 63
  --> ⊢ 1 ≤ … * (vol ({p | ⌊2 ^ 63 * p.2⌋₊ = 2 ^ 64 - 1 - v} ∩ strip (1 / 2 ^ 24))) Set.univ
  obtain ⟨a, b⟩ := tail_label H hv (by omega) e h
  --> a : 2 ^ 63 * tail (pos (↑x + 59.5)) ≤ ↑(2 ^ 64 - 1 - v)
  --> b : ↑(2 ^ 64 - 1 - v) + 1 ≤ 2 ^ 63 * tail (pos ↑x)
  generalize _ - v = w at a b
  --> w : ℕ;  a : 2 ^ 63 * tail (pos (↑x + 59.5)) ≤ ↑w;  b : ↑w + 1 ≤ 2 ^ 63 * tail (pos ↑x)
  --> ⊢ 1 ≤ 2 ^ 63 * ENNReal.ofReal (2 ^ 24 / Mall) * (vol ({p | ⌊2 ^ 63 * p.2⌋₊ = w} ∩ strip (1 / 2 ^ 24))) Set.univ
  have A := all_pos H
  --> A : 0 < Mall
  grw [vol, Measure.smul_apply, Measure.restrict_apply_univ, Measure.volume_eq_prod, Measure.prod_apply_symm ((meas_floor ..).inter (meas_strip _)),
    ← setLIntegral_le_lintegral (.Ico (w / 2 ^ 63 : ℝ) ((w + 1) / 2 ^ 63)), ← setLIntegral_mono' (f := fun _ => .ofReal (1 / 2 ^ 24)) measurableSet_Ico]
  --> ⊢ 1 ≤ … * ENNReal.ofReal Mall • ∫⁻ (x : ℝ) in Set.Ico (↑w / 2 ^ 63) ((↑w + 1) / 2 ^ 63), ENNReal.ofReal (1 / 2 ^ 24) ∂volume
  · rw [setLIntegral_const, volume_Ico, smul_eq_mul, show (2 ^ 63 : ℝ≥0∞) = .ofReal (2 ^ 63) by simp]
    --> ⊢ 1 ≤ ENNReal.ofReal (2 ^ 63) * ENNReal.ofReal (2 ^ 24 / Mall) * (ENNReal.ofReal Mall * (ENNReal.ofReal (1 / 2 ^ 24) * ENNReal.ofReal ((↑w + 1) / 2 ^ 63 - ↑w / 2 ^ 63)))
    simp (disch := positivity) only [← ENNReal.ofReal_mul]
    --> ⊢ 1 ≤ ENNReal.ofReal (2 ^ 63 * (2 ^ 24 / Mall) * (Mall * (1 / 2 ^ 24 * ((↑w + 1) / 2 ^ 63 - ↑w / 2 ^ 63))))
    exact ENNReal.one_le_ofReal.2 (le_of_eq (by field))
  --> ⊢ ∀ x ∈ Set.Ico (↑w / 2 ^ 63) ((↑w + 1) / 2 ^ 63), ENNReal.ofReal (1 / 2 ^ 24) ≤ volume ((fun x_1 => (x_1, x)) ⁻¹' …)
  rintro τ ⟨p, q⟩
  --> τ : ℝ;  p : ↑w / 2 ^ 63 ≤ τ;  q : τ < (↑w + 1) / 2 ^ 63
  --> ⊢ ENNReal.ofReal (1 / 2 ^ 24) ≤ volume ((fun x => (x, τ)) ⁻¹' ({p | ⌊2 ^ 63 * p.2⌋₊ = w} ∩ strip (1 / 2 ^ 24)))
  obtain ⟨u, rfl⟩ := intermediate_value_univ (pos (x + 59.5)) (pos x) continuous_tail (show τ ∈ _ from ⟨by linarith, by linarith⟩)
  --> u : ℝ;  p : ↑w / 2 ^ 63 ≤ tail u;  q : tail u < (↑w + 1) / 2 ^ 63
  --> ⊢ ENNReal.ofReal (1 / 2 ^ 24) ≤ volume ((fun x => (x, tail u)) ⁻¹' …)
  refine le_trans (by simp) (measure_mono (s := .Ico u (u + 1 / 2 ^ 24)) fun y k =>
    ⟨Nat.floor_eq_on_Ico _ _ ⟨?_, ?_⟩, (tail_anti H).antitone k.1, tail_anti H ?_⟩) <;> dsimp only <;> linarith [k.2]

theorem span_ge (x : ℕ) : 2 ^ 31 * tail (pos x) ≤ Mspan x := by
  rw [Mspan]
  --> ⊢ 2 ^ 31 * tail (pos ↑x) ≤ ↑(if 0 < Medge (2147483648 - Mcdf 1 (x - 66) / 4294967296) ∧ Medge (2147483648 - Mcdf 1 (x - 66) / 4294967296) + 60 ≤ x then 2147483648 - Mcdf 1 (x - 66) / 4294967296 else 2147483648)
  generalize 2147483648 - _ = n
  --> n : ℕ  ⊢ 2 ^ 31 * tail (pos ↑x) ≤ ↑(if 0 < Medge n ∧ Medge n + 60 ≤ x then n else 2147483648)
  split_ifs with k
  --> k : 0 < Medge n ∧ Medge n + 60 ≤ x  ⊢ 2 ^ 31 * tail (pos ↑x) ≤ ↑n
  · grw [← (edge_mem H k.1.ne').1, (tail_anti H).antitone _]; grw [pos, pos, ← k.2]; /-> ⊢ (↑(Medge n) + 60) / 8388608 - 56 ≤ ↑(Medge n + 60) / 8388608 - 56 -/ simp
  --> k : ¬(0 < Medge n ∧ Medge n + 60 ≤ x)  ⊢ 2 ^ 31 * tail (pos ↑x) ≤ ↑2147483648
  · grw [(tail_mem H _).2]; /-> ⊢ 2 ^ 31 * 1 ≤ ↑2147483648 -/ norm_num

theorem cell_floor (hv : v < 2 ^ 63) (e : Mlabel v = x) (h : x ≠ 0) (k : x + 60 ≤ Medge (max 64 (t + 1))) :
    1 ≤ Mspan x * cell v {p | ⌊2 ^ 31 * p.2⌋₊ = t} := by
  obtain ⟨a, b⟩ := (zone_mem H (by omega) e h).2.2 hv
  --> a : pos ↑x ≤ cut (v - 1);  b : cut v ≤ pos (↑x + 60)
  have m := (tail_anti H).antitone
  --> m : Antitone tail
  have l := span_ge H x
  --> l : 2 ^ 31 * tail (pos ↑x) ≤ ↑(Mspan x)
  have r : t + 1 ≤ 2 ^ 31 * tail (cut v) := by
    grw [← Nat.cast_succ, le_max_right 64 t.succ, (edge_mem H (t := max ..) (by grind)).2, m _]
    --> ⊢ cut v ≤ pos ↑(Medge (max 64 t.succ))
    grw [b, pos, pos, ← k]; /-> ⊢ (↑x + 60) / 8388608 - 56 ≤ ↑(x + 60) / 8388608 - 56 -/ simp
  grw [cell_mass H (by omega) e h]
  --> ⊢ (cell v) Set.univ ≤ ↑(Mspan x) * (cell v) {p | ⌊2 ^ 31 * p.2⌋₊ = t}
  simp only [cell, vol, Measure.smul_apply, smul_eq_mul, mul_left_comm (Mspan x : ℝ≥0∞), Measure.restrict_apply' (meas_zone v)]
  --> ⊢ (if v < 2 ^ 63 then if v = 1 then 0 else ↑v else 2 ^ 63 * ENNReal.ofReal (2 ^ 24 / Mall)) * (ENNReal.ofReal Mall * volume (Set.univ ∩ zone v)) ≤ (if v < 2 ^ 63 then if v = 1 then 0 else ↑v else 2 ^ 63 * ENNReal.ofReal (2 ^ 24 / Mall)) * (ENNReal.ofReal Mall * (↑(Mspan x) * volume ({p | ⌊2 ^ 31 * p.2⌋₊ = t} ∩ zone v)))
  gcongr _ * (_ * ?_)
  --> ⊢ volume (Set.univ ∩ zone v) ≤ ↑(Mspan x) * volume ({p | ⌊2 ^ 31 * p.2⌋₊ = t} ∩ zone v)
  rw [zone, if_pos hv]
  --> ⊢ volume (Set.univ ∩ region (cut (v - 1)) (cut v)) ≤ ↑(Mspan x) * volume ({p | ⌊2 ^ 31 * p.2⌋₊ = t} ∩ region (cut (v - 1)) (cut v))
  let Q (a b : ℝ) := Set.Ioc (cut (v - 1)) (cut v) ×ˢ Set.Ioo (a / 2 ^ 31) ((a + b) / 2 ^ 31)
  trans volume (Q 0 (Mspan x))
  --> ⊢ volume (Set.univ ∩ region (cut (v - 1)) (cut v)) ≤ volume (Q 0 ↑(Mspan x))
  · exact measure_mono fun p ⟨_, u, w⟩ => ⟨u, by simpa using w.1, by linarith [w.2, m (a.trans u.1.le)]⟩
  --> ⊢ volume (Q 0 ↑(Mspan x)) ≤ ↑(Mspan x) * volume ({p | ⌊2 ^ 31 * p.2⌋₊ = t} ∩ region (cut (v - 1)) (cut v))
  trans Mspan x * volume (Q t 1)
  --> ⊢ volume (Q 0 ↑(Mspan x)) ≤ ↑(Mspan x) * volume (Q (↑t) 1)
  · simp [Q, Measure.volume_eq_prod, ← sub_mul, div_eq_mul_inv, mul_left_comm]
  --> ⊢ ↑(Mspan x) * volume (Q (↑t) 1) ≤ …
  gcongr
  --> ⊢ Q (↑t) 1 ⊆ {p | ⌊2 ^ 31 * p.2⌋₊ = t} ∩ region (cut (v - 1)) (cut v)
  exact fun p ⟨u, w, z⟩ => ⟨Nat.floor_eq_on_Ico _ _ ⟨by linarith, by linarith⟩, u, w.trans_le' (by positivity), by linarith [m u.2]⟩

variable (S : Setup M lo) (hn : M.D < 2 ^ 63 + n)
include S hn

theorem sum_next (h : t ≤ v) (hv : v < 2 ^ 63) :
    ∑ w ∈ range (v + 1), (fun w => cel e w * rest M lo e n w t) (if t < w then w else 0) ≤ B M lo e n v := by
  induction v, h using Nat.le_induction with
  | base =>
    --> hv : t < 2 ^ 63
    --> ⊢ ∑ w ∈ range (t + 1), (fun w => cel e w * rest M lo e n w t) (if t < w then w else 0) ≤ B M lo e n t
    rw [sum_congr rfl fun w h => by rw [if_neg (by grind)], sum_const, card_range, nsmul_eq_mul, ← map_natCast sc]
    --> ⊢ sc ↑(t + 1) * (fun w => cel e w * rest M lo e n w t) 0 ≤ B M lo e n t
    simp [cel, rest, ← mul_assoc, ← map_mul, ENNReal.mul_inv_cancel, -map_add]
  | succ v h ih =>
    --> ih : v < 2 ^ 63 → ∑ w ∈ range (v + 1), (fun w => cel e w * rest M lo e n w t) (if t < w then w else 0) ≤ B M lo e n v
    --> hv : v + 1 < 2 ^ 63
    --> ⊢ ∑ w ∈ range (v + 1 + 1), (fun w => cel e w * rest M lo e n w t) (if t < w then w else 0) ≤ B M lo e n (v + 1)
    grw [sum_range_succ, ih (by omega), if_pos (by omega)]
    --> ⊢ B M lo e n v + (fun w => cel e w * rest M lo e n w t) (v + 1) ≤ B M lo e n (v + 1)
    simp only [cel, rest, cell, v.succ_ne_zero, if_false, hv, if_true, min_eq_left hv.le, add_tsub_cancel_right]
    --> ⊢ B M lo e n v + sl e ((if v + 1 = 1 then 0 else ↑(v + 1)) • vol (zone (v + 1))) * (sc (↑(v + 1))⁻¹ * B M lo e n v) ≤ B M lo e n (v + 1)
    by_cases k : v = 0
    --> k : v = 0
    · simp [B, k]
    --> k : ¬v = 0
    grw [sl_smul, ← B_succ H S hn k (by omega), mul_mul_mul_comm, ← map_mul]
    --> ⊢ B M lo e n v + sc ((if v + 1 = 1 then 0 else ↑(v + 1)) * (↑(v + 1))⁻¹) * (sl e (vol (zone (v + 1))) * B M lo e n v) ≤ (1 + sl e (vol (region (cut v) (cut (v + 1))))) * B M lo e n v
    simp [k, zone, if_pos hv, ENNReal.mul_inv_cancel, one_add_mul, -Nat.reducePow]

theorem E_next (h : v = 0 ∨ t < v) (ht : t < 2 ^ 63) (Q) :
    𝐄 d, ev (Q * cel e (Mnext d c i v t) * rest M lo e n (Mnext d c i v t) t) g ≤ ev (Q * rest M lo e n v t) g := by
  rcases h with rfl | h
  --> ⊢ ∫⁻ (d : Draw), ev (Q * cel e (Mnext d c i 0 t) * rest M lo e n (Mnext d c i 0 t) t) g ∂law ≤ ev (Q * rest M lo e n 0 t) g
  · simp [Mnext, cel]
  --> h : t < v
  obtain ⟨w, k⟩ : ∃ w, min v (2 ^ 63) = w + 1 := Nat.exists_eq_add_one.2 (by omega)
  simp only [next_eq, k, mul_assoc]
  --> ⊢ ∫⁻ (d : Draw), ev (Q * (cel e (if t < randint d (8 * i + c) (w + 1) then randint d (8 * i + c) (w + 1) else 0) * rest M lo e n (if t < randint d (8 * i + c) (w + 1) then randint d (8 * i + c) (w + 1) else 0) t)) g ∂law ≤ ev (Q * rest M lo e n v t) g
  grw [E_rand _ w.succ_pos fun w => ev (Q * (fun w => cel e w * rest M lo e n w t) (if t < w then w else 0)) g,
    ← ev_sum, ← mul_sum, sum_next H S hn (by omega) (by omega), rest, if_neg h.ne_zero, k, mul_left_comm, ev_sc, ENNReal.div_eq_inv_mul]
  --> ⊢ (↑w.succ)⁻¹ * ev (Q * B M lo e n w) g ≤ (↑(w + 1))⁻¹ * ev (Q * B M lo e n (w + 1 - 1)) g
  rfl

theorem E_start (ho : o < 2) : 𝐄 d, ev (path M lo e n c o 0 0 d) g ≤ ev (pre e o * P M e (region lo 120) ^ (2 ^ 63 + n)) g := by
  trans ev (pre e o * rest M lo e n (2 ^ 63) 0) g
  swap
  --> ⊢ ev (pre e o * rest M lo e n (2 ^ 63) 0) g ≤ ev (pre e o * P M e (region lo 120) ^ (2 ^ 63 + n)) g
  · gcongr
    --> ⊢ rest M lo e n (2 ^ 63) 0 ≤ P M e (region lo 120) ^ (2 ^ 63 + n)
    have := B_succ H S (e := e) (v := 2 ^ 63 - 1) hn (by simp) (by simp)
    --> this : (1 + sl e (vol (region (cut (2 ^ 63 - 1)) (cut (2 ^ 63 - 1 + 1))))) * B M lo e n (2 ^ 63 - 1) ≤ B M lo e n (2 ^ 63 - 1 + 1)
    grw [← zero_le (a := sl ..), add_zero, one_mul, Nat.sub_add_cancel (by simp)] at this
    --> this : B M lo e n (2 ^ 63 - 1) ≤ B M lo e n (2 ^ 63)
    grw [rest, if_neg (by simp), min_self, this, B, if_neg (by simp), ← mul_assoc, ← map_mul,
      P_mono (region_mono le_rfl (cut_spec H (by simp) le_rfl).1.2)]
    --> ⊢ sc ((↑(2 ^ 63))⁻¹ * ENNReal.ofReal (2 ^ 63 * rexp ((↑(2 ^ 63) - 2 ^ 63) * 1e-99))) * … ≤ P M e (region lo 120) ^ (2 ^ 63 + n)
    norm_num [ENNReal.inv_mul_cancel, -map_mul]
  --> ⊢ ∫⁻ (d : Draw), ev (path M lo e n c o 0 0 d) g ∂law ≤ ev (pre e o * rest M lo e n (2 ^ 63) 0) g
  simp only [path, zero_add, prod_range_one, chain_zero, Mfirst, pre]
  --> ⊢ ∫⁻ (d : Draw), ev (cel e (if o = 0 then Mnext d c 0 9223372036854775808 0 else 9223372036854775808 + randint d c 9223372036854775808) * rest M lo e n (if o = 0 then Mnext d c 0 9223372036854775808 0 else 9223372036854775808 + randint d c 9223372036854775808) 0) g ∂law ≤ ev ((if o = 0 then 1 else sc (ENNReal.ofReal (2 ^ 24 / Mall)) * sl e (vol (strip (1 / 2 ^ 24)))) * rest M lo e n (2 ^ 63) 0) g
  split_ifs
  --> h✝ : o = 0
  --> ⊢ ∫⁻ (d : Draw), ev (cel e (Mnext d c 0 9223372036854775808 0) * rest M lo e n (Mnext d c 0 9223372036854775808 0) 0) g ∂law ≤ ev (1 * rest M lo e n (2 ^ 63) 0) g
  · rw [lit63]; have := E_next H S hn (c := c) (i := 0) (e := e) (g := g) (.inr (Nat.two_pow_pos 63)) (by simp) 1
    --> this : ∫⁻ (d : Draw), ev (1 * cel e (Mnext d c 0 (2 ^ 63) 0) * rest M lo e n (Mnext d c 0 (2 ^ 63) 0) 0) g ∂law ≤ ev (1 * rest M lo e n (2 ^ 63) 0) g
    --> ⊢ ∫⁻ (d : Draw), ev (cel e (Mnext d c 0 (2 ^ 63) 0) * rest M lo e n (Mnext d c 0 (2 ^ 63) 0) 0) g ∂law ≤ ev (1 * rest M lo e n (2 ^ 63) 0) g
    simp only [one_mul] at this ⊢; /-> this : ∫⁻ (d : Draw), ev (cel e (Mnext d c 0 (2 ^ 63) 0) * …) g ∂law ≤ ev (rest M lo e n (2 ^ 63) 0) g  ⊢ … ≤ ev (rest M lo e n (2 ^ 63) 0) g -/ exact this
  --> h✝ : ¬o = 0
  --> ⊢ ∫⁻ (d : Draw), ev (cel e (9223372036854775808 + randint d c 9223372036854775808) * rest M lo e n (9223372036854775808 + randint d c 9223372036854775808) 0) g ∂law ≤ ev (… * rest M lo e n (2 ^ 63) 0) g
  rw [lit63]
  --> ⊢ ∫⁻ (d : Draw), ev (cel e (2 ^ 63 + randint d c (2 ^ 63)) * rest M lo e n (2 ^ 63 + randint d c (2 ^ 63)) 0) g ∂law ≤ …
  obtain ⟨N, hN⟩ := exists_eq' (a' := 2 ^ 63)
  --> N : ℕ;  hN : 2 ^ 63 = N
  have this (w) : rest M lo e n (N + w) 0 = rest M lo e n N 0 := by
    rw [rest, rest, hN, if_neg (by omega), if_neg (by omega)]; /-> ⊢ sc (↑(min (N + w) N))⁻¹ * B M lo e n (min (N + w) N - 1) = sc (↑(min N N))⁻¹ * B M lo e n (min N N - 1) -/ simp
  rw [hN]
  --> ⊢ ∫⁻ (d : Draw), ev (cel e (N + randint d c N) * rest M lo e n (N + randint d c N) 0) g ∂law ≤ ev (… * rest M lo e n N 0) g
  simp only [this]
  --> ⊢ ∫⁻ (d : Draw), ev (cel e (N + randint d c N) * rest M lo e n N 0) g ∂law ≤ …
  rw [E_rand _ (by omega) fun w => ev (cel e (N + w) * _) g, ← ev_sum, ← sum_mul, ENNReal.div_eq_inv_mul, ← ev_sc, ← mul_assoc]
  --> ⊢ ev ((sc (↑N)⁻¹ * ∑ i ∈ range N, cel e (N + i)) * rest M lo e n N 0) g ≤ …
  gcongr ev (?_ * _) _
  --> ⊢ sc (↑N)⁻¹ * ∑ i ∈ range N, cel e (N + i) ≤ …
  grw [mul_sum, ← sum_range_reflect, sum_le_sum (g := fun w => sc (.ofReal (2 ^ 24 / Mall)) *
    sl e (vol ({p | ⌊2 ^ 63 * p.2⌋₊ = w} ∩ strip (1 / 2 ^ 24)))), ← mul_sum]
  --> ⊢ sc (ENNReal.ofReal (2 ^ 24 / Mall)) * ∑ i ∈ range N, sl e (vol ({p | ⌊2 ^ 63 * p.2⌋₊ = i} ∩ strip (1 / 2 ^ 24))) ≤ …
  · have this (σ k) : ∑ w ∈ range k, sl e (vol ({p | ⌊2 ^ 63 * p.2⌋₊ = w} ∩ strip σ)) +
        sl e (vol ({p | k ≤ ⌊2 ^ 63 * p.2⌋₊} ∩ strip σ)) ≤ sl e (vol (strip σ)) := by
      induction k with
      --> ⊢ ∑ w ∈ range 0, … + sl e (vol ({p | 0 ≤ ⌊2 ^ 63 * p.2⌋₊} ∩ strip σ)) ≤ sl e (vol (strip σ))
      | zero => simp
      | succ k ih =>
        --> ih : ∑ w ∈ range k, sl e (vol ({p | ⌊2 ^ 63 * p.2⌋₊ = w} ∩ strip σ)) + sl e (vol ({p | k ≤ ⌊2 ^ 63 * p.2⌋₊} ∩ strip σ)) ≤ sl e (vol (strip σ))
        --> ⊢ ∑ w ∈ range (k + 1), … + sl e (vol ({p | k + 1 ≤ ⌊2 ^ 63 * p.2⌋₊} ∩ strip σ)) ≤ sl e (vol (strip σ))
        grw [← ih, sum_range_succ, add_assoc, add_comm (sl ..)]
        --> ⊢ ∑ x ∈ range k, sl e (vol ({p | ⌊2 ^ 63 * p.2⌋₊ = x} ∩ strip σ)) + (… + sl e (vol ({p | ⌊2 ^ 63 * p.2⌋₊ = k} ∩ strip σ))) ≤ ∑ w ∈ range k, sl e (vol ({p | ⌊2 ^ 63 * p.2⌋₊ = w} ∩ strip σ)) + sl e (vol ({p | k ≤ ⌊2 ^ 63 * p.2⌋₊} ∩ strip σ))
        gcongr; apply sl_le ((meas_floor ..).inter (meas_strip _)) <;>
          simp +contextual [Set.disjoint_left, Set.subset_def, or_imp, ne_of_gt, le_of_lt]
    exact (le_add_of_nonneg_right zero_le).trans ((mul_add ..).ge.trans (mul_le_mul_right (this _ _) _))
  --> ⊢ ∀ i ∈ range N, sc (↑N)⁻¹ * cel e (N + (N - 1 - i)) ≤ sc (ENNReal.ofReal (2 ^ 24 / Mall)) * sl e (vol ({p | ⌊2 ^ 63 * p.2⌋₊ = i} ∩ strip (1 / 2 ^ 24)))
  intro w h
  --> w : ℕ;  h : w ∈ range N
  --> ⊢ sc (↑N)⁻¹ * cel e (N + (N - 1 - w)) ≤ sc (ENNReal.ofReal (2 ^ 24 / Mall)) * sl e (vol ({p | ⌊2 ^ 63 * p.2⌋₊ = w} ∩ strip (1 / 2 ^ 24)))
  rw [mem_range] at h
  --> h : w < N
  generalize a : N + _ = v
  --> v : ℕ;  a : N + (N - 1 - w) = v  ⊢ sc (↑N)⁻¹ * cel e v ≤ …
  simp only [cel, cell, zone, show ¬ v < 2 ^ 63 ∧ v ≠ 0 ∧ 2 ^ 64 - 1 - v = w by omega, if_false]
  --> ⊢ sc (↑N)⁻¹ * sl e ((2 ^ 63 * ENNReal.ofReal (2 ^ 24 / Mall)) • vol …) ≤ sc (ENNReal.ofReal (2 ^ 24 / Mall)) * sl e (vol ({p | ⌊2 ^ 63 * p.2⌋₊ = w} ∩ strip (1 / 2 ^ 24)))
  grw [sl_smul, ← mul_assoc, ← map_mul, ← hN, Nat.cast_pow, Nat.cast_ofNat, ENNReal.inv_mul_cancel_left] <;> simp

theorem E_path (hc : c < 2) (ho : o < 2) :
    𝐄 d, ev (path M lo e n c o 28 (Mstop d c o) d) g ≤ ev (pre e o * P M e (region lo 120) ^ (2 ^ 63 + n)) g := by
  have key (τ : Draw → ℕ) (j i) (h : j ≤ i) (hi : i ≤ 28) (a : ∀ d, τ d < 2 ^ 63) (b : ∀ i ≥ j, ∀ d d', Same (· / 8 ≤ i) d d' → τ d = τ d') :
      𝐄 d, ev (path M lo e n c o i (τ d) d) g ≤ 𝐄 d, ev (path M lo e n c o j (τ d) d) g := by
    induction i, h using Nat.le_induction with
    --> hi : j ≤ 28  ⊢ … ≤ ∫⁻ (d : Draw), ev (path M lo e n c o j (τ d) d) g ∂law
    | base => rfl
    | succ i h ih =>
      --> ih : i ≤ 28 → ∫⁻ (d : Draw), ev (path M lo e n c o i (τ d) d) g ∂law ≤ ∫⁻ (d : Draw), ev (path M lo e n c o j (τ d) d) g ∂law
      --> hi : i + 1 ≤ 28  ⊢ ∫⁻ (d : Draw), ev (path M lo e n c o (i + 1) (τ d) d) g ∂law ≤ …
      grw [← ih (by omega)]
      --> ⊢ … ≤ ∫⁻ (d : Draw), ev (path M lo e n c o i (τ d) d) g ∂law
      refine le_of_eq_of_le ?_ (lintegral_mono fun d => E_next H S hn (c := c) (i := i + 1) (chain_lt (a d)).2 (a d) _)
      --> ⊢ … = ∫⁻ (a : Draw), ∫⁻ (d : Draw), ev ((∏ j ∈ range (i + 1), cel e (Mword.v0 a c o (τ a) j)) * cel e (Mnext d c (i + 1) (Mword.v0 a c o (τ a) i) (τ a)) * rest M lo e n (Mnext d c (i + 1) (Mword.v0 a c o (τ a) i) (τ a)) (τ a)) g ∂law ∂law
      rw [← E_split (· / 8 ≤ i)]
      --> ⊢ … = ∫⁻ (d : Draw), ev ((∏ j ∈ range (i + 1), cel e (Mword.v0 d c o (τ d) j)) * cel e (Mnext d c (i + 1) (Mword.v0 d c o (τ d) i) (τ d)) * rest M lo e n (Mnext d c (i + 1) (Mword.v0 d c o (τ d) i) (τ d)) (τ d)) g ∂law
      · simp [path, prod_range_succ _ (i + 1), chain_succ]
      intro d d' f f' p q
      --> d d' f f' : Draw;  p : Same (fun x => x / 8 ≤ i) d d';  q : Same (fun x => ¬x / 8 ≤ i) f f'
      --> ⊢ ev ((∏ j ∈ range (i + 1), cel e (Mword.v0 d c o (τ d) j)) * cel e (Mnext f c (i + 1) (Mword.v0 d c o (τ d) i) (τ d)) * rest M lo e n (Mnext f c (i + 1) (Mword.v0 d c o (τ d) i) (τ d)) (τ d)) g = ev ((∏ j ∈ range (i + 1), cel e (Mword.v0 d' c o (τ d') j)) * cel e (Mnext f' c (i + 1) (Mword.v0 d' c o (τ d') i) (τ d')) * rest M lo e n (Mnext f' c (i + 1) (Mword.v0 d' c o (τ d') i) (τ d')) (τ d')) g
      have this (j) (h : j ≤ i) := p.chain (i := j) hc (by omega) (by omega)
      --> this : ∀ j ≤ i, ∀ (o t : ℕ), Mword.v0 d c o t j = Mword.v0 d' c o t j
      rw [prod_congr rfl fun j h => by rw [this j (mem_range_succ_iff.1 h)]]
      --> ⊢ ev ((∏ j ∈ range (i + 1), cel e (Mword.v0 d' c o (τ d) j)) * … * …) g = …
      simp [b i h d d' p, this, next_eq, q (8 * (i + 1) + c) _ (by omega) (by omega)]
  grw [← E_start H S hn (c := c) ho, ← key (fun _ => 0) 0 (o + 1) (by simp) (by omega) (by simp) (by simp),
    key _ (o + 1) 28 (by omega) le_rfl (fun _ => stop_lt) fun i hi d d' h => h.stop hc ho (by omega)]
  --> ⊢ ∫⁻ (d : Draw), ev (path M lo e n c o (o + 1) (Mstop d c o) d) g ∂law ≤ ∫⁻ (d : Draw), ev (path M lo e n c o (o + 1) 0 d) g ∂law
  refine lintegral_mono fun d => ?_
  --> d : Draw  ⊢ ev (path M lo e n c o (o + 1) (Mstop d c o) d) g ≤ ev (path M lo e n c o (o + 1) 0 d) g
  rw [path, prod_congr rfl fun j h => by rw [(chain_early ho (mem_range_succ_iff.1 h)).1]]
  --> ⊢ ev ((∏ j ∈ range (o + 1 + 1), cel e (Mword.v0 d c o 0 j)) * rest M lo e n (Mword.v0 d c o (Mstop d c o) (o + 1)) (Mstop d c o)) g ≤ …
  simp +contextual [path, rest, (chain_early ho _).1, (chain_early ho le_rfl).2]

end

end GT.Mc

end

section -- Gen2.Mc.Item



/-! The sampler of one input. -/

namespace GT.Mc
open MeasureTheory Finset Real Numerics DE Chance
open scoped ENNReal NNReal

noncomputable section
set_option maxHeartbeats 200000

variable {φ : ℕ → ℝ≥0∞} {a c e i j n o v x y : ℕ} {V W : SM}

/-- The weight that the state `c` gives to a city with `a` further roads. -/
def val (c a : ℕ) : ℝ≥0 := if 2 < a + c % 3 ∨ c % 3 = 2 then 0 else ex (Mget c (2 - (a + c % 3)))

def w0 (y : ℕ) : ℝ≥0 := if y = 1 then 0 else 1

def w1 (y : ℕ) : ℝ≥0 := if y < 2 then y else ex y

theorem ins_mod (c y) : c % 3 ≤ Mins c y % 3 ∧ Mins c 2 % 3 = 2 := by
  constructor
  --> ⊢ c % 3 ≤ Mins c y % 3
  · rw [Mins]; /-> ⊢ c % 3 ≤ (if (if y < 3 then 2147483648 else Mlse (Mget c 1) y) < 2147483648 then (Mlse (Mget c 2) (y + Mget c 1) * 2147483648 + if y < 3 then 2147483648 else Mlse (Mget c 1) y) * 3 + c % 3 else c / 3 * 3 + min 2 (c % 3 + y)) % 3 -/ split_ifs <;> simp only [Nat.mul_add_mod'] <;> omega
  --> ⊢ Mins c 2 % 3 = 2
  · simp [Mins]

theorem ins_mem (e : Mins c y = o) (h : o % 3 ≠ 2) (a) :
    w0 y * val c a + w1 y * val c (a + 1) ≤ val o a ∧ val o a ≤ ex 4 * (w0 y * val c a + w1 y * val c (a + 1)) := by
  rw [Mins] at e
  --> e : (if (if y < 3 then 2147483648 else Mlse (Mget c 1) y) < 2147483648 then (Mlse (Mget c 2) (y + Mget c 1) * 2147483648 + if y < 3 then 2147483648 else Mlse (Mget c 1) y) * 3 + c % 3 else c / 3 * 3 + min 2 (c % 3 + y)) = o
  generalize hs : (if y < 3 then _ else _) = s at e
  --> s : ℕ;  hs : (if y < 3 then 2147483648 else Mlse (Mget c 1) y) = s
  --> e : (if s < 2147483648 then (… + s) * 3 + c % 3 else c / 3 * 3 + min 2 (c % 3 + y)) = o
  have l := one_le_ex zero_le_four
  --> l : 1 ≤ ex 4
  split_ifs at e with k
  --> k : s < 2147483648;  e : (Mlse (Mget c 2) (y + Mget c 1) * 2147483648 + s) * 3 + c % 3 = o
  · have p := lse_mem (Mget c 1) y
    --> p : ex ↑(Mget c 1) + ex ↑y ≤ ex ↑(Mlse (Mget c 1) y) ∧ ex ↑(Mlse (Mget c 1) y) ≤ ex 4 * (ex ↑(Mget c 1) + ex ↑y)
    have q := lse_mem (Mget c 2) (y + Mget c 1)
    --> q : ex ↑(Mget c 2) + ex ↑(y + Mget c 1) ≤ ex ↑(Mlse (Mget c 2) (y + Mget c 1)) ∧ ex ↑(Mlse (Mget c 2) (y + Mget c 1)) ≤ ex 4 * (ex ↑(Mget c 2) + ex ↑(y + Mget c 1))
    have y3 : ¬ y < 3 ∧ ¬ y < 2 ∧ y ≠ 1 := by split_ifs at hs <;> omega
    rw [if_neg y3.1] at hs
    --> hs : Mlse (Mget c 1) y = s
    generalize Mlse (Mget c 2) _ = t at e q
    --> t : ℕ;  e : (t * 2147483648 + s) * 3 + c % 3 = o
    --> q : ex ↑(Mget c 2) + ex ↑(y + Mget c 1) ≤ ex ↑t ∧ ex ↑t ≤ ex 4 * (ex ↑(Mget c 2) + ex ↑(y + Mget c 1))
    rw [mul_comm t] at e
    --> e : (2147483648 * t + s) * 3 + c % 3 = o
    have : o % 3 = c % 3 ∧ Mget o 1 = s ∧ Mget o 2 = t ∧ ∀ c, Mget c 0 = 0 := by simp [Mget]; /-> ⊢ o % 3 = c % 3 ∧ o / 3 % 2147483648 = s ∧ o / 3 / 2147483648 = t -/ omega
    rw [Nat.cast_add, ex_add] at q
    --> q : ex ↑(Mget c 2) + ex ↑y * ex ↑(Mget c 1) ≤ ex ↑t ∧ ex ↑t ≤ ex 4 * (ex ↑(Mget c 2) + ex ↑y * ex ↑(Mget c 1))
    obtain r | r : c % 3 = 0 ∨ c % 3 = 1 := by omega
    all_goals rcases a with _ | _ | _ | a <;> simp [val, w0, w1, this, y3, r, hs ▸ p, q, l]
  --> k : ¬s < 2147483648;  e : c / 3 * 3 + min 2 (c % 3 + y) = o
  refine (fun e => ⟨e.le, e.ge.trans (le_mul_of_one_le_left' l)⟩ : _ = _ → _) ?_
  --> ⊢ w0 y * val c a + w1 y * val c (a + 1) = val o a
  have : Mget o = Mget c := by unfold Mget; /-> ⊢ (fun k => if k = 0 then 0 else if k = 1 then o / 3 % 2147483648 else o / 3 / 2147483648) = fun k => if k = 0 then 0 else if k = 1 then c / 3 % 2147483648 else c / 3 / 2147483648 -/ rw [show o / 3 = c / 3 by omega]
  obtain r | r | r : y = 0 ∧ c % 3 = 0 ∧ o % 3 = 0 ∨ y = 0 ∧ c % 3 = 1 ∧ o % 3 = 1 ∨ y = 1 ∧ c % 3 = 0 ∧ o % 3 = 1 := by omega
  all_goals simp [val, w0, w1, r, this]

theorem floor_lt (x n s) : Mfloor x n s ≤ n + 2 * s := by fun_induction Mfloor <;> grind

theorem atom_eq (ha : a < 1024) (hx : x ≠ 0) (j e) : ∃ t : ℝ≥0, let y := Matom x (j * 1024 + a + 1) e
    let q := ex (x + 369098752) * (Mq j a e / 2 ^ 53); Mw 1023 = 0 → Mw a / 2 ^ 22 = t * w0 y ∧ q ≤ t * w1 y ∧ t * w1 y ≤ ex 3 * q := by
  simp only [Matom, Mflat, add_tsub_cancel_right, Nat.add_one_ne_zero, if_false, Mlog, Mq, Mr, MA,
    show (j * 1024 + a) / 1024 = j ∧ (j * 1024 + a) % 1024 = a by omega]
  generalize Mlr .. = r
  --> r : ℕ  ⊢ (long)
  obtain rfl | h : a = 1023 ∨ a < 1023 := by omega
  · exact ⟨ex (x + 369098752) * (Msing j e / 2 ^ 53), fun h => by simp [h, w0, w1, le_mul_of_one_le_left', one_le_ex]⟩
  refine ⟨Mw a / 2 ^ 22, fun _ => ?_⟩
  --> x✝ : Mw 1023 = 0  ⊢ (long)
  have b : Mpow r ≤ 2 ^ 57 := by rw [Mpow]; split_ifs; simp; grw [floor_lt]; /-> h✝ : ¬r = 0  ⊢ 0 + 2 * 72057594037927936 ≤ 2 ^ 57 -/ simp
  simp only [h, if_true, Mlg]
  generalize Mpow r = r at b
  --> b : r ≤ 2 ^ 57  ⊢ (long)
  by_cases k : r = 0
  --> k : r = 0  ⊢ (long)
  · simp [k, w0, w1]
  --> k : ¬r = 0  ⊢ (long)
  have l : log r ≤ 57 * log 2 := by grw [b, Nat.cast_pow, log_pow]; /-> ⊢ ↑57 * log ↑2 ≤ 57 * log 2 -/ simp
  have m : log (r / 2147483648) = log r - (31 : ℕ) * log 2 := by rw [← log_pow]; /-> ⊢ log (↑r / 2147483648) = log ↑r - log (2 ^ 31) -/ norm_num [log_div, k]
  generalize hz : (_ + 0.5 : ℝ) = z
  --> z : ℝ;  hz : 8388608 * (log (↑r / 2147483648) + 44) + 0.5 = z  ⊢ (long)
  push_cast at m
  --> m : log (↑r / 2147483648) = log ↑r - 31 * log 2  ⊢ (long)
  have p := floor_le (x := z) (by linarith [log_two_lt_d9, log_natCast_nonneg r]) (2 ^ 30)
  --> p : ↑(Mfloor z 0 (2 ^ 30)) ≤ z  ⊢ (long)
  have q := lt_floor (x := z) (n := 0) 30 (by linarith [log_two_lt_d9])
  --> q : z < ↑(Mfloor z 0 (2 ^ 30)) + 1  ⊢ (long)
  rw [show 1073741824 = 2 ^ 30 from rfl]
  generalize Mfloor .. = y at p q
  --> y : ℕ;  p : ↑y ≤ z;  q : z < ↑y + 1  ⊢ (long)
  have : ex (x + 369098752) * (↑(Mw a * r) / 2 ^ 53) = Mw a / 2 ^ 22 * ex (x + 369098752 + 8388608 * log (r / 2147483648)) := by
    ext; simp [ex_add, coe_ex]; rw [exp_log (by positivity)]; /-> ⊢ rexp (↑x / 8388608) * rexp (369098752 / 8388608) * (↑(Mw a) * ↑r / 2 ^ 53) = ↑(Mw a) / 2 ^ 22 * (rexp (↑x / 8388608) * rexp (369098752 / 8388608) * (↑r / 2147483648)) -/ ring
  rw [this, if_neg k, if_neg (by omega), w0, w1, if_neg (by omega), if_neg (by omega), mul_left_comm, ← ex_add]
  --> ⊢ ↑(Mw a) / 2 ^ 22 = ↑(Mw a) / 2 ^ 22 * 1 ∧ ↑(Mw a) / 2 ^ 22 * ex (↑x + 369098752 + 8388608 * log (↑r / 2147483648)) ≤ ↑(Mw a) / 2 ^ 22 * ex ↑(x + (y + 2)) ∧ ↑(Mw a) / 2 ^ 22 * ex ↑(x + (y + 2)) ≤ ↑(Mw a) / 2 ^ 22 * ex (3 + (↑x + 369098752 + 8388608 * log (↑r / 2147483648)))
  refine ⟨by simp, ?_, ?_⟩ <;> gcongr _ * ex ?_ <;> push_cast <;> linarith

theorem sum_atoms (h0 : φ 0 = 0) (A C w : ℕ → ℕ) (h : ∀ a, C (a + 1) = C a + w a) (j S) :
    ∑ u ∈ S, φ (if A u < 1024 ∧ C (A u) ≤ u * 2147483648 ∧ u * 2147483648 + 2147483648 ≤ C (A u + 1) then j + A u + 1 else 0) ≤
      ∑ a ∈ range 1024, (w a / 2 ^ 31 : ℝ≥0) * φ (j + a + 1) := by
  trans ∑ u ∈ S, ∑ a ∈ range 1024, if u ∈ Ico ((2147483647 + C a) / 2 ^ 31) (C (a + 1) / 2 ^ 31) then φ (j + a + 1) else 0
  --> ⊢ … ≤ ∑ u ∈ S, ∑ a ∈ range 1024, if u ∈ Ico ((2147483647 + C a) / 2 ^ 31) (C (a + 1) / 2 ^ 31) then φ (j + a + 1) else 0
  · refine sum_le_sum fun u _ => ?_
    --> u : ℕ;  x✝ : u ∈ S
    --> ⊢ φ (if A u < 1024 ∧ C (A u) ≤ u * 2147483648 ∧ u * 2147483648 + 2147483648 ≤ C (A u + 1) then j + A u + 1 else 0) ≤ ∑ a ∈ range 1024, if u ∈ Ico ((2147483647 + C a) / 2 ^ 31) (C (a + 1) / 2 ^ 31) then φ (j + a + 1) else 0
    rw [mul_comm u]
    --> ⊢ φ (if A u < 1024 ∧ C (A u) ≤ 2147483648 * u ∧ 2147483648 * u + 2147483648 ≤ C (A u + 1) then j + A u + 1 else 0) ≤ …
    split_ifs with k
    --> k : A u < 1024 ∧ C (A u) ≤ 2147483648 * u ∧ 2147483648 * u + 2147483648 ≤ C (A u + 1)
    --> ⊢ φ (j + A u + 1) ≤ …
    exacts [(single_le_sum (by simp) (mem_range.2 k.1)).trans' (by rw [if_pos (mem_Ico.2 (by omega))]), by simp [h0]]
  --> ⊢ (∑ u ∈ S, ∑ a ∈ range 1024, if u ∈ Ico ((2147483647 + C a) / 2 ^ 31) (C (a + 1) / 2 ^ 31) then φ (j + a + 1) else 0) ≤ …
  rw [sum_comm]
  --> ⊢ (∑ y ∈ range 1024, ∑ x ∈ S, if x ∈ Ico ((2147483647 + C y) / 2 ^ 31) (C (y + 1) / 2 ^ 31) then φ (j + y + 1) else 0) ≤ …
  gcongr with a
  --> a : ℕ;  a✝ : a ∈ range 1024
  --> ⊢ (∑ x ∈ S, if x ∈ Ico ((2147483647 + C a) / 2 ^ 31) (C (a + 1) / 2 ^ 31) then φ (j + a + 1) else 0) ≤ ↑(↑(w a) / 2 ^ 31) * φ (j + a + 1)
  grw [sum_ite_mem, inter_subset_right, sum_const, nsmul_eq_mul, Nat.card_Ico, h, ← ENNReal.coe_natCast]
  --> ⊢ ↑↑((C a + w a) / 2 ^ 31 - (2147483647 + C a) / 2 ^ 31) * φ (j + a + 1) ≤ ↑(↑(w a) / 2 ^ 31) * φ (j + a + 1)
  gcongr; rw [le_div_iff₀' (by simp)]; norm_cast; /-> ⊢ 2 ^ 31 * ((C a + w a) / 2 ^ 31 - (2147483647 + C a) / 2 ^ 31) ≤ w a -/ omega

/-- `V` dominates the law `β` of an integer, when `R` relates the integer, the state and the density. -/
def Has {α : Type} [MeasurableSpace α] (V : SM) (β : Measure α) (R : α → St → ℝ≥0 → Prop) : Prop :=
  ∀ (φ : α → ℝ≥0∞) g, Measurable g → (∀ o s t, R o s t → t * φ o ≤ g s) → ∫⁻ o, φ o ∂β ≤ ev V g

theorem Has.mul {α : Type} [MeasurableSpace α] {β γ : Measure α} {R Q} (h : Has V β R) (k : Has W γ Q) (φ : α → α → ℝ≥0∞)
    (g : St → St → ℝ≥0∞) (m : Measurable g.uncurry) (l : ∀ o s t, R o s t → ∀ o' s' t', Q o' s' t' → ↑(t' * t) * φ o o' ≤ g s s') :
    ∫⁻ o, ∫⁻ o', φ o o' ∂γ ∂β ≤ ev V fun s => ev W (g s) :=
  h _ _ (meas_ev m) fun o s t r => (lintegral_const_mul_le ..).trans <| k _ _ m.of_uncurry_left <| by
    --> ⊢ ∀ (o_1 : α) (s_1 : St) (t_1 : ℝ≥0), Q o_1 s_1 t_1 → ↑t_1 * (↑t * φ o o_1) ≤ g s s_1
    simpa [mul_assoc] using l o s t r

def Item (x y : ℕ) (s : St) (t : ℝ≥0) : Prop := ∃ r p q, s = .of r p q ∧ ex (x + 369098752) ≤ r ∧
  r ≤ ex 60 * ex (x + 369098752) ∧ t * w0 y ≤ p ∧ t * w1 y ≤ ex 3 * (r * q)

def Draws (e v x : ℕ) (γ : Measure ℕ) : Prop := ∀ i f (φ : ℕ → ℝ≥0∞), φ 2 = 0 →
  𝐄 d, φ (Matom x (Mhint (Mmark d i v x f)) e) ≤ ∫⁻ y, w0 y * φ y ∂γ ∧
  ex (x + 369098752) * 𝐄 d, φ (Matom x (Mheld (Mmark d i v x f) (Mhint (Mmark d i v x f)) e) e) ≤ ∫⁻ y, w1 y * φ y ∂γ

variable (H : McFacts) (hv : v < 2 ^ 64) (hx : Mlabel v = x) (h : x ≠ 0)
include H hv hx h

theorem ae_item : ∀ᵐ p ∂cell v, ex (x + 369098752) ≤ Y p.1 ∧ Y p.1 ≤ ex 60 * ex (x + 369098752) :=
  (ae_cell H hv hx h).mono fun _ k => ⟨Y_ex _ ▸ Y_mono.monotone k.1,
    (Y_mono.monotone k.2).trans_eq (by rw [Y_ex, ← ex_add]; /-> ⊢ ex (↑x + 60 + 369098752) = ex (60 + (↑x + 369098752)) -/ ring_nf)⟩

theorem has_zero (e) : Has (sl e (cell v)) (.dirac 0) (Item x) := fun φ g _ k => by
  --> ⊢ ∫⁻ (o : ℕ), φ o ∂Measure.dirac 0 ≤ ev (sl e (cell v)) g
  classical
  let f (s : St) := if (s.z, s.r, s.t) = (0, 0, s.y⁻¹) ∧ ex (x + 369098752) ≤ s.y ∧ s.y ≤ ex 60 * ex (x + 369098752) then s.p * φ 0 else 0
  grw [← ev_mono (f := f) le_rfl fun s => ?_, ev_lin H (g := f) (.ite (by measurability) (by fun_prop) measurable_const) (by simp [f]),
    lintegral_congr_ae (g := fun _ => φ 0) ((ae_item H hv hx h).mono fun p k => by simp [f, k]), lintegral_const, ← cell_mass H hv hx h]
  --> ⊢ ∫⁻ (o : ℕ), φ o ∂Measure.dirac 0 ≤ φ 0 * 1
  · simp
  --> s : St  ⊢ f s ≤ g s
  simp only [f, Prod.mk.injEq]
  --> ⊢ (if (s.z = 0 ∧ s.r = 0 ∧ s.t = s.y⁻¹) ∧ ex (↑x + 369098752) ≤ s.y ∧ s.y ≤ ex 60 * ex (↑x + 369098752) then ↑s.p * φ 0 else 0) ≤ g s
  split_ifs with l
  --> l : (s.z = 0 ∧ s.r = 0 ∧ s.t = s.y⁻¹) ∧ ex (↑x + 369098752) ≤ s.y ∧ s.y ≤ ex 60 * ex (↑x + 369098752)
  --> ⊢ ↑s.p * φ 0 ≤ g s
  · exact k _ _ _ ⟨s.y, s.p, s.q / s.y, by ext : 1 <;> simp [l, mul_div_cancel₀, ((ex_pos _).trans_le l.2.1).ne'], by simp [l, w0, w1]⟩
  --> l : ¬((s.z = 0 ∧ s.r = 0 ∧ s.t = s.y⁻¹) ∧ ex (↑x + 369098752) ≤ s.y ∧ s.y ≤ ex 60 * ex (↑x + 369098752))
  --> ⊢ 0 ≤ g s
  · simp

theorem E_mark (h0 : φ 4294967296 = 0) (i f) :
    𝐄 d, φ (Mmark d i v x f) ≤ ∫⁻ p, (∑ u ∈ range 4294967296, φ (Mtype (bin p.2) * 8589934592 + u)) / (4294967296 : ℕ) ∂cell v := by
  have m : Measurable fun p : ℝ × ℝ => ⌊2 ^ 31 * p.2⌋₊ := by fun_prop
  have r (j N) : ∑ u ∈ range N, φ (j + if f = 0 then u else N - 1 - u) = ∑ u ∈ range N, φ (j + u) := by
    split_ifs; /-> h✝ : f = 0  ⊢ ∑ x ∈ range N, φ (j + x) = ∑ x ∈ range N, φ (j + x) -/ exacts [rfl, sum_range_reflect (φ <| j + ·) _]
  refine le_trans ?_ (lintegral_map_le (fun t => (∑ u ∈ range _, φ (Mtype (t / 65540) * _ + u)) / _) _)
  --> ⊢ … ≤ ∫⁻ (a : ℕ), (∑ u ∈ range 4294967296, φ (Mtype (a / 65540) * 8589934592 + u)) / ↑4294967296 ∂Measure.map (fun p => ⌊2 ^ 31 * p.2⌋₊) (cell v)
  simp only [lintegral_countable', Measure.map_apply m .of_discrete, Mmark, lit63, ← not_lt (a := v)]
  by_cases l : v < 2 ^ 63 <;> simp only [l, if_true, if_false, not_true, not_false_iff, true_or, false_or, mul_one, Nat.div_one]
  --> l : v < 2 ^ 63
  --> ⊢ ∫⁻ (d : Draw), φ (if x + 60 ≤ Medge (max 64 (randint d i (4294967296 * Mspan x) % Mspan x + 1)) then Mtype (randint d i (4294967296 * Mspan x) % Mspan x / 65540) * 8589934592 + if f = 0 then randint d i (4294967296 * Mspan x) / Mspan x else 4294967296 - 1 - randint d i (4294967296 * Mspan x) / Mspan x else 4294967296) ∂law ≤ ∑' (a : ℕ), … * (cell v) ((fun p => ⌊2 ^ 31 * p.2⌋₊) ⁻¹' {a})
  · have p : 0 < Mspan x := by rify; /-> ⊢ 0 < ↑(Mspan x) -/ linarith only [span_ge H x, (tail_mem H (pos x)).1]
    have q (t) := cell_floor (t := t) H l hx h
    --> q : ∀ (t : ℕ), x + 60 ≤ Medge (max 64 (t + 1)) → 1 ≤ ↑(Mspan x) * (cell v) {p | ⌊2 ^ 31 * p.2⌋₊ = t}
    have N0 : 0 < 4294967296 := by simp
    generalize Mspan x = n, 4294967296 = N, 8589934592 = K at *
    --> n N K : ℕ;  h0 : φ N = 0;  p : 0 < n
    --> q : ∀ (t : ℕ), x + 60 ≤ Medge (max 64 (t + 1)) → 1 ≤ ↑n * (cell v) {p | ⌊2 ^ 31 * p.2⌋₊ = t}
    --> N0 : 0 < N
    --> ⊢ ∫⁻ (d : Draw), φ (if x + 60 ≤ Medge (max 64 (randint d i (N * n) % n + 1)) then Mtype (randint d i (N * n) % n / 65540) * K + if f = 0 then randint d i (N * n) / n else N - 1 - randint d i (N * n) / n else N) ∂law ≤ ∑' (a : ℕ), (∑ u ∈ range N, φ (Mtype (a / 65540) * K + u)) / ↑N * …
    have this (F : ℕ → ℕ → ℝ≥0∞) : 𝐄 d, F (randint d i (N * n) % n) (randint d i (N * n) / n) = ∑ t ∈ range n, (∑ u ∈ range N, F t u) / N / n := by
      rw [E_rand _ (by positivity) fun w => F (w % n) (w / n), sum_range, Fintype.sum_equiv finProdFinEquiv.symm _ (fun p => F p.2 p.1) (by simp)]
      --> ⊢ (∑ x, F ↑x.2 ↑x.1) / ↑(N * n) = ∑ t ∈ range n, (∑ u ∈ range N, F t u) / ↑N / ↑n
      simp [Fintype.sum_prod_type_right, sum_range, div_eq_mul_inv, sum_mul, ENNReal.mul_inv, mul_assoc]
    refine (this fun t u => φ (if x + 60 ≤ Medge (max 64 (t + 1)) then Mtype (t / 65540) * K + if f = 0 then u else N - 1 - u else N)).trans_le
      ((sum_le_sum fun t _ => ?_).trans (ENNReal.sum_le_tsum _))
    --> t : ℕ;  x✝ : t ∈ range n
    --> ⊢ (∑ u ∈ range N, φ (if x + 60 ≤ Medge (max 64 (t + 1)) then Mtype (t / 65540) * K + if f = 0 then u else N - 1 - u else N)) / ↑N / ↑n ≤ (∑ u ∈ range N, φ (Mtype (t / 65540) * K + u)) / ↑N * (cell v) ((fun p => ⌊2 ^ 31 * p.2⌋₊) ⁻¹' {t})
    by_cases k : x + 60 ≤ Medge (max 64 (t + 1)) <;> simp [k, h0, r]
    --> k : x + 60 ≤ Medge (max 64 (t + 1))
    --> ⊢ … / ↑n ≤ (∑ u ∈ range N, φ (Mtype (t / 65540) * K + u)) / ↑N * …
    rw [div_eq_mul_inv]; gcongr
    --> ⊢ (↑n)⁻¹ ≤ (cell v) ((fun p => ⌊2 ^ 31 * p.2⌋₊) ⁻¹' {t})
    rw [ENNReal.inv_le_iff_le_mul (by simp [p.ne']) (by simp)]; /-> ⊢ 1 ≤ ↑n * (cell v) ((fun p => ⌊2 ^ 31 * p.2⌋₊) ⁻¹' {t}) -/ exact q t k
  --> l : ¬v < 2 ^ 63
  --> ⊢ ∫⁻ (d : Draw), φ (Mtype ((4294967296 - 1 - v / 4294967296) / 65540) * 8589934592 + if f = 0 then randint d i 4294967296 else 4294967296 - 1 - randint d i 4294967296) ∂law ≤ ∑' (a : ℕ), … * (cell v) ((fun p => ⌊2 ^ 31 * p.2⌋₊) ⁻¹' {a})
  generalize ht : _ - v / _ = t
  --> t : ℕ;  ht : 4294967296 - 1 - v / 4294967296 = t
  --> ⊢ ∫⁻ (d : Draw), φ (Mtype (t / 65540) * 8589934592 + …) ∂law ≤ …
  grw [E_rand _ (by simp) fun u => φ (_ + if f = 0 then u else _ - u), r, ← ENNReal.le_tsum t]
  --> ⊢ (∑ u ∈ range 4294967296, φ (Mtype (t / 65540) * 8589934592 + u)) / ↑4294967296 ≤ (∑ u ∈ range 4294967296, φ (Mtype (t / 65540) * 8589934592 + u)) / ↑4294967296 * (cell v) ((fun p => ⌊2 ^ 31 * p.2⌋₊) ⁻¹' {t})
  refine le_mul_of_one_le_right' ((cell_mass H hv hx h).trans (measure_mono_ae ?_))
  --> ⊢ Set.univ ≤ᵐ[cell v] (fun p => ⌊2 ^ 31 * p.2⌋₊) ⁻¹' {t}
  unfold cell vol
  --> ⊢ Set.univ ≤ᵐ[(if v < 2 ^ 63 then if v = 1 then 0 else ↑v else 2 ^ 63 * ENNReal.ofReal (2 ^ 24 / Mall)) • ENNReal.ofReal Mall • volume.restrict (zone v)] (fun p => ⌊2 ^ 31 * p.2⌋₊) ⁻¹' {t}
  refine Measure.ae_smul_measure (Measure.ae_smul_measure (ae_restrict_of_forall_mem (meas_zone v) fun p k _ => ?_) _) _
  --> p : ℝ × ℝ;  k : p ∈ zone v;  x✝ : Set.univ p  ⊢ ((fun p => ⌊2 ^ 31 * p.2⌋₊) ⁻¹' {t}) p
  rw [zone, if_neg l] at k
  --> k : p ∈ {p | ⌊2 ^ 63 * p.2⌋₊ = 2 ^ 64 - 1 - v} ∩ strip (1 / 2 ^ 24)
  show ⌊_⌋₊ = t
  --> ⊢ ⌊2 ^ 31 * p.2⌋₊ = t
  rw [show 2 ^ 31 * p.2 = 2 ^ 63 * p.2 / (4294967296 : ℕ) by push_cast; ring, Nat.floor_div_natCast, k.1.out]
  --> ⊢ (2 ^ 64 - 1 - v) / 4294967296 = t
  omega

theorem exists_item (he : e ≤ MK) : ∃ γ, Has (sl e (cell v)) γ (Item x) ∧ Draws e v x γ := by
  choose! t ht using fun j a ha => atom_eq (a := a) ha h j e
  --> t : ℕ → ℕ → ℝ≥0
  --> ht : ∀ (j a : ℕ), a < 1024 → have y := Matom x (j * 1024 + a + 1) e; have q := ex (↑x + 369098752) * (↑(Mq j a e) / 2 ^ 53); Mw 1023 = 0 → ↑(Mw a) / 2 ^ 22 = t j a * w0 y ∧ q ≤ t j a * w1 y ∧ t j a * w1 y ≤ ex 3 * q
  replace ht (j a) (ha) := ht j a (mem_range.1 ha) H.atoms.2.1
  --> ht : ∀ (j a : ℕ), a ∈ range 1024 → ↑(Mw a) / 2 ^ 22 = t j a * w0 (Matom x (j * 1024 + a + 1) e) ∧ … ≤ t j a * w1 (Matom x (j * 1024 + a + 1) e) ∧ t j a * w1 (Matom x (j * 1024 + a + 1) e) ≤ ex 3 * (ex (↑x + 369098752) * (↑(Mq j a e) / 2 ^ 53))
  obtain ⟨γ, k⟩ : ∃ γ : Measure ℕ, ∀ φ : ℕ → _, ∫⁻ y, φ y ∂γ =
      ∫⁻ p, ∑ a ∈ range 1024, 1024⁻¹ * (t (Mtype (bin p.2)) a * φ (Matom x (Mtype (bin p.2) * 1024 + a + 1) e)) ∂cell v := by
    refine ⟨(cell v).bind ((fun b => ∑ a ∈ range 1024, (1024⁻¹ * t (Mtype b) a : ℝ≥0∞) • .dirac (Matom x (Mtype b * 1024 + a + 1) e)) ∘ (bin ·.2)), fun φ => ?_⟩
    --> φ : ℕ → ℝ≥0∞
    --> ⊢ ∫⁻ (y : ℕ), φ y ∂(cell v).bind ((fun b => ∑ a ∈ range 1024, (1024⁻¹ * ↑(t (Mtype b) a)) • Measure.dirac (Matom x (Mtype b * 1024 + a + 1) e)) ∘ fun x => bin x.2) = …
    rw [Measure.lintegral_bind (measurable_from_nat.comp (by fun_prop)).aemeasurable .of_discrete]
    --> ⊢ ∫⁻ (a : ℝ × ℝ), ∫⁻ (x : ℕ), φ x ∂… a ∂cell v = …
    simp [mul_assoc]
  --> γ : Measure ℕ
  --> k : ∀ (φ : ℕ → ℝ≥0∞), ∫⁻ (y : ℕ), φ y ∂γ = ∫⁻ (p : ℝ × ℝ), ∑ a ∈ range 1024, 1024⁻¹ * (↑(t (Mtype (bin p.2)) a) * φ (Matom x (Mtype (bin p.2) * 1024 + a + 1) e)) ∂cell v
  refine ⟨γ, fun φ g m l => ?_, fun i f φ h0 => ?_⟩
  --> φ : ℕ → ℝ≥0∞;  g : St → ℝ≥0∞;  m : Measurable g
  --> l : ∀ (o : ℕ) (s : St) (t : ℝ≥0), Item x o s t → ↑t * φ o ≤ g s
  --> ⊢ ∫⁻ (o : ℕ), φ o ∂γ ≤ ev (sl e (cell v)) g
  · rw [k, ev_sl m]
    --> ⊢ ∫⁻ (p : ℝ × ℝ), ∑ a ∈ range 1024, 1024⁻¹ * (↑(t (Mtype (bin p.2)) a) * φ (Matom x (Mtype (bin p.2) * 1024 + a + 1) e)) ∂cell v ≤ ∫⁻ (p : ℝ × ℝ), ∑ a ∈ range 1024, 1024⁻¹ * g (St.ι (input e a p)) ∂cell v
    refine lintegral_mono_ae ((ae_item H hv hx h).mono fun p hp => ?_)
    --> p : ℝ × ℝ;  hp : ex (↑x + 369098752) ≤ Y p.1 ∧ Y p.1 ≤ ex 60 * ex (↑x + 369098752)
    --> ⊢ ∑ a ∈ range 1024, 1024⁻¹ * (↑(t (Mtype (bin p.2)) a) * φ (Matom x (Mtype (bin p.2) * 1024 + a + 1) e)) ≤ ∑ a ∈ range 1024, 1024⁻¹ * g (St.ι (input e a p))
    gcongr with a ha
    --> a : ℕ;  ha : a ∈ range 1024
    --> ⊢ ↑(t (Mtype (bin p.2)) a) * φ (Matom x (Mtype (bin p.2) * 1024 + a + 1) e) ≤ g (St.ι (input e a p))
    obtain ⟨u, -, w⟩ := ht (Mtype (bin p.2)) a ha
    --> u : ↑(Mw a) / 2 ^ 22 = t (Mtype (bin p.2)) a * w0 (Matom x (Mtype (bin p.2) * 1024 + a + 1) e)
    --> w : t (Mtype (bin p.2)) a * w1 (Matom x (Mtype (bin p.2) * 1024 + a + 1) e) ≤ ex 3 * (ex (↑x + 369098752) * (↑(Mq (Mtype (bin p.2)) a e) / 2 ^ 53))
    exact l _ _ _ ⟨_, _, Mq (Mtype (bin p.2)) a e / 2 ^ 53, by simp [St.ι, input, Y, toNNReal_div, toNNReal_pow], hp.1, hp.2, u.ge, by grw [w, hp.1]⟩
  --> i f : ℕ;  φ : ℕ → ℝ≥0∞;  h0 : φ 2 = 0
  --> ⊢ ∫⁻ (d : Draw), φ (Matom x (Mhint (Mmark d i v x f)) e) ∂law ≤ ∫⁻ (y : ℕ), ↑(w0 y) * φ y ∂γ ∧ ↑(ex (↑x + 369098752)) * ∫⁻ (d : Draw), φ (Matom x (Mheld (Mmark d i v x f) (Mhint (Mmark d i v x f)) e) e) ∂law ≤ ∫⁻ (y : ℕ), ↑(w1 y) * φ y ∂γ
  have := Fact.mk H
  --> this : Fact McFacts
  have z (h) : Mhint 4294967296 = 0 ∧ Mheld 4294967296 h e = 0 := by
    rw [Mhint, Mheld]
    constructor <;> generalize Mwalk .. = a <;> refine if_neg fun ⟨p, _, q⟩ => ?_ <;> norm_num at q <;> rify at q
    --> a : ℕ
    --> x✝ : a < 1024 ∧ Mcw a ≤ 4294967296 % 8589934592 * 2147483648 ∧ 4294967296 % 8589934592 * 2147483648 + 2147483648 ≤ Mcw (a + 1)
    --> p : a < 1024;  left✝ : Mcw a ≤ 4294967296 % 8589934592 * 2147483648
    --> q : 9223372039002259456 ≤ ↑(Mcw (a + 1))  ⊢ False
    · grw [Dom.cw_eq, Nat.add_one_le_of_lt p, Dom.sum_w] at q; /-> q : 9223372039002259456 ≤ 2 ^ 32 * 2 ^ 31 -/ norm_num at q
    --> a : ℕ
    --> x✝ : a < 1024 ∧ Mcq (4294967296 / 8589934592) a e ≤ 4294967296 % 8589934592 * 2147483648 ∧ 4294967296 % 8589934592 * 2147483648 + 2147483648 ≤ Mcq (4294967296 / 8589934592) (a + 1) e
    --> p : a < 1024;  left✝ : Mcq (4294967296 / 8589934592) a e ≤ 4294967296 % 8589934592 * 2147483648
    --> q : 9223372039002259456 ≤ ↑(Mcq 0 (a + 1) e)  ⊢ False
    · grw [← Dom.mass_node, Dom.mass, Nat.add_one_le_of_lt p, ← Dom.mass, Dom.ok_node he 0 (by simp [MJ])] at q; /-> q : 9223372039002259456 ≤ 2 ^ 63 -/ norm_num at q
  have A : φ (Matom x 0 e) = 0 := by rwa [Matom, if_pos rfl]
  grw [E_mark H hv hx h (φ := fun m => φ (Matom x (Mhint m) e)) (by rw [(z 0).1, A]),
    E_mark H hv hx h (φ := fun m => φ (Matom x (Mheld m (Mhint m) e) e)) (by rw [(z _).2, A]), lintegral_const_mul_le, k, k]
  have B (j u) (h : u ∈ range 4294967296) : (j * 8589934592 + u) / 8589934592 = j ∧ (j * 8589934592 + u) % 8589934592 = u := by
    rw [mem_range] at h; rw [mul_comm]; /-> h : u < 4294967296  ⊢ (8589934592 * j + u) / 8589934592 = j ∧ (8589934592 * j + u) % 8589934592 = u -/ omega
  constructor <;> refine lintegral_mono fun p => ?_ <;> generalize Mtype _ = j
  --> p : ℝ × ℝ;  j : ℕ
  --> ⊢ (∑ u ∈ range 4294967296, φ (Matom x (Mhint (j * 8589934592 + u)) e)) / ↑4294967296 ≤ ∑ a ∈ range 1024, 1024⁻¹ * (↑(t j a) * (↑(w0 (Matom x (j * 1024 + a + 1) e)) * φ (Matom x (j * 1024 + a + 1) e)))
  on_goal 1 => grw [sum_congr rfl fun u h => by rw [Mhint, (B j u h).1, (B j u h).2],
    sum_atoms (φ := fun h => φ (Matom x h e)) A _ Mcw (2147483648 * Mw ·) fun a => by rw [Mcw]; /-> a : ℕ  ⊢ (if a + 1 = 0 then 0 else Mcw (a + 1 - 1) + Mw (a + 1 - 1) * 2147483648) = Mcw a + 2147483648 * Mw a -/ simp [mul_comm]]
  on_goal 2 => grw [sum_congr rfl fun u h => by rw [Mheld, (B j u h).1, (B j u h).2],
    sum_atoms (φ := fun h => φ (Matom x h e)) A _ (Mcq j · e) (Mq j · e) fun a => by rw [Mcq]; /-> p : ℝ × ℝ;  j a : ℕ  ⊢ (if a + 1 = 0 then 0 else Mcq j (a + 1 - 1) e + Mq j (a + 1 - 1) e) = Mcq j a e + Mq j a e -/ simp]
  --> ⊢ (∑ a ∈ range 1024, ↑(↑(2147483648 * Mw a) / 2 ^ 31) * φ (Matom x (j * 1024 + a + 1) e)) / ↑4294967296 ≤ …
  all_goals
    simp only [ENNReal.div_eq_inv_mul, mul_sum, ← mul_assoc]
    gcongr ∑ _ ∈ _, ?_ * _ with a ha
    rw [← ENNReal.toNNReal_le_toNNReal (by finiteness) (by finiteness)]
    have this (n : ℕ) [n.AtLeastTwo] : (ofNat(n) : ℝ≥0∞).toNNReal = ofNat(n) := rfl
    simp [mul_assoc, this]
  --> a : ℕ;  ha : a ∈ range 1024
  --> this : ∀ (n : ℕ) [inst : n.AtLeastTwo], (OfNat.ofNat n).toNNReal = OfNat.ofNat n
  --> ⊢ 4294967296⁻¹ * (2147483648 * ↑(Mw a) / 2 ^ 31) ≤ 1024⁻¹ * (t j a * w0 (Matom x (j * 1024 + a + 1) e))
  · rw [← (ht j a ha).1]; /-> ⊢ 4294967296⁻¹ * (2147483648 * ↑(Mw a) / 2 ^ 31) ≤ 1024⁻¹ * (↑(Mw a) / 2 ^ 22) -/ exact le_of_eq (by ring)
  --> a : ℕ;  ha : a ∈ range 1024
  --> this : ∀ (n : ℕ) [inst : n.AtLeastTwo], (OfNat.ofNat n).toNNReal = OfNat.ofNat n
  --> ⊢ ex (↑x + 369098752) * (4294967296⁻¹ * (↑(Mq j a e) / 2 ^ 31)) ≤ 1024⁻¹ * (t j a * w1 (Matom x (j * 1024 + a + 1) e))
  · grw [← (ht j a ha).2.1]; /-> ⊢ … ≤ 1024⁻¹ * (ex (↑x + 369098752) * (↑(Mq j a e) / 2 ^ 53)) -/ exact le_of_eq (by ring)

end

end GT.Mc

end

section -- Half.Run


/-! The runs of the algorithm on finer and finer `Disc`s tend to a `Run`. -/

namespace GT.Plant
open Finset Filter Topology MeasureTheory DE Half Plant

noncomputable section

variable {M : Model} {C : Tickets} {A : Alg M C} {α : Type} [Fintype α] {γ ε : ℝ} {m : ℕ}

def mis (a : Two m) : ℝ := if a.1 = a.2 then 0 else 1

theorem mis_nonneg (a : Two m) : 0 ≤ mis a := ite_nonneg le_rfl zero_le_one

def fare (i : Kind M) : ℝ := i.elim 0 fun i => (i.1 + 1 / 2) * M.Δ / 2 - M.lam

def bills (hA : A.Valid) (i : Kind M) (a a' : Sig A × Sig A) : ℝ :=
  (phase (coin hA) 1).E fun t => (vis (t, i)).toNat * bill A (t, i) a a'

theorem bills_le (hA : A.Valid) (i s a a') : bills hA i (signed A s a) (signed A s a') ≤
    2 * (coin hA).E fun c => fare i * (A.use c (idx i) s a.1 a'.1).toNat + |fare i| * (mis a + mis a') := by
  rw [bills, (E_phase ..).2, Dst.mul_E]
  --> ⊢ ((coin hA).E fun c => ↑(vis (some c, i)).toNat * bill A (some c, i) (signed A s a) (signed A s a')) ≤ (coin hA).E fun a_1 => 2 * (fare i * ↑(A.use a_1 (idx i) s a.1 a'.1).toNat + |fare i| * (mis a + mis a'))
  refine Dst.E_mono _ fun c => ?_
  --> c : Fin A.nk  ⊢ … ≤ 2 * (fare i * ↑(A.use c (idx i) s a.1 a'.1).toNat + |fare i| * (mis a + mis a'))
  rcases i with i | i
  --> i : Fin M.nc
  --> ⊢ ↑(vis (some c, Sum.inl i)).toNat * bill A (some c, Sum.inl i) (signed A s a) (signed A s a') ≤ 2 * (fare (Sum.inl i) * ↑(A.use c (idx (Sum.inl i)) s a.1 a'.1).toNat + |fare (Sum.inl i)| * (mis a + mis a'))
  · simp [bill, want, fare]
  --> i : Fin M.np
  --> ⊢ ↑(vis (some c, Sum.inr i)).toNat * bill A (some c, Sum.inr i) (signed A s a) (signed A s a') ≤ 2 * (fare (Sum.inr i) * ↑(A.use c (idx (Sum.inr i)) s a.1 a'.1).toNat + |fare (Sum.inr i)| * (mis a + mis a'))
  have e : price (some c, .inr i) - 2 * M.lam = 2 * fare (.inr i) := by simp [price, fare, idx]; /-> ⊢ (↑↑i + 2⁻¹) * M.Δ - 2 * M.lam = 2 * ((↑↑i + 2⁻¹) * M.Δ / 2 - M.lam) -/ ring
  rw [bill, e]
  --> ⊢ (↑(vis (some c, Sum.inr i)).toNat * if want A (some c, Sum.inr i) (signed A s a).2 (signed A s a').1 = true ∧ want A (some c, Sum.inr i) (signed A s a').2 (signed A s a).1 = true then 2 * fare (Sum.inr i) else 0) ≤ …
  generalize fare _ = r
  --> r : ℝ
  --> ⊢ (↑(vis (some c, Sum.inr i)).toNat * if … then 2 * r else 0) ≤ 2 * (r * … + |r| * (mis a + mis a'))
  by_cases h : a.2 = a.1 ∧ a'.2 = a'.1
  --> h : a.2 = a.1 ∧ a'.2 = a'.1
  · cases e : A.use c i s a.1 a'.1 <;> simp [vis, want, signed, mis, h, hA.use_symm c i s a'.1, idx, e]
  --> h : ¬(a.2 = a.1 ∧ a'.2 = a'.1)
  grw [← show 1 ≤ mis a + mis a' by clear * - h; grind [mis]]
  --> ⊢ … ≤ 2 * (… + |r| * 1)
  cases A.use .. <;> split_ifs <;> simp [vis, le_abs_self, add_abs_nonneg]

theorem pr_mul_le {f : ℝ} (hγ : 0 ≤ γ) (hf : 0 ≤ f) (s) : pr (γ * f) s ≤ (1 + γ + f) * pr f s := by
  rw [pr, pr, mul_div, div_le_div_iff₀ (by positivity) (by positivity), ← sub_nonneg]
  --> ⊢ 0 ≤ (1 + γ + f) * pw f s * (1 + γ * f) - pw (γ * f) s * (1 + f)
  cases s <;> simp only [pw, if_true, if_neg Bool.false_ne_true] <;> ring_nf <;> positivity

namespace Disc
variable (d : Disc M) (I : d.Fs → Bool → Dst α) (e : d.Len)

def gib (c : d.Y → Bool → Dst α) (Y γ : ℝ) (off s : Bool) (H : (Fin m → α) → ℝ) (x : Fin m → d.Y) : ℝ :=
  ∑ b, pw γ s * cw M.δ Y off s (d.val ∘ x) b / (d.cY x + Y + γ * (∑ i, d.val (x i) + M.δ)) *
    (Dst.pi fun i => c (x i) (b i)).E H

def pairs (H : Bool → α → α → ℝ) : ℝ :=
  d.μs.E fun F => d.μs.E fun F' => (d.bit F F' e).E fun s => (I F s).E fun a => (I F' s).E (H s a)

theorem pairs_mis (I) : d.pairs I e (fun _ (a a' : Two m) => mis a + mis a') ≤
    2 * ((1 + d.w e * (1 / M.δ) + 1 / M.δ) * d.μs.E fun F => ∑ s, pr (1 * d.f F) s * (I F s).E mis) := by
  simp only [pairs, Dst.E_add, Dst.E_const, two_mul]
  --> ⊢ ((d.μs.E fun a => d.μs.E fun a_1 => (d.bit a a_1 e).E fun a_2 => (I a a_2).E mis) + d.μs.E fun a => d.μs.E fun a_1 => (d.bit a a_1 e).E fun a => (I a_1 a).E mis) ≤ … + (1 + d.w e * (1 / M.δ) + 1 / M.δ) * d.μs.E fun F => ∑ s, pr (1 * d.f F) s * (I F s).E mis
  rw [Dst.mul_E]
  --> ⊢ … ≤ (d.μs.E fun a => (1 + d.w e * (1 / M.δ) + 1 / M.δ) * ∑ s, pr (1 * d.f a) s * (I a s).E mis) + d.μs.E fun a => (1 + d.w e * (1 / M.δ) + 1 / M.δ) * ∑ s, pr (1 * d.f a) s * (I a s).E mis
  have hf (F) : d.f F ≤ 1 / M.δ := fo_le d.valid.δ_pos fun _ => d.val_nonneg _
  have hw : 0 ≤ d.w e := wt_nonneg ..
  refine add_le_add ?_ ((Dst.E_comm ..).trans_le ?_)
  --> ⊢ (d.μs.E fun a => d.μs.E fun a_1 => (d.bit a a_1 e).E fun a_2 => (I a a_2).E mis) ≤ d.μs.E fun a => (1 + d.w e * (1 / M.δ) + 1 / M.δ) * ∑ s, pr (1 * d.f a) s * (I a s).E mis
  all_goals
    refine Dst.E_mono _ fun F => Dst.E_le _ fun F' => (sum_le_sum fun s _ => ?_).trans (mul_sum ..).ge
    have := (I F s).le_E mis_nonneg
    have := pr_nonneg (d.f_nonneg F) s
    simp only [bit, ber, one_mul, ← mul_assoc, mul_right_comm _ (d.f F) (d.f F')]
    grw [pr_mul_le (mul_nonneg hw (d.f_nonneg F')) (d.f_nonneg F)]
    gcongr <;> apply hf

theorem roads_bills (hA : A.Valid) (I : d.Fs → Bool → Dst _) :
    d.roads (fun _ _ F s => (I F s).map (signed A s)) (bills hA) / 2 ≤
      ∑ e, d.dx e * (fare e.1 * (coin hA).E fun c => d.pairs I e fun s a a' => (A.use c (idx e.1) s a.1 a'.1).toNat) +
      (∑ e, d.dx e * (|fare e.1| * 2 * (1 + d.w e * (1 / M.δ) + 1 / M.δ))) *
        d.μs.E fun F => ∑ s, pr (1 * d.f F) s * (I F s).E mis := by
  simp only [roads, sum_div, sum_mul, ← sum_add_distrib, mul_assoc, ← mul_add, mul_div_assoc, Dst.E_map]
  --> ⊢ ∑ x, d.dx x * ((d.μs.E fun F => d.μs.E fun F' => (d.bit F F' x).E fun s => (I F s).E fun a => (I F' s).E fun a_1 => bills hA x.1 (signed A s a) (signed A s a_1)) / 2) ≤ ∑ x, d.dx x * ((fare x.1 * (coin hA).E fun c => d.pairs I x fun s a a' => ↑(A.use c (idx x.1) s a.1 a'.1).toNat) + |fare x.1| * (2 * ((1 + d.w x * (1 / M.δ) + 1 / M.δ) * …)))
  refine sum_le_sum fun e _ => mul_le_mul_of_nonneg_left ?_ (d.dx_nonneg e)
  --> e : d.Len;  x✝ : e ∈ univ
  --> ⊢ (d.μs.E fun F => d.μs.E fun F' => (d.bit F F' e).E fun s => (I F s).E fun a => (I F' s).E fun a_1 => bills hA e.1 (signed A s a) (signed A s a_1)) / 2 ≤ (fare e.1 * (coin hA).E fun c => d.pairs I e fun s a a' => ↑(A.use c (idx e.1) s a.1 a'.1).toNat) + |fare e.1| * (2 * ((1 + d.w e * (1 / M.δ) + 1 / M.δ) * …))
  grw [← pairs_mis, bills_le]
  --> ⊢ (d.μs.E fun F => d.μs.E fun F' => (d.bit F F' e).E fun s => (I F s).E fun a => (I F' s).E fun a_1 => 2 * (coin hA).E fun c => fare e.1 * ↑(A.use c (idx e.1) s a.1 a_1.1).toNat + |fare e.1| * (mis a + mis a_1)) / 2 ≤ … + |fare e.1| * d.pairs I e fun x a a' => mis a + mis a'
  simp only [pairs, Dst.E_add, ← Dst.mul_E, Dst.E_const, Dst.E_comm _ (coin hA)]
  linear_combination

end Disc

namespace Setup
variable {d : Disc M} (R : Setup A d) (c : d.Inp (Two A.nb))

def out (F : d.Fs) (s : Bool) : Dst (Two A.na) := (d.still R.mate c F s).map (say A)

def cost : ℝ := d.roads (fun e G F s => ((R.port c).far e G F s).map (signed A s)) (bills R.valid)

def excess : ℝ := d.μc.E fun x => ∑ z, max 0 (∑ s, ∑ o, (R.offer x s).p (z, o) * surplus c x s o)

theorem pr_out (x x' s H) : pr (γ * d.f (Sum.elim x x')) s * (R.out c (Sum.elim x x') s).E H =
    ∑ off, (R.offer x' off).E fun o => d.gib (c fun _ => d.y0) (d.cY x') γ off s
      (fun l => (∑ j, H (say A (j, l, o))) / (M.D + 2)) x := by
  have e (G : Fin (M.D + 2) → ℝ) : (∑ j, G j) / (M.D + 2) = Dst.unif.E G := by
    simp [Dst.E, Dst.unif, div_eq_inv_mul, mul_sum]
  simp only [out, Disc.still, Disc.fan, mate, Dst.E_map, Dst.E_sig, Dst.E_bind, Dst.E_comm (.pi _) (R.offer ..),
    Dst.E_comm .unif, e]
  --> ⊢ (pr (γ * d.f (Sum.elim x x')) s * (d.hid (Sum.elim x x') s).E fun b => (R.offer (Sum.elim x x' ∘ Sum.inr) b.1).E fun b_1 => (Dst.pi fun i => c (fun x => d.y0) (Sum.elim x x' (Sum.inl i)) (b.2 i)).E fun b => Dst.unif.E fun a => H (say A (a, b, b_1))) = ∑ x_1, (R.offer x' x_1).E fun o => d.gib (c fun x => d.y0) (d.cY x') γ x_1 s (fun l => Dst.unif.E fun j => H (say A (j, l, o))) x
  simp only [Dst.E.eq_1 (d.hid ..), mul_sum, ← mul_assoc, d.pr_hid, Fintype.sum_prod_type, (R.offer ..).mul_E,
    (R.offer ..).sum_E, Disc.gib, Disc.zs, Sum.elim_comp_inl, Sum.elim_comp_inr, Sum.elim_inl, cond]

end Setup

variable {d : ℕ → Disc M} {X : ℕ → Type} [∀ n, Fintype (X n)] {P : ∀ n, Dst (X n)} {v : ∀ n, X n → ℝ} {W : Measure ℝ}

theorem Weak.lift_dst (h : Weak P v W) {K : ℝ → Bool → α → ℝ} (hK : Measurable K) (h1 : ∀ x s, K x s ∈ stdSimplex ℝ α) :
    ∃ k : ∀ n, X n → Bool → Dst α, Lifts P v W (fun n x s => (k n x s).p) K := by
  have := Dst.nonempty ⟨_, (h1 0 true).1, (h1 0 true).2⟩
  --> this : Nonempty α
  obtain ⟨r, hr, e⟩ := exists_retract (β := α)
  --> r : (α → ℝ) → Dst α;  hr : Continuous fun p => (r p).p;  e : ∀ p ∈ stdSimplex ℝ α, (r p).p = p
  obtain ⟨k, hk⟩ := h.lift hK (r := fun p s => (r (p s)).p) (isCompact_pi_infinite fun _ => isCompact_stdSimplex ℝ α)
    (continuous_pi fun s => hr.comp (continuous_apply s)) (fun _ _ => ⟨Dst.nonneg _, Dst.sum _⟩)
    (.of_forall fun _ => funext fun _ => e _ (h1 ..))
  --> k : (n : ℕ) → X n → Bool → α → ℝ;  hk : Lifts P v W (fun n a s => (r (k n a s)).p) K
  exact ⟨_, hk⟩

section
variable [MetricSpace α] [MeasurableSpace α] [BorelSpace α] {Q : Bool → Measure (ℝ × α)}

def Laws (P : ∀ n, Dst (X n)) (v : ∀ n, X n → ℝ) (c : ∀ n, X n → Bool → Dst α) (Q : Bool → Measure (ℝ × α)) : Prop :=
  ∀ s, Weak (fun n => (P n).sig (c n · s)) (fun n a => (v n a.1, a.2)) (Q s)

theorem Weak.exists_laws (h : Weak P v W) (c) : ∃ Q, Laws (α := α) P v c Q ∧ ∀ s, (Q s).map Prod.fst = W := by
  choose Q hQ using fun s => exists_weak (v := fun n a => (v n a.1, a.2)) (fun n => (P n).sig (c n · s)) fun a =>
    ⟨_, (h.conv _).choose_spec.prodMk_nhds (exists_lim isCompact_univ (by simp)).choose_spec.2⟩
  --> Q : Bool → Measure (ℝ × α)
  --> hQ : ∀ (s : Bool), Weak (fun n => (P n).sig fun x => c n x s) (fun n a => (v n a.1, a.2)) (Q s)
  exact ⟨Q, hQ, fun s => ((hQ s).map_cont continuous_fst).unique (h.comp (fun _ => Prod.fst) (by simp))⟩

namespace Laws

theorem lim {c} (h : Laws P v c Q) (s) {f : ∀ n, X n → α → ℝ} {φ : _ → ℝ}
    (H : ∀ (a : ∀ n, X n) x, Lim (fun n => v n (a n)) x.1 → Lim (fun n => f n (a n) x.2) (φ (x : ℝ × α))) :
    Lim (fun n => (P n).E fun a => (c n a s).E (f n a)) (∫ x, φ x ∂Q s) := by
  refine ((h s).lim (f := fun n a => f n a.1 a.2) fun a x hx => (H _ x hx.fst_nhds).congr' ?_).congr fun _ => Dst.E_sig ..
  --> a : (n : ℕ) → X n × α;  x : ℝ × α;  hx : Lim (fun n => (v n (a n).1, (a n).2)) x
  --> ⊢ (fun n => f n (a n).1 x.2) =ᶠ[𝒰] fun n => f n (a n).1 (a n).2
  exact (hx.snd_nhds.eventually_mem (mem_nhds_discrete.2 (Set.mem_singleton _))).mono fun n hn => congrArg _ hn.symm

theorem feel {c} (h : Laws P v c Q) (h0 : ∀ n a, 0 ≤ v n a) (hγ : 0 ≤ γ) (H : Bool → α → ℝ) :
    Lim (fun n => (P n).E fun a => ∑ s, pr (γ * v n a) s * (c n a s).E (H s)) (feel Q γ H) := by
  simp only [← (P _).sum_E, Dst.mul_E, Half.feel, pow_toNat]
  --> ⊢ Lim (fun n => ∑ i, (P n).E fun a => (c n a i).E fun a_1 => pr (γ * v n a) i * H i a_1) (∑ x, ∫ (x_1 : ℝ × α), pw (γ * x_1.1) x / (1 + γ * x_1.1) * H x x_1.2 ∂Q x)
  exact tendsto_finsetSum _ fun s _ => h.lim s fun _ _ hx =>
    (lim_pr (hx.const_mul γ) (fun _ => mul_nonneg hγ (h0 ..)) s).mul_const _

theorem gibbs {c} (h : Laws (fun n => (d n).μ) (fun n => (d n).val) c Q) {x : ∀ n, (d n).Cy} {Y}
    (hY : Lim (fun n => (d n).cY (x n)) Y) (hγ : 0 ≤ γ) (off s) (H : (Fin m → α) → ℝ) :
    Lim (fun n => (Dst.pi fun _ => (d n).μ).E ((d n).gib (c n) ((d n).cY (x n)) γ off s H)) (gibbs M.δ Q Y γ off s H) := by
  unfold Disc.gib
  --> ⊢ Lim (fun n => (Dst.pi fun x => (d n).μ).E fun x_1 => ∑ b, pw γ s * cw M.δ ((d n).cY (x n)) off s ((d n).val ∘ x_1) b / ((d n).cY x_1 + (d n).cY (x n) + γ * (∑ i, (d n).val (x_1 i) + M.δ)) * (Dst.pi fun i => c n (x_1 i) (b i)).E H) (Half.gibbs M.δ Q Y γ off s H)
  simp only [← Dst.sum_E, Half.gibbs, pow_toNat, mul_comm (degW ..) (pw ..), mul_assoc (pw ..)]
  refine tendsto_finsetSum _ fun b _ => ((Weak.pi' fun i => h (b i)).lim (f := fun n a =>
    pw γ s * cw M.δ ((d n).cY (x n)) off s ((d n).val ∘ (a · |>.1)) b / ((d n).cY (a · |>.1) + (d n).cY (x n) +
      γ * (∑ i, (d n).val (a i).1 + M.δ)) * H (a · |>.2)) fun a z hz => ?_).congr fun n => ?_
  --> b : Fin m → Bool;  x✝ : b ∈ univ;  a : (n : ℕ) → Fin m → (fun n => (d n).Y) n × α;  z : Fin m → ℝ × α
  --> hz : Lim (fun n i => ((fun n => (d n).val) n (a n i).1, (a n i).2)) z
  --> ⊢ Lim (fun n => pw γ s * cw M.δ ((d n).cY (x n)) off s ((d n).val ∘ fun x => (a n x).1) b / (((d n).cY fun x => (a n x).1) + (d n).cY (x n) + γ * (∑ i, (d n).val (a n i).1 + M.δ)) * H fun x => (a n x).2) (pw γ s * (degW M.δ Y off (s.toNat + ∑ i, (b i).toNat) * ∏ x, pw (z x).1 (b x)) / ((onY M.δ fun i => (z i).1) + Y + γ * (∑ i, (z i).1 + M.δ)) * H fun i => (z i).2)
  · have h1 (i) := (hz.apply_nhds i).fst_nhds
    --> h1 : ∀ (i : Fin m), Tendsto (fun a_1 => ((fun n => (d n).val) a_1 (a a_1 i).1, (a a_1 i).2).1) 𝒰 (𝓝 (z i).1)
    have h0 (i) := ge_of_tendsto' (h1 i) fun n => (d n).val_nonneg _
    --> h0 : ∀ (i : Fin m), 0 ≤ (z i).1
    have hδ := (d 0).valid.δ_pos
    --> hδ : 0 < M.δ
    refine .mul (.div (.const_mul _ (.mul (Continuous.lim (T := (degW M.δ · off _))
      (.if_const _ (.if_const _ continuous_id continuous_const) continuous_const) hY)
      (tendsto_finsetProd _ fun i _ => ?_))) (((continuous_onY.lim (tendsto_pi_nhds.2 h1)).add hY).add
      (((tendsto_finsetSum _ fun i _ => h1 i).add_const _).const_mul γ)) (ne_of_gt ?_))
      (continuous_of_discreteTopology.lim (tendsto_pi_nhds.2 fun i => (hz.apply_nhds i).snd_nhds))
    --> i : Fin m;  x✝ : i ∈ univ
    --> ⊢ Tendsto (fun n => pw (((d n).val ∘ fun x => (a n x).1) i) (b i)) 𝒰 (𝓝 (pw (z i).1 (b i)))
    · cases b i
      --> ⊢ Tendsto (fun n => pw (((d n).val ∘ fun x => (a n x).1) i) false) 𝒰 (𝓝 (pw (z i).1 false))
      exacts [lim_const 1, h1 i]
    --> ⊢ 0 < (onY M.δ fun i => (z i).1) + Y + γ * (∑ i, (z i).1 + M.δ)
    linear_combination onY_pos hδ h0 + ge_of_tendsto' hY (fun n => ((d n).cY_pos _).le) + γ * (univ.sum_nonneg' h0 + hδ.le)
  --> b : Fin m → Bool;  x✝ : b ∈ univ;  n : ℕ  ⊢ (long)
  simp only [Dst.E_pi_sig', Dst.mul_E]

theorem pairs {I} (h : Laws (fun n => (d n).μs) (fun n => (d n).f) I Q) {e : ∀ n, (d n).Len} {w}
    (hw : Lim (fun n => (d n).w (e n)) w) (H) : Lim (fun n => (d n).pairs (I n) (e n) H)
      (∑ s, ∫ x, ∫ x', (w * x.1 * x'.1) ^ s.toNat / (1 + w * x.1 * x'.1) * H s x.2 x'.2 ∂Q s ∂Q s) := by
  simp only [Disc.pairs, Dst.E.eq_1 (Disc.bit ..), ← Dst.sum_E, Dst.mul_E, Dst.E_comm (Pre.μs _) (I ..), pow_toNat]
  --> ⊢ Lim (fun n => ∑ i, (d n).μs.E fun a => (I n a i).E fun b => (d n).μs.E fun a_1 => (I n a_1 i).E fun a_2 => ((d n).bit a a_1 (e n)).p i * H i b a_2) (∑ x, ∫ (x_1 : ℝ × α), ∫ (x' : ℝ × α), pw (w * x_1.1 * x'.1) x / (1 + w * x_1.1 * x'.1) * H x x_1.2 x'.2 ∂Q x ∂Q x)
  exact tendsto_finsetSum _ fun s _ => h.lim s fun _ _ hx => h.lim s fun _ _ hx' => (lim_pr ((hw.mul hx).mul hx')
    (fun n => mul_nonneg (mul_nonneg (wt_nonneg ..) ((d n).f_nonneg _)) ((d n).f_nonneg _)) s).mul_const _

end Laws

end

local instance metricFin (k : ℕ) : MetricSpace (Fin k) := .induced Fin.val Fin.val_injective inferInstance

structure Plays (R : ∀ n, Setup A (d n)) : Prop where
  offer : Lifts (fun n => (d n).μc) (fun n => (d n).cY) (lawY M) (fun n x s => ((R n).offer x s).p)
    fun Y s o => C.tag Y s o.1 * A.offer Y s o.1 o.2
  init : Lifts (fun n => (d n).μ) (fun n => (d n).val) M.μ (fun n y s => ((R n).init y s).p) A.init

abbrev LawsQ (c : ∀ n, (d n).Inp (Two m)) := Laws (fun n => (d n).μ) (fun n => (d n).val) fun n => c n fun _ => (d n).y0

abbrev LawsO (R : ∀ n, Setup A (d n)) (c : ∀ n, (d n).Inp (Two A.nb)) :=
  Laws (fun n => (d n).μs) (fun n => (d n).f) fun n => (R n).out (c n)

theorem abs_bool_sub (a b : Bool) : |(a.toNat - b.toNat : ℝ)| ≤ 1 := by cases a <;> cases b <;> simp

theorem Port.pr_ch0 {d : Disc M} {B : Port d} {I : _ → _ → _} {err : _ → ℝ} (hI : ∀ F y s, (B.B F y s).tv (I F s) ≤ err F)
    (p : Dst α) (hγ : 0 ≤ γ) {H : B.U α → ℝ} {c} (h0 : H none = 0) (hc : ∀ u, |H u| ≤ c) (y s) :
    |pr (γ * d.val y) s * (B.ch0 p.menu y s).E H - ∑ e, ∑ F, d.share y e F *
      p.E fun t => (I F s).E fun o => pr (γ * d.val y) s * H (some ((t, e, F), o))| ≤
      d.post y (fun F => d.θ + err F) * 1 * c := by
  have c0 := (abs_nonneg _).trans (hc none)
  --> c0 : 0 ≤ c
  have y0 := mul_nonneg hγ (d.val_nonneg y)
  --> y0 : 0 ≤ γ * d.val y
  simp only [← Dst.mul_E, mul_left_comm _ (pr ..), ← mul_sum, ← mul_sub]
  --> ⊢ |pr (γ * d.val y) s * ((ch0 p.menu B y s).E H - ∑ i, ∑ i_1, d.share y i i_1 * p.E fun a => (I i_1 s).E fun a_1 => H (some ((a, i, i_1), a_1)))| ≤ …
  by_cases hy : pw (d.val y) s = 0
  --> hy : pw (d.val y) s = 0
  · rw [show pr _ s = 0 by cases s <;> simp_all [pr, pw], zero_mul, abs_zero, mul_one]
    --> ⊢ 0 ≤ (d.post y fun F => d.θ + err F) * c
    exact mul_nonneg (sum_nonneg' fun _ => sum_nonneg' fun F => mul_nonneg (d.share_nonneg ..)
      (add_nonneg d.θ_pos.le ((sum_nonneg' fun _ => abs_nonneg _).trans (hI F y s)))) c0
  --> hy : ¬pw (d.val y) s = 0
  grw [abs_mul, abs_of_nonneg (pr_nonneg y0 s), pr_le_one y0, one_mul, ← ch_near hI p.menu s hy, abs_sub_comm]
  --> ⊢ |(∑ i, …) - (ch0 p.menu B y s).E H| ≤ (∑ c, ∑ o, |d.prior p.menu y s c * (I c.2.2 s).p o - (ch0 p.menu B y s).p (some (c, o))|) * c
  trans |∑ c, ∑ o, (d.prior p.menu y s c * (I c.2.2 s).p o - (B.ch0 p.menu y s).p (some (c, o))) * H (some (c, o))|
  --> ⊢ … ≤ |∑ c, ∑ o, (… - (ch0 p.menu B y s).p (some (c, o))) * H (some (c, o))|
  · simp only [sub_mul, sum_sub_distrib, Dst.E, Fintype.sum_option, h0, mul_zero, zero_add, Fintype.sum_prod_type,
      sum_comm (γ := α), mul_sum, Disc.prior, Dst.menu, mul_assoc, mul_left_comm (p.p _), le_rfl]
  --> ⊢ |∑ c, ∑ o, (… - (ch0 p.menu B y s).p (some (c, o))) * H (some (c, o))| ≤ (∑ c, ∑ o, |d.prior p.menu y s c * (I c.2.2 s).p o - (ch0 p.menu B y s).p (some (c, o))|) * c
  grw [abs_sum_le_sum_abs, abs_sum_le_sum_abs]
  --> ⊢ ∑ i, ∑ i_1, |(d.prior p.menu y s i * (I i.2.2 s).p i_1 - (ch0 p.menu B y s).p (some (i, i_1))) * H (some (i, i_1))| ≤ …
  simp only [sum_mul, abs_mul]
  --> ⊢ ∑ x, ∑ x_1, |d.prior p.menu y s x * (I x.2.2 s).p x_1 - (ch0 p.menu B y s).p (some (x, x_1))| * |H (some (x, x_1))| ≤ ∑ x, ∑ i, |d.prior p.menu y s x * (I x.2.2 s).p i - (ch0 p.menu B y s).p (some (x, i))| * c
  grw [hc]

namespace Fine
variable (S : Fine d) (R : ∀ n, Setup A (d n)) {c : ∀ n, (d n).Inp (Two A.nb)} {Q : Bool → Measure (ℝ × Two A.nb)}
  {O : Bool → Measure (ℝ × Two A.na)}

theorem _root_.GT.Plant.Mute.out (h : Mute c) : Near (fun n => (R n).port (c n)) fun n => (R n).out (c n) :=
  have ⟨_, _, h, _, he⟩ := h.pi (In M)
  ⟨_, he, fun n F _ _ => (Dst.tv_le ..).trans (Real.sqrt_le_sqrt (mul_le_mul_of_nonneg_left
    (by exact (Dst.hel_map ..).trans ((d n).hel_fan _ _ _ fun _ i _ => h n _ _ (F i) _)) (by simp)))⟩

include S

theorem exists_plays (hC : C.Valid) (hA : A.Valid) : ∃ R : ∀ n, Setup A (d n), Plays R := by
  obtain ⟨i, hi⟩ := S.μ.lift_dst hA.init_meas hA.init_mem
  --> i : (n : ℕ) → (d n).Y → Bool → Dst (Fin A.nb)
  --> hi : Lifts (fun n => (d n).μ) (fun n => (d n).val) M.μ (fun n x s => (i n x s).p) A.init
  refine (S.Y.lift_dst ?_ fun Y s => ?_).elim fun o ho => ⟨fun n => ⟨hA, o n, i n⟩, ho, hi⟩
  --> ⊢ Measurable fun Y s o => C.tag Y s o.1 * A.offer Y s o.1 o.2
  · refine measurable_pi_lambda _ fun s => measurable_pi_lambda _ fun o => .mul ?_ hA.offer_meas.eval.eval.eval
    --> s : Bool;  o : Offer A  ⊢ Measurable fun c => C.tag c s o.1
    cases o.1
    --> ⊢ Measurable fun c => C.tag c s (Sum.inl val✝)
    exacts [measurable_const, hC.meas.eval.eval.div_const 2]
  --> Y : ℝ;  s : Bool  ⊢ (fun o => C.tag Y s o.1 * A.offer Y s o.1 o.2) ∈ stdSimplex ℝ (Offer A)
  refine ⟨fun o => mul_nonneg ?_ ((hA.offer_mem ..).1 _), ?_⟩
  --> o : Offer A  ⊢ 0 ≤ C.tag Y s o.1
  · cases o.1
    --> ⊢ 0 ≤ C.tag Y s (Sum.inl val✝)
    exacts [div_nonneg (by positivity) zero_le_two, div_nonneg ((hC.mem ..).1 _) zero_le_two]
  --> ⊢ ∑ x, (fun o => C.tag Y s o.1 * A.offer Y s o.1 o.2) x = 1
  simp [Fintype.sum_prod_type, ← mul_sum, (hA.offer_mem ..).2, Tickets.tag, ← sum_div, (hC.mem ..).2, -Fintype.univ_bool]
  --> ⊢ 2⁻¹ + 2⁻¹ = 1
  norm_num

theorem mute_ch (h : Mute c) (p : Dst α) : Mute fun n => ((R n).port (c n)).ch p.menu :=
  S.mute _ (h.deaf (fun n => (R n).mate) fun _ => say A)

theorem mute_inp (k) : Mute fun n => (R n).inp k := by
  have this {c} (h : Mute c) : Mute fun n => (R n).next (c n) :=
    (S.mute_ch R h (phase (coin (R 0).valid) 1)).mono fun _ _ _ _ _ => Dst.hel_map ..
  induction k with
  | zero =>
    --> ⊢ Mute fun n => (R n).inp 0
    exact (this (c := fun n => (R n).zero) ⟨fun _ _ => 0, by simp, by simp [Setup.zero]⟩).mono fun _ _ _ _ _ =>
      (Dst.hel_sig_same ..).trans_le (Dst.E_le _ fun _ => Dst.hel_map ..)
  --> ih : Mute fun n => (R n).inp k  ⊢ Mute fun n => (R n).inp (k + 1)
  | succ k ih => exact this ih

theorem road (h : Mute c) (hO : LawsO R c O) (hQ : LawsQ (fun n => (R n).next (c n)) Q) (hγ : 0 ≤ γ) {H}
    (h0 : ∀ s, H s (A.absent, A.absent) = 0) : (M.D + 2) * feel Q γ H =
      M.along fun i w => A.coin fun c => feel O (γ * w) fun s a => H s (A.recv c i s a.1, A.recv c i s a.2) := by
  obtain ⟨err, he, hI⟩ := h.out R
  --> err : (n : ℕ) → (d n).Fs → ℝ;  he : Lim (fun n => (d n).μs.E (err n)) 0
  --> hI : ∀ (n : ℕ) (F : (d n).Fs) (y : (d n).Y) (s : Bool), (((fun n => (R n).port (c n)) n).B F y s).tv ((fun n => (R n).out (c n)) n F s) ≤ err n F
  obtain ⟨b, hb⟩ := Finite.exists_le fun x : _ × _ => |H x.1 x.2|
  --> b : ℝ;  hb : ∀ (i : Bool × Two A.nb), |H i.1 i.2| ≤ b
  let G (i c s a) := H s (letters A (some ((some c, i), signed A s a)))
  have h1 := S.lim_len (u := fun n e => (coin (R 0).valid).E fun k => ∑ s, (d n).μs.E fun F =>
    ((R n).out (c n) F s).E fun a => ((d n).K e F).E fun y => pr (γ * (d n).val y) s * G e.1 k s a)
    (fun i w => A.coin fun k => feel O (γ * w) (G i k)) fun i _ w hw => tendsto_finsetSum _ fun k _ => .const_mul _ <|
    tendsto_finsetSum _ fun s _ => hO.lim s fun F x hx => S.lim_K (hw.mul hx) fun y hy y0 => .mul_const _ <|
    lim_eq (lim_pr (hy.const_mul γ) (fun n => mul_nonneg hγ (y0 n)) s) (by rw [pow_toNat, mul_assoc, pr])
  --> h1 : Lim (fun n => ∑ e, (d n).dx e * (coin ⋯).E fun k => ∑ s, (d n).μs.E fun F => ((R n).out (c n) F s).E fun a => ((d n).K e F).E fun y => pr (γ * (d n).val y) s * G e.1 k s a) (∑ i, cell i fun w => A.coin fun k => feel O (γ * w) (G i k))
  refine (tendsto_nhds_unique ((hQ.feel (fun n => (d n).val_nonneg) hγ H).const_mul _) (lim_of_abs_le h1
    (lim_eq ((tendsto_finsetSum univ fun (_ : Bool) _ => ((S.lim_post (V := fun n F => (d n).θ + err n F)
    (by simpa [Dst.E_add] using S.θ.add he)).mul_const 1).mul_const b).const_mul |(M.D + 2 : ℝ)|) (by simp))
    fun n => ?_)).trans ?_
  --> n : ℕ
  --> ⊢ |((↑M.D + 2) * (d n).μ.E fun a => ∑ s, pr (γ * (d n).val a) s * ((fun n => (R n).next (c n)) n (fun x => (d n).y0) a s).E (H s)) - ∑ e, (d n).dx e * (coin ⋯).E fun k => ∑ s, (d n).μs.E fun F => ((R n).out (c n) F s).E fun a => ((d n).K e F).E fun y => pr (γ * (d n).val y) s * G e.1 k s a| ≤ |↑M.D + 2| * ∑ c, ((d n).μ.E fun y => (d n).post y fun F => (d n).θ + err n F) * 1 * b
  · simp only [Dst.E_mul (d n).μ]
    --> ⊢ |((↑M.D + 2) * (d n).μ.E fun a => ∑ x, pr (γ * (d n).val a) x * ((R n).next (c n) (fun x => (d n).y0) a x).E (H x)) - …| ≤ |↑M.D + 2| * ∑ x, (d n).μ.E fun a => ((d n).post a fun F => (d n).θ + err n F) * 1 * b
    refine le_trans ?_ (mul_le_mul_of_nonneg_left (sum_le_sum fun s _ => (Dst.abs_E ..).trans (Dst.E_mono _ fun y =>
      Port.pr_ch0 (hI n) (phase (coin (R 0).valid) 1) hγ (H := fun u => H s ((R n).hear (c n) s u)) (h0 s)
      (fun _ => hb (s, _)) y s)) (abs_nonneg _))
    --> ⊢ … ≤ |↑M.D + 2| * ∑ i, |(d n).μ.E fun y => (pr (γ * (d n).val y) i * (Port.ch0 (phase (coin ⋯) 1).menu ((fun n => (R n).port (c n)) n) y i).E fun u => H i ((R n).hear (c n) i u)) - ∑ e, ∑ F, (d n).share y e F * (phase (coin ⋯) 1).E fun t => ((fun n => (R n).out (c n)) n F i).E fun o => pr (γ * (d n).val y) i * H i ((R n).hear (c n) i (some ((t, e, F), o)))|
    grw [← abs_sum_le_sum_abs, ← abs_mul]
    --> ⊢ … ≤ |(↑M.D + 2) * ∑ i, …|
    simp only [Dst.E_sub, sum_sub_distrib, mul_sub, ← Dst.sum_E, Setup.next, Dst.E_map]
    refine (congrArg _ (congrArg _ ?_)).le
    --> ⊢ (∑ x, (d n).dx x * ∑ i, (coin ⋯).E fun a => (d n).μs.E fun F => ((R n).out (c n) F i).E fun a_1 => ((d n).K x F).E fun y => pr (γ * (d n).val y) i * G x.1 a i a_1) = (↑M.D + 2) * ∑ x, ∑ x_1, ∑ i, (d n).μ.E fun a => (d n).share a x_1 i * (phase (coin ⋯) 1).E fun t => ((R n).out (c n) i x).E fun o => pr (γ * (d n).val a) x * H x ((R n).hear (c n) x (some ((t, x_1, i), o)))
    simp only [mul_sum (ι := Bool), sum_comm (γ := (d n).Len) (α := Bool)]
    --> ⊢ (∑ y, ∑ x, (d n).dx x * (coin ⋯).E fun a => (d n).μs.E fun F => ((R n).out (c n) F y).E fun a_1 => ((d n).K x F).E fun y_1 => pr (γ * (d n).val y_1) y * G x.1 a y a_1) = ∑ i, (↑M.D + 2) * ∑ x, ∑ i_1, (d n).μ.E fun a => (d n).share a x i_1 * (phase (coin ⋯) 1).E fun t => ((R n).out (c n) i_1 i).E fun o => pr (γ * (d n).val a) i * H i ((R n).hear (c n) i (some ((t, x, i_1), o)))
    refine sum_congr rfl fun s _ => ?_
    --> s : Bool;  x✝ : s ∈ univ
    --> ⊢ (∑ x, (d n).dx x * (coin ⋯).E fun a => (d n).μs.E fun F => ((R n).out (c n) F s).E fun a_1 => ((d n).K x F).E fun y => pr (γ * (d n).val y) s * G x.1 a s a_1) = (↑M.D + 2) * ∑ x, ∑ i, (d n).μ.E fun a => (d n).share a x i * (phase (coin ⋯) 1).E fun t => ((R n).out (c n) i s).E fun o => pr (γ * (d n).val a) s * H s ((R n).hear (c n) s (some ((t, x, i), o)))
    have e (k e F a) : H s ((R n).hear (c n) s (some ((some k, e, F), a))) = G e.1 k s a := by
      rcases e with ⟨i | i, _⟩
      --> snd✝ : (d n).Ξ;  i : Fin M.nc
      --> ⊢ H s ((R n).hear (c n) s (some ((some k, (Sum.inl i, snd✝), F), a))) = G (Sum.inl i, snd✝).1 k s a
      exacts [congrArg (H s) ((apply_ite ..).trans (ite_self _)), rfl]
    simp only [(d n).μ.sum_E, Disc.E_share, E_phase, e, Dst.E_comm (Pre.K ..), Dst.E_comm _ (coin _)]
  --> ⊢ (∑ i, cell i fun w => A.coin fun k => feel O (γ * w) (G i k)) = …
  rw [along_eq, Fintype.sum_sum_type]
  --> ⊢ ((∑ a₁, cell (Sum.inl a₁) fun w => A.coin fun k => feel O (γ * w) (G (Sum.inl a₁) k)) + ∑ a₂, cell (Sum.inr a₂) fun w => A.coin fun k => feel O (γ * w) (G (Sum.inr a₂) k)) = ∑ i, cell (Sum.inr i) fun w => A.coin fun c => feel O (γ * w) fun s a => H s (A.recv c (↑i) s a.1, A.recv c (↑i) s a.2)
  exact add_eq_right.2 (by simp [cell, Alg.coin, feel, G, letters, letter, h0])

theorem cost : ∃ K, ∀ c O, Mute c → LawsO R c O → ∃ u : ℕ → ℝ, (∀ n, (R n).cost (c n) / 2 ≤ u n) ∧ Lim u
    (M.along (fun i w => ((i + 1 / 2) * M.Δ / 2 - M.lam) * A.coin fun c =>
      ∑ s, ∫ x, ∫ x', (w * x.1 * x'.1) ^ s.toNat / (1 + w * x.1 * x'.1) *
        (A.use c i s x.2.1 x'.2.1).toNat ∂O s ∂O s) + K * feel O 1 fun _ => mis) := by
  obtain ⟨K, hK⟩ : ∃ K, Lim _ K := ⟨_, S.lim_len (u := fun n e => |fare e.1| * 2 * (1 + (d n).w e * (1 / M.δ) + 1 / M.δ))
    _ fun i _ _ h => (((h.mul_const _).const_add 1).add_const _).const_mul (|fare i| * 2)⟩
  --> K : ℝ
  --> hK : Lim (fun n => ∑ e, (d n).dx e * (|fare e.1| * 2 * (1 + (d n).w e * (1 / M.δ) + 1 / M.δ))) K
  refine ⟨K, fun c O h hO => ?_⟩
  --> c : (n : ℕ) → (d n).Inp (Two A.nb);  O : Bool → Measure (ℝ × Two A.na);  h : Mute c;  hO : LawsO R c O
  obtain ⟨e, he, H⟩ := S.roads (h.out R)
  --> e : ℕ → ℝ;  he : Lim e 0
  --> H : ∀ (n : ℕ) {O : Type} [inst : Fintype O] (φ : Bool → (d n).Fs → ((R n).port (c n)).O → O) (H : Kind M → O → O → ℝ) (c_1 : ℝ), (∀ (i : Kind M) (o o' : O), |H i o o'| ≤ c_1) → |(d n).roads (fun e G F s => (((R n).port (c n)).far e G F s).map (φ s F)) H - (d n).roads (fun x x_1 F s => ((R n).out (c n) F s).map (φ s F)) H| ≤ e n * c_1
  have hA := (R 0).valid
  --> hA : A.Valid
  obtain ⟨b, hb⟩ := Finite.exists_le fun x : _ × _ × _ => |bills hA x.1 x.2.1 x.2.2|
  --> b : ℝ;  hb : ∀ (i : Kind M × (Sig A × Sig A) × Sig A × Sig A), |bills hA i.1 i.2.1 i.2.2| ≤ b
  have h1 := S.lim_len (u := fun n e => fare e.1 * (coin hA).E fun k =>
    (d n).pairs ((R n).out (c n)) e fun s a a' => (A.use k (idx e.1) s a.1 a'.1).toNat) _ fun i _ _ hw =>
    (tendsto_finsetSum univ fun k _ => (hO.pairs hw fun s a a' => (A.use k (idx i) s a.1 a'.1).toNat).const_mul
      (A.damp k)).const_mul (fare i)
  --> h1 : Lim (fun n => ∑ e, (d n).dx e * (fare e.1 * (coin hA).E fun k => (d n).pairs ((R n).out (c n)) e fun s a a' => ↑(A.use k (idx e.1) s a.1 a'.1).toNat)) (∑ i, cell i fun x => fare i * ∑ c, A.damp c * ∑ s, ∫ (x_1 : ℝ × Two A.na), ∫ (x' : ℝ × Two A.na), (x * x_1.1 * x'.1) ^ s.toNat / (1 + x * x_1.1 * x'.1) * ↑(A.use c (idx i) s x_1.2.1 x'.2.1).toNat ∂O s ∂O s)
  refine ⟨_, fun n => ?_, lim_eq ((h1.add (hK.mul (hO.feel (fun n => (d n).f_nonneg) zero_le_one fun _ => mis))).add
    (he.mul_const (b / 2))) ?_⟩
  --> n : ℕ
  --> ⊢ (R n).cost (c n) / 2 ≤ (∑ e, (d n).dx e * (fare e.1 * (coin hA).E fun k => (d n).pairs ((R n).out (c n)) e fun s a a' => ↑(A.use k (idx e.1) s a.1 a'.1).toNat) + (∑ e, (d n).dx e * (|fare e.1| * 2 * (1 + (d n).w e * (1 / M.δ) + 1 / M.δ))) * (d n).μs.E fun a => ∑ s, pr (1 * (d n).f a) s * ((R n).out (c n) a s).E mis) + e n * (b / 2)
  · rw [Setup.cost]
    --> ⊢ (d n).roads (fun e G F s => (((R n).port (c n)).far e G F s).map (signed A s)) (bills ⋯) / 2 ≤ …
    linear_combination (d n).roads_bills hA ((R n).out (c n)) +
      le_of_abs_le (H n (fun s _ => signed A s) (bills hA) b fun i a a' => hb (i, a, a')) / 2
  --> ⊢ ((∑ i, cell i fun x => fare i * ∑ c, A.damp c * ∑ s, ∫ (x_1 : ℝ × Two A.na), ∫ (x' : ℝ × Two A.na), (x * x_1.1 * x'.1) ^ s.toNat / (1 + x * x_1.1 * x'.1) * ↑(A.use c (idx i) s x_1.2.1 x'.2.1).toNat ∂O s ∂O s) + K * feel O 1 fun x => mis) + 0 * (b / 2) = … + K * feel O 1 fun x => mis
  rw [along_eq, Fintype.sum_sum_type, zero_mul, add_zero, add_left_inj]
  exact add_eq_right.2 (by simp [cell, fare])

variable {R} (hR : Plays R)
include hR

omit S in
theorem excess (h : Mute c) (hQ : LawsQ c Q) : Lim (fun n => (R n).excess (c n))
    (∑ z, ∫ Y, max 0 (∑ off, ∑ o, C.tag Y off z * A.offer Y off z o *
      gibbs M.δ Q Y 0 off false fun l => (A.on o (Prod.fst ∘ l)).toNat - (!off).toNat) ∂lawY M) := by
  obtain ⟨e, -, h, -, he⟩ := h.pi (Fin (M.D + 2))
  --> e : (n : ℕ) → (d n).Y → ℝ
  --> h : ∀ (n : ℕ) (G G' : (d n).Fs) (y : (d n).Y) (s : Bool), (c n G y s).hel (c n G' y s) ≤ e n y
  --> he : Lim (fun n => (Dst.pi fun x => (d n).μ).E fun x => √(8 * ∑ i, e n (x i))) 0
  simp only [Setup.excess, ← Dst.sum_E]
  --> ⊢ Lim (fun n => ∑ i, (d n).μc.E fun a => max 0 (∑ s, ∑ o, ((R n).offer a s).p (i, o) * surplus (c n) a s o)) …
  refine tendsto_finsetSum _ fun z _ => hR.offer.lim (fun Y p => max 0 (∑ s, ∑ o, p s (z, o) *
    gibbs M.δ Q Y 0 s false fun l => (A.on o (Prod.fst ∘ l)).toNat - (!s).toNat)) fun x' Y p hY hp =>
    (lim_const 0).max <| tendsto_finsetSum _ fun s _ => tendsto_finsetSum _ fun o _ =>
    ((hp.apply_nhds s).apply_nhds _).mul (lim_of_abs_le (hQ.gibbs hY le_rfl ..) he fun n => ?_)
  --> z : Bool ⊕ C.Z;  x✝² : z ∈ univ;  x' : (n : ℕ) → (d n).Cy;  Y : ℝ;  p : Bool → Offer A → ℝ
  --> hY : Lim (fun n => (d n).cY (x' n)) Y;  hp : Lim (fun n s => ((R n).offer (x' n) s).p) p;  s : Bool
  --> x✝¹ : s ∈ univ;  o : Fin A.no;  x✝ : o ∈ univ;  n : ℕ
  --> ⊢ |surplus (c n) (x' n) s o - (Dst.pi fun x => (d n).μ).E ((d n).gib (c n fun x => (d n).y0) ((d n).cY (x' n)) 0 s false fun l => ↑(A.on o (Prod.fst ∘ l)).toNat - ↑(!s).toNat)| ≤ (Dst.pi fun x => (d n).μ).E fun x => √(8 * ∑ i, e n (x i))
  rw [surplus, ← Dst.E_sub]
  --> ⊢ |(d n).μc.E fun a => (((d n).pick a (x' n)).p s * ((d n).duo (c n) a (x' n) !s).E …) - (d n).gib (c n fun x => (d n).y0) ((d n).cY (x' n)) 0 s false (fun l => ↑(A.on o (Prod.fst ∘ l)).toNat - ↑(!s).toNat) a| ≤ …
  refine (Dst.abs_E ..).trans (Dst.E_mono _ fun x => ?_)
  --> x : (d n).Cy
  --> ⊢ |(((d n).pick x (x' n)).p s * ((d n).duo (c n) x (x' n) !s).E …) - (d n).gib (c n fun x => (d n).y0) ((d n).cY (x' n)) 0 s false … x| ≤ √(8 * ∑ i, e n (x i))
  simp only [Disc.gib, pw, if_neg Bool.false_ne_true, one_mul, zero_mul, add_zero, ← Disc.pick_bits, mul_assoc,
    ← mul_sum, ← mul_sub, ← Dst.E.eq_1, ← Dst.E_bind]
  --> ⊢ |((d n).pick x (x' n)).p s * ((((d n).duo (c n) x (x' n) !s).E …) - (((d n).bits x !s).bind fun a => Dst.pi fun i => c n (fun x => (d n).y0) (x i) (a i)).E fun l => …)| ≤ √(8 * ∑ i, e n (x i))
  grw [abs_mul, abs_of_nonneg (Dst.nonneg ..), Dst.p_le_one, Dst.abs_sub_le' (Dst.tv_le ..) fun _ => abs_bool_sub ..,
    one_mul, mul_one]
  --> ⊢ √(8 * ((d n).duo (c n) x (x' n) !s).hel …) ≤ √(8 * ∑ i, e n (x i))
  exact Real.sqrt_le_sqrt (mul_le_mul_of_nonneg_left ((d n).hel_town _ x fun i _ => h n _ _ (x i) _) (by simp))

theorem achieves {U} (hU : Achieves A U) (hε : 0 < ε) : ∃ k, ∀ᶠ n in 𝒰,
    M.lam + (R n).cost ((R n).inp k) / 2 + 4 * M.lam * (R n).excess ((R n).inp (k + 1)) ≤ U + ε := by
  choose Q hQ mQ using fun k => S.μ.exists_laws fun n => (R n).inp k fun _ => (d n).y0
  --> Q : ℕ → Bool → Measure (ℝ × Two A.nb)
  --> hQ : ∀ (k : ℕ), Laws (fun n => (d n).μ) (fun n => (d n).val) (fun n => (R n).inp k fun x => (d n).y0) (Q k)
  --> mQ : ∀ (k : ℕ) (s : Bool), Measure.map Prod.fst (Q k s) = M.μ
  choose O hO mO using fun k => S.ν.exists_laws fun n => (R n).out ((R n).inp k)
  --> O : ℕ → Bool → Measure (ℝ × Two A.na)
  --> hO : ∀ (k : ℕ), Laws (fun n => (d n).μs) (fun n => (d n).f) (fun n => (R n).out ((R n).inp k)) (O k)
  --> mO : ∀ (k : ℕ) (s : Bool), Measure.map Prod.fst (O k s) = M.ν
  obtain ⟨K, hK⟩ := S.cost R
  --> K : ℝ
  --> hK : ∀ (c : (n : ℕ) → (d n).Inp (Two A.nb)) (O : Bool → Measure (ℝ × Two A.na)), Mute c → LawsO R c O → ∃ u, (∀ (n : ℕ), (R n).cost (c n) / 2 ≤ u n) ∧ Lim u ((M.along fun i w => ((↑i + 1 / 2) * M.Δ / 2 - M.lam) * A.coin fun c => ∑ s, ∫ (x : ℝ × Two A.na), ∫ (x' : ℝ × Two A.na), (w * x.1 * x'.1) ^ s.toNat / (1 + w * x.1 * x'.1) * ↑(A.use c i s x.2.1 x'.2.1).toNat ∂O s ∂O s) + K * feel O 1 fun x => mis)
  obtain ⟨e, he, hε⟩ := exists_pos_mul_lt hε (|K| + 1)
  --> e : ℝ;  he : 0 < e;  hε : (|K| + 1) * e < ε
  have fQ (k) {γ} := (hQ k).feel (γ := γ) fun n => (d n).val_nonneg
  --> fQ : ∀ (k : ℕ) {γ : ℝ}, 0 ≤ γ → ∀ (H : Bool → Two A.nb → ℝ), Lim (fun n => (d n).μ.E fun a => ∑ s, pr (γ * (d n).val a) s * ((R n).inp k (fun x => (d n).y0) a s).E (H s)) (feel (Q k) γ H)
  have fO (k) {γ} := (hO k).feel (γ := γ) fun n => (d n).f_nonneg
  --> fO : ∀ (k : ℕ) {γ : ℝ}, 0 ≤ γ → ∀ (H : Bool → Two A.na → ℝ), Lim (fun n => (d n).μs.E fun a => ∑ s, pr (γ * (d n).f a) s * ((R n).out ((R n).inp k) a s).E (H s)) (feel (O k) γ H)
  refine (hU Q O ⟨mQ, mO, fun γ hγ H => tendsto_nhds_unique (fQ 0 hγ _) ?_,
    fun γ hγ H => tendsto_nhds_unique (fQ 0 hγ _) ?_, fun k γ hγ H => tendsto_nhds_unique (fO k hγ _) ?_,
    fun k γ hγ H => S.road R (S.mute_inp R k) (hO k) (hQ (k + 1)) hγ⟩ e he).imp fun k ⟨h1, h2⟩ => ?_
  --> γ : ℝ;  hγ : γ ≥ 0;  H : Bool → Fin A.nb → ℝ
  --> ⊢ Tendsto (fun n => (d n).μ.E fun a => ∑ s, pr (γ * (d n).val a) s * ((R n).inp 0 (fun x => (d n).y0) a s).E fun l => H s l.1) 𝒰 (𝓝 (∑ s, ∫ (y : ℝ), (γ * y) ^ s.toNat / (1 + γ * y) * ∑ l, A.init y s l * H s l ∂M.μ))
  · simp only [Setup.inp, Dst.E_sig, Dst.E_const, ← Dst.sum_E, pow_toNat]
    --> ⊢ Tendsto (fun n => ∑ i, (d n).μ.E fun a => pr (γ * (d n).val a) i * ((R n).init a i).E fun a => H i a) 𝒰 (𝓝 (∑ x, ∫ (y : ℝ), pw (γ * y) x / (1 + γ * y) * ∑ l, A.init y x l * H x l ∂M.μ))
    exact tendsto_finsetSum _ fun s _ => hR.init.lim (fun y p => pr (γ * y) s * ∑ l, p s l * H s l) fun _ _ _ hy hp =>
      (lim_pr (hy.const_mul γ) (fun n => mul_nonneg hγ ((d n).val_nonneg _)) s).mul
        (tendsto_finsetSum _ fun l _ => ((hp.apply_nhds s).apply_nhds l).mul_const _)
  --> γ : ℝ;  hγ : γ ≥ 0;  H : Bool → Fin A.nb → ℝ
  --> ⊢ Tendsto (fun n => (d n).μ.E fun a => ∑ s, pr (γ * (d n).val a) s * ((R n).inp 0 (fun x => (d n).y0) a s).E fun l => H s l.2) 𝒰 (𝓝 (feel (Q 1) γ fun s l => H s l.1))
  · simp only [Setup.shift]
    --> ⊢ Tendsto (fun n => (d n).μ.E fun a => ∑ x, pr (γ * (d n).val a) x * ((R n).inp 1 (fun x => (d n).y0) a x).E fun x_1 => H x x_1.1) 𝒰 …
    exact fQ 1 hγ _
  --> k : ℕ;  γ : ℝ;  hγ : γ ≥ 0;  H : Bool → Fin A.na × Fin A.na → ℝ
  --> ⊢ Tendsto (fun n => (d n).μs.E fun a => ∑ s, pr (γ * (d n).f a) s * ((R n).out ((R n).inp k) a s).E (H s)) 𝒰 (𝓝 (∫ (Y : ℝ), ∑ off, ∑ z, ∑ o, C.tag Y off z * A.offer Y off z o * ∑ s, gibbs M.δ (Q k) Y γ off s fun l => (∑ j, H s (A.send o j (Prod.fst ∘ l), A.send o j (Prod.snd ∘ l))) / (↑M.D + 2) ∂lawY M))
  · simp only [Pre.μs, Dst.E_pi_sum, Setup.pr_out, Dst.E_comm _ (Disc.μc _)]
    --> ⊢ Tendsto (fun n => (d n).μc.E fun b => (Dst.pi fun x => (d n).μ).E fun a => ∑ x, ∑ off, ((R n).offer b off).E fun o => (d n).gib ((R n).inp k fun x => (d n).y0) ((d n).cY b) γ off x (fun l => (∑ j, H x (say A (j, l, o))) / (↑M.D + 2)) a) 𝒰 …
    refine lim_eq (hR.offer.lim (fun Y p => ∑ off, ∑ o, p off o * ∑ s, gibbs M.δ (Q k) Y γ off s
      fun l => (∑ j, H s (say A (j, l, o))) / (M.D + 2)) fun x Y p hY hp => ?_) ?_
    --> x : (n : ℕ) → (d n).Cy;  Y : ℝ;  p : Bool → Offer A → ℝ;  hY : Lim (fun n => (d n).cY (x n)) Y
    --> hp : Lim (fun n s => ((R n).offer (x n) s).p) p
    --> ⊢ Lim (fun n => (Dst.pi fun x => (d n).μ).E fun a => ∑ x_1, ∑ off, ((R n).offer (x n) off).E fun o => (d n).gib ((R n).inp k fun x => (d n).y0) ((d n).cY (x n)) γ off x_1 (fun l => (∑ j, H x_1 (say A (j, l, o))) / (↑M.D + 2)) a) (∑ off, ∑ o, p off o * ∑ s, gibbs M.δ (Q k) Y γ off s fun l => (∑ j, H s (say A (j, l, o))) / (↑M.D + 2))
    · refine (tendsto_finsetSum _ fun off _ => tendsto_finsetSum _ fun o _ => ((hp.apply_nhds off).apply_nhds o).mul
        (tendsto_finsetSum _ fun s _ => (hQ k).gibbs hY hγ ..)).congr fun n => ?_
      --> n : ℕ
      --> ⊢ ∑ c, ∑ c_1, ((R n).offer (x n) c).p c_1 * ∑ c_2, (Dst.pi fun x => (d n).μ).E ((d n).gib ((R n).inp k fun x => (d n).y0) ((d n).cY (x n)) γ c c_2 fun l => (∑ j, H c_2 (say A (j, l, c_1))) / (↑M.D + 2)) = …
      conv_rhs => enter [2, _]; rw [sum_comm]
      --> ⊢ … = (Dst.pi fun x => (d n).μ).E fun x_1 => ∑ y, ∑ x_2, ((R n).offer (x n) y).E fun o => (d n).gib ((R n).inp k fun x => (d n).y0) ((d n).cY (x n)) γ y x_2 (fun l => (∑ j, H x_2 (say A (j, l, o))) / (↑M.D + 2)) x_1
      simp only [← Dst.E.eq_1, ← Dst.sum_E, Dst.E_comm (Setup.offer ..)]
    --> ⊢ ∫ (x : ℝ), ∑ off, ∑ o, (fun s o => C.tag x s o.1 * A.offer x s o.1 o.2) off o * ∑ s, gibbs M.δ (Q k) x γ off s fun l => (∑ j, H s (say A (j, l, o))) / (↑M.D + 2) ∂lawY M = ∫ (Y : ℝ), … ∂lawY M
    simp only [Fintype.sum_prod_type, say, Function.comp_def]
  --> k : ℕ
  --> x✝ : worth A (Q (k + 1)) (O k) ≤ U + e ∧ (feel (O k) 1 fun x a => if a.1 = a.2 then 0 else 1) ≤ e
  --> h1 : worth A (Q (k + 1)) (O k) ≤ U + e;  h2 : (feel (O k) 1 fun x a => if a.1 = a.2 then 0 else 1) ≤ e
  obtain ⟨u, h, hu⟩ := hK _ _ (S.mute_inp R k) (hO k)
  --> u : ℕ → ℝ;  h : ∀ (n : ℕ), (R n).cost ((R n).inp k) / 2 ≤ u n
  --> hu : Lim u ((M.along fun i w => ((↑i + 1 / 2) * M.Δ / 2 - M.lam) * A.coin fun c => ∑ s, ∫ (x : ℝ × Two A.na), ∫ (x' : ℝ × Two A.na), (w * x.1 * x'.1) ^ s.toNat / (1 + w * x.1 * x'.1) * ↑(A.use c i s x.2.1 x'.2.1).toNat ∂O k s ∂O k s) + K * feel (O k) 1 fun x => mis)
  have h0 := ge_of_tendsto' (fO k zero_le_one fun _ => mis) fun n => Dst.le_E _ fun F => sum_nonneg' fun s =>
    mul_nonneg (pr_nonneg (mul_nonneg zero_le_one ((d n).f_nonneg F)) s) (Dst.le_E _ mis_nonneg)
  --> h0 : 0 ≤ feel (O k) 1 fun x => mis
  replace h2 : feel (O k) 1 (fun _ => mis) ≤ e := h2
  --> h2 : (feel (O k) 1 fun x => mis) ≤ e
  rw [worth] at h1
  refine (((hu.const_add M.lam).add ((excess hR (S.mute_inp R (k + 1)) (hQ _)).const_mul (4 * M.lam))).eventually_le_const
    (u := U + ε) ?_).mono fun n hn => by linear_combination hn + h n
  linear_combination h1 + hε + mul_le_mul (le_abs_self K) h2 h0 (abs_nonneg K)

end Fine

end

end GT.Plant

end

section -- Gen2.Lat.Lim


/-! The box. The program computes the limits of its events. -/

namespace GT.Lat
open Filter Topology Finset Real Numerics Lev

noncomputable section
attribute [-simp] CharP.cast_eq_zero BooleanRing.mul_add_mul Nat.sub_eq_zero_of_le

def atoms (g a : ℕ) (s : Bool) (γ : ℝ) : ℝ := ∑ k ∈ range Qnf, Qout g a s.toNat k * bit s γ (Qf k)

def tab (b s i : ℕ) : ℝ := if b = 0 then 1 else if b ≤ An ∧ Qa ≤ i ∧ i < Qa + Qna then Qinit (b - 1) s (i - Qa) else 0

@[simps -fullyApplied] def box (M : DE.Model) : Box where
  toRule := ⟨An, Ano, Ank, Aneed, Adamp, fun c s => Areach c s.toNat, fun s => Aatom s.toNat⟩
  M := M
  N := 522
  y i := Qy (2 * i)
  p i := Qp i + if i = 0 then M.D + 2 - Qmass else 0
  G σ b s i := QG σ.toNat b s.toNat i + if b = 0 then if i = 0 then M.D + 2 - Qmass else 0 else 0
  out σ b s γ := atoms σ.toNat (b - 1) s γ + sgn σ * (Qc0 + Qeps / 820 * γ ^ (0.41 : ℝ))
  init b s y := tab b s.toNat (if y = 0 then 0 else ⌊2 * log y + 282.5⌋₊)
  K := QK
  ε := Qeps

abbrev toy (D : ℕ) : Box := box ⟨Lbeta, Qy 164, 0, 0.03, 0, 600, 0, D, 0⟩

abbrev pp := part fun i => Qy (2 * i)

def hom (n : ℕ) : Poly →ₐ[ℝ] Six := AddMonoidAlgebra.lift ℝ Six Mono
  { toFun x := (x.toAdd.map fun a => mark a.2 (Qy (2 * a.1) ^ a.2.toNat • itm n (2 * a.1))).prod, map_one' := rfl, map_mul' := by simp }

def img (P : Poly) (n : ℕ) : Six := mark false (itm n 164) * hom n P

theorem co_img (P n) {u} (h : u ≤ 2) :
    co u (img P n) = ∑ x ∈ P.coeff.support, P.coeff x • pp u x • ((164 ::ₘ x.map (2 * ·.1)).map (itm n)).prod := by
  rw [img, hom, AddMonoidAlgebra.lift_apply, Finsupp.sum, mul_sum, map_sum]
  --> ⊢ ∑ x ∈ P.coeff.support, (co u) (mark false (itm n 164) * P.coeff x • { toFun := fun x => (Multiset.map (fun a => mark a.2 (Qy (2 * a.1) ^ a.2.toNat • itm n (2 * a.1))) (Multiplicative.toAdd x)).prod, map_one' := ⋯, map_mul' := ⋯ } (Multiplicative.ofAdd x)) = …
  refine sum_congr rfl fun x i => ?_
  --> x : Mono;  i : x ∈ P.coeff.support
  --> ⊢ (co u) (mark false (itm n 164) * P.coeff x • { toFun := fun x => (Multiset.map (fun a => mark a.2 (Qy (2 * a.1) ^ a.2.toNat • itm n (2 * a.1))) (Multiplicative.toAdd x)).prod, map_one' := ⋯, map_mul' := ⋯ } (Multiplicative.ofAdd x)) = P.coeff x • pp u x • (Multiset.map (itm n) (164 ::ₘ Multiset.map (fun x => 2 * x.1) x)).prod
  have := co_prod (fun a => Qy (2 * a.1) ^ a.2.toNat • itm n (2 * a.1)) ((82, false) ::ₘ x) h
  --> this : (co u) (Multiset.map (fun a => mark a.2 (Qy (2 * a.1) ^ a.2.toNat • itm n (2 * a.1))) ((82, false) ::ₘ x)).prod = if bits ((82, false) ::ₘ x) = u then (Multiset.map (fun a => Qy (2 * a.1) ^ a.2.toNat • itm n (2 * a.1)) ((82, false) ::ₘ x)).prod else 0
  simp at this
  --> this : (co u) (mark false (itm n 164) * (Multiset.map … x).prod) = if bits ((82, false) ::ₘ x) = u then itm n 164 * (Multiset.map … x).prod else 0
  rw [mul_smul_comm, map_smul]
  --> ⊢ P.coeff x • (co u) (mark false (itm n 164) * …) = …
  refine congrArg _ (this.trans ?_); clear this i
  --> ⊢ (if bits ((82, false) ::ₘ x) = u then itm n 164 * (Multiset.map (fun a => Qy (2 * a.1) ^ a.2.toNat • itm n (2 * a.1)) x).prod else 0) = …
  rw [pp, part, show bits ((82, false) ::ₘ x) = bits x by simp [bits]]; /-> ⊢ (if bits x = u then … else 0) = (if bits x = u then (Multiset.map (fun a => Qy (2 * a.1) ^ a.2.toNat) x).prod else 0) • … -/ split <;> simp [Algebra.smul_def, map_multiset_prod, mul_left_comm]

def rd (t p u : ℕ) : (ℕ → Six) →+ ℝ :=
  .mk' (fun Z => ∑ k ∈ range (Qnk (Qcl t)), read t k (item t k p * co u (Z (Qnode t k)))) (by simp [mul_add, sum_add_distrib])

def pick (t p : ℕ) (f s : Bool) (Z : ℕ → Six) : ℝ := (bif f && s then 0 else Qy p ^ s.toNat) * rd t p (bif f then 0 else 2 - s.toNat) Z

def Lim (P : ℕ → Poly) (Z : ℕ → Six) : Prop := ∀ n < Qnn, Tendsto (fun D => img (P D) n) atTop (𝓝 (Z n))

def Tab (Z : ℕ → Six) (c : ℕ → ℕ → ℝ) : Prop := ∀ t < Qnu, ∀ f, c f.toNat t = Qw 0 t * Qtau t * pick t 0 f false Z

def top (n : ℕ) : Six := NN n 0 (An + 1)

variable {P Q : ℕ → Poly} {Z W : ℕ → Six} {n t b o : ℕ}

theorem Lim.add (h : Lim P Z) (k : Lim Q W) : Lim (P + Q) (Z + W) := fun n i =>
  ((h n i).add (k n i)).congr (by simp [img, mul_add])

theorem Lim.sub (h : Lim P Z) (k : Lim Q W) : Lim (P - Q) (Z - W) := fun n i =>
  ((h n i).sub (k n i)).congr (by simp [img, mul_sub])

theorem Lim.sum (s : Finset ℕ) {P Z : ℕ → _} (h : ∀ b ∈ s, Lim (P b) (Z b)) : Lim (∑ b ∈ s, P b) (∑ b ∈ s, Z b) := fun n i => by
  --> ⊢ Tendsto (fun D => img ((∑ b ∈ s, P b) D) n) atTop (𝓝 ((∑ b ∈ s, Z b) n))
  simpa [img, mul_sum] using tendsto_finsetSum s (h · · n i)

theorem isExp_up (a : Six) : IsExp a (up (up (up Complex.exp)) a) := .dual (.dual (.dual (isExp_exp _) rfl) rfl) rfl

theorem toNat_not (s) : (!s).toNat = 1 - s.toNat := by cases s <;> rfl

@[simp] theorem y_zero : Qy 0 = 0 := rfl

variable (F : LatFacts) (σ : Bool)
include F

theorem sane (M : DE.Model) (d : 100 ≤ M.D) : Sane (box M) := ⟨F.2.2.2.2.2.1.1.1, fun _ _ => rfl,
  fun _ b (h : An < b) => by simp [QG, h.not_ge, ne_zero_of_lt h]; rfl, fun σ s b h i k => by
  --> ⊢ (box M).G σ (b + 1) s i ≤ (box M).G σ b s i ∧ (box M).G σ b s i ≤ (box M).K * (box M).G (!σ) b s i
  obtain ⟨⟨K, -, -, -, -, -, -, m, -⟩, G, -⟩ := F.2.2.2.2.2.1
  --> K : 1 ≤ QK;  m : Qmass ≤ 100
  --> G : ∀ g < 2, ∀ s < 2, ∀ b < An + 1, ∀ i < 522, QG g (b + 1) s i ≤ QG g b s i ∧ QG g b s i ≤ QK * QG (1 - g) b s i
  obtain ⟨p, q⟩ := G _ σ.toNat_lt _ s.toNat_lt b (Nat.lt_succ_of_le h) i k
  --> p : QG σ.toNat (b + 1) s.toNat i ≤ QG σ.toNat b s.toNat i
  --> q : QG σ.toNat b s.toNat i ≤ QK * QG (1 - σ.toNat) b s.toNat i
  have e : 0 ≤ if b = 0 then if i = 0 then M.D + 2 - Qmass else 0 else 0 := ite_nonneg (ite_nonneg (by grw [m, ← d]; simp) le_rfl) le_rfl
  exact ⟨add_le_add p e, (add_le_add (toNat_not σ ▸ q) (le_mul_of_one_le_left e K)).trans (mul_add ..).ge⟩⟩

theorem item_zero (h : t < Qnu) (k) : item t k 0 = 1 := by
  obtain ⟨v, ⟨a, -⟩, b⟩ := item_near t k 0
  --> v : ℂ;  b : Du.fst (item t k 0) = keep (Qcl t) k (spot t 0) v * psi t k 0
  --> a : ‖v - 1‖ ≤ rexp (3 * Qbias (Qcl t) k * (Qx (Qtn t) * Qy 0)) - 1
  simp [sub_eq_zero] at a; ext; simp [a, b, psi, keep, spot, z_small F h]; /-> a : v = 1  ⊢ Du.snd (item t k 0) = Du.snd 1 -/ simp [item, z_small F h]

theorem Lim.rd (h : Lim P Z) (i : t < Qnu) (p u) : Tendsto (fun D => rd t p u (img (P D))) atTop (𝓝 (rd t p u Z)) := by
  refine tendsto_finsetSum _ fun k l => (Continuous.tendsto (f := fun z => read t k (_ * co u z)) ?_ _).comp
    (h _ (F.2.2.2.1.1 t i k (mem_range.1 l)).1)
  --> k : ℕ;  l : k ∈ range (Qnk (Qcl t))  ⊢ Continuous fun z => (read t k) (item t k p * (co u) z)
  have : FiniteDimensional ℝ Six := inferInstanceAs (FiniteDimensional ℝ (((ℂ × ℂ) × ℂ × ℂ) × (ℂ × ℂ) × ℂ × ℂ))
  have : T2Space Six := inferInstanceAs (T2Space (((ℂ × ℂ) × ℂ × ℂ) × (ℂ × ℂ) × ℂ × ℂ))
  exact (read t k ∘ₗ .mulLeft ℝ _ ∘ₗ co u).continuous_of_finiteDimensional

theorem hom_lin (h : n < Qnn) (D b) :
    hom n ((toy D).lin ((toy D).G σ b)) = (D + 2 : ℝ)⁻¹ • (LL n σ.toNat b + if b = 0 then (D + 2 - Qmass) • 1 else 0) := by
  have e (a c) : hom n (.single {a} c) = c • _ := (AddMonoidAlgebra.lift_single ..).trans (congrArg _ (mul_one _))
  --> e : ∀ (a : ℕ × Bool) (c : ℝ), (hom n) (AddMonoidAlgebra.single {a} c) = c • (fun a => mark a.2 (Qy (2 * a.1) ^ a.2.toNat • itm n (2 * a.1))) a
  simp only [← LL_eq F h, Box.lin, map_sum, e, div_eq_inv_mul, mul_smul, ← smul_sum, box, add_smul, sum_add_distrib]
  --> ⊢ (↑D + 2)⁻¹ • (∑ x, ∑ x_1 ∈ range 522, QG σ.toNat b x.toNat x_1 • mark x (Qy (2 * x_1) ^ x.toNat • itm n (2 * x_1)) + ∑ x, ∑ x_1 ∈ range 522, (if b = 0 then if x_1 = 0 then ↑D + 2 - Qmass else 0 else 0) • mark x (Qy (2 * x_1) ^ x.toNat • itm n (2 * x_1))) = (↑D + 2)⁻¹ • (∑ s, ∑ i ∈ range 522, QG σ.toNat b s.toNat i • mark s (Qy (2 * i) ^ s.toNat • itm n (2 * i)) + …)
  split <;> simp [item_zero F (F.2.2.2.1.2.1 n h).1, show mark true 0 = 0 ∧ mark false 1 = 1 from ⟨rfl, rfl⟩]

theorem hom_below (h : n < Qnn) (k : b ≠ 0) (D) : hom n ((toy D).below σ b) = 1 + (D + 2 : ℝ)⁻¹ • DD n σ.toNat b := by
  rw [Box.below, show (toy D).all = (toy D).lin ((toy D).G σ 0) from rfl, map_sub, hom_lin F σ h, hom_lin F σ h, if_neg k, if_pos rfl, DD]
  --> ⊢ (↑D + 2)⁻¹ • (LL n σ.toNat 0 + (↑D + 2 - Qmass) • 1) - (↑D + 2)⁻¹ • (LL n σ.toNat b + 0) = 1 + (↑D + 2)⁻¹ • (LL n σ.toNat 0 - LL n σ.toNat b - Qmass • 1)
  match_scalars <;> field

theorem lim_pow (k : b ≠ 0) (j) : Lim (fun D => (toy D).below σ b ^ (D + j)) (NN · σ.toNat b) := fun n h => by
  --> ⊢ Tendsto (fun D => img ((fun D => (toy D).below σ b ^ (D + j)) D) n) atTop (𝓝 ((fun x => NN x σ.toNat b) n))
  simpa only [img, map_pow, hom_below F σ h k, ← NN_eq F h] using ((isExp_up _).pow 2 j).const_mul _

theorem lim_all (j) : Lim (fun D => (toy D).all ^ (D + j)) (NN · σ.toNat (An + 1)) := by
  simpa [Box.below, Box.lin, QG] using lim_pow F σ An.add_one_ne_zero j

theorem lim_top (j) : Lim (fun D => (toy D).all ^ (D + j)) top := lim_all F false j

theorem Lim.lin (h : Lim P Z) (k : b ≠ 0) (j : ℕ) :
    Lim (fun D => (D + j) * (toy D).lin ((toy D).G σ b) * P D) fun n => LL n σ.toNat b * Z n := fun n i => by
  --> ⊢ Tendsto (fun D => img ((fun D => (↑D + ↑j) * (toy D).lin ((toy D).G σ b) * P D) D) n) atTop (𝓝 ((fun n => LL n σ.toNat b * Z n) n))
  refine (((to_one j 2).smul ((h n i).const_mul (LL n σ.toNat b))).congr fun D => ?_).trans (by rw [one_smul])
  --> D : ℕ  ⊢ ((↑D + ↑j) * (↑D + 2)⁻¹) • (LL n σ.toNat b * img (P D) n) = …
  simp only [img, map_mul, map_add, map_natCast, hom_lin F σ i, if_neg k, Algebra.smul_def]; /-> ⊢ (↑D + ↑j) * (algebraMap ℝ Six) (↑D + 2)⁻¹ * (LL n σ.toNat b * (mark false (itm n 164) * (hom n) (P D))) = mark false (itm n 164) * ((↑D + ↑j) * ((algebraMap ℝ Six) (↑D + 2)⁻¹ * (LL n σ.toNat b + 0)) * (hom n) (P D)) -/ ring

theorem lim_accept (h : b ≤ An) : ∃ Z : ℕ → ℕ → Six, (∀ o < Ano, Lim (fun D => (toy D).accept σ o (b + 1)) (Z o)) ∧ ∀ s, ∀ j < Qnj,
    |total (Qpj j) s.toNat (fun n u => ∑ o ∈ range Ano, QW (Qt n) (1 - u) o • co u (Z o n)) - atoms σ.toNat b s (Qy (Qpj j))| ≤ Qres j := by
  obtain ⟨m, p, q⟩ := row_eq F σ.toNat_lt b.add_one_pos (by omega)
  --> m : ℕ → Six
  --> p : ∀ n < Qnn, IsUnit (DD n (1 - σ.toNat) (min (b + 1) An + 1) - DD n (1 - σ.toNat) (min (b + 1) An)) ∧ m n * (DD n (1 - σ.toNat) (min (b + 1) An + 1) - DD n (1 - σ.toNat) (min (b + 1) An)) = NN n (1 - σ.toNat) (min (b + 1) An + 1) - NN n (1 - σ.toNat) (min (b + 1) An)
  --> q : ∀ s < 2, ∀ j < Qnj, excess σ.toNat (b + 1) s j (total (Qpj j) s fun n u => ∑ o ∈ cols (b + 1), QW (Qt n) (1 - u) o • (co u) (AA n σ.toNat (b + 1) o (m n))) ≤ 0
  simp only [excess, cols, if_neg (show b + 1 ≠ An + 2 by omega), sub_nonpos] at q
  --> q : ∀ s < 2, ∀ j < Qnj, |(total (Qpj j) s fun n u => ∑ o ∈ range Ano, …) - ∑ i ∈ range Qnf, Qout σ.toNat (b + 1 - 1) s i * Qko s j i| ≤ Qres j
  refine ⟨fun o n => AA n σ.toNat (b + 1) o (m n), fun o i => ?_, (q _ ·.toNat_lt)⟩; clear q
  --> o : ℕ;  i : o < Ano
  --> ⊢ Lim (fun D => (toy D).accept σ o (b + 1)) ((fun o n => AA n σ.toNat (b + 1) o (m n)) o)
  simp only [Box.accept, AA, tie_succ, ← toNat_not] at p ⊢
  --> p : ∀ n < Qnn, IsUnit (DD n (!σ).toNat (min (b + 1) An + 1) - DD n (!σ).toNat (min (b + 1) An)) ∧ m n * (DD n (!σ).toNat (min (b + 1) An + 1) - DD n (!σ).toNat (min (b + 1) An)) = NN n (!σ).toNat (min (b + 1) An + 1) - NN n (!σ).toNat (min (b + 1) An)
  --> ⊢ (long)
  rcases h.eq_or_lt with rfl | h
  --> h : An ≤ An
  --> p : ∀ n < Qnn, IsUnit (DD n (!σ).toNat (min (An + 1) An + 1) - DD n (!σ).toNat (min (An + 1) An)) ∧ m n * (DD n (!σ).toNat (min (An + 1) An + 1) - DD n (!σ).toNat (min (An + 1) An)) = NN n (!σ).toNat (min (An + 1) An + 1) - NN n (!σ).toNat (min (An + 1) An)
  --> ⊢ (long)
  · simpa using lim_all F _ 1
  --> h : b < An  ⊢ (long)
  rw [min_eq_left h] at p
  --> p : ∀ n < Qnn, IsUnit (DD n (!σ).toNat (b + 1 + 1) - DD n (!σ).toNat (b + 1)) ∧ m n * (DD n (!σ).toNat (b + 1 + 1) - DD n (!σ).toNat (b + 1)) = NN n (!σ).toNat (b + 1 + 1) - NN n (!σ).toNat (b + 1)
  --> ⊢ (long)
  have T (j) : Lim (fun D => tie (D + j) ((toy D).below (!σ) (b + 1 + 1)) ((toy D).below (!σ) (b + 1))) m := fun n i =>
    (isExp_up _).tie (isExp_up _) _ (hom_below F _ i (Nat.add_one_ne_zero _)) (hom_below F _ i b.add_one_ne_zero) (p n i).1
      (by rw [NN_eq F i, NN_eq F i, (p n i).2]) j
  have a := (F.2.2.2.2.1.2.2.1 o i (b + 1) (by omega)).1.ne'
  --> a : Aneed o (b + 1) ≠ 0  ⊢ (long)
  by_cases c : b + 1 < Aneed o (b + 1)
  --> c : b + 1 < Aneed o (b + 1)  ⊢ (long)
  · simpa [c, Nat.not_lt.2 h] using (T 0).lin F σ a 1
  --> c : ¬b + 1 < Aneed o (b + 1)  ⊢ (long)
  simpa [c, Nat.not_lt.2 h, two_mul, Box.below] using!
    ((((T 0).lin F (!σ) (b + 1).add_one_ne_zero 1).add ((T 1).add (T 1))).sub (lim_pow F (!σ) b.add_one_ne_zero 1)).sub (lim_pow F σ a 1)

theorem lap_eq (h : t < Qnu) (i : n < 2) : Qlap n t = rd t 0 (2 * n) top := by
  unfold Qlap; extract_lets f
  --> f : ℕ → ℝ  ⊢ ∑ k ∈ range (Qnk (Qcl t)), f (Qnode t k + Qnc) = (rd t 0 (2 * n)) top
  refine sum_congr rfl fun k l => ?_
  --> k : ℕ;  l : k ∈ range (Qnk (Qcl t))
  --> ⊢ f (Qnode t k + Qnc) = (read t k) (item t k 0 * (co (2 * n)) (top (Qnode t k)))
  have := F.2.2.2.1.1 t h k (mem_range.1 l)
  --> this : Qnode t k < Qnn ∧ Qt (Qnode t k) = t ∧ Qk (Qnode t k) = k
  change (cx _ f).re = _
  --> ⊢ (cx (Qnode t k) f).re = (read t k) (item t k 0 * (co (2 * n)) (top (Qnode t k)))
  slots [f, cx_ce F this.1, this, top, NN, co_six _ (show 2 * n ≤ 2 by omega), item_zero F h, one_mul]; /-> ⊢ ((cc (Qc (Qcl t) 0 k) * cx (Qnode t k) fun e => QN 0 (An + 1) e 0 (2 * n)) + cx (Qnode t k) fun e => QN 0 (An + 1) e 1 (2 * n)).re = (read t k) (dual (cx (Qnode t k) fun e => QN 0 (An + 1) e 0 (2 * n)) (cx (Qnode t k) fun e => QN 0 (An + 1) e 1 (2 * n))) -/ rfl

theorem tab_top : Tab top Qall := fun t h f => by cases f <;> simp [Qall, pick, lap_eq F h]

theorem lim_idle (h : o < Ano) : ∃ Z, Lim (fun D => (toy D).idle σ o) Z ∧ Tab Z (Qidle σ.toNat o) := by
  have J (b : ℕ) {a c} (k : c < a) := have p := lim_pow F σ b.add_one_ne_zero
    (p 2).add (((p 1).lin F σ b.add_one_ne_zero 2).sub ((p 1).lin F σ (ne_zero_of_lt k) 2))
  --> J : ∀ (b : ℕ) {a c : ℕ}, c < a → Lim ((fun D => (toy D).below σ (b + 1) ^ (D + 2)) + ((fun D => (↑D + ↑2) * (toy D).lin ((toy D).G σ (b + 1)) * (toy D).below σ (b + 1) ^ (D + 1)) - fun D => (↑D + ↑2) * (toy D).lin ((toy D).G σ a) * (toy D).below σ (b + 1) ^ (D + 1))) ((fun x => NN x σ.toNat (b + 1)) + ((fun n => LL n σ.toNat (b + 1) * NN n σ.toNat (b + 1)) - fun n => LL n σ.toNat a * NN n σ.toNat (b + 1)))
  have S (n j : ℕ) := Lim.sum {b ∈ range n | b + j < Aneed o (b + j)} fun b i => J b (mem_filter.1 i).2
  refine ⟨_, Eq.subst (motive := (Lim · _)) (funext fun D => ?_) ((S (An + 1) 0).sub (S An 1)), fun t i f => ?_⟩ <;> clear J S
  --> D : ℕ  ⊢ (long)
  · have e (b) : (toy D).lin ((toy D).G σ b) = (toy D).all - (toy D).below σ b := (sub_sub_cancel ..).symm
    simp only [Box.idle, sum_sub_distrib, Pi.sub_apply, Finset.sum_apply, Pi.add_apply, ← sub_mul, ← mul_sub, e, sub_sub_sub_cancel_left]
    refine congrArg₂ _ rfl ?_
    --> ⊢ ∑ x ∈ range An with x + 1 < Aneed o (x + 1), ((toy D).below σ (x + 1) ^ (D + 2) + (↑D + ↑2) * ((toy D).below σ (Aneed o (x + 1)) - (toy D).below σ (x + 1)) * (toy D).below σ (x + 1) ^ (D + 1)) = ∑ x ∈ range ((toy D).n + 1) with x < (toy D).need o x, ((toy D).below σ x ^ ((toy D).M.D + 2) + (↑(toy D).M.D + 2) * ((toy D).below σ ((toy D).need o x) - (toy D).below σ x) * (toy D).below σ x ^ ((toy D).M.D + 1))
    simp [sum_filter, sum_range_succ', show (toy D).below σ 0 = 0 from sub_self _]
  --> t : ℕ;  i : t < Qnu;  f : Bool  ⊢ (long)
  refine congrArg _ (.trans (b := rd t 0 (2 * (1 - f.toNat)) _) ?_ (by cases f <;> exact (one_mul _).symm))
  rw [sum_congr rfl fun b k => step_eq F i (by omega) (by have := F.2.2.2.2.1.2.2.1 o h b (mem_range.1 k); /-> b : ℕ;  k : b ∈ range (An + 1);  this : 0 < Aneed o b ∧ (b = An ∨ Aneed o (b + 1) ≤ Aneed o b)  ⊢ (if b < An then Aneed o (b + 1) else 0) ≤ Aneed o b -/ split <;> omega),
    sum_sub_distrib, (rd ..).map_sub, map_sum, map_sum]
  simp [sum_filter, sum_range_succ, rd, item_zero F i, sub_mul]
  exact sum_congr rfl fun _ k => by rw [if_pos (mem_range.1 k)]

end
end GT.Lat

end

section -- DE.Chord


/-! A bound on a chord of finite laws gives a bound on a chord that starts exactly at the trivial law. -/

namespace GT.Ord
open DE NNReal Real Finset

noncomputable section

variable {ι : Type*} [Fintype ι] {M : Model} {x : ι → Msg} {B : ℝ}

def atoms (x : ι → Msg) : (ι → ℝ) →ₗ[ℝ] Mes In := Fintype.linearCombination ℝ fun j => pt (toIn (x j))

theorem atoms_apply (p f) : atoms x p f = ∑ j, p j * f (toIn (x j)) := by simp [atoms, Fintype.linearCombination_apply]

theorem pos_atoms {p} (h : 0 ≤ p) : Pos (atoms x p) := .sum fun j _ => (on_pt (Set.mem_univ _)).smul (h j)

abbrev Slot (D : ℕ) := Fin (D + 1) ⊕ Fin (D + 2)

theorem avg_eq (D) (p : ι → ℝ) (F) : avg D p F = ∑ l : Slot D → ι, (∏ i, p (l i)) * F (l ∘ .inl) (l ∘ .inr) := by
  rw [avg, ← Fintype.sum_prod_type', ← (Equiv.sumArrowEquivProdArrow ..).sum_comp]
  --> ⊢ ∑ i, ((∏ i_1, p (((Equiv.sumArrowEquivProdArrow (Fin (D + 1)) (Fin (D + 2)) ι) i).1 i_1)) * ∏ i_1, p (((Equiv.sumArrowEquivProdArrow (Fin (D + 1)) (Fin (D + 2)) ι) i).2 i_1)) * F ((Equiv.sumArrowEquivProdArrow (Fin (D + 1)) (Fin (D + 2)) ι) i).1 ((Equiv.sumArrowEquivProdArrow (Fin (D + 1)) (Fin (D + 2)) ι) i).2 = …
  simp only [Fintype.prod_sum_type]; /-> ⊢ … = ∑ x, ((∏ a₁, p (x (Sum.inl a₁))) * ∏ a₂, p (x (Sum.inr a₂))) * F (x ∘ Sum.inl) (x ∘ Sum.inr) -/ rfl

theorem slots_atoms (hx : 0 ≤ x) {D} (w : Slot D → ι → ℝ) (a g) : outOp B 0 (slots fun i => atoms x (w i)) (t2 a g) =
    ∑ l : Slot D → ι, (∏ i, w i (l i)) * phi (exp (-B)) 0 (exp a) (exp g) (x ∘ l ∘ .inl, x ∘ l ∘ .inr) := by
  simp only [atoms, Fintype.linearCombination_apply, slots_sum, map_sum, map_smul, _root_.sum_apply, smul_apply,
    phi_eq (x := fun i => x _) fun _ => hx _]
  --> ⊢ ∑ x_1, (∏ i, w i (x_1 i)) • phi (rexp (-B)) 0 (rexp a) (rexp g) ((fun i => x (x_1 i)) ∘ Sum.inl, (fun i => x (x_1 i)) ∘ Sum.inr) = …
  rfl

theorem hard_atoms (hx : 0 ≤ x) (p a g) :
    hard M B (atoms x p) (t2 a g) = avg M.D p fun i j => phi (exp (-B)) 0 (exp a) (exp g) (x ∘ i, x ∘ j) :=
  (slots_atoms hx _ a g).trans (by rw [avg_eq])

theorem chord_weight {t τ c X : ℝ} (ht : t ≤ 1) (hτ : τ ∈ Set.Icc 0 1) (c0 : 0 ≤ c) (X0 : 0 ≤ X) (t0 : 0 ≤ t)
    (hc : ∀ k : ℕ, k * t - 1 ≤ c * X ^ k) (l : ι → Fin 3) {u v : ℝ} (h : |v| ≤ u) :
    (1 - τ) * ((∏ i, ![1, 1, 0] (l i)) * (u - v)) ≤
      (∏ i, ![1, 1 - τ * t, τ * t] (l i)) * (u - v) + 2 * τ * c * ((∏ i, ![1, X, 0] (l i)) * u) := by
  obtain ⟨k, j, e⟩ : ∃ k j : ℕ, ∀ a b : ℝ, ∏ i, ![1, a, b] (l i) = a ^ k * b ^ j :=
    ⟨#{i | l i = 1}, #{i | l i = 2}, fun a b => by rw [← prod_fiberwise' _ l]; /-> a b : ℝ  ⊢ ∏ j, ∏ i with l i = j, ![1, a, b] j = a ^ #{i | l i = 1} * b ^ #{i | l i = 2} -/ simp [Fin.prod_univ_three]⟩
  obtain ⟨τ0, τ1⟩ := hτ
  --> τ0 : 0 ≤ τ;  τ1 : τ ≤ 1
  have a : 0 ≤ 1 - τ * t := by nlinarith
  obtain ⟨b, u0, d⟩ : 0 ≤ u - v ∧ 0 ≤ u ∧ 0 ≤ u + v := by grind
  simp only [e, one_pow]
  --> ⊢ (1 - τ) * (1 * 0 ^ j * (u - v)) ≤ (1 - τ * t) ^ k * (τ * t) ^ j * (u - v) + 2 * τ * c * (X ^ k * 0 ^ j * u)
  cases j
  --> e : ∀ (a b : ℝ), ∏ i, ![1, a, b] (l i) = a ^ k * b ^ 0
  --> ⊢ (1 - τ) * (1 * 0 ^ 0 * (u - v)) ≤ (1 - τ * t) ^ k * (τ * t) ^ 0 * (u - v) + 2 * τ * c * (X ^ k * 0 ^ 0 * u)
  · grw [sub_eq_add_neg 1 (τ * t), ← one_add_mul_le_pow (by linarith) k]
    --> ⊢ (1 - τ) * (1 * 0 ^ 0 * (u - v)) ≤ (1 + ↑k * -(τ * t)) * (τ * t) ^ 0 * (u - v) + 2 * τ * c * (X ^ k * 0 ^ 0 * u)
    have := mul_le_mul_of_nonneg_left (hc k) (mul_nonneg τ0 b)
    --> this : τ * (u - v) * (↑k * t - 1) ≤ τ * (u - v) * (c * X ^ k)
    have : 0 ≤ τ * c * X ^ k * (u + v) := by positivity
    linarith
  --> e : ∀ (a b : ℝ), ∏ i, ![1, a, b] (l i) = a ^ k * b ^ (n✝ + 1)
  --> ⊢ (1 - τ) * (1 * 0 ^ (n✝ + 1) * (u - v)) ≤ (1 - τ * t) ^ k * (τ * t) ^ (n✝ + 1) * (u - v) + 2 * τ * c * (X ^ k * 0 ^ (n✝ + 1) * u)
  · simp; /-> ⊢ 0 ≤ (1 - τ * t) ^ k * (τ * t) ^ (n✝ + 1) * (u - v) -/ positivity

theorem chord_le (hx : 0 ≤ x) (hB : B ≤ bb M) {w : Fin 3 → ι → ℝ} (hw : 0 ≤ w) {A : Fin 3 → Mes In}
    (hA : ∀ j, Up (bb M) B (atoms x (w j)) (A j)) {t τ c X a g s : ℝ} (ht : t ∈ Set.Icc 0 1) (hτ : τ ∈ Set.Icc 0 1)
    (c0 : 0 ≤ c) (X0 : 0 ≤ X) (hc : ∀ k : ℕ, k * t - 1 ≤ c * X ^ k)
    (h : End M.D (exp (-B)) x (w 0 + w 1) (w 0 + (1 - t) • w 1 + t • w 2) (exp a) (exp g) s) :
    (1 - τ) * ot M (A 0 + A 1) (t2 a g) + τ * (s - 2 * c * ot M (A 0 + X • A 1) (t2 a g)) ≤
      ot M (mix τ (A 0 + A 1) (A 0 + (1 - t) • A 1 + t • A 2)) (t2 a g) := by
  obtain ⟨F, hF, h⟩ := h
  --> F : (Fin (M.D + 1) → ι) → (Fin (M.D + 2) → ι) → ℝ
  --> hF : ∀ (a_1 : Fin (M.D + 1) → ι) (b : Fin (M.D + 2) → ι), |F a_1 b| ≤ phi (rexp (-B)) 0 (rexp a) (rexp g) (x ∘ a_1, x ∘ b)
  --> h : ∀ t_1 ∈ Set.Icc 0 1, (1 - t_1) * avg M.D (w 0 + w 1) F + t_1 * s ≤ avg M.D ((1 - t_1) • (w 0 + w 1) + t_1 • (w 0 + (1 - t) • w 1 + t • w 2)) F
  let u (l : Slot M.D → Fin 3) := oo M (slots fun i => A (l i)) (t2 a g)
  let v (l : Slot M.D → Fin 3) := ∑ k : Slot M.D → ι, (∏ i, w (l i) (k i)) * F (k ∘ .inl) (k ∘ .inr)
  have uv (l) : |v l| ≤ u l := by
    refine le_trans ?_ (hard_le (fun i => hA (l i)) hB a g)
    --> ⊢ |v l| ≤ ((outOp B 0) (slots fun i => (atoms x) (w (l i)))) (t2 a g)
    grw [slots_atoms hx, abs_sum_le_sum_abs]
    --> ⊢ ∑ i, |(∏ i_1, w (l i_1) (i i_1)) * F (i ∘ Sum.inl) (i ∘ Sum.inr)| ≤ ∑ l_1, (∏ i, w (l i) (l_1 i)) * phi (rexp (-B)) 0 (rexp a) (rexp g) (x ∘ l_1 ∘ Sum.inl, x ∘ l_1 ∘ Sum.inr)
    refine sum_le_sum fun k _ => ?_
    --> k : Slot M.D → ι;  x✝ : k ∈ univ
    --> ⊢ |(∏ i, w (l i) (k i)) * F (k ∘ Sum.inl) (k ∘ Sum.inr)| ≤ (∏ i, w (l i) (k i)) * phi (rexp (-B)) 0 (rexp a) (rexp g) (x ∘ k ∘ Sum.inl, x ∘ k ∘ Sum.inr)
    have : 0 ≤ ∏ i, w (l i) (k i) := prod_nonneg fun _ _ => hw _ _
    grw [abs_mul, abs_of_nonneg this, hF]
  have U (r : Fin 3 → ℝ) : ∑ l, (∏ i, r (l i)) * u l = ot M (∑ j, r j • A j) (t2 a g) := by
    simp [ot, pw, slots_sum, u]
  have V (r : Fin 3 → ℝ) : ∑ l, (∏ i, r (l i)) * v l = avg M.D (∑ j, r j • w j) F := by
    simp only [avg_eq, v, Finset.sum_apply, Fintype.prod_sum, mul_sum, sum_mul, Pi.smul_apply, smul_eq_mul,
      prod_mul_distrib, mul_assoc]
    --> ⊢ ∑ x, ∑ i, (∏ i, r (x i)) * ((∏ i_1, w (x i_1) (i i_1)) * F (i ∘ Sum.inl) (i ∘ Sum.inr)) = ∑ x, ∑ x_1, (∏ x, r (x_1 x)) * ((∏ x_2, w (x_1 x_2) (x x_2)) * F (x ∘ Sum.inl) (x ∘ Sum.inr))
    exact sum_comm
  have e := sum_le_sum (s := univ) fun l _ => chord_weight ht.2 hτ c0 X0 ht.1 hc l (uv l)
  --> e : ∑ i, (1 - τ) * ((∏ i_1, ![1, 1, 0] (i i_1)) * (u i - v i)) ≤ ∑ i, ((∏ i_1, ![1, 1 - τ * t, τ * t] (i i_1)) * (u i - v i) + 2 * τ * c * ((∏ i_1, ![1, X, 0] (i i_1)) * u i))
  simp only [sum_add_distrib, ← mul_sum, mul_sub, sum_sub_distrib, U, V] at e
  --> e : (1 - τ) * (ot M (∑ j, ![1, 1, 0] j • A j)) (t2 a g) - (1 - τ) * avg M.D (∑ j, ![1, 1, 0] j • w j) F ≤ (ot M (∑ j, ![1, 1 - τ * t, τ * t] j • A j)) (t2 a g) - avg M.D (∑ j, ![1, 1 - τ * t, τ * t] j • w j) F + 2 * τ * c * (ot M (∑ j, ![1, X, 0] j • A j)) (t2 a g)
  replace h := h τ hτ
  --> h : (1 - τ) * avg M.D (w 0 + w 1) F + τ * s ≤ avg M.D ((1 - τ) • (w 0 + w 1) + τ • (w 0 + (1 - t) • w 1 + t • w 2)) F
  rw [show (1 - τ) • _ + τ • _ = w 0 + (1 - τ * t) • w 1 + (τ * t) • w 2 by module] at h
  --> h : (1 - τ) * avg M.D (w 0 + w 1) F + τ * s ≤ avg M.D (w 0 + (1 - τ * t) • w 1 + (τ * t) • w 2) F
  rw [show mix τ _ _ = A 0 + (1 - τ * t) • A 1 + (τ * t) • A 2 by unfold mix; /-> ⊢ (1 - τ) • (A 0 + A 1) + τ • (A 0 + (1 - t) • A 1 + t • A 2) = A 0 + (1 - τ * t) • A 1 + (τ * t) • A 2 -/ module]
  --> ⊢ … ≤ (ot M (A 0 + (1 - τ * t) • A 1 + (τ * t) • A 2)) (t2 a g)
  simp [Fin.sum_univ_three] at e
  --> e : (1 - τ) * (ot M (A 0 + A 1)) (t2 a g) ≤ (ot M (A 0 + (1 - τ * t) • A 1 + (τ * t) • A 2)) (t2 a g) - avg M.D (w 0 + (1 - τ * t) • w 1 + (τ * t) • w 2) F + 2 * τ * c * (ot M (A 0 + X • A 1)) (t2 a g) + (1 - τ) * avg M.D (w 0 + w 1) F
  linarith

theorem exp_tail {X : ℝ} (hX : 2 ≤ X) {N : ℕ} (hN : 0 < N) (k : ℕ) : k * (N : ℝ)⁻¹ - 1 ≤ (N * X ^ (N + 1))⁻¹ * X ^ k := by
  rcases le_or_gt k N with h | h
  --> h : k ≤ N
  · exact le_trans (b := 0) (by grw [h]; simp [field]) (by positivity)
  --> h : N < k
  obtain ⟨j, rfl⟩ := Nat.exists_eq_add_of_le h
  --> j : ℕ;  h : N < N.succ + j  ⊢ ↑(N.succ + j) * (↑N)⁻¹ - 1 ≤ (↑N * X ^ (N + 1))⁻¹ * X ^ (N.succ + j)
  grw [pow_add X _ j, ← show (j + 1 : ℝ) ≤ X ^ j by grw [← hX]; /-> ⊢ ↑j + 1 ≤ 2 ^ j -/ exact_mod_cast j.lt_two_pow_self]
  --> ⊢ ↑(N.succ + j) * (↑N)⁻¹ - 1 ≤ (↑N * X ^ (N + 1))⁻¹ * (X ^ N.succ * (↑j + 1))
  simp [field]; /-> ⊢ ↑N + 1 + ↑j ≤ ↑j + 1 + ↑N -/ linarith

/-- The price of using the test `(a', g')` in place of `(a, g)`. -/
def fac (a g a' g' : ℝ) : ℝ := min 1 (exp a / exp a') * min 1 (exp g' / exp g)

theorem fac_pos (a g a' g') : 0 < fac a g a' g' := by unfold fac; /-> ⊢ 0 < min 1 (rexp a / rexp a') * min 1 (rexp g' / rexp g) -/ positivity

theorem On.fac_le {V : Mes In} (h : Pos V) (a g a' g') : fac a g a' g' * V (Ord.t2 a' g') ≤ V (Ord.t2 a g) := by
  refine (V.map_smul _ _).ge.trans (h.mono fun x _ => ?_)
  --> x : In;  x✝ : x ∈ Set.univ  ⊢ (fac a g a' g' • Ord.t2 a' g') x ≤ (Ord.t2 a g) x
  simp only [ContinuousMap.smul_apply, smul_eq_mul, t2_apply, fac, div_eq_mul_inv (hm ..)]
  --> ⊢ min 1 (rexp a / rexp a') * min 1 (rexp g' / rexp g) * (hm (↑x.2.1) (rexp a' * ↑x.2.2) * (1 + rexp g' * ↑x.1)⁻¹) ≤ hm (↑x.2.1) (rexp a * ↑x.2.2) * (1 + rexp g * ↑x.1)⁻¹
  rw [mul_mul_mul_comm, ← hm_mul]
  --> ⊢ hm (min 1 (rexp a / rexp a') * ↑x.2.1) (min 1 (rexp a / rexp a') * (rexp a' * ↑x.2.2)) * (min 1 (rexp g' / rexp g) * (1 + rexp g' * ↑x.1)⁻¹) ≤ …
  gcongr hm ?_ ?_ * ?_
  --> ⊢ 0 ≤ hm (↑x.2.1) (rexp a * ↑x.2.2)
  · unfold hm; /-> ⊢ 0 ≤ ↑x.2.1 * (rexp a * ↑x.2.2) / (↑x.2.1 + rexp a * ↑x.2.2) -/ positivity
  --> ⊢ min 1 (rexp a / rexp a') * ↑x.2.1 ≤ ↑x.2.1
  · grw [min_le_left, one_mul]
  --> ⊢ min 1 (rexp a / rexp a') * (rexp a' * ↑x.2.2) ≤ rexp a * ↑x.2.2
  · grw [min_le_right]; /-> ⊢ rexp a / rexp a' * (rexp a' * ↑x.2.2) ≤ rexp a * ↑x.2.2 -/ simp [field]
  --> ⊢ min 1 (rexp g' / rexp g) * (1 + rexp g' * ↑x.1)⁻¹ ≤ (1 + rexp g * ↑x.1)⁻¹
  · rw [← div_eq_mul_inv, ← one_div, div_le_div_iff₀ (by positivity) (by positivity), mul_add]
    --> ⊢ min 1 (rexp g' / rexp g) * 1 + min 1 (rexp g' / rexp g) * (rexp g * ↑x.1) ≤ 1 * (1 + rexp g' * ↑x.1)
    nth_grw 1 [min_le_left, min_le_right]; /-> ⊢ 1 * 1 + rexp g' / rexp g * (rexp g * ↑x.1) ≤ 1 * (1 + rexp g' * ↑x.1) -/ simp [field]

theorem end_of_fac (hx : 0 ≤ x) {D p q a g a' g' s s'} (h : End D (exp (-B)) x p q (exp a') (exp g') s')
    (hs : s ≤ fac a g a' g' * s') : End D (exp (-B)) x p q (exp a) (exp g) s := by
  obtain ⟨F, hF, h⟩ := h
  --> F : (Fin (D + 1) → ι) → (Fin (D + 2) → ι) → ℝ
  --> hF : ∀ (a : Fin (D + 1) → ι) (b : Fin (D + 2) → ι), |F a b| ≤ phi (rexp (-B)) 0 (rexp a') (rexp g') (x ∘ a, x ∘ b)
  --> h : ∀ t ∈ Set.Icc 0 1, (1 - t) * avg D p F + t * s' ≤ avg D ((1 - t) • p + t • q) F
  have f := fac_pos a g a' g'
  --> f : 0 < fac a g a' g'
  refine ⟨fun i j => fac a g a' g' * F i j, fun i j => ?_, fun t ht => ?_⟩
  --> i : Fin (D + 1) → ι;  j : Fin (D + 2) → ι
  --> ⊢ |(fun i j => fac a g a' g' * F i j) i j| ≤ phi (rexp (-B)) 0 (rexp a) (rexp g) (x ∘ i, x ∘ j)
  · have := ((keeps_slots fun k => on_pt (Set.mem_univ (toIn (x (Sum.elim i j k))))).pos B 0).fac_le a g a' g'
    --> this : fac a g a' g' * ((outOp B 0) (slots fun k => pt (toIn (x (Sum.elim i j k))))) (t2 a' g') ≤ ((outOp B 0) (slots fun k => pt (toIn (x (Sum.elim i j k))))) (t2 a g)
    simp only [phi_eq (x := fun i => x _) fun _ => hx _] at this
    --> this : fac a g a' g' * phi (rexp (-B)) 0 (rexp a') (rexp g') ((fun i_1 => x (Sum.elim i j i_1)) ∘ Sum.inl, (fun i_1 => x (Sum.elim i j i_1)) ∘ Sum.inr) ≤ phi (rexp (-B)) 0 (rexp a) (rexp g) ((fun i_1 => x (Sum.elim i j i_1)) ∘ Sum.inl, (fun i_1 => x (Sum.elim i j i_1)) ∘ Sum.inr)
    grw [abs_mul, abs_of_pos f, hF]; /-> ⊢ fac a g a' g' * phi (rexp (-B)) 0 (rexp a') (rexp g') (x ∘ i, x ∘ j) ≤ … -/ exact this
  --> t : ℝ;  ht : t ∈ Set.Icc 0 1
  --> ⊢ ((1 - t) * avg D p fun i j => fac a g a' g' * F i j) + t * s ≤ avg D ((1 - t) • p + t • q) fun i j => fac a g a' g' * F i j
  · have e (p) : avg D p (fun i j => fac a g a' g' * F i j) = fac a g a' g' * avg D p F := by
      simp only [avg, mul_sum, mul_left_comm]
    grw [e, e, ← h t ht, hs]
    --> ⊢ (1 - t) * (fac a g a' g' * avg D p F) + t * (fac a g a' g' * s') ≤ fac a g a' g' * ((1 - t) * avg D p F + t * s')
    exacts [by linarith, ht.1]

theorem abs_avg (hx : 0 ≤ x) {F : (Fin _ → ι) → (Fin _ → ι) → ℝ} {a g} {p : ι → ℝ}
    (hF : ∀ i j, |F i j| ≤ phi (exp (-B)) 0 (exp a) (exp g) (x ∘ i, x ∘ j))
    (hp : 0 ≤ p) : |avg M.D p F| ≤ hard M B (atoms x p) (t2 a g) := by
  grw [hard_atoms hx, avg_eq, avg_eq, abs_sum_le_sum_abs]
  --> ⊢ ∑ i, |(∏ i_1, p (i i_1)) * F (i ∘ Sum.inl) (i ∘ Sum.inr)| ≤ ∑ l, (∏ i, p (l i)) * phi (rexp (-B)) 0 (rexp a) (rexp g) (x ∘ l ∘ Sum.inl, x ∘ l ∘ Sum.inr)
  refine sum_le_sum fun k _ => ?_
  --> k : Slot M.D → ι;  x✝ : k ∈ univ
  --> ⊢ |(∏ i, p (k i)) * F (k ∘ Sum.inl) (k ∘ Sum.inr)| ≤ (∏ i, p (k i)) * phi (rexp (-B)) 0 (rexp a) (rexp g) (x ∘ k ∘ Sum.inl, x ∘ k ∘ Sum.inr)
  have : 0 ≤ ∏ i, p (k i) := prod_nonneg fun _ _ => hp _
  grw [abs_mul, abs_of_nonneg this, hF]

/-- With perfect inputs the output is perfect. -/
theorem end_top (hx : 0 ≤ x) {p q a g s} (hp : 0 ≤ p) (hq : 0 ≤ q) (h : End M.D (exp (-B)) x p q (exp a) (exp g) s)
    (h0 : hard M B (atoms x p) (t2 a g) ≤ 0) : Seg M.D (exp (-B)) x p q (exp a) (exp g) 0 s := by
  obtain ⟨F, hF, h⟩ := h
  --> F : (Fin (M.D + 1) → ι) → (Fin (M.D + 2) → ι) → ℝ
  --> hF : ∀ (a_1 : Fin (M.D + 1) → ι) (b : Fin (M.D + 2) → ι), |F a_1 b| ≤ phi (rexp (-B)) 0 (rexp a) (rexp g) (x ∘ a_1, x ∘ b)
  --> h : ∀ t ∈ Set.Icc 0 1, (1 - t) * avg M.D p F + t * s ≤ avg M.D ((1 - t) • p + t • q) F
  have e {p} := abs_avg (p := p) hx hF
  --> e : ∀ {p : ι → ℝ}, 0 ≤ p → |avg M.D p F| ≤ (hard M B ((atoms x) p)) (t2 a g)
  intro t ht
  --> t : ℝ;  ht : t ∈ Set.Icc 0 1
  --> ⊢ (1 - t) * 0 + t * s ≤ avg M.D ((1 - t) • p + t • q) fun a_1 b => phi (rexp (-B)) 0 (rexp a) (rexp g) (x ∘ a_1, x ∘ b)
  grw [← hard_atoms hx, ← e (convex_Ici (0 : ι → ℝ) hp hq (sub_nonneg.2 ht.2) ht.1 (by simp)), ← le_abs_self, ← h t ht]
  --> ⊢ (1 - t) * 0 + t * s ≤ (1 - t) * avg M.D p F + t * s
  nlinarith [abs_le.1 (e hp), ht.2]

end

end GT.Ord

end

section -- Cut.Tree


/-! Random trees hung on the instance. A port is a mixture of trees, with the weights of the genie,
and the trees do not depend on the label of the port. -/

namespace GT.Cut
open Finset Setup

noncomputable section

variable {S V O : Type} [Fintype S] [Fintype V] [Fintype O] [DecidableEq S] [DecidableEq V] {N n : ℕ}
  {C τ : ℝ} {D : Setup S V N} {μ : D.It (S × Slot N) → ℝ} {s : S} {A : Finset (Slot N)} {v : Option V}
  {F : ∀ n, D.Cf n → D.Vis n → Fin n → ℝ} {p : O → ℝ}

theorem sum_swap_slot (k : S) (w w' : S → O → ℝ) (h : ∀ i ≠ k, w i = w' i) (φ : O → (S → O) → ℝ) :
    ∑ r, w' k r * ∑ o : S → O, (∏ i, w i (o i)) * φ r o =
      ∑ r, w k r * ∑ o : S → O, (∏ i, w' i (o i)) * φ (o k) (Function.update o k r) := by
  simp only [mul_sum, ← Fintype.sum_prod_type']
  --> ⊢ ∑ x, w' k x.1 * ((∏ i, w i (x.2 i)) * φ x.1 x.2) = ∑ x, w k x.1 * ((∏ i, w' i (x.2 i)) * φ (x.2 k) (Function.update x.2 k x.1))
  refine Fintype.sum_bijective (fun p => (p.2 k, Function.update p.2 k p.1))
    (Function.Involutive.bijective fun p => by simp) _ _ fun p => ?_
  --> p : O × (S → O)
  --> ⊢ w' k p.1 * ((∏ i, w i (p.2 i)) * φ p.1 p.2) = w k (p.2 k, Function.update p.2 k p.1).1 * ((∏ i, w' i ((p.2 k, Function.update p.2 k p.1).2 i)) * φ ((p.2 k, Function.update p.2 k p.1).2 k) (Function.update (p.2 k, Function.update p.2 k p.1).2 k (p.2 k, Function.update p.2 k p.1).1))
  have : ∏ i ∈ {k}ᶜ, w' i (Function.update p.2 k p.1 i) = ∏ i ∈ {k}ᶜ, w i (p.2 i) :=
    prod_congr rfl (by simp +contextual [h])
  simp only [Fintype.prod_eq_mul_prod_compl k, this, Function.update_self, Function.update_idem,
    Function.update_eq_self]
  --> ⊢ w' k p.1 * ((w k (p.2 k) * ∏ i ∈ {k}ᶜ, w i (p.2 i)) * φ p.1 p.2) = w k (p.2 k) * ((w' k p.1 * ∏ i ∈ {k}ᶜ, w i (p.2 i)) * φ p.1 p.2)
  ring

theorem sum_view {π E} {K : S × Fin N → O → ℝ} {A k} (hk : k ∉ A) (φ : _ → View N V O → ℝ) :
    ∑ r, child π E K (s, k) r * ∑ o, view π E K Aᶜ s o * φ r o =
      ∑ o, view π E K (insert k A)ᶜ s o * φ (o k) (Function.update o k none) := by
  let w (A : Finset (Fin N)) (i) (r : Option (V × O)) :=
    if i ∈ A then (if r.isNone then 1 else 0) else child π E K (s, i) r
  have := sum_swap_slot k (w Aᶜ) (w (insert k A)ᶜ) (fun i hi => by simp [w, hi]) φ
  --> this : ∑ r, w (insert k A)ᶜ k r * ∑ o, (∏ i, w Aᶜ i (o i)) * φ r o = ∑ r, w Aᶜ k r * ∑ o, (∏ i, w (insert k A)ᶜ i (o i)) * φ (o k) (Function.update o k r)
  rw [show w (insert k A)ᶜ k = _ from funext fun _ => if_neg (by simp),
    show w Aᶜ k = _ from funext fun _ => if_pos (mem_compl.2 hk)] at this
  --> this : ∑ r, child π E K (s, k) r * ∑ o, (∏ i, w Aᶜ i (o i)) * φ r o = ∑ r, (fun x => if x.isNone = true then 1 else 0) r * …
  exact this.trans (by simp; /-> ⊢ ∑ x, (∏ x_1, w (Aᶜ.erase k) x_1 (x x_1)) * φ (x k) (Function.update x k none) = ∑ x, view π E K (Aᶜ.erase k) s x * φ (x k) (Function.update x k none) -/ rfl)

section

variable (Y : Sys D.π μ)

/-- A random tree and its root. -/
abbrev Bld := Samp Y fun n => D.Vis n × Fin n

/-- Something to hang on a star. -/
abbrev Att := Samp Y fun n => Fin n → D.Vis n

def leaf (s : S) (A : Finset (Slot N)) : Bld Y := (Samp.base Y s A).map fun _ i => (0, i)

def bare : Att Y := .pure Y fun _ _ => 0

def stick (u : Bool ⊕ D.Z) : Att Y := .pure Y fun _ i => offer (D.tagVec u i)

namespace Samp

variable {Y} (t t' : Bld Y) (a : Att Y) {B : O → Bld Y} {k : Slot N}

def eval (F : ∀ n, D.Cf n → D.Vis n → Fin n → ℝ) : ℝ :=
  Y.Ex fun n ω => t.run ω fun z => F n ω (z.1 + D.vis ω.2) z.2

def grow : Bld Y := (t.prod a).map fun _ z => (z.2 z.1.2 + z.1.1, z.1.2)

def via (v : Option V) : Att Y := t.map fun _ z i => offer (D.edgeVec v i z.2) + z.1

def Hid : Prop := t.Hidden fun _ => Prod.fst

structure Mix (p : O → ℝ) (B : O → Bld Y) : Prop where
  pos (o) : 0 ≤ p o
  eq : ∀ {C F}, (∀ n G i, Tame C (F n · G i)) → t.eval F = ∑ o, p o * (B o).eval F

theorem eval_const (c : ℝ) : t.eval (fun _ _ _ _ => c) = c := (t.norm fun _ _ => le_rfl).trans (Y.Ex_const c)

theorem eval_grow : (t.grow a).eval F = t.eval fun n ω G i => a.run ω fun e => F n ω (e i + G) i := by
  simp only [eval, grow, map, prod, add_assoc]

theorem grow_bare : t.grow (bare Y) = t := by simp only [grow, map, prod, bare, pure, zero_add]

theorem eval_via : (t.grow (t'.via v)).eval F =
    t'.eval fun n ω G i => t.run ω fun z => F n ω (offer (D.edgeVec v z.2 i) + (z.1 + G)) z.2 := by
  simp only [eval, grow, via, map, prod, t.lin.comm t'.lin, add_assoc, add_left_comm]

theorem eval_mix {h0 h1} (a : O → Att Y) : (t.grow (mix p h0 h1 a)).eval F = ∑ o, p o * (t.grow (a o)).eval F := by
  simp only [eval, grow, map, prod, mix, t.lin.sum, t.lin.mul, Y.Ex_sum, Y.Ex_mul]

theorem eval_leaf (hs : 0 < D.π s) : Y.Ex (fun n ω => Y.star s A ω (F n ω (D.vis ω.2))) = (leaf Y s A).eval F := by
  simp only [eval, leaf, map, run_base hs, zero_add]

theorem eval_tag (hs : 0 < D.π s) (hF : ∀ n G i, Tame C (F n · G i)) (u) :
    Y.Ex (fun n ω => Y.star s (insert k A) ω fun i =>
      F n (add ω (.tag u (i, k))) (D.vis (insert (.tag u (i, k)) ω.2)) i) =
      ((leaf Y s (insert k A)).grow (stick Y u.1)).eval F := by
  rw [eval_grow, ← eval_leaf hs]
  --> ⊢ … = Y.Ex fun n ω => Y.star s (insert k A) ω fun i => (stick Y u.1).run ω fun e => F n ω (e i + D.vis ω.2) i
  refine (Y.Ex_close fun n ω => Y.star_close fun i => (hF n _ i).2 (near_add ω _)).trans
    (Y.Ex_congr fun n ω _ => Y.star_congr fun i hi => ?_)
  --> n : ℕ;  ω : Conf S ((Bool ⊕ D.Z) × D.X.Seed) (Option V) N n;  x✝ : Ok D.π μ ω;  i : Fin n
  --> hi : i ∈ free ω.1 (used ω.2) s (insert k A)
  --> ⊢ F n ω (D.vis (insert (Item.tag u (i, k)) ω.2)) i = (stick Y u.1).run ω fun e => F n ω (e i + D.vis ω.2) i
  exact congrArg (F n ω · i) (vis_insert fun h => (mem_free.1 hi).2 k (mem_insert_self ..) (fst_mem_used h))

theorem eval_arc (hs : 0 < D.π s) (hF : ∀ n G i, Tame C (F n · G i)) (d v) {l} (hl : 0 < D.π l.1) :
    Y.Ex (fun n ω => Y.star s (insert k A) ω fun i => Y.port l ω fun h =>
      F n (add ω (arc d v (i, k) h)) (D.vis (insert (arc d v (i, k) h) ω.2)) i) =
      ((leaf Y s (insert k A)).grow ((leaf Y l.1 {l.2}).via v)).eval F := by
  rw [eval_grow, ← eval_leaf hs]
  --> ⊢ … = Y.Ex fun n ω => Y.star s (insert k A) ω fun i => (via (leaf Y l.1 {l.2}) v).run ω fun e => F n ω (e i + D.vis ω.2) i
  simp only [via, leaf, map, run_base hl, add_zero, Sys.port]
  --> ⊢ (Y.Ex fun n ω => Y.star s (insert k A) ω fun i => Y.star l.1 {l.2} ω fun i_1 => F n (add ω (arc d v (i, k) (i_1, l.2))) (D.vis (insert (arc d v (i, k) (i_1, l.2)) ω.2)) i) = Y.Ex fun n ω => Y.star s (insert k A) ω fun i => Y.star l.1 {l.2} ω fun x => F n ω (offer (D.edgeVec v i x) + D.vis ω.2) i
  refine (Y.Ex_close fun n ω => Y.star_close fun i => Y.star_close fun _ => (hF n _ i).2 (near_add ω _)).trans
    (Y.Ex_congr fun n ω _ => Y.star_congr fun i hi => Y.star_congr fun j _ => ?_)
  --> n : ℕ;  ω : Conf S ((Bool ⊕ D.Z) × D.X.Seed) (Option V) N n;  x✝¹ : Ok D.π μ ω;  i : Fin n
  --> hi : i ∈ free ω.1 (used ω.2) s (insert k A);  j : Fin n;  x✝ : j ∈ free ω.1 (used ω.2) l.1 {l.2}
  --> ⊢ F n ω (D.vis (insert (arc d v (i, k) (j, l.2)) ω.2)) i = F n ω (offer (D.edgeVec v i j) + D.vis ω.2) i
  rw [vis_insert (notMem_of_ends ((mem_free.1 hi).2 k (mem_insert_self ..)) (mem_arc.2 (.inl rfl)))]
  --> ⊢ F n ω (offer (D.vec (arc d v (i, k) (j, l.2))) + D.vis ω.2) i = F n ω (offer (D.edgeVec v i j) + D.vis ω.2) i
  cases d <;> simp only [arc, cond_false, cond_true, vec, edge_symm i j]

variable {t t'} (H : t.Mix p B)
include H

theorem Mix.sum : ∑ o, p o = 1 := by
  simpa only [eval_const, mul_one] using (H.eq fun _ _ _ => .const (le_refl |1|)).symm

theorem Mix.grow : (t.grow a).Mix p fun o => (B o).grow a := ⟨H.pos, fun hF => by
  --> ⊢ eval (Samp.grow t a) F✝ = ∑ o, p o * eval (Samp.grow (B o) a) F✝
  simp only [eval_grow]
  --> ⊢ (eval t fun n ω G i => a.run ω fun e => F✝ n ω (e i + G) i) = ∑ x, p x * eval (B x) fun n ω G i => a.run ω fun e => F✝ n ω (e i + G) i
  exact H.eq fun _ _ _ => a.tame_run fun _ => hF ..⟩

theorem Mix.via (t' : Bld Y) (v) : (t'.grow (t.via v)).Mix p fun o => t'.grow ((B o).via v) := ⟨H.pos, fun hF => by
  --> ⊢ eval (Samp.grow t' (Samp.via t v)) F✝ = ∑ o, p o * eval (Samp.grow t' (Samp.via (B o) v)) F✝
  simp only [eval_via]
  --> ⊢ (eval t fun n ω G i => t'.run ω fun z => F✝ n ω (offer (D.edgeVec v z.2 i) + (z.1 + G)) z.2) = ∑ x, p x * eval (B x) fun n ω G i => t'.run ω fun z => F✝ n ω (offer (D.edgeVec v z.2 i) + (z.1 + G)) z.2
  exact H.eq fun _ _ _ => t'.tame_run fun _ => hF ..⟩

theorem Mix.hid (h : t.Hid) {o} (ho : 0 < p o) : (B o).Hid :=
  hidden_of_harmonic B H.pos H.sum ho fun _ F hF => (h F hF).symm.trans (H.eq fun n G _ => hF n G)

end Samp

end

open Samp

variable {E : Ens (S × Fin N) V} {Y : Sys D.π (D.ens E τ)} {K : S × Fin N → O → ℝ} {B : O → Bld Y}

def Garbles (K : S × Fin N → O → ℝ) (B : O → Bld Y) : Prop :=
  ∀ l : S × Fin N, 0 < D.π l.1 → (leaf Y l.1 {some l.2}).Mix (K l) B

def branch (B : O → Bld Y) : Option (V × O) → Att Y
  | none => bare Y
  | some r => (B r.2).via (some r.1)

namespace Garbles

variable (H : Garbles K B) (hE : E.Valid D.π)
include H hE

theorem peel (hs : 0 < D.π s) {k} (hk : some k ∉ A) :
    (leaf Y s A).Mix (child D.π E K (s, k)) fun r => (leaf Y s (insert (some k) A)).grow (branch B r) where
  pos
    | none => sub_nonneg.2 ((div_le_one hs).2 (hE.load_le' D.π_nonneg (s, k)))
    | some (v, o) => sum_nonneg fun l _ => by
      --> ⊢ 0 ≤ E v (s, k) l / D.π (s, k).1 * K l o
      by_cases hl : 0 < D.π l.1
      --> hl : 0 < D.π l.1
      · exact mul_nonneg (div_nonneg (hE.nonneg ..) hs.le) ((H l hl).pos o)
      --> hl : ¬0 < D.π l.1
      · simp [hE.dead D.π_nonneg hl]
  eq {C F} hF := by
    --> ⊢ eval (leaf Y s A) F = ∑ o, child D.π E K (s, k) o * eval (grow (leaf Y s (insert (some k) A)) (branch B o)) F
    rw [← eval_leaf hs, Y.peel' hs hk (fun n ω i => (hF n (D.vis ω.2) i).1 ω) _
      fun d v l _ => eval_arc hs hF d v, D.around_road hE, D.room_road hE, eval_leaf hs, Fintype.sum_option,
      Fintype.sum_prod_type, add_div, sum_div]
    refine congrArg₂ _ (by rw [branch, grow_bare, child]; field) (sum_congr rfl fun v _ => ?_)
    --> v : V;  x✝ : v ∈ univ
    --> ⊢ (∑ l, E v (s, k) l * eval (grow (leaf Y s (insert (some k) A)) (via (leaf Y (l.1, some l.2).1 {(l.1, some l.2).2}) (some v))) F) / D.π s = ∑ y, child D.π E K (s, k) (some (v, y)) * eval (grow (leaf Y s (insert (some k) A)) (branch B (some (v, y)))) F
    simp only [child, branch, sum_mul, mul_assoc, sum_div]
    --> ⊢ ∑ i, E v (s, k) i * eval (grow (leaf Y s (insert (some k) A)) (via (leaf Y i.1 {some i.2}) (some v))) F / D.π s = ∑ y, ∑ x, E v (s, k) x / D.π s * (K x y * eval (grow (leaf Y s (insert (some k) A)) (via (B y) (some v))) F)
    refine .trans (sum_congr rfl fun l _ => ?_) sum_comm
    --> l : S × Fin N;  x✝ : l ∈ univ
    --> ⊢ E v (s, k) l * eval (grow (leaf Y s (insert (some k) A)) (via (leaf Y l.1 {some l.2}) (some v))) F / D.π s = ∑ y, E v (s, k) l / D.π s * (K l y * …)
    by_cases hl : 0 < D.π l.1
    --> hl : 0 < D.π l.1
    · rw [← mul_sum, ((H l hl).via ..).eq hF, div_mul_eq_mul_div]
    --> hl : ¬0 < D.π l.1
    · simp [hE.dead D.π_nonneg hl]

theorem roads (A : Finset (Fin N)) :
    ∃ B, ∀ s, 0 < D.π s → (leaf Y s (insert none (A.image some))).Mix (view D.π E K A s) B := by
  let w (s) (A : Finset (Fin N)) (i) (r : Option (V × O)) :=
    if i ∈ A then (if r.isNone then 1 else 0) else child D.π E K (s, i) r
  have hw {s} (hs : 0 < D.π s) (A o) : 0 ≤ view D.π E K A s o :=
    prod_nonneg fun i _ => ite_nonneg (by positivity) ((H.peel hE hs (notMem_empty _)).pos _)
  obtain ⟨A, rfl⟩ := compl_surjective A
  --> ⊢ ∃ B, ∀ (s : S), 0 < D.π s → Mix (leaf Y s (insert none (image some Aᶜ))) (view D.π E K Aᶜ s) B
  induction A using Finset.induction with
  | empty =>
    --> ⊢ ∃ B, ∀ (s : S), 0 < D.π s → Mix (leaf Y s (insert none (image some ∅ᶜ))) (view D.π E K ∅ᶜ s) B
    obtain ⟨s', hs'⟩ := Y.exists_live
    --> s' : S;  hs' : 0 < D.π s'
    refine ⟨fun _ => leaf Y s' univ, fun s hs => ⟨hw hs _, fun {C F} hF => ?_⟩⟩
    --> s : S;  hs : 0 < D.π s;  C : ℝ;  F : (n : ℕ) → D.Cf n → D.Vis n → Fin n → ℝ
    --> hF : ∀ (n : ℕ) (G : D.Vis n) (i : Fin n), Tame C fun x => F n x G i
    --> ⊢ eval (leaf Y s (insert none (image some ∅ᶜ))) F = ∑ o, view D.π E K ∅ᶜ s o * eval (leaf Y s' univ) F
    simp only [view]
    --> ⊢ … = ∑ o, (∏ i, if i ∈ ∅ᶜ then if (o i).isNone = true then 1 else 0 else child D.π E K (s, i) (o i)) * eval (leaf Y s' univ) F
    rw [← sum_mul, ← Fintype.prod_sum (w s ∅ᶜ), eq_univ_of_forall (s := insert none _) (by simp [Option.forall]),
      ← eval_leaf hs, ← eval_leaf hs', Y.forget hs hs' (fun n ω G => F n ω (D.vis G)) fun _ _ _ => hF ..]
    --> ⊢ (Y.Ex fun n ω => Y.star s' univ ω (F n ω (D.vis ω.2))) = (∏ i, ∑ j, w s ∅ᶜ i j) * Y.Ex fun n ω => Y.star s' univ ω (F n ω (D.vis ω.2))
    simp [w, -sum_boole]
  | insert k A hk ih =>
    --> k : Fin N;  hk : k ∉ A
    --> ih : ∃ B, ∀ (s : S), 0 < D.π s → Mix (leaf Y s (insert none (image some Aᶜ))) (view D.π E K Aᶜ s) B
    --> ⊢ ∃ B, ∀ (s : S), 0 < D.π s → Mix (leaf Y s (insert none (image some (insert k A)ᶜ))) (view D.π E K (insert k A)ᶜ s) B
    obtain ⟨B', ih⟩ := ih
    --> B' : View N V O → Bld Y
    --> ih : ∀ (s : S), 0 < D.π s → Mix (leaf Y s (insert none (image some Aᶜ))) (view D.π E K Aᶜ s) B'
    refine ⟨fun o => (B' (Function.update o k none)).grow (branch B (o k)),
      fun s hs => ⟨hw hs _, fun {C F} hF => ?_⟩⟩
    --> s : S;  hs : 0 < D.π s;  C : ℝ;  F : (n : ℕ) → D.Cf n → D.Vis n → Fin n → ℝ
    --> hF : ∀ (n : ℕ) (G : D.Vis n) (i : Fin n), Tame C fun x => F n x G i
    --> ⊢ eval … F = ∑ o, view D.π E K (insert k A)ᶜ s o * eval (grow (B' (Function.update o k none)) (branch B (o k))) F
    rw [(H.peel hE (k := k) hs (by simp)).eq hF, insert_comm, ← image_insert, insert_compl_insert hk]
    --> ⊢ ∑ o, child D.π E K (s, k) o * eval (grow (leaf Y s (insert none (image some Aᶜ))) (branch B o)) F = …
    simp only [((ih s hs).grow _).eq hF, sum_view hk]

theorem mate (hτ : τ ∈ Set.Icc 0 1) : ∃ a : _ → Att Y, ∀ s, 0 < D.π s → ∀ A, none ∉ A →
    (leaf Y s A).Mix (D.mate E τ K s) fun r => (leaf Y s (insert none A)).grow (a r) := by
  obtain ⟨B, hB⟩ := H.roads hE ∅
  --> H : Garbles K B✝;  B : View N V O → Bld Y
  --> hB : ∀ (s : S), 0 < D.π s → Mix (leaf Y s (insert none (image some ∅))) (view D.π E K ∅ s) B
  have hj := D.junk_nonneg hτ
  --> hj : 0 ≤ D.junk τ
  let p : Bool ⊕ Bool ⊕ S → ℝ := Sum.elim (bif · then 1 - D.η else D.η - 3 * D.junk τ) <|
    Sum.elim (fun _ => D.junk τ) (D.junk τ * D.π ·)
  refine ⟨fun r => mix p (Sum.rec (Bool.rec (D.junk_lt τ).le D.η_lt.le)
      (Sum.rec (fun _ => hj) fun s => mul_nonneg hj (D.π_nonneg s))) (by simp [p, ← mul_sum, D.π_sum]; ring) <|
    Sum.elim (bif · then r.elim (stick Y) fun o => (B o).via none else bare Y) <|
      Sum.elim (fun x => stick Y (.inl x)) fun s => (leaf Y s {none}).via none, fun s hs A hA => ?_⟩
  --> s : S;  hs : 0 < D.π s;  A : Finset (Slot N);  hA : none ∉ A
  --> ⊢ Mix (leaf Y s A) (D.mate E τ K s) fun r => grow (leaf Y s (insert none A)) ((fun r => mix p ⋯ ⋯ (Sum.elim (fun x => bif x then Sum.elim (stick Y) (fun o => via (B o) none) r else bare Y) (Sum.elim (fun x => stick Y (Sum.inl x)) fun s => via (leaf Y s {none}) none))) r)
  replace hB : (leaf Y (D.opp s) {none}).Mix _ B := hB _ (D.π_opp s ▸ hs)
  --> hB : Mix (leaf Y (D.opp s) {none}) (view D.π E K ∅ (D.opp s)) B
  refine ⟨Sum.rec (D.tag_nonneg hτ s) fun o => mul_nonneg (sub_nonneg.2 hτ.2) (hB.pos o), fun {C F} hF => ?_⟩
  --> C : ℝ;  F : (n : ℕ) → D.Cf n → D.Vis n → Fin n → ℝ
  --> hF : ∀ (n : ℕ) (G : D.Vis n) (i : Fin n), Tame C fun x => F n x G i
  --> ⊢ eval (leaf Y s A) F = ∑ o, D.mate E τ K s o * eval (grow (leaf Y s (insert none A)) (… o)) F
  rw [← eval_leaf hs, Y.peel' hs hA (fun n ω i => (hF n (D.vis ω.2) i).1 ω) _
    fun d v l _ => eval_arc hs hF d v, D.around_mate hE, D.room_mate hE hτ, eval_leaf hs,
    (hB.via ..).eq hF, div_eq_iff hs.ne', Fintype.sum_sum_type (α₁ := Bool ⊕ D.Z)]
  simp only [eval_tag hs hF, ← sum_mul, D.X.seed_sum, one_mul, add_mul, eval_mix,
    Fintype.sum_sum_type (α₂ := Bool ⊕ S), Fintype.sum_sum_type (α₂ := S), Fintype.sum_bool, p, Sum.elim_inl,
    Sum.elim_inr, cond_true, cond_false, grow_bare, Plan.mate, mul_add, sum_add_distrib, D.sum_tag hτ,
    ← mul_sum, hB.sum]
  simp only [mul_assoc, mul_left_comm _ (1 - D.η), ← mul_sum, Fintype.sum_sum_type, Sum.isLeft,
    Fintype.sum_bool, cond_true, cond_false]
  ring

end Garbles

theorem garbles_genie (Y : Sys D.π (D.ens E τ)) (hE : E.Valid D.π) (hτ : τ ∈ Set.Icc 0 1) (R : ℕ) :
    ∃ B : _ → Bld Y, Garbles (D.genie E τ R).K B := by
  refine Function.Iterate.rec (fun C : Chan _ => ∃ B : _ → Bld Y, Garbles C.K B)
    ⟨fun l : S × Fin N => leaf Y l.1 {some l.2}, fun l _ => ⟨fun _ => by dsimp only; split_ifs <;> simp, fun _ => by simp⟩⟩
    (fun _ ⟨_, H⟩ => ?_) R
  --> x✝¹ : Chan (S × Fin N);  x✝ : ∃ B, Garbles x✝¹.K B;  w✝ : x✝¹.O → Bld Y;  H : Garbles x✝¹.K w✝
  --> ⊢ ∃ B, Garbles (D.step E τ x✝¹).K B
  choose B hB using fun j => H.roads hE {j}
  --> B : Fin N → View N V x✝¹.O → Bld Y
  --> hB : ∀ (j : Fin N) (s : S), 0 < D.π s → Mix (leaf Y s (insert none (image some {j}))) (view D.π E x✝¹.K {j} s) (B j)
  obtain ⟨a, ha⟩ := H.mate hE hτ
  --> a : (Bool ⊕ D.Z) ⊕ View N V x✝¹.O → Att Y
  --> ha : ∀ (s : S), 0 < D.π s → ∀ (A : Finset (Slot N)), none ∉ A → Mix (leaf Y s A) (D.mate E τ x✝¹.K s) fun r => grow (leaf Y s (insert none A)) (a r)
  refine ⟨fun o => (B o.1 o.2.1).grow (a o.2.2), fun l hl => ?_⟩
  --> l : S × Fin N;  hl : 0 < D.π l.1
  --> ⊢ Mix (leaf Y l.1 {some l.2}) ((D.step E τ x✝¹).K l) fun o => grow (B o.1 o.2.1) (a o.2.2)
  specialize ha _ hl {some l.2} (by simp)
  --> ha : Mix (leaf Y l.1 {some l.2}) (D.mate E τ x✝¹.K l.1) fun r => grow (leaf Y l.1 {none, some l.2}) (a r)
  specialize hB l.2 _ hl
  --> hB : Mix (leaf Y l.1 (insert none (image some {l.2}))) (view D.π E x✝¹.K {l.2} l.1) (B l.2)
  rw [image_singleton] at hB
  --> hB : Mix (leaf Y l.1 {none, some l.2}) (view D.π E x✝¹.K {l.2} l.1) (B l.2)
  refine ⟨fun o => ite_nonneg (mul_nonneg (hB.pos _) (ha.pos _)) le_rfl, fun hF =>
    (ha.eq hF).trans (.symm ((Fintype.sum_prod_type_right _).trans ?_))⟩
  --> F✝ : (n : ℕ) → D.Cf n → D.Vis n → Fin n → ℝ
  --> hF : ∀ (n : ℕ) (G : D.Vis n) (i : Fin n), Tame C✝ fun x => F✝ n x G i
  --> ⊢ ∑ y, ∑ x, (D.step E τ x✝¹).K l (x, y) * eval (grow (B (x, y).1 (x, y).2.1) (a (x, y).2.2)) F✝ = ∑ o, D.mate E τ x✝¹.K l.1 o * eval (grow (leaf Y l.1 {none, some l.2}) (a o)) F✝
  simp only [Plan.step, ite_mul, zero_mul, Fintype.sum_ite_eq', Fintype.sum_prod_type_right,
    (hB.grow _).eq hF, mul_sum, mul_assoc, mul_left_comm]

end

end GT.Cut

end

section -- Gen2.DE.Basis




/-! Finitely many Bernstein coefficients decide an inequality for all tests. -/

namespace GT.Ord
open DE NNReal Real Finset Numerics

noncomputable section

@[local congr] theorem sum_lt {m n} {f g : ℕ → ℝ} (e : m = n) (h : ∀ i, i < n → f i = g i) : (range m).sum f = (range n).sum g :=
  sum_congr (congrArg _ e) (by simpa)

structure Ok : Prop where
  (h1 : Dok1 = 1) (h2 : Dok2 = 1) (h3 : Dok3 = 1) (h4 : Dok4 = 1) (h5 : Dok5 = 1) (h6 : Dok6 = 1)
  (h7 : Dok7 = 1) (h8 : Dok8 = 1) (h9 : Dok9 = 1) (h10 : Dok10 = 1) (h11 : Dok11 = 1) (h12 : Dok12 = 1)
  (h13 : Dok13 = 1) (h14 : Dok14 = 1) (h15 : Dok15 = 1) (h16 : Dok16 = 1)

theorem ok (h : DEFacts) : Ok := by simp only [DEFacts, Dok, mul_eq_one] at h; /-> h : (((((((((((((((Dok1 = 1 ∧ Dok2 = 1) ∧ Dok3 = 1) ∧ Dok4 = 1) ∧ Dok5 = 1) ∧ Dok6 = 1) ∧ Dok7 = 1) ∧ Dok8 = 1) ∧ Dok9 = 1) ∧ Dok10 = 1) ∧ Dok11 = 1) ∧ Dok12 = 1) ∧ Dok13 = 1) ∧ Dok14 = 1) ∧ Dok15 = 1) ∧ Dok16 = 1) ∧ True -/ constructor <;> simp only [h]

theorem yes {p : Prop} {_ : Decidable p} (h : (if p then 1 else 0 : ℕ) = 1) : p := by simpa using h

variable {b k o n : ℕ} {γ : ℝ}

theorem De_pos (i o) : 0 < De i o := exp_pos _

theorem De_add (i j o p) : De (i + j) (o + p) = De i o * De j p := by simp [De, ← exp_add]; /-> ⊢ (↑i + ↑j - (↑o + ↑p)) * Dh = (↑i - ↑o) * Dh + (↑j - ↑p) * Dh -/ ring

theorem exists_piece {K : ℕ → ℝ} {z : ℝ} (hn : 0 < n) (h0 : K 0 = 0) (hγ : 0 ≤ γ) (hz : γ * z < 1 ∧ 0 ≤ z) :
    ∃ c < n, K c ≤ γ ∧ ∃ v ≥ 0, (if c + 1 < n then 1 / K (c + 1) else z) = v ∧ ∃ t ≥ 0, t + K c = γ * (1 + v * t) := by
  obtain ⟨c, hc, l, u⟩ : ∃ c < n, K c ≤ γ ∧ (c + 1 < n → γ < K (c + 1)) := by induction n <;> grind
  obtain ⟨v, e, u, v0⟩ : ∃ v, (if c + 1 < n then 1 / K (c + 1) else z) = v ∧ γ * v < 1 ∧ 0 ≤ v := by
    split_ifs with a
    --> a : c + 1 < n  ⊢ ∃ v, 1 / K (c + 1) = v ∧ γ * v < 1 ∧ 0 ≤ v
    · have := hγ.trans_lt (u a); simp only [exists_eq_left']; /-> this : 0 < K (c + 1)  ⊢ γ * (1 / K (c + 1)) < 1 ∧ 0 ≤ 1 / K (c + 1) -/ simp [field, u a, this.le]
    --> a : ¬c + 1 < n  ⊢ ∃ v, z = v ∧ γ * v < 1 ∧ 0 ≤ v
    · simpa
  rw [← sub_pos] at u
  --> u : 0 < 1 - γ * v
  exact ⟨c, hc, l, v, v0, e, _, div_nonneg (sub_nonneg.2 l) u.le, by field⟩

open Polynomial in
theorem zoom_eq {c p r} {v s t : ℝ} (hr : r < Ddeg b) (hv : (if p + 1 < Dsubs b c then 1 / Dsub b c (p + 1) else 0) = v)
    (e : s + Dsub b c p = t * (1 + v * s)) : ∑ l ∈ range (Ddeg b), Dzoom b c p l r * s ^ l = t ^ r * (1 + v * s) ^ (Ddeg b - 1) := by
  convert (eval_eq_sum_range' (p := (X + C (Dsub b c p)) ^ r * ((1 + X) ^ (Ddeg b - 1 - r) : ℝ[X]).comp (C v * X))
    (n := Ddeg b) (by simp only [pow_comp, add_comp, one_comp, X_comp]; compute_degree; omega) s).symm using 1
  --> ⊢ … = ∑ i ∈ range (Ddeg b), ((X + C (Dsub b c p)) ^ r * ((1 + X) ^ (Ddeg b - 1 - r)).comp (C v * X)).coeff i * s ^ i
  · simp only [coeff_mul, Nat.sum_antidiagonal_eq_sum_range_succ_mk, coeff_X_add_C_pow, comp_C_mul_X_coeff, coeff_one_add_X_pow, Dzoom, hv]
  --> ⊢ t ^ r * (1 + v * s) ^ (Ddeg b - 1) = eval s ((X + C (Dsub b c p)) ^ r * ((1 + X) ^ (Ddeg b - 1 - r)).comp (C v * X))
  · simp [e, mul_pow, mul_assoc, pow_mul_pow_sub _ (Nat.le_sub_one_of_lt hr)]

theorem Ok.basis (h : Ok) (hb : b < Dnb) (hγ : 0 ≤ γ) (h1 : b = 1 → γ ≤ exp 100) :
    ∃ c < Dcells b, Dknot b c ≤ γ ∧ ∃ w : ℕ → ℝ, (∀ r, 0 ≤ w r) ∧
      (∀ y : ℕ → ℝ, (∀ p < Dsubs b c, ∀ l < Ddeg b, 0 ≤ ∑ r ∈ range (Ddeg b), Dzoom b c p l r * y r) →
        0 ≤ ∑ r ∈ range (Ddeg b), w r * y r) ∧ ∀ n (J : ℕ → ℕ) (x : ℕ → ℝ), (∀ j < n, J j < Dnn) →
      ∑ r ∈ range (Ddeg b), w r * ∑ j ∈ range n, x j * Dq b (c * Ddeg b + r) (Dneg (x j)) (J j) ≤
        ∑ j ∈ range n, x j / (1 + γ * Dnode b (J j)) := by
  obtain ⟨c0, k0, y0, S⟩ := (yes h.h11).2 b hb
  --> c0 : 0 < Dcells b;  k0 : Dknot b 0 = 0;  y0 : ∀ j < Dnn, 0 ≤ Dnode b j
  --> S : ∀ c < Dcells b, 0 < Dsubs b c ∧ Dsub b c 0 = 0
  obtain ⟨c, hc, l, v, v0, hv : Dinv b c = v, t, t0, e⟩ := exists_piece (z := if b = 1 then exp (-101) else 0) c0 k0 hγ (by
    --> ⊢ (γ * if b = 1 then rexp (-101) else 0) < 1 ∧ 0 ≤ if b = 1 then rexp (-101) else 0
    split_ifs with a
    --> a : b = 1  ⊢ γ * rexp (-101) < 1 ∧ 0 ≤ rexp (-101)
    · grw [h1 a, ← exp_add]; /-> ⊢ rexp (100 + -101) < 1 ∧ 0 ≤ rexp (-101) -/ norm_num [exp_nonneg]
    --> a : ¬b = 1  ⊢ γ * 0 < 1 ∧ 0 ≤ 0
    · simp)
  --> c : ℕ;  hc : c < Dcells b;  l : Dknot b c ≤ γ;  v : ℝ;  v0 : v ≥ 0;  hv : Dinv b c = v;  t : ℝ
  --> t0 : t ≥ 0;  e : t + Dknot b c = γ * (1 + v * t)
  have H (k hk) := yes h.h10 b hb c hc k (mem_range.1 hk)
  --> H : ∀ k ∈ range (Ddeg b + 1), ∀ j < Dnn, 0 < DQ b c k ∧ Dprod b c k 0 j ≤ DQ b c k ∧ DQ b c k ≤ Dprod b c k 1 j
  have q (k hk) := (H k hk 0 (by simp [Dnn])).1
  --> q : ∀ k ∈ range (Ddeg b + 1), 0 < DQ b c k
  obtain ⟨Q, Q0, hQ⟩ : ∃ Q > 0, Q = ∑ k ∈ range (Ddeg b + 1), DQ b c k * t ^ k :=
    ⟨_, by exact sum_pos' (fun k hk => by positivity [q k hk]) ⟨0, by simp [q]⟩, rfl⟩
  refine ⟨c, hc, l, fun r => (1 + v * t) * t ^ r / Q, fun r => by positivity, fun y hy => ?_, fun n J x hJ => ?_⟩
  --> y : ℕ → ℝ;  hy : ∀ p < Dsubs b c, ∀ l < Ddeg b, 0 ≤ ∑ r ∈ range (Ddeg b), Dzoom b c p l r * y r
  --> ⊢ 0 ≤ ∑ r ∈ range (Ddeg b), (fun r => (1 + v * t) * t ^ r / Q) r * y r
  · obtain ⟨p, hp, -, u, u0, hu, s, s0, e⟩ := exists_piece (z := 0) (S c hc).1 (S c hc).2 t0 (by simp)
    --> p : ℕ;  hp : p < Dsubs b c;  u : ℝ;  u0 : u ≥ 0
    --> hu : (if p + 1 < Dsubs b c then 1 / Dsub b c (p + 1) else 0) = u;  s : ℝ;  s0 : s ≥ 0
    --> e : s + Dsub b c p = t * (1 + u * s)
    refine (sum_nonneg fun l hl => mul_nonneg (a := s ^ l * ((1 + v * t) / Q / (1 + u * s) ^ (Ddeg b - 1)))
      (by positivity) (hy p hp l (mem_range.1 hl))).trans_eq ?_
    --> ⊢ ∑ i ∈ range (Ddeg b), s ^ i * ((1 + v * t) / Q / (1 + u * s) ^ (Ddeg b - 1)) * ∑ r ∈ range (Ddeg b), Dzoom b c p i r * y r = …
    simp only [mul_sum, mul_left_comm _ (Dzoom ..)]
    --> ⊢ ∑ i ∈ range (Ddeg b), ∑ i_1 ∈ range (Ddeg b), Dzoom b c p i i_1 * (… * y i_1) = ∑ i ∈ range (Ddeg b), (1 + v * t) * t ^ i / Q * y i
    refine sum_comm.trans (sum_lt rfl fun r hr => ?_)
    --> r : ℕ;  hr : r < Ddeg b
    --> ⊢ ∑ x ∈ range (Ddeg b), Dzoom b c p x r * (s ^ x * … * y r) = (1 + v * t) * t ^ r / Q * y r
    simp only [← mul_assoc, ← sum_mul, zoom_eq hr hu e]; /-> ⊢ t ^ r * (1 + u * s) ^ (Ddeg b - 1) * … * y r = (1 + v * t) * t ^ r / Q * y r -/ field
  --> n : ℕ;  J : ℕ → ℕ;  x : ℕ → ℝ;  hJ : ∀ j < n, J j < Dnn
  --> ⊢ ∑ r ∈ range (Ddeg b), (fun r => (1 + v * t) * t ^ r / Q) r * … ≤ …
  simp only [mul_sum]
  --> ⊢ ∑ i ∈ range (Ddeg b), ∑ i_1 ∈ range n, (1 + v * t) * t ^ i / Q * (x i_1 * Dq b (c * Ddeg b + i) (Dneg (x i_1)) (J i_1)) ≤ …
  refine sum_comm.trans_le (sum_le_sum fun j hj => ?_)
  --> j : ℕ;  hj : j ∈ range n
  --> ⊢ ∑ x_1 ∈ range (Ddeg b), (1 + v * t) * t ^ x_1 / Q * (x j * Dq b (c * Ddeg b + x_1) (Dneg (x j)) (J j)) ≤ x j / (1 + γ * Dnode b (J j))
  replace hj := hJ j (mem_range.1 hj)
  --> hj : J j < Dnn
  generalize x j = x, J j = j at hj
  --> x : ℝ;  hj : j < Dnn
  --> ⊢ ∑ x_1 ∈ range (Ddeg b), (1 + v * t) * t ^ x_1 / Q * (x * Dq b (c * Ddeg b + x_1) (Dneg x) j) ≤ x / (1 + γ * Dnode b j)
  simp only [div_mul_eq_mul_div, ← sum_div]
  --> ⊢ (∑ i ∈ range (Ddeg b), (1 + v * t) * t ^ i * (x * Dq b (c * Ddeg b + i) (Dneg x) j)) / Q ≤ x / (1 + γ * Dnode b j)
  rw [div_le_div_iff₀ Q0 (by positivity [y0 j hj]), hQ, mul_sum, sum_mul]
  --> ⊢ ∑ i ∈ range (Ddeg b), … * (1 + γ * Dnode b j) ≤ ∑ i ∈ range (Ddeg b + 1), x * (DQ b c i * t ^ i)
  trans ∑ k ∈ range (Ddeg b + 1), x * (Dprod b c k (Dneg x) j * t ^ k)
  --> ⊢ … ≤ ∑ k ∈ range (Ddeg b + 1), x * (Dprod b c k (Dneg x) j * t ^ k)
  · simp only [Dprod, add_mul (ite ..), mul_add x, sum_add_distrib]
    --> ⊢ … ≤ ∑ x_1 ∈ range (Ddeg b + 1), x * ((if x_1 < Ddeg b then (1 + Dknot b c * Dnode b j) * Dq b (c * Ddeg b + x_1) (Dneg x) j else 0) * t ^ x_1) + ∑ x_1 ∈ range (Ddeg b + 1), x * ((if 0 < x_1 then (Dinv b c + Dnode b j) * Dq b (c * Ddeg b + (x_1 - 1)) (Dneg x) j else 0) * t ^ x_1)
    rw [sum_range_succ, sum_range_succ']
    --> ⊢ … ≤ ∑ x_1 ∈ range (Ddeg b), … + x * ((if Ddeg b < Ddeg b then (1 + Dknot b c * Dnode b j) * Dq b (c * Ddeg b + Ddeg b) (Dneg x) j else 0) * t ^ Ddeg b) + (∑ k ∈ range (Ddeg b), x * ((if 0 < k + 1 then (Dinv b c + Dnode b j) * Dq b (c * Ddeg b + (k + 1 - 1)) (Dneg x) j else 0) * t ^ (k + 1)) + x * ((if 0 < 0 then (Dinv b c + Dnode b j) * Dq b (c * Ddeg b + (0 - 1)) (Dneg x) j else 0) * t ^ 0))
    simp only [lt_irrefl, if_false, zero_mul, mul_zero, add_zero, ← sum_add_distrib]
    --> ⊢ … ≤ ∑ x_1 ∈ range (Ddeg b), (… + x * ((if 0 < x_1 + 1 then (Dinv b c + Dnode b j) * Dq b (c * Ddeg b + (x_1 + 1 - 1)) (Dneg x) j else 0) * t ^ (x_1 + 1)))
    refine (sum_congr rfl fun r hr => ?_).le
    --> r : ℕ;  hr : r ∈ range (Ddeg b)
    --> ⊢ (1 + v * t) * t ^ r * (x * Dq b (c * Ddeg b + r) (Dneg x) j) * (1 + γ * Dnode b j) = x * ((if r < Ddeg b then (1 + Dknot b c * Dnode b j) * Dq b (c * Ddeg b + r) (Dneg x) j else 0) * t ^ r) + x * ((if 0 < r + 1 then (Dinv b c + Dnode b j) * Dq b (c * Ddeg b + (r + 1 - 1)) (Dneg x) j else 0) * t ^ (r + 1))
    simp [mem_range.1 hr, hv]
    --> ⊢ … = x * (… * t ^ r) + x * ((v + Dnode b j) * Dq b (c * Ddeg b + r) (Dneg x) j * t ^ (r + 1))
    linear_combination -e * t ^ r * x * Dq b (c * Ddeg b + r) (Dneg x) j * Dnode b j
  --> ⊢ ∑ k ∈ range (Ddeg b + 1), x * (Dprod b c k (Dneg x) j * t ^ k) ≤ …
  · refine sum_le_sum fun k hk => ?_
    --> k : ℕ;  hk : k ∈ range (Ddeg b + 1)  ⊢ x * (Dprod b c k (Dneg x) j * t ^ k) ≤ x * (DQ b c k * t ^ k)
    simp only [← mul_assoc]
    --> ⊢ x * Dprod b c k (Dneg x) j * t ^ k ≤ x * DQ b c k * t ^ k
    gcongr ?_ * _
    --> ⊢ x * Dprod b c k (Dneg x) j ≤ x * DQ b c k
    unfold Dneg; /-> ⊢ x * Dprod b c k (if x < 0 then 1 else 0) j ≤ x * DQ b c k -/ split_ifs <;> nlinarith only [H k hk j hj, ‹_›]

theorem dot_nonneg {w y : ℕ → ℝ} (hw : ∀ r, 0 ≤ w r) (hy : ∀ r < n, 0 ≤ y r) : 0 ≤ ∑ r ∈ range n, w r * y r :=
  sum_nonneg fun r hr => mul_nonneg (hw r) (hy r (mem_range.1 hr))

theorem Ok.line (h : Ok) {s} (H : Dline b k s n = 1) (hb : b < Dnb) (hγ : 0 ≤ γ) (ht : b = 1 → γ ≤ Dtop k)
    (hn : ∀ j < n, Dindex b k j < Dnn) : 0 ≤ ∑ j ∈ range n, Dterm b k s j / (1 + γ * Dnode b (Dindex b k j)) := by
  obtain ⟨c, hc, l, w, w0, -, e⟩ := h.basis hb hγ fun e => (ht e).trans (by
    --> e : b = 1  ⊢ Dtop k ≤ rexp 100
    unfold Dtop; split_ifs
    --> h✝ : k = DK + 4  ⊢ rexp 100 ≤ rexp 100
    · rfl
    --> h✝ : ¬k = DK + 4  ⊢ 1 / Ddelta ≤ rexp 100
    · grw [← (yes h.h5).2.2.2]; /-> ⊢ 1 / rexp (-100) ≤ rexp 100 -/ simp [exp_neg])
  --> c : ℕ;  hc : c < Dcells b;  l : Dknot b c ≤ γ;  w : ℕ → ℝ;  w0 : ∀ (r : ℕ), 0 ≤ w r
  --> e : ∀ (n : ℕ) (J : ℕ → ℕ) (x : ℕ → ℝ), (∀ j < n, J j < Dnn) → ∑ r ∈ range (Ddeg b), w r * ∑ j ∈ range n, x j * Dq b (c * Ddeg b + r) (Dneg (x j)) (J j) ≤ ∑ j ∈ range n, x j / (1 + γ * Dnode b (J j))
  exact (dot_nonneg w0 ((yes H c hc).resolve_left fun e => (l.trans (ht e.1)).not_gt e.2)).trans (e _ _ _ hn)

def rr (γ y : ℝ) : ℝ := y / (1 + γ * y)

theorem Ok.filter (h : Ok) (hk : k < 513) (hγ : 0 ≤ γ) :
    ∑ i ∈ range Dtaps, Dfilter k i * rr γ (De i 0) ∈ Set.Icc 0 (rr γ (Dfine k)) := by
  have e (s hs) := h.line ((yes h.h12).1 k hk s hs) (by linarith [(yes h.h11).1]) hγ (by simp) (by grind [Dnn, Dindex])
  --> e : ∀ s < 2, 0 ≤ ∑ j ∈ range (Dtaps + 1), Dterm 0 k s j / (1 + γ * Dnode 0 (Dindex 0 k j))
  simp +contextual [sum_range_succ _ Dtaps, Dterm, Dnode, Dindex, Nat.forall_lt_succ_right, -Order.lt_two_iff,
    Nat.le_of_lt_succ hk, mul_div_assoc] at e
  --> e : 0 ≤ ∑ i ∈ range Dtaps, Dfilter k i * (De i 0 / (1 + γ * De i 0)) ∧ ∑ i ∈ range Dtaps, Dfilter k i * (De i 0 / (1 + γ * De i 0)) ≤ Dfine k / (1 + γ * Dfine k)
  exact e

theorem Ok.marg (h : Ok) (hk : k < DK + 5) (hγ : 0 ≤ γ) (ht : γ ≤ Dtop k) (s) (hs : s < 2) :
    0 ≤ ∑ j ∈ range (Dnr + (Dng + 1)), Dmarg k s j / (1 + γ * Dnode 1 j) :=
  h.line ((yes h.h12).2 k hk s hs) (yes h.h11).1 hγ (fun _ => ht) (by grind [Dnn, Dindex])

def gw (k : ℕ) : Atom → ℝ
  | none => -if k ≤ DK + 2 then DLam k else Dmass
  | some (r, c) => Dv k r c

/-- The intensity of a law, relative to an empty slot. -/
def grid (k : ℕ) : Mes In := atoms atom (gw k)

theorem Ok.atom (h : Ok) : 0 ≤ atom
  | none => bare_nonneg le_rfl
  | some (r, c) => by
    --> ⊢ 0 (some (r, c)) ≤ DE.atom (some (r, c))
    have y := ((yes h.h9).1 r r.2).le
    --> y : 0 ≤ Dy ↑r
    rw [DE.atom]; split_ifs with hc
    --> hc : ↑c < Dnc  ⊢ 0 (some (r, c)) ≤ (Dy ↑r, 1, Dz ↑c / Dy ↑r)
    exacts [⟨y, zero_le_one, div_nonneg ((yes h.h9).2.1 c hc) y⟩, ⟨y, le_rfl, zero_le_one⟩]

theorem Ok.grid_eq (h : Ok) {f : C(In, ℝ)} (F : ℝ → ℝ → ℝ) (e : ∀ x, f x = F x.2.1 x.2.2 / (1 + γ * x.1)) :
    grid k f = gw k none * F 1 0 +
      ∑ r ∈ range Dnr, (∑ c ∈ range Dnc, Dv k r c * F 1 (Dz c) + Dv k r Dnc * F 0 (Dy r)) / (1 + γ * Dy r) := by
  obtain ⟨y, z, -⟩ := yes h.h9
  --> y : ∀ r < Dnr, 0 < Dy r;  z : ∀ c < Dnc, 0 ≤ Dz c
  simp [grid, atoms_apply, Fintype.sum_prod_type, Fin.sum_univ_castSucc, sum_range, e, toIn, DE.atom, bare, gw.eq_2,
    abs_div, abs_of_pos, abs_of_nonneg, y, z, mul_div_cancel₀ _ (y _ (Fin.is_lt _)).ne', add_div, sum_div, mul_div_assoc]

def kr (α γ u : ℝ) : ℝ := exp u * (1 + α * exp u)⁻¹ * (1 + γ * exp u)⁻¹

theorem kk_kr (a g u) : kk a g u = exp a * kr (exp a) (exp g) u := by rw [kk_eq, kr]; /-> ⊢ rexp a * rexp u / ((1 + rexp a * rexp u) * (1 + rexp g * rexp u)) = rexp a * (rexp u * (1 + rexp a * rexp u)⁻¹ * (1 + rexp g * rexp u)⁻¹) -/ field

theorem Ok.marg0 (h : Ok) (hk : k < DK + 5) {g} (ht : exp g ≤ Dtop k) :
    grid k (t0 g) ≤ -(exp g * ∑ i ∈ range Dng, Dm0 k i * kr (exp g) 0 (Du i)) := by
  have := h.marg hk (exp_nonneg g) ht 0 (by simp)
  --> this : 0 ≤ ∑ j ∈ range (Dnr + (Dng + 1)), Dmarg k 0 j / (1 + rexp g * Dnode 1 j)
  have e (x u) : exp g * (x * kr (exp g) 0 u) = x - x / (1 + exp g * exp u) := by simp [kr]; /-> ⊢ rexp g * (x * (rexp u * (1 + rexp g * rexp u)⁻¹)) = x - x / (1 + rexp g * rexp u) -/ field
  rw [h.grid_eq (fun p _ => p) (t0_apply g)]
  --> ⊢ gw k none * 1 + ∑ r ∈ range Dnr, (∑ c ∈ range Dnc, Dv k r c * 1 + Dv k r Dnc * 0) / (1 + rexp g * Dy r) ≤ …
  simp +contextual [sum_range_add, Dmarg, Dnode, gw, mul_sum, e, neg_div] at this ⊢
  --> this : ∑ x ∈ range Dnr, (∑ c ∈ range Dnc, Dv k x c) / (1 + rexp g * Dy x) ≤ ∑ i ∈ range Dng, Dm0 k i / (1 + rexp g * rexp (Du i)) + ((if k ≤ DK + 2 then DLam k else Dmass) - ∑ n ∈ range Dng, Dm0 k n)
  --> ⊢ ∑ i ∈ range Dnr, (∑ i_1 ∈ range Dnc, Dv k i i_1) / (1 + rexp g * Dy i) ≤ (if k ≤ DK + 2 then DLam k else Dmass) + (∑ x ∈ range Dng, Dm0 k x / (1 + rexp g * rexp (Du x)) - ∑ x ∈ range Dng, Dm0 k x)
  linarith

theorem Ok.marg1 (h : Ok) (hk : k < DK + 5) {g} (ht : exp g ≤ Dtop k) :
    grid k (t1 g) ≤ ∑ i ∈ range Dng, (Dpart k 0 * Dlo 0 i + Dpart k 1 * Dlo 1 i) * kr (exp g) 0 (Du i) := by
  rw [h.grid_eq (fun _ q => q) (t1_apply g)]
  --> ⊢ gw k none * 0 + ∑ r ∈ range Dnr, (∑ c ∈ range Dnc, Dv k r c * Dz c + Dv k r Dnc * Dy r) / (1 + rexp g * Dy r) ≤ …
  simpa +contextual [sum_range_add, Dmarg, Dnode, kr, -neg_add_rev, div_eq_mul_inv, mul_assoc]
    using h.marg hk (exp_nonneg g) ht 1 (by simp)

def lat (p i j : ℕ) : In := (ex ((i - Dorg p 0) * Dh), 1, ex ((j - Dorg p 1) * Dh))

theorem t2_lat (a g p i j) : t2 a g (lat p i j) = exp a * rr (exp a) (De j (Dorg p 1)) / (1 + exp g * De i (Dorg p 0)) := by
  simp [t2_apply, lat, hm, rr, De, mul_div_assoc]

def band (p : ℕ) (A : ℕ → ℕ → ℝ) : Mes In := ∑ i ∈ range (Dn p 0), ∑ l ∈ range (Dn p 1), A i l • pt (lat p i (i + l))

theorem Ok.grid_t2 (h : Ok) (k a g) : grid k (t2 a g) =
    exp a * ∑ r ∈ range Dnr, (∑ c ∈ range Dnc, Dv k r c * Dz c / (1 + exp a * Dz c)) / (1 + exp g * Dy r) := by
  rw [h.grid_eq (fun p q => hm p (exp a * q)) (t2_apply a g)]
  --> ⊢ gw k none * hm 1 (rexp a * 0) + ∑ r ∈ range Dnr, (∑ c ∈ range Dnc, Dv k r c * hm 1 (rexp a * Dz c) + Dv k r Dnc * hm 0 (rexp a * Dy r)) / (1 + rexp g * Dy r) = …
  simp [hm, mul_sum, ← mul_div_assoc, mul_left_comm]

theorem Ok.plane (h : Ok) (H : Dplane k o = 1) (a) {g} (ht : exp g ≤ Dtop k) :
    (3 * grid k (t2 a g) + grid o (t2 a g)) / 4 ≤ band 2 (Dedge k o) (t2 a g) := by
  obtain ⟨hb, H⟩ := yes H
  --> hb : Dbasis k + 2 < Dnb
  obtain ⟨c, hc, -, w, w0, W, e⟩ := h.basis hb (exp_nonneg a) (by simp)
  --> c : ℕ;  hc : c < Dcells (Dbasis k + 2);  w : ℕ → ℝ;  w0 : ∀ (r : ℕ), 0 ≤ w r
  --> W : ∀ (y : ℕ → ℝ), (∀ p < Dsubs (Dbasis k + 2) c, ∀ l < Ddeg (Dbasis k + 2), 0 ≤ ∑ r ∈ range (Ddeg (Dbasis k + 2)), Dzoom (Dbasis k + 2) c p l r * y r) → 0 ≤ ∑ r ∈ range (Ddeg (Dbasis k + 2)), w r * y r
  --> e : ∀ (n : ℕ) (J : ℕ → ℕ) (x : ℕ → ℝ), (∀ j < n, J j < Dnn) → ∑ r ∈ range (Ddeg (Dbasis k + 2)), w r * ∑ j ∈ range n, x j * Dq (Dbasis k + 2) (c * Ddeg (Dbasis k + 2) + r) (Dneg (x j)) (J j) ≤ ∑ j ∈ range n, x j / (1 + rexp a * Dnode (Dbasis k + 2) (J j))
  obtain ⟨d, hd, l, v, v0, V, e'⟩ := h.basis hb (exp_nonneg g) (by simp)
  --> d : ℕ;  hd : d < Dcells (Dbasis k + 2);  l : Dknot (Dbasis k + 2) d ≤ rexp g;  v : ℕ → ℝ
  --> v0 : ∀ (r : ℕ), 0 ≤ v r
  --> V : ∀ (y : ℕ → ℝ), (∀ p < Dsubs (Dbasis k + 2) d, ∀ l < Ddeg (Dbasis k + 2), 0 ≤ ∑ r ∈ range (Ddeg (Dbasis k + 2)), Dzoom (Dbasis k + 2) d p l r * y r) → 0 ≤ ∑ r ∈ range (Ddeg (Dbasis k + 2)), v r * y r
  --> e' : ∀ (n : ℕ) (J : ℕ → ℕ) (x : ℕ → ℝ), (∀ j < n, J j < Dnn) → ∑ r ∈ range (Ddeg (Dbasis k + 2)), v r * ∑ j ∈ range n, x j * Dq (Dbasis k + 2) (d * Ddeg (Dbasis k + 2) + r) (Dneg (x j)) (J j) ≤ ∑ j ∈ range n, x j / (1 + rexp g * Dnode (Dbasis k + 2) (J j))
  have N : Drows + Dnc + Dn 2 0 + Dn 2 1 ≤ Dnn := le_max_right ..
  have Z {n} {f : ℕ → ℕ} (h : (range n).sum f = 0) {r} (hr) := sum_eq_zero_iff.1 h r (mem_range.2 hr)
  --> Z : ∀ {n : ℕ} {f : ℕ → ℕ}, (range n).sum f = 0 → ∀ {r : ℕ}, r < n → f r = 0
  have P {x} (h : Dneg x = 0) : 0 ≤ x := by simpa [Dneg] using h
  have K {B : ℕ → ℕ → ℝ} (H : ∑ r ∈ range (Ddeg _), ∑ s ∈ range (Ddeg _), Dneg (B r s) = 0 ∨ _) :
      0 ≤ ∑ r ∈ range _, w r * ∑ s ∈ range (Ddeg (Dbasis k + 2)), v s * B r s :=
    H.elim (fun z => dot_nonneg w0 fun r hr => dot_nonneg v0 fun s hs => P (Z (Z z hr) hs)) (W _)
  --> K : ∀ {B : ℕ → ℕ → ℝ}, (∑ r ∈ range (Ddeg (Dbasis k + 2)), ∑ s ∈ range (Ddeg (Dbasis k + 2)), Dneg (B r s) = 0 ∨ ∀ p < Dsubs (Dbasis k + 2) c, ∀ l < Ddeg (Dbasis k + 2), 0 ≤ ∑ r ∈ range (Ddeg (Dbasis k + 2)), Dzoom (Dbasis k + 2) c p l r * ∑ s ∈ range (Ddeg (Dbasis k + 2)), v s * B r s) → 0 ≤ ∑ r ∈ range (Ddeg (Dbasis k + 2)), w r * ∑ s ∈ range (Ddeg (Dbasis k + 2)), v s * B r s
  have C {n} {u : ℕ → ℝ} {B : ℕ → ℕ → ℝ} (h : 0 ≤ ∑ s ∈ range n, v s * ∑ r ∈ range n, u r * B r s) :
      0 ≤ ∑ r ∈ range n, u r * ∑ s ∈ range n, v s * B r s := by
    simp only [mul_sum, mul_left_comm (u _)] at h ⊢; /-> h : 0 ≤ ∑ i ∈ range n, ∑ i_1 ∈ range n, v i * (u i_1 * B i_1 i)  ⊢ 0 ≤ ∑ i ∈ range n, ∑ i_1 ∈ range n, v i_1 * (u i * B i i_1) -/ rwa [sum_comm]
  replace H := (K <| (yes ((yes (H c hc) d hd).resolve_left (l.trans ht).not_gt)).imp_right fun H p hp l hl =>
    C <| (yes (H p hp l hl)).elim (fun z => dot_nonneg v0 fun s hs => P (Z z hs)) (V _)).trans <|
    sum_le_sum fun r _ => mul_le_mul_of_nonneg_left (e' Drows (·) _ (by omega)) (w0 r)
  simp only [mul_sum (range Drows), ← mul_div_assoc] at H
  rw [sum_comm, show range Drows = range (Dnr + Dn 2 0) from rfl, sum_range_add] at H
  simp only [← sum_div] at H
  refine sub_nonneg.1 ((mul_nonneg (exp_nonneg a) H).trans ?_)
  rw [mul_add, mul_sum, mul_sum]
  conv_rhs => simp only [h.grid_t2, band, _root_.sum_apply, smul_apply, pt_apply, t2_lat, smul_eq_mul, rr, sub_eq_neg_add,
    mul_sum, sum_div, ← sum_add_distrib, ← sum_neg_distrib]
  gcongr with i hi i hi
  --> i : ℕ;  hi : i ∈ range Dnr  ⊢ (long)
  all_goals
    rw [mem_range] at hi
    simp only [hi, if_true, Nat.not_lt_of_le (Nat.le_add_right ..), if_false, Nat.add_sub_cancel_left]
  --> hi : i < Dnr  ⊢ (long)
  · have := (yes h.h9).1 i hi
    --> this : 0 < Dy i  ⊢ (long)
    grw [show Dnode _ i = Dy i by simp [Dnode, hi], e _ _ _ (by omega), sum_div, mul_sum]
    --> ⊢ ∑ i_1 ∈ range Dnc, rexp a * (-((3 * Dv k i i_1 + Dv o i i_1) / 4 * Dz i_1) / (1 + rexp a * Dnode (Dbasis k + 2) (Drows + i_1)) / (1 + rexp g * Dy i)) ≤ ∑ x ∈ range Dnc, -((3 * (rexp a * (Dv k i x * Dz x / (1 + rexp a * Dz x) / (1 + rexp g * Dy i))) + rexp a * (Dv o i x * Dz x / (1 + rexp a * Dz x) / (1 + rexp g * Dy i))) / 4)
    refine (sum_lt rfl fun j hj => ?_).le
    --> j : ℕ;  hj : j < Dnc
    --> ⊢ rexp a * (-((3 * Dv k i j + Dv o i j) / 4 * Dz j) / (1 + rexp a * Dnode (Dbasis k + 2) (Drows + j)) / (1 + rexp g * Dy i)) = -((3 * (rexp a * (Dv k i j * Dz j / (1 + rexp a * Dz j) / (1 + rexp g * Dy i))) + rexp a * (Dv o i j * Dz j / (1 + rexp a * Dz j) / (1 + rexp g * Dy i))) / 4)
    simp [Dnode, Dcol, hj, show ¬Drows + j < Dnr by unfold Drows; /-> ⊢ ¬Dnr + Dn 2 0 + j < Dnr -/ omega]
    --> ⊢ rexp a * (… / (1 + if Dz j = 0 then rexp a else rexp a * Dz j) / (1 + rexp g * Dy i)) = …
    split_ifs with z
    --> z : Dz j = 0  ⊢ rexp a * (… / (1 + rexp a) / (1 + rexp g * Dy i)) = …
    · simp [z]
    --> z : ¬Dz j = 0  ⊢ rexp a * (… / (1 + rexp a * Dz j) / (1 + rexp g * Dy i)) = …
    · ring
  --> hi : i < Dn 2 0  ⊢ (long)
  · have := De_pos i (Dorg 2 0)
    --> this : 0 < De i (Dorg 2 0)  ⊢ (long)
    grw [show Dnode _ (Dnr + i) = De i (Dorg 2 0) by simp [Dnode, hi, Drows], e _ _ _ (by omega), sum_div, mul_sum]
    --> ⊢ ∑ i_1 ∈ range (Dn 2 1), rexp a * (Dedge k o i i_1 * De (i + i_1) (Dorg 2 1) / (1 + rexp a * Dnode (Dbasis k + 2) (Drows + (Dnc + (i + i_1)))) / (1 + rexp g * De i (Dorg 2 0))) ≤ ∑ i_1 ∈ range (Dn 2 1), Dedge k o i i_1 * (rexp a * (De (i + i_1) (Dorg 2 1) / (1 + rexp a * De (i + i_1) (Dorg 2 1))) / (1 + rexp g * De i (Dorg 2 0)))
    refine (sum_lt rfl fun j hj => ?_).le
    --> j : ℕ;  hj : j < Dn 2 1
    --> ⊢ rexp a * (Dedge k o i j * De (i + j) (Dorg 2 1) / (1 + rexp a * Dnode (Dbasis k + 2) (Drows + (Dnc + (i + j)))) / (1 + rexp g * De i (Dorg 2 0))) = Dedge k o i j * (rexp a * (De (i + j) (Dorg 2 1) / (1 + rexp a * De (i + j) (Dorg 2 1))) / (1 + rexp g * De i (Dorg 2 0)))
    simp [Dnode, Dcol, Drows, add_assoc]
    --> ⊢ rexp a * (… / (1 + if Dnr + (Dn 2 0 + (Dnc + (i + j))) - (Dnr + Dn 2 0) < Dnc then if Dz (Dnr + (Dn 2 0 + (Dnc + (i + j))) - (Dnr + Dn 2 0)) = 0 then rexp a else rexp a * Dz (Dnr + (Dn 2 0 + (Dnc + (i + j))) - (Dnr + Dn 2 0)) else rexp a * De (Dnr + (Dn 2 0 + (Dnc + (i + j))) - (Dnr + Dn 2 0) - Dnc) (Dorg 2 1)) / (1 + rexp g * De i (Dorg 2 0))) = …
    simp [← add_assoc Dnr]; /-> ⊢ rexp a * (… / … / (1 + rexp g * De i (Dorg 2 0))) = Dedge k o i j * (rexp a * (De (i + j) (Dorg 2 1) / (1 + rexp a * De (i + j) (Dorg 2 1))) / (1 + rexp g * De i (Dorg 2 0))) -/ ring

end

end GT.Ord

end

section -- Gen2.Alg.Price



/-! The explicit rule, and the price of its roads. -/

namespace GT.Lev
open Finset NNReal Real Half Plant MeasureTheory Numerics

noncomputable section
set_option maxHeartbeats 200000

variable {M : DE.Model} {α : Type} [TopologicalSpace α] [DiscreteTopology α] {B : Box} (i : ℕ) (s : Bool)

theorem cts_T {f : T × α → ℝ} (h : autoParam (∀ a s, Continuous fun y => f ((y, s), a) ) _root_.cfc_id._auto_1) : Continuous f :=
  continuous_prod_of_discrete_right.2 fun a => continuous_prod_of_discrete_right.2 (h a)

def cell (M : DE.Model) (i : ℕ) : Ex ℝ≥0 := (Ex.of (Ord.cpt_Icc (i * M.Δ) ((i + 1) * M.Δ))).map fun ξ => ‖exp (-(M.β * ξ))‖₊

theorem cell_E (h : M.Valid) (f) : (cell M i).E f = ∫ ξ in i * M.Δ..(i + 1) * M.Δ, f ‖M.w ξ‖₊ := by
  rw [intervalIntegral.integral_of_le (by linarith [h.Δ_pos]), ← integral_Icc_eq_integral_Ioc]; /-> ⊢ (cell M i).E f = ∫ (t : ℝ) in Set.Icc (↑i * M.Δ) ((↑i + 1) * M.Δ), f ‖M.w t‖₊ ∂volume -/ rfl

def link (M : DE.Model) (O : Ex (T × α)) : Ex (α × α) := ((cell M i).prod (O.prod O)).comb
  (fun x => delta s x.2.1.1.2 * kap (x.2.1.1.1 * x.1, s) x.2.2.1) (fun x => (x.2.1.2, x.2.2.2)) fun _ => mul_nonneg ((Dst.pure _).2 _) (kap_nonneg ..)

theorem link_E (O : Ex (T × α)) (H) : (link i s M O).E H =
    (cell M i).E fun w => O.E fun x => delta s x.1.2 * (fl (x.1.1 * w, s) O).E fun a => H (x.2, a) := by
  simp only [link, Ex.comb, Ex.prod, mul_assoc, Ex.mul, fl_E]

theorem pair_link (O : Ex (T × α)) (H) : (pair M O O).E H = ∑ i ∈ range M.np, ∑ s, (link i s M O).E fun u => H (i, s, u) := by
  simp only [pair_E, link_E, show ∀ f, (cells M).E f = ∑ i ∈ range M.np, (cell M i).E fun w => f (w, i) from fun _ => rfl]
  --> ⊢ (∑ x ∈ range M.np, (cell M x).E fun w => O.E fun x_1 => (fl (x_1.1.1 * w, x_1.1.2) O).E fun a => H (x, x_1.1.2, x_1.2, a)) = ∑ x ∈ range M.np, ∑ x_1, (cell M x).E fun w => O.E fun x_2 => delta x_1 x_2.1.2 * (fl (x_2.1.1 * w, x_1) O).E fun a => H (x, x_1, x_2.2, a)
  congr! 1
  --> x✝ : ℕ;  a✝ : x✝ ∈ range M.np
  --> ⊢ ((cell M x✝).E fun w => O.E fun x => (fl (x.1.1 * w, x.1.2) O).E fun a => H (x✝, x.1.2, x.2, a)) = ∑ x, (cell M x✝).E fun w => O.E fun x_1 => delta x x_1.1.2 * (fl (x_1.1.1 * w, x) O).E fun a => H (x✝, x, x_1.2, a)
  iterate 2 rw [← Ex.sum _ (by fun_prop)]; refine Ex.congr _ fun x => ?_
  --> a✝ : x✝¹ ∈ range M.np;  x✝ : ℝ≥0;  x : T × α
  --> ⊢ ((fl (x.1.1 * x✝, x.1.2) O).E fun a => H (x✝¹, x.1.2, x.2, a)) = ∑ i, delta i x.1.2 * (fl (x.1.1 * x✝, i) O).E fun a => H (x✝¹, i, x.2, a)
  cases x.1.2 <;> simp [delta]

theorem Box.Outs.link {O} (k : B.Outs O) (h : B.Ok) {φ} (g : ℕ → _ → ℝ) (f : ℕ → ℝ≥0) {S} {e : ℝ} (he : 0 ≤ e)
    (H : ∀ a (γ : ℝ≥0), ↑γ ∈ Set.Ioc 0 (exp 100) → (fl (γ, s) O).E (fun b => φ (a, b)) ≤ ∑ k ∈ S, g k a * bit s γ (f k) + e * (1 + pp γ / 300)) :
    (link i s B.M O).E φ ≤ ∑ k ∈ S, (cell B.M i).E (fun w => (fl (f k * w, s) O).E (g k)) + e * 40 * B.M.Δ := by
  rw [link_E, ← (cell B.M i).const (r := B.M.Δ) (by simp [cell_E _ h.valid, add_mul]), ← Ex.sum _ (by fun_prop), ← Ex.add _ (by fun_prop) (by fun_prop)]
  --> ⊢ ((cell B.M i).E fun w => O.E fun x => delta s x.1.2 * (fl (x.1.1 * w, s) O).E fun a => φ (x.2, a)) ≤ (cell B.M i).E fun x => ∑ i ∈ S, (fl (f i * x, s) O).E (g i) + e * 40
  refine Ex.On.mono (p := fun w : ℝ≥0 => (w : ℝ) ∈ Set.Ioc 0 1) (fun _ l => ?_) fun w ⟨a, b⟩ => ?_
  --> x✝ : ℝ≥0 → ℝ;  l : ∀ (x : ℝ≥0), (fun w => ↑w ∈ Set.Ioc 0 1) x → 0 ≤ x✝ x  ⊢ 0 ≤ (cell B.M i).E x✝
  · have := h.valid.Δ_pos
    --> this : 0 < B.M.Δ
    rw [cell_E _ h.valid]
    --> ⊢ 0 ≤ ∫ (ξ : ℝ) in ↑i * B.M.Δ..(↑i + 1) * B.M.Δ, x✝ ‖B.M.w ξ‖₊
    exact intervalIntegral.integral_nonneg (by linarith) fun _ u => l _ <| by
      --> l : ∀ (x : ℝ≥0), (fun w => ↑w ∈ Set.Ioc 0 1) x → 0 ≤ x✝¹ x
      --> u : x✝ ∈ Set.Icc (↑i * B.M.Δ) ((↑i + 1) * B.M.Δ)  ⊢ (fun w => ↑w ∈ Set.Ioc 0 1) ‖B.M.w x✝‖₊
      simp only [coe_nnnorm, DE.Model.w, Real.norm_eq_abs, abs_exp]; /-> ⊢ rexp (-(B.M.β * x✝)) ∈ Set.Ioc 0 1 -/ exact ⟨exp_pos _, w_le h.valid (u.1.trans' (by positivity))⟩
  --> w : ℝ≥0;  x✝ : ↑w ∈ Set.Ioc 0 1;  a : 0 < ↑w;  b : ↑w ≤ 1
  --> ⊢ (O.E …) ≤ ∑ i ∈ S, (fl (f i * w, s) O).E (g i) + e * 40
  simp only [fl_E _ O (g _)]
  --> ⊢ … ≤ (∑ x ∈ S, O.E fun x_1 => kap (f x * w, s) x_1.1 * g x x_1.2) + e * 40
  grw [← k.mom, ← Ex.mul, ← Ex.sum _ (by fun_prop), ← Ex.add _ (by fun_prop) (by fun_prop)]
  --> ⊢ … ≤ O.E fun x => ∑ i ∈ S, kap (f i * w, s) x.1 * g i x.2 + e * (1 + pp ↑x.1.1 / 300)
  refine k.on.mono fun x ⟨c, d⟩ => ?_
  --> x : T × Let B.n;  x✝ : ↑x.1.1 ∈ Set.Ioc 0 (rexp 100);  c : 0 < ↑x.1.1;  d : ↑x.1.1 ≤ rexp 100
  --> ⊢ (delta s x.1.2 * …) ≤ …
  obtain rfl | n := eq_or_ne s x.1.2
  swap; simp [kap, delta, n, pp]; /-> n : s ≠ x.1.2  ⊢ 0 ≤ e * (1 + ↑x.1.1 ^ 0.41 / 300) -/ positivity
  --> H : ∀ (a : Let B.n) (γ : ℝ≥0), ↑γ ∈ Set.Ioc 0 (rexp 100) → ((fl (γ, x.1.2) O).E fun b => φ (a, b)) ≤ ∑ k ∈ S, g k a * bit x.1.2 ↑γ ↑(f k) + e * (1 + pp ↑γ / 300)
  --> ⊢ (delta x.1.2 x.1.2 * (fl (x.1.1 * w, x.1.2) O).E fun a => φ (x.2, a)) ≤ ∑ i ∈ S, kap (f i * w, x.1.2) x.1 * g i x.2 + e * (1 + pp ↑x.1.1 / 300)
  replace b := mul_le_of_le_one_right c.le b
  --> b : ↑x.1.1 * ↑w ≤ ↑x.1.1
  simp only [kap, delta, if_true, one_mul]
  --> ⊢ ((fl (x.1.1 * w, x.1.2) O).E fun a => φ (x.2, a)) ≤ ∑ x_1 ∈ S, pr (↑(f x_1 * w) * ↑x.1.1) x.1.2 * g x_1 x.2 + e * (1 + pp ↑x.1.1 / 300)
  grw [H _ (x.1.1 * w) ⟨mul_pos c a, b.trans d⟩]
  --> ⊢ ∑ k ∈ S, g k x.2 * bit x.1.2 ↑(x.1.1 * w) ↑(f k) + e * (1 + pp ↑(x.1.1 * w) / 300) ≤ …
  exact add_le_add (sum_le_sum fun _ _ => le_of_eq (by push_cast [bit_eq]; ring_nf)) (by grw [NNReal.coe_mul, b])

def rule : Rule := ⟨An, Ano, Ank, Aneed, Adamp, fun c s => Areach c s.toNat, fun s => Aatom s.toNat⟩

structure Box.Ours (B : Box) : Prop extends B.Ok, B.Tables Qnt Qnf Qtau Qf Qout Qidle Qcell Qall Qerr Qloss where
  rule : B.toRule = rule
  np : B.M.np = Lcells ∧ Lcells = 600
  Δ : B.M.Δ = 0.03
  lam : B.M.lam = Alam

theorem sum_toNat (f : ℕ → ℝ) : ∑ s ∈ range 2, f s = ∑ s : Bool, f s.toNat := by simp [sum_range_succ, add_comm]

theorem true_symm (a b) : Atrue a b = Atrue b a := by simp only [Atrue, and_comm, add_comm]

variable (F : AlgFacts)
include F

theorem fair_reach (c s) : Fair An Lcells (Areach c s) := by
  unfold Areach
  --> ⊢ Fair An Lcells fun a b => if An < Alie c s then Atrue a b else if a < Alie c s ∧ b ≤ An then Lcells else 0
  split_ifs with k; swap; /-> k : ¬An < Alie c s  ⊢ Fair An Lcells fun a b => if a < Alie c s ∧ b ≤ An then Lcells else 0 -/ exact fair_lie (not_lt.1 k)
  --> k : An < Alie c s  ⊢ Fair An Lcells fun a b => Atrue a b
  refine ⟨fun {a b c d} => ?_, by grind [Atrue], by simp [Atrue], fun _ _ _ b _ => by simp only [true_symm b, add_comm, le_rfl]⟩
  --> k : An < Alie c✝ s;  a b d : ℕ  ⊢ a ≤ c → b ≤ d → Atrue c d ≤ Atrue a b
  have := (F.1.2.2.1 c · a); have := (F.1.2.2.1 d · b)
  --> this✝ : c < An → a < c → At a ≤ At c;  this : d < An → b < d → At b ≤ At d
  grind [Atrue]

theorem lt_cnt {n} (e : n = An) (z c s a) (b : Let n) : lvl b < Acnt z c s i a ↔ i < Areach c s a (lvl b) ∧ (z = 1 ∨ i < Areach c s (lvl b) a) := by
  subst e
  --> b : Let An
  rw [Acnt, sum_range, sum_boole]
  --> ⊢ lvl b < ↑(#{x | i < Areach c s a ↑x ∧ (z = 1 ∨ i < Areach c s (↑x) a)}) ↔ …
  exact Fin.lt_card_filter_univ_iff_apply_of_imp (j := ⟨_, Nat.lt_succ_of_le (lvl_le b)⟩) _ fun _ _ l =>
    .imp (·.trans_le ((fair_reach F ..).anti le_rfl l)) (.imp_right (·.trans_le ((fair_reach F ..).anti l le_rfl)))

namespace Box.Ours
variable (h : B.Ours)
include h

theorem sound : B.Sound B.M := by
  obtain ⟨-, a, -, b, c⟩ := F.1
  --> a : 0 < ∑ j ∈ range Ank, |Arate j|;  b : ∀ a < An + 1, An < Aneed 1 a
  --> c : ∀ o < Ano, ∀ a < An + 1, 0 < Aneed o a ∧ Aneed o a ≤ An + 1 ∧ ∀ b < An + 1, b < Aneed o a ∨ Aneed o b ≤ a
  rw [h.rule]
  --> ⊢ Lev.rule.Sound B.M
  refine ⟨?_, fun _ k => b _ (Nat.lt_succ_of_le k), fun _ _ => div_nonneg (abs_nonneg _) a.le,
    (Finset.sum_div ..).symm.trans (div_self a.ne'), fun _ _ => h.np.1 ▸ fair_reach F .., by norm_num [h.np, h.Δ, h.lam, Alam]⟩
  --> ⊢ ∀ o < Lev.rule.no, Need Lev.rule.n (Lev.rule.need o)
  simpa [Need, Lev.rule, or_iff_not_imp_left] using c

theorem link {O} (k : B.Outs O) (hi : i < B.M.np) (σ c) :
    sgn σ * (link i s B.M O).E (fun u => chi (lvl u.2 < Acnt σ.toNat c s.toNat i (lvl u.1))) ≤ Apair σ.toNat c s.toNat i := by
  have n : B.n = An := congr($(h.rule).n)
  have f (k) (l : k ∈ range Qnf) : (‖Qf k‖₊ : ℝ) = Qf k := abs_of_pos (F.2.1.2 k (mem_range.1 l)).1
  rw [← Ex.mul, Apair]
  --> ⊢ ((Lev.link i s B.M O).E fun x => sgn σ * chi (lvl x.2 < Acnt σ.toNat c s.toNat i (lvl x.1))) ≤ (∑ b ∈ range (An + 1), if Acnt σ.toNat c s.toNat i b = Acnt σ.toNat c s.toNat i (b + 1) then 0 else ∑ k ∈ range Qnf, Aterm (Aout σ.toNat (Acnt σ.toNat c s.toNat i b) s.toNat k - Aout σ.toNat (Acnt σ.toNat c s.toNat i (b + 1)) s.toNat k) b s.toNat k i) + Qerr * 40 * 3e-2
  refine (k.link i s h.toOk (fun k a => Aout σ.toNat (Acnt σ.toNat c s.toNat i (lvl a)) s.toNat k) (‖Qf ·‖₊) (S := range Qnf) F.2.1.1
    fun a γ l => ?_).trans (add_le_add ?_ (by norm_num [h.Δ]))
  --> a : Let B.n;  γ : ℝ≥0;  l : ↑γ ∈ Set.Ioc 0 (rexp 100)
  --> ⊢ ((fl (γ, s) O).E fun b => sgn σ * chi (lvl (a, b).2 < Acnt σ.toNat c s.toNat i (lvl (a, b).1))) ≤ ∑ k ∈ range Qnf, Aout σ.toNat (Acnt σ.toNat c s.toNat i (lvl a)) s.toNat k * bit s ↑γ ↑‖Qf k‖₊ + Qerr * (1 + pp ↑γ / 300)
  · have : Acnt σ.toNat c s.toNat i (lvl a) ≤ B.n + 1 := by grw [Acnt, sum_boole, card_filter_le]; /-> ⊢ ↑(#(range (An + 1))) ≤ B.n + 1 -/ simp [n]
    simp +contextual only [f]
    --> ⊢ ((fl (γ, s) O).E fun b => sgn σ * chi (lvl b < Acnt σ.toNat c s.toNat i (lvl a))) ≤ ∑ x ∈ range Qnf, Aout σ.toNat (Acnt σ.toNat c s.toNat i (lvl a)) s.toNat x * bit s (↑γ) (Qf x) + Qerr * (1 + pp ↑γ / 300)
    generalize Acnt .. = b at this
    --> b : ℕ;  this : b ≤ B.n + 1
    --> ⊢ ((fl (γ, s) O).E fun b_1 => sgn σ * chi (lvl b_1 < b)) ≤ ∑ x ∈ range Qnf, Aout σ.toNat b s.toNat x * bit s (↑γ) (Qf x) + Qerr * (1 + pp ↑γ / 300)
    rcases b with _ | b
    --> this : 0 ≤ B.n + 1
    --> ⊢ ((fl (γ, s) O).E fun b => sgn σ * chi (lvl b < 0)) ≤ ∑ x ∈ range Qnf, Aout σ.toNat 0 s.toNat x * bit s (↑γ) (Qf x) + Qerr * (1 + pp ↑γ / 300)
    · simp [chi, Aout, pp]; /-> ⊢ 0 ≤ Qerr * (1 + ↑γ ^ 0.41 / 300) -/ positivity [F.2.1.1]
    --> this : b + 1 ≤ B.n + 1
    --> ⊢ ((fl (γ, s) O).E fun b_1 => sgn σ * chi (lvl b_1 < b + 1)) ≤ ∑ x ∈ range Qnf, Aout σ.toNat (b + 1) s.toNat x * bit s (↑γ) (Qf x) + Qerr * (1 + pp ↑γ / 300)
    have a := k.le σ (γ, s) l b (by omega)
    --> a : (sgn σ * (fl (γ, s) O).E fun a => chi (lvl a < b + 1)) ≤ sgn σ * B.out σ (b + 1) (γ, s).2 ↑(γ, s).1
    have b := h.out_le σ s b (by omega) γ l
    --> this : b✝ + 1 ≤ B.n + 1
    --> a : (sgn σ * (fl (γ, s) O).E fun a => chi (lvl a < b✝ + 1)) ≤ sgn σ * B.out σ (b✝ + 1) (γ, s).2 ↑(γ, s).1
    --> b : sgn σ * (B.out σ (b✝ + 1) s ↑γ - ∑ k ∈ range Qnf, Qout σ.toNat b✝ s.toNat k * bit s (↑γ) (Qf k)) ≤ Qerr * (1 + ↑γ ^ 0.41 / 300)
    --> ⊢ ((fl (γ, s) O).E fun b => sgn σ * chi (lvl b < b✝ + 1)) ≤ ∑ x ∈ range Qnf, Aout σ.toNat (b✝ + 1) s.toNat x * bit s (↑γ) (Qf x) + Qerr * (1 + pp ↑γ / 300)
    rw [pp_eq l.1.le] at b
    --> b : … ≤ Qerr * (1 + pp ↑γ / 300)
    cases σ <;> simp [sgn, Aout, Ex.neg] at a b ⊢ <;> linarith only [a, b]
  --> ⊢ (∑ k ∈ range Qnf, (cell B.M i).E fun w => (fl (‖Qf k‖₊ * w, s) O).E fun a => Aout σ.toNat (Acnt σ.toNat c s.toNat i (lvl a)) s.toNat k) ≤ ∑ b ∈ range (An + 1), …
  have z : Acnt σ.toNat c s.toNat i (B.n + 1) = 0 := by simp [Acnt, Areach, Atrue, n]; clear * -; /-> ⊢ ∀ ⦃x : ℕ⦄, x ≤ An → (i < if An < Alie c s.toNat then 0 else if An + 1 < Alie c s.toNat ∧ x ≤ An then Lcells else 0) → σ = false -/ grind
  simp only [fun k => abel_chi (n := B.n) (fun a => Aout σ.toNat (Acnt σ.toNat c s.toNat i a) s.toNat k) (by simp [z, Aout]),
    Ex.sum', Ex.mul]
  --> ⊢ (∑ x ∈ range Qnf, (cell B.M i).E fun w => ∑ x_1 ∈ range (B.n + 1), (Aout σ.toNat (Acnt σ.toNat c s.toNat i x_1) s.toNat x - Aout σ.toNat (Acnt σ.toNat c s.toNat i (x_1 + 1)) s.toNat x) * (fl (‖Qf x‖₊ * w, s) O).E fun x => chi (lvl x < x_1 + 1)) ≤ …
  simp only [Ex.sum _ fun _ => (cts_fl O ..).const_mul _, Ex.mul]
  --> ⊢ (∑ x ∈ range Qnf, ∑ x_1 ∈ range (B.n + 1), … * (cell B.M i).E fun x_2 => (fl (‖Qf x‖₊ * x_2, s) O).E fun x => chi (lvl x < x_1 + 1)) ≤ …
  rw [sum_comm]
  --> ⊢ (∑ y ∈ range (B.n + 1), ∑ x ∈ range Qnf, (Aout σ.toNat (Acnt σ.toNat c s.toNat i y) s.toNat x - Aout σ.toNat (Acnt σ.toNat c s.toNat i (y + 1)) s.toNat x) * (cell B.M i).E fun x_1 => (fl (‖Qf x‖₊ * x_1, s) O).E fun x => chi (lvl x < y + 1)) ≤ …
  refine (sum_le_sum fun b hb => ?_).trans_eq (sum_congr (by rw [n]) fun _ _ => rfl)
  --> b : ℕ;  hb : b ∈ range (B.n + 1)
  --> ⊢ (∑ x ∈ range Qnf, (Aout σ.toNat (Acnt σ.toNat c s.toNat i b) s.toNat x - Aout σ.toNat (Acnt σ.toNat c s.toNat i (b + 1)) s.toNat x) * (cell B.M i).E fun x_1 => (fl (‖Qf x‖₊ * x_1, s) O).E fun x => chi (lvl x < b + 1)) ≤ …
  split_ifs with e
  --> e : Acnt σ.toNat c s.toNat i b = Acnt σ.toNat c s.toNat i (b + 1)
  --> ⊢ (∑ x ∈ range Qnf, (Aout σ.toNat (Acnt σ.toNat c s.toNat i b) s.toNat x - Aout σ.toNat (Acnt σ.toNat c s.toNat i (b + 1)) s.toNat x) * (cell B.M i).E fun x_1 => (fl (‖Qf x‖₊ * x_1, s) O).E fun x => chi (lvl x < b + 1)) ≤ 0
  · simp [e]
  --> e : ¬Acnt σ.toNat c s.toNat i b = Acnt σ.toNat c s.toNat i (b + 1)
  --> ⊢ (∑ x ∈ range Qnf, (Aout σ.toNat (Acnt σ.toNat c s.toNat i b) s.toNat x - Aout σ.toNat (Acnt σ.toNat c s.toNat i (b + 1)) s.toNat x) * (cell B.M i).E fun x_1 => (fl (‖Qf x‖₊ * x_1, s) O).E fun x => chi (lvl x < b + 1)) ≤ ∑ k ∈ range Qnf, Aterm (Aout σ.toNat (Acnt σ.toNat c s.toNat i b) s.toNat k - Aout σ.toNat (Acnt σ.toNat c s.toNat i (b + 1)) s.toNat k) b s.toNat k i
  refine sum_le_sum fun j hj => ?_
  --> j : ℕ;  hj : j ∈ range Qnf
  --> ⊢ ((Aout σ.toNat (Acnt σ.toNat c s.toNat i b) s.toNat j - Aout σ.toNat (Acnt σ.toNat c s.toNat i (b + 1)) s.toNat j) * (cell B.M i).E fun x => (fl (‖Qf j‖₊ * x, s) O).E fun x => chi (lvl x < b + 1)) ≤ Aterm (Aout σ.toNat (Acnt σ.toNat c s.toNat i b) s.toNat j - Aout σ.toNat (Acnt σ.toNat c s.toNat i (b + 1)) s.toNat j) b s.toNat j i
  have d := h.valid.Δ_pos
  --> d : 0 < B.M.Δ
  have this (σ) := (k.int (t := (‖Qf j‖₊, s)) h.toOk σ (by rw [f j hj]; exact F.2.1.2 j (mem_range.1 hj)) (mem_range_succ_iff.1 hb)
    (u := i * B.M.Δ) (v := (i + 1) * B.M.Δ) (by positivity) (by linarith only [d])).trans
    (by rw [f j hj]; exact h.cell_le σ s b (mem_range_succ_iff.1 hb) j (mem_range.1 hj) i hi : _ ≤ sgn σ * Qcell σ.toNat b s.toNat j i)
  --> this : ∀ (σ : Bool), (sgn σ * ∫ (ξ : ℝ) in ↑i * B.M.Δ..(↑i + 1) * B.M.Δ, (fl ((‖Qf j‖₊, s).1 * ‖B.M.w ξ‖₊, (‖Qf j‖₊, s).2) O).E fun a => chi (lvl a < b + 1)) ≤ sgn σ * Qcell σ.toNat b s.toNat j i
  rw [cell_E _ h.valid]
  --> ⊢ (… * ∫ (ξ : ℝ) in ↑i * B.M.Δ..(↑i + 1) * B.M.Δ, (fl (‖Qf j‖₊ * ‖B.M.w ξ‖₊, s) O).E fun x => chi (lvl x < b + 1)) ≤ …
  exact (le_total 0 _).elim (fun l => le_max_of_le_left (mul_le_mul_of_nonneg_left (by simpa [sgn] using this true) l))
    fun l => le_max_of_le_right (mul_le_mul_of_nonpos_left (by simpa [sgn] using this false) l)

theorem cheap : B.Cheap Aroads := fun O k => by
  --> ⊢ ∑ c ∈ range B.nk, B.damp c * (pair B.M O O).E (price B.M (B.reach c)) ≤ Aroads
  have l := fun i s => h.link i s F k
  --> l : ∀ (i : ℕ) (s : Bool), i < B.M.np → ∀ (σ : Bool) (c : ℕ), (sgn σ * (Lev.link i s B.M O).E fun u => chi (lvl u.2 < Acnt σ.toNat c s.toNat i (lvl u.1))) ≤ Apair σ.toNat c s.toNat i
  have r : B.n = An ∧ B.nk = Ank ∧ B.damp = Adamp ∧ B.reach = fun c s => Areach c s.toNat := by simp [h.rule, Lev.rule]
  simp only [pair_link, Aroads, sum_toNat, r.2, ← h.np.1]
  --> ⊢ (∑ x ∈ range Ank, Adamp x * ∑ i ∈ range B.M.np, ∑ s, (Lev.link i s B.M O).E fun u => price B.M (fun s => Areach x s.toNat) (i, s, u)) ≤ ∑ x ∈ range Ank, Adamp x * ∑ x_1 ∈ range B.M.np, ∑ s, Aprice x x_1 s.toNat
  gcongr with c _ i hi s
  --> c : ℕ;  a✝ : c ∈ range Ank  ⊢ 0 ≤ Adamp c
  · unfold Adamp; /-> ⊢ 0 ≤ |Arate c| / ∑ j ∈ range Ank, |Arate j| -/ positivity
  --> c : ℕ;  a✝¹ : c ∈ range Ank;  i : ℕ;  hi : i ∈ range B.M.np;  s : Bool;  a✝ : s ∈ univ
  --> ⊢ ((Lev.link i s B.M O).E fun u => price B.M (fun s => Areach c s.toNat) (i, s, u)) ≤ Aprice c i s.toNat
  have a := l i s (mem_range.1 hi) true c
  --> a : (sgn true * (Lev.link i s B.M O).E fun u => chi (lvl u.2 < Acnt true.toNat c s.toNat i (lvl u.1))) ≤ Apair true.toNat c s.toNat i
  have b := l i s (mem_range.1 hi) false c
  --> b : (sgn false * (Lev.link i s B.M O).E fun u => chi (lvl u.2 < Acnt false.toNat c s.toNat i (lvl u.1))) ≤ Apair false.toNat c s.toNat i
  simp [lt_cnt _ F r.1, sgn] at a b
  --> a : ((Lev.link i s B.M O).E fun u => chi (i < Areach c s.toNat (lvl u.1) (lvl u.2))) ≤ Apair 1 c s.toNat i
  --> b : (-(Lev.link i s B.M O).E fun u => chi (i < Areach c s.toNat (lvl u.1) (lvl u.2) ∧ i < Areach c s.toNat (lvl u.2) (lvl u.1))) ≤ Apair 0 c s.toNat i
  simp only [price, Ex.add', Ex.mul, h.Δ, h.lam, lt_min_iff, Aprice]
  --> ⊢ ((Alam * (Lev.link i s B.M O).E fun x => chi (i < Areach c s.toNat (lvl x.1) (lvl x.2))) + ((↑i + 1 / 2) * 3e-2 / 2 - Alam) * (Lev.link i s B.M O).E fun x => chi (i < Areach c s.toNat (lvl x.1) (lvl x.2) ∧ i < Areach c s.toNat (lvl x.2) (lvl x.1))) ≤ (↑i + 0.5) * 15e-3 * Apair 1 c s.toNat i + if An < Alie c s.toNat then 0 else Alam * (Apair 1 c s.toNat i + Apair 0 c s.toNat i)
  split_ifs with e
  --> e : An < Alie c s.toNat
  --> ⊢ ((Alam * (Lev.link i s B.M O).E fun x => chi (i < Areach c s.toNat (lvl x.1) (lvl x.2))) + ((↑i + 1 / 2) * 3e-2 / 2 - Alam) * (Lev.link i s B.M O).E fun x => chi (i < Areach c s.toNat (lvl x.1) (lvl x.2) ∧ i < Areach c s.toNat (lvl x.2) (lvl x.1))) ≤ (↑i + 0.5) * 15e-3 * Apair 1 c s.toNat i + 0
  · simp only [Areach, if_pos e, true_symm (lvl (Prod.snd _)), and_self] at a ⊢
    --> a : ((Lev.link i s B.M O).E fun u => chi (i < Atrue (lvl u.1) (lvl u.2))) ≤ Apair 1 c s.toNat i
    --> ⊢ ((Alam * (Lev.link i s B.M O).E fun x => chi (i < Atrue (lvl x.1) (lvl x.2))) + ((↑i + 1 / 2) * 3e-2 / 2 - Alam) * (Lev.link i s B.M O).E fun x => chi (i < Atrue (lvl x.1) (lvl x.2))) ≤ …
    linear_combination (i + 0.5) * 0.015 * a
  --> e : ¬An < Alie c s.toNat
  --> ⊢ ((Alam * (Lev.link i s B.M O).E fun x => chi (i < Areach c s.toNat (lvl x.1) (lvl x.2))) + ((↑i + 1 / 2) * 3e-2 / 2 - Alam) * (Lev.link i s B.M O).E fun x => chi (i < Areach c s.toNat (lvl x.1) (lvl x.2) ∧ i < Areach c s.toNat (lvl x.2) (lvl x.1))) ≤ (↑i + 0.5) * 15e-3 * Apair 1 c s.toNat i + Alam * (Apair 1 c s.toNat i + Apair 0 c s.toNat i)
  have d := (Lev.link i s B.M O).mono' fun u => chi_mono (@And.left (i < Areach c s.toNat (lvl u.1) (lvl u.2)) (i < Areach c s.toNat (lvl u.2) (lvl u.1)))
  --> d : ((Lev.link i s B.M O).E fun u => chi (i < Areach c s.toNat (lvl u.1) (lvl u.2) ∧ i < Areach c s.toNat (lvl u.2) (lvl u.1))) ≤ (Lev.link i s B.M O).E fun u => chi (i < Areach c s.toNat (lvl u.1) (lvl u.2))
  unfold Alam
  --> ⊢ ((65 * …) + ((↑i + 1 / 2) * 3e-2 / 2 - 65) * …) ≤ … + 65 * …
  linear_combination (i + 0.5) * 0.015 * (a + d) + 65 * (a + b)

end Box.Ours

end

end GT.Lev

end

section -- Rep2.Tokens



/-! The repair strategy. Trees of alternating paths grow from the free slots of `M`: at each step of its radius, a node of
age above `a` pays one unit more to `m` cities, gets a road to one, and adopts its two partners. Then trees join in pairs. -/

namespace GT.Rep
open Problem Finset

variable {n : ℕ} {p : Fin n → Bool} {M U U' : Finset (Sym2 (City n))} {W W' : Finset (City n)}
  {x x' : Sym2 (City n) → ℝ} {b : Multiset (City n)} {c c' τ : ℝ} {u v : City n}
  {P : Finset (Sym2 (City n)) → (Sym2 (City n) → ℝ) → Prop}

def nb (M : Finset (Sym2 (City n))) (v : City n) : Finset (City n) := {u | s(v, u) ∈ M}

theorem mem_nb : u ∈ nb M v ↔ s(v, u) ∈ M := mem_filter_univ u

theorem card_nb (v : City n) : #(nb M v) = deg M v :=
  card_bij (fun u _ => s(v, u)) (fun u hu => mem_filter.2 ⟨mem_nb.1 hu, by simp⟩)
    (fun _ _ _ _ => Sym2.congr_right.1) fun e he => by
      --> ⊢ ∃ a, ∃ (_ : a ∈ nb M v), s(v, a) = e
      obtain ⟨u, rfl⟩ := Sym2.mem_iff_exists.1 (mem_filter.1 he).2
      --> u : City n;  he : s(v, u) ∈ {x ∈ M | v ∈ x}  ⊢ ∃ a, ∃ (_ : a ∈ nb M v), s(v, a) = s(v, u)
      exact ⟨u, mem_nb.2 (mem_filter.1 he).1, rfl⟩

/-- There is a solution with free slots `b` and cost at most `c`, that avoids the fresh roads `U` and
keeps the roads of `M` away from `W`. -/
def Sol (M U : Finset (Sym2 (City n))) (W : Finset (City n))
    (x : Sym2 (City n) → ℝ) (b : Multiset (City n)) (c : ℝ) : Prop :=
  ∃ N : Finset (Sym2 (City n)), (∀ e ∈ N, e ∉ U ∧ ¬ e.IsDiag) ∧
    (∀ e ∈ M, (∀ v ∈ e, v ∉ W) → e ∈ N) ∧ (∀ i, ∃ p, ∀ s, deg N (i, s) + b.count (i, s) = if s = p then 2 else 0) ∧
    ∑ e ∈ N, x e ≤ c

theorem Sol.mono (h : Sol M U W x b c) (hU : U' ⊆ U) (hW : W ⊆ W') (hx : ∀ e ∉ U, x' e ≤ x e) (hc : c ≤ c') :
    Sol M U' W' x' b c' :=
  h.imp fun _ ⟨h1, h2, h3, h4⟩ => ⟨fun e he => (h1 e he).imp_left (notMem_mono hU),
    fun e he h => h2 e he fun v hv => notMem_mono hW (h v hv), h3,
    (sum_le_sum fun e h => hx e (h1 e h).1).trans (h4.trans hc)⟩

theorem deg_insert_add (h : s(u, v) ∉ M) (huv : u ≠ v) (a : City n) :
    deg (insert s(u, v) M) a + b.count a = deg M a + (u ::ₘ v ::ₘ b).count a := by
  simp only [deg_insert h, Multiset.count_cons, Sym2.mem_iff]
  --> ⊢ (deg M a + if a = u ∨ a = v then 1 else 0) + Multiset.count a b = deg M a + ((Multiset.count a b + if a = v then 1 else 0) + if a = u then 1 else 0)
  grind

theorem Sol.add (h : Sol M U W x (u ::ₘ v ::ₘ b) c) (hU : s(u, v) ∈ U) (huv : u ≠ v) :
    Sol M (U.erase s(u, v)) W x b (c + x s(u, v)) := by
  obtain ⟨N, h1, h2, h3, h4⟩ := h
  --> N : Finset (Sym2 (City n));  h1 : ∀ e ∈ N, e ∉ U ∧ ¬e.IsDiag;  h2 : ∀ e ∈ M, (∀ v ∈ e, v ∉ W) → e ∈ N
  --> h3 : ∀ (i : Fin n), ∃ p, ∀ (s : Bool), deg N (i, s) + Multiset.count (i, s) (u ::ₘ v ::ₘ b) = if s = p then 2 else 0
  --> h4 : ∑ e ∈ N, x e ≤ c
  have hN : s(u, v) ∉ N := fun h => (h1 _ h).1 hU
  refine ⟨insert s(u, v) N, (forall_mem_insert ..).2 ⟨by simp [huv],
    fun e he => (h1 e he).imp_left (mt mem_of_mem_erase)⟩,
    fun e he h => mem_insert_of_mem (h2 e he h), by simpa only [deg_insert_add hN huv], ?_⟩
  --> ⊢ ∑ e ∈ insert s(u, v) N, x e ≤ c + x s(u, v)
  rw [sum_insert hN]
  --> ⊢ x s(u, v) + ∑ x_1 ∈ N, x x_1 ≤ c + x s(u, v)
  linarith

theorem Sol.del (h : Sol M U W x b c) (hM : s(u, v) ∈ M) (hu : u ∉ W) (hv : v ∉ W) (hx : 0 ≤ x) :
    Sol M U (insert v W) x (u ::ₘ v ::ₘ b) c := by
  obtain ⟨N, h1, h2, h3, h4⟩ := h
  --> N : Finset (Sym2 (City n));  h1 : ∀ e ∈ N, e ∉ U ∧ ¬e.IsDiag;  h2 : ∀ e ∈ M, (∀ v ∈ e, v ∉ W) → e ∈ N
  --> h3 : ∀ (i : Fin n), ∃ p, ∀ (s : Bool), deg N (i, s) + Multiset.count (i, s) b = if s = p then 2 else 0
  --> h4 : ∑ e ∈ N, x e ≤ c
  have hN := h2 _ hM (Sym2.forall_mem_pair.2 ⟨hu, hv⟩)
  --> hN : s(u, v) ∈ N
  refine ⟨N.erase s(u, v), fun e he => h1 e (mem_of_mem_erase he), fun e he h => mem_erase.2
    ⟨fun he => h v (by simp [he]) (by simp), h2 e he fun a ha => notMem_mono (by simp) (h a ha)⟩,
    ?_, (sum_le_sum_of_subset_of_nonneg (erase_subset _ _) fun e _ _ => hx e).trans h4⟩
  --> ⊢ ∀ (i : Fin n), ∃ p, ∀ (s : Bool), deg (N.erase s(u, v)) (i, s) + Multiset.count (i, s) (u ::ₘ v ::ₘ b) = if s = p then 2 else 0
  simpa only [← deg_insert_add (notMem_erase _ _) (h1 _ hN).2, insert_erase hN]

def hist (a : ℕ) : ℕ → ℕ → ℕ := Nat.rec 0 fun t h => Nat.rec (h 0 + if a < t then 2 + 2 * h a else 0) fun i _ => h i

/-- The number of nodes of a tree with labels in `(0, t)`. -/
def size (a t : ℕ) : ℕ := hist a t 0

def born (a t : ℕ) : ℕ := if a < t then 2 + 2 * size a (t - a) else 0

variable {a t s m : ℕ} {k k' S S' w ε : ℝ} {A Q : Finset (City n)} {rt : City n → City n} {br g : City n → ℕ}

theorem size_eq : size a t = ∑ l ∈ range t, born a l := by
  have this (t i) : hist a t i = size a (t - i) := by
    induction t generalizing i with
    --> ⊢ hist a 0 i = size a (0 - i)
    | zero => rw [Nat.zero_sub]; /-> ⊢ hist a 0 i = size a 0 -/ rfl
    --> ih : ∀ (i : ℕ), hist a t i = size a (t - i)  ⊢ hist a (t + 1) i = size a (t + 1 - i)
    | succ t ih => exact i.casesOn rfl fun i => Nat.succ_sub_succ t i ▸ ih i
  exact (sum_range_induction _ (size a) rfl _ fun t _ => by rw [born, ← this]; rfl).symm

@[gcongr] theorem size_mono (h : s ≤ t) : size a s ≤ size a t := by
  simpa only [size_eq] using sum_le_sum_of_subset (range_mono h)

theorem born_succ (a t) : born a (t + 1) = born a t + 2 * (born a (t - a) + if t = a then 1 else 0) := by
  rcases lt_or_ge t a with h | h
  --> h : t < a
  · grind [born]
  --> h : a ≤ t
  rw [born, Nat.succ_sub h, size_eq, sum_range_succ, ← size_eq]
  --> ⊢ (if a < t + 1 then 2 + 2 * (size a (t - a) + born a (t - a)) else 0) = …
  have : size a 0 = 0 := rfl
  grind [born]

/-- `rt` and `br` give the root and the branch of a node, and `g` the used branch of a root. -/
@[grind] def Live (A : Finset (City n)) (rt : City n → City n) (br g : City n → ℕ) (v : City n) : Prop :=
  rt v ∈ A ∧ (br v = g (rt v) → br v = 0)

/-- `l` has a node for each free slot. -/
def Valid (A : Finset (City n)) (rt : City n → City n) (br g : City n → ℕ) (l : List (City n)) : Prop :=
  Multiset.map (fun v => (rt v).1) l = A.1.map Prod.fst ∧ (∀ v ∈ l, Live A rt br g v) ∧
    l.Pairwise fun u v => (rt u).1 = (rt v).1 → rt u = rt v ∧ (br u = br v → br u = 0)

def Fair (A : Finset (City n)) (g : City n → ℕ) : Prop := ∀ i ∈ A, ∀ j ∈ A, i.1 = j.1 → i = j ∨ g i = 0

theorem Fair.use (h : Fair A g) (k : rt u ∈ A ∧ br u ≠ g (rt u)) : ∃ B ⊆ A, ∃ g', #B + 1 = #A ∧ Fair B g' ∧
    (∀ i ∈ A, (rt u).1 ≠ i.1 → i ∈ B ∧ g' i = g i) ∧ (∀ v, Live B rt br g' v → Live A rt br g v ∧ v ≠ u) ∧
    ∀ l, Valid B rt br g' l → Valid A rt br g (u :: l) := by
  obtain ⟨z, hz, e, f⟩ : ∃ z ∈ A, z.1 = (rt u).1 ∧ ∀ i ∈ A, i.1 = (rt u).1 → i = z ∨ i = rt u := by
    by_cases e : ((rt u).1, !(rt u).2) ∈ A <;> [refine ⟨_, e, rfl, ?_⟩; refine ⟨_, k.1, rfl, ?_⟩] <;>
      rintro ⟨_, s⟩ h ⟨⟩ <;> obtain rfl | rfl := s.eq_or_eq_not (rt u).2 <;> simp [e] at h ⊢
  have := h _ k.1 z hz e.symm
  --> this : rt u = z ∨ g (rt u) = 0
  refine ⟨_, erase_subset z A, fun i => if i = rt u then br u else g i, card_erase_add_one hz,
    fun i hi j hj => by have := h i (mem_of_mem_erase hi) j; grind, by grind, by grind,
    fun l ⟨a, b, c⟩ => ⟨?_, by grind, c.cons (by grind)⟩⟩
  --> l : List (City n);  x✝ : Valid (A.erase z) rt br (fun i => if i = rt u then br u else g i) l
  --> a : Multiset.map (fun v => (rt v).1) ↑l = Multiset.map Prod.fst (A.erase z).val
  --> b : ∀ v ∈ l, Live (A.erase z) rt br (fun i => if i = rt u then br u else g i) v
  --> c : List.Pairwise (fun u v => (rt u).1 = (rt v).1 → rt u = rt v ∧ (br u = br v → br u = 0)) l
  --> ⊢ Multiset.map (fun v => (rt v).1) ↑(u :: l) = Multiset.map Prod.fst A.val
  rw [← Multiset.cons_coe, ← Multiset.cons_erase hz, Multiset.map_cons, Multiset.map_cons, a, e]
  --> ⊢ (rt u).1 ::ₘ Multiset.map Prod.fst (A.erase z).val = (rt u).1 ::ₘ Multiset.map Prod.fst (A.val.erase z)
  rfl

/-- The trees with roots `A` have radius `t`, once the nodes in `Q` have had two more children. Joins are offered the price `S`. -/
structure St (P : Finset (Sym2 (City n)) → (Sym2 (City n) → ℝ) → Prop) (M : Finset (Sym2 (City n))) (a t : ℕ) (k S w c : ℝ)
    (Q : Finset (City n)) where
  (U : Finset (Sym2 (City n))) (x : Sym2 (City n) → ℝ) (W A : Finset (City n)) (rt : City n → City n) (br g d : City n → ℕ)
  has : P U x
  few : #A ≤ 2 * k + 4
  dirt : #W + 2 * #Q ≤ w
  fair : Fair A g
  full : ∀ i, ∃ s, (i, s) ∈ W ∨ #(nb M (i, s)) = 2
  node : ∀ v, br v ≤ d v ∧ d v ≤ t ∧ (br v = 0 → rt v = v) ∧ (v ∈ A → rt v = v ∧ d v = 0) ∧
    (v ∉ W → rt v ∉ A ∧ d v = t) ∧ (v ∈ Q → rt v ∈ A ∧ d v + a < t)
  fresh : ∀ e ∉ U, e ∈ M ∨ ∃ v ∈ e, v ∉ W ∧ nb M v ⊆ W ∨ (∀ u ∈ e, u ∈ W) ∧ ¬ Live A rt br g v
  count : ∀ r ∈ A, ∀ b, ∀ l ≤ t, #{v | rt v = r ∧ br v = b + 1 ∧ d v ≤ l} +
    2 * #{v ∈ Q | rt v = r ∧ (if br v = 0 then t - a else br v) = b + 1 ∧ t ≤ l} = born a (l - b)
  far : ∀ u, ∀ v ∉ W, x s(u, v) ≤ (max a (t - d u - if u ∈ Q then 1 else 0) : ℕ)
  near : ∀ u v, x s(u, v) ≤ (max a (d u - d v + (d v - d u)) : ℕ) ∨ x s(u, v) + d u + d v ≤ S
  sol : ∀ l, Valid A rt br g l → Sol M U W x l (c - #A * S / 2 + (Multiset.map d l).sum)

theorem nb_comm : u ∈ nb M v ↔ v ∈ nb M u := by rw [mem_nb, mem_nb, Sym2.eq_swap]

theorem exists_targets (hM : Feasible M) (hW : ∀ i, ∃ s, (i, s) ∈ W ∨ #(nb M (i, s)) = 2) (h : m + 3 * #W ≤ n) :
    ∃ B : Finset (City n), m ≤ #B ∧ ∀ z ∈ B, #(nb M z) = 2 ∧ z ∉ W ∧ ∀ v ∈ nb M z, v ∉ W := by
  choose p hp using hW
  --> p : Fin n → Bool;  hp : ∀ (i : Fin n), (i, p i) ∈ W ∨ #(nb M (i, p i)) = 2
  refine ⟨univ.map ⟨fun i => (i, p i), fun _ _ => congrArg Prod.fst⟩ \ (W ∪ W.biUnion (nb M)), ?_, fun z hz => ?_⟩
  --> ⊢ m ≤ #(map { toFun := fun i => (i, p i), inj' := ⋯ } univ \ (W ∪ W.biUnion (nb M)))
  · grw [← le_card_sdiff, card_union_le, card_biUnion_le_card_mul _ _ 2 fun v _ => (card_nb v).trans_le (hM.deg_le v), card_map, card_fin]
    --> ⊢ m ≤ n - (#W + #W * 2)
    omega
  --> z : City n;  hz : z ∈ map { toFun := fun i => (i, p i), inj' := ⋯ } univ \ (W ∪ W.biUnion (nb M))
  simp only [mem_sdiff, mem_map, notMem_union] at hz
  --> hz : (∃ a ∈ univ, { toFun := fun i => (i, p i), inj' := ⋯ } a = z) ∧ z ∉ W ∧ z ∉ W.biUnion (nb M)
  obtain ⟨⟨i, -, rfl⟩, a, b⟩ := hz
  --> i : Fin n;  a : { toFun := fun i => (i, p i), inj' := ⋯ } i ∉ W
  --> b : { toFun := fun i => (i, p i), inj' := ⋯ } i ∉ W.biUnion (nb M)
  --> ⊢ #(nb M ({ toFun := fun i => (i, p i), inj' := ⋯ } i)) = 2 ∧ { toFun := fun i => (i, p i), inj' := ⋯ } i ∉ W ∧ ∀ v ∈ nb M ({ toFun := fun i => (i, p i), inj' := ⋯ } i), v ∉ W
  exact ⟨(hp i).resolve_left a, a, fun v h k => b (mem_biUnion.2 ⟨v, k, nb_comm.1 h⟩)⟩

theorem St.serve (hP : Market m P) (hM : Feasible M) (hn : m + 3 * w ≤ n) (hq : v ∉ Q) (h : St P M a t k S w c (insert v Q)) :
    Nonempty (St P M a t k S w c Q) := by
  obtain ⟨U, x, W, A, rt, br, g, d, has, few, dirt, fair, full, node, fresh, count, far, near, sol⟩ := h
  --> U : Finset (Sym2 (City n));  x : Sym2 (City n) → ℝ;  W A : Finset (City n);  rt : City n → City n
  --> br g d : City n → ℕ;  has : P U x;  few : ↑(#A) ≤ 2 * k + 4;  dirt : ↑(#W) + 2 * ↑(#(insert v Q)) ≤ w
  --> fair : Fair A g;  full : ∀ (i : Fin n), ∃ s, (i, s) ∈ W ∨ #(nb M (i, s)) = 2
  --> node : ∀ (v_1 : City n), br v_1 ≤ d v_1 ∧ d v_1 ≤ t ∧ (br v_1 = 0 → rt v_1 = v_1) ∧ (v_1 ∈ A → rt v_1 = v_1 ∧ d v_1 = 0) ∧ (v_1 ∉ W → rt v_1 ∉ A ∧ d v_1 = t) ∧ (v_1 ∈ insert v Q → rt v_1 ∈ A ∧ d v_1 + a < t)
  --> fresh : ∀ e ∉ U, e ∈ M ∨ ∃ v ∈ e, v ∉ W ∧ nb M v ⊆ W ∨ (∀ u ∈ e, u ∈ W) ∧ ¬Live A rt br g v
  --> count : ∀ r ∈ A, ∀ (b l : ℕ), l ≤ t → #{v | rt v = r ∧ br v = b + 1 ∧ d v ≤ l} + 2 * #({v ∈ insert v Q | rt v = r ∧ (if br v = 0 then t - a else br v) = b + 1 ∧ t ≤ l}) = born a (l - b)
  --> far : ∀ (u v_1 : City n), v_1 ∉ W → x s(u, v_1) ≤ ↑(max a (t - d u - if u ∈ insert v Q then 1 else 0))
  --> near : ∀ (u v : City n), x s(u, v) ≤ ↑(max a (d u - d v + (d v - d u))) ∨ x s(u, v) + ↑(d u) + ↑(d v) ≤ S
  --> sol : ∀ (l : List (City n)), Valid A rt br g l → Sol M U W x (↑l) (c - ↑(#A) * S / 2 + ↑(Multiset.map d ↑l).sum)
  obtain ⟨B, hm, hB⟩ := exists_targets (m := m) hM full (by rify; grw [← hn, ← dirt]; /-> ⊢ ↑m + 3 * ↑(#W) ≤ ↑m + 3 * (↑(#W) + 2 * ↑(#(insert v Q))) -/ simp)
  --> B : Finset (City n);  hm : m ≤ #B;  hB : ∀ z ∈ B, #(nb M z) = 2 ∧ z ∉ W ∧ ∀ v ∈ nb M z, v ∉ W
  obtain ⟨vW, vt⟩ : v ∈ W ∧ d v + a < t := by have := node v; clear * - this; /-> this : br v ≤ d v ∧ d v ≤ t ∧ (br v = 0 → rt v = v) ∧ (v ∈ A → rt v = v ∧ d v = 0) ∧ (v ∉ W → rt v ∉ A ∧ d v = t) ∧ (v ∈ insert v Q → rt v ∈ A ∧ d v + a < t) -/ grind
  generalize eE : B.image (s(v, ·)) = E
  --> E : Finset (Sym2 (City n));  eE : image (fun x => s(v, x)) B = E
  have hE : E ⊆ U := eE ▸ image_subset_iff.2 fun z hz => by_contra fun h => by
    --> z : City n;  hz : z ∈ B;  h : s(v, z) ∉ U  ⊢ False
    obtain ⟨e, -, k⟩ := hB z hz
    --> few : ↑(#A) ≤ 2 * k✝ + 4;  e : #(nb M z) = 2;  k : ∀ v ∈ nb M z, v ∉ W
    obtain ⟨u, hu⟩ := card_pos.1 (e ▸ two_pos)
    --> u : City n;  hu : u ∈ nb M z
    obtain h | ⟨y, h, ⟨a, b⟩ | ⟨a, -⟩⟩ := fresh _ h
    --> h : s(v, z) ∈ M
    · exact k v (nb_comm.1 (mem_nb.2 h)) vW
    --> node : ∀ (v_1 : City n), br v_1 ≤ d v_1 ∧ d v_1 ≤ t ∧ (br v_1 = 0 → rt v_1 = v_1) ∧ … ∧ (v_1 ∉ W → rt v_1 ∉ A ∧ d v_1 = t) ∧ (v_1 ∈ insert v Q → rt v_1 ∈ A ∧ d v_1 + a✝ < t)
    --> count : ∀ r ∈ A, ∀ (b l : ℕ), l ≤ t → … + 2 * #({v ∈ insert v Q | rt v = r ∧ (if br v = 0 then t - a✝ else br v) = b + 1 ∧ t ≤ l}) = born a✝ (l - b)
    --> far : ∀ (u v_1 : City n), v_1 ∉ W → x s(u, v_1) ≤ ↑(max a✝ (t - d u - if u ∈ insert v Q then 1 else 0))
    --> near : ∀ (u v : City n), x s(u, v) ≤ ↑(max a✝ (d u - d v + (d v - d u))) ∨ x s(u, v) + ↑(d u) + ↑(d v) ≤ S
    --> vt : d v + a✝ < t;  y : City n;  h : y ∈ s(v, z);  a : y ∉ W;  b : nb M y ⊆ W
    rcases Sym2.mem_iff.1 h with rfl | rfl
    --> hq : y ∉ Q;  dirt : ↑(#W) + 2 * ↑(#(insert y Q)) ≤ w
    --> node : ∀ (v : City n), br v ≤ d v ∧ d v ≤ t ∧ (br v = 0 → rt v = v) ∧ (v ∈ A → rt v = v ∧ d v = 0) ∧ (v ∉ W → rt v ∉ A ∧ d v = t) ∧ (v ∈ insert y Q → rt v ∈ A ∧ d v + a✝ < t)
    --> count : ∀ r ∈ A, ∀ (b l : ℕ), l ≤ t → … + 2 * #({v ∈ insert y Q | …}) = born a✝ (l - b)
    --> far : ∀ (u v : City n), v ∉ W → x s(u, v) ≤ ↑(max a✝ (t - d u - if u ∈ insert y Q then 1 else 0))
    --> vW : y ∈ W;  vt : d y + a✝ < t;  eE : image (fun x => s(y, x)) B = E;  h✝ : s(y, z) ∉ U
    --> h : y ∈ s(y, z)
    exacts [a vW, k u hu (b hu), (hB z hz).2.1 (a z (by simp))]
  obtain ⟨_, he, has⟩ := (hP has).2 E hE 1 (by simpa [← eE, card_image_of_injective _ fun _ _ => Sym2.congr_right.1])
  --> w✝ : Sym2 (City n);  he : w✝ ∈ E;  has : P (U.erase w✝) fun e => x e + if e ∈ E then 1 else 0
  obtain ⟨z, hz, rfl⟩ := mem_image.1 (eE ▸ he)
  --> z : City n;  hz : z ∈ B;  he : s(v, z) ∈ E
  --> has : P (U.erase s(v, z)) fun e => x e + if e ∈ E then 1 else 0
  obtain ⟨z2, zW, dis⟩ := hB z hz
  --> z2 : #(nb M z) = 2;  zW : z ∉ W;  dis : ∀ v ∈ nb M z, v ∉ W
  have mE {u y} (h : s(u, y) ∈ E) : u = v ∧ y ∉ W ∨ y = v ∧ u ∉ W := by
    obtain ⟨z, hz, e⟩ := mem_image.1 (eE ▸ h)
    --> hz✝ : z✝ ∈ B;  he : s(v, z✝) ∈ E;  has : P (U.erase s(v, z✝)) fun e => x e + if e ∈ E then 1 else 0
    --> z2 : #(nb M z✝) = 2;  zW : z✝ ∉ W;  dis : ∀ v ∈ nb M z✝, v ∉ W;  e : s(v, z) = s(u, y)
    rcases Sym2.eq_iff.1 e with ⟨rfl, rfl⟩ | ⟨rfl, rfl⟩ <;> simp [hB z hz]
  have up {y} (h : y ∉ W) : x s(v, y) + 1 ≤ (t - d v : ℕ) := by
    grw [far v y h, if_pos (mem_insert_self ..)]; norm_cast; /-> ⊢ max a (t - d v - 1) + 1 ≤ t - d v -/ omega
  refine ⟨_, _, nb M z ∪ W, A, fun u => rt (if u ∈ nb M z then v else u),
    fun u => if u ∈ nb M z then if br v = 0 then t - a else br v else br u, g, d, has, few, ?_, fair,
    fun i => (full i).imp fun _ => Or.imp_left (mem_union_right _), fun u => ?_, fun e h => ?_, fun r hr b l hl => ?_,
    fun u y h => ?_, fun u y => ?_, fun l ⟨l1, l2, l3⟩ => ?_⟩
  --> ⊢ ↑(#(nb M z ∪ W)) + 2 * ↑(#Q) ≤ w
  · grw [← dirt, card_union_le, z2, card_insert_of_notMem hq]; norm_cast; /-> ⊢ 2 + #W + 2 * #Q ≤ #W + 2 * (#Q + 1) -/ omega
  --> u : City n
  --> ⊢ (if u ∈ nb M z then if br v = 0 then t - a else br v else br u) ≤ d u ∧ d u ≤ t ∧ ((if u ∈ nb M z then if br v = 0 then t - a else br v else br u) = 0 → rt (if u ∈ nb M z then v else u) = u) ∧ (u ∈ A → rt (if u ∈ nb M z then v else u) = u ∧ d u = 0) ∧ (u ∉ nb M z ∪ W → rt (if u ∈ nb M z then v else u) ∉ A ∧ d u = t) ∧ (u ∈ Q → rt (if u ∈ nb M z then v else u) ∈ A ∧ d u + a < t)
  · have := node u; have k := node v; have l := dis u; clear * - this k l; /-> this : br u ≤ d u ∧ d u ≤ t ∧ (br u = 0 → rt u = u) ∧ (u ∈ A → rt u = u ∧ d u = 0) ∧ (u ∉ W → rt u ∉ A ∧ d u = t) ∧ (u ∈ insert v Q → rt u ∈ A ∧ d u + a < t);  k : br v ≤ d v ∧ d v ≤ t ∧ (br v = 0 → rt v = v) ∧ (v ∈ A → rt v = v ∧ d v = 0) ∧ (v ∉ W → rt v ∉ A ∧ d v = t) ∧ (v ∈ insert v Q → rt v ∈ A ∧ d v + a < t);  l : u ∈ nb M z → u ∉ W -/ grind (splits := 40)
  --> e : Sym2 (City n);  h : e ∉ U.erase s(v, z)
  --> ⊢ e ∈ M ∨ ∃ v_1 ∈ e, v_1 ∉ nb M z ∪ W ∧ nb M v_1 ⊆ nb M z ∪ W ∨ (∀ u ∈ e, u ∈ nb M z ∪ W) ∧ ¬Live A (fun u => rt (if u ∈ nb M z then v else u)) (fun u => if u ∈ nb M z then if br v = 0 then t - a else br v else br u) g v_1
  · by_cases k : e = s(v, z)
    --> few : ↑(#A) ≤ 2 * k✝ + 4;  k : e = s(v, z)
    · exact .inr ⟨z, by simp [k], .inl ⟨notMem_union.2 ⟨fun h => hM.not_isDiag _ (mem_nb.1 h) rfl, zW⟩, subset_union_left⟩⟩
    --> few : ↑(#A) ≤ 2 * k✝ + 4;  k : ¬e = s(v, z)
    refine (fresh e fun l => h (mem_erase.2 ⟨k, l⟩)).imp_right fun ⟨y, a, b⟩ => ⟨y, a, b.imp
      (fun ⟨b, c⟩ => ⟨notMem_union.2 ⟨fun h => zW (c (nb_comm.1 h)), b⟩, c.trans subset_union_right⟩)
      fun ⟨b, c⟩ => ⟨fun u h => mem_union_right _ (b u h), ?_⟩⟩
    --> node : ∀ (v_1 : City n), br v_1 ≤ d v_1 ∧ d v_1 ≤ t ∧ (br v_1 = 0 → rt v_1 = v_1) ∧ … ∧ (v_1 ∉ W → rt v_1 ∉ A ∧ d v_1 = t) ∧ (v_1 ∈ insert v Q → rt v_1 ∈ A ∧ d v_1 + a✝ < t)
    --> count : ∀ r ∈ A, ∀ (b l : ℕ), l ≤ t → … + 2 * #({v ∈ insert v Q | rt v = r ∧ (if br v = 0 then t - a✝ else br v) = b + 1 ∧ t ≤ l}) = born a✝ (l - b)
    --> far : ∀ (u v_1 : City n), v_1 ∉ W → x s(u, v_1) ≤ ↑(max a✝ (t - d u - if u ∈ insert v Q then 1 else 0))
    --> near : ∀ (u v : City n), x s(u, v) ≤ ↑(max a✝ (d u - d v + (d v - d u))) ∨ x s(u, v) + ↑(d u) + ↑(d v) ≤ S
    --> sol : ∀ (l : List (City n)), Valid A rt br g l → Sol M U W x (↑l) (c✝ - ↑(#A) * S / 2 + ↑(Multiset.map d ↑l).sum)
    --> vt : d v + a✝ < t;  x✝¹ : ∃ v ∈ e, v ∉ W ∧ nb M v ⊆ W ∨ (∀ u ∈ e, u ∈ W) ∧ ¬Live A rt br g v
    --> y : City n;  a : y ∈ e;  b✝ : y ∉ W ∧ nb M y ⊆ W ∨ (∀ u ∈ e, u ∈ W) ∧ ¬Live A rt br g y
    --> x✝ : (∀ u ∈ e, u ∈ W) ∧ ¬Live A rt br g y;  b : ∀ u ∈ e, u ∈ W;  c : ¬Live A rt br g y
    --> ⊢ ¬Live A … (fun u => if u ∈ nb M z then if br v = 0 then t - a✝ else br v else br u) g y
    simpa only [Live, if_neg (dis y · (b y a))] using c
  --> r : City n;  hr : r ∈ A;  b l : ℕ;  hl : l ≤ t
  --> ⊢ #{v_1 | rt (if v_1 ∈ nb M z then v else v_1) = r ∧ (if v_1 ∈ nb M z then if br v = 0 then t - a else br v else br v_1) = b + 1 ∧ d v_1 ≤ l} + 2 * #({v_1 ∈ Q | rt (if v_1 ∈ nb M z then v else v_1) = r ∧ (if (if v_1 ∈ nb M z then if br v = 0 then t - a else br v else br v_1) = 0 then t - a else if v_1 ∈ nb M z then if br v = 0 then t - a else br v else br v_1) = b + 1 ∧ t ≤ l}) = born a (l - b)
  · rw [← count r hr b l hl, card_filter _ (insert ..), sum_insert hq, ← card_filter, mul_add, ← add_assoc]
    --> ⊢ … = (#{v | rt v = r ∧ br v = b + 1 ∧ d v ≤ l} + 2 * if rt v = r ∧ (if br v = 0 then t - a else br v) = b + 1 ∧ t ≤ l then 1 else 0) + 2 * #({i ∈ Q | rt i = r ∧ (if br i = 0 then t - a else br i) = b + 1 ∧ t ≤ l})
    refine congrArg₂ _ ?_ (congrArg (2 * #·) (filter_congr fun u h => ?_))
    swap
    --> u : City n;  h : u ∈ Q
    --> ⊢ rt (if u ∈ nb M z then v else u) = r ∧ (if (if u ∈ nb M z then if br v = 0 then t - a else br v else br u) = 0 then t - a else if u ∈ nb M z then if br v = 0 then t - a else br v else br u) = b + 1 ∧ t ≤ l ↔ rt u = r ∧ (if br u = 0 then t - a else br u) = b + 1 ∧ t ≤ l
    · have k := (node u).2.2.2.2
      --> few : ↑(#A) ≤ 2 * k✝ + 4
      --> k : (u ∉ W → rt u ∉ A ∧ d u = t) ∧ (u ∈ insert v Q → rt u ∈ A ∧ d u + a < t)
      simp only [if_neg fun l => (k.1 (dis u l)).1 (k.2 (mem_insert_of_mem h)).1]
    --> ⊢ #{v_1 | rt (if v_1 ∈ nb M z then v else v_1) = r ∧ (if v_1 ∈ nb M z then if br v = 0 then t - a else br v else br v_1) = b + 1 ∧ d v_1 ≤ l} = #{v | rt v = r ∧ br v = b + 1 ∧ d v ≤ l} + 2 * if rt v = r ∧ (if br v = 0 then t - a else br v) = b + 1 ∧ t ≤ l then 1 else 0
    rw [← z2, ← smul_eq_mul, ← sum_const, ← Fintype.sum_ite_mem, card_filter, card_filter, ← sum_add_distrib]
    --> ⊢ (∑ i, if rt (if i ∈ nb M z then v else i) = r ∧ (if i ∈ nb M z then if br v = 0 then t - a else br v else br i) = b + 1 ∧ d i ≤ l then 1 else 0) = ∑ x, ((if rt x = r ∧ br x = b + 1 ∧ d x ≤ l then 1 else 0) + if x ∈ nb M z then … else 0)
    exact sum_congr rfl fun u _ => by have := fun h => (node u).2.2.2.2.1 (dis u h); clear * - this hr; /-> u : City n;  this : u ∈ nb M z → rt u ∉ A ∧ d u = t  ⊢ (if rt (if u ∈ nb M z then v else u) = r ∧ (if u ∈ nb M z then if br v = 0 then t - a else br v else br u) = b + 1 ∧ d u ≤ l then 1 else 0) = (if rt u = r ∧ br u = b + 1 ∧ d u ≤ l then 1 else 0) + if u ∈ nb M z then … else 0 -/ grind
  --> u y : City n;  h : y ∉ nb M z ∪ W
  --> ⊢ (x s(u, y) + if s(u, y) ∈ E then 1 else 0) ≤ ↑(max a (t - d u - if u ∈ Q then 1 else 0))
  · have k := (notMem_union.1 h).2
    --> few : ↑(#A) ≤ 2 * k✝ + 4;  k : y ∉ W
    by_cases e : s(u, y) ∈ E <;> simp only [e, if_true, if_false, add_zero]
    --> e : s(u, y) ∈ E  ⊢ x s(u, y) + 1 ≤ ↑(max a (t - d u - if u ∈ Q then 1 else 0))
    · obtain ⟨rfl, -⟩ := (mE e).resolve_right fun h => k (h.1 ▸ vW)
      --> hq : u ∉ Q;  dirt : ↑(#W) + 2 * ↑(#(insert u Q)) ≤ w
      --> node : ∀ (v : City n), br v ≤ d v ∧ d v ≤ t ∧ (br v = 0 → rt v = v) ∧ (v ∈ A → rt v = v ∧ d v = 0) ∧ (v ∉ W → rt v ∉ A ∧ d v = t) ∧ (v ∈ insert u Q → rt v ∈ A ∧ d v + a < t)
      --> count : ∀ r ∈ A, ∀ (b l : ℕ), l ≤ t → … + 2 * #({v ∈ insert u Q | …}) = born a (l - b)
      --> far : ∀ (u_1 v : City n), v ∉ W → x s(u_1, v) ≤ ↑(max a (t - d u_1 - if u_1 ∈ insert u Q then 1 else 0))
      --> vW : u ∈ W;  vt : d u + a < t;  eE : image (fun x => s(u, x)) B = E;  he : s(u, z) ∈ E
      --> has : P (U.erase s(u, z)) fun e => x e + if e ∈ E then 1 else 0
      --> mE : ∀ {u_1 y : City n}, s(u_1, y) ∈ E → u_1 = u ∧ y ∉ W ∨ y = u ∧ u_1 ∉ W
      --> up : ∀ {y : City n}, y ∉ W → x s(u, y) + 1 ≤ ↑(t - d u)
      exact (up k).trans (by simp [hq])
    --> e : s(u, y) ∉ E  ⊢ x s(u, y) ≤ ↑(max a (t - d u - if u ∈ Q then 1 else 0))
    exact (far u y k).trans (Nat.cast_le.2 (by clear * -; /-> k : ℝ  ⊢ max a (t - d u - if u ∈ insert v Q then 1 else 0) ≤ max a (t - d u - if u ∈ Q then 1 else 0) -/ grind))
  --> u y : City n
  --> ⊢ (x s(u, y) + if s(u, y) ∈ E then 1 else 0) ≤ ↑(max a (d u - d y + (d y - d u))) ∨ (x s(u, y) + if s(u, y) ∈ E then 1 else 0) + ↑(d u) + ↑(d y) ≤ S
  · split
    --> h✝ : s(u, y) ∈ E
    --> ⊢ x s(u, y) + 1 ≤ ↑(max a (d u - d y + (d y - d u))) ∨ x s(u, y) + 1 + ↑(d u) + ↑(d y) ≤ S
    · obtain ⟨rfl, h⟩ | ⟨rfl, h⟩ := mE ‹_› <;> [skip; rw [Sym2.eq_swap]] <;>
        exact .inl ((up h).trans (Nat.cast_le.2 (by have := (node _).2.2.2.2.1 h; omega)))
    --> h✝ : s(u, y) ∉ E
    --> ⊢ x s(u, y) + 0 ≤ ↑(max a (d u - d y + (d y - d u))) ∨ x s(u, y) + 0 + ↑(d u) + ↑(d y) ≤ S
    simpa only [add_zero] using near u y
  --> l : List (City n)
  --> x✝ : Valid A (fun u => rt (if u ∈ nb M z then v else u)) (fun u => if u ∈ nb M z then if br v = 0 then t - a else br v else br u) g l
  --> l1 : Multiset.map (fun v_1 => ((fun u => rt (if u ∈ nb M z then v else u)) v_1).1) ↑l = Multiset.map Prod.fst A.val
  --> l2 : ∀ v_1 ∈ l, Live A (fun u => rt (if u ∈ nb M z then v else u)) (fun u => if u ∈ nb M z then if br v = 0 then t - a else br v else br u) g v_1
  --> ⊢ Sol M (U.erase s(v, z)) (nb M z ∪ W) (fun e => x e + if e ∈ E then 1 else 0) (↑l) (c - ↑(#A) * S / 2 + ↑(Multiset.map d ↑l).sum)
  replace sol := (sol (l.map fun u => if u ∈ nb M z then v else u) ⟨by rwa [← Multiset.map_coe, Multiset.map_map],
    List.forall_mem_map.2 fun u h => (l2 u h).imp_right (by clear * - vt; /-> u : City n  ⊢ ((fun u => if u ∈ nb M z then if br v = 0 then t - a else br v else br u) u = g ((fun u => rt (if u ∈ nb M z then v else u)) u) → (fun u => if u ∈ nb M z then if br v = 0 then t - a else br v else br u) u = 0) → br (if u ∈ nb M z then v else u) = g (rt (if u ∈ nb M z then v else u)) → br (if u ∈ nb M z then v else u) = 0 -/ grind),
    l3.map _ (by clear * - vt; grind)⟩).mono (x' := fun e => x e + if e ∈ E then 1 else 0)
    subset_rfl subset_rfl (fun _ h => by simp [notMem_mono hE h]) le_rfl
  --> sol : Sol M U W (fun e => x e + if e ∈ E then 1 else 0) (↑(List.map (fun u => if u ∈ nb M z then v else u) l)) (c - ↑(#A) * S / 2 + ↑(Multiset.map d ↑(List.map (fun u => if u ∈ nb M z then v else u) l)).sum)
  have fix {l : List _} (h : ∀ u ∈ l, u ∉ nb M z) : l.map (fun u => if u ∈ nb M z then v else u) = l :=
    (List.map_congr_left fun u k => if_neg (h u k)).trans l.map_id
  by_cases! h : ∀ u ∈ l, u ∉ nb M z
  --> h : ∀ u ∈ l, u ∉ nb M z
  · exact (fix h ▸ sol).mono (erase_subset ..) subset_union_right (fun _ _ => le_rfl) le_rfl
  --> h : ∃ u ∈ l, u ∈ nb M z
  obtain ⟨u, h, hu⟩ := h
  --> u : City n;  h : u ∈ l;  hu : u ∈ nb M z
  have e := List.perm_cons_erase h
  --> e : l.Perm (u :: l.erase u)
  replace l3 := List.pairwise_cons.1 (l3.perm e (by clear * -; grind))
  rw [← Multiset.map_coe, Multiset.coe_eq_coe.2 e, Multiset.map_coe, List.map_cons, if_pos hu,
    fix fun y h k => by have := l3.1 y h; clear * - this k hu vt; grind] at sol
  --> sol : Sol M U W … (↑(v :: l.erase u)) (c - ↑(#A) * S / 2 + ↑(Multiset.map d ↑(v :: l.erase u)).sum)
  replace sol := sol.del (mem_nb.1 hu) zW (dis u hu) (hP has).1
  --> sol : Sol M U (insert u W) … (z ::ₘ u ::ₘ ↑(v :: l.erase u)) …
  rw [← Multiset.cons_coe, Multiset.cons_swap _ v, Multiset.cons_swap _ v] at sol
  --> sol : Sol M U (insert u W) … (v ::ₘ z ::ₘ u ::ₘ ↑(l.erase u)) (c - ↑(#A) * S / 2 + ↑(Multiset.map d (v ::ₘ ↑(l.erase u))).sum)
  rw [Multiset.coe_eq_coe.2 e, ← Multiset.cons_coe]
  --> ⊢ Sol M (U.erase s(v, z)) (nb M z ∪ W) … (u ::ₘ ↑(l.erase u)) (c - ↑(#A) * S / 2 + ↑(Multiset.map d (u ::ₘ ↑(l.erase u))).sum)
  refine (sol.add (hE he) (ne_of_mem_of_not_mem vW zW)).mono subset_rfl (insert_subset (by simp [hu]) subset_union_right)
    (fun _ _ => le_rfl) ?_
  --> ⊢ c - ↑(#A) * S / 2 + ↑(Multiset.map d (v ::ₘ ↑(l.erase u))).sum + (x s(v, z) + if s(v, z) ∈ E then 1 else 0) ≤ c - ↑(#A) * S / 2 + …
  simp only [Multiset.map_cons, Multiset.sum_cons, Nat.cast_add, if_pos he, Nat.cast_sub (node v).2.1] at up ⊢
  --> up : ∀ {y : City n}, y ∉ W → x s(v, y) + 1 ≤ ↑t - ↑(d v)
  --> ⊢ c - ↑(#A) * S / 2 + (↑(d v) + ↑(Multiset.map d ↑(l.erase u)).sum) + (x s(v, z) + 1) ≤ c - ↑(#A) * S / 2 + (↑(d u) + ↑(Multiset.map d ↑(l.erase u)).sum)
  linear_combination up zW - congrArg (Nat.cast (R := ℝ)) ((node u).2.2.2.2.1 (dis u hu)).2

theorem fibres {X : Finset (City n)} {f : City n → ℕ} (rt : City n → City n) (h : ∀ r ∈ A, m ≤ ∑ v ∈ X with rt v = r, f v) : #A * m ≤ ∑ v ∈ X, f v :=
  (card_nsmul_le_sum _ _ _ h).trans (sum_fiberwise_le_sum_of_sum_fiber_nonneg (by simp))

namespace St
variable (h : St P M a t k S w c ∅)

theorem branch {r l} (hr : r ∈ h.A) (hl : l ≤ t) (b) : #{v | h.rt v = r ∧ h.br v = b + 1 ∧ h.d v ≤ l} = born a (l - b) :=
  h.count r hr b l hl

theorem tree {r l} (hr : r ∈ h.A) (hl : l ≤ t) : #{v | h.rt v = r ∧ h.br v ≠ 0 ∧ h.d v ≤ l} = size a (l + 1) := by
  rw [size_eq, card_eq_sum_card_fiberwise (f := (l + 1 - h.br ·)) (t := range (l + 1)) fun _ => by grind]
  --> ⊢ ∑ b ∈ range (l + 1), #({a_1 ∈ … | l + 1 - h.br a_1 = b}) = ∑ l ∈ range (l + 1), born a l
  refine sum_congr rfl fun j hj => ?_
  --> j : ℕ;  hj : j ∈ range (l + 1)
  --> ⊢ #({a_1 ∈ {v | h.rt v = r ∧ h.br v ≠ 0 ∧ h.d v ≤ l} | l + 1 - h.br a_1 = j}) = born a j
  rw [mem_range_succ_iff] at hj
  --> hj : j ≤ l
  rw [← Nat.sub_sub_self hj, ← h.branch hr hl]
  --> ⊢ #({a_1 ∈ … | l + 1 - h.br a_1 = l - (l - j)}) = #{v | h.rt v = r ∧ h.br v = l - j + 1 ∧ h.d v ≤ l}
  exact congrArg _ (ext fun v => by have := (h.node v).1; /-> v : City n;  this : h.br v ≤ h.d v  ⊢ v ∈ {a_1 ∈ … | l + 1 - h.br a_1 = l - (l - j)} ↔ v ∈ … -/ grind)

theorem spare {r X} (hr : r ∈ h.A) (l) (k : ∀ v, h.rt v = r → h.br v ≠ h.g r → 0 < h.d v → h.d v ≤ l → v ∈ X) : size a (min t l) ≤ #X := by
  have hl := min_le_left t l
  --> hl : min t l ≤ t
  have : born a (min t l - (h.g r - 1)) ≤ born a (min t l) := by
    have := size_mono (a := a) (Nat.sub_le_sub_right (Nat.sub_le (min t l) (h.g r - 1)) a)
    --> this : size a (min t l - (h.g r - 1) - a) ≤ size a (min t l - a)
    grind [born]
  refine Nat.le_of_add_le_add_right (le_trans ?_ (Nat.add_le_add_left this _))
  --> ⊢ size a (min t l) + born a (min t l) ≤ #X + born a (min t l - (h.g r - 1))
  grw [size_eq, ← sum_range_succ, ← size_eq, ← h.tree hr hl, ← h.branch hr hl, ← card_union_le]
  --> ⊢ #{v | h.rt v = r ∧ h.br v ≠ 0 ∧ h.d v ≤ min t l} ≤ #(X ∪ {v | h.rt v = r ∧ h.br v = h.g r - 1 + 1 ∧ h.d v ≤ min t l})
  exact card_le_card fun v => by have := (h.node v).1; /-> v : City n;  this : h.br v ≤ h.d v  ⊢ v ∈ … → v ∈ X ∪ … -/ grind

include h

theorem grow (hP : Market m P) (hM : Feasible M) (hn : m + 3 * (w + born a (t + 1) * (2 * k + 4)) ≤ n) :
    Nonempty (St P M a (t + 1) k S (w + born a (t + 1) * (2 * k + 4)) c ∅) := by
  suffices ∃ Q, Nonempty (St P M a (t + 1) k S (w + born a (t + 1) * (2 * k + 4)) c Q) by
    --> this : ∃ Q, Nonempty (St P M a (t + 1) k S (w + ↑(born a (t + 1)) * (2 * k + 4)) c Q)
    obtain ⟨Q, h⟩ := this
    --> Q : Finset (City n);  h : Nonempty (St P M a (t + 1) k S (w + ↑(born a (t + 1)) * (2 * k + 4)) c Q)
    induction Q using Finset.induction with
    --> h : Nonempty (St P M a (t + 1) k S (w + ↑(born a (t + 1)) * (2 * k + 4)) c ∅)
    | empty => exact h
    --> v : City n;  q : v ∉ Q
    --> ih : Nonempty (St P M a (t + 1) k S (w + ↑(born a (t + 1)) * (2 * k + 4)) c Q) → Nonempty (St P M a (t + 1) k S (w + ↑(born a (t + 1)) * (2 * k + 4)) c ∅)
    --> h : Nonempty (St P M a (t + 1) k S (w + ↑(born a (t + 1)) * (2 * k + 4)) c (insert v Q))
    | insert v Q q ih => exact ih (h.some.serve hP hM hn q)
  refine ⟨({v | h.rt v ∈ h.A ∧ h.d v + a ≤ t} : Finset _), ⟨{ h with
    d v := if v ∈ h.W then h.d v else t + 1
    dirt := ?_
    node v := by have := h.node v; grind
    count r hr b l hl := ?_
    far u v k := (h.far u v k).trans (Nat.cast_le.2 (by have := h.node u; grind))
    near u v := ?_
    sol l k := by
      --> h : St P M a t k✝ S w c ∅;  hn : ↑m + 3 * (w + ↑(born a (t + 1)) * (2 * k✝ + 4)) ≤ ↑n
      --> l : List (City n);  k : Valid h.A h.rt h.br h.g l
      --> ⊢ Sol M h.U h.W h.x (↑l) (c - ↑(#h.A) * S / 2 + ↑(Multiset.map (fun v => if v ∈ h.W then h.d v else t + 1) ↑l).sum)
      rw [Multiset.map_congr (g := h.d) rfl fun v e => if_pos (by_contra fun l => ((h.node v).2.2.2.2.1 l).1 (k.2.1 v (Multiset.mem_coe.1 e)).1)]
      --> ⊢ Sol M h.U h.W h.x (↑l) (c - ↑(#h.A) * S / 2 + ↑(Multiset.map h.d ↑l).sum)
      exact h.sol l k }⟩⟩
  --> ⊢ ↑(#h.W) + 2 * ↑(#{v | h.rt v ∈ h.A ∧ h.d v + a ≤ t}) ≤ w + ↑(born a (t + 1)) * (2 * k + 4)
  · grw [← h.dirt, ← h.few]
    --> ⊢ ↑(#h.W) + 2 * ↑(#{v | h.rt v ∈ h.A ∧ h.d v + a ≤ t}) ≤ ↑(#h.W) + 2 * ↑(#∅) + ↑(born a (t + 1)) * ↑(#h.A)
    norm_cast
    --> ⊢ #h.W + 2 * #{v | h.rt v ∈ h.A ∧ h.d v + a ≤ t} ≤ #h.W + 2 * #∅ + born a (t + 1) * #h.A
    refine Nat.add_le_add_left ?_ _
    --> ⊢ 2 * #{v | h.rt v ∈ h.A ∧ h.d v + a ≤ t} ≤ born a (t + 1) * #h.A
    rw [card_eq_sum_card_fiberwise (f := h.rt) (t := h.A) fun _ => by grind, mul_sum, mul_comm]
    --> ⊢ ∑ i ∈ h.A, 2 * #({a_1 ∈ {v | h.rt v ∈ h.A ∧ h.d v + a ≤ t} | h.rt a_1 = i}) ≤ #h.A * born a (t + 1)
    refine sum_le_card_nsmul _ _ _ fun r hr => ?_
    --> r : City n;  hr : r ∈ h.A
    --> ⊢ 2 * #({a_1 ∈ {v | h.rt v ∈ h.A ∧ h.d v + a ≤ t} | h.rt a_1 = r}) ≤ born a (t + 1)
    rw [born]
    --> ⊢ … ≤ if a < t + 1 then 2 + 2 * size a (t + 1 - a) else 0
    split
    --> h✝ : a < t + 1
    --> ⊢ 2 * #({a_1 ∈ {v | h.rt v ∈ h.A ∧ h.d v + a ≤ t} | h.rt a_1 = r}) ≤ 2 + 2 * size a (t + 1 - a)
    · grw [Nat.succ_sub (by omega), ← h.tree hr (Nat.sub_le ..), add_comm 2, ← mul_add_one, ← card_insert_le r]
      --> ⊢ … ≤ 2 * #(insert r {v | h.rt v = r ∧ h.br v ≠ 0 ∧ h.d v ≤ t - a})
      exact Nat.mul_le_mul_left 2 (card_le_card fun v => by have := h.node v; /-> v : City n;  this : h.br v ≤ h.d v ∧ h.d v ≤ t ∧ (h.br v = 0 → h.rt v = v) ∧ (v ∈ h.A → h.rt v = v ∧ h.d v = 0) ∧ (v ∉ h.W → h.rt v ∉ h.A ∧ h.d v = t) ∧ (v ∈ ∅ → h.rt v ∈ h.A ∧ h.d v + a < t)  ⊢ v ∈ {a_1 ∈ {v | h.rt v ∈ h.A ∧ h.d v + a ≤ t} | h.rt a_1 = r} → v ∈ insert r … -/ grind)
    --> h✝ : ¬a < t + 1  ⊢ 2 * #({a_1 ∈ {v | h.rt v ∈ h.A ∧ h.d v + a ≤ t} | h.rt a_1 = r}) ≤ 0
    simp; /-> ⊢ ∀ (a_1 : Fin n), (h.rt (a_1, false) ∈ h.A → h.d (a_1, false) + a ≤ t → ¬h.rt (a_1, false) = r) ∧ (h.rt (a_1, true) ∈ h.A → h.d (a_1, true) + a ≤ t → ¬h.rt (a_1, true) = r) -/ omega
  --> r : City n;  hr : r ∈ h.A;  b l : ℕ;  hl : l ≤ t + 1
  --> ⊢ #{v | h.rt v = r ∧ h.br v = b + 1 ∧ (if v ∈ h.W then h.d v else t + 1) ≤ l} + 2 * #({v ∈ {v | h.rt v ∈ h.A ∧ h.d v + a ≤ t} | h.rt v = r ∧ (if h.br v = 0 then t + 1 - a else h.br v) = b + 1 ∧ t + 1 ≤ l}) = born a (l - b)
  · have e := h.branch hr (min_le_left t l) b
    --> e : #{v | h.rt v = r ∧ h.br v = b + 1 ∧ h.d v ≤ min t l} = born a (min t l - b)
    have f := h.branch hr (Nat.sub_le t a) b
    --> f : #{v | h.rt v = r ∧ h.br v = b + 1 ∧ h.d v ≤ t - a} = born a (t - a - b)
    trans born a (min t l - b) + (l - t) * (2 * (born a (t - a - b) + ∑ v, if v = r then if t = a + b then 1 else 0 else 0))
    --> ⊢ … = born a (min t l - b) + (l - t) * (2 * (born a (t - a - b) + ∑ v, if v = r then if t = a + b then 1 else 0 else 0))
    · simp only [← e, ← f, filter_filter]
      --> ⊢ … + 2 * #{a_1 | (h.rt a_1 ∈ h.A ∧ h.d a_1 + a ≤ t) ∧ h.rt a_1 = r ∧ (if h.br a_1 = 0 then t + 1 - a else h.br a_1) = b + 1 ∧ t + 1 ≤ l} = #{v | h.rt v = r ∧ h.br v = b + 1 ∧ h.d v ≤ min t l} + (l - t) * (2 * (#{v | h.rt v = r ∧ h.br v = b + 1 ∧ h.d v ≤ t - a} + …))
      simp only [card_filter, mul_sum, ← sum_add_distrib]
      obtain e | e : l - t = 0 ∨ l - t = 1 := by omega
      all_goals rw [e]; exact sum_congr rfl fun v _ => by have := h.node v; clear * - this e hr hl; grind (splits := 60)
    --> ⊢ born a (min t l - b) + (l - t) * (2 * (born a (t - a - b) + ∑ v, if v = r then if t = a + b then 1 else 0 else 0)) = born a (l - b)
    rw [Fintype.sum_ite_eq']
    --> ⊢ born a (min t l - b) + (l - t) * (2 * (born a (t - a - b) + if t = a + b then 1 else 0)) = born a (l - b)
    obtain hl | rfl := Nat.of_le_succ hl
    --> hl : l ≤ t
    · simp [hl]
    --> hl : t.succ ≤ t + 1
    --> e : #{v | h.rt v = r ∧ h.br v = b + 1 ∧ h.d v ≤ min t t.succ} = born a (min t t.succ - b)
    --> ⊢ born a (min t t.succ - b) + (t.succ - t) * … = born a (t.succ - b)
    have := born_succ a (t - b)
    --> this : born a (t - b + 1) = born a (t - b) + 2 * (born a (t - b - a) + if t - b = a then 1 else 0)
    have z : born a 0 = 0 := rfl
    clear * - this z
    by_cases b ≤ t <;> simp <;> grind
  --> u v : City n
  --> ⊢ h.x s(u, v) ≤ ↑(max a (((if u ∈ h.W then h.d u else t + 1) - if v ∈ h.W then h.d v else t + 1) + ((if v ∈ h.W then h.d v else t + 1) - if u ∈ h.W then h.d u else t + 1))) ∨ h.x s(u, v) + ↑(if u ∈ h.W then h.d u else t + 1) + ↑(if v ∈ h.W then h.d v else t + 1) ≤ S
  by_cases k : v ∈ h.W
  swap
  --> h : St P M a t k✝ S w c ∅;  hn : ↑m + 3 * (w + ↑(born a (t + 1)) * (2 * k✝ + 4)) ≤ ↑n;  k : v ∉ h.W
  · exact .inl ((h.far u v k).trans (Nat.cast_le.2 (by have := h.node u; /-> this : h.br u ≤ h.d u ∧ h.d u ≤ t ∧ (h.br u = 0 → h.rt u = u) ∧ (u ∈ h.A → h.rt u = u ∧ h.d u = 0) ∧ (u ∉ h.W → h.rt u ∉ h.A ∧ h.d u = t) ∧ (u ∈ ∅ → h.rt u ∈ h.A ∧ h.d u + a < t)  ⊢ max a (t - h.d u - if u ∈ ∅ then 1 else 0) ≤ max a … -/ grind)))
  --> h : St P M a t k✝ S w c ∅;  hn : ↑m + 3 * (w + ↑(born a (t + 1)) * (2 * k✝ + 4)) ≤ ↑n;  k : v ∈ h.W
  by_cases l : u ∈ h.W
  --> l : u ∈ h.W
  · simpa only [if_pos k, if_pos l] using h.near u v
  --> l : u ∉ h.W
  exact .inl (Sym2.eq_swap ▸ (h.far v u l).trans (Nat.cast_le.2 (by grind)))

theorem raise (hk : #h.A ≤ 2 * k' + 4) (hε : 0 ≤ ε) (hc : c + (k + 2) * ε ≤ c') : Nonempty (St P M a t k' (S + ε) w c' ∅) :=
  ⟨{ h with
    few := hk
    near u v := (h.near u v).imp_right (le_add_of_le_of_nonneg · hε)
    sol l k := (h.sol l k).mono subset_rfl subset_rfl (fun _ _ => le_rfl) (by linear_combination hc + ε / 2 * h.few) }⟩

def Joins (s : ℕ) (u v : City n) : Prop := (h.rt u ∈ h.A ∧ h.br u ≠ h.g (h.rt u)) ∧ (h.rt v ∈ h.A ∧ h.br v ≠ h.g (h.rt v)) ∧
  (h.rt u).1 ≠ (h.rt v).1 ∧ v ∉ nb M u ∧ h.d u + h.d v + a ≤ s

theorem card_joins (hM : Feasible M) {E : Finset _} (e : ∀ u v, s(u, v) ∈ E ↔ h.Joins s u v) :
    #h.A * ((#h.A - 4) * ∑ l ∈ range t, size a (min t (s - a - (l + 1))) * born a l) ≤ 2 * #E := by
  rw [← sum_deg (Sym2.ind fun u v k l => ((e u v).1 k).2.2.1 (by rw [show u = v from l]))]
  --> ⊢ #h.A * ((#h.A - 4) * ∑ l ∈ range t, size a (min t (s - a - (l + 1))) * born a l) ≤ ∑ c, deg E c
  refine fibres h.rt fun r hr => le_trans (b := ∑ u with h.rt u = r,
    (#h.A - 4) * ∑ l ∈ range t with h.br u ≠ h.g r ∧ l < s - a - h.d u, born a l) ?_ (sum_le_sum fun u hu => ?_)
  --> r : City n;  hr : r ∈ h.A
  --> ⊢ (#h.A - 4) * … ≤ ∑ u with h.rt u = r, (#h.A - 4) * ∑ l ∈ range t with h.br u ≠ h.g r ∧ l < s - a - h.d u, born a l
  · simp only [← mul_sum, sum_filter (s := range t), sum_comm (t := range t)]
    --> ⊢ … ≤ (#h.A - 4) * ∑ y ∈ range t, ∑ x with h.rt x = r, if h.br x ≠ h.g r ∧ y < s - a - h.d x then born a y else 0
    gcongr with l
    --> l : ℕ;  a✝ : l ∈ range t
    --> ⊢ … ≤ ∑ x with h.rt x = r, if h.br x ≠ h.g r ∧ l < s - a - h.d x then born a l else 0
    rw [← sum_filter, sum_const]
    --> ⊢ … ≤ #({a_1 ∈ {u | h.rt u = r} | h.br a_1 ≠ h.g r ∧ l < s - a - h.d a_1}) • born a l
    exact Nat.mul_le_mul_right _ (h.spare hr _ (by grind))
  --> r : City n;  hr : r ∈ h.A;  u : City n;  hu : u ∈ {u | h.rt u = r}
  --> ⊢ (#h.A - 4) * ∑ l ∈ range t with h.br u ≠ h.g r ∧ l < s - a - h.d u, born a l ≤ deg E u
  by_cases k : h.br u = h.g r
  --> h : St P M a t k✝ S w c ∅;  k : h.br u = h.g r
  · simp [k]
  --> h : St P M a t k✝ S w c ∅;  k : ¬h.br u = h.g r
  rw [show filter _ (range t) = range (min t (s - a - h.d u)) by grind, ← size_eq]
  --> ⊢ (#h.A - 4) * size a (min t (s - a - h.d u)) ≤ deg E u
  have := fibres (A := h.A \ {(r.1, true), (r.1, false)}) (X := nb E u ∪ nb M u) (f := fun _ => 1) h.rt fun j hj =>
    (h.spare (mem_sdiff.1 hj).1 (s - a - h.d u) fun v => by
      --> j : City n;  hj : j ∈ h.A \ {(r.1, true), (r.1, false)};  v : City n
      --> ⊢ h.rt v = j → h.br v ≠ h.g j → 0 < h.d v → h.d v ≤ s - a - h.d u → v ∈ {v ∈ nb E u ∪ nb M u | h.rt v = j}
      simp only [mem_filter, mem_union, mem_nb (M := E), e, Joins]; obtain ⟨_, _ | _⟩ := j <;> grind).trans_eq (card_eq_sum_ones _)
  --> this : #(h.A \ {(r.1, true), (r.1, false)}) * size a (min t (s - a - h.d u)) ≤ ∑ v ∈ nb E u ∪ nb M u, 1
  grw [← card_eq_sum_ones, card_union_le, card_nb, card_nb, hM.deg_le, ← le_card_sdiff, card_le_two] at this
  --> this : (#h.A - 2) * size a (min t (s - a - h.d u)) ≤ deg E u + 2
  generalize size a _ = z, #h.A = j at this
  --> z j : ℕ;  this : (j - 2) * z ≤ deg E u + 2  ⊢ (j - 4) * z ≤ deg E u
  obtain _ | _ | _ | _ | j := j <;> cases z <;> grind

theorem merge (hP : Market m P) (hM : Feasible M) (hs : 2 * t ≤ s) (hS : s ≤ S) (hk : 0 ≤ k') (e : k = k' + 1) (hε : 0 ≤ ε)
    (hm : m ≤ ε * (k * k') * (2 * (∑ l ∈ range t, size a (min t (s - a - (l + 1))) * born a l : ℕ))) :
    Nonempty (St P M a t k' (S + ε) w (c + (k + 2) * ε) ∅) := by
  subst e
  --> h : St P M a t (k' + 1) S w c ∅
  --> hm : ↑m ≤ ε * ((k' + 1) * k') * (2 * ↑(∑ l ∈ range t, size a (min t (s - a - (l + 1))) * born a l))
  --> ⊢ Nonempty (St P M a t k' (S + ε) w (c + (k' + 1 + 2) * ε) ∅)
  rcases le_total (#h.A : ℝ) (2 * k' + 4) with l | l
  --> l : ↑(#h.A) ≤ 2 * k' + 4
  · exact h.raise l hε le_rfl
  --> l : 2 * k' + 4 ≤ ↑(#h.A)
  obtain ⟨E, e⟩ : ∃ E : Finset _, ∀ u v, s(u, v) ∈ E ↔ h.Joins s u v :=
    ⟨(Sym2.fromRel (r := h.Joins s) ⟨fun u v => by simp only [Joins, nb_comm]; grind⟩).toFinite.toFinset, by simp⟩
  --> E : Finset (Sym2 (City n));  e : ∀ (u v : City n), s(u, v) ∈ E ↔ h.Joins s u v
  have W {u} (k : h.rt u ∈ h.A) : u ∈ h.W := by_contra fun l => ((h.node u).2.2.2.2.1 l).1 k
  have hE : E ⊆ h.U := Sym2.ind fun u v k => by_contra fun l => by
    --> u v : City n;  k : s(u, v) ∈ E;  l : s(u, v) ∉ h.U  ⊢ False
    obtain ⟨a, b, -, c, -⟩ := (e u v).1 k
    --> h : St P M a✝ t (k' + 1) S w c✝ ∅
    --> hm : ↑m ≤ ε * ((k' + 1) * k') * (2 * ↑(∑ l ∈ range t, size a✝ (min t (s - a✝ - (l + 1))) * born a✝ l))
    --> a : h.rt u ∈ h.A ∧ h.br u ≠ h.g (h.rt u);  b : h.rt v ∈ h.A ∧ h.br v ≠ h.g (h.rt v);  c : v ∉ nb M u
    simpa [← mem_nb, c, W a.1, W b.1, Live, a, b] using h.fresh _ l
  have up {u v} (k : s(u, v) ∈ E) : h.x s(u, v) + h.d u + h.d v ≤ S := (h.near u v).elim (fun l => by
    --> u v : City n;  k : s(u, v) ∈ E;  l : h.x s(u, v) ≤ ↑(max a (h.d u - h.d v + (h.d v - h.d u)))
    --> ⊢ h.x s(u, v) + ↑(h.d u) + ↑(h.d v) ≤ S
    have := ((e u v).1 k).2.2.2.2; have := (h.node u).2.1; have := (h.node v).2.1
    --> this✝¹ : h.d u + h.d v + a ≤ s;  this✝ : h.d u ≤ t;  this : h.d v ≤ t
    grw [l, ← hS]; norm_cast; omega) id
  obtain ⟨⟨u, v⟩, he, has⟩ := (hP h.has).2 E hE ε <| by
    --> ⊢ ↑m ≤ ε * ↑(#E)
    have := h.card_joins hM e
    --> this : #h.A * ((#h.A - 4) * ∑ l ∈ range t, size a (min t (s - a - (l + 1))) * born a l) ≤ 2 * #E
    generalize ∑ l ∈ range t, size a _ * born a l = z at this hm
    --> z : ℕ;  this : #h.A * ((#h.A - 4) * z) ≤ 2 * #E;  hm : ↑m ≤ ε * ((k' + 1) * k') * (2 * ↑z)
    rify [show 4 ≤ #h.A by rify; linarith] at this
    --> this : ↑(#h.A) * ((↑(#h.A) - 4) * ↑z) ≤ 2 * ↑(#E)
    have : 0 ≤ (#h.A : ℝ) - 4 := by linarith
    linear_combination hm + ε / 2 * (‹_ ≤ 2 * (#E : ℝ)› + (z : ℝ) * ((#h.A + 2 * k') * l + 4 * hk))
  --> w✝ : Sym2 (City n);  u v : City n;  he : Quot.mk (Sym2.Rel (City n)) (u, v) ∈ E
  --> has : P (h.U.erase (Quot.mk (Sym2.Rel (City n)) (u, v))) fun e => h.x e + if e ∈ E then ε else 0
  obtain ⟨a, b, c, -⟩ := (e u v).1 he
  --> h : St P M a✝ t (k' + 1) S w c✝ ∅
  --> hm : ↑m ≤ ε * ((k' + 1) * k') * (2 * ↑(∑ l ∈ range t, size a✝ (min t (s - a✝ - (l + 1))) * born a✝ l))
  --> a : h.rt u ∈ h.A ∧ h.br u ≠ h.g (h.rt u);  b : h.rt v ∈ h.A ∧ h.br v ≠ h.g (h.rt v)
  --> c : (h.rt u).1 ≠ (h.rt v).1  ⊢ Nonempty (St P M a✝ t k' (S + ε) w (c✝ + (k' + 1 + 2) * ε) ∅)
  obtain ⟨B, b1, g, b2, b3, b4, b6, b5⟩ := h.fair.use a
  --> B : Finset (City n);  b1 : B ⊆ h.A;  g : City n → ℕ;  b2 : #B + 1 = #h.A;  b3 : Fair B g
  --> b4 : ∀ i ∈ h.A, (h.rt u).1 ≠ i.1 → i ∈ B ∧ g i = h.g i
  --> b6 : ∀ (v : City n), Live B h.rt h.br g v → Live h.A h.rt h.br h.g v ∧ v ≠ u
  --> b5 : ∀ (l : List (City n)), Valid B h.rt h.br g l → Valid h.A h.rt h.br h.g (u :: l)
  obtain ⟨C, c1, g, c2, c3, -, c6, c5⟩ := b3.use ((b4 _ b.1 c).imp_right fun k => b.2.trans_eq k.symm)
  --> b3 : Fair B g✝;  b4 : ∀ i ∈ h.A, (h.rt u).1 ≠ i.1 → i ∈ B ∧ g✝ i = h.g i
  --> b6 : ∀ (v : City n), Live B h.rt h.br g✝ v → Live h.A h.rt h.br h.g v ∧ v ≠ u
  --> b5 : ∀ (l : List (City n)), Valid B h.rt h.br g✝ l → Valid h.A h.rt h.br h.g (u :: l)
  --> C : Finset (City n);  c1 : C ⊆ B;  c2 : #C + 1 = #B;  c3 : Fair C g
  --> c6 : ∀ (v_1 : City n), Live C h.rt h.br g v_1 → Live B h.rt h.br g✝ v_1 ∧ v_1 ≠ v
  --> c5 : ∀ (l : List (City n)), Valid C h.rt h.br g l → Valid B h.rt h.br g✝ (v :: l)
  have f := h.few
  --> f : ↑(#h.A) ≤ 2 * (k' + 1) + 4
  have sol := h.sol
  --> sol : ∀ (l : List (City n)), Valid h.A h.rt h.br h.g l → Sol M h.U h.W h.x (↑l) (c✝ - ↑(#h.A) * S / 2 + ↑(Multiset.map h.d ↑l).sum)
  rw [← b2, ← c2] at f sol
  --> f : ↑(#C + 1 + 1) ≤ 2 * (k' + 1) + 4
  --> sol : ∀ (l : List (City n)), Valid h.A h.rt h.br h.g l → Sol M h.U h.W h.x (↑l) (c✝ - ↑(#C + 1 + 1) * S / 2 + ↑(Multiset.map h.d ↑l).sum)
  simp only [Nat.cast_succ] at f sol
  --> f : ↑(#C) + 1 + 1 ≤ 2 * (k' + 1) + 4
  --> sol : ∀ (l : List (City n)), Valid h.A h.rt h.br h.g l → Sol M h.U h.W h.x (↑l) (c✝ - (↑(#C) + 1 + 1) * S / 2 + ↑(Multiset.map h.d ↑l).sum)
  refine ⟨{ h with
    A := C, g, has, U := _, x := _, fair := c3, few := by linarith only [f]
    node v := by have := h.node v; clear * - this b1 c1; /-> c : ℝ;  a : ℕ;  h : St P M a t (k' + 1) S w c ∅;  this : h.br v ≤ h.d v ∧ h.d v ≤ t ∧ (h.br v = 0 → h.rt v = v) ∧ (v ∈ h.A → h.rt v = v ∧ h.d v = 0) ∧ (v ∉ h.W → h.rt v ∉ h.A ∧ h.d v = t) ∧ (v ∈ ∅ → h.rt v ∈ h.A ∧ h.d v + a < t)  ⊢ h.br v ≤ h.d v ∧ h.d v ≤ t ∧ (h.br v = 0 → h.rt v = v) ∧ (v ∈ C → h.rt v = v ∧ h.d v = 0) ∧ (v ∉ h.W → h.rt v ∉ C ∧ h.d v = t) ∧ (v ∈ ∅ → h.rt v ∈ C ∧ h.d v + a < t) -/ grind
    count r hr := h.count r (b1 (c1 hr))
    fresh e k := ?_
    far u v k := by simpa only [if_neg fun l => k (W ((e u v).1 l).2.1.1), add_zero] using h.far u v k
    near u v := ?_
    sol l k := ?_ }⟩
  --> e : Sym2 (City n);  k : e ∉ h.U.erase (Quot.mk (Sym2.Rel (City n)) (u, v))
  --> ⊢ e ∈ M ∨ ∃ v ∈ e, v ∉ h.W ∧ nb M v ⊆ h.W ∨ (∀ u ∈ e, u ∈ h.W) ∧ ¬Live C h.rt h.br g v
  · have z (y h) := b6 y (c6 y h).1
    --> z : ∀ (y : City n), Live C h.rt h.br g y → Live h.A h.rt h.br h.g y ∧ y ≠ u
    by_cases l : e = s(u, v)
    --> l : e = s(u, v)
    · exact l ▸ .inr ⟨u, by simp, .inr ⟨by simp [W a.1, W b.1], fun h => (z u h).2 rfl⟩⟩
    --> l : ¬e = s(u, v)
    exact (h.fresh e fun h => k (mem_erase.2 ⟨l, h⟩)).imp_right fun ⟨y, a, b⟩ =>
      ⟨y, a, b.imp_right (And.imp_right (mt fun h => (z y h).1))⟩
  --> he : Quot.mk (Sym2.Rel (City n)) (u✝, v✝) ∈ E
  --> has : P (h.U.erase (Quot.mk (Sym2.Rel (City n)) (u✝, v✝))) fun e => h.x e + if e ∈ E then ε else 0
  --> a : h.rt u✝ ∈ h.A ∧ h.br u✝ ≠ h.g (h.rt u✝);  b : h.rt v✝ ∈ h.A ∧ h.br v✝ ≠ h.g (h.rt v✝)
  --> c : (h.rt u✝).1 ≠ (h.rt v✝).1;  b4 : ∀ i ∈ h.A, (h.rt u✝).1 ≠ i.1 → i ∈ B ∧ g✝ i = h.g i
  --> b6 : ∀ (v : City n), Live B h.rt h.br g✝ v → Live h.A h.rt h.br h.g v ∧ v ≠ u✝
  --> b5 : ∀ (l : List (City n)), Valid B h.rt h.br g✝ l → Valid h.A h.rt h.br h.g (u✝ :: l)
  --> c6 : ∀ (v : City n), Live C h.rt h.br g v → Live B h.rt h.br g✝ v ∧ v ≠ v✝
  --> c5 : ∀ (l : List (City n)), Valid C h.rt h.br g l → Valid B h.rt h.br g✝ (v✝ :: l)
  --> ⊢ (h.x s(u, v) + if s(u, v) ∈ E then ε else 0) ≤ ↑(max a✝ (h.d u - h.d v + (h.d v - h.d u))) ∨ (h.x s(u, v) + if s(u, v) ∈ E then ε else 0) + ↑(h.d u) + ↑(h.d v) ≤ S + ε
  · split
    --> h✝ : s(u, v) ∈ E
    --> ⊢ h.x s(u, v) + ε ≤ ↑(max a✝ (h.d u - h.d v + (h.d v - h.d u))) ∨ h.x s(u, v) + ε + ↑(h.d u) + ↑(h.d v) ≤ S + ε
    · exact .inr (by linear_combination up ‹_›)
    --> h✝ : s(u, v) ∉ E
    --> ⊢ h.x s(u, v) + 0 ≤ ↑(max a✝ (h.d u - h.d v + (h.d v - h.d u))) ∨ h.x s(u, v) + 0 + ↑(h.d u) + ↑(h.d v) ≤ S + ε
    simpa only [add_zero] using (h.near u v).imp_right (le_add_of_le_of_nonneg · hε)
  --> l : List (City n);  k : Valid C h.rt h.br g l
  --> ⊢ Sol M (h.U.erase (Quot.mk (Sym2.Rel (City n)) (u, v))) h.W (fun e => h.x e + if e ∈ E then ε else 0) (↑l) (c✝ + (k' + 1 + 2) * ε - ↑(#C) * (S + ε) / 2 + ↑(Multiset.map h.d ↑l).sum)
  refine (((sol _ (b5 _ (c5 l k))).mono (x' := fun e => h.x e + if e ∈ E then ε else 0) subset_rfl subset_rfl
    (fun _ h => by simp [notMem_mono hE h]) le_rfl).add (b := l) (hE he) fun k => c (k ▸ rfl)).mono
    subset_rfl subset_rfl (fun _ _ => le_rfl) ?_
  --> ⊢ c✝ - (↑(#C) + 1 + 1) * S / 2 + ↑(Multiset.map h.d ↑(u :: v :: l)).sum + (h.x s(u, v) + if s(u, v) ∈ E then ε else 0) ≤ … + ↑(Multiset.map h.d ↑l).sum
  simp only [← Multiset.cons_coe, Multiset.map_cons, Multiset.sum_cons, Nat.cast_add, if_pos he]
  --> ⊢ c✝ - (↑(#C) + 1 + 1) * S / 2 + (↑(h.d u) + (↑(h.d v) + ↑(Multiset.map h.d ↑l).sum)) + (h.x s(u, v) + ε) ≤ …
  linear_combination up he + ε / 2 * f

theorem finish : ∃ N, Feasible N ∧ (∀ e ∈ N, e ∉ h.U) ∧ ∑ e ∈ N, h.x e + S * (n - #N) ≤ c := by
  obtain ⟨f, e⟩ : ∃ f : Fin n → Bool, ∀ v ∈ h.A, (v.1, f v.1) ∈ h.A := ⟨fun i => (i, true) ∈ h.A, fun ⟨i, s⟩ => by
    --> x✝ : City n;  i : Fin n;  s : Bool
    --> ⊢ (i, s) ∈ h.A → ((i, s).1, (fun i => decide ((i, true) ∈ h.A)) (i, s).1) ∈ h.A
    by_cases k : (i, true) ∈ h.A <;> cases s <;> simp [k]⟩
  have k (v hv) := (h.node _).2.2.2.1 (e v hv)
  --> h : St P M a t k✝ S w c ∅;  k : ∀ v ∈ h.A, h.rt (v.1, f v.1) = (v.1, f v.1) ∧ h.d (v.1, f v.1) = 0
  obtain ⟨N, a, -, b, c⟩ := h.sol (h.A.toList.map fun v => (v.1, f v.1))
    ⟨by rw [← Multiset.map_coe, coe_toList, Multiset.map_map]; /-> ⊢ Multiset.map ((fun v => (h.rt v).1) ∘ fun v => (v.1, f v.1)) h.A.val = Multiset.map Prod.fst h.A.val -/ exact Multiset.map_congr rfl fun v h => by simp [k v h],
    List.forall_mem_map.2 fun v hv => by have := h.node (v.1, f v.1); have := e v (mem_toList.1 hv); clear e k; grind,
    List.pairwise_map.2 (List.pairwise_of_forall_mem_list fun u hu v hv => by
      --> u : City n;  hu : u ∈ h.A.toList;  v : City n;  hv : v ∈ h.A.toList
      --> ⊢ (h.rt (u.1, f u.1)).1 = (h.rt (v.1, f v.1)).1 → h.rt (u.1, f u.1) = h.rt (v.1, f v.1) ∧ (h.br (u.1, f u.1) = h.br (v.1, f v.1) → h.br (u.1, f u.1) = 0)
      rw [mem_toList] at hu hv; have := (h.node (u.1, f u.1)).1; have := k u hu; have := k v hv; clear e k; /-> k : ℝ;  h : St P M a t k S w c ∅;  hu : u ∈ h.A;  hv : v ∈ h.A;  this✝¹ : h.br (u.1, f u.1) ≤ h.d (u.1, f u.1);  this✝ : h.rt (u.1, f u.1) = (u.1, f u.1) ∧ h.d (u.1, f u.1) = 0;  this : h.rt (v.1, f v.1) = (v.1, f v.1) ∧ h.d (v.1, f v.1) = 0 -/ grind)⟩
  --> h : St P M a✝ t k✝ S w c✝ ∅;  N : Finset (Sym2 (City n));  a : ∀ e ∈ N, e ∉ h.U ∧ ¬e.IsDiag
  --> b : ∀ (i : Fin n), ∃ p, ∀ (s : Bool), deg N (i, s) + Multiset.count (i, s) ↑(List.map (fun v => (v.1, f v.1)) h.A.toList) = if s = p then 2 else 0
  --> c : ∑ e ∈ N, h.x e ≤ c✝ - ↑(#h.A) * S / 2 + ↑(Multiset.map h.d ↑(List.map (fun v => (v.1, f v.1)) h.A.toList)).sum
  --> ⊢ ∃ N, Feasible N ∧ (∀ e ∈ N, e ∉ h.U) ∧ ∑ e ∈ N, h.x e + S * (↑n - ↑(#N)) ≤ c✝
  choose p b using b
  --> p : Fin n → Bool;  b : ∀ (i : Fin n) (s : Bool), … = if s = p i then 2 else 0
  have d (e h) := (a e h).2
  --> d : ∀ e ∈ N, ¬e.IsDiag
  refine ⟨N, feasible_of_quota (p := p) d fun v => le_self_add.trans (b ..).le, fun e h => (a e h).1, ?_⟩
  --> ⊢ ∑ e ∈ N, h.x e + S * (↑n - ↑(#N)) ≤ c✝
  have := sum_quota p
  --> this : ∑ c, quota p c = 2 * n
  simp only [quota, ← b] at this
  --> this : ∑ c, (deg N (c.1, c.2) + Multiset.count (c.1, c.2) ↑(List.map (fun v => (v.1, f v.1)) h.A.toList)) = 2 * n
  rw [sum_add_distrib, sum_deg d, Multiset.sum_count_eq_card (by simp)] at this
  --> this : 2 * #N + (↑(List.map (fun v => (v.1, f v.1)) h.A.toList)).card = 2 * n
  rw [Multiset.sum_eq_zero (Multiset.forall_mem_map_iff.2 (List.forall_mem_map.2 fun v h => (k v (mem_toList.1 h)).2))] at c
  --> c : ∑ e ∈ N, h.x e ≤ c✝ - ↑(#h.A) * S / 2 + ↑0
  simp at this
  --> this : 2 * #N + #h.A = 2 * n
  rify at this c
  --> this : 2 * ↑(#N) + ↑(#h.A) = 2 * ↑n;  c : ∑ e ∈ N, h.x e ≤ c✝ - ↑(#h.A) * S / 2 + 0
  linear_combination c - S / 2 * this

end St

theorem St.start (h : P Mᶜ x) (hx : ∀ e, x e ≤ a) (hd : ∀ e ∈ M, ¬ e.IsDiag) (hp : ∀ v, deg M v ≤ quota p v)
    (hk : defectAt p M ≤ 2 * k + 4) : Nonempty (St P M a 0 k 0 (2 * k + 4) (∑ e ∈ M, x e) ∅) := by
  obtain ⟨A, e⟩ : ∃ A : Finset _, ∀ v : City n, v ∈ A ↔ deg M (v.1, p v.1) < if v.2 = p v.1 then 2 else 1 := ⟨_, mem_filter_univ⟩
  --> A : Finset (City n);  e : ∀ (v : City n), v ∈ A ↔ deg M (v.1, p v.1) < if v.2 = p v.1 then 2 else 1
  have q (i) : deg M (i, p i) ≤ 2 ∧ deg M (i, !p i) = 0 := by simpa [quota] using And.intro (hp (i, p i)) (hp (i, !p i))
  have : #A = defectAt p M := by
    rw [card_eq_sum_ones, ← Fintype.sum_ite_mem, defectAt, Fintype.sum_prod_type, Fintype.sum_prod_type]
    --> ⊢ (∑ x, ∑ y, if (x, y) ∈ A then 1 else 0) = ∑ x, ∑ y, (deg M (x, y)).dist (quota p (x, y))
    refine sum_congr rfl fun i _ => ?_
    --> i : Fin n;  x✝ : i ∈ univ
    --> ⊢ (∑ y, if (i, y) ∈ A then 1 else 0) = ∑ y, (deg M (i, y)).dist (quota p (i, y))
    simp only [Fintype.sum_bool, e, quota, Nat.dist]
    --> ⊢ ((if deg M (i, p i) < if true = p i then 2 else 1 then 1 else 0) + if deg M (i, p i) < if false = p i then 2 else 1 then 1 else 0) = (deg M (i, true) - if true = p i then 2 else 0) + ((if true = p i then 2 else 0) - deg M (i, true)) + ((deg M (i, false) - if false = p i then 2 else 0) + ((if false = p i then 2 else 0) - deg M (i, false)))
    have := q i; clear * - this; /-> this : deg M (i, p i) ≤ 2 ∧ deg M (i, !p i) = 0 -/ cases h : p i <;> grind
  refine ⟨_, x, A, A, id, 0, 0, 0, h, this ▸ hk, by simpa [this], by simp [Fair], fun i => ⟨p i, by simpa [e, card_nb] using (q i).1.lt_or_eq⟩,
    by simp, by simp +contextual, by simp [born], by simp [hx], by simp [hx], fun l ⟨a, b, c⟩ =>
      ⟨M, by simpa +contextual, by simp +contextual, fun i => ?_, by simp⟩⟩
  --> hx : ∀ (e : Sym2 (City n)), x e ≤ ↑a✝;  l : List (City n);  x✝ : Valid A id 0 0 l
  --> a : Multiset.map (fun v => (id v).1) ↑l = Multiset.map Prod.fst A.val;  b : ∀ v ∈ l, Live A id 0 0 v
  --> c : List.Pairwise (fun u v => (id u).1 = (id v).1 → id u = id v ∧ (0 u = 0 v → 0 u = 0)) l;  i : Fin n
  --> ⊢ ∃ p, ∀ (s : Bool), deg M (i, s) + Multiset.count (i, s) ↑l = if s = p then 2 else 0
  have (s : Multiset (City n)) : (s.map Prod.fst).count i = s.count (i, p i) + s.count (i, !p i) :=
    s.induction_on rfl fun ⟨j, t⟩ s h => by simp [Multiset.count_cons, h]; /-> s✝ : Multiset (City n);  x✝ : City n;  s : Multiset (City n);  h : Multiset.count i (Multiset.map Prod.fst s) = Multiset.count (i, p i) s + Multiset.count (i, !p i) s;  j : Fin n;  t : Bool  ⊢ (Multiset.count (i, p i) s + Multiset.count (i, !p i) s + if i = j then 1 else 0) = (Multiset.count (i, p i) s + if i = j ∧ p i = t then 1 else 0) + (Multiset.count (i, !p i) s + if i = j ∧ p i = !t then 1 else 0) -/ cases t <;> cases p i <;> simp <;> omega
  replace a := congrArg (Multiset.count i) a
  --> a : Multiset.count i (Multiset.map (fun v => (id v).1) ↑l) = Multiset.count i (Multiset.map Prod.fst A.val)
  erw [this, this] at a
  --> a : Multiset.count (i, p i) ↑l + Multiset.count (i, !p i) ↑l = Multiset.count (i, p i) A.val + Multiset.count (i, !p i) A.val
  simp only [Multiset.count_eq_of_nodup A.2, mem_val, e] at a
  --> a : … = (if deg M (i, p i) < if True then 2 else 1 then 1 else 0) + if deg M (i, p i) < if (!p i) = p i then 2 else 1 then 1 else 0
  have f : 0 < Multiset.count (i, !p i) l → deg M (i, p i) = 0 ∧ Multiset.count (i, p i) l = 0 := fun h => by
    --> h : 0 < Multiset.count (i, !p i) ↑l  ⊢ deg M (i, p i) = 0 ∧ Multiset.count (i, p i) ↑l = 0
    rw [Multiset.count_pos] at h
    --> h : (i, !p i) ∈ ↑l
    exact ⟨by simpa [e] using (b _ h).1, Multiset.count_eq_zero.2 fun k => by
      --> hk : ↑(defectAt p M) ≤ 2 * k✝ + 4;  k : (i, p i) ∈ ↑l  ⊢ False
      simpa using c.forall_of_forall_of_flip (by simp) (c.imp (by simp +contextual [flip])) h k⟩
  replace q := q i
  --> q : deg M (i, p i) ≤ 2 ∧ deg M (i, !p i) = 0
  clear * - a f q
  exact ⟨if 0 < Multiset.count (i, !p i) l then !p i else p i, fun s => by obtain rfl | rfl := s.eq_or_eq_not (p i) <;> grind⟩

end GT.Rep

end

section -- Gen2.Mc.Lane


/-! The sampler of one city. -/

namespace GT.Mc
open MeasureTheory Finset Real Numerics DE Chance
open scoped ENNReal NNReal

noncomputable section
set_option maxHeartbeats 200000

variable {φ : ℕ → ℝ≥0∞} {c e f i j k l m n o x y : ℕ} {v : ℕ → ℕ} {d d' : Draw} {U : ℕ → Prop} {s s' : St} {γ : ℕ → Measure ℕ}

def St.inf (s : St) : ℕ → ℝ≥0 | 0 => s.r + s.q + s.p | 1 => s.q + s.p | 2 => s.p | _ => 0

def St.lab (s : St) : ℕ → ℝ≥0 := inf ⟨0, 0, 1, s.y, s.z, 0⟩

theorem St.step (s : St) (y p q a) : (s * .of y p q).inf a = p * s.inf a + y * q * s.inf (a + 1) ∧
    (s * .of y p q).lab a = s.lab a + y * s.lab (a + 1) := by
  rcases a with _ | _ | _ | a <;> constructor <;> simp [inf, lab] <;> ring

def Near (n l : ℕ) (s : St) : Prop := s.t ≤ 1 ∧ ∀ a, val l a ≤ ex (4 * n) * s.lab a ∧ s.lab a ≤ ex (120 - 60 * a) * val l a

def Rel (n o : ℕ) (s : St) (t : ℝ≥0) : Prop := (∀ a, t * val o a ≤ ex (4 * n + 6 - 3 * a) * s.inf a) ∧ (o % 3 = 0 → t ≤ s.p)

theorem val_zero (a) : val 0 a = St.inf 1 a := by rcases a with _ | _ | _ | a <;> simp [val, Mget, St.inf]

theorem inf_one {r : ℝ} (h : i ≤ (2 : ℝ) → 0 ≤ r) : St.inf 1 i ≤ ex r * St.inf 1 i := by
  by_cases! k : 2 < i
  --> k : 2 < i
  exacts [by simp [← val_zero, val, k], le_mul_of_one_le_left' (one_le_ex (h (mod_cast k)))]

theorem Near.ins {t} (h : Near n l s) (k : Item x y s' t) (e : Mins l (369098752 + x) = m) (z : m % 3 = 0) : Near (n + 1) m (s * s') := by
  obtain ⟨r, p, q, rfl, u, w, -⟩ := k
  --> r p q : ℝ≥0;  u : ex (↑x + 369098752) ≤ r;  w : r ≤ ex 60 * ex (↑x + 369098752)
  --> ⊢ Near (n + 1) m (s * St.of r p q)
  refine ⟨max_le h.1 (inv_le_one_of_one_le₀ (u.trans' (one_le_ex (by positivity)))), fun a => ?_⟩
  --> a : ℕ
  --> ⊢ val m a ≤ ex (4 * ↑(n + 1)) * (s * St.of r p q).lab a ∧ (s * St.of r p q).lab a ≤ ex (120 - 60 * ↑a) * val m a
  have := ins_mem e (by omega) a
  --> this : w0 (369098752 + x) * val l a + w1 (369098752 + x) * val l (a + 1) ≤ val m a ∧ val m a ≤ ex 4 * (w0 (369098752 + x) * val l a + w1 (369098752 + x) * val l (a + 1))
  rw [w0, w1, if_neg (by omega), if_neg (by omega), add_comm _ x] at this
  --> this : 1 * val l a + ex ↑(x + 369098752) * val l (a + 1) ≤ val m a ∧ val m a ≤ ex 4 * (1 * val l a + ex ↑(x + 369098752) * val l (a + 1))
  push_cast at this
  --> this : 1 * val l a + ex (↑x + 369098752) * val l (a + 1) ≤ val m a ∧ val m a ≤ ex 4 * (1 * val l a + ex (↑x + 369098752) * val l (a + 1))
  rw [(St.step ..).2]
  --> ⊢ val m a ≤ ex (4 * ↑(n + 1)) * (s.lab a + r * s.lab (a + 1)) ∧ s.lab a + r * s.lab (a + 1) ≤ ex (120 - 60 * ↑a) * val m a
  constructor
  --> ⊢ val m a ≤ ex (4 * ↑(n + 1)) * (s.lab a + r * s.lab (a + 1))
  · grw [this.2, (h.2 _).1, (h.2 _).1, u]; /-> ⊢ ex 4 * (1 * (ex (4 * ↑n) * s.lab a) + r * (ex (4 * ↑n) * s.lab (a + 1))) ≤ … -/ exact le_of_eq (by simp [mul_add, ex_add]; /-> ⊢ ex 4 * (ex (4 * ↑n) * s.lab a) + ex 4 * (r * (ex (4 * ↑n) * s.lab (a + 1))) = ex (4 * ↑n) * ex 4 * s.lab a + ex (4 * ↑n) * ex 4 * (r * s.lab (a + 1)) -/ ring)
  --> ⊢ s.lab a + r * s.lab (a + 1) ≤ ex (120 - 60 * ↑a) * val m a
  · grw [← this.1, (h.2 _).2, (h.2 _).2, w]; /-> ⊢ ex (120 - 60 * ↑a) * val l a + ex 60 * ex (↑x + 369098752) * (ex (120 - 60 * ↑(a + 1)) * val l (a + 1)) ≤ ex (120 - 60 * ↑a) * (1 * val l a + ex (↑x + 369098752) * val l (a + 1)) -/ exact le_of_eq (by simp [mul_add, ex_add, ex_sub]; /-> ⊢ ex 60 * (ex ↑x * ex 369098752) * (ex 120 / (ex (60 * ↑a) * ex 60) * val l (a + 1)) = ex 120 / ex (60 * ↑a) * (ex ↑x * ex 369098752 * val l (a + 1)) -/ field [ex_ne])

theorem Rel.ins {t t'} (h : Rel n o s t) (k : Item x y s' t') : Rel (n + 1) (Mins o y) (s * s') (t' * t) := by
  obtain ⟨r, p, q, rfl, -, -, u, w⟩ := k
  --> r p q : ℝ≥0;  u : t' * w0 y ≤ p;  w : t' * w1 y ≤ ex 3 * (r * q)
  --> ⊢ Rel (n + 1) (Mins o y) (s * St.of r p q) (t' * t)
  refine And.symm ⟨fun z => ?_, fun a => ?_⟩
  --> z : Mins o y % 3 = 0  ⊢ t' * t ≤ (s * St.of r p q).p
  · have k : o % 3 = 0 := by have := ins_mod o y; /-> this : o % 3 ≤ Mins o y % 3 ∧ Mins o 2 % 3 = 2 -/ omega
    rw [w0, if_neg (by rintro rfl; simp [Mins, k] at z), mul_one] at u
    --> u : t' ≤ p
    grw [u, h.2 k, mul_comm]; /-> ⊢ s.p * p ≤ (s * St.of r p q).p -/ rfl
  --> a : ℕ  ⊢ t' * t * val (Mins o y) a ≤ ex (4 * ↑(n + 1) + 6 - 3 * ↑a) * (s * St.of r p q).inf a
  by_cases z : Mins o y % 3 = 2
  --> z : Mins o y % 3 = 2
  · simp [val, z]
  --> z : ¬Mins o y % 3 = 2
  grw [(ins_mem rfl z a).2, mul_left_comm, mul_add, mul_mul_mul_comm, mul_mul_mul_comm _ t, u, w, h.1, h.1, (St.step ..).1]
  --> ⊢ ex 4 * (p * (ex (4 * ↑n + 6 - 3 * ↑a) * s.inf a) + ex 3 * (r * q) * (ex (4 * ↑n + 6 - 3 * ↑(a + 1)) * s.inf (a + 1))) ≤ ex (4 * ↑(n + 1) + 6 - 3 * ↑a) * (p * s.inf a + r * q * s.inf (a + 1))
  exact le_of_eq (by simp [mul_add, ex_add, ex_sub]; /-> ⊢ ex 4 * (p * (ex (4 * ↑n) * ex 6 / ex (3 * ↑a) * s.inf a)) + ex 4 * (ex 3 * (r * q) * (ex (4 * ↑n) * ex 6 / (ex (3 * ↑a) * ex 3) * s.inf (a + 1))) = ex (4 * ↑n) * ex 4 * ex 6 / ex (3 * ↑a) * (p * s.inf a) + ex (4 * ↑n) * ex 4 * ex 6 / ex (3 * ↑a) * (r * q * s.inf (a + 1)) -/ field [ex_ne])

def chain (d : Draw) (c o i : ℕ) : ℕ := Mword.v0 d c o (Mstop d c o) (min i 28)

def labs (v : ℕ → ℕ) (i : ℕ) : ℕ := if v i = 0 then 0 else if i < 28 then Mins (labs v (i + 1)) (Mbare (Mlabel (v i))) else 2

def len (v : ℕ → ℕ) : ℕ := ∑ i ∈ range 28, min (v i) 1

structure Run (v : ℕ → ℕ) (n : ℕ) : Prop where
  le : n ≤ 28
  zero : ∀ i, v i = 0 ↔ n ≤ i
  lt : ∀ i, v i < 2 ^ 64
  ins : ∀ i < n, Mlabel (v i) ≠ 0 ∧ Mins (labs v (i + 1)) (369098752 + Mlabel (v i)) = labs v i ∧ labs v i % 3 = 0

theorem Run.last (h : Run v n) : labs v n = 0 := by rw [labs, if_pos ((h.zero n).2 le_rfl)]

theorem city_eq : Mcity d c o = Mdeep (labs (chain d c o) 0) (Mstop d c o) := by
  suffices ∀ i ≤ 28, Mlab d c i (Mword.v0 d c o (Mstop d c o) i) (Mstop d c o) = labs (chain d c o) i by
    --> this : ∀ i ≤ 28, Mlab d c i (Mword.v0 d c o (Mstop d c o) i) (Mstop d c o) = labs (chain d c o) i
    rw [← this 0 (by simp), chain_zero, Mcity]
  intro i h
  --> i : ℕ;  h : i ≤ 28
  induction h using Nat.decreasingInduction with rw [Mlab, labs, chain, min_eq_left (by omega)]
  --> ⊢ (if Mword.v0 d c o (Mstop d c o) 28 = 0 then 0 else if 28 < 28 then Mins (Mlab d c (28 + 1) (Mnext d c (28 + 1) (Mword.v0 d c o (Mstop d c o) 28) (Mstop d c o)) (Mstop d c o)) (Mbare (Mlabel (Mword.v0 d c o (Mstop d c o) 28))) else 2) = if Mword.v0 d c o (Mstop d c o) 28 = 0 then 0 else if 28 < 28 then Mins (labs (chain d c o) (28 + 1)) (Mbare (Mlabel (Mword.v0 d c o (Mstop d c o) 28))) else 2
  | self => simp
  --> h✝ : i < 28
  --> ih : Mlab d c (i + 1) (Mword.v0 d c o (Mstop d c o) (i + 1)) (Mstop d c o) = labs (chain d c o) (i + 1)
  --> ⊢ (if Mword.v0 d c o (Mstop d c o) i = 0 then 0 else if i < 28 then Mins (Mlab d c (i + 1) (Mnext d c (i + 1) (Mword.v0 d c o (Mstop d c o) i) (Mstop d c o)) (Mstop d c o)) (Mbare (Mlabel (Mword.v0 d c o (Mstop d c o) i))) else 2) = if Mword.v0 d c o (Mstop d c o) i = 0 then 0 else if i < 28 then Mins (labs (chain d c o) (i + 1)) (Mbare (Mlabel (Mword.v0 d c o (Mstop d c o) i))) else 2
  | of_succ i _ ih => rw [← ih, chain_succ]

theorem city_run (h : Mcity d c o ≠ 0) : Mcity d c o = labs (chain d c o) 0 ∧ Run (chain d c o) (len (chain d c o)) := by
  have a (i) : chain d c o i < _ := (chain_lt stop_lt).1
  --> a : ∀ (i : ℕ), chain d c o i < 2 ^ 64
  have b (i j) (h : i ≤ j) (k : chain d c o i = 0) : chain d c o j = 0 :=
    Nat.le_induction (P := fun j _ => Mword.v0 d c o _ j = 0) k (fun j _ h => by simp [chain_succ, h, Mnext]) _ (by omega)
  rw [city_eq, Mdeep] at h ⊢
  --> h : (if labs (chain d c o) 0 % 3 = 0 ∧ 0 < Mlabel (Mstop d c o) ∧ 8388608 ≤ Mstop d c o ∧ Mlabel (Mstop d c o) + 494927872 ≤ min (Mget (labs (chain d c o) 0) 1) (Mget (labs (chain d c o) 0) 2 - Mget (labs (chain d c o) 0) 1) then labs (chain d c o) 0 else 0) ≠ 0
  --> ⊢ (if labs (chain d c o) 0 % 3 = 0 ∧ 0 < Mlabel (Mstop d c o) ∧ 8388608 ≤ Mstop d c o ∧ Mlabel (Mstop d c o) + 494927872 ≤ min (Mget (labs (chain d c o) 0) 1) (Mget (labs (chain d c o) 0) 2 - Mget (labs (chain d c o) 0) 1) then labs (chain d c o) 0 else 0) = labs (chain d c o) 0 ∧ …
  replace h := (ite_ne_right_iff.1 h).1
  --> h : labs (chain d c o) 0 % 3 = 0 ∧ 0 < Mlabel (Mstop d c o) ∧ 8388608 ≤ Mstop d c o ∧ Mlabel (Mstop d c o) + 494927872 ≤ min (Mget (labs (chain d c o) 0) 1) (Mget (labs (chain d c o) 0) 2 - Mget (labs (chain d c o) 0) 1)
  refine ⟨if_pos h, ?_⟩
  --> ⊢ Run (chain d c o) (len (chain d c o))
  replace h := h.1
  --> h : labs (chain d c o) 0 % 3 = 0
  generalize chain d c o = v at *
  --> v : ℕ → ℕ;  a : ∀ (i : ℕ), v i < 2 ^ 64;  b : ∀ (i j : ℕ), i ≤ j → v i = 0 → v j = 0
  --> h : labs v 0 % 3 = 0  ⊢ Run v (len v)
  have p (m) : let n := ∑ i ∈ range m, min (v i) 1; n ≤ m ∧ (∀ i < n, v i ≠ 0) ∧ (n < m → v n = 0) := by
    induction m with
    --> ⊢ let n := ∑ i ∈ range 0, min (v i) 1; n ≤ 0 ∧ (∀ i < n, v i ≠ 0) ∧ (n < 0 → v n = 0)
    | zero => simp
    --> ih : let n := ∑ i ∈ range m, min (v i) 1; n ≤ m ∧ (∀ i < n, v i ≠ 0) ∧ (n < m → v n = 0)
    --> ⊢ let n := ∑ i ∈ range (m + 1), min (v i) 1; n ≤ m + 1 ∧ (∀ i < n, v i ≠ 0) ∧ (n < m + 1 → v n = 0)
    | succ m ih => rw [sum_range_succ]; generalize ∑ i ∈ range m, min (v i) 1 = n at *; have := b n m; clear h a b; /-> n : ℕ;  ih : let n := n; n ≤ m ∧ (∀ i < n, v i ≠ 0) ∧ (n < m → v n = 0);  this : n ≤ m → v n = 0 → v m = 0  ⊢ let n := n + min (v m) 1; n ≤ m + 1 ∧ (∀ i < n, v i ≠ 0) ∧ (n < m + 1 → v n = 0) -/ grind
  obtain ⟨p, q, r⟩ := p 28
  --> p : ∑ i ∈ range 28, min (v i) 1 ≤ 28;  q : ∀ i < ∑ i ∈ range 28, min (v i) 1, v i ≠ 0
  --> r : ∑ i ∈ range 28, min (v i) 1 < 28 → v (∑ i ∈ range 28, min (v i) 1) = 0
  rw [← len] at p q r
  --> p : len v ≤ 28;  q : ∀ i < len v, v i ≠ 0;  r : len v < 28 → v (len v) = 0
  generalize len v = n at *
  --> n : ℕ;  p : n ≤ 28;  q : ∀ i < n, v i ≠ 0;  r : n < 28 → v n = 0  ⊢ Run v n
  have u (i) (hi : i < n) (h : labs v i % 3 = 0) : Mlabel (v i) ≠ 0 ∧ Mins (labs v (i + 1)) (369098752 + Mlabel (v i)) = labs v i := by
    rw [labs.eq_1 v i, if_neg (q i hi), if_pos (by omega), Mbare, add_comm (Mlabel _)] at h ⊢
    --> h : Mins (labs v (i + 1)) (if Mlabel (v i) = 0 then 2 else 369098752 + Mlabel (v i)) % 3 = 0
    --> ⊢ Mlabel (v i) ≠ 0 ∧ … = Mins (labs v (i + 1)) (if Mlabel (v i) = 0 then 2 else 369098752 + Mlabel (v i))
    split_ifs at h ⊢ with k
    --> k : Mlabel (v i) = 0;  h : Mins (labs v (i + 1)) 2 % 3 = 0
    --> ⊢ Mlabel (v i) ≠ 0 ∧ Mins (labs v (i + 1)) (369098752 + Mlabel (v i)) = Mins (labs v (i + 1)) 2
    exacts [by simp [(ins_mod _ 0).2] at h, ⟨k, rfl⟩]
  have w (i) (hi : i ≤ n) : labs v i % 3 = 0 := by
    induction i with
    --> hi : 0 ≤ n  ⊢ labs v 0 % 3 = 0
    | zero => exact h
    --> ih : i ≤ n → labs v i % 3 = 0;  hi : i + 1 ≤ n  ⊢ labs v (i + 1) % 3 = 0
    | succ i ih => have := (u i hi (ih (by omega))).2 ▸ (ins_mod ..).1; /-> this : labs v (i + 1) % 3 ≤ labs v i % 3 -/ omega
  have : v n = 0 := by have := w n le_rfl; rw [labs] at this; /-> this : (if v n = 0 then 0 else if n < 28 then Mins (labs v (n + 1)) (Mbare (Mlabel (v n))) else 2) % 3 = 0 -/ split_ifs at this <;> omega
  exact ⟨p, fun i => ⟨by grind, (b _ _ · this)⟩, a, fun i h => and_assoc.1 ⟨u i h (w i h.le), w i h.le⟩⟩

theorem Same.labs (h : Same U d d') (hc : c < 2) (ho : o < 2) (k : ∀ j, U (8 * j + c)) :
    Mc.chain d c o = Mc.chain d' c o ∧ Mcity d c o = Mcity d' c o := by
  have a := h.stop hc ho fun j _ => k j
  --> a : Mstop d c o = Mstop d' c o
  have b : Mc.chain d c o = Mc.chain d' c o := funext fun i => by rw [Mc.chain, a, h.chain hc (by simp) fun j _ => k j, Mc.chain]
  simp [city_eq, a, b]

def put (d : Draw) (i f e v k : ℕ) (p : ℕ × ℕ) : ℕ × ℕ :=
  let m := Mmark d i v (Mlabel v) f; (k, Mins p.2 (Matom (Mlabel v) (if k < p.1 then Mheld m (Mhint m) e else Mhint m) e))

def run (d : Draw) (c f e : ℕ) (v : ℕ → ℕ) (k : ℕ) : ℕ → ℕ × ℕ
  | 0 => (k, 0)
  | i + 1 => let p := run d c f e v k i
    put d (8 * i + c + 4) f e (v i) (Mneed d (8 * i + c + 2) p.1 (Mlabel (v i)) (labs v i) (labs v (i + 1))) p

def inner (d : Draw) (c f e : ℕ) (v : ℕ → ℕ) (k : ℕ) : ℕ := let p := run d c f e v k (len v); if p.1 = 0 then p.2 else 2

theorem Same.put (h : Same U d d') (k : U i ∧ i < 256) : put d i = put d' i ∧ Mneed d i = Mneed d' i := by
  have this (v x) := h i (4294967296 * if v < 9223372036854775808 then Mspan x else 1) k.1 k.2 (by rw [Mspan]; /-> v x : ℕ  ⊢ (4294967296 * if v < 9223372036854775808 then if 0 < Medge (2147483648 - Mcdf 1 (x - 66) / 4294967296) ∧ Medge (2147483648 - Mcdf 1 (x - 66) / 4294967296) + 60 ≤ x then 2147483648 - Mcdf 1 (x - 66) / 4294967296 else 2147483648 else 1) ≤ 2 ^ 63 -/ split_ifs <;> omega)
  --> this : ∀ (v x : ℕ), randint d i (4294967296 * if v < 9223372036854775808 then Mspan x else 1) = randint d' i (4294967296 * if v < 9223372036854775808 then Mspan x else 1)
  unfold Mc.put Mmark Mneed
  simp only [this, h i _ k.1 k.2 lit63.le, and_self]

theorem Same.run (h : Same U d d') (hc : c < 2) (hi : i ≤ 28) (k : ∀ j < i, U (8 * j + c + 2) ∧ U (8 * j + c + 4)) (f e v n) :
    run d c f e v n i = run d' c f e v n i := by
  induction i with simp only [Mc.run]
  --> ih : i ≤ 28 → (∀ j < i, U (8 * j + c + 2) ∧ U (8 * j + c + 4)) → Mc.run d c f e v n i = Mc.run d' c f e v n i
  --> hi : i + 1 ≤ 28;  k : ∀ j < i + 1, U (8 * j + c + 2) ∧ U (8 * j + c + 4)
  --> ⊢ Mc.put d (8 * i + c + 4) f e (v i) (Mneed d (8 * i + c + 2) (Mc.run d c f e v n i).1 (Mlabel (v i)) (Mc.labs v i) (Mc.labs v (i + 1))) (Mc.run d c f e v n i) = Mc.put d' (8 * i + c + 4) f e (v i) (Mneed d' (8 * i + c + 2) (Mc.run d' c f e v n i).1 (Mlabel (v i)) (Mc.labs v i) (Mc.labs v (i + 1))) (Mc.run d' c f e v n i)
  | succ i ih => rw [ih (by omega) (by grind), (h.put (i := _ + 4) (by grind)).1, (h.put (i := _ + 2) (by grind)).2]

theorem Same.inner (h : Same U d d') (hc : c < 2) (k : ∀ j, U (8 * j + c + 2) ∧ U (8 * j + c + 4)) : inner d c = inner d' c := by
  ext f e v n
  --> f e : ℕ;  v : ℕ → ℕ;  n : ℕ  ⊢ Mc.inner d c f e v n = Mc.inner d' c f e v n
  rw [Mc.inner, h.run (i := len v) hc (sum_le_card_nsmul _ _ 1 (by simp)) fun j _ => k j, Mc.inner]

def owed (l j : ℕ) (φ : ℕ → ℝ≥0∞) (p : ℕ × ℕ) : ℝ≥0∞ := if p.1 = j ∧ j < 3 then ex (-Mget l j) * φ p.2 else 0

theorem ite_le_ite {p : Prop} [Decidable p] {a b c d : ℝ≥0∞} (h : a ≤ b) (k : c ≤ d) : ite p a c ≤ ite p b d := by split_ifs <;> assumption

theorem E_move {v γ} (h : Draws e v (Mlabel v) γ) (hx : Mlabel v ≠ 0) (h0 : ∀ o, o % 3 = 2 → φ o = 0) (p : ℕ × ℕ) (hi : i < 250) :
    𝐄 d, owed m j φ (put d (i + 4) f e v (Mneed d (i + 2) p.1 (Mlabel v) l m) p) ≤
      owed l j (fun o => ∫⁻ y, w0 y * φ (Mins o y) ∂γ) p + owed l (j + 1) (fun o => ∫⁻ y, w1 y * φ (Mins o y) ∂γ) p := by
  obtain ⟨k, o⟩ := p
  --> k o : ℕ
  --> ⊢ ∫⁻ (d : Draw), owed m j φ (put d (i + 4) f e v (Mneed d (i + 2) (k, o).1 (Mlabel v) l m) (k, o)) ∂law ≤ owed l j … (k, o) + owed l (j + 1) … (k, o)
  rw [E_split (· = i + 2) (fun d d' => owed m j φ (put d' (i + 4) f e v (Mneed d (i + 2) k (Mlabel v) l m) (k, o)))
    fun _ _ _ _ p q => by rw [(p.put (by omega)).2, (q.put (i := i + 4) (by omega)).1]]
  --> ⊢ ∫⁻ (d : Draw), ∫⁻ (e_1 : Draw), owed m j φ (put e_1 (i + 4) f e v (Mneed d (i + 2) k (Mlabel v) l m) (k, o)) ∂law ∂law ≤ …
  obtain ⟨a, b⟩ := h (i + 4) f (φ <| Mins o ·) (h0 _ (ins_mod _ 0).2)
  --> a : ∫⁻ (d : Draw), φ (Mins o (Matom (Mlabel v) (Mhint (Mmark d (i + 4) v (Mlabel v) f)) e)) ∂law ≤ ∫⁻ (y : ℕ), ↑(w0 y) * φ (Mins o y) ∂γ
  --> b : ↑(ex (↑(Mlabel v) + 369098752)) * ∫⁻ (d : Draw), φ (Mins o (Matom (Mlabel v) (Mheld (Mmark d (i + 4) v (Mlabel v) f) (Mhint (Mmark d (i + 4) v (Mlabel v) f)) e) e)) ∂law ≤ ∫⁻ (y : ℕ), ↑(w1 y) * φ (Mins o y) ∂γ
  simp only [owed, put]
  refine le_trans ?_ (add_le_add (ite_le_ite (mul_le_mul_right a _) le_rfl) (ite_le_ite (mul_le_mul_right b _) le_rfl))
  clear a b h
  have B : (Mbare (Mlabel v) : ℝ) = Mlabel v + 369098752 := by rw [Mbare, if_neg hx, Nat.cast_add, Nat.cast_ofNat]
  generalize ha : 𝐄 d, φ (Mins o (Matom _ (Mhint (Mmark d ..)) e)) = a, hb : 𝐄 d, φ (Mins o (Matom _ (Mheld (Mmark d ..) ..) e)) = b
  --> a b : ℝ≥0∞
  --> ha : ∫⁻ (d : Draw), φ (Mins o (Matom (Mlabel v) (Mhint (Mmark d (i + 4) v (Mlabel v) f)) e)) ∂law = a
  --> hb : ∫⁻ (d : Draw), φ (Mins o (Matom (Mlabel v) (Mheld (Mmark d (i + 4) v (Mlabel v) f) (Mhint (Mmark d (i + 4) v (Mlabel v) f)) e) e)) ∂law = b
  --> ⊢ (long)
  let T (n) := if n = j ∧ j < 3 then ex (-Mget m j) * if n < k then b else a else 0
  trans 𝐄 d, T (Mneed d (i + 2) k (Mlabel v) l m)
  --> ⊢ ∫⁻ (d : Draw), ∫⁻ (e_1 : Draw), if Mneed d (i + 2) k (Mlabel v) l m = j ∧ j < 3 then ↑(ex (-↑(Mget m j))) * φ (Mins o (Matom (Mlabel v) (if Mneed d (i + 2) k (Mlabel v) l m < k then Mheld (Mmark e_1 (i + 4) v (Mlabel v) f) (Mhint (Mmark e_1 (i + 4) v (Mlabel v) f)) e else Mhint (Mmark e_1 (i + 4) v (Mlabel v) f)) e)) else 0 ∂law ∂law ≤ ∫⁻ (d : Draw), T (Mneed d (i + 2) k (Mlabel v) l m) ∂law
  · refine lintegral_mono fun d => ?_
    --> d : Draw
    --> ⊢ ∫⁻ (e_1 : Draw), if Mneed d (i + 2) k (Mlabel v) l m = j ∧ j < 3 then ↑(ex (-↑(Mget m j))) * φ (Mins o (Matom (Mlabel v) (if Mneed d (i + 2) k (Mlabel v) l m < k then Mheld (Mmark e_1 (i + 4) v (Mlabel v) f) (Mhint (Mmark e_1 (i + 4) v (Mlabel v) f)) e else Mhint (Mmark e_1 (i + 4) v (Mlabel v) f)) e)) else 0 ∂law ≤ T (Mneed d (i + 2) k (Mlabel v) l m)
    generalize Mneed .. = n
    --> n : ℕ
    --> ⊢ ∫⁻ (e_1 : Draw), if n = j ∧ j < 3 then ↑(ex (-↑(Mget m j))) * φ (Mins o (Matom (Mlabel v) (if n < k then … else …) e)) else 0 ∂law ≤ T n
    by_cases p : n = j ∧ j < 3 <;> by_cases q : j < k <;> simp [T, lintegral_const_mul', *]
  --> ⊢ ∫⁻ (d : Draw), T (Mneed d (i + 2) k (Mlabel v) l m) ∂law ≤ (if k = j ∧ j < 3 then ↑(ex (-↑(Mget l j))) * a else 0) + if k = j + 1 ∧ j + 1 < 3 then ↑(ex (-↑(Mget l (j + 1)))) * (↑(ex (↑(Mlabel v) + 369098752)) * b) else 0
  clear ha hb
  have G (l) : Mget l 0 = 0 := rfl
  by_cases z : k % 3 = 0 <;> simp only [Mneed, z, if_true, if_false, ← B]
  --> z : k % 3 = 0
  --> ⊢ ∫⁻ (d : Draw), T (if 0 = 2 then 3 else k - 0) ∂law ≤ … + if k = j + 1 ∧ j + 1 < 3 then ↑(ex (-↑(Mget l (j + 1)))) * (↑(ex ↑(Mbare (Mlabel v))) * b) else 0
  · by_cases p : k = j ∧ j < 3
    --> p : k = j ∧ j < 3
    · simp [T, G, show k = 0 ∧ j = 0 by omega]
    --> p : ¬(k = j ∧ j < 3)
    · simp [T, p]
  --> z : ¬k % 3 = 0
  --> ⊢ ∫⁻ (d : Draw), T (if Mcoin (randint d (i + 2) 9223372036854775808) (Mget l k) (Mbare (Mlabel v) + Mget m (k - 1)) (Mget m k) = 2 then 3 else k - Mcoin (randint d (i + 2) 9223372036854775808) (Mget l k) (Mbare (Mlabel v) + Mget m (k - 1)) (Mget m k)) ∂law ≤ … + if k = j + 1 ∧ j + 1 < 3 then ↑(ex (-↑(Mget l (j + 1)))) * (↑(ex ↑(Mbare (Mlabel v))) * b) else 0
  grw [lit63, coin_le (φ := fun c => T (if c = 2 then 3 else k - c)) (if_neg (by simp; /-> ⊢ 3 = j → 3 ≤ j -/ omega))]
  --> ⊢ ↑(ex (↑(Mbare (Mlabel v) + Mget m (k - 1)) - ↑(Mget l k))) * T (if 1 = 2 then 3 else k - 1) + ↑(ex (↑(Mget m k) - ↑(Mget l k))) * T (if 0 = 2 then 3 else k - 0) ≤ …
  simp only [T, Nat.reduceEqDiff, if_false, Nat.sub_zero, lt_irrefl, if_pos (show k - 1 < k by omega),
    show k - 1 = j ∧ j < 3 ↔ k = j + 1 ∧ j + 1 < 3 by omega]
  --> ⊢ ((… * if k = j + 1 ∧ j + 1 < 3 then ↑(ex (-↑(Mget m j))) * b else 0) + ↑(ex (↑(Mget m k) - ↑(Mget l k))) * if k = j ∧ j < 3 then ↑(ex (-↑(Mget m j))) * a else 0) ≤ …
  rw [add_comm]
  --> ⊢ ((↑(ex (↑(Mget m k) - ↑(Mget l k))) * …) + ↑(ex (↑(Mbare (Mlabel v) + Mget m (k - 1)) - ↑(Mget l k))) * if k = j + 1 ∧ j + 1 < 3 then ↑(ex (-↑(Mget m j))) * b else 0) ≤ …
  gcongr ?_ + ?_ <;> split_ifs with p <;> simp [p, ← mul_assoc, ← ENNReal.coe_mul, ← ex_add] <;> exact le_of_eq (by ring_nf)

def fold (γ : ℕ → Measure ℕ) : ℕ → Measure ℕ
  | 0 => .dirac 0
  | i + 1 => (fold γ i).bind fun o => (γ i).map (Mins o)

theorem fold_succ : ∫⁻ o, φ o ∂fold γ (i + 1) = ∫⁻ o, ∫⁻ y, φ (Mins o y) ∂γ i ∂fold γ i := by
  simp [fold, Measure.lintegral_bind .of_discrete .of_discrete, lintegral_map .of_discrete .of_discrete]

theorem E_run (r : Run v n) (h : ∀ i < n, Draws e (v i) (Mlabel (v i)) (γ i)) (hc : c < 2) (hk : k < 3) (hi : i ≤ n)
    (h0 : ∀ o, o % 3 = 2 → φ o = 0) :
    𝐄 d, owed (labs v i) j φ (run d c f e v k i) ≤ ex (-Mget (labs v 0) k) * ∫⁻ o, val o (2 - k + j) * φ o ∂fold γ i := by
  induction i generalizing j φ with
  --> hi : 0 ≤ n
  --> ⊢ ∫⁻ (d : Draw), owed (labs v 0) j φ (run d c f e v k 0) ∂law ≤ ↑(ex (-↑(Mget (labs v 0) k))) * ∫⁻ (o : ℕ), ↑(val o (2 - k + j)) * φ o ∂fold γ 0
  | zero => by_cases p : k = j <;> simp [run, owed, fold, p]; /-> p : k = j  ⊢ (if j < 3 then ↑(ex (-↑(Mget (labs v 0) j))) * φ 0 else 0) ≤ ↑(ex (-↑(Mget (labs v 0) j))) * (↑(val 0 (2 - j + j)) * φ 0) -/ simp [← p, hk, show 2 - k + k = 2 by omega, val_zero, St.inf]
  | succ i ih =>
    --> ih : ∀ {φ : ℕ → ℝ≥0∞} {j : ℕ}, i ≤ n → (∀ (o : ℕ), o % 3 = 2 → φ o = 0) → ∫⁻ (d : Draw), owed (labs v i) j φ (run d c f e v k i) ∂law ≤ ↑(ex (-↑(Mget (labs v 0) k))) * ∫⁻ (o : ℕ), ↑(val o (2 - k + j)) * φ o ∂fold γ i
    --> hi : i + 1 ≤ n
    --> ⊢ ∫⁻ (d : Draw), owed (labs v (i + 1)) j φ (run d c f e v k (i + 1)) ∂law ≤ ↑(ex (-↑(Mget (labs v 0) k))) * ∫⁻ (o : ℕ), ↑(val o (2 - k + j)) * φ o ∂fold γ (i + 1)
    have := r.le
    --> this : n ≤ 28
    refine (E_split (· < 8 * i) (fun d d' => owed _ j φ (put d' _ f e _ (Mneed d' _ (run d c f e v k i).1 ..) (run d c f e v k i)))
      fun _ _ _ _ p q => by
        --> x✝³ x✝² x✝¹ x✝ : Draw;  p : Same (fun x => x < 8 * i) x✝³ x✝²;  q : Same (fun x => ¬x < 8 * i) x✝¹ x✝
        --> ⊢ owed (labs v (i + 1)) j φ (put x✝¹ (8 * i + c + 4) f e (v i) (Mneed x✝¹ (8 * i + c + 2) (run x✝³ c f e v k i).1 (Mlabel (v i)) (labs v i) (labs v (i + 1))) (run x✝³ c f e v k i)) = owed (labs v (i + 1)) j φ (put x✝ (8 * i + c + 4) f e (v i) (Mneed x✝ (8 * i + c + 2) (run x✝² c f e v k i).1 (Mlabel (v i)) (labs v i) (labs v (i + 1))) (run x✝² c f e v k i))
        rw [p.run hc (by omega) (by omega), (q.put (i := _ + 4) (by omega)).1, (q.put (i := _ + 2) (by omega)).2]).trans_le ?_
    --> ⊢ ∫⁻ (d : Draw), ∫⁻ (e_1 : Draw), owed (labs v (i + 1)) j φ (put e_1 (8 * i + c + 4) f e (v i) (Mneed e_1 (8 * i + c + 2) (run d c f e v k i).1 (Mlabel (v i)) (labs v i) (labs v (i + 1))) (run d c f e v k i)) ∂law ∂law ≤ …
    have z (w : ℕ → ℝ≥0) (o) (h : o % 3 = 2) : ∫⁻ y, w y * φ (Mins o y) ∂γ i = 0 := by
      simp [fun y => h0 (Mins o y) (by have := ins_mod o y; /-> y : ℕ;  this : o % 3 ≤ Mins o y % 3 ∧ Mins o 2 % 3 = 2  ⊢ Mins o y % 3 = 2 -/ omega)]
    grw [lintegral_mono fun d => E_move (h i hi) (r.ins i hi).1 h0 _ (by omega),
      lintegral_add_left (Loc.meas fun d d' h => by rw [Same.run (U := fun _ => True) (fun i n _ => h i n) hc (by omega) (by simp)]),
      ih (by omega) (z _), ih (by omega) (z _), ← mul_add, le_lintegral_add, fold_succ]
    --> ⊢ ↑(ex (-↑(Mget (labs v 0) k))) * ∫⁻ (a : ℕ), ↑(val a (2 - k + j)) * ∫⁻ (y : ℕ), ↑(w0 y) * φ (Mins a y) ∂γ i + ↑(val a (2 - k + (j + 1))) * ∫⁻ (y : ℕ), ↑(w1 y) * φ (Mins a y) ∂γ i ∂fold γ i ≤ ↑(ex (-↑(Mget (labs v 0) k))) * ∫⁻ (o : ℕ), ∫⁻ (y : ℕ), ↑(val (Mins o y) (2 - k + j)) * φ (Mins o y) ∂γ i ∂fold γ i
    gcongr with o
    --> o : ℕ
    --> ⊢ ↑(val o (2 - k + j)) * ∫⁻ (y : ℕ), ↑(w0 y) * φ (Mins o y) ∂γ i + ↑(val o (2 - k + (j + 1))) * ∫⁻ (y : ℕ), ↑(w1 y) * φ (Mins o y) ∂γ i ≤ …
    grw [lintegral_const_mul_le, lintegral_const_mul_le, le_lintegral_add]
    --> ⊢ ∫⁻ (a : ℕ), ↑(val o (2 - k + j)) * (↑(w0 a) * φ (Mins o a)) + ↑(val o (2 - k + (j + 1))) * (↑(w1 a) * φ (Mins o a)) ∂γ i ≤ …
    gcongr with y
    --> y : ℕ
    --> ⊢ ↑(val o (2 - k + j)) * (↑(w0 y) * φ (Mins o y)) + ↑(val o (2 - k + (j + 1))) * (↑(w1 y) * φ (Mins o y)) ≤ …
    by_cases z : Mins o y % 3 = 2
    --> z : Mins o y % 3 = 2
    · simp [h0 _ z]
    --> z : ¬Mins o y % 3 = 2
    grw [← (ins_mem rfl z _).1]
    --> ⊢ … ≤ ↑(w0 y * val o (2 - k + j) + w1 y * val o (2 - k + j + 1)) * φ (Mins o y)
    exact le_of_eq (by push_cast; /-> ⊢ … = (↑(w0 y) * ↑(val o (2 - k + j)) + ↑(w1 y) * ↑(val o (2 - k + j + 1))) * φ (Mins o y) -/ ring_nf)

theorem has_fold (r : Run v n) (h : ∀ i < n, Has (sl e (cell (v i))) (γ i) (Item (Mlabel (v i)))) (hi : i ≤ n) :
    Has (∏ j ∈ range i, cel e (v j)) (fold γ i) fun o s t => Rel i o s t ∧ ∀ s', Near (n - i) (labs v i) s' → Near n (labs v 0) (s' * s) := by
  induction i with intro φ g m k
  --> hi : 0 ≤ n;  φ : ℕ → ℝ≥0∞;  g : St → ℝ≥0∞;  m : Measurable g
  --> k : ∀ (o : ℕ) (s : St) (t : ℝ≥0), (fun o s t => Rel 0 o s t ∧ ∀ (s' : St), Near (n - 0) (labs v 0) s' → Near n (labs v 0) (s' * s)) o s t → ↑t * φ o ≤ g s
  --> ⊢ ∫⁻ (o : ℕ), φ o ∂fold γ 0 ≤ ev (∏ j ∈ range 0, cel e (v j)) g
  | zero => simpa [fold, ev_one m] using k 0 1 1 ⟨⟨fun a => by rw [one_mul, val_zero]; exact inf_one (by grind), by simp⟩, by simp⟩
  | succ i ih =>
    --> ih : i ≤ n → Has (∏ j ∈ range i, cel e (v j)) (fold γ i) fun o s t => Rel i o s t ∧ ∀ (s' : St), Near (n - i) (labs v i) s' → Near n (labs v 0) (s' * s)
    --> hi : i + 1 ≤ n;  φ : ℕ → ℝ≥0∞;  g : St → ℝ≥0∞;  m : Measurable g
    --> k : ∀ (o : ℕ) (s : St) (t : ℝ≥0), (fun o s t => Rel (i + 1) o s t ∧ ∀ (s' : St), Near (n - (i + 1)) (labs v (i + 1)) s' → Near n (labs v 0) (s' * s)) o s t → ↑t * φ o ≤ g s
    --> ⊢ ∫⁻ (o : ℕ), φ o ∂fold γ (i + 1) ≤ ev (∏ j ∈ range (i + 1), cel e (v j)) g
    rw [prod_range_succ, ev_mul m, fold_succ, cel, if_neg (by simpa [r.zero])]
    --> ⊢ ∫⁻ (o : ℕ), ∫⁻ (y : ℕ), φ (Mins o y) ∂γ i ∂fold γ i ≤ ev (∏ x ∈ range i, cel e (v x)) fun a => ev (sl e (cell (v i))) fun b => g (a * b)
    refine (ih (by omega)).mul (h i hi) _ _ (by fun_prop) fun o s t a y s' t' b => k _ _ _ ⟨a.1.ins b, fun s'' c => ?_⟩
    --> o : ℕ;  s : St;  t : ℝ≥0
    --> a : Rel i o s t ∧ ∀ (s' : St), Near (n - i) (labs v i) s' → Near n (labs v 0) (s' * s);  y : ℕ
    --> s' : St;  t' : ℝ≥0;  b : Item (Mlabel (v i)) y s' t';  s'' : St
    --> c : Near (n - (i + 1)) (labs v (i + 1)) s''  ⊢ Near n (labs v 0) (s'' * (s * s'))
    rw [mul_comm s, ← mul_assoc]
    --> ⊢ Near n (labs v 0) (s'' * s' * s)
    exact a.2 _ (by convert c.ins b (r.ins i hi).2.1 (r.ins i hi).2.2; /-> ⊢ n - i = n - (i + 1) + 1 -/ omega)

def Fits (lo a : ℝ) (p : ℕ × ℕ) (s : St) (t : ℝ≥0) : Prop :=
  (p.1 % 3 = 0 ∧ 494927872 ≤ min (Mget p.1 1) (Mget p.1 2 - Mget p.1 1)) ∧ (s.t < (Y (lo + a))⁻¹ ∧ (p.2 = 0 → κ a * t ≤ s.p)) ∧
    ∀ k, val p.1 k ≤ ex 112 * s.lab k ∧ s.lab k ≤ ex 170 * val p.1 k ∧ κ a * t * val p.2 k ≤ ex 118 * s.inf k

theorem Near.deep {lo a : ℝ} {t t'} (h : Near n l s) (r : Rel n o s t) (hn : n ≤ 28) (z : l % 3 = 0) (ha : lo + a < -100)
    (k : 494927872 + x ≤ min (Mget l 1) (Mget l 2 - Mget l 1)) (p : s' ∈ Small (lo + a) (Y (pos (x + 60)))) (q : κ a * t' = s'.p) :
    Fits lo a (l, o) (s * s') (t' * t) := by
  have mono (s s' : St) (i) : s'.p * s.inf i ≤ (s * s').inf i ∧ s.lab i ≤ (s * s').lab i := by
    rcases i with _ | _ | _ | i <;> simp [St.inf, St.lab, mul_comm s'.p, add_mul] 
    --> ⊢ s.r * s'.p + s.q * s'.p ≤ s.r * s'.p + s.q * s'.q + s.p * s'.r + (s.q * s'.p + s.p * s'.q) ∧ s.z + s.y ≤ s.z + s.y * s'.y + s'.z + (s.y + s'.y)
    constructor <;> gcongr <;> simp [add_assoc]
  refine ⟨⟨z, by dsimp; omega⟩, ⟨max_lt (h.1.trans_lt ((one_lt_inv₀ (Y_pos _)).2 (by simp [← NNReal.coe_lt_coe, coe_Y]; linarith))) p.1.2,
    fun h => by grw [← mul_assoc, q, r.2 (by cases h; rfl), mul_comm]; rfl⟩, fun i => ⟨by grw [(h.2 i).1, hn, (mono s s' i).2]; norm_num, ?_, ?_⟩⟩
  swap
  --> i : ℕ  ⊢ κ a * (t' * t) * val (l, o).2 i ≤ ex 118 * (s * s').inf i
  · grw [← mul_assoc, q, mul_assoc, r.1, hn, mul_left_comm, (mono ..).1]; gcongr; /-> ⊢ 4 * ↑28 + 6 - 3 * ↑i ≤ 118 -/ norm_num
  --> i : ℕ  ⊢ (s * s').lab i ≤ ex 170 * val (l, o).1 i
  have e : 16 * ex (60 - 125829120) ≤ 5e-6 := by
    rw [← NNReal.coe_le_coe]; push_cast [coe_ex]
    --> ⊢ 16 * rexp ((60 - 125829120) / 8388608) ≤ 5e-6
    grw [show ((60 - 125829120) / 8388608 : ℝ) = (15 : ℕ) * -1 + 60 / 8388608 by norm_num, exp_add, exp_nat_mul, exp_neg_one_lt_d9,
      exp_bound_div_one_sub_of_interval] <;> norm_num
  have b (y : ℝ) (h : 494927872 + x ≤ y) : s'.y ≤ 5e-6 * ex y := by grw [p.2, Y_ex, ← e, mul_assoc, ← ex_add]; gcongr _ * ex ?_; /-> ⊢ ↑x + 60 + 369098752 ≤ 60 - 125829120 + y -/ linarith
  have b1 := b (Mget l 1) (by norm_cast; /-> ⊢ 494927872 + x ≤ Mget l 1 -/ omega)
  --> b1 : s'.y ≤ 5e-6 * ex ↑(Mget l 1)
  have b2 := b (Mget l 2 - Mget l 1) (by rw [le_sub_iff_add_le]; norm_cast; /-> ⊢ 494927872 + x + Mget l 1 ≤ Mget l 2 -/ omega)
  --> b2 : s'.y ≤ 5e-6 * ex (↑(Mget l 2) - ↑(Mget l 1))
  have e : 1.0000059 ≤ ex 50 := by grw [← NNReal.coe_le_coe, coe_ex, ← add_one_le_exp]; /-> ⊢ ↑1.0000059 ≤ 50 / 8388608 + 1 -/ norm_num
  have u (i) : s.lab i ≤ ex 120 * val l i := by grw [(h.2 i).2]; gcongr; /-> ⊢ 120 - 60 * ↑i ≤ 120 -/ simp
  grw [show (170 : ℝ) = 120 + 50 by norm_num, ex_add, ← e]
  --> ⊢ (s * s').lab i ≤ ex 120 * 1.0000059 * val (l, o).1 i
  have o : 1 ≤ ex 120 := one_le_ex (by simp)
  --> ⊢ (s * s').lab i ≤ ex 120 * 1.0000059 * val (l, o✝).1 i
  have p1 := ex_pos (Mget l 1)
  --> p1 : 0 < ex ↑(Mget l 1)
  have p2 := ex_pos (Mget l 2)
  --> p2 : 0 < ex ↑(Mget l 2)
  rcases i with _ | _ | i
  --> ⊢ (s * s').lab 0 ≤ ex 120 * 1.0000059 * val (l, o✝).1 0
  on_goal 1 => grw [show (s * s').lab 0 = s.lab 0 + s.lab 1 * s'.y + s'.z by simp [St.lab, St.inf]; ring, p.1.1, sq, mul_le_mul' b1 b2, b2, u, u]
  on_goal 2 => grw [show (s * s').lab 1 = s.lab 1 + s'.y by simp [St.lab, St.inf]; ring, b1, u]
  --> ⊢ ex 120 * val l 0 + ex 120 * val l 1 * (5e-6 * ex (↑(Mget l 2) - ↑(Mget l 1))) + 5e-6 * ex ↑(Mget l 1) * (5e-6 * ex (↑(Mget l 2) - ↑(Mget l 1))) ≤ …
  iterate 2 simp [val, z, ex_sub]; field_simp; rw [← NNReal.coe_le_coe] at o ⊢; push_cast at o ⊢; linarith only [o]
  --> ⊢ (s * s').lab (i + 1 + 1) ≤ ex 120 * 1.0000059 * val (l, o✝).1 (i + 1 + 1)
  grw [← show 1 ≤ (1.0000059 : ℝ≥0) by norm_num [← NNReal.coe_le_coe], mul_one, ← u]
  --> ⊢ (s * s').lab (i + 1 + 1) ≤ s.lab (i + 1 + 1)
  cases i <;> rfl

structure Samples (lo : ℝ) (V : SM) (l : Draw → ℕ) (out : ℕ → ℕ → Draw → ℕ) (Γ : Measure (ℕ × ℕ)) : Prop where
  has : ∀ a : ℕ → ℝ, (∀ l, a l ∈ Set.Icc 0 100) → Has V Γ fun p => Fits lo (a p.1) p
  le : ∀ f, ∀ k < 3, ∀ Φ : ℕ × ℕ → ℝ≥0∞, (∀ p, p.1 = 0 ∨ p.2 % 3 = 2 → Φ p = 0) →
    𝐄 d, Φ (l d, out f k d) ≤ ∫⁻ p, ↑(ex (-Mget p.1 k) * val p.2 (2 - k)) * Φ p ∂Γ

def outer (c o e f k : ℕ) (d : Draw) : ℕ := if MK < e then if k = 0 then 0 else 2 else inner d c f e (chain d c o) k

theorem exists_city {M lo} (H : McFacts) (S : Setup M lo) (hc : c < 2) (ho : o < 2) (hn : M.D < n ∧ n ≤ M.D + 2) (e) :
    ∃ Γ, Samples lo (pre (min e MK) o * P M (min e MK) (region lo 120) ^ n) (Mcity · c o) (outer c o e) Γ := by
  obtain ⟨n, rfl⟩ := exists_add_of_le (show 2 ^ 63 ≤ n by have := S.big; /-> this : 10 ^ 200 ≤ M.D -/ omega)
  --> hn : M.D < 2 ^ 63 + n ∧ 2 ^ 63 + n ≤ M.D + 2
  --> ⊢ ∃ Γ, Samples lo (pre (min e MK) o * P M (min e MK) (region lo 120) ^ (2 ^ 63 + n)) (fun x => Mcity x c o) (outer c o e) Γ
  have this (v) (a : v < 2 ^ 64) (b : Mlabel v ≠ 0) :
      ∃ γ, Has (sl (min e MK) (cell v)) γ (Item (Mlabel v)) ∧ (MK < e → γ = .dirac 0) ∧ (e ≤ MK → Draws e v (Mlabel v) γ) := by
    by_cases! h : MK < e
    --> h : MK < e
    exacts [⟨_, has_zero H a rfl b _, by grind⟩, by simpa [h, h.not_gt] using exists_item H a rfl b h]
  choose! γ hγ using this
  --> γ : ℕ → Measure ℕ
  --> hγ : ∀ v < 2 ^ 64, Mlabel v ≠ 0 → Has (sl (min e MK) (cell v)) (γ v) (Item (Mlabel v)) ∧ (MK < e → γ v = Measure.dirac 0) ∧ (e ≤ MK → Draws e v (Mlabel v) (γ v))
  let F (d) := if Mcity d c o = 0 then 0 else (fold (γ ∘ chain d c o) (len (chain d c o))).map (Mcity d c o, ·)
  have E (Φ : _ → ℝ≥0∞) : ∫⁻ p, Φ p ∂law.bind F =
      𝐄 d, if Mcity d c o = 0 then 0 else ∫⁻ b, Φ (Mcity d c o, b) ∂fold (γ ∘ chain d c o) (len (chain d c o)) := by
    rw [Measure.lintegral_bind (Loc.meas fun d d' h => by
      --> d d' : Draw;  h : ∀ (i n : ℕ), i < 256 → n ≤ 2 ^ 63 → randint d i n = randint d' i n  ⊢ F d = F d'
      simp only [F, Same.labs (U := fun _ => True) (fun i n _ => h i n) hc ho (by simp)]).aemeasurable .of_discrete]
    --> ⊢ ∫⁻ (a : Draw), ∫⁻ (x : ℕ × ℕ), Φ x ∂F a ∂law = …
    refine lintegral_congr fun d => ?_
    --> d : Draw  ⊢ ∫⁻ (x : ℕ × ℕ), Φ x ∂F d = …
    split_ifs with h <;> simp [F, h, lintegral_map .of_discrete .of_discrete]
  have G {v n} (r : Run v n) (i hi) := hγ _ (r.lt i) (r.ins i hi).1
  --> G : ∀ {v : ℕ → ℕ} {n : ℕ}, Run v n → ∀ i < n, Has (sl (min e MK) (cell (v i))) (γ (v i)) (Item (Mlabel (v i))) ∧ (MK < e → γ (v i) = Measure.dirac 0) ∧ (e ≤ MK → Draws e (v i) (Mlabel (v i)) (γ (v i)))
  refine ⟨law.bind F, fun a ha Φ g m k => ?_, fun f k hk Φ h0 => ?_⟩
  --> a : ℕ → ℝ;  ha : ∀ (l : ℕ), a l ∈ Set.Icc 0 100;  Φ : ℕ × ℕ → ℝ≥0∞;  g : St → ℝ≥0∞;  m : Measurable g
  --> k : ∀ (o : ℕ × ℕ) (s : St) (t : ℝ≥0), (fun p => Fits lo (a p.1) p) o s t → ↑t * Φ o ≤ g s
  --> ⊢ ∫⁻ (o : ℕ × ℕ), Φ o ∂law.bind F ≤ ev (pre (min e MK) o * P M (min e MK) (region lo 120) ^ (2 ^ 63 + n)) g
  · grw [E, ← E_path H S hn.1 hc ho]
    --> ⊢ ∫⁻ (d : Draw), if Mcity d c o = 0 then 0 else ∫⁻ (b : ℕ), Φ (Mcity d c o, b) ∂fold (γ ∘ chain d c o) (len (chain d c o)) ∂law ≤ ∫⁻ (d : Draw), ev (path M lo (min e MK) n c o 28 (Mstop d c o) d) g ∂law
    gcongr with d
    --> d : Draw  ⊢ (if Mcity d c o = 0 then 0 else …) ≤ …
    split_ifs with h
    --> h : Mcity d c o = 0  ⊢ 0 ≤ ev (path M lo (min e MK) n c o 28 (Mstop d c o) d) g
    · simp
    --> h : ¬Mcity d c o = 0
    --> ⊢ ∫⁻ (b : ℕ), Φ (Mcity d c o, b) ∂fold (γ ∘ chain d c o) (len (chain d c o)) ≤ ev (path M lo (min e MK) n c o 28 (Mstop d c o) d) g
    obtain ⟨q, r⟩ := city_run h
    --> q : Mcity d c o = labs (chain d c o) 0;  r : Run (chain d c o) (len (chain d c o))
    have z : Mword.v0 d c o _ 28 = 0 := (r.zero 28).2 r.le
    --> z : Mword.v0 d c o (Mstop d c o) 28 = 0
    rw [city_eq, ← q, Mdeep, add_comm (Mlabel _)] at h
    --> h : ¬(if Mcity d c o % 3 = 0 ∧ 0 < Mlabel (Mstop d c o) ∧ 8388608 ≤ Mstop d c o ∧ 494927872 + Mlabel (Mstop d c o) ≤ min (Mget (Mcity d c o) 1) (Mget (Mcity d c o) 2 - Mget (Mcity d c o) 1) then Mcity d c o else 0) = 0
    obtain ⟨h3, x0, t0, h⟩ := (ite_ne_right_iff.1 h).1
    --> h3 : Mcity d c o % 3 = 0;  x0 : 0 < Mlabel (Mstop d c o);  t0 : 8388608 ≤ Mstop d c o
    --> h : 494927872 + Mlabel (Mstop d c o) ≤ min (Mget (Mcity d c o) 1) (Mget (Mcity d c o) 2 - Mget (Mcity d c o) 1)
    rw [path, z, rest, if_pos rfl, add_tsub_cancel_right, ev_mul m, 
      prod_congr (g := fun j => cel (min e MK) (chain d c o j)) rfl fun j h => by rw [chain, min_eq_left (mem_range_succ_iff.1 h)],
      eventually_constant_prod (N := len (chain d c o)) (fun j h => by rw [cel, if_pos ((r.zero j).2 h)]) (by grind [r.le])]
    --> ⊢ … ≤ ev (∏ k ∈ range (len (chain d c o)), cel (min e MK) (chain d c o k)) fun a => ev (sc (↑(Mstop d c o + 1))⁻¹ * B M lo (min e MK) n (Mstop d c o)) fun b => g (a * b)
    have t1 : Mstop d c o < _ := stop_lt
    --> t1 : Mstop d c o < 2 ^ 63
    generalize Mcity d c o = l, Mstop d c o = t at *
    --> l t : ℕ
    --> h✝ : ¬(if l % 3 = 0 ∧ 0 < Mlabel t ∧ 8388608 ≤ t ∧ 494927872 + Mlabel t ≤ min (Mget l 1) (Mget l 2 - Mget l 1) then l else 0) = 0
    --> q : l = labs (chain d c o) 0;  z : Mword.v0 d c o t 28 = 0;  h3 : l % 3 = 0;  x0 : 0 < Mlabel t
    --> t0 : 8388608 ≤ t;  h : 494927872 + Mlabel t ≤ min (Mget l 1) (Mget l 2 - Mget l 1);  t1 : t < 2 ^ 63
    --> ⊢ ∫⁻ (b : ℕ), Φ (l, b) ∂… ≤ ev … fun a => ev (sc (↑(t + 1))⁻¹ * B M lo (min e MK) n t) fun b => g (a * b)
    have k0 : κ (a l) ≠ 0 := by norm_num [κ, exp_pos]
    have D : Has (sc (t + 1 : ℕ)⁻¹ * B M lo (min e MK) n t) (.dirac 0) fun _ s r => s ∈ Small (lo + a l) (Y (cut t)) ∧ κ (a l) * r = s.p := by
      intro φ g _ k
      --> m : Measurable g✝
      --> k✝ : ∀ (o : ℕ × ℕ) (s : St) (t : ℝ≥0), (fun p => Fits lo (a p.1) p) o s t → ↑t * Φ o ≤ g✝ s
      --> φ : ℕ → ℝ≥0∞
      --> k : ∀ (o : ℕ) (s : St) (t_1 : ℝ≥0), (fun x s r => s ∈ Small (lo + a l) (Y (cut t)) ∧ κ (a l) * r = s.p) o s t_1 → ↑t_1 * φ o ≤ g s
      --> ⊢ ∫⁻ (o : ℕ), φ o ∂Measure.dirac 0 ≤ ev (sc (↑(t + 1))⁻¹ * B M lo (min e MK) n t) g
      grw [ev_sc, ← ev_mono le_rfl (f := fun s => (κ (a l))⁻¹ * φ 0 * (Small (lo + a l) (Y (cut t))).indicator (fun s => (s.p : ℝ≥0∞)) s) fun s => ?_,
        ev, ← lintegral_const_mul_le, ← ev, ← deep_mass H S hn.2 t0 t1.le (ha l)]
      --> ⊢ ∫⁻ (o : ℕ), φ o ∂Measure.dirac 0 ≤ (↑(t + 1))⁻¹ * (↑(κ (a l))⁻¹ * φ 0 * (↑(κ (a l)) * (↑t + 1)))
      · simp [mul_left_comm _ (φ 0), mul_comm _ (φ 0), mul_assoc, ENNReal.inv_mul_cancel_left, ENNReal.inv_mul_cancel, k0]
      --> s : St  ⊢ ↑(κ (a l))⁻¹ * φ 0 * (Small (lo + a l) (Y (cut t))).indicator (fun s => ↑s.p) s ≤ g s
      by_cases h : s ∈ Small (lo + a l) (Y (cut t))
      --> h : s ∈ Small (lo + a l) (Y (cut t))
      · simpa [h, mul_right_comm] using k 0 s ((κ (a l))⁻¹ * s.p) (by simp [h, k0])
      --> h : s ∉ Small (lo + a l) (Y (cut t))
      · simp [h]
    --> D : Has (sc (↑(t + 1))⁻¹ * B M lo (min e MK) n t) (Measure.dirac 0) fun x s r => s ∈ Small (lo + a l) (Y (cut t)) ∧ κ (a l) * r = s.p
    refine le_trans (by simp) ((has_fold (γ := γ ∘ chain d c o) r (G r · · |>.1) le_rfl).mul D (fun b _ => Φ (l, b)) _ (by fun_prop)
      fun b s _ u _ s' _ w => k _ _ _ (Near.deep ?_ u.1 r.le h3 (by linarith [S.low, (ha l).2]) h ⟨w.1.1, ?_⟩ w.2))
    --> b : ℕ;  s : St;  x✝² : ℝ≥0
    --> u : Rel (len (chain d c o)) b s x✝² ∧ ∀ (s' : St), Near (len (chain d c o) - len (chain d c o)) (labs (chain d c o) (len (chain d c o))) s' → Near (len (chain d c o)) (labs (chain d c o) 0) (s' * s)
    --> s' : St;  x✝ : ℝ≥0;  w : s' ∈ Small (lo + a l) (Y (cut t)) ∧ κ (a l) * x✝ = s'.p
    --> ⊢ Near (len (chain d c o)) l s
    · simpa [q] using u.2 1 ⟨by simp, fun i => by rw [r.last, val_zero]; /-> i : ℕ  ⊢ St.inf 1 i ≤ ex (4 * ↑(len (chain d c o) - len (chain d c o))) * St.lab 1 i ∧ St.lab 1 i ≤ ex (120 - 60 * ↑i) * St.inf 1 i -/ constructor <;> exact inf_one (by grind)⟩
    --> b : ℕ;  s : St;  x✝² : ℝ≥0
    --> u : Rel (len (chain d c o)) b s x✝² ∧ ∀ (s' : St), Near (len (chain d c o) - len (chain d c o)) (labs (chain d c o) (len (chain d c o))) s' → Near (len (chain d c o)) (labs (chain d c o) 0) (s' * s)
    --> s' : St;  x✝ : ℝ≥0;  w : s' ∈ Small (lo + a l) (Y (cut t)) ∧ κ (a l) * x✝ = s'.p
    --> ⊢ s'.y ≤ 16 * Y (pos (↑(Mlabel t) + 60))
    grw [w.1.2, Y_mono.monotone ((zone_mem H (by omega) rfl x0.ne').2.2 t1).2]
  --> f k : ℕ;  hk : k < 3;  Φ : ℕ × ℕ → ℝ≥0∞;  h0 : ∀ (p : ℕ × ℕ), p.1 = 0 ∨ p.2 % 3 = 2 → Φ p = 0
  --> ⊢ ∫⁻ (d : Draw), Φ (Mcity d c o, outer c o e f k d) ∂law ≤ ∫⁻ (p : ℕ × ℕ), ↑(ex (-↑(Mget p.1 k)) * val p.2 (2 - k)) * Φ p ∂law.bind F
  rw [E]
  --> ⊢ … ≤ ∫⁻ (d : Draw), if Mcity d c o = 0 then 0 else ∫⁻ (b : ℕ), ↑(ex (-↑(Mget (Mcity d c o, b).1 k)) * val (Mcity d c o, b).2 (2 - k)) * Φ (Mcity d c o, b) ∂fold (γ ∘ chain d c o) (len (chain d c o)) ∂law
  refine (E_split (· % 8 = c) (fun d d' => Φ (Mcity d c o, ite _ _ (inner d' c f e (chain d c o) k))) fun _ _ _ _ p q => by
    --> x✝³ x✝² x✝¹ x✝ : Draw;  p : Same (fun x => x % 8 = c) x✝³ x✝²;  q : Same (fun x => ¬x % 8 = c) x✝¹ x✝
    --> ⊢ Φ (Mcity x✝³ c o, if MK < e then if k = 0 then 0 else 2 else inner x✝¹ c f e (chain x✝³ c o) k) = Φ (Mcity x✝² c o, if MK < e then if k = 0 then 0 else 2 else inner x✝ c f e (chain x✝² c o) k)
    simp only [p.labs hc ho (by omega), q.inner hc (by omega)]).trans_le (lintegral_mono fun d => ?_)
  --> d : Draw
  --> ⊢ ∫⁻ (e_1 : Draw), Φ (Mcity d c o, if MK < e then if k = 0 then 0 else 2 else inner e_1 c f e (chain d c o) k) ∂law ≤ …
  by_cases h : Mcity d c o = 0
  --> h : Mcity d c o = 0
  · simp [h, h0]
  --> h : ¬Mcity d c o = 0
  obtain ⟨q, r⟩ := city_run h
  --> q : Mcity d c o = labs (chain d c o) 0;  r : Run (chain d c o) (len (chain d c o))
  rw [if_neg h, q]
  --> ⊢ ∫⁻ (e_1 : Draw), Φ (labs (chain d c o) 0, …) ∂law ≤ ∫⁻ (b : ℕ), ↑(ex (-↑(Mget (labs (chain d c o) 0, b).1 k)) * val (labs (chain d c o) 0, b).2 (2 - k)) * Φ (labs (chain d c o) 0, b) ∂…
  generalize chain d c o = v at *
  --> v : ℕ → ℕ;  q : Mcity d c o = labs v 0;  r : Run v (len v)
  --> ⊢ ∫⁻ (e_1 : Draw), Φ (labs v 0, if MK < e then if k = 0 then 0 else 2 else inner e_1 c f e v k) ∂law ≤ ∫⁻ (b : ℕ), ↑(ex (-↑(Mget (labs v 0, b).1 k)) * val (labs v 0, b).2 (2 - k)) * Φ (labs v 0, b) ∂fold (γ ∘ v) (len v)
  by_cases p : MK < e <;> simp only [p, if_true, if_false]
  --> p : MK < e
  --> ⊢ ∫⁻ (e : Draw), Φ (labs v 0, if k = 0 then 0 else 2) ∂law ≤ ∫⁻ (b : ℕ), ↑(ex (-↑(Mget (labs v 0) k)) * val b (2 - k)) * Φ (labs v 0, b) ∂fold (γ ∘ v) (len v)
  · have this (i) (h : i ≤ len v) : fold (γ ∘ v) i = .dirac 0 := by
      induction i with
      --> h : 0 ≤ len v  ⊢ fold (γ ∘ v) 0 = Measure.dirac 0
      | zero => rfl
      --> ih : i ≤ len v → fold (γ ∘ v) i = Measure.dirac 0;  h : i + 1 ≤ len v
      --> ⊢ fold (γ ∘ v) (i + 1) = Measure.dirac 0
      | succ i ih => simp [fold, ih (by omega), (G r i h).2.1 p, Measure.dirac_bind .of_discrete, Mins]
    split_ifs with z <;> simp [this, h0, z, val, Mget]
  --> p : ¬MK < e
  --> ⊢ ∫⁻ (e_1 : Draw), Φ (labs v 0, inner e_1 c f e v k) ∂law ≤ ∫⁻ (b : ℕ), ↑(ex (-↑(Mget (labs v 0) k)) * val b (2 - k)) * Φ (labs v 0, b) ∂fold (γ ∘ v) (len v)
  simp only [ENNReal.coe_mul, mul_assoc]
  --> ⊢ … ≤ ∫⁻ (b : ℕ), ↑(ex (-↑(Mget (labs v 0) k))) * (↑(val b (2 - k)) * Φ (labs v 0, b)) ∂fold (γ ∘ v) (len v)
  grw [← lintegral_const_mul_le]
  --> ⊢ … ≤ ↑(ex (-↑(Mget (labs v 0) k))) * ∫⁻ (a : ℕ), ↑(val a (2 - k)) * Φ (labs v 0, a) ∂fold (γ ∘ v) (len v)
  refine le_trans (lintegral_mono fun d => ?_) (E_run (j := 0) (f := f) r (G r · · |>.2.2 (not_lt.1 p)) hc hk le_rfl fun _ h => h0 _ (.inr h))
  --> h : ¬Mcity d✝ c o = 0;  q : Mcity d✝ c o = labs v 0
  --> ⊢ Φ (labs v 0, inner d c f e v k) ≤ owed (labs v (len v)) 0 (fun a => Φ (labs v 0, a)) (run d c f e v k (len v))
  rw [inner, owed]
  --> ⊢ Φ (labs v 0, if (run d c f e v k (len v)).1 = 0 then (run d c f e v k (len v)).2 else 2) ≤ if (run d c f e v k (len v)).1 = 0 ∧ 0 < 3 then ↑(ex (-↑(Mget (labs v (len v)) 0))) * Φ (labs v 0, (run d c f e v k (len v)).2) else 0
  split_ifs <;> simp_all [Mget, -Prod.forall]

end

end GT.Mc

end

section -- Gen2.Mc.Star


/-! The sampler of a star bounds its risk from below. -/

namespace GT.Mc
open MeasureTheory Finset Real Numerics DE Chance Half
open scoped ENNReal NNReal Dom Plant

noncomputable section
set_option maxHeartbeats 200000

variable {c e f i j k l m n o p : ℕ} {d d' : Draw} {U : ℕ → Prop} {M : Model} {lo u : ℝ} {g : St → ℝ≥0∞} {W V : Measure Msg}

def sm (W : Measure Msg) [SFinite W] : SM := ⟨W.map .ι⟩

theorem ev_pi [Dom.Cpt W] (m : Measurable g) : ev (sm W ^ n) g = ∫⁻ x, g (∏ i, .ι (x i)) ∂.pi fun _ : Fin n => W := by
  induction n generalizing g with
  --> ⊢ ev (sm W ^ 0) g = ∫⁻ (x : Fin 0 → Msg), g (∏ i, St.ι (x i)) ∂Measure.pi fun x => W
  | zero => simp [ev_one m]
  | succ n ih =>
    --> ih : ∀ {g : St → ℝ≥0∞}, Measurable g → ev (sm W ^ n) g = ∫⁻ (x : Fin n → Msg), g (∏ i, St.ι (x i)) ∂Measure.pi fun x => W
    --> ⊢ ev (sm W ^ (n + 1)) g = ∫⁻ (x : Fin (n + 1) → Msg), g (∏ i, St.ι (x i)) ∂Measure.pi fun x => W
    rw [pow_succ', ev_mul m, ev, ← (measurePreserving_piFinSuccAbove (fun _ => W) 0).symm.lintegral_comp (by fun_prop),
      lintegral_prod _ (by fun_prop)]
    --> ⊢ ∫⁻ (s : St), ev (sm W ^ n) fun b => g (s * b) ∂(sm W).m = ∫⁻ (x : Msg), ∫⁻ (y : Fin n → Msg), g (∏ i, St.ι ((MeasurableEquiv.piFinSuccAbove (fun x => Msg) 0).symm (x, y) i)) ∂Measure.pi fun j => W ∂W
    refine (lintegral_map (by fun_prop) St.mι).trans (lintegral_congr fun x => (ih (by fun_prop)).trans ?_)
    --> x : Msg  ⊢ (∫⁻ (x_1 : Fin n → Msg), g (St.ι x * ∏ i, St.ι (x_1 i)) ∂Measure.pi fun x => W) = …
    simp [Fin.prod_univ_succ]

theorem inf_prod {x : Fin n → Msg} (h : 0 ≤ x) : let δ := exp (-100); let s := ∏ i, St.ι (x i)
    (∀ a, Dom.E δ a x = δ ^ 2 / δ ^ a * s.inf a) ∧ ∀ a, Dom.E δ a (fun i => bare (x i).1) = δ ^ 2 / δ ^ a * s.lab a := by
  induction n with
  --> x : Fin 0 → Msg
  | zero => constructor <;> rintro (_ | _ | _ | a) <;> simp [Dom.E, Plant.es', es, St.inf, St.lab, sq]
  | succ n ih =>
    --> ih : ∀ {x : Fin n → Msg}, 0 ≤ x → let δ := rexp (-100); let s := ∏ i, St.ι (x i); (∀ (a : ℕ), Dom.E δ a x = δ ^ 2 / δ ^ a * ↑(s.inf a)) ∧ ∀ (a : ℕ), (Dom.E δ a fun i => bare (x i).1) = δ ^ 2 / δ ^ a * ↑(s.lab a)
    --> x : Fin (n + 1) → Msg
    obtain ⟨p, q, r⟩ := Dom.nonneg_mk.1 (h 0)
    --> p : 0 ≤ (x 0).1;  q : 0 ≤ (x 0).2.1;  r : 0 ≤ (x 0).2.2
    simp only [Dom.E_succ 0, Fin.zero_succAbove, ih (h ·.succ), Fin.prod_univ_succ, St.ι.eq_1 (x 0), mul_comm (St.of ..), St.step]
    constructor <;> intro a <;> simp [bare, p, q, r, exp_pos, exp_neg] <;> ring

def level (a b : St) : ℝ≥0 := ex 838860800 * a.lab 1 / (a.lab 0 + b.lab 0)

def off (b : Prop) [Decidable b] (A B : ℕ → ℝ≥0) : ℝ≥0 := A 0 * B 2 + A 2 * B 0 * if b then 0 else 1

def risk (s : Bool) (c p q : ℝ≥0) : ℝ≥0 := min (c * if s then q else p) (if s then p else q)

theorem bayes_eq (s) (c p q : ℝ≥0) (y) : ENNReal.ofReal (bayes s c (y, p, q)) = risk s c p q := by cases s <;> simp [bayes, risk, lik]

theorem risk_le {s c p q p' q' t r} (h : t * p ≤ r * p') (k : t * q ≤ r * q') : t * risk s c p q ≤ r * risk s c p' q' := by
  simp only [risk, mul_min, mul_left_comm _ c]; /-> ⊢ min (c * (t * if s = true then q else p)) (t * if s = true then p else q) ≤ min (c * (r * if s = true then q' else p')) (r * if s = true then p' else q') -/ split_ifs <;> grw [h, k]

@[fun_prop] theorem meas_inf (a) : Measurable (St.inf · a) := by rcases a with _ | _ | _ | a <;> simp only [St.inf] <;> fun_prop

@[fun_prop] theorem meas_lab (a) : Measurable (St.lab · a) := by rcases a with _ | _ | _ | a <;> simp only [St.lab, St.inf] <;> fun_prop

@[fun_prop] theorem meas_level : Measurable fun p : St × St => level p.1 p.2 := by unfold level; /-> ⊢ Measurable fun p => ex 838860800 * p.1.lab 1 / (p.1.lab 0 + p.2.lab 0) -/ fun_prop

theorem lab_pos (s : St) : 0 < s.lab 0 ∧ 0 < s.lab 1 := by simp [St.lab, St.inf]

theorem onY_eq (δ) (x : Fin n → Msg) : onY δ (Prod.fst ∘ x) = Dom.E δ 0 (fun i => bare (x i).1) ∧
    univ.sum (Prod.fst ∘ x) + δ = Dom.E δ 1 fun i => bare (x i).1 := by
  simp [onY, onW, Dom.E, Plant.es', es, powersetCard_one, bare]

theorem star_eq [Dom.Cpt W] [Dom.Cpt V] {F : Msg → ℝ≥0∞} (h : Measurable F) (q : Prop) [Decidable q] :
    ∫⁻ x, ∫⁻ y, F (emit (exp (-100)) x (city (exp (-100)) y * (1, 1, if q then 0 else 1))) ∂.pi (fun _ : Fin n => V) ∂.pi (fun _ : Fin m => W) =
      ev (sm W ^ m) fun a => ev (sm V ^ n) fun b =>
        F (level a b, ↑(off q a.inf b.inf / (a.lab 0 + b.lab 0)), ↑(a.inf 1 * b.inf 2 / a.lab 1)) := by
  unfold off
  --> ⊢ … = ev (sm W ^ m) fun a => ev (sm V ^ n) fun b => F (↑(level a b), ↑((a.inf 0 * b.inf 2 + a.inf 2 * b.inf 0 * if q then 0 else 1) / (a.lab 0 + b.lab 0)), ↑(a.inf 1 * b.inf 2 / a.lab 1))
  rw [ev_pi (by fun_prop)]
  --> ⊢ … = ∫⁻ (x : Fin m → Msg), ev (sm V ^ n) fun b => F (↑(level (∏ i, St.ι (x i)) b), ↑(((∏ i, St.ι (x i)).inf 0 * b.inf 2 + (∏ i, St.ι (x i)).inf 2 * b.inf 0 * if q then 0 else 1) / ((∏ i, St.ι (x i)).lab 0 + b.lab 0)), ↑((∏ i, St.ι (x i)).inf 1 * b.inf 2 / (∏ i, St.ι (x i)).lab 1)) ∂Measure.pi fun x => W
  refine lintegral_congr_ae ((Dom.ae_nonneg _).mono fun x hx => ?_)
  --> x : Fin m → Msg;  hx : 0 ≤ x  ⊢ (fun x => …) x = (fun x => …) x
  beta_reduce
  --> ⊢ (∫⁻ (y : Fin n → Msg), … ∂Measure.pi fun x => V) = …
  rw [ev_pi (by fun_prop)]
  --> ⊢ … = ∫⁻ (x_1 : Fin n → Msg), F (↑(level (∏ i, St.ι (x i)) (∏ i, St.ι (x_1 i))), ↑(((∏ i, St.ι (x i)).inf 0 * (∏ i, St.ι (x_1 i)).inf 2 + (∏ i, St.ι (x i)).inf 2 * (∏ i, St.ι (x_1 i)).inf 0 * if q then 0 else 1) / ((∏ i, St.ι (x i)).lab 0 + (∏ i, St.ι (x_1 i)).lab 0)), ↑((∏ i, St.ι (x i)).inf 1 * (∏ i, St.ι (x_1 i)).inf 2 / (∏ i, St.ι (x i)).lab 1)) ∂Measure.pi fun x => V
  refine lintegral_congr_ae ((Dom.ae_nonneg _).mono fun y hy => congrArg F ?_)
  --> y : Fin n → Msg;  hy : 0 ≤ y
  --> ⊢ emit (rexp (-100)) x … = (↑(level (∏ i, St.ι (x i)) (∏ i, St.ι (y i))), ↑(((∏ i, St.ι (x i)).inf 0 * (∏ i, St.ι (y i)).inf 2 + (∏ i, St.ι (x i)).inf 2 * (∏ i, St.ι (y i)).inf 0 * if q then 0 else 1) / ((∏ i, St.ι (x i)).lab 0 + (∏ i, St.ι (y i)).lab 0)), ↑((∏ i, St.ι (x i)).inf 1 * (∏ i, St.ι (y i)).inf 2 / (∏ i, St.ι (x i)).lab 1))
  simp only [Dom.emit_eq, Dom.city_eq, onY_eq, inf_prod hx, inf_prod hy]
  generalize ∏ i, St.ι (x i) = a, ∏ i, St.ι (y i) = b
  --> a b : St  ⊢ (long)
  have := (lab_pos b).1
  --> this : 0 < b.lab 0  ⊢ (long)
  split_ifs <;> norm_num [level, coe_ex, exp_neg] <;> and_intros <;> field

def coin (d : Draw) (s l m : ℕ) : ℕ := if s = 1 then 1 else Mcoin (randint d 7 (2 ^ 63)) (Mlse (Mget l 2) (Mget m 2)) (Mget l 2) (Mget m 2)

def code (s p : ℕ) (a b : ℕ × ℕ) (d : Draw) : ℕ := Mstar s (p - MK) a.2 b.2 (Mlse (Mget a.1 2) (Mget b.1 2)) (Mget a.1 1) (randint d 15 8388608)

def both (c e f k : ℕ) (d : Draw) : ℕ × ℕ := (Mcity d c 0, outer c 0 e f k d)

def lane (s f e p : ℕ) (d d' d'' : Draw) : ℕ :=
  let o := coin d' s (Mcity d 0 0) (Mcity d 1 0); if o = 2 then 0 else code s p (both 0 e f (2 * o - s) d) (both 1 p f (2 - 2 * o) d) d''

theorem twins : Mword.v1 = Mword.v0 ∧ Mword.l1 = Mword.l0 ∧ Mword.k1 = Mword.k0 ∧ Mword.f1 = Mword.f0 := by
  delta Mword.v1 Mword.v0 Mword.l1 Mword.l0 Mword.k1 Mword.k0 Mword.f1 Mword.f0
  exact ⟨rfl, rfl, rfl, rfl⟩

theorem link (h : Mcity d c o ≠ 0) {v x} (hv : Mword.v0 d c o (Mstop d c o) = v) (hn : ∑ i ∈ range 28, min (v i) 1 = n)
    (hx : (fun i => Mlabel (v i)) = x) : Mword.l0 n x n = Mcity d c o ∧ ∀ f e k, let K := Mword.k0 d c n x k
    let m i := Mmark d (8 * i + c + 4) (v i) (x i) f
    (if K n = 0 then Mword.f0 x m (fun i => Mhint (m i)) (fun i => if K (i + 1) < K i then 0 else Mhint (m i) + 1) e n else 2) =
      inner d c f e (chain d c o) k := by
  obtain ⟨q, r⟩ := city_run h
  --> q : Mcity d c o = labs (chain d c o) 0;  r : Run (chain d c o) (len (chain d c o))
  have a (i) (h : i < 28) : v i = chain d c o i := by rw [chain, min_eq_left h.le, hv]
  generalize chain d c o = w at *
  --> w : ℕ → ℕ;  q : Mcity d c o = labs w 0;  r : Run w (len w);  a : ∀ i < 28, v i = w i
  --> ⊢ Mword.l0 n x n = Mcity d c o ∧ ∀ (f e k : ℕ), let K := Mword.k0 d c n x k; let m := …; … = inner d c f e w k
  have b : len w = n := hn ▸ sum_congr rfl fun i h => by rw [a i (mem_range.1 h)]
  rw [b] at r
  --> r : Run w n
  replace a (i) (h : i < n) := a i (h.trans_le r.le)
  --> a : ∀ i < n, v i = w i
  have X (i) (h : i < n) : x i = Mlabel (w i) := by rw [← a i h, ← hx]
  have L (j) (h : j ≤ n) : Mword.l0 n x (n - j) = labs w j := by
    induction h using Nat.decreasingInduction with rw [Mword.l0]
    --> h : Mcity d c o ≠ 0
    --> ⊢ (if n - n = 0 then 0 else Mins (Mword.l0 n x (n - n - 1)) (Mbare (x (n - (n - n))))) = labs w n
    | self => simp [r.last]
    --> h : j < n;  ih : Mword.l0 n x (n - (j + 1)) = labs w (j + 1)
    --> ⊢ (if n - j = 0 then 0 else Mins (Mword.l0 n x (n - j - 1)) (Mbare (x (n - (n - j))))) = labs w j
    | of_succ j h ih => rw [if_neg (by omega), Nat.sub_sub_self (by omega), Nat.sub_sub, ih, X j h, Mbare, if_neg (r.ins j h).1,
        add_comm (Mlabel _), (r.ins j h).2.1]
  refine ⟨by simpa [q] using L 0, ?_⟩
  --> ⊢ ∀ (f e k : ℕ), let K := Mword.k0 d c n x k; let m := fun i => Mmark d (8 * i + c + 4) (v i) (x i) f; (if K n = 0 then Mword.f0 x m (fun i => Mhint (m i)) (fun i => if K (i + 1) < K i then 0 else Mhint (m i) + 1) e n else 2) = inner d c f e w k
  intro f e k K m
  --> f e k : ℕ;  K m : ℕ → ℕ
  --> ⊢ (if K n = 0 then Mword.f0 x m (fun i => Mhint (m i)) (fun i => if K (i + 1) < K i then 0 else Mhint (m i) + 1) e n else 2) = inner d c f e w k
  suffices ∀ i ≤ n, run d c f e w k i =
    (K i, Mword.f0 x m (fun i => Mhint (m i)) (fun i => if K (i + 1) < K i then 0 else Mhint (m i) + 1) e i) by rw [inner, b, this n le_rfl]
  intro i h
  --> i : ℕ;  h : i ≤ n
  induction i with rw [run, Mword.f0]
  --> h : 0 ≤ n
  --> ⊢ (k, 0) = (K 0, if 0 = 0 then 0 else Mins (Mword.f0 x m (fun i => Mhint (m i)) … e (0 - 1)) (Matom (x (0 - 1)) (if (if 0 = 0 then 0 else if K (0 - 1 + 1) < K (0 - 1) then 0 else Mhint (m (0 - 1)) + 1) = 0 then Mheld (m (0 - 1)) (Mhint (m (0 - 1))) e else (if 0 = 0 then 0 else if K (0 - 1 + 1) < K (0 - 1) then 0 else Mhint (m (0 - 1)) + 1) - 1) e))
  | zero => simp [K, Mword.k0]
  | succ i ih =>
    --> ih : i ≤ n → run d c f e w k i = (K i, Mword.f0 x m (fun i => Mhint (m i)) (fun i => if K (i + 1) < K i then 0 else Mhint (m i) + 1) e i)
    --> h : i + 1 ≤ n  ⊢ (long)
    have : Mneed d (8 * i + c + 2) (K i) (x i) (labs w i) (labs w (i + 1)) = K (i + 1) := by
      simp [K, Mword.k0.eq_1 _ _ _ _ _ (i + 1), L _ h, L i (by omega)]
    simp only [ih (by omega), put, ← X i h, this]
    by_cases p : K (i + 1) < K i <;> simp [p, m, a i h]

theorem word_eq (hk : k < 2) (a : Mcity d 0 0 ≠ 0) (b : Mcity d 1 0 ≠ 0) (s) :
    Mword d k s f e = ∑ j ∈ range 8, lane s f (min (e + j) MK) (Mmate d k (e + j)) d d d * Mtwo (8 * j) := by
  have a := link a rfl rfl rfl
  have b := link b rfl rfl rfl
  dsimp only at a b
  have this (o) : (if 2 - 2 * o = 0 then 0 else 2) = 2 - 2 * o := by grind only
  unfold lane coin
  --> ⊢ Mword d k s f e = ∑ j ∈ range 8, (have o := if s = 1 then 1 else Mcoin (randint d 7 (2 ^ 63)) (Mlse (Mget (Mcity d 0 0) 2) (Mget (Mcity d 1 0) 2)) (Mget (Mcity d 0 0) 2) (Mget (Mcity d 1 0) 2); if o = 2 then 0 else code s (Mmate d k (e + j)) (both 0 (min (e + j) MK) f (2 * o - s) d) (both 1 (Mmate d k (e + j)) f (2 - 2 * o) d) d) * Mtwo (8 * j)
  simp only [Mword, this, twins, hk.ne, Nat.div_eq_of_lt hk, if_false, false_or, a, b, code, both, outer, lit63, (min_le_right _ MK).not_gt]

theorem Same.outer (h : Same U d d') (hc : c < 2) (ho : o < 2) (k : ∀ j, j % 2 = c → j % 8 < 6 → U j) :
    Mcity d c o = Mcity d' c o ∧ ∀ e f k, outer c o e f k d = outer c o e f k d' := by
  simp [Mc.outer, h.labs hc ho fun _ => k _ (by omega) (by omega), h.inner hc fun _ => by constructor <;> apply k <;> omega]

theorem Same.lane {a a' b b' X Z} (h : Same U d d') (h' : Same X a a') (h'' : Same Z b b') (k : (∀ j, j % 8 < 6 → U j) ∧ X 7 ∧ Z 15) :
    Mkey d 0 = Mkey d' 0 ∧ ∀ s f e p, lane s f e p d a b = lane s f e p d' a' b' := by
  unfold Mc.lane coin
  simp only [both, code, Mkey, h.outer two_pos two_pos (by grind), h.outer one_lt_two two_pos (by grind),
    h' 7 _ k.2.1 (by simp) le_rfl, h'' 15 8388608 k.2.2 (by simp) (by simp), Nat.reduceLT, if_true, implies_true, and_self]

theorem E_pair {V W Γ Γ'} (a : Samples lo V (Mcity · 0 0) (outer 0 0 e) Γ) (b : Samples lo W (Mcity · 1 0) (outer 1 0 p) Γ')
    (f j k) (h : j < 3 ∧ k < 3) (Φ : ℕ × ℕ → ℕ × ℕ → ℝ≥0∞) (h0 : ∀ x y, (x.1 = 0 ∨ x.2 % 3 = 2) ∨ y.1 = 0 ∨ y.2 % 3 = 2 → Φ x y = 0) :
    𝐄 d, Φ (both 0 e f j d) (both 1 p f k d) ≤
      ∫⁻ x, ∫⁻ y, ↑(ex (-Mget x.1 j) * val x.2 (2 - j)) * (↑(ex (-Mget y.1 k) * val y.2 (2 - k)) * Φ x y) ∂Γ' ∂Γ := by
  unfold both
  --> ⊢ ∫⁻ (d : Draw), Φ (Mcity d 0 0, outer 0 0 e f j d) (Mcity d 1 0, outer 1 0 p f k d) ∂law ≤ …
  grw [E_split (· % 2 = 0) (fun d d' => Φ (Mcity d 0 0, outer 0 0 e f j d) (Mcity d' 1 0, outer 1 0 p f k d')) fun _ _ _ _ p q => by
      --> b : Samples lo W (fun x => Mcity x 1 0) (outer 1 0 p✝) Γ';  x✝³ x✝² x✝¹ x✝ : Draw
      --> p : Same (fun x => x % 2 = 0) x✝³ x✝²;  q : Same (fun x => ¬x % 2 = 0) x✝¹ x✝
      --> ⊢ Φ (Mcity x✝³ 0 0, outer 0 0 e f j x✝³) (Mcity x✝¹ 1 0, outer 1 0 p✝ f k x✝¹) = Φ (Mcity x✝² 0 0, outer 0 0 e f j x✝²) (Mcity x✝ 1 0, outer 1 0 p✝ f k x✝)
      simp only [p.outer two_pos two_pos (by omega), q.outer one_lt_two two_pos (by omega)],
    lintegral_mono fun d => b.le f k h.2 _ fun y h => h0 _ y (.inr h)]
  --> ⊢ ∫⁻ (a : Draw), ∫⁻ (p : ℕ × ℕ), ↑(ex (-↑(Mget p.1 k)) * val p.2 (2 - k)) * Φ (Mcity a 0 0, outer 0 0 e f j a) p ∂Γ' ∂law ≤ …
  exact (a.le f j h.1 (fun x => ∫⁻ y, _ * Φ x y ∂Γ') fun x h => by simp [h0 x _ (.inl h)]).trans (lintegral_mono fun _ => lintegral_const_mul_le ..)

theorem Fits.lab {a x s t} (h : Fits lo a x s t) (k) (hk : autoParam (k < 3 ) _root_.Nat.dfold._auto_1) :
    ex (-112) * ex (Mget x.1 (2 - k)) ≤ s.lab k ∧ s.lab k ≤ ex 170 * ex (Mget x.1 (2 - k)) := by
  have := h.2.2 k
  --> this : val x.1 k ≤ ex 112 * s.lab k ∧ s.lab k ≤ ex 170 * val x.1 k ∧ κ a * t * val x.2 k ≤ ex 118 * s.inf k
  rw [val, h.1.1, if_neg (by omega), add_zero] at this
  --> this : ex ↑(Mget x.1 (2 - k)) ≤ ex 112 * s.lab k ∧ s.lab k ≤ ex 170 * ex ↑(Mget x.1 (2 - k)) ∧ …
  exact ⟨by grw [this.1]; simp [← mul_assoc, ← ex_add], this.2.1⟩

theorem bin_spec (h : Mbin l m = n) : n < 32768 ∧ (n ≠ 0 → l ≠ 0 ∧ m ≠ 0 ∧
    let z := Mlse (Mget l 2) (Mget m 2); let y := Medge (65540 * n)
    (n < 32767 → y ≠ 0 ∧ 370 + y + z ≤ 1308622848 + Mget l 1) ∧ (1 < n → 1308623158 + Mget l 1 ≤ Mcut (n - 1) + z)) := by
  unfold Mbin at h
  --> h : (have x := Mget l 1 + 1308622848 - Mlse (Mget l 2) (Mget m 2); have b := min 32766 ((9223372036854775808 - Mcdf 1 (x - 380)) / 281492156579840); have y := Medge (65540 * (b + 1)); if 0 < l ∧ 0 < m ∧ (b = 32766 ∨ 0 < y ∧ y + 370 ≤ x) ∧ (b = 0 ∨ x + 310 ≤ Mcut b) then b + 1 else 0) = n
  extract_lets x b y at h
  --> x b y : ℕ
  --> h : (if 0 < l ∧ 0 < m ∧ (b = 32766 ∨ 0 < y ∧ y + 370 ≤ x) ∧ (b = 0 ∨ x + 310 ≤ Mcut b) then b + 1 else 0) = n
  have p : x = 1308622848 + Mget l 1 - Mlse (Mget l 2) (Mget m 2) := by rw [add_comm]
  have q : b ≤ 32766 := min_le_left ..
  have r : Medge (65540 * (b + 1)) = y := rfl
  clear_value x y b
  dsimp only
  --> ⊢ n < 32768 ∧ (n ≠ 0 → l ≠ 0 ∧ m ≠ 0 ∧ (n < 32767 → Medge (65540 * n) ≠ 0 ∧ 370 + Medge (65540 * n) + Mlse (Mget l 2) (Mget m 2) ≤ 1308622848 + Mget l 1) ∧ (1 < n → 1308623158 + Mget l 1 ≤ Mcut (n - 1) + Mlse (Mget l 2) (Mget m 2)))
  split_ifs at h <;> subst h <;> (try rw [add_tsub_cancel_right]) <;> omega

variable (H : McFacts)
include H

theorem bin_le (u) : bin (tail u) < 32767 ∧ 65540 * bin (tail u) ≤ 2 ^ 31 * tail u := by
  have : 65540 * bin (tail u) ≤ 2 ^ 31 * tail u :=
    (Nat.floor_le (by linarith [(tail_mem H u).1])).trans' (by rw [bin]; generalize ⌊_ * tail u⌋₊ = n; norm_cast; /-> n : ℕ  ⊢ 65540 * (n / 65540) ≤ n -/ omega)
  exact ⟨by rify; linarith [(tail_mem H u).2], this⟩

theorem level_mem {x y s s' t t'} (a : Fits lo 0 x s t) (b : Fits lo 0 y s' t') (h : Mbin x.1 y.1 = n) :
    (n ∈ Ioc 0 (bin (tail u)) → exp u < level s s') ∧ ∀ j, j + 1 < n → level s s' ≤ exp (pos (Mcut (j + 1))) := by
  obtain ⟨n1, k⟩ := bin_spec h
  --> n1 : n < 32768
  --> k : n ≠ 0 → x.1 ≠ 0 ∧ y.1 ≠ 0 ∧ have z := Mlse (Mget x.1 2) (Mget y.1 2); have y := Medge (65540 * n); (n < 32767 → y ≠ 0 ∧ 370 + y + z ≤ 1308622848 + Mget x.1 1) ∧ (1 < n → 1308623158 + Mget x.1 1 ≤ Mcut (n - 1) + z)
  have z := lse_mem (Mget x.1 2) (Mget y.1 2)
  --> z : ex ↑(Mget x.1 2) + ex ↑(Mget y.1 2) ≤ ex ↑(Mlse (Mget x.1 2) (Mget y.1 2)) ∧ ex ↑(Mlse (Mget x.1 2) (Mget y.1 2)) ≤ ex 4 * (ex ↑(Mget x.1 2) + ex ↑(Mget y.1 2))
  generalize Mlse .. = w at k z
  --> w : ℕ;  k : n ≠ 0 → x.1 ≠ 0 ∧ y.1 ≠ 0 ∧ have z := w; …
  --> z : ex ↑(Mget x.1 2) + ex ↑(Mget y.1 2) ≤ ex ↑w ∧ ex ↑w ≤ ex 4 * (ex ↑(Mget x.1 2) + ex ↑(Mget y.1 2))
  clear h
  constructor
  --> ⊢ n ∈ Ioc 0 (bin (tail u)) → rexp u < ↑(level s s')
  · intro h
    --> h : n ∈ Ioc 0 (bin (tail u))
    rw [mem_Ioc] at h
    --> h : 0 < n ∧ n ≤ bin (tail u)
    obtain ⟨p, q⟩ := (k h.1.ne').2.2.1 (h.2.trans_lt (bin_le H u).1)
    --> p : Medge (65540 * n) ≠ 0;  q : 370 + Medge (65540 * n) + w ≤ 1308622848 + Mget x.1 1
    have : u ≤ pos (Medge (65540 * n) + 60) := (tail_anti H).le_iff_ge.1 <| by
      --> ⊢ tail (pos (↑(Medge (65540 * n)) + 60)) ≤ tail u
      have := (edge_mem H p).1
      --> this : 2 ^ 31 * tail (pos (↑(Medge (65540 * n)) + 60)) ≤ ↑(65540 * n)
      rify at this h; /-> this : 2 ^ 31 * tail (pos (↑(Medge (65540 * n)) + 60)) ≤ 65540 * ↑n;  h : 0 < ↑n ∧ ↑n ≤ ↑(bin (tail u)) -/ linarith only [this, h.2, (bin_le H u).2]
    obtain ⟨_, _, _⟩ := And.intro (ex_pos 170) (And.intro (ex_pos (Mget x.1 2)) (lab_pos s).1)
    --> left✝¹ : 0 < ex 170;  left✝ : 0 < ex ↑(Mget x.1 2);  right✝ : 0 < s.lab 0
    grw [level, ← (a.lab 1).1, (a.lab 0).2, (b.lab 0).2, ← mul_add, Nat.sub_zero, z.1, ‹u ≤ _›]
    --> ⊢ rexp (pos (↑(Medge (65540 * n)) + 60)) < ↑(ex 838860800 * (ex (-112) * ex ↑(Mget x.1 (2 - 1))) / (ex 170 * ex ↑w))
    simp only [← ex_add, ← ex_sub, coe_ex, exp_lt_exp, pos]
    --> ⊢ (↑(Medge (65540 * n)) + 60) / 8388608 - 56 < (838860800 + (-112 + ↑(Mget x.1 (2 - 1))) - (170 + ↑w)) / 8388608
    rify at q; /-> q : 370 + ↑(Medge (65540 * n)) + ↑w ≤ 1308622848 + ↑(Mget x.1 1) -/ linarith only [q]
  --> ⊢ ∀ (j : ℕ), j + 1 < n → ↑(level s s') ≤ rexp (pos ↑(Mcut (j + 1)))
  intro j h
  --> j : ℕ;  h : j + 1 < n
  have q := (k (by omega)).2.2.2 (by omega)
  --> q : 1308623158 + Mget x.1 1 ≤ Mcut (n - 1) + w
  have this (i) (h : j + 1 ≤ i) (k : i < 32767) : Mcut i ≤ Mcut (j + 1) := by
    induction i, h using Nat.le_induction with
    --> h : j + 1 < n;  k : j + 1 < 32767  ⊢ Mcut (j + 1) ≤ Mcut (j + 1)
    | base => rfl
    --> ih : i < 32767 → Mcut i ≤ Mcut (j + 1);  k : i + 1 < 32767  ⊢ Mcut (i + 1) ≤ Mcut (j + 1)
    | succ i h ih => have := (H.cuts.2.2 (i - 1) (by omega)).1; /-> this : Mcut (i - 1 + 2) ≤ Mcut (i - 1 + 1) -/ grind only
  grw [this _ (by omega) (by omega)] at q
  --> q : 1308623158 + Mget x.1 1 ≤ Mcut (j + 1) + w
  have p := ex_pos
  --> p : ∀ (x : ℝ), 0 < ex x
  grw [level, (a.lab 1).2, div_le_div_of_nonneg_left zero_le (c := ex (-112) * (ex w / ex 4)) (by simp)
    (by grw [z.2, ← (a.lab 0).1, ← (b.lab 0).1, ← mul_add]; /-> ⊢ ex (-112) * (ex 4 * (ex ↑(Mget x.1 2) + ex ↑(Mget y.1 2)) / ex 4) ≤ ex (-112) * (ex ↑(Mget x.1 (2 - 0)) + ex ↑(Mget y.1 (2 - 0))) -/ simp)]
  --> ⊢ ↑(ex 838860800 * (ex 170 * ex ↑(Mget x.1 (2 - 1))) / (ex (-112) * (ex ↑w / ex 4))) ≤ rexp (pos ↑(Mcut (j + 1)))
  simp only [← ex_add, ← ex_sub, coe_ex, exp_le_exp, pos]
  --> ⊢ (838860800 + (170 + ↑(Mget x.1 (2 - 1))) - (-112 + (↑w - 4))) / 8388608 ≤ ↑(Mcut (j + 1)) / 8388608 - 56
  rify at q; /-> q : 1308623158 + ↑(Mget x.1 1) ≤ ↑(Mcut (j + 1)) + ↑w -/ linarith only [q]

theorem E_risk (s : Bool) {a b : ℕ} {p q : ℝ≥0} (h : p * ex b ≤ q * ex a) (k : q * ex a ≤ ex 4 * p * ex b) :
    (if s then q else p : ℝ≥0) * 𝐄 d, ↑(min c (Mc (Mratio s.toNat a b (randint d 15 8388608)))) ≤ (2 ^ 40 * ex 4 * risk s (c / 2 ^ 40) p q : ℝ≥0) := by
  simp only [Nat.mono_cast.map_min]
  --> ⊢ ↑(if s = true then q else p) * ∫⁻ (d : Draw), min ↑c ↑… ∂law ≤ …
  grw [E_ratio H]
  --> ⊢ ↑(if s = true then q else p) * min (↑c) (2 ^ 40 * ↑(ex (if s.toNat = 0 then ↑b - ↑a else ↑a - ↑b))) ≤ …
  norm_cast
  --> ⊢ (if s = true then q else p) * min (↑c) (↑(2 ^ 40) * ex ↑(if s.toNat = 0 then Int.subNatNat b a else Int.subNatNat a b)) ≤ ↑(2 ^ 40) * ex 4 * risk s (↑c / ↑(2 ^ 40)) p q
  have o := one_le_ex zero_le_four
  --> o : 1 ≤ ex 4
  cases s <;> simp only [risk, mul_min] <;> apply min_le_min <;> simp [ex_sub, Int.subNatNat_eq_coe] <;> field_simp [ex_pos] <;>
    first | grw [k]; exact le_of_eq (by ring) | grw [← o]; simp [mul_comm (ex a), h]

theorem E_code (s : Bool) (x y : ℕ × ℕ) : let a := off (MK < p) (val x.2) (val y.2) / ex (Mlse (Mget x.1 2) (Mget y.1 2))
    let b := val x.2 1 * val y.2 2 / ex (Mget x.1 1)
    (if s then b else a : ℝ≥0) * 𝐄 d, ↑(min c (Mc (code s.toNat p x y d))) ≤ (2 ^ 40 * ex 4 * risk s (c / 2 ^ 40) a b : ℝ≥0) := by
  simp only [code, Mstar]
  by_cases h : x.2 % 3 < 2 ∧ y.2 % 3 = 0
  swap
  --> h : ¬(x.2 % 3 < 2 ∧ y.2 % 3 = 0)  ⊢ (long)
  · simp [↓if_neg h, H.lattice.1]
  --> h : x.2 % 3 < 2 ∧ y.2 % 3 = 0  ⊢ (long)
  simp only [if_pos h]
  generalize hz : (if x.2 % 3 = 1 then _ else _) = z
  --> z : ℕ
  --> hz : (if x.2 % 3 = 1 then Mget x.2 1 else if p - MK = 0 then Mlse (Mget x.2 2) (Mget y.2 2) else Mget x.2 2) = z
  --> ⊢ ↑(if s = true then … else off (MK < p) (val x.2) (val y.2) / ex ↑(Mlse (Mget x.1 2) (Mget y.1 2))) * ∫⁻ (d : Draw), ↑(min c (Mc (Mratio s.toNat (z + Mget x.1 1) (Mget x.2 (1 - x.2 % 3) + Mlse (Mget x.1 2) (Mget y.1 2)) (randint d 15 8388608)))) ∂law ≤ ↑(2 ^ 40 * ex 4 * risk s (↑c / 2 ^ 40) (off (MK < p) (val x.2) (val y.2) / ex ↑(Mlse (Mget x.1 2) (Mget y.1 2))) (val x.2 1 * val y.2 2 / ex ↑(Mget x.1 1)))
  have : let N := off (MK < p) (val x.2) (val y.2); (N ≤ ex z ∧ ex z ≤ ex 4 * N) ∧ val x.2 1 * val y.2 2 = ex (Mget x.2 (1 - x.2 % 3)) := by
    obtain k | k : x.2 % 3 = 0 ∨ x.2 % 3 = 1 := by omega
    all_goals by_cases l : MK < p <;>
      simp [← hz, off, val, h, k, l, show ∀ c, Mget c 0 = 0 from fun _ => rfl, one_le_ex, lse_mem, show p - MK = 0 ↔ ¬ MK < p by omega]
  apply E_risk H <;> simp only [Nat.cast_add, ex_add, this.2] <;> [grw [this.1.1]; grw [this.1.2]] <;> exact le_of_eq (by field [ex_ne])

theorem sm_law [Fact McFacts] [Fact M.Valid] : sm (Dom.law M lo (Dom.node e)) = P M e (region lo 120) := by
  refine SM.ext (Measure.ext_of_lintegral _ fun g m => .trans ?_ (ev_P m).symm)
  --> g : St → ℝ≥0∞;  m : Measurable g
  --> ⊢ ∫⁻ (a : St), g a ∂(sm (Dom.law M lo (Dom.node e))).m = M.μ {0} * g 1 + ENNReal.ofReal (↑M.D + 2)⁻¹ * ev (sl e (vol (region lo 120))) g
  rw [sm, lintegral_map m St.mι, ← Dom.nodeLaw_eq, ev_sl m, lintegral_finsetSum _ (by fun_prop)]
  --> ⊢ ∫⁻ (a : Msg), g (St.ι a) ∂nodeLaw M lo e = M.μ {0} * g 1 + ENNReal.ofReal (↑M.D + 2)⁻¹ * ∑ b ∈ range 1024, ∫⁻ (a : ℝ × ℝ), 1024⁻¹ * g (St.ι (input e b a)) ∂vol (region lo 120)
  have k := m.fun_comp St.mι
  --> k : Measurable fun x => g (St.ι x)
  simp [nodeLaw, vol, lintegral_map k (meas_input ..), show St.ι (bare 0) = 1 by ext <;> simp [St.ι, bare], lintegral_const_mul',
    ← mul_sum, div_eq_mul_inv, ENNReal.ofReal_mul', ENNReal.ofReal_mul (all_pos H).le, ENNReal.ofReal_inv_of_pos]
  --> ⊢ M.μ {0} * g 1 + ENNReal.ofReal Mall * ENNReal.ofReal (↑M.D + 2)⁻¹ * 1024⁻¹ * ∑ x ∈ range 1024, ∫⁻ (a : ℝ × ℝ) in region lo 120, g (St.ι (input e x a)) ∂volume = M.μ {0} * g 1 + ENNReal.ofReal (↑M.D + 2)⁻¹ * (1024⁻¹ * (ENNReal.ofReal Mall * ∑ i ∈ range 1024, ∫⁻ (a : ℝ × ℝ) in region lo 120, g (St.ι (input e i a)) ∂volume))
  ring

variable (S : Setup M lo)
include S

theorem E_lane (he : e ≤ MK) (s : Bool) : 𝐄 d, ↑(if Mkey d 0 ∈ Ioc 0 (bin (tail u)) then min c (Mc (lane s.toNat f e p d d d)) else 0) ≤
    (2 ^ 40 * ex 4 * (ex 406 / κ 0 ^ 2) : ℝ≥0) * cumRisk M lo u s (c / 2 ^ 40) e p := by
  obtain ⟨Γ, a⟩ := exists_city (n := M.D + 1) H S two_pos two_pos (by simp) e
  --> Γ : Measure (ℕ × ℕ)
  --> a : Samples lo (pre (min e MK) 0 * P M (min e MK) (region lo 120) ^ (M.D + 1)) (fun x => Mcity x 0 0) (outer 0 0 e) Γ
  obtain ⟨Γ', b⟩ := exists_city (n := M.D + 2) H S one_lt_two two_pos (by simp) p
  --> Γ' : Measure (ℕ × ℕ)
  --> b : Samples lo (pre (min p MK) 0 * P M (min p MK) (region lo 120) ^ (M.D + 2)) (fun x => Mcity x 1 0) (outer 1 0 p) Γ'
  simp only [pre, if_true, one_mul, min_eq_left he] at a b
  --> a : Samples lo (P M e (region lo 120) ^ (M.D + 1)) (fun x => Mcity x 0 0) (outer 0 0 e) Γ
  --> b : Samples lo (P M (min p MK) (region lo 120) ^ (M.D + 2)) (fun x => Mcity x 1 0) (outer 1 0 p) Γ'
  let G (d d' d'') : ℝ≥0∞ := ↑(if Mkey d 0 ∈ Ioc 0 (bin (tail u)) then min c (Mc (lane s.toNat f e p d d' d'')) else 0)
  let X (x y : ℕ × ℕ) := 𝐄 d, ↑(if Mbin x.1 y.1 ∈ Ioc 0 (bin (tail u)) then min c (Mc (code s.toNat p x y d)) else 0)
  have h0 (x y : ℕ × ℕ) (h : (x.1 = 0 ∨ x.2 % 3 = 2) ∨ y.1 = 0 ∨ y.2 % 3 = 2) : X x y = 0 := by
    by_cases k : Mbin x.1 y.1 = 0
    --> k : Mbin x.1 y.1 = 0
    · simp [X, k]
    --> k : ¬Mbin x.1 y.1 = 0
    obtain ⟨_, _, -⟩ := (bin_spec rfl).2 k
    --> left✝¹ : x.1 ≠ 0;  left✝ : y.1 ≠ 0
    simp [X, code, Mstar, if_neg (show ¬ (x.2 % 3 ≤ 1 ∧ y.2 % 3 = 0) by omega), H.lattice.1]
  let A (x y : ℕ × ℕ) := (if s then 1 else ex (Mget x.1 2 - Mlse (Mget x.1 2) (Mget y.1 2)) : ℝ≥0) * X x y
  let B (x y : ℕ × ℕ) := (if s ∨ MK < p then 0 else ex (Mget y.1 2 - Mlse (Mget x.1 2) (Mget y.1 2)) : ℝ≥0) * X x y
  trans 𝐄 d, A (both 0 e f (2 - s.toNat) d) (both 1 p f 0 d) + B (both 0 e f 0 d) (both 1 p f 2 d)
  --> ⊢ … ≤ ∫⁻ (d : Draw), A (both 0 e f (2 - s.toNat) d) (both 1 p f 0 d) + B (both 0 e f 0 d) (both 1 p f 2 d) ∂law
  · refine (E_split (· % 8 < 6) (fun d d' => G d d' d') fun _ _ _ _ p q => by simp only [G, p.lane q q (by simp)]).trans_le
      (lintegral_mono fun d => ?_)
    --> d : Draw  ⊢ ∫⁻ (e : Draw), G d e e ∂law ≤ …
    rw [E_split (· = 7) (G d) fun _ _ _ _ p q => by simp only [G, Same.lane (U := fun _ => True) (d := d) (fun _ _ _ _ _ => rfl) p q (by simp)]]
    --> ⊢ ∫⁻ (d_1 : Draw), ∫⁻ (e : Draw), G d d_1 e ∂law ∂law ≤ …
    cases s
    swap
    --> ⊢ … ≤ A (both 0 e f (2 - true.toNat) d) (both 1 p f 0 d) + B (both 0 e f 0 d) (both 1 p f 2 d)
    · simp [G, A, B, X, lane, coin, Mkey, both]
    --> ⊢ … ≤ A (both 0 e f (2 - false.toNat) d) (both 1 p f 0 d) + B (both 0 e f 0 d) (both 1 p f 2 d)
    simp only [G, lane, coin, Bool.toNat_false, zero_ne_one, if_false]
    refine (coin_le (φ := fun o => 𝐄 d', ↑(ite _ (min c (Mc (if o = 2 then 0 else
      code 0 p (both 0 e f (2 * o - 0) d) (both 1 p f (2 - 2 * o) d) d'))) 0)) (by simp [H.lattice.1]) ..).trans (add_le_add ?_ ?_)
    --> ⊢ ↑(ex (↑(Mget (Mcity d 0 0) 2) - ↑(Mlse (Mget (Mcity d 0 0) 2) (Mget (Mcity d 1 0) 2)))) * ∫⁻ (d' : Draw), ↑(if Mkey d 0 ∈ Ioc 0 (bin (tail u)) then min c (Mc (if 1 = 2 then 0 else code 0 p (both 0 e f (2 * 1 - 0) d) (both 1 p f (2 - 2 * 1) d) d')) else 0) ∂law ≤ A (both 0 e f (2 - 0) d) (both 1 p f 0 d)
    · simp [A, X, Mkey, both]
    --> ⊢ ↑(ex (↑(Mget (Mcity d 1 0) 2) - ↑(Mlse (Mget (Mcity d 0 0) 2) (Mget (Mcity d 1 0) 2)))) * ∫⁻ (d' : Draw), ↑(if Mkey d 0 ∈ Ioc 0 (bin (tail u)) then min c (Mc (if 0 = 2 then 0 else code 0 p (both 0 e f (2 * 0 - 0) d) (both 1 p f (2 - 2 * 0) d) d')) else 0) ∂law ≤ B (both 0 e f 0 d) (both 1 p f 2 d)
    by_cases k : MK < p
    --> k : MK < p
    · simp [code, both, outer, k, Mstar, H.lattice.1]
    --> k : ¬MK < p
    · simp [B, X, Mkey, both, k]
  --> ⊢ ∫⁻ (d : Draw), A (both 0 e f (2 - s.toNat) d) (both 1 p f 0 d) + B (both 0 e f 0 d) (both 1 p f 2 d) ∂law ≤ …
  have := Fact.mk H
  --> this : Fact McFacts
  have := Fact.mk S.1
  --> this : Fact M.Valid
  have m : Measurable ({o : Msg | exp u < o.1}.indicator fun o => ENNReal.ofReal (bayes s (c / 2 ^ 40) o)) :=
    .indicator (by unfold bayes; fun_prop) (by measurability)
  grw [lintegral_add_left (Loc.meas fun d d' h => by
      --> d d' : Draw;  h : ∀ (i n : ℕ), i < 256 → n ≤ 2 ^ 63 → randint d i n = randint d' i n
      --> ⊢ A (both 0 e f (2 - s.toNat) d) (both 1 p f 0 d) = A (both 0 e f (2 - s.toNat) d') (both 1 p f 0 d')
      have h : Same (fun _ => True) d d' := fun i n _ => h i n
      --> h : Same (fun x => True) d d'
      simp only [both, h.outer two_pos two_pos (by simp), h.outer one_lt_two two_pos (by simp)]),
    E_pair a b f _ _ (by omega) A fun x y h => by simp [A, h0 x y h], E_pair a b f _ _ (by omega) B fun x y h => by simp [B, h0 x y h],
    le_lintegral_add, lintegral_mono fun _ => le_lintegral_add ..]
  --> ⊢ ∫⁻ (a : ℕ × ℕ), ∫⁻ (a_1 : ℕ × ℕ), ↑(ex (-↑(Mget a.1 (2 - s.toNat))) * val a.2 (2 - (2 - s.toNat))) * (↑(ex (-↑(Mget a_1.1 0)) * val a_1.2 (2 - 0)) * A a a_1) + ↑(ex (-↑(Mget a.1 0)) * val a.2 (2 - 0)) * (↑(ex (-↑(Mget a_1.1 2)) * val a_1.2 (2 - 2)) * B a a_1) ∂Γ' ∂Γ ≤ …
  simp only [cumRisk, Dom.nodeLaw_eq, S.δ, star_eq m, sm_law H, ev, ← lintegral_const_mul' _ _ ENNReal.coe_ne_top]
  --> ⊢ … ≤ ∫⁻ (a : St), ∫⁻ (a_1 : St), … * {o | rexp u < o.1}.indicator (fun o => ENNReal.ofReal (bayes s (↑c / 2 ^ 40) o)) (↑(level a a_1), ↑(off (MK < p) a.inf a_1.inf / (a.lab 0 + a_1.lab 0)), ↑(a.inf 1 * a_1.inf 2 / a.lab 1)) ∂(P M (min p MK) (region lo 120) ^ (M.D + 2)).m ∂(P M e (region lo 120) ^ (M.D + 1)).m
  refine (a.has (fun _ => 0) (by simp)).mul (b.has (fun _ => 0) (by simp)) _ _ (by unfold off; fun_prop) fun x v t a y w r b => ?_
  --> x : ℕ × ℕ;  v : St;  t : ℝ≥0;  a : Fits lo 0 x v t;  y : ℕ × ℕ;  w : St;  r : ℝ≥0
  --> b : Fits lo 0 y w r
  --> ⊢ ↑(r * t) * (↑(ex (-↑(Mget x.1 (2 - s.toNat))) * val x.2 (2 - (2 - s.toNat))) * (↑(ex (-↑(Mget y.1 0)) * val y.2 (2 - 0)) * A x y) + ↑(ex (-↑(Mget x.1 0)) * val x.2 (2 - 0)) * (↑(ex (-↑(Mget y.1 2)) * val y.2 (2 - 2)) * B x y)) ≤ … * {o | rexp u < o.1}.indicator … (↑(level v w), ↑(off (MK < p) v.inf w.inf / (v.lab 0 + w.lab 0)), ↑(v.inf 1 * w.inf 2 / v.lab 1))
  by_cases k : Mbin x.1 y.1 ∈ Ioc 0 (bin (tail u))
  swap
  --> k : Mbin x.1 y.1 ∉ Ioc 0 (bin (tail u))
  · simp [A, B, X, k, -mem_Ioc]
  --> k : Mbin x.1 y.1 ∈ Ioc 0 (bin (tail u))
  rw [Set.indicator_of_mem (by exact (level_mem H a b rfl).1 k), show (c / 2 ^ 40 : ℝ) = (c / 2 ^ 40 : ℝ≥0) by simp, bayes_eq]
  --> ⊢ … ≤ … * ↑(risk s (↑c / 2 ^ 40) … (v.inf 1 * w.inf 2 / v.lab 1))
  refine (mul_le_mul_right (le_of_eq_of_le ?_ (E_code (p := p) (c := c) H s x y)) _).trans ?_
  --> ⊢ … + … = ↑(if s = true then val x.2 1 * val y.2 2 / ex ↑(Mget x.1 1) else off (MK < p) (val x.2) (val y.2) / ex ↑(Mlse (Mget x.1 2) (Mget y.1 2))) * ∫⁻ (d : Draw), ↑(min c (Mc (code s.toNat p x y d))) ∂law
  · simp only [A, B, X, if_pos k, ← mul_assoc, ← add_mul, ← ENNReal.coe_mul, ← ENNReal.coe_add]
    congr 2
    --> ⊢ ((ex (-↑(Mget x.1 (2 - s.toNat))) * val x.2 (2 - (2 - s.toNat)) * ex (-↑(Mget y.1 0)) * val y.2 (2 - 0) * if s = true then 1 else ex (↑(Mget x.1 2) - ↑(Mlse (Mget x.1 2) (Mget y.1 2)))) + ex (-↑(Mget x.1 0)) * val x.2 (2 - 0) * ex (-↑(Mget y.1 2)) * val y.2 (2 - 2) * if s = true ∨ MK < p then 0 else ex (↑(Mget y.1 2) - ↑(Mlse (Mget x.1 2) (Mget y.1 2)))) = if s = true then … else …
    cases s <;> by_cases l : MK < p <;> simp [l, off, neg_eq_zero_sub, ex_sub, show ∀ c, Mget c 0 = 0 from fun _ => rfl, -zero_sub] <;> simp [field]
  --> ⊢ ↑(r * t) * ↑(2 ^ 40 * ex 4 * risk s (↑c / 2 ^ 40) (off (MK < p) (val x.2) (val y.2) / ex ↑(Mlse (Mget x.1 2) (Mget y.1 2))) (val x.2 1 * val y.2 2 / ex ↑(Mget x.1 1))) ≤ …
  simp only [← ENNReal.coe_mul, ENNReal.coe_le_coe]
  --> ⊢ r * t * … ≤ 2 ^ 40 * ex 4 * (ex 406 / κ 0 ^ 2) * risk s (↑c / 2 ^ 40) … (v.inf 1 * w.inf 2 / v.lab 1)
  rw [mul_left_comm, mul_assoc (_ * ex 4)]
  --> ⊢ 2 ^ 40 * ex 4 * (r * t * …) ≤ 2 ^ 40 * ex 4 * (ex 406 / κ 0 ^ 2 * …)
  have k0 : 0 < κ 0 := by norm_num [κ]
  have K (i j) : v.inf i * w.inf j ≥ κ 0 * t * val x.2 i * (κ 0 * r * val y.2 j) / ex 118 ^ 2 := by
    grw [(a.2.2 i).2.2, (b.2.2 j).2.2]; /-> ⊢ v.inf i * w.inf j ≥ ex 118 * v.inf i * (ex 118 * w.inf j) / ex 118 ^ 2 -/ exact le_of_eq (by field [ex_ne])
  obtain ⟨_, _⟩ := lab_pos v
  --> left✝ : 0 < v.lab 0;  right✝ : 0 < v.lab 1
  refine mul_le_mul_right (risk_le ?_ ?_) _ <;> rw [show (406 : ℝ) = 118 + 118 + 170 by norm_num, ex_add, ex_add] <;>
    [grw [off, off, K, K, (a.lab 0).2, (b.lab 0).2, ← mul_add, (lse_mem ..).1]; grw [K, (a.lab 1).2]] <;> first | (apply le_of_eq; field [ex_ne]) | simp

theorem E_key (j) : ↑(κ 0 * κ 0) * 𝐄 d, (if j + 1 < Mkey d 0 then 1 else 0) ≤ M.ν (.Iic (exp (pos (Mcut (j + 1))))) := by
  obtain ⟨Γ, a⟩ := exists_city (n := M.D + 1) H S two_pos two_pos (by simp) (MK + 1)
  --> Γ : Measure (ℕ × ℕ)
  --> a : Samples lo (pre (min (MK + 1) MK) 0 * P M (min (MK + 1) MK) (region lo 120) ^ (M.D + 1)) (fun x => Mcity x 0 0) (outer 0 0 (MK + 1)) Γ
  obtain ⟨Γ', b⟩ := exists_city (n := M.D + 2) H S one_lt_two two_pos (by simp) (MK + 1)
  --> Γ' : Measure (ℕ × ℕ)
  --> b : Samples lo (pre (min (MK + 1) MK) 0 * P M (min (MK + 1) MK) (region lo 120) ^ (M.D + 2)) (fun x => Mcity x 1 0) (outer 1 0 (MK + 1)) Γ'
  simp only [pre, if_true, one_mul] at a b
  --> a : Samples lo (P M (min (MK + 1) MK) (region lo 120) ^ (M.D + 1)) (fun x => Mcity x 0 0) (outer 0 0 (MK + 1)) Γ
  --> b : Samples lo (P M (min (MK + 1) MK) (region lo 120) ^ (M.D + 2)) (fun x => Mcity x 1 0) (outer 1 0 (MK + 1)) Γ'
  have := Fact.mk H
  --> this : Fact McFacts
  have := Fact.mk S.1
  --> this : Fact M.Valid
  generalize hr : exp _ = r, min _ MK = e at *
  --> r : ℝ;  e : ℕ;  hr : rexp (pos ↑(Mcut (j + 1))) = r
  --> a : Samples lo (P M e (region lo 120) ^ (M.D + 1)) (fun x => Mcity x 0 0) (outer 0 0 (MK + 1)) Γ
  --> b : Samples lo (P M e (region lo 120) ^ (M.D + 2)) (fun x => Mcity x 1 0) (outer 1 0 (MK + 1)) Γ'
  --> ⊢ ↑(κ 0 * κ 0) * ∫⁻ (d : Draw), if j + 1 < Mkey d 0 then 1 else 0 ∂law ≤ M.ν (Set.Iic r)
  let F := (Set.Iic r).indicator (1 : ℝ → ℝ≥0∞)
  have m : Measurable F := measurable_one.indicator (by simp)
  have key (n g) (m : Measurable g) (h : ∀ a b : St, a.y = b.y → a.z = b.z → g a = g b) :
      ev (P M e (region lo 120) ^ n) (fun s => s.p * g s) = ev (sm (M.μ.map bare) ^ n) g := by
    induction n generalizing g with
    --> ⊢ (ev (P M e (region lo 120) ^ 0) fun s => ↑s.p * g s) = ev (sm (Measure.map bare M.μ) ^ 0) g
    | zero => simp (disch := fun_prop) [ev_one]
    | succ n ih =>
      --> ih : ∀ (g : St → ℝ≥0∞), Measurable g → (∀ (a b : St), a.y = b.y → a.z = b.z → g a = g b) → (ev (P M e (region lo 120) ^ n) fun s => ↑s.p * g s) = ev (sm (Measure.map bare M.μ) ^ n) g
      --> ⊢ (ev (P M e (region lo 120) ^ (n + 1)) fun s => ↑s.p * g s) = ev (sm (Measure.map bare M.μ) ^ (n + 1)) g
      rw [pow_succ, pow_succ, ev_mul m, ev_mul (by fun_prop), ← ih (fun a => ev _ (g <| a * ·)) (by fun_prop) fun a b p q => by exact lintegral_congr fun _ => by apply h <;> simp [p, q]]
      --> ⊢ (ev (P M e (region lo 120) ^ n) fun a => ev (P M e (region lo 120)) fun b => ↑(a * b).p * g (a * b)) = ev (P M e (region lo 120) ^ n) fun s => ↑s.p * ev (sm (Measure.map bare M.μ)) fun x => g (s * x)
      refine lintegral_congr fun s => ?_
      --> s : St  ⊢ (ev (P M e (region lo 120)) fun b => ↑(s * b).p * g (s * b)) = …
      have this (y p q) := h (s * .of y p q) (s * .of y 1 1) rfl rfl
      --> this : ∀ (y p q : ℝ≥0), g (s * St.of y p q) = g (s * St.of y 1 1)
      trans ev (P M e (region lo 120)) fun b => s.p * g (s * b)
      --> ⊢ … = ev (P M e (region lo 120)) fun b => ↑s.p * g (s * b)
      · rw [ev_P (by fun_prop), ev_lin H (by fun_prop) (fun _ _ _ => by rw [this]; simp; ring), ev_P (by fun_prop), ev_sl (by fun_prop)]
        --> ⊢ M.μ {0} * (↑(s * 1).p * g (s * 1)) + ENNReal.ofReal (↑M.D + 2)⁻¹ * ∫⁻ (p : ℝ × ℝ), ↑(s * St.of (Y p.1) 1 1).p * g (s * St.of (Y p.1) 1 1) ∂vol (region lo 120) = M.μ {0} * (↑s.p * g (s * 1)) + ENNReal.ofReal (↑M.D + 2)⁻¹ * ∫⁻ (p : ℝ × ℝ), ∑ a ∈ range 1024, 1024⁻¹ * (↑s.p * g (s * St.ι (input e a p))) ∂vol (region lo 120)
        simp [St.ι, this _ (toNNReal _), input, Y, ENNReal.mul_inv_cancel_left]
      --> ⊢ (ev (P M e (region lo 120)) fun b => ↑s.p * g (s * b)) = …
      rw [← sm_law H, ev, lintegral_const_mul' _ _ (by simp)]
      --> ⊢ ↑s.p * ∫⁻ (a : St), g (s * a) ∂(sm (Dom.law M lo (Dom.node e))).m = …
      simp (disch := fun_prop) only [ev, sm, ← Dom.map_law (q := Dom.node e) S, lintegral_map]
      --> ⊢ ↑s.p * ∫⁻ (a : Msg), g (s * St.ι a) ∂Dom.law M lo (Dom.node e) = ↑s.p * ∫⁻ (a : ℝ × ℝ × ℝ), g (s * St.ι (bare a.1)) ∂Dom.law M lo (Dom.node e)
      simp [St.ι, this _ (toNNReal _), bare]
  grw [show M.ν _ = ∫⁻ x, F x.1 ∂M.ν.map bare by rw [lintegral_map (by fun_prop) (by fun_prop)]; /-> ⊢ M.ν (Set.Iic r) = ∫⁻ (a : ℝ), F (bare a).1 ∂M.ν -/ simp [F, bare],
    ← Dom.out_bare, ← Dom.city_bare, Dom.outLaw, lintegral_map (by fun_prop) Dom.meas_emit, lintegral_prod _ (by fun_prop), Dom.cityLaw,
    lintegral_congr fun _ => lintegral_map (by fun_prop) Dom.meas_city, lintegral_const_mul_le]
  --> ⊢ ∫⁻ (a : Draw), ↑(κ 0 * κ 0) * if j + 1 < Mkey a 0 then 1 else 0 ∂law ≤ ∫⁻ (a : Fin (M.D + 1) → Msg), ∫⁻ (a_1 : Fin (M.D + 2) → Msg), F (emit M.δ (a, city M.δ a_1).1 (a, city M.δ a_1).2).1 ∂Measure.pi fun x => Measure.map bare M.μ ∂Measure.pi fun x => Measure.map bare M.μ
  have := star_eq (W := M.μ.map bare) (V := M.μ.map bare) (m := M.D + 1) (n := M.D + 2) (m.fun_comp measurable_fst) False
  simp only [if_false, Prod.mk_one_one, mul_one, ← S.δ] at this
  --> this : (∫⁻ (x : Fin (M.D + 1) → Msg), ∫⁻ (y : Fin (M.D + 2) → Msg), F (emit M.δ x (city M.δ y)).1 ∂Measure.pi fun x => Measure.map bare M.μ ∂Measure.pi fun x => Measure.map bare M.μ) = ev (sm (Measure.map bare M.μ) ^ (M.D + 1)) fun a => ev (sm (Measure.map bare M.μ) ^ (M.D + 2)) fun b => F ↑(level a b)
  rw [this, ← key _ _ (by fun_prop) (by simp +contextual [level, St.lab])]
  --> ⊢ … ≤ ev (P M e (region lo 120) ^ (M.D + 1)) fun s => ↑s.p * ev (sm (Measure.map bare M.μ) ^ (M.D + 2)) fun b => F ↑(level s b)
  simp only [← fun a => key (M.D + 2) (F <| level a ·) (by fun_prop) (by simp +contextual [level, St.lab])]
  --> ⊢ … ≤ ev (P M e (region lo 120) ^ (M.D + 1)) fun s => ↑s.p * ev (P M e (region lo 120) ^ (M.D + 2)) fun s_1 => ↑s_1.p * F ↑(level s s_1)
  simp only [ev, ← lintegral_const_mul' _ _ ENNReal.coe_ne_top]
  --> ⊢ … ≤ ∫⁻ (s : St), ∫⁻ (a : St), ↑s.p * (↑a.p * F ↑(level s a)) ∂(P M e (region lo 120) ^ (M.D + 2)).m ∂(P M e (region lo 120) ^ (M.D + 1)).m
  refine le_trans (by simp [both, outer, Mkey]) <| (E_pair a b 0 0 0 (by simp) (fun x y => if j + 1 < Mbin x.1 y.1 ∧ x.2 = 0 ∧ y.2 = 0 then κ 0 * κ 0 else 0)
    fun x y h => if_neg fun k => by obtain ⟨_, _, -⟩ := (bin_spec rfl).2 k.1.ne_zero; omega).trans <|
    (a.has (fun _ => 0) (by simp)).mul (b.has (fun _ => 0) (by simp)) _ _ (by fun_prop) fun x v t a y w t' b => ?_
  --> x : ℕ × ℕ;  v : St;  t : ℝ≥0;  a : Fits lo 0 x v t;  y : ℕ × ℕ;  w : St;  t' : ℝ≥0
  --> b : Fits lo 0 y w t'
  --> ⊢ ↑(t' * t) * (↑(ex (-↑(Mget x.1 0)) * val x.2 (2 - 0)) * (↑(ex (-↑(Mget y.1 0)) * val y.2 (2 - 0)) * if j + 1 < Mbin x.1 y.1 ∧ x.2 = 0 ∧ y.2 = 0 then ↑(κ 0) * ↑(κ 0) else 0)) ≤ ↑v.p * (↑w.p * F ↑(level v w))
  split_ifs with k
  swap
  --> k : ¬(j + 1 < Mbin x.1 y.1 ∧ x.2 = 0 ∧ y.2 = 0)
  --> ⊢ ↑(t' * t) * (… * (… * 0)) ≤ ↑v.p * (↑w.p * F ↑(level v w))
  · simp
  --> k : j + 1 < Mbin x.1 y.1 ∧ x.2 = 0 ∧ y.2 = 0
  --> ⊢ ↑(t' * t) * (… * (… * (↑(κ 0) * ↑(κ 0)))) ≤ ↑v.p * (↑w.p * F ↑(level v w))
  simp [F, hr ▸ (level_mem (u := 0) H a b rfl).2 j k.1, k, val, Mget]
  --> ⊢ ↑t' * ↑t * (↑(κ 0) * ↑(κ 0)) ≤ ↑v.p * ↑w.p
  norm_cast
  --> ⊢ t' * t * (κ 0 * κ 0) ≤ v.p * w.p
  grw [← a.2.1.2 k.2.1, ← b.2.1.2 k.2.2]; /-> ⊢ t' * t * (κ 0 * κ 0) ≤ κ 0 * t * (κ 0 * t') -/ exact le_of_eq (by ring)

end

end GT.Mc

end

section -- Gen2.Mc.Share


/-! `Mtest` and `Mticket` compute `Mword`, but share the work between its calls. -/

namespace GT.Mc
open Finset Numerics Chance

theorem link' {d c o n} (h : Mcity d c o ≠ 0) (v x l : ℕ → ℕ)
    (hv : ∀ i, v i = if i = 0 then Mfirst d c o (Mstop d c o) else if v (i - 1) = 0 then 0 else Mnext d c i (v (i - 1)) (Mstop d c o))
    (hl : ∀ j, l j = if j = 0 then 0 else if n < j then 0 else Mins (l (j - 1)) (Mbare (x (n - j))))
    (hn : ∑ i ∈ range 28, min (v i) 1 = n) (hx : (fun i => Mlabel (v i)) = x) : l n = Mcity d c o ∧ ∀ f k (K : ℕ → ℕ),
    (∀ i, K i = if i = 0 then k else if n < i ∨ K (i - 1) = 0 then 0 else
      Mneed d (8 * (i - 1) + c + 2) (K (i - 1)) (x (i - 1)) (l (n - (i - 1))) (l (n - i))) → ∀ e,
    let m i := if i < n then Mmark d (8 * i + c + 4) (v i) (x i) f else 0
    let g i := if K (i + 1) < K i then 2 * m i else 2 * Mhint (m i) + 1
    let a i := Matom (x i) (if g i % 2 = 0 then Mheld (g i / 2) (Mhint (g i / 2)) e else g i / 2) e
    (if K n = 0 then Mtest.state a n else 2) = inner d c f e (chain d c o) k := by
  obtain ⟨p, q⟩ := link h (funext fun i => by
    --> i : ℕ  ⊢ Mword.v0 d c o (Mstop d c o) i = v i
    induction i with rw [Mword.v0, hv]
    --> ⊢ (if 0 = 0 then Mfirst d c o (Mstop d c o) else Mnext d c 0 (Mword.v0 d c o (Mstop d c o) (0 - 1)) (Mstop d c o)) = if 0 = 0 then Mfirst d c o (Mstop d c o) else if v (0 - 1) = 0 then 0 else Mnext d c 0 (v (0 - 1)) (Mstop d c o)
    | zero => simp
    --> ih : Mword.v0 d c o (Mstop d c o) i = v i
    --> ⊢ (if i + 1 = 0 then Mfirst d c o (Mstop d c o) else Mnext d c (i + 1) (Mword.v0 d c o (Mstop d c o) (i + 1 - 1)) (Mstop d c o)) = if i + 1 = 0 then Mfirst d c o (Mstop d c o) else if v (i + 1 - 1) = 0 then 0 else Mnext d c (i + 1) (v (i + 1 - 1)) (Mstop d c o)
    | succ i ih => by_cases k : v i = 0 <;> simp [ih, k, Mnext]) hn hx
  --> p : Mword.l0 n x n = Mcity d c o
  --> q : ∀ (f e k : ℕ), have K := Mword.k0 d c n x k; have m := fun i => Mmark d (8 * i + c + 4) (v i) (x i) f; (if K n = 0 then Mword.f0 x m (fun i => Mhint (m i)) (fun i => if K (i + 1) < K i then 0 else Mhint (m i) + 1) e n else 2) = inner d c f e (chain d c o) k
  have L (j) (h : j ≤ n) : l j = Mword.l0 n x j := by
    induction j with rw [Mword.l0, hl]
    --> h : 0 ≤ n
    --> ⊢ (if 0 = 0 then 0 else if n < 0 then 0 else Mins (l (0 - 1)) (Mbare (x (n - 0)))) = if 0 = 0 then 0 else Mins (Mword.l0 n x (0 - 1)) (Mbare (x (n - 0)))
    | zero => simp
    --> i : ℕ;  ih : i ≤ n → l i = Mword.l0 n x i;  h : i + 1 ≤ n
    --> ⊢ (if i + 1 = 0 then 0 else if n < i + 1 then 0 else Mins (l (i + 1 - 1)) (Mbare (x (n - (i + 1))))) = if i + 1 = 0 then 0 else Mins (Mword.l0 n x (i + 1 - 1)) (Mbare (x (n - (i + 1))))
    | succ i ih => simp only [h.not_gt, if_false, add_tsub_cancel_right, ih (by omega)]
  refine ⟨(L n le_rfl).trans p, ?_⟩
  intro f k K hK e m g a
  --> f k : ℕ;  K : ℕ → ℕ
  --> hK : ∀ (i : ℕ), K i = if i = 0 then k else if n < i ∨ K (i - 1) = 0 then 0 else Mneed d (8 * (i - 1) + c + 2) (K (i - 1)) (x (i - 1)) (l (n - (i - 1))) (l (n - i))
  --> e : ℕ;  m g a : ℕ → ℕ  ⊢ (if K n = 0 then Mtest.state a n else 2) = inner d c f e (chain d c o) k
  have E (i) (h : i ≤ n) : Mword.k0 d c n x k i = K i := by
    induction i with rw [Mword.k0, hK]
    --> h : 0 ≤ n
    --> ⊢ (if 0 = 0 then k else Mneed d (8 * (0 - 1) + c + 2) (Mword.k0 d c n x k (0 - 1)) (x (0 - 1)) (Mword.l0 n x (n - (0 - 1))) (Mword.l0 n x (n - 0))) = if 0 = 0 then k else if n < 0 ∨ K (0 - 1) = 0 then 0 else Mneed d (8 * (0 - 1) + c + 2) (K (0 - 1)) (x (0 - 1)) (l (n - (0 - 1))) (l (n - 0))
    | zero => simp
    | succ i ih =>
      --> ih : i ≤ n → Mword.k0 d c n x k i = K i;  h : i + 1 ≤ n
      --> ⊢ (if i + 1 = 0 then k else Mneed d (8 * (i + 1 - 1) + c + 2) (Mword.k0 d c n x k (i + 1 - 1)) (x (i + 1 - 1)) (Mword.l0 n x (n - (i + 1 - 1))) (Mword.l0 n x (n - (i + 1)))) = if i + 1 = 0 then k else if n < i + 1 ∨ K (i + 1 - 1) = 0 then 0 else Mneed d (8 * (i + 1 - 1) + c + 2) (K (i + 1 - 1)) (x (i + 1 - 1)) (l (n - (i + 1 - 1))) (l (n - (i + 1)))
      simp only [h.not_gt, add_tsub_cancel_right, ih (by omega), L, n.sub_le]
      --> ⊢ (if i + 1 = 0 then k else Mneed d (8 * i + c + 2) (K i) (x i) (Mword.l0 n x (n - i)) (Mword.l0 n x (n - (i + 1)))) = if i + 1 = 0 then k else if False ∨ K i = 0 then 0 else Mneed d (8 * i + c + 2) (K i) (x i) (Mword.l0 n x (n - i)) (Mword.l0 n x (n - (i + 1)))
      by_cases z : K i = 0 <;> simp [z, Mneed]
  rw [← q, E n le_rfl]
  --> ⊢ … = if K n = 0 then Mword.f0 x (fun i => Mmark d (8 * i + c + 4) (v i) (x i) f) (fun i => Mhint ((fun i => Mmark d (8 * i + c + 4) (v i) (x i) f) i)) (fun i => if Mword.k0 d c n x k (i + 1) < Mword.k0 d c n x k i then 0 else Mhint ((fun i => Mmark d (8 * i + c + 4) (v i) (x i) f) i) + 1) e n else 2
  refine congrArg (ite _ · _) (Nat.rec (motive := fun i => i ≤ n → Mtest.state a i = Mword.f0 _ _ _ _ e i) (fun _ => ?_) (fun i ih h => ?_) n le_rfl)
    <;> rw [Mtest.state, Mword.f0]
  --> x✝ : Nat.zero ≤ n  ⊢ (long)
  · simp
  --> i : ℕ
  --> ih : i ≤ n → Mtest.state a i = Mword.f0 x (fun i => Mmark d (8 * i + c + 4) (v i) (x i) f) (fun i => Mhint ((fun i => Mmark d (8 * i + c + 4) (v i) (x i) f) i)) (fun i => if Mword.k0 d c n x k (i + 1) < Mword.k0 d c n x k i then 0 else Mhint ((fun i => Mmark d (8 * i + c + 4) (v i) (x i) f) i) + 1) e i
  --> h : i.succ ≤ n  ⊢ (long)
  have h' : i < n := h
  by_cases z : K (i + 1) < K i <;> simp [ih h'.le, E _ h, E i h'.le, z] <;> simp [a, g, m, z, h', Nat.mul_add_div]

theorem ticket_eq (d) {s} (hs : s < 2) : Mbyte (Mticket d 0 1) s = Mword d 2 s 0 0 := by
  have : Mticket.v = Mword.v0 ∧ Mticket.l = Mword.l0 ∧ Mticket.k = Mword.k0 ∧ Mticket.f = Mword.f0 := by
    delta Mticket.v Mword.v0 Mticket.l Mword.l0 Mticket.k Mword.k0 Mticket.f Mword.f0
    exact ⟨rfl, rfl, rfl, rfl⟩
  have a : Mticket d 0 1 = Mword d 2 0 0 0 + Mword d 2 1 0 0 * 256 := by
    simp only [Mticket, Mword, this, Nat.div_self two_pos, if_true, Nat.mul_zero, Nat.mul_one]
  have b (s) : Mword d 2 s 0 0 < 256 := by
    simp only [Mword, if_true]
    exact iteInduction (motive := (· < 256)) (fun _ => (ratio_le ..).trans_lt C_lt) fun _ => by simp
  have := And.intro (b 0) (b 1)
  --> this : Mword d 2 0 0 0 < 256 ∧ Mword d 2 1 0 0 < 256
  rw [a, Mbyte, Mtwo]
  --> ⊢ (Mword d 2 0 0 0 + Mword d 2 1 0 0 * 256) / 2 ^ (8 * s) % 256 = Mword d 2 s 0 0
  interval_cases s <;> omega

end GT.Mc

end

section -- Gen2.Eng.Lift2


/-! Made by tools/eng/lift.py. -/

namespace GT.Eng
open Numerics

noncomputable def Earc_w (g : ℕ) (x : ℝ) (r : ℕ) (c : ℕ) : ℝ := ((Enorm g x r c))
noncomputable def Earc_mass (g : ℕ) (x : ℝ) : ℝ := ((∑ r ∈ Finset.range (Dnr), (max (∑ c ∈ Finset.range (Dnc), (Earc_w g x r c)) (((∑ c ∈ Finset.range (Dnc), ((Earc_w g x r c) * ((Dz c) / (Dy r)))) + (Earc_w g x r (Dnc))) / (Ekappa g)))))
noncomputable def Earc_far (g : ℕ) (x : ℝ) (y : ℝ) : ℝ := ((Real.sqrt ((((y * y) + ((Eradius g) * (Eradius g))) - ((((2 : ℝ) * y) * (Eradius g)) * x)) - ((|(y * (Eradius g))|) / (64 : ℝ)))))
noncomputable def Earc_ (g : ℕ) (x : ℝ) : ℕ := ((if (((Real.exp ((2 : ℝ) * (((Earc_mass g x) + ((Eradius g) * (|(Emass g (1 : ℕ))|))) - (Emass g (0 : ℕ))))) * (Real.exp ((((Etilt g) * (Eradius g)) * x) + ((|((Etilt g) * (Eradius g))|) / (128 : ℝ))))) ≤ ((Egrow g) * (∏ i ∈ Finset.range (En (Etime g)), (Earc_far g x (Ex (Etime g) i))))) then (1 : ℕ) else (0 : ℕ)))
theorem Earc_eq : Earc = Earc_ := by run_tac lift ``Earc

noncomputable def Eseg_ne (g : ℕ) : ℕ := ((Ebase g (Esize (Eside g (1 : ℕ)) (2 : ℕ))))
noncomputable def Eseg_pos (g : ℕ) (l : ℕ) (k : ℕ) : ℕ := (((Ebase g l) + (Erank g (Eside g (0 : ℕ)) (Eclass (Eside g (1 : ℕ)) (0 : ℕ) l) k)))
noncomputable def Eseg_col (g : ℕ) (e : ℕ) : ℕ := ((Efind g (0 : ℕ) e (Emax (7 : ℕ)) (0 : ℕ) (4096 : ℕ)))
noncomputable def Eseg_row (g : ℕ) (e : ℕ) : ℕ := ((Eunrank g (Eclass (Eside g (1 : ℕ)) (0 : ℕ) (Eseg_col g e)) (e - (Ebase g (Eseg_col g e)))))
noncomputable def Eseg_bar (g : ℕ) (e : ℕ) : ℕ := ((Eseg_pos g (Ebar (Eside g (1 : ℕ)) (Eseg_col g e)) (Ebar (Eside g (0 : ℕ)) (Eseg_row g e))))
noncomputable def Eseg_ori (g : ℕ) (e : ℕ) : ℕ := ((if ((Eori (Eside g (1 : ℕ)) (Eseg_col g e)) = (0 : ℕ)) then (Eori (Eside g (0 : ℕ)) (Eseg_row g e)) else (Eori (Eside g (1 : ℕ)) (Eseg_col g e))))
noncomputable def Eseg_mr (g : ℕ) (k : ℕ) : ℕ := ((Emark (Eside g (0 : ℕ)) (Eclass (Eside g (0 : ℕ)) (0 : ℕ) k)))
noncomputable def Eseg_mc (g : ℕ) (l : ℕ) : ℕ := ((Emark (Eside g (1 : ℕ)) (Eclass (Eside g (1 : ℕ)) (0 : ℕ) l)))
noncomputable def Eseg_plain (g : ℕ) (k : ℕ) : ℕ := ((if (((Ebar (Eside g (0 : ℕ)) k) = k) ∧ ((Eother (Eside g (0 : ℕ)) k) ≠ (0 : ℝ))) then (1 : ℕ) else (0 : ℕ)))
noncomputable def Eseg_unit (g : ℕ) (k : ℕ) : ℝ := ((if ((Eseg_plain g k) = (1 : ℕ)) then (Eother (Eside g (0 : ℕ)) k) else (1 : ℝ)))
noncomputable def Eseg_tag (g : ℕ) (e : ℕ) : ℕ := (((((((((Eseg_ori g e) + ((4 : ℕ) * (Eori (Eside g (0 : ℕ)) (Eseg_row g e)))) + ((16 : ℕ) * (Eori (Eside g (1 : ℕ)) (Eseg_col g e)))) + ((64 : ℕ) * (Eseg_plain g (Eseg_row g e)))) + ((128 : ℕ) * (Eseg_mc g (Eseg_col g e)))) + ((8192 : ℕ) * (Eseg_mr g (Eseg_row g e)))) + ((524288 : ℕ) * (Eseg_row g e))) + ((4294967296 : ℕ) * (Eseg_col g e))))
noncomputable def Eseg_big (g : ℕ) (c : ℕ) (i : ℕ) : ℝ := (((Nat.cast i : ℝ) * (Eval (Eside g (1 : ℕ)) c)))
noncomputable def Eseg_w (g : ℕ) (j : ℕ) (d : ℕ) (r : ℕ) (c : ℕ) : ℝ := (((Ew g d r c) * (if (c < (Dnc)) then ((Dz c) ^ j) else (Dy r))))
noncomputable def Eseg_H (g : ℕ) (l : ℕ) (j : ℕ) (d : ℕ) (r : ℕ) : ℝ := ((∑ c ∈ Finset.range (Ecut (Eside g (1 : ℕ)) (Eclass (Eside g (1 : ℕ)) (0 : ℕ) l)), ((Echi (Eside g (1 : ℕ)) l (c + (1 : ℕ))) * (Eseg_w g j d r c))))
noncomputable def Eseg_G (g : ℕ) (l : ℕ) (j : ℕ) (d : ℕ) (i : ℕ) : ℝ := ((∑ r ∈ Finset.range ((Espan (Eside g (0 : ℕ)) i (1 : ℕ)) - (Espan (Eside g (0 : ℕ)) i (0 : ℕ))), ((Eseg_H g l j d ((Espan (Eside g (0 : ℕ)) i (0 : ℕ)) + r)) * (Eword (Eside g (0 : ℕ)) i ((Espan (Eside g (0 : ℕ)) i (0 : ℕ)) + r)))))
noncomputable def Eseg_W (g : ℕ) (c : ℕ) (d : ℕ) (i : ℕ) : ℝ := ((∑ r ∈ Finset.range ((Espan (Eside g (0 : ℕ)) i (1 : ℕ)) - (Espan (Eside g (0 : ℕ)) i (0 : ℕ))), ((Eseg_w g (0 : ℕ) d ((Espan (Eside g (0 : ℕ)) i (0 : ℕ)) + r) c) * (Eword (Eside g (0 : ℕ)) i ((Espan (Eside g (0 : ℕ)) i (0 : ℕ)) + r)))))
noncomputable def Eseg_C (g : ℕ) (c : ℕ) (k : ℕ) (d : ℕ) : ℝ := ((∑ i ∈ Finset.range (Euse (Eside g (0 : ℕ)) k (1 : ℕ)), ((Ecomb (Eside g (0 : ℕ)) k i) * (Eseg_W g c d ((Euse (Eside g (0 : ℕ)) k (0 : ℕ)) + i)))))
noncomputable def Eseg_shift (g : ℕ) (k : ℕ) (i : ℕ) (d : ℕ) (b : ℕ) : ℝ := ((((if (i = (0 : ℕ)) then (Emass g d) else (0 : ℝ)) + (if (d = (0 : ℕ)) then (((2 : ℝ) * (Ddelta)) * (Elam (Eside g (0 : ℕ)) k i)) else (0 : ℝ))) + (Efuzz b)))
noncomputable def Eseg_I (g : ℕ) (j : ℕ) (e : ℕ) (d : ℕ) : ℝ := ((if (j = (0 : ℕ)) then ((if (((((Eseg_tag g e) / (4 : ℕ)) % (4 : ℕ)) = (0 : ℕ)) ∨ ((((Eseg_tag g e) / (16 : ℕ)) % (4 : ℕ)) = (0 : ℕ))) then (∑ i ∈ Finset.range (Euse (Eside g (0 : ℕ)) (((Eseg_tag g e) / (524288 : ℕ)) % (8192 : ℕ)) (1 : ℕ)), ((Ecomb (Eside g (0 : ℕ)) (((Eseg_tag g e) / (524288 : ℕ)) % (8192 : ℕ)) i) * (Eseg_G g ((Eseg_tag g e) / (4294967296 : ℕ)) j d ((Euse (Eside g (0 : ℕ)) (((Eseg_tag g e) / (524288 : ℕ)) % (8192 : ℕ)) (0 : ℕ)) + i)))) else (∑ i ∈ Finset.range (Euse (Eside g (0 : ℕ)) (((Eseg_tag g e) / (524288 : ℕ)) % (8192 : ℕ)) (1 : ℕ)), (Emul (((Eseg_tag g e) / (4 : ℕ)) % (4 : ℕ)) (Ecomb (Eside g (0 : ℕ)) (((Eseg_tag g e) / (524288 : ℕ)) % (8192 : ℕ)) i) (Ecomb (Eside g (0 : ℕ)) (Ebar (Eside g (0 : ℕ)) (((Eseg_tag g e) / (524288 : ℕ)) % (8192 : ℕ))) i) (Eseg_G g ((Eseg_tag g e) / (4294967296 : ℕ)) j d ((Euse (Eside g (0 : ℕ)) (((Eseg_tag g e) / (524288 : ℕ)) % (8192 : ℕ)) (0 : ℕ)) + i)) (Eseg_G g (Ebar (Eside g (1 : ℕ)) ((Eseg_tag g e) / (4294967296 : ℕ))) j d ((Euse (Eside g (0 : ℕ)) (((Eseg_tag g e) / (524288 : ℕ)) % (8192 : ℕ)) (0 : ℕ)) + i))))) - (Eseg_shift g (((Eseg_tag g e) / (524288 : ℕ)) % (8192 : ℕ)) (((Eseg_tag g e) % (4 : ℕ)) / (2 : ℕ)) d (Eblur g (Eclass (Eside g (1 : ℕ)) (0 : ℕ) ((Eseg_tag g e) / (4294967296 : ℕ))) (Eclass (Eside g (0 : ℕ)) (0 : ℕ) (((Eseg_tag g e) / (524288 : ℕ)) % (8192 : ℕ)))))) else (if (((((Eseg_tag g e) / (4 : ℕ)) % (4 : ℕ)) = (0 : ℕ)) ∨ ((((Eseg_tag g e) / (16 : ℕ)) % (4 : ℕ)) = (0 : ℕ))) then (∑ i ∈ Finset.range (Euse (Eside g (0 : ℕ)) (((Eseg_tag g e) / (524288 : ℕ)) % (8192 : ℕ)) (1 : ℕ)), ((Ecomb (Eside g (0 : ℕ)) (((Eseg_tag g e) / (524288 : ℕ)) % (8192 : ℕ)) i) * (Eseg_G g ((Eseg_tag g e) / (4294967296 : ℕ)) j d ((Euse (Eside g (0 : ℕ)) (((Eseg_tag g e) / (524288 : ℕ)) % (8192 : ℕ)) (0 : ℕ)) + i)))) else (∑ i ∈ Finset.range (Euse (Eside g (0 : ℕ)) (((Eseg_tag g e) / (524288 : ℕ)) % (8192 : ℕ)) (1 : ℕ)), (Emul (((Eseg_tag g e) / (4 : ℕ)) % (4 : ℕ)) (Ecomb (Eside g (0 : ℕ)) (((Eseg_tag g e) / (524288 : ℕ)) % (8192 : ℕ)) i) (Ecomb (Eside g (0 : ℕ)) (Ebar (Eside g (0 : ℕ)) (((Eseg_tag g e) / (524288 : ℕ)) % (8192 : ℕ))) i) (Eseg_G g ((Eseg_tag g e) / (4294967296 : ℕ)) j d ((Euse (Eside g (0 : ℕ)) (((Eseg_tag g e) / (524288 : ℕ)) % (8192 : ℕ)) (0 : ℕ)) + i)) (Eseg_G g (Ebar (Eside g (1 : ℕ)) ((Eseg_tag g e) / (4294967296 : ℕ))) j d ((Euse (Eside g (0 : ℕ)) (((Eseg_tag g e) / (524288 : ℕ)) % (8192 : ℕ)) (0 : ℕ)) + i)))))))
noncomputable def Eseg_arg (g : ℕ) (e : ℕ) (i : ℕ) : ℝ := ((((Nat.cast (Ebased g i) : ℝ) * (Eseg_I g (0 : ℕ) e (0 : ℕ))) + ((Eexpo g i) * (Eseg_I g (0 : ℕ) e (1 : ℕ)))))
noncomputable def Eseg_T0 (g : ℕ) (i : ℕ) (e : ℕ) : ℝ := ((((Eseg_unit g (Eseg_row g e)) ^ (Ebased g i)) * (if (((Eseg_tag g e) % (4 : ℕ)) = (0 : ℕ)) then (Real.exp (Eseg_arg g e i)) else (Eexp ((Eseg_tag g e) % (4 : ℕ)) (Eseg_arg g e i) (Eseg_arg g (Eseg_bar g e) i)))))
noncomputable def Eseg_T1 (g : ℕ) (i : ℕ) (e : ℕ) : ℝ := ((Emul ((Eseg_tag g e) % (4 : ℕ)) (Eseg_T0 g (Echain g ((Elevel g (1 : ℕ)) + i) (0 : ℕ)) e) (Eseg_T0 g (Echain g ((Elevel g (1 : ℕ)) + i) (0 : ℕ)) (Eseg_bar g e)) (Eseg_T0 g (Echain g ((Elevel g (1 : ℕ)) + i) (1 : ℕ)) e) (Eseg_T0 g (Echain g ((Elevel g (1 : ℕ)) + i) (1 : ℕ)) (Eseg_bar g e))))
noncomputable def Eseg_T2 (g : ℕ) (i : ℕ) (e : ℕ) : ℝ := ((Emul ((Eseg_tag g e) % (4 : ℕ)) (if ((Echain g ((Elevel g (2 : ℕ)) + i) (0 : ℕ)) < (Elevel g (1 : ℕ))) then (Eseg_T0 g (Echain g ((Elevel g (2 : ℕ)) + i) (0 : ℕ)) e) else (Eseg_T1 g ((Echain g ((Elevel g (2 : ℕ)) + i) (0 : ℕ)) - (Elevel g (1 : ℕ))) e)) (if ((Echain g ((Elevel g (2 : ℕ)) + i) (0 : ℕ)) < (Elevel g (1 : ℕ))) then (Eseg_T0 g (Echain g ((Elevel g (2 : ℕ)) + i) (0 : ℕ)) (Eseg_bar g e)) else (Eseg_T1 g ((Echain g ((Elevel g (2 : ℕ)) + i) (0 : ℕ)) - (Elevel g (1 : ℕ))) (Eseg_bar g e))) (if ((Echain g ((Elevel g (2 : ℕ)) + i) (1 : ℕ)) < (Elevel g (1 : ℕ))) then (Eseg_T0 g (Echain g ((Elevel g (2 : ℕ)) + i) (1 : ℕ)) e) else (Eseg_T1 g ((Echain g ((Elevel g (2 : ℕ)) + i) (1 : ℕ)) - (Elevel g (1 : ℕ))) e)) (if ((Echain g ((Elevel g (2 : ℕ)) + i) (1 : ℕ)) < (Elevel g (1 : ℕ))) then (Eseg_T0 g (Echain g ((Elevel g (2 : ℕ)) + i) (1 : ℕ)) (Eseg_bar g e)) else (Eseg_T1 g ((Echain g ((Elevel g (2 : ℕ)) + i) (1 : ℕ)) - (Elevel g (1 : ℕ))) (Eseg_bar g e)))))
noncomputable def Eseg_T3 (g : ℕ) (i : ℕ) (e : ℕ) : ℝ := ((Emul ((Eseg_tag g e) % (4 : ℕ)) (if ((Echain g ((Elevel g (3 : ℕ)) + i) (0 : ℕ)) < (Elevel g (1 : ℕ))) then (Eseg_T0 g (Echain g ((Elevel g (3 : ℕ)) + i) (0 : ℕ)) e) else (if ((Echain g ((Elevel g (3 : ℕ)) + i) (0 : ℕ)) < (Elevel g (2 : ℕ))) then (Eseg_T1 g ((Echain g ((Elevel g (3 : ℕ)) + i) (0 : ℕ)) - (Elevel g (1 : ℕ))) e) else (Eseg_T2 g ((Echain g ((Elevel g (3 : ℕ)) + i) (0 : ℕ)) - (Elevel g (2 : ℕ))) e))) (if ((Echain g ((Elevel g (3 : ℕ)) + i) (0 : ℕ)) < (Elevel g (1 : ℕ))) then (Eseg_T0 g (Echain g ((Elevel g (3 : ℕ)) + i) (0 : ℕ)) (Eseg_bar g e)) else (if ((Echain g ((Elevel g (3 : ℕ)) + i) (0 : ℕ)) < (Elevel g (2 : ℕ))) then (Eseg_T1 g ((Echain g ((Elevel g (3 : ℕ)) + i) (0 : ℕ)) - (Elevel g (1 : ℕ))) (Eseg_bar g e)) else (Eseg_T2 g ((Echain g ((Elevel g (3 : ℕ)) + i) (0 : ℕ)) - (Elevel g (2 : ℕ))) (Eseg_bar g e)))) (if ((Echain g ((Elevel g (3 : ℕ)) + i) (1 : ℕ)) < (Elevel g (1 : ℕ))) then (Eseg_T0 g (Echain g ((Elevel g (3 : ℕ)) + i) (1 : ℕ)) e) else (if ((Echain g ((Elevel g (3 : ℕ)) + i) (1 : ℕ)) < (Elevel g (2 : ℕ))) then (Eseg_T1 g ((Echain g ((Elevel g (3 : ℕ)) + i) (1 : ℕ)) - (Elevel g (1 : ℕ))) e) else (Eseg_T2 g ((Echain g ((Elevel g (3 : ℕ)) + i) (1 : ℕ)) - (Elevel g (2 : ℕ))) e))) (if ((Echain g ((Elevel g (3 : ℕ)) + i) (1 : ℕ)) < (Elevel g (1 : ℕ))) then (Eseg_T0 g (Echain g ((Elevel g (3 : ℕ)) + i) (1 : ℕ)) (Eseg_bar g e)) else (if ((Echain g ((Elevel g (3 : ℕ)) + i) (1 : ℕ)) < (Elevel g (2 : ℕ))) then (Eseg_T1 g ((Echain g ((Elevel g (3 : ℕ)) + i) (1 : ℕ)) - (Elevel g (1 : ℕ))) (Eseg_bar g e)) else (Eseg_T2 g ((Echain g ((Elevel g (3 : ℕ)) + i) (1 : ℕ)) - (Elevel g (2 : ℕ))) (Eseg_bar g e))))))
noncomputable def Eseg_T4 (g : ℕ) (i : ℕ) (e : ℕ) : ℝ := ((Emul ((Eseg_tag g e) % (4 : ℕ)) (if ((Echain g ((Elevel g (4 : ℕ)) + i) (0 : ℕ)) < (Elevel g (1 : ℕ))) then (Eseg_T0 g (Echain g ((Elevel g (4 : ℕ)) + i) (0 : ℕ)) e) else (if ((Echain g ((Elevel g (4 : ℕ)) + i) (0 : ℕ)) < (Elevel g (2 : ℕ))) then (Eseg_T1 g ((Echain g ((Elevel g (4 : ℕ)) + i) (0 : ℕ)) - (Elevel g (1 : ℕ))) e) else (if ((Echain g ((Elevel g (4 : ℕ)) + i) (0 : ℕ)) < (Elevel g (3 : ℕ))) then (Eseg_T2 g ((Echain g ((Elevel g (4 : ℕ)) + i) (0 : ℕ)) - (Elevel g (2 : ℕ))) e) else (Eseg_T3 g ((Echain g ((Elevel g (4 : ℕ)) + i) (0 : ℕ)) - (Elevel g (3 : ℕ))) e)))) (if ((Echain g ((Elevel g (4 : ℕ)) + i) (0 : ℕ)) < (Elevel g (1 : ℕ))) then (Eseg_T0 g (Echain g ((Elevel g (4 : ℕ)) + i) (0 : ℕ)) (Eseg_bar g e)) else (if ((Echain g ((Elevel g (4 : ℕ)) + i) (0 : ℕ)) < (Elevel g (2 : ℕ))) then (Eseg_T1 g ((Echain g ((Elevel g (4 : ℕ)) + i) (0 : ℕ)) - (Elevel g (1 : ℕ))) (Eseg_bar g e)) else (if ((Echain g ((Elevel g (4 : ℕ)) + i) (0 : ℕ)) < (Elevel g (3 : ℕ))) then (Eseg_T2 g ((Echain g ((Elevel g (4 : ℕ)) + i) (0 : ℕ)) - (Elevel g (2 : ℕ))) (Eseg_bar g e)) else (Eseg_T3 g ((Echain g ((Elevel g (4 : ℕ)) + i) (0 : ℕ)) - (Elevel g (3 : ℕ))) (Eseg_bar g e))))) (if ((Echain g ((Elevel g (4 : ℕ)) + i) (1 : ℕ)) < (Elevel g (1 : ℕ))) then (Eseg_T0 g (Echain g ((Elevel g (4 : ℕ)) + i) (1 : ℕ)) e) else (if ((Echain g ((Elevel g (4 : ℕ)) + i) (1 : ℕ)) < (Elevel g (2 : ℕ))) then (Eseg_T1 g ((Echain g ((Elevel g (4 : ℕ)) + i) (1 : ℕ)) - (Elevel g (1 : ℕ))) e) else (if ((Echain g ((Elevel g (4 : ℕ)) + i) (1 : ℕ)) < (Elevel g (3 : ℕ))) then (Eseg_T2 g ((Echain g ((Elevel g (4 : ℕ)) + i) (1 : ℕ)) - (Elevel g (2 : ℕ))) e) else (Eseg_T3 g ((Echain g ((Elevel g (4 : ℕ)) + i) (1 : ℕ)) - (Elevel g (3 : ℕ))) e)))) (if ((Echain g ((Elevel g (4 : ℕ)) + i) (1 : ℕ)) < (Elevel g (1 : ℕ))) then (Eseg_T0 g (Echain g ((Elevel g (4 : ℕ)) + i) (1 : ℕ)) (Eseg_bar g e)) else (if ((Echain g ((Elevel g (4 : ℕ)) + i) (1 : ℕ)) < (Elevel g (2 : ℕ))) then (Eseg_T1 g ((Echain g ((Elevel g (4 : ℕ)) + i) (1 : ℕ)) - (Elevel g (1 : ℕ))) (Eseg_bar g e)) else (if ((Echain g ((Elevel g (4 : ℕ)) + i) (1 : ℕ)) < (Elevel g (3 : ℕ))) then (Eseg_T2 g ((Echain g ((Elevel g (4 : ℕ)) + i) (1 : ℕ)) - (Elevel g (2 : ℕ))) (Eseg_bar g e)) else (Eseg_T3 g ((Echain g ((Elevel g (4 : ℕ)) + i) (1 : ℕ)) - (Elevel g (3 : ℕ))) (Eseg_bar g e)))))))
noncomputable def Eseg_T5 (g : ℕ) (i : ℕ) (e : ℕ) : ℝ := ((Emul ((Eseg_tag g e) % (4 : ℕ)) (if ((Echain g ((Elevel g (5 : ℕ)) + i) (0 : ℕ)) < (Elevel g (1 : ℕ))) then (Eseg_T0 g (Echain g ((Elevel g (5 : ℕ)) + i) (0 : ℕ)) e) else (if ((Echain g ((Elevel g (5 : ℕ)) + i) (0 : ℕ)) < (Elevel g (2 : ℕ))) then (Eseg_T1 g ((Echain g ((Elevel g (5 : ℕ)) + i) (0 : ℕ)) - (Elevel g (1 : ℕ))) e) else (if ((Echain g ((Elevel g (5 : ℕ)) + i) (0 : ℕ)) < (Elevel g (3 : ℕ))) then (Eseg_T2 g ((Echain g ((Elevel g (5 : ℕ)) + i) (0 : ℕ)) - (Elevel g (2 : ℕ))) e) else (if ((Echain g ((Elevel g (5 : ℕ)) + i) (0 : ℕ … (2463 more characters)
noncomputable def Eseg_rnd (g : ℕ) (seed : Chance.Draw) (v : ℕ) (q : ℕ) : ℝ := (((Chance.uniform (Chance.part seed v) q) / (Escale (Eside g (0 : ℕ)) q)))
noncomputable def Eseg_claim (g : ℕ) (seed : Chance.Draw) (v : ℕ) (p : ℕ) (i : ℕ) : ℝ := (((Escale (Eside g (1 : ℕ)) p) * (∑ q ∈ Finset.range (Esize (Eside g (0 : ℕ)) (3 : ℕ)), (((Eseg_rnd g seed v q) * (Escale (Eside g (0 : ℕ)) q)) * (Ecoef ((Eplane g) + i) q p)))))
noncomputable def Eseg_co (g : ℕ) (seed : Chance.Draw) (v : ℕ) (k : ℕ) : ℝ := ((if (v = (0 : ℕ)) then (Eother (Eside g (0 : ℕ)) k) else (∑ q ∈ Finset.range (Esize (Eside g (0 : ℕ)) (3 : ℕ)), ((Eseg_rnd g seed (v - (1 : ℕ)) q) * (Eport (Eside g (0 : ℕ)) k q)))))
noncomputable def Eseg_co1 (g : ℕ) (seed : Chance.Draw) (v : ℕ) (k : ℕ) : ℝ := (((Efold (Eori (Eside g (0 : ℕ)) k) (Eseg_co g seed v k) (Eseg_co g seed v (Ebar (Eside g (0 : ℕ)) k))) / (Eseg_unit g k)))
noncomputable def Eseg_co2 (g : ℕ) (seed : Chance.Draw) (v : ℕ) (k : ℕ) : ℝ := ((((1.5 : ℝ) - (Nat.cast (Eori (Eside g (0 : ℕ)) k) : ℝ)) * (Eseg_co1 g seed v k)))
noncomputable def Eseg_other (g : ℕ) (l : ℕ) : ℝ := ((Efold (Eori (Eside g (1 : ℕ)) l) (Eother (Eside g (1 : ℕ)) l) (Eother (Eside g (1 : ℕ)) (Ebar (Eside g (1 : ℕ)) l))))
noncomputable def Eseg_lim (g : ℕ) (l : ℕ) (n : ℕ) (i : ℕ) : ℕ := ((Eseg_pos g l ((Efirst (Eside g (0 : ℕ)) (1 : ℕ) n) + (i * (Ecount (Eside g (0 : ℕ)) (1 : ℕ) n)))))
noncomputable def Eseg_J (g : ℕ) (t : ℕ) (l : ℕ) (r : ℕ) (j : ℕ) : ℝ := ((if (j = (0 : ℕ)) then ((Eseg_H g l j (0 : ℕ) r) + ((Ex (Etime g) t) * (Eseg_H g l j (1 : ℕ) r))) else ((2 : ℝ) * ((Eseg_H g l j (0 : ℕ) r) + ((Ex (Etime g) t) * (Eseg_H g l j (1 : ℕ) r))))))
noncomputable def Eseg_K (g : ℕ) (t : ℕ) (c : ℕ) (k : ℕ) : ℝ := (((Eseg_C g c k (0 : ℕ)) + ((Ex (Etime g) t) * (Eseg_C g c k (1 : ℕ)))))
noncomputable def Eseg_wt (g : ℕ) (t : ℕ) (r : ℕ) (c : ℕ) : ℝ := (((Eseg_w g (0 : ℕ) (0 : ℕ) r c) + ((Ex (Etime g) t) * (Eseg_w g (0 : ℕ) (1 : ℕ) r c))))
noncomputable def Eseg_X (g : ℕ) (t : ℕ) (e : ℕ) (o : ℕ) : ℝ := ((if ((Echain g ((Elevel g (6 : ℕ)) + t) (1 : ℕ)) = (99 : ℕ)) then (if ((Echain g ((Elevel g (6 : ℕ)) + t) (0 : ℕ)) < (Elevel g (1 : ℕ))) then (Eseg_T0 g (Echain g ((Elevel g (6 : ℕ)) + t) (0 : ℕ)) e) else (if ((Echain g ((Elevel g (6 : ℕ)) + t) (0 : ℕ)) < (Elevel g (2 : ℕ))) then (Eseg_T1 g ((Echain g ((Elevel g (6 : ℕ)) + t) (0 : ℕ)) - (Elevel g (1 : ℕ))) e) else (if ((Echain g ((Elevel g (6 : ℕ)) + t) (0 : ℕ)) < (Elevel g (3 : ℕ))) then (Eseg_T2 g ((Echain g ((Elevel g (6 : ℕ)) + t) (0 : ℕ)) - (Elevel g (2 : ℕ))) e) else (if (( … (6951 more characters)
noncomputable def Eseg_XK (g : ℕ) (t : ℕ) (e : ℕ) (h : ℕ) : ℝ := ((if (((h / (128 : ℕ)) % (64 : ℕ)) = (0 : ℕ)) then (Eseg_X g t e (h % (4 : ℕ))) else (if (((h / (4 : ℕ)) % (4 : ℕ)) = (0 : ℕ)) then ((Eseg_K g t (((h / (128 : ℕ)) % (64 : ℕ)) - (1 : ℕ)) ((h / (524288 : ℕ)) % (8192 : ℕ))) * (Eseg_X g t e (h % (4 : ℕ)))) else (Emul ((h / (4 : ℕ)) % (4 : ℕ)) (Eseg_K g t (((h / (128 : ℕ)) % (64 : ℕ)) - (1 : ℕ)) ((h / (524288 : ℕ)) % (8192 : ℕ))) (Eseg_K g t (((h / (128 : ℕ)) % (64 : ℕ)) - (1 : ℕ)) (Ebar (Eside g (0 : ℕ)) ((h / (524288 : ℕ)) % (8192 : ℕ)))) (Eseg_X g t e (h % (4 : ℕ))) (Eseg_X g t (Eseg_bar g e) ((Eseg_tag g (Eseg_bar g e)) % (4 : ℕ)))))))
noncomputable def Eseg_JXK (g : ℕ) (t : ℕ) (e : ℕ) (h : ℕ) (j : ℕ) : ℝ := ((if (((h / (16 : ℕ)) % (4 : ℕ)) = (0 : ℕ)) then ((Eseg_J g t (h / (4294967296 : ℕ)) (((h / (8192 : ℕ)) % (64 : ℕ)) - (1 : ℕ)) j) * (Eseg_XK g t e h)) else (Emul ((h / (16 : ℕ)) % (4 : ℕ)) (Eseg_J g t (h / (4294967296 : ℕ)) (((h / (8192 : ℕ)) % (64 : ℕ)) - (1 : ℕ)) j) (Eseg_J g t (Ebar (Eside g (1 : ℕ)) (h / (4294967296 : ℕ))) (((h / (8192 : ℕ)) % (64 : ℕ)) - (1 : ℕ)) j) (Eseg_XK g t e h) (Eseg_XK g t (Eseg_bar g e) (Eseg_tag g (Eseg_bar g e))))))
noncomputable def Eseg_b0 (g : ℕ) (t : ℕ) (e : ℕ) : ℝ := ((if ((((Eseg_tag g e) / (8192 : ℕ)) % (64 : ℕ)) = (0 : ℕ)) then (Eseg_XK g t e (Eseg_tag g e)) else (if ((((Eseg_tag g e) / (128 : ℕ)) % (64 : ℕ)) = (0 : ℕ)) then (Eseg_JXK g t e (Eseg_tag g e) (0 : ℕ)) else ((Eseg_JXK g t e (Eseg_tag g e) (0 : ℕ)) + ((Eseg_wt g t ((((Eseg_tag g e) / (8192 : ℕ)) % (64 : ℕ)) - (1 : ℕ)) ((((Eseg_tag g e) / (128 : ℕ)) % (64 : ℕ)) - (1 : ℕ))) * (Eseg_X g t e ((Eseg_tag g e) % (4 : ℕ))))))))
noncomputable def Eseg_b3 (g : ℕ) (t : ℕ) (e : ℕ) (c : ℕ) (u : ℝ) (y : ℝ) : ℝ := ((if (c = (0 : ℕ)) then (u * ((u * (Eseg_b0 g t e)) + y)) else (if ((Dnc) < c) then (((u + u) * (Eseg_b0 g t e)) + y) else (((u + (Eseg_big g c (2 : ℕ))) * ((u * (Eseg_b0 g t e)) + y)) - ((Eseg_big g c (1 : ℕ)) * y)))))
noncomputable def Eseg_last (g : ℕ) (o : ℕ) (c : ℕ) (u : ℝ) (v : ℝ) (p : ℝ) (q : ℝ) : ℝ := ((if (c = (0 : ℕ)) then (Emul o u v p q) else (if ((Dnc) < c) then (p + p) else (if (o = (1 : ℕ)) then (Emul o (u + (Eseg_big g c (2 : ℕ))) v p q) else (Emul o u (v + (Eseg_big g c (2 : ℕ))) p q)))))
noncomputable def Eseg_b4 (g : ℕ) (o : ℕ) (c : ℕ) (u : ℝ) (v : ℝ) (p : ℝ) (q : ℝ) (y : ℝ) (y2 : ℝ) : ℝ := ((if (c = (0 : ℕ)) then (Emul o u v ((Emul o u v p q) + y) ((Emul ((3 : ℕ) - o) v u q p) + y2)) else ((Eseg_last g o c u v ((Emul o u v p q) + y) ((Emul ((3 : ℕ) - o) v u q p) + y2)) - ((Eseg_big g c (1 : ℕ)) * y))))
noncomputable def Eseg_b5 (g : ℕ) (t : ℕ) (e : ℕ) (h : ℕ) (f : ℕ) (u : ℝ) (p : ℝ) (q : ℝ) : ℝ := ((if (((h / (8192 : ℕ)) % (64 : ℕ)) ≠ (0 : ℕ)) then (Eseg_b4 g (h % (4 : ℕ)) ((h / (128 : ℕ)) % (64 : ℕ)) u ((Eseg_I g (1 : ℕ) f (0 : ℕ)) + ((Ex (Etime g) t) * (Eseg_I g (1 : ℕ) f (1 : ℕ)))) p q (Eseg_JXK g t e h (1 : ℕ)) (Eseg_JXK g t f (Eseg_tag g f) (1 : ℕ))) else (if (((h / (128 : ℕ)) % (64 : ℕ)) ≠ (0 : ℕ)) then (Eseg_last g (h % (4 : ℕ)) ((h / (128 : ℕ)) % (64 : ℕ)) u ((Eseg_I g (1 : ℕ) f (0 : ℕ)) + ((Ex (Etime g) t) * (Eseg_I g (1 : ℕ) f (1 : ℕ)))) (Emul (h % (4 : ℕ)) u ((Eseg_I g (1 : ℕ) f (0 : ℕ)) + ((Ex (Etime g) t) * (Eseg_I g (1 : ℕ) f (1 : ℕ)))) p q) (Emul ((3 : ℕ) - (h % (4 : ℕ))) ((Eseg_I g (1 : ℕ) f (0 : ℕ)) + ((Ex (Etime g) t) * (Eseg_I g (1 : ℕ) f (1 : ℕ)))) u q p)) else (if ((h % (4 : ℕ)) = (1 : ℕ)) then (((u * u) * p) - (((Eseg_I g (1 : ℕ) f (0 : ℕ)) + ((Ex (Etime g) t) * (Eseg_I g (1 : ℕ) f (1 : ℕ)))) * ((((Eseg_I g (1 : ℕ) f (0 : ℕ)) + ((Ex (Etime g) t) * (Eseg_I g (1 : ℕ) f (1 : ℕ)))) * p) + ((u + u) * q)))) else (((((Eseg_I g (1 : ℕ) f (0 : ℕ)) + ((Ex (Etime g) t) * (Eseg_I g (1 : ℕ) f (1 : ℕ)))) * ((Eseg_I g (1 : ℕ) f (0 : ℕ)) + ((Ex (Etime g) t) * (Eseg_I g (1 : ℕ) f (1 : ℕ))))) * p) - (u * ((u * p) - ((((Eseg_I g (1 : ℕ) f (0 : ℕ)) + ((Ex (Etime g) t) * (Eseg_I g (1 : ℕ) f (1 : ℕ)))) + ((Eseg_I g (1 : ℕ) f (0 : ℕ)) + ((Ex (Etime g) t) * (Eseg_I g (1 : ℕ) f (1 : ℕ))))) * q))))))))
noncomputable def Eseg_b2 (g : ℕ) (t : ℕ) (e : ℕ) : ℝ := ((if (((Eseg_tag g e) % (4 : ℕ)) ≠ (0 : ℕ)) then (Eseg_b5 g t e (Eseg_tag g e) (Eseg_bar g e) ((Eseg_I g (1 : ℕ) e (0 : ℕ)) + ((Ex (Etime g) t) * (Eseg_I g (1 : ℕ) e (1 : ℕ)))) (Eseg_b0 g t e) (Eseg_b0 g t (Eseg_bar g e))) else (if ((((Eseg_tag g e) / (8192 : ℕ)) % (64 : ℕ)) ≠ (0 : ℕ)) then (Eseg_b3 g t e (((Eseg_tag g e) / (128 : ℕ)) % (64 : ℕ)) ((Eseg_I g (1 : ℕ) e (0 : ℕ)) + ((Ex (Etime g) t) * (Eseg_I g (1 : ℕ) e (1 : ℕ)))) (Eseg_JXK g t e (Eseg_tag g e) (1 : ℕ))) else ((if ((((Eseg_tag g e) / (128 : ℕ)) % (64 : ℕ)) = (0 : ℕ)) then (((Eseg_I g (1 : ℕ) e (0 : ℕ)) + ((Ex (Etime g) t) * (Eseg_I g (1 : ℕ) e (1 : ℕ)))) * ((Eseg_I g (1 : ℕ) e (0 : ℕ)) + ((Ex (Etime g) t) * (Eseg_I g (1 : ℕ) e (1 : ℕ))))) else (if ((Dnc) < (((Eseg_tag g e) / (128 : ℕ)) % (64 : ℕ))) then (((Eseg_I g (1 : ℕ) e (0 : ℕ)) + ((Ex (Etime g) t) * (Eseg_I g (1 : ℕ) e (1 : ℕ)))) + ((Eseg_I g (1 : ℕ) e (0 : ℕ)) + ((Ex (Etime g) t) * (Eseg_I g (1 : ℕ) e (1 : ℕ))))) else (((Eseg_I g (1 : ℕ) e (0 : ℕ)) + ((Ex (Etime g) t) * (Eseg_I g (1 : ℕ) e (1 : ℕ)))) * (((Eseg_I g (1 : ℕ) e (0 : ℕ)) + ((Ex (Etime g) t) * (Eseg_I g (1 : ℕ) e (1 : ℕ)))) + (Eseg_big g (((Eseg_tag g e) / (128 : ℕ)) % (64 : ℕ)) (2 : ℕ)))))) * (Eseg_b0 g t e)))))
noncomputable def Eseg_term (g : ℕ) (seed : Chance.Draw) (t : ℕ) (v : ℕ) (j : ℕ) (e : ℕ) : ℝ := ((if ((v = (0 : ℕ)) ∧ ((((Eseg_tag g e) / (64 : ℕ)) % (2 : ℕ)) = (1 : ℕ))) then (if (j = (0 : ℕ)) then (Eseg_b0 g t e) else (Eseg_b2 g t e)) else (if (((((Eseg_tag g e) / (4 : ℕ)) % (4 : ℕ)) = (0 : ℕ)) ∨ ((((Eseg_tag g e) / (16 : ℕ)) % (4 : ℕ)) = (0 : ℕ))) then ((Eseg_co1 g seed v (((Eseg_tag g e) / (524288 : ℕ)) % (8192 : ℕ))) * (if (j = (0 : ℕ)) then (Eseg_b0 g t e) else (Eseg_b2 g t e))) else (Emul (((Eseg_tag g e) / (4 : ℕ)) % (4 : ℕ)) (Eseg_co2 g seed v (((Eseg_tag g e) / (524288 : ℕ)) % (8192 : ℕ))) (Eseg_co2 g seed v (Ebar (Eside g (0 : ℕ)) (((Eseg_tag g e) / (524288 : ℕ)) % (8192 : ℕ)))) (if (j = (0 : ℕ)) then (Eseg_b0 g t e) else (Eseg_b2 g t e)) (if (j = (0 : ℕ)) then (Eseg_b0 g t (Eseg_bar g e)) else (Eseg_b2 g t (Eseg_bar g e)))))))
noncomputable def Eseg_times (g : ℕ) (seed : Chance.Draw) (t : ℕ) (c : ℝ) (v : ℕ) (j : ℕ) (n : ℕ) (l : ℕ) : ℝ := ((if (((Eseg_lim g l n (1 : ℕ)) = (Eseg_lim g l n (0 : ℕ))) ∨ ((j = (0 : ℕ)) ∧ ((Dnc) < (Eseg_mc g l)))) then (0 : ℝ) else (c * (∑ i ∈ Finset.range ((Eseg_lim g l n (1 : ℕ)) - (Eseg_lim g l n (0 : ℕ))), (Eseg_term g seed t v j ((Eseg_lim g l n (0 : ℕ)) + i))))))
noncomputable def Eseg_B (g : ℕ) (seed : Chance.Draw) (t : ℕ) (m : ℕ) (n : ℕ) (j : ℕ) : ℝ := ((∑ i ∈ Finset.range (Ecount (Eside g (1 : ℕ)) (1 : ℕ) m), (Eseg_times g seed t (Eseg_other g ((Efirst (Eside g (1 : ℕ)) (1 : ℕ) m) + i)) (0 : ℕ) j n ((Efirst (Eside g (1 : ℕ)) (1 : ℕ) m) + i))))
noncomputable def Eseg_Y (g : ℕ) (seed : Chance.Draw) (t : ℕ) (l : ℕ) (v : ℕ) : ℝ := ((∑ j ∈ Finset.range (2 : ℕ), (∑ n ∈ Finset.range (Esize (Eside g (0 : ℕ)) (1 : ℕ)), (Eseg_times g seed t (Eseg_B g seed t (Eclass (Eside g (1 : ℕ)) (1 : ℕ) l) n ((1 : ℕ) - j)) (v + (1 : ℕ)) j n l))))
noncomputable def Eseg_Z (g : ℕ) (seed : Chance.Draw) (t : ℕ) (v : ℕ) (l : ℕ) : ℝ := (((0.5 : ℝ) * (Efold (Eori (Eside g (1 : ℕ)) (Ebar (Eside g (1 : ℕ)) l)) (Eseg_Y g seed t l v) (Eseg_Y g seed t (Ebar (Eside g (1 : ℕ)) l) v))))
noncomputable def Eseg_node (g : ℕ) (seed : Chance.Draw) (t : ℕ) : ℕ := ((if ((∀ p : ℕ, p < (Esize (Eside g (1 : ℕ)) (3 : ℕ)) → (∀ v : ℕ, v < (Etrials g) → ((|((∑ l ∈ Finset.range (Esize (Eside g (1 : ℕ)) (2 : ℕ)), ((Eport (Eside g (1 : ℕ)) l p) * (Eseg_Z g seed t v l))) - (∑ i ∈ Finset.range ((Eplane (g + (1 : ℕ))) - (Eplane g)), ((Eseg_claim g seed v p i) * (Ebasis g t i))))|) ≤ ((Eeta g) * (Escale (Eside g (1 : ℕ)) p))))) ∧ (if ((Echain g ((Elevel g (6 : ℕ)) + t) (1 : ℕ)) = (99 : ℕ)) then (((Echain g ((Elevel g (6 : ℕ)) + t) (0 : ℕ)) < (Elevel g (6 : ℕ))) ∧ (((Ebased g (Echain g ((Elevel g (6 : ℕ)) + t) (0 : ℕ))) = (1 : ℕ)) ∧ ((Eexpo g (Echain g ((Elevel g (6 : ℕ)) + t) (0 : ℕ))) = (Ex (Etime g) t)))) else ((Eprod g ((Elevel g (6 : ℕ)) + t) (1 : ℕ) (Ex (Etime g) t)) = (1 : ℕ)))) then (1 : ℕ) else (0 : ℕ)))
noncomputable def Eseg_tagged (g : ℕ) (e : ℕ) (h : ℕ) : ℕ := ((if (((h % (4 : ℕ)) = (Eseg_ori g e)) ∧ ((((h / (4 : ℕ)) % (4 : ℕ)) = (Eori (Eside g (0 : ℕ)) (Eseg_row g e))) ∧ ((((h / (16 : ℕ)) % (4 : ℕ)) = (Eori (Eside g (1 : ℕ)) (Eseg_col g e))) ∧ ((((h / (64 : ℕ)) % (2 : ℕ)) = (Eseg_plain g (Eseg_row g e))) ∧ ((((h / (128 : ℕ)) % (64 : ℕ)) = (Eseg_mc g (Eseg_col g e))) ∧ ((((h / (8192 : ℕ)) % (64 : ℕ)) = (Eseg_mr g (Eseg_row g e))) ∧ ((((h / (524288 : ℕ)) % (8192 : ℕ)) = (Eseg_row g e)) ∧ ((h / (4294967296 : ℕ)) = (Eseg_col g e))))))))) then (1 : ℕ) else (0 : ℕ)))
noncomputable def Eseg_most (g : ℕ) : ℕ := ((min ((((En (Etime g)) + (1 : ℕ)) / (4 : ℕ)) * (4 : ℕ)) (En (Etime g))))
noncomputable def Eseg_ (g : ℕ) (seed : Chance.Draw) : ℕ := ((if ((∀ l : ℕ, l < (Esize (Eside g (1 : ℕ)) (2 : ℕ)) → (∀ k : ℕ, k < (Esize (Eside g (0 : ℕ)) (2 : ℕ)) → (if ((Ekeep g (Eclass (Eside g (1 : ℕ)) (0 : ℕ) l) (Eclass (Eside g (0 : ℕ)) (0 : ℕ) k)) = (0 : ℕ)) then ((Eseg_pos g l (k + (1 : ℕ))) = (Eseg_pos g l k)) else (((Eseg_pos g l (k + (1 : ℕ))) = ((Eseg_pos g l k) + (1 : ℕ))) ∧ (((Eseg_row g (Eseg_pos g l k)) = k) ∧ (((Eseg_col g (Eseg_pos g l k)) = l) ∧ ((Eseg_tagged g (Eseg_pos g l k) (Eseg_tag g (Eseg_pos g l k))) = (1 : ℕ)))))))) ∧ ((∀ i : ℕ, i < (Elevel g (6 : ℕ)) → ((i < (Elevel g (1 : ℕ))) ∨ ((Eprod g i (Ebased g i) (Eexpo g i)) = (1 : ℕ)))) ∧ (∀ j : ℕ, j < (2 : ℕ) → (∀ t : ℕ, t < (if (j = (0 : ℕ)) then ((Eseg_most g) + (8 : ℕ)) else ((En (Etime g)) - (Eseg_most g))) → ((((Eseg_most g) ≤ t) ∧ (j = (0 : ℕ))) ∨ ((Eseg_node g seed ((j * (Eseg_most g)) + t)) = (1 : ℕ))))))) then (1 : ℕ) else (0 : ℕ)))
theorem Eseg_eq : Eseg = Eseg_ := by run_tac lift ``Eseg

noncomputable def Echord_most (g : ℕ) : ℕ := ((((Estart (g + (1 : ℕ))) + (1 : ℕ)) - (Estart g)))
noncomputable def Echord_O1 (g : ℕ) (d : ℕ) (q : ℕ) (j : ℕ) : ℝ := (((∑ i ∈ Finset.range Dnf, ((Etest (Eside g (0 : ℕ)) q i) * (Do (min ((Estart g) + d) (DK)) i j))) * (DF j)))
noncomputable def Echord_Y2 (g : ℕ) (t : ℕ) (q : ℕ) (p : ℕ) : ℝ := ((if (t < (En (Etime g))) then (Eclaim g t q p) else (∑ j ∈ Finset.range DnF, ((Etest (Eside g (1 : ℕ)) p j) * (Echord_O1 g (t - (En (Etime g))) q j)))))
noncomputable def Echord_sup (g : ℕ) : ℝ := (((((1.25 : ℝ) * ((Ekappa g) ^ (2 : ℕ))) * (Egrow g)) * ((Eradius g) / ((Eradius g) - (1 : ℝ)))))
noncomputable def Echord_Y3 (g : ℕ) (a : ℕ) (t : ℕ) (q : ℕ) : ℝ := ((∑ i ∈ Finset.range (Elen (Eside g (1 : ℕ)) (0 : ℕ) a), ((Ectl (Eside g (1 : ℕ)) a i) * (Echord_Y2 g t q ((Elo (Eside g (1 : ℕ)) (0 : ℕ) a) + i)))))
noncomputable def Echord_Y4 (g : ℕ) (a : ℕ) (c : ℕ) (t : ℕ) : ℝ := ((∑ i ∈ Finset.range (Elen (Eside g (0 : ℕ)) (0 : ℕ) c), ((Ectl (Eside g (0 : ℕ)) c i) * (Echord_Y3 g a t ((Elo (Eside g (0 : ℕ)) (0 : ℕ) c) + i)))))
noncomputable def Echord_err (g : ℕ) (a : ℕ) (c : ℕ) : ℝ := (((Echord_sup g) / (((Eroot (Eside g (0 : ℕ)) c) + (Eroot (Eside g (1 : ℕ)) a)) ^ (2 : ℕ))))
noncomputable def Echord_tol (g : ℕ) (a : ℕ) (c : ℕ) : ℝ := ((((Etol g) * (Espread (Eside g (0 : ℕ)) c)) * (Espread (Eside g (1 : ℕ)) a)))
noncomputable def Echord_slack (g : ℕ) (a : ℕ) (c : ℕ) (k : ℕ) (t : ℕ) : ℝ := ((if ((t = (0 : ℕ)) ∧ ((k = (0 : ℕ)) ∨ (k = (DK)))) then (0 : ℝ) else ((Echord_Y4 g a c t) - ((Echord_Y4 g a c (Eslot k (0 : ℕ))) + ((Ewhen k t) * ((Echord_Y4 g a c (Eslot k (1 : ℕ))) - (Echord_Y4 g a c (Eslot k (0 : ℕ)))))))))
noncomputable def Echord_total (g : ℕ) (a : ℕ) (c : ℕ) (k : ℕ) : ℝ := (((Echord_err g a c) + ((((|(Echord_Y4 g a c (Eslot k (0 : ℕ)))|) + (Echord_tol g a c)) + (((|((Echord_Y4 g a c (Eslot k (1 : ℕ))) - (Echord_Y4 g a c (Eslot k (0 : ℕ))))|) + (Echord_tol g a c)) / (|((Epos k (1 : ℕ)) - (Epos k (0 : ℕ)))|))) * (Eslip k))))
noncomputable def Echord_test (g : ℕ) (a : ℕ) (c : ℕ) (k : ℕ) : ℕ := ((if (∀ b : ℕ, b < ((Em ((Emax (0 : ℕ)) + k)) + (1 : ℕ)) → ((Eless (((Echord_total g a c k) * (Eerr ((Emax (0 : ℕ)) + k) b)) + ((Echord_tol g a c) * (Egain k b))) (∑ t ∈ Finset.range (En ((Emax (0 : ℕ)) + k)), ((Ebend k b t) * (Echord_slack g a c k t)))) = (1 : ℕ))) then (1 : ℕ) else (0 : ℕ)))
noncomputable def Echord_point (g : ℕ) (a : ℕ) (c : ℕ) : ℕ := ((if (∀ k : ℕ, k < ((DK) + (1 : ℕ)) → (((Eown k) ≠ g) ∨ (((Elive k (0 : ℕ) c) = (0 : ℕ)) ∨ (((Elive k (1 : ℕ) a) = (0 : ℕ)) ∨ ((Echord_test g a c k) = (1 : ℕ)))))) then (1 : ℕ) else (0 : ℕ)))
noncomputable def Echord_line (g : ℕ) (a : ℕ) : ℕ := ((if (∀ c : ℕ, c < (Esize (Eside g (0 : ℕ)) (4 : ℕ)) → ((Echord_point g a c) = (1 : ℕ))) then (1 : ℕ) else (0 : ℕ)))
noncomputable def Echord_ (g : ℕ) : ℕ := ((if (∀ a : ℕ, a < (Esize (Eside g (1 : ℕ)) (4 : ℕ)) → ((Echord_line g a) = (1 : ℕ))) then (1 : ℕ) else (0 : ℕ)))
theorem Echord_eq : Echord = Echord_ := by run_tac lift ``Echord

end GT.Eng

end

section -- Gen2.Mc.Test


/-! What a draw that passes `Mtest` satisfies. -/

namespace GT.Mc
open MeasureTheory Finset Real Numerics Chance

noncomputable section
set_option maxHeartbeats 1500000

variable (d : Draw) (e s i : ℕ) {b g k : ℕ}

def rough (k f : ℕ) : ℕ :=
  let h c := Mfour d c 9223372036854775808; let m c := Mmore d c (h 0) (h 1)
  let w j := Mthree d j (h 0) (h 1) (m 0) (m 1)
  Mfast (w 0) (w 1) (w 2) (w 3) (w 4) (w 5) s f (h 0) (h 1) (m 0) (m 1) (Mplan d k (h 0) (h 1) (m 0) (m 1) + Mmid (Mkey d 0) * 281474976710656)

def truth (k f : ℕ) : ℕ := if Mkey d 0 = 0 then 0 else lane s f (min e MK) (Mmate d k e) d d d

def tick : ℕ := if Mkey d 6 = 0 then 0 else Mc (Mword d 2 s 0 0)

def ctl (n t w : ℕ) : ℕ := Mgam e t * Mdef n (Mbyte w (Muse e t)) + Mgam e (t + 1) * Mdef n (Mbyte w (Muse e (t + 1)))

def mix (F : ℕ → ℝ) : ℝ := Mlerp i (F (Mleft i)) (F (Mleft i + 1)) / 2 ^ 30

def guess (k f : ℕ) : ℝ := mix i fun n => ctl e n 0 (rough d s k f) - ctl e n 2 (rough d s k f)

def dev (k : ℕ) : ℝ := (guess d e s i k 0 + guess d e s i k 1) / 2 - mix i (Mmean e s ·)

def err (k f : ℕ) : ℝ := (Mc (i + 1) - Mc (truth d e s k f) : ℕ) / Mc (i + 1) - guess d e s i k f

def stat (g f : ℕ) (d : Draw) : ℝ := let k := g % 2
  if g < 2 then dev d e s i k else if g < 4 then 0.515 * Mrate e k / MN k * dev d e s i k ^ 2
  else err d e s i k f + 0.7 * Mrate e k / Mn e g * err d e s i k f ^ 2

def thin (g : ℕ) (F : ℕ → Draw → ℝ) (n : ℕ) (d : Draw) : ℝ := if g / 2 = 2 → n < Mfrom g + Mn e g then F (n % 2) d else 0

def tot (g b : ℕ) (F : ℕ → Draw → ℝ) : ℝ :=
  (∑ n ∈ Ico (Mfrom g) (Mfrom (g + 1)), if Mkey (part d n) g < b then thin e g F n (part d n) else 0) / Mn e g

def tots (k b : ℕ) : ℝ := tot d e k b (stat e s i k) + tot d e (k + 2) b (stat e s i (k + 2)) + tot d e (k + 4) b (stat e s i (k + 4))

def goal (b : ℕ) : ℕ := ∑ j ∈ range b, Mu (Mtype j) (min e MK) s (i + 1)

def lack (o k b : ℕ) : ℝ :=
  tots d e s i k (b + 1) - (1 - mix i (Mmean e s ·)) * Msure b / 2 ^ 31 + o / 2 ^ 30 / Mlam e + goal e s i (b + 1) * Mmul / 2 ^ 75

def moment (k _f : ℕ) (d : Draw) : ℝ := Mgrow k (Mkey d 6) * ((min (Mc i) (tick d s) : ℕ) / Mc i)

def Won (j o : ℕ) (d : Draw) : Prop := ∃ todo, Mdue todo s j ≠ 0 ∧ Mdue (Mtest d o todo) s j = 0

variable {d e s i}

theorem job_lt (h : e < MK + 2) : e / 4 < 30 := by rw [MK] at h; /-> h : e < 86 + 2 -/ omega

theorem full (h : g / 2 ≠ 2) : Mn e g = MN g ∧ ∀ F n d, thin e g F n d = F (n % 2) d := ⟨if_neg h, fun _ _ _ => if_pos (absurd · h)⟩

theorem from_succ : Mfrom (g + 1) = Mfrom g + MN g := sum_range_succ ..

theorem from_mono (h : k ≤ g) : Mfrom k ≤ Mfrom g := sum_le_sum_of_subset (range_mono h)

theorem group_eq {n} (hg : g < 7) : n ∈ Ico (Mfrom g) (Mfrom (g + 1)) ↔ n < Mfrom 7 ∧ Mgroup n = g := by
  have h (g) : Mfrom g ≤ Mfrom (g + 1) := from_mono (by simp)
  have : Mfrom 0 = 0 := rfl
  unfold Mgroup
  --> ⊢ n ∈ Ico (Mfrom g) (Mfrom (g + 1)) ↔ n < Mfrom 7 ∧ (if n < Mfrom 1 then 0 else if n < Mfrom 2 then 1 else if n < Mfrom 3 then 2 else if n < Mfrom 4 then 3 else if n < Mfrom 5 then 4 else if n < Mfrom 6 then 5 else 6) = g
  generalize Mfrom = F at *
  --> F : ℕ → ℕ;  h : ∀ (g : ℕ), F g ≤ F (g + 1);  this : F 0 = 0
  --> ⊢ n ∈ Ico (F g) (F (g + 1)) ↔ n < F 7 ∧ (if n < F 1 then 0 else if n < F 2 then 1 else if n < F 3 then 2 else if n < F 4 then 3 else if n < F 5 then 4 else if n < F 6 then 5 else 6) = g
  interval_cases g <;> grind [h 0, h 1, h 2, h 3, h 4, h 5, h 6]

theorem key_lt (d g) : Mkey d g < 32768 := by
  rw [Mkey, Mslot]; split_ifs; /-> h✝ : g < 6  ⊢ Mbin (Mcity d 0 0) (Mcity d 1 0) < 32768 -/ exacts [(bin_spec rfl).1, by simp, min_lt_of_left_lt (by simp)]

theorem key_eq (h : g < 6) : Mkey d g = Mkey d 0 := by simp [Mkey, h]

theorem lane_lt {f p a b} : lane s f e p d a b < 256 := by
  simp only [lane, code, Mstar]; split_ifs <;> simp [(ratio_le ..).trans_lt C_lt]

theorem truth_lt (d e s k f) : truth d e s k f < 256 := by rw [truth]; /-> ⊢ (if Mkey d 0 = 0 then 0 else lane s f (min e MK) (Mmate d k e) d d d) < 256 -/ split_ifs <;> simp [lane_lt]

theorem digit_eq {F : ℕ → ℕ} {n} (h : ∀ j, F j < b) (hk : k < n) : (∑ j ∈ range n, F j * b ^ j) / b ^ k % b = F k := by
  induction n generalizing F k with
  --> hk : k < 0  ⊢ (∑ j ∈ range 0, F j * b ^ j) / b ^ k % b = F k
  | zero => omega
  | succ n ih =>
    --> ih : ∀ {k : ℕ} {F : ℕ → ℕ}, (∀ (j : ℕ), F j < b) → k < n → (∑ j ∈ range n, F j * b ^ j) / b ^ k % b = F k
    --> hk : k < n + 1  ⊢ (∑ j ∈ range (n + 1), F j * b ^ j) / b ^ k % b = F k
    simp only [sum_range_succ', pow_succ', mul_left_comm _ b, ← mul_sum]
    --> ⊢ (b * ∑ i ∈ range n, F (i + 1) * b ^ i + F 0 * b ^ 0) / b ^ k % b = F k
    rcases k with _ | k
    --> hk : 0 < n + 1  ⊢ (b * ∑ i ∈ range n, F (i + 1) * b ^ i + F 0 * b ^ 0) / b ^ 0 % b = F 0
    · simpa using Nat.mod_eq_of_lt (h 0)
    --> hk : k + 1 < n + 1
    --> ⊢ (b * ∑ i ∈ range n, F (i + 1) * b ^ i + F 0 * b ^ 0) / b ^ (k + 1) % b = F (k + 1)
    simpa [pow_succ', ← Nat.div_div_eq_div_mul, Nat.mul_add_div (h 0).pos, Nat.div_eq_of_lt (h 0)] using ih (h <| · + 1) (by omega)

theorem due_sum (F : ℕ → ℕ) (h : ∀ s, ∃ G : ℕ → ℕ, F s = ∑ j ∈ range 31, min (G j) 1 * 4 ^ j) (hs : s < 2) (hk : k < 31) {t p} {_ : Decidable p}
    (a : Mdue t s k ≠ 0) (b : Mdue (if t = 0 then 0 else if p then F 0 + 2 * F 1 else t) s k = 0) : p ∧ F s / 4 ^ k % 4 = 0 := by
  split_ifs at b with u w
  --> u : t = 0;  b : Mdue 0 s k = 0
  · exact (a (u ▸ b)).elim
  swap
  --> u : ¬t = 0;  w : ¬p;  b : Mdue t s k = 0
  · exact (a b).elim
  --> u : ¬t = 0;  w : p;  b : Mdue (F 0 + 2 * F 1) s k = 0
  choose G h using h
  --> G : ℕ → ℕ → ℕ;  h : ∀ (s : ℕ), F s = ∑ j ∈ range 31, min (G s j) 1 * 4 ^ j
  simp only [h, mul_sum, ← sum_add_distrib, ← mul_assoc, ← add_mul, Mdue] at b ⊢
  --> b : (∑ x ∈ range 31, (min (G 0 x) 1 + 2 * min (G 1 x) 1) * 4 ^ x) / 4 ^ k % 4 / 2 ^ s % 2 = 0
  --> ⊢ p ∧ (∑ j ∈ range 31, min (G s j) 1 * 4 ^ j) / 4 ^ k % 4 = 0
  rw [digit_eq (by omega) hk] at b ⊢
  --> b : (min (G 0 k) 1 + 2 * min (G 1 k) 1) / 2 ^ s % 2 = 0  ⊢ p ∧ min (G s k) 1 = 0
  exact ⟨w, by interval_cases s <;> omega⟩

theorem sum_twice {R} [AddCommMonoid R] (F : ℕ → R) (n) : ∑ q ∈ range (2 * n), F q = ∑ q ∈ range n, ∑ f ∈ range 2, F (2 * q + f) := by
  induction n; rfl; rw [mul_add_one, sum_range_add, sum_range_succ fun _ => Finset.sum ..]; /-> a✝ : ∑ q ∈ range (2 * n✝), F q = ∑ q ∈ range n✝, ∑ f ∈ range 2, F (2 * q + f)  ⊢ ∑ x ∈ range (2 * n✝), F x + ∑ x ∈ range 2, F (2 * n✝ + x) = ∑ x ∈ range n✝, ∑ f ∈ range 2, F (2 * x + f) + ∑ f ∈ range 2, F (2 * n✝ + f) -/ congr 1

theorem div_gt (a b : ℕ) : a / b - 1 ≤ ((a / b : ℕ) : ℝ) := by
  rw [← Nat.floor_div_eq_div (K := ℝ)]; exact (Nat.sub_one_lt_floor _).le

theorem sub_ge (a b : ℕ) : a - b ≤ ((a - b : ℕ) : ℝ) := by simp; norm_cast; omega

theorem sorted_spec {S A : ℕ → ℕ} {n} (h0 : S n = S 0 + MN g) (h : ∀ b < n, S b ≤ S (b + 1) ∧ ∀ q < S (b + 1) - S b,
    (A (S b + q) ∈ Ico (Mfrom g) (Mfrom (g + 1)) ∧ Mkey (part d (A (S b + q))) g = b) ∧
      (q + 1 = S (b + 1) - S b ∨ A (S b + q) < A (S b + q + 1))) (hb : b < n) : S 0 ≤ S b ∧ ∀ e F,
    tot d e g (b + 1) F = tot d e g b F + (∑ q ∈ range (S (b + 1) - S b), thin e g F (A (S b + q)) (part d (A (S b + q)))) / Mn e g := by
  have t (b) (k : b ≤ n) : S 0 + ∑ j ∈ range b, (S (j + 1) - S j) = S b := by
    induction b with
    --> hb : b < n;  k : 0 ≤ n  ⊢ S 0 + ∑ j ∈ range 0, (S (j + 1) - S j) = S 0
    | zero => rfl
    --> ih : b ≤ n → S 0 + ∑ j ∈ range b, (S (j + 1) - S j) = S b;  k : b + 1 ≤ n
    --> ⊢ S 0 + ∑ j ∈ range (b + 1), (S (j + 1) - S j) = S (b + 1)
    | succ b ih => have := (h b k).1; rw [sum_range_succ]; /-> this : S b ≤ S (b + 1)  ⊢ S 0 + (∑ x ∈ range b, (S (x + 1) - S x) + (S (b + 1) - S b)) = S (b + 1) -/ omega
  have I (b) (hb : b < n) : Set.InjOn (fun q => A (S b + q)) (range (S (b + 1) - S b)) := by
    rw [coe_range]
    --> ⊢ Set.InjOn (fun q => A (S b + q)) (Set.Iio (S (b + 1) - S b))
    exact (strictMonoOn_of_lt_succ Set.ordConnected_Iio fun q _ u w => ((h b hb).2 q u).2.resolve_left w.ne).injOn
  let B (b) := {n ∈ Ico (Mfrom g) (Mfrom (g + 1)) | Mkey (part d n) g = b}
  have J (b) (hb : b < n) : (range (S (b + 1) - S b)).image (fun q => A (S b + q)) ⊆ B b :=
    image_subset_iff.2 fun q k => mem_filter.2 ((h b hb).2 q (mem_range.1 k)).1
  have K (b hb) := card_image_of_injOn (I b (mem_range.1 hb)) ▸ card_le_card (J b (mem_range.1 hb))
  --> K : ∀ b ∈ range n, #(range (S (b + 1) - S b)) ≤ #(B b)
  have := (sum_eq_sum_iff_of_le K).1 ((sum_le_sum K).antisymm (by
    --> ⊢ ∑ i ∈ range n, #(B i) ≤ ∑ i ∈ range n, #(range (S (i + 1) - S i))
    grw [sum_card_fiberwise_eq_card_filter, card_filter_le]; have := t n; simp [from_succ]; omega)) b (by simpa)
  --> this : #(range (S (b + 1) - S b)) = #(B b)
  refine ⟨Nat.le.intro (t b hb.le), fun e F => ?_⟩
  --> e : ℕ;  F : ℕ → Draw → ℝ
  rw [← sum_image (f := fun n => thin e g F n (part d n)) (I b hb), eq_of_subset_of_card_le (J b hb) (by rw [card_image_of_injOn (I b hb), this]),
    tot, tot, ← add_div, sum_filter, ← sum_add_distrib]
  --> ⊢ (∑ n ∈ Ico (Mfrom g) (Mfrom (g + 1)), if Mkey (part d n) g < b + 1 then thin e g F n (part d n) else 0) / ↑(Mn e g) = (∑ x ∈ Ico (Mfrom g) (Mfrom (g + 1)), ((if Mkey (part d x) g < b then thin e g F x (part d x) else 0) + if Mkey (part d x) g = b then thin e g F x (part d x) else 0)) / ↑(Mn e g)
  congr! 2; /-> a✝ : x✝ ∈ Ico (Mfrom g) (Mfrom (g + 1))  ⊢ (if Mkey (part d x✝) g < b + 1 then thin e g F x✝ (part d x✝) else 0) = (if Mkey (part d x✝) g < b then thin e g F x✝ (part d x✝) else 0) + if Mkey (part d x✝) g = b then thin e g F x✝ (part d x✝) else 0 -/ split_ifs <;> first | omega | simp

theorem tot_mono (F : ℕ → Draw → ℝ) (h : ∀ f d, 0 ≤ F f d) (p : k ≤ b) : tot d e g k F ≤ tot d e g b F := by
  unfold tot thin; gcongr; /-> n : ℕ;  a✝ : n ∈ Ico (Mfrom g) (Mfrom (g + 1))  ⊢ (if Mkey (part d n) g < k then if g / 2 = 2 → n < Mfrom g + Mn e g then F (n % 2) (part d n) else 0 else 0) ≤ if Mkey (part d n) g < b then if g / 2 = 2 → n < Mfrom g + Mn e g then F (n % 2) (part d n) else 0 else 0 -/ split_ifs <;> first | omega | simp [h]

theorem sq_le (a b r k : ℕ) : k / 2 ^ 50 * (|(a - b : ℝ)| + r) ^ 2 ≤ Msq a b r k := by
  rw [Msq]; push_cast; grw [← div_gt]; push_cast; grw [← div_gt]
  --> ⊢ ↑k / 2 ^ 50 * (|↑a - ↑b| + ↑r) ^ 2 ≤ (↑((max a b - min a b + r) * (max a b - min a b + r)) / ↑1073741824 - 1 + 1) * ↑k / 1048576 - 1 + 1
  simp [max_sub_min_eq_abs']; /-> ⊢ ↑k / 2 ^ 50 * (|↑a - ↑b| + ↑r) ^ 2 ≤ (|↑a - ↑b| + ↑r) * (|↑a - ↑b| + ↑r) / 1073741824 * ↑k / 1048576 -/ linarith

theorem fine_ge (e g) : (if g < 2 then 0.515 * 2 ^ 18 else 0.7 * 2 ^ 20 : ℝ) * Mrate e (g % 2) / Mn e g ≤ Mfine e g := by
  grw [Mfine, Nat.cast_succ, ← div_gt, sub_add_cancel, Nat.cast_mul, mul_comm]
  --> ⊢ (↑(Mrate e (g % 2)) * if g < 2 then 0.515 * 2 ^ 18 else 0.7 * 2 ^ 20) / ↑(Mn e g) ≤ ↑(Mrate e (g % 2)) * ↑(if g < 2 then 135005 else 734004) / ↑(Mn e g)
  gcongr; /-> ⊢ (if g < 2 then 0.515 * 2 ^ 18 else 0.7 * 2 ^ 20) ≤ ↑(if g < 2 then 135005 else 734004) -/ split_ifs <;> norm_num

theorem mix_sum (S : Finset ℕ) (F : ℕ → ℕ → ℝ) : mix i (fun n => ∑ q ∈ S, F n q) = ∑ q ∈ S, mix i (F · q) := by
  simp only [mix, Mlerp, ← sum_div, sum_add_distrib, mul_sum]

theorem mix_step {r S E m : ℕ → ℕ} {R : ℕ → ℕ → ℕ} {a b z w N : ℕ} {f p t0 t1 t2 x0 x1 x2 N1 N2 : ℝ}
    (h : 4 + (t0 + t1 + t2) + f / 2 ^ 30 ≤ mix i (r ·) / (2 * N))
    (h0 : x0 = mix i fun n => (R n 0 + R n 1 - R n 2 - R n 3) / 2 - ∑ _ ∈ range z, m n) (h1 : x1 ≤ mix i (S ·))
    (h2 : x2 + ∑ _ ∈ range w, 2 ≤ mix i (E ·) - p / 2 ^ 30) (k1 : N1⁻¹ = a / (2 * N)) (k2 : N2⁻¹ = b / (2 * N)) :
    4 + (t0 + x0 / N + (t1 + x1 / N1) + (t2 + x2 / N2)) + (f + p / N2) / 2 ^ 30 ≤ mix i (fun n => r n + ↑(R n 0 + R n 1 + a * S n + b * E n) -
      ↑(R n 2 + R n 3 + z * (2 * m n) + b * w * 2147483648)) / (2 * N) := by
  simp only [mix, Mlerp, div_eq_mul_inv, k1, k2, sum_const, card_range, nsmul_eq_mul] at h h0 h1 h2 ⊢
  --> h : 4 + (t0 + t1 + t2) + f * (2 ^ 30)⁻¹ ≤ ((1024 - ↑(Mshare i)) * ↑(r (Mleft i)) + ↑(Mshare i) * ↑(r (Mleft i + 1))) * 1024⁻¹ * (2 ^ 30)⁻¹ * (2 * ↑N)⁻¹
  --> h0 : x0 = ((1024 - ↑(Mshare i)) * ((↑(R (Mleft i) 0) + ↑(R (Mleft i) 1) - ↑(R (Mleft i) 2) - ↑(R (Mleft i) 3)) * 2⁻¹ - ↑(↑z * m (Mleft i))) + ↑(Mshare i) * ((↑(R (Mleft i + 1) 0) + ↑(R (Mleft i + 1) 1) - ↑(R (Mleft i + 1) 2) - ↑(R (Mleft i + 1) 3)) * 2⁻¹ - ↑(↑z * m (Mleft i + 1)))) * 1024⁻¹ * (2 ^ 30)⁻¹
  --> h1 : x1 ≤ ((1024 - ↑(Mshare i)) * ↑(S (Mleft i)) + ↑(Mshare i) * ↑(S (Mleft i + 1))) * 1024⁻¹ * (2 ^ 30)⁻¹
  --> h2 : x2 + ↑w * 2 ≤ ((1024 - ↑(Mshare i)) * ↑(E (Mleft i)) + ↑(Mshare i) * ↑(E (Mleft i + 1))) * 1024⁻¹ * (2 ^ 30)⁻¹ - p * (2 ^ 30)⁻¹
  --> ⊢ (long)
  push_cast at h0 ⊢
  --> h0 : x0 = ((1024 - ↑(Mshare i)) * (… - ↑z * ↑(m (Mleft i))) + ↑(Mshare i) * (… - ↑z * ↑(m (Mleft i + 1)))) * 1024⁻¹ * (2 ^ 30)⁻¹
  --> ⊢ (long)
  linear_combination h + (2 * h0 + (a : ℝ) * h1 + (b : ℝ) * h2) / (2 * N : ℝ)

theorem small_lt {k : ℕ} (h : k < 2) (a c) (u : Nat.ble (a + 2) c = true) : k + a < c := by have := Nat.le_of_ble_eq_true u; /-> this : a + 2 ≤ c -/ omega

theorem byte_lt (w a) : Mbyte w a < 256 := by rw [Mbyte]; /-> ⊢ w / Mtwo (8 * a) % 256 < 256 -/ omega

theorem pick_spec (e w) : ∃ x < 65536, ∃ y < 65536, Mpick e w = x + 65536 * y ∧ ∀ n,
    let g t c := Mgam e t * Mdef (c / 256) (c % 256); let f t c := g t (n * 256 + c % 256) + g (t + 1) (n * 256 + c / 256 % 256)
    f 0 x = ctl e n 0 w ∧ f 2 y = ctl e n 2 w := by
  have h (t) : ∃ x < 65536, x % 256 = Mbyte w (Muse e t) ∧ x / 256 = Mbyte w (Muse e (t + 1)) :=
    ⟨Mbyte w (Muse e t) + 256 * Mbyte w (Muse e (t + 1)), by have := byte_lt w; /-> t : ℕ;  this : ∀ (a : ℕ), Mbyte w a < 256  ⊢ Mbyte w (Muse e t) + 256 * Mbyte w (Muse e (t + 1)) < 65536 ∧ (Mbyte w (Muse e t) + 256 * Mbyte w (Muse e (t + 1))) % 256 = Mbyte w (Muse e t) ∧ (Mbyte w (Muse e t) + 256 * Mbyte w (Muse e (t + 1))) / 256 = Mbyte w (Muse e (t + 1)) -/ grind⟩
  obtain ⟨x, p, a, b⟩ := h 0
  --> x : ℕ;  p : x < 65536;  a : x % 256 = Mbyte w (Muse e 0);  b : x / 256 = Mbyte w (Muse e (0 + 1))
  obtain ⟨y, q, c, d⟩ := h 2
  --> y : ℕ;  q : y < 65536;  c : y % 256 = Mbyte w (Muse e 2);  d : y / 256 = Mbyte w (Muse e (2 + 1))
  have this (n a) : (n * 256 + Mbyte w a) / 256 = n ∧ (n * 256 + Mbyte w a) % 256 = Mbyte w a ∧ Mbyte w a % 256 = Mbyte w a := by have := byte_lt w a; /-> this : Mbyte w a < 256 -/ omega
  exact ⟨x, p, y, q, by rw [Mpick, ← a, ← b, ← c, ← d]; omega, by dsimp only; rw [a, b, c, d]; simp only [ctl, this, (this 0 _).2.2, and_self, implies_true]⟩

theorem eight_spec (F c : ℕ → ℕ) (h : ∀ j, c j < 256) (a n) :
    ∑ q ∈ range n, ∑ t ∈ range 8, F ((∑ j ∈ range 8, c (8 * (a + q) + j) * 256 ^ j) / 256 ^ t % 256) = ∑ j ∈ range (8 * n), F (c (8 * a + j)) := by
  induction n with
  --> ⊢ ∑ q ∈ range 0, … = ∑ j ∈ range (8 * 0), F (c (8 * a + j))
  | zero => rfl
  | succ n ih =>
    --> ih : ∑ q ∈ range n, ∑ t ∈ range 8, F ((∑ j ∈ range 8, c (8 * (a + q) + j) * 256 ^ j) / 256 ^ t % 256) = ∑ j ∈ range (8 * n), F (c (8 * a + j))
    --> ⊢ ∑ q ∈ range (n + 1), … = ∑ j ∈ range (8 * (n + 1)), F (c (8 * a + j))
    rw [sum_range_succ, ih, mul_add_one, sum_range_add]
    --> ⊢ ∑ j ∈ range (8 * n), F (c (8 * a + j)) + ∑ t ∈ range 8, F ((∑ j ∈ range 8, c (8 * (a + n) + j) * 256 ^ j) / 256 ^ t % 256) = ∑ x ∈ range (8 * n), F (c (8 * a + x)) + ∑ x ∈ range 8, F (c (8 * a + (8 * n + x)))
    exact congrArg _ (sum_congr rfl fun t k => by rw [digit_eq (fun _ => h _) (mem_range.1 k), mul_add, add_assoc])

theorem tally_le (F c : ℕ → ℕ) (a n) :
    ∑ q ∈ range n, ∑ t ∈ range 8, (∑ j ∈ range 248, Mtally ((a + q) * 256 + c j % 256)) / 256 ^ t % 256 * F (8 * (a + q) + t) ≤ ∑ j ∈ range 248, F (c j % 256) := by
  simp only [Mtally, show ∀ a c, (a * 256 + c % 256) / 256 = a ∧ (a * 256 + c % 256) % 256 = c % 256 by omega, sum_comm (s := range 248), ← sum_mul]
  --> ⊢ ∑ x ∈ range n, ∑ x_1 ∈ range 8, (∑ x_2 ∈ range 8, (∑ i ∈ range 248, if c i % 256 = (a + x) * 8 + x_2 then 1 else 0) * 256 ^ x_2) / 256 ^ x_1 % 256 * F (8 * (a + x) + x_1) ≤ ∑ j ∈ range 248, F (c j % 256)
  rw [← sum_product', sum_congr rfl fun x h => by rw [digit_eq (fun _ => by grw [← card_filter, card_filter_le]; simp) (mem_range.1 (mem_product.1 h).2), sum_mul], sum_comm]
  --> ⊢ ∑ y ∈ range 248, ∑ x ∈ range n ×ˢ range 8, (if c y % 256 = (a + x.1) * 8 + x.2 then 1 else 0) * F (8 * (a + x.1) + x.2) ≤ ∑ j ∈ range 248, F (c j % 256)
  gcongr with j
  --> j : ℕ;  a✝ : j ∈ range 248
  --> ⊢ ∑ x ∈ range n ×ˢ range 8, (if c j % 256 = (a + x.1) * 8 + x.2 then 1 else 0) * F (8 * (a + x.1) + x.2) ≤ F (c j % 256)
  simp only [ite_mul, one_mul, zero_mul, ← sum_filter]
  --> ⊢ ∑ a_1 ∈ range n ×ˢ range 8 with c j % 256 = (a + a_1.1) * 8 + a_1.2, F (8 * (a + a_1.1) + a_1.2) ≤ F (c j % 256)
  grw [sum_eq_card_nsmul fun x h => congrArg F (mul_comm _ 8 ▸ (mem_filter.1 h).2.symm : _ = c j % 256), card_le_one.2 (by simp; omega), one_smul]

def Pass (t r0 r1 x y : ℕ) : Prop := x ≤ r0 ∧ (65536 - t) * x + t * y ≤ (65536 - t) * r0 + t * r1

theorem Pass.mid {t r0 r1 p q : ℕ} (a z x : ℕ → ℕ) (h : Pass t r0 r1 (a 0) (a 1)) (k : Pass t r0 r1 (z 0) (z 1)) (e : p + q = 30)
    (l : ∀ k, 30 * x k ≤ p * a k + q * z k) : Pass t r0 r1 (x 0) (x 1) := by
  constructor <;> refine Nat.le_of_mul_le_mul_left ?_ (Nat.succ_pos 29)
  --> ⊢ Nat.succ 29 * x 0 ≤ Nat.succ 29 * r0
  · linear_combination l 0 + p * h.1 + q * k.1 + r0 * e
  --> ⊢ Nat.succ 29 * ((65536 - t) * x 0 + t * x 1) ≤ Nat.succ 29 * ((65536 - t) * r0 + t * r1)
  · linear_combination (65536 - t) * (l 0 + r0 * e) + t * (l 1 + r1 * e) + p * h.2 + q * k.2

variable (H : McFacts)
include H

theorem c_pos (hi : i < MC) : 0 < Mc (i + 1) := (H.lattice.2.2 i (by grind [C_lt])).pos

theorem mix_mono (hi : i < MC) {F G : ℕ → ℝ} (h : ∀ n < MW + 1, F n ≤ G n) : mix i F ≤ mix i G := by
  obtain ⟨a, b, -⟩ := H.stats.2.2.1 i hi
  --> a : Mleft i < MW;  b : Mshare i ≤ 1024
  unfold mix Mlerp
  --> ⊢ ((1024 - ↑(Mshare i)) * F (Mleft i) + ↑(Mshare i) * F (Mleft i + 1)) / 1024 / 2 ^ 30 ≤ ((1024 - ↑(Mshare i)) * G (Mleft i) + ↑(Mshare i) * G (Mleft i + 1)) / 1024 / 2 ^ 30
  gcongr <;> [simpa; skip; skip] <;> apply h <;> omega

theorem mix_sq (hi : i < MC) (A B R : ℕ → ℕ) (k) {x : ℝ} (h : |x - mix i fun n => B n - A n| ≤ mix i (R ·)) :
    k / 2 ^ 20 * x ^ 2 ≤ mix i fun n => Msq (A n) (B n) (R n) k := by
  have w := (H.stats.2.2.1 i hi).2.1
  --> w : Mshare i ≤ 1024
  have : |x| ≤ mix i fun n => |(A n - B n : ℝ)| + R n := by
    have p := mix_mono H hi fun n _ => le_abs_self (A n - B n : ℝ)
    --> p : (mix i fun n => ↑(A n) - ↑(B n)) ≤ mix i fun n => |↑(A n) - ↑(B n)|
    have q := mix_mono H hi fun n _ => neg_le_abs (A n - B n : ℝ)
    --> q : (mix i fun n => -(↑(A n) - ↑(B n))) ≤ mix i fun n => |↑(A n) - ↑(B n)|
    simp only [mix, Mlerp, abs_le] at *
    --> p : ((1024 - ↑(Mshare i)) * (↑(A (Mleft i)) - ↑(B (Mleft i))) + ↑(Mshare i) * (↑(A (Mleft i + 1)) - ↑(B (Mleft i + 1)))) / 1024 / 2 ^ 30 ≤ ((1024 - ↑(Mshare i)) * |↑(A (Mleft i)) - ↑(B (Mleft i))| + ↑(Mshare i) * |↑(A (Mleft i + 1)) - ↑(B (Mleft i + 1))|) / 1024 / 2 ^ 30
    --> q : ((1024 - ↑(Mshare i)) * -(↑(A (Mleft i)) - ↑(B (Mleft i))) + ↑(Mshare i) * -(↑(A (Mleft i + 1)) - ↑(B (Mleft i + 1)))) / 1024 / 2 ^ 30 ≤ ((1024 - ↑(Mshare i)) * |↑(A (Mleft i)) - ↑(B (Mleft i))| + ↑(Mshare i) * |↑(A (Mleft i + 1)) - ↑(B (Mleft i + 1))|) / 1024 / 2 ^ 30
    --> ⊢ -(((1024 - ↑(Mshare i)) * (|↑(A (Mleft i)) - ↑(B (Mleft i))| + ↑(R (Mleft i))) + ↑(Mshare i) * (|↑(A (Mleft i + 1)) - ↑(B (Mleft i + 1))| + ↑(R (Mleft i + 1)))) / 1024 / 2 ^ 30) ≤ x ∧ x ≤ ((1024 - ↑(Mshare i)) * (|↑(A (Mleft i)) - ↑(B (Mleft i))| + ↑(R (Mleft i))) + ↑(Mshare i) * (|↑(A (Mleft i + 1)) - ↑(B (Mleft i + 1))| + ↑(R (Mleft i + 1)))) / 1024 / 2 ^ 30
    constructor <;> linarith
  grw [← mix_mono H hi fun n _ => sq_le .., ← sq_abs, this]
  --> ⊢ ↑k / 2 ^ 20 * (mix i fun n => |↑(A n) - ↑(B n)| + ↑(R n)) ^ 2 ≤ mix i fun n => ↑k / 2 ^ 50 * (|↑(A n) - ↑(B n)| + ↑(R n)) ^ 2
  rify at w
  --> w : ↑(Mshare i) ≤ 1024
  simp only [mix, Mlerp]
  --> ⊢ ↑k / 2 ^ 20 * (((1024 - ↑(Mshare i)) * (|↑(A (Mleft i)) - ↑(B (Mleft i))| + ↑(R (Mleft i))) + ↑(Mshare i) * (|↑(A (Mleft i + 1)) - ↑(B (Mleft i + 1))| + ↑(R (Mleft i + 1)))) / 1024 / 2 ^ 30) ^ 2 ≤ ((1024 - ↑(Mshare i)) * (↑k / 2 ^ 50 * (|↑(A (Mleft i)) - ↑(B (Mleft i))| + ↑(R (Mleft i))) ^ 2) + ↑(Mshare i) * (↑k / 2 ^ 50 * (|↑(A (Mleft i + 1)) - ↑(B (Mleft i + 1))| + ↑(R (Mleft i + 1))) ^ 2)) / 1024 / 2 ^ 30
  generalize |(A (Mleft i) - B _ : ℝ)| + _ = a, |(A (_ + 1) - B _ : ℝ)| + _ = b
  --> a b : ℝ
  --> ⊢ ↑k / 2 ^ 20 * (((1024 - ↑(Mshare i)) * a + ↑(Mshare i) * b) / 1024 / 2 ^ 30) ^ 2 ≤ ((1024 - ↑(Mshare i)) * (↑k / 2 ^ 50 * a ^ 2) + ↑(Mshare i) * (↑k / 2 ^ 50 * b ^ 2)) / 1024 / 2 ^ 30
  linear_combination k * Mshare i * (a - b) ^ 2 / 2 ^ 100 * w

theorem ctl_le (he : e < MK + 2) {n} (hn : n < MW + 1) (w) :
    ctl e n 0 w ≤ 1342177280 ∧ ctl e n 2 w ≤ 1048576 * (Mgam e 2 + Mgam e 3) := by
  have this (a) := (H.stats.2.2.2.1 n hn _ (byte_lt w a)).1
  --> this : ∀ (a : ℕ), Mdef n (Mbyte w a) ≤ 1048576
  constructor <;> grw [ctl, this, this] <;> linarith [(H.stats.2.1 e he).2.1]

theorem over_le (hi : i < MC) {x} (t : x < 256) :
    (((1024 - Mshare i) * (Mcentre (Mleft i) x + Mradius (Mleft i) x) + Mshare i * (Mcentre (Mleft i + 1) x + Mradius (Mleft i + 1) x)) / 1024 - Mexact i x : ℕ)
      ≤ 2 ^ 30 * (mix i (fun n => Mcentre n x + Mradius n x) - (Mc (i + 1) - Mc x : ℕ) / Mc (i + 1)) := by
  obtain ⟨-, w1, cen⟩ := H.stats.2.2.1 i hi
  --> w1 : Mshare i ≤ 1024
  --> cen : ∀ c < 256, |↑(Mc (i + 1) - Mc c) / ↑(Mc (i + 1)) * 1073741824 - Mlerp i ↑(Mcentre (Mleft i) c) ↑(Mcentre (Mleft i + 1) c)| ≤ Mlerp i ↑(Mradius (Mleft i) c) ↑(Mradius (Mleft i + 1) c)
  have c : (0 : ℝ) < Mc (i + 1) := mod_cast c_pos H hi
  have a := le_of_abs_le (cen x t)
  --> a : ↑(Mc (i + 1) - Mc x) / ↑(Mc (i + 1)) * 1073741824 - Mlerp i ↑(Mcentre (Mleft i) x) ↑(Mcentre (Mleft i + 1) x) ≤ Mlerp i ↑(Mradius (Mleft i) x) ↑(Mradius (Mleft i + 1) x)
  have b : (Mc (i + 1) - Mc x : ℕ) / Mc (i + 1) * 2 ^ 30 ≤ (Mexact i x : ℝ) := by
    obtain h | h := le_total (Mc (i + 1)) (Mc x)
    --> h : Mc (i + 1) ≤ Mc x
    · simp [Nat.sub_eq_zero_of_le h]
    --> h : Mc x ≤ Mc (i + 1)
    have := floor_le (x := Mc x / (Mc (i + 1) + 0.0000000000000000001) * 1073741824) (by positivity) 1073741824
    --> this : ↑(Mfloor (↑(Mc x) / (↑(Mc (i + 1)) + 1e-19) * 1073741824) 0 1073741824) ≤ ↑(Mc x) / (↑(Mc (i + 1)) + 1e-19) * 1073741824
    unfold Mexact
    --> ⊢ … ≤ ↑(1073741824 - Mfloor (↑(Mc x) / (↑(Mc (i + 1)) + 1e-19) * 1073741824) 0 1073741824)
    generalize Mfloor .. = y at this
    --> y : ℕ;  this : ↑y ≤ ↑(Mc x) / (↑(Mc (i + 1)) + 1e-19) * 1073741824
    --> ⊢ ↑(Mc (i + 1) - Mc x) / ↑(Mc (i + 1)) * 2 ^ 30 ≤ ↑(1073741824 - y)
    grw [← sub_ge _ y, this, ← show (0 : ℝ) ≤ 0.0000000000000000001 by norm_num, Nat.cast_sub h, add_zero]
    --> ⊢ (↑(Mc (i + 1)) - ↑(Mc x)) / ↑(Mc (i + 1)) * 2 ^ 30 ≤ ↑1073741824 - ↑(Mc x) / ↑(Mc (i + 1)) * 1073741824
    exact le_of_eq (by field)
  generalize e : (_ / 1024 : ℕ) = y
  --> y : ℕ
  --> e : ((1024 - Mshare i) * (Mcentre (Mleft i) x + Mradius (Mleft i) x) + Mshare i * (Mcentre (Mleft i + 1) x + Mradius (Mleft i + 1) x)) / 1024 = y
  --> ⊢ ↑(y - Mexact i x) ≤ …
  simp only [mix, Mlerp] at a ⊢
  --> a : … - ((1024 - ↑(Mshare i)) * ↑(Mcentre (Mleft i) x) + ↑(Mshare i) * ↑(Mcentre (Mleft i + 1) x)) / 1024 ≤ ((1024 - ↑(Mshare i)) * ↑(Mradius (Mleft i) x) + ↑(Mshare i) * ↑(Mradius (Mleft i + 1) x)) / 1024
  --> ⊢ ↑(y - Mexact i x) ≤ 2 ^ 30 * (((1024 - ↑(Mshare i)) * (↑(Mcentre (Mleft i) x) + ↑(Mradius (Mleft i) x)) + ↑(Mshare i) * (↑(Mcentre (Mleft i + 1) x) + ↑(Mradius (Mleft i + 1) x))) / 1024 / 2 ^ 30 - …)
  obtain h | h := le_total y (Mexact i x)
  --> h : y ≤ Mexact i x
  · rw [Nat.sub_eq_zero_of_le h, Nat.cast_zero]; /-> ⊢ 0 ≤ 2 ^ 30 * (((1024 - ↑(Mshare i)) * (↑(Mcentre (Mleft i) x) + ↑(Mradius (Mleft i) x)) + ↑(Mshare i) * (↑(Mcentre (Mleft i + 1) x) + ↑(Mradius (Mleft i + 1) x))) / 1024 / 2 ^ 30 - ↑(Mc (i + 1) - Mc x) / ↑(Mc (i + 1))) -/ linear_combination a
  --> h : Mexact i x ≤ y
  grw [Nat.cast_sub h, ← e, Nat.cast_div_le]
  --> ⊢ ↑((1024 - Mshare i) * (Mcentre (Mleft i) x + Mradius (Mleft i) x) + Mshare i * (Mcentre (Mleft i + 1) x + Mradius (Mleft i + 1) x)) / ↑1024 - ↑(Mexact i x) ≤ …
  push_cast [w1]
  --> ⊢ … - ↑(Mexact i x) ≤ 2 ^ 30 * (((1024 - ↑(Mshare i)) * (↑(Mcentre (Mleft i) x) + ↑(Mradius (Mleft i) x)) + ↑(Mshare i) * (↑(Mcentre (Mleft i + 1) x) + ↑(Mradius (Mleft i + 1) x))) / 1024 / 2 ^ 30 - …)
  linear_combination b


theorem won (hs : s < 2) (hk : k < 31) : 1 / 10 ^ 9 < law.real (⋃ t ∈ range 5, {d | Won s k (odds t) (part d t)}) := by
  refine H.stats.2.2.2.2.2.1.trans_le (measureReal_mono (fun d h => ?_) (measure_ne_top _ _))
  --> d : Draw;  h : d ∈ {d | McPasses d}  ⊢ d ∈ ⋃ t ∈ range 5, {d | Won s k (odds t) (part d t)}
  have a : ∀ s < 2, ∀ k < 31, Mdue 4611686018427387903 s k ≠ 0 := by decide
  by_contra p
  --> p : ¬d ∈ ⋃ t ∈ range 5, {d | Won s k (odds t) (part d t)}  ⊢ False
  simp only [Set.mem_iUnion, mem_range, Set.mem_setOf, Won, not_exists, not_and] at p
  --> p : ∀ x < 5, ∀ (x_2 : ℕ), Mdue x_2 s k ≠ 0 → ¬Mdue (Mtest (part d x) (odds x) x_2) s k = 0
  have q := p 4 (by simp) _ <| p 3 (by simp) _ <| p 2 (by simp) _ <| p 1 (by simp) _ <| p 0 (by simp) _ (a s hs k hk)
  --> q : ¬Mdue (Mtest (part d 4) (odds 4) (Mtest (part d 3) (odds 3) (Mtest (part d 2) (odds 2) (Mtest (part d 1) (odds 1) (Mtest (part d 0) (odds 0) 4611686018427387903))))) s k = 0
  simp only [odds, Nat.succ_ne_zero, if_true, if_false, h.1] at q
  --> q : ¬Mdue 0 s k = 0
  simp [Mdue] at q

theorem inv_n (he : e < MK + 2) (g) (hg : g < 6) : (Mn e g : ℝ)⁻¹ = Mtimes e g / (2 * MN (g % 2)) := by
  obtain ⟨p, -, q, -⟩ := H.stats.1.1 e he g hg.step
  --> p : g = 6 ∨ Mtimes e g * Mn e g = 2 * MN (g % 2);  q : 0 < Mn e g
  rw [inv_eq_one_div, div_eq_div_iff, ← Nat.cast_mul] <;> simp [-CharP.cast_eq_zero, p.resolve_left hg.ne, q.ne', (H.stats.1.2.1 (g % 2) (by omega)).ne']

theorem test_spec {J o} (h : Won s J o d) (hs : s < 2) (hJ : J < 31) (hi : i < MC) :
    (J = 30 → ∀ b < 32640, let r := max (Mrisk b 0 s (i + 1)) (Mrisk b 1 s (i + 1)); r = 0 ∨ Mcost 0 b * r + o / 1073741824 / Mbet (b / 128) * Mgrow 1 (b + 1) +
      Mcost 1 b * (MN 6 * tot d 0 6 (b + 1) (moment s (i + 1) 2)) ≤ MN 6 * tot d 0 6 (b + 1) (moment s (i + 1) 1)) ∧
    ∀ e < MK + 2, e / 4 = J → ∀ b < 32767, goal e s i (b + 1) = 0 ∨
      lack d e s i o 0 b ≤ 0 ∧ (65536 - Mtime (e + 1) : ℕ) * lack d e s i o 0 b + Mtime (e + 1) * lack d e s i o 1 b ≤ 0 := by
  have yes {p} {_ : Decidable p} (h : ite p 0 1 = 0) : p := by simpa using h
  have all {n} {F : ℕ → ℕ} (h : ∑ j ∈ range n, F j = 0) {j} (k : j < n) := sum_eq_zero_iff.1 h j (mem_range.2 k)
  --> all : ∀ {n : ℕ} {F : ℕ → ℕ}, ∑ j ∈ range n, F j = 0 → ∀ {j : ℕ}, j < n → F j = 0
  obtain ⟨todo, due, h⟩ := h
  --> todo : ℕ;  due : Mdue todo s J ≠ 0;  h : Mdue (Mtest d o todo) s J = 0
  have N := H.stats.1.2.1
  --> N : ∀ g < 7, 0 < MN g
  unfold Mtest at h
  extract_lets -underBinder -merge keys key _ _ _ _ _ _ _ _ _ _ _ _ _ _ _ _ _ _ _ _ _ _ _ _ _ _ _ A S size head more plan toss who stp srt many label whole mark toll tickets side at h
  --> keys key at0✝ digits0✝ mask0✝ : ℕ → ℕ;  seek0✝ four0✝ : ℕ → ℕ → ℕ → ℕ
  --> find0✝ hint0✝ source0✝ pair0✝ at1✝ digits1✝ mask1✝ : ℕ → ℕ;  seek1✝ four1✝ : ℕ → ℕ → ℕ → ℕ
  --> find1✝ hint1✝ source1✝ pair1✝ at2✝ digits2✝ mask2✝ : ℕ → ℕ;  seek2✝ four2✝ : ℕ → ℕ → ℕ → ℕ
  --> find2✝ hint2✝ source2✝ pair2✝ A S size head more plan toss who stp srt many : ℕ → ℕ
  --> label : ℕ → ℕ → ℕ;  whole : ℕ → ℕ;  mark : ℕ → ℕ → ℕ;  toll : ℕ → ℝ;  tickets side : ℕ → ℕ
  --> h : Mdue (if todo = 0 then 0 else if (∀ g < 8, S (g * 32768) = Mfrom g) ∧ (∀ h < 65536, size h < 4096) ∧ ∀ h < 7 * 32768, S h ≤ S (h + 1) ∧ ∀ q < size h, A (S h + q) < Mfrom 7 ∧ Mgroup (A (S h + q)) * 32768 + key (A (S h + q)) = h ∧ (q + 1 = size h ∨ A (S h + q) < A (S h + q + 1)) then side 0 + 2 * side 1 else todo) s J = 0
  have hk (n) : key n = Mkey (part d n) (Mgroup n) := by
    simp only [key, keys, Mtwo, pow_mul, Nat.reducePow]
    --> ⊢ (∑ x ∈ range 4, Mkey (part d (4 * (n / 4) + x)) (Mgroup (4 * (n / 4) + x)) * 65536 ^ x) / 65536 ^ (n % 4) % 65536 = Mkey (part d n) (Mgroup n)
    rw [digit_eq (fun _ => (key_lt ..).trans (by simp)) (by omega), Nat.div_add_mod]
  have hz (h) : S (h + 1) - S h = size h := rfl
  hide_value size S A key
  replace h := due_sum side (fun s => by unfold side; extract_lets -merge; with_reducible exact ⟨_, rfl⟩) hs hJ due h
  --> h : ((∀ g < 8, S (g * 32768) = Mfrom g) ∧ …) ∧ side s / 4 ^ J % 4 = 0
  obtain ⟨⟨h1, h2, h3⟩, h⟩ := h
  --> h : side s / 4 ^ J % 4 = 0;  h1 : ∀ g < 8, S (g * 32768) = Mfrom g;  h2 : ∀ h < 65536, size h < 4096
  --> h3 : ∀ h < 7 * 32768, S h ≤ S (h + 1) ∧ ∀ q < size h, A (S h + q) < Mfrom 7 ∧ Mgroup (A (S h + q)) * 32768 + key (A (S h + q)) = h ∧ (q + 1 = size h ∨ A (S h + q) < A (S h + q + 1))
  have B (g) (hg : g < 7) (b) (hb : b < 32768) (h) (e : h = g * 32768 + b) : (∀ q < size h, Mgroup (A (S h + q)) = g ∧ Mkey (part d (A (S h + q))) g = b) := by
    intro q hq
    --> q : ℕ;  hq : q < size h
    have := ((h3 h (by omega)).2 q hq).2.1
    --> this : Mgroup (A (S h + q)) * 32768 + key (A (S h + q)) = h
    rw [hk] at this
    --> this : Mgroup (A (S h + q)) * 32768 + Mkey (part d (A (S h + q))) (Mgroup (A (S h + q))) = h
    generalize A _ = n at this
    --> n : ℕ;  this : Mgroup n * 32768 + Mkey (part d n) (Mgroup n) = h
    --> ⊢ Mgroup n = g ∧ Mkey (part d n) g = b
    have := key_lt (part d n) (Mgroup n)
    --> this : Mkey (part d n) (Mgroup n) < 32768
    obtain rfl : Mgroup n = g := by omega
    --> ⊢ Mgroup n = Mgroup n ∧ Mkey (part d n) (Mgroup n) = b
    omega
  have T (g) (hg : g < 7) (b) (hb : b < 32768) := sorted_spec (d := d) (g := g) (S := fun b => S (g * 32768 + b)) (A := A)
    (by rw [← add_one_mul, add_zero, h1, h1, from_succ] <;> omega) (fun b hb => by
      --> g : ℕ;  hg : g < 7;  hb✝ : b✝ < 32768;  b : ℕ;  hb : b < 32768
      --> ⊢ S (g * 32768 + b) ≤ S (g * 32768 + (b + 1)) ∧ ∀ q < S (g * 32768 + (b + 1)) - S (g * 32768 + b), (A (S (g * 32768 + b) + q) ∈ Ico (Mfrom g) (Mfrom (g + 1)) ∧ Mkey (part d (A (S (g * 32768 + b) + q))) g = b) ∧ (q + 1 = S (g * 32768 + (b + 1)) - S (g * 32768 + b) ∨ A (S (g * 32768 + b) + q) < A (S (g * 32768 + b) + q + 1))
      obtain ⟨p, r⟩ := h3 (g * 32768 + b) (by omega)
      --> p : S (g * 32768 + b) ≤ S (g * 32768 + b + 1)
      --> r : ∀ q < size (g * 32768 + b), A (S (g * 32768 + b) + q) < Mfrom 7 ∧ Mgroup (A (S (g * 32768 + b) + q)) * 32768 + key (A (S (g * 32768 + b) + q)) = g * 32768 + b ∧ (q + 1 = size (g * 32768 + b) ∨ A (S (g * 32768 + b) + q) < A (S (g * 32768 + b) + q + 1))
      simp only [← add_assoc, hz, group_eq hg]
      --> ⊢ S (g * 32768 + b) ≤ S (g * 32768 + b + 1) ∧ ∀ q < size (g * 32768 + b), ((A (S (g * 32768 + b) + q) < Mfrom 7 ∧ Mgroup (A (S (g * 32768 + b) + q)) = g) ∧ …) ∧ (q + 1 = size (g * 32768 + b) ∨ …)
      exact ⟨p, fun q h => by simp only [B g hg b hb _ rfl q h, r q h, and_self]⟩) hb
  --> T : ∀ g < 7, ∀ b < 32768, S (g * 32768 + 0) ≤ S (g * 32768 + b) ∧ ∀ (e : ℕ) (F : ℕ → Draw → ℝ), tot d e g (b + 1) F = tot d e g b F + (∑ q ∈ range (S (g * 32768 + (b + 1)) - S (g * 32768 + b)), thin e g F (A (S (g * 32768 + b) + q)) (part d (A (S (g * 32768 + b) + q)))) / ↑(Mn e g)
  simp only [← add_assoc, hz, add_zero] at T
  --> T : ∀ g < 7, ∀ b < 32768, S (g * 32768) ≤ S (g * 32768 + b) ∧ ∀ (e : ℕ) (F : ℕ → Draw → ℝ), tot d e g (b + 1) F = tot d e g b F + (∑ x ∈ range (size (g * 32768 + b)), thin e g F (A (S (g * 32768 + b) + x)) (part d (A (S (g * 32768 + b) + x)))) / ↑(Mn e g)
  have U (g) (hg : g < 7) (b) (hb : b < 32768) (k) (h : k ≤ g) (q) : Mfrom k + (S (g * 32768 + b) - Mfrom k + q) = S (g * 32768 + b) + q := by
    rw [← add_assoc, add_tsub_cancel_of_le ((from_mono h).trans (h1 g (by omega) ▸ (T g hg b hb).1))]
  unfold side at h
  extract_lets -underBinder -merge fast count total cn lft item fld word claim ticket cover job at h
  --> fast : ℕ → ℕ;  count : ℕ → ℕ → ℕ → ℕ;  total : ℕ → ℕ → ℕ;  cn lft : ℕ → ℕ;  item fld word : ℕ → ℕ → ℕ
  --> claim ticket cover job : ℕ → ℕ
  --> h : (∑ j ∈ range 31, min (∑ q ∈ range (if j < 30 then 4 else MC), job (4 * j + q)) 1 * 4 ^ j) / 4 ^ J % 4 = 0
  have hf (p f) (hf : f < 2) (h : Mgroup (A p) < 6) : fast (2 * p + f) = rough (part d (A p)) s (Mgroup (A p) % 2) f := by
    simp only [fast, toss, head, Nat.mul_add_div two_pos, Nat.mul_add_div (show 0 < 6 by simp), Nat.mul_add_mod, Nat.reduceLT, Nat.reduceDiv, Nat.reduceMod, add_zero, Nat.div_eq_of_lt hf, Nat.mod_eq_of_lt hf,
      more, plan, rough, hk, key_eq h, show 6 * p / 6 = p ∧ 6 * p % 6 = 0 ∧ p * 2 / 2 = p ∧ p * 2 % 2 = 0 ∧
      (p * 2 + 1) / 2 = p ∧ (p * 2 + 1) % 2 = 1 by clear * -; omega]
  hide_value fast
  have ht (a) (ha : a < 8) (h) (hh : h < 65536) (n) (hn : n < MW + 1) : total (n + (h / 512 * 8 + a) * (MW + 1)) (h % 512) = ∑ q ∈ range (2 * size h), Mdef n (Mbyte (fast (2 * S h + q)) a) := by
    have p (w) : count h a w = ∑ q ∈ range (2 * size h), Mhot (w * 256 + Mbyte (fast (2 * S h + q)) a) := by
      simp only [count, Mbyte, Mtwo]
      clear * - ha
      interval_cases a <;> simp only [↓reduceIte, Nat.reduceEqDiff, Nat.reduceMul, Nat.reducePow]
    have q (w x) : (w * 256 + Mbyte x a) / 256 = w ∧ (w * 256 + Mbyte x a) % 256 = Mbyte x a := by have := byte_lt x a; /-> this : Mbyte x a < 256 -/ omega
    simp only [total, Nat.add_mul_mod_self_right, Nat.add_mul_div_right _ _ hn.pos, Nat.div_eq_of_lt hn, Nat.mod_eq_of_lt hn, zero_add,
      show ∀ x, (x * 8 + a) / 8 = x ∧ (x * 8 + a) % 8 = a by clear * - ha; omega, Nat.div_add_mod', Mdef, Mhot, q, sum_comm (s := range (2 * _)), ← sum_mul] at p ⊢
    --> p : ∀ (w : ℕ), count h a w = ∑ x ∈ range 4, (∑ i ∈ range (2 * size h), Mhat (w * 4 + x) (Mbyte (fast (2 * S h + i)) a)) * 65536 ^ x
    --> ⊢ ∑ x ∈ range 7, (count h a x / 1 % 65536 * Mcoef n (4 * x + 0) + count h a x / 65536 % 65536 * Mcoef n (4 * x + 1) + count h a x / 4294967296 % 65536 * Mcoef n (4 * x + 2) + count h a x / 281474976710656 % 65536 * Mcoef n (4 * x + 3)) = ∑ x ∈ range 7, ∑ x_1 ∈ range 4, (∑ i ∈ range (2 * size h), Mhat (4 * x + x_1) (Mbyte (fast (2 * S h + i)) a)) * Mcoef n (4 * x + x_1)
    refine sum_congr rfl fun w _ => .trans (b := ∑ k ∈ range 4, count h a w / 65536 ^ k % 65536 * Mcoef n (4 * w + k))
      (by simp [sum_range_succ]) (sum_congr rfl fun k hk => ?_)
    --> w : ℕ;  x✝ : w ∈ range 7;  k : ℕ;  hk : k ∈ range 4
    --> ⊢ count h a w / 65536 ^ k % 65536 * Mcoef n (4 * w + k) = (∑ i ∈ range (2 * size h), Mhat (4 * w + k) (Mbyte (fast (2 * S h + i)) a)) * Mcoef n (4 * w + k)
    rw [p, digit_eq (fun j => ?_) (mem_range.1 hk), mul_comm w]
    --> j : ℕ  ⊢ ∑ i ∈ range (2 * size h), Mhat (w * 4 + j) (Mbyte (fast (2 * S h + i)) a) < 65536
    grw [sum_le_card_nsmul _ _ 8 fun _ _ => by rw [Mhat]; /-> x✝ : x✝¹ ∈ range (2 * size h)  ⊢ 8 - (8 * (w * 4 + j) - Mbyte (fast (2 * S h + x✝¹)) a) - (Mbyte (fast (2 * S h + x✝¹)) a - 8 * (w * 4 + j)) ≤ 8 -/ omega]
    --> ⊢ #(range (2 * size h)) • 8 < 65536
    have := h2 h hh; simp; /-> this : size h < 4096  ⊢ 2 * size h * 8 < 65536 -/ omega
  have hw (e p) (h : Mgroup (A (Mfrom 4 + p)) < 6) : word e p =
      truth (part d (A (Mfrom 4 + p))) e s (Mgroup (A (Mfrom 4 + p)) % 2) (A (Mfrom 4 + p) % 2) := by
    generalize hn : A _ = n at h
    --> n : ℕ;  hn : A (Mfrom 4 + p) = n;  h : Mgroup n < 6
    --> ⊢ word e p = truth (part d n) e s (Mgroup n % 2) (n % 2)
    have W : who (2 * p) = n ∧ who (2 * p + 1) = n ∧ 2 * p % 2 = 0 ∧ (2 * p + 1) % 2 = 1 ∧ 2 * p / 2 = p ∧ (2 * p + 1) / 2 = p := by
      simp [who, hn, Nat.mul_add_div]
    rw [truth]
    --> ⊢ word e p = if Mkey (part d n) 0 = 0 then 0 else lane s (n % 2) (min e MK) (Mmate (part d n) (Mgroup n % 2) e) (part d n) (part d n) (part d n)
    split_ifs with k
    --> k : Mkey (part d n) 0 = 0  ⊢ word e p = 0
    · exact if_pos (if_pos (by rwa [W.1, hk, key_eq h]))
    --> k : ¬Mkey (part d n) 0 = 0
    --> ⊢ word e p = lane s (n % 2) (min e MK) (Mmate (part d n) (Mgroup n % 2) e) (part d n) (part d n) (part d n)
    obtain ⟨a, b, -⟩ := (bin_spec rfl).2 (by rwa [Mkey, if_pos (by simp)] at k)
    --> a : Mcity (part d n) 0 0 ≠ 0;  b : Mcity (part d n) 1 0 ≠ 0
    have L (r) (h : Mcity (part d (who r)) (r % 2) 0 ≠ 0) : whole r = Mcity (part d (who r)) (r % 2) 0 ∧ ∀ e, fld r e =
        inner (part d (who r)) (r % 2) (who r % 2) e (chain (part d (who r)) (r % 2) 0) (if r % 2 = 0 then 2 * cn (r / 2) - s else 2 - 2 * cn (r / 2)) :=
      (link' (n := many r) h (Mtest.chain d who stp r) (label r) (Mtest.rest many label r) (fun _ => Mtest.chain.eq_1 ..) (fun _ => Mtest.rest.eq_1 ..) rfl rfl).imp_right
        fun h => h _ _ (Mtest.owed d who many label s cn r) fun _ => Mtest.owed.eq_1 ..
    replace a := L (2 * p) (by simpa only [W] using a)
    --> a : whole (2 * p) = Mcity (part d (who (2 * p))) (2 * p % 2) 0 ∧ ∀ (e : ℕ), fld (2 * p) e = inner (part d (who (2 * p))) (2 * p % 2) (who (2 * p) % 2) e (chain (part d (who (2 * p))) (2 * p % 2) 0) (if 2 * p % 2 = 0 then 2 * cn (2 * p / 2) - s else 2 - 2 * cn (2 * p / 2))
    replace b := L (2 * p + 1) (by simpa only [W] using b)
    --> b : whole (2 * p + 1) = Mcity (part d (who (2 * p + 1))) ((2 * p + 1) % 2) 0 ∧ ∀ (e : ℕ), fld (2 * p + 1) e = inner (part d (who (2 * p + 1))) ((2 * p + 1) % 2) (who (2 * p + 1) % 2) e (chain (part d (who (2 * p + 1))) ((2 * p + 1) % 2) 0) (if (2 * p + 1) % 2 = 0 then 2 * cn ((2 * p + 1) / 2) - s else 2 - 2 * cn ((2 * p + 1) / 2))
    have c : coin (part d n) s (Mcity (part d n) 0 0) (Mcity (part d n) 1 0) = cn p := by simp only [cn, coin, a, b, W, hk, key_eq h, k, if_false, lit63]
    have this (o) : (if 2 - 2 * o = 0 then 0 else 2) = 2 - 2 * o := by clear * -; grind only
    simp only [word, srt, hn, lane, a, b, W, c, this, if_false, if_true, one_ne_zero, code, both, outer, (min_le_right _ MK).not_gt]
  have wl (e p) : word e p < 255 := by
    simp only [word, Mstar]
    iterate 2 refine iteInduction (motive := (· < 255)) (fun _ => ?_) fun _ => ?_ <;> try exact Nat.succ_pos 254
    --> x✝¹ : ¬cn p = 2
    --> x✝ : fld (2 * p) (min e MK) % 3 < 2 ∧ (if MK < Mmate (part d (who (2 * p))) (srt p % 2) e then 2 - 2 * cn p else fld (2 * p + 1) (Mmate (part d (who (2 * p))) (srt p % 2) e)) % 3 = 0
    --> ⊢ (long)
    exact (ratio_le ..).trans_lt (by simp [MC])
  have tk (p) : ticket p = if key (A (Mfrom 6 + p)) = 0 then 0 else Mc (Mword (part d (A (Mfrom 6 + p))) 2 s 0 0) := by
    simp +contextual only [ticket, tickets, if_false, ticket_eq _ hs]
  clear side
  hide_value word total ticket
  clear fld item lft cn count tickets mark whole label many stp who toss plan more head
  rw [digit_eq (fun _ => min_lt_of_right_lt (by simp)) hJ, Nat.min_eq_zero_iff, or_iff_left one_ne_zero] at h
  --> h : ∑ q ∈ range (if J < 30 then 4 else MC), job (4 * J + q) = 0
  constructor
  --> ⊢ J = 30 → ∀ b < 32640, let r := max (Mrisk b 0 s (i + 1)) (Mrisk b 1 s (i + 1)); r = 0 ∨ Mcost 0 b * ↑r + ↑o / 1073741824 / Mbet (b / 128) * Mgrow 1 (b + 1) + Mcost 1 b * (↑(MN 6) * tot d 0 6 (b + 1) (moment s (i + 1) 2)) ≤ ↑(MN 6) * tot d 0 6 (b + 1) (moment s (i + 1) 1)
  · rintro rfl
    --> hJ : 30 < 31;  due : Mdue todo s 30 ≠ 0
    --> h : ∑ q ∈ range (if 30 < 30 then 4 else MC), job (4 * 30 + q) = 0
    replace h := all h (j := i) hi
    --> h : job (4 * 30 + i) = 0
    simp only [job, due, if_false, if_true, show min ((4 * 30 + i) / 4) 30 = 30 ∧ 120 ≤ 4 * 30 + i ∧ 4 * 30 + i - 119 = i + 1 by clear * -; omega] at h
    --> h : cover (i + 1) = 0
    unfold cover at h
    --> h : (have c := Mc (i + 1); have unit := 1 / ↑c; have risk := fun b => have p := S (6 * 32768 + b) - Mfrom 6; ↑(∑ q ∈ range (size (6 * 32768 + b)), min c (ticket (p + q))) * unit; have below := fun b r => if r = 0 ∨ Mcost 0 b * ↑r + toll b + Mcost 1 b * Mtest.mom risk 1 (b + 1) ≤ Mtest.mom risk 0 (b + 1) then 0 else 1; ∑ b ∈ range 32640, below b (max (Mrisk b 0 s (i + 1)) (Mrisk b 1 s (i + 1)))) = 0
    extract_lets c unit risk at h
    --> c : ℕ;  unit : ℝ;  risk : ℕ → ℝ
    --> h : ∑ b ∈ range 32640, below✝ b (max (Mrisk b 0 s (i + 1)) (Mrisk b 1 s (i + 1))) = 0
    have this (k b) (hb : b < 32768) : Mtest.mom risk k b = MN 6 * tot d 0 6 b (moment s (i + 1) (k + 1)) := by
      induction b with rw [Mtest.mom]
      --> hb : 0 < 32768
      --> ⊢ (if 0 = 0 then 0 else Mtest.mom risk k (0 - 1) + Mgrow (k + 1) (0 - 1) * risk (0 - 1)) = ↑(MN 6) * tot d 0 6 0 (moment s (i + 1) (k + 1))
      | zero => simp [-CharP.cast_eq_zero, tot]
      | succ b ih =>
        --> ih : b < 32768 → Mtest.mom risk k b = ↑(MN 6) * tot d 0 6 b (moment s (i + 1) (k + 1))
        --> hb : b + 1 < 32768
        --> ⊢ (if b + 1 = 0 then 0 else Mtest.mom risk k (b + 1 - 1) + Mgrow (k + 1) (b + 1 - 1) * risk (b + 1 - 1)) = ↑(MN 6) * tot d 0 6 (b + 1) (moment s (i + 1) (k + 1))
        have hb : b < 32768 := Nat.lt_of_succ_lt hb
        rw [(T 6 (by simp) b hb).2, (full (by simp)).1, mul_add, ← ih hb, mul_div_cancel₀ _ (by simp [-CharP.cast_eq_zero, (N 6 _).ne']), if_neg (by simp), add_tsub_cancel_right]
        --> ⊢ Mtest.mom risk k b + Mgrow (k + 1) b * risk b = Mtest.mom risk k b + ∑ x ∈ range (size (6 * 32768 + b)), thin 0 6 (moment s (i + 1) (k + 1)) (A (S (6 * 32768 + b) + x)) (part d (A (S (6 * 32768 + b) + x)))
        simp only [risk, Nat.cast_sum, unit, mul_one_div, sum_div, mul_sum, tk, U 6 _ b hb 6, hk, le_rfl, Nat.reduceLT]
        refine congrArg _ (sum_congr rfl fun q hq => ?_)
        --> q : ℕ;  hq : q ∈ range (size (6 * 32768 + b))
        --> ⊢ Mgrow (k + 1) b * (↑(min c (if Mkey (part d (A (S (6 * 32768 + b) + q))) (Mgroup (A (S (6 * 32768 + b) + q))) = 0 then 0 else Mc (Mword (part d (A (S (6 * 32768 + b) + q))) 2 s 0 0))) / ↑c) = thin 0 6 (moment s (i + 1) (k + 1)) (A (S (6 * 32768 + b) + q)) (part d (A (S (6 * 32768 + b) + q)))
        simp only [(full (g := 6) (by simp)).2, moment, tick, B 6 (by simp) b hb _ rfl q (mem_range.1 hq), c]
    intro b hb
    --> b : ℕ;  hb : b < 32640
    simpa only [this _ (b + 1) (by omega)] using yes (all h hb)
  --> ⊢ ∀ e < MK + 2, e / 4 = J → ∀ b < 32767, goal e s i (b + 1) = 0 ∨ lack d e s i o 0 b ≤ 0 ∧ ↑(65536 - Mtime (e + 1)) * lack d e s i o 0 b + ↑(Mtime (e + 1)) * lack d e s i o 1 b ≤ 0
  rintro e he rfl
  --> e : ℕ;  he : e < MK + 2;  hJ : e / 4 < 31;  due : Mdue todo s (e / 4) ≠ 0
  --> h : ∑ q ∈ range (if e / 4 < 30 then 4 else MC), job (4 * (e / 4) + q) = 0
  replace hJ := job_lt he
  --> hJ : e / 4 < 30
  replace h := all h (j := e % 4) (by rw [if_pos hJ]; /-> ⊢ e % 4 < 4 -/ exact e.mod_lt four_pos)
  --> h : job (4 * (e / 4) + e % 4) = 0
  simp only [job, Nat.div_add_mod, min_eq_left hJ.le, due, he, if_false, if_true, show ¬ 120 ≤ e by clear * - hJ; omega] at h
  --> h : claim e = 0
  clear job cover due hJ
  unfold claim at h
  extract_lets -underBinder -merge twin both cod codes hist one pos0 pos1 pos neg0 neg1 neg spread error rgh plus minus rows coarse bump test at h
  --> twin both cod codes : ℕ → ℕ;  hist : ℕ → ℕ → ℕ;  one pos0 pos1 : ℕ → ℕ;  pos : ℕ → ℕ → ℕ
  --> neg0 neg1 : ℕ → ℕ;  neg : ℕ → ℕ → ℕ;  spread error rgh plus minus : ℕ → ℕ → ℕ → ℕ;  rows : ℕ → ℕ
  --> coarse bump : ℕ → ℕ → ℕ;  test : ℕ → ℕ;  h : Mtest.lost test MC = 0
  have T' (n) (k : i < n) (h : Mtest.lost test n = 0) : test i = 0 := by
    hide_value test
    clear * - k h
    induction n with
    --> k : i < 0;  h : Mtest.lost test 0 = 0
    | zero => omega
    --> ih : i < n → Mtest.lost test n = 0 → test i = 0;  k : i < n + 1;  h : Mtest.lost test (n + 1) = 0
    | succ n ih => rw [Mtest.lost] at h; /-> h : (if n + 1 = 0 then 0 else if Mtest.lost test (n + 1 - 1) = 0 then test (n + 1 - 1) else 1) = 0 -/ grind only
  replace h := T' _ hi h
  --> h : test i = 0
  clear T'
  unfold test at h
  extract_lets -underBinder -merge c n w t base ovr put refund want rise lck slop gl worst quick slow at h
  --> c n w t base : ℕ;  ovr : ℕ → ℕ;  put : ℕ → ℕ → ℕ;  refund : ℕ → ℕ → ℕ → ℕ;  want : ℕ → ℕ
  --> rise lck slop gl : ℕ → ℕ → ℕ;  worst : ℕ → ℕ → ℕ → ℕ → ℕ;  quick : ℕ → ℕ;  slow : ℕ → ℕ → ℕ
  --> h : (∑ j ∈ range 1057, if quick j = 0 then 0 else ∑ q ∈ range 31, slow j q) = 0
  obtain ⟨-, -, -, use, mean, -⟩ := H.stats.2.1 e he
  --> use : ∀ t < 4, Muse e t < 8;  mean : ∀ s < 2, ∀ i < MW + 1, Mmean e s i ≤ 1073741824
  have P (w z) : (Mpick e w + z * 4294967296) / 4294967296 = z ∧ ∀ n, pos n ((Mpick e w + z * 4294967296) % 65536) = ctl e n 0 w ∧
      neg n ((Mpick e w + z * 4294967296) / 65536 % 65536) = ctl e n 2 w := by
    obtain ⟨x, a, y, b, p, q⟩ := pick_spec e w
    --> x : ℕ;  a : x < 65536;  y : ℕ;  b : y < 65536;  p : Mpick e w = x + 65536 * y
    --> q : ∀ (n : ℕ), have g := fun t c => Mgam e t * Mdef (c / 256) (c % 256); have f := fun t c => g t (n * 256 + c % 256) + g (t + 1) (n * 256 + c / 256 % 256); f 0 x = ctl e n 0 w ∧ f 2 y = ctl e n 2 w
    rw [p, mul_comm z]
    --> ⊢ (x + 65536 * y + 4294967296 * z) / 4294967296 = z ∧ ∀ (n : ℕ), pos n ((x + 65536 * y + 4294967296 * z) % 65536) = ctl e n 0 w ∧ neg n ((x + 65536 * y + 4294967296 * z) / 65536 % 65536) = ctl e n 2 w
    generalize u : _ + _ * z = v
    --> v : ℕ;  u : x + 65536 * y + 4294967296 * z = v
    --> ⊢ v / 4294967296 = z ∧ ∀ (n : ℕ), pos n (v % 65536) = ctl e n 0 w ∧ neg n (v / 65536 % 65536) = ctl e n 2 w
    simpa only [show v / 4294967296 = z ∧ v % 65536 = x ∧ v / 65536 % 65536 = y by clear * - a b u; omega, true_and, pos, neg, pos0, pos1, neg0, neg1] using q
  have P0 (w) := (P w 0).2
  --> P0 : ∀ (w n : ℕ), pos n ((Mpick e w + 0 * 4294967296) % 65536) = ctl e n 0 w ∧ neg n ((Mpick e w + 0 * 4294967296) / 65536 % 65536) = ctl e n 2 w
  simp only [zero_mul, add_zero] at P0
  --> P0 : ∀ (w n : ℕ), pos n (Mpick e w % 65536) = ctl e n 0 w ∧ neg n (Mpick e w / 65536 % 65536) = ctl e n 2 w
  obtain ⟨n1, w1, cen⟩ := H.stats.2.2.1 i hi
  --> n1 : Mleft i < MW;  w1 : Mshare i ≤ 1024
  --> cen : ∀ c < 256, |↑(Mc (i + 1) - Mc c) / ↑(Mc (i + 1)) * 1073741824 - Mlerp i ↑(Mcentre (Mleft i) c) ↑(Mcentre (Mleft i + 1) c)| ≤ Mlerp i ↑(Mradius (Mleft i) c) ↑(Mradius (Mleft i + 1) c)
  let V (k f d) : ℝ := ovr (truth d e s k f)
  have Q (k) (k2 : k < 2) (b) (hb : b < 32768) (cap) : refund k b cap ≤ tot d e (k + 4) b (V k) := by
    have p (j) : cod j < 256 := by simp only [cod, both]; /-> ⊢ (if A (Mfrom 4 + j) < Mfrom (srt j) + Mn e (srt j) then Mpick e (fast (2 * (Mfrom 4 + j) + A (Mfrom 4 + j) % 2)) + word e j * 4294967296 else 1095216660480) / 4294967296 < 256 -/ split_ifs <;> simp only [P, (wl ..).step, Nat.reduceDiv, Nat.reduceLT]
    have r (j) : Mtest.fine put k j ≤ ∑ j ∈ range (248 * j), ovr (cod (k * MN 4 + j)) := by
      induction j with rw [Mtest.fine]
      --> ⊢ (if 0 = 0 then 0 else Mtest.fine put k (0 - 1) + if 248 * 0 ≤ MN (k + 4) then put k (0 - 1) else 0) ≤ ∑ j ∈ range (248 * 0), ovr (cod (k * MN 4 + j))
      | zero => simp
      | succ j ih => ?_
      --> ih : Mtest.fine put k j ≤ ∑ j ∈ range (248 * j), ovr (cod (k * MN 4 + j))
      --> ⊢ (if j + 1 = 0 then 0 else Mtest.fine put k (j + 1 - 1) + if 248 * (j + 1) ≤ MN (k + 4) then put k (j + 1 - 1) else 0) ≤ ∑ j ∈ range (248 * (j + 1)), ovr (cod (k * MN 4 + j))
      rw [if_neg j.succ_ne_zero, mul_add_one, sum_range_add, add_tsub_cancel_right]
      --> ⊢ (Mtest.fine put k j + if 248 * j + 248 ≤ MN (k + 4) then put k j else 0) ≤ ∑ x ∈ range (248 * j), ovr (cod (k * MN 4 + x)) + ∑ x ∈ range 248, ovr (cod (k * MN 4 + (248 * j + x)))
      refine add_le_add ih (iteInduction (motive := (· ≤ _)) (fun u => ?_) fun _ => Nat.zero_le _)
      --> u : 248 * j + 248 ≤ MN (k + 4)  ⊢ put k j ≤ ∑ x ∈ range 248, ovr (cod (k * MN 4 + (248 * j + x)))
      have := tally_le ovr (fun q => cod (k * MN 4 + (248 * j + q))) (Mwindow i 0) (min (Mwindow i 1) 25 - Mwindow i 0)
      --> this : ∑ q ∈ range (min (Mwindow i 1) 25 - Mwindow i 0), ∑ t ∈ range 8, (∑ j_1 ∈ range 248, Mtally ((Mwindow i 0 + q) * 256 + cod (k * MN 4 + (248 * j + j_1)) % 256)) / 256 ^ t % 256 * ovr (8 * (Mwindow i 0 + q) + t) ≤ ∑ j_1 ∈ range 248, ovr (cod (k * MN 4 + (248 * j + j_1)) % 256)
      simp only [Nat.mod_eq_of_lt (p _)] at this
      --> this : ∑ x ∈ …, ∑ x_1 ∈ range 8, (∑ x_2 ∈ range 248, Mtally ((Mwindow i 0 + x) * 256 + cod (k * MN 4 + (248 * j + x_2)))) / 256 ^ x_1 % 256 * ovr (8 * (Mwindow i 0 + x) + x_1) ≤ ∑ x ∈ range 248, ovr (cod (k * MN 4 + (248 * j + x)))
      refine le_of_eq_of_le (sum_congr rfl fun q h => ?_) this
      --> q : ℕ;  h : q ∈ range (min (Mwindow i 1) 25 - Mwindow i 0)  ⊢ (long)
      replace h := (lt_tsub_iff_left.1 (mem_range.1 h)).trans_le (min_le_right ..)
      --> h : Mwindow i 0 + q < 25  ⊢ (long)
      generalize _ + q = a at h
      --> a : ℕ;  h : a < 25  ⊢ (long)
      have := eight_spec (Mtally <| a * 256 + ·) cod p (k * (MN 4 / 8) + 31 * j) 31
      --> this : ∑ q ∈ range 31, ∑ t ∈ range 8, Mtally (a * 256 + (∑ j_1 ∈ range 8, cod (8 * (k * (MN 4 / 8) + 31 * j + q) + j_1) * 256 ^ j_1) / 256 ^ t % 256) = ∑ j_1 ∈ range (8 * 31), Mtally (a * 256 + cod (8 * (k * (MN 4 / 8) + 31 * j) + j_1))
      --> ⊢ (long)
      rw [show 8 * (_ + _) = k * MN 4 + 248 * j by rw [mul_add, mul_left_comm, show 8 * (MN 4 / 8) = MN 4 from rfl]; ring] at this
      --> this : … = ∑ j_1 ∈ range (8 * 31), Mtally (a * 256 + cod (k * MN 4 + 248 * j + j_1))  ⊢ (long)
      simp only [add_assoc (k * MN 4), Nat.reduceMul] at this
      --> this : … = ∑ x ∈ range 248, Mtally (a * 256 + cod (k * MN 4 + (248 * j + x)))  ⊢ (long)
      simp only [hist, show (j * 25 + a) / 25 = j ∧ (j * 25 + a) % 25 = a by clear * - h; omega, mul_add_one 248, u, if_true, ← this]
      generalize range 31 = I
      --> I : Finset ℕ  ⊢ (long)
      simp only [codes, sum_range_succ, sum_range_zero, zero_add, Nat.reducePow]
    simp only [refund]
    --> ⊢ ↑((Mtest.fine put k ((S ((k + 4) * 32768 + b) - Mfrom (k + 4)) / 248) + ∑ q ∈ range (min ((S ((k + 4) * 32768 + b) - Mfrom (k + 4)) % 248) cap), ovr (cod (k * MN 4 + (248 * ((S ((k + 4) * 32768 + b) - Mfrom (k + 4)) / 248) + q)))) / Mn e (k + 4)) ≤ tot d e (k + 4) b (V k)
    grw [Nat.cast_div_le, r, sum_le_sum_of_subset (range_mono (min_le_left ..)), ← sum_range_add fun j => ovr (cod (k * MN 4 + j)), Nat.div_add_mod]
    --> ⊢ ↑(∑ x ∈ range …, ovr (cod (k * MN 4 + x))) / ↑(Mn e (k + 4)) ≤ tot d e (k + 4) b (V k)
    have z := h1 (k + 4) (small_lt k2 _ _ rfl)
    --> z : S ((k + 4) * 32768) = Mfrom (k + 4)
    induction b with
    --> hb : 0 < 32768
    --> ⊢ ↑(∑ x ∈ range (S ((k + 4) * 32768 + 0) - Mfrom (k + 4)), ovr (cod (k * MN 4 + x))) / ↑(Mn e (k + 4)) ≤ tot d e (k + 4) 0 (V k)
    | zero => simp [-CharP.cast_eq_zero, tot, z]
    | succ b ih =>
      --> ih : b < 32768 → ↑(∑ x ∈ range (S ((k + 4) * 32768 + b) - Mfrom (k + 4)), ovr (cod (k * MN 4 + x))) / ↑(Mn e (k + 4)) ≤ tot d e (k + 4) b (V k)
      --> hb : b + 1 < 32768
      --> ⊢ ↑(∑ x ∈ range (S ((k + 4) * 32768 + (b + 1)) - Mfrom (k + 4)), ovr (cod (k * MN 4 + x))) / ↑(Mn e (k + 4)) ≤ tot d e (k + 4) (b + 1) (V k)
      have hb : b < 32768 := Nat.lt_of_succ_lt hb
      obtain ⟨u, v⟩ := T (k + 4) (small_lt k2 _ _ rfl) b hb
      --> u : S ((k + 4) * 32768) ≤ S ((k + 4) * 32768 + b)
      --> v : ∀ (e : ℕ) (F : ℕ → Draw → ℝ), tot d e (k + 4) (b + 1) F = tot d e (k + 4) b F + (∑ x ∈ range (size ((k + 4) * 32768 + b)), thin e (k + 4) F (A (S ((k + 4) * 32768 + b) + x)) (part d (A (S ((k + 4) * 32768 + b) + x)))) / ↑(Mn e (k + 4))
      have m := (h3 ((k + 4) * 32768 + b) (by clear * - k2 hb; omega)).1
      --> m : S ((k + 4) * 32768 + b) ≤ S ((k + 4) * 32768 + b + 1)
      have f : Mfrom (k + 4) = Mfrom 4 + k * MN 4 := by clear * - k2; interval_cases k <;> simp [from_succ]
      rw [z] at u
      --> u : Mfrom (k + 4) ≤ S ((k + 4) * 32768 + b)
      grw [v, ← ih hb, ← add_div, ← add_assoc, ← Nat.sub_add_sub_cancel m u, hz, add_comm (size _), sum_range_add, Nat.cast_add]
      refine (congrArg (fun x : ℝ => (_ + x) / _) ((Nat.cast_sum ..).trans (sum_congr rfl fun q h => ?_))).le
      --> q : ℕ;  h : q ∈ range (size ((k + 4) * 32768 + b))
      --> ⊢ ↑(ovr (cod (k * MN 4 + (S ((k + 4) * 32768 + b) - Mfrom (k + 4) + q)))) = thin e (k + 4) (V k) (A (S ((k + 4) * 32768 + b) + q)) (part d (A (S ((k + 4) * 32768 + b) + q)))
      have g := (B (k + 4) (small_lt k2 _ _ rfl) b hb _ rfl q (mem_range.1 h)).1
      --> g : Mgroup (A (S ((k + 4) * 32768 + b) + q)) = k + 4
      generalize S (_ + b) = y at g u
      --> y : ℕ;  g : Mgroup (A (y + q)) = k + 4;  u : Mfrom (k + 4) ≤ y
      --> ⊢ ↑(ovr (cod (k * MN 4 + (y - Mfrom (k + 4) + q)))) = thin e (k + 4) (V k) (A (y + q)) (part d (A (y + q)))
      have : Mfrom 4 + (k * MN 4 + (y - Mfrom (k + 4) + q)) = y + q ∧ k + 4 < 6 ∧ (k + 4) % 2 = k ∧ (k + 4) / 2 = 2 := by clear * - f u k2; omega
      simp only [V, cod, both, hw, this, g, srt, thin, forall_const]
      --> ⊢ ↑(ovr ((if A (y + q) < Mfrom (k + 4) + Mn e (k + 4) then Mpick e (fast (2 * (y + q) + A (y + q) % 2)) + truth (part d (A (y + q))) e s k (A (y + q) % 2) * 4294967296 else 1095216660480) / 4294967296)) = if A (y + q) < Mfrom (k + 4) + Mn e (k + 4) then ↑(ovr (truth (part d (A (y + q))) e s k (A (y + q) % 2))) else 0
      split_ifs
      --> h✝ : A (y + q) < Mfrom (k + 4) + Mn e (k + 4)  ⊢ ↑(ovr ((… + …) / 4294967296)) = …
      exacts [by simp only [P], Nat.cast_eq_zero.2 (if_pos (by simp))]
  have R (k) (k2 : k < 2) (b) (hb : b < 32768) : 4 + tots d e s i k b + tot d e (k + 4) b (V k) / 2 ^ 30 ≤
      mix i (Mtest.run plus minus k · b) / (2 * MN k) := by
    have N0 := N k (k2.trans (by decide))
    --> N0 : 0 < MN k
    induction b with
    --> hb : 0 < 32768
    --> ⊢ 4 + tots d e s i k 0 + tot d e (k + 4) 0 (V k) / 2 ^ 30 ≤ (mix i fun x => ↑(Mtest.run plus minus k x 0)) / (2 * ↑(MN k))
    | zero => simp [-CharP.cast_eq_zero, tots, tot, Mtest.run, mix, Mlerp]; /-> ⊢ 4 ≤ ((1024 - ↑(Mshare i)) * (8589934592 * ↑(MN k)) + ↑(Mshare i) * (8589934592 * ↑(MN k))) / 1024 / 2 ^ 30 / (2 * ↑(MN k)) -/ exact le_of_eq (by field)
    | succ b ih => ?_
    --> ih : b < 32768 → 4 + tots d e s i k b + tot d e (k + 4) b (V k) / 2 ^ 30 ≤ (mix i fun x => ↑(Mtest.run plus minus k x b)) / (2 * ↑(MN k))
    --> hb : b + 1 < 32768
    --> ⊢ 4 + tots d e s i k (b + 1) + tot d e (k + 4) (b + 1) (V k) / 2 ^ 30 ≤ (mix i fun x => ↑(Mtest.run plus minus k x (b + 1))) / (2 * ↑(MN k))
    replace hb : b < 32768 := Nat.lt_of_succ_lt hb
    have G (g hg q h) := (B g hg b hb _ rfl q (mem_range.1 h)).1
    --> G : ∀ g < 7, ∀ q ∈ range (size (g * 32768 + b)), Mgroup (A (S (g * 32768 + b) + q)) = g
    have K : k % 2 = k ∧ (k + 2) % 2 = k ∧ (k + 4) % 2 = k ∧ ¬ k + 2 < 2 ∧ k + 2 < 4 ∧ ¬ k + 4 < 2 ∧ ¬ k + 4 < 4 ∧ (k + 4) / 2 = 2 := by clear * - k2; omega
    have Z := And.intro (@full e k (by clear * - k2; omega)) (@full e (k + 2) (by clear * - k2; /-> ⊢ (k + 2) / 2 ≠ 2 -/ omega))
    --> Z : (Mn e k = MN k ∧ ∀ (F : ℕ → Draw → ℝ) (n : ℕ) (d : Draw), thin e k F n d = F (n % 2) d) ∧ Mn e (k + 2) = MN (k + 2) ∧ ∀ (F : ℕ → Draw → ℝ) (n : ℕ) (d : Draw), thin e (k + 2) F n d = F (n % 2) d
    have F (g) (hg : g < 6) (q) (h : q ∈ range (size (g * 32768 + b))) (f) (f2 : f < 2) :=
      G g hg.step q h ▸ hf _ f f2 ((G g hg.step q h).trans_lt hg)
    --> F : ∀ g < 6, ∀ q ∈ range (size (g * 32768 + b)), ∀ f < 2, fast (2 * (S (g * 32768 + b) + q) + f) = rough (part d (A (S (g * 32768 + b) + q))) s (g % 2) f
    have a0 (n t) (h : t < 4) (hn : n < MW + 1) : rgh (k * 32768 + b) n t = ∑ q ∈ range (size (k * 32768 + b)), ∑ f ∈ range 2,
        Mgam e t * Mdef n (Mbyte (rough (part d (A (S (k * 32768 + b) + q))) s k f) (Muse e t)) := by
      simp only [rgh, ht _ (use t h) (k * 32768 + b) (by clear * - k2 hb; omega) n hn, sum_twice, mul_sum, ← add_assoc, ← mul_add]
      --> ⊢ ∑ x ∈ range (size (k * 32768 + b)), ∑ i ∈ range 2, Mgam e t * Mdef n (Mbyte (fast (2 * (S (k * 32768 + b) + x) + i)) (Muse e t)) = …
      refine sum_congr rfl fun q h => sum_congr rfl fun f f2 => ?_
      --> q : ℕ;  h : q ∈ range (size (k * 32768 + b));  f : ℕ;  f2 : f ∈ range 2
      --> ⊢ Mgam e t * Mdef n (Mbyte (fast (2 * (S (k * 32768 + b) + q) + f)) (Muse e t)) = …
      rw [F k (k2.trans (by decide)) q h f (mem_range.1 f2), K.1]
    have a1 : ∑ q ∈ range (size (k * 32768 + b)), stat e s i k (A (S (k * 32768 + b) + q) % 2) (part d (A (S (k * 32768 + b) + q))) =
        mix i fun n => let r := rgh (k * 32768 + b) n; (r 0 + r 1 - r 2 - r 3) / 2 - ∑ _ ∈ range (size (k * 32768 + b)), Mmean e s n := by
      simp only [mix, Mlerp, a0, n1.step, Nat.succ_lt_succ n1, Nat.reduceLT, Nat.cast_sum, ← sum_add_distrib, ← sum_sub_distrib, sum_div, mul_sum]
      refine sum_congr rfl fun _ _ => ?_
      --> x✝ : x✝¹ ∈ range (size (k * 32768 + b))  ⊢ (long)
      generalize A _ = x
      --> x : ℕ  ⊢ (long)
      clear * - k2 K
      simp [-CharP.cast_eq_zero, stat, k2, K, dev, guess, ctl, mix, Mlerp, sum_range_succ, -Order.lt_two_iff]; ring
    have a2 : ∑ q ∈ range (size ((k + 2) * 32768 + b)), stat e s i (k + 2) (A (S ((k + 2) * 32768 + b) + q) % 2) (part d (A (S ((k + 2) * 32768 + b) + q))) ≤
        mix i fun n => spread ((k + 2) * 32768 + b) n (Mfine e k) := by
      simp only [spread, Nat.cast_sum, mix_sum, twin, U (k + 2) (small_lt k2 _ _ rfl) b hb 2 (by simp), Nat.div_one, P, P0,
        show ∀ x, x / 281474976710656 = x / 4294967296 / 65536 by clear * -; omega]
      --> ⊢ … ≤ ∑ q ∈ range (size ((k + 2) * 32768 + b)), mix i fun x => ↑(Msq (ctl e x 0 (fast (2 * (S ((k + 2) * 32768 + b) + q))) + ctl e x 0 (fast (2 * (S ((k + 2) * 32768 + b) + q) + 1))) (ctl e x 2 (fast (2 * (S ((k + 2) * 32768 + b) + q))) + ctl e x 2 (fast (2 * (S ((k + 2) * 32768 + b) + q) + 1)) + 2 * Mmean e s x) 0 (Mfine e k))
      gcongr with q h
      --> q : ℕ;  h : q ∈ range (size ((k + 2) * 32768 + b))
      --> ⊢ stat e s i (k + 2) (A (S ((k + 2) * 32768 + b) + q) % 2) (part d (A (S ((k + 2) * 32768 + b) + q))) ≤ mix i fun x => ↑(Msq (ctl e x 0 (fast (2 * (S ((k + 2) * 32768 + b) + q))) + ctl e x 0 (fast (2 * (S ((k + 2) * 32768 + b) + q) + 1))) (ctl e x 2 (fast (2 * (S ((k + 2) * 32768 + b) + q))) + ctl e x 2 (fast (2 * (S ((k + 2) * 32768 + b) + q) + 1)) + 2 * Mmean e s x) 0 (Mfine e k))
      have := F (k + 2) (small_lt k2 _ _ rfl) q h
      --> this : ∀ f < 2, fast (2 * (S ((k + 2) * 32768 + b) + q) + f) = rough (part d (A (S ((k + 2) * 32768 + b) + q))) s ((k + 2) % 2) f
      grw [this 1 one_lt_two, ← add_zero (2 * _), this 0 two_pos, ← mix_sq H hi (x := -2 * dev (part d (A (S ((k + 2) * 32768 + b) + q))) e s i k), ← fine_ge]
      --> ⊢ … ≤ (if k < 2 then 0.515 * 2 ^ 18 else 0.7 * 2 ^ 20) * ↑(Mrate e (k % 2)) / ↑(Mn e k) / 2 ^ 20 * (-2 * dev (part d (A (S ((k + 2) * 32768 + b) + q))) e s i k) ^ 2
      · simp only [stat, K, Z, k2, if_true, if_false]; /-> ⊢ 0.515 * ↑(Mrate e k) / ↑(MN k) * … ^ 2 ≤ 0.515 * 2 ^ 18 * ↑(Mrate e k) / ↑(MN k) / 2 ^ 20 * (-2 * dev (part d (A (S ((k + 2) * 32768 + b) + q))) e s i k) ^ 2 -/ exact le_of_eq (by ring)
      --> ⊢ |-2 * dev … e s i k - mix i fun n => ↑(ctl e n 2 (rough (part d (A (S ((k + 2) * 32768 + b) + q))) s ((k + 2) % 2) 0) + ctl e n 2 (rough (part d (A (S ((k + 2) * 32768 + b) + q))) s ((k + 2) % 2) 1) + 2 * Mmean e s n) - ↑(ctl e n 0 (rough (part d (A (S ((k + 2) * 32768 + b) + q))) s ((k + 2) % 2) 0) + ctl e n 0 (rough (part d (A (S ((k + 2) * 32768 + b) + q))) s ((k + 2) % 2) 1))| ≤ mix i fun x => ↑0
      · simp [-CharP.cast_eq_zero, K, dev, guess, mix, Mlerp]; ring
    have a3 : ∑ q ∈ range (size ((k + 4) * 32768 + b)), (thin e (k + 4) (stat e s i (k + 4)) (A (S ((k + 4) * 32768 + b) + q)) (part d (A (S ((k + 4) * 32768 + b) + q))) + 2) ≤
        (mix i fun n => error ((k + 4) * 32768 + b) n (Mfine e (k + 4))) -
          (∑ q ∈ range (size ((k + 4) * 32768 + b)), thin e (k + 4) (V k) (A (S ((k + 4) * 32768 + b) + q)) (part d (A (S ((k + 4) * 32768 + b) + q)))) / 2 ^ 30 := by
      have u := U (k + 4) (small_lt k2 _ _ rfl) b hb 4 (by simp)
      --> u : ∀ (q : ℕ), Mfrom 4 + (S ((k + 4) * 32768 + b) - Mfrom 4 + q) = S ((k + 4) * 32768 + b) + q
      simp only [error, V, Nat.cast_sum, mix_sum, sum_div, thin, K, forall_const]
      rw [← sum_sub_distrib]
      refine sum_le_sum fun q h => ?_
      --> q : ℕ;  h : q ∈ range (size ((k + 4) * 32768 + b))  ⊢ (long)
      have g := G (k + 4) (small_lt k2 _ _ rfl) q h
      --> g : Mgroup (A (S ((k + 4) * 32768 + b) + q)) = k + 4  ⊢ (long)
      by_cases v : A (S ((k + 4) * 32768 + b) + q) < Mfrom (k + 4) + Mn e (k + 4) <;> simp only [both, srt, u, g, v, if_true, if_false, Nat.div_one, P, (wl ..).ne, Nat.reduceDiv]
      swap
      --> v : ¬A (S ((k + 4) * 32768 + b) + q) < Mfrom (k + 4) + Mn e (k + 4)
      --> ⊢ 0 + 2 ≤ (mix i fun x => ↑2147483648) - 0 / 2 ^ 30
      · simp only [mix, Mlerp]; push_cast; /-> ⊢ 0 + 2 ≤ ((1024 - ↑(Mshare i)) * 2147483648 + ↑(Mshare i) * 2147483648) / 1024 / 2 ^ 30 - 0 / 2 ^ 30 -/ linarith only
      --> v : A (S ((k + 4) * 32768 + b) + q) < Mfrom (k + 4) + Mn e (k + 4)  ⊢ (long)
      have t := wl e (S ((k + 4) * 32768 + b) - Mfrom 4 + q)
      --> t : word e (S ((k + 4) * 32768 + b) - Mfrom 4 + q) < 255  ⊢ (long)
      rw [hw _ _ (by rw [u, g]; exact small_lt k2 _ _ rfl), u, g] at t ⊢
      --> t : truth (part d (A (S ((k + 4) * 32768 + b) + q))) e s ((k + 4) % 2) (A (S ((k + 4) * 32768 + b) + q) % 2) < 255
      --> ⊢ (long)
      rw [F (k + 4) (small_lt k2 _ _ rfl) q h _ (Nat.mod_lt _ two_pos)]
      simp only [stat, K, if_false] at t ⊢
      --> t : truth (part d (A (S ((k + 4) * 32768 + b) + q))) e s k (A (S ((k + 4) * 32768 + b) + q) % 2) < 255
      --> ⊢ (long)
      generalize part d _ = d, A _ % 2 = f at t ⊢
      --> hk : ∀ (n : ℕ), key n = Mkey (part d✝ n) (Mgroup n)
      --> B : ∀ g < 7, ∀ b < 32768, ∀ (h : ℕ), h = g * 32768 + b → ∀ q < size h, Mgroup (A (S h + q)) = g ∧ Mkey (part d✝ (A (S h + q))) g = b
      --> T : ∀ g < 7, ∀ b < 32768, S (g * 32768) ≤ S (g * 32768 + b) ∧ ∀ (e : ℕ) (F : ℕ → Draw → ℝ), tot d✝ e g (b + 1) F = tot d✝ e g b F + (∑ x ∈ range (size (g * 32768 + b)), thin e g F (A (S (g * 32768 + b) + x)) (part d✝ (A (S (g * 32768 + b) + x)))) / ↑(Mn e g)
      --> hf : ∀ (p f : ℕ), f < 2 → Mgroup (A p) < 6 → fast (2 * p + f) = rough (part d✝ (A p)) s (Mgroup (A p) % 2) f
      --> hw : ∀ (e p : ℕ), Mgroup (A (Mfrom 4 + p)) < 6 → word e p = truth (part d✝ (A (Mfrom 4 + p))) e s (Mgroup (A (Mfrom 4 + p)) % 2) (A (Mfrom 4 + p) % 2)
      --> tk : ∀ (p : ℕ), ticket p = if key (A (Mfrom 6 + p)) = 0 then 0 else Mc (Mword (part d✝ (A (Mfrom 6 + p))) 2 s 0 0)
      --> Q : ∀ k < 2, ∀ b < 32768, ∀ (cap : ℕ), ↑(refund k b cap) ≤ tot d✝ e (k + 4) b (V k)
      --> ih : b < 32768 → 4 + tots d✝ e s i k b + tot d✝ e (k + 4) b (V k) / 2 ^ 30 ≤ …
      --> F : ∀ g < 6, ∀ q ∈ range (size (g * 32768 + b)), ∀ f < 2, … = rough (part d✝ (A (S (g * 32768 + b) + q))) s (g % 2) f
      --> a0 : ∀ (n t : ℕ), t < 4 → n < MW + 1 → rgh (k * 32768 + b) n t = ∑ q ∈ range (size (k * 32768 + b)), ∑ f ∈ range 2, Mgam e t * Mdef n (Mbyte (rough (part d✝ (A (S (k * 32768 + b) + q))) s k f) (Muse e t))
      --> a1 : ∑ q ∈ range (size (k * 32768 + b)), stat e s i k (A (S (k * 32768 + b) + q) % 2) (part d✝ (A (S (k * 32768 + b) + q))) = …
      --> a2 : ∑ q ∈ range (size ((k + 2) * 32768 + b)), stat e s i (k + 2) … (part d✝ (A (S ((k + 2) * 32768 + b) + q))) ≤ …
      --> f : ℕ;  t : truth d e s k f < 255  ⊢ (long)
      have z := err.eq_1 d e s i k f
      --> z : err d e s i k f = ↑(Mc (i + 1) - Mc (truth d e s k f)) / ↑(Mc (i + 1)) - guess d e s i k f
      --> ⊢ (long)
      generalize truth .. = x, err .. = y at t z
      --> x : ℕ;  y : ℝ;  t : x < 255;  z : y = ↑(Mc (i + 1) - Mc x) / ↑(Mc (i + 1)) - guess d e s i k f
      --> ⊢ y + 0.7 * ↑(Mrate e k) / ↑(Mn e (k + 4)) * y ^ 2 + 2 ≤ (mix i fun x_1 => ↑(2147483648 - ctl e x_1 0 (rough d s k f) + (ctl e x_1 2 (rough d s k f) + one (x_1 * 256 + x) / 4294967296) + one (x_1 * 256 + x) % 4294967296 + Msq (ctl e x_1 0 (rough d s k f)) (ctl e x_1 2 (rough d s k f) + one (x_1 * 256 + x) / 4294967296) (one (x_1 * 256 + x) % 4294967296) (Mfine e (k + 4)))) - ↑(ovr x) / 2 ^ 30
      simp only [ovr, t.ne, if_false, w]
      --> ⊢ … ≤ … - ↑(((1024 - Mshare i) * (Mcentre (Mleft i) x + Mradius (Mleft i) x) + Mshare i * (Mcentre (Mleft i + 1) x + Mradius (Mleft i + 1) x)) / 1024 - Mexact i x) / 2 ^ 30
      replace t := t.step
      --> t : x < Nat.succ 255
      have f := fine_ge e (k + 4)
      --> z : y = ↑(Mc (i + 1) - Mc x) / ↑(Mc (i + 1)) - guess d e s i k f✝
      --> f : (if k + 4 < 2 then 0.515 * 2 ^ 18 else 0.7 * 2 ^ 20) * ↑(Mrate e ((k + 4) % 2)) / ↑(Mn e (k + 4)) ≤ ↑(Mfine e (k + 4))
      --> ⊢ … ≤ (mix i fun x_1 => ↑(2147483648 - ctl e x_1 0 (rough d s k f✝) + (ctl e x_1 2 (rough d s k f✝) + one (x_1 * 256 + x) / 4294967296) + one (x_1 * 256 + x) % 4294967296 + Msq (ctl e x_1 0 (rough d s k f✝)) (ctl e x_1 2 (rough d s k f✝) + one (x_1 * 256 + x) / 4294967296) (one (x_1 * 256 + x) % 4294967296) (Mfine e (k + 4)))) - …
      simp only [K, if_false, guess] at f z
      --> z : y = … - mix i fun n => ↑(ctl e n 0 (rough d s k f✝)) - ↑(ctl e n 2 (rough d s k f✝))
      --> f : 0.7 * 2 ^ 20 * ↑(Mrate e k) / ↑(Mn e (k + 4)) ≤ ↑(Mfine e (k + 4))
      generalize rough .. = w at z
      --> z : y = ↑(Mc (i + 1) - Mc x) / ↑(Mc (i + 1)) - mix i fun n => ↑(ctl e n 0 w) - ↑(ctl e n 2 w)
      --> ⊢ … ≤ (mix i fun x_1 => ↑(2147483648 - ctl e x_1 0 w + (ctl e x_1 2 w + one (x_1 * 256 + x) / 4294967296) + one (x_1 * 256 + x) % 4294967296 + Msq (ctl e x_1 0 w) (ctl e x_1 2 w + one (x_1 * 256 + x) / 4294967296) (one (x_1 * 256 + x) % 4294967296) (Mfine e (k + 4)))) - …
      have := mix_sq H hi (ctl e · 0 w) (fun n => ctl e n 2 w + Mcentre n x) (Mradius · x) (Mfine e (k + 4)) (x := y) (by
        --> ⊢ |y - mix i fun n => ↑(ctl e n 2 w + Mcentre n x) - ↑(ctl e n 0 w)| ≤ mix i fun x_1 => ↑(Mradius x_1 x)
        have := cen x t
        --> this : |↑(Mc (i + 1) - Mc x) / ↑(Mc (i + 1)) * 1073741824 - Mlerp i ↑(Mcentre (Mleft i) x) ↑(Mcentre (Mleft i + 1) x)| ≤ Mlerp i ↑(Mradius (Mleft i) x) ↑(Mradius (Mleft i + 1) x)
        simp only [z, mix, Mlerp, abs_le, Nat.cast_add] at this ⊢
        constructor <;> linarith only [this.1, this.2])
      --> this : ↑(Mfine e (k + 4)) / 2 ^ 20 * y ^ 2 ≤ mix i fun n => ↑(Msq (ctl e n 0 w) (ctl e n 2 w + Mcentre n x) (Mradius n x) (Mfine e (k + 4)))
      grw [← mix_mono H hi (F := fun n => 2147483648 - ctl e n 0 w + (ctl e n 2 w + Mcentre n x) + Mradius n x + Msq (ctl e n 0 w) (ctl e n 2 w + Mcentre n x) (Mradius n x) (Mfine e (k + 4)))]
      --> ⊢ … ≤ (mix i fun n => 2147483648 - ↑(ctl e n 0 w) + (↑(ctl e n 2 w) + ↑(Mcentre n x)) + ↑(Mradius n x) + ↑(Msq (ctl e n 0 w) (ctl e n 2 w + Mcentre n x) (Mradius n x) (Mfine e (k + 4)))) - …
      · have O := over_le H hi t
        --> O : ↑(((1024 - Mshare i) * (Mcentre (Mleft i) x + Mradius (Mleft i) x) + Mshare i * (Mcentre (Mleft i + 1) x + Mradius (Mleft i + 1) x)) / 1024 - Mexact i x) ≤ 2 ^ 30 * ((mix i fun n => ↑(Mcentre n x) + ↑(Mradius n x)) - ↑(Mc (i + 1) - Mc x) / ↑(Mc (i + 1)))
        simp only [mix, Mlerp] at this z O ⊢
        --> z : y = … - ((1024 - ↑(Mshare i)) * (↑(ctl e (Mleft i) 0 w) - ↑(ctl e (Mleft i) 2 w)) + ↑(Mshare i) * (↑(ctl e (Mleft i + 1) 0 w) - ↑(ctl e (Mleft i + 1) 2 w))) / 1024 / 2 ^ 30
        --> this : ↑(Mfine e (k + 4)) / 2 ^ 20 * y ^ 2 ≤ ((1024 - ↑(Mshare i)) * ↑(Msq (ctl e (Mleft i) 0 w) (ctl e (Mleft i) 2 w + Mcentre (Mleft i) x) (Mradius (Mleft i) x) (Mfine e (k + 4))) + ↑(Mshare i) * ↑(Msq (ctl e (Mleft i + 1) 0 w) (ctl e (Mleft i + 1) 2 w + Mcentre (Mleft i + 1) x) (Mradius (Mleft i + 1) x) (Mfine e (k + 4)))) / 1024 / 2 ^ 30
        --> O : … ≤ 2 ^ 30 * (((1024 - ↑(Mshare i)) * (↑(Mcentre (Mleft i) x) + ↑(Mradius (Mleft i) x)) + ↑(Mshare i) * (↑(Mcentre (Mleft i + 1) x) + ↑(Mradius (Mleft i + 1) x))) / 1024 / 2 ^ 30 - …)
        --> ⊢ (long)
        linear_combination this + z + y ^ 2 / 2 ^ 20 * f + O / 2 ^ 30
      --> ⊢ ∀ n < MW + 1, 2147483648 - ↑(ctl e n 0 w) + (↑(ctl e n 2 w) + ↑(Mcentre n x)) + ↑(Mradius n x) + ↑(Msq (ctl e n 0 w) (ctl e n 2 w + Mcentre n x) (Mradius n x) (Mfine e (k + 4))) ≤ ↑(2147483648 - ctl e n 0 w + (ctl e n 2 w + one (n * 256 + x) / 4294967296) + one (n * 256 + x) % 4294967296 + Msq (ctl e n 0 w) (ctl e n 2 w + one (n * 256 + x) / 4294967296) (one (n * 256 + x) % 4294967296) (Mfine e (k + 4)))
      intro n hn
      --> hn : n < MW + 1
      have r := (H.stats.2.2.2.1 n hn x t).2
      --> r : Mradius n x < 4294967296
      simp only [one, show (n * 256 + x) / 256 = n ∧ (n * 256 + x) % 256 = x by clear * - t; omega,
        mul_comm (Mcentre ..), Nat.mul_add_div r.pos, Nat.div_eq_of_lt r, Nat.mul_add_mod, Nat.mod_eq_of_lt r, add_zero, Nat.cast_add]
      --> ⊢ … ≤ ↑(2147483648 - ctl e n 0 w) + (↑(ctl e n 2 w) + ↑(Mcentre n x)) + ↑(Mradius n x) + ↑(Msq (ctl e n 0 w) (ctl e n 2 w + Mcentre n x) (Mradius n x) (Mfine e (k + 4)))
      grw [← sub_ge, Nat.cast_ofNat]
    have m := inv_n H he
    --> m : ∀ g < 6, (↑(Mn e g))⁻¹ = ↑(Mtimes e g) / (2 * ↑(MN (g % 2)))
    grw [← mix_mono H hi (F := fun n => Mtest.run plus minus k n b + plus k n (k * 32768 + b) - minus k n (k * 32768 + b))
      fun n _ => by rw [Mtest.run.eq_1 _ _ _ _ (b + 1)]; grw [if_neg (by simp), ← sub_ge]; /-> x✝ : n < MW + 1  ⊢ ↑(Mtest.run plus minus k n b) + ↑(plus k n (k * 32768 + b)) - ↑(minus k n (k * 32768 + b)) ≤ ↑(Mtest.run plus minus k n (b + 1 - 1) + plus k n (k * 32768 + (b + 1 - 1))) - ↑(minus k n (k * 32768 + (b + 1 - 1))) -/ simp only [add_tsub_cancel_right, Nat.cast_add, le_rfl]]
    --> ⊢ … ≤ (mix i fun n => ↑(Mtest.run plus minus k n b) + ↑(plus k n (k * 32768 + b)) - ↑(minus k n (k * 32768 + b))) / (2 * ↑(MN k))
    replace ih := ih hb
    --> ih : 4 + tots d e s i k b + tot d e (k + 4) b (V k) / 2 ^ 30 ≤ (mix i fun x => ↑(Mtest.run plus minus k x b)) / (2 * ↑(MN k))
    rw [tots] at ih
    --> ih : 4 + (tot d e k b (stat e s i k) + tot d e (k + 2) b (stat e s i (k + 2)) + tot d e (k + 4) b (stat e s i (k + 4))) + tot d e (k + 4) b (V k) / 2 ^ 30 ≤ …
    simp only [tots, (T k (k2.trans (by decide)) b hb).2, (T (k + 2) (small_lt k2 _ _ rfl) b hb).2, (T (k + 4) (small_lt k2 _ _ rfl) b hb).2,
      Z.1.2, Z.2.2, plus, minus, Nat.add_one_ne_zero, if_false, add_tsub_cancel_right,
      show k * 32768 + b + 65536 = (k + 2) * 32768 + b ∧ k * 32768 + b + 131072 = (k + 4) * 32768 + b by clear * -; omega]
    rw [Z.1.1]
    exact mix_step ih a1 a2 (sum_add_distrib.ge.trans a3) (by rw [m (k + 2) (small_lt k2 _ _ rfl), K.2.1]) (by rw [m (k + 4) (small_lt k2 _ _ rfl), K.2.2.1])
  let G (b) := ∑ j ∈ range b, want (Mtype j)
  have G1 (j m) (hj : j < 1057) (hm : m ≤ 31) : G (31 * j) + rise j m = G (31 * j + m) := by
    simp only [G, sum_range_add, rise, Mmixed, hj.ne, if_false]
    --> ⊢ (∑ j ∈ range (31 * j), want (Mtype j) + if (∑ q ∈ range 31, if Mtype (31 * j + q) = Mtype (31 * j) then 0 else 1) = 0 then m * want (Mtype (31 * j)) else ∑ q ∈ range m, want (Mtype (31 * j + q))) = ∑ j ∈ range (31 * j), want (Mtype j) + ∑ q ∈ range m, want (Mtype (31 * j + q))
    refine congrArg _ (ite_eq_right_iff.2 fun h => ?_)
    --> h : (∑ q ∈ range 31, if Mtype (31 * j + q) = Mtype (31 * j) then 0 else 1) = 0
    --> ⊢ m * want (Mtype (31 * j)) = ∑ q ∈ range m, want (Mtype (31 * j + q))
    rw [sum_eq_card_nsmul fun q u => congrArg want (a₂ := Mtype (31 * j)) (by simpa using sum_eq_zero_iff.1 h q (range_mono hm u)), card_range, smul_eq_mul]
  have G2 (j) (hj : j < 1057) : Mtest.goals rise j = G (31 * j) := by
    induction j with rw [Mtest.goals]
    --> hj : 0 < 1057  ⊢ (if 0 = 0 then 0 else Mtest.goals rise (0 - 1) + rise (0 - 1) 31) = G (31 * 0)
    | zero => rfl
    --> ih : j < 1057 → Mtest.goals rise j = G (31 * j);  hj : j + 1 < 1057
    --> ⊢ (if j + 1 = 0 then 0 else Mtest.goals rise (j + 1 - 1) + rise (j + 1 - 1) 31) = G (31 * (j + 1))
    | succ j ih => rw [if_neg j.succ_ne_zero, add_tsub_cancel_right, ih hj.le, G1 j 31 hj.le le_rfl, mul_add_one]
  intro b hb
  --> b : ℕ;  hb : b < 32767
  obtain ⟨j, hj, q, hq, u⟩ : ∃ j < 1057, ∃ q < 31, 31 * j + q = b := by clear * - hb; exact ⟨b / 31, by omega, b % 31, by omega⟩
  have G3 : gl j q = G (b + 1) := by simp only [gl, G2 j hj, G1 j (q + 1) hj hq, ← add_assoc, u]
  have G4 : goal e s i (b + 1) * Mmul ≤ 2 ^ 35 * G (b + 1) := by
    simp only [goal, G, sum_mul, mul_sum, want]; /-> ⊢ ∑ i_1 ∈ range (b + 1), Mu (Mtype i_1) (min e MK) s (i + 1) * Mmul ≤ ∑ i_1 ∈ range (b + 1), 2 ^ 35 * ((Mu (Mtype i_1) (min e MK) s (i + 1) * Mmul + 34359738367) / 34359738368) -/ exact sum_le_sum fun _ _ => by clear * -; /-> ⊢ Mu (Mtype x✝) (min e MK) s (i + 1) * Mmul ≤ 2 ^ 35 * ((Mu (Mtype x✝) (min e MK) s (i + 1) * Mmul + 34359738367) / 34359738368) -/ omega
  let r (k a cap) := 4398046511104 + 1024 * refund k (a + 1) cap
  replace h : G (b + 1) = 0 ∨ ∃ a ≤ b, ∃ cap, Pass t (r 0 a cap) (r 1 a cap) (lck 0 b + G (b + 1)) (lck 1 b + G (b + 1)) := by
    have W {x y a cap} (h : worst x y (refund 0 (a + 1) cap) (refund 1 (a + 1) cap) = 0) : Pass t (r 0 a cap) (r 1 a cap) x y :=
      (Nat.add_eq_zero_iff.1 h).imp Nat.le_of_sub_eq_zero Nat.le_of_sub_eq_zero
    hide_value r worst
    rw [← G3, ← u]
    --> ⊢ gl j q = 0 ∨ ∃ a ≤ 31 * j + q, ∃ cap, Pass t (r 0 a cap) (r 1 a cap) (lck 0 (31 * j + q) + gl j q) (lck 1 (31 * j + q) + gl j q)
    obtain h | h := (or_iff_not_imp_right.2 (ite_eq_left_iff.1 (all h hj)))
    --> h : ∑ q ∈ range 31, slow j q = 0
    · exact (yes (all h hq)).imp_right fun h => ⟨_, le_rfl, h.elim (⟨_, W ·⟩) (⟨_, W ·⟩)⟩
    --> h : quick j = 0
    simp only [quick, Nat.add_eq_zero_iff] at h
    --> h : (Mmixed j = 0 ∧ worst (lck 0 (31 * j) + slop 0 j + gl j 0) (lck 1 (31 * j) + slop 1 j + gl j 0) (refund 0 (31 * j + 1) 0) (refund 1 (31 * j + 1) 0) = 0) ∧ worst (lck 0 (31 * j + 30) + slop 0 j + gl j 30) (lck 1 (31 * j + 30) + slop 1 j + gl j 30) (refund 0 (31 * j + 1) 0) (refund 1 (31 * j + 1) 0) = 0
    have v := Nat.sub_add_cancel (Nat.le_of_lt_succ hq)
    --> v : 30 - q + q = 30
    refine .inr ⟨_, le_self_add, _, .mid (fun k => lck k (31 * j) + slop k j + gl j 0) (fun k => lck k (31 * j + 30) + slop k j + gl j 30)
      (lck · (31 * j + q) + gl j q) (W h.1.2) (W h.2) v fun k => ?_⟩
    --> k : ℕ
    --> ⊢ 30 * (lck k (31 * j + q) + gl j q) ≤ (30 - q) * (lck k (31 * j) + slop k j + gl j 0) + q * (lck k (31 * j + 30) + slop k j + gl j 30)
    have B (n) := tsub_le_iff_right.1 (show _ ≤ bump n j from single_le_sum_of_canonicallyOrdered (f := fun q => 30 * coarse n (31 * j + q) - _) (mem_range.2 hq))
    --> B : ∀ (n : ℕ), 30 * coarse n (31 * j + q) ≤ bump n j + ((30 - q) * coarse n (31 * j) + q * coarse n (31 * j + 30))
    have z : _ < 30 * slop k j := Nat.lt_mul_div_succ _ (by simp)
    --> z : (1024 - w) * bump (n + k) j + w * bump (n + 2 + k) j < 30 * slop k j
    simp only [lck, gl]
    generalize 1024 * base = x, Mtest.goals rise j = y, 1024 - w = u at z ⊢
    --> x y u : ℕ;  z : u * bump (n + k) j + w * bump (n + 2 + k) j < 30 * slop k j
    --> ⊢ 30 * (u * coarse (n + k) (31 * j + q) + w * coarse (n + 2 + k) (31 * j + q) + x + (y + rise j (q + 1))) ≤ (30 - q) * (u * coarse (n + k) (31 * j) + w * coarse (n + 2 + k) (31 * j) + x + slop k j + (y + rise j (0 + 1))) + q * (u * coarse (n + k) (31 * j + 30) + w * coarse (n + 2 + k) (31 * j + 30) + x + slop k j + (y + rise j (30 + 1)))
    simp only [rise, h.1.1, if_true]
    --> ⊢ 30 * (… + (y + (q + 1) * want (Mtype (31 * j)))) ≤ (30 - q) * (… + (y + (0 + 1) * want (Mtype (31 * j)))) + q * (… + (y + (30 + 1) * want (Mtype (31 * j))))
    clear * - B z v
    hide_value slop want bump coarse
    linear_combination u * B (n + k) + w * B (n + 2 + k) + z + (x + slop k j + y + want (Mtype (31 * j))) * v.symm
  clear G1 G2 G3
  generalize G _ = y at h G4
  --> y : ℕ;  h : y = 0 ∨ ∃ a ≤ b, ∃ cap, Pass t (r 0 a cap) (r 1 a cap) (lck 0 b + y) (lck 1 b + y)
  --> G4 : goal e s i (b + 1) * Mmul ≤ 2 ^ 35 * y
  refine h.imp (fun h => by simpa [h, Mmul] using G4) fun ⟨a, ha, cap, p, q⟩ => ?_
  --> hq : q✝ < 31;  u : 31 * j + q✝ = b
  --> x✝ : ∃ a ≤ b, ∃ cap, Pass t (r 0 a cap) (r 1 a cap) (lck 0 b + y) (lck 1 b + y);  a : ℕ;  ha : a ≤ b
  --> cap : ℕ;  p : lck 0 b + y ≤ r 0 a cap
  --> q : (65536 - t) * (lck 0 b + y) + t * (lck 1 b + y) ≤ (65536 - t) * r 0 a cap + t * r 1 a cap
  --> ⊢ lack d e s i o 0 b ≤ 0 ∧ ↑(65536 - Mtime (e + 1)) * lack d e s i o 0 b + ↑(Mtime (e + 1)) * lack d e s i o 1 b ≤ 0
  have L (k) (k2 : k < 2) : 2 ^ 40 * lack d e s i o k b + r k a cap ≤ lck k b + y := by
    simp only [r]; push_cast
    --> ⊢ 2 ^ 40 * lack d e s i o k b + (4398046511104 + 1024 * ↑(refund k (a + 1) cap)) ≤ ↑(lck k b) + ↑y
    grw [Q k k2 _ (by clear * - ha hb; omega), tot_mono (V k) (fun _ _ => Nat.cast_nonneg _) (Nat.add_le_add_right ha 1)]
    --> ⊢ 2 ^ 40 * lack d e s i o k b + (4398046511104 + 1024 * tot d e (k + 4) (b + 1) (V k)) ≤ ↑(lck k b) + ↑y
    have C (n) (hn : n < MW + 1) : Mtest.run plus minus k n (b + 1) / (2 * MN k) - 1 - (2 ^ 30 - Mmean e s n) * Msure b / 2 ^ 31 ≤ (coarse (2 * n + k) b : ℝ) := by
      simp only [coarse, rows, show ((2 * n + k) * 32767 + b) / 32767 = 2 * n + k ∧ ((2 * n + k) * 32767 + b) % 32767 = b ∧
        (2 * n + k) % 2 = k ∧ (2 * n + k) / 2 = n by clear * - k2 hb; omega]
      --> ⊢ … ≤ ↑(Mtest.run plus minus k n (b + 1) / (2 * MN k) - (1073741824 - Mmean e s n) * Msure b / 2147483648)
      grw [← sub_ge, ← div_gt, Nat.cast_div_le]
      --> ⊢ … ≤ ↑(Mtest.run plus minus k n (b + 1)) / ↑(2 * MN k) - 1 - ↑((1073741824 - Mmean e s n) * Msure b) / ↑2147483648
      norm_num [-CharP.cast_eq_zero, mean s hs n hn]
    replace C := mix_mono H hi C
    --> C : (mix i fun n => …) ≤ mix i fun n => ↑(coarse (2 * n + k) b)
    have r := R k k2 (b + 1) (by clear * - hb; /-> ⊢ b + 1 < 32768 -/ omega)
    --> h : y = 0 ∨ ∃ a ≤ b, ∃ cap, Pass t (r✝ 0 a cap) (r✝ 1 a cap) (lck 0 b + y) (lck 1 b + y)
    --> x✝ : ∃ a ≤ b, ∃ cap, Pass t (r✝ 0 a cap) (r✝ 1 a cap) (lck 0 b + y) (lck 1 b + y)
    --> p : lck 0 b + y ≤ r✝ 0 a cap
    --> q : (65536 - t) * (lck 0 b + y) + t * (lck 1 b + y) ≤ (65536 - t) * r✝ 0 a cap + t * r✝ 1 a cap
    --> r : 4 + tots d e s i k (b + 1) + tot d e (k + 4) (b + 1) (V k) / 2 ^ 30 ≤ (mix i fun x => ↑(Mtest.run plus minus k x (b + 1))) / (2 * ↑(MN k))
    push_cast [lck, base, w, w1, n]
    --> ⊢ … ≤ (1024 - ↑(Mshare i)) * ↑(coarse (2 * Mleft i + k) b) + ↑(Mshare i) * ↑(coarse (2 * Mleft i + 2 + k) b) + 1024 * (↑(o / Mlam e) + 9) + ↑y
    grw [← div_gt]
    --> ⊢ … ≤ … + 1024 * (↑o / ↑(Mlam e) - 1 + 9) + ↑y
    simp only [lack, mix, Mlerp, mul_add, mul_one] at C r ⊢
    --> r : … ≤ ((1024 - ↑(Mshare i)) * ↑(Mtest.run plus minus k (Mleft i) (b + 1)) + ↑(Mshare i) * ↑(Mtest.run plus minus k (Mleft i + 1) (b + 1))) / 1024 / 2 ^ 30 / (2 * ↑(MN k))
    --> ⊢ 2 ^ 40 * (tots d e s i k (b + 1) - (1 - ((1024 - ↑(Mshare i)) * ↑(Mmean e s (Mleft i)) + ↑(Mshare i) * ↑(Mmean e s (Mleft i + 1))) / 1024 / 2 ^ 30) * ↑(Msure b) / 2 ^ 31) + 2 ^ 40 * (↑o / 2 ^ 30 / ↑(Mlam e)) + 2 ^ 40 * (↑(goal e s i (b + 1)) * ↑Mmul / 2 ^ 75) + … ≤ … + (1024 * (↑o / ↑(Mlam e) - 1) + 1024 * 9) + ↑y
    rify at G4
    --> G4 : ↑(goal e s i (b + 1)) * ↑Mmul ≤ 2 ^ 35 * ↑y
    clear * - r C G4
    hide_value coarse V plus minus
    linear_combination 2 ^ 40 * (r + C) + G4 / 2 ^ 35
  change _ ∧ (65536 - t : ℕ) * _ + t * _ ≤ (0 : ℝ)
  --> ⊢ lack d e s i o 0 b ≤ 0 ∧ ↑(65536 - t) * lack d e s i o 0 b + ↑t * lack d e s i o 1 b ≤ 0
  hide_value r lck
  clear * - L p q
  generalize 65536 - t = u at q
  --> u : ℕ;  q : u * (lck 0 b + y) + t * (lck 1 b + y) ≤ u * r 0 a cap + t * r 1 a cap
  --> ⊢ lack d e s i o 0 b ≤ 0 ∧ ↑u * lack d e s i o 0 b + ↑t * lack d e s i o 1 b ≤ 0
  rify at p q
  --> p : ↑(lck 0 b) + ↑y ≤ ↑(r 0 a cap)
  --> q : ↑u * (↑(lck 0 b) + ↑y) + ↑t * (↑(lck 1 b) + ↑y) ≤ ↑u * ↑(r 0 a cap) + ↑t * ↑(r 1 a cap)
  exact ⟨by linarith only [L 0 two_pos, p], by linear_combination ((u : ℝ) * L 0 two_pos + (t : ℝ) * L 1 one_lt_two + q) / 2 ^ 40⟩

end

end GT.Mc

end

section -- Alg.Quad



/-! The trapezoid rule for a Gaussian in `log Y` times a regular function. -/

namespace GT.Lev
open Finset Real Half Plant MeasureTheory
open Law (Hol le_exp)

noncomputable section

def Reg (C : ℝ) (f : ℝ → ℝ) : Prop := ∃ φ, Hol 1.5 C 0 φ ∧ ∀ v : ℝ, φ v = f (exp v)

theorem norm_le_re {z : ℂ} (h : |z.im| < 1.5) : ‖z.exp‖ / 25 ≤ z.exp.re := by
  have := pi_gt_d2
  --> this : 3.14 < π
  grw [Complex.norm_exp, Complex.exp_re, ← cos_abs, ← one_sub_mul_le_cos (abs_nonneg _) (by linarith), h, ← this]
  --> ⊢ rexp z.re / 25 ≤ rexp z.re * (1 - 2 / 3.14 * 1.5)
  linarith [exp_pos z.re]

namespace Reg
variable {C C' : ℝ} {f g : ℝ → ℝ}

theorem const {c} (h : 0 ≤ c) : Reg c fun _ => c := ⟨_, (Hol.const c).mono (by simp [abs_of_nonneg h]), fun _ => rfl⟩

theorem add : Reg C f → Reg C' g → Reg (C + C') fun Y => f Y + g Y
  | ⟨_, a, b⟩, ⟨_, c, d⟩ => ⟨_, a.add c, by simp [b, d]⟩

theorem sub : Reg C f → Reg C' g → Reg (C + C') fun Y => f Y - g Y
  | ⟨_, a, b⟩, ⟨_, c, d⟩ => ⟨_, a.sub c, by simp [b, d]⟩

theorem mul : Reg C f → Reg C' g → Reg (C * C') fun Y => f Y * g Y
  | ⟨_, a, b⟩, ⟨_, c, d⟩ => ⟨_, (a.mul c).mono le_rfl, by simp [b, d]⟩

theorem sum {n} {C : ℕ → ℝ} {f : ℕ → _} (h : ∀ i < n, Reg (C i) (f i)) : Reg (∑ i ∈ range n, C i) fun Y => ∑ i ∈ range n, f i Y := by
  induction n with
  --> h : ∀ i < 0, Reg (C i) (f i)  ⊢ Reg (∑ i ∈ range 0, C i) fun Y => ∑ i ∈ range 0, f i Y
  | zero => exact const le_rfl
  --> ih : (∀ i < n, Reg (C i) (f i)) → Reg (∑ i ∈ range n, C i) fun Y => ∑ i ∈ range n, f i Y
  --> h : ∀ i < n + 1, Reg (C i) (f i)
  --> ⊢ Reg (∑ i ∈ range (n + 1), C i) fun Y => ∑ i ∈ range (n + 1), f i Y
  | succ n ih => simpa only [sum_range_succ] using (ih fun i k => h i k.step).add (h n n.lt_succ_self)

theorem mix {n s} {τ : ℕ → ℝ} (h : ∀ t < n, 0 < τ t) (hs : s < 2) (c) : Reg (∑ t ∈ range n, |c t| * (25 / τ t ^ s)) (mix n τ c s) := by
  refine sum fun t k => mul ⟨_, (Hol.const (c t)).mono (by simp), fun _ => rfl⟩
    ⟨fun z => z.exp ^ s * .exp (-(τ t * z.exp)), fun z l => ⟨by fun_prop, ?_⟩, by simp⟩
  --> t : ℕ;  k : t < n;  z : ℂ;  l : |z.im| < 1.5
  --> ⊢ ‖(fun z => Complex.exp z ^ s * Complex.exp (-(↑(τ t) * Complex.exp z))) z‖ ≤ 25 / τ t ^ s * rexp (0 * z.re)
  have := h t k
  --> this : 0 < τ t
  grw [norm_mul, norm_pow, Complex.norm_exp (-_), Complex.neg_re, Complex.re_ofReal_mul, ← norm_le_re l, exp_neg, zero_mul, exp_zero, ← add_one_le_exp]
  --> ⊢ ‖Complex.exp z‖ ^ s * (τ t * (‖Complex.exp z‖ / 25) + 1)⁻¹ ≤ 25 / τ t ^ s * 1
  interval_cases s <;> field_simp <;> linarith [mul_nonneg this.le (norm_nonneg z.exp)]

theorem pr {c : ℝ} (h : 0 < c) (s) : Reg 25 fun Y => pr (Y / c) s := by
  refine ⟨fun z => (z.exp / c) ^ s.toNat / (1 + z.exp / c), fun z l => ?_, by simp [Plant.pr, ← pow_toNat]⟩
  --> z : ℂ;  l : |z.im| < 1.5
  --> ⊢ DifferentiableAt ℂ (fun z => (Complex.exp z / ↑c) ^ s.toNat / (1 + Complex.exp z / ↑c)) z ∧ ‖(fun z => (Complex.exp z / ↑c) ^ s.toNat / (1 + Complex.exp z / ↑c)) z‖ ≤ 25 * rexp (0 * z.re)
  have : 1 + ‖z.exp‖ / 25 / c ≤ ‖1 + z.exp / c‖ := by grw [norm_le_re l, ← Complex.re_le_norm]; /-> ⊢ 1 + (Complex.exp z).re / c ≤ (1 + Complex.exp z / ↑c).re -/ simp
  refine ⟨.fun_div (by fun_prop) (by fun_prop) (norm_pos_iff.1 (this.trans_lt' (by positivity))), ?_⟩
  --> ⊢ ‖(fun z => (Complex.exp z / ↑c) ^ s.toNat / (1 + Complex.exp z / ↑c)) z‖ ≤ 25 * rexp (0 * z.re)
  grw [norm_div, ← this, norm_pow, norm_div, Complex.norm_of_nonneg h.le, zero_mul, exp_zero]
  --> ⊢ (‖Complex.exp z‖ / c) ^ s.toNat / (1 + ‖Complex.exp z‖ / 25 / c) ≤ 25 * 1
  cases s <;> dsimp only [Bool.toNat, cond] <;> field_simp <;> linarith [norm_nonneg z.exp]

theorem cont : Reg C f → Continuous fun v => f (exp v)
  | ⟨_, a, b⟩ => (Complex.continuous_re.comp (a.continuous (by norm_num))).congr (by simp [b])

theorem gauss (h : Reg C f) {x a b} (k : a + 6 ≤ x ∧ x + 6 ≤ b) : |(∫ v in Set.Ioc a b, exp (-2 * (v - x) ^ 2) * f (exp v)) -
    0.1 * ∑ j ∈ range 160, exp (-2 * (j * 0.1 - 80 * 0.1) ^ 2) * f (exp (j * 0.1 - 80 * 0.1 + x))| ≤ 1e-28 * C := by
  obtain ⟨φ, h, e⟩ := h
  --> φ : ℂ → ℂ;  h : Hol 1.5 C 0 φ;  e : ∀ (v : ℝ), φ ↑v = ↑(f (rexp v))
  have C0 := h.nonneg (by norm_num)
  --> C0 : 0 ≤ C
  have g (θ : ℝ) (k : θ ^ 2 = 144) : Hol 1.5 (exp 23 * C) θ fun z => .exp (-2 * z ^ 2) * φ (z + x) := by
    refine (Hol.mul (C := exp 23) (θ := θ) (fun z l => ⟨by fun_prop, ?_⟩) (h.move x)).mono (by simp)
    --> z : ℂ;  l : |z.im| < 1.5  ⊢ ‖Complex.exp (-2 * z ^ 2)‖ ≤ rexp 23 * rexp (θ * z.re)
    rw [abs_lt] at l
    --> l : -1.5 < z.im ∧ z.im < 1.5
    simp [Complex.norm_exp, ← exp_add, sq]; /-> ⊢ -(2 * (z.re * z.re - z.im * z.im)) ≤ 23 + θ * z.re -/ nlinarith only [l, k, sq_nonneg (4 * z.re + θ)]
  have d : Law.Decay .. := ⟨by simp, g 12 (by ring), g _ (by ring)⟩
  have t := d.sum_sub_integral (h := 0.1) (s := 1.45) (by norm_num) (by norm_num) (by norm_num) 80
  --> t : ‖↑0.1 * ∑ j ∈ range (2 * 80), Complex.exp (-2 * ↑(↑j * 0.1 - ↑80 * 0.1) ^ 2) * φ (↑(↑j * 0.1 - ↑80 * 0.1) + ↑x) - ∫ (u : ℝ), Complex.exp (-2 * ↑u ^ 2) * φ (↑u + ↑x)‖ ≤ rexp 23 * C * (2 * (0.1 + 1 / 12) / rexp (12 * (↑80 * 0.1)) + 4 / 12 / (rexp (2 * π * 1.45 / 0.1) - 1))
  have i := (d.integrable' (by norm_num)).re.comp_sub_right x
  --> i : Integrable (fun t => RCLike.re (Complex.exp (-2 * ↑(t - x) ^ 2) * φ (↑(t - x) + ↑x))) volume
  have r (v : ℝ) : .exp (-2 * v ^ 2) * φ (v + x) = (exp (-2 * v ^ 2) * f (exp (v + x)) : ℝ) := by simp [← e]
  rw [← integral_sub_right_eq_self _ x] at t
  --> t : ‖… - ∫ (x_1 : ℝ), Complex.exp (-2 * ↑(x_1 - x) ^ 2) * φ (↑(x_1 - x) + ↑x) ∂volume‖ ≤ …
  simp only [r, integral_complex_ofReal, sub_add_cancel, RCLike.re_to_complex, Complex.ofReal_re] at t i
  --> t : ‖↑0.1 * ∑ x_1 ∈ range (2 * 80), ↑(rexp (-2 * (↑x_1 * 0.1 - ↑80 * 0.1) ^ 2) * f (rexp (↑x_1 * 0.1 - ↑80 * 0.1 + x))) - ↑(∫ (x_1 : ℝ), rexp (-2 * (x_1 - x) ^ 2) * f (rexp x_1) ∂volume)‖ ≤ …
  --> i : Integrable (fun t => rexp (-2 * (t - x) ^ 2) * f (rexp t)) volume
  rw [← Complex.ofReal_sum, ← Complex.ofReal_mul, ← Complex.ofReal_sub, Complex.norm_real, ← integral_add_compl (measurableSet_Ioc (a := a) (b := b)) i] at t
  --> t : ‖0.1 * ∑ i ∈ range (2 * 80), rexp (-2 * (↑i * 0.1 - ↑80 * 0.1) ^ 2) * f (rexp (↑i * 0.1 - ↑80 * 0.1 + x)) - (∫ (x_1 : ℝ) in Set.Ioc a b, … ∂volume + ∫ (x_1 : ℝ) in (Set.Ioc a b)ᶜ, rexp (-2 * (x_1 - x) ^ 2) * f (rexp x_1) ∂volume)‖ ≤ …
  have u := Law.norm_integral_le_of_decay (C := C / exp 66) (g := fun v => (Set.Ioc a b)ᶜ.indicator (fun v => exp (-2 * (v - x) ^ 2) * f (exp v)) (v + x)) one_pos fun v => by
    --> v : ℝ  ⊢ ‖(Set.Ioc a b)ᶜ.indicator (fun v => …) (v + x)‖ ≤ C / rexp 66 * rexp (-1 * |v|)
    rw [Set.indicator]; split_ifs with l
    swap; rw [norm_zero]; /-> l : v + x ∉ (Set.Ioc a b)ᶜ  ⊢ 0 ≤ C / rexp 66 * rexp (-1 * |v|) -/ positivity
    --> l : v + x ∈ (Set.Ioc a b)ᶜ
    --> ⊢ ‖rexp (-2 * (v + x - x) ^ 2) * f (rexp (v + x))‖ ≤ C / rexp 66 * rexp (-1 * |v|)
    have : 6 ≤ |v| := by clear * - k l; grind
    grw [norm_mul, ← Complex.norm_real (f _), ← e, h.le (by norm_num), zero_mul, exp_zero, mul_one, mul_comm, div_mul_eq_mul_div, mul_div_assoc, ← exp_sub,
      norm_of_nonneg (exp_nonneg _)]
    --> ⊢ C * rexp (-2 * (v + x - x) ^ 2) ≤ C * rexp (-1 * |v| - 66)
    gcongr _ * exp ?_; /-> ⊢ -2 * (v + x - x) ^ 2 ≤ -1 * |v| - 66 -/ nlinarith only [this, sq_abs v]
  --> u : ‖∫ (u : ℝ), (Set.Ioc a b)ᶜ.indicator (fun v => rexp (-2 * (v - x) ^ 2) * f (rexp v)) (u + x)‖ ≤ C / rexp 66 * (2 / 1)
  rw [integral_add_right_eq_self, integral_indicator measurableSet_Ioc.compl] at u
  --> u : ‖∫ (x_1 : ℝ) in (Set.Ioc a b)ᶜ, rexp (-2 * (x_1 - x) ^ 2) * f (rexp x_1)‖ ≤ C / rexp 66 * (2 / 1)
  refine le_of_eq_of_le (by rw [abs_sub_comm]; exact congrArg abs (by push_cast; ring)) ((norm_add_le_of_le t u).trans ?_)
  --> ⊢ rexp 23 * C * (2 * (0.1 + 1 / 12) / rexp (12 * (↑80 * 0.1)) + 4 / 12 / (rexp (2 * π * 1.45 / 0.1) - 1)) + C / rexp 66 * (2 / 1) ≤ 1e-28 * C
  have p : exp 23 * 1e29 ≤ exp (2 * π * 1.45 / 0.1) - 1 := by
    grw [← show 23 + 68 ≤ 2 * π * 1.45 / 0.1 by grw [← pi_gt_d2]; norm_num, exp_add, ← le_exp 68 (x := 68) (c := 2e29)]
    --> ⊢ rexp 23 * 1e29 ≤ rexp 23 * 2e29 - 1
    linarith only [add_one_le_exp 23]
  grw [← p, ← le_exp 66 (x := 66) (c := 4e28), show 12 * ((80 : ℕ) * 0.1) = (23 + 73 : ℝ) by norm_num, exp_add, ← le_exp 73 (x := 73) (c := 1e30)]
  --> ⊢ rexp 23 * C * (2 * (0.1 + 1 / 12) / (rexp 23 * 1e30) + 4 / 12 / (rexp 23 * 1e29)) + C / 4e28 * (2 / 1) ≤ 1e-28 * C
  field_simp; /-> ⊢ C * ((2 * (0.1 * 12 + 1) * 1e29 + 1e30 * 4) * 4e28 + 2 * 12 * 1e30 * 1e29) ≤ C * 12 * 1e30 * 1e29 * 4e28 * 1e-28 -/ linarith only [C0]

end Reg

end

end GT.Lev

end

section -- Gen2.Mc.Stat


/-! If a claim were false, a bet against it would show that the test rarely passes. -/

namespace GT.Mc
open MeasureTheory Finset Real Numerics Chance DE
open scoped ENNReal NNReal Plant

noncomputable section
set_option maxHeartbeats 1000000

variable {d d' : Draw} {b e i k n s : ℕ} {x u lo : ℝ} {M : Model} (H : McFacts)

def ticket (s : ℕ) (p : ℕ × ℕ) (d : Draw) : ℕ :=
  if Mslot p.1 = 0 then 0 else Mc (if p.2 % 3 = 0 then Mratio s (Mget p.1 2) (Mget p.2 2) (randint d 15 8388608) else 0)

theorem node_le (t) : Mnode t ≤ MK := by grw [Mnode, ← card_filter, card_filter_le, card_range]

theorem tick_eq : tick d s = ticket s (Mcity d 0 1, outer 0 1 (Mnode (randint d 14 65536)) 0 (2 * s) d) d := by
  rw [tick, Mkey, if_neg (lt_irrefl _), ticket]
  --> ⊢ (if Mslot (Mcity d 0 1) = 0 then 0 else Mc (Mword d 2 s 0 0)) = if Mslot ….1 = 0 then 0 else Mc (if (Mcity d 0 1, outer 0 1 (Mnode (randint d 14 65536)) 0 (2 * s) d).2 % 3 = 0 then Mratio s (Mget (Mcity d 0 1, outer 0 1 (Mnode (randint d 14 65536)) 0 (2 * s) d).1 2) (Mget (Mcity d 0 1, outer 0 1 (Mnode (randint d 14 65536)) 0 (2 * s) d).2 2) (randint d 15 8388608) else 0)
  by_cases h : Mslot (Mcity d 0 1) = 0
  --> h : Mslot (Mcity d 0 1) = 0
  · simp [h]
  --> h : ¬Mslot (Mcity d 0 1) = 0
  have a := link (fun k => h (by rw [Mslot, if_pos k])) rfl rfl rfl
  dsimp only at a
  simp only [Mword, Nat.div_self two_pos, if_true, a, outer, (node_le _).not_gt, if_false, h]

theorem Loc.of {α} {f : Draw → α} (h : ∀ d d', Mkey d = Mkey d' ∧ rough d = rough d' ∧ truth d = truth d' ∧ tick d = tick d' → f d = f d') :
    Loc f := fun d d' k => h d d' <| by
  --> ⊢ Mkey d = Mkey d' ∧ rough d = rough d' ∧ truth d = truth d' ∧ tick d = tick d'
  have h : Same (fun _ => True) d d' := fun i n _ => k i n
  --> h : Same (fun x => True) d d'
  have a (i) := k (i % 64) 281474976710656 (by omega) (by simp)
  --> a : ∀ (i : ℕ), randint d (i % 64) 281474976710656 = randint d' (i % 64) 281474976710656
  have b (c o p q) := h.outer (c := c) (o := o) p q (by simp)
  --> b : ∀ (c o : ℕ), c < 2 → o < 2 → Mcity d c o = Mcity d' c o ∧ ∀ (e f k : ℕ), outer c o e f k d = outer c o e f k d'
  have c : Mkey d = Mkey d' := by unfold Mkey; /-> ⊢ (fun g => if g < 6 then Mbin (Mcity d 0 0) (Mcity d 1 0) else Mslot (Mcity d 0 1)) = fun g => if g < 6 then Mbin (Mcity d' 0 0) (Mcity d' 1 0) else Mslot (Mcity d' 0 1) -/ simp [b]
  refine ⟨c, ?_, ?_, ?_⟩
  --> ⊢ rough d = rough d'
  · have p : Mfour d = Mfour d' := by unfold Mfour; simp -zeta only [a]
    have q : Mplant d = Mplant d' := by unfold Mplant; simp -zeta only [a]
    have r : Mtoss d = Mtoss d' := by unfold Mtoss; /-> ⊢ (fun k z t => have w := if z ≤ t then 0 else randint d (k % 64) 281474976710656; if z ≤ t then 0 else Mtype (w % 65536 * Mtail (z / 16) / 16777216) * 16384 + w / 17179869184) = fun k z t => have w := if z ≤ t then 0 else randint d' (k % 64) 281474976710656; if z ≤ t then 0 else Mtype (w % 65536 * Mtail (z / 16) / 16777216) * 16384 + w / 17179869184 -/ simp only [a]
    unfold rough Mthree Mmore Mplan
    rw [p, q, r, c]; repeat rw [a]
  --> ⊢ truth d = truth d'
  · unfold truth Mmate
    simp only [h.lane h h (by simp), fun n => k 14 (min n 131072) (by simp) (by simp)]
  --> ⊢ tick d = tick d'
  · ext s
    --> s : ℕ  ⊢ tick d s = tick d' s
    simp only [tick_eq, ticket, c, b 0 1 two_pos one_lt_two, k 14 65536 (by simp) (by simp), k 15 8388608 (by simp) (by simp)]

theorem int_le {f : Draw → ℝ} (h0 : ∀ d, 0 ≤ f d) : .ofReal (∫ d, f d ∂law) ≤ 𝐄 d, .ofReal (f d) :=
  ENNReal.ofReal_le_of_le_toReal ((le_norm_self _).trans (by simpa only [norm_of_nonneg (h0 _)] using norm_integral_le_lintegral_norm f))

theorem bet_small (h : |x| ≤ u) (hu : u ≤ 1) : exp (-x) ≤ 1 - x + (0.5 + u / 4) * x ^ 2 := by
  have := le_of_abs_le (exp_bound (x := -x) (n := 3) (by simpa using h.trans hu) three_pos)
  --> this : rexp (-x) - ∑ m ∈ range 3, (-x) ^ m / ↑m.factorial ≤ |(-x)| ^ 3 * (↑(Nat.succ 3) / (↑(Nat.factorial 3) * ↑3))
  rw [abs_neg, pow_succ _ 2, sq_abs] at this
  --> this : rexp (-x) - ∑ m ∈ range 3, (-x) ^ m / ↑m.factorial ≤ x ^ 2 * |x| * (↑(Nat.succ 3) / (↑(Nat.factorial 3) * ↑3))
  norm_num [sum_range_succ, Nat.factorial] at this
  --> this : rexp (-x) ≤ x ^ 2 * |x| * (2 / 9) + (1 + -x + x ^ 2 / 2)
  linear_combination this + x ^ 2 * (h / 4 + abs_nonneg x / 36)

theorem bet_large (h : x ≤ 0.4) : exp (-(x + 0.7 * x ^ 2)) ≤ 1 - x := by
  rcases le_total x 0 with k | k
  --> k : x ≤ 0
  · grw [← le_log_iff_exp_le (by linarith), sub_eq_add_neg, ← le_log_one_add_of_nonneg (by linarith), le_div_iff₀ (by linarith)]
    --> ⊢ -(x + 0.7 * x ^ 2) * (-x + 2) ≤ 2 * -x
    nlinarith [mul_nonneg (sq_nonneg x) (neg_nonneg.2 k)]
  --> k : 0 ≤ x
  grw [exp_neg, ← sum_le_exp_of_nonneg (by positivity) 5] <;> simp only [sum_range_succ, Nat.factorial, pow_zero]
  swap
  --> ⊢ 0 < ∑ i ∈ range 0, (x + 0.7 * x ^ 2) ^ i / ↑i.factorial + 1 / ↑1 + (x + 0.7 * x ^ 2) ^ 1 / ↑(Nat.succ 0 * 1) + (x + 0.7 * x ^ 2) ^ 2 / ↑(Nat.succ 1 * (Nat.succ 0 * 1)) + (x + 0.7 * x ^ 2) ^ 3 / ↑(Nat.succ 2 * (Nat.succ 1 * (Nat.succ 0 * 1))) + (x + 0.7 * x ^ 2) ^ 4 / ↑(Nat.succ 3 * (Nat.succ 2 * (Nat.succ 1 * (Nat.succ 0 * 1))))
  · positivity
  --> ⊢ (∑ i ∈ range 0, (x + 0.7 * x ^ 2) ^ i / ↑i.factorial + 1 / ↑1 + (x + 0.7 * x ^ 2) ^ 1 / ↑(Nat.succ 0 * 1) + (x + 0.7 * x ^ 2) ^ 2 / ↑(Nat.succ 1 * (Nat.succ 0 * 1)) + (x + 0.7 * x ^ 2) ^ 3 / ↑(Nat.succ 2 * (Nat.succ 1 * (Nat.succ 0 * 1))) + (x + 0.7 * x ^ 2) ^ 4 / ↑(Nat.succ 3 * (Nat.succ 2 * (Nat.succ 1 * (Nat.succ 0 * 1)))))⁻¹ ≤ 1 - x
  rw [inv_le_iff_one_le_mul₀ (by positivity)]
  --> ⊢ 1 ≤ (1 - x) * …
  have this (n : ℕ) : x ^ n * x ^ 2 ≤ 0.4 ^ n * x ^ 2 := by gcongr
  norm_num; /-> ⊢ 1 ≤ (1 - x) * (1 + (x + 7 / 10 * x ^ 2) + (x + 7 / 10 * x ^ 2) ^ 2 / 2 + (x + 7 / 10 * x ^ 2) ^ 3 / 6 + (x + 7 / 10 * x ^ 2) ^ 4 / 24) -/ linarith [this 1, this 2, this 3, this 4, this 5, this 6, this 7, sq_nonneg x]

theorem ex_le (h : x < 8388608) : ex x ≤ (1 - x / 8388608)⁻¹ := by
  grw [coe_ex, le_inv_comm₀ (exp_pos _) (by linarith), ← exp_neg, one_sub_le_exp_neg]

def gain (e s i g f : ℕ) (d : Draw) : ℝ :=
  if g < 2 then stat e s i g f d - 0.978 * stat e s i (g + 2) f d else if g < 4 then 0.978 * stat e s i g f d else err d e s i (g % 2) f

include H

theorem exists_tot (he : e < MK + 2) (hs : s < 2) {j} (hj : j < 31) (a : ℕ → ℝ) (X Y : ℕ → ℕ → Draw → ℝ) (b) (l : ∀ g f, Loc (X g f) ∧ Loc (Y g f))
    (h : ∀ g < 7, ∀ f d, exp (a g / Mn e g * X g f d) ≤ a g / Mn e g * Y g f d + 1) : ∃ o d, Won s j o d ∧
    ∑ g ∈ range 7, a g * tot d e g b (X g) ≤ (∫ d, ∑ g ∈ range 7, if Mkey d g < b then a g * (Y g 0 d + Y g 1 d) / 2 else 0 ∂law) + o / 2 ^ 30 := by
  let F (X : ℕ → ℕ → Draw → ℝ) (g n d) := if Mkey d g < b then a g / Mn e g * thin e g (X g) n d else 0
  have L {X g n} (h : Loc (X g (n % 2))) : Loc (F X g n) := fun d d' k => by simp only [F, thin, h d d' k, Loc.of (fun _ _ => And.left) d d' k]
  obtain ⟨o, d, p, q⟩ := exists_draw (won H hs hj) (Mfrom 7) (fun n => F X (Mgroup n) n) (fun n => F Y (Mgroup n) n)
    (fun _ => L (l ..).1) (fun _ => L (l ..).2) fun n d => by
      --> n : ℕ;  d : Draw  ⊢ rexp (F X (Mgroup n) n d) ≤ F Y (Mgroup n) n d + 1
      simp only [F, thin]; split_ifs; /-> h✝¹ : Mkey d (Mgroup n) < b;  h✝ : Mgroup n / 2 = 2 → n < Mfrom (Mgroup n) + Mn e (Mgroup n)  ⊢ rexp (a (Mgroup n) / ↑(Mn e (Mgroup n)) * X (Mgroup n) (n % 2) d) ≤ a (Mgroup n) / ↑(Mn e (Mgroup n)) * Y (Mgroup n) (n % 2) d + 1 -/ exacts [h _ (by rw [Mgroup]; split_ifs <;> simp) .., by simp, by simp]
  --> o : ℕ;  d : Draw;  p : Won s j o d
  --> q : ∑ n ∈ range (Mfrom 7), F X (Mgroup n) n (part d n) ≤ ∑ n ∈ range (Mfrom 7), ∫ (d : Draw), F Y (Mgroup n) n d ∂law + ↑o / 2 ^ 30
  have s (F : ℕ → ℕ → ℝ) (k) (h : k ≤ 7) : ∑ n ∈ range (Mfrom k), F (Mgroup n) n = ∑ g ∈ range k, ∑ n ∈ Ico (Mfrom g) (Mfrom (g + 1)), F g n := by
    induction k with
    --> h : 0 ≤ 7
    --> ⊢ ∑ n ∈ range (Mfrom 0), F (Mgroup n) n = ∑ g ∈ range 0, ∑ n ∈ Ico (Mfrom g) (Mfrom (g + 1)), F g n
    | zero => rfl
    | succ k ih =>
      --> ih : k ≤ 7 → ∑ n ∈ range (Mfrom k), F (Mgroup n) n = ∑ g ∈ range k, ∑ n ∈ Ico (Mfrom g) (Mfrom (g + 1)), F g n
      --> h : k + 1 ≤ 7
      --> ⊢ ∑ n ∈ range (Mfrom (k + 1)), F (Mgroup n) n = ∑ g ∈ range (k + 1), ∑ n ∈ Ico (Mfrom g) (Mfrom (g + 1)), F g n
      rw [sum_range_succ, ← ih (by omega), ← sum_range_add_sum_Ico _ (from_mono k.le_succ)]
      --> ⊢ ∑ k ∈ range (Mfrom k), F (Mgroup k) k + ∑ k ∈ Ico (Mfrom k) (Mfrom k.succ), F (Mgroup k) k = ∑ n ∈ range (Mfrom k), F (Mgroup n) n + ∑ n ∈ Ico (Mfrom k) (Mfrom (k + 1)), F k n
      congr! 3 with n hn; /-> n : ℕ;  hn : n ∈ Ico (Mfrom k) (Mfrom (k + 1))  ⊢ Mgroup n = k -/ exact ((group_eq h).1 hn).2
  --> ⊢ ∃ o d, Won s✝ j o d ∧ …
  rw [s (fun g n => F X g n (part d n)) 7 le_rfl, s (fun g n => ∫ d, F Y g n d ∂law) 7 le_rfl] at q
  --> q : ∑ g ∈ range 7, ∑ n ∈ Ico (Mfrom g) (Mfrom (g + 1)), F X g n (part d n) ≤ ∑ g ∈ range 7, ∑ n ∈ Ico (Mfrom g) (Mfrom (g + 1)), ∫ (d : Draw), F Y g n d ∂law + ↑o / 2 ^ 30
  refine ⟨o, d, p, le_of_eq_of_le ?_ (q.trans_eq ?_)⟩
  --> ⊢ … = ∑ g ∈ range 7, ∑ n ∈ Ico (Mfrom g) (Mfrom (g + 1)), F X g n (part d n)
  · simp only [tot, sum_div, mul_sum, F]; congr! 2; /-> a✝¹ : x✝¹ ∈ range 7;  a✝ : x✝ ∈ Ico (Mfrom x✝¹) (Mfrom (x✝¹ + 1))  ⊢ a x✝¹ * ((if Mkey (part d x✝) x✝¹ < b then thin e x✝¹ (X x✝¹) x✝ (part d x✝) else 0) / ↑(Mn e x✝¹)) = if Mkey (part d x✝) x✝¹ < b then a x✝¹ / ↑(Mn e x✝¹) * thin e x✝¹ (X x✝¹) x✝ (part d x✝) else 0 -/ split_ifs <;> ring
  --> ⊢ ∑ g ∈ range 7, ∑ n ∈ Ico (Mfrom g) (Mfrom (g + 1)), ∫ (d : Draw), F Y g n d ∂law + ↑o / 2 ^ 30 = …
  have I (g n) := (L (l g (n % 2)).2).int
  --> I : ∀ (g n : ℕ), Integrable (F Y g n) law
  simp only [← integral_finsetSum _ fun _ _ => I .., ← integral_finsetSum _ fun _ _ => integrable_finsetSum _ fun _ _ => I ..]
  --> ⊢ ∫ (a : Draw), ∑ i ∈ range 7, ∑ i_1 ∈ Ico (Mfrom i) (Mfrom (i + 1)), F Y i i_1 a ∂law + ↑o / 2 ^ 30 = …
  congr! 4 with d g hg
  --> p : Won s✝ j o d✝;  q : ∑ g ∈ range 7, ∑ n ∈ Ico (Mfrom g) (Mfrom (g + 1)), F X g n (part d✝ n) ≤ …
  --> g : ℕ;  hg : g ∈ range 7
  --> ⊢ ∑ i ∈ Ico (Mfrom g) (Mfrom (g + 1)), F Y g i d = if Mkey d g < b then a g * (Y g 0 d + Y g 1 d) / 2 else 0
  obtain ⟨-, u, N, w⟩ := H.stats.1.1 e he g (mem_range.1 hg)
  --> u : Mn e g % 2 = 0;  N : 0 < Mn e g;  w : Mn e g ≤ MN g
  obtain ⟨m, u⟩ := Nat.dvd_of_mod_eq_zero u
  --> m : ℕ;  u : Mn e g = 2 * m
  have z := @full e g
  --> z : g / 2 ≠ 2 → Mn e g = MN g ∧ ∀ (F : ℕ → Draw → ℝ) (n : ℕ) (d : Draw), thin e g F n d = F (n % 2) d
  simp only [F, sum_ite_irrel, sum_const_zero, ← mul_sum]
  --> ⊢ (if Mkey d g < b then a g / ↑(Mn e g) * ∑ i ∈ Ico (Mfrom g) (Mfrom (g + 1)), thin e g (Y g) i d else 0) = …
  simp only [thin, ← sum_filter]
  --> ⊢ (if Mkey d g < b then a g / ↑(Mn e g) * ∑ a ∈ Ico (Mfrom g) (Mfrom (g + 1)) with g / 2 = 2 → a < Mfrom g + Mn e g, Y g (a % 2) d else 0) = …
  rw [show filter .. = Ico (Mfrom g) (Mfrom g + 2 * m) by ext; have := (z · |>.1); simp only [mem_filter, mem_Ico, from_succ]; /-> this : g / 2 ≠ 2 → Mn e g = MN g  ⊢ (Mfrom g ≤ a✝ ∧ a✝ < Mfrom g + MN g) ∧ (g / 2 = 2 → a✝ < Mfrom g + Mn e g) ↔ Mfrom g ≤ a✝ ∧ a✝ < Mfrom g + 2 * m -/ omega,
    sum_Ico_eq_sum_range, add_tsub_cancel_left, sum_twice]
  --> ⊢ (if Mkey d g < b then a g / ↑(Mn e g) * ∑ q ∈ range m, ∑ f ∈ range 2, Y g ((Mfrom g + (2 * q + f)) % 2) d else 0) = …
  have : m ≠ 0 := by omega
  rcases (Mfrom g).mod_two_eq_zero_or_one with k | k <;> simp [sum_range_succ, Nat.add_mod, k, u] <;> split_ifs <;> field

theorem sum_node (F : ℕ → ℝ≥0∞) (h : n ≤ MK + 1) :
    ∑ t ∈ range (Mtime n), F (Mnode t) = 65536 * ∑ k ∈ range n, .ofReal (time (k + 1) - time k) * F k := by
  have m (a b) (h : a ≤ b) (k : b ≤ MK + 1) : Mtime a ≤ Mtime b := by
    simpa [time, k, h.trans k, div_le_div_iff_of_pos_right] using Dom.time_mono (H := ⟨H⟩) h
  induction n with
  --> h : 0 ≤ MK + 1
  --> ⊢ ∑ t ∈ range (Mtime 0), F (Mnode t) = 65536 * ∑ k ∈ range 0, ENNReal.ofReal (time (k + 1) - time k) * F k
  | zero => simp [H.times.1]
  | succ n ih =>
    --> ih : n ≤ MK + 1 → ∑ t ∈ range (Mtime n), F (Mnode t) = 65536 * ∑ k ∈ range n, ENNReal.ofReal (time (k + 1) - time k) * F k
    --> h : n + 1 ≤ MK + 1  ⊢ ∑ t ∈ range (Mtime (n + 1)), F (Mnode t) = 65536 * ∑ k ∈ range (n + 1), …
    have l := m _ (n + 1) n.le_succ h
    --> l : Mtime n ≤ Mtime (n + 1)
    rw [sum_range_succ, mul_add, ← ih (by omega), ← sum_range_add_sum_Ico _ l, sum_eq_card_nsmul (s := Ico ..) (b := F n) fun t k => congrArg F ?_]
    --> ⊢ ∑ k ∈ range (Mtime n), F (Mnode k) + #(Ico (Mtime n) (Mtime (n + 1))) • F n = ∑ t ∈ range (Mtime n), F (Mnode t) + 65536 * (ENNReal.ofReal (time (n + 1) - time n) * F n)
    · simp [time, Nat.le_of_succ_le h, Nat.le_of_succ_le_succ h, ← sub_div, ENNReal.ofReal_div_of_pos, ← mul_assoc, ENNReal.mul_div_cancel, ENNReal.ofReal_sub]
    --> t : ℕ;  k : t ∈ Ico (Mtime n) (Mtime (n + 1))  ⊢ Mnode t = n
    rw [mem_Ico] at k
    --> k : Mtime n ≤ t ∧ t < Mtime (n + 1)
    rw [Mnode, ← card_filter, ← card_range n]
    --> ⊢ #({i ∈ range MK | Mtime (i + 1) ≤ t}) = #(range n)
    congr 1; ext e
    --> e : ℕ  ⊢ e ∈ {i ∈ range MK | Mtime (i + 1) ≤ t} ↔ e ∈ range n
    have := m (e + 1) n
    --> this : e + 1 ≤ n → n ≤ MK + 1 → Mtime (e + 1) ≤ Mtime n
    have := m (n + 1) (e + 1)
    --> this : n + 1 ≤ e + 1 → e + 1 ≤ MK + 1 → Mtime (n + 1) ≤ Mtime (e + 1)
    simp; /-> ⊢ e < MK ∧ Mtime (e + 1) ≤ t ↔ e < n -/ omega

theorem bet_le (he : e < MK + 2) (hs : s < 2) (hi : i < MC) {g} (hg : g < 6) (h0 : 0 ≤ x) (h : x ≤ Mrate e (g % 2)) (f) :
    exp (-x / Mn e g * stat e s i g f d) ≤ -x / Mn e g * gain e s i g f d + 1 := by
  obtain ⟨-, -, a, -, m, r⟩ := H.stats.2.1 e he
  --> a : Mgam e 2 + Mgam e 3 ≤ 256;  m : ∀ s < 2, ∀ i < MW + 1, Mmean e s i ≤ 1073741824
  --> r : ∀ k < 2, 90 * Mrate e k ≤ MN k ∧ 20 * Mrate e k ^ 2 ≤ MN k * MN (2 + k) ∧ Mrate e k * (1024 + Mgam e 2 + Mgam e 3) ≤ 409 * Mn e (4 + k)
  obtain ⟨r0, r1, r2⟩ := r (g % 2) (by omega)
  --> r0 : 90 * Mrate e (g % 2) ≤ MN (g % 2);  r1 : 20 * Mrate e (g % 2) ^ 2 ≤ MN (g % 2) * MN (2 + g % 2)
  --> r2 : Mrate e (g % 2) * (1024 + Mgam e 2 + Mgam e 3) ≤ 409 * Mn e (4 + g % 2)
  have C (x) : mix i (fun _ => 2 ^ 30 * x) = x := by rw [mix, Mlerp]; /-> ⊢ ((1024 - ↑(Mshare i)) * (2 ^ 30 * x) + ↑(Mshare i) * (2 ^ 30 * x)) / 1024 / 2 ^ 30 = x -/ ring
  --> C : ∀ (x : ℝ), (mix i fun x_1 => 2 ^ 30 * x) = x
  have B (F : ℕ → ℝ) (a b) (h : ∀ n < MW + 1, 2 ^ 30 * a ≤ F n ∧ F n ≤ 2 ^ 30 * b) : a ≤ mix i F ∧ mix i F ≤ b :=
    ⟨C a ▸ mix_mono H hi (h · · |>.1), C b ▸ mix_mono H hi (h · · |>.2)⟩
  have G (f) : _ ≤ guess d e s i (g % 2) f ∧ guess d e s i (g % 2) f ≤ _ := B _ (-(Mgam e 2 + Mgam e 3) / 1024) 1.25 fun n hn => by
    --> n : ℕ;  hn : n < MW + 1
    --> ⊢ 2 ^ 30 * (-(↑(Mgam e 2) + ↑(Mgam e 3)) / 1024) ≤ ↑(ctl e n 0 (rough d s (g % 2) f)) - ↑(ctl e n 2 (rough d s (g % 2) f)) ∧ ↑(ctl e n 0 (rough d s (g % 2) f)) - ↑(ctl e n 2 (rough d s (g % 2) f)) ≤ 2 ^ 30 * 1.25
    have := ctl_le H he hn (rough d s (g % 2) f)
    --> this : ctl e n 0 (rough d s (g % 2) f) ≤ 1342177280 ∧ ctl e n 2 (rough d s (g % 2) f) ≤ 1048576 * (Mgam e 2 + Mgam e 3)
    generalize ctl e n 0 _ = p, ctl e n 2 _ = q at this
    --> p q : ℕ;  this : p ≤ 1342177280 ∧ q ≤ 1048576 * (Mgam e 2 + Mgam e 3)
    --> ⊢ 2 ^ 30 * (-(↑(Mgam e 2) + ↑(Mgam e 3)) / 1024) ≤ ↑p - ↑q ∧ ↑p - ↑q ≤ 2 ^ 30 * 1.25
    rify at this; /-> this : ↑p ≤ 1342177280 ∧ ↑q ≤ 1048576 * (↑(Mgam e 2) + ↑(Mgam e 3)) -/ constructor <;> linarith only [this.1, this.2, p.cast_nonneg (α := ℝ), q.cast_nonneg (α := ℝ)]
  --> G : ∀ (f : ℕ), -(↑(Mgam e 2) + ↑(Mgam e 3)) / 1024 ≤ guess d e s i (g % 2) f ∧ guess d e s i (g % 2) f ≤ 1.25
  replace m := B (Mmean e s ·) 0 1 fun n hn => by norm_num [m s hs n hn]
  --> m : (0 ≤ mix i fun x => ↑(Mmean e s x)) ∧ (mix i fun x => ↑(Mmean e s x)) ≤ 1
  rify at a r0 r1 r2
  --> a : ↑(Mgam e 2) + ↑(Mgam e 3) ≤ 256;  r0 : 90 * ↑(Mrate e (g % 2)) ≤ ↑(MN (g % 2))
  --> r1 : 20 * ↑(Mrate e (g % 2)) ^ 2 ≤ ↑(MN (g % 2)) * ↑(MN (2 + g % 2))
  --> r2 : ↑(Mrate e (g % 2)) * (1024 + ↑(Mgam e 2) + ↑(Mgam e 3)) ≤ 409 * ↑(Mn e (4 + g % 2))
  have D : |dev d e s i (g % 2)| ≤ 1.25 := by rw [dev, abs_le]; /-> ⊢ (-1.25 ≤ (guess d e s i (g % 2) 0 + guess d e s i (g % 2) 1) / 2 - mix i fun x => ↑(Mmean e s x)) ∧ ((guess d e s i (g % 2) 0 + guess d e s i (g % 2) 1) / 2 - mix i fun x => ↑(Mmean e s x)) ≤ 1.25 -/ constructor <;> linarith only [(G 0).1, (G 1).1, (G 0).2, (G 1).2, m.1, m.2, a]
  have E : err d e s i (g % 2) f ≤ 1 + (Mgam e 2 + Mgam e 3) / 1024 := by grw [err, Nat.sub_le, div_self_le_one, ← (G f).1]; /-> ⊢ 1 - -(↑(Mgam e 2) + ↑(Mgam e 3)) / 1024 ≤ 1 + (↑(Mgam e 2) + ↑(Mgam e 3)) / 1024 -/ linarith only
  have N := H.stats.1.2.1 g (by omega)
  --> N : 0 < MN g
  have N' := H.stats.1.2.1 (g % 2) (by omega)
  --> N' : 0 < MN (g % 2)
  clear G m B C r
  simp only [stat, gain, Nat.add_mod_right, Nat.reduceAdd, show ¬ g + 2 < 2 ∧ (g + 2 < 4 ↔ g < 2) by omega, if_false, neg_div, neg_mul]
  generalize dev .. = y, err .. = z at *
  --> y z : ℝ;  D : |y| ≤ 1.25;  E : z ≤ 1 + (↑(Mgam e 2) + ↑(Mgam e 3)) / 1024  ⊢ (long)
  split_ifs with p q
  --> p : g < 2
  --> ⊢ rexp (-(x / ↑(Mn e g) * y)) ≤ -(x / ↑(Mn e g) * (y - 0.978 * (0.515 * ↑(Mrate e (g % 2)) / ↑(MN (g % 2)) * y ^ 2))) + 1
  · rw [Nat.mod_eq_of_lt p] at h r0 ⊢
    --> h : x ≤ ↑(Mrate e g);  r0 : 90 * ↑(Mrate e g) ≤ ↑(MN g)
    --> ⊢ rexp (-(x / ↑(Mn e g) * y)) ≤ -(x / ↑(Mn e g) * (y - 0.978 * (0.515 * ↑(Mrate e g) / ↑(MN g) * y ^ 2))) + 1
    have : x / MN g ≤ 1 / 90 := by field_simp; /-> ⊢ x * 90 ≤ ↑(MN g) -/ linarith
    grw [(full (by omega)).1, bet_small (u := 0.014) (by grw [abs_mul, abs_of_nonneg (by positivity), D, this]; norm_num) (by norm_num), ← h]
    --> ⊢ 1 - x / ↑(MN g) * y + (0.5 + 14e-3 / 4) * (x / ↑(MN g) * y) ^ 2 ≤ -(x / ↑(MN g) * (y - 0.978 * (0.515 * x / ↑(MN g) * y ^ 2))) + 1
    linear_combination 0.00017 * sq_nonneg (x / MN g * y)
  --> p : ¬g < 2;  q : g < 4
  --> ⊢ rexp (-(x / ↑(Mn e g) * (0.515 * ↑(Mrate e (g % 2)) / ↑(MN (g % 2)) * y ^ 2))) ≤ -(x / ↑(Mn e g) * (0.978 * (0.515 * ↑(Mrate e (g % 2)) / ↑(MN (g % 2)) * y ^ 2))) + 1
  · rw [show 2 + g % 2 = g by omega] at r1
    --> r1 : 20 * ↑(Mrate e (g % 2)) ^ 2 ≤ ↑(MN (g % 2)) * ↑(MN g)
    rw [(full (by omega)).1, mul_left_comm _ 0.978]
    --> ⊢ rexp (-(x / ↑(MN g) * …)) ≤ -(0.978 * (x / ↑(MN g) * …)) + 1
    set w := x / MN g * _ with hw
    --> ⊢ rexp (-w) ≤ -(0.978 * w) + 1
    have w0 : 0 ≤ w := by positivity
    have : w ≤ 0.041 := by grw [hw, ← sq_abs, D, h]; field_simp; /-> ⊢ ↑(Mrate e (g % 2)) ^ 2 * 0.515 * 1.25 ^ 2 ≤ ↑(MN g) * ↑(MN (g % 2)) * 41e-3 -/ linarith [sq_nonneg (Mrate e (g % 2) : ℝ)]
    grw [bet_small ((abs_of_nonneg w0).trans_le this) (by norm_num)]; /-> ⊢ 1 - w + (0.5 + 41e-3 / 4) * w ^ 2 ≤ -(0.978 * w) + 1 -/ nlinarith only [w0, this]
  --> p : ¬g < 2;  q : ¬g < 4
  --> ⊢ rexp (-(x / ↑(Mn e g) * (z + 0.7 * ↑(Mrate e (g % 2)) / ↑(Mn e g) * z ^ 2))) ≤ -(x / ↑(Mn e g) * z) + 1
  rw [show 4 + g % 2 = g by omega] at r2
  --> r2 : ↑(Mrate e (g % 2)) * (1024 + ↑(Mgam e 2) + ↑(Mgam e 3)) ≤ 409 * ↑(Mn e g)
  have := (H.stats.1.1 e he g hg.step).2.2.1
  --> this : 0 < Mn e g
  grw [neg_add_eq_sub, ← bet_large (by grw [E, h]; field_simp; linarith), ← h]
  --> ⊢ rexp (-(x / ↑(Mn e g) * (z + 0.7 * x / ↑(Mn e g) * z ^ 2))) ≤ rexp (-(x / ↑(Mn e g) * z + 0.7 * (x / ↑(Mn e g) * z) ^ 2))
  exact le_of_eq (by ring_nf)

variable (S : Setup M lo)
include S

theorem int_key (hb : b < 32767) : ∫ d, (if b < Mkey d 0 then 1 else 0 : ℝ) ∂law ≤ 1 - Msure b / 2 ^ 31 := by
  have o : ∫ d, (if b < Mkey d 0 then 1 else 0 : ℝ) ∂law ≤ 1 :=
    (le_norm_self _).trans ((norm_integral_le_of_norm_le_const (C := 1) (.of_forall fun _ => by split_ifs <;> simp)).trans (by simp))
  rcases b with _ | b
  --> hb : 0 < 32767;  o : ∫ (d : Draw), if 0 < Mkey d 0 then 1 else 0 ∂law ≤ 1
  --> ⊢ ∫ (d : Draw), if 0 < Mkey d 0 then 1 else 0 ∂law ≤ 1 - ↑(Msure 0) / 2 ^ 31
  · simpa [H.cuts.2.1] using o
  --> hb : b + 1 < 32767;  o : ∫ (d : Draw), if b + 1 < Mkey d 0 then 1 else 0 ∂law ≤ 1
  --> ⊢ ∫ (d : Draw), if b + 1 < Mkey d 0 then 1 else 0 ∂law ≤ 1 - ↑(Msure (b + 1)) / 2 ^ 31
  have := Fact.mk S.1
  --> this : Fact M.Valid
  have := S.prob
  --> this : IsProbabilityMeasure M.μ
  have a := (H.cuts.2.2 b (by omega)).2
  --> a : ↑(Msure (b + 1)) / 2147483648 + 11e-7 ≤ Mlower (↑(Mcut (b + 1)) / 8388608 - 56)
  have k := E_key H S b
  --> k : ↑(κ 0 * κ 0) * ∫⁻ (d : Draw), if b + 1 < Mkey d 0 then 1 else 0 ∂law ≤ M.ν (Set.Iic (rexp (pos ↑(Mcut (b + 1)))))
  rw [show _ - (56 : ℝ) = pos (Mcut (b + 1)) from rfl] at a
  --> a : ↑(Msure (b + 1)) / 2147483648 + 11e-7 ≤ Mlower (pos ↑(Mcut (b + 1)))
  generalize pos _ = u at a k
  --> u : ℝ;  a : ↑(Msure (b + 1)) / 2147483648 + 11e-7 ≤ Mlower u
  --> k : ↑(κ 0 * κ 0) * ∫⁻ (d : Draw), if b + 1 < Mkey d 0 then 1 else 0 ∂law ≤ M.ν (Set.Iic (rexp u))
  rw [show Mlower u = lmix 0 u - lmix 1 u by
    simp only [lmix, Mlower, ← sum_sub_distrib]
    --> ⊢ ∑ i ∈ range Ln, (Numerics.Lp 0 i - Numerics.Lp 1 i) * Mterm 1 (Meu i * rexp (-u / 1.05)) = ∑ x ∈ range Ln, (Numerics.Lp 0 x * (1 / (1 + rexp (-((Lu x - u) / 1.05)))) - Numerics.Lp 1 x * (1 / (1 + rexp (-((Lu x - u) / 1.05)))))
    congr! 1; simp [Mterm, Meu, sub_div, exp_sub, neg_div, exp_neg]; field] at a
  --> a : ↑(Msure (b + 1)) / 2147483648 + 11e-7 ≤ lmix 0 u - lmix 1 u
  grw [lintegral_congr (g := fun d => .ofReal (if b + 1 < Mkey d 0 then 1 else 0)) fun _ => by split_ifs <;> simp, ← int_le fun _ => ite_nonneg zero_le_one le_rfl] at k
  --> k : ↑(κ 0 * κ 0) * ENNReal.ofReal (∫ (d : Draw), if b + 1 < Mkey d 0 then 1 else 0 ∂law) ≤ M.ν (Set.Iic (rexp u))
  have : IsProbabilityMeasure M.ν := by
    have := M.μ.isProbabilityMeasure_map (f := bare) (by fun_prop)
    --> this : IsProbabilityMeasure (Measure.map bare M.μ)
    have : IsProbabilityMeasure (Dom.cityLaw M (M.μ.map bare)) := Measure.isProbabilityMeasure_map Dom.meas_city.aemeasurable
    rw [← Measure.isProbabilityMeasure_map_iff (f := bare) (by fun_prop), ← Dom.out_bare, ← Dom.city_bare]
    --> ⊢ IsProbabilityMeasure (Dom.outLaw M (Measure.map bare M.μ) (Dom.cityLaw M (Measure.map bare M.μ)))
    exact Measure.isProbabilityMeasure_map Dom.meas_emit.aemeasurable
  rw [← ofReal_measureReal, ← ENNReal.ofReal_coe_nnreal, ← ENNReal.ofReal_mul (by positivity), ENNReal.ofReal_le_ofReal_iff (by simp),
    ← Set.compl_Ioi, probReal_compl_eq_one_sub (by simp)] at k
  --> k : ↑(κ 0 * κ 0) * ∫ (d : Draw), if b + 1 < Mkey d 0 then 1 else 0 ∂law ≤ 1 - M.ν.real (Set.Ioi (rexp u))
  norm_num [κ] at k
  --> k : 2499997300000729 / 2500000000000000 * … ≤ 1 - M.ν.real (Set.Ioi (rexp u))
  linarith [neg_le_of_abs_le (S.cdf u)]

theorem int_truth {s : Bool} {r : ℕ → ℝ} {c : ℕ} (c0 : 0 < c) (h : ∀ p, cumRisk M lo u s (c / 2 ^ 40) (min e MK) p ≤ .ofReal (c / 2 ^ 40 * r p))
    (hx : 0 ≤ x ∧ 𝐄 d, .ofReal (r (Mmate d k e)) ≤ .ofReal x) (f) :
    ∫ d, ↑(if bin (tail u) < Mkey d 0 then 0 else min c (Mc (truth d e s.toNat k f))) ∂law ≤ 1.00005 * c * x := by
  grw [← ENNReal.ofReal_le_ofReal_iff (by positivity [hx.1]), int_le fun _ => Nat.cast_nonneg _, ENNReal.ofReal_mul' hx.1, ← hx.2,
    ← lintegral_const_mul' _ _ (by simp)]
  --> ⊢ ∫⁻ (d : Draw), ENNReal.ofReal … ∂law ≤ ∫⁻ (a : Draw), ENNReal.ofReal (1.00005 * ↑c) * ENNReal.ofReal (r (Mmate a k e)) ∂law
  refine le_of_eq_of_le (.trans (lintegral_congr fun d => ?_) (E_split (· = 14) (fun d' d =>
    ↑(if Mkey d 0 ∈ Ioc 0 (bin (tail u)) then min c (Mc (lane s.toNat f (min e MK) (Mmate d' k e) d d d)) else 0)) fun _ _ _ _ p q => ?_))
    (lintegral_mono fun d => ?_)
  --> d : Draw
  --> ⊢ … = ↑(if Mkey d 0 ∈ Ioc 0 (bin (tail u)) then min c (Mc (lane s.toNat f (min e MK) (Mmate d k e) d d d)) else 0)
  · rw [ENNReal.ofReal_natCast, truth]; congr 1; simp only [mem_Ioc]; have := H.lattice.1; /-> this : Mc 0 = 0  ⊢ (if bin (tail u) < Mkey d 0 then 0 else min c (Mc (if Mkey d 0 = 0 then 0 else lane s.toNat f (min e MK) (Mmate d k e) d d d))) = if 0 < Mkey d 0 ∧ Mkey d 0 ≤ bin (tail u) then … else 0 -/ split_ifs <;> omega
  --> x✝³ x✝² x✝¹ x✝ : Draw;  p : Same (fun x => x = 14) x✝³ x✝²;  q : Same (fun x => ¬x = 14) x✝¹ x✝
  --> ⊢ ↑(if Mkey x✝¹ 0 ∈ Ioc 0 (bin (tail u)) then min c (Mc (lane s.toNat f (min e MK) (Mmate x✝³ k e) x✝¹ x✝¹ x✝¹)) else 0) = ↑(if Mkey x✝ 0 ∈ Ioc 0 (bin (tail u)) then min c (Mc (lane s.toNat f (min e MK) (Mmate x✝² k e) x✝ x✝ x✝)) else 0)
  · unfold Mmate; simp only [q.lane q q ⟨by omega, by simp⟩, fun n => p 14 (min n 131072) rfl (by simp) (by simp)]
  --> d : Draw
  --> ⊢ ∫⁻ (e_1 : Draw), ↑(if Mkey e_1 0 ∈ Ioc 0 (bin (tail u)) then min c (Mc (lane s.toNat f (min e MK) (Mmate d k e) e_1 e_1 e_1)) else 0) ∂law ≤ ENNReal.ofReal (1.00005 * ↑c) * ENNReal.ofReal (r (Mmate d k e))
  grw [E_lane H S (by simp), h, ← ENNReal.ofReal_coe_nnreal, ENNReal.ofReal_mul (by positivity), ← mul_assoc, ← ENNReal.ofReal_mul (by positivity)]
  --> ⊢ ENNReal.ofReal (↑(2 ^ 40 * ex 4 * (ex 406 / κ 0 ^ 2)) * (↑c / 2 ^ 40)) * ENNReal.ofReal (r (Mmate d k e)) ≤ …
  gcongr ENNReal.ofReal ?_ * _
  --> ⊢ ↑(2 ^ 40 * ex 4 * (ex 406 / κ 0 ^ 2)) * (↑c / 2 ^ 40) ≤ 1.00005 * ↑c
  push_cast
  --> ⊢ 2 ^ 40 * ↑(ex 4) * (↑(ex 406) / ↑(κ 0) ^ 2) * (↑c / 2 ^ 40) ≤ 1.00005 * ↑c
  grw [ex_le (by norm_num), ex_le (by norm_num)]
  --> ⊢ 2 ^ 40 * (1 - 4 / 8388608)⁻¹ * ((1 - 406 / 8388608)⁻¹ / ↑(κ 0) ^ 2) * (↑c / 2 ^ 40) ≤ 1.00005 * ↑c
  norm_num [κ]; /-> ⊢ 24178516392292583494123520000000000000000 / 21989134017343525160704456979 * (↑c / 1099511627776) ≤ 20001 / 20000 * ↑c -/ linarith only [c.cast_nonneg (α := ℝ)]

theorem goal_le {s : Bool} {r ω R : ℕ → ℝ} (he : e < MK + 2) (hi : i < MC)
    (h : ∀ p, cumRisk M lo u s (Mc (i + 1) / 2 ^ 40) (min e MK) p ≤ .ofReal (Mc (i + 1) / 2 ^ 40 * r p))
    (hR : ∀ k < 2, 0 ≤ R k ∧ 𝐄 d, .ofReal (r (Mmate d k e)) ≤ .ofReal (R k)) (w : ω 0 = 1 - ω 1) (hω : ω 1 = 0 ∨ e ≤ MK ∧ ω 1 = time (e + 1)) :
    1.000001 * (Lbeta * Mall) * 65540 / 2 ^ 61 * goal e s.toNat i (bin (tail u) + 1) ≤ ω 0 * R 0 + ω 1 * R 1 := by
  have hb := (bin_le H u).1
  --> hb : bin (tail u) < 32767
  have c0 := c_pos H hi
  --> c0 : 0 < Mc (i + 1)
  have T (k hk) := int_truth H S c0 h (hR k hk)
  --> T : ∀ k < 2, ∀ (f : ℕ), ∫ (d : Draw), ↑(if bin (tail u) < Mkey d 0 then 0 else min (Mc (i + 1)) (Mc (truth d e s.toNat k f))) ∂law ≤ 1.00005 * ↑(Mc (i + 1)) * R k
  have hs := s.toNat_lt
  --> hs : s.toNat < 2
  clear h
  generalize bin _ = b, s.toNat = s at *
  --> b s : ℕ;  hb : b < 32767
  --> T : ∀ k < 2, ∀ (f : ℕ), ∫ (d : Draw), ↑(if b < Mkey d 0 then 0 else min (Mc (i + 1)) (Mc (truth d e s k f))) ∂law ≤ 1.00005 * ↑(Mc (i + 1)) * R k
  --> hs : s < 2
  --> ⊢ 1.000001 * (Lbeta * Mall) * 65540 / 2 ^ 61 * ↑(goal e s i (b + 1)) ≤ ω 0 * R 0 + ω 1 * R 1
  obtain ⟨l0, -, -, -, m, -⟩ := H.stats.2.1 e he
  --> l0 : 0 < Mlam e;  m : ∀ s < 2, ∀ i < MW + 1, Mmean e s i ≤ 1073741824
  obtain ⟨w0, w1, w2, L⟩ : 0 ≤ ω 0 ∧ 0 ≤ ω 1 ∧ ω 1 ≤ Mtime (e + 1) / 65536 ∧
      ∀ o d, Won s (e / 4) o d → goal e s i (b + 1) = 0 ∨ ω 0 * lack d e s i o 0 b + ω 1 * lack d e s i o 1 b ≤ 0 := by
    have p (o d h) := (test_spec (d := d) (o := o) H h hs (job_lt he).step hi).2 e he rfl b hb
    --> p : ∀ (o : ℕ) (d : Draw), Won s (e / 4) o d → goal e s i (b + 1) = 0 ∨ lack d e s i o 0 b ≤ 0 ∧ ↑(65536 - Mtime (e + 1)) * lack d e s i o 0 b + ↑(Mtime (e + 1)) * lack d e s i o 1 b ≤ 0
    obtain k | ⟨h, k⟩ := hω
    --> k : ω 1 = 0
    · exact ⟨by simp [w, k], k.ge, by rw [k]; positivity, fun o d h => (p o d h).imp_right fun h => by simpa [w, k] using h.1⟩
    --> h : e ≤ MK;  k : ω 1 = time (e + 1)
    have t := (Dom.time_mono (H := ⟨H⟩) (Nat.succ_le_succ h)).trans_eq (Dom.time_ends (H := ⟨H⟩)).2
    --> t : time e.succ ≤ 1
    rw [time, min_eq_left (by omega)] at k t
    --> k : ω 1 = ↑(Mtime (e + 1)) / 65536;  t : ↑(Mtime e.succ) / 65536 ≤ 1
    refine ⟨by linarith, by rw [k]; positivity, k.le, fun o d h => (p o d h).imp_right fun h => ?_⟩
    --> o : ℕ;  d : Draw;  h✝ : Won s (e / 4) o d
    --> h : lack d e s i o 0 b ≤ 0 ∧ ↑(65536 - Mtime (e + 1)) * lack d e s i o 0 b + ↑(Mtime (e + 1)) * lack d e s i o 1 b ≤ 0
    --> ⊢ ω 0 * lack d e s i o 0 b + ω 1 * lack d e s i o 1 b ≤ 0
    rw [Nat.cast_sub (by rify; linarith)] at h
    --> h : lack d e s i o 0 b ≤ 0 ∧ (↑65536 - ↑(Mtime (e + 1))) * lack d e s i o 0 b + … ≤ 0
    rw [w, k]; push_cast at h; /-> h : lack d e s i o 0 b ≤ 0 ∧ (65536 - ↑(Mtime (e + 1))) * lack d e s i o 0 b + … ≤ 0  ⊢ (1 - ↑(Mtime (e + 1)) / 65536) * lack d e s i o 0 b + ↑(Mtime (e + 1)) / 65536 * lack d e s i o 1 b ≤ 0 -/ linarith only [h.2]
  have r0 := (hR 0 two_pos).1
  --> r0 : 0 ≤ R 0
  have r1 := (hR 1 one_lt_two).1
  --> r1 : 0 ≤ R 1
  by_cases z : goal e s i (b + 1) = 0
  --> z : goal e s i (b + 1) = 0
  · rw [z, Nat.cast_zero, mul_zero]; /-> ⊢ 0 ≤ ω 0 * R 0 + ω 1 * R 1 -/ positivity
  --> z : ¬goal e s i (b + 1) = 0
  obtain ⟨o, d, p, q⟩ := exists_tot H he hs (job_lt he).step (fun g => if g < 6 then -(Mlam e * ω (g % 2)) else 0) (stat e s i) (gain e s i) (b + 1)
    (fun g f => by constructor <;> exact .of fun _ _ h => by simp only [gain, stat, dev, err, guess, h]) fun g _ f d => by
      --> g : ℕ;  x✝ : g < 7;  f : ℕ;  d : Draw
      --> ⊢ rexp ((if g < 6 then -(↑(Mlam e) * ω (g % 2)) else 0) / ↑(Mn e g) * stat e s i g f d) ≤ (if g < 6 then -(↑(Mlam e) * ω (g % 2)) else 0) / ↑(Mn e g) * gain e s i g f d + 1
      split_ifs with h
      swap
      --> h : ¬g < 6  ⊢ rexp (0 / ↑(Mn e g) * stat e s i g f d) ≤ 0 / ↑(Mn e g) * gain e s i g f d + 1
      · simp
      --> h : g < 6
      --> ⊢ rexp (-(↑(Mlam e) * ω (g % 2)) / ↑(Mn e g) * stat e s i g f d) ≤ -(↑(Mlam e) * ω (g % 2)) / ↑(Mn e g) * gain e s i g f d + 1
      apply bet_le H he hs hi h <;> rcases g.mod_two_eq_zero_or_one with k | k <;> rw [k] <;> try positivity
      --> k : g % 2 = 0  ⊢ ↑(Mlam e) * ω 0 ≤ ↑(Mrate e 0)
      · simp [Mrate, w, w1, l0]
      --> k : g % 2 = 1  ⊢ ↑(Mlam e) * ω 1 ≤ ↑(Mrate e 1)
      grw [Mrate, if_neg one_ne_zero, Nat.cast_succ, ← div_gt, w2]; /-> ⊢ ↑(Mlam e) * (↑(Mtime (e + 1)) / 65536) ≤ ↑(Mlam e * Mtime (e + 1)) / ↑65536 - 1 + 1 -/ simp [mul_div]
  --> o : ℕ;  d : Draw;  p : Won s (e / 4) o d
  --> q : ∑ g ∈ range 7, (if g < 6 then -(↑(Mlam e) * ω (g % 2)) else 0) * tot d e g (b + 1) (stat e s i g) ≤ ∫ (d : Draw), ∑ g ∈ range 7, if Mkey d g < b + 1 then (if g < 6 then -(↑(Mlam e) * ω (g % 2)) else 0) * (gain e s i g 0 d + gain e s i g 1 d) / 2 else 0 ∂law + ↑o / 2 ^ 30
  replace L := (L o d p).resolve_left z
  --> L : ω 0 * lack d e s i o 0 b + ω 1 * lack d e s i o 1 b ≤ 0
  have μ1 : 0 ≤ 1 - mix i (Mmean e s ·) := by grw [mix_mono H hi fun n h => Nat.cast_le.2 (m s hs n h), mix, Mlerp]; push_cast; /-> ⊢ 0 ≤ 1 - ((1024 - ↑(Mshare i)) * 1073741824 + ↑(Mshare i) * 1073741824) / 1024 / 2 ^ 30 -/ linarith only
  let F (k f d) : ℝ := ↑(if b < Mkey d 0 then 0 else min (Mc (i + 1)) (Mc (truth d e s k f)))
  rw [integral_congr_ae (g := fun d => Mlam e * ((1 - mix i (Mmean e s ·)) * ((if b < Mkey d 0 then 1 else 0) + -1) +
    (ω 0 * (F 0 0 d + F 0 1 d) + ω 1 * (F 1 0 d + F 1 1 d)) / Mc (i + 1) / 2)) (.of_forall fun d => by
      --> p : Won s (e / 4) o d✝;  q : ∑ g ∈ range 7, … * tot d✝ e g (b + 1) (stat e s i g) ≤ …
      --> L : ω 0 * lack d✝ e s i o 0 b + ω 1 * lack d✝ e s i o 1 b ≤ 0
      --> ⊢ (∑ g ∈ range 7, if Mkey d g < b + 1 then (if g < 6 then -(↑(Mlam e) * ω (g % 2)) else 0) * (gain e s i g 0 d + gain e s i g 1 d) / 2 else 0) = (fun d => ↑(Mlam e) * ((1 - mix i fun x => ↑(Mmean e s x)) * ((if b < Mkey d 0 then 1 else 0) + -1) + (ω 0 * (F 0 0 d + F 0 1 d) + ω 1 * (F 1 0 d + F 1 1 d)) / ↑(Mc (i + 1)) / 2)) d
      have this (a b : ℕ) : (↑(a - b) : ℝ) = a - ↑(min a b) := eq_sub_of_add_eq (mod_cast tsub_add_min)
      rcases lt_or_ge b (Mkey d 0) with k | k <;> [have k' := k.not_ge; have k' := k.not_gt] <;>
        simp [sum_range_succ, fun g => key_eq (d := d) (g := g + 1), k, k', F, gain, stat, dev, err, this, w]
      --> k : Mkey d 0 ≤ b;  k' : ¬b < Mkey d 0  ⊢ (long)
      field)] at q
  --> q : … ≤ ∫ (a : Draw), ↑(Mlam e) * ((1 - mix i fun x => ↑(Mmean e s x)) * ((if b < Mkey a 0 then 1 else 0) + -1) + (ω 0 * (F 0 0 a + F 0 1 a) + ω 1 * (F 1 0 a + F 1 1 a)) / ↑(Mc (i + 1)) / 2) ∂law + ↑o / 2 ^ 30
  simp (disch := exact Loc.int (.of fun _ _ h => by simp -failIfUnchanged only [F, h])) only [integral_const_mul, integral_add, integral_div] at q
  --> q : … ≤ ↑(Mlam e) * ((1 - mix i fun x => ↑(Mmean e s x)) * (∫ (a : Draw), if b < Mkey a 0 then 1 else 0 ∂law + ∫ (a : Draw), -1 ∂law) + (ω 0 * (∫ (a : Draw), F 0 0 a ∂law + ∫ (a : Draw), F 0 1 a ∂law) + ω 1 * (∫ (a : Draw), F 1 0 a ∂law + ∫ (a : Draw), F 1 1 a ∂law)) / ↑(Mc (i + 1)) / 2) + ↑o / 2 ^ 30
  unfold F at q
  grw [int_key H S hb, T 0 two_pos, T 0 two_pos, T 1 one_lt_two, T 1 one_lt_two] at q
  --> q : … ≤ ↑(Mlam e) * ((1 - mix i fun x => ↑(Mmean e s x)) * (1 - ↑(Msure b) / 2 ^ 31 + ∫ (a : Draw), -1 ∂law) + (ω 0 * (1.00005 * ↑(Mc (i + 1)) * R 0 + 1.00005 * ↑(Mc (i + 1)) * R 0) + ω 1 * (1.00005 * ↑(Mc (i + 1)) * R 1 + 1.00005 * ↑(Mc (i + 1)) * R 1)) / ↑(Mc (i + 1)) / 2) + ↑o / 2 ^ 30
  have : goal e s i (b + 1) * Mmul / 2 ^ 75 ≤ 1.00005 * (ω 0 * R 0 + ω 1 * R 1) := by
    simp [sum_range_succ, lack, tots, w] at q L ⊢
    --> ⊢ ↑(goal e s i (b + 1)) * ↑Mmul / 2 ^ 75 ≤ 1.00005 * ((1 - ω 1) * R 0 + ω 1 * R 1)
    linear_combination (norm := (apply le_of_eq; field)) L + (Mlam e : ℝ)⁻¹ * q
  grw [Mmul, Nat.cast_succ, show 1073741824 = 2 ^ 30 by simp, ← (lt_floor 30 (by push_cast; linarith only [H.stats.1.2.2])).le] at this
  --> this : ↑(goal e s i (b + 1)) * (1.000052 * 65540 * 16384 * (Lbeta * Mall)) / 2 ^ 75 ≤ 1.00005 * (ω 0 * R 0 + ω 1 * R 1)
  linarith only [this, mul_nonneg w0 r0, mul_nonneg w1 r1]

theorem claims : Claims M lo := fun u s i hi r r0 h => by
  --> ⊢ Beats (fun e => 1.000001 * (Lbeta * Mall) * 65540 / 2 ^ 61 * ↑(∑ b ∈ range (bin (tail u) + 1), Mu (Mtype b) e s.toNat (i + 1))) r
  replace r0 (e p) : 0 ≤ r e p := r0 e p
  constructor
  --> ⊢ … MK ≤ r MK (MK + 1)
  · simpa [goal] using goal_le H S (e := MK + 1) (ω := (1 - ·)) (R := fun _ => r MK (MK + 1)) (by simp) hi (h _ (by simp)) (by simp [Mmate, r0])
  --> ⊢ ∀ e ≤ MK, … e ≤ r e e ∧ (fun e => 1.000001 * (Lbeta * Mall) * 65540 / 2 ^ 61 * ↑(∑ b ∈ range (bin (tail u) + 1), Mu (Mtype b) e s.toNat (i + 1))) e ≤ (1 - time (e + 1)) * r e e + (time (e + 1) * r e (MK + 1) + ∑ k ∈ range (e + 1), (time (k + 1) - time k) * r e k) / 2
  intro e he
  --> e : ℕ;  he : e ≤ MK
  have m := Dom.time_mono (H := ⟨H⟩)
  --> m : Monotone time
  have t0 : 0 < time (e + 1) := (m (Nat.le_add_left 1 e)).trans_lt' (by simp [time, H.times.2.1])
  have t1 (k) := sub_nonneg.2 (m (Nat.le_succ k))
  --> t1 : ∀ (k : ℕ), 0 ≤ time k.succ - time k
  have t2 (k) (_ : k ∈ range (e + 1)) := mul_nonneg (t1 k) (r0 e k)
  --> t2 : ∀ k ∈ range (e + 1), 0 ≤ (time k.succ - time k) * r e k
  set X := (time (e + 1) * _ + _) / 2 with hX
  --> ⊢ … ∧ … ≤ (1 - time (e + 1)) * r e e + X
  have this (t) := goal_le H S (e := e) (ω := (if · = 0 then 1 - t else t)) (R := (if · = 0 then r e e else X / time (e + 1)))
    (by omega) hi (h _ (by simp)) (fun k _ => by
      --> t : ℝ;  k : ℕ;  x✝ : k < 2
      --> ⊢ (0 ≤ if k = 0 then r e e else X / time (e + 1)) ∧ ∫⁻ (d : Draw), ENNReal.ofReal (r (min e MK) (Mmate d k e)) ∂law ≤ ENNReal.ofReal (if k = 0 then r e e else X / time (e + 1))
      split_ifs with z
      --> z : k = 0
      --> ⊢ 0 ≤ r e e ∧ ∫⁻ (d : Draw), ENNReal.ofReal (r (min e MK) (Mmate d k e)) ∂law ≤ ENNReal.ofReal (r e e)
      · simp [Mmate, z, he, r0]
      --> z : ¬k = 0  ⊢ 0 ≤ X / time (e + 1) ∧ … ≤ ENNReal.ofReal (X / time (e + 1))
      refine ⟨by positivity [sum_nonneg t2, r0 e (MK + 1)], ?_⟩
      --> ⊢ ∫⁻ (d : Draw), ENNReal.ofReal (r (min e MK) (Mmate d k e)) ∂law ≤ ENNReal.ofReal (X / time (e + 1))
      have t := (m (Nat.succ_le_succ he)).trans_eq (Dom.time_ends (H := ⟨H⟩)).2
      --> t : time e.succ ≤ 1
      have T : Mtime (e + 1) = 65536 * time (e + 1) := by simp [time, he]; /-> ⊢ ↑(Mtime (e + 1)) = 65536 * (↑(Mtime (e + 1)) / 65536) -/ ring
      simp only [Mmate, z, he.not_gt, or_self, if_false, min_eq_left he]
      --> ⊢ ∫⁻ (d : Draw), ENNReal.ofReal (r e (if randint d 14 (min (2 * Mtime (e + 1)) 131072) < Mtime (e + 1) then Mnode (randint d 14 (min (2 * Mtime (e + 1)) 131072)) else MK + 1)) ∂law ≤ ENNReal.ofReal (X / time (e + 1))
      rw [min_eq_left (by rify; linarith), E_rand _ (by rify; linarith) fun t => .ofReal (r e (if t < _ then Mnode t else _))]
      --> ⊢ (∑ k ∈ range (2 * Mtime (e + 1)), ENNReal.ofReal (r e (if k < Mtime (e + 1) then Mnode k else MK + 1))) / ↑(2 * Mtime (e + 1)) ≤ ENNReal.ofReal (X / time (e + 1))
      refine ENNReal.div_le_of_le_mul ?_
      --> ⊢ ∑ k ∈ range (2 * Mtime (e + 1)), … ≤ ENNReal.ofReal (X / time (e + 1)) * ↑(2 * Mtime (e + 1))
      nth_rw 1 [two_mul, sum_range_add, sum_congr rfl fun t h => by rw [if_pos (mem_range.1 h)], sum_node H (.ofReal <| r e ·) (by omega)]
      --> ⊢ 65536 * ∑ k ∈ range (e + 1), ENNReal.ofReal (time (k + 1) - time k) * ENNReal.ofReal (r e k) + ∑ x ∈ range (Mtime (e + 1)), ENNReal.ofReal (r e (if Mtime (e + 1) + x < Mtime (e + 1) then Mnode (Mtime (e + 1) + x) else MK + 1)) ≤ …
      rw [← ENNReal.toReal_le_toReal (by simp [ENNReal.mul_eq_top]) (by finiteness), ENNReal.toReal_mul,
        ENNReal.toReal_ofReal (by positivity [sum_nonneg t2, r0 e (MK + 1)])]
      --> ⊢ (… + …).toReal ≤ X / time (e + 1) * (↑(2 * Mtime (e + 1))).toReal
      refine ENNReal.toReal_add_le.trans_eq ?_
      --> ⊢ (65536 * …).toReal + (∑ x ∈ range (Mtime (e + 1)), …).toReal = …
      simp [ENNReal.toReal_sum, ENNReal.mul_eq_top, t1, r0, T, hX]; /-> ⊢ 65536 * ∑ x ∈ range (e + 1), (time (x + 1) - time x) * r e x + 65536 * time (e + 1) * r e (MK + 1) = (time (e + 1) * r e (MK + 1) + ∑ x ∈ range (e + 1), (time (x + 1) - time x) * r e x) / 2 / time (e + 1) * (2 * (65536 * time (e + 1))) -/ field)
  --> this : ∀ (t : ℝ), ((if 0 = 0 then 1 - t else t) = 1 - if 1 = 0 then 1 - t else t) → (if 1 = 0 then 1 - t else t) = 0 ∨ e ≤ MK ∧ (if 1 = 0 then 1 - t else t) = time (e + 1) → 1.000001 * (Lbeta * Mall) * 65540 / 2 ^ 61 * ↑(goal e s.toNat i (bin (tail u) + 1)) ≤ ((if 0 = 0 then 1 - t else t) * if 0 = 0 then r e e else X / time (e + 1)) + (if 1 = 0 then 1 - t else t) * if 1 = 0 then r e e else X / time (e + 1)
  simp only [goal, min_eq_left he] at this
  --> this : ∀ (t : ℝ), ((if True then 1 - t else t) = 1 - if 1 = 0 then 1 - t else t) → … → … * ↑(∑ x ∈ range (bin (tail u) + 1), Mu (Mtype x) e s.toNat (i + 1)) ≤ ((if True then 1 - t else t) * if True then r e e else X / time (e + 1)) + …
  exact ⟨by simpa using this 0, by simpa [he, mul_div_cancel₀ _ t0.ne'] using this (time (e + 1))⟩

end

end GT.Mc

end

section -- Gen2.Lat.Gap


/-! The program is below the truth on every monomial, so it errs by at most what it misses of the whole mass. -/

namespace GT.Lat
open Filter Topology Finset Real Numerics Lev

noncomputable section
attribute [-simp] CharP.cast_eq_zero BooleanRing.mul_add_mul

abbrev Fn := (ℝ → ℝ) →ₗ[ℝ] ℝ

def Ctrl (Φ Ψ : Fn) : Prop := ∀ φ ψ, (∀ f ∈ Set.Ioc 0 (exp 100), |φ f| ≤ ψ f) → |Φ φ| ≤ Ψ ψ

theorem Ctrl.sum {ι} {s : Finset ι} {Φ Ψ : ι → Fn} (h : ∀ i ∈ s, Ctrl (Φ i) (Ψ i)) : Ctrl (∑ i ∈ s, Φ i) (∑ i ∈ s, Ψ i) := fun φ ψ k => by
  --> ⊢ |(∑ i ∈ s, Φ i) φ| ≤ (∑ i ∈ s, Ψ i) ψ
  simpa using norm_sum_le_of_le (E := ℝ) s (h · · φ ψ k)

abbrev ys (x : Mono) := x.map fun a => Qy (2 * a.1)
def Z0 (x : Mono) : ℝ := (ys x).esymm 2 + Qy 164 * (ys x).sum + Qy 164 ^ 2
def Z1 (x : Mono) : ℝ := (ys x).sum + Qy 164
def ZZ (Y : ℝ) (s : Bool) (x : Mono) : ℝ := bif s then Z1 x else Z0 x + Y

def wgt (Y : ℝ) (f s : Bool) (x : Mono) : ℝ := Half.degW (Qy 164) Y f (s.toNat + bits x) * (x.map fun a => Qy (2 * a.1) ^ a.2.toNat).prod

def bare (D : ℕ) : Poly := (toy D).lin fun s i => if s then 0 else (toy D).p i

def av (P : Poly) (Λ : Mono → Fn) : Fn := ∑ x ∈ P.coeff.support, P.coeff x • Λ x

variable (D g p j : ℕ) (Y : Mono → ℝ) (l : ℕ → ℕ → ℝ) (f s : Bool) {t : ℕ} {γ ε K : ℝ}

def kern (P : Poly) : Fn := av (bare D ^ (D + 2)) fun y => av P fun x => (wgt (Y y) f s x / ZZ (Y y) s x) • .proj (Z1 x / (Z0 x + Y y))

def base : Fn := av (bare D ^ (D + 2)) fun y => av (bare D ^ (D + j)) fun x => .proj (Z1 x / (Z0 x + Y y))

/-- `l` bounds the Laplace transforms of the partner `Y` from below. -/
def Mate : Prop := (∀ x, 0 < Y x) ∧ ∀ f < 2, ∀ t < Qnu,
  l f t ∈ Set.Icc 0 ((1 + 1e-22) ^ 2 * lev (fun x => Y x ^ f * exp (-(Qtau t * Y x))) (bare D ^ (D + 2)))

def apx (Z : ℕ → Six) : ℝ := ∑ t ∈ range Qnu, Qw g t * Qtau t * pick t p f s Z * l f.toNat t

@[simp] theorem av_apply (P Λ φ) : av P Λ φ = lev (Λ · φ) P := by simp [av, lev_eq]

theorem lev_mul (c : ℝ) (φ P) : c * lev φ P = lev (c * φ ·) P := by simp only [lev_eq, mul_sum, mul_left_comm]

theorem lev_add (φ ψ P) : lev φ P + lev ψ P = lev (fun x => φ x + ψ x) P := by simp only [lev_eq, mul_add, sum_add_distrib]

theorem lev_sum {ι} (s) (φ : ι → _) (P) : ∑ i ∈ s, lev (φ i) P = lev (∑ i ∈ s, φ i ·) P := by simp only [lev_eq, mul_sum, sum_comm (s := s)]

theorem lev_congr {φ ψ P} (h : ∀ x, φ x = ψ x) : lev φ P = lev ψ P := by rw [funext h]

@[simp] theorem lev_const (c) : lev (fun _ => c) (bare D ^ j) = c := by
  induction j with
  --> ⊢ (lev fun x => c) (bare D ^ 0) = c
  | zero => simp [AddMonoidAlgebra.one_def]
  | succ j ih =>
    --> ih : (lev fun x => c) (bare D ^ j) = c  ⊢ (lev fun x => c) (bare D ^ (j + 1)) = c
    rw [pow_succ']
    --> ⊢ (lev fun x => c) (bare D * bare D ^ j) = c
    refine lev_lin.trans ((lev_congr fun _ => ?_).trans ih)
    --> x✝ : Mono
    --> ⊢ ∑ s, ∑ i ∈ range (toy D).N, (if s = true then 0 else (toy D).p i) / (↑(toy D).M.D + 2) * c = c
    simp [← sum_mul, ← sum_div, sum_add_distrib, Qmass]; /-> ⊢ (↑D + 2) / (↑D + 2) * c = c -/ field

theorem ys_nn (x) : 0 < Qy 164 ∧ 0 ≤ (ys x).sum ∧ 0 ≤ (ys x).esymm 2 := ⟨exp_pos _, by
  --> ⊢ 0 ≤ (ys x).sum ∧ 0 ≤ (ys x).esymm 2
  simpa using And.intro (esymm_nn (x.map (2 * ·.1)) 1) (esymm_nn (x.map (2 * ·.1)) 2)⟩

theorem Z_pos (x) : 0 < Z0 x ∧ 0 < Z1 x := by obtain ⟨_, _, _⟩ := ys_nn x; unfold Z0 Z1; /-> left✝¹ : 0 < Qy 164;  left✝ : 0 ≤ (ys x).sum;  right✝ : 0 ≤ (ys x).esymm 2  ⊢ 0 < (ys x).esymm 2 + Qy 164 * (ys x).sum + Qy 164 ^ 2 ∧ 0 < (ys x).sum + Qy 164 -/ constructor <;> positivity

theorem pp_nn (x) : 0 ≤ pp j x := ite_nonneg (Multiset.prod_map_nonneg fun _ _ => pow_nonneg (y_nn _) _) le_rfl

theorem wgt_eq (Y x) : wgt Y f s x = bif f then bif s then 0 else Y * pp 0 x else
    bif s then pp 1 x + Qy 164 * pp 0 x else pp 2 x + Qy 164 * pp 1 x + Qy 164 ^ 2 * pp 0 x := by
  unfold wgt pp part; rcases bits x with _ | _ | _ | _ <;> cases f <;> cases s <;> simp +arith [Half.degW]

theorem le_wgt {Y} (h : 0 < Y) (x) : (bif f && s then 0 else Y ^ f.toNat) * pp (bif f then 0 else 2 - s.toNat) x ∈ Set.Icc 0 (wgt Y f s x) := by
  have := pp_nn 0 x; have := pp_nn 1 x; have := pp_nn 2 x; have := y_nn 164
  --> this✝² : 0 ≤ pp 0 x;  this✝¹ : 0 ≤ pp 1 x;  this✝ : 0 ≤ pp 2 x;  this : 0 ≤ Qy 164
  cases f <;> cases s <;> simp [wgt_eq, add_assoc] <;> and_intros <;> positivity

theorem eval_eq (Y P) : (toy D).eval Y γ f s P = lev (fun x => wgt Y f s x * γ ^ s.toNat / (Z0 x + Y + γ * Z1 x)) P :=
  lev_congr fun _ => by rw [mul_right_comm]; rfl

theorem base_bit (h : 0 ≤ γ) (k : ∀ x, 0 < Y x) : ∑ s, base D j Y (bit s γ) = 1 := by
  simp only [base, av_apply, lev_sum]
  --> ⊢ (lev fun x => (lev fun x_1 => ∑ i, (LinearMap.proj (Z1 x_1 / (Z0 x_1 + Y x))) (bit i γ)) (bare D ^ (D + j))) (bare D ^ (D + 2)) = 1
  refine (lev_congr fun y => (lev_congr fun x => ?_).trans (lev_const _ _ 1)).trans (lev_const ..)
  --> y x : Mono  ⊢ ∑ i, (LinearMap.proj (Z1 x / (Z0 x + Y y))) (bit i γ) = 1
  obtain ⟨_, _⟩ := Z_pos x; have := k y; simp [bit]; /-> left✝ : 0 < Z0 x;  right✝ : 0 < Z1 x;  this : 0 < Y y  ⊢ γ * (Z1 x / (Z0 x + Y y)) / (1 + γ * (Z1 x / (Z0 x + Y y))) + (1 + γ * (Z1 x / (Z0 x + Y y)))⁻¹ = 1 -/ field

variable {Y l}

theorem kern_bit (k : ∀ x, 0 < Y x) (h : 0 ≤ γ) (P) : kern D Y f s P (bit s γ) = lev (fun y => (toy D).eval (Y y) γ f s P) (bare D ^ (D + 2)) := by
  simp only [kern, av_apply, eval_eq]
  --> ⊢ (lev fun x => (lev fun x_1 => ((wgt (Y x) f s x_1 / ZZ (Y x) s x_1) • LinearMap.proj (Z1 x_1 / (Z0 x_1 + Y x))) (bit s γ)) P) (bare D ^ (D + 2)) = (lev fun y => (lev fun x => wgt (Y y) f s x * γ ^ s.toNat / (Z0 x + Y y + γ * Z1 x)) P) (bare D ^ (D + 2))
  refine lev_congr fun y => lev_congr fun x => ?_
  --> y x : Mono  ⊢ ((wgt (Y y) f s x / ZZ (Y y) s x) • LinearMap.proj (Z1 x / (Z0 x + Y y))) (bit s γ) = …
  obtain ⟨_, _⟩ := Z_pos x; have := k y; /-> left✝ : 0 < Z0 x;  right✝ : 0 < Z1 x;  this : 0 < Y y -/ cases s <;> simp [bit, ZZ] <;> field

theorem kern_all (k : ∀ x, 0 < Y x) (φ) : ∑ f, kern D Y f s ((toy D).all ^ (D + j)) φ = base D j Y φ := by
  simp only [kern, base, av_apply, lev_sum]
  --> ⊢ (lev fun x => (lev fun x_1 => ∑ i, ((wgt (Y x) i s x_1 / ZZ (Y x) s x_1) • LinearMap.proj (Z1 x_1 / (Z0 x_1 + Y x))) φ) ((toy D).all ^ (D + j))) (bare D ^ (D + 2)) = (lev fun x => (lev fun x_1 => (LinearMap.proj (Z1 x_1 / (Z0 x_1 + Y x))) φ) (bare D ^ (D + j))) (bare D ^ (D + 2))
  refine lev_congr fun y => ?_
  --> y : Mono
  --> ⊢ (lev fun x => ∑ i, ((wgt (Y y) i s x / ZZ (Y y) s x) • LinearMap.proj (Z1 x / (Z0 x + Y y))) φ) ((toy D).all ^ (D + j)) = (lev fun x => (LinearMap.proj (Z1 x / (Z0 x + Y y))) φ) (bare D ^ (D + j))
  have e (k c) := @lev_part (D + j) (toy D) (fun x =>
    let a := x.sum + Qy 164; let b := x.esymm 2 + Qy 164 * x.sum + Qy 164 ^ 2 + Y y; c * φ (a / b) / cond s a b) k
  replace e := congr($(e 0 (cond s (Qy 164) (Qy 164 ^ 2 + Y y))) + $(e 1 (cond s 1 (Qy 164))) + $(e 2 (cond s 0 1)))
  simp only [lev_add] at e
  refine (lev_congr fun x => ?_).trans (e.trans (lev_congr fun x => ?_)) <;> clear e <;> obtain ⟨_, _, _⟩ := ys_nn x <;>
    have := k y <;> cases s <;> simp [wgt_eq, ZZ, Z0, Z1] <;> field

theorem kern_le (k : ∀ x, 0 < Y x) (S : Sane (toy D)) {P R} (h : P ∈ Set.Icc (-(K • R)) (K • R)) : Ctrl (kern D Y f s P) (K • kern D Y f s R) := by
  intro φ ψ l
  --> φ ψ : ℝ → ℝ;  l : ∀ f ∈ Set.Ioc 0 (rexp 100), |φ f| ≤ ψ f
  --> ⊢ |(kern D Y f s P) φ| ≤ (K • kern D Y f s R) ψ
  simp only [kern, av_apply, LinearMap.smul_apply, smul_eq_mul, lev_mul _ _ (_ ^ _), LinearMap.proj_apply]
  --> ⊢ |(lev fun x => (lev fun x_1 => wgt (Y x) f s x_1 / ZZ (Y x) s x_1 * φ (Z1 x_1 / (Z0 x_1 + Y x))) P) (bare D ^ (D + 2))| ≤ (lev fun x => K * (lev fun x_1 => wgt (Y x) f s x_1 / ZZ (Y x) s x_1 * ψ (Z1 x_1 / (Z0 x_1 + Y x))) R) (bare D ^ (D + 2))
  refine lev_abs (fun y => (lev_abs (fun x => ?_) h).trans (map_smul ..).le) ⟨neg_le_self S.bare, le_rfl⟩
  --> y x : Mono
  --> ⊢ |wgt (Y y) f s x / ZZ (Y y) s x * φ (Z1 x / (Z0 x + Y y))| ≤ wgt (Y y) f s x / ZZ (Y y) s x * ψ (Z1 x / (Z0 x + Y y))
  obtain ⟨_, _⟩ := Z_pos x; obtain ⟨d, -, e⟩ := ys_nn x; have p := k y
  --> left✝ : 0 < Z0 x;  right✝ : 0 < Z1 x;  d : 0 < Qy 164;  e : 0 ≤ (ys x).esymm 2;  p : 0 < Y y
  have w : 0 ≤ _ / ZZ (Y y) s x := div_nonneg ((le_wgt f s p x).elim le_trans) (by cases s <;> dsimp [ZZ] <;> positivity)
  --> w : 0 ≤ wgt (Y y) f s x / ZZ (Y y) s x
  grw [abs_mul, abs_of_nonneg w, l]
  --> ⊢ Z1 x / (Z0 x + Y y) ∈ Set.Ioc 0 (rexp 100)
  refine ⟨by positivity, ((div_le_div_iff₀ (c := 1) (by positivity) d).2 (by unfold Z0 Z1; linarith)).trans (by norm_num [Qy, exp_neg])⟩

def YY (i : ℕ) (x : Mono) : ℝ := if i < 520 then exp (i / 10 - 32) else Z0 x
def ll (i f t : ℕ) : ℝ := if i < 520 then Qey f t i else Qcap f t
def rho (i : ℕ) : ℝ := if i < 520 then Qrho i else 1
def wt (f o i : ℕ) : ℝ :=
  if o = Ano then rho i else if i < 520 then (Aatom f o i - if o = f then Qtick f i else 0) / 2 else if o = f then 1 else 0

theorem YY_pos (i x) : 0 < YY i x := ite_pos (exp_pos _) (Z_pos x).1

theorem sum_last {f g : ℕ → ℝ} {a} (h : ∀ i < 520, f i = g i) (k : f 520 = a) : ∑ i ∈ range 521, f i = a + ∑ i ∈ range 520, g i := by
  rw [sum_range_succ_comm, k, sum_congr rfl fun i l => h i (mem_range.1 l)]

variable (F : LatFacts)
include F

theorem sane_toy : ∀ᶠ D in atTop, Sane (toy D) := (eventually_ge_atTop 100).mono fun D => sane F (toy D).M

theorem rd_img (h : t < Qnu) : ∃ k : Mono → ℝ, (∀ u ≤ 2, ∀ P, rd t p u (img P) = lev (fun x => pp u x * k x) P) ∧
    ∀ x, k x ≤ (1 + 1e-22) * exp (-(Qtau t * (Z0 x + Qy p * Z1 x))) := by
  refine ⟨fun x => ∑ k ∈ range (Qnk (Qcl t)), read t k ((p ::ₘ 164 ::ₘ x.map (2 * ·.1)).map (item t k)).prod,
    fun u i P => ?_, fun x => ?_⟩
  --> u : ℕ;  i : u ≤ 2;  P : Poly
  --> ⊢ (rd t p u) (img P) = (lev fun x => pp u x * (fun x => ∑ k ∈ range (Qnk (Qcl t)), (read t k) (Multiset.map (item t k) (p ::ₘ 164 ::ₘ Multiset.map (fun x => 2 * x.1) x)).prod) x) P
  · simp only [rd, AddMonoidHom.mk'_apply, lev_eq, mul_sum, sum_comm (t := range _)]
    --> ⊢ ∑ k ∈ range (Qnk (Qcl t)), (read t k) (item t k p * (co u) (img P (Qnode t k))) = ∑ y ∈ range (Qnk (Qcl t)), ∑ x ∈ P.coeff.support, P.coeff x * (pp u x * (read t y) (Multiset.map (item t y) …).prod)
    exact sum_congr rfl fun k l => by simp [co_img _ _ i, itm, F.2.2.2.1.1 t h k (mem_range.1 l), mul_sum]
  --> x : Mono
  --> ⊢ (fun x => ∑ k ∈ range (Qnk (Qcl t)), (read t k) (Multiset.map (item t k) (p ::ₘ 164 ::ₘ Multiset.map (fun x => 2 * x.1) x)).prod) x ≤ …
  have : Qtau t * Qy 164 ^ 2 ≤ log (1 + 1e-22) := by
    grw [Qtau, (F.2.1.2.1 t h).2.1, ← one_sub_inv_le_log_of_pos] <;> norm_num [Qy, sq, ← exp_add]; /-> ⊢ rexp (-100) ≤ 1 / 10000000000000000000001 -/ exact Law.exp_le 100
  dsimp only; grw [read_le F h, ← exp_log (x := 1 + 1e-22) (by norm_num), ← this, ← exp_add]
  --> ⊢ rexp (-(Qtau t * (Multiset.map Qy …).esymm 2)) ≤ rexp (Qtau t * Qy 164 ^ 2 + -(Qtau t * (Z0 x + Qy p * Z1 x)))
  simp [Z0, Z1]; /-> ⊢ Qtau t * ((ys x).esymm 2 + Qy 164 * (ys x).sum + Qy 164 ^ 2 + Qy p * ((ys x).sum + Qy 164)) ≤ Qtau t * ((Multiset.map (fun x => Qy (2 * x.1)) x).esymm 2 + Qy 164 * (Multiset.map (fun x => Qy (2 * x.1)) x).sum + Qy p * (Qy 164 + (Multiset.map (fun x => Qy (2 * x.1)) x).sum)) + Qtau t * Qy 164 ^ 2 -/ linarith

theorem gap_eq (h : g < 2) (S : Sane (toy D)) (k : Mate D Y l) :
    ∃ G ≥ 0, ∀ P, kern D Y f s P (bit s (Qy p)) - apx g p l f s (img P) = lev G P := by
  choose! κ a b using fun t => @rd_img p t F
  --> κ : ℕ → Mono → ℝ
  --> a : ∀ t < Qnu, ∀ u ≤ 2, ∀ (P : Poly), (rd t p u) (img P) = (lev fun x => pp u x * κ t x) P
  --> b : ∀ t < Qnu, ∀ (x : Mono), κ t x ≤ (1 + 1e-22) * rexp (-(Qtau t * (Z0 x + Qy p * Z1 x)))
  let c x := (bif f && s then 0 else Qy p ^ s.toNat) * pp (bif f then 0 else 2 - s.toNat) x
  refine ⟨fun x => lev (fun y => wgt (Y y) f s x * Qy p ^ s.toNat / (Z0 x + Y y + Qy p * Z1 x)) (bare D ^ (D + 2)) -
    ∑ t ∈ range Qnu, c x * Qw g t * Qtau t * κ t x * l f.toNat t, fun x => sub_nonneg.2 ?_, fun P => ?_⟩; swap
  --> P : Poly
  --> ⊢ … = (lev fun x => (lev fun y => wgt (Y y) f s x * Qy p ^ s.toNat / (Z0 x + Y y + Qy p * Z1 x)) (bare D ^ (D + 2)) - ∑ t ∈ range Qnu, c x * Qw g t * Qtau t * κ t x * l f.toNat t) P
  · simp only [kern_bit _ _ _ k.1 (y_nn p), eval_eq, lev_eq, mul_sub, sum_sub_distrib, mul_sum, sum_comm (s := P.coeff.support)]
    refine congrArg₂ _ (by simp only [mul_left_comm]) (sum_congr rfl fun t i => ?_)
    --> t : ℕ;  i : t ∈ range Qnu
    --> ⊢ Qw g t * Qtau t * pick t p f s (img P) * l f.toNat t = ∑ x ∈ P.coeff.support, P.coeff x * (c x * Qw g t * Qtau t * κ t x * l f.toNat t)
    rw [pick, a t (mem_range.1 i) _ (by cases f <;> simp), lev_eq, mul_sum, mul_sum, sum_mul]; congr! 1; /-> x✝ : Multiset (ℕ × Bool);  a✝ : x✝ ∈ P.coeff.support  ⊢ Qw g t * Qtau t * ((bif f && s then 0 else Qy p ^ s.toNat) * (P.coeff x✝ * (pp (bif f then 0 else 2 - s.toNat) x✝ * κ t x✝))) * l f.toNat t = P.coeff x✝ * (c x✝ * Qw g t * Qtau t * κ t x✝ * l f.toNat t) -/ ring
  --> x : Mono
  --> ⊢ ∑ t ∈ range Qnu, c x * Qw g t * Qtau t * κ t x * l f.toNat t ≤ (lev fun y => wgt (Y y) f s x * Qy p ^ s.toNat / (Z0 x + Y y + Qy p * Z1 x)) (bare D ^ (D + 2))
  have := y_nn p
  --> this : 0 ≤ Qy p
  have c0 : 0 ≤ c x := mul_nonneg (by cases f && s <;> simp [this]) (pp_nn ..)
  refine (sum_le_sum fun t i => by
    --> t : ℕ;  i : t ∈ range Qnu  ⊢ c x * Qw g t * Qtau t * κ t x * l f.toNat t ≤ ?m.305 t
    obtain ⟨_, m⟩ := k.2 _ f.toNat_lt t (mem_range.1 i)
    --> left✝ : 0 ≤ l f.toNat t
    --> m : l f.toNat t ≤ (1 + 1e-22) ^ 2 * (lev fun x => Y x ^ f.toNat * rexp (-(Qtau t * Y x))) (bare D ^ (D + 2))
    have := w_nn F g i; have : 0 < Qtau t := exp_pos _
    exact mul_le_mul (mul_le_mul_of_nonneg_left (b t (mem_range.1 i) x) (by positivity)) m ‹_› (by positivity)).trans ?_
  --> ⊢ ∑ i ∈ range Qnu, c x * Qw g i * Qtau i * ((1 + 1e-22) * rexp (-(Qtau i * (Z0 x + Qy p * Z1 x)))) * ((1 + 1e-22) ^ 2 * (lev fun x => Y x ^ f.toNat * rexp (-(Qtau i * Y x))) (bare D ^ (D + 2))) ≤ …
  simp only [lev_mul, lev_sum]
  --> ⊢ (lev fun x_1 => ∑ i ∈ range Qnu, … * ((1 + 1e-22) ^ 2 * (Y x_1 ^ f.toNat * rexp (-(Qtau i * Y x_1))))) (bare D ^ (D + 2)) ≤ …
  refine lev_mono (fun y => ?_) S.bare
  --> y : Mono  ⊢ ∑ i ∈ range Qnu, … * ((1 + 1e-22) ^ 2 * (Y y ^ f.toNat * rexp (-(Qtau i * Y y)))) ≤ …
  obtain ⟨_, _⟩ := Z_pos x; have y0 := k.1 y
  --> left✝ : 0 < Z0 x;  right✝ : 0 < Z1 x;  y0 : 0 < Y y
  have z : 0 < Z0 x + Y y + Qy p * Z1 x := by positivity
  refine le_of_eq_of_le ?_ ((mul_le_mul_of_nonneg_left (a := c x * Y y ^ f.toNat * (1 + 1e-22) ^ 3) (quad_le F h z) (by positivity)).trans ?_)
  --> ⊢ … = c x * Y y ^ f.toNat * (1 + 1e-22) ^ 3 * ∑ t ∈ range Qnu, Qw g t * Qtau t * rexp (-(Qtau t * (Z0 x + Y y + Qy p * Z1 x)))
  · rw [mul_sum]; congr! 1; simp only [mul_add, neg_add, exp_add]; /-> a✝ : x✝ ∈ range Qnu  ⊢ c x * Qw g x✝ * Qtau x✝ * ((1 + 1e-22) * (rexp (-(Qtau x✝ * Z0 x)) * rexp (-(Qtau x✝ * (Qy p * Z1 x))))) * ((1 + 1e-22) ^ 2 * (Y y ^ f.toNat * rexp (-(Qtau x✝ * Y y)))) = … * (Qw g x✝ * Qtau x✝ * (rexp (-(Qtau x✝ * Z0 x)) * rexp (-(Qtau x✝ * Y y)) * rexp (-(Qtau x✝ * (Qy p * Z1 x))))) -/ ring
  --> ⊢ c x * Y y ^ f.toNat * (1 + 1e-22) ^ 3 * ((1 - 1e-21) / (Z0 x + Y y + Qy p * Z1 x)) ≤ …
  grw [mul_div, mul_assoc, show ((1 + 1e-22) ^ 3 * (1 - 1e-21) : ℝ) ≤ 1 by norm_num, ← (le_wgt f s y0 x).2]
  --> ⊢ c x * Y y ^ f.toNat * 1 / (Z0 x + Y y + Qy p * Z1 x) ≤ (bif f && s then 0 else Y y ^ f.toNat) * pp (bif f then 0 else 2 - s.toNat) x * Qy p ^ s.toNat / (Z0 x + Y y + Qy p * Z1 x)
  unfold c; /-> ⊢ (bif f && s then 0 else Qy p ^ s.toNat) * … * Y y ^ f.toNat * 1 / (Z0 x + Y y + Qy p * Z1 x) ≤ (bif f && s then 0 else Y y ^ f.toNat) * pp (bif f then 0 else 2 - s.toNat) x * Qy p ^ s.toNat / (Z0 x + Y y + Qy p * Z1 x) -/ cases f && s <;> dsimp <;> exact le_of_eq (by ring)

theorem Lim.apx {P Z} (h : Lim P Z) (e : 0 < ε) : ∀ᶠ D in atTop, ∀ f s Y l, Mate D Y l → |apx g p l f s (img (P D)) - apx g p l f s Z| ≤ ε := by
  refine eventually_all.2 fun f => eventually_all.2 fun s => ?_
  --> f s : Bool
  --> ⊢ ∀ᶠ (x : ℕ) in atTop, ∀ (Y : Mono → ℝ) (l : ℕ → ℕ → ℝ), Mate x Y l → |Lat.apx g p l f s (img (P x)) - Lat.apx g p l f s Z| ≤ ε
  have := tendsto_finsetSum (range Qnu) fun t i => (tendsto_iff_norm_sub_tendsto_zero.1 <| .const_mul (Qw g t * Qtau t)
    (f := fun D => pick t p f s _) ((h.rd F (mem_range.1 i) p _).const_mul _)).mul_const ((1 + 1e-22) ^ 2 * (Qtau t)⁻¹ ^ f.toNat)
  --> this : Tendsto (fun b => ∑ c ∈ range Qnu, ‖Qw g c * Qtau c * pick c p f s (img (P b)) - Qw g c * Qtau c * ((bif f && s then 0 else Qy p ^ s.toNat) * (Lat.rd c p (bif f then 0 else 2 - s.toNat)) Z)‖ * ((1 + 1e-22) ^ 2 * (Qtau c)⁻¹ ^ f.toNat)) atTop (𝓝 (∑ c ∈ range Qnu, 0 * ((1 + 1e-22) ^ 2 * (Qtau c)⁻¹ ^ f.toNat)))
  filter_upwards [this.eventually_le_const (u := ε) (by simpa), sane_toy F] with D a S Y l k
  --> D : ℕ
  --> a : ∑ c ∈ range Qnu, ‖Qw g c * Qtau c * pick c p f s (img (P D)) - Qw g c * Qtau c * ((bif f && s then 0 else Qy p ^ s.toNat) * (Lat.rd c p (bif f then 0 else 2 - s.toNat)) Z)‖ * ((1 + 1e-22) ^ 2 * (Qtau c)⁻¹ ^ f.toNat) ≤ ε
  --> S : Sane (toy D);  Y : Mono → ℝ;  l : ℕ → ℕ → ℝ;  k : Mate D Y l
  --> ⊢ |Lat.apx g p l f s (img (P D)) - Lat.apx g p l f s Z| ≤ ε
  rw [Lat.apx, Lat.apx, ← sum_sub_distrib]
  --> ⊢ |∑ x ∈ range Qnu, (Qw g x * Qtau x * pick x p f s (img (P D)) * l f.toNat x - Qw g x * Qtau x * pick x p f s Z * l f.toNat x)| ≤ ε
  refine (norm_sum_le_of_le (E := ℝ) _ fun t i => ?_).trans a
  --> t : ℕ;  i : t ∈ range Qnu
  --> ⊢ ‖Qw g t * Qtau t * pick t p f s (img (P D)) * l f.toNat t - Qw g t * Qtau t * pick t p f s Z * l f.toNat t‖ ≤ ‖Qw g t * Qtau t * pick t p f s (img (P D)) - Qw g t * Qtau t * ((bif f && s then 0 else Qy p ^ s.toNat) * (Lat.rd t p (bif f then 0 else 2 - s.toNat)) Z)‖ * ((1 + 1e-22) ^ 2 * (Qtau t)⁻¹ ^ f.toNat)
  obtain ⟨b, c⟩ := k.2 _ f.toNat_lt t (mem_range.1 i)
  --> b : 0 ≤ l f.toNat t
  --> c : l f.toNat t ≤ (1 + 1e-22) ^ 2 * (lev fun x => Y x ^ f.toNat * rexp (-(Qtau t * Y x))) (bare D ^ (D + 2))
  rw [← sub_mul]
  --> ⊢ ‖(… - Qw g t * Qtau t * pick t p f s Z) * l f.toNat t‖ ≤ …
  refine norm_mul_le_of_le le_rfl ?_
  --> ⊢ ‖l f.toNat t‖ ≤ (1 + 1e-22) ^ 2 * (Qtau t)⁻¹ ^ f.toNat
  grw [norm_of_nonneg b, c, ← lev_const D (D + 2) (_⁻¹ ^ _)]; gcongr _ * ?_
  --> ⊢ (lev fun x => Y x ^ f.toNat * rexp (-(Qtau t * Y x))) (bare D ^ (D + 2)) ≤ (lev fun x => (Qtau t)⁻¹ ^ f.toNat) (bare D ^ (D + 2))
  refine lev_mono (fun x => ?_) S.bare
  --> x : Mono  ⊢ Y x ^ f.toNat * rexp (-(Qtau t * Y x)) ≤ (Qtau t)⁻¹ ^ f.toNat
  have := k.1 x; have : 0 < Qtau t := exp_pos _
  grw [exp_neg, ← add_one_le_exp]; cases f <;> simp [field]; positivity

theorem Lim.near {P Z} (h : Lim P Z) (i : g < 2) (K0 : 1 ≤ K) (e : 0 < ε)
    (m : ∀ D, Sane (toy D) → P D ∈ Set.Icc (-(K • (toy D).all ^ (D + j))) (K • (toy D).all ^ (D + j))) :
    ∀ᶠ D in atTop, ∀ Y l, Mate D Y l → ∀ f s, |kern D Y f s (P D) (bit s (Qy p)) - Lat.apx g p l f s Z| ≤
      K * (kern D Y f s ((toy D).all ^ (D + j)) (bit s (Qy p)) - Lat.apx g p l f s top + 2 * ε) := by
  filter_upwards [h.apx g p F e, (lim_top F j).apx g p F e, sane_toy F] with D a b S Y l k f s
  --> D : ℕ
  --> a : ∀ (f s : Bool) (Y : Mono → ℝ) (l : ℕ → ℕ → ℝ), Mate D Y l → |Lat.apx g p l f s (img (P D)) - Lat.apx g p l f s Z| ≤ ε
  --> b : ∀ (f s : Bool) (Y : Mono → ℝ) (l : ℕ → ℕ → ℝ), Mate D Y l → |Lat.apx g p l f s (img ((toy D).all ^ (D + j))) - Lat.apx g p l f s top| ≤ ε
  --> S : Sane (toy D);  Y : Mono → ℝ;  l : ℕ → ℕ → ℝ;  k : Mate D Y l;  f s : Bool
  obtain ⟨G, c, d⟩ := gap_eq D g p f s F i S k
  --> G : Mono → ℝ;  c : G ≥ 0
  --> d : ∀ (P : Poly), (kern D Y f s P) (bit s (Qy p)) - Lat.apx g p l f s (img P) = (lev G) P
  have := lev_abs (fun x => (abs_of_nonneg (c x)).le) (m D S)
  --> this : |(lev G) (P D)| ≤ (lev G) (K • (toy D).all ^ (D + j))
  rw [map_smul, ← d, ← d, smul_eq_mul] at this
  --> this : |(kern D Y f s (P D)) (bit s (Qy p)) - Lat.apx g p l f s (img (P D))| ≤ K * ((kern D Y f s ((toy D).all ^ (D + j))) (bit s (Qy p)) - Lat.apx g p l f s (img ((toy D).all ^ (D + j))))
  grw [abs_sub_le _ (Lat.apx g p l f s (img (P D))), this, a f s Y l k]
  --> ⊢ K * (… - Lat.apx g p l f s (img ((toy D).all ^ (D + j)))) + ε ≤ K * ((kern D Y f s ((toy D).all ^ (D + j))) (bit s (Qy p)) - Lat.apx g p l f s top + 2 * ε)
  nlinarith only [(abs_le.1 (b f s Y l k)).1, K0, e]

omit F in
theorem mate_pt (h : 0 < γ) : Mate D (fun _ => γ) fun f t => γ ^ f * exp (-(Qtau t * γ)) :=
  ⟨fun _ => h, fun _ _ _ _ => ⟨by positivity, by rw [lev_const]; /-> ⊢ (fun f t => γ ^ f * rexp (-(Qtau t * γ))) x✝³ x✝¹ ≤ (1 + 1e-22) ^ 2 * (γ ^ x✝³ * rexp (-(Qtau x✝¹ * γ))) -/ exact le_mul_of_one_le_left (by positivity) (by norm_num)⟩⟩

theorem mate : ∀ᶠ D in atTop, ∀ i, Mate D (YY i) (ll i) := by
  have (f) (i : f < 2) (t) (h : t < Qnu) : ∀ᶠ D in atTop, Qlap f t ≤ 0 ∨ Qlap f t ≤ (1 + 1e-22) * rd t 0 (2 * f) (img ((toy D).all ^ (D + 2))) := by
    rw [eventually_or_distrib_left, lap_eq F h i]
    --> ⊢ (rd t 0 (2 * f)) top ≤ 0 ∨ ∀ᶠ (x : ℕ) in atTop, (rd t 0 (2 * f)) top ≤ (1 + 1e-22) * (rd t 0 (2 * f)) (img ((toy x).all ^ (x + 2)))
    exact (le_or_gt ..).imp_right fun k => (((lim_top F 2).rd F h _ _).const_mul _).eventually_const_le (lt_mul_left k (by norm_num))
  simp only [← mem_range, ← eventually_all_finset] at this
  --> this : ∀ᶠ (x : ℕ) in atTop, ∀ i ∈ range 2, ∀ i_1 ∈ range Qnu, Qlap i i_1 ≤ 0 ∨ Qlap i i_1 ≤ (1 + 1e-22) * (rd i_1 0 (2 * i)) (img ((toy x).all ^ (x + 2)))
  filter_upwards [this, sane_toy F] with D h S i
  --> D : ℕ
  --> h : ∀ i ∈ range 2, ∀ i_1 ∈ range Qnu, Qlap i i_1 ≤ 0 ∨ Qlap i i_1 ≤ (1 + 1e-22) * (rd i_1 0 (2 * i)) (img ((toy D).all ^ (D + 2)))
  --> S : Sane (toy D);  i : ℕ
  unfold YY ll; split
  --> h✝ : i < 520  ⊢ Mate D (fun x => rexp (↑i / 10 - 32)) fun f t => Qey f t i
  · refine (mate_pt D (exp_pos _)).imp_right fun a f i t k => ?_
    --> h✝ : i✝ < 520
    --> a : ∀ f < 2, ∀ t < Qnu, (fun f t => rexp (↑i✝ / 10 - 32) ^ f * rexp (-(Qtau t * rexp (↑i✝ / 10 - 32)))) f t ∈ Set.Icc 0 ((1 + 1e-22) ^ 2 * (lev fun x => (fun x => rexp (↑i✝ / 10 - 32)) x ^ f * rexp (-(Qtau t * (fun x => rexp (↑i✝ / 10 - 32)) x))) (bare D ^ (D + 2)))
    --> f : ℕ;  i : f < 2;  t : ℕ;  k : t < Qnu
    --> ⊢ (fun f t => Qey f t i✝) f t ∈ Set.Icc 0 ((1 + 1e-22) ^ 2 * (lev fun x => (fun x => rexp (↑i✝ / 10 - 32)) x ^ f * rexp (-(Qtau t * (fun x => rexp (↑i✝ / 10 - 32)) x))) (bare D ^ (D + 2)))
    unfold Qey; dsimp only; split; simpa using a f i t k; /-> h✝ : ¬Qoff f t = 0  ⊢ 0 ∈ Set.Icc 0 ((1 + 1e-22) ^ 2 * (lev fun x => rexp (↑i✝ / 10 - 32) ^ f * rexp (-(Qtau t * rexp (↑i✝ / 10 - 32)))) (bare D ^ (D + 2))) -/ exact ⟨le_rfl, (a f i t k).elim le_trans⟩
  --> h✝ : ¬i < 520  ⊢ Mate D (fun x => Z0 x) fun f t => Qcap f t
  refine ⟨(Z_pos · |>.1), fun f i t k => ⟨le_min (abs_nonneg _) le_sup_right, min_le_of_right_le ?_⟩⟩
  --> h✝ : ¬i✝ < 520;  f : ℕ;  i : f < 2;  t : ℕ;  k : t < Qnu
  --> ⊢ max (Qlap f t) 0 ≤ (1 + 1e-22) ^ 2 * (lev fun x => (fun x => Z0 x) x ^ f * rexp (-(Qtau t * (fun x => Z0 x) x))) (bare D ^ (D + 2))
  have z := lev_mono (P := bare D ^ (D + 2)) (fun x => mul_nonneg (pow_nonneg (Z_pos x).1.le f) (exp_nonneg (-(Qtau t * Z0 x)))) S.bare
  --> z : (lev fun x => 0) (bare D ^ (D + 2)) ≤ (lev fun x => Z0 x ^ f * rexp (-(Qtau t * Z0 x))) (bare D ^ (D + 2))
  rw [lev_const] at z
  --> z : 0 ≤ (lev fun x => Z0 x ^ f * rexp (-(Qtau t * Z0 x))) (bare D ^ (D + 2))
  obtain ⟨κ, a, b⟩ := rd_img 0 F k
  --> κ : Mono → ℝ;  a : ∀ u ≤ 2, ∀ (P : Poly), (rd t 0 u) (img P) = (lev fun x => pp u x * κ x) P
  --> b : ∀ (x : Mono), κ x ≤ (1 + 1e-22) * rexp (-(Qtau t * (Z0 x + Qy 0 * Z1 x)))
  obtain h | h := h f (mem_range.2 i) t (mem_range.2 k) <;> refine max_le (h.trans ?_) (by positivity); /-> h : Qlap f t ≤ 0  ⊢ 0 ≤ (1 + 1e-22) ^ 2 * (lev fun x => (fun x => Z0 x) x ^ f * rexp (-(Qtau t * (fun x => Z0 x) x))) (bare D ^ (D + 2)) -/ positivity
  --> h : Qlap f t ≤ (1 + 1e-22) * (rd t 0 (2 * f)) (img ((toy D).all ^ (D + 2)))
  --> ⊢ (1 + 1e-22) * (rd t 0 (2 * f)) (img ((toy D).all ^ (D + 2))) ≤ …
  rw [a _ (by omega), sq, mul_assoc]; gcongr _ * ?_; rw [lev_mul]
  --> ⊢ (lev fun x => pp (2 * f) x * κ x) ((toy D).all ^ (D + 2)) ≤ (lev fun x => (1 + 1e-22) * ((fun x => Z0 x) x ^ f * …)) (bare D ^ (D + 2))
  refine (lev_mono (fun x => mul_le_mul_of_nonneg_left (by simpa using! b x) (pp_nn ..)) S.all).trans <| (lev_part (B := toy D) (fun x =>
    (1 + 1e-22) * exp (-(Qtau t * (x.esymm 2 + Qy 164 * x.sum + Qy 164 ^ 2)))) _).trans_le (lev_mono (fun x => ?_) S.bare)
  --> x : Mono
  --> ⊢ (Multiset.map (fun x => (toy D).y x.1) x).esymm (2 * f) * ((1 + 1e-22) * rexp (-(Qtau t * ((Multiset.map (fun x => (toy D).y x.1) x).esymm 2 + Qy 164 * (Multiset.map (fun x => (toy D).y x.1) x).sum + Qy 164 ^ 2)))) ≤ …
  obtain ⟨_, _, _⟩ := ys_nn x
  --> left✝¹ : 0 < Qy 164;  left✝ : 0 ≤ (ys x).sum;  right✝ : 0 ≤ (ys x).esymm 2
  grw [mul_left_comm, ← show (ys x).esymm (2 * f) ≤ Z0 x ^ f by interval_cases f <;> simp [Z0, add_assoc]; positivity]; /-> ⊢ (1 + 1e-22) * (… * …) ≤ (1 + 1e-22) * ((ys x).esymm (2 * f) * …) -/ rfl

theorem total_eq (C) (Z : ℕ → ℕ → Six) : total p s.toNat (fun n u => ∑ o ∈ C, QW (Qt n) (1 - u) o • co u (Z o n)) =
    ∑ i ∈ range 521, ∑ f, ∑ o ∈ C, wt f.toNat o i * apx 1 p (ll i) f s (Z o) := by
  trans ∑ t ∈ range Qnu, ∑ f, ∑ o ∈ C, QW t f.toNat o * pick t p f s (Z o)
  --> ⊢ … = ∑ t ∈ range Qnu, ∑ f, ∑ o ∈ C, QW t f.toNat o * pick t p f s (Z o)
  · simp only [total, sum_node F, pick, rd, AddMonoidHom.mk'_apply, mul_sum, sum_comm (t := range (Qnk _))]
    congr! 2 with t i k l
    --> t : ℕ;  i : t ∈ range Qnu;  k : ℕ;  l : k ∈ range (Qnk (Qcl t))  ⊢ (long)
    cases s <;> simp [itm, F.2.2.2.1.1 t (mem_range.1 i) k (mem_range.1 l), mul_add, mul_sum, mul_left_comm]
  --> ⊢ ∑ t ∈ range Qnu, ∑ f, ∑ o ∈ C, QW t f.toNat o * pick t p f s (Z o) = …
  simp only [apx, mul_sum, sum_comm (t := range Qnu)]
  --> ⊢ … = ∑ y ∈ range Qnu, ∑ x ∈ range 521, ∑ x_1, ∑ x_2 ∈ C, wt x_1.toNat x_2 x * (Qw 1 y * Qtau y * pick y p x_1 s (Z x_2) * ll x x_1.toNat y)
  refine sum_congr rfl fun t _ => ?_
  --> t : ℕ;  x✝ : t ∈ range Qnu
  --> ⊢ … = ∑ x ∈ range 521, ∑ x_1, ∑ x_2 ∈ C, wt x_1.toNat x_2 x * (Qw 1 t * Qtau t * pick t p x_1 s (Z x_2) * ll x x_1.toNat t)
  simp only [sum_comm (s := range 521), QW, mul_add, add_mul, mul_sum, sum_mul]; congr! 2
  --> a✝¹ : x✝¹ ∈ univ;  a✝ : x✝ ∈ C
  --> ⊢ (Qw 1 t * Qtau t * if x✝ = x✝¹.toNat ∨ x✝ = Ano then Qcap x✝¹.toNat t else 0) * pick t p x✝¹ s (Z x✝) + ∑ i ∈ range 520, Qw 1 t * Qtau t * (Qmu x✝¹.toNat x✝ i * Qey x✝¹.toNat t i) * pick t p x✝¹ s (Z x✝) = ∑ x ∈ range 521, wt x✝¹.toNat x✝ x * (Qw 1 t * Qtau t * pick t p x✝¹ s (Z x✝) * ll x x✝¹.toNat t)
  refine (sum_last (fun i k => ?_) ?_).symm
  --> i : ℕ;  k : i < 520
  --> ⊢ wt x✝¹.toNat x✝ i * (… * ll i x✝¹.toNat t) = Qw 1 t * Qtau t * (Qmu x✝¹.toNat x✝ i * Qey x✝¹.toNat t i) * pick t p x✝¹ s (Z x✝)
  · simp only [wt, ll, rho, Qmu, if_pos k]; /-> ⊢ (if x✝ = Ano then Qrho i else (Aatom x✝¹.toNat x✝ i - if x✝ = x✝¹.toNat then Qtick x✝¹.toNat i else 0) / 2) * (… * Qey x✝¹.toNat t i) = Qw 1 t * Qtau t * ((if x✝ = Ano then Qrho i else (Aatom x✝¹.toNat x✝ i - if x✝ = x✝¹.toNat then Qtick x✝¹.toNat i else 0) / 2) * Qey x✝¹.toNat t i) * pick t p x✝¹ s (Z x✝) -/ ring
  --> ⊢ wt x✝¹.toNat x✝ 520 * (… * ll 520 x✝¹.toNat t) = (Qw 1 t * Qtau t * if x✝ = x✝¹.toNat ∨ x✝ = Ano then Qcap x✝¹.toNat t else 0) * pick t p x✝¹ s (Z x✝)
  · simp [wt, ll, rho, ite_or]; /-> ⊢ (if x✝ = Ano then … * Qcap x✝¹.toNat t else if x✝ = x✝¹.toNat then Qw 1 t * Qtau t * pick t p x✝¹ s (Z x✝) * Qcap x✝¹.toNat t else 0) = if x✝ = x✝¹.toNat then Qw 1 t * Qtau t * Qcap x✝¹.toNat t * pick t p x✝¹ s (Z x✝) else if x✝ = Ano then Qw 1 t * Qtau t * Qcap x✝¹.toNat t * pick t p x✝¹ s (Z x✝) else 0 -/ split_ifs <;> ring

theorem mean_eq (Φ) : (toy D).mean Φ = ∑ i ∈ range 521, ∑ f, ∑ o ∈ range Ano, wt f.toNat o i * lev (fun x => Φ f (YY i x) o) (bare D ^ (D + 2)) := by
  rw [sum_comm]
  --> ⊢ (toy D).mean Φ = ∑ y, ∑ x ∈ range 521, ∑ o ∈ range Ano, wt y.toNat o x * (lev fun x_1 => Φ y (YY x x_1) o) (bare D ^ (D + 2))
  refine sum_congr rfl fun f _ => ?_
  --> f : Bool;  x✝ : f ∈ univ
  --> ⊢ ((toy D).extra f (Φ f) + (((toy D).lin fun s i => if s = true then 0 else (toy D).p i) ^ ((toy D).M.D + 2)).coeff.sum fun x c => have y := Multiset.map (fun x => (toy D).y x.1) x; c * Φ f (y.esymm 2 + (toy D).M.δ * y.sum + (toy D).M.δ ^ 2) f.toNat) = ∑ x ∈ range 521, ∑ o ∈ range Ano, wt f.toNat o x * (lev fun x_1 => Φ f (YY x x_1) o) (bare D ^ (D + 2))
  have := f.toNat_lt.trans_le F.2.2.2.2.1.2.1
  --> this : f.toNat < Ano
  rw [Rule.extra, sum_comm, add_comm]
  --> ⊢ (… …) + ∑ y ∈ range 520, ∑ x ∈ range (toy D).no, (toy D).atom f x y * (Φ f (rexp (↑y / 10 - 32)) x - Φ f (rexp (↑y / 10 - 32)) f.toNat) / 2 = …
  refine (sum_last (fun i k => ?_) ?_).symm <;> rw [sum_congr rfl fun o k => by rw [wt, if_neg (mem_range.1 k).ne]]
  --> i : ℕ;  k : i < 520
  --> ⊢ ∑ o ∈ range Ano, (if i < 520 then (Aatom f.toNat o i - if o = f.toNat then Qtick f.toNat i else 0) / 2 else if o = f.toNat then 1 else 0) * (lev fun x => Φ f (YY i x) o) (bare D ^ (D + 2)) = ∑ x ∈ range (toy D).no, (toy D).atom f x i * (Φ f (rexp (↑i / 10 - 32)) x - Φ f (rexp (↑i / 10 - 32)) f.toNat) / 2
  · simp [YY, k, sub_mul, mul_sub, div_mul_eq_mul_div, ← sum_div, this, Qtick, sum_mul]
  --> ⊢ ∑ o ∈ range Ano, (if 520 < 520 then (Aatom f.toNat o 520 - if o = f.toNat then Qtick f.toNat 520 else 0) / 2 else if o = f.toNat then 1 else 0) * (lev fun x => Φ f (YY 520 x) o) (bare D ^ (D + 2)) = … …
  · simp [this, YY]; /-> ⊢ (lev fun x => Φ f (Z0 x) f.toNat) (bare D ^ (D + 2)) = (((toy D).lin fun s i => if s = true then 0 else Qp i + if i = 0 then ↑D + 2 - Qmass else 0) ^ (D + 2)).coeff.sum fun x c => c * Φ f ((Multiset.map (fun x => Qy (2 * x.1)) x).esymm 2 + Qy 164 * (Multiset.map (fun x => Qy (2 * x.1)) x).sum + Qy 164 ^ 2) f.toNat -/ rfl

theorem wt_le (i) : ∑ o ∈ range Ano, |wt f.toNat o i| ≤ rho i := by
  have := f.toNat_lt.trans_le F.2.2.2.2.1.2.1
  --> this : f.toNat < Ano
  rw [sum_congr rfl fun o k => by rw [wt, if_neg (mem_range.1 k).ne], rho]
  --> ⊢ ∑ o ∈ range Ano, |if i < 520 then (Aatom f.toNat o i - if o = f.toNat then Qtick f.toNat i else 0) / 2 else if o = f.toNat then 1 else 0| ≤ if i < 520 then Qrho i else 1
  split_ifs with k; swap; /-> k : ¬i < 520  ⊢ ∑ x ∈ range Ano, |if x = f.toNat then 1 else 0| ≤ 1 -/ simp [apply_ite abs, this]
  --> k : i < 520
  --> ⊢ ∑ x ∈ range Ano, |(Aatom f.toNat x i - if x = f.toNat then Qtick f.toNat i else 0) / 2| ≤ Qrho i
  have a (o l) := F.2.2.2.2.1.2.2.2.1 _ f.toNat_lt o (mem_range.1 l) i k
  --> a : ∀ o ∈ range Ano, 0 ≤ Aatom f.toNat o i
  grw [sum_le_sum fun o l => by grw [abs_div, abs_sub, abs_of_nonneg (a o l), Qtick, abs_of_nonneg (ite_nonneg (sum_nonneg a) le_rfl)]]
  --> ⊢ ∑ i_1 ∈ range Ano, (Aatom f.toNat i_1 i + if i_1 = f.toNat then ∑ i_2 ∈ range Ano, Aatom f.toNat i_2 i else 0) / |2| ≤ Qrho i
  simp [← sum_div, sum_add_distrib, this, Qtick, Qrho]; /-> ⊢ ∑ i_1 ∈ range Ano, Aatom f.toNat i_1 i ≤ ∑ o ∈ range Ano, Aatom 0 o i ∨ ∑ i_1 ∈ range Ano, Aatom f.toNat i_1 i ≤ ∑ o ∈ range Ano, Aatom 1 o i -/ cases f <;> simp

def whole : Fn := ∑ i ∈ range 521, rho i • base D 1 (YY i)

def taken (σ : Bool) (b : ℕ) : Fn := ∑ i ∈ range 521, ∑ f, ∑ o ∈ range Ano, wt f.toNat o i • kern D (YY i) f s ((toy D).accept σ o b)

theorem sum_wt {a : ℕ → Bool → ℕ → ℝ} {b : ℕ → Bool → ℝ} (h : ∀ i f, ∀ o ∈ range Ano, |a i f o| ≤ QK * b i f) :
    |∑ i ∈ range 521, ∑ f, ∑ o ∈ range Ano, wt f.toNat o i * a i f o| ≤ QK * ∑ i ∈ range 521, rho i * ∑ f, b i f := by
  simp only [mul_sum]
  --> ⊢ |∑ i ∈ range 521, ∑ f, ∑ o ∈ range Ano, wt f.toNat o i * a i f o| ≤ ∑ x ∈ range 521, ∑ i, QK * (rho x * b x i)
  refine norm_sum_le_of_le (E := ℝ) _ fun i _ => norm_sum_le_of_le _ fun f _ => ?_
  --> i : ℕ;  x✝¹ : i ∈ range 521;  f : Bool;  x✝ : f ∈ univ
  --> ⊢ ‖∑ o ∈ range Ano, wt f.toNat o i * a i f o‖ ≤ QK * (rho i * b i f)
  have := (abs_nonneg _).trans (h i f 1 (mem_range.2 F.2.2.2.2.1.2.1))
  --> this : 0 ≤ QK * b i f
  grw [mul_left_comm, ← wt_le f F, sum_mul]
  --> ⊢ ‖∑ o ∈ range Ano, wt f.toNat o i * a i f o‖ ≤ ∑ i_1 ∈ range Ano, |wt f.toNat i_1 i| * (QK * b i f)
  exact norm_sum_le_of_le _ fun o k => norm_mul_le_of_le le_rfl (h i f o k)

theorem taken_le (S : Sane (toy D)) (σ b) : Ctrl (taken D s σ b) (QK • whole D) := fun φ ψ h => by
  --> ⊢ |(taken D s σ b) φ| ≤ (QK • whole D) ψ
  simpa [taken, whole, kern_all _ _ _ (YY_pos _), -Fintype.univ_bool] using sum_wt F fun i f o _ => kern_le D f s (YY_pos i) S (S.accept σ o b) φ ψ h

theorem taken_bit (h : 0 ≤ γ) (σ b) : taken D s σ b (bit s γ) = (toy D).mean fun f Y o => (toy D).eval Y γ f s ((toy D).accept σ o b) := by
  simp [taken, mean_eq D F, kern_bit _ _ _ (YY_pos _) h]

omit F in
theorem sum_rho : ∑ i ∈ range 521, rho i = Qwhole := sum_last (fun _ => (if_pos ·)) rfl

theorem taken_near (σ) {b} (h : b ≤ An) (i : j < Qnj) : ∀ᶠ D in atTop, ∀ s, let γ := Qy (Qpj j)
    ∃ v, |taken D s σ (b + 1) (bit s γ) - v| ≤ QK * (whole D (bit s γ) - Qlow s.toNat j + 1e-19) ∧ |v - atoms σ.toNat b s γ| ≤ Qres j := by
  obtain ⟨Z, a, c⟩ := lim_accept F σ h
  --> Z : ℕ → ℕ → Six;  a : ∀ o < Ano, Lim (fun D => (toy D).accept σ o (b + 1)) (Z o)
  --> c : ∀ (s : Bool), ∀ j < Qnj, |(total (Qpj j) s.toNat fun n u => ∑ o ∈ range Ano, QW (Qt n) (1 - u) o • (co u) (Z o n)) - atoms σ.toNat b s (Qy (Qpj j))| ≤ Qres j
  obtain ⟨m, -, d⟩ := row_eq F one_lt_two (by simp) le_rfl
  --> m : ℕ → Six
  --> d : ∀ s < 2, ∀ j < Qnj, excess 1 (An + 2) s j (total (Qpj j) s fun n u => ∑ o ∈ cols (An + 2), QW (Qt n) (1 - u) o • (co u) (AA n 1 (An + 2) o (m n))) ≤ 0
  obtain ⟨ε, e, e1⟩ := exists_pos_mul_lt (a := 1e-20) (by norm_num) Qwhole
  --> ε : ℝ;  e : 0 < ε;  e1 : Qwhole * ε < 1e-20
  filter_upwards [mate F, (eventually_all_finset _).2 fun o k =>
    (a o (mem_range.1 k)).near 1 (Qpj j) 1 F one_lt_two F.2.2.2.2.2.1.1.1 e fun _ S => S.accept ..] with D M N s
  --> D : ℕ;  M : ∀ (i : ℕ), Mate D (YY i) (ll i)
  --> N : ∀ i ∈ range Ano, ∀ (Y : Mono → ℝ) (l : ℕ → ℕ → ℝ), Mate D Y l → ∀ (f s : Bool), |(kern D Y f s ((toy D).accept σ i (b + 1))) (bit s (Qy (Qpj j))) - apx 1 (Qpj j) l f s (Z i)| ≤ QK * ((kern D Y f s ((toy D).all ^ (D + 1))) (bit s (Qy (Qpj j))) - apx 1 (Qpj j) l f s top + 2 * ε)
  --> s : Bool
  refine ⟨_, le_of_eq_of_le ?_ ((sum_wt F fun i f o k => N o k _ _ (M i) f s).trans ?_), c s j i⟩
  --> ⊢ |(taken D s σ (b + 1)) (bit s (Qy (Qpj j))) - total (Qpj j) s.toNat fun n u => ∑ o ∈ range Ano, QW (Qt n) (1 - u) o • (co u) (Z o n)| = |∑ i ∈ range 521, ∑ f, ∑ o ∈ range Ano, wt f.toNat o i * ((kern D (YY i) f s ((toy D).accept σ o (b + 1))) (bit s (Qy (Qpj j))) - apx 1 (Qpj j) (ll i) f s (Z o))|
  · simp only [total_eq _ _ F, taken, LinearMap.sum_apply, mul_sub, sum_sub_distrib]; rfl
  --> ⊢ QK * ∑ i ∈ range 521, rho i * ∑ f, ((kern D (YY i) f s ((toy D).all ^ (D + 1))) (bit s (Qy (Qpj j))) - apx 1 (Qpj j) (ll i) f s top + 2 * ε) ≤ QK * ((whole D) (bit s (Qy (Qpj j))) - Qlow s.toNat j + 1e-19)
  refine mul_le_mul_of_nonneg_left ?_ (zero_le_one.trans F.2.2.2.2.2.1.1.1)
  --> ⊢ … ≤ … + 1e-19
  have := d _ s.toNat_lt j i
  --> this : excess 1 (An + 2) s.toNat j (total (Qpj j) s.toNat fun n u => ∑ o ∈ cols (An + 2), QW (Qt n) (1 - u) o • (co u) (AA n 1 (An + 2) o (m n))) ≤ 0
  simp only [excess, cols, if_true, AA, if_pos (show An < An + 2 by simp)] at this
  --> this : (Qlow s.toNat j - total (Qpj j) s.toNat fun n u => ∑ o ∈ {Ano}, QW (Qt n) (1 - u) o • (co u) (NN n (1 - 1) (An + 1))) ≤ 0
  erw [total_eq _ _ F _ fun _ => top] at this
  --> this : Qlow s.toNat j - ∑ i ∈ range 521, ∑ f, ∑ o ∈ {Ano}, wt f.toNat o i * apx 1 (Qpj j) (ll i) f s top ≤ 0
  simp only [sum_singleton, wt, if_true, ← mul_sum] at this
  --> this : Qlow s.toNat j - ∑ x ∈ range 521, rho x * ∑ i, apx 1 (Qpj j) (ll x) i s top ≤ 0
  simp only [sum_add_distrib, sum_sub_distrib, kern_all _ _ _ (YY_pos _), mul_add, mul_sub, ← sum_mul, sum_rho]
  --> ⊢ ∑ x ∈ range 521, rho x * (base D 1 (YY x)) (bit s (Qy (Qpj j))) - ∑ x ∈ range 521, rho x * ∑ x_1, apx 1 (Qpj j) (ll x) x_1 s top + Qwhole * ((∑ i, 2) * ε) ≤ …
  simp [whole] at this ⊢; /-> this : Qlow s.toNat j ≤ ∑ x ∈ range 521, rho x * (apx 1 (Qpj j) (ll x) true s top + apx 1 (Qpj j) (ll x) false s top)  ⊢ … - ∑ x ∈ range 521, rho x * (apx 1 (Qpj j) (ll x) true s top + apx 1 (Qpj j) (ll x) false s top) + Qwhole * (2 * 2 * ε) ≤ ∑ x ∈ range 521, rho x * (base D 1 (YY x)) (bit s (Qy (Qpj j))) - Qlow s.toNat j + 1e-19 -/ linarith only [this, e1]

theorem Tab.apx {Z c} (h : Tab Z c) : apx 0 0 l f false Z = ∑ t ∈ range Qnt, c f.toNat t * l f.toNat t :=
  (sum_subset_zero_on_sdiff (range_mono F.2.1.1) (by simp +contextual [Qw, not_lt_of_ge])
    fun t i => by rw [h t ((mem_range.1 i).trans_le F.2.1.1)]).symm

theorem Lim.idle {P Z c} (h : Lim P Z) (k : Tab Z c) (m : ∀ D, Sane (toy D) → P D ∈ Set.Icc 0 ((toy D).all ^ (D + 2))) :
    ∀ᶠ D in atTop, ∀ Y l, Mate D Y l → ∀ f, |lev (fun y => (toy D).eval (Y y) 0 f false (P D)) (bare D ^ (D + 2)) -
      ∑ t ∈ range Qnt, c f.toNat t * l f.toNat t| ≤ 1 + 1e-15 - ∑ f ∈ range 2, ∑ t ∈ range Qnt, Qall f t * l f t := by
  filter_upwards [h.near (ε := 1e-16) 0 0 2 F two_pos le_rfl (by norm_num) fun D S => by
    --> D : ℕ;  S : Sane (toy D)  ⊢ P D ∈ Set.Icc (-(1 • (toy D).all ^ (D + 2))) (1 • (toy D).all ^ (D + 2))
    rw [one_smul]; exact (m D S).imp_left (neg_nonpos.2 S.all).trans] with D N Y l M f
  --> D : ℕ
  --> N : ∀ (Y : Mono → ℝ) (l : ℕ → ℕ → ℝ), Mate D Y l → ∀ (f s : Bool), |(kern D Y f s (P D)) (bit s (Qy 0)) - Lat.apx 0 0 l f s Z| ≤ 1 * ((kern D Y f s ((toy D).all ^ (D + 2))) (bit s (Qy 0)) - Lat.apx 0 0 l f s top + 2 * 1e-16)
  --> Y : Mono → ℝ;  l : ℕ → ℕ → ℝ;  M : Mate D Y l;  f : Bool
  have a := kern_all D 2 false M.1 (bit false 0)
  --> a : ∑ f, (kern D Y f false ((toy D).all ^ (D + 2))) (bit false 0) = (base D 2 Y) (bit false 0)
  have b (f) := N Y l M f false
  --> b : ∀ (f : Bool), |(kern D Y f false (P D)) (bit false (Qy 0)) - Lat.apx 0 0 l f false Z| ≤ 1 * ((kern D Y f false ((toy D).all ^ (D + 2))) (bit false (Qy 0)) - Lat.apx 0 0 l f false top + 2 * 1e-16)
  simp only [y_zero, k.apx _ F, (tab_top F).apx _ F] at b
  --> b : ∀ (f : Bool), |(kern D Y f false (P D)) (bit false 0) - ∑ t ∈ range Qnt, c f.toNat t * l f.toNat t| ≤ 1 * (… (bit false 0) - ∑ t ∈ range Qnt, Qall f.toNat t * l f.toNat t + 2 * 1e-16)
  grw [← kern_bit _ _ _ M.1 le_rfl, b]
  --> ⊢ 1 * ((kern D Y f false ((toy D).all ^ (D + 2))) (bit false 0) - ∑ t ∈ range Qnt, Qall f.toNat t * l f.toNat t + 2 * 1e-16) ≤ …
  have := (abs_nonneg _).trans (b !f)
  --> this : 0 ≤ 1 * ((kern D Y (!f) false ((toy D).all ^ (D + 2))) (bit false 0) - ∑ t ∈ range Qnt, Qall (!f).toNat t * l (!f).toNat t + 2 * 1e-16)
  clear b N
  cases f <;> simp [base, bit.eq_1, sum_range_succ] at a this ⊢ <;> linarith only [a, this]

end
end GT.Lat

end

section -- Gen2.DE.Trap



/-! The trapezoid rule, with a relative error that is uniform in the test. -/

namespace GT.Ord
open DE Real Finset Numerics MeasureTheory

noncomputable section

def Str (K : ℝ) (f : ℝ → ℝ) : Prop :=
  ∃ F : ℂ → ℂ, (∀ x : ℝ, F x = f x) ∧ ∀ z : ℂ, |z.im| < 2.75 → DifferentiableAt ℂ F z ∧ ‖F z‖ ≤ K * f z.re

variable {K K' : ℝ} {f g : ℝ → ℝ}

theorem Str.mul : Str K f → Str K' g → Str (K * K') fun u => f u * g u
  | ⟨F, a, b⟩, ⟨G, c, d⟩ => ⟨F * G, by simp [a, c], fun z h =>
    ⟨(b z h).1.mul (d z h).1, (norm_mul_le_of_le (b z h).2 (d z h).2).trans_eq (by ring)⟩⟩

theorem Str.sum {n} {c : ℕ → ℝ} {f : ℕ → ℝ → ℝ} (hc : ∀ i < n, 0 ≤ c i) (h : ∀ i, Str K (f i)) :
    Str K fun u => ∑ i ∈ range n, c i * f i u := by
  choose F a b using h
  --> F : ℕ → ℂ → ℂ;  a : ∀ (i : ℕ) (x : ℝ), F i ↑x = ↑(f i x)
  --> b : ∀ (i : ℕ) (z : ℂ), |z.im| < 2.75 → DifferentiableAt ℂ (F i) z ∧ ‖F i z‖ ≤ K * f i z.re
  refine ⟨fun z => ∑ i ∈ range n, c i * F i z, by simp [a], fun z h => ⟨.fun_sum fun i _ => (b i z h).1.const_mul _, ?_⟩⟩
  --> z : ℂ;  h : |z.im| < 2.75
  --> ⊢ ‖(fun z => ∑ i ∈ range n, ↑(c i) * F i z) z‖ ≤ K * (fun u => ∑ i ∈ range n, c i * f i u) z.re
  rw [mul_sum]
  --> ⊢ ‖(fun z => ∑ i ∈ range n, ↑(c i) * F i z) z‖ ≤ ∑ i ∈ range n, K * (c i * f i z.re)
  exact norm_sum_le_of_le _ fun i hi =>
    (norm_mul_le_of_le (Complex.norm_of_nonneg (hc i (mem_range.1 hi))).le (b i z h).2).trans_eq (by ring)

theorem str_sig (a b : ℝ) (e : autoParam (∀ u, f u = a * u + b ) _root_.TopCat.Presheaf.restrictOpen._auto_1) (ha : autoParam (|a| ≤ 1 ) _root_.Module.DualBases.finite._autoParam) :
    Str 5.2 fun u => sigmoid (f u) := by
  have w : Law.Wedge 2.75 5.2 := .of_num
  refine ⟨fun z => Law.sg (a * z + b), by simp [e], fun z h => ?_⟩
  --> z : ℂ;  h : |z.im| < 2.75
  --> ⊢ DifferentiableAt ℂ (fun z => Law.sg (↑a * z + ↑b)) z ∧ ‖(fun z => Law.sg (↑a * z + ↑b)) z‖ ≤ 5.2 * (fun u => (f u).sigmoid) z.re
  replace h : |(a * z + b).im| < 2.75 := by simpa using (mul_le_of_le_one_left (abs_nonneg _) ha).trans_lt h
  have := (w.hol (θ := 0) (by simp) _ h).1
  --> this : DifferentiableAt ℂ Law.sg (↑a * z + ↑b)
  exact ⟨by fun_prop, by simpa [e] using w.norm_sg h.le⟩

theorem str_res {γ : ℝ} (h : 0 ≤ γ) : Str 5.2 fun u => (1 + γ * exp u)⁻¹ := by
  rcases h.eq_or_lt with rfl | h
  --> h : 0 ≤ 0  ⊢ Str 5.2 fun u => (1 + 0 * rexp u)⁻¹
  · exact ⟨1, by norm_num⟩
  --> h : 0 < γ
  · simpa [sigmoid, exp_add, exp_log h] using str_sig (f := fun u => -(log γ + u)) (-1) (-log γ)

theorem Str.nonneg (h : Str K f) (u) (hK : autoParam (0 < K ) _root_.CategoryTheory.StrictPseudofunctor.map_comp._autoParam) : 0 ≤ f u :=
  h.elim fun _ h => nonneg_of_mul_nonneg_right ((norm_nonneg _).trans (h.2 u (by norm_num)).2) hK

theorem Str.continuous : Str K f → Continuous f
  | ⟨F, a, b⟩ => by
    --> ⊢ Continuous f
    simpa [a] using Complex.continuous_re.comp' (continuous_iff_continuousAt.2 fun u : ℝ =>
      (b u (by norm_num)).1.hasDerivAt.comp_ofReal.continuousAt)

theorem Str.poisson (hf : Str K f) (K0 : 0 < K) {A h : ℝ} (h0 : 0 < h) (hl : ∀ u, f u ≤ A * exp u) (hr : ∀ u, f u ≤ A * exp (-u)) :
    Integrable f ∧ ∃ T, HasSum (fun n : ℤ => f (n * h)) T ∧ |h * T - ∫ u, f u| ≤ 2 * (K * ∫ u, f u) / (exp (17.2 / h) - 1) := by
  obtain ⟨F, a, b⟩ := id hf
  --> F : ℂ → ℂ;  a : ∀ (x : ℝ), F ↑x = ↑(f x)
  --> b : ∀ (z : ℂ), |z.im| < 2.75 → DifferentiableAt ℂ F z ∧ ‖F z‖ ≤ K * f z.re
  have d : Law.Decay 2.75 (K * A) 1 F := ⟨one_pos, fun z h => ⟨(b z h).1, by grw [(b z h).2, hl, one_mul, mul_assoc]⟩,
    fun z h => ⟨(b z h).1, by grw [(b z h).2, hr, neg_one_mul, mul_assoc]⟩⟩
  have i : Integrable f := by simpa [a] using (d.integrable' (by norm_num)).re
  have B (s : ℝ) (hs : |s| < 2.75) : ∫ u : ℝ, ‖F (u + s * .I)‖ ≤ K * ∫ u, f u :=
    (integral_mono (d.integrable (by simpa)).norm (i.const_mul K) fun u => by
      --> s : ℝ;  hs : |s| < 2.75;  u : ℝ  ⊢ ‖F (↑u + ↑s * Complex.I)‖ ≤ K * f u
      simpa using (b (u + s * .I) (by simpa)).2).trans_eq (integral_const_mul ..)
  have e := d.tsum_sub_integral (s := 2.74) h0 (by norm_num) (by norm_num) (B _ (by norm_num [abs_lt])) (B _ (by norm_num [abs_lt]))
  --> e : ‖↑h * ∑' (n : ℤ), F ↑(↑n * h) - ∫ (u : ℝ), F ↑u‖ ≤ 2 * (K * ∫ (u : ℝ), f u) / (rexp (2 * π * 2.74 / h) - 1)
  have s := d.summable (by norm_num) h0
  --> s : Summable fun n => F ↑(↑n * h)
  simp only [a] at e s
  --> e : ‖↑h * ∑' (n : ℤ), ↑(f (↑n * h)) - ∫ (u : ℝ), ↑(f u)‖ ≤ …;  s : Summable fun n => ↑(f (↑n * h))
  norm_cast at e s
  --> e : ‖h * ∑' (a : ℤ), f (↑a * h) - ∫ (x : ℝ), f x‖ ≤ 2 * (K * ∫ (x : ℝ), f x) / (rexp (2 * π * 2.74 / h) - 1)
  --> s : Summable fun x => f (↑x * h)
  refine ⟨i, _, s.hasSum, e.trans ?_⟩
  --> ⊢ 2 * (K * ∫ (x : ℝ), f x) / (rexp (2 * π * 2.74 / h) - 1) ≤ 2 * (K * ∫ (u : ℝ), f u) / (rexp (17.2 / h) - 1)
  have : 0 ≤ ∫ u, f u := integral_nonneg (hf.nonneg · K0)
  gcongr
  --> ⊢ 0 < rexp (17.2 / h) - 1
  exacts [by simp; positivity, by linarith [pi_gt_d2]]

theorem Lsig_eq : Lsig = sigmoid := by ext; /-> x✝ : ℝ  ⊢ Lsig x✝ = x✝.sigmoid -/ simp [Lsig, sigmoid]

theorem Du_succ (i) : Du (i + 1) = Du i + Dh := by simp [Du]; /-> ⊢ (↑i + 1 - ↑Dwin - ↑(Dorg 2 0)) * Dh = (↑i - ↑Dwin - ↑(Dorg 2 0)) * Dh + Dh -/ ring

variable (h : Ok)
include h

theorem Ok.trap (hf : Str K f) (hK : 0 < K ∧ K ≤ 19800) {A r : ℝ} (hl : ∀ u, f u ≤ A * exp (u + 155))
    (hr : ∀ u, f u ≤ A * exp (r - u)) (r1 : r ≤ 200) {S} (hS : Set.Icc (-155) r ⊆ S) : Integrable f ∧
    |(∫ u in S, f u) - Dh * ∑ i ∈ range Dng, f (Du i)| ≤ (Dtrap - 1e-10) / 2 * (Dh * ∑ i ∈ range Dng, f (Du i)) + 10 * A := by
  obtain ⟨h0, h1, u0, u1, -⟩ := yes h.h3
  --> h0 : 0 < Dh;  h1 : Dh ≤ 1;  u0 : Du 0 ≤ -155;  u1 : 200 ≤ Du Dng
  have f0 := (hf.nonneg · hK.1)
  --> f0 : ∀ (x : ℝ), 0 ≤ f x
  have A0 : 0 ≤ A := by simpa using (f0 r).trans (hr r)
  obtain ⟨i, T, s, e⟩ := hf.poisson hK.1 (A := A * exp 200) h0 (fun u => by grw [hl, mul_assoc, ← exp_add]; gcongr 2; /-> u : ℝ  ⊢ u + 155 ≤ 200 + u -/ linarith)
    fun u => by grw [hr, r1, mul_assoc, ← exp_add]; /-> u : ℝ  ⊢ A * rexp (200 - u) ≤ A * rexp (200 + -u) -/ rfl
  --> i : Integrable f volume;  T : ℝ;  s : HasSum (fun n => f (↑n * Dh)) T
  --> e : |Dh * T - ∫ (u : ℝ), f u| ≤ 2 * (K * ∫ (u : ℝ), f u) / (rexp (17.2 / Dh) - 1)
  refine ⟨i, ?_⟩
  --> ⊢ |(∫ (u : ℝ) in S, f u) - Dh * ∑ i ∈ range Dng, f (Du i)| ≤ (Dtrap - 1e-10) / 2 * (Dh * ∑ i ∈ range Dng, f (Du i)) + 10 * A
  have I0 : 0 ≤ ∫ u, f u := integral_nonneg f0
  have I1 := setIntegral_le_integral (s := S) i (.of_forall f0)
  --> I1 : ∫ (x : ℝ) in S, f x ≤ ∫ (x : ℝ), f x
  have I2 : ∫ u, f u ≤ A + ((∫ u in S, f u) + A) := by
    rw [← intervalIntegral.integral_Iic_add_Ioi (b := -155) i.restrict i.restrict,
      ← integral_inter_add_sdiff (s := Set.Ioi _) (measurableSet_Iic (a := r)) i.restrict]
    --> ⊢ ∫ (x : ℝ) in Set.Iic (-155), f x ∂volume + (∫ (x : ℝ) in Set.Ioi (-155) ∩ Set.Iic r, f x ∂volume + ∫ (x : ℝ) in Set.Ioi (-155) \ Set.Iic r, f x ∂volume) ≤ A + ((∫ (u : ℝ) in S, f u) + A)
    have m {s t : Set ℝ} (h : s ⊆ t) : ∫ u in s, f u ≤ ∫ u in t, f u :=
      setIntegral_mono_set i.restrict (.of_forall f0) (.of_forall h)
    refine add_le_add ?_ (add_le_add (m (by grind)) ((m (t := Set.Ioi r) (by grind)).trans ?_))
    --> ⊢ ∫ (x : ℝ) in Set.Iic (-155), f x ∂volume ≤ A
    all_goals simp only [sub_eq_add_neg, exp_add] at hl hr
    --> hl : ∀ (u : ℝ), f u ≤ A * (rexp u * rexp 155);  hr : ∀ (u : ℝ), f u ≤ A * (rexp r * rexp (-u))
    · grw [integral_mono i.restrict (((integrableOn_exp_Iic _).mul_const _).const_mul _) hl, integral_const_mul,
        integral_mul_const, integral_exp_Iic, ← exp_add]; /-> ⊢ A * rexp (-155 + 155) ≤ A -/ simp
    --> hl : ∀ (u : ℝ), f u ≤ A * (rexp u * rexp 155);  hr : ∀ (u : ℝ), f u ≤ A * (rexp r * rexp (-u))
    --> ⊢ ∫ (u : ℝ) in Set.Ioi r, f u ≤ A
    · grw [integral_mono i.restrict (((integrableOn_exp_neg_Ioi _).const_mul _).const_mul _) hr, integral_const_mul,
        integral_const_mul, integral_exp_neg_Ioi, ← exp_add]; /-> ⊢ A * rexp (r + -r) ≤ A -/ simp
  replace s := (Equiv.subRight (Dwin + Dorg 2 0 : ℤ)).hasSum_iff.2 s
  --> s : HasSum ((fun n => f (↑n * Dh)) ∘ ⇑(Equiv.subRight (↑Dwin + ↑(Dorg 2 0)))) T
  have t := s.summable
  --> t : Summable ((fun n => f (↑n * Dh)) ∘ ⇑(Equiv.subRight (↑Dwin + ↑(Dorg 2 0))))
  obtain ⟨P, p⟩ := t.comp_injective Nat.cast_injective
  --> P : ℝ;  p : HasSum (((fun n => f (↑n * Dh)) ∘ ⇑(Equiv.subRight (↑Dwin + ↑(Dorg 2 0)))) ∘ Nat.cast) P
  obtain ⟨Q, q⟩ := t.comp_injective (i := fun n : ℕ => (-(n + 1) : ℤ)) fun _ => by simp
  --> Q : ℝ
  --> q : HasSum (((fun n => f (↑n * Dh)) ∘ ⇑(Equiv.subRight (↑Dwin + ↑(Dorg 2 0)))) ∘ fun n => -(↑n + 1)) Q
  obtain rfl := s.unique (p.of_nat_of_neg_add_one q)
  --> e : |Dh * (P + Q) - ∫ (u : ℝ), f u| ≤ 2 * (K * ∫ (u : ℝ), f u) / (rexp (17.2 / Dh) - 1)
  --> s : HasSum ((fun n => f (↑n * Dh)) ∘ ⇑(Equiv.subRight (↑Dwin + ↑(Dorg 2 0)))) (P + Q)
  replace p := (hasSum_nat_add_iff' Dng).2 (p.congr_fun (g := fun i => f (Du i)) (by simp [Du, sub_sub]))
  --> p : HasSum (fun n => f (Du (n + Dng))) (P - ∑ i ∈ range Dng, f (Du i))
  have G {x : ℕ → ℝ} {T} (s : HasSum (fun n => f (x n)) T) (H : ∀ n : ℕ, f (x n) ≤ A * exp (n * -Dh)) :
      0 ≤ Dh * T ∧ Dh * T ≤ 2 * A := by
    refine ⟨mul_nonneg h0.le (s.nonneg fun _ => f0 _), ?_⟩
    --> ⊢ Dh * T ≤ 2 * A
    have : exp (-Dh) ≤ 1 - Dh / 2 := by grw [exp_neg, ← add_one_le_exp]; field_simp; /-> ⊢ 2 ≤ (Dh + 1) * (2 - Dh) -/ nlinarith only [h0, h1]
    grw [hasSum_le (fun n => by grw [H, exp_nat_mul, this]) s
      ((hasSum_geometric_of_lt_one (r := 1 - Dh / 2) (by linarith) (by linarith)).mul_left A)]
    --> ⊢ Dh * (A * (1 - (1 - Dh / 2))⁻¹) ≤ 2 * A
    simp [field]
  replace p := G p fun n => by grw [hr]; gcongr 2; push_cast [Du] at u1 ⊢; /-> u1 : 200 ≤ (↑Dng - ↑Dwin - ↑(Dorg 2 0)) * Dh;  n : ℕ  ⊢ r - (↑n + ↑Dng - ↑Dwin - ↑(Dorg 2 0)) * Dh ≤ ↑n * -Dh -/ linarith
  --> p : 0 ≤ Dh * (P - ∑ i ∈ range Dng, f (Du i)) ∧ Dh * (P - ∑ i ∈ range Dng, f (Du i)) ≤ 2 * A
  replace q := G q fun n => by grw [hl]; gcongr 2; simp [Du] at u0 ⊢; /-> n : ℕ;  u0 : (-↑Dwin - ↑(Dorg 2 0)) * Dh ≤ -155  ⊢ (-1 + -↑n - (↑Dwin + ↑(Dorg 2 0))) * Dh + 155 ≤ -(↑n * Dh) -/ linarith
  --> q : 0 ≤ Dh * Q ∧ Dh * Q ≤ 2 * A
  have x : 1000000 ≤ exp (17.2 / Dh) := Law.le_exp 17 (by grw [h1]; /-> ⊢ ↑17 ≤ 17.2 / 1 -/ norm_num)
  replace e := e.trans (c := 40000 * ((exp (17.2 / Dh))⁻¹ * ∫ u, f u)) (by
    --> ⊢ 2 * (K * ∫ (u : ℝ), f u) / (rexp (17.2 / Dh) - 1) ≤ 40000 * ((rexp (17.2 / Dh))⁻¹ * ∫ (u : ℝ), f u)
    rw [div_le_iff₀ (by linarith)]; grw [hK.2]; field_simp; /-> ⊢ (2 * 19800 * ∫ (u : ℝ), f u) * rexp (17.2 / Dh) ≤ (∫ (u : ℝ), f u) * 40000 * (rexp (17.2 / Dh) - 1) -/ nlinarith only [x, I0])
  --> e : |Dh * (P + Q) - ∫ (u : ℝ), f u| ≤ 40000 * ((rexp (17.2 / Dh))⁻¹ * ∫ (u : ℝ), f u)
  have S0 : 0 ≤ Dh * ∑ i ∈ range Dng, f (Du i) := mul_nonneg h0.le (sum_nonneg fun _ _ => f0 _)
  rw [Dtrap, neg_div, exp_neg]
  --> ⊢ … ≤ (1e-10 + 300000 * (rexp (17.2 / Dh))⁻¹ - 1e-10) / 2 * (Dh * ∑ i ∈ range Dng, f (Du i)) + 10 * A
  replace x := And.intro (inv_anti₀ (by simp) x) (inv_pos.2 (exp_pos (17.2 / Dh)))
  --> x : (rexp (17.2 / Dh))⁻¹ ≤ 1000000⁻¹ ∧ 0 < (rexp (17.2 / Dh))⁻¹
  rw [abs_le] at e ⊢
  --> e : -(40000 * …) ≤ Dh * (P + Q) - ∫ (u : ℝ), f u ∧ Dh * (P + Q) - ∫ (u : ℝ), f u ≤ 40000 * ((rexp (17.2 / Dh))⁻¹ * ∫ (u : ℝ), f u)
  --> ⊢ -(… + 10 * A) ≤ (∫ (u : ℝ) in S, f u) - Dh * ∑ i ∈ range Dng, f (Du i) ∧ (∫ (u : ℝ) in S, f u) - Dh * ∑ i ∈ range Dng, f (Du i) ≤ (1e-10 + 300000 * (rexp (17.2 / Dh))⁻¹ - 1e-10) / 2 * (Dh * ∑ i ∈ range Dng, f (Du i)) + 10 * A
  have : ∫ u, f u ≤ 2 * (Dh * (P + Q)) := by nlinarith only [x, e, I0]
  constructor <;> nlinarith only [x, e, I1, I2, p, q, S0, A0, this]

theorem Ok.node {x} (a : -155 < x) (b : x ≤ 199) : ∃ i ∈ range Dng, x ≤ Du i ∧ Du i ≤ x + 1 := by
  obtain ⟨-, h1, u0, u1, -⟩ := yes h.h3
  --> h1 : Dh ≤ 1;  u0 : Du 0 ≤ -155;  u1 : 200 ≤ Du Dng
  replace u1 : x + 1 ≤ Du Dng := by linarith
  revert u1; induction Dng with
  --> ⊢ x + 1 ≤ Du 0 → ∃ i ∈ range 0, x ≤ Du i ∧ Du i ≤ x + 1
  | zero => grind
  --> n : ℕ;  ih : x + 1 ≤ Du n → ∃ i ∈ range n, x ≤ Du i ∧ Du i ≤ x + 1
  --> ⊢ x + 1 ≤ Du (n + 1) → ∃ i ∈ range (n + 1), x ≤ Du i ∧ Du i ≤ x + 1
  | succ n ih => have := Du_succ n; by_cases x + 1 ≤ Du n; grind; /-> this : Du (n + 1) = Du n + Dh;  h✝ : ¬x + 1 ≤ Du n -/ exact fun _ => ⟨n, by grind⟩

variable {ρ : ℝ → ℝ} {α γ : ℝ} {S : Set ℝ} (hρ : Str K ρ) (hK : 0 < K ∧ K ≤ 5.2 * 5.2) (ρ1 : ∀ u, ρ u ≤ 1)
  (hα : α ∈ Set.Icc 0 (exp 100)) (hγ : γ ∈ Set.Icc 0 (exp 100))
include hρ hK ρ1 hα hγ

theorem Ok.cutoff (B) (hB : 0 ≤ B ∧ B ≤ 145) (hS : Set.Icc (-155) (B + 55) ⊆ S) :
    let f u := ρ u * kr α γ u * sigmoid (B - u) ^ 2
    Integrable f ∧ |(∫ u in S, f u) - ∑ i ∈ range Dng, Dh * f (Du i)| ≤
      ∑ i ∈ range Dng, ((Dtrap - 1e-10) / 2 * (Dh * f (Du i)) + (if Du i ≤ B + 1 then 1e-20 else 0) * kr α γ (Du i) / 2) := by
  obtain ⟨⟨α0, α1⟩, γ0, γ1⟩ := And.intro hα hγ
  --> α0 : 0 ≤ α;  α1 : α ≤ rexp 100;  γ0 : 0 ≤ γ;  γ1 : γ ≤ rexp 100
  have k0 (u) : 0 < kr α γ u := by unfold kr; /-> ⊢ 0 < rexp u * (1 + α * rexp u)⁻¹ * (1 + γ * rexp u)⁻¹ -/ positivity
  have s := str_sig (f := (B - ·)) (-1) B
  --> s : Str 5.2 fun u => (B - u).sigmoid
  have A {i} (hi : i ∈ range Dng) (H : Du i ≤ B + 1) : kr α γ (Du i) * 4 * exp (-54) ≤
      (∑ i ∈ range Dng, (if Du i ≤ B + 1 then 1e-20 else 0) * kr α γ (Du i) / 2) / 10 := by
    have := k0 (Du i)
    --> this : 0 < kr α γ (Du i)
    grw [← single_le_sum (fun i _ => by positivity [k0 (Du i)]) hi, if_pos H, Law.exp_le 54 (x := -54) (c := 1e-22)]
    --> ⊢ kr α γ (Du i) * 4 * 1e-22 ≤ 1e-20 * kr α γ (Du i) / 2 / 10
    linarith [k0 (Du i)]
  simp only [sum_add_distrib, ← mul_sum, sq]
  rw [← mul_div_cancel₀ (∑ i ∈ _, _ * kr α γ (Du i) / 2) (b := 10) (by simp)]
  --> ⊢ Integrable (fun u => ρ u * kr α γ u * ((B - u).sigmoid * (B - u).sigmoid)) volume ∧ |(∫ (u : ℝ) in S, ρ u * kr α γ u * ((B - u).sigmoid * (B - u).sigmoid)) - Dh * ∑ i ∈ range Dng, ρ (Du i) * kr α γ (Du i) * ((B - Du i).sigmoid * (B - Du i).sigmoid)| ≤ (Dtrap - 1e-10) / 2 * (Dh * ∑ i ∈ range Dng, ρ (Du i) * kr α γ (Du i) * ((B - Du i).sigmoid * (B - Du i).sigmoid)) + 10 * ((∑ i ∈ range Dng, …) / 10)
  have E : Str 1 exp := ⟨.exp, by simp [Complex.norm_exp]⟩
  refine h.trap (f := fun u => ρ u * kr α γ u * _) ((hρ.mul ((E.mul (str_res α0)).mul (str_res γ0))).mul (s.mul s))
    (by constructor <;> linarith) (fun u => ?_) (fun u => ?_) (by linarith) hS
  --> u : ℝ  ⊢ … ≤ … / 10 * rexp (u + 155)
  all_goals
    have := sigmoid_pos (B - u); have := k0 u
    grw [ρ1]
  --> this✝ : 0 < (B - u).sigmoid;  this : 0 < kr α γ u
  --> ⊢ 1 * kr α γ u * ((B - u).sigmoid * (B - u).sigmoid) ≤ …
  · obtain ⟨i, hi, a, b⟩ := h.node (x := -101) (by norm_num) (by norm_num)
    --> i : ℕ;  hi : i ∈ range Dng;  a : -101 ≤ Du i;  b : Du i ≤ -101 + 1
    have l {α} (h : α ≤ exp 100) : α * exp (Du i) ≤ 1 := by grw [h, b, ← exp_add]; /-> ⊢ rexp (100 + (-101 + 1)) ≤ 1 -/ norm_num
    have : exp (-101) ≤ kr α γ (Du i) * 4 := by grw [kr, l α1, l γ1, a]; /-> ⊢ rexp (Du i) ≤ rexp (Du i) * (1 + 1)⁻¹ * (1 + 1)⁻¹ * 4 -/ linarith
    grw [← A hi (by linarith), ← sq, sigmoid_le_one, ← this, show kr α γ u ≤ exp u by simp [kr, field]; /-> ⊢ 1 ≤ (1 + rexp u * α) * (1 + rexp u * γ) -/ bound]
    --> ⊢ 1 * rexp u * 1 ^ 2 ≤ rexp (-101) * rexp (-54) * rexp (u + 155)
    simp [← exp_add]; /-> ⊢ u ≤ -101 + -54 + (u + 155) -/ linarith
  --> this✝ : 0 < (B - u).sigmoid;  this : 0 < kr α γ u
  --> ⊢ 1 * kr α γ u * ((B - u).sigmoid * (B - u).sigmoid) ≤ … * rexp (B + 55 - u)
  · obtain ⟨i, hi, a, b⟩ := h.node (x := B) (by linarith) (by linarith)
    --> i : ℕ;  hi : i ∈ range Dng;  a : B ≤ Du i;  b : Du i ≤ B + 1
    have := k0 (Du i)
    --> this : 0 < kr α γ (Du i)
    grw [← sq, ← A hi b, mul_assoc _ (exp _), ← exp_add, ← show Du i - u ≤ -54 + (B + 55 - u) by linarith]
    --> ⊢ 1 * kr α γ u * (B - u).sigmoid ^ 2 ≤ kr α γ (Du i) * 4 * rexp (Du i - u)
    have := sigmoid_pos (Du i - u)
    --> this : 0 < (Du i - u).sigmoid
    grw [show sigmoid (B - u) ≤ sigmoid (Du i - u) by gcongr]
    --> ⊢ 1 * kr α γ u * (Du i - u).sigmoid ^ 2 ≤ kr α γ (Du i) * 4 * rexp (Du i - u)
    simp only [kr, sigmoid, exp_neg, exp_sub]
    --> ⊢ 1 * (rexp u * (1 + α * rexp u)⁻¹ * (1 + γ * rexp u)⁻¹) * (1 + (rexp (Du i) / rexp u)⁻¹)⁻¹ ^ 2 ≤ rexp (Du i) * (1 + α * rexp (Du i))⁻¹ * (1 + γ * rexp (Du i))⁻¹ * 4 * (rexp (Du i) / rexp u)
    field_simp
    --> ⊢ rexp u ^ 2 * (1 + α * rexp (Du i)) * (1 + γ * rexp (Du i)) ≤ (1 + rexp u * α) * (1 + rexp u * γ) * (rexp (Du i) + rexp u) ^ 2 * 4
    rw [← sub_nonneg]; ring_nf; /-> ⊢ 0 ≤ rexp u * α * rexp (Du i) ^ 2 * 4 + rexp u * γ * rexp (Du i) ^ 2 * 4 + rexp u * rexp (Du i) * 8 + rexp u ^ 2 * 3 + rexp u ^ 2 * α * γ * rexp (Du i) ^ 2 * 3 + rexp u ^ 2 * α * rexp (Du i) * 7 + rexp u ^ 2 * γ * rexp (Du i) * 7 + rexp u ^ 3 * α * 4 + rexp u ^ 3 * α * γ * rexp (Du i) * 8 + rexp u ^ 3 * γ * 4 + rexp u ^ 4 * α * γ * 4 + rexp (Du i) ^ 2 * 4 -/ positivity

theorem Ok.below (hS : Set.Icc (-1500) 120 ⊆ S) (i : IntegrableOn (fun u => ρ u * kr α γ u) S) :
    ∑ i ∈ range Dng, Dbelow (ρ (Du i)) (Du i) * kr α γ (Du i) ≤ ∫ u in S, ρ u * kr α γ u := by
  have k0 (u) : 0 < kr α γ u := by unfold kr; positivity [hα.1, hγ.1]
  have f0 (u) := mul_nonneg (hρ.nonneg u hK.1) (k0 u).le
  --> f0 : ∀ (u : ℝ), 0 ≤ ρ u * kr α γ u
  obtain ⟨j, e⟩ := h.cutoff hρ hK ρ1 hα hγ 50 (by norm_num) (S := S) (by grind)
  --> j : Integrable (fun u => ρ u * kr α γ u * (50 - u).sigmoid ^ 2) volume
  --> e : |(∫ (u : ℝ) in S, (fun u => ρ u * kr α γ u * (50 - u).sigmoid ^ 2) u) - ∑ i ∈ range Dng, Dh * (fun u => ρ u * kr α γ u * (50 - u).sigmoid ^ 2) (Du i)| ≤ ∑ i ∈ range Dng, ((Dtrap - 1e-10) / 2 * (Dh * (fun u => ρ u * kr α γ u * (50 - u).sigmoid ^ 2) (Du i)) + (if Du i ≤ 50 + 1 then 1e-20 else 0) * kr α γ (Du i) / 2)
  grw [← integral_mono j.restrict i fun u => mul_le_of_le_one_right (f0 u) (by bound), ← sub_le_of_abs_sub_le_left e,
    ← sum_sub_distrib]
  --> ⊢ … ≤ ∑ x ∈ range Dng, (Dh * (fun u => ρ u * kr α γ u * (50 - u).sigmoid ^ 2) (Du x) - ((Dtrap - 1e-10) / 2 * (Dh * (fun u => ρ u * kr α γ u * (50 - u).sigmoid ^ 2) (Du x)) + (if Du x ≤ 50 + 1 then 1e-20 else 0) * kr α γ (Du x) / 2))
  refine sum_le_sum fun i _ => ?_
  --> i : ℕ;  x✝ : i ∈ range Dng
  --> ⊢ … ≤ Dh * … (Du i) - ((Dtrap - 1e-10) / 2 * (Dh * … (Du i)) + (if Du i ≤ 50 + 1 then 1e-20 else 0) * kr α γ (Du i) / 2)
  have : 0 ≤ Dtrap := by unfold Dtrap; /-> ⊢ 0 ≤ 1e-10 + 300000 * rexp (-17.2 / Dh) -/ positivity
  have := mul_nonneg (yes h.h3).1.le (mul_nonneg (f0 (Du i)) (sq_nonneg (sigmoid (50 - Du i))))
  --> this : 0 ≤ Dh * (ρ (Du i) * kr α γ (Du i) * (50 - Du i).sigmoid ^ 2)
  simp only [Dbelow, Lsig_eq]
  --> ⊢ (Dh * (1 - Dtrap) * ρ (Du i) * (50 - Du i).sigmoid ^ 2 - if Du i ≤ 51 then 1e-20 else 0) * kr α γ (Du i) ≤ Dh * (ρ (Du i) * kr α γ (Du i) * (50 - Du i).sigmoid ^ 2) - ((Dtrap - 1e-10) / 2 * (Dh * (ρ (Du i) * kr α γ (Du i) * (50 - Du i).sigmoid ^ 2)) + …)
  split_ifs <;> nlinarith [k0 (Du i)]

theorem Ok.above (hS : S ⊆ Set.Iic 120) : IntegrableOn (fun u => ρ u * kr α γ u) S ∧
    ∫ u in S, ρ u * kr α γ u ≤ ∑ i ∈ range Dng, Dabove (ρ (Du i)) * kr α γ (Du i) := by
  have k0 (u) : 0 < kr α γ u := by unfold kr; positivity [hα.1, hγ.1]
  have f0 (u) := mul_nonneg (hρ.nonneg u hK.1) (k0 u).le
  --> f0 : ∀ (u : ℝ), 0 ≤ ρ u * kr α γ u
  obtain ⟨j, e⟩ := h.cutoff hρ hK ρ1 hα hγ 145 (by norm_num) (Set.subset_univ _)
  --> j : Integrable (fun u => ρ u * kr α γ u * (145 - u).sigmoid ^ 2) volume
  --> e : |(∫ (u : ℝ) in Set.univ, (fun u => ρ u * kr α γ u * (145 - u).sigmoid ^ 2) u) - ∑ i ∈ range Dng, Dh * (fun u => ρ u * kr α γ u * (145 - u).sigmoid ^ 2) (Du i)| ≤ ∑ i ∈ range Dng, ((Dtrap - 1e-10) / 2 * (Dh * (fun u => ρ u * kr α γ u * (145 - u).sigmoid ^ 2) (Du i)) + (if Du i ≤ 145 + 1 then 1e-20 else 0) * kr α γ (Du i) / 2)
  have l : ∀ᵐ u ∂volume.restrict S, ρ u * kr α γ u ≤ (1 + 1e-10) * (ρ u * kr α γ u * sigmoid (145 - u) ^ 2) := by
    refine ae_restrict_of_ae_restrict_of_subset hS (ae_restrict_of_forall_mem measurableSet_Iic fun u hu => ?_)
    --> u : ℝ;  hu : u ∈ Set.Iic 120
    have := f0 u
    --> this : 0 ≤ ρ u * kr α γ u
    generalize ρ u * _ = x at *
    --> x : ℝ;  this : 0 ≤ x  ⊢ x ≤ (1 + 1e-10) * (x * (145 - u).sigmoid ^ 2)
    grw [sigmoid, Law.exp_le 25 (x := -(145 - u)) (c := 2e-11) (by grind)]; /-> ⊢ x ≤ (1 + 1e-10) * (x * (1 + 2e-11)⁻¹ ^ 2) -/ linarith
  replace j := j.const_mul (1 + 1e-10)
  --> j : Integrable (fun x => (1 + 1e-10) * (ρ x * kr α γ x * (145 - x).sigmoid ^ 2)) volume
  have := hρ.continuous
  --> this : Continuous ρ
  refine ⟨j.restrict.mono_nonneg (Measurable.aestronglyMeasurable (by unfold kr; fun_prop)) (.of_forall f0) l, ?_⟩
  --> ⊢ ∫ (u : ℝ) in S, ρ u * kr α γ u ≤ ∑ i ∈ range Dng, Dabove (ρ (Du i)) * kr α γ (Du i)
  grw [integral_mono_of_nonneg (.of_forall f0) j.restrict l, setIntegral_le_integral j (.of_forall fun u => by positivity [f0 u]),
    integral_const_mul, ← setIntegral_univ, sub_le_iff_le_add.1 (le_of_abs_le e), ← sum_add_distrib, mul_sum]
  --> ⊢ ∑ i ∈ range Dng, (1 + 1e-10) * ((Dtrap - 1e-10) / 2 * (Dh * (fun u => ρ u * kr α γ u * (145 - u).sigmoid ^ 2) (Du i)) + (if Du i ≤ 145 + 1 then 1e-20 else 0) * kr α γ (Du i) / 2 + Dh * (fun u => ρ u * kr α γ u * (145 - u).sigmoid ^ 2) (Du i)) ≤ …
  refine sum_le_sum fun i _ => ?_
  --> i : ℕ;  x✝ : i ∈ range Dng  ⊢ … ≤ Dabove (ρ (Du i)) * kr α γ (Du i)
  have t : 0 ≤ Dtrap - 1e-10 := by norm_num [Dtrap, exp_nonneg]
  have h0 := (yes h.h3).1.le
  --> h0 : 0 ≤ Dh
  have := mul_nonneg h0 (f0 (Du i))
  --> this : 0 ≤ Dh * (ρ (Du i) * kr α γ (Du i))
  dsimp only
  --> ⊢ (1 + 1e-10) * ((Dtrap - 1e-10) / 2 * (Dh * (ρ (Du i) * kr α γ (Du i) * (145 - Du i).sigmoid ^ 2)) + … + Dh * (ρ (Du i) * kr α γ (Du i) * (145 - Du i).sigmoid ^ 2)) ≤ Dabove (ρ (Du i)) * kr α γ (Du i)
  grw [mul_le_of_le_one_right (f0 _) (b := sigmoid _ ^ 2) (by bound), Dabove]
  --> ⊢ (1 + 1e-10) * ((Dtrap - 1e-10) / 2 * (Dh * (ρ (Du i) * kr α γ (Du i))) + … + Dh * (ρ (Du i) * kr α γ (Du i))) ≤ (Dh * (1 + Dtrap) * ρ (Du i) + 1e-20) * kr α γ (Du i)
  split_ifs <;> nlinarith only [k0 (Du i), t, this]

end

end GT.Ord

end

section -- Gen2.DE.Kernel


/-! The roads of a stage are above a signed measure on the lattice. -/

namespace GT.Ord
open DE NNReal Real Finset Numerics intervalIntegral

noncomputable section

def gf (P G s : ℝ) : ℝ := ((1 + P * |1 + s|) * (1 + G * |1 + s|))⁻¹

theorem continuous_gf {P G} (hP : 0 ≤ P) (hG : 0 ≤ G) : Continuous (gf P G) := by
  unfold gf; /-> ⊢ Continuous fun s => ((1 + P * |1 + s|) * (1 + G * |1 + s|))⁻¹ -/ fun_prop (disch := intros; /-> ⊢ (1 + P * |1 + x✝|) * (1 + G * |1 + x✝|) ≠ 0 -/ positivity)

theorem gauss {P G e x : ℝ} (hP : 0 ≤ P) (hG : 0 ≤ G) (e0 : 0 ≤ e) (e1 : e < 1) (hx : x ^ 2 = e ^ 2 / 3) :
    e * (1 - e ^ 4) * (gf P G x + gf P G (-x)) ≤ ∫ s in -e..e, gf P G s := by
  have n {P : ℝ} (hP : 0 ≤ P) : ∃ A ≥ 0, A ≤ 1 ∧ ∀ s, 1 + P * (1 + s) = (1 + P) * (1 + A * s) :=
    ⟨P / (1 + P), by positivity, by simp [field], fun s => by field⟩
  obtain ⟨A, A0, A1, hA⟩ := n hP
  --> A : ℝ;  A0 : A ≥ 0;  A1 : A ≤ 1;  hA : ∀ (s : ℝ), 1 + P * (1 + s) = (1 + P) * (1 + A * s)
  obtain ⟨B, B0, B1, hB⟩ := n hG
  --> B : ℝ;  B0 : B ≥ 0;  B1 : B ≤ 1;  hB : ∀ (s : ℝ), 1 + G * (1 + s) = (1 + G) * (1 + B * s)
  let q (s : ℝ) := 2 / ((1 + P) * (1 + G)) * (1 + (A ^ 2 + A * B + B ^ 2) * s ^ 2)
  have H (s) (hs : s ^ 2 < 1) : q s ≤ gf P G s + gf P G (-s) ∧ (1 - 9 * (s ^ 2) ^ 2) * (gf P G s + gf P G (-s)) ≤ q s := by
    have p {A} (_ : 0 ≤ A) (_ : A ≤ 1) : 0 < 1 + A * s ∧ 0 < 1 - A * s := by
      have := abs_lt.1 ((sq_lt_one_iff_abs_lt_one s).1 hs)
      --> this : -1 < s ∧ s < 1
      constructor <;> cases le_total 0 s <;> nlinarith
    have := p zero_le_one le_rfl
    --> this : 0 < 1 + 1 * s ∧ 0 < 1 - 1 * s
    rw [gf, gf, abs_of_pos (by linarith), abs_of_pos (by linarith), hA, hA, hB, hB]
    --> ⊢ q s ≤ ((1 + P) * (1 + A * s) * ((1 + G) * (1 + B * s)))⁻¹ + ((1 + P) * (1 + A * -s) * ((1 + G) * (1 + B * -s)))⁻¹ ∧ (1 - 9 * (s ^ 2) ^ 2) * (((1 + P) * (1 + A * s) * ((1 + G) * (1 + B * s)))⁻¹ + ((1 + P) * (1 + A * -s) * ((1 + G) * (1 + B * -s)))⁻¹) ≤ q s
    obtain ⟨⟨a, b⟩, c, d⟩ := And.intro (p A0 A1) (p B0 B1)
    --> a : 0 < 1 + A * s;  b : 0 < 1 - A * s;  c : 0 < 1 + B * s;  d : 0 < 1 - B * s
    simp only [mul_neg, ← sub_eq_add_neg, q, inv_eq_one_div]
    --> ⊢ 2 / ((1 + P) * (1 + G)) * (1 + (A ^ 2 + A * B + B ^ 2) * s ^ 2) ≤ 1 / … + 1 / ((1 + P) * (1 - A * s) * ((1 + G) * (1 - B * s))) ∧ (1 - 9 * (s ^ 2) ^ 2) * (1 / … + 1 / ((1 + P) * (1 - A * s) * ((1 + G) * (1 - B * s)))) ≤ 2 / ((1 + P) * (1 + G)) * (1 + (A ^ 2 + A * B + B ^ 2) * s ^ 2)
    rw [div_add_div _ _ (by positivity) (by positivity), mul_div, le_div_iff₀ (by positivity), div_le_iff₀ (by positivity)]
    --> ⊢ … * ((1 + P) * (1 + A * s) * ((1 + G) * (1 + B * s)) * …) ≤ 1 * … + (1 + P) * (1 + A * s) * ((1 + G) * (1 + B * s)) * 1 ∧ (1 - 9 * (s ^ 2) ^ 2) * (1 * ((1 + P) * (1 - A * s) * ((1 + G) * (1 - B * s))) + (1 + P) * (1 + A * s) * ((1 + G) * (1 + B * s)) * 1) ≤ … * ((1 + P) * (1 + A * s) * ((1 + G) * (1 + B * s)) * ((1 + P) * (1 - A * s) * ((1 + G) * (1 - B * s))))
    have u : A ^ 2 * B ^ 2 * (1 + (A ^ 2 + A * B + B ^ 2) * s ^ 2) ≤ (A ^ 2 + A * B + B ^ 2) * (A ^ 2 + B ^ 2) := by
      grw [hs, mul_add]; nth_grw 2 [B1]; rw [← sub_nonneg]; ring_nf; /-> ⊢ 0 ≤ A * B ^ 3 + B ^ 4 -/ positivity
    have v : (A ^ 2 + A * B + B ^ 2) * (A ^ 2 + B ^ 2) ≤ 9 := (show _ ≤ ((1 ^ 2 + 1 * 1 + 1 ^ 2) * (1 ^ 2 + 1 ^ 2) : ℝ) by gcongr).trans (by norm_num)
    have w : 0 ≤ 9 * A * B * s ^ 2 + A ^ 2 * B ^ 2 * (1 + (A ^ 2 + A * B + B ^ 2) * s ^ 2) := by positivity
    constructor <;> field_simp
    --> ⊢ 2 * (1 + (A * (A + B) + B ^ 2) * s ^ 2) * (1 + A * s) * (1 + B * s) * (1 - A * s) * (1 - B * s) ≤ (1 - A * s) * (1 - B * s) + (1 + A * s) * (1 + B * s)
    · linear_combination 2 * s ^ 4 * u
    --> ⊢ (1 - 9 * s ^ 4) * ((1 - s * A) * (1 - s * B) + (1 + s * A) * (1 + s * B)) ≤ (1 - s * A) * (1 - s * B) * (1 + s * A) * (1 + s * B) * 2 * (1 + s ^ 2 * (A * (A + B) + B ^ 2))
    · linear_combination 2 * s ^ 4 * (v + w)
  have c := continuous_gf hP hG
  --> c : Continuous (gf P G)
  have i {f : ℝ → ℝ} (h : Continuous f) := h.intervalIntegrable (μ := MeasureTheory.volume) (-e) e
  --> i : ∀ {f : ℝ → ℝ}, Continuous f → IntervalIntegrable f MeasureTheory.volume (-e) e
  have := integral_mono_on (neg_le_self e0) (i (by fun_prop)) (i (by fun_prop)) fun s ⟨_, _⟩ => (H s (by nlinarith)).1
  --> this : ∫ (u : ℝ) in -e..e, q u ≤ ∫ (u : ℝ) in -e..e, gf P G u + gf P G (-u)
  rw [integral_add (i c) (i (by fun_prop)), integral_const_mul, integral_add (i (by fun_prop)) (i (by fun_prop))] at this
  --> this : 2 / ((1 + P) * (1 + G)) * ((∫ (x : ℝ) in -e..e, 1) + ∫ (x : ℝ) in -e..e, (A ^ 2 + A * B + B ^ 2) * x ^ 2) ≤ (∫ (x : ℝ) in -e..e, gf P G x) + ∫ (x : ℝ) in -e..e, gf P G (-x)
  replace H := (H x (by nlinarith)).2
  --> H : (1 - 9 * (x ^ 2) ^ 2) * (gf P G x + gf P G (-x)) ≤ q x
  norm_num [q, hx] at this H
  --> this : 2 / ((1 + P) * (1 + G)) * (e + e + (A ^ 2 + A * B + B ^ 2) * ((e ^ 3 - (-e) ^ 3) / 3)) ≤ (∫ (x : ℝ) in -e..e, gf P G x) + ∫ (x : ℝ) in -e..e, gf P G x
  --> H : (1 - 9 * (e ^ 2 / 3) ^ 2) * (gf P G x + gf P G (-x)) ≤ 2 / ((1 + P) * (1 + G)) * (1 + (A ^ 2 + A * B + B ^ 2) * (e ^ 2 / 3))
  linear_combination e * H + this / 2

def KK (k : ℕ) : Mes In :=
  ∑ i ∈ range Lcells, road Lbeta (i * (18 / Lcells)) ((i + 1) * (18 / Lcells)) (Dfree k 0 i) (Dfree k 1 i)

theorem pos_KK (k) : Pos (KK k) := .sum fun _ _ => pos_road (by gcongr; /-> ⊢ ↑x✝¹ ≤ ↑x✝¹ + 1 -/ simp)

variable {k i n s : ℕ} {γ : ℝ} (h : Ok)
include h

theorem Ok.KK_mono (hk : k < DK) : KK k ≼ KK (k + 1) := by
  intro a g
  --> a g : ℝ  ⊢ (KK k) (t2 a g) ≤ (KK (k + 1)) (t2 a g)
  simp only [KK, _root_.sum_apply, road_apply]
  --> ⊢ ∑ x ∈ range Lcells, ∫ (ξ : ℝ) in ↑x * (18 / ↑Lcells)..(↑x + 1) * (18 / ↑Lcells), (t2 a g) (toIn (rexp (-(Lbeta * ξ)), Dfree k 0 x, Dfree k 1 x)) ≤ ∑ x ∈ range Lcells, ∫ (ξ : ℝ) in ↑x * (18 / ↑Lcells)..(↑x + 1) * (18 / ↑Lcells), (t2 a g) (toIn (rexp (-(Lbeta * ξ)), Dfree (k + 1) 0 x, Dfree (k + 1) 1 x))
  refine sum_le_sum fun i hi => integral_mono (by gcongr; simp) ?_ ?_ fun ξ => ?_
  --> i : ℕ;  hi : i ∈ range Lcells
  --> ⊢ IntervalIntegrable (fun ξ => (t2 a g) (toIn (rexp (-(Lbeta * ξ)), Dfree k 0 i, Dfree k 1 i))) MeasureTheory.volume (↑i * (18 / ↑Lcells)) ((↑i + 1) * (18 / ↑Lcells))
  iterate 2 exact Continuous.intervalIntegrable (by fun_prop) ..
  --> i : ℕ;  hi : i ∈ range Lcells;  ξ : ℝ
  --> ⊢ (t2 a g) (toIn (rexp (-(Lbeta * ξ)), Dfree k 0 i, Dfree k 1 i)) ≤ (t2 a g) (toIn (rexp (-(Lbeta * ξ)), Dfree (k + 1) 0 i, Dfree (k + 1) 1 i))
  have H (k hk) := yes h.h13 k hk i (mem_range.1 hi)
  --> H : ∀ k < DK + 1, ∀ s < 2, 0 < Dfree k s i ∧ Dfree (k - 1) s i ≤ Dfree k s i ∧ Dfree DK s i = 1
  have e (s hs) : |Dfree k s i| ≤ _ := abs_le_abs_of_nonneg (H k (by omega) s hs).1.le (H (k + 1) (by omega) s hs).2.1
  --> e : ∀ s < 2, |Dfree k s i| ≤ |Dfree (k + 1) s i|
  simp [t2_apply, toIn]
  --> ⊢ hm |Dfree k 0 i| (rexp a * (rexp (-(Lbeta * ξ)) * |Dfree k 1 i|)) / (1 + rexp g * rexp (-(Lbeta * ξ))) ≤ hm |Dfree (k + 1) 0 i| (rexp a * (rexp (-(Lbeta * ξ)) * |Dfree (k + 1) 1 i|)) / (1 + rexp g * rexp (-(Lbeta * ξ)))
  grw [e 0 (by simp), e 1 (by simp)]

theorem Ok.spread (hk : k < DK + 1) (hi : i < Lcells) (hn : n < 2) (hs : s < 2) (hγ : 0 ≤ γ) :
    ∑ t ∈ range Dtaps, Dtap k i n s t * rr γ (De (Dat k i n s / 512 + t) (Dorg 1 s)) ∈ Set.Icc 0 (rr γ (Dpos k i n s)) := by
  obtain ⟨p0, p1⟩ := (yes (yes h.h14 k hk i hi n hn)).2.2.2 s hs
  --> p0 : 0 ≤ Dfrac k i n s;  p1 : Dfrac k i n s ≤ 1
  have e := Dfrac.eq_1 k i n s
  --> e : Dfrac k i n s = (Dpos k i n s / De (Dat k i n s / 512) (Dorg 1 s) - Dfine (Dat k i n s % 512)) / (Dfine (Dat k i n s % 512 + 1) - Dfine (Dat k i n s % 512))
  have hr := Nat.mod_lt (Dat k i n s) (y := 512) (by simp)
  --> hr : Dat k i n s % 512 < 512
  have E0 := De_pos (Dat k i n s / 512) (Dorg 1 s)
  --> E0 : 0 < De (Dat k i n s / 512) (Dorg 1 s)
  simp only [Dtap, show ∀ i j o, De (i + j) o = _ from fun i j o => De_add i j o 0]
  --> ⊢ ∑ t ∈ range Dtaps, ((1 - Dfrac k i n s) * Dfilter (Dat k i n s % 512) t + Dfrac k i n s * Dfilter (Dat k i n s % 512 + 1) t) * rr γ (De (Dat k i n s / 512) (Dorg 1 s) * De t 0) ∈ Set.Icc 0 (rr γ (Dpos k i n s))
  generalize De _ (Dorg 1 s) = E, Dat k i n s % 512 = r, Dfrac k i n s = p at *
  --> E : ℝ;  r : ℕ;  p : ℝ;  p0 : 0 ≤ p;  p1 : p ≤ 1
  --> e : p = (Dpos k i n s / E - Dfine r) / (Dfine (r + 1) - Dfine r);  hr : r < 512;  E0 : 0 < E
  --> ⊢ ∑ t ∈ range Dtaps, ((1 - p) * Dfilter r t + p * Dfilter (r + 1) t) * rr γ (E * De t 0) ∈ Set.Icc 0 (rr γ (Dpos k i n s))
  rw [eq_div_iff (by simp [sub_eq_zero, Dfine, (yes h.h3).1.ne']), eq_sub_iff_add_eq, eq_div_iff E0.ne', mul_comm] at e
  --> e : E * (p * (Dfine (r + 1) - Dfine r) + Dfine r) = Dpos k i n s
  have m (y) : rr γ (E * y) = rr (γ * E) y * E := by unfold rr; /-> ⊢ E * y / (1 + γ * (E * y)) = y / (1 + γ * E * y) * E -/ ring
  simp only [← e, m, ← mul_assoc, ← sum_mul]
  --> ⊢ (∑ i ∈ range Dtaps, ((1 - p) * Dfilter r i + p * Dfilter (r + 1) i) * rr (γ * E) (De i 0)) * E ∈ Set.Icc 0 (rr (γ * E) (p * (Dfine (r + 1) - Dfine r) + Dfine r) * E)
  simp only [add_mul _ _ (rr ..), sum_add_distrib, mul_assoc, ← mul_sum]
  --> ⊢ ((1 - p) * ∑ i ∈ range Dtaps, Dfilter r i * rr (γ * E) (De i 0) + p * ∑ i ∈ range Dtaps, Dfilter (r + 1) i * rr (γ * E) (De i 0)) * E ∈ …
  replace hγ := mul_nonneg hγ E0.le
  --> hγ : 0 ≤ γ * E
  generalize γ * E = γ at *
  --> m : ∀ (y : ℝ), rr γ✝ (E * y) = rr γ y * E;  hγ : 0 ≤ γ
  --> ⊢ ((1 - p) * ∑ i ∈ range Dtaps, Dfilter r i * rr γ (De i 0) + p * ∑ i ∈ range Dtaps, Dfilter (r + 1) i * rr γ (De i 0)) * E ∈ Set.Icc 0 (rr γ … * E)
  obtain ⟨_, a⟩ := h.filter (k := r) (by omega) hγ
  --> left✝ : 0 ≤ ∑ i ∈ range Dtaps, Dfilter r i * rr γ (De i 0)
  --> a : ∑ i ∈ range Dtaps, Dfilter r i * rr γ (De i 0) ≤ rr γ (Dfine r)
  obtain ⟨_, b⟩ := h.filter (k := r + 1) (by omega) hγ
  --> left✝ : 0 ≤ ∑ i ∈ range Dtaps, Dfilter (r + 1) i * rr γ (De i 0)
  --> b : ∑ i ∈ range Dtaps, Dfilter (r + 1) i * rr γ (De i 0) ≤ rr γ (Dfine (r + 1))
  rw [← sub_nonneg] at p1
  --> p1 : 0 ≤ 1 - p
  refine ⟨by positivity, ?_⟩
  --> ⊢ ((1 - p) * ∑ i ∈ range Dtaps, Dfilter r i * rr γ (De i 0) + p * ∑ i ∈ range Dtaps, Dfilter (r + 1) i * rr γ (De i 0)) * E ≤ rr γ (p * (Dfine (r + 1) - Dfine r) + Dfine r) * E
  grw [a, b]
  --> ⊢ ((1 - p) * rr γ (Dfine r) + p * rr γ (Dfine (r + 1))) * E ≤ rr γ (p * (Dfine (r + 1) - Dfine r) + Dfine r) * E
  obtain ⟨_, _⟩ : 0 < Dfine r ∧ 0 < Dfine (r + 1) := ⟨exp_pos _, exp_pos _⟩
  generalize Dfine r = x, Dfine (r + 1) = y at *
  --> x y : ℝ;  e : E * (p * (y - x) + x) = Dpos k i n s
  --> a : ∑ i ∈ range Dtaps, Dfilter r i * rr γ (De i 0) ≤ rr γ x
  --> b : ∑ i ∈ range Dtaps, Dfilter (r + 1) i * rr γ (De i 0) ≤ rr γ y;  left✝ : 0 < x;  right✝ : 0 < y
  --> ⊢ ((1 - p) * rr γ x + p * rr γ y) * E ≤ rr γ (p * (y - x) + x) * E
  rw [show p * (y - x) + x = (1 - p) * x + p * y by ring]
  --> ⊢ ((1 - p) * rr γ x + p * rr γ y) * E ≤ rr γ ((1 - p) * x + p * y) * E
  unfold rr; field_simp
  --> ⊢ ((1 - p) * x * (1 + γ * y) + p * (1 + x * γ) * y) * (1 + γ * ((1 - p) * x + p * y)) ≤ (1 + x * γ) * (1 + γ * y) * ((1 - p) * x + p * y)
  linarith [show 0 ≤ γ * p * (1 - p) * (x - y) ^ 2 by positivity]

theorem Ok.cell (hβ : 0 < Lbeta) (hk : k < DK + 1) (hi : i < Lcells) (a g) :
    ∑ n ∈ range 2, ∑ t ∈ range (Dn 1 0), ∑ l ∈ range (Dn 1 1),
      Dspread k i n t (t + l) * De t (Dorg 1 0) * t2 a g (lat 1 t (t + l)) ≤
    road Lbeta (i * (18 / Lcells)) ((i + 1) * (18 / Lcells)) (Dfree k 0 i) (Dfree k 1 i) (t2 a g) := by
  have p0 := (yes h.h13 k hk i hi 0 (by simp)).1
  --> p0 : 0 < Dfree k 0 i
  have p1 := (yes h.h13 k hk i hi 1 (by simp)).1
  --> p1 : 0 < Dfree k 1 i
  have r0 : 0 < Dratio := exp_pos _
  have e0 : 0 ≤ Dhalf := div_nonneg (by simp [Dratio]; positivity) (by positivity)
  have e1 : Dhalf < 1 := by simp [Dhalf, field]; /-> ⊢ 1 - Dratio < 1 + Dratio -/ linarith
  have e4 : 0 ≤ 1 - Dhalf ^ 4 := by grw [e1]; /-> ⊢ 0 ≤ 1 - 1 ^ 4 -/ simp
  have x0 : 0 ≤ Dhalf / √3 := by positivity
  have x1 : Dhalf / √3 ≤ Dhalf := div_le_self e0 (by simp)
  have g0 (n) : 0 < Dgauss n := by rcases neg_one_pow_eq_or ℝ n with e | e <;> rw [Dgauss, e] <;> linarith
  obtain ⟨y, y0, hy⟩ : ∃ y > 0, Dratio ^ i * (1 + Dratio) / 2 = y := ⟨_, by positivity, rfl⟩
  have hP : 0 ≤ exp a * y * Dfree k 1 i / Dfree k 0 i := by positivity
  have hG : 0 ≤ exp g * y := by positivity
  refine le_trans ?_ ((mul_le_mul_of_nonneg_left (gauss (x := Dhalf / √3) hP hG e0 e1 (by simp [div_pow]))
    (show 0 ≤ exp a * y * Dfree k 1 i / Lbeta by positivity)).trans_eq ?_)
  --> ⊢ … ≤ rexp a * y * Dfree k 1 i / Lbeta * (Dhalf * (1 - Dhalf ^ 4) * (gf (rexp a * y * Dfree k 1 i / Dfree k 0 i) (rexp g * y) (Dhalf / √3) + gf (rexp a * y * Dfree k 1 i / Dfree k 0 i) (rexp g * y) (-(Dhalf / √3))))
  · trans ∑ n ∈ range 2, Dwt k i n * exp a * (rr (exp g) (Dpos k i n 0) * rr (exp a) (Dpos k i n 1))
    --> ⊢ … ≤ ∑ n ∈ range 2, Dwt k i n * rexp a * (rr (rexp g) (Dpos k i n 0) * rr (rexp a) (Dpos k i n 1))
    · refine sum_le_sum fun n hn => ?_
      --> n : ℕ;  hn : n ∈ range 2
      --> ⊢ ∑ t ∈ range (Dn 1 0), ∑ l ∈ range (Dn 1 1), Dspread k i n t (t + l) * De t (Dorg 1 0) * (t2 a g) (lat 1 t (t + l)) ≤ Dwt k i n * rexp a * (rr (rexp g) (Dpos k i n 0) * rr (rexp a) (Dpos k i n 1))
      rw [mem_range] at hn
      --> hn : n < 2
      obtain ⟨u0, u⟩ := h.spread hk hi hn two_pos (exp_nonneg g)
      --> u0 : 0 ≤ ∑ t ∈ range Dtaps, Dtap k i n 0 t * rr (rexp g) (De (Dat k i n 0 / 512 + t) (Dorg 1 0))
      --> u : ∑ t ∈ range Dtaps, Dtap k i n 0 t * rr (rexp g) (De (Dat k i n 0 / 512 + t) (Dorg 1 0)) ≤ rr (rexp g) (Dpos k i n 0)
      obtain ⟨v0, v⟩ := h.spread hk hi hn one_lt_two (exp_nonneg a)
      --> v0 : 0 ≤ ∑ t ∈ range Dtaps, Dtap k i n 1 t * rr (rexp a) (De (Dat k i n 1 / 512 + t) (Dorg 1 1))
      --> v : ∑ t ∈ range Dtaps, Dtap k i n 1 t * rr (rexp a) (De (Dat k i n 1 / 512 + t) (Dorg 1 1)) ≤ rr (rexp a) (Dpos k i n 1)
      obtain ⟨_, _, _, -⟩ := yes (yes h.h14 k hk i hi n hn)
      --> left✝² : Dat k i n 0 / 512 + Dtaps ≤ Dn 1 0
      --> left✝¹ : Dat k i n 0 / 512 + Dtaps ≤ Dat k i n 1 / 512 + 1
      --> left✝ : Dat k i n 1 / 512 + Dtaps ≤ Dat k i n 0 / 512 + Dn 1 1
      have : 0 ≤ Dwt k i n := by unfold Dwt Dpos; /-> ⊢ 0 ≤ Dhalf * (1 - Dhalf ^ 4) / Lbeta * Dfree k 0 i / (Dgauss n * (Dratio ^ i * (1 + Dratio) / 2 * Dgauss n * (Dfree k 0 i / Dfree k 0 i))) -/ positivity [g0 n]
      have W {t q N} (F : ℕ → ℝ) (_ : t ≤ q) (_ : q + Dtaps ≤ t + N) :
          ∑ j ∈ range Dtaps, F j = ∑ l ∈ range N, if q ≤ t + l ∧ t + l < q + Dtaps then F (t + l - q) else 0 := by
        rw [← sum_filter]
        --> ⊢ ∑ j ∈ range Dtaps, F j = ∑ a ∈ range N with q ≤ t + a ∧ t + a < q + Dtaps, F (t + a - q)
        refine sum_nbij' (q + · - t) (t + · - q) ?_ ?_ ?_ ?_ fun _ _ => congrArg F ?_ <;> (try simp) <;> omega
      grw [← mul_le_mul u v v0 (u0.trans u), W (t := 0) (q := Dat k i n 0 / 512) (N := Dn 1 0) _ bot_le (by omega), sum_mul, mul_sum]
      --> ⊢ … ≤ ∑ i_1 ∈ range (Dn 1 0), Dwt k i n * rexp a * ((if Dat k i n 0 / 512 ≤ 0 + i_1 ∧ 0 + i_1 < Dat k i n 0 / 512 + Dtaps then Dtap k i n 0 (0 + i_1 - Dat k i n 0 / 512) * rr (rexp g) (De (Dat k i n 0 / 512 + (0 + i_1 - Dat k i n 0 / 512)) (Dorg 1 0)) else 0) * ∑ t ∈ range Dtaps, Dtap k i n 1 t * rr (rexp a) (De (Dat k i n 1 / 512 + t) (Dorg 1 1)))
      refine (sum_congr rfl fun t _ => ?_).le
      --> t : ℕ;  x✝ : t ∈ range (Dn 1 0)
      --> ⊢ … = Dwt k i n * rexp a * ((if Dat k i n 0 / 512 ≤ 0 + t ∧ 0 + t < Dat k i n 0 / 512 + Dtaps then Dtap k i n 0 (0 + t - Dat k i n 0 / 512) * rr (rexp g) (De (Dat k i n 0 / 512 + (0 + t - Dat k i n 0 / 512)) (Dorg 1 0)) else 0) * …)
      simp only [Dspread, zero_add]
      split_ifs with c; swap; /-> c : ¬(Dat k i n 0 / 512 ≤ t ∧ t < Dat k i n 0 / 512 + Dtaps)  ⊢ ∑ x ∈ range (Dn 1 1), 0 * De t (Dorg 1 0) * (t2 a g) (lat 1 t (t + x)) = Dwt k i n * rexp a * (0 * …) -/ simp
      --> c : Dat k i n 0 / 512 ≤ t ∧ t < Dat k i n 0 / 512 + Dtaps
      --> ⊢ ∑ x ∈ range (Dn 1 1), (if Dat k i n 1 / 512 ≤ t + x ∧ t + x < Dat k i n 1 / 512 + Dtaps then Dwt k i n * Dtap k i n 0 (t - Dat k i n 0 / 512) * Dtap k i n 1 (t + x - Dat k i n 1 / 512) else 0) * De t (Dorg 1 0) * (t2 a g) (lat 1 t (t + x)) = Dwt k i n * rexp a * (Dtap k i n 0 (t - Dat k i n 0 / 512) * rr (rexp g) (De (Dat k i n 0 / 512 + (t - Dat k i n 0 / 512)) (Dorg 1 0)) * …)
      rw [W (t := t) (q := Dat k i n 1 / 512) (N := Dn 1 1) _ (by omega) (by omega), mul_sum, mul_sum]
      --> ⊢ … = ∑ i_1 ∈ range (Dn 1 1), Dwt k i n * rexp a * (… * if Dat k i n 1 / 512 ≤ t + i_1 ∧ t + i_1 < Dat k i n 1 / 512 + Dtaps then Dtap k i n 1 (t + i_1 - Dat k i n 1 / 512) * rr (rexp a) (De (Dat k i n 1 / 512 + (t + i_1 - Dat k i n 1 / 512)) (Dorg 1 1)) else 0)
      refine sum_congr rfl fun l _ => ?_
      --> l : ℕ;  x✝ : l ∈ range (Dn 1 1)
      --> ⊢ (if Dat k i n 1 / 512 ≤ t + l ∧ t + l < Dat k i n 1 / 512 + Dtaps then … * Dtap k i n 1 (t + l - Dat k i n 1 / 512) else 0) * De t (Dorg 1 0) * (t2 a g) (lat 1 t (t + l)) = Dwt k i n * rexp a * (… * if Dat k i n 1 / 512 ≤ t + l ∧ t + l < Dat k i n 1 / 512 + Dtaps then Dtap k i n 1 (t + l - Dat k i n 1 / 512) * rr (rexp a) (De (Dat k i n 1 / 512 + (t + l - Dat k i n 1 / 512)) (Dorg 1 1)) else 0)
      split_ifs with d; swap; /-> d : ¬(Dat k i n 1 / 512 ≤ t + l ∧ t + l < Dat k i n 1 / 512 + Dtaps)  ⊢ 0 * De t (Dorg 1 0) * (t2 a g) (lat 1 t (t + l)) = Dwt k i n * rexp a * (… * 0) -/ simp
      --> d : Dat k i n 1 / 512 ≤ t + l ∧ t + l < Dat k i n 1 / 512 + Dtaps
      --> ⊢ … * De t (Dorg 1 0) * (t2 a g) (lat 1 t (t + l)) = Dwt k i n * rexp a * (… * (… * …))
      simp only [Nat.add_sub_cancel', c, d, t2_lat, rr]; /-> ⊢ … * (rexp a * (De (t + l) (Dorg 1 1) / (1 + rexp a * De (t + l) (Dorg 1 1))) / (1 + rexp g * De t (Dorg 1 0))) = Dwt k i n * rexp a * (… * (De t (Dorg 1 0) / (1 + rexp g * De t (Dorg 1 0))) * (… * (De (t + l) (Dorg 1 1) / (1 + rexp a * De (t + l) (Dorg 1 1))))) -/ ring
    --> ⊢ ∑ n ∈ range 2, Dwt k i n * rexp a * (rr (rexp g) (Dpos k i n 0) * rr (rexp a) (Dpos k i n 1)) ≤ …
    · obtain ⟨u, v⟩ : 1 + Dhalf / √3 = Dgauss 0 ∧ 1 + -(Dhalf / √3) = Dgauss 1 := by simp [Dgauss]
      have := g0 0; have := g0 1
      --> this✝ : 0 < Dgauss 0;  this : 0 < Dgauss 1
      simp only [sum_range_succ, sum_range_zero, gf, u, v, abs_of_pos, g0, Dwt, Dpos, hy, rr]
      exact le_of_eq (by field)
  --> ⊢ rexp a * y * Dfree k 1 i / Lbeta * ∫ (s : ℝ) in -Dhalf..Dhalf, gf (rexp a * y * Dfree k 1 i / Dfree k 0 i) (rexp g * y) s = …
  · have e := integral_comp_mul_deriv (a := (i + 1) * (18 / Lcells)) (b := i * (18 / Lcells))
      (f := fun ξ => exp (-(Lbeta * ξ)) / y - 1)
      (fun ξ _ => ((hasDerivAt_const_mul _).fun_neg.exp.div_const y).sub_const 1) (by fun_prop) (continuous_gf hP hG)
    --> e : ∫ (x : ℝ) in (↑i + 1) * (18 / ↑Lcells)..↑i * (18 / ↑Lcells), (gf (rexp a * y * Dfree k 1 i / Dfree k 0 i) (rexp g * y) ∘ fun ξ => rexp (-(Lbeta * ξ)) / y - 1) x * (rexp (-(Lbeta * x)) * -Lbeta / y) = ∫ (x : ℝ) in rexp (-(Lbeta * ((↑i + 1) * (18 / ↑Lcells)))) / y - 1..rexp (-(Lbeta * (↑i * (18 / ↑Lcells)))) / y - 1, gf (rexp a * y * Dfree k 1 i / Dfree k 0 i) (rexp g * y) x
    have w (i : ℕ) : exp (-(Lbeta * (i * (18 / Lcells)))) = Dratio ^ i := by rw [Dratio, ← exp_nat_mul]; /-> ⊢ rexp (-(Lbeta * (↑i * (18 / ↑Lcells)))) = rexp (↑i * -(Lbeta * (18 / ↑Lcells))) -/ ring_nf
    rw [← Nat.cast_add_one, w, w, show Dratio ^ i / y - 1 = Dhalf by rw [← hy, Dhalf]; /-> ⊢ Dratio ^ i / (Dratio ^ i * (1 + Dratio) / 2) - 1 = (1 - Dratio) / (1 + Dratio) -/ field,
      show Dratio ^ (i + 1) / y - 1 = -Dhalf by rw [← hy, Dhalf]; field, integral_symm, Nat.cast_add_one] at e
    --> e : -∫ (x : ℝ) in ↑i * (18 / ↑Lcells)..(↑i + 1) * (18 / ↑Lcells), … = ∫ (x : ℝ) in -Dhalf..Dhalf, …
    rw [← e, road_apply, ← integral_neg, ← integral_const_mul]
    --> ⊢ ∫ (x : ℝ) in ↑i * (18 / ↑Lcells)..(↑i + 1) * (18 / ↑Lcells), rexp a * y * Dfree k 1 i / Lbeta * -((gf … (rexp g * y) ∘ fun ξ => rexp (-(Lbeta * ξ)) / y - 1) x * (rexp (-(Lbeta * x)) * -Lbeta / y)) = ∫ (ξ : ℝ) in ↑i * (18 / ↑Lcells)..(↑i + 1) * (18 / ↑Lcells), (t2 a g) (toIn (rexp (-(Lbeta * ξ)), Dfree k 0 i, Dfree k 1 i))
    refine integral_congr fun ξ _ => ?_
    --> ξ : ℝ;  x✝ : ξ ∈ Set.uIcc (↑i * (18 / ↑Lcells)) ((↑i + 1) * (18 / ↑Lcells))
    --> ⊢ rexp a * y * Dfree k 1 i / Lbeta * -(… ξ * (rexp (-(Lbeta * ξ)) * -Lbeta / y)) = …
    simp [gf, t2_apply, toIn, hm, abs_div, abs_of_pos, p0, p1, y0]; /-> ⊢ -(rexp a * y * Dfree k 1 i / Lbeta * ((1 + rexp g * y * (rexp (-(Lbeta * ξ)) / y))⁻¹ * (1 + rexp a * y * Dfree k 1 i / Dfree k 0 i * (rexp (-(Lbeta * ξ)) / y))⁻¹ * (-(rexp (-(Lbeta * ξ)) * Lbeta) / y))) = Dfree k 0 i * (rexp a * (rexp (-(Lbeta * ξ)) * Dfree k 1 i)) / (Dfree k 0 i + rexp a * (rexp (-(Lbeta * ξ)) * Dfree k 1 i)) / (1 + rexp g * rexp (-(Lbeta * ξ))) -/ field

theorem Ok.road_le (hβ : 0 < Lbeta) (hk : k < DK + 1) : band 1 (Droad k) ≼ KK k := by
  intro a g
  --> a g : ℝ  ⊢ (band 1 (Droad k)) (t2 a g) ≤ (KK k) (t2 a g)
  rw [KK, _root_.sum_apply]
  --> ⊢ (band 1 (Droad k)) (t2 a g) ≤ ∑ i ∈ range Lcells, (road Lbeta (↑i * (18 / ↑Lcells)) ((↑i + 1) * (18 / ↑Lcells)) (Dfree k 0 i) (Dfree k 1 i)) (t2 a g)
  refine le_of_eq_of_le ?_ (sum_le_sum fun i hi => h.cell hβ hk (mem_range.1 hi) a g)
  --> ⊢ (band 1 (Droad k)) (t2 a g) = ∑ i ∈ range Lcells, ∑ n ∈ range 2, ∑ t ∈ range (Dn 1 0), ∑ l ∈ range (Dn 1 1), Dspread k i n t (t + l) * De t (Dorg 1 0) * (t2 a g) (lat 1 t (t + l))
  simp only [band, _root_.sum_apply, smul_apply, pt_apply, smul_eq_mul, Droad, sum_mul]
  --> ⊢ ∑ x ∈ range (Dn 1 0), ∑ x_1 ∈ range (Dn 1 1), ∑ x_2 ∈ range Lcells, ∑ i ∈ range 2, Dspread k x_2 i x (x + x_1) * De x (Dorg 1 0) * (t2 a g) (lat 1 x (x + x_1)) = …
  simp only [← sum_product' (range (Dn 1 0)), ← sum_product' (range Lcells) (range 2)]
  --> ⊢ ∑ x ∈ range (Dn 1 0) ×ˢ range (Dn 1 1), ∑ x_1 ∈ range Lcells ×ˢ range 2, Dspread k x_1.1 x_1.2 x.1 (x.1 + x.2) * De x.1 (Dorg 1 0) * (t2 a g) (lat 1 x.1 (x.1 + x.2)) = ∑ x ∈ range Lcells ×ˢ range 2, ∑ x_1 ∈ range (Dn 1 0) ×ˢ range (Dn 1 1), Dspread k x.1 x.2 x_1.1 (x_1.1 + x_1.2) * De x_1.1 (Dorg 1 0) * (t2 a g) (lat 1 x_1.1 (x_1.1 + x_1.2))
  exact sum_comm

omit h in
theorem sum_conv (m n) (F : ℕ → ℕ → ℝ) : ∑ a ∈ range m, ∑ b ∈ range n, F a b =
    ∑ i ∈ range (m + n), ∑ t ∈ range (min (i + 1) m - (i + 1 - n)), F (i + 1 - n + t) (i - (i + 1 - n + t)) := by
  rw [← sum_product', sum_sigma']
  --> ⊢ ∑ x ∈ range m ×ˢ range n, F x.1 x.2 = ∑ x ∈ (range (m + n)).sigma fun i => range (min (i + 1) m - (i + 1 - n)), F (x.fst + 1 - n + x.snd) (x.fst - (x.fst + 1 - n + x.snd))
  refine (sum_nbij' (fun p => (p.1 + 1 - n + p.2, p.1 - (p.1 + 1 - n + p.2)))
    (fun p => ⟨p.1 + p.2, p.1 - (p.1 + p.2 + 1 - n)⟩) ?_ ?_ ?_ ?_ (by simp)).symm <;> rintro ⟨_, _⟩ <;> simp <;> omega

def O (k : ℕ) : Mes In := ∑ i ∈ range Dnf, ∑ j ∈ range DnF, Dout k i j • pt (lat 0 i j)

theorem Ok.box (hk : k < DK + 1) : (0 < Dbox k 0 ∧ Dbox k 0 ≤ Dbox k 1) ∧ 0 < Dbox k 2 ∧ Dbox k 2 ≤ Dbox k 3 :=
  ⟨yes h.h2 k hk 0 two_pos, yes h.h2 k hk 1 one_lt_two⟩

theorem Ok.infl_pos (hk : k < DK + 1) (i j) : 0 < Dinfl k i j := by
  unfold Dinfl Df DF De; /-> ⊢ 0 < (1 + max (Dbox k 0 * rexp ((↑j - ↑(Dorg 0 1)) * Dh)) (1 / (Dbox k 1 * rexp ((↑j - ↑(Dorg 0 1)) * Dh)))) * (1 + max (Dbox k 2 * rexp ((↑i - ↑(Dorg 0 0)) * Dh)) (1 / (Dbox k 3 * rexp ((↑i - ↑(Dorg 0 0)) * Dh)))) -/ positivity [(h.box hk).1.1, (h.box hk).2.1]

theorem Ok.out_nonneg (hk : k < DK + 1) (hi : i < Dnf) {j} (hj : j < DnF) : 0 ≤ Dout k i j :=
  div_nonneg (yes h.h1 k hk i hi j hj).1 (le_max_of_le_left (h.infl_pos hk i j).le)

theorem Ok.pos_O (hk : k < DK + 1) : Pos (O k) :=
  .sum fun _ hi => .sum fun _ hj => (on_pt (Set.mem_univ _)).smul (h.out_nonneg hk (mem_range.1 hi) (mem_range.1 hj))

theorem Ok.conv_le (hβ : 0 < Lbeta) (k d o) (H : k < DK + 1 ∧ o = min (k + d - 1) DK ∧ ¬(Dflat = 1 ∧ d ≠ 1)) :
    band 2 (Dconv k d) ≼ conv (KK k) (O o) := by
  have p {i} (hi) {j} := h.out_nonneg (k := o) (i := i) (j := j) (by omega) (mem_range.1 hi)
  --> p : ∀ {i : ℕ}, i ∈ range Dnf → ∀ {j : ℕ}, j < DnF → 0 ≤ Dout o i j
  have l : band 0 (fun i l => Dout o i (i + l)) ≼ O o := fun a g => by
    --> a g : ℝ  ⊢ (band 0 fun i l => Dout o i (i + l)) (t2 a g) ≤ (O o) (t2 a g)
    simp only [band, O, _root_.sum_apply]
    --> ⊢ ∑ x ∈ range (Dn 0 0), ∑ i ∈ range (Dn 0 1), (Dout o x (x + i) • pt (lat 0 x (x + i))) (t2 a g) ≤ ∑ x ∈ range Dnf, ∑ i ∈ range DnF, (Dout o x i • pt (lat 0 x i)) (t2 a g)
    refine sum_le_sum fun i hi => le_of_eq_of_le (by simp) <|
      sum_le_sum_of_subset_of_nonneg (s := (range (Dn 0 1)).image (i + ·)) (by grind [DnF]) fun j hj _ => ?_
    --> i : ℕ;  hi : i ∈ range (Dn 0 0);  j : ℕ;  hj : j ∈ range DnF
    --> x✝ : j ∉ image (fun x => i + x) (range (Dn 0 1))  ⊢ 0 ≤ (Dout o i j • pt (lat 0 i j)) (t2 a g)
    exact mul_nonneg (p hi (mem_range.1 hj)) (t2_nonneg ..)
  refine .trans (.trans (fun a g => ge_of_eq ?_) ((h.road_le hβ H.1).conv_right ?_)) (l.conv_left (pos_KK k))
  swap; /-> ⊢ Pos (band 0 fun i l => Dout o i (i + l)) -/ exact .sum fun _ hi => .sum fun _ hj => (on_pt (Set.mem_univ _)).smul (p hi (by grind [DnF]))
  --> a g : ℝ
  --> ⊢ ((conv (band 1 (Droad k))) (band 0 fun i l => Dout o i (i + l))) (t2 a g) = (band 2 (Dconv k d)) (t2 a g)
  have e (x y f) : conv (pt x) (pt y) f = f (x * y) := rfl
  have N := (yes h.h15).1
  --> N : ∀ s < 2, Dn 2 s = Dn 1 s + Dn 0 s ∧ Dorg 2 s = Dorg 1 s + Dorg 0 s
  simp only [band.eq_1 1, map_sum, map_smul, LinearMap.sum_apply, LinearMap.smul_apply]
  --> ⊢ (∑ x ∈ range (Dn 1 0), ∑ x_1 ∈ range (Dn 1 1), Droad k x x_1 • (conv (pt (lat 1 x (x + x_1)))) …) (t2 a g) = (band 2 (Dconv k d)) (t2 a g)
  simp only [band, map_sum, map_smul, _root_.sum_apply, smul_apply, smul_eq_mul, e, mul_sum, pt_apply, Dconv, if_neg H.2.2, ← H.2.1, sum_mul,
    N 0 two_pos, N 1 one_lt_two, sum_comm (s := range (Dn 1 1)) (t := range (Dn 0 0))]
  refine (sum_conv ..).trans (sum_congr rfl fun i _ => .trans (sum_congr rfl fun t ht => (sum_conv ..).trans
    (sum_congr rfl fun l _ => ?_)) sum_comm)
  --> i : ℕ;  x✝¹ : i ∈ range (Dn 1 0 + Dn 0 0);  t : ℕ
  --> ht : t ∈ range (min (i + 1) (Dn 1 0) - (i + 1 - Dn 0 0));  l : ℕ;  x✝ : l ∈ range (Dn 1 1 + Dn 0 1)
  --> ⊢ (long)
  split_ifs with z
  --> z : Dused o (i - (i + 1 - Dn 0 0 + t)) = 0  ⊢ (long)
  · refine sum_eq_zero fun j hj => ?_
    --> j : ℕ;  hj : j ∈ range (min (l + 1) (Dn 1 1) - (l + 1 - Dn 0 1))
    --> ⊢ Droad k (i + 1 - Dn 0 0 + t) (l + 1 - Dn 0 1 + j) * (Dout o (i - (i + 1 - Dn 0 0 + t)) (i - (i + 1 - Dn 0 0 + t) + (l - (l + 1 - Dn 0 1 + j))) * (t2 a g) (lat 1 (i + 1 - Dn 0 0 + t) (i + 1 - Dn 0 0 + t + (l + 1 - Dn 0 1 + j)) * lat 0 (i - (i + 1 - Dn 0 0 + t)) (i - (i + 1 - Dn 0 0 + t) + (l - (l + 1 - Dn 0 1 + j))))) = 0
    simp [Dused, DnF] at z ht hj
    --> z : ∀ i_1 < Dn 0 0 + Dn 0 1, Dout o (i - (i + 1 - Dn 0 0 + t)) i_1 = 0
    --> ht : t < min (i + 1) (Dn 1 0) - (i + 1 - Dn 0 0);  hj : j < min (l + 1) (Dn 1 1) - (l + 1 - Dn 0 1)
    rw [z _ (by omega)]; /-> ⊢ Droad k (i + 1 - Dn 0 0 + t) (l + 1 - Dn 0 1 + j) * (0 * (t2 a g) (lat 1 (i + 1 - Dn 0 0 + t) (i + 1 - Dn 0 0 + t + (l + 1 - Dn 0 1 + j)) * lat 0 (i - (i + 1 - Dn 0 0 + t)) (i - (i + 1 - Dn 0 0 + t) + (l - (l + 1 - Dn 0 1 + j))))) = 0 -/ simp
  --> z : ¬Dused o (i - (i + 1 - Dn 0 0 + t)) = 0  ⊢ (long)
  refine sum_congr rfl fun j hj => ?_
  --> j : ℕ;  hj : j ∈ range (min (l + 1) (Dn 1 1) - (l + 1 - Dn 0 1))  ⊢ (long)
  have m (a b c d) : lat 1 a b * lat 0 c d = lat 2 (a + c) (b + d) := by
    simp [lat, N, ← NNReal.coe_inj, ← exp_add]; /-> ⊢ (↑a - ↑(Dorg 1 0)) * Dh + (↑c - ↑(Dorg 0 0)) * Dh = (↑a + ↑c - (↑(Dorg 1 0) + ↑(Dorg 0 0))) * Dh ∧ (↑b - ↑(Dorg 1 1)) * Dh + (↑d - ↑(Dorg 0 1)) * Dh = (↑b + ↑d - (↑(Dorg 1 1) + ↑(Dorg 0 1))) * Dh -/ constructor <;> ring
  rw [mem_range] at ht hj
  --> ht : t < min (i + 1) (Dn 1 0) - (i + 1 - Dn 0 0);  hj : j < min (l + 1) (Dn 1 1) - (l + 1 - Dn 0 1)
  --> ⊢ (long)
  rw [mul_assoc, m]
  congr 4 <;> omega

end

end GT.Ord

end

section -- Rep.Variance



/-! The soft optimum has variance `O(1/n)`. -/

namespace GT.Rep
open Problem MeasureTheory ProbabilityTheory Finset

variable {n : ℕ} {L lam τ : ℝ}

noncomputable def short (τ : ℝ) (t : unitInterval) : ℝ := if t ≤ τ then 1 else 0

theorem short_nonneg (τ : ℝ) (t : unitInterval) : 0 ≤ short τ t := ite_nonneg zero_le_one le_rfl

theorem integrable_short' (τ : ℝ) : Integrable (short τ) :=
  (integrable_const (1 : ℝ)).indicator (measurableSet_le measurable_subtype_coe measurable_const)

theorem integrable_short (τ : ℝ) (e : Sym2 (City n)) : Integrable fun w : Costs n => short τ (w e) :=
  integrable_comp_eval (integrable_short' τ)

theorem integral_short (hτ : τ ∈ unitInterval) (e : Sym2 (City n)) :
    ∫ w : Costs n, short τ (w e) = τ := by
  rw [volume_pi, integral_comp_eval (μ := fun _ : Sym2 (City n) => volume) (integrable_short' τ).1]
  --> ⊢ ∫ (x : ↑unitInterval), short τ x = τ
  refine Eq.trans ?_ ((integral_indicator_one (μ := volume)
    (measurableSet_Iic (a := (⟨τ, hτ⟩ : unitInterval)))).trans ?_)
  --> ⊢ ∫ (x : ↑unitInterval), short τ x = ∫ (x : { x // x ∈ unitInterval }), (Set.Iic ⟨τ, hτ⟩).indicator 1 x
  · simp only [short, Set.indicator_apply, Set.mem_Iic, ← Subtype.coe_le_coe, Pi.one_apply]
  --> ⊢ ℙ.real (Set.Iic ⟨τ, hτ⟩) = τ
  · rw [Measure.real, unitInterval.volume_Iic, ENNReal.toReal_ofReal hτ.1]

theorem softLeast_sub_le (hn : (0 : ℝ) < 2 * n) (h0 : 0 ≤ lam) {w w' : Costs n} (e : Sym2 (City n))
    (h : ∀ f ≠ e, w' f = w f) :
    softLeast L lam w' - softLeast L lam w ≤ lam / n * short (L / (2 * n)) (w e) := by
  obtain ⟨M, m1, m2⟩ := exists_softLeast L lam w
  --> M : Finset (Sym2 (City n));  m1 : ∀ e ∈ M, 2 * ↑n * ↑(w e) ≤ L
  --> m2 : softLeast L lam w = softCost lam w M
  have h1 (f) (hf : f ∈ M.erase e) : (w' f : ℝ) = w f := by rw [h f (ne_of_mem_erase hf)]
  have h2 : defect (M.erase e) ≤ defect M + 2 * short (L / (2 * n)) (w e) := by
    by_cases he : e ∈ M
    --> he : e ∈ M
    · grw [defect_le_insert e, insert_erase he, short, if_pos ((le_div_iff₀' hn).2 (m1 e he))]
      --> ⊢ ↑(defect M + 2) ≤ ↑(defect M) + 2 * 1
      simp
    --> he : e ∉ M
    · simp [he, short_nonneg]
  grw [softLeast_le fun f hf => h1 f hf ▸ m1 f (mem_of_mem_erase hf), m2, softCost, softCost, h2,
    sum_congr rfl h1, sum_le_sum_of_subset_of_nonneg (erase_subset e M) fun e _ _ => (w e).2.1]
  --> ⊢ ∑ i ∈ M, ↑(w i) + lam / (2 * ↑n) * (↑(defect M) + 2 * short (L / (2 * ↑n)) (w e)) - (∑ e ∈ M, ↑(w e) + lam / (2 * ↑n) * ↑(defect M)) ≤ …
  exact le_of_eq (by ring)

theorem variance_softLeast (hL : 0 ≤ L) (hLn : L < 2 * n) (h0 : 0 ≤ lam) :
    variance (softLeast L lam : Costs n → ℝ) volume ≤ 2 * lam ^ 2 * L / n := by
  have hn := hL.trans_lt hLn
  --> hn : 0 < 2 * ↑n
  have hn' : (0 : ℝ) < n := by linarith
  have hτ := unitInterval.div_mem hL hn.le hLn.le
  --> hτ : L / (2 * ↑n) ∈ unitInterval
  refine le_of_mul_le_mul_left ((efron_stein (μ := fun _ => volume) memLp_softLeast).trans <|
    (sum_le_card_nsmul _ _ ((lam / n) ^ 2 * (2 * (L / (2 * n)))) fun e _ => ?_).trans ?_) two_pos
  --> e : Sym2 (City n);  x✝ : e ∈ univ
  --> ⊢ ∫ (p : (Sym2 (City n) → ↑unitInterval) × (Sym2 (City n) → ↑unitInterval)), (softLeast L lam p.1 - softLeast L lam (Function.update p.1 e (p.2 e))) ^ 2 ∂(Measure.pi fun x => ℙ).prod (Measure.pi fun x => ℙ) ≤ (lam / ↑n) ^ 2 * (2 * (L / (2 * ↑n)))
  · have i1 := (integrable_short (L / (2 * n)) e).comp_fst (volume : Measure (Costs n))
    --> i1 : Integrable (fun x => short (L / (2 * ↑n)) (x.1 e)) (ℙ.prod ℙ)
    have i2 := (integrable_short (L / (2 * n)) e).comp_snd (volume : Measure (Costs n))
    --> i2 : Integrable (fun x => short (L / (2 * ↑n)) (x.2 e)) (ℙ.prod ℙ)
    refine (integral_mono_of_nonneg (ae_of_all _ fun _ => sq_nonneg _)
      ((i1.fun_add i2).const_mul ((lam / n) ^ 2)) (ae_of_all _ fun p => ?_)).trans_eq ?_
    --> p : Costs n × Costs n
    --> ⊢ … ≤ (fun x => (lam / ↑n) ^ 2 * (short (L / (2 * ↑n)) (x.1 e) + short (L / (2 * ↑n)) (x.2 e))) p
    · have h (f) (hf : f ≠ e) := Function.update_of_ne hf (p.2 e) p.1
      --> h : ∀ (f : Sym2 (City n)), f ≠ e → Function.update p.1 e (p.2 e) f = p.1 f
      have h1 := softLeast_sub_le (L := L) hn h0 e h
      --> h1 : softLeast L lam (Function.update p.1 e (p.2 e)) - softLeast L lam p.1 ≤ lam / ↑n * short (L / (2 * ↑n)) (p.1 e)
      have h2 := softLeast_sub_le (L := L) hn h0 e fun f hf => (h f hf).symm
      --> h2 : softLeast L lam p.1 - softLeast L lam (Function.update p.1 e (p.2 e)) ≤ lam / ↑n * short (L / (2 * ↑n)) (Function.update p.1 e (p.2 e) e)
      have h3 := div_nonneg h0 hn'.le
      --> h3 : 0 ≤ lam / ↑n
      simp only [Function.update_self, short] at h1 h2 ⊢
      --> h1 : … ≤ lam / ↑n * if ↑(p.1 e) ≤ L / (2 * ↑n) then 1 else 0
      --> h2 : … ≤ lam / ↑n * if ↑(p.2 e) ≤ L / (2 * ↑n) then 1 else 0
      --> ⊢ … ≤ (lam / ↑n) ^ 2 * ((if ↑(p.1 e) ≤ L / (2 * ↑n) then 1 else 0) + if ↑(p.2 e) ≤ L / (2 * ↑n) then 1 else 0)
      split_ifs at h1 h2 ⊢ <;> nlinarith only [h1, h2, h3]
    --> ⊢ ∫ (a : Costs n × Costs n), (lam / ↑n) ^ 2 * (short (L / (2 * ↑n)) (a.1 e) + short (L / (2 * ↑n)) (a.2 e)) ∂ℙ.prod ℙ = …
    · rw [integral_const_mul, integral_add i1 i2, integral_fun_fst fun w : Costs n => short _ (w e),
        integral_fun_snd fun w : Costs n => short _ (w e), integral_short hτ, probReal_univ, one_smul,
        ← two_mul]
  --> ⊢ #univ • ((lam / ↑n) ^ 2 * (2 * (L / (2 * ↑n)))) ≤ 2 * (2 * lam ^ 2 * L / ↑n)
  · have : #(univ : Finset (Sym2 (City n))) ≤ n * 2 * (n * 2) :=
      (Fintype.card_le_of_surjective _ Sym2.mk_surjective).trans (by simp)
    grw [nsmul_eq_mul, this]
    --> ⊢ ↑(n * 2 * (n * 2)) * ((lam / ↑n) ^ 2 * (2 * (L / (2 * ↑n)))) ≤ 2 * (2 * lam ^ 2 * L / ↑n)
    exact le_of_eq (by push_cast; /-> ⊢ ↑n * 2 * (↑n * 2) * ((lam / ↑n) ^ 2 * (2 * (L / (2 * ↑n)))) = 2 * (2 * lam ^ 2 * L / ↑n) -/ field_simp)

end GT.Rep

end

section -- Cut.Local


/-! Messages computed along self-avoiding walks, and their laws. -/

namespace GT.Cut
open Finset Function Setup

noncomputable section

variable {S T V O O' : Type} [Fintype S] [Fintype T] [Fintype V] [DecidableEq S] [DecidableEq T] [DecidableEq V]
  {N n : ℕ} {G : Gr T (Option V) N n} {i j : Fin n} {k : Fin N} {s s' : S} {A A' : Finset (Slot N)} {C : ℝ}

open Classical in
def the (p : O → Prop) : Option O := if h : ∃ a, p a then some h.choose else none

theorem the_spec {p : O → Prop} {a} (h : the p = some a) : p a := by
  unfold the at h
  --> h : (if h : ∃ a, p a then some h.choose else none) = some a
  split_ifs at h with H
  --> H : ∃ a, p a;  h : some H.choose = some a
  exact Option.some.inj h ▸ H.choose_spec

theorem the_eq {p : O → Prop} {a} (h : p a) (H : ∀ b, p b → b = a) : the p = some a := by
  rw [the, dif_pos ⟨a, h⟩, H _ (Exists.choose_spec _)]

def tagOf (G : Gr T (Option V) N n) (i : Fin n) : Option T := the (.tag · (i, none) ∈ G)

def roadOf (G : Gr T (Option V) N n) (i : Fin n) : View N V (Fin n × Fin N) :=
  fun k => the fun x => ∃ d, arc d (some x.1) (i, some k) (x.2.1, some x.2.2) ∈ G

def del (G : Gr T (Option V) N n) (i : Fin n) : Gr T (Option V) N n := {x ∈ G | ∀ k, (i, k) ∉ ends x}

abbrev Rule (T V : Type) (N : ℕ) (O : Type) := ∀ n, Gr T (Option V) N n → Fin n → O

def look (f : Rule T V N (Fin N → O)) : Rule T V N (View N V O) :=
  fun n G i => (roadOf G i).map fun h => f n (del G i) h.1 h.2

theorem del_insert {x k} (h : (i, k) ∈ ends x) : del (insert x G) i = del G i :=
  (filter_insert ..).trans (if_neg (· k h))

theorem tagOf_free (h : (i, none) ∉ used G) : tagOf G i = none :=
  Option.eq_none_iff_forall_ne_some.2 fun _ e => h (fst_mem_used (the_spec e :))

theorem tagOf_tag (h : (i, none) ∉ used G) (u) : tagOf (insert (.tag u (i, none)) G) i = some u :=
  the_eq (mem_insert_self ..) fun _ e => (Item.tag.inj (eq_of_mem_insert_of_notMem e (mt fst_mem_used h))).1

theorem tagOf_arc (d v h h') : tagOf (insert (arc d v h h') G) i = tagOf G i := by cases d <;> simp [tagOf, arc]

section

variable {f : Rule T V N (Fin N → O)}

theorem look_free (h : (i, some k) ∉ used G) : look f n G i k = none :=
  Option.map_eq_none_iff.2 <| Option.eq_none_iff_forall_ne_some.2 fun _ e =>
    (the_spec e).elim fun _ => notMem_of_ends h (mem_arc.2 (.inl rfl))

theorem look_tag (u) : look f n (insert (.tag u (i, none)) G) i = look f n G i := by
  rw [look, del_insert (fst_mem_ends (.tag u (i, none))), look]
  --> ⊢ View.map (fun h => f n (del G i) h.1 h.2) (roadOf (insert (Item.tag u (i, none)) G) i) = View.map (fun h => f n (del G i) h.1 h.2) (roadOf G i)
  unfold roadOf
  --> ⊢ (View.map (fun h => f n (del G i) h.1 h.2) fun k => the fun x => ∃ d, arc d (some x.1) (i, some k) (x.2.1, some x.2.2) ∈ insert (Item.tag u (i, none)) G) = View.map (fun h => f n (del G i) h.1 h.2) fun k => the fun x => ∃ d, arc d (some x.1) (i, some k) (x.2.1, some x.2.2) ∈ G
  simp [arc]

theorem look_arc (h : (i, some k) ∉ used G) (hj : j ≠ i) (d v k') :
    look f n (insert (arc d (some v) (i, some k) (j, some k')) G) i =
      update (look f n G i) k (some (v, f n (del G i) j k')) := by
  have e (b a) (x : V × _ × _) : (arc b (some x.1) (i, some a) (x.2.1, some x.2.2) : Item T _ _) =
      arc d (some v) (i, some k) (j, some k') ↔ b = d ∧ a = k ∧ x = (v, j, k') := by
    cases b <;> cases d <;> simp [arc, hj.symm, Prod.ext_iff, and_comm, and_left_comm]
  --> e : ∀ (b : Bool) (a : Fin N) (x : V × Fin n × Fin N), arc b (some x.1) (i, some a) (x.2.1, some x.2.2) = arc d (some v) (i, some k) (j, some k') ↔ b = d ∧ a = k ∧ x = (v, j, k')
  funext a
  --> a : Fin N  ⊢ look f n … i a = update (look f n G i) k (some (v, f n (del G i) j k')) a
  simp only [look, del_insert (mem_arc.2 (.inl rfl)), View.map, roadOf, mem_insert, e, update_apply]
  --> ⊢ Option.map (fun x => (x.1, f n (del G i) x.2.1 x.2.2)) (the fun x => ∃ d_1, d_1 = d ∧ a = k ∧ x = (v, j, k') ∨ arc d_1 (some x.1) (i, some a) (x.2.1, some x.2.2) ∈ G) = if a = k then some (v, f n (del G i) j k') else Option.map (fun x => (x.1, f n (del G i) x.2.1 x.2.2)) (the fun x => ∃ d, arc d (some x.1) (i, some a) (x.2.1, some x.2.2) ∈ G)
  split_ifs with ha <;> simp only [ha, false_and, and_false, false_or]
  --> ha : a = k
  --> ⊢ Option.map … (the fun x => ∃ d_1, d_1 = d ∧ True ∧ x = (v, j, k') ∨ arc d_1 (some x.1) (i, some k) (x.2.1, some x.2.2) ∈ G) = some (v, f n (del G i) j k')
  rw [the_eq (a := (v, j, k')) ⟨d, by simp⟩ (by simp [notMem_of_ends h (mem_arc.2 (.inl rfl))]), Option.map_some]

end

def Under (nb : Fin n → Finset (Fin n)) (G : Gr T (Option V) N n) : Prop :=
  ∀ x ∈ G, ∀ a ∈ ends x, ∀ b ∈ ends x, a.1 ∈ nb b.1

/-- Deleting a star changes `f` at a bounded number of stars. -/
def Local (f : Rule T V N O) : Prop :=
  ∃ M, ∀ n nb, (∀ i, #(nb i) ≤ (N + 2) * 2) → ∀ i, ∃ B : Finset (Fin n), #B ≤ M ∧
    ∀ G, Under nb G → ∀ j ∉ B, f n (del G i) j = f n G j

theorem Local.map {f : Rule T V N O} (h : Local f) (φ : O → O') : Local fun n G i => φ (f n G i) :=
  h.imp fun _ h n nb hn i => (h n nb hn i).imp fun _ h => ⟨h.1, fun G hG j hj => congrArg φ (h.2 G hG j hj)⟩

theorem Local.see {f : Rule T V N (Fin N → O)} (h : Local f) : Local fun n G i => (tagOf G i, look f n G i) := by
  obtain ⟨M, h⟩ := h
  --> M : ℕ
  --> h : ∀ (n : ℕ) (nb : Fin n → Finset (Fin n)), (∀ (i : Fin n), #(nb i) ≤ (N + 2) * 2) → ∀ (i : Fin n), ∃ B, #B ≤ M ∧ ∀ (G : Gr T (Option V) N n), Under nb G → ∀ j ∉ B, f n (del G i) j = f n G j
  refine ⟨(N + 2) * 2 + M * ((N + 2) * 2), fun n nb hn i => ?_⟩
  --> n : ℕ;  nb : Fin n → Finset (Fin n);  hn : ∀ (i : Fin n), #(nb i) ≤ (N + 2) * 2;  i : Fin n
  --> ⊢ ∃ B, #B ≤ (N + 2) * 2 + M * ((N + 2) * 2) ∧ ∀ (G : Gr T (Option V) N n), Under nb G → ∀ j ∉ B, (fun n G i => (tagOf G i, look f n G i)) n (del G i) j = (fun n G i => (tagOf G i, look f n G i)) n G j
  obtain ⟨B, hB, h⟩ := h n nb hn i
  --> B : Finset (Fin n);  hB : #B ≤ M
  --> h : ∀ (G : Gr T (Option V) N n), Under nb G → ∀ j ∉ B, f n (del G i) j = f n G j
  refine ⟨nb i ∪ B.biUnion nb, by grw [card_union_le, hn, card_biUnion_le_card_mul _ _ _ fun i _ => hn i, hB],
    fun G hG j hj => ?_⟩
  --> G : Gr T (Option V) N n;  hG : Under nb G;  j : Fin n;  hj : j ∉ nb i ∪ B.biUnion nb
  have e {x k} (h : (j, k) ∈ ends x) : x ∈ del G i ↔ x ∈ G :=
    mem_filter.trans (and_iff_left_of_imp fun hx _ h' => hj (mem_union_left _ (hG x hx _ h _ h')))
  refine Prod.ext (congrArg the (funext fun u => propext (e (fst_mem_ends (.tag u (j, none)))))) (funext fun k => ?_)
  --> k : Fin N  ⊢ (… n (del G i) j).2 k = (… n G j).2 k
  simp only [look, View.map, roadOf, e (mem_arc.2 (.inl rfl))]
  --> ⊢ Option.map (fun x => (x.1, f n (del (del G i) j) x.2.1 x.2.2)) (the fun x => ∃ d, arc d (some x.1) (j, some k) (x.2.1, some x.2.2) ∈ G) = Option.map (fun x => (x.1, f n (del G j) x.2.1 x.2.2)) (the fun x => ∃ d, arc d (some x.1) (j, some k) (x.2.1, some x.2.2) ∈ G)
  refine Option.map_congr fun x hx => (the_spec hx).elim fun d hx => ?_
  --> x : V × Fin n × Fin N
  --> hx✝ : (the fun x => ∃ d, arc d (some x.1) (j, some k) (x.2.1, some x.2.2) ∈ G) = some x;  d : Bool
  --> hx : arc d (some x.1) (j, some k) (x.2.1, some x.2.2) ∈ G
  --> ⊢ (x.1, f n (del (del G i) j) x.2.1 x.2.2) = (x.1, f n (del G j) x.2.1 x.2.2)
  rw [← h (del G j) (fun x hx => hG x (mem_filter.1 hx).1) x.2.1 fun h => hj <| mem_union_right _ <|
    mem_biUnion.2 ⟨_, h, hG _ hx _ (mem_arc.2 (.inl rfl)) _ (mem_arc.2 (.inr rfl))⟩, del, del, filter_comm, del, del]

theorem Local.few {f : Rule T V N O} (h : Local f) : ∃ M, ∀ n G, (used G).Nodup → ∀ x, ∃ B : Finset (Fin n), #B ≤ M ∧
    ∀ j ∉ B, f n (del G x.fst.1) j = f n G j ∧ f n (insert x G) j = f n G j := by
  refine h.imp fun M h n G hG x => ?_
  --> M : ℕ
  --> h : ∀ (n : ℕ) (nb : Fin n → Finset (Fin n)), (∀ (i : Fin n), #(nb i) ≤ (N + 2) * 2) → ∀ (i : Fin n), ∃ B, #B ≤ M ∧ ∀ (G : Gr T (Option V) N n), Under nb G → ∀ j ∉ B, f n (del G i) j = f n G j
  --> n : ℕ;  G : Gr T (Option V) N n;  hG : (used G).Nodup;  x : Item T (Option V) (Half N n)
  let nb (i) := (insert x (univ.biUnion fun k => {y ∈ G | (i, k) ∈ ends y})).biUnion
    fun y => ((ends y).map Prod.fst).toFinset
  have hn : Under nb (insert x G) := fun y hy a ha b hb => mem_biUnion.2 ⟨y, mem_insert.2 <|
    (mem_insert.1 hy).imp_right fun h => mem_biUnion.2 ⟨b.2, mem_univ _, mem_filter.2 ⟨h, hb⟩⟩,
    Multiset.mem_toFinset.2 (Multiset.mem_map_of_mem _ ha)⟩
  refine (h n nb (fun i => ?_) x.fst.1).imp fun B => And.imp_right fun H j hj => ?_
  --> i : Fin n  ⊢ #(nb i) ≤ (N + 2) * 2
  · grw [card_biUnion_le_card_mul _ _ 2 fun y _ => (Multiset.toFinset_card_le _).trans (by cases y <;> simp [ends]),
      card_insert_le, card_biUnion_le_card_mul _ _ 1 fun k _ => card_le_one.2 fun y hy z hz =>
        eq_of_ends (a := (i, k)) hG (mem_filter.1 hy).1 (mem_filter.1 hz).1 (mem_filter.1 hy).2 (mem_filter.1 hz).2]
    --> ⊢ (#univ * 1 + 1) * 2 ≤ (N + 2) * 2
    simp
  --> B : Finset (Fin n)
  --> H : ∀ (G : Gr T (Option V) N n), Under nb G → ∀ j ∉ B, f n (del G x.fst.1) j = f n G j;  j : Fin n
  --> hj : j ∉ B
  rw [← H _ hn j hj, del_insert (i := x.fst.1) (k := x.fst.2) (fst_mem_ends x), and_self]
  --> ⊢ f n (del G x.fst.1) j = f n G j
  exact H G (fun y h => hn y (mem_insert_of_mem h)) j hj

variable [Fintype O]

section

variable {π : S → ℝ} {μ : Item T (Option V) (S × Slot N) → ℝ} (Y : Sys π μ) {f : Rule T V N O} (h : Local f)

def HasLaw (f : Rule T V N (Fin N → O)) (K : S × Fin N → O → ℝ) : Prop :=
  ∀ l : S × Fin N, 0 < π l.1 → ∀ {C} (g : ∀ n, Conf S T (Option V) N n → O → ℝ), (∀ n ω o, |g n ω o| ≤ C) →
    Y.Ex (fun n ω => Y.star l.1 {some l.2} ω fun i => g n ω (f n ω.2 i l.2)) = ∑ o, K l o * Y.Ex (g · · o)

include h

theorem Local.Ex_del {F : ∀ n, Conf S T (Option V) N n → Fin n → Fin n → ℝ}
    (g : ∀ n, Conf S T (Option V) N n → Fin n → Fin n → O → ℝ) (hF : ∀ n ω i j, |F n ω i j| ≤ C)
    (hg : ∀ n ω i j o, |g n ω i j o| ≤ C) (H : ∀ n (ω : Conf ..), ∀ i ∈ free ω.1 (used ω.2) s A,
      ∀ j ∈ free ω.1 (used ω.2) s' A', j ≠ i → F n ω i j = g n ω i j (f n (del ω.2 i) j)) :
    Y.Ex (fun n ω => Y.star s A ω fun i => Y.star s' A' ω fun j => F n ω i j) =
      Y.Ex fun n ω => Y.star s' A' ω fun j => Y.star s A ω fun i => g n ω i j (f n ω.2 j) := by
  obtain ⟨M, h⟩ := h.few
  --> M : ℕ
  --> h : ∀ (n : ℕ) (G : Gr T (Option V) N n), (used G).Nodup → ∀ (x : Item T (Option V) (Half N n)), ∃ B, #B ≤ M ∧ ∀ j ∉ B, f n (del G x.fst.1) j = f n G j ∧ f n (insert x G) j = f n G j
  refine .trans (b := Y.Ex fun n ω => Y.star s A ω fun i => Y.star s' A' ω fun j =>
      if j = i then F n ω i j else g n ω i j (f n (del ω.2 i) j))
    (Y.Ex_congr fun n ω _ => Y.star_congr fun i hi => Y.star_congr fun j hj => left_eq_ite_iff.2 (H n ω i hi j hj))
    (.trans (Y.Ex_close' fun n ω hω => Y.star_close (C := ((M + 1 : ℕ) * |C + C| + |0|) / Y.vol s' A') fun i => ?_)
      (Y.Ex_congr fun _ _ _ => Y.lin_star.comm Y.lin_star _))
  --> n : ℕ;  ω : Conf S T (Option V) N n;  hω : Ok π μ ω;  i : Fin n
  --> ⊢ |(Y.star s' A' ω fun j => if j = i then F n ω i j else g n ω i j (f n (del ω.2 i) j)) - Y.star s' A' ω fun j => g n ω i j (f n ω.2 j)| ≤ (↑(M + 1) * |C + C| + |0|) / Y.vol s' A' / ↑n
  obtain ⟨B, hB, h⟩ := h n ω.2 hω.1 (.edge none (i, none) (i, none))
  --> B : Finset (Fin n);  hB : #B ≤ M
  --> h : ∀ j ∉ B, f n (del ω.2 (Item.edge none (i, none) (i, none)).fst.1) j = f n ω.2 j ∧ f n (insert (Item.edge none (i, none) (i, none)) ω.2) j = f n ω.2 j
  refine Y.star_off (insert i B) _ (by grw [card_insert_le, hB]) (fun j hj => ?_)
    fun _ _ => bd_sub (by split_ifs; exacts [hF .., hg ..]) (hg ..)
  --> j : Fin n;  hj : j ∉ insert i B
  --> ⊢ |(if j = i then F n ω i j else g n ω i j (f n (del ω.2 i) j)) - g n ω i j (f n ω.2 j)| ≤ 0 / ↑n
  rw [mem_insert, not_or] at hj
  --> hj : ¬j = i ∧ j ∉ B
  simp [hj.1, ← (h j hj.2).1, Item.fst]

theorem Local.conv (g : O → ℝ) {c : ℝ} (H : ∀ (d : ∀ n, Conf S T (Option V) N n → ℝ) (C C' : ℝ),
    (∀ n ω, |d n ω| ≤ C) → (∀ n ω, Ok π μ ω → ∀ x o, |d n (add ω x) * g o - d n ω * g o| ≤ C' / n) →
      Y.Ex (fun n ω => Y.star s A ω fun i => d n ω * g (f n ω.2 i)) = c * Y.Ex d) :
    Y.Conv (fun n ω => Y.star s A ω fun i => g (f n ω.2 i)) c := by
  obtain ⟨M, h⟩ := h.few
  --> M : ℕ
  --> h : ∀ (n : ℕ) (G : Gr T (Option V) N n), (used G).Nodup → ∀ (x : Item T (Option V) (Half N n)), ∃ B, #B ≤ M ∧ ∀ j ∉ B, f n (del G x.fst.1) j = f n G j ∧ f n (insert x G) j = f n G j
  have hg (o) : |g o| ≤ ‖g‖ := norm_le_pi_norm g o
  refine Y.conv_of_self (fun _ _ => Y.bd_star fun _ => hg _) ?_
  --> ⊢ (Y.Ex fun n ω => ((Y.star s A ω fun i => g (f n ω.2 i)) - c) * Y.star s A ω fun i => g (f n ω.2 i)) = c * Y.Ex fun n ω => (Y.star s A ω fun i => g (f n ω.2 i)) - c
  simp only [← Y.lin_star.mul]
  --> ⊢ (Y.Ex fun n ω => Y.star s A ω fun x => … * g (f n ω.2 x)) = …
  refine H _ _ (((2 * |‖g‖ + ‖g‖| + |‖g‖|) / Y.vol s A + (M * |‖g‖ + ‖g‖| + |0|) / Y.vol s A) * ‖g‖)
    (fun _ _ => bd_sub (Y.bd_star fun _ => hg _) le_rfl) fun n ω hω x o => ?_
  --> n : ℕ;  ω : Conf S T (Option V) N n;  hω : Ok π μ ω;  x : Item T (Option V) (Half N n);  o : O
  --> ⊢ |((Y.star s A (add ω x) fun i => g (f n (add ω x).2 i)) - c) * g o - … * g o| ≤ ((2 * |‖g‖ + ‖g‖| + |‖g‖|) / Y.vol s A + (↑M * |‖g‖ + ‖g‖| + |0|) / Y.vol s A) * ‖g‖ / ↑n
  obtain ⟨B, hB, h⟩ := h n ω.2 hω.1 x
  --> B : Finset (Fin n);  hB : #B ≤ M
  --> h : ∀ j ∉ B, f n (del ω.2 x.fst.1) j = f n ω.2 j ∧ f n (insert x ω.2) j = f n ω.2 j
  rw [← sub_mul, sub_sub_sub_cancel_right, mul_div_right_comm, add_div]
  --> ⊢ |(… - Y.star s A ω fun i => g (f n ω.2 i)) * g o| ≤ (… / ↑n + … / ↑n) * ‖g‖
  exact bd_mul ((abs_sub_le ..).trans <| add_le_add
    ((Y.tame_star (g := fun _ i => g (f n (insert x ω.2) i)) fun _ => .const (hg _)).2 (near_add ω x))
    (Y.star_off B M hB (fun j hj => by simp [h j hj]) fun _ _ => bd_sub (hg _) (hg _))) (hg o)

end

variable {D : Setup S V N} {E : Ens (S × Fin N) V} {Y : Sys D.π (D.ens E 1)} {K : S × Fin N → O → ℝ}
  {f : Rule ((Bool ⊕ D.Z) × D.X.Seed) V N (Fin N → O)}

/-- The law of the tag at the end. -/
def Alg.last {P : Plan S} (X : Alg P N V) (η : ℝ) (s : S) : Option ((Bool ⊕ P.Z) × X.Seed) → ℝ
  | none => η
  | some u => (1 - η) * P.tag 1 s u.1 * X.seed s u.1 u.2

variable (hE : E.Valid D.π) (h : Local f) (H : HasLaw Y f K)
include hE h H

theorem conv_roads (hs : 0 < D.π s) (A : Finset (Fin N)) (g : View N V O → ℝ) :
    Y.Conv (fun n ω => Y.star s (insert none (A.image some)) ω fun i => g (look f n ω.2 i))
      (∑ o, view D.π E K A s o * g o) := by
  obtain ⟨A, rfl⟩ := compl_surjective A
  --> ⊢ Y.Conv (fun n ω => Y.star s (insert none (image some Aᶜ)) ω fun i => g (look f n ω.2 i)) (∑ o, view D.π E K Aᶜ s o * g o)
  induction A using Finset.induction generalizing g with
  | empty =>
    --> ⊢ Y.Conv (fun n ω => Y.star s (insert none (image some ∅ᶜ)) ω fun i => g (look f n ω.2 i)) (∑ o, view D.π E K ∅ᶜ s o * g o)
    intro d C hd
    --> d : (n : ℕ) → Conf S ((Bool ⊕ D.Z) × D.X.Seed) (Option V) N n → ℝ;  C : ℝ
    --> hd : ∀ (n : ℕ) (ω : Conf S ((Bool ⊕ D.Z) × D.X.Seed) (Option V) N n), |d n ω| ≤ C
    --> ⊢ (Y.Ex fun n ω => d n ω * … n ω) = (∑ o, view D.π E K ∅ᶜ s o * g o) * Y.Ex d
    rw [show ∑ o, view D.π E K ∅ᶜ s o * g o = g fun _ => none by
        rw [Fintype.sum_eq_single fun _ => none] <;> simp +contextual [view, prod_boole, funext_iff, -not_forall],
      ← Y.norm_star hs (insert none (image some ∅ᶜ)) hd, ← Y.Ex_mul]
    --> ⊢ … = Y.Ex fun n ω => (g fun x => none) * Y.star s (insert none (image some ∅ᶜ)) ω fun x => d n ω
    simp only [← Y.lin_star.mul]
    --> ⊢ (Y.Ex fun n ω => Y.star s (insert none (image some ∅ᶜ)) ω fun x => d n ω * g (look f n ω.2 x)) = Y.Ex fun n ω => Y.star s (insert none (image some ∅ᶜ)) ω fun x => (g fun x => none) * d n ω
    refine Y.Ex_congr fun n ω _ => Y.star_congr fun i hi => ?_
    --> n : ℕ;  ω : Conf S ((Bool ⊕ D.Z) × D.X.Seed) (Option V) N n;  x✝ : Ok D.π (D.ens E 1) ω;  i : Fin n
    --> hi : i ∈ free ω.1 (used ω.2) s (insert none (image some ∅ᶜ))
    --> ⊢ d n ω * g (look f n ω.2 i) = (g fun x => none) * d n ω
    rw [show look f n ω.2 i = fun _ => none from funext fun k => look_free ((mem_free.1 hi).2 (some k) (by simp)), mul_comm]
  | insert k A hk ih => ?_
  --> k : Fin N;  hk : k ∉ A
  --> ih : ∀ (g : View N V O → ℝ), Y.Conv (fun n ω => Y.star s (insert none (image some Aᶜ)) ω fun i => g (look f n ω.2 i)) (∑ o, view D.π E K Aᶜ s o * g o)
  --> ⊢ Y.Conv (fun n ω => Y.star s (insert none (image some (insert k A)ᶜ)) ω fun i => g (look f n ω.2 i)) (∑ o, view D.π E K (insert k A)ᶜ s o * g o)
  have hg (o) : |g o| ≤ ‖g‖ := norm_le_pi_norm g o
  refine (h.see.map Prod.snd).conv Y g fun d C C' h1 h2 => ?_
  --> d : (n : ℕ) → Conf S ((Bool ⊕ D.Z) × D.X.Seed) (Option V) N n → ℝ;  C C' : ℝ
  --> h1 : ∀ (n : ℕ) (ω : Conf S ((Bool ⊕ D.Z) × D.X.Seed) (Option V) N n), |d n ω| ≤ C
  --> h2 : ∀ (n : ℕ) (ω : Conf S ((Bool ⊕ D.Z) × D.X.Seed) (Option V) N n), Ok D.π (D.ens E 1) ω → ∀ (x : Item ((Bool ⊕ D.Z) × D.X.Seed) (Option V) (Half N n)) (o : View N V O), |d n (add ω x) * g o - d n ω * g o| ≤ C' / ↑n
  --> ⊢ (Y.Ex fun n ω => Y.star s … ω fun i => d n ω * g (tagOf ω.2 i, look f n ω.2 i).2) = … * Y.Ex d
  have := sum_view (π := D.π) (E := E) (K := K) (s := s) hk fun r o => g (update o k r)
  --> this : ∑ r, child D.π E K (s, k) r * ∑ o, view D.π E K Aᶜ s o * g (update o k r) = ∑ o, view D.π E K (insert k A)ᶜ s o * g (update (update o k none) k (o k))
  simp only [update_idem, update_eq_self] at this
  --> this : … = ∑ x, view D.π E K (insert k A)ᶜ s x * g x
  rw [← this, Fintype.sum_option, Fintype.sum_prod_type]
  --> ⊢ … = (child D.π E K (s, k) none * ∑ o, view D.π E K Aᶜ s o * g (update o k none) + ∑ x, ∑ y, child D.π E K (s, k) (some (x, y)) * ∑ o, view D.π E K Aᶜ s o * g (update o k (some (x, y)))) * Y.Ex d
  conv at ih in image some _ => rw [← insert_compl_insert hk, image_insert]
  --> ih : ∀ (g : View N V O → ℝ), Y.Conv (fun n ω => Y.star s (insert none (insert (some k) (image some (insert k A)ᶜ))) ω fun i => g (look f n ω.2 i)) (∑ o, view D.π E K Aᶜ s o * g o)
  rw [insert_comm] at ih
  --> ih : ∀ (g : View N V O → ℝ), Y.Conv (fun n ω => Y.star s (insert (some k) (insert none (image some (insert k A)ᶜ))) ω fun i => g (look f n ω.2 i)) (∑ o, view D.π E K Aᶜ s o * g o)
  replace ih := fun g => ih g h1
  --> ih : ∀ (g : View N V O → ℝ), (Y.Ex fun n ω => d n ω * … n ω) = (∑ o, view D.π E K Aᶜ s o * g o) * Y.Ex d
  simp only [← Y.lin_star.mul] at ih
  --> ih : ∀ (g : View N V O → ℝ), (Y.Ex fun n ω => Y.star s … ω fun x => d n ω * g (look f n ω.2 x)) = …
  let c (r) := ∑ o, view D.π E K Aᶜ s o * g (update o k r)
  rw [Y.peel' (k := some k) hs (by simp) (fun n ω i => bd_mul (h1 n ω) (hg (look f n ω.2 i)))
    (fun v l => v.elim 0 fun v => l.2.elim 0 fun j => ∑ o, K (l.1, j) o * (c (some (v, o)) * Y.Ex d)),
    D.around_road hE, D.room_road hE, show Y.Ex _ = c none * Y.Ex d from .trans (Y.Ex_congr fun n ω _ =>
      Y.star_congr fun i hi => by rw [← look_free (f := f) ((mem_free.1 hi).2 _ (mem_insert_self ..)),
        update_eq_self]) (ih _)]
  --> ⊢ ((D.π s - E.load (s, k)) * (c none * Y.Ex d) + ∑ v, ∑ l, E v (s, k) l * (some v).elim 0 fun v => Option.elim (l.1, some l.2).2 0 fun j => ∑ o, K ((l.1, some l.2).1, j) o * (c (some (v, o)) * Y.Ex d)) / D.π s = …
  · simp only [add_div, add_mul, sum_div, Option.elim, child]
    --> ⊢ … / D.π s + ∑ x, ∑ i, (E x (s, k) i * ∑ x_1, K (i.1, i.2) x_1 * (c (some (x, x_1)) * Y.Ex d)) / D.π s = ((1 - E.load (s, k) / D.π s) * …) * Y.Ex d + (∑ x, ∑ x_1, (∑ x_2, E x (s, k) x_2 / D.π s * K x_2 x_1) * ∑ o, view D.π E K Aᶜ s o * g (update o k (some (x, x_1)))) * Y.Ex d
    refine congrArg₂ _ (by unfold c; field) ?_
    --> ⊢ ∑ x, ∑ i, (E x (s, k) i * ∑ x_1, K (i.1, i.2) x_1 * (c (some (x, x_1)) * Y.Ex d)) / D.π s = (∑ x, ∑ x_1, (∑ x_2, E x (s, k) x_2 / D.π s * K x_2 x_1) * ∑ o, view D.π E K Aᶜ s o * g (update o k (some (x, x_1)))) * Y.Ex d
    simp only [sum_mul, sum_comm (γ := O)]
    --> ⊢ … = ∑ x, ∑ x_1, ∑ i, (E x (s, k) x_1 / D.π s * K x_1 i * ∑ o, view D.π E K Aᶜ s o * g (update o k (some (x, i)))) * Y.Ex d
    exact sum_congr rfl fun _ _ => sum_congr rfl fun _ _ => by
      --> x✝³ : V;  x✝² : x✝³ ∈ univ;  x✝¹ : S × Fin N;  x✝ : x✝¹ ∈ univ
      --> ⊢ (E x✝³ (s, k) x✝¹ * ∑ x, K (x✝¹.1, x✝¹.2) x * (c (some (x✝³, x)) * Y.Ex d)) / D.π s = ∑ i, (E x✝³ (s, k) x✝¹ / D.π s * K x✝¹ i * ∑ o, view D.π E K Aᶜ s o * g (update o k (some (x✝³, i)))) * Y.Ex d
      rw [mul_sum, sum_div]; /-> ⊢ ∑ i, E x✝³ (s, k) x✝¹ * (K (x✝¹.1, x✝¹.2) i * (c (some (x✝³, i)) * Y.Ex d)) / D.π s = … -/ exact sum_congr rfl fun _ _ => by ring
  --> ⊢ ∀ (d_1 : Bool) (v : Option V) (l : S × Slot N), D.ens E 1 (arc d_1 v (s, some k) l) ≠ 0 → 0 < D.π l.1 → (Y.Ex fun n ω => Y.star s (insert (some k) …) ω fun i => Y.port l ω fun h => d n (add ω (arc d_1 v (i, some k) h)) * g (look f n (add ω (arc d_1 v (i, some k) h)).2 i)) = v.elim 0 fun v => Option.elim l.2 0 fun j => ∑ o, K (l.1, j) o * (c (some (v, o)) * Y.Ex d)
  rintro b (_ | v) ⟨s', _ | j⟩ h0 hs' <;> rw [ens, D.dens_arc hE] at h0
  --> b : Bool;  s' : S
  --> h0 : D.dens E (1 - 1) (D.junk 1) (D.tag 1) (Item.edge none (s, some k) (s', none)) ≠ 0
  --> hs' : 0 < D.π (s', none).1
  --> ⊢ (Y.Ex fun n ω => Y.star s … ω fun i => Y.port (s', none) ω fun h => d n (add ω (arc b none (i, some k) h)) * g (look f n (add ω (arc b none (i, some k) h)).2 i)) = none.elim 0 fun v => Option.elim (s', none).2 0 fun j => ∑ o, K ((s', none).1, j) o * (c (some (v, o)) * Y.Ex d)
  iterate 3 exact (h0 rfl).elim
  --> b : Bool;  v : V;  s' : S;  j : Fin N
  --> h0 : D.dens E (1 - 1) (D.junk 1) (D.tag 1) (Item.edge (some v) (s, some k) (s', some j)) ≠ 0
  --> hs' : 0 < D.π (s', some j).1
  --> ⊢ (Y.Ex fun n ω => Y.star s … ω fun i => Y.port (s', some j) ω fun h => d n (add ω (arc b (some v) (i, some k) h)) * g (look f n (add ω (arc b (some v) (i, some k) h)).2 i)) = (some v).elim 0 fun v => Option.elim (s', some j).2 0 fun j_1 => ∑ o, K ((s', some j).1, j_1) o * (c (some (v, o)) * Y.Ex d)
  have hb := fun n ω o => bd_mul (h1 n ω) (hg o)
  --> hb : ∀ (n : ℕ) (ω : Conf S ((Bool ⊕ D.Z) × D.X.Seed) (Option V) N n) (o : View N V O), |d n ω * g o| ≤ C * ‖g‖
  refine (Y.Ex_close' fun n ω hω => Y.star_close fun _ => Y.star_close fun _ => h2 n ω hω _ _).trans <|
    (h.Ex_del Y (fun n ω i _ a => d n ω * g (update (look f n ω.2 i) k (some (v, a j)))) (fun _ _ _ _ => hb ..)
      (fun _ _ _ _ _ => hb ..) fun n ω i hi i' _ e => by
        --> n : ℕ;  ω : Conf S ((Bool ⊕ D.Z) × D.X.Seed) (Option V) N n;  i : Fin n
        --> hi : i ∈ free ω.1 (used ω.2) s (insert (some k) (insert none (image some (insert k A)ᶜ)));  i' : Fin n
        --> x✝ : i' ∈ free ω.1 (used ω.2) (s', some j).1 {(s', some j).2};  e : i' ≠ i
        --> ⊢ d n ω * g (look f n (add ω (arc b (some v) (i, some k) (i', (s', some j).2))).2 i) = d n ω * g (update (look f n ω.2 i) k (some (v, f n (del ω.2 i) i' j)))
        simp only [look_arc ((mem_free.1 hi).2 _ (mem_insert_self ..)) e]).trans <|
    (H (s', j) hs' _ fun n ω a => Y.bd_star fun i => hb n ω (update (look f n ω.2 i) k (some (v, a)))).trans
    (sum_congr rfl fun a _ => congrArg _ (ih fun o => g (update o k (some (v, a)))))

theorem conv_see (hs : 0 < D.π s) (A : Finset (Fin N)) (g : _ × View N V O → ℝ) :
    Y.Conv (fun n ω => Y.star s (A.image some) ω fun i => g (tagOf ω.2 i, look f n ω.2 i))
      (∑ u, D.X.last D.η s u * ∑ o, view D.π E K A s o * g (u, o)) := by
  refine h.see.conv Y g fun d C C' h1 h2 => ?_
  --> d : (n : ℕ) → Conf S ((Bool ⊕ D.Z) × D.X.Seed) (Option V) N n → ℝ;  C C' : ℝ
  --> h1 : ∀ (n : ℕ) (ω : Conf S ((Bool ⊕ D.Z) × D.X.Seed) (Option V) N n), |d n ω| ≤ C
  --> h2 : ∀ (n : ℕ) (ω : Conf S ((Bool ⊕ D.Z) × D.X.Seed) (Option V) N n), Ok D.π (D.ens E 1) ω → ∀ (x : Item ((Bool ⊕ D.Z) × D.X.Seed) (Option V) (Half N n)) (o : Option ((Bool ⊕ D.Z) × D.X.Seed) × View N V O), |d n (add ω x) * g o - d n ω * g o| ≤ C' / ↑n
  --> ⊢ (Y.Ex fun n ω => Y.star s (image some A) ω fun i => d n ω * g (tagOf ω.2 i, look f n ω.2 i)) = … * Y.Ex d
  have (u : _) := conv_roads hE h H hs A (fun o => g (u, o)) h1
  --> this : ∀ (u : Option ((Bool ⊕ D.Z) × D.X.Seed)), (Y.Ex fun n ω => d n ω * (fun n ω => Y.star s (insert none (image some A)) ω fun i => g (u, look f n ω.2 i)) n ω) = (∑ o, view D.π E K A s o * g (u, o)) * Y.Ex d
  rw [sum_mul]
  --> ⊢ … = ∑ i, (D.X.last D.η s i * ∑ o, view D.π E K A s o * g (i, o)) * Y.Ex d
  simp only [mul_assoc, ← this, ← Y.lin_star.mul]
  --> ⊢ … = ∑ x, D.X.last D.η s x * Y.Ex fun n ω => Y.star s (insert none (image some A)) ω fun x_1 => d n ω * g (x, look f n ω.2 x_1)
  rw [Y.peel' (k := none) hs (by simp) (fun n ω i => bd_mul (h1 n ω) (norm_le_pi_norm g (tagOf ω.2 i, look f n ω.2 i))) 0,
    D.room_mate hE (by simp), Fintype.sum_option (α := _ × _)]
  · simp only [ens, Setup.dens, junk, sub_self, mul_zero, sub_zero, Bool.cond_self, add_zero, Pi.zero_apply, sum_const_zero,
      mul_assoc (D.π s), ← mul_sum, ← mul_add, mul_div_cancel_left₀ _ hs.ne', Alg.last, look_tag]
    refine congrArg₂ _ (congrArg _ ?_) (sum_congr rfl fun u _ => congrArg _ <|
      (Y.Ex_close' fun n ω hω => Y.star_close fun _ => h2 n ω hω _ _).trans ?_) <;>
      refine Y.Ex_congr fun n ω _ => Y.star_congr fun i hi => ?_ <;>
      replace hi := (mem_free.1 hi).2 _ (mem_insert_self ..)
    --> n : ℕ;  ω : Conf S ((Bool ⊕ D.Z) × D.X.Seed) (Option V) N n;  x✝ : Ok D.π (D.ens E 1) ω;  i : Fin n
    --> hi : (i, none) ∉ used ω.2
    --> ⊢ d n ω * g (tagOf ω.2 i, look f n ω.2 i) = d n ω * g (none, look f n ω.2 i)
    exacts [by rw [tagOf_free hi], by rw [tagOf_tag hi]]
  --> ⊢ ∀ (d_1 : Bool) (v : Option V) (l : S × Slot N), D.ens E 1 (arc d_1 v (s, none) l) ≠ 0 → 0 < D.π l.1 → (Y.Ex fun n ω => Y.star s (insert none (image some A)) ω fun i => Y.port l ω fun h => d n (add ω (arc d_1 v (i, none) h)) * g (tagOf (add ω (arc d_1 v (i, none) h)).2 i, look f n (add ω (arc d_1 v (i, none) h)).2 i)) = 0 v l
  rintro b (_ | v) ⟨s', _ | j⟩ h0 <;> rw [ens, D.dens_arc hE] at h0 <;> simp [Setup.dens, junk] at h0

end

end GT.Cut

end

section -- Cut.Move



/-! The half-cut: a pairing costs at most as much as a ticket and an independent pin. -/

namespace GT.Cut
open Finset Filter Topology Setup Samp
open scoped BigOperators

noncomputable section

variable {S V : Type} [Fintype S] [Fintype V] [DecidableEq S] [DecidableEq V] {N n m : ℕ}
  {C τ κ θ : ℝ} {D : Setup S V N} {μ : D.It (S × Slot N) → ℝ} {s s' : S} {z : D.Z} {G : D.Vis n}

/-- The cost of new tickets at `u`, which also pay for their own surplus. -/
def strict (z : D.Z) (κ : ℝ) (G : D.Vis n) (u : Fin m → Fin n) : ℝ :=
  univ.inf' univ_nonempty fun b => D.best G (∑ i, D.tagVec (.inr z) (u i) (b i)) +
    κ * surplus (D.rate z) b ^ 2 - D.best G 0

theorem exists_strict (z κ G) (u : Fin m → Fin n) : ∃ b : Fin m → Bool, strict z κ G u =
    D.best G (∑ i, D.tagVec (.inr z) (u i) (b i)) + κ * surplus (D.rate z) b ^ 2 - D.best G 0 :=
  (exists_mem_eq_inf' ..).imp fun _ => And.right

theorem bd_surplus (b : Fin m → Bool) : |surplus (D.rate z) b| ≤ m :=
  (bd_sum fun i => D.abs_rate (b i) z).trans (by simp)

theorem bd_strict (hκ : 0 ≤ κ) (z) (G : D.Vis n) (u : Fin m → Fin n) :
    |strict z κ G u| ≤ ∑ _i : Fin m, D.lam * 4 + κ * m ^ 2 := by
  have := abs_le.1 (bd_inc_sum (fun i _ => bd_tag (u := .inr z) (i := u i)) G)
  --> this : -∑ _i, D.lam * 4 ≤ D.inc (∑ i, offer (D.tagVec (Sum.inr z) (u i))) G ∧ D.inc (∑ i, offer (D.tagVec (Sum.inr z) (u i))) G ≤ ∑ _i, D.lam * 4
  rw [inc] at this
  --> this : -∑ _i, D.lam * 4 ≤ D.best (∑ i, offer (D.tagVec (Sum.inr z) (u i)) + G) 0 - D.best G 0 ∧ D.best (∑ i, offer (D.tagVec (Sum.inr z) (u i)) + G) 0 - D.best G 0 ≤ ∑ _i, D.lam * 4
  refine abs_le.2 ⟨?_, ?_⟩
  --> ⊢ -(∑ _i, D.lam * 4 + κ * ↑m ^ 2) ≤ strict z κ G u
  · obtain ⟨b, h⟩ := exists_strict z κ G u
    --> b : Fin m → Bool
    --> h : strict z κ G u = D.best G (∑ i, D.tagVec (Sum.inr z) (u i) (b i)) + κ * surplus (D.rate z) b ^ 2 - D.best G 0
    replace := this.1
    --> this : -∑ _i, D.lam * 4 ≤ D.best (∑ i, offer (D.tagVec (Sum.inr z) (u i)) + G) 0 - D.best G 0
    grw [best_le b, add_zero] at this
    --> this : -∑ _i, D.lam * 4 ≤ D.best G (∑ i, D.tagVec (Sum.inr z) (u i) (b i)) - D.best G 0
    linear_combination this - h + κ * sq_nonneg (surplus (D.rate z) b) + (m : ℝ) ^ 2 * hκ
  --> ⊢ strict z κ G u ≤ ∑ _i, D.lam * 4 + κ * ↑m ^ 2
  · obtain ⟨b, h⟩ := exists_best univ (fun i => D.tagVec (.inr z) (u i)) G 0
    --> b : Fin m → Bool
    --> h : D.best (∑ i, offer (D.tagVec (Sum.inr z) (u i)) + G) 0 = D.best G (∑ i, D.tagVec (Sum.inr z) (u i) (b i) + 0)
    grw [strict, inf'_le _ (mem_univ b), ← sq_abs, bd_surplus, ← this.2, h, add_zero, add_sub_right_comm]

theorem strict_step (hκ : 0 ≤ κ) (z G) (u : Fin m → Fin n) :
    ∑ x ∈ G, D.ind z x * (strict z κ (D.vis (G.erase x)) (Fin.cons x.fst.1 u) -
      (strict z κ (offer (D.tagVec (.inr z) x.fst.1) + D.vis (G.erase x)) u +
        (D.inc (offer (D.tagVec (.inr z) x.fst.1)) (D.vis (G.erase x)) + κ))) ≤
      |2 * κ| * m * (|2| * m + 1) := by
  obtain ⟨b, hb⟩ := exists_strict z κ (D.vis G) u
  --> b : Fin m → Bool
  --> hb : strict z κ (D.vis G) u = D.best (D.vis G) (∑ i, D.tagVec (Sum.inr z) (u i) (b i)) + κ * surplus (D.rate z) b ^ 2 - D.best (D.vis G) 0
  obtain ⟨β, h1, h2⟩ := exists_balanced G (∑ i, D.tagVec (.inr z) (u i) (b i)) z
  --> β : D.It (Half N n) → Bool
  --> h1 : D.best 0 (∑ x ∈ G, D.vec x (β x) + ∑ i, D.tagVec (Sum.inr z) (u i) (b i)) ≤ D.best (D.vis G) (∑ i, D.tagVec (Sum.inr z) (u i) (b i))
  --> h2 : |∑ x ∈ G, D.ind z x * (↑(β x).toNat - D.rate z)| ≤ |(∑ i, D.tagVec (Sum.inr z) (u i) (b i)).2.2 z| + 1
  grw [show (∑ i, D.tagVec (.inr z) (u i) (b i)).2.2 z = 2 * surplus (D.rate z) b by
    simp [Prod.snd_sum, tagVec, need, unit, Setup.quota, surplus, ← mul_sum], abs_mul, bd_surplus] at h2
  --> h2 : |∑ x ∈ G, D.ind z x * (↑(β x).toNat - D.rate z)| ≤ |2| * ↑m + 1
  grw [← le_of_abs_le (bd_mul (bd_mul le_rfl (bd_surplus (z := z) b)) h2), mul_sum]
  --> ⊢ … ≤ ∑ i ∈ G, 2 * κ * surplus (D.rate z) b * (D.ind z i * (↑(β i).toNat - D.rate z))
  refine sum_le_sum fun x hx => ?_
  --> x : D.It (Half N n);  hx : x ∈ G
  --> ⊢ … ≤ 2 * κ * surplus (D.rate z) b * (D.ind z x * (↑(β x).toNat - D.rate z))
  obtain h | ⟨h, e⟩ : D.ind z x = 0 ∨ D.ind z x = 1 ∧ D.tagVec (.inr z) x.fst.1 = D.vec x := by
    rcases x with ⟨u, h⟩ | _
    --> hb : strict z κ (D.vis G) u✝ = D.best (D.vis G) (∑ i, D.tagVec (Sum.inr z) (u✝ i) (b i)) + κ * surplus (D.rate z) b ^ 2 - D.best (D.vis G) 0
    --> h1 : D.best 0 (∑ x ∈ G, D.vec x (β x) + ∑ i, D.tagVec (Sum.inr z) (u✝ i) (b i)) ≤ D.best (D.vis G) (∑ i, D.tagVec (Sum.inr z) (u✝ i) (b i))
    --> u : (Bool ⊕ D.Z) × D.X.Seed;  h : Half N n;  hx : Item.tag u h ∈ G
    --> ⊢ D.ind z (Item.tag u h) = 0 ∨ D.ind z (Item.tag u h) = 1 ∧ D.tagVec (Sum.inr z) (Item.tag u h).fst.1 = D.vec (Item.tag u h)
    exacts [(em' _).imp (if_neg ·) fun e => ⟨if_pos e, congrArg (D.tagVec · _) e⟩, .inl rfl]
  · simp [h]
  have := best_le (s := G.erase x) (f := D.vec) (G := 0) (a := D.vec x (β x) + ∑ i, D.tagVec (.inr z) (u i) (b i)) β
  --> this : D.best (∑ i ∈ G.erase x, offer (D.vec i) + 0) (D.vec x (β x) + ∑ i, D.tagVec (Sum.inr z) (u i) (b i)) ≤ D.best 0 (∑ i ∈ G.erase x, D.vec i (β i) + (D.vec x (β x) + ∑ i, D.tagVec (Sum.inr z) (u i) (b i)))
  rw [← add_assoc, sum_erase_add _ _ hx, add_zero, ← vis] at this
  --> this : D.best (D.vis (G.erase x)) … ≤ D.best 0 (∑ x ∈ G, D.vec x (β x) + …)
  rw [h, one_mul, one_mul, e, inc, ← vis_insert (notMem_erase _ _), insert_erase hx, hb]
  --> ⊢ … - (D.best (D.vis G) (∑ i, D.tagVec (Sum.inr z) (u i) (b i)) + κ * surplus (D.rate z) b ^ 2 - D.best (D.vis G) 0 + (D.best (D.vis G) 0 - D.best (D.vis (G.erase x)) 0 + κ)) ≤ 2 * κ * surplus (D.rate z) b * (↑(β x).toNat - D.rate z)
  grw [strict, inf'_le _ (mem_univ (Fin.cons (β x) b))]
  --> ⊢ D.best (D.vis (G.erase x)) (∑ i, D.tagVec (Sum.inr z) (Fin.cons (Item.fst x).1 u i) (Fin.cons (β x) b i)) + κ * surplus (D.rate z) (Fin.cons (β x) b) ^ 2 - D.best (D.vis (G.erase x)) 0 - … ≤ …
  simp only [surplus_cons, Fin.sum_univ_succ, Fin.cons_zero, Fin.cons_succ, e]
  --> ⊢ D.best (D.vis (G.erase x)) (D.vec x (β x) + ∑ x, D.tagVec (Sum.inr z) (u x) (b x)) + κ * (↑(β x).toNat - D.rate z + surplus (D.rate z) b) ^ 2 - D.best (D.vis (G.erase x)) 0 - (D.best (D.vis G) (∑ x, D.tagVec (Sum.inr z) (u x) (b x)) + κ * surplus (D.rate z) b ^ 2 - D.best (D.vis G) 0 + …) ≤ …
  linear_combination this + h1 + κ * (sq_le_one_iff_abs_le_one _).2 (D.abs_rate (β x) z)

theorem batch (z : D.Z) (h0 : 0 < θ) (h1 : θ * 2 ≤ 1) : ∃ m > 0, ∀ n G (u v : Fin m → Fin n),
    𝔼 π : Equiv.Perm (Fin m), D.inc (∑ i, offer (D.edgeVec none (v (π i)) (u i))) G ≤
      iid (coin (D.rate z)) m fun x => strict z (4 * D.lam * θ) (∑ i, offer (D.tagVec (.inl !x i) (v i)) + G) u +
        (D.inc (∑ i, offer (D.tagVec (.inl !x i) (v i))) G + m * (16 * D.lam * θ)) := by
  have hl := D.lam_pos
  --> hl : 0 < D.lam
  obtain ⟨m, H, m0, m1⟩ := ((exists_batch (D.rate_mem z) (mul_pos hl two_pos) h0 h1).and <|
    (eventually_gt_atTop 0).and (tendsto_natCast_atTop_atTop.eventually_ge_atTop (θ⁻¹ / θ))).exists
  --> m : ℕ
  --> H : ∀ (f : Equiv.Perm (Fin m) → ℝ) (φ : (Fin m → Bool) → ℝ), (∀ (x : Fin m → Bool), ∃ b, ∀ (π : Equiv.Perm (Fin m)), f π + D.lam * 2 * θ * surplus (D.rate z) b ^ 2 ≤ φ x + D.lam * 2 * ham (x ∘ ⇑π) b) → 𝔼 π, f π ≤ iid (coin (D.rate z)) m φ + ↑m * (7 * (D.lam * 2) * θ)
  --> m0 : 0 < m;  m1 : θ⁻¹ / θ ≤ ↑m
  refine ⟨m, m0, fun n G u v => le_of_le_of_eq ?_ (sub_add_cancel _ (m * (7 * (D.lam * 2) * θ)))⟩
  --> n : ℕ;  G : D.Vis n;  u v : Fin m → Fin n
  --> ⊢ … ≤ (iid (coin (D.rate z)) m …) - ↑m * (7 * (D.lam * 2) * θ) + ↑m * (7 * (D.lam * 2) * θ)
  have (f c : _) : iid (coin (D.rate z)) m f - c = iid (coin (D.rate z)) m (f · - c) := by
    rw [(lin_coin (D.rate_mem z)).pow.sub]
    --> ⊢ iid (coin (D.rate z)) m f - c = iid (coin (D.rate z)) m f - iid (coin (D.rate z)) m fun x => c
    simpa using (iid_coin (D.rate z) 0 0 c m).symm
  rw [this]
  --> ⊢ … ≤ (iid (coin (D.rate z)) m fun x => … - ↑m * (7 * (D.lam * 2) * θ)) + ↑m * (7 * (D.lam * 2) * θ)
  refine H _ _ fun x => (exists_strict z (4 * D.lam * θ) (∑ i, offer (D.tagVec (.inl !x i) (v i)) + G) u).imp
    fun b hb π => ?_
  --> x b : Fin m → Bool
  --> hb : strict z (4 * D.lam * θ) (∑ i, offer (D.tagVec (Sum.inl !x i) (v i)) + G) u = D.best (∑ i, offer (D.tagVec (Sum.inl !x i) (v i)) + G) (∑ i, D.tagVec (Sum.inr z) (u i) (b i)) + 4 * D.lam * θ * surplus (D.rate z) b ^ 2 - D.best (∑ i, offer (D.tagVec (Sum.inl !x i) (v i)) + G) 0
  --> π : Equiv.Perm (Fin m)
  --> ⊢ … + D.lam * 2 * θ * surplus (D.rate z) b ^ 2 ≤ … + D.lam * 2 * ham (x ∘ ⇑π) b
  obtain ⟨_, h⟩ := exists_best univ (fun i => D.tagVec (.inl !x i) (v i)) G (∑ i, D.tagVec (.inr z) (u i) (b i))
  --> h : D.best (∑ i, offer (D.tagVec (Sum.inl !x i) (v i)) + G) (∑ i, D.tagVec (Sum.inr z) (u i) (b i)) = D.best G (∑ i, D.tagVec (Sum.inl !x i) (v i) (w✝ i) + ∑ i, D.tagVec (Sum.inr z) (u i) (b i))
  have := le_of_abs_le <| best_lip (K := 2 * ham (x ∘ π) b + |2 * surplus (D.rate z) b|) G
    (a := ∑ i, (D.need (v (π i)) (!b i) - D.need (v (π i)) !x (π i)) + -D.quota z (2 * surplus (D.rate z) b))
    (∑ i, D.need (v i) (!x i) + ∑ i, D.tagVec (.inr z) (u i) (b i)) <| by
      --> ⊢ D.len (∑ i, ((D.need (v (π i)) !b i) - D.need (v (π i)) !x (π i)) + -D.quota z (2 * surplus (D.rate z) b)) ≤ 2 * ham (x ∘ ⇑π) b + |2 * surplus (D.rate z) b|
      grw [len_add, len_neg, len_quota, le_sum_of_subadditive D.len (by simp [len]) fun _ _ => len_add, ham, mul_sum]
      --> ⊢ ∑ i, D.len … + |2 * surplus (D.rate z) b| ≤ (∑ i, 2 * if (x ∘ ⇑π) i = b i then 0 else 1) + |2 * surplus (D.rate z) b|
      gcongr with i
      --> i : Fin m;  a✝ : i ∈ univ
      --> ⊢ D.len ((D.need (v (π i)) !b i) - D.need (v (π i)) !x (π i)) ≤ 2 * if (x ∘ ⇑π) i = b i then 0 else 1
      cases b i <;> cases h : x (π i) <;> simp [h, len, need, unit, apply_ite abs]
  have e : ∑ i, D.quota (n := n) z (2 * ((b i).toNat - D.rate z)) = D.quota z (2 * surplus (D.rate z) b) := by
    ext <;> simp [Prod.fst_sum, Prod.snd_sum, Setup.quota, surplus, ← mul_sum]
  rw [show Prod.fst _ = (0 : ℝ) by simp [Prod.fst_sum, need, unit, Setup.quota],
    show _ + (_ + _) = ∑ i, D.edgeVec none (v (π i)) (u i) (b i) + 0 by
      simp only [edgeVec, tagVec, sum_add_distrib, sum_sub_distrib, e, Equiv.sum_comp π fun i => D.need (v i) !x i]
      --> ⊢ ((∑ x, D.need (v (π x)) !b x) - ∑ i, D.need (v i) !x i) + … + ((∑ i, D.need (v i) !x i) + (∑ x, D.need (u x) (b x) + D.quota z (2 * surplus (D.rate z) b))) = (∑ x, D.need (v (π x)) !b x) + ∑ x, D.need (u x) (b x) + 0
      abel, abs_mul, abs_two] at this
  --> this : D.best G (∑ i, D.edgeVec none (v (π i)) (u i) (b i) + 0) - (0 + D.best G ((∑ i, D.need (v i) !x i) + ∑ i, D.tagVec (Sum.inr z) (u i) (b i))) ≤ D.lam * (2 * ham (x ∘ ⇑π) b + 2 * |surplus (D.rate z) b|)
  grw [hb, inc, inc, h, best_le b]
  --> ⊢ D.best G (∑ i, D.edgeVec none (v (π i)) (u i) (b i) + 0) - D.best G 0 + … ≤ D.best G (∑ i, D.tagVec (Sum.inl !x i) (v i) (w✝ i) + ∑ i, D.tagVec (Sum.inr z) (u i) (b i)) + 4 * D.lam * θ * surplus (D.rate z) b ^ 2 - D.best … 0 + (D.best (∑ i, … + G) 0 - D.best G 0 + ↑m * (16 * D.lam * θ)) - ↑m * (7 * (D.lam * 2) * θ) + D.lam * 2 * ham (x ∘ ⇑π) b
  generalize surplus (D.rate z) b = a at this ⊢
  --> a : ℝ;  this : … ≤ D.lam * (2 * ham (x ∘ ⇑π) b + 2 * |a|)
  --> ⊢ … + D.lam * 2 * θ * a ^ 2 ≤ … + 4 * D.lam * θ * a ^ 2 - … + … - ↑m * (7 * (D.lam * 2) * θ) + D.lam * 2 * ham (x ∘ ⇑π) b
  simp only [tagVec.eq_1]
  --> ⊢ … ≤ D.best G ((∑ x_1, D.need (v x_1) !x x_1) + …) + 4 * D.lam * θ * a ^ 2 - … + … - ↑m * (7 * (D.lam * 2) * θ) + D.lam * 2 * ham (x ∘ ⇑π) b
  linear_combination this + D.lam * (2 * (div_le_iff₀ h0).1 m1 + 2 * two_mul_le_add_mul_sq (a := |a|) (b := 1) h0 +
    2 * abs_nonneg a + 2 * θ * sq_abs a)

theorem mecke_vis (Y : Sys D.π μ) (b : _ → ℝ) {F : ∀ n, D.Cf n → D.Vis n → D.It (Half N n) → ℝ}
    (hF : ∀ n G x, Tame C (F n · G x)) :
    Tendsto (fun n => ex D.π μ fun ω => (∑ x ∈ ω.2, b (kind ω.1 x) * F n ω (D.vis (ω.2.erase x)) x) / n) Y.F
      (𝓝 (∑ k, μ k * (b k * Y.Ex fun n ω => Y.ports k ω (F n ω (D.vis ω.2))))) := by
  refine (Y.Ex_mecke (G := fun k n ω x => b k * F n (add ω x) (D.vis ω.2) x) (C := (|b ·| * C))
    (fun _ _ _ _ => bd_mul le_rfl ((hF ..).1 _)) fun n ω x hx => by rw [erase_insert hx]).trans_eq
    (congrArg _ (sum_congr rfl fun k _ => mul_eq_mul_left_iff.2 ((em _).imp (fun hk => ?_) Y.good.dead)))
  --> k : Item ((Bool ⊕ D.Z) × D.X.Seed) (Option V) (S × Slot N);  x✝ : k ∈ univ;  hk : Live D.π k
  --> ⊢ (Y.Ex fun n ω => Y.ports k ω fun x => b k * F n (add ω x) (D.vis ω.2) x) = b k * …
  simp only [Y.lin_ports.mul, Y.Ex_mul]
  --> ⊢ (b k * Y.Ex fun n ω => Y.ports k ω fun x => F n (add ω x) (D.vis ω.2) x) = …
  rw [Y.Ex_ports_add (F := fun n ω' ω => F n ω' (D.vis ω.2)) (fun _ _ _ => hF ..) hk]

/-- One more item of a kind with positive density cannot be noticed. -/
theorem absorb (Y : Sys D.π μ) (k) (hk : 0 < μ k) {F : ∀ n, D.Cf n → D.Vis n → ℝ} (hF : ∀ n G, Tame C (F n · G)) :
    Y.Ex (fun n ω => Y.ports k ω fun x => F n ω (offer (D.vec x) + D.vis ω.2)) =
      Y.Ex fun n ω => F n ω (D.vis ω.2) := by
  let b (a) : ℝ := if a = k then 1 else 0
  have h1 := fun n (ω : D.Cf n) => (hF n (D.vis ω.2)).1 ω
  --> h1 : ∀ (n : ℕ) (ω : D.Cf n), |F n ω (D.vis ω.2)| ≤ C
  have h2 := Y.good.squeeze ((Y.good.lln 0 b).mul C) fun n _ ω _ => bd_mul (h1 n ω) le_rfl
  --> h2 : Negl D.π μ fun n ω => F n ω (D.vis ω.2) * (stat 0 b ω / ↑n - mean D.π μ 0 b)
  have := tendsto_nhds_unique (mecke_vis Y b fun n G x => hF n (offer (D.vec x) + G)) <|
    ((h2.mono_left Y.le).add ((Y.tendsto h1).const_mul (μ k))).congr fun n => ?_
  --> this : ∑ k, μ k * (b k * Y.Ex fun n ω => Y.ports k ω fun x => F n ω (offer (D.vec x) + D.vis ω.2)) = 0 + μ k * Y.Ex fun n ω => F n ω (D.vis ω.2)
  · simpa [b, hk.ne'] using this
  --> n : ℕ
  --> ⊢ (ex D.π μ ((fun n ω => F n ω (D.vis ω.2) * (stat 0 b ω / ↑n - mean D.π μ 0 b)) n) + μ k * ex D.π μ fun ω => F n ω (D.vis ω.2)) = ex D.π μ fun ω => (∑ x ∈ ω.2, b (kind ω.1 x) * F n ω (offer (D.vec x) + D.vis (erase ω.2 x))) / ↑n
  rw [← ex_mul, ← ex_add]
  --> ⊢ (ex D.π μ fun ω => … n ω + μ k * F n ω (D.vis ω.2)) = …
  refine ex_congr fun ω _ => ?_
  --> ω : Conf S ((Bool ⊕ D.Z) × D.X.Seed) (Option V) N n;  x✝ : Ok D.π μ ω
  --> ⊢ (fun n ω => F n ω (D.vis ω.2) * (stat 0 b ω / ↑n - mean D.π μ 0 b)) n ω + μ k * F n ω (D.vis ω.2) = (∑ x ∈ ω.2, b (kind ω.1 x) * F n ω (offer (D.vec x) + D.vis (erase ω.2 x))) / ↑n
  simp +contextual only [← vis_insert (notMem_erase _ _), insert_erase, ← sum_mul]
  --> ⊢ … + μ k * F n ω (D.vis ω.2) = (∑ i ∈ ω.2, b (kind ω.1 i)) * F n ω (D.vis ω.2) / ↑n
  simp [stat, mean, b]
  --> ⊢ F n ω (D.vis ω.2) * (↑(#({x ∈ ω.2 | kind ω.1 x = k})) / ↑n - μ k) + μ k * F n ω (D.vis ω.2) = ↑(#({x ∈ ω.2 | kind ω.1 x = k})) * F n ω (D.vis ω.2) / ↑n
  ring

variable {E : Ens (S × Fin N) V} (Y : Sys D.π (D.ens E τ))

theorem hid_tag (hs : 0 < D.π s) (u) (h : 0 < (1 - D.η) * D.tag τ s u + bif u.isLeft then D.junk τ else 0) :
    (base Y s {none}).Hidden fun _ i => offer (D.tagVec u i) := fun F hF => by
  --> ⊢ (Y.Ex fun n ω => (base Y s {none}).run ω fun x => F n ω ((fun x i => offer (D.tagVec u i)) n x + D.vis ω.2)) = Y.Ex fun n ω => F n ω (D.vis ω.2)
  obtain ⟨ρ, -, hρ⟩ := exists_ne_zero_of_sum_ne_zero ((D.X.seed_sum s u).trans_ne one_ne_zero)
  --> ρ : D.X.Seed;  hρ : D.X.seed s u ρ ≠ 0
  simp only [run_base hs]
  --> ⊢ (Y.Ex fun n ω => Y.star s {none} ω fun x => F n ω (offer (D.tagVec u x) + D.vis ω.2)) = Y.Ex fun n ω => F n ω (D.vis ω.2)
  exact absorb Y (.tag (u, ρ) (s, none)) (mul_pos hs (mul_pos h ((D.X.seed_nonneg ..).lt_of_ne' hρ))) hF

def Samp.Nice {Y : Sys D.π μ} (t : Bld Y) : Prop :=
  ∀ a, (∀ s, 0 < D.π s → ((leaf Y s {none}).grow a).Hid) → (t.grow a).Hid

theorem Samp.Nice.hid {Y : Sys D.π μ} {t : Bld Y} (ht : t.Nice) {X} (a : Samp Y X) (e : ∀ n, X n → Fin n → D.Vis n)
    (h : ∀ s, 0 < D.π s → (a.prod (base Y s {none})).Hidden fun n x => e n x.1 x.2) :
    (t.prod a).Hidden fun n x => e n x.2 x.1.2 + x.1.1 :=
  ht (a.map e) fun s hs _ F hF => by
    --> ⊢ (Y.Ex fun n ω => (grow (leaf Y s {none}) (a.map e)).run ω fun x => F n ω ((fun x => Prod.fst) n x + D.vis ω.2)) = Y.Ex fun n ω => F n ω (D.vis ω.2)
    simp only [grow, leaf, Samp.map, Samp.prod, add_zero, (base Y s _).lin.comm a.lin]
    --> ⊢ (Y.Ex fun n ω => a.run ω fun y => (base Y s {none}).run ω fun x => F n ω (e n y x + D.vis ω.2)) = Y.Ex fun n ω => F n ω (D.vis ω.2)
    exact h s hs F hF

theorem Samp.Nice.hid₀ {Y : Sys D.π μ} {t : Bld Y} (ht : t.Nice) {X} (a : Samp Y X) :
    (t.prod a).Hidden fun _ x => x.1.1 := fun F hF => by
  --> ⊢ (Y.Ex fun n ω => (prod t a).run ω fun x => F n ω ((fun x x_1 => x_1.1.1) n x + D.vis ω.2)) = Y.Ex fun n ω => F n ω (D.vis ω.2)
  simpa only [zero_add] using ht.hid a (fun _ _ _ => 0) (fun s _ _ F hF => by
    --> hF✝ : ∀ (n : ℕ) (G : D.Vis n), Tame C✝ fun x => F✝ n x G;  s : S;  x✝¹ : 0 < D.π s
    --> hF : ∀ (n : ℕ) (G : D.Vis n), Tame x✝ fun x => F n x G
    --> ⊢ (Y.Ex fun n ω => (a.prod (base Y s {none})).run ω fun x => F n ω ((fun n x => 0) n x + D.vis ω.2)) = Y.Ex fun n ω => F n ω (D.vis ω.2)
    simpa only [zero_add] using Samp.norm _ fun n ω => (hF n (D.vis ω.2)).1 ω) F hF

def toss (z : D.Z) : Samp Y fun _ => Bool := mix (bif · then D.rate z else 1 - D.rate z)
  (Bool.rec (sub_nonneg.2 (D.rate_mem z).2) (D.rate_mem z).1) (by simp) fun b => .pure Y fun _ => b

theorem run_toss (ω : D.Cf n) : (toss Y z).run ω = coin (D.rate z) := rfl

variable (hz : 0 < D.mass z)

/-- A decider with ticket `z`. -/
def decider : Samp Y Fin := mix (fun s => D.π s * D.lik z s / D.mass z)
  (fun s => div_nonneg (D.joint_nonneg z s) hz.le) ((sum_div ..).symm.trans (div_self hz.ne')) (base Y · {none})

theorem decider_eq {f : ∀ n, D.Cf n → Fin n → ℝ}
    (h : ∀ s, 0 < D.π s → 0 < D.lik z s → Y.Ex (fun n ω => (base Y s {none}).run ω (f n ω)) = C) :
    Y.Ex (fun n ω => (decider Y hz).run ω (f n ω)) = C := by
  rw [← Y.Ex_const C, ← (decider Y hz).norm fun _ _ => le_refl |C|]
  --> ⊢ (Y.Ex fun n ω => (decider Y hz).run ω (f n ω)) = Y.Ex fun n ω => (decider Y hz).run ω fun x => C
  simp only [decider, mix, Y.Ex_sum, Y.Ex_mul, Samp.norm _ fun _ _ => le_refl |C|, Y.Ex_const]
  --> ⊢ (∑ x, D.π x * D.lik z x / D.mass z * Y.Ex fun n ω => (base Y x {none}).run ω (f n ω)) = ∑ x, D.π x * D.lik z x / D.mass z * C
  refine sum_congr rfl fun s _ => mul_eq_mul_left_iff.2 <| or_iff_not_imp_right.2 fun H => ?_
  --> s : S;  x✝ : s ∈ univ;  H : ¬D.π s * D.lik z s / D.mass z = 0
  --> ⊢ (Y.Ex fun n ω => (base Y s {none}).run ω (f n ω)) = C
  replace H := mul_ne_zero_iff.1 (div_ne_zero_iff.1 H).1
  --> H : D.π s ≠ 0 ∧ D.lik z s ≠ 0
  exact h s ((D.π_nonneg s).lt_of_ne' H.1) ((D.lik_nonneg z s).lt_of_ne' H.2)

variable (hW : 0 < ∫ t in 0..τ, D.w t z)
include hW

theorem decider_le {F : ∀ n, D.Cf n → D.Vis n → Fin n → ℝ} (hF : ∀ n G i, Tame C (F n · G i))
    (H : ∀ n ω, ∑ x ∈ ω.2, D.ind z x * F n ω (D.vis (ω.2.erase x)) x.fst.1 ≤ κ) :
    Y.Ex (fun n ω => (decider Y hz).run ω (F n ω (D.vis ω.2))) ≤ 0 := by
  have := le_of_tendsto_of_tendsto' (mecke_vis Y (D.ind z) fun n G x => hF n G x.fst.1)
    ((Y.good.negl_div κ).mono_left Y.le) fun n => Y.good.mono fun ω _ => div_le_div_of_nonneg_right
      ((H n ω).trans_eq' (sum_congr rfl fun x _ => by cases x <;> rfl)) n.cast_nonneg
  --> this : ∑ k, D.ens E τ k * (D.ind z k * Y.Ex fun n ω => Y.ports k ω fun x => F n ω (D.vis ω.2) (Item.fst x).1) ≤ 0
  refine nonpos_of_mul_nonpos_right (this.trans_eq' ?_) (mul_pos (mul_pos D.η_lt (half_pos hW)) hz)
  --> ⊢ ∑ k, D.ens E τ k * (D.ind z k * Y.Ex fun n ω => Y.ports k ω fun x => F n ω (D.vis ω.2) (Item.fst x).1) = (1 - D.η) * ((∫ (t : ℝ) in 0..τ, D.w t z) / 2) * D.mass z * Y.Ex …
  simp only [sum_dens, ind, boole_mul, mul_ite, zero_mul, mul_zero, sum_const_zero, add_zero, zero_div,
    sum_ite_irrel, Fintype.sum_ite_eq, Sys.ports, Sys.port, Item.fst, ← sum_mul, D.X.seed_sum, decider, mix,
    Y.Ex_sum, Y.Ex_mul, mul_sum, Sum.isLeft_inr, cond_false]
  --> ⊢ ∑ x, D.π x * ((1 - D.η) * D.tag τ x (Sum.inr z) * (1 * Y.Ex fun n ω => Y.star x {none} ω fun i => F n ω (D.vis ω.2) i)) = ∑ i, … * (D.π i * D.lik z i / D.mass z * Y.Ex fun n ω => (base Y i {none}).run ω (F n ω (D.vis ω.2)))
  refine sum_congr rfl fun s _ => ?_
  --> s : S;  x✝ : s ∈ univ
  --> ⊢ D.π s * ((1 - D.η) * D.tag τ s (Sum.inr z) * (1 * Y.Ex fun n ω => Y.star s {none} ω fun i => F n ω (D.vis ω.2) i)) = … * (D.π s * D.lik z s / D.mass z * Y.Ex fun n ω => (base Y s {none}).run ω (F n ω (D.vis ω.2)))
  rcases (D.π_nonneg s).eq_or_lt with h | h
  --> h : 0 = D.π s
  · simp [← h]
  --> h : 0 < D.π s
  simp only [run_base h, Plan.tag]
  --> ⊢ D.π s * ((1 - D.η) * ((∫ (τ : ℝ) in 0..τ, D.w τ z) / 2 * D.lik z s) * …) = (1 - D.η) * ((∫ (τ : ℝ) in 0..τ, D.w τ z) / 2) * D.mass z * (D.π s * D.lik z s / D.mass z * Y.Ex fun n ω => Y.star s {none} ω (F n ω (D.vis ω.2)))
  field_simp

theorem strict_le (hκ : 0 ≤ κ) (m : ℕ) : Y.Ex (fun _ ω => ((decider Y hz).pow m).run ω (strict z κ (D.vis ω.2))) ≤
    m * Y.Ex fun _ ω => (decider Y hz).run ω fun i => D.inc (offer (D.tagVec (.inr z) i)) (D.vis ω.2) + κ := by
  induction m with
  --> ⊢ (Y.Ex fun x ω => ((decider Y hz).pow 0).run ω (strict z κ (D.vis ω.2))) ≤ ↑0 * …
  | zero => simp [Samp.pow, iid, strict, surplus, Y.Ex_const]
  | succ m ih => ?_
  --> ih : (Y.Ex fun x ω => ((decider Y hz).pow m).run ω (strict z κ (D.vis ω.2))) ≤ ↑m * Y.Ex fun x ω => (decider Y hz).run ω fun i => D.inc (offer (D.tagVec (Sum.inr z) i)) (D.vis ω.2) + κ
  --> ⊢ (Y.Ex fun x ω => ((decider Y hz).pow (m + 1)).run ω (strict z κ (D.vis ω.2))) ≤ ↑(m + 1) * …
  have h1 : (decider Y hz).Hidden fun _ i => offer (D.tagVec (.inr z) i) := fun F hF =>
    decider_eq Y hz fun s hs hl => hid_tag Y hs _ (by simp [Plan.tag, -sub_pos, D.η_lt, hW, hl]) F hF
  --> h1 : (decider Y hz).Hidden fun x i => offer (D.tagVec (Sum.inr z) i)
  have h2 := @decider_le S V _ _ _ _ N (D := D) (Y := Y) (hz := hz) (hW := hW)
  --> h2 : ∀ (C κ : ℝ) {F : (n : ℕ) → D.Cf n → D.Vis n → Fin n → ℝ}, (∀ (n : ℕ) (G : D.Vis n) (i : Fin n), Tame C fun x => F n x G i) → (∀ (n : ℕ) (ω : D.Cf n), ∑ x ∈ ω.2, D.ind z x * F n ω (D.vis (erase ω.2 x)) (Item.fst x).1 ≤ κ) → (Y.Ex fun n ω => (decider Y hz).run ω (F n ω (D.vis ω.2))) ≤ 0
  generalize decider Y hz = U at *
  --> U : Samp Y Fin
  --> ih : (Y.Ex fun x ω => (U.pow m).run ω (strict z κ (D.vis ω.2))) ≤ ↑m * Y.Ex fun x ω => U.run ω …
  --> h1 : U.Hidden fun x i => offer (D.tagVec (Sum.inr z) i)
  --> h2 : ∀ (C κ : ℝ) {F : …}, … → … → (Y.Ex fun n ω => U.run ω (F n ω (D.vis ω.2))) ≤ 0
  --> ⊢ (Y.Ex fun x ω => (U.pow (m + 1)).run ω (strict z κ (D.vis ω.2))) ≤ ↑(m + 1) * Y.Ex fun x ω => U.run ω …
  have hb (n G i) := bd_add (bd_tag (n := n) (G := G) (i := i) (u := .inr z)) (le_refl |κ|)
  --> hb : ∀ (n : ℕ) (G : D.Vis n) (i : Fin n), |D.inc (offer (D.tagVec (Sum.inr z) i)) G + κ| ≤ D.lam * 4 + |κ|
  replace h2 := h2 _ _ (fun n G i => (U.pow m).tame_const fun u => (bd_sub (bd_strict hκ z G (Fin.cons i u))
    (bd_add (bd_strict hκ z (offer (D.tagVec (.inr z) i) + G) u) (hb n G i)))) fun n ω =>
    le_of_eq_of_le (by simp only [(U.pow m).lin.sum, (U.pow m).lin.mul]) <|
      ((U.pow m).lin.mono (strict_step hκ z ω.2)).trans (le_of_abs_le ((U.pow m).bdd (ω := ω) fun _ => le_rfl))
  --> h2 : (Y.Ex fun n ω => U.run ω fun i => (U.pow m).run ω fun u => strict z κ (D.vis ω.2) (Fin.cons i u) - (strict z κ (offer (D.tagVec (Sum.inr z) i) + D.vis ω.2) u + (D.inc (offer (D.tagVec (Sum.inr z) i)) (D.vis ω.2) + κ))) ≤ 0
  replace h1 := h1 _ fun n G => (U.pow m).tame_const fun u => (bd_strict hκ z G u)
  --> h1 : (Y.Ex fun n ω => U.run ω fun x => (U.pow m).run ω (strict z κ ((fun x i => offer (D.tagVec (Sum.inr z) i)) n x + D.vis ω.2))) = Y.Ex fun n ω => (U.pow m).run ω (strict z κ (D.vis ω.2))
  have h3 := (U.pow m).norm fun n ω => U.bdd (ω := ω) (hb n (D.vis ω.2))
  --> h3 : (Y.Ex fun n ω => (U.pow m).run ω fun x => U.run ω fun z_1 => D.inc (offer (D.tagVec (Sum.inr z) z_1)) (D.vis ω.2) + κ) = Y.Ex fun n ω => U.run ω fun z_1 => D.inc (offer (D.tagVec (Sum.inr z) z_1)) (D.vis ω.2) + κ
  simp only [(U.pow m).lin.comm U.lin] at h3
  --> h3 : (Y.Ex fun n ω => U.run ω fun y => (U.pow m).run ω fun x => D.inc (offer (D.tagVec (Sum.inr z) y)) (D.vis ω.2) + κ) = …
  simp only [(U.pow m).lin.sub, (U.pow m).lin.add (strict _ _ _), U.lin.sub,
    U.lin.add fun _ => (U.pow m).run _ _, Y.Ex_sub] at h2
  --> h2 : ((Y.Ex fun n ω => U.run ω fun x => (U.pow m).run ω fun x_1 => strict z κ (D.vis ω.2) (Fin.cons x x_1)) - Y.Ex fun n ω => (U.run ω fun x => (U.pow m).run ω (strict z κ (offer (D.tagVec (Sum.inr z) x) + D.vis ω.2))) + U.run ω fun x => (U.pow m).run ω fun x_1 => D.inc (offer (D.tagVec (Sum.inr z) x)) (D.vis ω.2) + κ) ≤ 0
  simp only [(U.pow m).lin.add, U.lin.add, Y.Ex_add, Nat.cast_succ] at h2 h3 ih ⊢
  --> h2 : … - ((Y.Ex fun n ω => U.run ω …) + ((Y.Ex fun n ω => U.run ω fun x => (U.pow m).run ω fun x_1 => …) + Y.Ex fun n ω => U.run ω fun x => (U.pow m).run ω fun x => κ)) ≤ 0
  --> h3 : ((Y.Ex fun n ω => U.run ω fun x => (U.pow m).run ω fun x_1 => D.inc (offer (D.tagVec (Sum.inr z) x)) (D.vis ω.2)) + Y.Ex fun n ω => U.run ω fun x => (U.pow m).run ω fun x => κ) = (Y.Ex fun n ω => U.run ω fun x => D.inc (offer (D.tagVec (Sum.inr z) x)) (D.vis ω.2)) + Y.Ex fun n ω => U.run ω fun x => κ
  --> ih : … ≤ ↑m * ((Y.Ex fun n ω => U.run ω fun x => D.inc (offer (D.tagVec (Sum.inr z) x)) (D.vis ω.2)) + Y.Ex fun n ω => U.run ω fun x => κ)
  --> ⊢ … ≤ (↑m + 1) * ((Y.Ex fun n ω => U.run ω fun x => D.inc (offer (D.tagVec (Sum.inr z) x)) (D.vis ω.2)) + Y.Ex fun n ω => U.run ω fun x => κ)
  exact (sub_nonpos.1 h2).trans (by linear_combination ih + h1 + h3)

theorem move (hτ : τ ∈ Set.Ioo 0 1) {t : Bld Y} (ht : t.Nice) :
    t.eval (fun _ ω G j => (decider Y hz).run ω fun i => D.inc (offer (D.edgeVec none j i)) G) ≤
      Y.Ex (fun _ ω => (decider Y hz).run ω fun i => D.inc (offer (D.tagVec (.inr z) i)) (D.vis ω.2)) +
      t.eval fun _ _ G j => coin (D.rate z) fun x => D.inc (offer (D.tagVec (.inl !x) j)) G := by
  have hl := D.lam_pos
  --> hl : 0 < D.lam
  refine le_of_forall_pos_le_add fun ε hε => ?_
  --> ε : ℝ;  hε : 0 < ε
  --> ⊢ (eval t fun x ω G j => (decider Y hz).run ω fun i => D.inc (offer (D.edgeVec none j i)) G) ≤ ((Y.Ex fun x ω => (decider Y hz).run ω fun i => D.inc (offer (D.tagVec (Sum.inr z) i)) (D.vis ω.2)) + eval t fun x x_1 G j => coin (D.rate z) fun x_2 => D.inc (offer (D.tagVec (Sum.inl !x_2) j)) G) + ε
  obtain ⟨θ, h0, hθ⟩ := exists_between (lt_min one_half_pos (show 0 < ε / (20 * D.lam) by positivity))
  --> θ : ℝ;  h0 : 0 < θ;  hθ : θ < min (1 / 2) (ε / (20 * D.lam))
  rw [lt_min_iff, lt_div_iff₀ two_pos, lt_div_iff₀ (by positivity)] at hθ
  --> hθ : θ * 2 < 1 ∧ θ * (20 * D.lam) < ε
  obtain ⟨m, m0, H⟩ := batch z h0 hθ.1.le
  --> m : ℕ;  m0 : m > 0
  --> H : ∀ (n : ℕ) (G : D.Vis n) (u v : Fin m → Fin n), 𝔼 π, D.inc (∑ i, offer (D.edgeVec none (v (π i)) (u i))) G ≤ iid (coin (D.rate z)) m fun x => strict z (4 * D.lam * θ) (∑ i, offer (D.tagVec (Sum.inl !x i) (v i)) + G) u + (D.inc (∑ i, offer (D.tagVec (Sum.inl !x i) (v i))) G + ↑m * (16 * D.lam * θ))
  have hκ : 0 ≤ 4 * D.lam * θ := by positivity
  have h1 := sub_pos.2 hτ.2
  --> h1 : 0 < 1 - τ
  have hj : 0 < D.junk τ := mul_pos D.η_pos (mul_pos hτ.1 h1)
  have g1 := Hidden.gain (ht.hid₀ _) (ht.hid (decider Y hz) (fun _ i j => offer (D.edgeVec none j i))
    fun s hs _ F hF => decider_eq Y hz fun s' hs' _ => by
      --> s : S;  hs : 0 < D.π s;  F : (n : ℕ) → D.Cf n → D.Vis n → ℝ
      --> hF : ∀ (n : ℕ) (G : D.Vis n), Tame x✝¹ fun x => F n x G;  s' : S;  hs' : 0 < D.π s'
      --> x✝ : 0 < D.lik z s'
      --> ⊢ (Y.Ex fun n ω => (base Y s' {none}).run ω fun x => (base Y s {none}).run ω fun y => (fun x => F n ω ((fun n x => offer (D.edgeVec none x.2 x.1)) n x + D.vis ω.2)) (x, y)) = Y.Ex fun n ω => F n ω (D.vis ω.2)
      simp only [run_base hs, run_base hs', Y.lin_star.comm (Y.lin_star (s := s))]
      --> ⊢ (Y.Ex fun n ω => Y.star s {none} ω fun y => Y.star s' {none} ω fun x => F n ω (offer (D.edgeVec none y x) + D.vis ω.2)) = Y.Ex fun n ω => F n ω (D.vis ω.2)
      exact absorb Y (.edge none (s, none) (s', none)) (half_pos (mul_pos hs (by positivity [D.η_lt]))) hF)
    (fun _ _ _ => bd_pair) m
  --> g1 : (Y.Ex fun n ω => ((prod t (decider Y hz)).pow m).run ω fun x => D.inc (∑ i, offer (D.edgeVec none (x i).1.2 (x i).2)) (∑ i, (x i).1.1 + D.vis ω.2)) = ↑m * Y.Ex fun n ω => (prod t (decider Y hz)).run ω fun x => D.inc (offer (D.edgeVec none x.1.2 x.2)) (x.1.1 + D.vis ω.2)
  have hc {C} := ht.hid (C := C) (toss Y z) (fun _ x j => offer (D.tagVec (.inl !x) j)) fun s hs _ F hF => by
    --> C : ℝ;  s : S;  hs : 0 < D.π s;  F : (n : ℕ) → D.Cf n → D.Vis n → ℝ
    --> hF : ∀ (n : ℕ) (G : D.Vis n), Tame x✝ fun x => F n x G
    --> ⊢ (Y.Ex fun n ω => ((toss Y z).prod (base Y s {none})).run ω fun x => F n ω ((fun n x => offer (D.tagVec (Sum.inl !x.1) x.2)) n x + D.vis ω.2)) = Y.Ex fun n ω => F n ω (D.vis ω.2)
    have := fun x => hid_tag Y hs (.inl x) (add_pos_of_nonneg_of_pos (mul_nonneg D.η_lt.le
      (D.tag_nonneg (Set.Ioo_subset_Icc_self hτ) ..)) hj) F hF
    --> this : ∀ (x : Bool), (Y.Ex fun n ω => (base Y s {none}).run ω fun x_1 => F n ω ((fun x_2 i => offer (D.tagVec (Sum.inl x) i)) n x_1 + D.vis ω.2)) = Y.Ex fun n ω => F n ω (D.vis ω.2)
    simp only [Samp.prod, toss, mix, Samp.pure, Y.Ex_sum, Y.Ex_mul, this]
    --> ⊢ (∑ x, (bif x then D.rate z else 1 - D.rate z) * Y.Ex fun n ω => F n ω (D.vis ω.2)) = Y.Ex fun n ω => F n ω (D.vis ω.2)
    simp [← add_mul]
  --> hc : ∀ {C : ℝ} (F : (n : ℕ) → D.Cf n → D.Vis n → ℝ), (∀ (n : ℕ) (G : D.Vis n), Tame C fun x => F n x G) → (Y.Ex fun n ω => (prod t (toss Y z)).run ω fun x => F n ω ((fun n x => offer (D.tagVec (Sum.inl !x.2) x.1.2) + x.1.1) n x + D.vis ω.2)) = Y.Ex fun n ω => F n ω (D.vis ω.2)
  have g2 := Hidden.gain (ht.hid₀ _) hc (fun _ _ _ => bd_pin) m
  --> g2 : (Y.Ex fun n ω => ((prod t (toss Y z)).pow m).run ω fun x => D.inc (∑ i, offer (D.tagVec (Sum.inl !(x i).2) (x i).1.2)) (∑ i, (x i).1.1 + D.vis ω.2)) = ↑m * Y.Ex fun n ω => (prod t (toss Y z)).run ω fun x => D.inc (offer (D.tagVec (Sum.inl !x.2) x.1.2)) (x.1.1 + D.vis ω.2)
  have g3 := strict_le Y hz hW hκ m
  --> g3 : (Y.Ex fun x ω => ((decider Y hz).pow m).run ω (strict z (4 * D.lam * θ) (D.vis ω.2))) ≤ ↑m * Y.Ex fun x ω => (decider Y hz).run ω fun i => D.inc (offer (D.tagVec (Sum.inr z) i)) (D.vis ω.2) + 4 * D.lam * θ
  have hr (n) := run_toss (n := n) (z := z) Y
  --> hr : ∀ (n : ℕ) (ω : D.Cf n), (toss Y z).run ω = coin (D.rate z)
  generalize toss Y z = c at *
  --> c : Samp Y fun x => Bool
  --> hc : ∀ {C : ℝ} (F : (n : ℕ) → D.Cf n → D.Vis n → ℝ), … → (Y.Ex fun n ω => (prod t c).run ω …) = Y.Ex fun n ω => F n ω (D.vis ω.2)
  --> g2 : (Y.Ex fun n ω => ((prod t c).pow m).run ω …) = ↑m * Y.Ex fun n ω => (prod t c).run ω …
  --> hr : ∀ (n : ℕ) (ω : D.Cf n), c.run ω = coin (D.rate z)
  generalize decider Y hz = U at *
  --> U : Samp Y Fin
  --> g1 : (Y.Ex fun n ω => ((prod t U).pow m).run ω …) = ↑m * Y.Ex fun n ω => (prod t U).run ω …
  --> g3 : (Y.Ex fun x ω => (U.pow m).run ω …) ≤ ↑m * Y.Ex fun x ω => U.run ω …
  --> ⊢ (eval t fun x ω G j => U.run ω …) ≤ ((Y.Ex fun x ω => U.run ω …) + …) + ε
  have g4 := Hidden.pow (t := t.prod c) (α := fun _ x => offer (D.tagVec (.inl !x.2) x.1.2) + x.1.1) hc m _
    fun n G => (U.pow m).tame_const fun u => (bd_strict hκ z G u)
  --> g4 : (Y.Ex fun n ω => ((prod t c).pow m).run ω fun x => (U.pow m).run ω (strict z (4 * D.lam * θ) ((fun n x => ∑ i, (offer (D.tagVec (Sum.inl !(x i).2) (x i).1.2) + (x i).1.1)) n x + D.vis ω.2))) = Y.Ex fun n ω => (U.pow m).run ω (strict z (4 * D.lam * θ) (D.vis ω.2))
  have hb (n) (ω : D.Cf n) (x : Fin m → (D.Vis n × Fin n) × Bool) := bd_add (bd_inc_sum
    (fun i _ => bd_pin (b := !(x i).2) (i := (x i).1.2)) (∑ i, (x i).1.1 + D.vis ω.2)) (le_refl |m * (16 * D.lam * θ)|)
  --> hb : ∀ (n : ℕ) (ω : D.Cf n) (x : Fin m → (D.Vis n × Fin n) × Bool), |D.inc (∑ i, offer (D.tagVec (Sum.inl !(x i).2) (x i).1.2)) (∑ i, (x i).1.1 + D.vis ω.2) + ↑m * (16 * D.lam * θ)| ≤ ∑ _i, D.lam * 2 + |↑m * (16 * D.lam * θ)|
  have g5 := (U.pow m).norm fun n ω => ((t.prod c).pow m).bdd (ω := ω) (hb n ω)
  --> g5 : (Y.Ex fun n ω => (U.pow m).run ω fun x => ((prod t c).pow m).run ω fun z => D.inc (∑ i, offer (D.tagVec (Sum.inl !(z i).2) (z i).1.2)) (∑ i, (z i).1.1 + D.vis ω.2) + ↑m * (16 * D.lam * θ)) = Y.Ex fun n ω => ((prod t c).pow m).run ω fun z => D.inc (∑ i, offer (D.tagVec (Sum.inl !(z i).2) (z i).1.2)) (∑ i, (z i).1.1 + D.vis ω.2) + ↑m * (16 * D.lam * θ)
  have := g1.ge.trans <| Y.Ex_mono (fun _ _ => Samp.bdd _ fun _ => bd_inc_sum (fun _ _ => bd_pair) _)
    (fun n ω => (U.pow m).bdd (ω := ω) fun u => ((t.prod c).pow m).bdd (ω := ω) fun x => bd_add
      (bd_strict hκ z (∑ i, (offer (D.tagVec (.inl !(x i).2) (x i).1.2) + (x i).1.1) + D.vis ω.2) u) (hb n ω x))
    fun n _ ω _ => ?_
  --> this : (↑m * Y.Ex fun n ω => (prod t U).run ω fun x => D.inc (offer (D.edgeVec none x.1.2 x.2)) (x.1.1 + D.vis ω.2)) ≤ Y.Ex fun n ω => (U.pow m).run ω fun u => ((prod t c).pow m).run ω fun x => strict z (4 * D.lam * θ) (∑ i, (offer (D.tagVec (Sum.inl !(x i).2) (x i).1.2) + (x i).1.1) + D.vis ω.2) u + (D.inc (∑ i, offer (D.tagVec (Sum.inl !(x i).2) (x i).1.2)) (∑ i, (x i).1.1 + D.vis ω.2) + ↑m * (16 * D.lam * θ))
  · have e {X} (a : Samp Y X) (f : ∀ n, D.Cf n → X n → ℝ) (c) :
        Y.Ex (fun n ω => a.run ω (f n ω · + c)) = Y.Ex (fun n ω => a.run ω (f n ω)) + c := by
      simp only [a.lin.add, Y.Ex_add, a.norm fun _ _ => le_refl |c|, Y.Ex_const]
    rw [e ((t.prod c).pow m)] at g5
    --> g5 : … = (Y.Ex fun n ω => ((prod t c).pow m).run ω fun z => …) + ↑m * (16 * D.lam * θ)
    rw [e] at g3
    --> g3 : … ≤ ↑m * ((Y.Ex fun n ω => U.run ω fun i => …) + 4 * D.lam * θ)
    simp only [(Samp.lin _).add, Y.Ex_add] at this g5
    --> this : … ≤ (Y.Ex fun n ω => (U.pow m).run ω fun x => ((prod t c).pow m).run ω fun x_1 => strict z (4 * D.lam * θ) (∑ i, (offer (D.tagVec (Sum.inl !(x_1 i).2) (x_1 i).1.2) + (x_1 i).1.1) + D.vis ω.2) x) + ((Y.Ex fun n ω => (U.pow m).run ω fun x => ((prod t c).pow m).run ω fun x => …) + Y.Ex fun n ω => (U.pow m).run ω fun x => ((prod t c).pow m).run ω fun x => ↑m * (16 * D.lam * θ))
    --> g5 : ((Y.Ex fun n ω => (U.pow m).run ω fun x => ((prod t c).pow m).run ω fun x => D.inc (∑ i, offer (D.tagVec (Sum.inl !(x i).2) (x i).1.2)) (∑ i, (x i).1.1 + D.vis ω.2)) + Y.Ex fun n ω => (U.pow m).run ω fun x => ((prod t c).pow m).run ω fun x => ↑m * (16 * D.lam * θ)) = …
    simp only [((t.prod c).pow m).lin.comm (U.pow m).lin] at g4
    --> g4 : (Y.Ex fun n ω => (U.pow m).run ω fun y => ((prod t c).pow m).run ω fun x => strict z (4 * D.lam * θ) (… + D.vis ω.2) y) = …
    refine le_of_mul_le_mul_left ?_ (Nat.cast_pos.2 m0)
    --> ⊢ (↑m * eval t …) ≤ ↑m * (… + ε)
    simp only [Samp.prod, hr, Samp.eval] at this g2 g4 g5 ⊢
    --> g2 : (Y.Ex fun n ω => ({ run := fun {n} ω g => t.run ω fun x => coin (D.rate z) fun y => g (x, y), lin := ⋯, tame := ⋯, norm := ⋯ }.pow m).run ω …) = ↑m * Y.Ex fun n ω => t.run ω fun x => coin (D.rate z) fun y => D.inc (offer (D.tagVec (Sum.inl !y) x.2)) (x.1 + D.vis ω.2)
    --> g4 : (Y.Ex fun n ω => (U.pow m).run ω fun y => ({ run := fun {n} ω g => t.run ω fun x => coin (D.rate z) fun y => g (x, y), lin := ⋯, tame := ⋯, norm := ⋯ }.pow m).run ω …) = …
    --> ⊢ (↑m * Y.Ex fun n ω => t.run ω fun z => U.run ω fun i => D.inc (offer (D.edgeVec none z.2 i)) (z.1 + D.vis ω.2)) ≤ ↑m * ((… + Y.Ex fun n ω => t.run ω fun z_1 => coin (D.rate z) fun x => D.inc (offer (D.tagVec (Sum.inl !x) z_1.2)) (z_1.1 + D.vis ω.2)) + ε)
    linear_combination this + g2 + g3 + g4 + g5 + (m : ℝ) * hθ.2.le
  --> n : ℕ;  x✝¹ : n > 0;  ω : Conf S ((Bool ⊕ D.Z) × D.X.Seed) (Option V) N n;  x✝ : Ok D.π (D.ens E τ) ω
  --> ⊢ (((prod t U).pow m).run ω fun x => D.inc (∑ i, offer (D.edgeVec none (x i).1.2 (x i).2)) (∑ i, (x i).1.1 + D.vis ω.2)) ≤ (U.pow m).run ω fun u => ((prod t c).pow m).run ω fun x => strict z (4 * D.lam * θ) (∑ i, (offer (D.tagVec (Sum.inl !(x i).2) (x i).1.2) + (x i).1.1) + D.vis ω.2) u + (D.inc (∑ i, offer (D.tagVec (Sum.inl !(x i).2) (x i).1.2)) (∑ i, (x i).1.1 + D.vis ω.2) + ↑m * (16 * D.lam * θ))
  simp only [Samp.pow, Samp.prod, U.lin.iid_prod t.lin, c.lin.iid_prod t.lin, t.lin.pow.comm U.lin.pow,
    sum_add_distrib, add_assoc]
  rw [hr]
  refine U.lin.pow.mono fun u => le_of_eq_of_le ?_
    (t.lin.pow.mono fun v => H n (∑ i, (v i).1 + D.vis ω.2) u (v · |>.2))
  --> u : Fin m → Fin n
  --> ⊢ (iid (t.run ω) m fun x => D.inc (∑ x_1, offer (D.edgeVec none (x x_1).2 (u x_1))) (∑ x_1, (x x_1).1 + D.vis ω.2)) = iid (t.run ω) m fun v => 𝔼 π, D.inc (∑ i, offer (D.edgeVec none (v (π i)).2 (u i))) (∑ i, (v i).1 + D.vis ω.2)
  rw [t.lin.pow.comm (lin_expect _)]
  --> ⊢ … = 𝔼 y, iid (t.run ω) m fun x => D.inc (∑ i, offer (D.edgeVec none (x (y i)).2 (u i))) (∑ i, (x i).1 + D.vis ω.2)
  refine (Fintype.expect_const (ι := Equiv.Perm (Fin m)) _).symm.trans (expect_congr rfl fun π _ => ?_)
  --> π : Equiv.Perm (Fin m);  x✝ : π ∈ univ
  --> ⊢ … = iid (t.run ω) m fun x => D.inc (∑ i, offer (D.edgeVec none (x (π i)).2 (u i))) (∑ i, (x i).1 + D.vis ω.2)
  refine (t.lin.iid_perm π _).symm.trans (congrArg _ (funext fun v => ?_))
  --> v : Fin m → D.Vis n × Fin n
  --> ⊢ D.inc (∑ x, offer (D.edgeVec none ((v ∘ ⇑π) x).2 (u x))) (∑ x, ((v ∘ ⇑π) x).1 + D.vis ω.2) = D.inc (∑ i, offer (D.edgeVec none (v (π i)).2 (u i))) (∑ i, (v i).1 + D.vis ω.2)
  simp only [Function.comp_apply, Equiv.sum_comp π (v · |>.1)]

end

end GT.Cut

end

section -- Rep2.Plan


/-! The schedule. While the offer goes from `s` to `s + 1`, trees have radius `age s`, and the inverse of their density
grows by `pairs s`, the number of possible joins between two of them. -/

namespace GT.Rep
open Problem Finset

variable (a g : ℕ)

def age (s : ℕ) : ℕ := (s - g) / 2

def upto {R} [AddCommMonoid R] (f : ℕ → R) : ℕ → R := Nat.rec 0 fun i z => z + f i

theorem upto_eq {R} [AddCommMonoid R] (f : ℕ → R) (n) : upto f n = ∑ i ∈ range n, f i :=
  (sum_range_induction _ _ rfl _ fun _ _ => rfl).symm

def pairs (s t : ℕ) : ℕ := size a t * size a (t - a) +
  upto (fun i => size a (min t (s - a - (t - a + i + 1))) * born a (t - a + i)) (t - (t - a))

theorem pairs_eq {s t} (h : 2 * t ≤ s) : ∑ l ∈ range t, size a (min t (s - a - (l + 1))) * born a l = pairs a s t := by
  rw [← sum_range_add_sum_Ico _ (t.sub_le a), sum_Ico_eq_sum_range, pairs, upto_eq, add_left_inj, @size_eq a (t - a), mul_sum]
  --> ⊢ ∑ k ∈ range (t - a), size a (min t (s - a - (k + 1))) * born a k = ∑ i ∈ range (t - a), size a t * born a i
  exact sum_congr rfl fun l k => by rw [min_eq_left (by grind)]

def joins : ℕ → ℕ := upto fun s => pairs a s (age g s)

noncomputable def dens (v : ℝ) (s : ℕ) : ℝ := v / (1 + v * joins a g s)

def wt : ℕ → ℕ := Nat.rec 1 fun s _ => if age g (s + 1) = age g s then 0 else born a (age g s + 1)

variable {a g} {n m s t : ℕ} {M : Finset (Sym2 (City n))} {k k' S w c v : ℝ}

theorem dens_nonneg (h : 0 ≤ v) : 0 ≤ dens a g v s := div_nonneg h (by positivity)

section
variable {P : Finset (Sym2 (City n)) → (Sym2 (City n) → ℝ) → Prop} (hP : Market m P) (hM : Feasible M)

theorem St.mono {S' c'} (h : Nonempty (St P M a t k S w c ∅)) (hk : k ≤ k') (hS : S + 0 = S') (hc : c ≤ c') :
    Nonempty (St P M a t k' S' w c' ∅) := hS ▸ h.some.raise (by grw [h.some.few, hk]) le_rfl (by simpa)

include hP hM

theorem St.steps (h : St P M a t k s w c ∅) (hs : 2 * t ≤ s) (j : ℕ) {x} (hx : 0 ≤ x) (hk : 0 ≤ k') (e : k = k' + j)
    (hm : m * j ≤ x * (k * k') * (2 * pairs a s t)) : Nonempty (St P M a t k' (s + x) w (c + x * (k + k' + 5) / 2) ∅) := by
  induction j generalizing k' x with push_cast at e hm
  --> e : k = k' + 0;  hm : ↑m * 0 ≤ x * (k * k') * (2 * ↑(pairs a s t))
  | zero => exact h.raise (by linarith [h.few]) hx (by linear_combination (hx + x * e) / 2)
  | succ j ih =>
    --> ih : ∀ {k' x : ℝ}, 0 ≤ x → 0 ≤ k' → k = k' + ↑j → ↑m * ↑j ≤ x * (k * k') * (2 * ↑(pairs a s t)) → Nonempty (St P M a t k' (↑s + x) w (c + x * (k + k' + 5) / 2) ∅)
    --> e : k = k' + (↑j + 1);  hm : ↑m * (↑j + 1) ≤ x * (k * k') * (2 * ↑(pairs a s t))
    obtain ⟨y, hy, rfl⟩ : ∃ y ≥ 0, x = y * (j + 1) * (k' + 1) := ⟨x / (j + 1) / (k' + 1), by positivity, by field⟩
    --> ⊢ Nonempty (St P M a t k' (↑s + y * (↑j + 1) * (k' + 1)) w (c + y * (↑j + 1) * (k' + 1) * (k + k' + 5) / 2) ∅)
    have : m ≤ y * k * ((k' + 1) * k') * (2 * pairs a s t) := le_of_mul_le_mul_left (by linear_combination hm) j.cast_add_one_pos
    subst e
    --> h : St P M a t (k' + (↑j + 1)) (↑s) w c ∅
    --> ih : ∀ {k'_1 x : ℝ}, 0 ≤ x → 0 ≤ k'_1 → k' + (↑j + 1) = k'_1 + ↑j → ↑m * ↑j ≤ x * ((k' + (↑j + 1)) * k'_1) * (2 * ↑(pairs a s t)) → Nonempty (St P M a t k'_1 (↑s + x) w (c + x * (k' + (↑j + 1) + k'_1 + 5) / 2) ∅)
    --> hm : ↑m * (↑j + 1) ≤ y * (↑j + 1) * (k' + 1) * ((k' + (↑j + 1)) * k') * (2 * ↑(pairs a s t))
    --> this : ↑m ≤ y * (k' + (↑j + 1)) * ((k' + 1) * k') * (2 * ↑(pairs a s t))
    --> ⊢ Nonempty (St P M a t k' (↑s + y * (↑j + 1) * (k' + 1)) w (c + y * (↑j + 1) * (k' + 1) * (k' + (↑j + 1) + k' + 5) / 2) ∅)
    obtain ⟨h⟩ := @ih (k' + 1) (y * j * k') (by positivity) (by positivity) (by ring) (by linear_combination (j : ℝ) * this)
    --> h : St P M a t (k' + 1) (↑s + y * ↑j * k') w (c + y * ↑j * k' * (k' + (↑j + 1) + (k' + 1) + 5) / 2) ∅
    rw [← pairs_eq a hs] at this
    --> this : ↑m ≤ … * (2 * ↑(∑ l ∈ range t, size a (min t (s - a - (l + 1))) * born a l))
    exact mono (h.merge hP hM hs (by simp; positivity) hk rfl (by positivity) this) le_rfl (by ring)
      (by linear_combination (j * (j + 1) / 2 : ℝ) * hy.le)

theorem St.level (h : St P M a t k s w c ∅) (hs : 2 * t ≤ s) (h0 : 0 ≤ k) (hk : 0 ≤ k')
    (hm : m * (k - k') ≤ k * k' * (2 * pairs a s t)) : Nonempty (St P M a t (k' + 1) (s + 1) w (c + (k + k') / 2 + 3) ∅) := by
  rcases le_total k k' with l | l
  --> l : k ≤ k'
  · exact h.raise (by linarith [h.few]) zero_le_one (by linarith)
  --> l : k' ≤ k
  have p := Nat.floor_le (sub_nonneg.2 l)
  --> p : ↑⌊k - k'⌋₊ ≤ k - k'
  have q := Nat.lt_floor_add_one (k - k')
  --> q : k - k' < ↑⌊k - k'⌋₊ + 1
  exact mono (h.steps hP hM hs ⌊k - k'⌋₊ zero_le_one (by linarith) (sub_add_cancel ..).symm
    (by grw [← le_sub_comm.1 p, p, hm, one_mul])) (by linarith) (add_zero _) (by linarith)

theorem St.run (hv : 0 ≤ v) (h : Nonempty (St P M a 0 (m * v / 2) 0 (2 * (m * v / 2) + 4) c ∅)) (s : ℕ) :
    m + 3 * ∑ i ∈ range (s + 1), wt a g i * (2 * (m * dens a g v i / 2 + i) + 4) ≤ n →
    Nonempty (St P M a (age g s) (m * dens a g v s / 2 + s) s (∑ i ∈ range (s + 1), wt a g i * (2 * (m * dens a g v i / 2 + i) + 4))
      (c + m * (2 * ∑ i ∈ range (s + 1), dens a g v i - v - dens a g v s) / 4 + 3 * s ^ 2) ∅) := by
  induction s with
  --> ⊢ ↑m + 3 * ∑ i ∈ range (0 + 1), … ≤ ↑n → Nonempty (St P M a (age g 0) (↑m * dens a g v 0 / 2 + ↑0) (↑0) (∑ i ∈ range (0 + 1), …) (c + ↑m * (2 * ∑ i ∈ range (0 + 1), dens a g v i - v - dens a g v 0) / 4 + 3 * ↑0 ^ 2) ∅)
  | zero => simp [age, dens, joins, upto, wt, h, two_mul v]
  | succ s ih => ?_
  --> ih : ↑m + 3 * ∑ i ∈ range (s + 1), ↑(wt a g i) * (2 * (↑m * dens a g v i / 2 + ↑i) + 4) ≤ ↑n → Nonempty (St P M a (age g s) (↑m * dens a g v s / 2 + ↑s) (↑s) (∑ i ∈ range (s + 1), ↑(wt a g i) * (2 * (↑m * dens a g v i / 2 + ↑i) + 4)) (c + ↑m * (2 * ∑ i ∈ range (s + 1), dens a g v i - v - dens a g v s) / 4 + 3 * ↑s ^ 2) ∅)
  --> ⊢ ↑m + 3 * ∑ i ∈ range (s + 1 + 1), … ≤ ↑n → Nonempty (St P M a (age g (s + 1)) (↑m * dens a g v (s + 1) / 2 + ↑(s + 1)) (↑(s + 1)) (∑ i ∈ range (s + 1 + 1), …) (c + ↑m * (2 * ∑ i ∈ range (s + 1 + 1), dens a g v i - v - dens a g v (s + 1)) / 4 + 3 * ↑(s + 1) ^ 2) ∅)
  have d (s) := @dens_nonneg a g s v hv
  --> d : ∀ (s : ℕ), 0 ≤ dens a g v s
  have d0 := d s
  --> d0 : 0 ≤ dens a g v s
  have d1 := d (s + 1)
  --> d1 : 0 ≤ dens a g v (s + 1)
  have e : dens a g v s - dens a g v (s + 1) = dens a g v s * dens a g v (s + 1) * pairs a s (age g s) := by
    simp only [dens, joins, upto_eq, sum_range_succ, Nat.cast_add]; /-> ⊢ v / (1 + v * ↑(∑ s ∈ range s, pairs a s (age g s))) - v / (1 + v * (↑(∑ s ∈ range s, pairs a s (age g s)) + ↑(pairs a s (age g s)))) = v / (1 + v * ↑(∑ s ∈ range s, pairs a s (age g s))) * (v / (1 + v * (↑(∑ s ∈ range s, pairs a s (age g s)) + ↑(pairs a s (age g s))))) * ↑(pairs a s (age g s)) -/ field
  simp only [sum_range_succ _ (s + 1), Nat.cast_succ]
  intro hn
  --> hn : ↑m + 3 * (∑ i ∈ range (s + 1), ↑(wt a g i) * (2 * (↑m * dens a g v i / 2 + ↑i) + 4) + ↑(wt a g (s + 1)) * (2 * (↑m * dens a g v (s + 1) / 2 + (↑s + 1)) + 4)) ≤ ↑n
  --> ⊢ Nonempty (St P M a (age g (s + 1)) (↑m * dens a g v (s + 1) / 2 + (↑s + 1)) (↑s + 1) (∑ i ∈ range (s + 1), … + ↑(wt a g (s + 1)) * (2 * (↑m * dens a g v (s + 1) / 2 + (↑s + 1)) + 4)) (c + ↑m * (2 * (∑ i ∈ range (s + 1), dens a g v i + dens a g v (s + 1)) - v - dens a g v (s + 1)) / 4 + 3 * (↑s + 1) ^ 2) ∅)
  obtain ⟨h⟩ := ih (le_trans (by simp; positivity) hn)
  --> h : St P M a (age g s) (↑m * dens a g v s / 2 + ↑s) (↑s) (∑ i ∈ range (s + 1), ↑(wt a g i) * (2 * (↑m * dens a g v i / 2 + ↑i) + 4)) (c + ↑m * (2 * ∑ i ∈ range (s + 1), dens a g v i - v - dens a g v s) / 4 + 3 * ↑s ^ 2) ∅
  replace h {c'} := mono (c' := c') (h.level (k' := m * dens a g v (s + 1) / 2 + s) hP hM (by unfold age; omega) (by positivity) (by positivity)
    (by grw [add_sub_add_right_eq_sub, ← s.cast_nonneg, ← s.cast_nonneg]; linear_combination (m ^ 2 / 2 : ℝ) * e)) (add_assoc ..).le (add_zero _)
  --> h : ∀ {c' : ℝ}, … + 3 * ↑s ^ 2 + (↑m * dens a g v s / 2 + ↑s + (↑m * dens a g v (s + 1) / 2 + ↑s)) / 2 + 3 ≤ c' → Nonempty (St P M a (age g s) (↑m * dens a g v (s + 1) / 2 + (↑s + 1)) (↑s + 1) (∑ i ∈ range (s + 1), ↑(wt a g i) * (2 * (↑m * dens a g v i / 2 + ↑i) + 4)) c' ∅)
  obtain k | k : age g (s + 1) = age g s ∨ age g (s + 1) = age g s + 1 := by unfold age; /-> ⊢ (s + 1 - g) / 2 = (s - g) / 2 ∨ (s + 1 - g) / 2 = (s - g) / 2 + 1 -/ omega
  all_goals simp [wt, k] at h hn ⊢
  on_goal 2 => refine Nonempty.some ?_ |> (grow · hP hM hn)
  --> h : ∀ {c' : ℝ}, … → Nonempty (St P M a (age g s) … (↑s + 1) (∑ i ∈ range (s + 1), ↑(Nat.rec 1 (fun s x => if age g (s + 1) = age g s then 0 else born a (age g s + 1)) i) * …) c' ∅)
  --> hn : ↑m + 3 * ∑ i ∈ range (s + 1), ↑(Nat.rec 1 (fun s x => if age g (s + 1) = age g s then 0 else born a (age g s + 1)) i) * … ≤ ↑n
  --> ⊢ Nonempty (St P M a (age g s) … (↑s + 1) (∑ i ∈ range (s + 1), ↑(Nat.rec 1 (fun s x => if age g (s + 1) = age g s then 0 else born a (age g s + 1)) i) * …) … ∅)
  all_goals exact h (by linarith only [s.cast_nonneg (α := ℝ)])

end

theorem size_succ_le (ha : a < 10) (h : 20 ≤ size a (t - a)) : size a (t + 1) ≤ 22 * size a (t - a) := by
  grw [size_eq, ← sum_range_add_sum_Ico _ (t.sub_le a).step, ← size_eq, sum_le_card_nsmul _ _ (2 + 2 * size a (t - a)),
    Nat.card_Ico, smul_eq_mul, show t.succ - (t - a) ≤ 10 by omega]
  --> ⊢ size a (t - a) + 10 * (2 + 2 * size a (t - a)) ≤ 22 * size a (t - a)
  · omega
  --> ⊢ ∀ x ∈ Ico (t - a) t.succ, born a x ≤ 2 + 2 * size a (t - a)
  intro l k
  --> l : ℕ;  k : l ∈ Ico (t - a) t.succ  ⊢ born a l ≤ 2 + 2 * size a (t - a)
  have := @size_mono a (t - a) (l - a)
  --> this : l - a ≤ t - a → size a (l - a) ≤ size a (t - a)
  grind [born]

theorem tail {f : ℕ → ℕ} (hv : 0 ≤ v) (ha : 0 < a ∧ a < 10 ∧ 20 ≤ size a (t - a))
    (hf : ∀ i, t ≤ age g i → f (i + 1) ≤ born a (age g i + 1)) (J) :
    ∑ i ∈ range J, f i * dens a g v i ≤ ∑ i ∈ range (2 * t + g + 1), f i * dens a g v i + 968 / size a t := by
  have d (s) := @dens_nonneg a g s v hv
  --> d : ∀ (s : ℕ), 0 ≤ dens a g v s
  have p (s) (h : t - a ≤ s) : 0 < size a s := by grw [← h]; /-> ⊢ 0 < size a (t - a) -/ omega
  have this (s) (h : 2 * t + g ≤ s) : ∑ i ∈ range (s + 1), f i * dens a g v i + (484 / size a (age g s + 1) + 484 / size a (age g (s + 1) + 1)) ≤
      ∑ i ∈ range (2 * t + g + 1), f i * dens a g v i + (484 / size a t + 484 / size a t) := by
    induction s, h using Nat.le_induction with
    --> ⊢ … + (484 / ↑(size a (age g (2 * t + g) + 1)) + 484 / ↑(size a (age g (2 * t + g + 1) + 1))) ≤ ∑ i ∈ range (2 * t + g + 1), ↑(f i) * dens a g v i + …
    | base => have := p t (by simp); /-> this : 0 < size a t -/ gcongr <;> unfold age <;> omega
    | succ s h ih => ?_
    --> ih : ∑ i ∈ range (s + 1), ↑(f i) * dens a g v i + (484 / ↑(size a (age g s + 1)) + 484 / ↑(size a (age g (s + 1) + 1))) ≤ ∑ i ∈ range (2 * t + g + 1), ↑(f i) * dens a g v i + (484 / ↑(size a t) + 484 / ↑(size a t))
    --> ⊢ ∑ i ∈ range (s + 1 + 1), ↑(f i) * dens a g v i + (484 / ↑(size a (age g (s + 1) + 1)) + 484 / ↑(size a (age g (s + 1 + 1) + 1))) ≤ …
    obtain ⟨k, e⟩ : t ≤ age g s ∧ age g (s + 1 + 1) = age g s + 1 := by unfold age; /-> ⊢ t ≤ (s - g) / 2 ∧ (s + 1 + 1 - g) / 2 = (s - g) / 2 + 1 -/ omega
    have j : size a (age g s) * size a (age g s - a) ≤ joins a g (s + 1) := le_add_left le_self_add
    grw [← ih, e, sum_range_succ, mul_le_mul_of_nonneg_right (Nat.cast_le.2 (hf s k)) (d _)]
    --> ⊢ ∑ x ∈ range (s + 1), ↑(f x) * dens a g v x + ↑(born a (age g s + 1)) * dens a g v (s + 1) + (484 / ↑(size a (age g (s + 1) + 1)) + 484 / ↑(size a (age g s + 1 + 1))) ≤ ∑ i ∈ range (s + 1), ↑(f i) * dens a g v i + (484 / ↑(size a (age g s + 1)) + 484 / ↑(size a (age g (s + 1) + 1)))
    generalize age g s = u at k j
    --> u : ℕ;  k : t ≤ u;  j : size a u * size a (u - a) ≤ joins a g (s + 1)
    --> ⊢ … + ↑(born a (u + 1)) * dens a g v (s + 1) + (484 / ↑(size a (age g (s + 1) + 1)) + 484 / ↑(size a (u + 1 + 1))) ≤ … + (484 / ↑(size a (u + 1)) + 484 / ↑(size a (age g (s + 1) + 1)))
    have l : size a (u + 1 + 1) * size a (u + 1) ≤ 484 * joins a g (s + 1) := by
      grw [size_succ_le ha.2.1 (ha.2.2.trans (size_mono (by omega))), size_succ_le ha.2.1 (by grw [ha.2.2, k]), show u + 1 - a ≤ u by omega]
      --> ⊢ 22 * size a u * (22 * size a (u - a)) ≤ 484 * joins a g (s + 1)
      linarith only [j]
    have p1 := p (u + 1) (by omega)
    --> p1 : 0 < size a (u + 1)
    rw [@size_eq a (u + 1 + 1), sum_range_succ (born a), ← size_eq] at l ⊢
    --> l : (size a (u + 1) + born a (u + 1)) * size a (u + 1) ≤ 484 * joins a g (s + 1)
    --> ⊢ … + (484 / ↑(size a (age g (s + 1) + 1)) + 484 / ↑(size a (u + 1) + born a (u + 1))) ≤ …
    rify at l p1 ⊢
    --> l : (↑(size a (u + 1)) + ↑(born a (u + 1))) * ↑(size a (u + 1)) ≤ 484 * ↑(joins a g (s + 1))
    --> p1 : 0 < ↑(size a (u + 1))
    --> ⊢ … + (484 / ↑(size a (age g (s + 1) + 1)) + 484 / (↑(size a (u + 1)) + ↑(born a (u + 1)))) ≤ ∑ x ∈ range (s + 1), ↑(f x) * dens a g v x + …
    grw [show dens a g v (s + 1) ≤ 484 / ((size a (u + 1) + born a (u + 1)) * size a (u + 1)) from
      (div_le_div_iff₀ (by positivity) (by positivity)).2 (by linear_combination v * l)]
    --> ⊢ … + ↑(born a (u + 1)) * (484 / (… * ↑(size a (u + 1)))) + (484 / ↑(size a (age g (s + 1) + 1)) + 484 / (↑(size a (u + 1)) + ↑(born a (u + 1)))) ≤ …
    generalize (484 : ℝ) / size a (age g _ + 1) = z
    --> z : ℝ  ⊢ … + (z + …) ≤ … + (484 / ↑(size a (u + 1)) + z)
    exact le_of_eq (by field)
  refine le_trans (le_add_of_le_of_nonneg (sum_le_sum_of_subset_of_nonneg (range_mono (by omega)) fun i _ _ =>
    mul_nonneg (by simp) (d i)) (by positivity)) ((this (J + _) le_add_self).trans_eq (by ring))

/-- Each purchase is among `θ n` roads, and there are at most `v θ n` free slots. -/
def Works (a g : ℕ) (θ v c : ℝ) : Prop := ∀ J, θ * (1 + 3 * ∑ i ∈ range J, wt a g i * dens a g v i) ≤ 0.9999 ∧
  ∑ i ∈ range J, dens a g v i - v / 2 + 1e-9 ≤ 2 * c

/-- The cost is concave in `v`; we use its tangent at `1 / Z`. -/
abbrev Check (a g Z Y t : ℕ) (θ lo hi : ℚ) : Prop := (0 < a ∧ a < 10 ∧ 20 ≤ size a (t - a)) ∧ 0 < Z ∧ 0 < Y ∧ hi / 0.49995 / θ * Y ≤ 1 ∧
  θ * (1 + 3 * (upto (fun i => (wt a g i / (Y + joins a g i : ℕ) : ℚ)) (2 * t + g + 1) + 968 / size a t)) ≤ 0.9999 ∧
  ∀ q ∈ [lo, hi], upto (fun i => (q / 0.49995 / θ * Z ^ 2 + joins a g i) / ((Z + joins a g i) ^ 2 : ℕ)) (2 * t + g + 1) +
    968 / size a t / size a (t - a) - q / 0.49995 / θ / 2 + 1e-9 ≤ 2 * (65 * q + 3.3e-6)

theorem Check.works {Z Y θ lo hi} (h : Check a g Z Y t θ lo hi) (hθ : 0 < θ) {q : ℝ} (h0 : 0 ≤ q) (hl : lo ≤ q) (hh : q ≤ hi) :
    Works a g θ (q / 0.49995 / θ) (65 * q + 3.3e-6) := fun J => by
  --> ⊢ ↑θ * (1 + 3 * ∑ i ∈ range J, ↑(wt a g i) * dens a g (q / 0.49995 / ↑θ) i) ≤ 0.9999 ∧ ∑ i ∈ range J, dens a g (q / 0.49995 / ↑θ) i - q / 0.49995 / ↑θ / 2 + 1e-9 ≤ 2 * (65 * q + 33e-7)
  simp only [Check, upto_eq, List.forall_mem_cons] at h
  obtain ⟨ha, hZ, hY, h1, h2, h3, h4, -⟩ := h
  --> ha : 0 < a ∧ a < 10 ∧ 20 ≤ size a (t - a);  hZ : 0 < Z;  hY : 0 < Y;  h1 : hi / 0.49995 / θ * ↑Y ≤ 1
  --> h2 : θ * (1 + 3 * (∑ i ∈ range (2 * t + g + 1), ↑(wt a g i) / ↑(Y + joins a g i) + 968 / ↑(size a t))) ≤ 0.9999
  --> h3 : ∑ i ∈ range (2 * t + g + 1), (lo / 0.49995 / θ * ↑Z ^ 2 + ↑(joins a g i)) / ↑((Z + joins a g i) ^ 2) + 968 / ↑(size a t) / ↑(size a (t - a)) - lo / 0.49995 / θ / 2 + 1e-9 ≤ 2 * (65 * lo + 33e-7)
  --> h4 : ∑ i ∈ range (2 * t + g + 1), (hi / 0.49995 / θ * ↑Z ^ 2 + ↑(joins a g i)) / ↑((Z + joins a g i) ^ 2) + 968 / ↑(size a t) / ↑(size a (t - a)) - hi / 0.49995 / θ / 2 + 1e-9 ≤ 2 * (65 * hi + 33e-7)
  rify at h1 h2 h3 h4 hθ
  --> h1 : ↑hi / 0.49995 / ↑θ * ↑Y ≤ 1
  --> h2 : ↑θ * (1 + 3 * (∑ x ∈ range (2 * t + g + 1), ↑(wt a g x) / (↑Y + ↑(joins a g x)) + 968 / ↑(size a t))) ≤ 0.9999
  --> h3 : ∑ x ∈ range (2 * t + g + 1), (↑lo / 0.49995 / ↑θ * ↑Z ^ 2 + ↑(joins a g x)) / (↑Z + ↑(joins a g x)) ^ 2 + … - ↑lo / 0.49995 / ↑θ / 2 + 1e-9 ≤ 2 * (65 * ↑lo + 33e-7)
  --> h4 : ∑ x ∈ range (2 * t + g + 1), (↑hi / 0.49995 / ↑θ * ↑Z ^ 2 + ↑(joins a g x)) / (↑Z + ↑(joins a g x)) ^ 2 + … - ↑hi / 0.49995 / ↑θ / 2 + 1e-9 ≤ 2 * (65 * ↑hi + 33e-7)
  --> hθ : 0 < ↑θ
  grw [← hh] at h1
  --> h1 : q / 0.49995 / ↑θ * ↑Y ≤ 1
  have hv : 0 ≤ q / 0.49995 / θ := by positivity
  generalize e : q / 0.49995 / θ = v at hv h1
  --> v : ℝ;  e : q / 0.49995 / ↑θ = v;  hv : 0 ≤ v;  h1 : v * ↑Y ≤ 1
  --> ⊢ ↑θ * (1 + 3 * ∑ i ∈ range J, ↑(wt a g i) * dens a g v i) ≤ 0.9999 ∧ ∑ i ∈ range J, dens a g v i - v / 2 + 1e-9 ≤ 2 * (65 * q + 33e-7)
  constructor
  --> ⊢ ↑θ * (1 + 3 * ∑ i ∈ range J, ↑(wt a g i) * dens a g v i) ≤ 0.9999
  · grw [← h2, tail hv ha fun i _ => by simp only [wt]; /-> i : ℕ;  x✝ : t ≤ age g i  ⊢ (if age g (i + 1) = age g i then 0 else born a (age g i + 1)) ≤ born a (age g i + 1) -/ split <;> simp]
    --> ⊢ ↑θ * (1 + 3 * (∑ i ∈ range (2 * t + g + 1), ↑(wt a g i) * dens a g v i + 968 / ↑(size a t))) ≤ ↑θ * (1 + 3 * (∑ x ∈ range (2 * t + g + 1), ↑(wt a g x) / (↑Y + ↑(joins a g x)) + 968 / ↑(size a t)))
    simp only [div_eq_mul_one_div (wt a g _ : ℝ)]
    --> ⊢ … ≤ ↑θ * (1 + 3 * (∑ x ∈ range (2 * t + g + 1), ↑(wt a g x) * (1 / (↑Y + ↑(joins a g x))) + 968 / ↑(size a t)))
    gcongr with i
    --> i : ℕ;  a✝ : i ∈ range (2 * t + g + 1)  ⊢ dens a g v i ≤ 1 / (↑Y + ↑(joins a g i))
    exact (div_le_div_iff₀ (by positivity) (by positivity)).2 (by linear_combination h1)
  --> ⊢ ∑ i ∈ range J, dens a g v i - v / 2 + 1e-9 ≤ 2 * (65 * q + 33e-7)
  have p : 0 < size a (t - a) := by omega
  have := tail (g := g) (f := fun _ => size a (t - a)) hv ha (fun i h => by
    --> i : ℕ;  h : t ≤ age g i  ⊢ size a (t - a) ≤ born a (age g i + 1)
    have : t - a ≠ 0 := fun h => p.ne' (congrArg (size a) h)
    rw [born, if_pos (by omega)]
    --> ⊢ size a (t - a) ≤ 2 + 2 * size a (age g i + 1 - a)
    linarith only [@size_mono a (age g i + 1 - a) (t - a) (by omega), p]) J
  --> this : ∑ i ∈ range J, ↑(size a (t - a)) * dens a g v i ≤ ∑ i ∈ range (2 * t + g + 1), ↑(size a (t - a)) * dens a g v i + 968 / ↑(size a t)
  rw [← mul_sum, ← mul_sum, ← le_div_iff₀' (by simpa), add_div, mul_div_cancel_left₀ _ (by positivity)] at this
  --> this : ∑ i ∈ range J, dens a g v i ≤ ∑ i ∈ range (2 * t + g + 1), dens a g v i + 968 / ↑(size a t) / ↑(size a (t - a))
  have l (i) : dens a g v i ≤ (v * Z ^ 2 + joins a g i) / (Z + joins a g i) ^ 2 :=
    (div_le_div_iff₀ (by positivity) (by positivity)).2 (by linear_combination (joins a g i : ℝ) * sq_nonneg (v * Z - 1))
  grw [this, sum_le_sum fun i _ => l i, ← e]
  --> ⊢ ∑ i ∈ range (2 * t + g + 1), (q / 0.49995 / ↑θ * ↑Z ^ 2 + ↑(joins a g i)) / (↑Z + ↑(joins a g i)) ^ 2 + 968 / ↑(size a t) / ↑(size a (t - a)) - q / 0.49995 / ↑θ / 2 + 1e-9 ≤ 2 * (65 * q + 33e-7)
  simp only [add_div, mul_div_assoc, sum_add_distrib, ← mul_sum] at h3 h4 ⊢
  --> h3 : ↑lo / 0.49995 / ↑θ * ∑ i ∈ range (2 * t + g + 1), ↑Z ^ 2 / (↑Z + ↑(joins a g i)) ^ 2 + ∑ x ∈ range (2 * t + g + 1), ↑(joins a g x) / (↑Z + ↑(joins a g x)) ^ 2 + … - ↑lo / 0.49995 / ↑θ / 2 + 1e-9 ≤ 2 * (65 * ↑lo + 33e-7)
  --> h4 : ↑hi / 0.49995 / ↑θ * ∑ i ∈ range (2 * t + g + 1), ↑Z ^ 2 / (↑Z + ↑(joins a g i)) ^ 2 + ∑ x ∈ range (2 * t + g + 1), ↑(joins a g x) / (↑Z + ↑(joins a g x)) ^ 2 + … - ↑hi / 0.49995 / ↑θ / 2 + 1e-9 ≤ 2 * (65 * ↑hi + 33e-7)
  --> ⊢ q / 0.49995 / ↑θ * ∑ i ∈ range (2 * t + g + 1), ↑Z ^ 2 / (↑Z + ↑(joins a g i)) ^ 2 + ∑ x ∈ range (2 * t + g + 1), ↑(joins a g x) / (↑Z + ↑(joins a g x)) ^ 2 + … - q / 0.49995 / ↑θ / 2 + 1e-9 ≤ 2 * (65 * q + 33e-7)
  generalize ∑ i ∈ range _, (Z : ℝ) ^ 2 / (Z + joins a g i) ^ 2 = A at h3 h4 ⊢
  --> A : ℝ;  h3 : ↑lo / 0.49995 / ↑θ * A + … + … - ↑lo / 0.49995 / ↑θ / 2 + 1e-9 ≤ 2 * (65 * ↑lo + 33e-7)
  --> h4 : ↑hi / 0.49995 / ↑θ * A + … + … - ↑hi / 0.49995 / ↑θ / 2 + 1e-9 ≤ 2 * (65 * ↑hi + 33e-7)
  --> ⊢ q / 0.49995 / ↑θ * A + … + … - q / 0.49995 / ↑θ / 2 + 1e-9 ≤ 2 * (65 * q + 33e-7)
  rcases le_total ((A - 1 / 2) / 0.49995 / θ) 130 with k | k
  --> k : (A - 1 / 2) / 0.49995 / ↑θ ≤ 130
  · linear_combination h3 + mul_le_mul_of_nonneg_left k (sub_nonneg.2 hl)
  --> k : 130 ≤ (A - 1 / 2) / 0.49995 / ↑θ
  linear_combination h4 + mul_le_mul_of_nonneg_left k (sub_nonneg.2 hh)

end GT.Rep

end

section -- Gen2.Mc.Dom


/-! Every chain is less informative than the nodes: start from revealed bits, and slide down. -/

namespace GT.Dom
open MeasureTheory Finset DE Half Mc Numerics
open scoped ENNReal NNReal Plant

noncomputable section

variable (M : Model) (lo : ℝ)

def goal (u : ℝ) (s : Bool) (i e : ℕ) : ℝ :=
  cc i * (1.000001 * (Lbeta * Mall) * 65540 / 2 ^ 61 * ∑ b ∈ range (bin (tail u) + 1), Mu (Mtype b) e s.toNat i)

def Good (O : Measure Msg) (g : ℝ) (e : ℕ) (τ : ℝ) : Prop := ∀ u > lo, ∀ s, ∀ i < MC,
  .ofReal (g * lerp τ (goal u s (i + 1) e) (goal u s (i + 1) (e + 1))) ≤ J O (cum u s (cc (i + 1)))

abbrev other (p : ℕ) : Measure Msg := pinned (MK < p) (cityLaw M (law M lo (node (min p MK))))

def R (Φ : Msg → ℝ) (e p : ℕ) : ℝ := (J (outLaw M (law M lo (node e)) (other M lo p)) Φ).toReal

variable {M lo} {O W : Measure Msg} {V : ℕ → Measure Msg} {e i : ℕ} {c g t τ : ℝ} {S : Steps}

theorem lerp_zero (a b) : lerp 0 a b = a := by simp [lerp]

theorem Le.cum (h : Le true W O) (hc : 0 ≤ c) (u s) : J W (cum u s c) ≤ J O (cum u s c) := by
  convert h _ fun b => lin_lik measurableSet_Ioi u.exp_nonneg.not_gt (c := bif b then 1 else c) (b.rec hc zero_le_one) (b ^^ s)
    using 3 <;> simp [Dom.cum, Set.indicator, apply_ite₂ min]

theorem cum_le {μ} (h : Le false O (.map bare μ)) (hc : 0 ≤ c) (u s) : J O (cum u s c) ≤ .ofReal c * μ (Set.Ioi u.exp) := by
  grw [← h.part measurableSet_Ioi u.exp_nonneg.not_gt hc s, ← J_indicator (measurable_fst measurableSet_Ioi)]
  --> ⊢ J O (cum u s c) ≤ J O ((Prod.fst ⁻¹' Set.Ioi (Real.exp u)).indicator fun x => c * lik x s)
  exact lintegral_mono fun x => ENNReal.ofReal_le_ofReal (by unfold cum; /-> x : Msg  ⊢ (if Real.exp u < x.1 then min (c * lik x s) (lik x !s) else 0) ≤ … (fun x => c * lik x s) x -/ split <;> simp [*])

theorem span_le (hS : S.Valid M) {r : ℕ → ℝ} (h0 : ∀ k, 0 ≤ r k) (h : ∀ k < e, r (k + 1) ≤ r k) (hτ : τ ∈ Set.Icc 0 1)
    (he : e < S.K) : τ / 2 * ∑ k ∈ range (e + 1), (S.T (k + 1) - S.T k) * r k ≤
      ∑ k ∈ range S.K, span (τ * S.T (e + 1)) S k / 2 * r k := by
  grw [← sum_le_sum_of_subset_of_nonneg (range_mono he) fun k _ _ => mul_nonneg (span_nonneg hS k) (h0 k)]
  --> ⊢ … ≤ ∑ i ∈ range e.succ, span (τ * S.T (e + 1)) S i / 2 * r i
  have h1 (n) (hn : n ≤ e) : 0 ≤ min (τ * S.T (e + 1)) (S.T (n + 1)) - τ * S.T (n + 1) := sub_nonneg.2 <|
    le_min (mul_le_mul_of_nonneg_left (hS.mono (by omega)) hτ.1) (mul_le_of_le_one_left (hS.first ▸ hS.mono zero_le) hτ.2)
  have this (n) (hn : n ≤ e) : τ / 2 * ∑ k ∈ range (n + 1), (S.T (k + 1) - S.T k) * r k +
      (min (τ * S.T (e + 1)) (S.T (n + 1)) - τ * S.T (n + 1)) / 2 * r n ≤
      ∑ k ∈ range (n + 1), span (τ * S.T (e + 1)) S k / 2 * r k := by
    induction n with
    | zero =>
      --> hn : 0 ≤ e
      --> ⊢ τ / 2 * ∑ k ∈ range (0 + 1), (S.T (k + 1) - S.T k) * r k + (min (τ * S.T (e + 1)) (S.T (0 + 1)) - τ * S.T (0 + 1)) / 2 * r 0 ≤ ∑ k ∈ range (0 + 1), …
      simp [span, hS.first, mul_nonneg hτ.1 (hS.first.ge.trans (hS.mono (e + 1).zero_le))]
      --> ⊢ τ / 2 * (S.T 1 * r 0) + (min (τ * S.T (e + 1)) (S.T 1) - τ * S.T 1) / 2 * r 0 ≤ min (τ * S.T (e + 1)) (S.T 1) / 2 * r 0
      linear_combination
    | succ n ih =>
      --> ih : n ≤ e → τ / 2 * ∑ k ∈ range (n + 1), (S.T (k + 1) - S.T k) * r k + (min (τ * S.T (e + 1)) (S.T (n + 1)) - τ * S.T (n + 1)) / 2 * r n ≤ ∑ k ∈ range (n + 1), span (τ * S.T (e + 1)) S k / 2 * r k
      --> hn : n + 1 ≤ e
      --> ⊢ τ / 2 * ∑ k ∈ range (n + 1 + 1), (S.T (k + 1) - S.T k) * r k + (min (τ * S.T (e + 1)) (S.T (n + 1 + 1)) - τ * S.T (n + 1 + 1)) / 2 * r (n + 1) ≤ ∑ k ∈ range (n + 1 + 1), …
      rw [sum_range_succ, sum_range_succ _ (n + 1), span]
      --> ⊢ τ / 2 * (∑ x ∈ range (n + 1), (S.T (x + 1) - S.T x) * r x + (S.T (n + 1 + 1) - S.T (n + 1)) * r (n + 1)) + … ≤ ∑ x ∈ range (n + 1), span (τ * S.T (e + 1)) S x / 2 * r x + (min (τ * S.T (e + 1)) (S.T (n + 1 + 1)) - min (τ * S.T (e + 1)) (S.T (n + 1))) / 2 * r (n + 1)
      linear_combination ih (by omega) + mul_le_mul_of_nonneg_left (h n hn) (h1 n (by omega)) / 2
  linear_combination this e le_rfl + mul_nonneg (h1 e le_rfl) (h0 e) / 2

variable [H : Fact McFacts]

theorem mid_le (he : e < MK) (hτ : τ ∈ Set.Icc 0 1) (ht : t ∈ Set.Icc τ 1) (h : t ≤ τ + 1 / 2 ^ 90) (j) (hj : j < MJ)
    (a) (ha : a < 1023) : |mid e τ j a| ≤ 1.000001 * |mid e t j a| := by
  have this (e he) := (single_le_sum (a := a) (fun _ _ => abs_nonneg _) (by simp; omega)).trans (ok_node (e := e) he j hj)
  --> this : ∀ e ≤ MK, |node e j a| ≤ 2 ^ 63
  simp only [node, Nat.abs_cast] at this
  --> this : ∀ e ≤ MK, ↑(Mq j a e) ≤ 2 ^ 63
  have h1 := Int.le_self_sq (Mq j a e - Mq j a (e + 1))
  --> h1 : ↑(Mq j a e) - ↑(Mq j a (e + 1)) ≤ (↑(Mq j a e) - ↑(Mq j a (e + 1))) ^ 2
  rify at h1
  grw [gap_spec, add_le_add (this _ he.le) (this _ he), ← Me] at h1
  --> h1 : ↑(Mq j a e) - ↑(Mq j a (e + 1)) ≤ 4 * (2 ^ 63 + 2 ^ 63) * ↑(Me j a e)
  have h2 := Set.Icc_subset_Icc_left hτ.1 ht
  --> h2 : t ∈ Set.Icc 0 1
  have h0 := lerp_nonneg h2 (Mq j a e).cast_nonneg (Mq j a (e + 1)).cast_nonneg
  --> h0 : 0 ≤ lerp t ↑(Mq j a e) ↑(Mq j a (e + 1))
  simp only [abs_mid hτ, abs_mid h2, lerp] at h0 ⊢
  --> h0 : 0 ≤ (1 - t) * ↑(Mq j a e) + t * ↑(Mq j a (e + 1))
  --> ⊢ (1 - τ) * ↑(Mq j a e) + τ * ↑(Mq j a (e + 1)) + ↑(Me j a e) ≤ 1.000001 * ((1 - t) * ↑(Mq j a e) + t * ↑(Mq j a (e + 1)) + ↑(Me j a e))
  linear_combination mul_le_mul_of_nonneg_left h1 (sub_nonneg.2 ht.1) +
    (Me j a e : ℝ) * 2 ^ 66 * h + (1e-6 - 1 / 2 ^ 24) * (Me j a e).cast_nonneg (α := ℝ) + 1e-6 * h0

variable (hS : Setup M lo)
include hS

theorem Good.le [Cpt O] (h : Good lo O g e τ) (hg : 0 ≤ g) (he : e < MK) (hτ : τ ∈ Set.Icc 0 1) (K : Kink) :
    .ofReal M.β * (.ofReal (M.D + 2) * (.ofReal (1.000001 * g) * J (law M lo (mid e τ)) K.f)) ≤
      ∫⁻ u in Set.Ioc lo 120, J O fun x => if u.exp < x.1 then K.f (u.exp, x.2) else 0 := by
  have := hS.β_pos
  --> this : 0 < M.β
  have := all_pos H.1
  --> this : 0 < Mall
  rw [J_law K.meas K.nonneg, mean, show K.f (bare 0) = 0 by simp [Kink.f, K.zero, bare]]
  --> ⊢ ENNReal.ofReal M.β * (ENNReal.ofReal (↑M.D + 2) * (ENNReal.ofReal (1.000001 * g) * (M.μ {0} * ENNReal.ofReal 0 + ENNReal.ofReal (Mall / (↑M.D + 2) / 1024) * ∫⁻ (u : ℝ) in Set.Ioc lo 120, ∫⁻ (τ_1 : ℝ) in Set.Ioo 0 (tail u), ENNReal.ofReal (∑ a ∈ range 1024, K.f (Real.exp u, pt (mid e τ) (Mtype (bin τ_1)) a))))) ≤ …
  simp (disch := positivity) only [ENNReal.ofReal_zero, mul_zero, zero_add, ← mul_assoc, ← ENNReal.ofReal_mul]
  --> ⊢ ENNReal.ofReal (M.β * (↑M.D + 2) * 1.000001 * g * (Mall / (↑M.D + 2) / 1024)) * … ≤ …
  refine (lintegral_const_mul_le ..).trans (setLIntegral_mono' measurableSet_Ioc fun u hu => ?_)
  --> u : ℝ;  hu : u ∈ Set.Ioc lo 120
  --> ⊢ ENNReal.ofReal (M.β * (↑M.D + 2) * 1.000001 * g * (Mall / (↑M.D + 2) / 1024)) * ∫⁻ (τ_1 : ℝ) in Set.Ioo 0 (tail u), ENNReal.ofReal (∑ a ∈ range 1024, K.f (Real.exp u, pt (mid e τ) (Mtype (bin τ_1)) a)) ≤ J O fun x => if Real.exp u < x.1 then K.f (Real.exp u, x.2) else 0
  obtain ⟨r, s, i, hi, θ, hθ, k⟩ := exists_bayes (K.a u.exp) (K.b u.exp)
  --> r : ℝ≥0;  s : Bool;  i : ℕ;  hi : i < MC;  θ : ℝ;  hθ : θ ∈ Set.Icc 0 1
  --> k : ∀ (x : Msg), min (↑(K.a (Real.exp u)) * x.2.1) (↑(K.b (Real.exp u)) * x.2.2) = ↑r * bayes s (lerp θ (cc i) (cc (i + 1))) x
  have h1 := lerp_J (Φ := cum u s (lerp θ (cc i) (cc (i + 1)))) (f := cum u s (cc i)) hθ
    (a := g * lerp τ (goal u s i e) (goal u s i (e + 1))) (by
      --> ⊢ ENNReal.ofReal (g * lerp τ (goal u s i e) (goal u s i (e + 1))) ≤ J O (cum u s (cc i))
      cases i
      --> hi : 0 < MC;  k : ∀ (x : Msg), … = ↑r * bayes s (lerp θ (cc 0) (cc (0 + 1))) x
      --> ⊢ ENNReal.ofReal (g * lerp τ (goal u s 0 e) (goal u s 0 (e + 1))) ≤ J O (cum u s (cc 0))
      exacts [by simp [goal, cc, H.1.lattice.1, lerp], h u hu.1 s _ (by omega)]) (h u hu.1 s i hi) <|
    (ae_nonneg O).mono fun x hx => ⟨cum_nonneg (cc_mem hi.le).1 hx, cum_nonneg (cc_mem hi).1 hx, by
      --> x : Msg;  hx : 0 ≤ x
      --> ⊢ lerp θ (cum u s (cc i) x) (cum u s (cc (i + 1)) x) ≤ cum u s (lerp θ (cc i) (cc (i + 1))) x
      unfold cum
      --> ⊢ lerp θ (if Real.exp u < x.1 then min (cc i * lik x s) (lik x !s) else 0) (if Real.exp u < x.1 then min (cc (i + 1) * lik x s) (lik x !s) else 0) ≤ if Real.exp u < x.1 then min (lerp θ (cc i) (cc (i + 1)) * lik x s) (lik x !s) else 0
      split
      --> h✝ : Real.exp u < x.1
      --> ⊢ lerp θ (min (cc i * lik x s) (lik x !s)) (min (cc (i + 1) * lik x s) (lik x !s)) ≤ …
      exacts [lerp_min hθ (by unfold lerp; linear_combination) (lerp_self _).le, (lerp_self _).le]⟩
  --> h1 : ENNReal.ofReal (lerp θ (g * lerp τ (goal u s i e) (goal u s i (e + 1))) (g * lerp τ (goal u s (i + 1) e) (goal u s (i + 1) (e + 1)))) ≤ J O (cum u s (lerp θ (cc i) (cc (i + 1))))
  refine le_trans ?_ ((mul_le_mul' le_rfl h1).trans ((mul_J r.coe_nonneg).trans_le (by simp [cum, Kink.f, k, bayes])))
  --> ⊢ … ≤ ENNReal.ofReal ↑r * ENNReal.ofReal (lerp θ (g * lerp τ (goal u s i e) (goal u s i (e + 1))) (g * lerp τ (goal u s (i + 1) e) (goal u s (i + 1) (e + 1))))
  grw [lintegral_bin fun b => sum_nonneg' fun a => K.nonneg (u.exp, pt _ (Mtype b) a) ⟨u.exp_nonneg, pt_nonneg⟩,
    ← ENNReal.ofReal_mul (by positivity), ← ENNReal.ofReal_mul r.coe_nonneg]
  --> ⊢ ENNReal.ofReal (M.β * (↑M.D + 2) * 1.000001 * g * (Mall / (↑M.D + 2) / 1024) * ∑ b ∈ range (bin (tail u) + 1), (∑ i ∈ range 1024, K.f (Real.exp u, pt (mid e τ) (Mtype b) i)) * (65540 / 2 ^ 31)) ≤ ENNReal.ofReal (↑r * lerp θ … …)
  refine ENNReal.ofReal_le_ofReal ?_
  --> ⊢ M.β * (↑M.D + 2) * 1.000001 * g * (Mall / (↑M.D + 2) / 1024) * ∑ b ∈ range (bin (tail u) + 1), (∑ i ∈ range 1024, K.f (Real.exp u, pt (mid e τ) (Mtype b) i)) * (65540 / 2 ^ 31) ≤ ↑r * lerp θ (g * lerp τ (goal u s i e) (goal u s i (e + 1))) (g * lerp τ (goal u s (i + 1) e) (goal u s (i + 1) (e + 1)))
  have h2 := sum_le_sum fun b hb => risk_mid he (type_lt (u := u) le_rfl (mem_range_succ_iff.1 hb)) hi hτ hθ s u.exp
  --> h2 : ∑ i_1 ∈ range (bin (tail u)).succ, ∑ a ∈ range 1024, bayes s (lerp θ (cc i) (cc (i + 1))) (Real.exp u, pt (mid e τ) (Mtype i_1) a) ≤ ∑ i_1 ∈ range (bin (tail u)).succ, lerp θ ((fun i => cc i * lerp τ ↑(Mu (Mtype i_1) e s.toNat i) ↑(Mu (Mtype i_1) (e + 1) s.toNat i)) i) ((fun i => cc i * lerp τ ↑(Mu (Mtype i_1) e s.toNat i) ↑(Mu (Mtype i_1) (e + 1) s.toNat i)) (i + 1)) / 2 ^ 20
  simp only [show ∀ p, K.f (u.exp, p) = _ from fun p => k (u.exp, p), lerp, goal, sum_add_distrib, ← mul_sum, ← sum_mul,
    ← sum_div, Nat.cast_sum] at h2 ⊢
  grw [h2, hS.β]
  exact le_of_eq (by field)

variable [hM : Fact M.Valid]

theorem other_le (p) : Le false (other M lo p) ((lawY M).map bare) := by
  have := city_bare (M := M) ▸ ((ok_node (min_le_right p _)).le hS).city
  --> this : Le false (cityLaw M (law M lo (node (min p MK)))) (Measure.map bare (lawY M))
  by_cases h : MK < p
  --> h : MK < p
  exacts [this.pin h, by rwa [other, pinned_neg h]]

theorem R_le (he : e ≤ MK) (hc : 0 ≤ c) (u s p) :
    .ofReal (R M lo (cum u s c) e p) = J (outLaw M (law M lo (node e)) (other M lo p)) (cum u s c) ∧
      .ofReal (R M lo (cum u s c) e p) ≤ .ofReal c * M.ν (Set.Ioi u.exp) :=
  have := cum_le (out_bare (M := M) ▸ ((ok_node he).le hS).out (other_le hS p)) hc u s
  ⟨ENNReal.ofReal_toReal (ne_top_of_le_ne_top (by finiteness) this), ENNReal.ofReal_toReal_le.trans this⟩

variable (hC : Claims M lo) (ht : t ∈ Set.Icc 0 1) (hV : Chain M (steps M lo) t V)

include hC in
theorem claim (u s) (hi : i < MC) : Beats (goal u s (i + 1)) (R M lo (cum u s (cc (i + 1)))) := by
  have hc : 0 < cc (i + 1) := by unfold cc; /-> ⊢ 0 < ↑(Mc (i + 1)) / 2 ^ 40 -/ positivity [(H.1.lattice.2.2 i (hi.trans (by simp [MC]))).pos]
  have := hC u s i hi (fun e p => R M lo (cum u s (cc (i + 1))) e p / cc (i + 1))
    (fun _ _ => div_nonneg ENNReal.toReal_nonneg hc.le) fun e he p => by
      --> e : ℕ;  he : e ≤ MK;  p : ℕ
      --> ⊢ cumRisk M lo u s (↑(Mc (i + 1)) / 2 ^ 40) e p ≤ ENNReal.ofReal (↑(Mc (i + 1)) / 2 ^ 40 * (R M lo (cum u s (cc (i + 1))) e p / cc (i + 1)))
      rw [← cc, mul_div_cancel₀ _ hc.ne', (R_le hS he hc.le ..).1, J_star meas_cum, J, lintegral_prod _ (by fun_prop)]
      --> ⊢ cumRisk M lo u s (cc (i + 1)) e p ≤ ∫⁻ (x : Fin (M.D + 1) → Msg), ∫⁻ (y : Fin (M.D + 2) → Msg), ENNReal.ofReal (cum u s (cc (i + 1)) (emit M.δ (x, y).1 (city M.δ (x, y).2 * (1, 1, if MK < p then 0 else 1)))) ∂Measure.pi fun x => law M lo (node (min p MK)) ∂Measure.pi fun x => law M lo (node e)
      simp only [cumRisk, nodeLaw_eq, cum, apply_ite ENNReal.ofReal, ENNReal.ofReal_zero]
      rfl
  --> this : Beats (fun e => 1.000001 * (Lbeta * Mall) * 65540 / 2 ^ 61 * ↑(∑ b ∈ range (bin (tail u) + 1), Mu (Mtype b) e s.toNat (i + 1))) fun e p => R M lo (cum u s (cc (i + 1))) e p / cc (i + 1)
  simpa only [Beats, goal, mul_div, ← sum_div, ← add_div, div_right_comm _ (cc _) 2, le_div_iff₀' hc] using this

include ht

include hC in
theorem claim_at (u s) (hi : i < MC) (he : e ≤ MK) (h : t ≤ time (e + 1)) : goal u s (i + 1) e ≤
    let r := R M lo (cum u s (cc (i + 1))) e
    (1 - t) * r e + t / 2 * r (MK + 1) + ∑ k ∈ range (steps M lo).K, span t (steps M lo) k / 2 * r k := by
  obtain ⟨τ, hτ, rfl⟩ := intermediate_value_Icc zero_le_one (f := (· * time (e + 1))) (by fun_prop) (a := 0) (show t ∈ _ by simpa [ht.1])
  --> τ : ℝ;  hτ : τ ∈ Set.Icc 0 1;  ht : (fun x => x * time (e + 1)) τ ∈ Set.Icc 0 1
  --> h : (fun x => x * time (e + 1)) τ ≤ time (e + 1)
  --> ⊢ goal u s (i + 1) e ≤ let r := R M lo (cum u s (cc (i + 1))) e; (1 - (fun x => x * time (e + 1)) τ) * r e + (fun x => x * time (e + 1)) τ / 2 * r (MK + 1) + ∑ k ∈ range (steps M lo).K, span ((fun x => x * time (e + 1)) τ) (steps M lo) k / 2 * r k
  obtain ⟨h1, h2⟩ := (claim hS hC u s hi).2 e he
  --> h1 : goal u s (i + 1) e ≤ R M lo (cum u s (cc (i + 1))) e e
  --> h2 : goal u s (i + 1) e ≤ (1 - time (e + 1)) * R M lo (cum u s (cc (i + 1))) e e + (time (e + 1) * R M lo (cum u s (cc (i + 1))) e (MK + 1) + ∑ k ∈ range (e + 1), (time (k + 1) - time k) * R M lo (cum u s (cc (i + 1))) e k) / 2
  have hc := (cc_mem hi).1
  --> hc : 0 ≤ cc i.succ
  have h3 := span_le (steps_valid hS) (r := R M lo (cum u s (cc (i + 1))) e) (fun _ => ENNReal.toReal_nonneg) (fun k hk => by
    --> k : ℕ;  hk : k < e  ⊢ R M lo (cum u s (cc (i + 1))) e (k + 1) ≤ R M lo (cum u s (cc (i + 1))) e k
    replace hk := hk.trans_le he
    --> hk : k < MK
    refine ENNReal.toReal_le_of_le_ofReal ENNReal.toReal_nonneg ((R_le hS he hc ..).1.ge.trans' ((Le.rfl.out ?_).cum hc ..))
    --> ⊢ Le true (other M lo (k + 1)) (other M lo k)
    simpa [other, pinned_neg, hk, hk.le] using (node_le (M := M) (lo := lo) hk).city) hτ (Nat.lt_succ_of_le he)
  --> h3 : τ / 2 * ∑ k ∈ range (e + 1), ((steps M lo).T (k + 1) - (steps M lo).T k) * R M lo (cum u s (cc (i + 1))) e k ≤ ∑ k ∈ range (steps M lo).K, span (τ * (steps M lo).T (e + 1)) (steps M lo) k / 2 * R M lo (cum u s (cc (i + 1))) e k
  have := sub_nonneg.2 hτ.2
  --> this : 0 ≤ 1 - τ
  have := hτ.1
  --> this : 0 ≤ τ
  rw [show (steps M lo).T = time from rfl] at h3
  --> h3 : τ / 2 * ∑ k ∈ range (e + 1), (time (k + 1) - time k) * R M lo (cum u s (cc (i + 1))) e k ≤ ∑ k ∈ range (steps M lo).K, span (τ * time (e + 1)) (steps M lo) k / 2 * R M lo (cum u s (cc (i + 1))) e k
  linear_combination (1 - τ) * h1 + τ * h2 + h3

include hV

theorem dom (h : ∀ k, Good lo (outs M t (steps M lo) (V k)) g e τ) (hg : 0 ≤ g) (he : e < MK) (hτ : τ ∈ Set.Icc 0 1)
    (k) (K : Kink) : .ofReal (1.000001 * g) * J (law M lo (mid e τ)) K.f ≤ J (V k) K.f := by
  have this (k) := cpt_over (hV k).1
  --> this : ∀ (k : ℕ), Cpt (V k)
  have hs := steps_valid hS
  --> hs : Steps.Valid M (steps M lo)
  have hβ := hS.β_pos
  --> hβ : 0 < M.β
  have := ((h _).le hS hg he hτ K).trans
    (dens_le ((full_over (hV _).1).outs hs ht).le measurableSet_Ioc (chain_kinks hs ht hV k) (ν_le hS) K)
  --> this : ENNReal.ofReal M.β * (ENNReal.ofReal (↑M.D + 2) * (ENNReal.ofReal (1.000001 * g) * J (law M lo (mid e τ)) K.f)) ≤ ENNReal.ofReal M.β * (ENNReal.ofReal (↑M.D + 2) * J (V k) K.f)
  rwa [ENNReal.mul_le_mul_iff_right (by positivity) (by simp), ENNReal.mul_le_mul_iff_right (by positivity) (by simp)] at this

theorem dom_node (h : ∀ k, Good lo (outs M t (steps M lo) (V k)) g e 0) (hg : 0 ≤ g) (he : e ≤ MK)
    (k) (K : Kink) : .ofReal (1.000001 * g) * J (law M lo (node e)) K.f ≤ J (V k) K.f := by
  obtain ⟨e', a, τ, b, c, d⟩ := exists_mid he
  --> e' : ℕ;  a : e' < MK;  τ : ℝ;  b : τ ∈ Set.Icc 0 1
  --> c : ∀ (f : ℕ → ℝ), lerp τ (f e') (f (e' + 1)) = f e;  d : ∀ (j a : ℕ), |node e j a| ≤ |mid e' τ j a|
  grw [← dom hS ht hV (by simpa only [Good, c, lerp_zero] using h) hg a b, kink_mono (q' := mid e' τ) le_rfl (by simp [d])]
  --> ⊢ ENNReal.ofReal (1.000001 * g) * (ENNReal.ofReal 1 * J (law M lo (mid e' τ)) K.f) ≤ ENNReal.ofReal (1.000001 * g) * J (law M lo (mid e' τ)) K.f
  simp

include hC

theorem good_top (k) : Good lo (outs M t (steps M lo) (V k)) 1 MK 0 := by
  have this (k) := cpt_over (hV k).1
  --> this : ∀ (k : ℕ), Cpt (V k)
  have hs := steps_valid hS
  --> hs : Steps.Valid M (steps M lo)
  have hδ := hS.δ_pos
  --> hδ : 0 < M.δ
  have hf (k) := full_over (hV k).1
  --> hf : ∀ (k : ℕ), Full M.μ (V k)
  obtain ⟨n, hn⟩ := pow_unbounded_of_one_lt (1 / (M.δ * lo.exp)) (y := 1.000001) (by norm_num)
  --> n : ℕ;  hn : 1 / (M.δ * Real.exp lo) < 1.000001 ^ n
  suffices ∀ g ∈ Set.Icc 0 1, g / (M.δ * lo.exp) ≤ 1.000001 ^ n → Good lo (outs M t (steps M lo) (V k)) g MK 0 from
    this 1 (by simp) hn.le
  clear hn
  induction n generalizing k with
    (intro g hg h u hu s i hi; have hc := cc_mem hi; grw [lerp_zero, ENNReal.ofReal_mul hg.1, (claim hS hC u s hi).1])
  | zero =>
    --> g : ℝ;  hg : g ∈ Set.Icc 0 1;  h : g / (M.δ * Real.exp lo) ≤ 1.000001 ^ 0;  u : ℝ;  hu : u > lo
    --> s : Bool;  i : ℕ;  hi : i < MC;  hc : cc i.succ ∈ Set.Icc 0 1
    --> ⊢ ENNReal.ofReal g * ENNReal.ofReal (R M lo (cum u s (cc (i + 1))) MK (MK + 1)) ≤ J (outs M t (steps M lo) (V k)) (cum u s (cc (i + 1)))
    grw [(R_le hS le_rfl hc.1 ..).2, ← mul_assoc, ← ENNReal.ofReal_mul hg.1, ← ((hf k).outs hs ht).part measurableSet_Ioi
      u.exp_nonneg.not_gt (mul_nonneg hg.1 hc.1) true, ← J_indicator (measurable_fst measurableSet_Ioi)]
    --> ⊢ J (outs M t (steps M lo) (V k)) ((Prod.fst ⁻¹' Set.Ioi (Real.exp u)).indicator fun x => g * cc i.succ * lik x true) ≤ …
    refine lintegral_mono_ae (((ae_nonneg _).and ae_out).mono fun x ⟨h0, h1⟩ => ENNReal.ofReal_le_ofReal <|
      Set.indicator_apply_le' (fun hx => (if_pos hx).ge.trans' ?_) fun _ => cum_nonneg hc.1 h0)
    --> x : Msg;  x✝ : 0 ≤ x ∧ M.δ * x.1 * x.2.2 ≤ x.2.1;  h0 : 0 ≤ x;  h1 : M.δ * x.1 * x.2.2 ≤ x.2.1
    --> hx : x ∈ Prod.fst ⁻¹' Set.Ioi (Real.exp u)
    --> ⊢ g * cc i.succ * lik x true ≤ min (cc (i + 1) * lik x s) (lik x !s)
    have this (s) : g * lik x true ≤ lik x s := by
      refine s.rec (h1.trans' (mul_le_mul_of_nonneg_right ?_ h0.2.2)) (mul_le_of_le_one_left h0.2.2 hg.2)
      --> ⊢ g ≤ M.δ * x.1
      grw [← show u.exp < x.1 from hx, ← hu.le]
      --> ⊢ g ≤ M.δ * Real.exp lo
      exact (div_le_one (by positivity)).1 h
    have h := hc.1
    --> h : 0 ≤ cc i.succ
    exact le_min (by linear_combination cc (i + 1) * this s)
      (by linear_combination cc (i + 1) * this (!s) + mul_le_of_le_one_left (lik_nonneg h0 !s) hc.2)
  | succ n ih =>
    --> ih : ∀ (k : ℕ), ∀ g ∈ Set.Icc 0 1, g / (M.δ * Real.exp lo) ≤ 1.000001 ^ n → Good lo (outs M t (steps M lo) (V k)) g MK 0
    --> g : ℝ;  hg : g ∈ Set.Icc 0 1;  h : g / (M.δ * Real.exp lo) ≤ 1.000001 ^ (n + 1);  u : ℝ;  hu : u > lo
    --> s : Bool;  i : ℕ;  hi : i < MC;  hc : cc i.succ ∈ Set.Icc 0 1
    --> ⊢ ENNReal.ofReal g * ENNReal.ofReal (R M lo (cum u s (cc (i + 1))) MK (MK + 1)) ≤ J (outs M t (steps M lo) (V k)) (cum u s (cc (i + 1)))
    have := cpt_erase (W := law M lo (node MK)) hg
    --> this : Cpt (erase g (law M lo (node MK)))
    have h0 : 0 ≤ g / 1.000001 := by positivity [hg.1]
    have h1 := dom_node hS ht hV (ih · _ ⟨h0, by linear_combination hg.2 / 1.000001⟩ (by linear_combination h / 1.000001)) h0 le_rfl k
    --> h1 : ∀ (K : Kink), ENNReal.ofReal (1.000001 * (g / 1.000001)) * J (law M lo (node MK)) K.f ≤ J (V k) K.f
    rw [mul_div_cancel₀ _ (by norm_num)] at h1
    --> h1 : ∀ (K : Kink), ENNReal.ofReal g * J (law M lo (node MK)) K.f ≤ J (V k) K.f
    grw [(R_le hS le_rfl hc.1 ..).1, out_erase hg hc.1 MK.lt_succ_self]
    --> ⊢ J (outLaw M (erase g (law M lo (node MK))) (pinned (MK < MK.succ) (cityLaw M (law M lo (node (min (MK + 1) MK)))))) (cum u s (cc i.succ)) ≤ …
    refine (Le.out (((erase_le hg).trans (((ok_node le_rfl).le hS).trans (hf k).ge)).kinks (by simpa only [kink_erase hg]))
      (.pin (.trans ?_ ((hf k).city.mate hs ht).ge) MK.lt_succ_self)).cum hc.1 ..
    --> ⊢ Le false (cityLaw M (law M lo (node (min (MK + 1) MK)))) (Measure.map bare (lawY M))
    exact city_bare (M := M) ▸ ((ok_node (min_le_right ..)).le hS).city

theorem good_mid (he : e < MK) (h : t ≤ time (e + 1)) (hτ : τ ∈ Set.Icc 0 1) {k} (l : Le true (law M lo (mid e τ)) (V k)) :
    Good lo (outs M t (steps M lo) (V k)) 1 e τ := by
  intro u _ s i hi
  --> u : ℝ;  a✝ : u > lo;  s : Bool;  i : ℕ;  hi : i < MC
  --> ⊢ ENNReal.ofReal (1 * lerp τ (goal u s (i + 1) e) (goal u s (i + 1) (e + 1))) ≤ J (outs M t (steps M lo) (V k)) (cum u s (cc (i + 1)))
  have := cpt_over (hV k).1
  --> this : Cpt (V k)
  have hc := (cc_mem hi).1
  --> hc : 0 ≤ cc i.succ
  let r := R M lo (cum u s (cc (i + 1)))
  have h1 (p Z) [Cpt Z] (hZ : Le true (other M lo p) Z) :
      .ofReal (lerp τ (r e p) (r (e + 1) p)) ≤ J (outLaw M (V k) Z) (cum u s (cc (i + 1))) :=
    (out_mid hτ hc u s (mid_mid hτ) (fun _ _ => ⟨abs_nonneg _, by rw [lerp_self, sq_abs]⟩) _).trans ((l.out hZ).cum hc u s)
  trans .ofReal ((1 - t) * lerp τ (r e e) (r (e + 1) (e + 1)) + t / 2 * lerp τ (r e (MK + 1)) (r (e + 1) (MK + 1)) +
    ∑ k ∈ range (steps M lo).K, span t (steps M lo) k / 2 * lerp τ (r e k) (r (e + 1) k))
  --> ⊢ … ≤ ENNReal.ofReal ((1 - t) * lerp τ (r e e) (r (e + 1) (e + 1)) + t / 2 * lerp τ (r e (MK + 1)) (r (e + 1) (MK + 1)) + ∑ k ∈ range (steps M lo).K, span t (steps M lo) k / 2 * lerp τ (r e k) (r (e + 1) k))
  · grw [one_mul, lerp_mono hτ (claim_at hS hC ht u s hi he.le h) (claim_at hS hC ht u s hi he (h.trans (time_mono (by omega))))]
    --> ⊢ ENNReal.ofReal (lerp τ (have r := R M lo (cum u s (cc (i + 1))) e; (1 - t) * r e + t / 2 * r (MK + 1) + ∑ k ∈ range (steps M lo).K, span t (steps M lo) k / 2 * r k) (have r := R M lo (cum u s (cc (i + 1))) e.succ; (1 - t) * r e.succ + t / 2 * r (MK + 1) + ∑ k ∈ range (steps M lo).K, span t (steps M lo) k / 2 * r k)) ≤ …
    simp only [lerp, mul_add, sum_add_distrib, mul_left_comm (span .. / 2), ← mul_sum, r]
    exact ENNReal.ofReal_le_ofReal (by linear_combination)
  --> ⊢ ENNReal.ofReal ((1 - t) * lerp τ (r e e) (r (e + 1) (e + 1)) + t / 2 * lerp τ (r e (MK + 1)) (r (e + 1) (MK + 1)) + ∑ k ∈ range (steps M lo).K, span t (steps M lo) k / 2 * lerp τ (r e k) (r (e + 1) k)) ≤ …
  grw [ENNReal.ofReal_add_le, ENNReal.ofReal_add_le,
    le_sum_of_subadditive _ ENNReal.ofReal_zero.le fun _ _ => ENNReal.ofReal_add_le, J_out meas_cum]
  --> ⊢ ENNReal.ofReal ((1 - t) * lerp τ (r e e) (r (e + 1) (e + 1))) + ENNReal.ofReal (t / 2 * …) + ∑ i ∈ range (steps M lo).K, ENNReal.ofReal (span t (steps M lo) i / 2 * lerp τ (r e i) (r (e + 1) i)) ≤ ∫⁻ (z : Msg), J (Measure.pi fun x => V k) fun x => cum u s (cc (i + 1)) (emit M.δ x z) ∂mate M t (steps M lo) (cityLaw M (V k))
  simp only [lintegral_add_measure, lintegral_smul_measure, lintegral_finsetSum_measure, smul_eq_mul, ENNReal.ofReal_mul,
    sub_nonneg.2 ht.2, span_nonneg (steps_valid hS), div_nonneg ht.1 zero_le_two]
  simp only [← J_out meas_cum]
  gcongr with p hp
  --> ⊢ ENNReal.ofReal (lerp τ (r e e) (r (e + 1) (e + 1))) ≤ J (outLaw M (V k) (cityLaw M (V k))) (cum u s (cc (i + 1)))
  · simpa [r, R, other, pinned_neg, he, he.le] using (out_mid hτ hc u s (mid_mid hτ) (mid_mid hτ) False).trans
      ((l.out ((pinned_neg not_false).symm ▸ l.city (M := M))).cum hc u s)
  --> ⊢ ENNReal.ofReal (lerp τ (r e (MK + 1)) (r (e + 1) (MK + 1))) ≤ J (outLaw M (V k) (pins M)) (cum u s (cc (i + 1)))
  · exact h1 _ _ (.pin (.trans (city_bare (M := M) ▸ ((ok_node (min_le_right ..)).le hS).city) full_pins.ge) MK.lt_succ_self)
  --> p : ℕ;  hp : p ∈ range (steps M lo).K
  --> ⊢ ENNReal.ofReal (lerp τ (r e p) (r (e + 1) p)) ≤ J (outLaw M (V k) ((steps M lo).C p)) (cum u s (cc (i + 1)))
  exact h1 _ _ (by simpa [other, pinned_neg, steps, mem_range_succ_iff.1 hp] using (le_fill (M := M) (lo := lo)).city)

theorem good (he : e ≤ MK) (h : t ≤ time (e + 1)) (k) : Good lo (outs M t (steps M lo) (V k)) 1 e 0 := by
  induction he using Nat.decreasingInduction generalizing k with
  --> h : t ≤ time (MK + 1)  ⊢ Good lo (outs M t (steps M lo) (V k)) 1 MK 0
  | self => exact good_top hS hC ht hV k
  | of_succ e he ih =>
    --> he : e < MK;  ih : t ≤ time (e + 1 + 1) → ∀ (k : ℕ), Good lo (outs M t (steps M lo) (V k)) 1 (e + 1) 0
    suffices ∀ n : ℕ, ∀ τ ∈ Set.Icc (0 : ℝ) 1, 1 ≤ τ + n / 2 ^ 90 → ∀ k, Good lo (outs M t (steps M lo) (V k)) 1 e τ from
      this (2 ^ 90) 0 (by simp) (by norm_num) k
    intro n
    --> n : ℕ
    induction n with intro τ hτ hn k
    | zero =>
      --> τ : ℝ;  hτ : τ ∈ Set.Icc 0 1;  hn : 1 ≤ τ + ↑0 / 2 ^ 90
      obtain rfl := hτ.2.antisymm (by simpa using hn)
      --> hτ : 1 ∈ Set.Icc 0 1;  hn : 1 ≤ 1 + ↑0 / 2 ^ 90  ⊢ Good lo (outs M t (steps M lo) (V k)) 1 e 1
      simpa [Good, lerp] using ih (h.trans (time_mono (by omega))) k
    | succ n ih =>
      --> ih : ∀ τ ∈ Set.Icc 0 1, 1 ≤ τ + ↑n / 2 ^ 90 → ∀ (k : ℕ), Good lo (outs M t (steps M lo) (V k)) 1 e τ
      --> τ : ℝ;  hτ : τ ∈ Set.Icc 0 1;  hn : 1 ≤ τ + ↑(n + 1) / 2 ^ 90
      have h1 : min 1 (τ + 1 / 2 ^ 90) ∈ Set.Icc τ 1 := by simp [hτ.2]
      have := cpt_over (hV k).1
      --> this : Cpt (V k)
      have h2 := Set.Icc_subset_Icc_left hτ.1 h1
      --> h2 : min 1 (τ + 1 / 2 ^ 90) ∈ Set.Icc 0 1
      refine good_mid hS hC ht hV he h hτ ((((ok_mid he hτ).le hS).trans (full_over (hV k).1).ge).kinks fun K => ?_)
      --> K : Kink  ⊢ J (law M lo (mid e τ)) K.f ≤ J (V k) K.f
      grw [← dom hS ht hV (ih _ h2 ?_) zero_le_one he h2, mul_one]
      --> ⊢ J (law M lo (mid e τ)) K.f ≤ ENNReal.ofReal 1.000001 * J (law M lo (mid e (min 1 (τ + 1 / 2 ^ 90)))) K.f
      · exact kink_mono (by norm_num) (mid_le he hτ h1 inf_le_right) K
      --> ⊢ 1 ≤ min 1 (τ + 1 / 2 ^ 90) + ↑n / 2 ^ 90
      push_cast at hn
      --> hn : 1 ≤ τ + (↑n + 1) / 2 ^ 90
      exact sub_le_iff_le_add.1 (le_min (sub_le_self _ (by positivity)) (by linear_combination hn))

theorem node_le_chain (he : e ≤ MK) (h : t ≤ time (e + 1)) (k) : Le true (law M lo (fill (node e))) (V k) := by
  have := cpt_over (hV k).1
  --> this : Cpt (V k)
  refine (((ok_node he).full hS).le.trans (full_over (hV k).1).ge).kinks fun K => ?_
  --> K : Kink  ⊢ J (law M lo (fill (node e))) K.f ≤ J (V k) K.f
  grw [← dom_node hS ht hV (good hS hC ht hV he h) zero_le_one he]
  --> ⊢ J (law M lo (fill (node e))) K.f ≤ ENNReal.ofReal (1.000001 * 1) * J (law M lo (node e)) K.f
  refine kink_mono (by norm_num) (fun j _ a ha => (le_mul_of_one_le_left (abs_nonneg _) (by norm_num)).trans' ?_) K
  --> j : ℕ;  x✝ : j < MJ;  a : ℕ;  ha : a < 1023  ⊢ |fill (node e) j a| ≤ |node e j a|
  simp [fill, ha.ne]

omit ht hV in
theorem dominates : Dominates M (steps M lo) := fun e he t ht V hV ψ hψ h0 a ha => by
  --> ⊢ ∫ (x : Msg), kink ψ a x ∂(steps M lo).C e ≤ live M (V 0) (kink ψ a)
  have := cpt_over (hV 0).1
  --> this : Cpt (V 0)
  have h := (node_le_chain hS hC ⟨time_ends.1.ge.trans ((time_mono zero_le).trans ht.1),
    ht.2.trans ((time_mono he).trans time_ends.2.le)⟩ hV (Nat.le_of_lt_succ he) ht.2 0).city (M := M)
  --> h : Le true (cityLaw M (law M lo (fill (node e)))) (cityLaw M (V 0))
  have l (b : Bool) : Lin fun x => ψ x.1 * bif b then a * x.1 * x.2.2 else x.2.1 := by
    refine ⟨?_, fun x h => mul_nonneg (h0 _) (b.rec h.2.1 (mul_nonneg (mul_nonneg ha.le h.1) h.2.2)), fun _ => ?_, ?_⟩ <;>
      cases b <;> dsimp <;> first | fun_prop | ring
  replace h := h _ l
  --> h : (J … fun x => min (ψ x.1 * bif false then a * x.1 * x.2.2 else x.2.1) (ψ x.1 * bif true then a * x.1 * x.2.2 else x.2.1)) ≤ J (cityLaw M (V 0)) fun x => min (ψ x.1 * bif false then a * x.1 * x.2.2 else x.2.1) (ψ x.1 * bif true then a * x.1 * x.2.2 else x.2.1)
  simp only [← mul_min_of_nonneg _ _ (h0 _)] at h
  --> h : (J … fun x => ψ x.1 * min (bif false then a * x.1 * x.2.2 else x.2.1) (bif true then a * x.1 * x.2.2 else x.2.1)) ≤ J (cityLaw M (V 0)) fun x => ψ x.1 * min (bif false then a * x.1 * x.2.2 else x.2.1) (bif true then a * x.1 * x.2.2 else x.2.1)
  rwa [live, ← integral_map meas_city.aemeasurable (cont_kink hψ).aestronglyMeasurable, ← cityLaw,
    ← ENNReal.ofReal_le_ofReal_iff (integral_nonneg_of_ae (kink_nonneg h0 ha.le)), ← J_kink hψ h0 ha.le, ← J_kink hψ h0 ha.le]

end

end GT.Dom

end

section -- Rep2.Main




/-! The reduction of `Upper` to the soft problem, with an explicit cost of repair. -/

namespace GT.Rep
open Problem MeasureTheory ProbabilityTheory Filter Finset Topology

variable {n : ℕ} {L lam : ℝ}

/-- `penLeast` for arbitrary real costs. -/
noncomputable def pen (lam : ℝ) (x : Sym2 (City n) → ℝ) : ℝ :=
  ⨅ M : {M : Finset (Sym2 (City n)) // Feasible M}, (∑ e ∈ M.1, x e + lam / (2 * n) * (n - #M.1))

theorem pen_le {M : Finset (Sym2 (City n))} (hM : Feasible M) (x : Sym2 (City n) → ℝ) :
    pen lam x ≤ ∑ e ∈ M, x e + lam / (2 * n) * (n - #M) :=
  ciInf_le_of_le (Set.finite_range _).bddBelow ⟨M, hM⟩ le_rfl

theorem nice_pen (n : ℕ) (lam : ℝ) : Nice (pen (n := n) lam) :=
  ⟨⟨convex_univ, fun x _ y _ s t hs ht hst => le_ciInf fun M => by
    --> ⊢ s • pen lam x + t • pen lam y ≤ ∑ e ∈ ↑M, (s • x + t • y) e + lam / (2 * ↑n) * (↑n - ↑(#↑M))
    simp only [Pi.add_apply, Pi.smul_apply, smul_eq_mul, sum_add_distrib, ← mul_sum]
    --> ⊢ s * pen lam x + t * pen lam y ≤ s * ∑ i ∈ ↑M, x i + t * ∑ i ∈ ↑M, y i + lam / (2 * ↑n) * (↑n - ↑(#↑M))
    grw [pen_le M.2 x, pen_le M.2 y]
    --> ⊢ s * (∑ e ∈ ↑M, x e + lam / (2 * ↑n) * (↑n - ↑(#↑M))) + t * (∑ e ∈ ↑M, y e + lam / (2 * ↑n) * (↑n - ↑(#↑M))) ≤ …
    linear_combination lam / (2 * n) * (n - #M.1) * hst⟩,
  fun x y h => le_ciInf fun M => (pen_le M.2 x).trans (by gcongr; /-> e : Sym2 (City n);  a✝ : e ∈ ↑M  ⊢ x e ≤ y e -/ exact h _)⟩

theorem few_loops (hτ : L / (2 * n) ∈ unitInterval) : ∃ g : Costs n → ℝ, Integrable g ∧
    ∫ w, g w = 2 * n * (L / (2 * n)) ∧ ∀ w (M : Finset (Sym2 (City n))),
      (∀ e ∈ M, (w e).1 ≤ L / (2 * n)) → #{e ∈ M | e.IsDiag} ≤ g w := by
  have hi (c : City n) := integrable_short (L / (2 * n)) s(c, c)
  --> hi : ∀ (c : City n), Integrable (fun w => short (L / (2 * ↑n)) (w s(c, c))) ℙ
  refine ⟨_, integrable_finsetSum univ fun c _ => hi c, ?_, fun w M h => ?_⟩
  --> ⊢ ∫ (w : Costs n), ∑ i, short (L / (2 * ↑n)) (w s(i, i)) = 2 * ↑n * (L / (2 * ↑n))
  · rw [integral_finsetSum univ fun c _ => hi c, sum_congr rfl fun c _ => integral_short hτ _]
    --> ⊢ ∑ c, L / (2 * ↑n) = 2 * ↑n * (L / (2 * ↑n))
    simp [mul_comm]
  --> w : Costs n;  M : Finset (Sym2 (City n));  h : ∀ e ∈ M, ↑(w e) ≤ L / (2 * ↑n)
  --> ⊢ ↑(#({e ∈ M | e.IsDiag})) ≤ ∑ i, short (L / (2 * ↑n)) (w s(i, i))
  · simp only [short, sum_boole, Nat.cast_le]
    --> ⊢ #({e ∈ M | e.IsDiag}) ≤ #{x | ↑(w s(x, x)) ≤ L / (2 * ↑n)}
    refine card_le_card_of_surjOn (fun c => s(c, c)) (Sym2.ind fun a b he => ?_)
    --> a b : City n;  he : s(a, b) ∈ ↑({e ∈ M | e.IsDiag})
    --> ⊢ s(a, b) ∈ (fun c => s(c, c)) '' ↑{x | ↑(w s(x, x)) ≤ L / (2 * ↑n)}
    obtain ⟨he, rfl : a = b⟩ := mem_filter.1 he
    --> he✝ : s(a, a) ∈ ↑({e ∈ M | e.IsDiag});  he : s(a, a) ∈ M
    --> ⊢ s(a, a) ∈ (fun c => s(c, c)) '' ↑{x | ↑(w s(x, x)) ≤ L / (2 * ↑n)}
    exact ⟨a, (mem_filter_univ a).2 (h _ he), rfl⟩

/-- `q * n` missing roads can be repaired at cost `65 * q + 3.3e-6`. -/
def Cheap (n : ℕ) (lam q : ℝ) : Prop := ∀ p (N : Finset (Sym2 (City n))) x, (∀ e ∈ N, ¬ e.IsDiag) → (∀ v, deg N v ≤ quota p v) →
  defectAt p N ≤ q * (2 * n) → 0 ≤ x → (∀ e, x e ≤ (18 : ℝ) / (2 * n)) → val (pen lam) Nᶜ x ≤ ∑ e ∈ N, x e + (65 * q + 3.3e-6)

def UpTo (lam : ℝ) (Q : ℚ) : Prop := ∀ᶠ n in atTop, ∀ q : ℝ, 0 ≤ q → q < Q → Cheap n lam q

theorem UpTo.step {lo} (h : UpTo lam lo) (a g θ Z Y t hi)
    (c : autoParam ((0.1 ≤ θ ∧ θ ≤ 1 ∧ 9 * θ ≤ ((a : ℕ) : ℚ)) ∧ Check a g Z Y t θ lo hi ) _root_.Matroid.eRk_map._auto_1) : UpTo lam hi := by
  obtain ⟨⟨t1, t2, t3⟩, c⟩ := c
  --> c : Check a g Z Y t θ lo hi;  t1 : 0.1 ≤ θ;  t2 : θ ≤ 1;  t3 : 9 * θ ≤ ↑a
  replace c {q} := c.works (q := q) (by positivity)
  --> c : ∀ {q : ℝ}, 0 ≤ q → ↑lo ≤ q → q ≤ ↑hi → Works a g (↑θ) (q / 0.49995 / ↑θ) (65 * q + 33e-7)
  rify at t1 t2 t3
  --> t1 : 0.1 ≤ ↑θ;  t2 : ↑θ ≤ 1;  t3 : 9 * ↑θ ≤ ↑a
  generalize (θ : ℝ) = θ at *
  --> θ : ℝ;  c : ∀ {q : ℝ}, 0 ≤ q → ↑lo ≤ q → q ≤ ↑hi → Works a g θ (q / 0.49995 / θ) (65 * q + 33e-7)
  --> t1 : 0.1 ≤ θ;  t2 : θ ≤ 1;  t3 : 9 * θ ≤ ↑a
  obtain ⟨J, hJ⟩ := exists_nat_ge lam
  --> J : ℕ;  hJ : lam ≤ ↑J
  have big (x : ℝ) := tendsto_natCast_atTop_atTop.eventually_ge_atTop x
  --> big : ∀ (x : ℝ), ∀ᶠ (x_1 : ℕ) in atTop, x ≤ ↑x_1
  filter_upwards [h, big 1e6, big (1e11 * J ^ 2), big (3e4 * ∑ i ∈ range (J + 1), wt a g i * (2 * i + 4 : ℝ))] with n h n1 n2 n3 q q0 q1
  --> n : ℕ;  h : ∀ (q : ℝ), 0 ≤ q → q < ↑lo → Cheap n lam q;  n1 : 1e6 ≤ ↑n;  n2 : 1e11 * ↑J ^ 2 ≤ ↑n
  --> n3 : 3e4 * ∑ i ∈ range (J + 1), ↑(wt a g i) * (2 * ↑i + 4) ≤ ↑n;  q : ℝ;  q0 : 0 ≤ q;  q1 : q < ↑hi
  --> ⊢ Cheap n lam q
  refine (lt_or_ge q lo).elim (h q q0) fun q2 p N x hd hp hq x0 x1 => ?_
  --> q2 : ↑lo ≤ q;  p : Fin n → Bool;  N : Finset (Sym2 (City n));  x : Sym2 (City n) → ℝ
  --> hd : ∀ e ∈ N, ¬e.IsDiag;  hp : ∀ (v : City n), deg N v ≤ quota p v
  --> hq : ↑(defectAt p N) ≤ q * (2 * ↑n);  x0 : 0 ≤ x;  x1 : ∀ (e : Sym2 (City n)), x e ≤ 18 / (2 * ↑n)
  --> ⊢ val (pen lam) Nᶜ x ≤ ∑ e ∈ N, x e + (65 * q + 33e-7)
  obtain ⟨c1, c2⟩ := c q0 q2 q1.le (J + 1)
  --> c1 : θ * (1 + 3 * ∑ i ∈ range (J + 1), ↑(wt a g i) * dens a g (q / 0.49995 / θ) i) ≤ 0.9999
  --> c2 : ∑ i ∈ range (J + 1), dens a g (q / 0.49995 / θ) i - q / 0.49995 / θ / 2 + 1e-9 ≤ 2 * (65 * q + 33e-7)
  obtain ⟨hv, e⟩ : 0 ≤ q / 0.49995 / θ ∧ q * (2 * n) = 0.9999 * θ * n * (q / 0.49995 / θ) := ⟨by positivity, by field⟩
  generalize q / 0.49995 / θ = v at hv e c1 c2
  --> v : ℝ;  hv : 0 ≤ v;  e : q * (2 * ↑n) = 0.9999 * θ * ↑n * v
  --> c1 : θ * (1 + 3 * ∑ i ∈ range (J + 1), ↑(wt a g i) * dens a g v i) ≤ 0.9999
  --> c2 : ∑ i ∈ range (J + 1), dens a g v i - v / 2 + 1e-9 ≤ 2 * (65 * q + 33e-7)
  have d (s) := @dens_nonneg a g s v hv
  --> d : ∀ (s : ℕ), 0 ≤ dens a g v s
  obtain ⟨m, m1, m2⟩ : ∃ m : ℕ, m ≤ θ * n ∧ 0.9999 * θ * n ≤ m :=
    ⟨_, Nat.floor_le (by positivity), by linear_combination Nat.lt_floor_add_one (θ * n) + (n / 1e4 : ℝ) * t1 + n1 / 1e5⟩
  have m0 : (0 : ℝ) < m := by grw [← m2]; /-> ⊢ 0 < 0.9999 * θ * ↑n -/ positivity
  have hP := (nice_pen n lam).market (Nat.cast_pos.1 m0) (val (pen lam) Nᶜ x)
  --> hP : Market m fun U x_1 => 0 ≤ x_1 ∧ val (pen lam) Nᶜ x ≤ val (pen lam) U fun x => x_1 x / ↑m
  obtain ⟨h⟩ := St.run (a := a) (g := g) hP (feasible_of_quota hd hp) hv
    (St.start (x := (x · * m)) ⟨fun e => mul_nonneg (x0 e) m0.le, by simp [m0.ne']⟩
      (fun e => by grw [x1, m1, ← t3]; exact le_of_eq (by field)) hd hp (by linear_combination hq + e + v * m2)) J <| by
    --> ⊢ ↑m + 3 * ∑ i ∈ range (J + 1), ↑(wt a g i) * (2 * (↑m * dens a g v i / 2 + ↑i) + 4) ≤ ↑n
    have (w d i : ℝ) : w * (2 * (m * d / 2 + i) + 4) = m * (w * d) + w * (2 * i + 4) := by ring
    simp only [this]
    --> ⊢ ↑m + 3 * ∑ x ∈ range (J + 1), (↑m * (↑(wt a g x) * dens a g v x) + ↑(wt a g x) * (2 * ↑x + 4)) ≤ ↑n
    have : 0 ≤ ∑ i ∈ range (J + 1), wt a g i * dens a g v i := sum_nonneg fun i _ => mul_nonneg (by simp) (d i)
    rw [sum_add_distrib, ← mul_sum]
    --> ⊢ ↑m + 3 * (↑m * ∑ i ∈ range (J + 1), ↑(wt a g i) * dens a g v i + ∑ x ∈ range (J + 1), ↑(wt a g x) * (2 * ↑x + 4)) ≤ ↑n
    grw [m1]
    --> ⊢ θ * ↑n + 3 * (θ * ↑n * … + …) ≤ ↑n
    linear_combination (n : ℝ) * c1 + n3 / 1e4
  --> h : St (fun U x_1 => 0 ≤ x_1 ∧ val (pen lam) Nᶜ x ≤ val (pen lam) U fun x => x_1 x / ↑m) N a (age g J) (↑m * dens a g v J / 2 + ↑J) (↑J) (∑ i ∈ range (J + 1), ↑(wt a g i) * (2 * (↑m * dens a g v i / 2 + ↑i) + 4)) (∑ e ∈ N, x e * ↑m + ↑m * (2 * ∑ i ∈ range (J + 1), dens a g v i - v - dens a g v J) / 4 + 3 * ↑J ^ 2) ∅
  obtain ⟨F, f1, f2, f3⟩ := h.finish
  --> F : Finset (Sym2 (City n));  f1 : Feasible F;  f2 : ∀ e ∈ F, e ∉ h.U
  --> f3 : ∑ e ∈ F, h.x e + ↑J * (↑n - ↑(#F)) ≤ ∑ e ∈ N, x e * ↑m + ↑m * (2 * ∑ i ∈ range (J + 1), dens a g v i - v - dens a g v J) / 4 + 3 * ↑J ^ 2
  refine h.has.2.trans ((nice_pen n lam).val_le fun y k => (pen_le f1 y).trans ?_)
  --> y : Sym2 (City n) → ℝ;  k : ∀ e ∉ h.U, y e = h.x e / ↑m
  --> ⊢ ∑ e ∈ F, y e + lam / (2 * ↑n) * (↑n - ↑(#F)) ≤ ∑ e ∈ N, x e + (65 * q + 33e-7)
  have : 0 ≤ (n - #F : ℝ) := by simpa using f1.card_le
  grw [sum_congr rfl fun e h => k e (f2 e h), ← sum_div, hJ, ← show (m : ℝ) ≤ 2 * n by grw [m1, t2]; /-> ⊢ 1 * ↑n ≤ 2 * ↑n -/ linarith only [n1]]
  --> ⊢ (∑ i ∈ F, h.x i) / ↑m + ↑J / ↑m * (↑n - ↑(#F)) ≤ ∑ e ∈ N, x e + (65 * q + 33e-7)
  rw [div_mul_eq_mul_div, ← add_div, div_le_iff₀ m0]
  --> ⊢ ∑ i ∈ F, h.x i + ↑J * (↑n - ↑(#F)) ≤ (∑ e ∈ N, x e + (65 * q + 33e-7)) * ↑m
  grw [← t1] at m2
  --> m2 : 0.9999 * 0.1 * ↑n ≤ ↑m
  linear_combination f3 + (sum_mul N x m).ge + (m : ℝ) * (c2 / 2 + d J / 4) + m2 / 2e9 + 3e-11 * n2 + 1.9995e-11 * n1

theorem cheap (lam) : UpTo lam 0.0117 := (show UpTo lam 0 from .of_forall fun _ _ h k => (h.not_gt (by simpa using k)).elim)
  |> (UpTo.step · 9 0 0.992 658133 539000 70 9.2e-7)
  |>.step 9 0 0.987 533315 165500 70 2.98e-6
  |>.step 8 2 0.883 147972 1354 55 3.26e-4
  |>.step 3 2 0.333 514 14 31 0.0117

variable {lam' γ : ℝ}

theorem val_le_soft (h : ∀ q : ℝ, 0 ≤ q → q < 0.0117 → Cheap n lam' q) (hn : (0 : ℝ) < 2 * n) {w : Costs n} {M : Finset (Sym2 (City n))} {G : ℝ}
    (hG : softCost 65 w M + 65 / n * #{e ∈ M | e.IsDiag} ≤ G) (hQ : G < 0.7605) :
    ∃ N ⊆ M, val (pen lam') Nᶜ (fun e => min (w e).1 (18 / (2 * n))) ≤ G + 3.3e-6 := by
  obtain ⟨p, hp⟩ := exists_defect M
  --> p : Fin n → Bool;  hp : defect M = defectAt p M
  obtain ⟨N, n1, n2, n3, n4⟩ := exists_trim p M
  --> N : Finset (Sym2 (City n));  n1 : N ⊆ M;  n2 : ∀ e ∈ N, ¬e.IsDiag
  --> n3 : ∀ (c : City n), deg N c ≤ quota p c
  --> n4 : defectAt p N ≤ defectAt p M + 2 * #({e ∈ M | e.IsDiag})
  have h1 : ∑ e ∈ N, (w e : ℝ) + 65 * (defectAt p N / (2 * n)) ≤ G := by
    grw [← hG, softCost, hp, n4, sum_le_sum_of_subset_of_nonneg n1 fun e _ _ => (w e).2.1]
    --> ⊢ ∑ i ∈ M, ↑(w i) + 65 * (↑(defectAt p M + 2 * #({e ∈ M | e.IsDiag})) / (2 * ↑n)) ≤ ∑ e ∈ M, ↑(w e) + 65 / (2 * ↑n) * ↑(defectAt p M) + 65 / ↑n * ↑(#({e ∈ M | e.IsDiag}))
    exact le_of_eq (by push_cast; /-> ⊢ ∑ i ∈ M, ↑(w i) + 65 * ((↑(defectAt p M) + 2 * ↑(#({e ∈ M | e.IsDiag}))) / (2 * ↑n)) = ∑ i ∈ M, ↑(w i) + 65 / (2 * ↑n) * ↑(defectAt p M) + 65 / ↑n * ↑(#({e ∈ M | e.IsDiag})) -/ ring)
  refine ⟨N, n1, (h _ (by positivity) (by linarith [N.sum_nonneg fun e _ => (w e).2.1]) p N _ n2 n3 (div_mul_cancel₀ _ hn.ne').ge
    (fun e => le_min (w e).2.1 (div_nonneg (by simp) hn.le)) (by simp)).trans ?_⟩
  --> ⊢ ∑ e ∈ N, min (↑(w e)) (18 / (2 * ↑n)) + (65 * (↑(defectAt p N) / (2 * ↑n)) + 33e-7) ≤ G + 33e-7
  grw [N.sum_le_sum fun e _ => min_le_left (w e).1 _]
  --> ⊢ ∑ i ∈ N, ↑(w i) + (65 * (↑(defectAt p N) / (2 * ↑n)) + 33e-7) ≤ G + 33e-7
  linarith

theorem meanPen_le_soft (h : ∀ q : ℝ, 0 ≤ q → q < 0.0117 → Cheap n lam' q) (h0' : 0 ≤ lam') (hLn : (18 : ℝ) < 2 * n)
    (hγ : 0 < γ) (hc : meanSoft 18 65 n + 2 * γ ≤ 0.7605) :
    meanPen lam' n ≤ meanSoft 18 65 n + 3.3e-6 + ((1 + lam' / 2 / γ) * 65 + lam' / γ ^ 2 * 65 ^ 2) * 18 / n := by
  have hL : (0 : ℝ) ≤ 18 := by simp
  have h0 : (0 : ℝ) < 65 := by simp
  have hn0 := hL.trans_lt hLn
  --> hn0 : 0 < 2 * ↑n
  have hτ := unitInterval.div_mem hL hn0.le hLn.le
  --> hτ : 18 / (2 * ↑n) ∈ unitInterval
  obtain ⟨g, g1, g2, g3⟩ := few_loops hτ
  --> g : Costs n → ℝ;  g1 : Integrable g ℙ;  g2 : ∫ (w : Costs n), g w = 2 * ↑n * (18 / (2 * ↑n))
  --> g3 : ∀ (w : Costs n) (M : Finset (Sym2 (City n))), (∀ e ∈ M, ↑(w e) ≤ 18 / (2 * ↑n)) → ↑(#({e ∈ M | e.IsDiag})) ≤ g w
  have i0 := integrable_softLeast (n := n) (L := 18) (lam := 65)
  --> i0 : Integrable (softLeast 18 65) ℙ
  have i1 := (g1.const_mul (65 / n)).const_mul (1 + lam' / 2 / γ)
  --> i1 : Integrable (fun x => (1 + lam' / 2 / γ) * (65 / ↑n * g x)) ℙ
  have i2 : Integrable fun w : Costs n => lam' / 2 / γ ^ 2 * (softLeast 18 65 w - meanSoft 18 65 n) ^ 2 :=
    (memLp_softLeast.sub (memLp_const _)).integrable_sq.const_mul _
  have i3 := i0.fun_add (integrable_const 3.3e-6)
  --> i3 : Integrable (fun i => softLeast 18 65 i + 33e-7) ℙ
  refine ((nice_pen n lam').integral_le hτ.1 ((div_lt_one hn0).2 hLn) (i3.fun_add (i1.fun_add i2))
    fun w => ?_).trans ?_
  --> w : Sym2 (City n) → ↑unitInterval
  --> ⊢ ∃ N, (∀ e ∈ N, ↑(w e) ≤ 18 / (2 * ↑n)) ∧ (val (pen lam') Nᶜ fun e => min (↑(w e)) (18 / (2 * ↑n))) ≤ softLeast 18 65 w + 33e-7 + ((1 + lam' / 2 / γ) * (65 / ↑n * g w) + lam' / 2 / γ ^ 2 * (softLeast 18 65 w - meanSoft 18 65 n) ^ 2)
  · obtain ⟨M, m1, m2⟩ := exists_softLeast 18 65 w
    --> M : Finset (Sym2 (City n));  m1 : ∀ e ∈ M, 2 * ↑n * ↑(w e) ≤ 18
    --> m2 : softLeast 18 65 w = softCost 65 w M
    simp only [← le_div_iff₀' hn0] at m1
    --> m1 : ∀ e ∈ M, ↑(w e) ≤ 18 / (2 * ↑n)
    have g4 := g3 w M m1
    --> g4 : ↑(#({e ∈ M | e.IsDiag})) ≤ g w
    have g5 : 0 ≤ 65 / n * g w := by grw [← g4]; /-> ⊢ 0 ≤ 65 / ↑n * ↑(#({e ∈ M | e.IsDiag})) -/ positivity
    have H := val_le_soft h hn0 (w := w) (M := M) (G := softLeast 18 65 w + 65 / n * g w)
      (by grw [m2, g4])
    --> H : softLeast 18 65 w + 65 / ↑n * g w < 0.7605 → ∃ N ⊆ M, (val (pen lam') Nᶜ fun e => min (↑(w e)) (18 / (2 * ↑n))) ≤ softLeast 18 65 w + 65 / ↑n * g w + 33e-7
    generalize 65 / n * g w = z at g5 H ⊢
    --> z : ℝ;  g5 : 0 ≤ z;  H : softLeast 18 65 w + z < 0.7605 → ∃ N ⊆ M, … ≤ softLeast 18 65 w + z + 33e-7
    --> ⊢ ∃ N, (∀ e ∈ N, ↑(w e) ≤ 18 / (2 * ↑n)) ∧ … ≤ softLeast 18 65 w + 33e-7 + ((1 + lam' / 2 / γ) * z + …)
    have a1 : 0 ≤ z / γ := by positivity
    have a2 := sq_nonneg ((softLeast 18 65 w - meanSoft 18 65 n) / γ)
    --> a2 : 0 ≤ ((softLeast 18 65 w - meanSoft 18 65 n) / γ) ^ 2
    rcases lt_or_ge (softLeast 18 65 w + z) 0.7605 with hG | hG
    --> hG : softLeast 18 65 w + z < 0.7605
    · exact (H hG).imp fun N k => ⟨fun e h => m1 e (k.1 h), by linear_combination k.2 + lam' / 2 * (a1 + a2)⟩
    --> hG : 0.7605 ≤ softLeast 18 65 w + z
    have a3 : 1 ≤ z / γ + ((softLeast 18 65 w - meanSoft 18 65 n) / γ) ^ 2 := by
      rcases le_total γ z with hz | hz
      --> hz : γ ≤ z
      · exact le_add_of_le_of_nonneg ((one_le_div hγ).2 hz) a2
      --> hz : z ≤ γ
      · exact le_add_of_nonneg_of_le a1 (one_le_pow₀ ((one_le_div hγ).2 (by linarith)))
    have a4 : 0 ≤ softLeast 18 65 w + 3.3e-6 :=
      add_nonneg (softLeast_nonneg h0.le) (by positivity)
    have a5 : lam' / (2 * n) * n = lam' / 2 := by rw [div_mul_eq_mul_div, mul_div_mul_right _ _ (by linarith only [hn0])]
    refine ⟨∅, by simp, (nice_pen n lam').val_le fun y _ => ?_⟩
    --> y : Sym2 (City n) → ℝ;  x✝ : ∀ e ∉ ∅ᶜ, y e = min (↑(w e)) (18 / (2 * ↑n))  ⊢ pen lam' y ≤ …
    grw [pen_le feasible_empty, sum_empty, card_empty, Nat.cast_zero,
      sub_zero, a5]
    --> ⊢ 0 + lam' / 2 ≤ …
    linear_combination g5 + a4 + lam' / 2 * a3
  --> ⊢ ∫ (w : Sym2 (City n) → ↑unitInterval), softLeast 18 65 w + 33e-7 + ((1 + lam' / 2 / γ) * (65 / ↑n * g w) + lam' / 2 / γ ^ 2 * (softLeast 18 65 w - meanSoft 18 65 n) ^ 2) ≤ …
  · have hv := variance_softLeast (lam := 65) hL hLn h0.le
    --> hv : Var[softLeast 18 65; ℙ] ≤ 2 * 65 ^ 2 * 18 / ↑n
    rw [variance_eq_integral i0.aemeasurable] at hv
    --> hv : ∫ (ω : Costs n), (softLeast 18 65 ω - ∫ (x : Costs n), softLeast 18 65 x) ^ 2 ≤ 2 * 65 ^ 2 * 18 / ↑n
    rw [integral_add i3 (i1.fun_add i2), integral_add i1 i2]
    --> ⊢ (∫ (a : Costs n), softLeast 18 65 a + 33e-7) + (∫ (a : Costs n), (1 + lam' / 2 / γ) * (65 / ↑n * g a) ∂ℙ + ∫ (a : Costs n), lam' / 2 / γ ^ 2 * (softLeast 18 65 a - meanSoft 18 65 n) ^ 2 ∂ℙ) ≤ …
    simp only [integral_const_mul, integral_add i0 (integrable_const _), meanSoft, g2,
      integral_const, probReal_univ, one_smul]
    --> ⊢ (∫ (a : Costs n), softLeast 18 65 a) + 33e-7 + ((1 + lam' / 2 / γ) * (65 / ↑n * (2 * ↑n * (18 / (2 * ↑n)))) + lam' / 2 / γ ^ 2 * ∫ (a : Costs n), (softLeast 18 65 a - ∫ (a : Costs n), softLeast 18 65 a) ^ 2 ∂ℙ) ≤ (∫ (a : Costs n), softLeast 18 65 a) + 33e-7 + …
    grw [hv, mul_div_cancel₀ _ hn0.ne']
    --> ⊢ … + ((1 + lam' / 2 / γ) * (65 / ↑n * 18) + lam' / 2 / γ ^ 2 * (2 * 65 ^ 2 * 18 / ↑n)) ≤ …
    exact le_of_eq (by ring)

end GT.Rep

theorem GT.upper_of_meanSoft {L lam c U : ℝ} (h : ∀ δ > 0, ∀ᶠ n in Filter.atTop, GT.meanSoft L lam n ≤ c + δ)
    (side : L = 18 ∧ lam = 65 ∧ c ≤ 0.76 ∧ c + 3.3e-6 ≤ U) : Upper U := by
  obtain ⟨rfl, rfl, hc, hU⟩ := side
  --> h : ∀ δ > 0, ∀ᶠ (n : ℕ) in Filter.atTop, meanSoft 18 65 n ≤ c + δ;  hc : c ≤ 0.76;  hU : c + 33e-7 ≤ U
  refine upper_of_meanPen fun l h0 δ hδ => ?_
  --> l : ℝ;  h0 : l > 0;  δ : ℝ;  hδ : δ > 0  ⊢ ∀ᶠ (n : ℕ) in Filter.atTop, meanPen l n ≤ U + δ
  filter_upwards [Rep.cheap l, h 1e-4 (by norm_num), h _ (half_pos hδ), (tendsto_natCast_atTop_atTop (R := ℝ)).eventually_gt_atTop 9,
    (tendsto_const_div_atTop_nhds_zero_nat (((1 + l / 2 / 1e-4) * 65 + l / 1e-4 ^ 2 * 65 ^ 2) * 18)).eventually_le_const (half_pos hδ)]
    with n h h1 h2 h3 h4
  --> n : ℕ;  h : ∀ (q : ℝ), 0 ≤ q → q < ↑117e-4 → Rep.Cheap n l q;  h1 : meanSoft 18 65 n ≤ c + 1e-4
  --> h2 : meanSoft 18 65 n ≤ c + δ / 2;  h3 : 9 < ↑n
  --> h4 : ((1 + l / 2 / 1e-4) * 65 + l / 1e-4 ^ 2 * 65 ^ 2) * 18 / ↑n ≤ δ / 2
  push_cast at h
  --> h : ∀ (q : ℝ), 0 ≤ q → q < 117e-4 → Rep.Cheap n l q
  linarith [Rep.meanPen_le_soft (γ := 1e-4) h h0.le (by linarith) (by norm_num) (by linarith)]

end

section -- Gen2.Lat.Road


/-! The roads keep the box. -/

namespace GT.Lat
open Filter Finset Real Numerics Lev MeasureTheory

noncomputable section

def cell (c : ℕ) : Set ℝ := .Icc (Qedge c 0) (Qedge (c + 1) 0)

variable {γ y : ℝ} {b c d : ℕ} (σ s : Bool)

def felt (g : ℕ → ℝ) (γ : ℝ) : ℝ := ∑ i ∈ range Qna, g i * bit s γ (Qy (2 * (Qa + i)))

def spare (γ a b : ℝ) : ℝ := ∫ ξ in a..b, Qc0 + Qeps / 820 * (γ * exp (-(Lbeta * ξ))) ^ (0.41 : ℝ)

theorem y_pos (h : 0 < c) : 0 < Qy c := by simp [Qy, h.ne', exp_pos]

theorem edge_nn (c k) : 0 ≤ Qedge c k := ite_nonneg le_rfl (exp_nonneg _)

theorem edge_le (h : autoParam (c ≤ d ∧ d ≤ 14080 ) _root_.Nat.dfold._auto_1) : Qedge c 0 ≤ Qedge d 0 := by
  have : (c : ℝ) ≤ d ∧ (d : ℝ) ≤ 14080 := mod_cast h
  unfold Qedge; rw [if_pos rfl]; /-> ⊢ (if c = 0 then 0 else rexp ((if c = 14080 then 100 else ↑c / 128 - 55) * 1)) ≤ if d = 0 then 0 else rexp ((if d = 14080 then 100 else ↑d / 128 - 55) * 1) -/ split_ifs <;> first | omega | simp [exp_nonneg] <;> linarith

theorem exists_cell (h : γ ∈ Set.Ioc 0 (exp 100)) : ∃ c < 14080, γ ∈ cell c := by
  obtain ⟨c, i, k⟩ := Set.mem_iUnion₂.1 (Ioc_subset_biUnion_Ioc 14080 (Qedge · 0) (by simpa [Qedge] using h))
  --> c : ℕ;  i : c ∈ range 14080;  k : γ ∈ Set.Ioc (Qedge c 0) (Qedge (c + 1) 0)
  exact ⟨c, mem_range.1 i, k.1.le, k.2⟩

theorem cell_pow (h : γ ∈ cell c) : γ ^ (0.41 : ℝ) ∈ Set.Icc (Qedge c 1) (Qedge (c + 1) 1) := by
  have (c : ℕ) : Qedge c 1 = Qedge c 0 ^ (0.41 : ℝ) := by unfold Qedge; /-> ⊢ (if c = 0 then 0 else rexp ((if c = 14080 then 100 else ↑c / 128 - 55) * if 1 = 0 then 1 else 0.41)) = (if c = 0 then 0 else rexp ((if c = 14080 then 100 else ↑c / 128 - 55) * if 0 = 0 then 1 else 0.41)) ^ 0.41 -/ split <;> norm_num [← exp_mul]
  rw [this, this]
  --> ⊢ γ ^ 0.41 ∈ Set.Icc (Qedge c 0 ^ 0.41) (Qedge (c + 1) 0 ^ 0.41)
  exact ⟨rpow_le_rpow (edge_nn ..) h.1 (by norm_num), rpow_le_rpow ((edge_nn ..).trans h.1) h.2 (by norm_num)⟩

theorem bit_eq : bit s γ y = Qbit s.toNat (γ * y) := rfl

theorem bit_nn {s} (h : 0 ≤ γ) (k : 0 ≤ y) : 0 ≤ Qbit s (γ * y) := by unfold Qbit; /-> ⊢ 0 ≤ (γ * y) ^ s / (1 + γ * y) -/ positivity

theorem bit_mono (h : 0 ≤ y) (k : y ≤ γ) : Qbit 0 γ ≤ Qbit 0 y ∧ Qbit 1 y ≤ Qbit 1 γ := by
  constructor <;> rw [Qbit, Qbit, div_le_div_iff₀] <;> linarith

theorem bit_mem {s a b} (i : s < 2) (e : ℕ → ℝ) (h : γ ∈ Set.Icc a b) (k : y ∈ Set.Icc (Qedge c 0) (Qedge d 0)) (a0 : 0 ≤ a)
    (l : autoParam (e 0 = a * Qedge c 0 ∧ e 1 = b * Qedge d 0 ) _root_.cfc_pow._auto_1) : Qbit s (γ * y) ∈ Set.Icc (Qbit s (e (1 - s))) (Qbit s (e s)) := by
  have z := edge_nn c 0
  --> z : 0 ≤ Qedge c 0
  have g := a0.trans h.1
  --> g : 0 ≤ γ
  have p := l.1 ▸ bit_mono (mul_nonneg a0 z) (mul_le_mul h.1 k.1 z g)
  --> p : Qbit 0 (γ * y) ≤ Qbit 0 (e 0) ∧ Qbit 1 (e 0) ≤ Qbit 1 (γ * y)
  have q := l.2 ▸ bit_mono (mul_nonneg g (z.trans k.1)) (mul_le_mul h.2 k.2 (z.trans k.1) (g.trans h.2))
  --> q : Qbit 0 (e 1) ≤ Qbit 0 (γ * y) ∧ Qbit 1 (γ * y) ≤ Qbit 1 (e 1)
  interval_cases s; /-> i : 0 < 2  ⊢ Qbit 0 (γ * y) ∈ Set.Icc (Qbit 0 (e (1 - 0))) (Qbit 0 (e 0)) -/ exacts [⟨q.1, p.1⟩, ⟨p.2, q.2⟩]

theorem abs_prod_le {S : Finset ℕ} {f g : ℕ → ℝ} (h : ∀ i ∈ S, |f i| ≤ g i) : ‖∏ i ∈ S, f i‖ ≤ ∏ i ∈ S, g i :=
  (abs_prod ..).trans_le (prod_le_prod (by simp) h)

theorem Sti.atoms {S : Finset ℕ} (g : ℕ → ℝ) {y : ℕ → ℝ} (h : ∀ i, 0 ≤ y i) :
    Sti (∑ i ∈ S, |g i|) (∑ i ∈ S, |g i| * y i) fun γ => ∑ i ∈ S, g i * Lev.bit s γ (y i) :=
  .sum fun i _ => ((Sti.bit s (h i)).mul _).mono (mul_one _).le le_rfl

theorem sti_atoms (g a) : type_of% (Sti.atoms (S := range Qnf) s (Qout g a s.toNat) (y := Qf) fun _ => exp_nonneg _) :=
  .atoms s _ fun _ => exp_nonneg _

theorem ii_spare (a b) : IntervalIntegrable (fun ξ => Qc0 + Qeps / 820 * (γ * exp (-(Lbeta * ξ))) ^ (0.41 : ℝ)) volume a b :=
  Continuous.intervalIntegrable (by fun_prop (disch := norm_num)) ..

theorem int_out (h : 0 < γ) (l r) : ∫ ξ in l..r, (toy 0).out σ (b + 1) s (γ * exp (-(Lbeta * ξ))) =
    (∫ ξ in l..r, atoms σ.toNat b s (γ * exp (-(Lbeta * ξ)))) + sgn σ * spare γ l r := by
  rw [spare, ← intervalIntegral.integral_const_mul]
  --> ⊢ … = … + ∫ (x : ℝ) in l..r, sgn σ * (Qc0 + Qeps / 820 * (γ * rexp (-(Lbeta * x))) ^ 0.41)
  exact intervalIntegral.integral_add (((sti_atoms ..).cont h _).intervalIntegrable ..) ((ii_spare ..).const_mul _)

variable (F : LatFacts)
include F

theorem β_mem : Lbeta ∈ Set.Icc 1.85 1.9 := F.2.2.2.2.2.1.1.2.2.2.2.2.2.2.2.2

theorem β_pos : 0 < Lbeta := by linarith [(β_mem F).1]

theorem ε_pos : 0 < Qeps := by linarith [F.2.2.2.2.2.1.1.2.2.1.1]

theorem int_atoms (g a) {J : ℕ} (e : γ = exp ((J - 2000) * 0.03 * Lbeta)) (h : c ≤ J) (k : d ≤ J) :
    ∫ ξ in c * 0.03..d * 0.03, atoms g a s (γ * exp (-(Lbeta * ξ))) = Qanti g a s.toNat (J - c) - Qanti g a s.toNat (J - d) := by
  subst e
  --> ⊢ ∫ (ξ : ℝ) in ↑c * 3e-2..↑d * 3e-2, atoms g a s (rexp ((↑J - 2000) * 3e-2 * Lbeta) * rexp (-(Lbeta * ξ))) = …
  have D (k ξ) : HasDerivAt (fun ξ => -(Qsgn s.toNat * log (1 + exp (Qsgn s.toNat * (((J + Qpo k - 3200) * 0.03 - ξ) * Lbeta))) / Lbeta))
      (bit s (exp ((J - 2000) * 0.03 * Lbeta) * exp (-(Lbeta * ξ))) (Qf k)) ξ := by
    refine (((((((hasDerivAt_id' ξ).const_sub _).mul_const _).const_mul _).exp.const_add 1).log ?_).const_mul _).div_const _
      |>.fun_neg.congr_deriv ?_; /-> ⊢ 1 + rexp (Qsgn s.toNat * (((↑J + ↑(Qpo k) - 3200) * 3e-2 - ξ) * Lbeta)) ≠ 0 -/ positivity
    --> ⊢ -(Qsgn s.toNat * (… * (Qsgn s.toNat * (-1 * Lbeta)) / (1 + rexp (Qsgn s.toNat * (((↑J + ↑(Qpo k) - 3200) * 3e-2 - ξ) * Lbeta)))) / Lbeta) = bit s … (Qf k)
    have := β_pos F
    --> this : 0 < Lbeta
    rw [bit, Qf, ← exp_add, ← exp_add, 
      show (J - 2000) * 0.03 * Lbeta + -(Lbeta * ξ) + (Qpo k - 1200) * 0.03 * Lbeta = ((J + Qpo k - 3200) * 0.03 - ξ) * Lbeta by ring]
    --> ⊢ … = rexp (((↑J + ↑(Qpo k) - 3200) * 3e-2 - ξ) * Lbeta) ^ s.toNat / (1 + rexp (((↑J + ↑(Qpo k) - 3200) * 3e-2 - ξ) * Lbeta))
    generalize (_ - ξ) * Lbeta = x; /-> x : ℝ  ⊢ -(Qsgn s.toNat * (rexp (Qsgn s.toNat * x) * (Qsgn s.toNat * (-1 * Lbeta)) / (1 + rexp (Qsgn s.toNat * x))) / Lbeta) = rexp x ^ s.toNat / (1 + rexp x) -/ cases s <;> simp [Qsgn, exp_neg] <;> field
  refine (intervalIntegral.integral_eq_sub_of_hasDerivAt (fun ξ _ => .fun_sum fun k _ => (D k ξ).const_mul (Qout g a s.toNat k))
    (((sti_atoms s g a).cont (exp_pos _) Lbeta).intervalIntegrable ..)).trans ?_
  --> ⊢ ∑ i ∈ range Qnf, Qout g a s.toNat i * -(Qsgn s.toNat * log (1 + rexp (Qsgn s.toNat * (((↑J + ↑(Qpo i) - 3200) * 3e-2 - ↑d * 3e-2) * Lbeta))) / Lbeta) - ∑ i ∈ range Qnf, Qout g a s.toNat i * -(Qsgn s.toNat * log (1 + rexp (Qsgn s.toNat * (((↑J + ↑(Qpo i) - 3200) * 3e-2 - ↑c * 3e-2) * Lbeta))) / Lbeta) = …
  simp only [mul_neg, sum_neg_distrib, neg_sub_neg, Qanti, Qsp, Nat.cast_add, Nat.cast_sub, h, k, ← sub_mul, sub_add_eq_add_sub, sub_right_comm]

theorem cell_le (k) (h : c < 600) : sgn σ * ∫ ξ in c * 0.03..(c + 1) * 0.03, (toy 0).out σ (b + 1) s (Qf k * exp (-(Lbeta * ξ))) ≤
    sgn σ * Qcell σ.toNat b s.toNat k c := by
  have f : 0 < Qf k := exp_pos _
  have : spare (Qf k) (c * 0.03) ((c + 1) * 0.03) ≤ Qgap k := by
    refine (intervalIntegral.integral_mono_on (g := fun _ => Qc0 + Qeps / 820 * exp (log (Qf k) * 0.41)) (by linarith)
      (ii_spare ..) intervalIntegrable_const fun ξ i => ?_).trans
      (by rw [intervalIntegral.integral_const, add_one_mul, add_sub_cancel_left]; /-> ⊢ 3e-2 • (Qc0 + Qeps / 820 * rexp (log (Qf k) * 0.41)) ≤ Qgap k -/ rfl)
    --> ξ : ℝ;  i : ξ ∈ Set.Icc (↑c * 3e-2) ((↑c + 1) * 3e-2)
    --> ⊢ Qc0 + Qeps / 820 * (Qf k * rexp (-(Lbeta * ξ))) ^ 0.41 ≤ Qc0 + Qeps / 820 * rexp (log (Qf k) * 0.41)
    have := β_pos F; have := ε_pos F
    --> this✝ : 0 < Lbeta;  this : 0 < Qeps
    grw [← rpow_def_of_pos f, ← i.1, ← c.cast_nonneg]; /-> ⊢ Qc0 + Qeps / 820 * (Qf k * rexp (-(Lbeta * (0 * 3e-2)))) ^ 0.41 ≤ Qc0 + Qeps / 820 * Qf k ^ 0.41 -/ simp
  rw [int_out σ s f, Qcell, ← int_atoms (γ := Qf k) s F _ _ (congrArg exp (by push_cast; ring)) (by omega) (by omega)]
  --> ⊢ sgn σ * ((∫ (ξ : ℝ) in ↑c * 3e-2..(↑c + 1) * 3e-2, atoms σ.toNat b s (Qf k * rexp (-(Lbeta * ξ)))) + sgn σ * spare (Qf k) (↑c * 3e-2) ((↑c + 1) * 3e-2)) ≤ sgn σ * ((∫ (ξ : ℝ) in ↑c * 3e-2..↑(c + 1) * 3e-2, atoms σ.toNat b s (Qf k * rexp (-(Lbeta * ξ)))) + Qsgn σ.toNat * Qgap k)
  cases σ <;> simpa [sgn, Qsgn]

theorem out_le (h : 0 < γ) : sgn σ * ((toy 0).out σ (b + 1) s γ - atoms σ.toNat b s γ) ≤ Qerr * (1 + γ ^ (0.41 : ℝ) / 300) := by
  cases σ <;> simp [sgn, Qerr] <;> nlinarith [ε_pos F, F.2.2.2.2.2.1.1.2.2.2.2.1, rpow_pos_of_pos h 0.41]

theorem spare_le (h : 0 < γ) (L) : spare γ 0 L ≤ Qc0 * L + Qeps * γ ^ (0.41 : ℝ) / 600 := by
  have := β_pos F; have := ε_pos F
  --> this✝ : 0 < Lbeta;  this : 0 < Qeps
  rw [spare, intervalIntegral.integral_add (by simp) (by simpa using (ii_spare ..).sub (intervalIntegrable_const (c := Qc0)))]
  --> ⊢ (∫ (x : ℝ) in 0..L, Qc0) + ∫ (x : ℝ) in 0..L, Qeps / 820 * (γ * rexp (-(Lbeta * x))) ^ 0.41 ≤ Qc0 * L + Qeps * γ ^ 0.41 / 600
  simp [mul_rpow h.le (exp_nonneg _), ← exp_mul, mul_comm L, fun x => mul_right_comm Lbeta x 0.41]
  --> ⊢ Qeps / 820 * (γ ^ 0.41 * ∫ (x : ℝ) in 0..L, rexp (-(Lbeta * 0.41 * x))) ≤ Qeps * γ ^ 0.41 / 600
  grw [intervalIntegral.integral_comp_mul_left (fun x => exp (-x)) (by positivity), intervalIntegral.integral_comp_neg, integral_exp,
    ← exp_pos (-(_ * L)), ← (β_mem F).1]
  --> ⊢ Qeps / 820 * (γ ^ 0.41 * (1.85 * 0.41)⁻¹ • (rexp (-(Lbeta * 0.41 * 0)) - 0)) ≤ Qeps * γ ^ 0.41 / 600
  · norm_num; /-> ⊢ Qeps / 820 * (γ ^ (41 / 100) * (2000 / 1517)) ≤ Qeps * γ ^ (41 / 100) / 600 -/ linarith [show 0 < Qeps * γ ^ (41 / 100 : ℝ) by positivity]
  --> ⊢ 0 ≤ rexp (-(Lbeta * 0.41 * 0)) - 0
  · simp

theorem sum_damp (x) : ∑ c ∈ range Ank, Adamp c * x = x := by simp [Adamp, ← sum_mul, ← sum_div, F.2.2.2.2.2.2.2.1.1.ne']

theorem sl_mem (h : b < An) : Qsl b s.toNat ∈ Set.Icc (2.5 * Qr) Qslmax := by
  have := F.2.2.2.2.2.1.1.2.2.2.2.1
  --> this : 0 ≤ Qc0
  refine ⟨le_max_of_le_left (le_add_of_nonneg_left (by unfold Adamp; positivity)), max_le ?_ le_rfl⟩
  --> ⊢ Qc0 * ∑ c ∈ range Ank, Adamp c * (↑(Areach c s.toNat b 0) * 3e-2) + 2.5 * Qr ≤ Qslmax
  rw [Qslmax, ← sum_damp F 18]; unfold Adamp; gcongr with c i
  --> c : ℕ;  i : c ∈ range Ank  ⊢ ↑(Areach c s.toNat b 0) * 3e-2 ≤ 18
  grw [(F.2.2.2.2.2.2.2.1.2.1 _ s.toNat_lt b h c (mem_range.1 i)).2] <;> norm_num

theorem holds (M) (h : b < An) (g : γ ∈ Set.Ioc 0 (exp 100)) {Φ} (S : Sti 1e6 2e16 Φ) (G : ∀ j < 1640, |Φ (Qgam (840 + j))| ≤ Qtol (840 + j))
    (k : sgn σ * (y - felt s (Qgv 0 b s.toNat) γ - Φ γ) ≤ felt s (Qgv 1 b s.toNat) γ + Qsl b s.toNat - 2.5 * Qr + Qeps * γ ^ (0.41 : ℝ) / 600 + 1e-17) :
    sgn σ * (y - (box M).dot ((box M).G σ (b + 1) s) (bit s γ)) ≤ Qeps * slack γ := by
  obtain ⟨⟨-, -, ⟨-, e⟩, r, -, -, a, -⟩, -, P, -, U⟩ := F.2.2.2.2.2.1
  --> e : Qeps ≤ 1e-14;  r : 1e-14 ≤ Qr;  a : Qa + Qna ≤ 360
  --> P : ∀ s < 2, ∀ b < An, ∀ i < Qna, 0 ≤ Qv b s i ∧ 0 ≤ Qu s i ∧ 0 ≤ Qg0 b s i ∧ Qg0 b s i ≤ if b = 0 then Qp (Qa + i) else Qg0 (b - 1) s i
  --> U : ∀ s < 2, ∀ c < 14080, Qslmax * max (1 - ∑ i ∈ range Qna, Qu s i * Qbit s (Qedge (c + 1 - s) 0 * Qy (2 * (Qa + i)))) 0 ≤ Qeps * (1 + Qedge c 1 / 1200 + min (1 / Qedge (c + 1) 1) 2000000 / 40)
  have ε := ε_pos F
  --> ε : 0 < Qeps
  have γ0 := g.1
  --> γ0 : 0 < γ
  have u : Qsl b s.toNat * (1 - felt s (Qu s.toNat) γ) ≤ Qeps * (1 + γ ^ (0.41 : ℝ) / 1200 + min (γ⁻¹ ^ (0.41 : ℝ)) 2e6 / 40) := by
    obtain ⟨c, i, l⟩ := exists_cell g
    --> c : ℕ;  i : c < 14080;  l : γ ∈ cell c
    obtain ⟨p, q⟩ := sl_mem s F h
    --> p : 2.5 * Qr ≤ Qsl b s.toNat;  q : Qsl b s.toNat ≤ Qslmax
    refine (mul_le_mul_of_nonneg q (le_sup_of_le_left (sub_le_sub_left (sum_le_sum fun i k => ?_) _)) (by linarith only [p, r]) le_sup_right).trans
      ((U _ s.toNat_lt c i).trans (by grw [(cell_pow l).1, ← (cell_pow l).2, inv_rpow γ0.le]; /-> ⊢ Qeps * (1 + γ ^ 0.41 / 1200 + min (1 / γ ^ 0.41) 2000000 / 40) ≤ Qeps * (1 + γ ^ 0.41 / 1200 + min (γ ^ 0.41)⁻¹ 2e6 / 40) -/ norm_num))
    --> i : ℕ;  k : i ∈ range Qna
    --> ⊢ Qu s.toNat i * Qbit s.toNat (Qedge (c + 1 - s.toNat) 0 * Qy (2 * (Qa + i))) ≤ Qu s.toNat i * bit s γ (Qy (2 * (Qa + i)))
    refine mul_le_mul_of_nonneg_left ?_ (P _ s.toNat_lt b h i (mem_range.1 k)).2.1
    --> ⊢ Qbit s.toNat (Qedge (c + 1 - s.toNat) 0 * Qy (2 * (Qa + i))) ≤ bit s γ (Qy (2 * (Qa + i)))
    rw [bit_eq, mul_comm γ, mul_comm (Qedge ..), Nat.add_sub_assoc s.toNat_le]
    --> ⊢ Qbit s.toNat (Qy (2 * (Qa + i)) * Qedge (c + (1 - s.toNat)) 0) ≤ Qbit s.toNat (Qy (2 * (Qa + i)) * γ)
    exact (bit_mem s.toNat_lt (fun j => _ * Qedge (c + j) 0) ⟨le_rfl, le_rfl⟩ l (y_nn _)).1
  have := S.small (ε := Qr + Qeps * (γ ^ (0.41 : ℝ) + 1) / 2880) (leb F) (β_mem F) g 840 le_rfl fun j i l => (G j (by omega)).trans (by
    --> j : ℕ;  i : 840 + j < 2462;  l : (↑(840 + j) - 1561) * (6e-2 * Lbeta) ≤ max (log γ) 0
    --> ⊢ Qtol (840 + j) ≤ Qr + Qeps * (γ ^ 0.41 + 1) / 2880
    rw [Qtol]; gcongr; grw [l]; clear * - γ0; rw [max_def]; /-> ⊢ rexp ((if log γ ≤ 0 then 0 else log γ) * 0.41) ≤ γ ^ 0.41 + 1 -/ split <;> simp [rpow_def_of_pos γ0, exp_nonneg])
  --> this : |Φ γ| ≤ 2.4 * (Qr + Qeps * (γ ^ 0.41 + 1) / 2880) + 9 * 1e6 * 4e-23 + 2 * 2e16 * rexp ((↑840 - 1520) * 0.111)
  grw [Law.exp_le (c := 1e-32) 75] at this
  --> this : |Φ γ| ≤ 2.4 * (Qr + Qeps * (γ ^ 0.41 + 1) / 2880) + 9 * 1e6 * 4e-23 + 2 * 2e16 * 1e-32
  have : (box M).dot ((box M).G σ (b + 1) s) (bit s γ) =
      felt s (Qgv 0 b s.toNat) γ + Qsgn σ.toNat * (felt s (Qgv 1 b s.toNat) γ + Qsl b s.toNat * felt s (Qu s.toNat) γ) := by
    rw [Box.dot, box_N, sum_window (a := Qa) (l := Qna) _ (by omega) fun i _ _ => by simp [QG, show ¬(Qa ≤ i ∧ i < Qa + Qna) by omega]]
    --> ⊢ ∑ i ∈ range Qna, (box M).G σ (b + 1) s (Qa + i) * bit s γ ((box M).y (Qa + i)) = …
    simp +contextual [sum_ite_of_true, QG, h, Qbox, felt, Qgv, mul_sum, ← sum_add_distrib, add_mul, mul_assoc]
  rw [this, slack]; rename_i l; obtain ⟨p, q⟩ := abs_le.1 l
  --> l : |Φ γ| ≤ 2.4 * (Qr + Qeps * (γ ^ 0.41 + 1) / 2880) + 9 * 1e6 * 4e-23 + 2 * 2e16 * 1e-32
  --> p : -(2.4 * (Qr + Qeps * (γ ^ 0.41 + 1) / 2880) + 9 * 1e6 * 4e-23 + 2 * 2e16 * 1e-32) ≤ Φ γ
  --> q : Φ γ ≤ 2.4 * (Qr + Qeps * (γ ^ 0.41 + 1) / 2880) + 9 * 1e6 * 4e-23 + 2 * 2e16 * 1e-32
  --> ⊢ sgn σ * (y - (felt s (Qgv 0 b s.toNat) γ + Qsgn σ.toNat * (felt s (Qgv 1 b s.toNat) γ + Qsl b s.toNat * felt s (Qu s.toNat) γ))) ≤ Qeps * (1 + γ ^ 0.41 / 300 + min (γ⁻¹ ^ 0.41) 2e6 / 40)
  cases σ <;> dsimp [sgn, Qsgn] at k ⊢ <;> linarith only [p, q, k, u, e, r]

theorem sti_felt (h : b < An) (i : c < 2) : Sti 100 1000000000000000 (felt s (Qgv c b s.toNat)) :=
  (F.2.2.2.2.2.1.2.2.2.1 c i _ s.toNat_lt b h).elim (Sti.atoms s _ fun _ => y_nn _).mono

theorem road (M) (h : b < An) (g : γ ∈ Set.Ioc 0 (exp 100)) : sgn σ * (∑ c ∈ range Ank, Adamp c * (∑ a ∈ range (An + 1),
    ∫ ξ in Areach c s.toNat b (a + 1) * 0.03..Areach c s.toNat b a * 0.03, (toy 0).out σ (a + 1) s (γ * exp (-(Lbeta * ξ)))) -
      (box M).dot ((box M).G σ (b + 1) s) (bit s γ)) ≤ Qeps * slack γ := by
  obtain ⟨-, R, G⟩ := F.2.2.2.2.2.2.2.1
  --> R : ∀ s < 2, ∀ b < An, ∀ c < Ank, Areach c s b (An + 1) = 0 ∧ ∀ a < An + 2, Areach c s b a ≤ 600
  --> G : ∀ g < 2, ∀ s < 2, Qroad g s = 1
  replace R (c i) := R _ s.toNat_lt b h c (mem_range.1 i)
  --> R : ∀ c ∈ range Ank, Areach c s.toNat b (An + 1) = 0 ∧ ∀ a < An + 2, Areach c s.toNat b a ≤ 600
  have d (c) : 0 ≤ Adamp c := by unfold Adamp; positivity
  have r {n : ℕ} (h : n ≤ 600) : (n * 0.03 : ℝ) ∈ Set.Icc 0 18 := ⟨by positivity, by grw [h]; /-> n : ℕ;  h : n ≤ 600  ⊢ ↑600 * 3e-2 ≤ 18 -/ norm_num⟩
  have p (c i a k) := (R c i).2 _ (Nat.add_lt_add_right (mem_range (m := a) |>.1 k) 1)
  --> p : ∀ c ∈ range Ank, ∀ a ∈ range (An + 1), Areach c s.toNat b (a + 1) ≤ 600
  have q (c i a k) := (R c i).2 a (Nat.lt_succ_of_lt (mem_range.1 k))
  --> q : ∀ c ∈ range Ank, ∀ a ∈ range (An + 1), Areach c s.toNat b a ≤ 600
  obtain ⟨B, C⟩ := F.2.2.2.2.2.2.1.2.1 _ σ.toNat_lt _ s.toNat_lt
  --> B : ∑ b ∈ range (An + 1), (∑ i ∈ range Qnf, |Qout σ.toNat b s.toNat i|) * 18 ≤ 900000
  --> C : ∑ b ∈ range (An + 1), (∑ i ∈ range Qnf, |Qout σ.toNat b s.toNat i| * Qf i) * 18 ≤ 10000000000000000
  have e : |Qsgn σ.toNat| = 1 := by cases σ <;> simp [Qsgn]
  refine holds σ s F M h g ((((Sti.sum fun c i => (Sti.sum fun a k => (sti_atoms s σ.toNat a).road (Φ := atoms _ a s) (β_pos F).le (r (p c i a k))
    (r (q c i a k))).mono B C |>.mul (Adamp c)).sub (sti_felt s F h two_pos)).sub ((sti_felt s F h one_lt_two).mul (Qsgn σ.toNat))).mono ?_ ?_)
    (fun j i => le_of_eq_of_le ?_ (of_one (G _ σ.toNat_lt _ s.toNat_lt) b h j i)) ?_
  --> ⊢ ∑ i ∈ range Ank, |Adamp i| * 900000 + 100 + |Qsgn σ.toNat| * 100 ≤ 1e6
  iterate 2 norm_num [abs_of_nonneg (d _), sum_damp F, e]
  --> j : ℕ;  i : j < 1640  ⊢ (long)
  · rw [sub_sub]
    refine congrArg (|· - _|) (sum_congr rfl fun c i => congrArg _ (sum_congr rfl fun a k => ?_))
    --> c : ℕ;  i : c ∈ range Ank;  a : ℕ;  k : a ∈ range (An + 1)
    --> ⊢ ∫ (ξ : ℝ) in …..↑(Areach c s.toNat b a) * 3e-2, atoms σ.toNat a s (Qgam (840 + j) * rexp (-(Lbeta * ξ))) = if (fun c b a => Areach c s.toNat b a) c b (a + 1) = (fun c b a => Areach c s.toNat b a) c b a then 0 else Qanti σ.toNat a s.toNat (2 * j + 600 - (fun c b a => Areach c s.toNat b a) c b (a + 1)) - Qanti σ.toNat a s.toNat (2 * j + 600 - (fun c b a => Areach c s.toNat b a) c b a)
    rw [int_atoms (J := 2 * j + 600) s F _ _ (γ := Qgam (840 + j)) (congrArg exp (by push_cast; ring)) (le_add_left (p c i a k)) (le_add_left (q c i a k))]
    --> ⊢ Qanti σ.toNat a s.toNat (2 * j + 600 - Areach c s.toNat b (a + 1)) - Qanti σ.toNat a s.toNat (2 * j + 600 - Areach c s.toNat b a) = …
    simp +contextual
  --> ⊢ sgn σ * (… - felt s (Qgv 0 b s.toNat) γ - ((∑ i ∈ range Ank, Adamp i * ∑ i_1 ∈ range (An + 1), ∫ (ξ : ℝ) in ↑(Areach i s.toNat b (i_1 + 1)) * 3e-2..↑(Areach i s.toNat b i_1) * 3e-2, atoms σ.toNat i_1 s (γ * rexp (-(Lbeta * ξ)))) - felt s (Qgv 0 b s.toNat) γ - Qsgn σ.toNat * felt s (Qgv 1 b s.toNat) γ)) ≤ felt s (Qgv 1 b s.toNat) γ + Qsl b s.toNat - 2.5 * Qr + Qeps * γ ^ 0.41 / 600 + 1e-17
  have t (c) (i : c ∈ range Ank) := intervalIntegral.sum_integral_adjacent_intervals (n := An + 1) (a := (Areach c s.toNat b · * 0.03))
    fun _ _ => ii_spare (γ := γ) ..
  --> t : ∀ c ∈ range Ank, ∑ k ∈ range (An + 1), ∫ (x : ℝ) in ↑(Areach c s.toNat b k) * 3e-2..↑(Areach c s.toNat b (k + 1)) * 3e-2, Qc0 + Qeps / 820 * (γ * rexp (-(Lbeta * x))) ^ 0.41 = ∫ (x : ℝ) in ↑(Areach c s.toNat b 0) * 3e-2..↑(Areach c s.toNat b (An + 1)) * 3e-2, Qc0 + Qeps / 820 * (γ * rexp (-(Lbeta * x))) ^ 0.41
  have : ∑ c ∈ range Ank, Adamp c * ∑ a ∈ range (An + 1), spare γ (Areach c s.toNat b (a + 1) * 0.03) (Areach c s.toNat b a * 0.03) ≤ _ :=
    sum_le_sum fun c i => mul_le_mul_of_nonneg_left (le_of_eq_of_le (by
      --> c : ℕ;  i : c ∈ range Ank
      --> ⊢ ∑ a ∈ range (An + 1), spare γ (↑(Areach c s.toNat b (a + 1)) * 3e-2) (↑(Areach c s.toNat b a) * 3e-2) = spare γ 0 (↑(Areach c s.toNat b 0) * 3e-2)
      simpa [-sum_neg_distrib, ← sum_neg_distrib, ← intervalIntegral.integral_symm, (R c i).1] using! congr(-$(t c i)))
        (spare_le F g.1 (Areach c s.toNat b 0 * 0.03))) (d c)
  --> this : ∑ c ∈ range Ank, Adamp c * ∑ a ∈ range (An + 1), spare γ (↑(Areach c s.toNat b (a + 1)) * 3e-2) (↑(Areach c s.toNat b a) * 3e-2) ≤ ∑ i ∈ range Ank, Adamp i * (Qc0 * (↑(Areach i s.toNat b 0) * 3e-2) + Qeps * γ ^ 0.41 / 600)
  have l : _ ≤ Qsl b s.toNat := le_max_left ..
  --> l : Qc0 * ∑ c ∈ range Ank, Adamp c * (↑(Areach c s.toNat b 0) * 3e-2) + 2.5 * Qr ≤ Qsl b s.toNat
  simp only [int_out σ s g.1, mul_add, sum_add_distrib, ← mul_sum, mul_left_comm (Adamp _), sum_damp F] at this l ⊢
  --> this : … ≤ Qc0 * ∑ i ∈ range Ank, ↑(Areach i s.toNat b 0) * (Adamp i * 3e-2) + Qeps * γ ^ 0.41 / 600
  --> l : Qc0 * ∑ x ∈ range Ank, ↑(Areach x s.toNat b 0) * (Adamp x * 3e-2) + 2.5 * Qr ≤ Qsl b s.toNat
  --> ⊢ (long)
  cases σ <;> dsimp [sgn, Qsgn] <;> linarith only [this, l]

end
end GT.Lat

end

section -- Gen2.Eng.Atom


/-! Copies of the definitions in `DE.Spec`, and the laws along a segment. -/

namespace GT.Eng
open Finset Numerics DE

noncomputable section

abbrev At := Option (Fin Dnr × Fin (Dnc + 1))

def atm : At → Msg
  | none => bare 0
  | some (r, c) => if c < Dnc then (Dy r, 1, Dz c / Dy r) else (Dy r, 0, 1)

def wgt (D k : ℕ) : At → ℝ
  | none => 1 - DLam k / (D + 2)
  | some (r, c) => Dw k r c / (D + 2)

def bnd (k : ℕ) (α γ : ℝ) : ℝ :=
  ∑ i ∈ range Dnf, ∑ j ∈ range DnF, Do k i j * (α * DF j / ((1 + α * DF j) * (1 + γ * Df i)))

def row (i : At) : ℕ := i.elim 0 (·.1 + 1)

def col (i : At) : ℕ := i.elim 0 (·.2 + 1)

def dens (g d : ℕ) (i : At) : ℝ := i.elim (-Emass g d) fun p => Ew g d p.1 p.2

def law (g D : ℕ) (x : ℝ) (i : At) : ℝ := (if i = none then 1 else 0) + (dens g 0 i + x * dens g 1 i) / (D + 2)

def grp (s G : ℕ) : Finset ℕ := {k ∈ range (Esize s 2) | Eclass s 1 k = G}

def keep (g k l : ℕ) : ℝ := if Ekeep g (Eclass (Eside g 1) 0 l) (Eclass (Eside g 0) 0 k) = 0 then 0 else 1

def form (g G H : ℕ) (c d : ℕ → ℝ) (T : ℕ → ℕ → ℝ) : ℝ :=
  ∑ l ∈ grp (Eside g 1) H, d l * ∑ k ∈ grp (Eside g 0) G, c k * (keep g k l * T k l)

def pair (g : ℕ) (c d : ℕ → ℝ) (S T : ℕ → ℕ → ℝ) : ℝ :=
  ∑ H ∈ range (Esize (Eside g 1) 1), ∑ G ∈ range (Esize (Eside g 0) 1),
    form g G H c d S * form g G H (Eother (Eside g 0)) (Eother (Eside g 1)) T

def both {m : ℕ} (g : ℕ) (a : Fin m → At) (k l : ℕ) : ℝ :=
  hart (feat (Eside g 0) k (row ∘ a)) * hart (feat (Eside g 1) l (col ∘ a))

def port {m n : ℕ} (g q p : ℕ) (a : Fin m → At) (b : Fin n → At) : ℝ :=
  pair g (Eport (Eside g 0) · q) (Eport (Eside g 1) · p) (both g a) (both g b) * Z0 0 (atm ∘ a, atm ∘ b)

/-- Linear functionals. -/
def Lin {E : Type} [AddCommGroup E] [Module ℝ E] (L : E → ℝ) : Prop := ∃ l : E →ₗ[ℝ] ℝ, ∀ x, L x = l x

namespace Lin
variable {ι κ μ E : Type} [AddCommGroup E] [Module ℝ E] {L : E → ℝ} {c : ℝ}

theorem sum {s : Finset ι} {L : ι → E → ℝ} (h : ∀ i, Lin (L i)) : Lin fun x => ∑ i ∈ s, L i x := by
  choose l h using h
  --> l : ι → E →ₗ[ℝ] ℝ;  h : ∀ (i : ι) (x : E), L i x = (l i) x
  exact ⟨∑ i ∈ s, l i, by simp [h]⟩

theorem left (h : Lin L) : Lin fun x => c * L x := let ⟨l, h⟩ := h; ⟨c • l, by simp [h]⟩

theorem right (h : Lin L) : Lin fun x => L x * c := by simpa only [mul_comm] using h.left (c := c)

theorem ev (i : ι) : Lin fun f : ι → ℝ => f i := ⟨.proj i, fun _ => rfl⟩

theorem ev2 (i j : ι) : Lin fun f : ι → ι → ℝ => f i j := ⟨⟨⟨fun f => f i j, fun _ _ => rfl⟩, fun _ _ => rfl⟩, fun _ => rfl⟩

theorem map (h : Lin L) (s : Finset κ) (w : κ → ℝ) (f : κ → E) : L (∑ a ∈ s, w a • f a) = ∑ a ∈ s, w a * L (f a) := by
  obtain ⟨l, h⟩ := h
  --> l : E →ₗ[ℝ] ℝ;  h : ∀ (x : E), L x = l x
  simp [h]

theorem map1 {L : (ι → ℝ) → ℝ} (h : Lin L) (s : Finset κ) (w : κ → ℝ) (f : κ → ι → ℝ) :
    L (fun i => ∑ a ∈ s, w a * f a i) = ∑ a ∈ s, w a * L (f a) := by
  rw [← h.map, sum_fn]
  --> ⊢ (L fun i => ∑ a ∈ s, w a * f a i) = L fun a => ∑ c ∈ s, (w c • f c) a
  rfl

theorem map2 {L : (ι → ι → ℝ) → ℝ} (h : Lin L) (s : Finset κ) (w : κ → ℝ) (f : κ → ι → ι → ℝ) :
    L (fun i j => ∑ a ∈ s, w a * f a i j) = ∑ a ∈ s, w a * L (f a) := by
  rw [← h.map]
  --> ⊢ (L fun i j => ∑ a ∈ s, w a * f a i j) = L (∑ a ∈ s, w a • f a)
  simp only [sum_fn]
  --> ⊢ (L fun i j => ∑ a ∈ s, w a * f a i j) = L fun a a_1 => ∑ c ∈ s, (w c • f c) a a_1
  rfl

end Lin

theorem pair1 (g d S T) : Lin (pair g · d S T) :=
  .sum fun _ => .sum fun _ => .right <| .sum fun _ => .left <| .sum fun _ => .right (.ev _)

theorem pair2 (g c S T) : Lin (pair g c · S T) := .sum fun _ => .sum fun _ => .right <| .sum fun _ => .right (.ev _)

theorem form_lin {g G H c d} : Lin (form g G H c d) := .sum fun _ => .left <| .sum fun _ => .left <| .left (.ev2 ..)

theorem pair3 (g c d T) : Lin (pair g c d · T) := .sum fun _ => .sum fun _ => .right form_lin

theorem pair4 (g c d S) : Lin (pair g c d S) := .sum fun _ => .sum fun _ => .left form_lin

theorem ctl_lin (s c) : Lin (ctl s c) := .sum fun _ => .left (.ev _)

theorem mix_lin (s j h) : Lin (mix s j h) := .sum fun _ => .left (ctl_lin ..)

def Close (g D : ℕ) : Prop :=
  ∀ t ∈ range (En (Etime g)), ∀ q ∈ range (Esize (Eside g 0) 3), ∀ p ∈ range (Esize (Eside g 1) 3),
    |avg D (law g D (Ex (Etime g) t)) (port g q p) - Eclaim g t q p| ≤ Etol g * Escale (Eside g 0) q * Escale (Eside g 1) p

theorem Ok.side (ok : Ok) {g : ℕ} (hg : g < Emax 8) (i : ℕ) (hi : autoParam (i < 2 ) _root_.Nat.toPNat._auto_1) :
    Eside g i < Emax 3 ∧ Eside g i % 2 = i := (yes ok.h10 g hg).2.2.2.2.2.1 i hi

theorem Ok.y_pos (ok : Ok) (r : Fin Dnr) : 0 < Dy r := (yes ok.h2).2.1 r r.2

theorem Ok.atm_nonneg (ok : Ok) : ∀ i, 0 ≤ atm i
  | none => ⟨le_rfl, zero_le_one, zero_le_one⟩
  | some (r, c) => by
    --> ⊢ 0 ≤ atm (some (r, c))
    have y := (ok.y_pos r).le
    --> y : 0 ≤ Dy ↑r
    rw [atm]
    --> ⊢ 0 ≤ if ↑c < Dnc then (Dy ↑r, 1, Dz ↑c / Dy ↑r) else (Dy ↑r, 0, 1)
    split_ifs with h
    --> h : ↑c < Dnc  ⊢ 0 ≤ (Dy ↑r, 1, Dz ↑c / Dy ↑r)
    · exact ⟨y, zero_le_one, div_nonneg (by simpa [Eval, Elabels, h.not_ge, Nat.lt_succ_iff] using ok.val_nonneg 1 (c + 1)) y⟩
    --> h : ¬↑c < Dnc  ⊢ 0 ≤ (Dy ↑r, 0, 1)
    · exact ⟨y, le_rfl, zero_le_one⟩

theorem es_ge {m : ℕ} {x : Fin m → Msg} (h : ∀ i, 0 ≤ x i) (k : ℕ) : 0 ≤ es k x :=
  sum_nonneg fun _ _ => prod_nonneg fun i _ => ite_nonneg (mul_nonneg (h i).1 (h i).2.2) (h i).2.1

theorem Z_ge {m n : ℕ} {x : Fin m → Msg} {y : Fin n → Msg} {δ : ℝ} (d : 0 ≤ δ) (h : ∀ i, 0 ≤ x i) (k : ∀ i, 0 ≤ y i) :
    δ ^ 2 * es 0 x * es 0 y ≤ Z0 δ (x, y) ∧ Z0 0 (x, y) ≤ Z0 δ (x, y) ∧ 0 ≤ Z1 δ (x, y) ∧ Z1 0 (x, y) ≤ Z1 δ (x, y) := by
  have := es_ge h 0; have := es_ge h 1; have := es_ge h 2; have := es_ge k 0; have := es_ge k 1; have := es_ge k 2
  --> this✝⁴ : 0 ≤ es 0 x;  this✝³ : 0 ≤ es 1 x;  this✝² : 0 ≤ es 2 x;  this✝¹ : 0 ≤ es 0 y
  --> this✝ : 0 ≤ es 1 y;  this : 0 ≤ es 2 y
  simp only [Z0, Z1]
  refine ⟨sub_nonneg.1 ?_, by gcongr, by positivity, by gcongr⟩
  --> ⊢ 0 ≤ (es 2 x + δ * es 1 x + δ ^ 2 * es 0 x) * es 0 y + es 0 x * (es 2 y + δ * es 1 y + δ ^ 2 * es 0 y) - δ ^ 2 * es 0 x * es 0 y
  ring_nf
  --> ⊢ 0 ≤ es 2 x * es 0 y + δ * es 1 x * es 0 y + δ * es 0 x * es 1 y + δ ^ 2 * es 0 x * es 0 y + es 0 x * es 2 y
  positivity

theorem den_gt {m n : ℕ} {x : Fin m → ℝ} {y : Fin n → ℝ} {δ γ : ℝ} (d : 0 < δ) (g : 0 ≤ γ) (h : ∀ i, 0 ≤ x i) (k : ∀ i, 0 ≤ y i) :
    0 < Z0 δ (bare ∘ x, bare ∘ y) + γ * Z1 δ (bare ∘ x, bare ∘ y) ∧
      Z0 0 (bare ∘ x, bare ∘ y) + γ * Z1 0 (bare ∘ x, bare ∘ y) ≤ Z0 δ (bare ∘ x, bare ∘ y) + γ * Z1 δ (bare ∘ x, bare ∘ y) := by
  obtain ⟨a, b, c, e⟩ := Z_ge (x := bare ∘ x) (y := bare ∘ y) d.le (fun i => ⟨h i, zero_le_one⟩) fun i => ⟨k i, zero_le_one⟩
  --> a : δ ^ 2 * es 0 (bare ∘ x) * es 0 (bare ∘ y) ≤ Z0 δ (bare ∘ x, bare ∘ y)
  --> b : Z0 0 (bare ∘ x, bare ∘ y) ≤ Z0 δ (bare ∘ x, bare ∘ y);  c : 0 ≤ Z1 δ (bare ∘ x, bare ∘ y)
  --> e : Z1 0 (bare ∘ x, bare ∘ y) ≤ Z1 δ (bare ∘ x, bare ∘ y)
  exact ⟨add_pos_of_pos_of_nonneg (a.trans_lt' (by simp [es, bare, d])) (mul_nonneg g c), by gcongr⟩

end

end GT.Eng

end

section -- Gen2.Law.Lap


/-! The program evaluates the closed form. -/

namespace GT.Law
open MeasureTheory Finset Real Numerics
open Complex (I)
open scoped NNReal

noncomputable section

def cx (h : ℕ) (f : ℕ → ℝ) : ℂ := ⟨f 0, Lsgn h * f 1⟩

def soe : Soe (ℕ × ℕ) :=
  ⟨fun n => range 2 ×ˢ range (Lnk n), fun n k => cx k.1 (Lsoe n k.2), fun n k => cx k.1 (Lsoe n k.2 <| · + 2)⟩

theorem Lsgn_cases (h) : Lsgn h = 1 ∨ Lsgn h = -1 := ite_eq_or_eq ..

@[simp] theorem abs_Lsgn (h) : |Lsgn h| = 1 := (abs_eq zero_le_one).2 (Lsgn_cases h)

def gauss (n : ℕ) (z : ℂ) : ℂ := .exp ((Lx 1695 / 2 - Lz n - z / 2) * z) -
  ∑ k ∈ soe.K n, soe.a n k * .exp ((Lx 1695 / 2 - soe.l n k) * z)

theorem gauss_eq (n) (s : ℝ) : gauss n s = exp (Lx 1695 / 2 * s) *
    (exp (-(s * s / 2 + Lz n * s)) - ∑ k ∈ soe.K n, soe.a n k * .exp (-soe.l n k * s)) := by
  push_cast [gauss, mul_sub, mul_sum, mul_left_comm _ (soe.a _ _), ← Complex.exp_add]
  --> ⊢ Complex.exp ((↑(Lx 1695) / 2 - ↑(Lz n) - ↑s / 2) * ↑s) - ∑ k ∈ soe.K n, soe.a n k * Complex.exp ((↑(Lx 1695) / 2 - soe.l n k) * ↑s) = Complex.exp (↑(Lx 1695) / 2 * ↑s + -(↑s * ↑s / 2 + ↑(Lz n) * ↑s)) - ∑ x ∈ soe.K n, soe.a n x * Complex.exp (↑(Lx 1695) / 2 * ↑s + -soe.l n x * ↑s)
  simp only [sub_mul, neg_mul, ← sub_eq_add_neg]; /-> ⊢ Complex.exp (↑(Lx 1695) / 2 * ↑s - ↑(Lz n) * ↑s - ↑s / 2 * ↑s) - ∑ x ∈ soe.K n, soe.a n x * Complex.exp (↑(Lx 1695) / 2 * ↑s - soe.l n x * ↑s) = Complex.exp (↑(Lx 1695) / 2 * ↑s - (↑s * ↑s / 2 + ↑(Lz n) * ↑s)) - ∑ x ∈ soe.K n, soe.a n x * Complex.exp (↑(Lx 1695) / 2 * ↑s - soe.l n x * ↑s) -/ ring_nf

theorem Lgauss_eq (n) (s : ℝ) : gauss n s = Lgauss n s := by
  rw [gauss_eq, Lgauss, Complex.ofReal_mul, Complex.ofReal_sub, mul_sum, Complex.ofReal_sum, soe, sum_product_right]
  congr! 3
  --> a✝ : x✝ ∈ range (Lnk n)
  --> ⊢ ∑ x ∈ range 2, { K := fun n => range 2 ×ˢ range (Lnk n), a := fun n k => cx k.1 (Lsoe n k.2), l := fun n k => cx k.1 fun x => Lsoe n k.2 (x + 2) }.a n (x, x✝) * Complex.exp (-{ K := fun n => range 2 ×ˢ range (Lnk n), a := fun n k => cx k.1 (Lsoe n k.2), l := fun n k => cx k.1 fun x => Lsoe n k.2 (x + 2) }.l n (x, x✝) * ↑s) = ↑(2 * Lrot 0 (Lsoe n x✝ 0) (Lsoe n x✝ 1) (-Lsoe n x✝ 2 * s) (-Lsoe n x✝ 3 * s))
  apply Complex.ext <;> simp [-Complex.ofReal_mul, sum_range_succ, cx, Lsgn, Lrot, Lmul, Complex.exp_re, Complex.exp_im] <;> ring

def Cond (t n : ℕ) : Prop := n < 2760 ∧ (n = 1695 ∨ (n + t) % 2 = 0 ∧ n < t + 1464)

def Raw (t n : ℕ) (z : ℂ) : Prop := n < 2760 ∧ ∀ k ∈ soe.K n,
  cx k.1 (Lraw k.1 t (Lfst n + k.2)) = z * (soe.a n k * (soe.Ψ ww t n k).exp)

def quad (c : ℝ≥0) (p : St × St) : ℂ := (∑ t ∈ range 1296, (lapF t c p.1 * lapF t 0 p.2 : ℂ)) * 4⁻¹

theorem bm_term (t c) : BM fun p : St × St => (lapF t c p.1 * lapF t 0 p.2 : ℂ) :=
  .mul (.ofReal (bm_lapF t c).comp) (.ofReal (bm_lapF t 0).comp)

theorem bm_quad (c) : BM (quad c) := .mul (.sum _ (bm_term · c)) (.const _)

theorem sum_le_324 {f : ℕ → ℂ} {e} (h : ∀ t < 1296, ‖f t‖ ≤ e) : ‖(∑ t ∈ range 1296, f t) * 4⁻¹‖ ≤ 324 * e := by
  grw [norm_mul, norm_sum_le_of_le _ fun t ht => h t (mem_range.1 ht)]; simp; /-> ⊢ 1296 * e * 4⁻¹ ≤ 324 * e -/ linarith

theorem quad_le (c p) : ‖quad c p‖ ≤ 324 * (1 * 1) := sum_le_324 fun t _ => by
  --> ⊢ ‖↑(lapF t c p.1) * ↑(lapF t 0 p.2)‖ ≤ 1 * 1
  apply norm_mul_le_of_le <;> exact (Complex.norm_of_nonneg (lapF_mem ..).1).trans_le (lapF_mem ..).2

variable (H : LawFacts) {t n c : ℕ} {k : ℕ × ℕ} {z : ℂ}
include H

theorem soe_ok (n) (hn : n ∈ Ico 1695 2760) : soe.Ok n := by
  obtain ⟨a, b, c, d⟩ := (H.1.2.2.2.2.1 n (mem_Ico.1 hn).2).resolve_left (by have := mem_Ico.1 hn; /-> this : 1695 ≤ n ∧ n < 2760  ⊢ ¬n < 1695 -/ omega)
  --> a : ∀ i < Lspan n + 41, |Lgauss n ((↑i - 20) / Lrate n)| ≤ 6e-18
  --> b : 63 ≤ (↑(Lspan n) / Lrate n / 2 + Lz n - Lx 1695 / 2) * (↑(Lspan n) / Lrate n)
  --> c : ∑ k ∈ range (Lnk n), (|Lsoe n k 0| + |Lsoe n k 1|) ≤ 1000000000
  --> d : ∀ k < Lnk n, 63 ≤ (Lsoe n k 2 - Lx 1695 / 2) * (↑(Lspan n) / Lrate n) ∧ Lsoe n k 2 - Lx 1695 / 2 + |Lsoe n k 3| ≤ Lrate n / 11
  replace d (k) (hk : k ∈ soe.K n) := d k.2 (mem_range.1 (mem_product.1 hk).2)
  --> d : ∀ k ∈ soe.K n, 63 ≤ (Lsoe n k.2 2 - Lx 1695 / 2) * (↑(Lspan n) / Lrate n) ∧ Lsoe n k.2 2 - Lx 1695 / 2 + |Lsoe n k.2 3| ≤ Lrate n / 11
  have z0 : 0 ≤ Lz n := by unfold Lz Lx; /-> ⊢ 0 ≤ if n = 1695 then 0 else rexp (↑n / 8 - 210) -/ positivity
  have r0 : 0 < Lrate n := by unfold Lrate; /-> ⊢ 0 < 12 * (Lz n + 16) -/ positivity
  have T0 : 0 ≤ Lspan n / Lrate n := by positivity
  have P {x} (h : 63 ≤ x * (Lspan n / Lrate n)) : 0 ≤ x := (pos_of_mul_pos_left (by linarith) T0).le
  have A : ∑ k ∈ soe.K n, ‖soe.a n k‖ ≤ 2e9 := by
    grw [sum_le_sum fun _ _ => Complex.norm_le_abs_re_add_abs_im _]
    --> ⊢ ∑ i ∈ soe.K n, (|(soe.a n i).re| + |(soe.a n i).im|) ≤ 2e9
    simp [soe, sum_product, cx]; /-> ⊢ 2 * ∑ x ∈ range (Lnk n), (|Lsoe n x 0| + |Lsoe n x 1|) ≤ 2e9 -/ linarith
  have B (z : ℂ) (m m' : ℝ) (h : (Lx 1695 / 2 - Lz n - z.re / 2) * z.re + z.im ^ 2 / 2 ≤ m)
      (h' : ∀ k ∈ soe.K n, (Lx 1695 / 2 - Lsoe n k.2 2) * z.re + |Lsoe n k.2 3| * |z.im| ≤ m') :
      ‖gauss n z‖ ≤ exp m + 2e9 * exp m' := by
    grw [← A, sum_mul]
    --> ⊢ ‖gauss n z‖ ≤ rexp m + ∑ i ∈ soe.K n, ‖soe.a n i‖ * rexp m'
    refine norm_sub_le_of_le ?_ (norm_sum_le_of_le _ fun k hk => norm_mul_le_of_le le_rfl ?_)
    --> ⊢ ‖Complex.exp ((↑(Lx 1695) / 2 - ↑(Lz n) - z / 2) * z)‖ ≤ rexp m
    · simp [Complex.norm_exp]; /-> ⊢ (Lx 1695 / 2 - Lz n - z.re / 2) * z.re + z.im / 2 * z.im ≤ m -/ linarith
    --> k : ℕ × ℕ;  hk : k ∈ soe.K n  ⊢ ‖Complex.exp ((↑(Lx 1695) / 2 - soe.l n k) * z)‖ ≤ rexp m'
    · grw [← h' k hk]; /-> ⊢ … ≤ rexp ((Lx 1695 / 2 - Lsoe n k.2 2) * z.re + |Lsoe n k.2 3| * |z.im|) -/ simpa [Complex.norm_exp, soe, cx] using le_abs_self (Lsgn k.1 * Lsoe n k.2 3 * z.im)
  refine ⟨fun k hk => sub_nonneg.1 (P (d k hk).1), A, fun s s0 => le_of_eq_of_le (b := ‖gauss n s‖) ?_ ?_⟩
  --> s : ℝ;  s0 : s ≥ 0
  --> ⊢ rexp (xx 1695 / 2 * s) * ‖↑(rexp (-(s * s / 2 + zz n * s))) - ∑ k ∈ soe.K n, soe.a n k * Complex.exp (-soe.l n k * ↑s)‖ = ‖gauss n ↑s‖
  · rw [gauss_eq, norm_mul, Complex.norm_of_nonneg (exp_nonneg _)]; /-> ⊢ … = rexp (Lx 1695 / 2 * s) * ‖↑(rexp (-(s * s / 2 + Lz n * s))) - ∑ k ∈ soe.K n, soe.a n k * Complex.exp (-soe.l n k * ↑s)‖ -/ rfl
  --> s : ℝ;  s0 : s ≥ 0  ⊢ ‖gauss n ↑s‖ ≤ 31e-18
  rcases le_total (Lspan n / Lrate n) s with h | h
  --> h : ↑(Lspan n) / Lrate n ≤ s
  · grw [B s (-63) (-63) (by simp; nlinarith only [P b, b, h, T0]) fun k hk => by simp; /-> k : ℕ × ℕ;  hk : k ∈ soe.K n  ⊢ (Lx 1695 / 2 - Lsoe n k.2 2) * s ≤ -63 -/ nlinarith only [h, (d k hk).1, P (d k hk).1],
      exp_le (c := 1e-27) 63]
    --> ⊢ 1e-27 + 2e9 * 1e-27 ≤ 31e-18
    norm_num
  --> h : s ≤ ↑(Lspan n) / Lrate n
  refine (Gain.small (R := 48) (η := 2e-33) (B := 3 ^ 19 + 2e9 * 3 ^ 9) (ε := 6e-18) (by decide +kernel)
    (-20 / Lrate n) _ (inv_pos.2 r0) (by field_simp; nlinarith only [s0, r0]) (fun z h1 h2 => ⟨by unfold gauss; fun_prop, ?_⟩)
    fun i hi => ?_).trans (by norm_num)
  swap
  --> i : ℕ;  hi : -20 / Lrate n + ↑i * (Lrate n)⁻¹ ≤ s + 41 / 2 * (Lrate n)⁻¹
  --> ⊢ ‖gauss n ↑(-20 / Lrate n + ↑i * (Lrate n)⁻¹)‖ ≤ 6e-18
  · grw [Lgauss_eq, Complex.norm_real, norm_eq_abs, ← a i (by grw [h] at hi; field_simp at hi; rify; /-> hi : (-20 + ↑i) * 2 ≤ ↑(Lspan n) * 2 + 41  ⊢ ↑i < ↑(Lspan n) + 41 -/ linarith)]
    --> ⊢ |Lgauss n (-20 / Lrate n + ↑i * (Lrate n)⁻¹)| ≤ |Lgauss n ((↑i - 20) / Lrate n)|
    ring_nf; /-> ⊢ |Lgauss n (-((Lrate n)⁻¹ * 20) + (Lrate n)⁻¹ * ↑i)| ≤ |Lgauss n (-((Lrate n)⁻¹ * 20) + (Lrate n)⁻¹ * ↑i)| -/ rfl
  --> z : ℂ;  h1 : |z.im| ≤ ↑48 * (Lrate n)⁻¹;  h2 : |z.re - s| ≤ (↑48 + 41) * (Lrate n)⁻¹
  --> ⊢ ‖gauss n z‖ ≤ 3 ^ 19 + 2e9 * 3 ^ 9
  have r1 := inv_pos.2 r0
  --> r1 : 0 < (Lrate n)⁻¹
  have r2 := mul_inv_cancel₀ r0.ne'
  --> r2 : Lrate n * (Lrate n)⁻¹ = 1
  generalize (Lrate n)⁻¹ = r at *
  --> r : ℝ;  h1 : |z.im| ≤ ↑48 * r;  h2 : |z.re - s| ≤ (↑48 + 41) * r;  r1 : 0 < r;  r2 : Lrate n * r = 1
  norm_num at h1 h2
  --> h1 : |z.im| ≤ 48 * r;  h2 : |z.re - s| ≤ 89 * r
  have h3 : -89 * r ≤ z.re := by linarith [abs_le.1 h2]
  grw [B z 19 9, exp_le' 19, exp_le' 9]
  --> ⊢ (Lx 1695 / 2 - Lz n - z.re / 2) * z.re + z.im ^ 2 / 2 ≤ 19
  · have x1 : Lx 1695 ≤ _ := exp_le' 2
    --> x1 : Lx 1695 ≤ 3 ^ 2
    have x0 : 0 ≤ Lx 1695 := exp_nonneg _
    rw [Lrate] at r2
    --> r2 : 12 * (Lz n + 16) * r = 1
    grw [← sq_abs, show |z.im| ≤ 1 by nlinarith only [h1, r1, r2, z0]]
    --> ⊢ (Lx 1695 / 2 - Lz n - z.re / 2) * z.re + 1 ^ 2 / 2 ≤ 19
    nlinarith only [sq_nonneg (z.re - Lx 1695 / 2), x0, x1, h3, z0, r1, r2]
  --> ⊢ ∀ k ∈ soe.K n, (Lx 1695 / 2 - Lsoe n k.2 2) * z.re + |Lsoe n k.2 3| * |z.im| ≤ 9
  · intro k hk
    --> k : ℕ × ℕ;  hk : k ∈ soe.K n
    nlinarith only [P (d k hk).1, (d k hk).2, h1, h3, r1, r2, abs_nonneg (Lsoe n k.2 3)]

theorem sum_Lpos {a b : ℕ} (f : ℕ → ℝ) (h : a ≤ b) (hf : ∀ i < 732, a / 2 ≤ i → ww i = 0 ∨ b / 2 ≤ i → f i = 0) :
    ∑ j ∈ range (Lcut b - Lcut a), f (Lpos (Lcut a + j)) = ∑ i ∈ range 732, if a / 2 ≤ i then f i else 0 := by
  have (m) (h : min 732 (a / 2) ≤ m) : m ≤ 732 →
      Lcut a ≤ Lcnt m ∧ ∑ j ∈ Ico (Lcut a) (Lcnt m), f (Lpos j) = ∑ i ∈ Ico (min 732 (a / 2)) m, f i := by
    induction m, h using Nat.le_induction with
    --> h : a ≤ b
    --> ⊢ min 732 (a / 2) ≤ 732 → Lcut a ≤ Lcnt (min 732 (a / 2)) ∧ ∑ j ∈ Ico (Lcut a) (Lcnt (min 732 (a / 2))), f (Lpos j) = ∑ i ∈ Ico (min 732 (a / 2)) (min 732 (a / 2)), f i
    | base => simp [Lcut]
    | succ m h ih =>
      --> ih : m ≤ 732 → Lcut a ≤ Lcnt m ∧ ∑ j ∈ Ico (Lcut a) (Lcnt m), f (Lpos j) = ∑ i ∈ Ico (min 732 (a / 2)) m, f i
      --> ⊢ m + 1 ≤ 732 → Lcut a ≤ Lcnt (m + 1) ∧ ∑ j ∈ Ico (Lcut a) (Lcnt (m + 1)), f (Lpos j) = ∑ i ∈ Ico (min 732 (a / 2)) (m + 1), f i
      intro hm
      --> hm : m + 1 ≤ 732
      obtain ⟨l, e⟩ := ih (by omega)
      --> l : Lcut a ≤ Lcnt m;  e : ∑ j ∈ Ico (Lcut a) (Lcnt m), f (Lpos j) = ∑ i ∈ Ico (min 732 (a / 2)) m, f i
      rcases H.1.2.1.2 m hm with ⟨c, d⟩ | ⟨c, d⟩ <;> rw [c, sum_Ico_succ_top h, ← e] <;> refine ⟨by omega, ?_⟩
      --> c : Lcnt (m + 1) = Lcnt m + 1;  d : Lpos (Lcnt m) = m
      --> ⊢ ∑ j ∈ Ico (Lcut a) (Lcnt m + 1), f (Lpos j) = ∑ j ∈ Ico (Lcut a) (Lcnt m), f (Lpos j) + f m
      · rw [sum_Ico_succ_top l, d]
      --> c : Lcnt (m + 1) = Lcnt m;  d : Lw 0 m = 0 ∧ Lw 1 m = 0
      --> ⊢ ∑ j ∈ Ico (Lcut a) (Lcnt m), f (Lpos j) = ∑ j ∈ Ico (Lcut a) (Lcnt m), f (Lpos j) + f m
      · rw [hf m hm (by omega) (.inl (Complex.ext d.1 d.2)), add_zero]
  rw [← sum_Ico_eq_sum_range (f <| Lpos ·), Lcut.eq_1 b, (this _ (by omega) (by omega)).2, ← sum_filter]
  --> ⊢ ∑ i ∈ Ico (min 732 (a / 2)) (min 732 (b / 2)), f i = ∑ a ∈ range 732 with a / 2 ≤ a, f a
  exact sum_subset (by grind) fun i _ _ => hf i (by grind) (by grind) (.inr (by grind))

theorem decode (hn : n < 2760) (hk : k ∈ soe.K n) : Len (Lfst n + k.2) = n ∧ Lek (Lfst n + k.2) = k.2 :=
  H.1.2.2.2.1 n hn _ (mem_range.1 (mem_product.1 hk).2)

theorem psi_eq (hn : n < 2760) (hk : k ∈ soe.K n) (i) :
    soe.ψ t n k (some i) = cx k.1 (Lpsi (Lfst n + k.2) (t + 2 * i)) := by
  simp only [Soe.ψ, cx, Lpsi, one_ne_zero, reduceIte, decode H hn hk, Atom.n, Option.elim_some, show Atom.x t i = Lx (t + 2 * i) from rfl]
  rcases Lsgn_cases k.1 with e | e <;> split_ifs <;> simp [Complex.ext_iff, soe, cx, e, sq, Complex.exp_re, Complex.exp_im]

theorem term_eq (hn : Cond t n) (hk : k ∈ soe.K n) (a b) :
    cx k.1 (Lterm k.1 t n k.2 a b) = ⟨a, Lsgn k.1 * b⟩ * (soe.a n k * (soe.Ψ ww t n k).exp) := by
  have d := (decode H hn.1 hk).1
  --> d : Len (Lfst n + k.2) = n
  have s r p (h : r < 2) : Lsum (Lfst n + k.2) t r p = ∑ i : Fin 732, Lw r i * Lpsi (Lfst n + k.2) (t + 2 * i) p := by
    simpa [Lsum, d, hn.2, show Lcut 0 = 0 from H.1.2.1.1, sum_range (n := 732)] using
      sum_Lpos H (fun i => Lw r i * Lpsi (Lfst n + k.2) (t + 2 * i) p) (Nat.zero_le (3392 - n - t)) fun i _ _ e =>
        mul_eq_zero.2 (e.imp (fun e => by injection e; interval_cases r <;> assumption) fun _ => if_neg (by omega))
  have : soe.Ψ ww t n k = let S := Lsum (Lfst n + k.2) t
      ⟨S 0 0 - Lsgn k.1 * S 1 1 - Lmass 0, Lsgn k.1 * (S 0 1 + Lsgn k.1 * S 1 0 - Lsgn k.1 * Lmass 1)⟩ := by
    rcases Lsgn_cases k.1 with e | e <;> apply Complex.ext <;>
      simp [Soe.Ψ, psi_eq H hn.1 hk, s, cx, ww, e, Lmass, sum_range, mul_sub, sum_add_distrib]
    --> e : Lsgn k.1 = -1
    --> ⊢ -∑ x, Lw 0 ↑x * Lpsi (Lfst n + k.2) (t + 2 * ↑x) 1 + ∑ x, Lw 1 ↑x * Lpsi (Lfst n + k.2) (t + 2 * ↑x) 0 - ∑ x, Lw 1 ↑x = -∑ x, Lw 1 ↑x + (∑ x, Lw 1 ↑x * Lpsi (Lfst n + k.2) (t + 2 * ↑x) 0 + -∑ i, Lw 0 ↑i * Lpsi (Lfst n + k.2) (t + 2 * ↑i) 1)
    ring
  rw [this]
  --> ⊢ cx k.1 (Lterm k.1 t n k.2 a b) = { re := a, im := Lsgn k.1 * b } * (soe.a n k * Complex.exp (let S := Lsum (Lfst n + k.2) t; { re := S 0 0 - Lsgn k.1 * S 1 1 - Lmass 0, im := Lsgn k.1 * (S 0 1 + Lsgn k.1 * S 1 0 - Lsgn k.1 * Lmass 1) }))
  rcases Lsgn_cases k.1 with e | e <;> apply Complex.ext <;>
    simp [-neg_sub, -neg_add_rev, cx, soe, Lterm, Lrot, Lmul, e, Complex.exp_re, Complex.exp_im] <;> ring

theorem raw_one (t) : Raw t 1695 1 := ⟨by simp, fun k hk => by
  --> ⊢ cx k.1 (Lraw k.1 t (Lfst 1695 + k.2)) = 1 * (soe.a 1695 k * Complex.exp (soe.Ψ ww t 1695 k))
  have := decode H (by simp) hk
  --> this : Len (Lfst 1695 + k.2) = 1695 ∧ Lek (Lfst 1695 + k.2) = k.2
  rw [show (1 : ℂ) = ⟨1, Lsgn k.1 * 0⟩ by simp; rfl, ← term_eq H (by simp [Cond]) hk]
  --> ⊢ cx k.1 (Lraw k.1 t (Lfst 1695 + k.2)) = cx k.1 (Lterm k.1 t 1695 k.2 1 0)
  simp [cx, Lraw, this]⟩

theorem raw_ww {i} (ht : t < 1296) (hi : i < 732) (h : 1695 < t + 2 * i) : Raw t (t + 2 * i) (ww i) := by
  refine ⟨by omega, fun k hk => ?_⟩
  --> k : ℕ × ℕ;  hk : k ∈ soe.K (t + 2 * i)
  --> ⊢ cx k.1 (Lraw k.1 t (Lfst (t + 2 * i) + k.2)) = ww i * (soe.a (t + 2 * i) k * Complex.exp (soe.Ψ ww t (t + 2 * i) k))
  have := decode H (by omega) hk
  --> this : Len (Lfst (t + 2 * i) + k.2) = t + 2 * i ∧ Lek (Lfst (t + 2 * i) + k.2) = k.2
  by_cases e : ww i = 0
  --> e : ww i = 0
  · simp [cx, Lraw, this, h.ne', Labs_eq, e]; rfl
  --> e : ¬ww i = 0
  rw [show ww i = ⟨Lw 0 i, Lsgn k.1 * (Lsgn k.1 * Lw 1 i)⟩ by grind [Lsgn, ww], ← term_eq H (by grind [Cond]) hk]
  --> ⊢ … = cx k.1 (Lterm k.1 t (t + 2 * i) k.2 (Lw 0 i) (Lsgn k.1 * Lw 1 i))
  simp [cx, Lraw, this, h.ne', Labs_eq, e, hi, show (t + 2 * i + t) % 2 = 0 by omega]

omit H in
theorem Raw.none (h : Raw t n z) :
    z * soe.Q ww t n {none} = ∑ h ∈ range 2, cx h fun p => ∑ k ∈ range (Lnk n), Lraw h t (Lfst n + k) p := by
  have this k : soe.ψ t n k .none = 1 := by simp [Soe.ψ, Atom.n, Atom.x]; linarith [h.1]
  simp only [Soe.Q, Soe.T, Multiset.map_singleton, Multiset.prod_singleton, this, mul_one, mul_sum]
  --> ⊢ ∑ i ∈ soe.K n, z * (soe.a n i * Complex.exp (soe.Ψ ww t n i)) = …
  rw [← sum_congr rfl h.2]
  --> ⊢ ∑ x ∈ soe.K n, cx x.1 (Lraw x.1 t (Lfst n + x.2)) = …
  simp [Complex.ext_iff, soe, sum_product, cx, mul_sum]

theorem pre_eq (ht : t < 1296) (h) : soe.lap ww t none = I * cx h (Lpre h t) := by
  rw [Soe.lap, ← one_mul (soe.Q ..), (raw_one H t).none, ← sum_filter,
    sum_congr rfl fun i hi => (raw_ww H ht (by grind) (by grind)).none]
  --> ⊢ (∑ h ∈ range 2, cx h fun p => ∑ k ∈ range (Lnk 1695), Lraw h t (Lfst 1695 + k) p) + ((∑ i ∈ range 732 with 1695 < t + 2 * i, ∑ h ∈ range 2, cx h fun p => ∑ k ∈ range (Lnk (t + 2 * i)), Lraw h t (Lfst (t + 2 * i) + k) p) + if 1695 < Atom.n t none then soe.Q ww t (Atom.n t none) 0 else 0) = I * cx h (Lpre h t)
  rcases Lsgn_cases h with e | e <;> refine Complex.ext_iff.2 ?_ <;>
    simp [cx, Lpre, e, Lnone, Atom.n, sum_range_succ _ 1, Lsgn.eq_1 0, Lsgn.eq_1 1, ← sum_filter, sum_add_distrib] <;> and_intros <;> ring

theorem Raw.read (ht : t < 1296) (h : Raw t n z) (c : Fin 732) :
    Lread t (t + 2 * c) n = (z * soe.Q ww t n {some c} * soe.lap ww t .none).im := by
  trans ∑ k ∈ soe.K n, (cx k.1 (Lraw k.1 t (Lfst n + k.2)) * cx k.1 (Lpsi (Lfst n + k.2) (t + 2 * c)) *
    (I * cx k.1 (Lpre k.1 t))).im
  --> ⊢ Lread t (t + 2 * ↑c) n = ∑ k ∈ soe.K n, (cx k.1 (Lraw k.1 t (Lfst n + k.2)) * cx k.1 (Lpsi (Lfst n + k.2) (t + 2 * ↑c)) * (I * cx k.1 (Lpre k.1 t))).im
  · rw [soe, sum_product_right]
    --> ⊢ Lread t (t + 2 * ↑c) n = ∑ y ∈ range (Lnk n), ∑ x ∈ range 2, (cx (x, y).1 (Lraw (x, y).1 t (Lfst n + (x, y).2)) * cx (x, y).1 (Lpsi (Lfst n + (x, y).2) (t + 2 * ↑c)) * (I * cx (x, y).1 (Lpre (x, y).1 t))).im
    exact sum_congr rfl fun k _ => by simp [Lamp, sum_range_succ, Lmul, cx, Lsgn]; /-> k : ℕ;  x✝ : k ∈ range (Lnk n)  ⊢ (long) -/ ring
  --> ⊢ ∑ k ∈ soe.K n, (cx k.1 (Lraw k.1 t (Lfst n + k.2)) * cx k.1 (Lpsi (Lfst n + k.2) (t + 2 * ↑c)) * (I * cx k.1 (Lpre k.1 t))).im = …
  rw [Soe.Q, Soe.T, mul_sum, sum_mul, Complex.im_sum]
  --> ⊢ … = ∑ i ∈ soe.K n, (z * (soe.a n i * Complex.exp (soe.Ψ ww t n i) * (Multiset.map (soe.ψ t n i) {some c}).prod) * soe.lap ww t Option.none).im
  refine sum_congr rfl fun k hk => congrArg _ ?_
  --> k : ℕ × ℕ;  hk : k ∈ soe.K n
  --> ⊢ … * (I * cx k.1 (Lpre k.1 t)) = z * (soe.a n k * Complex.exp (soe.Ψ ww t n k) * (Multiset.map (soe.ψ t n k) {some c}).prod) * soe.lap ww t Option.none
  simp [h.2 k hk, psi_eq H h.1 hk, ← pre_eq H ht, mul_assoc]

theorem Llap_eq (ht : t < 1296) (c : Fin 732) : Llap t c = (soe.lap ww t c * soe.lap ww t none).im := by
  have z n (h : 3391 ≤ t + 2 * c + n) : soe.Q ww t n {some c} = 0 := Soe.T_eq_zero (i := c) (by simp) h _
  rw [Llap, Soe.lap, show Atom.n t c = t + 2 * c from rfl]
  by_cases h : t + 2 * c < 1696
  --> h : t + 2 * ↑c < 1696  ⊢ (long)
  · rw [if_pos h, if_neg (by omega), add_zero, add_mul, Complex.add_im, (raw_one H t).read H ht, one_mul, sum_mul,
      Complex.im_sum, sum_Lpos H (fun i => Lread t (t + 2 * c) (t + 2 * i)) (by omega)]
    --> ⊢ ((soe.Q ww t 1695 {some c} * soe.lap ww t none).im + ∑ i ∈ range 732, if (1697 - t) / 2 ≤ i then Lread t (t + 2 * ↑c) (t + 2 * i) else 0) = (soe.Q ww t 1695 {some c} * soe.lap ww t none).im + ∑ i ∈ range 732, ((if 1695 < t + 2 * i then ww i * soe.Q ww t (t + 2 * i) {some c} else 0) * soe.lap ww t none).im
    · congr! 2 with i hi
      --> i : ℕ;  hi : i ∈ range 732
      --> ⊢ (if (1697 - t) / 2 ≤ i then Lread t (t + 2 * ↑c) (t + 2 * i) else 0) = …
      split_ifs with _ l <;> try omega
      --> _ : (1697 - t) / 2 ≤ i;  l : 1695 < t + 2 * i
      --> ⊢ Lread t (t + 2 * ↑c) (t + 2 * i) = (ww i * soe.Q ww t (t + 2 * i) {some c} * soe.lap ww t none).im
      exacts [(raw_ww H ht (mem_range.1 hi) l).read H ht c, by simp]
    --> ⊢ ∀ i < 732, (1697 - t) / 2 ≤ i → ww i = 0 ∨ (3392 - (t + 2 * ↑c) - t) / 2 ≤ i → Lread t (t + 2 * ↑c) (t + 2 * i) = 0
    rintro i hi _ (e | e) <;> rw [(raw_ww H ht hi (by omega)).read H ht]
    --> i : ℕ;  hi : i < 732;  a✝ : (1697 - t) / 2 ≤ i;  e : ww i = 0
    --> ⊢ (ww i * soe.Q ww t (t + 2 * i) {some c} * soe.lap ww t none).im = 0
    exacts [by simp [e], by simp [z (t + 2 * i) (by omega)]]
  --> h : ¬t + 2 * ↑c < 1696  ⊢ (long)
  rw [if_neg h, if_pos (by omega), z _ (by omega), sum_eq_zero (s := range 732) (by grind), zero_add, zero_add,
    Soe.Q, Soe.T, sum_mul, Complex.im_sum, ← sum_product']
  --> ⊢ ∑ x ∈ range 2 ×ˢ range (Lnk (t + 2 * ↑c)), Lterm x.1 t (t + 2 * ↑c) x.2 (Lpre x.1 t 0) (Lpre x.1 t 1) 0 = ∑ i ∈ soe.K (t + 2 * ↑c), (soe.a (t + 2 * ↑c) i * Complex.exp (soe.Ψ ww t (t + 2 * ↑c) i) * (Multiset.map (soe.ψ t (t + 2 * ↑c) i) 0).prod * soe.lap ww t none).im
  refine sum_congr rfl fun k hk => (congrArg Complex.re (term_eq H (by grind [Cond]) hk _ _)).trans ?_
  --> k : ℕ × ℕ;  hk : k ∈ soe.K (t + 2 * ↑c)
  --> ⊢ ({ re := Lpre k.1 t 0, im := Lsgn k.1 * Lpre k.1 t 1 } * (soe.a (t + 2 * ↑c) k * Complex.exp (soe.Ψ ww t (t + 2 * ↑c) k))).re = (soe.a (t + 2 * ↑c) k * Complex.exp (soe.Ψ ww t (t + 2 * ↑c) k) * (Multiset.map (soe.ψ t (t + 2 * ↑c) k) 0).prod * soe.lap ww t none).im
  simp [pre_eq H ht k.1, cx]; ring

theorem quad_E [Big] (c : Fin 732) : |((lattice ww).two.E (quad (Atom.y c))).im - Lcdf c| ≤ 324 * (7e-17 * lift Lvar ^ 2) := by
  have T : 1 ≤ lift Lvar := one_le_exp (add_nonneg (le_sup_of_le_left (sub_nonneg.2
    (sum_le_sum fun i _ => Labs_eq i ▸ (ww i).re_le_norm))) (by norm_num))
  refine le_of_eq_of_le (congrArg _ ?_) ((Complex.abs_im_le_norm _).trans (sum_le_324 (f := fun t =>
    (lattice ww).two.E (fun p => lapF t (Atom.y c) p.1 * lapF t 0 p.2) - soe.lap ww t c * soe.lap ww t none) fun t ht => ?_))
  --> ⊢ … = ((∑ t ∈ range 1296, (((lattice ww).two.E fun p => ↑(lapF t (Atom.y (some c)) p.1) * ↑(lapF t 0 p.2)) - soe.lap ww t (some c) * soe.lap ww t none)) * 4⁻¹).im
  · unfold quad Lcdf
    --> ⊢ ((lattice ww).two.E fun p => (∑ t ∈ range 1296, …) * 4⁻¹).im - (∑ t ∈ range 1296, Llap t ↑c) / 4 = ((∑ t ∈ range 1296, (((lattice ww).two.E fun p => ↑(lapF t (Atom.y (some c)) p.1) * ↑(lapF t 0 p.2)) - …)) * 4⁻¹).im
    rw [CL.mul_const, (lattice_ok _).two.sum _ (bm_term · _), sum_congr rfl fun t ht => Llap_eq H (mem_range.1 ht) c]
    --> ⊢ ((∑ i ∈ range 1296, (lattice ww).two.E fun p => ↑(lapF i (Atom.y (some c)) p.1) * ↑(lapF i 0 p.2)) * 4⁻¹).im - (∑ t ∈ range 1296, (soe.lap ww t (some c) * soe.lap ww t none).im) / 4 = …
    simp [← div_eq_mul_inv, sub_div]
  --> t : ℕ;  ht : t < 1296
  --> ⊢ ‖((lattice ww).two.E fun p => ↑(lapF t (Atom.y (some c)) p.1) * ↑(lapF t 0 p.2)) - soe.lap ww t (some c) * soe.lap ww t none‖ ≤ 7e-17 * lift Lvar ^ 2
  have a (c : Atom) m (hm : m ∈ Icc slots (slots + 1)) :
      ‖((lattice ww).run (m + 1)).E (lapF t c.y ·) - soe.lap ww t c‖ ≤ 3.2e-17 * lift Lvar := by
    linarith [soe.lap_near ww t (soe_ok H) ht (sum_ww H) c m hm, lyap_one.pow_le (n := m + 1) (lattice_one H) (by grind)]
  have b c m (hm : m ∈ Icc slots (slots + 2)) : ‖((lattice ww).run m).E (lapF t c ·)‖ ≤ lift Lvar * 1 :=
    (((lattice_ok _).run _).norm_le lyap_one.bg fun _ => (Complex.norm_of_nonneg (lapF_mem ..).1).trans_le
      (lapF_mem ..).2).trans (lyap_one.le_lift (lattice_ok _) (lattice_one H) hm)
  have a' := a none (slots + 1) (by simp)
  --> a' : ‖(((lattice ww).run (slots + 1 + 1)).E fun x => ↑(lapF t (Atom.y none) x)) - soe.lap ww t none‖ ≤ 32e-18 * lift Lvar
  rw [show Atom.y none = 0 from rfl] at a'
  --> a' : ‖(((lattice ww).run (slots + 1 + 1)).E fun x => ↑(lapF t 0 x)) - soe.lap ww t none‖ ≤ 32e-18 * lift Lvar
  grw [CL.two, CL.prod_mul _ _ (fun p => (lapF t _ p : ℂ)) (lapF t 0 ·),
    show ∀ a b c d : ℂ, a * b - c * d = a * (b - d) + (a - c) * b - (a - c) * (b - d) by intros; /-> a✝ b✝ c✝ d✝ : ℂ  ⊢ a✝ * b✝ - c✝ * d✝ = a✝ * (b✝ - d✝) + (a✝ - c✝) * b✝ - (a✝ - c✝) * (b✝ - d✝) -/ ring,
    norm_sub_le, norm_add_le, norm_mul, norm_mul, norm_mul, a', a c _ (by simp), b _ _ (by simp), b _ _ (by simp)]
  --> ⊢ lift Lvar * 1 * (32e-18 * lift Lvar) + 32e-18 * lift Lvar * (lift Lvar * 1) + 32e-18 * lift Lvar * (32e-18 * lift Lvar) ≤ 7e-17 * lift Lvar ^ 2
  nlinarith

theorem log_near {x : ℝ} (h1 : -98 ≤ x) (h2 : x ≤ 160) :
    ‖(∑ t ∈ range 1296, Complex.exp (-.exp (t / 4 - 220 + x))) * 4⁻¹ + x - Lconst‖ ≤ 2e-15 := by
  obtain ⟨a, b⟩ := H.1.2.2.2.2.2.1
  --> a : |Lconst| ≤ 300;  b : ∀ i < 4520, |Llog i - Lconst| ≤ 2e-16
  refine (Gain.small (R := 24) (η := 2e-22) (B := 1000) (ε := 2e-16)
    (f := fun z => (∑ t ∈ range 1296, Complex.exp (-.exp (t / 4 - 220 + z))) * 4⁻¹ + z - Lconst) (by decide +kernel)
    (-100) (1 / 16) (by simp) (by linarith) (fun z z1 z2 => ⟨by fun_prop, ?_⟩) fun i hi => ?_).trans (by norm_num)
  --> z : ℂ;  z1 : |z.im| ≤ ↑24 * (1 / 16);  z2 : |z.re - x| ≤ (↑24 + 41) * (1 / 16)
  --> ⊢ ‖(∑ t ∈ range 1296, Complex.exp (-Complex.exp (↑t / 4 - 220 + z))) * 4⁻¹ + z - ↑Lconst‖ ≤ 1000
  · norm_num at z1 z2
    --> z1 : |z.im| ≤ 3 / 2;  z2 : |z.re - x| ≤ 65 / 16
    grw [norm_sub_le, norm_add_le, sum_le_324 (e := 1), Complex.norm_real, norm_eq_abs, a, z.norm_le_abs_re_add_abs_im]
    --> ⊢ 324 * 1 + (|z.re| + |z.im|) + 300 ≤ 1000
    · grind
    --> ⊢ ∀ t < 1296, ‖Complex.exp (-Complex.exp (↑t / 4 - 220 + z))‖ ≤ 1
    simpa [Complex.norm_exp, Complex.exp_re, exp_pos] using fun t (_ : t < 1296) =>
      cos_nonneg_of_mem_Icc (abs_le.1 (z1.trans (by linarith [pi_gt_three])))
  --> i : ℕ;  hi : -100 + ↑i * (1 / 16) ≤ x + 41 / 2 * (1 / 16)
  --> ⊢ ‖(∑ t ∈ range 1296, Complex.exp (-Complex.exp (↑t / 4 - 220 + ↑(-100 + ↑i * (1 / 16))))) * 4⁻¹ + ↑(-100 + ↑i * (1 / 16)) - ↑Lconst‖ ≤ 2e-16
  grw [← b i (by rify; linarith), ← norm_eq_abs, ← Complex.norm_real]
  --> ⊢ … ≤ ‖↑(Llog i - Lconst)‖
  push_cast [Llog, Lee]
  --> ⊢ ‖(∑ x ∈ range 1296, Complex.exp (-Complex.exp (↑x / 4 - 220 + (-100 + ↑i * (1 / 16))))) * 4⁻¹ + (-100 + ↑i * (1 / 16)) - ↑Lconst‖ ≤ ‖(∑ x ∈ range 1296, Complex.exp (-Complex.exp ((4 * ↑x + ↑i) / 16 - 320))) / 4 + (↑i / 16 - 100) - ↑Lconst‖
  exact le_of_eq (congrArg₂ (‖· + · - _‖) (by rw [div_eq_mul_inv (∑ _ ∈ _, _)]; congr! 5; ring) (by ring))

theorem quad_near {c : ℝ} {p : St × St} (hc : c ≤ 28) (h : 1 ≤ exp 49 * exp 49 * (p.1.2 + p.2.2))
    (k : huge p.1 < 1e20 ∧ huge p.2 < 1e20) : ‖quad (ex c) p + lz (ex c) p.2.2 p.1 - Lconst‖ ≤ 2e-15 := by
  have a : exp (-(49 + 49)) ≤ p.1.2 + ex c * p.1.1 + p.2.2 := by
    grw [exp_neg, exp_add, ← p.1.1.coe_nonneg]; field_simp; /-> ⊢ 1 ≤ rexp 49 ^ 2 * (↑p.1.2 + ↑(ex c) * 0 + ↑p.2.2) -/ linarith
  have b := (exp_pos _).trans_le a
  --> b : 0 < ↑p.1.2 + ↑(ex c) * ↑p.1.1 + ↑p.2.2
  refine le_of_eq_of_le ?_ (log_near H (x := lz (ex c) p.2.2 p.1) ((le_log_iff_exp_le b).2 (by grind))
    ((log_le_iff_le_exp b).2 ?_))
  --> ⊢ … = ‖(∑ t ∈ range 1296, Complex.exp (-Complex.exp (↑t / 4 - 220 + ↑(lz (ex c) p.2.2 p.1)))) * 4⁻¹ + ↑(lz (ex c) p.2.2 p.1) - ↑Lconst‖
  · unfold quad lapF
    --> ⊢ ‖(∑ t ∈ range 1296, ↑(rexp (-(rexp (↑t / 8 - 110) ^ 2 * ↑(step (ex c) p.1).2))) * ↑(rexp (-(rexp (↑t / 8 - 110) ^ 2 * ↑(step 0 p.2).2)))) * 4⁻¹ + ↑(lz (ex c) p.2.2 p.1) - ↑Lconst‖ = …
    congr! 5
    --> x✝ : ℕ;  a✝ : x✝ ∈ range 1296
    --> ⊢ ↑(rexp (-(rexp (↑x✝ / 8 - 110) ^ 2 * ↑(step (ex c) p.1).2))) * ↑(rexp (-(rexp (↑x✝ / 8 - 110) ^ 2 * ↑(step 0 p.2).2))) = Complex.exp (-Complex.exp (↑x✝ / 4 - 220 + ↑(lz (ex c) p.2.2 p.1)))
    rw [Complex.exp_add, ← Complex.ofReal_exp, lz, exp_log b]
    --> ⊢ … = Complex.exp (-(Complex.exp (↑x✝ / 4 - 220) * ↑(↑p.1.2 + ↑(ex c) * ↑p.1.1 + ↑p.2.2)))
    push_cast [step, ← Complex.exp_add, ← Complex.exp_nat_mul]; /-> ⊢ Complex.exp (-(Complex.exp (2 * (↑x✝ / 8 - 110)) * (↑↑p.1.2 + ↑↑(ex c) * ↑↑p.1.1)) + -(Complex.exp (2 * (↑x✝ / 8 - 110)) * (↑↑p.2.2 + 0 * ↑↑p.2.1))) = Complex.exp (-(Complex.exp (↑x✝ / 4 - 220) * (↑↑p.1.2 + ↑↑(ex c) * ↑↑p.1.1 + ↑↑p.2.2))) -/ ring_nf
  --> ⊢ ↑p.1.2 + ↑(ex c) * ↑p.1.1 + ↑p.2.2 ≤ rexp 160
  simp [huge] at k
  --> k : 1 + ↑p.1.1 / 1e22 + ↑p.1.2 / 1e44 < 1e20 ∧ 1 + ↑p.2.1 / 1e22 + ↑p.2.2 / 1e44 < 1e20
  grw [coe_ex, exp_le' 28 hc, ← pow_le_exp 160 (x := 160) le_rfl]
  --> ⊢ ↑p.1.2 + 3 ^ 28 * ↑p.1.1 + ↑p.2.2 ≤ 2.718 ^ 160
  linarith [p.1.1.coe_nonneg, p.1.2.coe_nonneg, p.2.1.coe_nonneg]

theorem dlg_near {c : ℝ} (hc : c ∈ Set.Icc (-64) 28) (p) : ‖dlg c (-64) 0 (ff p) - (quad (ex (-64)) p - quad (ex c) p)‖ ≤
    4e-15 * ((1 : St → ℝ) p.1 * (1 : St → ℝ) p.2) + 1000 * (bad 49 p.1 * bad 49 p.2) + 1e-17 * (huge p.1 * huge p.2) := by
  have h p : 1 ≤ huge p := le_min (by norm_num) (by rw [add_assoc]; simp; /-> p : St  ⊢ 0 ≤ ↑p.1 / 1e22 + ↑p.2 / 1e44 -/ positivity)
  have b := mul_nonneg ((lyap_bad 49).g0 p.1) ((lyap_bad 49).g0 p.2)
  --> b : 0 ≤ bad 49 p.1 * bad 49 p.2
  have m := mul_nonneg (sub_nonneg.2 (h p.1)) (sub_nonneg.2 (h p.2))
  --> m : 0 ≤ (huge p.1 - 1) * (huge p.2 - 1)
  dsimp only [Pi.one_apply]
  --> ⊢ … ≤ 4e-15 * (1 * 1) + 1000 * (bad 49 p.1 * bad 49 p.2) + 1e-17 * (huge p.1 * huge p.2)
  by_cases g : (Good 49 p.1 ∨ Good 49 p.2) ∧ huge p.1 < 1e20 ∧ huge p.2 < 1e20
  --> g : (Good 49 p.1 ∨ Good 49 p.2) ∧ huge p.1 < 1e20 ∧ huge p.2 < 1e20
  · have : 1 ≤ exp 49 * exp 49 * (p.1.2 + p.2.2) := by
      have (q : St) : 0 ≤ exp 49 * exp 49 * q.2 := by positivity
      rcases g.1 with ⟨a, b⟩ | ⟨a, b⟩ <;> grw [b] at a <;> push_cast at a <;> linarith [this p.1, this p.2]
    refine le_of_eq_of_le (congrArg _ ?_) ((norm_sub_le_of_le (quad_near H hc.2 this g.2)
      (quad_near H (hc.1.trans hc.2) this g.2)).trans (by linarith [h p.1, h p.2]))
    --> ⊢ … = quad (ex c) p + ↑(lz (ex c) p.2.2 p.1) - ↑Lconst - (quad (ex (-64)) p + ↑(lz (ex (-64)) p.2.2 p.1) - ↑Lconst)
    rw [dlg_ff (pos_of_mul_pos_right (α := ℝ) (one_pos.trans_le this) (by positivity))]
    --> ⊢ ↑(lz (ex c) p.2.2 p.1) - ↑(lz (ex (-64)) p.2.2 p.1) - (quad (ex (-64)) p - quad (ex c) p) = …
    ring
  --> g : ¬((Good 49 p.1 ∨ Good 49 p.2) ∧ huge p.1 < 1e20 ∧ huge p.2 < 1e20)
  grw [norm_sub_le, norm_sub_le, quad_le, quad_le, dlg_le hc.1, hc.2]
  --> ⊢ 28 - -64 + (324 * (1 * 1) + 324 * (1 * 1)) ≤ …
  simp only [not_and_or, not_or, not_lt] at g
  --> g : ¬Good 49 p.1 ∧ ¬Good 49 p.2 ∨ 1e20 ≤ huge p.1 ∨ 1e20 ≤ huge p.2
  rcases g.imp_left fun g => one_le_mul_of_one_le_of_one_le (one_le_bad g.1) (one_le_bad g.2) with g | g | g <;>
    linarith [h p.1, h p.2]

theorem im_near [Big] {c : ℕ} (h1 : 144 ≤ c) (h2 : c ≤ 512) :
    |((lattice ww).two.E fun p => dlg (c / 4 - 100) (-64) 0 (ff p)).im - (Lref - Lcdf c)| ≤ Lbase := by
  have hc : (c / 4 - 100 : ℝ) ∈ Set.Icc (-64) 28 := by rify at h1 h2; /-> h1 : 144 ≤ ↑c;  h2 : ↑c ≤ 512 -/ grind
  have k := lattice_ok ww
  --> k : (lattice ww).Ok
  have b {g χ} (h : Lyap g χ) (c) : BM fun p : St × St => c * (g p.1 * g p.2) := .mul (.const _) (.mul h.bg.comp h.bg.comp)
  have b1 c d := (b lyap_one c).add (b (lyap_bad 49) d)
  --> b1 : ∀ (c d : ℝ), BM fun x => c * (1 x.1 * 1 x.2) + d * (bad 49 x.1 * bad 49 x.2)
  have e {g χ x} (h : Lyap g χ) hx := h.two_le (x := x) h k hx hx
  --> e : ∀ {g : St → ℝ} {χ : ℝ≥0 → ℝ} {x : ℝ}, Lyap g χ → (lattice ww).abs.E χ ≤ unit x → ((lattice ww).two.abs.E fun p => g p.1 * g p.2) ≤ lift x * g 0 * (lift x * g 0)
  have a := k.two.norm_le ((b1 _ _).add (b lyap_huge _)) (dlg_near H hc)
  --> a : ‖(lattice ww).two.E fun x => dlg (↑c / 4 - 100) (-64) 0 (ff x) - (quad (ex (-64)) x - quad (ex (↑c / 4 - 100)) x)‖ ≤ (lattice ww).two.abs.E fun x => 4e-15 * (1 x.1 * 1 x.2) + 1000 * (bad 49 x.1 * bad 49 x.2) + 1e-17 * (huge x.1 * huge x.2)
  grw [k.two.abs.add (b1 _ _) (b lyap_huge _), k.two.abs.add (b lyap_one _) (b (lyap_bad _) _), CL.const_mul, CL.const_mul _ 1000,
    CL.const_mul _ 1e-17, e lyap_one (lattice_one H), e (lyap_bad _) (lattice_chi H _),
    e (x := Lbig) lyap_huge (lattice_le H lyap_huge (by norm_num)), ← Complex.abs_im_le_norm,
    k.two.sub ((bm_dlg (z := 0) hc.1).comp (f := ff)) ((bm_quad _).sub (bm_quad _)), k.two.sub (bm_quad _) (bm_quad _)] at a
  --> a : |(((lattice ww).two.E fun y => dlg (↑c / 4 - 100) (-64) 0 (ff y)) - ((lattice ww).two.E (quad (ex (-64))) - (lattice ww).two.E (quad (ex (↑c / 4 - 100))))).im| ≤ 4e-15 * (lift Lvar * 1 0 * (lift Lvar * 1 0)) + 1000 * (lift (Latom 49) * bad 49 0 * (lift (Latom 49) * bad 49 0)) + 1e-17 * (lift Lbig * huge 0 * (lift Lbig * huge 0))
  have q1 := quad_E H ⟨c, by omega⟩
  --> q1 : |((lattice ww).two.E (quad (Atom.y (some ⟨c, ⋯⟩)))).im - Lcdf ↑⟨c, ⋯⟩| ≤ 324 * (7e-17 * lift Lvar ^ 2)
  have q2 := quad_E H ⟨144, by omega⟩
  --> q2 : |((lattice ww).two.E (quad (Atom.y (some ⟨144, ⋯⟩)))).im - Lcdf ↑⟨144, ⋯⟩| ≤ 324 * (7e-17 * lift Lvar ^ 2)
  norm_num [Atom.y, bad, huge, abs_le, Lbase, Lref, show Lpow = lift from rfl] at a q1 q2 ⊢
  --> q1 : Lcdf c ≤ ((lattice ww).two.E (quad (ex (↑c / 4 - 100)))).im + 324 * (7 / 100000000000000000 * lift Lvar ^ 2) ∧ ((lattice ww).two.E (quad (ex (↑c / 4 - 100)))).im ≤ 324 * (7 / 100000000000000000 * lift Lvar ^ 2) + Lcdf c
  --> q2 : Lcdf 144 ≤ ((lattice ww).two.E (quad (ex (-64)))).im + 324 * (7 / 100000000000000000 * lift Lvar ^ 2) ∧ ((lattice ww).two.E (quad (ex (-64)))).im ≤ 324 * (7 / 100000000000000000 * lift Lvar ^ 2) + Lcdf 144
  --> ⊢ -(1000 * ((30 * lift (Latom 49)) ^ 2 + lift Lbig ^ 2 / 100000000000000000000)) ≤ … - (Lcdf 144 - Lcdf c) + 1 / 20000000000000 * lift Lvar ^ 2 ∧ ((lattice ww).two.E fun p => dlg (↑c / 4 - 100) (-64) 0 (ff p)).im ≤ 1 / 20000000000000 * lift Lvar ^ 2 + 1000 * ((30 * lift (Latom 49)) ^ 2 + lift Lbig ^ 2 / 100000000000000000000) + (Lcdf 144 - Lcdf c)
  constructor <;> linarith [sq_nonneg (lift Lvar)]

end
end GT.Law

end

section -- Gen2.Law.Main




/-! The model is valid, and its energy is what the program says. -/

namespace GT.Law
open MeasureTheory Finset Real Numerics

noncomputable section

variable {x y : ℝ}

theorem sigmoid_shift (h : x ≤ y) : exp (x - y) * sigmoid y ≤ sigmoid x := by
  simp only [sigmoid, exp_sub, exp_neg]; field_simp; /-> ⊢ rexp x + 1 ≤ rexp y + 1 -/ simpa

theorem Mix.Pos.shift {X : Mix} (h : X.Pos) (k : x ≤ y) : exp ((x - y) / 1.05) * X.m x ≤ X.m y := by
  rw [m, mul_sum]
  --> ⊢ ∑ i ∈ range X.n, rexp ((x - y) / 1.05) * (X.p i * ((X.u i - x) / 1.05).sigmoid) ≤ X.m y
  refine sum_le_sum fun i hi => le_of_eq_of_le (by ring_nf)
    (mul_le_mul_of_nonneg_left (sigmoid_shift (y := (X.u i - x) / 1.05) (by gcongr)) (h i hi))

theorem Mix.Ok.lip {X : Mix} (h : X.Ok) (x y) (k : x ≤ y) : X.m x ≤ X.m y + (y - x) := by
  grw [← h.pos.shift k, ← add_one_le_exp]
  --> ⊢ X.m x ≤ ((x - y) / 1.05 + 1) * X.m x + (y - x)
  · norm_num; /-> ⊢ X.m x ≤ ((x - y) / (21 / 20) + 1) * X.m x + (y - x) -/ nlinarith [h.pos.le_sum x, h.sum]
  --> ⊢ 0 ≤ X.m x
  · exact h.pos.nonneg x

def model (lam : ℝ) (nc D : ℕ) : DE.Model := (mix Lh).model Lbeta lam Lcells nc D

def tt (i : ℕ) : ℝ := Lbeta * (i * (18 / Lcells))

def kk (i n : ℕ) : ℝ := let y := Lroad i * exp (n / 8 - 296); y / (1 + y) ^ 2

def TT (s : ℕ) (f : ℕ → ℝ) : ℝ := (∑ i ∈ range 2368, Lg s i * ∑ j ∈ range 2368, Lg 0 j * f (i + j)) / 64

theorem m_add (x) : (mix (Lp 0 + Lp 1)).m x = Lmix 0 x + Lmix 1 x := by
  simp [mix_eq, Lmix, add_mul, sum_add_distrib]

theorem TT_eq (s i) : TT s (kk i) = let f := (mix (Lp 0 + Lp 1)).m
    trap2 (jj f f (tt i)) - 4 * s * trap2 (jj (mix (Lp 1)).m f (tt i)) := by
  have (a b : ℕ) : kk i (a + b) = ds (b / 8 - 148 + (a / 8 - 148 + -tt i)) := by
    trans ds (-tt i + ((a + b : ℕ) / 8 - 296))
    --> ⊢ kk i (a + b) = ds (-tt i + (↑(a + b) / 8 - 296))
    · rw [ds, sigmoid, sigmoid, neg_neg, exp_neg, exp_add]; simp only [kk, Lroad, tt]; /-> ⊢ rexp (-(Lbeta * (↑i * (18 / ↑Lcells)))) * rexp (↑(a + b) / 8 - 296) / (1 + rexp (-(Lbeta * (↑i * (18 / ↑Lcells)))) * rexp (↑(a + b) / 8 - 296)) ^ 2 = (1 + (rexp (-(Lbeta * (↑i * (18 / ↑Lcells)))) * rexp (↑(a + b) / 8 - 296))⁻¹)⁻¹ * (1 + rexp (-(Lbeta * (↑i * (18 / ↑Lcells)))) * rexp (↑(a + b) / 8 - 296))⁻¹ -/ field
    --> ⊢ ds (-tt i + (↑(a + b) / 8 - 296)) = ds (↑b / 8 - 148 + (↑a / 8 - 148 + -tt i))
    · push_cast; /-> ⊢ ds (-tt i + ((↑a + ↑b) / 8 - 296)) = ds (↑b / 8 - 148 + (↑a / 8 - 148 + -tt i)) -/ ring_nf
  simp only [TT, trap2, trap, mul_sum, sum_div, ← sum_sub_distrib, this, jj, m_add, ← Lmix_eq, Lg]
  congr! 2; /-> a✝¹ : x✝¹ ∈ range 2368;  a✝ : x✝ ∈ range 2368  ⊢ (long) -/ ring

theorem Ltwo_eq : Ltwo 0 0 = TT 0 (kk 0) / 2 + ∑ i ∈ range Lcells, TT 0 (kk (i + 1)) := by
  change TT 0 (fun n => kk 0 n / 2 + ∑ i ∈ range Lcells, kk (i + 1) n) = _
  --> ⊢ (TT 0 fun n => kk 0 n / 2 + ∑ i ∈ range Lcells, kk (i + 1) n) = …
  simp only [TT, mul_add, sum_add_distrib, mul_sum (range Lcells), sum_comm (t := range Lcells), mul_div, ← sum_div]
  --> ⊢ ((∑ i ∈ range 2368, Lg 0 i * ∑ i_1 ∈ range 2368, Lg 0 i_1 * kk 0 (i + i_1)) / 2 + ∑ y ∈ range Lcells, ∑ x ∈ range 2368, Lg 0 x * ∑ x_1 ∈ range 2368, Lg 0 x_1 * kk (y + 1) (x + x_1)) / 64 = (∑ i ∈ range 2368, Lg 0 i * ∑ j ∈ range 2368, Lg 0 j * kk 0 (i + j)) / 64 / 2 + (∑ i ∈ range Lcells, ∑ i_1 ∈ range 2368, Lg 0 i_1 * ∑ j ∈ range 2368, Lg 0 j * kk (i + 1) (i_1 + j)) / 64
  ring

theorem abel_sum (U : ℕ → ℝ) (n) :
    ∑ i ∈ range n, (i + 1 / 2) * (U i - U (i + 1)) = U 0 / 2 + ∑ i ∈ range n, U (i + 1) - (n + 1 / 2) * U n := by
  induction n <;> push_cast [sum_range_succ, sum_range_zero] <;> linarith

variable [Big] (H : LawFacts) {lam : ℝ} {nc : ℕ}
include H

theorem G_grid (i : ℕ) (hi : i < 273) : |(mix Lh).G (i / 4 - 28) - (mix (Lp 0)).m (i / 4 - 28)| ≤ Lgerr := by
  have hc : (-(i / 4 - 28) : ℝ) ∈ Set.Icc (-64) 28 := by rw [Nat.lt_succ_iff] at hi; rify at hi; /-> hi : ↑i ≤ 272 -/ constructor <;> linarith [i.cast_nonneg (α := ℝ)]
  have a := im_near H (c := 512 - i) (by omega) (by omega)
  --> a : |((lattice ww).two.E fun p => dlg (↑(512 - i) / 4 - 100) (-64) 0 (ff p)).im - (Lref - Lcdf (512 - i))| ≤ Lbase
  rw [show ((512 - i : ℕ) / 4 - 100 : ℝ) = -(i / 4 - 28) by rw [Nat.cast_sub (by omega)]; ring] at a
  --> a : |((lattice ww).two.E fun p => dlg (-(↑i / 4 - 28)) (-64) 0 (ff p)).im - (Lref - Lcdf (512 - i))| ≤ Lbase
  have b := (Complex.abs_im_le_norm _).trans (law_swap H hc)
  --> b : |(((mix Lh).law (↑π * Complex.I)).E (dlg (-(↑i / 4 - 28)) (-64) 0) - (lattice ww).two.E fun p => dlg (-(↑i / 4 - 28)) (-64) 0 (ff p)).im| ≤ 2 * Ltv * Lswap
  rw [Complex.sub_im, (okh H).im_law hc.1, neg_neg, neg_neg] at b
  --> b : |π * ((mix Lh).G (↑i / 4 - 28) - (mix Lh).G 64) - ((lattice ww).two.E …).im| ≤ 2 * Ltv * Lswap
  grw [Lgerr, ← a, ← b, ← abs_sub_le, Ltail, Lcont_eq, ← show _ ≤ 31 * Lpow _ from (okh H).G_tail,
    ← H.1.2.2.2.2.2.2.1 i hi, Lmix_eq]
  --> ⊢ … ≤ |π * ((mix Lh).G (↑i / 4 - 28) - (mix Lh).G 64) - (Lref - Lcdf (512 - i))| / π + |(mix Lh).G 64| + |(Lref - Lcdf (512 - i)) / π - (mix (Numerics.Lp 0)).m (↑i / 4 - 28)|
  nth_rw 2 [← abs_of_pos pi_pos]
  --> ⊢ … ≤ … / |π| + |(mix Lh).G 64| + …
  grw [← abs_div, ← abs_add_three]
  --> ⊢ … ≤ |(… - (Lref - Lcdf (512 - i))) / π + (mix Lh).G 64 + ((Lref - Lcdf (512 - i)) / π - …)|
  exact le_of_eq (congrArg _ (by field))

omit [Big] H in
theorem tail_eq (k) : (mix Lh).tail k = Ltail k := by rw [Ltail, Lcont_eq]; /-> ⊢ (mix Lh).tail k = 31 * Lpow (1e-3 - (mix Lh).cont k) -/ rfl

theorem P_mid (x) (l : -23 ≤ x) (r : x ≤ 35) :
    (mix Lh).P.real (.Ici x) ≤ Lmix 0 x + Ltol ∧ Lmix 0 x - Ltol ≤ (mix Lh).P.real (.Ioi x) := by
  have h := okh H
  --> h : (mix Lh).Ok
  have a x hx := abs_le.1 (show _ ≤ _ + (Ltv ^ 2 + 14) * _ from h.G_near (x := x) (okp H 0) le_sup_left (G_grid H) hx)
  --> a : ∀ x ∈ Set.Icc (-23.1) 35.1, -(5 * Lgerr + (Ltv ^ 2 + 14) * 6e-14) ≤ (mix Lh).G x - (mix (Numerics.Lp 0)).m x ∧ (mix Lh).G x - (mix (Numerics.Lp 0)).m x ≤ 5 * Lgerr + (Ltv ^ 2 + 14) * 6e-14
  rw [Lmix_eq, Ltol]
  --> ⊢ (mix Lh).P.real (Set.Ici x) ≤ (mix (Numerics.Lp 0)).m x + (5 * Lgerr + (Ltv ^ 2 + 14) * 6e-14 + 1e-12) ∧ (mix (Numerics.Lp 0)).m x - (5 * Lgerr + (Ltv ^ 2 + 14) * 6e-14 + 1e-12) ≤ (mix Lh).P.real (Set.Ioi x)
  constructor <;> linarith [h.P_le x, h.le_P x, tail_eq 66, H.1.2.2.2.2.2.2.2.1, a (x - 2e-14) ⟨by linarith, by linarith⟩,
    a (x + 2e-14) ⟨by linarith, by linarith⟩, (okp H 0).lip (x - 2e-14) x (by linarith), (okp H 0).lip x (x + 2e-14) (by linarith)]

theorem P_all (x) : (mix Lh).P.real (.Ici x) ≤ Lmix 0 x + Lmix 1 x ∧ Lmix 0 x - Lmix 1 x ≤ (mix Lh).P.real (.Ioi x) := by
  obtain ⟨-, a, b, c, d, e⟩ := H.1.2.2.2.2.2.2.2
  --> a : Lmix 0 35 + Ltol ≤ Lmix 1 59;  b : 1 ≤ Lmix 0 (-23) + Lmix 1 (-23)
  --> c : ∀ k < 100, k < 59 ∨ Ltail k ≤ Lmix 1 ↑(k + 1)
  --> d : ∑ i ∈ range Ln, Numerics.Lp 0 i - Lmix 1 (-23) ≤ Lmix 0 (-23) - Ltol
  --> e : ∑ i ∈ range Ln, Numerics.Lp 0 i * rexp ((Lu i - 35) / 1.05) ≤ Lmix 1 35
  have m := P_mid H
  --> m : ∀ (x : ℝ), -23 ≤ x → x ≤ 35 → (mix Lh).P.real (Set.Ici x) ≤ Lmix 0 x + Ltol ∧ Lmix 0 x - Ltol ≤ (mix Lh).P.real (Set.Ioi x)
  have A := (okp H 0).pos
  --> A : (mix (Numerics.Lp 0)).Pos
  have R := (okp H 1).pos
  --> R : (mix (Numerics.Lp 1)).Pos
  have := (okh H).prob_P
  --> this : IsProbabilityMeasure (mix Lh).P
  simp only [Lmix_eq] at *
  --> a : (mix (Numerics.Lp 0)).m 35 + Ltol ≤ (mix (Numerics.Lp 1)).m 59
  --> b : 1 ≤ (mix (Numerics.Lp 0)).m (-23) + (mix (Numerics.Lp 1)).m (-23)
  --> c : ∀ k < 100, k < 59 ∨ Ltail k ≤ (mix (Numerics.Lp 1)).m ↑(k + 1)
  --> d : ∑ i ∈ range Ln, Numerics.Lp 0 i - (mix (Numerics.Lp 1)).m (-23) ≤ (mix (Numerics.Lp 0)).m (-23) - Ltol
  --> e : ∑ i ∈ range Ln, Numerics.Lp 0 i * rexp ((Lu i - 35) / 1.05) ≤ (mix (Numerics.Lp 1)).m 35
  --> m : ∀ (x : ℝ), -23 ≤ x → x ≤ 35 → (mix Lh).P.real (Set.Ici x) ≤ (mix (Numerics.Lp 0)).m x + Ltol ∧ (mix (Numerics.Lp 0)).m x - Ltol ≤ (mix Lh).P.real (Set.Ioi x)
  --> ⊢ (mix Lh).P.real (Set.Ici x) ≤ (mix (Numerics.Lp 0)).m x + (mix (Numerics.Lp 1)).m x ∧ (mix (Numerics.Lp 0)).m x - (mix (Numerics.Lp 1)).m x ≤ (mix Lh).P.real (Set.Ioi x)
  rcases le_total x (-23) with l | l
  --> l : x ≤ -23
  · grw [measureReal_le_one, ← measureReal_mono (Set.Ioi_subset_Ioi l)]
    --> ⊢ 1 ≤ … ∧ … ≤ (mix Lh).P.real (Set.Ioi (-23))
    constructor <;> linarith [A.anti l, R.anti l, m _ le_rfl (by norm_num), (A.le_sum x).trans (sub_le_iff_le_add.1 d)]
  --> l : -23 ≤ x
  rcases le_total x 35 with r | r
  --> r : x ≤ 35
  · constructor <;> linarith [m x l r, A.nonneg 35, R.anti (show x ≤ 59 by linarith)]
  --> r : 35 ≤ x
  constructor
  swap
  --> ⊢ (mix (Numerics.Lp 0)).m x - (mix (Numerics.Lp 1)).m x ≤ (mix Lh).P.real (Set.Ioi x)
  · grw [← measureReal_nonneg, sub_nonpos, ← R.shift r, ← e, mul_sum]
    --> ⊢ (mix (Numerics.Lp 0)).m x ≤ ∑ i ∈ range Ln, rexp ((35 - x) / 1.05) * (Numerics.Lp 0 i * rexp ((Lu i - 35) / 1.05))
    refine sum_le_sum fun i hi => (mul_le_mul_of_nonneg_left (sigmoid_le_exp ⟨zero_le_one, le_rfl⟩ _) (A i hi)).trans_eq ?_
    --> i : ℕ;  hi : i ∈ range (mix (Numerics.Lp 0)).n
    --> ⊢ (mix (Numerics.Lp 0)).p i * rexp (1 * (((mix (Numerics.Lp 0)).u i - x) / 1.05)) = …
    rw [mul_left_comm, ← exp_add, mix]; /-> ⊢ { n := Ln, u := Lu, p := Numerics.Lp 0 }.p i * rexp (1 * (({ n := Ln, u := Lu, p := Numerics.Lp 0 }.u i - x) / 1.05)) = Numerics.Lp 0 i * rexp ((35 - x) / 1.05 + (Lu i - 35) / 1.05) -/ ring_nf
  --> ⊢ (mix Lh).P.real (Set.Ici x) ≤ (mix (Numerics.Lp 0)).m x + (mix (Numerics.Lp 1)).m x
  grw [← A.nonneg, zero_add]
  --> ⊢ (mix Lh).P.real (Set.Ici x) ≤ (mix (Numerics.Lp 1)).m x
  rcases le_or_gt x 59 with s | s
  --> s : x ≤ 59
  · grw [measureReal_mono (Set.Ici_subset_Ici.2 r), (m _ (by norm_num) le_rfl).1, a, R.anti s]
  --> s : 59 < x
  rcases lt_or_ge 100 x with t | t
  --> t : 100 < x
  · rw [Measure.real, measure_eq_zero_iff_ae_notMem.2 ((Mix.ae_P _).mono (by grind))]
    --> ⊢ ENNReal.toReal 0 ≤ (mix (Numerics.Lp 1)).m x
    exact R.nonneg x
  --> t : x ≤ 100
  obtain ⟨k, hk⟩ := Nat.exists_eq_add_one.2 (Nat.ceil_pos.2 (show 0 < x by linarith))
  --> k : ℕ;  hk : ⌈x⌉₊ = k + 1
  have k1 := (Nat.lt_ceil (n := 59)).2 s
  --> k1 : 59 < ⌈x⌉₊
  have k2 := (Nat.ceil_le (n := 100)).2 t
  --> k2 : ⌈x⌉₊ ≤ 100
  obtain ⟨k3, k4⟩ : k < x ∧ _ := (Nat.ceil_eq_iff (by simp)).1 hk
  --> k3 : ↑k < x;  k4 : x ≤ ↑(k + 1)
  grw [measureReal_mono (Set.Ici_subset_Ioi.2 k3), (okh H).P_tail (by omega), tail_eq,
    (c k (by omega)).resolve_left (by omega), ← R.anti k4, Nat.cast_succ]

theorem cdf (x) : |(model lam nc slots).ν.real (Set.Ioi (exp x)) - Lmix 0 x| ≤ Lmix 1 x := by
  have := (okh H).prob_P
  --> this : IsProbabilityMeasure (mix Lh).P
  rw [model, Mix.ν_eq, map_measureReal_apply measurable_exp measurableSet_Ioi,
    show exp ⁻¹' .Ioi (exp x) = .Ioi x by ext; /-> ⊢ x✝ ∈ rexp ⁻¹' Set.Ioi (rexp x) ↔ x✝ ∈ Set.Ioi x -/ simp]
  --> ⊢ |(mix Lh).P.real (Set.Ioi x) - Lmix 0 x| ≤ Lmix 1 x
  grind [P_all H x, measureReal_mono (μ := (mix Lh).P) (Set.Ioi_subset_Ici_self (a := x))]

theorem dom {L : ℝ} (hL : L ≤ 64) : let M := model lam nc slots
    ((volume.restrict (Set.Icc 0 L)).prod M.ν).map (fun p => M.w p.1 * p.2) ≤ (M.D + 2) • M.μ := by
  simp only [model, Mix.ν_eq]
  --> ⊢ Measure.map (fun p => ((mix Lh).model Lbeta lam Lcells nc slots).w p.1 * p.2) (… (Measure.map rexp (mix Lh).P)) ≤ (((mix Lh).model Lbeta lam Lcells nc slots).D + 2) • ((mix Lh).model Lbeta lam Lcells nc slots).μ
  exact (okh H).dom (beta_pos H) H.1.1.2.1 (fun u => m_eq u ▸ div_le_div_of_nonneg_right (P_all H u).1 (beta_pos H).le) hL

theorem rate : let M := model lam nc slots; ∃ lo ≤ -1500, ∀ f : ℝ → ℝ, Continuous f → f 0 = 0 →
    (M.D + 2) * ∫ y, f y ∂M.μ = ∫ u in Set.Icc lo 120, (Lmix 0 u + Lmix 1 u) / Lbeta * f (exp u) := by
  refine ⟨-1500 - 2 * log (slots + 2), by linarith [log_nonneg (le_trans (by norm_num) big)], fun f c h => ?_⟩
  --> f : ℝ → ℝ;  c : Continuous f;  h : f 0 = 0
  --> ⊢ (↑(model lam nc slots).D + 2) * ∫ (y : ℝ), f y ∂(model lam nc slots).μ = ∫ (u : ℝ) in Set.Icc (-1500 - 2 * log (↑slots + 2)) 120, …
  have := (mix Lh).integral_μ slots (F := (f ·)) (okh H).pos (by fun_prop) (by simpa)
  --> this : ∫ (y : ℝ), ↑(f y) ∂(mix Lh).μ slots = (↑slots + 2)⁻¹ * ∫ (u : ℝ) in cut slots, ↑((mix Lh).m u) * ↑(f (rexp u))
  rw [eq_inv_mul_iff_mul_eq₀ (by norm_cast)] at this
  --> this : (↑slots + 2) * ∫ (y : ℝ), ↑(f y) ∂(mix Lh).μ slots = ∫ (u : ℝ) in cut slots, ↑((mix Lh).m u) * ↑(f (rexp u))
  simp only [← m_eq]
  --> ⊢ … = ∫ (u : ℝ) in …, (mix Lh).m u * f (rexp u)
  norm_cast at this
  --> this : ↑(slots + 2) * ∫ (x : ℝ), f x ∂(mix Lh).μ slots = ∫ (x : ℝ) in cut slots, (mix Lh).m x * f (rexp x)
  push_cast at this
  --> this : (↑slots + 2) * ∫ (x : ℝ), f x ∂(mix Lh).μ slots = ∫ (x : ℝ) in cut slots, (mix Lh).m x * f (rexp x)
  exact this

omit [Big] in
theorem length_le (h : nc ≤ 10 ^ 20) : (nc * (18 / Lcells) : ℝ) ≤ 1e22 := by
  grw [h, div_le_self (by simp) (mod_cast H.1.1.2.2.1)]; /-> ⊢ ↑(10 ^ 20) * 18 ≤ 1e22 -/ norm_num

theorem valid (h0 : 0 ≤ lam) (h1 : Lcells ≤ nc) (h2 : nc ≤ 10 ^ 20) : (model lam nc slots).Valid := by
  have c := H.1.1.2.2.1
  --> c : 0 < Lcells
  have a := (okh H).absent
  --> a : 1 - 1e-101 ≤ ((mix Lh).μ slots).real {0}
  refine ⟨beta_pos H, exp_pos _, h0, ?_, h1, (okh H).prob, ⟨_, exp_pos _, _, Mix.ae_μ _ _⟩, ?_, ?_, dom H ?_⟩ <;>
    simp only [model, Mix.model]
  --> ⊢ 0 < 18 / ↑Lcells
  · positivity
  --> ⊢ 1 ≤ (1 + 1e-100) * ((mix Lh).μ slots).real {0}
  · linarith
  --> ⊢ 2 * (↑nc * (18 / ↑Lcells)) ≤ (↑slots + 2) * ((mix Lh).μ slots).real {0}
  · grw [length_le H h2, ← a]; /-> ⊢ 2 * 1e22 ≤ (↑slots + 2) * (1 - 1e-101) -/ linarith [big]
  --> ⊢ ↑Lcells * (18 / ↑Lcells) ≤ 64
  · field_simp; /-> ⊢ 18 ≤ 64 -/ norm_num

theorem UU_near (i) : UU (mix Lh).P (tt i) ∈ Set.Icc (TT 1 (kk i) - 5e-12) (TT 0 (kk i) + 1e-12) := by
  have := (okh H).prob_P
  --> this : IsProbabilityMeasure (mix Lh).P
  have := beta_pos H
  --> this : 0 < Lbeta
  simpa [TT_eq] using (mix_ok H (p := Lp 0 + Lp 1) fun _ h => ⟨add_nonneg h.1 h.2, le_rfl⟩).UU_mem (t := tt i) (okp H 1)
    (by unfold tt; positivity) (fun x => m_add x ▸ (P_all H x).1) fun x => by
      --> x : ℝ
      --> ⊢ (mix (Numerics.Lp 0 + Numerics.Lp 1)).m x - 2 * (mix (Numerics.Lp 1)).m x ≤ (mix Lh).P.real (Set.Ici x)
      linarith [m_add x, Lmix_eq 1 x, P_all H x, measureReal_mono (μ := (mix Lh).P) (Set.Ioi_subset_Ici_self (a := x))]

theorem energy_le (h0 : 0 ≤ lam) (h2 : nc ≤ 10 ^ 20) : (model lam nc slots).energy ≤ Lenergy + lam * Lmissing := by
  have := (okh H).prob_P
  --> this : IsProbabilityMeasure (mix Lh).P
  obtain ⟨b, -, c, -⟩ := H.1.1
  --> b : 1.8 ≤ Lbeta;  c : 0 < Lcells
  have u := UU_near H
  --> u : ∀ (i : ℕ), UU (mix Lh).P (tt i) ∈ Set.Icc (TT 1 (kk i) - 5e-12) (TT 0 (kk i) + 1e-12)
  have u0 : 0 ≤ UU (mix Lh).P (tt Lcells) := integral_nonneg fun _ => sp_nonneg _
  have e (f : ℕ → ℝ) (d) : (model lam nc slots).along (fun i w => f i * d * (model lam nc slots).used w) =
      d / Lbeta * ∑ i ∈ range Lcells, f i * (UU (mix Lh).P (tt i) - UU (mix Lh).P (tt (i + 1))) := by
    simp only [DE.Model.along, DE.Model.used, model, Mix.ν_eq]
    --> ⊢ ∑ i ∈ range ((mix Lh).model Lbeta lam Lcells nc slots).np, ∫ (ξ : ℝ) in ↑i * ((mix Lh).model Lbeta lam Lcells nc slots).Δ..(↑i + 1) * ((mix Lh).model Lbeta lam Lcells nc slots).Δ, f i * d * ∫ (f : ℝ), ∫ (f' : ℝ), ((mix Lh).model Lbeta lam Lcells nc slots).w ξ * (f * f') / (1 + ((mix Lh).model Lbeta lam Lcells nc slots).w ξ * (f * f')) ∂Measure.map rexp (mix Lh).P ∂Measure.map rexp (mix Lh).P = …
    simp only [Mix.model, DE.Model.w, intervalIntegral.integral_const_mul, integral_used (Mix.ae_P _) (beta_pos H), mul_sum, tt]
    --> ⊢ ∑ i ∈ range Lcells, f i * d * ((UU (mix Lh).P (Lbeta * (↑i * (18 / ↑Lcells))) - UU (mix Lh).P (Lbeta * ((↑i + 1) * (18 / ↑Lcells)))) / Lbeta) = ∑ i ∈ range Lcells, d / Lbeta * (f i * (UU (mix Lh).P (Lbeta * (↑i * (18 / ↑Lcells))) - UU (mix Lh).P (Lbeta * (↑(i + 1) * (18 / ↑Lcells)))))
    congr! 1; push_cast; /-> a✝ : x✝ ∈ range Lcells  ⊢ f x✝ * d * ((UU (mix Lh).P (Lbeta * (↑x✝ * (18 / ↑Lcells))) - UU (mix Lh).P (Lbeta * ((↑x✝ + 1) * (18 / ↑Lcells)))) / Lbeta) = d / Lbeta * (f x✝ * (UU (mix Lh).P (Lbeta * (↑x✝ * (18 / ↑Lcells))) - UU (mix Lh).P (Lbeta * ((↑x✝ + 1) * (18 / ↑Lcells))))) -/ ring
  have e1 := e 1 1
  --> e1 : ((model lam nc slots).along fun i w => 1 i * 1 * (model lam nc slots).used w) = 1 / Lbeta * ∑ i ∈ range Lcells, 1 i * (UU (mix Lh).P (tt i) - UU (mix Lh).P (tt (i + 1)))
  simp only [Pi.one_apply, one_mul, sum_range_sub' (UU _ <| tt ·)] at e1
  --> e1 : ((model lam nc slots).along fun i w => (model lam nc slots).used w) = 1 / Lbeta * (UU (mix Lh).P (tt 0) - UU (mix Lh).P (tt Lcells))
  rw [DE.Model.energy, e, e1, abel_sum (UU _ <| tt ·), add_assoc]
  simp only [model, Mix.model]
  --> ⊢ 18 / ↑Lcells / Lbeta * (UU (mix Lh).P (tt 0) / 2 + ∑ i ∈ range Lcells, UU (mix Lh).P (tt (i + 1)) - (↑Lcells + 1 / 2) * UU (mix Lh).P (tt Lcells)) / 2 + (lam * (1 - 1 / Lbeta * (UU (mix Lh).P (tt 0) - UU (mix Lh).P (tt Lcells))) + 4 * lam * (↑nc * (18 / ↑Lcells)) * (1e-100 + ↑nc * (18 / ↑Lcells) / (↑slots + 2))) ≤ Lenergy + lam * Lmissing
  apply add_le_add
  --> ⊢ … ≤ Lenergy
  · grw [← u0, (u 0).2, sum_le_sum fun i _ => (u (i + 1)).2, Lenergy, Ltwo_eq, sum_add_distrib]
    --> ⊢ 18 / ↑Lcells / Lbeta * ((TT 0 (kk 0) + 1e-12) / 2 + (∑ x ∈ range Lcells, TT 0 (kk (x + 1)) + ∑ x ∈ range Lcells, 1e-12) - (↑Lcells + 1 / 2) * 0) / 2 ≤ 9 / ↑Lcells * (TT 0 (kk 0) / 2 + ∑ i ∈ range Lcells, TT 0 (kk (i + 1))) / Lbeta + 1e-10
    have : (1 : ℝ) ≤ Lcells := mod_cast c
    simp; field_simp; /-> ⊢ 18 * (TT 0 (kk 0) + 1e-12 + 2 * (… + ↑Lcells * 1e-12)) ≤ 2 * (9 * (TT 0 (kk 0) + 2 * ∑ x ∈ range Lcells, TT 0 (kk (x + 1))) + ↑Lcells * Lbeta * 2 * 1e-10) -/ nlinarith only [b, this]
  --> ⊢ … + … ≤ lam * Lmissing
  have d : 1 / Lbeta ≤ 1 := by bound
  grw [length_le H h2, length_le H h2, ← big, ← (u 0).1, (u _).2, Lmissing]
  --> ⊢ lam * (1 - 1 / Lbeta * (TT 1 (kk 0) - 5e-12 - (TT 0 (kk Lcells) + 1e-12))) + 4 * lam * 1e22 * (1e-100 + 1e22 / 10 ^ 200) ≤ lam * (1 - (Ltwo 1 1 - Ltwo 0 2) / Lbeta + 1e-10)
  change _ ≤ lam * (1 - (TT 1 (kk 0) - TT 0 (kk Lcells)) / _ + _)
  --> ⊢ … ≤ lam * (1 - (TT 1 (kk 0) - TT 0 (kk Lcells)) / Lbeta + 1e-10)
  rw [div_eq_mul_one_div (_ - _)]
  --> ⊢ … ≤ lam * (1 - (TT 1 (kk 0) - TT 0 (kk Lcells)) * (1 / Lbeta) + 1e-10)
  nlinarith only [h0, d]

end
end GT.Law

end

section -- Gen2.Lat.Fit



/-! From the tests to every `γ`, by rational interpolation. -/

namespace GT.Lat
open Filter Finset Real Numerics Lev MeasureTheory

noncomputable section

variable {γ y : ℝ} {c : ℕ} {Φ Ψ : Fn} (s : Bool)

theorem moebius (f : ℝ → ℝ) (a b p q : ℝ) (h : γ ∈ cell c) (p0 : 0 ≤ p) (q0 : 0 < q) (e : ∀ v, f v = |b + a * v| / (q + p * v)) :
    f γ < max (f (Qedge c 0)) (f (Qedge (c + 1) 0)) + 1e-90 := by
  have k (v M) (h : 0 ≤ v) : f v ≤ M ↔ _ := e v ▸ (div_le_iff₀ (by positivity)).trans abs_le
  --> k : ∀ (v M : ℝ), 0 ≤ v → (f v ≤ M ↔ -(M * (q + p * v)) ≤ b + a * v ∧ b + a * v ≤ M * (q + p * v))
  refine lt_add_of_le_of_pos (le_of_forall_ge fun M l => ?_) (by norm_num)
  --> M : ℝ;  l : max (f (Qedge c 0)) (f (Qedge (c + 1) 0)) ≤ M  ⊢ f γ ≤ M
  rw [max_le_iff, k _ _ (edge_nn ..), k _ _ (edge_nn ..)] at l
  --> l : (-(M * (q + p * Qedge c 0)) ≤ b + a * Qedge c 0 ∧ b + a * Qedge c 0 ≤ M * (q + p * Qedge c 0)) ∧ -(M * (q + p * Qedge (c + 1) 0)) ≤ b + a * Qedge (c + 1) 0 ∧ b + a * Qedge (c + 1) 0 ≤ M * (q + p * Qedge (c + 1) 0)
  have m (a b : ℝ) (l : a * Qedge c 0 ≤ b) (r : a * Qedge (c + 1) 0 ≤ b) : a * γ ≤ b := (le_total a 0).elim
    (l.trans' <| mul_le_mul_of_nonpos_left h.1 ·) (r.trans' <| mul_le_mul_of_nonneg_left h.2 ·)
  exact (k _ _ ((edge_nn ..).trans h.1)).2 ⟨by linarith only [m (-M * p - a) (M * q + b) (by linarith) (by linarith)],
    by linarith only [m (a - M * p) (M * q - b) (by linarith) (by linarith)]⟩

theorem bit_split {S : Finset ℕ} {g p : ℕ → ℝ} (i : Set.InjOn g S) (g0 : ∀ j, 0 ≤ g j) (g1 : ∀ j ∈ S, g j ≠ 0) (p0 : ∀ j ∈ S, 0 < γ + p j)
    (h : 0 ≤ γ) (k : 0 < y) : bit s γ y - ∑ j ∈ S, (∏ i ∈ S.erase j, (γ - g i) / (γ + p i)) * (γ ^ s.toNat / (γ + p j)) *
      ((∏ i ∈ S, (g j + p i) / if i = j then 1 else g j - g i) / g j ^ s.toNat) * bit s (g j) y =
    (∏ i ∈ S, (γ - g i) / (γ + p i)) * ((∏ i ∈ S, (1 - p i * y) / (1 + g i * y)) * bit s γ y) := by
  have := (prod_pos p0).ne'
  --> this : ∏ i ∈ S, (γ + p i) ≠ 0
  refine (congrArg _ (.trans ?_ congr((γ * y) ^ s.toNat / (∏ i ∈ S, (γ + p i)) * $(cauchy S p i g0 h k)).symm)).trans ?_; swap
  --> ⊢ bit s γ y - ((γ * y) ^ s.toNat / ∏ i ∈ S, (γ + p i)) * ((∏ i ∈ S, (γ + p i) - … * ∏ i ∈ S, (γ - g i)) / (1 + γ * y)) = (∏ i ∈ S, (γ - g i) / (γ + p i)) * ((∏ i ∈ S, (1 - p i * y) / (1 + g i * y)) * bit s γ y)
  · rw [prod_div_distrib (γ - g ·), bit]; generalize ∏ i ∈ S, (1 - p i * y) / (1 + g i * y) = I
    --> I : ℝ
    --> ⊢ (γ * y) ^ s.toNat / (1 + γ * y) - … * ((∏ i ∈ S, (γ + p i) - I * ∏ i ∈ S, (γ - g i)) / (1 + γ * y)) = ((∏ x ∈ S, (γ - g x)) / ∏ x ∈ S, (γ + p x)) * (I * ((γ * y) ^ s.toNat / (1 + γ * y)))
    generalize ∏ i ∈ S, (γ + p i) = A, ∏ i ∈ S, (γ - g i) = B, 1 + γ * y = C, (γ * y) ^ s.toNat = D at this ⊢
    --> A B C D : ℝ;  this : A ≠ 0  ⊢ D / C - D / A * ((A - I * B) / C) = B / A * (I * (D / C))
    clear * - this; field
  --> ⊢ … = ((γ * y) ^ s.toNat / ∏ i ∈ S, (γ + p i)) * ∑ j ∈ S, (∏ i ∈ S, (g j + p i)) / (1 + g j * y) * ∏ i ∈ S.erase j, (g j - g i)⁻¹ * (γ - g i)
  rw [mul_sum]; congr! 1 with j l
  --> j : ℕ;  l : j ∈ S
  --> ⊢ (∏ i ∈ S.erase j, (γ - g i) / (γ + p i)) * (γ ^ s.toNat / (γ + p j)) * ((∏ i ∈ S, (g j + p i) / if i = j then 1 else g j - g i) / g j ^ s.toNat) * bit s (g j) y = ((γ * y) ^ s.toNat / ∏ i ∈ S, (γ + p i)) * ((∏ i ∈ S, (g j + p i)) / (1 + g j * y) * ∏ i ∈ S.erase j, (g j - g i)⁻¹ * (γ - g i))
  have e (a b c d e : ℝ) (h : c ≠ 0) : a * (b / c) * (c * d / e) = a * b * (d / e) := by
    rw [mul_div_assoc, ← mul_assoc, mul_assoc a, div_mul_cancel₀ _ h]
  rw [bit, mul_pow, e _ _ _ _ _ (pow_ne_zero _ (g1 j l))]
  --> ⊢ (… * ∏ i ∈ S, …) * (y ^ s.toNat / (1 + g j * y)) = …
  simp only [prod_div_distrib, prod_mul_distrib, prod_inv_distrib, prod_ite, filter_ne', prod_const_one, mul_pow, ← mul_prod_erase S (γ + p ·) l]
  --> ⊢ ((∏ x ∈ S.erase j, (γ - g x)) / ∏ x ∈ S.erase j, (γ + p x)) * (γ ^ s.toNat / (γ + p j)) * ((∏ x ∈ S, (g j + p x)) / (1 * ∏ x ∈ S.erase j, (g j - g x))) * (y ^ s.toNat / (1 + g j * y)) = γ ^ s.toNat * y ^ s.toNat / ((γ + p j) * ∏ x ∈ S.erase j, (γ + p x)) * ((∏ x ∈ S, (g j + p x)) / (1 + g j * y) * ((∏ x ∈ S.erase j, (g j - g x))⁻¹ * ∏ x ∈ S.erase j, (γ - g x)))
  simp only [div_eq_mul_inv, mul_inv, one_mul, mul_comm y]; /-> ⊢ (∏ x ∈ S.erase j, (γ - g x)) * (∏ x ∈ S.erase j, (γ + p x))⁻¹ * (γ ^ s.toNat * (γ + p j)⁻¹) * ((∏ x ∈ S, (g j + p x)) * (∏ x ∈ S.erase j, (g j - g x))⁻¹) * (y ^ s.toNat * (1 + g j * y)⁻¹) = γ ^ s.toNat * y ^ s.toNat * ((γ + p j)⁻¹ * (∏ x ∈ S.erase j, (γ + p x))⁻¹) * ((∏ x ∈ S, (g j + p x)) * (1 + g j * y)⁻¹ * …) -/ ring1

theorem le_Qsup (m s k n) : 0 ≤ Qsup m s k n ∧ ∀ r < n, let c := 128 * k + r
    Qfx c (Qgone m) (Qpole (Qnj + s)) * (Qbase c / Qfx c (Qgone m) (Qpole (Qgone m))) ≤ Qsup m s k n := by
  induction n <;> rw [Qsup]; /-> ⊢ (0 ≤ if 0 = 0 then 0 else max (Qsup m s k (0 - 1)) (Qfx (128 * k + (0 - 1)) (Qgone m) (Qpole (Qnj + s)) * (Qbase (128 * k + (0 - 1)) / Qfx (128 * k + (0 - 1)) (Qgone m) (Qpole (Qgone m))))) ∧ ∀ r < 0, let c := 128 * k + r; … ≤ if 0 = 0 then 0 else max (Qsup m s k (0 - 1)) (Qfx (128 * k + (0 - 1)) (Qgone m) (Qpole (Qnj + s)) * (Qbase (128 * k + (0 - 1)) / Qfx (128 * k + (0 - 1)) (Qgone m) (Qpole (Qgone m)))) -/ simp
  --> a✝ : 0 ≤ Qsup m s k n✝ ∧ ∀ r < n✝, let c := 128 * k + r; Qfx c (Qgone m) (Qpole (Qnj + s)) * (Qbase c / Qfx c (Qgone m) (Qpole (Qgone m))) ≤ Qsup m s k n✝
  --> ⊢ (long)
  rename_i h
  --> h : 0 ≤ Qsup m s k n✝ ∧ ∀ r < n✝, let c := 128 * k + r; Qfx c (Qgone m) (Qpole (Qnj + s)) * (Qbase c / Qfx c (Qgone m) (Qpole (Qgone m))) ≤ Qsup m s k n✝
  --> ⊢ (long)
  exact ⟨le_sup_of_le_left h.1, Nat.forall_lt_succ_right.2 ⟨(le_sup_of_le_left <| h.2 · ·), le_sup_right⟩⟩

variable (F : LatFacts) (T : ∀ s < 2, ∀ j < Qnj, Ψ (fun y => Qbit s (Qy (Qpj j) * y)) ≤ Qtail s j)
include F

include T in
theorem rem_le (i : c < 14080) (h : γ ∈ cell c) : ∃ ψ, Ψ ψ ≤ Qrem (c / 128) s.toNat ∧ ∀ y ∈ Set.Ioc 0 (exp 100),
    |(∏ i ∈ range Qnj, (1 - Qmoved (c / 128) s.toNat i * y) / (1 + Qy (Qpj i) * y)) * bit s γ y| ≤ ψ y := by
  have W := F.2.2.2.2.2.2.1.2.2.2.2.1
  --> W : ∀ m < 110, Qgone m < Qnj ∧ Qwit m 0 < 2 ∧ Qwit m 0 ≤ m ∧ Qwit m 1 < Qnj
  have B {c γ} (i : c < 14080) (h : γ ∈ cell c) : γ ∈ Set.Icc (Qedge (128 * (c / 128)) 0) (Qedge (128 * (c / 128 + 1)) 0) :=
    ⟨h.1.trans' edge_le, h.2.trans edge_le⟩
  have G := (W (c / 128) (by omega)).1
  --> G : Qgone (c / 128) < Qnj
  replace h := B i h; clear i
  --> h : γ ∈ Set.Icc (Qedge (128 * (c / 128)) 0) (Qedge (128 * (c / 128 + 1)) 0)
  generalize c / 128 = m at G h
  --> m : ℕ;  G : Qgone m < Qnj;  h : γ ∈ Set.Icc (Qedge (128 * m) 0) (Qedge (128 * (m + 1)) 0)
  --> ⊢ ∃ ψ, Ψ ψ ≤ Qrem m s.toNat ∧ ∀ y ∈ Set.Ioc 0 (rexp 100), |(∏ i ∈ range Qnj, (1 - Qmoved m s.toNat i * y) / (1 + Qy (Qpj i) * y)) * bit s γ y| ≤ ψ y
  let a k := Qsup m s.toNat k 128 * Qbit s.toNat (Qedge (128 * (m + s.toNat)) 0 * Qedge (128 * (k + s.toNat)) 0)
  let b k := Qbit (Qwit k 0) (Qy (Qpj (Qwit k 1)) * Qedge (128 * (k + 1 - Qwit k 0)) 0)
  have z (k) : 0 ≤ a k / b k := div_nonneg (mul_nonneg (le_Qsup ..).1 (bit_nn (edge_nn ..) (edge_nn ..))) (bit_nn (y_nn _) (edge_nn ..))
  refine ⟨∑ k ∈ range 110, (a k / b k) • fun y => Qbit (Qwit k 0) (Qy (Qpj (Qwit k 1)) * y), (map_sum ..).trans_le <| sum_le_sum fun k l =>
    have w := (W k (mem_range.1 l)).2; (map_smul ..).trans_le (mul_le_mul_of_nonneg_left (T _ w.1 _ w.2.2) (z k)), fun y k => ?_⟩
  --> y : ℝ;  k : y ∈ Set.Ioc 0 (rexp 100)
  --> ⊢ … ≤ (∑ k ∈ range 110, (a k / b k) • fun y => Qbit (Qwit k 0) (Qy (Qpj (Qwit k 1)) * y)) y
  obtain ⟨d, i, l⟩ := exists_cell k
  --> d : ℕ;  i : d < 14080;  l : y ∈ cell d
  obtain ⟨-, w, w1, w2⟩ := W (d / 128) (by omega)
  --> w : Qwit (d / 128) 0 < 2;  w1 : Qwit (d / 128) 0 ≤ d / 128;  w2 : Qwit (d / 128) 1 < Qnj
  have g := y_pos (F.2.2.2.2.2.2.1.2.2.1 _ w2).1
  --> g : 0 < Qy (Qpj (Qwit (d / 128) 1))
  have y0 := k.1
  --> y0 : 0 < y
  have γ0 := (edge_nn ..).trans h.1
  --> γ0 : 0 ≤ γ
  have b0 : 0 < b (d / 128) := by
    have : 0 < Qedge (128 * (d / 128 + 1 - Qwit (d / 128) 0)) 0 := by rw [Qedge, if_neg (by omega)]; /-> ⊢ 0 < rexp ((if 128 * (d / 128 + 1 - Qwit (d / 128) 0) = 14080 then 100 else ↑… / 128 - 55) * if 0 = 0 then 1 else 0.41) -/ exact exp_pos _
    unfold b Qbit; /-> ⊢ 0 < (Qy (Qpj (Qwit (d / 128) 1)) * Qedge (128 * (d / 128 + 1 - Qwit (d / 128) 0)) 0) ^ Qwit (d / 128) 0 / (1 + Qy (Qpj (Qwit (d / 128) 1)) * Qedge (128 * (d / 128 + 1 - Qwit (d / 128) 0)) 0) -/ positivity
  have f (i x) : |(1 - x * y) / (1 + Qy (Qpj i) * y)| < Qfx d i x := by
    have := y_nn (Qpj i)
    --> this : 0 ≤ Qy (Qpj i)
    rw [abs_div, abs_of_pos (a := 1 + _) (by positivity)]
    --> ⊢ |1 - x * y| / (1 + Qy (Qpj i) * y) < Qfx d i x
    exact moebius (fun v => |1 - x * v| / (1 + _ * v)) (-x) 1 _ 1 l this one_pos (by simp [sub_eq_add_neg])
  have p := (bit_mem w (fun j => _ * Qedge (128 * (d / 128 + j)) 0) ⟨le_rfl, le_rfl⟩ (B i l) g.le).1
  --> p : Qbit (Qwit (d / 128) 0) (Qy (Qpj (Qwit (d / 128) 1)) * Qedge (128 * (d / 128 + (1 - Qwit (d / 128) 0))) 0) ≤ Qbit (Qwit (d / 128) 0) (Qy (Qpj (Qwit (d / 128) 1)) * y)
  rw [← Nat.add_sub_assoc (by omega)] at p
  --> p : Qbit (Qwit (d / 128) 0) (Qy (Qpj (Qwit (d / 128) 1)) * Qedge (128 * (d / 128 + 1 - Qwit (d / 128) 0)) 0) ≤ …
  rw [Finset.sum_apply]
  --> ⊢ … ≤ ∑ c ∈ range 110, ((a c / b c) • fun y => Qbit (Qwit c 0) (Qy (Qpj (Qwit c 1)) * y)) y
  refine le_trans ?_ ((mul_le_mul_of_nonneg_left p (z (d / 128))).trans
    (single_le_sum (fun k _ => mul_nonneg (z k) (bit_nn (s := Qwit k 0) (y_nn (Qpj (Qwit k 1))) y0.le)) (mem_range.2 (by omega))))
  --> ⊢ … ≤ a (d / 128) / b (d / 128) * Qbit (Qwit (d / 128) 0) (Qy (Qpj (Qwit (d / 128) 1)) * Qedge (128 * (d / 128 + 1 - Qwit (d / 128) 0)) 0)
  rw [div_mul_cancel₀ _ b0.ne']
  --> ⊢ |(∏ i ∈ range Qnj, (1 - Qmoved m s.toNat i * y) / (1 + Qy (Qpj i) * y)) * bit s γ y| ≤ a (d / 128)
  refine norm_mul_le_of_le (α := ℝ) (le_trans ?_ ((le_Qsup ..).2 (d % 128) (by omega))) ((norm_of_nonneg (bit_nn γ0 y0.le)).trans_le
    (bit_mem s.toNat_lt (fun j => Qedge (128 * (m + j)) 0 * Qedge (128 * (d / 128 + j)) 0) h (B i l) (edge_nn ..)).2)
  --> ⊢ ‖∏ i ∈ range Qnj, …‖ ≤ Qfx (128 * (d / 128) + d % 128) (Qgone m) (Qpole (Qnj + s.toNat)) * (Qbase (128 * (d / 128) + d % 128) / Qfx (128 * (d / 128) + d % 128) (Qgone m) (Qpole (Qgone m)))
  simp only [Nat.div_add_mod, Qbase, ← mul_prod_erase _ _ (mem_range.2 G), mul_div_cancel_left₀ _ ((abs_nonneg _).trans_lt (f ..)).ne']
  --> ⊢ ‖(1 - Qmoved m s.toNat (Qgone m) * y) / (1 + Qy (Qpj (Qgone m)) * y) * ∏ i ∈ (range Qnj).erase (Qgone m), …‖ ≤ Qfx d (Qgone m) (Qpole (Qnj + s.toNat)) * ∏ x ∈ (range Qnj).erase (Qgone m), Qfx d x (Qpole x)
  exact norm_mul_le_of_le ((f ..).le.trans (by simp [Qmoved])) (abs_prod_le fun i k => (f ..).le.trans (by simp [Qmoved, ne_of_mem_erase k]))

include T in
theorem Ctrl.interp (C : Ctrl Φ Ψ) (a : ∀ j < Qnj, |Φ (bit s (Qy (Qpj j)))| ≤ Qdev j) (i : c < 14080) (h : γ ∈ cell c) :
    |Φ (bit s γ)| ≤ Qinterp c s.toNat := by
  obtain ⟨ψ, b, d⟩ := rem_le s F T i h
  --> ψ : ℝ → ℝ;  b : Ψ ψ ≤ Qrem (c / 128) s.toNat
  --> d : ∀ y ∈ Set.Ioc 0 (rexp 100), |(∏ i ∈ range Qnj, (1 - Qmoved (c / 128) s.toNat i * y) / (1 + Qy (Qpj i) * y)) * bit s γ y| ≤ ψ y
  obtain ⟨-, -, J, P, -⟩ := F.2.2.2.2.2.2.1
  --> J : ∀ j < Qnj, 0 < Qpj j ∧ ∀ i < j, Qpj i < Qpj j;  P : ∀ i < Qnj + 2, 0 < Qpole i
  simp only [← mem_range (n := Qnj)] at J a
  --> J : ∀ j ∈ range Qnj, 0 < Qpj j ∧ ∀ i < j, Qpj i < Qpj j
  --> a : ∀ j ∈ range Qnj, |Φ (bit s (Qy (Qpj j)))| ≤ Qdev j
  have γ0 := (edge_nn ..).trans h.1
  --> γ0 : 0 ≤ γ
  have p (j) (k : j ∈ range Qnj) : 0 < Qmoved (c / 128) s.toNat j := P _ (by have := s.toNat_lt; rw [mem_range] at k; /-> j : ℕ;  k : j < Qnj;  this : s.toNat < 2  ⊢ (if j = Qgone (c / 128) then Qnj + s.toNat else j) < Qnj + 2 -/ split <;> omega)
  have q (j k) := add_pos_of_nonneg_of_pos γ0 (p j k)
  --> q : ∀ j ∈ range Qnj, 0 < γ + Qmoved (c / 128) s.toNat j
  have f (j k a b) : _ < Qfg c s.toNat j a b := moebius (fun v => |a * v + b| / (v + _)) a b 1 _ h zero_le_one (p j k) (by simp [add_comm])
  --> f : ∀ j ∈ range Qnj, ∀ (a b : ℝ), |a * γ + b| / (γ + Qmoved (c / 128) s.toNat j) < Qfg c s.toNat j a b
  have g (j) (k : j ∈ range Qnj) : |(γ - Qy (Qpj j)) / (γ + Qmoved (c / 128) s.toNat j)| < Qfg c s.toNat j 1 (-Qy (Qpj j)) := by
    simpa [abs_div, abs_of_pos (q j k)] using! f j k 1 _
  have I : StrictMonoOn (fun j => Qy (Qpj j)) (range Qnj) := fun i k j l m => by
    --> i : ℕ;  k : i ∈ ↑(range Qnj);  j : ℕ;  l : j ∈ ↑(range Qnj);  m : i < j
    --> ⊢ (fun j => Qy (Qpj j)) i < (fun j => Qy (Qpj j)) j
    simp [Qy, (J i k).1.ne', (J j l).1.ne', div_lt_div_iff_of_pos_right, (J j l).2 i m]
  have e (w : ℕ → ℝ) (r : ℝ) := C (bit s γ - ∑ j ∈ range Qnj, w j • bit s (Qy (Qpj j))) (r • ψ)
  --> e : ∀ (w : ℕ → ℝ) (r : ℝ), (∀ f ∈ Set.Ioc 0 (rexp 100), |(bit s γ - ∑ j ∈ range Qnj, w j • bit s (Qy (Qpj j))) f| ≤ (r • ψ) f) → |Φ (bit s γ - ∑ j ∈ range Qnj, w j • bit s (Qy (Qpj j)))| ≤ Ψ (r • ψ)
  simp only [Φ.map_sub, map_sum Φ, Φ.map_smul, Ψ.map_smul, Pi.sub_apply, Finset.sum_apply, Pi.smul_apply, smul_eq_mul] at e
  --> e : ∀ (w : ℕ → ℝ) (r : ℝ), (∀ f ∈ Set.Ioc 0 (rexp 100), |bit s γ f - ∑ x ∈ range Qnj, w x * bit s (Qy (Qpj x)) f| ≤ r * ψ f) → |Φ (bit s γ) - ∑ x ∈ range Qnj, w x * Φ (bit s (Qy (Qpj x)))| ≤ r * Ψ ψ
  replace e := e _ _ fun y k => (congrArg _ (bit_split s I.injOn (fun _ => y_nn _) (fun j k => (y_pos (J j k).1).ne') q γ0 k.1)).trans_le
    (norm_mul_le_of_le (α := ℝ) (abs_prod_le (g · · |>.le)) (d y k))
  --> e : |Φ (bit s γ) - ∑ x ∈ range Qnj, (∏ i ∈ (range Qnj).erase x, (γ - Qy (Qpj i)) / (γ + Qmoved (c / 128) s.toNat i)) * (γ ^ s.toNat / (γ + Qmoved (c / 128) s.toNat x)) * ((∏ i ∈ range Qnj, (Qy (Qpj x) + Qmoved (c / 128) s.toNat i) / if i = x then 1 else Qy (Qpj x) - Qy (Qpj i)) / Qy (Qpj x) ^ s.toNat) * Φ (bit s (Qy (Qpj x)))| ≤ (∏ i ∈ range Qnj, Qfg c s.toNat i 1 (-Qy (Qpj i))) * Ψ ψ
  refine (norm_le_norm_sub_add (E := ℝ) ..).trans ((add_le_add (e.trans (mul_le_mul_of_nonneg_left b
    (prod_nonneg fun j k => (abs_nonneg _).trans (g j k).le))) ?_).trans (mul_add ..).ge)
  rw [mul_sum]; clear e
  refine norm_sum_le_of_le _ fun j k => (norm_mul_le_of_le (norm_mul_le_of_le (norm_mul_le_of_le (abs_prod_le fun i l =>
    (g i (mem_of_mem_erase l)).le) (?_ : _ ≤ Qedge (c + s.toNat) 0 ^ s.toNat / (Qedge (c + s.toNat) 0 + Qmoved (c / 128) s.toNat j))) le_rfl) (a j k)).trans_eq ?_
  --> j : ℕ;  k : j ∈ range Qnj
  --> ⊢ ‖γ ^ s.toNat / (γ + Qmoved (c / 128) s.toNat j)‖ ≤ Qedge (c + s.toNat) 0 ^ s.toNat / (Qedge (c + s.toNat) 0 + Qmoved (c / 128) s.toNat j)
  · rw [norm_div, norm_of_nonneg (q j k).le, norm_pow, norm_of_nonneg γ0, div_le_div_iff₀ (q j k) (add_pos_of_nonneg_of_pos (edge_nn ..) (p j k))]
    --> ⊢ γ ^ s.toNat * … ≤ Qedge (c + s.toNat) 0 ^ s.toNat * (γ + Qmoved (c / 128) s.toNat j)
    cases s <;> dsimp at p ⊢ <;> nlinarith only [h.1, h.2, p j k]
  --> j : ℕ;  k : j ∈ range Qnj  ⊢ (long)
  have := (abs_nonneg _).trans_lt (g j k)
  --> this : 0 < Qfg c s.toNat j 1 (-Qy (Qpj j))  ⊢ (long)
  rw [← mul_prod_erase _ (fun _ => Qfg ..) k, norm_eq_abs, Qbary]
  have e (A B C D E : ℝ) (h : E ≠ 0) : A * B * C * D = E * A * (B / E * C * D) := by clear * - h; field
  exact e _ _ _ _ _ this.ne'

theorem city (σ) {b} (h : b ≤ An) : ∀ᶠ D in atTop, ∀ γ ∈ Set.Ioc 0 (exp 100), let B := toy D
    100 * QK * Qeps ≤ sgn σ * (B.out σ (b + 1) s γ - B.mean fun f Y o => B.eval Y γ f s (B.accept σ o (b + 1))) := by
  filter_upwards [sane_toy F, (eventually_all_finset _).2 fun j k => taken_near j F σ h (mem_range.1 k)] with D S N γ k
  --> D : ℕ;  S : Sane (toy D)
  --> N : ∀ i ∈ range Qnj, ∀ (s : Bool), have γ := Qy (Qpj i); ∃ v, |(taken D s σ (b + 1)) (bit s γ) - v| ≤ QK * ((whole D) (bit s γ) - Qlow s.toNat i + 1e-19) ∧ |v - atoms σ.toNat b s γ| ≤ Qres i
  --> γ : ℝ;  k : γ ∈ Set.Ioc 0 (rexp 100)
  obtain ⟨c, i, l⟩ := exists_cell k
  --> c : ℕ;  i : c < 14080;  l : γ ∈ cell c
  obtain ⟨O, -, -, -, -, I⟩ := F.2.2.2.2.2.2.1
  --> O : ∀ i < Qnf, Qpo i ≤ 2400 ∧ ∀ g < 2, ∀ b < An + 1, ∀ s < 2, |Qout g b s i| ≤ Qomax i
  --> I : ∀ s < 2, ∀ c < 14080, 100 * QK * Qeps + Qinterp c s ≤ Qc0 + Qeps / 820 * Qedge c 1
  obtain ⟨K, K3, -⟩ := F.2.2.2.2.2.1.1
  --> K : 1 ≤ QK;  K3 : QK ≤ 3
  have C : Ctrl (taken D s σ (b + 1) - ∑ k ∈ range Qnf, Qout σ.toNat b s.toNat k • .proj (Qf k))
      (QK • whole D + ∑ k ∈ range Qnf, Qomax k • .proj (Qf k)) := fun φ ψ p => by
    --> φ ψ : ℝ → ℝ;  p : ∀ f ∈ Set.Ioc 0 (rexp 100), |φ f| ≤ ψ f
    --> ⊢ |(taken D s σ (b + 1) - ∑ k ∈ range Qnf, Qout σ.toNat b s.toNat k • LinearMap.proj (Qf k)) φ| ≤ (QK • whole D + ∑ k ∈ range Qnf, Qomax k • LinearMap.proj (Qf k)) ψ
    refine norm_sub_le_of_le (E := ℝ) (taken_le D s F S _ _ φ ψ p) (Ctrl.sum (fun k i φ ψ p => ?_) φ ψ p)
    --> p✝ : ∀ f ∈ Set.Ioc 0 (rexp 100), |φ✝ f| ≤ ψ✝ f;  k : ℕ;  i : k ∈ range Qnf
    --> ⊢ |(Qout σ.toNat b s.toNat k • LinearMap.proj (Qf k)) φ| ≤ (Qomax k • LinearMap.proj (Qf k)) ψ
    obtain ⟨a, o⟩ := O k (mem_range.1 i)
    --> a : Qpo k ≤ 2400;  o : ∀ g < 2, ∀ b < An + 1, ∀ s < 2, |Qout g b s k| ≤ Qomax k
    refine norm_mul_le_of_le (α := ℝ) (o _ σ.toNat_lt b (by omega) _ s.toNat_lt) (p _ ⟨exp_pos _, exp_monotone ?_⟩)
    --> ⊢ (↑(Qpo k) - 1200) * 3e-2 * Lbeta ≤ 100
    rify at a; /-> a : ↑(Qpo k) ≤ 2400 -/ nlinarith only [a, (β_mem F).1, (β_mem F).2]
  have W (p) : ∑ s, whole D (bit s (Qy p)) = Qwhole := by
    simp [whole, -Fintype.univ_bool, sum_comm (s := univ), ← mul_sum, base_bit _ _ _ (y_nn p) (YY_pos _), sum_rho]
  have Z (j) (i : j < Qnj) (s) := nonneg_of_mul_nonneg_right ((abs_nonneg _).trans (N j (mem_range.2 i) s).choose_spec.1) (one_pos.trans_le K)
  --> Z : ∀ j < Qnj, ∀ (s : Bool), 0 ≤ (whole D) (bit s (Qy (Qpj j))) - Qlow s.toNat j + 1e-19
  replace Z (j) (i : j < Qnj) (s) : QK * whole D (bit s (Qy (Qpj j))) ≤ QK * (Qwhole - Qlow (1 - s.toNat) j + 1e-19) := by
    have a := Z j i !s; have b := W (Qpj j); gcongr; cases s <;> simp at a b ⊢ <;> linarith only [a, b]
  have := C.interp s F (fun s h j i => ?_) (fun j i => ?_) i l
  --> this : |(taken D s σ (b + 1) - ∑ k ∈ range Qnf, Qout σ.toNat b s.toNat k • LinearMap.proj (Qf k)) (bit s γ)| ≤ Qinterp c s.toNat
  · simp [abs_le, taken_bit D s F k.1.le] at this; have I := I _ s.toNat_lt c i
    --> this : ∑ x ∈ range Qnf, Qout σ.toNat b s.toNat x * bit s γ (Qf x) ≤ ((toy D).mean fun f Y o => (toy D).eval Y γ f s ((toy D).accept σ o (b + 1))) + Qinterp c s.toNat ∧ ((toy D).mean fun f Y o => (toy D).eval Y γ f s ((toy D).accept σ o (b + 1))) ≤ Qinterp c s.toNat + ∑ x ∈ range Qnf, Qout σ.toNat b s.toNat x * bit s γ (Qf x)
    --> I : 100 * QK * Qeps + Qinterp c s.toNat ≤ Qc0 + Qeps / 820 * Qedge c 1
    have e := ε_pos F
    --> e : 0 < Qeps
    grw [(cell_pow l).1] at I; /-> I : 100 * QK * Qeps + Qinterp c s.toNat ≤ Qc0 + Qeps / 820 * γ ^ 0.41 -/ cases σ <;> simp [sgn, atoms] at this ⊢ <;> linarith only [this.1, this.2, I]
  --> C : Ctrl (taken D s✝ σ (b + 1) - ∑ k ∈ range Qnf, Qout σ.toNat b s✝.toNat k • LinearMap.proj (Qf k)) …
  --> s : ℕ;  h : s < 2;  j : ℕ;  i : j < Qnj
  --> ⊢ ((QK • whole D + ∑ k ∈ range Qnf, Qomax k • LinearMap.proj (Qf k)) fun y => Qbit s (Qy (Qpj j) * y)) ≤ Qtail s j
  · obtain ⟨s, rfl⟩ : ∃ a : Bool, a.toNat = s := by simp; /-> ⊢ 0 = s ∨ 1 = s -/ omega
    --> ⊢ (… fun y => Qbit s.toNat (Qy (Qpj j) * y)) ≤ Qtail s.toNat j
    rw [← funext fun y => (bit_eq .. : bit s (Qy (Qpj j)) y = _)]; simp [Qtail, Qko, bit_eq]; /-> ⊢ QK * (whole D) (bit s (Qy (Qpj j))) + ∑ c ∈ range Qnf, Qomax c * Qbit s.toNat (Qy (Qpj j) * Qf c) ≤ QK * (Qwhole - Qlow (1 - s.toNat) j) + ∑ c ∈ range Qnf, Qomax c * Qbit s.toNat (Qy (Qpj j) * Qf c) + 1e-18 -/ linarith only [Z j i s, K3]
  --> j : ℕ;  i : j < Qnj
  --> ⊢ |(taken D s σ (b + 1) - ∑ k ∈ range Qnf, Qout σ.toNat b s.toNat k • LinearMap.proj (Qf k)) (bit s (Qy (Qpj j)))| ≤ Qdev j
  obtain ⟨v, p, q⟩ := N j (mem_range.2 i) s
  --> v : ℝ
  --> p : |(taken D s σ (b + 1)) (bit s (Qy (Qpj j))) - v| ≤ QK * ((whole D) (bit s (Qy (Qpj j))) - Qlow s.toNat j + 1e-19)
  --> q : |v - atoms σ.toNat b s (Qy (Qpj j))| ≤ Qres j
  refine le_of_eq_of_le (by simp [atoms]) ((abs_sub_le ..).trans ((add_le_add p q).trans ?_))
  --> ⊢ QK * ((whole D) (bit s (Qy (Qpj j))) - Qlow s.toNat j + 1e-19) + Qres j ≤ Qdev j
  have := Z j i s; /-> this : QK * (whole D) (bit s (Qy (Qpj j))) ≤ QK * (Qwhole - Qlow (1 - s.toNat) j + 1e-19) -/ cases s <;> dsimp [Qdev] at this ⊢ <;> linarith only [this, K3]

end
end GT.Lat

end

section -- Eng.Dual


/-! Poisson limits of marked products, by dual numbers. -/

namespace GT.Eng
open Finset DE Filter Topology

noncomputable section

abbrev Du (A : Type) [CommRing A] := QuadraticAlgebra A 0 0

variable {ι A : Type} [CommRing A] [Algebra ℂ A]

@[simp] theorem du_add {A : Type} [CommRing A] (a b c d : A) : (⟨a, b⟩ + ⟨c, d⟩ : Du A) = ⟨a + c, b + d⟩ := rfl

def Lim (x e : A) : Prop := ∀ (ℓ : A →ₗ[ℂ] ℂ) (c : ℕ),
  Tendsto (fun D : ℕ => ℓ ((1 + (D : ℂ)⁻¹ • x) ^ (D - c))) atTop (𝓝 (ℓ e))

theorem lim_one (x : ℂ) : Tendsto (fun D : ℕ => 1 + x / D) atTop (𝓝 1) := by
  simpa using (tendsto_const_div_atTop_nhds_zero_nat x).const_add 1

theorem lim_exp (x : ℂ) : Lim x x.exp := fun ℓ c => by
  --> ⊢ Tendsto (fun D => ℓ ((1 + (↑D)⁻¹ • x) ^ (D - c))) atTop (𝓝 (ℓ (Complex.exp x)))
  have h := (Complex.tendsto_one_add_div_pow_exp x).div ((lim_one x).pow c) (by simp)
  --> h : Tendsto ((fun n => (1 + x / ↑n) ^ n) / fun x_1 => (1 + x / ↑x_1) ^ c) atTop (𝓝 (Complex.exp x / 1 ^ c))
  rw [one_pow, div_one] at h
  --> h : Tendsto ((fun n => (1 + x / ↑n) ^ n) / fun x_1 => (1 + x / ↑x_1) ^ c) atTop (𝓝 (Complex.exp x))
  refine (ℓ.continuous_of_finiteDimensional.tendsto _).comp (h.congr' ?_)
  --> ⊢ ((fun n => (1 + x / ↑n) ^ n) / fun x_1 => (1 + x / ↑x_1) ^ c) =ᶠ[atTop] fun D => (1 + (↑D)⁻¹ • x) ^ (D - c)
  filter_upwards [(lim_one x).eventually_ne one_ne_zero, eventually_ge_atTop c] with D a b
  --> D : ℕ;  a : 1 + x / ↑D ≠ 0;  b : c ≤ D
  --> ⊢ ((fun n => (1 + x / ↑n) ^ n) / fun x_1 => (1 + x / ↑x_1) ^ c) D = (1 + (↑D)⁻¹ • x) ^ (D - c)
  rw [smul_eq_mul, inv_mul_eq_div, pow_sub₀ _ a b]
  --> ⊢ ((fun n => (1 + x / ↑n) ^ n) / fun x_1 => (1 + x / ↑x_1) ^ c) D = (1 + x / ↑D) ^ D * ((1 + x / ↑D) ^ c)⁻¹
  rfl

theorem du_pow (x : Du A) (n : ℕ) : x ^ n = ⟨x.re ^ n, (n : ℂ) • (x.re ^ (n - 1) * x.im)⟩ := by
  induction n with
  --> ⊢ x ^ 0 = { re := x.re ^ 0, im := ↑0 • (x.re ^ (0 - 1) * x.im) }
  | zero => ext <;> simp [QuadraticAlgebra.re_one, QuadraticAlgebra.im_one]
  | succ n h =>
    --> h : x ^ n = { re := x.re ^ n, im := ↑n • (x.re ^ (n - 1) * x.im) }
    --> ⊢ x ^ (n + 1) = { re := x.re ^ (n + 1), im := ↑(n + 1) • (x.re ^ (n + 1 - 1) * x.im) }
    rw [pow_succ, h, Nat.cast_smul_eq_nsmul, Nat.cast_smul_eq_nsmul]
    --> ⊢ { re := x.re ^ n, im := n • (x.re ^ (n - 1) * x.im) } * x = { re := x.re ^ (n + 1), im := (n + 1) • (x.re ^ (n + 1 - 1) * x.im) }
    ext
    --> ⊢ (… * x).re = ….re
    · simp [pow_succ]
    --> ⊢ (… * x).im = ….im
    cases n <;> simp
    --> h : x ^ (n✝ + 1) = { re := x.re ^ (n✝ + 1), im := ↑(n✝ + 1) • (x.re ^ (n✝ + 1 - 1) * x.im) }
    --> ⊢ x.re ^ (n✝ + 1) * x.im + (↑n✝ + 1) * (x.re ^ n✝ * x.im) * x.re = (↑n✝ + 1 + 1) * (x.re ^ (n✝ + 1) * x.im)
    ring

theorem Lim.du {x : Du A} {e : A} (h : Lim x.re e) : Lim x ⟨e, e * x.im⟩ := fun ℓ c => by
  --> ⊢ Tendsto (fun D => ℓ ((1 + (↑D)⁻¹ • x) ^ (D - c))) atTop (𝓝 (ℓ { re := e, im := e * x.im }))
  let L (y : Du A) : A →ₗ[ℂ] ℂ := ℓ ∘ₗ (LinearMap.id (M := A)).smulRight y
  have E (a b : A) (t : ℂ) : ℓ ⟨a, t • (b * x.im)⟩ = L ⟨1, 0⟩ a + t • L ⟨0, x.im⟩ b := by
    simp only [L, LinearMap.comp_apply, ← ℓ.map_smul, ← map_add]
    --> ⊢ ℓ { re := a, im := t • (b * x.im) } = ℓ ((LinearMap.id.smulRight { re := 1, im := 0 }) a + t • (LinearMap.id.smulRight { re := 0, im := x.im }) b)
    simp
  have k := (h (L ⟨1, 0⟩) c).add ((lim_one (-c)).smul (h (L ⟨0, x.im⟩) (c + 1)))
  --> k : Tendsto (fun x_1 => (L { re := 1, im := 0 }) ((1 + (↑x_1)⁻¹ • x.re) ^ (x_1 - c)) + (1 + -↑c / ↑x_1) • (L { re := 0, im := x.im }) ((1 + (↑x_1)⁻¹ • x.re) ^ (x_1 - (c + 1)))) atTop (𝓝 ((L { re := 1, im := 0 }) e + 1 • (L { re := 0, im := x.im }) e))
  simp only [← E] at k
  --> k : Tendsto (fun x_1 => ℓ { re := (1 + (↑x_1)⁻¹ • x.re) ^ (x_1 - c), im := (1 + -↑c / ↑x_1) • ((1 + (↑x_1)⁻¹ • x.re) ^ (x_1 - (c + 1)) * x.im) }) atTop (𝓝 (ℓ { re := e, im := 1 • (e * x.im) }))
  rw [one_smul] at k
  --> k : Tendsto … atTop (𝓝 (ℓ { re := e, im := e * x.im }))
  refine k.congr' ((eventually_gt_atTop c).mono fun D d => ?_)
  --> D : ℕ;  d : c < D
  --> ⊢ ℓ { re := (1 + (↑D)⁻¹ • x.re) ^ (D - c), im := (1 + -↑c / ↑D) • ((1 + (↑D)⁻¹ • x.re) ^ (D - (c + 1)) * x.im) } = … D
  have : 1 + -(c : ℂ) / D = (D - c : ℕ) * (D : ℂ)⁻¹ := by
    rw [one_add_div (Nat.cast_ne_zero.2 (by omega)), Nat.cast_sub d.le]
    --> ⊢ (↑D + -↑c) / ↑D = (↑D - ↑c) * (↑D)⁻¹
    rfl
  simp [du_pow, this, mul_smul, Nat.sub_sub, QuadraticAlgebra.re_one, QuadraticAlgebra.im_one]

theorem Lim.mean [Fintype ι] [DecidableEq ι] {w : ι → ℝ} {f : ι → A} {e : A} {o : ι}
    (h : Lim (∑ i, (w i : ℂ) • f i) e) (ho : f o = 1) (ℓ : A →ₗ[ℂ] ℂ) {c : ℕ} (hc : c ≤ 2) :
    Tendsto (fun D : ℕ => ∑ a : Fin (D + c) → ι,
      (∏ i, ((if a i = o then 1 else 0) + w (a i) / (D + 2)) : ℝ) * ℓ (∏ i, f (a i))) atTop (𝓝 (ℓ e)) := by
  refine ((h ℓ (2 - c)).comp (tendsto_add_atTop_nat 2)).congr fun D => ?_
  --> D : ℕ  ⊢ ((fun D => ℓ ((1 + (↑D)⁻¹ • ∑ i, ↑(w i) • f i) ^ (D - (2 - c)))) ∘ fun a => a + 2) D = …
  have : 1 + ((D + 2 : ℕ) : ℂ)⁻¹ • ∑ i, (w i : ℂ) • f i =
      ∑ i, (((if i = o then 1 else 0) + w i / (D + 2) : ℝ) : ℂ) • f i := by
    simp [add_smul, sum_add_distrib, apply_ite Complex.ofReal, ho, smul_sum, div_eq_inv_mul, mul_smul]
  rw [Function.comp, this, show D + 2 - (2 - c) = D + c by omega, Fintype.sum_pow, map_sum]
  --> ⊢ ∑ x, ℓ (∏ i, ↑((if x i = o then 1 else 0) + w (x i) / (↑D + 2)) • f (x i)) = …
  simp only [Finset.prod_smul, ℓ.map_smul, Complex.ofReal_prod, smul_eq_mul]

def ten (p : Du ℂ) (x : A) : Du A := ⟨p.re • x, p.im • x⟩

theorem prod_ten (s : Finset ι) (p : ι → Du ℂ) (x : ι → A) :
    ∏ i ∈ s, ten (p i) (x i) = ten (∏ i ∈ s, p i) (∏ i ∈ s, x i) := by
  induction s using Finset.cons_induction with
  --> ⊢ ∏ i ∈ ∅, ten (p i) (x i) = ten (∏ i ∈ ∅, p i) (∏ i ∈ ∅, x i)
  | empty => ext <;> simp [ten, QuadraticAlgebra.re_one, QuadraticAlgebra.im_one]
  | cons i s _ h =>
    --> i : ι;  h✝ : i ∉ s;  h : ∏ i ∈ s, ten (p i) (x i) = ten (∏ i ∈ s, p i) (∏ i ∈ s, x i)
    --> ⊢ ∏ i ∈ cons i s h✝, ten (p i) (x i) = ten (∏ i ∈ cons i s h✝, p i) (∏ i ∈ cons i s h✝, x i)
    simp only [prod_cons, h]
    --> ⊢ ten (p i) (x i) * ten (∏ i ∈ s, p i) (∏ i ∈ s, x i) = ten (p i * ∏ i ∈ s, p i) (x i * ∏ i ∈ s, x i)
    simp [ten, smul_smul, add_smul, mul_comm]

def sel (n : ℕ) : Du A →ₗ[ℂ] A :=
  ⟨⟨fun x => if n = 0 then x.re else x.im, by intros; split <;> rfl⟩, by intros; /-> m✝ : ℂ;  x✝ : Du A  ⊢ { toFun := fun x => if n = 0 then x.re else x.im, map_add' := ⋯ }.toFun (m✝ • x✝) = (RingHom.id ℂ) m✝ • { toFun := fun x => if n = 0 then x.re else x.im, map_add' := ⋯ }.toFun x✝ -/ cases n <;> rfl⟩

theorem sel_apply (n) (x : Du A) : sel n x = if n = 0 then x.re else x.im := rfl

theorem sel_ten (n p) (x : A) : sel n (ten p x) = sel n p • x := by cases n <;> rfl

theorem Lim.marked [Fintype ι] [DecidableEq ι] {w : ι → ℝ} (u v : ι → Du ℂ) {x : ι → A} {e : A} {o : ι}
    (ho : u o = 1 ∧ v o = 1 ∧ x o = 1) (r s : ℕ) (ℓ : A →ₗ[ℂ] ℂ) {c : ℕ} (hc : c ≤ 2)
    (h : Lim (∑ i, (w i : ℂ) • (u i).re • (v i).re • x i) e) :
    letI m (p q) := ∑ i, (w i : ℂ) • sel p (u i) • sel q (v i) • x i
    Tendsto (fun D : ℕ => ∑ a : Fin (D + c) → ι, (∏ i, ((if a i = o then 1 else 0) + w (a i) / (D + 2)) : ℝ) *
      (sel r (∏ i, u (a i)) * (sel s (∏ i, v (a i)) * ℓ (∏ i, x (a i))))) atTop
      (𝓝 (ℓ (if r = 0 then if s = 0 then e else e * m 0 1 else if s = 0 then e * m 1 0 else e * m 1 1 + e * m 0 1 * m 1 0))) := by
  let y := ∑ i, (w i : ℂ) • ten (u i) (ten (v i) (x i))
  have E (p q) : ∑ i, (w i : ℂ) • sel p (u i) • sel q (v i) • x i = sel q (sel p y) := by
    simp only [y, map_sum, LinearMap.map_smul, sel_ten]
  have L : Lim y.re.re e := (congrArg (Lim · e) (E 0 0)).mp h
  have := L.du.du.mean (o := o) (by rw [ho.1, ho.2.1, ho.2.2]; /-> ⊢ ten 1 (ten 1 1) = 1 -/ exact ((prod_ten ∅ u _).trans (congrArg _ (prod_ten ∅ v x))).symm)
    (ℓ ∘ₗ sel s ∘ₗ sel r) hc
  --> this : Tendsto (fun D => ∑ a, ↑(∏ i, ((if a i = o then 1 else 0) + w (a i) / (↑D + 2))) * (ℓ ∘ₗ sel s ∘ₗ sel r) (∏ i, ten (u (a i)) (ten (v (a i)) (x (a i))))) atTop (𝓝 ((ℓ ∘ₗ sel s ∘ₗ sel r) { re := { re := e, im := e * y.re.im }, im := { re := e, im := e * y.re.im } * y.im }))
  simp only [prod_ten, LinearMap.comp_apply, sel_ten, LinearMap.map_smul, smul_eq_mul] at this
  --> this : Tendsto (fun D => ∑ x_1, ↑(∏ i, ((if x_1 i = o then 1 else 0) + w (x_1 i) / (↑D + 2))) * ((sel r) (∏ i, u (x_1 i)) * ((sel s) (∏ i, v (x_1 i)) * ℓ (∏ i, x (x_1 i))))) atTop (𝓝 (ℓ ((sel s) ((sel r) …))))
  refine this.trans (congrArg (fun x => 𝓝 (ℓ x)) ?_).le
  --> ⊢ (sel s) ((sel r) { re := { re := e, im := e * y.re.im }, im := { re := e, im := e * y.re.im } * y.im }) = if r = 0 then … else …
  simp only [E]
  --> ⊢ … = if r = 0 then if s = 0 then e else e * (sel 1) ((sel 0) y) else if s = 0 then e * (sel 0) ((sel 1) y) else e * (sel 1) ((sel 1) y) + e * (sel 1) ((sel 0) y) * (sel 0) ((sel 1) y)
  refold_let y
  clear_value y
  split_ifs <;> simp only [sel_apply, *, reduceIte, one_ne_zero, QuadraticAlgebra.re_mul, QuadraticAlgebra.im_mul, zero_mul, add_zero]

theorem prod_du [DecidableEq ι] (s : Finset ι) (p q : ι → ℂ) :
    ∏ i ∈ s, (⟨p i, q i⟩ : Du ℂ) = ⟨∏ i ∈ s, p i, ∑ i ∈ s, q i * ∏ j ∈ s.erase i, p j⟩ := by
  induction s using Finset.induction with
  --> ⊢ ∏ i ∈ ∅, { re := p i, im := q i } = { re := ∏ i ∈ ∅, p i, im := ∑ i ∈ ∅, q i * ∏ j ∈ ∅.erase i, p j }
  | empty => rfl
  | insert i s n h =>
    --> i : ι;  n : i ∉ s
    --> h : ∏ i ∈ s, { re := p i, im := q i } = { re := ∏ i ∈ s, p i, im := ∑ i ∈ s, q i * ∏ j ∈ s.erase i, p j }
    --> ⊢ ∏ i ∈ insert i s, { re := p i, im := q i } = { re := ∏ i ∈ insert i s, p i, im := ∑ i_1 ∈ insert i s, q i_1 * ∏ j ∈ (insert i s).erase i_1, p j }
    simp [n, h, mul_sum, add_comm]
    --> ⊢ ∑ i_1 ∈ s, p i * (q i_1 * ∏ i ∈ s.erase i_1, p i) = ∑ i_1 ∈ s, q i_1 * ∏ i ∈ (insert i s).erase i_1, p i
    refine sum_congr rfl fun j hj => ?_
    --> j : ι;  hj : j ∈ s  ⊢ p i * (q j * ∏ i ∈ s.erase j, p i) = q j * ∏ i ∈ (insert i s).erase j, p i
    rw [erase_insert_of_ne (ne_of_mem_of_not_mem hj n).symm, prod_insert (by simp [n]), mul_left_comm]

def tri (a b c : ℂ) : Du (Du ℂ) := ⟨⟨a, b⟩, b, 2 * c⟩

theorem tri_mul (a b c d e f) : tri a b c * tri d e f = tri (a * d) (a * e + b * d) (a * f + b * e + c * d) := by
  simp [tri]
  --> ⊢ a * (2 * f) + b * e + (b * e + 2 * c * d) = 2 * (a * f + b * e + c * d)
  ring

theorem tri_add (a b c d e f) : tri a b c + tri d e f = tri (a + d) (b + e) (c + f) := by
  simp [tri, mul_add]

theorem smul_tri (t a b c : ℂ) : t • tri a b c = tri (t * a) (t * b) (t * c) := by
  simp [tri, mul_left_comm]

theorem tri_zero : tri 0 0 0 = 0 := by
  rw [tri, mul_zero]
  --> ⊢ { re := { re := 0, im := 0 }, im := { re := 0, im := 0 } } = 0
  rfl

theorem tri_one : tri 1 0 0 = 1 := by
  rw [tri, mul_zero]
  --> ⊢ { re := { re := 1, im := 0 }, im := { re := 0, im := 0 } } = 1
  rfl

theorem sum_tri (s : Finset ι) (p q : ι → ℂ) : ∑ i ∈ s, tri (p i) (q i) 0 = tri (∑ i ∈ s, p i) (∑ i ∈ s, q i) 0 := by
  induction s using Finset.cons_induction with
  --> ⊢ ∑ i ∈ ∅, tri (p i) (q i) 0 = tri (∑ i ∈ ∅, p i) (∑ i ∈ ∅, q i) 0
  | empty => exact tri_zero.symm
  --> i : ι;  h✝ : i ∉ s;  h : ∑ i ∈ s, tri (p i) (q i) 0 = tri (∑ i ∈ s, p i) (∑ i ∈ s, q i) 0
  --> ⊢ ∑ i ∈ cons i s h✝, tri (p i) (q i) 0 = tri (∑ i ∈ cons i s h✝, p i) (∑ i ∈ cons i s h✝, q i) 0
  | cons i s _ h => simp only [sum_cons, h, tri_add, add_zero]

theorem lim_tri (a b : ℂ) : Lim (tri a b 0) (tri a.exp (a.exp * b) (a.exp * b * b / 2)) := by
  convert ((lim_exp a).du (x := ⟨a, b⟩)).du (x := tri a b 0) using 1
  --> ⊢ tri (Complex.exp a) (Complex.exp a * b) (Complex.exp a * b * b / 2) = { re := { re := Complex.exp a, im := Complex.exp a * { re := a, im := b }.im }, im := { re := Complex.exp a, im := Complex.exp a * { re := a, im := b }.im } * (tri a b 0).im }
  simp [tri]
  --> ⊢ 2 * (Complex.exp a * b * b / 2) = Complex.exp a * b * b
  ring

open Polynomial in
theorem prod_tri {m : ℕ} (x : Fin m → Msg) :
    ∏ i, tri (x i).2.1 ((x i).1 * (x i).2.2 : ℝ) 0 = tri (es 0 x) (es 1 x) (es 2 x) := by
  have h (k) : es k x = (∏ i, (C ((x i).1 * (x i).2.2) * X + C (x i).2.1)).coeff k := by
    rw [es, prod_add, finsetSum_coeff, powersetCard_eq_filter, sum_filter]
    --> ⊢ (∑ a ∈ univ.powerset, if #a = k then ∏ i, if i ∈ a then (x i).1 * (x i).2.2 else (x i).2.1 else 0) = ∑ b ∈ univ.powerset, ((∏ i ∈ b, C ((x i).1 * (x i).2.2) * X) * ∏ i ∈ univ \ b, C (x i).2.1).coeff k
    refine sum_congr rfl fun s _ => ?_
    --> s : Finset (Fin m);  x✝ : s ∈ univ.powerset
    --> ⊢ (if #s = k then ∏ i, if i ∈ s then (x i).1 * (x i).2.2 else (x i).2.1 else 0) = ((∏ i ∈ s, C ((x i).1 * (x i).2.2) * X) * ∏ i ∈ univ \ s, C (x i).2.1).coeff k
    rw [prod_mul_distrib, ← map_prod, ← map_prod, coeff_mul_C, prod_const, coeff_C_mul_X_pow, prod_ite]
    --> ⊢ (if #s = k then (∏ x_1 with x_1 ∈ s, (x x_1).1 * (x x_1).2.2) * ∏ x_1 with x_1 ∉ s, (x x_1).2.1 else 0) = (if k = #s then ∏ x_1 ∈ s, (x x_1).1 * (x x_1).2.2 else 0) * ∏ x_1 ∈ univ \ s, (x x_1).2.1
    simp [filter_not, eq_comm]
  simp only [h]
  --> ⊢ … = tri ↑((∏ i, (C ((x i).1 * (x i).2.2) * X + C (x i).2.1)).coeff 0) ↑((∏ i, (C ((x i).1 * (x i).2.2) * X + C (x i).2.1)).coeff 1) ↑((∏ i, (C ((x i).1 * (x i).2.2) * X + C (x i).2.1)).coeff 2)
  induction (univ : Finset (Fin m)) using Finset.cons_induction with
  --> ⊢ ∏ i ∈ ∅, … = tri ↑((∏ i ∈ ∅, …).coeff 0) ↑((∏ i ∈ ∅, …).coeff 1) ↑((∏ i ∈ ∅, …).coeff 2)
  | empty => simp [coeff_one, tri_one]
  | cons i s _ h =>
    --> i : Fin m;  s : Finset (Fin m);  h✝ : i ∉ s
    --> h : ∏ i ∈ s, tri (↑(x i).2.1) (↑((x i).1 * (x i).2.2)) 0 = tri ↑((∏ i ∈ s, …).coeff 0) ↑((∏ i ∈ s, (C ((x i).1 * (x i).2.2) * X + C (x i).2.1)).coeff 1) ↑((∏ i ∈ s, (C ((x i).1 * (x i).2.2) * X + C (x i).2.1)).coeff 2)
    --> ⊢ ∏ i ∈ cons i s h✝, … = tri ↑((∏ i ∈ cons i s h✝, …).coeff 0) ↑((∏ i ∈ cons i s h✝, …).coeff 1) ↑((∏ i ∈ cons i s h✝, …).coeff 2)
    simp only [prod_cons, h, tri_mul, add_mul, coeff_add, mul_assoc, coeff_C_mul, coeff_X_mul, coeff_X_mul_zero]
    congr 1 <;> push_cast <;> ring

end

end GT.Eng

end

section -- Gen2.Lat.Bin



/-! The true intensity against its atoms. -/

namespace GT.Lat
open Filter Finset Real Numerics Lev MeasureTheory

noncomputable section

theorem ext_zero {μ ρ : Measure ℝ} [IsFiniteMeasure μ] [IsFiniteMeasure ρ] {f : ℝ → ℝ} (z : f 0 = 0)
    (h : ∀ f : ℝ → ℝ, Continuous f → f 0 = 0 → ∫ y, f y ∂μ = ∫ y, f y ∂ρ) : ∫ y, f y ∂μ = ∫ y, f y ∂ρ := by
  have : μ + ρ.map (fun _ => 0) = ρ + μ.map fun _ => 0 := ext_of_forall_integral_eq_of_IsFiniteMeasure fun f => by
    --> z : f✝ 0 = 0;  f : BoundedContinuousFunction ℝ ℝ
    --> ⊢ ∫ (x : ℝ), f x ∂(μ + Measure.map (fun x => 0) ρ) = ∫ (x : ℝ), f x ∂(ρ + Measure.map (fun x => 0) μ)
    have := h (f · - f 0) (by fun_prop) (sub_self _)
    --> this : ∫ (y : ℝ), f y - f 0 ∂μ = ∫ (y : ℝ), f y - f 0 ∂ρ
    have i (μ) [IsFiniteMeasure μ] := f.integrable μ
    --> i : ∀ (μ : Measure ℝ) [IsFiniteMeasure μ], Integrable (⇑f) μ
    simp only [integral_add_measure, integral_sub, i, integrable_const] at this ⊢
    --> this : ∫ (a : ℝ), f a ∂μ - ∫ (a : ℝ), f 0 ∂μ = ∫ (a : ℝ), f a ∂ρ - ∫ (a : ℝ), f 0 ∂ρ
    --> ⊢ ∫ (x : ℝ), f x ∂μ + ∫ (x : ℝ), f x ∂Measure.map (fun x => 0) ρ = ∫ (x : ℝ), f x ∂ρ + ∫ (x : ℝ), f x ∂Measure.map (fun x => 0) μ
    simp [Measure.real] at this ⊢; /-> this : ∫ (a : ℝ), f a ∂μ - (μ Set.univ).toReal * f 0 = ∫ (a : ℝ), f a ∂ρ - (ρ Set.univ).toReal * f 0  ⊢ ∫ (x : ℝ), f x ∂μ + (ρ Set.univ).toReal * f 0 = ∫ (x : ℝ), f x ∂ρ + (μ Set.univ).toReal * f 0 -/ linarith
  --> this : μ + Measure.map (fun x => 0) ρ = ρ + Measure.map (fun x => 0) μ
  simpa [restrict_dirac, setIntegral_eq_integral_of_forall_compl_eq_zero, z] using congr(∫ y in {0}ᶜ, f y ∂$this)

def Rated (M : DE.Model) (lo : ℝ) (P : (ℝ → ℝ) → Prop) : Prop :=
  lo ≤ -1500 ∧ ∀ f, P f → f 0 = 0 → Lev.rate M f = ∫ u in Set.Icc lo 120, Qdens u * f (exp u)

def law : Law.Mix := ⟨Ln, Lu, Lp 0 + Lp 1⟩

theorem dens_eq : Qdens = (Lbeta⁻¹ * law.m ·) := by
  ext; /-> x✝ : ℝ  ⊢ Qdens x✝ = Lbeta⁻¹ * law.m x✝ -/ simp [Qdens, Lmix, Lsig, law, Law.Mix.m, sigmoid_def, add_mul, sum_add_distrib, inv_mul_eq_div]

@[fun_prop] theorem dens_cont : Continuous Qdens := by rw [dens_eq]; /-> ⊢ Continuous fun x => Lbeta⁻¹ * law.m x -/ fun_prop

variable {M : DE.Model} {lo γ a b : ℝ} {φ : ℝ → ℝ} (s : Bool)

def bin (i : ℕ) (γ : ℝ) : ℝ := ∑ k ∈ range 13, Qfine i k 1 * bit s γ (Qfine i k 0)

def piece (φ : ℝ → ℝ) (h : ℝ) (i : ℕ) : ℝ := ∫ u in i / h - 141.25..(i + 1 : ℕ) / h - 141.25, Qdens u * φ u

theorem sti_bin (i) : Sti (Qvar i) (Qmom i) (bin s i) := .atoms s _ fun _ => exp_nonneg _

theorem ii_dens (m : Monotone φ) : IntervalIntegrable (fun u => Qdens u * φ u) volume a b :=
  m.intervalIntegrable.continuousOn_mul dens_cont.continuousOn

theorem init_meas (b) : Measurable ((box M).init b s) :=
  (measurable_from_nat (f := tab b _)).comp (.ite (.singleton _) measurable_const (.nat_floor (by fun_prop)))

variable (F : LatFacts)
include F

theorem law_ok : law.Pos ∧ ∑ i ∈ range law.n, law.p i ≤ Lbeta :=
  F.2.2.2.2.2.2.2.2.1.2.2.2.2.2.2.2.2.imp (fun h i k => h i (mem_range.1 k)) (·.trans (by linarith [(β_mem F).1]))

theorem dens_mem (u) : Qdens u ∈ Set.Icc 0 1 := have := (β_pos F).le
  dens_eq ▸ ⟨mul_nonneg (by positivity) ((law_ok F).1.nonneg u), inv_mul_le_one_of_le₀ (((law_ok F).1.le_sum u).trans (law_ok F).2) this⟩

theorem Rated.meas (h : Rated M lo Continuous) [IsFiniteMeasure M.μ] : Rated M lo Measurable := by
  have := isFiniteMeasure_withDensity_ofReal (dens_cont.integrableOn_Icc (μ := volume) (a := lo) (b := 120)).2
  --> this : IsFiniteMeasure ((volume.restrict (Set.Icc lo 120)).withDensity fun x => ENNReal.ofReal (Qdens x))
  have e (f : ℝ → ℝ) (m : Measurable f) : (∫ y, f y ∂((M.D + 2 : NNReal) • M.μ) =
      ∫ y, f y ∂((volume.restrict (Set.Icc lo 120)).withDensity (.ofReal <| Qdens ·)).map exp) =
      (Lev.rate M f = ∫ u in Set.Icc lo 120, Qdens u * f (exp u)) := by
    rw [integral_map (by fun_prop) (by fun_prop), integral_withDensity_eq_integral_toReal_smul (by fun_prop)] <;> simp [(dens_mem F _).1]; /-> ⊢ (↑M.D + 2) • ∫ (y : ℝ), f y ∂M.μ = ∫ (x : ℝ) in Set.Icc lo 120, Qdens x * f (rexp x) ↔ rate M f = ∫ (x : ℝ) in Set.Icc lo 120, Qdens x * f (rexp x) -/ rfl
  exact ⟨h.1, fun f m z => e f m ▸ ext_zero z fun f c z => e f c.measurable ▸ h.2 f c z⟩

theorem riemann (m : Monotone φ) (z : 0 ≤ φ) (h : b - a = γ) (k : 0 ≤ γ) :
    ∫ u in a..b, Qdens u * φ u ∈ Set.Icc (Qdens b * γ * φ a) (Qdens a * γ * φ b) := by
  have d : Antitone Qdens := dens_eq ▸ (law_ok F).1.anti.const_mul (inv_nonneg.2 (β_pos F).le)
  have e (x y : ℝ) : x * γ * y = ∫ _ in a..b, x * y := by simp [h, mul_assoc]
  --> e : ∀ (x y : ℝ), x * γ * y = ∫ (x_1 : ℝ) in a..b, x * y
  rw [e, e]
  --> ⊢ ∫ (u : ℝ) in a..b, Qdens u * φ u ∈ Set.Icc (∫ (x : ℝ) in a..b, Qdens b * φ a) (∫ (x : ℝ) in a..b, Qdens a * φ b)
  constructor <;> refine intervalIntegral.integral_mono_on (by linarith) (by simp [ii_dens m]) (by simp [ii_dens m]) fun u ⟨_, _⟩ =>
    mul_le_mul (d ‹_›) (m ‹_›) (z _) (dens_mem F _).1

theorem pieces (l : lo ≤ -1500) (m : Monotone φ) (z : 0 ≤ φ) (a0 : 0 < a) (k : ∀ u, φ u ≤ b * exp (a * u)) (n : ℕ) (h : ℝ) :
    ∃ r ∈ Set.Icc 0 (b * (exp (a * -141.25) / a)),
      ∫ u in Set.Icc lo 120, Qdens u * φ u = r + ∑ i ∈ range n, piece φ h i + ∫ u in n / h - 141.25..120, Qdens u * φ u := by
  have p (u) : 0 ≤ Qdens u * φ u := mul_nonneg (dens_mem F u).1 (z u)
  refine ⟨∫ u in lo..-141.25, Qdens u * φ u, ?_, ?_⟩
  --> ⊢ ∫ (u : ℝ) in lo..-141.25, Qdens u * φ u ∈ Set.Icc 0 (b * (rexp (a * -141.25) / a))
  · have i := (integrableOn_exp_mul_Iic a0 (-141.25)).const_mul b
    --> i : Integrable (fun x => b * rexp (a * x)) (volume.restrict (Set.Iic (-141.25)))
    have j := volume.restrict_mono_set (Set.Ioc_subset_Iic_self (a := lo) (b := -141.25))
    --> j : volume.restrict (Set.Ioc lo (-141.25)) ≤ volume.restrict (Set.Iic (-141.25))
    rw [intervalIntegral.integral_of_le (by linarith), ← integral_exp_mul_Iic a0, ← integral_const_mul]
    --> ⊢ ∫ (x : ℝ) in Set.Ioc lo (-141.25), Qdens x * φ x ∂volume ∈ Set.Icc 0 (∫ (a_1 : ℝ) in Set.Iic (-141.25), b * rexp (a * a_1))
    exact ⟨integral_nonneg p, (integral_mono_of_nonneg (.of_forall p) (i.mono_measure j) (.of_forall fun u =>
      (mul_le_of_le_one_left (z u) (dens_mem F u).2).trans (k u))).trans (integral_mono_measure j (.of_forall (z.trans k)) i)⟩
  --> ⊢ … = (∫ (u : ℝ) in lo..-141.25, Qdens u * φ u) + ∑ i ∈ range n, piece φ h i + …
  rw [integral_Icc_eq_integral_Ioc, ← intervalIntegral.integral_of_le (by linarith)]
  --> ⊢ ∫ (x : ℝ) in lo..120, Qdens x * φ x = …
  simp [-Nat.cast_add, piece, intervalIntegral.sum_integral_adjacent_intervals (a := (· / h - 141.25)),
    intervalIntegral.integral_add_adjacent_intervals, ii_dens m]

theorem bin_le (h : 0 ≤ γ) (i) : ‖piece (bit s γ <| exp ·) 2 i - bin s i γ‖ ≤ 81 * 4e-24 := by
  obtain ⟨f, a, b⟩ := (Sti.bit s h).1
  --> f : ℂ → ℂ;  a : Law.Hol 2.9 (9 * 1) 0 f;  b : ∀ (u : ℝ), f ↑u = ↑(bit s (rexp u) γ)
  obtain ⟨p, q, -⟩ := F.2.2.2.2.2.2.2.2.1
  --> p : ∀ k < 13, 0 ≤ Qgl 1 k ∧ |Qgl 0 k| ≤ 1 / 4
  --> q : ∀ n < 26, |∑ k ∈ range 13, Qgl 1 k * Qgl 0 k ^ n - ((1 / 4) ^ (n + 1) - (-1 / 4) ^ (n + 1)) / ↑(n + 1)| ≤ 1e-28
  refine le_of_eq_of_le ?_ (gauss_le (Φ := fun u => Qdens u * bit s γ (exp u)) (((((law_ok F).1.hol (K := 9) .of_num 0).const_mul Lbeta⁻¹).mul
    (a.narrow (by norm_num))).mono ?_) (by simp [b, dens_eq, Law.Mix.mC_real, bit, mul_comm]) (i / 2 - 141) p q)
  --> ⊢ … = |(∫ (v : ℝ) in ↑i / 2 - 141 + -1 / 4..↑i / 2 - 141 + 1 / 4, Qdens v * bit s γ (rexp v)) - ∑ k ∈ range 13, Qgl 1 k * (Qdens (↑i / 2 - 141 + Qgl 0 k) * bit s γ (rexp (↑i / 2 - 141 + Qgl 0 k)))|
  · simp [piece, bin, Qfine, mul_assoc]; /-> ⊢ |(∫ (u : ℝ) in ↑i / 2 - 141.25..(↑i + 1) / 2 - 141.25, Qdens u * bit s γ (rexp u)) - ∑ x ∈ range 13, Qgl 1 x * (Qdens (↑i / 2 - 141 + Qgl 0 x) * bit s γ (rexp (↑i / 2 - 141 + Qgl 0 x)))| = |(∫ (u : ℝ) in ↑i / 2 - 141 + -1 / 4..↑i / 2 - 141 + 4⁻¹, Qdens u * bit s γ (rexp u)) - …| -/ congr 3 <;> ring
  --> ⊢ ‖(↑Lbeta)⁻¹‖ * (9 * ∑ i ∈ range law.n, law.p i * rexp (0 * law.u i)) * (9 * 1) ≤ 81
  have := β_pos F
  --> this : 0 < Lbeta
  simp [abs_of_pos this]; grw [(law_ok F).2]; field_simp; /-> ⊢ 9 ^ 2 ≤ 81 -/ norm_num

omit F in
theorem dot_p (z : φ 0 = 0) : (box M).dot (box M).p φ = ∑ i ∈ range 522, Qp i * φ (Qy (2 * i)) := by simp [Box.dot, add_mul, sum_add_distrib, z]

theorem Rated.marg (h : Rated M lo Measurable) (g : γ ∈ Set.Ioc 0 (exp 100)) : |Lev.rate M (bit true γ) - (box M).dot (box M).p (bit true γ)| ≤ Qeps := by
  obtain ⟨-, -, ⟨B, C⟩, G, T, -⟩ := F.2.2.2.2.2.2.2.2.1
  --> B : ∑ i ∈ range 522, Qvar i + ∑ i ∈ range 522, |Qp i| ≤ 200
  --> C : ∑ i ∈ range 522, Qmom i + ∑ i ∈ range 522, |Qp i| * Qy (2 * i) ≤ 10000000000000000000000000000000000000000
  --> G : ∀ j < 2462, 2.4 * |∑ i ∈ range 522, Qbin 1 j i - ∑ i ∈ range 522, Qp i * Qky 1 j i| + 3e-18 ≤ Qeps
  --> T : Qdens 119.75 ≤ 1e-20
  have γ0 := g.1.le
  --> γ0 : 0 ≤ γ
  have m : Monotone (bit true γ <| exp ·) := fun _ _ _ => (bit_mono (by positivity) (by gcongr)).2
  have z (u) : 0 ≤ bit true γ (exp u) := bit_nn γ0 (exp_nonneg u)
  obtain ⟨r, ⟨a, b⟩, e⟩ := pieces (b := exp 100) F h.1 m z one_pos (fun u => by grw [← g.2]; simp [bit]; bound) 522 2
  --> r : ℝ
  --> e : ∫ (u : ℝ) in Set.Icc lo 120, Qdens u * bit true γ (rexp u) = r + ∑ i ∈ range 522, piece (fun x => bit true γ (rexp x)) 2 i + ∫ (u : ℝ) in ↑522 / 2 - 141.25..120, Qdens u * bit true γ (rexp u)
  --> a : 0 ≤ r;  b : r ≤ rexp 100 * (rexp (1 * -141.25) / 1)
  obtain ⟨c, d⟩ := riemann (a := 119.75) (b := 120) F m z rfl (by norm_num)
  --> c : Qdens 120 * (120 - 119.75) * bit true γ (rexp 119.75) ≤ ∫ (u : ℝ) in 119.75..120, Qdens u * bit true γ (rexp u)
  --> d : ∫ (u : ℝ) in 119.75..120, Qdens u * bit true γ (rexp u) ≤ Qdens 119.75 * (120 - 119.75) * bit true γ (rexp 120)
  grw [div_one, ← exp_add, Law.exp_le (c := 2e-18) 41] at b
  --> b : r ≤ 2e-18
  grw [T, show bit true γ (exp 120) ≤ 1 by simp [bit]; bound] at d
  --> d : ∫ (u : ℝ) in 119.75..120, Qdens u * bit true γ (rexp u) ≤ 1e-20 * (120 - 119.75) * 1
  grw [← (dens_mem F 120).1] at c
  any_goals apply z
  --> c : 0 * (120 - 119.75) * bit true γ (rexp 119.75) ≤ ∫ (u : ℝ) in 119.75..120, Qdens u * bit true γ (rexp u)
  have p := (((Sti.sum fun i _ => sti_bin true i).sub (.atoms true Qp fun _ => y_nn _)).mono B C).small (ε := (Qeps - 3e-18) * (5 / 12))
    (leb F) (β_mem F) g 0 (by simp) fun j i _ => le_of_mul_le_mul_left ((le_sub_iff_add_le.2 (G _ i)).trans (by linarith only)) (by norm_num)
  --> p : |∑ i ∈ range 522, bin true i γ - ∑ i ∈ range 522, Qp i * bit true γ (Qy (2 * i))| ≤ 2.4 * ((Qeps - 3e-18) * (5 / 12)) + 9 * 200 * 4e-23 + 2 * 10000000000000000000000000000000000000000 * rexp ((↑0 - 1520) * 0.111)
  have q := norm_sum_le_of_le (range 522) fun i _ => bin_le true F γ0 i
  --> q : ‖∑ b ∈ range 522, (piece (fun x => bit true γ (rexp x)) 2 b - bin true b γ)‖ ≤ ∑ b ∈ range 522, 81 * 4e-24
  grw [Law.exp_le (c := 1e-70) 168] at p
  --> p : … ≤ … + … * 1e-70
  rw [h.2 _ (by unfold bit; fun_prop), dot_p, e, show ((522 : ℕ) / 2 - 141.25 : ℝ) = 119.75 by norm_num]
  --> ⊢ |(r + ∑ i ∈ range 522, piece (fun x => bit true γ (rexp x)) 2 i + ∫ (u : ℝ) in 119.75..120, Qdens u * bit true γ (rexp u)) - ∑ i ∈ range 522, Qp i * bit true γ (Qy (2 * i))| ≤ Qeps
  · simp only [sum_sub_distrib, norm_eq_abs, abs_le, sum_const, card_range, nsmul_eq_mul, Nat.cast_ofNat] at p q ⊢
    --> p : -(… + …) ≤ ∑ i ∈ range 522, bin true i γ - ∑ i ∈ range 522, Qp i * bit true γ (Qy (2 * i)) ∧ ∑ i ∈ range 522, bin true i γ - ∑ i ∈ range 522, Qp i * bit true γ (Qy (2 * i)) ≤ 2.4 * ((Qeps - 3e-18) * (5 / 12)) + 9 * 200 * 4e-23 + 2 * 10000000000000000000000000000000000000000 * 1e-70
    --> q : -(522 * (81 * 4e-24)) ≤ ∑ x ∈ range 522, piece (fun x => bit true γ (rexp x)) 2 x - ∑ x ∈ range 522, bin true x γ ∧ ∑ x ∈ range 522, piece (fun x => bit true γ (rexp x)) 2 x - ∑ x ∈ range 522, bin true x γ ≤ 522 * (81 * 4e-24)
    --> ⊢ -Qeps ≤ … ∧ (r + ∑ i ∈ range 522, piece (fun x => bit true γ (rexp x)) 2 i + ∫ (u : ℝ) in 119.75..120, Qdens u * bit true γ (rexp u)) - ∑ i ∈ range 522, Qp i * bit true γ (Qy (2 * i)) ≤ Qeps
    constructor <;> linarith only [a, b, c, d, p.1, p.2, q.1, q.2]
  --> ⊢ bit true γ 0 = 0
  all_goals simp [bit]

theorem Rated.tame (h : Rated M lo Measurable) : Tame (Lev.rate M) ∧ Tame ((box M).dot (box M).p) := by
  obtain ⟨A, B, C, -⟩ := F.2.2.2.2.2.2.2.2.1.2.2.2.2.2
  --> A : ∑ i ∈ range 8360, Qrie i * rexp (min (↑(i + 1) / 32 - 141.25) 42 * 0.41) ≤ 2.99
  --> B : ∑ i ∈ range 522, Qp i * rexp (min (↑i / 2 - 141) 42 * 0.41) ≤ 3
  --> C : ∀ k < 100, (0.51 * ↑k - 0.25 ≤ ∑ i ∈ range 8360, if 4520 ≤ i + 32 * k then Qrie (i + 1) else 0) ∧ 0.51 * ↑k - 0.25 ≤ ∑ i ∈ range 522, if 282 ≤ i + 2 * k then Qp i else 0
  have R {φ} (m z) (i : ℕ) := @riemann 32⁻¹ (i / 32 - 141.25) ((i + 1 : ℕ) / 32 - 141.25) φ F m z (by push_cast; ring) (by simp)
  --> R : ∀ {φ : ℝ → ℝ}, Monotone φ → 0 ≤ φ → ∀ (i : ℕ), ∫ (u : ℝ) in ↑i / 32 - 141.25..↑(i + 1) / 32 - 141.25, Qdens u * φ u ∈ Set.Icc (Qdens (↑(i + 1) / 32 - 141.25) * 32⁻¹ * φ (↑i / 32 - 141.25)) (Qdens (↑i / 32 - 141.25) * 32⁻¹ * φ (↑(i + 1) / 32 - 141.25))
  have P {φ : ℝ → ℝ} (z) : _ = ∑ i ∈ range 522, Qp i * φ (exp (i / 2 - 141)) := (@dot_p M φ z).trans <| sum_congr rfl fun i _ => by
    --> φ : ℝ → ℝ;  z : φ 0 = 0;  i : ℕ;  x✝ : i ∈ range 522
    --> ⊢ Qp i * φ (Qy (2 * i)) = Qp i * φ (rexp (↑i / 2 - 141))
    by_cases k : i = 0 <;> simp [Qp, Qy, k]; left; congr 2; /-> k : ¬i = 0  ⊢ 2 * ↑i / 4 - 141 = ↑i / 2 - 141 -/ ring
  --> P : ∀ {φ : ℝ → ℝ}, φ 0 = 0 → (box M).dot (box M).p φ = ∑ i ∈ range 522, Qp i * φ (rexp (↑i / 2 - 141))
  have E : ((8360 : ℕ) / 32 - 141.25 : ℝ) = 120 := by norm_num
  refine ⟨⟨?_, fun k i => (C k i).1.trans ?_⟩, ?_, fun k i => (C k i).2.trans ?_⟩
  --> ⊢ (rate M fun x => min x (rexp 42) ^ 0.41) ≤ 3
  · have m : Monotone fun u => exp (min u 42 * 0.41) := fun _ _ _ => by dsimp; /-> x✝ : x✝² ≤ x✝¹  ⊢ rexp (min x✝² 42 * 0.41) ≤ rexp (min x✝¹ 42 * 0.41) -/ gcongr
    obtain ⟨r, ⟨-, a⟩, e⟩ := pieces (a := 0.41) (b := 1) F h.1 m (exp_nonneg <| min · 42 * _) (by norm_num) (by norm_num [mul_comm]) 8360 32
    --> r : ℝ
    --> e : ∫ (u : ℝ) in Set.Icc lo 120, Qdens u * rexp (min u 42 * 0.41) = r + ∑ i ∈ range 8360, piece (fun u => rexp (min u 42 * 0.41)) 32 i + ∫ (u : ℝ) in ↑8360 / 32 - 141.25..120, Qdens u * rexp (min u 42 * 0.41)
    --> a : r ≤ 1 * (rexp (0.41 * -141.25) / 0.41)
    grw [Law.exp_le (c := 1e-9) 57] at a
    --> a : r ≤ 1 * (1e-9 / 0.41)
    rw [h.2 _ (by fun_prop) (by norm_num [exp_nonneg])]
    --> ⊢ ∫ (u : ℝ) in Set.Icc lo 120, Qdens u * min (rexp u) (rexp 42) ^ 0.41 ≤ 3
    simp only [← exp_monotone.map_min, ← exp_mul, e, E, intervalIntegral.integral_same]
    --> ⊢ r + ∑ i ∈ range 8360, piece (fun u => rexp (min u 42 * 0.41)) 32 i + 0 ≤ 3
    grw [a, (sum_le_sum (f := piece _ 32) fun i _ => (R m (fun _ => exp_nonneg _) i).2).trans A]; /-> ⊢ 1 * (1e-9 / 0.41) + 2.99 + 0 ≤ 3 -/ norm_num
  --> k : ℕ;  i : k < 100
  --> ⊢ (∑ i ∈ range 8360, if 4520 ≤ i + 32 * k then Qrie (i + 1) else 0) ≤ rate M fun y => if rexp (-↑k) ≤ y then 1 else 0
  · have m : Monotone fun u : ℝ => if -k ≤ u then (1 : ℝ) else 0 := fun _ _ _ => by dsimp; /-> x✝ : x✝² ≤ x✝¹  ⊢ (if -↑k ≤ x✝² then 1 else 0) ≤ if -↑k ≤ x✝¹ then 1 else 0 -/ split_ifs <;> linarith
    have z (u : ℝ) : 0 ≤ if -k ≤ u then (1 : ℝ) else 0 := by positivity
    obtain ⟨r, ⟨a, -⟩, e⟩ := pieces (b := exp k) F h.1 m z one_pos (fun u => by split <;> simp [← exp_add, exp_nonneg]; linarith) 8360 32
    --> r : ℝ
    --> e : (∫ (u : ℝ) in Set.Icc lo 120, Qdens u * if -↑k ≤ u then 1 else 0) = r + ∑ i ∈ range 8360, piece (fun u => if -↑k ≤ u then 1 else 0) 32 i + ∫ (u : ℝ) in ↑8360 / 32 - 141.25..120, Qdens u * if -↑k ≤ u then 1 else 0
    --> a : 0 ≤ r
    rw [h.2 _ (.ite (p := (_ ≤ ·)) measurableSet_Ici measurable_const measurable_const) (by simp [exp_pos])]
    --> ⊢ … ≤ ∫ (u : ℝ) in Set.Icc lo 120, Qdens u * if rexp (-↑k) ≤ rexp u then 1 else 0
    simp only [exp_le_exp, e, E, intervalIntegral.integral_same, add_zero]
    --> ⊢ … ≤ r + ∑ i ∈ range 8360, piece (fun u => if -↑k ≤ u then 1 else 0) 32 i
    refine le_add_of_nonneg_of_le a (sum_le_sum fun i _ => le_of_eq_of_le ?_ (R m z i).1)
    --> i : ℕ;  x✝ : i ∈ range 8360
    --> ⊢ (if 4520 ≤ i + 32 * k then Qrie (i + 1) else 0) = Qdens (↑(i + 1) / 32 - 141.25) * 32⁻¹ * if -↑k ≤ ↑i / 32 - 141.25 then 1 else 0
    exact (if_congr (by rify; constructor <;> intro <;> linarith) rfl rfl).trans (mul_boole ..).symm
  --> ⊢ ((box M).dot (box M).p fun x => min x (rexp 42) ^ 0.41) ≤ 3
  · rw [P (by norm_num [exp_nonneg])]; /-> ⊢ ∑ i ∈ range 522, Qp i * min (rexp (↑i / 2 - 141)) (rexp 42) ^ 0.41 ≤ 3 -/ simpa only [← exp_monotone.map_min, ← exp_mul]
  --> k : ℕ;  i : k < 100
  --> ⊢ (∑ i ∈ range 522, if 282 ≤ i + 2 * k then Qp i else 0) ≤ (box M).dot (box M).p fun y => if rexp (-↑k) ≤ y then 1 else 0
  rw [P (by simp [exp_pos])]
  --> ⊢ … ≤ ∑ i ∈ range 522, Qp i * if rexp (-↑k) ≤ rexp (↑i / 2 - 141) then 1 else 0
  exact sum_le_sum fun i _ => ((if_congr (by rify [exp_le_exp]; constructor <;> intro <;> linarith) rfl rfl).trans (mul_boole ..).symm).le

theorem Rated.start (h : Rated M lo Measurable) : (box M).Holds fun b s γ => Lev.rate M fun y => bit s γ y * (box M).init (b + 1) s y := by
  intro σ s b (i : b < An) γ g
  --> σ s : Bool;  b : ℕ;  i : b < An;  γ : ℝ;  g : γ ∈ Set.Ioc 0 (rexp 100)
  --> ⊢ sgn σ * ((fun b s γ => …) b s γ - (box M).dot ((box M).G σ (b + 1) s) (bit s γ)) ≤ (box M).ε * slack γ
  obtain ⟨G, A, B, C⟩ := F.2.2.2.2.2.2.2.2.2.1 _ s.toNat_lt b i
  --> G : ∀ j < 1640, |∑ i ∈ range Qna, Qinit b s.toNat i * Qbt s.toNat j i - Qfeel 0 b s.toNat j| ≤ Qtol (840 + j)
  --> A : ∑ i ∈ range Qna, |Qinit b s.toNat i| ≤ 360
  --> B : ∑ i ∈ range Qna, |Qinit b s.toNat i| * Qvar (Qa + i) ≤ 100
  --> C : ∑ i ∈ range Qna, |Qinit b s.toNat i| * Qmom (Qa + i) ≤ 1000000000000000
  obtain ⟨⟨-, -, -, -, -, a0, a1, -⟩, -, P, -⟩ := F.2.2.2.2.2.1
  --> a0 : 0 < Qa;  a1 : Qa + Qna ≤ 360
  --> P : ∀ s < 2, ∀ b < An, ∀ i < Qna, 0 ≤ Qv b s i ∧ 0 ≤ Qu s i ∧ 0 ≤ Qg0 b s i ∧ Qg0 b s i ≤ if b = 0 then Qp (Qa + i) else Qg0 (b - 1) s i
  refine holds σ s F M i g ((((Sti.sum fun i _ => (sti_bin s _).mul _).mono B C).sub (sti_felt s F i two_pos)).mono (by norm_num) (by norm_num)) G ?_
  --> ⊢ sgn σ * (… - felt s (Qgv 0 b s.toNat) γ - (∑ i ∈ range Qna, Qinit b s.toNat i * bin s (Qa + i) γ - felt s (Qgv 0 b s.toNat) γ)) ≤ felt s (Qgv 1 b s.toNat) γ + Qsl b s.toNat - 2.5 * Qr + Qeps * γ ^ 0.41 / 600 + 1e-17
  have γ0 := g.1.le
  --> γ0 : 0 ≤ γ
  have e : Lev.rate M (fun y => bit s γ y * (box M).init (b + 1) s y) = ∑ i ∈ range Qna, Qinit b s.toNat i * piece (bit s γ <| exp ·) 2 (Qa + i) := by
    rw [h.2 _ (.fun_mul (by unfold bit; fun_prop) (init_meas ..)) (by simp [tab, a0.ne'])]
    --> ⊢ ∫ (u : ℝ) in Set.Icc lo 120, Qdens u * (bit s γ (rexp u) * (box M).init (b + 1) s (rexp u)) = …
    let I (i : ℕ) := Set.Ico (i / 2 - 141.25 : ℝ) ((i + 1 : ℕ) / 2 - 141.25)
    refine .trans (congrArg _ (funext fun u => ?_)) ((integral_finsetSum (f := fun i => (I (Qa + i)).indicator fun u =>
      Qinit b s.toNat i * (Qdens u * bit s γ (exp u))) _ fun i _ => .indicator (Continuous.integrableOn_Icc
        (by unfold bit; fun_prop (disch := intros; positivity))) measurableSet_Ico).trans (sum_congr rfl fun i k => ?_))
    --> u : ℝ
    --> ⊢ … = ∑ i ∈ range Qna, (I (Qa + i)).indicator (fun u => Qinit b s.toNat i * (Qdens u * bit s γ (rexp u))) u
    · have (i : ℕ) : u ∈ I (Qa + i) ↔ Qa ≤ ⌊2 * u + 282.5⌋₊ ∧ ⌊2 * u + 282.5⌋₊ - Qa = i := by
        refine .trans ?_ ((Nat.floor_eq_iff' (a := 2 * u + 282.5) (n := Qa + i) (by omega)).symm.trans (by omega))
        --> ⊢ u ∈ I (Qa + i) ↔ ↑(Qa + i) ≤ 2 * u + 282.5 ∧ 2 * u + 282.5 < ↑(Qa + i) + 1
        refine and_congr ?_ ?_ <;> push_cast <;> constructor <;> intro h <;> linarith only [h]
      simp [Set.indicator_apply, this, tab, i, ite_and]; /-> ⊢ (if Qa ≤ ⌊2 * u + 282.5⌋₊ then if ⌊2 * u + 282.5⌋₊ < Qa + Qna then Qdens u * (bit s γ (rexp u) * Qinit b s.toNat (⌊2 * u + 282.5⌋₊ - Qa)) else 0 else 0) = if Qa ≤ ⌊2 * u + 282.5⌋₊ then if ⌊2 * u + 282.5⌋₊ - Qa < Qna then Qinit b s.toNat (⌊2 * u + 282.5⌋₊ - Qa) * (Qdens u * bit s γ (rexp u)) else 0 else 0 -/ split_ifs <;> first | omega | ring1
    --> i : ℕ;  k : i ∈ range Qna
    --> ⊢ ∫ (a : ℝ) in Set.Icc lo 120, (I (Qa + i)).indicator (fun u => Qinit b s.toNat i * (Qdens u * bit s γ (rexp u))) a ∂volume = …
    have : (Qa + i : ℝ) ≤ 360 := by norm_cast; rw [mem_range] at k; /-> k : i < Qna  ⊢ Qa + i ≤ 360 -/ omega
    rw [setIntegral_indicator measurableSet_Ico, Set.inter_eq_right.2 (Set.Ico_subset_Icc_self.trans (Set.Icc_subset_Icc ..)),
      integral_const_mul, piece, intervalIntegral.integral_of_le, integral_Ico_eq_integral_Ioc]
    --> ⊢ ↑(Qa + i) / 2 - 141.25 ≤ ↑(Qa + i + 1) / 2 - 141.25
    all_goals push_cast; linarith only [this, h.1, show (0 : ℝ) ≤ Qa + i by positivity]
  have p := norm_sum_le_of_le (range Qna) fun i _ => norm_mul_le_of_le (norm_eq_abs (Qinit b s.toNat i)).le (bin_le s F γ0 (Qa + i))
  --> p : ‖∑ b_1 ∈ range Qna, Qinit b s.toNat b_1 * (piece (fun x => bit s γ (rexp x)) 2 (Qa + b_1) - bin s (Qa + b_1) γ)‖ ≤ ∑ b_1 ∈ range Qna, |Qinit b s.toNat b_1| * (81 * 4e-24)
  have q : 0 ≤ felt s (Qgv 1 b s.toNat) γ := sum_nonneg fun j k => mul_nonneg (P _ s.toNat_lt b i j (mem_range.1 k)).1 (bit_nn γ0 (y_nn _))
  simp only [e, mul_sub (Qinit ..), sum_sub_distrib, ← sum_mul, norm_eq_abs, abs_le] at p ⊢
  --> p : -((∑ i ∈ range Qna, |Qinit b s.toNat i|) * (81 * 4e-24)) ≤ ∑ x ∈ range Qna, Qinit b s.toNat x * piece (fun x => bit s γ (rexp x)) 2 (Qa + x) - ∑ x ∈ range Qna, Qinit b s.toNat x * bin s (Qa + x) γ ∧ ∑ x ∈ range Qna, Qinit b s.toNat x * piece (fun x => bit s γ (rexp x)) 2 (Qa + x) - ∑ x ∈ range Qna, Qinit b s.toNat x * bin s (Qa + x) γ ≤ (∑ i ∈ range Qna, |Qinit b s.toNat i|) * (81 * 4e-24)
  --> ⊢ sgn σ * (∑ i ∈ range Qna, Qinit b s.toNat i * piece (fun x => bit s γ (rexp x)) 2 (Qa + i) - felt s (Qgv 0 b s.toNat) γ - …) ≤ …
  cases σ <;> dsimp [sgn] <;> linarith only [p.1, p.2, q, A, (sl_mem s F i).1, mul_pos (ε_pos F) (rpow_pos_of_pos g.1 0.41)]

theorem tab_le (b i) : tab (b + 1) s.toNat i ≤ tab b s.toNat i := by
  by_cases h : Qa ≤ i ∧ i < Qa + Qna; swap; /-> h : ¬(Qa ≤ i ∧ i < Qa + Qna) -/ simp [tab, h, ite_nonneg]
  --> h : Qa ≤ i ∧ i < Qa + Qna
  have P (b k) := (F.2.2.2.2.2.1.2.2.1 _ s.toNat_lt b k (i - Qa) (by omega)).2.2
  --> P : ∀ b < An, 0 ≤ Qg0 b s.toNat (i - Qa) ∧ Qg0 b s.toNat (i - Qa) ≤ if b = 0 then Qp (Qa + (i - Qa)) else Qg0 (b - 1) s.toNat (i - Qa)
  have p (i) : 0 ≤ Qp i := ite_nonneg le_rfl (div_nonneg (dens_mem F _).1 zero_le_two)
  rcases b with _ | b <;> simp [tab, h] <;> split_ifs with k
  --> k : 1 ≤ An  ⊢ Qinit 0 s.toNat (i - Qa) ≤ 1
  exacts [div_le_one_of_le₀ (P 0 k).2 (p _), zero_le_one, div_le_div_of_nonneg_right (P _ k).2 (p _), by omega, div_nonneg (P b ‹_›).1 (p _), le_rfl]

end
end GT.Lat

end

section -- Gen2.Lat.Main



/-! The numerical hypotheses of `Alg` hold for all large `D`. -/

namespace GT.Lat
open Filter Finset Real Numerics Lev MeasureTheory

noncomputable section

theorem fits (F : LatFacts) : ∀ᶠ D in atTop, ∀ M : DE.Model, M.D = D → M.Valid → M.β = Lbeta → M.δ = exp (-100) → M.np = 600 → M.Δ = 0.03 →
    ∀ lo, Rated M lo Continuous → (box M).Fits ∧ (box M).Tables Qnt Qnf Qtau Qf Qout Qidle Qcell Qall Qerr Qloss := by
  filter_upwards [eventually_ge_atTop 100, mate F, (lim_top F 2).idle F (tab_top F) fun _ S => ⟨S.all, le_rfl⟩,
    eventually_all.2 fun σ => eventually_all.2 fun s => (Set.finite_le_nat An).eventually_all.2 fun _ => city s F σ,
    eventually_all.2 fun σ => (Set.finite_lt_nat Ano).eventually_all.2 fun o i =>
      have h := (lim_idle F σ i).choose_spec; h.1.idle F h.2 fun _ S => S.idle σ o] with D d P A C I M e V β δ np Δ lo R
  --> D : ℕ;  d : 100 ≤ D;  P : ∀ (i : ℕ), Mate D (YY i) (ll i)
  --> A : ∀ (Y : Mono → ℝ) (l : ℕ → ℕ → ℝ), Mate D Y l → ∀ (f : Bool), |(lev fun y => (toy D).eval (Y y) 0 f false ((toy D).all ^ (D + 2))) (bare D ^ (D + 2)) - ∑ t ∈ range Qnt, Qall f.toNat t * l f.toNat t| ≤ 1 + 1e-15 - ∑ f ∈ range 2, ∑ t ∈ range Qnt, Qall f t * l f t
  --> C : ∀ (i i_1 : Bool), ∀ i_2 ≤ An, ∀ γ ∈ Set.Ioc 0 (rexp 100), have B := toy D; 100 * QK * Qeps ≤ sgn i * (B.out i (i_2 + 1) i_1 γ - B.mean fun f Y o => B.eval Y γ f i_1 (B.accept i o (i_2 + 1)))
  --> I : ∀ (i : Bool), ∀ i_1 < Ano, ∀ (Y : Mono → ℝ) (l : ℕ → ℕ → ℝ), Mate D Y l → ∀ (f : Bool), |(lev fun y => (toy D).eval (Y y) 0 f false ((toy D).idle i i_1)) (bare D ^ (D + 2)) - ∑ t ∈ range Qnt, Qidle i.toNat i_1 f.toNat t * l f.toNat t| ≤ 1 + 1e-15 - ∑ f ∈ range 2, ∑ t ∈ range Qnt, Qall f t * l f t
  --> M : DE.Model;  e : M.D = D;  V : M.Valid;  β : M.β = Lbeta;  δ : M.δ = rexp (-100);  np : M.np = 600
  --> Δ : M.Δ = 3e-2;  lo : ℝ;  R : Rated M lo Continuous
  have := V.prob
  --> this : IsProbabilityMeasure M.μ
  replace R := R.meas F
  --> R : Rated M lo Measurable
  have S := sane F M (e ▸ d)
  --> S : Sane (box M)
  replace δ : M.δ = Qy 164 := by norm_num [δ, Qy]
  cases M; dsimp only at e β δ np Δ; subst e β δ np Δ
  --> μ✝ : Measure ℝ;  d : 100 ≤ D✝;  P : ∀ (i : ℕ), Mate D✝ (YY i) (ll i)
  --> A : ∀ (Y : Mono → ℝ) (l : ℕ → ℕ → ℝ), Mate D✝ Y l → ∀ (f : Bool), |(lev fun y => (toy D✝).eval (Y y) 0 f false ((toy D✝).all ^ (D✝ + 2))) (bare D✝ ^ (D✝ + 2)) - …| ≤ …
  --> C : ∀ (i i_1 : Bool), ∀ i_2 ≤ An, ∀ γ ∈ Set.Ioc 0 (rexp 100), have B := toy D✝; …
  --> I : ∀ (i : Bool), ∀ i_1 < Ano, ∀ (Y : Mono → ℝ) (l : ℕ → ℕ → ℝ), Mate D✝ Y l → ∀ (f : Bool), |(lev fun y => (toy D✝).eval (Y y) 0 f false ((toy D✝).idle i i_1)) (bare D✝ ^ (D✝ + 2)) - …| ≤ …
  --> V : { β := Lbeta, δ := Qy 164, lam := lam✝, Δ := 3e-2, ζ := ζ✝, np := 600, nc := nc✝, D := D✝, μ := μ✝ }.Valid
  --> this : IsProbabilityMeasure { β := Lbeta, δ := Qy 164, lam := lam✝, Δ := 3e-2, ζ := ζ✝, np := 600, nc := nc✝, D := D✝, μ := μ✝ }.μ
  --> R : Rated { β := Lbeta, δ := Qy 164, lam := lam✝, Δ := 3e-2, ζ := ζ✝, np := 600, nc := nc✝, D := D✝, μ := μ✝ } lo Measurable
  --> S : Sane (box { β := Lbeta, δ := Qy 164, lam := lam✝, Δ := 3e-2, ζ := ζ✝, np := 600, nc := nc✝, D := D✝, μ := μ✝ })
  --> ⊢ (box { β := Lbeta, δ := Qy 164, lam := lam✝, Δ := 3e-2, ζ := ζ✝, np := 600, nc := nc✝, D := D✝, μ := μ✝ }).Fits ∧ (box { β := Lbeta, δ := Qy 164, lam := lam✝, Δ := 3e-2, ζ := ζ✝, np := 600, nc := nc✝, D := D✝, μ := μ✝ }).Tables Qnt Qnf Qtau Qf Qout Qidle Qcell Qall Qerr Qloss
  refine ⟨⟨F.2.2.2.2.2.1.1.2.2.1.1, fun _ => y_nn _, by simp [sum_add_distrib, Qmass], S.2, (S.3 · _ An.lt_succ_self), S.4, R.tame F,
    fun _ => R.marg F, fun _ _ => init_meas .., fun s y => ⟨rfl, by simp [tab], fun _ _ => tab_le s F ..⟩, R.start F, fun σ b s => ?_, C,
    fun σ s _ h _ => road σ s F _ h⟩, fun σ s _ _ _ g => out_le σ s F g.1, fun σ s _ _ k _ _ => cell_le σ s F k,
    fun σ s o i Y h => by simpa only [lev_const] using! I σ o i _ _ (mate_pt _ h) s,
    fun Y h => by simpa only [lev_const] using! A _ _ (mate_pt _ h) true, add_le_add_left (mul_le_mul_of_nonneg_left ?_ zero_le_two) _⟩ <;>
    clear C A S R V
  --> σ : Bool;  b : ℕ;  s : Bool  ⊢ ContinuousOn (….out σ b s) (Set.Ioi 0)
  · refine .fun_add (continuousOn_finsetSum _ fun k _ => .const_mul (.div₀ (by fun_prop) (by fun_prop) fun x h => ?_) _)
      (Continuous.continuousOn (by fun_prop (disch := norm_num)))
    --> k : ℕ;  x✝ : k ∈ range Qnf;  x : ℝ;  h : x ∈ Set.Ioi 0  ⊢ 1 + x * Qf k ≠ 0
    exact (add_pos one_pos (mul_pos h (exp_pos _))).ne'
  --> ⊢ ….stuck ≤ Qlost
  have := (abs_le.1 (I false 0 (two_pos.trans_le F.2.2.2.2.1.2.1) _ _ (P 520) false)).2
  --> this : (lev fun y => (toy D✝).eval (YY 520 y) 0 false false ((toy D✝).idle false 0)) (bare D✝ ^ (D✝ + 2)) - ∑ t ∈ range Qnt, Qidle false.toNat 0 false.toNat t * ll 520 false.toNat t ≤ 1 + 1e-15 - ∑ f ∈ range 2, ∑ t ∈ range Qnt, Qall f t * ll 520 f t
  rw [sub_le_iff_le_add, sum_comm, sub_add_eq_add_sub, add_sub_assoc, ← sum_sub_distrib] at this
  --> this : … ≤ 1 + 1e-15 + ∑ x ∈ range Qnt, (Qidle false.toNat 0 false.toNat x * ll 520 false.toNat x - ∑ x_1 ∈ range 2, Qall x_1 x * ll 520 x_1 x)
  exact le_of_eq_of_le (by simp [Box.stuck, Box.mean, Rule.extra]; rfl) this

end
end GT.Lat

end

section -- Half.Final


/-! The value of the algorithm with the implicit tickets. -/

namespace GT.Plant
open Finset Filter Topology MeasureTheory DE Half Plant

noncomputable section

variable {M : Model} {C : Tickets} {A : Alg M C} {η ε U : ℝ}

def Setup.deficit {d : Disc M} (R : Setup A d) (D : d.Deal) (a : ℝ) (x : d.Cy) : ℝ :=
  1 * loss (fun s z => ∑ o, (R.offer x s).p (z, o)) (hinge a) + -loss (D.tag 1 x) (hinge a)

theorem Setup.value_le {d : Disc M} (R : Setup A d) {D : d.Deal} {m} {e : d.Cy → ℝ}
    (h : ∀ (i : Fin (m + 1)) x, R.deficit D (knot (m + 1) i) x ≤ e x) (r) :
    ∃ X : Cut.Alg D.plan _ _, X.value (d.stage (coin R.valid) 1) M.lam price r ≤ M.lam + R.cost (R.inp r) / 2 +
      4 * M.lam * (R.excess (R.inp (r + 1)) + 4 * d.μc.E e + 20 * knot (m + 1) 0) := by
  let L (x s) : Dst _ := ⟨_, D.tag_nonneg 1 x s, D.sum_tag 1 x s⟩
  obtain ⟨k0, k1⟩ := knot_mem m.succ_pos
  --> k0 : 0 < knot m.succ 0;  k1 : knot m.succ 0 < 1
  have h0 (x) : 0 ≤ e x + knot (m + 1) 0 := by
    have this (s z) := univ.sum_nonneg' fun o => (R.offer x s).nonneg (z, o)
    --> this : ∀ (s : Bool) (z : Bool ⊕ C.Z), 0 ≤ ∑ i, (R.offer x s).p (z, i)
    grw [← h 0]
    --> ⊢ 0 ≤ R.deficit D (knot (m + 1) ↑0) x + knot (m + 1) 0
    simp only [deficit, loss, hinge, Fin.val_zero]
    --> ⊢ 0 ≤ 1 * ∑ o, min (knot (m + 1) 0 * ∑ o_1, (R.offer x false).p (o, o_1)) ((1 - knot (m + 1) 0) * ∑ o_1, (R.offer x true).p (o, o_1)) + -∑ o, min (knot (m + 1) 0 * D.tag 1 x false o) ((1 - knot (m + 1) 0) * D.tag 1 x true o) + knot (m + 1) 0
    grw [← sum_nonneg' fun z => le_min (mul_nonneg k0.le (this false z)) (mul_nonneg (sub_pos.2 k1).le (this true z)),
      min_le_left, ← mul_sum, D.sum_tag]
    --> ⊢ 0 ≤ 1 * 0 + -(knot (m + 1) 0 * ↑1) + knot (m + 1) 0
    simp
  choose Γ h1 h2 using fun x => upgrade (L x) (R.offer x) (h0 x) fun i hi =>
    le_add_of_le_of_nonneg (le_of_eq_of_le (by rw [deficit, one_mul]; rfl) (h ⟨i, hi⟩ x)) k0.le
  --> Γ : d.Cy → Bool → Bool ⊕ D.Z → Dst ((Bool ⊕ C.Z) × Fin A.no)
  --> h1 : ∀ (x : d.Cy) (s : Bool), (L x s).bind (Γ x s) = R.offer x s
  --> h2 : ∀ (x : d.Cy) (g : Bool → Fin A.no → ℝ), (∀ (s : Bool) (o : Fin A.no), |g s o| ≤ 1) → ∑ u, max 0 (∑ s, (L x s).p u * (Γ x s u).E fun x => g s x.2) ≤ ∑ z, max 0 (∑ s, ∑ o, (R.offer x s).p (z, o) * g s o) + (4 * (e x + knot (m + 1) 0) + 16 / (↑(m + 1) + 1))
  have hr := R.rep_law (Γ := Γ) (fun x s H => by rw [← h1, Dst.E_bind]; rfl) r
  --> hr : d.Rep ((R.alg Γ).law (Disc.stage (coin ⋯) d 1) r) (R.port (R.inp r)) fun s x => signed A s
  have h3 : _ = R.cost (R.inp r) := (hr.roads vis (phase (coin R.valid) 1).menu (phase (coin R.valid) 1) (fun _ _ => rfl) (bill A) :)
  --> h3 : ∑ v, ∑ l, ∑ l', Disc.ens vis (phase (coin ⋯) 1).menu d v l l' * ∑ o, ∑ o', (R.alg Γ).law (Disc.stage (coin ⋯) d 1) r l o * (R.alg Γ).law (Disc.stage (coin ⋯) d 1) r l' o' * bill A v o o' = R.cost (R.inp r)
  have h4 := (R.excess_le _ Γ hr).trans (d.μc.E_mono fun x => h2 x (surplus (R.inp (r + 1)) x) fun s o =>
    d.μc.abs_E_le fun _ => by
      --> x : d.Cy;  s : Bool;  o : Fin A.no;  x✝ : d.Cy
      --> ⊢ |(d.pick x✝ x).p s * (d.duo (R.inp (r + 1)) x✝ x !s).E fun l => ↑(A.on o (Prod.fst ∘ l)).toNat - ↑(!s).toNat| ≤ 1
      grw [abs_mul, abs_of_nonneg (Dst.nonneg ..), Dst.p_le_one, Dst.abs_E_le _ fun _ => abs_bool_sub .., one_mul])
  --> h4 : ∑ u, max 0 ((R.alg Γ).excess (Disc.stage (coin ⋯) d 1) r u) ≤ d.μc.E fun x => ∑ z, max 0 (∑ s, ∑ o, (R.offer x s).p (z, o) * surplus (R.inp (r + 1)) x s o) + (4 * (e x + knot (m + 1) 0) + 16 / (↑(m + 1) + 1))
  rw [← h3]
  --> ⊢ ∃ X, … ≤ M.lam + (∑ v, ∑ l, ∑ l', Disc.ens vis (phase (coin ⋯) 1).menu d v l l' * ∑ o, ∑ o', (R.alg Γ).law (Disc.stage (coin ⋯) d 1) r l o * (R.alg Γ).law (Disc.stage (coin ⋯) d 1) r l' o' * bill A v o o') / 2 + …
  refine ⟨R.alg Γ, add_le_add le_rfl (mul_le_mul_of_nonneg_left (h4.trans ?_) (mul_nonneg zero_le_four d.valid.lam_nonneg))⟩
  --> ⊢ (d.μc.E fun x => ∑ z, max 0 (∑ s, ∑ o, (R.offer x s).p (z, o) * surplus (R.inp (r + 1)) x s o) + (4 * (e x + knot (m + 1) 0) + 16 / (↑(m + 1) + 1))) ≤ … + 20 * knot (m + 1) 0
  simp only [Dst.E_add, ← Dst.mul_E, Dst.E_const, knot, excess]
  --> ⊢ (d.μc.E fun a => ∑ z, max 0 (∑ s, ∑ o, (R.offer a s).p (z, o) * surplus (R.inp (r + 1)) a s o)) + (4 * (d.μc.E e + (↑0 + 1) / (↑(m + 1) + 1)) + 16 / (↑(m + 1) + 1)) ≤ (d.μc.E fun x => …) + 4 * d.μc.E e + 20 * ((↑0 + 1) / (↑(m + 1) + 1))
  linear_combination

variable {d : ℕ → Disc M} (F : Fine d) {S : Half.Steps} (hS : S.Valid M)
  {L : Fin S.K → ∀ n, (d n).Cy → Bool → Dst (d n).Ξ}
  (hL : ∀ k, Ticket (fun n => (d n).μc) (fun n => (d n).cY) (L k) (S.C k)) (hη : Covers M S C η) (hε : 0 < ε)
include F hL hη hε

theorem Fine.covers {R : ∀ n, Setup A (d n)} (hR : Plays R) (m) : ∀ᶠ n in 𝒰, ∃ e : _ → ℝ,
    (∀ (i : Fin (m + 1)) x, (R n).deficit (deal hS L n) (knot (m + 1) i) x ≤ e x) ∧ (d n).μc.E e ≤ η / 2 + ε := by
  let a (i : Fin (m + 1)) := knot (m + 1) i
  let r (i) (p : Bool → Offer A → ℝ) := loss (fun s z => ∑ o, p s (z, o)) (hinge (a i))
  have hr (i) : Continuous (r i) := by unfold r loss; /-> ⊢ Continuous fun p => ∑ o, hinge (a i) ((fun s z => ∑ o, p s (z, o)) false o, (fun s z => ∑ o, p s (z, o)) true o) -/ fun_prop
  refine Smooth.sup_le (v := fun n => (d n).cY) (fun i => ((hR.offer.smooth F.Y (hr i) (lim_const 1)).add
    (smooth_tag hS hL (a i)).neg :)) hε fun ψ hψ h => ?_
  --> ψ : ℝ → Fin (m + 1) → ℝ;  hψ : Continuous ψ;  h : ∀ (x : ℝ), ψ x ∈ stdSimplex ℝ (Fin (m + 1))
  --> ⊢ ∃ c, Lim (fun n => (d n).μc.E fun a_1 => ∑ i, ψ ((d n).cY a_1) i * ((1 * r i fun s => ((R n).offer a_1 s).p) + -loss ((deal hS L n).tag 1 a_1) (hinge (a i)))) c ∧ c ≤ η / 2
  have hc (i) := (continuous_apply i).comp hψ
  --> hc : ∀ (i : Fin (m + 1)), Continuous ((fun p => p i) ∘ ψ)
  have h1 := hR.offer.lim (f := fun n x => ∑ i, ψ ((d n).cY x) i * r i fun s => ((R n).offer x s).p)
    (fun Y p => ∑ i, ψ Y i * r i p) fun _ _ _ hY hp => tendsto_finsetSum _ fun i _ => ((hc i).lim hY).mul ((hr i).lim hp)
  --> h1 : Lim (fun n => (d n).μc.E fun x => ∑ i, ψ ((d n).cY x) i * r i fun s => ((R n).offer x s).p) (∫ (x : ℝ), ∑ i, ψ x i * r i fun s o => C.tag x s o.1 * A.offer x s o.1 o.2 ∂lawY M)
  have h2 := F.tag hS (t := fun _ => 1) (lim_const 1) hL (fun n x p => ∑ i, ψ ((d n).cY x) i * hinge (a i) p)
    (fun x => ∑ i, ψ x.1 i * hinge (a i) x.2) (fun _ _ c _ _ h => by simp only [homog_hinge _ _ _ _ h, mul_sum, mul_left_comm])
    fun _ _ _ _ h => tendsto_finsetSum _ fun i _ => ((hc i).lim h.fst_nhds).mul ((continuous_hinge _).lim h.snd_nhds)
  --> h2 : Lim (fun n => ((fun n => (d n).μc) n).E fun a_1 => loss ((fun n => (deal hS L n).tag 1) n a_1) fun p => ∑ i, ψ ((d n).cY a_1) i * hinge (a i) p) ((fun Φ => (1 * ∫ (Y : ℝ), Φ (Y, 1, 0) + Φ (Y, 0, 1) ∂lawY M + S.cut 1 Φ) / 2) fun x => ∑ i, ψ x.1 i * hinge (a i) x.2)
  refine ⟨_, (h1.sub h2).congr fun n => ?_, ?_⟩
  --> n : ℕ
  --> ⊢ (((d n).μc.E fun x => ∑ i, ψ ((d n).cY x) i * r i fun s => ((R n).offer x s).p) - ((fun n => (d n).μc) n).E fun a_1 => loss ((fun n => (deal hS L n).tag 1) n a_1) fun p => ∑ i, ψ ((d n).cY a_1) i * hinge (a i) p) = …
  · simp only [one_mul, ← sub_eq_add_neg, mul_sub, sum_sub_distrib, Dst.E_sub, r, a, loss, mul_sum,
      sum_comm (α := Fin _)]
  --> ⊢ (∫ (x : ℝ), ∑ i, ψ x i * r i fun s o => C.tag x s o.1 * A.offer x s o.1 o.2 ∂lawY M - (fun Φ => (1 * ∫ (Y : ℝ), Φ (Y, 1, 0) + Φ (Y, 0, 1) ∂lawY M + S.cut 1 Φ) / 2) fun x => ∑ i, ψ x.1 i * hinge (a i) x.2) ≤ η / 2
  have ha (i) : a i ∈ Set.Ioo 0 1 := knot_mem i.2
  have e (i) {p} (hp : 0 ≤ p) : hinge (a i) (p, 0) = 0 ∧ hinge (a i) (0, p) = 0 := by
    simp [hinge, (ha i).1, (ha i).2, hp]
  have e' (i Y) : r i (fun s o => C.tag Y s o.1 * A.offer Y s o.1 o.2) = loss (C.lik Y) (hinge (a i)) / 2 := by
    simp [r, loss, ← mul_sum, ((R 0).valid.offer_mem ..).2, Tickets.tag, e, div_eq_inv_mul, homog_hinge _ 2⁻¹]
  simp only [e', mul_div, ← sum_div, integral_div]
  --> ⊢ (∫ (a_1 : ℝ), ∑ i, ψ a_1 i * loss (C.lik a_1) (hinge (a i)) ∂lawY M) / 2 - (1 * ∫ (Y : ℝ), ∑ x, ψ Y x * hinge (a x) (1, 0) + ∑ x, ψ Y x * hinge (a x) (0, 1) ∂lawY M + S.cut 1 …) / 2 ≤ η / 2
  simp only [e _ zero_le_one, mul_zero, sum_const_zero, add_zero, integral_zero, loss, mul_sum, sum_comm (α := C.Z)]
  --> ⊢ (∫ (a_1 : ℝ), ∑ y, ∑ x, ψ a_1 x * hinge (a x) (C.lik a_1 false y, C.lik a_1 true y) ∂lawY M) / 2 - (0 + …) / 2 ≤ η / 2
  linear_combination hη _ a ψ ha hψ h / 2

theorem Fine.value (hC : C.Valid) (hA : A.Valid) (hU : Achieves A U) : ∃ r, ∀ᶠ n in 𝒰, ∃ X : Cut.Alg (deal hS L n).plan _ _,
    X.value ((d n).stage (coin hA) 1) M.lam price r ≤ U + 8 * M.lam * η + (1 + 96 * M.lam) * ε := by
  obtain ⟨R, hR⟩ := F.exists_plays hC hA
  --> R : (n : ℕ) → Setup A (d n);  hR : Plays R
  obtain ⟨m, hm⟩ := exists_nat_one_div_lt hε
  --> m : ℕ;  hm : 1 / (↑m + 1) < ε
  replace hm : knot (m + 1) 0 ≤ ε := by grw [knot, ← m.le_add_right 1, Nat.cast_zero, zero_add, hm]
  refine (F.achieves hR hU hε).imp fun r hr => ?_
  --> r : ℕ
  --> hr : ∀ᶠ (n : ℕ) in 𝒰, M.lam + (R n).cost ((R n).inp r) / 2 + 4 * M.lam * (R n).excess ((R n).inp (r + 1)) ≤ U + ε
  filter_upwards [hr, F.covers hS hL hη hε hR m] with n hr ⟨e, h, he⟩
  --> n : ℕ
  --> hr : M.lam + (R n).cost ((R n).inp r) / 2 + 4 * M.lam * (R n).excess ((R n).inp (r + 1)) ≤ U + ε
  --> e : (d n).Cy → ℝ
  --> h : ∀ (i : Fin (m + 1)) (x : (d n).Cy), (R n).deficit (deal hS L n) (knot (m + 1) ↑i) x ≤ e x
  --> he : (d n).μc.E e ≤ η / 2 + ε
  have := (d n).valid.lam_nonneg
  --> this : 0 ≤ M.lam
  exact ((R n).value_le h r).imp fun X h => by linear_combination h + hr + 16 * M.lam * (he + 5 * hm)

end

end GT.Plant

end

section -- Gen2.Mc.Cover



/-! Tickets whose risks are below `ρ` exist, and cover the nodes. -/

namespace GT.Dom
open MeasureTheory Finset DE Half Mc Numerics
open scoped Plant

noncomputable section
set_option maxHeartbeats 200000

variable {M : Model} {lo : ℝ} {ψ : ℝ → ℝ}

theorem exists_density {ν μ : Measure ℝ} [IsFiniteMeasure ν] [IsFiniteMeasure μ] {t : Bool → ℝ → ℝ} (m : ∀ s, Measurable (t s))
    (p : ∀ s Y, 0 < t s Y) (h : ∀ s A, MeasurableSet A → J (ν.restrict A) (t s) ≤ μ A) :
    ∃ r, Measurable r ∧ (∀ s Y, 0 ≤ r Y ∧ r Y ≤ 1 / t s Y) ∧ ∀ f : ℝ → ℝ, ∫ Y, r Y * f Y ∂μ = ∫ Y, f Y ∂ν := by
  have ac : ν ≪ μ := (withDensity_absolutelyContinuous' (m true).ennreal_ofReal.aemeasurable (by simp [p])).trans
    (Measure.le_iff.2 fun A k => (withDensity_apply _ k).trans_le (h _ A k)).absolutelyContinuous
  have this (s) := ae_le_of_forall_setLIntegral_le_of_sigmaFinite (μ := μ) (g := 1) ((ν.measurable_rnDeriv μ).fun_mul (m s).ennreal_ofReal) fun A k _ => by
    --> s : Bool;  A : Set ℝ;  k : MeasurableSet A;  x✝ : μ A < ⊤
    --> ⊢ ∫⁻ (x : ℝ) in A, ν.rnDeriv μ x * ENNReal.ofReal (t s x) ∂μ ≤ ∫⁻ (x : ℝ) in A, 1 x ∂μ
    simpa [setLIntegral_rnDeriv_mul ac (m s).ennreal_ofReal.aemeasurable k, J] using h s A k
  --> this : ∀ (s : Bool), (fun i => ν.rnDeriv μ i * ENNReal.ofReal (t s i)) ≤ᵐ[μ] 1
  refine ⟨fun Y => min (ν.rnDeriv μ Y).toReal (min (1 / t true Y) (1 / t false Y)), by fun_prop,
    fun s Y => by cases s <;> simp [(p ..).le], fun f => .trans (integral_congr_ae ?_) (integral_toReal_rnDeriv_mul ac)⟩
  --> f : ℝ → ℝ
  --> ⊢ (fun Y => (fun Y => min (ν.rnDeriv μ Y).toReal (min (1 / t true Y) (1 / t false Y))) Y * f Y) =ᵐ[μ] fun a => (ν.rnDeriv μ a).toReal * f a
  filter_upwards [ae_all_iff.2 this] with Y k
  --> Y : ℝ;  k : ∀ (i : Bool), ν.rnDeriv μ Y * ENNReal.ofReal (t i Y) ≤ 1 Y
  --> ⊢ min (ν.rnDeriv μ Y).toReal (min (1 / t true Y) (1 / t false Y)) * f Y = (ν.rnDeriv μ Y).toReal * f Y
  have this (s) : (ν.rnDeriv μ Y).toReal ≤ 1 / t s Y := (le_div_iff₀ (p ..)).2 (by simpa [(p ..).le] using ENNReal.toReal_mono (by simp) (k s))
  rw [min_eq_left (le_min (this _) (this _))]

def avg (M : Model) (lo : ℝ) : Measure Msg := ∑ k ∈ range (MK + 1), ENNReal.ofReal (time (k + 1) - time k) • (steps M lo).C k

variable [H : Fact McFacts] [hM : Fact M.Valid] (hS : Setup M lo) (hD : Dens M lo)
include hS hD

theorem rho_le (s) {i} (hi : i ≤ MC) (m : Measurable ψ) (h0 : ∀ Y, 0 ≤ ψ Y) :
    J volume (fun v => ψ v.exp * (cc i * ρ s i v)) ≤ J (avg M lo) fun x => ψ x.1 * bayes s (cc i) x := by
  rcases i with _ | i
  --> hi : 0 ≤ MC
  --> ⊢ (J volume fun v => ψ (Real.exp v) * (cc 0 * ρ s 0 v)) ≤ J (avg M lo) fun x => ψ x.1 * bayes s (cc 0) x
  · simp [J, cc, H.1.lattice.1]
  --> hi : i + 1 ≤ MC
  --> ⊢ (J volume fun v => ψ (Real.exp v) * (cc (i + 1) * ρ s (i + 1) v)) ≤ J (avg M lo) fun x => ψ x.1 * bayes s (cc (i + 1)) x
  obtain ⟨φ, m, h0, e, l⟩ : ∃ φ : ℝ → ℝ, Measurable φ ∧ (∀ Y, 0 ≤ φ Y) ∧ (φ 0 = 0 ∧ ∀ v : ℝ, φ v.exp = ψ v.exp) ∧ ∀ Y, φ Y ≤ ψ Y :=
    ⟨_, m.indicator (measurableSet_Ioi (a := 0)), Set.indicator_nonneg fun _ _ => h0 _, by simp [Real.exp_pos], Set.indicator_le_self' fun _ _ => h0 _⟩
  have c := (cc_mem hi).1
  --> c : 0 ≤ cc (i + 1)
  have k (b : Bool) : Lin fun x => φ x.1 * bif b then lik x !s else cc (i + 1) * lik x s := by
    refine ⟨?_, fun x h => mul_nonneg (h0 _) (b.rec (mul_nonneg c (lik_nonneg h _)) (lik_nonneg h _)), fun _ => ?_, by simp [e]⟩ <;>
      cases b <;> dsimp <;> first | fun_prop | cases s <;> simp [lik] <;> ring
  refine le_of_eq_of_le (by simp only [J, e, cc, ENNReal.ofReal_mul, *]) ((hD s i hi _ m.ennreal_ofReal).trans ?_)
  --> ⊢ (∑ e ∈ range (MK + 1), ENNReal.ofReal (time (e + 1) - time e) * ∫⁻ (x : Fin (M.D + 2) → Msg), ENNReal.ofReal (φ (city M.δ x).1) * ENNReal.ofReal (bayes s (↑(Mc (i + 1)) / 2 ^ 40) (city M.δ x)) ∂Measure.pi fun x => nodeLaw M lo e) ≤ …
  simp only [J, avg, lintegral_finsetSum_measure, lintegral_smul_measure, smul_eq_mul, nodeLaw_eq]
  --> ⊢ (∑ x ∈ range (MK + 1), ENNReal.ofReal (time (x + 1) - time x) * ∫⁻ (x : Fin (M.D + 2) → Msg), … ∂Measure.pi fun x_1 => law M lo (node x)) ≤ ∑ x ∈ range (MK + 1), ENNReal.ofReal (time (x + 1) - time x) * ∫⁻ (x : Msg), ENNReal.ofReal (ψ x.1 * bayes s (cc (i + 1)) x) ∂(steps M lo).C x
  gcongr 2 with j
  --> j : ℕ;  a✝ : j ∈ range (MK + 1)
  --> ⊢ (∫⁻ (x : Fin (M.D + 2) → Msg), … ∂Measure.pi fun x => law M lo (node j)) ≤ ∫⁻ (x : Msg), … ∂(steps M lo).C j
  have := (le_fill (M := M) (lo := lo) (q := node j)).city (M := M) _ k
  --> this : (J (cityLaw M (law M lo (node j))) fun x => min (φ x.1 * bif false then lik x !s else cc (i + 1) * lik x s) (φ x.1 * bif true then lik x !s else cc (i + 1) * lik x s)) ≤ J (cityLaw M (law M lo (fill (node j)))) fun x => min (φ x.1 * bif false then lik x !s else cc (i + 1) * lik x s) (φ x.1 * bif true then lik x !s else cc (i + 1) * lik x s)
  simp only [← mul_min_of_nonneg _ _ (h0 _), cond] at this
  --> this : (J (cityLaw M (law M lo (node j))) fun x => φ x.1 * min (cc (i + 1) * lik x s) (lik x !s)) ≤ J … fun x => φ x.1 * min (cc (i + 1) * lik x s) (lik x !s)
  rw [cityLaw, J_map (by fun_prop) meas_city] at this
  --> this : (J (Measure.pi fun x => law M lo (node j)) fun x => φ (city M.δ x).1 * min (cc (i + 1) * lik (city M.δ x) s) (lik (city M.δ x) !s)) ≤ …
  simp only [J, ENNReal.ofReal_mul, h0, ‹∀ Y, 0 ≤ ψ Y›] at this ⊢
  --> this : (∫⁻ (x : Fin (M.D + 2) → Msg), ENNReal.ofReal (φ (city M.δ x).1) * ENNReal.ofReal (min (cc (i + 1) * lik (city M.δ x) s) (lik (city M.δ x) !s)) ∂Measure.pi fun x => law M lo (node j)) ≤ ∫⁻ (x : Msg), ENNReal.ofReal (φ x.1) * ENNReal.ofReal (min (cc (i + 1) * lik x s) (lik x !s)) ∂cityLaw M (law M lo (fill (node j)))
  --> ⊢ … ≤ ∫⁻ (x : Msg), ENNReal.ofReal (ψ x.1) * ENNReal.ofReal (bayes s (cc (i + 1)) x) ∂(steps M lo).C j
  exact this.trans (lintegral_mono fun _ => by grw [l]; /-> x✝ : Msg  ⊢ ENNReal.ofReal (ψ x✝.1) * ENNReal.ofReal (min (cc (i + 1) * lik x✝ s) (lik x✝ !s)) ≤ ENNReal.ofReal (ψ x✝.1) * ENNReal.ofReal (bayes s (cc (i + 1)) x✝) -/ rfl)

theorem dens_int (s) {i} (hi : i ≤ MC) (c : Continuous ψ) (h0 : ∀ Y, 0 ≤ ψ Y) (I) [Cpt (avg M lo)] :
    Integrable (fun v => ψ v.exp * (cc i * ρ s i v)) (volume.restrict I) ∧
      ∫ v in I, ψ v.exp * (cc i * ρ s i v) ≤ ∫ x, ψ x.1 * bayes s (cc i) x ∂avg M lo := by
  have k := (cc_mem hi).1
  --> k : 0 ≤ cc i
  have p := (ae_nonneg (avg M lo)).mono fun x h => mul_nonneg (h0 x.1) (show 0 ≤ bayes s (cc i) x from le_min (mul_nonneg k (lik_nonneg h _)) (lik_nonneg h _))
  --> p : ∀ᵐ (x : Msg) ∂avg M lo, 0 ≤ ψ x.1 * bayes s (cc i) x
  have q := ae_of_all (volume.restrict I) fun v => mul_nonneg (h0 v.exp) (mul_nonneg k (show 0 ≤ ρ s i v from Set.indicator_apply_nonneg fun h => by
    --> v : ℝ;  h : (19 - v) * 8192 / 1625 ∈ Set.Ico 0 255
    --> ⊢ 0 ≤ ((↑⌊(19 - v) * 8192 / 1625⌋₊ + 1 - (19 - v) * 8192 / 1625) * ↑(Mtick ⌊(19 - v) * 8192 / 1625⌋₊ s.toNat i) + ((19 - v) * 8192 / 1625 - ↑⌊(19 - v) * 8192 / 1625⌋₊) * ↑(Mtick (⌊(19 - v) * 8192 / 1625⌋₊ + 1) s.toNat i)) / 2 ^ 35
    positivity [sub_nonneg.2 (Nat.floor_le h.1), sub_pos.2 (Nat.lt_floor_add_one ((19 - v) * 8192 / 1625))]))
  --> q : ∀ᵐ (a : ℝ) ∂volume.restrict I, 0 ≤ ψ (Real.exp a) * (cc i * ρ s i a)
  have l := (setLIntegral_le_lintegral I _).trans ((rho_le hS hD s hi c.measurable h0).trans
    (ofReal_integral_eq_lintegral_ofReal (int _ (by unfold bayes; fun_prop)) p).ge)
  --> l : ∫⁻ (x : ℝ) in I, ENNReal.ofReal ((fun v => ψ (Real.exp v) * (cc i * ρ s i v)) x) ≤ ENNReal.ofReal (∫ (x : Msg), ψ x.1 * bayes s (cc i) x ∂avg M lo)
  have m : Measurable (ρ s i) := .indicator (by fun_prop) (measurableSet_Ico.preimage (by fun_prop))
  have i : Integrable _ _ := ⟨by fun_prop, (hasFiniteIntegral_iff_ofReal q).2 (l.trans_lt (by simp))⟩
  --> hi : i✝ ≤ MC;  k : 0 ≤ cc i✝;  p : ∀ᵐ (x : Msg) ∂avg M lo, 0 ≤ ψ x.1 * bayes s (cc i✝) x
  --> q : ∀ᵐ (a : ℝ) ∂volume.restrict I, 0 ≤ ψ (Real.exp a) * (cc i✝ * ρ s i✝ a)
  --> l : ∫⁻ (x : ℝ) in I, ENNReal.ofReal ((fun v => ψ (Real.exp v) * (cc i✝ * ρ s i✝ v)) x) ≤ ENNReal.ofReal (∫ (x : Msg), ψ x.1 * bayes s (cc i✝) x ∂avg M lo)
  --> m : Measurable (ρ s i✝)
  --> i : Integrable (fun x => ψ (Real.exp x) * (cc i✝ * ρ s i✝ x)) (volume.restrict I)
  --> ⊢ Integrable (fun v => ψ (Real.exp v) * (cc i✝ * ρ s i✝ v)) (volume.restrict I) ∧ ∫ (v : ℝ) in I, ψ (Real.exp v) * (cc i✝ * ρ s i✝ v) ≤ ∫ (x : Msg), ψ x.1 * bayes s (cc i✝) x ∂avg M lo
  exact ⟨i, (ENNReal.ofReal_le_ofReal_iff (integral_nonneg_of_ae p)).1 ((ofReal_integral_eq_lintegral_ofReal i q).trans_le l)⟩

variable {n : ℕ} {d : Bool → Fin n → ℝ → ℝ} {a b : ℝ} (U : Lev.Under ρ cc MC d a b)
include U

theorem exists_deal : ∃ X : Lev.Deal n, X.Has M d a b := by
  have := (cpt_Y (M := M)).1
  --> this : IsFiniteMeasure (lawY M)
  have m := U.meas
  --> m : ∀ (s : Bool) (o : Fin n), Measurable (d s o)
  have p := U.pos
  --> p : 0 < cc 1
  obtain ⟨r, mr, k, e⟩ := exists_density (ν := (volume.restrict (.Ioc a b)).map Real.exp) (μ := lawY M) (t := fun s Y => ∑ o, d s o Y + 1e-99)
    (by fun_prop) (fun _ _ => add_pos_of_nonneg_of_pos (sum_nonneg fun _ _ => U.nonneg ..) (by norm_num)) fun s A hA => by
      --> s : Bool;  A : Set ℝ;  hA : MeasurableSet A
      --> ⊢ (J ((Measure.map Real.exp (volume.restrict (Set.Ioc a b))).restrict A) fun Y => ∑ o, d s o Y + 1e-99) ≤ (lawY M) A
      rw [← J_indicator hA, J_map (.indicator (by fun_prop) hA) (by fun_prop)]
      --> ⊢ (J (volume.restrict (Set.Ioc a b)) fun x => A.indicator (fun Y => ∑ o, d s o Y + 1e-99) (Real.exp x)) ≤ (lawY M) A
      refine le_trans ((setLIntegral_mono' measurableSet_Ioc fun v h => ENNReal.ofReal_le_ofReal ?_).trans (setLIntegral_le_lintegral ..))
        ((rho_le hS hD s (i := 1) (by obtain ⟨_, _, -⟩ := U.risk s 1 (by simp); omega) (measurable_const.indicator hA) (Set.indicator_nonneg fun _ _ => (inv_pos.2 p).le)).trans ?_)
      --> v : ℝ;  h : v ∈ Set.Ioc a b
      --> ⊢ A.indicator (fun Y => ∑ o, d s o Y + 1e-99) (Real.exp v) ≤ A.indicator (fun x => (cc 1)⁻¹) (Real.exp v) * (cc 1 * ρ s 1 v)
      · by_cases e : v.exp ∈ A <;> simp [e, p.ne', U.tot s v h]
      --> ⊢ (J (avg M lo) fun x => A.indicator (fun x => (cc 1)⁻¹) x.1 * bayes s (cc 1) x) ≤ (lawY M) A
      have V := steps_valid hS
      --> V : Steps.Valid M (steps M lo)
      rw [J, avg, lintegral_finsetSum_measure]
      --> ⊢ ∑ i ∈ range (MK + 1), ∫⁻ (a : Msg), ENNReal.ofReal (A.indicator (fun x => (cc 1)⁻¹) a.1 * bayes s (cc 1) a) ∂ENNReal.ofReal (time (i + 1) - time i) • (steps M lo).C i ≤ (lawY M) A
      refine (sum_le_sum (g := fun k => .ofReal (time (k + 1) - time k) * lawY M A) fun k h => ?_).trans ?_
      --> k : ℕ;  h : k ∈ range (MK + 1)
      --> ⊢ ∫⁻ (a : Msg), … ∂ENNReal.ofReal (time (k + 1) - time k) • (steps M lo).C k ≤ ENNReal.ofReal (time (k + 1) - time k) * (lawY M) A
      · rw [lintegral_smul_measure, smul_eq_mul, ← (V.4 k (mem_range.1 h)).3 s, Measure.map_apply measurable_fst hA, withDensity_apply _ (measurable_fst hA),
          ← lintegral_indicator (measurable_fst hA)]
        --> ⊢ … * ∫⁻ (a : Msg), ENNReal.ofReal (A.indicator (fun x => (cc 1)⁻¹) a.1 * bayes s (cc 1) a) ∂(steps M lo).C k ≤ … * ∫⁻ (a : ℝ × ℝ × ℝ), (Prod.fst ⁻¹' A).indicator (fun a => ENNReal.ofReal (lik a s)) a ∂(steps M lo).C k
        gcongr with x
        --> x : Msg
        --> ⊢ ENNReal.ofReal (A.indicator (fun x => (cc 1)⁻¹) x.1 * bayes s (cc 1) x) ≤ (Prod.fst ⁻¹' A).indicator (fun a => ENNReal.ofReal (lik a s)) x
        by_cases e : x.1 ∈ A <;> simp [e]
        --> e : x.1 ∈ A  ⊢ ENNReal.ofReal ((cc 1)⁻¹ * bayes s (cc 1) x) ≤ ENNReal.ofReal (lik x s)
        exact ENNReal.ofReal_le_ofReal ((inv_mul_le_iff₀ p).2 inf_le_left)
      --> ⊢ ∑ i ∈ range (MK + 1), ENNReal.ofReal (time (i + 1) - time i) * (lawY M) A ≤ (lawY M) A
      simp [← sum_mul, ← ENNReal.ofReal_sum_of_nonneg fun k _ => sub_nonneg.2 (time_mono (Nat.le_add_right k 1)), sum_range_sub, time_ends, -sum_sub_distrib]
  --> r : ℝ → ℝ;  mr : Measurable r;  k : ∀ (s : Bool) (Y : ℝ), 0 ≤ r Y ∧ r Y ≤ 1 / (∑ o, d s o Y + 1e-99)
  --> e : ∀ (f : ℝ → ℝ), ∫ (Y : ℝ), r Y * f Y ∂lawY M = ∫ (Y : ℝ), f Y ∂Measure.map Real.exp (volume.restrict (Set.Ioc a b))
  refine ⟨⟨fun s o Y => r Y * d s o Y, by fun_prop, fun s _ _ => mul_nonneg (k s _).1 (U.nonneg ..), fun s Y => ?_, U.two⟩, r, (k true · |>.1), fun _ _ _ => rfl,
    fun f => (e f).trans ((Real.measurable_exp.measurableEmbedding Real.exp_injective).integral_map _)⟩
  --> s : Bool;  Y : ℝ  ⊢ ∑ o, r Y * d s o Y ≤ 1
  have := univ.sum_nonneg' (U.nonneg s · Y)
  --> this : 0 ≤ ∑ i, d s i Y
  grw [← mul_sum, (k s Y).2]; field_simp; /-> ⊢ ∑ o, d s o Y ≤ ∑ o, d s o Y + 1e-99 -/ norm_num

theorem covers : ∃ X : Lev.Deal n, X.Has M d a b ∧ Covers M (steps M lo) X.tickets 0 := by
  refine (exists_deal hS hD U).imp fun X h => ⟨h, fun m α ψ hα cψ hψ => ?_⟩
  --> X : Lev.Deal n;  h : X.Has M d a b;  m : ℕ;  α : Fin m → ℝ;  ψ : ℝ → Fin m → ℝ
  --> hα : ∀ (i : Fin m), α i ∈ Set.Ioo 0 1;  cψ : Continuous ψ;  hψ : ∀ (Y : ℝ), ψ Y ∈ stdSimplex ℝ (Fin m)
  --> ⊢ ∫ (Y : ℝ), ∑ z, ∑ i, ψ Y i * hinge (α i) (X.tickets.lik Y false z, X.tickets.lik Y true z) ∂lawY M ≤ ((steps M lo).cut 1 fun x => ∑ i, ψ x.1 i * hinge (α i) x.2) + 0
  obtain ⟨r, r0, e, I⟩ := h
  --> r : ℝ → ℝ;  r0 : ∀ (Y : ℝ), 0 ≤ r Y;  e : ∀ (s : Bool) (o : Fin n) (Y : ℝ), X.q s o Y = r Y * d s o Y
  --> I : ∀ (f : ℝ → ℝ), ∫ (Y : ℝ), r Y * f Y ∂lawY M = ∫ (v : ℝ) in Set.Ioc a b, f (Real.exp v)
  have this (k) : Cpt ((steps M lo).C k) := by unfold steps; /-> ⊢ Cpt ({ K := MK + 1, T := time, C := fun e => cityLaw M (law M lo (fill (node e))) }.C k) -/ infer_instance
  have : Cpt (avg M lo) := by unfold avg; /-> ⊢ Cpt (∑ k ∈ range (MK + 1), ENNReal.ofReal (time (k + 1) - time k) • (steps M lo).C k) -/ infer_instance
  have i (W) [Cpt W] {Φ : Msg → ℝ} (c : Continuous Φ) := int W fun _ _ => c.continuousAt
  --> i : ∀ (W : Measure Msg) [Cpt W] {Φ : Msg → ℝ}, Continuous Φ → Integrable Φ W
  have cut {Φ} (c : Continuous Φ) : (steps M lo).cut 1 Φ = ∫ x, Φ x ∂avg M lo := by
    have this (k) : time k ≤ 1 := le_of_eq_of_le (by simp [time]) ((time_mono (min_le_right k _)).trans time_ends.2.le)
    rw [avg, integral_finsetSum_measure fun _ _ => i _ c]
    --> ⊢ (steps M lo).cut 1 Φ = ∑ i ∈ range (MK + 1), ∫ (a : Msg), Φ a ∂ENNReal.ofReal (time (i + 1) - time i) • (steps M lo).C i
    simp [Steps.cut, steps, this, time_mono (Nat.le_add_right ..)]
  have z (j Y o) : hinge (α j) (X.lik Y false o, X.lik Y true o) = hinge (α j) (X.q false o Y, X.q true o Y) := by
    have p := mul_nonneg (hα j).1.le (X.lik_nonneg Y false o)
    --> p : 0 ≤ α j * X.lik Y false o
    have q := mul_nonneg (sub_nonneg.2 (hα j).2.le) (X.lik_nonneg Y true o)
    --> q : 0 ≤ (1 - α j) * X.lik Y true o
    rcases o with ⟨_ | _ | o, _⟩ <;> simp [hinge, Lev.Deal.lik, Lev.Deal.pin, Plant.delta, e _ ⟨0, _⟩, e _ ⟨1, _⟩, U.zero] at p q ⊢ <;> assumption
  simp only [z, sum_comm (t := univ (α := Fin m)), ← mul_sum, add_zero]
  --> ⊢ ∫ (Y : ℝ), ∑ x, ψ Y x * ∑ i, hinge (α x) (X.q false i Y, X.q true i Y) ∂lawY M ≤ (steps M lo).cut 1 …
  have R (j) : Integrable (fun Y => ψ Y j * ∑ o, hinge (α j) (X.q false o Y, X.q true o Y)) (lawY M) := by
    simp only [mul_comm (ψ ..)]
    --> ⊢ Integrable (fun Y => (∑ o, hinge (α j) (X.q false o Y, X.q true o Y)) * ψ Y j) (lawY M)
    exact (Lev.plus hS.1).2.2.int (integrable_finsetSum _ fun o _ => ((X.int _ o hS.1).const_mul _).inf ((X.int _ o hS.1).const_mul _)) (by fun_prop)
  rw [cut (by unfold hinge; fun_prop), integral_finsetSum _ fun j _ => R j, integral_finsetSum _ fun j _ => i _ (by unfold hinge; /-> j : Fin m;  x✝ : j ∈ univ  ⊢ Continuous fun x => ψ x.1 j * min (α j * x.2.1) ((1 - α j) * x.2.2) -/ fun_prop)]
  --> ⊢ ∑ i, ∫ (a : ℝ), ψ a i * ∑ o, hinge (α i) (X.q false o a, X.q true o a) ∂lawY M ≤ ∑ i, ∫ (a : Msg), ψ a.1 i * hinge (α i) a.2 ∂avg M lo
  refine sum_le_sum fun j _ => ?_
  --> j : Fin m;  x✝ : j ∈ univ
  --> ⊢ ∫ (a : ℝ), ψ a j * ∑ o, hinge (α j) (X.q false o a, X.q true o a) ∂lawY M ≤ ∫ (a : Msg), ψ a.1 j * hinge (α j) a.2 ∂avg M lo
  obtain ⟨s, c, l, l0, hc, E⟩ : ∃ s c l, 0 ≤ l ∧ c ∈ Set.Ioc 0 1 ∧ ∀ p : Bool → ℝ, hinge (α j) (p false, p true) = l * min (c * p s) (p !s) := by
    have p := (hα j).1
    --> p : 0 < α j
    have q := sub_pos.2 (hα j).2
    --> q : 0 < 1 - α j
    rcases le_total (α j) (1 - α j) with k | k <;> [refine ⟨false, _, _, q.le, ⟨div_pos p q, (div_le_one q).2 k⟩, ?_⟩;
      refine ⟨true, _, _, p.le, ⟨div_pos q p, (div_le_one p).2 k⟩, ?_⟩] <;>
      simp [hinge, mul_min_of_nonneg, p.le, q.le, ← mul_assoc, mul_div_cancel₀, p.ne', q.ne', min_comm]
  obtain ⟨k, hk, u, u0, u1, rfl, L⟩ := U.risk s c hc
  --> k : ℕ;  hk : k < MC;  u : ℝ;  u0 : 0 ≤ u;  u1 : 0 ≤ 1 - u
  --> hc : (1 - u) * cc k + u * cc (k + 1) ∈ Set.Ioc 0 1
  --> E : ∀ (p : Bool → ℝ), hinge (α j) (p false, p true) = l * min (((1 - u) * cc k + u * cc (k + 1)) * p s) (p !s)
  --> L : ∀ v ∈ Set.Ioc a b, ∑ o, min (((1 - u) * cc k + u * cc (k + 1)) * d s o (Real.exp v)) (d (!s) o (Real.exp v)) ≤ (1 - u) * (cc k * ρ s k v) + u * (cc (k + 1) * ρ s (k + 1) v)
  have p (Y) := (hψ Y).1 j
  --> p : ∀ (Y : ℝ), 0 ≤ ψ Y j
  have D {t} (h : 0 ≤ t) {k} hk := dens_int (i := k) (ψ := fun Y => ψ Y j * l * t) hS hD s hk (by fun_prop) (fun Y => by positivity [p Y]) (.Ioc a b)
  --> D : ∀ {t : ℝ}, 0 ≤ t → ∀ {k : ℕ}, k ≤ MC → Integrable (fun v => ψ (Real.exp v) j * l * t * (cc k * ρ s k v)) (volume.restrict (Set.Ioc a b)) ∧ ∫ (v : ℝ) in Set.Ioc a b, ψ (Real.exp v) j * l * t * (cc k * ρ s k v) ≤ ∫ (x : Msg), ψ x.1 j * l * t * bayes s (cc k) x ∂avg M lo
  obtain ⟨⟨i0, d0⟩, i1, d1⟩ := And.intro (D u1 hk.le) (D u0 hk)
  --> i0 : Integrable (fun v => ψ (Real.exp v) j * l * (1 - u) * (cc k * ρ s k v)) (volume.restrict (Set.Ioc a b))
  --> d0 : ∫ (v : ℝ) in Set.Ioc a b, ψ (Real.exp v) j * l * (1 - u) * (cc k * ρ s k v) ≤ ∫ (x : Msg), ψ x.1 j * l * (1 - u) * bayes s (cc k) x ∂avg M lo
  --> i1 : Integrable (fun v => ψ (Real.exp v) j * l * u * (cc k.succ * ρ s k.succ v)) (volume.restrict (Set.Ioc a b))
  --> d1 : ∫ (v : ℝ) in Set.Ioc a b, ψ (Real.exp v) j * l * u * (cc k.succ * ρ s k.succ v) ≤ ∫ (x : Msg), ψ x.1 j * l * u * bayes s (cc k.succ) x ∂avg M lo
  simp only [fun o Y => E (X.q · o Y), show ∀ x : Msg, hinge (α j) x.2 = _ from fun x => E (lik x)]
  --> ⊢ ∫ (a : ℝ), ψ a j * ∑ x, l * min (((1 - u) * cc k + u * cc (k + 1)) * X.q s x a) (X.q (!s) x a) ∂lawY M ≤ ∫ (a : Msg), ψ a.1 j * (l * min (((1 - u) * cc k + u * cc (k + 1)) * lik a s) (lik a !s)) ∂avg M lo
  simp only [e, mul_left_comm _ (r _), ← mul_min_of_nonneg _ _ (r0 _), ← mul_sum, I]
  --> ⊢ ∫ (v : ℝ) in Set.Ioc a b, ψ (Real.exp v) j * (l * ∑ i, min (((1 - u) * cc k + u * cc (k + 1)) * d s i (Real.exp v)) (d (!s) i (Real.exp v))) ≤ …
  refine le_trans ?_ ((add_le_add d0 d1).trans ?_)
  --> ⊢ … ≤ (∫ (v : ℝ) in Set.Ioc a b, ψ (Real.exp v) j * l * (1 - u) * (cc k * ρ s k v)) + ∫ (v : ℝ) in Set.Ioc a b, ψ (Real.exp v) j * l * u * (cc k.succ * ρ s k.succ v)
  · rw [← integral_add i0 i1]
    --> ⊢ … ≤ ∫ (a : ℝ) in Set.Ioc a b, ψ (Real.exp a) j * l * (1 - u) * (cc k * ρ s k a) + ψ (Real.exp a) j * l * u * (cc k.succ * ρ s k.succ a)
    refine integral_mono_of_nonneg (ae_of_all _ fun _ => mul_nonneg (p _) (mul_nonneg l0 (sum_nonneg fun _ _ =>
      le_min (mul_nonneg hc.1.le (U.nonneg ..)) (U.nonneg ..)))) (i0.add i1) (ae_restrict_of_forall_mem measurableSet_Ioc fun v h => ?_)
    --> v : ℝ;  h : v ∈ Set.Ioc a b  ⊢ (fun v => …) v ≤ (fun a => …) v
    have := p v.exp
    --> this : 0 ≤ ψ (Real.exp v) j
    linear_combination ψ v.exp j * l * L v h
  --> ⊢ ∫ (x : Msg), ψ x.1 j * l * (1 - u) * bayes s (cc k) x ∂avg M lo + ∫ (x : Msg), ψ x.1 j * l * u * bayes s (cc k.succ) x ∂avg M lo ≤ …
  unfold bayes
  --> ⊢ ∫ (x : Msg), ψ x.1 j * l * (1 - u) * min (cc k * lik x s) (lik x !s) ∂avg M lo + ∫ (x : Msg), ψ x.1 j * l * u * min (cc k.succ * lik x s) (lik x !s) ∂avg M lo ≤ …
  rw [← integral_add (i _ (by fun_prop)) (i _ (by fun_prop))]
  --> ⊢ ∫ (a : Msg), ψ a.1 j * l * (1 - u) * min (cc k * lik a s) (lik a !s) + ψ a.1 j * l * u * min (cc k.succ * lik a s) (lik a !s) ∂avg M lo ≤ …
  refine integral_mono (i _ (by fun_prop)) (i _ (by fun_prop)) fun x => ?_
  --> x : Msg
  --> ⊢ ψ x.1 j * l * (1 - u) * min (cc k * lik x s) (lik x !s) + ψ x.1 j * l * u * min (cc k.succ * lik x s) (lik x !s) ≤ ψ x.1 j * (l * min (((1 - u) * cc k + u * cc (k + 1)) * lik x s) (lik x !s))
  simp only [mul_assoc, ← mul_add]
  --> ⊢ ψ x.1 j * (l * ((1 - u) * min (cc k * lik x s) (lik x !s) + u * …)) ≤ …
  have := p x.1
  --> this : 0 ≤ ψ x.1 j
  gcongr
  --> ⊢ (1 - u) * min (cc k * lik x s) (lik x !s) + u * min (cc k.succ * lik x s) (lik x !s) ≤ min (((1 - u) * cc k + u * cc (k + 1)) * lik x s) (lik x !s)
  exact le_min (by grw [min_le_left, min_le_left]; linarith only) (by grw [min_le_right, min_le_right]; /-> ⊢ (((1 - u) * lik x !s) + u * lik x !s) ≤ lik x !s -/ linarith only)

end

end GT.Dom

end

section -- Gen2.DE.Dens


/-! The intensities of all inputs and of the real ones, between atomic bounds. -/

namespace GT.Ord
open DE Real Finset Numerics MeasureTheory

noncomputable section

variable {M : Model} {α γ a g : ℝ} {k : ℕ}

theorem bb_eq (hM : Spec M) : bb M = 100 := by simp [bb, hM.δ]

@[fun_prop] theorem continuous_rho (s) : Continuous (Drho s) := by
  unfold Drho Lmix; rw [Lsig_eq]; /-> ⊢ Continuous fun u => (∑ i ∈ range Ln, Numerics.Lp 0 i * ((Lu i - u) / 1.05).sigmoid + ∑ i ∈ range Ln, Numerics.Lp 1 i * ((Lu i - u) / 1.05).sigmoid) / Lbeta * ∑ j ∈ range Dnv, Dc j * ((-1) ^ s * (Dstep j - u)).sigmoid -/ fun_prop

def low (M : Model) : ℝ := open Classical in if h : Spec M then h.rate.choose else 0

def flow (M : Model) (s : ℕ) : Mes In :=
  mes (volume.restrict (Set.Icc (low M) 120)) (.id ℝ) ∘L
    ⟨LinearMap.mulLeft ℝ ⟨_, continuous_rho s⟩, continuous_const_mul _⟩ ∘L pull ⟨fun u => br (ex u), by unfold br; /-> ⊢ Continuous fun u => (ex u, 1, ex u) -/ fun_prop⟩

theorem flow_apply (s f) : flow M s f = ∫ u in Set.Icc (low M) 120, Drho s u * f (br (ex u)) := (cpt_Icc ..).mes ..

def dens (M : Model) (s : ℕ) : Mes In := flow M s - flow M s 1 • pt (br 0)

theorem dens_apply (s f) : dens M s f = ∫ u in Set.Icc (low M) 120, Drho s u * (f (br (ex u)) - f (br 0)) :=
  .trans (by simp [dens, mul_comm]) ((flow_apply (M := M) s (f - f (br 0) • 1)).trans (by simp))

theorem dens_eq (s) {f : C(In, ℝ)} (c α γ) (e : autoParam (∀ u, f (br (ex u)) - f (br 0) = c * kr α γ u ) _root_.CategoryTheory.MonoOver.homMk._auto_1) :
    dens M s f = c * ∫ u in Set.Icc (low M) 120, Drho s u * kr α γ u := by
  simp only [dens_apply, e, mul_left_comm _ c, integral_const_mul]

theorem dens_t0 (s) : dens M s (t0 g) = -exp g * ∫ u in Set.Icc (low M) 120, Drho s u * kr (exp g) 0 u := dens_eq _ _ _ _

theorem dens_t1 (s) : dens M s (t1 g) = 1 * ∫ u in Set.Icc (low M) 120, Drho s u * kr (exp g) 0 u := dens_eq _ _ _ _

def mx (a b u : ℝ) : ℝ := (a * Lmix 0 u + b * Lmix 1 u) / Lbeta

theorem exp_mem (h : a ≤ 100) : exp a ∈ Set.Icc 0 (exp 100) := ⟨exp_nonneg _, exp_le_exp.2 h⟩

theorem low_le (hM : Spec M) : low M ≤ -1500 := (dif_pos hM).trans_le hM.rate.choose_spec.1

theorem tv_rate (hM : Spec M) (f : C(In, ℝ)) (f0 : f (br 0) = 0) :
    (M.D + 2) * tv M f = ∫ u in Set.Icc (low M) 120, mx 1 1 u * f (br (ex u)) := by
  have x (u) : ‖exp u‖₊ = ex u := by ext; /-> ⊢ ↑‖rexp u‖₊ = ↑(ex u) -/ simp
  rw [tv_apply hM.1, hM.rate.choose_spec.2 _ (by fun_prop) (by simpa [toIn_bare]), low, dif_pos hM]
  --> ⊢ ∫ (u : ℝ) in Set.Icc ⋯.choose 120, (Lmix 0 u + Lmix 1 u) / Lbeta * f (toIn (bare (rexp u))) = ∫ (u : ℝ) in Set.Icc ⋯.choose 120, mx 1 1 u * f (br (ex u))
  simp only [toIn_bare, x, mx, one_mul]

variable (h : Ok) (hM : Spec M)
include h hM

theorem Ok.mx (a b c) (H : autoParam (a ∈ Set.Icc 0 1 ∧ b ∈ Set.Icc 0 1 ) _root_.List.nodup_range'._auto_1) :
    Str 5.2 (fun u => mx a b (u + c)) ∧ (∀ u, mx a b (u + c) ≤ 1) ∧ Antitone (mx a b) := by
  obtain ⟨p, s, -⟩ := yes h.h5
  --> p : ∀ s < 2, ∀ i < Ln, 0 ≤ Numerics.Lp s i
  --> s : ∑ i ∈ range Ln, (Numerics.Lp 0 i + Numerics.Lp 1 i) ≤ Lbeta
  obtain ⟨⟨_, a1⟩, _, b1⟩ := H
  --> left✝¹ : 0 ≤ a;  a1 : a ≤ 1;  left✝ : 0 ≤ b;  b1 : b ≤ 1
  have β := hM.β ▸ hM.β_pos
  --> β : 0 < Lbeta
  have e (u) : Ord.mx a b u = ∑ i ∈ range Ln, (a * Numerics.Lp 0 i + b * Numerics.Lp 1 i) / Lbeta * sigmoid ((Lu i - u) / 1.05) := by
    simp only [Ord.mx, Lmix, Lsig_eq, mul_sum, ← sum_add_distrib, sum_div]; congr! 1; /-> x✝ : ℕ;  a✝ : x✝ ∈ range Ln  ⊢ (a * (Numerics.Lp 0 x✝ * ((Lu x✝ - u) / 1.05).sigmoid) + b * (Numerics.Lp 1 x✝ * ((Lu x✝ - u) / 1.05).sigmoid)) / Lbeta = (a * Numerics.Lp 0 x✝ + b * Numerics.Lp 1 x✝) / Lbeta * ((Lu x✝ - u) / 1.05).sigmoid -/ ring
  have q (i) (hi : i < Ln) : 0 ≤ (a * Numerics.Lp 0 i + b * Numerics.Lp 1 i) / Lbeta := by positivity [p 0 two_pos i hi, p 1 one_lt_two i hi]
  simp only [e, Antitone]
  refine ⟨.sum q fun i => str_sig (-1 / 1.05) ((Lu i - c) / 1.05), fun u => le_trans ?_ ((div_le_one β).2 s), fun _ _ _ => ?_⟩
  --> u : ℝ
  --> ⊢ ∑ i ∈ range Ln, (a * Numerics.Lp 0 i + b * Numerics.Lp 1 i) / Lbeta * ((Lu i - (u + c)) / 1.05).sigmoid ≤ (∑ i ∈ range Ln, (Numerics.Lp 0 i + Numerics.Lp 1 i)) / Lbeta
  · refine (sum_le_sum fun i hi => ?_).trans (sum_div ..).ge
    --> i : ℕ;  hi : i ∈ range Ln  ⊢ … ≤ (Numerics.Lp 0 i + Numerics.Lp 1 i) / Lbeta
    rw [mem_range] at hi
    --> hi : i < Ln
    have := p 0 two_pos i hi; have := p 1 one_lt_two i hi
    --> this✝ : 0 ≤ Numerics.Lp 0 i;  this : 0 ≤ Numerics.Lp 1 i
    grw [sigmoid_le_one, a1, b1]; /-> ⊢ (1 * Numerics.Lp 0 i + 1 * Numerics.Lp 1 i) / Lbeta * 1 ≤ (Numerics.Lp 0 i + Numerics.Lp 1 i) / Lbeta -/ simp
  --> x✝ : x✝² ≤ x✝¹
  --> ⊢ ∑ i ∈ range Ln, (a * Numerics.Lp 0 i + b * Numerics.Lp 1 i) / Lbeta * ((Lu i - x✝¹) / 1.05).sigmoid ≤ ∑ i ∈ range Ln, (a * Numerics.Lp 0 i + b * Numerics.Lp 1 i) / Lbeta * ((Lu i - x✝²) / 1.05).sigmoid
  · gcongr with i hi; /-> i : ℕ;  hi : i ∈ range Ln  ⊢ 0 ≤ (a * Numerics.Lp 0 i + b * Numerics.Lp 1 i) / Lbeta -/ exact q i (mem_range.1 hi)

theorem Ok.rho (s) : Str (5.2 * 5.2) (Drho s) := by
  unfold Drho
  --> ⊢ Str (5.2 * 5.2) fun u => (Lmix 0 u + Lmix 1 u) / Lbeta * ∑ j ∈ range Dnv, Dc j * Lsig ((-1) ^ s * (Dstep j - u))
  simpa [Ord.mx, Lsig_eq] using (h.mx hM 1 1 0).1.mul (.sum (yes h.h4).1 fun j =>
    str_sig (f := fun u => (-1) ^ s * (Dstep j - u)) (-(-1) ^ s) ((-1) ^ s * Dstep j))

omit hM in
theorem Ok.rho_add (u) : Drho 0 u + Drho 1 u = Ord.mx 1 1 u := by
  simp [Drho, ← mul_add, ← sum_add_distrib, Lsig_eq, -neg_sub, sigmoid_neg, (yes h.h4).2.1, Ord.mx]

theorem Ok.rho_le (s) (hs : s < 2) (u) : Drho s u ≤ 1 := by
  have := (h.mx hM 1 1 0).2.1 u
  --> this : Ord.mx 1 1 (u + 0) ≤ 1
  rw [add_zero, ← h.rho_add] at this
  --> this : Drho 0 u + Drho 1 u ≤ 1
  interval_cases s <;> linarith [(h.rho hM 0).nonneg u, (h.rho hM 1).nonneg u]

theorem Ok.quad (hα : α ∈ Set.Icc 0 (exp 100)) (hγ : γ ∈ Set.Icc 0 (exp 100)) (s) (hs : s < 2) :
    ∑ i ∈ range Dng, Dlo s i * kr α γ (Du i) ≤ ∫ u in Set.Icc (low M) 120, Drho s u * kr α γ u ∧
      ∫ u in Set.Icc (low M) 120, Drho s u * kr α γ u ≤ ∑ i ∈ range Dng, Dhi s i * kr α γ (Du i) :=
  (h.above (h.rho hM s) (by norm_num) (h.rho_le hM s hs) hα hγ Set.Icc_subset_Iic_self).imp_left
    (h.below (h.rho hM s) (by norm_num) (h.rho_le hM s hs) hα hγ (Set.Icc_subset_Icc_left (low_le hM)))

theorem Ok.flow_add (f : C(In, ℝ)) (f0 : f (br 0) = 0) : (M.D + 2) * tv M f = flow M 0 f + flow M 1 f := by
  simp only [tv_rate hM f f0, flow_apply, ← h.rho_add, add_mul (Drho ..)]
  --> ⊢ ∫ (u : ℝ) in Set.Icc (low M) 120, Drho 0 u * f (br (ex u)) + Drho 1 u * f (br (ex u)) = (∫ (u : ℝ) in Set.Icc (low M) 120, Drho 0 u * f (br (ex u))) + ∫ (u : ℝ) in Set.Icc (low M) 120, Drho 1 u * f (br (ex u))
  apply integral_add <;> exact (cpt_Icc ..).int (by unfold br; fun_prop)

theorem Ok.tv_eq : tv M = pt (br 0) + (M.D + 2 : ℝ)⁻¹ • (dens M 0 + dens M 1) := by
  ext f
  --> f : C(In, ℝ)  ⊢ (tv M) f = (pt (br 0) + (↑M.D + 2)⁻¹ • (dens M 0 + dens M 1)) f
  have e := h.flow_add hM (f - f (br 0) • 1) (by simp)
  --> e : (↑M.D + 2) * (tv M) (f - f (br 0) • 1) = (flow M 0) (f - f (br 0) • 1) + (flow M 1) (f - f (br 0) • 1)
  simp [tv_one hM.1, dens] at e ⊢
  --> e : (↑M.D + 2) * ((tv M) f - f (br 0)) = (flow M 0) f - f (br 0) * (flow M 0) 1 + ((flow M 1) f - f (br 0) * (flow M 1) 1)
  --> ⊢ (tv M) f = f (br 0) + ((↑M.D + 2)⁻¹ * ((flow M 0) f - (flow M 0) 1 * f (br 0)) + (↑M.D + 2)⁻¹ * ((flow M 1) f - (flow M 1) 1 * f (br 0)))
  field_simp; /-> ⊢ (tv M) f * (↑M.D + 2) = f (br 0) * (↑M.D + 2) + ((flow M 0) f - f (br 0) * (flow M 0) 1 + ((flow M 1) f - f (br 0) * (flow M 1) 1)) -/ linarith

theorem Ok.total : flow M 0 1 + flow M 1 1 + 36 ≤ M.D + 2 := by
  let f : C(In, ℝ) := ⟨fun x => min 1 (x.1 / exp (low M)), by fun_prop⟩
  have e (s) : flow M s 1 = flow M s f := by
    rw [flow_apply, flow_apply]
    --> ⊢ ∫ (u : ℝ) in Set.Icc (low M) 120, Drho s u * 1 (br (ex u)) = ∫ (u : ℝ) in Set.Icc (low M) 120, Drho s u * f (br (ex u))
    exact setIntegral_congr_fun measurableSet_Icc fun u hu => by simp [f, br, ← exp_sub, hu.1]
  have := hM.prob
  --> this : IsProbabilityMeasure M.μ
  have l := integral_mono_of_nonneg (μ := M.μ) (f := fun y => f (toIn (bare y))) (.of_forall fun _ => by dsimp [f]; /-> x✝ : ℝ  ⊢ 0 ≤ min 1 (↑(toIn (bare x✝)).1 / rexp (low M)) -/ positivity)
    ((integrable_const 1).indicator (measurableSet_singleton 0).compl) (.of_forall fun y => by by_cases e : y = 0 <;> simp [e, f, toIn, bare])
  --> l : ∫ (a : ℝ), f (toIn (bare a)) ∂M.μ ≤ ∫ (a : ℝ), {0}ᶜ.indicator (fun x => 1) a ∂M.μ
  have r := hM.room
  --> r : 2 * (↑M.nc * M.Δ) ≤ (↑M.D + 2) * M.μ.real {0}
  have := hM.Δ_pos
  --> this : 0 < M.Δ
  grw [← hM.np_le, hM.np, hM.Δ, mul_div_cancel₀ _ (by positivity [(yes h.h5).2.2.1])] at r
  --> r : 2 * 18 ≤ (↑M.D + 2) * M.μ.real {0}
  grw [e, e, ← h.flow_add hM f (by simp [f, br]), tv_apply hM.1, l]
  --> ⊢ (↑M.D + 2) * ∫ (a : ℝ), {0}ᶜ.indicator (fun x => 1) a ∂M.μ + 36 ≤ ↑M.D + 2
  simp [measureReal_compl]; /-> ⊢ (↑M.D + 2) * (1 - M.μ.real {0}) + 36 ≤ ↑M.D + 2 -/ linarith

theorem Ok.under (hk : k < DK + 5) {B} (hB : B ≤ 100) (ht : exp B = Dtop k) :
    Marg B (grid k) (Dpart k 0 • dens M 0 + Dpart k 1 • dens M 1) := by
  have p (s) : 0 ≤ Dpart k s := by unfold Dpart; /-> ⊢ 0 ≤ if if s = 0 then k ≤ DK + 2 else k ≠ DK + 2 then 1 else 0 -/ positivity
  have := p 0; have := p 1
  --> this✝ : 0 ≤ Dpart k 0;  this : 0 ≤ Dpart k 1
  constructor <;> intro g hg <;> have q := h.quad hM (exp_mem (hg.trans hB)) ⟨le_rfl, exp_nonneg _⟩
  --> g : ℝ;  hg : g ≤ B
  --> q : ∀ s < 2, ∑ i ∈ range Dng, Dlo s i * kr (rexp g) 0 (Du i) ≤ ∫ (u : ℝ) in Set.Icc (low M) 120, Drho s u * kr (rexp g) 0 u ∧ ∫ (u : ℝ) in Set.Icc (low M) 120, Drho s u * kr (rexp g) 0 u ≤ ∑ i ∈ range Dng, Dhi s i * kr (rexp g) 0 (Du i)
  --> ⊢ (grid k) (t0 g) ≤ (Dpart k 0 • dens M 0 + Dpart k 1 • dens M 1) (t0 g)
  · grw [h.marg0 hk (by grw [hg, ht])]
    --> ⊢ -(rexp g * ∑ i ∈ range Dng, Dm0 k i * kr (rexp g) 0 (Du i)) ≤ …
    simp only [add_apply, smul_apply, smul_eq_mul, dens_t0, Dm0, add_mul, mul_assoc,
      sum_add_distrib, ← mul_sum]
    --> ⊢ -(rexp g * (Dpart k 0 * ∑ i ∈ range Dng, Dhi 0 i * kr (rexp g) 0 (Du i) + Dpart k 1 * ∑ i ∈ range Dng, Dhi 1 i * kr (rexp g) 0 (Du i))) ≤ Dpart k 0 * (-rexp g * ∫ (u : ℝ) in Set.Icc (low M) 120, Drho 0 u * kr (rexp g) 0 u) + Dpart k 1 * (-rexp g * ∫ (u : ℝ) in Set.Icc (low M) 120, Drho 1 u * kr (rexp g) 0 u)
    linear_combination exp g * (Dpart k 0 * (q 0 two_pos).2 + Dpart k 1 * (q 1 one_lt_two).2)
  --> g : ℝ;  hg : g ≤ B
  --> q : ∀ s < 2, ∑ i ∈ range Dng, Dlo s i * kr (rexp g) 0 (Du i) ≤ ∫ (u : ℝ) in Set.Icc (low M) 120, Drho s u * kr (rexp g) 0 u ∧ ∫ (u : ℝ) in Set.Icc (low M) 120, Drho s u * kr (rexp g) 0 u ≤ ∑ i ∈ range Dng, Dhi s i * kr (rexp g) 0 (Du i)
  --> ⊢ (grid k) (t1 g) ≤ (Dpart k 0 • dens M 0 + Dpart k 1 • dens M 1) (t1 g)
  · grw [h.marg1 hk (by grw [hg, ht])]
    --> ⊢ ∑ i ∈ range Dng, (Dpart k 0 * Dlo 0 i + Dpart k 1 * Dlo 1 i) * kr (rexp g) 0 (Du i) ≤ …
    simp only [add_apply, smul_apply, smul_eq_mul, dens_t1, add_mul, mul_assoc,
      sum_add_distrib, ← mul_sum]
    --> ⊢ Dpart k 0 * ∑ i ∈ range Dng, Dlo 0 i * kr (rexp g) 0 (Du i) + Dpart k 1 * ∑ i ∈ range Dng, Dlo 1 i * kr (rexp g) 0 (Du i) ≤ Dpart k 0 * (1 * ∫ (u : ℝ) in Set.Icc (low M) 120, Drho 0 u * kr (rexp g) 0 u) + Dpart k 1 * (1 * ∫ (u : ℝ) in Set.Icc (low M) 120, Drho 1 u * kr (rexp g) 0 u)
    linear_combination Dpart k 0 * (q 0 two_pos).1 + Dpart k 1 * (q 1 one_lt_two).1

theorem Ok.lo_le (ha : a ≤ 100) (hg : g ≤ 100) (s) (hs : s < 2) : ∑ i ∈ range Dng, Dlo s i * kk a g (Du i) ≤ dens M s (t2 a g) := by
  grw [dens_eq s (f := t2 a g) (exp a) (exp a) (exp g), ← (h.quad hM (exp_mem ha) (exp_mem hg) s hs).1]
  --> ⊢ ∑ i ∈ range Dng, Dlo s i * kk a g (Du i) ≤ rexp a * ∑ i ∈ range Dng, Dlo s i * kr (rexp a) (rexp g) (Du i)
  simp [kk_kr, mul_sum, mul_left_comm]

theorem Ok.bare_flow (s) : Bare (flow M s) := fun _ hf =>
  flow_apply .. ▸ integral_nonneg fun u => mul_nonneg ((h.rho hM s).nonneg u) (hf _ ⟨_, rfl⟩)

open intervalIntegral in
theorem Ok.mass : flow M 1 1 ≤ Dmass := by
  have i {a b} := (continuous_rho 1).intervalIntegrable (μ := volume) a b
  --> i : ∀ {a b : ℝ}, IntervalIntegrable (Drho 1) volume a b
  have c (j hj) := (yes h.h4).1 j (mem_range.1 hj)
  --> c : ∀ j ∈ range Dnv, 0 ≤ Dc j
  have l := low_le hM
  --> l : low M ≤ -1500
  rw [show flow M 1 1 = ∫ u in low M..Dcut 6000, Drho 1 u by
    norm_num [flow_apply, Dcut, integral_of_le (show low M ≤ 120 by linarith), integral_Icc_eq_integral_Ioc],
    ← integral_add_adjacent_intervals (b := Dcut 0) i i, ← sum_integral_adjacent_intervals (a := Dcut) fun _ _ => i]
  --> ⊢ (∫ (x : ℝ) in low M..Dcut 0, Drho 1 x) + ∑ k ∈ range 6000, ∫ (x : ℝ) in Dcut k..Dcut (k + 1), Drho 1 x ≤ Dmass
  refine le_trans (add_le_add ?_ (sum_le_sum fun j _ => ?_)) (yes h.h6).2.2.2.2
  --> ⊢ ∫ (x : ℝ) in low M..Dcut 0, Drho 1 x ≤ ∑ j ∈ range Dnv, Dc j * rexp (Dcut 0 - Dstep j)
  · refine (integral_mono (g := fun u => ∑ j ∈ range Dnv, Dc j * exp (u - Dstep j)) (by simp [Dcut]; linarith) i
      (Continuous.intervalIntegrable (by fun_prop) ..) fun u => ?_).trans ?_
    --> u : ℝ  ⊢ Drho 1 u ≤ (fun u => ∑ j ∈ range Dnv, Dc j * rexp (u - Dstep j)) u
    · rw [Drho, mul_sum, Lsig_eq]
      --> ⊢ ∑ i ∈ range Dnv, (Lmix 0 u + Lmix 1 u) / Lbeta * (Dc i * ((-1) ^ 1 * (Dstep i - u)).sigmoid) ≤ …
      refine sum_le_sum fun j hj => (mul_le_of_le_one_left (mul_nonneg (c j hj) (sigmoid_nonneg _)) ?_).trans
        (mul_le_mul_of_nonneg_left ((Law.sigmoid_le_exp (θ := 1) (by simp) _).trans (by simp)) (c j hj))
      --> j : ℕ;  hj : j ∈ range Dnv  ⊢ (Lmix 0 u + Lmix 1 u) / Lbeta ≤ 1
      simpa [Ord.mx] using (h.mx hM 1 1 0).2.1 u
    --> ⊢ ∫ (u : ℝ) in low M..Dcut 0, ∑ j ∈ range Dnv, Dc j * rexp (u - Dstep j) ≤ …
    · rw [intervalIntegral.integral_finsetSum fun _ _ => Continuous.intervalIntegrable (by fun_prop) ..]
      --> ⊢ ∑ i ∈ range Dnv, ∫ (x : ℝ) in low M..Dcut 0, Dc i * rexp (x - Dstep i) ≤ …
      exact sum_le_sum fun j hj => by simp [mul_sub, exp_pos, c j hj]
  --> j : ℕ;  x✝ : j ∈ range 6000
  --> ⊢ ∫ (x : ℝ) in Dcut j..Dcut (j + 1), Drho 1 x ≤ (Dcut (j + 1) - Dcut j) * ((Lmix 0 (Dcut j) + Lmix 1 (Dcut j)) / Lbeta * ∑ j_1 ∈ range Dnv, Dc j_1 * Lsig (Dcut (j + 1) - Dstep j_1))
  refine (integral_mono_on (by simp [Dcut]; linarith) i intervalIntegrable_const fun u ⟨a, b⟩ => ?_).trans_eq
    (intervalIntegral.integral_const _)
  --> u : ℝ;  x✝ : u ∈ Set.Icc (Dcut j) (Dcut (j + 1));  a : Dcut j ≤ u;  b : u ≤ Dcut (j + 1)
  --> ⊢ Drho 1 u ≤ … * …
  have m := (h.mx hM 1 1 0).2.2 a
  --> m : Ord.mx 1 1 u ≤ Ord.mx 1 1 (Dcut j)
  have p := (h.mx hM 1 1 0).1.nonneg u
  --> p : 0 ≤ Ord.mx 1 1 (u + 0)
  simp only [Ord.mx, one_mul, add_zero, Drho, Lsig_eq] at m p ⊢
  --> m : (Lmix 0 u + Lmix 1 u) / Lbeta ≤ (Lmix 0 (Dcut j) + Lmix 1 (Dcut j)) / Lbeta
  --> p : 0 ≤ (Lmix 0 u + Lmix 1 u) / Lbeta
  --> ⊢ (Lmix 0 u + Lmix 1 u) / Lbeta * ∑ x ∈ range Dnv, Dc x * ((-1) ^ 1 * (Dstep x - u)).sigmoid ≤ … * ∑ x ∈ range Dnv, Dc x * (Dcut (j + 1) - Dstep x).sigmoid
  refine mul_le_mul m ?_ (sum_nonneg fun j hj => mul_nonneg (c j hj) (sigmoid_nonneg _)) (p.trans m)
  --> ⊢ ∑ x ∈ range Dnv, Dc x * ((-1) ^ 1 * (Dstep x - u)).sigmoid ≤ ∑ x ∈ range Dnv, Dc x * (Dcut (j + 1) - Dstep x).sigmoid
  gcongr with j hj
  --> x✝¹ : j✝ ∈ range 6000;  x✝ : u ∈ Set.Icc (Dcut j✝) (Dcut (j✝ + 1));  a : Dcut j✝ ≤ u
  --> b : u ≤ Dcut (j✝ + 1)
  --> m : (Lmix 0 u + Lmix 1 u) / Lbeta ≤ (Lmix 0 (Dcut j✝) + Lmix 1 (Dcut j✝)) / Lbeta;  hj : j ∈ range Dnv
  --> ⊢ 0 ≤ Dc j
  exacts [c j hj, by linarith]

theorem Ok.real_le (ha : a ≤ 100) (hg : g ≤ 100) :
    conv (ker M M.start) (ot M (tv M)) (t2 a g) ≤ ∑ i ∈ range Dng, Dreal i * kk a g (Du i) := by
  have := prob_ν hM.1
  --> this : IsProbabilityMeasure M.ν
  have β := hM.β ▸ hM.β_pos
  --> β : 0 < Lbeta
  have Q (p q c H) := h.above (h.mx hM p q c H).1 (by norm_num) (h.mx hM p q c H).2.1 (exp_mem ha) (exp_mem hg) le_rfl
  --> Q : ∀ (p q c : ℝ), p ∈ Set.Icc 0 1 ∧ q ∈ Set.Icc 0 1 → IntegrableOn (fun u => Ord.mx p q (u + c) * kr (rexp a) (rexp g) u) (Set.Iic 120) volume ∧ ∫ (u : ℝ) in Set.Iic 120, Ord.mx p q (u + c) * kr (rexp a) (rexp g) u ≤ ∑ i ∈ range Dng, Dabove (Ord.mx p q (Du i + c)) * kr (rexp a) (rexp g) (Du i)
  obtain ⟨i1, e1⟩ := Q 1 1 0 (by simp)
  --> i1 : IntegrableOn (fun u => Ord.mx 1 1 (u + 0) * kr (rexp a) (rexp g) u) (Set.Iic 120) volume
  --> e1 : ∫ (u : ℝ) in Set.Iic 120, Ord.mx 1 1 (u + 0) * kr (rexp a) (rexp g) u ≤ ∑ i ∈ range Dng, Dabove (Ord.mx 1 1 (Du i + 0)) * kr (rexp a) (rexp g) (Du i)
  obtain ⟨i2, e2⟩ := Q 0 1 (Lbeta * 18) (by simp)
  --> i2 : IntegrableOn (fun u => Ord.mx 0 1 (u + Lbeta * 18) * kr (rexp a) (rexp g) u) (Set.Iic 120) volume
  --> e2 : ∫ (u : ℝ) in Set.Iic 120, Ord.mx 0 1 (u + Lbeta * 18) * kr (rexp a) (rexp g) u ≤ ∑ i ∈ range Dng, Dabove (Ord.mx 0 1 (Du i + Lbeta * 18)) * kr (rexp a) (rexp g) (Du i)
  obtain ⟨i3, -⟩ := Q 1 0 (Lbeta * 18) (by simp)
  --> i3 : IntegrableOn (fun u => Ord.mx 1 0 (u + Lbeta * 18) * kr (rexp a) (rexp g) u) (Set.Iic 120) volume
  have e3 := h.below (h.mx hM 1 0 _).1 (by norm_num) (h.mx hM 1 0 _).2.1 (exp_mem ha) (exp_mem hg) Set.Icc_subset_Iic_self i3
  --> e3 : ∑ i ∈ range Dng, Dbelow (Ord.mx 1 0 (Du i + Lbeta * 18)) (Du i) * kr (rexp a) (rexp g) (Du i) ≤ ∫ (u : ℝ) in Set.Iic 120, Ord.mx 1 0 (u + Lbeta * 18) * kr (rexp a) (rexp g) u
  have k0 (u) : 0 ≤ kr (exp a) (exp g) u := by unfold kr; /-> ⊢ 0 ≤ rexp u * (1 + rexp a * rexp u)⁻¹ * (1 + rexp g * rexp u)⁻¹ -/ positivity
  have ik (x) : IntegrableOn (kr (exp a) (exp g)) (Set.Iic x) :=
    (integrableOn_exp_Iic x).mono_nonneg (Measurable.aestronglyMeasurable (by unfold kr; fun_prop)) (.of_forall k0)
      (.of_forall fun u => by simp [kr, field]; /-> x u : ℝ  ⊢ 1 ≤ (1 + rexp u * rexp a) * (1 + rexp u * rexp g) -/ bound)
  have hk := kk_kr a g
  --> hk : ∀ (u : ℝ), kk a g u = rexp a * kr (rexp a) (rexp g) u
  generalize kr (exp a) (exp g) = k at *
  --> k : ℝ → ℝ
  --> Q : ∀ (p q c : ℝ), p ∈ Set.Icc 0 1 ∧ q ∈ Set.Icc 0 1 → IntegrableOn (fun u => Ord.mx p q (u + c) * k u) (Set.Iic 120) volume ∧ ∫ (u : ℝ) in Set.Iic 120, Ord.mx p q (u + c) * k u ≤ ∑ i ∈ range Dng, Dabove (Ord.mx p q (Du i + c)) * k (Du i)
  --> i1 : IntegrableOn (fun u => Ord.mx 1 1 (u + 0) * k u) (Set.Iic 120) volume
  --> e1 : ∫ (u : ℝ) in Set.Iic 120, Ord.mx 1 1 (u + 0) * k u ≤ ∑ i ∈ range Dng, Dabove (Ord.mx 1 1 (Du i + 0)) * k (Du i)
  --> i2 : IntegrableOn (fun u => Ord.mx 0 1 (u + Lbeta * 18) * k u) (Set.Iic 120) volume
  --> e2 : ∫ (u : ℝ) in Set.Iic 120, Ord.mx 0 1 (u + Lbeta * 18) * k u ≤ ∑ i ∈ range Dng, … * k (Du i)
  --> i3 : IntegrableOn (fun u => Ord.mx 1 0 (u + Lbeta * 18) * k u) (Set.Iic 120) volume
  --> e3 : ∑ i ∈ range Dng, … * k (Du i) ≤ ∫ (u : ℝ) in Set.Iic 120, Ord.mx 1 0 (u + Lbeta * 18) * k u
  --> k0 : ∀ (u : ℝ), 0 ≤ k u;  ik : ∀ (x : ℝ), IntegrableOn k (Set.Iic x) volume
  --> hk : ∀ (u : ℝ), kk a g u = rexp a * k u
  let F (c) := {p : ℝ × ℝ | exp (p.2 + c) < p.1}.indicator (k ·.2)
  have iF (c) : Integrable (F c) (M.ν.prod (volume.restrict (Set.Iic 120))) :=
    ((ik _).comp_snd _).indicator (measurableSet_lt (by fun_prop) (by fun_prop))
  have I := ((iF 0).sub' (iF (Lbeta * 18))).div_const Lbeta
  --> I : Integrable (fun x => (F 0 x - F (Lbeta * 18) x) / Lbeta) (M.ν.prod (volume.restrict (Set.Iic 120)))
  have ν (f) : ot M (tv M) f = ∫ y, f (toIn (bare y)) ∂M.ν :=
    (kern_eq f (by simp [mulIn, toIn])).symm.trans ((kern_tv hM.1 f 1).trans (by simp))
  trans exp a * ∫ u in Set.Iic 120, (Ord.mx 1 1 (u + 0) * k u + Ord.mx 0 1 (u + Lbeta * 18) * k u - Ord.mx 1 0 (u + Lbeta * 18) * k u)
  --> ⊢ … ≤ rexp a * ∫ (u : ℝ) in Set.Iic 120, Ord.mx 1 1 (u + 0) * k u + Ord.mx 0 1 (u + Lbeta * 18) * k u - Ord.mx 1 0 (u + Lbeta * 18) * k u
  · refine le_of_eq_of_le ?_ (mul_le_mul_of_nonneg_left
      (integral_mono I.integral_prod_right ((i1.add i2).sub i3) fun u => ?_) (exp_nonneg a))
    --> ⊢ … = rexp a * ∫ (x : ℝ) in Set.Iic 120, ∫ (x_1 : ℝ), (F 0 (x_1, x) - F (Lbeta * 18) (x_1, x)) / Lbeta ∂M.ν
    · rw [← integral_prod_symm _ I, integral_prod _ I, conv_comm, conv_apply, ν, ← integral_const_mul]
      --> ⊢ ∫ (y : ℝ), ((kern mulIn (ker M M.start)) (t2 a g)) (toIn (bare y)) ∂M.ν = ∫ (a_1 : ℝ), rexp a * ∫ (y : ℝ) in Set.Iic 120, (F 0 (a_1, y) - F (Lbeta * 18) (a_1, y)) / Lbeta ∂M.ν
      refine integral_congr_ae ((ae_ν hM.1).mono fun y ⟨y0, y1⟩ => ?_)
      --> y : ℝ;  x✝ : y ∈ Set.Ioc 0 (rexp (bb M));  y0 : 0 < y;  y1 : y ≤ rexp (bb M)
      --> ⊢ (fun y => …) y = (fun a_1 => …) y
      obtain ⟨x, rfl⟩ := range_exp.ge y0
      --> x : ℝ;  x✝ : rexp x ∈ Set.Ioc 0 (rexp (bb M));  y0 : 0 < rexp x;  y1 : rexp x ≤ rexp (bb M)
      --> ⊢ … (rexp x) = … (rexp x)
      rw [exp_le_exp, bb_eq hM] at y1
      --> y1 : x ≤ 100
      have f (c u) : F c (exp x, u) = (Set.Iio (x - c)).indicator k u := by simp [F, Set.indicator, lt_sub_iff_add_lt]
      simp only [f, integral_div]
      --> ⊢ … (toIn (bare (rexp x))) = rexp a * ((∫ (a : ℝ) in Set.Iic 120, (Set.Iio (x - 0)).indicator k a - (Set.Iio (x - Lbeta * 18)).indicator k a) / Lbeta)
      rw [integral_sub ((ik _).indicator measurableSet_Iio) ((ik _).indicator measurableSet_Iio)]
      --> ⊢ … = rexp a * (((∫ (a : ℝ) in Set.Iic 120, (Set.Iio (x - 0)).indicator k a) - ∫ (a : ℝ) in Set.Iic 120, …) / Lbeta)
      iterate 2 rw [setIntegral_indicator measurableSet_Iio, Set.inter_eq_right.2 (by grind), ← integral_Iic_eq_integral_Iio]
      --> ⊢ … = rexp a * (((∫ (t : ℝ) in Set.Iic (x - 0), k t) - ∫ (t : ℝ) in Set.Iic (x - Lbeta * 18), k t) / Lbeta)
      rw [intervalIntegral.integral_Iic_sub_Iic (ik _) (ik _), ← mul_zero Lbeta, ← intervalIntegral.mul_integral_comp_sub_mul,
        mul_div_cancel_left₀ _ β.ne', ← intervalIntegral.integral_const_mul, ker_start, hM.np, hM.Δ,
        mul_div_cancel₀ _ (by positivity [(yes h.h5).2.2.1])]
      --> ⊢ ((kern mulIn (road M.β 0 18 1 1)) (t2 a g)) (toIn (bare (rexp x))) = ∫ (x_1 : ℝ) in 0..18, rexp a * k (x - Lbeta * x_1)
      refine (road_apply ..).trans (intervalIntegral.integral_congr fun ξ _ => ?_)
      --> ξ : ℝ;  x✝ : ξ ∈ Set.uIcc 0 18
      --> ⊢ (((t2 a g).comp mulIn).curry (toIn (bare (rexp x)))) (toIn (rexp (-(M.β * ξ)), 1, 1)) = rexp a * k (x - Lbeta * ξ)
      simp [← hk, ← t2_br, t2_apply, mulIn, toIn, bare, br, sub_eq_add_neg, exp_add, hM.β]
    --> u : ℝ  ⊢ ∫ (x : ℝ), (F 0 (x, u) - F (Lbeta * 18) (x, u)) / Lbeta ∂M.ν ≤ …
    · have f (c y) : F c (y, u) = (Set.Ioi (exp (u + c))).indicator (fun _ => k u) y := rfl
      --> f : ∀ (c y : ℝ), F c (y, u) = (Set.Ioi (rexp (u + c))).indicator (fun x => k u) y
      simp only [f, integral_div]
      --> ⊢ (∫ (a : ℝ), (Set.Ioi (rexp (u + 0))).indicator (fun x => k u) a - (Set.Ioi (rexp (u + Lbeta * 18))).indicator (fun x => k u) a ∂M.ν) / Lbeta ≤ …
      rw [integral_sub (.indicator (by simp) measurableSet_Ioi) (.indicator (by simp) measurableSet_Ioi)]
      --> ⊢ (∫ (a : ℝ), … ∂M.ν - ∫ (a : ℝ), … ∂M.ν) / Lbeta ≤ …
      simp only [integral_indicator_const _ measurableSet_Ioi, Ord.mx, smul_eq_mul]
      --> ⊢ (M.ν.real (Set.Ioi (rexp (u + 0))) * k u - M.ν.real (Set.Ioi (rexp (u + Lbeta * 18))) * k u) / Lbeta ≤ (1 * Lmix 0 (u + 0) + 1 * Lmix 1 (u + 0)) / Lbeta * k u + (0 * Lmix 0 (u + Lbeta * 18) + 1 * Lmix 1 (u + Lbeta * 18)) / Lbeta * k u - (1 * Lmix 0 (u + Lbeta * 18) + 0 * Lmix 1 (u + Lbeta * 18)) / Lbeta * k u
      have := k0 u
      --> this : 0 ≤ k u
      linear_combination k u / Lbeta * (le_of_abs_le (hM.cdf (u + 0)) + neg_le_of_abs_le (hM.cdf (u + Lbeta * 18)))
  --> ⊢ rexp a * ∫ (u : ℝ) in Set.Iic 120, Ord.mx 1 1 (u + 0) * k u + Ord.mx 0 1 (u + Lbeta * 18) * k u - Ord.mx 1 0 (u + Lbeta * 18) * k u ≤ …
  · grw [integral_sub (i1.fun_add i2) i3, integral_add i1 i2, e1, e2, ← e3, ← sum_add_distrib, ← sum_sub_distrib, mul_sum]
    --> ⊢ ∑ i ∈ range Dng, rexp a * (Dabove (Ord.mx 1 1 (Du i + 0)) * k (Du i) + Dabove (Ord.mx 0 1 (Du i + Lbeta * 18)) * k (Du i) - Dbelow (Ord.mx 1 0 (Du i + Lbeta * 18)) (Du i) * k (Du i)) ≤ …
    refine sum_le_sum fun i _ => ?_
    --> i : ℕ;  x✝ : i ∈ range Dng  ⊢ … ≤ Dreal i * kk a g (Du i)
    rw [add_zero, ← h.rho_add]
    --> ⊢ rexp a * (Dabove (Drho 0 (Du i) + Drho 1 (Du i)) * k (Du i) + … - …) ≤ Dreal i * kk a g (Du i)
    simp [hk, Dreal, Dhi, Ord.mx, Dabove]
    linarith [mul_nonneg (exp_nonneg a) (k0 (Du i))]

theorem Ok.err_lt {P} (hP : Thin M P Deta) (ha : a ≤ 100) (hg : g ≤ 100) :
    conv (ker M M.start) (oo M P) (t2 a g) < ∑ i ∈ range Dng, Derr i * kk a g (Du i) := by
  obtain ⟨h0, -, u0, u1, -⟩ := yes h.h3
  --> h0 : 0 < Dh;  u0 : Du 0 ≤ -155;  u1 : 200 ≤ Du Dng
  have β := hM.β ▸ hM.β_pos
  --> β : 0 < Lbeta
  refine lt_of_mul_lt_mul_left ((hP.tail (N := Dng) (p := fun i => min 1 ((DS i + 1) * exp (1.5 - DS i))) h0.le Du_succ
    (by linarith) (by linarith) (by linarith [bb_eq hM]) fun j _ => ?_).trans_lt ?_) hM.β_pos.le
  --> j : ℕ;  x✝ : j ∈ range Dng  ⊢ Level M (Du j) (min 1 ((DS j + 1) * rexp (1.5 - DS j)))
  · refine (le_total 1 _).imp (le_min le_rfl) fun l => ⟨DS j, ?_, ?_, le_min l le_rfl⟩
    --> l : (DS j + 1) * rexp (1.5 - DS j) ≤ 1  ⊢ DS j ≥ 0
    · refine mul_nonneg (by positivity) (sum_nonneg fun i hi => ?_)
      --> i : ℕ;  hi : i ∈ range Dng
      --> ⊢ 0 ≤ (Dlo 0 i + Dlo 1 i) * (rexp (Du i) / (1 + min (rexp (Du j) / 8) (rexp 100) * rexp (Du i)))
      positivity [(yes h.h4).2.2 0 two_pos i (mem_range.1 hi), (yes h.h4).2.2 1 one_lt_two i (mem_range.1 hi)]
    --> l : (DS j + 1) * rexp (1.5 - DS j) ≤ 1  ⊢ DS j ≤ ↑M.D * (tv M) (sg (ex (Du j) / 8))
    obtain ⟨g, e⟩ := range_exp.ge (show 0 < min (exp (Du j) / 8) (exp 100) by positivity)
    --> hg : g✝ ≤ 100;  e : rexp g = min (rexp (Du j) / 8) (rexp 100)
    obtain ⟨g1, g2⟩ := le_min_iff.1 e.le
    --> g1 : rexp g ≤ rexp (Du j) / 8;  g2 : rexp g ≤ rexp 100
    have q := h.quad hM ⟨exp_nonneg g, g2⟩ ⟨le_rfl, exp_nonneg _⟩
    --> q : ∀ s < 2, ∑ i ∈ range Dng, Dlo s i * kr (rexp g) 0 (Du i) ≤ ∫ (u : ℝ) in Set.Icc (low M) 120, Drho s u * kr (rexp g) 0 u ∧ ∫ (u : ℝ) in Set.Icc (low M) 120, Drho s u * kr (rexp g) 0 u ≤ ∑ i ∈ range Dng, Dhi s i * kr (rexp g) 0 (Du i)
    have := bare_tv hM.1 (t1 g) fun _ _ => t1_nonneg ..
    --> this : 0 ≤ (tv M) (t1 g)
    grw [← (bare_tv hM.1).mono (f := exp g • t1 g) (Set.forall_mem_range.2 fun y => ?_), map_smul,
      ← show 0.999 * (M.D + 2) ≤ (M.D : ℝ) by have := hM.big; rify at this; linarith, h.tv_eq hM]
    --> ⊢ DS j ≤ 0.999 * (↑M.D + 2) * rexp g • (pt (br 0) + (↑M.D + 2)⁻¹ • (dens M 0 + dens M 1)) (t1 g)
    · simp only [add_apply, smul_apply, dens_t1]
      --> ⊢ DS j ≤ 0.999 * (↑M.D + 2) * rexp g • ((pt (br 0)) (t1 g) + (↑M.D + 2)⁻¹ • ((1 * ∫ (u : ℝ) in Set.Icc (low M) 120, Drho 0 u * kr (rexp g) 0 u) + 1 * ∫ (u : ℝ) in Set.Icc (low M) 120, Drho 1 u * kr (rexp g) 0 u))
      grw [← (q 0 two_pos).1, ← (q 1 one_lt_two).1]
      --> ⊢ DS j ≤ 0.999 * (↑M.D + 2) * rexp g • ((pt (br 0)) (t1 g) + (↑M.D + 2)⁻¹ • (1 * ∑ i ∈ range Dng, Dlo 0 i * kr (rexp g) 0 (Du i) + 1 * ∑ i ∈ range Dng, Dlo 1 i * kr (rexp g) 0 (Du i)))
      simp [DS, ← e, t1_apply, br, kr, add_mul (Dlo ..), sum_add_distrib, ← div_eq_mul_inv]
      --> ⊢ 0.999 * rexp g * (∑ x ∈ range Dng, Dlo 0 x * (rexp (Du x) / (1 + rexp g * rexp (Du x))) + ∑ x ∈ range Dng, Dlo 1 x * (rexp (Du x) / (1 + rexp g * rexp (Du x)))) ≤ 0.999 * (↑M.D + 2) * (rexp g * ((↑M.D + 2)⁻¹ * (∑ x ∈ range Dng, Dlo 0 x * (rexp (Du x) / (1 + rexp g * rexp (Du x))) + ∑ x ∈ range Dng, Dlo 1 x * (rexp (Du x) / (1 + rexp g * rexp (Du x))))))
      exact le_of_eq (by field)
    --> y : NNReal  ⊢ (rexp g • t1 g) (br y) ≤ (sg (ex (Du j) / 8)) (br y)
    · simp [t1_apply, sg, br]; field_simp; /-> ⊢ rexp g * ↑y * (8 + ↑y * rexp (Du j)) ≤ ↑y * (1 + rexp g * ↑y) * rexp (Du j) -/ linear_combination 8 * (y : ℝ) * g1
  --> ⊢ 4 * kk a g (Du 0) * Deta + ∑ j ∈ range Dng, (rexp Dh - 1) * kk a g (Du j) * (Deta * min 1 ((DS j + 1) * rexp (1.5 - DS j))) < M.β * …
  · have : 0 < Deta := by
      have := sum_nonneg fun i hi => (yes h.h7 i (mem_range.1 hi)).1
      --> this : 0 ≤ ∑ i ∈ range Dng, Deps i
      obtain ⟨_, _, -⟩ := yes h.h6
      --> left✝¹ : 0 < DN;  left✝ : 2 ≤ DX
      unfold Deta Dallow; /-> ⊢ 0 < 2 / (↑DN * DX ^ (DN + 1)) * rexp (2 * ((DX - 1) * Dmass)) + (2 * ∑ i ∈ range Dng, Deps i) * rexp (2 * ∑ i ∈ range Dng, Deps i) -/ positivity
    rw [hM.β, mul_sum, ← lt_sub_iff_add_lt, ← sum_sub_distrib, sum_eq_single_of_mem 0 (by grind) fun i _ hi => ?_]
    --> ⊢ 4 * kk a g (Du 0) * Deta < Lbeta * (Derr 0 * kk a g (Du 0)) - (rexp Dh - 1) * kk a g (Du 0) * (Deta * min 1 ((DS 0 + 1) * rexp (1.5 - DS 0)))
    · have := kk_pos a g (Du 0)
      --> this : 0 < kk a g (Du 0)
      simp only [Derr, if_true]; field_simp; /-> ⊢ 4 < 5 + (rexp Dh - 1) * … - (rexp Dh - 1) * min 1 ((DS 0 + 1) * rexp (1.5 - DS 0)) -/ linarith
    --> i : ℕ;  x✝ : i ∈ range Dng;  hi : i ≠ 0
    --> ⊢ Lbeta * (Derr i * kk a g (Du i)) - (rexp Dh - 1) * kk a g (Du i) * (Deta * min 1 ((DS i + 1) * rexp (1.5 - DS i))) = 0
    · simp only [Derr, if_neg hi]; /-> ⊢ Lbeta * (Deta / Lbeta * (0 + (rexp Dh - 1) * …) * kk a g (Du i)) - (rexp Dh - 1) * kk a g (Du i) * (Deta * min 1 ((DS i + 1) * rexp (1.5 - DS i))) = 0 -/ field

end

end GT.Ord

end

section -- Gen2.DE.Main



/-! The results: `Ok.out_le` on each segment, and `Ok.main` at the end. -/

namespace GT.Ord
open DE Real Finset Numerics

noncomputable section

variable {M : Model} {k : ℕ} {a g c B : ℝ} {V W : Mes In}

theorem clamp {l u : ℝ} (H : 0 < l ∧ l ≤ u) (a) : ∃ b, exp b ∈ Set.Icc l u ∧ ∀ z > 0,
    (1 + exp a * z)⁻¹ / (1 + max (l * z) (1 / (u * z))) ≤ min (exp a) (exp b) / exp a / (1 + exp b * z) := by
  obtain ⟨l, rfl⟩ := range_exp.ge H.1
  --> H : 0 < rexp l ∧ rexp l ≤ u
  --> ⊢ ∃ b, rexp b ∈ Set.Icc (rexp l) u ∧ ∀ z > 0, (1 + rexp a * z)⁻¹ / (1 + max (rexp l * z) (1 / (u * z))) ≤ …
  obtain ⟨u, rfl⟩ := range_exp.ge (H.1.trans_le H.2)
  --> H : 0 < rexp l ∧ rexp l ≤ rexp u
  --> ⊢ ∃ b, rexp b ∈ Set.Icc (rexp l) (rexp u) ∧ ∀ z > 0, (1 + rexp a * z)⁻¹ / (1 + max (rexp l * z) (1 / (rexp u * z))) ≤ …
  rcases le_total (exp a) (exp l) with p | p
  --> p : rexp a ≤ rexp l
  · refine ⟨l, ⟨le_rfl, H.2⟩, fun z z0 => ?_⟩
    --> z : ℝ;  z0 : z > 0  ⊢ … ≤ min (rexp a) (rexp l) / rexp a / (1 + rexp l * z)
    grw [← le_max_left, min_eq_left p]; simp [field]; /-> ⊢ 0 ≤ rexp a * z -/ positivity
  --> p : rexp l ≤ rexp a
  rcases le_total (exp a) (exp u) with q | q
  --> q : rexp a ≤ rexp u
  · refine ⟨a, ⟨p, q⟩, fun z z0 => ?_⟩
    --> z : ℝ;  z0 : z > 0  ⊢ … ≤ min (rexp a) (rexp a) / rexp a / (1 + rexp a * z)
    grw [← le_max_left, ← H.1]; /-> ⊢ (1 + rexp a * z)⁻¹ / (1 + 0 * z) ≤ min (rexp a) (rexp a) / rexp a / (1 + rexp a * z) -/ simp
  --> q : rexp u ≤ rexp a
  · refine ⟨u, ⟨H.2, le_rfl⟩, fun z z0 => ?_⟩
    --> z : ℝ;  z0 : z > 0  ⊢ … ≤ min (rexp a) (rexp u) / rexp a / (1 + rexp u * z)
    grw [← le_max_right, min_eq_right q]; field_simp; /-> ⊢ rexp a * z * (1 + z * rexp u) ≤ (1 + rexp a * z) * (z * rexp u + 1) -/ nlinarith [exp_pos u]

theorem Ok.extend (h : Ok) (hk : k ≤ DK) (a g) : ∃ a' g', exp a' ∈ Set.Icc (Dbox k 0) (Dbox k 1) ∧
    exp g' ∈ Set.Icc (Dbox k 2) (Dbox k 3) ∧
    ∀ o < DK + 1, o = k ∨ o - 1 = k → O o (t2 a g) ≤ fac a g a' g' * bound o (exp a') (exp g') := by
  obtain ⟨b, b'⟩ := h.box (Nat.lt_succ_of_le hk)
  --> b : 0 < Dbox k 0 ∧ Dbox k 0 ≤ Dbox k 1;  b' : 0 < Dbox k 2 ∧ Dbox k 2 ≤ Dbox k 3
  obtain ⟨a', ha, A⟩ := clamp b a
  --> a' : ℝ;  ha : rexp a' ∈ Set.Icc (Dbox k 0) (Dbox k 1)
  --> A : ∀ z > 0, (1 + rexp a * z)⁻¹ / (1 + max (Dbox k 0 * z) (1 / (Dbox k 1 * z))) ≤ min (rexp a) (rexp a') / rexp a / (1 + rexp a' * z)
  obtain ⟨g', hg, G⟩ := clamp b' g
  --> g' : ℝ;  hg : rexp g' ∈ Set.Icc (Dbox k 2) (Dbox k 3)
  --> G : ∀ z > 0, (1 + rexp g * z)⁻¹ / (1 + max (Dbox k 2 * z) (1 / (Dbox k 3 * z))) ≤ min (rexp g) (rexp g') / rexp g / (1 + rexp g' * z)
  refine ⟨a', g', ha, hg, fun o ho e => ?_⟩
  --> o : ℕ;  ho : o < DK + 1;  e : o = k ∨ o - 1 = k
  simp only [O, bound, _root_.sum_apply, mul_sum, smul_apply, pt_apply, t2_lat, smul_eq_mul, ← Df.eq_1, ← DF.eq_1, rr]
  --> ⊢ ∑ x ∈ range Dnf, ∑ x_1 ∈ range DnF, Dout o x x_1 * (rexp a * (DF x_1 / (1 + rexp a * DF x_1)) / (1 + rexp g * Df x)) ≤ ∑ x ∈ range Dnf, ∑ i ∈ range DnF, fac a g a' g' * (Do o x i * (rexp a' * DF i / ((1 + rexp a' * DF i) * (1 + rexp g' * Df x))))
  refine sum_le_sum fun i hi => sum_le_sum fun j hj => ?_
  --> i : ℕ;  hi : i ∈ range Dnf;  j : ℕ;  hj : j ∈ range DnF
  --> ⊢ Dout o i j * (rexp a * (DF j / (1 + rexp a * DF j)) / (1 + rexp g * Df i)) ≤ fac a g a' g' * (Do o i j * (rexp a' * DF j / ((1 + rexp a' * DF j) * (1 + rexp g' * Df i))))
  have := (yes h.h1 o ho i (mem_range.1 hi) j (mem_range.1 hj)).1
  --> this : 0 ≤ Do o i j
  have := h.infl_pos (Nat.lt_succ_of_le hk) i j
  --> this : 0 < Dinfl k i j
  obtain ⟨f, F⟩ : 0 < Df i ∧ 0 < DF j := ⟨De_pos .., De_pos ..⟩
  have := mul_le_mul (A _ F) (G _ f) (by positivity [b'.1]) (by positivity)
  --> this : (1 + rexp a * DF j)⁻¹ / (1 + max (Dbox k 0 * DF j) (1 / (Dbox k 1 * DF j))) * ((1 + rexp g * Df i)⁻¹ / (1 + max (Dbox k 2 * Df i) (1 / (Dbox k 3 * Df i)))) ≤ min (rexp a) (rexp a') / rexp a / (1 + rexp a' * DF j) * (min (rexp g) (rexp g') / rexp g / (1 + rexp g' * Df i))
  have m (a b) : min 1 (exp a / exp b) = min (exp b) (exp a) / exp b := by simp [← min_div_div_right, exp_nonneg]
  grw [Dout, ← show Dinfl k i j ≤ max (Dinfl o i j) (Dinfl (o - 1) i j) by rcases e with rfl | rfl <;> simp, fac, m, m, min_comm]
  --> ⊢ Do o i j / Dinfl k i j * … ≤ min (rexp a) (rexp a') / rexp a' * (min (rexp g) (rexp g') / rexp g) * …
  convert mul_le_mul_of_nonneg_left this (show 0 ≤ Do o i j * exp a * DF j by positivity) using 1
  --> ⊢ … = Do o i j * rexp a * DF j * ((1 + rexp a * DF j)⁻¹ / (1 + max (Dbox k 0 * DF j) (1 / (Dbox k 1 * DF j))) * ((1 + rexp g * Df i)⁻¹ / (1 + max (Dbox k 2 * Df i) (1 / (Dbox k 3 * Df i)))))
  · simp only [Dinfl, div_eq_mul_inv, mul_inv]; /-> ⊢ Do o i j * ((1 + max (Dbox k 0 * DF j) (1 * ((Dbox k 1)⁻¹ * (DF j)⁻¹)))⁻¹ * (1 + max (Dbox k 2 * Df i) (1 * ((Dbox k 3)⁻¹ * (Df i)⁻¹)))⁻¹) * (rexp a * (DF j * (1 + rexp a * DF j)⁻¹) * (1 + rexp g * Df i)⁻¹) = Do o i j * rexp a * DF j * ((1 + rexp a * DF j)⁻¹ * (1 + max (Dbox k 0 * DF j) (1 * ((Dbox k 1)⁻¹ * (DF j)⁻¹)))⁻¹ * ((1 + rexp g * Df i)⁻¹ * (1 + max (Dbox k 2 * Df i) (1 * ((Dbox k 3)⁻¹ * (Df i)⁻¹)))⁻¹)) -/ ring
  --> ⊢ … = Do o i j * rexp a * DF j * (min (rexp a) (rexp a') / rexp a / (1 + rexp a' * DF j) * (min (rexp g) (rexp g') / rexp g / (1 + rexp g' * Df i)))
  · field

theorem hard_perfect (h : On {x | x.2.1 = 0 ∨ x.2.2 = 0} V) (a g) : hard M B V (t2 a g) ≤ 0 := by
  let S : Set St := {c | c.1.1.1 * c.1.1.2.1 = 0 ∧ c.1.1.2.1 * c.1.1.2.2 = 0}
  have k (s) : Keeps S (slot s V) := fun f hf c hc => by
    --> s : Bool;  f : C(St, ℝ);  hf : ∀ c ∈ S, 0 ≤ f c;  c : St;  hc : c ∈ S  ⊢ 0 ≤ ((act ((slot s) V)) f) c
    refine act_slot .. ▸ h _ fun x hx => hf _ ?_
    --> x : In;  hx : x ∈ {x | x.2.1 = 0 ∨ x.2.2 = 0}  ⊢ (step s) (c, x) ∈ S
    cases s <;> rcases hx with e | e <;> simp [S, step, ins, e] at hc ⊢ <;> tauto
  have p : Keeps S (pw (M.D + 1) (M.D + 2) V) := by unfold pw slots; /-> ⊢ Keeps S (∏ i, (slot i.isRight) ((fun x => V) i)) -/ exact .prod fun _ => k _
  refine ((p.on (c := (cty0, cty0)) (by simp [S, cty0])).congr (g := 0)
    (f := pull (outp B 0) (t2 a g)) fun c hc => ?_).trans_le (map_zero _).le
  --> c : St;  hc : c ∈ S  ⊢ ((pull (outp B 0)) (t2 a g)) c = 0 c
  by_cases e : c.1.1.2.1 = 0 <;> simp_all [S, t2_outp, zz, wt]

def lift (M : Model) (c : ℝ) (V : Mes In) : Mes In := (M.D + 2 : ℝ)⁻¹ • (c • pt (br 0) + V)

def wv (M : Model) (c : ℝ) (k : ℕ) : Atom → ℝ := (M.D + 2 : ℝ)⁻¹ • (Pi.single none c + gw k)

theorem atoms_wv : atoms atom (wv M c k) = lift M c (grid k) := by simp [wv, lift, grid, atoms, atom, toIn_bare]

theorem lift_le {f} (h : V f ≤ W f) : lift M c V f ≤ lift M c W f := by simp only [lift, smul_apply, add_apply]; /-> ⊢ (↑M.D + 2)⁻¹ • (c • (pt (br 0)) f + V f) ≤ (↑M.D + 2)⁻¹ • (c • (pt (br 0)) f + W f) -/ gcongr

theorem Marg.lift (h : Marg B V W) : Marg B (lift M c V) (lift M c W) :=
  ⟨fun g hg => lift_le (h.1 g hg), fun g hg => lift_le (h.2 g hg)⟩

theorem weight_eq (hk : k ≤ DK + 2) : weight M.D k = wv M (M.D + 2) k := by
  ext (_ | _) <;> simp [weight, wv, gw, Dv, hk] <;> field

theorem Ok.wv_nonneg (h : Ok) (hk : k < DK + 5) (hc : -gw k none ≤ c) : 0 ≤ wv M c k :=
  smul_nonneg (by positivity) fun
    | none => by simp; /-> ⊢ 0 ≤ c + gw k none -/ linarith
    | some (r, c) => by simpa [gw] using (yes h.h8).1 k hk r r.2 c c.2

def law (M : Model) (k : ℕ) : Mes In := atoms atom (weight M.D k)

def soft : ℝ := -log Ddelta

variable (h : Ok) (hM : Spec M)
include h

theorem Ok.delta : Ddelta = exp (-soft) := by simp [soft, exp_log ((exp_pos _).trans_le (yes h.h5).2.2.2)]

theorem Ok.soft_le : soft ≤ 100 := by simpa [h.delta] using (yes h.h5).2.2.2

theorem Ok.top (hk : k < DK + 4) : exp soft = Dtop k := by simp [Dtop, hk.ne, h.delta, exp_neg]

theorem Ok.bare_le (s) (hs : s < 3) (a) (hg : exp g ≤ Dtop (DK + 2 + s)) :
    grid (DK + 2 + s) (t2 a g) ≤ ∑ i ∈ range Dng, Dbare (DK + 2 + s) i * kk a g (Du i) +
      (if s = 2 then (DN : ℝ) / 0.999999999 else 0) * band 2 (Dconv DK 1) (t2 a g) := by
  have p := h.plane ((yes h.h16).2.1 s hs) a hg
  --> p : (3 * (grid (DK + 2 + s)) (t2 a g) + (grid (DK + 2 + s)) (t2 a g)) / 4 ≤ (band 2 (Dedge (DK + 2 + s) (DK + 2 + s))) (t2 a g)
  obtain ⟨-, o1, o2⟩ := yes h.h15
  --> o1 : Dorg 2 0 ≤ Dorg 2 1;  o2 : Dorg 2 1 < Dorg 2 0 + Dn 2 1
  have e (i) : lat 2 i (i + (Dorg 2 1 - Dorg 2 0)) = br (ex (Du (Dwin + i))) := by simp [lat, br, Du, o1]; /-> ⊢ ex ((↑i + (↑(Dorg 2 1) - ↑(Dorg 2 0)) - ↑(Dorg 2 1)) * Dh) = ex ((↑i - ↑(Dorg 2 0)) * Dh) -/ ring_nf
  grw [← sum_le_sum_of_subset_of_nonneg (s := (range (Dn 2 0)).image (Dwin + ·)) (t := range Dng)
    (by have := (yes h.h3).2.2.2.2; grind) fun i hi H => mul_nonneg (a := Dbare (DK + 2 + s) i) ?_ (kk_pos a g (Du i)).le]
  --> ⊢ (grid (DK + 2 + s)) (t2 a g) ≤ ∑ i ∈ image (fun x => Dwin + x) (range (Dn 2 0)), … + …
  · simp [band, Dedge, add_assoc, add_mul, sum_add_distrib, ite_mul (_ = _ - _), -ite_mul, Nat.sub_lt_left_of_lt_add o1 o2,
      e, t2_br, mul_assoc, ← mul_sum, show 2 + s = 4 ↔ s = 2 by omega] at p ⊢
    --> p : (3 * (grid (DK + (2 + s))) (t2 a g) + (grid (DK + (2 + s))) (t2 a g)) / 4 ≤ ∑ x ∈ range (Dn 2 0), Dbare (DK + (2 + s)) (Dwin + x) * kk a g (Du (Dwin + x)) + (if s = 2 then ↑DN / 0.999999999 else 0) * ∑ i ∈ range (Dn 2 0), ∑ i_1 ∈ range (Dn 2 1), Dconv DK 1 i i_1 * (t2 a g) (lat 2 i (i + i_1))
    --> ⊢ (grid (DK + (2 + s))) (t2 a g) ≤ ∑ x ∈ range (Dn 2 0), Dbare (DK + (2 + s)) (Dwin + x) * kk a g (Du (Dwin + x)) + … * ∑ x ∈ range (Dn 2 0), ∑ i ∈ range (Dn 2 1), Dconv DK 1 x i * (t2 a g) (lat 2 x (x + i))
    linarith
  --> i : ℕ;  hi : i ∈ range Dng;  H : i ∉ image (fun x => Dwin + x) (range (Dn 2 0))
  --> ⊢ 0 ≤ Dbare (DK + 2 + s) i
  · rw [mem_range] at hi
    --> hi : i < Dng
    unfold Dbare; split_ifs
    --> h✝ : DK + 2 + s = DK + 4  ⊢ 0 ≤ Dspare i
    · exact (yes h.h7 i hi).2.resolve_left fun _ => H (mem_image.2 ⟨i - Dwin, by simp; /-> x✝ : Dwin ≤ i ∧ i < Dwin + Dn 2 0  ⊢ i - Dwin < Dn 2 0 ∧ Dwin + (i - Dwin) = i -/ omega⟩)
    --> h✝ : ¬DK + 2 + s = DK + 4  ⊢ 0 ≤ Dlo (DK + 2 + s - (DK + 2)) i
    · exact (yes h.h4).2.2 _ (by omega) i hi

include hM

theorem Ok.room : Room M 64 :=
  ⟨hM.1, by have := (yes h.h5).2.2.1; rw [hM.np, hM.Δ]; field_simp; norm_num, hM.dom64⟩

omit h in
theorem ker_eq {A : Stage} (H : ∀ i < Lcells, A.free false i = Dfree k 0 i ∧ A.free true i = Dfree k 1 i) : ker M A = KK k := by
  refine sum_congr (congrArg _ hM.np) fun i hi => ?_
  --> i : ℕ;  hi : i ∈ range Lcells
  --> ⊢ road M.β (↑i * M.Δ) ((↑i + 1) * M.Δ) (A.free false i) (A.free true i) = road Lbeta (↑i * (18 / ↑Lcells)) ((↑i + 1) * (18 / ↑Lcells)) (Dfree k 0 i) (Dfree k 1 i)
  simp only [hM.β, hM.Δ, H i (mem_range.1 hi)]

theorem Ok.start_eq : ker M M.start = KK DK :=
  ker_eq hM fun i hi => by simp [Model.start, fun s hs => (yes h.h13 0 (by simp) i hi s hs).2.2]

theorem Ok.tv_lift : tv M = lift M (M.D + 2) (dens M 0 + dens M 1) := by
  rw [h.tv_eq hM, lift]; /-> ⊢ pt (br 0) + (↑M.D + 2)⁻¹ • (dens M 0 + dens M 1) = (↑M.D + 2)⁻¹ • ((↑M.D + 2) • pt (br 0) + (dens M 0 + dens M 1)) -/ match_scalars <;> field

theorem Ok.weight_nonneg (hk : k ≤ DK) : 0 ≤ weight M.D k := by
  refine (h.wv_nonneg (by omega) ?_).trans (weight_eq (by omega)).ge
  --> ⊢ -gw k none ≤ ↑M.D + 2
  grw [gw, neg_neg, if_pos (by omega), (yes h.h8).2 k (by omega), ← hM.big]; /-> ⊢ 1000 ≤ ↑3000 + 2 -/ norm_num

theorem Ok.fits (hk : k ≤ DK) : Fits M soft (law M k) := by
  refine ⟨?_, pos_atoms (h.weight_nonneg hM hk)⟩
  --> ⊢ Marg soft (law M k) (tv M)
  rw [law, weight_eq (by omega), atoms_wv, h.tv_lift hM]
  --> ⊢ Marg soft (lift M (↑M.D + 2) (grid k)) (lift M (↑M.D + 2) (dens M 0 + dens M 1))
  have e (s) : Dpart k s = 1 := if_pos (by split_ifs <;> omega)
  exact .lift (by simpa [e] using h.under hM (k := k) (by omega) h.soft_le (h.top (by omega)))

theorem Ok.edge (hk : k < DK) {t} (ht : t ∈ Set.Icc 0 1) (a) (hg : g ≤ soft) :
    (M.D + 2) * mix t (law M k) (law M (k + 1)) (t2 a g) ≤
      0.999999999 * conv (mix t (KK k) (KK (k + 1))) (mix t (O k) (O (k + 1))) (t2 a g) := by
  let S (k o) := 0.999999999 * conv (KK k) (O o) (t2 a g) - grid k (t2 a g)
  have H (k o) (e : k ≤ DK ∧ o ≤ DK ∧ k ≤ o + 1 ∧ o ≤ k + 1) (f : Dflat = 1 → k = o) : 0 ≤ 2 * S k k + S k o + S o k := by
    have p : Dplane k o = 1 := by
      by_cases c : k = DK ∧ o = DK
      --> c : k = DK ∧ o = DK
      · simp only [c, (yes h.h16).1]
      --> c : ¬(k = DK ∧ o = DK)
      · refine .trans (congrArg₂ _ ?_ ?_) (((yes h.h16).2.2 (3 * (DK - 1 - min k o) + (o + 1 - k)) ?_).resolve_left ?_) <;> omega
    replace p := h.plane p a (g := g) (by grw [hg, h.top (k := k) (by omega)])
    --> p : (3 * (grid k) (t2 a g) + (grid o) (t2 a g)) / 4 ≤ (band 2 (Dedge k o)) (t2 a g)
    have c (k d o H) := h.conv_le (hM.β ▸ hM.β_pos) k d o H a g
    --> c : ∀ (k d o : ℕ), k < DK + 1 ∧ o = min (k + d - 1) DK ∧ ¬(Dflat = 1 ∧ d ≠ 1) → (band 2 (Dconv k d)) (t2 a g) ≤ ((conv (KK k)) (O o)) (t2 a g)
    simp only [S]
    --> ⊢ 0 ≤ 2 * (0.999999999 * ((conv (KK k)) (O k)) (t2 a g) - (grid k) (t2 a g)) + (0.999999999 * ((conv (KK k)) (O o)) (t2 a g) - (grid k) (t2 a g)) + (0.999999999 * ((conv (KK o)) (O k)) (t2 a g) - (grid o) (t2 a g))
    grw [← c k 1 k (by omega), ← c k (o + 1 - k) o (by omega), ← c o (k + 1 - o) k (by omega)]
    --> ⊢ 0 ≤ 2 * (0.999999999 * (band 2 (Dconv k 1)) (t2 a g) - (grid k) (t2 a g)) + (0.999999999 * (band 2 (Dconv k (o + 1 - k))) (t2 a g) - (grid k) (t2 a g)) + (0.999999999 * (band 2 (Dconv o (k + 1 - o))) (t2 a g) - (grid o) (t2 a g))
    simp only [band, Dedge, e, if_true, _root_.sum_apply, smul_apply, smul_eq_mul, add_mul, mul_assoc, sum_add_distrib, ← mul_sum] at p ⊢
    --> p : … ≤ 0.999999999 / 4 * (2 * ∑ i ∈ range (Dn 2 0), ∑ i_1 ∈ range (Dn 2 1), Dconv k 1 i i_1 * (pt (lat 2 i (i + i_1))) (t2 a g) + ∑ x ∈ range (Dn 2 0), ∑ x_1 ∈ range (Dn 2 1), Dconv k (o + 1 - k) x x_1 * (pt (lat 2 x (x + x_1))) (t2 a g) + ∑ x ∈ range (Dn 2 0), ∑ x_1 ∈ range (Dn 2 1), Dconv o (k + 1 - o) x x_1 * (pt (lat 2 x (x + x_1))) (t2 a g))
    --> ⊢ (long)
    linarith
  replace H (k o) (e : k ≤ DK ∧ o ≤ DK ∧ k ≤ o + 1 ∧ o ≤ k + 1) : 0 ≤ 2 * S k k + S k o + S o k := by
    refine (em (Dflat = 1)).elim (fun f => ?_) fun f => H k o e f.elim
    --> f : Dflat = 1
    have q : KK k = KK o := sum_congr rfl fun i hi => by
      --> i : ℕ;  hi : i ∈ range Lcells
      --> ⊢ road Lbeta (↑i * (18 / ↑Lcells)) ((↑i + 1) * (18 / ↑Lcells)) (Dfree k 0 i) (Dfree k 1 i) = road Lbeta (↑i * (18 / ↑Lcells)) ((↑i + 1) * (18 / ↑Lcells)) (Dfree o 0 i) (Dfree o 1 i)
      simp [yes f k (by omega) i (mem_range.1 hi), yes f o (by omega) i (mem_range.1 hi)]
    have A := H k k (by omega) (by simp)
    --> A : 0 ≤ 2 * S k k + S k k + S k k
    have B := H o o (by omega) (by simp)
    --> B : 0 ≤ 2 * S o o + S o o + S o o
    simp only [S, q] at A B ⊢; linarith
  suffices 0 ≤ (1 - t) ^ 2 * S k k + t * (1 - t) * (S k (k + 1) + S (k + 1) k) + t ^ 2 * S (k + 1) (k + 1) by
    --> this : 0 ≤ (1 - t) ^ 2 * S k k + t * (1 - t) * (S k (k + 1) + S (k + 1) k) + t ^ 2 * S (k + 1) (k + 1)
    rw [law, law, weight_eq (by omega), weight_eq (by omega)]
    --> ⊢ (↑M.D + 2) * (mix t ((atoms DE.atom) (wv M (↑M.D + 2) k)) ((atoms DE.atom) (wv M (↑M.D + 2) (k + 1)))) (t2 a g) ≤ …
    simp [mix, atoms_wv, lift, t2_apply, br, S] at this ⊢
    --> this : 0 ≤ (1 - t) ^ 2 * (0.999999999 * ((conv (KK k)) (O k)) (t2 a g) - (grid k) (t2 a g)) + t * (1 - t) * (0.999999999 * ((conv (KK k)) (O (k + 1))) (t2 a g) - (grid k) (t2 a g) + (0.999999999 * ((conv (KK (k + 1))) (O k)) (t2 a g) - (grid (k + 1)) (t2 a g))) + t ^ 2 * (0.999999999 * ((conv (KK (k + 1))) (O (k + 1))) (t2 a g) - (grid (k + 1)) (t2 a g))
    --> ⊢ (↑M.D + 2) * ((1 - t) * ((↑M.D + 2)⁻¹ * (grid k) (t2 a g)) + t * ((↑M.D + 2)⁻¹ * (grid (k + 1)) (t2 a g))) ≤ 0.999999999 * ((1 - t) * ((1 - t) * ((conv (KK k)) (O k)) (t2 a g)) + (1 - t) * (t * ((conv (KK k)) (O (k + 1))) (t2 a g)) + (t * ((1 - t) * ((conv (KK (k + 1))) (O k)) (t2 a g)) + t * (t * ((conv (KK (k + 1))) (O (k + 1))) (t2 a g))))
    field_simp; /-> ⊢ (1 - t) * (grid k) (t2 a g) + t * (grid (k + 1)) (t2 a g) ≤ 0.999999999 * ((1 - t) * ((1 - t) * ((conv (KK k)) (O k)) (t2 a g) + t * …) + t * ((1 - t) * … + t * …)) -/ linarith
  have A := H k k (by omega)
  --> A : 0 ≤ 2 * S k k + S k k + S k k
  have B := H k (k + 1) (by omega)
  --> B : 0 ≤ 2 * S k k + S k (k + 1) + S (k + 1) k
  have C := H (k + 1) k (by omega)
  --> C : 0 ≤ 2 * S (k + 1) (k + 1) + S (k + 1) k + S k (k + 1)
  have D := H (k + 1) (k + 1) (by omega)
  --> D : 0 ≤ 2 * S (k + 1) (k + 1) + S (k + 1) (k + 1) + S (k + 1) (k + 1)
  clear_value S
  have := ht.1; have := sub_nonneg.2 ht.2
  --> this✝ : 0 ≤ t;  this : 0 ≤ 1 - t
  rcases le_total (2 * t) 1 with l | l <;> rw [← sub_nonneg] at l
  --> l : 0 ≤ 1 - 2 * t
  · linear_combination (1 - 2 * t) ^ 2 / 4 * A + t * (1 - 2 * t) * B + t ^ 2 / 2 * (B + C)
  --> l : 0 ≤ 2 * t - 1
  · linear_combination (2 * t - 1) ^ 2 / 4 * D + (1 - t) * (2 * t - 1) * C + (1 - t) ^ 2 / 2 * (B + C)

variable (hE : Engine M.D)
include hE

theorem Ok.seg (hk : k < DK) {t} (ht : t ∈ Set.Icc 0 1) : mix t (O k) (O (k + 1)) ≼ hard M soft (mix t (law M k) (law M (k + 1))) := by
  intro a g
  --> a g : ℝ
  --> ⊢ (mix t (O k) (O (k + 1))) (t2 a g) ≤ (hard M soft (mix t (law M k) (law M (k + 1)))) (t2 a g)
  obtain ⟨a', g', ha, hg, e⟩ := h.extend hk.le a g
  --> a' g' : ℝ;  ha : rexp a' ∈ Set.Icc (Dbox k 0) (Dbox k 1)
  --> hg : rexp g' ∈ Set.Icc (Dbox k 2) (Dbox k 3)
  --> e : ∀ o < DK + 1, o = k ∨ o - 1 = k → (O o) (t2 a g) ≤ fac a g a' g' * bound o (rexp a') (rexp g')
  have S := hE k hk.le _ ha _ hg
  --> S : if k = DK then End M.D Ddelta DE.atom (weight M.D (k + 1)) (weight M.D k) (rexp a') (rexp g') (bound k (rexp a') (rexp g')) else if k = 0 then End M.D Ddelta DE.atom (weight M.D k) (weight M.D (k + 1)) (rexp a') (rexp g') (bound (k + 1) (rexp a') (rexp g')) else Seg M.D Ddelta DE.atom (weight M.D k) (weight M.D (k + 1)) (rexp a') (rexp g') (bound k (rexp a') (rexp g')) (bound (k + 1) (rexp a') (rexp g'))
  rw [if_neg hk.ne, h.delta] at S
  --> S : if k = 0 then End M.D (rexp (-soft)) DE.atom (weight M.D k) (weight M.D (k + 1)) (rexp a') (rexp g') (bound (k + 1) (rexp a') (rexp g')) else Seg M.D (rexp (-soft)) DE.atom (weight M.D k) (weight M.D (k + 1)) (rexp a') (rexp g') (bound k (rexp a') (rexp g')) (bound (k + 1) (rexp a') (rexp g'))
  replace S : Seg M.D (exp (-soft)) DE.atom (weight M.D k) (weight M.D (k + 1)) (exp a') (exp g')
      (bound k (exp a') (exp g')) (bound (k + 1) (exp a') (exp g')) := by
    split_ifs at S with k0; swap; /-> k0 : ¬k = 0;  S : Seg M.D (rexp (-soft)) DE.atom (weight M.D k) (weight M.D (k + 1)) (rexp a') (rexp g') (bound k (rexp a') (rexp g')) (bound (k + 1) (rexp a') (rexp g')) -/ exact S
    --> k0 : k = 0
    --> S : End M.D (rexp (-soft)) DE.atom (weight M.D k) (weight M.D (k + 1)) (rexp a') (rexp g') (bound (k + 1) (rexp a') (rexp g'))
    subst k0
    --> hk : 0 < DK;  ha : rexp a' ∈ Set.Icc (Dbox 0 0) (Dbox 0 1)
    --> hg : rexp g' ∈ Set.Icc (Dbox 0 2) (Dbox 0 3)
    --> e : ∀ o < DK + 1, o = 0 ∨ o - 1 = 0 → (O o) (t2 a g) ≤ fac a g a' g' * bound o (rexp a') (rexp g')
    --> S : End M.D (rexp (-soft)) DE.atom (weight M.D 0) (weight M.D (0 + 1)) (rexp a') (rexp g') (bound (0 + 1) (rexp a') (rexp g'))
    --> ⊢ Seg M.D (rexp (-soft)) DE.atom (weight M.D 0) (weight M.D (0 + 1)) (rexp a') (rexp g') (bound 0 (rexp a') (rexp g')) (bound (0 + 1) (rexp a') (rexp g'))
    rw [show bound 0 _ _ = 0 from sum_eq_zero fun i hi => sum_eq_zero fun j hj =>
      mul_eq_zero_of_left (yes h.h1 0 (by simp) i (mem_range.1 hi) j (mem_range.1 hj)).2 _]
    --> ⊢ Seg M.D (rexp (-soft)) DE.atom (weight M.D 0) (weight M.D (0 + 1)) (rexp a') (rexp g') 0 (bound (0 + 1) (rexp a') (rexp g'))
    have w := h.weight_nonneg hM hk.le
    --> w : 0 ≤ weight M.D 0
    refine end_top h.atom w (h.weight_nonneg hM hk) S (hard_perfect (.sum fun x _ => ?_) ..)
    --> x : Atom;  x✝ : x ∈ univ
    --> ⊢ On {x | x.2.1 = 0 ∨ x.2.2 = 0} (weight M.D 0 x • (fun j => pt (toIn (DE.atom j))) x)
    by_cases z : weight M.D 0 x = 0
    --> z : weight M.D 0 x = 0
    · simp [z, On]
    --> z : ¬weight M.D 0 x = 0
    refine (on_pt ?_).smul (w x)
    --> ⊢ toIn (DE.atom x) ∈ {x | x.2.1 = 0 ∨ x.2.2 = 0}
    rcases x with _ | ⟨r, c⟩ <;> rw [DE.atom]
    --> x✝ : none ∈ univ;  z : ¬weight M.D 0 none = 0  ⊢ toIn (bare 0) ∈ {x | x.2.1 = 0 ∨ x.2.2 = 0}
    · simp [toIn, bare]
    --> r : Fin Dnr;  c : Fin (Dnc + 1);  x✝ : some (r, c) ∈ univ;  z : ¬weight M.D 0 (some (r, c)) = 0
    --> ⊢ toIn (if ↑c < Dnc then (Dy ↑r, 1, Dz ↑c / Dy ↑r) else (Dy ↑r, 0, 1)) ∈ {x | x.2.1 = 0 ∨ x.2.2 = 0}
    split_ifs with hc
    --> hc : ↑c < Dnc  ⊢ toIn (Dy ↑r, 1, Dz ↑c / Dy ↑r) ∈ {x | x.2.1 = 0 ∨ x.2.2 = 0}
    · simp [toIn, eq_zero_of_ne_zero_of_mul_left_eq_zero (div_ne_zero_iff.1 z).1 ((yes h.h9).2.2 r r.2 c hc)]
    --> hc : ¬↑c < Dnc  ⊢ toIn (Dy ↑r, 0, 1) ∈ {x | x.2.1 = 0 ∨ x.2.2 = 0}
    · simp [toIn]
  refine le_trans ?_ ((((h.fits hM hk.le).mix (h.fits hM hk) ht).pos.keeps_pw.pos _ _).fac_le a g a' g')
  --> ⊢ (mix t (O k) (O (k + 1))) (t2 a g) ≤ fac a g a' g' * ((outOp soft 0) (pw (M.D + 1) (M.D + 2) (mix t (law M k) (law M k.succ)))) (t2 a' g')
  replace S := S t ht
  --> S : (1 - t) * bound k (rexp a') (rexp g') + t * bound (k + 1) (rexp a') (rexp g') ≤ avg M.D ((1 - t) • weight M.D k + t • weight M.D (k + 1)) fun a b => phi (rexp (-soft)) 0 (rexp a') (rexp g') (DE.atom ∘ a, DE.atom ∘ b)
  rw [← hard_atoms h.atom, map_add, map_smul, map_smul] at S
  --> S : … ≤ (hard M soft ((1 - t) • (atoms DE.atom) (weight M.D k) + t • (atoms DE.atom) (weight M.D (k + 1)))) (t2 a' g')
  refine le_trans ?_ (mul_le_mul_of_nonneg_left S (fac_pos ..).le)
  --> ⊢ (mix t (O k) (O (k + 1))) (t2 a g) ≤ fac a g a' g' * ((1 - t) * bound k (rexp a') (rexp g') + t * bound (k + 1) (rexp a') (rexp g'))
  have := ht.1; have := sub_nonneg.2 ht.2
  --> this✝ : 0 ≤ t;  this : 0 ≤ 1 - t
  rw [mix_apply]
  --> ⊢ (1 - t) * (O k) (t2 a g) + t * (O (k + 1)) (t2 a g) ≤ …
  linear_combination (1 - t) * e k (by omega) (by simp) + t * e (k + 1) (by omega) (by simp)

theorem Ok.descent (hk : k < DK) {t} (ht : t ∈ Set.Icc 0 1) :
    Below M soft (mix t (KK k) (KK (k + 1))) (mix t (law M k) (law M (k + 1))) := by
  induction k using Nat.strong_induction_on generalizing t with | _ k ih
  --> ih : ∀ m < k, m < DK → ∀ {t : ℝ}, t ∈ Set.Icc 0 1 → Below M soft (mix t (KK m) (KK (m + 1))) (mix t (law M m) (law M (m + 1)))
  refine slide (h.room hM) (bb_eq hM ▸ h.soft_le) (r := 0.999999999) (by norm_num) (pos_KK _) (pos_KK _) (h.KK_mono hk)
    (h.fits hM hk.le) (h.fits hM hk) ?_ (fun t ht a g hg => ?_) ht
  --> ⊢ Below M soft (KK k) (law M k)
  · cases k with
    --> ih : ∀ m < k + 1, …;  hk : k + 1 < DK  ⊢ Below M soft (KK (k + 1)) (law M (k + 1))
    | succ k => simpa [mix] using ih k (by simp) (t := 1) (by omega) (by simp)
    | zero =>
      --> ih : ∀ m < 0, m < DK → ∀ {t : ℝ}, t ∈ Set.Icc 0 1 → Below M soft (mix t (KK m) (KK (m + 1))) (mix t (law M m) (law M (m + 1)))
      --> hk : 0 < DK  ⊢ Below M soft (KK 0) (law M 0)
      refine fun W hW j a g _ => le_trans ?_ ((hW.good j).pos.t2 a g)
      --> W : ℕ → Mes In;  hW : Run M (KK 0) W;  j : ℕ;  a g : ℝ;  x✝ : g ≤ soft  ⊢ (law M 0) (t2 a g) ≤ 0
      simp [law, weight_eq, atoms_wv, lift, t2_apply, br, h.grid_t2, sum_range, Dv, (yes h.h9).2.2]
  --> ht✝ : t✝ ∈ Set.Icc 0 1;  a g : ℝ;  hg : g ≤ soft
  --> ⊢ (↑M.D + 2) * (mix t (law M k) (law M (k + 1))) (t2 a g) ≤ 0.999999999 * ((conv (mix t (KK k) (KK (k + 1)))) (hard M soft (mix t (law M k) (law M (k + 1))))) (t2 a g)
  · grw [h.edge hM hk ht a hg, (h.seg hM hE hk ht).conv_left ((pos_KK _).mix (pos_KK _) ht) a g]

theorem Ok.out_le (hk : k < DK) {t W} (ht : t ∈ Set.Icc 0 1) (hW : Run M (mix t (KK (k + 1)) (KK k)) W) :
    mix t (O (k + 1)) (O k) ≼ ot M (W 0) := by
  have e (V W) : mix t V W = mix (1 - t) W V := by simp [mix, add_comm]
  rw [e] at hW ⊢
  --> hW : Run M (mix (1 - t) (KK k) (KK (k + 1))) W  ⊢ mix (1 - t) (O k) (O (k + 1)) ≼ ot M (W 0)
  replace ht := Set.Icc.one_sub_mem ht
  --> ht : 1 - t ∈ Set.Icc 0 1
  exact (h.seg hM hE hk ht).trans (((h.fits hM hk.le).mix (h.fits hM hk) ht).hard_le (bb_eq hM ▸ h.soft_le) (hW.good 0)
    (h.descent hM hE hk ht W hW 0))

omit hM in
theorem Ok.last (a g) : End M.D (exp (-soft)) DE.atom (weight M.D (DK + 1)) (weight M.D DK) (exp a) (exp g) (O DK (t2 a g)) := by
  obtain ⟨a', g', ha, hg, e⟩ := h.extend le_rfl a g
  --> a' g' : ℝ;  ha : rexp a' ∈ Set.Icc (Dbox DK 0) (Dbox DK 1)
  --> hg : rexp g' ∈ Set.Icc (Dbox DK 2) (Dbox DK 3)
  --> e : ∀ o < DK + 1, o = DK ∨ o - 1 = DK → (O o) (t2 a g) ≤ fac a g a' g' * bound o (rexp a') (rexp g')
  exact end_of_fac h.atom (by simpa [h.delta] using hE DK le_rfl _ ha _ hg) (e _ (by simp) (by simp))

theorem Ok.init (hK : 0 < DK) {W} (hW : Run M (KK DK) W) (j) : O DK ≼ ot M (W j) := by
  have d := h.descent hM hE (k := DK - 1) (t := 1) (by omega) (by simp)
  --> d : Below M soft (mix 1 (KK (DK - 1)) (KK (DK - 1 + 1))) (mix 1 (law M (DK - 1)) (law M (DK - 1 + 1)))
  simp [mix, Nat.sub_add_cancel hK] at d
  --> d : Below M soft (KK DK) (law M DK)
  refine .trans (fun a g => ?_) ((h.fits hM le_rfl).hard_le (bb_eq hM ▸ h.soft_le) (hW.good j) (d W hW j))
  --> a g : ℝ  ⊢ (O DK) (t2 a g) ≤ (hard M soft (law M DK)) (t2 a g)
  obtain ⟨F, hF, e⟩ := h.last hE a g
  --> F : (Fin (M.D + 1) → Atom) → (Fin (M.D + 2) → Atom) → ℝ
  --> hF : ∀ (a_1 : Fin (M.D + 1) → Atom) (b : Fin (M.D + 2) → Atom), |F a_1 b| ≤ phi (rexp (-soft)) 0 (rexp a) (rexp g) (DE.atom ∘ a_1, DE.atom ∘ b)
  --> e : ∀ t ∈ Set.Icc 0 1, (1 - t) * avg M.D (weight M.D (DK + 1)) F + t * (O DK) (t2 a g) ≤ avg M.D ((1 - t) • weight M.D (DK + 1) + t • weight M.D DK) F
  exact le_trans (by simpa using e 1 (by simp)) (le_of_abs_le (abs_avg h.atom hF (h.weight_nonneg hM le_rfl)))

theorem Ok.main (hK : 0 < DK) : M.Stable ∧ M.Quiet := by
  obtain ⟨N0, X2, lam, m1, -⟩ := yes h.h6
  --> N0 : 0 < DN;  X2 : 2 ≤ DX;  lam : DLam DK = DLam (DK + 1);  m1 : Dmass ≤ 36
  have big : (3000 : ℝ) ≤ M.D := mod_cast hM.big
  have t : (DN : ℝ)⁻¹ ∈ Set.Icc 0 1 := ⟨by simp, DN.cast_inv_le_one⟩
  have b {s c} (H : flow M s 1 ≤ c) : Bare (lift M c (dens M s)) := .smul (by
    --> s : ℕ;  c : ℝ;  H : (flow M s) 1 ≤ c  ⊢ On (Set.range br) (c • pt (br 0) + dens M s)
    convert ((on_pt (Set.mem_range_self (f := br) 0)).smul (sub_nonneg.2 H)).add (h.bare_flow hM s) using 1
    --> ⊢ c • pt (br 0) + dens M s = (c - (flow M s) 1) • pt (br 0) + flow M s
    rw [dens]; module) (by positivity)
  have up (s c) (hs : s < 2) (H : flow M s 1 ≤ c) (w : 0 ≤ wv M c (DK + 2 + s)) :
      Up (bb M) soft (atoms DE.atom (wv M c (DK + 2 + s))) (lift M c (dens M s)) := by
    have t := h.top (k := DK + 2 + s) (by omega)
    --> t : rexp soft = Dtop (DK + 2 + s)
    refine ⟨atoms_wv ▸ .lift ?_, fun a ha g hg => atoms_wv ▸ lift_le ?_, pos_atoms w, (b H).pos⟩
    --> ⊢ Marg soft (grid (DK + 2 + s)) (dens M s)
    · have := h.under hM (by omega) h.soft_le t
      --> this : Marg soft (grid (DK + 2 + s)) (Dpart (DK + 2 + s) 0 • dens M 0 + Dpart (DK + 2 + s) 1 • dens M 1)
      interval_cases s <;> simpa [Dpart] using this
    --> a : ℝ;  ha : a ≤ bb M;  g : ℝ;  hg : g ≤ soft  ⊢ (grid (DK + 2 + s)) (t2 a g) ≤ (dens M s) (t2 a g)
    · grw [h.bare_le s (by omega) a (by grw [hg, t]), ← h.lo_le hM (bb_eq hM ▸ ha) (hg.trans h.soft_le) s hs]
      --> ⊢ ∑ i ∈ range Dng, Dbare (DK + 2 + s) i * kk a g (Du i) + (if s = 2 then ↑DN / 0.999999999 else 0) * (band 2 (Dconv DK 1)) (t2 a g) ≤ ∑ i ∈ range Dng, Dlo s i * kk a g (Du i)
      interval_cases s <;> simp [Dbare]
  have w0 := h.wv_nonneg (M := M) (k := DK + 2) (c := M.D + 2 - Dmass) (by simp)
    (by simp [gw, Dmass]; /-> ⊢ DLam (DK + 2) ≤ ↑M.D + 2 - (DLam (DK + 1) - DLam (DK + 2)) -/ linarith [(yes h.h8).2 (DK + 1) (by simp)])
  --> w0 : 0 ≤ wv M (↑M.D + 2 - Dmass) (DK + 2)
  have w1 := h.wv_nonneg (M := M) (k := DK + 3) (c := Dmass) (by simp) (by simp [gw])
  --> w1 : 0 ≤ wv M Dmass (DK + 3)
  have w2 := h.wv_nonneg (M := M) (k := DK + 4) (c := Dmass) (by simp) (by simp [gw])
  --> w2 : 0 ≤ wv M Dmass (DK + 4)
  let E := lift M (M.D + 2 - Dmass) (dens M 0)
  let C := lift M Dmass (dens M 1)
  let C' := lift M Dmass (grid (DK + 4))
  let ε := (M.D + 2 : ℝ)⁻¹ • ∑ i ∈ range Dng, Deps i • pt (br (ex (Du i)))
  let P := (2 / (DN * DX ^ (DN + 1))) • pw (M.D + 1) (M.D + 2) (tv M + (DX - 1) • C)
  have u0 := up 0 _ two_pos (by linarith [h.total hM, h.bare_flow hM 1 1 (by simp)]) w0
  --> u0 : Up (bb M) soft ((atoms DE.atom) (wv M (↑M.D + 2 - Dmass) (DK + 2 + 0))) (lift M (↑M.D + 2 - Dmass) (dens M 0))
  have bC : Bare C := b (h.mass hM)
  have bX := bC.smul (show 0 ≤ DX - 1 by linarith)
  --> bX : On (Set.range br) ((DX - 1) • C)
  have pC : Pos C' := atoms_wv.subst (pos_atoms w2)
  have bε : Bare ε := .smul (.sum fun i hi => (on_pt (Set.mem_range_self (f := br) _)).smul (yes h.h7 i (mem_range.1 hi)).1) (by positivity)
  have T : tv M = E + C := by simp only [h.tv_lift hM, E, C, lift]; /-> ⊢ (↑M.D + 2)⁻¹ • ((↑M.D + 2) • pt (br 0) + (dens M 0 + dens M 1)) = (↑M.D + 2)⁻¹ • ((↑M.D + 2 - Dmass) • pt (br 0) + dens M 0) + (↑M.D + 2)⁻¹ • (Dmass • pt (br 0) + dens M 1) -/ module
  have mg : Marg (bb M) C' C :=
    .lift (by simpa [Dpart, bb_eq hM] using h.under hM (k := DK + 4) (by simp) le_rfl (by simp [Dtop]))
  suffices d : Drain M (E + (1 - (DN : ℝ)⁻¹) • C + (DN : ℝ)⁻¹ • C') ε (O DK - oo M P) 0.999999999 from ⟨d.stable, d.quiet⟩
  refine ⟨hM.1, by norm_num, by norm_num, ⟨⟨fun g hg => ?_, fun g hg => ?_⟩,
    (u0.right.add (bC.pos.smul (sub_nonneg.2 t.2))).add (pC.smul t.1)⟩, bε.pos,
    fun τ hτ a g => ?_, fun W hW j a g => ?_, fun a ha g hg => ?_⟩
  --> g : ℝ;  hg : g ≤ bb M  ⊢ (E + (1 - (↑DN)⁻¹) • C + (↑DN)⁻¹ • C') (t0 g) ≤ (tv M) (t0 g)
  · simp [T]; /-> ⊢ E (t0 g) + (1 - (↑DN)⁻¹) * C (t0 g) + (↑DN)⁻¹ * C' (t0 g) ≤ E (t0 g) + C (t0 g) -/ linear_combination (DN : ℝ)⁻¹ * mg.l0 g hg
  --> g : ℝ;  hg : g ≤ bb M  ⊢ (E + (1 - (↑DN)⁻¹) • C + (↑DN)⁻¹ • C') (t1 g) ≤ (tv M) (t1 g)
  · simp [T]; /-> ⊢ E (t1 g) + (1 - (↑DN)⁻¹) * C (t1 g) + (↑DN)⁻¹ * C' (t1 g) ≤ E (t1 g) + C (t1 g) -/ linear_combination (DN : ℝ)⁻¹ * mg.l1 g hg
  --> τ : ℝ;  hτ : τ ∈ Set.Icc 0 1;  a g : ℝ
  --> ⊢ (mix τ (ot M (tv M)) (O DK - (oo M) P)) (t2 a g) ≤ (ot M (mix τ (tv M) …)) (t2 a g)
  · have := chord_le (w := ![wv M _ _, wv M _ _, wv M _ _]) (A := ![E, C, C']) (a := a) (g := g) (s := O DK (t2 a g))
      h.atom (h.soft_le.trans (bb_eq hM).ge) (fun | 0 => w0 | 1 => w1 | 2 => w2)
      (fun | 0 => u0 | 1 => up 1 _ one_lt_two (h.mass hM) w1 | 2 => by (refine ⟨⟨?_, ?_⟩, ?_, pos_atoms w2, pC⟩) <;> simp [atoms_wv, C'])
      t hτ (by positivity) (by positivity) (exp_tail X2 N0) (by
        convert h.last hE a g using 1 <;> rw [weight_eq (by simp)] <;> ext (_ | _) <;> simp [wv, gw, Dv, Dmass, lam] <;> field)
    --> this : (1 - τ) * (ot M (![E, C, C'] 0 + ![E, C, C'] 1)) (t2 a g) + τ * ((O DK) (t2 a g) - 2 * (↑DN * DX ^ (DN + 1))⁻¹ * (ot M (![E, C, C'] 0 + DX • ![E, C, C'] 1)) (t2 a g)) ≤ (ot M (mix τ (![E, C, C'] 0 + ![E, C, C'] 1) (![E, C, C'] 0 + (1 - (↑DN)⁻¹) • ![E, C, C'] 1 + (↑DN)⁻¹ • ![E, C, C'] 2))) (t2 a g)
    simp only [Matrix.cons_val, ← T, show E + DX • C = tv M + (DX - 1) • C by rw [T]; module] at this
    --> this : (1 - τ) * (ot M (tv M)) (t2 a g) + τ * ((O DK) (t2 a g) - 2 * (↑DN * DX ^ (DN + 1))⁻¹ * (ot M (tv M + (DX - 1) • C)) (t2 a g)) ≤ (ot M (mix τ (tv M) (E + (1 - (↑DN)⁻¹) • C + (↑DN)⁻¹ • C'))) (t2 a g)
    exact le_of_eq_of_le (by simp [mix, P, ot, div_eq_mul_inv]) this
  --> W : ℕ → Mes In;  hW : Run M (ker M M.start) W;  j : ℕ;  a g : ℝ
  --> ⊢ (O DK - (oo M) P) (t2 a g) ≤ (ot M (W j)) (t2 a g)
  · exact (sub_le_self _ (((((bare_tv hM.1).add bX).pos.keeps_pw.smul (by positivity)).pos _ _).t2 a g)).trans
      (h.init hM hE hK (h.start_eq hM ▸ hW) j a g)
  --> a : ℝ;  ha : a ≤ bb M;  g : ℝ;  hg : g ≤ bb M
  --> ⊢ ((conv (ker M M.start)) (ot M (tv M) - (O DK - (oo M) P) + leak M ε)) (t2 a g) < 0.999999999 * (↑M.D + 2) * (tv M - … + ε) (t2 a g)
  rw [bb_eq hM] at ha hg
  --> ha : a ≤ 100;  hg : g ≤ 100
  have e1 := h.real_le hM ha hg
  --> e1 : ((conv (ker M M.start)) (ot M (tv M))) (t2 a g) ≤ ∑ i ∈ range Dng, Dreal i * kk a g (Du i)
  have e2 := h.err_lt hM (P := P + _) ((((bX.thin hM.1 (by simp) (by omega)).smul (by positivity)).add (bε.thin_dpw hM.1)).mono (by
    --> ⊢ 2 / (↑DN * DX ^ (DN + 1)) * rexp (2 * ((↑M.D + 2) * ((DX - 1) • C) 1)) + 2 * ((↑M.D + 2) * ε 1) * rexp (2 * ((↑M.D + 2) * ε 1)) ≤ Deta
    have : (M.D + 2 : ℝ) ≠ 0 := by positivity
    simp [Deta, Dallow, ε, C, lift, dens, mul_left_comm _ (DX - 1), this])) ha hg
  --> e2 : ((conv (ker M M.start)) ((oo M) (P + dpw M.D (tv M + ε) ε))) (t2 a g) < ∑ i ∈ range Dng, Derr i * kk a g (Du i)
  have e3 := h.conv_le (hM.β ▸ hM.β_pos) DK 1 DK (by simp) a g
  --> e3 : (band 2 (Dconv DK 1)) (t2 a g) ≤ ((conv (KK DK)) (O DK)) (t2 a g)
  have e4 := h.bare_le 2 (by simp) a (g := g) (by simpa [Dtop])
  --> e4 : (grid (DK + 2 + 2)) (t2 a g) ≤ ∑ i ∈ range Dng, Dbare (DK + 2 + 2) i * kk a g (Du i) + (if 2 = 2 then ↑DN / 0.999999999 else 0) * (band 2 (Dconv DK 1)) (t2 a g)
  have e5 := h.lo_le hM ha hg 1 one_lt_two
  --> e5 : ∑ i ∈ range Dng, Dlo 1 i * kk a g (Du i) ≤ (dens M 1) (t2 a g)
  simp [Dbare, Dspare, add_mul, sub_mul, div_eq_inv_mul, mul_assoc, sum_add_distrib, ← mul_sum] at e4
  --> e4 : (grid (DK + 2 + 2)) (t2 a g) ≤ ∑ x ∈ range Dng, Dlo 1 x * kk a g (Du x) + ↑DN * (∑ x ∈ range Dng, Deps x * kk a g (Du x) - 0.999999999⁻¹ * (∑ x ∈ range Dng, Dreal x * kk a g (Du x) + ∑ x ∈ range Dng, Derr x * kk a g (Du x))) + 0.999999999⁻¹ * (↑DN * (band 2 (Dconv DK 1)) (t2 a g))
  have e : (M.D + 2) * (tv M - (E + (1 - (DN : ℝ)⁻¹) • C + (DN : ℝ)⁻¹ • C') + ε) (t2 a g) =
      (dens M 1 (t2 a g) - grid (DK + 2 + 2) (t2 a g)) / DN + ∑ i ∈ range Dng, Deps i * kk a g (Du i) := by
    simp [T, C, C', ε, lift, t2_br]; field
  rw [mul_assoc, e]
  --> ⊢ … < 0.999999999 * (((dens M 1) (t2 a g) - (grid (DK + 2 + 2)) (t2 a g)) / ↑DN + ∑ i ∈ range Dng, Deps i * kk a g (Du i))
  simp only [map_add, map_sub, add_apply, sub_apply, leak, h.start_eq hM] at e1 e2 ⊢
  --> e1 : ((conv (KK DK)) (ot M (tv M))) (t2 a g) ≤ ∑ i ∈ range Dng, Dreal i * kk a g (Du i)
  --> e2 : ((conv (KK DK)) ((oo M) P)) (t2 a g) + ((conv (KK DK)) ((oo M) (dpw M.D (tv M + ε) ε))) (t2 a g) < …
  --> ⊢ ((conv (KK DK)) (ot M (tv M))) (t2 a g) - (((conv (KK DK)) (O DK)) (t2 a g) - ((conv (KK DK)) ((oo M) P)) (t2 a g)) + ((conv (KK DK)) ((oo M) (dpw M.D (tv M + ε) ε))) (t2 a g) < …
  linear_combination (norm := (apply le_of_eq; field)) e1 + e2 + e3 + (0.999999999 / DN : ℝ) * (e4 + e5)

end

end GT.Ord

end

section -- Gen2.Alg.Main



/-! The explicit tickets. -/

namespace GT.Lev
open Finset Real Half Plant MeasureTheory Numerics

noncomputable section
set_option maxHeartbeats 200000

variable {C u : ℝ} {f : ℝ → ℝ} (s : Bool) (o b : ℕ)

def bell (Y : ℝ) : ℝ := if 0 < Y then ∑ k ∈ range 73, Akap o k * exp (-2 * (log Y - (k / 2 - 24)) ^ 2) else 0

def flips (s : ℕ) : ℝ → ℝ := mix Qnt Qtau (Aflip s o) s

def den (Y : ℝ) : ℝ := bell o Y * flips o (1 - s.toNat) Y

def window : Set ℝ := .Ioc (Av Alen) (Av 0)

def rho (i : ℕ) (v : ℝ) : ℝ := (Set.Ico 0 255).indicator (fun x : ℝ =>
  ((⌊x⌋₊ + 1 - x) * Mtick ⌊x⌋₊ s.toNat i + (x - ⌊x⌋₊) * Mtick (⌊x⌋₊ + 1) s.toNat i) / 2 ^ 35) ((19 - v) * 8192 / 1625)

theorem kap_nn (k) : 0 ≤ Akap o k := by unfold Akap; /-> ⊢ 0 ≤ if 2 ≤ o ∧ Av ↑Alen + 30 < ↑k / 2 ∧ ↑k / 2 < Av 0 + 18 then |Akappa o k| else 0 -/ positivity

theorem Reg.bell (h : Reg C f) : |(∫ v in window, bell o (exp v) * f (exp v)) - ∑ i ∈ range 520, (∑ k ∈ range 73,
    if 5 * k ≤ i ∧ i < 5 * k + 160 then Akap o k * exp (-2 * (i / 10 - 8 - k / 2) ^ 2) / 10 else 0) * f (exp (i / 10 - 32))| ≤
      (∑ k ∈ range 73, Akap o k) * (1e-28 * C) := by
  simp only [Lev.bell, exp_pos, if_true, log_exp, sum_mul, mul_assoc]
  --> ⊢ |(∫ (v : ℝ) in window, ∑ x ∈ range 73, Akap o x * (rexp (-2 * (v - (↑x / 2 - 24)) ^ 2) * f (rexp v))) - ∑ x ∈ range 520, ∑ i ∈ range 73, (if 5 * i ≤ x ∧ x < 5 * i + 160 then Akap o i * rexp (-2 * (↑x / 10 - 8 - ↑i / 2) ^ 2) / 10 else 0) * f (rexp (↑x / 10 - 32))| ≤ ∑ i ∈ range 73, Akap o i * (1e-28 * C)
  rw [window, integral_finsetSum _ fun _ _ => ((Continuous.fun_mul (by fun_prop) h.cont).const_mul _).integrableOn_Ioc, sum_comm, ← sum_sub_distrib]
  --> ⊢ |∑ x ∈ range 73, (∫ (a : ℝ) in Set.Ioc (Av ↑Alen) (Av 0), Akap o x * (rexp (-2 * (a - (↑x / 2 - 24)) ^ 2) * f (rexp a)) ∂volume - ∑ x_1 ∈ range 520, (if 5 * x ≤ x_1 ∧ x_1 < 5 * x + 160 then Akap o x * rexp (-2 * (↑x_1 / 10 - 8 - ↑x / 2) ^ 2) / 10 else 0) * f (rexp (↑x_1 / 10 - 32)))| ≤ …
  refine norm_sum_le_of_le (E := ℝ) _ fun k hk => ?_
  --> k : ℕ;  hk : k ∈ range 73
  --> ⊢ ‖∫ (a : ℝ) in Set.Ioc (Av ↑Alen) (Av 0), Akap o k * (rexp (-2 * (a - (↑k / 2 - 24)) ^ 2) * f (rexp a)) ∂volume - ∑ x ∈ range 520, (if 5 * k ≤ x ∧ x < 5 * k + 160 then Akap o k * rexp (-2 * (↑x / 10 - 8 - ↑k / 2) ^ 2) / 10 else 0) * f (rexp (↑x / 10 - 32))‖ ≤ Akap o k * (1e-28 * C)
  by_cases e : Akap o k = 0
  --> e : Akap o k = 0
  · simp [e]
  --> e : ¬Akap o k = 0
  have g := h.gauss (x := k / 2 - 24) (a := Av Alen) (b := Av 0) (by rw [Akap, ite_eq_right_iff, Classical.not_imp] at e; /-> e : (2 ≤ o ∧ Av ↑Alen + 30 < ↑k / 2 ∧ ↑k / 2 < Av 0 + 18) ∧ ¬|Akappa o k| = 0  ⊢ Av ↑Alen + 6 ≤ ↑k / 2 - 24 ∧ ↑k / 2 - 24 + 6 ≤ Av 0 -/ constructor <;> linarith only [e.1.2])
  --> g : |(∫ (v : ℝ) in Set.Ioc (Av ↑Alen) (Av 0), rexp (-2 * (v - (↑k / 2 - 24)) ^ 2) * f (rexp v)) - 0.1 * ∑ j ∈ range 160, rexp (-2 * (↑j * 0.1 - 80 * 0.1) ^ 2) * f (rexp (↑j * 0.1 - 80 * 0.1 + (↑k / 2 - 24)))| ≤ 1e-28 * C
  refine le_of_eq_of_le (congrArg _ ?_) (norm_mul_le_of_le (norm_of_nonneg (kap_nn o k)).le g)
  --> ⊢ … = Akap o k * ((∫ (v : ℝ) in Set.Ioc (Av ↑Alen) (Av 0), rexp (-2 * (v - (↑k / 2 - 24)) ^ 2) * f (rexp v)) - 0.1 * ∑ j ∈ range 160, rexp (-2 * (↑j * 0.1 - 80 * 0.1) ^ 2) * f (rexp (↑j * 0.1 - 80 * 0.1 + (↑k / 2 - 24))))
  simp only [integral_const_mul, mul_sub, mul_sum, ite_zero_mul, ← sum_filter, sub_right_inj]
  --> ⊢ ∑ a ∈ range 520 with 5 * k ≤ a ∧ a < 5 * k + 160, Akap o k * rexp (-2 * (↑a / 10 - 8 - ↑k / 2) ^ 2) / 10 * f (rexp (↑a / 10 - 32)) = ∑ i ∈ range 160, Akap o k * (0.1 * (rexp (-2 * (↑i * 0.1 - 80 * 0.1) ^ 2) * f (rexp (↑i * 0.1 - 80 * 0.1 + (↑k / 2 - 24)))))
  rw [show filter _ (range 520) = Ico (5 * k) (5 * k + 160) by clear * - hk; grind, sum_Ico_eq_sum_range, add_tsub_cancel_left]
  --> ⊢ ∑ k_1 ∈ range 160, Akap o k * rexp (-2 * (↑(5 * k + k_1) / 10 - 8 - ↑k / 2) ^ 2) / 10 * f (rexp (↑(5 * k + k_1) / 10 - 32)) = …
  exact sum_congr rfl fun _ _ => by push_cast; /-> x✝ : x✝¹ ∈ range 160  ⊢ Akap o k * rexp (-2 * ((5 * ↑k + ↑x✝¹) / 10 - 8 - ↑k / 2) ^ 2) / 10 * f (rexp ((5 * ↑k + ↑x✝¹) / 10 - 32)) = Akap o k * (0.1 * (rexp (-2 * (↑x✝¹ * 0.1 - 80 * 0.1) ^ 2) * f (rexp (↑x✝¹ * 0.1 - 80 * 0.1 + (↑k / 2 - 24))))) -/ ring_nf

theorem sum_min_le {n} (y) (f g : ℕ → ℝ) :
    ∑ o ∈ range n, min (f o) (g o) ≤ ∑ o ∈ range (min y n), f o + (∑ o ∈ range n, g o - ∑ o ∈ range (min y n), g o) := by
  rw [← sum_range_add_sum_Ico _ (min_le_right y n), ← sum_Ico_eq_sub _ (min_le_right y n)]
  --> ⊢ ∑ k ∈ range (min y n), min (f k) (g k) + ∑ k ∈ Ico (min y n) n, min (f k) (g k) ≤ ∑ o ∈ range (min y n), f o + ∑ k ∈ Ico (min y n) n, g k
  gcongr <;> simp

variable (F : AlgFacts)
include F

theorem den_le (h : 0 ≤ u) (k : 0 ≤ 1 - u) : den s o (exp (Au (b + u))) ≤ (1 - u) * Aup b s.toNat o + u * Aup (b + 1) s.toNat o := by
  simp only [den, bell, flips, mix, Aup, exp_pos, if_true, log_exp, mul_sum, sum_mul, ← sum_add_distrib, Alift, Abell, AY]
  gcongr with t ht j
  --> t : ℕ;  ht : t ∈ range Qnt;  j : ℕ;  a✝ : j ∈ range 73  ⊢ (long)
  have τ := (F.2.2.1.1 t (mem_range.1 ht)).le
  --> τ : 0 ≤ Qtau t  ⊢ (long)
  have p := kap_nn o j
  --> p : 0 ≤ Akap o j  ⊢ (long)
  have q : 0 ≤ Aflip (1 - s.toNat) o t := abs_nonneg _
  grw [← le_max_right, ← le_max_right]
  rw [show Au b = Au (b + u) + u * (1625 / 65536) by unfold Au; /-> ⊢ 19 - (↑Ahead + ↑b) * 1625 / 65536 = 19 - (↑Ahead + (↑b + u)) * 1625 / 65536 + u * (1625 / 65536) -/ ring,
    show Au ↑(b + 1) = Au (b + u) + (u - 1) * (1625 / 65536) by push_cast [Au]; /-> ⊢ 19 - (↑Ahead + (↑b + 1)) * 1625 / 65536 = 19 - (↑Ahead + (↑b + u)) * 1625 / 65536 + (u - 1) * (1625 / 65536) -/ ring]
  generalize Au _ = v, (j / 2 - 24 : ℝ) = x, 1 - s.toNat = n at *
  --> v x : ℝ;  n : ℕ;  q : 0 ≤ Aflip n o t  ⊢ (long)
  let E (y) := 3.2e-4 - 2 * (v + y - x) ^ 2 + n * (v + y) + -0.99984 * (Qtau t * exp (v + y))
  have e {z : ℝ} (h : -1 ≤ z) (k : z ≤ 1) := le_of_abs_le (abs_exp_sub_one_sub_id_le (abs_le.2 ⟨h, k⟩))
  --> e : ∀ {z : ℝ}, -1 ≤ z → z ≤ 1 → rexp z - 1 - z ≤ z ^ 2  ⊢ (long)
  have := (convexOn_exp.2 (x := E (u * (1625 / 65536))) trivial (y := E ((u - 1) * (1625 / 65536))) trivial k h (by simp)).trans'
    (exp_le_exp_of_le (x := -2 * (v - x) ^ 2 + n * v + -(Qtau t * exp v)) <| by
      --> ⊢ -2 * (v - x) ^ 2 + ↑n * v + -(Qtau t * rexp v) ≤ (1 - u) • E (u * (1625 / 65536)) + u • E ((u - 1) * (1625 / 65536))
      have a := e (z := u * (1625 / 65536)) (by linarith only [h]) (by linarith only [k])
      --> a : rexp (u * (1625 / 65536)) - 1 - u * (1625 / 65536) ≤ (u * (1625 / 65536)) ^ 2
      have b := e (z := (u - 1) * (1625 / 65536)) (by linarith only [h]) (by linarith only [k])
      --> b : rexp ((u - 1) * (1625 / 65536)) - 1 - (u - 1) * (1625 / 65536) ≤ ((u - 1) * (1625 / 65536)) ^ 2
      have c : u * (1 - u) * (1625 / 65536) ^ 2 ≤ 1.6e-4 := by linarith only [sq_nonneg (2 * u - 1)]
      simp only [E, exp_add, smul_eq_mul]
      --> ⊢ … ≤ (1 - u) * (32e-5 - 2 * (v + u * (1625 / 65536) - x) ^ 2 + ↑n * (v + u * (1625 / 65536)) + -0.99984 * (Qtau t * (rexp v * rexp (u * (1625 / 65536))))) + u * (32e-5 - 2 * (v + (u - 1) * (1625 / 65536) - x) ^ 2 + ↑n * (v + (u - 1) * (1625 / 65536)) + -0.99984 * (Qtau t * (rexp v * rexp ((u - 1) * (1625 / 65536)))))
      linear_combination 2 * c + 0.99984 * Qtau t * exp v * ((1 - u) * a + u * b + c) + 2.56e-8 * exp v * τ)
  --> this : rexp (-2 * (v - x) ^ 2 + ↑n * v + -(Qtau t * rexp v)) ≤ (1 - u) • rexp (E (u * (1625 / 65536))) + u • rexp (E ((u - 1) * (1625 / 65536)))
  --> ⊢ (long)
  simp only [E, exp_add (_ + _), exp_add _ (n * _), exp_nat_mul, smul_eq_mul] at this
  --> this : rexp (-2 * (v - x) ^ 2) * rexp v ^ n * rexp (-(Qtau t * rexp v)) ≤ (1 - u) * (rexp (32e-5 - 2 * (v + u * (1625 / 65536) - x) ^ 2) * rexp (v + u * (1625 / 65536)) ^ n * rexp (-0.99984 * (Qtau t * rexp (v + u * (1625 / 65536))))) + u * (rexp (32e-5 - 2 * (v + (u - 1) * (1625 / 65536) - x) ^ 2) * rexp (v + (u - 1) * (1625 / 65536)) ^ n * rexp (-0.99984 * (Qtau t * rexp (v + (u - 1) * (1625 / 65536)))))
  --> ⊢ (long)
  linear_combination (norm := (ring_nf; rfl)) Akap o j * Aflip n o t * this

theorem rho_eq (hb : b < Asteps) (h : 0 ≤ u) (k : u < 1) (i) : rho s i (Au (b + u)) = (1 - u) * Arho b 0 s.toNat i + u * Arho b 1 s.toNat i := by
  have l : Ahead + b + 1 ≤ 2040 := by have := F.2.2.2.1.2.2.2.1; /-> this : Atop + Alen ≤ 8160 ∧ Atop = 4 * Ahead ∧ Alen = 4 * Asteps -/ omega
  rw [rho, show (19 - Au (b + u)) * 8192 / 1625 = (u + ↑(Ahead + b)) / 8 by push_cast [Au]; ring, Arho, Arho]
  generalize Ahead + b = x at *
  --> x : ℕ;  l : x + 1 ≤ 2040  ⊢ (long)
  have m : x % 8 + 1 ≤ 8 := by omega
  have e := congrArg (@Nat.cast ℝ _) (x.mod_add_div 8)
  --> e : ↑(x % 8 + 8 * (x / 8)) = ↑x  ⊢ (long)
  push_cast at e
  --> e : ↑(x % 8) + 8 * ↑(x / 8) = ↑x  ⊢ (long)
  rw [Set.indicator_of_mem (s := Set.Ico 0 255) (a := (u + x) / 8) ⟨by positivity, by rify at l; linarith only [l, k]⟩, Nat.floor_div_ofNat, Nat.floor_add_natCast h, Nat.floor_eq_zero.2 k]
  simp only [zero_add, add_zero, Nat.cast_add, Nat.cast_mul, Nat.cast_sub m, Nat.cast_sub (Nat.le_of_lt m)]
  --> ⊢ ((↑(x / 8) + 1 - (u + ↑x) / 8) * ↑(Mtick (x / 8) s.toNat i) + ((u + ↑x) / 8 - ↑(x / 8)) * ↑(Mtick (x / 8 + 1) s.toNat i)) / 2 ^ 35 = (1 - u) * (((↑8 - ↑(x % 8)) * ↑(Mtick (x / 8) s.toNat i) + ↑(x % 8) * ↑(Mtick (x / 8 + 1) s.toNat i)) * 363797880709171295166015625e-38) + u * (((↑8 - (↑(x % 8) + ↑1)) * ↑(Mtick (x / 8) s.toNat i) + (↑(x % 8) + ↑1) * ↑(Mtick (x / 8 + 1) s.toNat i)) * 363797880709171295166015625e-38)
  rw [← e]; /-> ⊢ ((↑(x / 8) + 1 - (u + (↑(x % 8) + 8 * ↑(x / 8))) / 8) * ↑(Mtick (x / 8) s.toNat i) + ((u + (↑(x % 8) + 8 * ↑(x / 8))) / 8 - ↑(x / 8)) * ↑(Mtick (x / 8 + 1) s.toNat i)) / 2 ^ 35 = … -/ ring

theorem under : Under rho Ac MC (fun s (o : Fin Ano) => den s o) (Av Alen) (Av 0) := by
  have w (v) (h : v ∈ window) : ∃ b < Asteps, ∃ u, 0 ≤ u ∧ u < 1 ∧ v = Au (b + u) := by
    obtain ⟨x, rfl⟩ : ∃ x, v = Au x := ⟨(19 - v) * 65536 / 1625 - Ahead, by simp [Au]⟩
    --> ⊢ ∃ b < Asteps, ∃ u, 0 ≤ u ∧ u < 1 ∧ Au x = Au (↑b + u)
    push_cast [window, Av, Au, Set.mem_Ioc, F.2.2.2.1.2.2.2.1.2] at h
    --> h : 19 - (4 * ↑Ahead + 4 * ↑Asteps) * 1625 / 262144 < 19 - (↑Ahead + x) * 1625 / 65536 ∧ 19 - (↑Ahead + x) * 1625 / 65536 ≤ 19 - (4 * ↑Ahead + 0) * 1625 / 262144
    have k : 0 ≤ x := by linarith only [h]
    exact ⟨⌊x⌋₊, (Nat.floor_lt k).2 (by linarith only [h]), _, sub_nonneg.2 (Nat.floor_le k), Nat.self_sub_floor_lt_one x, by simp⟩
  obtain ⟨c0, c1, c2, -, T⟩ := F.2.2.2.1
  --> c0 : Ac 0 = 0;  c1 : 0 < Ac 1;  c2 : Ac MC = 1
  --> T : ∀ b < Asteps, ∀ s < 2, ∀ e < 2, Acum (b + e) s Ano + 1e-99 ≤ Arho b e s 1
  have tot (s v) (hv : v ∈ window) : ∑ o : Fin Ano, den s o (exp v) + 1e-99 ≤ rho s 1 v := by
    obtain ⟨b, hb, u, h, k, rfl⟩ := w v hv
    --> b : ℕ;  hb : b < Asteps;  u : ℝ;  h : 0 ≤ u;  k : u < 1;  hv : Au (↑b + u) ∈ window
    --> ⊢ ∑ o, den s (↑o) (rexp (Au (↑b + u))) + 1e-99 ≤ rho s 1 (Au (↑b + u))
    have l := sub_nonneg.2 k.le
    --> l : 0 ≤ 1 - u
    have := T b hb _ s.toNat_lt
    --> this : ∀ e < 2, Acum (b + e) s.toNat Ano + 1e-99 ≤ Arho b e s.toNat 1
    grw [rho_eq s b F hb h k, den_le s _ b F h l, sum_add_distrib, ← mul_sum, ← mul_sum]
    --> ⊢ (1 - u) * ∑ i, Aup b s.toNat ↑i + u * ∑ i, Aup (b + 1) s.toNat ↑i + 1e-99 ≤ (1 - u) * Arho b 0 s.toNat 1 + u * Arho b 1 s.toNat 1
    simp only [Acum, sum_range] at this
    --> this : ∀ e < 2, ∑ i, Aup (b + e) s.toNat ↑i + 1e-99 ≤ Arho b e s.toNat 1
    linear_combination (norm := (ring_nf; rfl)) (1 - u) * this 0 two_pos + u * this 1 one_lt_two
  refine ⟨F.1.1, c1, fun _ _ => .mul (.ite measurableSet_Ioi (by fun_prop) measurable_const) (by unfold flips mix; fun_prop), fun s o Y => ?_,
    fun s o Y k => by simp [den, bell, Akap, k.not_ge], tot, fun s x ⟨x0, x1⟩ => ?_⟩
  --> s : Bool;  o : Fin Ano;  Y : ℝ  ⊢ 0 ≤ den s (↑o) Y
  · unfold den bell flips mix Akap Aflip; split; positivity; /-> h✝ : ¬0 < Y  ⊢ 0 ≤ 0 * ∑ t ∈ range Qnt, |Aw (1 - s.toNat) (↑o) t| * (Y ^ (1 - s.toNat) * rexp (-(Qtau t * Y))) -/ simp
  --> s : Bool;  x : ℝ;  x✝ : x ∈ Set.Ioc 0 1;  x0 : 0 < x;  x1 : x ≤ 1
  --> ⊢ ∃ i < MC, ∃ u, 0 ≤ u ∧ 0 ≤ 1 - u ∧ x = (1 - u) * Ac i + u * Ac (i + 1) ∧ ∀ v ∈ Set.Ioc (Av ↑Alen) (Av 0), ∑ o, min (x * den s (↑o) (rexp v)) (den (!s) (↑o) (rexp v)) ≤ (1 - u) * (Ac i * rho s i v) + u * (Ac (i + 1) * rho s (i + 1) v)
  obtain ⟨i, hi, l, r⟩ : ∃ i < MC, Ac i < x ∧ x ≤ Ac (i + 1) := by
    rw [← c2] at x1
    --> x1 : x ≤ Ac MC
    clear * - x0 x1 c0
    generalize MC = n at *
    --> n : ℕ;  x1 : x ≤ Ac n  ⊢ ∃ i < n, Ac i < x ∧ x ≤ Ac (i + 1)
    induction n <;> grind
  obtain ⟨_, t, t1, t0, e, rfl⟩ := Icc_subset_segment ⟨l.le, r⟩
  --> t : ℝ;  t1 : 0 ≤ w✝;  t0 : 0 ≤ t;  e : w✝ + t = 1;  x✝ : w✝ • Ac i + t • Ac (i + 1) ∈ Set.Ioc 0 1
  --> x0 : 0 < w✝ • Ac i + t • Ac (i + 1);  x1 : w✝ • Ac i + t • Ac (i + 1) ≤ 1
  --> l : Ac i < w✝ • Ac i + t • Ac (i + 1);  r : w✝ • Ac i + t • Ac (i + 1) ≤ Ac (i + 1)
  --> ⊢ ∃ i_1 < MC, ∃ u, 0 ≤ u ∧ 0 ≤ 1 - u ∧ w✝ • Ac i + t • Ac (i + 1) = (1 - u) * Ac i_1 + u * Ac (i_1 + 1) ∧ ∀ v ∈ Set.Ioc (Av ↑Alen) (Av 0), ∑ o, min ((w✝ • Ac i + t • Ac (i + 1)) * den s (↑o) (rexp v)) (den (!s) (↑o) (rexp v)) ≤ (1 - u) * (Ac i_1 * rho s i_1 v) + u * (Ac (i_1 + 1) * rho s (i_1 + 1) v)
  obtain rfl := eq_sub_of_add_eq e
  --> t1 : 0 ≤ 1 - t;  e : 1 - t + t = 1;  x✝ : (1 - t) • Ac i + t • Ac (i + 1) ∈ Set.Ioc 0 1
  --> x0 : 0 < (1 - t) • Ac i + t • Ac (i + 1);  x1 : (1 - t) • Ac i + t • Ac (i + 1) ≤ 1
  --> l : Ac i < (1 - t) • Ac i + t • Ac (i + 1);  r : (1 - t) • Ac i + t • Ac (i + 1) ≤ Ac (i + 1)
  --> ⊢ ∃ i_1 < MC, ∃ u, 0 ≤ u ∧ 0 ≤ 1 - u ∧ (1 - t) • Ac i + t • Ac (i + 1) = (1 - u) * Ac i_1 + u * Ac (i_1 + 1) ∧ ∀ v ∈ Set.Ioc (Av ↑Alen) (Av 0), ∑ o, min (((1 - t) • Ac i + t • Ac (i + 1)) * den s (↑o) (rexp v)) (den (!s) (↑o) (rexp v)) ≤ …
  refine ⟨i, hi, t, t0, t1, rfl, fun v hv => ?_⟩
  --> v : ℝ;  hv : v ∈ Set.Ioc (Av ↑Alen) (Av 0)
  --> ⊢ … ≤ (1 - t) * (Ac i * rho s i v) + t * (Ac (i + 1) * rho s (i + 1) v)
  simp only [smul_eq_mul] at x0 ⊢
  --> x0 : 0 < (1 - t) * Ac i + t * Ac (i + 1)
  --> ⊢ ∑ x, min (((1 - t) * Ac i + t * Ac (i + 1)) * den s (↑x) (rexp v)) (den (!s) (↑x) (rexp v)) ≤ …
  rcases i with _ | i
  --> hi : 0 < MC;  x✝ : (1 - t) • Ac 0 + t • Ac (0 + 1) ∈ Set.Ioc 0 1
  --> x0 : 0 < (1 - t) * Ac 0 + t * Ac (0 + 1);  x1 : (1 - t) • Ac 0 + t • Ac (0 + 1) ≤ 1
  --> l : Ac 0 < (1 - t) • Ac 0 + t • Ac (0 + 1);  r : (1 - t) • Ac 0 + t • Ac (0 + 1) ≤ Ac (0 + 1)
  --> ⊢ ∑ x, min (((1 - t) * Ac 0 + t * Ac (0 + 1)) * den s (↑x) (rexp v)) (den (!s) (↑x) (rexp v)) ≤ (1 - t) * (Ac 0 * rho s 0 v) + t * (Ac (0 + 1) * rho s (0 + 1) v)
  · simp [c0]
    --> ⊢ ∑ x, min (t * Ac 1 * den s (↑x) (rexp v)) (den (!s) (↑x) (rexp v)) ≤ t * (Ac 1 * rho s 1 v)
    grw [min_le_left, ← mul_sum, ← tot s v hv, mul_assoc]
    --> ⊢ t * (Ac 1 * ∑ i, den s (↑i) (rexp v)) ≤ t * (Ac 1 * (∑ o, den s (↑o) (rexp v) + 1e-99))
    gcongr; /-> ⊢ ∑ i, den s (↑i) (rexp v) ≤ ∑ o, den s (↑o) (rexp v) + 1e-99 -/ norm_num
  --> hi : i + 1 < MC;  x✝ : (1 - t) • Ac (i + 1) + t • Ac (i + 1 + 1) ∈ Set.Ioc 0 1
  --> x0 : 0 < (1 - t) * Ac (i + 1) + t * Ac (i + 1 + 1)
  --> x1 : (1 - t) • Ac (i + 1) + t • Ac (i + 1 + 1) ≤ 1
  --> l : Ac (i + 1) < (1 - t) • Ac (i + 1) + t • Ac (i + 1 + 1)
  --> r : (1 - t) • Ac (i + 1) + t • Ac (i + 1 + 1) ≤ Ac (i + 1 + 1)
  --> ⊢ ∑ x, min (((1 - t) * Ac (i + 1) + t * Ac (i + 1 + 1)) * den s (↑x) (rexp v)) (den (!s) (↑x) (rexp v)) ≤ (1 - t) * (Ac (i + 1) * rho s (i + 1) v) + t * (Ac (i + 1 + 1) * rho s (i + 1 + 1) v)
  obtain ⟨b, hb, u, h, k, rfl⟩ := w v hv
  --> b : ℕ;  hb : b < Asteps;  u : ℝ;  h : 0 ≤ u;  k : u < 1;  hv : Au (↑b + u) ∈ Set.Ioc (Av ↑Alen) (Av 0)
  --> ⊢ ∑ x, min (… * den s (↑x) (rexp (Au (↑b + u)))) (den (!s) (↑x) (rexp (Au (↑b + u)))) ≤ (1 - t) * (Ac (i + 1) * rho s (i + 1) (Au (↑b + u))) + t * (Ac (i + 1 + 1) * rho s (i + 1 + 1) (Au (↑b + u)))
  have l := sub_nonneg.2 k.le
  --> l : 0 ≤ 1 - u
  obtain ⟨p0, p1, H⟩ := F.2.2.2.2.1 b hb _ s.toNat_lt i (by omega)
  --> p0 : 0 ≤ Amix b s.toNat i;  p1 : Amix b s.toNat i ≤ 1
  --> H : ∀ j < 2, ∀ e < 2, (1 - Amix b s.toNat i) * Aover b s.toNat (i + 1 + j) e (Arule b s.toNat i 0) + Amix b s.toNat i * Aover b s.toNat (i + 1 + j) e (Arule b s.toNat i 1) ≤ 0
  have p1 := sub_nonneg.2 p1
  --> p1 : 0 ≤ 1 - Amix b s.toNat i
  grw [den_le s _ b F h l, den_le _ _ b F h l]
  --> ⊢ ∑ x, min (… * ((1 - u) * Aup b s.toNat ↑x + u * Aup (b + 1) s.toNat ↑x)) ((1 - u) * Aup b (!s).toNat ↑x + u * Aup (b + 1) (!s).toNat ↑x) ≤ …
  simp only [rho_eq s b F hb h k]
  --> ⊢ … ≤ (1 - t) * (Ac (i + 1) * ((1 - u) * Arho b 0 s.toNat (i + 1) + u * Arho b 1 s.toNat (i + 1))) + t * (Ac (i + 1 + 1) * ((1 - u) * Arho b 0 s.toNat (i + 1 + 1) + u * Arho b 1 s.toNat (i + 1 + 1)))
  let G (j y) := (1 - u) * Aover b s.toNat (i + 1 + j) 0 y + u * Aover b s.toNat (i + 1 + j) 1 y
  suffices ∀ x z, (∀ y, x ≤ z + (1 - t) * G 0 y + t * G 1 y) → x ≤ z by
    --> this : ∀ (x z : ℝ), (∀ (y : ℕ), x ≤ z + (1 - t) * G 0 y + t * G 1 y) → x ≤ z
    refine this _ _ fun y => ?_
    --> y : ℕ  ⊢ … ≤ … + (1 - t) * G 0 y + t * G 1 y
    have m (f g : ℕ → ℝ) := (sum_range _).ge.trans (sum_min_le (n := Ano) y f g)
    --> m : ∀ (f g : ℕ → ℝ), ∑ i, min (f ↑i) (g ↑i) ≤ ∑ o ∈ range (min y Ano), f o + (∑ o ∈ range Ano, g o - ∑ o ∈ range (min y Ano), g o)
    let D (s o) := (1 - u) * Aup b s o + u * Aup (b + 1) s o
    cases s <;> [refine ((sum_congr rfl fun _ _ => min_comm ..).trans_le (m (D 1) (_ * D 0 ·))).trans_eq ?_;
      refine (m (_ * D 1 ·) (D 0)).trans_eq ?_] <;> simp [D, G, Aover, Acum, sum_add_distrib, ← mul_sum] <;> ring
  intro x z e
  --> z : ℝ;  e : ∀ (y : ℕ), x ≤ z + (1 - t) * G 0 y + t * G 1 y
  dsimp only [G] at e
  --> e : ∀ (y : ℕ), x ≤ z + (1 - t) * ((1 - u) * Aover b s.toNat (i + 1 + 0) 0 y + u * Aover b s.toNat (i + 1 + 0) 1 y) + t * ((1 - u) * Aover b s.toNat (i + 1 + 1) 0 y + u * Aover b s.toNat (i + 1 + 1) 1 y)
  linear_combination (1 - Amix b s.toNat i) * e (Arule b s.toNat i 0) + Amix b s.toNat i * e (Arule b s.toNat i 1) +
    (1 - t) * ((1 - u) * H 0 two_pos 0 two_pos + u * H 0 two_pos 1 one_lt_two) + t * ((1 - u) * H 1 one_lt_two 0 two_pos + u * H 1 one_lt_two 1 one_lt_two)

theorem Box.Ours.main {B : Box} (h : B.Ours) {S} (H : ∀ {n d a b}, Under (no := n) rho Ac MC d a b → ∃ X : Deal n, X.Has B.M d a b ∧ Covers B.M S X.tickets 0) :
    ∃ C : Tickets, C.Valid ∧ Covers B.M S C 0 ∧ ∃ A : Alg B.M C, A.Valid ∧ ∃ U ≤ Avalue, Achieves A U := by
  have n : Ano = B.no := congr($(h.rule.symm).no)
  obtain ⟨X, ⟨r, -, e, I⟩, c⟩ := H (d := fun s (o : Fin B.no) => den s o) (n ▸ under F)
  --> X : Deal B.no;  c : Covers B.M S X.tickets 0;  r : ℝ → ℝ
  --> e : ∀ (s : Bool) (o : Fin B.no) (Y : ℝ), X.q s o Y = r Y * (fun s o => den s ↑o) s o Y
  --> I : ∀ (f : ℝ → ℝ), ∫ (Y : ℝ), r Y * f Y ∂lawY B.M = ∫ (v : ℝ) in Set.Ioc (Av ↑Alen) (Av 0), f (rexp v)
  have M {s} := Reg.mix (s := s) F.2.2.1.1
  --> M : ∀ {s : ℕ}, s < 2 → ∀ (c : ℕ → ℝ), Reg (∑ t ∈ range Qnt, |c t| * (25 / Qtau t ^ s)) (mix Qnt Qtau c s)
  have Q (s o) {C f} (k : Reg C f) : |(∫ Y, X.q s o Y * f ‖Y‖₊ ∂lawY B.M) - ∑ i ∈ range 520, Aatom s.toNat o i * f (exp (i / 10 - 32))| ≤ Aquad s.toNat o * C := by
    simpa only [e, den, flips, Aatom, Anode, mix, Aquad, mul_assoc, I, window, coe_nnnorm, norm_eq_abs, abs_exp] using
      ((M (s := 1 - s.toNat) (by omega) (Aflip (1 - s.toNat) o)).mul k).bell o
  refine ⟨_, X.valid, c, (h.achieves (X := X) (U' := Acalib) (h.sound F) ?_ (h.cheap F) ?_).imp fun _ a =>
    ⟨a.1, _, by grw [Avalue, h.lam, Alam, ← h.le_loss, add_assoc], a.2⟩⟩
  --> ⊢ X.Quad
  · refine fun s c k => le_trans ?_ (F.2.2.1.2 _ s.toNat_lt)
    --> s : Bool;  c : ℝ;  k : c > 0
    --> ⊢ ∑ o, |∫ (Y : ℝ), X.q s o Y * pr (↑‖Y‖₊ / c) s ∂lawY B.M - ∑ i ∈ range 520, B.atom s (↑o) i * pr (rexp (↑i / 10 - 32) / c) s| ≤ ∑ o ∈ range Ano, Aquad s.toNat o * 25
    rw [n, sum_range (Aquad _ · * _), show B.atom = Lev.rule.atom by rw [h.rule]]
    --> ⊢ ∑ o, |… - ∑ i ∈ range 520, Lev.rule.atom s (↑o) i * pr (rexp (↑i / 10 - 32) / c) s| ≤ ∑ i, Aquad s.toNat ↑i * 25
    exact sum_le_sum fun o _ => Q s o (.pr k s)
  --> ⊢ X.Calib Acalib
  refine ⟨fun s o Y => sgn s * flips o s.toNat Y, fun s o Y => mix Qnt Qtau (Aerr s.toNat o) s.toNat ‖Y‖₊ + 2 * deficit Qnt Qtau Qall ‖Y‖₊,
    by unfold deficit mix; fun_prop, fun _ _ => by simp [e, den, sgn]; ring, fun σ s o Y => ?_, ?_⟩
  --> σ s : Bool;  o : Fin B.no;  Y : ℝ
  --> ⊢ X.q s o Y * (sgn σ * (B.eval (↑‖Y‖₊) 0 s false (B.net σ s ↑o) - (fun s o Y => sgn s * flips (↑o) s.toNat Y) s o Y)) ≤ X.q s o Y * (fun s o Y => mix Qnt Qtau (Aerr s.toNat ↑o) s.toNat ↑‖Y‖₊ + 2 * deficit Qnt Qtau Qall ↑‖Y‖₊) s o Y
  · by_cases k : 0 < Y
    swap; /-> k : ¬0 < Y -/ simp [e, den, bell, k]
    --> k : 0 < Y
    refine mul_le_mul_of_nonneg_left ?_ (X.nonneg ..)
    --> ⊢ sgn σ * … ≤ …
    have a := abs_le.1 (h.idle_eq σ s o o.2 Y k)
    --> a : -deficit Qnt Qtau Qall Y ≤ B.eval Y 0 s false (B.idle σ ↑o) - mix Qnt Qtau (Qidle σ.toNat (↑o) s.toNat) s.toNat Y ∧ B.eval Y 0 s false (B.idle σ ↑o) - mix Qnt Qtau (Qidle σ.toNat (↑o) s.toNat) s.toNat Y ≤ deficit Qnt Qtau Qall Y
    have b := abs_le.1 (h.all_eq Y k)
    --> b : -deficit Qnt Qtau Qall Y ≤ B.eval Y 0 true false (B.all ^ (B.M.D + 2)) - mix Qnt Qtau (Qall 1) 1 Y ∧ B.eval Y 0 true false (B.all ^ (B.M.D + 2)) - mix Qnt Qtau (Qall 1) 1 Y ≤ deficit Qnt Qtau Qall Y
    have c : sgn σ * (s.toNat * mix Qnt Qtau (Qall s.toNat) s.toNat Y - sgn s * flips o s.toNat Y -
        mix Qnt Qtau (Qidle σ.toNat o s.toNat) s.toNat Y) ≤ mix Qnt Qtau (Aerr s.toNat o) s.toNat Y := by
      simp only [flips, mix, mul_sum, ← sum_sub_distrib, ← mul_assoc, ← sub_mul]
      --> ⊢ ∑ x ∈ range Qnt, sgn σ * (↑s.toNat * Qall s.toNat x - sgn s * Aflip s.toNat (↑o) x - Qidle σ.toNat (↑o) s.toNat x) * Y ^ s.toNat * rexp (-(Qtau x * Y)) ≤ ∑ x ∈ range Qnt, Aerr s.toNat (↑o) x * Y ^ s.toNat * rexp (-(Qtau x * Y))
      gcongr 3; /-> x : ℕ;  a✝ : x ∈ range Qnt  ⊢ … ≤ Aerr s.toNat (↑o) x -/ cases σ <;> cases s <;> norm_num [sgn, Aerr]
    simp only [coe_nnnorm, norm_of_nonneg k.le]
    --> ⊢ sgn σ * (B.eval Y 0 s false (B.net σ s ↑o) - sgn s * flips (↑o) s.toNat Y) ≤ mix Qnt Qtau (Aerr s.toNat ↑o) s.toNat Y + 2 * deficit Qnt Qtau Qall Y
    rw [show B.eval Y 0 s false (B.net σ s o) = s.toNat * B.eval Y 0 s false (B.all ^ (B.M.D + 2)) -
      B.eval Y 0 s false (B.idle σ o) by simp only [eval, ev_eq, net, map_sub, map_smul, smul_eq_mul]]
    --> ⊢ sgn σ * (↑s.toNat * B.eval Y 0 s false (B.all ^ (B.M.D + 2)) - B.eval Y 0 s false (B.idle σ ↑o) - sgn s * flips (↑o) s.toNat Y) ≤ …
    cases σ <;> cases s <;> push_cast [sgn, Bool.toNat_true, Bool.toNat_false, Bool.false_eq_true, eq_self, if_true, if_false] at a b c ⊢ <;> linarith only [a, b, c]
  --> ⊢ ∑ o, ∑ s, ∫ (Y : ℝ), X.q s o Y * (fun s o Y => mix Qnt Qtau (Aerr s.toNat ↑o) s.toNat ↑‖Y‖₊ + 2 * deficit Qnt Qtau Qall ↑‖Y‖₊) s o Y ∂lawY B.M ≤ Acalib
  rw [Acalib, n, sum_range]
  --> ⊢ … ≤ ∑ i, ∑ s ∈ range 2, (∑ i_1 ∈ range 520, Aatom s (↑i) i_1 * (∑ t ∈ range Qnt, Aerr s (↑i) t * Anode s i_1 t + 2 * Agap i_1) + Aquad s ↑i * (∑ t ∈ range Qnt, |Aerr s (↑i) t| * (25 / Qtau t ^ s) + 2 * Anorm))
  refine sum_le_sum fun o _ => (sum_le_sum fun s _ => ?_).trans (sum_toNat _).ge
  --> o : Fin B.no;  x✝¹ : o ∈ univ;  s : Bool;  x✝ : s ∈ univ
  --> ⊢ … ≤ ∑ i ∈ range 520, Aatom s.toNat (↑o) i * (∑ t ∈ range Qnt, Aerr s.toNat (↑o) t * Anode s.toNat i t + 2 * Agap i) + Aquad s.toNat ↑o * (∑ t ∈ range Qnt, |Aerr s.toNat (↑o) t| * (25 / Qtau t ^ s.toNat) + 2 * Anorm)
  exact sub_le_iff_le_add'.1 (le_of_abs_le (Q s o ((M s.toNat_lt _).add ((Reg.const zero_le_two).mul
    ((Reg.const (by norm_num)).sub (.sum fun _ k => M k _))))))

end

end GT.Lev

end

section -- Cut.Rate


/-! The two legs of the interpolation. -/

namespace GT.Cut
open Finset Filter Topology Setup Samp

noncomputable section

variable {S V O : Type} [Fintype S] [Fintype V] [Fintype O] [DecidableEq S] [DecidableEq V] {N R : ℕ}
  {C τ a g e : ℝ} {D : Setup S V N} {μ : D.It (S × Slot N) → ℝ} {E E' : Ens (S × Fin N) V}

namespace Samp

variable {Y : Sys D.π μ} (t t' : Bld Y) {f : ∀ n, D.Vis n → Fin n → Fin n → ℝ} {p : O → ℝ} {B : O → Bld Y}

def one (u : Bool ⊕ D.Z) : ℝ := t.eval fun _ _ G i => D.inc (offer (D.tagVec u i)) G

def two (f : ∀ n, D.Vis n → Fin n → Fin n → ℝ) : ℝ := t.eval fun n ω G i => t'.run ω fun z => f n (z.1 + G) i z.2

def link (v : Option V) : ℝ := t.two t' fun _ G i j => D.inc (offer (D.edgeVec v i j)) G

theorem two_symm : t.two t' f = t'.two t fun n G i j => f n G j i := by
  simp only [two, eval, t.lin.comm t'.lin, add_left_comm]

theorem link_symm (v) : t.link t' v = t'.link t v := (two_symm ..).trans (by simp only [link, edge_symm])

theorem bd_one (x) : |t.one (.inl x)| ≤ D.lam * 2 :=
  (Y.Ex_abs_le (fun _ _ => t.bdd fun _ => le_refl |D.lam * 2|) fun _ _ =>
    t.lin.abs_le fun _ => bd_pin).trans_eq (t.eval_const _)

theorem two_const (c) : t.two t' (fun _ _ _ _ => c) = c :=
  ((t.prod t').norm fun _ _ => le_refl |c|).trans (Y.Ex_const c)

theorem bd_link : |t.link t' none| ≤ D.lam * 2 :=
  (Y.Ex_abs_le (fun _ _ => t.bdd fun _ => t'.bdd fun _ => le_refl |D.lam * 2|) fun _ _ =>
    t.lin.abs_le fun _ => t'.lin.abs_le fun _ => bd_pair).trans_eq (t.two_const t' _)

variable {t t'}

theorem Mix.left (H : t.Mix p B) (hf : ∀ n G i j, |f n G i j| ≤ C) : t.two t' f = ∑ o, p o * (B o).two t' f :=
  H.eq fun _ _ _ => t'.tame_const fun _ => hf ..

theorem Mix.right (H : t.Mix p B) (hf : ∀ n G i j, |f n G i j| ≤ C) : t'.two t f = ∑ o, p o * t'.two (B o) f := by
  simp only [two_symm t']
  --> ⊢ (two t t' fun n G i j => f n G j i) = ∑ x, p x * two (B x) t' fun n G i j => f n G j i
  exact H.left fun _ _ _ _ => hf ..

end Samp

def effect (Y : Sys D.π μ) : D.It (S × Slot N) → ℝ
  | .tag u l => (leaf Y l.1 {l.2}).one u.1
  | .edge v l l' => (leaf Y l.1 {l.2}).link (leaf Y l'.1 {l'.2}) v

/-- The optimum per city is at most `a`. -/
def Bound (μ : D.It (S × Slot N) → ℝ) (a : ℝ) : Prop :=
  ∀ ε > 0, ∀ᶠ n : ℕ in atTop, ex (n := n) D.π μ (fun ω => D.best (D.vis ω.2) 0) / n ≤ a + ε

theorem Path.bound {μ ν : ℝ → D.It (S × Slot N) → ℝ} (h : Path D.π μ ν) (h1 : Bound (μ 1) a)
    (H : ∀ t ∈ Set.Ioo 0 1, ∀ Y : Sys D.π (μ t), g ≤ ∑ k, ν t k * effect Y k) : Bound (μ 0) (a - g) := by
  intro ε hε
  --> ε : ℝ;  hε : ε > 0
  --> ⊢ ∀ᶠ (n : ℕ) in atTop, (ex D.π (μ 0) fun ω => D.best (D.vis ω.2) 0) / ↑n ≤ a - g + ε
  have hC : 0 ≤ D.lam * 4 + ‖D.c‖ := by positivity [D.lam_pos]
  have := h.le (F := fun n ω => D.best (D.vis ω.2) 0) (g := g) hC (by simp [vis, best_zero, len])
    (fun n ω x => ?_) (fun t ht δ hδ => (h.good t (Set.Ioo_subset_Icc_self ht)).eventually fun Y => ?_) (half_pos hε)
  --> this : ∀ᶠ (n : ℕ) in atTop, (ex D.π (μ 0) fun ω => D.best (D.vis ω.2) 0) / ↑n + g ≤ (ex D.π (μ 1) fun ω => D.best (D.vis ω.2) 0) / ↑n + ε / 2
  · filter_upwards [this, h1 _ (half_pos hε)] with n h1 h2
    --> n : ℕ
    --> h1 : (ex D.π (μ 0) fun ω => D.best (D.vis ω.2) 0) / ↑n + g ≤ (ex D.π (μ 1) fun ω => D.best (D.vis ω.2) 0) / ↑n + ε / 2
    --> h2 : (ex D.π (μ 1) fun ω => D.best (D.vis ω.2) 0) / ↑n ≤ a + ε / 2
    linear_combination h1 + h2
  --> n : ℕ;  ω : Conf S ((Bool ⊕ D.Z) × D.X.Seed) (Option V) N n
  --> x : Item ((Bool ⊕ D.Z) × D.X.Seed) (Option V) (Half N n)
  --> ⊢ |D.best (D.vis (add ω x).2) 0 - D.best (D.vis ω.2) 0| ≤ D.lam * 4 + ‖D.c‖
  · by_cases hx : x ∈ ω.2
    --> hx : x ∈ ω.2
    · simpa [hx]
    --> hx : x ∉ ω.2
    · rw [vis_insert hx]
      --> ⊢ |D.best (offer (D.vec x) + D.vis ω.2) 0 - D.best (D.vis ω.2) 0| ≤ D.lam * 4 + ‖D.c‖
      exact bd_vec
  --> t : ℝ;  ht : t ∈ Set.Ioo 0 1;  δ : ℝ;  hδ : δ > 0;  Y : Sys D.π (μ t)
  --> ⊢ ∀ᶠ (n : ℕ) in ↑Y.F, g - δ < ex D.π (μ t) (drift (ν t) fun ω => D.best (D.vis ω.2) 0)
  refine Tendsto.eventually_const_lt ((sub_lt_self g hδ).trans_le (H t ht Y)) ?_
  --> ⊢ Tendsto (fun n => …) (↑Y.F) (𝓝 (∑ k, ν t k * effect Y k))
  unfold drift
  --> ⊢ Tendsto (fun n => ex D.π (μ t) fun ω => ∑ k, ν t k * put ω k fun x => (fun ω => D.best (D.vis ω.2) 0) (add ω x) - (fun ω => D.best (D.vis ω.2) 0) ω) (↑Y.F) (𝓝 (∑ k, ν t k * effect Y k))
  simp only [ex_sum, ex_mul]
  --> ⊢ Tendsto (fun n => ∑ x, ν t x * ex D.π (μ t) fun ω => put ω x fun x => D.best (D.vis (insert x ω.2)) 0 - D.best (D.vis ω.2) 0) (↑Y.F) (𝓝 (∑ k, ν t k * effect Y k))
  refine tendsto_finsetSum _ fun k _ => ?_
  --> k : Item ((Bool ⊕ D.Z) × D.X.Seed) (Option V) (S × Slot N);  x✝ : k ∈ univ
  --> ⊢ Tendsto (fun n => ν t k * ex D.π (μ t) fun ω => put ω k …) (↑Y.F) (𝓝 (ν t k * effect Y k))
  rcases em' (Live D.π k) with hk | hk
  --> hk : ¬Live D.π k
  · simp [h.dead ht hk]
  --> hk : Live D.π k
  have hb (n) (ω : D.Cf n) (x) := bd_vec (G := D.vis ω.2) (x := x)
  --> hb : ∀ (n : ℕ) (ω : D.Cf n) (x : D.It (Half N n)), |D.inc (offer (D.vec x)) (D.vis ω.2)| ≤ D.lam * 4 + ‖D.c‖
  refine Tendsto.const_mul _ <| ((Y.tendsto fun n ω => abs_put_le (ω := ω) (k := k) (hb n ω)).congr fun n =>
    ex_congr fun ω _ => put_congr fun x hx _ => by rw [vis_insert hx, inc]).trans_eq (congrArg _ ?_)
  --> ⊢ (Y.Ex fun n ω => put ω k fun x => D.inc (offer (D.vec x)) (D.vis ω.2)) = effect Y k
  rw [Y.Ex_put hb hk]
  --> ⊢ (Y.Ex fun n ω => Y.ports k ω fun x => D.inc (offer (D.vec x)) (D.vis ω.2)) = effect Y k
  cases k <;> simp only [Live, ends, Multiset.forall_mem_cons] at hk <;>
    simp only [effect, one, link, two, eval, leaf, Samp.map, run_base, hk, zero_add, Sys.ports, Sys.port, vec]

theorem leg_road (Y : Sys D.π (D.ens (E.mix E' τ) 0)) (hE : E.Valid D.π) (hE' : E'.Valid D.π) (hτ : τ ∈ Set.Icc 0 1)
    (hg : Gain D.lam D.c E E' (D.genie (E.mix E' τ) 0 R) g) : g / 2 ≤ ∑ k, D.dens (E' - E) 0 0 0 k * effect Y k := by
  obtain ⟨B, hB⟩ := garbles_genie Y (hE.mix hE' D.π_nonneg hτ) (by simp) R
  --> B : (D.genie (E.mix E' τ) 0 R).O → Bld Y;  hB : Garbles (D.genie (E.mix E' τ) 0 R).K B
  generalize D.genie (E.mix E' τ) 0 R = Ch at *
  --> Ch : Chan (S × Fin N);  hg : Gain D.lam D.c E E' Ch g;  B : Ch.O → Bld Y;  hB : Garbles Ch.K B
  obtain ⟨α, h1, h2⟩ := hg
  --> α : Ch.O → Ch.O → ℝ;  h1 : g ≤ ∑ o, ∑ o', α o o'
  --> h2 : ∀ (o o' : Ch.O) (X : ℝ), |X| ≤ 2 * D.lam → α o o' ≤ regret D.c E E' Ch o o' X
  have bd {φ : ℝ → ℝ} (h : Continuous φ) : ∃ C, ∀ n (G : D.Vis n) i j, |φ (D.gap G s(i, j))| ≤ C :=
    (isCompact_Icc.exists_bound_of_continuousOn h.continuousOn).imp fun _ H _ _ _ _ => H _ (abs_le.1 bd_gap)
  have h3 (o o') : α o o' ≤ (B o).two (B o') fun _ G i j => regret D.c E E' Ch o o' (D.gap G s(i, j)) :=
    have ⟨_, h⟩ := @bd (regret D.c E E' Ch o o') (by unfold regret; /-> o o' : Ch.O  ⊢ Continuous fun X => ∑ l, ∑ l', Ch.K l o * Ch.K l' o' * ∑ v, (E v l l' - E' v l l') * max 0 (X - D.c v) -/ fun_prop)
    ((B o).two_const (B o') _).ge.trans <| Y.Ex_mono (fun _ _ => bdd _ fun _ => bdd _ fun _ => le_rfl)
      (fun _ _ => bdd _ fun _ => bdd _ fun _ => h ..)
      fun _ _ _ _ => (lin _).mono fun _ => (lin _).mono fun _ => h2 _ _ _ bd_gap
  --> h3 : ∀ (o o' : Ch.O), α o o' ≤ two (B o) (B o') fun x G i j => regret D.c E E' Ch o o' (D.gap G s(i, j))
  grw [h1, sum_le_sum fun o _ => sum_le_sum fun o' _ => h3 o o', sum_dens]
  simp only [Pi.zero_apply, mul_zero, Bool.cond_self, zero_add, zero_mul, sum_const_zero, zero_div]
  --> ⊢ (∑ i, ∑ i_1, two (B i) (B i_1) fun x G i_2 j => regret D.c E E' Ch i i_1 (D.gap G s(i_2, j))) / 2 ≤ (∑ v, ∑ l, ∑ l', (E' - E) v l l' * effect Y (Item.edge (some v) (l.1, some l.2) (l'.1, some l'.2))) / 2
  refine le_of_eq (congrArg (· / 2) ?_)
  --> ⊢ (∑ i, ∑ i_1, two (B i) (B i_1) fun x G i_2 j => regret D.c E E' Ch i i_1 (D.gap G s(i_2, j))) = ∑ v, ∑ l, ∑ l', (E' - E) v l l' * effect Y (Item.edge (some v) (l.1, some l.2) (l'.1, some l'.2))
  trans ∑ o, ∑ o', ∑ k : V × _ × _, (E k.1 k.2.1 k.2.2 - E' k.1 k.2.1 k.2.2) * (Ch.K k.2.1 o * (Ch.K k.2.2 o' *
    (B o).two (B o') fun _ G i j => max 0 (D.gap G s(i, j) - D.c k.1)))
  --> ⊢ … = ∑ o, ∑ o', ∑ k, (E k.1 k.2.1 k.2.2 - E' k.1 k.2.1 k.2.2) * (Ch.K k.2.1 o * (Ch.K k.2.2 o' * two (B o) (B o') fun x G i j => max 0 (D.gap G s(i, j) - D.c k.1)))
  · refine sum_congr rfl fun o _ => sum_congr rfl fun o' _ => ?_
    --> o : Ch.O;  x✝¹ : o ∈ univ;  o' : Ch.O;  x✝ : o' ∈ univ
    --> ⊢ (two (B o) (B o') fun x G i j => regret D.c E E' Ch o o' (D.gap G s(i, j))) = …
    rw [Fintype.sum_prod_type_right, Fintype.sum_prod_type]
    --> ⊢ … = ∑ x, ∑ y, ∑ x_1, (E (x_1, x, y).1 (x_1, x, y).2.1 (x_1, x, y).2.2 - E' (x_1, x, y).1 (x_1, x, y).2.1 (x_1, x, y).2.2) * (Ch.K (x_1, x, y).2.1 o * (Ch.K (x_1, x, y).2.2 o' * two (B o) (B o') fun x_2 G i j => max 0 (D.gap G s(i, j) - D.c (x_1, x, y).1)))
    simp only [two, eval, regret, (lin _).sum, (lin _).mul, Y.Ex_sum, Y.Ex_mul, mul_left_comm (_ - _),
      ← mul_sum, mul_assoc]
  --> ⊢ ∑ o, ∑ o', ∑ k, (E k.1 k.2.1 k.2.2 - E' k.1 k.2.1 k.2.2) * (Ch.K k.2.1 o * (Ch.K k.2.2 o' * two (B o) (B o') fun x G i j => max 0 (D.gap G s(i, j) - D.c k.1))) = …
  rw [sum_comm_cycle, Fintype.sum_prod_type]
  --> ⊢ ∑ x, ∑ y, ∑ x_1, ∑ y_1, (E (x, y).1 (x, y).2.1 (x, y).2.2 - E' (x, y).1 (x, y).2.1 (x, y).2.2) * (Ch.K (x, y).2.1 x_1 * (Ch.K (x, y).2.2 y_1 * two (B x_1) (B y_1) fun x_2 G i j => max 0 (D.gap G s(i, j) - D.c (x, y).1))) = …
  refine sum_congr rfl fun v _ => (Fintype.sum_prod_type _).trans <|
    sum_congr rfl fun l _ => sum_congr rfl fun l' _ => ?_
  --> v : V;  x✝² : v ∈ univ;  l : S × Fin N;  x✝¹ : l ∈ univ;  l' : S × Fin N;  x✝ : l' ∈ univ
  --> ⊢ ∑ x, ∑ y, (E (v, l, l').1 (v, l, l').2.1 (v, l, l').2.2 - E' (v, l, l').1 (v, l, l').2.1 (v, l, l').2.2) * (Ch.K (v, l, l').2.1 x * (Ch.K (v, l, l').2.2 y * two (B x) (B y) fun x G i j => max 0 (D.gap G s(i, j) - D.c (v, l, l').1))) = …
  rcases em' (0 < D.π l.1) with hl | hl
  --> hl : ¬0 < D.π l.1
  · simp [hE.symm v l, hE'.symm v l, hE.dead D.π_nonneg hl, hE'.dead D.π_nonneg hl]
  --> hl : 0 < D.π l.1
  rcases em' (0 < D.π l'.1) with hl' | hl'
  --> hl' : ¬0 < D.π l'.1
  · simp [hE.dead D.π_nonneg hl', hE'.dead D.π_nonneg hl']
  --> hl' : 0 < D.π l'.1
  have ⟨_, h⟩ := @bd (fun X => max 0 (X - D.c v)) (by fun_prop)
  --> h : ∀ (n : ℕ) (G : D.Vis n) (i j : Fin n), |max 0 (D.gap G s(i, j) - D.c v)| ≤ w✝
  simp only [← mul_sum, ← (hB l' hl').right h, ← (hB l hl).left h]
  --> ⊢ ((E v l l' - E' v l l') * two (leaf Y l.1 {some l.2}) (leaf Y l'.1 {some l'.2}) fun x G i j => max 0 (D.gap G s(i, j) - D.c v)) = …
  simp only [effect, link, edgeVec, inc_road, neg_eq_neg_one_mul (max (0 : ℝ) _), two, eval, (lin _).mul,
    Y.Ex_mul, Pi.sub_apply]
  --> ⊢ ((E v l l' - E' v l l') * Y.Ex fun n ω => (leaf Y l.1 {some l.2}).run ω fun z => (leaf Y l'.1 {some l'.2}).run ω fun z_1 => max 0 (D.gap (z_1.1 + (z.1 + D.vis ω.2)) s(z.2, z_1.2) - D.c v)) = (E' v l l' - E v l l') * (-1 * Y.Ex fun n ω => (leaf Y l.1 {some l.2}).run ω fun x => (leaf Y l'.1 {some l'.2}).run ω fun x_1 => max 0 (D.gap (x_1.1 + (x.1 + D.vis ω.2)) s(x.2, x_1.2) - D.c v))
  ring

theorem nice_views (Y : Sys D.π (D.ens E τ)) (hE : E.Valid D.π) (hτ : τ ∈ Set.Icc 0 1) (R : ℕ) :
    ∃ B : _ → Bld Y, (∀ o, (B o).Nice) ∧
      ∀ s, 0 < D.π s → (leaf Y s {none}).Mix (view D.π E (D.genie E τ R).K ∅ s) B := by
  obtain ⟨_, H⟩ := garbles_genie Y hE hτ R
  --> w✝ : (D.genie E τ R).O → Bld Y;  H : Garbles (D.genie E τ R).K w✝
  obtain ⟨B, H⟩ := H.roads hE ∅
  --> B : View N V (D.genie E τ R).O → Bld Y
  --> H : ∀ (s : S), 0 < D.π s → Mix (leaf Y s (insert none (image some ∅))) (view D.π E (D.genie E τ R).K ∅ s) B
  obtain ⟨s, hs⟩ := Y.exists_live
  --> s : S;  hs : 0 < D.π s
  have (o : _) : ∃ t : Bld Y, t.Nice ∧ ((B o).Nice → t = B o) := by
    by_cases h : (B o).Nice
    --> h : Nice (B o)
    exacts [⟨_, h, fun _ => rfl⟩, ⟨_, fun _ h => h s hs, h.elim⟩]
  choose B' h1 h2 using this
  --> B' : View N V (D.genie E τ R).O → Bld Y;  h1 : ∀ (o : View N V (D.genie E τ R).O), Nice (B' o)
  --> h2 : ∀ (o : View N V (D.genie E τ R).O), Nice (B o) → B' o = B o
  refine ⟨B', h1, fun s hs => ⟨(H s hs).pos, fun hF => ((H s hs).eq hF).trans (sum_congr rfl fun o _ => ?_)⟩⟩
  --> hs✝ : 0 < D.π s✝;  F✝ : (n : ℕ) → D.Cf n → D.Vis n → Fin n → ℝ
  --> hF : ∀ (n : ℕ) (G : D.Vis n) (i : Fin n), Tame C✝ fun x => F✝ n x G i;  o : View N V (D.genie E τ R).O
  --> x✝ : o ∈ univ
  --> ⊢ view D.π E (D.genie E τ R).K ∅ s o * eval (B o) F✝ = view D.π E (D.genie E τ R).K ∅ s o * eval (B' o) F✝
  rcases ((H s hs).pos o).eq_or_lt with h | h
  --> h : 0 = view D.π E (D.genie E τ R).K ∅ s o
  · rw [← h, zero_mul, zero_mul]
  --> h : 0 < view D.π E (D.genie E τ R).K ∅ s o
  · rw [h2 o fun a ha => ((H s hs).grow a).hid (ha s hs) h]

theorem move_sum (Y : Sys D.π (D.ens E τ)) (hτ : τ ∈ Set.Ioo 0 1) (z) {t : Bld Y} (ht : t.Nice) :
    ∑ s, D.π s * (D.w τ z * D.lik z s * (t.link (leaf Y s {none}) none - t.one (.inl !D.pick s) -
      (leaf Y s {none}).one (.inr z))) ≤ 0 := by
  simp only [mul_assoc, mul_left_comm _ (D.w τ z), ← mul_sum]
  --> ⊢ D.w τ z * ∑ i, D.π i * (D.lik z i * (link t (leaf Y i {none}) none - one t (Sum.inl !D.pick i) - one (leaf Y i {none}) (Sum.inr z))) ≤ 0
  simp only [← mul_assoc]
  --> ⊢ D.w τ z * ∑ x, D.π x * D.lik z x * (link t (leaf Y x {none}) none - one t (Sum.inl !D.pick x) - one (leaf Y x {none}) (Sum.inr z)) ≤ 0
  rcases (D.w_nonneg τ (Set.Ioo_subset_Icc_self hτ) z).eq_or_lt with hw | hw
  --> hw : 0 = D.w τ z
  · simp [← hw]
  --> hw : 0 < D.w τ z
  rcases (D.mass_nonneg z).eq_or_lt with hz | hz
  --> hz : 0 = D.mass z
  · simp [(sum_eq_zero_iff_of_nonneg fun s _ => D.joint_nonneg z s).1 hz.symm]
  --> hz : 0 < D.mass z
  have := move Y hz (intervalIntegral.integral_pos hτ.1 (D.cont z).continuousOn
    (fun x h => D.w_nonneg x ⟨h.1.le, h.2.trans hτ.2.le⟩ z) ⟨τ, ⟨hτ.1.le, le_rfl⟩, hw⟩) hτ ht
  --> this : (eval t fun x ω G j => (decider Y hz).run ω fun i => D.inc (offer (D.edgeVec none j i)) G) ≤ (Y.Ex fun x ω => (decider Y hz).run ω fun i => D.inc (offer (D.tagVec (Sum.inr z) i)) (D.vis ω.2)) + eval t fun x x_1 G j => coin (D.rate z) fun x_2 => D.inc (offer (D.tagVec (Sum.inl !x_2) j)) G
  have e (f) : coin (D.rate z) f = ∑ s, D.π s * D.lik z s / D.mass z * f (D.pick s) := by
    have (s : S) : f (D.pick s) = (D.pick s).toNat * (f true - f false) + f false := by cases D.pick s <;> simp
    simp only [this, div_mul_eq_mul_div, ← sum_div, mul_add, ← mul_assoc, sum_add_distrib, ← sum_mul,
      ← mass.eq_1, coin, Fintype.sum_bool, cond_true, cond_false, rate]
    --> ⊢ (∑ s, D.π s * D.lik z s * ↑(D.pick s).toNat) * f true / D.mass z + (1 - (∑ s, D.π s * D.lik z s * ↑(D.pick s).toNat) / D.mass z) * f false = (∑ i, D.π i * D.lik z i * ↑(D.pick i).toNat) * (f true - f false) / D.mass z + D.mass z * f false / D.mass z
    field
  refine mul_nonpos_of_nonneg_of_nonpos hw.le (nonpos_of_mul_nonpos_left ?_ (inv_pos.2 hz))
  --> ⊢ (∑ x, …) * (D.mass z)⁻¹ ≤ 0
  rw [← div_eq_mul_inv, sum_div]
  --> ⊢ ∑ i, D.π i * D.lik z i * (link t (leaf Y i {none}) none - one t (Sum.inl !D.pick i) - one (leaf Y i {none}) (Sum.inr z)) / D.mass z ≤ 0
  simp only [mul_div_right_comm (_ * _)]
  --> ⊢ ∑ x, D.π x * D.lik z x / D.mass z * (link t (leaf Y x {none}) none - one t (Sum.inl !D.pick x) - one (leaf Y x {none}) (Sum.inr z)) ≤ 0
  simp only [eval, e, decider, Samp.mix, t.lin.sum, t.lin.mul, Y.Ex_sum, Y.Ex_mul] at this
  --> this : (∑ x, D.π x * D.lik z x / D.mass z * Y.Ex fun n ω => t.run ω fun x_1 => (base Y x {none}).run ω fun i => D.inc (offer (D.edgeVec none x_1.2 i)) (x_1.1 + D.vis ω.2)) ≤ (∑ x, D.π x * D.lik z x / D.mass z * Y.Ex fun n ω => (base Y x {none}).run ω …) + ∑ x, D.π x * D.lik z x / D.mass z * Y.Ex fun n ω => t.run ω fun x_1 => D.inc (offer (D.tagVec (Sum.inl !D.pick x) x_1.2)) (x_1.1 + D.vis ω.2)
  simpa only [mul_sub, sum_sub_distrib, link, one, two, eval, leaf, Samp.map, zero_add, sub_le_iff_le_add]

theorem leg_cut (Y : Sys D.π (D.ens E τ)) (hE : E.Valid D.π) (hτ : τ ∈ Set.Ioo 0 1)
    (he : D.Beats E τ (D.genie E τ R) e) : -((1 - D.η) * (2 * D.lam * e) + D.η * (5 * D.lam)) ≤
    ∑ k, D.dens 0 (-1) (D.η * (1 - 2 * τ)) (fun s => Sum.elim (fun x => if x = D.pick s then 1 / 2 else 0)
      fun z => D.w τ z / 2 * D.lik z s) k * effect Y k := by
  obtain ⟨B, hN, hB⟩ := nice_views Y hE (Set.Ioo_subset_Icc_self hτ) R
  --> B : View N V (D.genie E τ R).O → Bld Y;  hN : ∀ (o : View N V (D.genie E τ R).O), Nice (B o)
  --> hB : ∀ (s : S), 0 < D.π s → Mix (leaf Y s {none}) (view D.π E (D.genie E τ R).K ∅ s) B
  generalize D.genie E τ R = Ch at *
  --> Ch : Chan (S × Fin N);  he : D.Beats E τ Ch e;  B : View N V Ch.O → Bld Y
  --> hN : ∀ (o : View N V Ch.O), Nice (B o)
  --> hB : ∀ (s : S), 0 < D.π s → Mix (leaf Y s {none}) (view D.π E Ch.K ∅ s) B
  have hl : 0 < D.lam * 2 + D.lam * 2 := by positivity [D.lam_pos]
  obtain ⟨G, hG⟩ := he (fun x o o' => ((B o').link (B o) none - (B o').one (.inl !x)) / (D.lam * 2 + D.lam * 2))
    fun x o o' => by grw [abs_div, bd_sub (bd_link ..) (bd_one ..), abs_of_pos hl, div_self_le_one]
  --> G : D.Z → View N V Ch.O
  --> hG : ∑ s, D.π s * ∑ o, view D.π E Ch.K ∅ s o * (∑ o', view D.π E Ch.K ∅ (D.opp s) o' * ((link (B o') (B o) none - one (B o') (Sum.inl !D.pick s)) / (D.lam * 2 + D.lam * 2)) - ∑ z, D.w τ z * D.lik z s * ((link (B (G z)) (B o) none - one (B (G z)) (Sum.inl !D.pick s)) / (D.lam * 2 + D.lam * 2))) ≤ e
  simp only [mul_div, ← sum_div, ← sub_div, div_le_iff₀ hl] at hG
  --> hG : ∑ i, D.π i * ∑ i_1, view D.π E Ch.K ∅ i i_1 * (∑ i_2, view D.π E Ch.K ∅ (D.opp i) i_2 * (link (B i_2) (B i_1) none - one (B i_2) (Sum.inl !D.pick i)) - ∑ i_2, D.w τ i_2 * D.lik i_2 i * (link (B (G i_2)) (B i_1) none - one (B (G i_2)) (Sum.inl !D.pick i))) ≤ e * (D.lam * 2 + D.lam * 2)
  let L (s) := leaf Y s {none}
  replace hG : ∑ s, D.π s * ((L s).link (L (D.opp s)) none - (L (D.opp s)).one (.inl !D.pick s) -
      ∑ z, D.w τ z * D.lik z s * ((B (G z)).link (L s) none - (B (G z)).one (.inl !D.pick s))) ≤ _ :=
    hG.trans_eq' <| sum_congr rfl fun s _ => mul_eq_mul_left_iff.2 <| (D.π_nonneg s).lt_or_eq'.imp_left fun hs => by
      --> s : S;  x✝ : s ∈ univ;  hs : 0 < D.π s
      --> ⊢ ∑ i, view D.π E Ch.K ∅ s i * (∑ i_1, view D.π E Ch.K ∅ (D.opp s) i_1 * (link (B i_1) (B i) none - one (B i_1) (Sum.inl !D.pick s)) - ∑ i_1, D.w τ i_1 * D.lik i_1 s * (link (B (G i_1)) (B i) none - one (B (G i_1)) (Sum.inl !D.pick s))) = link (L s) (L (D.opp s)) none - one (L (D.opp s)) (Sum.inl !D.pick s) - ∑ z, D.w τ z * D.lik z s * (link (B (G z)) (L s) none - one (B (G z)) (Sum.inl !D.pick s))
      have h (t : Bld Y) (c) : t.link (L s) none - c = ∑ o, view D.π E Ch.K ∅ s o * (t.link (B o) none - c) := by
        simp only [mul_sub, sum_sub_distrib, ← sum_mul, (hB s hs).sum, one_mul, sub_left_inj]
        --> ⊢ link t (L s) none = ∑ x, view D.π E Ch.K ∅ s x * link t (B x) none
        exact (hB s hs).right fun _ _ _ _ => bd_pair
      have H : (L _).Mix _ B := hB (D.opp s) (D.π_opp s ▸ hs)
      --> H : Mix (L (D.opp s)) (view D.π E Ch.K ∅ (D.opp s)) B
      conv_rhs => rw [link_symm, link, H.left fun _ _ _ _ => bd_pair, 
        show (L _).one (.inl _) = ∑ o, _ * (B o).one (.inl !D.pick s) from H.eq fun _ _ _ => .const bd_pin]
      --> ⊢ … = (∑ o, view D.π E Ch.K ∅ (D.opp s) o * two (B o) (L s) fun x x_1 x_2 x_3 => D.inc (offer (D.edgeVec none x_2 x_3)) x_1) - ∑ o, view D.π E Ch.K ∅ (D.opp s) o * one (B o) (Sum.inl !D.pick s) - …
      simp only [← link.eq_1, ← sum_sub_distrib, ← mul_sub, h]
      --> ⊢ … = ∑ x, view D.π E Ch.K ∅ (D.opp s) x * ∑ o, view D.π E Ch.K ∅ s o * (link (B x) (B o) none - one (B x) (Sum.inl !D.pick s)) - ∑ x, D.w τ x * D.lik x s * ∑ o, view D.π E Ch.K ∅ s o * (link (B (G x)) (B o) none - one (B (G x)) (Sum.inl !D.pick s))
      simp only [mul_sub _ (Finset.sum ..), sum_sub_distrib, mul_sum]
      refine congrArg₂ _ ?_ ?_ <;> rw [sum_comm] <;> simp only [mul_left_comm]
  --> hG : ∑ s, D.π s * (link (L s) (L (D.opp s)) none - one (L (D.opp s)) (Sum.inl !D.pick s) - ∑ z, D.w τ z * D.lik z s * (link (B (G z)) (L s) none - one (B (G z)) (Sum.inl !D.pick s))) ≤ e * (D.lam * 2 + D.lam * 2)
  have h1 := sum_nonpos (s := univ) fun z _ => move_sum Y hτ z (hN (G z))
  --> h1 : ∑ i, ∑ s, D.π s * (D.w τ i * D.lik i s * (link (B (G i)) (leaf Y s {none}) none - one (B (G i)) (Sum.inl !D.pick s) - one (leaf Y s {none}) (Sum.inr i))) ≤ 0
  rw [sum_comm] at h1
  --> h1 : ∑ y, ∑ x, D.π y * (D.w τ x * D.lik x y * (link (B (G x)) (leaf Y y {none}) none - one (B (G x)) (Sum.inl !D.pick y) - one (leaf Y y {none}) (Sum.inr x))) ≤ 0
  have h2 := D.opp_opp.bijective.sum_comp fun s => D.π s * (L s).one (.inl (D.pick s))
  --> h2 : ∑ i, D.π (D.opp i) * one (L (D.opp i)) (Sum.inl (D.pick (D.opp i))) = ∑ i, D.π i * one (L i) (Sum.inl (D.pick i))
  have av {f : S → ℝ} {C} (h : ∀ s, |f s| ≤ C) : |∑ s, D.π s * f s| ≤ C :=
    (bd_sum fun s => bd_mul (abs_of_nonneg (D.π_nonneg s)).le (h s)).trans (by rw [← sum_mul, D.π_sum, one_mul])
  have h3 := neg_le_of_abs_le <| bd_mul (x := 1 - 2 * τ) (A := 1) (abs_le.2 ⟨by linarith [hτ.2], by linarith [hτ.1]⟩) <|
    bd_add (bd_add (av fun s => (L s).bd_one true) (av fun s => (L s).bd_one false))
      (bd_mul (abs_of_pos one_half_pos).le (av fun s => av fun s' => (L s).bd_link (L s')))
  --> h3 : -(1 * (D.lam * 2 + D.lam * 2 + 1 / 2 * (D.lam * 2))) ≤ (1 - 2 * τ) * (∑ s, D.π s * one (L s) (Sum.inl true) + ∑ s, D.π s * one (L s) (Sum.inl false) + 1 / 2 * ∑ s, D.π s * ∑ s_1, D.π s_1 * link (L s) (L s_1) none)
  simp only [mul_sub, sum_sub_distrib, ← mul_sum, D.π_opp, D.pick_opp, L] at hG h1 h2
  --> hG : ∑ x, D.π x * link (leaf Y x {none}) (leaf Y (D.opp x) {none}) none - ∑ x, D.π x * one (leaf Y (D.opp x) {none}) (Sum.inl !D.pick x) - (∑ x, D.π x * ∑ x_1, D.w τ x_1 * D.lik x_1 x * link (B (G x_1)) (leaf Y x {none}) none - ∑ x, D.π x * ∑ x_1, D.w τ x_1 * D.lik x_1 x * one (B (G x_1)) (Sum.inl !D.pick x)) ≤ e * (D.lam * 2 + D.lam * 2)
  --> h1 : ∑ x, D.π x * ∑ i, D.w τ i * D.lik i x * link (B (G i)) (leaf Y x {none}) none - ∑ x, D.π x * ∑ i, D.w τ i * D.lik i x * one (B (G i)) (Sum.inl !D.pick x) - ∑ x, D.π x * ∑ i, D.w τ i * D.lik i x * one (leaf Y x {none}) (Sum.inr i) ≤ 0
  --> h2 : ∑ x, D.π x * one (leaf Y (D.opp x) {none}) (Sum.inl !D.pick x) = ∑ x, D.π x * one (leaf Y x {none}) (Sum.inl (D.pick x))
  simp only [sum_dens, effect, ← sum_mul, D.X.seed_sum, one_mul, add_mul, sum_add_distrib, Fintype.sum_sum_type,
    Sum.elim_inl, Sum.elim_inr, ite_mul, zero_mul, Fintype.sum_ite_eq', Sum.isLeft, cond_true, cond_false,
    sum_const_zero, Pi.zero_apply, mul_assoc (1 - D.η), ← mul_sum]
  --> ⊢ … ≤ ∑ x, D.π x * ((1 - D.η) * (1 / 2 * one (leaf Y x {none}) (Sum.inl (D.pick x)) + ∑ a₂, D.w τ a₂ / 2 * D.lik a₂ x * one (leaf Y x {none}) (Sum.inr a₂)) + (D.η * (1 - 2 * τ) * ∑ i, one (leaf Y x {none}) (Sum.inl i) + 0)) + ((∑ x, D.π x * ((1 - D.η) * (-1 * link (leaf Y x {none}) (leaf Y (D.opp x) {none}) none) + D.η * (1 - 2 * τ) * ∑ x_1, D.π x_1 * link (leaf Y x {none}) (leaf Y x_1 {none}) none)) / 2 + 0 / 2)
  simp only [Fintype.sum_bool, mul_add, sum_add_distrib, div_mul_eq_mul_div, mul_div, ← sum_div, one_mul,
    mul_left_comm (D.π _) (D.η * _), mul_left_comm (D.π _) (1 - D.η), mul_left_comm (D.π _) (-1), ← mul_sum, add_zero]
  have := D.η_pos
  --> this : 0 < D.η  ⊢ (long)
  have := D.η_lt
  --> this : 0 < 1 - D.η  ⊢ (long)
  linear_combination (1 - D.η) / 2 * (hG + h1 + h2) + D.η * h3

end

end GT.Cut

end

section -- Cut.Null



/-! A null ensemble is hardly better than the true model. -/

namespace GT.Cut
open Finset Filter Topology Problem Setup

variable {S V : Type} [Fintype S] [Fintype V] [DecidableEq S] [DecidableEq V] {N n nc : ℕ} {Δ ζ ε θ a C : ℝ}
  {D : Setup S V N} {μ : D.It (S × Slot N) → ℝ} (Y : Sys D.π μ) {E : Ens (S × Fin N) V} {e : S × Fin N → ℝ} {ω : D.Cf n}

theorem sum_sym {φ : Sym2 V → ℝ} (h : ∀ e, 0 ≤ φ e) : ∑ u, ∑ u', φ s(u, u') ≤ 2 * ∑ e, φ e := by
  rw [← Fintype.sum_prod_type', ← sum_fiberwise' _ _ φ, mul_sum]
  --> ⊢ ∑ j, ∑ i with s(i.1, i.2) = j, φ j ≤ ∑ i, 2 * φ i
  refine sum_le_sum fun e _ => e.ind fun a b => ?_
  --> e : Sym2 V;  x✝ : e ∈ univ;  a b : V  ⊢ ∑ i with s(i.1, i.2) = s(a, b), φ s(a, b) ≤ 2 * φ s(a, b)
  rw [sum_const, nsmul_eq_mul]
  --> ⊢ ↑(#{i | s(i.1, i.2) = s(a, b)}) * φ s(a, b) ≤ 2 * φ s(a, b)
  exact mul_le_mul_of_nonneg_right (Nat.cast_le_ofNat.2 <|
    (card_le_card (t := {(a, b), (b, a)}) fun p => by simp [Prod.ext_iff]).trans card_le_two) (h _)

theorem sum_odd {G : Finset (D.It (Half N n))} (h : (used G).Nodup) {v : V} (hv : 0 ≤ D.c v) :
    ∑ e, odd G e v ≤ (n * (N + 1) + n : ℕ) := by
  simp only [odd, hv.not_gt, or_false, sum_boole, Nat.cast_le, filter_or, filter_univ_mem]
  --> ⊢ #(eraseNone (image pair G) ∪ filter Sym2.IsDiag univ) ≤ n * (N + 1) + n
  grw [card_union_le, card_eraseNone_le, card_image_le, card_le_of_nodup h, ← Fintype.card_subtype, Sym2.card_subtype_diag]
  --> ⊢ n * (N + 1) + Fintype.card (Fin n) ≤ n * (N + 1) + n
  simp

theorem soft_le (hn : 0 < n) (L : ℝ) : meanSoft L D.lam n ≤ D.lam :=
  (MeasureTheory.integral_mono integrable_softLeast (MeasureTheory.integrable_const D.lam) fun w =>
    (softLeast_le (M := ∅) (by simp)).trans
      (by simp [softCost, defect, deg, miss, Nat.dist, mul_comm (2 : ℝ), hn.ne'])).trans (by simp)

namespace Sys

theorem sum_items_le {F : ∀ n, _ → D.It (Half N n) → ℝ} (hF : ∀ n G x, |F n G x| ≤ C)
    (Γ : ∀ n, D.Cf n → ℝ) (a : _ → ℝ) (B : ℝ) (hε : 0 < ε) (H : ∀ n > 0, ∀ ω, Ok D.π μ ω →
      ∑ k, μ k * Y.ports k ω (F n ω.2) ≤ Γ n ω + B / n) :
    ∀ᶠ n : ℕ in Y.F, ex D.π μ (fun ω => (∑ x ∈ ω.2, (F n (ω.2.erase x) x + a (kind ω.1 x))) / n - Γ n ω) ≤
      ∑ k, μ k * a k + ε := by
  choose _ hK using (Y.bd_ports · C)
  --> hK : ∀ (x : Item ((Bool ⊕ D.Z) × D.X.Seed) (Option V) (S × Slot N)) (n : ℕ) (ω : Conf S ((Bool ⊕ D.Z) × D.X.Seed) (Option V) N n) (g : Item ((Bool ⊕ D.Z) × D.X.Seed) (Option V) (Half N n) → ℝ), (∀ (x : Item ((Bool ⊕ D.Z) × D.X.Seed) (Option V) (Half N n)), |g x| ≤ C) → |Y.ports x ω g| ≤ K✝ x
  have t := tendsto_finsetSum univ fun k _ => (Y.tendsto fun n ω => hK k n ω _ (hF n ω.2)).const_mul (μ k)
  --> t : Tendsto (fun b => ∑ c, μ c * ex D.π μ fun ω => Y.ports c ω (F b ω.2)) (↑Y.F) (𝓝 (∑ c, μ c * Y.Ex fun n ω => Y.ports c ω (F n ω.2)))
  have t' := Y.Ex_mecke (F := fun n ω x => F n (ω.2.erase x) x + a (kind ω.1 x))
    (fun k n ω x => bd_add (hF n ω.2 x) (le_refl |a k|)) fun _ _ _ h => by rw [erase_insert h]
  --> t' : Tendsto (fun n => ex D.π μ fun ω => (∑ x ∈ ω.2, (F n (erase ω.2 x) x + a (kind ω.1 x))) / ↑n) (↑Y.F) (𝓝 (∑ k, μ k * Y.Ex fun n ω => Y.ports k ω fun x => F n ω.2 x + a k))
  refine (((t'.sub t).add ((Y.good.negl_div B).mono_left Y.le)).eventually_le_const
    (u := ∑ k, μ k * a k + ε) (add_lt_add_of_le_of_lt ?_ hε)).mp
    (Y.le ((eventually_gt_atTop 0).mono fun n hn h => ?_))
  --> ⊢ ((∑ k, μ k * Y.Ex fun n ω => Y.ports k ω fun x => F n ω.2 x + a k) - ∑ c, μ c * Y.Ex fun n ω => Y.ports c ω (F n ω.2)) ≤ ∑ k, μ k * a k
  · simp only [Y.lin_ports.add, Ex_add, mul_add, sum_add_distrib, add_sub_cancel_left]
    --> ⊢ (∑ x, μ x * Y.Ex fun n ω => Y.ports x ω fun x_1 => a x) ≤ ∑ k, μ k * a k
    refine (sum_congr rfl fun k _ => mul_eq_mul_left_iff.2 ((em _).imp (fun hk => ?_) Y.good.dead)).le
    --> k : Item ((Bool ⊕ D.Z) × D.X.Seed) (Option V) (S × Slot N);  x✝ : k ∈ univ;  hk : Live D.π k
    --> ⊢ (Y.Ex fun n ω => Y.ports k ω fun x => a k) = a k
    have := hk _ (fst_mem_ends k)
    --> this : 0 < D.π k.fst.1
    refine .trans ?_ (Y.Ex_const _)
    --> ⊢ (Y.Ex fun n ω => Y.ports k ω fun x => a k) = Y.Ex fun x x_1 => a k
    rcases k with _ | ⟨_, _, l⟩
    --> u✝ : (Bool ⊕ D.Z) × D.X.Seed;  h✝ : S × Slot N;  x✝ : Item.tag u✝ h✝ ∈ univ
    --> hk : Live D.π (Item.tag u✝ h✝);  this : 0 < D.π (Item.tag u✝ h✝).fst.1
    --> ⊢ (Y.Ex fun n ω => Y.ports (Item.tag u✝ h✝) ω fun x => a (Item.tag u✝ h✝)) = Y.Ex fun x x_1 => a (Item.tag u✝ h✝)
    exacts [Y.norm_star this _ fun _ _ => le_rfl, (Y.norm_star this _ fun _ _ => Y.bd_star fun _ => le_rfl).trans
      (Y.norm_star (hk l (by simp [ends])) _ fun _ _ => le_rfl)]
  --> n : ℕ;  hn : 0 < n
  --> h : ((ex D.π μ fun ω => (∑ x ∈ ω.2, (F n (erase ω.2 x) x + a (kind ω.1 x))) / ↑n) - ∑ c, μ c * ex D.π μ fun ω => Y.ports c ω (F n ω.2)) + ex D.π μ ((fun n x => B / ↑n) n) ≤ ∑ k, μ k * a k + ε
  have := Y.good.mono (H n hn)
  --> this : (ex D.π μ fun ω => ∑ k, μ k * Y.ports k ω (F n ω.2)) ≤ ex D.π μ fun ω => Γ n ω + B / ↑n
  simp only [ex_sub, ex_add, ex_sum, ex_mul] at this ⊢
  --> this : (∑ x, μ x * ex D.π μ fun ω => Y.ports x ω (F n ω.2)) ≤ ex D.π μ (Γ n) + ex D.π μ fun ω => B / ↑n
  --> ⊢ (ex D.π μ fun ω => …) - ex D.π μ (Γ n) ≤ ∑ k, μ k * a k + ε
  linear_combination h + this

/-- A port whose label has law `e`. -/
noncomputable def any (e : S × Fin N → ℝ) (ω : D.Cf n) (g : Fin n → ℝ) : ℝ :=
  ∑ l, e l * Y.star l.1 {some l.2} ω g

theorem any_le (hN : 0 < N) (hθ : 0 < θ) (h0 : ∀ l, 0 ≤ e l) (he : ∀ l, θ * N * e l ≤ Y.vol l.1 {some l.2})
    {g g' : Fin n → ℝ} (h : ∀ u, g u ≤ g' u) (hg : ∀ u, 0 ≤ g' u) :
    Y.any e ω g ≤ (∑ u, g' u) / (n * θ) := by
  trans ∑ l : S × Fin N, (θ * N)⁻¹ * ((∑ i with ω.1 i = l.1, g' i) / n)
  --> ⊢ Y.any e ω g ≤ ∑ l, (θ * ↑N)⁻¹ * ((∑ i with ω.1 i = l.1, g' i) / ↑n)
  · refine sum_le_sum fun l _ => ?_
    --> l : S × Fin N;  x✝ : l ∈ univ
    --> ⊢ e l * Y.star l.1 {some l.2} ω g ≤ (θ * ↑N)⁻¹ * ((∑ i with ω.1 i = l.1, g' i) / ↑n)
    rw [star, ← mul_comm_div]
    --> ⊢ e l / Y.vol l.1 {some l.2} * ((∑ i ∈ free ω.1 (used ω.2) l.1 {some l.2}, g i) / ↑n) ≤ …
    exact mul_le_mul_of_nonneg (div_le_of_le_mul₀ (Y.vol_nonneg ..) (by positivity)
      ((le_inv_mul_iff₀ (by positivity)).2 (he l))) (div_le_div_of_nonneg_right
      ((sum_le_sum fun i _ => h _).trans (sum_le_sum_of_subset_of_nonneg
        (fun i hi => (mem_filter_univ i).2 (mem_free.1 hi).1) fun _ _ _ => hg _)) n.cast_nonneg)
      (div_nonneg (h0 l) (Y.vol_nonneg ..)) (div_nonneg (sum_nonneg fun _ _ => hg _) n.cast_nonneg)
  --> ⊢ ∑ l, (θ * ↑N)⁻¹ * ((∑ i with ω.1 i = l.1, g' i) / ↑n) ≤ (∑ u, g' u) / (↑n * θ)
  simp only [← mul_sum, ← sum_div, Fintype.sum_prod_type_right, sum_fiberwise, Fin.sum_const, nsmul_eq_mul]
  --> ⊢ (θ * ↑N)⁻¹ * ((↑N * ∑ i, g' i) / ↑n) ≤ (∑ i, g' i) / (↑n * θ)
  exact le_of_eq (by field_simp)

theorem null_spec (Y : Sys D.π (D.ens E 0)) (hv : E.Valid D.π) (hN : 0 < N) (hΔ : 0 < Δ) (hζ : 0 ≤ ζ)
    (h0 : E.IsNull D.π D.c Δ nc ζ) :
    (∀ a b, ∑ k, D.ens E 0 k * k.onRoad a (fun _ _ _ => b) = (1 - D.η) * a / 2 + nc * (Δ * b) / 2) ∧
    ∃ cell : Fin nc → V, (∀ i, D.c (cell i) = (i + 1 / 2) * Δ) ∧
    ∃ θ > 0, 1 - (ζ + nc * Δ / N) ≤ θ ∧ ∀ n (ω : D.Cf n) (φ : _ → V → ℝ), (∀ e v, 0 ≤ φ e v) →
      ∑ k, D.ens E 0 k * Y.ports k ω (toll φ) ≤ (∑ i, Δ * ∑ e, φ e (cell i)) / (n ^ 2 * θ ^ 2) := by
  obtain ⟨cell, e, hc, he, h1, hE⟩ := h0
  --> cell : Fin nc → V;  e : S × Fin N → ℝ;  hc : ∀ (i : Fin nc), D.c (cell i) = (↑↑i + 1 / 2) * Δ
  --> he : ∀ (l : S × Fin N), e l ∈ Set.Icc 0 ((1 + ζ) * D.π l.1 / ↑N);  h1 : ∑ l, e l = 1
  --> hE : ∀ (v : V) (l l' : S × Fin N), E v l l' = ∑ i with cell i = v, Δ * (e l * e l')
  replace hE (v l l') : E v l l' = ∑ i with cell i = v, Δ * (e l * e l') := by convert hE v l l'
  have h2 (f : V → _ → _ → ℝ) : ∑ v, ∑ l, ∑ l', E v l l' * f v l l' =
      ∑ i, Δ * ∑ l, e l * ∑ l', e l' * f (cell i) l l' := by
    rw [← sum_fiberwise' _ cell fun v => Δ * ∑ l, e l * ∑ l', e l' * f v l l']
    --> ⊢ ∑ v, ∑ l, ∑ l', E v l l' * f v l l' = ∑ j, ∑ i with cell i = j, Δ * ∑ l, e l * ∑ l', e l' * f j l l'
    simp only [hE, sum_const, nsmul_eq_mul, mul_sum, mul_assoc]
  have h3 (l) : E.load l = nc * (Δ * e l) := by
    rw [Ens.load, sum_comm]
    --> ⊢ ∑ y, ∑ x, E x l y = ↑nc * (Δ * e l)
    simp only [hE, sum_fiberwise, Fin.sum_const, nsmul_eq_mul]
    --> ⊢ ∑ x, ↑nc * (Δ * (e l * e x)) = ↑nc * (Δ * e l)
    simp only [← mul_sum, h1, mul_one]
  obtain ⟨t, ht, h4⟩ := hv.load_le
  --> t : ℝ;  ht : t > 0;  h4 : ∀ (l : S × Fin N), E.load l ≤ (1 - t) * D.π l.1
  have hz : 0 < 1 + ζ := by positivity
  obtain ⟨θ, hθ, h5, h6⟩ : ∃ θ > 0, 1 - (ζ + nc * Δ / N) ≤ θ ∧ ∀ l, θ * N * e l ≤ Y.vol l.1 {some l.2} := by
    refine ⟨_, lt_max_of_lt_right (div_pos ht hz), le_max_left _ _, fun l => ?_⟩
    --> l : S × Fin N  ⊢ max (1 - (ζ + ↑nc * Δ / ↑N)) (t / (1 + ζ)) * ↑N * e l ≤ Y.vol l.1 {some l.2}
    have h5 := (le_div_iff₀ (by positivity)).1 (he l).2
    --> h5 : e l * ↑N ≤ (1 + ζ) * D.π l.1
    rcases (Y.good.pos l.1).eq_or_lt with h | h
    --> h : 0 = D.π l.1
    · simpa [show e l = 0 by simpa [← h] using he l] using Y.vol_nonneg _ _
    --> h : 0 < D.π l.1
    rw [Y.vol_single (l := (l.1, _)) h, D.room_road hv, mul_assoc, max_mul_of_nonneg _ _ (mul_nonneg (by positivity) (he l).1)]
    --> ⊢ max ((1 - (ζ + ↑nc * Δ / ↑N)) * (↑N * e l)) (t / (1 + ζ) * (↑N * e l)) ≤ D.π l.1 - E.load (l.1, l.2)
    refine max_le (le_of_mul_le_mul_left ?_ hz) (le_of_mul_le_mul_left ?_ hz)
    --> ⊢ (1 + ζ) * ((1 - (ζ + ↑nc * Δ / ↑N)) * (↑N * e l)) ≤ (1 + ζ) * (D.π l.1 - E.load (l.1, l.2))
    · linear_combination (norm := (field_simp; ring_nf; rfl)) h5 + (1 + ζ) * h3 l + N * ζ ^ 2 * (he l).1
    --> ⊢ (1 + ζ) * (t / (1 + ζ) * (↑N * e l)) ≤ (1 + ζ) * (D.π l.1 - E.load (l.1, l.2))
    · linear_combination (norm := (field_simp; ring_nf; rfl)) t * h5 + (1 + ζ) * h4 l
  refine ⟨fun a b => by rw [sum_dens, h2]; /-> a b : ℝ  ⊢ (long) -/ simp [Item.onRoad, ← sum_mul, h1, junk, Plan.tag, D.π_sum],
    cell, hc, θ, hθ, h5, fun n ω φ hφ => ?_⟩
  --> n : ℕ;  ω : D.Cf n;  φ : Sym2 (Fin n) → V → ℝ;  hφ : ∀ (e : Sym2 (Fin n)) (v : V), 0 ≤ φ e v
  simp only [sum_dens, h2, ports, toll, Item.onRoad, Y.lin_port.zero, mul_zero, sum_const_zero, zero_add, zero_div,
    sum_div]
  --> ⊢ ∑ i, (Δ * ∑ l, e l * ∑ l', e l' * Y.port (l.1, some l.2) ω fun h => Y.port (l'.1, some l'.2) ω fun h' => φ s(h.1, h'.1) (cell i)) / 2 ≤ ∑ i, (Δ * ∑ e, φ e (cell i)) / (↑n ^ 2 * θ ^ 2)
  refine sum_le_sum fun i _ => ?_
  --> i : Fin nc;  x✝ : i ∈ univ
  --> ⊢ (Δ * ∑ l, e l * ∑ l', e l' * Y.port (l.1, some l.2) ω fun h => Y.port (l'.1, some l'.2) ω fun h' => φ s(h.1, h'.1) (cell i)) / 2 ≤ (Δ * ∑ e, φ e (cell i)) / (↑n ^ 2 * θ ^ 2)
  have := fun {g g'} => Y.any_le (ω := ω) (g := g) (g' := g') hN hθ (fun l => (he l).1) h6
  --> this : ∀ {g g' : Fin n → ℝ}, (∀ (u : Fin n), g u ≤ g' u) → (∀ (u : Fin n), 0 ≤ g' u) → Y.any e ω g ≤ (∑ u, g' u) / (↑n * θ)
  rw [div_le_iff₀ two_pos]
  --> ⊢ (Δ * ∑ l, e l * ∑ l', e l' * Y.port (l.1, some l.2) ω fun h => Y.port (l'.1, some l'.2) ω fun h' => φ s(h.1, h'.1) (cell i)) ≤ (Δ * ∑ e, φ e (cell i)) / (↑n ^ 2 * θ ^ 2) * 2
  refine le_of_eq_of_le ?_ <|
    (mul_le_mul_of_nonneg_left (this (fun u => this (fun _ => le_rfl) fun u' => hφ s(u, u') (cell i))
      fun _ => div_nonneg (sum_nonneg fun _ _ => hφ _ _) (by positivity)) hΔ.le).trans ?_
  --> ⊢ … = Δ * Y.any e ω fun u => Y.any e ω fun u' => φ s(u, u') (cell i)
  · simp only [any, port, Y.lin_star.sum, Y.lin_star.mul]
  --> ⊢ Δ * ((∑ u, (∑ u_1, φ s(u, u_1) (cell i)) / (↑n * θ)) / (↑n * θ)) ≤ …
  grw [← sum_div, sum_sym fun e => hφ e (cell i)]
  --> ⊢ Δ * ((2 * ∑ e, φ e (cell i)) / (↑n * θ) / (↑n * θ)) ≤ (Δ * ∑ e, φ e (cell i)) / (↑n ^ 2 * θ ^ 2) * 2
  exact le_of_eq (by ring)

end Sys

theorem Bound.null (h : Bound (D.ens E 0) a) (hE : E.Valid D.π) (hN : 0 < N)
    (hΔ : 0 < Δ) (hζ : 0 ≤ ζ) (hε : 0 < ε) (h0 : E.IsNull D.π D.c Δ nc ζ) : ∀ᶠ m in atTop, ∀ n, m = 2 * n →
    meanSoft (nc * Δ) D.lam n ≤ a + 4 * D.lam * (nc * Δ) * (ζ + nc * Δ / N) + D.η * D.lam + 2 * ε := by
  refine (D.good hE unitInterval.zero_mem).eventually fun Y => ?_
  --> Y : Sys D.π (D.ens E 0)
  --> ⊢ ∀ᶠ (n : ℕ) in ↑Y.F, ∀ (n_1 : ℕ), n = 2 * n_1 → meanSoft (↑nc * Δ) D.lam n_1 ≤ …
  obtain ⟨hL, cell, hc, θ, hθ, hx, H⟩ := Y.null_spec hE hN hΔ hζ h0
  --> hL : ∀ (a b : ℝ), ∑ k, D.ens E 0 k * Item.onRoad a (fun x x_1 x_2 => b) k = (1 - D.η) * a / 2 + ↑nc * (Δ * b) / 2
  --> cell : Fin nc → V;  hc : ∀ (i : Fin nc), D.c (cell i) = (↑↑i + 1 / 2) * Δ;  θ : ℝ;  hθ : θ > 0
  --> hx : 1 - (ζ + ↑nc * Δ / ↑N) ≤ θ
  --> H : ∀ (n : ℕ) (ω : D.Cf n) (φ : Sym2 (Fin n) → V → ℝ), (∀ (e : Sym2 (Fin n)) (v : V), 0 ≤ φ e v) → ∑ k, D.ens E 0 k * Y.ports k ω (toll φ) ≤ (∑ i, Δ * ∑ e, φ e (cell i)) / (↑n ^ 2 * θ ^ 2)
  choose γ hγ hyb using hybrid hΔ.le hc
  --> γ : (n : ℕ) → Finset (D.It (Half N n)) → Sym2 (Fin n) → V → ℝ
  --> hγ : ∀ (n : ℕ) (G : Finset (D.It (Half N n))) (e : Sym2 (Fin n)) (v : V), 0 ≤ γ n G e v ∧ γ n G e v ≤ 2 * D.lam
  --> hyb : ∀ (n : ℕ), ↑nc * Δ < ↑n → ∀ (G : Finset (D.It (Half N n))), avg (↑nc * Δ) univ (D.vis ({x ∈ G | pair x = none})) - D.best (D.vis G) 0 ≤ ∑ x ∈ G, toll (fun e v => γ n (G.erase x) e v + (2 * D.lam + ‖D.c‖) * odd (G.erase x) e v) x - (↑n)⁻¹ * ∑ e, ∑ i, Δ * γ n G e (cell i)
  have := D.lam_pos
  --> this : 0 < D.lam
  have hK : 0 ≤ 2 * D.lam + ‖D.c‖ := by positivity
  have hz : 0 ≤ ζ + nc * Δ / N := by positivity
  generalize 2 * D.lam + ‖D.c‖ = K, ζ + nc * Δ / N = z at *
  --> K z : ℝ;  hx : 1 - z ≤ θ
  --> hyb : ∀ (n : ℕ), ↑nc * Δ < ↑n → ∀ (G : Finset (D.It (Half N n))), … ≤ ∑ x ∈ G, toll (fun e v => γ n (G.erase x) e v + K * odd (G.erase x) e v) x - …
  --> hK : 0 ≤ K;  hz : 0 ≤ z
  --> ⊢ ∀ᶠ (n : ℕ) in ↑Y.F, ∀ (n_1 : ℕ), n = 2 * n_1 → meanSoft (↑nc * Δ) D.lam n_1 ≤ a + 4 * D.lam * (↑nc * Δ) * z + D.η * D.lam + 2 * ε
  have ho {n} (G : Finset (D.It (Half N n))) (e v) : 0 ≤ odd G e v := ite_nonneg zero_le_one le_rfl
  have := Y.sum_items_le (C := 2 * D.lam + |K| * 1 + |8 * D.lam * z|)
    (F := fun n G => toll fun e v => γ n G e v + K * odd G e v - 8 * D.lam * z) (fun n G x => by
      --> n : ℕ;  G : Gr ((Bool ⊕ D.Z) × D.X.Seed) (Option V) N n;  x : D.It (Half N n)
      --> ⊢ |toll (fun e v => γ n G e v + K * odd G e v - 8 * D.lam * z) x| ≤ 2 * D.lam + |K| * 1 + |8 * D.lam * z|
      unfold toll Item.onRoad
      --> ⊢ |match x with | Item.edge (some v) h h' => (fun v h h' => … s(h.1, h'.1) v) v h h' | x => 0| ≤ …
      split
      --> x✝ : Item ((Bool ⊕ D.Z) × D.X.Seed) (Option V) (Half N n);  v✝ : V;  h✝ h'✝ : Half N n
      --> ⊢ |… v✝ h✝ h'✝| ≤ …
      · exact bd_sub (bd_add ((abs_of_nonneg (hγ ..).1).trans_le (hγ ..).2) (bd_mul le_rfl (bd_ite abs_one.le))) le_rfl
      --> x✝¹ : Item ((Bool ⊕ D.Z) × D.X.Seed) (Option V) (Half N n)
      --> x✝ : ∀ (v : V) (h h' : Half N n), x = Item.edge (some v) h h' → False
      --> ⊢ |0| ≤ 2 * D.lam + |K| * 1 + |8 * D.lam * z|
      · rw [abs_zero]; /-> ⊢ 0 ≤ 2 * D.lam + |K| * 1 + |8 * D.lam * z| -/ positivity)
    (fun n ω => (∑ i, Δ * ∑ e, γ n ω.2 e (cell i)) / n ^ 2) (Item.onRoad (-2 * D.lam) fun _ _ _ => 8 * D.lam * z)
    (nc * Δ * K * (N + 2) / θ ^ 2) hε fun n hn ω hω => ?_
  --> this : ∀ᶠ (n : ℕ) in ↑Y.F, (ex D.π (D.ens E 0) fun ω => (∑ x ∈ ω.2, (toll (fun e v => γ n (erase ω.2 x) e v + K * odd (erase ω.2 x) e v - 8 * D.lam * z) x + Item.onRoad (-2 * D.lam) (fun x x_1 x_2 => 8 * D.lam * z) (kind ω.1 x))) / ↑n - (∑ i, Δ * ∑ e, γ n ω.2 e (cell i)) / ↑n ^ 2) ≤ ∑ k, D.ens E 0 k * Item.onRoad (-2 * D.lam) (fun x x_1 x_2 => 8 * D.lam * z) k + ε
  · filter_upwards [this, Y.le (eventually_gt_atTop 0),
      Y.le (tendsto_natCast_atTop_atTop.eventually_gt_atTop (nc * Δ)), Y.le (h ε hε)]
    rintro _ h1 hn h2 h3 n rfl
    --> n : ℕ
    --> h1 : (ex D.π (D.ens E 0) fun ω => (∑ x ∈ ω.2, (toll (fun e v => γ (2 * n) (erase ω.2 x) e v + K * odd (erase ω.2 x) e v - 8 * D.lam * z) x + Item.onRoad (-2 * D.lam) (fun x x_1 x_2 => 8 * D.lam * z) (kind ω.1 x))) / ↑(2 * n) - (∑ i, Δ * ∑ e, γ (2 * n) ω.2 e (cell i)) / ↑(2 * n) ^ 2) ≤ ∑ k, D.ens E 0 k * Item.onRoad (-2 * D.lam) (fun x x_1 x_2 => 8 * D.lam * z) k + ε
    --> hn : 0 < 2 * n;  h2 : ↑nc * Δ < ↑(2 * n)
    --> h3 : (ex D.π (D.ens E 0) fun ω => D.best (D.vis ω.2) 0) / ↑(2 * n) ≤ a + ε
    --> ⊢ meanSoft (↑nc * Δ) D.lam n ≤ a + 4 * D.lam * (↑nc * Δ) * z + D.η * D.lam + 2 * ε
    replace hn : 0 < n := by omega
    have h4 := Y.good.mass_le (n := 2 * n) (sub_nonneg.2 (soft_le (D := D) hn (nc * Δ)))
    --> h4 : (ex D.π (D.ens E 0) fun x => D.lam - meanSoft (↑nc * Δ) D.lam n) ≤ D.lam - meanSoft (↑nc * Δ) D.lam n
    replace h1 := le_trans (Y.good.mono (f := fun ω =>
      meanSoft (nc * Δ) D.lam n - D.lam - (2 * n : ℝ)⁻¹ * D.best (D.vis ω.2) 0) fun ω hω => by
        --> ω : Conf S ((Bool ⊕ D.Z) × D.X.Seed) (Option V) N (2 * n);  hω : Ok D.π (D.ens E 0) ω
        --> ⊢ meanSoft (↑nc * Δ) D.lam n - D.lam - (2 * ↑n)⁻¹ * D.best (D.vis ω.2) 0 ≤ (∑ x ∈ ω.2, (toll (fun e v => γ (2 * n) (erase ω.2 x) e v + K * odd (erase ω.2 x) e v - 8 * D.lam * z) x + Item.onRoad (-2 * D.lam) (fun x x_1 x_2 => 8 * D.lam * z) (kind ω.1 x))) / ↑(2 * n) - (∑ i, Δ * ∑ e, γ (2 * n) ω.2 e (cell i)) / ↑(2 * n) ^ 2
        have g1 := hyb _ h2 ω.2
        --> g1 : avg (↑nc * Δ) univ (D.vis ({x ∈ ω.2 | pair x = none})) - D.best (D.vis ω.2) 0 ≤ ∑ x ∈ ω.2, toll (fun e v => γ (2 * n) (erase ω.2 x) e v + K * odd (erase ω.2 x) e v) x - (↑(2 * n))⁻¹ * ∑ e, ∑ i, Δ * γ (2 * n) ω.2 e (cell i)
        have g2 := soft_le_avg (L := nc * Δ) hn (Multiset.nodup_of_le
          (sum_le_sum_of_subset (filter_subset (pair · = none) _)) hω.1) fun ⟨x, hx⟩ => by
            --> x✝ : ↥({x ∈ ω.2 | pair x = none});  x : D.It (Half N (2 * n));  hx : x ∈ {x ∈ ω.2 | pair x = none}
            --> ⊢ ∃ f, ↑⟨x, hx⟩ = Item.edge none (f false, none) (f true, none)
            have ⟨g, g'⟩ := (mem_filter.1 hx).imp_left (hω.ne x)
            --> g : D.ens E 0 (kind ω.1 x) ≠ 0;  g' : pair x = none
            rcases x with ⟨⟨_ | _, _⟩, i, _ | _⟩ | ⟨_ | v, ⟨i, _ | _⟩, j, _ | _⟩ <;> cases g' <;>
              simp [kind, lab, Setup.dens, junk, Plan.tag] at g
            --> i j : Fin (2 * n);  hx : Item.edge none (i, none) (j, none) ∈ {x ∈ ω.2 | pair x = none}
            --> g : ω.1 j = D.opp (ω.1 i) ∧ ¬D.π (ω.1 i) = 0 ∧ ¬1 - D.η = 0
            --> ⊢ ∃ f, ↑⟨Item.edge none (i, none) (j, none), hx⟩ = Item.edge none (f false, none) (f true, none)
            exact ⟨(bif · then j else i), rfl⟩
        --> g2 : 2 * ↑n * meanSoft (↑nc * Δ) D.lam n ≤ avg (↑nc * Δ) univ (D.vis ({x ∈ ω.2 | pair x = none})) + (↑n - ↑(#({x ∈ ω.2 | pair x = none}))) * (D.lam * 2)
        have g3 (φ : _ → _ → ℝ) (a b) (x : D.It _) : toll (φ · · - b) x + (kind ω.1 x).onRoad a (fun _ _ _ => b) =
            toll φ x + if pair x = none then a else 0 := by
          rcases x with _ | ⟨_ | _⟩ <;> simp [toll, pair, kind, Item.onRoad]
        --> g3 : ∀ (φ : Sym2 (Fin (2 * n)) → V → ℝ) (a b : ℝ) (x : D.It (Half N (2 * n))), toll (fun x1 x2 => φ x1 x2 - b) x + Item.onRoad a (fun x x_1 x_2 => b) (kind ω.1 x) = toll φ x + if pair x = none then a else 0
        rw [sum_comm] at g1
        --> g1 : … ≤ … - (↑(2 * n))⁻¹ * ∑ y, ∑ x, Δ * γ (2 * n) ω.2 x (cell y)
        simp only [g3, sum_add_distrib, ← sum_filter, sum_const, nsmul_eq_mul, ← mul_sum] at g1 ⊢
        --> g1 : … ≤ … - (↑(2 * n))⁻¹ * (Δ * ∑ i, ∑ i_1, γ (2 * n) ω.2 i_1 (cell i))
        --> ⊢ … ≤ (∑ x ∈ ω.2, toll (fun x1 x2 => γ (2 * n) (erase ω.2 x) x1 x2 + K * odd (erase ω.2 x) x1 x2) x + ↑(#({a ∈ ω.2 | pair a = none})) * (-2 * D.lam)) / ↑(2 * n) - (Δ * ∑ i, ∑ e, γ (2 * n) ω.2 e (cell i)) / ↑(2 * n) ^ 2
        generalize ω.2.sum (M := ℝ) _ = a at g1 ⊢
        --> h : Bound (D.ens E 0) a✝;  h3 : (ex D.π (D.ens E 0) fun ω => D.best (D.vis ω.2) 0) / ↑(2 * n) ≤ a✝ + ε
        --> g1 : avg (↑nc * Δ) univ (D.vis ({x ∈ ω.2 | pair x = none})) - D.best (D.vis ω.2) 0 ≤ a - (↑(2 * n))⁻¹ * (Δ * ∑ i, ∑ i_1, γ (2 * n) ω.2 i_1 (cell i))
        --> ⊢ … ≤ (a + …) / ↑(2 * n) - …
        linear_combination (norm := (push_cast; field_simp; ring_nf; rfl)) (g1 + g2) / (2 * n : ℝ)) h1
    --> h1 : (ex D.π (D.ens E 0) fun ω => meanSoft (↑nc * Δ) D.lam n - D.lam - (2 * ↑n)⁻¹ * D.best (D.vis ω.2) 0) ≤ …
    simp only [ex_sub, ex_mul, hL] at h1 h4
    --> h1 : (((ex D.π (D.ens E 0) fun ω => meanSoft (↑nc * Δ) D.lam n) - ex D.π (D.ens E 0) fun ω => D.lam) - (2 * ↑n)⁻¹ * ex D.π (D.ens E 0) fun ω => D.best (D.vis ω.2) 0) ≤ (1 - D.η) * (-2 * D.lam) / 2 + ↑nc * (Δ * (8 * D.lam * z)) / 2 + ε
    --> h4 : ((ex D.π (D.ens E 0) fun ω => D.lam) - ex D.π (D.ens E 0) fun ω => meanSoft (↑nc * Δ) D.lam n) ≤ D.lam - meanSoft (↑nc * Δ) D.lam n
    push_cast at h3
    --> h3 : (ex D.π (D.ens E 0) fun ω => D.best (D.vis ω.2) 0) / (2 * ↑n) ≤ a + ε
    linear_combination h1 + h3 + h4
  --> n : ℕ;  hn : n > 0;  ω : Conf S ((Bool ⊕ D.Z) × D.X.Seed) (Option V) N n;  hω : Ok D.π (D.ens E 0) ω
  --> ⊢ ∑ k, D.ens E 0 k * Y.ports k ω (toll fun e v => γ n ω.2 e v + K * odd ω.2 e v - 8 * D.lam * z) ≤ (∑ i, Δ * ∑ e, γ n ω.2 e (cell i)) / ↑n ^ 2 + ↑nc * Δ * K * (↑N + 2) / θ ^ 2 / ↑n
  refine le_trans (sum_le_sum fun k _ => mul_le_mul_of_nonneg_left ?_ (Y.good.nonneg k))
    ((H n ω (fun e v => θ ^ 2 * γ n ω.2 e v + K * odd ω.2 e v) fun e v =>
      add_nonneg (mul_nonneg (sq_nonneg θ) (hγ ..).1) (mul_nonneg hK (ho ..))).trans ?_)
  --> k : D.It (S × Slot N);  x✝ : k ∈ univ
  --> ⊢ … ≤ Y.ports k ω (toll fun e v => θ ^ 2 * γ n ω.2 e v + K * odd ω.2 e v)
  · refine Y.lin_ports.mono fun | .tag .. | .edge none .. => le_rfl | .edge (some v) h h' => ?_
    --> v : V;  h h' : Half N n
    --> ⊢ toll (fun e v => …) (Item.edge (some v) h h') ≤ toll (fun e v => …) (Item.edge (some v) h h')
    obtain ⟨h1, h2⟩ := hγ n ω.2 s(h.1, h'.1) v
    --> h1 : 0 ≤ γ n ω.2 s(h.1, h'.1) v;  h2 : γ n ω.2 s(h.1, h'.1) v ≤ 2 * D.lam
    simp only [toll, Item.onRoad]
    --> ⊢ γ n ω.2 s(h.1, h'.1) v + K * odd ω.2 s(h.1, h'.1) v - 8 * D.lam * z ≤ θ ^ 2 * γ n ω.2 s(h.1, h'.1) v + K * odd ω.2 s(h.1, h'.1) v
    linear_combination γ n ω.2 s(h.1, h'.1) v * (sq_nonneg (θ - 1) + 2 * hx) + 2 * z * h2 + 4 * D.lam * hz
  --> ⊢ (∑ i, Δ * ∑ e, (θ ^ 2 * γ n ω.2 e (cell i) + K * odd ω.2 e (cell i))) / (↑n ^ 2 * θ ^ 2) ≤ …
  have (i : _) := sum_odd (v := cell i) hω.1 (by rw [hc]; positivity)
  --> this : ∀ (i : Fin nc), ∑ e, odd ω.2 e (cell i) ≤ ↑(n * (N + 1) + n)
  simp only [sum_add_distrib, ← mul_sum]
  --> ⊢ Δ * (θ ^ 2 * ∑ i, ∑ i_1, γ n ω.2 i_1 (cell i) + K * ∑ i, ∑ i_1, odd ω.2 i_1 (cell i)) / (↑n ^ 2 * θ ^ 2) ≤ (Δ * ∑ i, ∑ e, γ n ω.2 e (cell i)) / ↑n ^ 2 + ↑nc * Δ * K * (↑N + 2) / θ ^ 2 / ↑n
  grw [sum_le_sum fun i _ => this i, Fin.sum_const, nsmul_eq_mul]
  --> ⊢ Δ * (… + K * (↑nc * ↑(n * (N + 1) + n))) / (↑n ^ 2 * θ ^ 2) ≤ …
  exact le_of_eq (by push_cast; /-> ⊢ Δ * (… + K * (↑nc * (↑n * (↑N + 1) + ↑n))) / (↑n ^ 2 * θ ^ 2) = … -/ field)

end GT.Cut

end

section -- Cut.Value



/-! The value of the message passing algorithm bounds the optimum at time `1`. -/

namespace GT.Cut
open Finset Filter Topology Function

noncomputable section

variable {S V O O' : Type} [Fintype S] [Fintype V] [Fintype O] [Fintype O'] {N n r : ℕ} {E : Ens (S × Fin N) V}
  {K : S × Fin N → O → ℝ}

theorem sum_view_one (h : ∀ l, ∑ o, K l o = 1) (π A s) : ∑ o, view π E K A s o = 1 := by
  refine (Fintype.prod_sum fun i (r : Option _) =>
    if i ∈ A then (if r.isNone then 1 else 0) else child π E K (s, i) r).symm.trans (prod_eq_one fun i _ => ?_)
  --> i : Fin N;  x✝ : i ∈ univ
  --> ⊢ (∑ j, if i ∈ A then if j.isNone = true then 1 else 0 else child π E K (s, i) j) = 1
  split_ifs
  --> h✝ : i ∈ A  ⊢ (∑ x, if x.isNone = true then 1 else 0) = 1
  · simp [-sum_boole]
  --> h✝ : i ∉ A  ⊢ ∑ x, child π E K (s, i) x = 1
  simp only [Fintype.sum_option, Fintype.sum_prod_type (α₁ := V), child, sum_comm (γ := O), ← mul_sum, h, mul_one,
    ← sum_div, Ens.load, sub_add_cancel]

namespace Alg

variable {P : Plan S} (X : Alg P N V) (E) (η : ℝ)

/-- A city without a tag acts as if it were pinned off. -/
def get (u : Option ((Bool ⊕ P.Z) × X.Seed)) := u.getD (.inl false, (nonempty_of_sum_ne_zero
  ((X.seed_sum (nonempty_of_sum_ne_zero (P.π_sum.trans_ne one_ne_zero)).choose (.inl false)).trans_ne one_ne_zero)).choose)

def draw (K : S × Fin N → O → ℝ) (A : Finset (Fin N)) (s : S) (g : (Bool ⊕ P.Z) × X.Seed → View N V O → ℝ) : ℝ :=
  ∑ u, X.last η s u * ∑ o, view P.π E K A s o * g (X.get u) o

open Classical in
def flow (K : S × Fin N → O → ℝ) (Φ : X.Seed → Fin N → View N V O → O') (l : S × Fin N) (b : O') : ℝ :=
  X.draw E η K {l.2} l.1 fun u o => if b = Φ u.2 l.2 o then 1 else 0

def law' : ℕ → S × Fin N → X.A × X.A → ℝ
  | 0 => X.flow E η (X.flow E η (fun _ (_ : Unit) => 1) fun ρ j _ => X.init ρ j) fun ρ j o => (X.init ρ j, X.send ρ j o)
  | r + 1 => X.flow E η (law' r) fun ρ j o => (X.send ρ j (o.map Prod.fst), X.send ρ j (o.map Prod.snd))

/-- The mean, over the cities, of a function of the tag and the decision. -/
def avg (r : ℕ) (g : Bool ⊕ P.Z → Bool → ℝ) : ℝ :=
  ∑ s, P.π s * X.draw E η (X.law' E η r) ∅ s fun u o => g u.1 (X.pick u.2 (o.map Prod.fst))

variable {E} {Φ : X.Seed → Fin N → View N V O → O'}

theorem draw_zero (A s g) : X.draw E 0 K A s g =
    ∑ u, P.tag 1 s u * ∑ ρ, X.seed s u ρ * ∑ o, view P.π E K A s o * g (u, ρ) o := by
  simp only [draw, Fintype.sum_option, last, zero_mul, zero_add, sub_zero, one_mul, Fintype.sum_prod_type,
    mul_assoc, ← mul_sum, get, Option.getD_some]

theorem flow_zero : X.flow E 0 K Φ = X.push E K Φ := by
  ext l b
  --> l : S × Fin N;  b : O'  ⊢ flow E X 0 K Φ l b = X.push E K Φ l b
  simp only [flow, draw_zero, push, prior, sum_mul, mul_assoc, mul_sum _ _ (P.tag ..)]
  --> ⊢ ∑ x, ∑ i, P.tag 1 l.1 x * (X.seed l.1 x i * ∑ x_1, view P.π E K {l.2} l.1 x_1 * if b = Φ i l.2 x_1 then 1 else 0) = ∑ ρ, ∑ x, P.tag 1 l.1 x * (X.seed l.1 x ρ * ∑ o, view P.π E K {l.2} l.1 o * if b = Φ ρ l.2 o then 1 else 0)
  exact sum_comm

theorem sum_flow (h : ∀ l, ∑ o, K l o = 1) (l) : ∑ b, X.flow E 0 K Φ l b = 1 := by
  classical
  simp only [flow, draw_zero, sum_comm (γ := O'), ← mul_sum, Fintype.sum_ite_eq', mul_one, sum_view_one h,
    X.seed_sum, P.sum_tag unitInterval.one_mem]

theorem cont_draw {K : ℝ → _ → O → ℝ} (h : ∀ l o, Continuous (K · l o)) {A s g} :
    Continuous fun η => X.draw E η (K η) A s g :=
  continuous_finsetSum _ fun u _ => .fun_mul (by cases u <;> simp only [last] <;> fun_prop) <|
    continuous_finsetSum _ fun o _ => .mul_const (continuous_finsetProd _ fun i _ =>
      .if_const _ continuous_const (by cases o i <;> simp only [child] <;> fun_prop)) _

theorem cont_flow {K : ℝ → _ → O → ℝ} (h : ∀ l o, Continuous (K · l o)) (l b) :
    Continuous fun η => X.flow E η (K η) Φ l b := X.cont_draw h

theorem law_spec : ∀ r, X.law' E 0 r = X.law E r ∧ (∀ l, ∑ a, X.law' E 0 r l a = 1) ∧
    ∀ l a, Continuous (X.law' E · r l a)
  | 0 => by
    --> ⊢ law' E X 0 0 = X.law E 0 ∧ (∀ (l : S × Fin N), ∑ a, law' E X 0 0 l a = 1) ∧ ∀ (l : S × Fin N) (a : X.A × X.A), Continuous fun x => law' E X x 0 l a
    have (_ : S × Fin N) : ∑ _ : Unit, (1 : ℝ) = 1 := by simp
    --> this : ∀ (x : S × Fin N), ∑ x, 1 = 1
    unfold law'
    refine ⟨?_, X.sum_flow (X.sum_flow this), X.cont_flow (X.cont_flow fun _ _ => continuous_const)⟩
    --> ⊢ (flow E X 0 (flow E X 0 (fun x x_1 => 1) fun ρ j x => X.init ρ j) fun ρ j o => (X.init ρ j, X.send ρ j o)) = X.law E 0
    simp only [law, flow_zero]
    --> ⊢ (X.push E (X.push E (fun x x_1 => 1) fun ρ j x => X.init ρ j) …) = X.push E (fun l a => ∑ ρ, X.prior l.1 ρ * if a = X.init ρ l.2 then 1 else 0) fun ρ j o => (X.init ρ j, X.send ρ j o)
    congr! 3
    --> x✝¹ : S × Fin N;  x✝ : X.A
    --> ⊢ X.push E (fun x x_1 => 1) (fun ρ j x => X.init ρ j) x✝¹ x✝ = ∑ ρ, X.prior x✝¹.1 ρ * if x✝ = X.init ρ x✝¹.2 then 1 else 0
    simp only [push, ← sum_mul, sum_view_one this, one_mul]
  | r + 1 => have ⟨a, b, c⟩ := law_spec r
    ⟨by rw [law', a, flow_zero, law], X.sum_flow b, by unfold law'; /-> ⊢ ∀ (l : S × Fin N) (a : X.A × X.A), Continuous fun x => flow E X x (law' E X x r) (fun ρ j o => (X.send ρ j (View.map Prod.fst o), X.send ρ j (View.map Prod.snd o))) l a -/ exact X.cont_flow c⟩

theorem avg_on : X.avg E 0 r (fun _ b => b.toNat) = ∑ u, X.excess E r u + 1 / 2 := by
  have (b : Bool) : ((!b).toNat : ℝ) = 1 - b.toNat := by cases b <;> simp
  have h := P.opp_opp.bijective.sum_comp fun s => P.π s * (P.pick s).toNat
  --> h : ∑ i, P.π (P.opp i) * ↑(P.pick (P.opp i)).toNat = ∑ i, P.π i * ↑(P.pick i).toNat
  simp only [P.π_opp, P.pick_opp, this, mul_one_sub, sum_sub_distrib, P.π_sum] at h
  --> h : 1 - ∑ x, P.π x * ↑(P.pick x).toNat = ∑ i, P.π i * ↑(P.pick i).toNat
  simp only [avg, draw_zero, (X.law_spec r).1, excess, sum_comm (γ := _ ⊕ _), mul_assoc, ← mul_sum, mul_sub,
    sum_sub_distrib, ← sum_mul, P.sum_tag unitInterval.one_mem, one_mul]
  --> ⊢ ∑ x, P.π x * ∑ x_1, P.tag 1 x x_1 * ∑ x_2, X.seed x x_1 x_2 * ∑ x_3, view P.π E (X.law E r) ∅ x x_3 * ↑(X.pick x_2 (View.map Prod.fst x_3)).toNat = ∑ x, P.π x * ∑ i, P.tag 1 x i * ∑ ρ, X.seed x i ρ * ∑ o, view P.π E (X.law E r) ∅ x o * ↑(X.pick ρ (View.map Prod.fst o)).toNat - ∑ x, P.π x * ↑(P.pick x).toNat + 1 / 2
  linear_combination -h / 2

end Alg

namespace Setup

variable [DecidableEq S] [DecidableEq V] (D : Setup S V N)

def obs (u u' : Bool ⊕ D.Z) (b : Bool) : ℝ := if u = u' then b.toNat - u.elim (·.toNat) D.rate else 0

def value (E : Ens (S × Fin N) V) (r : ℕ) (η : ℝ) : ℝ :=
  (∑ v, ∑ l, ∑ l', E v l l' * ∑ a, ∑ a', D.X.law' E η r l a * D.X.law' E η r l' a' *
    if D.X.want v a.2 a'.1 ∧ D.X.want v a'.2 a.1 then D.c v - 2 * D.lam else 0) / 2 +
    2 * D.lam * (D.X.avg E η r (fun _ b => b.toNat) + ∑ u, |D.X.avg E η r (D.obs u)|)

theorem avg_obs (u) : D.X.avg E 0 r (D.obs u) = D.X.excess E r u := by
  obtain ⟨h1, h2, -⟩ := D.X.law_spec (E := E) r
  --> h1 : Alg.law' E D.X 0 r = D.X.law E r;  h2 : ∀ (l : S × Fin N), ∑ a, Alg.law' E D.X 0 r l a = 1
  simp only [Alg.avg, Alg.draw_zero, obs, mul_ite, mul_zero, sum_ite_irrel, sum_const_zero, Fintype.sum_ite_eq,
    Alg.excess, ← h1, mul_sub, sum_sub_distrib, ← sum_mul, sum_view_one h2, one_mul, D.X.seed_sum, ← mul_assoc,
    sub_right_inj]
  --> ⊢ (∑ i, D.π i * D.tag 1 i u) * Sum.elim (fun x => ↑x.toNat) D.rate u = ∑ x, D.π x * D.tag 1 x u * ↑(D.pick x).toNat
  rcases u with x | z
  --> x : Bool
  --> ⊢ (∑ i, D.π i * D.tag 1 i (Sum.inl x)) * Sum.elim (fun x => ↑x.toNat) D.rate (Sum.inl x) = ∑ x_1, D.π x_1 * D.tag 1 x_1 (Sum.inl x) * ↑(D.pick x_1).toNat
  · simp +contextual [Plan.tag, sum_mul]
  --> z : D.Z
  --> ⊢ (∑ i, D.π i * D.tag 1 i (Sum.inr z)) * Sum.elim (fun x => ↑x.toNat) D.rate (Sum.inr z) = ∑ x, D.π x * D.tag 1 x (Sum.inr z) * ↑(D.pick x).toNat
  simp only [Plan.tag, mul_left_comm _ (_ / _), mul_assoc (_ / _), ← mul_sum]
  --> ⊢ (∫ (τ : ℝ) in 0..1, D.w τ z) / 2 * ((∑ i, D.π i * D.lik z i) * …) = (∫ (τ : ℝ) in 0..1, D.w τ z) / 2 * ∑ i, D.π i * D.lik z i * ↑(D.pick i).toNat
  exact congrArg _ <| mul_div_cancel_of_imp' fun h => by
    --> h : ∑ i, D.π i * D.lik z i = 0  ⊢ ∑ s, D.π s * D.lik z s * ↑(D.pick s).toNat = 0
    simp [(sum_eq_zero_iff_of_nonneg fun s _ => D.joint_nonneg z s).1 h]

theorem tendsto_value (E r) : Tendsto (D.value E r) (𝓝 0) (𝓝 (D.X.value E D.lam D.c r)) := by
  have h := (D.X.law_spec (E := E) r).2.2
  --> h : ∀ (l : S × Fin N) (a : D.X.A × D.X.A), Continuous fun x => Alg.law' E D.X x r l a
  have (g : _) : Continuous (D.X.avg E · r g) := continuous_finsetSum _ fun _ _ => (D.X.cont_draw h).const_mul _
  refine Continuous.tendsto' (by unfold value; fun_prop) _ _ ?_
  --> ⊢ D.value E r 0 = D.X.value E D.lam D.c r
  have (x : ℝ) : |x| = 2 * max 0 x - x := by clear * -; grind
  simp only [value, Alg.value, avg_obs, Alg.avg_on, (D.X.law_spec r).1, this, sum_sub_distrib, ← mul_sum]
  ring

theorem best_tags (u : Fin n → Bool ⊕ D.Z) (y : Fin n → Bool) (a : D.Vec n) (h0 : a.2.2 = 0)
    (h : ∀ i, a.2.1 i ≤ 2 * (y i).toNat) : D.best 0 (∑ i, D.tagVec (u i) i (y i) + a) ≤
      a.1 - D.lam * ∑ i, a.2.1 i + 2 * D.lam * (∑ i, ((y i).toNat : ℝ) + ∑ v, |∑ i, D.obs v (u i) (y i)|) := by
  have e (i) : D.tagVec (u i) i (y i) = (0, fun j => if j = i then 2 * (D.obs (.inl true) (u i) (y i) +
      D.obs (.inl false) (u i) (y i) - (y i).toNat) else 0, fun z => 2 * D.obs (.inr z) (u i) (y i)) := by
    rcases u i with (_ | _) | _ <;> ext <;> simp +contextual [tagVec, obs, need, unit, quota]
  have (i : _) : D.obs (.inl true) (u i) (y i) ≤ 0 ∧ 0 ≤ D.obs (.inl false) (u i) (y i) :=
    ⟨ite_nonpos (by simp [Bool.toNat_le]) le_rfl, ite_nonneg (by simp) le_rfl⟩
  simp only [e, best_zero, len, ← prod_mk_sum, Prod.fst_add, Prod.snd_add, h0, add_zero, Pi.add_apply, Pi.zero_apply,
    Finset.sum_apply, Fintype.sum_ite_eq, ← mul_sum, abs_mul, abs_two, Fintype.sum_sum_type, Fintype.sum_bool]
  --> ⊢ ∑ x, 0 + a.1 + D.lam * (∑ x, |2 * (D.obs (Sum.inl true) (u x) (y x) + D.obs (Sum.inl false) (u x) (y x) - ↑(y x).toNat) + a.2.1 x| + 2 * ∑ i, |∑ i_1, D.obs (Sum.inr i) (u i_1) (y i_1)|) ≤ a.1 - D.lam * ∑ i, a.2.1 i + 2 * D.lam * (∑ i, ↑(y i).toNat + (|∑ i, D.obs (Sum.inl true) (u i) (y i)| + |∑ i, D.obs (Sum.inl false) (u i) (y i)| + ∑ a₂, |∑ i, D.obs (Sum.inr a₂) (u i) (y i)|))
  have := D.lam_pos
  --> this : 0 < D.lam
  grw [← neg_le_abs (∑ i, D.obs (.inl true) _ _), ← le_abs_self (∑ i, D.obs (.inl false) _ _),
    sum_le_sum (f := fun i : Fin n => |2 * _ + a.2.1 i|) (g := fun i => 2 * (D.obs (.inl false) (u i) (y i) -
      D.obs (.inl true) (u i) (y i) + (y i).toNat) - a.2.1 i)]
  --> ⊢ ∑ x, 0 + a.1 + D.lam * (∑ i, (2 * (D.obs (Sum.inl false) (u i) (y i) - D.obs (Sum.inl true) (u i) (y i) + ↑(y i).toNat) - a.2.1 i) + …) ≤ a.1 - D.lam * ∑ i, a.2.1 i + 2 * D.lam * (∑ i, ↑(y i).toNat + (-… + … + …))
  · simp only [sum_sub_distrib, sum_add_distrib, ← mul_sum, sum_const_zero]
    --> ⊢ 0 + a.1 + D.lam * (2 * (∑ x, D.obs (Sum.inl false) (u x) (y x) - ∑ x, D.obs (Sum.inl true) (u x) (y x) + ∑ x, ↑(y x).toNat) - ∑ x, a.2.1 x + …) ≤ a.1 - D.lam * ∑ x, a.2.1 x + 2 * D.lam * (∑ x, ↑(y x).toNat + (-∑ x, D.obs (Sum.inl true) (u x) (y x) + ∑ x, D.obs (Sum.inl false) (u x) (y x) + …))
    exact le_of_eq (by ring)
  --> ⊢ ∀ i ∈ univ, |2 * (D.obs (Sum.inl true) (u i) (y i) + D.obs (Sum.inl false) (u i) (y i) - ↑(y i).toNat) + a.2.1 i| ≤ 2 * (D.obs (Sum.inl false) (u i) (y i) - D.obs (Sum.inl true) (u i) (y i) + ↑(y i).toNat) - a.2.1 i
  refine fun i _ => abs_le.2 ⟨?_, ?_⟩ <;> linarith only [h i, ‹∀ i, _ ∧ _› i]

theorem best_le_obs {ω : D.Cf n} (hω : Ok D.π (D.ens E 1) ω) (y : Fin n → Bool) (W : Half N n → Bool)
    (hW : ∀ i, #{j | W (i, j)} ≤ 2 * (y i).toNat) : D.best (D.vis ω.2) 0 ≤
      ∑ x ∈ ω.2, x.onRoad 0 (fun v h h' => if W h ∧ W h' then D.c v - 2 * D.lam else 0) +
      2 * D.lam * (∑ i, ((y i).toNat : ℝ) + ∑ u, |∑ i, D.obs u (D.X.get (tagOf ω.2 i)).1 (y i)|) := by
  have hk (x) (hx : x ∈ ω.2) : (∃ u i, x = .tag u (i, none)) ∨ ∃ v i j h, x = .edge (some v) (i, some j) h := by
    have := hω.ne x hx
    --> this : D.ens E 1 (kind ω.1 x) ≠ 0
    rcases x with ⟨u, i, _ | _⟩ | ⟨_ | v, ⟨i, _ | _⟩, j, _ | _⟩ <;> simp [kind, lab, Setup.dens, junk, -Prod.exists] at this ⊢
  let f (x) := D.vec x (x.rec (fun _ h => y h.1) fun _ h h' => W h && W h')
  let g (x : D.It (Half N n)) := bif x.fst.2.isSome then f x else 0
  let w (i) (h : Half N n) : ℝ := if i = h.1 then if W h then 1 else 0 else 0
  have h1 (x) (hx : x ∈ ω.2) : (g x).2.2 = 0 ∧ ∑ i, (if x.fst = (i, none) then f x else 0) + g x = f x ∧
      (g x).1 - D.lam * ∑ i, (g x).2.1 i = x.onRoad 0 (fun v h h' => if W h ∧ W h' then D.c v - 2 * D.lam else 0) ∧
      ∀ i, (g x).2.1 i ≤ ((ends x).map (w i)).sum := by
    obtain ⟨u, i, rfl⟩ | ⟨v, i, j, h, rfl⟩ := hk x hx
    --> u : (Bool ⊕ D.Z) × D.X.Seed;  i : Fin n;  hx : Item.tag u (i, none) ∈ ω.2
    --> ⊢ (g (Item.tag u (i, none))).2.2 = 0 ∧ (∑ i_1, if (Item.tag u (i, none)).fst = (i_1, none) then f (Item.tag u (i, none)) else 0) + g (Item.tag u (i, none)) = f (Item.tag u (i, none)) ∧ (g (Item.tag u (i, none))).1 - D.lam * ∑ i_1, (g (Item.tag u (i, none))).2.1 i_1 = Item.onRoad 0 … (Item.tag u (i, none)) ∧ ∀ (i_1 : Fin n), (g (Item.tag u (i, none))).2.1 i_1 ≤ (Multiset.map (w i_1) (ends (Item.tag u (i, none)))).sum
    · simp [g, Item.fst, ends, w, ite_nonneg, Item.onRoad]
    --> v : V;  i : Fin n;  j : Fin N;  h : Half N n;  hx : Item.edge (some v) (i, some j) h ∈ ω.2  ⊢ (long)
    simp [g, f, w, Item.fst, Item.onRoad, vec, edgeVec, ends]
    have (a : _) : (s(i, h.1).toMultiset.count a : ℝ) = (if a = h.1 then 1 else 0) + if a = i then 1 else 0 := by
      rw [show s(i, h.1).toMultiset = i ::ₘ {h.1} from rfl]
      --> ⊢ ↑(Multiset.count a (i ::ₘ {h.1})) = (if a = h.1 then 1 else 0) + if a = i then 1 else 0
      simp [Multiset.count_cons, Multiset.count_singleton]
    cases W h <;> cases W _ <;> simp [road, ite_nonneg, this, sum_add_distrib]
    --> ⊢ D.lam * (1 + 1) = 2 * D.lam
    ring
  have h2 (i) : D.tagVec (D.X.get (tagOf ω.2 i)).1 i (y i) = ∑ x ∈ ω.2, if x.fst = (i, none) then f x else 0 := by
    rw [tagOf, the]
    --> ⊢ D.tagVec (D.X.get (if h : ∃ a, Item.tag a (i, none) ∈ ω.2 then some h.choose else none)).1 i (y i) = …
    split_ifs with h
    --> h : ∃ a, Item.tag a (i, none) ∈ ω.2
    --> ⊢ D.tagVec (D.X.get (some h.choose)).1 i (y i) = ∑ x ∈ ω.2, if x.fst = (i, none) then f x else 0
    · rw [sum_eq_single_of_mem _ h.choose_spec fun x hx e => if_neg fun e' =>
        e (eq_of_ends hω.1 hx h.choose_spec (fst_mem_ends x) (by simp [e', ends]))]
      --> ⊢ … = if (Item.tag h.choose (i, none)).fst = (i, none) then f (Item.tag h.choose (i, none)) else 0
      exact (if_pos rfl).symm
    --> h : ¬∃ a, Item.tag a (i, none) ∈ ω.2
    --> ⊢ D.tagVec (D.X.get none).1 i (y i) = ∑ x ∈ ω.2, if x.fst = (i, none) then f x else 0
    rw [sum_eq_zero fun x hx => if_neg fun e => ?_]
    --> ⊢ D.tagVec (D.X.get none).1 i (y i) = 0
    · ext <;> simp [Alg.get, tagVec, need, unit]
    --> x : Item ((Bool ⊕ D.Z) × D.X.Seed) (Option V) (Half N n);  hx : x ∈ ω.2;  e : x.fst = (i, none)
    --> ⊢ False
    obtain ⟨u, i, rfl⟩ | ⟨v, i, j, h, rfl⟩ := hk x hx <;> cases e
    --> u : (Bool ⊕ D.Z) × D.X.Seed;  hx : Item.tag u (i, none) ∈ ω.2
    exact h ⟨u, hx⟩
  have := D.best_tags (fun i => (D.X.get (tagOf ω.2 i)).1) y (∑ x ∈ ω.2, g x)
  --> this : (∑ x ∈ ω.2, g x).2.2 = 0 → (∀ (i : Fin n), (∑ x ∈ ω.2, g x).2.1 i ≤ 2 * ↑(y i).toNat) → D.best 0 (∑ i, D.tagVec (D.X.get (tagOf ω.2 i)).1 i (y i) + ∑ x ∈ ω.2, g x) ≤ (∑ x ∈ ω.2, g x).1 - D.lam * ∑ i, (∑ x ∈ ω.2, g x).2.1 i + 2 * D.lam * (∑ i, ↑(y i).toNat + ∑ v, |∑ i, D.obs v (D.X.get (tagOf ω.2 i)).1 (y i)|)
  simp only [h2, Prod.fst_sum, Prod.snd_sum, Finset.sum_apply, sum_comm (t := ω.2), mul_sum ω.2,
    ← sum_sub_distrib, ← sum_add_distrib] at this
  --> this : ∑ c ∈ ω.2, (g c).2.2 = 0 → (∀ (i : Fin n), ∑ c ∈ ω.2, (g c).2.1 i ≤ 2 * ↑(y i).toNat) → D.best 0 (∑ x ∈ ω.2, ((∑ x_1, if x.fst = (x_1, none) then f x else 0) + g x)) ≤ ∑ x ∈ ω.2, ((g x).1 - D.lam * ∑ x_1, (g x).2.1 x_1) + …
  simp +contextual only [h1] at this
  --> this : ∑ x ∈ ω.2, 0 = 0 → … → D.best 0 (∑ x ∈ ω.2, f x) ≤ ∑ x ∈ ω.2, Item.onRoad 0 (fun v h h' => if W h = true ∧ W h' = true then D.c v - 2 * D.lam else 0) x + …
  refine le_trans ?_ (this sum_const_zero fun i => ?_)
  --> ⊢ D.best (D.vis ω.2) 0 ≤ D.best 0 (∑ x ∈ ω.2, f x)
  · simpa only [add_zero, vis] using best_le (D := D) (G := 0) (a := 0) _
  --> i : Fin n  ⊢ ∑ c ∈ ω.2, (g c).2.1 i ≤ 2 * ↑(y i).toNat
  grw [sum_le_sum fun x hx => (h1 x hx).2.2.2 i, ← sum_used, ← sum_mk _ hω.1,
    sum_le_univ_sum_of_nonneg fun _ => by positivity, Fintype.sum_prod_type]
  --> ⊢ (∑ x, ∑ y, if i = (x, y).1 then if W (x, y) = true then 1 else 0 else 0) ≤ 2 * ↑(y i).toNat
  simpa [w, -Fintype.sum_option, sum_ite_irrel (i = _)] using Nat.mono_cast (α := ℝ) (hW i)

abbrev Msg (O : Type) := Rule ((Bool ⊕ D.Z) × D.X.Seed) V N (Fin N → O)

def next (Φ : D.X.Seed → Fin N → View N V O → O') (f : D.Msg O) : D.Msg O' :=
  fun n G i k => Φ (D.X.get (tagOf G i)).2 k (look f n G i)

def sent : ℕ → D.Msg D.X.A
  | 0 => D.next (fun ρ j _ => D.X.init ρ j) fun _ _ _ _ => ()
  | r + 1 => D.next D.X.send (sent r)

def both (r : ℕ) : D.Msg (D.X.A × D.X.A) := fun n G i k => (D.sent r n G i k, D.sent (r + 1) n G i k)

theorem look_both (G i) : (look (D.both r) n G i).map Prod.fst = look (D.sent r) n G i ∧
    (look (D.both r) n G i).map Prod.snd = look (D.sent (r + 1)) n G i :=
  ⟨funext fun _ => Option.map_map .., funext fun _ => Option.map_map ..⟩

def wants (r : ℕ) (G : Finset (D.It (Half N n))) (h : Half N n) : Bool :=
  h.2.any fun j => (look (D.sent r) n G h.1 j).any fun x =>
    D.X.want x.1 (D.X.send (D.X.get (tagOf G h.1)).2 j (update (look (D.sent r) n G h.1) j none)) x.2

theorem wants_arc {G i j k} (h : (i, some k) ∉ used G) (hj : j ≠ i) (d v k') :
    D.wants r (insert (arc d (some v) (i, some k) (j, some k')) G) (i, some k) =
      D.X.want v (D.both r n G i k).2 (D.both r n (del G i) j k').1 := by
  simp only [wants, Option.any_some, look_arc h hj, tagOf_arc, update_self, update_idem]
  --> ⊢ D.X.want v (D.X.send (D.X.get (tagOf G i)).2 k (update (look (D.sent r) n G i) k none)) (D.sent r n (del G i) j k') = …
  rw [← look_free (f := D.sent r) h, update_eq_self]
  --> ⊢ D.X.want v (D.X.send (D.X.get (tagOf G i)).2 k (look (D.sent r) n G i)) (D.sent r n (del G i) j k') = …
  rfl

variable {D} (Y : Sys D.π (D.ens E 1)) (hE : E.Valid D.π)
include hE

theorem has_next {f} (h : Local f ∧ HasLaw Y f K) (Φ : _ → _ → _ → O') :
    Local (D.next Φ f) ∧ HasLaw Y (D.next Φ f) (D.X.flow E D.η K Φ) := by
  classical
  refine ⟨h.1.see.map fun p k => Φ (D.X.get p.1).2 k p.2, fun l hl C g hg => .trans ?_ <| sum_congr rfl fun b _ =>
    conv_see hE h.1 h.2 hl {l.2} (fun p => if b = Φ (D.X.get p.1).2 l.2 p.2 then 1 else 0) (hg · · b)⟩
  --> l : S × Fin N;  hl : 0 < D.π l.1;  C : ℝ
  --> g : (n : ℕ) → Conf S ((Bool ⊕ D.Z) × D.X.Seed) (Option V) N n → O' → ℝ
  --> hg : ∀ (n : ℕ) (ω : Conf S ((Bool ⊕ D.Z) × D.X.Seed) (Option V) N n) (o : O'), |g n ω o| ≤ C
  --> ⊢ (Y.Ex fun n ω => Y.star l.1 {some l.2} ω fun i => g n ω (D.next Φ f n ω.2 i l.2)) = ∑ b, Y.Ex fun n ω => g n ω b * (fun n ω => Y.star l.1 (image some {l.2}) ω fun i => if b = Φ (D.X.get (tagOf ω.2 i, look f n ω.2 i).1).2 l.2 (tagOf ω.2 i, look f n ω.2 i).2 then 1 else 0) n ω
  simp only [← Y.Ex_sum, ← Y.lin_star.mul, ← Y.lin_star.sum, mul_boole, Fintype.sum_ite_eq', image_singleton, next]

theorem has_both : ∀ r, Local (D.both r) ∧ HasLaw Y (D.both r) (D.X.law' E D.η r)
  | 0 => has_next Y hE (has_next Y hE (f := fun _ _ _ _ => ()) ⟨⟨0, by simp⟩,
      fun l hl C g hg => by simp [Y.norm_star hl _ (hg · · ())]⟩ _) fun ρ j o => (D.X.init ρ j, D.X.send ρ j o)
  | r + 1 => by
    --> ⊢ Local (D.both (r + 1)) ∧ HasLaw Y (D.both (r + 1)) (Alg.law' E D.X D.η (r + 1))
    have := has_next Y hE (has_both r) fun ρ j o => (D.X.send ρ j (o.map Prod.fst), D.X.send ρ j (o.map Prod.snd))
    --> this : Local (D.next (fun ρ j o => (D.X.send ρ j (View.map Prod.fst o), D.X.send ρ j (View.map Prod.snd o))) (D.both r)) ∧ HasLaw Y (D.next (fun ρ j o => (D.X.send ρ j (View.map Prod.fst o), D.X.send ρ j (View.map Prod.snd o))) (D.both r)) (Alg.flow E D.X D.η (Alg.law' E D.X D.η r) fun ρ j o => (D.X.send ρ j (View.map Prod.fst o), D.X.send ρ j (View.map Prod.snd o)))
    unfold next at this
    --> this : (Local fun n G i k => … (D.X.get (tagOf G i)).2 k (look (D.both r) n G i)) ∧ HasLaw Y (fun n G i k => … (D.X.get (tagOf G i)).2 k (look (D.both r) n G i)) …
    simp only [look_both] at this
    --> this : (Local fun n G i k => (D.X.send (D.X.get (tagOf G i)).2 k (look (D.sent r) n G i), D.X.send (D.X.get (tagOf G i)).2 k (look (D.sent (r + 1)) n G i))) ∧ HasLaw Y (fun n G i k => (D.X.send (D.X.get (tagOf G i)).2 k (look (D.sent r) n G i), D.X.send (D.X.get (tagOf G i)).2 k (look (D.sent (r + 1)) n G i))) …
    exact this

theorem Ex_wants {l l' : S × Fin N} (hl : 0 < D.π l.1) (hl' : 0 < D.π l'.1) (v) (φ : _ → ℝ) :
    Y.Ex (fun n ω => Y.port (l.1, some l.2) ω fun h => Y.port (l'.1, some l'.2) ω fun h' =>
      φ (D.wants r (insert (.edge (some v) h h') ω.2) h, D.wants r (insert (.edge (some v) h h') ω.2) h')) =
    ∑ a, ∑ a', D.X.law' E D.η r l a * D.X.law' E D.η r l' a' * φ (D.X.want v a.2 a'.1, D.X.want v a'.2 a.1) := by
  obtain ⟨h, H⟩ := has_both Y hE r
  --> h : Local (D.both r);  H : HasLaw Y (D.both r) (Alg.law' E D.X D.η r)
  have hb (x) : |φ x| ≤ ‖φ‖ := norm_le_pi_norm φ x
  let w {n} (G i k) (a : D.X.A × D.X.A) := D.X.want v (D.both r n G i k).2 a.1
  refine (h.Ex_del Y (fun n ω i j o => φ (w ω.2 i l.2 (o l'.2), w ω.2 j l'.2 (D.both r n (del ω.2 j) i l.2)))
    (fun _ _ _ _ => hb _) (fun _ _ _ _ _ => hb _) fun n ω i hi j hj e => congrArg φ <| Prod.ext
      (D.wants_arc (mem_free₁.1 hi).2 e true v l'.2) (D.wants_arc (mem_free₁.1 hj).2 e.symm false v l.2)).trans <|
    (h.Ex_del Y (fun n ω j i o => φ (w ω.2 i l.2 (D.both r n ω.2 j l'.2), w ω.2 j l'.2 (o l.2)))
      (fun _ _ _ _ => hb _) (fun _ _ _ _ _ => hb _) fun _ _ _ _ _ _ _ => rfl).trans <|
    (H l hl _ fun n ω a => Y.bd_star fun j => hb (D.X.want v a.2 (D.both r n ω.2 j l'.2).1, w ω.2 j l'.2 a)).trans <|
    sum_congr rfl fun a _ => ?_
  --> a : D.X.A × D.X.A;  x✝ : a ∈ univ
  --> ⊢ (Alg.law' E D.X D.η r l a * Y.Ex fun x1 x2 => Y.star (l'.1, some l'.2).1 {some l'.2} x2 fun j => φ (D.X.want v a.2 (D.both r x1 x2.2 j l'.2).1, w x2.2 j l'.2 a)) = …
  rw [H l' hl' _ fun _ _ a' => hb (D.X.want v a.2 a'.1, D.X.want v a'.2 a.1)]
  --> ⊢ (Alg.law' E D.X D.η r l a * ∑ o, Alg.law' E D.X D.η r l' o * Y.Ex fun x1 x2 => φ (D.X.want v a.2 o.1, D.X.want v o.2 a.1)) = …
  simp only [Y.Ex_const, mul_sum, mul_assoc]

theorem lln_see (r g) : Tendsto (fun n => ex D.π (D.ens E 1) fun ω => |(∑ i, g (D.X.get (tagOf ω.2 i)).1
    (D.X.pick (D.X.get (tagOf ω.2 i)).2 (look (D.sent r) n ω.2 i))) / n - D.X.avg E D.η r g|) Y.F (𝓝 0) := by
  obtain ⟨h, H⟩ := has_both Y hE r
  --> h : Local (D.both r);  H : HasLaw Y (D.both r) (Alg.law' E D.X D.η r)
  let φ (p : _ × View N V (D.X.A × D.X.A)) : ℝ := g (D.X.get p.1).1 (D.X.pick (D.X.get p.1).2 (p.2.map Prod.fst))
  have := tendsto_finsetSum {s | D.π s ≠ 0} fun s hs => ((conv_see hE h H ((D.π_nonneg s).lt_of_ne' (mem_filter.1 hs).2)
    ∅ φ).abs fun _ _ => Y.bd_star fun _ => norm_le_pi_norm φ _).const_mul |D.π s|
  --> this : Tendsto (fun b => ∑ c with D.π c ≠ 0, |D.π c| * ex D.π (D.ens E 1) fun ω => |(Y.star c (image some ∅) ω fun i => φ (tagOf ω.2 i, look (D.both r) b ω.2 i)) - ∑ u, D.X.last D.η c u * ∑ o, view D.π E (Alg.law' E D.X D.η r) ∅ c o * φ (u, o)|) (↑Y.F) (𝓝 (∑ c with D.π c ≠ 0, |D.π c| * 0))
  simp only [mul_zero, sum_const_zero, ← ex_mul, ← ex_sum, ← abs_mul] at this
  --> this : Tendsto (fun b => ex D.π (D.ens E 1) fun ω => ∑ a with D.π a ≠ 0, |D.π a * ((Y.star a (image some ∅) ω …) - ∑ u, D.X.last D.η a u * ∑ o, view D.π E (Alg.law' E D.X D.η r) ∅ a o * φ (u, o))|) (↑Y.F) (𝓝 0)
  refine squeeze_zero_norm (fun n => Y.good.abs_le fun ω hω => 
    (abs_sum_le_sum_abs ..).trans_eq' ((abs_abs _).trans (congrArg _ ?_)).symm) this
  --> n : ℕ;  ω : Conf S ((Bool ⊕ D.Z) × D.X.Seed) (Option V) N n;  hω : Ok D.π (D.ens E 1) ω
  --> ⊢ … = ∑ i with D.π i ≠ 0, D.π i * ((Y.star i (image some ∅) ω fun i => φ (tagOf ω.2 i, look (D.both r) n ω.2 i)) - ∑ u, D.X.last D.η i u * ∑ o, view D.π E (Alg.law' E D.X D.η r) ∅ i o * φ (u, o))
  simp only [mul_sub, sum_sub_distrib]
  --> ⊢ … = (∑ x with D.π x ≠ 0, D.π x * Y.star x (image some ∅) ω …) - ∑ x with D.π x ≠ 0, D.π x * ∑ u, D.X.last D.η x u * ∑ o, view D.π E (Alg.law' E D.X D.η r) ∅ x o * φ (u, o)
  refine congrArg₂ _ ?_ (sum_filter_of_ne fun _ _ => left_ne_zero_of_mul).symm
  --> ⊢ … = ∑ x with D.π x ≠ 0, …
  rw [← sum_fiberwise_of_maps_to (t := {s | D.π s ≠ 0}) fun i _ => (mem_filter_univ _).2 (hω.live i), sum_div]
  --> ⊢ ∑ i with D.π i ≠ 0, (∑ i with ω.1 i = i, …) / ↑n = …
  refine sum_congr rfl fun s hs => ?_
  --> s : S;  hs : s ∈ {s | D.π s ≠ 0}
  --> ⊢ (∑ i with ω.1 i = s, …) / ↑n = D.π s * Y.star s (image some ∅) ω …
  simp [Sys.star, Sys.vol, free, φ, look_both, mul_div_cancel₀ _ (mem_filter.1 hs).2]

theorem bound_value (r) : Bound (D.ens E 1) (D.value E r D.η) := by
  refine fun ε hε => (D.good hE unitInterval.one_mem).eventually fun Y => ?_
  --> ε : ℝ;  hε : ε > 0;  Y : Sys D.π (D.ens E 1)
  --> ⊢ ∀ᶠ (n : ℕ) in ↑Y.F, (ex D.π (D.ens E 1) fun ω => D.best (D.vis ω.2) 0) / ↑n ≤ D.value E r D.η + ε
  let F (n) (ω : D.Cf n) : D.It _ → ℝ := Item.onRoad 0 fun v h h' =>
    if D.wants r ω.2 h ∧ D.wants r ω.2 h' then D.c v - 2 * D.lam else 0
  have t (g c) := (lln_see Y hE r g).add ((Y.good.mass.mono_left Y.le).const_mul c)
  --> t : ∀ (g : Bool ⊕ D.Z → Bool → ℝ) (c : ℝ), Tendsto (fun x => (ex D.π (D.ens E 1) fun ω => |(∑ i, g (D.X.get (tagOf ω.2 i)).1 (D.X.pick (D.X.get (tagOf ω.2 i)).2 (look (D.sent r) x ω.2 i))) / ↑x - Alg.avg E D.X D.η r g|) + c * ex D.π (D.ens E 1) fun x => 1) (↑Y.F) (𝓝 (0 + c * 1))
  have := (Y.Ex_mecke (F := F) (G := fun _ n ω x => F n (add ω x) x) (C := fun _ => ‖(D.c · - 2 * D.lam)‖)
    (fun _ n ω x => by
      --> x✝ : Item ((Bool ⊕ D.Z) × D.X.Seed) (Option V) (S × Slot N);  n : ℕ
      --> ω : Conf S ((Bool ⊕ D.Z) × D.X.Seed) (Option V) N n
      --> x : Item ((Bool ⊕ D.Z) × D.X.Seed) (Option V) (Half N n)
      --> ⊢ |F n (add ω x) x| ≤ ‖fun x => D.c x - 2 * D.lam‖
      unfold F Item.onRoad
      --> ⊢ |match x with | Item.edge (some v) h h' => (fun v h h' => if D.wants r (add ω x).2 h = true ∧ D.wants r (add ω x).2 h' = true then D.c v - 2 * D.lam else 0) v h h' | x => 0| ≤ ‖fun x => D.c x - 2 * D.lam‖
      split
      --> v✝ : V;  h✝ h'✝ : Half N n
      --> ⊢ |(fun v h h' => if D.wants r (add ω (Item.edge (some v✝) h✝ h'✝)).2 h = true ∧ D.wants r (add ω (Item.edge (some v✝) h✝ h'✝)).2 h' = true then D.c v - 2 * D.lam else 0) v✝ h✝ h'✝| ≤ ‖fun x => D.c x - 2 * D.lam‖
      exacts [bd_ite (norm_le_pi_norm (D.c · - 2 * D.lam) _), by simp]) fun _ _ _ _ => rfl).add <|
    ((t (fun _ b => b.toNat) (D.X.avg E D.η r fun _ b => b.toNat)).add
      (tendsto_finsetSum univ fun u _ => t (D.obs u) |D.X.avg E D.η r (D.obs u)|)).const_mul (2 * D.lam)
  simp only [← ex_mul, ← ex_add, ← ex_sum, mul_one, zero_add] at this
  refine (this.eventually_le_const (lt_add_of_le_of_pos (le_of_eq (congrArg (· + _) ?_)) hε)).mono fun n => le_trans ?_
  --> ⊢ (∑ k, D.ens E 1 k * Y.Ex fun n ω => Y.ports k ω fun x => F n (add ω x) x) = (∑ v, ∑ l, ∑ l', E v l l' * ∑ a, ∑ a', Alg.law' E D.X D.η r l a * Alg.law' E D.X D.η r l' a' * if D.X.want v a.2 a'.1 = true ∧ D.X.want v a'.2 a.1 = true then D.c v - 2 * D.lam else 0) / 2
  · simp only [sum_dens, Sys.ports, F, Item.onRoad, Y.lin_port.zero, Y.Ex_const, mul_zero, sum_const_zero,
      zero_add, zero_div]
    --> ⊢ (∑ x, ∑ x_1, ∑ x_2, E x x_1 x_2 * Y.Ex fun n ω => Y.port (x_1.1, some x_1.2) ω fun h => Y.port (x_2.1, some x_2.2) ω fun h' => if D.wants r (insert (Item.edge (some x) h h') ω.2) h = true ∧ D.wants r (insert (Item.edge (some x) h h') ω.2) h' = true then D.c x - 2 * D.lam else 0) / 2 = …
    refine congrArg (· / 2) <| sum_congr rfl fun v _ => sum_congr rfl fun l _ => sum_congr rfl fun l' _ =>
      mul_eq_mul_left_iff.2 <| or_iff_not_imp_right.2 fun h => ?_
    --> v : V;  x✝² : v ∈ univ;  l : S × Fin N;  x✝¹ : l ∈ univ;  l' : S × Fin N;  x✝ : l' ∈ univ
    --> h : ¬E v l l' = 0
    --> ⊢ (Y.Ex fun n ω => Y.port (l.1, some l.2) ω fun h => Y.port (l'.1, some l'.2) ω fun h' => if D.wants r (insert (Item.edge (some v) h h') ω.2) h = true ∧ D.wants r (insert (Item.edge (some v) h h') ω.2) h' = true then D.c v - 2 * D.lam else 0) = …
    exact Ex_wants Y hE (not_imp_comm.1 (hE.dead D.π_nonneg · v l') (hE.symm .. ▸ h))
      (not_imp_comm.1 (hE.dead D.π_nonneg · v l) h) v fun p => if p.1 ∧ p.2 then D.c v - 2 * D.lam else 0
  --> n : ℕ  ⊢ (long)
  rw [div_eq_inv_mul, ← ex_mul]
  refine Y.good.mono fun ω hω => ?_
  --> ω : Conf S ((Bool ⊕ D.Z) × D.X.Seed) (Option V) N n;  hω : Ok D.π (D.ens E 1) ω  ⊢ (long)
  grw [D.best_le_obs hω (fun i => D.X.pick (D.X.get (tagOf ω.2 i)).2 (look (D.sent r) n ω.2 i)) (D.wants r ω.2)
    fun i => (D.X.fits ..).trans_eq' (by rw [card_filter, card_filter, Fintype.sum_option]; /-> i : Fin n  ⊢ (∑ i_1, if Option.any (fun x => D.X.want x.1 (D.X.send (D.X.get (tagOf ω.2 i)).2 i_1 (update (look (D.sent r) n ω.2 i) i_1 none)) x.2) (look (D.sent r) n ω.2 i i_1) = true then 1 else 0) = (if D.wants r ω.2 (i, none) = true then 1 else 0) + ∑ i_1, if D.wants r ω.2 (i, some i_1) = true then 1 else 0 -/ exact (zero_add _).symm),
    inv_mul_eq_div, add_div, mul_div_assoc, add_div, sum_div (ι := _ ⊕ _)]
  refine add_le_add le_rfl (mul_le_mul_of_nonneg_left (add_le_add (sub_le_iff_le_add.1 (le_abs_self _))
    (sum_le_sum fun u _ => ?_)) (mul_pos two_pos D.lam_pos).le)
  --> u : Bool ⊕ D.Z;  x✝ : u ∈ univ
  --> ⊢ |∑ i, D.obs u (D.X.get (tagOf ω.2 i)).1 (D.X.pick (D.X.get (tagOf ω.2 i)).2 (look (D.sent r) n ω.2 i))| / ↑n ≤ |(∑ i, D.obs u (D.X.get (tagOf ω.2 i)).1 (D.X.pick (D.X.get (tagOf ω.2 i)).2 (look (D.sent r) n ω.2 i))) / ↑n - Alg.avg E D.X D.η r (D.obs u)| + |Alg.avg E D.X D.η r (D.obs u)|
  grw [← abs_add_le, sub_add_cancel, abs_div, Nat.abs_cast]

end Setup

end

end GT.Cut

end

section -- Cut.Main



namespace GT.Cut
open Finset Filter

theorem meanSoft_le {S V : Type} [Fintype S] [Fintype V] {N nc R : ℕ} (P : Plan S) {c : V → ℝ}
    {lam Δ ζ g e ε : ℝ} (hN : 0 < N) (hlam : 0 < lam) (hΔ : 0 < Δ) (hζ : 0 ≤ ζ) (hε : 0 < ε)
    {E₀ E : Ens (S × Fin N) V} (hE₀ : E₀.Valid P.π) (hE : E.Valid P.π) (h0 : E₀.IsNull P.π c Δ nc ζ)
    (hg : ∀ t ∈ Set.Icc 0 1, Gain lam c E₀ E (P.genie (E₀.mix E t) 0 R) g)
    (he : ∀ t ∈ Set.Icc 0 1, P.Beats E t (P.genie E t R) e) (X : Alg P N V) (r : ℕ) :
    ∀ᶠ n in atTop, meanSoft (nc * Δ) lam n ≤
      X.value E lam c r - g / 2 + 2 * lam * e + 4 * lam * (nc * Δ) * (ζ + nc * Δ / N) + ε := by
  classical
  let D (η) (h : η ∈ Set.Ioo (0 : ℝ) 1) : Setup S V N := ⟨P, X, c, lam, η, hlam, h.1, sub_pos.2 h.2⟩
  have t := ((D (1 / 2) (by norm_num)).tendsto_value E r).add (tendsto_id.mul_const (6 * lam - 2 * lam * e))
  --> t : Tendsto (fun x => (D (1 / 2) ⋯).value E r x + id x * (6 * lam - 2 * lam * e)) (nhds 0) (nhds ((D (1 / 2) ⋯).X.value E (D (1 / 2) ⋯).lam (D (1 / 2) ⋯).c r + 0 * (6 * lam - 2 * lam * e)))
  obtain ⟨η, h1, hη⟩ := (((t.eventually_le_const (lt_add_of_pos_right _ (half_pos hε))).filter_mono
    nhdsWithin_le_nhds).and (Ioo_mem_nhdsGT one_pos)).exists
  --> η : ℝ
  --> h1 : (D (1 / 2) ⋯).value E r η + id η * (6 * lam - 2 * lam * e) ≤ (D (1 / 2) ⋯).X.value E (D (1 / 2) ⋯).lam (D (1 / 2) ⋯).c r + 0 * (6 * lam - 2 * lam * e) + ε / 2
  --> hη : 0 < η ∧ η < 1
  have h2 := ((D η hη).path_cut hE).bound (Setup.bound_value hE r) fun t ht Y =>
    leg_cut Y hE ht (he t (Set.Ioo_subset_Icc_self ht))
  --> h2 : Bound ((D η hη).ens E 0) ((D η hη).value E r (D η hη).η - -((1 - (D η hη).η) * (2 * (D η hη).lam * e) + (D η hη).η * (5 * (D η hη).lam)))
  conv at h2 in Setup.ens _ E => rw [show E = E₀.mix E 1 by ext; /-> x✝² : V;  x✝¹ x✝ : S × Fin N  ⊢ E x✝² x✝¹ x✝ = E₀.mix E 1 x✝² x✝¹ x✝ -/ simp [Ens.mix]]
  --> h2 : Bound ((D η hη).ens (E₀.mix E 1) 0) …
  have h3 := ((D η hη).path_road hE₀ hE).bound h2 fun t ht Y =>
    leg_road Y hE₀ hE (Set.Ioo_subset_Icc_self ht) (hg t (Set.Ioo_subset_Icc_self ht))
  --> h3 : Bound ((D η hη).ens (E₀.mix E 0) 0) ((D η hη).value E r (D η hη).η - -((1 - (D η hη).η) * (2 * (D η hη).lam * e) + (D η hη).η * (5 * (D η hη).lam)) - g / 2)
  rw [show E₀.mix E 0 = E₀ by ext; simp [Ens.mix]] at h3
  --> h3 : Bound ((D η hη).ens E₀ 0) …
  filter_upwards [(tendsto_id.const_mul_atTop' two_pos).eventually
    (h3.null hE₀ hN hΔ hζ (half_pos (half_pos hε)) h0)] with n h
  --> n : ℕ
  --> h : ∀ (n_1 : ℕ), 2 * id n = 2 * n_1 → meanSoft (↑nc * Δ) (D η hη).lam n_1 ≤ (D η hη).value E r (D η hη).η - -((1 - (D η hη).η) * (2 * (D η hη).lam * e) + (D η hη).η * (5 * (D η hη).lam)) - g / 2 + 4 * (D η hη).lam * (↑nc * Δ) * (ζ + ↑nc * Δ / ↑N) + (D η hη).η * (D η hη).lam + 2 * (ε / 2 / 2)
  change (D η hη).value E r η + η * _ ≤ _ at h1
  --> h1 : (D η hη).value E r η + η * (6 * lam - 2 * lam * e) ≤ …
  linear_combination (norm := (dsimp only [D]; ring_nf; rfl)) h n rfl + h1

end GT.Cut

end

section -- Half.Main




namespace GT.Half
open DE Filter Plant

theorem meanSoft_le {M : Model} (hM : M.Valid) (hlam : 0 < M.lam) (hS : M.Stable) {S : Steps}
    (hQ : Calm M S) (hV : S.Valid M) (hD : Dominates M S) {C : Tickets} (hC : C.Valid) {η : ℝ} (h0 : 0 ≤ η)
    (hη : Covers M S C η) {A : Alg M C} (hA : A.Valid) {U : ℝ} (hU : Achieves A U) {ε : ℝ} (hε : 0 < ε) :
    ∀ᶠ n in atTop, meanSoft (M.nc * M.Δ) M.lam n ≤
      U + 16 * M.lam * η + 4 * M.lam * (M.nc * M.Δ) * (M.ζ + M.nc * M.Δ / (M.D + 2)) + ε := by
  obtain ⟨d, F⟩ := exists_fine hM
  --> d : ℕ → Disc M;  F : Fine d
  choose L hL using fun k : Fin S.K => F.Y.exists_ticket F.ξ (hV.isOver k k.2)
  --> L : Fin S.K → (n : ℕ) → (d n).Cy → Bool → Dst (d n).Ξ
  --> hL : ∀ (k : Fin S.K), Ticket (fun n => (d n).μc) (fun n => (d n).cY) (L k) (S.C ↑k)
  obtain ⟨e, he, hε⟩ := exists_pos_mul_lt hε (5 / 2 + 104 * M.lam)
  --> e : ℝ;  he : 0 < e;  hε : (5 / 2 + 104 * M.lam) * e < ε
  obtain ⟨r, hr⟩ := F.value hV hL hη he hC hA hU
  --> r : ℕ
  --> hr : ∀ᶠ (n : ℕ) in 𝒰, ∃ X, X.value (Disc.stage (coin hA) (d n) 1) M.lam price r ≤ U + 8 * M.lam * η + (1 + 96 * M.lam) * e
  obtain ⟨n, ⟨X, hX⟩, h1, h2, hn⟩ := (hr.and ((F.gain (coin hA) hQ (F.tag hV (t := fun _ => 0) (lim_const 0) hL) hS he).and
    ((F.beats (coin hA) hS hV hD hL he).and (eventually_gt 0)))).exists
  --> n : ℕ;  X : Cut.Alg (deal hV L n).plan (M.D + 2) (Option (Fin A.nk) × Kind M)
  --> hX : X.value (Disc.stage (coin hA) (d n) 1) M.lam price r ≤ U + 8 * M.lam * η + (1 + 96 * M.lam) * e
  --> h1 : ∀ (t : ↑unitInterval), Cut.Gain M.lam price (Disc.stage (coin hA) (d n) 0) (Disc.stage (coin hA) (d n) 1) ((deal hV L n).plan.genie (Disc.stage (coin hA) (d n) t) (↑0) (2 * (d n).R - 1 + 1)) (-e)
  --> h2 : ∀ (t : ↑unitInterval), (deal hV L n).plan.Beats (Disc.stage (coin hA) (d n) 1) (↑t) ((deal hV L n).plan.genie (Disc.stage (coin hA) (d n) 1) (↑t) (2 * (d n).R - 0)) (e * 3 + e)
  --> hn : 0 < n
  rw [show 2 * (d n).R - 0 = 2 * (d n).R - 1 + 1 by have := F.R n; omega] at h2
  --> h2 : ∀ (t : ↑unitInterval), (deal hV L n).plan.Beats (Disc.stage (coin hA) (d n) 1) (↑t) ((deal hV L n).plan.genie (Disc.stage (coin hA) (d n) 1) (↑t) (2 * (d n).R - 1 + 1)) (e * 3 + e)
  refine (Cut.meanSoft_le (deal hV L n).plan (by simp) hlam hM.Δ_pos (d n).ζ_nonneg he ((d n).valid_ens ..)
    ((d n).valid_ens ..) ((d n).isNull (coin hA)) (g := -e) (fun t ht => ?_) (fun t ht => h2 ⟨t, ht⟩) X r).mono fun N h => ?_
  --> t : ℝ;  ht : t ∈ Set.Icc 0 1
  --> ⊢ Cut.Gain M.lam price (Disc.ens vis (phase (coin hA) 0).menu (d n)) (Disc.ens vis (phase (coin hA) 1).menu (d n)) ((deal hV L n).plan.genie ((Disc.ens vis (phase (coin hA) 0).menu (d n)).mix (Disc.ens vis (phase (coin hA) 1).menu (d n)) t) 0 (2 * (d n).R - 1 + 1)) (-e)
  · rw [(d n).mix_stage _ ⟨t, ht⟩]
    --> ⊢ Cut.Gain M.lam price … … ((deal hV L n).plan.genie (Disc.stage (coin hA) (d n) ⟨t, ht⟩) 0 (2 * (d n).R - 1 + 1)) (-e)
    exact h1 _
  --> N : ℕ
  --> h : meanSoft (↑M.nc * M.Δ) M.lam N ≤ X.value (Disc.ens vis (phase (coin hA) 1).menu (d n)) M.lam price r - -e / 2 + 2 * M.lam * (e * 3 + e) + 4 * M.lam * (↑M.nc * M.Δ) * (M.ζ + ↑M.nc * M.Δ / ↑(M.D + 2)) + e
  --> ⊢ meanSoft (↑M.nc * M.Δ) M.lam N ≤ …
  rw [Nat.cast_add] at h
  --> h : meanSoft (↑M.nc * M.Δ) M.lam N ≤ … + 4 * M.lam * (↑M.nc * M.Δ) * (M.ζ + ↑M.nc * M.Δ / (↑M.D + ↑2)) + e
  linear_combination h + hX + hε + 8 * M.lam * h0

end GT.Half

end

section -- Gen2.Eng.Grow


/-! The mean of any function below `phi` is bounded on a circle of complex laws, so it can be interpolated. -/

namespace GT.Eng
open Finset Numerics DE

theorem Z_nonneg {m n : ℕ} {x : Fin m → Msg} {y : Fin n → Msg} (h : ∀ i, 0 ≤ x i) (k : ∀ i, 0 ≤ y i) :
    0 ≤ Z0 0 (x, y) ∧ 0 ≤ Z1 0 (x, y) := by simpa using Z_ge le_rfl h k

theorem harmonic_le {u v α γ : ℝ} (h : 0 ≤ u ∧ 0 ≤ v) (a : 0 < α) (g : 0 < γ) :
    u * (α * v) / (u + α * v) ≤ α / (√γ + √α) ^ 2 * (u + γ * v) := by
  obtain ⟨_, _⟩ := h
  --> left✝ : 0 ≤ u;  right✝ : 0 ≤ v
  refine div_le_of_le_mul₀ (by positivity) (by positivity) ?_
  --> ⊢ u * (α * v) ≤ α / (√γ + √α) ^ 2 * (u + γ * v) * (u + α * v)
  have : u * v * (√γ + √α) ^ 2 ≤ (u + √γ ^ 2 * v) * (u + √α ^ 2 * v) := by linarith [sq_nonneg (u - √α * √γ * v)]
  rw [Real.sq_sqrt a.le, Real.sq_sqrt g.le] at this
  --> this : u * v * (√γ + √α) ^ 2 ≤ (u + γ * v) * (u + α * v)
  rw [mul_assoc, div_mul_eq_mul_div, le_div_iff₀ (by positivity)]
  --> ⊢ u * (α * v) * (√γ + √α) ^ 2 ≤ α * ((u + γ * v) * (u + α * v))
  linear_combination α * this

section
variable {ι κ : Type} [Fintype ι] [DecidableEq κ] {ρ : ι → κ} {x : ι → Msg} {p : ι → ℝ} {y M : κ → ℝ} {K δ α γ : ℝ}
  (hx : ∀ i, 0 ≤ x i) (hp : ∀ i, 0 ≤ p i) (hy : ∀ r, 0 ≤ y r) (e : ∀ i, (x i).1 = y (ρ i))
  (h : ∀ r, ∑ i with ρ i = r, p i * (x i).2.1 ≤ M r ∧ ∑ i with ρ i = r, p i * (x i).2.2 ≤ K * M r)
include hx hp hy e h

theorem fibre_le {m} (r : Fin m → κ) (k) :
    ∑ a : Fin m → ι with ρ ∘ a = r, (∏ i, p (a i)) * es k (x ∘ a) ≤ K ^ k * ((∏ i, M (r i)) * es k (bare ∘ y ∘ r)) := by
  rw [show ({a | ρ ∘ a = r} : Finset _) = Fintype.piFinset fun i => {j | ρ j = r i} by ext; /-> a✝ : Fin m → ι  ⊢ a✝ ∈ {a | ρ ∘ a = r} ↔ a✝ ∈ Fintype.piFinset fun i => {j | ρ j = r i} -/ simp [funext_iff]]
  --> ⊢ ∑ a ∈ Fintype.piFinset fun i => {j | ρ j = r i}, (∏ i, p (a i)) * es k (x ∘ a) ≤ …
  simp only [es, mul_sum]
  --> ⊢ (∑ a ∈ …, ∑ i ∈ powersetCard k univ, (∏ i, p (a i)) * ∏ i_1, if i_1 ∈ i then ((x ∘ a) i_1).1 * ((x ∘ a) i_1).2.2 else ((x ∘ a) i_1).2.1) ≤ ∑ i ∈ powersetCard k univ, K ^ k * ((∏ i, M (r i)) * ∏ i_1, if i_1 ∈ i then ((bare ∘ y ∘ r) i_1).1 * ((bare ∘ y ∘ r) i_1).2.2 else ((bare ∘ y ∘ r) i_1).2.1)
  refine sum_comm.trans_le (sum_le_sum fun A hA => ?_)
  --> A : Finset (Fin m);  hA : A ∈ powersetCard k univ
  --> ⊢ (∑ x_1 ∈ …, (∏ i, p (x_1 i)) * ∏ i, if i ∈ A then ((x ∘ x_1) i).1 * ((x ∘ x_1) i).2.2 else ((x ∘ x_1) i).2.1) ≤ K ^ k * ((∏ i, M (r i)) * ∏ i, if i ∈ A then ((bare ∘ y ∘ r) i).1 * ((bare ∘ y ∘ r) i).2.2 else ((bare ∘ y ∘ r) i).2.1)
  rw [← (mem_powersetCard.1 hA).2, ← prod_const, ← Fintype.prod_ite_mem A]
  --> ⊢ … ≤ (∏ i, if i ∈ A then K else 1) * …
  simp only [← prod_mul_distrib]
  --> ⊢ (∑ x_1 ∈ …, ∏ x_2, p (x_1 x_2) * if x_2 ∈ A then ((x ∘ x_1) x_2).1 * ((x ∘ x_1) x_2).2.2 else ((x ∘ x_1) x_2).2.1) ≤ ∏ x, (if x ∈ A then K else 1) * (M (r x) * if x ∈ A then ((bare ∘ y ∘ r) x).1 * ((bare ∘ y ∘ r) x).2.2 else ((bare ∘ y ∘ r) x).2.1)
  refine (prod_univ_sum _ fun i j => p j * if i ∈ A then (x j).1 * (x j).2.2 else (x j).2.1).ge.trans (prod_le_prod
    (fun _ _ => sum_nonneg fun i _ => mul_nonneg (hp i) (ite_nonneg (mul_nonneg (hx i).1 (hx i).2.2) (hx i).2.1)) fun i _ => ?_)
  --> i : Fin m;  x✝ : i ∈ univ
  --> ⊢ (∑ j with ρ j = r i, p j * if i ∈ A then (x j).1 * (x j).2.2 else (x j).2.1) ≤ (if i ∈ A then K else 1) * (M (r i) * if i ∈ A then ((bare ∘ y ∘ r) i).1 * ((bare ∘ y ∘ r) i).2.2 else ((bare ∘ y ∘ r) i).2.1)
  split_ifs
  --> h✝ : i ∈ A
  --> ⊢ ∑ x_1 with ρ x_1 = r i, p x_1 * ((x x_1).1 * (x x_1).2.2) ≤ K * (M (r i) * (((bare ∘ y ∘ r) i).1 * ((bare ∘ y ∘ r) i).2.2))
  · rw [sum_congr rfl fun j hj => by rw [e, (mem_filter.1 hj).2, mul_left_comm], ← mul_sum]
    --> ⊢ y (r i) * ∑ i with ρ i = r i, p i * (x i).2.2 ≤ …
    exact (mul_le_mul_of_nonneg_left (h _).2 (hy _)).trans_eq (by simp only [Function.comp, bare]; /-> ⊢ y (r i) * (K * M (r i)) = K * (M (r i) * (y (r i) * 1)) -/ ring)
  --> h✝ : i ∉ A  ⊢ ∑ x_1 with ρ x_1 = r i, p x_1 * (x x_1).2.1 ≤ 1 * (M (r i) * ((bare ∘ y ∘ r) i).2.1)
  · simpa [bare] using (h _).1

theorem avg_phi_le [Fintype κ] (hK : 1 ≤ K) (d : 0 < δ) (ha : 0 < α) (hg : 0 < γ) (D) :
    avg D p (fun a b => phi δ 0 α γ (x ∘ a, x ∘ b)) ≤ α / (√γ + √α) ^ 2 * K ^ 2 * (∑ r, M r) ^ (D + 1 + (D + 2)) := by
  rw [pow_add _ (D + 1), Fintype.sum_pow, Fintype.sum_pow, sum_mul_sum, avg, ← sum_fiberwise _ (ρ ∘ ·), mul_sum]
  --> ⊢ ∑ j, ∑ i with ρ ∘ i = j, ∑ b, ((∏ i_1, p (i i_1)) * ∏ i, p (b i)) * phi δ 0 α γ (x ∘ i, x ∘ b) ≤ ∑ i, α / (√γ + √α) ^ 2 * K ^ 2 * ∑ j, (∏ i_1, M (i i_1)) * ∏ i, M (j i)
  refine sum_le_sum fun r _ => ?_
  --> r : Fin (D + 1) → κ;  x✝ : r ∈ univ
  --> ⊢ ∑ i with ρ ∘ i = r, … ≤ α / (√γ + √α) ^ 2 * K ^ 2 * ∑ j, (∏ i, M (r i)) * ∏ i, M (j i)
  rw [sum_comm, ← sum_fiberwise _ (ρ ∘ ·), mul_sum]
  --> ⊢ ∑ j, ∑ i with ρ ∘ i = j, ∑ x_1 with ρ ∘ x_1 = r, ((∏ i, p (x_1 i)) * ∏ i_1, p (i i_1)) * phi δ 0 α γ (x ∘ x_1, x ∘ i) ≤ ∑ i, α / (√γ + √α) ^ 2 * K ^ 2 * ((∏ i, M (r i)) * ∏ i_1, M (i i_1))
  refine sum_le_sum fun s _ => ?_
  --> s : Fin (D + 2) → κ;  x✝ : s ∈ univ
  --> ⊢ ∑ i with ρ ∘ i = s, … ≤ α / (√γ + √α) ^ 2 * K ^ 2 * ((∏ i, M (r i)) * ∏ i, M (s i))
  obtain ⟨Z, Z'⟩ := den_gt (x := y ∘ r) (y := y ∘ s) d hg.le (fun _ => hy _) fun _ => hy _
  --> Z : 0 < Z0 δ (bare ∘ y ∘ r, bare ∘ y ∘ s) + γ * Z1 δ (bare ∘ y ∘ r, bare ∘ y ∘ s)
  --> Z' : Z0 0 (bare ∘ y ∘ r, bare ∘ y ∘ s) + γ * Z1 0 (bare ∘ y ∘ r, bare ∘ y ∘ s) ≤ Z0 δ (bare ∘ y ∘ r, bare ∘ y ∘ s) + γ * Z1 δ (bare ∘ y ∘ r, bare ∘ y ∘ s)
  have M0 {m} (r : Fin m → κ) : 0 ≤ ∏ i, M (r i) :=
    prod_nonneg fun _ _ => (sum_nonneg fun i _ => mul_nonneg (hp i) (hx i).2.1).trans (h _).1
  have p0 {m} (a : Fin m → ι) : 0 ≤ ∏ i, p (a i) := prod_nonneg fun _ _ => hp _
  let E {m} (r : Fin m → κ) (k) := ∑ a : Fin m → ι with ρ ∘ a = r, (∏ i, p (a i)) * es k (x ∘ a)
  have E0 {m} (r : Fin m → κ) (k) : 0 ≤ E r k := sum_nonneg fun a _ => mul_nonneg (p0 a) (es_ge (fun _ => hx _) k)
  have e0 {m} (r : Fin m → κ) (k) := mul_nonneg (M0 r) (es_ge (x := bare ∘ y ∘ r) (fun _ => ⟨hy _, zero_le_one⟩) k)
  --> e0 : ∀ {m : ℕ} (r : Fin m → κ) (k : ℕ), 0 ≤ (∏ i, M (r i)) * es k (bare ∘ y ∘ r)
  have F {m} := fibre_le (m := m) hx hp hy e h
  --> F : ∀ {m : ℕ} (r : Fin m → κ) (k : ℕ), ∑ a with ρ ∘ a = r, (∏ i, p (a i)) * es k (x ∘ a) ≤ K ^ k * ((∏ i, M (r i)) * es k (bare ∘ y ∘ r))
  have T (j k) (h : j + k ≤ 2) := (mul_le_mul_of_nonneg (F r j) (F s k) (E0 r j) ((E0 s k).trans (F s k))).trans <|
    (mul_le_mul_of_nonneg_right (pow_le_pow_right₀ hK h) (mul_nonneg (e0 r j) (e0 s k))).trans_eq' (by ring)
  --> T : ∀ (j k : ℕ), j + k ≤ 2 → (∑ a with ρ ∘ a = r, (∏ i, p (a i)) * es j (x ∘ a)) * ∑ a with ρ ∘ a = s, (∏ i, p (a i)) * es k (x ∘ a) ≤ K ^ 2 * ((∏ i, M (r i)) * es j (bare ∘ y ∘ r) * ((∏ i, M (s i)) * es k (bare ∘ y ∘ s)))
  set Y := Z0 δ _ + _
  trans α / (√γ + √α) ^ 2 * ((E r 2 * E s 0 + E r 0 * E s 2 + γ * (E r 1 * E s 0)) / Y)
  --> ⊢ … ≤ α / (√γ + √α) ^ 2 * ((E r 2 * E s 0 + E r 0 * E s 2 + γ * (E r 1 * E s 0)) / Y)
  · simp only [E, sum_mul_sum]
    --> ⊢ … ≤ α / (√γ + √α) ^ 2 * ((∑ i with ρ ∘ i = r, ∑ j with ρ ∘ j = s, (∏ i_1, p (i i_1)) * es 2 (x ∘ i) * ((∏ i, p (j i)) * es 0 (x ∘ j)) + ∑ i with ρ ∘ i = r, ∑ j with ρ ∘ j = s, (∏ i_1, p (i i_1)) * es 0 (x ∘ i) * ((∏ i, p (j i)) * es 2 (x ∘ j)) + γ * ∑ i with ρ ∘ i = r, ∑ j with ρ ∘ j = s, (∏ i_1, p (i i_1)) * es 1 (x ∘ i) * ((∏ i, p (j i)) * es 0 (x ∘ j))) / Y)
    simp only [mul_sum, ← sum_add_distrib, sum_div]
    --> ⊢ … ≤ ∑ x_1 with ρ ∘ x_1 = r, ∑ i with ρ ∘ i = s, α / (√γ + √α) ^ 2 * (((∏ i, p (x_1 i)) * es 2 (x ∘ x_1) * ((∏ i_1, p (i i_1)) * es 0 (x ∘ i)) + (∏ i, p (x_1 i)) * es 0 (x ∘ x_1) * ((∏ i_1, p (i i_1)) * es 2 (x ∘ i)) + γ * ((∏ i, p (x_1 i)) * es 1 (x ∘ x_1) * ((∏ i_1, p (i i_1)) * es 0 (x ∘ i)))) / Y)
    refine sum_comm.trans_le (sum_le_sum fun a A => sum_le_sum fun b B => ?_)
    --> a : Fin (D + 1) → ι;  A : a ∈ {i | ρ ∘ i = r};  b : Fin (D + 2) → ι;  B : b ∈ {i | ρ ∘ i = s}
    --> ⊢ ((∏ i, p (a i)) * ∏ i, p (b i)) * phi δ 0 α γ (x ∘ a, x ∘ b) ≤ α / (√γ + √α) ^ 2 * (((∏ i, p (a i)) * es 2 (x ∘ a) * ((∏ i, p (b i)) * es 0 (x ∘ b)) + (∏ i, p (a i)) * es 0 (x ∘ a) * ((∏ i, p (b i)) * es 2 (x ∘ b)) + γ * ((∏ i, p (a i)) * es 1 (x ∘ a) * ((∏ i, p (b i)) * es 0 (x ∘ b)))) / Y)
    have : strip (x ∘ a, x ∘ b) = (bare ∘ y ∘ r, bare ∘ y ∘ s) := by
      simp only [strip, Function.comp_def, e, ← (mem_filter.1 A).2, ← (mem_filter.1 B).2]
    rw [phi, this, ← div_div]
    --> ⊢ ((∏ i, p (a i)) * ∏ i, p (b i)) * (Z0 0 (x ∘ a, x ∘ b) * (α * Z1 0 (x ∘ a, x ∘ b)) / (Z0 0 (x ∘ a, x ∘ b) + α * Z1 0 (x ∘ a, x ∘ b)) / (Z0 δ (bare ∘ y ∘ r, bare ∘ y ∘ s) + γ * Z1 δ (bare ∘ y ∘ r, bare ∘ y ∘ s))) ≤ …
    refine (mul_le_mul_of_nonneg_left (div_le_div_of_nonneg_right
      (harmonic_le (Z_nonneg (x := x ∘ a) (y := x ∘ b) (fun _ => hx _) fun _ => hx _) ha hg) Z.le) (mul_nonneg (p0 a) (p0 b))).trans_eq ?_
    --> ⊢ ((∏ i, p (a i)) * ∏ i, p (b i)) * (α / (√γ + √α) ^ 2 * (Z0 0 (x ∘ a, x ∘ b) + γ * Z1 0 (x ∘ a, x ∘ b)) / Y) = …
    simp only [Z0, Z1]
    --> ⊢ ((∏ i, p (a i)) * ∏ i, p (b i)) * (α / (√γ + √α) ^ 2 * ((es 2 (x ∘ a) + 0 * es 1 (x ∘ a) + 0 ^ 2 * es 0 (x ∘ a)) * es 0 (x ∘ b) + es 0 (x ∘ a) * (es 2 (x ∘ b) + 0 * es 1 (x ∘ b) + 0 ^ 2 * es 0 (x ∘ b)) + γ * ((es 1 (x ∘ a) + 0 * es 0 (x ∘ a)) * es 0 (x ∘ b))) / Y) = …
    ring
  --> ⊢ α / (√γ + √α) ^ 2 * ((E r 2 * E s 0 + E r 0 * E s 2 + γ * (E r 1 * E s 0)) / Y) ≤ …
  · rw [mul_assoc _ (K ^ 2)]
    --> ⊢ … ≤ α / (√γ + √α) ^ 2 * (K ^ 2 * ((∏ i, M (r i)) * ∏ i, M (s i)))
    refine mul_le_mul_of_nonneg_left ((div_le_iff₀ Z).2 ((mul_le_mul_of_nonneg_left Z' (by positivity [M0 r, M0 s])).trans' ?_)) (by positivity)
    --> ⊢ E r 2 * E s 0 + E r 0 * E s 2 + γ * (E r 1 * E s 0) ≤ K ^ 2 * ((∏ i, M (r i)) * ∏ i, M (s i)) * (Z0 0 (bare ∘ y ∘ r, bare ∘ y ∘ s) + γ * Z1 0 (bare ∘ y ∘ r, bare ∘ y ∘ s))
    simp only [Z0, Z1, E]
    linear_combination T 2 0 le_rfl + T 0 2 le_rfl + γ * T 1 0 one_le_two

end

theorem exists_cell {f : ℕ → ℝ} {x : ℝ} {n : ℕ} (hn : 0 < n) (a : f 0 ≤ x) (b : x ≤ f n) : ∃ j < n, f j ≤ x ∧ x ≤ f (j + 1) := by
  induction n, hn using Nat.le_induction with
  --> b : x ≤ f (Nat.succ 0)  ⊢ ∃ j < Nat.succ 0, f j ≤ x ∧ x ≤ f (j + 1)
  | base => exact ⟨0, one_pos, a, b⟩
  | succ n _ ih =>
    --> hmn✝ : Nat.succ 0 ≤ n;  ih : x ≤ f n → ∃ j < n, f j ≤ x ∧ x ≤ f (j + 1);  b : x ≤ f (n + 1)
    --> ⊢ ∃ j < n + 1, f j ≤ x ∧ x ≤ f (j + 1)
    obtain h | h := le_total x (f n)
    --> h : x ≤ f n
    exacts [(ih h).imp fun _ h => ⟨by omega, h.2⟩, ⟨n, by omega, h, b⟩]

theorem exists_arc {z : ℂ} {r : ℝ} (h : ‖z‖ = r) (hr : 0 < r) : ∃ i : ℕ, i < 128 ∧ ∀ a b : ℝ,
    |‖a + z * b‖ ^ 2 - (a * a + b * r * (b * r) + 2 * a * (b * r) * (i / 64 - 1 + 1 / 128))| ≤ |a * (b * r)| / 64 := by
  obtain ⟨l, u⟩ := abs_le.1 z.abs_re_div_norm_le_one
  --> l : -1 ≤ z.re / ‖z‖;  u : z.re / ‖z‖ ≤ 1
  obtain ⟨i, hi, l, u⟩ := exists_cell (f := (· / 64 - 1)) (x := z.re / ‖z‖) (n := 128) (by decide) (by push_cast; linarith) (by push_cast; /-> ⊢ z.re / ‖z‖ ≤ 128 / 64 - 1 -/ linarith)
  --> i : ℕ;  hi : i < 128;  l : ↑i / 64 - 1 ≤ z.re / ‖z‖;  u : z.re / ‖z‖ ≤ ↑(i + 1) / 64 - 1
  push_cast [h] at l u
  --> l : ↑i / 64 - 1 ≤ z.re / r;  u : z.re / r ≤ (↑i + 1) / 64 - 1
  have : |2 * (z.re / r - (i / 64 - 1 + 1 / 128))| ≤ 64⁻¹ := abs_le.2 ⟨by linarith, by linarith⟩
  refine ⟨i, hi, fun a b => (mul_le_mul_of_nonneg_left this (abs_nonneg _)).trans_eq' ?_⟩
  --> a b : ℝ  ⊢ |a * (b * r)| * |2 * (z.re / r - (↑i / 64 - 1 + 1 / 128))| = …
  have e := h ▸ z.sq_norm_sub_sq_re
  --> e : r ^ 2 - z.re ^ 2 = z.im ^ 2
  rw [← abs_mul, Complex.sq_norm]
  --> ⊢ |a * (b * r) * (2 * …)| = |Complex.normSq (↑a + z * ↑b) - …|
  congr 1
  --> ⊢ a * (b * r) * (2 * (z.re / r - (↑i / 64 - 1 + 1 / 128))) = Complex.normSq (↑a + z * ↑b) - (a * a + b * r * (b * r) + 2 * a * (b * r) * (↑i / 64 - 1 + 1 / 128))
  simp [Complex.normSq]
  --> ⊢ a * (b * r) * (2 * (z.re / r - (↑i / 64 - 1 + 128⁻¹))) = (a + z.re * b) * (a + z.re * b) + z.im * b * (z.im * b) - (a * a + b * r * (b * r) + 2 * a * (b * r) * (↑i / 64 - 1 + 128⁻¹))
  linear_combination b ^ 2 * e + 2 * a * b * div_mul_cancel₀ z.re hr.ne'

theorem pow_le_exp {E : ℝ} {D : ℕ} (h : -100 * E ≤ D + 2) : (1 + E / (D + 2)) ^ (D + 1 + (D + 2)) ≤ 1.03 * (2 * E).exp := by
  have a : -0.01 ≤ E / (D + 2) := (le_div_iff₀ (by positivity)).2 (by linarith)
  have b : 0 ≤ E / (D + 2) + 1 := by linarith
  have c := pow_le_pow_left₀ b (Real.add_one_le_exp _) (D + 1 + (D + 2) + 1)
  --> c : (E / (↑D + 2) + 1) ^ (D + 1 + (D + 2) + 1) ≤ Real.exp (E / (↑D + 2)) ^ (D + 1 + (D + 2) + 1)
  rw [← Real.exp_nat_mul, pow_succ, show (D + 1 + (D + 2) + 1 : ℕ) * (E / (D + 2)) = 2 * E by push_cast; field] at c
  --> c : (E / (↑D + 2) + 1) ^ (D + 1 + (D + 2)) * (E / (↑D + 2) + 1) ≤ Real.exp (2 * E)
  rw [add_comm]
  --> ⊢ (E / (↑D + 2) + 1) ^ (D + 1 + (D + 2)) ≤ 1.03 * Real.exp (2 * E)
  linarith [mul_le_mul_of_nonneg_left a (pow_nonneg b (D + 1 + (D + 2))), (2 * E).exp_pos]

variable {g D : ℕ} {α γ : ℝ}

noncomputable def lawC (g D : ℕ) (z : ℂ) (i : At) : ℂ := (if i = none then 1 else 0 : ℝ) + (dens g 0 i + z * dens g 1 i) / (D + 2 : ℝ)

theorem Ok.circle (ok : Ok) (hg : g < Emax 8) (hD : 100 * Emass g 0 ≤ D + 2) (a0 : 0 < α) (g0 : 0 < γ) {z : ℂ} (hz : ‖z‖ = Eradius g) :
    avg D (‖lawC g D z ·‖) (fun a b => phi Ddelta 0 α γ (atm ∘ a, atm ∘ b)) * ‖(Etilt g * z).exp‖ ≤
      α / (√γ + √α) ^ 2 * Ekappa g ^ 2 * (1.03 * (Egrow g * ∏ i ∈ range (En (Etime g)), ‖z - Ex (Etime g) i‖)) := by
  obtain ⟨r1, k1, G, -, -, -, A⟩ := yes ok.h10 g hg
  --> r1 : 1 < Eradius g;  k1 : 1 ≤ Ekappa g;  G : 0 ≤ Egrow g
  --> A : ∀ i < 128, Earc g (↑i / 64 - 1 + 1 / 128) = 1
  obtain ⟨i, hi, arc⟩ := exists_arc hz (by linarith)
  --> i : ℕ;  hi : i < 128
  --> arc : ∀ (a b : ℝ), |‖↑a + z * ↑b‖ ^ 2 - (a * a + b * Eradius g * (b * Eradius g) + 2 * a * (b * Eradius g) * (↑i / 64 - 1 + 1 / 128))| ≤ |a * (b * Eradius g)| / 64
  replace A := A i hi
  --> A : Earc g (↑i / 64 - 1 + 1 / 128) = 1
  generalize (i / 64 - 1 + 1 / 128 : ℝ) = x at *
  --> x : ℝ
  --> arc : ∀ (a b : ℝ), |‖↑a + z * ↑b‖ ^ 2 - (… + 2 * a * (b * Eradius g) * x)| ≤ |a * (b * Eradius g)| / 64
  --> A : Earc g x = 1
  rw [Earc_eq] at A
  --> A : Earc_ g x = 1
  have D0 : (0 : ℝ) < D + 2 := by positivity
  have W (r c) : ‖lawC g D z (some (r, c))‖ ≤ Enorm g x r c / (D + 2) := by
    rw [lawC, if_neg (Option.some_ne_none _), Complex.ofReal_zero, zero_add, norm_div, Complex.norm_of_nonneg D0.le]
    --> ⊢ ‖↑(dens g 0 (some (r, c))) + z * ↑(dens g 1 (some (r, c)))‖ / (↑D + 2) ≤ Enorm g x ↑r ↑c / (↑D + 2)
    gcongr
    --> ⊢ ‖↑(dens g 0 (some (r, c))) + z * ↑(dens g 1 (some (r, c)))‖ ≤ Enorm g x ↑r ↑c
    simp only [Enorm, dens, Option.elim]
    --> ⊢ ‖↑(Ew g 0 ↑r ↑c) + z * ↑(Ew g 1 ↑r ↑c)‖ ≤ if Ew g 1 ↑r ↑c * Eradius g = 0 then |Ew g 0 ↑r ↑c| else √(Ew g 0 ↑r ↑c * Ew g 0 ↑r ↑c + Ew g 1 ↑r ↑c * Eradius g * (Ew g 1 ↑r ↑c * Eradius g) + 2 * Ew g 0 ↑r ↑c * (Ew g 1 ↑r ↑c * Eradius g) * x + |Ew g 0 ↑r ↑c * (Ew g 1 ↑r ↑c * Eradius g)| / 64)
    split_ifs with h
    --> h : Ew g 1 ↑r ↑c * Eradius g = 0  ⊢ ‖↑(Ew g 0 ↑r ↑c) + z * ↑(Ew g 1 ↑r ↑c)‖ ≤ |Ew g 0 ↑r ↑c|
    · simp [(mul_eq_zero.1 h).resolve_right (by positivity)]
    --> h : ¬Ew g 1 ↑r ↑c * Eradius g = 0
    --> ⊢ ‖↑(Ew g 0 ↑r ↑c) + z * ↑(Ew g 1 ↑r ↑c)‖ ≤ √(Ew g 0 ↑r ↑c * Ew g 0 ↑r ↑c + Ew g 1 ↑r ↑c * Eradius g * (Ew g 1 ↑r ↑c * Eradius g) + 2 * Ew g 0 ↑r ↑c * (Ew g 1 ↑r ↑c * Eradius g) * x + |Ew g 0 ↑r ↑c * (Ew g 1 ↑r ↑c * Eradius g)| / 64)
    · exact Real.le_sqrt_of_sq_le (sub_le_iff_le_add'.1 (le_of_abs_le (arc ..)))
  have w0 (r c) : 0 ≤ Enorm g x r c := ite_nonneg (abs_nonneg _) (Real.sqrt_nonneg _)
  have m0 : 0 ≤ Earc_mass g x + Eradius g * |Emass g 1| :=
    add_nonneg (sum_nonneg fun r _ => le_max_of_le_left (sum_nonneg fun c _ => w0 r c)) (by positivity)
  let m (r) := max (∑ c ∈ range Dnc, Enorm g x r c) ((∑ c ∈ range Dnc, Enorm g x r c * (Dz c / Dy r) + Enorm g x r Dnc) / Ekappa g)
  have T : ‖(Etilt g * z).exp‖ ≤ (Etilt g * Eradius g * x + |Etilt g * Eradius g| / 128).exp := by
    have := le_of_abs_le (arc (Etilt g) 1)
    --> this : ‖↑(Etilt g) + z * ↑1‖ ^ 2 - (Etilt g * Etilt g + 1 * Eradius g * (1 * Eradius g) + 2 * Etilt g * (1 * Eradius g) * x) ≤ |Etilt g * (1 * Eradius g)| / 64
    rw [Complex.sq_norm, Complex.normSq_add] at this
    --> this : Complex.normSq ↑(Etilt g) + Complex.normSq (z * ↑1) + 2 * (↑(Etilt g) * (starRingEnd ℂ) (z * ↑1)).re - … ≤ |Etilt g * (1 * Eradius g)| / 64
    simp [z.normSq_eq_norm_sq, hz, Complex.norm_exp] at this ⊢
    --> this : Etilt g * Etilt g + Eradius g ^ 2 + 2 * (Etilt g * z.re) ≤ |Etilt g| * |Eradius g| / 64 + (Etilt g * Etilt g + Eradius g * Eradius g + 2 * Etilt g * Eradius g * x)
    --> ⊢ Etilt g * z.re ≤ Etilt g * Eradius g * x + |Etilt g| * |Eradius g| / 128
    linear_combination this / 2
  rw [← le_div_iff₀ (norm_pos_iff.2 (Complex.exp_ne_zero _)), mul_div_assoc, mul_div_assoc]
  --> ⊢ … ≤ α / (√γ + √α) ^ 2 * Ekappa g ^ 2 * (1.03 * (… / ‖Complex.exp (↑(Etilt g) * z)‖))
  replace A := (le_div_iff₀ (norm_pos_iff.2 (Complex.exp_ne_zero _))).2 ((mul_le_mul_of_nonneg_left T (Real.exp_nonneg _)).trans (yes A))
  --> A : Real.exp (2 * (Earc_mass g x + Eradius g * |Emass g 1| - Emass g 0)) ≤ (Egrow g * ∏ i ∈ range (En (Etime g)), Earc_far g x (Ex (Etime g) i)) / ‖Complex.exp (↑(Etilt g) * z)‖
  refine (avg_phi_le (κ := Option (Fin Dnr)) (ρ := Option.map Prod.fst) (y := (·.elim 0 (Dy ·)))
    (M := (·.elim (1 + (Eradius g * |Emass g 1| - Emass g 0) / (D + 2)) (m · / (D + 2))))
    ok.atm_nonneg (fun _ => norm_nonneg _) (Option.rec le_rfl fun r => (ok.y_pos r).le) ?_ ?_ k1 (yes ok.h2).1 a0 g0 D).trans
    (mul_le_mul_of_nonneg_left ?_ (by positivity))
  --> ⊢ ∀ (i : Option (Fin Dnr × Fin (Dnc + 1))), (atm i).1 = (Option.map Prod.fst i).elim 0 fun x => Dy ↑x
  · rintro (_ | ⟨r, c⟩) <;> simp [atm, bare, apply_ite Prod.fst]
  --> ⊢ ∀ (r : Option (Fin Dnr)), (∑ i with Option.map Prod.fst i = r, ‖lawC g D z i‖ * (atm i).2.1 ≤ r.elim (1 + (Eradius g * |Emass g 1| - Emass g 0) / (↑D + 2)) fun x => m ↑x / (↑D + 2)) ∧ ∑ i with Option.map Prod.fst i = r, ‖lawC g D z i‖ * (atm i).2.2 ≤ Ekappa g * r.elim (1 + (Eradius g * |Emass g 1| - Emass g 0) / (↑D + 2)) fun x => m ↑x / (↑D + 2)
  · rintro (_ | r)
    --> ⊢ (∑ i with Option.map Prod.fst i = none, ‖lawC g D z i‖ * (atm i).2.1 ≤ none.elim … fun x => m ↑x / (↑D + 2)) ∧ ∑ i with Option.map Prod.fst i = none, ‖lawC g D z i‖ * (atm i).2.2 ≤ Ekappa g * none.elim … fun x => m ↑x / (↑D + 2)
    · have : ‖lawC g D z none‖ ≤ 1 + (Eradius g * |Emass g 1| - Emass g 0) / (D + 2) := by
        convert norm_sub_le ((1 - Emass g 0 / (D + 2) : ℝ) : ℂ) (z * (Emass g 1 / (D + 2) : ℝ)) using 1
        --> ⊢ ‖lawC g D z none‖ = ‖↑(1 - Emass g 0 / (↑D + 2)) - z * ↑(Emass g 1 / (↑D + 2))‖
        · simp [lawC, dens]
          --> ⊢ ‖1 + (-↑(Emass g 0) + -(z * ↑(Emass g 1))) / (↑D + 2)‖ = ‖1 - ↑(Emass g 0) / (↑D + 2) - z * (↑(Emass g 1) / (↑D + 2))‖
          ring_nf
        --> ⊢ … = ‖↑(1 - Emass g 0 / (↑D + 2))‖ + ‖z * ↑(Emass g 1 / (↑D + 2))‖
        · rw [norm_mul, hz, Complex.norm_of_nonneg (sub_nonneg.2 ((div_le_one D0).2 (by linarith))), Complex.norm_real,
            Real.norm_eq_abs, abs_div, abs_of_pos D0]
          --> ⊢ … = 1 - Emass g 0 / (↑D + 2) + Eradius g * (|Emass g 1| / (↑D + 2))
          ring
      simpa [sum_filter, atm, bare] using And.intro this (this.trans (le_mul_of_one_le_left ((norm_nonneg _).trans this) k1))
    --> r : Fin Dnr
    --> ⊢ (∑ i with Option.map Prod.fst i = some r, ‖lawC g D z i‖ * (atm i).2.1 ≤ (some r).elim … fun x => m ↑x / (↑D + 2)) ∧ ∑ i with Option.map Prod.fst i = some r, ‖lawC g D z i‖ * (atm i).2.2 ≤ Ekappa g * (some r).elim … fun x => m ↑x / (↑D + 2)
    have S {f : At → ℝ} (h : ∀ i, 0 ≤ f i) : ∑ i : At with i.map Prod.fst = some r, ‖lawC g D z i‖ * f i ≤
        (∑ c : Fin _, Enorm g x r c * f (some (r, c))) / (D + 2) := by
      simp only [sum_filter, Fintype.sum_option, Fintype.sum_prod_type_right, sum_div, mul_div_right_comm]
      --> ⊢ ((if Option.map Prod.fst none = some r then ‖lawC g D z none‖ * f none else 0) + ∑ y, ∑ x, if Option.map Prod.fst (some (x, y)) = some r then ‖lawC g D z (some (x, y))‖ * f (some (x, y)) else 0) ≤ ∑ x_1, Enorm g x ↑r ↑x_1 / (↑D + 2) * f (some (r, x_1))
      simpa using sum_le_sum fun c _ => mul_le_mul_of_nonneg_right (W r c) (h (some (r, c)))
    --> S : ∀ {f : At → ℝ}, (∀ (i : At), 0 ≤ f i) → ∑ i with Option.map Prod.fst i = some r, ‖lawC g D z i‖ * f i ≤ (∑ c, Enorm g x ↑r ↑c * f (some (r, c))) / (↑D + 2)
    refine ⟨(S fun i => (ok.atm_nonneg i).2.1).trans ?_, (S fun i => (ok.atm_nonneg i).2.2).trans ?_⟩ <;>
      simp only [Option.elim, mul_div, div_le_div_iff_of_pos_right D0, ← div_le_iff₀' (one_pos.trans_le k1)] <;>
      simp [m, Fin.sum_univ_castSucc, atm, sum_range]
  --> ⊢ (∑ r, r.elim (1 + (Eradius g * |Emass g 1| - Emass g 0) / (↑D + 2)) fun x => m ↑x / (↑D + 2)) ^ (D + 1 + (D + 2)) ≤ 1.03 * …
  · refine le_trans (le_of_eq ?_) ((pow_le_exp (D := D) (by linarith)).trans (mul_le_mul_of_nonneg_left (A.trans ?_) (by norm_num)))
    --> ⊢ … = (1 + (Earc_mass g x + Eradius g * |Emass g 1| - Emass g 0) / (↑D + 2)) ^ (D + 1 + (D + 2))
    · rw [show Earc_mass g x = _ from sum_range m, Fintype.sum_option]
      --> ⊢ ((none.elim … fun x => m ↑x / (↑D + 2)) + ∑ i, (some i).elim (1 + (Eradius g * |Emass g 1| - Emass g 0) / (↑D + 2)) fun x => m ↑x / (↑D + 2)) ^ (D + 1 + (D + 2)) = (1 + (∑ i, m ↑i + Eradius g * |Emass g 1| - Emass g 0) / (↑D + 2)) ^ (D + 1 + (D + 2))
      simp only [Option.elim, ← sum_div]
      --> ⊢ (1 + … + (∑ i, m ↑i) / (↑D + 2)) ^ (D + 1 + (D + 2)) = …
      congr 1
      --> ⊢ … + (∑ i, m ↑i) / (↑D + 2) = 1 + …
      ring
    --> ⊢ (Egrow g * ∏ i ∈ range (En (Etime g)), Earc_far g x (Ex (Etime g) i)) / ‖Complex.exp (↑(Etilt g) * z)‖ ≤ … / ‖Complex.exp (↑(Etilt g) * z)‖
    gcongr with i
    --> ⊢ ∀ i ∈ range (En (Etime g)), 0 ≤ Earc_far g x (Ex (Etime g) i)
    · exact fun _ _ => Real.sqrt_nonneg _
    --> hi : i✝ < 128;  a✝ : i ∈ range (En (Etime g))
    --> ⊢ Earc_far g x (Ex (Etime g) i) ≤ ‖z - ↑(Ex (Etime g) i)‖
    have := neg_le_of_abs_le (arc (-Ex (Etime g) i) 1)
    --> this : -(|-Ex (Etime g) i * (1 * Eradius g)| / 64) ≤ ‖↑(-Ex (Etime g) i) + z * ↑1‖ ^ 2 - (-Ex (Etime g) i * -Ex (Etime g) i + 1 * Eradius g * (1 * Eradius g) + 2 * -Ex (Etime g) i * (1 * Eradius g) * x)
    simp only [Complex.ofReal_neg, Complex.ofReal_one, mul_one, one_mul, neg_mul, abs_neg, neg_add_eq_sub] at this
    --> this : -(|Ex (Etime g) i * Eradius g| / 64) ≤ ‖z - ↑(Ex (Etime g) i)‖ ^ 2 - (Eradius g * Eradius g - Ex (Etime g) i * -Ex (Etime g) i + 2 * -Ex (Etime g) i * Eradius g * x)
    exact Real.sqrt_le_iff.2 ⟨norm_nonneg _, by linarith only [this]⟩

theorem Ok.interp (ok : Ok) (hg : g < Emax 8) (hD : 100 * Emass g 0 ≤ D + 2) (a0 : 0 < α) (g0 : 0 < γ) {u F} {x : ℝ} (R : Rule u)
    (n : En u = En (Etime g)) (e : ∀ i < En u, Ex u i = Ex (Etime g) i) (hx : In u x) :
    (∀ a b, |(F : (Fin (D + 1) → At) → (Fin (D + 2) → At) → ℝ) a b| ≤ phi Ddelta 0 α γ (atm ∘ a, atm ∘ b)) →
    |(Etilt g * x).exp * avg D (law g D x) F - ∑ i ∈ range (En u), lag u i x * (Etilt g * Ex u i).exp * avg D (law g D (Ex u i)) F| ≤
      α / (√γ + √α) ^ 2 * Ekappa g ^ 2 * 1.03 * Egrow g * (Eradius g / (Eradius g - 1)) * Eomega u x := fun hF => by
  --> ⊢ |Real.exp (Etilt g * x) * avg D (law g D x) F - ∑ i ∈ range (En u), lag u i x * Real.exp (Etilt g * Ex u i) * avg D (law g D (Ex u i)) F| ≤ α / (√γ + √α) ^ 2 * Ekappa g ^ 2 * 1.03 * Egrow g * (Eradius g / (Eradius g - 1)) * Eomega u x
  have C (x : ℝ) (i) : lawC g D x i = law g D x i := by simp only [lawC, law]; /-> ⊢ ↑(if i = none then 1 else 0) + (↑(dens g 0 i) + ↑x * ↑(dens g 1 i)) / ↑(↑D + 2) = ↑((if i = none then 1 else 0) + (dens g 0 i + x * dens g 1 i) / (↑D + 2)) -/ norm_cast
  have := R.cauchy (f := fun z => (Etilt g * z).exp * ∑ a, ∑ b, (∏ i, lawC g D z ((a : Fin _ → At) i)) * (∏ i, lawC g D z ((b : Fin _ → At) i)) * F a b)
    (M := α / (√γ + √α) ^ 2 * Ekappa g ^ 2 * 1.03 * Egrow g) (by unfold lawC; fun_prop) (yes ok.h10 g hg).1 hx fun z hz => by
      --> z : ℂ;  hz : ‖z‖ = Eradius g
      --> ⊢ ‖Complex.exp (↑(Etilt g) * z) * ∑ a, ∑ b, ((∏ i, lawC g D z (a i)) * ∏ i, lawC g D z (b i)) * ↑(F a b)‖ ≤ … * ∏ i ∈ range (En u), ‖z - ↑(Ex u i)‖
      rw [prod_congr (congrArg range n) fun i hi => by rw [e i (n ▸ mem_range.1 hi)]]
      --> ⊢ … ≤ … * ∏ i ∈ range (En (Etime g)), ‖z - ↑(Ex (Etime g) i)‖
      refine le_trans (norm_mul_le_of_le le_rfl (r₂ := avg D (‖lawC g D z ·‖) fun a b => phi Ddelta 0 α γ (atm ∘ a, atm ∘ b)) <|
        norm_sum_le_of_le _ fun a _ => norm_sum_le_of_le _ fun b _ => ?_) ((mul_comm ..).trans_le ((ok.circle hg hD a0 g0 hz).trans_eq (by ring)))
      --> a : Fin (D + 1) → At;  x✝¹ : a ∈ univ;  b : Fin (D + 2) → At;  x✝ : b ∈ univ
      --> ⊢ ‖…‖ ≤ ((∏ i, (fun x => ‖lawC g D z x‖) (a i)) * ∏ i, (fun x => ‖lawC g D z x‖) (b i)) * (fun a b => phi Ddelta 0 α γ (atm ∘ a, atm ∘ b)) a b
      simp only [norm_mul, norm_prod, Complex.norm_real]
      --> ⊢ ((∏ b, ‖lawC g D z (a b)‖) * ∏ b_1, ‖lawC g D z (b b_1)‖) * ‖F a b‖ ≤ ((∏ x, ‖lawC g D z (a x)‖) * ∏ x, ‖lawC g D z (b x)‖) * phi Ddelta 0 α γ (atm ∘ a, atm ∘ b)
      exact mul_le_mul_of_nonneg_left (hF a b) (by positivity)
  --> this : ‖Complex.exp (↑(Etilt g) * ↑x) * ∑ a, ∑ b, ((∏ i, lawC g D (↑x) (a i)) * ∏ i, lawC g D (↑x) (b i)) * ↑(F a b) - ∑ i ∈ range (En u), ↑(lag u i x) * (Complex.exp (↑(Etilt g) * ↑(Ex u i)) * ∑ a, ∑ b, ((∏ i_1, lawC g D (↑(Ex u i)) (a i_1)) * ∏ i_1, lawC g D (↑(Ex u i)) (b i_1)) * ↑(F a b))‖ ≤ α / (√γ + √α) ^ 2 * Ekappa g ^ 2 * 1.03 * Egrow g * (Eradius g / (Eradius g - 1)) * Eomega u x
  simpa only [C, ← Complex.ofReal_prod, ← Complex.ofReal_mul, ← Complex.ofReal_sum, ← Complex.ofReal_sub, Complex.norm_real,
    ← Complex.ofReal_exp, Real.norm_eq_abs, avg, mul_assoc (lag ..)] using this

end GT.Eng

end

section -- Up2.Main








/-! The modules `Gen2.*` are made by tools/merge.py, and tools/handin.sh adds `main`. -/

namespace GT
open DE Numerics Filter

theorem upper_two (h : Facts_) (hE : EngFacts → ∀ᶠ D in atTop, Engine D)
    (hM : McFacts → ∀ {M lo}, Mc.Setup M lo → Mc.Claims M lo ∧ Mc.Dens M lo) : Upper Ubound := by
  obtain ⟨L, D, E, C, Q, A, K, U, -⟩ := h.parts
  --> L : LawFacts;  D : DEFacts;  E : EngFacts;  C : McFacts;  Q : LatFacts;  A : AlgFacts
  --> K : 0 < DK ∧ Lcells = 600;  U : Avalue + 33e-7 + 1e-20 ≤ Ubound ∧ Ubound ≤ 0.76
  obtain ⟨n, ⟨e, hQ⟩, hn⟩ := (((hE E).and (Lat.fits Q)).and (eventually_ge_atTop (10 ^ 200))).exists
  --> n : ℕ;  hn : 10 ^ 200 ≤ n;  e : Engine n
  --> hQ : ∀ (M : Model), M.D = n → M.Valid → M.β = Lbeta → M.δ = Real.exp (-100) → M.np = 600 → M.Δ = 3e-2 → ∀ (lo : ℝ), Lat.Rated M lo Continuous → (Lat.box M).Fits ∧ (Lat.box M).Tables Qnt Qnf Qtau Qf Qout Qidle Qcell Qall Qerr Qloss
  let _ : Law.Big := ⟨n, hn⟩
  obtain ⟨M, S, rfl, ζ, lam, nc⟩ : ∃ M, Spec M ∧ M.D = n ∧ M.ζ = 1e-100 ∧ M.lam = 65 ∧ M.nc = 600 :=
    ⟨Law.model 65 Lcells Law.slots, ⟨Law.valid L (by simp) le_rfl (by omega), rfl, rfl, rfl, rfl,
      hn.trans' (by norm_num), Law.dom L le_rfl, Law.rate L, Law.cdf L⟩, rfl, rfl, rfl, K.2⟩
  obtain ⟨hS, q⟩ := (Ord.ok D).main S e K.1
  --> hS : M.Stable;  q : M.Quiet
  obtain ⟨lo, l, r⟩ := S.rate
  --> lo : ℝ;  l : lo ≤ -1500
  --> r : ∀ (f : ℝ → ℝ), Continuous f → f 0 = 0 → (↑M.D + 2) * ∫ (y : ℝ), f y ∂M.μ = ∫ (u : ℝ) in Set.Icc lo 120, (Lmix 0 u + Lmix 1 u) / Lbeta * f (Real.exp u)
  have T : Mc.Setup M lo := ⟨S.1, S.β, S.δ, ζ, hn, l, r, S.cdf⟩
  obtain ⟨c, d⟩ := hM C T
  --> c : Mc.Claims M lo;  d : Mc.Dens M lo
  have := Fact.mk C
  --> this : Fact McFacts
  have := Fact.mk S.1
  --> this : Fact M.Valid
  have Δ : M.Δ = 0.03 := by norm_num [S.Δ, K.2]
  obtain ⟨f, t⟩ := hQ M rfl S.1 S.β S.δ (S.np.trans K.2) Δ lo ⟨l, r⟩
  --> f : (Lat.box M).Fits;  t : (Lat.box M).Tables Qnt Qnf Qtau Qf Qout Qidle Qcell Qall Qerr Qloss
  obtain ⟨_, hC, cov, _, hA, u, hu, a⟩ := Lev.Box.Ours.main A
    ⟨⟨f, S.1, S.δ, hn.trans' (by norm_num), A.1.1⟩, t, rfl, ⟨S.np, K.2⟩, Δ, lam⟩ fun u =>
    Dom.covers T d ((funext fun _ => by norm_num [Ac, Dom.cc] : Ac = Dom.cc) ▸ u)
  --> w✝¹ : Half.Tickets;  hC : w✝¹.Valid;  cov : Half.Covers (Lat.box M).M (Dom.steps M lo) w✝¹ 0
  --> w✝ : Half.Alg (Lat.box M).M w✝¹;  hA : w✝.Valid;  u : ℝ;  hu : u ≤ Avalue;  a : Half.Achieves w✝ u
  refine upper_of_meanSoft (fun _ => Half.meanSoft_le S.1 (by simp [lam]) hS (fun W _ => q W) (Dom.steps_valid T)
    (Dom.dominates T c) hC le_rfl cov hA a) ?_
  --> ⊢ ↑M.nc * M.Δ = 18 ∧ M.lam = 65 ∧ u + 16 * M.lam * 0 + 4 * M.lam * (↑M.nc * M.Δ) * (M.ζ + ↑M.nc * M.Δ / (↑M.D + 2)) ≤ 0.76 ∧ u + 16 * M.lam * 0 + 4 * M.lam * (↑M.nc * M.Δ) * (M.ζ + ↑M.nc * M.Δ / (↑M.D + 2)) + 33e-7 ≤ Ubound
  have : (M.nc * M.Δ) / (M.D + 2) ≤ 1e-99 := by grw [nc, Δ, ← hn]; /-> ⊢ ↑600 * 3e-2 / (↑(10 ^ 200) + 2) ≤ 1e-99 -/ norm_num
  simp only [lam, nc, Δ, ζ, Nat.cast_ofNat] at this ⊢
  --> this : 600 * 3e-2 / (↑M.D + 2) ≤ 1e-99
  --> ⊢ 600 * 3e-2 = 18 ∧ True ∧ u + 16 * 65 * 0 + 4 * 65 * (600 * 3e-2) * (1e-100 + 600 * 3e-2 / (↑M.D + 2)) ≤ 0.76 ∧ u + 16 * 65 * 0 + 4 * 65 * (600 * 3e-2) * (1e-100 + 600 * 3e-2 / (↑M.D + 2)) + 33e-7 ≤ Ubound
  exact ⟨by norm_num, by norm_num, by linarith only [this, hu, U], by linarith only [this, hu, U]⟩

end GT

end

section -- Gen2.Mc.Main


/-! The density of the tickets' risk: a city is a shift of one whose shortest road has length zero. -/

namespace GT.Mc
open MeasureTheory Set Real Numerics Chance DE Half
open scoped ENNReal NNReal Dom Plant

noncomputable section
set_option maxHeartbeats 400000

variable {b c e i n : ℕ} {a v lo σ : ℝ} {M : Model} {g : St → ℝ≥0∞} {V W V' W' : SM} {s : St} {Z Z' : Set (ℝ × ℝ)}

def sh (a : ℝ) (s : St) : St := let l := ex (8388608 * -a); ⟨l * s.y, l ^ 2 * s.z, s.p, l * s.q, l ^ 2 * s.r, l⁻¹ * s.t⟩

def keep (lo a : ℝ) (g : St → ℝ≥0∞) (s : St) : ℝ≥0∞ := if s.t < (Y (lo + a))⁻¹ ∧ s.y ≤ Y 120 then g (sh a s) else 0

@[fun_prop] theorem meas_keep (m : Measurable g) : Measurable fun p : ℝ × St => keep lo p.1 g p.2 :=
  .ite ((measurableSet_lt (by fun_prop) (by unfold Y; fun_prop)).inter (measurableSet_le (by fun_prop) measurable_const))
    (m.comp (measurable_comap_iff.2 (by simp only [Function.comp_def, sh, ex]; fun_prop))) measurable_const

def Sh (lo a : ℝ) (V W : SM) : Prop := ∀ g, Measurable g → ev V (keep lo a g) ≤ ev W g

theorem Sh.mul (h : Sh lo a V W) (k : Sh lo a V' W') : Sh lo a (V * V') (W * W') := fun g m => by
  --> ⊢ ev (V * V') (keep lo a g) ≤ ev (W * W') g
  grw [ev_mul m, ev_mul (by fun_prop), ← h _ (by fun_prop)]
  --> ⊢ (ev V fun a_1 => ev V' fun b => keep lo a g (a_1 * b)) ≤ ev V (keep lo a fun a => ev W' fun b => g (a * b))
  gcongr with s
  --> s : St  ⊢ (ev V' fun b => keep lo a g (s * b)) ≤ keep lo a (fun a => ev W' fun b => g (a * b)) s
  rw [keep]
  --> ⊢ … ≤ if s.t < (Y (lo + a))⁻¹ ∧ s.y ≤ Y 120 then ev W' fun b => g (sh a s * b) else 0
  split_ifs with p
  --> p : s.t < (Y (lo + a))⁻¹ ∧ s.y ≤ Y 120
  --> ⊢ (ev V' fun b => keep lo a g (s * b)) ≤ ev W' fun b => g (sh a s * b)
  · grw [← k _ (by fun_prop)]
    --> ⊢ (ev V' fun b => keep lo a g (s * b)) ≤ ev V' (keep lo a fun b => g (sh a s * b))
    gcongr with t
    --> t : St  ⊢ keep lo a g (s * t) ≤ keep lo a (fun b => g (sh a s * b)) t
    rw [keep]
    --> ⊢ (if (s * t).t < (Y (lo + a))⁻¹ ∧ (s * t).y ≤ Y 120 then g (sh a (s * t)) else 0) ≤ …
    split_ifs with q
    --> q : (s * t).t < (Y (lo + a))⁻¹ ∧ (s * t).y ≤ Y 120
    --> ⊢ g (sh a (s * t)) ≤ keep lo a (fun b => g (sh a s * b)) t
    · rw [keep, if_pos ⟨(max_lt_iff.1 q.1).2, le_of_add_le_right q.2⟩]
      --> ⊢ g (sh a (s * t)) ≤ g (sh a s * sh a t)
      exact le_of_eq (congrArg g (by ext : 1 <;> simp [sh, mul_max] <;> ring))
    --> q : ¬((s * t).t < (Y (lo + a))⁻¹ ∧ (s * t).y ≤ Y 120)  ⊢ 0 ≤ keep lo a (fun b => g (sh a s * b)) t
    · simp
  --> p : ¬(s.t < (Y (lo + a))⁻¹ ∧ s.y ≤ Y 120)  ⊢ (ev V' fun b => keep lo a g (s * b)) ≤ 0
  exact (lintegral_eq_zero_of_ae_eq_zero (.of_forall fun t => if_neg fun q => p ⟨(max_lt_iff.1 q.1).1, le_of_add_le_left q.2⟩)).le

theorem Sh.one : keep lo a g 1 ≤ g 1 := by rw [keep, show sh a 1 = 1 by ext <;> simp [sh]]; /-> ⊢ (if St.t 1 < (Y (lo + a))⁻¹ ∧ St.y 1 ≤ Y 120 then g 1 else 0) ≤ g 1 -/ split_ifs <;> simp

theorem Sh.sl (z : MeasurableSet Z) (h : ∀ p ∈ Z, lo + a < p.1 → p.1 ≤ 120 → (p.1 - a, p.2) ∈ Z') :
    Sh lo a (sl e (vol Z)) (sl e (vol Z')) := fun g m => by
  --> ⊢ ev (Mc.sl e (vol Z)) (keep lo a g) ≤ ev (Mc.sl e (vol Z')) g
  rw [ev_sl m, ev_sl (by fun_prop)]
  --> ⊢ ∫⁻ (p : ℝ × ℝ), ∑ a_1 ∈ Finset.range 1024, 1024⁻¹ * keep lo a g (St.ι (input e a_1 p)) ∂vol Z ≤ ∫⁻ (p : ℝ × ℝ), ∑ a ∈ Finset.range 1024, 1024⁻¹ * g (St.ι (input e a p)) ∂vol Z'
  grw [vol, vol, lintegral_smul_measure, lintegral_smul_measure, ← lintegral_indicator z, ← lintegral_indicator_le _ Z',
    ← lintegral_sub_right_eq_self (Z'.indicator _) (a, 0)]
  --> ⊢ ENNReal.ofReal Mall • ∫⁻ (a_1 : ℝ × ℝ), Z.indicator (fun a_2 => ∑ a_3 ∈ Finset.range 1024, 1024⁻¹ * keep lo a g (St.ι (input e a_3 a_2))) a_1 ∂volume ≤ ENNReal.ofReal Mall • ∫⁻ (x : ℝ × ℝ), Z'.indicator (fun a => ∑ a_1 ∈ Finset.range 1024, 1024⁻¹ * g (St.ι (input e a_1 a))) (x - (a, 0)) ∂volume
  gcongr _ • ∫⁻ p, ?_ with p
  --> p : ℝ × ℝ
  --> ⊢ Z.indicator (fun a_1 => ∑ a_2 ∈ Finset.range 1024, 1024⁻¹ * keep lo a g (St.ι (input e a_2 a_1))) p ≤ Z'.indicator … (p - (a, 0))
  refine indicator_apply_le' (fun k => ?_) (by simp)
  --> k : p ∈ Z  ⊢ ∑ a_1 ∈ Finset.range 1024, 1024⁻¹ * keep lo a g (St.ι (input e a_1 p)) ≤ …
  have y (u) : (exp u * exp 100).toNNReal = Y u := rfl
  simp only [keep, St.ι, input, y, St.of_t, St.of_y, inv_lt_inv₀ (Y_pos _) (Y_pos _), Y_mono.lt_iff_lt, Y_mono.le_iff_le, Prod.sub_def, sub_zero]
  --> ⊢ (∑ x ∈ Finset.range 1024, 1024⁻¹ * if lo + a < p.1 ∧ p.1 ≤ 120 then g (sh a (St.of (Y p.1) (↑(Mw x) / 2 ^ 22).toNNReal (↑(Mq (Mtype (bin p.2)) x e) / 2 ^ 53).toNNReal)) else 0) ≤ Z'.indicator (fun a => ∑ x ∈ Finset.range 1024, 1024⁻¹ * g (St.of (Y a.1) (↑(Mw x) / 2 ^ 22).toNNReal (↑(Mq (Mtype (bin a.2)) x e) / 2 ^ 53).toNNReal)) (p.1 - a, p.2)
  split_ifs with q
  --> q : lo + a < p.1 ∧ p.1 ≤ 120  ⊢ ∑ x ∈ Finset.range 1024, 1024⁻¹ * … ≤ …
  · have : Y (p.1 - a) = ex (8388608 * -a) * Y p.1 := by ext; simp [coe_Y, coe_ex, ← exp_add]; /-> ⊢ p.1 - a + 100 = -(8388608 * a) / 8388608 + (p.1 + 100) -/ ring
    simp [h p k q.1 q.2, this, sh, St.of, mul_assoc, mul_comm (Y _)⁻¹]
  --> q : ¬(lo + a < p.1 ∧ p.1 ≤ 120)  ⊢ ∑ x ∈ Finset.range 1024, 1024⁻¹ * 0 ≤ …
  · simp

def far (lo a : ℝ) : Set (ℝ × ℝ) := {p | p.1 ∈ Ioc lo 120 ∧ p.2 ∈ Ioo 0 (tail (p.1 + a))}

theorem meas_far (lo a) : MeasurableSet (far lo a) := measurableSet_regionBetween (g := (tail <| · + a)) measurable_const (by fun_prop) (by simp)

def logY (s : St) (a : ℝ) : ℝ := log (exp (-a) ^ 2 * s.z + exp (-a) * s.y + 1) - 200

def dist (s : St) (v : ℝ) : ℝ := let w := exp (v + 200) - 1; -log (2 * w / (s.y + √(s.y ^ 2 + 4 * s.z * w)))

theorem dist_logY (h : 0 < s.y) (a) : dist s (logY s a) = a := by
  rw [dist, logY, sub_add_cancel, exp_log (by positivity), add_sub_cancel_right, neg_eq_iff_eq_neg,
    (sqrt_eq_iff_eq_sq (y := s.y + 2 * exp (-a) * s.z) (by positivity) (by positivity)).2 (by ring)]
  --> ⊢ log (2 * (rexp (-a) ^ 2 * ↑s.z + rexp (-a) * ↑s.y) / (↑s.y + (↑s.y + 2 * rexp (-a) * ↑s.z))) = -a
  exact .trans (congrArg _ (by field)) (log_exp _)

def kern (lo v : ℝ) (g : St → ℝ≥0∞) (s : St) : ℝ≥0∞ :=
  if 0 < s.y ∧ logY s (dist s v) = v ∧ dist s v ∈ Ioc (1 / 2 ^ 24) 26 then keep lo (dist s v) g s else 0

@[fun_prop] theorem meas_kern (m : Measurable g) : Measurable fun p : ℝ × St => kern lo p.1 g p.2 :=
  have : Measurable fun p : ℝ × St => dist p.2 p.1 := by unfold dist; /-> ⊢ Measurable fun p => have w := rexp (p.1 + 200) - 1; -log (2 * w / (↑p.2.y + √(↑p.2.y ^ 2 + 4 * ↑p.2.z * w))) -/ fun_prop
  .ite ((measurableSet_lt measurable_const (by fun_prop)).inter ((measurableSet_eq_fun (by unfold logY; fun_prop) measurable_fst).inter
    (this measurableSet_Ioc))) (by fun_prop) measurable_const

theorem exp_logY : exp (logY s a + 200) = (sh a s).lab 0 := by
  rw [logY, sub_add_cancel, exp_log (by positivity)]; /-> ⊢ rexp (-a) ^ 2 * ↑s.z + rexp (-a) * ↑s.y + 1 = ↑((sh a s).lab 0) -/ simp [St.lab, St.inf, sh, coe_ex, neg_div]

def St.msg (s : St) : Msg := (s.lab 0 / exp 200, s.inf 2, ↑(s.inf 0 / s.lab 0))

@[fun_prop] theorem meas_msg : Measurable St.msg := by unfold St.msg; /-> ⊢ Measurable fun s => (↑(s.lab 0) / rexp 200, ↑(s.inf 2), ↑(s.inf 0 / s.lab 0)) -/ fun_prop

@[fun_prop] theorem meas_bayes (s c) : Measurable (bayes s c) := by unfold bayes; /-> ⊢ Measurable fun x => min (c * lik x s) (lik x !s) -/ fun_prop

theorem kern_le (ψ : ℝ → ℝ≥0∞) : ∫⁻ v, ψ (exp v) * kern lo v g s ≤ 2 * ∫⁻ a in Ioc (1 / 2 ^ 24) 26, keep lo a (fun s => ψ s.msg.1 * g s) s := by
  by_cases h : 0 < s.y
  swap
  --> h : ¬0 < s.y
  · simp [kern, h]
  --> h : 0 < s.y
  have d (a : ℝ) := (hasDerivAt_neg a).exp
  --> d : ∀ (a : ℝ), HasDerivAt (fun x => rexp (-x)) (rexp (-a) * -1) a
  rw [← setLIntegral_eq_of_support_subset (s := logY s '' Ioc (1 / 2 ^ 24) 26) fun v k =>
      ⟨_, (ite_ne_right_iff.1 (right_ne_zero_of_mul k)).1.2.symm⟩,
    lintegral_image_eq_lintegral_abs_deriv_mul (f := logY s) (by simp) (fun a _ => (((((((d a).fun_pow 2).mul_const _).fun_add ((d a).mul_const _)).add_const _).log
      (by positivity)).sub_const _).hasDerivWithinAt) (Function.LeftInverse.injective (dist_logY h)).injOn, ← lintegral_const_mul' _ _ (by simp)]
  --> ⊢ ∫⁻ (x : ℝ) in Ioc (1 / 2 ^ 24) 26, ENNReal.ofReal |(↑2 * rexp (-x) ^ (2 - 1) * (rexp (-x) * -1) * ↑s.z + rexp (-x) * -1 * ↑s.y) / (rexp (-x) ^ 2 * ↑s.z + rexp (-x) * ↑s.y + 1)| * (ψ (rexp (logY s x)) * kern lo (logY s x) g s) ≤ ∫⁻ (a : ℝ) in Ioc (1 / 2 ^ 24) 26, 2 * …
  gcongr with a
  --> a : ℝ
  --> ⊢ ENNReal.ofReal |(↑2 * rexp (-a) ^ (2 - 1) * (rexp (-a) * -1) * ↑s.z + rexp (-a) * -1 * ↑s.y) / (rexp (-a) ^ 2 * ↑s.z + rexp (-a) * ↑s.y + 1)| ≤ 2
  · rw [ENNReal.ofReal_le_ofNat, abs_le]; norm_num; field_simp
    --> ⊢ -(2 * (rexp (-a) * (rexp (-a) * ↑s.z + ↑s.y) + 1)) ≤ rexp (-a) * (-(2 * rexp (-a) * ↑s.z) + -↑s.y) ∧ rexp (-a) * (-(2 * rexp (-a) * ↑s.z) + -↑s.y) ≤ 2 * (rexp (-a) * (rexp (-a) * ↑s.z + ↑s.y) + 1)
    constructor <;> linarith [mul_nonneg (exp_nonneg (-a)) s.y.coe_nonneg, mul_nonneg (sq_nonneg (exp (-a))) s.z.coe_nonneg]
  --> a : ℝ  ⊢ ψ (rexp (logY s a)) * kern lo (logY s a) g s ≤ keep lo a (fun s => ψ s.msg.1 * g s) s
  simp only [kern, dist_logY h, keep]
  --> ⊢ (ψ (rexp (logY s a)) * if 0 < s.y ∧ True ∧ a ∈ Ioc (1 / 2 ^ 24) 26 then if s.t < (Y (lo + a))⁻¹ ∧ s.y ≤ Y 120 then g (sh a s) else 0 else 0) ≤ if s.t < (Y (lo + a))⁻¹ ∧ s.y ≤ Y 120 then ψ (sh a s).msg.1 * g (sh a s) else 0
  split_ifs <;> simp [St.msg, ← exp_logY, exp_add]

theorem slot_spec {l} (h : Mslot l = n) (h0 : n ≠ 0) (k : n < 32767) :
    13000 * n + Mget l 2 < 1837118462 ∧ 1837105462 ≤ 13000 * n + Mget l 2 := by
  rw [Mslot] at h; /-> h : (if l = 0 then 0 else min 32767 ((1837105462 - Mget l 2 + 12999) / 13000)) = n -/ split_ifs at h <;> omega

def reach (b l : ℕ) : ℝ := (13000 * (b + 2 - Mslot l : ℕ) + 500) / 2 ^ 24

theorem reach_mem (hb : b < 32640) (l) : reach b l ∈ Icc (1 / 2 ^ 24) 25.3 := by
  constructor <;> [grw [reach, ← Nat.zero_le (_ - _)]; grw [reach, Nat.sub_le, hb]] <;> norm_num

theorem Fits.kern {x t} (h : Fits lo (reach b x.1) x s t) (hb : b < 32640) (k0 : Mslot x.1 ≠ 0) (k1 : Mslot x.1 ≤ b)
    (hv : (19 - v) * 2 ^ 23 / 13000 ∈ Icc (b : ℝ) (b + 1)) : ∃ s', kern lo v g s = g s' ∧ s'.inf 2 = s.inf 2 ∧
      s.inf 0 / (ex 1 * s.lab 0) ≤ s'.inf 0 / s'.lab 0 := by
  obtain ⟨p, q⟩ := slot_spec rfl k0 (by omega)
  --> p : 13000 * Mslot x.1 + Mget x.1 2 < 1837118462;  q : 1837105462 ≤ 13000 * Mslot x.1 + Mget x.1 2
  obtain ⟨A0, A1⟩ := reach_mem hb x.1
  --> A0 : 1 / 2 ^ 24 ≤ reach b x.1;  A1 : reach b x.1 ≤ 25.3
  have A := reach.eq_1 b x.1
  --> A : reach b x.1 = (13000 * ↑(b + 2 - Mslot x.1) + 500) / 2 ^ 24
  rw [Nat.cast_sub (by omega)] at A
  --> A : reach b x.1 = (13000 * (↑(b + 2) - ↑(Mslot x.1)) + 500) / 2 ^ 24
  obtain ⟨l1, l2⟩ : 494927872 ≤ Mget x.1 1 ∧ 494927872 + Mget x.1 1 ≤ Mget x.1 2 := by have := h.1.2; /-> this : 494927872 ≤ min (Mget x.1 1) (Mget x.1 2 - Mget x.1 1) -/ omega
  rify at p q k1 l1 l2 A
  --> p : 13000 * ↑(Mslot x.1) + ↑(Mget x.1 2) < 1837118462
  --> q : 1837105462 ≤ 13000 * ↑(Mslot x.1) + ↑(Mget x.1 2);  k1 : ↑(Mslot x.1) ≤ ↑b
  --> l1 : 494927872 ≤ ↑(Mget x.1 1);  l2 : 494927872 + ↑(Mget x.1 1) ≤ ↑(Mget x.1 2)
  --> A : reach b x.1 = (13000 * (↑b + 2 - ↑(Mslot x.1)) + 500) / 2 ^ 24
  obtain ⟨v0, v1⟩ := hv
  --> v0 : ↑b ≤ (19 - v) * 2 ^ 23 / 13000;  v1 : (19 - v) * 2 ^ 23 / 13000 ≤ ↑b + 1
  have y : s.y ≤ ex (170 + Mget x.1 1) := ex_add .. ▸ le_of_add_le_left (h.lab 1).2
  have L (a) (h : 0 ≤ a) (s : St) : ex (8388608 * -a) ^ 2 * s.inf 0 ≤ (sh a s).inf 0 := by
    have : ex (8388608 * -a) ≤ 1 := ex_zero ▸ ex_mono (by simpa)
    simp only [St.inf, sh, mul_add]
    --> ⊢ ex (8388608 * -a) ^ 2 * s.r + ex (8388608 * -a) ^ 2 * s.q + ex (8388608 * -a) ^ 2 * s.p ≤ ex (8388608 * -a) ^ 2 * s.r + ex (8388608 * -a) * s.q + s.p
    gcongr _ + ?_ * _ + ?_; /-> ⊢ ex (8388608 * -a) ^ 2 ≤ ex (8388608 * -a) -/ exacts [_root_.sq_le zero_le this, by grw [this]; /-> ⊢ 1 ^ 2 * s.p ≤ s.p -/ simp]
  have U (a) (ha : a ≤ 25.3) : (sh a s).lab 0 ≤ ex 1 * (ex (8388608 * -a) ^ 2 * s.lab 0) := by
    have e : 1 + 2 / ex (8388608 * 24) ≤ ex 1 := by
      rw [← NNReal.coe_le_coe]; norm_num [coe_ex]
      --> ⊢ 1 + 2 / rexp 24 ≤ rexp (1 / 8388608)
      grw [← add_one_le_exp (_ / _), ← Nat.cast_ofNat (n := 24), ← exp_one_pow, ← exp_one_gt_two]; /-> ⊢ 1 + 2 / 2 ^ OfNat.ofNat 24 ≤ 1 / 8388608 + 1 -/ norm_num
    have this (r : ℝ) (k : r ≤ 170 + Mget x.1 1 + 8388608 * -a) : ex r ≤ ex (8388608 * -a) ^ 2 * s.lab 0 / ex (8388608 * 24) := by
      grw [← (h.lab 0).1]; simp only [sq, ← ex_add, ← ex_sub]; /-> ⊢ ex r ≤ ex (8388608 * -a + 8388608 * -a + (-112 + ↑(Mget x.1 (2 - 0))) - 8388608 * 24) -/ exact ex_mono (by linarith)
    have a1 := this 0 (by linarith)
    --> a1 : ex 0 ≤ ex (8388608 * -a) ^ 2 * s.lab 0 / ex (8388608 * 24)
    have a2 := this _ le_rfl
    --> a2 : ex (170 + ↑(Mget x.1 1) + 8388608 * -a) ≤ ex (8388608 * -a) ^ 2 * s.lab 0 / ex (8388608 * 24)
    grw [ex_add, ← y] at a2
    --> a2 : s.y * ex (8388608 * -a) ≤ ex (8388608 * -a) ^ 2 * s.lab 0 / ex (8388608 * 24)
    grw [← e]
    --> ⊢ (sh a s).lab 0 ≤ (1 + 2 / ex (8388608 * 24)) * (ex (8388608 * -a) ^ 2 * s.lab 0)
    simp only [St.lab, St.inf, sh, ex_zero] at a1 a2 ⊢
    --> a1 : 1 ≤ ex (8388608 * -a) ^ 2 * (s.z + s.y + 1) / ex (8388608 * 24)
    --> a2 : s.y * ex (8388608 * -a) ≤ ex (8388608 * -a) ^ 2 * (s.z + s.y + 1) / ex (8388608 * 24)
    --> ⊢ ex (8388608 * -a) ^ 2 * s.z + ex (8388608 * -a) * s.y + 1 ≤ (1 + 2 / ex (8388608 * 24)) * (ex (8388608 * -a) ^ 2 * (s.z + s.y + 1))
    linear_combination a1 + a2 + zero_le (a := ex (8388608 * -a) ^ 2 * (s.y + 1))
  obtain ⟨a, ha, rfl⟩ : v ∈ logY s '' _ := intermediate_value_Ioc' A0 (by unfold logY; fun_prop (disch := intros; positivity)) <| by
    --> ⊢ v ∈ Ico (logY s (reach b x.1)) (logY s (1 / 2 ^ 24))
    constructor
    --> ⊢ logY s (reach b x.1) ≤ v
    on_goal 1 => grw [← add_le_add_iff_right 200, ← exp_le_exp, exp_logY, U _ A1, (h.lab 0).2]
    on_goal 2 => grw [← add_lt_add_iff_right 200, ← exp_lt_exp, exp_logY, ← show _ * s.lab 0 ≤ (sh (1 / 2 ^ 24) s).lab 0 from L _ (by simp) _, ← (h.lab 0).1]
    --> ⊢ ↑(ex 1 * (ex (8388608 * -reach b x.1) ^ 2 * (ex 170 * ex ↑(Mget x.1 (2 - 0))))) ≤ rexp (v + 200)
    all_goals simp only [sq, ← ex_add, coe_ex]; gcongr; linarith
  --> a : ℝ;  ha : a ∈ Ioc (1 / 2 ^ 24) (reach b x.1);  v0 : ↑b ≤ (19 - logY s a) * 2 ^ 23 / 13000
  --> v1 : (19 - logY s a) * 2 ^ 23 / 13000 ≤ ↑b + 1
  --> ⊢ ∃ s', Mc.kern lo (logY s a) g s = g s' ∧ s'.inf 2 = s.inf 2 ∧ s.inf 0 / (ex 1 * s.lab 0) ≤ s'.inf 0 / s'.lab 0
  refine ⟨sh a s, ?_, rfl, ?_⟩
  --> ⊢ Mc.kern lo (logY s a) g s = g (sh a s)
  · have y0 : 0 < s.y := pos_of_lt_add_left (b := 1) <| (h.lab 1).1.trans_lt' (by simp [← ex_add, ← NNReal.coe_lt_coe, coe_ex]; rify; /-> ⊢ 112 < ↑(Mget x.1 1) -/ linarith)
    rw [Mc.kern, dist_logY y0, if_pos ⟨y0, rfl, ha.1, by linarith [ha.2]⟩, keep, if_pos]
    --> ⊢ s.t < (Y (lo + a))⁻¹ ∧ s.y ≤ Y 120
    refine ⟨h.2.1.1.trans_le (inv_anti₀ (Y_pos _) (Y_mono.monotone (by grw [ha.2]))), ?_⟩
    --> ⊢ s.y ≤ Y 120
    grw [y, ← NNReal.coe_le_coe, coe_Y, coe_ex, exp_le_exp]; /-> ⊢ (170 + ↑(Mget x.1 1)) / 8388608 ≤ 120 + 100 -/ linarith [(Mslot x.1).cast_nonneg (α := ℝ)]
  --> ⊢ s.inf 0 / (ex 1 * s.lab 0) ≤ (sh a s).inf 0 / (sh a s).lab 0
  have := (lab_pos (sh a s)).1
  --> this : 0 < (sh a s).lab 0
  grw [← L a (by linarith [ha.1]), U a (ha.2.trans A1)]
  --> ⊢ s.inf 0 / (ex 1 * s.lab 0) ≤ ex (8388608 * -a) ^ 2 * s.inf 0 / (ex 1 * (ex (8388608 * -a) ^ 2 * s.lab 0))
  exact le_of_eq (by field [ex_ne])

variable (H : McFacts)
include H

theorem shift_le (m : Measurable g) (h : 0 < σ) (n : ℕ) :
    ∫⁻ a in Ioc σ (n * σ + σ), ev (sl e (vol (strip σ)) * P M e (region lo 120) ^ (M.D + 1)) (keep lo a g) ≤
      ev (P M e (region lo 120) ^ (M.D + 2)) g * .ofReal σ := by
  have sub (a b) (h : a ≤ b) : far lo b ⊆ far lo a := fun p k => ⟨k.1, k.2.1, k.2.2.trans_le ((tail_anti H).antitone (by simpa))⟩
  apply le_of_add_le_left (b := ∫⁻ a in Ioc (n * σ) (n * σ + σ), ev (P M e (far lo a) ^ (M.D + 2)) g)
  --> ⊢ (∫⁻ (a : ℝ) in Ioc σ (↑n * σ + σ), …) + ∫⁻ (a : ℝ) in Ioc (↑n * σ) (↑n * σ + σ), ev (P M e (far lo a) ^ (M.D + 2)) g ≤ …
  induction n with
  --> ⊢ (∫⁻ (a : ℝ) in Ioc σ (↑0 * σ + σ), …) + ∫⁻ (a : ℝ) in Ioc (↑0 * σ) (↑0 * σ + σ), ev (P M e (far lo a) ^ (M.D + 2)) g ≤ …
  | zero => grw [setLIntegral_mono' (s := Ioc (_ * σ) _) (by simp) fun a k => ev_mono (pow_le_pow_left' (P_mono (Z' := region lo 120)
      (by simpa [far, region] using sub 0 a (by simpa using k.1.le))) _) fun _ => le_rfl]; /-> ⊢ … + ∫⁻ (x : ℝ) in Ioc (↑0 * σ) (↑0 * σ + σ), … ≤ ev (P M e (region lo 120) ^ (M.D + 2)) g * ENNReal.ofReal σ -/ simp
  | succ n ih => ?_
  --> ih : (∫⁻ (a : ℝ) in Ioc σ (↑n * σ + σ), ev (sl e (vol (strip σ)) * P M e (region lo 120) ^ (M.D + 1)) (keep lo a g)) + ∫⁻ (a : ℝ) in Ioc (↑n * σ) (↑n * σ + σ), ev (P M e (far lo a) ^ (M.D + 2)) g ≤ ev (P M e (region lo 120) ^ (M.D + 2)) g * ENNReal.ofReal σ
  --> ⊢ (∫⁻ (a : ℝ) in Ioc σ (↑(n + 1) * σ + σ), …) + ∫⁻ (a : ℝ) in Ioc (↑(n + 1) * σ) (↑(n + 1) * σ + σ), ev (P M e (far lo a) ^ (M.D + 2)) g ≤ …
  grw [← ih, Nat.cast_succ, add_one_mul, lintegral_mono_set (Ioc_subset_Ioc_union_Ioc (a := σ) (b := n * σ + σ)), lintegral_union_le, add_assoc,
    le_lintegral_add, ← (measurePreserving_add_right volume σ).setLIntegral_comp_preimage_emb (measurableEmbedding_addRight σ) _ (Ioc (_ + σ) _)]
  simp only [preimage_add_const_Ioc, add_sub_cancel_right]
  --> ⊢ (∫⁻ (a : ℝ) in Ioc σ (↑n * σ + σ), …) + ∫⁻ (a : ℝ) in Ioc (↑n * σ) (↑n * σ + σ), ev (sl e (vol (strip σ)) * P M e (region lo 120) ^ (M.D + 1)) (keep lo (a + σ) g) + ev (P M e (far lo (a + σ)) ^ (M.D + 2)) g ≤ (∫⁻ (a : ℝ) in Ioc σ (↑n * σ + σ), ev (sl e (vol (strip σ)) * P M e (region lo 120) ^ (M.D + 1)) (keep lo a g)) + ∫⁻ (a : ℝ) in Ioc (↑n * σ) (↑n * σ + σ), ev (P M e (far lo a) ^ (M.D + 2)) g
  refine add_le_add_right (setLIntegral_mono' (by simp) fun a ha => ?_) _
  --> a : ℝ;  ha : a ∈ Ioc (↑n * σ) (↑n * σ + σ)  ⊢ … ≤ ev (P M e (far lo a) ^ (M.D + 2)) g
  replace ha : 0 < a := ha.1.trans_le' (by positivity)
  have p (n) : Sh lo (a + σ) (P M e (region lo 120) ^ n) (P M e (far lo (a + σ)) ^ n) := by
    induction n with
    --> ih : (∫⁻ (a : ℝ) in Ioc σ (↑n * σ + σ), …) + ∫⁻ (a : ℝ) in Ioc (↑n * σ) (↑n * σ + σ), ev (P M e (far lo a) ^ (M.D + 2)) g ≤ …
    --> ⊢ Sh lo (a + σ) (P M e (region lo 120) ^ 0) (P M e (far lo (a + σ)) ^ 0)
    | zero => intro g m; /-> m✝ : Measurable g✝;  ih : (∫⁻ (a : ℝ) in Ioc σ (↑n * σ + σ), ev … (keep lo a g✝)) + ∫⁻ (a : ℝ) in Ioc (↑n * σ) (↑n * σ + σ), ev (P M e (far lo a) ^ (M.D + 2)) g✝ ≤ ev (P M e (region lo 120) ^ (M.D + 2)) g✝ * ENNReal.ofReal σ  ⊢ ev (P M e (region lo 120) ^ 0) (keep lo (a + σ) g) ≤ ev (P M e (far lo (a + σ)) ^ 0) g -/ simp (disch := fun_prop) [ev_one, Sh.one]
    --> ih : Sh lo (a + σ) (P M e (region lo 120) ^ n) (P M e (far lo (a + σ)) ^ n)
    --> ⊢ Sh lo (a + σ) (P M e (region lo 120) ^ (n + 1)) (P M e (far lo (a + σ)) ^ (n + 1))
    | succ n ih => exact ih.mul fun g m => by grw [ev_P m, ev_P (by fun_prop), Sh.one,
        Sh.sl (Z' := far lo (a + σ)) (measurable_region ..) (by grind [far, region]) g m]
  have key (X Y : SM) : (M.D + 2 : ℕ) * Y * X ^ (M.D + 1) + X ^ (M.D + 2) ≤ (X + Y) ^ (M.D + 2) := by
    grw [← pow_add_mul_le_add_pow_of_sq_nonneg zero_le zero_le zero_le zero_le]
    --> ⊢ ↑(M.D + 2) * Y * X ^ (M.D + 1) + X ^ (M.D + 2) ≤ X ^ (M.D + 2) + ↑(M.D + 2) * X ^ (M.D + 2 - 1) * Y
    exact le_of_eq (by simp; /-> ⊢ (↑M.D + 2) * Y * X ^ (M.D + 1) + X ^ (M.D + 2) = X ^ (M.D + 2) + (↑M.D + 2) * X ^ (M.D + 1) * Y -/ ring)
  grw [(Sh.sl (Z' := far lo a \ far lo (a + σ)) (meas_strip _) fun p => ?_).mul (p _) g m, ← ev_add, P.eq_1 _ _ (far lo a),
    ← sl_le (U := far lo a) ((meas_far lo a).diff (meas_far lo (a + σ))) disjoint_sdiff_right (by simp [sub, h.le]), mul_add, ← add_assoc, ← P, ← key,
    ← map_natCast sc, ← mul_assoc, ← map_mul, ← ENNReal.ofReal_natCast, ← ENNReal.ofReal_mul (by positivity)]
  --> ⊢ ev (sl e (vol (far lo a \ far lo (a + σ))) * P M e (far lo (a + σ)) ^ (M.D + 1) + P M e (far lo (a + σ)) ^ (M.D + 2)) g ≤ ev (sc (ENNReal.ofReal (↑(M.D + 2) * (↑M.D + 2)⁻¹)) * sl e (vol (far lo a \ far lo (a + σ))) * P M e (far lo (a + σ)) ^ (M.D + 1) + P M e (far lo (a + σ)) ^ (M.D + 2)) g
  · simp [mul_inv_cancel₀ (show (M.D + 2 : ℝ) ≠ 0 by positivity)]
  --> p : ℝ × ℝ
  --> ⊢ p ∈ strip σ → lo + (a + σ) < p.1 → p.1 ≤ 120 → (p.1 - (a + σ), p.2) ∈ far lo a \ far lo (a + σ)
  have := (tail_mem H p.1).1
  --> this : 0 < tail p.1
  simp [far, strip, sub_add]; /-> ⊢ tail p.1 ≤ p.2 → p.2 < tail (p.1 - σ) → lo + (a + σ) < p.1 → p.1 ≤ 120 → ((lo < p.1 - (a + σ) ∧ p.1 ≤ 120 + (a + σ)) ∧ 0 < p.2 ∧ p.2 < tail (p.1 - σ)) ∧ (lo < p.1 - (a + σ) → p.1 ≤ 120 + (a + σ) → 0 < p.2 → tail p.1 ≤ p.2) -/ grind

theorem E_ticket (S : Setup M lo) (he : e ≤ MK) (s : Bool) (hb : b < 32640) (hv : (19 - v) * 2 ^ 23 / 13000 ∈ Icc (b : ℝ) (b + 1)) :
    𝐄 d, ↑(if Mkey d 6 ≤ b then ex (6500 * (Mkey d 6 - b - 1) * Mall) else 0) * ↑(min c (ticket s.toNat (Mcity d 0 1, outer 0 1 e 0 (2 * s.toNat) d) d)) ≤
      (2 ^ 40 * ex 4 * ex 4289 : ℝ≥0) * ev (pre e 1 * P M e (region lo 120) ^ (M.D + 1)) (kern lo v (.ofReal <| bayes s (c / 2 ^ 40) ·.msg)) := by
  obtain ⟨Γ, a⟩ := exists_city (n := M.D + 1) H S two_pos one_lt_two (by simp) e
  --> Γ : Measure (ℕ × ℕ)
  --> a : Samples lo (pre (min e MK) 1 * P M (min e MK) (region lo 120) ^ (M.D + 1)) (fun x => Mcity x 0 1) (outer 0 1 e) Γ
  rw [min_eq_left he] at a
  --> a : Samples lo (pre e 1 * P M e (region lo 120) ^ (M.D + 1)) (fun x => Mcity x 0 1) (outer 0 1 e) Γ
  let G (p : ℕ × ℕ) (d) : ℝ≥0∞ := ↑(if Mslot p.1 ≤ b then ex (6500 * (Mslot p.1 - b - 1) * Mall) else 0) * ↑(min c (ticket s.toNat p d))
  refine le_of_eq_of_le (.trans (by simp [G, Mkey]) <| E_split (· ≠ 15) (fun d => G (Mcity d 0 1, outer 0 1 e 0 (2 * s.toNat) d)) fun _ _ _ _ p q => by
    --> x✝³ x✝² x✝¹ x✝ : Draw;  p : Same (fun x => x ≠ 15) x✝³ x✝²;  q : Same (fun x => ¬x ≠ 15) x✝¹ x✝
    --> ⊢ G (Mcity x✝³ 0 1, outer 0 1 e 0 (2 * s.toNat) x✝³) x✝¹ = G (Mcity x✝² 0 1, outer 0 1 e 0 (2 * s.toNat) x✝²) x✝
    simp only [p.outer two_pos one_lt_two (by omega)]; simp only [G, ticket, q 15 8388608 (by simp) (by simp) (by simp)]) ?_
  --> ⊢ ∫⁻ (d : Draw), ∫⁻ (e_1 : Draw), G … e_1 ∂law ∂law ≤ …
  grw [a.le 0 (2 * s.toNat) (by cases s <;> simp) (fun p => 𝐄 d, G p d) (by rintro p (h | h) <;> simp [G, ticket, h, H.lattice.1, show Mslot 0 = 0 from if_pos rfl]),
    ev, ← lintegral_const_mul' _ _ ENNReal.coe_ne_top]
  --> ⊢ ∫⁻ (p : ℕ × ℕ), ↑(ex (-↑(Mget p.1 (2 * s.toNat))) * val p.2 (2 - 2 * s.toNat)) * ∫⁻ (d : Draw), G p d ∂law ∂Γ ≤ ∫⁻ (a : St), ↑(2 ^ 40 * ex 4 * ex 4289) * kern lo v (fun x => …) a ∂(pre e 1 * P M e (region lo 120) ^ (M.D + 1)).m
  refine a.has (reach b) (fun l => by grind [reach_mem hb l]) _ _ (by fun_prop) fun x w t h => ?_
  --> x : ℕ × ℕ;  w : St;  t : ℝ≥0;  h : (fun p => Fits lo (reach b p.1) p) x w t
  --> ⊢ ↑t * (↑(ex (-↑(Mget x.1 (2 * s.toNat))) * val x.2 (2 - 2 * s.toNat)) * ∫⁻ (d : Draw), G x d ∂law) ≤ ↑(2 ^ 40 * ex 4 * ex 4289) * kern lo v … w
  by_cases k0 : Mslot x.1 = 0; /-> k0 : Mslot x.1 = 0 -/ simp [G, ticket, k0]
  --> k0 : ¬Mslot x.1 = 0
  by_cases k1 : Mslot x.1 ≤ b; swap; /-> k1 : ¬Mslot x.1 ≤ b -/ simp [G, k1]
  --> k1 : Mslot x.1 ≤ b
  by_cases k2 : x.2 % 3 = 0; swap; /-> k2 : ¬x.2 % 3 = 0 -/ simp [G, ticket, k2, H.lattice.1]
  --> k2 : x.2 % 3 = 0
  obtain ⟨w', p, q, r⟩ := h.kern (g := (.ofReal <| bayes s (c / 2 ^ 40) ·.msg)) hb k0 k1 hv
  --> w' : St
  --> p : kern lo v (fun x => ENNReal.ofReal (bayes s (↑c / 2 ^ 40) x.msg)) w = ENNReal.ofReal (bayes s (↑c / 2 ^ 40) w'.msg)
  --> q : w'.inf 2 = w.inf 2;  r : w.inf 0 / (ex 1 * w.lab 0) ≤ w'.inf 0 / w'.lab 0
  have R := E_risk H s (c := c) (a := Mget x.1 2) (b := Mget x.2 2) (p := 1) (q := ex (Mget x.2 2) / ex (Mget x.1 2)) (by simp) (by simp [one_le_ex])
  --> R : ↑(if s = true then ex ↑(Mget x.2 2) / ex ↑(Mget x.1 2) else 1) * ∫⁻ (d : Draw), ↑(min c (Mc (Mratio s.toNat (Mget x.1 2) (Mget x.2 2) (randint d 15 8388608)))) ∂law ≤ ↑(2 ^ 40 * ex 4 * risk s (↑c / 2 ^ 40) 1 (ex ↑(Mget x.2 2) / ex ↑(Mget x.1 2)))
  refine le_of_eq_of_le ?_ ((mul_le_mul_right R ↑(t * ex (6500 * (Mslot x.1 - b - 1) * Mall))).trans ?_)
  --> ⊢ … = ↑(t * ex (6500 * (↑(Mslot x.1) - ↑b - 1) * Mall)) * (↑(if s = true then ex ↑(Mget x.2 2) / ex ↑(Mget x.1 2) else 1) * ∫⁻ (d : Draw), ↑(min c (Mc (Mratio s.toNat (Mget x.1 2) (Mget x.2 2) (randint d 15 8388608)))) ∂law)
  · cases s <;> simp [G, ticket, k0, k1, k2, lintegral_const_mul', val, show ∀ c, Mget c 0 = 0 from fun _ => rfl, ← ex_sub, sub_eq_add_neg, ex_add] <;> ring
  --> ⊢ ↑(t * ex (6500 * (↑(Mslot x.1) - ↑b - 1) * Mall)) * ↑(2 ^ 40 * ex 4 * risk s (↑c / 2 ^ 40) 1 (ex ↑(Mget x.2 2) / ex ↑(Mget x.1 2))) ≤ …
  rw [p, St.msg, show (c / 2 ^ 40 : ℝ) = (c / 2 ^ 40 : ℝ≥0) by simp, bayes_eq]
  --> ⊢ … ≤ ↑(2 ^ 40 * ex 4 * ex 4289) * ↑(risk s (↑c / 2 ^ 40) (w'.inf 2) (w'.inf 0 / w'.lab 0))
  simp only [← ENNReal.coe_mul, ENNReal.coe_le_coe]
  --> ⊢ t * … * … ≤ 2 ^ 40 * ex 4 * ex 4289 * risk s (↑c / 2 ^ 40) (w'.inf 2) (w'.inf 0 / w'.lab 0)
  have : ex (6500 * (Mslot x.1 - b - 1) * Mall) ≤ ex 4000 * κ (reach b x.1) := by
    grw [← NNReal.coe_le_coe, NNReal.coe_mul, κ, ← le_coe_toNNReal, ← show ex (-5) ≤ (1 - 5.4e-7 : ℝ) by grw [ex_le] <;> norm_num]
    --> ⊢ ↑(ex (6500 * (↑(Mslot x.1) - ↑b - 1) * Mall)) ≤ ↑(ex 4000) * (↑(ex (-5)) * rexp (-(Mall * reach b x.1)))
    simp only [coe_ex, ← exp_add, exp_le_exp, reach, Nat.cast_sub (le_add_right k1)]
    --> ⊢ 6500 * (↑(Mslot x.1) - ↑b - 1) * Mall / 8388608 ≤ 4000 / 8388608 + (-5 / 8388608 + -(Mall * ((13000 * (↑(b + 2) - ↑(Mslot x.1)) + 500) / 2 ^ 24)))
    push_cast; /-> ⊢ … ≤ 4000 / 8388608 + (-5 / 8388608 + -(Mall * ((13000 * (↑b + 2 - ↑(Mslot x.1)) + 500) / 2 ^ 24))) -/ linarith only [H.rate.2.2]
  grw [this, mul_left_comm (t * _), mul_assoc (_ * ex 4), show (4289 : ℝ) = 4000 + 118 + 170 + 1 by norm_num]
  --> ⊢ 2 ^ 40 * ex 4 * (t * (ex 4000 * κ (reach b x.1)) * …) ≤ 2 ^ 40 * ex 4 * (ex (4000 + 118 + 170 + 1) * …)
  have := (lab_pos w).1
  --> this : 0 < w.lab 0
  refine mul_le_mul_right (risk_le ?_ ?_) _ <;>
    [grw [q, ← ex_mono (x := 4000 + 118) (y := _ + 1) (by norm_num), ex_add, mul_assoc (ex _), ← (h.2.2 2).2.2];
      grw [← r, (h.lab 0).2, ← (div_le_iff₀' (ex_pos _)).2 (h.2.2 0).2.2]] <;>
    simp [val, k2, this, ex_add, show ∀ c, Mget c 0 = 0 from fun _ => rfl] <;> apply le_of_eq <;> field [ex_ne]

theorem risk_mean {s} (hs : s < 2) (hi : i < MC) (hb : b < 32640) : 2.0011 / Mall / 2 ^ 42 * Mc (i + 1) * ↑(max (Mrisk b 0 s (i + 1)) (Mrisk b 1 s (i + 1))) ≤
    ∫ d, ↑((if Mkey d 6 ≤ b then ex (6500 * (Mkey d 6 - b - 1) * Mall) else 0) * ↑(min (Mc (i + 1)) (tick d s)) : ℝ≥0) ∂law := by
  have T (o d h) := (test_spec (d := d) (o := o) H h hs (Nat.lt_succ_self 30) hi).1 rfl b hb
  --> T : ∀ (o : ℕ) (d : Draw), Won s 30 o d → have r := max (Mrisk b 0 s (i + 1)) (Mrisk b 1 s (i + 1)); r = 0 ∨ Mcost 0 b * ↑r + ↑o / 1073741824 / Mbet (b / 128) * Mgrow 1 (b + 1) + Mcost 1 b * (↑(MN 6) * tot d 0 6 (b + 1) (moment s (i + 1) 2)) ≤ ↑(MN 6) * tot d 0 6 (b + 1) (moment s (i + 1) 1)
  have l0 := H.stats.2.2.2.2.1 (b / 128) (by omega)
  --> l0 : 0 < Mbet (b / 128)
  have N := H.stats.1.2.1 6 (by simp)
  --> N : 0 < MN 6
  have c0 := c_pos H hi
  --> c0 : 0 < Mc (i + 1)
  have w0 (b) : 0 < Mgrow 1 b := pow_pos (exp_pos _) _
  have w1 := w0 (b + 1)
  --> w1 : 0 < Mgrow 1 (b + 1)
  have w2 (b) : Mgrow 2 b = Mgrow 1 b ^ 2 := by simp [Mgrow]
  simp only [Mcost, if_true, one_ne_zero, if_false, Mfactor] at T
  --> T : ∀ (o : ℕ) (d : Draw), Won s 30 o d → … = 0 ∨ 2.0011 * ↑(MN 6) / Mall / 4398046511104 * Mgrow 1 (b + 1) * ↑(max (Mrisk b 0 s (i + 1)) (Mrisk b 1 s (i + 1))) + … + Mbet (b / 128) / Mgrow 1 (b + 1) / 2 * … ≤ …
  generalize Mbet _ = l, max (Mrisk ..) _ = r at *
  --> l : ℝ;  r : ℕ;  l0 : 0 < l
  --> T : ∀ (o : ℕ) (d : Draw), Won s 30 o d → r = 0 ∨ … * ↑r + ↑o / 1073741824 / l * Mgrow 1 (b + 1) + l / Mgrow 1 (b + 1) / 2 * … ≤ …
  --> ⊢ 2.0011 / Mall / 2 ^ 42 * ↑(Mc (i + 1)) * ↑r ≤ ∫ (d : Draw), ↑((if Mkey d 6 ≤ b then ex (6500 * (↑(Mkey d 6) - ↑b - 1) * Mall) else 0) * ↑(min (Mc (i + 1)) (tick d s))) ∂law
  generalize i + 1 = c at *
  --> c : ℕ;  c0 : 0 < Mc c
  --> T : ∀ (o : ℕ) (d : Draw), Won s 30 o d → r = 0 ∨ … + l / Mgrow 1 (b + 1) / 2 * (↑(MN 6) * tot d 0 6 (b + 1) (moment s c 2)) ≤ ↑(MN 6) * tot d 0 6 (b + 1) (moment s c 1)
  --> ⊢ 2.0011 / Mall / 2 ^ 42 * ↑(Mc c) * ↑r ≤ ∫ (d : Draw), ↑(… * ↑(min (Mc c) (tick d s))) ∂law
  by_cases z : r = 0
  --> z : r = 0
  · simpa [z, -NNReal.coe_mul, -ite_mul] using integral_nonneg fun _ => NNReal.coe_nonneg _
  --> z : ¬r = 0
  obtain ⟨o, d, p, q⟩ := exists_tot H (e := 0) (by simp) hs (Nat.lt_succ_self 30) (fun g => if g = 6 then l / Mgrow 1 (b + 1) * MN 6 else 0)
    (fun _ f d => moment s c 1 f d - l / Mgrow 1 (b + 1) / 2 * moment s c 2 f d) (fun _ => moment s c 1) (b + 1)
    (fun g f => by constructor <;> exact .of fun _ _ h => by simp only [moment, h]) fun g _ f d => by
      --> g : ℕ;  x✝ : g < 7;  f : ℕ;  d : Draw
      --> ⊢ rexp ((if g = 6 then l / Mgrow 1 (b + 1) * ↑(MN 6) else 0) / ↑(Mn 0 g) * (moment s c 1 f d - l / Mgrow 1 (b + 1) / 2 * moment s c 2 f d)) ≤ (if g = 6 then l / Mgrow 1 (b + 1) * ↑(MN 6) else 0) / ↑(Mn 0 g) * moment s c 1 f d + 1
      split_ifs with h
      swap
      --> h : ¬g = 6  ⊢ rexp (0 / ↑(Mn 0 g) * …) ≤ 0 / ↑(Mn 0 g) * moment s c 1 f d + 1
      · simp
      --> h : g = 6
      --> ⊢ rexp (l / Mgrow 1 (b + 1) * ↑(MN 6) / ↑(Mn 0 g) * …) ≤ l / Mgrow 1 (b + 1) * ↑(MN 6) / ↑(Mn 0 g) * moment s c 1 f d + 1
      simp only [h, (full (g := 6) (by simp)).1, moment, w2, mul_div_cancel_right₀ _ (show (MN 6 : ℝ) ≠ 0 by positivity)]
      --> ⊢ rexp (l / Mgrow 1 (b + 1) * (Mgrow 1 (Mkey d 6) * (↑(min (Mc c) (tick d s)) / ↑(Mc c)) - l / Mgrow 1 (b + 1) / 2 * (Mgrow 1 (Mkey d 6) ^ 2 * (↑(min (Mc c) (tick d s)) / ↑(Mc c))))) ≤ l / Mgrow 1 (b + 1) * (Mgrow 1 (Mkey d 6) * (↑(min (Mc c) (tick d s)) / ↑(Mc c))) + 1
      have := w0 (Mkey d 6)
      --> this : 0 < Mgrow 1 (Mkey d 6)
      set t := (min (Mc c) (tick d s) : ℕ) / (Mc c : ℝ)
      --> ⊢ rexp (l / Mgrow 1 (b + 1) * (Mgrow 1 (Mkey d 6) * t - l / Mgrow 1 (b + 1) / 2 * (Mgrow 1 (Mkey d 6) ^ 2 * t))) ≤ l / Mgrow 1 (b + 1) * (Mgrow 1 (Mkey d 6) * t) + 1
      have t1 : t ≤ 1 := div_le_one_of_le₀ (by simp) (by simp)
      have B (y : ℝ) (h : 0 ≤ y) : exp (y - y ^ 2 / 2) ≤ y + 1 := by
        grw [← le_log_iff_exp_le (by positivity), add_comm, ← le_log_one_add_of_nonneg h, le_div_iff₀ (by positivity)]
        --> ⊢ (y - y ^ 2 / 2) * (y + 2) ≤ 2 * y
        linarith only [pow_nonneg h 3]
      grw [← B _ (by positivity), exp_le_exp]
      --> ⊢ l / Mgrow 1 (b + 1) * … ≤ … - (l / Mgrow 1 (b + 1) * (Mgrow 1 (Mkey d 6) * t)) ^ 2 / 2
      linear_combination (l / Mgrow 1 (b + 1) * Mgrow 1 (Mkey d 6)) ^ 2 * t / 2 * t1
  --> o : ℕ;  d : Draw;  p : Won s 30 o d
  --> q : (∑ g ∈ Finset.range 7, (if g = 6 then l / Mgrow 1 (b + 1) * ↑(MN 6) else 0) * tot d 0 g (b + 1) fun f d => moment s c 1 f d - l / Mgrow 1 (b + 1) / 2 * moment s c 2 f d) ≤ ∫ (d : Draw), ∑ g ∈ Finset.range 7, if Mkey d g < b + 1 then (if g = 6 then l / Mgrow 1 (b + 1) * ↑(MN 6) else 0) * (moment s c 1 0 d + moment s c 1 1 d) / 2 else 0 ∂law + ↑o / 2 ^ 30
  have : tot d 0 6 (b + 1) (fun f d => moment s c 1 f d - l / Mgrow 1 (b + 1) / 2 * moment s c 2 f d) =
      tot d 0 6 (b + 1) (moment s c 1) - l / Mgrow 1 (b + 1) / 2 * tot d 0 6 (b + 1) (moment s c 2) := by
    simp only [tot, (full (g := 6) (by simp)).2, ← Finset.sum_filter, Finset.sum_sub_distrib, ← Finset.mul_sum, sub_div, mul_div]
  rw [integral_congr_ae (g := fun d => l * MN 6 / Mc c * ((if Mkey d 6 ≤ b then ex (6500 * (Mkey d 6 - b - 1) * Mall) else 0) * ↑(min (Mc c) (tick d s)) : ℝ≥0))
    (.of_forall fun d => by
      --> p : Won s 30 o d✝;  q : (∑ g ∈ Finset.range 7, … * tot d✝ 0 g (b + 1) …) ≤ …
      --> this : (tot d✝ 0 6 (b + 1) …) = tot d✝ 0 6 (b + 1) (moment s c 1) - l / Mgrow 1 (b + 1) / 2 * tot d✝ 0 6 (b + 1) (moment s c 2)
      --> ⊢ (∑ g ∈ Finset.range 7, if Mkey d g < b + 1 then (if g = 6 then l / Mgrow 1 (b + 1) * ↑(MN 6) else 0) * (moment s c 1 0 d + moment s c 1 1 d) / 2 else 0) = (fun d => l * ↑(MN 6) / ↑(Mc c) * …) d
      by_cases k : Mkey d 6 ≤ b <;> simp [Finset.sum_range_succ, k, moment, Mgrow, coe_ex]
      --> k : Mkey d 6 ≤ b
      --> ⊢ l / rexp (6500 * (↑b + 1) / 8388608 * Mall) * ↑(MN 6) * (rexp (6500 * ↑(Mkey d 6) / 8388608 * Mall) * (min ↑(Mc c) ↑(tick d s) / ↑(Mc c)) + rexp (6500 * ↑(Mkey d 6) / 8388608 * Mall) * (min ↑(Mc c) ↑(tick d s) / ↑(Mc c))) / 2 = l * ↑(MN 6) / ↑(Mc c) * (rexp (6500 * (↑(Mkey d 6) - ↑b - 1) * Mall / 8388608) * min ↑(Mc c) ↑(tick d s))
      rw [sub_sub, mul_sub, sub_mul, sub_div, exp_sub]; ring_nf), integral_const_mul] at q
  --> q : … ≤ l * ↑(MN 6) / ↑(Mc c) * ∫ (a : Draw), ↑((if Mkey a 6 ≤ b then ex (6500 * (↑(Mkey a 6) - ↑b - 1) * Mall) else 0) * ↑(min (Mc c) (tick a s))) ∂law + ↑o / 2 ^ 30
  generalize integral (G := ℝ) law _ = I at q ⊢
  --> I : ℝ;  q : … ≤ l * ↑(MN 6) / ↑(Mc c) * I + ↑o / 2 ^ 30  ⊢ 2.0011 / Mall / 2 ^ 42 * ↑(Mc c) * ↑r ≤ I
  simp [this] at q
  --> q : l / Mgrow 1 (b + 1) * ↑(MN 6) * (tot d 0 6 (b + 1) (moment s c 1) - l / Mgrow 1 (b + 1) / 2 * tot d 0 6 (b + 1) (moment s c 2)) ≤ …
  linear_combination (norm := (apply le_of_eq; field)) Mc c / MN 6 * ((T o d p).resolve_left z / Mgrow 1 (b + 1) + q / l)

omit H in
theorem rho_le (s i v) : ρ s i v = 0 ∨ ∃ b < 32640, (19 - v) * 2 ^ 23 / 13000 ∈ Icc ((b : ℕ) : ℝ) (b + 1) ∧
    ρ s i v ≤ ↑(max (Mrisk b 0 s.toNat i) (Mrisk b 1 s.toNat i)) / 2 ^ 42 := by
  rw [show (19 - v) * 2 ^ 23 / 13000 = (19 - v) * 8192 / 1625 * 128 by ring, ρ]
  --> ⊢ (Ico 0 255).indicator (fun x => ((↑⌊x⌋₊ + 1 - x) * ↑(Mtick ⌊x⌋₊ s.toNat i) + (x - ↑⌊x⌋₊) * ↑(Mtick (⌊x⌋₊ + 1) s.toNat i)) / 2 ^ 35) ((19 - v) * 8192 / 1625) = 0 ∨ ∃ b < 32640, (19 - v) * 8192 / 1625 * 128 ∈ Icc (↑b) (↑b + 1) ∧ (Ico 0 255).indicator (fun x => ((↑⌊x⌋₊ + 1 - x) * ↑(Mtick ⌊x⌋₊ s.toNat i) + (x - ↑⌊x⌋₊) * ↑(Mtick (⌊x⌋₊ + 1) s.toNat i)) / 2 ^ 35) ((19 - v) * 8192 / 1625) ≤ …
  generalize _ / (1625 : ℝ) = x
  --> x : ℝ
  --> ⊢ (Ico 0 255).indicator … x = 0 ∨ ∃ b < 32640, x * 128 ∈ Icc (↑b) (↑b + 1) ∧ (Ico 0 255).indicator … x ≤ …
  by_cases h : x ∈ Ico 0 255
  swap
  --> h : x ∉ Ico 0 255
  · simp [h]
  --> h : x ∈ Ico 0 255
  have p := Nat.floor_le (a := x * 128) (by simpa using h.1)
  --> p : ↑⌊x * 128⌋₊ ≤ x * 128
  have q := (Nat.lt_floor_add_one (x * 128)).le
  --> q : x * 128 ≤ ↑⌊x * 128⌋₊ + 1
  refine .inr ⟨_, by rify; linarith [h.2], ⟨p, q⟩, ?_⟩
  --> ⊢ … ≤ ↑(max (Mrisk ⌊x * 128⌋₊ 0 s.toNat i) (Mrisk ⌊x * 128⌋₊ 1 s.toNat i)) / 2 ^ 42
  rw [indicator_of_mem h, ← Nat.mul_cast_floor_div_cancel (n := 128) (by simp), Nat.cast_ofNat, Nat.cast_max]
  --> ⊢ ((↑(⌊x * 128⌋₊ / 128) + 1 - x) * ↑(Mtick (⌊x * 128⌋₊ / 128) s.toNat i) + (x - ↑(⌊x * 128⌋₊ / 128)) * ↑(Mtick (⌊x * 128⌋₊ / 128 + 1) s.toNat i)) / 2 ^ 35 ≤ max ↑(Mrisk ⌊x * 128⌋₊ 0 s.toNat i) ↑(Mrisk ⌊x * 128⌋₊ 1 s.toNat i) / 2 ^ 42
  generalize ⌊x * 128⌋₊ = b at *
  --> b : ℕ;  p : ↑b ≤ x * 128;  q : x * 128 ≤ ↑b + 1
  --> ⊢ ((↑(b / 128) + 1 - x) * ↑(Mtick (b / 128) s.toNat i) + (x - ↑(b / 128)) * ↑(Mtick (b / 128 + 1) s.toNat i)) / 2 ^ 35 ≤ max ↑(Mrisk b 0 s.toNat i) ↑(Mrisk b 1 s.toNat i) / 2 ^ 42
  have this (t) (h : t < 2) : (Mrisk b t s.toNat i : ℝ) =
      (128 - (b - 128 * ↑(b / 128) + t)) * Mtick (b / 128) s.toNat i + (b - 128 * ↑(b / 128) + t) * Mtick (b / 128 + 1) s.toNat i := by
    rw [Mrisk]; push_cast [show b % 128 + t ≤ 128 by omega]; /-> ⊢ (128 - (↑(b % 128) + ↑t)) * ↑(Mtick (b / 128) s.toNat i) + (↑(b % 128) + ↑t) * ↑(Mtick (b / 128 + 1) s.toNat i) = … -/ simp [Nat.mod_def, Nat.mul_div_le]
  obtain ⟨l, r⟩ := max_le_iff.1 (le_refl (max (Mrisk b 0 s.toNat i : ℝ) (Mrisk b 1 s.toNat i)))
  --> l : ↑(Mrisk b 0 s.toNat i) ≤ max ↑(Mrisk b 0 s.toNat i) ↑(Mrisk b 1 s.toNat i)
  --> r : ↑(Mrisk b 1 s.toNat i) ≤ max ↑(Mrisk b 0 s.toNat i) ↑(Mrisk b 1 s.toNat i)
  linear_combination ((b + 1 - x * 128) * (l - this 0 two_pos) + (x * 128 - b) * (r - this 1 one_lt_two)) / 2 ^ 42

theorem dens (S : Setup M lo) : Dens M lo := fun s i hi ψ m => by
  --> ⊢ ∫⁻ (v : ℝ), ψ (rexp v) * ENNReal.ofReal (↑(Mc (i + 1)) / 2 ^ 40 * ρ s (i + 1) v) ≤ ∑ e ∈ Finset.range (MK + 1), ENNReal.ofReal (time (e + 1) - time e) * ∫⁻ (x : Fin (M.D + 2) → Msg), ψ (city M.δ x).1 * ENNReal.ofReal (bayes s (↑(Mc (i + 1)) / 2 ^ 40) (city M.δ x)) ∂Measure.pi fun x => nodeLaw M lo e
  have := Fact.mk H
  --> this : Fact McFacts
  have := Fact.mk S.1
  --> this : Fact M.Valid
  have A := all_pos H
  --> A : 0 < Mall
  let g (x : St) := ENNReal.ofReal (bayes s (Mc (i + 1) / 2 ^ 40) x.msg)
  have mg : Measurable g := by fun_prop
  trans ∫⁻ v, ψ (exp v) * (.ofReal (Mall / 2) * ∑ e ∈ .range (MK + 1), .ofReal (time (e + 1) - time e) *
    ev (pre e 1 * P M e (region lo 120) ^ (M.D + 1)) (kern lo v g))
  --> ⊢ … ≤ ∫⁻ (v : ℝ), ψ (rexp v) * (ENNReal.ofReal (Mall / 2) * ∑ e ∈ Finset.range (MK + 1), … * ev (pre e 1 * P M e (region lo 120) ^ (M.D + 1)) (kern lo v g))
  · gcongr with v
    --> v : ℝ  ⊢ … ≤ ENNReal.ofReal (Mall / 2) * …
    obtain h | ⟨b, hb, hv, h⟩ := rho_le s (i + 1) v
    --> h : ρ s (i + 1) v = 0
    · simp [h]
    --> b : ℕ;  hb : b < 32640;  hv : (19 - v) * 2 ^ 23 / 13000 ∈ Icc (↑b) (↑b + 1)
    --> h : ρ s (i + 1) v ≤ ↑(max (Mrisk b 0 s.toNat (i + 1)) (Mrisk b 1 s.toNat (i + 1))) / 2 ^ 42
    have R := ENNReal.ofReal_mono (risk_mean H s.toNat_lt hi hb)
    --> R : ENNReal.ofReal (2.0011 / Mall / 2 ^ 42 * ↑(Mc (i + 1)) * ↑(max (Mrisk b 0 s.toNat (i + 1)) (Mrisk b 1 s.toNat (i + 1)))) ≤ ENNReal.ofReal (∫ (d : Draw), ↑((if Mkey d 6 ≤ b then ex (6500 * (↑(Mkey d 6) - ↑b - 1) * Mall) else 0) * ↑(min (Mc (i + 1)) (tick d s.toNat))) ∂law)
    grw [int_le fun _ => NNReal.coe_nonneg _] at R
    --> R : … ≤ ∫⁻ (d : Draw), ENNReal.ofReal … ∂law
    simp only [ENNReal.ofReal_coe_nnreal, ENNReal.coe_mul, ENNReal.coe_natCast, tick_eq] at R
    --> R : … ≤ ∫⁻ (d : Draw), ↑… * ↑(min (Mc (i + 1)) (ticket s.toNat (Mcity d 0 1, outer 0 1 (Mnode (randint d 14 65536)) 0 (2 * s.toNat) d) d)) ∂law
    let F (e) := (2 ^ 40 * ex 4 * ex 4289 : ℝ≥0) * ev (pre e 1 * P M e (region lo 120) ^ (M.D + 1)) (kern lo v g)
    grw [E_split (· = 14) (fun d' d => ↑(if Mkey d 6 ≤ b then ex (6500 * (Mkey d 6 - b - 1) * Mall) else 0) *
        ↑(min (Mc (i + 1)) (ticket s.toNat (Mcity d 0 1, outer 0 1 (Mnode (randint d' 14 65536)) 0 (2 * s.toNat) d) d))) fun _ _ _ _ p q => by
          --> x✝³ x✝² x✝¹ x✝ : Draw;  p : Same (fun x => x = 14) x✝³ x✝²;  q : Same (fun x => ¬x = 14) x✝¹ x✝
          --> ⊢ ↑(if Mkey x✝¹ 6 ≤ b then ex (6500 * (↑(Mkey x✝¹ 6) - ↑b - 1) * Mall) else 0) * ↑(min (Mc (i + 1)) (ticket s.toNat (Mcity x✝¹ 0 1, outer 0 1 (Mnode (randint x✝³ 14 65536)) 0 (2 * s.toNat) x✝¹) x✝¹)) = ↑(if Mkey x✝ 6 ≤ b then ex (6500 * (↑(Mkey x✝ 6) - ↑b - 1) * Mall) else 0) * ↑(min (Mc (i + 1)) (ticket s.toNat (Mcity x✝ 0 1, outer 0 1 (Mnode (randint x✝² 14 65536)) 0 (2 * s.toNat) x✝) x✝))
          simp [Mkey, ticket, p 14 65536, q 15 8388608, q.outer two_pos one_lt_two (by omega)],
      lintegral_mono fun d => E_ticket H S (node_le _) s hb hv, E_rand 14 (by simp) (F <| Mnode ·), ← H.times.2.2.1, sum_node H _ le_rfl, H.times.2.2.1,
      ENNReal.div_eq_inv_mul, Nat.cast_ofNat, ENNReal.inv_mul_cancel_left (by simp) (by simp)] at R
    --> R : … ≤ ∑ k ∈ Finset.range (MK + 1), ENNReal.ofReal (time (k + 1) - time k) * F k
    simp only [F, mul_left_comm (ENNReal.ofReal _), ← Finset.mul_sum] at R
    --> R : … ≤ ↑(2 ^ 40 * ex 4 * ex 4289) * ∑ i ∈ Finset.range (MK + 1), ENNReal.ofReal (time (i + 1) - time i) * ev (pre i 1 * P M i (region lo 120) ^ (M.D + 1)) (kern lo v g)
    have : ((2 ^ 40 * ex 4 * ex 4289 : ℝ≥0) : ℝ) ≤ 2 ^ 40 * 1.00055 := by push_cast; /-> ⊢ 2 ^ 40 * ↑(ex 4) * ↑(ex 4289) ≤ 2 ^ 40 * 1.00055 -/ grw [ex_le, ex_le] <;> norm_num
    grw [← ENNReal.ofReal_coe_nnreal, this] at R
    --> R : … ≤ ENNReal.ofReal (2 ^ 40 * 1.00055) * …
    grw [← ENNReal.div_le_of_le_mul' R, ← ENNReal.ofReal_div_of_pos (by positivity), ← ENNReal.ofReal_mul (by positivity), h]
    --> ⊢ ENNReal.ofReal (↑(Mc (i + 1)) / 2 ^ 40 * (↑(max (Mrisk b 0 s.toNat (i + 1)) (Mrisk b 1 s.toNat (i + 1))) / 2 ^ 42)) ≤ ENNReal.ofReal (Mall / 2 * (2.0011 / Mall / 2 ^ 42 * ↑(Mc (i + 1)) * ↑(max (Mrisk b 0 s.toNat (i + 1)) (Mrisk b 1 s.toNat (i + 1))) / (2 ^ 40 * 1.00055)))
    exact le_of_eq (congrArg _ (by field))
  --> ⊢ ∫⁻ (v : ℝ), ψ (rexp v) * (ENNReal.ofReal (Mall / 2) * ∑ e ∈ Finset.range (MK + 1), … * ev (pre e 1 * P M e (region lo 120) ^ (M.D + 1)) (kern lo v g)) ≤ ∑ e ∈ Finset.range (MK + 1), ENNReal.ofReal (time (e + 1) - time e) * …
  simp only [Finset.mul_sum, fun a x y => mul_left_comm a (ENNReal.ofReal (x - y)), fun a => mul_left_comm (ψ a) (.ofReal (Mall / 2))]
  --> ⊢ ∫⁻ (v : ℝ), ∑ x ∈ Finset.range (MK + 1), ENNReal.ofReal (time (x + 1) - time x) * (ENNReal.ofReal (Mall / 2) * (ψ (rexp v) * ev (pre x 1 * P M x (region lo 120) ^ (M.D + 1)) (kern lo v g))) ≤ …
  rw [lintegral_finsetSum _ (by fun_prop)]
  --> ⊢ ∑ b ∈ Finset.range (MK + 1), ∫⁻ (a : ℝ), ENNReal.ofReal (time (b + 1) - time b) * (ENNReal.ofReal (Mall / 2) * (ψ (rexp a) * ev (pre b 1 * P M b (region lo 120) ^ (M.D + 1)) (kern lo a g))) ≤ …
  simp only [lintegral_const_mul' _ _ ENNReal.ofReal_ne_top, Dom.nodeLaw_eq]
  --> ⊢ ∑ x ∈ Finset.range (MK + 1), ENNReal.ofReal (time (x + 1) - time x) * (ENNReal.ofReal (Mall / 2) * ∫⁻ (a : ℝ), ψ (rexp a) * ev (pre x 1 * P M x (region lo 120) ^ (M.D + 1)) (kern lo a g)) ≤ ∑ x ∈ Finset.range (MK + 1), ENNReal.ofReal (time (x + 1) - time x) * ∫⁻ (x : Fin (M.D + 2) → Msg), … ∂Measure.pi fun x_1 => Dom.law M lo (Dom.node x)
  gcongr ∑ e ∈ _, _ * ?_ with e
  --> e : ℕ;  a✝ : e ∈ Finset.range (MK + 1)
  --> ⊢ ENNReal.ofReal (Mall / 2) * ∫⁻ (a : ℝ), ψ (rexp a) * ev (pre e 1 * P M e (region lo 120) ^ (M.D + 1)) (kern lo a g) ≤ ∫⁻ (x : Fin (M.D + 2) → Msg), … ∂Measure.pi fun x => Dom.law M lo (Dom.node e)
  have mf : Measurable fun x : St => ψ x.msg.1 * g x := by fun_prop
  trans ev (P M e (region lo 120) ^ (M.D + 2)) fun x => ψ x.msg.1 * g x
  --> ⊢ … ≤ ev (P M e (region lo 120) ^ (M.D + 2)) fun x => ψ x.msg.1 * g x
  · have := shift_le (M := M) (lo := lo) (e := e) (σ := 1 / 2 ^ 24) H mf (by simp) (26 * 2 ^ 24 - 1)
    --> this : ∫⁻ (a : ℝ) in Ioc (1 / 2 ^ 24) (↑(26 * 2 ^ 24 - 1) * (1 / 2 ^ 24) + 1 / 2 ^ 24), ev (sl e (vol (strip (1 / 2 ^ 24))) * P M e (region lo 120) ^ (M.D + 1)) (keep lo a fun x => ψ x.msg.1 * g x) ≤ (ev (P M e (region lo 120) ^ (M.D + 2)) fun x => ψ x.msg.1 * g x) * ENNReal.ofReal (1 / 2 ^ 24)
    rw [show ((26 * 2 ^ 24 - 1 : ℕ) * (1 / 2 ^ 24) + 1 / 2 ^ 24 : ℝ) = 26 by norm_num] at this
    --> this : ∫⁻ (a : ℝ) in Ioc (1 / 2 ^ 24) 26, … ≤ …
    simp only [ev]
    --> ⊢ ENNReal.ofReal (Mall / 2) * ∫⁻ (a : ℝ), ψ (rexp a) * ∫⁻ (s : St), kern lo a g s ∂….m ≤ ∫⁻ (s : St), ψ s.msg.1 * g s ∂(P M e (region lo 120) ^ (M.D + 2)).m
    grw [lintegral_mono fun _ => lintegral_const_mul_le .., lintegral_lintegral_swap (by fun_prop), lintegral_mono fun _ => kern_le ψ,
      lintegral_const_mul' _ _ (by simp), lintegral_lintegral_swap (by fun_prop)]
    --> ⊢ ENNReal.ofReal (Mall / 2) * (2 * ∫⁻ (y : ℝ) in Ioc (1 / 2 ^ 24) 26, ∫⁻ (x : St), keep lo y (fun s => ψ s.msg.1 * g s) x ∂…) ≤ …
    simp only [← ev.eq_1, pre, one_ne_zero, if_false, mul_assoc (sc _), ev_sc]
    --> ⊢ ENNReal.ofReal (Mall / 2) * (2 * ∫⁻ (y : ℝ) in Ioc (1 / 2 ^ 24) 26, ENNReal.ofReal (2 ^ 24 / Mall) * ev (sl e (vol (strip (1 / 2 ^ 24))) * P M e (region lo 120) ^ (M.D + 1)) (keep lo y fun s => ψ s.msg.1 * g s)) ≤ ev (P M e (region lo 120) ^ (M.D + 2)) fun s => ψ s.msg.1 * g s
    grw [lintegral_const_mul' _ _ (by simp), this, mul_comm (ev ..), ← ENNReal.ofReal_ofNat 2]
    --> ⊢ ENNReal.ofReal (Mall / 2) * (ENNReal.ofReal (OfNat.ofNat 2) * (ENNReal.ofReal (2 ^ 24 / Mall) * (ENNReal.ofReal (1 / 2 ^ 24) * ev (P M e (region lo 120) ^ (M.D + 2)) fun x => ψ x.msg.1 * g x))) ≤ …
    simp (disch := positivity) only [← mul_assoc, ← ENNReal.ofReal_mul]
    --> ⊢ (ENNReal.ofReal (Mall / 2 * OfNat.ofNat 2 * (2 ^ 24 / Mall) * (1 / 2 ^ 24)) * …) ≤ ev (P M e (region lo 120) ^ (M.D + 2)) fun x => ψ x.msg.1 * g x
    exact mul_le_of_le_one_left' (ENNReal.ofReal_le_one.2 (le_of_eq (by field)))
  --> ⊢ (ev (P M e (region lo 120) ^ (M.D + 2)) fun x => ψ x.msg.1 * g x) ≤ …
  rw [← sm_law H, ev_pi mf]
  --> ⊢ (∫⁻ (x : Fin (M.D + 2) → Msg), ψ (∏ i, St.ι (x i)).msg.1 * g (∏ i, St.ι (x i)) ∂…) ≤ ∫⁻ (x : Fin (M.D + 2) → Msg), ψ (city M.δ x).1 * ENNReal.ofReal (bayes s (↑(Mc (i + 1)) / 2 ^ 40) (city M.δ x)) ∂Measure.pi fun x => Dom.law M lo (Dom.node e)
  refine lintegral_mono_ae ((Dom.ae_nonneg _).mono fun x hx => ?_)
  --> x : Fin (M.D + 2) → Msg;  hx : 0 ≤ x
  --> ⊢ ψ (∏ i, St.ι (x i)).msg.1 * g (∏ i, St.ι (x i)) ≤ ψ (city M.δ x).1 * ENNReal.ofReal (bayes s (↑(Mc (i + 1)) / 2 ^ 40) (city M.δ x))
  rw [show city M.δ x = (∏ i, St.ι (x i)).msg by
    simp only [Dom.city_eq, S.δ, onY_eq, inf_prod hx]
    --> ⊢ (rexp (-100) ^ 2 / rexp (-100) ^ 0 * ↑((∏ i, St.ι (x i)).lab 0), rexp (-100) ^ 2 / rexp (-100) ^ 2 * ↑((∏ i, St.ι (x i)).inf 2), rexp (-100) ^ 2 / rexp (-100) ^ 0 * ↑((∏ i, St.ι (x i)).inf 0) / (rexp (-100) ^ 2 / rexp (-100) ^ 0 * ↑((∏ i, St.ι (x i)).lab 0))) = (∏ i, St.ι (x i)).msg
    simp [St.msg, mul_div_mul_left]; norm_num [← exp_nat_mul]; rw [exp_neg]; /-> ⊢ (rexp 200)⁻¹ * ↑((∏ i, St.ι (x i)).lab 0) = ↑((∏ i, St.ι (x i)).lab 0) / rexp 200 -/ ring]

end

end GT.Mc

end

section -- Gen2.Eng.Chord



/-! From the check on controls to all tests and all times. -/

namespace GT.Eng
open Finset Numerics DE Filter

variable {g k m n D j j' : ℕ} {α γ τ : ℝ} {h h' : ℕ → ℝ}

theorem Pointwise.live (P : Pointwise) {s} (hs : s < Emax 3) (G) (a : Fin m → ℕ) :
    ∃ l, ∀ k ∈ grp s G, feat s k a = 0 ∨ Eclass s 0 k = Eclass s 0 l := by
  simp only [grp, mem_filter, mem_range]
  --> ⊢ ∃ l, ∀ (k : ℕ), k < Esize s 2 ∧ Eclass s 1 k = G → feat s k a = 0 ∨ Eclass s 0 k = Eclass s 0 l
  by_contra! h
  --> h : ∀ (l : ℕ), ∃ k, (k < Esize s 2 ∧ Eclass s 1 k = G) ∧ feat s k a ≠ 0 ∧ Eclass s 0 k ≠ Eclass s 0 l
  --> ⊢ False
  obtain ⟨l, p, q, -⟩ := h 0
  --> l : ℕ;  p : l < Esize s 2 ∧ Eclass s 1 l = G;  q : feat s l a ≠ 0
  obtain ⟨k, r, t, e⟩ := h l
  --> k : ℕ;  r : k < Esize s 2 ∧ Eclass s 1 k = G;  t : feat s k a ≠ 0;  e : Eclass s 0 k ≠ Eclass s 0 l
  exact e (P.unique a s hs k r.1 l p.1 (r.2.trans p.2.symm) t q)

theorem exists_dir (S : Finset ℕ) (p : ∀ H, 0 ≤ h H) :
    ∃ v, Dir v ∧ ∀ G, ∑ H ∈ S with H % 2 = G % 2, h H = (∑ H ∈ S, v (H % 2) * h H) * v (G % 2) := by
  let T (c) := ∑ H ∈ S with H % 2 = c, h H
  have e := Real.sq_sqrt (show 0 ≤ T 0 ^ 2 + T 1 ^ 2 by positivity)
  --> e : √(T 0 ^ 2 + T 1 ^ 2) ^ 2 = T 0 ^ 2 + T 1 ^ 2
  set R := √_
  refine ⟨(T · / R), ⟨fun _ => div_nonneg (sum_nonneg' p) (Real.sqrt_nonneg _), ?_⟩, fun G => ?_⟩
  --> ⊢ (fun x => T x / R) 0 ^ 2 + (fun x => T x / R) 1 ^ 2 ≤ 1
  · simp only [div_pow, ← add_div, e, div_self_le_one]
  --> G : ℕ
  --> ⊢ ∑ H ∈ S with H % 2 = G % 2, h H = (∑ H ∈ S, (fun x => T x / R) (H % 2) * h H) * (fun x => T x / R) (G % 2)
  have : ∑ H ∈ S, T (H % 2) * h H = R ^ 2 := by
    rw [e, sq, sq, ← sum_fiberwise_of_maps_to fun H _ => mem_range.2 (H.mod_lt two_pos),
      sum_congr rfl fun c _ => (sum_congr rfl fun H k => by rw [(mem_filter.1 k).2]).trans (mul_sum _ h (T c)).symm]
    --> ⊢ ∑ c ∈ range 2, T c * ∑ i ∈ S with i % 2 = c, h i = T 0 * T 0 + T 1 * T 1
    exact (sum_range_succ _ 1).trans (by rw [sum_range_one])
  simp only [div_mul_eq_mul_div, ← sum_div, this]
  --> ⊢ ∑ H ∈ S with H % 2 = G % 2, h H = R ^ 2 * (T (G % 2) / R) / R
  show T _ = _
  --> ⊢ T (G % 2) = R ^ 2 * (T (G % 2) / R) / R
  obtain z | z := ne_or_eq R 0
  --> z : R ≠ 0
  · field
  --> z : R = 0
  rw [z, eq_comm, sq, sq, sq, mul_zero, mul_self_add_mul_self_eq_zero] at e
  --> e : T 0 = 0 ∧ T 1 = 0
  rcases G.mod_two_eq_zero_or_one with h | h <;> simp [h, e]

theorem Ok.pair_le (ok : Ok) (P : Pointwise) (hg : g < Emax 8) (c d) (a : Fin m → At) (b : Fin n → At) : ∃ v, Dir v ∧
    |pair g c d (both g a) (both g b)| ≤ scheme (Eside g 1) v d (col ∘ a) (col ∘ b) * scheme (Eside g 0) v c (row ∘ a) (row ∘ b) := by
  have F {m} (a : Fin m → At) (G H c d) :
      |form g G H c d (both g a)| ≤ |city (Eside g 1) H d (col ∘ a)| * |city (Eside g 0) G c (row ∘ a)| := by
    obtain ⟨k, p⟩ := P.live (ok.side hg 0).1 G (row ∘ a)
    --> k : ℕ
    --> p : ∀ k_1 ∈ grp (Eside g 0) G, feat (Eside g 0) k_1 (row ∘ a) = 0 ∨ Eclass (Eside g 0) 0 k_1 = Eclass (Eside g 0) 0 k
    obtain ⟨l, q⟩ := P.live (ok.side hg 1).1 H (col ∘ a)
    --> l : ℕ
    --> q : ∀ k ∈ grp (Eside g 1) H, feat (Eside g 1) k (col ∘ a) = 0 ∨ Eclass (Eside g 1) 0 k = Eclass (Eside g 1) 0 l
    refine (mul_le_of_le_one_left (by positivity) (show |keep g k l| ≤ 1 by rw [keep]; split <;> simp)).trans_eq' ?_
    --> ⊢ |keep g k l| * (|city (Eside g 1) H d (col ∘ a)| * |city (Eside g 0) G c (row ∘ a)|) = |form g G H c d (both g a)|
    rw [← abs_mul, ← abs_mul, city, city, sum_mul_sum]
    --> ⊢ |keep g k l * ∑ i ∈ range (Esize (Eside g 1) 2) with Eclass (Eside g 1) 1 i = H, ∑ j ∈ range (Esize (Eside g 0) 2) with Eclass (Eside g 0) 1 j = G, d i * hart (feat (Eside g 1) i (col ∘ a)) * (c j * hart (feat (Eside g 0) j (row ∘ a)))| = |form g G H c d (both g a)|
    simp only [form, mul_sum]
    --> ⊢ |∑ x ∈ range (Esize (Eside g 1) 2) with Eclass (Eside g 1) 1 x = H, ∑ i ∈ range (Esize (Eside g 0) 2) with Eclass (Eside g 0) 1 i = G, keep g k l * (d x * hart (feat (Eside g 1) x (col ∘ a)) * (c i * hart (feat (Eside g 0) i (row ∘ a))))| = |∑ x ∈ grp (Eside g 1) H, ∑ i ∈ grp (Eside g 0) G, d x * (c i * (keep g i x * both g a i x))|
    refine congrArg _ (sum_congr rfl fun l hl => sum_congr rfl fun k hk => ?_)
    --> p : ∀ k ∈ grp (Eside g 0) G, feat (Eside g 0) k (row ∘ a) = 0 ∨ Eclass (Eside g 0) 0 k = Eclass (Eside g 0) 0 k✝
    --> q : ∀ k ∈ grp (Eside g 1) H, feat (Eside g 1) k (col ∘ a) = 0 ∨ Eclass (Eside g 1) 0 k = Eclass (Eside g 1) 0 l✝
    --> hl : l ∈ grp (Eside g 1) H;  hk : k ∈ grp (Eside g 0) G
    --> ⊢ keep g k✝ l✝ * (d l * hart (feat (Eside g 1) l (col ∘ a)) * (c k * hart (feat (Eside g 0) k (row ∘ a)))) = d l * (c k * (keep g k l * both g a k l))
    rcases p k hk with p | p <;> rcases q l hl with q | q <;> simp only [keep, both, p, q, show hart 0 = 0 from add_zero _] <;> ring
  refine (exists_dir (h := fun H => |city (Eside g 1) H d (col ∘ a)| * |city (Eside g 1) H (Eother (Eside g 1)) (col ∘ b)|)
    (range (Esize (Eside g 1) 1)) fun _ => by positivity).imp fun v => And.imp_right fun e => ?_
  --> v : ℕ → ℝ
  --> e : ∀ (G : ℕ), ∑ H ∈ range (Esize (Eside g 1) 1) with H % 2 = G % 2, |city (Eside g 1) H d (col ∘ a)| * |city (Eside g 1) H (Eother (Eside g 1)) (col ∘ b)| = (∑ H ∈ range (Esize (Eside g 1) 1), v (H % 2) * (|city (Eside g 1) H d (col ∘ a)| * |city (Eside g 1) H (Eother (Eside g 1)) (col ∘ b)|)) * v (G % 2)
  --> ⊢ |pair g c d (both g a) (both g b)| ≤ scheme (Eside g 1) v d (col ∘ a) (col ∘ b) * scheme (Eside g 0) v c (row ∘ a) (row ∘ b)
  rw [scheme, scheme, mul_sum, pair, sum_comm]
  refine norm_sum_le_of_le (E := ℝ) _ fun G _ => ?_
  --> G : ℕ;  x✝ : G ∈ range (Esize (Eside g 0) 1)
  --> ⊢ ‖∑ x ∈ range (Esize (Eside g 1) 1), form g G x c d (both g a) * form g G x (Eother (Eside g 0)) (Eother (Eside g 1)) (both g b)‖ ≤ (∑ G ∈ range (Esize (Eside g 1) 1), v (G % 2) * (|city (Eside g 1) G d (col ∘ a)| * |city (Eside g 1) G (Eother (Eside g 1)) (col ∘ b)|)) * (v (G % 2) * (|city (Eside g 0) G c (row ∘ a)| * |city (Eside g 0) G (Eother (Eside g 0)) (row ∘ b)|))
  rw [← mul_assoc, ← e, sum_mul, sum_filter]
  --> ⊢ … ≤ ∑ a_1 ∈ range (Esize (Eside g 1) 1), if a_1 % 2 = G % 2 then |city (Eside g 1) a_1 d (col ∘ a)| * |city (Eside g 1) a_1 (Eother (Eside g 1)) (col ∘ b)| * … else 0
  refine (abs_sum_le_sum_abs ..).trans (sum_le_sum fun H _ => ?_)
  --> H : ℕ;  x✝ : H ∈ range (Esize (Eside g 1) 1)
  --> ⊢ |form g G H c d (both g a) * form g G H (Eother (Eside g 0)) (Eother (Eside g 1)) (both g b)| ≤ if H % 2 = G % 2 then |city (Eside g 1) H d (col ∘ a)| * |city (Eside g 1) H (Eother (Eside g 1)) (col ∘ b)| * … else 0
  split_ifs with h
  --> h : H % 2 = G % 2
  --> ⊢ |form g G H c d (both g a) * form g G H (Eother (Eside g 0)) (Eother (Eside g 1)) (both g b)| ≤ |city (Eside g 1) H d (col ∘ a)| * |city (Eside g 1) H (Eother (Eside g 1)) (col ∘ b)| * (|city (Eside g 0) G c (row ∘ a)| * |city (Eside g 0) G (Eother (Eside g 0)) (row ∘ b)|)
  · grw [abs_mul, F, F, mul_mul_mul_comm]
  --> h : ¬H % 2 = G % 2
  --> ⊢ |form g G H c d (both g a) * form g G H (Eother (Eside g 0)) (Eother (Eside g 1)) (both g b)| ≤ 0
  refine abs_nonpos_iff.2 (mul_eq_zero_of_left (sum_eq_zero fun l hl => mul_eq_zero_of_right _ (sum_eq_zero fun k hk => ?_)) _)
  --> l : ℕ;  hl : l ∈ grp (Eside g 1) H;  k : ℕ;  hk : k ∈ grp (Eside g 0) G
  --> ⊢ c k * (keep g k l * both g a k l) = 0
  rw [grp, mem_filter, mem_range] at hk hl
  --> hl : l < Esize (Eside g 1) 2 ∧ Eclass (Eside g 1) 1 l = H
  --> hk : k < Esize (Eside g 0) 2 ∧ Eclass (Eside g 0) 1 k = G
  simp [keep, Ekeep, ← (yes ok.h4 _ (ok.side hg 0).1 k hk.1).1, ← (yes ok.h4 _ (ok.side hg 1).1 l hl.1).1, hk, hl, h]

theorem Ok.over (ok : Ok) {s} (hs : s < Emax 3) (hj : j < Esize s 5) : 0 < Eover s j ∧ Eover s j ≤ 1.1 :=
  ((yes ok.h9 s hs).2.2 j hj 0 (by omega)).imp_right (·.1)

noncomputable def mix2 (g j j' : ℕ) (h h' : ℕ → ℝ) (f : ℕ → ℕ → ℝ) : ℝ :=
  mix (Eside g 0) j h fun q => mix (Eside g 1) j' h' (f q)

theorem Ok.below (ok : Ok) (P : Pointwise) (hg : g < Emax 8) (S : Side (Eside g 0) j γ h) (T : Side (Eside g 1) j' α h')
    (a0 : 0 < α) (g0 : 0 < γ) (a : Fin m → At) (b : Fin n → At) :
    α * |mix2 g j j' h h' (port g · · a b)| ≤ Eover (Eside g 0) j * Eover (Eside g 1) j' * phi Ddelta 0 α γ (atm ∘ a, atm ∘ b) := by
  have C {L} (l : Lin L) (s j h) : mix s j h (fun q => L (Eport s · q)) = L fun k => mix s j h (Eport s k) := by
    simp only [mix, ctl, l.map1]
  simp only [mix2, port]
  --> ⊢ α * |mix (Eside g 0) j h fun q => mix (Eside g 1) j' h' fun x2 => pair g (fun x => Eport (Eside g 0) x q) (fun x => Eport (Eside g 1) x x2) (both g a) (both g b) * Z0 0 (atm ∘ a, atm ∘ b)| ≤ …
  rw [funext fun q => C (pair2 g (Eport _ · q) ..).right .., C (pair1 ..).right]
  --> ⊢ α * |pair g (fun k => mix (Eside g 0) j h (Eport (Eside g 0) k)) (fun k => mix (Eside g 1) j' h' (Eport (Eside g 1) k)) (both g a) (both g b) * Z0 0 (atm ∘ a, atm ∘ b)| ≤ …
  obtain ⟨w, hw, L⟩ := ok.pair_le P hg (fun k => mix (Eside g 0) j h (Eport (Eside g 0) k)) (fun k => mix (Eside g 1) j' h' (Eport (Eside g 1) k)) a b
  --> w : ℕ → ℝ;  hw : Dir w
  --> L : |pair g (fun k => mix (Eside g 0) j h (Eport (Eside g 0) k)) (fun k => mix (Eside g 1) j' h' (Eport (Eside g 1) k)) (both g a) (both g b)| ≤ scheme (Eside g 1) w (fun k => mix (Eside g 1) j' h' (Eport (Eside g 1) k)) (col ∘ a) (col ∘ b) * scheme (Eside g 0) w (fun k => mix (Eside g 0) j h (Eport (Eside g 0) k)) (row ∘ a) (row ∘ b)
  have N {s c} {a : Fin m → ℕ} {b : Fin n → ℕ} : 0 ≤ scheme s w c a b := sum_nonneg' fun _ => mul_nonneg (hw.1 _) (by positivity)
  have p := S.below (row ∘ a) (row ∘ b) hw
  --> p : scheme (Eside g 0) w (fun k => mix (Eside g 0) j h (Eport (Eside g 0) k)) (row ∘ a) (row ∘ b) * (Z0 (Esoft (Eside g 0)) (msg (Eside g 0) ∘ row ∘ a, msg (Eside g 0) ∘ row ∘ b) + γ * Z1 (Esoft (Eside g 0)) (msg (Eside g 0) ∘ row ∘ a, msg (Eside g 0) ∘ row ∘ b)) ≤ Eover (Eside g 0) j * if Eside g 0 % 2 = 0 then 1 else Z1 0 (msg (Eside g 0) ∘ row ∘ a, msg (Eside g 0) ∘ row ∘ b)
  have q := T.below (col ∘ a) (col ∘ b) hw
  --> q : scheme (Eside g 1) w (fun k => mix (Eside g 1) j' h' (Eport (Eside g 1) k)) (col ∘ a) (col ∘ b) * (Z0 (Esoft (Eside g 1)) (msg (Eside g 1) ∘ col ∘ a, msg (Eside g 1) ∘ col ∘ b) + α * Z1 (Esoft (Eside g 1)) (msg (Eside g 1) ∘ col ∘ a, msg (Eside g 1) ∘ col ∘ b)) ≤ Eover (Eside g 1) j' * if Eside g 1 % 2 = 0 then 1 else Z1 0 (msg (Eside g 1) ∘ col ∘ a, msg (Eside g 1) ∘ col ∘ b)
  have R {m} (a : Fin m → At) : msg (Eside g 0) ∘ row ∘ a = bare ∘ fun i => (atm (a i)).1 := by
    funext i
    --> i : Fin m  ⊢ (msg (Eside g 0) ∘ row ∘ a) i = (bare ∘ fun i => (atm (a i)).1) i
    dsimp only [Function.comp]
    --> ⊢ msg (Eside g 0) (row (a i)) = bare (atm (a i)).1
    rcases a i with _ | ⟨r, c⟩
    --> ⊢ msg (Eside g 0) (row none) = bare (atm none).1
    · rfl
    --> r : Fin Dnr;  c : Fin (Dnc + 1)  ⊢ msg (Eside g 0) (row (some (r, c))) = bare (atm (some (r, c))).1
    simp [msg, row, atm, bare, Eval, Elabels, (ok.side hg 0).2, Nat.lt_succ_iff, r.2.not_ge, apply_ite Prod.fst]
  have this (i) : ∃ y ≥ 0, (atm i).2.1 = y * (msg (Eside g 1) (col i)).2.1 ∧ (atm i).1 * (atm i).2.2 = y * Eval (Eside g 1) (col i) := by
    rcases i with _ | ⟨r, c⟩
    --> ⊢ ∃ y ≥ 0, (atm none).2.1 = y * (msg (Eside g 1) (col none)).2.1 ∧ (atm none).1 * (atm none).2.2 = y * Eval (Eside g 1) (col none)
    · simp [atm, bare, msg, col, Eval]
    --> r : Fin Dnr;  c : Fin (Dnc + 1)
    --> ⊢ ∃ y ≥ 0, (atm (some (r, c))).2.1 = y * (msg (Eside g 1) (col (some (r, c)))).2.1 ∧ (atm (some (r, c))).1 * (atm (some (r, c))).2.2 = y * Eval (Eside g 1) (col (some (r, c)))
    have y := ok.y_pos r
    --> y : 0 < Dy ↑r
    obtain h | h := lt_or_ge c.1 Dnc <;>
      simp [msg, col, atm, Eval, Elabels, (ok.side hg 1).2, Nat.lt_succ_iff, h, not_le_of_gt, not_lt_of_ge, y.le, mul_div_cancel₀ _ y.ne']
  choose y y0 e using this
  --> y : At → ℝ;  y0 : ∀ (i : At), y i ≥ 0
  --> e : ∀ (i : At), (atm i).2.1 = y i * (msg (Eside g 1) (col i)).2.1 ∧ (atm i).1 * (atm i).2.2 = y i * Eval (Eside g 1) (col i)
  have E {m} (a : Fin m → At) (k) : es k (atm ∘ a) = (∏ i, y (a i)) * es k (msg (Eside g 1) ∘ col ∘ a) := by
    simp only [es, mul_sum, ← prod_mul_distrib, Function.comp, e, msg, mul_ite, mul_one]
  simp only [Esoft, (ok.side hg 0).2, (ok.side hg 1).2, reduceIte, one_ne_zero, R, mul_one] at p q
  --> p : … * (Z0 Ddelta (bare ∘ fun i => (atm (a i)).1, bare ∘ fun i => (atm (b i)).1) + γ * Z1 Ddelta (bare ∘ fun i => (atm (a i)).1, bare ∘ fun i => (atm (b i)).1)) ≤ Eover (Eside g 0) j
  --> q : … * (Z0 0 … + α * …) ≤ Eover (Eside g 1) j' * Z1 0 (msg (Eside g 1) ∘ col ∘ a, msg (Eside g 1) ∘ col ∘ b)
  have Z := (den_gt (yes ok.h2).1 g0.le (fun i => (ok.atm_nonneg (a i)).1) fun i => (ok.atm_nonneg (b i)).1).1
  --> Z : 0 < Z0 Ddelta (bare ∘ fun i => (atm (a i)).1, bare ∘ fun i => (atm (b i)).1) + γ * Z1 Ddelta (bare ∘ fun i => (atm (a i)).1, bare ∘ fun i => (atm (b i)).1)
  obtain ⟨u, v⟩ := Z_nonneg (x := atm ∘ a) (y := atm ∘ b) (fun _ => ok.atm_nonneg _) fun _ => ok.atm_nonneg _
  --> u : 0 ≤ Z0 0 (atm ∘ a, atm ∘ b);  v : 0 ≤ Z1 0 (atm ∘ a, atm ∘ b)
  obtain u | u := u.eq_or_lt'
  --> u : Z0 0 (atm ∘ a, atm ∘ b) = 0
  · simp [phi, u]
  --> u : 0 < Z0 0 (atm ∘ a, atm ∘ b)
  replace q : scheme (Eside g 1) w (fun k => mix (Eside g 1) j' h' (Eport (Eside g 1) k)) (col ∘ a) (col ∘ b) *
      (Z0 0 (atm ∘ a, atm ∘ b) + α * Z1 0 (atm ∘ a, atm ∘ b)) ≤ Eover (Eside g 1) j' * Z1 0 (atm ∘ a, atm ∘ b) := by
    have Y {m} (a : Fin m → At) : 0 ≤ ∏ i, y (a i) := prod_nonneg fun _ _ => y0 _
    simp only [Z0, Z1, E] at q ⊢
    linarith only [mul_le_mul_of_nonneg_left q (mul_nonneg (Y a) (Y b))]
  rw [← le_div_iff₀ (by positivity)] at p q
  --> p : … ≤ Eover (Eside g 0) j / …;  q : … ≤ … / (Z0 0 (atm ∘ a, atm ∘ b) + α * Z1 0 (atm ∘ a, atm ∘ b))
  grw [abs_mul, abs_of_pos u, L.trans (mul_le_mul_of_nonneg' q p N (N.trans q))]
  --> ⊢ α * (Eover (Eside g 1) j' * Z1 0 (atm ∘ a, atm ∘ b) / (Z0 0 (atm ∘ a, atm ∘ b) + α * Z1 0 (atm ∘ a, atm ∘ b)) * (Eover (Eside g 0) j / (Z0 Ddelta (bare ∘ fun i => (atm (a i)).1, bare ∘ fun i => (atm (b i)).1) + γ * Z1 Ddelta (bare ∘ fun i => (atm (a i)).1, bare ∘ fun i => (atm (b i)).1))) * Z0 0 (atm ∘ a, atm ∘ b)) ≤ …
  simp only [phi, strip, Function.comp_def, ← div_div]
  exact le_of_eq (by ring)

theorem Ok.above (ok : Ok) (hg : Eown k < Emax 8) (S : Side (Eside (Eown k) 0) j γ h) (T : Side (Eside (Eown k) 1) j' α h')
    (a0 : 0 < α) (g0 : 0 < γ) (o : 0 < Eover (Eside (Eown k) 0) j) (o' : 0 < Eover (Eside (Eown k) 1) j')
    (hk : k < DK + 1) (d) (d1 : d ≤ 1) (hd : ¬(d = 0 ∧ (k = 0 ∨ k = DK))) :
    Eover (Eside (Eown k) 0) j * Eover (Eside (Eown k) 1) j' * bnd (min (Eidx k d) DK) α γ ≤
      α * mix2 (Eown k) j j' h h' (Echord_Y2 (Eown k) (Eslot k d)) := by
  have l : Estart (Eown k) ≤ Eidx k d := ((yes ok.h13).2 k hk).1.trans (by rw [Eidx]; /-> ⊢ k ≤ if k = DK then k + 1 - d else k + d -/ split <;> omega)
  have e (q) : Echord_Y2 (Eown k) (Eslot k d) q = fun p => ∑ b ∈ range DnF, DF b * ∑ a ∈ range Dnf,
      Do (min (Eidx k d) DK) a b * Etest (Eside (Eown k) 0) q a * Etest (Eside (Eown k) 1) p b := by
    simp only [funext_iff, Echord_Y2, Eslot, if_neg hd, (Nat.le_add_right ..).not_gt, if_false, Nat.add_sub_cancel_left,
      Nat.add_sub_of_le l, Echord_O1, mul_sum, sum_mul]
    --> ⊢ ∀ (x : ℕ), ∑ x_1 ∈ range DnF, ∑ i ∈ range Dnf, Etest (Eside (Eown k) 1) x x_1 * (Etest (Eside (Eown k) 0) q i * Do (min (Eidx k d) DK) i x_1 * DF x_1) = ∑ x_1 ∈ range DnF, ∑ i ∈ range Dnf, DF x_1 * (Do (min (Eidx k d) DK) i x_1 * Etest (Eside (Eown k) 0) q i * Etest (Eside (Eown k) 1) x x_1)
    exact fun _ => sum_congr rfl fun _ _ => sum_congr rfl fun _ _ => by ring
  simp only [mix2, e, (mix_lin _ j' h').map1]
  --> ⊢ … ≤ α * mix (Eside (Eown k) 0) j h fun q => ∑ x ∈ range DnF, DF x * ∑ a ∈ range Dnf, Do (min (Eidx k d) DK) a x * Etest (Eside (Eown k) 0) q a * mix (Eside (Eown k) 1) j' h' fun i => Etest (Eside (Eown k) 1) i x
  simp only [mul_right_comm (Do ..) (Etest (Eside _ 0) ..), (mix_lin _ j h).map1]
  --> ⊢ … ≤ α * ∑ x ∈ range DnF, DF x * ∑ a ∈ range Dnf, (Do (min (Eidx k d) DK) a x * …) * mix (Eside (Eown k) 0) j h fun i => Etest (Eside (Eown k) 0) i a
  simp only [bnd, mul_sum]
  --> ⊢ ∑ x ∈ range Dnf, ∑ i ∈ range DnF, … * (Do (min (Eidx k d) DK) x i * (α * DF i / ((1 + α * DF i) * (1 + γ * Df x)))) ≤ ∑ x ∈ range DnF, ∑ i ∈ range Dnf, α * (DF x * ((Do (min (Eidx k d) DK) i x * …) * mix (Eside (Eown k) 0) j h fun i_1 => Etest (Eside (Eown k) 0) i_1 i))
  refine sum_comm.trans_le (sum_le_sum fun b hb => sum_le_sum fun a ha => ?_)
  --> b : ℕ;  hb : b ∈ range DnF;  a : ℕ;  ha : a ∈ range Dnf
  --> ⊢ … * (Do (min (Eidx k d) DK) a b * (α * DF b / ((1 + α * DF b) * (1 + γ * Df a)))) ≤ α * (DF b * ((Do (min (Eidx k d) DK) a b * mix (Eside (Eown k) 1) j' h' fun i => Etest (Eside (Eown k) 1) i b) * mix (Eside (Eown k) 0) j h fun i => Etest (Eside (Eown k) 0) i a))
  rw [mem_range] at ha hb
  --> hb : b < DnF;  ha : a < Dnf
  have p := S.above a
  --> p : a < Eatoms (Eside (Eown k) 0) → Eover (Eside (Eown k) 0) j / (1 + γ * Eatom (Eside (Eown k) 0) a) ≤ mix (Eside (Eown k) 0) j h fun x => Etest (Eside (Eown k) 0) x a
  have q := T.above b
  --> q : b < Eatoms (Eside (Eown k) 1) → Eover (Eside (Eown k) 1) j' / (1 + α * Eatom (Eside (Eown k) 1) b) ≤ mix (Eside (Eown k) 1) j' h' fun x => Etest (Eside (Eown k) 1) x b
  simp only [Eatoms, Eatom, (ok.side hg 0).2, (ok.side hg 1).2, reduceIte, one_ne_zero, ha, hb, true_implies] at p q
  --> p : Eover (Eside (Eown k) 0) j / (1 + γ * Df a) ≤ mix (Eside (Eown k) 0) j h fun x => Etest (Eside (Eown k) 0) x a
  --> q : Eover (Eside (Eown k) 1) j' / (1 + α * DF b) ≤ …
  have := ((yes ok.h13).2 (min (Eidx k d) DK) (by omega)).2 a ha b hb
  --> this : 0 ≤ Do (min (Eidx k d) DK) a b
  have : 0 < Df a := Real.exp_pos _
  have : 0 < DF b := Real.exp_pos _
  grw [mul_assoc (Do ..), ← mul_le_mul q p (by positivity) (q.trans' (by positivity)), ← div_div]
  --> ⊢ … * (Do (min (Eidx k d) DK) a b * (α * DF b / (1 + α * DF b) / (1 + γ * Df a))) ≤ α * (DF b * (Do (min (Eidx k d) DK) a b * (Eover (Eside (Eown k) 1) j' / (1 + α * DF b) * (Eover (Eside (Eown k) 0) j / (1 + γ * Df a)))))
  exact le_of_eq (by ring)

theorem Rule.affine {u} (R : Rule u) (n : 1 < En u) (f : ℝ → ℝ) (h : ∀ y, f y = f 0 * y ^ 0 + (f 1 - f 0) * y ^ 1) (x) :
    ∑ i ∈ range (En u), lag u i x * f (Ex u i) = f x := by
  simp only [h x, h (Ex ..), mul_add, sum_add_distrib, mul_left_comm (lag ..), ← mul_sum, R.pow 1 n, R.pow 0 (by omega)]

theorem Ok.slip (ok : Ok) {u} {x p a d M : ℝ} (hu : u < Erules) (hx : In u x) (μ : ℝ) (hp : |p| ≤ 1) (l : |a| + |d| ≤ M) :
    |(μ * x).exp * (a + (x - p) * d) - ∑ i ∈ range (En u), lag u i x * ((μ * Ex u i).exp * (a + (Ex u i - p) * d))| ≤
      M * Erem u 0 1 1 |μ| 0 * Eomega u x := by
  have := P.crem (a := 0) (p := M) (q := M) (b := |μ|) (c := 0) ok hu hx (fun x => ((μ * x).exp * (a + (x - p) * d) : ℝ)) 0
    (a - p * d : ℝ) d μ 0 le_rfl (fun _ => by push_cast; /-> ⊢ Complex.exp (↑μ * ↑x✝) * (↑a + (↑x✝ - ↑p) * ↑d) = (↑a - ↑p * ↑d + ↑d * ↑x✝) * Complex.exp (0 + (↑μ * ↑x✝ + 0 * ↑x✝ ^ 2)) -/ ring_nf)
    ⟨by simp, by grw [Complex.norm_real, Real.norm_eq_abs, abs_sub, abs_mul, hp, one_mul, l], by simpa using l.trans' (by simp)⟩
  --> this : ‖↑(Real.exp (μ * x) * (a + (x - p) * d)) - ∑ i ∈ range (En u), ↑(lag u i x) * ↑(Real.exp (μ * Ex u i) * (a + (Ex u i - p) * d))‖ ≤ Erem u 0 M M |μ| 0 * Eomega u x
  exact le_trans (by norm_cast) (this.trans_eq (by simp only [Erem]; ring))

theorem Ok.control (ok : Ok) (hk : k < DK + 1) (R : Rule (Emax 0 + k)) {c a x} (t : Echord_test (Eown k) a c k = 1) (hτ : τ ∈ Set.Icc 0 1)
    (V : ℕ → ℝ) (hV : ∀ t < En (Emax 0 + k), |V t - Echord_Y4 (Eown k) a c t| ≤ Echord_tol (Eown k) a c) :
    In (Emax 0 + k) x → (1 - τ) * Epos k 0 + τ * Epos k 1 = x →
    (Etilt (Eown k) * x).exp * ((1 - τ) * (if k = 0 ∨ k = DK then V 0 else Echord_Y4 (Eown k) a c (Eslot k 0)) +
        τ * Echord_Y4 (Eown k) a c (Eslot k 1)) + Echord_err (Eown k) a c * Eomega (Emax 0 + k) x ≤
      ∑ t ∈ range (En (Emax 0 + k)), lag (Emax 0 + k) t x * (Etilt (Eown k) * Ex (Emax 0 + k) t).exp * V t := by
  intro hx ex
  --> hx : In (Emax 0 + k) x;  ex : (1 - τ) * Epos k 0 + τ * Epos k 1 = x
  obtain ⟨hg, ne, first, n, e, I⟩ := yes ok.h11 k hk
  --> hg : Eown k < Emax 8;  ne : Epos k 0 ≠ Epos k 1
  --> first : 0 < k ∧ k < DK ∨ Epos k 0 = Ex (Etime (Eown k)) 0;  n : En (Emax 0 + k) = En (Etime (Eown k))
  --> e : ∀ i < En (Emax 0 + k), Ex (Emax 0 + k) i = Ex (Etime (Eown k)) i
  --> I : ∀ i < 2, Einside k (Eown k) i = 1
  have n1 := n ▸ (yes ok.h10 _ hg).2.2.2.2.1
  --> n1 : 1 < En (Emax 0 + k)
  set A := if k = 0 ∨ k = DK then V 0 else Echord_Y4 (Eown k) a c (Eslot k 0)
  --> ⊢ Real.exp (Etilt (Eown k) * x) * ((1 - τ) * A + …) + … ≤ …
  have v0 : |A - Echord_Y4 (Eown k) a c (Eslot k 0)| ≤ Echord_tol (Eown k) a c :=
    (hV 0 n1.pos).trans' (by by_cases E : k = 0 ∨ k = DK <;> simp [A, Eslot, E])
  let d := (Echord_Y4 (Eown k) a c (Eslot k 1) - A) / (Epos k 1 - Epos k 0)
  have hd : |d| ≤ _ := (abs_div ..).trans_le (div_le_div_of_nonneg_right
    ((abs_sub_le ..).trans (add_le_add le_rfl ((abs_sub_comm ..).trans_le v0))) (abs_nonneg _))
  --> hd : |d| ≤ (|Echord_Y4 (Eown k) a c (Eslot k 1) - Echord_Y4 (Eown k) a c (Eslot k 0)| + Echord_tol (Eown k) a c) / |Epos k 1 - Epos k 0|
  have C := le_of_abs_le (ok.slip (Nat.add_lt_add_left hk _) hx (Etilt (Eown k)) (yes (I 0 two_pos)).1
    (add_le_add (sub_le_iff_le_add'.1 ((abs_sub_abs_le_abs_sub ..).trans v0)) hd))
  let f (x) := Echord_total (Eown k) a c k * Eomega (Emax 0 + k) x
  have B := R.beta τ fun t => (Etilt (Eown k) * Ex (Emax 0 + k) t).exp * (V t - (A + (Ex (Emax 0 + k) t - Epos k 0) * d)) - f (Ex (Emax 0 + k) t)
  replace B := B.le.trans' (c := 0) <| sum_nonneg fun b hb => mul_nonneg (by rw [bern]; positivity [hτ.1, sub_nonneg.2 hτ.2]) <| by
    --> b : ℕ;  hb : b ∈ range (Em (Emax 0 + k) + 1)
    --> ⊢ 0 ≤ ∑ i ∈ range (En (Emax 0 + k)), Ebeta (Emax 0 + k) b i * (Real.exp (Etilt (Eown k) * Ex (Emax 0 + k) i) * (V i - (A + (Ex (Emax 0 + k) i - Epos k 0) * d)) - f (Ex (Emax 0 + k) i))
    refine (sub_nonneg.2 (less (yes t b (mem_range.1 hb)))).trans ?_
    --> ⊢ ∑ t ∈ range (En (Emax 0 + k)), Ebend k b t * Echord_slack (Eown k) a c k t - (Echord_total (Eown k) a c k * Eerr (Emax 0 + k) b + Echord_tol (Eown k) a c * Egain k b) ≤ …
    simp only [Eerr, Egain, mul_sum, ← sum_add_distrib, ← sum_sub_distrib]
    --> ⊢ ∑ x ∈ range (En (Emax 0 + k)), (Ebend k b x * Echord_slack (Eown k) a c k x - (Echord_total (Eown k) a c k * (Ebeta (Emax 0 + k) b x * Eomega (Emax 0 + k) (Ex (Emax 0 + k) x)) + Echord_tol (Eown k) a c * (|Ebend k b x| * if k = 0 ∨ k = DK then if x = 0 then 0 else 1 + |1 - Ewhen k x| else 1))) ≤ …
    refine sum_le_sum fun t ht => ?_
    --> t : ℕ;  ht : t ∈ range (En (Emax 0 + k))
    --> ⊢ Ebend k b t * Echord_slack (Eown k) a c k t - (Echord_total (Eown k) a c k * (Ebeta (Emax 0 + k) b t * Eomega (Emax 0 + k) (Ex (Emax 0 + k) t)) + Echord_tol (Eown k) a c * (|Ebend k b t| * if k = 0 ∨ k = DK then if t = 0 then 0 else 1 + |1 - Ewhen k t| else 1)) ≤ Ebeta (Emax 0 + k) b t * (Real.exp (Etilt (Eown k) * Ex (Emax 0 + k) t) * (V t - (A + (Ex (Emax 0 + k) t - Epos k 0) * d)) - f (Ex (Emax 0 + k) t))
    have v := hV t (mem_range.1 ht)
    --> v : |V t - Echord_Y4 (Eown k) a c t| ≤ Echord_tol (Eown k) a c
    suffices h : |V t - (A + Ewhen k t * (Echord_Y4 (Eown k) a c (Eslot k 1) - A)) - Echord_slack (Eown k) a c k t| ≤
        Echord_tol (Eown k) a c * if k = 0 ∨ k = DK then if t = 0 then 0 else 1 + |1 - Ewhen k t| else 1 by
      --> h : |V t - (A + Ewhen k t * (Echord_Y4 (Eown k) a c (Eslot k 1) - A)) - Echord_slack (Eown k) a c k t| ≤ Echord_tol (Eown k) a c * if k = 0 ∨ k = DK then if t = 0 then 0 else 1 + |1 - Ewhen k t| else 1
      have := neg_le_of_abs_le ((abs_mul ..).trans_le (mul_le_mul_of_nonneg_left h (abs_nonneg (Ebend k b t))))
      --> this : -(|Ebend k b t| * (Echord_tol (Eown k) a c * if k = 0 ∨ k = DK then if t = 0 then 0 else 1 + |1 - Ewhen k t| else 1)) ≤ Ebend k b t * (V t - (A + Ewhen k t * (Echord_Y4 (Eown k) a c (Eslot k 1) - A)) - Echord_slack (Eown k) a c k t)
      simp only [f, d, Ewhen, Ebend] at this ⊢
      --> this : -(|Ebeta (Emax 0 + k) b t * Real.exp (Etilt (Eown k) * Ex (Emax 0 + k) t)| * (Echord_tol (Eown k) a c * if k = 0 ∨ k = DK then if t = 0 then 0 else 1 + |1 - (Ex (Emax 0 + k) t - Epos k 0) / (Epos k 1 - Epos k 0)| else 1)) ≤ Ebeta (Emax 0 + k) b t * Real.exp (Etilt (Eown k) * Ex (Emax 0 + k) t) * (V t - (A + (Ex (Emax 0 + k) t - Epos k 0) / (Epos k 1 - Epos k 0) * …) - Echord_slack (Eown k) a c k t)
      --> ⊢ (long)
      linear_combination this
    by_cases E : k = 0 ∨ k = DK <;> simp only [A, Echord_slack, E, reduceIte, and_true, and_false] at v0 ⊢
    swap
    --> E : ¬(k = 0 ∨ k = DK)
    --> v0 : |Echord_Y4 (Eown k) a c (Eslot k 0) - Echord_Y4 (Eown k) a c (Eslot k 0)| ≤ Echord_tol (Eown k) a c
    --> ⊢ |V t - (Echord_Y4 (Eown k) a c (Eslot k 0) + Ewhen k t * (Echord_Y4 (Eown k) a c (Eslot k 1) - Echord_Y4 (Eown k) a c (Eslot k 0))) - (Echord_Y4 (Eown k) a c t - (Echord_Y4 (Eown k) a c (Eslot k 0) + Ewhen k t * (Echord_Y4 (Eown k) a c (Eslot k 1) - Echord_Y4 (Eown k) a c (Eslot k 0))))| ≤ Echord_tol (Eown k) a c * 1
    · rwa [sub_sub_sub_cancel_right, mul_one]
    --> E : k = 0 ∨ k = DK;  v0 : |V 0 - Echord_Y4 (Eown k) a c (Eslot k 0)| ≤ Echord_tol (Eown k) a c
    --> ⊢ |V t - (V 0 + Ewhen k t * (Echord_Y4 (Eown k) a c (Eslot k 1) - V 0)) - if t = 0 then 0 else Echord_Y4 (Eown k) a c t - (Echord_Y4 (Eown k) a c (Eslot k 0) + Ewhen k t * (Echord_Y4 (Eown k) a c (Eslot k 1) - Echord_Y4 (Eown k) a c (Eslot k 0)))| ≤ Echord_tol (Eown k) a c * …
    split_ifs with t0
    --> t0 : t = 0
    --> ⊢ |V t - (V 0 + Ewhen k t * (Echord_Y4 (Eown k) a c (Eslot k 1) - V 0)) - 0| ≤ Echord_tol (Eown k) a c * 0
    · simp [t0, Ewhen, e 0 (by omega), first.resolve_left (by omega)]
    --> t0 : ¬t = 0  ⊢ |… - (Echord_Y4 (Eown k) a c t - …)| ≤ Echord_tol (Eown k) a c * (1 + |1 - Ewhen k t|)
    refine le_trans (congrArg abs ?_).le (((abs_sub ..).trans (add_le_add v ((abs_mul (1 - Ewhen k t) _).trans_le (mul_le_mul_of_nonneg_left v0 (abs_nonneg _))))).trans_eq ?_) <;>
      ring
  --> B : 0 ≤ ∑ i ∈ range (En (Emax 0 + k)), lag (Emax 0 + k) i ((1 - τ) * Elim (Emax 0 + k) 0 + τ * Elim (Emax 0 + k) 1) * (Real.exp (Etilt (Eown k) * Ex (Emax 0 + k) i) * (V i - (A + (Ex (Emax 0 + k) i - Epos k 0) * d)) - f (Ex (Emax 0 + k) i))
  simp only [mul_sub, sum_sub_distrib, sub_nonneg, Elim, (Nat.le_add_right ..).not_gt, reduceIte, Nat.add_sub_cancel_left, ex] at B
  --> B : ∑ x_1 ∈ range (En (Emax 0 + k)), lag (Emax 0 + k) x_1 x * f (Ex (Emax 0 + k) x_1) ≤ ∑ x_1 ∈ range (En (Emax 0 + k)), lag (Emax 0 + k) x_1 x * (Real.exp (Etilt (Eown k) * Ex (Emax 0 + k) x_1) * V x_1) - ∑ x_1 ∈ range (En (Emax 0 + k)), lag (Emax 0 + k) x_1 x * (Real.exp (Etilt (Eown k) * Ex (Emax 0 + k) x_1) * (A + (Ex (Emax 0 + k) x_1 - Epos k 0) * d))
  rw [R.affine n1 f fun _ => by simp only [f, Eomega]; ring] at B
  --> B : f x ≤ ∑ x_1 ∈ range (En (Emax 0 + k)), lag (Emax 0 + k) x_1 x * (Real.exp (Etilt (Eown k) * Ex (Emax 0 + k) x_1) * V x_1) - ∑ x_1 ∈ range (En (Emax 0 + k)), lag (Emax 0 + k) x_1 x * (Real.exp (Etilt (Eown k) * Ex (Emax 0 + k) x_1) * (A + (Ex (Emax 0 + k) x_1 - Epos k 0) * d))
  rw [show (x - Epos k 0) * d = τ * (Echord_Y4 (Eown k) a c (Eslot k 1) - A) by simp only [d, ← ex]; field [sub_ne_zero.2 ne.symm]] at C
  simp only [f, Echord_total, Eslip, mul_assoc (lag ..)] at B ⊢
  --> B : (Echord_err (Eown k) a c + (|Echord_Y4 (Eown k) a c (Eslot k 0)| + Echord_tol (Eown k) a c + (|Echord_Y4 (Eown k) a c (Eslot k 1) - Echord_Y4 (Eown k) a c (Eslot k 0)| + Echord_tol (Eown k) a c) / |Epos k 1 - Epos k 0|) * Erem (Emax 0 + k) 0 1 1 |Etilt (Eown k)| 0) * Eomega (Emax 0 + k) x ≤ …
  --> ⊢ … ≤ ∑ x_1 ∈ range (En (Emax 0 + k)), lag (Emax 0 + k) x_1 x * (Real.exp (Etilt (Eown k) * Ex (Emax 0 + k) x_1) * V x_1)
  linear_combination B + C

theorem Side.jensen {s z} (S : Side s j γ h) (T : Side z j' α h') (a0 : 0 < α) (g0 : 0 < γ)
    (p : ∀ i < Elen s 1 j, ∀ l < Elen z 1 j', 0 < Eroot s (Elo s 1 j + i) + Eroot z (Elo z 1 j' + l)) :
    1 / (√γ + √α) ^ 2 ≤ ∑ i ∈ range (Elen s 1 j), ∑ l ∈ range (Elen z 1 j'),
      h i * h' l * (1 / (Eroot s (Elo s 1 j + i) + Eroot z (Elo z 1 j' + l)) ^ 2) := by
  have N {s j γ h} (S : Side s j γ h) : 0 ≤ ∑ i ∈ range (Elen s 1 j), h i * (√γ - Eroot s (Elo s 1 j + i) ^ 2 / √γ) := by
    simp only [mul_sub, mul_div, sum_sub_distrib, ← sum_mul, ← sum_div]
    --> ⊢ 0 ≤ (∑ i ∈ range (Elen s 1 j), h i) * √γ - (∑ i ∈ range (Elen s 1 j), h i * Eroot s (Elo s 1 j + i) ^ 2) / √γ
    grw [← S.one, S.root, Real.div_sqrt, one_mul, sub_self]
  have t {x y G A : ℝ} (g : 0 < G) (a : 0 < A) (h : 0 < x + y) :
      1 / (G + A) ^ 2 + (G - x ^ 2 / G + (A - y ^ 2 / A)) / (G + A) ^ 3 ≤ 1 / (x + y) ^ 2 :=
    (le_add_of_nonneg_right (b := (1 / (x + y) - (x + y) / (G + A) ^ 2) ^ 2 + (A * x - G * y) ^ 2 / (A * G * (G + A) ^ 4))
      (by positivity)).trans_eq (by field)
  refine (le_add_of_le_of_nonneg (div_le_div_of_nonneg_right (one_le_mul_of_one_le_of_one_le S.one T.one) (by positivity))
    (div_nonneg (add_nonneg (mul_nonneg (N S) (zero_le_one.trans T.one)) (mul_nonneg (zero_le_one.trans S.one) (N T)))
      (show 0 ≤ (√γ + √α) ^ 3 by positivity))).trans ?_
  --> ⊢ ((∑ i ∈ range (Elen s 1 j), h i) * ∑ i ∈ range (Elen z 1 j'), h' i) / (√γ + √α) ^ 2 + ((∑ i ∈ range (Elen s 1 j), h i * (√γ - Eroot s (Elo s 1 j + i) ^ 2 / √γ)) * ∑ i ∈ range (Elen z 1 j'), h' i + (∑ i ∈ range (Elen s 1 j), h i) * ∑ i ∈ range (Elen z 1 j'), h' i * (√α - Eroot z (Elo z 1 j' + i) ^ 2 / √α)) / (√γ + √α) ^ 3 ≤ …
  simp only [sum_mul_sum, ← sum_add_distrib, sum_div]
  --> ⊢ ∑ x ∈ range (Elen s 1 j), ∑ x_1 ∈ range (Elen z 1 j'), (h x * h' x_1 / (√γ + √α) ^ 2 + (h x * (√γ - Eroot s (Elo s 1 j + x) ^ 2 / √γ) * h' x_1 + h x * (h' x_1 * (√α - Eroot z (Elo z 1 j' + x_1) ^ 2 / √α))) / (√γ + √α) ^ 3) ≤ …
  refine sum_le_sum fun i hi => sum_le_sum fun l hl => ?_
  --> i : ℕ;  hi : i ∈ range (Elen s 1 j);  l : ℕ;  hl : l ∈ range (Elen z 1 j')
  --> ⊢ h i * h' l / (√γ + √α) ^ 2 + (h i * (√γ - Eroot s (Elo s 1 j + i) ^ 2 / √γ) * h' l + h i * (h' l * (√α - Eroot z (Elo z 1 j' + l) ^ 2 / √α))) / (√γ + √α) ^ 3 ≤ …
  rw [mem_range] at hi hl
  --> hi : i < Elen s 1 j;  hl : l < Elen z 1 j'
  exact (mul_le_mul_of_nonneg_left (t (Real.sqrt_pos.2 g0) (Real.sqrt_pos.2 a0) (p i hi l hl))
    (mul_nonneg (S.nonneg i hi) (T.nonneg l hl))).trans_eq' (by generalize √γ + √α = x; /-> x : ℝ  ⊢ h i * h' l * (1 / x ^ 2 + (√γ - Eroot s (Elo s 1 j + i) ^ 2 / √γ + …) / x ^ 3) = h i * h' l / x ^ 2 + (h i * (√γ - Eroot s (Elo s 1 j + i) ^ 2 / √γ) * h' l + h i * (h' l * (√α - Eroot z (Elo z 1 j' + l) ^ 2 / √α))) / x ^ 3 -/ ring)

theorem Ok.panel (ok : Ok) (P : Pointwise) (hk : k < DK + 1) (i) (hi : i < 2) (b : γ ∈ Set.Icc (Dbox k (2 - 2 * i)) (Dbox k (3 - 2 * i))) :
    letI s := Eside (Eown k) i
    0 < γ ∧ ∃ j < Esize s 5, ∃ h, Side s j γ h ∧ ∀ c < Elen s 1 j, Elo s 1 j + c < Esize s 4 ∧ Elive k i (Elo s 1 j + c) ≠ 0 := by
  obtain ⟨hg, -, -, -, -, I⟩ := yes ok.h11 k hk
  --> hg : Eown k < Emax 8;  I : ∀ i < 2, Einside k (Eown k) i = 1
  obtain ⟨-, l, u, -⟩ := yes (I i hi)
  --> l : Eknot (Eside (Eown k) i) 0 ≤ Dbox k (2 - 2 * i)
  --> u : Dbox k (3 - 2 * i) ≤ Eknot (Eside (Eown k) i) (Esize (Eside (Eown k) i) 5)
  have s := (ok.side hg i hi).1
  --> s : Eside (Eown k) i < Emax 3
  obtain ⟨n, p, band, -⟩ := yes ok.h6 _ s
  --> n : 0 < Esize (Eside (Eown k) i) 5;  p : 0 < Eknot (Eside (Eown k) i) 0
  --> band : ∀ v < 2, ∀ q < Esize (Eside (Eown k) i) (v + 4), Elo (Eside (Eown k) i) v q + Elen (Eside (Eown k) i) v q ≤ Esize (Eside (Eown k) i) (v + 3)
  obtain ⟨j, hj, m⟩ := exists_cell n (l.trans b.1) (b.2.trans u)
  --> j : ℕ;  hj : j < Esize (Eside (Eown k) i) 5
  --> m : Eknot (Eside (Eown k) i) j ≤ γ ∧ γ ≤ Eknot (Eside (Eown k) i) (j + 1)
  obtain ⟨h, S⟩ := P.side _ s j hj γ m
  --> h : ℕ → ℝ;  S : Side (Eside (Eown k) i) j γ h
  refine ⟨p.trans_le (l.trans b.1), j, hj, h, S, fun c hc => ⟨(band 1 one_lt_two j hj).trans_lt' (by omega), fun e => ?_⟩⟩
  --> c : ℕ;  hc : c < Elen (Eside (Eown k) i) 1 j;  e : Elive k i (Elo (Eside (Eown k) i) 1 j + c) = 0
  --> ⊢ False
  have := sum_eq_zero_iff.1 e j (mem_range.2 hj)
  --> this : (if Elo (Eside (Eown k) i) 1 j ≤ Elo (Eside (Eown k) i) 1 j + c ∧ Elo (Eside (Eown k) i) 1 j + c < Elo (Eside (Eown k) i) 1 j + Elen (Eside (Eown k) i) 1 j ∧ Dbox k (2 - 2 * i) ≤ Eknot (Eside (Eown k) i) (j + 1) ∧ Eknot (Eside (Eown k) i) j ≤ Dbox k (3 - 2 * i) then 1 else 0) = 0
  rw [if_pos ⟨by omega, by omega, b.1.trans m.2, m.1.trans b.2⟩] at this
  --> this : 1 = 0
  cases this

theorem Ok.ctl_le (ok : Ok) {s c} (hs : s < Emax 3) (hc : c < Esize s 4) {f f' : ℕ → ℝ} {e : ℝ}
    (h : ∀ q ∈ range (Esize s 3), |f q - f' q| ≤ e * Escale s q) : |ctl s c f - ctl s c f'| ≤ e * Espread s c := by
  simp only [ctl, Espread, ← sum_sub_distrib, ← mul_sub, mul_sum]
  --> ⊢ |∑ x ∈ range (Elen s 0 c), Ectl s c x * (f (Elo s 0 c + x) - f' (Elo s 0 c + x))| ≤ ∑ i ∈ range (Elen s 0 c), e * (|Ectl s c i| * Escale s (Elo s 0 c + i))
  refine (abs_sum_le_sum_abs ..).trans (sum_le_sum fun i hi => ?_)
  --> i : ℕ;  hi : i ∈ range (Elen s 0 c)
  --> ⊢ |Ectl s c i * (f (Elo s 0 c + i) - f' (Elo s 0 c + i))| ≤ e * (|Ectl s c i| * Escale s (Elo s 0 c + i))
  grw [abs_mul, h _ (mem_range.2 (((yes ok.h6 s hs).2.2.1 0 two_pos c hc).trans_lt' (by simpa using hi))), mul_left_comm]

theorem Ok.law_eq (ok : Ok) (hk : k < DK + 1) (hτ : τ ∈ Set.Icc 0 1) :
    In (Emax 0 + k) ((1 - τ) * Epos k 0 + τ * Epos k 1) ∧
      (1 - τ) • wgt D (Eidx k 0) + τ • wgt D (Eidx k 1) = law (Eown k) D ((1 - τ) * Epos k 0 + τ * Epos k 1) := by
  obtain ⟨-, -, -, -, -, I⟩ := yes ok.h11 k hk
  --> I : ∀ i < 2, Einside k (Eown k) i = 1
  obtain ⟨a, -, -, b, c⟩ := yes (I 0 two_pos)
  --> a : |Epos k 0| ≤ 1
  --> b : 2 * DLam (Eidx k 0) = (1 - Epos k 0) * DLam (Elaw (Eown k) 0) + (1 + Epos k 0) * DLam (Elaw (Eown k) 1)
  --> c : ∀ r < Dnr, ∀ c < Dnc + 1, 2 * Dw (Eidx k 0) r c = (1 - Epos k 0) * Dw (Elaw (Eown k) 0) r c + (1 + Epos k 0) * Dw (Elaw (Eown k) 1) r c ∧ 0 ≤ Dw (Eidx k 0) r c
  obtain ⟨d, -, -, e, f⟩ := yes (I 1 one_lt_two)
  --> d : |Epos k 1| ≤ 1
  --> e : 2 * DLam (Eidx k 1) = (1 - Epos k 1) * DLam (Elaw (Eown k) 0) + (1 + Epos k 1) * DLam (Elaw (Eown k) 1)
  --> f : ∀ r < Dnr, ∀ c < Dnc + 1, 2 * Dw (Eidx k 1) r c = (1 - Epos k 1) * Dw (Elaw (Eown k) 0) r c + (1 + Epos k 1) * Dw (Elaw (Eown k) 1) r c ∧ 0 ≤ Dw (Eidx k 1) r c
  refine ⟨⟨abs_le.2 (convex_Icc _ _ (abs_le.1 a) (abs_le.1 d) (sub_nonneg.2 hτ.2) hτ.1 (by ring)),
    segment_subset_uIcc _ _ ⟨_, _, sub_nonneg.2 hτ.2, hτ.1, by simp [Elim]⟩⟩, funext ?_⟩
  --> ⊢ ∀ (x : At), ((1 - τ) • wgt D (Eidx k 0) + τ • wgt D (Eidx k 1)) x = law (Eown k) D ((1 - τ) * Epos k 0 + τ * Epos k 1) x
  rintro (_ | ⟨r, s⟩) <;> simp [wgt, law, dens, Emass, Ew]
  --> ⊢ (1 - τ) * (1 - DLam (Eidx k 0) / (↑D + 2)) + τ * (1 - DLam (Eidx k 1) / (↑D + 2)) = 1 + (-((DLam (Elaw (Eown k) 1) + DLam (Elaw (Eown k) 0)) / 2) + -(((1 - τ) * Epos k 0 + τ * Epos k 1) * ((DLam (Elaw (Eown k) 1) + -DLam (Elaw (Eown k) 0)) / 2))) / (↑D + 2)
  · linear_combination -((1 - τ) * b + τ * e) / 2 / (D + 2)
  --> r : Fin Dnr;  s : Fin (Dnc + 1)
  --> ⊢ (1 - τ) * (Dw (Eidx k 0) ↑r ↑s / (↑D + 2)) + τ * (Dw (Eidx k 1) ↑r ↑s / (↑D + 2)) = ((Dw (Elaw (Eown k) 1) ↑r ↑s + Dw (Elaw (Eown k) 0) ↑r ↑s) / 2 + ((1 - τ) * Epos k 0 + τ * Epos k 1) * ((Dw (Elaw (Eown k) 1) ↑r ↑s + -Dw (Elaw (Eown k) 0) ↑r ↑s) / 2)) / (↑D + 2)
  · linear_combination ((1 - τ) * (c r r.2 s s.2).1 + τ * (f r r.2 s s.2).1) / 2 / (D + 2)

theorem Ok.chord (ok : Ok) (P : Pointwise) (hk : k < DK + 1) (C : Close (Eown k) D) (hD : 100 * Emass (Eown k) 0 ≤ D + 2)
    (hα : α ∈ Set.Icc (Dbox k 0) (Dbox k 1)) (hγ : γ ∈ Set.Icc (Dbox k 2) (Dbox k 3)) :
    ∃ F, (∀ a b, |F a b| ≤ phi Ddelta 0 α γ (atm ∘ a, atm ∘ b)) ∧ ∀ τ ∈ Set.Icc (0 : ℝ) 1,
      (1 - τ) * (if k = 0 ∨ k = DK then avg D (wgt D (Eidx k 0)) F else bnd (min (Eidx k 0) DK) α γ) +
        τ * bnd (min (Eidx k 1) DK) α γ ≤ avg D ((1 - τ) • wgt D (Eidx k 0) + τ • wgt D (Eidx k 1)) F := by
  obtain ⟨hg, -, -, n, e, -⟩ := yes ok.h11 k hk
  --> hg : Eown k < Emax 8;  n : En (Emax 0 + k) = En (Etime (Eown k))
  --> e : ∀ i < En (Emax 0 + k), Ex (Emax 0 + k) i = Ex (Etime (Eown k)) i
  obtain ⟨g0, j, hj, h, S, L⟩ := ok.panel P hk 0 two_pos hγ
  --> g0 : 0 < γ;  j : ℕ;  hj : j < Esize (Eside (Eown k) 0) 5;  h : ℕ → ℝ
  --> S : Side (Eside (Eown k) 0) j γ h
  --> L : ∀ c < Elen (Eside (Eown k) 0) 1 j, Elo (Eside (Eown k) 0) 1 j + c < Esize (Eside (Eown k) 0) 4 ∧ Elive k 0 (Elo (Eside (Eown k) 0) 1 j + c) ≠ 0
  obtain ⟨a0, j', hj', h', T, L'⟩ := ok.panel P hk 1 one_lt_two hα
  --> a0 : 0 < α;  j' : ℕ;  hj' : j' < Esize (Eside (Eown k) 1) 5;  h' : ℕ → ℝ
  --> T : Side (Eside (Eown k) 1) j' α h'
  --> L' : ∀ c < Elen (Eside (Eown k) 1) 1 j', Elo (Eside (Eown k) 1) 1 j' + c < Esize (Eside (Eown k) 1) 4 ∧ Elive k 1 (Elo (Eside (Eown k) 1) 1 j' + c) ≠ 0
  have hs := (ok.side hg 0).1
  --> hs : Eside (Eown k) 0 < Emax 3
  have hz := (ok.side hg 1).1
  --> hz : Eside (Eown k) 1 < Emax 3
  obtain ⟨o, o1⟩ := ok.over hs hj
  --> o : 0 < Eover (Eside (Eown k) 0) j;  o1 : Eover (Eside (Eown k) 0) j ≤ 1.1
  obtain ⟨o', o1'⟩ := ok.over hz hj'
  --> o' : 0 < Eover (Eside (Eown k) 1) j';  o1' : Eover (Eside (Eown k) 1) j' ≤ 1.1
  have R := P.rule (Emax 0 + k) (Nat.add_lt_add_left hk _)
  --> R : Rule (Emax 0 + k)
  have up := ok.above hg S T a0 g0 o o' hk
  --> up : ∀ d ≤ 1, ¬(d = 0 ∧ (k = 0 ∨ k = DK)) → Eover (Eside (Eown k) 0) j * Eover (Eside (Eown k) 1) j' * bnd (min (Eidx k d) DK) α γ ≤ α * mix2 (Eown k) j j' h h' (Echord_Y2 (Eown k) (Eslot k d))
  have lo := ok.below (m := D + 1) (n := D + 2) P hg S T a0 g0
  --> lo : ∀ (a : Fin (D + 1) → At) (b : Fin (D + 2) → At), α * |mix2 (Eown k) j j' h h' fun x1 x2 => port (Eown k) x1 x2 a b| ≤ Eover (Eside (Eown k) 0) j * Eover (Eside (Eown k) 1) j' * phi Ddelta 0 α γ (atm ∘ a, atm ∘ b)
  have J := S.jensen T a0 g0 fun i hi l hl => add_pos ((yes ok.h9 _ hs).2.1 _ (L i hi).1) ((yes ok.h9 _ hz).2.1 _ (L' l hl).1)
  --> J : 1 / (√γ + √α) ^ 2 ≤ ∑ i ∈ range (Elen (Eside (Eown k) 0) 1 j), ∑ l ∈ range (Elen (Eside (Eown k) 1) 1 j'), h i * h' l * (1 / (Eroot (Eside (Eown k) 0) (Elo (Eside (Eown k) 0) 1 j + i) + Eroot (Eside (Eown k) 1) (Elo (Eside (Eown k) 1) 1 j' + l)) ^ 2)
  have K1 := div_le_div_of_nonneg_left a0.le (mul_pos o o') (mul_le_mul o1 o1' o'.le (by norm_num))
  --> K1 : α / (1.1 * 1.1) ≤ α / (Eover (Eside (Eown k) 0) j * Eover (Eside (Eown k) 1) j')
  simp only [← le_div_iff₀' (mul_pos o o'), ← div_le_iff₀' (mul_pos o o'), mul_div_right_comm α] at up lo
  --> up : ∀ d ≤ 1, ¬(d = 0 ∧ (k = 0 ∨ k = DK)) → bnd (min (Eidx k d) DK) α γ ≤ α / (Eover (Eside (Eown k) 0) j * Eover (Eside (Eown k) 1) j') * …
  --> lo : ∀ (a : Fin (D + 1) → At) (b : Fin (D + 2) → At), α / (Eover (Eside (Eown k) 0) j * Eover (Eside (Eown k) 1) j') * … ≤ phi Ddelta 0 α γ (atm ∘ a, atm ∘ b)
  generalize α / (Eover _ j * _) = K at *
  --> K : ℝ;  K1 : α / (1.1 * 1.1) ≤ K
  --> up : ∀ d ≤ 1, ¬(d = 0 ∧ (k = 0 ∨ k = DK)) → bnd (min (Eidx k d) DK) α γ ≤ K * …
  --> lo : ∀ (a : Fin (D + 1) → At) (b : Fin (D + 2) → At), K * … ≤ phi Ddelta 0 α γ (atm ∘ a, atm ∘ b)
  have K0 : 0 ≤ K := K1.trans' (by positivity)
  let F (a : Fin (D + 1) → At) (b : Fin (D + 2) → At) := K * mix2 (Eown k) j j' h h' (port (Eown k) · · a b)
  have hF (a b) : |F a b| ≤ _ := (lo a b).trans_eq' (by rw [abs_mul, abs_of_nonneg K0])
  --> hF : ∀ (a : Fin (D + 1) → At) (b : Fin (D + 2) → At), |F a b| ≤ phi Ddelta 0 α γ (atm ∘ a, atm ∘ b)
  refine ⟨F, hF, fun τ hτ => ?_⟩
  --> τ : ℝ;  hτ : τ ∈ Set.Icc 0 1
  let s := Eside (Eown k) 0
  let z := Eside (Eown k) 1
  let c2 (i l) (f : ℕ → ℕ → ℝ) := ctl s (Elo s 1 j + i) fun q => ctl z (Elo z 1 j' + l) (f q)
  let M (f : ℕ → ℕ → ℝ) := ∑ i ∈ range (Elen s 1 j), ∑ l ∈ range (Elen z 1 j'), h i * h' l * f i l
  let V (x q p) := avg D (law (Eown k) D x) (port (Eown k) q p)
  have m2 (f) : mix2 (Eown k) j j' h h' f = M (c2 · · f) := by simp only [mix2, mix, (ctl_lin _ _).map1, mul_sum, M, c2, s, z, mul_assoc]
  have av (x) : avg D (law (Eown k) D x) F = K * M (c2 · · (V x)) := by
    have l : Lin (mix2 (Eown k) j j' h h') := by
      unfold mix2 mix ctl
      exact .sum fun _ => .left <| .sum fun _ => .left <| .sum fun _ => .left <| .sum fun _ => .left (.ev2 ..)
    simp only [← m2]
    --> ⊢ avg D (law (Eown k) D x) F = K * mix2 (Eown k) j j' h h' (V x)
    simp only [V, avg, ← Fintype.sum_prod_type', l.map2, F, mul_left_comm _ K]
    --> ⊢ ∑ x_1, K * (((∏ i, law (Eown k) D x (x_1.1 i)) * ∏ i, law (Eown k) D x (x_1.2 i)) * mix2 (Eown k) j j' h h' fun x1 x2 => port (Eown k) x1 x2 x_1.1 x_1.2) = K * ∑ a, ((∏ i, law (Eown k) D x (a.1 i)) * ∏ i, law (Eown k) D x (a.2 i)) * mix2 (Eown k) j j' h h' fun i j => port (Eown k) i j a.1 a.2
    rw [mul_sum]
  obtain ⟨hx, w⟩ := ok.law_eq (D := D) hk hτ
  --> hx : In (Emax 0 + k) ((1 - τ) * Epos k 0 + τ * Epos k 1)
  --> w : (1 - τ) • wgt D (Eidx k 0) + τ • wgt D (Eidx k 1) = law (Eown k) D ((1 - τ) * Epos k 0 + τ * Epos k 1)
  have I := ok.interp hg hD a0 g0 R n e hx hF
  have E := ((yes ok.h13).1 (Eown k / 4) (Nat.lt_succ_of_le (Nat.div_le_div_right hg.le)) _ ((Eown k).mod_lt four_pos))
  --> E : Emax 8 ≤ 4 * (Eown k / 4) + Eown k % 4 ∨ Echord (4 * (Eown k / 4) + Eown k % 4) = 1
  rw [Nat.div_add_mod, Echord_eq, or_iff_right hg.not_ge] at E
  --> E : Echord_ (Eown k) = 1
  have G := sum_le_sum fun i hi => sum_le_sum fun l hl =>
    have c := L i (mem_range.1 hi)
    have a := L' l (mem_range.1 hl)
    mul_le_mul_of_nonneg_left (ok.control hk R ((((yes (yes (yes E _ a.1) _ c.1) k hk).neg_resolve_left rfl).resolve_left c.2).resolve_left a.2) hτ
      (fun t => c2 i l (V (Ex (Emax 0 + k) t))) (fun t ht => (ok.ctl_le hs c.1 fun q hq => (ok.ctl_le hz a.1 fun p hp => by
        --> i : ℕ;  hi : i ∈ range (Elen (Eside (Eown k) 0) 1 j);  l : ℕ
        --> hl : l ∈ range (Elen (Eside (Eown k) 1) 1 j')
        --> c : Elo (Eside (Eown k) 0) 1 j + i < Esize (Eside (Eown k) 0) 4 ∧ Elive k 0 (Elo (Eside (Eown k) 0) 1 j + i) ≠ 0
        --> a : Elo (Eside (Eown k) 1) 1 j' + l < Esize (Eside (Eown k) 1) 4 ∧ Elive k 1 (Elo (Eside (Eown k) 1) 1 j' + l) ≠ 0
        --> t : ℕ;  ht : t < En (Emax 0 + k);  q : ℕ;  hq : q ∈ range (Esize (Eside (Eown k) 0) 3);  p : ℕ
        --> hp : p ∈ range (Esize (Eside (Eown k) 1) 3)
        --> ⊢ |V (Ex (Emax 0 + k) t) q p - Echord_Y2 (Eown k) t q p| ≤ Etol (Eown k) * Escale (Eside (Eown k) 0) q * Escale (Eside (Eown k) 1) p
        rw [e t ht, Echord_Y2, if_pos (n ▸ ht)]
        --> ⊢ |V (Ex (Etime (Eown k)) t) q p - Eclaim (Eown k) t q p| ≤ …
        exact C t (mem_range.2 (n ▸ ht)) q hq p hp).trans_eq (mul_right_comm ..)).trans_eq (mul_right_comm ..)) hx rfl)
      (mul_nonneg (S.nonneg i (mem_range.1 hi)) (T.nonneg l (mem_range.1 hl)))
  rw [w, show wgt D (Eidx k 0) = law (Eown k) D (Epos k 0) by simpa using (ok.law_eq hk ⟨le_rfl, zero_le_one⟩).2]
  --> ⊢ ((1 - τ) * if k = 0 ∨ k = DK then avg D (law (Eown k) D (Epos k 0)) F else bnd (min (Eidx k 0) DK) α γ) + τ * bnd (min (Eidx k 1) DK) α γ ≤ avg D (law (Eown k) D ((1 - τ) * Epos k 0 + τ * Epos k 1)) F
  generalize (1 - τ) * Epos k 0 + τ * Epos k 1 = x at *
  --> x : ℝ;  hx : In (Emax 0 + k) x
  --> w : (1 - τ) • wgt D (Eidx k 0) + τ • wgt D (Eidx k 1) = law (Eown k) D x
  --> I : |Real.exp (Etilt (Eown k) * x) * avg D (law (Eown k) D x) F - ∑ i ∈ range (En (Emax 0 + k)), lag (Emax 0 + k) i x * Real.exp (Etilt (Eown k) * Ex (Emax 0 + k) i) * avg D (law (Eown k) D (Ex (Emax 0 + k) i)) F| ≤ α / (√γ + √α) ^ 2 * Ekappa (Eown k) ^ 2 * 1.03 * Egrow (Eown k) * (Eradius (Eown k) / (Eradius (Eown k) - 1)) * Eomega (Emax 0 + k) x
  --> ⊢ … ≤ avg D (law (Eown k) D x) F
  let A := if k = 0 ∨ k = DK then V (Ex (Emax 0 + k) 0) else Echord_Y2 (Eown k) (Eslot k 0)
  have A0 : (if k = 0 ∨ k = DK then avg D (law (Eown k) D (Epos k 0)) F else bnd (min (Eidx k 0) DK) α γ) ≤ K * M (c2 · · A) := by
    unfold A
    --> ⊢ … ≤ K * M fun x1 x2 => c2 x1 x2 (if k = 0 ∨ k = DK then V (Ex (Emax 0 + k) 0) else Echord_Y2 (Eown k) (Eslot k 0))
    split_ifs with E
    --> E : k = 0 ∨ k = DK
    --> ⊢ avg D (law (Eown k) D (Epos k 0)) F ≤ K * M fun x1 x2 => c2 x1 x2 (V (Ex (Emax 0 + k) 0))
    · rw [av, (yes ok.h11 k hk).2.2.1.resolve_left (by omega), e 0 (n ▸ Nat.zero_lt_of_lt (yes ok.h10 _ hg).2.2.2.2.1)]
    --> E : ¬(k = 0 ∨ k = DK)
    --> ⊢ bnd (min (Eidx k 0) DK) α γ ≤ K * M fun x1 x2 => c2 x1 x2 (Echord_Y2 (Eown k) (Eslot k 0))
    · exact m2 _ ▸ up 0 zero_le (E ·.2)
  have A1 := (up 1 le_rfl (one_ne_zero ·.1)).trans_eq (congrArg _ (m2 _))
  --> A1 : bnd (min (Eidx k 1) DK) α γ ≤ K * M fun x1 x2 => c2 x1 x2 (Echord_Y2 (Eown k) (Eslot k 1))
  let W := Echord_sup (Eown k) * Eomega (Emax 0 + k) x
  replace I : _ ≤ α * (1.03 / 1.25) * (1 / (√γ + √α) ^ 2) * W := I.trans_eq (by simp only [W, Echord_sup]; /-> ⊢ α / (√γ + √α) ^ 2 * Ekappa (Eown k) ^ 2 * 1.03 * Egrow (Eown k) * (Eradius (Eown k) / (Eradius (Eown k) - 1)) * Eomega (Emax 0 + k) x = α * (1.03 / 1.25) * (1 / (√γ + √α) ^ 2) * (1.25 * Ekappa (Eown k) ^ 2 * Egrow (Eown k) * (Eradius (Eown k) / (Eradius (Eown k) - 1)) * Eomega (Emax 0 + k) x) -/ ring)
  --> I : … ≤ α * (1.03 / 1.25) * (1 / (√γ + √α) ^ 2) * W
  have W0 : 0 ≤ W := nonneg_of_mul_nonneg_right ((abs_nonneg _).trans I) (by positivity)
  replace I := neg_le_of_abs_le (I.trans (mul_le_mul_of_nonneg_right (mul_le_mul (by norm_num at K1 ⊢; linarith only [K1, a0]) J (by positivity) K0) W0))
  --> I : -((K * ∑ i ∈ range (Elen (Eside (Eown k) 0) 1 j), ∑ l ∈ range (Elen (Eside (Eown k) 1) 1 j'), h i * h' l * (1 / (Eroot (Eside (Eown k) 0) (Elo (Eside (Eown k) 0) 1 j + i) + Eroot (Eside (Eown k) 1) (Elo (Eside (Eown k) 1) 1 j' + l)) ^ 2)) * W) ≤ …
  simp only [av (Ex ..), mul_left_comm (lag .. * _), ← mul_sum] at I
  --> I : … ≤ … - K * ∑ i ∈ range (En (Emax 0 + k)), … * M fun x1 x2 => c2 x1 x2 (V (Ex (Emax 0 + k) i))
  have l : Lin M := .sum fun _ => .sum fun _ => .left (.ev2 ..)
  rw [← l.map2] at I
  --> I : … ≤ … - K * M fun i j => ∑ a ∈ range (En (Emax 0 + k)), lag (Emax 0 + k) a x * Real.exp (Etilt (Eown k) * Ex (Emax 0 + k) a) * c2 i j (V (Ex (Emax 0 + k) a))
  replace G : (Etilt (Eown k) * x).exp * ((1 - τ) * M (c2 · · A) + τ * M (c2 · · (Echord_Y2 (Eown k) (Eslot k 1)))) +
      W * M (fun i l => 1 / (Eroot s (Elo s 1 j + i) + Eroot z (Elo z 1 j' + l)) ^ 2) ≤ M _ := (id G : _ ≤ M _).trans_eq' <| by
    have Y (i l t) : Echord_Y4 (Eown k) (Elo (Eside (Eown k) 1) 1 j' + l) (Elo (Eside (Eown k) 0) 1 j + i) t = c2 i l (Echord_Y2 (Eown k) t) := rfl
    simp only [M, mul_sum, ← sum_add_distrib, Y, Echord_err, W, A, s, z, apply_ite (c2 _ _)]
    exact sum_congr rfl fun _ _ => sum_congr rfl fun _ _ => by ring
  --> G : (Real.exp (Etilt (Eown k) * x) * (((1 - τ) * M fun x1 x2 => c2 x1 x2 A) + τ * M fun x1 x2 => c2 x1 x2 (Echord_Y2 (Eown k) (Eslot k 1))) + W * M fun i l => 1 / (Eroot s (Elo s 1 j + i) + Eroot z (Elo z 1 j' + l)) ^ 2) ≤ M fun i l => ∑ t ∈ range (En (Emax 0 + k)), lag (Emax 0 + k) t x * Real.exp (Etilt (Eown k) * Ex (Emax 0 + k) t) * c2 i l (V (Ex (Emax 0 + k) t))
  refine le_of_mul_le_mul_left ?_ (Etilt (Eown k) * x).exp_pos
  --> ⊢ Real.exp (Etilt (Eown k) * x) * (… + τ * bnd (min (Eidx k 1) DK) α γ) ≤ Real.exp (Etilt (Eown k) * x) * avg D (law (Eown k) D x) F
  linear_combination I + K * G + (Etilt (Eown k) * x).exp * (mul_le_mul_of_nonneg_left A0 (sub_nonneg.2 hτ.2) + mul_le_mul_of_nonneg_left A1 hτ.1)

def Works (D : ℕ) : Prop :=
  ∀ k ≤ DK, ∀ α ∈ Set.Icc (Dbox k 0) (Dbox k 1), ∀ γ ∈ Set.Icc (Dbox k 2) (Dbox k 3),
    if k = DK then End D Ddelta atm (wgt D (k + 1)) (wgt D k) α γ (bnd k α γ)
    else if k = 0 then End D Ddelta atm (wgt D k) (wgt D (k + 1)) α γ (bnd (k + 1) α γ)
    else Seg D Ddelta atm (wgt D k) (wgt D (k + 1)) α γ (bnd k α γ) (bnd (k + 1) α γ)

theorem Ok.works (ok : Ok) (P : Pointwise) (C : ∀ g < Emax 8, ∀ᶠ D in atTop, Close g D) : ∀ᶠ D in atTop, Works D := by
  refine (Set.finite_le_nat DK).eventually_all.2 fun k (le : k ≤ DK) => ?_
  --> k : ℕ;  le : k ≤ DK
  --> ⊢ ∀ᶠ (x : ℕ) in atTop, ∀ α ∈ Set.Icc (Dbox k 0) (Dbox k 1), ∀ γ ∈ Set.Icc (Dbox k 2) (Dbox k 3), if k = DK then End x Ddelta atm (wgt x (k + 1)) (wgt x k) α γ (bnd k α γ) else if k = 0 then End x Ddelta atm (wgt x k) (wgt x (k + 1)) α γ (bnd (k + 1) α γ) else Seg x Ddelta atm (wgt x k) (wgt x (k + 1)) α γ (bnd k α γ) (bnd (k + 1) α γ)
  have hk := Nat.lt_add_one_of_le le
  --> hk : k < DK + 1
  obtain ⟨hg, -, -, -, -, I⟩ := yes ok.h11 k hk
  --> hg : Eown k < Emax 8;  I : ∀ i < 2, Einside k (Eown k) i = 1
  have big := (tendsto_natCast_atTop_atTop.atTop_add (tendsto_const_nhds (x := (2 : ℝ)))).eventually_ge_atTop
  --> big : ∀ (c : ℝ), ∀ᶠ (x : ℕ) in atTop, c ≤ ↑x + 2
  filter_upwards [C _ hg, big (100 * Emass (Eown k) 0), (Set.finite_lt_nat 2).eventually_all.2 fun i _ => big (DLam (Eidx k i))]
    with D C hD L α hα γ hγ
  --> D : ℕ;  C : Close (Eown k) D;  hD : 100 * Emass (Eown k) 0 ≤ ↑D + 2
  --> L : ∀ i < 2, DLam (Eidx k i) ≤ ↑D + 2;  α : ℝ;  hα : α ∈ Set.Icc (Dbox k 0) (Dbox k 1);  γ : ℝ
  --> hγ : γ ∈ Set.Icc (Dbox k 2) (Dbox k 3)
  --> ⊢ if k = DK then End D Ddelta atm (wgt D (k + 1)) (wgt D k) α γ (bnd k α γ) else if k = 0 then End D Ddelta atm (wgt D k) (wgt D (k + 1)) α γ (bnd (k + 1) α γ) else Seg D Ddelta atm (wgt D k) (wgt D (k + 1)) α γ (bnd k α γ) (bnd (k + 1) α γ)
  have H := ok.chord P hk C hD hα hγ
  --> H : ∃ F, (∀ (a : Fin (D + 1) → At) (b : Fin (D + 2) → At), |F a b| ≤ phi Ddelta 0 α γ (atm ∘ a, atm ∘ b)) ∧ ∀ τ ∈ Set.Icc 0 1, ((1 - τ) * if k = 0 ∨ k = DK then avg D (wgt D (Eidx k 0)) F else bnd (min (Eidx k 0) DK) α γ) + τ * bnd (min (Eidx k 1) DK) α γ ≤ avg D ((1 - τ) • wgt D (Eidx k 0) + τ • wgt D (Eidx k 1)) F
  split_ifs with a b
  --> a : k = DK  ⊢ End D Ddelta atm (wgt D (k + 1)) (wgt D k) α γ (bnd k α γ)
  · simpa only [End, Eidx, a, or_true, reduceIte, Nat.sub_zero, Nat.add_sub_cancel, min_self] using H
  --> a : ¬k = DK;  b : k = 0  ⊢ End D Ddelta atm (wgt D k) (wgt D (k + 1)) α γ (bnd (k + 1) α γ)
  · simpa only [End, Eidx, a, eq_true b, true_or, reduceIte, add_zero, min_eq_left (show k + 1 ≤ DK by omega)] using H
  --> a : ¬k = DK;  b : ¬k = 0
  --> ⊢ Seg D Ddelta atm (wgt D k) (wgt D (k + 1)) α γ (bnd k α γ) (bnd (k + 1) α γ)
  obtain ⟨F, hF, H⟩ := H
  --> F : (Fin (D + 1) → At) → (Fin (D + 2) → At) → ℝ
  --> hF : ∀ (a : Fin (D + 1) → At) (b : Fin (D + 2) → At), |F a b| ≤ phi Ddelta 0 α γ (atm ∘ a, atm ∘ b)
  --> H : ∀ τ ∈ Set.Icc 0 1, ((1 - τ) * if k = 0 ∨ k = DK then avg D (wgt D (Eidx k 0)) F else bnd (min (Eidx k 0) DK) α γ) + τ * bnd (min (Eidx k 1) DK) α γ ≤ avg D ((1 - τ) • wgt D (Eidx k 0) + τ • wgt D (Eidx k 1)) F
  intro τ hτ
  --> τ : ℝ;  hτ : τ ∈ Set.Icc 0 1
  --> ⊢ (1 - τ) * bnd k α γ + τ * bnd (k + 1) α γ ≤ avg D ((1 - τ) • wgt D k + τ • wgt D (k + 1)) fun a b => phi Ddelta 0 α γ (atm ∘ a, atm ∘ b)
  have w (i) (hi : i < 2) : 0 ≤ wgt D (Eidx k i)
    | none => sub_nonneg.2 (div_le_one_of_le₀ (L i hi) (by positivity))
    | some (r, c) => div_nonneg ((yes (I i hi)).2.2.2.2 r r.2 c c.2).2 (by positivity)
  have p {m} (a : Fin m → At) := prod_nonneg (s := univ) fun i _ =>
    add_nonneg (smul_nonneg (sub_nonneg.2 hτ.2) (w 0 two_pos)) (smul_nonneg hτ.1 (w 1 one_lt_two)) (a i)
  --> p : ∀ {m : ℕ} (a : Fin m → At), 0 ≤ ∏ i, ((1 - τ) • wgt D (Eidx k 0) + τ • wgt D (Eidx k 1)) (a i)
  simpa only [avg, Eidx, a, b, or_self, reduceIte, add_zero, min_eq_left le, min_eq_left (show k + 1 ≤ DK by omega)] using (H τ hτ).trans
    (sum_le_sum fun a _ => sum_le_sum fun b _ => mul_le_mul_of_nonneg_left (le_of_abs_le (hF a b)) (mul_nonneg (p a) (p b)))

end GT.Eng

end

section -- Gen2.Eng.Closed



/-! The limit of the mean of a pair of features. -/

namespace GT.Eng
open Finset Numerics DE Filter Topology ComplexConjugate

noncomputable section

def dot (s k : ℕ) (f : ℕ → ℂ) : ℂ := ∑ r ∈ range (Ecut s (Eclass s 0 k)), chi s k (r + 1) * f r

def ind (m i : ℕ) : ℂ := if i = m ∧ i ≠ 0 then 1 else 0

def val (s k i : ℕ) : Du ℂ := ⟨chi s k i, ind (Emark s (Eclass s 0 k)) i⟩

theorem chi_zero (s k) : chi s k 0 = 1 := by simp [chi]

theorem ind_zero (m) : ind m 0 = 0 := by simp [ind]

theorem val_zero (s k) : val s k 0 = 1 := QuadraticAlgebra.ext (chi_zero s k) (ind_zero _)

theorem sum_chi {s k N} (h : Ecut s (Eclass s 0 k) ≤ N) (f : ℕ → ℂ) :
    ∑ r ∈ range N, chi s k (r + 1) * f r = dot s k f :=
  (sum_subset (range_mono h) fun r _ h => by rw [chi, if_neg (by simpa using h), zero_mul]).symm

theorem sum_ind {m N} (h : m ≤ N) (f : ℕ → ℂ) :
    ∑ r ∈ range N, ind m (r + 1) * f r = if m = 0 then 0 else f (m - 1) := by
  cases m <;> simp_all [ind]

theorem feat_eq {m} (s k) (a : Fin m → ℕ) :
    feat s k a = Complex.exp (-(lam s k * (2 * Esoft s : ℝ))) * sel (Emark s (Eclass s 0 k)) (∏ i, val s k (a i)) := by
  simp only [feat, val, prod_du, sel_apply]
  --> ⊢ (… * if Emark s (Eclass s 0 k) = 0 then ∏ i, chi s k (a i) else ∑ i, if a i = Emark s (Eclass s 0 k) then ∏ j ∈ univ.erase i, chi s k (a j) else 0) = Complex.exp (-(lam s k * ↑(2 * Esoft s))) * if Emark s (Eclass s 0 k) = 0 then ∏ i, chi s k (a i) else ∑ i, ind (Emark s (Eclass s 0 k)) (a i) * ∏ i ∈ univ.erase i, chi s k (a i)
  split_ifs with h
  --> h : Emark s (Eclass s 0 k) = 0  ⊢ … * ∏ i, chi s k (a i) = … * ∏ i, chi s k (a i)
  · rfl
  --> h : ¬Emark s (Eclass s 0 k) = 0
  --> ⊢ (Complex.exp (-(lam s k * ↑(2 * Esoft s))) * ∑ i, if a i = Emark s (Eclass s 0 k) then ∏ j ∈ univ.erase i, chi s k (a j) else 0) = Complex.exp (-(lam s k * ↑(2 * Esoft s))) * ∑ i, ind (Emark s (Eclass s 0 k)) (a i) * ∏ i ∈ univ.erase i, chi s k (a i)
  congr! 2
  --> x✝ : Fin m;  a✝ : x✝ ∈ univ
  --> ⊢ (if a x✝ = Emark s (Eclass s 0 k) then ∏ j ∈ univ.erase x✝, chi s k (a j) else 0) = ind (Emark s (Eclass s 0 k)) (a x✝) * ∏ i ∈ univ.erase x✝, chi s k (a i)
  split <;> simp_all [ind]

theorem Ok.bar (ok : Ok) {s k} (hs : s < Emax 3) (hk : k < Esize s 2) :
    Ebar s k < Esize s 2 ∧ Ebar s (Ebar s k) = k ∧ Eclass s 0 (Ebar s k) = Eclass s 0 k ∧
      lam s (Ebar s k) = conj (lam s k) ∧ ∀ i, chi s (Ebar s k) i = conj (chi s k i) := by
  obtain ⟨-, a, b, c, d, e⟩ := yes ok.h4 s hs k hk
  --> a : Ebar s k < Esize s 2;  b : Ebar s (Ebar s k) = k;  c : Eclass s 0 (Ebar s k) = Eclass s 0 k
  --> d : Elam s (Ebar s k) 0 = Elam s k 0;  e : Elam s (Ebar s k) 1 = -Elam s k 1
  have : lam s (Ebar s k) = conj (lam s k) := Complex.ext d e
  simp only [a, b, c, this, chi, apply_ite conj, (ok.inv hs hk).bar, map_one, map_zero, implies_true, and_self]

variable (g t : ℕ)

local notation "𝐬" => Eside g 0
local notation "𝐳" => Eside g 1
local notation "𝐱" => Ex (Etime g) t

def cW (j r c : ℕ) : ℝ := Eseg_w g j 0 r c + 𝐱 * Eseg_w g j 1 r c

def cJ (l r j : ℕ) : ℂ := dot 𝐳 l fun c => cW g t j r c

def cK (c k : ℕ) : ℂ := dot 𝐬 k fun r => cW g t 0 r c

def cI (j k l : ℕ) : ℂ := dot 𝐬 k (cJ g t l · j)

def cX (k l : ℕ) : ℂ := Complex.exp (-(lam 𝐬 k * (2 * Ddelta : ℝ)) + (cI g t 0 k l - (Emass g 0 + 𝐱 * Emass g 1 : ℝ)))

def cXK (k l : ℕ) : ℂ := if Eseg_mc g l = 0 then cX g t k l else cK g t (Eseg_mc g l - 1) k * cX g t k l

def cb0 (k l : ℕ) : ℂ :=
  if Eseg_mr g k = 0 then cXK g t k l else cJ g t l (Eseg_mr g k - 1) 0 * cXK g t k l +
    if Eseg_mc g l = 0 then 0 else cW g t 0 (Eseg_mr g k - 1) (Eseg_mc g l - 1) * cX g t k l

def cb2 (k l : ℕ) : ℂ :=
  (if Dnc < Eseg_mc g l then 1 else cI g t 1 k l / 2 + Eval 𝐳 (Eseg_mc g l)) * cI g t 1 k l * cb0 g t k l +
    if Eseg_mr g k = 0 then 0 else
      (if Dnc < Eseg_mc g l then 1 else cI g t 1 k l + Eval 𝐳 (Eseg_mc g l)) * cJ g t l (Eseg_mr g k - 1) 1 * cXK g t k l

def cT (j k l : ℕ) : ℂ := if j = 0 then if Dnc < Eseg_mc g l then 0 else cb0 g t k l else cb2 g t k l

def rT (j k l : ℕ) : ℝ :=
  (hart (cT g t j k l) + hart (cT g t j (Ebar 𝐬 k) l) + hart (cT g t j k (Ebar 𝐳 l)) - hart (cT g t j (Ebar 𝐬 k) (Ebar 𝐳 l))) / 2

def limit (c d : ℕ → ℝ) : ℝ := pair g c d (rT g t 1) (rT g t 0) + pair g c d (rT g t 0) (rT g t 1)

variable {g} (ok : Ok) (hg : g < Emax 8)
include ok hg

theorem Ok.val_row (r : Fin Dnr) : Eval 𝐬 (r + 1) = Dy r := by
  simp [Eval, Elabels, (ok.side hg 0).2, Nat.lt_succ_iff, r.2.not_ge]

theorem Ok.val_col (c) : Eval 𝐳 (c + 1) = if c < Dnc then Dz c else 1 := by
  simp [Eval, Elabels, (ok.side hg 1).2]
  --> ⊢ (if Dnc ≤ c then 1 else Dz c) = if c < Dnc then Dz c else 1
  grind

theorem Ok.moment (u v : ℕ → ℂ) :
    ∑ i, ((dens g 0 i + 𝐱 * dens g 1 i : ℝ) : ℂ) • u (row i) • v (col i) • tri (atm i).2.1 ((atm i).1 * (atm i).2.2 : ℝ) 0 =
      tri (∑ r ∈ range Dnr, u (r + 1) * ∑ c ∈ range (Dnc + 1), v (c + 1) * (cW g t 0 r c * if Dnc < c + 1 then 0 else 1) -
          u 0 * v 0 * (Emass g 0 + 𝐱 * Emass g 1 : ℝ))
        (∑ r ∈ range Dnr, u (r + 1) * ∑ c ∈ range (Dnc + 1), v (c + 1) * (cW g t 0 r c * Eval 𝐳 (c + 1))) 0 := by
  simp only [smul_tri, mul_zero, sum_tri]
  --> ⊢ tri (∑ i, ↑(dens g 0 i + 𝐱 * dens g 1 i) * (u (row i) * (v (col i) * ↑(atm i).2.1))) (∑ i, ↑(dens g 0 i + 𝐱 * dens g 1 i) * (u (row i) * (v (col i) * ↑((atm i).1 * (atm i).2.2)))) 0 = …
  simp only [Fintype.sum_option, Fintype.sum_prod_type, sum_range, mul_sum, sub_eq_neg_add, ok.val_col hg]
  have y (r) := Complex.ofReal_ne_zero.2 (ok.y_pos r).ne'
  --> y : ∀ (r : Fin Dnr), ↑(Dy ↑r) ≠ 0  ⊢ (long)
  congr 1
  on_goal 2 => refine .trans ?_ (zero_add _)
  --> ⊢ ↑(dens g 0 none + 𝐱 * dens g 1 none) * (u (row none) * (v (col none) * ↑(atm none).2.1)) + ∑ x, ∑ y, ↑(dens g 0 (some (x, y)) + 𝐱 * dens g 1 (some (x, y))) * (u (row (some (x, y))) * (v (col (some (x, y))) * ↑(atm (some (x, y))).2.1)) = -(u 0 * v 0 * ↑(Emass g 0 + 𝐱 * Emass g 1)) + ∑ i, ∑ i_1, u (↑i + 1) * (v (↑i_1 + 1) * (↑(cW g t 0 ↑i ↑i_1) * if Dnc < ↑i_1 + 1 then 0 else 1))
  all_goals
    refine congrArg₂ _ (by simp [dens, row, col, atm, bare]; try ring) (sum_congr rfl fun r _ => sum_congr rfl fun c _ => ?_)
    obtain h | h := lt_or_ge c.1 Dnc <;> simp [dens, row, col, atm, cW, Eseg_w, h, Nat.lt_succ_iff, not_le_of_gt, not_lt_of_ge] <;>
      field [y r]

variable {k l c : ℕ} (hk : k < Esize (Eside g 0) 2) (hl : l < Esize (Eside g 1) 2) (hc : c ≤ 2)

include hk hl hc in
theorem Ok.lim_cT (j : ℕ) :
    Tendsto (fun D => ∑ a : Fin (D + c) → At, ((∏ i, law g D 𝐱 (a i)) * es (if j = 0 then 0 else 2) (atm ∘ a) : ℝ) *
      (feat 𝐬 k (row ∘ a) * feat 𝐳 l (col ∘ a))) atTop (𝓝 (cT g t j k l)) := by
  obtain ⟨s, s0⟩ := ok.side hg 0
  --> s : 𝐬 < Emax 3;  s0 : 𝐬 % 2 = 0
  obtain ⟨z, z1⟩ := ok.side hg 1
  --> z : 𝐳 < Emax 3;  z1 : 𝐳 % 2 = 1
  obtain ⟨-, a, b, -⟩ := yes ok.h5 _ s _ ((yes ok.h3 _ s 0 two_pos).1 k hk).1
  --> a : Ecut 𝐬 (Eclass 𝐬 0 k) ≤ Elabels 𝐬;  b : Emark 𝐬 (Eclass 𝐬 0 k) ≤ Elabels 𝐬 + 𝐬 % 2
  obtain ⟨-, d, e, -⟩ := yes ok.h5 _ z _ ((yes ok.h3 _ z 0 two_pos).1 l hl).1
  --> d : Ecut 𝐳 (Eclass 𝐳 0 l) ≤ Elabels 𝐳;  e : Emark 𝐳 (Eclass 𝐳 0 l) ≤ Elabels 𝐳 + 𝐳 % 2
  simp only [Elabels, s0, z1, reduceIte, one_ne_zero, add_zero] at a b d e
  --> a : Ecut 𝐬 (Eclass 𝐬 0 k) ≤ Dnr;  b : Emark 𝐬 (Eclass 𝐬 0 k) ≤ Dnr;  d : Ecut 𝐳 (Eclass 𝐳 0 l) ≤ Dnc
  --> e : Emark 𝐳 (Eclass 𝐳 0 l) ≤ Dnc + 1
  have J (r) : dot 𝐳 l (fun c => cW g t 0 r c * if Dnc < c + 1 then 0 else 1) = cJ g t l r 0 ∧
      dot 𝐳 l (fun c => cW g t 0 r c * Eval 𝐳 (c + 1)) = cJ g t l r 1 := by
    constructor <;> refine sum_congr rfl fun c h => ?_ <;> have h := (mem_range.1 h).trans_le d
    --> hc : c✝ ≤ 2;  h✝ : c ∈ range (Ecut 𝐳 (Eclass 𝐳 0 l));  h : c < Dnc
    --> ⊢ chi 𝐳 l (c + 1) * (fun c => …) c = chi 𝐳 l (c + 1) * (fun c => ↑(cW g t 0 r c)) c
    · simp [h.not_ge, Nat.lt_succ_iff]
    --> hc : c✝ ≤ 2;  h✝ : c ∈ range (Ecut 𝐳 (Eclass 𝐳 0 l));  h : c < Dnc
    --> ⊢ chi 𝐳 l (c + 1) * (fun c => ↑(cW g t 0 r c) * ↑(Eval 𝐳 (c + 1))) c = chi 𝐳 l (c + 1) * (fun c => ↑(cW g t 1 r c)) c
    · simp [ok.val_col hg, h, cW, Eseg_w, add_mul, mul_assoc]
  have K (c y) : dot 𝐬 k (fun r => cW g t 0 r c * y) = cK g t c k * y := by simp only [cK, dot, sum_mul, mul_assoc]
  have h := Lim.marked (w := fun i => dens g 0 i + 𝐱 * dens g 1 i) (fun i => val 𝐬 k (row i)) (fun i => val 𝐳 l (col i))
    (x := fun i => tri (atm i).2.1 ((atm i).1 * (atm i).2.2 : ℝ) 0) (o := none) (by simp [val_zero, row, col, atm, bare, tri_one])
    (Eseg_mr g k) (Eseg_mc g l) (sel j ∘ₗ sel j) hc <| (congrArg (Lim · _) (by
      --> ⊢ tri (cI g t 0 k l - ↑(Emass g 0 + 𝐱 * Emass g 1)) (cI g t 1 k l) 0 = ∑ i, ↑(dens g 0 i + 𝐱 * dens g 1 i) • (val 𝐬 k (row i)).re • (val 𝐳 l (col i)).re • tri (↑(atm i).2.1) (↑((atm i).1 * (atm i).2.2)) 0
      simp only [val, ok.moment t hg, sum_chi a, sum_chi (d.trans (Nat.le_succ _)), J, chi_zero, one_mul, cI])).mp
        (lim_tri (cI g t 0 k l - (Emass g 0 + 𝐱 * Emass g 1 : ℝ)) (cI g t 1 k l))
  have S (a b c) : (sel j ∘ₗ sel j) (tri a b c) = if j = 0 then a else 2 * c := by cases j <;> rfl
  refine ((h.const_mul (Complex.exp (-(lam 𝐬 k * (2 * Ddelta : ℝ))) * if j = 0 then 1 else 1 / 2)).congr fun D => ?_).trans
    (congrArg 𝓝 ?_).le <;> clear h
  --> D : ℕ
  --> ⊢ (Complex.exp (-(lam 𝐬 k * ↑(2 * Ddelta))) * if j = 0 then 1 else 1 / 2) * ∑ a, ↑(∏ i, ((if a i = none then 1 else 0) + (dens g 0 (a i) + 𝐱 * dens g 1 (a i)) / (↑D + 2))) * ((sel (Eseg_mr g k)) (∏ i, val 𝐬 k (row (a i))) * ((sel (Eseg_mc g l)) (∏ i, val 𝐳 l (col (a i))) * (sel j ∘ₗ sel j) (∏ i, tri (↑(atm (a i)).2.1) (↑((atm (a i)).1 * (atm (a i)).2.2)) 0))) = …
  · simp only [mul_sum, prod_tri, S, feat_eq, Esoft, s0, z1, reduceIte, one_ne_zero, law, Eseg_mr, Eseg_mc, Function.comp_def]
    refine sum_congr rfl fun a _ => ?_
    --> a : Fin (D + c) → At;  x✝ : a ∈ univ  ⊢ (long)
    simp only [mul_zero, Complex.ofReal_zero, neg_zero, Complex.exp_zero, Complex.ofReal_mul]
    by_cases h : j = 0 <;> simp only [h, reduceIte] <;> ring
  · simp only [sel_apply 0, sel_apply 1, reduceIte, one_ne_zero, val, ok.moment t hg, sum_chi a, sum_ind b,
      sum_chi (d.trans (Nat.le_succ _)), sum_ind e, J, ind_zero, mul_zero, zero_mul, sub_zero, tri_mul, tri_add]
    simp only [cT, cb2, cb0, cXK, cX, Complex.exp_add]
    delta Eseg_mr Eseg_mc
    rcases Emark 𝐬 _ with _ | r <;> rcases Emark 𝐳 _ with _ | c <;>
      simp only [S, reduceIte, Nat.add_one_ne_zero, K, Nat.add_sub_cancel, Nat.not_lt_zero, show Eval 𝐳 0 = 0 from rfl,
        Complex.ofReal_zero] <;>
      split_ifs <;> (try rw [ok.val_col hg, if_neg (by omega), Complex.ofReal_one]) <;> ring

include hk hl hc in
theorem Ok.lim_rT (j : ℕ) :
    Tendsto (fun D => ∑ a : Fin (D + c) → At, (∏ i, law g D 𝐱 (a i)) * es (if j = 0 then 0 else 2) (atm ∘ a) * both g a k l)
      atTop (𝓝 (rT g t j k l)) := by
  have s := (ok.side hg 0).1
  --> s : 𝐬 < Emax 3
  have z := (ok.side hg 1).1
  --> z : 𝐳 < Emax 3
  have h {k l} (hk hl) := ((show Continuous hart from Complex.continuous_re.add Complex.continuous_im).tendsto _).comp
    (ok.lim_cT t hg (k := k) (l := l) hk hl hc j)
  --> h : ∀ {k l : ℕ}, k < Esize 𝐬 2 → l < Esize 𝐳 2 → Tendsto (hart ∘ fun D => ∑ a, ↑((∏ i, law g D 𝐱 (a i)) * es (if j = 0 then 0 else 2) (atm ∘ a)) * (feat 𝐬 k (row ∘ a) * feat 𝐳 l (col ∘ a))) atTop (𝓝 (hart (cT g t j k l)))
  have e {s k m} (hs : s < Emax 3) (hk : k < Esize s 2) (a : Fin m → ℕ) : feat s (Ebar s k) a = conj (feat s k a) := by
    simp only [feat, ok.bar hs hk, apply_ite conj, ← Complex.exp_conj, map_neg, map_mul, Complex.conj_ofReal, map_zero,
      map_sum, map_prod]
  have k' := (ok.bar s hk).1
  --> k' : Ebar 𝐬 k < Esize 𝐬 2
  have l' := (ok.bar z hl).1
  --> l' : Ebar 𝐳 l < Esize 𝐳 2
  refine (((((h hk hl).add (h k' hl)).add (h hk l')).sub (h k' l')).div_const 2).congr fun D => ?_
  --> D : ℕ  ⊢ (long)
  simp only [Function.comp_apply, hart, both, e s hk, e z hl, Complex.re_sum, Complex.im_sum, ← sum_add_distrib, ← sum_sub_distrib,
    sum_div, Complex.re_ofReal_mul, Complex.im_ofReal_mul]
  refine sum_congr rfl fun a _ => ?_
  --> a : Fin (D + c) → At;  x✝ : a ∈ univ  ⊢ (long)
  simp only [Complex.mul_re, Complex.mul_im, Complex.conj_re, Complex.conj_im]
  ring

theorem Ok.lim_port (q p : ℕ) :
    Tendsto (fun D => avg D (law g D 𝐱) (port g q p)) atTop (𝓝 (limit g t (Eport 𝐬 · q) (Eport 𝐳 · p))) := by
  have F {n} (hn : n ≤ 2) (j G H) (c d : ℕ → ℝ) := tendsto_finsetSum (grp 𝐳 H) fun l hl => (tendsto_finsetSum (grp 𝐬 G) fun k hk =>
    ((ok.lim_rT t hg (mem_range.1 (mem_filter.1 hk).1) (mem_range.1 (mem_filter.1 hl).1) hn j).const_mul
      (keep g k l)).const_mul (c k)).const_mul (d l)
  --> F : ∀ {n : ℕ}, n ≤ 2 → ∀ (j G H : ℕ) (c d : ℕ → ℝ), Tendsto (fun b => ∑ c_1 ∈ grp 𝐳 H, d c_1 * ∑ c_2 ∈ grp 𝐬 G, c c_2 * (keep g c_2 c_1 * ∑ a, (∏ i, law g b 𝐱 (a i)) * es (if j = 0 then 0 else 2) (atm ∘ a) * both g a c_2 c_1)) atTop (𝓝 (∑ c_1 ∈ grp 𝐳 H, d c_1 * ∑ c_2 ∈ grp 𝐬 G, c c_2 * (keep g c_2 c_1 * rT g t j c_2 c_1)))
  let M (D c j k l) := ∑ a : Fin (D + c) → At, (∏ i, law g D 𝐱 (a i)) * es (if j = 0 then 0 else 2) (atm ∘ a) * both g a k l
  have P (c d i j) : Tendsto (fun D => pair g c d (M D 1 i) (M D 2 j)) atTop (𝓝 (pair g c d (rT g t i) (rT g t j))) :=
    tendsto_finsetSum _ fun H _ => tendsto_finsetSum _ fun G _ => (F one_le_two i G H _ _).mul (F le_rfl j G H _ _)
  refine ((P _ _ 1 0).add (P _ _ 0 1)).congr fun D => ?_
  --> D : ℕ
  --> ⊢ pair g (fun x => Eport 𝐬 x q) (fun x => Eport 𝐳 x p) (M D 1 1) (M D 2 0) + pair g (fun x => Eport 𝐬 x q) (fun x => Eport 𝐳 x p) (M D 1 0) (M D 2 1) = avg D (law g D 𝐱) (port g q p)
  have A (c d T) := (pair3 g c d T).map2 (κ := Fin (D + 1) → At)
  --> A : ∀ (c d : ℕ → ℝ) (T : ℕ → ℕ → ℝ) (s : Finset (Fin (D + 1) → At)) (w : (Fin (D + 1) → At) → ℝ) (f : (Fin (D + 1) → At) → ℕ → ℕ → ℝ), pair g c d (fun i j => ∑ a ∈ s, w a * f a i j) T = ∑ a ∈ s, w a * pair g c d (f a) T
  have B (c d T) := (pair4 g c d T).map2 (κ := Fin (D + 2) → At)
  --> B : ∀ (c d : ℕ → ℝ) (T : ℕ → ℕ → ℝ) (s : Finset (Fin (D + 2) → At)) (w : (Fin (D + 2) → At) → ℝ) (f : (Fin (D + 2) → At) → ℕ → ℕ → ℝ), (pair g c d T fun i j => ∑ a ∈ s, w a * f a i j) = ∑ a ∈ s, w a * pair g c d T (f a)
  simp only [M, A]
  simp only [B, mul_sum, ← sum_add_distrib, port, Z0, avg, reduceIte, one_ne_zero]
  exact sum_congr rfl fun a _ => sum_congr rfl fun b _ => by ring

end

end GT.Eng

end

section -- Gen2.Eng.Seg


/-! `Eseg` computes random combinations of the limits, so the claims are close to them. -/

namespace GT.Eng
open Finset Numerics DE Filter ComplexConjugate MeasureTheory

theorem strip_le {s : Finset ℕ} {q : ℕ} {e : ℕ → ℝ} (hq : q ∈ s) (h : e q = 1) (b : ℝ) :
    Chance.law {d | |∑ i ∈ s, Chance.uniform d i * e i| ≤ b} ≤ .ofReal (2 * b) := by
  have I := (Chance.indep_uniform.comp (fun i u => u * e i) (by fun_prop)).indepFun_finsetSum_of_notMem
    (by fun_prop) (notMem_erase q s)
  --> I : ProbabilityTheory.IndepFun (∑ j ∈ s.erase q, (fun u => u * e j) ∘ fun d => Chance.uniform d j) ((fun u => u * e q) ∘ fun d => Chance.uniform d q) Chance.law
  simp only [Function.comp_def, h, mul_one, sum_fn] at I
  --> I : ProbabilityTheory.IndepFun (fun a => ∑ c ∈ s.erase q, Chance.uniform a c * e c) (fun d => Chance.uniform d q) Chance.law
  have m : MeasurableSet {p : ℝ × ℝ | |p.1 + p.2| ≤ b} := measurableSet_le (by fun_prop) (by fun_prop)
  have E := congr($(I.map_prod_eq_prod_map_map (by fun_prop) (by fun_prop)) {p | |p.1 + p.2| ≤ b})
  --> E : (Measure.map (fun ω => (∑ c ∈ s.erase q, Chance.uniform ω c * e c, Chance.uniform ω q)) Chance.law) {p | |p.1 + p.2| ≤ b} = ((Measure.map (fun a => ∑ c ∈ s.erase q, Chance.uniform a c * e c) Chance.law).prod (Measure.map (fun d => Chance.uniform d q) Chance.law)) {p | |p.1 + p.2| ≤ b}
  rw [Measure.map_apply (by fun_prop) m, (Chance.law_uniform q).map_eq, Measure.prod_apply m] at E
  --> E : Chance.law (… ⁻¹' {p | |p.1 + p.2| ≤ b}) = ∫⁻ (x : ℝ), (volume.restrict (Set.Icc 0 1)) (Prod.mk x ⁻¹' {p | |p.1 + p.2| ≤ b}) ∂Measure.map … Chance.law
  simp only [← sum_erase_add _ _ hq, h, mul_one]
  --> ⊢ Chance.law {d | |∑ i ∈ s.erase q, Chance.uniform d i * e i + Chance.uniform d q| ≤ b} ≤ ENNReal.ofReal (2 * b)
  refine E.trans_le ((lintegral_map_le ..).trans (lintegral_le_const (.of_forall fun d => ?_)))
  --> d : Chance.Draw
  --> ⊢ (volume.restrict (Set.Icc 0 1)) (Prod.mk (∑ c ∈ s.erase q, Chance.uniform d c * e c) ⁻¹' {p | |p.1 + p.2| ≤ b}) ≤ ENNReal.ofReal (2 * b)
  refine (Measure.restrict_apply_le ..).trans_eq (.trans ?_ (Real.volume_closedBall (-∑ i ∈ s.erase q, Chance.uniform d i * e i) b))
  --> ⊢ volume … = volume (Metric.closedBall (-∑ i ∈ s.erase q, Chance.uniform d i * e i) b)
  simp only [Metric.closedBall, Real.dist_eq, sub_eq_neg_add, neg_neg]
  --> ⊢ … = volume {y | |∑ c ∈ s.erase q, Chance.uniform d c * e c + y| ≤ b}
  rfl

theorem freivalds {s : Finset ℕ} {q n : ℕ} {e : ℕ → ℝ} {b c : ℝ} (hq : q ∈ s) (hb : 0 ≤ b) (hc : 0 < c) (h : c ≤ |e q|) :
    Chance.law.real {d | ∀ v < n, |∑ i ∈ s, Chance.uniform (Chance.part d v) i * e i| ≤ b * c} ≤ (2 * b) ^ n := by
  let S := {d | |∑ i ∈ s, Chance.uniform d i * (e i / e q)| ≤ b}
  have m : MeasurableSet S := measurableSet_le (by fun_prop) (by fun_prop)
  have E := Chance.indep_part.measure_inter_preimage_eq_mul (range n) fun _ _ => m
  --> E : Chance.law (⋂ i ∈ range n, (fun d => Chance.part d i) ⁻¹' S) = ∏ i ∈ range n, Chance.law ((fun d => Chance.part d i) ⁻¹' S)
  simp only [(Chance.law_part _).measure_preimage m.nullMeasurableSet, prod_const, card_range] at E
  --> E : Chance.law (⋂ i ∈ range n, (fun d => Chance.part d i) ⁻¹' S) = Chance.law S ^ n
  refine ENNReal.toReal_le_of_le_ofReal (by positivity) ((measure_mono fun d hd => ?_).trans (E.trans_le ?_))
  --> d : Chance.Draw;  hd : d ∈ {d | ∀ v < n, |∑ i ∈ s, Chance.uniform (Chance.part d v) i * e i| ≤ b * c}
  --> ⊢ d ∈ ⋂ i ∈ range n, (fun d => Chance.part d i) ⁻¹' S
  · simp only [Set.mem_iInter, S, Set.mem_preimage, Set.mem_setOf_eq, mul_div, ← sum_div, abs_div, mem_range]
    --> ⊢ ∀ i < n, |∑ i_2 ∈ s, Chance.uniform (Chance.part d i) i_2 * e i_2| / |e q| ≤ b
    exact fun v hv => div_le_of_le_mul₀ (abs_nonneg _) hb ((hd v hv).trans (by gcongr))
  --> ⊢ Chance.law S ^ n ≤ ENNReal.ofReal ((2 * b) ^ n)
  · rw [ENNReal.ofReal_pow (by positivity)]
    --> ⊢ Chance.law S ^ n ≤ ENNReal.ofReal (2 * b) ^ n
    exact pow_le_pow_left' (strip_le hq (div_self (abs_pos.1 (hc.trans_le h))) b) n

variable {g k l e s : ℕ} (t : ℕ)

local notation "𝐬" => Eside g 0
local notation "𝐳" => Eside g 1
local notation "𝐱" => Ex (Etime g) t
local notation "𝐤" => Eseg_row g e
local notation "𝐥" => Eseg_col g e
local notation "𝐟" => Eseg_bar g e
local notation "𝐨" => Eseg_ori g e

theorem Ok.pt_chi (ok : Ok) (hs : s < Emax 3) (hk : k < Esize s 2) {r} (h : r ∈ range (Ecut s (Eclass s 0 k))) :
    pt (Eori s k) (chi s k (r + 1)) = if s % 2 = 1 then Echi s k (r + 1) else Eshort s k r := by
  rw [chi, if_pos (by exact mem_range.1 h), if_neg r.succ_ne_zero, (ok.inv hs hk).get]
  --> ⊢ (if s % 2 = 1 then Echi s k (r + 1) else Eshort s k (r + 1 - 1)) = …
  rfl

theorem Ok.words (ok : Ok) (hs : s < Emax 3) (hk : k < Esize s 2) (f F : ℕ → ℝ)
    (h : ∀ i, F i = ∑ r ∈ range (Espan s i 1 - Espan s i 0), f (Espan s i 0 + r) * Eword s i (Espan s i 0 + r)) :
    ∑ i ∈ range (Euse s k 1), Ecomb s k i * F (Euse s k 0 + i) = ∑ r ∈ range (Ecut s (Eclass s 0 k)), Eshort s k r * f r := by
  simp only [Eshort, sum_mul, mul_assoc, Edict, ite_zero_mul]
  --> ⊢ … = ∑ r ∈ range (Ecut s (Eclass s 0 k)), ∑ x ∈ range (Euse s k 1), Ecomb s k x * if Espan s (Euse s k 0 + x) 0 ≤ r ∧ r < Espan s (Euse s k 0 + x) 1 then Eword s (Euse s k 0 + x) r * f r else 0
  refine (sum_congr rfl fun i hi => ?_).trans sum_comm
  --> i : ℕ;  hi : i ∈ range (Euse s k 1)
  --> ⊢ Ecomb s k i * F (Euse s k 0 + i) = ∑ y ∈ range (Ecut s (Eclass s 0 k)), Ecomb s k i * if Espan s (Euse s k 0 + i) 0 ≤ y ∧ y < Espan s (Euse s k 0 + i) 1 then Eword s (Euse s k 0 + i) y * f y else 0
  have := (yes ok.h16 s hs k hk).2.2.2.2.2.1 i (mem_range.1 hi)
  --> this : Espan s (Euse s k 0 + i) 1 ≤ Ecut s (Eclass s 0 k)
  rw [h, ← sum_Ico_eq_sum_range fun r => f r * Eword s _ r, ← mul_sum, ← sum_filter]
  --> ⊢ Ecomb s k i * ∑ k_1 ∈ Ico (Espan s (Euse s k 0 + i) 0) (Espan s (Euse s k 0 + i) 1), f k_1 * Eword s (Euse s k 0 + i) k_1 = Ecomb s k i * ∑ a ∈ range (Ecut s (Eclass s 0 k)) with Espan s (Euse s k 0 + i) 0 ≤ a ∧ a < Espan s (Euse s k 0 + i) 1, Eword s (Euse s k 0 + i) a * f a
  exact congrArg _ (sum_congr (by ext; simp; omega) fun _ _ => mul_comm ..)

theorem Ok.sum_bar (ok : Ok) (hs : s < Emax 3) {G} {f F : ℕ → ℝ} (h : ∀ k < Esize s 2, f k + f (Ebar s k) = F k + F (Ebar s k)) :
    ∑ k ∈ grp s G, f k = ∑ k ∈ grp s G, F k := by
  have b (k) (hk : k ∈ grp s G) := yes ok.h4 s hs k (mem_range.1 (mem_filter.1 hk).1)
  --> b : ∀ k ∈ grp s G, Eclass s 1 k = Egrp s (Eclass s 0 k) ∧ Ebar s k < Esize s 2 ∧ Ebar s (Ebar s k) = k ∧ Eclass s 0 (Ebar s k) = Eclass s 0 k ∧ Elam s (Ebar s k) 0 = Elam s k 0 ∧ Elam s (Ebar s k) 1 = -Elam s k 1
  have m (k hk) : Ebar s k ∈ grp s G := mem_filter.2 ⟨mem_range.2 (b k hk).2.1, by
    --> k : ℕ;  hk : k ∈ grp s G  ⊢ Eclass s 1 (Ebar s k) = G
    simp only [(yes ok.h4 s hs _ (b k hk).2.1).1, ← (mem_filter.1 hk).2, b k hk]⟩
  have S (f : ℕ → ℝ) : ∑ k ∈ grp s G, f (Ebar s k) = ∑ k ∈ grp s G, f k :=
    sum_nbij' _ _ m m (b · · |>.2.2.1) (b · · |>.2.2.1) fun _ _ => rfl
  have := sum_congr (s₁ := grp s G) rfl fun k hk => h k (mem_range.1 (mem_filter.1 hk).1)
  --> this : ∑ k ∈ grp s G, (f k + f (Ebar s k)) = ∑ k ∈ grp s G, (F k + F (Ebar s k))
  rw [sum_add_distrib, sum_add_distrib, S, S] at this
  --> this : ∑ x ∈ grp s G, f x + ∑ k ∈ grp s G, f k = ∑ x ∈ grp s G, F x + ∑ k ∈ grp s G, F k
  linear_combination this / 2

theorem Ok.cj (ok : Ok) (hg : g < Emax 8) (hk : k < Esize 𝐬 2) (hl : l < Esize 𝐳 2) :
    (∀ r j, cJ g t (Ebar 𝐳 l) r j = conj (cJ g t l r j)) ∧ (∀ j, cI g t j (Ebar 𝐬 k) (Ebar 𝐳 l) = conj (cI g t j k l)) ∧
      cXK g t (Ebar 𝐬 k) (Ebar 𝐳 l) = conj (cXK g t k l) ∧ cb0 g t (Ebar 𝐬 k) (Ebar 𝐳 l) = conj (cb0 g t k l) ∧
      (∀ j, cT g t j (Ebar 𝐬 k) (Ebar 𝐳 l) = conj (cT g t j k l)) ∧ Eseg_unit g (Ebar 𝐬 k) = Eseg_unit g k := by
  simp only [cT, cb2, cb0, cXK, cX, cI, cJ, cK, dot, Eseg_mr, Eseg_mc, ok.bar (ok.side hg 0).1 hk, ok.bar (ok.side hg 1).1 hl,
    apply_ite conj, ← Complex.exp_conj, map_sum, map_div₀, Complex.conj_ofNat, RingHom.map_one, RingHom.map_add, RingHom.map_sub,
    RingHom.map_neg, RingHom.map_mul, RingHom.map_zero, Complex.conj_ofReal, implies_true, true_and, Eseg_unit, Eseg_plain, eq_comm (a := k)]
  --> ⊢ (if (if Ebar 𝐬 k = k ∧ Eother 𝐬 (Ebar 𝐬 k) ≠ 0 then 1 else 0) = 1 then Eother 𝐬 (Ebar 𝐬 k) else 1) = if (if Ebar 𝐬 k = k ∧ Eother 𝐬 k ≠ 0 then 1 else 0) = 1 then Eother 𝐬 k else 1
  by_cases h : Ebar 𝐬 k = k <;> simp [h]

variable (g) in
structure Index : Prop where
  ok : Ok
  hg : g < Emax 8
  chain : ∀ i < Elevel g 6, i < Elevel g 1 ∨ Eprod g i (Ebased g i) (Eexpo g i) = 1
  ix : ∀ l < Esize 𝐳 2, ∀ k < Esize 𝐬 2,
    if Ekeep g (Eclass 𝐳 0 l) (Eclass 𝐬 0 k) = 0 then Eseg_pos g l (k + 1) = Eseg_pos g l k else
      Eseg_pos g l (k + 1) = Eseg_pos g l k + 1 ∧ Eseg_row g (Eseg_pos g l k) = k ∧ Eseg_col g (Eseg_pos g l k) = l ∧
        Eseg_tagged g (Eseg_pos g l k) (Eseg_tag g (Eseg_pos g l k)) = 1

variable (g e) in
structure Kept : Prop extends Index g where
  (hk : 𝐤 < Esize 𝐬 2) (hl : 𝐥 < Esize 𝐳 2) (ne : Ekeep g (Eclass 𝐳 0 𝐥) (Eclass 𝐬 0 𝐤) ≠ 0) (pos : Eseg_pos g 𝐥 𝐤 = e)
  (tag : Eseg_tagged g e (Eseg_tag g e) = 1)

theorem Index.hs (h : Index g) : 𝐬 < Emax 3 := (h.ok.side h.hg 0).1

theorem Index.hz (h : Index g) : 𝐳 < Emax 3 := (h.ok.side h.hg 1).1

theorem Index.kept (h : Index g) (hk : k < Esize 𝐬 2) (hl : l < Esize 𝐳 2) (n : Ekeep g (Eclass 𝐳 0 l) (Eclass 𝐬 0 k) ≠ 0)
    (p : Eseg_pos g l k = e) : Kept g e ∧ 𝐤 = k ∧ 𝐥 = l := by
  obtain ⟨-, rfl, rfl, a⟩ := p ▸ (if_neg n).mp (h.ix l hl k hk)
  --> hk : 𝐤 < Esize 𝐬 2;  a : Eseg_tagged g e (Eseg_tag g e) = 1;  hl : 𝐥 < Esize 𝐳 2
  --> n : Ekeep g (Eclass 𝐳 0 𝐥) (Eclass 𝐬 0 𝐤) ≠ 0;  p : Eseg_pos g 𝐥 𝐤 = e  ⊢ Kept g e ∧ 𝐤 = 𝐤 ∧ 𝐥 = 𝐥
  exact ⟨⟨h, hk, hl, n, p, a⟩, rfl, rfl⟩

variable (g) in
def Rep (u : ℕ → ℝ) (F : ℕ → ℂ) : Prop := ∀ ⦃e⦄, Kept g e → u e = pt (Eseg_ori g e) (F e)

variable (g) in
noncomputable def cE (n : ℕ) (x : ℝ) (e : ℕ) : ℂ :=
  (un (Eseg_bar g) (Eseg_ori g) e fun e => n * Eseg_I g 0 e 0 + x * Eseg_I g 0 e 1).exp * (Eseg_unit g (Eseg_row g e) ^ n : ℝ)

variable (g) in
noncomputable def term (c : ℕ → ℝ) (j k l : ℕ) : ℝ :=
  let f (k) := Efold (Eori 𝐬 k) (c k) (c (Ebar 𝐬 k))
  (if j = 0 then 1 else 2) * if Eori 𝐬 k = 0 ∨ Eori 𝐳 l = 0 then f k * pt (if Eori 𝐳 l = 0 then Eori 𝐬 k else Eori 𝐳 l) (cT g t j k l) else
    pt (Eori 𝐳 l) (un (Ebar 𝐬) (Eori 𝐬) k (fun k => (1.5 - Eori 𝐬 k) * f k) * cT g t j k l)

namespace Kept
variable (h : Kept g e)
include h

theorem bar : Kept g 𝐟 ∧ Eseg_row g 𝐟 = Ebar 𝐬 𝐤 ∧ Eseg_col g 𝐟 = Ebar 𝐳 𝐥 :=
  have a := h.ok.bar h.hs h.hk
  have b := h.ok.bar h.hz h.hl
  h.kept a.1 b.1 (by simpa only [a, b] using h.ne) rfl

theorem is : Inv (Ebar 𝐬) (Eori 𝐬) 𝐤 := h.ok.inv h.hs h.hk

theorem iz : Inv (Ebar 𝐳) (Eori 𝐳) 𝐥 := h.ok.inv h.hz h.hl

theorem inv : Inv (Eseg_bar g) (Eseg_ori g) e := by
  simp only [Inv, Eseg_bar.eq_1 g 𝐟, Eseg_ori, h.bar, h.is.1, h.iz.1, h.pos]
  --> ⊢ True ∧ ((if Eori 𝐳 𝐥 = 0 then Eori 𝐬 𝐤 else Eori 𝐳 𝐥) = 0 ∧ 𝐟 = e ∨ (if Eori 𝐳 𝐥 = 0 then Eori 𝐬 𝐤 else Eori 𝐳 𝐥) = 1 ∧ (if Eori 𝐳 (Ebar 𝐳 𝐥) = 0 then Eori 𝐬 (Ebar 𝐬 𝐤) else Eori 𝐳 (Ebar 𝐳 𝐥)) = 2 ∨ (if Eori 𝐳 𝐥 = 0 then Eori 𝐬 𝐤 else Eori 𝐳 𝐥) = 2 ∧ (if Eori 𝐳 (Ebar 𝐳 𝐥) = 0 then Eori 𝐬 (Ebar 𝐬 𝐤) else Eori 𝐳 (Ebar 𝐳 𝐥)) = 1)
  rcases h.iz.2 with a | a | a <;> simp [a]
  --> a : Eori 𝐳 𝐥 = 0 ∧ Ebar 𝐳 𝐥 = 𝐥
  --> ⊢ Eori 𝐬 𝐤 = 0 ∧ 𝐟 = e ∨ Eori 𝐬 𝐤 = 1 ∧ Eori 𝐬 (Ebar 𝐬 𝐤) = 2 ∨ Eori 𝐬 𝐤 = 2 ∧ Eori 𝐬 (Ebar 𝐬 𝐤) = 1
  rcases h.is.2 with b | b | b <;> simp [a, b, Eseg_bar, h.pos]

omit h in
theorem real (o : 𝐨 = 0) : Eori 𝐬 𝐤 = 0 ∧ Eori 𝐳 𝐥 = 0 := by
  rw [Eseg_ori] at o
  --> o : (if Eori 𝐳 𝐥 = 0 then Eori 𝐬 𝐤 else Eori 𝐳 𝐥) = 0
  split at o <;> omega

theorem J (r j) : Eseg_H g 𝐥 j 0 r + 𝐱 * Eseg_H g 𝐥 j 1 r = pt (Eori 𝐳 𝐥) (cJ g t 𝐥 r j) := by
  simp only [Eseg_H, cJ, dot, pt_sum, pt_mul, mul_sum, ← sum_add_distrib]
  --> ⊢ ∑ x ∈ range (Ecut 𝐳 (Eclass 𝐳 0 𝐥)), (Echi 𝐳 𝐥 (x + 1) * Eseg_w g j 0 r x + 𝐱 * (Echi 𝐳 𝐥 (x + 1) * Eseg_w g j 1 r x)) = ∑ x ∈ range (Ecut 𝐳 (Eclass 𝐳 0 𝐥)), pt (Eori 𝐳 𝐥) (chi 𝐳 𝐥 (x + 1)) * cW g t j r x
  exact sum_congr rfl fun _ k => by rw [h.ok.pt_chi h.hz h.hl k, if_pos (h.ok.side h.hg 1).2, cW]; /-> k : x✝ ∈ range (Ecut 𝐳 (Eclass 𝐳 0 𝐥))  ⊢ Echi 𝐳 𝐥 (x✝ + 1) * Eseg_w g j 0 r x✝ + 𝐱 * (Echi 𝐳 𝐥 (x✝ + 1) * Eseg_w g j 1 r x✝) = Echi 𝐳 𝐥 (x✝ + 1) * (Eseg_w g j 0 r x✝ + 𝐱 * Eseg_w g j 1 r x✝) -/ ring

theorem short {r} (k : r ∈ range (Ecut 𝐬 (Eclass 𝐬 0 𝐤))) : Eshort 𝐬 𝐤 r = pt (Eori 𝐬 𝐤) (chi 𝐬 𝐤 (r + 1)) := by
  rw [h.ok.pt_chi h.hs h.hk k, (h.ok.side h.hg 0).2, if_neg zero_ne_one]

theorem K (c) : Eseg_K g t c 𝐤 = pt (Eori 𝐬 𝐤) (cK g t c 𝐤) := by
  simp only [Eseg_K, Eseg_C, fun d => h.ok.words h.hs h.hk (Eseg_w g 0 d · c) (Eseg_W g c d) fun _ => rfl, cK, dot, pt_sum,
    pt_mul, mul_sum, ← sum_add_distrib]
  --> ⊢ ∑ x ∈ range (Ecut 𝐬 (Eclass 𝐬 0 𝐤)), (Eshort 𝐬 𝐤 x * Eseg_w g 0 0 x c + 𝐱 * (Eshort 𝐬 𝐤 x * Eseg_w g 0 1 x c)) = ∑ x ∈ range (Ecut 𝐬 (Eclass 𝐬 0 𝐤)), pt (Eori 𝐬 𝐤) (chi 𝐬 𝐤 (x + 1)) * cW g t 0 x c
  exact sum_congr rfl fun _ k => by rw [h.short k, cW]; /-> k : x✝ ∈ range (Ecut 𝐬 (Eclass 𝐬 0 𝐤))  ⊢ pt (Eori 𝐬 𝐤) (chi 𝐬 𝐤 (x✝ + 1)) * Eseg_w g 0 0 x✝ c + 𝐱 * (pt (Eori 𝐬 𝐤) (chi 𝐬 𝐤 (x✝ + 1)) * Eseg_w g 0 1 x✝ c) = pt (Eori 𝐬 𝐤) (chi 𝐬 𝐤 (x✝ + 1)) * (Eseg_w g 0 0 x✝ c + 𝐱 * Eseg_w g 0 1 x✝ c) -/ ring

theorem I (j) : Eseg_I g j e 0 + 𝐱 * Eseg_I g j e 1 =
    pt 𝐨 (cI g t j 𝐤 𝐥) - if j = 0 then pt 𝐨 (lam 𝐬 𝐤 * (2 * Ddelta : ℝ) + (Emass g 0 + 𝐱 * Emass g 1 : ℝ)) else 0 := by
  let m (f : ℕ → ℝ) (r) := Emul (if Eori 𝐳 𝐥 = 0 then 0 else Eori 𝐬 𝐤) (Eshort 𝐬 𝐤 r) (Eshort 𝐬 (Ebar 𝐬 𝐤) r) (f 𝐥) (f (Ebar 𝐳 𝐥))
  have b := h.ok.bar h.hs h.hk
  --> b : Ebar 𝐬 𝐤 < Esize 𝐬 2 ∧ Ebar 𝐬 (Ebar 𝐬 𝐤) = 𝐤 ∧ Eclass 𝐬 0 (Ebar 𝐬 𝐤) = Eclass 𝐬 0 𝐤 ∧ lam 𝐬 (Ebar 𝐬 𝐤) = (starRingEnd ℂ) (lam 𝐬 𝐤) ∧ ∀ (i : ℕ), chi 𝐬 (Ebar 𝐬 𝐤) i = (starRingEnd ℂ) (chi 𝐬 𝐤 i)
  have W (k hk l d) := h.ok.words (k := k) h.hs hk (Eseg_H g l j d) (Eseg_G g l j d) fun _ => rfl
  --> W : ∀ k < Esize 𝐬 2, ∀ (l d : ℕ), ∑ i ∈ range (Euse 𝐬 k 1), Ecomb 𝐬 k i * Eseg_G g l j d (Euse 𝐬 k 0 + i) = ∑ r ∈ range (Ecut 𝐬 (Eclass 𝐬 0 k)), Eshort 𝐬 k r * Eseg_H g l j d r
  have W' := W _ b.1
  --> W' : ∀ (l d : ℕ), ∑ i ∈ range (Euse 𝐬 (Ebar 𝐬 𝐤) 1), Ecomb 𝐬 (Ebar 𝐬 𝐤) i * Eseg_G g l j d (Euse 𝐬 (Ebar 𝐬 𝐤) 0 + i) = ∑ r ∈ range (Ecut 𝐬 (Eclass 𝐬 0 (Ebar 𝐬 𝐤))), Eshort 𝐬 (Ebar 𝐬 𝐤) r * Eseg_H g l j d r
  have J := h.bar.1.J t
  --> J : ∀ (r j : ℕ), Eseg_H g (Eseg_col g 𝐟) j 0 r + 𝐱 * Eseg_H g (Eseg_col g 𝐟) j 1 r = pt (Eori 𝐳 (Eseg_col g 𝐟)) (cJ g t (Eseg_col g 𝐟) r j)
  have S (r) := h.bar.1.short (r := r)
  --> S : ∀ r ∈ range (Ecut 𝐬 (Eclass 𝐬 0 (Eseg_row g 𝐟))), Eshort 𝐬 (Eseg_row g 𝐟) r = pt (Eori 𝐬 (Eseg_row g 𝐟)) (chi 𝐬 (Eseg_row g 𝐟) (r + 1))
  simp only [yes h.ok.h16 _ h.hs _ h.hk, b, h.bar, h.ok.cj t h.hg h.hk h.hl] at W' J S
  --> W' : ∀ (l d : ℕ), ∑ x ∈ range (Euse 𝐬 𝐤 1), Ecomb 𝐬 (Ebar 𝐬 𝐤) x * Eseg_G g l j d (Euse 𝐬 𝐤 0 + x) = ∑ x ∈ range (Ecut 𝐬 (Eclass 𝐬 0 𝐤)), Eshort 𝐬 (Ebar 𝐬 𝐤) x * Eseg_H g l j d x
  --> J : ∀ (r j : ℕ), Eseg_H g (Ebar 𝐳 𝐥) j 0 r + 𝐱 * Eseg_H g (Ebar 𝐳 𝐥) j 1 r = pt (Eori 𝐳 (Ebar 𝐳 𝐥)) ((starRingEnd ℂ) (cJ g t 𝐥 r j))
  --> S : ∀ r ∈ range (Ecut 𝐬 (Eclass 𝐬 0 𝐤)), Eshort 𝐬 (Ebar 𝐬 𝐤) r = pt (Eori 𝐬 (Ebar 𝐬 𝐤)) ((starRingEnd ℂ) (chi 𝐬 𝐤 (r + 1)))
  have this (d) : Eseg_I g j e d = ∑ r ∈ range (Ecut 𝐬 (Eclass 𝐬 0 𝐤)), m (Eseg_H g · j d r) r -
      if j = 0 then Eseg_shift g 𝐤 (𝐨 / 2) d 0 else 0 := by
    simp only [Eseg_I, yes h.tag, m, Emul, sum_ite_irrel, sum_sub_distrib, sum_add_distrib, W _ h.hk, W', Eseg_shift, fuzz, sub_ite, sub_zero]
    by_cases a : Eori 𝐳 𝐥 = 0 <;> simp +contextual only [a, or_true, or_false, reduceIte]
  rw [this, this, mul_sub, sub_add_sub_comm, mul_sum, ← sum_add_distrib, cI, dot, pt_sum]
  --> ⊢ ∑ x ∈ range (Ecut 𝐬 (Eclass 𝐬 0 𝐤)), (m (fun x_1 => Eseg_H g x_1 j 0 x) x + 𝐱 * m (fun x_1 => Eseg_H g x_1 j 1 x) x) - ((if j = 0 then Eseg_shift g 𝐤 (𝐨 / 2) 0 0 else 0) + 𝐱 * if j = 0 then Eseg_shift g 𝐤 (𝐨 / 2) 1 0 else 0) = ∑ i ∈ range (Ecut 𝐬 (Eclass 𝐬 0 𝐤)), pt 𝐨 (chi 𝐬 𝐤 (i + 1) * cJ g t 𝐥 i j) - …
  refine congrArg₂ _ (sum_congr rfl fun r k => ?_) ?_
  --> r : ℕ;  k : r ∈ range (Ecut 𝐬 (Eclass 𝐬 0 𝐤))
  --> ⊢ m (fun x => Eseg_H g x j 0 r) r + 𝐱 * m (fun x => Eseg_H g x j 1 r) r = pt 𝐨 (chi 𝐬 𝐤 (r + 1) * cJ g t 𝐥 r j)
  · trans m (fun l => Eseg_H g l j 0 r + 𝐱 * Eseg_H g l j 1 r) r
    --> ⊢ … = m (fun l => Eseg_H g l j 0 r + 𝐱 * Eseg_H g l j 1 r) r
    · simp only [m, Emul]
      split_ifs <;> ring
    --> ⊢ m (fun l => Eseg_H g l j 0 r + 𝐱 * Eseg_H g l j 1 r) r = pt 𝐨 (chi 𝐬 𝐤 (r + 1) * cJ g t 𝐥 r j)
    simp only [m, h.J, J, Eseg_ori]
    --> ⊢ Emul (if Eori 𝐳 𝐥 = 0 then 0 else Eori 𝐬 𝐤) (Eshort 𝐬 𝐤 r) (Eshort 𝐬 (Ebar 𝐬 𝐤) r) (pt (Eori 𝐳 𝐥) (cJ g t 𝐥 r j)) (pt (Eori 𝐳 (Ebar 𝐳 𝐥)) ((starRingEnd ℂ) (cJ g t 𝐥 r j))) = pt (if Eori 𝐳 𝐥 = 0 then Eori 𝐬 𝐤 else Eori 𝐳 𝐥) (chi 𝐬 𝐤 (r + 1) * cJ g t 𝐥 r j)
    split_ifs with a
    --> a : Eori 𝐳 𝐥 = 0
    --> ⊢ Emul 0 (Eshort 𝐬 𝐤 r) (Eshort 𝐬 (Ebar 𝐬 𝐤) r) (pt (Eori 𝐳 𝐥) (cJ g t 𝐥 r j)) … = pt (Eori 𝐬 𝐤) (chi 𝐬 𝐤 (r + 1) * cJ g t 𝐥 r j)
    · rw [Emul, if_pos rfl, h.short k, ← pt_mul, a]
      --> ⊢ pt (Eori 𝐬 𝐤) (chi 𝐬 𝐤 (r + 1) * ↑(pt 0 (cJ g t 𝐥 r j))) = pt (Eori 𝐬 𝐤) (chi 𝐬 𝐤 (r + 1) * cJ g t 𝐥 r j)
      have := (h.ok.cj t h.hg h.hk h.hl).1 r j
      --> this : cJ g t (Ebar 𝐳 𝐥) r j = (starRingEnd ℂ) (cJ g t 𝐥 r j)
      rw [(h.iz.2.resolve_right (by omega)).2] at this
      --> this : cJ g t 𝐥 r j = (starRingEnd ℂ) (cJ g t 𝐥 r j)
      exact congrArg _ (congrArg _ (Complex.conj_eq_iff_re.1 this.symm))
    --> a : ¬Eori 𝐳 𝐥 = 0
    --> ⊢ Emul (Eori 𝐬 𝐤) (Eshort 𝐬 𝐤 r) (Eshort 𝐬 (Ebar 𝐬 𝐤) r) (pt (Eori 𝐳 𝐥) (cJ g t 𝐥 r j)) … = pt (Eori 𝐳 𝐥) (chi 𝐬 𝐤 (r + 1) * cJ g t 𝐥 r j)
    rw [h.is.mul (Eshort 𝐬 · r) h.iz (absurd · a), h.is.ext (Eshort 𝐬 · r) (h.short k) (S r k) fun e => by rw [← b.2.2.2.2, e]]
  --> ⊢ ((if j = 0 then Eseg_shift g 𝐤 (𝐨 / 2) 0 0 else 0) + 𝐱 * if j = 0 then Eseg_shift g 𝐤 (𝐨 / 2) 1 0 else 0) = if j = 0 then pt 𝐨 (lam 𝐬 𝐤 * ↑(2 * Ddelta) + ↑(Emass g 0 + 𝐱 * Emass g 1)) else 0
  split
  --> h✝ : j = 0  ⊢ Eseg_shift g 𝐤 (𝐨 / 2) 0 0 + 𝐱 * Eseg_shift g 𝐤 (𝐨 / 2) 1 0 = …
  · rcases h.inv.2 with a | a | a <;> simp [a, Eseg_shift, fuzz, pt, lam] <;> ring
  --> h✝ : ¬j = 0  ⊢ 0 + 𝐱 * 0 = 0
  simp

theorem cE_bar (n x) : cE g n x 𝐟 = conj (cE g n x e) := by
  simp only [cE, h.inv.bar, h.bar, h.ok.cj 0 h.hg h.hk h.hl, Complex.exp_conj, map_mul, Complex.conj_ofReal]

theorem prod {u : ℕ → ℕ → ℝ} (R : ∀ i < Elevel g 6, Rep g (u i) (cE g (Ebased g i) (Eexpo g i))) {i n x} (p : Eprod g i n x = 1) :
    Emul 𝐨 (u (Echain g i 0) e) (u (Echain g i 0) 𝐟) (u (Echain g i 1) e) (u (Echain g i 1) 𝐟) = pt 𝐨 (cE g n x e) := by
  obtain ⟨a, b, rfl, rfl⟩ := yes p
  --> a : Echain g i 0 < Elevel g 6;  b : Echain g i 1 < Elevel g 6
  --> p : Eprod g i (Ebased g (Echain g i 0) + Ebased g (Echain g i 1)) (Eexpo g (Echain g i 0) + Eexpo g (Echain g i 1)) = 1
  --> ⊢ … = pt 𝐨 (cE g (Ebased g (Echain g i 0) + Ebased g (Echain g i 1)) (Eexpo g (Echain g i 0) + Eexpo g (Echain g i 1)) e)
  rw [R _ b h, R _ b h.bar.1, h.cE_bar, h.inv.mul _ h.inv id,
    h.inv.ext _ (R _ a h) (h.cE_bar .. ▸ R _ a h.bar.1) fun e => by rw [← h.cE_bar, e], cE, cE, cE, mul_mul_mul_comm,
    ← Complex.exp_add, pow_add, Complex.ofReal_mul]
  congr 3
  --> ⊢ ((un (Eseg_bar g) (Eseg_ori g) e fun e => ↑(Ebased g (Echain g i 0)) * Eseg_I g 0 e 0 + Eexpo g (Echain g i 0) * Eseg_I g 0 e 1) + un (Eseg_bar g) (Eseg_ori g) e fun e => ↑(Ebased g (Echain g i 1)) * Eseg_I g 0 e 0 + Eexpo g (Echain g i 1) * Eseg_I g 0 e 1) = un (Eseg_bar g) (Eseg_ori g) e fun e => ↑… * Eseg_I g 0 e 0 + … * Eseg_I g 0 e 1
  refine congrArg₂ Complex.mk ?_ ?_ <;> dsimp only [un] <;> push_cast <;> split_ifs <;> ring

theorem X {d} (N : Eseg_node g d t = 1) : Eseg_X g t e 𝐨 = pt 𝐨 (cE g 1 𝐱 e) := by
  let P (a) (u : ℕ → ℕ → ℝ) := ∀ i ≥ a, i < Elevel g 6 → Rep g (u i) (cE g (Ebased g i) (Eexpo g i))
  have h0 : P 0 (Eseg_T0 g) := fun i _ _ e h => by
    --> h✝ : Kept g e✝;  i : ℕ;  x✝¹ : i ≥ 0;  x✝ : i < Elevel g 6
    --> ⊢ Eseg_T0 g i e = pt 𝐨 (cE g (Ebased g i) (Eexpo g i) e)
    rw [Eseg_T0, (yes h.tag).1, cE, pt_mul, ← h.inv.exp, mul_comm]
    --> ⊢ (if 𝐨 = 0 then Real.exp (Eseg_arg g e i) else Eexp 𝐨 (Eseg_arg g e i) (Eseg_arg g 𝐟 i)) * Eseg_unit g 𝐤 ^ Ebased g i = Eexp 𝐨 (↑(Ebased g i) * Eseg_I g 0 e 0 + Eexpo g i * Eseg_I g 0 e 1) (↑(Ebased g i) * Eseg_I g 0 𝐟 0 + Eexpo g i * Eseg_I g 0 𝐟 1) * Eseg_unit g 𝐤 ^ Ebased g i
    exact congrArg (· * _) (ite_eq_right_iff.2 fun o => (if_pos o).symm)
  have S {u} (R : P 0 u) {a b} (l : autoParam (Elevel g 1 ≤ a ∧ b ≤ a ) _root_.Nat.dfold._auto_1) : P a fun i e =>
      let v (j) := u (Echain g (b + (i - b)) j)
      Emul (Eseg_tag g e % 4) (v 0 e) (v 0 (Eseg_bar g e)) (v 1 e) (v 1 (Eseg_bar g e)) := fun i a b e h => by
    --> h✝ : Kept g e✝;  u : ℕ → ℕ → ℝ;  R : P 0 u;  l : Elevel g 1 ≤ a✝ ∧ b✝ ≤ a✝;  i : ℕ;  a : i ≥ a✝
    --> b : i < Elevel g 6
    --> ⊢ (fun i e => let v := fun j => u (Echain g (b✝ + (i - b✝)) j); Emul (Eseg_tag g e % 4) (v 0 e) (v 0 𝐟) (v 1 e) (v 1 𝐟)) i e = pt 𝐨 (cE g (Ebased g i) (Eexpo g i) e)
    simp only [(yes h.tag).1, Nat.add_sub_of_le (l.2.trans a)]
    --> ⊢ Emul 𝐨 (u (Echain g i 0) e) (u (Echain g i 0) 𝐟) (u (Echain g i 1) e) (u (Echain g i 1) 𝐟) = …
    exact h.prod (R · zero_le) ((h.chain i b).resolve_left (l.1.trans a).not_gt)
  have C {a u v} (b) (p : P a u) (q : P (max a (Elevel g b)) v) : P a fun i e => if i < Elevel g b then u i e else v i e :=
    fun i a b e h => ite_eq_iff'.2 ⟨fun _ => p i a b h, fun l => q i (max_le a (not_lt.1 l)) b h⟩
  have h1 := C 1 h0 (S (b := Elevel g 1) h0)
  --> h1 : P 0 fun i e => if i < Elevel g 1 then Eseg_T0 g i e else let v := fun j => Eseg_T0 g (Echain g (Elevel g 1 + (i - Elevel g 1)) j); Emul (Eseg_tag g e % 4) (v 0 e) (v 0 𝐟) (v 1 e) (v 1 𝐟)
  have c1 {v} (q) := C 1 h0 (C (v := v) 2 (S (b := Elevel g 1) h0) q)
  --> c1 : ∀ {v : ℕ → ℕ → ℝ}, P (max (max 0 (Elevel g 1)) (Elevel g 2)) v → P 0 fun i e => if i < Elevel g 1 then Eseg_T0 g i e else if i < Elevel g 2 then let v := fun j => Eseg_T0 g (Echain g (Elevel g 1 + (i - Elevel g 1)) j); Emul (Eseg_tag g e % 4) (v 0 e) (v 0 𝐟) (v 1 e) (v 1 𝐟) else v i e
  have h2 := c1 (S (b := Elevel g 2) h1)
  have c2 {v} (q) := c1 (C (v := v) 3 (S (b := Elevel g 2) h1) q)
  have h3 := c2 (S (b := Elevel g 3) h2)
  have c3 {v} (q) := c2 (C (v := v) 4 (S (b := Elevel g 3) h2) q)
  have h4 := c3 (S (b := Elevel g 4) h3)
  have h5 := c3 (C 5 (S (b := Elevel g 4) h3) (S (b := Elevel g 5) h4))
  replace N := (yes N).2
  --> N : if Echain g (Elevel g 6 + t) 1 = 99 then Echain g (Elevel g 6 + t) 0 < Elevel g 6 ∧ Ebased g (Echain g (Elevel g 6 + t) 0) = 1 ∧ Eexpo g (Echain g (Elevel g 6 + t) 0) = 𝐱 else Eprod g (Elevel g 6 + t) 1 𝐱 = 1
  split at N
  --> h✝ : Echain g (Elevel g 6 + t) 1 = 99
  --> N : Echain g (Elevel g 6 + t) 0 < Elevel g 6 ∧ Ebased g (Echain g (Elevel g 6 + t) 0) = 1 ∧ Eexpo g (Echain g (Elevel g 6 + t) 0) = 𝐱
  next b => exact (if_pos b).trans ((h5 _ zero_le N.1 h).trans (by simp only [N]))
  --> h✝ : ¬Echain g (Elevel g 6 + t) 1 = 99;  N : Eprod g (Elevel g 6 + t) 1 𝐱 = 1
  next b =>
    --> b : ¬Echain g (Elevel g 6 + t) 1 = 99
    rw [← h.prod (h5 · zero_le) N]
    refine (if_neg b).trans (ite_eq_iff'.2 ⟨fun o => (if_pos o).symm, fun o => ?_⟩)
    --> o : ¬𝐨 = 0  ⊢ (long)
    rw [if_neg (not_or.2 ⟨o, b⟩)]
    rfl

variable {d : Chance.Draw} {t} (N : Eseg_node g d t = 1)

theorem cE_eq : cE g 1 𝐱 e = cX g t 𝐤 𝐥 * Eseg_unit g 𝐤 := by
  let F (e) := -(lam 𝐬 (Eseg_row g e) * (2 * Ddelta : ℝ)) + (cI g t 0 (Eseg_row g e) (Eseg_col g e) - (Emass g 0 + 𝐱 * Emass g 1 : ℝ))
  have R : Rep g (fun e => (1 : ℕ) * Eseg_I g 0 e 0 + 𝐱 * Eseg_I g 0 e 1) F := fun e h => by
    --> h✝ : Kept g e✝  ⊢ (fun e => ↑1 * Eseg_I g 0 e 0 + 𝐱 * Eseg_I g 0 e 1) e = pt 𝐨 (F e)
    simp only [Nat.cast_one, one_mul, h.I, if_true, F, neg_add_eq_sub, sub_sub, add_comm (lam .. * _), pt, ite_sub_ite]
    --> ⊢ (if 𝐨 = 2 then (cI g t 0 𝐤 𝐥).im - (↑(Emass g 0 + 𝐱 * Emass g 1) + lam 𝐬 𝐤 * ↑(2 * Ddelta)).im else (cI g t 0 𝐤 𝐥).re - (↑(Emass g 0 + 𝐱 * Emass g 1) + lam 𝐬 𝐤 * ↑(2 * Ddelta)).re) = if 𝐨 = 2 then (cI g t 0 𝐤 𝐥 - (↑(Emass g 0 + 𝐱 * Emass g 1) + lam 𝐬 𝐤 * ↑(2 * Ddelta))).im else (cI g t 0 𝐤 𝐥 - (↑(Emass g 0 + 𝐱 * Emass g 1) + lam 𝐬 𝐤 * ↑(2 * Ddelta))).re
    rfl
  have b : F 𝐟 = conj (F e) := by simp [F, h.bar, h.ok.cj t h.hg h.hk h.hl, h.ok.bar h.hs h.hk, Complex.conj_ofNat]
  rw [cE, pow_one, h.inv.ext _ (R h) (b ▸ R h.bar.1) fun e => by rw [← b, e], cX]

include N

theorem XK : Eseg_XK g t e (Eseg_tag g e) = pt 𝐨 (cXK g t 𝐤 𝐥 * Eseg_unit g 𝐤) := by
  have b (c) : cK g t c (Ebar 𝐬 𝐤) = conj (cK g t c 𝐤) := by simp [cK, dot, h.ok.bar h.hs h.hk]
  simp only [Eseg_XK, cXK, yes h.tag, yes h.bar.1.tag, h.X t N, h.bar.1.X t N, h.cE_bar, h.cE_eq]
  split
  --> h✝ : Eseg_mc g 𝐥 = 0  ⊢ pt 𝐨 (cX g t 𝐤 𝐥 * ↑(Eseg_unit g 𝐤)) = pt 𝐨 (cX g t 𝐤 𝐥 * ↑(Eseg_unit g 𝐤))
  · rfl
  --> h✝ : ¬Eseg_mc g 𝐥 = 0
  --> ⊢ (if Eori 𝐬 𝐤 = 0 then Eseg_K g t (Eseg_mc g 𝐥 - 1) 𝐤 * pt 𝐨 (cX g t 𝐤 𝐥 * ↑(Eseg_unit g 𝐤)) else Emul (Eori 𝐬 𝐤) (Eseg_K g t (Eseg_mc g 𝐥 - 1) 𝐤) (Eseg_K g t (Eseg_mc g 𝐥 - 1) (Ebar 𝐬 𝐤)) (pt 𝐨 (cX g t 𝐤 𝐥 * ↑(Eseg_unit g 𝐤))) (pt (Eseg_ori g 𝐟) ((starRingEnd ℂ) (cX g t 𝐤 𝐥 * ↑(Eseg_unit g 𝐤))))) = pt 𝐨 (cK g t (Eseg_mc g 𝐥 - 1) 𝐤 * cX g t 𝐤 𝐥 * ↑(Eseg_unit g 𝐤))
  refine (ite_eq_right_iff.2 fun o => (if_pos o).symm).trans ((h.is.mul _ h.inv (real · |>.1) _).trans ?_)
  --> ⊢ pt 𝐨 (un (Ebar 𝐬) (Eori 𝐬) 𝐤 (Eseg_K g t (Eseg_mc g 𝐥 - 1)) * (cX g t 𝐤 𝐥 * ↑(Eseg_unit g 𝐤))) = …
  rw [h.is.ext _ (h.K t _) (by rw [← b, ← h.bar.2.1, h.bar.1.K]) fun e => by rw [← b, e], mul_assoc]

theorem JXK (j) : Eseg_JXK g t e (Eseg_tag g e) j =
    pt 𝐨 (cJ g t 𝐥 (Eseg_mr g 𝐤 - 1) j * (if j = 0 then 1 else 2 : ℝ) * (cXK g t 𝐤 𝐥 * Eseg_unit g 𝐤)) := by
  have c := h.ok.cj t h.hg h.hk h.hl
  --> c : (∀ (r j : ℕ), cJ g t (Ebar 𝐳 𝐥) r j = (starRingEnd ℂ) (cJ g t 𝐥 r j)) ∧ (∀ (j : ℕ), cI g t j (Ebar 𝐬 𝐤) (Ebar 𝐳 𝐥) = (starRingEnd ℂ) (cI g t j 𝐤 𝐥)) ∧ cXK g t (Ebar 𝐬 𝐤) (Ebar 𝐳 𝐥) = (starRingEnd ℂ) (cXK g t 𝐤 𝐥) ∧ cb0 g t (Ebar 𝐬 𝐤) (Ebar 𝐳 𝐥) = (starRingEnd ℂ) (cb0 g t 𝐤 𝐥) ∧ (∀ (j : ℕ), cT g t j (Ebar 𝐬 𝐤) (Ebar 𝐳 𝐥) = (starRingEnd ℂ) (cT g t j 𝐤 𝐥)) ∧ Eseg_unit g (Ebar 𝐬 𝐤) = Eseg_unit g 𝐤
  have J {e} (h : Kept g e) (r) : Eseg_J g t (Eseg_col g e) r j =
      pt (Eori 𝐳 (Eseg_col g e)) (cJ g t (Eseg_col g e) r j * (if j = 0 then 1 else 2 : ℝ)) := by
    rw [Eseg_J, h.J, pt_mul, mul_ite, mul_one, mul_comm]
  rw [← h.iz.ext (Eseg_J g t · _ j) (J h _) (by simpa only [h.bar, c, map_mul, Complex.conj_ofReal] using J h.bar.1 _)
    fun e => by rw [map_mul, ← c.1, e, Complex.conj_ofReal], ← h.iz.mul _ h.inv (real · |>.2)]
  --> ⊢ Eseg_JXK g t e (Eseg_tag g e) j = Emul (Eori 𝐳 𝐥) (Eseg_J g t 𝐥 (Eseg_mr g 𝐤 - 1) j) (Eseg_J g t (Ebar 𝐳 𝐥) (Eseg_mr g 𝐤 - 1) j) (pt 𝐨 (cXK g t 𝐤 𝐥 * ↑(Eseg_unit g 𝐤))) (pt (Eseg_ori g 𝐟) ((starRingEnd ℂ) (cXK g t 𝐤 𝐥 * ↑(Eseg_unit g 𝐤))))
  simp only [Eseg_JXK, yes h.tag, h.XK N, h.bar.1.XK N, h.bar, c, map_mul, Complex.conj_ofReal]
  exact ite_eq_right_iff.2 fun o => (if_pos o).symm

theorem b0 : Eseg_b0 g t e = pt 𝐨 (cb0 g t 𝐤 𝐥 * Eseg_unit g 𝐤) := by
  simp only [Eseg_b0, cb0, yes h.tag, h.XK N, h.JXK N, h.X t N, h.cE_eq, mul_comm (Eseg_wt ..), ← pt_mul, ← pt_add,
    ← apply_ite (pt _), if_true, Complex.ofReal_one]
  refine congrArg _ ?_
  rw [Eseg_wt, ← cW]
  split_ifs <;> ring

theorem b2 : Eseg_b2 g t e = pt 𝐨 (cb2 g t 𝐤 𝐥 * Eseg_unit g 𝐤) * 2 := by
  let b := cb0 g t 𝐤 𝐥 * Eseg_unit g 𝐤
  let y := cJ g t 𝐥 (Eseg_mr g 𝐤 - 1) 1 * (2 : ℝ) * (cXK g t 𝐤 𝐥 * Eseg_unit g 𝐤)
  have : Eseg_b0 g t e = pt 𝐨 b ∧ Eseg_b0 g t 𝐟 = pt (Eseg_ori g 𝐟) (conj b) ∧
      Eseg_JXK g t e (Eseg_tag g e) 1 = pt 𝐨 y ∧ Eseg_JXK g t 𝐟 (Eseg_tag g 𝐟) 1 = pt (Eseg_ori g 𝐟) (conj y) := by
    simp only [h.b0 N, h.JXK N, h.bar.1.b0 N, h.bar.1.JXK N, h.bar, h.ok.cj t h.hg h.hk h.hl, b, y, map_mul, Complex.conj_ofReal,
      one_ne_zero, if_false, and_self, Eseg_mr, h.ok.bar h.hs h.hk]
  rw [cb2, add_mul, ite_mul (Eseg_mr .. = 0), zero_mul, mul_assoc _ (cb0 ..), show ∀ a, a * cJ g t 𝐥 (Eseg_mr g 𝐤 - 1) 1 * cXK g t 𝐤 𝐥 * Eseg_unit g 𝐤 = a * y / 2 from
    fun _ => by push_cast [y]; ring, show cb0 g t 𝐤 𝐥 * _ = b from rfl]
  --> ⊢ Eseg_b2 g t e = pt 𝐨 ((if Dnc < Eseg_mc g 𝐥 then 1 else cI g t 1 𝐤 𝐥 / 2 + ↑(Eval 𝐳 (Eseg_mc g 𝐥))) * cI g t 1 𝐤 𝐥 * b + if Eseg_mr g 𝐤 = 0 then 0 else (if Dnc < Eseg_mc g 𝐥 then 1 else cI g t 1 𝐤 𝐥 + ↑(Eval 𝐳 (Eseg_mc g 𝐥))) * y / 2) * 2
  simp only [Eseg_b2, Eseg_b3, Eseg_b4, Eseg_b5, Eseg_last, Eseg_big, yes h.tag, this, h.I, h.bar.1.I, h.bar, h.ok.cj t h.hg h.hk h.hl,
    one_ne_zero, if_false, sub_zero, ite_not]
  clear_value b y
  have i := h.inv.2.imp_left (b := 𝐨 = 0 ∧ Eseg_ori g 𝐟 = 0 ∧ ∃ x : ℝ, cI g t 1 𝐤 𝐥 = x) fun k => ⟨k.1, by rw [k.2, k.1], by
    --> k : 𝐨 = 0 ∧ 𝐟 = e  ⊢ ∃ x, cI g t 1 𝐤 𝐥 = ↑x
    have := real k.1
    --> this : Eori 𝐬 𝐤 = 0 ∧ Eori 𝐳 𝐥 = 0
    rw [← Complex.conj_eq_iff_real, ← (h.ok.cj t h.hg h.hk h.hl).2.1, (h.is.2.resolve_right (by omega)).2,
      (h.iz.2.resolve_right (by omega)).2]⟩
  --> i : (𝐨 = 0 ∧ Eseg_ori g 𝐟 = 0 ∧ ∃ x, cI g t 1 𝐤 𝐥 = ↑x) ∨ 𝐨 = 1 ∧ Eseg_ori g 𝐟 = 2 ∨ 𝐨 = 2 ∧ Eseg_ori g 𝐟 = 1
  --> ⊢ (long)
  generalize cI g t 1 𝐤 𝐥 = u, Eseg_mc g 𝐥 = c, Eseg_mr g 𝐤 = r, 𝐨 = o, Eseg_ori g 𝐟 = p at i
  --> u : ℂ;  c r o p : ℕ;  i : (o = 0 ∧ p = 0 ∧ ∃ x, u = ↑x) ∨ o = 1 ∧ p = 2 ∨ o = 2 ∧ p = 1  ⊢ (long)
  have z : c = 0 ∧ ¬Dnc < c ∧ Eval 𝐳 c = 0 ∨ c ≠ 0 ∧ Dnc < c ∧ Eval 𝐳 c = 1 ∨ c ≠ 0 ∧ ¬Dnc < c := by
    simp only [Eval, Elabels, h.ok.side h.hg 1]
    --> ⊢ c = 0 ∧ ¬Dnc < c ∧ (if c = 0 then 0 else if (if 1 = 0 then Dnr else Dnc) < c then 1 else if 1 = 0 then Dy (c - 1) else Dz (c - 1)) = 0 ∨ c ≠ 0 ∧ Dnc < c ∧ (if c = 0 then 0 else if (if 1 = 0 then Dnr else Dnc) < c then 1 else if 1 = 0 then Dy (c - 1) else Dz (c - 1)) = 1 ∨ c ≠ 0 ∧ ¬Dnc < c
    clear * -
    grind
  generalize Eval 𝐳 c = w at z
  --> w : ℝ;  z : c = 0 ∧ ¬Dnc < c ∧ w = 0 ∨ c ≠ 0 ∧ Dnc < c ∧ w = 1 ∨ c ≠ 0 ∧ ¬Dnc < c  ⊢ (long)
  clear * - i z
  obtain ⟨a, c, rfl⟩ | ⟨a, c, rfl⟩ | ⟨a, c⟩ := z <;> simp only [c] <;> by_cases h : r = 0 <;> simp only [a, h, reduceIte] <;>
    obtain ⟨rfl, rfl, u, rfl⟩ | ⟨rfl, rfl⟩ | ⟨rfl, rfl⟩ := i <;> simp [Emul, pt, -mul_eq_mul_left_iff] <;> ring

theorem term_eq (v j) : (if j = 0 ∧ Dnc < Eseg_mc g 𝐥 then 0 else Eseg_term g d t v j e) = term g t (Eseg_co g d v) j 𝐤 𝐥 := by
  split_ifs with n
  --> n : j = 0 ∧ Dnc < Eseg_mc g 𝐥  ⊢ 0 = term g t (Eseg_co g d v) j 𝐤 𝐥
  · simp [term, cT, n, pt]
  --> n : ¬(j = 0 ∧ Dnc < Eseg_mc g 𝐥)  ⊢ Eseg_term g d t v j e = term g t (Eseg_co g d v) j 𝐤 𝐥
  have T {f} (k : Kept g f) (m : Eseg_mc g (Eseg_col g f) = Eseg_mc g 𝐥) : (if j = 0 then Eseg_b0 g t f else Eseg_b2 g t f) =
      pt (Eseg_ori g f) (cT g t j (Eseg_row g f) (Eseg_col g f)) * Eseg_unit g (Eseg_row g f) * if j = 0 then 1 else 2 := by
    rw [k.b0 N, k.b2 N, cT, m, pt_mul, pt_mul]
    --> ⊢ (if j = 0 then pt (Eseg_ori g f) (cb0 g t (Eseg_row g f) (Eseg_col g f)) * Eseg_unit g (Eseg_row g f) else pt (Eseg_ori g f) (cb2 g t (Eseg_row g f) (Eseg_col g f)) * Eseg_unit g (Eseg_row g f) * 2) = pt (Eseg_ori g f) (if j = 0 then if Dnc < Eseg_mc g 𝐥 then 0 else cb0 g t (Eseg_row g f) (Eseg_col g f) else cb2 g t (Eseg_row g f) (Eseg_col g f)) * Eseg_unit g (Eseg_row g f) * if j = 0 then 1 else 2
    split_ifs with a b
    --> a : j = 0;  b : Dnc < Eseg_mc g 𝐥  ⊢ … = pt (Eseg_ori g f) 0 * Eseg_unit g (Eseg_row g f) * 1
    exacts [(n ⟨a, b⟩).elim, (mul_one _).symm, rfl]
  have u : Eseg_unit g 𝐤 ≠ 0 := by rw [Eseg_unit]; split; /-> h✝ : Eseg_plain g 𝐤 = 1  ⊢ Eother 𝐬 𝐤 ≠ 0 -/ exacts [(yes ‹Eseg_plain .. = 1›).2, one_ne_zero]
  simp only [Eseg_term, term, yes h.tag, T h rfl, T h.bar.1 (by simp only [Eseg_mc, h.bar, h.ok.bar h.hz h.hl]), h.bar,
    Eseg_co2, Eseg_co1, h.ok.cj t h.hg h.hk h.hl, ← Eseg_ori.eq_1]
  generalize ite (j = 0) (1 : ℝ) 2 = c
  --> c : ℝ  ⊢ (long)
  by_cases p : v = 0 ∧ Eseg_plain g 𝐤 = 1
  --> p : v = 0 ∧ Eseg_plain g 𝐤 = 1  ⊢ (long)
  · simp only [p, Eori.eq_1 𝐬, yes p.2, Efold, Eseg_unit, Eseg_co, and_self, true_or, reduceIte]
    --> ⊢ pt 𝐨 (cT g t j 𝐤 𝐥) * Eother 𝐬 𝐤 * c = c * (Eother 𝐬 𝐤 * pt 𝐨 (cT g t j 𝐤 𝐥))
    ring
  --> p : ¬(v = 0 ∧ Eseg_plain g 𝐤 = 1)  ⊢ (long)
  rw [if_neg p]
  split_ifs with o
  --> o : Eori 𝐬 𝐤 = 0 ∨ Eori 𝐳 𝐥 = 0
  --> ⊢ Efold (Eori 𝐬 𝐤) (Eseg_co g d v 𝐤) (Eseg_co g d v (Ebar 𝐬 𝐤)) / Eseg_unit g 𝐤 * (pt 𝐨 (cT g t j 𝐤 𝐥) * Eseg_unit g 𝐤 * c) = c * (Efold (Eori 𝐬 𝐤) (Eseg_co g d v 𝐤) (Eseg_co g d v (Ebar 𝐬 𝐤)) * pt 𝐨 (cT g t j 𝐤 𝐥))
  · field
  --> o : ¬(Eori 𝐬 𝐤 = 0 ∨ Eori 𝐳 𝐥 = 0)  ⊢ (long)
  rw [← show 𝐨 = Eori 𝐳 𝐥 from if_neg (not_or.1 o).2, ← h.is.mul _ h.inv (real · |>.1), Emul, Emul]
  split_ifs <;> field

end Kept

variable {d : Chance.Draw} {t}

theorem Index.times (h : Index g) (N : Eseg_node g d t = 1) (hl : l < Esize 𝐳 2) {G} (hG : G ∈ range (Esize 𝐬 1)) (c v j) :
    Eseg_times g d t c v j G l = c * ∑ k ∈ grp 𝐬 G, keep g k l * term g t (Eseg_co g d v) j k l := by
  trans c * ∑ i ∈ range (Eseg_lim g l G 1 - Eseg_lim g l G 0), if j = 0 ∧ Dnc < Eseg_mc g l then 0 else Eseg_term g d t v j (Eseg_lim g l G 0 + i)
  --> ⊢ Eseg_times g d t c v j G l = c * ∑ i ∈ range (Eseg_lim g l G 1 - Eseg_lim g l G 0), if j = 0 ∧ Dnc < Eseg_mc g l then 0 else Eseg_term g d t v j (Eseg_lim g l G 0 + i)
  · by_cases e : Eseg_lim g l G 1 = Eseg_lim g l G 0 <;> simp [Eseg_times, e]
  --> ⊢ (c * ∑ i ∈ range (Eseg_lim g l G 1 - Eseg_lim g l G 0), if j = 0 ∧ Dnc < Eseg_mc g l then 0 else Eseg_term g d t v j (Eseg_lim g l G 0 + i)) = …
  have b := ((yes h.ok.h3 _ h.hs 1 one_lt_two).2 G (mem_range.1 hG)).1
  --> b : Efirst 𝐬 1 G + Ecount 𝐬 1 G ≤ Esize 𝐬 2
  simp only [grp, h.ok.sum_class h.hs one_lt_two (mem_range.1 hG), Eseg_lim, one_mul, zero_mul, add_zero]
  --> ⊢ (c * ∑ x ∈ range (Eseg_pos g l (Efirst 𝐬 1 G + Ecount 𝐬 1 G) - Eseg_pos g l (Efirst 𝐬 1 G)), if j = 0 ∧ Dnc < Eseg_mc g l then 0 else Eseg_term g d t v j (Eseg_pos g l (Efirst 𝐬 1 G) + x)) = c * ∑ i ∈ range (Ecount 𝐬 1 G), keep g (Efirst 𝐬 1 G + i) l * term g t (Eseg_co g d v) j (Efirst 𝐬 1 G + i) l
  generalize Efirst 𝐬 1 G = a, Ecount 𝐬 1 G = n at *
  --> a n : ℕ;  b : a + n ≤ Esize 𝐬 2
  --> ⊢ (c * ∑ x ∈ range (Eseg_pos g l (a + n) - Eseg_pos g l a), if j = 0 ∧ Dnc < Eseg_mc g l then 0 else Eseg_term g d t v j (Eseg_pos g l a + x)) = c * ∑ i ∈ range n, keep g (a + i) l * term g t (Eseg_co g d v) j (a + i) l
  refine congrArg _ (And.right (a := Eseg_pos g l a ≤ Eseg_pos g l (a + n)) ?_)
  --> ⊢ Eseg_pos g l a ≤ Eseg_pos g l (a + n) ∧ (∑ x ∈ …, …) = …
  induction n with
  --> b : a + 0 ≤ Esize 𝐬 2
  --> ⊢ Eseg_pos g l a ≤ Eseg_pos g l (a + 0) ∧ (∑ x ∈ range (Eseg_pos g l (a + 0) - Eseg_pos g l a), …) = ∑ i ∈ range 0, …
  | zero => simp
  | succ n ih =>
    --> ih : a + n ≤ Esize 𝐬 2 → Eseg_pos g l a ≤ Eseg_pos g l (a + n) ∧ (∑ x ∈ range (Eseg_pos g l (a + n) - Eseg_pos g l a), if j = 0 ∧ Dnc < Eseg_mc g l then 0 else Eseg_term g d t v j (Eseg_pos g l a + x)) = ∑ i ∈ range n, keep g (a + i) l * term g t (Eseg_co g d v) j (a + i) l
    --> b : a + (n + 1) ≤ Esize 𝐬 2
    --> ⊢ Eseg_pos g l a ≤ Eseg_pos g l (a + (n + 1)) ∧ (∑ x ∈ range (Eseg_pos g l (a + (n + 1)) - Eseg_pos g l a), …) = ∑ i ∈ range (n + 1), …
    obtain ⟨m, e⟩ := ih (by omega)
    --> m : Eseg_pos g l a ≤ Eseg_pos g l (a + n)
    --> e : (∑ x ∈ range (Eseg_pos g l (a + n) - Eseg_pos g l a), if j = 0 ∧ Dnc < Eseg_mc g l then 0 else Eseg_term g d t v j (Eseg_pos g l a + x)) = ∑ i ∈ range n, keep g (a + i) l * term g t (Eseg_co g d v) j (a + i) l
    have i := h.ix l hl (a + n) b
    --> i : if Ekeep g (Eclass 𝐳 0 l) (Eclass 𝐬 0 (a + n)) = 0 then Eseg_pos g l (a + n + 1) = Eseg_pos g l (a + n) else Eseg_pos g l (a + n + 1) = Eseg_pos g l (a + n) + 1 ∧ Eseg_row g (Eseg_pos g l (a + n)) = a + n ∧ Eseg_col g (Eseg_pos g l (a + n)) = l ∧ Eseg_tagged g (Eseg_pos g l (a + n)) (Eseg_tag g (Eseg_pos g l (a + n))) = 1
    rw [sum_range_succ, ← e, keep, ← add_assoc]
    --> ⊢ Eseg_pos g l a ≤ Eseg_pos g l (a + n + 1) ∧ (∑ x ∈ range (Eseg_pos g l (a + n + 1) - Eseg_pos g l a), …) = (∑ x ∈ range (Eseg_pos g l (a + n) - Eseg_pos g l a), if j = 0 ∧ Dnc < Eseg_mc g l then 0 else Eseg_term g d t v j (Eseg_pos g l a + x)) + (if Ekeep g (Eclass 𝐳 0 l) (Eclass 𝐬 0 (a + n)) = 0 then 0 else 1) * term g t (Eseg_co g d v) j (a + n) l
    split_ifs at i with k
    --> k : Ekeep g (Eclass 𝐳 0 l) (Eclass 𝐬 0 (a + n)) = 0
    --> i : Eseg_pos g l (a + n + 1) = Eseg_pos g l (a + n)
    · simp only [i, m, if_pos k, zero_mul, add_zero, and_self]
    --> k : ¬Ekeep g (Eclass 𝐳 0 l) (Eclass 𝐬 0 (a + n)) = 0
    --> i : Eseg_pos g l (a + n + 1) = Eseg_pos g l (a + n) + 1 ∧ Eseg_row g (Eseg_pos g l (a + n)) = a + n ∧ Eseg_col g (Eseg_pos g l (a + n)) = l ∧ Eseg_tagged g (Eseg_pos g l (a + n)) (Eseg_tag g (Eseg_pos g l (a + n))) = 1
    have := (h.kept (k := a + n) b hl k rfl).1.term_eq N v j
    --> this : (if j = 0 ∧ Dnc < Eseg_mc g (Eseg_col g (Eseg_pos g l (a + n))) then 0 else Eseg_term g d t v j (Eseg_pos g l (a + n))) = term g t (Eseg_co g d v) j (Eseg_row g (Eseg_pos g l (a + n))) (Eseg_col g (Eseg_pos g l (a + n)))
    rw [i.2.1, i.2.2.1] at this
    --> this : (if j = 0 ∧ Dnc < Eseg_mc g l then 0 else …) = term g t (Eseg_co g d v) j (a + n) l
    rw [if_neg k, i.1, Nat.sub_add_comm m, sum_range_succ, Nat.add_sub_of_le m, this, one_mul]
    --> ⊢ Eseg_pos g l a ≤ Eseg_pos g l (a + n) + 1 ∧ … + … = (∑ x ∈ range (Eseg_pos g l (a + n) - Eseg_pos g l a), if j = 0 ∧ Dnc < Eseg_mc g l then 0 else Eseg_term g d t v j (Eseg_pos g l a + x)) + term g t (Eseg_co g d v) j (a + n) l
    exact ⟨le_add_right m, rfl⟩

theorem Index.line (h : Index g) (hl : l < Esize 𝐳 2) (G c j) :
    letI L (l) := ∑ k ∈ grp 𝐬 G, keep g k l * term g t c j k l
    Efold (Eori 𝐳 (Ebar 𝐳 l)) (L l) (L (Ebar 𝐳 l)) = (if j = 0 then 1 else 2) * ∑ k ∈ grp 𝐬 G, c k * (keep g k l * rT g t j k l) := by
  simp only [Efold, ← sum_add_distrib, ← sum_sub_distrib, ← sum_ite_irrel, mul_sum]
  --> ⊢ (∑ x ∈ grp 𝐬 G, if Eori 𝐳 (Ebar 𝐳 l) = 0 then keep g x l * term g t c j x l else if Eori 𝐳 (Ebar 𝐳 l) = 1 then keep g x l * term g t c j x l + keep g x (Ebar 𝐳 l) * term g t c j x (Ebar 𝐳 l) else keep g x l * term g t c j x l - keep g x (Ebar 𝐳 l) * term g t c j x (Ebar 𝐳 l)) = ∑ i ∈ grp 𝐬 G, (if j = 0 then 1 else 2) * (c i * (keep g i l * rT g t j i l))
  refine h.ok.sum_bar h.hs fun k hk => ?_
  --> k : ℕ;  hk : k < Esize 𝐬 2  ⊢ (long)
  have a := h.ok.bar h.hs hk
  --> a : Ebar 𝐬 k < Esize 𝐬 2 ∧ Ebar 𝐬 (Ebar 𝐬 k) = k ∧ Eclass 𝐬 0 (Ebar 𝐬 k) = Eclass 𝐬 0 k ∧ lam 𝐬 (Ebar 𝐬 k) = (starRingEnd ℂ) (lam 𝐬 k) ∧ ∀ (i : ℕ), chi 𝐬 (Ebar 𝐬 k) i = (starRingEnd ℂ) (chi 𝐬 k i)
  --> ⊢ (long)
  have p := (h.ok.cj t h.hg hk hl).2.2.2.2.1 j
  --> p : cT g t j (Ebar 𝐬 k) (Ebar 𝐳 l) = (starRingEnd ℂ) (cT g t j k l)  ⊢ (long)
  have q := (h.ok.cj t h.hg a.1 hl).2.2.2.2.1 j
  --> q : cT g t j (Ebar 𝐬 (Ebar 𝐬 k)) (Ebar 𝐳 l) = (starRingEnd ℂ) (cT g t j (Ebar 𝐬 k) l)  ⊢ (long)
  have K : keep g (Ebar 𝐬 k) l = keep g k l ∧ ∀ k, keep g k (Ebar 𝐳 l) = keep g k l := by simp [keep, a, h.ok.bar h.hz hl]
  rw [a.2.1] at q
  --> q : cT g t j k (Ebar 𝐳 l) = (starRingEnd ℂ) (cT g t j (Ebar 𝐬 k) l)  ⊢ (long)
  simp only [term, rT, a, p, K, (h.ok.bar h.hz hl).2.1]
  generalize ite (j = 0) (1 : ℝ) 2 = w
  --> w : ℝ  ⊢ (long)
  replace q := Complex.ext_iff.1 q
  --> q : (cT g t j k (Ebar 𝐳 l)).re = ((starRingEnd ℂ) (cT g t j (Ebar 𝐬 k) l)).re ∧ (cT g t j k (Ebar 𝐳 l)).im = ((starRingEnd ℂ) (cT g t j (Ebar 𝐬 k) l)).im
  --> ⊢ (long)
  rcases (h.ok.inv h.hz hl).2 with y | y | y <;> rcases (h.ok.inv h.hs hk).2 with x | x | x <;>
    simp only [x, y, a.2.1, Efold, pt, un, hart, reduceIte, Nat.reduceEqDiff, or_true, or_false, Complex.mul_re, Complex.mul_im,
      Complex.conj_re, Complex.conj_im] at q ⊢ <;> (try rw [q.1]) <;> (try rw [q.2]) <;> first | ring1 | (rw [self_eq_neg.1 q.2]; ring)

theorem Index.Y (h : Index g) (N : Eseg_node g d t = 1) (v) (c : ℕ → ℝ) :
    ∑ l ∈ range (Esize 𝐳 2), c l * Eseg_Z g d t v l = ∑ q ∈ range (Esize 𝐬 3), Eseg_rnd g d v q * limit g t (Eport 𝐬 · q) c := by
  have B {H G} (hH : H < Esize 𝐳 1) (hG : G ∈ range (Esize 𝐬 1)) (j) :
      Eseg_B g d t H G j = (if j = 0 then 1 else 2) * form g G H (Eother 𝐬) (Eother 𝐳) (rT g t j) := by
    refine (h.ok.sum_class h.hz one_lt_two hH fun l => Eseg_times g d t (Eseg_other g l) 0 j G l).symm.trans ?_
    --> ⊢ ∑ k ∈ range (Esize 𝐳 2) with Eclass 𝐳 1 k = H, Eseg_times g d t (Eseg_other g k) 0 j G k = …
    rw [form, mul_sum]
    --> ⊢ … = ∑ i ∈ grp 𝐳 H, (if j = 0 then 1 else 2) * (Eother 𝐳 i * ∑ k ∈ grp 𝐬 G, Eother 𝐬 k * (keep g k i * rT g t j k i))
    refine h.ok.sum_bar h.hz fun l hl => ?_
    --> l : ℕ;  hl : l < Esize 𝐳 2
    --> ⊢ Eseg_times g d t (Eseg_other g l) 0 j G l + Eseg_times g d t (Eseg_other g (Ebar 𝐳 l)) 0 j G (Ebar 𝐳 l) = (if j = 0 then 1 else 2) * (Eother 𝐳 l * ∑ k ∈ grp 𝐬 G, Eother 𝐬 k * (keep g k l * rT g t j k l)) + (if j = 0 then 1 else 2) * (Eother 𝐳 (Ebar 𝐳 l) * ∑ k ∈ grp 𝐬 G, Eother 𝐬 k * (keep g k (Ebar 𝐳 l) * rT g t j k (Ebar 𝐳 l)))
    have b := h.ok.bar h.hz hl
    --> b : Ebar 𝐳 l < Esize 𝐳 2 ∧ Ebar 𝐳 (Ebar 𝐳 l) = l ∧ Eclass 𝐳 0 (Ebar 𝐳 l) = Eclass 𝐳 0 l ∧ lam 𝐳 (Ebar 𝐳 l) = (starRingEnd ℂ) (lam 𝐳 l) ∧ ∀ (i : ℕ), chi 𝐳 (Ebar 𝐳 l) i = (starRingEnd ℂ) (chi 𝐳 l i)
    simp only [mul_left_comm (ite ..), ← h.line hl, ← h.line b.1, h.times N hl hG, h.times N b.1 hG, Eseg_other, b,
      show Eseg_co g d 0 = Eother 𝐬 from rfl]
    rcases (h.ok.inv h.hz hl).2 with y | y | y <;> simp only [y, Efold, reduceIte, Nat.reduceEqDiff] <;> ring
  have a (l) (hl : l ∈ range _) := ((yes h.ok.h3 _ h.hz 1 one_lt_two).1 l (mem_range.1 hl)).1
  --> a : ∀ l ∈ range (Esize 𝐳 2), Eclass 𝐳 1 l < Esize 𝐳 1
  let F (H G l i j) := c l * (∑ k ∈ grp 𝐬 G, Eseg_co g d (v + 1) k * (keep g k l * rT g t i k l)) * form g G H (Eother 𝐬) (Eother 𝐳) (rT g t j)
  trans ∑ l ∈ range (Esize 𝐳 2), ∑ G ∈ range (Esize 𝐬 1), (F (Eclass 𝐳 1 l) G l 1 0 + F (Eclass 𝐳 1 l) G l 0 1)
  --> ⊢ … = ∑ l ∈ range (Esize 𝐳 2), ∑ G ∈ range (Esize 𝐬 1), (F (Eclass 𝐳 1 l) G l 1 0 + F (Eclass 𝐳 1 l) G l 0 1)
  · refine sum_congr rfl fun l hl => ?_
    --> l : ℕ;  hl : l ∈ range (Esize 𝐳 2)
    --> ⊢ c l * Eseg_Z g d t v l = ∑ G ∈ range (Esize 𝐬 1), (F (Eclass 𝐳 1 l) G l 1 0 + F (Eclass 𝐳 1 l) G l 0 1)
    have b := h.ok.bar h.hz (mem_range.1 hl)
    --> b : Ebar 𝐳 l < Esize 𝐳 2 ∧ Ebar 𝐳 (Ebar 𝐳 l) = l ∧ Eclass 𝐳 0 (Ebar 𝐳 l) = Eclass 𝐳 0 l ∧ lam 𝐳 (Ebar 𝐳 l) = (starRingEnd ℂ) (lam 𝐳 l) ∧ ∀ (i : ℕ), chi 𝐳 (Ebar 𝐳 l) i = (starRingEnd ℂ) (chi 𝐳 l i)
    simp only [Eseg_Z, Eseg_Y, sum_comm (s := range 2), Efold, ← sum_add_distrib (s := range (Esize ..)),
      ← sum_sub_distrib (s := range (Esize ..)), ← sum_ite_irrel _ (range (Esize ..)), mul_sum, b,
      (yes h.ok.h4 _ h.hz _ b.1).1, ← (yes h.ok.h4 _ h.hz l (mem_range.1 hl)).1]
    refine sum_congr rfl fun G hG => ?_
    --> G : ℕ;  hG : G ∈ range (Esize 𝐬 1)  ⊢ (long)
    simp only [F, sum_range_succ, sum_range_zero, h.times N (mem_range.1 hl) hG, h.times N b.1 hG, B (a l hl) hG]
    have L (i j) := congrArg (c l * · * form g G (Eclass 𝐳 1 l) (Eother 𝐬) (Eother 𝐳) (rT g t j))
      (h.line (t := t) (mem_range.1 hl) G (Eseg_co g d (v + 1)) i)
    replace L := congr($(L 0 1) + $(L 1 0) / 2)
    simp only [Efold, reduceIte, Nat.reduceSub, one_ne_zero] at L ⊢
    split_ifs at L ⊢ <;> linear_combination L
  --> ⊢ ∑ l ∈ range (Esize 𝐳 2), ∑ G ∈ range (Esize 𝐬 1), (F (Eclass 𝐳 1 l) G l 1 0 + F (Eclass 𝐳 1 l) G l 0 1) = …
  simp only [limit, mul_add (Eseg_rnd ..)]
  --> ⊢ … = ∑ q ∈ range (Esize 𝐬 3), (Eseg_rnd g d v q * pair g (fun x => Eport 𝐬 x q) c (rT g t 1) (rT g t 0) + Eseg_rnd g d v q * pair g (fun x => Eport 𝐬 x q) c (rT g t 0) (rT g t 1))
  rw [sum_add_distrib, ← (pair1 ..).map1, ← (pair1 ..).map1, ← sum_fiberwise_of_maps_to fun l hl => mem_range.2 (a l hl)]
  --> ⊢ ∑ j ∈ range (Esize 𝐳 1), ∑ i ∈ range (Esize 𝐳 2) with Eclass 𝐳 1 i = j, ∑ G ∈ range (Esize 𝐬 1), (F (Eclass 𝐳 1 i) G i 1 0 + F (Eclass 𝐳 1 i) G i 0 1) = pair g (fun i => ∑ a ∈ range (Esize 𝐬 3), Eseg_rnd g d v a * Eport 𝐬 i a) c (rT g t 1) (rT g t 0) + pair g (fun i => ∑ a ∈ range (Esize 𝐬 3), Eseg_rnd g d v a * Eport 𝐬 i a) c (rT g t 0) (rT g t 1)
  simp only [pair, ← sum_add_distrib]
  --> ⊢ … = ∑ x ∈ range (Esize 𝐳 1), ∑ x_1 ∈ range (Esize 𝐬 1), (form g x_1 x … c (rT g t 1) * form g x_1 x (Eother 𝐬) (Eother 𝐳) (rT g t 0) + form g x_1 x … c (rT g t 0) * form g x_1 x (Eother 𝐬) (Eother 𝐳) (rT g t 1))
  refine sum_congr rfl fun H hH => sum_comm.trans (sum_congr rfl fun G hG => ?_)
  --> H : ℕ;  hH : H ∈ range (Esize 𝐳 1);  G : ℕ;  hG : G ∈ range (Esize 𝐬 1)
  --> ⊢ ∑ x ∈ range (Esize 𝐳 2) with Eclass 𝐳 1 x = H, (F (Eclass 𝐳 1 x) G x 1 0 + F (Eclass 𝐳 1 x) G x 0 1) = form g G H … c (rT g t 1) * form g G H (Eother 𝐬) (Eother 𝐳) (rT g t 0) + form g G H … c (rT g t 0) * form g G H (Eother 𝐬) (Eother 𝐳) (rT g t 1)
  rw [sum_congr rfl fun l hl => by rw [(mem_filter.1 hl).2], sum_add_distrib, ← sum_mul, ← sum_mul]
  rfl

def Tests (d : Chance.Draw) : Prop :=
  ∀ i < Emax 8 / 4 + 1, ∀ j < 4, Emax 8 ≤ 4 * i + j ∨ Eseg (4 * i + j) d = 1

theorem Ok.close (ok : Ok) (hp : 1 / 10 ^ 9 < Chance.law.real {d | Tests d}) (hg : g < Emax 8) : ∀ᶠ D in atTop, Close g D := by
  simp only [Close, eventually_all_finset]
  --> ⊢ ∀ i ∈ range (En (Etime g)), ∀ i_1 ∈ range (Esize 𝐬 3), ∀ i_2 ∈ range (Esize 𝐳 3), ∀ᶠ (x : ℕ) in atTop, |avg x (law g x (Ex (Etime g) i)) (port g i_1 i_2) - Eclaim g i i_1 i_2| ≤ Etol g * Escale 𝐬 i_1 * Escale 𝐳 i_2
  intro t ht q hq p hp'
  --> t : ℕ;  ht : t ∈ range (En (Etime g));  q : ℕ;  hq : q ∈ range (Esize 𝐬 3);  p : ℕ
  --> hp' : p ∈ range (Esize 𝐳 3)
  --> ⊢ ∀ᶠ (x : ℕ) in atTop, |avg x (law g x 𝐱) (port g q p) - Eclaim g t q p| ≤ Etol g * Escale 𝐬 q * Escale 𝐳 p
  refine ((ok.lim_port t hg q p).sub_const _).abs.eventually_le_const (lt_of_not_ge fun h => hp.not_ge ?_)
  --> h : Etol g * Escale 𝐬 q * Escale 𝐳 p ≤ |(limit g t (fun x => Eport 𝐬 x q) fun x => Eport 𝐳 x p) - Eclaim g t q p|
  --> ⊢ Chance.law.real {d | Tests d} ≤ 1 / 10 ^ 9
  obtain ⟨tol, eta, e⟩ := (yes ok.h12).2 g hg
  --> tol : 0 < Etol g;  eta : 0 ≤ Eeta g;  e : (2 * Eeta g / Etol g) ^ Etrials g ≤ 1e-9
  have s := (yes ok.h12).1 _ (ok.side hg 0).1 q (mem_range.1 hq)
  --> s : 0 < Escale 𝐬 q
  have z := (yes ok.h12).1 _ (ok.side hg 1).1 p (mem_range.1 hp')
  --> z : 0 < Escale 𝐳 p
  refine (measureReal_mono fun d hd v hv => ?_).trans <| (freivalds (n := Etrials g)
    (e := fun q => (limit g t (Eport 𝐬 · q) (Eport 𝐳 · p) - Eclaim g t q p) / Escale 𝐬 q) hq (div_nonneg eta tol.le) (mul_pos tol z) ?_).trans ?_
  --> d : Chance.Draw;  hd : d ∈ {d | Tests d};  v : ℕ;  hv : v < Etrials g
  --> ⊢ |∑ i ∈ range (Esize 𝐬 3), Chance.uniform (Chance.part d v) i * (((limit g t (fun x => Eport 𝐬 x i) fun x => Eport 𝐳 x p) - Eclaim g t i p) / Escale 𝐬 i)| ≤ Eeta g / Etol g * (Etol g * Escale 𝐳 p)
  · have E := (hd (g / 4) (by omega) (g % 4) (by omega)).resolve_left (by omega)
    --> E : Eseg (4 * (g / 4) + g % 4) d = 1
    rw [Nat.div_add_mod, Eseg_eq] at E
    --> E : Eseg_ g d = 1
    have N : Eseg_node g d t = 1 := by
      obtain l | l := lt_or_ge t (Eseg_most g)
      --> l : t < Eseg_most g
      · simpa [l.not_ge] using (yes E).2.2 0 two_pos t (l.trans_le le_self_add)
      --> l : Eseg_most g ≤ t
      · simpa [l] using (yes E).2.2 1 one_lt_two _ (Nat.sub_lt_sub_right l (mem_range.1 ht))
    have Y := Index.Y ⟨ok, hg, (yes E).2.1, (yes E).1⟩ N v
    --> Y : ∀ (c : ℕ → ℝ), ∑ l ∈ range (Esize 𝐳 2), c l * Eseg_Z g d t v l = ∑ q ∈ range (Esize 𝐬 3), Eseg_rnd g d v q * limit g t (fun x => Eport 𝐬 x q) c
    replace N := (yes N).1 p (mem_range.1 hp') v hv
    --> N : |∑ l ∈ range (Esize 𝐳 2), Eport 𝐳 l p * Eseg_Z g d t v l - ∑ i ∈ range (Eplane (g + 1) - Eplane g), Eseg_claim g d v p i * Ebasis g t i| ≤ Eeta g * Escale 𝐳 p
    simp only [Y, Eseg_claim, mul_sum, sum_mul] at N
    --> N : |(∑ q ∈ range (Esize 𝐬 3), Eseg_rnd g d v q * limit g t (fun x => Eport 𝐬 x q) fun l => Eport 𝐳 l p) - ∑ x ∈ range (Eplane (g + 1) - Eplane g), ∑ i ∈ range (Esize 𝐬 3), Escale 𝐳 p * (Eseg_rnd g d v i * Escale 𝐬 i * Ecoef (Eplane g + x) i p) * Ebasis g t x| ≤ Eeta g * Escale 𝐳 p
    rw [sum_comm, ← sum_sub_distrib] at N
    --> N : |∑ x ∈ range (Esize 𝐬 3), ((Eseg_rnd g d v x * limit g t (fun x_1 => Eport 𝐬 x_1 x) fun l => Eport 𝐳 l p) - ∑ x_1 ∈ range (Eplane (g + 1) - Eplane g), Escale 𝐳 p * (Eseg_rnd g d v x * Escale 𝐬 x * Ecoef (Eplane g + x_1) x p) * Ebasis g t x_1)| ≤ Eeta g * Escale 𝐳 p
    rw [← mul_assoc, div_mul_cancel₀ _ tol.ne']
    --> ⊢ … ≤ Eeta g * Escale 𝐳 p
    refine N.trans_eq' (congrArg _ (sum_congr rfl fun _ _ => ?_))
    --> x✝ : x✝¹ ∈ range (Esize 𝐬 3)
    --> ⊢ (Eseg_rnd g d v x✝¹ * limit g t (fun x => Eport 𝐬 x x✝¹) fun l => Eport 𝐳 l p) - ∑ x ∈ range (Eplane (g + 1) - Eplane g), Escale 𝐳 p * (Eseg_rnd g d v x✝¹ * Escale 𝐬 x✝¹ * Ecoef (Eplane g + x) x✝¹ p) * Ebasis g t x = Chance.uniform (Chance.part d v) x✝¹ * (((limit g t (fun x => Eport 𝐬 x x✝¹) fun x => Eport 𝐳 x p) - Eclaim g t x✝¹ p) / Escale 𝐬 x✝¹)
    simp only [Eseg_rnd, Eclaim, mul_assoc, ← mul_sum]
    ring
  --> ⊢ Etol g * Escale 𝐳 p ≤ |((limit g t (fun x => Eport 𝐬 x q) fun x => Eport 𝐳 x p) - Eclaim g t q p) / Escale 𝐬 q|
  · rwa [abs_div, abs_of_pos s, le_div_iff₀ s, mul_right_comm]
  --> ⊢ (2 * (Eeta g / Etol g)) ^ Etrials g ≤ 1 / 10 ^ 9
  · rw [mul_div]
    --> ⊢ (2 * Eeta g / Etol g) ^ Etrials g ≤ 1 / 10 ^ 9
    exact e.trans (by norm_num)

end GT.Eng

end

section -- Gen2.Eng.Main





/-! Compiles only as `Gen.Eng.Main`, after tools/merge.py. -/

namespace GT.Eng
open Numerics DE Filter

theorem engine_of (h : Eok = 1) (p : 1 / 10 ^ 9 < Chance.law.real {d | Tests d}) : ∀ᶠ D in atTop, Engine D := by
  simp only [Eok, mul_eq_one] at h
  --> h : ((((((((((((((Eok1 = 1 ∧ Eok2 = 1) ∧ Eok3 = 1) ∧ Eok4 = 1) ∧ Eok5 = 1) ∧ Eok6 = 1) ∧ Eok7 = 1) ∧ Eok8 = 1) ∧ Eok9 = 1) ∧ Eok10 = 1) ∧ Eok11 = 1) ∧ Eok12 = 1) ∧ Eok13 = 1) ∧ Eok14 = 1) ∧ Eok15 = 1) ∧ Eok16 = 1
  have ok : Ok := by constructor <;> simp only [h]
  have a : atom = atm := by ext1 (_ | _) <;> rfl
  have w : weight = wgt := by ext _ _ (_ | _) <;> rfl
  simp only [Engine, a, w]
  --> ⊢ ∀ᶠ (D : ℕ) in atTop, ∀ k ≤ DK, ∀ α ∈ Set.Icc (Dbox k 0) (Dbox k 1), ∀ γ ∈ Set.Icc (Dbox k 2) (Dbox k 3), if k = DK then End D Ddelta atm (wgt D (k + 1)) (wgt D k) α γ (bound k α γ) else if k = 0 then End D Ddelta atm (wgt D k) (wgt D (k + 1)) α γ (bound (k + 1) α γ) else Seg D Ddelta atm (wgt D k) (wgt D (k + 1)) α γ (bound k α γ) (bound (k + 1) α γ)
  exact ok.works ok.pointwise fun _ => ok.close p

theorem engine (h : EngFacts) : ∀ᶠ D in atTop, Engine D :=
  engine_of h.1 (h.2.1.trans_le (MeasureTheory.measureReal_mono fun _ h => h.1))

end GT.Eng

end

section -- Up2.Last




theorem GT.upper (h : Facts_) : Upper Numerics.Ubound :=
  upper_two h Eng.engine fun H _ _ S => ⟨Mc.claims H S, Mc.dens H S⟩

end

theorem main : Facts → Upper (0.7569313) :=
  fun h => GT.upper (Facts_eq.mp h)
```
